# Free energy of a membrane between two hard walls: bounds proved in Lean

## Problem

Each site of an L by L torus carries a real height φ between −1 and 1. The curvature Δφ(x) is the sum of the heights of the four neighbours of x, minus 4φ(x). Let Z(L) be the integral of exp(−(1/2) Σ (Δφ(x))²) over all the heights, with Lebesgue measure. The number is the limit of log Z(L) / L².

## Result

The exact value is between -0.319375416714124256880690944637760665167623 and -0.319375416714124256880690944636491134829782. The gap is 4.0e-30 of its size. This result is probabilistic: some of the numerical facts use random numbers, and the proof shows that the chance of a false bound passing is at most 10⁻⁹.

## The claim in Lean 4

```lean
import Mathlib

namespace Problem

noncomputable section

abbrev Site (L : ℕ) := ZMod L × ZMod L

def curvature {L : ℕ} (φ : Site L → ℝ) (x : Site L) : ℝ :=
  φ (x + (1, 0)) + φ (x - (1, 0)) + φ (x + (0, 1)) + φ (x - (0, 1)) - 4 * φ x

def betweenWalls (L : ℕ) : Set (Site L → ℝ) := Set.univ.pi fun _ => Set.Icc (-1) 1

def partition (L : ℕ) [NeZero L] : ℝ :=
  ∫ φ in betweenWalls L, Real.exp (-∑ x : Site L, curvature φ x ^ 2 / 2)

end

end Problem

noncomputable def value : ℝ :=
  Filter.limsup (fun L : ℕ => Real.log (Problem.partition (L + 1)) / ((L : ℝ) + 1) ^ 2) Filter.atTop

def Lower (b : ℝ) : Prop := b ≤ value

def Upper (b : ℝ) : Prop := value ≤ b
```

## Numerical facts for the lower bound

The proof assumes some finite numerical facts, as the proposition `Facts`, with their definitions in the namespace `Numerics`. They were checked in ball arithmetic by a generated program, which isn't shown.

Some assertions are random. `Passes d` says that those hold for a draw `d` of independent uniform numbers, whose law is `Chance.law`. Of them, `Facts` says only that they hold with probability above 10⁻⁹.

## Proof for the lower bound

Comments that start with `-->` or `/->` are Lean's own output: what is new in the first goal and its hypotheses before the next tactic, apart from very long entries. In them, … is a subterm that hasn't changed since that goal or hypothesis was last shown.

```lean
attribute [-instance] Module.Flat.isTorsionFree CanonicallyOrderedAdd.toMulRightMono CanonicallyOrderedAdd.toMulLeftMono IdemSemiring.toMulRightMono
  IdemSemiring.toMulLeftMono IdemSemiring.toCanonicallyOrderedAdd Quantale.instMulRightMono Quantale.instMulLeftMono AddQuantale.instAddLeftMono
  AddQuantale.instAddRightMono Group.IsPerfect.subsingleton_of_isMulCommutative top_nonempty bot_nonempty AddTorsor.nonempty One.instNonempty
  Zero.instNonempty Nontrivial.to_nonempty ConnectedSpace.toNonempty NumberField.to_charZero covariant_lt_of_contravariant_le
open Lean Meta Elab.Tactic in
/-- `decide +kernel`, without waiting for the kernel's verdict. -/
elab "kernel_decide" : tactic => closeMainGoalUsing `decide fun t _ => do
  let t ← zetaReduce (← instantiateMVars t)
  return mkConst (← mkAuxLemma [] t (← mkDecideProof t))

-- Left out here: 28 repetitive declarations (AddLeftMonoℝ, AddRightMonoℝ, AddLeftStrictMonoℝ, …, IsReducedℕ).
set_option hygiene false in macro_rules | `(tactic| uniqueDiffWithinAt_Ici_Iic_univ) => `(tactic| (intro; first | exact norm_nonneg _ | exact l2_nonneg _ | positivity))
set_option hygiene false in macro_rules | `(tactic| restrict_tac) => `(tactic| (positivity))
set_option hygiene false in macro_rules | `(tactic| aesop_graph) => `(tactic| (norm_num))
set_option hygiene false in macro_rules | `(tactic| compareOfLessAndEq_rfl) => `(tactic| (kernel_decide))
set_option hygiene false in macro_rules | `(tactic| apply_gmonoid_gnpowRec_succ_tac) => `(tactic| (simp +contextual [Fin.val_inj]))
set_option hygiene false in macro_rules | `(tactic| apply_gmonoid_gnpowRec_zero_tac) => `(tactic| (linarith))
set_option hygiene false in macro_rules | `(tactic| use_finite_instance) => `(tactic| (intro; positivity))
set_option hygiene false in macro_rules | `(tactic| cat_disch) => `(tactic| (have := n_le; omega))
set_option hygiene false in macro_rules | `(tactic| aesop_cat) => `(tactic| (intros; positivity))
structure Facts_kern : Prop where
structure Facts_quad : Prop where
  «e» : ((0 : ℝ) ≤ (Numerics.«l_e»))
  «mem» : (∀ «a» : ℕ, «a» < (Numerics.«l_n») → (((|(Numerics.«l_x» «a»)|) ≤ (1 : ℝ)) ∧ ((0 : ℝ) < (Numerics.«l_w» «a»))))
  «slack» : (∀ «j» : ℕ, «j» < (400 : ℕ) → ((0 : ℝ) ≤ (Numerics.«l_slack» (((Numerics.«l_grid» («j» + (1 : ℕ))) + (Numerics.«l_grid» «j»)) / (2 : ℝ)) (((Numerics.«l_grid» («j» + (1 : ℕ))) - (Numerics.«l_grid» «j»)) / (2 : ℝ)))))
structure Facts_ballast : Prop where
  of_kern : Facts_kern
structure Facts_prob : Prop where
structure Facts_legs : Prop where
  of_kern : Facts_kern
  of_quad : Facts_quad
  «size» : (((Numerics.«l_n») = ((2 : ℕ) * Numerics.«o_h»)) ∧ (((4 : ℕ) ≤ (Numerics.«o_K2»)) ∧ ((Numerics.«o_eK» ≤ (1 : ℝ)) ∧ ((0 : ℕ) < Numerics.«o_h»))))
  «grid» : (∀ «b» : ℕ, «b» < (Numerics.«l_n») → (∀ «c» : ℕ, «c» … (the rest restates the numerics in Lean)
structure Facts_oraw : Prop where
  of_kern : Facts_kern
  of_legs : Facts_legs
structure Facts_otab : Prop where
  of_oraw : Facts_oraw
  «cells» : ((Numerics.«o_C») ≤ (64 : ℕ))
  «nonneg» : (∀ «t» : ℕ, «t» < (Numerics.«o_tests») → ((0 : ℝ) ≤ (Numerics.«o_err» «t»)))
structure Facts_ocheck : Prop where
  of_otab : Facts_otab
  of_prob : Facts_prob
  «listed» : (((Numerics.«o_Dlo») ≤ Numerics.«o_D») ∧ ((Numerics.«o_D» ≤ Numerics.«o_N») ∧ (((3 : ℕ) < (Numerics.«o_tests»)) ∧ (∀ «t» : ℕ, «t» < (Numerics.«o_tests») → (((Numerics.«o_coins» «t») ≤ (256 : ℕ)) ∧ … (the rest restates the numerics in Lean)
structure Facts_data : Prop where
  of_kern : Facts_kern
structure Facts_ctm : Prop where
  of_prob : Facts_prob
  of_data : Facts_data
  «len» : (∀ «s» : ℕ, «s» < (Numerics.«d_D») → (∀ «a» : ℕ, «a» < (Numerics.«d_chi») → ((Numerics.«d_len» «s» «a») ≤ (Numerics.«d_chi»))))
  «norm» : ((∑ «a» ∈ Finset.range (Numerics.«d_chi»), (∑ «b» ∈ Finset.range (Numerics.«d_chi»), ((Numerics.«d_wide» (Numerics.«d_K» (0 : ℕ) «a» «b») (Numerics.«d_K» (1 : ℕ) «a» «b»)) ^ (2 : ℕ)))) < (1000000 : ℝ))
  «inv» : (1 : ℝ) / 10 ^ 9 < Chance.law.real {«draw» | ((∑ «j» ∈ Finset.range (8 : ℕ), (Numerics.«d_probe» (Chance.part «draw» «j»))) < ((Numerics.«p_k1» (8 : ℕ) (255 : ℕ)) * (((1 : ℝ) / (2 : ℝ)) ^ (148 : ℕ))))}
structure Facts_wlib : Prop where
  of_kern : Facts_kern
  of_prob : Facts_prob
  «lgs» : (∀ «x» : ℕ, «x» < (8192 : ℕ) → ((((Nat.cast («x» + (1 : ℕ)) : ℝ)) ^ (8 : ℕ)) ≤ (Numerics.«w_two» (Numerics.«w_lgs» «x»))))
  «tb» : (((Numerics.«w_tb» (0 : ℕ)) = (0 : ℕ)) ∧ (((Numerics.«w_tb» (12 : ℕ)) ≤ (512 : ℕ)) ∧ (∀ «t» : ℕ, «t» < (12 : ℕ) → ((Numerics.«w_tb» «t») ≤ (Numerics.«w_tb» («t» + (1 : ℕ)))))))
  «tj» : (((Numerics.«w_tj» (0 : ℕ)) = (0 : ℕ)) ∧ (∀ «t» : ℕ, «t» < (64 : ℕ) → (((Numerics.«w_tj» «t») ≤ (Numerics.«w_tj» («t» + (1 : ℕ)))) ∧ ((Numerics.«w_tj» («t» + (1 : ℕ))) ≤ ((Numerics.«w_tj» «t») + (128 : ℕ))))))
  «mono» : (∀ «k» : ℕ, «k» < (248 : ℕ) → ((Numerics.«w_pw» «k») ≤ (Numerics.«w_pw» («k» + (1 : ℕ)))))
structure Facts_fix : Prop where
  of_kern : Facts_kern
  of_prob : Facts_prob
structure Facts_wheel : Prop where
  of_ctm : Facts_ctm
  of_otab : Facts_otab
  of_wlib : Facts_wlib
  «sizes» : ((((Numerics.«d_D») + (2 : ℕ)) = Numerics.«w_D») ∧ (((Numerics.«d_D») ≤ Numerics.«o_D») ∧ ((Numerics.«w_D» < (320 : ℕ)) ∧ ((Numerics.«w_chi» ≤ ((16 : ℕ) * (Numerics.«w_tb» (12 : ℕ)))) ∧ … (the rest restates the numerics in Lean)
structure Facts_gbase : Prop where
  of_ctm : Facts_ctm
structure Facts_graw : Prop where
  of_gbase : Facts_gbase
structure Facts_root : Prop where
  of_ctm : Facts_ctm
  of_graw : Facts_graw
structure Facts_nlib : Prop where
  of_fix : Facts_fix
structure Facts_otail : Prop where
  of_otab : Facts_otab
  «size» : ((Numerics.«o_Dlo») ≤ (128 : ℕ))
structure Facts_gvec : Prop where
  of_root : Facts_root
  of_fix : Facts_fix
structure Facts_gmul : Prop where
  of_gvec : Facts_gvec
  «size» : ((Numerics.«g_n» ≤ (4096 : ℕ)) ∧ (((Numerics.«d_D») ≤ (256 : ℕ)) ∧ (∀ «a» : ℕ, «a» < Numerics.«g_n» → (((Numerics.«d_k» «a») ≤ (16 : ℕ)) ∧ (∀ «b» : ℕ, «b» < Numerics.«g_n» → ((8388608 : ℕ) ≤ (Numerics.«g_S» «a» «b»)))))))
  «own» : (∀ «r» : ℕ, «r» < Numerics.«g_rows» → (∀ «k» : ℕ, «k» < (Numerics.«g_span» «r») → (((Numerics.«g_own» ((Numerics.«g_start» «r») + «k»)) = «r») ∧ (∀ «t» : ℕ, «t» < (((«r» % (4 : ℕ)) / (3 : ℕ)) * (8 : ℕ)) → ((Numerics.«g_read» «r» (((8 : ℕ) * «k») + «t»)) ≠ (0 : ℕ))))))
structure Facts_gdot : Prop where
  of_gmul : Facts_gmul
  of_nlib : Facts_nlib
  «iso» : (((Numerics.«g_k») ≤ Numerics.«g_n») ∧ (Numerics.«g_eV» ≤ (0.0000000001 : ℝ)))
  «plan» : ((((Numerics.«g_k») % (2 : ℕ)) = (0 : ℕ)) ∧ (((0 : ℕ) < Numerics.«g_D0») ∧ (((Numerics.«g_k») ≤ (256 : ℕ)) ∧ … (the rest restates the numerics in Lean)
structure Facts_grow : Prop where
  of_gdot : Facts_gdot
  «deep» : (∀ «a» : ℕ, «a» < Numerics.«g_n» → (((Numerics.«d_k» «a») ≤ Numerics.«g_deep») ∧ (((((Nat.cast (Numerics.«g_wa» «a») : ℝ) / (32 : ℝ)) ^ (2 : ℕ)) * (((4 : ℝ)) ^ (Numerics.«d_k» «a»))) ≤ Numerics.«g_hI»)))
  «weights» : (∀ «T» : ℕ, … (the rest restates the numerics in Lean)
structure Facts_low : Prop where
  of_grow : Facts_grow
  «C» : (((∑ «a» ∈ Finset.range Numerics.«g_n», (|(Numerics.«g_lam» «a»)|)) ≤ (2.5 : ℝ)) ∧ (((∑ «a» ∈ Finset.range Numerics.«g_n», ((Numerics.«g_lam» «a») ^ (2 : ℕ))) ≤ ((1.1 : ℝ) ^ (2 : ℕ))) ∧ ((∑ «i» ∈ Finset.range (Numerics.«g_k»), (∑ «j» ∈ Finset.range (Numerics.«g_k»), (((Numerics.«g_VCV» «i» «j») - (Numerics.«n_val» (Numerics.«g_C» «i» «j»))) ^ (2 : ℕ)))) ≤ ((0.000000001 : ℝ) ^ (2 : ℕ)))))
structure Facts_nmerge : Prop where
  of_nlib : Facts_nlib
  of_otail : Facts_otail
  of_low : Facts_low
  «size» : (((Numerics.«n_kE» % (2 : ℕ)) = (0 : ℕ)) ∧ ((((Numerics.«o_Dlo») % (2 : ℕ)) = (0 : ℕ)) ∧ ((((Numerics.«d_chi») % (2 : ℕ)) = (0 : ℕ)) ∧ (((Numerics.«g_D» % (2 : ℕ)) = (0 : ℕ)) ∧ … (the rest restates the numerics in Lean)
structure Facts_fsrc : Prop where
  of_kern : Facts_kern
  of_otab : Facts_otab
  of_root : Facts_root
structure Facts_fplan : Prop where
  of_fsrc : Facts_fsrc
structure Facts_nucleus : Prop where
  of_nmerge : Facts_nmerge
  «size» : ((Numerics.«g_x» ≤ (Numerics.«n_f» (0 : ℕ))) ∧ (((|Numerics.«g_F»|) ≤ (Numerics.«n_FF» (0 : ℕ))) ∧ (((Numerics.«n_om» (7 : ℕ) (0 : ℕ)) = Numerics.«n_one») ∧ (((Numerics.«n_size» (0 : ℕ) (1 : ℕ)) ≤ (Numerics.«n_size» (0 : ℕ) (2 : ℕ))) ∧ (Numerics.«n_Lc» ≤ (400 : ℕ))))))
  «ok» : (∀ «p» : ℕ, «p» < (5760000 : ℕ) → ((((Numerics.«n_n» («p» % (6 : ℕ))) + (800 : ℕ)) ≤ («p» / (2400 : ℕ))) ∨ ((Numerics.«n_ok2» («p» % (6 : ℕ)) («p» / (2400 : ℕ)) ((«p» / (6 : ℕ)) % (400 : ℕ))) = (0 : ℕ))))
  «all» : ((Numerics.«n_all») = (0 : ℕ))
structure Facts_feng : Prop where
  of_fplan : Facts_fplan
  «pw» : (∀ «d» : ℕ, «d» < (4095 : ℕ) → (((Nat.cast (Numerics.«f_down» «d») : ℝ) ≤ (Numerics.«f_rho» ^ «d»)) ∧ ((Numerics.«f_rho» ^ «d») ≤ (Nat.cast (Numerics.«f_pw» «d») : ℝ))))
  «spaces» : (∀ «sp» : ℕ, «sp» < (Numerics.«f_nsp») → ((∀ «g» … (the rest restates the numerics in Lean)
structure Facts_fine : Prop where
  of_feng : Facts_feng
  of_legs : Facts_legs
  «plan» : ((Numerics.«f_nst») = (20 : ℕ))
  «k» : (∀ «a» : ℕ, «a» < (Numerics.«d_chi») → (((Numerics.«d_k» «a») ≤ (80 : ℕ)) ∧ (((Numerics.«f_weight» (2 : ℕ) (0 : ℕ) (Numerics.«f_shell» «a»)) ≤ (80 : ℕ)) ∧ … (the rest restates the numerics in Lean)
structure Facts_two : Prop where
  of_nlib : Facts_nlib
  of_low : Facts_low
  «ok» : ((Numerics.«e_two» (Numerics.«d_chi») (Numerics.«g_k»)) = (0 : ℕ))
structure Facts_gprod : Prop where
  of_fix : Facts_fix
structure Facts_spect : Prop where
  of_nucleus : Facts_nucleus
  «size» : ((Numerics.«s_B» ≤ Numerics.«g_D») ∧ ((Numerics.«g_D» ≤ (Numerics.«o_Dlo»)) ∧ ((Numerics.«g_D» ≤ Numerics.«s_P») ∧ ((Numerics.«s_P» ≤ Numerics.«n_kE») ∧ ((Numerics.«s_k» ≤ (16 : ℕ)) ∧ ((Numerics.«s_B» ≤ (24 : ℕ)) ∧ … (the rest restates the numerics in Lean)
structure Facts_cones : Prop where
  of_two : Facts_two
  of_otail : Facts_otail
  of_gprod : Facts_gprod
  «iso» : ((∑ «i» ∈ Finset.range (Numerics.«g_k»), (∑ «j» ∈ Finset.range (Numerics.«g_k»), (((∑ «a» ∈ Finset.range (Numerics.«g_k»), ((Numerics.«g_Omv» «a» «i») * (Numerics.«g_Omv» «a» «j»))) - … (the rest restates the numerics in Lean)
structure Facts_consts : Prop where
  of_ballast : Facts_ballast
  of_ocheck : Facts_ocheck
  of_wheel : Facts_wheel
  of_nucleus : Facts_nucleus
  of_fine : Facts_fine
  of_two : Facts_two
  of_cones : Facts_cones
  of_spect : Facts_spect
  «pos» : (((0 : ℝ) < Numerics.«g_rate») ∧ (((0 : ℝ) < ((1 : ℝ))) ∧ (((0 : ℝ) ≤ Numerics.«g_hR») ∧ (((0 : ℝ) < Numerics.«g_rho») ∧ ((0 : ℝ) < Numerics.«g_kB»)))))
structure Facts_top : Prop where
  of_consts : Facts_consts
  «nonneg» : (((0 : ℝ) ≤ Numerics.«t_mO») ∧ (((0 : ℝ) ≤ Numerics.«t_m») ∧ (((0 : ℝ) ≤ Numerics.«t_hC») ∧ (((0 : ℝ) ≤ Numerics.«t_hE») ∧ (((0 : ℝ) ≤ Numerics.«t_hB») ∧ (((0 : ℝ) ≤ Numerics.«t_hI») ∧ (((0 : ℝ) ≤ Numerics.«t_g0») ∧ (((0 : ℝ) … (the rest restates the numerics in Lean)
theorem Sh.of {p : Prop} {d : Decidable p} (h : (if p then 0 else 1) < 1) : p := by by_contra n; /-> n : ¬p  ⊢ False -/ simp [n] at h
theorem Sh.l {c k a b : ℕ} (h : (if c < k then a else b) < 1) (e : Nat.ble k c = false) : a < 1 := by rwa [if_pos (by simp [← not_le, ← Nat.ble_eq, e])] at h
theorem Sh.r {c k a b : ℕ} (h : (if c < k then a else b) < 1) (e : Nat.ble k c = true) : b < 1 := by rwa [if_neg (Nat.le_of_ble_eq_true e).not_gt] at h

-- Left out here: 23 repetitive declarations (o_cm, p_k2, p_k3, …, s_S_Mone).
section
namespace Kn
open Finset

open Lean Elab Tactic Meta in
/-- Closes `a = b` with `Eq.refl a`, leaving the check to the kernel. -/
elab "kernel_rfl" : tactic => liftMetaFinishingTactic fun g => do
  let some (_, a, _) := (← instantiateMVars (← g.getType)).cleanupAnnotations.eq? | throwError "not an equation"
  g.assign (← mkEqRefl a)
set_option hygiene false in macro_rules | `(tactic| aesop_mat) => `(tactic| (unfold Input; kernel_rfl))
set_option hygiene false in macro_rules | `(tactic| rfl_cat) => `(tactic| (kernel_rfl))

def pack (lo hi : ℕ) : ℕ := lo + 68719476736 * hi
def cross (s : ℕ) : ℕ := s / 68719476736 * (s % 4294967296)
def corr (s h : ℕ) : ℕ := s / 68719476736 * (s % 4294967296) + h * (s / 68719476736 + s % 4294967296)

def unrolled (f : ℕ → ℕ → ℕ) (p q m : ℕ) : ℕ := ∑ k ∈ range m,
  (f (p + 3 + 4 * k) (q + 3 + 4 * k) + f (p + 3 + 4 * k - 1) (q + 3 + 4 * k - 1)
    + f (p + 3 + 4 * k - 2) (q + 3 + 4 * k - 2) + f (p + 3 + 4 * k - 3) (q + 3 + 4 * k - 3))
def dot (A : ℕ → ℕ) (p : ℕ) (B : ℕ → ℕ) (q m : ℕ) : ℕ := unrolled (fun i j => A i * B j) p q m
def win (A : ℕ → ℕ) (p : ℕ) (B : ℕ → ℕ) (q m : ℕ) : ℕ := unrolled (fun i j => cross (A i + B j)) p q m

lemma unrolled_eq (f : ℕ → ℕ → ℕ) (p q m : ℕ) : unrolled f p q m = ∑ k ∈ range (4 * m), f (p + k) (q + k) := by
  unfold unrolled
  --> ⊢ ∑ k ∈ range m, (f (p + 3 + 4 * k) (q + 3 + 4 * k) + f (p + 3 + 4 * k - 1) (q + 3 + 4 * k - 1) + f (p + 3 + 4 * k - 2) (q + 3 + 4 * k - 2) + f (p + 3 + 4 * k - 3) (q + 3 + 4 * k - 3)) = …
  induction m with
  --> ⊢ ∑ k ∈ range 0, … = ∑ k ∈ range (4 * 0), f (p + k) (q + k)
  | zero => rfl
  | succ m ih =>
    --> ih : ∑ k ∈ range m, (f (p + 3 + 4 * k) (q + 3 + 4 * k) + f (p + 3 + 4 * k - 1) (q + 3 + 4 * k - 1) + f (p + 3 + 4 * k - 2) (q + 3 + 4 * k - 2) + f (p + 3 + 4 * k - 3) (q + 3 + 4 * k - 3)) = ∑ k ∈ range (4 * m), f (p + k) (q + k)
    --> ⊢ ∑ k ∈ range (m + 1), … = ∑ k ∈ range (4 * (m + 1)), f (p + k) (q + k)
    have e (p j : ℕ) (h : j ≤ 3) : p + 3 + 4 * m - j = p + (4 * m + (3 - j)) := by omega
    have e0 (p : ℕ) : p + 3 + 4 * m = p + (4 * m + 3) := by omega
    simp only [sum_range_succ, Nat.mul_succ, ih, e _ 1 (by omega), e _ 2 (by omega), e _ 3 le_rfl]
    simp only [e0, Nat.reduceSub, add_zero]
    --> ⊢ ∑ k ∈ range (4 * m), f (p + k) (q + k) + (f (p + (4 * m + 3)) (q + (4 * m + 3)) + f (p + (4 * m + 2)) (q + (4 * m + 2)) + f (p + (4 * m + 1)) (q + (4 * m + 1)) + f (p + 4 * m) (q + 4 * m)) = ∑ k ∈ range (4 * m), f (p + k) (q + k) + f (p + 4 * m) (q + 4 * m) + f (p + (4 * m + 1)) (q + (4 * m + 1)) + f (p + (4 * m + 2)) (q + (4 * m + 2)) + f (p + (4 * m + 3)) (q + (4 * m + 3))
    ring

lemma dot_eq (A : ℕ → ℕ) (p : ℕ) (B : ℕ → ℕ) (q m : ℕ) :
    dot A p B q m = ∑ k ∈ range (4 * m), A (p + k) * B (q + k) := unrolled_eq ..
lemma win_eq (A : ℕ → ℕ) (p : ℕ) (B : ℕ → ℕ) (q m : ℕ) :
    win A p B q m = ∑ k ∈ range (4 * m), cross (A (p + k) + B (q + k)) := unrolled_eq ..

def long (A : ℕ → ℕ) (p : ℕ) (B : ℕ → ℕ) (q m : ℕ) : ℕ :=
  let slow := ∑ k ∈ range (4 * m), cross (A (p + k) + B (q + k))
  if p < 2147483648 then if q < 2147483648 then ∑ k ∈ range ((m + 1) / 2),
    let z := 4 * ((m + 1) % 2) + 8 * (k + 0)
    let x := p % 2147483648 + 3 + z
    let y := q % 2147483648 + 3 + z
    let f (j : ℕ) := let s := A (x - j) + B (y - j); s / 68719476736 * (s % 4294967296)
    let n := 0 + f 0 + f 1 + f 2 + f 3
    if 4 ≤ z then if 7 ≤ x ∧ 7 ≤ y then n + f 4 + f 5 + f 6 + f 7 else 18446744073709551615 + 1 else n
  else slow else slow

lemma long_eq : long = win := by
  funext A p B q m
  --> A : ℕ → ℕ;  p : ℕ;  B : ℕ → ℕ;  q m : ℕ  ⊢ long A p B q m = win A p B q m
  dsimp only [long]
  split_ifs with hp hq <;> try exact (win_eq ..).symm
  --> hp : p < 2147483648;  hq : q < 2147483648  ⊢ (long)
  have e (g : ℕ → ℕ) : ∑ k ∈ range m, g k = ∑ k ∈ range ((m + 1) / 2),
      (g ((m + 1) % 2 + 2 * k) + if (m + 1) % 2 + 2 * k = 0 then 0 else g ((m + 1) % 2 + 2 * k - 1)) := by
    induction m using Nat.twoStepInduction with
    --> ⊢ ∑ k ∈ range 0, g k = ∑ k ∈ range ((0 + 1) / 2), (g ((0 + 1) % 2 + 2 * k) + if (0 + 1) % 2 + 2 * k = 0 then 0 else g ((0 + 1) % 2 + 2 * k - 1))
    | zero => rfl
    --> ⊢ ∑ k ∈ range 1, g k = ∑ k ∈ range ((1 + 1) / 2), (g ((1 + 1) % 2 + 2 * k) + if (1 + 1) % 2 + 2 * k = 0 then 0 else g ((1 + 1) % 2 + 2 * k - 1))
    | one => simp
    | more m ih _ =>
      --> ih : ∑ k ∈ range m, g k = ∑ k ∈ range ((m + 1) / 2), (g ((m + 1) % 2 + 2 * k) + if (m + 1) % 2 + 2 * k = 0 then 0 else g ((m + 1) % 2 + 2 * k - 1))
      --> a✝ : ∑ k ∈ range (m + 1), g k = ∑ k ∈ range ((m + 1 + 1) / 2), (g ((m + 1 + 1) % 2 + 2 * k) + if (m + 1 + 1) % 2 + 2 * k = 0 then 0 else g ((m + 1 + 1) % 2 + 2 * k - 1))
      --> ⊢ ∑ k ∈ range (m + 2), g k = ∑ k ∈ range ((m + 2 + 1) / 2), (g ((m + 2 + 1) % 2 + 2 * k) + if (m + 2 + 1) % 2 + 2 * k = 0 then 0 else g ((m + 2 + 1) % 2 + 2 * k - 1))
      rw [show (m + 2 + 1) / 2 = (m + 1) / 2 + 1 by omega, show (m + 2 + 1) % 2 = (m + 1) % 2 by omega]
      --> ⊢ ∑ k ∈ range (m + 2), g k = ∑ k ∈ range ((m + 1) / 2 + 1), (g ((m + 1) % 2 + 2 * k) + if (m + 1) % 2 + 2 * k = 0 then 0 else g ((m + 1) % 2 + 2 * k - 1))
      simp only [sum_range_succ, ih, Nat.mod_add_div]
      --> ⊢ ∑ k ∈ range ((m + 1) / 2), … + g m + g (m + 1) = ∑ k ∈ range ((m + 1) / 2), (g ((m + 1) % 2 + 2 * k) + if (m + 1) % 2 + 2 * k = 0 then 0 else g ((m + 1) % 2 + 2 * k - 1)) + (g (m + 1) + if m + 1 = 0 then 0 else g (m + 1 - 1))
      simp; /-> ⊢ ∑ x ∈ range ((m + 1) / 2), (g ((m + 1) % 2 + 2 * x) + if (m + 1) % 2 = 0 ∧ x = 0 then 0 else g ((m + 1) % 2 + 2 * x - 1)) + g m + g (m + 1) = ∑ x ∈ range ((m + 1) / 2), (g ((m + 1) % 2 + 2 * x) + if (m + 1) % 2 = 0 ∧ x = 0 then 0 else g ((m + 1) % 2 + 2 * x - 1)) + (g (m + 1) + g m) -/ omega
  rw [win, unrolled, e, Nat.mod_eq_of_lt hp, Nat.mod_eq_of_lt hq]
  refine sum_congr rfl fun k _ => ?_
  --> k : ℕ;  x✝ : k ∈ range ((m + 1) / 2)  ⊢ (long)
  rw [show 4 * ((m + 1) % 2) + 8 * (k + 0) = 4 * ((m + 1) % 2 + 2 * k) by omega]
  simp only [← cross.eq_1]
  rcases (m + 1) % 2 + 2 * k with _ | j
  · simp
  --> j : ℕ  ⊢ (long)
  have d (p i : ℕ) : p + 3 + 4 * (j + 1) - (i + 4) = p + 3 + 4 * j - i := by omega
  rw [if_pos (by omega), if_pos (by omega), if_neg (by omega)]
  simp only [d _ 0, d _ 1, d _ 2, d _ 3, Nat.sub_zero, Nat.add_sub_cancel]
  omega

lemma sum_pairs {M : Type*} [AddCommMonoid M] (f : ℕ → M) (n : ℕ) :
    ∑ i ∈ range (2 * n), f i = ∑ k ∈ range n, (f (2 * k) + f (2 * k + 1)) := by
  induction n with
  | zero => rfl
  | succ n ih => simp only [Nat.mul_succ, sum_range_succ, ih, add_assoc]

lemma corr_pack {a : ℕ} (ha : a < 2 ^ 32) (b h : ℕ) : corr (pack a b) h = b * a + h * (b + a) := by
  rw [corr, pack, show (a + 68719476736 * b) / 68719476736 = b by omega,
    show (a + 68719476736 * b) % 4294967296 = a by omega]

lemma cross_pack {a c : ℕ} (h : a + c < 2 ^ 32) (b d : ℕ) : cross (pack a b + pack c d) = (b + d) * (a + c) := by
  unfold cross pack; /-> ⊢ (a + 68719476736 * b + (c + 68719476736 * d)) / 68719476736 * ((a + 68719476736 * b + (c + 68719476736 * d)) % 4294967296) = (b + d) * (a + c) -/ congr 1 <;> omega

/-- The dot product of `x - hx` and `y - hy`, from their packed forms. -/
theorem win_signed {R : Type*} [CommRing R] {A B : ℕ → ℕ} {p q m : ℕ} (x y : ℕ → ℕ) (hx hy : ℕ)
    (hA : ∀ k < 4 * m, A (p + k) = pack (x (2 * k)) (x (2 * k + 1)))
    (hB : ∀ k < 4 * m, B (q + k) = pack (y (2 * k + 1)) (y (2 * k)))
    (lx : ∀ i < 8 * m, x i < 2 ^ 31) (ly : ∀ i < 8 * m, y i < 2 ^ 31) :
    ∑ i ∈ range (8 * m), ((x i : R) - hx) * (y i - hy) = (win A p B q m + 8 * m * hx * hy : ℕ)
      - (∑ k ∈ range (4 * m), corr (A (p + k)) hy : ℕ) - (∑ k ∈ range (4 * m), corr (B (q + k)) hx : ℕ) := by
  rw [show 8 * m * hx * hy = ∑ _k ∈ range (4 * m), 2 * hx * hy by simp; /-> ⊢ 8 * m * hx * hy = 4 * m * (2 * hx * hy) -/ ring,
    show 8 * m = 2 * (4 * m) by ring, sum_pairs, win_eq]
  --> ⊢ ∑ k ∈ range (4 * m), ((↑(x (2 * k)) - ↑hx) * (↑(y (2 * k)) - ↑hy) + (↑(x (2 * k + 1)) - ↑hx) * (↑(y (2 * k + 1)) - ↑hy)) = ↑(∑ k ∈ range (4 * m), cross (A (p + k) + B (q + k)) + ∑ _k ∈ range (4 * m), 2 * hx * hy) - … - …
  simp only [← sum_add_distrib, Nat.cast_sum, ← sum_sub_distrib]
  --> ⊢ … = ∑ x ∈ range (4 * m), (↑(cross (A (p + x) + B (q + x)) + 2 * hx * hy) - ↑(corr (A (p + x)) hy) - ↑(corr (B (q + x)) hx))
  refine sum_congr rfl fun k hk => ?_
  --> k : ℕ;  hk : k ∈ range (4 * m)
  --> ⊢ … + … = ↑(cross (A (p + k) + B (q + k)) + 2 * hx * hy) - ↑(corr (A (p + k)) hy) - ↑(corr (B (q + k)) hx)
  rw [mem_range] at hk
  --> hk : k < 4 * m
  have h1 := lx (2 * k) (by omega)
  --> h1 : x (2 * k) < 2 ^ 31
  have h2 := ly (2 * k + 1) (by omega)
  --> h2 : y (2 * k + 1) < 2 ^ 31
  rw [hA k hk, hB k hk, cross_pack (by omega), corr_pack (by omega), corr_pack (by omega)]
  --> ⊢ … = ↑((x (2 * k + 1) + y (2 * k)) * (x (2 * k) + y (2 * k + 1)) + 2 * hx * hy) - ↑(x (2 * k + 1) * x (2 * k) + hy * (x (2 * k + 1) + x (2 * k))) - ↑(y (2 * k) * y (2 * k + 1) + hx * (y (2 * k) + y (2 * k + 1)))
  push_cast; /-> ⊢ … = (↑(x (2 * k + 1)) + ↑(y (2 * k))) * (↑(x (2 * k)) + ↑(y (2 * k + 1))) + 2 * ↑hx * ↑hy - (↑(x (2 * k + 1)) * ↑(x (2 * k)) + ↑hy * (↑(x (2 * k + 1)) + ↑(x (2 * k)))) - (↑(y (2 * k)) * ↑(y (2 * k + 1)) + ↑hx * (↑(y (2 * k)) + ↑(y (2 * k + 1)))) -/ ring

end Kn

end

section -- Spec.Word

/-! Sums over words, their ℓ² norms, chains of matrices, and the Frobenius norm. -/
namespace Sp
noncomputable section
open Finset Matrix
open scoped Matrix.Norms.Frobenius Kronecker

section l2
variable {ι ι' : Type*} [Fintype ι] [Fintype ι']

def l2 (f : ι → ℝ) : ℝ := √(∑ i, f i ^ 2)

lemma l2_nonneg (f : ι → ℝ) : 0 ≤ l2 f := Real.sqrt_nonneg _
lemma l2_sq (f : ι → ℝ) : l2 f ^ 2 = ∑ i, f i ^ 2 := Real.sq_sqrt (by positivity)
lemma l2_mono {f g : ι → ℝ} (h0 : ∀ i, 0 ≤ f i) (h : ∀ i, f i ≤ g i) : l2 f ≤ l2 g :=
  Real.sqrt_le_sqrt (sum_le_sum fun i _ => pow_le_pow_left₀ (h0 i) (h i) 2)
lemma l2_add_le (f g : ι → ℝ) : l2 (fun i => f i + g i) ≤ l2 f + l2 g := by
  simpa [EuclideanSpace.norm_eq, l2] using norm_add_le (WithLp.toLp 2 f) (WithLp.toLp 2 g)
lemma l2_const_mul {c : ℝ} (hc : 0 ≤ c) (f : ι → ℝ) : l2 (fun i => c * f i) = c * l2 f := by
  simp only [l2, mul_pow, ← Finset.mul_sum]
  --> ⊢ √(c ^ 2 * ∑ i, f i ^ 2) = c * √(∑ i, f i ^ 2)
  rw [Real.sqrt_mul (by positivity), Real.sqrt_sq hc]
lemma l2_comm (f : ι → ι' → ℝ) : l2 (fun i => l2 (f i)) = l2 fun j => l2 (f · j) := by
  rw [l2, l2]; simp only [l2_sq]; /-> ⊢ √(∑ x, ∑ i, f x i ^ 2) = √(∑ x, ∑ i, f i x ^ 2) -/ rw [sum_comm]
lemma sum_mul_le_l2 (f g : ι → ℝ) : ∑ i, f i * g i ≤ l2 f * l2 g := Real.sum_mul_le_sqrt_mul_sqrt ..
end l2

section words
variable {ω ω' M : Type*} [Fintype ω] [Fintype ω'] [AddCommMonoid M]

def wsum (n : ℕ) (f : List ω → M) : M := ∑ w : Fin n → ω, f (List.ofFn w)

@[simp] lemma wsum_zero (f : List ω → M) : wsum 0 f = f [] := by simp [wsum]
lemma wsum_succ (n : ℕ) (f : List ω → M) : wsum (n + 1) f = ∑ s, wsum n fun w => f (s :: w) := by
  rw [wsum, ← (Fin.consEquiv fun _ => ω).sum_comp, Fintype.sum_prod_type]
  --> ⊢ ∑ x, ∑ y, f (List.ofFn ((Fin.consEquiv fun x => ω) (x, y))) = ∑ s, wsum n fun w => f (s :: w)
  simp [wsum]
@[simp] lemma wsum_one (f : List ω → M) : wsum 1 f = ∑ s, f [s] := by simp [wsum_succ]
lemma wsum_append (a b : ℕ) (f : List ω → M) :
    wsum (a + b) f = wsum a fun u => wsum b fun v => f (u ++ v) := by
  induction a generalizing f with
  --> ⊢ wsum (0 + b) f = wsum 0 fun u => wsum b fun v => f (u ++ v)
  | zero => simp
  --> ih : ∀ (f : List ω → M), wsum (a + b) f = wsum a fun u => wsum b fun v => f (u ++ v)
  --> ⊢ wsum (a + 1 + b) f = wsum (a + 1) fun u => wsum b fun v => f (u ++ v)
  | succ a ih => rw [Nat.add_right_comm, wsum_succ, wsum_succ]; /-> ⊢ (∑ s, wsum (a + b) fun w => f (s :: w)) = ∑ s, wsum a fun w => wsum b fun v => f (s :: w ++ v) -/ simp only [ih, List.cons_append]
lemma wsum_congr {n : ℕ} {f g : List ω → M} (h : ∀ w, w.length = n → f w = g w) : wsum n f = wsum n g :=
  sum_congr rfl fun _ _ => h _ (by simp)
lemma wsum_comm (a b : ℕ) (f : List ω → List ω' → M) :
    wsum a (fun u => wsum b (f u)) = wsum b fun v => wsum a (f · v) := sum_comm
lemma wsum_reverse (n : ℕ) (f : List ω → M) : wsum n (fun w => f w.reverse) = wsum n f := by
  induction n generalizing f with
  --> ⊢ (wsum 0 fun w => f w.reverse) = wsum 0 f
  | zero => simp
  | succ n ih =>
    --> ih : ∀ (f : List ω → M), (wsum n fun w => f w.reverse) = wsum n f
    --> ⊢ (wsum (n + 1) fun w => f w.reverse) = wsum (n + 1) f
    rw [wsum_succ, wsum_append, wsum_comm, wsum_one]
    --> ⊢ (∑ s, wsum n fun w => f (s :: w).reverse) = ∑ s, wsum n fun x => f (x ++ [s])
    exact sum_congr rfl fun s _ => by simpa using ih fun w => f (w ++ [s])
lemma wsum_prod (n : ℕ) (f : List ω → List ω' → M) :
    wsum n (fun w : List (ω × ω') => f (w.map Prod.fst) (w.map Prod.snd)) = wsum n fun u => wsum n (f u) := by
  rw [wsum, ← (Equiv.arrowProdEquivProdArrow (Fin n) (fun _ => ω) fun _ => ω').symm.sum_comp,
    Fintype.sum_prod_type]
  --> ⊢ ∑ x, ∑ y, f (List.map Prod.fst (List.ofFn ((Equiv.arrowProdEquivProdArrow (Fin n) (fun x => ω) fun x => ω').symm (x, y)))) (List.map Prod.snd (List.ofFn ((Equiv.arrowProdEquivProdArrow (Fin n) (fun x => ω) fun x => ω').symm (x, y)))) = wsum n fun u => wsum n (f u)
  simp [wsum, Function.comp_def]

/-- The ℓ² norm over the words of length `n`. -/
def wn (n : ℕ) (f : List ω → ℝ) : ℝ := l2 fun w : Fin n → ω => f (List.ofFn w)

lemma wn_nonneg (n : ℕ) (f : List ω → ℝ) : 0 ≤ wn n f := l2_nonneg _
lemma wn_eq (n : ℕ) (f : List ω → ℝ) : wn n f = √(wsum n fun w => f w ^ 2) := rfl
lemma wn_sq (n : ℕ) (f : List ω → ℝ) : wn n f ^ 2 = wsum n fun w => f w ^ 2 := l2_sq _
@[simp] lemma wn_zero (f : List ω → ℝ) : wn 0 f = |f []| := by simp [wn_eq, Real.sqrt_sq_eq_abs]
@[simp] lemma wn_one (f : List ω → ℝ) : wn 1 f = l2 fun s => f [s] := by simp [wn_eq, l2]
lemma wn_append (a b : ℕ) (f : List ω → ℝ) : wn (a + b) f = wn a fun u => wn b fun v => f (u ++ v) := by
  rw [wn_eq, wn_eq, wsum_append]; /-> ⊢ √(wsum a fun u => wsum b fun v => f (u ++ v) ^ 2) = √(wsum a fun w => (wn b fun v => f (w ++ v)) ^ 2) -/ simp only [wn_sq]
lemma wn_comm (a b : ℕ) (f : List ω → List ω' → ℝ) :
    wn a (fun u => wn b (f u)) = wn b fun v => wn a (f · v) := l2_comm _
lemma wn_append' (a b : ℕ) (f : List ω → ℝ) : wn (b + a) f = wn b fun v => wn a fun u => f (u ++ v) := by
  rw [add_comm, wn_append, wn_comm]
lemma wn_succ (n : ℕ) (f : List ω → ℝ) : wn (n + 1) f = wn n fun w => l2 fun s => f (s :: w) := by
  simp [wn_append']
lemma wn_congr {n : ℕ} {f g : List ω → ℝ} (h : ∀ w, w.length = n → f w = g w) : wn n f = wn n g :=
  congrArg l2 (funext fun _ => h _ (by simp))
lemma wn_reverse (n : ℕ) (f : List ω → ℝ) : wn n (fun w => f w.reverse) = wn n f :=
  congrArg Real.sqrt (wsum_reverse n fun w => f w ^ 2)
lemma wn_prod (n : ℕ) (f : List ω → List ω' → ℝ) :
    wn n (fun w : List (ω × ω') => f (w.map Prod.fst) (w.map Prod.snd)) = wn n fun u => wn n (f u) := by
  rw [wn_eq, wn_eq, wsum_prod n fun u v => f u v ^ 2]; /-> ⊢ √(wsum n fun u => wsum n fun v => f u v ^ 2) = √(wsum n fun w => wn n (f w) ^ 2) -/ simp only [wn_sq]
lemma wn_mono {n : ℕ} {f g : List ω → ℝ} (h : ∀ w, w.length = n → f w ≤ g w)
    (h0 : autoParam ( ∀ w, 0 ≤ f w ) _root_.intervalIntegral.derivWithin_integral_left._auto_1) : wn n f ≤ wn n g :=
  l2_mono (fun _ => h0 _) fun _ => h _ (by simp)
lemma wn_add_le (n : ℕ) (f g : List ω → ℝ) : wn n (fun w => f w + g w) ≤ wn n f + wn n g := l2_add_le ..
lemma wn_const_mul {c : ℝ} (hc : 0 ≤ c) (n : ℕ) (f : List ω → ℝ) : wn n (fun w => c * f w) = c * wn n f :=
  l2_const_mul hc _
lemma wn_mul_const {c : ℝ} (hc : 0 ≤ c) (n : ℕ) (f : List ω → ℝ) : wn n (fun w => f w * c) = wn n f * c := by
  simp only [mul_comm _ c, wn_const_mul hc]
end words

section chains
variable {ω a 𝕜 : Type*} [Fintype a] [DecidableEq a] [CommSemiring 𝕜]

def chain (S : ω → Matrix a a 𝕜) (w : List ω) : Matrix a a 𝕜 := (w.map S).prod

@[simp] lemma chain_nil (S : ω → Matrix a a 𝕜) : chain S [] = 1 := rfl
@[simp] lemma chain_cons (S : ω → Matrix a a 𝕜) (s w) : chain S (s :: w) = S s * chain S w := rfl
@[simp] lemma chain_append (S : ω → Matrix a a 𝕜) (u v) : chain S (u ++ v) = chain S u * chain S v := by
  simp [chain]
lemma chain_transpose {S : ω → Matrix a a 𝕜} (h : ∀ s, (S s)ᵀ = S s) (w) :
    (chain S w)ᵀ = chain S w.reverse := by
  induction w <;> simp [*]
end chains

section frobenius
variable {a b c d 𝕜 : Type*} [Fintype a] [Fintype b] [Fintype c] [Fintype d] [RCLike 𝕜]

lemma fro_eq (A : Matrix a b 𝕜) : ‖A‖ = √(∑ i, ∑ j, ‖A i j‖ ^ 2) := by
  simp [frobenius_norm_def, Real.sqrt_eq_rpow]
lemma fro_sq (A : Matrix a b 𝕜) : ‖A‖ ^ 2 = ∑ i, ∑ j, ‖A i j‖ ^ 2 := by
  rw [fro_eq, Real.sq_sqrt (by positivity)]
lemma fro_kron (A : Matrix a b 𝕜) (B : Matrix c d 𝕜) : ‖A ⊗ₖ B‖ = ‖A‖ * ‖B‖ := by
  rw [← sq_eq_sq₀ (by positivity) (by positivity), mul_pow]
  --> ⊢ ‖kroneckerMap (fun x1 x2 => x1 * x2) A B‖ ^ 2 = ‖A‖ ^ 2 * ‖B‖ ^ 2
  simp [fro_sq, Fintype.sum_prod_type, mul_pow, Finset.sum_mul_sum]
end frobenius

end
end Sp

end

section -- Th.Norm

/-! A calculus of upper bounds for matrix-valued functions of one word (`N`) and of two words (`N2`). -/
namespace Th
noncomputable section
open Finset Matrix Sp
open scoped Matrix.Norms.Frobenius Kronecker


variable {ω a b c d X : Type} [Fintype ω] [Fintype a] [Fintype b] [Fintype c] [Fintype d] [NormedAddCommGroup X]
  {k n : ℕ} {x y α K m : ℝ}

def N (n : ℕ) (f : List ω → X) : ℝ := wn n fun w => ‖f w‖
def N2 (k n : ℕ) (f : List ω → List ω → X) : ℝ := wn n fun w => N k (f · w)

lemma N_nonneg (n : ℕ) (f : List ω → X) : 0 ≤ N n f := wn_nonneg ..
@[simp] lemma N_zero (f : List ω → X) : N 0 f = ‖f []‖ := by simp [N]
lemma N_one (f : List ω → X) : N 1 f = l2 fun s => ‖f [s]‖ := by simp [N]
lemma N_sq (f : List ω → X) : N n f ^ 2 = ∑ w : Fin n → ω, ‖f (List.ofFn w)‖ ^ 2 := wn_sq ..
lemma N_rev (f : List ω → X) : N n (fun w => f w.reverse) = N n f := wn_reverse n (‖f ·‖)
lemma N_tr (f : List ω → Matrix a b ℂ) : N n (fun w => (f w)ᵀ) = N n f := by simp [N, frobenius_norm_transpose]
lemma N_flip {f : List ω → Matrix a b ℂ} {g} (h : ∀ w, f w = (g w.reverse)ᵀ) (hg : N n g ≤ x) : N n f ≤ x := by
  rwa [funext h, N_tr, N_rev]
lemma N_of {f g : List ω → X} (hg : N n g ≤ x) (h : ∀ w, f w = g w) : N n f ≤ x := by rwa [funext h]
lemma N2_of {f g : List ω → List ω → X} (hg : N2 k n g ≤ x) (h : ∀ u w, f u w = g u w) : N2 k n f ≤ x := by
  rwa [funext₂ h]
lemma N_one_of {f g : List ω → X} (hg : N 1 g ≤ x) (h : ∀ s, f [s] = g [s]) : N 1 f ≤ x := by
  simpa [N_one, h] using hg
lemma N2_comm (f : List ω → List ω → X) : N2 k n f = N2 n k fun w u => f u w := wn_comm ..
lemma N2_tr (f : List ω → List ω → Matrix a b ℂ) : N2 k n (fun u w => (f u w)ᵀ) = N2 k n f := by simp [N2, N_tr]
lemma N_split {f : List ω → X} {g} (hg : N2 k n g ≤ x) (h : ∀ u w, f (u ++ w) = g u w) : N (n + k) f ≤ x := by
  simpa only [N, N2, wn_append', h] using hg
lemma N_split' {f : List ω → X} {g} (hg : N2 k n g ≤ x) (h : ∀ u w, f (u ++ w) = g u w) : N (k + n) f ≤ x :=
  add_comm n k ▸ N_split hg h
lemma N_cons {f : List ω → X} {g} (hg : N2 1 n g ≤ x) (h : ∀ s w, f (s :: w) = g [s] w) : N (n + 1) f ≤ x := by
  simpa [N, N2, wn_succ n, h] using hg

lemma N_add {f g : List ω → X} (hf : N n f ≤ x) (hg : N n g ≤ y) : N n (fun w => f w + g w) ≤ x + y :=
  (wn_mono fun _ _ => norm_add_le ..).trans ((wn_add_le ..).trans (add_le_add hf hg))
lemma N_sub {f g : List ω → X} (hf : N n f ≤ x) (hg : N n g ≤ y) : N n (fun w => f w - g w) ≤ x + y :=
  (wn_mono fun _ _ => norm_sub_le ..).trans ((wn_add_le ..).trans (add_le_add hf hg))

lemma N2_lin {f : List ω → List ω → X} {p q : List ω → ℝ} (hα : 0 ≤ α) (hK : 0 ≤ K)
    (h : ∀ w, N k (f · w) ≤ α * p w + K * q w) (hp : wn n p ≤ x) (hq : wn n q ≤ y) : N2 k n f ≤ α * x + K * y := by
  refine (wn_mono (fun w _ => h w) fun _ => N_nonneg ..).trans ((wn_add_le ..).trans ?_)
  --> ⊢ ((wn n fun w => α * p w) + wn n fun w => K * q w) ≤ α * x + K * y
  rw [wn_const_mul hα, wn_const_mul hK]; /-> ⊢ α * wn n p + K * wn n q ≤ α * x + K * y -/ gcongr
lemma N2_le {f : List ω → List ω → X} {p : List ω → ℝ} (hα : 0 ≤ α)
    (h : ∀ w, N k (f · w) ≤ α * p w) (hp : wn n p ≤ x) : N2 k n f ≤ α * x := by
  simpa using N2_lin (f := f) hα le_rfl (by simpa using h) hp hp
lemma N2_add {f g : List ω → List ω → X} (hf : N2 k n f ≤ x) (hg : N2 k n g ≤ y) :
    N2 k n (fun u w => f u w + g u w) ≤ x + y :=
  (N2_lin zero_le_one zero_le_one (fun _ => N_add (one_mul _).ge (one_mul _).ge) hf hg).trans (by simp)
lemma N2_sub {f g : List ω → List ω → X} (hf : N2 k n f ≤ x) (hg : N2 k n g ≤ y) :
    N2 k n (fun u w => f u w - g u w) ≤ x + y :=
  (N2_lin zero_le_one zero_le_one (fun _ => N_sub (one_mul _).ge (one_mul _).ge) hf hg).trans (by simp)

lemma mul_le {A : Matrix a b ℂ} {B : Matrix b c ℂ} (hA : ‖A‖ ≤ x) (hB : ‖B‖ ≤ y) : ‖A * B‖ ≤ x * y :=
  (frobenius_norm_mul ..).trans (mul_le_mul hA hB (norm_nonneg _) ((norm_nonneg _).trans hA))
lemma tr_le {A : Matrix a b ℂ} (hA : ‖A‖ ≤ x) : ‖Aᵀ‖ ≤ x := by rwa [frobenius_norm_transpose]
lemma N_mul {f : List ω → Matrix a b ℂ} {B : Matrix b c ℂ} (hf : N n f ≤ x) (hB : ‖B‖ ≤ y) :
    N n (f · * B) ≤ x * y := by
  have := (norm_nonneg _).trans hB
  --> this : 0 ≤ y
  refine (wn_mono fun _ _ => mul_le le_rfl hB).trans ?_
  --> ⊢ (wn n fun x => ‖f x‖ * y) ≤ x * y
  rw [wn_mul_const this]; gcongr; /-> ⊢ (wn n fun x => ‖f x‖) ≤ x -/ exact hf
lemma fro_l2 (A : Matrix a b ℂ) : ‖A‖ = l2 fun p : a × b => ‖A p.1 p.2‖ := by
  rw [fro_eq, l2, Fintype.sum_prod_type]
lemma trace_le (A : Matrix a b ℂ) (B : Matrix b a ℂ) : ‖trace (A * B)‖ ≤ ‖A‖ * ‖B‖ := by
  rw [← frobenius_norm_transpose B, fro_l2, fro_l2]
  --> ⊢ ‖(A * B).trace‖ ≤ (l2 fun p => ‖A p.1 p.2‖) * l2 fun p => ‖Bᵀ p.1 p.2‖
  refine le_trans ?_ (sum_mul_le_l2 ..)
  --> ⊢ ‖(A * B).trace‖ ≤ ∑ i, ‖A i.1 i.2‖ * ‖Bᵀ i.1 i.2‖
  simpa [trace, mul_apply, Fintype.sum_prod_type] using norm_sum_le univ fun p : a × b => A p.1 p.2 * B p.2 p.1

/-- The family `A` has operator norm at most `m`, from its column index to its row index and word. -/
structure Op (k : ℕ) (A : List ω → Matrix b a ℂ) (m : ℝ) : Prop where
  pos : 0 ≤ m
  le : ∀ {ι : Type} [Fintype ι] (v : Matrix a ι ℂ), N k (A · * v) ≤ m * ‖v‖
structure Cone (k : ℕ) (A : List ω → Matrix b a ℂ) (P : Matrix c a ℂ) (α K : ℝ) : Prop where
  pos : 0 ≤ α
  pos' : 0 ≤ K
  le : ∀ {ι : Type} [Fintype ι] (v : Matrix a ι ℂ), N k (A · * v) ≤ α * ‖v‖ + K * ‖P * v‖
structure Quad (k : ℕ) (A : List ω → Matrix b a ℂ) (P : Matrix c a ℂ) (α K : ℝ) : Prop where
  pos : 0 ≤ α
  pos' : 0 ≤ K
  le : ∀ {ι : Type} [Fintype ι] (v : Matrix a ι ℂ), N k (A · * v) ^ 2 ≤ α ^ 2 * ‖v‖ ^ 2 + K ^ 2 * ‖P * v‖ ^ 2
/-- The family `V` has operator norm at most `m`, from both its indices to its word. -/
structure Vb (k : ℕ) (V : List ω → Matrix a a ℂ) (m : ℝ) : Prop where
  pos : 0 ≤ m
  le : ∀ v : Matrix a a ℂ, N k (fun w => trace (V w * v)) ≤ m * ‖v‖

variable {A : List ω → Matrix b a ℂ} {P : Matrix c a ℂ} {f : List ω → Matrix a d ℂ} {V : List ω → Matrix a a ℂ}

lemma Op.of_hs (h : N k A ≤ m) : Op k A m := ⟨(N_nonneg ..).trans h, fun _ => N_mul h le_rfl⟩
lemma Op.two (h : Op k A m) (hf : N n f ≤ x) : N2 k n (A · * f ·) ≤ m * x := N2_le h.pos (fun _ => h.le _) hf
lemma Op.right (h : Op k A m) {f : List ω → Matrix d a ℂ} (hf : N n f ≤ x) :
    N2 n k (fun u w => f u * (A w.reverse)ᵀ) ≤ m * x := by
  rw [N2_comm]
  --> ⊢ (N2 k n fun w u => f u * (A w.reverse)ᵀ) ≤ m * x
  exact N2_le h.pos (fun u => N_flip (by simp) ((h.le (f u)ᵀ).trans (by rw [frobenius_norm_transpose]))) hf
lemma Op.const {B : Matrix b a ℂ} (h : Op 0 (fun _ : List ω => B) m) (hf : N n f ≤ x) : N n (B * f ·) ≤ m * x := by
  simpa [N2, N] using h.two hf
lemma Op.const_right {B : Matrix b a ℂ} (h : Op 0 (fun _ : List ω => B) m) {f : List ω → Matrix d a ℂ}
    (hf : N n f ≤ x) : N n (f · * Bᵀ) ≤ m * x := by
  rw [← N_tr] at hf ⊢; /-> hf : (N n fun w => (f w)ᵀ) ≤ x  ⊢ (N n fun w => (f w * Bᵀ)ᵀ) ≤ m * x -/ simpa using h.const hf
lemma Cone.two (h : Cone k A P α K) (hf : N n f ≤ x) (hp : N n (P * f ·) ≤ y) :
    N2 k n (A · * f ·) ≤ α * x + K * y := N2_lin h.pos h.pos' (fun _ => h.le _) hf hp
lemma Cone.one (h : Cone k A P α K) {v : Matrix a d ℂ} (hv : ‖v‖ ≤ x) (hp : ‖P * v‖ ≤ y) :
    N k (A · * v) ≤ α * x + K * y := (h.le v).trans (by have := h.pos; have := h.pos'; /-> this✝ : 0 ≤ α;  this : 0 ≤ K  ⊢ α * ‖v‖ + K * ‖P * v‖ ≤ α * x + K * y -/ gcongr)
lemma Quad.cone (h : Quad k A P α K) : Cone k A P α K := by
  refine ⟨h.pos, h.pos', fun v => ?_⟩
  --> v : Matrix a ι✝ ℂ  ⊢ (N k fun x => A x * v) ≤ α * ‖v‖ + K * ‖P * v‖
  have p := mul_nonneg h.pos (norm_nonneg v)
  --> p : 0 ≤ α * ‖v‖
  have q := mul_nonneg h.pos' (norm_nonneg (P * v))
  --> q : 0 ≤ K * ‖P * v‖
  exact le_of_sq_le_sq (by nlinarith [h.le v, mul_nonneg p q]) (add_nonneg p q)
lemma Quad.two_sq (h : Quad k A P α K) (f : List ω → Matrix a d ℂ) :
    N2 k n (A · * f ·) ^ 2 ≤ α ^ 2 * N n f ^ 2 + K ^ 2 * N n (P * f ·) ^ 2 := by
  rw [N2, wn_sq, N_sq, N_sq, Finset.mul_sum, Finset.mul_sum, ← sum_add_distrib]
  --> ⊢ (wsum n fun w => (N k fun x => A x * f w) ^ 2) ≤ ∑ x, (α ^ 2 * ‖f (List.ofFn x)‖ ^ 2 + K ^ 2 * ‖P * f (List.ofFn x)‖ ^ 2)
  exact sum_le_sum fun _ _ => h.le _
lemma Quad.two (h : Quad k A P α K) (hf : N n f ≤ x) (hp : N n (P * f ·) ≤ y) :
    N2 k n (A · * f ·) ≤ √(α ^ 2 * x ^ 2 + K ^ 2 * y ^ 2) :=
  Real.le_sqrt_of_sq_le ((h.two_sq f).trans (by gcongr <;> exact N_nonneg ..))

lemma N_sq_entries (f : List ω → Matrix a b ℂ) : N n f ^ 2 = ∑ i, ∑ j, N n (f · i j) ^ 2 := by
  simp only [N_sq, fro_sq]
  --> ⊢ ∑ x, ∑ i, ∑ j, ‖f (List.ofFn x) i j‖ ^ 2 = ∑ x, ∑ x_1, ∑ w, ‖f (List.ofFn w) x x_1‖ ^ 2
  rw [sum_comm]; /-> ⊢ ∑ y, ∑ x, ∑ j, ‖f (List.ofFn x) y j‖ ^ 2 = ∑ x, ∑ x_1, ∑ w, ‖f (List.ofFn w) x x_1‖ ^ 2 -/ exact sum_congr rfl fun _ _ => sum_comm
lemma N_entries {f : List ω → Matrix a b ℂ} {g : a → b → ℝ} (hm : 0 ≤ m) (hx : 0 ≤ x)
    (h : ∀ i j, N n (f · i j) ≤ m * g i j) (hg : ∑ i, ∑ j, g i j ^ 2 = x ^ 2) : N n f ≤ m * x := by
  refine le_of_sq_le_sq ?_ (mul_nonneg hm hx)
  --> ⊢ N n f ^ 2 ≤ (m * x) ^ 2
  rw [N_sq_entries, mul_pow, ← hg]
  --> ⊢ ∑ i, ∑ j, (N n fun x => f x i j) ^ 2 ≤ m ^ 2 * ∑ i, ∑ j, g i j ^ 2
  simp only [Finset.mul_sum, ← mul_pow]
  --> ⊢ ∑ i, ∑ j, (N n fun x => f x i j) ^ 2 ≤ ∑ x, ∑ x_1, (m * g x x_1) ^ 2
  gcongr; /-> i : a;  a✝¹ : i ∈ univ;  j : b;  a✝ : j ∈ univ  ⊢ 0 ≤ N n fun x => f x i j -/ exacts [N_nonneg .., h ..]

lemma Vb.of_hs (h : N k V ≤ m) : Vb k V m := by
  refine ⟨(N_nonneg ..).trans h, fun v => (wn_mono fun _ _ => trace_le ..).trans ?_⟩
  --> v : Matrix a a ℂ  ⊢ (wn k fun x => ‖V x‖ * ‖v‖) ≤ m * ‖v‖
  rw [wn_mul_const (norm_nonneg _)]; gcongr; /-> ⊢ (wn k fun x => ‖V x‖) ≤ m -/ exact h
lemma Vb.two (h : Vb k V m) {f : List ω → Matrix a a ℂ} (hf : N n f ≤ x) :
    N2 k n (fun u w => trace (V u * f w)) ≤ m * x := N2_le h.pos (fun _ => h.le _) hf
lemma Vb.two' (h : Vb k V m) {f : List ω → Matrix a a ℂ} (hf : N n f ≤ x) :
    N2 n k (fun u w => trace (V w * f u)) ≤ m * x := by rw [N2_comm]; /-> ⊢ (N2 k n fun w u => (V w * f u).trace) ≤ m * x -/ exact h.two hf
lemma Vb.op (h : Vb k V m) (hP : ‖P‖ ≤ x) : Op k (P * V ·) (m * x) := by
  have := h.pos; have := (norm_nonneg _).trans hP
  --> this✝ : 0 ≤ m;  this : 0 ≤ x
  refine ⟨by positivity, fun v => le_trans (b := m * (‖P‖ * ‖v‖)) ?_ (by rw [mul_assoc]; /-> v : Matrix a ι✝ ℂ  ⊢ m * (‖P‖ * ‖v‖) ≤ m * (x * ‖v‖) -/ gcongr)⟩
  --> v : Matrix a ι✝ ℂ  ⊢ (N k fun x => P * V x * v) ≤ m * (‖P‖ * ‖v‖)
  refine N_entries h.pos (by positivity) (fun i j => N_of (h.le (vecMulVec (v · j) (P i))) fun w => ?_) ?_
  --> i : c;  j : ι✝;  w : List ω  ⊢ (P * V w * v) i j = (V w * vecMulVec (fun x => v x j) (P i)).trace
  · simp only [trace, Matrix.diag, mul_apply, vecMulVec_apply, Finset.sum_mul]
    --> ⊢ ∑ x, ∑ i_1, P i i_1 * V w i_1 x * v x j = ∑ i_1, ∑ j_1, V w i_1 j_1 * (v j_1 j * P i i_1)
    rw [sum_comm]; congr! 2; /-> x✝¹ : a;  a✝¹ : x✝¹ ∈ univ;  x✝ : a;  a✝ : x✝ ∈ univ  ⊢ P i x✝¹ * V w x✝¹ x✝ * v x✝ j = V w x✝¹ x✝ * (v x✝ j * P i x✝¹) -/ ring
  --> ⊢ ∑ i, ∑ j, ‖vecMulVec (fun x => v x j) (P i)‖ ^ 2 = (‖P‖ * ‖v‖) ^ 2
  · rw [mul_pow, ← frobenius_norm_transpose v]
    --> ⊢ ∑ i, ∑ j, ‖vecMulVec (fun x => v x j) (P i)‖ ^ 2 = ‖P‖ ^ 2 * ‖vᵀ‖ ^ 2
    simp [-frobenius_norm_transpose, fro_sq, vecMulVec_apply, mul_pow, ← Finset.mul_sum, ← Finset.sum_mul, mul_comm]

lemma Vb.kron (h : Vb k V m) : Vb k (fun w : List (ω × ω) => V (w.map Prod.fst) ⊗ₖ V (w.map Prod.snd)) (m ^ 2) := by
  refine ⟨by positivity, fun v => ?_⟩
  --> v : Matrix (a × a) (a × a) ℂ  ⊢ (N k fun w => (… * v).trace) ≤ m ^ 2 * ‖v‖
  have : N k (fun w => of fun i j => trace (V w * of fun p q => v (p, i) (q, j))) ≤ m * ‖v‖ := by
    refine N_entries h.pos (by positivity) (fun i j => h.le _) ?_
    --> ⊢ ∑ i, ∑ j, ‖of fun p q => v (p, i) (q, j)‖ ^ 2 = ‖v‖ ^ 2
    simp only [fro_sq, Fintype.sum_prod_type_right, of_apply]
    --> ⊢ ∑ x, ∑ j, ∑ i, ∑ j_1, ‖v (i, x) (j_1, j)‖ ^ 2 = ∑ y, ∑ x, ∑ y_1, ∑ x_1, ‖v (x, y) (x_1, y_1)‖ ^ 2
    exact sum_congr rfl fun _ _ => sum_comm
  rw [N, wn_prod k fun u w => ‖trace (V u ⊗ₖ V w * v)‖, wn_comm, sq, mul_assoc]
  --> ⊢ (wn k fun v_1 => wn k fun x => ‖(kroneckerMap (fun x1 x2 => x1 * x2) (V x) (V v_1) * v).trace‖) ≤ m * (m * ‖v‖)
  refine N2_of (h.two' this) fun u w => ?_
  --> u w : List ω
  --> ⊢ (kroneckerMap (fun x1 x2 => x1 * x2) (V u) (V w) * v).trace = (V w * of fun i j => (V u * of fun p q => v (p, i) (q, j)).trace).trace
  simp only [trace, Matrix.diag, mul_apply, Fintype.sum_prod_type_right, of_apply, kronecker_apply, Finset.mul_sum]
  --> ⊢ ∑ y, ∑ x, ∑ y_1, ∑ x_1, V u x x_1 * V w y y_1 * v (x_1, y_1) (x, y) = ∑ i, ∑ j, ∑ x, ∑ i_1, V w i j * (V u x i_1 * v (i_1, j) (x, i))
  congr! 1; rw [sum_comm]; congr! 3; /-> x✝³ : a;  a✝³ : x✝³ ∈ univ;  x✝² : a;  a✝² : x✝² ∈ univ;  x✝¹ : a;  a✝¹ : x✝¹ ∈ univ;  x✝ : a;  a✝ : x✝ ∈ univ  ⊢ V u x✝¹ x✝ * V w x✝³ x✝² * v (x✝, x✝²) (x✝¹, x✝³) = V w x✝³ x✝² * (V u x✝¹ x✝ * v (x✝, x✝²) (x✝¹, x✝³)) -/ ring

lemma Op.kron {B : List ω → Matrix d c ℂ} (h : Op k A m) (h' : Op k B x) :
    Op k (fun w : List (ω × ω) => A (w.map Prod.fst) ⊗ₖ B (w.map Prod.snd)) (x * m) := by
  refine ⟨mul_nonneg h'.pos h.pos, fun {ι} _ v => ?_⟩
  --> ι : Type;  x✝ : Fintype ι;  v : Matrix (a × c) ι ℂ
  --> ⊢ (N k fun x => kroneckerMap (fun x1 x2 => x1 * x2) (A (List.map Prod.fst x)) (B (List.map Prod.snd x)) * v) ≤ x * m * ‖v‖
  have sw {a b : Type} [Fintype a] [Fintype b] (v : Matrix a (b × ι) ℂ) :
      ‖of fun j (p : a × ι) => v p.1 (j, p.2)‖ = ‖v‖ := by
    simp only [fro_eq, Fintype.sum_prod_type, of_apply]; /-> ⊢ √(∑ i, ∑ x, ∑ x_1, ‖v x (i, x_1)‖ ^ 2) = √(∑ x, ∑ x_1, ∑ y, ‖v x (x_1, y)‖ ^ 2) -/ rw [sum_comm]
  have as {a b : Type} [Fintype a] [Fintype b] (v : Matrix (a × b) ι ℂ) :
      ‖of fun i (p : b × ι) => v (i, p.1) p.2‖ = ‖v‖ := by
    simp only [fro_eq, Fintype.sum_prod_type, of_apply]
  have h1 := h.le (of fun i (p : c × ι) => v (i, p.1) p.2)
  --> h1 : (N k fun x => A x * of fun i p => v (i, p.1) p.2) ≤ m * ‖of fun i p => v (i, p.1) p.2‖
  rw [as, N, ← wn_congr fun w _ => sw _] at h1
  --> h1 : (wn k fun w => ‖of fun j p => (A w * of fun i p => v (i, p.1) p.2) p.1 (j, p.2)‖) ≤ m * ‖v‖
  rw [N, wn_prod k fun u w => ‖A u ⊗ₖ B w * v‖, mul_assoc]
  --> ⊢ (wn k fun u => wn k fun w => ‖kroneckerMap (fun x1 x2 => x1 * x2) (A u) (B w) * v‖) ≤ x * (m * ‖v‖)
  refine le_trans (wn_congr fun u _ => wn_congr fun w _ => ?_).le (h'.two h1)
  --> u : List ω;  x✝¹ : u.length = k;  w : List ω;  x✝ : w.length = k
  --> ⊢ … = ‖(fun x => (fun x1 x2 => B x1 * of fun j p => (A x2 * of fun i p => v (i, p.1) p.2) p.1 (j, p.2)) x u) w‖
  rw [← as, ← sw]; congr 1; ext j p
  --> j : d;  p : b × ι  ⊢ of (fun j p => of (fun i p => (… * v) (i, p.1) p.2) p.1 (j, p.2)) j p = … w j p
  simp only [mul_apply, Fintype.sum_prod_type_right, of_apply, kronecker_apply, Finset.mul_sum]
  --> ⊢ ∑ x, ∑ x_1, A u p.1 x_1 * B w j x * v (x_1, x) p.2 = ∑ j_1, ∑ i, B w j j_1 * (A u p.1 i * v (i, j_1) p.2)
  congr! 2; /-> x✝¹ : c;  a✝¹ : x✝¹ ∈ univ;  x✝ : a;  a✝ : x✝ ∈ univ  ⊢ A u p.1 x✝ * B w j x✝¹ * v (x✝, x✝¹) p.2 = B w j x✝¹ * (A u p.1 x✝ * v (x✝, x✝¹) p.2) -/ ring

/-- The operator norm of one matrix. -/
def Bd (B : Matrix b a ℂ) (m : ℝ) : Prop := Op 0 (fun _ : List Unit => B) m
lemma Bd.op (h : Bd P m) : Op 0 (fun _ : List ω => P) m := ⟨h.1, fun v => by simpa using h.2 v⟩
lemma Bd.mul (h : Bd P m) {v : Matrix a d ℂ} (hv : ‖v‖ ≤ x) : ‖P * v‖ ≤ m * x := by
  simpa using Op.const h (n := 0) (f := fun _ => v) (x := x) (by simpa)
lemma Bd.right (h : Bd P m) {v : Matrix d a ℂ} (hv : ‖v‖ ≤ x) : ‖v * Pᵀ‖ ≤ m * x := by
  simpa only [transpose_mul, transpose_transpose] using tr_le (h.mul (tr_le hv))
lemma Bd.one [DecidableEq a] : Bd (1 : Matrix a a ℂ) 1 := ⟨zero_le_one, by simp⟩
lemma Bd.kron {B : Matrix d b ℂ} (h : Bd P m) (h' : Bd B x) : Bd (P ⊗ₖ B) (x * m) :=
  ⟨(Op.kron h h').1, fun v => by simpa using (Op.kron h h').2 v⟩

lemma Op.one (h : Op k A m) {v : Matrix a d ℂ} (hv : ‖v‖ ≤ x) : N k (A · * v) ≤ m * x :=
  (h.le v).trans (mul_le_mul_of_nonneg_left hv h.pos)
lemma Op.pow [DecidableEq a] {F : ω → Matrix a a ℂ} (h : Op 1 (chain F) m) (n : ℕ) : Op n (chain F) (m ^ n) := by
  refine ⟨pow_nonneg h.pos n, fun v => ?_⟩
  --> v : Matrix a ι✝ ℂ  ⊢ (N n fun x => chain F x * v) ≤ m ^ n * ‖v‖
  induction n with
  --> ⊢ (N 0 fun x => chain F x * v) ≤ m ^ 0 * ‖v‖
  | zero => simp
  --> ih : (N n fun x => chain F x * v) ≤ m ^ n * ‖v‖
  --> ⊢ (N (n + 1) fun x => chain F x * v) ≤ m ^ (n + 1) * ‖v‖
  | succ n ih => exact (N_split (h.two ih) (by simp [Matrix.mul_assoc])).trans (le_of_eq (by ring))

/-- The members of a family side by side. -/
def stack (f : ω → Matrix a b ℂ) : Matrix a (ω × b) ℂ := of fun i p => f p.1 i p.2
lemma mul_stack (P : Matrix c a ℂ) (f : ω → Matrix a b ℂ) : P * stack f = stack (P * f ·) := rfl
lemma norm_stack (f : ω → Matrix a b ℂ) : ‖stack f‖ = l2 (‖f ·‖) := by
  rw [fro_eq, l2]; simp only [fro_sq, Fintype.sum_prod_type]; rw [sum_comm]; /-> ⊢ √(∑ y, ∑ x, ∑ y_1, ‖stack f x (y, y_1)‖ ^ 2) = √(∑ x, ∑ i, ∑ j, ‖f x i j‖ ^ 2) -/ rfl

attribute [irreducible] N N2

end
end Th

end

section -- Spec.Ctm

/-! The complex form of the corner transfer matrix data. Every contraction is a plain sum, with no conjugation. -/
namespace Sp
noncomputable section
open Finset Matrix
open scoped Matrix.Norms.Frobenius Kronecker

structure Ctm (σ κ : Type) where
  O : σ → σ → σ → σ → ℂ
  C : Matrix κ κ ℂ
  Ci : Matrix κ κ ℂ
  R : Matrix κ κ ℂ
  E : σ → Matrix κ κ ℂ

namespace Ctm
variable {σ κ : Type} [Fintype σ] [Fintype κ] [DecidableEq σ] [DecidableEq κ] (c : Ctm σ κ)

structure Wf : Prop where
  flip : ∀ l u r d, c.O l u r d = c.O r u l d
  diag : ∀ l u r d, c.O l u r d = c.O u l d r
  C : c.Cᵀ = c.C
  E : ∀ s, (c.E s)ᵀ = c.E s
  inv : c.C * c.Ci = 1

/-- `O` as a matrix from left to right, given its legs `p = (up, down)`. -/
def site (p : σ × σ) : Matrix σ σ ℂ := of fun l r => c.O l p.1 r p.2
/-- A row of `L` tensors as a matrix from its up legs to its down legs, given its end legs `p = (left, right)`. -/
def strip (L : ℕ) (p : σ × σ) : Matrix (Fin L → σ) (Fin L → σ) ℂ :=
  of fun u d => chain c.site (List.ofFn fun i => (u i, d i)) p.1 p.2
/-- A row of `L` edge tensors with open ends. -/
def wall (L : ℕ) : Matrix (κ × κ) (Fin L → σ) ℂ := of fun p u => chain c.E (List.ofFn u) p.1 p.2
/-- The transfer matrix `E O^L E`. -/
def closed (L : ℕ) : Matrix ((κ × κ) × (Fin L → σ)) ((κ × κ) × (Fin L → σ)) ℂ :=
  ∑ p : σ × σ, (c.E p.1 ⊗ₖ c.E p.2) ⊗ₖ c.strip L p
/-- The row vector `C E^L C`. -/
def psi (L : ℕ) : Matrix Unit ((κ × κ) × (Fin L → σ)) ℂ :=
  of fun _ i => (c.C * chain c.E (List.ofFn i.2) * c.C) i.1.1 i.1.2
/-- The metric on the two bonds of a closed strip. -/
def RR (L : ℕ) : Matrix ((κ × κ) × (Fin L → σ)) ((κ × κ) × (Fin L → σ)) ℂ := (c.R ⊗ₖ c.R) ⊗ₖ 1

/-- Bounds on the open blocks of width `L` and height at most 4. -/
structure Nucleus (L : ℕ) (n : ℕ → ℝ) (a K : ℝ) : Prop where
  op : ∀ h, 1 ≤ h → h ≤ 3 → ∀ (ι : Type) [Fintype ι] (v : Matrix (Fin L → σ) ι ℂ),
    wn h (fun w => ‖chain (c.strip L) w * v‖) ≤ n h * ‖v‖
  hs : wn 4 (fun w => ‖chain (c.strip L) w‖) ≤ n 4
  cone : ∀ (ι : Type) [Fintype ι] (v : Matrix (Fin L → σ) ι ℂ),
    wn 4 (fun w => ‖chain (c.strip L) w * v‖) ≤ a * ‖v‖ + K * ‖c.wall L * v‖

/-- A bound on `h` rows of the closed strip of width `L`, away from its leading vector. -/
def Closed (L h : ℕ) (a : ℝ) : Prop := ∀ v : Matrix ((κ × κ) × (Fin L → σ)) Unit ℂ,
  ‖(c.closed L ^ h - (c.psi L)ᵀ * c.psi L) * v‖ ≤ a * ‖v‖

end Ctm
end
end Sp

end

section -- Th.Sys

/-! A chain `S` whose observations `P` approximately follow the model chain `F`, with Gram matrix `G`. -/
namespace Th
noncomputable section
open Finset Matrix Sp
open scoped Matrix.Norms.Frobenius


structure Sys (ω a κ : Type) [Fintype κ] [DecidableEq κ] where
  S : ω → Matrix a a ℂ
  P : Matrix κ a ℂ
  F : ω → Matrix κ κ ℂ
  (G Gi : Matrix κ κ ℂ)
  hS : ∀ s, (S s)ᵀ = S s
  hG : G * Gi = 1
  hF : ∀ s, G * (F s)ᵀ = F s * G

/-- Expands matrix products and compares. -/
macro "mat_ring" "[" ts:Lean.Parser.Tactic.simpLemma,* "]" : tactic => `(tactic|
  (simp only [Matrix.mul_sub, Matrix.sub_mul, Matrix.mul_add, Matrix.add_mul, Matrix.mul_assoc, Matrix.mul_one,
    Matrix.one_mul, transpose_mul, transpose_sub, transpose_add, transpose_transpose, transpose_one, chain_append,
    chain_cons, chain_nil, List.reverse_reverse, $ts,*] <;> abel1))

lemma asc {a b c d ι : Type} [Fintype b] [Fintype c] [Fintype d] {A : Matrix a b ℂ} {B : Matrix b c ℂ}
    {C : Matrix a d ℂ} {D : Matrix d c ℂ} (h : A * B = C * D) (x : Matrix c ι ℂ) : A * (B * x) = C * (D * x) := by
  simp only [← Matrix.mul_assoc, h]
lemma asc1 {a b c ι : Type} [Fintype b] [Fintype c] {A : Matrix a b ℂ} {B : Matrix b c ℂ}
    {C : Matrix a c ℂ} (h : A * B = C) (x : Matrix c ι ℂ) : A * (B * x) = C * x := by
  simp only [← Matrix.mul_assoc, h]

namespace Sys
variable {ω a κ b ι : Type} [Fintype ω] [Fintype a] [Fintype κ] [Fintype b] [Fintype ι] [DecidableEq a] [DecidableEq κ]
  (z : Sys ω a κ) {k n : ℕ} {x y α K m μ v h0 : ℝ}

def Ft (w : List ω) : Matrix κ κ ℂ := (chain z.F w.reverse)ᵀ
def dv (w : List ω) : Matrix a κ ℂ := chain z.S w * z.Pᵀ - z.Pᵀ * z.Ft w
def du (w : List ω) : Matrix κ a ℂ := z.P * chain z.S w - chain z.F w * z.P
def Δ : Matrix a (ω × κ) ℂ := stack fun s => z.dv [s]
def H (w : List ω) : Matrix κ κ ℂ := z.P * chain z.S w * z.Pᵀ - z.G * z.Ft w
def V (w : List ω) : Matrix κ κ ℂ := z.Gi * chain z.F w
def M (w : List ω) : Matrix a a ℂ := chain z.S w - z.Pᵀ * z.V w * z.P

@[simp] lemma Ft_nil : z.Ft [] = 1 := by simp [Ft]
@[simp] lemma Ft_one (s) : z.Ft [s] = (z.F s)ᵀ := by simp [Ft]
lemma Ft_append (u w) : z.Ft (u ++ w) = z.Ft u * z.Ft w := by simp [Ft]
lemma hGi : z.Gi * z.G = 1 := mul_eq_one_comm.1 z.hG
lemma G_Ft (w) : z.G * z.Ft w = chain z.F w * z.G := by
  induction w with
  --> ⊢ z.G * z.Ft [] = chain z.F [] * z.G
  | nil => simp
  --> s : ω;  ih : z.G * z.Ft w = chain z.F w * z.G  ⊢ z.G * z.Ft (s :: w) = chain z.F (s :: w) * z.G
  | cons s w ih => rw [← List.singleton_append]; /-> ⊢ z.G * z.Ft ([s] ++ w) = chain z.F ([s] ++ w) * z.G -/ mat_ring [Ft_append, Ft_one, asc (z.hF s), ih]
lemma Ft_Gi (w) : z.Ft w * z.Gi = z.Gi * chain z.F w := by
  simpa [asc1 z.hGi, z.hG] using congr(z.Gi * $(asc (z.G_Ft w) z.Gi))
lemma du_eq (w) : z.du w = (z.dv w.reverse)ᵀ := by mat_ring [du, dv, Ft, chain_transpose z.hS]
lemma N_du (h : N n z.dv ≤ x) : N n z.du ≤ x := N_flip z.du_eq h
lemma norm_Δ (Q : Matrix b a ℂ) : ‖Q * z.Δ‖ = N 1 (Q * z.dv ·) := by rw [Δ, mul_stack, norm_stack, N_one]

variable {z}

lemma step_p (hF : Op 1 (chain z.F) m) {v : Matrix a ι ℂ} (hp : N n (fun w => z.P * (chain z.S w * v)) ≤ x)
    (hd : N2 1 n (fun u w => z.du u * (chain z.S w * v)) ≤ y) :
    N (n + 1) (fun w => z.P * (chain z.S w * v)) ≤ m * x + y :=
  N_split (N2_add (hF.two hp) hd) fun u w => by mat_ring [du]

lemma step_gen (hF : Op 1 (chain z.F) m) {Q : Matrix b a ℂ} {f : List ω → Matrix b κ ℂ} (hf : N n f ≤ x)
    (hd : N n (fun w => Q * (chain z.S w * z.Δ)) ≤ y)
    (h : ∀ u w, f (u ++ w) = f u * z.Ft w + Q * (chain z.S u * z.dv w)) : N (n + 1) f ≤ m * x + y := by
  refine N_split' (N2_add (hF.right hf) ?_) h
  --> ⊢ (N2 n 1 fun u w => Q * (chain z.S u * z.dv w)) ≤ y
  rw [N2_comm]
  --> ⊢ (N2 1 n fun w u => Q * (chain z.S u * z.dv w)) ≤ y
  simpa only [N2, N_one, N.eq_1 n, Δ, mul_stack, norm_stack] using hd
lemma step_v (hF : Op 1 (chain z.F) m) {Q : Matrix b a ℂ} (hf : N n (Q * z.dv ·) ≤ x)
    (hd : N n (fun w => Q * (chain z.S w * z.Δ)) ≤ y) : N (n + 1) (Q * z.dv ·) ≤ m * x + y :=
  step_gen hF hf hd fun u w => by mat_ring [dv, Ft_append]
lemma step_H (hF : Op 1 (chain z.F) m) (hf : N n z.H ≤ x)
    (hd : N n (fun w => z.P * (chain z.S w * z.Δ)) ≤ y) : N (n + 1) z.H ≤ m * x + y :=
  step_gen hF hf hd fun u w => by mat_ring [H, dv, Ft_append]
lemma PΔ_le (hF : Op 1 (chain z.F) m) (h0 : N 0 z.H ≤ x) (h1 : N 1 z.H ≤ y) : ‖z.P * z.Δ‖ ≤ y + m * x := by
  have := hF.right h0
  --> this : (N2 0 1 fun u w => z.H u * (chain z.F w.reverse)ᵀ) ≤ m * x
  rw [N2_comm, N2, wn_zero] at this
  --> this : |N 1 fun x => z.H [] * (chain z.F x.reverse)ᵀ| ≤ m * x
  rw [norm_Δ]
  --> ⊢ (N 1 fun x => z.P * z.dv x) ≤ y + m * x
  exact N_of (N_sub h1 (le_of_abs_le this)) fun w => by mat_ring [H, dv, Ft, List.reverse_nil]

lemma M_append (u w) : z.M (u ++ w) = chain z.S u * z.M w + z.dv u * z.V w * z.P := by
  mat_ring [M, dv, V, asc (z.Ft_Gi u)]
lemma P_M (w) : z.P * z.M w = z.du w - z.H [] * z.V w * z.P := by
  mat_ring [M, du, V, H, Ft_nil, asc1 z.hG]

end Sys
end
end Th

end

section -- Nu.Lin

/-! Real matrices with the Frobenius norm, quadratic forms, and isometries. -/
namespace Nu
noncomputable section
open Finset Matrix Sp
open scoped Matrix.Norms.Frobenius Kronecker

open Lean Elab Tactic Meta in
def sumPerm : ℕ → TacticM Unit
  | 0 => failure
  | fuel + 1 => do
    let some (_, l, r) := (← instantiateMVars (← getMainTarget)).cleanupAnnotations.eq? | throwError "not an equation"
    unless r.isAppOfArity ``Finset.sum 5 do return ← evalTactic (← `(tactic| ring1))
    let s ← saveState; let mut l := l; let mut front ← `(rfl)
    for _ in [:fuel] do
      unless l.isAppOfArity ``Finset.sum 5 do break
      if ← withMainContext (withReducible (isDefEq (l.getArg! 0) (r.getArg! 0))) then
        try return ← withoutRecover (do evalTactic (← `(tactic| refine Eq.trans $front (Finset.sum_congr rfl fun _ _ => ?_))); sumPerm fuel)
        catch _ => s.restore
      unless l.appArg!.isLambda do break
      l := l.appArg!.bindingBody!; front ← `(Eq.trans (Finset.sum_congr rfl fun _ _ => $front) Finset.sum_comm)
    withMainContext do throwError "no order of summation works:{indentExpr (← getMainTarget)}"
elab "sum_perm" : tactic => sumPerm 30
/-- Proves that two nested sums of products are equal, by trying all orders of summation. -/
macro "sum_ac" "[" ts:Lean.Parser.Tactic.simpLemma,* "]" : tactic => `(tactic|
  (try simp only [Matrix.mul_apply, Matrix.mulVec, dotProduct, Matrix.of_apply, Matrix.transpose_apply, Matrix.kroneckerMap_apply, Matrix.sum_apply,
    Matrix.smul_apply, smul_eq_mul, Fintype.sum_prod_type, Finset.mul_sum, Finset.sum_mul, $ts,*]) <;> sum_perm)

variable {a b c d : Type} [Fintype a] [Fintype b] [Fintype c] [Fintype d] {x y e : ℝ}

lemma norm2 (A : Matrix a b ℝ) : ‖A‖ ^ 2 = ∑ i, ∑ j, A i j ^ 2 := by simp [fro_sq]
lemma norm_l2 (A : Matrix a b ℝ) : ‖A‖ = l2 fun p : a × b => A p.1 p.2 := by simp [fro_eq, l2, Fintype.sum_prod_type]
lemma norm_congr {A : Matrix a b ℝ} {B : Matrix c d ℝ} (h : ∑ i, ∑ j, A i j ^ 2 = ∑ i, ∑ j, B i j ^ 2) : ‖A‖ = ‖B‖ := by simp [fro_eq, h]
lemma le_l2 (f : a → ℝ) (i) : |f i| ≤ l2 f := Real.abs_le_sqrt (single_le_sum (fun i _ => sq_nonneg (f i)) (mem_univ i))
lemma row_le (A : Matrix a b ℝ) (i) : l2 (A i) ≤ ‖A‖ := le_of_sq_le_sq (by
  --> ⊢ l2 (A i) ^ 2 ≤ ‖A‖ ^ 2
  rw [l2_sq, norm2]; exact single_le_sum (f := fun i => ∑ j, A i j ^ 2) (fun _ _ => by positivity) (mem_univ i)) (norm_nonneg _)
lemma l2_abs_le {f g : a → ℝ} (h : ∀ i, |f i| ≤ g i) : l2 f ≤ l2 g := by simpa [l2] using l2_mono (fun _ => abs_nonneg _) h
lemma l2_const (h : 0 ≤ e) : l2 (fun _ : a => e) = √(Fintype.card a) * e := by simp [l2, h]
lemma mul_le {A : Matrix a b ℝ} {B : Matrix b c ℝ} (hA : ‖A‖ ≤ x) (hB : ‖B‖ ≤ y) : ‖A * B‖ ≤ x * y :=
  (frobenius_norm_mul ..).trans (mul_le_mul hA hB (norm_nonneg _) ((norm_nonneg _).trans hA))
lemma norm_trace (A : Matrix a b ℝ) : ‖A‖ ^ 2 = trace (Aᵀ * A) := by rw [norm2]; sum_ac [trace, Matrix.diag, sq]
lemma norm_iso [DecidableEq b] {V : Matrix a b ℝ} (h : Vᵀ * V = 1) (X : Matrix b c ℝ) : ‖V * X‖ = ‖X‖ := by
  rw [← sq_eq_sq₀ (norm_nonneg _) (norm_nonneg _), norm_trace, norm_trace, transpose_mul, Matrix.mul_assoc, ← Matrix.mul_assoc _ V, h, Matrix.one_mul]

/-- An exact isometry near `W`, with all its symmetries. -/
theorem exists_iso [DecidableEq b] (W : Matrix a b ℝ) (h : ‖Wᵀ * W - 1‖ < 1) : ∃ V : Matrix a b ℝ, Vᵀ * V = 1 ∧ ‖W - V‖ ≤ ‖Wᵀ * W - 1‖ ∧
    ∀ (J : Matrix a a ℝ) (j : Matrix b b ℝ), Jᵀ = J → jᵀ = j → J * W = W * j → J * V = V * j := by
  have H : (Wᵀ * W).IsHermitian := by simp [IsHermitian]
  have sa : IsSelfAdjoint (Wᵀ * W) := H
  have ct (f : ℝ → ℝ) : ContinuousOn f (spectrum ℝ (Wᵀ * W)) := finite_real_spectrum.continuousOn f
  have mul (f g) := cfc_mul f g _ (ct f) (ct g)
  --> mul : ∀ (f g : ℝ → ℝ), cfc (fun x => f x * g x) (Wᵀ * W) = cfc f (Wᵀ * W) * cfc g (Wᵀ * W)
  have tr (f : ℝ → ℝ) : (cfc f (Wᵀ * W))ᵀ = cfc f (Wᵀ * W) := cfc_predicate f (Wᵀ * W)
  have nm (f : ℝ → ℝ) : ‖cfc f (Wᵀ * W)‖ = l2 fun i => |f (H.eigenvalues i)| := by
    rw [← sq_eq_sq₀ (norm_nonneg _) (l2_nonneg _), l2_sq, norm_trace, tr, ← mul, H.cfc_eq, IsHermitian.cfc, Unitary.conjStarAlgAut_apply, trace_mul_cycle]
    --> ⊢ (star ↑H.eigenvectorUnitary * ↑H.eigenvectorUnitary * diagonal (RCLike.ofReal ∘ (fun x => f x * f x) ∘ H.eigenvalues)).trace = ∑ i, |f (H.eigenvalues i)| ^ 2
    simp [sq]
  have id := cfc_id' ℝ (Wᵀ * W); have one := cfc_const_one ℝ (Wᵀ * W)
  --> id : cfc (fun x => x) (Wᵀ * W) = Wᵀ * W;  one : cfc (fun x => 1) (Wᵀ * W) = 1
  have sub (f) := cfc_sub f (fun _ => 1) _ (ct _) (ct _)
  --> sub : ∀ (f : ℝ → ℝ), cfc (fun x => f x - 1) (Wᵀ * W) = cfc f (Wᵀ * W) - cfc (fun x => 1) (Wᵀ * W)
  have n1 := nm (· - 1); rw [sub, id, one] at n1
  --> n1 : ‖Wᵀ * W - 1‖ = l2 fun i => |H.eigenvalues i - 1|
  have pos (x) (hx : x ∈ spectrum ℝ (Wᵀ * W)) : 0 < x := by
    obtain ⟨i, rfl⟩ := H.spectrum_real_eq_range_eigenvalues ▸ hx
    --> i : b;  hx : H.eigenvalues i ∈ spectrum ℝ (Wᵀ * W)  ⊢ 0 < H.eigenvalues i
    have := (le_l2 _ i).trans_lt (n1 ▸ h); rw [abs_abs, abs_lt] at this; /-> this : -1 < H.eigenvalues i - 1 ∧ H.eigenvalues i - 1 < 1 -/ linarith
  set N := cfc (fun x => (√x)⁻¹) (Wᵀ * W)
  have iso : (W * N)ᵀ * (W * N) = 1 := by
    rw [transpose_mul, Matrix.mul_assoc, ← Matrix.mul_assoc _ W, ← id, tr, ← mul, ← mul, ← one]
    --> ⊢ cfc (fun x => (√x)⁻¹ * (x * (√x)⁻¹)) (Wᵀ * W) = cfc (fun x => 1) (Wᵀ * W)
    exact cfc_congr fun x hx => by have := pos x hx; field_simp; /-> x : ℝ;  hx : x ∈ spectrum ℝ (Wᵀ * W);  this : 0 < x  ⊢ x = √x ^ 2 -/ simp [this.le]
  refine ⟨_, iso, ?_, fun J j hJ hj e => ?_⟩
  --> ⊢ ‖W - W * N‖ ≤ ‖Wᵀ * W - 1‖
  · have : N * cfc (√·) (Wᵀ * W) = 1 := by rw [← mul, ← one]; /-> ⊢ cfc (fun x => (√x)⁻¹ * √x) (Wᵀ * W) = cfc (fun x => 1) (Wᵀ * W) -/ exact cfc_congr fun x hx => by have := pos x hx; /-> x : ℝ;  hx : x ∈ spectrum ℝ (Wᵀ * W);  this : 0 < x  ⊢ (√x)⁻¹ * √x = 1 -/ field_simp
    rw [show W - W * N = W * N * cfc (√· - 1) (Wᵀ * W) by simp [sub, one, Matrix.mul_sub, Matrix.mul_assoc, this], norm_iso iso, nm, n1]
    --> ⊢ (l2 fun i => |√(H.eigenvalues i) - 1|) ≤ l2 fun i => |H.eigenvalues i - 1|
    refine l2_abs_le fun i => ?_
    --> i : b  ⊢ |(|√(H.eigenvalues i) - 1|)| ≤ |H.eigenvalues i - 1|
    obtain ⟨s, s0, e⟩ : ∃ s, 0 ≤ s ∧ s ^ 2 = H.eigenvalues i := ⟨_, Real.sqrt_nonneg _, Real.sq_sqrt (pos _ (H.eigenvalues_mem_spectrum_real i)).le⟩
    rw [← e, Real.sqrt_sq s0, abs_abs, ← sq_le_sq]; /-> ⊢ (s - 1) ^ 2 ≤ (s ^ 2 - 1) ^ 2 -/ linarith [show 0 ≤ (s - 1) ^ 2 * (s ^ 2 + 2 * s) by positivity]
  --> J : Matrix a a ℝ;  j : Matrix b b ℝ;  hJ : Jᵀ = J;  hj : jᵀ = j;  e : J * W = W * j
  --> ⊢ J * (W * N) = W * N * j
  · have t := congr($eᵀ); simp only [transpose_mul, hJ, hj] at t
    --> t : Wᵀ * J = j * Wᵀ
    have : Commute (Wᵀ * W) j := by rw [Commute, SemiconjBy, Matrix.mul_assoc, ← e, ← Matrix.mul_assoc, t, Matrix.mul_assoc]
    rw [← Matrix.mul_assoc, e, Matrix.mul_assoc, Matrix.mul_assoc, (this.cfc_real _).eq]

end
end Nu

end

section -- Gen.kern
theorem facts_kern (h : Facts) : Facts_kern := ⟨⟩

end

section -- Th.Scalar

/-! From gaps and residuals to bounds on partition functions. -/
namespace Th
noncomputable section
open Finset Matrix Sp
open scoped Matrix.Norms.Frobenius Kronecker


lemma nof {X : Type} [Norm X] {x y : X} {r : ℝ} (h : ‖y‖ ≤ r) (e : x = y) : ‖x‖ ≤ r := e ▸ h

lemma steps_le {f : ℕ → ℂ} {q : ℝ} (a n : ℕ) (h : ∀ i < a + n, ‖f (i + 1) - f i‖ ≤ q) : ‖f (a + n) - f a‖ ≤ n * q := by
  induction n with
  --> h : ∀ i < a + 0, ‖f (i + 1) - f i‖ ≤ q  ⊢ ‖f (a + 0) - f a‖ ≤ ↑0 * q
  | zero => simp
  | succ n ih =>
    --> ih : (∀ i < a + n, ‖f (i + 1) - f i‖ ≤ q) → ‖f (a + n) - f a‖ ≤ ↑n * q
    --> h : ∀ i < a + (n + 1), ‖f (i + 1) - f i‖ ≤ q  ⊢ ‖f (a + (n + 1)) - f a‖ ≤ ↑(n + 1) * q
    exact (nof (norm_add_le_of_le (ih fun i _ => h i (by omega)) (h (a + n) (by omega))) (by ring_nf)).trans
      (by simp [add_mul])

def mixed (z : ℕ → ℕ → ℂ) (n h a b : ℕ) : ℂ := z (n + a) (h + b) - z (n + a) h - (z n (h + b) - z n h)

lemma mixed_le {z : ℕ → ℕ → ℂ} {q : ℝ} (n h a b : ℕ) (hz : ∀ i < n + a, ∀ j < h + b, ‖mixed z i j 1 1‖ ≤ q) :
    ‖mixed z n h a b‖ ≤ a * (b * q) :=
  steps_le (f := fun i => z i (h + b) - z i h) n a fun i hi =>
    nof (steps_le (f := fun j => z (i + 1) j - z i j) h b fun j hj => nof (hz i hi j hj) (by rw [mixed]; ring)) (by ring)

/-- The path to `(i, j)` follows the diagonal up to `(i, i)`. -/
theorem head_le {z : ℕ → ℕ → ℂ} (g : ℕ → ℕ → ℝ) {e q : ℝ} {T : ℕ} {c d : ℂ} (hs : ∀ i j, z i j = z j i) (h1 : ∀ j, z 0 j = c + j * d)
    (h0 : ∀ i < 2, ∀ j < 2, ‖mixed z i j 1 1‖ ≤ e) (hq : ∀ i < T + 2, e + ∑ h ∈ range T, (g (min i (h + 2)) h + g (min (i - 1) h) h) ≤ q)
    (hp : ∀ h < T, ∀ n < h + 3, 0 ≤ g n h)
    (hg : ∀ h < T, ∀ n < h + 3, (∀ i < h, ‖z (n + 1) (i + 2) - z (n + 1) (i + 1) - d‖ ≤ (n + 1) * q) →
      ‖z (n + 1) (h + 3) - 2 * z (n + 1) (h + 2) + z (n + 1) (h + 1)‖ ≤ g n h) :
    ∀ i < T + 2, ∀ j < T + 2, ‖mixed z i j 1 1‖ ≤ q := by
  let S (i h) := e + ∑ h ∈ range h, (g (min i (h + 2)) h + g (min (i - 1) h) h)
  replace hq (i h) (hh : i < T + 2 ∧ h ≤ T) : S i h ≤ q := (hq i hh.1).trans' <| add_le_add le_rfl <|
    sum_le_sum_of_subset_of_nonneg (range_mono hh.2) fun _ h _ => add_nonneg (hp _ (mem_range.1 h) _ (by omega)) (hp _ (mem_range.1 h) _ (by omega))
  suffices ∀ h ≤ T, (∀ i < h + 2, ∀ j < h + 2, ‖mixed z i j 1 1‖ ≤ q) ∧ ∀ i, ‖mixed z (min i (h + 1)) (h + 1) 1 1‖ ≤ S i h from (this T le_rfl).1
  intro h hh
  --> h : ℕ;  hh : h ≤ T
  induction h with
  --> hh : 0 ≤ T
  --> ⊢ (∀ i < 0 + 2, ∀ j < 0 + 2, ‖mixed z i j 1 1‖ ≤ q) ∧ ∀ (i : ℕ), ‖mixed z (min i (0 + 1)) (0 + 1) 1 1‖ ≤ S i 0
  | zero => exact ⟨fun i a j b => (hq i 0 (by omega)).trans' (by simpa [S] using h0 i a j b), fun i => by simpa [S] using h0 (min i 1) (by omega) 1 one_lt_two⟩
  | succ h ih =>
    --> ih : h ≤ T → (∀ i < h + 2, ∀ j < h + 2, ‖mixed z i j 1 1‖ ≤ q) ∧ ∀ (i : ℕ), ‖mixed z (min i (h + 1)) (h + 1) 1 1‖ ≤ S i h
    --> hh : h + 1 ≤ T
    --> ⊢ (∀ i < h + 1 + 2, ∀ j < h + 1 + 2, ‖mixed z i j 1 1‖ ≤ q) ∧ ∀ (i : ℕ), ‖mixed z (min i (h + 1 + 1)) (h + 1 + 1) 1 1‖ ≤ S i (h + 1)
    obtain ⟨ih, last⟩ := ih (Nat.le_of_lt hh)
    --> ih : ∀ i < h + 2, ∀ j < h + 2, ‖mixed z i j 1 1‖ ≤ q
    --> last : ∀ (i : ℕ), ‖mixed z (min i (h + 1)) (h + 1) 1 1‖ ≤ S i h
    have G (n) (hn : n < h + 4) (H : ∀ i < n, ∀ j < h + 2, ‖mixed z i j 1 1‖ ≤ q) :
        ‖z n (h + 3) - 2 * z n (h + 2) + z n (h + 1)‖ ≤ g (n - 1) h := by
      rcases n with _ | n
      --> hn : 0 < h + 4;  H : ∀ i < 0, ∀ j < h + 2, ‖mixed z i j 1 1‖ ≤ q
      --> ⊢ ‖z 0 (h + 3) - 2 * z 0 (h + 2) + z 0 (h + 1)‖ ≤ g (0 - 1) h
      · simp only [h1]; push_cast; ring_nf; /-> ⊢ ‖0‖ ≤ g 0 h -/ simp [hp h hh 0]
      --> hn : n + 1 < h + 4;  H : ∀ i < n + 1, ∀ j < h + 2, ‖mixed z i j 1 1‖ ≤ q
      --> ⊢ ‖z (n + 1) (h + 3) - 2 * z (n + 1) (h + 2) + z (n + 1) (h + 1)‖ ≤ g (n + 1 - 1) h
      simpa using hg h hh n (by omega) fun i hi => by
        --> i : ℕ;  hi : i < h  ⊢ ‖z (n + 1) (i + 2) - z (n + 1) (i + 1) - d‖ ≤ (↑n + 1) * q
        simpa [mixed, h1, add_mul _ _ d] using mixed_le 0 (i + 1) (n + 1) 1 fun i _ j _ => H i (by omega) j (by omega)
    have G1 (n) (hn : n < h + 3) := G n (Nat.lt_succ_of_lt hn) (fun i _ => ih i (by omega))
    --> G1 : ∀ n < h + 3, ‖z n (h + 3) - 2 * z n (h + 2) + z n (h + 1)‖ ≤ g (n - 1) h
    have step (i a b) (e : a = min i (h + 2) ∧ b = min (i - 1) h) : S i h + (g a h + g b h) = S i (h + 1) := by simp only [S, e, sum_range_succ, add_assoc]
    have sy (i j) : mixed z i j 1 1 = mixed z j i 1 1 := by simp only [mixed, hs i, hs (i + 1)]; /-> ⊢ z (j + 1) (i + 1) - z j (i + 1) - (z (j + 1) i - z j i) = z (j + 1) (i + 1) - z (j + 1) i - (z j (i + 1) - z j i) -/ ring
    have A (i) (hi : i ≤ h + 1) : ‖mixed z i (h + 2) 1 1‖ ≤ S i (h + 1) :=
      (nof (norm_add_le_of_le (last i) (norm_sub_le_of_le (G1 (i + 1) (by omega)) (G1 i (by omega))))
        (by simp only [mixed, min_eq_left hi]; ring_nf)).trans_eq (step _ _ _ (by omega))
    have A1 (i) (hi : i < h + 2) (j) (hj : j < h + 3) : ‖mixed z i j 1 1‖ ≤ q :=
      (Nat.lt_succ_iff_lt_or_eq.1 hj).elim (ih i hi j) (· ▸ (A i (Nat.le_of_lt_succ hi)).trans (hq _ _ (by omega)))
    have B (i) : ‖mixed z (min i (h + 2)) (h + 2) 1 1‖ ≤ S i (h + 1) := by
      obtain hi | hi := le_or_gt i (h + 1)
      --> hi : i ≤ h + 1
      · rw [min_eq_left (Nat.le_succ_of_le hi)]; /-> ⊢ ‖mixed z i (h + 2) 1 1‖ ≤ S i (h + 1) -/ exact A i hi
      --> hi : h + 1 < i
      refine (nof (norm_add_le_of_le (last i) (norm_sub_le_of_le (G (h + 3) (by omega) (fun i hi j hj => nof (A1 j hj i hi) (sy ..)))
        (G1 (h + 1) (by omega)))) ?_).trans_eq (step _ _ _ (by omega))
      --> ⊢ mixed z (min i (h + 2)) (h + 2) 1 1 = mixed z (min i (h + 1)) (h + 1) 1 1 + (z (h + 3) (h + 3) - 2 * z (h + 3) (h + 2) + z (h + 3) (h + 1) - (z (h + 1) (h + 3) - 2 * z (h + 1) (h + 2) + z (h + 1) (h + 1)))
      simp only [mixed, min_eq_right hi.le, min_eq_right (b := h + 2) hi, Nat.add_assoc, Nat.reduceAdd]
      --> ⊢ z (h + 3) (h + 3) - z (h + 3) (h + 2) - (z (h + 2) (h + 3) - z (h + 2) (h + 2)) = z (h + 2) (h + 2) - z (h + 2) (h + 1) - (z (h + 1) (h + 2) - z (h + 1) (h + 1)) + …
      linear_combination hs (h + 3) (h + 2) + hs (h + 1) (h + 3) + hs (h + 2) (h + 1)
    refine ⟨fun i hi j hj => ?_, B⟩
    --> i : ℕ;  hi : i < h + 1 + 2;  j : ℕ;  hj : j < h + 1 + 2  ⊢ ‖mixed z i j 1 1‖ ≤ q
    obtain hi | rfl := Nat.lt_succ_iff_lt_or_eq.1 hi
    --> hi : i < h + 2
    · exact A1 i hi j hj
    --> hi : h + 2 < h + 1 + 2  ⊢ ‖mixed z (h + 2) j 1 1‖ ≤ q
    obtain hj | rfl := Nat.lt_succ_iff_lt_or_eq.1 hj
    --> hj : j < h + 2
    exacts [nof (A1 j hj _ hi) (sy ..), nof ((B (h + 2)).trans (hq _ _ (by omega))) (by rw [min_self])]

def jump (a b n : ℕ) : ℝ := ((if n = a + b then 1 else 0 : ℕ) : ℝ) - ((if n = a then 1 else 0 : ℕ) : ℝ)

/-- Summation by parts against `w`, whose second difference is antisymmetric up to a source and a sink. -/
theorem parts_le {z : ℕ → ℕ → ℂ} (hs : ∀ i j, z i j = z j i) {w c g : ℕ → ℕ → ℝ} {T a b l : ℕ} {e : ℝ} (hb : a ≤ T ∧ b + l ≤ T)
    (hw : ∀ n < T + 2, (w n 0 = 0 ∧ w n 1 = 0 ∧ w n (T + 2) = 0 ∧ w n (T + 3) = 0) ∧ ∀ h < T + 2,
      c n h + 2 * w n (h + 1) + jump a 1 n * jump b l h = c h n + w n h + w n (h + 2) + l * (jump 0 1 n * jump 0 1 h))
    (hg : ∀ h < T, ∀ n < T + 2, w n (h + 2) ≠ 0 → ‖z n (h + 2) - 2 * z n (h + 1) + z n h‖ ≤ g n h) (h0 : ‖mixed z 0 0 1 1‖ ≤ e) :
    ‖mixed z a b 1 l‖ ≤ l * e + ∑ n ∈ range (T + 2), ∑ h ∈ range T, |w n (h + 2)| * g n h := by
  have J (a b l) (h : a ≤ T ∧ b + l ≤ T + 1) : mixed z a b 1 l = ∑ n ∈ range (T + 2), jump a 1 n * ∑ h ∈ range (T + 2), jump b l h * z n h := by
    have this (a b) (f : ℕ → ℂ) (h : a + b < T + 2) : ∑ n ∈ range (T + 2), jump a b n * f n = f (a + b) - f a := by
      simp [jump, sub_mul, apply_ite Complex.ofReal, h, Nat.lt_of_add_right_lt h]
    simp only [this b l _ (Nat.lt_succ_of_le h.2), this a 1 _ (Nat.add_le_add_right h.1 2), mixed]
  have P (w f : ℕ → ℂ) (T) (h0 : w 0 = 0) (h1 : w 1 = 0) : ∑ h ∈ range T, w (h + 2) * (f (h + 2) - 2 * f (h + 1) + f h) =
      ∑ h ∈ range (T + 2), (w h - 2 * w (h + 1) + w (h + 2)) * f h + w (T + 2) * (2 * f (T + 1) - f T) - w (T + 3) * f (T + 1) := by
    induction T with
    --> hb : a ≤ T ∧ b + l ≤ T
    --> hw : ∀ n < T + 2, (w✝ n 0 = 0 ∧ w✝ n 1 = 0 ∧ w✝ n (T + 2) = 0 ∧ w✝ n (T + 3) = 0) ∧ ∀ h < T + 2, …
    --> hg : ∀ h < T, ∀ n < T + 2, w✝ n (h + 2) ≠ 0 → ‖z n (h + 2) - 2 * z n (h + 1) + z n h‖ ≤ g n h
    --> J : ∀ (a b l : ℕ), a ≤ T ∧ b + l ≤ T + 1 → mixed z a b 1 l = ∑ n ∈ range (T + 2), ↑(jump a 1 n) * ∑ h ∈ range (T + 2), ↑(jump b l h) * z n h
    --> ⊢ ∑ h ∈ range 0, … = ∑ h ∈ range (0 + 2), … + w (0 + 2) * (2 * f (0 + 1) - f 0) - w (0 + 3) * f (0 + 1)
    | zero => simp [sum_range_succ, h0, h1]; /-> ⊢ 0 = w 2 * f 0 + (-(2 * w 2) + w 3) * f 1 + w 2 * (2 * f 1 - f 0) - w 3 * f 1 -/ ring
    --> ih : ∑ h ∈ range T, w (h + 2) * (f (h + 2) - 2 * f (h + 1) + f h) = ∑ h ∈ range (T + 2), (w h - 2 * w (h + 1) + w (h + 2)) * f h + w (T + 2) * (2 * f (T + 1) - f T) - w (T + 3) * f (T + 1)
    --> ⊢ ∑ h ∈ range (T + 1), … = ∑ h ∈ range (T + 1 + 2), … + w (T + 1 + 2) * (2 * f (T + 1 + 1) - f (T + 1)) - w (T + 1 + 3) * f (T + 1 + 1)
    | succ T ih => rw [sum_range_succ, ih, sum_range_succ _ (T + 2)]; /-> ⊢ ∑ h ∈ range (T + 2), … + w (T + 2) * (2 * f (T + 1) - f T) - w (T + 3) * f (T + 1) + w (T + 2) * (f (T + 2) - 2 * f (T + 1) + f T) = ∑ x ∈ range (T + 2), (w x - 2 * w (x + 1) + w (x + 2)) * f x + (w (T + 2) - 2 * w (T + 2 + 1) + w (T + 2 + 2)) * f (T + 2) + … - w (T + 1 + 3) * f (T + 1 + 1) -/ ring
  have S : ∑ n ∈ range (T + 2), ∑ h ∈ range (T + 2), c n h * z n h = ∑ n ∈ range (T + 2), ∑ h ∈ range (T + 2), c h n * z n h := by
    rw [sum_comm]; /-> ⊢ ∑ y ∈ range (T + 2), ∑ x ∈ range (T + 2), ↑(c x y) * z x y = … -/ simp only [hs]
  refine nof (norm_add_le_of_le (norm_mul_le_of_le (Complex.norm_natCast l).le h0) (norm_sum_le_of_le _ fun n hn =>
    norm_sum_le_of_le (f := fun h => w n (h + 2) * (z n (h + 2) - 2 * z n (h + 1) + z n h)) _ fun h hh => ?_)) ?_
  --> n : ℕ;  hn : n ∈ range (T + 2);  h : ℕ;  hh : h ∈ range T
  --> ⊢ ‖↑(w n (h + 2)) * (z n (h + 2) - 2 * z n (h + 1) + z n h)‖ ≤ |w n (h + 2)| * g n h
  · by_cases e : w n (h + 2) = 0
    --> h0 : ‖mixed z 0 0 1 1‖ ≤ e✝;  e : w n (h + 2) = 0
    · simp [e]
    --> h0 : ‖mixed z 0 0 1 1‖ ≤ e✝;  e : ¬w n (h + 2) = 0
    · exact norm_mul_le_of_le (Complex.norm_real _).le (hg h (mem_range.1 hh) n (mem_range.1 hn) e)
  --> ⊢ mixed z a b 1 l = ↑l * mixed z 0 0 1 1 + ∑ b ∈ range (T + 2), ∑ b_1 ∈ range T, ↑(w b (b_1 + 2)) * (z b (b_1 + 2) - 2 * z b (b_1 + 1) + z b b_1)
  rw [J a b l (by omega), J 0 0 1 (by simp)]
  --> ⊢ ∑ n ∈ range (T + 2), ↑(jump a 1 n) * ∑ h ∈ range (T + 2), ↑(jump b l h) * z n h = ↑l * ∑ n ∈ range (T + 2), ↑(jump 0 1 n) * ∑ h ∈ range (T + 2), ↑(jump 0 1 h) * z n h + …
  refine add_right_cancel (Eq.trans ?_ (congrArg _ S.symm))
  --> ⊢ … + ∑ n ∈ range (T + 2), ∑ h ∈ range (T + 2), ↑(c n h) * z n h = … + ∑ n ∈ range (T + 2), ∑ h ∈ range (T + 2), ↑(c h n) * z n h
  simp only [Finset.mul_sum, ← sum_add_distrib]
  --> ⊢ ∑ x ∈ range (T + 2), ∑ x_1 ∈ range (T + 2), (↑(jump a 1 x) * (↑(jump b l x_1) * z x x_1) + ↑(c x x_1) * z x x_1) = ∑ x ∈ range (T + 2), (∑ i ∈ range (T + 2), ↑l * (↑(jump 0 1 x) * (↑(jump 0 1 i) * z x i)) + ∑ b ∈ range T, ↑(w x (b + 2)) * (z x (b + 2) - 2 * z x (b + 1) + z x b) + ∑ h ∈ range (T + 2), ↑(c h x) * z x h)
  refine sum_congr rfl fun n hn => ?_
  --> n : ℕ;  hn : n ∈ range (T + 2)
  --> ⊢ ∑ x ∈ range (T + 2), (↑(jump a 1 n) * (↑(jump b l x) * z n x) + ↑(c n x) * z n x) = ∑ i ∈ range (T + 2), ↑l * (↑(jump 0 1 n) * (↑(jump 0 1 i) * z n i)) + ∑ b ∈ range T, ↑(w n (b + 2)) * (z n (b + 2) - 2 * z n (b + 1) + z n b) + ∑ h ∈ range (T + 2), ↑(c h n) * z n h
  obtain ⟨p, q⟩ := hw n (mem_range.1 hn)
  --> p : w n 0 = 0 ∧ w n 1 = 0 ∧ w n (T + 2) = 0 ∧ w n (T + 3) = 0
  --> q : ∀ h < T + 2, c n h + 2 * w n (h + 1) + jump a 1 n * jump b l h = c h n + w n h + w n (h + 2) + ↑l * (jump 0 1 n * jump 0 1 h)
  rw [P (w n ·) _ _ (by simp [p]) (by simp [p])]
  --> ⊢ … = … + (∑ h ∈ range (T + 2), (↑(w n h) - 2 * ↑(w n (h + 1)) + ↑(w n (h + 2))) * z n h + ↑(w n (T + 2)) * (2 * z n (T + 1) - z n T) - ↑(w n (T + 3)) * z n (T + 1)) + …
  simp only [p, Complex.ofReal_zero, zero_mul, add_zero, sub_zero, ← sum_add_distrib]
  --> ⊢ … = ∑ x ∈ range (T + 2), (↑l * (↑(jump 0 1 n) * (↑(jump 0 1 x) * z n x)) + (↑(w n x) - 2 * ↑(w n (x + 1)) + ↑(w n (x + 2))) * z n x + ↑(c x n) * z n x)
  refine sum_congr rfl fun h hh => ?_
  --> h : ℕ;  hh : h ∈ range (T + 2)
  --> ⊢ ↑(jump a 1 n) * (↑(jump b l h) * z n h) + ↑(c n h) * z n h = ↑l * (↑(jump 0 1 n) * (↑(jump 0 1 h) * z n h)) + (↑(w n h) - 2 * ↑(w n (h + 1)) + ↑(w n (h + 2))) * z n h + ↑(c h n) * z n h
  have := congrArg Complex.ofReal (q h (mem_range.1 hh))
  --> this : ↑(c n h + 2 * w n (h + 1) + jump a 1 n * jump b l h) = ↑(c h n + w n h + w n (h + 2) + ↑l * (jump 0 1 n * jump 0 1 h))
  push_cast at this; /-> this : ↑(c n h) + 2 * ↑(w n (h + 1)) + ↑(jump a 1 n) * ↑(jump b l h) = ↑(c h n) + ↑(w n h) + ↑(w n (h + 2)) + ↑l * (↑(jump 0 1 n) * ↑(jump 0 1 h)) -/ linear_combination z n h * this

lemma newton_le {v : ℕ → ℂ} {x τ : ℕ → ℕ → ℂ} {t : ℝ} {k : ℕ} (v0 : v 0 = 1) (x0 : ∀ i, x i 0 = v (i + 1))
    (xs : ∀ i j, x i (j + 1) = x (i + 1) j - v (i + 1) * x 0 j) (τs : ∀ i j, τ i (j + 1) = τ (i + 1) j - x i j)
    (hv : ∀ j ≤ k + 2, ‖v j - 1‖ ≤ t) (ht : 12 * (k + 1) * t ≤ 1) :
    ‖τ (k + 2) 0 - τ 0 (k + 2) - 1 - (k + 2) * (v (k + 2) - v (k + 1))‖ ≤ 24 * (k + 1) ^ 2 * t ^ 2 := by
  have t0 := (norm_nonneg _).trans (hv _ le_rfl)
  --> t0 : 0 ≤ t
  have t2 := sq_nonneg t
  --> t2 : 0 ≤ t ^ 2
  have A (j) (hj : j ≤ k) : (∀ i i', i + j ≤ k → i' + j ≤ k → ‖x i (j + 1) - x i' (j + 1) -
      (v (i + j + 2) - v (i + j + 1)) + (v (i' + j + 2) - v (i' + j + 1))‖ ≤ 12 * (j + 1) * t ^ 2) ∧
      ‖x 0 (j + 1) - (v (j + 2) - 2 * v (j + 1) + v j)‖ ≤ 12 * (j + 1) * t ^ 2 := by
    have v1 := hv 1 (by omega)
    --> v1 : ‖v 1 - 1‖ ≤ t
    induction j with
    | zero =>
      --> hj : 0 ≤ k
      --> ⊢ (∀ (i i' : ℕ), i + 0 ≤ k → i' + 0 ≤ k → ‖x i (0 + 1) - x i' (0 + 1) - (v (i + 0 + 2) - v (i + 0 + 1)) + (v (i' + 0 + 2) - v (i' + 0 + 1))‖ ≤ 12 * (↑0 + 1) * t ^ 2) ∧ ‖x 0 (0 + 1) - (v (0 + 2) - 2 * v (0 + 1) + v 0)‖ ≤ 12 * (↑0 + 1) * t ^ 2
      refine ⟨fun i i' _ _ => (nof (norm_mul_le_of_le (norm_sub_le_of_le (hv (i' + 1) (by omega))
        (hv (i + 1) (by omega))) v1) ?_).trans ?_, (nof (norm_sub_le_of_le norm_zero.le (norm_mul_le_of_le v1 v1)) ?_).trans ?_⟩
      --> i i' : ℕ;  x✝¹ : i + 0 ≤ k;  x✝ : i' + 0 ≤ k  ⊢ … = (v (i' + 1) - 1 - (v (i + 1) - 1)) * (v 1 - 1)
      all_goals first | (simp only [xs, x0, v0]; ring_nf) | (push_cast; nlinarith)
    | succ j ih =>
      --> ih : j ≤ k → (∀ (i i' : ℕ), i + j ≤ k → i' + j ≤ k → ‖x i (j + 1) - x i' (j + 1) - (v (i + j + 2) - v (i + j + 1)) + (v (i' + j + 2) - v (i' + j + 1))‖ ≤ 12 * (↑j + 1) * t ^ 2) ∧ ‖x 0 (j + 1) - (v (j + 2) - 2 * v (j + 1) + v j)‖ ≤ 12 * (↑j + 1) * t ^ 2
      --> hj : j + 1 ≤ k
      --> ⊢ (∀ (i i' : ℕ), i + (j + 1) ≤ k → i' + (j + 1) ≤ k → ‖x i (j + 1 + 1) - x i' (j + 1 + 1) - (v (i + (j + 1) + 2) - v (i + (j + 1) + 1)) + (v (i' + (j + 1) + 2) - v (i' + (j + 1) + 1))‖ ≤ 12 * (↑(j + 1) + 1) * t ^ 2) ∧ ‖x 0 (j + 1 + 1) - (v (j + 1 + 2) - 2 * v (j + 1 + 1) + v (j + 1))‖ ≤ 12 * (↑(j + 1) + 1) * t ^ 2
      obtain ⟨a, b⟩ := ih (by omega)
      --> a : ∀ (i i' : ℕ), i + j ≤ k → i' + j ≤ k → ‖x i (j + 1) - x i' (j + 1) - (v (i + j + 2) - v (i + j + 1)) + (v (i' + j + 2) - v (i' + j + 1))‖ ≤ 12 * (↑j + 1) * t ^ 2
      --> b : ‖x 0 (j + 1) - (v (j + 2) - 2 * v (j + 1) + v j)‖ ≤ 12 * (↑j + 1) * t ^ 2
      have : (j : ℝ) ≤ k := by exact_mod_cast (by omega)
      have m : ‖x 0 (j + 1)‖ ≤ 5 * t := (nof (norm_add_le_of_le b (norm_sub_le_of_le
        (norm_add_le_of_le (hv (j + 2) (by omega)) (hv j (by omega)))
        (norm_add_le_of_le (hv (j + 1) (by omega)) (hv (j + 1) (by omega))))) (by ring)).trans (by nlinarith)
      refine ⟨fun i i' _ _ => (nof (norm_add_le_of_le (a (i + 1) (i' + 1) (by omega) (by omega))
        (norm_mul_le_of_le (norm_sub_le_of_le (hv (i' + 1) (by omega)) (hv (i + 1) (by omega))) m)) ?_).trans ?_,
        (nof (norm_sub_le_of_le (a 1 0 (by omega) (by omega)) (norm_mul_le_of_le v1 m)) ?_).trans ?_⟩
      --> i i' : ℕ;  x✝¹ : i + (j + 1) ≤ k;  x✝ : i' + (j + 1) ≤ k
      --> ⊢ … = x (i + 1) (j + 1) - x (i' + 1) (j + 1) - (v (i + 1 + j + 2) - v (i + 1 + j + 1)) + (v (i' + 1 + j + 2) - v (i' + 1 + j + 1)) + (v (i' + 1) - 1 - (v (i + 1) - 1)) * x 0 (j + 1)
      all_goals first | (simp only [xs _ (j + 1)]; ring_nf) | (push_cast; linarith)
  have B (j i) (h : i + j = k + 1) : ‖τ (k + 2) 0 - τ i (j + 1) - 1 - (j + 1) * (v (k + 2) - v (k + 1)) - v (k + 1) + v j‖ ≤
      24 * j * (k + 1) * t ^ 2 := by
    induction j generalizing i with
    --> h : i + 0 = k + 1
    --> ⊢ ‖τ (k + 2) 0 - τ i (0 + 1) - 1 - (↑0 + 1) * (v (k + 2) - v (k + 1)) - v (k + 1) + v 0‖ ≤ 24 * ↑0 * (↑k + 1) * t ^ 2
    | zero => obtain rfl : i = k + 1 := h; /-> ⊢ ‖τ (k + 2) 0 - τ (k + 1) (0 + 1) - 1 - (↑0 + 1) * (v (k + 2) - v (k + 1)) - v (k + 1) + v 0‖ ≤ 24 * ↑0 * (↑k + 1) * t ^ 2 -/ simp [τs, x0, v0]
    | succ j ih =>
      --> ih : ∀ (i : ℕ), i + j = k + 1 → ‖τ (k + 2) 0 - τ i (j + 1) - 1 - (↑j + 1) * (v (k + 2) - v (k + 1)) - v (k + 1) + v j‖ ≤ 24 * ↑j * (↑k + 1) * t ^ 2
      --> h : i + (j + 1) = k + 1
      --> ⊢ ‖τ (k + 2) 0 - τ i (j + 1 + 1) - 1 - (↑(j + 1) + 1) * (v (k + 2) - v (k + 1)) - v (k + 1) + v (j + 1)‖ ≤ 24 * ↑(j + 1) * (↑k + 1) * t ^ 2
      obtain ⟨a, b⟩ := A j (by omega)
      --> a : ∀ (i i' : ℕ), i + j ≤ k → i' + j ≤ k → ‖x i (j + 1) - x i' (j + 1) - (v (i + j + 2) - v (i + j + 1)) + (v (i' + j + 2) - v (i' + j + 1))‖ ≤ 12 * (↑j + 1) * t ^ 2
      --> b : ‖x 0 (j + 1) - (v (j + 2) - 2 * v (j + 1) + v j)‖ ≤ 12 * (↑j + 1) * t ^ 2
      obtain rfl : k = i + j := by omega
      --> ⊢ ‖τ (i + j + 2) 0 - τ i (j + 1 + 1) - 1 - (↑(j + 1) + 1) * (v (i + j + 2) - v (i + j + 1)) - v (i + j + 1) + v (j + 1)‖ ≤ 24 * ↑(j + 1) * (↑(i + j) + 1) * t ^ 2
      refine (nof (norm_add_le_of_le (ih (i + 1) (by omega)) (norm_add_le_of_le (a i 0 le_rfl (by omega)) b)) ?_).trans ?_
      --> ⊢ … = τ (i + j + 2) 0 - τ (i + 1) (j + 1) - 1 - (↑j + 1) * (v (i + j + 2) - v (i + j + 1)) - v (i + j + 1) + v j + (x i (j + 1) - x 0 (j + 1) - (v (i + j + 2) - v (i + j + 1)) + (v (0 + j + 2) - v (0 + j + 1)) + (x 0 (j + 1) - (v (j + 2) - 2 * v (j + 1) + v j)))
      · rw [τs i]; push_cast; /-> ⊢ τ (i + j + 2) 0 - (τ (i + 1) (j + 1) - x i (j + 1)) - 1 - (↑j + 1 + 1) * (v (i + j + 2) - v (i + j + 1)) - v (i + j + 1) + v (j + 1) = … -/ ring_nf
      --> ⊢ 24 * ↑j * (↑(i + j) + 1) * t ^ 2 + (12 * (↑j + 1) * t ^ 2 + 12 * (↑j + 1) * t ^ 2) ≤ …
      · push_cast; /-> ⊢ 24 * ↑j * (↑i + ↑j + 1) * t ^ 2 + … ≤ 24 * (↑j + 1) * (↑i + ↑j + 1) * t ^ 2 -/ linarith [mul_nonneg i.cast_nonneg t2]
  exact (nof (B (k + 1) 0 (by omega)) (by push_cast; ring)).trans (by push_cast; /-> ⊢ 24 * (↑k + 1) * (↑k + 1) * t ^ 2 ≤ 24 * (↑k + 1) ^ 2 * t ^ 2 -/ linarith)

variable {a b c : Type} [Fintype a] [Fintype b] [Fintype c] [DecidableEq a] {R T : Matrix a a ℂ} {ψ : Matrix Unit a ℂ}
  {α β K K' q r t : ℝ} {h H : ℕ}

/-- The norm `‖R * ·‖` dominates the pairing. -/
def Pair (R : Matrix a a ℂ) : Prop := ∃ p : Matrix a a ℂ, Rᵀ * p * R = 1 ∧ Bd p 1
lemma Pair.one : Pair (1 : Matrix a a ℂ) := ⟨1, by simp, Bd.one⟩
lemma Pair.kron [DecidableEq b] {R' : Matrix b b ℂ} : Pair R → Pair R' → Pair (R ⊗ₖ R') :=
  fun ⟨p, e, h⟩ ⟨p', e', h'⟩ =>
    ⟨p ⊗ₖ p', by rw [← kroneckerMap_transpose, ← mul_kronecker_mul, ← mul_kronecker_mul, e, e', one_kronecker_one],
      by simpa using h.kron h'⟩
lemma Pair.mul (hR : Pair R) {x : Matrix b a ℂ} {y : Matrix a c ℂ} (hx : ‖x * Rᵀ‖ ≤ α) (hy : ‖R * y‖ ≤ β) :
    ‖x * y‖ ≤ α * β := by
  obtain ⟨p, e, h⟩ := hR
  --> p : Matrix a a ℂ;  e : Rᵀ * p * R = 1;  h : Bd p 1
  exact nof (mul_le hx ((h.mul hy).trans (by simp))) (by simpa [Matrix.mul_assoc] using congr(x * $e.symm * y))
lemma Pair.trace_pow (hR : Pair R) (hT : ‖R * T * Rᵀ‖ ≤ α) (k : ℕ) : ‖trace (T ^ (k + 2))‖ ≤ α ^ (k + 2) := by
  have : ‖R * T ^ (k + 1) * Rᵀ‖ ≤ α ^ (k + 1) := by
    induction k with
    --> ⊢ ‖R * T ^ (0 + 1) * Rᵀ‖ ≤ α ^ (0 + 1)
    | zero => simpa
    --> ih : ‖R * T ^ (k + 1) * Rᵀ‖ ≤ α ^ (k + 1)  ⊢ ‖R * T ^ (k + 1 + 1) * Rᵀ‖ ≤ α ^ (k + 1 + 1)
    | succ k ih => exact nof (hR.mul ih (mul_assoc R T _ ▸ hT)) (by simp [pow_succ, mul_assoc])
  obtain ⟨p, e, h⟩ := hR
  --> p : Matrix a a ℂ;  e : Rᵀ * p * R = 1;  h : Bd p 1
  have a0 := (norm_nonneg _).trans hT
  --> a0 : 0 ≤ α
  refine (nof (trace_le (p * (R * T ^ (k + 1) * Rᵀ)) (p * (R * T * Rᵀ))) ?_).trans ?_
  --> ⊢ (T ^ (k + 2)).trace = (p * (R * T ^ (k + 1) * Rᵀ) * (p * (R * T * Rᵀ))).trace
  · simp only [← mul_assoc]; rw [trace_mul_comm _ Rᵀ]
    --> ⊢ (T ^ (k + 2)).trace = (Rᵀ * (p * R * T ^ (k + 1) * Rᵀ * p * R * T)).trace
    have this (x : Matrix a a ℂ) : Rᵀ * (p * (R * x)) = x := by simp [← mul_assoc, e]
    simp [mul_assoc, this, pow_succ]
  --> ⊢ ‖p * (R * T ^ (k + 1) * Rᵀ)‖ * ‖p * (R * T * Rᵀ)‖ ≤ α ^ (k + 2)
  · grw [h.mul this, h.mul hT]; /-> ⊢ 1 * α ^ (k + 1) * (1 * α) ≤ α ^ (k + 2) -/ simp [pow_succ]

def mom (T : Matrix a a ℂ) (ψ : Matrix Unit a ℂ) (H : ℕ) : ℂ := trace (ψ * (T ^ H * ψᵀ))
lemma norm_unit (x : Matrix Unit Unit ℂ) : ‖x‖ = ‖trace x‖ := by simp [fro_eq, trace]

theorem trace_near (hR : Pair R) {l k : ℕ} (hT : ‖R * (T ^ l - ψᵀ * ψ) * Rᵀ‖ ≤ α)
    (hy : ∀ j ≤ l * (k + 1), ‖mom T ψ j - 1‖ ≤ t) (ht : 12 * (k + 1) * t ≤ 1) :
    ‖trace (T ^ (l * (k + 2))) - 1 - (k + 2) * (mom T ψ (l * k + l) - mom T ψ (l * k))‖ ≤
      α ^ (k + 2) + 24 * (k + 1) ^ 2 * t ^ 2 := by
  refine nof (norm_add_le_of_le (hR.trace_pow hT k) (newton_le (v := fun | 0 => 1 | j + 1 => mom T ψ (l * j))
    (x := fun i j => trace (ψ * ((T ^ l) ^ i * (T ^ l - ψᵀ * ψ) ^ j * ψᵀ)))
    (τ := fun i j => trace ((T ^ l) ^ i * (T ^ l - ψᵀ * ψ) ^ j)) rfl (by simp [mom, pow_mul])
    (fun i j => ?_) (fun i j => ?_) ?_ ht)) (by simp [pow_mul, mul_add_one l k]; /-> ⊢ ((T ^ l) ^ (k + 2)).trace - 1 - … = ((T ^ l - ψᵀ * ψ) ^ (k + 2)).trace + (((T ^ l) ^ (k + 2)).trace - ((T ^ l - ψᵀ * ψ) ^ (k + 2)).trace - 1 - (↑k + 2) * (mom T ψ (l * k + l) - mom T ψ (l * k))) -/ ring)
  --> i j : ℕ
  --> ⊢ (ψ * ((T ^ l) ^ i * (T ^ l - ψᵀ * ψ) ^ (j + 1) * ψᵀ)).trace = (ψ * ((T ^ l) ^ (i + 1) * (T ^ l - ψᵀ * ψ) ^ j * ψᵀ)).trace - (match i + 1 with | 0 => 1 | j.succ => mom T ψ (l * j)) * (ψ * ((T ^ l) ^ 0 * (T ^ l - ψᵀ * ψ) ^ j * ψᵀ)).trace
  · have this (x y : Matrix Unit Unit ℂ) : trace x * trace y = trace (x * y) := by simp [trace, mul_apply]
    rw [pow_succ' _ j, pow_succ]; /-> ⊢ (ψ * ((T ^ l) ^ i * ((T ^ l - ψᵀ * ψ) * (T ^ l - ψᵀ * ψ) ^ j) * ψᵀ)).trace = (ψ * ((T ^ l) ^ i * T ^ l * (T ^ l - ψᵀ * ψ) ^ j * ψᵀ)).trace - … -/ mat_ring [mom, this, pow_mul, pow_zero, trace_sub]
  --> i j : ℕ
  --> ⊢ ((T ^ l) ^ i * (T ^ l - ψᵀ * ψ) ^ (j + 1)).trace = ((T ^ l) ^ (i + 1) * (T ^ l - ψᵀ * ψ) ^ j).trace - (ψ * ((T ^ l) ^ i * (T ^ l - ψᵀ * ψ) ^ j * ψᵀ)).trace
  · rw [pow_succ' _ i, pow_succ, mul_assoc, trace_mul_comm (T ^ l), trace_mul_comm ψ]; /-> ⊢ ((T ^ l) ^ i * ((T ^ l - ψᵀ * ψ) ^ j * (T ^ l - ψᵀ * ψ))).trace = ((T ^ l) ^ i * (T ^ l - ψᵀ * ψ) ^ j * T ^ l).trace - ((T ^ l) ^ i * (T ^ l - ψᵀ * ψ) ^ j * ψᵀ * ψ).trace -/ mat_ring [trace_sub]
  --> ⊢ ∀ j ≤ k + 2, ‖(match j with | 0 => 1 | j.succ => mom T ψ (l * j)) - 1‖ ≤ t
  · rintro (_ | j) hj
    --> hj : 0 ≤ k + 2  ⊢ ‖(match 0 with | 0 => 1 | j.succ => mom T ψ (l * j)) - 1‖ ≤ t
    · simpa using (norm_nonneg _).trans (hy _ le_rfl)
    --> j : ℕ;  hj : j + 1 ≤ k + 2  ⊢ ‖(match j + 1 with | 0 => 1 | j.succ => mom T ψ (l * j)) - 1‖ ≤ t
    · exact hy _ (Nat.mul_le_mul_left _ (by omega))

structure Det (R T : Matrix a a ℂ) (ψ : Matrix Unit a ℂ) (H : ℕ) (α K : ℝ) : Prop where
  pos : 0 ≤ α
  le : ∀ (v : Matrix a Unit ℂ) q, 0 ≤ q → (∀ i < H, ‖ψ * (T ^ i * v)‖ ≤ q) → ‖R * (T ^ H * v)‖ ≤ α * ‖R * v‖ + K * q

lemma Pair.dot (hR : Pair R) {x y : Matrix a Unit ℂ} (hx : ‖R * x‖ ≤ α) (hy : ‖R * y‖ ≤ β) : ‖xᵀ * y‖ ≤ α * β :=
  hR.mul (transpose_mul R x ▸ tr_le hx) hy
lemma Pair.app (hR : Pair R) {y : Matrix a b ℂ} (hx : ‖R * T * Rᵀ‖ ≤ α) (hy : ‖R * y‖ ≤ β) : ‖R * (T * y)‖ ≤ α * β :=
  Matrix.mul_assoc R T y ▸ hR.mul hx hy

/-- From a one-step gap in the operator norm to the Frobenius norm. -/
theorem narrow (sy : Tᵀ = T) {G θ p e c o : ℝ} {s : ℕ → ℝ} {i J : ℕ} (un : ∀ {x} {v : Matrix a Unit ℂ}, ‖R * v‖ ≤ x → ‖v‖ ≤ G * x)
    (hD : Bd (T - ψᵀ * ψ) θ) (P : ‖R * ψᵀ‖ ≤ p) (E : ‖R * (T * ψᵀ - ψᵀ)‖ ≤ e) (Z : ‖ψ * ψᵀ - 1‖ ≤ q)
    (hs : ∀ j < H, ‖R * T ^ (j + 1)‖ ≤ s j) (A : ‖R * T ^ (i + 1)‖ ≤ α)
    (le : 0 ≤ o ∧ e + ∑ j ∈ range H, s j * (G * e) ≤ c ∧ θ * o + G ^ 2 * p * (c + e + p * q) ≤ o) (h0 : 2 * i + 2 < J) (hJ : J < H) :
    ‖R * (T ^ J - ψᵀ * ψ) * Rᵀ‖ ≤ α ^ 2 * (θ ^ (J - 2 * i - 2) + o) + c * (2 * p + c) := by
  obtain ⟨o0, hc, ho⟩ := le
  --> o0 : 0 ≤ o;  hc : e + ∑ j ∈ range H, s j * (G * e) ≤ c;  ho : θ * o + G ^ 2 * p * (c + e + p * q) ≤ o
  have := (norm_nonneg _).trans E; have := hD.1
  --> this✝ : 0 ≤ e;  this : 0 ≤ θ
  have U (a) (ha : a ≤ H) : ‖R * (T ^ a * ψᵀ - ψᵀ)‖ ≤ c := by
    have mono (a) (ha : a ≤ H) : e + ∑ j ∈ range a, s j * (G * e) ≤ c := hc.trans' <| by
      --> R T : Matrix a✝¹ a✝¹ ℂ;  ψ : Matrix Unit a✝¹ ℂ
      --> un : ∀ {x : ℝ} {v : Matrix a✝¹ Unit ℂ}, ‖R * v‖ ≤ x → ‖v‖ ≤ G * x;  ha✝ : a✝ ≤ H
      --> ⊢ e + ∑ j ∈ range a, s j * (G * e) ≤ e + ∑ j ∈ range H, s j * (G * e)
      gcongr; /-> ⊢ ∀ i ∈ range H, i ∉ range a → 0 ≤ s i * (G * e) -/ exact fun j hj _ => (norm_nonneg _).trans (mul_le (hs j (mem_range.1 hj)) (un E))
    rcases a with _ | a
    --> a : Type;  R T : Matrix a a ℂ;  ψ : Matrix Unit a ℂ
    --> un : ∀ {x : ℝ} {v : Matrix a Unit ℂ}, ‖R * v‖ ≤ x → ‖v‖ ≤ G * x;  ha : 0 ≤ H
    --> ⊢ ‖R * (T ^ 0 * ψᵀ - ψᵀ)‖ ≤ c
    · exact (mono 0 ha).trans' (by simpa)
    --> ha : a + 1 ≤ H  ⊢ ‖R * (T ^ (a + 1) * ψᵀ - ψᵀ)‖ ≤ c
    refine (mono a (by omega)).trans' ?_
    --> ⊢ ‖R * (T ^ (a + 1) * ψᵀ - ψᵀ)‖ ≤ e + ∑ j ∈ range a, s j * (G * e)
    induction a with
    --> a : Type;  R T : Matrix a a ℂ;  ψ : Matrix Unit a ℂ
    --> un : ∀ {x : ℝ} {v : Matrix a Unit ℂ}, ‖R * v‖ ≤ x → ‖v‖ ≤ G * x;  ha : 0 + 1 ≤ H
    --> ⊢ ‖R * (T ^ (0 + 1) * ψᵀ - ψᵀ)‖ ≤ e + ∑ j ∈ range 0, s j * (G * e)
    | zero => simpa
    | succ a h =>
      --> h : a + 1 ≤ H → ‖R * (T ^ (a + 1) * ψᵀ - ψᵀ)‖ ≤ e + ∑ j ∈ range a, s j * (G * e);  ha : a + 1 + 1 ≤ H
      --> ⊢ ‖R * (T ^ (a + 1 + 1) * ψᵀ - ψᵀ)‖ ≤ e + ∑ j ∈ range (a + 1), s j * (G * e)
      rw [sum_range_succ, ← add_assoc e]
      --> ⊢ ‖R * (T ^ (a + 1 + 1) * ψᵀ - ψᵀ)‖ ≤ e + ∑ x ∈ range a, s x * (G * e) + s a * (G * e)
      exact nof (norm_add_le_of_le (h (by omega)) (mul_le (hs a (by omega)) (un E))) (by mat_ring [pow_succ _ (a + 1)])
  have B (j) (hj : j < H) : Bd (T ^ (j + 1) - ψᵀ * ψ) (θ ^ (j + 1) + o) := by
    refine ⟨by positivity, fun v => (N_zero _).trans_le ?_⟩
    --> v : Matrix a ι✝ ℂ  ⊢ ‖(T ^ (j + 1) - ψᵀ * ψ) * v‖ ≤ (θ ^ (j + 1) + o) * ‖v‖
    induction j with
    --> hj : 0 < H  ⊢ ‖(T ^ (0 + 1) - ψᵀ * ψ) * v‖ ≤ (θ ^ (0 + 1) + o) * ‖v‖
    | zero => grw [← o0]; /-> ⊢ ‖(T ^ (0 + 1) - ψᵀ * ψ) * v‖ ≤ (θ ^ (0 + 1) + 0) * ‖v‖ -/ simpa using hD.mul le_rfl
    | succ j ih =>
      --> ih : j < H → ‖(T ^ (j + 1) - ψᵀ * ψ) * v‖ ≤ (θ ^ (j + 1) + o) * ‖v‖;  hj : j + 1 < H
      --> ⊢ ‖(T ^ (j + 1 + 1) - ψᵀ * ψ) * v‖ ≤ (θ ^ (j + 1 + 1) + o) * ‖v‖
      refine (nof (norm_add_le_of_le (hD.mul (ih (by omega))) (mul_le (B := v) (norm_sub_le_of_le (norm_add_le_of_le
        (mul_le (un P) (tr_le (un (U _ hj.le)))) (mul_le (un E) (tr_le (un P)))) (mul_le (mul_le (un P) Z) (tr_le (un P)))) le_rfl))
        (by mat_ring [pow_succ' T (j + 1), transpose_pow, sy])).trans (by linear_combination ‖v‖ * ho)
  obtain ⟨j, e⟩ : ∃ j, J - 2 * i - 2 = j + 1 := Nat.exists_eq_add_one.2 (by omega)
  have u := U (i + 1) (by omega)
  --> u : ‖R * (T ^ (i + 1) * ψᵀ - ψᵀ)‖ ≤ c
  rw [e, show J = i + 1 + (j + 1) + (i + 1) by omega, pow_add, pow_add T _ (j + 1)]
  --> ⊢ ‖R * (T ^ (i + 1) * T ^ (j + 1) * T ^ (i + 1) - ψᵀ * ψ) * Rᵀ‖ ≤ α ^ 2 * (θ ^ (j + 1) + o) + c * (2 * p + c)
  exact (nof (norm_add_le_of_le (mul_le A ((B j (by omega)).mul (tr_le A))) (norm_add_le_of_le (mul_le u (tr_le P))
    (mul_le (norm_add_le_of_le P u) (tr_le u)))) (by mat_ring [transpose_pow, sy])).trans (by linarith)

lemma slope_eq : ‖ψ * (T ^ H * (T * ψᵀ - ψᵀ))‖ = ‖mom T ψ (H + 1) - mom T ψ H‖ := by
  rw [norm_unit]; congr 1; /-> ⊢ (ψ * (T ^ H * (T * ψᵀ - ψᵀ))).trace = mom T ψ (H + 1) - mom T ψ H -/ mat_ring [mom, trace_sub, pow_succ]
lemma second_eq (hT : Tᵀ = T) :
    ‖mom T ψ (H + 2) - 2 * mom T ψ (H + 1) + mom T ψ H‖ = ‖(T * ψᵀ - ψᵀ)ᵀ * (T ^ H * (T * ψᵀ - ψᵀ))‖ := by
  rw [norm_unit]; congr 1; /-> ⊢ mom T ψ (H + 2) - 2 * mom T ψ (H + 1) + mom T ψ H = ((T * ψᵀ - ψᵀ)ᵀ * (T ^ H * (T * ψᵀ - ψᵀ))).trace -/ mat_ring [mom, trace_sub, pow_succ, hT, asc (pow_mul_comm' T H).symm, two_mul]

lemma Det.zero : Det R T ψ 0 1 0 := ⟨zero_le_one, by simp⟩
lemma Det.mono (d : Det R T ψ H α K) (h : α ≤ β) (h' : K ≤ K') : Det R T ψ H β K' :=
  ⟨d.pos.trans h, fun v q hq hv => (d.le v q hq hv).trans (by gcongr)⟩
lemma Det.add (d : Det R T ψ h α K) (d' : Det R T ψ H β K') : Det R T ψ (h + H) (α * β) (K + α * K') := by
  have := d.pos
  --> this : 0 ≤ α
  refine ⟨mul_nonneg d.pos d'.pos, fun v q hq hv => ?_⟩
  --> v : Matrix a Unit ℂ;  q : ℝ;  hq : 0 ≤ q;  hv : ∀ i < h + H, ‖ψ * (T ^ i * v)‖ ≤ q
  --> ⊢ ‖R * (T ^ (h + H) * v)‖ ≤ α * β * ‖R * v‖ + (K + α * K') * q
  grw [pow_add, Matrix.mul_assoc, d.le _ q hq fun i _ => by simpa [pow_add, Matrix.mul_assoc] using hv (i + H) (by omega),
    d'.le v q hq fun i _ => hv i (by omega)]
  --> ⊢ α * (β * ‖R * v‖ + K' * q) + K * q ≤ α * β * ‖R * v‖ + (K + α * K') * q
  linarith
lemma Det.of_cone (h0 : 0 < h) (hα : 0 ≤ α) (hK : 0 ≤ K)
    (H : ∀ v : Matrix a Unit ℂ, ‖R * (T ^ h * v)‖ ≤ α * ‖R * v‖ + K * ‖ψ * v‖) : Det R T ψ h α K :=
  ⟨hα, fun v q _ hv => (H v).trans (by gcongr; /-> ⊢ ‖ψ * v‖ ≤ q -/ simpa using hv 0 h0)⟩
lemma Det.of_hs (hR : Pair R) (h0 : 0 < h) (hT : ‖R * (T ^ h - ψᵀ * ψ) * Rᵀ‖ ≤ α) (hψ : ‖R * ψᵀ‖ ≤ K) : Det R T ψ h α K :=
  .of_cone h0 ((norm_nonneg _).trans hT) ((norm_nonneg _).trans hψ) fun v =>
    nof (norm_add_le_of_le (hR.mul hT le_rfl) (mul_le hψ le_rfl)) (by mat_ring [])
lemma Det.range {l L : ℕ} (hl : l ≤ L) (d : ∀ h, l ≤ h → h ≤ L → Det R T ψ h α K) (h0 : 0 ≤ K') (hK : K + α * K' ≤ K')
    (j H : ℕ) (h1 : j * l ≤ H) (h2 : H ≤ j * L) : Det R T ψ H (α ^ j) K' := by
  induction j generalizing H with
  --> h1 : 0 * l ≤ H;  h2 : H ≤ 0 * L  ⊢ Det R T ψ H (α ^ 0) K'
  | zero => obtain rfl : H = 0 := (by omega); /-> ⊢ Det R T ψ 0 (α ^ 0) K' -/ exact Det.zero.mono le_rfl h0
  | succ j ih =>
    --> ih : ∀ (H : ℕ), j * l ≤ H → H ≤ j * L → Det R T ψ H (α ^ j) K';  h1 : (j + 1) * l ≤ H
    --> h2 : H ≤ (j + 1) * L  ⊢ Det R T ψ H (α ^ (j + 1)) K'
    have := Nat.mul_le_mul_left j hl
    --> this : j * l ≤ j * L
    rw [add_one_mul] at h1 h2
    --> h1 : j * l + l ≤ H;  h2 : H ≤ j * L + L
    have := (d (max l (H - j * L)) (by omega) (by omega)).add (ih (H - max l (H - j * L)) (by omega) (by omega))
    --> this : Det R T ψ (max l (H - j * L) + (H - max l (H - j * L))) (α * α ^ j) (K + α * K')
    convert this.mono (pow_succ' ..).ge hK; /-> ⊢ H = max l (H - j * L) + (H - max l (H - j * L)) -/ omega

theorem Det.second (d : Det R T ψ H α K) (hR : Pair R) (hT : Tᵀ = T) (hr : ‖R * (T * ψᵀ - ψᵀ)‖ ≤ r) (hq : 0 ≤ q)
    (h : ∀ i < H, ‖mom T ψ (i + 1) - mom T ψ i‖ ≤ q) :
    ‖mom T ψ (H + 2) - 2 * mom T ψ (H + 1) + mom T ψ H‖ ≤ r * (α * r + K * q) := by
  have a0 := d.pos
  --> a0 : 0 ≤ α
  exact (second_eq hT).trans_le (hR.dot hr (by grw [d.le _ q hq fun i hi => slope_eq.trans_le (h i hi), hr]))

/-- Low heights, in steps of at most three rows. -/
theorem stacked {u : Matrix a Unit ℂ} {A V : ℕ → ℝ} (hu : ‖u‖ ≤ V 0) (sl : ∀ i < H, ‖ψ * (T ^ i * u)‖ ≤ q)
    (hA : ∀ h < 3, ∀ j : ℕ, ‖T ^ (h + 1) * (T ^ j * u)‖ ≤ A (h + 1) * ‖T ^ j * u‖ + 3 * ‖ψ * (T ^ j * u)‖)
    (hV : ∀ j < H, ∃ h < 3, h ≤ j ∧ 0 ≤ A (h + 1) ∧ A (h + 1) * V (j - h) + 3 * q ≤ V (j + 1)) (j) (hj : j ≤ H) : ‖T ^ j * u‖ ≤ V j := by
  induction j using Nat.strong_induction_on with | _ j ih =>
  --> ih : ∀ m < j, m ≤ H → ‖T ^ m * u‖ ≤ V m
  rcases j with _ | j
  --> ih : ∀ m < 0, m ≤ H → ‖T ^ m * u‖ ≤ V m;  hj : 0 ≤ H  ⊢ ‖T ^ 0 * u‖ ≤ V 0
  · simpa
  --> ih : ∀ m < j + 1, m ≤ H → ‖T ^ m * u‖ ≤ V m;  hj : j + 1 ≤ H  ⊢ ‖T ^ (j + 1) * u‖ ≤ V (j + 1)
  obtain ⟨h, a, b, c, d⟩ := hV j hj
  --> T : Matrix a✝ a✝ ℂ;  ψ : Matrix Unit a✝ ℂ;  u : Matrix a✝ Unit ℂ;  h : ℕ;  a : h < 3;  b : h ≤ j
  --> c : 0 ≤ A (h + 1);  d : A (h + 1) * V (j - h) + 3 * q ≤ V (j + 1)
  grw [← d, ← ih _ (by omega) (by omega), show j + 1 = h + 1 + (j - h) by omega, pow_add, Matrix.mul_assoc, hA h a,
    sl _ (by omega)]

end
end Th

end

section -- Th.Cut

/-! Cutting words, growing a wall, and closing the ring. -/
namespace Th
noncomputable section
open Finset Matrix Sp
open scoped Matrix.Norms.Frobenius


variable {ω a b c d κ X : Type} [Fintype ω] [Fintype a] [Fintype b] [Fintype c] [Fintype d] [Fintype κ] [NormedAddCommGroup X]
  {k n L : ℕ} {x y α β K K' m : ℝ}

def cut (k : ℕ) (g : List ω → List ω → X) (w : List ω) : X := g (w.take k) (w.drop k)
lemma cut_eq {u : List ω} (h : u.length = k) (g : List ω → List ω → X) (w) : cut k g (u ++ w) = g u w := by simp [cut, ← h]
lemma cut_add {u : List ω} (h : u.length = k) (g : List ω → List ω → X) (w) :
    cut (k + n) g (u ++ w) = cut n (fun v => g (u ++ v)) w := by simp [cut, ← h, List.take_length_add_append]
lemma all_append {p : List ω → Prop} : (∀ w, w.length = k + n → p w) ↔ ∀ u, u.length = k → ∀ w, w.length = n → p (u ++ w) :=
  ⟨fun h _ _ _ _ => h _ (by simp [*]), fun h w e => by simpa using h (w.take k) (by simp [e]) (w.drop k) (by simp [e])⟩
lemma N_len {f g : List ω → X} (hg : N n g ≤ x) (h : ∀ w, w.length = n → f w = g w) : N n f ≤ x := by
  rw [N] at *; /-> hg : (wn n fun w => ‖g w‖) ≤ x  ⊢ (wn n fun w => ‖f w‖) ≤ x -/ exact (wn_congr fun w e => by rw [h w e]).trans_le hg
lemma N_cut_eq (g : List ω → List ω → X) : N (n + k) (cut k g) = N2 k n g := by
  simp only [N, N2, wn_append']; /-> ⊢ (wn n fun v => wn k fun u => ‖cut k g (u ++ v)‖) = wn n fun w => wn k fun w_1 => ‖g w_1 w‖ -/ exact wn_congr fun _ _ => wn_congr fun _ h => by rw [cut_eq h]
lemma N_cut {g : List ω → List ω → X} (h : N2 k n g ≤ x) (e : autoParam ( L = n + k ) _root_.Nat.dfold._auto_1) : N L (cut k g) ≤ x := by
  rwa [e, N_cut_eq]
lemma N_rot {f : List ω → X} (k) (h : N L f ≤ x) (e : autoParam ( k ≤ L ) _root_.Nat.dfold._auto_1) : N L (cut k fun u w => f (w ++ u)) ≤ x := by
  obtain ⟨n, rfl⟩ := Nat.exists_eq_add_of_le e
  --> n : ℕ;  h : N (k + n) f ≤ x;  e : k ≤ k + n  ⊢ N (k + n) (cut k fun u w => f (w ++ u)) ≤ x
  exact N_cut (n := n) (by rw [N2_comm]; /-> ⊢ (N2 n k fun w u => f (w ++ u)) ≤ x -/ simpa only [N, N2, wn_append'] using h)
lemma N2_zero (f : List ω → List ω → X) : N2 k 0 f = N k (f · []) := by rw [N2, wn_zero, abs_of_nonneg (N_nonneg ..)]

/-- The members of a family on top of each other. -/
def pile (f : ω → Matrix a b ℂ) : Matrix (ω × a) b ℂ := of fun p => f p.1 p.2
lemma pile_mul (f : ω → Matrix a b ℂ) (P : Matrix b c ℂ) : pile f * P = pile (f · * P) := rfl
lemma norm_pile (f : ω → Matrix a b ℂ) : ‖pile f‖ = l2 (‖f ·‖) := by
  rw [fro_eq, l2]; simp only [fro_sq, Fintype.sum_prod_type]; /-> ⊢ √(∑ x, ∑ y, ∑ j, ‖pile f (x, y) j‖ ^ 2) = √(∑ x, ∑ i, ∑ j, ‖f x i j‖ ^ 2) -/ rfl
lemma N2_pile (A : List ω → Matrix a b ℂ) (f : List ω → Matrix b c ℂ) : N2 1 n (A · * f ·) = N n (pile (A [·]) * f ·) := by
  simp only [N2, N_one, N.eq_1 n, pile_mul, norm_pile]

section
variable {A : List ω → Matrix b a ℂ} {P : Matrix c a ℂ}

lemma Op.pile (h : Op 1 A m) : Bd (pile (A [·])) m := ⟨h.1, fun v => by simpa [pile_mul, norm_pile, N_one] using h.le v⟩
lemma Bd.tr (h : Bd P m) : Bd Pᵀ m := by
  refine ⟨h.1, fun v => ?_⟩
  --> v : Matrix c ι✝ ℂ  ⊢ (N 0 fun x => Pᵀ * v) ≤ m * ‖v‖
  have e : trace ((P * (Pᵀ * v).map star)ᵀ * v) = (‖Pᵀ * v‖ ^ 2 : ℝ) := by
    rw [transpose_mul, Matrix.mul_assoc, fro_sq, sum_comm]; generalize Pᵀ * v = x
    --> x : Matrix a ι✝ ℂ  ⊢ ((x.map star)ᵀ * x).trace = ↑(∑ y, ∑ x_1, ‖x x_1 y‖ ^ 2)
    simp [trace, mul_apply, Complex.conj_mul']
  have := (trace_le _ v).trans (mul_le_mul_of_nonneg_right
    (tr_le (h.mul (frobenius_norm_map_eq (Pᵀ * v) _ norm_star).le)) (norm_nonneg _))
  --> this : ‖((P * (Pᵀ * v).map star)ᵀ * v).trace‖ ≤ m * ‖Pᵀ * v‖ * ‖v‖
  rw [e, Complex.norm_real, Real.norm_eq_abs, abs_sq] at this
  --> this : ‖Pᵀ * v‖ ^ 2 ≤ m * ‖Pᵀ * v‖ * ‖v‖
  rw [N_zero]; by_contra! c; /-> P : Matrix c✝ a ℂ;  v : Matrix c✝ ι✝ ℂ;  c : m * ‖v‖ < ‖Pᵀ * v‖  ⊢ False -/ nlinarith [mul_nonneg h.1 (norm_nonneg v)]
lemma Cone.right (h : Cone k A P α K) {f : List ω → Matrix d a ℂ} (hf : N n f ≤ x) (hp : N n (f · * Pᵀ) ≤ y) :
    N2 n k (fun u w => f u * (A w.reverse)ᵀ) ≤ α * x + K * y := by
  rw [N2_comm]; rw [N] at hf hp
  --> hf : (wn n fun w => ‖f w‖) ≤ x;  hp : (wn n fun w => ‖f w * Pᵀ‖) ≤ y
  --> ⊢ (N2 k n fun w u => f u * (A w.reverse)ᵀ) ≤ α * x + K * y
  exact N2_lin h.1 h.2 (fun u => N_flip (by simp) (h.one (v := (f u)ᵀ) (tr_le le_rfl)
    (by rw [← frobenius_norm_transpose, transpose_mul, transpose_transpose]))) hf hp
lemma Op.cone (h : Op k A m) : Cone k A P m 0 := ⟨h.1, le_rfl, by simpa using @h.2⟩
lemma Cone.mono (h : Cone k A P α K) (p : α ≤ β) (q : K ≤ K') : Cone k A P β K' :=
  ⟨h.1.trans p, h.2.trans q, fun v => (h.le v).trans (by gcongr)⟩
end

def remBound (m v α K σ P U h0 h1 : ℝ) : ℝ := α ^ 2 * (σ + v * P * P) + 2 * α * K * (U + v * h0 * P) + K ^ 2 * (h1 + (2 * m + v * h0) * h0)
def midBound (H d : ℕ → ℕ → ℝ) (L : ℕ) (m : ℝ) (s j : ℕ) : ℝ :=
  m ^ s * (H L (s + j) - m ^ j * H L s + m ^ (s + j) * H L 0) + ∑ i ∈ range s, m ^ (s - 1 - i) * (d L (i + (s + j)) - m ^ (s + j) * d L i)
def ringBound (H d : ℕ → ℕ → ℝ) (L : ℕ) (m v α K σ P U : ℝ) (s j : ℕ) : ℝ :=
  v * (H L (4 * s + j) + midBound H d L m (s + s) j + v * H L (s + s) ^ 2) + remBound (m ^ j) v α K σ P U (H L 0) (H L j) ^ 2

namespace Sys
variable [DecidableEq a] [DecidableEq κ] {z : Sys ω a κ} {j s : ℕ} {v σ P U : ℝ} {H : ℕ → ℝ}

lemma Δ_tr : z.Δᵀ = pile (z.du [·]) := by simp only [du_eq]; /-> ⊢ z.Δᵀ = pile fun x => (z.dv [x].reverse)ᵀ -/ rfl

variable (z) in
lemma N2_dv (f : List ω → Matrix b a ℂ) : N2 n 1 (f · * z.dv ·) = N n (f · * z.Δ) := by rw [N2_comm]; /-> ⊢ (N2 1 n fun w u => f u * z.dv w) = N n fun x => f x * z.Δ -/ simp only [N2, N.eq_1 n, z.norm_Δ]
lemma PS_le (hF : Op n (chain z.F) m) {v : Matrix a b ℂ} (hp : ‖z.P * v‖ ≤ x) (hu : N n (z.du · * v) ≤ y) :
    N n (fun w => z.P * (chain z.S w * v)) ≤ m * x + y := N_of (N_add (hF.one hp) hu) fun w => by mat_ring [du]
lemma step_cone (hF : Op 1 (chain z.F) m) (h : Cone k (chain z.S) z.P α K) (h' : Cone n (chain z.S) z.P β K')
    (hU : N n z.dv ≤ U) : Cone (n + k) (chain z.S) z.P (α * β + K * U) (α * K' + K * m ^ n) := by
  have := h.1; have := h.2; have := h'.1; have := h'.2; have := hF.1; have := (N_nonneg ..).trans hU
  --> this✝⁴ : 0 ≤ α;  this✝³ : 0 ≤ K;  this✝² : 0 ≤ β;  this✝¹ : 0 ≤ K';  this✝ : 0 ≤ m;  this : 0 ≤ U
  exact ⟨by positivity, by positivity, fun v => (N_split (h.two (h'.le v) (PS_le (hF.pow n) le_rfl (N_mul (z.N_du hU) le_rfl)))
    (by simp [Matrix.mul_assoc])).trans (le_of_eq (by ring))⟩

/-- All bounds for a system with a four-step cone, from supersolutions of scalar recursions. -/
theorem grow (hF : Op 1 (chain z.F) m) {n b p U H A B : ℕ → ℝ} {η h0 h1 : ℝ} {T : ℕ}
    (hn : ∀ j < 4, Op j (chain z.S) (n j)) (hc : Cone 4 (chain z.S) z.P α K)
    (hη : N 1 z.du ≤ η) (H0 : N 0 z.H ≤ h0) (H1 : N 1 z.H ≤ h1) (i1 : h1 + m * h0 ≤ p 0 ∧ h0 ≤ H 0 ∧ 0 ≤ U 0)
    (i2 : ∀ j < 4, n j * η ≤ b j ∧ n j ≤ A j ∧ 0 ≤ B j)
    (s1 : ∀ j < T, (α * b j + K * p j ≤ b (j + 4) ∧ α * A j + K * U j ≤ A (j + 4) ∧ α * B j + K * m ^ j ≤ B (j + 4)) ∧
      m * p j + η * b j ≤ p (j + 1) ∧ m * U j + b j ≤ U (j + 1) ∧ m * H j + p j ≤ H (j + 1)) (j) (hj : j < T) :
    (N j (chain z.S · * z.Δ) ≤ b j ∧ Cone j (chain z.S) z.P (A j) (B j)) ∧
      N j (fun w => z.P * (chain z.S w * z.Δ)) ≤ p j ∧ N j z.dv ≤ U j ∧ N j z.H ≤ H j := by
  have hΔ : ‖z.Δ‖ ≤ η := by rwa [← frobenius_norm_transpose, Δ_tr, norm_pile, ← N_one]
  induction j using Nat.strong_induction_on with | _ j ih =>
  --> ih : ∀ m < j, m < T → ((N m fun x => chain z.S x * z.Δ) ≤ b m ∧ Cone m (chain z.S) z.P (A m) (B m)) ∧ (N m fun w => z.P * (chain z.S w * z.Δ)) ≤ p m ∧ N m z.dv ≤ U m ∧ N m z.H ≤ H m
  constructor
  --> ⊢ (N j fun x => chain z.S x * z.Δ) ≤ b j ∧ Cone j (chain z.S) z.P (A j) (B j)
  · obtain h | h := lt_or_ge j 4
    --> h : j < 4
    · obtain ⟨a, b, c⟩ := i2 j h
      --> z : Sys ω a✝ κ;  i2 : ∀ j < 4, n j * η ≤ b✝ j ∧ n j ≤ A j ∧ 0 ≤ B j
      --> s1 : ∀ j < T, (α * b✝ j + K * p j ≤ b✝ (j + 4) ∧ …) ∧ m * p j + η * b✝ j ≤ p (j + 1) ∧ m * U j + b✝ j ≤ U (j + 1) ∧ m * H j + p j ≤ H (j + 1)
      --> ih : ∀ m < j, m < T → ((N m fun x => chain z.S x * z.Δ) ≤ b✝ m ∧ Cone m (chain z.S) z.P (A m) (B m)) ∧ …
      --> a : n j * η ≤ b✝ j;  b : n j ≤ A j;  c : 0 ≤ B j
      --> ⊢ (N j fun x => chain z.S x * z.Δ) ≤ b✝ j ∧ Cone j (chain z.S) z.P (A j) (B j)
      exact ⟨((hn j h).one hΔ).trans a, (hn j h).cone.mono b c⟩
    --> h : 4 ≤ j
    obtain ⟨j, rfl⟩ := Nat.exists_eq_add_of_le' h
    --> ih : ∀ m < j + 4, …;  hj : j + 4 < T;  h : 4 ≤ j + 4
    --> ⊢ (N (j + 4) fun x => chain z.S x * z.Δ) ≤ b (j + 4) ∧ Cone (j + 4) (chain z.S) z.P (A (j + 4)) (B (j + 4))
    obtain ⟨⟨hb, hA⟩, hp, hu, -⟩ := ih j (by omega) (by omega)
    --> hb : (N j fun x => chain z.S x * z.Δ) ≤ b j;  hA : Cone j (chain z.S) z.P (A j) (B j)
    --> hp : (N j fun w => z.P * (chain z.S w * z.Δ)) ≤ p j;  hu : N j z.dv ≤ U j
    obtain ⟨a, b, c⟩ := (s1 j (by omega)).1
    --> z : Sys ω a✝ κ;  i2 : ∀ j < 4, n j * η ≤ b✝ j ∧ n j ≤ A j ∧ 0 ≤ B j
    --> s1 : ∀ j < T, (α * b✝ j + K * p j ≤ b✝ (j + 4) ∧ …) ∧ m * p j + η * b✝ j ≤ p (j + 1) ∧ m * U j + b✝ j ≤ U (j + 1) ∧ m * H j + p j ≤ H (j + 1)
    --> ih : ∀ m < j + 4, m < T → ((N m fun x => chain z.S x * z.Δ) ≤ b✝ m ∧ Cone m (chain z.S) z.P (A m) (B m)) ∧ …
    --> hb : (N j fun x => chain z.S x * z.Δ) ≤ b✝ j;  a : α * b✝ j + K * p j ≤ b✝ (j + 4)
    --> b : α * A j + K * U j ≤ A (j + 4);  c : α * B j + K * m ^ j ≤ B (j + 4)
    --> ⊢ (N (j + 4) fun x => chain z.S x * z.Δ) ≤ b✝ (j + 4) ∧ Cone (j + 4) (chain z.S) z.P (A (j + 4)) (B (j + 4))
    exact ⟨(N_split (hc.two hb hp) (by simp [Matrix.mul_assoc])).trans a, (step_cone hF hc hA hu).mono b c⟩
  --> ⊢ (N j fun w => z.P * (chain z.S w * z.Δ)) ≤ p j ∧ N j z.dv ≤ U j ∧ N j z.H ≤ H j
  rcases j with _ | j
  --> ih : ∀ m < 0, m < T → ((N m fun x => chain z.S x * z.Δ) ≤ b m ∧ Cone m (chain z.S) z.P (A m) (B m)) ∧ (N m fun w => z.P * (chain z.S w * z.Δ)) ≤ p m ∧ N m z.dv ≤ U m ∧ N m z.H ≤ H m
  --> hj : 0 < T  ⊢ (N 0 fun w => z.P * (chain z.S w * z.Δ)) ≤ p 0 ∧ N 0 z.dv ≤ U 0 ∧ N 0 z.H ≤ H 0
  · exact ⟨by simpa using (PΔ_le hF H0 H1).trans i1.1, by simpa [dv] using i1.2.2, H0.trans i1.2.1⟩
  --> ih : ∀ m < j + 1, …;  hj : j + 1 < T
  --> ⊢ (N (j + 1) fun w => z.P * (chain z.S w * z.Δ)) ≤ p (j + 1) ∧ N (j + 1) z.dv ≤ U (j + 1) ∧ N (j + 1) z.H ≤ H (j + 1)
  obtain ⟨⟨hb, -⟩, hp, hu, hh⟩ := ih j (by omega) (by omega)
  --> hb : (N j fun x => chain z.S x * z.Δ) ≤ b j;  hp : (N j fun w => z.P * (chain z.S w * z.Δ)) ≤ p j
  --> hu : N j z.dv ≤ U j;  hh : N j z.H ≤ H j
  obtain ⟨-, sp, su, sh⟩ := s1 j (by omega)
  --> sp : m * p j + η * b j ≤ p (j + 1);  su : m * U j + b j ≤ U (j + 1);  sh : m * H j + p j ≤ H (j + 1)
  refine ⟨(step_p hF hp ((Op.of_hs hη).two hb)).trans sp, ?_, (step_H hF hh hp).trans sh⟩
  --> ⊢ N (j + 1) z.dv ≤ U (j + 1)
  simpa using (step_v (Q := (1 : Matrix a a ℂ)) (n := j) hF (by simpa using hu) (by simpa using hb)).trans su

variable (z) in
def Rem (s j : ℕ) : List ω → Matrix a a ℂ := cut s (chain z.S · * cut j (z.M · * chain z.S ·) ·)

variable (z) in
/-- The defects that touch the middle `j` letters. -/
def Mid (s j : ℕ) (w : List ω) := z.H w - (cut (s + j) (chain z.F · * z.H ·) w + cut s (z.H · * z.Ft ·) w)

lemma mid_crude (hF : Op 1 (chain z.F) m) (h : N s z.H ≤ x) (h' : N (s + (j + s)) z.H ≤ y) :
    N (s + (j + s)) (z.Mid s j) ≤ y + 2 * m ^ (s + j) * x :=
  (N_sub h' (N_add (N_cut ((hF.pow (s + j)).two h)) (N_cut ((hF.pow (s + j)).right h)))).trans (by linarith)

lemma mid_le (hF : Op 1 (chain z.F) m) {p d : ℕ → ℝ} (h0 : N 0 z.H ≤ x) (e : L = s + j)
    (hp : ∀ i < L + s, N i (fun w => z.P * (chain z.S w * z.Δ)) ≤ p i ∧ m * H i + p i ≤ H (i + 1) ∧
      N2 1 i (fun u w => z.du u * (chain z.S w * z.Δ)) ≤ d (i + 1) - m * d i) (hn : n ≤ s) : N (s + (j + n)) (z.Mid s j) ≤
    m ^ n * (H L - m ^ j * H s + m ^ L * x) + ∑ i ∈ range n, m ^ (n - 1 - i) * (d (i + L) - m ^ L * d i) := by
  subst e
  --> hp : ∀ i < s + j + s, …
  --> ⊢ N (s + (j + n)) (z.Mid s j) ≤ m ^ n * (H (s + j) - m ^ j * H s + m ^ (s + j) * x) + ∑ i ∈ range n, m ^ (n - 1 - i) * (d (i + (s + j)) - m ^ (s + j) * d i)
  have step {n x y} {f f' : List ω → Matrix κ κ ℂ} {g : List ω → Matrix κ a ℂ} (hx : N n f ≤ x) (hy : N n (g · * z.Δ) ≤ y)
      (e : ∀ u, u.length = n → ∀ w, f' (u ++ w) = f u * z.Ft w + g u * z.dv w) : N (n + 1) f' ≤ m * x + y :=
    N_len (N_cut (N2_add (hF.right hx) ((z.N2_dv g).trans_le hy))) (all_append.2 fun u a w _ => (e u a w).trans (by rw [cut_eq a, Ft]))
  induction n with
  | zero =>
    --> hn : 0 ≤ s  ⊢ N (s + (j + 0)) (z.Mid s j) ≤ m ^ 0 * … + ∑ i ∈ range 0, m ^ (0 - 1 - i) * …
    have A (i) (hi : i ≤ j) : N (s + i) (fun w => z.H w - cut s (z.H · * z.Ft ·) w) ≤ H (s + i) - m ^ i * H s := by
      induction i with
      --> hi : 0 ≤ j
      --> ⊢ (N (s + 0) fun w => z.H w - cut s (fun x1 x2 => z.H x1 * z.Ft x2) w) ≤ H (s + 0) - m ^ 0 * H s
      | zero => exact N_len (g := 0) (by simp [N, wn, l2]) fun w e => by simp [cut, ← show w.length = s from e]
      | succ i ih =>
        --> ih : i ≤ j → (N (s + i) fun w => z.H w - cut s (fun x1 x2 => z.H x1 * z.Ft x2) w) ≤ H (s + i) - m ^ i * H s
        --> hi : i + 1 ≤ j  ⊢ (N (s + (i + 1)) …) ≤ H (s + (i + 1)) - m ^ (i + 1) * H s
        obtain ⟨a, b, -⟩ := hp (s + i) (by omega)
        --> z : Sys ω a✝ κ
        --> step : ∀ {n : ℕ} {x y : ℝ} {f f' : List ω → Matrix κ κ ℂ} {g : List ω → Matrix κ a✝ ℂ}, …
        --> a : (N (s + i) fun w => z.P * (chain z.S w * z.Δ)) ≤ p (s + i)
        --> b : m * H (s + i) + p (s + i) ≤ H (s + i + 1)
        refine (step (ih (by omega)) (N_of a fun _ => Matrix.mul_assoc ..) (all_append.2 fun u a _ _ _ => ?_)).trans
          (by rw [← add_assoc]; /-> ⊢ m * (H (s + i) - m ^ i * H s) + p (s + i) ≤ H (s + i + 1) - m ^ (i + 1) * H s -/ linear_combination b)
        --> z : Sys ω a✝¹ κ
        --> step : ∀ {n : ℕ} {x y : ℝ} {f f' : List ω → Matrix κ κ ℂ} {g : List ω → Matrix κ a✝¹ ℂ}, …
        --> u : List ω;  a : u.length = s;  x✝² : List ω;  x✝¹ : x✝².length = i;  x✝ : List ω
        --> ⊢ z.H (u ++ x✝² ++ x✝) - cut s (fun x1 x2 => z.H x1 * z.Ft x2) (u ++ x✝² ++ x✝) = (z.H (u ++ x✝²) - cut s (fun x1 x2 => z.H x1 * z.Ft x2) (u ++ x✝²)) * z.Ft x✝ + z.P * chain z.S (u ++ x✝²) * z.dv x✝
        mat_ring [List.append_assoc, cut_eq a, Sys.H, dv, Ft_append]
    simpa using N_of (N_sub (A j le_rfl) (N_cut ((hF.pow (s + j)).two h0))) fun _ => by rw [Mid]; /-> x✝ : List ω  ⊢ z.H x✝ - (cut (s + j) (fun x1 x2 => chain z.F x1 * z.H x2) x✝ + cut s (fun x1 x2 => z.H x1 * z.Ft x2) x✝) = z.H x✝ - cut s (fun x1 x2 => z.H x1 * z.Ft x2) x✝ - cut (s + j) (fun x1 x2 => chain z.F x1 * z.H x2) x✝ -/ abel
  | succ n ih =>
    --> ih : n ≤ s → N (s + (j + n)) (z.Mid s j) ≤ m ^ n * (H (s + j) - m ^ j * H s + m ^ (s + j) * x) + ∑ i ∈ range n, m ^ (n - 1 - i) * (d (i + (s + j)) - m ^ (s + j) * d i)
    --> hn : n + 1 ≤ s
    --> ⊢ N (s + (j + (n + 1))) (z.Mid s j) ≤ m ^ (n + 1) * … + ∑ i ∈ range (n + 1), m ^ (n + 1 - 1 - i) * …
    have A (i) (hi : i ≤ s + j) : N (n + i) (cut i (z.du · * chain z.S ·) · * z.Δ) ≤ d (n + i) - m ^ i * d n := by
      induction i with
      --> hi : 0 ≤ s + j
      --> ⊢ (N (n + 0) fun x => cut 0 (fun x1 x2 => z.du x1 * chain z.S x2) x * z.Δ) ≤ d (n + 0) - m ^ 0 * d n
      | zero => simp [N, wn, l2, cut, du]
      | succ i ih =>
        --> ih : i ≤ s + j → (N (n + i) fun x => cut i (fun x1 x2 => z.du x1 * chain z.S x2) x * z.Δ) ≤ d (n + i) - m ^ i * d n
        --> hi : i + 1 ≤ s + j
        --> ⊢ (N (n + (i + 1)) fun x => cut (i + 1) … x * z.Δ) ≤ d (n + (i + 1)) - m ^ (i + 1) * d n
        refine (N_cons (N2_add (hF.two (ih (by omega))) (hp _ (by omega)).2.2) fun _ w => ?_).trans (by ring_nf; /-> ⊢ -(m * m ^ i * d n) + d (1 + n + i) ≤ -(m * m ^ i * d n) + d (1 + n + i) -/ rfl)
        --> x✝ : ω;  w : List ω
        --> ⊢ cut (i + 1) … (x✝ :: w) * z.Δ = chain z.F [x✝] * (cut i (fun x1 x2 => z.du x1 * chain z.S x2) w * z.Δ) + z.du [x✝] * (chain z.S w * z.Δ)
        have e : chain z.S (w.take i) * chain z.S (w.drop i) = chain z.S w := by simp [← chain_append]
        mat_ring [cut, List.take_succ_cons, List.drop_succ_cons, du, asc1 e]
    refine (step (ih (by omega)) (by convert A _ le_rfl using 2; omega) ?_).trans (le_of_eq ?_)
    --> ⊢ ∀ (u : List ω), u.length = s + (j + n) → ∀ (w : List ω), z.Mid s j (u ++ w) = z.Mid s j u * z.Ft w + cut (s + j) (fun x1 x2 => z.du x1 * chain z.S x2) u * z.dv w
    · simp +contextual only [all_append, Mid, List.append_assoc, cut_eq, cut_add]
      --> ⊢ ∀ (u : List ω), u.length = s → ∀ (u_1 : List ω), u_1.length = j → ∀ (w : List ω), w.length = n → ∀ (w_1 : List ω), z.H (u ++ (u_1 ++ (w ++ w_1))) - (chain z.F (u ++ u_1) * z.H (w ++ w_1) + z.H u * z.Ft (u_1 ++ (w ++ w_1))) = (z.H (u ++ (u_1 ++ w)) - (chain z.F (u ++ u_1) * z.H w + z.H u * z.Ft (u_1 ++ w))) * z.Ft w_1 + z.du (u ++ u_1) * chain z.S w * z.dv w_1
      intros; /-> u✝¹ : List ω;  a✝² : u✝¹.length = s;  u✝ : List ω;  a✝¹ : u✝.length = j;  w✝¹ : List ω;  a✝ : w✝¹.length = n;  w✝ : List ω  ⊢ z.H (u✝¹ ++ (u✝ ++ (w✝¹ ++ w✝))) - (chain z.F (u✝¹ ++ u✝) * z.H (w✝¹ ++ w✝) + z.H u✝¹ * z.Ft (u✝ ++ (w✝¹ ++ w✝))) = (z.H (u✝¹ ++ (u✝ ++ w✝¹)) - (chain z.F (u✝¹ ++ u✝) * z.H w✝¹ + z.H u✝¹ * z.Ft (u✝ ++ w✝¹))) * z.Ft w✝ + z.du (u✝¹ ++ u✝) * chain z.S w✝¹ * z.dv w✝ -/ mat_ring [Sys.H, du, dv, Ft_append]
    --> ⊢ m * (m ^ n * … + ∑ i ∈ range n, m ^ (n - 1 - i) * …) + (d (n + (s + j)) - m ^ (s + j) * d n) = m ^ (n + 1) * (H (s + j) - m ^ j * H s + m ^ (s + j) * x) + ∑ i ∈ range (n + 1), m ^ (n + 1 - 1 - i) * (d (i + (s + j)) - m ^ (s + j) * d i)
    · rw [sum_range_succ, mul_add, Finset.mul_sum, ← add_assoc (G := ℝ)]
      --> ⊢ m * (m ^ n * …) + ∑ i ∈ range n, m * (m ^ (n - 1 - i) * …) + … = … + ∑ x ∈ range n, m ^ (n + 1 - 1 - x) * (d (x + (s + j)) - m ^ (s + j) * d x) + m ^ (n + 1 - 1 - n) * (d (n + (s + j)) - m ^ (s + j) * d n)
      refine congr($(by ring) + $(sum_congr rfl fun i hi => ?_) + $(by simp))
      --> i : ℕ;  hi : i ∈ range n  ⊢ … = m ^ (n + 1 - 1 - i) * (d (i + (s + j)) - m ^ (s + j) * d i)
      rw [← mul_assoc, ← pow_succ']; congr 2; /-> ⊢ n - 1 - i + 1 = n + 1 - 1 - i -/ grind

lemma hankel_le (hV : Vb j z.V v) (h : N s z.H ≤ x) (h' : N (s + (j + s)) (z.Mid s j) ≤ y) :
    N (s + (j + s)) (z.P * z.Rem s j · * z.Pᵀ) ≤ y + v * x * x := by
  have e : N2 s (j + s) (z.H · * cut j (z.V · * z.H ·) ·) ≤ v * x * x := by
    rw [N2_comm]
    --> ⊢ (N2 (j + s) s fun w u => z.H u * cut j (fun x1 x2 => z.V x1 * z.H x2) w) ≤ v * x * x
    exact N2_le (mul_nonneg hV.1 ((N_nonneg ..).trans h)) (fun u => (N_of (N_cut ((hV.op (P := z.H u) le_rfl).two h))
      fun _ => (mul_assoc ..).symm).trans (mul_right_comm ..).le) ((N.eq_1 ..).ge.trans h)
  refine N_len (N_sub h' (N_cut e)) ?_
  --> ⊢ ∀ (w : List ω), w.length = s + (j + s) → z.P * z.Rem s j w * z.Pᵀ = z.Mid s j w - cut s (fun x1 x2 => z.H x1 * cut j (fun x1 x2 => z.V x1 * z.H x2) x2) w
  simp +contextual only [all_append, Rem, Mid, cut_eq, cut_add, ← Ft.eq_1]
  --> ⊢ ∀ (u : List ω), u.length = s → ∀ (u_1 : List ω), u_1.length = j → ∀ (w : List ω), w.length = s → z.P * (chain z.S u * (z.M u_1 * chain z.S w)) * z.Pᵀ = z.H (u ++ (u_1 ++ w)) - (chain z.F (u ++ u_1) * z.H w + z.H u * z.Ft (u_1 ++ w)) - z.H u * (z.V u_1 * z.H w)
  intros; /-> u✝¹ : List ω;  a✝² : u✝¹.length = s;  u✝ : List ω;  a✝¹ : u✝.length = j;  w✝ : List ω;  a✝ : w✝.length = s  ⊢ z.P * (chain z.S u✝¹ * (z.M u✝ * chain z.S w✝)) * z.Pᵀ = z.H (u✝¹ ++ (u✝ ++ w✝)) - (chain z.F (u✝¹ ++ u✝) * z.H w✝ + z.H u✝¹ * z.Ft (u✝ ++ w✝)) - z.H u✝¹ * (z.V u✝ * z.H w✝) -/ mat_ring [Sys.H, M, V, Ft_append, asc (z.G_Ft _), G_Ft, asc1 z.hG, asc (z.Ft_Gi _).symm, hGi]

/-- Closing the ring. -/
theorem ring_le (hF : Op 1 (chain z.F) m) (hV : Vb j z.V v) (hVt : ∀ w, (z.V w)ᵀ = z.V w.reverse)
    (hc : Cone s (chain z.S) z.P α K) (hS : N j (chain z.S) ≤ σ) (hP : ‖z.P‖ ≤ P) (hU : N j z.dv ≤ U)
    {H d : ℕ → ℕ → ℝ} {p : ℕ → ℝ} (hH : ∀ i ≤ n, N i z.H ≤ H L i)
    (hp : ∀ i < n, N i (fun w => z.P * (chain z.S w * z.Δ)) ≤ p i ∧ m * H L i + p i ≤ H L (i + 1) ∧
      N2 1 i (fun u w => z.du u * (chain z.S w * z.Δ)) ≤ d L (i + 1) - m * d L i) (e : n = 4 * s + 2 * j) :
    N n (fun w => trace (chain z.S w) - trace (chain z.F w)) ≤ ringBound H d L m v α K σ P U s j := by
  unfold ringBound midBound remBound
  --> ⊢ … ≤ v * (H L (4 * s + j) + (m ^ (s + s) * (H L (s + s + j) - m ^ j * H L (s + s) + m ^ (s + s + j) * H L 0) + ∑ i ∈ range (s + s), m ^ (s + s - 1 - i) * (d L (i + (s + s + j)) - m ^ (s + s + j) * d L i)) + v * H L (s + s) ^ 2) + (α ^ 2 * (σ + v * P * P) + 2 * α * K * (U + v * H L 0 * P) + K ^ 2 * (H L j + (2 * m ^ j + v * H L 0) * H L 0)) ^ 2
  have hZ := mid_le (s := s + s) (j := j) hF (hH 0 (by omega)) rfl (fun i _ => hp i (by omega)) le_rfl
  --> hZ : N (s + s + (j + (s + s))) (z.Mid (s + s) j) ≤ m ^ (s + s) * (H L (s + s + j) - m ^ j * H L (s + s) + m ^ (s + s + j) * H L 0) + ∑ i ∈ range (s + s), m ^ (s + s - 1 - i) * (d L (i + (s + s + j)) - m ^ (s + s + j) * d L i)
  obtain rfl : n = s + (j + (s + (s + (j + s)))) := by omega
  --> ⊢ (N (s + (j + (s + (s + (j + s))))) …) ≤ …
  have H0 := hH 0 (by omega)
  --> H0 : N 0 z.H ≤ H L 0
  have m0 : N j z.M ≤ _ := N_sub hS ((hV.op (tr_le hP)).one hP)
  --> m0 : N j z.M ≤ σ + v * P * P
  have m1 := N_of (N_sub (z.N_du hU) ((hV.op ((N_zero _).ge.trans H0)).one hP)) P_M
  --> m1 : (N j fun w => z.P * z.M w) ≤ U + v * H L 0 * P
  have m2 := hankel_le hV H0 (mid_crude hF H0 (hH _ (by omega)))
  --> m2 : (N (0 + (j + 0)) fun x => z.P * z.Rem 0 j x * z.Pᵀ) ≤ H L (0 + (j + 0)) + 2 * m ^ (0 + j) * H L 0 + v * H L 0 * H L 0
  simp only [zero_add, add_zero] at m2
  --> m2 : (N j fun x => z.P * z.Rem 0 j x * z.Pᵀ) ≤ H L j + 2 * m ^ j * H L 0 + v * H L 0 * H L 0
  have r1 := hc.right m0 (N_flip (fun _ => by mat_ring [M, hVt, chain_transpose z.hS]) m1)
  --> r1 : (N2 j s fun u w => z.M u * (chain z.S w.reverse)ᵀ) ≤ α * (σ + v * P * P) + K * (U + v * H L 0 * P)
  have r2 := hc.right m1 (N_len m2 fun w h => by simp [Rem, cut, ← h])
  --> r2 : (N2 j s fun u w => z.P * z.M u * (chain z.S w.reverse)ᵀ) ≤ α * (U + v * H L 0 * P) + K * (H L j + 2 * m ^ j * H L 0 + v * H L 0 * H L 0)
  simp only [chain_transpose z.hS, List.reverse_reverse, Matrix.mul_assoc] at r1 r2
  --> r1 : (N2 j s fun u w => z.M u * chain z.S w) ≤ α * (σ + v * P * P) + K * (U + v * H L 0 * P)
  --> r2 : (N2 j s fun u w => z.P * (z.M u * chain z.S w)) ≤ …
  have r : N (s + (j + s)) (z.Rem s j) ≤ _ := N_cut (hc.two (N_cut r1 rfl) (N_cut r2 rfl))
  --> r : N (s + (j + s)) (z.Rem s j) ≤ α * (α * (σ + v * P * P) + K * (U + v * H L 0 * P)) + K * (α * (U + v * H L 0 * P) + K * (H L j + 2 * m ^ j * H L 0 + v * H L 0 * H L 0))
  refine (N_len (N_add (N_add (N_cut ((Vb.of_hs r).two r)) (N_rot s (N_cut (hV.two (hH (4 * s + j) (by omega))))))
    (N_rot (s + (j + (s + s))) (N_cut (hV.two (hankel_le hV (hH (s + s) (by omega)) hZ))))) ?_).trans
    (le_of_eq (by ring_nf))
  --> ⊢ ∀ (w : List ω), w.length = s + (j + (s + (s + (j + s)))) → … = cut (s + (j + s)) (fun u w => (z.Rem s j u * z.Rem s j w).trace) w + cut s (fun u w => cut j (fun u w => (z.V u * z.H w).trace) (w ++ u)) w + cut (s + (j + (s + s))) (fun u w => cut j (fun u w => (z.V u * (z.P * z.Rem (s + s) j w * z.Pᵀ)).trace) (w ++ u)) w
  simp +contextual only [all_append, Rem, cut_eq, cut_add, List.append_assoc]
  intro a _ b _ c _ a' _ b' _ c' _
  --> z : Sys ω a✝⁶ κ;  a : List ω;  a✝⁵ : a.length = s;  b : List ω;  a✝⁴ : b.length = j;  c : List ω
  --> a✝³ : c.length = s;  a' : List ω;  a✝² : a'.length = s;  b' : List ω;  a✝¹ : b'.length = j
  --> c' : List ω;  a✝ : c'.length = s
  --> ⊢ (chain z.S (a ++ (b ++ (c ++ (a' ++ (b' ++ c')))))).trace - (chain z.F (a ++ (b ++ (c ++ (a' ++ (b' ++ c')))))).trace = (chain z.S a * (z.M b * chain z.S c) * (chain z.S a' * (z.M b' * chain z.S c'))).trace + (z.V b * z.H (c ++ (a' ++ (b' ++ (c' ++ a))))).trace + (z.V b' * (z.P * (chain z.S (c' ++ a) * (z.M b * chain z.S (c ++ a'))) * z.Pᵀ)).trace
  have cyc (w x y) : trace (z.V w * (z.P * (x * y : Matrix _ _ ℂ) * z.Pᵀ)) = trace (y * (chain z.S w - z.M w) * x) := by
    rw [M, sub_sub_cancel, ← Matrix.mul_assoc, trace_mul_comm, Matrix.mul_assoc y, trace_mul_comm y]; /-> ⊢ (z.Pᵀ * (z.V w * (z.P * (x * y)))).trace = (z.Pᵀ * z.V w * z.P * x * y).trace -/ mat_ring []
  --> cyc : ∀ (w : List ω) (x y : Matrix a✝⁶ a✝⁶ ℂ), (z.V w * (z.P * (x * y) * z.Pᵀ)).trace = (y * (chain z.S w - z.M w) * x).trace
  have e1 := cyc b (chain z.S (c ++ a' ++ b' ++ c')) (chain z.S a)
  --> e1 : (z.V b * (z.P * (chain z.S (c ++ a' ++ b' ++ c') * chain z.S a) * z.Pᵀ)).trace = (chain z.S a * (chain z.S b - z.M b) * chain z.S (c ++ a' ++ b' ++ c')).trace
  have e2 := cyc b' (chain z.S c') (chain z.S a * z.M b * chain z.S (c ++ a'))
  --> e2 : (z.V b' * (z.P * (chain z.S c' * (chain z.S a * z.M b * chain z.S (c ++ a'))) * z.Pᵀ)).trace = (chain z.S a * z.M b * chain z.S (c ++ a') * (chain z.S b' - z.M b') * chain z.S c').trace
  have e3 (w) : trace (z.V b * (z.G * z.Ft w)) = trace (chain z.F b * chain z.F w) := by
    rw [G_Ft, ← mul_assoc, trace_mul_comm]; /-> ⊢ (z.G * (z.V b * chain z.F w)).trace = (chain z.F b * chain z.F w).trace -/ mat_ring [V, asc1 z.hG]
  rw [Sys.H, mul_sub, trace_sub, e3, chain_append z.F a, trace_mul_comm (chain z.F a)]
  --> ⊢ … - (chain z.F (b ++ (c ++ (a' ++ (b' ++ c')))) * chain z.F a).trace = … + ((z.V b * (z.P * chain z.S (c ++ (a' ++ (b' ++ (c' ++ a)))) * z.Pᵀ)).trace - (chain z.F b * chain z.F (c ++ (a' ++ (b' ++ (c' ++ a))))).trace) + …
  simp only [chain_append, mul_assoc] at e1 e2 ⊢
  --> e1 : (z.V b * (z.P * (chain z.S c * (chain z.S a' * (chain z.S b' * (chain z.S c' * chain z.S a)))) * z.Pᵀ)).trace = (chain z.S a * ((chain z.S b - z.M b) * (chain z.S c * (chain z.S a' * (chain z.S b' * chain z.S c'))))).trace
  --> e2 : (z.V b' * (z.P * (chain z.S c' * (chain z.S a * (z.M b * (chain z.S c * chain z.S a')))) * z.Pᵀ)).trace = (chain z.S a * (z.M b * (chain z.S c * (chain z.S a' * ((chain z.S b' - z.M b') * chain z.S c'))))).trace
  --> ⊢ (long)
  rw [e1, e2]; mat_ring [trace_sub]

end Sys
end
end Th

end

section -- Th.Grid


/-! Contracting a rectangle by rows and by columns. -/
namespace Th
noncomputable section
open Finset Matrix Sp
open List (ofFn)
open scoped Matrix.Norms.Frobenius Kronecker


variable {ω σ κ : Type} [Fintype ω] [Fintype σ] [Fintype κ] [DecidableEq σ] [DecidableEq κ] {n L : ℕ}

lemma sum_cons_fn {M : Type} [AddCommMonoid M] (f : (Fin (n + 1) → ω) → M) : ∑ x, f x = ∑ s, ∑ x, f (Fin.cons s x) := by
  rw [← (Fin.consEquiv fun _ => ω).sum_comp, Fintype.sum_prod_type]; /-> ⊢ ∑ x, ∑ y, f ((Fin.consEquiv fun x => ω) (x, y)) = ∑ s, ∑ x, f (Fin.cons s x) -/ rfl
lemma sum_zip_fn {M : Type} [AddCommMonoid M] (f : (Fin n → ω × ω) → M) :
    ∑ x, f x = ∑ u : Fin n → ω, ∑ d : Fin n → ω, f fun i => (u i, d i) := by
  rw [← (Equiv.arrowProdEquivProdArrow (Fin n) (fun _ => ω) fun _ => ω).symm.sum_comp, Fintype.sum_prod_type]; /-> ⊢ ∑ x, ∑ y, f ((Equiv.arrowProdEquivProdArrow (Fin n) (fun x => ω) fun x => ω).symm (x, y)) = ∑ u, ∑ d, f fun i => (u i, d i) -/ rfl
lemma chain_ofFn (S : ω → Matrix σ σ ℂ) (u : Fin n → ω) : chain S (ofFn u) = (ofFn fun i => S (u i)).prod := by
  simp [chain, Function.comp_def]
lemma prod_sum_kron (A : Fin n → ω → Matrix σ σ ℂ) (B : Fin n → ω → Matrix κ κ ℂ) :
    (ofFn fun i => ∑ x, A i x ⊗ₖ B i x).prod =
      ∑ x : Fin n → ω, (ofFn fun i => A i (x i)).prod ⊗ₖ (ofFn fun i => B i (x i)).prod := by
  induction n with
  --> A : Fin 0 → ω → Matrix σ σ ℂ;  B : Fin 0 → ω → Matrix κ κ ℂ
  | zero => simp
  --> ih : ∀ (A : Fin n → ω → Matrix σ σ ℂ) (B : Fin n → ω → Matrix κ κ ℂ), (ofFn fun i => ∑ x, kroneckerMap (fun x1 x2 => x1 * x2) (A i x) (B i x)).prod = ∑ x, kroneckerMap (fun x1 x2 => x1 * x2) (ofFn fun i => A i (x i)).prod (ofFn fun i => B i (x i)).prod
  --> A : Fin (n + 1) → ω → Matrix σ σ ℂ;  B : Fin (n + 1) → ω → Matrix κ κ ℂ
  | succ n ih => simp [ih, sum_cons_fn (n := n), Finset.sum_mul_sum, mul_kronecker_mul]
lemma sum_pow_fn (A : ω → Matrix σ σ ℂ) : (∑ x, A x) ^ n = ∑ x : Fin n → ω, (ofFn fun i => A (x i)).prod := by
  induction n with
  --> ⊢ (∑ x, A x) ^ 0 = ∑ x, (ofFn fun i => A (x i)).prod
  | zero => simp
  --> ih : (∑ x, A x) ^ n = ∑ x, (ofFn fun i => A (x i)).prod
  --> ⊢ (∑ x, A x) ^ (n + 1) = ∑ x, (ofFn fun i => A (x i)).prod
  | succ n ih => simp [pow_succ', ih, sum_cons_fn (n := n), Finset.sum_mul_sum]
lemma trace_prod (A : Fin (n + 1) → Matrix σ σ ℂ) :
    trace (ofFn A).prod = ∑ x : Fin (n + 1) → σ, ∏ i, A i (x i) (x (i + 1)) := by
  have this (i j) : (ofFn A).prod i j =
      ∑ x : Fin n → σ, ∏ k, A k (Fin.cons (α := fun _ => σ) i x k) (Fin.snoc (α := fun _ => σ) x j k) := by
    induction n generalizing i with
    --> A : Fin (0 + 1) → Matrix σ σ ℂ
    | zero => simp [Fin.snoc]
    | succ n ih =>
      --> ih : ∀ (A : Fin (n + 1) → Matrix σ σ ℂ) (i : σ), (ofFn A).prod i j = ∑ x, ∏ k, A k (Fin.cons i x k) (Fin.snoc x j k)
      --> A : Fin (n + 1 + 1) → Matrix σ σ ℂ
      rw [List.ofFn_succ, List.prod_cons, mul_apply, sum_cons_fn]
      --> ⊢ ∑ j_1, A 0 i j_1 * (ofFn fun i => A i.succ).prod j_1 j = ∑ s, ∑ x, ∏ k, A k (Fin.cons i (Fin.cons s x) k) (Fin.snoc (Fin.cons s x) j k)
      simp only [ih, Finset.mul_sum, Fin.prod_univ_succ (n := n + 1), ← Fin.cons_snoc_eq_snoc_cons, Fin.cons_zero, Fin.cons_succ]
  simp only [trace, Matrix.diag, this, sum_cons_fn (n := n), Fin.snoc_eq_cons_rotate, finRotate_apply]

def dbl (E : ω → Matrix κ κ ℂ) (p : ω × ω) : Matrix (κ × κ) (κ × κ) ℂ := E p.1 ⊗ₖ E p.2
lemma chain_dbl (E : ω → Matrix κ κ ℂ) (w) : chain (dbl E) w = chain E (w.map Prod.fst) ⊗ₖ chain E (w.map Prod.snd) := by
  induction w <;> simp [*, dbl, mul_kronecker_mul]

variable (c : Ctm σ κ)

def Yt : Matrix κ (σ × κ) ℂ := of fun a p => (c.E p.1 * c.C) a p.2
def B (d : σ) : Matrix (σ × κ) (σ × κ) ℂ := ∑ u, c.site (d, u) ⊗ₖ c.E u
def ringT (W : ℕ) : Matrix (Fin W → σ) (Fin W → σ) ℂ := ∑ l, c.strip W (l, l)
def ringψ (W : ℕ) : Matrix Unit (Fin W → σ) ℂ := of fun _ u => trace (chain c.E (ofFn u))
/-- A family of matrices as a vector of the closed strip. -/
def vecN (n : ℕ) (f : List σ → Matrix κ κ ℂ) : Matrix ((κ × κ) × (Fin n → σ)) Unit ℂ := of fun i _ => f (ofFn i.2) i.1.1 i.1.2

lemma norm_vecN (f : List σ → Matrix κ κ ℂ) : ‖vecN n f‖ = N n f := by
  rw [← sq_eq_sq₀ (norm_nonneg _) (N_nonneg ..), N_sq_entries, fro_sq]
  --> ⊢ ∑ i, ∑ j, ‖vecN n f i j‖ ^ 2 = ∑ i, ∑ j, (N n fun x => f x i j) ^ 2
  simp [N_sq, vecN, Fintype.sum_prod_type]
lemma RR_mul (x : Matrix ((κ × κ) × (Fin n → σ)) ω ℂ) (p u j) : (c.RR n * x) (p, u) j = ∑ q, (c.R ⊗ₖ c.R) p q * x (q, u) j := by
  rw [mul_apply, Fintype.sum_prod_type]; /-> ⊢ ∑ x_1, ∑ y, c.RR n (p, u) (x_1, y) * x (x_1, y) j = … -/ simp [Ctm.RR, one_apply]
lemma RR_vecN (f : List σ → Matrix κ κ ℂ) : c.RR n * vecN n f = vecN n (c.R * f · * c.Rᵀ) := by
  ext ⟨p, u⟩ _
  --> p : κ × κ;  u : Fin n → σ;  j✝ : Unit
  --> ⊢ (c.RR n * vecN n f) (p, u) j✝ = vecN n (fun x => c.R * f x * c.Rᵀ) (p, u) j✝
  rw [RR_mul]; simp only [vecN, of_apply, mul_apply, Fintype.sum_prod_type_right, Finset.sum_mul]
  --> ⊢ ∑ x, ∑ x_1, kroneckerMap (fun x1 x2 => x1 * x2) c.R c.R p (x_1, x) * f (ofFn u) x_1 x = ∑ x, ∑ x_1, c.R p.1 x_1 * f (ofFn u) x_1 x * c.Rᵀ x p.2
  congr! 2; simp; /-> x✝¹ : κ;  a✝¹ : x✝¹ ∈ univ;  x✝ : κ;  a✝ : x✝ ∈ univ  ⊢ c.R p.1 x✝ * c.R p.2 x✝¹ * f (ofFn u) x✝ x✝¹ = c.R p.1 x✝ * f (ofFn u) x✝ x✝¹ * c.R p.2 x✝¹ -/ ring
lemma psi_tr : (c.psi n)ᵀ = vecN n (c.C * chain c.E · * c.C) := rfl

lemma chain_B (u : Fin n → σ) (p q) :
    chain (B c) (ofFn u) p q = ∑ d, c.strip n (p.1, q.1) u d * chain c.E (ofFn d) p.2 q.2 := by
  simp only [chain_ofFn, B, prod_sum_kron, Ctm.strip, Matrix.sum_apply]; /-> ⊢ ∑ c_1, kroneckerMap (fun x1 x2 => x1 * x2) (ofFn fun i => c.site (u i, c_1 i)).prod (ofFn fun i => c.E (c_1 i)).prod p q = ∑ x, of (fun u d => (ofFn fun i => c.site (u i, d i)).prod p.1 q.1) u x * (ofFn fun i => c.E (x i)).prod p.2 q.2 -/ rfl
lemma closed_pow (p q) : (c.closed n ^ L) p q =
    ∑ w : Fin L → σ × σ, chain (dbl c.E) (ofFn w) p.1 q.1 * chain (c.strip n) (ofFn w) p.2 q.2 := by
  rw [← List.prod_replicate, ← List.ofFn_const, Ctm.closed, prod_sum_kron]
  --> ⊢ (∑ x, kroneckerMap (fun x1 x2 => x1 * x2) (ofFn fun i => kroneckerMap (fun x1 x2 => x1 * x2) (c.E (x i).1) (c.E (x i).2)).prod (ofFn fun i => c.strip n (x i)).prod) p q = …
  simp only [chain_ofFn, Matrix.sum_apply]; /-> ⊢ ∑ c_1, kroneckerMap (fun x1 x2 => x1 * x2) (ofFn fun i => kroneckerMap (fun x1 x2 => x1 * x2) (c.E (c_1 i).1) (c.E (c_1 i).2)).prod (ofFn fun i => c.strip n (c_1 i)).prod p q = ∑ x, (ofFn fun i => dbl c.E (x i)).prod p.1 q.1 * … p.2 q.2 -/ rfl

variable {c} (w : c.Wf)
include w

lemma site_swap (u d) : c.site (u, d) = c.site (d, u) := by
  ext l r; simp only [Ctm.site, of_apply]; /-> l r : σ  ⊢ c.O l u r d = c.O l d r u -/ rw [w.diag, w.flip, w.diag]
lemma strip_symm (p u d) : c.strip L p u d = c.strip L p d u := by
  simp only [Ctm.strip, of_apply, chain_ofFn, site_swap w (u _)]
lemma B_symm (d) : (B c d)ᵀ = B c d := by
  have this (p) : (c.site p)ᵀ = c.site p := by ext; /-> ⊢ (c.site p)ᵀ i✝ j✝ = c.site p i✝ j✝ -/ exact w.flip ..
  simp only [B, transpose_sum, ← kroneckerMap_transpose, this, w.E]
lemma strip_tr (p) : (c.strip L p)ᵀ = c.strip L p := by ext; /-> i✝ j✝ : Fin L → σ  ⊢ (c.strip L p)ᵀ i✝ j✝ = c.strip L p i✝ j✝ -/ exact strip_symm w ..
lemma closed_symm : (c.closed n)ᵀ = c.closed n := by
  simp only [Ctm.closed, transpose_sum, ← kroneckerMap_transpose, strip_tr w, w.E]
lemma ringT_symm : (ringT c n)ᵀ = ringT c n := by simp only [ringT, transpose_sum, strip_tr w]

theorem fubini (l r : Fin n → σ) (u d : Fin L → σ) :
    chain (c.strip n) (ofFn fun i => (u i, d i)) l r = chain (c.strip L) (ofFn fun i => (l i, r i)) u d := by
  induction L generalizing l with
  | zero =>
    --> u d : Fin 0 → σ
    --> ⊢ chain (c.strip n) (ofFn fun i => (u i, d i)) l r = chain (c.strip 0) (ofFn fun i => (l i, r i)) u d
    induction n generalizing u with
    --> r l : Fin 0 → σ
    --> ⊢ chain (c.strip 0) (ofFn fun i => (u i, d i)) l r = chain (c.strip 0) (ofFn fun i => (l i, r i)) u d
    | zero => simp [Subsingleton.elim l r, Subsingleton.elim u d]
    | succ n ih =>
      --> ih : ∀ (r l : Fin n → σ) (u : Fin 0 → σ), chain (c.strip n) (ofFn fun i => (u i, d i)) l r = chain (c.strip 0) (ofFn fun i => (l i, r i)) u d
      --> r l : Fin (n + 1) → σ
      --> ⊢ chain (c.strip (n + 1)) (ofFn fun i => (u i, d i)) l r = chain (c.strip 0) (ofFn fun i => (l i, r i)) u d
      simp only [List.ofFn_succ, chain_cons, mul_apply, ← ih]
      --> ⊢ … = ∑ x, c.strip 0 (l 0, r 0) u x * chain (c.strip n) (ofFn fun i => (x i, d i)) (fun i => l i.succ) fun i => r i.succ
      simp [Ctm.strip, one_apply, funext_iff, Fin.forall_fin_succ]; /-> ⊢ (if l 0 = r 0 ∧ ∀ (i : Fin n), l i.succ = r i.succ then 1 else 0) = if ∀ (i : Fin n), l i.succ = r i.succ then if l 0 = r 0 then 1 else 0 else 0 -/ grind
  | succ L ih =>
    --> ih : ∀ (l : Fin n → σ) (u d : Fin L → σ), chain (c.strip n) (ofFn fun i => (u i, d i)) l r = chain (c.strip L) (ofFn fun i => (l i, r i)) u d
    --> u d : Fin (L + 1) → σ
    --> ⊢ chain (c.strip n) (ofFn fun i => (u i, d i)) l r = chain (c.strip (L + 1)) (ofFn fun i => (l i, r i)) u d
    let e := reindexAlgEquiv ℂ ℂ (Fin.consEquiv fun _ : Fin (L + 1) => σ)
    have this (p) : c.strip (L + 1) p = e (∑ x, c.site (p.1, x) ⊗ₖ c.strip L (x, p.2)) := by
      ext u d
      --> ⊢ c.strip (L + 1) p u d = e … u d
      simp [-map_sum, e, Ctm.strip, mul_apply, Matrix.sum_apply, Ctm.site, Fin.tail, w.diag p.1]
    rw [chain_ofFn (c.strip (L + 1))]
    --> ⊢ chain (c.strip n) (ofFn fun i => (u i, d i)) l r = (ofFn fun i => c.strip (L + 1) (l i, r i)).prod u d
    simp only [this, List.ofFn_comp' _ e, ← map_list_prod, prod_sum_kron, List.ofFn_succ, chain_cons, mul_apply, ih]
    --> ⊢ (∑ x, c.strip n (u 0, d 0) l x * chain (c.strip L) (ofFn fun i => (x i, r i)) (fun i => u i.succ) fun i => d i.succ) = e (∑ x, kroneckerMap (fun x1 x2 => x1 * x2) (ofFn fun i => c.site (l i, x i)).prod (ofFn fun i => c.strip L (x i, r i)).prod) u d
    simp [-map_sum, e, Matrix.sum_apply, Ctm.strip.eq_1 c n, chain_ofFn, Fin.tail_def]

lemma closed_pow_eq (p q) (l r : Fin n → σ) :
    (c.closed n ^ L) (p, l) (q, r) =
      (c.wall L * chain (c.strip L) (ofFn fun i => (l i, r i)) * (c.wall L)ᵀ) (p.1, q.1) (p.2, q.2) := by
  simp only [closed_pow, sum_zip_fn, mul_apply, Finset.sum_mul, fubini w l r, chain_dbl]
  --> ⊢ (∑ x, ∑ x_1, kroneckerMap (fun x1 x2 => x1 * x2) (chain c.E (List.map Prod.fst (ofFn fun i => (x i, x_1 i)))) (chain c.E (List.map Prod.snd (ofFn fun i => (x i, x_1 i)))) p q * chain (c.strip L) (ofFn fun i => (l i, r i)) (fun i => x i) fun i => x_1 i) = ∑ x, ∑ i, c.wall L (p.1, q.1) i * chain (c.strip L) (ofFn fun i => (l i, r i)) i x * (c.wall L)ᵀ x (p.2, q.2)
  rw [sum_comm]; congr! 2; simp [Ctm.wall, Function.comp_def]; /-> x✝¹ : Fin L → σ;  a✝¹ : x✝¹ ∈ univ;  x✝ : Fin L → σ;  a✝ : x✝ ∈ univ  ⊢ (chain c.E (ofFn fun x => x✝ x) p.1 q.1 * chain c.E (ofFn fun x => x✝¹ x) p.2 q.2 * chain (c.strip L) (ofFn fun i => (l i, r i)) (fun i => x✝ i) fun i => x✝¹ i) = chain c.E (ofFn x✝) p.1 q.1 * chain (c.strip L) (ofFn fun i => (l i, r i)) x✝ x✝¹ * chain c.E (ofFn x✝¹) p.2 q.2 -/ ring

lemma closed_psi : c.closed n * (c.psi n)ᵀ = vecN n (Yt c * chain (B c) · * (Yt c)ᵀ) := by
  ext ⟨⟨a, b⟩, u⟩ _
  --> u : Fin n → σ;  a b : κ;  j✝ : Unit
  --> ⊢ (c.closed n * (c.psi n)ᵀ) ((a, b), u) j✝ = vecN n (fun x => Yt c * chain (B c) x * (Yt c)ᵀ) ((a, b), u) j✝
  trans ∑ r, ∑ l, ∑ d, c.strip n (l, r) u d * (c.E l * (c.C * chain c.E (ofFn d) * c.C) * (c.E r)ᵀ) a b
  --> ⊢ … = ∑ r, ∑ l, ∑ d, c.strip n (l, r) u d * (c.E l * (c.C * chain c.E (ofFn d) * c.C) * (c.E r)ᵀ) a b
  · simp only [Ctm.closed, Matrix.sum_mul, Matrix.sum_apply, Fintype.sum_prod_type_right, psi_tr]
    --> ⊢ ∑ x, ∑ c_1, (kroneckerMap (fun x1 x2 => x1 * x2) (kroneckerMap (fun x1 x2 => x1 * x2) (c.E c_1) (c.E x)) (c.strip n (c_1, x)) * vecN n fun x => c.C * chain c.E x * c.C) ((a, b), u) j✝ = …
    congr! 2
    --> x✝¹ : σ;  a✝¹ : x✝¹ ∈ univ;  x✝ : σ;  a✝ : x✝ ∈ univ
    --> ⊢ (kroneckerMap (fun x1 x2 => x1 * x2) (kroneckerMap (fun x1 x2 => x1 * x2) (c.E x✝) (c.E x✝¹)) (c.strip n (x✝, x✝¹)) * …) ((a, b), u) j✝ = ∑ d, c.strip n (x✝, x✝¹) u d * (c.E x✝ * (c.C * chain c.E (ofFn d) * c.C) * (c.E x✝¹)ᵀ) a b
    rw [mul_apply]
    --> ⊢ ∑ j, kroneckerMap (fun x1 x2 => x1 * x2) … (c.strip n (x✝, x✝¹)) ((a, b), u) j * vecN n (fun x => c.C * chain c.E x * c.C) j j✝ = …
    simp only [Fintype.sum_prod_type_right, mul_apply (N := (c.E _)ᵀ), mul_apply (M := c.E _), Finset.mul_sum, Finset.sum_mul]
    --> ⊢ ∑ x, ∑ y, ∑ x_1, kroneckerMap (fun x1 x2 => x1 * x2) … (c.strip n (x✝, x✝¹)) ((a, b), u) ((x_1, y), x) * vecN n (fun x => c.C * chain c.E x * c.C) ((x_1, y), x) j✝ = ∑ x, ∑ x_1, ∑ i, c.strip n (x✝, x✝¹) u x * (c.E x✝ a i * (c.C * chain c.E (ofFn x) * c.C) i x_1 * (c.E x✝¹)ᵀ x_1 b)
    congr! 3; simp [vecN]; /-> a✝⁴ : x✝⁴ ∈ univ;  a✝³ : x✝³ ∈ univ;  a✝² : x✝² ∈ univ  ⊢ c.E x✝³ a x✝ * c.E x✝⁴ b x✝¹ * c.strip n (x✝³, x✝⁴) u x✝² * (c.C * chain c.E (ofFn x✝²) * c.C) x✝ x✝¹ = c.strip n (x✝³, x✝⁴) u x✝² * (c.E x✝³ a x✝ * (c.C * chain c.E (ofFn x✝²) * c.C) x✝ x✝¹ * c.E x✝⁴ b x✝¹) -/ ring
  --> ⊢ ∑ r, ∑ l, ∑ d, c.strip n (l, r) u d * (c.E l * (c.C * chain c.E (ofFn d) * c.C) * (c.E r)ᵀ) a b = …
  · have this (l r x) : c.E l * (c.C * x * c.C) * (c.E r)ᵀ = c.E l * c.C * x * (c.E r * c.C)ᵀ := by simp [mul_assoc, w.C]
    simp only [this]
    --> ⊢ ∑ x, ∑ x_1, ∑ x_2, c.strip n (x_1, x) u x_2 * (c.E x_1 * c.C * chain c.E (ofFn x_2) * (c.E x * c.C)ᵀ) a b = …
    simp only [vecN, of_apply, mul_apply (N := _ᵀ), mul_apply (N := chain _ _), chain_B, Finset.mul_sum,
      Finset.sum_mul, Fintype.sum_prod_type]
    --> ⊢ ∑ x, ∑ x_1, ∑ x_2, ∑ x_3, ∑ i, c.strip n (x_1, x) u x_2 * ((c.E x_1 * c.C) a i * chain c.E (ofFn x_2) i x_3 * (c.E x * c.C)ᵀ x_3 b) = ∑ x, ∑ x_1, ∑ x_2, ∑ x_3, ∑ x_4, Yt c a (x_2, x_3) * (c.strip n (x_2, x) u x_4 * chain c.E (ofFn x_4) x_3 x_1) * (Yt c)ᵀ (x, x_1) b
    simp only [sum_comm (s := (univ : Finset (Fin n → σ)))]
    --> ⊢ ∑ x, ∑ x_1, ∑ x_2, ∑ y, ∑ x_3, c.strip n (x_1, x) u x_3 * ((c.E x_1 * c.C) a y * chain c.E (ofFn x_3) y x_2 * (c.E x * c.C)ᵀ x_2 b) = …
    congr! 1; rw [sum_comm]; congr! 4; simp only [Yt, of_apply, transpose_apply]; /-> x✝⁴ : σ;  a✝⁴ : x✝⁴ ∈ univ;  a✝³ : x✝³ ∈ univ;  x✝² : σ;  a✝² : x✝² ∈ univ;  a✝¹ : x✝¹ ∈ univ;  a✝ : x✝ ∈ univ  ⊢ c.strip n (x✝², x✝⁴) u x✝ * ((c.E x✝² * c.C) a x✝¹ * chain c.E (ofFn x✝) x✝¹ x✝³ * (c.E x✝⁴ * c.C) b x✝³) = (c.E x✝² * c.C) a x✝¹ * (c.strip n (x✝², x✝⁴) u x✝ * chain c.E (ofFn x✝) x✝¹ x✝³) * (c.E x✝⁴ * c.C) b x✝³ -/ ring

lemma ringT_pow (l r : Fin n → σ) : (ringT c n ^ L) l r = trace (chain (c.strip L) (ofFn fun i => (l i, r i))) := by
  simp only [trace, Matrix.diag, ← fubini w l r]
  --> ⊢ (ringT c n ^ L) l r = ∑ i, chain (c.strip n) (ofFn fun i_1 => (i i_1, i i_1)) l r
  simp only [ringT, sum_pow_fn, Matrix.sum_apply, chain_ofFn]

lemma ring_mom : trace (ringψ c n * (ringT c n ^ L * (ringψ c n)ᵀ)) = trace (c.closed L ^ n) := by
  trans ∑ x : Fin n → σ × σ, trace (chain (dbl c.E) (ofFn x) ⊗ₖ chain (c.strip L) (ofFn x))
  --> ⊢ … = ∑ x, (kroneckerMap (fun x1 x2 => x1 * x2) (chain (dbl c.E) (ofFn x)) (chain (c.strip L) (ofFn x))).trace
  · rw [trace]
    --> ⊢ ∑ i, ….diag i = …
    simp [mul_apply, ringT_pow w, sum_zip_fn, chain_dbl, trace_kronecker, ringψ, Finset.mul_sum, Function.comp_def]
    --> ⊢ ∑ j, ∑ i, (chain c.E (ofFn j)).trace * ((chain (c.strip L) (ofFn fun i_1 => (j i_1, i i_1))).trace * (chain c.E (ofFn i)).trace) = ∑ x, ∑ x_1, (chain c.E (ofFn fun x_2 => x x_2)).trace * (chain c.E (ofFn fun x => x_1 x)).trace * (chain (c.strip L) (ofFn fun i => (x i, x_1 i))).trace
    congr! 2; /-> x✝¹ : Fin n → σ;  a✝¹ : x✝¹ ∈ univ;  x✝ : Fin n → σ;  a✝ : x✝ ∈ univ  ⊢ (chain c.E (ofFn x✝¹)).trace * ((chain (c.strip L) (ofFn fun i => (x✝¹ i, x✝ i))).trace * (chain c.E (ofFn x✝)).trace) = (chain c.E (ofFn fun x => x✝¹ x)).trace * (chain c.E (ofFn fun x => x✝ x)).trace * (chain (c.strip L) (ofFn fun i => (x✝¹ i, x✝ i))).trace -/ ring
  --> ⊢ ∑ x, (kroneckerMap (fun x1 x2 => x1 * x2) (chain (dbl c.E) (ofFn x)) (chain (c.strip L) (ofFn x))).trace = (c.closed L ^ n).trace
  · rw [← trace_sum]; congr 1; ext p q; rw [closed_pow, Matrix.sum_apply]; /-> p q : (κ × κ) × (Fin L → σ)  ⊢ ∑ c_1, kroneckerMap (fun x1 x2 => x1 * x2) (chain (dbl c.E) (ofFn c_1)) (chain (c.strip L) (ofFn c_1)) p q = ∑ w, chain (dbl c.E) (ofFn w) p.1 q.1 * chain (c.strip L) (ofFn w) p.2 q.2 -/ rfl

omit w in
lemma ring_res : ‖ringT c n * (ringψ c n)ᵀ - (ringψ c n)ᵀ‖ = N n fun u => trace (chain (B c) u) - trace (chain c.E u) := by
  rw [← sq_eq_sq₀ (norm_nonneg _) (N_nonneg ..), N_sq, fro_sq]
  --> ⊢ ∑ i, ∑ j, ‖(ringT c n * (ringψ c n)ᵀ - (ringψ c n)ᵀ) i j‖ ^ 2 = ∑ w, ‖(chain (B c) (ofFn w)).trace - (chain c.E (ofFn w)).trace‖ ^ 2
  simp [ringT, ringψ, trace, chain_B, mul_apply, Matrix.sum_apply, Finset.sum_mul_sum, Fintype.sum_prod_type,
    sum_comm (s := (univ : Finset (Fin n → σ)))]

omit w in
lemma trace_ringT : trace (ringT c (n + 1) ^ (L + 1)) = ∑ h : Fin (n + 1) × Fin (L + 1) → σ,
    ∑ v : Fin (n + 1) × Fin (L + 1) → σ, ∏ p, c.O (h p) (v p) (h (p + (1, 0))) (v (p + (0, 1))) := by
  have this (u d) : ringT c (n + 1) u d = trace (chain c.site (ofFn fun i => (u i, d i))) := Matrix.sum_apply ..
  rw [← List.prod_replicate, ← List.ofFn_const, sum_comm]
  --> ⊢ (ofFn fun x => ringT c (n + 1)).prod.trace = ∑ y, ∑ x, ∏ p, c.O (x p) (y p) (x (p + (1, 0))) (y (p + (0, 1)))
  simp only [trace_prod, this, chain_ofFn, Fintype.prod_sum]
  --> ⊢ ∑ x, ∑ x_1, ∏ i, ∏ i_1, c.site (x i i_1, x (i + 1) i_1) (x_1 i i_1) (x_1 i (i_1 + 1)) = …
  let e : (Fin (L + 1) → Fin (n + 1) → σ) ≃ (Fin (n + 1) × Fin (L + 1) → σ) :=
    ⟨fun f p => f p.2 p.1, fun f j i => f (i, j), fun _ => rfl, fun _ => rfl⟩
  refine Fintype.sum_equiv e _ _ fun v => Fintype.sum_equiv e _ _ fun h => ?_
  --> v h : Fin (L + 1) → Fin (n + 1) → σ
  --> ⊢ ∏ i, ∏ i_1, c.site (v i i_1, v (i + 1) i_1) (h i i_1) (h i (i_1 + 1)) = ∏ p, c.O (e h p) (e v p) (e h (p + (1, 0))) (e v (p + (0, 1)))
  simp [Fintype.prod_prod_type_right, e, Ctm.site]

end
end Th

end

section -- Gen.quad
theorem facts_quad (h : Facts) : Facts_quad := ⟨h.1, (have h := Sh.of (h.2.2.2.2.2.2.2.2.2.2.2.2.2.2.2.2.2.2.2.1).1; (fun i l => have h := Sh.of (Sh.l (Sh.l (Sh.of h i l) rfl) rfl); ⟨(Sh.of h.1 :), (Sh.of h.2 :)⟩)), (have h := Sh.of (h.2.2.2.2.2.2.2.2.2.2.2.2.2.2.2.2.2.2.2.1).2.1; (fun i l => have h := Sh.of (Sh.l (Sh.r (Sh.l (Sh.of h i l) rfl) rfl) rfl); (Sh.of h :)))⟩

end

section -- Spec.Lattice

/-! The membrane on a diagonal torus, and tensor networks on the same torus. -/
namespace Sp
noncomputable section
open Finset

/-- `a` and `b ≥ 0` agree up to a factor `exp (± e)`. -/
def Close (e a b : ℝ) : Prop := Real.exp (-e) * b ≤ a ∧ a ≤ Real.exp e * b

/-- Plaquette `p` has the spins `h p` (left), `v p` (up), `h (p + (1,0))` (right), `v (p + (0,1))` (down). -/
def energy {W H : ℕ} [NeZero W] [NeZero H] (h v : ZMod W × ZMod H → ℝ) : ℝ :=
  ∑ p, ((v p + v (p + (0, 1)) + v (p - (1, 0)) + v (p - (1, 0) + (0, 1)) - 4 * h p) ^ 2
    + (h p + h (p + (1, 0)) + h (p - (0, 1)) + h (p - (0, 1) + (1, 0)) - 4 * v p) ^ 2) / 2

/-- The partition function of `W × H` plaquettes, that is of `2 W H` spins. -/
def Zd (W H : ℕ) [NeZero W] [NeZero H] : ℝ :=
  ∫ φ : (ZMod W × ZMod H) × Bool → ℝ in Set.univ.pi fun _ => Set.Icc (-1) 1,
    Real.exp (-energy (fun p => φ (p, false)) (fun p => φ (p, true)))

def Doubling (K γ : ℝ) : Prop := ∀ (W H : ℕ) [NeZero W] [NeZero H], 100 ≤ W → 100 ≤ H →
  |Real.log (Zd (2 * W) H) - 2 * Real.log (Zd W H)| ≤ K * H * Real.exp (-γ * W)

def FiniteSize (K γ : ℝ) : Prop := ∀ (W H : ℕ) [NeZero W] [NeZero H], 100 ≤ W → W ≤ H →
  |Real.log (Zd W H) / (2 * W * H) - value| ≤ K * Real.exp (-γ * W) / W

/-- The network of the tensor `O l u r d`, with a factor `J s` on each bond. -/
def Zt (N : ℕ) (J : ℕ → ℝ) (O : ℕ → ℕ → ℕ → ℕ → ℝ) (W H : ℕ) [NeZero W] [NeZero H] : ℝ :=
  ∑ h : ZMod W × ZMod H → Fin N, ∑ v : ZMod W × ZMod H → Fin N,
    ∏ p, J (h p) * J (v p) * O (h p) (v p) (h (p + (1, 0))) (v (p + (0, 1)))

/-- `(N, J, O)` represents the membrane, rescaled by `exp (-f0)` per spin, up to `exp (± e)` per spin. -/
structure Represents (N : ℕ) (J : ℕ → ℝ) (O : ℕ → ℕ → ℕ → ℕ → ℝ) (f0 e : ℝ) : Prop where
  sign : ∀ s, J s = 1 ∨ J s = -1
  flip : ∀ l u r d, O l u r d = O r u l d
  diag : ∀ l u r d, O l u r d = O u l d r
  close : ∀ (W H : ℕ) [NeZero W] [NeZero H], 100 ≤ W → 100 ≤ H →
    Close (2 * W * H * e) (Zt N J O W H) (Real.exp (-(2 * W * H * f0)) * Zd W H)

end
end Sp

end

section -- Spec.Net

/-! The real form of the data, and the one-step bounds that the numerics must supply.
Every contraction of a tensor leg `s < N` inserts `J s = ±1`, and of a bond `a < χ` inserts `η a = ±1`. -/
namespace Sp
noncomputable section
open Finset

structure Net where
  (N χ : ℕ)
  (J η : ℕ → ℝ)
  O : ℕ → ℕ → ℕ → ℕ → ℝ
  (C Ci R : ℕ → ℕ → ℝ)
  E : ℕ → ℕ → ℕ → ℝ

/-- A square root of a sign. -/
def ph (x : ℝ) : ℂ := if x = 1 then 1 else Complex.I

@[simp] lemma norm_ph (x : ℝ) : ‖ph x‖ = 1 := by unfold ph; /-> ⊢ ‖if x = 1 then 1 else Complex.I‖ = 1 -/ split_ifs <;> simp
lemma ph_sq {x : ℝ} (h : x = 1 ∨ x = -1) : ph x ^ 2 = x := by rcases h with rfl | rfl <;> norm_num [ph]

def sgn (n : ℕ) : ℝ := if n = 0 then 1 else -1

namespace Net
variable (t : Net)

structure Wf : Prop where
  J : ∀ s, t.J s = 1 ∨ t.J s = -1
  η : ∀ a, t.η a = 1 ∨ t.η a = -1
  flip : ∀ l u r d, t.O l u r d = t.O r u l d
  diag : ∀ l u r d, t.O l u r d = t.O u l d r
  C : ∀ a < t.χ, ∀ b < t.χ, t.C a b = t.C b a
  E : ∀ s < t.N, ∀ a < t.χ, ∀ b < t.χ, t.E s a b = t.E s b a
  inv : ∀ a < t.χ, ∀ b < t.χ, ∑ c ∈ range t.χ, t.η c * (t.C a c * t.Ci c b) = if a = b then t.η a else 0

def ctm : Ctm (Fin t.N) (Fin t.χ) where
  O l u r d := ph (t.J l) * ph (t.J u) * ph (t.J r) * ph (t.J d) * t.O l u r d
  C := .of fun a b => ph (t.η a) * ph (t.η b) * t.C a b
  Ci := .of fun a b => ph (t.η a) * ph (t.η b) * t.Ci a b
  R := .of fun i a => t.R i a * (ph (t.η a))⁻¹
  E s := .of fun a b => ph (t.J s) * ph (t.η a) * ph (t.η b) * t.E s a b

/-- Contraction of a leg. -/
def leg (f : ℕ → ℝ) : ℝ := ∑ s ∈ range t.N, t.J s * f s
/-- Contraction of a bond. -/
def bond (f : ℕ → ℝ) : ℝ := ∑ a ∈ range t.χ, t.η a * f a
/-- Contraction of a leg and a bond. -/
def both (f : ℕ → ℕ → ℝ) : ℝ := t.leg fun s => t.bond (f s)

def CC (a b : ℕ) : ℝ := t.bond fun c => t.C a c * t.C c b
def Y (s a b : ℕ) : ℝ := t.bond fun c => t.C a c * t.E s c b
def M (s a b : ℕ) : ℝ := t.bond fun c => t.Y s a c * t.C c b
def U (s a b : ℕ) : ℝ := t.bond fun c => t.Y s a c * t.Ci c b
/-- `B d` is a symmetric matrix with indices `(l, a)` and `(r, b)`. -/
def B (d l a r b : ℕ) : ℝ := t.leg fun u => t.O l u r d * t.E u a b
/-- The enlarged corner, a symmetric matrix with indices `(l, a)` and `(d, g)`. -/
def Q (l a d g : ℕ) : ℝ := t.both fun r b => t.B d l a r b * t.Y r b g
def δ (l a d g : ℕ) : ℝ := t.Q l a d g - t.bond fun b => t.U l a b * t.Y d g b
def e0 (a b : ℕ) : ℝ := (t.both fun s c => t.Y s c a * t.Y s c b) - t.CC a b
def e1 (d a b : ℕ) : ℝ := (t.both fun s c => t.Q d a s c * t.Y s c b) - t.M d a b
def X (l a d g : ℕ) : ℝ := t.bond fun c => t.δ l a d c * t.Ci c g
def Bδ (u l a d g : ℕ) : ℝ := t.both fun r b => t.B u l a r b * t.δ r b d g
def δδ (l a d g : ℕ) : ℝ := t.both fun r b => t.δ l a r b * t.δ r b d g
def δBδ (u l a d g : ℕ) : ℝ := t.both fun r b => t.δ l a r b * t.Bδ u r b d g

def z00 : ℝ := t.bond fun a => t.bond fun b => t.CC a b * t.CC a b
def z10 : ℝ := t.both fun s a => t.bond fun b => t.M s a b * t.M s a b
/-- `z11 - z10`. -/
def dz : ℝ := t.both fun s a => t.bond fun b => t.M s a b * t.e1 s a b

/-- Plain sums over an open leg and an open bond. -/
def sL (f : ℕ → ℝ) : ℝ := ∑ s ∈ range t.N, f s
def sB (f : ℕ → ℝ) : ℝ := ∑ a ∈ range t.χ, f a
/-- Squared norms: plain, with the metric `G = RᵀR`, and with `G` on two bonds. -/
def n2 (u : ℕ → ℝ) : ℝ := t.sB fun a => u a ^ 2
def nG (u : ℕ → ℝ) : ℝ := t.n2 fun i => t.sB fun a => t.R i a * u a
def nGG (x : ℕ → ℕ → ℝ) : ℝ := t.sB fun i => t.nG fun b => t.sB fun a => t.R i a * x a b

def apC (u : ℕ → ℝ) (a : ℕ) : ℝ := t.bond fun b => t.C a b * u b
def apE (u : ℕ → ℝ) (s a : ℕ) : ℝ := t.bond fun b => t.E s a b * u b
def apU (u : ℕ → ℝ) (s a : ℕ) : ℝ := t.bond fun b => t.U s a b * u b
def apYt (v : ℕ → ℕ → ℝ) (g : ℕ) : ℝ := t.both fun r b => t.Y r b g * v r b
def apB (v : ℕ → ℕ → ℝ) (d l a : ℕ) : ℝ := t.both fun r b => t.B d l a r b * v r b
def apT0 (v : ℕ → ℕ → ℝ) (a a' : ℕ) : ℝ := t.both fun d b' => t.E d a' b' * t.apE (v · b') d a
def apT1 (v : ℕ → ℕ → ℕ → ℝ) (l a a' : ℕ) : ℝ := t.both fun d b' => t.E d a' b' * t.apB (v · · b') d l a

/-- The three smallest partition functions: `ez` limits the score, `ez1 ≈ ez ^ 0.72` suffices. -/
structure Wheel (ez ez1 : ℝ) : Prop where
  z00 : |t.z00 - 1| ≤ ez1
  z10 : |t.z10 - t.z00| ≤ ez1
  z11 : |t.dz - (t.z10 - t.z00)| ≤ ez

end Net
end
end Sp

end

section -- Spec.Defects

namespace Sp
noncomputable section
open Finset

structure Bounds where
  (e0P e1 e1P p1 p1P dd1 d0R d1 d1R xR : ℝ)

namespace Net
variable (t : Net)

def Qδ (l a d g : ℕ) : ℝ := t.both fun r b => t.Q l a r b * t.δ r b d g

/-- `k.e1` also bounds `e0`. It, `d0R`, `d1R` and `xR` matter only above a threshold. -/
structure Defects (k : Bounds) : Prop where
  e0 : t.nGG t.e0 ≤ k.e1 ^ 2
  e0P : (t.sB fun a => t.nG (t.e0 a)) ≤ k.e0P ^ 2
  e1 : (t.sL fun d => t.nGG (t.e1 d)) ≤ k.e1 ^ 2
  p1 : (t.sL fun l => t.sL fun d => t.nGG (t.Qδ l · d ·)) ≤ k.p1 ^ 2
  e1P : (t.sL fun d => t.sB fun a => t.nG (t.e1 d a)) ≤ k.e1P ^ 2
  p1P : (t.sL fun l => t.sL fun d => t.sB fun a => t.nG (t.Qδ l a d)) ≤ k.p1P ^ 2
  dd1 : (t.sL fun u => t.sL fun l => t.sL fun d => t.nGG (t.δBδ u l · d ·)) ≤ k.dd1 ^ 2
  d0R : (t.sL fun l => t.sL fun d => t.nGG (t.δ l · d ·)) ≤ k.d0R ^ 2
  d1 : (t.sL fun u => t.sL fun l => t.sL fun d => t.sB fun a => t.nG (t.Bδ u l a d)) ≤ k.d1 ^ 2
  d1R : (t.sL fun u => t.sL fun l => t.sL fun d => t.nGG (t.Bδ u l · d ·)) ≤ k.d1R ^ 2
  xR : (t.sL fun l => t.sL fun d => t.sB fun g => t.nG (t.X l · d g)) ≤ k.xR ^ 2
  pos : ∀ x ∈ [k.e0P, k.e1, k.e1P, k.p1, k.p1P, k.dd1, k.d0R, k.d1, k.d1R, k.xR], 0 ≤ x

end Net
end
end Sp

end

section -- Pr.Lift

/-! The tactics behind tools/lift.py. They replace the `let`s of a definition by constants one at a time,
so that the kernel only ever compares one level. nanoda takes exponential time on big terms that differ in a binder's name, and the
exporter changes those names. So the proof has the same binders as the definition, whose subterms it uses with their loose variables. -/
namespace Lf
open Lean Elab Tactic Meta

/-- What to do with each `let` in turn: inline it, or replace it by `term`, using the hint `inner` in its body. -/
opaque H.nil : ℕ
opaque H.skip (rest : ℕ) : ℕ
opaque H.item {α β : Type} (term : α) (inner : β) (rest : ℕ) : ℕ
opaque H.same {α : Type} (term : α) (rest : ℕ) : ℕ
opaque H.call (first rest : ℕ) : ℕ

theorem subst {α β : Type} (f : α → β) (v c : α) (t : β) (h : v = c) (e : f c = t) : f v = t := h ▸ e

partial def entries (h : Expr) : MetaM (List Expr) := do
  match (← whnf h).getAppFnArgs with
  | (``H.nil, _) => return []
  | (``H.call, #[a, b]) => return (← entries a) ++ (← entries b)
  | (_, a) => return (← whnf h) :: (← entries a.back!)

def hint (p a b : Expr) : MetaM Expr := do mkExpectedTypeHint p (mkApp3 (.const ``Eq [1]) (← inferType b) a b)
def same (a b : Expr) : MetaM Expr := do hint (← mkEqRefl b) a b
def abstract (v e : Expr) : Expr := let x := .fvar ⟨`x⟩; (e.replace fun y => if y == v then some x else none).abstract #[x]
def step (ty b v c t h e : Expr) : MetaM Expr :=
  return mkAppN (.const ``subst []) #[ty, ← inferType t, .lam `x ty b .default, v, c, t, h, e]

/-- Unfolds the head constant before applying it, so that the kernel has nothing else to unfold. -/
def delta (t : Expr) : MetaM (Expr × Expr) := do
  let v := (← getConstInfo t.getAppFn.constName!).value!
  t.getAppArgs.foldlM (init := (v, ← same t.getAppFn v)) fun (v, p) a => return (v.bindingBody!.instantiate1 a, ← mkCongrFun p a)

structure Context where
  values : Array Expr
  rules : List (Expr × Expr × Expr)
/-- The state lists the constants that Lean made of the `let rec`s still to come. -/
abbrev M := ReaderT Context (StateRefT (List Name) MetaM)
def under (x : Expr) (k : M Expr) : M Expr := fun c => k { c with values := c.values.push x }
def closed (e : Expr) : M Expr := return e.instantiateRev (← read).values

def ext (v t : Expr) (k : Expr → Expr → Expr → M Expr) : M Expr := withLocalDeclD `x t.bindingDomain! fun x => do
  let t' := t.bindingBody!.instantiate1 x
  return mkAppN (.const ``funext [1, 1]) #[t.bindingDomain!, ← mkLambdaFVars #[x] (← inferType t'), v, t,
    .lam `x t.bindingDomain! ((← under x (k x v.bindingBody! t')).abstract #[x]) .default]

def leaf (e t : Expr) : List (Expr × Expr × Expr) → MetaM Expr
  | [] => same e t
  | (v, c, p) :: l => do
    unless v.occurs e do return ← leaf e t l
    let b := abstract v e
    step (← inferType c) b v c t p (← leaf (b.instantiate1 c) t l)

/-- Two recursions agree if their steps do. Left to itself, the kernel would run them. -/
partial def fixed (v t : Expr) : M Expr := do
  if v.isLambda then return ← ext v t fun x v => fixed (v.instantiate1 x)
  if v.isAppOf ``WellFounded.Nat.fix then
    let fixes ← v.getUsedConstants.flatMapM fun n => return (← getConstVal n).type.getUsedConstants
    return ← mkCongrArg v.appFn! (← leaf v.appArg! t.appArg! ((← read).rules.filter (!fixes.contains ·.1.getAppFn.constName)))
  unless (`Numerics).isPrefixOf v.getAppFn.constName do throwError "lift: recursion must be on the last index only: {v}"
  let (a, p) ← delta v
  let (b, q) ← delta t
  mkEqTrans p (← mkEqTrans (← fixed a b) (← mkEqSymm q))

mutual
partial def prove (v t h : Expr) : M Expr := do
  if v.consumeMData.isLambda then ext v.consumeMData t fun x v t => prove v t (.app h x) else lets v t (← entries h)
partial def lets (e t : Expr) (l : List Expr) : M Expr := do
  if l.all (·.isAppOf ``H.skip) then return ← leaf (← closed e) t (← read).rules
  if let (``H.same, #[ty, c, _]) := l.head!.getAppFnArgs then
    let n ← modifyGet fun s => (s.head!, s.tail)
    let k := (← getConstInfo n).type.getNumHeadForalls - ty.getNumHeadForalls
    let some v := (← closed e).find? (·.isAppOfArity n k) | return ← lets e t l.tail
    let p ← fixed v c
    return ← withReader (fun x => { x with rules := (v, c, p) :: x.rules }) (lets e t l.tail)
  let .letE n ty v b _ := e.consumeMData | throwError "lift: a let is missing for {l}"
  if n.toString.startsWith "K_" then return .letE n ty v (← under (← closed v) (lets b t l)) false
  if l.head!.isAppOf ``H.skip then return .letE n ty v (← under (← closed v) (lets b t l.tail)) false
  let (c, p) ← entry v l.head!
  step ty b v c t p (.letE n ty c (← under c (lets b t l.tail)) false)
partial def entry (v h : Expr) : M (Expr × Expr) := do
  match h.getAppArgs with
  | #[ty, _, c, inner, _] =>
    let (t, p) ← delta c
    return (c, mkAppN (.const ``Eq.trans [1]) #[ty, v, t, c, ← prove v t inner, mkApp4 (.const ``Eq.symm [1]) ty c t p])
  | #[_, c, _] => let (t, p) ← delta c; return (c, ← mkEqTrans (← fixed v t) (← mkEqSymm p))
  | _ => return (v, ← mkEqRefl v)
end

/-- Applies the rules to the right side `v` of `p`. -/
def rewrite (v p : Expr) (l : List (Expr × Expr × Expr)) : MetaM (Expr × Expr) := l.foldlM (init := (v, p)) fun (v, p) (b, c, q) => do
  unless b.occurs v do return (v, p)
  return ((abstract b v).instantiate1 c, ← mkEqTrans p (← mkCongrArg (.lam `x (← inferType b) (abstract b v) .default) q))

elab "lift_fn " f:ident "[" rs:ident* "]" h:term:max : tactic => withMainContext do
  let h ← elabTerm h none
  liftMetaFinishingTactic fun g => do forallTelescope (← instantiateMVars (← g.getType)) fun xs ty => do
    let some (β, a, t) := ty.eq? | failure
    let (v, p) ← if ← isRecursiveDefinition f.getId then
        let p := mkAppN (.const (← getUnfoldEqnFor? f.getId).get! []) xs
        pure ((← inferType p).appArg!, p)
      else delta a
    let q ← (prove (v.abstract xs) t (mkAppN h xs) ⟨xs, []⟩).run' (rs.toList.map (·.getId))
    g.assign (← mkLambdaFVars xs (mkAppN (.const ``Eq.trans [1]) #[β, a, v, t, p, q.instantiateRev xs]))

def collect (known : List (Expr × Expr × Expr)) : Expr → Expr
  | .app (.app (.const ``And _) a) b => mkApp4 (.const ``And.intro []) a b (collect known a) (collect known b)
  | e => (known.find? (·.1 == e.appFn!.appArg!)).get!.2.2

elab "lift_eq " "[" ns:ident* "]" "[" rs:ident* "]" h:term : tactic => withMainContext do
  let l ← entries (← elabTerm h none)
  liftMetaFinishingTactic fun g => (StateRefT'.run' · (rs.toList.map (·.getId))) <| show StateRefT (List Name) MetaM Unit from do
    let mut known := []
    for n in ns, e in l do
      let a := Expr.const n.getId []
      let (v, p) ← delta a
      let (v, p) ← rewrite v p (if e.isAppOf ``H.skip then known else [])
      let (c, q) ← entry v e ⟨#[], known⟩
      known := (a, c, ← mkEqTrans p q) :: known
    g.assign (collect known (← instantiateMVars (← g.getType)).consumeMData)

end Lf

end

section -- Th.Hyp




/-! The two systems, and the hypotheses in complex form. -/
namespace Th
noncomputable section
open Finset Matrix Sp
open scoped Matrix.Norms.Frobenius Kronecker


structure Consts extends Bounds where
  (m hC hE hB hE2 mO hR ρE θ0 hI g0 ρ kE kB θ ez ez1 : ℝ)

structure Good (σ κ : Type) [Fintype κ] [DecidableEq κ] extends c : Ctm σ κ where
  wf : c.Wf
  Ri : Matrix κ κ ℂ
  RRi : R * Ri = 1

namespace Good
variable {σ κ : Type} [Fintype σ] [Fintype κ] [DecidableEq σ] [DecidableEq κ] (g : Good σ κ)

lemma RiR : g.Ri * g.R = 1 := mul_eq_one_comm.1 g.RRi
lemma CiC : g.Ci * g.C = 1 := mul_eq_one_comm.1 g.wf.inv
lemma RRit : g.Rᵀ * g.Riᵀ = 1 := by simp [← transpose_mul, g.RiR]
lemma RiRt : g.Riᵀ * g.Rᵀ = 1 := mul_eq_one_comm.1 g.RRit
lemma Cit : g.Ciᵀ = g.Ci := by simpa [g.wf.C, mul_assoc, g.wf.inv] using congr($(transpose_mul g.C g.Ci) * g.Ci).symm

/-- `mat_ring`, cancelling inverses. -/
macro "good_ring" g:term:max "[" ts:Lean.Parser.Tactic.simpLemma,* "]" : tactic => `(tactic|
  mat_ring [RiR $g, RRi $g, CiC $g, (wf $g).inv, RRit $g, RiRt $g, asc1 (RiR $g), asc1 (RRi $g), asc1 (CiC $g),
    asc1 (wf $g).inv, asc1 (RRit $g), asc1 (RiRt $g), Cit $g, (wf $g).C, (wf $g).E, chain_transpose (wf $g).E, $ts,*])

def F (s : σ) : Matrix κ κ ℂ := g.R * g.C * g.E s * (g.Ci * g.Ri)
def R1 : Matrix (σ × κ) (σ × κ) ℂ := 1 ⊗ₖ g.R

@[simps -fullyApplied] def sB : Sys σ (σ × κ) κ where
  S := B g.c
  P := g.R * Yt g.c
  F := g.F
  G := g.R * g.C * (g.R * g.C)ᵀ
  Gi := (g.Ci * g.Ri)ᵀ * (g.Ci * g.Ri)
  hS := B_symm g.wf
  hG := by good_ring g [F]
  hF s := by good_ring g [F]

def sS (L : ℕ) : Sys (σ × σ) (Fin L → σ) (κ × κ) where
  S := g.strip L
  P := g.R ⊗ₖ g.R * g.wall L
  F := dbl g.sB.F
  G := g.sB.G ⊗ₖ g.sB.G
  Gi := g.sB.Gi ⊗ₖ g.sB.Gi
  hS := strip_tr g.wf
  hG := by rw [← mul_kronecker_mul, Sys.hG, one_kronecker_one]
  hF s := by simp only [dbl, ← kroneckerMap_transpose, ← mul_kronecker_mul, Sys.hF]

def z (n H : ℕ) : ℂ := mom (g.closed n) (g.psi n) H

def X (w : List σ) : Matrix (σ × κ) κ ℂ := g.sB.dv w * (g.Ci * g.Ri)ᵀ

structure Hyp (k : Consts) : Prop where
  pair : Pair g.R
  Ri : Bd g.Ri k.g0
  Cinv : Bd (g.Ci * g.Ri) k.hI
  F : Op 1 (chain g.sB.F) k.m
  R : Bd g.R k.hR
  CR : ‖g.R * g.C * g.Rᵀ‖ ≤ k.hC
  G : ‖g.sB.G‖ ≤ k.hC
  E : N 1 (g.R * chain g.E ·) ≤ k.hE
  B : N 1 (g.R1 * chain g.sB.S ·) ≤ k.hB
  E2 : N 2 (g.R * chain g.E ·) ≤ k.hE2
  O2 : Op 1 (chain (g.strip 2)) k.mO
  qE : Quad 1 (chain g.E) (g.R * g.C) k.ρE k.kE
  qB : Quad 1 (chain g.sB.S) g.sB.P k.ρ k.kB
  D : ∀ n ≤ 1, Bd (g.closed n - (g.psi n)ᵀ * g.psi n) (if n = 0 then k.θ0 else k.θ)
  z0 : ‖g.z 0 0 - 1‖ ≤ k.ez1
  z1 : ‖g.z 1 0 - g.z 0 0‖ ≤ k.ez1
  z2 : ‖g.z 1 1 - g.z 1 0 - (g.z 1 0 - g.z 0 0)‖ ≤ k.ez
  e0 : N 0 g.sB.H ≤ k.e1
  e0P : N 0 (g.Ri * g.sB.H ·) ≤ k.e0P
  e1 : N 1 g.sB.H ≤ k.e1
  p1 : N 1 (fun w => g.sB.P * (chain g.sB.S w * g.sB.Δ)) ≤ k.p1
  e1P : N 1 (g.Ri * g.sB.H ·) ≤ k.e1P
  p1P : N 1 (fun w => Yt g.c * (chain g.sB.S w * g.sB.Δ)) ≤ k.p1P
  d0R : ‖g.R1 * g.sB.Δ‖ ≤ k.d0R
  d1 : N 1 (chain g.sB.S · * g.sB.Δ) ≤ k.d1
  d1R : N 1 (fun w => g.R1 * (chain g.sB.S w * g.sB.Δ)) ≤ k.d1R
  dd1 : N 1 (fun w => g.sB.Δᵀ * (chain g.sB.S w * g.sB.Δ)) ≤ k.dd1
  xR : N 1 (g.R1 * g.X ·) ≤ k.xR

lemma chain_F (w) : chain g.F w = g.R * g.C * chain g.E w * (g.Ci * g.Ri) := by
  induction w with
  --> ⊢ chain g.F [] = g.R * g.C * chain g.E [] * (g.Ci * g.Ri)
  | nil => good_ring g [F]
  --> s : σ;  ih : chain g.F w = g.R * g.C * chain g.E w * (g.Ci * g.Ri)
  --> ⊢ chain g.F (s :: w) = g.R * g.C * chain g.E (s :: w) * (g.Ci * g.Ri)
  | cons s w ih => good_ring g [ih, F]
lemma V_eq (w) : g.sB.V w = (g.Ci * g.Ri)ᵀ * chain g.E w * (g.Ci * g.Ri) := by good_ring g [Sys.V, sB, chain_F]
lemma V_tr (w) : (g.sB.V w)ᵀ = g.sB.V w.reverse := by good_ring g [V_eq]
lemma VS_eq (L w) : (g.sS L).V w = g.sB.V (w.map Prod.fst) ⊗ₖ g.sB.V (w.map Prod.snd) := by
  simp only [Sys.V, sS, chain_dbl, mul_kronecker_mul]
lemma VS_tr (L w) : ((g.sS L).V w)ᵀ = (g.sS L).V w.reverse := by simp [VS_eq, ← kroneckerMap_transpose, V_tr]
lemma F_G (w) : chain g.sB.F w * g.sB.G = g.R * (g.C * chain g.E w * g.C) * g.Rᵀ := by good_ring g [sB, chain_F]
lemma H_eq (w) : g.sB.H w = g.R * (Yt g.c * chain (B g.c) w * (Yt g.c)ᵀ - g.C * chain g.E w * g.C) * g.Rᵀ := by
  rw [Sys.H, Sys.G_Ft, F_G]; /-> ⊢ g.sB.P * chain g.sB.S w * g.sB.Pᵀ - g.R * (g.C * chain g.E w * g.C) * g.Rᵀ = … -/ mat_ring [sB]
lemma res_eq (n) : g.closed n * (g.psi n)ᵀ - (g.psi n)ᵀ =
    vecN n fun w => Yt g.c * chain (B g.c) w * (Yt g.c)ᵀ - g.C * chain g.E w * g.C := by rw [closed_psi g.wf]; /-> ⊢ (vecN n fun x => Yt g.c * chain (B g.c) x * (Yt g.c)ᵀ) - (g.psi n)ᵀ = … -/ rfl
lemma norm_res (n) : ‖g.RR n * (g.closed n * (g.psi n)ᵀ - (g.psi n)ᵀ)‖ = N n g.sB.H := by
  rw [res_eq, RR_vecN, norm_vecN, funext g.H_eq]
lemma trace_F (w) : trace (chain g.sB.F w) = trace (chain g.E w) := by
  rw [sB_F, chain_F, trace_mul_comm]; /-> ⊢ (g.Ci * g.Ri * (g.R * g.C * chain g.E w)).trace = (chain g.E w).trace -/ good_ring g [F]
lemma pair_vecN (n) (f f' : List σ → Matrix κ κ ℂ) :
    trace ((vecN n f)ᵀ * vecN n f') = wsum n fun w => ∑ a, ∑ b, f w a b * f' w a b := by
  simp [trace, mul_apply, vecN, wsum, Fintype.sum_prod_type, sum_comm (s := (univ : Finset (Fin n → σ)))]

def shuf (x : Matrix (κ × κ) (κ × κ) ℂ) : Matrix (κ × κ) (κ × κ) ℂ := of fun p q => x (p.1, q.1) (p.2, q.2)
lemma sum_shuf {M : Type} [AddCommMonoid M] (f : κ × κ → κ × κ → M) : ∑ p, ∑ q, f p q =
    ∑ p : κ × κ, ∑ q : κ × κ, f (p.1, q.1) (p.2, q.2) := by
  simp only [Fintype.sum_prod_type]; /-> ⊢ ∑ x, ∑ y, ∑ x_1, ∑ y_1, f (x, y) (x_1, y_1) = ∑ x, ∑ x_1, ∑ x_2, ∑ x_3, f (x, x_2) (x_1, x_3) -/ exact sum_congr rfl fun _ _ => sum_comm
lemma shuf_conj (r : Matrix κ κ ℂ) (x) : r ⊗ₖ r * shuf x * (r ⊗ₖ r)ᵀ = shuf (r ⊗ₖ r * x * (r ⊗ₖ r)ᵀ) := by
  ext p q
  --> p q : κ × κ  ⊢ (… * …) p q = shuf … p q
  simp only [shuf, of_apply, mul_apply, Finset.sum_mul]
  --> ⊢ ∑ x_1, ∑ i, kroneckerMap (fun x1 x2 => x1 * x2) r r p i * x (i.1, x_1.1) (i.2, x_1.2) * … x_1 q = ∑ x_1, ∑ i, kroneckerMap (fun x1 x2 => x1 * x2) r r (p.1, q.1) i * x i x_1 * … x_1 (p.2, q.2)
  rw [sum_comm, sum_shuf, sum_comm]; congr! 2; simp; /-> a✝¹ : x✝¹ ∈ univ;  a✝ : x✝ ∈ univ  ⊢ r p.1 x✝.1 * r p.2 x✝¹.1 * x x✝ x✝¹ * (r q.1 x✝.2 * r q.2 x✝¹.2) = r p.1 x✝.1 * r q.1 x✝.2 * x x✝ x✝¹ * (r p.2 x✝¹.1 * r q.2 x✝¹.2) -/ ring

/-- The Hankel defect of a strip is the distance of the crosswise transfer matrix from rank one. -/
theorem norm_H (n L) : ‖g.RR n * (g.closed n ^ L - (g.psi n)ᵀ * g.psi n) * (g.RR n)ᵀ‖ = N n (g.sS L).H := by
  have e1 (x : Matrix ((κ × κ) × (Fin n → σ)) ((κ × κ) × (Fin n → σ)) ℂ) (p q l r) : (g.RR n * x * (g.RR n)ᵀ) (p, l) (q, r) =
      (g.R ⊗ₖ g.R * x.submatrix (fun p : κ × κ => (p, l)) (fun p : κ × κ => (p, r)) * (g.R ⊗ₖ g.R)ᵀ) p q := by
    rw [← transpose_apply (g.RR n * x * _), transpose_mul, transpose_transpose, RR_mul, mul_apply]
    --> ⊢ ∑ q_1, kroneckerMap (fun x1 x2 => x1 * x2) g.R g.R q q_1 * (g.RR n * x)ᵀ (q_1, r) (p, l) = ∑ j, … p j * … j q
    simp only [transpose_apply, RR_mul]; /-> ⊢ ∑ x_1, kroneckerMap (fun x1 x2 => x1 * x2) g.R g.R q x_1 * ∑ q, kroneckerMap (fun x1 x2 => x1 * x2) g.R g.R p q * x (q, l) (x_1, r) = ∑ j, … * kroneckerMap (fun x1 x2 => x1 * x2) g.R g.R q j -/ exact sum_congr rfl fun _ _ => mul_comm ..
  have e2 (p q) (l r : Fin n → σ) : (g.RR n * (g.closed n ^ L - (g.psi n)ᵀ * g.psi n) * (g.RR n)ᵀ) (p, l) (q, r) =
      shuf ((g.sS L).H (List.ofFn fun i => (l i, r i))) p q := by
    have this (w) : (g.sS L).H w = g.R ⊗ₖ g.R * (g.wall L * chain (g.strip L) w * (g.wall L)ᵀ -
        (g.C * chain g.E (w.map Prod.fst) * g.C) ⊗ₖ (g.C * chain g.E (w.map Prod.snd) * g.C)) * (g.R ⊗ₖ g.R)ᵀ := by
      rw [Sys.H, Sys.G_Ft, mul_sub, sub_mul]; congr 1
      --> ⊢ (g.sS L).P * chain (g.sS L).S w * (g.sS L).Pᵀ = … * (g.wall L * chain (g.strip L) w * (g.wall L)ᵀ) * …
      · mat_ring [sS]
      --> ⊢ chain (g.sS L).F w * (g.sS L).G = … * … * …
      · simp only [sS, chain_dbl, ← kroneckerMap_transpose, ← mul_kronecker_mul, F_G]
    rw [e1, this, ← shuf_conj]; refine congrFun₂ (congrArg (g.R ⊗ₖ g.R * · * (g.R ⊗ₖ g.R)ᵀ) ?_) p q; ext p q
    --> ⊢ ….submatrix (fun p => (p, l)) (fun p => (p, r)) p q = shuf (g.wall L * chain (g.strip L) (List.ofFn fun i => (l i, r i)) * (g.wall L)ᵀ - kroneckerMap (fun x1 x2 => x1 * x2) (g.C * chain g.E (List.map Prod.fst (List.ofFn fun i => (l i, r i))) * g.C) (g.C * chain g.E (List.map Prod.snd (List.ofFn fun i => (l i, r i))) * g.C)) p q
    simp [shuf, closed_pow_eq g.wf, Function.comp_def, mul_apply (N := g.psi n)]; /-> ⊢ g.psi n PUnit.unit (p, l) * g.psi n PUnit.unit (q, r) = (g.C * chain g.E (List.ofFn fun x => l x) * g.C) p.1 p.2 * (g.C * chain g.E (List.ofFn fun x => r x) * g.C) q.1 q.2 -/ rfl
  rw [← sq_eq_sq₀ (norm_nonneg _) (N_nonneg ..), N_sq_entries, fro_sq, sum_shuf]
  --> ⊢ ∑ i, ∑ j, ‖(… * (g.RR n)ᵀ) i j‖ ^ 2 = ∑ p, ∑ q, (N n fun x => (g.sS L).H x (p.1, q.1) (p.2, q.2)) ^ 2
  simp only [Fintype.sum_prod_type (α₁ := κ × κ), e2, N_sq, sum_zip_fn]
  --> ⊢ ∑ x, ∑ x_1, ∑ x_2, ∑ x_3, ‖shuf ((g.sS L).H (List.ofFn fun i => (x_1 i, x_3 i))) x x_2‖ ^ 2 = ∑ x, ∑ x_1, ∑ u, ∑ d, ‖(g.sS L).H (List.ofFn fun i => (u i, d i)) (x.1, x_1.1) (x.2, x_1.2)‖ ^ 2
  exact sum_congr rfl fun _ _ => sum_comm

lemma z_symm (n L) : g.z n L = g.z L n := by
  have this (n L) : g.z n L = ∑ l : Fin n → σ, ∑ r : Fin n → σ, ∑ u : Fin L → σ, ∑ d : Fin L → σ,
      chain (g.strip n) (List.ofFn fun i => (u i, d i)) l r * trace ((g.C * chain g.E (.ofFn l) * g.C)ᵀ *
        (chain g.E (.ofFn u) * ((g.C * chain g.E (.ofFn r) * g.C) * (chain g.E (.ofFn d))ᵀ))) := by
    obtain ⟨f, hf⟩ : ∃ f : List σ → _, ∀ w, g.C * chain g.E w * g.C = f w := ⟨_, fun _ => rfl⟩
    --> f : List σ → Matrix κ κ ℂ;  hf : ∀ (w : List σ), g.C * chain g.E w * g.C = f w
    simp only [z, mom, Ctm.psi, hf]
    --> ⊢ ((of fun x i => f (List.ofFn i.2) i.1.1 i.1.2) * (g.closed n ^ L * (of fun x i => f (List.ofFn i.2) i.1.1 i.1.2)ᵀ)).trace = ∑ x, ∑ x_1, ∑ x_2, ∑ x_3, chain (g.strip n) (List.ofFn fun i => (x_2 i, x_3 i)) x x_1 * ((f (List.ofFn x))ᵀ * (chain g.E (List.ofFn x_2) * (f (List.ofFn x_1) * (chain g.E (List.ofFn x_3))ᵀ))).trace
    simp only [trace, Matrix.diag, mul_apply, closed_pow, sum_zip_fn, Finset.mul_sum, Finset.sum_mul, Fintype.sum_unique (ι := Unit)]
    simp only [← Fintype.sum_prod_type']
    refine Fintype.sum_equiv ⟨fun (((a, b), l), ((a', b'), r), u, d) => (l, r, u, d, b, a, a', b'),
      fun (l, r, u, d, b, a, a', b') => (((a, b), l), ((a', b'), r), u, d), fun _ => rfl, fun _ => rfl⟩ _ _ fun _ => ?_
    --> x✝ : ((κ × κ) × (Fin n → σ)) × ((κ × κ) × (Fin n → σ)) × (Fin L → σ) × (Fin L → σ)  ⊢ (long)
    simp [chain_dbl, Function.comp_def]; ring
  rw [this, this, ← Fintype.sum_prod_type', sum_comm]
  congr! 1; rw [sum_comm]; simp only [Fintype.sum_prod_type]; congr! 3
  --> x✝³ : Fin L → σ;  a✝³ : x✝³ ∈ univ;  x✝² : Fin L → σ;  a✝² : x✝² ∈ univ;  x✝¹ : Fin n → σ
  --> a✝¹ : x✝¹ ∈ univ;  x✝ : Fin n → σ;  a✝ : x✝ ∈ univ  ⊢ (long)
  rw [fubini g.wf, ← trace_transpose]; congr 1
  --> ⊢ ((g.C * chain g.E (List.ofFn x✝¹) * g.C)ᵀ * (chain g.E (List.ofFn x✝³) * (g.C * chain g.E (List.ofFn x✝) * g.C * (chain g.E (List.ofFn x✝²))ᵀ)))ᵀ.trace = ((g.C * chain g.E (List.ofFn x✝³) * g.C)ᵀ * (chain g.E (List.ofFn x✝¹) * (g.C * chain g.E (List.ofFn x✝²) * g.C * (chain g.E (List.ofFn x✝))ᵀ))).trace
  simp only [transpose_mul, transpose_transpose, g.wf.C, mul_assoc]
  --> ⊢ (chain g.E (List.ofFn x✝²) * (g.C * ((chain g.E (List.ofFn x✝))ᵀ * (g.C * ((chain g.E (List.ofFn x✝³))ᵀ * (g.C * (chain g.E (List.ofFn x✝¹) * g.C))))))).trace = (g.C * ((chain g.E (List.ofFn x✝³))ᵀ * (g.C * (chain g.E (List.ofFn x✝¹) * (g.C * (chain g.E (List.ofFn x✝²) * (g.C * (chain g.E (List.ofFn x✝))ᵀ))))))).trace
  rw [trace_mul_comm]; simp only [mul_assoc]
  --> ⊢ (g.C * ((chain g.E (List.ofFn x✝))ᵀ * (g.C * ((chain g.E (List.ofFn x✝³))ᵀ * (g.C * (chain g.E (List.ofFn x✝¹) * (g.C * chain g.E (List.ofFn x✝²)))))))).trace = …
  rw [trace_mul_comm]; simp only [mul_assoc]
  --> ⊢ ((chain g.E (List.ofFn x✝))ᵀ * (g.C * ((chain g.E (List.ofFn x✝³))ᵀ * (g.C * (chain g.E (List.ofFn x✝¹) * (g.C * (chain g.E (List.ofFn x✝²) * g.C))))))).trace = …
  rw [trace_mul_comm]; /-> ⊢ (g.C * … * (chain g.E (List.ofFn x✝))ᵀ).trace = … -/ simp only [mul_assoc]

def Fs : Matrix (σ × κ) κ ℂ := of fun p => g.F p.1 p.2
lemma R1_mul {ι : Type} (x : Matrix (σ × κ) ι ℂ) (s a j) : (g.R1 * x) (s, a) j = ∑ b, g.R a b * x (s, b) j := by
  simp [R1, mul_apply, Fintype.sum_prod_type, one_apply]
lemma R1_Y : g.R1 * (Yt g.c)ᵀ = g.Fs * (g.R * g.C) := by
  ext ⟨s, a⟩ b
  --> s : σ;  a b : κ  ⊢ (g.R1 * (Yt g.c)ᵀ) (s, a) b = (g.Fs * (g.R * g.C)) (s, a) b
  have : g.R * (g.E s * g.C)ᵀ = g.F s * (g.R * g.C) := by good_ring g [F]
  rw [R1_mul]; /-> ⊢ ∑ b_1, g.R a b_1 * (Yt g.c)ᵀ (s, b_1) b = (g.Fs * (g.R * g.C)) (s, a) b -/ exact congr($this a b)
lemma Y_R1 : Yt g.c * g.R1ᵀ = g.C * (g.Rᵀ * g.Fsᵀ) := by simpa [g.wf.C, Matrix.mul_assoc] using congr($g.R1_Yᵀ)

def wallOf (L : ℕ) (f : List σ → Matrix κ κ ℂ) : Matrix (κ × κ) (Fin L → σ) ℂ := of fun p u => f (.ofFn u) p.1 p.2
lemma mul_wallOf (L) (x y : Matrix κ κ ℂ) (f : List σ → _) : x ⊗ₖ y * wallOf L f = wallOf L (x * f · * yᵀ) := by
  ext p u
  --> p : κ × κ;  u : Fin L → σ
  --> ⊢ (kroneckerMap (fun x1 x2 => x1 * x2) x y * wallOf L f) p u = wallOf L (fun x_1 => x * f x_1 * yᵀ) p u
  simp only [wallOf, of_apply, mul_apply, Fintype.sum_prod_type_right, Finset.sum_mul]
  --> ⊢ ∑ x_1, ∑ x_2, kroneckerMap (fun x1 x2 => x1 * x2) x y p (x_2, x_1) * f (List.ofFn u) x_2 x_1 = ∑ x_1, ∑ i, x p.1 i * f (List.ofFn u) i x_1 * yᵀ x_1 p.2
  congr! 2; simp; /-> x✝¹ : κ;  a✝¹ : x✝¹ ∈ univ;  x✝ : κ;  a✝ : x✝ ∈ univ  ⊢ x p.1 x✝ * y p.2 x✝¹ * f (List.ofFn u) x✝ x✝¹ = x p.1 x✝ * f (List.ofFn u) x✝ x✝¹ * y p.2 x✝¹ -/ ring
lemma norm_wallOf (L) (f : List σ → Matrix κ κ ℂ) : ‖wallOf L f‖ = N L f := by
  rw [← sq_eq_sq₀ (norm_nonneg _) (N_nonneg ..), N_sq_entries, fro_sq]
  --> ⊢ ∑ i, ∑ j, ‖wallOf L f i j‖ ^ 2 = ∑ i, ∑ j, (N L fun x => f x i j) ^ 2
  simp [N_sq, wallOf, Fintype.sum_prod_type]
lemma sS_P (L) : (g.sS L).P = wallOf L (g.R * chain g.E · * g.Rᵀ) := mul_wallOf ..

lemma wall_strip (x y : Matrix κ κ ℂ) (L p q u) : (x ⊗ₖ y * g.wall L * g.strip L p) q u =
    (1 ⊗ₖ x * chain (B g.c) (.ofFn u) * (1 ⊗ₖ y)ᵀ : Matrix (σ × κ) (σ × κ) ℂ) (p.1, q.1) (p.2, q.2) := by
  have e : g.wall L * g.strip L p = wallOf L fun w => (chain (B g.c) w).submatrix (p.1, ·) (p.2, ·) := by
    ext q u; /-> ⊢ (g.wall L * g.strip L p) q u = wallOf L (fun w => …) q u -/ simp [wallOf, chain_B, mul_apply, Ctm.wall, mul_comm, strip_symm g.wf p u]
  rw [Matrix.mul_assoc, e, mul_wallOf]; /-> ⊢ wallOf L (fun x_1 => (x * (chain (B g.c) x_1).submatrix (fun x => (p.1, x)) fun x => (p.2, x)) * yᵀ) q u = … -/ simp [wallOf, mul_apply, Fintype.sum_prod_type, one_apply]
lemma N_turn {L} {f : List (σ × σ) → Matrix (κ × κ) (Fin L → σ) ℂ} {f' : List σ → Matrix (σ × κ) (σ × κ) ℂ}
    (e : ∀ p q u, f [p] q u = f' (.ofFn u) (p.1, q.1) (p.2, q.2)) : N 1 f = N L f' := by
  rw [← sq_eq_sq₀ (N_nonneg ..) (N_nonneg ..), N_one, l2_sq, N_sq_entries]
  --> ⊢ ∑ i, ‖f [i]‖ ^ 2 = ∑ i, ∑ j, (N L fun x => f' x i j) ^ 2
  simp only [fro_sq, e, N_sq, Fintype.sum_prod_type]
  --> ⊢ ∑ x, ∑ x_1, ∑ x_2, ∑ x_3, ∑ x_4, ‖f' (List.ofFn x_4) (x, x_2) (x_1, x_3)‖ ^ 2 = ∑ x, ∑ y, ∑ x_1, ∑ y_1, ∑ w, ‖f' (List.ofFn w) (x, y) (x_1, y_1)‖ ^ 2
  exact sum_congr rfl fun _ _ => sum_comm
lemma B_of_E {L x y} (h : Op 1 (chain (g.strip L)) x) (e : N L (g.R * chain g.E ·) ≤ y) : N L (g.R1 * chain g.sB.S ·) ≤ x * y := by
  rw [← N_turn (f := (g.R ⊗ₖ (1 : Matrix κ κ ℂ) * g.wall L * chain (g.strip L) ·)) (by simp [wall_strip, R1])]
  --> ⊢ (N 1 fun x => kroneckerMap (fun x1 x2 => x1 * x2) g.R 1 * g.wall L * chain (g.strip L) x) ≤ x * y
  refine N_flip ?_ (h.one (tr_le (A := g.R ⊗ₖ (1 : Matrix κ κ ℂ) * wallOf L (chain g.E)) (by simpa [mul_wallOf, norm_wallOf])))
  --> ⊢ ∀ (w : List (σ × σ)), … * chain (g.strip L) w = (chain (g.strip L) w.reverse * (kroneckerMap (fun x1 x2 => x1 * x2) g.R 1 * wallOf L (chain g.E))ᵀ)ᵀ
  simp [chain_transpose (strip_tr g.wf), Ctm.wall, wallOf]

/-- The defect of the strip is the error of opening `B`. -/
theorem norm_du (L) : N 1 (g.sS L).du = N L fun w => g.R1 * (g.sB.M w * g.R1ᵀ) := by
  have e2 (w) : g.R1 * (g.sB.M w * g.R1ᵀ) = g.R1 * chain (B g.c) w * g.R1ᵀ - g.Fs * (g.R * chain g.E w * g.Rᵀ) * g.Fsᵀ := by
    good_ring g [Sys.M, V_eq, sB_S, sB_P, asc g.R1_Y, Y_R1]
  have e3 (p q u) : (g.sS L).du [p] q u = (g.R1 * (g.sB.M (.ofFn u) * g.R1ᵀ)) (p.1, q.1) (p.2, q.2) := by
    rw [e2, Sys.du, Matrix.sub_apply, Matrix.sub_apply]; congr 1
    --> ⊢ ((g.sS L).P * chain (g.sS L).S [p]) q u = (g.R1 * chain (B g.c) (List.ofFn u) * g.R1ᵀ) (p.1, q.1) (p.2, q.2)
    · simp only [sS, chain_cons, chain_nil, mul_one, wall_strip, R1]
    --> ⊢ (chain (g.sS L).F [p] * (g.sS L).P) q u = (g.Fs * (g.R * chain g.E (List.ofFn u) * g.Rᵀ) * g.Fsᵀ) (p.1, q.1) (p.2, q.2)
    · rw [sS_P]; simp only [sS, chain_cons, chain_nil, mul_one, dbl, mul_wallOf]; /-> ⊢ wallOf L (fun x => g.sB.F p.1 * (g.R * chain g.E x * g.Rᵀ) * (g.sB.F p.2)ᵀ) q u = … -/ rfl
  exact N_turn e3

end Good
end
end Th

end

section -- Gen.ballast
theorem facts_ballast (h : Facts) : Facts_ballast := ⟨facts_kern h⟩

end

section -- Gen.prob
theorem facts_prob (h : Facts) : Facts_prob := ⟨⟩

-- Left out here: 25 repetitive declarations (u, coef, f, …, hint).
theorem facts_legs (h : Facts) : Facts_legs := ⟨facts_kern h, facts_quad h, (have h := Sh.of (h.2.2.2.2.2.2.2.2.2.2.2.2.2.2.2.2.2.2.2.1).2.2.1; ⟨h.1, ⟨h.2.1, ⟨(Sh.of h.2.2.1 :), h.2.2.2⟩⟩⟩), (have h := Sh.of (h.2.2.2.2.2.2.2.2.2.2.2.2.2.2.2.2.2.2.2.1).2.2.2.1; (fun i l => have h := Sh.of (Sh.l (Sh.r (Sh.r (Sh.l (Sh.of h i l) rfl) rfl) rfl) rfl); (fun i l => have h := Sh.of (Sh.l (Sh.l (Sh.of h i l) rfl) rfl); ⟨(Or.elim h.1 (fun h => .inl h) fun h => .inr ⟨h.1, (Or.elim h.2 (fun h => .inl ⟨h.1, h.2⟩) fun h => .inr ⟨h.1, h.2⟩)⟩), ⟨(Or.elim h.2.1 (fun h => .inl h) fun h => .inr ⟨h.1, h.2⟩), ⟨(Or.elim h.2.2.1 (fun h => .inl h) fun h => .inr ⟨h.1, h.2⟩), ⟨(Or.elim h.2.2.2.1 (fun h => .inl h) fun h => .inr (Sh.of h :)), (Or.elim h.2.2.2.2 (fun h => .inl h) fun h => .inr (Sh.of h :))⟩⟩⟩⟩)))⟩

end

section -- Gen.oraw
theorem facts_oraw (h : Facts) : Facts_oraw := ⟨facts_kern h, facts_legs h⟩

end

section -- Gen.otab
theorem Numerics.o_mag0_eq («a» : ℕ) («b» : ℕ) : Numerics.«o_mag0» «a» «b» = ((min ((Numerics.«o_desc» (Numerics.«o_cell» «a» «b»)) % (256 : ℕ)) (144 : ℕ))) := by delta Numerics.«o_mag0»; kernel_rfl
theorem Numerics.o_window_eq («s» : ℕ) («x» : ℕ) («e» : ℕ) : Numerics.«o_window» «s» «x» «e» = (let «o» : ℕ := («s» % (48 : ℕ)); ((((Numerics.«o_mant» ((2 : ℕ) - («s» / (48 : ℕ))) «x» «e») / (Numerics.«o_two» «o»)) + (if («s» < (96 : ℕ)) then (((Numerics.«o_mant» ((1 : ℕ) - («s» / (48 : ℕ))) «x» «e») % (Numerics.«o_two» «o»)) * (Numerics.«o_two» ((48 : ℕ) - «o»))) else ((281474976710656 : ℕ) - (Numerics.«o_two» ((47 : ℕ) - «o»))))) % (281474976710656 : ℕ))) := by delta Numerics.«o_window»; kernel_rfl
theorem Numerics.o_tag_eq («l» : ℕ) («u» : ℕ) («r» : ℕ) («d» : ℕ) : Numerics.«o_tag» «l» «u» «r» «d» = ((if (((max (max «l» «r») (max «u» «d»)) < Numerics.«o_D») ∧ (((((«l» + «u») + «r») + «d») % (2 : ℕ)) = (0 : ℕ))) then (Numerics.«o_desc» (Numerics.«o_cell» ((Numerics.«o_pairs» ((«l» * (512 : ℕ)) + «r»)) / (64 : ℕ)) ((Numerics.«o_pairs» ((«u» * (512 : ℕ)) + «d»)) / (64 : ℕ)))) else (0 : ℕ))) := by delta Numerics.«o_tag»; kernel_rfl
theorem Numerics.o_spot_eq («l» : ℕ) («u» : ℕ) («r» : ℕ) («d» : ℕ) : Numerics.«o_spot» «l» «u» «r» «d» = ((Numerics.«o_place» (Numerics.«o_pairs» ((«l» * (512 : ℕ)) + «r»)) (Numerics.«o_pairs» ((«u» * (512 : ℕ)) + «d»)))) := by delta Numerics.«o_spot»; kernel_rfl
theorem facts_otab (h : Facts) : Facts_otab := ⟨facts_oraw h, h.2.1, (have h := Sh.of (h.2.2.2.2.2.2.2.2.2.2.2.2.2.2.2.2.2.2.2.1).2.2.2.2.1; (fun i l => have h := Sh.of (Sh.l (Sh.r (Sh.r (Sh.r (Sh.l (Sh.of h i l) rfl) rfl) rfl) rfl) rfl); (Sh.of h :)))⟩

-- Left out here: 26 repetitive declarations (o_booth_eq, kap, own, …, o_test_eq).
theorem facts_ocheck (h : Facts) : Facts_ocheck := ⟨facts_otab h, facts_prob h, (have h := Sh.of (h.2.2.2.2.2.2.2.2.2.2.2.2.2.2.2.2.2.2.2.1).2.2.2.2.2.1; ⟨h.1, ⟨h.2.1, ⟨h.2.2.1, (fun i l => have h := Sh.of (Sh.l (Sh.r (Sh.r (Sh.r (Sh.r (Sh.l (Sh.of h.2.2.2 i l) rfl) rfl) rfl) rfl) rfl) rfl); ⟨h.1, ⟨h.2.1, (fun i l => have h := Sh.of (Sh.l (Sh.r (Sh.l (Sh.of h.2.2 i l) rfl) rfl) rfl); ⟨(Or.elim h.1 (fun h => .inl h) fun h => .inr ⟨(Sh.of h.1 :), (Or.elim h.2 (fun h => .inl h) fun h => .inr (Sh.of h :))⟩), (Or.elim h.2 (fun h => .inl h) fun h => .inr (fun i l => have h := Sh.of (Sh.l (Sh.l (Sh.of h i l) rfl) rfl); ⟨h.1, ⟨h.2.1, ⟨h.2.2.1, ⟨h.2.2.2.1, (Or.elim h.2.2.2.2 (fun h => .inl ⟨h.1, h.2⟩) fun h => .inr ⟨h.1, h.2⟩)⟩⟩⟩⟩))⟩)⟩⟩)⟩⟩⟩), lt_of_lt_of_le h.2.2.2.2.2.2.2.2.2.2.2.2.2.2.2.2.2.2.2.2.1 (MeasureTheory.measureReal_mono fun d (p : Passes d) => p.1), (have h := Sh.of (h.2.2.2.2.2.2.2.2.2.2.2.2.2.2.2.2.2.2.2.1).2.2.2.2.2.2.1; ⟨(Sh.of h.1 :), ⟨(Sh.of h.2.1 :), (Sh.of h.2.2 :)⟩⟩)⟩

end

section -- Gen.data
attribute [irreducible] Numerics.d_len Numerics.d_rawZ Numerics.d_rawL Numerics.d_rawK
theorem facts_data (h : Facts) : Facts_data := ⟨facts_kern h⟩

end

section -- Th.Blocks

/-! The objects of `Hyp` as families of `κ × κ` blocks. -/
namespace Th
noncomputable section
open Finset Matrix Sp
open scoped Matrix.Norms.Frobenius Kronecker


variable {σ κ ι a b : Type} [Fintype σ] [Fintype κ] [Fintype ι] [Fintype a] [Fintype b] [DecidableEq σ] [DecidableEq κ]

def rowB (x : Matrix (σ × κ) ι ℂ) (l : σ) : Matrix κ ι ℂ := of fun a => x (l, a)
def blk (x : Matrix (σ × κ) (σ × κ) ℂ) (l d : σ) : Matrix κ κ ℂ := of fun a b => x (l, a) (d, b)
abbrev Vec (σ κ : Type) (n : ℕ) := Matrix ((κ × κ) × (Fin n → σ)) Unit ℂ
def partN {n} (v : Matrix ((κ × κ) × (Fin n → σ)) Unit ℂ) (u : Fin n → σ) : Matrix κ κ ℂ := of fun a b => v ((a, b), u) ()
def dotM (x y : Matrix κ ι ℂ) : ℂ := ∑ a, ∑ b, x a b * y a b

lemma norm_rowB (x : Matrix (σ × κ) ι ℂ) : ‖x‖ ^ 2 = ∑ l, ‖rowB x l‖ ^ 2 := by
  simp [fro_sq, Fintype.sum_prod_type, rowB]
lemma norm_blk (x : Matrix (σ × κ) (σ × κ) ℂ) : ‖x‖ ^ 2 = ∑ l, ∑ d, ‖blk x l d‖ ^ 2 := by
  simp only [fro_sq, Fintype.sum_prod_type]; /-> ⊢ ∑ x_1, ∑ y, ∑ x_2, ∑ y_1, ‖x (x_1, y) (x_2, y_1)‖ ^ 2 = ∑ x_1, ∑ x_2, ∑ i, ∑ j, ‖blk x x_1 x_2 i j‖ ^ 2 -/ exact sum_congr rfl fun _ _ => sum_comm
lemma norm_partN {n} (v : Matrix ((κ × κ) × (Fin n → σ)) Unit ℂ) : ‖v‖ ^ 2 = ∑ u, ‖partN v u‖ ^ 2 := by
  rw [fro_sq, Fintype.sum_prod_type_right]; /-> ⊢ ∑ y, ∑ x, ∑ j, ‖v (x, y) j‖ ^ 2 = ∑ u, ‖partN v u‖ ^ 2 -/ simp [fro_sq, Fintype.sum_prod_type, partN]
lemma rowB_mul (x : Matrix (σ × κ) (σ × κ) ℂ) (y : Matrix (σ × κ) ι ℂ) (l) : rowB (x * y) l = ∑ r, blk x l r * rowB y r := by
  ext; /-> i✝ : κ;  j✝ : ι  ⊢ rowB (x * y) l i✝ j✝ = (∑ r, blk x l r * rowB y r) i✝ j✝ -/ simp [rowB, blk, mul_apply, Matrix.sum_apply, Fintype.sum_prod_type]
lemma blk_mul (x y : Matrix (σ × κ) (σ × κ) ℂ) (l d) : blk (x * y) l d = ∑ r, blk x l r * blk y r d := by
  ext; /-> i✝ j✝ : κ  ⊢ blk (x * y) l d i✝ j✝ = (∑ r, blk x l r * blk y r d) i✝ j✝ -/ simp [blk, mul_apply, Matrix.sum_apply, Fintype.sum_prod_type]
lemma blk_tr (x : Matrix (σ × κ) (σ × κ) ℂ) (l d) : blk xᵀ l d = (blk x d l)ᵀ := rfl
lemma sum_fn_one {M : Type} [AddCommMonoid M] (f : (Fin 1 → σ) → M) : ∑ u, f u = ∑ s, f fun _ => s :=
  ((Equiv.funUnique (Fin 1) σ).symm.sum_comp f).symm
lemma N_one_sq (f : List σ → Matrix a b ℂ) : N 1 f ^ 2 = ∑ s, ‖f [s]‖ ^ 2 := by rw [N_one, l2_sq]

/-- It is enough to test single columns. -/
lemma Quad.of_col {ω : Type} [Fintype ω] {n} {A : List ω → Matrix b a ℂ} {P : Matrix ι a ℂ} {α K : ℝ} (o : Type) [Fintype o] [Unique o]
    (hα : 0 ≤ α) (hK : 0 ≤ K) (h : ∀ v : Matrix a o ℂ, N n (A · * v) ^ 2 ≤ α ^ 2 * ‖v‖ ^ 2 + K ^ 2 * ‖P * v‖ ^ 2) :
    Quad n A P α K := ⟨hα, hK, fun {c} _ v => by
  --> ⊢ (N n fun x => A x * v) ^ 2 ≤ α ^ 2 * ‖v‖ ^ 2 + K ^ 2 * ‖P * v‖ ^ 2
  simpa [N_sq, fro_sq, mul_apply, sum_add_distrib, ← Finset.mul_sum, sum_comm (s := (univ : Finset c))] using
    sum_le_sum fun j (_ : j ∈ univ) => h (of fun i _ => v i j)⟩

lemma Pair.of_re {R Ri : Matrix κ κ ℂ} (hi : R * Ri = 1) (h : ∀ u : Matrix κ (Fin 1) ℂ, |(dotM u u).re| ≤ ‖R * u‖ ^ 2) :
    Pair R := by
  have hi' := mul_eq_one_comm.1 hi
  --> hi' : Ri * R = 1
  refine ⟨Riᵀ * Ri, by simp [mul_assoc, hi', ← transpose_mul], zero_le_one, fun v => ?_⟩
  --> v : Matrix κ ι✝ ℂ  ⊢ (N 0 fun x => Riᵀ * Ri * v) ≤ 1 * ‖v‖
  refine ((Quad.of_col (P := R) (Fin 1) zero_le_one le_rfl fun v => ?_).cone.le v).trans (by simp)
  --> v : Matrix κ (Fin 1) ℂ  ⊢ (N 0 fun x => Riᵀ * Ri * v) ^ 2 ≤ 1 ^ 2 * ‖v‖ ^ 2 + 0 ^ 2 * ‖R * v‖ ^ 2
  obtain ⟨y, hy⟩ : ∃ y, (Riᵀ * Ri * v).map star = y := ⟨_, rfl⟩
  have e1 : ‖y‖ = ‖Riᵀ * Ri * v‖ := hy ▸ frobenius_norm_map_eq _ _ norm_star
  have e2 : (dotM (Ri * y) (Ri * v)).re = ‖y‖ ^ 2 := by
    have this (x y : Matrix κ (Fin 1) ℂ) : dotM x y = (xᵀ * y) 0 0 := by simp [dotM, mul_apply]
    rw [this, transpose_mul, Matrix.mul_assoc, ← Matrix.mul_assoc Riᵀ, mul_apply, fro_sq, ← hy]
    --> ⊢ (∑ j, ((Riᵀ * Ri * v).map star)ᵀ 0 j * (Riᵀ * Ri * v) j 0).re = ∑ i, ∑ j, ‖(Riᵀ * Ri * v).map star i j‖ ^ 2
    generalize Riᵀ * Ri * v = x
    --> x : Matrix κ (Fin 1) ℂ  ⊢ (∑ j, (x.map star)ᵀ 0 j * x j 0).re = ∑ i, ∑ j, ‖x.map star i j‖ ^ 2
    simp [Complex.sq_norm, Complex.normSq_apply]
  have e3 : ‖y + v‖ ^ 2 + ‖y - v‖ ^ 2 = 2 * (‖y‖ ^ 2 + ‖v‖ ^ 2) := by
    simp only [fro_sq, ← sum_add_distrib, Finset.mul_sum]
    --> ⊢ ∑ x, ∑ x_1, (‖(y + v) x x_1‖ ^ 2 + ‖(y - v) x x_1‖ ^ 2) = ∑ x, ∑ i, 2 * (‖y x i‖ ^ 2 + ‖v x i‖ ^ 2)
    congr! 2; simp [Complex.sq_norm, Complex.normSq_apply]; ring
  have e4 (x y : Matrix κ (Fin 1) ℂ) : dotM (x + y) (x + y) = dotM (x - y) (x - y) + 4 * dotM x y := by
    simp only [dotM, ← sum_add_distrib, Finset.mul_sum]; congr! 2; simp; /-> x✝¹ : κ;  a✝¹ : x✝¹ ∈ univ;  x✝ : Fin 1;  a✝ : x✝ ∈ univ  ⊢ (x x✝¹ x✝ + y x✝¹ x✝) * (x x✝¹ x✝ + y x✝¹ x✝) = (x x✝¹ x✝ - y x✝¹ x✝) * (x x✝¹ x✝ - y x✝¹ x✝) + 4 * (x x✝¹ x✝ * y x✝¹ x✝) -/ ring
  have p := le_of_abs_le (h (Ri * y + Ri * v))
  --> p : (dotM (Ri * y + Ri * v) (Ri * y + Ri * v)).re ≤ ‖R * (Ri * y + Ri * v)‖ ^ 2
  have m := neg_le_of_abs_le (h (Ri * y - Ri * v))
  --> m : -‖R * (Ri * y - Ri * v)‖ ^ 2 ≤ (dotM (Ri * y - Ri * v) (Ri * y - Ri * v)).re
  simp [e4, Matrix.mul_add, Matrix.mul_sub, asc1 hi] at p m
  --> p : (dotM (Ri * y - Ri * v) (Ri * y - Ri * v)).re + 4 * (dotM (Ri * y) (Ri * v)).re ≤ ‖y + v‖ ^ 2
  --> m : -‖y - v‖ ^ 2 ≤ (dotM (Ri * y - Ri * v) (Ri * y - Ri * v)).re
  rw [N_zero, ← e1]; /-> ⊢ ‖y‖ ^ 2 ≤ 1 ^ 2 * ‖v‖ ^ 2 + 0 ^ 2 * ‖R * v‖ ^ 2 -/ linarith

section ctm
variable {c : Ctm σ κ} {n : ℕ}

lemma blk_B (d l r) : blk (B c d) l r = ∑ u, c.O l d r u • c.E u := by ext; /-> i✝ j✝ : κ  ⊢ blk (B c d) l r i✝ j✝ = (∑ u, c.O l d r u • c.E u) i✝ j✝ -/ simp [blk, B, Matrix.sum_apply, Ctm.site]
lemma Yt_mul (x : Matrix (σ × κ) ι ℂ) : Yt c * x = ∑ r, c.E r * c.C * rowB x r := by
  ext; rw [mul_apply, Fintype.sum_prod_type, Matrix.sum_apply]; /-> i✝ : κ;  j✝ : ι  ⊢ ∑ x_1, ∑ y, Yt c i✝ (x_1, y) * x (x_1, y) j✝ = ∑ c_1, (c.E c_1 * c.C * rowB x c_1) i✝ j✝ -/ rfl
lemma rowB_Yt (w : c.Wf) (l) : rowB (Yt c)ᵀ l = c.C * c.E l := (transpose_mul (c.E l) c.C).trans (by rw [w.C, w.E])

variable (c) in
def Qc (l d : σ) : Matrix κ κ ℂ := ∑ r, blk (B c d) l r * (c.C * c.E r)
variable (c) in
def δc (l d : σ) : Matrix κ κ ℂ := Qc c l d - c.C * c.E l * c.Ci * (c.E d * c.C)

lemma Qc_eq (l d) : Qc c l d = ∑ r, ∑ u, c.O l d r u • (c.E u * (c.C * c.E r)) := by simp [Qc, blk_B, Finset.sum_mul]
lemma Yt_B (w : c.Wf) (d) (v : Matrix (σ × κ) κ ℂ) : Yt c * (B c d * v) = ∑ s, Qc c d s * rowB v s := by
  simp only [Yt_mul, rowB_mul, blk_B, Qc_eq, Finset.mul_sum, Finset.sum_mul]
  --> ⊢ ∑ x, ∑ x_1, ∑ i, c.E x * c.C * (c.O x d x_1 i • c.E i * rowB v x_1) = ∑ x, ∑ x_1, ∑ i, c.O d x x_1 i • (c.E i * (c.C * c.E x_1)) * rowB v x
  rw [sum_comm]; congr! 1; rw [sum_comm]; congr! 2
  --> a✝² : x✝² ∈ univ;  a✝¹ : x✝¹ ∈ univ;  a✝ : x✝ ∈ univ
  --> ⊢ c.E x✝ * c.C * (c.O x✝ d x✝² x✝¹ • c.E x✝¹ * rowB v x✝²) = c.O d x✝² x✝¹ x✝ • (c.E x✝ * (c.C * c.E x✝¹)) * rowB v x✝²
  rw [w.flip, w.diag]; /-> ⊢ c.E x✝ * c.C * (c.O d x✝² x✝¹ x✝ • c.E x✝¹ * rowB v x✝²) = … -/ simp [mul_assoc]
lemma Yt_B_Y (w : c.Wf) (d) : Yt c * B c d * (Yt c)ᵀ = ∑ s, Qc c d s * (c.C * c.E s) := by
  simp only [Matrix.mul_assoc (Yt c), Yt_B w, rowB_Yt w]

lemma partN_RR (v : Vec σ κ n) (u : Fin n → σ) : partN (c.RR n * v) u = c.R * partN v u * c.Rᵀ := by
  ext; rw [partN, of_apply, RR_mul]
  --> i✝ j✝ : κ
  --> ⊢ ∑ q, kroneckerMap (fun x1 x2 => x1 * x2) c.R c.R (i✝, j✝) q * v (q, u) () = (c.R * partN v u * c.Rᵀ) i✝ j✝
  simp only [mul_apply, Fintype.sum_prod_type_right, Finset.sum_mul]
  --> ⊢ ∑ y, ∑ x, kroneckerMap (fun x1 x2 => x1 * x2) c.R c.R (i✝, j✝) (x, y) * v ((x, y), u) () = ∑ x, ∑ i, c.R i✝ i * partN v u i x * c.Rᵀ x j✝
  congr! 2; simp [partN]; /-> a✝¹ : x✝¹ ∈ univ;  a✝ : x✝ ∈ univ  ⊢ c.R i✝ x✝ * c.R j✝ x✝¹ * v ((x✝, x✝¹), u) () = c.R i✝ x✝ * v ((x✝, x✝¹), u) () * c.R j✝ x✝¹ -/ ring
lemma partN_closed (v : Vec σ κ n) (u : Fin n → σ) :
    partN (c.closed n * v) u = ∑ r, (∑ d, ∑ l, c.strip n (l, r) u d • (c.E l * partN v d)) * (c.E r)ᵀ := by
  ext
  --> i✝ j✝ : κ  ⊢ partN (c.closed n * v) u i✝ j✝ = (∑ r, …) i✝ j✝
  simp only [Finset.sum_mul, smul_mul_assoc]
  --> ⊢ partN (c.closed n * v) u i✝ j✝ = (∑ x, ∑ x_1, ∑ x_2, c.strip n (x_2, x) u x_1 • (c.E x_2 * partN v x_1 * (c.E x)ᵀ)) i✝ j✝
  simp only [partN, of_apply, Ctm.closed, Matrix.sum_mul, Matrix.sum_apply, Fintype.sum_prod_type_right]
  --> ⊢ ∑ x, ∑ c_1, (kroneckerMap (fun x1 x2 => x1 * x2) (kroneckerMap (fun x1 x2 => x1 * x2) (c.E c_1) (c.E x)) (c.strip n (c_1, x)) * v) ((i✝, j✝), u) () = ∑ x, ∑ x_1, ∑ c_1, (c.strip n (c_1, x) u x_1 • ((c.E c_1 * of fun a b => v ((a, b), x_1) ()) * (c.E x)ᵀ)) i✝ j✝
  congr! 1; rw [sum_comm]
  --> x✝ : σ;  a✝ : x✝ ∈ univ
  --> ⊢ ∑ c_1, (kroneckerMap (fun x1 x2 => x1 * x2) (kroneckerMap (fun x1 x2 => x1 * x2) (c.E c_1) (c.E x✝)) (c.strip n (c_1, x✝)) * v) ((i✝, j✝), u) () = ∑ y, ∑ x, (c.strip n (y, x✝) u x • ((c.E y * of fun a b => v ((a, b), x) ()) * (c.E x✝)ᵀ)) i✝ j✝
  simp only [Matrix.smul_apply, mul_apply, Fintype.sum_prod_type_right, Finset.sum_mul, Finset.smul_sum]
  --> ⊢ ∑ x, ∑ x_1, ∑ y, ∑ x_2, kroneckerMap (fun x1 x2 => x1 * x2) (kroneckerMap (fun x1 x2 => x1 * x2) (c.E x) (c.E x✝)) (c.strip n (x, x✝)) ((i✝, j✝), u) ((x_2, y), x_1) * v ((x_2, y), x_1) () = ∑ x, ∑ x_1, ∑ x_2, ∑ x_3, c.strip n (x, x✝) u x_1 • (c.E x i✝ x_3 * of (fun a b => v ((a, b), x_1) ()) x_3 x_2 * (c.E x✝)ᵀ x_2 j✝)
  congr! 4; simp; /-> a✝⁴ : x✝⁴ ∈ univ;  a✝³ : x✝³ ∈ univ;  a✝² : x✝² ∈ univ;  a✝¹ : x✝¹ ∈ univ  ⊢ c.E x✝³ i✝ x✝ * c.E x✝⁴ j✝ x✝¹ * c.strip n (x✝³, x✝⁴) u x✝² * v ((x✝, x✝¹), x✝²) () = c.strip n (x✝³, x✝⁴) u x✝² * (c.E x✝³ i✝ x✝ * v ((x✝, x✝¹), x✝²) () * c.E x✝⁴ j✝ x✝¹) -/ ring
lemma partN_closed0 (v : Vec σ κ 0) (u : Fin 0 → σ) : partN (c.closed 0 * v) u = ∑ d, c.E d * partN v default * (c.E d)ᵀ := by
  simp [partN_closed, Ctm.strip, one_apply]
lemma strip_one (w : c.Wf) (l r) (u d : Fin 1 → σ) : c.strip 1 (l, r) u d = c.O (u 0) r (d 0) l := by
  rw [w.diag, w.flip]; /-> ⊢ c.strip 1 (l, r) u d = c.O l (u 0) r (d 0) -/ simp [Ctm.strip, Ctm.site]
lemma partN_closed1 (w : c.Wf) (v : Vec σ κ 1) (u : Fin 1 → σ) :
    partN (c.closed 1 * v) u = ∑ d, (∑ r, blk (B c d) (u 0) r * partN v fun _ => r) * (c.E d)ᵀ := by
  simp only [partN_closed, strip_one w, sum_fn_one, blk_B, Finset.sum_mul, smul_mul_assoc]
lemma trace_psi (v : Vec σ κ n) : trace (c.psi n * v) = ∑ u, dotM (c.C * chain c.E (.ofFn u) * c.C) (partN v u) := by
  rw [trace, Fintype.sum_unique, diag_apply, mul_apply, Fintype.sum_prod_type_right]
  --> ⊢ ∑ y, ∑ x, c.psi n default (x, y) * v (x, y) default = …
  simp only [Fintype.sum_prod_type]; /-> ⊢ ∑ x, ∑ x_1, ∑ y, c.psi n default ((x_1, y), x) * v ((x_1, y), x) default = … -/ rfl
end ctm

namespace Good
variable (g : Good σ κ)

lemma rowB_R1 (x : Matrix (σ × κ) ι ℂ) (l) : rowB (g.R1 * x) l = g.R * rowB x l := by ext; /-> i✝ : κ;  j✝ : ι  ⊢ rowB (g.R1 * x) l i✝ j✝ = (g.R * rowB x l) i✝ j✝ -/ exact g.R1_mul ..
lemma blk_R1 (x : Matrix (σ × κ) (σ × κ) ℂ) (l d) : blk (g.R1 * x) l d = g.R * blk x l d := by ext; /-> i✝ j✝ : κ  ⊢ blk (g.R1 * x) l d i✝ j✝ = (g.R * blk x l d) i✝ j✝ -/ exact g.R1_mul ..
lemma rowB_dv (l d) : rowB (g.sB.dv [d]) l = δc g.c l d * g.Rᵀ := by
  have : g.sB.dv [d] = (B g.c d * (Yt g.c)ᵀ - (Yt g.c)ᵀ * g.Ci * (g.E d * g.C)) * g.Rᵀ := by
    good_ring g [Sys.dv, Sys.Ft_one, sB, F]
  simp only [this, δc, Qc, ← rowB_Yt g.wf, ← rowB_mul]; /-> ⊢ rowB ((B g.c d * (Yt g.c)ᵀ - (Yt g.c)ᵀ * g.Ci * (g.E d * g.C)) * g.Rᵀ) l = (rowB (B g.c d * (Yt g.c)ᵀ) l - rowB (Yt g.c)ᵀ l * g.Ci * (g.E d * g.C)) * g.Rᵀ -/ rfl
lemma blk_Δ (l d) : blk g.sB.Δ l d = δc g.c l d * g.Rᵀ := g.rowB_dv l d
lemma δc_tr (l d) : (δc g.c l d)ᵀ = δc g.c d l := by
  simp only [δc, Qc_eq, transpose_sub, transpose_sum, transpose_smul, transpose_mul, g.wf.C, g.wf.E, g.Cit, mul_assoc]
  --> ⊢ ∑ x, ∑ i, g.O l d x i • (g.E x * (g.C * g.E i)) - g.C * (g.E d * (g.Ci * (g.E l * g.C))) = ∑ r, ∑ u, g.O d l r u • (g.E u * (g.C * g.E r)) - g.C * (g.E d * (g.Ci * (g.E l * g.C)))
  rw [sum_comm]; /-> ⊢ ∑ y, ∑ x, g.O l d x y • (g.E x * (g.C * g.E y)) - … = … -/ simp only [g.wf.diag l]
lemma blk_Δt (l d) : blk g.sB.Δᵀ l d = g.R * δc g.c l d := by simp [blk_tr, blk_Δ, δc_tr]
lemma H_nil : g.sB.H [] = g.R * (∑ s, g.E s * g.C * (g.C * g.E s) - g.C * g.C) * g.Rᵀ := by
  rw [H_eq, chain_nil, Matrix.mul_one]; /-> ⊢ g.R * (Yt g.c * (Yt g.c)ᵀ - g.C * chain g.E [] * g.C) * g.Rᵀ = … -/ simp [Yt_mul, rowB_Yt g.wf]
lemma H_one (d) : g.sB.H [d] = g.R * (∑ s, Qc g.c d s * (g.C * g.E s) - g.C * g.E d * g.C) * g.Rᵀ := by
  simp [H_eq, Yt_B_Y g.wf]
lemma partN_vecN {n} (f : List σ → Matrix κ κ ℂ) (u) : partN (vecN n f) u = f (.ofFn u) := rfl
lemma z00 : g.z 0 0 = dotM (g.C * g.C) (g.C * g.C) := by simp [z, mom, trace_psi, psi_tr, partN_vecN]
lemma z10 : g.z 1 0 = ∑ s, dotM (g.C * g.E s * g.C) (g.C * g.E s * g.C) := by
  simp [z, mom, trace_psi, psi_tr, partN_vecN, sum_fn_one]
lemma z11 : g.z 1 1 - g.z 1 0 = ∑ d, dotM (g.C * g.E d * g.C) (∑ s, Qc g.c d s * (g.C * g.E s) - g.C * g.E d * g.C) := by
  rw [z, z, mom, mom, ← trace_sub, ← Matrix.mul_sub]
  --> ⊢ (g.psi 1 * (g.closed 1 ^ 1 * (g.psi 1)ᵀ - g.closed 1 ^ 0 * (g.psi 1)ᵀ)).trace = …
  simp [res_eq, trace_psi, partN_vecN, sum_fn_one, Yt_B_Y g.wf]

lemma rowB_X (l d) : rowB (g.X [d]) l = δc g.c l d * g.Ci := by
  change rowB (g.sB.dv [d]) l * (g.Ci * g.Ri)ᵀ = _
  --> ⊢ rowB (g.sB.dv [d]) l * (g.Ci * g.Ri)ᵀ = δc g.c l d * g.Ci
  rw [g.rowB_dv]; /-> ⊢ δc g.c l d * g.Rᵀ * (g.Ci * g.Ri)ᵀ = δc g.c l d * g.Ci -/ good_ring g []

end Good
end
end Th

end

section -- Gen.ctm
theorem facts_ctm (h : Facts) : Facts_ctm := ⟨facts_prob h, facts_data h, (have h := Sh.of (h.2.2.2.2.2.2.2.2.2.2.2.2.2.2.2.2.2.2.2.1).2.2.2.2.2.2.2.1; (fun i l => have h := Sh.of (Sh.l (Sh.r (Sh.r (Sh.r (Sh.r (Sh.r (Sh.l (Sh.of h i l) rfl) rfl) rfl) rfl) rfl) rfl) rfl); (fun i l => have h := Sh.of (Sh.l (Sh.r (Sh.r (Sh.l (Sh.of h i l) rfl) rfl) rfl) rfl); h))), h.2.2.1, lt_of_lt_of_le h.2.2.2.2.2.2.2.2.2.2.2.2.2.2.2.2.2.2.2.2.1 (MeasureTheory.measureReal_mono fun d (p : Passes d) => p.2.1)⟩

-- Left out here: 87 repetitive declarations (w_lg_eq, w_cut_eq, run', …, w_mj_back).
theorem facts_wlib (h : Facts) : Facts_wlib := ⟨facts_kern h, facts_prob h, (have h := Sh.of (h.2.2.2.2.2.2.2.2.2.2.2.2.2.2.2.2.2.2.2.1).2.2.2.2.2.2.2.2.1; (fun i l => have h := Sh.of (Sh.l (Sh.r (Sh.r (Sh.r (Sh.r (Sh.r (Sh.r (Sh.l (Sh.of h i l) rfl) rfl) rfl) rfl) rfl) rfl) rfl) rfl); (Sh.of h :))), (have h := Sh.of (h.2.2.2.2.2.2.2.2.2.2.2.2.2.2.2.2.2.2.2.1).2.2.2.2.2.2.2.2.2.1; ⟨h.1, ⟨h.2.1, (fun i l => have h := Sh.of (Sh.l (Sh.r (Sh.r (Sh.r (Sh.r (Sh.r (Sh.r (Sh.r (Sh.l (Sh.of h.2.2 i l) rfl) rfl) rfl) rfl) rfl) rfl) rfl) rfl) rfl); h)⟩⟩), (have h := Sh.of (h.2.2.2.2.2.2.2.2.2.2.2.2.2.2.2.2.2.2.2.1).2.2.2.2.2.2.2.2.2.2.1; ⟨h.1, (fun i l => have h := Sh.of (Sh.l (Sh.l (Sh.r (Sh.of h.2 i l) rfl) rfl) rfl); ⟨h.1, h.2⟩)⟩), (have h := Sh.of (h.2.2.2.2.2.2.2.2.2.2.2.2.2.2.2.2.2.2.2.1).2.2.2.2.2.2.2.2.2.2.2.1; (fun i l => have h := Sh.of (Sh.l (Sh.r (Sh.l (Sh.r (Sh.of h i l) rfl) rfl) rfl) rfl); h))⟩

-- Left out here: 18 repetitive declarations (T, scan, S, …, hint).
theorem facts_fix (h : Facts) : Facts_fix := ⟨facts_kern h, facts_prob h⟩

end

section -- Nu.Fix


/-! The products of num/fix.py. -/
namespace Nu
noncomputable section
open Finset Matrix Sp Numerics
open scoped Matrix.Norms.Frobenius

def int (x : ℕ) : ℤ := (-1) ^ x * (x / 2 : ℕ)
def sg (n : ℕ) : ℝ := if n = 0 then 1 else -1

lemma int_eq (x) : int x = (x / 2 : ℕ) - 2 * (x / 2 * (x % 2) : ℕ) ∧ x / 2 * (x % 2) ≤ x / 2 := by
  rw [int, neg_one_pow_eq_pow_mod_two]; rcases x.mod_two_eq_zero_or_one with h | h <;> simp [h]; /-> h : x % 2 = 1  ⊢ -(↑x / 2) = ↑x / 2 - 2 * (↑x / 2) -/ ring
lemma int_mk (m s : ℕ) : int (2 * m + s % 2) = (-1) ^ s * m := by
  rw [int, show (2 * m + s % 2) / 2 = m by omega]; /-> ⊢ (-1) ^ (2 * m + s % 2) * ↑m = (-1) ^ s * ↑m -/ simp [pow_add, ← neg_one_pow_eq_pow_mod_two]
lemma abs_int (x) : |(int x : ℝ)| = (x / 2 : ℕ) := by simp [int, -Int.natCast_ediv]
lemma val_eq (x) : n_val x = int x / 2 ^ 48 := by
  rw [int, neg_one_pow_eq_pow_mod_two, n_val]; generalize x / 2 = m
  --> m : ℕ  ⊢ (↑m * if x % 2 = 0 then n_unit else n_minus) = ↑((-1) ^ (x % 2) * ↑m) / 2 ^ 48
  rcases x.mod_two_eq_zero_or_one with h | h <;> simp [h, n_minus, n_unit] <;> ring
lemma int_sub (p q) : int (n_mk p q) = p - q := by
  rw [n_mk, show max p q - p = q - p by omega, ← Nat.mod_eq_of_lt (show min 1 (q - p) < 2 by omega), int_mk]
  --> ⊢ (-1) ^ min 1 (q - p) * ↑(max p q - min p q) = ↑p - ↑q
  rcases show min 1 (q - p) = 0 ∨ min 1 (q - p) = 1 by omega with h | h <;> simp only [h, pow_zero, pow_one] <;> omega
lemma int_add (x y) : int (n_add x y) = int x + int y := by
  have := int_eq x; have := int_eq y; rw [n_add, int_sub]; /-> this✝ : int x = ↑(x / 2) - 2 * ↑(x / 2 * (x % 2)) ∧ x / 2 * (x % 2) ≤ x / 2;  this : int y = ↑(y / 2) - 2 * ↑(y / 2 * (y % 2)) ∧ y / 2 * (y % 2) ≤ y / 2  ⊢ ↑(x / 2 + y / 2 - (x / 2 * (x % 2) + y / 2 * (y % 2))) - ↑(x / 2 * (x % 2) + y / 2 * (y % 2)) = int x + int y -/ omega
lemma val_zero : n_val 0 = 0 := by simp [n_val]
lemma val_mk (p q) : n_val (n_mk p q) = (p - q) / 2 ^ 48 := by simp [val_eq, int_sub]
lemma val_add (x y) : n_val (n_add x y) = n_val x + n_val y := by simp [val_eq, int_add, add_div]
lemma val_flip (s x) : n_val (n_flip s x) = sg s * n_val x := by
  rw [n_flip, sg]; split; /-> h✝ : s = 0  ⊢ n_val x = 1 * n_val x -/ simp
  --> h✝ : ¬s = 0  ⊢ n_val (n_xor 1 x) = -1 * n_val x
  rw [val_eq, val_eq, n_xor, mul_comm, ← Nat.add_mod, int_mk, int]; /-> ⊢ ↑((-1) ^ (x + 1) * ↑(x / 2)) / 2 ^ 48 = -1 * (↑((-1) ^ x * ↑(x / 2)) / 2 ^ 48) -/ simp [pow_succ (-1 : ℤ), neg_div]
lemma flip_half (s x) : n_flip s x / 2 = x / 2 := by unfold n_flip n_xor; /-> ⊢ (if s = 0 then x else x / 2 * 2 + (x % 2 + 1 % 2) % 2) / 2 = x / 2 -/ split <;> omega
lemma int_rem (x y) : int (n_mul x y) * 2 ^ 48 + int (n_rem x y) = int x * int y ∧ n_rem x y / 2 ≤ 2 ^ 49 ∧ n_mul x y / 2 * 2 ^ 48 ≤ x / 2 * (y / 2) := by
  rw [n_mul, n_rem, ← Nat.add_mod, int_mk, int_mk, int, int, mul_mul_mul_comm, ← pow_add, mul_assoc, ← mul_add, mul_right_inj' (by simp)]; norm_cast
  have e (x) : x / 2 = 16777216 * (x / 33554432) + x / 2 % 16777216 := by omega
  have := congr($(e x) * $(e y)); have := Nat.mul_lt_mul'' (Nat.mod_lt (x / 2) (y := 16777216) (by simp)) (Nat.mod_lt (y / 2) (y := 16777216) (by simp))
  --> this✝ : x / 2 * (y / 2) = (16777216 * (x / 33554432) + x / 2 % 16777216) * (16777216 * (y / 33554432) + y / 2 % 16777216)
  --> this : x / 2 % 16777216 * (y / 2 % 16777216) < 16777216 * 16777216  ⊢ (long)
  generalize x / 33554432 = a, y / 33554432 = b, x / 2 % 16777216 = c, y / 2 % 16777216 = d at *
  --> a b c d : ℕ;  this✝ : x / 2 * (y / 2) = (16777216 * a + c) * (16777216 * b + d)
  --> this : c * d < 16777216 * 16777216
  --> ⊢ (a * b + (a * d + c * b) / 16777216) * 2 ^ 48 + ((a * d + c * b) % 16777216 * 16777216 + c * d) = x / 2 * (y / 2) ∧ (2 * ((a * d + c * b) % 16777216 * 16777216 + c * d) + (x + y) % 2) / 2 ≤ 2 ^ 49 ∧ (2 * (a * b + (a * d + c * b) / 16777216) + (x + y) % 2) / 2 * 2 ^ 48 ≤ x / 2 * (y / 2)
  have : x / 2 * (y / 2) = 2 ^ 48 * (a * b) + 2 ^ 24 * (a * d + c * b) + c * d := by linarith
  omega
lemma int_mul (x y) : |int (n_mul x y) * 2 ^ 48 - int x * int y| ≤ 2 ^ 49 := by
  rw [← (int_rem x y).1, sub_add_cancel_left, abs_neg]; rify; rw [abs_int]; /-> ⊢ ↑(n_rem x y / 2) ≤ 2 ^ 49 -/ exact mod_cast (int_rem x y).2.1
lemma val_mul (x y) : |n_val (n_mul x y) - n_val x * n_val y| ≤ 1 / 2 ^ 47 := by
  have := int_mul x y; rify at this; simp only [val_eq, abs_le] at *; /-> this : -2 ^ 49 ≤ ↑(int (n_mul x y)) * 2 ^ 48 - ↑(int x) * ↑(int y) ∧ ↑(int (n_mul x y)) * 2 ^ 48 - ↑(int x) * ↑(int y) ≤ 2 ^ 49  ⊢ -(1 / 2 ^ 47) ≤ ↑(int (n_mul x y)) / 2 ^ 48 - ↑(int x) / 2 ^ 48 * (↑(int y) / 2 ^ 48) ∧ ↑(int (n_mul x y)) / 2 ^ 48 - ↑(int x) / 2 ^ 48 * (↑(int y) / 2 ^ 48) ≤ 1 / 2 ^ 47 -/ constructor <;> linarith
lemma int_shr (x) : |int (n_shr x) * 2 ^ 27 - int x| ≤ 2 ^ 27 := by
  rw [n_shr, mul_comm _ 2, int_mk, int, mul_assoc, ← mul_sub, abs_mul, abs_neg_one_pow, one_mul, abs_le]; /-> ⊢ -2 ^ 27 ≤ ↑(x / 268435456) * 2 ^ 27 - ↑(x / 2) ∧ ↑(x / 268435456) * 2 ^ 27 - ↑(x / 2) ≤ 2 ^ 27 -/ omega

lemma lift_eq {s x} (h : x / 2 ≤ 2 ^ 27 * s) : n_lift s x = 134217729 * s + int x := by have := int_eq x; unfold n_lift; /-> this : int x = ↑(x / 2) - 2 * ↑(x / 2 * (x % 2)) ∧ x / 2 * (x % 2) ≤ x / 2  ⊢ ↑(134217729 * s + x / 2 - 2 * (x / 2 * (x % 2))) = 134217729 * ↑s + int x -/ omega
def limb (low s x : ℕ) : ℕ := if low = 0 then n_lift s x / (2 * s) else n_lift s x % (2 * s) * 134217728 / (2 * s)
def dig (low s x : ℕ) : ℝ := limb low s x - (67108864 : ℕ)
lemma limb_lt {s x} (h : x / 2 ≤ 2 ^ 27 * s) (s0 : 0 < s) (low) : limb low s x ≤ 2 ^ 27 := by
  have := Nat.mod_lt (n_lift s x) (show 0 < 2 * s by omega)
  --> this : n_lift s x % (2 * s) < 2 * s
  have : n_lift s x ≤ 134217729 * s + x / 2 := Nat.sub_le ..
  unfold limb; /-> ⊢ (if low = 0 then n_lift s x / (2 * s) else n_lift s x % (2 * s) * 134217728 / (2 * s)) ≤ 2 ^ 27 -/ split_ifs <;> refine Nat.le_of_lt_succ (Nat.div_lt_of_lt_mul ?_) <;> norm_num <;> omega
lemma digits {s x} (h : x / 2 ≤ 2 ^ 27 * s) (s0 : 0 < s) : ∃ f : ℝ, int x = 2 * s * (dig 0 s x + f) ∧ |f| ≤ 1 / 2 ∧
    |dig 1 s x / 2 ^ 27 - f| ≤ 1 / 2 ^ 27 ∧ |dig 0 s x| ≤ 2 ^ 26 := by
  have a := lift_eq h
  --> a : ↑(n_lift s x) = 134217729 * ↑s + int x
  have dm (u) := And.intro (Nat.div_add_mod u (2 * s)) (Nat.mod_lt u (show 0 < 2 * s by omega))
  --> dm : ∀ (u : ℕ), 2 * s * (u / (2 * s)) + u % (2 * s) = u ∧ u % (2 * s) < 2 * s
  obtain ⟨r, q, ⟨b, c⟩, d, e⟩ : ∃ r q, (2 * s * limb 0 s x + r = n_lift s x ∧ r < 2 * s) ∧ 2 * s * limb 1 s x + q = r * 134217728 ∧ q < 2 * s := ⟨_, _, dm _, dm _⟩
  have l := limb_lt h s0 0
  --> l : limb 0 s x ≤ 2 ^ 27
  rify at a b c d e l
  --> a : ↑(n_lift s x) = 134217729 * ↑s + ↑(int x);  b : 2 * ↑s * ↑(limb 0 s x) + ↑r = ↑(n_lift s x)
  --> c : ↑r < 2 * ↑s;  d : 2 * ↑s * ↑(limb 1 s x) + ↑q = ↑r * 134217728;  e : ↑q < 2 * ↑s
  --> l : ↑(limb 0 s x) ≤ 2 ^ 27
  rw [← div_lt_one (by positivity)] at c e
  --> c : ↑r / (2 * ↑s) < 1;  e : ↑q / (2 * ↑s) < 1
  have : (r / (2 * s) : ℝ) * 134217728 = limb 1 s x + q / (2 * s) := by field_simp; /-> ⊢ ↑r * 134217728 = 2 * ↑s * ↑(limb 1 s x) + ↑q -/ linarith
  have : (0 : ℝ) ≤ r / (2 * s) ∧ (0 : ℝ) ≤ q / (2 * s) ∧ (0 : ℝ) ≤ limb 0 s x := by and_intros <;> positivity
  simp only [dig, abs_le]; push_cast
  --> ⊢ ∃ f, ↑(int x) = 2 * ↑s * (↑(limb 0 s x) - 67108864 + f) ∧ (-(1 / 2) ≤ f ∧ f ≤ 1 / 2) ∧ (-(1 / 2 ^ 27) ≤ (↑(limb 1 s x) - 67108864) / 2 ^ 27 - f ∧ (↑(limb 1 s x) - 67108864) / 2 ^ 27 - f ≤ 1 / 2 ^ 27) ∧ -2 ^ 26 ≤ ↑(limb 0 s x) - 67108864 ∧ ↑(limb 0 s x) - 67108864 ≤ 2 ^ 26
  refine ⟨r / (2 * s) - 1 / 2, by field_simp; linarith, ?_⟩; /-> ⊢ (-(1 / 2) ≤ ↑r / (2 * ↑s) - 1 / 2 ∧ ↑r / (2 * ↑s) - 1 / 2 ≤ 1 / 2) ∧ (-(1 / 2 ^ 27) ≤ (↑(limb 1 s x) - 67108864) / 2 ^ 27 - (↑r / (2 * ↑s) - 1 / 2) ∧ (↑(limb 1 s x) - 67108864) / 2 ^ 27 - (↑r / (2 * ↑s) - 1 / 2) ≤ 1 / 2 ^ 27) ∧ … -/ and_intros <;> linarith
lemma digit_mul {s t x y} (h : x / 2 ≤ 2 ^ 27 * s) (s0 : 0 < s) (h' : y / 2 ≤ 2 ^ 27 * t) (t0 : 0 < t) :
    |4 * (s * t) * (dig 0 s x * dig 0 t y) - int x * int y| ≤ (x / 2 * t + s * (y / 2) + s * t : ℕ) ∧
    |4 * (s * t) * (dig 0 s x * dig 0 t y + (dig 1 s x * dig 0 t y + dig 0 s x * dig 1 t y) / 2 ^ 27) - int x * int y| ≤ 5 * (s * t : ℝ) := by
  obtain ⟨f, a, b, c, d⟩ := digits h s0; obtain ⟨g, a', b', c', d'⟩ := digits h' t0
  --> f : ℝ;  a : ↑(int x) = 2 * ↑s * (dig 0 s x + f);  b : |f| ≤ 1 / 2
  --> c : |dig 1 s x / 2 ^ 27 - f| ≤ 1 / 2 ^ 27;  d : |dig 0 s x| ≤ 2 ^ 26;  g : ℝ
  --> a' : ↑(int y) = 2 * ↑t * (dig 0 t y + g);  b' : |g| ≤ 1 / 2
  --> c' : |dig 1 t y / 2 ^ 27 - g| ≤ 1 / 2 ^ 27;  d' : |dig 0 t y| ≤ 2 ^ 26
  constructor
  --> ⊢ |4 * (↑s * ↑t) * (dig 0 s x * dig 0 t y) - ↑(int x) * ↑(int y)| ≤ ↑(x / 2 * t + s * (y / 2) + s * t)
  · rw [show _ - _ = 4 * (s * t) * (f * g) - 2 * t * g * int x - 2 * s * f * int y by rw [a, a']; /-> ⊢ … - 2 * ↑s * (dig 0 s x + f) * (2 * ↑t * (dig 0 t y + g)) = 4 * (↑s * ↑t) * (f * g) - 2 * ↑t * g * (2 * ↑s * (dig 0 s x + f)) - 2 * ↑s * f * (2 * ↑t * (dig 0 t y + g)) -/ ring]
    --> ⊢ |4 * (↑s * ↑t) * (f * g) - 2 * ↑t * g * ↑(int x) - 2 * ↑s * f * ↑(int y)| ≤ ↑(x / 2 * t + s * (y / 2) + s * t)
    grw [abs_sub, abs_sub]; simp only [abs_mul, abs_int]; grw [b, b']; norm_num; /-> ⊢ 4 * (↑s * ↑t) * (1 / 4) + 2 * ↑t * (1 / 2) * ↑(x / 2) + 2 * ↑s * (1 / 2) * ↑(y / 2) ≤ ↑(x / 2) * ↑t + ↑s * ↑(y / 2) + ↑s * ↑t -/ linarith
  --> ⊢ |4 * (↑s * ↑t) * (dig 0 s x * dig 0 t y + (dig 1 s x * dig 0 t y + dig 0 s x * dig 1 t y) / 2 ^ 27) - ↑(int x) * ↑(int y)| ≤ 5 * (↑s * ↑t)
  · rw [show _ - _ = 4 * (s * t) * ((dig 1 s x / 2 ^ 27 - f) * dig 0 t y + dig 0 s x * (dig 1 t y / 2 ^ 27 - g) - f * g) by rw [a, a']; /-> ⊢ … - 2 * ↑s * (dig 0 s x + f) * (2 * ↑t * (dig 0 t y + g)) = … -/ ring]
    --> ⊢ |4 * (↑s * ↑t) * ((dig 1 s x / 2 ^ 27 - f) * dig 0 t y + dig 0 s x * (dig 1 t y / 2 ^ 27 - g) - f * g)| ≤ 5 * (↑s * ↑t)
    grw [abs_mul, abs_sub, abs_add_le]; simp only [abs_mul]; grw [b, b', c, c', d, d']; norm_num; /-> ⊢ 4 * (↑s * ↑t) * (5 / 4) ≤ 5 * (↑s * ↑t) -/ linarith

lemma pos_eq {w y : ℕ} (h : y < w) (i) : (i * w + y) / w = i ∧ (i * w + y) % w = y := (Nat.div_mod_unique (by omega)).2 ⟨by ring, h⟩


section chunks
open n_chunks
variable {F : ℕ → ℕ} {n nB m i j : ℕ}

lemma signed_eq (x) : n_signed x = n_flip (x % 2) (x / 2) := by unfold n_signed n_flip n_xor; /-> ⊢ x / 4 * 2 + (x / 2 % 2 + x % 2) % 2 = if x % 2 = 0 then x / 2 else x / 2 / 2 * 2 + (x / 2 % 2 + 1 % 2) % 2 -/ split <;> omega
def wd (F : ℕ → ℕ) (m i y : ℕ) := F (i * (8 * m) + y) / 2
def sn (F : ℕ → ℕ) (m i y : ℕ) := F (i * (8 * m) + y) % 2
lemma T_eq {y} : T F (i * (8 * m) + y) / 2 = wd F m i y ∧ n_signed (T F (i * (8 * m) + y)) = n_flip (sn F m i y) (wd F m i y) := ⟨rfl, signed_eq _⟩
def Scale (A : ℕ → ℕ) (m s r : ℕ) : Prop := 0 < s ∧ (∀ y < 8 * m, A y / 2 ≤ 2 ^ 27 * s) ∧ ∑ y ∈ range (8 * m), A y / 2 ≤ 2 ^ 27 * s * r
lemma S_spec (F m i) : Scale (wd F m i) m (S F m i / 32) (S F m i % 32) := by
  have e (u) : scan F m 0 i 0 u = ∑ y ∈ range (8 * m), (wd F m i y / 2 - u + u) := sum_congr rfl fun _ h => by rw [if_pos rfl, T_eq.1]; /-> u : ℕ;  h : x✝ ∈ range (8 * m)  ⊢ max (wd F m i x✝ / 2) u = wd F m i x✝ / 2 - u + u -/ omega
  unfold S; extract_lets x s
  --> x s : ℕ
  --> ⊢ Scale (wd F m i) m ((s * 32 + if x = 0 then 0 else x / (134217728 * s) + 1) / 32) ((s * 32 + if x = 0 then 0 else x / (134217728 * s) + 1) % 32)
  have a : ∑ y ∈ range (8 * m), wd F m i y / 2 = x := (e 0).symm
  have b : x / 24 + ∑ y ∈ range (8 * m), (wd F m i y / 2 - x / 24) < 2 ^ 27 * s := by simp only [s, e, sum_add_distrib, sum_const, card_range, smul_eq_mul]; /-> ⊢ … < 2 ^ 27 * ((x / 24 + (∑ y ∈ range (8 * m), (wd F m i y / 2 - x / 24) + 8 * m * (x / 24)) - 8 * m * (x / 24)) / 134217728 + 1) -/ omega
  clear_value s x
  have : x / (134217728 * s) < 24 := Nat.div_lt_of_lt_mul (by omega)
  simp (disch := split <;> omega) only [pos_eq]
  --> ⊢ Scale (wd F m i) m s (if x = 0 then 0 else x / (134217728 * s) + 1)
  refine ⟨by omega, fun y h => ?_, a.trans_le ?_⟩
  --> y : ℕ;  h : y < 8 * m  ⊢ wd F m i y / 2 ≤ 2 ^ 27 * s
  · grw [← single_le_sum (by simp) (mem_range.2 h)] at b; /-> b : x / 24 + (wd F m i y / 2 - x / 24) < 2 ^ 27 * s -/ omega
  --> ⊢ x ≤ 2 ^ 27 * s * if x = 0 then 0 else x / (134217728 * s) + 1
  · split; omega; /-> h✝ : ¬x = 0  ⊢ x ≤ 2 ^ 27 * s * (x / (134217728 * s) + 1) -/ exact (Nat.lt_mul_div_succ x (by omega)).le
lemma dot_le (F m i j) : |∑ y ∈ range (8 * m), (int (wd F m i y) * int (n_flip (sn F m j y) (wd F m j y)) : ℝ)| ≤
    (2 ^ 54 * (min (S F m i % 32) (S F m j % 32) * (S F m i / 32 * (S F m j / 32))) : ℕ) := by
  grw [abs_sum_le_sum_abs]; simp only [abs_mul, abs_int, flip_half]; norm_cast
  --> ⊢ ∑ x ∈ range (8 * m), wd F m i x / 2 * (wd F m j x / 2) ≤ 2 ^ 54 * …
  wlog h : S F m i % 32 ≤ S F m j % 32 generalizing i j with H
  --> H : ∀ (i j : ℕ), S F m i % 32 ≤ S F m j % 32 → ∑ x ∈ range (8 * m), wd F m i x / 2 * (wd F m j x / 2) ≤ 2 ^ 54 * (min (S F m i % 32) (S F m j % 32) * (S F m i / 32 * (S F m j / 32)))
  --> h : ¬S F m i % 32 ≤ S F m j % 32
  · simpa only [mul_comm, min_comm] using H j i (by omega)
  --> h : S F m i % 32 ≤ S F m j % 32
  grw [sum_le_sum fun y h => Nat.mul_le_mul_left _ ((S_spec F m j).2.1 y (mem_range.1 h)), ← Finset.sum_mul, (S_spec F m i).2.2, min_eq_left h]; /-> ⊢ 2 ^ 27 * (S F m i / 32) * (S F m i % 32) * (2 ^ 27 * (S F m j / 32)) ≤ 2 ^ 54 * (S F m i % 32 * (S F m i / 32 * (S F m j / 32))) -/ linarith only

variable (hi : i < n) (hj : j < nB)
include hi hj
lemma raw_eq (a b) (h : a < 2 ∧ b < 2) : int (raw F n nB m (a * (n + nB) + i) (b * (n + nB) + (n + j))) =
    ∑ y ∈ range (8 * m), dig (a * (n + nB)) (S F m i / 32) (wd F m i y) * dig (b * (n + nB)) (S F m j / 32) (n_flip (sn F m j y) (wd F m j y)) := by
  have w (a s x y) : n_word a s x y = Kn.pack (limb a s x) (limb a s y) := by unfold n_word limb n_lift Kn.pack; split_ifs <;> rfl
  let x (y) := limb (a * (n + nB)) (S F m i / 32) (wd F m i y); let z (y) := limb (b * (n + nB)) (S F m j / 32) (n_flip (sn F m j y) (wd F m j y))
  have lx (y hy) : x y < 2 ^ 31 := (limb_lt ((S_spec ..).2.1 y hy) (S_spec ..).1 _).trans_lt (by simp)
  have lz (y hy) : z y < 2 ^ 31 := (limb_lt ((flip_half ..).trans_le ((S_spec ..).2.1 y hy)) (S_spec ..).1 _).trans_lt (by simp)
  have e {a i N} (ha : a < 2) (hi : i < N) : (if a * N + i < N then a * N + i else a * N + i - N) = i := by interval_cases a <;> simp [hi]
  have p (k) (hk : k < 4 * m) : P F n nB m ((a * (n + nB) + i) * (4 * m) + k) = Kn.pack (x (2 * k)) (x (2 * k + 1)) ∧
      P F n nB m ((b * (n + nB) + (n + j)) * (4 * m) + k) = Kn.pack (z (2 * k + 1)) (z (2 * k)) := by
    simp (disch := omega) only [P, P.word, pos_eq hk, ↓e, w, add_assoc (_ * (8 * m)), T_eq]; simp [hi, hj, x, z, show ¬n + nB ≤ i by omega]
  have r {r} (h : ∀ k < 4 * m, ∃ a b, P F n nB m (r * (4 * m) + k) = Kn.pack a b ∧ a < 2 ^ 31) :
      R F n nB m r = ∑ k ∈ range (4 * m), Kn.corr (P F n nB m (r * (4 * m) + k)) 67108864 := by
    apply Nat.sub_eq_of_eq_add; rw [K, Kn.win_eq, show 18014398509481984 * m = ∑ _ ∈ range (4 * m), 2 ^ 52 by simp; ring, ← sum_add_distrib]
    --> ⊢ ∑ k ∈ range (4 * m), Kn.cross (P F n nB m (r * (4 * m) + k) + P F n nB m (2 * (n + nB) * (4 * m) + k)) = ∑ x ∈ range (4 * m), (Kn.corr (P F n nB m (r * (4 * m) + x)) 67108864 + 2 ^ 52)
    refine sum_congr rfl fun k hk => ?_; rw [mem_range] at hk; obtain ⟨a, b, e, l⟩ := h k hk
    --> h✝ : a✝ < 2 ∧ b✝ < 2
    --> p : ∀ k < 4 * m, P F n nB m ((a✝ * (n + nB) + i) * (4 * m) + k) = Kn.pack (x (2 * k)) (x (2 * k + 1)) ∧ P F n nB m ((b✝ * (n + nB) + (n + j)) * (4 * m) + k) = Kn.pack (z (2 * k + 1)) (z (2 * k))
    --> k : ℕ;  hk : k < 4 * m;  e : P F n nB m (r * (4 * m) + k) = Kn.pack a b;  l : a < 2 ^ 31
    --> ⊢ … = Kn.corr (P F n nB m (r * (4 * m) + k)) 67108864 + 2 ^ 52
    rw [e, Kn.corr_pack (by omega), show P F n nB m _ = Kn.pack 67108864 67108864 by simp (disch := omega) only [P, pos_eq hk, if_neg]; rfl, Kn.cross_pack (by omega)]; /-> ⊢ (b + 67108864) * (a + 67108864) = b * a + 67108864 * (b + a) + 2 ^ 52 -/ ring
  refine Eq.trans ?_ (Kn.win_signed x z _ _ (p · · |>.1) (p · · |>.2) lx lz).symm
  --> ⊢ … = ↑(Kn.win (P F n nB m) ((a * (n + nB) + i) * (4 * m)) (P F n nB m) ((b * (n + nB) + (n + j)) * (4 * m)) m + 8 * m * 67108864 * 67108864) - ↑(∑ k ∈ range (4 * m), Kn.corr (P F n nB m ((a * (n + nB) + i) * (4 * m) + k)) 67108864) - ↑(∑ k ∈ range (4 * m), Kn.corr (P F n nB m ((b * (n + nB) + (n + j)) * (4 * m) + k)) 67108864)
  rw [raw, int_sub, K, r fun k h => ⟨_, _, (p k h).1, lx _ (by omega)⟩, r fun k h => ⟨_, _, (p k h).2, lz _ (by omega)⟩]; push_cast; ring

lemma term_le (hm : m ≤ 128) (tol : ℕ) :
    |int (term F n nB m i j tol) * 2 ^ 48 - ∑ y ∈ range (8 * m), (int (wd F m i y) * int (n_flip (sn F m j y) (wd F m j y)) : ℝ)| ≤ ((2 ^ 48 * (tol + 3) : ℕ) : ℝ) := by
  obtain ⟨s0, s1, s2⟩ := S_spec F m i; obtain ⟨t0, t1, t2⟩ := S_spec F m j
  --> s0 : 0 < S F m i / 32;  s1 : ∀ y < 8 * m, wd F m i y / 2 ≤ 2 ^ 27 * (S F m i / 32)
  --> s2 : ∑ y ∈ range (8 * m), wd F m i y / 2 ≤ 2 ^ 27 * (S F m i / 32) * (S F m i % 32)
  --> t0 : 0 < S F m j / 32;  t1 : ∀ y < 8 * m, wd F m j y / 2 ≤ 2 ^ 27 * (S F m j / 32)
  --> t2 : ∑ y ∈ range (8 * m), wd F m j y / 2 ≤ 2 ^ 27 * (S F m j / 32) * (S F m j % 32)
  have r := raw_eq (F := F) (m := m) hi hj; have z := dot_le F m i j
  --> r : ∀ (a b : ℕ), a < 2 ∧ b < 2 → ↑(int (raw F n nB m (a * (n + nB) + i) (b * (n + nB) + (n + j)))) = ∑ y ∈ range (8 * m), dig (a * (n + nB)) (S F m i / 32) (wd F m i y) * dig (b * (n + nB)) (S F m j / 32) (n_flip (sn F m j y) (wd F m j y))
  --> z : |∑ y ∈ range (8 * m), ↑(int (wd F m i y)) * ↑(int (n_flip (sn F m j y) (wd F m j y)))| ≤ ↑(2 ^ 54 * (min (S F m i % 32) (S F m j % 32) * (S F m i / 32 * (S F m j / 32))))
  rw [term, term.limbs]
  generalize S F m i / 32 = s, S F m j / 32 = t, S F m i % 32 = a, S F m j % 32 = b at *
  --> s t a b : ℕ;  s0 : 0 < s;  s1 : ∀ y < 8 * m, wd F m i y / 2 ≤ 2 ^ 27 * s
  --> s2 : ∑ y ∈ range (8 * m), wd F m i y / 2 ≤ 2 ^ 27 * s * a;  t0 : 0 < t
  --> t1 : ∀ y < 8 * m, wd F m j y / 2 ≤ 2 ^ 27 * t
  --> t2 : ∑ y ∈ range (8 * m), wd F m j y / 2 ≤ 2 ^ 27 * t * b
  --> r : ∀ (a b : ℕ), a < 2 ∧ b < 2 → … = ∑ y ∈ range (8 * m), dig (a * (n + nB)) s (wd F m i y) * dig (b * (n + nB)) t (n_flip (sn F m j y) (wd F m j y))
  --> z : … ≤ ↑(2 ^ 54 * (min a b * (s * t)))  ⊢ (long)
  have fin (k x : ℕ) (D : ℝ) (h : |k * int x - D| ≤ (2 ^ 48 * (tol + 1) : ℕ)) : |int (n_mul (2 * k) x) * 2 ^ 48 - D| ≤ ((2 ^ 48 * (tol + 3) : ℕ) : ℝ) := by
    have e := int_mul (2 * k) x; rw [show int (2 * k) = k by simp [int]] at e; rify at e h ⊢; grw [abs_sub_le _ (k * int x : ℝ), h]; /-> e : |↑(int (n_mul (2 * k) x)) * 2 ^ 48 - ↑k * ↑(int x)| ≤ 2 ^ 49;  h : |↑k * ↑(int x) - D| ≤ 2 ^ 48 * (↑tol + 1)  ⊢ |↑(int (n_mul (2 * k) x)) * 2 ^ 48 - ↑k * ↑(int x)| + 2 ^ 48 * (↑tol + 1) ≤ 2 ^ 48 * (↑tol + 3) -/ linarith only [e]
  split; grw [show int 0 = 0 from rfl, Int.cast_zero, zero_mul, zero_sub, abs_neg, z, Nat.cast_le]; /-> h✝ : min a b * (s * t) ≤ tol / 64  ⊢ 2 ^ 54 * (min a b * (s * t)) ≤ 2 ^ 48 * (tol + 3) -/ omega
  --> h✝ : ¬min a b * (s * t) ≤ tol / 64
  --> ⊢ |↑(int (if (m + 1) * (s * t / 17179869184 + 1) / 256 ≤ tol then n_mul (8 * (s * t)) (if ((a + b) * (s * t) + s * t / 131072) / 2097152 - tol = 0 then raw F n nB m i (n + j) else n_add (raw F n nB m i (n + j)) (n_shr (n_add (raw F n nB m (n + nB + i) (n + j)) (raw F n nB m i (n + nB + (n + j)))))) else n_add (slow F m 1 i j (s * t)) (n_mul 2 (slow F m 2 i j (s * t))))) * 2 ^ 48 - …| ≤ ↑(2 ^ 48 * (tol + 3))
  clear z; split <;> rename_i c; swap
  --> c : ¬(m + 1) * (s * t / 17179869184 + 1) / 256 ≤ tol
  --> ⊢ |↑(int (n_add (slow F m 1 i j (s * t)) (n_mul 2 (slow F m 2 i j (s * t))))) * 2 ^ 48 - …| ≤ ↑(2 ^ 48 * (tol + 3))
  · have (k) (h : k ≠ 0) : int (slow F m k i j (s * t)) = ∑ y ∈ range (8 * m), int ((if k < 2 then n_mul else n_rem) (wd F m i y) (n_flip (sn F m j y) (wd F m j y))) := by
      rw [slow, int_sub, sub_eq_iff_eq_add', show ∀ u, 1073741832 * m * u = ∑ _ ∈ range (8 * m), 134217729 * u by intro; simp; ring, scan, Nat.cast_sum, Nat.cast_sum, ← sum_add_distrib]
      --> ⊢ ∑ x ∈ range (8 * m), ↑(if k = 0 then max (T F (i * (8 * m) + x) / 2 / 2) (s * t / 2097152 + 4194304) else n_slow k (s * t / 2097152 + 4194304) (T F (i * (8 * m) + x) / 2) (n_signed (T F (j * (8 * m) + x)))) = ∑ x ∈ range (8 * m), (↑(134217729 * (s * t / 2097152 + 4194304)) + int ((if k < 2 then n_mul else n_rem) (wd F m i x) (n_flip (sn F m j x) (wd F m j x))))
      refine sum_congr rfl fun y l => ?_; rw [mem_range] at l
      --> y : ℕ;  l : y < 8 * m
      --> ⊢ ↑(if k = 0 then max (T F (i * (8 * m) + y) / 2 / 2) (s * t / 2097152 + 4194304) else n_slow k (s * t / 2097152 + 4194304) (T F (i * (8 * m) + y) / 2) (n_signed (T F (j * (8 * m) + y)))) = … + int ((if k < 2 then n_mul else n_rem) (wd F m i y) (n_flip (sn F m j y) (wd F m j y)))
      obtain ⟨-, a, b⟩ := int_rem (wd F m i y) (n_flip (sn F m j y) (wd F m j y)); grw [flip_half, s1 y l, t1 y l, mul_mul_mul_comm] at b
      --> s2 : ∑ y ∈ range (8 * m), wd F m i y / 2 ≤ 2 ^ 27 * s * a✝
      --> t2 : ∑ y ∈ range (8 * m), wd F m j y / 2 ≤ 2 ^ 27 * t * b✝;  h✝ : ¬min a✝ b✝ * (s * t) ≤ tol / 64
      --> a : n_rem (wd F m i y) (n_flip (sn F m j y) (wd F m j y)) / 2 ≤ 2 ^ 49
      --> b : n_mul (wd F m i y) (n_flip (sn F m j y) (wd F m j y)) / 2 * 2 ^ 48 ≤ 2 ^ 27 * 2 ^ 27 * (s * t)
      rw [if_neg h, T_eq.1, T_eq.2, n_slow, lift_eq (by rw [Nat.add_comm]; split <;> omega), _root_.ite_apply, _root_.ite_apply]; /-> ⊢ 134217729 * ↑(s * t / 2097152 + 4194304) + int (if k < 2 then n_mul (wd F m i y) (n_flip (sn F m j y) (wd F m j y)) else n_rem (wd F m i y) (n_flip (sn F m j y) (wd F m j y))) = … + int (if k < 2 then n_mul (wd F m i y) (n_flip (sn F m j y) (wd F m j y)) else n_rem (wd F m i y) (n_flip (sn F m j y) (wd F m j y))) -/ rfl
    convert fin 1 (slow F m 2 i j (s * t)) (int (slow F m 2 i j (s * t))) (by simp; positivity) using 2
    --> ⊢ … = ↑(int (n_mul (2 * 1) (slow F m 2 i j (s * t)))) * 2 ^ 48 - ↑(int (slow F m 2 i j (s * t)))
    simp only [int_add, ← Int.cast_mul, ← (int_rem ..).1]; simp [this, sum_add_distrib, ← Finset.sum_mul]; ring
  --> c : (m + 1) * (s * t / 17179869184 + 1) / 256 ≤ tol
  --> ⊢ |↑(int (n_mul (8 * (s * t)) …)) * 2 ^ 48 - …| ≤ ↑(2 ^ 48 * (tol + 3))
  have d (y hy) := digit_mul (s1 y (mem_range.1 hy)) s0 ((flip_half (sn F m j y) _).trans_le (t1 y (mem_range.1 hy))) t0
  have d1 := (abs_sum_le_sum_abs ..).trans (sum_le_sum fun y hy => (d y hy).1)
  --> d1 : |∑ i_1 ∈ range (8 * m), (4 * (↑s * ↑t) * (dig 0 s (wd F m i i_1) * dig 0 t (n_flip (sn F m j i_1) (wd F m j i_1))) - ↑(int (wd F m i i_1)) * ↑(int (n_flip (sn F m j i_1) (wd F m j i_1))))| ≤ ∑ i_1 ∈ range (8 * m), ↑(wd F m i i_1 / 2 * t + s * (n_flip (sn F m j i_1) (wd F m j i_1) / 2) + s * t)
  have d2 := (abs_sum_le_sum_abs ..).trans (sum_le_sum fun y hy => (d y hy).2)
  --> d2 : |∑ i_1 ∈ range (8 * m), (4 * (↑s * ↑t) * (dig 0 s (wd F m i i_1) * dig 0 t (n_flip (sn F m j i_1) (wd F m j i_1)) + (dig 1 s (wd F m i i_1) * dig 0 t (n_flip (sn F m j i_1) (wd F m j i_1)) + dig 0 s (wd F m i i_1) * dig 1 t (n_flip (sn F m j i_1) (wd F m j i_1))) / 2 ^ 27) - ↑(int (wd F m i i_1)) * ↑(int (n_flip (sn F m j i_1) (wd F m j i_1))))| ≤ ∑ i ∈ range (8 * m), 5 * (↑s * ↑t)
  simp only [show ∀ a s x, dig (a * (n + nB)) s x = dig a s x by simp [dig, limb, show n ≠ 0 by omega]] at r
  --> r : ∀ (a b : ℕ), a < 2 ∧ b < 2 → … = ∑ x ∈ range (8 * m), dig a s (wd F m i x) * dig b t (n_flip (sn F m j x) (wd F m j x))
  simp (disch := omega) only [sum_sub_distrib, sum_add_distrib, ← Finset.mul_sum, ← Finset.sum_mul, ← sum_div, ← r, ← Nat.cast_sum,
    zero_mul, one_mul, zero_add, sum_const, card_range, nsmul_eq_mul, flip_half, Nat.cast_id] at d1 d2
  --> d1 : |4 * (↑s * ↑t) * ↑(int (raw F n nB m i (n + j))) - ∑ x ∈ range (8 * m), ↑(int (wd F m i x)) * ↑(int (n_flip (sn F m j x) (wd F m j x)))| ≤ ↑((∑ i_1 ∈ range (8 * m), wd F m i i_1 / 2) * t + s * ∑ i ∈ range (8 * m), wd F m j i / 2 + s * (8 * m * t))
  --> d2 : |4 * (↑s * ↑t) * (↑(int (raw F n nB m i (n + j))) + (↑(int (raw F n nB m (n + nB + i) (n + j))) + ↑(int (raw F n nB m i (n + nB + (n + j))))) / 2 ^ 27) - ∑ x ∈ range (8 * m), ↑(int (wd F m i x)) * ↑(int (n_flip (sn F m j x) (wd F m j x)))| ≤ 5 * (↑s * ↑(8 * m * t))
  grw [s2, t2] at d1; clear d r
  --> d1 : … ≤ ↑(2 ^ 27 * s * a * t + s * (2 ^ 27 * t * b) + s * (8 * m * t))
  rw [show 8 * (s * t) = 2 * (4 * (s * t)) by ring]; apply fin; split_ifs with h
  --> h : ((a + b) * (s * t) + s * t / 131072) / 2097152 - tol = 0
  --> ⊢ |↑(4 * (s * t)) * ↑(int (raw F n nB m i (n + j))) - …| ≤ ↑(2 ^ 48 * (tol + 1))
  · refine le_trans (by simp only [Nat.cast_mul]; rfl) (d1.trans (Nat.cast_le.2 ?_))
    --> ⊢ 2 ^ 27 * s * a * t + s * (2 ^ 27 * t * b) + s * (8 * m * t) ≤ 2 ^ 48 * (tol + 1)
    linarith only [show (a + b) * (s * t) * 2 ^ 17 + s * t ≤ 2 ^ 38 * (tol + 1) by omega, Nat.mul_le_mul_left (s * t) hm]
  --> h : ¬((a + b) * (s * t) + s * t / 131072) / 2097152 - tol = 0
  --> ⊢ |↑(4 * (s * t)) * ↑(int (n_add (raw F n nB m i (n + j)) …)) - …| ≤ ↑(2 ^ 48 * (tol + 1))
  · have e := mul_le_mul_of_nonneg_left (int_shr (n_add (raw F n nB m (n + nB + i) (n + j)) (raw F n nB m i (n + nB + (n + j))))) (abs_nonneg (s * t : ℤ))
    --> e : |↑s * ↑t| * |int (n_shr (n_add (raw F n nB m (n + nB + i) (n + j)) (raw F n nB m i (n + nB + (n + j))))) * 2 ^ 27 - int (n_add (raw F n nB m (n + nB + i) (n + j)) (raw F n nB m i (n + nB + (n + j))))| ≤ |↑s * ↑t| * 2 ^ 27
    replace c : (40 * m + 4) * (s * t) ≤ 2 ^ 48 * (tol + 1) := by
      nlinarith only [Nat.lt_mul_of_div_lt (Nat.lt_succ_of_le c) (by simp), m.zero_le, show s * t ≤ 17179869184 * (s * t / 17179869184 + 1) by omega]
    rw [← abs_mul, abs_of_nonneg (a := (s * t : ℤ)) (by positivity)] at e; rw [int_add] at e ⊢; rify at c e d2 ⊢
    --> c : (40 * ↑m + 4) * (↑s * ↑t) ≤ 2 ^ 48 * (↑tol + 1)
    --> e : |↑s * ↑t * (↑(int …) * 2 ^ 27 - (↑(int (raw F n nB m (n + nB + i) (n + j))) + ↑(int (raw F n nB m i (n + nB + (n + j))))))| ≤ ↑s * ↑t * 2 ^ 27
    --> d2 : … ≤ 5 * (↑s * (8 * ↑m * ↑t))
    --> ⊢ |4 * (↑s * ↑t) * (↑(int (raw F n nB m i (n + j))) + ↑(int …)) - …| ≤ 2 ^ 48 * (↑tol + 1)
    rw [abs_le] at e d2 ⊢; constructor <;> linarith only [c, e, d2]
omit hi hj

/-- `z` is the dot product of `a` and `b` with the signs `s`, up to `tol` units. -/
def Dot {ι : Type} [Fintype ι] (z tol : ℕ) (a s b : ι → ℕ) : Prop := l2 (n_val <| a ·) ≤ 4096 → l2 (n_val <| b ·) ≤ 4096 →
  |n_val z - ∑ x, n_val (a x) * (sg (s x) * n_val (b x))| ≤ tol / 2 ^ 48 + l2 (n_val <| a ·) * l2 (n_val <| b ·) / 2 ^ 40
def Dot' {ι : Type} [Fintype ι] (z tol : ℕ) (a s b : ι → ℕ) : Prop := |n_val z - ∑ x, n_val (a x) * (sg (s x) * n_val (b x))| ≤ tol / 2 ^ 48

theorem chunks_dot {cnt} (hi : i + cnt ≤ n) (hj : j + cnt ≤ nB) (hm : m ≤ 128) (tol) : Dot' (dot F n nB m i j cnt tol) (cnt * (tol + 3))
    (fun x : Fin cnt × Fin (8 * m) => wd F m (i + x.1) x.2) (fun x => sn F m (j + x.1) x.2) fun x => wd F m (j + x.1) x.2 := by
  have l (t : Fin cnt) := term_le (F := F) (show i + t < n by omega) (show j + t < nB by omega) hm tol
  --> l : ∀ (t : Fin cnt), |↑(int (term F n nB m (i + ↑t) (j + ↑t) tol)) * 2 ^ 48 - ∑ y ∈ range (8 * m), ↑(int (wd F m (i + ↑t) y)) * ↑(int (n_flip (sn F m (j + ↑t) y) (wd F m (j + ↑t) y)))| ≤ ↑(2 ^ 48 * (tol + 3))
  have e : int (dot F n nB m i j cnt tol) = ∑ t : Fin cnt, int (term F n nB m (i + t) (j + t) tol) := by
    unfold dot; split_ifs with h; subst h; /-> hi : i + 1 ≤ n;  hj : j + 1 ≤ nB;  l : ∀ (t : Fin 1), …  ⊢ int (term F n nB m i j tol) = ∑ t, int (term F n nB m (i + ↑t) (j + ↑t) tol) -/ simp
    --> h : ¬cnt = 1  ⊢ int (n_mk (dot.many F n nB m i j cnt tol 1) (dot.many F n nB m i j cnt tol 0)) = …
    simp only [int_sub, dot.many, sum_range, Nat.cast_sum, ← sum_sub_distrib, if_true, one_ne_zero, if_false]; congr! 1 with t
    --> t : Fin cnt;  a✝ : t ∈ univ
    --> ⊢ ↑(n_lift ((S F m (i + ↑t) / 32 * (S F m (j + ↑t) / 32) + tol) / 65536 + 1) …) - ↑(n_lift ((S F m (i + ↑t) / 32 * (S F m (j + ↑t) / 32) + tol) / 65536 + 1) 0) = int (term F n nB m (i + ↑t) (j + ↑t) tol)
    have := (abs_add_le ..).trans (add_le_add (l t) (dot_le F m (i + t) (j + t)))
    --> this : |↑(int (term F n nB m (i + ↑t) (j + ↑t) tol)) * 2 ^ 48 - ∑ y ∈ range (8 * m), ↑(int (wd F m (i + ↑t) y)) * ↑(int (n_flip (sn F m (j + ↑t) y) (wd F m (j + ↑t) y))) + ∑ y ∈ range (8 * m), ↑(int (wd F m (i + ↑t) y)) * ↑(int (n_flip (sn F m (j + ↑t) y) (wd F m (j + ↑t) y)))| ≤ ↑(2 ^ 48 * (tol + 3)) + ↑(2 ^ 54 * (min (S F m (i + ↑t) % 32) (S F m (j + ↑t) % 32) * (S F m (i + ↑t) / 32 * (S F m (j + ↑t) / 32))))
    rw [sub_add_cancel, abs_mul, abs_int] at this; norm_cast at this; grw [min_le_left, (Nat.mod_lt _ (by simp)).le] at this
    --> this : term F n nB m (i + ↑t) (j + ↑t) tol / 2 * 2 ^ 48 ≤ 2 ^ 48 * (tol + 3) + 2 ^ 54 * (32 * …)
    rw [lift_eq (by omega), lift_eq (by omega), show int 0 = 0 from rfl]; /-> ⊢ 134217729 * ↑… + … - (134217729 * ↑((S F m (i + ↑t) / 32 * (S F m (j + ↑t) / 32) + tol) / 65536 + 1) + 0) = int (term F n nB m (i + ↑t) (j + ↑t) tol) -/ ring
  have := (abs_sum_le_sum_abs _ univ).trans (sum_le_sum fun t _ => l t)
  --> this : |∑ i_1, (↑(int (term F n nB m (i + ↑i_1) (j + ↑i_1) tol)) * 2 ^ 48 - ∑ y ∈ range (8 * m), ↑(int (wd F m (i + ↑i_1) y)) * ↑(int (n_flip (sn F m (j + ↑i_1) y) (wd F m (j + ↑i_1) y))))| ≤ ∑ i, ↑(2 ^ 48 * (tol + 3))
  simp only [Dot', ← val_flip, Fintype.sum_prod_type]; simp only [val_eq, e, div_mul_div_comm, ← sum_div]
  --> ⊢ |↑(∑ t, int (term F n nB m (i + ↑t) (j + ↑t) tol)) / 2 ^ 48 - (∑ i_1, ∑ i_2, ↑(int (wd F m (i + ↑i_1) ↑i_2)) * ↑(int (n_flip (sn F m (j + ↑i_1) ↑i_2) (wd F m (j + ↑i_1) ↑i_2)))) / (2 ^ 48 * 2 ^ 48)| ≤ ↑(cnt * (tol + 3)) / 2 ^ 48
  simp [sum_range, ← Finset.sum_mul] at this; push_cast; rw [abs_le] at this ⊢; constructor <;> linarith only [this]
end chunks

/-- `x` lists the numbers below `n` once each. -/
def Enum {ι : Type} [Fintype ι] (n : ℕ) (x : ι → ℕ) : Prop := ∀ f : ℕ → ℝ, ∑ z, f (x z) = ∑ z ∈ range n, f z

variable {ι κ ξ : Type} [Fintype ι] [Fintype κ] [Fintype ξ] {A : ℕ → ℕ → ℕ} {neg : ℕ → ℕ} {n nB h i j : ℕ} {x : ξ → ℕ}

lemma cell_eq (x s) : (2 * x + min s 1) / 2 = x ∧ sg ((2 * x + min s 1) % 2) = sg s := ⟨by omega, if_congr (by omega) rfl rfl⟩
lemma sum_par (hx : Enum (2 * h) x) (ev : ∀ i < n, ∀ z < 2 * h, (i + z) % 2 = 1 → n_val (A i z) = 0) (hi : i < n) (hj : j < n) :
    ∑ z, n_val (A i (x z)) * (sg (neg (x z)) * n_val (A j (x z))) =
    if (i + j) % 2 = 0 then ∑ z ∈ range h, n_val (A i (2 * z + i % 2)) * (sg (neg (2 * z + j % 2)) * n_val (A j (2 * z + j % 2))) else 0 := by
  rw [hx fun z => n_val (A i z) * (sg (neg z) * n_val (A j z)), Kn.sum_pairs, ite_sum_zero]; congr! 1 with z hz; rw [mem_range] at hz
  --> z : ℕ;  hz : z < h
  --> ⊢ n_val (A i (2 * z)) * (sg (neg (2 * z)) * n_val (A j (2 * z))) + n_val (A i (2 * z + 1)) * (sg (neg (2 * z + 1)) * n_val (A j (2 * z + 1))) = if (i + j) % 2 = 0 then … else 0
  rcases i.mod_two_eq_zero_or_one with a | a <;> rcases j.mod_two_eq_zero_or_one with b | b <;> simp (disch := omega) only [ev] <;> simp [a, b, Nat.add_mod]
theorem prod_dot' (hx : Enum (2 * h) x) (ev : ∀ i < n, ∀ z < 2 * h, (i + z) % 2 = 1 → n_val (A i z) = 0) (hB : nB ≤ n) (hi : i < n) (hj : j < nB) (tol) :
    Dot' (n_prod.out A neg n nB h tol i j) (tol + 3 + h / 256) (A i <| x ·) (neg <| x ·) (A j <| x ·) := by
  rw [Dot', sum_par hx ev hi (by omega)]; unfold n_prod.out; extract_lets c; split; swap; simp [val_zero]; /-> c : ℕ;  h✝ : ¬(i + j) % 2 = 0  ⊢ 0 ≤ (↑tol + 3 + ↑(h / 256)) / 2 ^ 48 -/ positivity
  --> c : ℕ;  h✝ : (i + j) % 2 = 0
  --> ⊢ |n_val (n_prod.dot A neg n nB h (i * c) (j * c) c (tol / c)) - ∑ z ∈ range h, n_val (A i (2 * z + i % 2)) * (sg (neg (2 * z + j % 2)) * n_val (A j (2 * z + j % 2)))| ≤ ↑(tol + 3 + h / 256) / 2 ^ 48
  have c0 : 0 < c := Nat.succ_pos _
  let m := (h + (8 * c - 1)) / (8 * c)
  have le : h ≤ c * (8 * m) := by
    have : _ < 8 * c * (m + 1) := Nat.lt_mul_div_succ (h + (8 * c - 1)) (by omega); /-> this : h + (8 * c - 1) < 8 * c * (m + 1) -/ grind
  have d := chunks_dot (F := n_prod.entry A neg h) (m := m) (show i * c + c ≤ n * c by nlinarith)
    (show j * c + c ≤ nB * c by nlinarith) (Nat.le_of_lt_succ (Nat.div_lt_of_lt_mul (by omega))) (tol / c)
  --> d : Dot' (n_chunks.dot (n_prod.entry A neg h) (n * c) (nB * c) m (i * c) (j * c) c (tol / c)) (c * (tol / c + 3)) (fun x => wd (n_prod.entry A neg h) m (i * c + ↑x.1) ↑x.2) (fun x => sn (n_prod.entry A neg h) m (j * c + ↑x.1) ↑x.2) fun x => wd (n_prod.entry A neg h) m (j * c + ↑x.1) ↑x.2
  refine le_of_eq_of_le ?_ (d.trans (by have := Nat.mul_div_le tol c; gcongr (?_ : ℕ) / _; rw [mul_add]; /-> this : c * (tol / c) ≤ tol  ⊢ c * (tol / c) + c * 3 ≤ tol + 3 + h / 256 -/ omega))
  --> ⊢ … = |n_val (n_chunks.dot (n_prod.entry A neg h) (n * c) (nB * c) m (i * c) (j * c) c (tol / c)) - ∑ x, n_val ((fun x => wd (n_prod.entry A neg h) m (i * c + ↑x.1) ↑x.2) x) * (sg ((fun x => sn (n_prod.entry A neg h) m (j * c + ↑x.1) ↑x.2) x) * n_val ((fun x => wd (n_prod.entry A neg h) m (j * c + ↑x.1) ↑x.2) x))|
  refine congr(|_ - $(?_)|); rw [← inter_eq_right.2 (range_mono le), ← sum_ite_mem, sum_range, ← finProdFinEquiv.sum_comp]; congr! 1 with z
  --> z : Fin c × Fin (8 * m);  a✝ : z ∈ univ
  --> ⊢ (if ↑(finProdFinEquiv z) ∈ range h then n_val (A i (2 * ↑(finProdFinEquiv z) + i % 2)) * (sg (neg (2 * ↑(finProdFinEquiv z) + j % 2)) * n_val (A j (2 * ↑(finProdFinEquiv z) + j % 2))) else 0) = n_val (… z) * (sg (… z) * n_val (… z))
  have this (i) : (i * c + z.1) * (8 * m) + z.2 = i * (c * (8 * m)) + finProdFinEquiv z := by simp; /-> ⊢ (i * c + ↑z.1) * (8 * m) + ↑z.2 = i * (c * (8 * m)) + (↑z.2 + 8 * m * ↑z.1) -/ ring
  simp only [wd, sn, this, n_prod.entry, show h / 1024 + 1 = c from rfl, show (h + (8 * c - 1)) / (8 * c) = m from rfl, pos_eq (Fin.isLt _),
    show ∀ z i, 2 * z + i % 2 < 2 * h ↔ z < h by omega, mem_range]
  split; simp only [cell_eq]; /-> h✝ : ¬↑(finProdFinEquiv z) < h  ⊢ 0 = n_val (0 / 2) * (sg (0 % 2) * n_val (0 / 2)) -/ simp [val_zero]
theorem prod_dot (hx : Enum (2 * h) x) (ev : ∀ i < n, ∀ z < 2 * h, (i + z) % 2 = 1 → n_val (A i z) = 0) (hB : nB ≤ n) (hi : i < n) (hj : j < nB) (tol) :
    Dot (n_prod.out A neg n nB h tol i j) (tol + 3 + h / 256) (A i <| x ·) (neg <| x ·) (A j <| x ·) := fun _ _ =>
  le_add_of_le_of_nonneg (prod_dot' hx ev hB hi hj tol) (by unfold l2; /-> ⊢ 0 ≤ √(∑ i_1, (fun x_1 => n_val ((fun x_2 => A i (x x_2)) x_1)) i_1 ^ 2) * √(∑ i, (fun x_1 => n_val ((fun x_2 => A j (x x_2)) x_1)) i ^ 2) / 2 ^ 40 -/ positivity)

/-- The matrix of a table of words. -/
def mat (f : ι → κ → ℕ) : Matrix ι κ ℝ := of fun i j => n_val (f i j)

theorem Dot.norm {C : ι → κ → ℕ} {A : ι → ξ → ℕ} {B : κ → ξ → ℕ} {s tol} (h : ∀ i j, Dot (C i j) tol (A i) s (B j)) (a : ‖mat A‖ ≤ 4096) (b : ‖mat B‖ ≤ 4096) :
    ‖mat C - mat A * of fun x j => sg (s x) * mat B j x‖ ≤ √(Fintype.card ι * Fintype.card κ : ℕ) * (tol / 2 ^ 48) + ‖mat A‖ * ‖mat B‖ / 2 ^ 40 := by
  rw [norm_l2]
  --> ⊢ (l2 fun p => (mat C - …) p.1 p.2) ≤ …
  refine (l2_abs_le fun p : ι × κ => h p.1 p.2 ((row_le (mat A) _).trans a) ((row_le (mat B) _).trans b)).trans ?_
  --> ⊢ (l2 fun p => ↑tol / 2 ^ 48 + ((l2 fun x => n_val (A p.1 x)) * l2 fun x => n_val (B p.2 x)) / 2 ^ 40) ≤ …
  grw [l2_add_le, l2_const (by positivity), Fintype.card_prod]; gcongr
  --> ⊢ (l2 fun p => …) ≤ ‖mat A‖ * ‖mat B‖ / 2 ^ 40
  refine le_of_sq_le_sq (le_of_eq ?_) (by positivity)
  --> ⊢ … ^ 2 = (‖mat A‖ * ‖mat B‖ / 2 ^ 40) ^ 2
  simp only [l2_sq, mul_pow, div_pow, norm2, ← sum_div, Fintype.sum_prod_type, ← Finset.sum_mul_sum]; /-> ⊢ ((∑ i, ∑ x, n_val (A i x) ^ 2) * ∑ j, ∑ x, n_val (B j x) ^ 2) / (2 ^ 40) ^ 2 = ((∑ i, ∑ j, mat A i j ^ 2) * ∑ i, ∑ j, mat B i j ^ 2) / (2 ^ 40) ^ 2 -/ rfl

lemma prod_odd (p : (i + j) % 2 = 1) (tol) : n_prod.out A neg n nB h tol i j = 0 := if_neg (by omega)

lemma xor_lt (e : n % 2 = 0) (h : j < n) (i) : n_xor i j < n := by unfold n_xor; /-> ⊢ j / 2 * 2 + (j % 2 + i % 2) % 2 < n -/ omega
lemma xor_xor (i j) : n_xor i (n_xor i j) = j := by unfold n_xor; /-> ⊢ (j / 2 * 2 + (j % 2 + i % 2) % 2) / 2 * 2 + ((j / 2 * 2 + (j % 2 + i % 2) % 2) % 2 + i % 2) % 2 = j -/ omega
lemma ix_eq : n_ix = fun n i j => i * n + n_xor i j := rfl
lemma ix_hi (e : n % 2 = 0) (h : j < n) : n_ix n i j / n = i := (pos_eq (xor_lt e h i) i).1
lemma ix_lo (e : n % 2 = 0) (h : j < n) : n_lo n (n_ix n i j) = j := by simp only [n_lo, ix_eq, pos_eq (xor_lt e h i), xor_xor]
lemma ix_lt (e : n % 2 = 0) (h : j < n) {m} : n_ix n i j < m * n ↔ i < m := by rw [← Nat.div_lt_iff_lt_mul (by omega), ix_hi e h]
lemma ix_par (e : n % 2 = 0) : n_ix n i j % 2 = (i + j) % 2 := by
  have := Nat.mul_mod i n 2; rw [e] at this; unfold n_ix; /-> this : i * n % 2 = i % 2 * 0 % 2  ⊢ (i * n + (j / 2 * 2 + (j % 2 + i % 2) % 2)) % 2 = (i + j) % 2 -/ omega
lemma ix_eta (n r) : n_ix n (r / n) (n_lo n r) = r := by simp only [ix_eq, n_lo, xor_xor, Nat.div_add_mod']
lemma lo_par (e : n % 2 = 0) (r) : (r / n + n_lo n r) % 2 = r % 2 := by rw [← ix_par e, ix_eta]
lemma lo_lt (e : n % 2 = 0) (h : 0 < n) (r) : n_lo n r < n := xor_lt e (Nat.mod_lt _ h) _
lemma Enum.fin : Enum n (Fin.val (n := n)) := fun _ => (sum_range _).symm
lemma Enum.ix (e : n % 2 = 0) {y : κ → ℕ} (hx : Enum h x) (hy : Enum n y) : Enum (h * n) fun p : ξ × κ => n_ix n (x p.1) (y p.2) := fun f => by
  --> ⊢ ∑ z, f ((fun p => n_ix n (x p.1) (y p.2)) z) = ∑ z ∈ range (h * n), f z
  rw [Fintype.sum_prod_type, hx fun i => ∑ z, f (n_ix n i (y z))]; clear hx
  --> ⊢ ∑ z ∈ range h, ∑ z_1, f (n_ix n z (y z_1)) = ∑ z ∈ range (h * n), f z
  induction h with
  --> ⊢ ∑ z ∈ range 0, ∑ z_1, f (n_ix n z (y z_1)) = ∑ z ∈ range (0 * n), f z
  | zero => simp
  | succ h ih =>
    --> ih : ∑ z ∈ range h, ∑ z_1, f (n_ix n z (y z_1)) = ∑ z ∈ range (h * n), f z
    --> ⊢ ∑ z ∈ range (h + 1), ∑ z_1, f (n_ix n z (y z_1)) = ∑ z ∈ range ((h + 1) * n), f z
    rw [sum_range_succ, ih, Nat.succ_mul, sum_range_add, hy (f <| n_ix n h ·)]; congr 1
    --> ⊢ ∑ z ∈ range n, f (n_ix n h z) = ∑ x ∈ range n, f (h * n + x)
    apply sum_nbij' (n_xor h) (n_xor h) <;> simp +contextual [xor_xor, xor_lt e, ix_eq]

-- Left out here: 164 repetitive declarations (w_count_eq, w_T_eq, w_code_eq, …, w_main_eq).
end
end Nu
theorem Numerics.w_NP_back : Numerics.w_NP  = ((8 : ℕ) * (Numerics.«w_tj» Numerics.«w_NJ»)) := by kernel_rfl
theorem facts_wheel (h : Facts) : Facts_wheel := ⟨facts_ctm h, facts_otab h, facts_wlib h, (have h := Sh.of (h.2.2.2.2.2.2.2.2.2.2.2.2.2.2.2.2.2.2.2.1).2.2.2.2.2.2.2.2.2.2.2.2.1; ⟨h.1, ⟨h.2.1, ⟨h.2.2.1, ⟨h.2.2.2.1, ⟨h.2.2.2.2.1, h.2.2.2.2.2⟩⟩⟩⟩⟩), (have h := Sh.of (h.2.2.2.2.2.2.2.2.2.2.2.2.2.2.2.2.2.2.2.1).2.2.2.2.2.2.2.2.2.2.2.2.2.1; (fun i l => have h := Sh.of (Sh.l (Sh.r (Sh.r (Sh.l (Sh.r (Sh.of h i l) rfl) rfl) rfl) rfl) rfl); (fun i l => have h := Sh.of (Sh.l (Sh.r (Sh.r (Sh.r (Sh.l (Sh.of h i l) rfl) rfl) rfl) rfl) rfl); (Sh.of h :)))), (have h := Sh.of (h.2.2.2.2.2.2.2.2.2.2.2.2.2.2.2.2.2.2.2.1).2.2.2.2.2.2.2.2.2.2.2.2.2.2.1; (fun i l => have h := Sh.of (Sh.l (Sh.r (Sh.r (Sh.r (Sh.l (Sh.r (Sh.of h i l) rfl) rfl) rfl) rfl) rfl) rfl); (fun i l => have h := Sh.of (Sh.l (Sh.r (Sh.r (Sh.r (Sh.r (Sh.l (Sh.of h i l) rfl) rfl) rfl) rfl) rfl) rfl); h))), (have h := Sh.of (h.2.2.2.2.2.2.2.2.2.2.2.2.2.2.2.2.2.2.2.1).2.2.2.2.2.2.2.2.2.2.2.2.2.2.2.1; (fun i l => have h := Sh.of (Sh.l (Sh.r (Sh.r (Sh.r (Sh.r (Sh.l (Sh.r (Sh.of h i l) rfl) rfl) rfl) rfl) rfl) rfl) rfl); (fun i l => have h := Sh.of (Sh.l (Sh.r (Sh.r (Sh.r (Sh.r (Sh.r (Sh.l (Sh.of h i l) rfl) rfl) rfl) rfl) rfl) rfl) rfl); (Or.elim h (fun h => .inl h) fun h => .inr (Or.elim h (fun h => .inl h) fun h => .inr h))))), (have h := Sh.of (h.2.2.2.2.2.2.2.2.2.2.2.2.2.2.2.2.2.2.2.1).2.2.2.2.2.2.2.2.2.2.2.2.2.2.2.2.1; (fun i l => have h := Sh.of (Sh.l (Sh.r (Sh.r (Sh.r (Sh.r (Sh.r (Sh.l (Sh.r (Sh.of h i l) rfl) rfl) rfl) rfl) rfl) rfl) rfl) rfl); (fun i l => have h := Sh.of (Sh.l (Sh.r (Sh.r (Sh.r (Sh.r (Sh.r (Sh.r (Sh.l (Sh.of h i l) rfl) rfl) rfl) rfl) rfl) rfl) rfl) rfl); ⟨h.1, ⟨h.2.1, ⟨h.2.2.1, h.2.2.2⟩⟩⟩))), (have h := Sh.of (h.2.2.2.2.2.2.2.2.2.2.2.2.2.2.2.2.2.2.2.1).2.2.2.2.2.2.2.2.2.2.2.2.2.2.2.2.2.1; ⟨(fun i l => have h := Sh.of (Sh.l (Sh.r (Sh.r (Sh.r (Sh.r (Sh.r (Sh.r (Sh.l (Sh.r (Sh.of h.1 i l) rfl) rfl) rfl) rfl) rfl) rfl) rfl) rfl) rfl); h), (fun i l => have h := Sh.of (Sh.l (Sh.r (Sh.r (Sh.r (Sh.r (Sh.r (Sh.r (Sh.r (Sh.l (Sh.r (Sh.of h.2 i l) rfl) rfl) rfl) rfl) rfl) rfl) rfl) rfl) rfl) rfl); ⟨h.1, h.2⟩)⟩), lt_of_lt_of_le h.2.2.2.2.2.2.2.2.2.2.2.2.2.2.2.2.2.2.2.2.1 (MeasureTheory.measureReal_mono fun d (p : Passes d) => p.2.2.1)⟩

end

section -- Gen.gbase
theorem facts_gbase (h : Facts) : Facts_gbase := ⟨facts_ctm h⟩

end

section -- Gen.graw
theorem facts_graw (h : Facts) : Facts_graw := ⟨facts_gbase h⟩

end

section -- Gen.root
theorem facts_root (h : Facts) : Facts_root := ⟨facts_ctm h, facts_graw h⟩

-- Left out here: 47 repetitive declarations (acc', out, hint, …, hint).
theorem facts_nlib (h : Facts) : Facts_nlib := ⟨facts_fix h⟩

end

section -- Gen.otail
theorem facts_otail (h : Facts) : Facts_otail := ⟨facts_otab h, h.2.2.2.1⟩

end

section -- Gen.gvec
theorem facts_gvec (h : Facts) : Facts_gvec := ⟨facts_root h, facts_fix h⟩

end

section -- Th.Edge

/-! Bounds for chains of `E` and `B`, and for the two narrowest closed strips. -/
namespace Th
noncomputable section
open Finset Matrix Sp
open scoped Matrix.Norms.Frobenius Kronecker


/-- Sequences that dominate the recursions for one edge. -/
structure Edge (k : Consts) where
  T : ℕ
  ke : ℝ
  (b bR p dd r rP U cA cB re rb x xs μ V : ℕ → ℝ)
  (rα rK : ℕ → ℕ → ℝ)
  pos : 0 ≤ ke ∧ 1 ≤ k.m ∧ 9 < T
  hke : k.ρE ^ 2 * ke ^ 2 + k.kE ^ 2 ≤ k.m ^ 2 * ke ^ 2
  i1 : (k.e1 ≤ r 0 ∧ 0 ≤ U 0) ∧ k.d1 ≤ b 1 ∧ k.d1R ≤ bR 1 ∧ k.p1 ≤ p 1 ∧ k.dd1 ≤ dd 1 ∧ k.e1 ≤ r 1 ∧ k.d0R ≤ U 1
  i0 : k.e1 + k.m * k.e1 ≤ p 0 ∧ k.p1 + k.m * p 0 ≤ dd 0
  s1 : ∀ j < T, k.ρ * b (j + 1) + k.kB * p (j + 1) ≤ b (j + 2) ∧ k.hR * b (j + 2) ≤ bR (j + 2) ∧
    k.m * p (j + 1) + dd (j + 1) ≤ p (j + 2) ∧ k.d1 * b (j + 1) ≤ dd (j + 2) ∧ k.m * r (j + 1) + p (j + 1) ≤ r (j + 2) ∧
    k.m * U (j + 1) + bR (j + 1) ≤ U (j + 2)
  hc : 1 ≤ cA 0 ∧ 0 ≤ cB 0 ∧ ∀ j < T, k.ρ * cA j + k.kB * (k.g0 * U j) ≤ cA (j + 1) ∧ k.ρ * cB j + k.kB * k.m ^ j ≤ cB (j + 1)
  i2 : (k.hB ≤ rb 1 ∧ k.mO * k.hE2 ≤ rb 2) ∧ k.xR ≤ xs 0 ∧ k.d0R ≤ bR 0
  s2 : ∀ j < T, √(k.ρ ^ 2 * rb (j + 2) ^ 2 + k.kB ^ 2 * (k.m ^ (j + 2) * (k.m * k.hC) + U (j + 2)) ^ 2) ≤ rb (j + 3)
  hx : ∀ j < T, cA j * (k.g0 * k.xR) + cB j * (k.hI * p 0) ≤ x j ∧ k.hR * x (j + 1) ≤ xs (j + 1)
  hre : k.hE ≤ re 1 ∧ k.hE2 ≤ re 2 ∧ ∀ j < T, √(k.ρE ^ 2 * re (j + 2) ^ 2 + k.kE ^ 2 * (k.m ^ (j + 2) * k.hC) ^ 2) ≤ re (j + 3)
  hP : k.e0P ≤ rP 0 ∧ k.e1P ≤ rP 1 ∧ ∀ j < T, k.m * rP (j + 1) + (if j = 0 then k.p1P else k.g0 * p (j + 1)) ≤ rP (j + 2)
  hr : ∀ j < T, ∀ i < 5, re (i + 1) * k.ρE ^ (j - i) ≤ rα i (j + 1) ∧ re (i + 1) * (ke * k.m ^ (j - i)) ≤ rK i (j + 1)
  i3 : k.ρ * (rb 2 + k.g0 * (k.m * (k.m * (k.hR * k.hE2)))) + k.kB * (U 2 + k.m * (rα 1 2 * (k.hI * r 0) + rK 1 2 * r 0)) ≤ μ 2
  s3 : ∀ j < T, √(k.ρ ^ 2 * μ (j + 2) ^ 2 + k.kB ^ 2 * (U (j + 3) + k.m * (rα 1 (j + 2) * (k.hI * r 1) + rK 1 (j + 2) * r 1)) ^ 2) +
    k.m * (rα 1 (j + 2) * x 1 + rK 1 (j + 2) * k.d1) ≤ μ (j + 3)
  hV : ∀ j < T, (k.ρE ^ (j / 2 * 2 + 4) * k.hI ^ 2 + ke ^ 2 * k.m ^ (j / 2 * 2 + 4)) * (k.g0 * re (3 + j % 2 + 1)) ≤ V (j + 8)

variable {σ κ ι : Type} [Fintype σ] [Fintype κ] [Fintype ι] [DecidableEq σ] [DecidableEq κ] {n j : ℕ} {x y α β K K' K'' : ℝ}

lemma Vb.flip_mul {V V' A : List σ → Matrix κ κ ℂ} (h : Vb n V x) (hA : Op j A y)
    (e : ∀ u w, V' (w.reverse ++ u.reverse) = (V u * A w)ᵀ) : Vb (j + n) V' (x * y) := by
  refine ⟨mul_nonneg h.pos hA.pos, fun v => ?_⟩
  --> v : Matrix κ κ ℂ  ⊢ (N (j + n) fun w => (V' w * v).trace) ≤ x * y * ‖v‖
  rw [← N_rev, mul_assoc]
  --> ⊢ (N (j + n) fun w => (V' w.reverse * v).trace) ≤ x * (y * ‖v‖)
  refine N_split (h.two (hA.one (tr_le le_rfl))) fun u w => ?_
  --> u w : List σ  ⊢ (V' (u ++ w).reverse * v).trace = (V u * (A w * vᵀ)).trace
  rw [List.reverse_append, e, ← mul_assoc, ← trace_transpose_mul]; /-> ⊢ ((V u * A w)ᵀᵀ * vᵀ).trace = (V u * A w * vᵀ).trace -/ simp

lemma Sys.N2_du [DecidableEq ι] (z : Sys σ ι κ) (f : List σ → Matrix ι (σ × κ) ℂ) :
    N2 1 n (z.du · * f ·) = N n (z.Δᵀ * f ·) := by rw [N2_pile, z.Δ_tr]

lemma kron_pow_le {a : Type} [Fintype a] [DecidableEq a] [DecidableEq ι] {A : σ → Matrix a a ℂ} {E : σ → Matrix κ κ ℂ} {Q R}
    {P T : Matrix ι ι ℂ} (e : ι ≃ a × κ) (hx : N n ((Q : Matrix a a ℂ) * chain A ·) ≤ x) (hy : N n ((R : Matrix κ κ ℂ) * chain E ·) ≤ y)
    (hP : P = reindexAlgEquiv ℂ ℂ e.symm (Q ⊗ₖ R)) (hT : T = reindexAlgEquiv ℂ ℂ e.symm (∑ s, A s ⊗ₖ E s)) : ‖P * T ^ n‖ ≤ x * y := by
  have f (X) : ‖reindexAlgEquiv ℂ ℂ e.symm X‖ = ‖X‖ := by simp [fro_eq, ← e.sum_comp]
  have := prod_sum_kron (n := n) (fun _ => A) fun _ => E
  --> this : (List.ofFn fun i => ∑ x, kroneckerMap (fun x1 x2 => x1 * x2) (A x) (E x)).prod = ∑ x, kroneckerMap (fun x1 x2 => x1 * x2) (List.ofFn fun i => A (x i)).prod (List.ofFn fun i => E (x i)).prod
  simp only [List.ofFn_const, List.prod_replicate, ← chain_ofFn] at this
  --> this : (∑ x, …) ^ n = ∑ x, kroneckerMap (fun x1 x2 => x1 * x2) (chain A (List.ofFn x)) (chain E (List.ofFn x))
  rw [hP, hT, ← map_pow, ← map_mul, f, this, Finset.mul_sum]
  --> ⊢ ‖∑ i, kroneckerMap (fun x1 x2 => x1 * x2) Q R * kroneckerMap (fun x1 x2 => x1 * x2) (chain A (List.ofFn i)) (chain E (List.ofFn i))‖ ≤ x * y
  refine le_trans ?_ (mul_le_mul hx hy (N_nonneg ..) ((N_nonneg ..).trans hx))
  --> ⊢ … ≤ (N n fun x => Q * chain A x) * N n fun x => R * chain E x
  rw [N, N, wn, wn]; /-> ⊢ … ≤ (l2 fun w => ‖Q * chain A (List.ofFn w)‖) * l2 fun w => ‖R * chain E (List.ofFn w)‖ -/ exact (norm_sum_le_of_le _ fun _ _ => by rw [← mul_kronecker_mul, fro_kron]).trans (sum_mul_le_l2 ..)

/-- The error of opening `B`, after `i` more steps. -/
def Good.BM (g : Good σ κ) (i : ℕ) := cut i fun u w => chain g.sB.S u * (g.sB.M w * g.R1ᵀ)

namespace Good.Hyp
variable {g : Good σ κ} {k : Consts} (h : g.Hyp k) (q : Edge k)
include h

lemma quad_comp {Q : Matrix κ κ ℂ} (h1 : Quad 1 (Q * chain g.E ·) (g.R * g.C) α K)
    (hn : Quad n (chain g.E) (g.R * g.C) β (K' * k.m ^ n)) (h0 : 0 ≤ K'') (hK : α ^ 2 * K' ^ 2 + K ^ 2 ≤ K'' ^ 2) :
    Quad (n + 1) (Q * chain g.E ·) (g.R * g.C) (α * β) (K'' * k.m ^ n) := by
  refine ⟨mul_nonneg h1.pos hn.pos, mul_nonneg h0 (h.F.pow n).pos, fun v => ?_⟩
  --> v : Matrix κ ι✝ ℂ
  --> ⊢ (N (n + 1) fun x => Q * chain g.E x * v) ^ 2 ≤ (α * β) ^ 2 * ‖v‖ ^ 2 + (K'' * k.m ^ n) ^ 2 * ‖g.R * g.C * v‖ ^ 2
  have a := pow_le_pow_left₀ (N_nonneg ..) (N_split (f := (Q * chain g.E · * v)) (k := 1) (n := n)
    (g := fun u w => Q * chain g.E u * (chain g.E w * v)) le_rfl (by simp [Matrix.mul_assoc])) 2
  --> a : (N (n + 1) fun x => Q * chain g.E x * v) ^ 2 ≤ (N2 1 n fun u w => Q * chain g.E u * (chain g.E w * v)) ^ 2
  have b := pow_le_pow_left₀ (N_nonneg ..) (N_of (f := fun w => g.R * g.C * (chain g.E w * v))
    ((h.F.pow n).le (g.R * g.C * v)) fun w => by good_ring g [sB_F, chain_F]) 2
  --> b : (N n fun w => g.R * g.C * (chain g.E w * v)) ^ 2 ≤ (k.m ^ n * ‖g.R * g.C * v‖) ^ 2
  grw [a, h1.two_sq, hn.le, b, mul_pow K'', ← hK]; /-> ⊢ α ^ 2 * (β ^ 2 * ‖v‖ ^ 2 + (K' * k.m ^ n) ^ 2 * ‖g.R * g.C * v‖ ^ 2) + K ^ 2 * (k.m ^ n * ‖g.R * g.C * v‖) ^ 2 ≤ (α * β) ^ 2 * ‖v‖ ^ 2 + (α ^ 2 * K' ^ 2 + K ^ 2) * (k.m ^ n) ^ 2 * ‖g.R * g.C * v‖ ^ 2 -/ linarith

lemma E_quad (n) : Quad n (chain g.E) (g.R * g.C) (k.ρE ^ n) (q.ke * k.m ^ n) := by
  induction n with
  --> ⊢ Quad 0 (chain g.E) (g.R * g.C) (k.ρE ^ 0) (q.ke * k.m ^ 0)
  | zero => exact ⟨by simp, by simp [q.pos], fun v => by simp; /-> v : Matrix κ ι✝ ℂ  ⊢ 0 ≤ q.ke ^ 2 * ‖g.R * g.C * v‖ ^ 2 -/ positivity⟩
  | succ n ih =>
    --> ih : Quad n (chain g.E) (g.R * g.C) (k.ρE ^ n) (q.ke * k.m ^ n)
    --> ⊢ Quad (n + 1) (chain g.E) (g.R * g.C) (k.ρE ^ (n + 1)) (q.ke * k.m ^ (n + 1))
    simpa [pow_succ', mul_assoc] using
      h.quad_comp (Q := 1) (by simpa using h.qE) ih (mul_nonneg q.pos.1 h.F.pos) (by linarith [q.hke])
lemma ER_le (hj : j < q.T) : N (j + 1) (chain g.E · * g.Rᵀ) ≤ q.re (j + 1) := by
  induction j using Nat.twoStepInduction with
  --> hj : 0 < q.T  ⊢ (N (0 + 1) fun x => chain g.E x * g.Rᵀ) ≤ q.re (0 + 1)
  | zero => exact N_flip (fun _ => by good_ring g [sB]) (h.E.trans q.hre.1)
  --> hj : 1 < q.T  ⊢ (N (1 + 1) fun x => chain g.E x * g.Rᵀ) ≤ q.re (1 + 1)
  | one => exact N_flip (fun _ => by good_ring g [sB]) (h.E2.trans q.hre.2.1)
  --> a✝ : j < q.T → (N (j + 1) fun x => chain g.E x * g.Rᵀ) ≤ q.re (j + 1)
  --> ih : j + 1 < q.T → (N (j + 1 + 1) fun x => chain g.E x * g.Rᵀ) ≤ q.re (j + 1 + 1);  hj : j + 2 < q.T
  --> ⊢ (N (j + 2 + 1) fun x => chain g.E x * g.Rᵀ) ≤ q.re (j + 2 + 1)
  | more j _ ih => exact (N_split (h.qE.two (ih (by omega)) (N_of ((h.F.pow _).one h.CR) fun _ => by good_ring g [sB, chain_F]))
      (by simp [mul_assoc])).trans (q.hre.2.2 j (by omega))
lemma RE_op (hj : j < q.T) : Op (j + 1) (g.R * chain g.E ·) (q.re (j + 1)) :=
  .of_hs (N_flip (fun _ => by good_ring g [sB]) (h.ER_le q hj))
lemma RE_cone (i) (hj : j < q.T ∧ i ≤ j ∧ i < 5) : Cone (j + 1) (g.R * chain g.E ·) (g.R * g.C) (q.rα i (j + 1)) (q.rK i (j + 1)) := by
  have a := h.RE_op q (hj.2.1.trans_lt hj.1)
  --> a : Op (i + 1) (fun x => g.R * chain g.E x) (q.re (i + 1))
  have b := (h.E_quad q (j - i)).cone
  --> b : Cone (j - i) (chain g.E) (g.R * g.C) (k.ρE ^ (j - i)) (q.ke * k.m ^ (j - i))
  have c := q.hr j hj.1 i hj.2.2
  --> c : q.re (i + 1) * k.ρE ^ (j - i) ≤ q.rα i (j + 1) ∧ q.re (i + 1) * (q.ke * k.m ^ (j - i)) ≤ q.rK i (j + 1)
  refine Cone.mono ⟨mul_nonneg a.1 b.1, mul_nonneg a.1 b.2, fun v => ?_⟩ c.1 c.2
  --> v : Matrix κ ι✝ ℂ
  --> ⊢ (N (j + 1) fun x => g.R * chain g.E x * v) ≤ q.re (i + 1) * k.ρE ^ (j - i) * ‖v‖ + q.re (i + 1) * (q.ke * k.m ^ (j - i)) * ‖g.R * g.C * v‖
  rw [show j + 1 = j - i + (i + 1) by omega]
  --> ⊢ (N (j - i + (i + 1)) fun x => g.R * chain g.E x * v) ≤ …
  exact (N_split (a.two (b.le v)) (by simp [Matrix.mul_assoc])).trans (by linarith)

lemma unR1 {f : List σ → Matrix (σ × κ) ι ℂ} (hf : N n (g.R1 * f ·) ≤ x) : N n f ≤ k.g0 * x := by
  simpa [← Matrix.mul_assoc, R1, ← mul_kronecker_mul, RiR] using (Bd.one.kron h.Ri).op.const hf
protected lemma R1 {f : List σ → Matrix (σ × κ) ι ℂ} (hf : N n f ≤ x) : N n (g.R1 * f ·) ≤ k.hR * x := by
  simpa [R1] using (Bd.one.kron h.R).op.const hf
lemma unRR {v : Matrix ((κ × κ) × (Fin n → σ)) ι ℂ} (hf : ‖g.RR n * v‖ ≤ x) : ‖v‖ ≤ k.g0 * k.g0 * x := by
  simpa [← Matrix.mul_assoc, Ctm.RR, ← mul_kronecker_mul, RiR] using ((h.Ri.kron h.Ri).kron Bd.one).mul hf
lemma Fs : Bd g.Fs k.m := by
  refine ⟨h.F.pos, fun v => le_trans (le_of_eq ?_) (h.F.le v)⟩
  --> v : Matrix κ ι✝ ℂ  ⊢ (N 0 fun x => g.Fs * v) = N 1 fun x => chain g.sB.F x * v
  rw [N_zero, N_one, fro_eq, l2]; simp [fro_sq, Fintype.sum_prod_type]; /-> ⊢ √(∑ x, ∑ y, ∑ j, ‖(g.Fs * v) (x, y) j‖ ^ 2) = √(∑ x, ∑ i, ∑ j, ‖(g.F x * v) i j‖ ^ 2) -/ rfl

theorem V_le (hj : j < q.T) : Vb (j + 8) g.sB.V (q.V (j + 8)) := by
  have Z (n) : Op n (chain g.E · * (g.Ci * g.Ri)) √(k.ρE ^ (n * 2) * k.hI ^ 2 + q.ke ^ 2 * k.m ^ (n * 2)) := by
    refine ⟨by positivity, fun v => le_of_sq_le_sq ?_ (by positivity)⟩
    --> v : Matrix κ ι✝ ℂ  ⊢ (N n fun x => chain g.E x * (g.Ci * g.Ri) * v) ^ 2 ≤ (… * ‖v‖) ^ 2
    simp only [pow_mul, Matrix.mul_assoc (chain g.E _)]
    --> ⊢ (N n fun x => chain g.E x * (g.Ci * g.Ri * v)) ^ 2 ≤ (√((k.ρE ^ n) ^ 2 * k.hI ^ 2 + q.ke ^ 2 * (k.m ^ n) ^ 2) * ‖v‖) ^ 2
    grw [(h.E_quad q n).le, h.Cinv.mul le_rfl, mul_pow √_, Real.sq_sqrt (by positivity), show g.R * g.C * (g.Ci * g.Ri * v) = v by good_ring g [sB]]; /-> ⊢ (k.ρE ^ n) ^ 2 * (k.hI * ‖v‖) ^ 2 + (q.ke * k.m ^ n) ^ 2 * ‖v‖ ^ 2 ≤ … * ‖v‖ ^ 2 -/ linarith
  have E := Vb.of_hs (V := chain g.E) (N_of (h.Ri.op.const_right (h.ER_le q (j := 3 + j % 2) (by have := q.pos; omega))) fun _ => by good_ring g [sB])
  --> E : Vb (3 + j % 2 + 1) (chain g.E) (k.g0 * q.re (3 + j % 2 + 1))
  have := (E.flip_mul (V' := ((g.Ci * g.Ri)ᵀ * chain g.E ·)) (Z (j / 2 + 2)) fun _ _ => by good_ring g [sB]).flip_mul
    (V' := g.sB.V) (Z (j / 2 + 2)) fun _ _ => by good_ring g [V_eq]
  --> this : Vb (j / 2 + 2 + (j / 2 + 2 + (3 + j % 2 + 1))) g.sB.V (k.g0 * q.re (3 + j % 2 + 1) * √(k.ρE ^ ((j / 2 + 2) * 2) * k.hI ^ 2 + q.ke ^ 2 * k.m ^ ((j / 2 + 2) * 2)) * √(k.ρE ^ ((j / 2 + 2) * 2) * k.hI ^ 2 + q.ke ^ 2 * k.m ^ ((j / 2 + 2) * 2)))
  rw [show j / 2 + 2 + (_ + (_ + 1)) = j + 8 by omega, mul_assoc, Real.mul_self_sqrt (by simp only [pow_mul]; positivity), mul_comm, Nat.add_mul] at this
  --> this : Vb (j + 8) g.sB.V ((k.ρE ^ (j / 2 * 2 + 2 * 2) * k.hI ^ 2 + q.ke ^ 2 * k.m ^ (j / 2 * 2 + 2 * 2)) * (k.g0 * q.re (3 + j % 2 + 1)))
  have le := q.hV j hj
  --> le : (k.ρE ^ (j / 2 * 2 + 4) * k.hI ^ 2 + q.ke ^ 2 * k.m ^ (j / 2 * 2 + 4)) * (k.g0 * q.re (3 + j % 2 + 1)) ≤ q.V (j + 8)
  exact ⟨this.pos.trans le, fun v => (this.le v).trans (by gcongr)⟩

theorem B_le (hj : j < q.T) : N (j + 1) (chain g.sB.S · * g.sB.Δ) ≤ q.b (j + 1) ∧
    N (j + 1) (fun w => g.R1 * (chain g.sB.S w * g.sB.Δ)) ≤ q.bR (j + 1) ∧
    N (j + 1) (fun w => g.sB.P * (chain g.sB.S w * g.sB.Δ)) ≤ q.p (j + 1) ∧
    N (j + 1) (fun w => g.sB.Δᵀ * (chain g.sB.S w * g.sB.Δ)) ≤ q.dd (j + 1) ∧
    N (j + 1) g.sB.H ≤ q.r (j + 1) ∧ N (j + 1) (g.R1 * g.sB.dv ·) ≤ q.U (j + 1) := by
  induction j with
  | zero =>
    --> hj : 0 < q.T
    --> ⊢ (N (0 + 1) fun x => chain g.sB.S x * g.sB.Δ) ≤ q.b (0 + 1) ∧ (N (0 + 1) …) ≤ q.bR (0 + 1) ∧ (N (0 + 1) …) ≤ q.p (0 + 1) ∧ (N (0 + 1) …) ≤ q.dd (0 + 1) ∧ N (0 + 1) g.sB.H ≤ q.r (0 + 1) ∧ (N (0 + 1) fun x => g.R1 * g.sB.dv x) ≤ q.U (0 + 1)
    obtain ⟨-, a, b, c, d, e, f⟩ := q.i1
    --> a : k.d1 ≤ q.b 1;  b : k.d1R ≤ q.bR 1;  c : k.p1 ≤ q.p 1;  d : k.dd1 ≤ q.dd 1;  e : k.e1 ≤ q.r 1
    --> f : k.d0R ≤ q.U 1
    exact ⟨h.d1.trans a, h.d1R.trans b, h.p1.trans c, h.dd1.trans d, h.e1.trans e, g.sB.norm_Δ g.R1 ▸ h.d0R.trans f⟩
  | succ j ih =>
    --> ih : j < q.T → (N (j + 1) fun x => chain g.sB.S x * g.sB.Δ) ≤ q.b (j + 1) ∧ (N (j + 1) fun w => g.R1 * (chain g.sB.S w * g.sB.Δ)) ≤ q.bR (j + 1) ∧ (N (j + 1) fun w => g.sB.P * (chain g.sB.S w * g.sB.Δ)) ≤ q.p (j + 1) ∧ (N (j + 1) fun w => g.sB.Δᵀ * (chain g.sB.S w * g.sB.Δ)) ≤ q.dd (j + 1) ∧ N (j + 1) g.sB.H ≤ q.r (j + 1) ∧ (N (j + 1) fun x => g.R1 * g.sB.dv x) ≤ q.U (j + 1)
    --> hj : j + 1 < q.T
    --> ⊢ (N (j + 1 + 1) fun x => chain g.sB.S x * g.sB.Δ) ≤ q.b (j + 1 + 1) ∧ (N (j + 1 + 1) …) ≤ q.bR (j + 1 + 1) ∧ (N (j + 1 + 1) …) ≤ q.p (j + 1 + 1) ∧ (N (j + 1 + 1) …) ≤ q.dd (j + 1 + 1) ∧ N (j + 1 + 1) g.sB.H ≤ q.r (j + 1 + 1) ∧ (N (j + 1 + 1) fun x => g.R1 * g.sB.dv x) ≤ q.U (j + 1 + 1)
    obtain ⟨hb, hR, hp, hd, hr, hU⟩ := ih (by omega)
    --> hb : (N (j + 1) fun x => chain g.sB.S x * g.sB.Δ) ≤ q.b (j + 1)
    --> hR : (N (j + 1) fun w => g.R1 * (chain g.sB.S w * g.sB.Δ)) ≤ q.bR (j + 1)
    --> hp : (N (j + 1) fun w => g.sB.P * (chain g.sB.S w * g.sB.Δ)) ≤ q.p (j + 1)
    --> hd : (N (j + 1) fun w => g.sB.Δᵀ * (chain g.sB.S w * g.sB.Δ)) ≤ q.dd (j + 1)
    --> hr : N (j + 1) g.sB.H ≤ q.r (j + 1);  hU : (N (j + 1) fun x => g.R1 * g.sB.dv x) ≤ q.U (j + 1)
    obtain ⟨a, b, c, d, e, f⟩ := q.s1 j (by omega)
    --> a : k.ρ * q.b (j + 1) + k.kB * q.p (j + 1) ≤ q.b (j + 2);  b : k.hR * q.b (j + 2) ≤ q.bR (j + 2)
    --> c : k.m * q.p (j + 1) + q.dd (j + 1) ≤ q.p (j + 2);  d : k.d1 * q.b (j + 1) ≤ q.dd (j + 2)
    --> e : k.m * q.r (j + 1) + q.p (j + 1) ≤ q.r (j + 2);  f : k.m * q.U (j + 1) + q.bR (j + 1) ≤ q.U (j + 2)
    have : N 1 (g.sB.Δᵀ * chain g.sB.S ·) ≤ k.d1 := N_flip (fun _ => by mat_ring [chain_transpose g.sB.hS]) h.d1
    replace a := (N_split (f := (chain g.sB.S · * g.sB.Δ)) (h.qB.cone.two hb hp) (by simp [Matrix.mul_assoc])).trans a
    --> a : (N (j + 1 + 1) fun x => chain g.sB.S x * g.sB.Δ) ≤ q.b (j + 2)
    refine ⟨a, (h.R1 a).trans b,
      (Sys.step_p h.F hp (by rwa [Sys.N2_du])).trans c, (N_split ((Op.of_hs this).two hb) ?_).trans d,
      (Sys.step_H h.F hr hp).trans e, (Sys.step_v h.F hU hR).trans f⟩ <;> simp [Matrix.mul_assoc]
theorem res_le (hj : j < q.T) : N j g.sB.H ≤ q.r j ∧ N j (g.R1 * g.sB.dv ·) ≤ q.U j := by
  rcases j with _ | j
  --> hj : 0 < q.T  ⊢ N 0 g.sB.H ≤ q.r 0 ∧ (N 0 fun x => g.R1 * g.sB.dv x) ≤ q.U 0
  exacts [⟨h.e0.trans q.i1.1.1, by simpa [Sys.dv] using q.i1.1.2⟩, (h.B_le q (by omega)).2.2.2.2]
theorem plain_le (hj : j < q.T) : ‖g.closed j * (g.psi j)ᵀ - (g.psi j)ᵀ‖ ≤ k.g0 * q.rP j := by
  rw [res_eq, norm_vecN]; refine N_of (h.Ri.op.const_right (f := (g.Ri * g.sB.H ·)) ?_) fun _ => by good_ring g [H_eq]
  --> ⊢ (N j fun x => g.Ri * g.sB.H x) ≤ q.rP j
  induction j using Nat.twoStepInduction with
  --> hj : 0 < q.T  ⊢ (N 0 fun x => g.Ri * g.sB.H x) ≤ q.rP 0
  | zero => exact h.e0P.trans q.hP.1
  --> hj : 1 < q.T  ⊢ (N 1 fun x => g.Ri * g.sB.H x) ≤ q.rP 1
  | one => exact h.e1P.trans q.hP.2.1
  | more j _ ih =>
    --> a✝ : j < q.T → (N j fun x => g.Ri * g.sB.H x) ≤ q.rP j
    --> ih : j + 1 < q.T → (N (j + 1) fun x => g.Ri * g.sB.H x) ≤ q.rP (j + 1);  hj : j + 2 < q.T
    --> ⊢ (N (j + 2) fun x => g.Ri * g.sB.H x) ≤ q.rP (j + 2)
    refine (Sys.step_gen (Q := Yt g.c) h.F (ih (by omega)) ?_ fun _ _ => by good_ring g [Sys.H, Sys.dv, Sys.Ft_append, sB_P]).trans
      (q.hP.2.2 j (by omega))
    --> ⊢ (N (j + 1) fun w => Yt g.c * (chain g.sB.S w * g.sB.Δ)) ≤ if j = 0 then k.p1P else k.g0 * q.p (j + 1)
    rcases j with _ | j
    --> a✝ : 0 < q.T → (N 0 fun x => g.Ri * g.sB.H x) ≤ q.rP 0
    --> ih : 0 + 1 < q.T → (N (0 + 1) fun x => g.Ri * g.sB.H x) ≤ q.rP (0 + 1);  hj : 0 + 2 < q.T
    --> ⊢ (N (0 + 1) fun w => Yt g.c * (chain g.sB.S w * g.sB.Δ)) ≤ if 0 = 0 then k.p1P else k.g0 * q.p (0 + 1)
    exacts [h.p1P, N_of (h.Ri.op.const (h.B_le q (by omega)).2.2.1) fun _ => by good_ring g [sB_P]]
lemma du_le (hj : j < q.T) : N j (g.sB.du · * g.R1ᵀ) ≤ q.U j := N_flip (by simp [Sys.du_eq]) (h.res_le q hj).2

theorem B_cone (hj : j < q.T) : Cone j (chain g.sB.S) g.sB.P (q.cA j) (q.cB j) := by
  induction j with
  --> hj : 0 < q.T  ⊢ Cone 0 (chain g.sB.S) g.sB.P (q.cA 0) (q.cB 0)
  | zero => exact (Op.cone ⟨zero_le_one, by simp⟩).mono q.hc.1 q.hc.2.1
  | succ j ih =>
    --> ih : j < q.T → Cone j (chain g.sB.S) g.sB.P (q.cA j) (q.cB j);  hj : j + 1 < q.T
    --> ⊢ Cone (j + 1) (chain g.sB.S) g.sB.P (q.cA (j + 1)) (q.cB (j + 1))
    have hj : j < q.T := by omega
    exact (Sys.step_cone h.F h.qB.cone (ih hj) (h.unR1 (h.res_le q hj).2)).mono (q.hc.2.2 j hj).1 (q.hc.2.2 j hj).2

lemma x_le (hj : j < q.T) : N2 j 1 (chain g.sB.S · * g.X ·) ≤ q.x j := ((h.B_cone q hj).two (h.unR1 h.xR) (N_of (h.Cinv.op.const_right
  ((Sys.norm_Δ ..).ge.trans ((Sys.PΔ_le h.F h.e0 h.e1).trans q.i0.1))) fun _ => (Matrix.mul_assoc ..).symm)).trans (q.hx j hj).1

lemma pd_le (hj : j < q.T) : N j (fun w => g.sB.P * (chain g.sB.S w * g.sB.Δ)) ≤ q.p j ∧
    N2 1 j (fun u w => g.sB.du u * (chain g.sB.S w * g.sB.Δ)) ≤ q.dd j := by
  rcases j with _ | j
  --> hj : 0 < q.T  ⊢ (N 0 …) ≤ q.p 0 ∧ (N2 1 0 …) ≤ q.dd 0
  · have := (Sys.PΔ_le h.F h.e0 h.e1).trans q.i0.1
    --> this : ‖g.sB.P * g.sB.Δ‖ ≤ q.p 0
    exact ⟨by simpa using this, (N2_zero _).trans_le (N_of ((N_sub h.p1 (h.F.one this)).trans q.i0.2) fun _ => by mat_ring [Sys.du])⟩
  --> hj : j + 1 < q.T  ⊢ (N (j + 1) …) ≤ q.p (j + 1) ∧ (N2 1 (j + 1) …) ≤ q.dd (j + 1)
  obtain ⟨-, -, a, b, -⟩ := h.B_le q (Nat.lt_of_succ_lt hj)
  --> a : (N (j + 1) fun w => g.sB.P * (chain g.sB.S w * g.sB.Δ)) ≤ q.p (j + 1)
  --> b : (N (j + 1) fun w => g.sB.Δᵀ * (chain g.sB.S w * g.sB.Δ)) ≤ q.dd (j + 1)
  exact ⟨a, by rwa [Sys.N2_du]⟩

theorem RB_le (hj : j + 1 < q.T) : N (j + 1) (g.R1 * chain g.sB.S ·) ≤ q.rb (j + 1) := by
  induction j using Nat.twoStepInduction with
  --> hj : 0 + 1 < q.T  ⊢ (N (0 + 1) fun x => g.R1 * chain g.sB.S x) ≤ q.rb (0 + 1)
  | zero => exact h.B.trans q.i2.1.1
  --> hj : 1 + 1 < q.T  ⊢ (N (1 + 1) fun x => g.R1 * chain g.sB.S x) ≤ q.rb (1 + 1)
  | one => exact (g.B_of_E h.O2 h.E2).trans q.i2.1.2
  | more j _ ih =>
    --> a✝ : j + 1 < q.T → (N (j + 1) fun x => g.R1 * chain g.sB.S x) ≤ q.rb (j + 1)
    --> ih : j + 1 + 1 < q.T → (N (j + 1 + 1) fun x => g.R1 * chain g.sB.S x) ≤ q.rb (j + 1 + 1)
    --> hj : j + 2 + 1 < q.T  ⊢ (N (j + 2 + 1) fun x => g.R1 * chain g.sB.S x) ≤ q.rb (j + 2 + 1)
    refine N_flip (g := (chain g.sB.S · * g.R1ᵀ)) ?_ ((N_split (h.qB.two (N_flip ?_ (ih (by omega))) (Sys.PS_le (h.F.pow _)
      (nof (tr_le (h.Fs.mul h.CR)) (by good_ring g [sB, Y_R1])) (h.du_le q (by omega)))) ?_).trans (q.s2 j (by omega))) <;>
      intros <;> mat_ring [chain_transpose g.sB.hS]

lemma key (c : Cone j (g.R * chain g.E ·) (g.R * g.C) α K) {f : List σ → Matrix ι κ ℂ}
    (hx : N n (f · * (g.Ci * g.Ri)ᵀ) ≤ x) (hy : N n f ≤ y) :
    N2 n j (fun u w => f u * g.sB.V w * g.sB.P * g.R1ᵀ) ≤ k.m * (α * x + K * y) := by
  rw [← N_tr] at hx hy
  --> hx : (N n fun w => (f w * (g.Ci * g.Ri)ᵀ)ᵀ) ≤ x;  hy : (N n fun w => (f w)ᵀ) ≤ y
  have := c.two hx (N_of hy fun _ => by good_ring g [sB])
  --> this : (N2 j n fun x1 x2 => g.R * chain g.E x1 * (f x2 * (g.Ci * g.Ri)ᵀ)ᵀ) ≤ α * x + K * y
  rw [N2] at this; rw [N2_comm]
  --> this : (wn n fun w => N j fun x => g.R * chain g.E x * (f w * (g.Ci * g.Ri)ᵀ)ᵀ) ≤ α * x + K * y
  --> ⊢ (N2 j n fun w u => f u * g.sB.V w * g.sB.P * g.R1ᵀ) ≤ k.m * (α * x + K * y)
  exact N2_le h.F.pos (fun u => N_flip (fun w => by good_ring g [V_eq, sB_P, Y_R1]) (h.Fs.op.const le_rfl)) this

lemma PBM_le (i) (hj : j + 2 + i < q.T) : N (j + 2 + i) (g.sB.P * g.BM i ·) ≤
    q.U (j + 2 + i) + k.m * (q.rα 1 (j + 2) * (k.hI * q.r i) + q.rK 1 (j + 2) * q.r i) := by
  have r := (h.res_le q (j := i) (by omega)).1
  --> r : N i g.sB.H ≤ q.r i
  refine N_len (N_sub (h.du_le q hj) (N_cut (h.key (h.RE_cone q 1 (by omega)) (h.Cinv.op.const_right r) r))) ?_
  --> ⊢ ∀ (w : List σ), w.length = j + 2 + i → g.sB.P * g.BM i w = g.sB.du w * g.R1ᵀ - cut i (fun u w => g.sB.H u * g.sB.V w * g.sB.P * g.R1ᵀ) w
  simp +contextual only [add_comm _ i, all_append (k := i), BM, cut_eq]
  --> ⊢ ∀ (u : List σ), u.length = i → ∀ (w : List σ), w.length = j + 2 → g.sB.P * (chain g.sB.S u * (g.sB.M w * g.R1ᵀ)) = g.sB.du (u ++ w) * g.R1ᵀ - …
  intros; /-> u✝ : List σ;  a✝¹ : u✝.length = i;  w✝ : List σ;  a✝ : w✝.length = j + 2  ⊢ g.sB.P * (chain g.sB.S u✝ * (g.sB.M w✝ * g.R1ᵀ)) = g.sB.du (u✝ ++ w✝) * g.R1ᵀ - g.sB.H u✝ * g.sB.V w✝ * g.sB.P * g.R1ᵀ -/ mat_ring [Sys.M, Sys.du, Sys.H, Sys.V, Sys.G_Ft, asc1 g.sB.hG]

lemma BM_step {Q : Matrix ι (σ × κ) ℂ} {i} (c) (hb : N n (Q * g.BM (i + 1) ·) ≤ β) (hx : N2 i 1 (Q * chain g.sB.S · * g.X ·) ≤ x)
    (hy : N i (Q * chain g.sB.S · * g.sB.Δ) ≤ y) (e : n = i + (1 + j) ∧ c < j ∧ j ≤ q.T ∧ c < 5) :
    N n (Q * g.BM i ·) ≤ β + k.m * (q.rα c j * x + q.rK c j * y) := by
  obtain ⟨j, rfl⟩ := Nat.exists_eq_add_one.2 e.2.1.pos
  --> e : n = i + (1 + (j + 1)) ∧ c < j + 1 ∧ j + 1 ≤ q.T ∧ c < 5
  --> ⊢ (N n fun x => Q * g.BM i x) ≤ β + k.m * (q.rα c (j + 1) * x + q.rK c (j + 1) * y)
  refine N_len (N_add hb (N_cut (h.key (h.RE_cone q c (by omega)) (N_of (N_cut hx rfl) fun _ => Matrix.mul_assoc ..)
    (N_cut ((Sys.N2_dv ..).trans_le hy) rfl)))) ?_
  --> ⊢ ∀ (w : List σ), w.length = n → Q * g.BM i w = Q * g.BM (i + 1) w + cut (1 + i) (fun u w => Q * chain g.sB.S (List.take i u) * g.sB.dv (List.drop i u) * g.sB.V w * g.sB.P * g.R1ᵀ) w
  simp +contextual only [e.1, add_comm 1 i, all_append (k := i), all_append (k := 1), BM, cut_eq, cut_add]
  --> ⊢ ∀ (u : List σ), u.length = i → ∀ (u_1 : List σ), u_1.length = 1 → ∀ (w : List σ), w.length = j + 1 → Q * (chain g.sB.S u * (g.sB.M (u_1 ++ w) * g.R1ᵀ)) = Q * (chain g.sB.S (u ++ u_1) * (g.sB.M w * g.R1ᵀ)) + Q * chain g.sB.S (List.take i (u ++ u_1)) * g.sB.dv (List.drop i (u ++ u_1)) * g.sB.V w * g.sB.P * g.R1ᵀ
  intro u a; intros; /-> u : List σ;  a : u.length = i;  u✝ : List σ;  a✝¹ : u✝.length = 1;  w✝ : List σ;  a✝ : w✝.length = j + 1  ⊢ Q * (chain g.sB.S u * (g.sB.M (u✝ ++ w✝) * g.R1ᵀ)) = Q * (chain g.sB.S (u ++ u✝) * (g.sB.M w✝ * g.R1ᵀ)) + Q * chain g.sB.S (List.take i (u ++ u✝)) * g.sB.dv (List.drop i (u ++ u✝)) * g.sB.V w✝ * g.sB.P * g.R1ᵀ -/ mat_ring [Sys.M_append, List.take_left' a, List.drop_left' a]
omit h in
lemma _root_.Th.BM_add {Q : Matrix ι (σ × κ) ℂ} {L} (hx : N2 j n (Q * chain g.sB.S · * g.BM 1 ·) ≤ x) (e : L = j + n) :
    N L (Q * g.BM (j + 1) ·) ≤ x :=
  N_len (N_cut hx) (e ▸ all_append.2 fun u a w _ => by rw [cut_eq a, BM, cut_add a]; /-> ⊢ Q * cut 1 (fun v w => chain g.sB.S (u ++ v) * (g.sB.M w * g.R1ᵀ)) w = Q * chain g.sB.S u * g.BM 1 w -/ simp [BM, cut, Matrix.mul_assoc])

theorem BM_le (hj : j + 3 < q.T) : N (j + 3) (g.BM 1) ≤ q.μ (j + 2) := by
  induction j with
  | zero =>
    --> hj : 0 + 3 < q.T  ⊢ N (0 + 3) (g.BM 1) ≤ q.μ (0 + 2)
    have e : N 2 (g.R * chain g.E · * g.Rᵀ) ≤ _ := h.R.op.const_right h.E2
    --> e : (N 2 fun x => g.R * chain g.E x * g.Rᵀ) ≤ k.hR * k.hE2
    have a := h.unR1 (f := (g.sB.Pᵀ * g.sB.V · * g.sB.P * g.R1ᵀ)) (N_of (h.Fs.op.const (h.Fs.op.const_right e))
      fun _ => by good_ring g [V_eq, sB_P, asc g.R1_Y, Y_R1])
    --> a : (N 2 fun x => g.sB.Pᵀ * g.sB.V x * g.sB.P * g.R1ᵀ) ≤ k.g0 * (k.m * (k.m * (k.hR * k.hE2)))
    have b : N 2 (chain g.sB.S · * g.R1ᵀ) ≤ _ := N_flip (fun _ => by mat_ring [chain_transpose g.sB.hS]) (h.RB_le q (by omega))
    --> b : (N 2 fun x => chain g.sB.S x * g.R1ᵀ) ≤ q.rb (1 + 1)
    exact (N_of (N_cut (h.qB.cone.two (N_of (N_sub b a) (by simp [BM, cut, Sys.M, sub_mul])) (h.PBM_le q (j := 0) 0 (by omega))))
      (by simp [BM, cut])).trans q.i3
  | succ j ih =>
    --> ih : j + 3 < q.T → N (j + 3) (g.BM 1) ≤ q.μ (j + 2);  hj : j + 1 + 3 < q.T
    --> ⊢ N (j + 1 + 3) (g.BM 1) ≤ q.μ (j + 1 + 2)
    refine le_trans ?_ (q.s3 j (by omega))
    --> ⊢ N (j + 1 + 3) (g.BM 1) ≤ √(k.ρ ^ 2 * q.μ (j + 2) ^ 2 + k.kB ^ 2 * (q.U (j + 3) + k.m * (q.rα 1 (j + 2) * (k.hI * q.r 1) + q.rK 1 (j + 2) * q.r 1)) ^ 2) + k.m * (q.rα 1 (j + 2) * q.x 1 + q.rK 1 (j + 2) * k.d1)
    simpa only [one_mul] using h.BM_step q (Q := (1 : Matrix _ (σ × κ) ℂ)) (n := j + 1 + 3) (j := j + 2) 1
      (BM_add (N2_of (h.qB.two (ih (by omega)) (h.PBM_le q (j := j) 1 (by omega))) (by simp)) (by omega))
      (N2_of (h.x_le q (by omega)) (by simp)) (N_of h.d1 (by simp)) (by omega)

theorem η_le {c : ℕ → ℕ} (hc : ∀ i < q.T, c i < 5) (hn : j + 7 ≤ n ∧ n < q.T) : N 1 (g.sS n).du ≤ q.rb (j + 1) * q.μ (n - j - 4 + 2) +
    ∑ i ∈ range (j + 2), k.m * (q.rα (c i) (n - 1 - i) * q.xs i + q.rK (c i) (n - 1 - i) * q.bR i) := by
  suffices ∀ i ≤ j + 2, ∀ y, N n (g.R1 * g.BM i ·) ≤ y → N 1 (g.sS n).du ≤
      y + ∑ i ∈ range i, k.m * (q.rα (c i) (n - 1 - i) * q.xs i + q.rK (c i) (n - 1 - i) * q.bR i) from
    this _ le_rfl _ (BM_add ((Op.of_hs (h.RB_le q (by omega))).two (h.BM_le q (by omega))) (by omega))
  --> ⊢ ∀ i ≤ j + 2, ∀ (y : ℝ), (N n fun x => g.R1 * g.BM i x) ≤ y → N 1 (g.sS n).du ≤ y + ∑ i ∈ range i, …
  intro i hi y hy
  --> i : ℕ;  hi : i ≤ j + 2;  y : ℝ;  hy : (N n fun x => g.R1 * g.BM i x) ≤ y
  induction i generalizing y with
  --> hi : 0 ≤ j + 2;  hy : (N n fun x => g.R1 * g.BM 0 x) ≤ y
  --> ⊢ N 1 (g.sS n).du ≤ y + ∑ i ∈ range 0, k.m * (q.rα (c i) (n - 1 - i) * q.xs i + q.rK (c i) (n - 1 - i) * q.bR i)
  | zero => simpa [norm_du, BM, cut] using hy
  | succ i ih =>
    --> ih : i ≤ j + 2 → ∀ (y : ℝ), (N n fun x => g.R1 * g.BM i x) ≤ y → N 1 (g.sS n).du ≤ y + ∑ i ∈ range i, k.m * (q.rα (c i) (n - 1 - i) * q.xs i + q.rK (c i) (n - 1 - i) * q.bR i)
    --> hi : i + 1 ≤ j + 2;  hy : (N n fun x => g.R1 * g.BM (i + 1) x) ≤ y
    --> ⊢ N 1 (g.sS n).du ≤ y + ∑ i ∈ range (i + 1), …
    rw [sum_range_succ_comm, ← add_assoc y]
    --> ⊢ N 1 (g.sS n).du ≤ y + … + ∑ x ∈ range i, k.m * (q.rα (c x) (n - 1 - x) * q.xs x + q.rK (c x) (n - 1 - x) * q.bR x)
    refine ih (by omega) _ (h.BM_step q _ hy ?_ ?_ (by have := hc i; omega)) <;> rcases i with _ | i
    --> ih : 0 ≤ j + 2 → ∀ (y : ℝ), (N n fun x => g.R1 * g.BM 0 x) ≤ y → N 1 (g.sS n).du ≤ y + ∑ i ∈ range 0, …
    --> hi : 0 + 1 ≤ j + 2;  hy : (N n fun x => g.R1 * g.BM (0 + 1) x) ≤ y
    --> ⊢ (N2 0 1 fun x1 x2 => g.R1 * chain g.sB.S x1 * g.X x2) ≤ q.xs 0
    · simpa [N2, N] using h.xR.trans q.i2.2.1
    --> ih : i + 1 ≤ j + 2 → ∀ (y : ℝ), (N n fun x => g.R1 * g.BM (i + 1) x) ≤ y → N 1 (g.sS n).du ≤ y + ∑ i ∈ range (i + 1), …
    --> hi : i + 1 + 1 ≤ j + 2;  hy : (N n fun x => g.R1 * g.BM (i + 1 + 1) x) ≤ y
    --> ⊢ (N2 (i + 1) 1 fun x1 x2 => g.R1 * chain g.sB.S x1 * g.X x2) ≤ q.xs (i + 1)
    · exact (N_cut_eq _).ge.trans (N_of ((h.R1 (N_cut (h.x_le q (by omega)) rfl)).trans (q.hx i (by omega)).2) fun _ => Matrix.mul_assoc ..)
    --> ih : 0 ≤ j + 2 → ∀ (y : ℝ), (N n fun x => g.R1 * g.BM 0 x) ≤ y → N 1 (g.sS n).du ≤ y + ∑ i ∈ range 0, …
    --> hi : 0 + 1 ≤ j + 2;  hy : (N n fun x => g.R1 * g.BM (0 + 1) x) ≤ y
    --> ⊢ (N 0 fun x => g.R1 * chain g.sB.S x * g.sB.Δ) ≤ q.bR 0
    · simpa using h.d0R.trans q.i2.2.2
    --> ih : i + 1 ≤ j + 2 → ∀ (y : ℝ), (N n fun x => g.R1 * g.BM (i + 1) x) ≤ y → N 1 (g.sS n).du ≤ y + ∑ i ∈ range (i + 1), …
    --> hi : i + 1 + 1 ≤ j + 2;  hy : (N n fun x => g.R1 * g.BM (i + 1 + 1) x) ≤ y
    --> ⊢ (N (i + 1) fun x => g.R1 * chain g.sB.S x * g.sB.Δ) ≤ q.bR (i + 1)
    · exact N_of (h.B_le q (by omega)).2.1 fun _ => mul_assoc ..

theorem psi_le (n) : ‖g.RR n * (g.psi n)ᵀ‖ ≤ k.m ^ n * k.hC := by
  simpa only [psi_tr, RR_vecN, norm_vecN, F_G] using (h.F.pow n).one h.G

lemma pairRR (n) : Pair (g.RR n) := (h.pair.kron h.pair).kron .one

lemma closed_le (hn : n ≤ 1) (hj : j + 1 < q.T) : ‖g.RR n * g.closed n ^ (j + 1)‖ ≤ (if n = 0 then q.re (j + 1) else q.rb (j + 1)) * q.re (j + 1) := by
  have E : N (j + 1) (g.R * chain g.E ·) ≤ _ := N_flip (fun _ => by good_ring g [sB]) (h.ER_le q (by omega))
  --> E : (N (j + 1) fun x => g.R * chain g.E x) ≤ q.re (j + 1)
  interval_cases n
  --> hn : 0 ≤ 1
  --> ⊢ ‖g.RR 0 * g.closed 0 ^ (j + 1)‖ ≤ (if 0 = 0 then q.re (j + 1) else q.rb (j + 1)) * q.re (j + 1)
  · refine kron_pow_le (Equiv.prodUnique ..) E E ?_ ?_ <;> ext <;>
      simp [Ctm.RR, Ctm.closed, Ctm.strip, Matrix.sum_apply, Fintype.sum_prod_type, one_apply, eq_iff_true_of_subsingleton]
  --> hn : 1 ≤ 1
  --> ⊢ ‖g.RR 1 * g.closed 1 ^ (j + 1)‖ ≤ (if 1 = 0 then q.re (j + 1) else q.rb (j + 1)) * q.re (j + 1)
  · refine kron_pow_le ⟨fun p => ((p.2 0, p.1.1), p.1.2), fun p => ((p.1.2, p.2), fun _ => p.1.1),
      fun p => Prod.ext rfl (by simp [funext_iff]), fun _ => rfl⟩ (h.RB_le q hj) E ?_ ?_ <;> ext
    --> i✝ j✝ : (κ × κ) × (Fin 1 → σ)
    --> ⊢ g.RR 1 i✝ j✝ = (reindexAlgEquiv ℂ ℂ { toFun := fun p => ((p.2 0, p.1.1), p.1.2), invFun := fun p => ((p.1.2, p.2), fun x => p.1.1), left_inv := ⋯, right_inv := ⋯ }.symm) (kroneckerMap (fun x1 x2 => x1 * x2) g.R1 g.R) i✝ j✝
    · simp [Ctm.RR, R1, one_apply, funext_iff]
    --> i✝ j✝ : (κ × κ) × (Fin 1 → σ)
    --> ⊢ g.closed 1 i✝ j✝ = (reindexAlgEquiv ℂ ℂ { toFun := fun p => ((p.2 0, p.1.1), p.1.2), invFun := fun p => ((p.1.2, p.2), fun x => p.1.1), left_inv := ⋯, right_inv := ⋯ }.symm) (∑ s, kroneckerMap (fun x1 x2 => x1 * x2) (g.sB.S s) (g.E s)) i✝ j✝
    · simp [Ctm.closed, Matrix.sum_apply, Fintype.sum_prod_type_right, Th.B, Finset.sum_mul, Ctm.strip, Ctm.site]
      --> ⊢ ∑ x, ∑ x_1, g.E x_1 i✝.1.1 j✝.1.1 * g.E x i✝.1.2 j✝.1.2 * g.O x_1 (i✝.2 0) x (j✝.2 0) = ∑ c, ∑ i, g.O (i✝.2 0) c (j✝.2 0) i * g.E i i✝.1.1 j✝.1.1 * g.E c i✝.1.2 j✝.1.2
      congr! 2; rw [g.wf.flip, g.wf.diag]; /-> x✝¹ : σ;  a✝¹ : x✝¹ ∈ univ;  x✝ : σ;  a✝ : x✝ ∈ univ  ⊢ g.E x✝ i✝.1.1 j✝.1.1 * g.E x✝¹ i✝.1.2 j✝.1.2 * g.O (i✝.2 0) x✝¹ (j✝.2 0) x✝ = g.O (i✝.2 0) x✝¹ (j✝.2 0) x✝ * g.E x✝ i✝.1.1 j✝.1.1 * g.E x✝¹ i✝.1.2 j✝.1.2 -/ ring

theorem narrow_le {L i : ℕ} {p e c o : ℝ}
    (le : k.m * k.hC ≤ p ∧ k.e1 ≤ e ∧ 0 ≤ o ∧
      e + ∑ j ∈ range L, max (q.re (j + 1)) (q.rb (j + 1)) * q.re (j + 1) * (k.g0 * k.g0 * e) ≤ c ∧
      max k.θ0 k.θ * o + (k.g0 * k.g0) ^ 2 * p * (c + e + p * (k.ez1 + k.ez1)) ≤ o)
    (hn : n ≤ 1) (hj : 2 * i + 2 < j ∧ j < L ∧ L < q.T) :
    N n (g.sS j).H ≤ ((if n = 0 then q.re (i + 1) else q.rb (i + 1)) * q.re (i + 1)) ^ 2 * ((if n = 0 then k.θ0 else k.θ) ^ (j - 2 * i - 2) + o) + c * (2 * p + c) := by
  obtain ⟨hp, e0, b⟩ := le
  --> hp : k.m * k.hC ≤ p;  e0 : k.e1 ≤ e
  --> b : 0 ≤ o ∧ e + ∑ j ∈ range L, max (q.re (j + 1)) (q.rb (j + 1)) * q.re (j + 1) * (k.g0 * k.g0 * e) ≤ c ∧ max k.θ0 k.θ * o + (k.g0 * k.g0) ^ 2 * p * (c + e + p * (k.ez1 + k.ez1)) ≤ o
  have hC := (norm_nonneg _).trans h.CR
  --> hC : 0 ≤ k.hC
  rw [← norm_H]
  --> ⊢ ‖g.RR n * (g.closed n ^ j - (g.psi n)ᵀ * g.psi n) * (g.RR n)ᵀ‖ ≤ …
  refine narrow (closed_symm g.wf) h.unRR (h.D n hn) (by grw [h.psi_le, ← hp, pow_le_pow_right₀ q.pos.2.1 hn, pow_one])
    ?_ ?_ (fun j hj => (h.closed_le q hn (by omega)).trans (mul_le_mul_of_nonneg_right (ite_le_sup ..) (h.RE_op q (by omega)).1))
    (h.closed_le q hn (by omega)) ⟨b.1, b.2.1, b.2.2.trans' (by gcongr; exacts [b.1, ite_le_sup ..])⟩ hj.1 hj.2.1
  --> ⊢ ‖g.RR n * (g.closed n * (g.psi n)ᵀ - (g.psi n)ᵀ)‖ ≤ e
  · rw [norm_res]; interval_cases n; /-> hn : 0 ≤ 1  ⊢ N 0 g.sB.H ≤ e -/ exacts [h.e0.trans e0, h.e1.trans e0]
  --> ⊢ ‖g.psi n * (g.psi n)ᵀ - 1‖ ≤ k.ez1 + k.ez1
  suffices ‖g.z n 0 - 1‖ ≤ k.ez1 + k.ez1 by simpa [norm_unit, z, mom]
  interval_cases n
  --> hn : 0 ≤ 1  ⊢ ‖g.z 0 0 - 1‖ ≤ k.ez1 + k.ez1
  exacts [by linarith [h.z0, (norm_nonneg _).trans h.z0], by simpa using norm_add_le_of_le h.z1 h.z0]

theorem wall_le (hj : j + 5 < q.T) : ‖(g.sS (j + 7)).P‖ ≤ q.re 6 * q.re (j + 1) := by
  rw [sS_P, norm_wallOf]; /-> ⊢ (N (j + 7) fun x => g.R * chain g.E x * g.Rᵀ) ≤ q.re 6 * q.re (j + 1) -/ exact N_split (n := j + 1) (k := 6) ((h.RE_op q (j := 5) (by omega)).two (h.ER_le q (by omega))) (by simp [mul_assoc])
lemma FS (L) : Op 1 (chain (g.sS L).F) (k.m * k.m) := by simpa only [← chain_dbl] using! h.F.kron h.F
lemma VS_le (L) (hj : j < q.T) : Vb (j + 8) (g.sS L).V (q.V (j + 8) ^ 2) := by
  simpa only [← g.VS_eq L] using (h.V_le q hj).kron

theorem ring_res_le {s} {H d : ℕ → ℕ → ℝ} (e : n = 4 * s + 2 * (j + 8)) (hn : n < q.T)
    (le : ∀ i < q.T, q.r i ≤ H 0 i ∧ k.m * H 0 i + q.p i ≤ H 0 (i + 1) ∧ k.m * d 0 i + q.dd i ≤ d 0 (i + 1)) :
    ‖ringT g.c n * (ringψ g.c n)ᵀ - (ringψ g.c n)ᵀ‖ ≤
    ringBound H d 0 k.m (q.V (j + 8)) (q.cA s) (q.cB s) (k.g0 * q.rb (j + 8)) (k.g0 * (k.m * k.hC)) (k.g0 * q.U (j + 8)) s (j + 8) := by
  simpa only [ring_res, sB_S, trace_F] using Sys.ring_le h.F (h.V_le q (by omega)) g.V_tr (h.B_cone q (by omega))
    (h.unR1 (h.RB_le q (by omega))) (tr_le ((N_zero _).ge.trans (h.unR1 (f := fun _ => g.sB.Pᵀ) ((N_zero _).trans_le
      (nof (h.Fs.mul h.CR) (by good_ring g [sB, asc g.R1_Y]))))))
    (h.unR1 (h.res_le q (by omega)).2) (fun i hi => have t := hi.trans_lt hn; (h.res_le q t).1.trans (le i t).1)
    (fun i hi => have t := hi.trans hn; ⟨(h.pd_le q t).1, (le i t).2.1, (h.pd_le q t).2.trans (le_sub_iff_add_le'.2 (le i t).2.2)⟩) e

omit h in
theorem ring_gap (n L) : ‖ringT g.c n ^ L - (ringψ g.c n)ᵀ * ringψ g.c n‖ =
    N n fun w => trace (chain (g.sS L).S w) - trace (chain (g.sS L).F w) := by
  rw [← sq_eq_sq₀ (norm_nonneg _) (N_nonneg ..), N_sq, fro_sq, sum_zip_fn]
  --> ⊢ ∑ i, ∑ j, ‖(ringT g.c n ^ L - (ringψ g.c n)ᵀ * ringψ g.c n) i j‖ ^ 2 = ∑ u, ∑ d, ‖(chain (g.sS L).S (List.ofFn fun i => (u i, d i))).trace - (chain (g.sS L).F (List.ofFn fun i => (u i, d i))).trace‖ ^ 2
  simp [-sB_F, ringT_pow g.wf, sS, chain_dbl, trace_kronecker, trace_F, mul_apply, ringψ, Function.comp_def]

-- Left out here: 19 repetitive declarations (g_digit_eq, g_digZ_eq, g_A_eq, …, hint).
end Good.Hyp
end
end Th
theorem facts_gmul (h : Facts) : Facts_gmul := ⟨facts_gvec h, (have h := Sh.of (h.2.2.2.2.2.2.2.2.2.2.2.2.2.2.2.2.2.2.2.1).2.2.2.2.2.2.2.2.2.2.2.2.2.2.2.2.2.2.1; ⟨h.1, ⟨h.2.1, (fun i l => have h := Sh.of (Sh.l (Sh.l (Sh.r (Sh.r (Sh.of h.2.2 i l) rfl) rfl) rfl) rfl); ⟨h.1, (fun i l => have h := Sh.of (Sh.l (Sh.r (Sh.r (Sh.r (Sh.r (Sh.r (Sh.r (Sh.r (Sh.l (Sh.of h.2 i l) rfl) rfl) rfl) rfl) rfl) rfl) rfl) rfl) rfl); h)⟩)⟩⟩), (have h := Sh.of (h.2.2.2.2.2.2.2.2.2.2.2.2.2.2.2.2.2.2.2.1).2.2.2.2.2.2.2.2.2.2.2.2.2.2.2.2.2.2.2.1; (fun i l => have h := Sh.of (Sh.l (Sh.r (Sh.l (Sh.r (Sh.r (Sh.of h i l) rfl) rfl) rfl) rfl) rfl); (fun i l => have h := h i l; ⟨h.1, (fun i l => have h := h.2 i l; h)⟩)))⟩

-- Left out here: 12 repetitive declarations (g_term_eq, x, g_P_eq, …, hint).
theorem facts_gdot (h : Facts) : Facts_gdot := ⟨facts_gmul h, facts_nlib h, (have h := Sh.of (h.2.2.2.2.2.2.2.2.2.2.2.2.2.2.2.2.2.2.2.1).2.2.2.2.2.2.2.2.2.2.2.2.2.2.2.2.2.2.2.2.1; ⟨h.1, (Sh.of h.2 :)⟩), (have h := Sh.of (h.2.2.2.2.2.2.2.2.2.2.2.2.2.2.2.2.2.2.2.1).2.2.2.2.2.2.2.2.2.2.2.2.2.2.2.2.2.2.2.2.2.1; ⟨h.1, ⟨h.2.1, ⟨h.2.2.1, ⟨h.2.2.2.1, ⟨h.2.2.2.2.1, ⟨h.2.2.2.2.2.1, h.2.2.2.2.2.2⟩⟩⟩⟩⟩⟩), (have h := Sh.of (h.2.2.2.2.2.2.2.2.2.2.2.2.2.2.2.2.2.2.2.1).2.2.2.2.2.2.2.2.2.2.2.2.2.2.2.2.2.2.2.2.2.2.1; (fun i l => have h := Sh.of (Sh.l (Sh.r (Sh.r (Sh.l (Sh.r (Sh.r (Sh.of h i l) rfl) rfl) rfl) rfl) rfl) rfl); (fun i l => have h := Sh.of (Sh.l (Sh.l (Sh.r (Sh.of h i l) rfl) rfl) rfl); h))), (have h := Sh.of (h.2.2.2.2.2.2.2.2.2.2.2.2.2.2.2.2.2.2.2.1).2.2.2.2.2.2.2.2.2.2.2.2.2.2.2.2.2.2.2.2.2.2.2.1; (fun i l => have h := Sh.of (Sh.l (Sh.r (Sh.r (Sh.r (Sh.l (Sh.r (Sh.r (Sh.of h i l) rfl) rfl) rfl) rfl) rfl) rfl) rfl); h)), (have h := Sh.of (h.2.2.2.2.2.2.2.2.2.2.2.2.2.2.2.2.2.2.2.1).2.2.2.2.2.2.2.2.2.2.2.2.2.2.2.2.2.2.2.2.2.2.2.2.1; (fun i l => have h := Sh.of (Sh.l (Sh.r (Sh.r (Sh.r (Sh.r (Sh.l (Sh.r (Sh.r (Sh.of h i l) rfl) rfl) rfl) rfl) rfl) rfl) rfl) rfl); (fun i l => have h := Sh.of (Sh.l (Sh.r (Sh.l (Sh.r (Sh.of h i l) rfl) rfl) rfl) rfl); ⟨h.1, ⟨h.2.1, (Sh.of h.2.2 :)⟩⟩))), (have h := Sh.of (h.2.2.2.2.2.2.2.2.2.2.2.2.2.2.2.2.2.2.2.1).2.2.2.2.2.2.2.2.2.2.2.2.2.2.2.2.2.2.2.2.2.2.2.2.2.1; ⟨(Sh.of h.1 :), ⟨(Sh.of h.2.1 :), ⟨(Sh.of h.2.2.1 :), ⟨(Sh.of h.2.2.2.1 :), ⟨(Sh.of h.2.2.2.2.1 :), ⟨(Sh.of h.2.2.2.2.2.1 :), ⟨(Sh.of h.2.2.2.2.2.2.1 :), ⟨(Sh.of h.2.2.2.2.2.2.2.1 :), (Sh.of h.2.2.2.2.2.2.2.2 :)⟩⟩⟩⟩⟩⟩⟩⟩), h.2.2.2.2.1⟩

-- Left out here: 25 repetitive declarations (J, one, each, …, hint).
theorem facts_grow (h : Facts) : Facts_grow := ⟨facts_gdot h, (have h := Sh.of (h.2.2.2.2.2.2.2.2.2.2.2.2.2.2.2.2.2.2.2.1).2.2.2.2.2.2.2.2.2.2.2.2.2.2.2.2.2.2.2.2.2.2.2.2.2.2.1; (fun i l => have h := Sh.of (Sh.l (Sh.r (Sh.r (Sh.r (Sh.r (Sh.r (Sh.l (Sh.r (Sh.r (Sh.of h i l) rfl) rfl) rfl) rfl) rfl) rfl) rfl) rfl) rfl); ⟨h.1, (Sh.of h.2 :)⟩)), (have h := Sh.of (h.2.2.2.2.2.2.2.2.2.2.2.2.2.2.2.2.2.2.2.1).2.2.2.2.2.2.2.2.2.2.2.2.2.2.2.2.2.2.2.2.2.2.2.2.2.2.2.1; (fun i l => have h := Sh.of (Sh.l (Sh.r (Sh.r (Sh.r (Sh.r (Sh.r (Sh.r (Sh.l (Sh.r (Sh.r (Sh.of h i l) rfl) rfl) rfl) rfl) rfl) rfl) rfl) rfl) rfl) rfl); (fun i l => have h := Sh.of (Sh.l (Sh.r (Sh.r (Sh.l (Sh.r (Sh.of h i l) rfl) rfl) rfl) rfl) rfl); ⟨(Sh.of h.1 :), ⟨(Sh.of h.2.1 :), ⟨⟨(Sh.of h.2.2.1.1 :), (Sh.of h.2.2.1.2 :)⟩, ⟨(Sh.of h.2.2.2.1 :), (Sh.of h.2.2.2.2 :)⟩⟩⟩⟩))), (have h := Sh.of (h.2.2.2.2.2.2.2.2.2.2.2.2.2.2.2.2.2.2.2.1).2.2.2.2.2.2.2.2.2.2.2.2.2.2.2.2.2.2.2.2.2.2.2.2.2.2.2.2.1; (fun i l => have h := Sh.of (Sh.l (Sh.r (Sh.r (Sh.r (Sh.r (Sh.r (Sh.r (Sh.r (Sh.l (Sh.r (Sh.r (Sh.of h i l) rfl) rfl) rfl) rfl) rfl) rfl) rfl) rfl) rfl) rfl) rfl); ⟨h.1, (fun i l => have h := Sh.of (Sh.l (Sh.r (Sh.r (Sh.r (Sh.l (Sh.r (Sh.of h.2 i l) rfl) rfl) rfl) rfl) rfl) rfl); h)⟩)), lt_of_lt_of_le h.2.2.2.2.2.2.2.2.2.2.2.2.2.2.2.2.2.2.2.2.1 (MeasureTheory.measureReal_mono fun d (p : Passes d) => p.2.2.2.1)⟩

end

section -- Gen.low
theorem facts_low (h : Facts) : Facts_low := ⟨facts_grow h, (have h := Sh.of (h.2.2.2.2.2.2.2.2.2.2.2.2.2.2.2.2.2.2.2.1).2.2.2.2.2.2.2.2.2.2.2.2.2.2.2.2.2.2.2.2.2.2.2.2.2.2.2.2.2.1; ⟨(Sh.of h.1 :), ⟨(Sh.of h.2.1 :), (Sh.of h.2.2 :)⟩⟩)⟩

-- Left out here: 55 repetitive declarations (entry, G, bad, …, hint).
theorem facts_nmerge (h : Facts) : Facts_nmerge := ⟨facts_nlib h, facts_otail h, facts_low h, (have h := Sh.of (h.2.2.2.2.2.2.2.2.2.2.2.2.2.2.2.2.2.2.2.1).2.2.2.2.2.2.2.2.2.2.2.2.2.2.2.2.2.2.2.2.2.2.2.2.2.2.2.2.2.2.1; ⟨h.1, ⟨h.2.1, ⟨h.2.2.1, ⟨h.2.2.2.1, ⟨h.2.2.2.2.1, ⟨h.2.2.2.2.2.1, ⟨h.2.2.2.2.2.2.1, ⟨h.2.2.2.2.2.2.2.1, ⟨h.2.2.2.2.2.2.2.2.1, ⟨h.2.2.2.2.2.2.2.2.2.1, ⟨h.2.2.2.2.2.2.2.2.2.2.1, ⟨h.2.2.2.2.2.2.2.2.2.2.2.1, ⟨h.2.2.2.2.2.2.2.2.2.2.2.2.1, ⟨h.2.2.2.2.2.2.2.2.2.2.2.2.2.1, ⟨h.2.2.2.2.2.2.2.2.2.2.2.2.2.2.1, h.2.2.2.2.2.2.2.2.2.2.2.2.2.2.2⟩⟩⟩⟩⟩⟩⟩⟩⟩⟩⟩⟩⟩⟩⟩), (have h := Sh.of (h.2.2.2.2.2.2.2.2.2.2.2.2.2.2.2.2.2.2.2.1).2.2.2.2.2.2.2.2.2.2.2.2.2.2.2.2.2.2.2.2.2.2.2.2.2.2.2.2.2.2.2.1; ⟨(Sh.of h.1 :), ⟨(Sh.of h.2.1 :), ⟨(Sh.of h.2.2.1 :), ⟨(Sh.of h.2.2.2.1 :), ⟨(Sh.of h.2.2.2.2.1 :), (Sh.of h.2.2.2.2.2 :)⟩⟩⟩⟩⟩)⟩

-- Left out here: 6 repetitive declarations (f_shr_eq, f_split_eq, f_part_eq, …, f_readZ_eq).
theorem facts_fsrc (h : Facts) : Facts_fsrc := ⟨facts_kern h, facts_otab h, facts_root h⟩

-- Left out here: 12 repetitive declarations (f_fixed_eq, f_pair_eq, f_C_eq, …, f_S_back).
theorem facts_fplan (h : Facts) : Facts_fplan := ⟨facts_fsrc h⟩

end

section -- Th.Final


/-! Strips, the head sum, and the torus. -/
namespace Th
noncomputable section
open Finset Matrix Sp
open scoped Matrix.Norms.Frobenius Kronecker


/-- Sequences that dominate the recursions for the strips of width `L0 ≤ L < L1`. -/
structure Wide (k : Consts) extends q : Edge k where
  (L0 L1 : ℕ)
  (hp e c o : ℝ)
  (jE jB : ℕ → ℕ)
  (a K0 K h0 h P η : ℕ → ℝ)
  (n sb sp sU sH sA sB : ℕ → ℕ → ℝ)
  hL : 12 ≤ L0 ∧ L1 < T
  hj : ∀ j < T, jE j < 5 ∧ jB j < 5
  hη : ∀ L < L1, L < L0 ∨ rb (jB L + 1) * μ (L - jB L - 4 + 2) +
    ∑ i ∈ range (jB L + 2), k.m * (rα (jE i) (L - 1 - i) * xs i + rK (jE i) (L - 1 - i) * bR i) ≤ η L
  zero : ∀ j < T, r j ≤ sH 0 j ∧ k.m * sH 0 j + p j ≤ sH 0 (j + 1) ∧ k.m * sp 0 j + dd j ≤ sp 0 (j + 1)
  na : k.m * k.hC ≤ hp ∧ k.e1 ≤ e ∧ 0 ≤ o ∧ e + ∑ j ∈ range L1, max (re (j + 1)) (rb (j + 1)) * re (j + 1) * (k.g0 * k.g0 * e) ≤ c ∧
    max k.θ0 k.θ * o + (k.g0 * k.g0) ^ 2 * hp * (c + e + hp * (k.ez1 + k.ez1)) ≤ o
  wide : ∀ L < L1, L < L0 ∨ (re 6 * re (L - 6) ≤ P L ∧
    ((re 2 * re 2) ^ 2 * (k.θ0 ^ (L - 4) + o) + c * (2 * hp + c) ≤ h0 L ∧
    (rb 2 * re 2) ^ 2 * (k.θ ^ (L - 4) + o) + c * (2 * hp + c) ≤ h L) ∧
    0 ≤ a L ∧ (0 ≤ K0 L ∧ K0 L * (k.g0 * k.g0) ≤ K L) ∧
    (h L + k.m * k.m * h0 L ≤ sp L 0 ∧ h0 L ≤ sH L 0 ∧ 0 ≤ sU L 0) ∧
    (∀ j < 4, 0 ≤ n L j ∧ 1 ≤ n L 0 ∧ n L j * η L ≤ sb L j ∧ n L j ≤ sA L j ∧ 0 ≤ sB L j) ∧
    ∀ j < T, (a L * sb L j + K L * sp L j ≤ sb L (j + 4) ∧ a L * sA L j + K L * sU L j ≤ sA L (j + 4) ∧
      a L * sB L j + K L * (k.m * k.m) ^ j ≤ sB L (j + 4)) ∧ k.m * k.m * sp L j + η L * sb L j ≤ sp L (j + 1) ∧
      k.m * k.m * sU L j + sb L j ≤ sU L (j + 1) ∧ k.m * k.m * sH L j + sp L j ≤ sH L (j + 1))

/-- The torus of `W` by `L * (kk + 2)` tensors. `Q` bounds all mixed differences of rectangles below `Hm + 2`, and `Q2` the mean of those that matter.
Up to height `hh` the cylinder is contracted crosswise in steps of `l`. Above, the ring has a gap `ar` at heights `Lr..Lu`, and `st H` is the last. -/
structure Ring (k : Consts) extends s : Wide k where
  (W ws wj l kl Hm hh Lr L Lu kk : ℕ)
  (Q Q2 t ec Kr rr S S2 y ζ : ℝ)
  st : ℕ → ℕ
  (ar al : ℕ → ℝ)
  sizes : W = 4 * ws + 2 * (wj + 8) ∧ W < T ∧ l * (kl + 2) = W ∧ L0 ≤ l ∧ l < L1 ∧ (L0 ≤ Lr ∧ Lu ≤ L1) ∧ Lr ≤ L ∧ L < Lu ∧
    l * (kl + 1) ≤ Hm ∧ (hh ≤ Hm ∧ hh ≤ L * kk) ∧ Hm + 2 ≤ T
  cross : (Hm + 2) * ((Hm + 2) * Q) + (k.ez1 + (Hm + 1 + Hm) * k.ez1) ≤ t ∧ 12 * (kl + 1) * t ≤ 1 ∧
    ∀ H < hh + 2, sH l H ^ (kl + 2) + 24 * (kl + 1) ^ 2 * t ^ 2 ≤ ec
  gap : ∀ i < Lu, i < Lr ∨ ringBound sH sp i (k.m * k.m) (V (wj + 8) ^ 2) (sA i ws) (sB i ws)
    (sA i (wj + 4) * n i 4 + sB i (wj + 4) * ((k.m * k.m) ^ 4 * P i + sU i 4)) (P i) (sU i (wj + 8)) ws (wj + 8) ≤ ar i ∧
    V (wj + 8) * (k.m ^ (W - (wj + 8)) * k.hC) + ar i * Kr ≤ Kr
  hK : 0 ≤ Kr ∧ 1 ≤ al 0 ∧ ∀ H < L * (kk + 1), H < hh ∧ st H = 0 ∨
    (Lr ≤ st H ∧ st H < Lu ∧ st H ≤ H ∧ (H - st H = 0 ∨ st (H - st H) ≠ 0)) ∧ ar (st H) * al (H - st H) ≤ al H
  res : ringBound sH sp 0 k.m (V (wj + 8)) (cA ws) (cB ws) (k.g0 * rb (wj + 8)) (k.g0 * (k.m * k.hC)) (k.g0 * U (wj + 8)) ws (wj + 8) ≤ rr
  hS : 2 * ec + ∑ H ∈ range (L * (kk + 1)), (if H < hh then 0 else rr * (al H * rr + Kr * S)) ≤ S2 ∧ (kl + 2) * (l * max Q Q2) + S2 ≤ S
  hζ : (L * (kk + 1) + 1) * S + (kl + 2) * (l * k.ez1) ≤ y ∧ 0 ≤ S ∧ 12 * (kk + 1) * y ≤ 1 ∧
    ar L ^ (kk + 2) + 24 * (kk + 1) ^ 2 * y ^ 2 + (kk + 2) * (L * ((kl + 2) * (l * Q2) + S2)) ≤ ζ

/-- The head sum. `g n h` bounds a second difference, by `Closed` for `n < low h` (`sp` splits the height), or else by cutting the height in
halves `half i h`, each of `nb` strips. `Q` comes from one path, and `Q2` from the best mixture of paths `w`. -/
structure Head {k : Consts} (s : Wide k) (Hm hh l kl : ℕ) (Q Q2 : ℝ) where
  H1 : ℕ
  (ca v g w c cs : ℕ → ℕ → ℝ)
  (sp half : ℕ → ℕ → ℕ)
  (low nb lo hi : ℕ → ℕ)
  (sl be sg lw up : ℕ → ℝ)
  hq : ∀ j < Hm + 2, (j + 1) * Q + k.ez1 ≤ sl j
  hv : ∀ L < H1 + 3, s.rP L ≤ v L 0 ∧ ∀ j < H1 + 20,
    sp L j < 3 ∧ sp L j ≤ j ∧ 0 ≤ ca L (sp L j + 1) ∧ ca L (sp L j + 1) * v L (j - sp L j) + 6 * sl L ≤ v L (j + 1)
  high : ∀ h < Hm, lo h = 0 ∨ s.L0 ≤ lo h ∧ lo h ≤ hi h ∧ hi h ≤ lo h + 1 ∧ hi h < s.L1 ∧ nb h * lo h ≤ h ∧ h ≤ nb h * hi h
  hg : ∀ h < Hm, ∀ n < Hm + 2, 0 ≤ g n h ∧ (h + 2 < n ∧ w n (h + 2) = 0 ∨ (n < low h ∧ n < H1 + 3 ∧ h ≤ H1 + 20) ∧ v n 0 * v n h ≤ g n h ∨
    (half 0 h + half 1 h = h ∧ 8 ≤ h) ∧ (∀ i < 2, lo (half i h) ≠ 0 ∧ max (s.sH (lo (half i h)) n) (s.sH (hi (half i h)) n) * 2 ≤ 1) ∧
    ∏ i ∈ range 2, (max (s.sH (lo (half i h)) n) (s.sH (hi (half i h)) n) ^ nb (half i h) * s.r n + 2 * (k.m ^ n * k.hC) * sl n) ≤ g n h)
  sizes : Hm + 2 ≤ s.T ∧ 0 ≤ Q ∧ ∀ i < Hm + 2, k.ez + ∑ h ∈ range Hm, (g (min i (h + 2)) h + g (min (i - 1) h) h) ≤ Q
  mean : (hh ≤ Hm ∧ l * kl + l ≤ Hm) ∧ ∀ i < 40, l * k.ez + ∑ n ∈ range (Hm + 2), ∑ h ∈ range Hm, abs (w n (h + 2)) * ((if h < 8 then cs i n ^ 2 else 1) * g n h) ≤ l * Q2
  hw : ∀ n < Hm + 2, (w n 0 = 0 ∧ w n 1 = 0 ∧ w n (Hm + 2) = 0 ∧ w n (Hm + 3) = 0) ∧ ∀ h < Hm + 2,
    c n h + 2 * w n (h + 1) + jump hh 1 n * jump (l * kl) l h = c h n + w n h + w n (h + 2) + l * (jump 0 1 n * jump 0 1 h)
  hc : (k.g0 = 1 ∧ be 0 ≤ 0 ∧ s.rP 2 ≤ be 40) ∧ ∀ i < 40, ((0 < sg i ∧ 0 ≤ lw i ∧ 0 ≤ up i) ∧ (lw i ≤ 0 ∨ lw i + sg i * k.p1P ≤ be i) ∧
    (1 + sg i) * (s.rP 2 ^ 2 + sg i * s.p 1 ^ 2) ≤ sg i * up i ^ 2 + lw i ^ 2) ∧ ∀ n < Hm + 2, (1 ≤ 2 * cs i n ∧ cs i n ^ 2 ≤ 1) ∧
    (1 ≤ cs i n ∨ n = 2 ∧ be (i + 1) ≤ cs i n * s.rP n ∨ 3 ≤ n ∧ s.rP n + k.m ^ (n - 2) * up i ≤ cs i n * s.rP n + k.m ^ (n - 2) * (s.rP 2 + s.p 1))

def shift (z : ℕ → ℕ → ℂ) (i j : ℕ) : ℂ := if i = 0 ∨ j = 0 then z 0 0 + (i + j - 2) * (z 1 0 - z 0 0) else z (i - 1) (j - 1)

lemma Cone.factor {ω a b : Type} [Fintype ω] [Fintype a] [Fintype b] {A : List ω → Matrix a a ℂ} {P P' : Matrix b a ℂ}
    {Q : Matrix b b ℂ} {k α K x} (h : Cone k A P α K) (hQ : Bd Q x) (e : P = Q * P') : Cone k A P' α (K * x) :=
  ⟨h.1, mul_nonneg h.2 hQ.1, fun v => by have := h.2; /-> this : 0 ≤ K  ⊢ (N k fun x => A x * v) ≤ α * ‖v‖ + K * x * ‖P' * v‖ -/ grw [h.le, e, Matrix.mul_assoc, hQ.mul le_rfl, mul_assoc]⟩

section
variable {ω a : Type} [Fintype ω] [Fintype a] {n : ℕ} {x s : ℝ} {f : List ω → Matrix a a ℂ}
lemma N_scale (hs : 0 ≤ s) (h : N n f ≤ x) : N n (s • f ·) ≤ s * x := by
  refine le_trans (le_of_sq_le_sq ?_ (mul_nonneg hs (N_nonneg ..))) (mul_le_mul_of_nonneg_left h hs)
  --> ⊢ (N n fun x => s • f x) ^ 2 ≤ (s * N n f) ^ 2
  simp [mul_pow, N_sq, norm_smul, Finset.mul_sum]
lemma N_para (f y : List ω → Matrix a a ℂ) :
    s * N n (fun w => f w + y w) ^ 2 + N n (fun w => f w - s • y w) ^ 2 = (1 + s) * (N n f ^ 2 + s * N n y ^ 2) := by
  simp only [N_sq, fro_sq, Finset.mul_sum, ← sum_add_distrib]
  --> ⊢ ∑ x, ∑ x_1, ∑ x_2, (s * ‖(f (List.ofFn x) + y (List.ofFn x)) x_1 x_2‖ ^ 2 + ‖(f (List.ofFn x) - s • y (List.ofFn x)) x_1 x_2‖ ^ 2) = ∑ x, ∑ x_1, ∑ i, (1 + s) * (‖f (List.ofFn x) x_1 i‖ ^ 2 + s * ‖y (List.ofFn x) x_1 i‖ ^ 2)
  refine sum_congr rfl fun _ _ => sum_congr rfl fun _ _ => sum_congr rfl fun _ _ => ?_
  --> x✝⁵ : Fin n → ω;  x✝⁴ : x✝⁵ ∈ univ;  x✝³ : a;  x✝² : x✝³ ∈ univ;  x✝¹ : a;  x✝ : x✝¹ ∈ univ
  --> ⊢ s * ‖(f (List.ofFn x✝⁵) + y (List.ofFn x✝⁵)) x✝³ x✝¹‖ ^ 2 + ‖(f (List.ofFn x✝⁵) - s • y (List.ofFn x✝⁵)) x✝³ x✝¹‖ ^ 2 = (1 + s) * (‖f (List.ofFn x✝⁵) x✝³ x✝¹‖ ^ 2 + s * ‖y (List.ofFn x✝⁵) x✝³ x✝¹‖ ^ 2)
  simp [Complex.sq_norm, Complex.normSq_apply]; ring
lemma N_mirror (e : ∀ w, (f w.reverse)ᵀ = f w) (y : List ω → Matrix a a ℂ) (h : N n (fun w => f w - y w + (y w.reverse)ᵀ) ≤ x) : N n f ≤ x := by
  have : N n (fun w => f w + y w - (y w.reverse)ᵀ) ≤ x := N_flip (fun _ => by mat_ring [e]) h
  exact (N_of (N_scale (s := 1 / 2) (by simp) (N_add h this)) fun _ => by ext; simp; ring).trans (by linarith)
end

namespace Good.Hyp
variable {σ κ : Type} [Fintype σ] [Fintype κ] [DecidableEq σ] [DecidableEq κ] {g : Good σ κ} {k : Consts} (h : g.Hyp k)
include h

def Strips (g : Good σ κ) (s : Wide k) : Prop := ∀ L, s.L0 ≤ L → L < s.L1 → (∀ j < s.T, N j (g.sS L).H ≤ s.sH L j) ∧
  ∀ n a j, n = 4 * a + 2 * (j + 8) → n < s.T → ‖ringT g.c n ^ L - (ringψ g.c n)ᵀ * ringψ g.c n‖ ≤
    ringBound s.sH s.sp L (k.m * k.m) (s.V (j + 8) ^ 2) (s.sA L a) (s.sB L a)
      (s.sA L (j + 4) * s.n L 4 + s.sB L (j + 4) * ((k.m * k.m) ^ 4 * s.P L + s.sU L 4)) (s.P L) (s.sU L (j + 8)) a (j + 8)

theorem strips (s : Wide k) (nu : ∀ L, s.L0 ≤ L → L < s.L1 → g.Nucleus L (s.n L) (s.a L) (s.K0 L)) : Strips g s := by
  intro L h0 h1
  --> L : ℕ;  h0 : s.L0 ≤ L;  h1 : L < s.L1
  --> ⊢ (∀ j < s.T, N j (g.sS L).H ≤ s.sH L j) ∧ ∀ (n a j : ℕ), n = 4 * a + 2 * (j + 8) → n < s.T → ‖ringT g.c n ^ L - (ringψ g.c n)ᵀ * ringψ g.c n‖ ≤ ringBound s.sH s.sp L (k.m * k.m) (s.V (j + 8) ^ 2) (s.sA L a) (s.sB L a) (s.sA L (j + 4) * s.n L 4 + s.sB L (j + 4) * ((k.m * k.m) ^ 4 * s.P L + s.sU L 4)) (s.P L) (s.sU L (j + 8)) a (j + 8)
  have := s.hL
  --> this : 12 ≤ s.L0 ∧ s.L1 < s.T
  have nu := nu L h0 h1
  --> nu : g.Nucleus L (s.n L) (s.a L) (s.K0 L)
  obtain ⟨P, hh, a, K, i1, i2, s1⟩ := (s.wide L h1).resolve_left (by omega)
  --> P : s.re 6 * s.re (L - 6) ≤ s.P L
  --> hh : (s.re 2 * s.re 2) ^ 2 * (k.θ0 ^ (L - 4) + s.o) + s.c * (2 * s.hp + s.c) ≤ s.h0 L ∧ (s.rb 2 * s.re 2) ^ 2 * (k.θ ^ (L - 4) + s.o) + s.c * (2 * s.hp + s.c) ≤ s.h L
  --> a : 0 ≤ s.a L;  K : 0 ≤ s.K0 L ∧ s.K0 L * (k.g0 * k.g0) ≤ s.K L
  --> i1 : s.h L + k.m * k.m * s.h0 L ≤ s.sp L 0 ∧ s.h0 L ≤ s.sH L 0 ∧ 0 ≤ s.sU L 0
  --> i2 : ∀ j < 4, 0 ≤ s.n L j ∧ 1 ≤ s.n L 0 ∧ s.n L j * s.η L ≤ s.sb L j ∧ s.n L j ≤ s.sA L j ∧ 0 ≤ s.sB L j
  --> s1 : ∀ j < s.T, (s.a L * s.sb L j + s.K L * s.sp L j ≤ s.sb L (j + 4) ∧ s.a L * s.sA L j + s.K L * s.sU L j ≤ s.sA L (j + 4) ∧ s.a L * s.sB L j + s.K L * (k.m * k.m) ^ j ≤ s.sB L (j + 4)) ∧ k.m * k.m * s.sp L j + s.η L * s.sb L j ≤ s.sp L (j + 1) ∧ k.m * k.m * s.sU L j + s.sb L j ≤ s.sU L (j + 1) ∧ k.m * k.m * s.sH L j + s.sp L j ≤ s.sH L (j + 1)
  have η := (h.η_le s.q (fun i t => (s.hj i t).1) (by have := s.hj L; omega)).trans ((s.hη L h1).resolve_left h0.not_gt)
  --> η : N 1 (g.sS L).du ≤ s.η L
  obtain ⟨L, rfl⟩ := Nat.exists_eq_add_of_le' (this.1.trans h0)
  --> h0 : s.L0 ≤ L + 12;  h1 : L + 12 < s.L1
  --> nu : g.Nucleus (L + 12) (s.n (L + 12)) (s.a (L + 12)) (s.K0 (L + 12))
  --> P : s.re 6 * s.re (L + 12 - 6) ≤ s.P (L + 12)
  --> hh : (s.re 2 * s.re 2) ^ 2 * (k.θ0 ^ (L + 12 - 4) + s.o) + s.c * (2 * s.hp + s.c) ≤ s.h0 (L + 12) ∧ (s.rb 2 * s.re 2) ^ 2 * (k.θ ^ (L + 12 - 4) + s.o) + s.c * (2 * s.hp + s.c) ≤ s.h (L + 12)
  --> a : 0 ≤ s.a (L + 12);  K : 0 ≤ s.K0 (L + 12) ∧ s.K0 (L + 12) * (k.g0 * k.g0) ≤ s.K (L + 12)
  --> i1 : s.h (L + 12) + k.m * k.m * s.h0 (L + 12) ≤ s.sp (L + 12) 0 ∧ s.h0 (L + 12) ≤ s.sH (L + 12) 0 ∧ 0 ≤ s.sU (L + 12) 0
  --> i2 : ∀ j < 4, 0 ≤ s.n (L + 12) j ∧ 1 ≤ s.n (L + 12) 0 ∧ s.n (L + 12) j * s.η (L + 12) ≤ s.sb (L + 12) j ∧ s.n (L + 12) j ≤ s.sA (L + 12) j ∧ 0 ≤ s.sB (L + 12) j
  --> η : N 1 (g.sS (L + 12)).du ≤ s.η (L + 12)  ⊢ (long)
  have H (n) (hn : n ≤ 1) := h.narrow_le (i := 1) (j := L + 12) s.q s.na hn (by omega)
  --> H : ∀ n ≤ 1, N n (g.sS (L + 12)).H ≤ ((if n = 0 then s.re (1 + 1) else s.rb (1 + 1)) * s.re (1 + 1)) ^ 2 * ((if n = 0 then k.θ0 else k.θ) ^ (L + 12 - 2 * 1 - 2) + s.o) + s.c * (2 * s.hp + s.c)
  --> ⊢ (long)
  have G := Sys.grow (h.FS (L + 12)) (fun i hi => ⟨(i2 i hi).1, fun v => by
      --> i : ℕ;  hi : i < 4;  v : Matrix (Fin (L + 12) → σ) ι✝ ℂ
      --> ⊢ (N i fun x => chain (g.sS (L + 12)).S x * v) ≤ s.n (L + 12) i * ‖v‖
      rcases i with _ | i
      --> hi : 0 < 4  ⊢ (N 0 fun x => chain (g.sS (L + 12)).S x * v) ≤ s.n (L + 12) 0 * ‖v‖
      · simpa using le_mul_of_one_le_left (norm_nonneg v) (i2 0 hi).2.1
      --> hi : i + 1 < 4  ⊢ (N (i + 1) fun x => chain (g.sS (L + 12)).S x * v) ≤ s.n (L + 12) (i + 1) * ‖v‖
      · rw [N]; /-> ⊢ (wn (i + 1) fun w => ‖chain (g.sS (L + 12)).S w * v‖) ≤ s.n (L + 12) (i + 1) * ‖v‖ -/ exact nu.op _ (by omega) (by omega) _ v⟩)
    ((Cone.factor (P := g.wall _) ⟨a, K.1, fun v => by rw [N]; exact nu.cone _ v⟩ (h.Ri.kron h.Ri)
      (by simp [← Matrix.mul_assoc, ← mul_kronecker_mul, RiR, sS])).mono le_rfl K.2)
    η ((H 0 zero_le_one).trans hh.1) ((H 1 le_rfl).trans hh.2) i1 (fun j hj => (i2 j hj).2.2) s1
  --> G : ∀ j < s.T, ((N j fun x => chain (g.sS (L + 12)).S x * (g.sS (L + 12)).Δ) ≤ s.sb (L + 12) j ∧ Cone j (chain (g.sS (L + 12)).S) (g.sS (L + 12)).P (s.sA (L + 12) j) (s.sB (L + 12) j)) ∧ (N j fun w => (g.sS (L + 12)).P * (chain (g.sS (L + 12)).S w * (g.sS (L + 12)).Δ)) ≤ s.sp (L + 12) j ∧ N j (g.sS (L + 12)).dv ≤ s.sU (L + 12) j ∧ N j (g.sS (L + 12)).H ≤ s.sH (L + 12) j
  --> ⊢ (long)
  refine ⟨fun j hj => (G j hj).2.2.2, fun n a j e hn => (ring_gap ..).trans_le ?_⟩
  --> n a j : ℕ;  e : n = 4 * a + 2 * (j + 8);  hn : n < s.T
  --> ⊢ (N n fun w => (chain (g.sS (L + 12)).S w).trace - (chain (g.sS (L + 12)).F w).trace) ≤ ringBound s.sH s.sp (L + 12) (k.m * k.m) (s.V (j + 8) ^ 2) (s.sA (L + 12) a) (s.sB (L + 12) a) (s.sA (L + 12) (j + 4) * s.n (L + 12) 4 + s.sB (L + 12) (j + 4) * ((k.m * k.m) ^ 4 * s.P (L + 12) + s.sU (L + 12) 4)) (s.P (L + 12)) (s.sU (L + 12) (j + 8)) a (j + 8)
  have P := (h.wall_le s.q (j := L + 5) (by omega)).trans P
  --> P : ‖(g.sS (L + 5 + 7)).P‖ ≤ s.P (L + 12)
  exact Sys.ring_le (h.FS _) (h.VS_le s.q _ (by omega)) (g.VS_tr _) (G a (by omega)).1.2
    (N_split' (k := j + 4) (n := 4) ((G _ (by omega)).1.2.two (f := chain (g.sS _).S) (by rw [N]; /-> ⊢ (wn 4 fun w => ‖chain (g.sS (L + 12)).S w‖) ≤ s.n (L + 12) 4 -/ exact nu.hs)
      (N_of (N_add (((h.FS _).pow 4).one P) (Sys.N_du _ (G 4 (by omega)).2.2.1)) fun _ => (add_sub_cancel ..).symm)) (chain_append _))
    P (G _ (by omega)).2.2.1 (fun _ _ => (G _ (by omega)).2.2.2)
    (fun i hi => have t := hi.trans hn; ⟨(G i t).2.1, (s1 i t).2.2.2, ((Op.of_hs η).two (G i t).1.1).trans (le_sub_iff_add_le'.2 (s1 i t).2.1)⟩) e

omit h in
lemma _root_.Th.H_tr (w : List σ) : (g.sB.H w.reverse)ᵀ = g.sB.H w := by good_ring g [H_eq, chain_transpose (B_symm g.wf)]

/-- By mirror symmetry, the first term of a residual can be moved next to the last. -/
theorem ends_le (q : Edge k) (g0 : k.g0 = 1) (R : Bd g.Ri 1) {n x} (hn : n + 3 < q.T)
    (hx : N 2 (fun w => g.sB.H w * g.Riᵀ + cut 1 (g.sB.P * chain g.sB.S · * g.sB.dv ·) w * g.Riᵀ) ≤ x) :
    N (n + 3) (g.Ri * g.sB.H · * g.Riᵀ) ≤ q.rP (n + 3) + k.m ^ (n + 1) * (x - q.rP 2 - q.p 1) := by
  obtain ⟨X, c1, c2⟩ : ∃ X : List σ → Matrix κ κ ℂ, (∀ u w, 2 ≤ u.length → X (u ++ w) = X u * g.sB.Ft w) ∧ ∀ w, w.length = 2 → X w = g.sB.H w :=
    ⟨cut 2 (g.sB.H · * g.sB.Ft ·), fun u w e => by mat_ring [cut, List.take_append_of_le_length e, List.drop_append_of_le_length e, Sys.Ft_append],
      fun w e => by simp [cut, ← e]⟩
  have step {n x y} {f : List σ → Matrix κ (σ × κ) ℂ} (hx : N (n + 2) (fun w => g.Ri * (g.sB.H w - X w)) ≤ x) (hy : N (n + 2) (f · * g.sB.Δ) ≤ y) :
      N (n + 2 + 1) (fun w => g.Ri * (g.sB.H w - X w + cut (n + 2) (fun u w => (f u - g.sB.P * chain g.sB.S u) * g.sB.dv w) w)) ≤ k.m * x + 1 * y :=
    N_len (N_cut (N2_add (h.F.right hx) ((g.sB.N2_dv (g.Ri * f ·)).trans_le (N_of (R.op.const hy) fun _ => Matrix.mul_assoc ..))))
      (all_append.2 fun u a w _ => by rw [cut_eq a, cut_eq a, ← Sys.Ft, c1 u w (by omega)]; mat_ring [Sys.H, Sys.dv, Sys.Ft_append])
  have A (i) (hi : i ≤ n) : N (i + 2) (fun w => g.Ri * (g.sB.H w - X w)) ≤ q.rP (i + 2) - k.m ^ i * q.rP 2 := by
    induction i with
    --> hi : 0 ≤ n  ⊢ (N (0 + 2) fun w => g.Ri * (g.sB.H w - X w)) ≤ q.rP (0 + 2) - k.m ^ 0 * q.rP 2
    | zero => exact N_len (g := 0) (by simp [N, wn, l2]) fun w e => by simp [c2 w e]
    | succ i ih =>
      --> ih : i ≤ n → (N (i + 2) fun w => g.Ri * (g.sB.H w - X w)) ≤ q.rP (i + 2) - k.m ^ i * q.rP 2
      --> hi : i + 1 ≤ n
      --> ⊢ (N (i + 1 + 2) fun w => g.Ri * (g.sB.H w - X w)) ≤ q.rP (i + 1 + 2) - k.m ^ (i + 1) * q.rP 2
      have := q.hP.2.2 (i + 1) (by omega)
      --> this : (k.m * q.rP (i + 1 + 1) + if i + 1 = 0 then k.p1P else k.g0 * q.p (i + 1 + 1)) ≤ q.rP (i + 1 + 2)
      rw [if_neg i.succ_ne_zero, g0] at this
      --> this : k.m * q.rP (i + 1 + 1) + 1 * q.p (i + 1 + 1) ≤ q.rP (i + 1 + 2)
      exact (N_of (step (f := (g.sB.P * chain g.sB.S ·)) (ih (by omega)) (N_of (h.pd_le q (by omega)).1 fun _ => Matrix.mul_assoc ..))
        (by simp [cut])).trans (by linear_combination this)
  have D (i) (hi : i ≤ n + 1) : N (i + 1) (cut i (g.sB.du · * chain g.sB.S ·) · * g.sB.Δ) ≤ q.p (i + 1) - k.m ^ i * q.p 1 := by
    induction i with
    --> hi : 0 ≤ n + 1  ⊢ (N (0 + 1) fun x => cut 0 … x * g.sB.Δ) ≤ q.p (0 + 1) - k.m ^ 0 * q.p 1
    | zero => simp [N, wn, l2, cut, Sys.du]
    | succ i ih =>
      --> ih : i ≤ n + 1 → (N (i + 1) fun x => cut i (fun x1 x2 => g.sB.du x1 * chain g.sB.S x2) x * g.sB.Δ) ≤ q.p (i + 1) - k.m ^ i * q.p 1
      --> hi : i + 1 ≤ n + 1
      --> ⊢ (N (i + 1 + 1) fun x => cut (i + 1) … x * g.sB.Δ) ≤ q.p (i + 1 + 1) - k.m ^ (i + 1) * q.p 1
      refine (N_cons (N2_add (h.F.two (ih (by omega))) (h.pd_le q (by omega)).2) fun _ w => ?_).trans (by linear_combination (q.s1 i (by omega)).2.2.1)
      --> x✝ : σ;  w : List σ
      --> ⊢ cut (i + 1) … (x✝ :: w) * g.sB.Δ = chain g.sB.F [x✝] * (cut i (fun x1 x2 => g.sB.du x1 * chain g.sB.S x2) w * g.sB.Δ) + g.sB.du [x✝] * (chain g.sB.S w * g.sB.Δ)
      have e : chain g.sB.S (w.take i) * chain g.sB.S (w.drop i) = chain g.sB.S w := by simp [← chain_append]
      mat_ring [cut, List.take_succ_cons, List.drop_succ_cons, Sys.du, asc1 e]
  refine N_mirror (fun _ => by mat_ring [H_tr]) (g.Ri * X · * g.Riᵀ) ((N_len (n := n + 1 + (1 + 1))
    (N_add (R.op.const_right (step (A n le_rfl) (D _ le_rfl))) (R.op.const (N_cut ((h.F.pow (n + 1)).two hx)))) (all_append.2 fun u a w b => ?_)).trans ?_)
  --> u : List σ;  a : u.length = n + 1;  w : List σ;  b : w.length = 1 + 1  ⊢ (long)
  · rw [List.reverse_append, c1 w.reverse _ (by simp [b]), c2 w.reverse (by simp [b]), cut_eq a, cut_add (n := 1) a, Sys.Ft]
    simp only [cut_eq a]; /-> ⊢ g.Ri * g.sB.H (u ++ w) * g.Riᵀ - g.Ri * X (u ++ w) * g.Riᵀ + (g.Ri * (g.sB.H w.reverse * (chain g.sB.F u.reverse.reverse)ᵀ) * g.Riᵀ)ᵀ = g.Ri * (g.sB.H (u ++ w) - X (u ++ w) + cut 1 (fun v w => (g.sB.du u * chain g.sB.S v - g.sB.P * chain g.sB.S (u ++ v)) * g.sB.dv w) w) * g.Riᵀ + g.Ri * (chain g.sB.F u * (g.sB.H w * g.Riᵀ + cut 1 (fun x1 x2 => g.sB.P * chain g.sB.S x1 * g.sB.dv x2) w * g.Riᵀ)) -/ mat_ring [cut, H_tr, Sys.du]
  --> ⊢ 1 * (k.m * (q.rP (n + 2) - k.m ^ n * q.rP 2) + 1 * (q.p (n + 1 + 1) - k.m ^ (n + 1) * q.p 1)) + 1 * (k.m ^ (n + 1) * x) ≤ …
  have := q.hP.2.2 (n + 1) (by omega)
  --> this : (k.m * q.rP (n + 1 + 1) + if n + 1 = 0 then k.p1P else k.g0 * q.p (n + 1 + 1)) ≤ q.rP (n + 1 + 2)
  rw [if_neg n.succ_ne_zero, g0] at this; /-> this : k.m * q.rP (n + 1 + 1) + 1 * q.p (n + 1 + 1) ≤ q.rP (n + 1 + 2) -/ linear_combination this

/-- Case `i`: the residual of width 2 lies between `be i` and `be (i + 1)`. If it is large, those two terms are far from parallel. -/
theorem some_case {s : Wide k} {Hm hh l kl Q Q2} (d : Head s Hm hh l kl Q Q2) :
    ∃ i < 40, ∀ n < Hm + 2, ‖g.closed n * (g.psi n)ᵀ - (g.psi n)ᵀ‖ ≤ d.cs i n * s.rP n := by
  obtain ⟨⟨g0, b0, b1⟩, hc⟩ := d.hc
  --> hc : ∀ i < 40, ((0 < d.sg i ∧ 0 ≤ d.lw i ∧ 0 ≤ d.up i) ∧ (d.lw i ≤ 0 ∨ d.lw i + d.sg i * k.p1P ≤ d.be i) ∧ (1 + d.sg i) * (s.rP 2 ^ 2 + d.sg i * s.p 1 ^ 2) ≤ d.sg i * d.up i ^ 2 + d.lw i ^ 2) ∧ ∀ n < Hm + 2, (1 ≤ 2 * d.cs i n ∧ d.cs i n ^ 2 ≤ 1) ∧ (1 ≤ d.cs i n ∨ n = 2 ∧ d.be (i + 1) ≤ d.cs i n * s.rP n ∨ 3 ≤ n ∧ s.rP n + k.m ^ (n - 2) * d.up i ≤ d.cs i n * s.rP n + k.m ^ (n - 2) * (s.rP 2 + s.p 1))
  --> g0 : k.g0 = 1;  b0 : d.be 0 ≤ 0;  b1 : s.rP 2 ≤ d.be 40
  have R : Bd g.Ri 1 := g0 ▸ h.Ri
  have T := s.pos.2.2
  --> T : 9 < s.T
  have e (n) : ‖g.closed n * (g.psi n)ᵀ - (g.psi n)ᵀ‖ = N n (g.Ri * g.sB.H · * g.Riᵀ) := by
    rw [res_eq, norm_vecN]; /-> ⊢ (N n fun w => Yt g.c * chain (Th.B g.c) w * (Yt g.c)ᵀ - g.C * chain g.E w * g.C) = … -/ exact congrArg _ (funext fun _ => by good_ring g [H_eq])
  have P (n) (hn : n < s.T) : N n (g.Ri * g.sB.H · * g.Riᵀ) ≤ s.rP n := by simpa only [e, g0, one_mul] using h.plain_le s.q hn
  have find (x) (h0 : 0 ≤ x) (n) : x ≤ d.be (n + 1) → ∃ i < n + 1, d.be i ≤ x ∧ x ≤ d.be (i + 1) := by
    induction n with
    --> ⊢ x ≤ d.be (0 + 1) → ∃ i < 0 + 1, d.be i ≤ x ∧ x ≤ d.be (i + 1)
    | zero => exact fun a => ⟨0, one_pos, b0.trans h0, a⟩
    --> ih : x ≤ d.be (n + 1) → ∃ i < n + 1, d.be i ≤ x ∧ x ≤ d.be (i + 1)
    --> ⊢ x ≤ d.be (n + 1 + 1) → ∃ i < n + 1 + 1, d.be i ≤ x ∧ x ≤ d.be (i + 1)
    | succ n ih => exact fun a => (le_total x _).elim (fun b => (ih b).imp fun _ => .imp_left Nat.lt_succ_of_lt) fun b => ⟨_, Nat.lt_succ_self _, b, a⟩
  obtain ⟨i, hi, lo, up⟩ := find _ (N_nonneg ..) 39 ((P 2 (by omega)).trans b1)
  --> i : ℕ;  hi : i < 39 + 1;  lo : d.be i ≤ N 2 fun x => g.Ri * g.sB.H x * g.Riᵀ
  --> up : (N 2 fun x => g.Ri * g.sB.H x * g.Riᵀ) ≤ d.be (i + 1)
  obtain ⟨⟨⟨s0, l0, u0⟩, lw, sq⟩, hn⟩ := hc i hi
  --> hn : ∀ n < Hm + 2, (1 ≤ 2 * d.cs i n ∧ d.cs i n ^ 2 ≤ 1) ∧ (1 ≤ d.cs i n ∨ n = 2 ∧ d.be (i + 1) ≤ d.cs i n * s.rP n ∨ 3 ≤ n ∧ s.rP n + k.m ^ (n - 2) * d.up i ≤ d.cs i n * s.rP n + k.m ^ (n - 2) * (s.rP 2 + s.p 1))
  --> s0 : 0 < d.sg i;  l0 : 0 ≤ d.lw i;  u0 : 0 ≤ d.up i
  --> lw : d.lw i ≤ 0 ∨ d.lw i + d.sg i * k.p1P ≤ d.be i
  --> sq : (1 + d.sg i) * (s.rP 2 ^ 2 + d.sg i * s.p 1 ^ 2) ≤ d.sg i * d.up i ^ 2 + d.lw i ^ 2
  refine ⟨i, hi, fun n a => (e n).trans_le ?_⟩
  --> n : ℕ;  a : n < Hm + 2  ⊢ (N n fun x => g.Ri * g.sB.H x * g.Riᵀ) ≤ d.cs i n * s.rP n
  have nT := a.trans_le d.sizes.1
  --> nT : n < s.T
  obtain a | ⟨rfl, a⟩ | ⟨b, a⟩ := (hn n a).2
  --> a : 1 ≤ d.cs i n
  · exact (P n nT).trans (le_mul_of_one_le_left ((N_nonneg ..).trans (P n nT)) a)
  --> a✝ : 2 < Hm + 2;  nT : 2 < s.T;  a : d.be (i + 1) ≤ d.cs i 2 * s.rP 2
  --> ⊢ (N 2 fun x => g.Ri * g.sB.H x * g.Riᵀ) ≤ d.cs i 2 * s.rP 2
  · exact up.trans a
  --> b : 3 ≤ n;  a : s.rP n + k.m ^ (n - 2) * d.up i ≤ d.cs i n * s.rP n + k.m ^ (n - 2) * (s.rP 2 + s.p 1)
  obtain ⟨n, rfl⟩ := Nat.exists_eq_add_of_le' b
  --> a✝ : n + 3 < Hm + 2;  nT : n + 3 < s.T;  b : 3 ≤ n + 3
  --> a : s.rP (n + 3) + k.m ^ (n + 3 - 2) * d.up i ≤ d.cs i (n + 3) * s.rP (n + 3) + k.m ^ (n + 3 - 2) * (s.rP 2 + s.p 1)
  --> ⊢ (N (n + 3) fun x => g.Ri * g.sB.H x * g.Riᵀ) ≤ d.cs i (n + 3) * s.rP (n + 3)
  refine (h.ends_le s.q g0 R (x := d.up i) nT ?_).trans (by rw [show n + 3 - 2 = n + 1 from rfl] at a; /-> a : s.rP (n + 3) + k.m ^ (n + 1) * d.up i ≤ d.cs i (n + 3) * s.rP (n + 3) + k.m ^ (n + 1) * (s.rP 2 + s.p 1)  ⊢ s.rP (n + 3) + k.m ^ (n + 1) * (d.up i - s.rP 2 - s.p 1) ≤ d.cs i (n + 3) * s.rP (n + 3) -/ linear_combination a)
  --> ⊢ (N 2 fun w => g.sB.H w * g.Riᵀ + cut 1 (fun x1 x2 => g.sB.P * chain g.sB.S x1 * g.sB.dv x2) w * g.Riᵀ) ≤ d.up i
  have r : N 2 (g.Ri * g.sB.H ·) ≤ s.rP 2 := (Sys.step_gen (Q := Yt g.c) h.F (h.e1P.trans s.hP.2.1) h.p1P fun _ _ => by
    --> x✝¹ x✝ : List σ
    --> ⊢ g.Ri * g.sB.H (x✝¹ ++ x✝) = g.Ri * g.sB.H x✝¹ * g.sB.Ft x✝ + Yt g.c * (chain g.sB.S x✝¹ * g.sB.dv x✝)
    good_ring g [Sys.H, Sys.dv, Sys.Ft_append, sB_P]).trans (s.hP.2.2 0 (by omega))
  replace r : N 2 (g.sB.H · * g.Riᵀ) ≤ s.rP 2 := N_flip (fun _ => by mat_ring [H_tr]) r
  have t {Q : Matrix κ (σ × κ) ℂ} {x} (a : N 1 (fun w => Q * (chain g.sB.S w * g.sB.Δ)) ≤ x) : N 2 (cut 1 (Q * chain g.sB.S · * g.sB.dv ·)) ≤ x :=
    N_cut ((Sys.N2_dv ..).trans_le (N_of a fun _ => Matrix.mul_assoc ..)) rfl
  have p := (R.op.const_right ((t h.p1).trans s.i1.2.2.2.1)).trans_eq (one_mul _)
  --> p : (N 2 fun x => cut 1 (fun x1 x2 => g.sB.P * chain g.sB.S x1 * g.sB.dv x2) x * g.Riᵀ) ≤ s.p 1
  have pP : N 2 (g.Ri * cut 1 (g.sB.P * chain g.sB.S · * g.sB.dv ·) ·) ≤ k.p1P := N_of (t h.p1P) fun _ => by good_ring g [cut, sB_P]
  generalize cut 1 (g.sB.P * chain g.sB.S · * g.sB.dv ·) = y at p pP ⊢
  --> y : List σ → Matrix κ κ ℂ;  p : (N 2 fun x => y x * g.Riᵀ) ≤ s.p 1
  --> pP : (N 2 fun x => g.Ri * y x) ≤ k.p1P  ⊢ (N 2 fun w => g.sB.H w * g.Riᵀ + y w * g.Riᵀ) ≤ d.up i
  replace lw : d.lw i ≤ N 2 fun w => g.sB.H w * g.Riᵀ - d.sg i • (y w * g.Riᵀ) := lw.elim (·.trans (N_nonneg ..)) fun a => by
    --> a : d.lw i + d.sg i * k.p1P ≤ d.be i
    --> ⊢ d.lw i ≤ N 2 fun w => g.sB.H w * g.Riᵀ - d.sg i • (y w * g.Riᵀ)
    have := lo.trans (N_of (N_add (R.op.const (le_refl (N 2 fun w => g.sB.H w * g.Riᵀ - d.sg i • (y w * g.Riᵀ))))
      (N_scale s0.le (R.op.const_right pP))) fun _ => by mat_ring [Matrix.mul_smul])
    --> this : d.be i ≤ (1 * N 2 fun w => g.sB.H w * g.Riᵀ - d.sg i • (y w * g.Riᵀ)) + d.sg i * (1 * k.p1P)
    linear_combination a + this
  refine le_of_sq_le_sq (le_of_mul_le_mul_left (le_of_add_le_add_right (le_trans ?_ sq)) s0) u0
  --> ⊢ d.sg i * … ^ 2 + d.lw i ^ 2 ≤ (1 + d.sg i) * (s.rP 2 ^ 2 + d.sg i * s.p 1 ^ 2)
  linear_combination N_para (n := 2) (s := d.sg i) (g.sB.H · * g.Riᵀ) (y · * g.Riᵀ) + pow_le_pow_left₀ l0 lw 2 +
    (1 + d.sg i) * (pow_le_pow_left₀ (N_nonneg ..) r 2 + d.sg i * pow_le_pow_left₀ (N_nonneg ..) p 2)

theorem head {s : Wide k} (st : Strips g s) {Hm hh l kl Q Q2} (d : Head s Hm hh l kl Q Q2)
    (cl : ∀ n < d.H1 + 3, ∀ i < 3, ∀ (j : ℕ) v, v = g.closed n ^ j * (g.closed n * (g.psi n)ᵀ - (g.psi n)ᵀ) →
      ‖g.closed n ^ (i + 1) * v‖ ≤ d.ca n (i + 1) * ‖v‖ + 3 * ‖g.psi n * v‖) :
    (∀ i < Hm + 2, ∀ j < Hm + 2, ‖mixed (shift g.z) i j 1 1‖ ≤ Q) ∧ ‖mixed g.z hh (l * kl) 1 l‖ ≤ l * Q2 := by
  obtain ⟨hT, Q0, hQ⟩ := d.sizes
  --> hT : Hm + 2 ≤ s.T;  Q0 : 0 ≤ Q
  --> hQ : ∀ i < Hm + 2, k.ez + ∑ h ∈ range Hm, (d.g (min i (h + 2)) h + d.g (min (i - 1) h) h) ≤ Q
  obtain ⟨i0, h0, u0⟩ := h.some_case d
  --> i0 : ℕ;  h0 : i0 < 40;  u0 : ∀ n < Hm + 2, ‖g.closed n * (g.psi n)ᵀ - (g.psi n)ᵀ‖ ≤ d.cs i0 n * s.rP n
  have cs (n) (hn) := ((d.hc.2 i0 h0).2 n hn).1
  --> cs : ∀ n < Hm + 2, 1 ≤ 2 * d.cs i0 n ∧ d.cs i0 n ^ 2 ≤ 1
  have G (H) (hH : H < Hm) (n) (hn : n < Hm + 2) (e : ¬(H + 2 < n ∧ d.w n (H + 2) = 0))
      (sl : ∀ i < H, ‖g.z n (i + 1) - g.z n i - (g.z 1 0 - g.z 0 0)‖ ≤ (n + 1) * Q) : ‖g.z n (H + 2) - 2 * g.z n (H + 1) + g.z n H‖ ≤ (if H < 8 then d.cs i0 n ^ 2 else 1) * d.g n H := by
    have nT := hn.trans_le hT
    --> nT : n < s.T
    refine (second_eq (closed_symm g.wf)).trans_le ?_
    --> ⊢ ‖(g.closed n * (g.psi n)ᵀ - (g.psi n)ᵀ)ᵀ * (g.closed n ^ H * (g.closed n * (g.psi n)ᵀ - (g.psi n)ᵀ))‖ ≤ …
    replace sl (i) (hi : i < H) := (slope_eq (ψ := g.psi n) (T := g.closed n) (H := i)).trans_le
      ((nof (norm_add_le_of_le (sl i hi) h.z1) (sub_add_cancel ..).symm).trans (d.hq n hn))
    --> sl : ∀ i < H, ‖g.psi n * (g.closed n ^ i * (g.closed n * (g.psi n)ᵀ - (g.psi n)ᵀ))‖ ≤ d.sl n
    obtain ⟨⟨-, a, hl⟩, le⟩ | ⟨⟨hl, big⟩, ok, le⟩ := (d.hg H hH n hn).2.resolve_left e
    --> le : d.v n 0 * d.v n H ≤ d.g n H;  a : n < d.H1 + 3;  hl : H ≤ d.H1 + 20
    · obtain ⟨b, c⟩ := d.hv n a
      --> b : s.rP n ≤ d.v n 0
      --> c : ∀ j < d.H1 + 20, d.sp n j < 3 ∧ d.sp n j ≤ j ∧ 0 ≤ d.ca n (d.sp n j + 1) ∧ d.ca n (d.sp n j + 1) * d.v n (j - d.sp n j) + 6 * d.sl n ≤ d.v n (j + 1)
      obtain ⟨c1, c2⟩ := cs n hn
      --> c1 : 1 ≤ 2 * d.cs i0 n;  c2 : d.cs i0 n ^ 2 ≤ 1
      have c0 : 0 ≤ d.cs i0 n := by linarith only [c1]
      have s0 : 0 ≤ d.sl n := (d.hq n hn).trans' (by have := (norm_nonneg _).trans h.z1; /-> this : 0 ≤ k.ez1  ⊢ 0 ≤ (↑n + 1) * Q + k.ez1 -/ positivity)
      replace b := (u0 n hn).trans (mul_le_mul_of_nonneg_left b c0)
      --> b : ‖g.closed n * (g.psi n)ᵀ - (g.psi n)ᵀ‖ ≤ d.cs i0 n * d.v n 0
      refine (mul_le (tr_le b) (stacked (V := fun j => d.cs i0 n * d.v n j) b sl (fun i hi j => cl n a i hi j _ rfl) (fun j hj => ?_) H le_rfl)).trans
        (le_trans (b := d.cs i0 n ^ 2 * d.g n H) (by linear_combination d.cs i0 n ^ 2 * le)
          (mul_le_mul_of_nonneg_right (by split_ifs; exacts [le_rfl, c2]) (d.hg H hH n hn).1))
      --> j : ℕ;  hj : j < H
      --> ⊢ ∃ h < 3, h ≤ j ∧ 0 ≤ d.ca n (h + 1) ∧ d.ca n (h + 1) * (d.cs i0 n * d.v n (j - h)) + 3 * d.sl n ≤ d.cs i0 n * d.v n (j + 1)
      obtain ⟨x, y, z, w⟩ := c j (hj.trans_le hl)
      --> x : d.sp n j < 3;  y : d.sp n j ≤ j;  z : 0 ≤ d.ca n (d.sp n j + 1)
      --> w : d.ca n (d.sp n j + 1) * d.v n (j - d.sp n j) + 6 * d.sl n ≤ d.v n (j + 1)
      exact ⟨_, x, y, z, by linear_combination d.cs i0 n * w + 3 * d.sl n * c1⟩
    --> hl : d.half 0 H + d.half 1 H = H;  big : 8 ≤ H
    --> ok : ∀ i < 2, d.lo (d.half i H) ≠ 0 ∧ max (s.sH (d.lo (d.half i H)) n) (s.sH (d.hi (d.half i H)) n) * 2 ≤ 1
    --> le : ∏ i ∈ range 2, (max (s.sH (d.lo (d.half i H)) n) (s.sH (d.hi (d.half i H)) n) ^ d.nb (d.half i H) * s.r n + 2 * (k.m ^ n * k.hC) * d.sl n) ≤ d.g n H
    rw [if_neg big.not_gt, one_mul]
    --> ⊢ … ≤ d.g n H
    have r := (g.norm_res n).trans_le (h.res_le s.q nT).1
    --> r : ‖g.RR n * (g.closed n * (g.psi n)ᵀ - (g.psi n)ᵀ)‖ ≤ s.r n
    have P := (norm_nonneg _).trans (h.psi_le n)
    --> P : 0 ≤ k.m ^ n * k.hC
    generalize g.closed n * (g.psi n)ᵀ - _ = u at r sl ⊢
    --> u : Matrix ((κ × κ) × (Fin n → σ)) Unit ℂ;  r : ‖g.RR n * u‖ ≤ s.r n
    --> sl : ∀ i < H, ‖g.psi n * (g.closed n ^ i * u)‖ ≤ d.sl n  ⊢ ‖uᵀ * (g.closed n ^ H * u)‖ ≤ d.g n H
    have A (i) (hi : i ≤ H) (ok : d.lo i ≠ 0 ∧ max (s.sH (d.lo i) n) (s.sH (d.hi i) n) * 2 ≤ 1) :
        ‖g.RR n * (g.closed n ^ i * u)‖ ≤ max (s.sH (d.lo i) n) (s.sH (d.hi i) n) ^ d.nb i * s.r n + 2 * (k.m ^ n * k.hC) * d.sl n := by
      obtain ⟨a, b, c, e, f, p⟩ := (d.high i (hi.trans_lt hH)).resolve_left ok.1
      --> a : s.L0 ≤ d.lo i;  b : d.lo i ≤ d.hi i;  c : d.hi i ≤ d.lo i + 1;  e : d.hi i < s.L1
      --> f : d.nb i * d.lo i ≤ i;  p : i ≤ d.nb i * d.hi i
      obtain ⟨_, le⟩ := Det.range (K' := 2 * (k.m ^ n * k.hC)) b (fun j x y => .of_hs (h.pairRR n) (Nat.zero_lt_of_lt (s.hL.1.trans (a.trans x)))
        ((g.norm_H ..).trans_le (((st j (a.trans x) (y.trans_lt e)).1 n nT).trans (c := max (s.sH (d.lo i) n) (s.sH (d.hi i) n))
          (by obtain rfl | x := x.eq_or_lt; exacts [le_max_left .., y.antisymm (c.trans x) ▸ le_max_right ..]))) (h.psi_le n))
        (by positivity) (by linarith [mul_le_mul_of_nonneg_left ok.2 P]) _ _ f p
      --> pos✝ : 0 ≤ max (s.sH (d.lo i) n) (s.sH (d.hi i) n) ^ d.nb i
      --> le : ∀ (v : Matrix ((κ × κ) × (Fin n → σ)) Unit ℂ) (q : ℝ), 0 ≤ q → (∀ i_1 < i, ‖g.psi n * (g.closed n ^ i_1 * v)‖ ≤ q) → ‖g.RR n * (g.closed n ^ i * v)‖ ≤ max (s.sH (d.lo i) n) (s.sH (d.hi i) n) ^ d.nb i * ‖g.RR n * v‖ + 2 * (k.m ^ n * k.hC) * q
      grw [le u (d.sl n) ((d.hq n hn).trans' (by have := (norm_nonneg _).trans h.z1; positivity)) fun j x => sl j (x.trans_le hi), r]
    rw [prod_range_succ, prod_range_one] at le
    --> le : (max (s.sH (d.lo (d.half 0 H)) n) (s.sH (d.hi (d.half 0 H)) n) ^ d.nb (d.half 0 H) * s.r n + 2 * (k.m ^ n * k.hC) * d.sl n) * (max (s.sH (d.lo (d.half 1 H)) n) (s.sH (d.hi (d.half 1 H)) n) ^ d.nb (d.half 1 H) * s.r n + 2 * (k.m ^ n * k.hC) * d.sl n) ≤ d.g n H
    refine (nof ((h.pairRR n).dot (A _ (Nat.le.intro hl) (ok 0 two_pos)) (A _ (le_add_self.trans hl.le) (ok 1 one_lt_two))) ?_).trans le
    --> ⊢ uᵀ * (g.closed n ^ H * u) = (g.closed n ^ d.half 0 H * u)ᵀ * (g.closed n ^ d.half 1 H * u)
    mat_ring [transpose_pow, closed_symm g.wf, asc1 (pow_add (g.closed n) _ _).symm, hl]
  suffices A : ∀ i < Hm + 2, ∀ j < Hm + 2, ‖mixed (shift g.z) i j 1 1‖ ≤ Q from
    ⟨A, (parts_le g.z_symm d.mean.1 d.hw (fun H hH n hn e => G H hH n hn (e ·.2) fun i hi =>
      nof (by simpa using mixed_le 0 (i + 1) (n + 1) 1 fun i _ j _ => A i (by omega) j (by omega)) (y := mixed (shift g.z) 0 (i + 1) (n + 1) 1)
        (by simp [mixed, shift]; ring)) (by simpa [mixed, g.z_symm 0 1] using h.z2)).trans (d.mean.2 i0 h0)⟩
  --> ⊢ ∀ i < Hm + 2, ∀ j < Hm + 2, ‖mixed (shift g.z) i j 1 1‖ ≤ Q
  refine head_le (c := shift g.z 0 0) (d := g.z 1 0 - g.z 0 0) d.g (fun i j => by simp only [shift, or_comm, g.z_symm (i - 1), add_comm])
    (fun j => by simp [shift]; ring) ?_ hQ (fun i hi n hn => (d.hg i hi n (by omega)).1)
    fun H hH n hn sl => have a : n < Hm + 2 := (by omega); (G H hH n a (by omega) sl).trans
      (mul_le_of_le_one_left (d.hg H hH n a).1 (by split_ifs; /-> H : ℕ;  hH : H < Hm;  n : ℕ;  hn : n < H + 3;  sl : ∀ i < H, ‖shift g.z (n + 1) (i + 2) - shift g.z (n + 1) (i + 1) - (g.z 1 0 - g.z 0 0)‖ ≤ (↑n + 1) * Q;  a : n < Hm + 2;  h✝ : H < 8  ⊢ d.cs i0 n ^ 2 ≤ 1 -/ exacts [(cs n a).2, le_rfl]))
  --> ⊢ ∀ i < 2, ∀ j < 2, ‖mixed (shift g.z) i j 1 1‖ ≤ k.ez
  have := h.z2; have := (norm_nonneg _).trans this
  --> this✝ : ‖g.z 1 1 - g.z 1 0 - (g.z 1 0 - g.z 0 0)‖ ≤ k.ez;  this : 0 ≤ k.ez
  intro i hi j hj
  --> i : ℕ;  hi : i < 2;  j : ℕ;  hj : j < 2
  interval_cases i <;> interval_cases j <;> simp [mixed, shift, g.z_symm 0 1, *] <;> ring_nf <;> simpa

theorem torus (r : Ring k) (st : Strips g r.s) (hd : ∀ i < r.Hm + 2, ∀ j < r.Hm + 2, ‖mixed (shift g.z) i j 1 1‖ ≤ r.Q)
    (h2 : ‖mixed g.z r.hh (r.l * r.kl) 1 r.l‖ ≤ r.l * r.Q2) :
    ‖trace (ringT g.c r.W ^ (r.L * (r.kk + 2))) - 1‖ ≤ r.ζ := by
  obtain ⟨s, W, ws, j, l, kl, Hm, hh, Lr, L, Lu, kk, Q, Q2, t, ec, Kr, rr, S, S2, y, ζ, w, ar, al, ⟨s1, s2, s3, s4, s5, s6, s7, s8, s9, s10⟩,
    ⟨c1, c2, c3⟩, gap, ⟨K0, a0, dp⟩, res, ⟨hS, SS⟩, ⟨hy, S0, z1, z2⟩⟩ := r
  --> s : Wide k;  W ws j l kl Hm hh Lr L Lu kk : ℕ;  Q Q2 t ec Kr rr S S2 y ζ : ℝ;  w : ℕ → ℕ
  --> ar al : ℕ → ℝ
  --> gap : ∀ i < Lu, i < Lr ∨ ringBound s.sH s.sp i (k.m * k.m) (s.V (j + 8) ^ 2) (s.sA i ws) (s.sB i ws) (s.sA i (j + 4) * s.n i 4 + s.sB i (j + 4) * ((k.m * k.m) ^ 4 * s.P i + s.sU i 4)) (s.P i) (s.sU i (j + 8)) ws (j + 8) ≤ ar i ∧ s.V (j + 8) * (k.m ^ (W - (j + 8)) * k.hC) + ar i * Kr ≤ Kr
  --> res : ringBound s.sH s.sp 0 k.m (s.V (j + 8)) (s.cA ws) (s.cB ws) (k.g0 * s.rb (j + 8)) (k.g0 * (k.m * k.hC)) (k.g0 * s.U (j + 8)) ws (j + 8) ≤ rr
  --> s1 : W = 4 * ws + 2 * (j + 8);  s2 : W < s.T;  s3 : l * (kl + 2) = W;  s4 : s.L0 ≤ l;  s5 : l < s.L1
  --> s6 : s.L0 ≤ Lr ∧ Lu ≤ s.L1;  s7 : Lr ≤ L;  s8 : L < Lu;  s9 : l * (kl + 1) ≤ Hm
  --> s10 : (hh ≤ Hm ∧ hh ≤ L * kk) ∧ Hm + 2 ≤ s.T
  --> c1 : (↑Hm + 2) * ((↑Hm + 2) * Q) + (k.ez1 + (↑Hm + 1 + ↑Hm) * k.ez1) ≤ t;  c2 : 12 * (↑kl + 1) * t ≤ 1
  --> c3 : ∀ H < hh + 2, s.sH l H ^ (kl + 2) + 24 * (↑kl + 1) ^ 2 * t ^ 2 ≤ ec;  K0 : 0 ≤ Kr;  a0 : 1 ≤ al 0
  --> dp : ∀ H < L * (kk + 1), H < hh ∧ w H = 0 ∨ (Lr ≤ w H ∧ w H < Lu ∧ w H ≤ H ∧ (H - w H = 0 ∨ w (H - w H) ≠ 0)) ∧ ar (w H) * al (H - w H) ≤ al H
  --> hS : (2 * ec + ∑ H ∈ range (L * (kk + 1)), if H < hh then 0 else rr * (al H * rr + Kr * S)) ≤ S2
  --> SS : (↑kl + 2) * (↑l * max Q Q2) + S2 ≤ S
  --> hy : (↑L * (↑kk + 1) + 1) * S + (↑kl + 2) * (↑l * k.ez1) ≤ y;  S0 : 0 ≤ S
  --> z1 : 12 * (↑kk + 1) * y ≤ 1
  --> z2 : ar L ^ (kk + 2) + 24 * (↑kk + 1) ^ 2 * y ^ 2 + (↑kk + 2) * (↑L * ((↑kl + 2) * (↑l * Q2) + S2)) ≤ ζ
  --> st : Strips g { s := s, W := W, ws := ws, wj := j, l := l, kl := kl, Hm := Hm, hh := hh, Lr := Lr, L := L, Lu := Lu, kk := kk, Q := Q, Q2 := Q2, t := t, ec := ec, Kr := Kr, rr := rr, S := S, S2 := S2, y := y, ζ := ζ, st := w, ar := ar, al := al, sizes := ⋯, cross := ⋯, gap := gap, hK := ⋯, res := res, hS := ⋯, hζ := ⋯ }.s
  --> ⊢ (long)
  dsimp only at *
  --> st : Strips g s;  hd : ∀ i < Hm + 2, ∀ j < Hm + 2, ‖mixed (shift g.z) i j 1 1‖ ≤ Q
  --> h2 : ‖mixed g.z hh (l * kl) 1 l‖ ≤ ↑l * Q2  ⊢ ‖(ringT g.c W ^ (L * (kk + 2))).trace - 1‖ ≤ ζ
  have Q0 := (norm_nonneg _).trans (hd 0 (by omega) 0 (by omega))
  --> Q0 : 0 ≤ Q
  have mx (n h a b) (_ : n + a ≤ Hm + 2 ∧ h + b ≤ Hm + 2) := mixed_le n h a b fun i _ j _ => hd i (by omega) j (by omega)
  --> mx : ∀ (n h a b : ℕ), n + a ≤ Hm + 2 ∧ h + b ≤ Hm + 2 → ‖mixed (shift g.z) n h a b‖ ≤ ↑a * (↑b * Q)
  have nk (k : ℕ) : ‖(k + 2 : ℂ)‖ ≤ k + 2 := by norm_cast
  replace res := (h.ring_res_le s.q s1 s2 s.zero).trans res
  --> res : ‖ringT g.c W * (ringψ g.c W)ᵀ - (ringψ g.c W)ᵀ‖ ≤ rr
  have r0 := (norm_nonneg _).trans res
  --> r0 : 0 ≤ rr
  replace gap (i) (h1 : Lr ≤ i) (h2 : i < Lu) := ((gap i h2).resolve_left h1.not_gt).imp_left ((st i (by omega) (by omega)).2 _ _ _ s1 s2).trans
  --> gap : ∀ (i : ℕ), Lr ≤ i → i < Lu → ‖ringT g.c W ^ i - (ringψ g.c W)ᵀ * ringψ g.c W‖ ≤ ar i ∧ …
  have ψ : ‖(ringψ g.c W)ᵀ‖ ≤ s.V (j + 8) * (k.m ^ (W - (j + 8)) * k.hC) := by
    refine le_trans (le_of_eq ?_) (N_split (f := fun w => trace (chain g.E w))
      ((h.V_le s.q (by omega)).two ((h.F.pow _).one h.G)) fun u w => ?_)
    --> ⊢ ‖(ringψ g.c W)ᵀ‖ = N (W - (j + 8) + (j + 8)) fun w => (chain g.E w).trace
    · rw [Nat.sub_add_cancel (by omega), ← sq_eq_sq₀ (norm_nonneg _) (N_nonneg ..), N_sq, fro_sq]; /-> ⊢ ∑ i, ∑ j, ‖(ringψ g.c W)ᵀ i j‖ ^ 2 = ∑ w, ‖(chain g.E (List.ofFn w)).trace‖ ^ 2 -/ simp [ringψ]
    --> dp : ∀ H < L * (kk + 1), H < hh ∧ w✝ H = 0 ∨ (Lr ≤ w✝ H ∧ w✝ H < Lu ∧ w✝ H ≤ H ∧ (H - w✝ H = 0 ∨ w✝ (H - w✝ H) ≠ 0)) ∧ ar (w✝ H) * al (H - w✝ H) ≤ al H
    --> u w : List σ  ⊢ (chain g.E (u ++ w)).trace = (g.sB.V u * (chain g.sB.F w * g.sB.G)).trace
    · rw [← trace_F, Sys.V, ← mul_assoc, trace_mul_comm]; /-> ⊢ (chain g.sB.F (u ++ w)).trace = (g.sB.G * (g.sB.Gi * chain g.sB.F u * chain g.sB.F w)).trace -/ mat_ring [asc1 g.sB.hG]
  have C (H) (hH : H < hh + 2) := (trace_near (h.pairRR H) ((g.norm_H ..).trans_le ((st l s4 s5).1 H (by omega)))
    (fun i hi => (nof (norm_add_le_of_le (mx 0 0 (H + 1) (i + 1) (by omega)) (norm_add_le_of_le h.z0
      (norm_mul_le_of_le (Complex.norm_natCast (H + i)).le h.z1))) (by simp [mixed, shift, ← z.eq_1]; ring)).trans
      (le_trans (by have := (norm_nonneg _).trans h.z1; gcongr <;> norm_cast <;> omega) c1)) c2).trans (c3 H hH)
  --> C : ∀ H < hh + 2, ‖(g.closed H ^ (l * (kl + 2))).trace - 1 - (↑kl + 2) * (mom (g.closed H) (g.psi H) (l * kl + l) - mom (g.closed H) (g.psi H) (l * kl))‖ ≤ ec
  simp only [s3, ← ring_mom g.wf, ← z.eq_1, ← mom.eq_1] at C
  --> C : ∀ H < hh + 2, ‖mom (ringT g.c W) (ringψ g.c W) H - 1 - (↑kl + 2) * (g.z H (l * kl + l) - g.z H (l * kl))‖ ≤ ec
  have sy := ringT_symm g.wf (n := W)
  --> sy : (ringT g.c W)ᵀ = ringT g.c W
  generalize ringT g.c _ = A at *; generalize ringψ g.c _ = φ at *
  --> A : Matrix (Fin W → σ) (Fin W → σ) ℂ;  sy : Aᵀ = A;  φ : Matrix Unit (Fin W → σ) ℂ
  --> ψ : ‖φᵀ‖ ≤ s.V (j + 8) * (k.m ^ (W - (j + 8)) * k.hC);  res : ‖A * φᵀ - φᵀ‖ ≤ rr
  --> gap : ∀ (i : ℕ), Lr ≤ i → i < Lu → ‖A ^ i - φᵀ * φ‖ ≤ ar i ∧ …
  --> C : ∀ H < hh + 2, ‖mom A φ H - 1 - (↑kl + 2) * (g.z H (l * kl + l) - g.z H (l * kl))‖ ≤ ec
  --> ⊢ ‖(A ^ (L * (kk + 2))).trace - 1‖ ≤ ζ
  rw [mul_add_one] at s9
  --> s9 : l * kl + l ≤ Hm
  have e0 := (norm_nonneg _).trans (C 0 (by omega))
  --> e0 : 0 ≤ ec
  have D (H) (hH : H < L * (kk + 1)) (e : H = 0 ∨ w H ≠ 0 ∨ hh ≤ H) : Det 1 A φ H (al H) Kr := by
    induction H using Nat.strong_induction_on with | _ H ih =>
    --> ih : ∀ m < H, m < L * (kk + 1) → m = 0 ∨ w m ≠ 0 ∨ hh ≤ m → Det 1 A φ m (al m) Kr
    obtain a | ⟨⟨a, b, c, d⟩, le⟩ := dp H hH
    --> a : H < hh ∧ w H = 0
    · obtain rfl : H = 0 := (by omega); /-> ⊢ Det 1 A φ 0 (al 0) Kr -/ exact Det.zero.mono a0 K0
    --> le : ar (w H) * al (H - w H) ≤ al H;  a : Lr ≤ w H;  b : w H < Lu;  c : w H ≤ H
    --> d : H - w H = 0 ∨ w (H - w H) ≠ 0
    have := s.hL
    --> this : 12 ≤ s.L0 ∧ s.L1 < s.T
    exact Nat.add_sub_cancel' c ▸ ((Det.of_hs .one (by omega) (by simpa using (gap _ a b).1) (by simpa using ψ)).add
      (ih (H - w H) (by omega) (by omega) (d.imp_right .inl))).mono (by rwa [Nat.add_sub_cancel' c]) (gap _ a b).2
  set f := fun H => if H < hh then 0 else rr * (al H * rr + Kr * S) with hf
  have f0 (H) (hH : H < L * (kk + 1)) : 0 ≤ f H := by
    simp only [hf]; split_ifs; rfl; have := (D H hH (by omega)).1; /-> h✝ : ¬H < hh;  this : 0 ≤ al H  ⊢ 0 ≤ rr * (al H * rr + Kr * S) -/ positivity
  set q := fun H => if H < hh then Q else Q2
  have s2 (H) (hH : H ≤ L * (kk + 1)) : 2 * ec + ∑ i ∈ range H, f i ≤ S2 := le_trans (by gcongr; exact fun _ h _ => f0 _ (mem_range.1 h)) hS
  have hS' (H) (hH : H ≤ L * (kk + 1)) {x} (e : x ≤ max Q Q2) : (kl + 2) * (l * x) + (2 * ec + ∑ i ∈ range H, f i) ≤ S := by grw [s2 H hH, e, SS]
  have sl (H) (hH : H < L * (kk + 1)) : ‖mom A φ (H + 1) - mom A φ H‖ ≤ (kl + 2) * (l * q H) + (2 * ec + ∑ i ∈ range H, f i) := by
    induction H using Nat.strong_induction_on with | _ H ih =>
    --> ih : ∀ m < H, m < L * (kk + 1) → ‖mom A φ (m + 1) - mom A φ m‖ ≤ (↑kl + 2) * (↑l * q m) + (2 * ec + ∑ i ∈ range m, f i)
    obtain h1 | h1 := le_or_gt H hh
    --> h1 : H ≤ hh
    · have : ‖mixed g.z H (l * kl) 1 l‖ ≤ l * q H := by
        simp only [q]; split_ifs with e
        --> e : H < hh  ⊢ ‖mixed g.z H (l * kl) 1 l‖ ≤ ↑l * Q
        exacts [by simpa [mixed, shift] using mx (H + 1) (l * kl + 1) 1 l (by omega), h1.antisymm (not_lt.1 e) ▸ h2]
      refine (nof (norm_add_le_of_le (norm_sub_le_of_le (C (H + 1) (by omega)) (C H (by omega)))
        (norm_mul_le_of_le (nk kl) this)) (by simp [mixed]; ring)).trans ?_
      --> ⊢ ec + ec + (↑kl + 2) * (↑l * q H) ≤ (↑kl + 2) * (↑l * q H) + (2 * ec + ∑ i ∈ range H, f i)
      linarith [sum_nonneg fun i h => f0 i ((mem_range.1 h).trans hH)]
    --> h1 : hh < H
    obtain ⟨H, rfl⟩ : ∃ i, H = i + 1 := ⟨H - 1, by omega⟩
    --> ⊢ ‖mom A φ (H + 1 + 1) - mom A φ (H + 1)‖ ≤ (↑kl + 2) * (↑l * q (H + 1)) + (2 * ec + ∑ i ∈ range (H + 1), f i)
    have := (D H (by omega) (by omega)).second .one sy (by simpa using res) S0 fun i _ => (ih i (by omega) (by omega)).trans (hS' i (by omega) (ite_le_sup ..))
    --> this : ‖mom A φ (H + 2) - 2 * mom A φ (H + 1) + mom A φ H‖ ≤ rr * (al H * rr + Kr * S)
    rw [sum_range_succ, ← add_assoc (2 * ec), ← add_assoc (G := ℝ), show f H = _ from if_neg h1.not_ge,
      show q (H + 1) = q H from (if_neg h1.not_gt).trans (if_neg h1.not_ge).symm]
    --> ⊢ … ≤ (↑kl + 2) * (↑l * q H) + (2 * ec + ∑ x ∈ range H, f x) + rr * (al H * rr + Kr * S)
    exact nof (norm_add_le_of_le (ih H (by omega) (by omega)) this) (by ring_nf)
  have last := steps_le (f := fun i => mom A φ (L * kk + i)) (q := (kl + 2) * (l * Q2) + S2) 0 L fun i hi =>
    have hi : L * kk + i < L * kk + L := by omega
    (sl _ hi).trans (by grw [s2 _ hi.le, show q _ = _ from if_neg (by omega)])
  --> last : ‖mom A φ (L * kk + (0 + L)) - mom A φ (L * kk + 0)‖ ≤ ↑L * ((↑kl + 2) * (↑l * Q2) + S2)
  replace sl (H) (hH) := (sl H hH).trans (hS' H hH.le (ite_le_sup ..))
  --> sl : ∀ H < L * (kk + 1), ‖mom A φ (H + 1) - mom A φ H‖ ≤ S
  have y0 : ‖mom A φ 0 - 1‖ ≤ S + (kl + 2) * (l * k.ez1) := by
    refine (nof (norm_add_le_of_le (C 0 (by omega)) (norm_mul_le_of_le (nk kl) (norm_add_le_of_le (mx 0 (l * kl + 1) 1 l (by omega))
      (norm_mul_le_of_le (Complex.norm_natCast l).le h.z1)))) (by simp [mixed, shift]; ring)).trans ?_
    --> ⊢ ec + (↑kl + 2) * (↑1 * (↑l * Q) + ↑l * k.ez1) ≤ S + (↑kl + 2) * (↑l * k.ez1)
    have := hS' 0 (by omega) le_sup_left
    --> this : (↑kl + 2) * (↑l * Q) + (2 * ec + ∑ i ∈ range 0, f i) ≤ S
    simp at this ⊢; /-> this : (↑kl + 2) * (↑l * Q) + 2 * ec ≤ S  ⊢ ec + (↑kl + 2) * (↑l * Q + ↑l * k.ez1) ≤ S + (↑kl + 2) * (↑l * k.ez1) -/ linarith
  have := trace_near (T := A) (ψ := φ) (l := L) .one (by simpa using (gap L s7 s8).1) (fun i hi =>
    (nof (norm_add_le_of_le (steps_le 0 i fun i _ => sl i (by omega)) y0) (by simp)).trans (by
      --> i : ℕ;  hi : i ≤ L * (kk + 1)  ⊢ ↑i * S + (S + (↑kl + 2) * (↑l * k.ez1)) ≤ y
      grw [← hy, add_one_mul, add_assoc (G := ℝ)]; gcongr; exact_mod_cast hi)) z1
  --> this : ‖(A ^ (L * (kk + 2))).trace - 1 - (↑kk + 2) * (mom A φ (L * kk + L) - mom A φ (L * kk))‖ ≤ ar L ^ (kk + 2) + 24 * (↑kk + 1) ^ 2 * y ^ 2
  exact (nof (norm_add_le_of_le this (norm_mul_le_of_le (nk kk) last)) (by simp)).trans z2

end Good.Hyp

theorem value_near {n J O f0 e K γ ζ} (r : Represents n J O f0 e) (fs : FiniteSize K γ) (W H : ℕ) [NeZero W] [NeZero H]
    (hW : 100 ≤ W) (hH : W ≤ H) (hZ : |Zt n J O W H - 1| ≤ ζ) (h1 : ζ < 1) :
    |value - f0| ≤ e + K * Real.exp (-γ * W) / W + ζ / (1 - ζ) / (2 * W * H) := by
  obtain ⟨a, b⟩ := r.close W H hW (by omega)
  --> a : Real.exp (-(2 * ↑W * ↑H * e)) * (Real.exp (-(2 * ↑W * ↑H * f0)) * Zd W H) ≤ Zt n J O W H
  --> b : Zt n J O W H ≤ Real.exp (2 * ↑W * ↑H * e) * (Real.exp (-(2 * ↑W * ↑H * f0)) * Zd W H)
  obtain ⟨c, d⟩ := abs_le.1 hZ
  --> c : -ζ ≤ Zt n J O W H - 1;  d : Zt n J O W H - 1 ≤ ζ
  obtain ⟨f, g⟩ := abs_le.1 (fs W H hW hH)
  --> f : -(K * Real.exp (-γ * ↑W) / ↑W) ≤ Real.log (Zd W H) / (2 * ↑W * ↑H) - value
  --> g : Real.log (Zd W H) / (2 * ↑W * ↑H) - value ≤ K * Real.exp (-γ * ↑W) / ↑W
  have v0 : (0 : ℝ) < 2 * W * H := by have := NeZero.pos W; have := NeZero.pos H; /-> this✝ : 0 < W;  this : 0 < H -/ positivity
  generalize Zt n J O W H = Z at *; generalize (2 * W * H : ℝ) = v at *
  --> Z : ℝ;  hZ : |Z - 1| ≤ ζ;  c : -ζ ≤ Z - 1;  d : Z - 1 ≤ ζ;  v : ℝ
  --> f : -(K * Real.exp (-γ * ↑W) / ↑W) ≤ Real.log (Zd W H) / v - value
  --> g : Real.log (Zd W H) / v - value ≤ K * Real.exp (-γ * ↑W) / ↑W;  v0 : 0 < v
  --> a : Real.exp (-(v * e)) * (Real.exp (-(v * f0)) * Zd W H) ≤ Z
  --> b : Z ≤ Real.exp (v * e) * (Real.exp (-(v * f0)) * Zd W H)
  --> ⊢ |value - f0| ≤ e + K * Real.exp (-γ * ↑W) / ↑W + ζ / (1 - ζ) / v
  have Z0 : 0 < Z := by linarith
  have D0 : 0 < Zd W H := by simpa [Real.exp_pos] using Z0.trans_le b
  replace a := Real.log_le_log (by positivity) a
  --> a : Real.log (Real.exp (-(v * e)) * (Real.exp (-(v * f0)) * Zd W H)) ≤ Real.log Z
  replace b := Real.log_le_log Z0 b
  --> b : Real.log Z ≤ Real.log (Real.exp (v * e) * (Real.exp (-(v * f0)) * Zd W H))
  simp (disch := positivity) only [Real.log_mul, Real.log_exp] at a b
  --> a : -(v * e) + (-(v * f0) + Real.log (Zd W H)) ≤ Real.log Z
  --> b : Real.log Z ≤ v * e + (-(v * f0) + Real.log (Zd W H))
  have e1 : ζ / (1 - ζ) = (1 - ζ)⁻¹ - 1 := by have : 1 - ζ ≠ 0 := (by linarith); field_simp; /-> ⊢ ζ = 1 - (1 - ζ) -/ ring
  have e2 : ζ ≤ ζ / (1 - ζ) := le_div_self (by linarith) (by linarith) (by linarith)
  have e3 : Z⁻¹ ≤ (1 - ζ)⁻¹ := by gcongr <;> linarith
  have e4 := div_mul_cancel₀ (ζ / (1 - ζ)) v0.ne'
  --> e4 : ζ / (1 - ζ) / v * v = ζ / (1 - ζ)
  have e5 := div_mul_cancel₀ (Real.log (Zd W H)) v0.ne'
  --> e5 : Real.log (Zd W H) / v * v = Real.log (Zd W H)
  have := Real.log_le_sub_one_of_pos Z0
  --> this : Real.log Z ≤ Z - 1
  have := Real.one_sub_inv_le_log_of_pos Z0
  --> this : 1 - Z⁻¹ ≤ Real.log Z
  refine abs_le.2 ⟨le_of_mul_le_mul_right ?_ v0, le_of_mul_le_mul_right ?_ v0⟩ <;>
    linarith [mul_le_mul_of_nonneg_right f v0.le, mul_le_mul_of_nonneg_right g v0.le]

-- Left out here: 106 repetitive declarations (x, n_ZZ_eq, entry, …, n_all_eq).
end
end Th
theorem facts_nucleus (h : Facts) : Facts_nucleus := ⟨facts_nmerge h, (have h := Sh.of (h.2.2.2.2.2.2.2.2.2.2.2.2.2.2.2.2.2.2.2.1).2.2.2.2.2.2.2.2.2.2.2.2.2.2.2.2.2.2.2.2.2.2.2.2.2.2.2.2.2.2.2.2.1; ⟨(Sh.of h.1 :), ⟨(Sh.of h.2.1 :), ⟨h.2.2.1, ⟨h.2.2.2.1, h.2.2.2.2⟩⟩⟩⟩), (have h := Sh.of (h.2.2.2.2.2.2.2.2.2.2.2.2.2.2.2.2.2.2.2.1).2.2.2.2.2.2.2.2.2.2.2.2.2.2.2.2.2.2.2.2.2.2.2.2.2.2.2.2.2.2.2.2.2.1; (fun i l => have h := h i l; (Or.elim h (fun h => .inl h) fun h => .inr h))), h.2.2.2.2.2.1⟩

-- Left out here: 12 repetitive declarations (f_line_eq, line, size, …, hint).
theorem Numerics.f_size_all : Numerics.f_size = Numerics.f_sizes.«size» (Numerics.«f_S») := by lift_eq [Numerics.f_size] [] Lf.H.call (Numerics.f_sizes.hint (Numerics.«f_S»)) <| Lf.H.nil
theorem Numerics.f_size_eq : Numerics.f_size = Numerics.f_sizes.«size» (Numerics.«f_S») := Numerics.f_size_all
theorem Numerics.f_check_Mblock_all : Numerics.f_check = Numerics.f_checks.«node» (Numerics.«f_S») := by lift_eq [Numerics.f_check_Mblock Numerics.f_check_Mblank Numerics.f_check_Mlayer Numerics.f_check] [] Lf.H.call (Numerics.f_checks.hint (Numerics.«f_S»)) <| Lf.H.nil
theorem Numerics.f_check_eq : Numerics.f_check = Numerics.f_checks.«node» (Numerics.«f_S») := Numerics.f_check_Mblock_all
theorem Numerics.f_total_all : Numerics.f_total = Numerics.f_totals.«total» (Numerics.«f_N0») := by lift_eq [Numerics.f_total] [] Lf.H.call (Numerics.f_totals.hint (Numerics.«f_N0»)) <| Lf.H.nil
theorem Numerics.f_total_eq : Numerics.f_total = Numerics.f_totals.«total» (Numerics.«f_N0») := Numerics.f_total_all

-- Left out here: 27 repetitive declarations (term, terms, raw, …, f_row_back).
theorem facts_feng (h : Facts) : Facts_feng := ⟨facts_fplan h, (have h := Sh.of (h.2.2.2.2.2.2.2.2.2.2.2.2.2.2.2.2.2.2.2.1).2.2.2.2.2.2.2.2.2.2.2.2.2.2.2.2.2.2.2.2.2.2.2.2.2.2.2.2.2.2.2.2.2.2.1; (fun i l => have h := Sh.of (Sh.l (Sh.l (Sh.r (Sh.r (Sh.r (Sh.of h i l) rfl) rfl) rfl) rfl) rfl); ⟨(Sh.of h.1 :), (Sh.of h.2 :)⟩)), (have h := Sh.of (h.2.2.2.2.2.2.2.2.2.2.2.2.2.2.2.2.2.2.2.1).2.2.2.2.2.2.2.2.2.2.2.2.2.2.2.2.2.2.2.2.2.2.2.2.2.2.2.2.2.2.2.2.2.2.2.1; (fun i l => have h := Sh.of (Sh.l (Sh.r (Sh.l (Sh.r (Sh.r (Sh.r (Sh.of h i l) rfl) rfl) rfl) rfl) rfl) rfl); ⟨(fun i l => have h := Sh.of ( … (3441 more characters)

end

section -- Gen.fine
theorem Numerics.f_mean_eq («t» : ℕ) («n» : ℕ) («lo» : ℕ) («hi» : ℕ) («a» : ℕ) («b» : ℕ) («floor» : ℕ) («down» : ℕ) : Numerics.«f_mean» «t» «n» «lo» «hi» «a» «b» «floor» «down» = (let «step» : ℕ := ((1024 : ℕ) / «n»); let «term» («y» : ℕ) : ℕ := (((Numerics.«f_curve» ((«t» * (65536 : ℕ)) + (Numerics.«f_notch» (((max ((«lo» * «y») + «floor») (min ((«lo» * «y») + «a») ((«hi» * «y») + «b»))) / (16777216 : ℕ)) - «down»)))) / (65536 : ℕ))); (∑ «z» ∈ Finset.range «n», («term» (Numerics.«f_zz» («z» * «step»))))) := by delta Numerics.«f_mean»; kernel_rfl
theorem facts_fine (h : Facts) : Facts_fine := ⟨facts_feng h, facts_legs h, h.2.2.2.2.2.2.1, (have h := Sh.of (h.2.2.2.2.2.2.2.2.2.2.2.2.2.2.2.2.2.2.2.1).2.2.2.2.2.2.2.2.2.2.2.2.2.2.2.2.2.2.2.2.2.2.2.2.2.2.2.2.2.2.2.2.2.2.2.2.2.2.2.2.2.2.2.1; (fun i l => have h := Sh.of (Sh.l (Sh.r (Sh.l (Sh.r (Sh.r (Sh.r (Sh.r (Sh.of h i l) rfl) rfl) rfl) rfl) rfl) rfl) rfl); ⟨h.1, ⟨h.2.1, h.2.2⟩⟩)), (have h := Sh.of (h.2.2.2.2.2.2.2.2.2.2.2.2.2.2.2.2.2.2.2.1).2.2.2.2.2.2.2.2.2.2.2.2.2.2.2.2.2.2.2.2.2.2.2.2.2.2.2.2.2.2.2.2.2.2.2.2.2.2.2.2.2.2.2.2.1; (fun i l => have h := Sh.of (Sh.l (Sh.r (Sh.r (Sh.l (Sh.r (S … (3465 more characters)

-- Left out here: 14 repetitive declarations (P, b1, R, …, e_two_eq).
theorem facts_two (h : Facts) : Facts_two := ⟨facts_nlib h, facts_low h, h.2.2.2.2.2.2.2.2.2.2.1⟩

-- Left out here: 23 repetitive declarations (T, P, R, …, hint).
theorem facts_gprod (h : Facts) : Facts_gprod := ⟨facts_fix h⟩

-- Left out here: 9 repetitive declarations (T, K, R, …, s_X_Mn_all).
theorem Numerics.s_X_eq : Numerics.s_X = Numerics.s_mul.«val» (Numerics.«s_X0») := Numerics.s_X_Mn_all.1

-- Left out here: 7 repetitive declarations (s_XX_eq, s_dX_eq, s_O_MA_all, …, s_Q_Mn_all).
theorem Numerics.s_Q_eq : Numerics.s_Q = Numerics.s_mul.«val» (Numerics.«s_Q0») := Numerics.s_Q_Mn_all.1

-- Left out here: 24 repetitive declarations (s_QQ_eq, s_dQ_eq, s_S_MA_all, …, s_bN_eq).
theorem facts_spect (h : Facts) : Facts_spect := ⟨facts_nucleus h, (have h := Sh.of (h.2.2.2.2.2.2.2.2.2.2.2.2.2.2.2.2.2.2.2.1).2.2.2.2.2.2.2.2.2.2.2.2.2.2.2.2.2.2.2.2.2.2.2.2.2.2.2.2.2.2.2.2.2.2.2.2.2.2.2.2.2.2.2.2.2.2.2.2.2.2.2.2.2.2.2.2.1; ⟨h.1, ⟨h.2.1, ⟨h.2.2.1, ⟨h.2.2.2.1, ⟨h.2.2.2.2.1, ⟨h.2.2.2.2.2.1, ⟨h.2.2.2.2.2.2.1, ⟨h.2.2.2.2.2.2.2.1, ⟨h.2.2.2.2.2.2.2.2.1, ⟨h.2.2.2.2.2.2.2.2.2.1, ⟨h.2.2.2.2.2.2.2.2.2.2.1, h.2.2.2.2.2.2.2.2.2.2.2⟩⟩⟩⟩⟩⟩⟩⟩⟩⟩⟩), (have h := Sh.of (h.2.2.2.2.2.2.2.2.2.2.2.2.2.2.2.2.2.2.2.1).2.2.2.2.2.2.2.2.2.2.2.2.2.2.2.2.2.2.2.2.2.2.2.2.2.2.2.2.2.2.2.2.2.2.2.2.2.2.2.2.2.2.2.2.2.2.2.2.2.2.2.2.2.2.2.2.2.1; ⟨h.1, ⟨h.2.1, h.2.2⟩⟩), (have h := Sh.of (h.2.2.2.2.2.2.2.2.2.2.2.2.2.2.2.2.2.2.2.1).2.2.2.2.2.2.2.2.2.2.2.2.2.2.2.2.2.2.2.2.2.2.2.2.2.2.2.2.2.2.2.2.2.2.2.2.2.2.2.2.2.2.2.2.2.2.2.2.2.2.2.2.2.2.2.2.2.2.1; ⟨(Sh.of h.1 :), ⟨(Sh.of h.2.1 :), ⟨(Sh.of h.2.2.1 :), ⟨(Sh.of h.2.2.2.1 :), (Sh.of h.2.2.2.2 :)⟩⟩⟩⟩), h.2.2.2.2.2.2.2.2.2.2.2.2.2.2.1⟩

-- Left out here: 30 repetitive declarations (g_new_Mpar_all, g_new_eq, g_b0_eq, …, g_b9_eq).
theorem facts_cones (h : Facts) : Facts_cones := ⟨facts_two h, facts_otail h, facts_gprod h, h.2.2.2.2.2.2.2.2.2.2.2.1, h.2.2.2.2.2.2.2.2.2.2.2.2.1, (have h := Sh.of (h.2.2.2.2.2.2.2.2.2.2.2.2.2.2.2.2.2.2.2.1).2.2.2.2.2.2.2.2.2.2.2.2.2.2.2.2.2.2.2.2.2.2.2.2.2.2.2.2.2.2.2.2.2.2.2.2.2.2.2.2.2.2.2.2.2.2.2.2.2.2.2.2.1; (fun i l => have h := Sh.of (Sh.l (Sh.r (Sh.l (Sh.r (Sh.r (Sh.r (Sh.r (Sh.r (Sh.of h i l) rfl) rfl) rfl) rfl) rfl) rfl) rfl) rfl); (fun i l => have h := Sh.of (Sh.l (Sh.r (Sh.r (Sh.r (Sh.r (Sh.r (Sh.r (Sh.r (Sh.l (Sh.r (Sh.r (Sh.of h i l) rfl) rfl) rfl) rfl) rfl) rfl) rfl) rfl) rfl) rfl) rfl); ⟨(Sh.of h.1 :), ⟨(Sh.of h.2.1 :), ⟨(Sh.of h.2.2.1 :), (fun i l => have h := Sh.of (Sh.l (Sh.r (Sh.r (Sh.r (Sh.r (Sh.r (Sh.l (Sh.of h.2.2.2 i l) rfl) rfl) rfl) rfl) rfl) rfl) rfl); (fun i l => have h := Sh.of (Sh.l (Sh.r (Sh.l (Sh.of h i l) rfl) rfl) rfl); (Or.elim h (fun h => .inl (Sh.of h :)) fun h => .inr h)))⟩⟩⟩))), (have h := Sh.of (h.2.2.2.2.2.2.2.2.2.2.2.2.2.2.2.2.2.2.2.1).2.2.2.2.2.2.2.2.2.2.2.2.2.2.2.2.2.2.2.2.2.2.2.2.2.2.2.2.2.2.2.2.2.2.2.2.2.2.2.2.2.2.2.2.2.2.2.2.2.2.2.2.2.1; (fun i l => have h := Sh.of (Sh.l (Sh.r (Sh.r (Sh.l (Sh.r (Sh.r (Sh.r (Sh.r (Sh.r (Sh.of h i l) rfl) rfl) rfl) rfl) rfl) rfl) rfl) rfl) rfl); (fun i l => have h := Sh.of (Sh.l (Sh.l (Sh.r (Sh.r (Sh.r (Sh.of h i l) rfl) rfl) rfl) rfl) rfl); ⟨h.1, ⟨h.2.1, ⟨h.2.2.1, ⟨h.2.2.2.1, ⟨(Or.elim h.2.2.2.2.1 (fun h => .inl h) fun h => .inr h), ⟨(Or.elim h.2.2.2.2.2.1 (fun h => .inl h) fun h => .inr h), ⟨(Or.elim h.2.2.2.2.2.2.1 (fun h => .inl h) fun h => .inr h), (Or.elim h.2.2.2.2.2.2.2 (fun h => .inl h) fun h => .inr ⟨h.1, ⟨h.2.1, ⟨h.2.2.1, h.2.2.2⟩⟩⟩)⟩⟩⟩⟩⟩⟩⟩))), (have h := Sh.of (h.2.2.2.2.2.2.2.2.2.2.2.2.2.2.2.2.2.2.2.1).2.2.2.2.2.2.2.2.2.2.2.2.2.2.2.2.2.2.2.2.2.2.2.2.2.2.2.2.2.2.2.2.2.2.2.2.2.2.2.2.2.2.2.2.2.2.2.2.2.2.2.2.2.2.1; ⟨h.1, ⟨h.2.1, ⟨h.2.2.1, ⟨h.2.2.2.1, ⟨h.2.2.2.2.1, ⟨h.2.2.2.2.2.1, h.2.2.2.2.2.2⟩⟩⟩⟩⟩⟩), (have h := Sh.of (h.2.2.2.2.2.2.2.2.2.2.2.2.2.2.2.2.2.2.2.1).2.2.2.2.2.2.2.2.2.2.2.2.2.2.2.2.2.2.2.2.2.2.2.2.2.2.2.2.2.2.2.2.2.2.2.2.2.2.2.2.2.2.2.2.2.2.2.2.2.2.2.2.2.2.2.1; ⟨(Sh.of h.1 :), ⟨(Sh.of h.2.1 :), ⟨(fun i l => have h := Sh.of (Sh.l (Sh.r (Sh.r (Sh.r (Sh.l (Sh.r (Sh.r (Sh.r (Sh.r (Sh.r (Sh.of h.2.2.1 i l) rfl) rfl) rfl) rfl) rfl) rfl) rfl) rfl) rfl) rfl); (Sh.of h :)), (fun i l => have h := Sh.of (Sh.l (Sh.r (Sh.r (Sh.r (Sh.r (Sh.l (Sh.r (Sh.r (Sh.r (Sh.r (Sh.r (Sh.of h.2.2.2 i l) rfl) rfl) rfl) rfl) rfl) rfl) rfl) rfl) rfl) rfl) rfl); ⟨(Sh.of h.1 :), ⟨(Sh.of h.2.1 :), (Sh.of h.2.2 :)⟩⟩)⟩⟩⟩), h.2.2.2.2.2.2.2.2.2.2.2.2.2.1⟩

end

section -- Gen.consts
theorem facts_consts (h : Facts) : Facts_consts := ⟨facts_ballast h, facts_ocheck h, facts_wheel h, facts_nucleus h, facts_fine h, facts_two h, facts_cones h, facts_spect h, (have h := Sh.of (h.2.2.2.2.2.2.2.2.2.2.2.2.2.2.2.2.2.2.2.1).2.2.2.2.2.2.2.2.2.2.2.2.2.2.2.2.2.2.2.2.2.2.2.2.2.2.2.2.2.2.2.2.2.2.2.2.2.2.2.2.2.2.2.2.2.2.2.2.2.2.2.2.2.2.2.2.2.2.2.1; ⟨(Sh.of h.1 :), ⟨(Sh.of h.2.1 :), ⟨(Sh.of h.2.2.1 :), ⟨(Sh.of h.2.2.2.1 :), (Sh.of h.2.2.2.2 :)⟩⟩⟩⟩)⟩

end

section -- Gen.top
theorem facts_top (h : Facts) : Facts_top := ⟨facts_consts h, (have h := Sh.of (h.2.2.2.2.2.2.2.2.2.2.2.2.2.2.2.2.2.2.2.1).2.2.2.2.2.2.2.2.2.2.2.2.2.2.2.2.2.2.2.2.2.2.2.2.2.2.2.2.2.2.2.2.2.2.2.2.2.2.2.2.2.2.2.2.2.2.2.2.2.2.2.2.2.2.2.2.2.2.2.2.1; ⟨(Sh.of h.1 :), ⟨(Sh.of h.2.1 :), ⟨(Sh.of h.2.2.1 :), ⟨(Sh.of h.2.2.2.1 :), ⟨(Sh.of h.2.2.2.2.1 :), ⟨(Sh.of h.2.2.2.2.2.1 :), ⟨(Sh.of h.2.2.2.2.2.2.1 :), ⟨(Sh.of h.2.2.2.2.2.2.2.1 :), ⟨(Sh.of h.2.2.2.2.2.2.2.2.1 :), ⟨(Sh.of h.2.2.2.2.2.2.2.2.2.1 :), ⟨(Sh.of h.2.2.2.2.2.2.2.2.2.2.1 :), ⟨(Sh.of h.2.2.2.2.2.2.2.2.2.2.2.1 :), ⟨(Sh.of h.2.2.2.2.2.2.2.2.2.2. … (16357 more characters)

end

section -- Th.Twist


/-! The blocks of the complex form are phases times the real tensors: `tw z A a b = z * ph (η a) * ph (η b) * A a b`. -/
namespace Th.Br
noncomputable section
open Finset Matrix Sp
open Complex (I)
open scoped Matrix.Norms.Frobenius


def tw (t : Net) (n : ℕ) (z : ℂ) (A : ℕ → ℕ → ℝ) : Matrix (Fin t.χ) (Fin n) ℂ :=
  of fun a b => z * ph (t.η a) * ph (t.η b) * A a b

variable {t : Net} {n : ℕ} {z z' : ℂ} {A A' : ℕ → ℕ → ℝ}

lemma ph_ne (x : ℝ) : ph x ≠ 0 := norm_ne_zero_iff.1 (by simp)
lemma tw_zero : tw t n z (fun _ _ => 0) = 0 := by ext; /-> i✝ : Fin t.χ;  j✝ : Fin n  ⊢ tw t n z (fun x x_1 => 0) i✝ j✝ = 0 i✝ j✝ -/ simp [tw]
lemma tw_sub : tw t n z A - tw t n z A' = tw t n z fun a b => A a b - A' a b := by ext; /-> i✝ : Fin t.χ;  j✝ : Fin n  ⊢ (tw t n z A - tw t n z A') i✝ j✝ = tw t n z (fun a b => A a b - A' a b) i✝ j✝ -/ simp [tw, mul_sub]
lemma tw_tr : (tw t t.χ z A)ᵀ = tw t t.χ z fun a b => A b a := by ext; /-> i✝ j✝ : Fin t.χ  ⊢ (tw t t.χ z A)ᵀ i✝ j✝ = tw t t.χ z (fun a b => A b a) i✝ j✝ -/ simp [tw, mul_right_comm z]
lemma tw_congr (h : z = z') (h' : autoParam ( ∀ a b, A a b = A' a b ) _root_.MvQPF.ofEquiv._auto_1) : tw t n z A = tw t n z' A' := by rw [h, funext₂ h']

lemma exists_tw (z : ℂ) (hz : z ≠ 0) (v : Matrix (Fin t.χ) (Fin n) ℂ) : ∃ A A', v = tw t n z A + I • tw t n z A' := by
  let f (a b : ℕ) := if h : a < t.χ ∧ b < n then v ⟨a, h.1⟩ ⟨b, h.2⟩ / (z * ph (t.η a) * ph (t.η b)) else 0
  refine ⟨fun a b => (f a b).re, fun a b => (f a b).im, ?_⟩
  --> ⊢ v = (tw t n z fun a b => (f a b).re) + I • tw t n z fun a b => (f a b).im
  ext a b
  --> a : Fin t.χ;  b : Fin n
  --> ⊢ v a b = ((tw t n z fun a b => (f a b).re) + I • tw t n z fun a b => (f a b).im) a b
  have : f a b * (z * ph (t.η a) * ph (t.η b)) = v a b := by simp [f, hz, ph_ne]
  simp only [tw, Matrix.add_apply, Matrix.smul_apply, of_apply, smul_eq_mul]
  --> ⊢ v a b = z * ph (t.η ↑a) * ph (t.η ↑b) * ↑(f ↑a ↑b).re + I * (z * ph (t.η ↑a) * ph (t.η ↑b) * ↑(f ↑a ↑b).im)
  linear_combination -this - z * ph (t.η a) * ph (t.η b) * Complex.re_add_im (f a b)
lemma exists_tws (v : Fin t.N → Matrix (Fin t.χ) (Fin n) ℂ) :
    ∃ A A' : ℕ → ℕ → ℕ → ℝ, ∀ s, v s = tw t n (ph (t.J s)) (A s) + I • tw t n (ph (t.J s)) (A' s) := by
  choose A A' h using fun s => exists_tw _ (ph_ne (t.J s)) (if h : s < t.N then v ⟨s, h⟩ else 0)
  --> A A' : ℕ → ℕ → ℕ → ℝ
  --> h : ∀ (s : ℕ), (if h : s < t.N then v ⟨s, h⟩ else 0) = tw t n (ph (t.J s)) (A s) + I • tw t n (ph (t.J s)) (A' s)
  exact ⟨A, A', fun s => by simpa using h s⟩

lemma norm_mix (x y : ℝ) (hz : ‖z‖ = 1) : ‖z * x + I * (z * y)‖ ^ 2 = x ^ 2 + y ^ 2 := by
  rw [mul_left_comm, ← mul_add, norm_mul, hz, one_mul, Complex.sq_norm]; /-> ⊢ Complex.normSq (↑x + I * ↑y) = x ^ 2 + y ^ 2 -/ simp [Complex.normSq_apply, sq]

lemma R_tw (i b) : (t.ctm.R * tw t n z A) i b = z * ph (t.η b) * t.sB fun a => t.R i a * A a b := by
  simp only [mul_apply, Net.sB, sum_range, Complex.ofReal_sum, Finset.mul_sum]
  --> ⊢ ∑ j, t.ctm.R i j * tw t n z A j b = ∑ i_1, z * ph (t.η ↑b) * ↑(t.R ↑i ↑i_1 * A ↑i_1 ↑b)
  congr! 1 with a; have := ph_ne (t.η a); simp [tw, Net.ctm]; /-> a : Fin t.χ;  a✝ : a ∈ univ;  this : ph (t.η ↑a) ≠ 0  ⊢ ↑(t.R ↑i ↑a) * (ph (t.η ↑a))⁻¹ * (z * ph (t.η ↑a) * ph (t.η ↑b) * ↑(A ↑a ↑b)) = z * ph (t.η ↑b) * (↑(t.R ↑i ↑a) * ↑(A ↑a ↑b)) -/ field_simp
lemma R_tw_R (i j) : (t.ctm.R * tw t t.χ z A * t.ctm.Rᵀ) i j = z * t.sB fun b => t.R j b * t.sB fun a => t.R i a * A a b := by
  rw [mul_apply, Net.sB]; simp only [R_tw, sum_range, Complex.ofReal_sum, Finset.mul_sum]
  --> ⊢ ∑ x, z * ph (t.η ↑x) * ↑(t.sB fun a => t.R (↑i) a * A a ↑x) * t.ctm.Rᵀ x j = ∑ i_1, z * ↑(t.R ↑j ↑i_1 * t.sB fun a => t.R (↑i) a * A a ↑i_1)
  congr! 1 with a; have := ph_ne (t.η a); simp [Net.ctm]; /-> a : Fin t.χ;  a✝ : a ∈ univ;  this : ph (t.η ↑a) ≠ 0  ⊢ z * ph (t.η ↑a) * ↑(t.sB fun a_1 => t.R (↑i) a_1 * A a_1 ↑a) * (↑(t.R ↑j ↑a) * (ph (t.η ↑a))⁻¹) = z * (↑(t.R ↑j ↑a) * ↑(t.sB fun a_1 => t.R (↑i) a_1 * A a_1 ↑a)) -/ field_simp

section norms
variable (hz : ‖z‖ = 1)
include hz
lemma norm_tw2 : ‖tw t n z A + I • tw t n z A'‖ ^ 2 =
    (t.sB fun a => ∑ b ∈ range n, A a b ^ 2) + t.sB fun a => ∑ b ∈ range n, A' a b ^ 2 := by
  simp [fro_sq, tw, norm_mix, hz, Net.sB, sum_range, sum_add_distrib]
lemma norm_R_tw2 : ‖t.ctm.R * tw t n z A + I • (t.ctm.R * tw t n z A')‖ ^ 2 =
    ∑ b ∈ range n, (t.nG (A · b) + t.nG (A' · b)) := by
  rw [fro_sq, sum_comm]; simp [R_tw, norm_mix, hz]; /-> ⊢ ∑ x, ∑ x_1, ((t.sB fun a => t.R (↑x_1) a * A a ↑x) ^ 2 + (t.sB fun a => t.R (↑x_1) a * A' a ↑x) ^ 2) = … -/ simp [Net.nG, Net.n2, Net.sB, sum_range, sum_add_distrib]
lemma norm_R_tw2_R : ‖t.ctm.R * tw t t.χ z A * t.ctm.Rᵀ + I • (t.ctm.R * tw t t.χ z A' * t.ctm.Rᵀ)‖ ^ 2 =
    t.nGG A + t.nGG A' := by
  simp [fro_sq, R_tw_R, norm_mix, hz]; /-> ⊢ ∑ x, ∑ x_1, ((t.sB fun b => t.R (↑x_1) b * t.sB fun a => t.R (↑x) a * A a b) ^ 2 + (t.sB fun b => t.R (↑x_1) b * t.sB fun a => t.R (↑x) a * A' a b) ^ 2) = t.nGG A + t.nGG A' -/ simp [Net.nGG, Net.nG, Net.n2, Net.sB, sum_range, sum_add_distrib]
lemma norm_tw : ‖tw t t.χ z A‖ ^ 2 = t.sB fun a => t.n2 (A a) := by
  simpa [tw_zero, Net.sB, Net.n2] using norm_tw2 (t := t) (n := t.χ) (A := A) (A' := fun _ _ => 0) hz
lemma norm_R_tw : ‖t.ctm.R * tw t t.χ z A‖ ^ 2 = t.sB fun b => t.nG (A · b) := by
  simpa [tw_zero, Net.sB, Net.n2, Net.nG] using norm_R_tw2 (t := t) (n := t.χ) (A := A) (A' := fun _ _ => 0) hz
lemma norm_tw_R : ‖tw t t.χ z A * t.ctm.Rᵀ‖ ^ 2 = t.sB fun a => t.nG (A a) := by
  rw [← frobenius_norm_transpose, transpose_mul, transpose_transpose, tw_tr, norm_R_tw hz]
lemma norm_R_tw_R : ‖t.ctm.R * tw t t.χ z A * t.ctm.Rᵀ‖ ^ 2 = t.nGG A := by
  simpa [tw_zero, Net.sB, Net.n2, Net.nG, Net.nGG] using norm_R_tw2_R (t := t) (A := A) (A' := fun _ _ => 0) hz
end norms

lemma C_eq : t.ctm.C = tw t t.χ 1 t.C := by simp [Net.ctm, tw]
lemma Ci_eq : t.ctm.Ci = tw t t.χ 1 t.Ci := by simp [Net.ctm, tw]
lemma E_eq (s) : t.ctm.E s = tw t t.χ (ph (t.J s)) (t.E s) := rfl

variable (w : t.Wf)
include w

lemma tw_mul : tw t t.χ z A * tw t n z' A' = tw t n (z * z') fun a b => t.bond fun c => A a c * A' c b := by
  ext; simp only [tw, mul_apply, of_apply, Net.bond, sum_range, Complex.ofReal_sum, Finset.mul_sum]
  --> i✝ : Fin t.χ;  j✝ : Fin n
  --> ⊢ ∑ j, z * ph (t.η ↑i✝) * ph (t.η ↑j) * ↑(A ↑i✝ ↑j) * (z' * ph (t.η ↑j) * ph (t.η ↑j✝) * ↑(A' ↑j ↑j✝)) = ∑ i, z * z' * ph (t.η ↑i✝) * ph (t.η ↑j✝) * ↑(t.η ↑i * (A ↑i✝ ↑i * A' ↑i ↑j✝))
  congr! 1; push_cast [← ph_sq (w.η _)]; /-> a✝ : x✝ ∈ univ  ⊢ z * ph (t.η ↑i✝) * ph (t.η ↑x✝) * ↑(A ↑i✝ ↑x✝) * (z' * ph (t.η ↑x✝) * ph (t.η ↑j✝) * ↑(A' ↑x✝ ↑j✝)) = … * (ph (t.η ↑x✝) ^ 2 * (↑(A ↑i✝ ↑x✝) * ↑(A' ↑x✝ ↑j✝))) -/ ring
lemma leg_eq {f : Fin t.N → ℂ} {g : ℕ → ℝ} (h : ∀ s, f s = z * ph (t.J s) ^ 2 * g s) : ∑ s, f s = z * t.leg g := by
  simp [h, Net.leg, sum_range, Finset.mul_sum, ph_sq (w.J _), mul_assoc]
lemma tw_leg {f : Fin t.N → Matrix (Fin t.χ) (Fin n) ℂ} {g : ℕ → ℕ → ℕ → ℝ}
    (h : ∀ s, f s = tw t n (z * ph (t.J s) ^ 2) (g · · s)) : ∑ s, f s = tw t n z fun a b => t.leg (g a b) := by
  ext; rw [Matrix.sum_apply]; /-> i✝ : Fin t.χ;  j✝ : Fin n  ⊢ ∑ c, f c i✝ j✝ = tw t n z (fun a b => t.leg (g a b)) i✝ j✝ -/ exact leg_eq w fun s => by simp only [h, tw, of_apply]; /-> s : Fin t.N  ⊢ z * ph (t.J ↑s) ^ 2 * ph (t.η ↑i✝) * ph (t.η ↑j✝) * ↑(g ↑i✝ ↑j✝ ↑s) = z * ph (t.η ↑i✝) * ph (t.η ↑j✝) * ph (t.J ↑s) ^ 2 * ↑(g ↑i✝ ↑j✝ ↑s) -/ ring
lemma dot_tw : dotM (tw t n z A) (tw t n z' A') = z * z' * t.bond fun a => ∑ b ∈ range n, t.η b * (A a b * A' a b) := by
  simp only [dotM, tw, of_apply, Net.bond, sum_range, Complex.ofReal_sum, Finset.mul_sum]
  --> ⊢ ∑ a, ∑ b, z * ph (t.η ↑a) * ph (t.η ↑b) * ↑(A ↑a ↑b) * (z' * ph (t.η ↑a) * ph (t.η ↑b) * ↑(A' ↑a ↑b)) = ∑ x, ∑ i, z * z' * ↑(t.η ↑x * (t.η ↑i * (A ↑x ↑i * A' ↑x ↑i)))
  congr! 2; push_cast [← ph_sq (w.η _)]; /-> x✝¹ : Fin t.χ;  a✝¹ : x✝¹ ∈ univ;  x✝ : Fin n;  a✝ : x✝ ∈ univ  ⊢ z * ph (t.η ↑x✝¹) * ph (t.η ↑x✝) * ↑(A ↑x✝¹ ↑x✝) * (z' * ph (t.η ↑x✝¹) * ph (t.η ↑x✝) * ↑(A' ↑x✝¹ ↑x✝)) = z * z' * (ph (t.η ↑x✝¹) ^ 2 * (ph (t.η ↑x✝) ^ 2 * (↑(A ↑x✝¹ ↑x✝) * ↑(A' ↑x✝¹ ↑x✝)))) -/ ring

theorem wf : t.ctm.Wf where
  flip l u r d := by simp only [Net.ctm, w.flip l]; /-> ⊢ ph (t.J ↑l) * ph (t.J ↑u) * ph (t.J ↑r) * ph (t.J ↑d) * ↑(t.O ↑r ↑u ↑l ↑d) = ph (t.J ↑r) * ph (t.J ↑u) * ph (t.J ↑l) * ph (t.J ↑d) * ↑(t.O ↑r ↑u ↑l ↑d) -/ ring
  diag l u r d := by simp only [Net.ctm, w.diag l]; /-> ⊢ ph (t.J ↑l) * ph (t.J ↑u) * ph (t.J ↑r) * ph (t.J ↑d) * ↑(t.O ↑u ↑l ↑d ↑r) = ph (t.J ↑u) * ph (t.J ↑l) * ph (t.J ↑d) * ph (t.J ↑r) * ↑(t.O ↑u ↑l ↑d ↑r) -/ ring
  C := by rw [C_eq, tw_tr]; ext a b; /-> a b : Fin t.χ  ⊢ tw t t.χ 1 (fun a b => t.C b a) a b = tw t t.χ 1 t.C a b -/ simp only [tw, of_apply, w.C a a.2 b b.2]
  E s := by rw [E_eq, tw_tr]; ext a b; /-> a b : Fin t.χ  ⊢ tw t t.χ (ph (t.J ↑s)) (fun a b => t.E (↑s) b a) a b = tw t t.χ (ph (t.J ↑s)) (t.E ↑s) a b -/ simp only [tw, of_apply, w.E s s.2 a a.2 b b.2]
  inv := by
    --> ⊢ t.ctm.C * t.ctm.Ci = 1
    rw [C_eq, Ci_eq, tw_mul w]; ext a b
    --> a b : Fin t.χ  ⊢ tw t t.χ (1 * 1) (fun a b => t.bond fun c => t.C a c * t.Ci c b) a b = 1 a b
    simp only [tw, of_apply, Net.bond, w.inv a a.2 b b.2, one_apply, Fin.val_inj]
    --> ⊢ 1 * 1 * ph (t.η ↑a) * ph (t.η ↑b) * ↑(if a = b then t.η ↑a else 0) = if a = b then 1 else 0
    split_ifs with h
    --> h : a = b  ⊢ 1 * 1 * ph (t.η ↑a) * ph (t.η ↑b) * ↑(t.η ↑a) = 1
    · rcases w.η b with e | e <;> norm_num [h, e, ph]
    --> h : ¬a = b  ⊢ 1 * 1 * ph (t.η ↑a) * ph (t.η ↑b) * ↑0 = 0
    · simp

lemma CC_eq : t.ctm.C * t.ctm.C = tw t t.χ 1 t.CC := by rw [C_eq, tw_mul w, one_mul]; /-> ⊢ (tw t t.χ 1 fun a b => t.bond fun c => t.C a c * t.C c b) = tw t t.χ 1 t.CC -/ rfl
lemma Y_eq (s) : t.ctm.C * t.ctm.E s = tw t t.χ (ph (t.J s)) (t.Y s) := by rw [C_eq, E_eq, tw_mul w, one_mul]; /-> ⊢ (tw t t.χ (ph (t.J ↑s)) fun a b => t.bond fun c => t.C a c * t.E (↑s) c b) = tw t t.χ (ph (t.J ↑s)) (t.Y ↑s) -/ rfl
lemma Yt_eq (s) : t.ctm.E s * t.ctm.C = tw t t.χ (ph (t.J s)) fun a b => t.Y s b a := by
  rw [← tw_tr, ← Y_eq w, transpose_mul, (wf w).C, (wf w).E]
lemma M_eq (s) : t.ctm.C * t.ctm.E s * t.ctm.C = tw t t.χ (ph (t.J s)) (t.M s) := by rw [Y_eq w, C_eq, tw_mul w, mul_one]; /-> ⊢ (tw t t.χ (ph (t.J ↑s)) fun a b => t.bond fun c => t.Y (↑s) a c * t.C c b) = tw t t.χ (ph (t.J ↑s)) (t.M ↑s) -/ rfl
lemma U_eq (s) : t.ctm.C * t.ctm.E s * t.ctm.Ci = tw t t.χ (ph (t.J s)) (t.U s) := by rw [Y_eq w, Ci_eq, tw_mul w, mul_one]; /-> ⊢ (tw t t.χ (ph (t.J ↑s)) fun a b => t.bond fun c => t.Y (↑s) a c * t.Ci c b) = tw t t.χ (ph (t.J ↑s)) (t.U ↑s) -/ rfl
lemma B_eq (d l r) : blk (B t.ctm d) l r = tw t t.χ (ph (t.J d) * ph (t.J l) * ph (t.J r)) (t.B d l · r ·) := by
  refine (blk_B ..).trans (tw_leg w fun u => ?_)
  --> u : Fin t.N
  --> ⊢ t.ctm.O l d r u • t.ctm.E u = tw t t.χ (ph (t.J ↑d) * ph (t.J ↑l) * ph (t.J ↑r) * ph (t.J ↑u) ^ 2) fun x1 x2 => t.O ↑l ↑u ↑r ↑d * t.E (↑u) x1 x2
  ext; simp only [Net.ctm, tw, Matrix.smul_apply, of_apply, smul_eq_mul]
  --> i✝ j✝ : Fin t.χ
  --> ⊢ ph (t.J ↑l) * ph (t.J ↑d) * ph (t.J ↑r) * ph (t.J ↑u) * ↑(t.O ↑l ↑d ↑r ↑u) * (ph (t.J ↑u) * ph (t.η ↑i✝) * ph (t.η ↑j✝) * ↑(t.E ↑u ↑i✝ ↑j✝)) = … * ph (t.J ↑u) ^ 2 * ph (t.η ↑i✝) * ph (t.η ↑j✝) * ↑(t.O ↑l ↑u ↑r ↑d * t.E ↑u ↑i✝ ↑j✝)
  rw [w.diag, w.flip, w.diag]; push_cast; /-> ⊢ … * ↑(t.O ↑l ↑u ↑r ↑d) * … = … * (↑(t.O ↑l ↑u ↑r ↑d) * ↑(t.E ↑u ↑i✝ ↑j✝)) -/ ring
/-- `B` applied to any twisted family. -/
lemma B_tw {f : Fin t.N → Matrix (Fin t.χ) (Fin n) ℂ} (A : ℕ → ℕ → ℕ → ℝ) (h : ∀ r, f r = tw t n (ph (t.J r) * z) (A r)) (d l) :
    ∑ r, blk (B t.ctm d) l r * f r = tw t n (ph (t.J l) * (ph (t.J d) * z)) fun a b => t.apB (A · · b) d l a :=
  tw_leg w fun r => by rw [B_eq w, h, tw_mul w]; /-> ⊢ (tw t n (ph (t.J ↑d) * ph (t.J ↑l) * ph (t.J ↑r) * (ph (t.J ↑r) * z)) fun a b => t.bond fun c => t.B (↑d) (↑l) a (↑r) c * A (↑r) c b) = tw t n (ph (t.J ↑l) * (ph (t.J ↑d) * z) * ph (t.J ↑r) ^ 2) fun x1 x2 => t.bond ((fun r b => t.B (↑d) (↑l) x1 r b * (fun x1 x2_1 => A x1 x2_1 x2) r b) ↑r) -/ exact tw_congr (by ring)
lemma Yt_tw {f : Fin t.N → Matrix (Fin t.χ) (Fin n) ℂ} (A : ℕ → ℕ → ℕ → ℝ) (h : ∀ r, f r = tw t n (ph (t.J r) * z) (A r)) :
    ∑ r, t.ctm.E r * t.ctm.C * f r = tw t n z fun a b => t.apYt (A · · b) a :=
  tw_leg w fun r => by rw [Yt_eq w, h, tw_mul w]; /-> ⊢ (tw t n (ph (t.J ↑r) * (ph (t.J ↑r) * z)) fun a b => t.bond fun c => t.Y (↑r) c a * A (↑r) c b) = tw t n (z * ph (t.J ↑r) ^ 2) fun x1 x2 => t.bond ((fun r b => t.Y r b x1 * (fun x1 x2_1 => A x1 x2_1 x2) r b) ↑r) -/ exact tw_congr (by ring)
lemma Q_eq (l d) : Qc t.ctm l d = tw t t.χ (ph (t.J l) * ph (t.J d)) (t.Q l · d ·) :=
  (B_tw w (z := 1) t.Y (by simp [Y_eq w]) d l).trans (tw_congr (by ring))
lemma δ_eq (l d) : δc t.ctm l d = tw t t.χ (ph (t.J l) * ph (t.J d)) (t.δ l · d ·) := by
  rw [δc, Q_eq w, U_eq w, Yt_eq w, tw_mul w, tw_sub]; /-> ⊢ (tw t t.χ (ph (t.J ↑l) * ph (t.J ↑d)) fun a b => t.Q (↑l) a (↑d) b - t.bond fun c => t.U (↑l) a c * t.Y (↑d) b c) = … -/ rfl
lemma δ_tw {f : Fin t.N → Matrix (Fin t.χ) (Fin n) ℂ} (A : ℕ → ℕ → ℕ → ℝ) (h : ∀ r, f r = tw t n (ph (t.J r) * z) (A r)) (l) :
    ∑ r, δc t.ctm l r * f r = tw t n (ph (t.J l) * z) fun a g => t.both fun r b => t.δ l a r b * A r b g :=
  tw_leg w fun r => by rw [δ_eq w, h, tw_mul w]; /-> ⊢ (tw t n (ph (t.J ↑l) * ph (t.J ↑r) * (ph (t.J ↑r) * z)) fun a b => t.bond fun c => t.δ (↑l) a (↑r) c * A (↑r) c b) = tw t n (ph (t.J ↑l) * z * ph (t.J ↑r) ^ 2) fun x1 x2 => t.bond ((fun r b => t.δ (↑l) x1 r b * A r b x2) ↑r) -/ exact tw_congr (by ring)
lemma tw_E {f : Fin t.N → Matrix (Fin t.χ) (Fin t.χ) ℂ} (A : ℕ → ℕ → ℕ → ℝ) (h : ∀ d, f d = tw t t.χ (z * ph (t.J d)) (A d)) :
    ∑ d, f d * (t.ctm.E d)ᵀ = tw t t.χ z fun a a' => t.both fun d b => t.E d a' b * A d a b :=
  tw_leg w fun r => by rw [E_eq, tw_tr, h, tw_mul w]; /-> ⊢ (tw t t.χ (z * ph (t.J ↑r) * ph (t.J ↑r)) fun a b => t.bond fun c => A (↑r) a c * t.E (↑r) b c) = tw t t.χ (z * ph (t.J ↑r) ^ 2) fun x1 x2 => t.bond ((fun d b => t.E d x2 b * A d x1 b) ↑r) -/ exact tw_congr (by ring) (by simp [mul_comm])
lemma e0_eq : ∑ s, t.ctm.E s * t.ctm.C * (t.ctm.C * t.ctm.E s) - t.ctm.C * t.ctm.C = tw t t.χ 1 t.e0 := by
  rw [Yt_tw w (z := 1) t.Y (by simp [Y_eq w]), CC_eq w, tw_sub]; /-> ⊢ (tw t t.χ 1 fun a b => t.apYt (fun x1 x2 => t.Y x1 x2 b) a - t.CC a b) = tw t t.χ 1 t.e0 -/ rfl
lemma e1_eq (d) : ∑ s, Qc t.ctm d s * (t.ctm.C * t.ctm.E s) - t.ctm.C * t.ctm.E d * t.ctm.C = tw t t.χ (ph (t.J d)) (t.e1 d) := by
  refine Eq.trans (congrArg₂ _ (tw_leg w fun s => ?_) (M_eq w d)) tw_sub
  --> s : Fin t.N
  --> ⊢ … = tw t t.χ (ph (t.J ↑d) * ph (t.J ↑s) ^ 2) fun x1 x2 => t.bond ((fun s c => t.Q (↑d) x1 s c * t.Y s c x2) ↑s)
  rw [Q_eq w, Y_eq w, tw_mul w]; /-> ⊢ (tw t t.χ (ph (t.J ↑d) * ph (t.J ↑s) * ph (t.J ↑s)) fun a b => t.bond fun c => t.Q (↑d) a (↑s) c * t.Y (↑s) c b) = … -/ exact tw_congr (by ring)
lemma Bδ_eq (u l d) : ∑ r, blk (B t.ctm u) l r * δc t.ctm r d = tw t t.χ (ph (t.J l) * (ph (t.J u) * ph (t.J d))) (t.Bδ u l · d ·) :=
  B_tw w (t.δ · · d ·) (δ_eq w · d) u l
lemma Qδ_eq (l d) : ∑ r, Qc t.ctm l r * δc t.ctm r d = tw t t.χ (ph (t.J l) * ph (t.J d)) (t.Qδ l · d ·) :=
  tw_leg w fun r => by rw [Q_eq w, δ_eq w, tw_mul w]; /-> ⊢ (tw t t.χ (ph (t.J ↑l) * ph (t.J ↑r) * (ph (t.J ↑r) * ph (t.J ↑d))) fun a b => t.bond fun c => t.Q (↑l) a (↑r) c * t.δ (↑r) c (↑d) b) = tw t t.χ (ph (t.J ↑l) * ph (t.J ↑d) * ph (t.J ↑r) ^ 2) fun x1 x2 => t.bond ((fun r b => t.Q (↑l) x1 r b * t.δ r b (↑d) x2) ↑r) -/ exact tw_congr (by ring)
lemma δBδ_eq (u l d) : ∑ s, δc t.ctm l s * ∑ r, blk (B t.ctm u) s r * δc t.ctm r d =
    tw t t.χ (ph (t.J l) * (ph (t.J u) * ph (t.J d))) (t.δBδ u l · d ·) := δ_tw w (t.Bδ u · · d ·) (Bδ_eq w u · d) l
lemma X_eq (l d) : δc t.ctm l d * t.ctm.Ci = tw t t.χ (ph (t.J l) * ph (t.J d)) (t.X l · d ·) := by
  rw [δ_eq w, Ci_eq, tw_mul w, mul_one]; /-> ⊢ (tw t t.χ (ph (t.J ↑l) * ph (t.J ↑d)) fun a b => t.bond fun c => t.δ (↑l) a (↑d) c * t.Ci c b) = … -/ rfl

lemma dot_M (A : ℕ → ℕ → ℕ → ℝ) : ∑ s, dotM (t.ctm.C * t.ctm.E s * t.ctm.C) (tw t t.χ (ph (t.J s)) (A s)) =
    t.both fun s a => t.bond fun b => t.M s a b * A s a b :=
  (leg_eq w fun s => by rw [M_eq w, dot_tw w, one_mul, sq]; rfl).trans (one_mul _)

end
end Th.Br

end

section -- Lt.Defs

/-! Quadrature rules, and the plaquette tensor of a family of leg states. -/
namespace Sp.Close
open Finset Real
variable {e e' a b c d : ℝ}

lemma trans (h : Close e a b) (h' : Close e' b c) : Close (e + e') a c := by
  simp only [Close, neg_add, exp_add, mul_assoc]
  --> ⊢ rexp (-e) * (rexp (-e') * c) ≤ a ∧ a ≤ rexp e * (rexp e' * c)
  exact ⟨le_trans (by gcongr; exact h'.1) h.1, h.2.trans (by gcongr; /-> ⊢ b ≤ rexp e' * c -/ exact h'.2)⟩

lemma nonneg (h : Close e a b) (hb : 0 ≤ b) : 0 ≤ a := le_trans (by positivity) h.1

lemma refl (a : ℝ) : Close 0 a a := by simp [Close]

lemma zero (e : ℝ) : Close e 0 0 := by simp [Close]

lemma mono (h : Close e a b) (hb : 0 ≤ b) (he : e ≤ e') : Close e' a b :=
  ⟨le_trans (by gcongr) h.1, h.2.trans (by gcongr)⟩

lemma mul (h : Close e a b) (h' : Close e' c d) (hb : 0 ≤ b) (hd : 0 ≤ d) : Close (e + e') (a * c) (b * d) := by
  simp only [Close, neg_add, exp_add, mul_mul_mul_comm (exp _) (exp _)]
  --> ⊢ rexp (-e) * b * (rexp (-e') * d) ≤ a * c ∧ a * c ≤ rexp e * b * (rexp e' * d)
  exact ⟨mul_le_mul h.1 h'.1 (by positivity) (h.nonneg hb), mul_le_mul h.2 h'.2 (h'.nonneg hd) (by positivity)⟩

lemma const_mul (h : Close e a b) (hc : 0 ≤ c) : Close e (c * a) (c * b) :=
  ⟨by nlinarith [h.1], by nlinarith [h.2]⟩

lemma sum {ι : Type*} {s : Finset ι} {f g : ι → ℝ} (h : ∀ i ∈ s, Close e (f i) (g i)) :
    Close e (∑ i ∈ s, f i) (∑ i ∈ s, g i) := by
  simp only [Close, mul_sum]
  --> ⊢ ∑ i ∈ s, rexp (-e) * g i ≤ ∑ i ∈ s, f i ∧ ∑ i ∈ s, f i ≤ ∑ i ∈ s, rexp e * g i
  exact ⟨sum_le_sum fun i hi => (h i hi).1, sum_le_sum fun i hi => (h i hi).2⟩

lemma prod {ι : Type*} (s : Finset ι) {f g : ι → ℝ} (h : ∀ i, Close e (f i) (g i)) (h0 : ∀ i, 0 ≤ g i) :
    Close (s.card * e) (∏ i ∈ s, f i) (∏ i ∈ s, g i) := by
  induction s using Finset.cons_induction with
  --> ⊢ Close (↑(#∅) * e) (∏ i ∈ ∅, f i) (∏ i ∈ ∅, g i)
  | empty => simp [Close]
  | cons i s hi ih =>
    --> i : ι;  hi : i ∉ s;  ih : Close (↑(#s) * e) (∏ i ∈ s, f i) (∏ i ∈ s, g i)
    --> ⊢ Close (↑(#(cons i s hi)) * e) (∏ i ∈ cons i s hi, f i) (∏ i ∈ cons i s hi, g i)
    rw [prod_cons, prod_cons, card_cons]
    --> ⊢ Close (↑(#s + 1) * e) (f i * ∏ x ∈ s, f x) (g i * ∏ x ∈ s, g x)
    convert (h i).mul ih (h0 i) (prod_nonneg fun i _ => h0 i) using 1
    --> ⊢ ↑(#s + 1) * e = e + ↑(#s) * e
    push_cast; /-> ⊢ (↑(#s) + 1) * e = e + ↑(#s) * e -/ ring

lemma of_abs (he : 0 ≤ e) (hb : 0 ≤ b) (h : (1 + e) * |a - b| ≤ e * b) : Close e a b := by
  have h1 := add_one_le_exp e
  --> h1 : e + 1 ≤ rexp e
  have h2 : b ≤ (1 + e) * a := by nlinarith [neg_abs_le (a - b)]
  have ha : 0 ≤ a := by nlinarith
  refine ⟨?_, by nlinarith [le_abs_self (a - b), abs_nonneg (a - b)]⟩
  --> ⊢ rexp (-e) * b ≤ a
  rw [exp_neg, inv_mul_le_iff₀ (exp_pos e)]
  --> ⊢ b ≤ rexp e * a
  nlinarith

lemma symm (h : Close e a b) : Close e b a := by
  simp only [Close, exp_neg, inv_mul_le_iff₀ (exp_pos e)] at *
  --> h : b ≤ rexp e * a ∧ a ≤ rexp e * b  ⊢ a ≤ rexp e * b ∧ b ≤ rexp e * a
  exact ⟨h.2, h.1⟩

lemma pos (h : Close e a b) (hb : 0 < b) : 0 < a := lt_of_lt_of_le (by positivity) h.1

lemma abs_log (h : Close e a b) (hb : 0 < b) : |log a - log b| ≤ e := by
  have h1 := log_le_log (by positivity) h.1
  --> h1 : log (rexp (-e) * b) ≤ log a
  have h2 := log_le_log (h.pos hb) h.2
  --> h2 : log a ≤ log (rexp e * b)
  rw [log_mul (exp_ne_zero _) hb.ne', log_exp] at h1 h2
  --> h1 : -e + log b ≤ log a;  h2 : log a ≤ e + log b
  exact abs_le.2 ⟨by linarith, by linarith⟩

end Sp.Close

namespace Lt
noncomputable section
open Finset Sp Real

/-- A rule for the integral over one spin, with relative error `exp (± e)`. -/
structure Quad (n : ℕ) (x w : ℕ → ℝ) (e : ℝ) : Prop where
  mem : ∀ a < n, |x a| ≤ 1
  pos : ∀ a < n, 0 < w a
  close : ∀ h : ℝ, |h| ≤ 44 → Close e (∑ a ∈ range n, w a * exp (-10 * x a ^ 2 + h * x a))
    (∫ t in Set.Icc (-1) 1, exp (-10 * t ^ 2 + h * t))

/-- `V i a b c` is leg state `i` at the node `a` of the leg's spin and the nodes `b`, `c` of its two neighbours in the plaquette. -/
def plaq (n : ℕ) (V : ℕ → ℕ → ℕ → ℕ → ℝ) (l u r d : ℕ) : ℝ :=
  ∑ a ∈ range n, ∑ b ∈ range n, ∑ c ∈ range n, ∑ e ∈ range n, V l a b e * V u b a c * V r c b e * V d e a c

/-- The leg states `V`, with signs `J`, factorise the weight of a spin up to `exp (± e)`. -/
structure Legs (n : ℕ) (x w : ℕ → ℝ) (N : ℕ) (J : ℕ → ℝ) (V : ℕ → ℕ → ℕ → ℕ → ℝ) (f0 e : ℝ) : Prop where
  sign : ∀ i, J i = 1 ∨ J i = -1
  symm : ∀ i, ∀ a < n, ∀ b < n, ∀ c < n, V i a b c = V i a c b
  close : ∀ a < n, ∀ b < n, ∀ c < n, ∀ a' < n, ∀ b' < n, ∀ c' < n,
    Close e (∑ i ∈ range N, J i * (V i a b c * V i a' b' c'))
      (if a = a' then exp (-f0) * w a * exp (-(x b + x c + x b' + x c' - 4 * x a) ^ 2 / 2) else 0)

end
end Lt

end

section -- Th.Inst
-- Written by gen/topgen.py.


namespace Th
noncomputable section
open Numerics

macro "cast_exact" h:term : tactic => `(tactic|
  (have fact := $h; (try simp only [t_ringBound, t_midBound, t_remBound, Nat.cast_add, Nat.cast_mul, Nat.cast_pow, Nat.cast_ofNat, Nat.cast_one] at fact); exact fact))

def theConsts : Consts  where
  e0P := t_e0P
  e1 := t_e1
  e1P := t_e1P
  p1 := t_p1
  p1P := t_p1P
  dd1 := t_dd1
  d0R := t_d0R
  d1 := t_d1
  d1R := t_d1R
  xR := t_xR
  m := t_m
  hC := t_hC
  hE := t_hE
  hB := t_hB
  hE2 := t_hE2
  mO := t_mO
  hR := t_hR
  ρE := t_rhoE
  θ0 := t_theta0
  hI := t_hI
  g0 := t_g0
  ρ := t_rho
  kE := t_kE
  kB := t_kB
  θ := t_theta
  ez := t_ez
  ez1 := t_ez1

def theEdge (f : Facts_top) : Edge theConsts where
  T := t_T
  ke := t_ke
  b := t_b
  bR := t_bR
  p := t_p
  dd := t_dd
  r := t_r
  rP := t_rP
  U := t_U
  cA := t_cA
  cB := t_cB
  re := t_re
  rb := t_rb
  x := t_x
  xs := t_xs
  μ := t_mu
  V := t_V
  rα := t_ralpha
  rK := t_rK
  pos := by cast_exact f.Edge_pos
  hke := by cast_exact f.Edge_hke
  i1 := by cast_exact f.Edge_i1
  i0 := by cast_exact f.Edge_i0
  s1 := by cast_exact f.Edge_s1
  hc := by cast_exact f.Edge_hc
  i2 := by cast_exact f.Edge_i2
  s2 := by cast_exact f.Edge_s2
  hx := by cast_exact f.Edge_hx
  hre := by cast_exact f.Edge_hre
  hP := by cast_exact f.Edge_hP
  hr := by cast_exact f.Edge_hr
  i3 := by cast_exact f.Edge_i3
  s3 := by cast_exact f.Edge_s3
  hV := by cast_exact f.Edge_hV

def theWide (f : Facts_top) : Wide theConsts where
  q := theEdge f
  L0 := t_L0
  L1 := t_L1
  hp := t_hp
  e := t_e
  c := t_c
  o := t_o
  jE := t_jE
  jB := t_jB
  a := t_a
  K0 := t_K0
  K := t_K
  h0 := t_h0
  h := t_h
  P := t_P
  η := t_eta
  n := t_n
  sb := t_sb
  sp := t_sp
  sU := t_sU
  sH := t_sH
  sA := t_sA
  sB := t_sB
  hL := by cast_exact f.Wide_hL
  hj := by cast_exact f.Wide_hj
  hη := by cast_exact f.Wide_hη
  zero := by cast_exact f.Wide_zero
  na := by cast_exact f.Wide_na
  wide := by cast_exact f.Wide_wide

def theRing (f : Facts_top) : Ring theConsts where
  s := theWide f
  W := t_W
  ws := t_ws
  wj := t_wj
  l := t_l
  kl := t_kl
  Hm := t_Hm
  hh := t_hh
  Lr := t_Lr
  L := t_L
  Lu := t_Lu
  kk := t_kk
  Q := t_Q
  Q2 := t_Q2
  t := t_t
  ec := t_ec
  Kr := t_Kr
  rr := t_rr
  S := t_S
  S2 := t_S2
  y := t_y
  ζ := t_zeta
  st := t_st
  ar := t_ar
  al := t_al
  sizes := by cast_exact f.Ring_sizes
  cross := by cast_exact f.Ring_cross
  gap := by cast_exact f.Ring_gap
  hK := by cast_exact f.Ring_hK
  res := by cast_exact f.Ring_res
  hS := by cast_exact f.Ring_hS
  hζ := by cast_exact f.Ring_hζ

def theHead (f : Facts_top) : Head (theWide f) t_Hm t_hh t_l t_kl t_Q t_Q2 where
  H1 := t_HH1
  ca := t_Hca
  v := t_Hv
  g := t_Hg
  w := t_Hw
  c := t_Hc
  cs := t_Hcs
  sp := t_Hsp
  half := t_Hhalf
  low := t_Hlow
  nb := t_Hnb
  lo := t_Hlo
  hi := t_Hhi
  sl := t_Hsl
  be := t_Hbe
  sg := t_Hsg
  lw := t_Hlw
  up := t_Hup
  hq := by cast_exact f.Head_hq
  hv := by cast_exact f.Head_hv
  high := by cast_exact f.Head_high
  hg := by cast_exact f.Head_hg
  sizes := by cast_exact f.Head_sizes
  mean := by cast_exact f.Head_mean
  hw := by cast_exact f.Head_hw
  hc := by cast_exact f.Head_hc

end
end Th

end

section -- Spec.Cones

namespace Sp.Net
noncomputable section
open Finset
variable (t : Net)

/-- Sharp: `m² ≈ 1.0252`, `hC ≈ 1.15`, `g0 ≈ 1.2`. Within a factor 2: `hE, hB ≈ 5`. Crude: `hI ≈ 200 / c`. -/
structure Metric (m hC hE hB hI g0 : ℝ) : Prop where
  pair : ∀ u : ℕ → ℝ, |t.bond fun a => u a * u a| ≤ t.nG u
  ge : ∀ u, t.n2 u ≤ g0 ^ 2 * t.nG u
  inv : ∀ u, t.n2 u ≤ hI ^ 2 * t.nG (t.apC u)
  U : ∀ u, (t.sL fun s => t.nG (t.apU u s)) ≤ m ^ 2 * t.nG u
  C : (t.sB fun a => t.nG (t.C a)) ≤ hC ^ 2
  CR : t.nGG t.C ≤ hC ^ 2
  CCR : t.nGG t.CC ≤ hC ^ 2
  E : (t.sL fun s => t.sB fun a => t.nG (t.E s a)) ≤ hE ^ 2
  B : (t.sL fun d => t.sL fun l => t.sL fun r => t.sB fun b => t.nG (t.B d l · r b)) ≤ hB ^ 2

/-- One-step contraction away from the leading vectors: `ρ ≈ .46`, `kE ≈ 1.06`, `kB ≈ 1.15`. -/
structure Cones (ρE ρ kE kB : ℝ) : Prop where
  E : ∀ u, (t.sL fun s => t.n2 (t.apE u s)) ≤ ρE ^ 2 * t.n2 u + kE ^ 2 * t.nG (t.apC u)
  B : ∀ v, (t.sL fun d => t.sL fun l => t.n2 (t.apB v d l)) ≤
    ρ ^ 2 * (t.sL fun r => t.n2 (v r)) + kB ^ 2 * t.nG (t.apYt v)

def apD0 (v : ℕ → ℕ → ℝ) (a a' : ℕ) : ℝ := t.apT0 v a a' - t.CC a a' * t.bond fun a => t.bond fun b => t.CC a b * v a b
def apD1 (v : ℕ → ℕ → ℕ → ℝ) (l a a' : ℕ) : ℝ :=
  t.apT1 v l a a' - t.M l a a' * t.both fun s a => t.bond fun b => t.M s a b * v s a b

/-- The operator norm of `T - ψ ψᵀ` for the two narrowest strips: `θ ≈ .433`. -/
structure Narrow (θ0 θ : ℝ) : Prop where
  T0 : ∀ v, (t.sB fun a => t.n2 (t.apD0 v a)) ≤ θ0 ^ 2 * t.sB fun a => t.n2 (v a)
  T1 : ∀ v, (t.sL fun l => t.sB fun a => t.n2 (t.apD1 v l a)) ≤ θ ^ 2 * t.sL fun l => t.sB fun a => t.n2 (v l a)

end
end Sp.Net

end

section -- Spec.Even

/-! The exact Z2 symmetry. The residual is even, and the even sector has twice the gap. -/
namespace Sp
open Finset Matrix
open scoped Matrix.Norms.Frobenius

structure Net.Parity (t : Net) : Prop where
  O : ∀ l < t.N, ∀ u < t.N, ∀ r < t.N, ∀ d < t.N, (l + u + r + d) % 2 = 1 → t.O l u r d = 0
  C : ∀ a b, (a + b) % 2 = 1 → t.C a b = 0
  E : ∀ s a b, (s + a + b) % 2 = 1 → t.E s a b = 0

def IsEven {N χ L : ℕ} (v : Matrix ((Fin χ × Fin χ) × (Fin L → Fin N)) Unit ℂ) : Prop :=
  ∀ a b u, (a.1 + b.1 + ∑ i, (u i).1) % 2 = 1 → v ((a, b), u) () = 0

def Net.Closed (t : Net) (L h : ℕ) (a : ℝ) : Prop :=
  ∀ v, IsEven v → ‖t.ctm.closed L ^ h * (v : Matrix ((Fin t.χ × Fin t.χ) × (Fin L → Fin t.N)) _ _)‖ ≤ a * ‖v‖ + 3 * ‖t.ctm.psi L * v‖

end Sp

end

section -- Pr.Dom

/-! Lower bounds on a random variable, in the order of Laplace transforms. -/
namespace Pr
open Finset Real MeasureTheory ProbabilityTheory Chance
open ENNReal (ofReal)


variable {ι : Type} {Φ Ψ Θ : ℝ → ℝ} {X Y : Draw → ℝ} {F G : ℝ}

structure Dom (X : Draw → ℝ) (F : ℝ) (Φ : ℝ → ℝ) : Prop where
  meas : Measurable X
  pos : ∀ d, 0 ≤ X d
  size : 0 ≤ F
  le : ∀ x, 0 ≤ x → ∫⁻ d, ofReal (exp (-(x * X d))) ∂law ≤ ofReal (Φ (x * F))

lemma Dom.add (hX : Dom X F Φ) (hY : Dom Y G Φ) : Dom (fun d => X d + Y d) (F + G) Φ := by
  obtain ⟨mX, pX, F0, hX⟩ := hX; obtain ⟨mY, pY, G0, hY⟩ := hY
  --> mX : Measurable X;  pX : ∀ (d : Draw), 0 ≤ X d;  F0 : 0 ≤ F
  --> hX : ∀ (x : ℝ), 0 ≤ x → ∫⁻ (d : Draw), ofReal (rexp (-(x * X d))) ∂law ≤ ofReal (Φ (x * F))
  --> mY : Measurable Y;  pY : ∀ (d : Draw), 0 ≤ Y d;  G0 : 0 ≤ G
  --> hY : ∀ (x : ℝ), 0 ≤ x → ∫⁻ (d : Draw), ofReal (rexp (-(x * Y d))) ∂law ≤ ofReal (Φ (x * G))
  refine ⟨mX.add mY, fun d => add_nonneg (pX d) (pY d), by positivity, fun x hx => ?_⟩
  --> x : ℝ;  hx : 0 ≤ x
  --> ⊢ ∫⁻ (d : Draw), ofReal (rexp (-(x * (X d + Y d)))) ∂law ≤ ofReal (Φ (x * (F + G)))
  rcases F0.eq_or_lt with rfl | F0
  --> F0 : 0 ≤ 0
  --> hX : ∀ (x : ℝ), 0 ≤ x → ∫⁻ (d : Draw), ofReal (rexp (-(x * X d))) ∂law ≤ ofReal (Φ (x * 0))
  --> ⊢ ∫⁻ (d : Draw), ofReal (rexp (-(x * (X d + Y d)))) ∂law ≤ ofReal (Φ (x * (0 + G)))
  · grw [zero_add, ← hY x hx]; gcongr; /-> d : Draw  ⊢ Y d ≤ X d + Y d -/ simp [pX]
  --> F0 : 0 < F
  rcases G0.eq_or_lt with rfl | G0
  --> G0 : 0 ≤ 0
  --> hY : ∀ (x : ℝ), 0 ≤ x → ∫⁻ (d : Draw), ofReal (rexp (-(x * Y d))) ∂law ≤ ofReal (Φ (x * 0))
  --> ⊢ ∫⁻ (d : Draw), ofReal (rexp (-(x * (X d + Y d)))) ∂law ≤ ofReal (Φ (x * (F + 0)))
  · grw [add_zero, ← hX x hx]; gcongr; /-> d : Draw  ⊢ X d ≤ X d + Y d -/ simp [pY]
  --> G0 : 0 < G
  have e : F / (F + G) + G / (F + G) = 1 := by field_simp
  calc _ ≤ ∫⁻ d, ofReal (F / (F + G)) * ofReal (exp (-(x * (F + G) / F * X d))) +
        ofReal (G / (F + G)) * ofReal (exp (-(x * (F + G) / G * Y d))) ∂law := by
        refine lintegral_mono fun d => ?_
        --> d : Draw  ⊢ ofReal (rexp (-(x * (X d + Y d)))) ≤ …
        grw [← ENNReal.ofReal_mul (by positivity), ← ENNReal.ofReal_mul (by positivity), ← ENNReal.ofReal_add_le]
        --> ⊢ ofReal (rexp (-(x * (X d + Y d)))) ≤ ofReal (F / (F + G) * rexp (-(x * (F + G) / F * X d)) + G / (F + G) * rexp (-(x * (F + G) / G * Y d)))
        gcongr; refine le_trans ?_ (convexOn_exp.2 trivial trivial (by positivity) (by positivity) e)
        --> ⊢ rexp (-(x * (X d + Y d))) ≤ rexp ((F / (F + G)) • -(x * (F + G) / F * X d) + (G / (F + G)) • -(x * (F + G) / G * Y d))
        simp only [smul_eq_mul, exp_le_exp]; field_simp; /-> ⊢ -(x * (X d + Y d)) ≤ x * (-X d + -Y d) -/ linarith
    _ ≤ _ := by
      grw [lintegral_add_left (by fun_prop), lintegral_const_mul' _ _ (by simp), lintegral_const_mul' _ _ (by simp),
        hX _ (by positivity), hY _ (by positivity), div_mul_cancel₀ _ F0.ne', div_mul_cancel₀ _ G0.ne', ← add_mul,
        ← ENNReal.ofReal_add (by positivity) (by positivity), e, ENNReal.ofReal_one, one_mul]

/-- Some variable satisfies `Φ`, or at least zero does. -/
lemma Dom.zero (h : Dom X F Φ) : Dom (fun _ => 0) 0 Φ := ⟨by fun_prop, by simp, le_rfl, fun _ _ => by simpa using h.le 0 le_rfl⟩

lemma Dom.sum [Nonempty ι] (s : Finset ι) {X : ι → Draw → ℝ} {F : ι → ℝ} (h : ∀ i, Dom (X i) (F i) Φ) :
    Dom (fun d => ∑ i ∈ s, X i d) (∑ i ∈ s, F i) Φ := by
  induction s using cons_induction with
  --> ⊢ Dom (fun d => ∑ i ∈ ∅, X i d) (∑ i ∈ ∅, F i) Φ
  | empty => exact (h Classical.ofNonempty).zero
  --> i : ι;  h✝ : i ∉ s;  ih : Dom (fun d => ∑ i ∈ s, X i d) (∑ i ∈ s, F i) Φ
  --> ⊢ Dom (fun d => ∑ i ∈ cons i s h✝, X i d) (∑ i ∈ cons i s h✝, F i) Φ
  | cons i s _ ih => simpa only [sum_cons] using (h i).add ih

lemma lint_prod {f : Draw → ENNReal} (m : Measurable f) (n : ℕ) :
    ∫⁻ d, ∏ j ∈ range n, f (part d j) ∂law = (∫⁻ d, f d ∂law) ^ n :=
  (lintegral_prod_eq_prod_lintegral_of_indepFun _ _ (indep_part.comp _ fun _ => m) (by fun_prop)).trans
    (by simp [(law_part _).lintegral_comp m])

/-- The Laplace transforms of finitely many positive masses on `[0, ∞)`. -/
inductive CM : (ℝ → ℝ) → Prop
  | atom {Φ : ℝ → ℝ} (w x : ℝ) : 0 ≤ w → 0 ≤ x → (∀ y, Φ y = w * exp (-(x * y))) → CM Φ
  | add {Φ Ψ : ℝ → ℝ} : CM Φ → CM Ψ → CM fun y => Φ y + Ψ y

lemma CM.const {w} (h : 0 ≤ w) : CM fun _ => w := .atom w 0 h le_rfl (by simp)
lemma CM.base : CM fun y => exp (-y) := .atom 1 1 (by simp) (by simp) (by simp)
lemma CM.pos (h : CM Φ) (y) : 0 ≤ Φ y := by induction h with
  --> w x : ℝ;  a✝¹ : 0 ≤ w;  a✝ : 0 ≤ x;  e : ∀ (y : ℝ), Φ✝ y = w * rexp (-(x * y))  ⊢ 0 ≤ Φ✝ y
  | atom w x _ _ e => rw [e]; /-> ⊢ 0 ≤ w * rexp (-(x * y)) -/ positivity
  --> a✝¹ : CM Φ✝;  a✝ : CM Ψ✝;  a_ih✝¹ : 0 ≤ Φ✝ y;  a_ih✝ : 0 ≤ Ψ✝ y  ⊢ 0 ≤ (fun y => Φ✝ y + Ψ✝ y) y
  | add => positivity
lemma CM.cont (h : CM Φ) : Continuous Φ := by induction h with
  --> w x : ℝ;  a✝¹ : 0 ≤ w;  a✝ : 0 ≤ x;  e : ∀ (y : ℝ), Φ✝ y = w * rexp (-(x * y))  ⊢ Continuous Φ✝
  | atom w x _ _ e => rw [funext e]; /-> ⊢ Continuous fun x_1 => w * rexp (-(x * x_1)) -/ fun_prop
  --> a✝¹ : CM Φ✝;  a✝ : CM Ψ✝;  a_ih✝¹ : Continuous Φ✝;  a_ih✝ : Continuous Ψ✝
  --> ⊢ Continuous fun y => Φ✝ y + Ψ✝ y
  | add => fun_prop
lemma CM.scale (h : CM Φ) {c : ℝ} (hc : 0 ≤ c) : CM fun y => Φ (c * y) := by induction h with
  --> w x : ℝ;  p : 0 ≤ w;  a✝ : 0 ≤ x;  e : ∀ (y : ℝ), Φ✝ y = w * rexp (-(x * y))
  --> ⊢ CM fun y => Φ✝ (c * y)
  | atom w x p _ e => exact .atom w (x * c) p (by positivity) (by simp [e, mul_assoc])
  --> a✝¹ : CM Φ✝;  a✝ : CM Ψ✝;  a : CM fun y => Φ✝ (c * y);  b : CM fun y => Ψ✝ (c * y)
  --> ⊢ CM fun y => (fun y => Φ✝ y + Ψ✝ y) (c * y)
  | add _ _ a b => exact a.add b
lemma CM.mul (h : CM Φ) (h' : CM Ψ) : CM fun y => Φ y * Ψ y := by induction h with
  --> a✝¹ : CM Φ✝;  a✝ : CM Ψ✝;  a : CM fun y => Φ✝ y * Ψ y;  b : CM fun y => Ψ✝ y * Ψ y
  --> ⊢ CM fun y => (fun y => Φ✝ y + Ψ✝ y) y * Ψ y
  | add _ _ a b => simpa only [add_mul] using a.add b
  --> w x : ℝ;  a✝¹ : 0 ≤ w;  a✝ : 0 ≤ x;  e : ∀ (y : ℝ), Φ✝ y = w * rexp (-(x * y))
  --> ⊢ CM fun y => Φ✝ y * Ψ y
  | atom w x _ _ e => induction h' with
    --> e : ∀ (y : ℝ), Φ✝¹ y = w * rexp (-(x * y));  a✝¹ : CM Φ✝;  a✝ : CM Ψ✝;  a : CM fun y => Φ✝¹ y * Φ✝ y
    --> b : CM fun y => Φ✝¹ y * Ψ✝ y  ⊢ CM fun y => Φ✝¹ y * (fun y => Φ✝ y + Ψ✝ y) y
    | add _ _ a b => simpa only [mul_add] using a.add b
    --> e : ∀ (y : ℝ), Φ✝¹ y = w * rexp (-(x * y));  w' x' : ℝ;  a✝¹ : 0 ≤ w';  a✝ : 0 ≤ x'
    --> e' : ∀ (y : ℝ), Φ✝ y = w' * rexp (-(x' * y))  ⊢ CM fun y => Φ✝¹ y * Φ✝ y
    | atom w' x' _ _ e' => exact .atom (w * w') (x + x') (by positivity) (by positivity) fun y => by rw [e, e', add_mul, neg_add, exp_add]; /-> y : ℝ  ⊢ w * rexp (-(x * y)) * (w' * rexp (-(x' * y))) = w * w' * (rexp (-(x * y)) * rexp (-(x' * y))) -/ ring
lemma CM.pow (h : CM Φ) : ∀ n : ℕ, CM (Φ · ^ n)
  | 0 => .const zero_le_one
  | n + 1 => (h.pow n).mul h
lemma CM.sum {Φ : ℕ → ℝ → ℝ} (h : ∀ i, CM (Φ i)) : ∀ n, CM fun y => ∑ i ∈ range n, Φ i y
  | 0 => .const le_rfl
  | n + 1 => by simpa only [sum_range_succ] using (CM.sum h n).add (h n)

lemma Dom.rep (h : Dom X F Φ) (c : CM Φ) (n : ℕ) : Dom (fun d => ∑ j ∈ range n, X (part d j)) F (Φ · ^ n) := by
  have := h.meas
  --> this : Measurable X
  refine ⟨by fun_prop, fun _ => sum_nonneg fun _ _ => h.pos _, h.size, fun x hx => ?_⟩
  --> x : ℝ;  hx : 0 ≤ x
  --> ⊢ ∫⁻ (d : Draw), ofReal (rexp (-(x * ∑ j ∈ range n, X (part d j)))) ∂law ≤ ofReal (Φ (x * F) ^ n)
  grw [ENNReal.ofReal_pow (c.pos _), ← h.le x hx, ← lint_prod (by fun_prop)]
  --> ⊢ … ≤ ∫⁻ (d : Draw), ∏ j ∈ range n, ofReal (rexp (-(x * X (part d j)))) ∂law
  simp [← ENNReal.ofReal_prod_of_nonneg, exp_nonneg, ← exp_sum, Finset.mul_sum]

lemma Dom.cm {w t : ℕ → ℝ} {s} (h : Dom X F fun y => ∑ j ∈ s, w j * exp (-(t j * y))) (hw : ∀ j, 0 ≤ w j) (c : CM Ψ) :
    ∫⁻ d, ofReal (Ψ (X d)) ∂law ≤ ofReal (∑ j ∈ s, w j * Ψ (t j * F)) := by induction c with
  | atom v x p q e =>
    --> v x : ℝ;  p : 0 ≤ v;  q : 0 ≤ x;  e : ∀ (y : ℝ), Φ✝ y = v * rexp (-(x * y))
    --> ⊢ ∫⁻ (d : Draw), ofReal (Φ✝ (X d)) ∂law ≤ ofReal (∑ j ∈ s, w j * Φ✝ (t j * F))
    simp only [e, mul_left_comm _ v, ← Finset.mul_sum, ENNReal.ofReal_mul p, mul_left_comm x]
    --> ⊢ ∫⁻ (d : Draw), ofReal v * ofReal (rexp (-(x * X d))) ∂law ≤ ofReal v * ofReal (∑ i ∈ s, w i * rexp (-(t i * (x * F))))
    grw [lintegral_const_mul' _ _ (by simp), h.le x q]
  | add p q a b =>
    --> p : CM Φ✝;  q : CM Ψ✝
    --> a : ∫⁻ (d : Draw), ofReal (Φ✝ (X d)) ∂law ≤ ofReal (∑ j ∈ s, w j * Φ✝ (t j * F))
    --> b : ∫⁻ (d : Draw), ofReal (Ψ✝ (X d)) ∂law ≤ ofReal (∑ j ∈ s, w j * Ψ✝ (t j * F))
    --> ⊢ ∫⁻ (d : Draw), ofReal ((fun y => Φ✝ y + Ψ✝ y) (X d)) ∂law ≤ ofReal (∑ j ∈ s, w j * (fun y => Φ✝ y + Ψ✝ y) (t j * F))
    have this {Φ} (p : CM Φ) : 0 ≤ ∑ j ∈ s, w j * Φ (t j * F) := sum_nonneg fun j _ => mul_nonneg (hw j) (p.pos _)
    simp only [mul_add, sum_add_distrib, ENNReal.ofReal_add, p.pos, q.pos, this p, this q]
    --> ⊢ ∫⁻ (d : Draw), ofReal (Φ✝ (X d)) + ofReal (Ψ✝ (X d)) ∂law ≤ ofReal (∑ x ∈ s, w x * Φ✝ (t x * F)) + ofReal (∑ x ∈ s, w x * Ψ✝ (t x * F))
    grw [lintegral_add_left (by exact (p.cont.measurable.comp h.meas).ennreal_ofReal), a, b]

/-- The own numbers of the first draw, and the parts of the second. -/
def join (e d : Draw) : Draw := fun k => if k.1 = [] then e k else d k

lemma lint_join {f : Draw → ENNReal} (m : Measurable f) : ∫⁻ d, f d ∂law = ∫⁻ e, ∫⁻ d, f (join e d) ∂law ∂law := by
  have j : Measurable fun p : Draw × Draw => join p.1 p.2 := measurable_pi_lambda _ fun k => by unfold join; /-> k : List ℕ × ℕ  ⊢ Measurable fun c => if k.1 = [] then c.1 k else c.2 k -/ split_ifs <;> fun_prop
  have e := (indep_part.indepFun zero_ne_one).map_prod_eq_prod_map_map (by fun_prop) (by fun_prop)
  --> e : Measure.map (fun ω => (part ω 0, part ω 1)) law = (Measure.map (fun d => part d 0) law).prod (Measure.map (fun d => part d 1) law)
  have i : law.map _ = law := … (left out)
  --> i : Measure.map (fun ω i => ω ((if i.1 = [] then 0 else 1) :: i.1, i.2)) law = law
  simp only [(law_part _).map_eq] at e
  --> e : Measure.map (fun ω => (part ω 0, part ω 1)) law = law.prod law
  rw [lintegral_lintegral (by exact (m.comp j).aemeasurable), ← e, lintegral_map (by exact m.comp j) (by fun_prop)]
  --> ⊢ ∫⁻ (d : Draw), f d ∂law = ∫⁻ (a : Draw), f (join (part a 0, part a 1).1 (part a 0, part a 1).2) ∂law
  nth_rw 1 [← i, lintegral_map m (by fun_prop)]; congr! 4; unfold join; /-> x✝¹ : Draw;  x✝ : List ℕ × ℕ  ⊢ x✝¹ ((if x✝.1 = [] then 0 else 1) :: x✝.1, x✝.2) = if x✝.1 = [] then (part x✝¹ 0, part x✝¹ 1).1 x✝ else (part x✝¹ 0, part x✝¹ 1).2 x✝ -/ split_ifs <;> rfl

/-- `T e` is a trial that depends on the own numbers of `e`. It is run on `n` parts of `e`. -/
theorem Dom.node {w t : ℕ → ℝ} {s} (h : Dom X F fun y => ∑ j ∈ s, w j * exp (-(t j * y))) (hw : ∀ j, 0 ≤ w j) (c : CM Φ)
    {T : Draw → Draw → ℝ} (hT : ∀ e, Dom (T e) (X e) Φ) (m : ∀ j, Measurable fun e => T e (part e j))
    (own : ∀ e d, T (join e d) = T e) (n : ℕ) :
    Dom (fun e => ∑ j ∈ range n, T e (part e j)) F fun y => ∑ j ∈ s, w j * Φ (t j * y) ^ n := by
  have m := (range n).measurable_fun_sum fun j _ => m j
  --> m : Measurable fun a => ∑ i ∈ range n, T a (part a i)
  refine ⟨m, fun _ => sum_nonneg fun _ _ => (hT _).pos _, h.size, fun x hx => ?_⟩
  --> x : ℝ;  hx : 0 ≤ x
  --> ⊢ ∫⁻ (d : Draw), ofReal (rexp (-(x * ∑ j ∈ range n, T d (part d j)))) ∂law ≤ ofReal (∑ j ∈ s, w j * Φ (t j * (x * F)) ^ n)
  simp only [mul_left_comm _ x]
  --> ⊢ … ≤ ofReal (∑ x_1 ∈ s, w x_1 * Φ (x * (t x_1 * F)) ^ n)
  grw [← h.cm hw ((c.pow n).scale hx), lint_join (by exact (m.const_mul x).neg.exp.ennreal_ofReal)]
  --> ⊢ ∫⁻ (e : Draw), ∫⁻ (d : Draw), ofReal (rexp (-(x * ∑ j ∈ range n, T (join e d) (part (join e d) j)))) ∂law ∂law ≤ ∫⁻ (d : Draw), ofReal (Φ (x * X d) ^ n) ∂law
  simp only [own]; /-> ⊢ ∫⁻ (e : Draw), ∫⁻ (d : Draw), ofReal (rexp (-(x * ∑ x ∈ range n, T e (part (join e d) x)))) ∂law ∂law ≤ … -/ exact lintegral_mono fun e => ((hT e).rep c n).le x hx

lemma exists_of_lint {P : Draw → Prop} (hP : (1 : ℝ) / 10 ^ 9 < law.real {d | P d}) {c : ℝ} (c0 : 0 < c) (m : Measurable X)
    (h : ∫⁻ d, ofReal (X d) ∂law ≤ ofReal (c * (1 / 10 ^ 9))) : ∃ d, P d ∧ X d < c := by
  contrapose! hP
  --> hP : ∀ (d : Draw), P d → c ≤ X d  ⊢ law.real {d | P d} ≤ 1 / 10 ^ 9
  have := (mul_meas_ge_le_lintegral m.ennreal_ofReal (ofReal c)).trans h
  --> this : ofReal c * law {x | ofReal c ≤ ofReal (X x)} ≤ ofReal (c * (1 / 10 ^ 9))
  rw [ENNReal.ofReal_mul c0.le, ENNReal.mul_le_mul_iff_right (by simpa) (by simp)] at this
  --> this : law {x | ofReal c ≤ ofReal (X x)} ≤ ofReal (1 / 10 ^ 9)
  exact ENNReal.toReal_le_of_le_ofReal (by positivity) ((measure_mono fun d hd => ENNReal.ofReal_le_ofReal (hP d hd)).trans this)

theorem Dom.test {P : Draw → Prop} (hP : (1 : ℝ) / 10 ^ 9 < law.real {d | P d}) (h : Dom X F Φ) {x : ℝ} (hx : 0 < x) :
    ∃ d, P d ∧ -log (1000000000 * Φ x) / x * F ≤ X d := by
  have := h.meas
  --> this : Measurable X
  rcases h.size.eq_or_lt with rfl | F0
  --> h : Dom X 0 Φ  ⊢ ∃ d, P d ∧ -log (1000000000 * Φ x) / x * 0 ≤ X d
  · exact (exists_of_lint (X := 0) hP one_pos measurable_const (by simp)).imp fun d p => by simp [p.1, h.pos]
  --> F0 : 0 < F
  refine (exists_of_lint hP (exp_pos (log (1000000000 * Φ x))) (by fun_prop) ((h.le (x / F) (by positivity)).trans ?_)).imp
    fun d ⟨p, q⟩ => ⟨p, ?_⟩
  --> ⊢ ofReal (Φ (x / F * F)) ≤ ofReal (rexp (log (1000000000 * Φ x)) * (1 / 10 ^ 9))
  · gcongr; grw [← le_exp_log, div_mul_cancel₀ _ F0.ne']; /-> ⊢ Φ x ≤ 1000000000 * Φ x * (1 / 10 ^ 9) -/ linarith
  --> d : Draw;  x✝ : P d ∧ rexp (-(x / F * X d)) < rexp (log (1000000000 * Φ x));  p : P d
  --> q : rexp (-(x / F * X d)) < rexp (log (1000000000 * Φ x))  ⊢ -log (1000000000 * Φ x) / x * F ≤ X d
  · rw [exp_lt_exp] at q; field_simp at q ⊢; /-> q : -(x * X d) < F * log (1000000000 * Φ x)  ⊢ -(F * log (1000000000 * Φ x)) ≤ x * X d -/ linarith

end Pr

end

section -- Th.Even

namespace Th
open Finset Matrix Sp
variable {t : Net} (p : t.Parity) {n : ℕ}

lemma mul_odd {k x y} {A B : Matrix (Fin k) (Fin k) ℂ} (hA : ∀ a b, A a b ≠ 0 → (a + b + x : ℕ) % 2 = 0)
    (hB : ∀ a b, B a b ≠ 0 → (a + b + y : ℕ) % 2 = 0) (a b) (h : (A * B) a b ≠ 0) : (a + b + (x + y) : ℕ) % 2 = 0 := by
  rw [mul_apply] at h
  --> h : ∑ j, A a j * B j b ≠ 0
  obtain ⟨c, -, h⟩ := exists_ne_zero_of_sum_ne_zero h
  --> c : Fin k;  h : A a c * B c b ≠ 0
  have := hA _ _ (left_ne_zero_of_mul h); have := hB _ _ (right_ne_zero_of_mul h); /-> this✝ : (↑a + ↑c + x) % 2 = 0;  this : (↑c + ↑b + y) % 2 = 0 -/ omega
lemma chain_odd {ω : Type} {k} {S : ω → Matrix (Fin k) (Fin k) ℂ} (f : ω → ℕ) (h : ∀ s a b, (a.1 + b.1 + f s) % 2 = 1 → S s a b = 0)
    (u : Fin n → ω) : ∀ a b, chain S (.ofFn u) a b ≠ 0 → (a + b + ∑ i, f (u i)) % 2 = 0 := by
  induction n with
  --> u : Fin 0 → ω
  | zero => simp [one_apply]; /-> ⊢ ∀ (a : Fin k), (↑a + ↑a) % 2 = 0 -/ omega
  --> ih : ∀ (u : Fin n → ω) (a b : Fin k), chain S (List.ofFn u) a b ≠ 0 → (↑a + ↑b + ∑ i, f (u i)) % 2 = 0
  --> u : Fin (n + 1) → ω
  | succ n ih => rw [List.ofFn_succ, Fin.sum_univ_succ]; /-> ⊢ ∀ (a b : Fin k), chain S (u 0 :: List.ofFn fun i => u i.succ) a b ≠ 0 → (↑a + ↑b + (f (u 0) + ∑ i, f (u i.succ))) % 2 = 0 -/ exact mul_odd (fun a b e => by have := mt (h _ a b) e; omega) (ih _)

include p

lemma E_odd (s : Fin _) (a b : Fin _) (h : (a.1 + b.1 + s.1) % 2 = 1) : t.ctm.E s a b = 0 := by simp [Net.ctm, p.E s a b (by omega)]
lemma psi_even : IsEven (t.ctm.psi n)ᵀ := fun a b u e => by_contra fun h => by
  --> ⊢ False
  have C (a b) (h : t.ctm.C a b ≠ 0) : (a + b + 0 : ℕ) % 2 = 0 := by contrapose! h; /-> h : (↑a + ↑b + 0) % 2 ≠ 0  ⊢ t.ctm.C a b = 0 -/ simp [Net.ctm, p.C a b (by omega)]
  have := mul_odd (mul_odd C (chain_odd _ (E_odd p) u)) C a b h; /-> this : (↑a + ↑b + (0 + ∑ i, ↑(u i) + 0)) % 2 = 0 -/ omega
lemma closed_even {v : Matrix ((Fin t.χ × Fin t.χ) × (Fin n → Fin t.N)) Unit ℂ} (hv : IsEven v) : IsEven (t.ctm.closed n * v) := by
  intro a b u e
  --> a b : Fin t.χ;  u : Fin n → Fin t.N;  e : (↑a + ↑b + ∑ i, ↑(u i)) % 2 = 1
  --> ⊢ (t.ctm.closed n * v) ((a, b), u) () = 0
  rw [Ctm.closed, Matrix.sum_mul, Matrix.sum_apply]
  --> ⊢ ∑ c, (kroneckerMap (fun x1 x2 => x1 * x2) (kroneckerMap (fun x1 x2 => x1 * x2) (t.ctm.E c.1) (t.ctm.E c.2)) (t.ctm.strip n c) * v) ((a, b), u) () = 0
  refine sum_eq_zero fun (l, r) _ => sum_eq_zero fun ((x, y), d) _ => by_contra fun h => ?_
  --> x✝³ : Fin t.N × Fin t.N;  l r : Fin t.N;  x✝² : (l, r) ∈ univ
  --> x✝¹ : (Fin t.χ × Fin t.χ) × (Fin n → Fin t.N);  x y : Fin t.χ;  d : Fin n → Fin t.N
  --> x✝ : ((x, y), d) ∈ univ
  --> h : ¬(fun j => kroneckerMap (fun x1 x2 => x1 * x2) (kroneckerMap (fun x1 x2 => x1 * x2) (t.ctm.E (l, r).1) (t.ctm.E (l, r).2)) (t.ctm.strip n (l, r)) ((a, b), u) j) ((x, y), d) * (fun j => v j ()) ((x, y), d) = 0
  --> ⊢ False
  simp only [kronecker_apply, mul_eq_zero, not_or] at h
  --> h : ((¬t.ctm.E l a x = 0 ∧ ¬t.ctm.E r b y = 0) ∧ ¬t.ctm.strip n (l, r) u d = 0) ∧ ¬v ((x, y), d) () = 0
  have := mt (E_odd p _ _ _) h.1.1.1; have := mt (E_odd p _ _ _) h.1.1.2; have := mt (hv _ _ _) h.2
  --> this✝¹ : ¬(↑a + ↑x + ↑l) % 2 = 1;  this✝ : ¬(↑b + ↑y + ↑r) % 2 = 1
  --> this : ¬(↑x + ↑y + ∑ i, ↑(d i)) % 2 = 1
  have := chain_odd (fun s => s.1 + s.2) (fun s l r _ => by simp [Ctm.site, Net.ctm, p.O _ l.2 _ s.1.2 _ r.2 _ s.2.2 (by omega)]) _ _ _ h.1.2
  --> this : (↑(l, r).1 + ↑(l, r).2 + ∑ i, (↑(u i, d i).1 + ↑(u i, d i).2)) % 2 = 0
  simp only [sum_add_distrib] at this; /-> this : (↑l + ↑r + (∑ x, ↑(u x) + ∑ x, ↑(d x))) % 2 = 0 -/ omega
lemma res_even (j : ℕ) : IsEven (t.ctm.closed n ^ j * (t.ctm.closed n * (t.ctm.psi n)ᵀ - (t.ctm.psi n)ᵀ)) := by
  induction j with
  --> ⊢ IsEven (t.ctm.closed n ^ 0 * (t.ctm.closed n * (t.ctm.psi n)ᵀ - (t.ctm.psi n)ᵀ))
  | zero => intro a b u e; /-> a b : Fin t.χ;  u : Fin n → Fin t.N;  e : (↑a + ↑b + ∑ i, ↑(u i)) % 2 = 1  ⊢ (t.ctm.closed n ^ 0 * (t.ctm.closed n * (t.ctm.psi n)ᵀ - (t.ctm.psi n)ᵀ)) ((a, b), u) () = 0 -/ rw [pow_zero, Matrix.one_mul, Matrix.sub_apply, closed_even p (psi_even p) a b u e, psi_even p a b u e, sub_zero]
  --> ih : IsEven (t.ctm.closed n ^ j * (t.ctm.closed n * (t.ctm.psi n)ᵀ - (t.ctm.psi n)ᵀ))
  --> ⊢ IsEven (t.ctm.closed n ^ (j + 1) * (t.ctm.closed n * (t.ctm.psi n)ᵀ - (t.ctm.psi n)ᵀ))
  | succ j ih => rw [pow_succ', Matrix.mul_assoc]; /-> ⊢ IsEven (t.ctm.closed n * (t.ctm.closed n ^ j * (t.ctm.closed n * (t.ctm.psi n)ᵀ - (t.ctm.psi n)ᵀ))) -/ exact closed_even p ih

end Th

end

section -- Fi.Fro


/-! The Euclidean norm of a family with two indices. -/
namespace Fi
noncomputable section
open Finset Numerics


open Matrix Sp
open scoped Matrix.Norms.Frobenius
variable {ι ρ τ α β γ V V' V'' : Type} [Fintype ι] [Fintype ρ] [Fintype τ] [Fintype α] [Fintype β] [Fintype γ]
  [NormedAddCommGroup V] [NormedAddCommGroup V'] [NormedAddCommGroup V''] {a b : ℝ} {X Y : ι → ρ → V}
lemma norm_sq (A : Matrix α β ℝ) : ‖A‖ ^ 2 = ∑ i, ∑ j, A i j ^ 2 := by simp [fro_sq]

structure Fro (X : ι → ρ → V) (c : ℝ) : Prop where
  pos : 0 ≤ c
  le : ∑ i, ∑ j, ‖X i j‖ ^ 2 ≤ c ^ 2
namespace Fro
lemma self (X : ι → ρ → V) : Fro X √(∑ i, ∑ j, ‖X i j‖ ^ 2) := ⟨by positivity, (Real.sq_sqrt (by positivity)).ge⟩
lemma unit {x : V} : Fro (fun _ _ : Unit => x) a ↔ ‖x‖ ≤ a :=
  ⟨fun h => le_of_sq_le_sq (by simpa using h.le) h.pos, fun h => ⟨(norm_nonneg _).trans h, by simp only [Fintype.sum_unique]; /-> ⊢ ‖x‖ ^ 2 ≤ a ^ 2 -/ gcongr⟩⟩
lemma congr (h : Fro X a) (e : ∀ i j, X i j = Y i j) : Fro Y a := funext₂ e ▸ h
lemma mono (h : Fro X a) (e : a ≤ b) : Fro X b := ⟨h.pos.trans e, h.le.trans (pow_le_pow_left₀ h.pos e 2)⟩
lemma swap (h : Fro X a) : Fro (fun j i => X i j) a := ⟨h.pos, sum_comm.trans_le h.le⟩
lemma map {Y : ι → τ → V'} (h : Fro X a) (p : 0 ≤ b) (e : ∀ i, ∑ k, ‖Y i k‖ ^ 2 ≤ b ^ 2 * ∑ j, ‖X i j‖ ^ 2) : Fro Y (b * a) :=
  ⟨mul_nonneg p h.pos, by grw [mul_pow, ← h.le, Finset.mul_sum]; /-> ⊢ ∑ i, ∑ j, ‖Y i j‖ ^ 2 ≤ ∑ i, b ^ 2 * ∑ j, ‖X i j‖ ^ 2 -/ exact sum_le_sum fun i _ => e i⟩
lemma scale {Y : ι → ρ → V'} (h : Fro X a) (p : 0 ≤ b) (e : ∀ i j, ‖Y i j‖ ≤ b * ‖X i j‖) : Fro Y (b * a) :=
  h.map p fun i => by simp only [Finset.mul_sum, ← mul_pow]; gcongr; /-> k : ρ;  a✝ : k ∈ univ  ⊢ ‖Y i k‖ ≤ b * ‖X i k‖ -/ exact e ..
lemma less {Y : ι → ρ → V'} (h : Fro X a) (e : ∀ i j, ‖Y i j‖ ≤ ‖X i j‖) : Fro Y a := one_mul a ▸ h.scale zero_le_one (by simpa)
lemma T {X : ι → ρ → Matrix α β ℝ} (h : Fro X a) : Fro (fun j i => (X i j)ᵀ) a := h.swap.less (by simp)
lemma add (h : Fro X a) (g : Fro Y b) : Fro (fun i j => X i j + Y i j) (a + b) := by
  have e {X : ι → ρ → V} {a} : Fro X a ↔ ‖WithLp.toLp 2 fun p : ι × ρ => X p.1 p.2‖ ≤ a := by
    rw [PiLp.norm_eq_of_L2, Real.sqrt_le_iff, Fintype.sum_prod_type]; /-> ⊢ Fro X a ↔ 0 ≤ a ∧ ∑ x, ∑ y, ‖(WithLp.toLp 2 fun p => X p.1 p.2).ofLp (x, y)‖ ^ 2 ≤ a ^ 2 -/ exact ⟨fun h => ⟨h.1, h.2⟩, fun h => ⟨h.1, h.2⟩⟩
  rw [e] at *; /-> h : ‖WithLp.toLp 2 fun p => X p.1 p.2‖ ≤ a;  g : ‖WithLp.toLp 2 fun p => Y p.1 p.2‖ ≤ b  ⊢ ‖WithLp.toLp 2 fun p => X p.1 p.2 + Y p.1 p.2‖ ≤ a + b -/ convert norm_add_le_of_le h g using 2 <;> rfl
lemma dot {Y : ρ → τ → V'} {Z : ι → τ → ρ → V''} (h : Fro X a) (g : Fro Y b) (e : ∀ i k j, ‖Z i k j‖ ≤ ‖X i j‖ * ‖Y j k‖) : Fro (fun i k => ∑ j, Z i k j) (a * b) :=
  ⟨mul_nonneg h.pos g.pos, by grw [mul_pow, ← h.le, ← g.swap.le, sum_mul_sum]; gcongr; grw [norm_sum_le, ← sum_mul_sq_le_sq_mul_sq]; gcongr; /-> i✝ : ι;  a✝² : i✝ ∈ univ;  j : τ;  a✝¹ : j ∈ univ;  i : ρ;  a✝ : i ∈ univ  ⊢ ‖Z i✝ j i‖ ≤ ‖X i✝ i‖ * ‖Y i j‖ -/ exact e ..⟩
lemma pairs {A : ι → Matrix α β ℝ} {B : ρ → τ → Matrix β γ ℝ} (h : Fro (fun i (_ : Unit) => A i) a) (g : Fro B b) : Fro (fun (p : ι × ρ) k => A p.1 * B p.2 k) (a * b) :=
  ⟨mul_nonneg h.pos g.pos, by
    --> ⊢ ∑ i, ∑ j, ‖A i.1 * B i.2 j‖ ^ 2 ≤ (a * b) ^ 2
    grw [mul_pow, ← h.le, ← g.le, sum_mul_sum]; simp only [Fintype.sum_unique, Fintype.sum_prod_type, Finset.mul_sum, ← mul_pow]; gcongr; /-> x✝¹ : ι;  a✝² : x✝¹ ∈ univ;  x✝ : ρ;  a✝¹ : x✝ ∈ univ;  x : τ;  a✝ : x ∈ univ  ⊢ ‖A x✝¹ * B x✝ x‖ ≤ ‖A x✝¹‖ * ‖B x✝ x‖ -/ exact frobenius_norm_mul ..⟩
lemma turn {X : τ → ι → ρ → V} : Fro (fun (p : τ × ι) j => X p.1 p.2 j) a ↔ Fro (fun i (p : τ × ρ) => X p.1 i p.2) a := by
  constructor <;> exact fun h => ⟨h.pos, le_of_eq_of_le (by simp only [Fintype.sum_prod_type]; exact sum_comm) h.le⟩
end Fro
lemma gram (A : Matrix α β ℝ) (x : Matrix β Unit ℝ) : ‖A * x‖ ^ 2 ≤ ‖x‖ * ‖Aᵀ * (A * x)‖ := by
  grw [← frobenius_norm_transpose x, ← frobenius_norm_mul xᵀ, ← Matrix.mul_assoc, ← transpose_mul]; generalize A * x = y
  --> y : Matrix α Unit ℝ  ⊢ ‖y‖ ^ 2 ≤ ‖yᵀ * y‖
  exact le_of_sq_le_sq (by simp only [norm_sq]; simp [mul_apply, sq]) (norm_nonneg _)
lemma sixth (A : Matrix α β ℝ) (y : Matrix α Unit ℝ) (h : ‖A * (Aᵀ * A)‖ ≤ b ^ 3) (p : 0 ≤ b) : ‖Aᵀ * y‖ ≤ b * ‖y‖ := by
  have u := gram Aᵀ y; have v := gram A (Aᵀ * y); have w := frobenius_norm_mul (A * (Aᵀ * A))ᵀ y
  --> u : ‖Aᵀ * y‖ ^ 2 ≤ ‖y‖ * ‖Aᵀᵀ * (Aᵀ * y)‖;  v : ‖A * (Aᵀ * y)‖ ^ 2 ≤ ‖Aᵀ * y‖ * ‖Aᵀ * (A * (Aᵀ * y))‖
  --> w : ‖(A * (Aᵀ * A))ᵀ * y‖ ≤ ‖(A * (Aᵀ * A))ᵀ‖ * ‖y‖
  grw [frobenius_norm_transpose, h] at w; simp only [transpose_mul, transpose_transpose, Matrix.mul_assoc] at u w
  --> u : ‖Aᵀ * y‖ ^ 2 ≤ ‖y‖ * ‖A * (Aᵀ * y)‖;  w : ‖Aᵀ * (A * (Aᵀ * y))‖ ≤ b ^ 3 * ‖y‖
  obtain z | z := (norm_nonneg (Aᵀ * y)).eq_or_lt; rw [← z]; /-> z : 0 = ‖Aᵀ * y‖  ⊢ 0 ≤ b * ‖y‖ -/ positivity
  --> z : 0 < ‖Aᵀ * y‖
  refine le_of_pow_le_pow_left₀ three_ne_zero (by positivity) (le_of_mul_le_mul_left ?_ z)
  --> ⊢ ‖Aᵀ * y‖ * ‖Aᵀ * y‖ ^ 3 ≤ ‖Aᵀ * y‖ * (b * ‖y‖) ^ 3
  replace u := pow_le_pow_left₀ (sq_nonneg _) u 2; grw [mul_pow, v, w] at u; /-> u : (‖Aᵀ * y‖ ^ 2) ^ 2 ≤ ‖y‖ ^ 2 * (‖Aᵀ * y‖ * (b ^ 3 * ‖y‖)) -/ linarith
def stack (M : ι → Matrix α β ℝ) := of fun p : ι × α => M p.1 p.2
lemma Fro.stack {M : ι → Matrix α β ℝ} (h : Fro (fun s (_ : Unit) => M s) a) : ‖stack M‖ ≤ a := le_of_sq_le_sq (by simpa [norm_sq, Fi.stack, Fintype.sum_prod_type] using h.le) h.pos
lemma stack_mul (M : ι → Matrix α β ℝ) (x : ι → Matrix α γ ℝ) : ∑ s, (M s)ᵀ * x s = (stack M)ᵀ * stack x := by ext; /-> i✝ : β;  j✝ : γ  ⊢ (∑ s, (M s)ᵀ * x s) i✝ j✝ = ((stack M)ᵀ * stack x) i✝ j✝ -/ simp [stack, Matrix.sum_apply, mul_apply, Fintype.sum_prod_type]
lemma schatten (M : ι → Matrix α β ℝ) {x : ι → Matrix α Unit ℝ} (h : Fro (fun s (_ : Unit) => M s * ∑ r, (M r)ᵀ * M r) (b ^ 3)) (p : 0 ≤ b)
    (g : Fro (fun s (_ : Unit) => x s) a) : Fro (fun _ _ : Unit => ∑ s, (M s)ᵀ * x s) (b * a) := by
  grw [Fro.unit, stack_mul, ← g.stack]; refine sixth _ _ (le_of_eq_of_le (congrArg _ ?_) h.stack) p
  --> ⊢ stack M * ((stack M)ᵀ * stack M) = stack fun s => M s * ∑ r, (M r)ᵀ * M r
  rw [← stack_mul]; /-> ⊢ stack M * ∑ s, (M s)ᵀ * M s = stack fun s => M s * ∑ r, (M r)ᵀ * M r -/ rfl

end
end Fi

end

section -- Lt.Moments

/-! The error of a quadrature rule, from its moments. -/
namespace Lt
open Finset Sp Real MeasureTheory

lemma exp_taylor {K : ℕ} (hK : 88 ≤ K) {h t : ℝ} (hh : |h| ≤ 44) (ht : |t| ≤ 1) :
    |exp (-10 * t ^ 2 + h * t) - ∑ k ∈ range K, h ^ k / k.factorial * (t ^ k * exp (-10 * t ^ 2))|
      ≤ 44 ^ K / K.factorial * 2 * exp (-10 * t ^ 2) := by
  have h1 : |h * t| ≤ 44 := by rw [abs_mul]; /-> ⊢ |h| * |t| ≤ 44 -/ nlinarith [abs_nonneg h, abs_nonneg t]
  have hK' : (88 : ℝ) ≤ K := by exact_mod_cast hK
  have h2 := Complex.exp_bound' (x := (h * t : ℝ)) (n := K) (by
    --> ⊢ ‖↑(h * t)‖ / ↑K.succ ≤ 1 / 2
    rw [Complex.norm_real, div_le_iff₀ (by positivity), norm_eq_abs]; push_cast; /-> ⊢ |h * t| ≤ 1 / 2 * (↑K + 1) -/ linarith)
  --> h2 : ‖Complex.exp ↑(h * t) - ∑ m ∈ range K, ↑(h * t) ^ m / ↑m.factorial‖ ≤ ‖↑(h * t)‖ ^ K / ↑K.factorial * 2
  have h3 : ‖exp (h * t) - ∑ k ∈ range K, (h * t) ^ k / k.factorial‖ ≤ ‖h * t‖ ^ K / K.factorial * 2 := by
    exact_mod_cast h2
  calc _ = |(exp (h * t) - ∑ k ∈ range K, (h * t) ^ k / k.factorial) * exp (-10 * t ^ 2)| := by
        rw [sub_mul, sum_mul, add_comm, exp_add]; congr! 3; /-> a✝ : x✝ ∈ range K  ⊢ h ^ x✝ / ↑x✝.factorial * (t ^ x✝ * rexp (-10 * t ^ 2)) = (h * t) ^ x✝ / ↑x✝.factorial * rexp (-10 * t ^ 2) -/ ring
    _ ≤ _ := by rw [abs_mul, abs_exp]; gcongr; refine h3.trans ?_; gcongr; /-> ⊢ ‖h * t‖ ≤ 44 -/ exact h1

lemma rule_taylor {K n : ℕ} (hK : 88 ≤ K) {h : ℝ} (hh : |h| ≤ 44) {x w : ℕ → ℝ} (hx : ∀ a < n, |x a| ≤ 1 ∧ 0 < w a) :
    |∑ a ∈ range n, w a * exp (-10 * x a ^ 2 + h * x a)
      - ∑ k ∈ range K, h ^ k / k.factorial * ∑ a ∈ range n, w a * (x a ^ k * exp (-10 * x a ^ 2))|
      ≤ 44 ^ K / K.factorial * 2 * ∑ a ∈ range n, w a * exp (-10 * x a ^ 2) := by
  simp only [mul_sum, mul_left_comm _ (w _)]
  --> ⊢ |… - ∑ x_1 ∈ range K, ∑ x_2 ∈ range n, w x_2 * (h ^ x_1 / ↑x_1.factorial * (x x_2 ^ x_1 * rexp (-10 * x x_2 ^ 2)))| ≤ ∑ x_1 ∈ range n, w x_1 * (44 ^ K / ↑K.factorial * 2 * rexp (-10 * x x_1 ^ 2))
  rw [sum_comm, ← sum_sub_distrib]
  --> ⊢ |∑ x_1 ∈ range n, (w x_1 * rexp (-10 * x x_1 ^ 2 + h * x x_1) - ∑ x_2 ∈ range K, w x_1 * (h ^ x_2 / ↑x_2.factorial * (x x_1 ^ x_2 * rexp (-10 * x x_1 ^ 2))))| ≤ …
  refine (abs_sum_le_sum_abs _ _).trans (sum_le_sum fun a ha => ?_)
  --> a : ℕ;  ha : a ∈ range n
  --> ⊢ |w a * rexp (-10 * x a ^ 2 + h * x a) - ∑ x_1 ∈ range K, w a * (h ^ x_1 / ↑x_1.factorial * (x a ^ x_1 * rexp (-10 * x a ^ 2)))| ≤ w a * (44 ^ K / ↑K.factorial * 2 * rexp (-10 * x a ^ 2))
  obtain ⟨h1, h2⟩ := hx a (mem_range.1 ha)
  --> h1 : |x a| ≤ 1;  h2 : 0 < w a
  rw [← mul_sum, ← mul_sub, abs_mul, abs_of_pos h2]
  --> ⊢ w a * |rexp (-10 * x a ^ 2 + h * x a) - ∑ i ∈ range K, h ^ i / ↑i.factorial * (x a ^ i * rexp (-10 * x a ^ 2))| ≤ …
  gcongr; /-> ⊢ … ≤ 44 ^ K / ↑K.factorial * 2 * rexp (-10 * x a ^ 2) -/ exact exp_taylor hK hh h1

lemma integral_taylor {K : ℕ} (hK : 88 ≤ K) {h : ℝ} (hh : |h| ≤ 44) :
    |(∫ t in Set.Icc (-1) 1, exp (-10 * t ^ 2 + h * t))
      - ∑ k ∈ range K, h ^ k / k.factorial * ∫ t in Set.Icc (-1) 1, t ^ k * exp (-10 * t ^ 2)|
      ≤ 44 ^ K / K.factorial * 2 * ∫ t in Set.Icc (-1) 1, exp (-10 * t ^ 2) := by
  simp only [← integral_const_mul]
  --> ⊢ |… - ∑ x ∈ range K, ∫ (a : ℝ) in Set.Icc (-1) 1, h ^ x / ↑x.factorial * (a ^ x * rexp (-10 * a ^ 2))| ≤ ∫ (a : ℝ) in Set.Icc (-1) 1, 44 ^ K / ↑K.factorial * 2 * rexp (-10 * a ^ 2)
  rw [← integral_finsetSum _ fun _ _ => Continuous.integrableOn_Icc (by fun_prop),
    ← integral_sub (Continuous.integrableOn_Icc (by fun_prop)) (Continuous.integrableOn_Icc (by fun_prop))]
  --> ⊢ |∫ (a : ℝ) in Set.Icc (-1) 1, rexp (-10 * a ^ 2 + h * a) - ∑ i ∈ range K, h ^ i / ↑i.factorial * (a ^ i * rexp (-10 * a ^ 2))| ≤ …
  exact norm_integral_le_of_norm_le (G := ℝ) (Continuous.integrableOn_Icc (by fun_prop))
    (ae_restrict_of_forall_mem measurableSet_Icc fun t ht => exp_taylor hK hh (abs_le.2 ht))

lemma moment_eq (k : ℕ) : ∫ t in Set.Icc (-1) 1, t ^ k * exp (-10 * t ^ 2) =
    if k % 2 = 0 then 2 * ∫ t in (0 : ℝ)..1, t ^ (2 * (k / 2)) * exp (-10 * t ^ 2) else 0 := by
  have h := intervalIntegral.integral_comp_neg (a := 0) (b := 1) fun t => t ^ k * exp (-10 * t ^ 2)
  --> h : ∫ (x : ℝ) in 0..1, (-x) ^ k * rexp (-10 * (-x) ^ 2) = ∫ (x : ℝ) in -1..-0, x ^ k * rexp (-10 * x ^ 2)
  rw [neg_zero] at h
  --> h : ∫ (x : ℝ) in 0..1, (-x) ^ k * rexp (-10 * (-x) ^ 2) = ∫ (x : ℝ) in -1..0, x ^ k * rexp (-10 * x ^ 2)
  rw [integral_Icc_eq_integral_Ioc, ← intervalIntegral.integral_of_le (by norm_num),
    ← intervalIntegral.integral_add_adjacent_intervals (b := 0) (Continuous.intervalIntegrable (by fun_prop) _ _)
    (Continuous.intervalIntegrable (by fun_prop) _ _), ← h]
  --> ⊢ (∫ (x : ℝ) in 0..1, (-x) ^ k * rexp (-10 * (-x) ^ 2)) + ∫ (x : ℝ) in 0..1, x ^ k * rexp (-10 * x ^ 2) = …
  split_ifs with hk
  --> hk : k % 2 = 0
  · rw [show 2 * (k / 2) = k by omega]; /-> ⊢ … = 2 * ∫ (t : ℝ) in 0..1, t ^ k * rexp (-10 * t ^ 2) -/ simp [(Nat.even_iff.2 hk).neg_pow, two_mul]
  --> hk : ¬k % 2 = 0
  --> ⊢ (∫ (x : ℝ) in 0..1, (-x) ^ k * rexp (-10 * (-x) ^ 2)) + ∫ (x : ℝ) in 0..1, x ^ k * rexp (-10 * x ^ 2) = 0
  · simp [(Nat.odd_iff.2 (by omega) : Odd k).neg_pow]

lemma poly_near (K : ℕ) (d : ℕ → ℝ) {h c r : ℝ} (hr : |h - c| ≤ r) : |∑ k ∈ range K, d k * h ^ k|
    ≤ ∑ i ∈ range K, |∑ k ∈ range K, d k * k.choose i * c ^ (k - i)| * r ^ i := by
  calc _ = |∑ i ∈ range K, (∑ k ∈ range K, d k * k.choose i * c ^ (k - i)) * (h - c) ^ i| := by
        simp only [sum_mul]; rw [sum_comm]; congr! 2 with k hk
        --> k : ℕ;  hk : k ∈ range K
        --> ⊢ d k * h ^ k = ∑ x ∈ range K, d k * ↑(k.choose x) * c ^ (k - x) * (h - c) ^ x
        conv_lhs => rw [← sub_add_cancel h c, add_pow, mul_sum]
        --> ⊢ ∑ i ∈ range (k + 1), d k * ((h - c) ^ i * c ^ (k - i) * ↑(k.choose i)) = …
        rw [sum_subset (range_subset_range.2 (mem_range.1 hk)) fun i _ hi => by
          --> i : ℕ;  x✝ : i ∈ range K;  hi : i ∉ range k.succ
          --> ⊢ d k * ((h - c) ^ i * c ^ (k - i) * ↑(k.choose i)) = 0
          simp [Nat.choose_eq_zero_of_lt (by simpa using hi : k < i)]]
        --> ⊢ ∑ x ∈ range K, d k * ((h - c) ^ x * c ^ (k - x) * ↑(k.choose x)) = …
        congr! 1; /-> a✝ : x✝ ∈ range K  ⊢ d k * ((h - c) ^ x✝ * c ^ (k - x✝) * ↑(k.choose x✝)) = d k * ↑(k.choose x✝) * c ^ (k - x✝) * (h - c) ^ x✝ -/ ring
    _ ≤ _ := (abs_sum_le_sum_abs _ _).trans (by simp only [abs_mul, abs_pow]; /-> ⊢ ∑ x ∈ range K, |∑ k ∈ range K, d k * ↑(k.choose x) * c ^ (k - x)| * |h - c| ^ x ≤ … -/ gcongr)

lemma exists_between_grid (g : ℕ → ℝ) (G : ℕ) {h : ℝ} (h0 : g 0 ≤ h) (h1 : h ≤ g (G + 1)) :
    ∃ j < G + 1, |h - (g (j + 1) + g j) / 2| ≤ (g (j + 1) - g j) / 2 := by
  induction G with
  --> h1 : h ≤ g (0 + 1)  ⊢ ∃ j < 0 + 1, |h - (g (j + 1) + g j) / 2| ≤ (g (j + 1) - g j) / 2
  | zero => exact ⟨0, by omega, abs_le.2 ⟨by linarith, by linarith⟩⟩
  | succ G ih =>
    --> ih : h ≤ g (G + 1) → ∃ j < G + 1, |h - (g (j + 1) + g j) / 2| ≤ (g (j + 1) - g j) / 2
    --> h1 : h ≤ g (G + 1 + 1)  ⊢ ∃ j < G + 1 + 1, |h - (g (j + 1) + g j) / 2| ≤ (g (j + 1) - g j) / 2
    rcases le_total h (g (G + 1)) with h2 | h2
    --> h2 : h ≤ g (G + 1)
    · obtain ⟨j, hj, h3⟩ := ih h2
      --> j : ℕ;  hj : j < G + 1;  h3 : |h - (g (j + 1) + g j) / 2| ≤ (g (j + 1) - g j) / 2
      exact ⟨j, by omega, h3⟩
    --> h2 : g (G + 1) ≤ h
    · exact ⟨G + 1, by omega, abs_le.2 ⟨by linarith, by linarith⟩⟩

end Lt

end

section -- Spec.Data


/-! `C` and `E` in terms of the data. With `F = L diag(2⁻ᵏ)` and plain matrix products, `C = F σ Fᵀ` and `Z s = Fᵀ η (E s) η F`. -/
namespace Sp
noncomputable section
open Finset Numerics

def dZ (s a b : ℕ) : ℝ := d_wide (d_Z 0 s a b) (d_Z 1 s a b)
def dL (a b : ℕ) : ℝ := d_wide (d_L 0 a b) (d_L 1 a b)
def dK (a b : ℕ) : ℝ := d_wide (d_K 0 a b) (d_K 1 a b)

lemma wide_eq (hi lo : ℕ) : d_wide hi lo = (hi * 2 ^ 48 + lo - 2 ^ 95) / 2 ^ 92 := by
  simp only [d_wide, d_u92, d_u44]; /-> ⊢ ↑hi * (1 / 17592186044416) - 8 + ↑lo * (1 / 17592186044416 / 281474976710656) = … -/ ring
@[simp] lemma wide_zero : d_wide (d_zero 0) (d_zero 1) = 0 := by norm_num [wide_eq, d_zero]
lemma d_Z_lt (w s a b) : d_Z w s a b < 2 ^ 48 := by unfold d_Z d_zero; /-> ⊢ (if s < d_D ∧ (s + a + b) % 2 = 0 ∧ b < d_len s a ∧ a < d_len s b then d_rawZ w s (max a b) (min a b) % 281474976710656 else if w = 0 then 140737488355328 else 0) < 2 ^ 48 -/ split_ifs <;> omega
lemma d_L_lt (w a b) : d_L w a b < 2 ^ 48 := by unfold d_L d_zero; /-> ⊢ (if (a + b) % 2 = 0 then d_rawL w a b % 281474976710656 else if w = 0 then 140737488355328 else 0) < 2 ^ 48 -/ split_ifs <;> omega
lemma d_K_lt (w a b) : d_K w a b < 2 ^ 48 := by unfold d_K d_zero; /-> ⊢ (if (a + b) % 2 = 0 then d_rawK w a b % 281474976710656 else if w = 0 then 140737488355328 else 0) < 2 ^ 48 -/ split_ifs <;> omega
lemma d_Z_symm (w s a b) : d_Z w s a b = d_Z w s b a := by
  simp only [d_Z, max_comm a, min_comm a, add_right_comm s a, and_comm (a := b < _)]
lemma dZ_symm (s a b) : dZ s a b = dZ s b a := by simp only [dZ, d_Z_symm _ s a]
lemma d_Z_zero {s a b} (h : d_D ≤ s ∨ d_len s a ≤ b ∨ (s + a + b) % 2 = 1) (w) : d_Z w s a b = d_zero w := if_neg (by omega)
lemma dZ_zero {s a b} (h : d_D ≤ s ∨ d_len s a ≤ b ∨ (s + a + b) % 2 = 1) : dZ s a b = 0 := by simp [dZ, d_Z_zero h]
lemma dL_zero {a b} (h : (a + b) % 2 = 1) : dL a b = 0 := by simp [dL, d_L, h]
lemma dK_zero {a b} (h : (a + b) % 2 = 1) : dK a b = 0 := by simp [dK, d_K, h]

/-- `K` is the exact inverse of `L`. -/
structure Net.HasZ (t : Net) (K : ℕ → ℕ → ℝ) : Prop where
  χ : t.χ = d_chi
  le : d_D ≤ t.N
  len : ∀ s < d_D, ∀ a < t.χ, d_len s a ≤ t.χ
  η : ∀ a, t.η a = sgn (d_neg a)
  KL : ∀ a < t.χ, ∀ b < t.χ, (t.sB fun c => K a c * dL c b) = if a = b then 1 else 0
  LK : ∀ a < t.χ, ∀ b < t.χ, (t.sB fun c => dL a c * K c b) = if a = b then 1 else 0
  odd : ∀ a b, (a + b) % 2 = 1 → K a b = 0
  near : (t.sB fun a => t.sB fun b => (K a b - dK a b) ^ 2) ≤ (1 / 2 ^ 64) ^ 2
  near' : ∀ u : ℕ → ℝ, (t.n2 fun a => t.sB fun b => (K a b - dK a b) * u b) ≤ (1 / 2 ^ 73) ^ 2 * t.n2 fun a => t.sB fun b => dK a b * u b
  C : ∀ a b, t.C a b = t.sB fun c => sgn (d_sig c) / 4 ^ d_k c * (dL a c * dL b c)
  Ci : ∀ a b, t.Ci a b = t.η a * t.η b * t.sB fun c => sgn (d_sig c) * 4 ^ d_k c * (K c a * K c b)
  E : ∀ s a b, t.E s a b = t.η a * t.η b * t.sB fun c => t.sB fun e => 2 ^ d_k c * K c a * (2 ^ d_k e * K e b) * dZ s c e

end
end Sp

end

section -- Wh.Basic

/-! Logs, norms, words and limbs. -/
namespace Wh
noncomputable section
open Finset Numerics

class Lib : Prop where out : Facts_wlib

def ex (d : ℕ) : ℝ := √√√2 ^ d
lemma one_lt_root : 1 < √√√2 := by simp [Real.lt_sqrt]
lemma ex_pos (d) : 0 < ex d := pow_pos (one_pos.trans one_lt_root) d
lemma ex_nn (d) : 0 ≤ ex d := (ex_pos d).le
lemma ex_zero : ex 0 = 1 := pow_zero _
lemma ex_add (a b) : ex (a + b) = ex a * ex b := pow_add ..
lemma ex_mul (n d) : ex (n * d) = ex d ^ n := pow_mul' ..
lemma ex_mono {a b} (h : a ≤ b) : ex a ≤ ex b := pow_le_pow_right₀ one_lt_root.le h
lemma ex_lt {a b} : ex a < ex b ↔ a < b := pow_lt_pow_iff_right₀ one_lt_root
lemma ex_8 (n) : ex (8 * n) = 2 ^ n := by
  rw [ex, show 8 = 2 * 2 * 2 from rfl]; /-> ⊢ √√√2 ^ (2 * 2 * 2 * n) = 2 ^ n -/ simp (disch := positivity) only [pow_mul, Real.sq_sqrt]
lemma ex_eq (d) : w_ex d = ex d := by rw [w_ex, ← ex_8, ← ex, ← ex_add, Nat.div_add_mod]
lemma ex_le_pw (d) : ex d ≤ w_pw d := by
  have h := (by decide : ∀ j < 8, 256 ^ 8 * 2 ^ j ≤ (256 + 15469736537996990464 / 256 ^ j % 256) ^ 8) (d % 8) (by omega)
  --> h : 256 ^ 8 * 2 ^ (d % 8) ≤ (256 + 15469736537996990464 / 256 ^ (d % 8) % 256) ^ 8
  unfold w_pw; generalize 256 + _ = m at h ⊢
  --> m : ℕ;  h : 256 ^ 8 * 2 ^ (d % 8) ≤ m ^ 8  ⊢ ex d ≤ ↑((m * 2 ^ (d / 8) + 255) / 256)
  have a : 256 * ex (d % 8) ≤ m := le_of_pow_le_pow_left₀ (n := 8) (by simp) (by simp) (by rw [mul_pow, ← ex_mul, ex_8]; /-> ⊢ 256 ^ 8 * 2 ^ (d % 8) ≤ ↑m ^ 8 -/ exact_mod_cast h)
  have b : (m * 2 ^ (d / 8) : ℝ) ≤ 256 * ((m * 2 ^ (d / 8) + 255) / 256 : ℕ) := by norm_cast; /-> ⊢ m * 2 ^ (d / 8) ≤ 256 * ((m * 2 ^ (d / 8) + 255) / 256) -/ omega
  grw [← a] at b; rw [← ex_eq, w_ex, ← ex]; /-> b : 256 * ex (d % 8) * 2 ^ (d / 8) ≤ 256 * ↑((m * 2 ^ (d / 8) + 255) / 256)  ⊢ 2 ^ (d / 8) * ex (d % 8) ≤ ↑((m * 2 ^ (d / 8) + 255) / 256) -/ linarith
lemma half {x : ℝ} {d} (h : x ≤ ex d) : √x ≤ ex ((d + 1) / 2) :=
  Real.sqrt_le_iff.2 ⟨ex_nn _, h.trans (ex_mul .. ▸ ex_mono (by omega))⟩

/-- A bound in units of `ex r`. -/
def Le (r : ℕ) (x : ℝ) (n : ℕ) : Prop := |x| ≤ n * ex r
section
variable {ι : Type*} {r n m d : ℕ} {x y : ℝ} {s t : Finset ι} {f g : ι → ℝ}
lemma Le.pw (h : |x| ≤ ex d) : Le r x (w_pw (d - r)) := by grw [Le, h, ← ex_le_pw, ← ex_add]; /-> ⊢ ex d ≤ ex (d - r + r) -/ exacts [ex_mono (by omega), ex_nn _]
lemma Le.ex : Le r (ex d) (w_pw (d - r)) := .pw (abs_of_pos (ex_pos d)).le
lemma Le.zero : Le r 0 n := by rw [Le, abs_zero]; /-> ⊢ 0 ≤ ↑n * Wh.ex r -/ exact mul_nonneg n.cast_nonneg (ex_nn r)
lemma Le.add (a : Le r x n) (b : Le r y m) : Le r (x + y) (n + m) := by unfold Le at *; push_cast; /-> a : |x| ≤ ↑n * Wh.ex r;  b : |y| ≤ ↑m * Wh.ex r  ⊢ |x + y| ≤ (↑n + ↑m) * Wh.ex r -/ linarith [abs_add_le x y]
lemma Le.sum {c : ι → ℕ} (h : ∀ i ∈ s, Le r (f i) (c i)) : Le r (∑ i ∈ s, f i) (∑ i ∈ s, c i) := by
  grw [Le, Nat.cast_sum, sum_mul, abs_sum_le_sum_abs]; /-> ⊢ ∑ i ∈ s, |f i| ≤ ∑ i ∈ s, ↑(c i) * Wh.ex r -/ exact sum_le_sum h
lemma Le.eq (a : Le r x n) (h : y = x) : Le r y n := h ▸ a

def nr (s : Finset ι) (f : ι → ℝ) : ℝ := √(∑ i ∈ s, f i ^ 2)
lemma nr_nn : 0 ≤ nr s f := Real.sqrt_nonneg _
lemma nr_sq : nr s f ^ 2 = ∑ i ∈ s, f i ^ 2 := Real.sq_sqrt (by positivity)
lemma nr_abs : ∑ i ∈ s, |f i * g i| ≤ nr s f * nr s g := by simpa [nr] using Real.sum_mul_le_sqrt_mul_sqrt s (|f ·|) (|g ·|)
lemma nr_dot : |∑ i ∈ s, f i * g i| ≤ nr s f * nr s g := (abs_sum_le_sum_abs ..).trans nr_abs
lemma nr_add : nr s (fun i => f i + g i) ≤ nr s f + nr s g := Real.sqrt_le_iff.2 ⟨add_nonneg nr_nn nr_nn, by
  --> ⊢ ∑ i ∈ s, (fun i => f i + g i) i ^ 2 ≤ (nr s f + nr s g) ^ 2
  simp only [add_sq, nr_sq, sum_add_distrib, mul_assoc, ← mul_sum]; /-> ⊢ ∑ x ∈ s, f x ^ 2 + 2 * ∑ i ∈ s, f i * g i + ∑ x ∈ s, g x ^ 2 ≤ ∑ i ∈ s, f i ^ 2 + 2 * (nr s f * nr s g) + ∑ i ∈ s, g i ^ 2 -/ grw [← nr_dot, ← le_abs_self]⟩
lemma nr_sum {κ : Type*} (u : Finset κ) (F : κ → ι → ℝ) : nr s (fun i => ∑ k ∈ u, F k i) ≤ ∑ k ∈ u, nr s (F k) := by
  rw [← sum_fn]; /-> ⊢ nr s (∑ c ∈ u, F c) ≤ ∑ k ∈ u, nr s (F k) -/ exact le_sum_of_subadditive (nr s) (by simp [nr]) (fun _ _ => nr_add) ..
lemma nr_mul (h : 0 ≤ x) : nr s (fun i => f i * x) = nr s f * x := by simp [nr, mul_pow, ← sum_mul, h]
lemma nr_mono (h : ∀ i ∈ s, |f i| ≤ |g i|) : nr s f ≤ nr s g := Real.sqrt_le_sqrt (sum_le_sum fun i hi => sq_le_sq.2 (h i hi))
lemma nr_le (h : ∀ i ∈ s, |f i| ≤ g i) : nr s f ≤ nr s g := nr_mono fun i hi => (h i hi).trans (le_abs_self _)
lemma nr_congr (h : ∀ i ∈ s, f i = g i) : nr s f = nr s g := congrArg (√·) (sum_congr rfl fun i hi => by rw [h i hi])
lemma nr_subset (h : s ⊆ t) : nr s f ≤ nr t f := Real.sqrt_le_sqrt (sum_le_sum_of_subset_of_nonneg h fun _ _ _ => sq_nonneg _)
lemma le_nr {i} (h : i ∈ s) : |f i| ≤ nr s f := Real.abs_le_sqrt (single_le_sum (fun i _ => sq_nonneg (f i)) h)
lemma mul_le_ex (a : x ≤ ex n) (b : y ≤ ex m) (h : 0 ≤ y) : x * y ≤ ex (n + m) := ex_add .. ▸ mul_le_mul a b h (ex_nn _)
end

lemma sum_rw {M : Type*} [AddCommMonoid M] {n} {f g : ℕ → M} (h : ∀ i < n, f i = g i) : ∑ i ∈ range n, f i = ∑ i ∈ range n, g i :=
  sum_congr rfl fun i hi => h i (mem_range.1 hi)
lemma sum_cut {M : Type*} [AddCommMonoid M] {m n} {f : ℕ → M} (l : m ≤ n) (h : ∀ i < n, m ≤ i → f i = 0) : ∑ i ∈ range n, f i = ∑ i ∈ range m, f i :=
  (sum_subset (range_mono l) (by simpa using h)).symm
lemma sum_le {n} {f g : ℕ → ℝ} (h : ∀ i < n, f i ≤ g i) : ∑ i ∈ range n, f i ≤ ∑ i ∈ range n, g i := sum_le_sum fun i hi => h i (mem_range.1 hi)
lemma abs_sum_le {n} {f g : ℕ → ℝ} (h : ∀ i < n, |f i| ≤ g i) : |∑ i ∈ range n, f i| ≤ ∑ i ∈ range n, g i := (abs_sum_le_sum_abs ..).trans (sum_le h)
lemma Le.range {r n} {f : ℕ → ℝ} {c : ℕ → ℕ} (h : ∀ i < n, Le r (f i) (c i)) : Le r (∑ i ∈ range n, f i) (∑ i ∈ range n, c i) := .sum (by simpa)
lemma chain {f : ℕ → ℕ} {n a b} (h : ∀ t < n, f t ≤ f (t + 1)) (l : a ≤ b) (u : b ≤ n) : f a ≤ f b := by
  induction l with
  --> u : a ≤ n  ⊢ f a ≤ f a
  | refl => rfl
  --> a✝ : a.le m✝;  ih : m✝ ≤ n → f a ≤ f m✝;  u : m✝.succ ≤ n  ⊢ f a ≤ f m✝.succ
  | step _ ih => exact (ih (by omega)).trans (h _ u)
lemma sum_tiles {T : ℕ → ℕ} {n} (h : ∀ t < n, T t ≤ T (t + 1)) (f : ℕ → ℝ) :
    ∑ i ∈ Ico (T 0) (T n), f i = ∑ t ∈ range n, ∑ i ∈ range (T (t + 1) - T t), f (T t + i) := by
  refine (sum_range_induction _ (fun n => ∑ i ∈ Ico (T 0) (T n), f i) (by simp) n fun t ht => ?_).symm
  --> t : ℕ;  ht : t < n
  --> ⊢ ∑ i ∈ Ico (T 0) (T (t + 1)), f i = ∑ i ∈ Ico (T 0) (T t), f i + ∑ i ∈ range (T (t + 1) - T t), f (T t + i)
  rw [← sum_Ico_eq_sum_range, sum_Ico_consecutive _ (chain h t.zero_le ht.le) (h t ht)]

lemma le_max {i n} (f : ℕ → ℕ) (h : i < n) : f i ≤ w_max.out n f := by
  unfold w_max.out; /-> ⊢ f i ≤ w_max.run' f n -/ induction h <;> rw [w_max.run'] <;> simp [*]
open w_ragged in
lemma off_succ (z s) : off' z (s + 1) = off' z s + z s + 1 := by rw [off']; /-> ⊢ (if s + 1 = 0 then 0 else off' z (s + 1 - 1) + z (s + 1 - 1) + 1) = off' z s + z s + 1 -/ simp
structure Ragged (off own size : ℕ → ℕ) : Prop where
  zero : off 0 = 0
  succ s : off (s + 1) = off s + size s + 1
  own {s k} : k ≤ size s → own (off s + k) = s
open w_ragged in
lemma ragged (z) : Ragged (off' z) (own' z) z := by
  have o : off' z 0 = 0 := by rw [off']; /-> ⊢ (if 0 = 0 then 0 else off' z (0 - 1) + z (0 - 1) + 1) = 0 -/ rfl
  have a s (h : own' z (off' z s) = s) (k) (l : k ≤ z s) : own' z (off' z s + k) = s := by
    induction k with
    --> l : 0 ≤ z s  ⊢ own' z (off' z s + 0) = s
    | zero => exact h
    --> ih : k ≤ z s → own' z (off' z s + k) = s;  l : k + 1 ≤ z s  ⊢ own' z (off' z s + (k + 1)) = s
    | succ k ih => rw [own']; simp [← add_assoc, ih (by omega), off_succ]; /-> ⊢ k < z s -/ omega
  refine ⟨o, off_succ z, @fun s k => a s ?_ k⟩
  --> s k : ℕ  ⊢ own' z (off' z s) = s
  induction s with
  --> ⊢ own' z (off' z 0) = 0
  | zero => rw [o, own']; /-> ⊢ (if 0 < off' z ((if 0 = 0 then 0 else own' z (0 - 1)) + 1) then if 0 = 0 then 0 else own' z (0 - 1) else (if 0 = 0 then 0 else own' z (0 - 1)) + 1) = 0 -/ simp [off_succ]
  --> ih : own' z (off' z s) = s  ⊢ own' z (off' z (s + 1)) = s + 1
  | succ s ih => rw [off_succ, own']; /-> ⊢ (if off' z s + z s + 1 < off' z ((if off' z s + z s + 1 = 0 then 0 else own' z (off' z s + z s + 1 - 1)) + 1) then if off' z s + z s + 1 = 0 then 0 else own' z (off' z s + z s + 1 - 1) else (if off' z s + z s + 1 = 0 then 0 else own' z (off' z s + z s + 1 - 1)) + 1) = s + 1 -/ simp [a s ih _ le_rfl, off_succ]
lemma Ragged.mono {off own z} (h : Ragged off own z) : Monotone off := monotone_nat_of_le_succ fun s => by rw [h.succ]; /-> ⊢ off s ≤ off s + z s + 1 -/ omega
lemma Ragged.size {off own z} (h : Ragged off own z) (s) : off (s + 1) - 1 - off s = z s := by rw [h.succ]; /-> ⊢ off s + z s + 1 - 1 - off s = z s -/ omega
lemma Ragged.lt {off own z s k} (h : Ragged off own z) (l : k < z s) : off s + k + 1 < off (own (off s + k) + 1) := by rw [h.own l.le, h.succ]; /-> ⊢ off s + k + 1 < off s + z s + 1 -/ omega

def wd (a : ℕ) : ℤ := a - 2 ^ 62
def sv (a : ℕ) : ℤ := a - 2 ^ 24
structure Rep (B : ℤ) (n a b c : ℕ) (x : ℤ) : Prop where
  eq : x = wd a + 2 ^ 48 * wd b + 2 ^ 96 * wd c
  le : |wd a| ≤ B ∧ |wd b| ≤ B ∧ |wd c| ≤ B
  zero : n ≤ 3 ∧ (n < 1 → wd a = 0) ∧ (n < 2 → wd b = 0) ∧ (n < 3 → wd c = 0)
def mix (p : Prop) [Decidable p] (a b : ℕ) : ℕ := if p then a + b - 4611686018427387904 else a + 4611686018427387904 - b
def pm (p : Prop) [Decidable p] : ℤ := if p then 1 else -1
lemma Rep.mix {n a b c x a' b' c' x'} (h : Rep (2 ^ 54) n a b c x) (k : Rep (2 ^ 54) n a' b' c' x') (p : Prop) [Decidable p] :
    Rep (2 ^ 55) n (mix p a a') (mix p b b') (mix p c c') (x + pm p * x') := by
  have e {a b} (h : |wd a| ≤ 2 ^ 54) (k : |wd b| ≤ 2 ^ 54) : wd (Wh.mix p a b) = wd a + pm p * wd b ∧ |wd (Wh.mix p a b)| ≤ 2 ^ 55 := by
    rw [abs_le] at *; unfold wd Wh.mix pm at *; split_ifs <;> omega
  have a := e h.le.1 k.le.1; have b := e h.le.2.1 k.le.2.1; have c := e h.le.2.2 k.le.2.2
  --> h : Rep (2 ^ 54) n a✝ b✝ c✝ x
  --> a : wd (Wh.mix p a✝ a') = wd a✝ + pm p * wd a' ∧ |wd (Wh.mix p a✝ a')| ≤ 2 ^ 55
  --> b : wd (Wh.mix p b✝ b') = wd b✝ + pm p * wd b' ∧ |wd (Wh.mix p b✝ b')| ≤ 2 ^ 55
  --> c : wd (Wh.mix p c✝ c') = wd c✝ + pm p * wd c' ∧ |wd (Wh.mix p c✝ c')| ≤ 2 ^ 55
  --> ⊢ Rep (2 ^ 55) n (Wh.mix p a✝ a') (Wh.mix p b✝ b') (Wh.mix p c✝ c') (x + pm p * x')
  refine ⟨by rw [a.1, b.1, c.1, h.eq, k.eq]; ring, ⟨a.2, b.2, c.2⟩, ?_⟩
  --> ⊢ n ≤ 3 ∧ (n < 1 → wd (Wh.mix p a✝ a') = 0) ∧ (n < 2 → wd (Wh.mix p b✝ b') = 0) ∧ (n < 3 → wd (Wh.mix p c✝ c') = 0)
  rw [a.1, b.1, c.1]; /-> ⊢ n ≤ 3 ∧ (n < 1 → wd a✝ + pm p * wd a' = 0) ∧ (n < 2 → wd b✝ + pm p * wd b' = 0) ∧ (n < 3 → wd c✝ + pm p * wd c' = 0) -/ simp +contextual only [h.zero, k.zero, mul_zero, add_zero, implies_true, and_self]

lemma floor_eq (s a b c) (hb : 2 ^ 14 ≤ b) (hc : 2 ^ 14 ≤ c) : w_floor a b c s ≡ (wd a + 2 ^ 48 * wd b + 2 ^ 96 * wd c) / 2 ^ s [ZMOD 2 ^ 25] := by
  induction s using Nat.strong_induction_on generalizing a b c with | _ s ih
  --> ih : ∀ m < s, ∀ (a b c : ℕ), 2 ^ 14 ≤ b → 2 ^ 14 ≤ c → ↑(w_floor a b c m) ≡ (wd a + 2 ^ 48 * wd b + 2 ^ 96 * wd c) / 2 ^ m [ZMOD 2 ^ 25]
  have e : wd a + 2 ^ 48 * wd b + 2 ^ 96 * wd c = (a % 281474976710656 : ℕ) + (wd (w_carry a b) + 281474976710656 * wd c) * 2 ^ 48 := by
    unfold wd w_carry; /-> ⊢ ↑a - 2 ^ 62 + 2 ^ 48 * (↑b - 2 ^ 62) + 2 ^ 96 * (↑c - 2 ^ 62) = ↑(a % 281474976710656) + (↑(b - 16384 + a / 281474976710656) - 2 ^ 62 + 281474976710656 * (↑c - 2 ^ 62)) * 2 ^ 48 -/ omega
  rw [w_floor, e]; clear e; split_ifs with h
  --> h : s < 48
  --> ⊢ ↑(w_cut a b s) ≡ (↑(a % 281474976710656) + (wd (w_carry a b) + 281474976710656 * wd c) * 2 ^ 48) / 2 ^ s [ZMOD 2 ^ 25]
  · rw [← pow_sub_mul_pow 2 h.le, ← mul_assoc, Int.add_mul_ediv_right _ _ (by positivity), w_cut_eq, ← w_carry]
    --> ⊢ ↑(a % 281474976710656 / w_p2 s + w_carry a b % 33554432 * w_p2 (min (48 - s) 25)) ≡ ↑(a % 281474976710656) / 2 ^ s + … * 2 ^ (48 - s) [ZMOD 2 ^ 25]
    generalize w_carry a b = y
    --> y : ℕ
    --> ⊢ ↑(a % 281474976710656 / w_p2 s + y % 33554432 * w_p2 (min (48 - s) 25)) ≡ ↑(a % 281474976710656) / 2 ^ s + (wd y + 281474976710656 * wd c) * 2 ^ (48 - s) [ZMOD 2 ^ 25]
    simp only [w_p2, Nat.cast_add, Int.natCast_div, Nat.cast_mul, Nat.cast_pow, Nat.cast_ofNat]
    --> ⊢ ↑(a % 281474976710656) / 2 ^ s + ↑(y % 33554432) * 2 ^ min (48 - s) 25 ≡ … [ZMOD 2 ^ 25]
    refine .add_left _ ?_
    --> ⊢ ↑(y % 33554432) * 2 ^ min (48 - s) 25 ≡ (wd y + 281474976710656 * wd c) * 2 ^ (48 - s) [ZMOD 2 ^ 25]
    rcases le_total (48 - s) 25 with l | l
    --> l : 48 - s ≤ 25
    · rw [min_eq_left l]; /-> ⊢ ↑(y % 33554432) * 2 ^ (48 - s) ≡ (wd y + 281474976710656 * wd c) * 2 ^ (48 - s) [ZMOD 2 ^ 25] -/ exact .mul_right _ (by unfold wd Int.ModEq; /-> ⊢ ↑(y % 33554432) % 2 ^ 25 = (↑y - 2 ^ 62 + 281474976710656 * (↑c - 2 ^ 62)) % 2 ^ 25 -/ omega)
    --> l : 25 ≤ 48 - s
    · rw [min_eq_right l, ← pow_sub_mul_pow 2 l, ← mul_assoc, Int.ModEq, Int.mul_emod_left, Int.mul_emod_left]
  --> h : ¬s < 48
  --> ⊢ ↑(w_floor (w_carry a b) c w_zero (s - 48)) ≡ (↑(a % 281474976710656) + (wd (w_carry a b) + 281474976710656 * wd c) * 2 ^ 48) / 2 ^ s [ZMOD 2 ^ 25]
  · refine (ih _ (by omega) _ _ _ hc (by unfold w_zero; omega)).trans ?_
    --> ⊢ (wd (w_carry a b) + 2 ^ 48 * wd c + 2 ^ 96 * wd w_zero) / 2 ^ (s - 48) ≡ … [ZMOD 2 ^ 25]
    rw [← pow_mul_pow_sub 2 (not_lt.1 h), ← Int.ediv_ediv_of_nonneg (by positivity)]
    --> ⊢ … ≡ … / 2 ^ 48 / 2 ^ (s - 48) [ZMOD 2 ^ 25]
    generalize wd (w_carry a b) = y
    --> y : ℤ
    --> ⊢ (y + 2 ^ 48 * wd c + 2 ^ 96 * wd w_zero) / 2 ^ (s - 48) ≡ (↑(a % 281474976710656) + (y + 281474976710656 * wd c) * 2 ^ 48) / 2 ^ 48 / 2 ^ (s - 48) [ZMOD 2 ^ 25]
    exact congrArg (· / _ % _) (by unfold w_zero wd; /-> ⊢ y + 2 ^ 48 * (↑c - 2 ^ 62) + 2 ^ 96 * (↑4611686018427387904 - 2 ^ 62) = (↑(a % 281474976710656) + (y + 281474976710656 * (↑c - 2 ^ 62)) * 2 ^ 48) / 2 ^ 48 -/ omega)

def rnd (x : ℤ) (e : ℕ) : ℤ := (x * 2 ^ 25 / 2 ^ e + 1) / 2
def dg (x : ℤ) (e : ℕ) : ℤ := rnd x e - 2 ^ 24 * rnd x (e + 24)
lemma dg_eq (x e) : dg x e = ((x * 2 ^ 25 / 2 ^ e + 2 ^ 24) % 2 ^ 25 + 1) / 2 - 2 ^ 23 := by
  rw [dg, rnd, rnd, pow_add 2 e, ← Int.ediv_ediv_of_nonneg (by positivity)]; generalize x * 2 ^ 25 / 2 ^ e = y; /-> y : ℤ  ⊢ (y + 1) / 2 - 2 ^ 24 * ((y / 2 ^ 24 + 1) / 2) = ((y + 2 ^ 24) % 2 ^ 25 + 1) / 2 - 2 ^ 23 -/ omega
lemma dg_le (x e) : |dg x e| ≤ 2 ^ 23 := by rw [dg_eq, abs_le]; /-> ⊢ -2 ^ 23 ≤ ((x * 2 ^ 25 / 2 ^ e + 2 ^ 24) % 2 ^ 25 + 1) / 2 - 2 ^ 23 ∧ ((x * 2 ^ 25 / 2 ^ e + 2 ^ 24) % 2 ^ 25 + 1) / 2 - 2 ^ 23 ≤ 2 ^ 23 -/ omega
lemma rnd_exact {x : ℤ} {e s} (h : 2 ^ s ∣ x) (l : e ≤ s + 24) : rnd x e * 2 ^ e = x * 2 ^ 24 := by
  obtain ⟨y, k⟩ : 2 ^ e ∣ x * 2 ^ 24 := (pow_dvd_pow 2 l).trans (pow_add (2 : ℤ) .. ▸ mul_dvd_mul_right h _)
  rw [rnd, pow_succ, ← mul_assoc, k, mul_assoc, Int.mul_ediv_cancel_left _ (by positivity), mul_comm]; congr 1; /-> ⊢ (y * 2 + 1) / 2 = y -/ omega
lemma dg_mul (x e) : dg x e * 2 ^ e = rnd x e * 2 ^ e - rnd x (e + 24) * 2 ^ (e + 24) := by unfold dg; /-> ⊢ (rnd x e - 2 ^ 24 * rnd x (e + 24)) * 2 ^ e = rnd x e * 2 ^ e - rnd x (e + 24) * 2 ^ (e + 24) -/ ring
lemma dg_shift (x e s) : dg x (e - s) = dg (x * 2 ^ s) e := by
  rcases le_total s e with h | h
  --> h : s ≤ e
  · rw [dg_eq, dg_eq, ← pow_sub_mul_pow 2 h, mul_right_comm, Int.mul_ediv_mul_of_pos_left _ _ (show 0 < (2 : ℤ) ^ s by positivity)]
  --> h : e ≤ s
  have a {x : ℤ} {e s} (h : 2 ^ s ∣ x) (l : e ≤ s) : dg x e = 0 := by
    simpa [rnd_exact h (show e ≤ _ by omega), rnd_exact h (show e + 24 ≤ _ by omega)] using dg_mul x e
  rw [a (dvd_mul_left ..) h, a (s := 0) (by simp) (by omega)]
lemma sum_dg {x : ℤ} {top low} (h : 2 * |x| < 2 ^ top) (d : 2 ^ low ∣ x) :
    ∑ k ∈ range ((top - low + 23) / 24), dg x (top - 24 * k) * 2 ^ (top - 24 * k) = x * 2 ^ 24 := by
  refine (sum_rw fun k hk => ?_).trans ((sum_range_sub (fun k => rnd x (top + 24 - 24 * k) * 2 ^ (top + 24 - 24 * k)) _).trans ?_)
  --> k : ℕ;  hk : k < (top - low + 23) / 24
  --> ⊢ … = rnd x (top + 24 - 24 * (k + 1)) * 2 ^ (top + 24 - 24 * (k + 1)) - rnd x (top + 24 - 24 * k) * 2 ^ (top + 24 - 24 * k)
  · rw [dg_mul, show top + 24 - 24 * (k + 1) = top - 24 * k by omega, show top + 24 - 24 * k = top - 24 * k + 24 by omega]
  --> ⊢ rnd x (top + 24 - 24 * ((top - low + 23) / 24)) * 2 ^ (top + 24 - 24 * ((top - low + 23) / 24)) - rnd x (top + 24 - 24 * 0) * 2 ^ (top + 24 - 24 * 0) = x * 2 ^ 24
  have a : x * 2 ^ 25 / 2 ^ (top + 24) < 1 := Int.ediv_lt_of_lt_mul (by positivity) (by rw [pow_add 2 top]; /-> ⊢ x * 2 ^ 25 < 1 * (2 ^ top * 2 ^ 24) -/ linarith [le_abs_self x])
  have b : -1 ≤ x * 2 ^ 25 / 2 ^ (top + 24) := Int.le_ediv_of_mul_le (by positivity) (by rw [pow_add 2 top]; /-> ⊢ -1 * (2 ^ top * 2 ^ 24) ≤ x * 2 ^ 25 -/ linarith [neg_abs_le x])
  rw [rnd_exact d (by omega), mul_zero, Nat.sub_zero, show rnd x (top + 24) = 0 by unfold rnd; omega, zero_mul, sub_zero]
def limb (a b c n e : ℕ) : ℕ := (((if e ≤ 25 then a % 33554432 * w_p2 (25 - e) else if n < 2 ∧ e ≤ 62 then a / w_p2 (e - 25) else w_floor a b c (e - 25)) + 16777216) % 33554432 + 1) / 2 + 8388608
lemma Rep.limb {n a b c x} (h : Rep (2 ^ 55) n a b c x) (e) : sv (limb a b c n e) = dg x e := by
  obtain ⟨q, l, z⟩ := h
  --> q : x = wd a + 2 ^ 48 * wd b + 2 ^ 96 * wd c;  l : |wd a| ≤ 2 ^ 55 ∧ |wd b| ≤ 2 ^ 55 ∧ |wd c| ≤ 2 ^ 55
  --> z : n ≤ 3 ∧ (n < 1 → wd a = 0) ∧ (n < 2 → wd b = 0) ∧ (n < 3 → wd c = 0)
  simp only [abs_le] at l
  --> l : (-2 ^ 55 ≤ wd a ∧ wd a ≤ 2 ^ 55) ∧ (-2 ^ 55 ≤ wd b ∧ wd b ≤ 2 ^ 55) ∧ -2 ^ 55 ≤ wd c ∧ wd c ≤ 2 ^ 55
  rw [dg_eq, sv, Wh.limb]; generalize hy : ite (e ≤ 25) _ _ = y
  --> y : ℕ
  --> hy : (if e ≤ 25 then a % 33554432 * w_p2 (25 - e) else if n < 2 ∧ e ≤ 62 then a / w_p2 (e - 25) else w_floor a b c (e - 25)) = y
  --> ⊢ ↑(((y + 16777216) % 33554432 + 1) / 2 + 8388608) - 2 ^ 24 = ((x * 2 ^ 25 / 2 ^ e + 2 ^ 24) % 2 ^ 25 + 1) / 2 - 2 ^ 23
  suffices y ≡ x * 2 ^ 25 / 2 ^ e [ZMOD 2 ^ 25] by unfold Int.ModEq at this; clear hy z l q; /-> this : ↑y % 2 ^ 25 = x * 2 ^ 25 / 2 ^ e % 2 ^ 25 -/ omega
  subst y; by_cases h : e ≤ 25
  --> h : e ≤ 25
  --> ⊢ ↑(if e ≤ 25 then a % 33554432 * w_p2 (25 - e) else if n < 2 ∧ e ≤ 62 then a / w_p2 (e - 25) else w_floor a b c (e - 25)) ≡ x * 2 ^ 25 / 2 ^ e [ZMOD 2 ^ 25]
  · rw [if_pos h, Int.mul_ediv_assoc _ (pow_dvd_pow 2 h), Int.ediv_eq_of_eq_mul_left (by positivity) (pow_sub_mul_pow 2 h).symm, Nat.cast_mul, w_p2, Nat.cast_pow]
    --> ⊢ ↑(a % 33554432) * ↑2 ^ (25 - e) ≡ x * 2 ^ (25 - e) [ZMOD 2 ^ 25]
    exact .mul_right _ (by unfold wd Int.ModEq at *; /-> q : x = ↑a - 2 ^ 62 + 2 ^ 48 * (↑b - 2 ^ 62) + 2 ^ 96 * (↑c - 2 ^ 62);  z : n ≤ 3 ∧ (n < 1 → ↑a - 2 ^ 62 = 0) ∧ (n < 2 → ↑b - 2 ^ 62 = 0) ∧ (n < 3 → ↑c - 2 ^ 62 = 0);  l : (-2 ^ 55 ≤ ↑a - 2 ^ 62 ∧ ↑a - 2 ^ 62 ≤ 2 ^ 55) ∧ (-2 ^ 55 ≤ ↑b - 2 ^ 62 ∧ ↑b - 2 ^ 62 ≤ 2 ^ 55) ∧ -2 ^ 55 ≤ ↑c - 2 ^ 62 ∧ ↑c - 2 ^ 62 ≤ 2 ^ 55  ⊢ ↑(a % 33554432) % 2 ^ 25 = x % 2 ^ 25 -/ omega)
  --> h : ¬e ≤ 25
  --> ⊢ ↑(if e ≤ 25 then a % 33554432 * w_p2 (25 - e) else if n < 2 ∧ e ≤ 62 then a / w_p2 (e - 25) else w_floor a b c (e - 25)) ≡ x * 2 ^ 25 / 2 ^ e [ZMOD 2 ^ 25]
  rw [if_neg h, ← pow_sub_mul_pow 2 (not_le.1 h).le, Int.mul_ediv_mul_of_pos_left _ _ (by positivity)]; split_ifs with k
  --> k : n < 2 ∧ e ≤ 62  ⊢ ↑(a / w_p2 (e - 25)) ≡ x / 2 ^ (e - 25) [ZMOD 2 ^ 25]
  · rw [show x = a + -(2 ^ 25 * 2 ^ (62 - e)) * 2 ^ (e - 25) by
      rw [neg_mul, ← pow_add, ← pow_add, show 25 + (62 - e) + (e - 25) = 62 by omega]; unfold wd at *; /-> q : x = ↑a - 2 ^ 62 + 2 ^ 48 * (↑b - 2 ^ 62) + 2 ^ 96 * (↑c - 2 ^ 62);  z : n ≤ 3 ∧ (n < 1 → ↑a - 2 ^ 62 = 0) ∧ (n < 2 → ↑b - 2 ^ 62 = 0) ∧ (n < 3 → ↑c - 2 ^ 62 = 0);  l : (-2 ^ 55 ≤ ↑a - 2 ^ 62 ∧ ↑a - 2 ^ 62 ≤ 2 ^ 55) ∧ (-2 ^ 55 ≤ ↑b - 2 ^ 62 ∧ ↑b - 2 ^ 62 ≤ 2 ^ 55) ∧ -2 ^ 55 ≤ ↑c - 2 ^ 62 ∧ ↑c - 2 ^ 62 ≤ 2 ^ 55  ⊢ x = ↑a + -2 ^ 62 -/ omega,
      Int.add_mul_ediv_right _ _ (by positivity), Int.natCast_div, w_p2, Nat.cast_pow, Nat.cast_ofNat, ← sub_eq_add_neg]
    --> ⊢ ↑a / 2 ^ (e - 25) ≡ ↑a / 2 ^ (e - 25) - 2 ^ 25 * 2 ^ (62 - e) [ZMOD 2 ^ 25]
    exact (Int.sub_mul_emod_self_left ..).symm
  --> k : ¬(n < 2 ∧ e ≤ 62)  ⊢ ↑(w_floor a b c (e - 25)) ≡ x / 2 ^ (e - 25) [ZMOD 2 ^ 25]
  · rw [q]; /-> ⊢ ↑(w_floor a b c (e - 25)) ≡ (wd a + 2 ^ 48 * wd b + 2 ^ 96 * wd c) / 2 ^ (e - 25) [ZMOD 2 ^ 25] -/ apply floor_eq <;> unfold wd at l <;> omega
lemma abs_wd (a) : ((max a 4611686018427387904 - min a 4611686018427387904 : ℕ) : ℤ) = |wd a| := by
  rw [abs_eq_max_neg, wd]; /-> ⊢ ↑(max a 4611686018427387904 - min a 4611686018427387904) = max (↑a - 2 ^ 62) (-(↑a - 2 ^ 62)) -/ omega

variable [Lib]

lemma lg (x : ℕ) : (x + 1 : ℝ) ≤ ex (w_lg x) := by
  have a (k : ℕ) {x c d : ℕ} (h : ((if x < c then x else x / 2 ^ k : ℕ) + 1 : ℝ) ≤ ex d) : (x + 1 : ℝ) ≤ ex (d + if x < c then 0 else 8 * k) := by
    split_ifs at *; /-> h✝ : x < c;  h : ↑x + 1 ≤ ex d  ⊢ ↑x + 1 ≤ ex (d + 0) -/ exact h
    --> h✝ : ¬x < c;  h : ↑(x / 2 ^ k) + 1 ≤ ex d  ⊢ ↑x + 1 ≤ ex (d + 8 * k)
    grw [ex_add, ex_8, ← h, mul_comm]; /-> ⊢ ↑x + 1 ≤ 2 ^ k * (↑(x / 2 ^ k) + 1) -/ exact_mod_cast Nat.lt_mul_div_succ x (Nat.two_pow_pos k)
  rw [w_lg_eq]; extract_lets y z t
  --> y z t : ℕ
  --> ⊢ ↑x + 1 ≤ ex ((((if t < 8192 then w_lgs t else 8 * t) + if x < 137438953472 then 0 else 256) + if y < 2097152 then 0 else 128) + if z < 8192 then 0 else 64)
  rw [show ∀ a b c d : ℕ, a + b + c + d = a + d + c + b by omega]
  --> ⊢ ↑x + 1 ≤ ex (((… + if z < 8192 then 0 else 64) + if y < 2097152 then 0 else 128) + if x < 137438953472 then 0 else 256)
  refine a 32 (a 16 (a 8 (?_ : (t + 1 : ℝ) ≤ _)))
  --> ⊢ ↑t + 1 ≤ ex (if t < 8192 then w_lgs t else 8 * t)
  clear_value t; split_ifs with h
  --> h : t < 8192  ⊢ ↑t + 1 ≤ ex (w_lgs t)
  · exact le_of_pow_le_pow_left₀ (n := 8) (by simp) (ex_nn _) (by simpa [← ex_mul, ex_8, w_two] using Lib.out.lgs t h)
  --> h : ¬t < 8192  ⊢ ↑t + 1 ≤ ex (8 * t)
  · rw [ex_8]; /-> ⊢ ↑t + 1 ≤ 2 ^ t -/ exact_mod_cast t.lt_two_pow_self
lemma le_lg (x : ℕ) : x ≤ ex (w_lg x) := by linarith [lg x]
lemma Le.lg {r x n} (h : Le r x n) : |x| ≤ Wh.ex (w_lg n + r) := le_trans h (mul_le_ex (le_lg n) le_rfl (ex_nn _))
lemma Le.pred {r x n} (h : Le r x n) : x ≤ Wh.ex (w_lg (n - 1) + r) :=
  le_of_abs_le (le_trans h (mul_le_ex (le_trans (by norm_cast; omega) (Wh.lg _)) le_rfl (ex_nn _)))
lemma ladd (x y) : ex x + ex y ≤ ex (w_ladd x y) := (Le.ex.add .ex).pred
lemma le_rsum {n r f} {g : ℕ → ℝ} (h : ∀ i < n, g i ≤ ex (f i)) : ∑ i ∈ range n, g i ≤ ex (w_rsum.out n r f) := (sum_le h).trans (Le.sum fun _ _ => .ex).pred
lemma lsum (n f) : ∑ i ∈ range n, ex (f i) ≤ ex (w_lsum.out n f) := (Le.sum fun _ _ => .ex).pred
lemma le_lsum {n f} {g : ℕ → ℝ} (h : ∀ i < n, g i ≤ ex (f i)) : ∑ i ∈ range n, g i ≤ ex (w_lsum.out n f) := (sum_le h).trans (lsum ..)
lemma bits {x : ℤ} {c m s : ℕ} (l : c ≤ m) (h : |x| ≤ c * 2 ^ s) : 2 * |x| < 2 ^ (w_bits m + s) := by
  have a : (m + 1 : ℤ) ≤ 2 ^ ((w_lg m + 7) / 8) := by rify; grw [lg, ← ex_8]; /-> ⊢ ex (w_lg m) ≤ ex (8 * ((w_lg m + 7) / 8)) -/ exact ex_mono (by omega)
  grw [show w_bits m = (w_lg m + 7) / 8 + 1 by unfold w_bits; omega, pow_add, pow_succ, ← a, h, l]
  --> ⊢ 2 * (↑m * 2 ^ s) < (↑m + 1) * 2 * 2 ^ s
  linarith [pow_pos (two_pos (α := ℤ)) s]
lemma top_le {m n i} {lo : ℕ → ℕ} {hi : ℕ → ℕ → ℕ} {x : ℕ → ℤ} (R : ∀ i < 8 * m, Rep (2 ^ 54) n (lo i) (hi i 1) (hi i 2) (x i)) (l : i < 4 * m) :
    2 * (|x (2 * i)| + |x (2 * i + 1)|) < 2 ^ w_top.out m n lo hi := by
  unfold w_top.out w_top.most; by_cases h : n = 0
  --> h : n = 0
  --> ⊢ 2 * (|x (2 * i)| + |x (2 * i + 1)|) < 2 ^ if n = 0 then 0 else w_bits (w_max.out (if n = 0 then 0 else m) fun b => if n < 2 then max (max (w_top.two lo (8 * b)) (w_top.two lo (8 * b + 2))) (max (w_top.two lo (8 * b + 4)) (w_top.two lo (8 * b + 6))) else ∑ i ∈ range 8, w_top.code n lo hi (8 * b + i)) + (48 * n - 56)
  · have z i (l : i < 8 * m) : x i = 0 := by obtain ⟨q, -, z⟩ := R i l; /-> q : x i = wd (lo i) + 2 ^ 48 * wd (hi i 1) + 2 ^ 96 * wd (hi i 2);  z : n ≤ 3 ∧ (n < 1 → wd (lo i) = 0) ∧ (n < 2 → wd (hi i 1) = 0) ∧ (n < 3 → wd (hi i 2) = 0) -/ omega
    rw [z _ (by omega), z _ (by omega)]; /-> ⊢ 2 * (|0| + |0|) < … -/ simp [h]
  --> h : ¬n = 0
  --> ⊢ 2 * (|x (2 * i)| + |x (2 * i + 1)|) < 2 ^ if n = 0 then 0 else w_bits (w_max.out (if n = 0 then 0 else m) fun b => if n < 2 then max (max (w_top.two lo (8 * b)) (w_top.two lo (8 * b + 2))) (max (w_top.two lo (8 * b + 4)) (w_top.two lo (8 * b + 6))) else ∑ i ∈ range 8, w_top.code n lo hi (8 * b + i)) + (48 * n - 56)
  have c i (l : i < 8 * m) : |x i| ≤ (if n < 2 then w_top.size (lo i) else w_top.code n lo hi i : ℕ) * 2 ^ (48 * n - 56) := by
    obtain ⟨q, ⟨b, -⟩, z⟩ := R i l
    --> q : x i = wd (lo i) + 2 ^ 48 * wd (hi i 1) + 2 ^ 96 * wd (hi i 2)
    --> z : n ≤ 3 ∧ (n < 1 → wd (lo i) = 0) ∧ (n < 2 → wd (hi i 1) = 0) ∧ (n < 3 → wd (hi i 2) = 0)
    --> b : |wd (lo i)| ≤ 2 ^ 54
    clear R; grw [q, abs_add_three]; unfold w_top.code
    --> ⊢ |wd (lo i)| + |2 ^ 48 * wd (hi i 1)| + |2 ^ 96 * wd (hi i 2)| ≤ ↑(if n < 2 then w_top.size (lo i) else w_top.size (if n = 2 then lo i else hi i 1) / 1099511627776 + 256 * w_top.size (hi i (n - 1)) + 2) * 2 ^ (48 * n - 56)
    have s a : w_top.size a = |wd a| := abs_wd a
    obtain rfl | rfl | rfl : n = 1 ∨ n = 2 ∨ n = 3 := by omega
    --> ⊢ … ≤ ↑(if 1 < 2 then w_top.size (lo i) else w_top.size (if 1 = 2 then lo i else hi i 1) / 1099511627776 + 256 * w_top.size (hi i (1 - 1)) + 2) * 2 ^ (48 * 1 - 56)
    all_goals simp [s, z] <;> clear * - b <;> omega
  rw [if_neg h, if_neg h, ← abs_of_nonneg (a := |x (2 * i)| + _) (by positivity)]
  --> ⊢ 2 * ||x (2 * i)| + |x (2 * i + 1)|| < 2 ^ (w_bits (w_max.out m …) + (48 * n - 56))
  refine bits (le_trans ?_ (le_max _ (show i / 4 < m by omega))) ((abs_of_nonneg (by positivity)).trans_le
    ((add_le_add (c _ (by omega)) (c _ (by omega))).trans (by rw [← add_mul, ← Nat.cast_add])))
  --> ⊢ ((if n < 2 then w_top.size (lo (2 * i)) else w_top.code n lo hi (2 * i)) + if n < 2 then w_top.size (lo (2 * i + 1)) else w_top.code n lo hi (2 * i + 1)) ≤ if n < 2 then max (max (w_top.two lo (8 * (i / 4))) (w_top.two lo (8 * (i / 4) + 2))) (max (w_top.two lo (8 * (i / 4) + 4)) (w_top.two lo (8 * (i / 4) + 6))) else ∑ i_1 ∈ range 8, w_top.code n lo hi (8 * (i / 4) + i_1)
  rw [show 2 * i = 8 * (i / 4) + 2 * (i % 4) by omega]
  --> ⊢ ((if n < 2 then w_top.size (lo (8 * (i / 4) + 2 * (i % 4))) else w_top.code n lo hi (8 * (i / 4) + 2 * (i % 4))) + if n < 2 then w_top.size (lo (8 * (i / 4) + 2 * (i % 4) + 1)) else w_top.code n lo hi (8 * (i / 4) + 2 * (i % 4) + 1)) ≤ …
  have k := i.mod_lt four_pos; generalize i % 4 = j at k; split_ifs
  --> j : ℕ;  k : j < 4;  h✝ : n < 2
  --> ⊢ w_top.size (lo (8 * (i / 4) + 2 * j)) + w_top.size (lo (8 * (i / 4) + 2 * j + 1)) ≤ …
  · rw [← w_top.two]; /-> ⊢ w_top.two lo (8 * (i / 4) + 2 * j) ≤ … -/ interval_cases j <;> simp
  --> j : ℕ;  k : j < 4;  h✝ : ¬n < 2
  --> ⊢ w_top.code n lo hi (8 * (i / 4) + 2 * j) + w_top.code n lo hi (8 * (i / 4) + 2 * j + 1) ≤ …
  · rw [Kn.sum_pairs _ 4]; /-> ⊢ … ≤ ∑ k ∈ range 4, (w_top.code n lo hi (8 * (i / 4) + 2 * k) + w_top.code n lo hi (8 * (i / 4) + (2 * k + 1))) -/ exact le_trans (by rfl) (single_le_sum (by simp) (mem_range.2 k))

lemma Ragged.tails {off own K s k} (h : Ragged off own K) (f : ℕ → ℕ) {g : ℕ → ℝ} (b : ∀ j < K s, g j ≤ ex (f (off s + j))) (l : k ≤ K s) :
    ∑ j ∈ Ico k (K s), g j ≤ ex (w_tails.out off own f (off s + k)) := by
  have a j (l : j < K s - k) : g (k + j) ≤ ex (w_tails.val off own f (off s + k + j)) := by
    rw [add_assoc, w_tails.val, if_pos (h.lt (by omega))]; /-> ⊢ g (k + j) ≤ ex (f (off s + (k + j))) -/ exact b _ (by omega)
  simp only [w_tails.out, h.own l, Nat.sub_add_eq _ _ k, h.size, sum_Ico_eq_sum_range]; split_ifs with c
  --> c : 1 < K s - k
  --> ⊢ ∑ k_1 ∈ range (K s - k), g (k + k_1) ≤ ex (w_lg (∑ x ∈ range (K s - k), w_pw (w_tails.val off own f (off s + k + x) - (w_tails.val off own f (off s + k) - 96))) + (w_tails.val off own f (off s + k) - 96))
  · exact (sum_le a).trans (le_of_abs_le (Le.sum fun _ _ => .ex).lg)
  --> c : ¬1 < K s - k  ⊢ ∑ k_1 ∈ range (K s - k), g (k + k_1) ≤ ex (w_tails.val off own f (off s + k))
  obtain e | e : K s - k = 0 ∨ K s - k = 1 := by omega
  · simp [e, ex_nn]
  · simpa [e] using a

end
end Wh

end

section -- Lt.Graph

/-! The membrane on a finite set with two shifts, and the shifts of the diagonal torus. -/
namespace Lt
noncomputable section
open Finset Sp Real

section
variable {S : Type} (σ τ : S ≃ S)

def lap (φ : S → ℝ) (s : S) : ℝ := φ (σ s) + φ (σ.symm s) + φ (τ s) + φ (τ.symm s) - 4 * φ s

lemma lap_sq_le {φ : S → ℝ} (h : ∀ s, φ s ∈ Set.Icc (-1) 1) (s : S) : lap σ τ φ s ^ 2 / 2 ≤ 32 := by
  have : -8 ≤ lap σ τ φ s ∧ lap σ τ φ s ≤ 8 := by grind [lap]
  nlinarith

lemma lap_lap_le {φ : S → ℝ} (h : ∀ s, φ s ∈ Set.Icc (-1) 1) {s : S} (h0 : φ s = 0) :
    |lap σ τ (lap σ τ φ) s| ≤ 44 := by
  simp only [lap, Equiv.symm_apply_apply, Equiv.apply_symm_apply, h0, abs_le]
  grind

variable [Fintype S]

def weight (φ : S → ℝ) : ℝ := exp (-∑ s, lap σ τ φ s ^ 2 / 2)

def Z : ℝ := ∫ φ in Set.univ.pi fun _ => Set.Icc (-1) 1, weight σ τ φ

lemma continuous_weight : Continuous (weight σ τ) := by unfold weight lap; /-> ⊢ Continuous fun φ => rexp (-∑ s, (φ (σ s) + φ (σ.symm s) + φ (τ s) + φ (τ.symm s) - 4 * φ s) ^ 2 / 2) -/ fun_prop

lemma lap_symm (f g : S → ℝ) : ∑ s, lap σ τ f s * g s = ∑ s, f s * lap σ τ g s := by
  have h (e : S ≃ S) : ∑ s, f (e s) * g s = ∑ s, f s * g (e.symm s) := Fintype.sum_equiv e _ _ (by simp)
  simp only [lap, add_mul, sub_mul, mul_add, mul_sub, sum_add_distrib, sum_sub_distrib, h, Equiv.symm_symm,
    mul_assoc, mul_left_comm (4 : ℝ)]
  --> ⊢ ∑ s, f s * g (σ.symm s) + ∑ x, f x * g (σ x) + ∑ s, f s * g (τ.symm s) + ∑ x, f x * g (τ x) - ∑ x, f x * (4 * g x) = ∑ x, f x * g (σ x) + ∑ x, f x * g (σ.symm x) + ∑ x, f x * g (τ x) + ∑ x, f x * g (τ.symm x) - ∑ x, f x * (4 * g x)
  ring

lemma weight_update [DecidableEq S] {s : S} (h : lap σ τ (lap σ τ (Pi.single s 1)) s = 20) (φ : S → ℝ) (t : ℝ) :
    weight σ τ (Function.update φ s t) = weight σ τ (Function.update φ s 0) *
      exp (-10 * t ^ 2 + -lap σ τ (lap σ τ (Function.update φ s 0)) s * t) := by
  have h1 (y : S) : Function.update φ s t y = Function.update φ s 0 y + t * (Pi.single s 1 : S → ℝ) y := by
    by_cases e : y = s <;> simp [e]
  have h2 (g : S → ℝ) : lap σ τ g s = ∑ y, lap σ τ (Pi.single s 1) y * g y := by
    simp [lap_symm, Pi.single_apply]
  rw [weight, weight, ← exp_add, show (-10 : ℝ) = -20 / 2 by norm_num, ← h, h2, h2]
  --> ⊢ rexp (-∑ s_1, lap σ τ (Function.update φ s t) s_1 ^ 2 / 2) = rexp (-∑ s_1, lap σ τ (Function.update φ s 0) s_1 ^ 2 / 2 + ((-∑ y, lap σ τ (Pi.single s 1) y * lap σ τ (Pi.single s 1) y) / 2 * t ^ 2 + (-∑ y, lap σ τ (Pi.single s 1) y * lap σ τ (Function.update φ s 0) y) * t))
  simp only [← sum_neg_distrib, sum_div, sum_mul, ← sum_add_distrib, lap, h1]
  congr! 2; /-> a✝ : x✝ ∈ univ  ⊢ (long) -/ ring
end

variable (W H : ℕ)

abbrev Spin := (ZMod W × ZMod H) × Bool

def shift1 : Spin W H ≃ Spin W H where
  toFun s := if s.2 then (s.1 + (1, 0), false) else (s.1 + (0, 1), true)
  invFun s := if s.2 then (s.1 - (0, 1), false) else (s.1 - (1, 0), true)
  left_inv := by rintro ⟨p, _ | _⟩ <;> simp
  right_inv := by rintro ⟨p, _ | _⟩ <;> simp

def shift2 : Spin W H ≃ Spin W H where
  toFun s := if s.2 then (s.1 - (0, 1) + (1, 0), false) else (s.1, true)
  invFun s := if s.2 then (s.1, false) else (s.1 - (1, 0) + (0, 1), true)
  left_inv := by rintro ⟨p, _ | _⟩ <;> simp
  right_inv := by rintro ⟨p, _ | _⟩ <;> simp

lemma lap_lap_single (hW : 1 < W) (hH : 1 < H) (s : Spin W H) :
    lap (shift1 W H) (shift2 W H) (lap (shift1 W H) (shift2 W H) (Pi.single s 1)) s = 20 := by
  have := Fact.mk hW; have := Fact.mk hH
  --> this✝ : Fact (1 < W);  this : Fact (1 < H)
  rcases s with ⟨⟨a, b⟩, _ | _⟩ <;> norm_num [lap, shift1, shift2, Pi.single_apply]

lemma Zd_eq [NeZero W] [NeZero H] : Zd W H = Z (shift1 W H) (shift2 W H) := by
  unfold Zd Z weight energy
  congr! 4
  --> x✝ : (ZMod W × ZMod H) × Bool → ℝ  ⊢ (long)
  rw [Fintype.sum_prod_type (α₂ := Bool)]
  congr! 1
  --> x✝ : ZMod W × ZMod H;  a✝ : x✝ ∈ univ  ⊢ (long)
  simp [lap, shift1, shift2]; ring

open MeasureTheory in
lemma Zd_comm [NeZero W] [NeZero H] : Zd W H = Zd H W := by
  let e : Spin W H ≃ Spin H W := (Equiv.prodComm _ _).prodCongr Equiv.boolNot
  simp only [Zd, volume_pi, Measure.restrict_pi_pi]
  --> ⊢ (∫ (φ : (ZMod W × ZMod H) × Bool → ℝ), rexp (-energy (fun p => φ (p, false)) fun p => φ (p, true)) ∂Measure.pi fun i => volume.restrict (Set.Icc (-1) 1)) = ∫ (φ : (ZMod H × ZMod W) × Bool → ℝ), rexp (-energy (fun p => φ (p, false)) fun p => φ (p, true)) ∂Measure.pi fun i => volume.restrict (Set.Icc (-1) 1)
  rw [← (measurePreserving_piCongrLeft (fun _ => volume.restrict (Set.Icc (-1 : ℝ) 1)) e).symm.integral_comp']
  --> ⊢ (∫ (x : Spin H W → ℝ), rexp (-energy (fun p => (MeasurableEquiv.piCongrLeft (fun x => ℝ) e).symm x (p, false)) fun p => (MeasurableEquiv.piCongrLeft (fun x => ℝ) e).symm x (p, true)) ∂Measure.pi fun x => volume.restrict (Set.Icc (-1) 1)) = …
  congr! 4 with φ
  --> x✝ : Spin H W → ℝ
  --> ⊢ (energy (fun p => … x✝ (p, false)) fun p => … x✝ (p, true)) = energy (fun p => x✝ (p, false)) fun p => x✝ (p, true)
  refine Fintype.sum_equiv (Equiv.prodComm _ _) _ _ fun ⟨a, b⟩ => ?_
  --> x✝ : ZMod W × ZMod H;  a : ZMod W;  b : ZMod H  ⊢ (long)
  rw [add_comm]; rfl

end
end Lt

end

section -- Lt.Rule


/-! The rule of num/quad.py is a `Quad`, and is symmetric. -/
namespace Lt
open Finset Sp Real Numerics

theorem x_symm {a : ℕ} (h : a < l_n) : l_x (l_n - 1 - a) = -l_x a := by
  rw [l_x, l_x, Nat.sub_sub_self (by omega)]; /-> ⊢ (l_read (l_n - 1 - a) 0 - l_read a 0) / 2 = -((l_read a 0 - l_read (l_n - 1 - a) 0) / 2) -/ ring

theorem w_symm {a : ℕ} (h : a < l_n) : l_w (l_n - 1 - a) = l_w a := by
  rw [l_w, l_w, Nat.sub_sub_self (by omega)]; /-> ⊢ (l_read (l_n - 1 - a) 2 + l_read a 2) / 2 = (l_read a 2 + l_read (l_n - 1 - a) 2) / 2 -/ ring

theorem quad (f : Facts_quad) : Quad l_n l_x l_w l_e := by
  refine ⟨fun a h => (f.mem a h).1, fun a h => (f.mem a h).2, fun h hh => ?_⟩
  --> h : ℝ;  hh : |h| ≤ 44
  --> ⊢ Close l_e (∑ a ∈ range l_n, l_w a * rexp (-10 * l_x a ^ 2 + h * l_x a)) (∫ (t : ℝ) in Set.Icc (-1) 1, rexp (-10 * t ^ 2 + h * t))
  obtain ⟨j, hj, hr⟩ := exists_between_grid l_grid 399 (h := h)
    (by simpa [l_grid] using (abs_le.1 hh).1) (by simpa [l_grid] using (abs_le.1 hh).2)
  --> j : ℕ;  hj : j < 399 + 1
  --> hr : |h - (l_grid (j + 1) + l_grid j) / 2| ≤ (l_grid (j + 1) - l_grid j) / 2
  have hs := f.slack j hj
  --> hs : 0 ≤ l_slack ((l_grid (j + 1) + l_grid j) / 2) ((l_grid (j + 1) - l_grid j) / 2)
  generalize (l_grid (j + 1) + l_grid j) / 2 = c at hr hs
  --> c : ℝ;  hr : |h - c| ≤ (l_grid (j + 1) - l_grid j) / 2
  --> hs : 0 ≤ l_slack c ((l_grid (j + 1) - l_grid j) / 2)
  generalize (l_grid (j + 1) - l_grid j) / 2 = r at hr hs
  --> r : ℝ;  hr : |h - c| ≤ r;  hs : 0 ≤ l_slack c r
  have hK : 88 ≤ l_K := by norm_num [l_K]
  have hw (a) (ha : a ∈ range l_n) := f.mem a (mem_range.1 ha)
  --> hw : ∀ a ∈ range l_n, |l_x a| ≤ 1 ∧ 0 < l_w a
  have he := f.e
  --> he : 0 ≤ l_e
  refine (Close.of_abs he (sum_nonneg fun a ha => mul_nonneg (hw a ha).2.le (exp_pos _).le) ?_).symm
  --> ⊢ (1 + l_e) * |… - ∑ i ∈ range l_n, l_w i * rexp (-10 * l_x i ^ 2 + h * l_x i)| ≤ l_e * ∑ i ∈ range l_n, l_w i * rexp (-10 * l_x i ^ 2 + h * l_x i)
  refine le_trans ?_ ((sub_nonneg.1 hs).trans ?_)
  --> ⊢ … ≤ (1 + l_e) * (∑ i ∈ range l_K, |∑ k ∈ range l_K, l_diff i k * (fun k => c ^ k) (k - i)| * r ^ i + l_tail * (l_rule 0 + l_true 0))
  · have h1 := rule_taylor hK hh f.mem
    --> h1 : |∑ a ∈ range l_n, l_w a * rexp (-10 * l_x a ^ 2 + h * l_x a) - ∑ k ∈ range l_K, h ^ k / ↑k.factorial * ∑ a ∈ range l_n, l_w a * (l_x a ^ k * rexp (-10 * l_x a ^ 2))| ≤ 44 ^ l_K / ↑l_K.factorial * 2 * ∑ a ∈ range l_n, l_w a * rexp (-10 * l_x a ^ 2)
    have h2 := integral_taylor hK hh
    --> h2 : |(∫ (t : ℝ) in Set.Icc (-1) 1, rexp (-10 * t ^ 2 + h * t)) - ∑ k ∈ range l_K, h ^ k / ↑k.factorial * ∫ (t : ℝ) in Set.Icc (-1) 1, t ^ k * rexp (-10 * t ^ 2)| ≤ 44 ^ l_K / ↑l_K.factorial * 2 * ∫ (t : ℝ) in Set.Icc (-1) 1, rexp (-10 * t ^ 2)
    have h3 := poly_near l_K (fun k => l_rule k - l_true k) hr
    --> h3 : |∑ k ∈ range l_K, (l_rule k - l_true k) * h ^ k| ≤ ∑ i ∈ range l_K, |∑ k ∈ range l_K, (l_rule k - l_true k) * ↑(k.choose i) * c ^ (k - i)| * r ^ i
    gcongr _ * ?_
    --> ⊢ … ≤ … + l_tail * (l_rule 0 + l_true 0)
    refine le_trans ?_ (add_le_add_left h3 _)
    --> ⊢ … ≤ |∑ k ∈ range l_K, (l_rule k - l_true k) * h ^ k| + l_tail * (l_rule 0 + l_true 0)
    have e (k : ℕ) (y : ℝ) : y / k.factorial * h ^ k = h ^ k / k.factorial * y := by ring
    have e' (k : ℕ) : l_true k = _ := congrArg (· / (k.factorial : ℝ)) (moment_eq k).symm
    --> e' : ∀ (k : ℕ), l_true k = (∫ (t : ℝ) in Set.Icc (-1) 1, t ^ k * rexp (-10 * t ^ 2)) / ↑k.factorial
    simp only [sub_mul, sum_sub_distrib, l_rule, e', e, l_tail, pow_zero, one_mul,
      Nat.factorial_zero, Nat.cast_one, div_one, mul_add]
    --> ⊢ … ≤ |∑ x ∈ range l_K, h ^ x / ↑x.factorial * ∑ a ∈ range l_n, l_w a * (l_x a ^ x * rexp (-10 * l_x a ^ 2)) - ∑ x ∈ range l_K, h ^ x / ↑x.factorial * ∫ (t : ℝ) in Set.Icc (-1) 1, t ^ x * rexp (-10 * t ^ 2)| + (44 ^ l_K / ↑l_K.factorial * 2 * ∑ x ∈ range l_n, l_w x * rexp (-10 * l_x x ^ 2) + 44 ^ l_K / ↑l_K.factorial * 2 * ∫ (t : ℝ) in Set.Icc (-1) 1, rexp (-10 * t ^ 2))
    exact (by grind : ∀ a b p q u v : ℝ, |a - p| ≤ u → |b - q| ≤ v → |b - a| ≤ |p - q| + (u + v)) _ _ _ _ _ _ h1 h2
  --> ⊢ l_e * ∑ a ∈ range l_n, l_w a * rexp (-10 * l_x a ^ 2 + c * l_x a - r) ≤ …
  · gcongr _ * ∑ a ∈ _, _ * exp ?_ with a ha
    --> a : ℕ;  ha : a ∈ range l_n  ⊢ 0 ≤ l_w a
    · exact (hw a ha).2.le
    --> a : ℕ;  ha : a ∈ range l_n  ⊢ -10 * l_x a ^ 2 + c * l_x a - r ≤ -10 * l_x a ^ 2 + h * l_x a
    have : |(h - c) * l_x a| ≤ r := by rw [abs_mul]; /-> ⊢ |h - c| * |l_x a| ≤ r -/ nlinarith [(hw a ha).1, abs_nonneg (h - c)]
    linarith [(abs_le.1 this).1]

end Lt

end

section -- Pr.Theta

/-! A product of cosines against a Gaussian is largest, up to a theta function, when it has one factor. -/
namespace Pr
open Finset Real MeasureTheory
open ENNReal (ofReal)


lemma cos_sq_le {y : ℝ} (h : |y| ≤ π / 2) : cos y ^ 2 ≤ exp (-y ^ 2) := by
  have d (x) := ((hasDerivAt_cos x).fun_pow 2).fun_mul (hasDerivAt_pow 2 x).exp
  --> d : ∀ (x : ℝ), HasDerivAt (fun i => cos i ^ 2 * rexp (i ^ 2)) (↑2 * cos x ^ (2 - 1) * -sin x * rexp (x ^ 2) + cos x ^ 2 * (rexp (x ^ 2) * (↑2 * x ^ (2 - 1)))) x
  have := antitoneOn_of_hasDerivWithinAt_nonpos (convex_Icc 0 (π / 2)) (by fun_prop) (fun x _ => (d x).hasDerivWithinAt)
    (fun x hx => ?_) ⟨le_rfl, by positivity⟩ ⟨abs_nonneg y, h⟩ (abs_nonneg y)
  --> this : (fun i => cos i ^ 2 * rexp (i ^ 2)) |y| ≤ (fun i => cos i ^ 2 * rexp (i ^ 2)) 0
  · rw [exp_neg, ← one_div, le_div_iff₀ (exp_pos _)]; /-> ⊢ cos y ^ 2 * rexp (y ^ 2) ≤ 1 -/ simpa using this
  --> x : ℝ;  hx : x ∈ interior (Set.Icc 0 (π / 2))
  --> ⊢ ↑2 * cos x ^ (2 - 1) * -sin x * rexp (x ^ 2) + cos x ^ 2 * (rexp (x ^ 2) * (↑2 * x ^ (2 - 1))) ≤ 0
  rw [interior_Icc] at hx
  --> hx : x ∈ Set.Ioo 0 (π / 2)
  have c := cos_pos_of_mem_Ioo ⟨by linarith [hx.1, pi_pos], hx.2⟩
  --> c : 0 < cos x
  have t := le_tan hx.1.le hx.2
  --> t : x ≤ tan x
  rw [tan_eq_sin_div_cos, le_div_iff₀ c] at t
  --> t : x * cos x ≤ sin x
  norm_num; /-> ⊢ cos x ^ 2 * (rexp (x ^ 2) * (2 * x)) ≤ 2 * cos x * sin x * rexp (x ^ 2) -/ linear_combination 2 * cos x * exp (x ^ 2) * t

lemma cos_sq_le_round (y : ℝ) : ∃ k : ℤ, cos y ^ 2 ≤ exp (-(y - k * π) ^ 2) := by
  refine ⟨round (y / π), le_trans ?_ (cos_sq_le ?_)⟩
  --> ⊢ cos y ^ 2 ≤ cos (y - ↑(round (y / π)) * π) ^ 2
  · simp [sq_le_sq, cos_sub_int_mul_pi]
  --> ⊢ |y - ↑(round (y / π)) * π| ≤ π / 2
  · have := abs_le.1 (abs_sub_round (y / π)); have := div_mul_cancel₀ y pi_ne_zero
    --> this✝ : -(1 / 2) ≤ y / π - ↑(round (y / π)) ∧ y / π - ↑(round (y / π)) ≤ 1 / 2;  this : y / π * π = y
    rw [abs_le]; /-> ⊢ -(π / 2) ≤ y - ↑(round (y / π)) * π ∧ y - ↑(round (y / π)) * π ≤ π / 2 -/ constructor <;> nlinarith [pi_pos]

lemma prod_cos_le (s : Finset ℕ) (c : ℕ → ℝ) (h : ℕ) {F : ℝ} (e : ∑ a ∈ s, c a ^ 2 = F) (hF : 0 < F) (g : ℝ) : ∃ k : ℕ → ℤ,
    ∏ a ∈ s, (cos (g * c a) ^ 2) ^ h ≤ ∑ a ∈ s, c a ^ 2 / F * exp (-(h * F) * (g - k a * π / c a) ^ 2) := by
  choose k hk using fun a => cos_sq_le_round (g * c a)
  --> k : ℕ → ℤ;  hk : ∀ (a : ℕ), cos (g * c a) ^ 2 ≤ rexp (-(g * c a - ↑(k a) * π) ^ 2)
  refine ⟨k, le_trans ?_ (convexOn_exp.map_sum_le (fun _ _ => by positivity) (by rw [← sum_div, e, div_self hF.ne']) (by simp))⟩
  --> ⊢ ∏ a ∈ s, (cos (g * c a) ^ 2) ^ h ≤ rexp (∑ i ∈ s, (c i ^ 2 / F) • (-(↑h * F) * (g - ↑(k i) * π / c i) ^ 2))
  rw [exp_sum]; refine prod_le_prod (fun _ _ => by positivity) fun a _ => ?_
  --> a : ℕ;  x✝ : a ∈ s
  --> ⊢ (cos (g * c a) ^ 2) ^ h ≤ rexp ((c a ^ 2 / F) • (-(↑h * F) * (g - ↑(k a) * π / c a) ^ 2))
  by_cases h0 : c a = 0
  --> h0 : c a = 0
  · simp [h0]
  --> h0 : ¬c a = 0
  · grw [hk, ← exp_nat_mul, smul_eq_mul]; field_simp; /-> ⊢ 1 ≤ 1 -/ rfl

lemma lint_gauss {L : ℝ} (hL : 0 ≤ L) (s : ℝ) : ∫⁻ g, ofReal (exp (-g ^ 2) / √π * exp (-L * (g - s) ^ 2)) =
    ofReal (exp (-(L * s ^ 2 / (1 + L))) / √(1 + L)) := by
  have e (g) : exp (-g ^ 2) / √π * exp (-L * (g - s) ^ 2) =
      exp (-(L * s ^ 2 / (1 + L))) / √π * exp (-(1 + L) * (g - L * s / (1 + L)) ^ 2) := by
    simp only [div_mul_eq_mul_div, ← exp_add]; congr 2; field_simp; /-> ⊢ (-g ^ 2 + -(L * (g - s) ^ 2)) * (1 + L) = -(L * s ^ 2) + -(g * (1 + L) - L * s) ^ 2 -/ ring
  simp only [e]
  --> ⊢ ∫⁻ (g : ℝ), ofReal (rexp (-(L * s ^ 2 / (1 + L))) / √π * rexp (-(1 + L) * (g - L * s / (1 + L)) ^ 2)) = …
  rw [← ofReal_integral_eq_lintegral_ofReal (((integrable_exp_neg_mul_sq (by positivity)).comp_sub_right _).const_mul _)
    (.of_forall fun _ => by positivity), integral_const_mul, integral_sub_right_eq_self fun g => exp (-(1 + L) * g ^ 2),
    integral_gaussian, sqrt_div pi_pos.le]
  --> ⊢ ofReal (rexp (-(L * s ^ 2 / (1 + L))) / √π * (√π / √(1 + L))) = …
  congr 1; /-> ⊢ rexp (-(L * s ^ 2 / (1 + L))) / √π * (√π / √(1 + L)) = rexp (-(L * s ^ 2 / (1 + L))) / √(1 + L) -/ field_simp

lemma summable_gauss {a : ℝ} (ha : 0 < a) : Summable fun n : ℕ => exp (-a * n ^ 2) :=
  summable_exp_nat_mul_of_ge (by simpa) fun i => mod_cast Nat.le_self_pow two_ne_zero i
lemma hasSum_gauss {a : ℝ} (ha : 0 < a) : HasSum (fun n : ℤ => exp (-a * n ^ 2)) (2 * ∑' n : ℕ, exp (-a * n ^ 2) - 1) := by
  have := (summable_gauss ha).hasSum
  --> this : HasSum (fun n => rexp (-a * ↑n ^ 2)) (∑' (b : ℕ), rexp (-a * ↑b ^ 2))
  simpa [two_mul] using HasSum.of_nat_of_neg (f := fun n => exp (-a * n ^ 2)) this (by simpa using this)

noncomputable def mult (J : ℕ) (h : ℝ) (j : ℕ) : ℝ := if j = 0 then 1 else if j < J then 2 else 2 / (1 - exp (-(2 * j + 1) / h))

lemma tsum_gauss_le {a h : ℝ} (h0 : 0 < h) (ha : h⁻¹ ≤ a) {J : ℕ} (hJ : J ≠ 0) :
    ∑' n : ℤ, exp (-a * n ^ 2) ≤ ∑ j ∈ range (J + 1), mult J h j * exp (-a * j ^ 2) := by
  have a0 := (inv_pos.2 h0).trans_le ha
  --> a0 : 0 < a
  have t := hasSum_le (fun i => ?_) ((summable_nat_add_iff J).2 (summable_gauss a0)).hasSum
    ((hasSum_geometric_of_lt_one (exp_nonneg (-(2 * J + 1) / h)) (by rw [exp_lt_one_iff, neg_div, neg_lt_zero]; positivity)).mul_right
      (exp (-a * J ^ 2)))
  --> t : ∑' (b : ℕ), rexp (-a * ↑(b + J) ^ 2) ≤ (1 - rexp (-(2 * ↑J + 1) / h))⁻¹ * rexp (-a * ↑J ^ 2)
  · have e : ∑ j ∈ range J, mult J h j * exp (-a * j ^ 2) = ∑ j ∈ range J, (2 * exp (-a * j ^ 2) - if j = 0 then 1 else 0) :=
      sum_congr rfl fun j hj => by by_cases j = 0 <;> norm_num [mult, mem_range.1 hj, *]
    rw [(hasSum_gauss a0).tsum_eq, ← (summable_gauss a0).sum_add_tsum_nat_add J, sum_range_succ, e, mult, if_neg hJ,
      if_neg (lt_irrefl J), sum_sub_distrib, ← Finset.mul_sum, sum_ite_eq', if_pos (by simp; /-> ⊢ 0 < J -/ omega)]
    --> ⊢ 2 * (∑ i ∈ range J, rexp (-a * ↑i ^ 2) + ∑' (i : ℕ), rexp (-a * ↑(i + J) ^ 2)) - 1 ≤ 2 * ∑ i ∈ range J, rexp (-a * ↑i ^ 2) - 1 + 2 / (1 - rexp (-(2 * ↑J + 1) / h)) * rexp (-a * ↑J ^ 2)
    linear_combination 2 * t
  --> i : ℕ  ⊢ rexp (-a * ↑(i + J) ^ 2) ≤ rexp (-(2 * ↑J + 1) / h) ^ i * rexp (-a * ↑J ^ 2)
  · rw [← exp_nat_mul, ← exp_add, exp_le_exp]; push_cast
    --> ⊢ -a * (↑i + ↑J) ^ 2 ≤ ↑i * (-(2 * ↑J + 1) / h) + -a * ↑J ^ 2
    linear_combination i * (2 * J + 1) * ha + a * (mod_cast Nat.le_self_pow two_ne_zero i : (i : ℝ) ≤ i ^ 2)

theorem lint_prod_cos (s : Finset ℕ) (c : ℕ → ℝ) {h : ℕ} (h0 : 0 < h) {F : ℝ} (e : ∑ a ∈ s, c a ^ 2 = F) :
    ∫⁻ g, ofReal (exp (-g ^ 2) / √π * ∏ a ∈ s, (cos (g * c a) ^ 2) ^ h) ≤
      ofReal ((∑' n : ℤ, exp (-((h : ℝ)⁻¹ + F) * n ^ 2)) / √(π * h)) := by
  have F0 : 0 ≤ F := by rw [← e]; /-> ⊢ 0 ≤ ∑ a ∈ s, c a ^ 2 -/ positivity
  have p : ofReal ((∑' n : ℤ, exp (-((h : ℝ)⁻¹ + F) * n ^ 2)) / √(π * h)) =
      ∑' k : ℤ, ofReal (exp (-(π * (π * h / (1 + h * F))) * k ^ 2) / √(1 + h * F)) := by
    rw [← ENNReal.ofReal_tsum_of_nonneg (fun _ => by positivity) ((hasSum_gauss (by positivity)).summable.div_const _),
      tsum_div_const, ← neg_mul, tsum_exp_neg_mul_int_sq (by positivity), ← sqrt_eq_rpow, sqrt_div (by positivity),
      show -π / (π * h / (1 + h * F)) = -((h : ℝ)⁻¹ + F) by field_simp]
    --> ⊢ … = ofReal ((1 / (√(π * ↑h) / √(1 + ↑h * F)) * ∑' (n : ℤ), rexp (-((↑h)⁻¹ + F) * ↑n ^ 2)) / √(1 + ↑h * F))
    generalize ∑' n : ℤ, exp _ = x; congr 1; /-> x : ℝ  ⊢ x / √(π * ↑h) = 1 / (√(π * ↑h) / √(1 + ↑h * F)) * x / √(1 + ↑h * F) -/ field_simp
  rw [p]
  --> ⊢ … ≤ ∑' (k : ℤ), ofReal (rexp (-(π * (π * ↑h / (1 + ↑h * F))) * ↑k ^ 2) / √(1 + ↑h * F))
  rcases F0.eq_or_lt with rfl | hF
  --> e : ∑ a ∈ s, c a ^ 2 = 0;  F0 : 0 ≤ 0
  --> p : ofReal ((∑' (n : ℤ), rexp (-((↑h)⁻¹ + 0) * ↑n ^ 2)) / √(π * ↑h)) = ∑' (k : ℤ), ofReal (rexp (-(π * (π * ↑h / (1 + ↑h * 0))) * ↑k ^ 2) / √(1 + ↑h * 0))
  --> ⊢ … ≤ ∑' (k : ℤ), ofReal (rexp (-(π * (π * ↑h / (1 + ↑h * 0))) * ↑k ^ 2) / √(1 + ↑h * 0))
  · rw [sum_eq_zero_iff_of_nonneg fun _ _ => sq_nonneg _] at e
    --> e : ∀ i ∈ s, c i ^ 2 = 0
    refine le_trans ?_ (ENNReal.le_tsum 0)
    --> ⊢ … ≤ ofReal (rexp (-(π * (π * ↑h / (1 + ↑h * 0))) * ↑0 ^ 2) / √(1 + ↑h * 0))
    simp only [sq_eq_zero_iff] at e
    --> e : ∀ i ∈ s, c i = 0
    simpa +contextual [e] using (lint_gauss le_rfl 0).le
  --> hF : 0 < F
  calc _ ≤ ∫⁻ g, ∑ a ∈ s, ofReal (c a ^ 2 / F) * ∑' k : ℤ, ofReal (exp (-g ^ 2) / √π * exp (-(h * F) * (g - k * π / c a) ^ 2)) := by
        refine lintegral_mono fun g => ?_
        --> g : ℝ
        --> ⊢ ofReal (rexp (-g ^ 2) / √π * ∏ a ∈ s, (cos (g * c a) ^ 2) ^ h) ≤ ∑ a ∈ s, ofReal (c a ^ 2 / F) * ∑' (k : ℤ), ofReal (rexp (-g ^ 2) / √π * rexp (-(↑h * F) * (g - ↑k * π / c a) ^ 2))
        obtain ⟨k, hk⟩ := prod_cos_le s c h e hF g
        --> k : ℕ → ℤ
        --> hk : ∏ a ∈ s, (cos (g * c a) ^ 2) ^ h ≤ ∑ a ∈ s, c a ^ 2 / F * rexp (-(↑h * F) * (g - ↑(k a) * π / c a) ^ 2)
        grw [hk, Finset.mul_sum, ENNReal.ofReal_sum_of_nonneg fun _ _ => by positivity]
        --> ⊢ ∑ i ∈ s, ofReal (rexp (-g ^ 2) / √π * (c i ^ 2 / F * rexp (-(↑h * F) * (g - ↑(k i) * π / c i) ^ 2))) ≤ …
        gcongr with a; /-> a : ℕ;  a✝ : a ∈ s  ⊢ ofReal (rexp (-g ^ 2) / √π * (c a ^ 2 / F * rexp (-(↑h * F) * (g - ↑(k a) * π / c a) ^ 2))) ≤ … -/ grw [← ENNReal.le_tsum (k a), ← ENNReal.ofReal_mul (by positivity), mul_left_comm]
    _ ≤ ∑ a ∈ s, ofReal (c a ^ 2 / F) * ∑' k : ℤ, ofReal (exp (-(π * (π * h / (1 + h * F))) * k ^ 2) / √(1 + h * F)) := by
        rw [lintegral_finsetSum _ (by fun_prop)]; refine sum_le_sum fun a ha => ?_
        --> a : ℕ;  ha : a ∈ s
        --> ⊢ ∫⁻ (a_1 : ℝ), ofReal (c a ^ 2 / F) * ∑' (k : ℤ), ofReal (rexp (-a_1 ^ 2) / √π * rexp (-(↑h * F) * (a_1 - ↑k * π / c a) ^ 2)) ≤ …
        by_cases c0 : c a = 0
        --> c0 : c a = 0
        · simp [c0]
        --> c0 : ¬c a = 0
        rw [lintegral_const_mul' _ _ (by simp), lintegral_tsum (by fun_prop)]; gcongr with k
        --> k : ℤ  ⊢ ∫⁻ (a_1 : ℝ), … ≤ …
        rw [lint_gauss (by positivity), neg_mul]; gcongr ofReal (exp (-?_) / _)
        --> ⊢ π * (π * ↑h / (1 + ↑h * F)) * ↑k ^ 2 ≤ ↑h * F * (↑k * π / c a) ^ 2 / (1 + ↑h * F)
        have := e ▸ single_le_sum (fun a _ => sq_nonneg (c a)) ha
        --> this : c a ^ 2 ≤ F
        field_simp; rw [le_div_iff₀ (sq_pos_iff.2 c0)]; /-> ⊢ ↑k ^ 2 * c a ^ 2 ≤ F * ↑k ^ 2 -/ linear_combination (k : ℝ) ^ 2 * this
    _ = _ := by rw [← Finset.sum_mul, ← ENNReal.ofReal_sum_of_nonneg fun _ _ => by positivity, ← sum_div, e]; /-> ⊢ ofReal (F / F) * … = … -/ simp [hF.ne']

end Pr

end

section -- Fi.Norm

/-! The Euclidean norm on a finite set. -/
namespace Fi
noncomputable section
open Finset


variable {α β γ : Type} {s s' : Finset α} {t : Finset β} {f g : α → ℝ} {c : ℝ}
def nm (s : Finset α) (f : α → ℝ) : ℝ := √(∑ i ∈ s, f i ^ 2)
lemma nm_nonneg : 0 ≤ nm s f := Real.sqrt_nonneg _
lemma nm_le : nm s f ≤ c ↔ 0 ≤ c ∧ ∑ i ∈ s, f i ^ 2 ≤ c ^ 2 := Real.sqrt_le_iff
lemma nm_congr (h : ∀ i ∈ s, f i = g i) : nm s f = nm s g := by simp +contextual [nm, h]
lemma nm_mono (h : ∀ i ∈ s, |f i| ≤ g i) : nm s f ≤ nm s g := Real.sqrt_le_sqrt (sum_le_sum fun i m => by grw [← h i m, sq_abs])
lemma nm_zero : nm s (fun _ => 0) = 0 := by simp [nm]
lemma nm_norm : nm s f = ‖WithLp.toLp 2 fun i : s => f i‖ := by simp [nm, EuclideanSpace.norm_eq, sum_attach s (f · ^ 2)]
lemma nm_add {k : α → ℝ} {a b} (p : nm s f ≤ a) (q : nm s g ≤ b) (h : ∀ i ∈ s, k i = f i + g i) : nm s k ≤ a + b := by
  rw [nm_congr h]; rw [nm_norm] at *; /-> p : ‖WithLp.toLp 2 fun i => f ↑i‖ ≤ a;  q : ‖WithLp.toLp 2 fun i => g ↑i‖ ≤ b  ⊢ ‖WithLp.toLp 2 fun i => f ↑i + g ↑i‖ ≤ a + b -/ convert norm_add_le_of_le p q using 2 <;> rfl
lemma nm_sum {f : β → α → ℝ} {c : β → ℝ} (h : ∀ j ∈ t, nm s (f j) ≤ c j) : nm s (∑ j ∈ t, f j ·) ≤ ∑ j ∈ t, c j := by
  induction t using cons_induction with
  --> h : ∀ j ∈ ∅, nm s (f j) ≤ c j  ⊢ (nm s fun x => ∑ j ∈ ∅, f j x) ≤ ∑ j ∈ ∅, c j
  | empty => exact nm_zero.le
  --> j : β;  h✝ : j ∉ t;  ih : (∀ j ∈ t, nm s (f j) ≤ c j) → (nm s fun x => ∑ j ∈ t, f j x) ≤ ∑ j ∈ t, c j
  --> h : ∀ j_1 ∈ cons j t h✝, nm s (f j_1) ≤ c j_1
  --> ⊢ (nm s fun x => ∑ j ∈ cons j t h✝, f j x) ≤ ∑ j ∈ cons j t h✝, c j
  | cons j t _ ih => simp only [sum_cons, forall_mem_cons] at *; /-> h : nm s (f j) ≤ c j ∧ ∀ x ∈ t, nm s (f x) ≤ c x  ⊢ (nm s fun x => f j x + ∑ j ∈ t, f j x) ≤ c j + ∑ j ∈ t, c j -/ exact nm_add h.1 (ih h.2) fun _ _ => rfl
lemma nm_const (p : 0 ≤ c) (h : ∀ i ∈ s, |f i| ≤ c) : nm s f ≤ c * √s.card := nm_le.2 ⟨by positivity, by
  --> ⊢ ∑ i ∈ s, f i ^ 2 ≤ (c * √↑(#s)) ^ 2
  simpa [mul_pow, mul_comm] using sum_le_sum fun i hi => pow_le_pow_left₀ (abs_nonneg _) (h i hi) 2⟩
lemma nm_comp {g : β → ℝ} (φ : α → β) (i : Set.InjOn φ s) (h : ∀ i ∈ s, φ i ∈ t) : nm s (fun i => g (φ i)) ≤ nm t g := by
  classical
  refine Real.sqrt_le_sqrt ?_; rw [← sum_image (f := (g · ^ 2)) i]; gcongr; /-> ⊢ image φ s ⊆ t -/ exact image_subset_iff.2 h
lemma nm_mul {u v : Finset γ} (h : u ⊆ v) {A : α × γ → ℝ} {B : β × γ → ℝ} {a b} (p : nm (s ×ˢ v) A ≤ a) (q : nm (t ×ˢ v) B ≤ b) :
    nm (s ×ˢ t) (fun p => ∑ k ∈ u, A (p.1, k) * B (p.2, k)) ≤ a * b := by
  simp only [nm_le, sum_product] at *
  --> p : 0 ≤ a ∧ ∑ x ∈ s, ∑ y ∈ v, A (x, y) ^ 2 ≤ a ^ 2
  --> q : 0 ≤ b ∧ ∑ x ∈ t, ∑ y ∈ v, B (x, y) ^ 2 ≤ b ^ 2
  --> ⊢ 0 ≤ a * b ∧ ∑ x ∈ s, ∑ x_1 ∈ t, (∑ x_2 ∈ u, A (x, x_2) * B (x_1, x_2)) ^ 2 ≤ (a * b) ^ 2
  refine ⟨mul_nonneg p.1 q.1, ?_⟩
  --> ⊢ ∑ x ∈ s, ∑ x_1 ∈ t, (∑ x_2 ∈ u, A (x, x_2) * B (x_1, x_2)) ^ 2 ≤ (a * b) ^ 2
  grw [mul_pow, ← p.2, ← q.2, sum_mul_sum]
  --> ⊢ … ≤ ∑ i ∈ s, ∑ j ∈ t, (∑ y ∈ v, A (i, y) ^ 2) * ∑ y ∈ v, B (j, y) ^ 2
  gcongr; grw [sum_mul_sq_le_sq_mul_sq]; /-> x✝ : α;  a✝¹ : x✝ ∈ s;  x : β;  a✝ : x ∈ t  ⊢ (∑ i ∈ u, A (x✝, i) ^ 2) * ∑ i ∈ u, B (x, i) ^ 2 ≤ (∑ y ∈ v, A (x✝, y) ^ 2) * ∑ y ∈ v, B (x, y) ^ 2 -/ gcongr

attribute [irreducible] nm
lemma ok {p : Prop} {_ : Decidable p} : (if p then 1 else 0) = 1 ↔ p := by simp
lemma span {a b x : ℕ} {P : ℕ → Prop} (h : ∀ i < b - a, P (a + i)) (m : x ∈ Ico a b) : P x := by
  rw [mem_Ico] at m; /-> m : a ≤ x ∧ x < b -/ exact Nat.add_sub_of_le m.1 ▸ h _ (by omega)
lemma sum_groups {st : ℕ → ℕ} (m : Monotone st) (f : ℕ → ℝ) (a b) : ∑ g ∈ Ico a b, ∑ x ∈ Ico (st g) (st (g + 1)), f x = ∑ x ∈ Ico (st a) (st b), f x := by
  rcases le_total b a with h | h; /-> h : b ≤ a -/ simp [h, m h]
  --> h : a ≤ b
  induction b, h using Nat.le_induction with
  --> ⊢ ∑ g ∈ Ico a a, ∑ x ∈ Ico (st g) (st (g + 1)), f x = ∑ x ∈ Ico (st a) (st a), f x
  | base => simp
  --> ih : ∑ g ∈ Ico a b, ∑ x ∈ Ico (st g) (st (g + 1)), f x = ∑ x ∈ Ico (st a) (st b), f x
  --> ⊢ ∑ g ∈ Ico a (b + 1), ∑ x ∈ Ico (st g) (st (g + 1)), f x = ∑ x ∈ Ico (st a) (st (b + 1)), f x
  | succ b h ih => rw [sum_Ico_succ_top h, ih, sum_Ico_consecutive _ (m h) (m b.le_succ)]

end
end Fi

end

section -- Pr.Main



/-! Frobenius norms from random probes. See notes/chance.md. -/
namespace Pr
noncomputable section
open Finset Real MeasureTheory ProbabilityTheory Chance Numerics
open ENNReal (ofReal)
open Complex (I)


def dot (e : Draw) (h m : ℕ) (f : ℕ → ℝ) : ℝ := ∑ a ∈ range m, f a * (p_z e h a - h)
def coin (k : ℕ) : ℝ := ((k + 1) / 2 : ℕ) - 1

theorem z_le (e : Draw) (h a : ℕ) : p_z e h a ≤ 2 * h :=
  (sum_le_card_nsmul _ _ 2 fun i _ => by have := randint_lt e (i + h * a) four_pos; omega).trans (by simp [mul_comm])
theorem abs_z_le (e : Draw) (h a : ℕ) : |(p_z e h a - h : ℝ)| ≤ h := by
  have := z_le e h a; rify at this; rw [abs_le]; /-> this : ↑(p_z e h a) ≤ 2 * ↑h  ⊢ -↑h ≤ ↑(p_z e h a) - ↑h ∧ ↑(p_z e h a) - ↑h ≤ ↑h -/ exact ⟨by simp, by linarith⟩

lemma dot_coin (e h m f) : dot e h m f = ∑ p ∈ range m ×ˢ range h, f p.1 * coin (randint e (p.2 + h * p.1) 4) := by
  simp [dot, sum_product, ← Finset.mul_sum, coin, p_z]
@[fun_prop] lemma measurable_dot {e : Draw → Draw} {f : Draw → ℕ → ℝ} (he : Measurable e) (hf : ∀ a, Measurable (f · a)) (h m) :
    Measurable fun d => dot (e d) h m (f d) := by simp only [dot_coin]; /-> ⊢ Measurable fun d => ∑ p ∈ range m ×ˢ range h, f d p.1 * coin (randint (e d) (p.2 + h * p.1) 4) -/ fun_prop

lemma int_randint (f : ℕ → ℂ) (j) : ∫ d, f (randint d j 4) ∂law = ∑ k ∈ range 4, (1 / 4 : ℝ) • f k := by
  have m (k) : MeasurableSet {d | randint d j 4 = k} := measurable_randint j 4 (measurableSet_singleton k)
  trans ∫ d, ∑ k ∈ range 4, {d | randint d j 4 = k}.indicator (fun _ => f k) d ∂law
  --> ⊢ … = ∫ (d : Draw), ∑ k ∈ range 4, {d | randint d j 4 = k}.indicator (fun x => f k) d ∂law
  · simp [Set.indicator_apply, randint_lt]
  --> ⊢ ∫ (d : Draw), ∑ k ∈ range 4, {d | randint d j 4 = k}.indicator (fun x => f k) d ∂law = ∑ k ∈ range 4, (1 / 4) • f k
  rw [integral_finsetSum _ fun k _ => (integrable_const _).indicator (m k)]
  --> ⊢ ∑ i ∈ range 4, ∫ (a : Draw), {d | randint d j 4 = i}.indicator (fun x => f i) a ∂law = ∑ k ∈ range 4, (1 / 4) • f k
  exact sum_congr rfl fun k hk => by rw [integral_indicator_const _ (m k), law_randint j (mem_range.1 hk)]; /-> k : ℕ;  hk : k ∈ range 4  ⊢ (1 / ↑4) • f k = (1 / 4) • f k -/ rfl

lemma char_dot (h m) (f : ℕ → ℝ) (g : ℝ) :
    ∫ e, Complex.exp (I * (2 * dot e h m f) * g) ∂law = (∏ a ∈ range m, (cos (g * f a) ^ 2) ^ h : ℝ) := by
  let c (a k : ℕ) := Complex.exp (I * (2 * (f a * coin k)) * g)
  have i : iIndepFun (fun j d => randint d j 4) law := indep_uniform.comp (fun _ u => ⌊(4 : ℕ) * u⌋₊ % 4)
    fun _ => (measurable_from_nat (f := … (left out)
  have i := (i.precomp (Fin.val_injective.comp (@finProdFinEquiv m h).injective)).integral_fun_prod_comp
    (f := fun p => c p.1) (by fun_prop) fun _ => measurable_from_nat.aestronglyMeasurable
  --> i : ∫ (ω : Draw), ∏ i, c (↑i.1) (randint ω ((Fin.val ∘ ⇑finProdFinEquiv) i) 4) ∂law = ∏ i, ∫ (ω : Draw), c (↑i.1) (randint ω ((Fin.val ∘ ⇑finProdFinEquiv) i) 4) ∂law
  have e (a j) : ∫ d, c a (randint d j 4) ∂law = Complex.cos (g * f a) ^ 2 := by
    rw [int_randint, Complex.cos_sq]; norm_num [sum_range_succ, c, coin, Complex.cos]; /-> ⊢ 1 / 4 * Complex.exp (-(I * (2 * ↑(f a)) * ↑g)) + 1 / 4 + 1 / 4 + 1 / 4 * Complex.exp (I * (2 * ↑(f a)) * ↑g) = 1 / 2 + (Complex.exp (2 * (↑g * ↑(f a)) * I) + Complex.exp (-(2 * (↑g * ↑(f a)) * I))) / 2 / 2 -/ ring_nf
  simp only [e] at i
  --> i : … = ∏ x, Complex.cos (↑g * ↑(f ↑x.1)) ^ 2
  simpa [dot_coin, sum_product, sum_range, prod_range, Fintype.prod_prod_type, Finset.mul_sum, Finset.sum_mul, Complex.exp_sum, c] using i

lemma exp_sq_eq (x : ℝ) : (exp (-x ^ 2) : ℂ) = ∫ g : ℝ, (exp (-g ^ 2) / √π : ℝ) * Complex.exp (I * (2 * x) * g) := by
  have e : (π : ℂ) ^ (1 / 2 : ℂ) = √π := by simp [sqrt_eq_rpow, Complex.ofReal_cpow pi_pos.le]
  have := congr($(fourierIntegral_gaussian (b := 1) one_pos (2 * x)) / (√π : ℂ))
  --> this : (∫ (x_1 : ℝ), Complex.exp (I * (2 * ↑x) * ↑x_1) * Complex.exp (-1 * ↑x_1 ^ 2)) / ↑√π = (↑π / 1) ^ (1 / 2) * Complex.exp (-(2 * ↑x) ^ 2 / (4 * 1)) / ↑√π
  rw [← integral_div, div_one, e, mul_div_cancel_left₀ _ (by norm_cast; positivity)] at this
  --> this : ∫ (a : ℝ), Complex.exp (I * (2 * ↑x) * ↑a) * Complex.exp (-1 * ↑a ^ 2) / ↑√π = …
  convert this.symm using 3 <;> push_cast <;> first | rfl | ring_nf

lemma lint_dot (h m f) : ∫⁻ e, ofReal (exp (-dot e h m f ^ 2)) ∂law ≤
    ∫⁻ g, ofReal (exp (-g ^ 2) / √π * ∏ a ∈ range m, (cos (g * f a) ^ 2) ^ h) := by
  have i : Integrable fun g => exp (-g ^ 2) / √π := by simpa using (integrable_exp_neg_mul_sq one_pos).div_const √π
  have : ∫ e, exp (-dot e h m f ^ 2) ∂law = ∫ g, exp (-g ^ 2) / √π * ∏ a ∈ range m, (cos (g * f a) ^ 2) ^ h := by
    rw [← Complex.ofReal_inj, ← integral_complex_ofReal, ← integral_complex_ofReal]
    --> ⊢ ∫ (x : Draw), ↑(rexp (-dot x h m f ^ 2)) ∂law = ∫ (x : ℝ), ↑(rexp (-x ^ 2) / √π * ∏ a ∈ range m, (cos (x * f a) ^ 2) ^ h)
    simp only [exp_sq_eq, Complex.ofReal_mul, ← char_dot, ← integral_const_mul]
    --> ⊢ ∫ (x : Draw), ∫ (g : ℝ), ↑(rexp (-g ^ 2) / √π) * Complex.exp (I * (2 * ↑(dot x h m f)) * ↑g) ∂law = ∫ (x : ℝ), ∫ (a : Draw), ↑(rexp (-x ^ 2) / √π) * Complex.exp (I * (2 * ↑(dot a h m f)) * ↑x) ∂law
    have i := (i.ofReal (𝕜 := ℂ)).comp_snd law
    --> i : Integrable (fun x => ↑(rexp (-x.2 ^ 2) / √π)) (law.prod ℙ)
    exact integral_integral_swap (i.mul_bdd (c := 1)
      (Measurable.aestronglyMeasurable (by simp only [dot_coin]; fun_prop)) (.of_forall (by simp [Complex.norm_exp])))
  rw [← ofReal_integral_eq_lintegral_ofReal (.of_bound (Measurable.aestronglyMeasurable (by fun_prop)) 1
    (.of_forall (by simp [sq_nonneg]))) (.of_forall fun _ => by positivity), this]
  --> ⊢ ofReal (∫ (g : ℝ), rexp (-g ^ 2) / √π * …) ≤ ∫⁻ (g : ℝ), ofReal (rexp (-g ^ 2) / √π * ∏ a ∈ range m, (cos (g * f a) ^ 2) ^ h)
  grw [ofReal_le_enorm, enorm_integral_le_lintegral_enorm]
  --> ⊢ ∫⁻ (a : ℝ), ‖rexp (-a ^ 2) / √π * ∏ a_1 ∈ range m, (cos (a * f a_1) ^ 2) ^ h‖ₑ ≤ …
  exact lintegral_mono fun g => (enorm_of_nonneg (by positivity)).le

lemma w_pos (h j) : 0 ≤ p_w h j := by
  unfold p_w; split_ifs <;> try positivity
  --> h✝² : ¬h = 0;  h✝¹ : ¬j = 0;  h✝ : ¬j < p_top h
  --> ⊢ 0 ≤ 2 / (1 - rexp (-↑(2 * j + 1) / ↑h)) * rexp (-↑(j ^ 2) / ↑h) / √(π * ↑h)
  have : 0 ≤ 1 - exp (-(2 * j + 1 : ℕ) / h) := by rw [sub_nonneg, exp_le_one_iff, neg_div, neg_nonpos]; /-> ⊢ 0 ≤ ↑(2 * j + 1) / ↑h -/ positivity
  positivity

def mix (h : ℕ) (Φ : ℝ → ℝ) (y : ℝ) : ℝ := ∑ j ∈ range (p_top h + 1), p_w h j * Φ ((j ^ 2 : ℕ) * y)
lemma CM.mix {Φ} (c : CM Φ) (h) : CM (mix h Φ) := .sum (fun j => (const (w_pos h j)).mul (c.scale (by positivity))) _

theorem dom1 (h m) (f : ℕ → ℝ) : Dom (dot · h m f ^ 2) (∑ a ∈ range m, f a ^ 2) (mix h fun y => exp (-y)) := by
  refine ⟨by fun_prop, fun _ => sq_nonneg _, by positivity, fun x hx => ?_⟩
  --> x : ℝ;  hx : 0 ≤ x
  --> ⊢ ∫⁻ (d : Draw), ofReal (rexp (-(x * dot d h m f ^ 2))) ∂law ≤ ofReal (mix h (fun y => rexp (-y)) (x * ∑ a ∈ range m, f a ^ 2))
  rcases h.eq_zero_or_pos with rfl | h0
  --> ⊢ ∫⁻ (d : Draw), ofReal (rexp (-(x * dot d 0 m f ^ 2))) ∂law ≤ ofReal (mix 0 (fun y => rexp (-y)) (x * ∑ a ∈ range m, f a ^ 2))
  · rw [mix, sum_range_succ']; simp [dot_coin, p_w]; /-> ⊢ 0 ≤ ∑ x_1 ∈ range (p_top 0), rexp (-((↑x_1 + 1) ^ 2 * (x * ∑ a ∈ range m, f a ^ 2))) -/ positivity
  --> h0 : h > 0
  have e (d) : x * dot d h m f ^ 2 = dot d h m (√x * f ·) ^ 2 := by simp [dot, mul_assoc, ← Finset.mul_sum, mul_pow, hx]
  simp only [e]
  --> ⊢ ∫⁻ (d : Draw), ofReal (rexp (-(dot d h m fun x_1 => √x * f x_1) ^ 2)) ∂law ≤ …
  grw [lint_dot, lint_prod_cos _ _ h0 (F := x * ∑ a ∈ range m, f a ^ 2) (by simp [mul_pow, hx, Finset.mul_sum]),
    tsum_gauss_le (h := h) (J := p_top h) (by positivity) (le_add_of_nonneg_right (by positivity)) (by simp [p_top]), sum_div, mix]
  --> ⊢ ofReal (∑ i ∈ range (p_top h + 1), mult (p_top h) (↑h) i * rexp (-((↑h)⁻¹ + x * ∑ a ∈ range m, f a ^ 2) * ↑i ^ 2) / √(π * ↑h)) ≤ ofReal (∑ j ∈ range (p_top h + 1), p_w h j * rexp (-(↑(j ^ 2) * (x * ∑ a ∈ range m, f a ^ 2))))
  gcongr 2 with j; rw [p_w, if_neg h0.ne', mult, neg_add _⁻¹, add_mul, exp_add]; push_cast; apply le_of_eq; /-> j : ℕ;  a✝ : j ∈ range (p_top h + 1)  ⊢ (if j = 0 then 1 else if j < p_top h then 2 else 2 / (1 - rexp (-(2 * ↑j + 1) / ↑h))) * (rexp (-(↑h)⁻¹ * ↑j ^ 2) * rexp (-(x * ∑ a ∈ range m, f a ^ 2) * ↑j ^ 2)) / √(π * ↑h) = (if j = 0 then 1 else if j < p_top h then 2 else 2 / (1 - rexp (-(2 * ↑j + 1) / ↑h))) * rexp (-↑j ^ 2 / ↑h) / √(π * ↑h) * rexp (-(↑j ^ 2 * (x * ∑ a ∈ range m, f a ^ 2))) -/ ring_nf

section
variable (k n1 h1 m1 n2 h2 m2 n3 h3 m3 n4 h4 m4 : ℕ)
lemma phi_zero : p_phi 0 n1 h1 n2 h2 n3 h3 n4 h4 = fun y => exp (-y) := by ext; rw [p_phi]; /-> x✝ : ℝ  ⊢ (if 0 = 0 then rexp (-x✝) else (∑ j ∈ range (p_top h1 + 1), p_w h1 j * p_phi (0 - 1) n2 h2 n3 h3 n4 h4 0 0 (↑(j ^ 2) * x✝)) ^ n1) = rexp (-x✝) -/ rfl
lemma phi_succ : p_phi (k + 1) n1 h1 n2 h2 n3 h3 n4 h4 = (mix h1 (p_phi k n2 h2 n3 h3 n4 h4 0 0) · ^ n1) := by ext; rw [p_phi]; /-> x✝ : ℝ  ⊢ (if k + 1 = 0 then rexp (-x✝) else (∑ j ∈ range (p_top h1 + 1), p_w h1 j * p_phi (k + 1 - 1) n2 h2 n3 h3 n4 h4 0 0 (↑(j ^ 2) * x✝)) ^ n1) = mix h1 (p_phi k n2 h2 n3 h3 n4 h4 0 0) x✝ ^ n1 -/ rfl

/-- A design for the tensors `ι → ℝ`, whose squared norm is the sum over `s`. -/
structure Design {ι : Type} (s : Finset ι) (T : (ι → ℝ) → Draw → ℝ) (Φ : ℝ → ℝ) : Prop where
  cm : CM Φ
  meas : ∀ (e : Draw → Draw) (A : Draw → ι → ℝ), Measurable e → (∀ i, Measurable (A · i)) → Measurable fun d => T (A d) (e d)
  dom : ∀ A, Dom (T A) (∑ i ∈ s, A i ^ 2) Φ

lemma design1 : Design (range m1) (fun A e => dot e h1 m1 A ^ 2) (mix h1 fun y => exp (-y)) :=
  ⟨CM.base.mix _, by fun_prop, dom1 _ _⟩
lemma Design.node {ι : Type} [Nonempty ι] {s : Finset ι} {T Φ} (D : Design s T Φ) (h m n : ℕ) : Design (range m ×ˢ s)
    (fun A e => ∑ j ∈ range n, T (fun i => dot e h m fun a => A (a, i)) (part e j)) (mix h (Φ · ^ n)) :=
  ⟨(D.cm.pow n).mix h, fun e A _ _ => Finset.measurable_fun_sum _ fun _ _ => D.meas _ _ (by fun_prop) (by fun_prop), fun A => by
    --> ⊢ Dom (fun e => ∑ j ∈ range n, T (fun i => dot e h m fun a => A (a, i)) (part e j)) (∑ i ∈ range m ×ˢ s, A i ^ 2) (mix h fun x => Φ x ^ n)
    rw [sum_product_right]
    --> ⊢ Dom … (∑ y ∈ s, ∑ x ∈ range m, A (x, y) ^ 2) (mix h fun x => Φ x ^ n)
    exact (Dom.sum s fun i => dom1 h m _).node (w_pos h) D.cm (fun _ => D.dom _)
      (fun _ => D.meas _ _ (by fun_prop) (by fun_prop)) (fun _ _ => rfl) n⟩
end

variable {P : Draw → Prop} (hP : (1 : ℝ) / 10 ^ 9 < law.real {d | P d}) {ι : Type}
include hP

lemma Design.test {κ : Type} {t : Finset κ} {T Φ} (D : Design t T Φ) {k n1 h1 n2 h2 n3 h3 n4 h4} (s : Finset ι) (A : ι → κ → ℝ)
    (e : p_phi k n1 h1 n2 h2 n3 h3 n4 h4 = (Φ · ^ n1)) : ∃ d, P d ∧
    p_k k n1 h1 n2 h2 n3 h3 n4 h4 * ∑ i ∈ s, ∑ a ∈ t, A i a ^ 2 ≤ ∑ j ∈ range n1, ∑ i ∈ s, T (A i) (part d j) := by
  refine Dom.test (Φ := p_phi k n1 h1 n2 h2 n3 h3 n4 h4) hP ?_ (exp_pos _)
  --> ⊢ Dom (fun d => …) (∑ i ∈ s, ∑ a ∈ t, A i a ^ 2) (p_phi k n1 h1 n2 h2 n3 h3 n4 h4)
  rw [e]; refine Dom.rep (X := fun d => ∑ i ∈ s, T (A i) d) ?_ D.cm _
  --> ⊢ Dom (fun d => ∑ i ∈ s, T (A i) d) (∑ i ∈ s, ∑ a ∈ t, A i a ^ 2) Φ
  rcases isEmpty_or_nonempty ι with _ | _
  --> h✝ : IsEmpty ι
  · rw [s.eq_empty_of_isEmpty]; /-> ⊢ Dom (fun d => ∑ i ∈ ∅, T (A i) d) (∑ i ∈ ∅, ∑ a ∈ t, A i a ^ 2) Φ -/ exact (D.dom 0).zero
  --> h✝ : Nonempty ι
  · exact .sum s fun _ => D.dom _

theorem test1 (n h m : ℕ) (s : Finset ι) (A : ι → ℕ → ℝ) : ∃ d, P d ∧
    p_k1 n h * ∑ i ∈ s, ∑ a ∈ range m, A i a ^ 2 ≤ ∑ j ∈ range n, ∑ i ∈ s, (dot (part d j) h m fun a => A i a) ^ 2 :=
  (design1 h m).test hP s A (by simp only [phi_succ, phi_zero])

theorem test2 (n1 h1 m1 n2 h2 m2 : ℕ) (s : Finset ι) (A : ι → ℕ → ℕ → ℝ) : ∃ d, P d ∧
    p_k2 n1 h1 n2 h2 * ∑ i ∈ s, ∑ a ∈ range m1, ∑ b ∈ range m2, A i a b ^ 2 ≤ ∑ j1 ∈ range n1, ∑ j2 ∈ range n2, ∑ i ∈ s,
      (dot (part (part d j1) j2) h2 m2 fun b => dot (part d j1) h1 m1 fun a => A i a b) ^ 2 := by
  simpa only [sum_product, sum_comm (s := s), p_k2] using
    @Design.test _ hP _ _ _ _ _ ((design1 h2 m2).node h1 m1 n2) 2 n1 h1 n2 h2 0 0 0 0 s (fun i p => A i p.1 p.2) (by simp only [phi_succ, phi_zero])

theorem test3 (n1 h1 m1 n2 h2 m2 n3 h3 m3 : ℕ) (s : Finset ι) (A : ι → ℕ → ℕ → ℕ → ℝ) : ∃ d, P d ∧
    p_k3 n1 h1 n2 h2 n3 h3 * ∑ i ∈ s, ∑ a ∈ range m1, ∑ b ∈ range m2, ∑ c ∈ range m3, A i a b c ^ 2 ≤
      ∑ j1 ∈ range n1, ∑ j2 ∈ range n2, ∑ j3 ∈ range n3, ∑ i ∈ s, (dot (part (part (part d j1) j2) j3) h3 m3 fun c =>
        dot (part (part d j1) j2) h2 m2 fun b => dot (part d j1) h1 m1 fun a => A i a b c) ^ 2 := by
  simpa only [sum_product, sum_comm (s := s), p_k3] using
    @Design.test _ hP _ _ _ _ _ (((design1 h3 m3).node h2 m2 n3).node h1 m1 n2) 3 n1 h1 n2 h2 n3 h3 0 0 s
      (fun i p => A i p.1 p.2.1 p.2.2) (by simp only [phi_succ, phi_zero])

theorem test4 (n1 h1 m1 n2 h2 m2 n3 h3 m3 n4 h4 m4 : ℕ) (s : Finset ι) (A : ι → ℕ → ℕ → ℕ → ℕ → ℝ) : ∃ d, P d ∧
    p_k4 n1 h1 n2 h2 n3 h3 n4 h4 * ∑ i ∈ s, ∑ a ∈ range m1, ∑ b ∈ range m2, ∑ c ∈ range m3, ∑ e ∈ range m4, A i a b c e ^ 2 ≤
      ∑ j1 ∈ range n1, ∑ j2 ∈ range n2, ∑ j3 ∈ range n3, ∑ j4 ∈ range n4, ∑ i ∈ s,
        (dot (part (part (part (part d j1) j2) j3) j4) h4 m4 fun e => dot (part (part (part d j1) j2) j3) h3 m3 fun c =>
          dot (part (part d j1) j2) h2 m2 fun b => dot (part d j1) h1 m1 fun a => A i a b c e) ^ 2 := by
  simpa only [sum_product, sum_comm (s := s), p_k4] using
    @Design.test _ hP _ _ _ _ _ ((((design1 h4 m4).node h3 m3 n4).node h2 m2 n3).node h1 m1 n2) 4 n1 h1 n2 h2 n3 h3 n4 h4 s
      (fun i p => A i p.1 p.2.1 p.2.2.1 p.2.2.2) (by simp only [phi_succ, phi_zero])

omit hP in
/-- The last step: `h` comes from a test, and `lt` from the assertion. -/
theorem le_of_test {k F S B : ℝ} (h : k * F ≤ S) (lt : S < k * B) (hS : autoParam ( 0 ≤ S ) _root_.TopCat.Presheaf.restrictOpen._auto_1) (hB : autoParam ( 0 ≤ B ) _root_.TopCat.Presheaf.restrictOpen._auto_1) :
    F ≤ B := le_of_mul_le_mul_left (h.trans lt.le) (pos_of_mul_pos_left (hS.trans_lt lt) hB)

end
end Pr

end

section -- Wh.Dot

/-! Packed rows and their dot products. -/
namespace Wh
noncomputable section
open Finset Numerics


def Has (sw : ℕ) (A : ℕ → ℕ) (p m : ℕ) (x : ℕ → ℤ) : Prop := ∀ k < 4 * m, ∃ a b, a ≤ 33554432 ∧ b ≤ 33554432 ∧
  A (4 * p + k) = a + 68719476736 * b ∧ x (2 * k + sw) = sv a ∧ x (2 * k + (1 - sw)) = sv b
def cor (A : ℕ → ℕ) (p m : ℕ) : ℕ := ∑ k ∈ range (4 * m), w_records.tile.one (A (4 * p + k))
lemma cor_add (A p m n) : cor A p (m + n) = cor A p m + cor A (p + m) n := by simp only [cor, mul_add, sum_range_add, add_assoc]
lemma unpack {a} (h : a ≤ 33554432) (b) : (a + 68719476736 * b) / 68719476736 = b ∧ (a + 68719476736 * b) % 268435456 = a ∧
    (a + 68719476736 * b) % 4294967296 = a := by omega
lemma sqr (x : ℕ) : ((x * x + 281474976710656 - 33554432 * x : ℕ) : ℝ) = sv x ^ 2 := by
  rw [Nat.cast_sub (by linarith [two_mul_le_add_sq x 16777216]), sv]; push_cast; /-> ⊢ ↑x * ↑x + 281474976710656 - 33554432 * ↑x = (↑x - 16777216) ^ 2 -/ ring
lemma sum_8 {M : Type*} [AddCommMonoid M] (f : ℕ → M) (m) : ∑ i ∈ range (8 * m), f i = ∑ k ∈ range (4 * m), (f (2 * k) + f (2 * k + 1)) := by
  rw [← Kn.sum_pairs, ← mul_assoc]; /-> ⊢ ∑ i ∈ range (8 * m), f i = ∑ i ∈ range (2 * 4 * m), f i -/ rfl
lemma Has.sub {sw A p m x} (h : Has sw A p m x) (b n) (l : b + n ≤ m) : Has sw A (p + b) n fun i => x (8 * b + i) := fun k hk => by
  --> ⊢ ∃ a b_1, a ≤ 33554432 ∧ b_1 ≤ 33554432 ∧ A (4 * (p + b) + k) = a + 68719476736 * b_1 ∧ (fun i => x (8 * b + i)) (2 * k + sw) = sv a ∧ (fun i => x (8 * b + i)) (2 * k + (1 - sw)) = sv b_1
  simpa only [mul_add, add_assoc, ← mul_assoc, Nat.reduceMul] using h (4 * b + k) (by omega)
lemma Has.win {A B p q m x y} (a : Has 0 A p m x) (b : Has 1 B q m y) :
    ∑ i ∈ range (8 * m), x i * y i = Kn.win A (4 * p) B (4 * q) m + 2 ^ 51 * m - cor A p m - cor B q m := by
  rw [sum_8, Kn.win_eq, show 2 ^ 51 * m = ∑ _ ∈ range (4 * m), (2 : ℤ) ^ 49 by simp; /-> ⊢ 2251799813685248 * ↑m = 4 * ↑m * 562949953421312 -/ ring]
  --> ⊢ ∑ k ∈ range (4 * m), (x (2 * k) * y (2 * k) + x (2 * k + 1) * y (2 * k + 1)) = ↑(∑ k ∈ range (4 * m), Kn.cross (A (4 * p + k) + B (4 * q + k))) + ∑ x ∈ range (4 * m), 2 ^ 49 - ↑(cor A p m) - ↑(cor B q m)
  simp only [cor, Nat.cast_sum, ← sum_add_distrib, ← sum_sub_distrib]
  --> ⊢ … = ∑ x ∈ range (4 * m), (↑(Kn.cross (A (4 * p + x) + B (4 * q + x))) + 2 ^ 49 - ↑(w_records.tile.one (A (4 * p + x))) - ↑(w_records.tile.one (B (4 * q + x))))
  refine sum_rw fun k hk => ?_
  --> k : ℕ;  hk : k < 4 * m
  --> ⊢ x (2 * k) * y (2 * k) + x (2 * k + 1) * y (2 * k + 1) = ↑(Kn.cross (A (4 * p + k) + B (4 * q + k))) + 2 ^ 49 - ↑(w_records.tile.one (A (4 * p + k))) - ↑(w_records.tile.one (B (4 * q + k)))
  obtain ⟨a, a', la, -, ea, x0, x1⟩ := a k hk
  --> a a' : ℕ;  la : a ≤ 33554432;  ea : A (4 * p + k) = a + 68719476736 * a';  x0 : x (2 * k + 0) = sv a
  --> x1 : x (2 * k + (1 - 0)) = sv a'
  obtain ⟨b, b', lb, -, eb, y1, y0⟩ := b k hk
  --> b b' : ℕ;  lb : b ≤ 33554432;  eb : B (4 * q + k) = b + 68719476736 * b';  y1 : y (2 * k + 1) = sv b
  --> y0 : y (2 * k + (1 - 1)) = sv b'
  simp only [add_zero, Nat.sub_zero, Nat.sub_self] at x0 x1 y0
  --> x1 : x (2 * k + 1) = sv a';  x0 : x (2 * k) = sv a;  y0 : y (2 * k) = sv b'
  simp only [ea, eb, x0, x1, y0, y1, w_records.tile.one, unpack la, unpack lb, sv]
  --> ⊢ (↑a - 2 ^ 24) * (↑b' - 2 ^ 24) + (↑a' - 2 ^ 24) * (↑b - 2 ^ 24) = ↑(Kn.cross (a + 68719476736 * a' + (b + 68719476736 * b'))) + 2 ^ 49 - ↑(a' * a + 16777216 * (a' + a)) - ↑(b' * b + 16777216 * (b' + b))
  rw [← Kn.pack, ← Kn.pack, Kn.cross_pack (by omega)]; push_cast; /-> ⊢ (↑a - 16777216) * (↑b' - 16777216) + (↑a' - 16777216) * (↑b - 16777216) = (↑a' + ↑b') * (↑a + ↑b) + 562949953421312 - (↑a' * ↑a + 16777216 * (↑a' + ↑a)) - (↑b' * ↑b + 16777216 * (↑b' + ↑b)) -/ ring
lemma Has.ssq {sw A p m x} (h : Has sw A p m x) (l : sw < 2) :
    ∑ i ∈ range (8 * m), (x i : ℝ) ^ 2 = (∑ k ∈ range (4 * m), w_pack.ssq.one (A (4 * p + k)) : ℕ) := by
  rw [sum_8, Nat.cast_sum]; refine sum_rw fun k hk => ?_
  --> k : ℕ;  hk : k < 4 * m  ⊢ ↑(x (2 * k)) ^ 2 + ↑(x (2 * k + 1)) ^ 2 = ↑(w_pack.ssq.one (A (4 * p + k)))
  obtain ⟨a, b, la, -, e, x0, x1⟩ := h k hk
  --> a b : ℕ;  la : a ≤ 33554432;  e : A (4 * p + k) = a + 68719476736 * b;  x0 : x (2 * k + sw) = sv a
  --> x1 : x (2 * k + (1 - sw)) = sv b
  simp only [e, w_pack.ssq.one, unpack la, Nat.cast_add, sqr, ← x0, ← x1]
  --> ⊢ ↑(x (2 * k)) ^ 2 + ↑(x (2 * k + 1)) ^ 2 = ↑(x (2 * k + sw)) ^ 2 + ↑(x (2 * k + (1 - sw))) ^ 2
  interval_cases sw; rfl; /-> h : Has 1 A p m x;  l : 1 < 2;  x0 : x (2 * k + 1) = sv a;  x1 : x (2 * k + (1 - 1)) = sv b  ⊢ ↑(x (2 * k)) ^ 2 + ↑(x (2 * k + 1)) ^ 2 = ↑(x (2 * k + 1)) ^ 2 + ↑(x (2 * k + (1 - 1))) ^ 2 -/ exact add_comm ..
lemma abs_dot_le {x y : ℕ → ℤ} {a b} (n) (h : ∀ i, |x i| ≤ a) (k : ∀ i, |y i| ≤ b) : |∑ i ∈ range n, x i * y i| ≤ n * (a * b) := by
  grw [abs_sum_le_sum_abs, sum_le_card_nsmul _ _ (a * b) fun i _ => abs_mul (x i) _ ▸ mul_le_mul_of_nonneg' (h i) (k i) (abs_nonneg _) ((abs_nonneg _).trans (h i))]; /-> ⊢ #(range n) • (a * b) ≤ ↑n * (a * b) -/ simp

structure Dig (f : ℕ → ℕ) (top low : ℕ) (x : ℤ) : Prop where
  eq e : sv (f e) = dg x e
  lt : 2 * |x| < 2 ^ top
  dvd : 2 ^ low ∣ x
structure Pack (sw n : ℕ) (dat roff rown off own top K size : ℕ → ℕ) (X : ℕ → ℕ → ℤ) : Prop where
  r : Ragged roff rown K
  o : Ragged off own fun r => if r + 1 < roff (rown r + 1) then size (rown r) else 0
  has {s k} : s < n → k < K s → Has sw dat (off (roff s + k)) (size s) fun i => dg (X s i) (top s - 24 * k)
  sum {s i} : s < n → i < 8 * size s → ∑ k ∈ range (K s), (dg (X s i) (top s - 24 * k) : ℝ) * 2 ^ (top s - 24 * k) = X s i * 2 ^ 24
  top s : 24 * K s ≤ top s + 23
  sw : sw < 2
section
variable {sw n s k : ℕ} {dat roff rown off own top K size : ℕ → ℕ} {X : ℕ → ℕ → ℤ} (P : Pack sw n dat roff rown off own top K size X)
include P
lemma Pack.succ (h : k < K s) : off (roff s + k + 1) = off (roff s + k) + size s + 1 := by rw [P.o.succ, if_pos (P.r.lt h), P.r.own h.le]
lemma Pack.owner {b} (h : k < K s) (l : b ≤ size s) : own (off (roff s + k) + b) = roff s + k := P.o.own (by rwa [if_pos (P.r.lt h), P.r.own h.le])
end
open w_pack in
lemma pack {sw n} {top K size : ℕ → ℕ} {limb : ℕ → ℕ → ℕ → ℕ} {X : ℕ → ℕ → ℤ} (low : ℕ → ℕ) (l : sw < 2) (e : ∀ s, K s = (top s - low s + 23) / 24)
    (h : ∀ s < n, ∀ i < 8 * size s, Dig (limb s i) (top s) (low s) (X s i)) :
    Pack sw n (dat sw top K size limb) (roff K) (rown K) (off K size) (own K size) top K size X := by
  have P : Pack sw 0 id (roff K) (rown K) (off K size) (own K size) top K size X := ⟨ragged _, ragged _, by simp, by simp, fun s => by rw [e]; omega, l⟩
  refine ⟨P.r, P.o, fun {s k} hs hk j hj => ?_, fun {s i} hs hi => by rw [e]; exact_mod_cast sum_dg (h s hs i hi).lt (h s hs i hi).dvd, P.top, l⟩
  --> s k : ℕ;  hs : s < n;  hk : k < K s;  j : ℕ;  hj : j < 4 * size s
  --> ⊢ ∃ a b, a ≤ 33554432 ∧ b ≤ 33554432 ∧ dat sw top K size limb (4 * off K size (roff K s + k) + j) = a + 68719476736 * b ∧ (fun i => dg (X s i) (top s - 24 * k)) (2 * j + sw) = sv a ∧ (fun i => dg (X s i) (top s - 24 * k)) (2 * j + (1 - sw)) = sv b
  have a i hi := (h s hs i hi).eq (top s - 24 * k)
  --> a : ∀ i < 8 * size s, sv (limb s i (top s - 24 * k)) = dg (X s i) (top s - 24 * k)
  have b i (hi : i < 8 * size s) : limb s i (top s - 24 * k) ≤ 33554432 := by
    have := le_of_abs_le (a i hi ▸ dg_le ..); unfold sv at this; /-> this : ↑(limb s i (top s - 24 * k)) - 2 ^ 24 ≤ 2 ^ 23 -/ omega
  refine ⟨_, _, b _ ?_, b _ ?_, ?_, (a _ (by omega)).symm, (a _ (by omega)).symm⟩; omega; /-> ⊢ 2 * j + (1 - sw) < 8 * size s -/ omega
  --> ⊢ … = limb s (2 * j + sw) (top s - 24 * k) + 68719476736 * limb s (2 * j + (1 - sw)) (top s - 24 * k)
  simp only [dat, Nat.mul_add_div four_pos, P.owner hk (show j / 4 ≤ _ by omega), P.r.own hk.le, P.succ hk, Nat.add_sub_cancel_left]
  --> ⊢ (if off K size (roff K s + k) + j / 4 + 1 < off K size (roff K s + k) + size s + 1 then … else 0) = limb s (2 * j + sw) (top s - 24 * k) + 68719476736 * limb s (2 * j + (1 - sw)) (top s - 24 * k)
  exact if_pos (by omega)

def six (F : ℕ → ℕ) (h : ℕ) : ℕ := ∑ c ∈ range 6, F (6 * h + c) * w_p2 (10 * c)
lemma six_eq (F h) : six F h = F (6 * h) + 1024 * (F (6 * h + 1) + 1024 * (F (6 * h + 2) + 1024 * (F (6 * h + 3) + 1024 * (F (6 * h + 4) + 1024 * F (6 * h + 5))))) := by
  simp only [six, sum_range_succ, w_p2]; /-> ⊢ ∑ c ∈ range 0, F (6 * h + c) * 2 ^ (10 * c) + F (6 * h + 0) * 2 ^ (10 * 0) + F (6 * h + 1) * 2 ^ (10 * 1) + F (6 * h + 2) * 2 ^ (10 * 2) + F (6 * h + 3) * 2 ^ (10 * 3) + F (6 * h + 4) * 2 ^ (10 * 4) + F (6 * h + 5) * 2 ^ (10 * 5) = … -/ ring_nf
lemma six_get {F : ℕ → ℕ} (l : ∀ c, F c < 1024) (h) {c} (k : c < 6) : six F h / w_p2 (10 * c) % 1024 = F (6 * h + c) := by
  rw [six_eq, w_p2, pow_mul, show 2 ^ 10 = 1024 from rfl]
  --> ⊢ (F (6 * h) + 1024 * (F (6 * h + 1) + 1024 * (F (6 * h + 2) + 1024 * (F (6 * h + 3) + 1024 * (F (6 * h + 4) + 1024 * F (6 * h + 5)))))) / 1024 ^ c % 1024 = F (6 * h + c)
  interval_cases c <;> simp only [pow_succ 1024, pow_zero, ← Nat.div_div_eq_div_mul] <;> simp [Nat.add_mul_div_left, Nat.div_eq_of_lt (l _), Nat.mod_eq_of_lt (l _)]

def cutoff (d : ℤ) (e p : ℕ) : ℤ := d.sign * (d.natAbs * 2 ^ e / 2 ^ p % 2 ^ 48 : ℕ)
lemma abs_sign_mul (d x : ℤ) : |d.sign * x| ≤ |x| := by rcases d with (_ | _) | _ <;> simp [Int.sign]
lemma cutoff_le (d e p) : |cutoff d e p| ≤ 2 ^ 48 := by grw [cutoff, abs_sign_mul, Nat.abs_cast]; /-> ⊢ ↑(d.natAbs * 2 ^ e / 2 ^ p % 2 ^ 48) ≤ 2 ^ 48 -/ omega
lemma cutoff_eq (d e p) : cutoff d e p = d.sign * (if e ≤ p then d.natAbs / 2 ^ (p - e) % 2 ^ 48 else d.natAbs % 2 ^ (48 - (e - p)) * 2 ^ (e - p) : ℕ) := by
  unfold cutoff; congr 2; split_ifs with h
  --> h : e ≤ p  ⊢ d.natAbs * 2 ^ e / 2 ^ p % 2 ^ 48 = d.natAbs / 2 ^ (p - e) % 2 ^ 48
  · rw [← pow_sub_mul_pow 2 h, Nat.mul_div_mul_right _ _ (by positivity)]
  --> h : ¬e ≤ p  ⊢ d.natAbs * 2 ^ e / 2 ^ p % 2 ^ 48 = d.natAbs % 2 ^ (48 - (e - p)) * 2 ^ (e - p)
  rw [← pow_sub_mul_pow 2 (not_le.1 h).le, ← mul_assoc, Nat.mul_div_cancel _ (by positivity)]
  --> ⊢ d.natAbs * 2 ^ (e - p) % 2 ^ 48 = d.natAbs % 2 ^ (48 - (e - p)) * 2 ^ (e - p)
  rcases le_total (e - p) 48 with l | l
  --> l : e - p ≤ 48
  · rw [← pow_sub_mul_pow 2 l, Nat.mul_mod_mul_right]
  --> l : 48 ≤ e - p
  · rw [Nat.mod_eq_zero_of_dvd ((pow_dvd_pow 2 l).mul_left _), Nat.sub_eq_zero_of_le l, pow_zero, Nat.mod_one, zero_mul]
lemma cutoff_zero {d e p} (l : |d| ≤ 2 ^ 59) (h : e + 60 ≤ p ∨ p + 48 ≤ e) : cutoff d e p = 0 := by
  rw [cutoff_eq]; split_ifs
  --> h✝ : e ≤ p  ⊢ d.sign * ↑(d.natAbs / 2 ^ (p - e) % 2 ^ 48) = 0
  · rw [Nat.div_eq_of_lt (lt_of_lt_of_le (by rw [abs_le] at l; omega) (Nat.pow_le_pow_right two_pos (show 60 ≤ _ by omega)))]; /-> ⊢ d.sign * ↑(0 % 2 ^ 48) = 0 -/ simp
  --> h✝ : ¬e ≤ p  ⊢ d.sign * ↑(d.natAbs % 2 ^ (48 - (e - p)) * 2 ^ (e - p)) = 0
  · rw [show 48 - (e - p) = 0 by omega]; /-> ⊢ d.sign * ↑(d.natAbs % 2 ^ 0 * 2 ^ (e - p)) = 0 -/ simp
lemma win_eq {a} (l : |wd a| ≤ 2 ^ 59) (e p) : w_win.out a e p = 2 ^ 48 + cutoff (wd a) e p := by
  have b := cutoff_le (wd a) e p
  --> b : |cutoff (wd a) e p| ≤ 2 ^ 48
  unfold w_win.out; extract_lets v
  --> v : ℕ  ⊢ ↑(281474976710656 + a / 4611686018427387904 * 2 * v - v) = 2 ^ 48 + cutoff (wd a) e p
  have : cutoff (wd a) e p = (wd a).sign * v := by rw [cutoff_eq, ← Nat.cast_inj.1 ((abs_wd a).trans (Int.abs_eq_natAbs _))]; /-> ⊢ (wd a).sign * ↑(if e ≤ p then (max a 4611686018427387904 - min a 4611686018427387904) / 2 ^ (p - e) % 2 ^ 48 else (max a 4611686018427387904 - min a 4611686018427387904) % 2 ^ (48 - (e - p)) * 2 ^ (e - p)) = (wd a).sign * ↑v -/ rfl
  have z (h : a = 4611686018427387904) : v = 0 := by simp [v, h]
  rw [this] at b ⊢; clear this; clear_value v; rw [abs_le] at l b
  --> l : -2 ^ 59 ≤ wd a ∧ wd a ≤ 2 ^ 59;  b : -2 ^ 48 ≤ (wd a).sign * ↑v ∧ (wd a).sign * ↑v ≤ 2 ^ 48
  --> ⊢ ↑(281474976710656 + a / 4611686018427387904 * 2 * v - v) = 2 ^ 48 + (wd a).sign * ↑v
  rcases lt_trichotomy (wd a) 0 with h | h | h
  --> h : wd a < 0
  · rw [Int.sign_eq_neg_one_of_neg h] at *; unfold wd at *; /-> l : -2 ^ 59 ≤ ↑a - 2 ^ 62 ∧ ↑a - 2 ^ 62 ≤ 2 ^ 59;  b : -2 ^ 48 ≤ -1 * ↑v ∧ -1 * ↑v ≤ 2 ^ 48;  h : ↑a - 2 ^ 62 < 0  ⊢ ↑(281474976710656 + a / 4611686018427387904 * 2 * v - v) = 2 ^ 48 + -1 * ↑v -/ rw [Nat.div_eq_of_lt] <;> omega
  --> h : wd a = 0
  · rw [z (by unfold wd at h; omega)]; /-> ⊢ ↑(281474976710656 + a / 4611686018427387904 * 2 * 0 - 0) = 2 ^ 48 + (wd a).sign * ↑0 -/ simp
  --> h : 0 < wd a
  · rw [Int.sign_eq_one_of_pos h] at *; unfold wd at *; rw [show a / 4611686018427387904 = 1 by omega]; /-> l : -2 ^ 59 ≤ ↑a - 2 ^ 62 ∧ ↑a - 2 ^ 62 ≤ 2 ^ 59;  b : -2 ^ 48 ≤ 1 * ↑v ∧ 1 * ↑v ≤ 2 ^ 48;  h : 0 < ↑a - 2 ^ 62  ⊢ ↑(281474976710656 + 1 * 2 * v - v) = 2 ^ 48 + 1 * ↑v -/ omega
lemma win_eq' {x m c d : ℕ} (l : |(x + 2 ^ 51 * m - c - d : ℤ)| ≤ 2 ^ 59) (e p) :
    w_win.out (x + 2251799813685248 * m + 4611686018427387904 - (c + d)) e p = 2 ^ 48 + cutoff (x + 2 ^ 51 * m - c - d) e p := by
  rw [show (x + 2 ^ 51 * m - c - d : ℤ) = wd (x + 2251799813685248 * m + 4611686018427387904 - (c + d)) by rw [abs_le] at l; rw [wd]; omega] at *
  --> l : |wd (x + 2251799813685248 * m + 4611686018427387904 - (c + d))| ≤ 2 ^ 59
  --> ⊢ … = 2 ^ 48 + cutoff (wd (x + 2251799813685248 * m + 4611686018427387904 - (c + d))) e p
  exact win_eq l e p
lemma sum_cutoff {d : ℤ} {e q n} (h : |d| * 2 ^ e < 2 ^ (q + 48 * n)) : |d * 2 ^ e - 2 ^ q * ∑ w ∈ range n, 2 ^ (48 * w) * cutoff d e (q + 48 * w)| ≤ 2 ^ q := by
  have a n : d.sign * (d.natAbs * 2 ^ e % 2 ^ (q + 48 * n) : ℕ) - 2 ^ q * ∑ w ∈ range n, 2 ^ (48 * w) * cutoff d e (q + 48 * w) = d.sign * (d.natAbs * 2 ^ e % 2 ^ q : ℕ) := by
    induction n with
    --> h : |d| * 2 ^ e < 2 ^ (q + 48 * n)
    --> ⊢ d.sign * ↑(d.natAbs * 2 ^ e % 2 ^ (q + 48 * 0)) - 2 ^ q * ∑ w ∈ range 0, … = …
    | zero => simp
    --> ih : d.sign * ↑(d.natAbs * 2 ^ e % 2 ^ (q + 48 * n)) - 2 ^ q * ∑ w ∈ range n, 2 ^ (48 * w) * cutoff d e (q + 48 * w) = d.sign * ↑(d.natAbs * 2 ^ e % 2 ^ q)
    --> ⊢ d.sign * ↑(d.natAbs * 2 ^ e % 2 ^ (q + 48 * (n + 1))) - 2 ^ q * ∑ w ∈ range (n + 1), … = …
    | succ n ih => rw [← ih, sum_range_succ, Nat.mul_succ, ← add_assoc, pow_add 2 _ 48, Nat.mod_mul, cutoff]; simp only [Nat.cast_add, Nat.cast_mul, Nat.cast_pow]; /-> ⊢ d.sign * (↑(d.natAbs * 2 ^ e % 2 ^ (q + 48 * n)) + ↑2 ^ (q + 48 * n) * ↑(d.natAbs * 2 ^ e / 2 ^ (q + 48 * n) % 2 ^ 48)) - 2 ^ q * (∑ x ∈ range n, 2 ^ (48 * x) * cutoff d e (q + 48 * x) + 2 ^ (48 * n) * (d.sign * ↑(d.natAbs * 2 ^ e / 2 ^ (q + 48 * n) % 2 ^ 48))) = d.sign * ↑(d.natAbs * 2 ^ e % 2 ^ (q + 48 * n)) - 2 ^ q * ∑ x ∈ range n, 2 ^ (48 * x) * cutoff d e (q + 48 * x) -/ ring
  specialize a n
  --> a : d.sign * ↑(d.natAbs * 2 ^ e % 2 ^ (q + 48 * n)) - 2 ^ q * ∑ w ∈ range n, 2 ^ (48 * w) * cutoff d e (q + 48 * w) = d.sign * ↑(d.natAbs * 2 ^ e % 2 ^ q)
  rw [Nat.mod_eq_of_lt (by zify; exact h), Nat.cast_mul, ← mul_assoc, Int.sign_mul_natAbs, Nat.cast_pow, Nat.cast_ofNat] at a
  --> a : d * 2 ^ e - … = …
  grw [a, abs_sign_mul, Nat.abs_cast]; /-> ⊢ ↑(d.natAbs * 2 ^ e % 2 ^ q) ≤ 2 ^ q -/ exact_mod_cast (Nat.mod_lt _ (by positivity)).le

lemma rep_sum {f : ℕ → ℕ} {B n} (h : ∀ w, |wd (f w)| ≤ B) (l : n ≤ 3) : Rep B n (if 0 < n then f 0 else 4611686018427387904)
    (if 1 < n then f 1 else 4611686018427387904) (if 2 < n then f 2 else 4611686018427387904) (∑ w ∈ range n, 2 ^ (48 * w) * wd (f w)) := by
  have z : wd 4611686018427387904 = 0 := by decide
  interval_cases n <;> constructor <;> simp [h, z, (abs_nonneg _).trans (h 0), sum_range_succ]

def raw (x : ℕ) : ℕ := 4611686018427387904 - 18014398509481984 + x % 36028797018963968
lemma raw_zero : raw 18014398509481984 = 4611686018427387904 := by decide
lemma raw_eq {x E : ℕ} {c : ℤ} (l : |c| < 2 ^ 54) (h : (x : ℤ) = 2 ^ 55 * E + 2 ^ 54 + c) : wd (raw x) = c ∧ x / 36028797018963968 = E := by
  rw [abs_lt] at l; rw [wd, raw]; /-> l : -2 ^ 54 < c ∧ c < 2 ^ 54  ⊢ ↑(4611686018427387904 - 18014398509481984 + x % 36028797018963968) - 2 ^ 62 = c ∧ x / 36028797018963968 = E -/ omega
open w_dot in
lemma word_eq {dy prof ry rown off own r0 first par st wt} {l K t r l' K' t' r' q w : ℕ} {c : ℕ → ℕ → ℤ}
    (a : l ≤ 12 ∧ K ≤ 7 ∧ t ≤ 168) (b : l' ≤ 12 ∧ K' ≤ 7 ∧ t' ≤ 168)
    (f : first < min l l') (h : ∀ i < K, ∀ j < K', pair dy prof ry rown off own r0 first par wt (r + i) (r' + j) (min l l') (8 * q + 128) (8 * q + w_lim (K * K' + st))
      (t + t' - 24 * (i + j)) (q + 48 * w) = 2 ^ 48 + c i j) :
    word dy prof ry rown off own r0 first par st wt (l + 16 * K + 256 * t + 65536 * r) (l' + 16 * K' + 256 * t' + 65536 * r') q w =
      2 ^ 55 * (K * K') + (2 ^ 54 + ∑ i ∈ range K, ∑ j ∈ range K', if i + j < (t + t' + 83 - (q + 48 * w)) / 24 then c i j else 0) := by
  have u {l K t} (a : l ≤ 12 ∧ K ≤ 7 ∧ t ≤ 168) r : let x := l + 16 * K + 256 * t + 65536 * r; x % 16 = l ∧ x / 16 % 8 = K ∧ x / 256 % 256 = t ∧ x / 65536 = r := by clear h; dsimp only; /-> ⊢ (l + 16 * K + 256 * t + 65536 * r) % 16 = l ∧ (l + 16 * K + 256 * t + 65536 * r) / 16 % 8 = K ∧ (l + 16 * K + 256 * t + 65536 * r) / 256 % 256 = t ∧ (l + 16 * K + 256 * t + 65536 * r) / 65536 = r -/ omega
  dsimp only at u
  --> u : ∀ {l K t : ℕ}, l ≤ 12 ∧ K ≤ 7 ∧ t ≤ 168 → ∀ (r : ℕ), (l + 16 * K + 256 * t + 65536 * r) % 16 = l ∧ (l + 16 * K + 256 * t + 65536 * r) / 16 % 8 = K ∧ (l + 16 * K + 256 * t + 65536 * r) / 256 % 256 = t ∧ (l + 16 * K + 256 * t + 65536 * r) / 65536 = r
  simp only [word, u a, u b]; clear u; generalize (t + t' + 83 - _) / 24 = k
  --> k : ℕ  ⊢ (long)
  rw [if_neg f.not_ge, Nat.cast_add]; refine congrArg₂ _ (by simp) ?_; clear f
  rw [sum_cut (min_le_left K k) fun _ _ _ => sum_eq_zero fun _ _ => if_neg (by omega), sum_rw fun _ _ => sum_cut (min_le_left K' k) fun _ _ _ => if_neg (by omega)]
  replace h i (hi : i < min K k) j (hj : j < min K' k) := eq_sub_of_add_eq' (h i (by omega) j (by omega)).symm
  --> h : ∀ i < min K k, ∀ j < min K' k, c i j = … - 2 ^ 48  ⊢ (long)
  replace a : min K k ≤ 7 ∧ min K k ≤ k := by omega
  replace b : min K' k ≤ 7 ∧ min K' k ≤ k := by omega
  generalize min K k = m at *; generalize min K' k = n at *
  --> m : ℕ;  a : m ≤ 7 ∧ m ≤ k;  n : ℕ;  b : n ≤ 7 ∧ n ≤ k;  h : ∀ i < m, ∀ j < n, …  ⊢ (long)
  by_cases z : m * n = 0
  --> z : m * n = 0  ⊢ (long)
  · rcases Nat.mul_eq_zero.1 z with rfl | rfl <;> simp
  --> z : ¬m * n = 0  ⊢ (long)
  rw [if_neg z]; rw [Nat.mul_eq_zero] at z
  --> z : ¬(m = 0 ∨ n = 0)  ⊢ (long)
  by_cases s : k ≤ 2
  --> s : k ≤ 2  ⊢ (long)
  · obtain ⟨rfl, rfl, rfl⟩ | ⟨rfl, rfl | rfl, rfl | rfl⟩ : k = 1 ∧ m = 1 ∧ n = 1 ∨ k = 2 ∧ (m = 1 ∨ m = 2) ∧ (n = 1 ∨ n = 2) := by omega
    all_goals simp +decide only [sum_range_succ, sum_range_zero, h, if_true, if_false]; clear z; omega
  --> s : ¬k ≤ 2  ⊢ (long)
  rw [if_neg s, Nat.cast_add, Nat.cast_mul, Nat.cast_sub (by grw [a.1, b.1]; simp)]; simp only [Nat.cast_sum]
  --> ⊢ ∑ x ∈ range m, ∑ x_1 ∈ range n, ↑(if x + x_1 < k then pair dy prof ry rown off own r0 first par wt (r + x) (r' + x_1) (min l l') (8 * q + 128) (8 * q + w_lim (K * K' + st)) (t + t' - 24 * (x + x_1)) (q + 48 * w) else 281474976710656) + (↑64 - ↑(m * n)) * ↑281474976710656 = 2 ^ 54 + ∑ i ∈ range m, ∑ i_1 ∈ range n, if i + i_1 < k then c i i_1 else 0
  rw [sum_rw fun i hi => sum_rw (g := fun j => 2 ^ 48 + if i + j < k then c i j else 0) fun j hj => by rw [h i hi j hj]; split_ifs <;> simp]
  --> ⊢ ∑ i ∈ range m, ∑ i_1 ∈ range n, (2 ^ 48 + if i + i_1 < k then c i i_1 else 0) + (↑64 - ↑(m * n)) * ↑281474976710656 = …
  simp only [sum_add_distrib, sum_const, card_range]; push_cast; /-> ⊢ (m • n • 281474976710656 + ∑ x ∈ range m, ∑ x_1 ∈ range n, if x + x_1 < k then c x x_1 else 0) + (64 - ↑m * ↑n) * 281474976710656 = 18014398509481984 + … -/ ring

lemma unmix {m n k x : ℕ} {E : ℕ → ℕ → ℕ} {c : ℕ → ℕ → ℤ} (hm : m ≤ 7) (hn : n ≤ 7)
    (h : (x : ℤ) = 2 ^ 55 * (m * n) + (2 ^ 54 + ∑ i ∈ range m, ∑ j ∈ range n, if i + j < k then 2 ^ 55 * E i j + c i j else 0))
    (l : ∀ i j, |c i j| ≤ 2 ^ 48) (z : ∀ i < m, ∀ j < n, ¬ i + j < k → c i j = 0) : |wd (raw x)| ≤ 2 ^ 54 ∧
    wd (raw x) = ∑ i ∈ range m, ∑ j ∈ range n, c i j ∧ x / 36028797018963968 = ∑ i ∈ range m, ∑ j ∈ range n, ((if i + j < k then E i j else 0) + 1) := by
  have a : |∑ i ∈ range m, ∑ j ∈ range n, c i j| < 2 ^ 54 := by grw [← sum_product', abs_sum_le_sum_abs, sum_le_card_nsmul _ _ _ fun _ _ => l .., card_product, card_range, card_range, nsmul_eq_mul, hm, hn]; /-> ⊢ ↑(7 * 7) * 2 ^ 48 < 2 ^ 54 -/ simp
  refine (and_iff_right_of_imp fun e => e.1 ▸ a.le).2 (raw_eq a ?_)
  --> ⊢ ↑x = 2 ^ 55 * ↑(∑ i ∈ range m, …) + 2 ^ 54 + ∑ i ∈ range m, ∑ j ∈ range n, c i j
  rw [h, sum_rw fun i hi => sum_rw (g := fun j => 2 ^ 55 * (if i + j < k then E i j else 0 : ℕ) + c i j) fun j hj => by split_ifs with h; rfl; /-> i : ℕ;  hi : i < m;  j : ℕ;  hj : j < n;  h : ¬i + j < k  ⊢ 0 = 2 ^ 55 * ↑0 + c i j -/ simp [z i hi j hj h]]
  --> ⊢ 2 ^ 55 * (↑m * ↑n) + (2 ^ 54 + ∑ i ∈ range m, ∑ i_1 ∈ range n, (2 ^ 55 * ↑(if i + i_1 < k then E i i_1 else 0) + c i i_1)) = …
  simp only [sum_add_distrib, ← mul_sum, sum_const, card_range, smul_eq_mul]; push_cast; /-> ⊢ 36028797018963968 * (↑m * ↑n) + (18014398509481984 + ((36028797018963968 * ∑ x ∈ range m, ∑ x_1 ∈ range n, if x + x_1 < k then ↑(E x x_1) else 0) + ∑ x ∈ range m, ∑ x_1 ∈ range n, c x x_1)) = 36028797018963968 * ((∑ x ∈ range m, ∑ x_1 ∈ range n, if x + x_1 < k then ↑(E x x_1) else 0) + ↑n * (↑m * 1)) + 18014398509481984 + ∑ x ∈ range m, ∑ x_1 ∈ range n, c x x_1 -/ ring

variable [Lib]

lemma tb_mono {a b} (h : a ≤ b) (l : b ≤ 12) : w_tb a ≤ w_tb b := chain Lib.out.tb.2.2 h l
open w_records in
lemma records {off dat : ℕ → ℕ} {r c} (z : off 0 = 0) (l : c ≤ 12) (h : off r + w_tb c < off (r + 1)) : rec' off dat (14 * r + c) = off r + cor dat (off r) (w_tb c) := by
  induction c with
  --> l : 0 ≤ 12;  h : off r + w_tb 0 < off (r + 1)
  --> ⊢ rec' off dat (14 * r + 0) = off r + cor dat (off r) (w_tb 0)
  | zero => rw [rec']; /-> ⊢ (if 14 * r + 0 = 0 then 0 else if (14 * r + 0) % 14 = 0 then off ((14 * r + 0) / 14) else if (14 * r + 0) % 14 < 13 then rec' off dat (14 * r + 0 - 1) + tile off dat (12 * ((14 * r + 0) / 14) + ((14 * r + 0) % 14 - 1)) else 0) = off r + cor dat (off r) (w_tb 0) -/ simp +contextual [cor, Lib.out.tb.1, z]
  | succ c ih =>
    --> ih : c ≤ 12 → off r + w_tb c < off (r + 1) → rec' off dat (14 * r + c) = off r + cor dat (off r) (w_tb c)
    --> l : c + 1 ≤ 12;  h : off r + w_tb (c + 1) < off (r + 1)
    --> ⊢ rec' off dat (14 * r + (c + 1)) = off r + cor dat (off r) (w_tb (c + 1))
    have m := tb_mono (c.le_add_right 1) l
    --> m : w_tb c ≤ w_tb (c + 1)
    rw [rec', if_neg (by omega), if_neg (by omega), if_pos (by omega), Nat.add_succ_sub_one, ih (by omega) (by omega), show (14 * r + (c + 1)) % 14 - 1 = c by omega]
    --> ⊢ off r + cor dat (off r) (w_tb c) + tile off dat (12 * ((14 * r + (c + 1)) / 14) + c) = …
    simp only [tile, show (14 * r + (c + 1)) / 14 = r ∧ (12 * r + c) / 12 = r ∧ (12 * r + c) % 12 = c by omega, if_pos h]
    --> ⊢ off r + cor dat (off r) (w_tb c) + ∑ x ∈ range (4 * (w_tb (c + 1) - w_tb c)), tile.one (dat (4 * (off r + w_tb c) + x)) = …
    rw [add_assoc, ← cor, ← cor_add, Nat.add_sub_of_le m]

def tileOf (i : ℕ) : ℕ := sInf {t | i < 8 * w_tb (t + 1)}
lemma tileOf_eq {t i} (l : t < 12) (h : 8 * w_tb t + i < 8 * w_tb (t + 1)) : tileOf (8 * w_tb t + i) = t :=
  IsLeast.csInf_eq ⟨h, fun u k => not_lt.1 fun c => by rw [Set.mem_ofPred] at k; have := tb_mono (a := u + 1) c l.le; /-> k : 8 * w_tb t + i < 8 * w_tb (u + 1);  this : w_tb (u + 1) ≤ w_tb t  ⊢ False -/ omega⟩
def wn (side skip c : ℕ) (x : ℕ → ℤ) : ℝ :=
  nr (Ico (8 * w_tb c) (8 * w_tb 12)) fun i => (if (if side = 0 then skip else 0) ≤ i then x i else 0) * ex (w_weight side (tileOf i))
lemma wn_dot {m : ℕ → ℤ} {k} (h : ∀ i, |m i| ≤ 2) (z : ∀ i < k, m i = 0) (k' c x y) {S} (s : S ⊆ Ico (8 * w_tb c) (8 * w_tb 12)) :
    |∑ i ∈ S, (m i * x i * y i : ℤ)| ≤ wn 0 k c x * wn 1 k' c y / 2 ^ 16 := by
  push_cast; grw [wn, wn, ← nr_abs, abs_sum_le_sum_abs, sum_le_sum_of_subset_of_nonneg s fun _ _ _ => abs_nonneg _, sum_div]
  --> ⊢ ∑ i ∈ Ico (8 * w_tb c) (8 * w_tb 12), |↑(m i) * ↑(x i) * ↑(y i)| ≤ ∑ i ∈ Ico (8 * w_tb c) (8 * w_tb 12), |↑(if (if 0 = 0 then k else 0) ≤ i then x i else 0) * ex (w_weight 0 (tileOf i)) * (↑(if (if 1 = 0 then k' else 0) ≤ i then y i else 0) * ex (w_weight 1 (tileOf i)))| / 2 ^ 16
  refine sum_le_sum fun i _ => ?_
  --> i : ℕ;  x✝ : i ∈ Ico (8 * w_tb c) (8 * w_tb 12)  ⊢ |↑(m i) * ↑(x i) * ↑(y i)| ≤ …
  rcases lt_or_ge i k with l | l
  --> l : i < k
  · simp [z i l, l.not_ge]
  --> l : k ≤ i
  have a : 2 ^ 17 ≤ ex (w_weight 0 (tileOf i)) * ex (w_weight 1 (tileOf i)) := by rw [← ex_8, ← ex_add]; /-> ⊢ ex (8 * 17) ≤ ex (w_weight 0 (tileOf i) + w_weight 1 (tileOf i)) -/ exact ex_mono (by simp [w_weight]; /-> ⊢ 136 ≤ w_tilt (tileOf i) + 8 + (128 - w_tilt (tileOf i)) -/ omega)
  have b : |(m i : ℝ)| ≤ 2 := mod_cast h i
  simp only [l, if_true, one_ne_zero, if_false, zero_le, abs_mul, abs_of_pos (ex_pos _)]
  --> ⊢ |↑(m i)| * |↑(x i)| * |↑(y i)| ≤ |↑(x i)| * ex (w_weight 0 (tileOf i)) * (|↑(y i)| * ex (w_weight 1 (tileOf i))) / 2 ^ 16
  linear_combination |(x i : ℝ)| * |(y i : ℝ)| * (b + a / 2 ^ 16)

structure Rows (n : ℕ) (skip last top low : ℕ → ℕ) (limb : ℕ → ℕ → ℕ → ℕ) (X : ℕ → ℕ → ℤ) : Prop where
  ok : w_rows.ok n skip last top low limb = 1
  zero : ∀ s < n, ∀ i, 8 * w_tb (last s) ≤ i → X s i = 0
  dig : ∀ s < n, ∀ i < 8 * w_tb (last s), Dig (limb s i) (top s) (low s) (X s i)

namespace Rows
variable {n s s' k k' c side r0 first par st : ℕ} {skip last top low wt : ℕ → ℕ} {limb : ℕ → ℕ → ℕ → ℕ} {X : ℕ → ℕ → ℤ} (R : Rows n skip last top low limb X)
include R
local notation "K%" s:max => (top s - low s + 23) / 24
local notation "lay%" s:max k:max => fun i => dg (X s i) (top s - 24 * k)
local notation "roff%" => w_rows.roff top low
local notation "off%" => w_rows.off last top low
local notation "dat%" => w_rows.dat last top low limb
local notation "all%" f:max => f skip last top low limb
local notation "dot%" f:max => f dat% (all% w_rows.prof) (w_rows.rec last top low limb) (w_rows.rown top low) off% (w_rows.own last top low) r0 first par
local notation "m%" s:max i:max => ((wt (2 * i + (par + s) % 2) : ℤ) - 2)

lemma P : Pack 1 n dat% roff% (w_rows.rown top low) off% (w_rows.own last top low) top (fun s => K% s) (fun s => w_tb (last s)) X :=
  pack low one_lt_two (fun _ => rfl) R.dig
lemma small (hs : s < n) : last s ≤ 12 ∧ K% s ≤ 7 ∧ top s ≤ 168 := by
  have := (of_not_not (mt (if_neg ·) (R.ok.trans_ne one_ne_zero))).1 s hs; /-> this : top s ≤ 168 ∧ last s ≤ 12 -/ omega
lemma hdr (s) : w_rows.hdr last top low s = last s + 16 * (K% s) + 256 * top s + 65536 * roff% s := by rw [w_rows.hdr, R.P.r.size]

open w_rows in
lemma logs (hs : s < n) (hk : k < K% s) (l : c < last s) : ∑ i ∈ range (8 * (w_tb (c + 1) - w_tb c)),
    ((if (if side = 0 then skip s else 0) ≤ 8 * w_tb c + i then (lay% s k) (8 * w_tb c + i) else 0) * ex (w_weight side (tileOf (8 * w_tb c + i)))) ^ 2
    ≤ ex ((all% tail.one) (roff% s + k) side c) := by
  have l12 := (R.small hs).1
  --> l12 : last s ≤ 12
  have m := tb_mono (a := c + 1) l l12
  --> m : w_tb (c + 1) ≤ w_tb (last s)
  have e r : (12 * r + c) / 12 = r ∧ (12 * r + c) % 12 = c := by omega
  simp only [Int.cast_ite, Int.cast_zero]
  --> ⊢ ∑ x ∈ range (8 * (w_tb (c + 1) - w_tb c)), ((if (if side = 0 then skip s else 0) ≤ 8 * w_tb c + x then ↑(dg (X s (8 * w_tb c + x)) (top s - 24 * k)) else 0) * ex (w_weight side (tileOf (8 * w_tb c + x)))) ^ 2 ≤ …
  have g j : ∑ i ∈ range (8 * (w_tb (c + 1) - w_tb c)), (if j ≤ 8 * w_tb c + i then (lay% s k) (8 * w_tb c + i) else 0 : ℝ) ^ 2 ≤
      ex (logs.go last top low limb (12 * (roff% s + k) + c) j) := by
    refine le_trans ?_ (le_lg _)
    --> ⊢ … ≤ ↑(∑ k_1 ∈ range (4 * w_tb ((12 * (roff% s + k) + c) % 12 + 1) - 4 * w_tb ((12 * (roff% s + k) + c) % 12)), logs.go.one j (dat% (4 * off% ((12 * (roff% s + k) + c) / 12) + (4 * w_tb ((12 * (roff% s + k) + c) % 12) + k_1))) (4 * w_tb ((12 * (roff% s + k) + c) % 12) + k_1))
    simp only [e, ← Nat.mul_sub, sum_8, Nat.cast_sum]; refine sum_le fun i hi => ?_
    --> i : ℕ;  hi : i < 4 * (w_tb (c + 1) - w_tb c)
    --> ⊢ (if j ≤ 8 * w_tb c + 2 * i then ↑(dg (X s (8 * w_tb c + 2 * i)) (top s - 24 * k)) else 0) ^ 2 + (if j ≤ 8 * w_tb c + (2 * i + 1) then ↑(dg (X s (8 * w_tb c + (2 * i + 1))) (top s - 24 * k)) else 0) ^ 2 ≤ ↑(logs.go.one j (dat% (4 * off% (roff% s + k) + (4 * w_tb c + i))) (4 * w_tb c + i))
    obtain ⟨a, b, la, -, e, x1, x0⟩ := R.P.has hs hk (4 * w_tb c + i) (by omega)
    --> a b : ℕ;  la : a ≤ 33554432
    --> e : dat% (4 * off% (roff% s + k) + (4 * w_tb c + i)) = a + 68719476736 * b
    --> x1 : (fun i => dg (X s i) (top s - 24 * k)) (2 * (4 * w_tb c + i) + 1) = sv a
    --> x0 : (fun i => dg (X s i) (top s - 24 * k)) (2 * (4 * w_tb c + i) + (1 - 1)) = sv b
    simp only [e, logs.go.one, unpack la, Nat.cast_add, Nat.cast_ite, sqr, ← x0, ← x1]; /-> ⊢ … ≤ (if j ≤ 2 * (4 * w_tb c + i) then ↑(dg (X s (2 * (4 * w_tb c + i) + (1 - 1))) (top s - 24 * k)) ^ 2 else ↑0) + if j ≤ 2 * (4 * w_tb c + i) + 1 then ↑(dg (X s (2 * (4 * w_tb c + i) + 1)) (top s - 24 * k)) ^ 2 else ↑0 -/ simp [mul_add, ← mul_assoc, add_assoc]
  rw [sum_rw fun i hi => by rw [tileOf_eq (by omega) (by omega), mul_pow], ← sum_mul]
  --> ⊢ (∑ i ∈ range (8 * (w_tb (c + 1) - w_tb c)), (if (if side = 0 then skip s else 0) ≤ 8 * w_tb c + i then ↑(dg (X s (8 * w_tb c + i)) (top s - 24 * k)) else 0) ^ 2) * ex (w_weight side c) ^ 2 ≤ …
  refine mul_le_ex ?_ (ex_mul ..).ge (sq_nonneg _)
  --> ⊢ ∑ i ∈ range (8 * (w_tb (c + 1) - w_tb c)), … ≤ ex (w_rows.logs skip last top low limb (12 * (roff% s + k) + c) / 1024 - if side = 0 then w_rows.logs skip last top low limb (12 * (roff% s + k) + c) % 1024 else 0)
  rw [show (all% w_rows.logs) _ = logs.both .. from if_pos (by simp only [e, R.P.succ hk]; omega), (e _).1, R.P.r.own hk.le, logs.both]
  have g0 j := le_trans (a := ∑ i ∈ _, (if j ≤ 8 * w_tb c + i then (lay% s k) (8 * w_tb c + i) else 0 : ℝ) ^ 2)
    (sum_le fun i _ => by simp only [zero_le, if_true]; split_ifs <;> simp [sq_nonneg]) (g 0)
  --> g0 : ∀ (j : ℕ), ∑ i ∈ range (8 * (w_tb (c + 1) - w_tb c)), (if j ≤ 8 * w_tb c + i then ↑((fun i => dg (X s i) (top s - 24 * k)) (8 * w_tb c + i)) else 0) ^ 2 ≤ ex (logs.go last top low limb (12 * (roff% s + k) + c) 0)
  --> ⊢ (long)
  by_cases h : side = 0
  --> h : side = 0  ⊢ (long)
  · simp only [h, if_true]; grw [le_min (g _) (g0 _), ← Monotone.map_min @ex_mono]; apply ex_mono
    split_ifs; omega; rw [Nat.mul_add_div (by simp), Nat.mul_add_mod, Nat.mod_mod]; /-> h✝ : ¬skip s ≤ 2 * (4 * w_tb ((12 * (roff% s + k) + c) % 12))  ⊢ (long) -/ omega
  --> h : ¬side = 0  ⊢ (long)
  · refine (g0 _).trans (ex_mono ?_); split_ifs <;> omega

lemma wn_zero (hs : s < n) (l : last s ≤ c) (h : c ≤ 12) (j) : wn side j c (lay% s k) = 0 := by
  rw [wn, nr, sum_eq_zero fun i hi => ?_]; /-> ⊢ √0 = 0 -/ simp
  --> i : ℕ;  hi : i ∈ Ico (8 * w_tb c) (8 * w_tb 12)
  --> ⊢ (↑(if (if side = 0 then j else 0) ≤ i then dg (X s i) (top s - 24 * k) else 0) * ex (w_weight side (tileOf i))) ^ 2 = 0
  rw [R.zero s hs i (by grw [tb_mono l h, (mem_Ico.1 hi).1])]; /-> ⊢ (↑(if (if side = 0 then j else 0) ≤ i then dg 0 (top s - 24 * k) else 0) * ex (w_weight side (tileOf i))) ^ 2 = 0 -/ simp [dg, rnd]
lemma tail (hs : s < n) (hk : k < K% s) (hc : c < 12) : wn side (skip s) c (lay% s k) ≤ ex ((all% w_rows.tail) (roff% s + k) side c) := by
  rcases le_total (last s) c with l | l
  --> l : last s ≤ c
  · rw [R.wn_zero hs l hc.le]; /-> ⊢ 0 ≤ ex (w_rows.tail skip last top low limb (roff% s + k) side c) -/ exact ex_nn _
  --> l : c ≤ last s
  have l12 := (R.small hs).1
  --> l12 : last s ≤ 12
  refine half ?_
  --> ⊢ ∑ i ∈ Ico (8 * w_tb c) (8 * w_tb 12), (fun i => ↑(if (if side = 0 then skip s else 0) ≤ i then (fun i => dg (X s i) (top s - 24 * k)) i else 0) * ex (w_weight side (tileOf i))) i ^ 2 ≤ ex (w_rows.tail.xtail skip last top low limb (roff% s + k) side c)
  rw [w_rows.tail.xtail, R.P.r.own hk.le, ← sum_subset (s₁ := Ico (8 * w_tb (c + 0)) (8 * w_tb (c + (last s - c)))),
    sum_tiles (T := fun t => 8 * w_tb (c + t)) fun t _ => by gcongr 1; /-> t : ℕ;  x✝ : t < last s - c  ⊢ w_tb (c + t) ≤ w_tb (c + (t + 1)) -/ apply tb_mono <;> omega]
  --> ⊢ ∑ t ∈ range (last s - c), ∑ i ∈ range (8 * w_tb (c + (t + 1)) - 8 * w_tb (c + t)), … (8 * w_tb (c + t) + i) ^ 2 ≤ ex (w_rsum.out (last s - c) (w_tilt (12 + side)) fun t => w_rows.tail.one skip last top low limb (roff% s + k) side (c + t))
  · exact le_rsum fun t ht => by rw [← Nat.mul_sub]; /-> t : ℕ;  ht : t < last s - c  ⊢ ∑ i ∈ range (8 * (w_tb (c + (t + 1)) - w_tb (c + t))), … ≤ ex (w_rows.tail.one skip last top low limb (roff% s + k) side (c + t)) -/ exact R.logs (c := c + t) hs hk (by omega)
  --> ⊢ Ico (8 * w_tb (c + 0)) (8 * w_tb (c + (last s - c))) ⊆ Ico (8 * w_tb c) (8 * w_tb 12)
  · exact Ico_subset_Ico_right (by gcongr 1; /-> ⊢ w_tb (c + (last s - c)) ≤ w_tb 12 -/ apply tb_mono <;> omega)
  --> ⊢ ∀ x ∈ Ico (8 * w_tb c) (8 * w_tb 12), x ∉ Ico (8 * w_tb (c + 0)) (8 * w_tb (c + (last s - c))) → … x ^ 2 = 0
  · simp only [mem_Ico, Nat.add_sub_of_le l, add_zero]; intro i _ _; /-> i : ℕ;  a✝¹ : 8 * w_tb c ≤ i ∧ i < 8 * w_tb 12;  a✝ : ¬(8 * w_tb c ≤ i ∧ i < 8 * w_tb (last s))  ⊢ (↑(if … then dg (X s i) (top s - 24 * k) else 0) * ex (w_weight side (tileOf i))) ^ 2 = 0 -/ simp [R.zero s hs i (by omega), dg, rnd]

local notation "F%" s:max k:max side:max => fun c => min ((all% w_rows.tail) (roff% s + k) side c) 511
lemma prof (hk : k < K% s) {side h} (a : side < 2) (b : h < 2) : (all% w_rows.prof) (4 * (roff% s + k) + 2 * side + h) = six (F% s k side) h := by
  have e r : (4 * r + 2 * side + h) / 4 = r ∧ (4 * r + 2 * side + h) / 2 % 2 = side ∧ (4 * r + 2 * side + h) % 2 = h := by omega
  simp only [w_rows.prof, e, R.P.r.lt hk, if_true, six]
lemma field (hs : s < n) (hk : k < K% s) (a : side < 2) (hc : c < 12) :
    (all% w_rows.field) (roff% s + k) side c = (F% s k side) c ∧ wn side (skip s) c (lay% s k) ≤ ex ((F% s k side) c) := by
  have := (of_not_not (mt (if_neg ·) (R.ok.trans_ne one_ne_zero))).2 (roff% s + k) (lt_of_lt_of_le (by rw [R.P.r.succ]; omega) (R.P.r.mono hs)) side a c hc
  --> this : w_rows.field skip last top low limb (roff% s + k) side c < 511
  rw [w_rows.field, R.prof hk a (by omega), six_get (by omega) _ (by omega), Nat.div_add_mod] at this ⊢
  --> this : min (w_rows.tail skip last top low limb (roff% s + k) side c) 511 < 511
  --> ⊢ … = … c ∧ (wn side (skip s) c fun i => dg (X s i) (top s - 24 * k)) ≤ ex ((fun c => min (w_rows.tail skip last top low limb (roff% s + k) side c) 511) c)
  exact ⟨rfl, (R.tail hs hk hc).trans (ex_mono (by beta_reduce; /-> ⊢ w_rows.tail skip last top low limb (roff% s + k) side c ≤ … -/ omega))⟩

local notation "N%" s:max side:max c:max => Finset.sum (range (K% s)) fun k => wn side (skip s) c (lay% s k) * (2 : ℝ) ^ (top s - 24 * k)
lemma norm {u} (hs : s < n) (hc : c < 12) (h : c < last s → (all% w_rows.norm) s side c ≤ u) : N% s side c ≤ ex u := by
  rcases le_or_gt (last s) c with l | l
  --> l : last s ≤ c
  · simp [R.wn_zero hs l hc.le, ex_nn]
  --> l : c < last s
  refine le_trans ?_ (ex_mono (h l))
  --> ⊢ … ≤ ex (w_rows.norm skip last top low limb s side c)
  rw [w_rows.norm, w_rows.norm.xnorm, if_pos l, R.P.r.size]
  --> ⊢ … ≤ ex (w_rsum.out ((top s - low s + 23) / 24) (w_rows.norm.layer skip last top low limb s side c 0 - 160) (w_rows.norm.layer skip last top low limb s side c))
  refine le_rsum fun k hk => mul_le_ex ?_ (ex_8 _).ge (by positivity)
  --> k : ℕ;  hk : k < (top s - low s + 23) / 24
  --> ⊢ … ≤ ex (if side < 2 then w_rows.field skip last top low limb (roff% s + k) side c else w_rows.tail skip last top low limb (roff% s + k) side c)
  split_ifs with a
  --> a : side < 2  ⊢ … ≤ ex (w_rows.field skip last top low limb (roff% s + k) side c)
  · have := R.field hs hk a hc; /-> this : w_rows.field skip last top low limb (roff% s + k) side c = (fun c => min (w_rows.tail skip last top low limb (roff% s + k) side c) 511) c ∧ (wn side (skip s) c fun i => dg (X s i) (top s - 24 * k)) ≤ ex ((fun c => min (w_rows.tail skip last top low limb (roff% s + k) side c) 511) c) -/ exact this.1 ▸ this.2
  --> a : ¬side < 2  ⊢ … ≤ ex (w_rows.tail skip last top low limb (roff% s + k) side c)
  · exact R.tail hs hk hc
lemma sum (hs : s < n) (i) : X s i * 2 ^ 24 = ∑ k ∈ range (K% s), ((lay% s k) i : ℝ) * 2 ^ (top s - 24 * k) := by
  rcases le_or_gt (8 * w_tb (last s)) i with l | l
  --> l : 8 * w_tb (last s) ≤ i
  · simp [R.zero s hs i l, dg, rnd]
  --> l : i < 8 * w_tb (last s)
  · exact (R.P.sum hs l).symm
lemma plain (hs : s < n) : nr (range (8 * w_tb 12)) (X s · * 2 ^ 24) ≤ ex ((all% w_rows.norm) s 2 0) := by
  simp only [R.sum hs]; grw [nr_sum, ← R.norm hs (by simp) fun _ => le_rfl]
  --> ⊢ (∑ k ∈ range ((top s - low s + 23) / 24), nr (range (8 * w_tb 12)) fun x => ↑(dg (X s x) (top s - 24 * k)) * 2 ^ (top s - 24 * k)) ≤ ∑ k ∈ range ((top s - low s + 23) / 24), (wn 2 (skip s) 0 fun i => dg (X s i) (top s - 24 * k)) * 2 ^ (top s - 24 * k)
  simp [nr_mul, wn, Lib.out.tb.1, w_weight, ex_zero]

variable (hs : s < n) (hs' : s' < n) (h0 : r0 ≤ w_rows.roff top low s) (hf : first < 12) (hw : ∀ b, wt b ≤ 4)
  (hz : ∀ i, i < skip s ∨ i < 8 * w_tb first → (wt (2 * i + (par + s) % 2) : ℤ) - 2 = 0)
local notation "dx%" => w_dot.dx dat% (w_rows.rown top low) off% (w_rows.own last top low) r0 par wt
local notation "D%" k:max k':max S:max => Finset.sum S fun i => m% s i * dg (X s i) (top s - 24 * k) * dg (X s' i) (top s' - 24 * k')
include hs hs' h0 hf hw hz

lemma dx (hk : k < K% s) : Has 0 dx% (off% (roff% s + k) - off% r0) (w_tb (last s)) fun i => m% s i * (lay% s k) i := fun j hj => by
  --> ⊢ ∃ a b, a ≤ 33554432 ∧ b ≤ 33554432 ∧ dx% (4 * (off% (roff% s + k) - off% r0) + j) = a + 68719476736 * b ∧ (fun i => (↑(wt (2 * i + (par + s) % 2)) - 2) * (fun i => dg (X s i) (top s - 24 * k)) i) (2 * j + 0) = sv a ∧ (fun i => (↑(wt (2 * i + (par + s) % 2)) - 2) * (fun i => dg (X s i) (top s - 24 * k)) i) (2 * j + (1 - 0)) = sv b
  obtain ⟨a, b, la, -, e, x1, x0⟩ := R.P.has hs hk j hj
  --> a b : ℕ;  la : a ≤ 33554432;  e : dat% (4 * off% (roff% s + k) + j) = a + 68719476736 * b
  --> x1 : (fun i => dg (X s i) (top s - 24 * k)) (2 * j + 1) = sv a
  --> x0 : (fun i => dg (X s i) (top s - 24 * k)) (2 * j + (1 - 1)) = sv b
  have t {x y e} (h : dg y e = sv x) i : let z := x * (wt i % 8) + 3 * 16777216 - (2 * x + 16777216 * (wt i % 8)); z ≤ 33554432 ∧ (wt i - 2) * dg y e = sv z := by
    have p := abs_le.1 (h ▸ dg_le y e); have := hw i; rw [h]; clear * - this p; unfold sv at *; dsimp only; /-> p : -2 ^ 23 ≤ ↑x - 2 ^ 24 ∧ ↑x - 2 ^ 24 ≤ 2 ^ 23;  this : wt i ≤ 4  ⊢ … ≤ 33554432 ∧ (↑(wt i) - 2) * (↑x - 2 ^ 24) = ↑(x * (wt i % 8) + 3 * 16777216 - (2 * x + 16777216 * (wt i % 8))) - 2 ^ 24 -/ interval_cases wt i <;> omega
  refine ⟨_, _, (t x0 _).1, (t x1 _).1, ?_, (t x0 _).2, (t x1 _).2⟩
  --> ⊢ … = b * (wt (2 * (2 * j + 0) + (par + s) % 2) % 8) + 3 * 16777216 - (2 * b + 16777216 * (wt (2 * (2 * j + 0) + (par + s) % 2) % 8)) + 68719476736 * (a * (wt (2 * (2 * j + (1 - 0)) + (par + s) % 2) % 8) + 3 * 16777216 - (2 * a + 16777216 * (wt (2 * (2 * j + (1 - 0)) + (par + s) % 2) % 8)))
  simp only [w_dot.dx, ← add_assoc (4 * _), ← mul_add, Nat.add_sub_of_le (R.P.o.mono (le_add_right h0)), e, unpack la, Nat.mul_add_div four_pos,
    R.P.owner hk (show j / 4 ≤ w_tb (last s) by omega), R.P.r.own hk.le, Nat.add_sub_cancel_left,
    show ∀ x, 2 * (2 * j + 0) + x = 4 * j + x ∧ 2 * (2 * j + (1 - 0)) + x = 4 * j + x + 2 by omega]
lemma m_le (i) : |m% s i| ≤ 2 := by have := hw (2 * i + (par + s) % 2); rw [abs_le]; /-> this : wt (2 * i + (par + s) % 2) ≤ 4  ⊢ -2 ≤ ↑(wt (2 * i + (par + s) % 2)) - 2 ∧ ↑(wt (2 * i + (par + s) % 2)) - 2 ≤ 2 -/ omega
lemma D_le (l : c ≤ 12) : |D% k k' (range (8 * w_tb c))| ≤ 2 ^ 59 := by
  grw [abs_dot_le (a := 2 * 2 ^ 23) _ (fun i => by grw [abs_mul, R.m_le hs hs' h0 hf hw hz, dg_le]) fun _ => dg_le .., tb_mono l le_rfl, Lib.out.tb.2.1]; /-> ⊢ ↑(8 * 512) * (2 * 2 ^ 23 * 2 ^ 23) ≤ 2 ^ 59 -/ simp
lemma D_eq (m) : D% k k' (range m) = D% k k' (Ico (8 * w_tb first) m) :=
  (sum_subset (by grind) fun i a b => by rw [hz i (by grind)]; simp).symm

lemma pair (hk : k < K% s) (hk' : k' < K% s') (t lim e) : ∃ c ≤ 12, ∀ p, (dot% w_dot.pair) wt (roff% s + k) (roff% s' + k') (min (last s) (last s')) t lim e p =
    2 ^ 48 + (2 ^ 55 * (if c < min (last s) (last s') then w_pw (((F% s k 0) + F% s' k' 1) c + 8 * e - t) else 0 : ℕ) + cutoff (D% k k' (range (8 * w_tb c))) e p) := by
  simp only [w_dot.pair, w_dot.pair.go, w_dot.pair.go.v, Kn.long_eq]
  have l := (R.small hs).1; have l' := (R.small hs').1
  --> l : last s ≤ 12;  l' : last s' ≤ 12  ⊢ (long)
  generalize a : min (max _ first) _ = c
  --> c : ℕ
  --> a : min (max (w_dot.pair.pick (w_rows.prof skip last top low limb) (roff% s + k) (roff% s' + k') lim e) first) (min (last s) (last s')) = c
  --> ⊢ (long)
  replace a : c ≤ last s ∧ c ≤ last s' := le_min_iff.1 (a ▸ min_le_right ..)
  refine ⟨c, a.1.trans l, fun p => ?_⟩
  --> p : ℕ  ⊢ (long)
  rw [Nat.cast_add, add_left_comm (2 ^ 48)]; refine congrArg₂ _ ?_ ?_
  --> ⊢ ↑(if c < min (last s) (last s') then 36028797018963968 * w_pw ((if c < 6 then w_rows.prof skip last top low limb (4 * (roff% s + k)) + w_rows.prof skip last top low limb (4 * (roff% s' + k') + 2) else w_rows.prof skip last top low limb (4 * (roff% s + k) + 1) + w_rows.prof skip last top low limb (4 * (roff% s' + k') + 3)) / w_p2 (10 * (c % 6)) % 1024 + 8 * e - t) else 0) = …
  · by_cases h : c < min (last s) (last s') <;> simp only [h, if_true, if_false]; swap; /-> h : ¬c < min (last s) (last s')  ⊢ ↑0 = 2 ^ 55 * ↑0 -/ rfl
    --> h : c < min (last s) (last s')  ⊢ ↑(36028797018963968 * …) = 2 ^ 55 * ↑(w_pw …)
    have g := six_get (F := (F% s k 0) + F% s' k' 1) (fun c => by dsimp; omega) (c / 6) (c.mod_lt (by simp))
    --> g : six ((fun c => min (w_rows.tail skip last top low limb (roff% s + k) 0 c) 511) + fun c => min (w_rows.tail skip last top low limb (roff% s' + k') 1 c) 511) (c / 6) / w_p2 (10 * (c % 6)) % 1024 = ((fun c => min (w_rows.tail skip last top low limb (roff% s + k) 0 c) 511) + fun c => min (w_rows.tail skip last top low limb (roff% s' + k') 1 c) 511) (6 * (c / 6) + c % 6)
    rw [Nat.div_add_mod, show ∀ F G h, six (F + G) h = six F h + six G h by simp [six, add_mul, sum_add_distrib], ← R.prof hk two_pos (by omega), ← R.prof hk' one_lt_two (by omega)] at g
    --> g : (w_rows.prof skip last top low limb (4 * (roff% s + k) + 2 * 0 + c / 6) + w_rows.prof skip last top low limb (4 * (roff% s' + k') + 2 * 1 + c / 6)) / w_p2 (10 * (c % 6)) % 1024 = … c
    rw [← g, Nat.cast_mul]; clear g; /-> ⊢ ↑36028797018963968 * ↑(w_pw …) = 2 ^ 55 * ↑(w_pw ((w_rows.prof skip last top low limb (4 * (roff% s + k) + 2 * 0 + c / 6) + w_rows.prof skip last top low limb (4 * (roff% s' + k') + 2 * 1 + c / 6)) / w_p2 (10 * (c % 6)) % 1024 + 8 * e - t)) -/ split_ifs <;> [rw [show c / 6 = 0 by omega]; rw [show c / 6 = 1 by omega]] <;> simp
  have b := R.D_le (k := k) (k' := k') hs hs' h0 hf hw hz (a.1.trans l)
  --> b : |∑ i ∈ range (8 * w_tb c), (↑(wt (2 * i + (par + s) % 2)) - 2) * dg (X s i) (top s - 24 * k) * dg (X s' i) (top s' - 24 * k')| ≤ 2 ^ 59
  --> ⊢ (long)
  rw [R.D_eq hs hs' h0 hf hw hz, sum_Ico_eq_sum_range, ← Nat.mul_sub] at b ⊢
  --> b : |∑ k_1 ∈ range (8 * (w_tb c - w_tb first)), (↑(wt (2 * (8 * w_tb first + k_1) + (par + s) % 2)) - 2) * dg (X s (8 * w_tb first + k_1)) (top s - 24 * k) * dg (X s' (8 * w_tb first + k_1)) (top s' - 24 * k')| ≤ 2 ^ 59
  --> ⊢ (long)
  rcases le_or_gt c first with f | f
  --> f : c ≤ first  ⊢ (long)
  · rw [if_neg (by omega), Nat.sub_eq_zero_of_le (tb_mono f hf.le)]; /-> ⊢ ↑281474976710656 = 2 ^ 48 + cutoff (∑ k_1 ∈ range (8 * 0), (↑(wt (2 * (8 * w_tb first + k_1) + (par + s) % 2)) - 2) * dg (X s (8 * w_tb first + k_1)) (top s - 24 * k) * dg (X s' (8 * w_tb first + k_1)) (top s' - 24 * k')) e p -/ simp [cutoff]
  --> f : first < c  ⊢ (long)
  split_ifs; swap
  --> h✝ : ¬(first < c ∧ e < p + 48)
  --> ⊢ ↑281474976710656 = 2 ^ 48 + cutoff (∑ k_1 ∈ range (8 * (w_tb c - w_tb first)), (↑(wt (2 * (8 * w_tb first + k_1) + (par + s) % 2)) - 2) * dg (X s (8 * w_tb first + k_1)) (top s - 24 * k) * dg (X s' (8 * w_tb first + k_1)) (top s' - 24 * k')) e p
  · rw [cutoff_zero b (by omega)]; /-> ⊢ ↑281474976710656 = 2 ^ 48 + 0 -/ rfl
  --> h✝ : first < c ∧ e < p + 48  ⊢ (long)
  have m := tb_mono f.le (a.1.trans l); have m1 := tb_mono a.1 l; have m2 := tb_mono a.2 l'
  --> m : w_tb first ≤ w_tb c;  m1 : w_tb c ≤ w_tb (last s);  m2 : w_tb c ≤ w_tb (last s')  ⊢ (long)
  have w := ((R.dx hs hs' h0 hf hw hz hk).sub (w_tb first) (w_tb c - w_tb first) (by omega)).win ((R.P.has hs' hk').sub (w_tb first) _ (by omega))
  have x {d} (h : d ≤ c) := records (off := fun r => off% (r0 + r) - off% r0) (dat := dx%) (r := roff% s + k - r0) (c := d) (by simp) (by omega) (by
    --> d : ℕ;  h : d ≤ c
    --> ⊢ off% (r0 + (roff% s + k - r0)) - off% r0 + w_tb d < off% (r0 + (roff% s + k - r0 + 1)) - off% r0
    have := tb_mono h (a.1.trans l); have := R.P.o.mono (le_add_right h0 (c := k))
    --> this✝ : w_tb d ≤ w_tb c;  this : off% r0 ≤ off% (roff% s + k)
    rw [← add_assoc, Nat.add_sub_of_le (by omega), R.P.succ hk]; /-> ⊢ off% (roff% s + k) - off% r0 + w_tb d < off% (roff% s + k) + w_tb (last s) + 1 - off% r0 -/ omega)
  --> x : ∀ {d : ℕ}, d ≤ c → w_records.rec' (fun r => off% (r0 + r) - off% r0) dx% (14 * (roff% s + k - r0) + d) = off% (r0 + (roff% s + k - r0)) - off% r0 + cor dx% (off% (r0 + (roff% s + k - r0)) - off% r0) (w_tb d)
  --> ⊢ (long)
  have y {d} (h : d ≤ c) := records (dat := dat%) (r := roff% s' + k') (c := d) R.P.o.zero (by omega) (by
    --> d : ℕ;  h : d ≤ c  ⊢ off% (roff% s' + k') + w_tb d < off% (roff% s' + k' + 1)
    have := tb_mono h (a.1.trans l); rw [R.P.succ hk']; /-> this : w_tb d ≤ w_tb c  ⊢ off% (roff% s' + k') + w_tb d < off% (roff% s' + k') + w_tb (last s') + 1 -/ omega)
  --> y : ∀ {d : ℕ}, d ≤ c → w_records.rec' off% dat% (14 * (roff% s' + k') + d) = off% (roff% s' + k') + cor dat% (off% (roff% s' + k')) (w_tb d)
  --> ⊢ (long)
  have z A p : cor A p (w_tb 0) = 0 := by rw [Lib.out.tb.1]; /-> ⊢ cor A p 0 = 0 -/ rfl
  have x0 := x c.zero_le; have y0 := y c.zero_le
  --> x0 : w_records.rec' (fun r => off% (r0 + r) - off% r0) dx% (14 * (roff% s + k - r0) + 0) = off% (r0 + (roff% s + k - r0)) - off% r0 + cor dx% (off% (r0 + (roff% s + k - r0)) - off% r0) (w_tb 0)
  --> y0 : w_records.rec' off% dat% (14 * (roff% s' + k') + 0) = off% (roff% s' + k') + cor dat% (off% (roff% s' + k')) (w_tb 0)
  --> ⊢ (long)
  have u A p := cor_add A p (w_tb first) (w_tb c - w_tb first)
  --> u : ∀ (A : ℕ → ℕ) (p : ℕ), cor A p (w_tb first + (w_tb c - w_tb first)) = cor A p (w_tb first) + cor A (p + w_tb first) (w_tb c - w_tb first)
  --> ⊢ (long)
  simp only [z, add_zero, Nat.add_sub_of_le m] at x0 y0 u
  --> x0 : w_records.rec' (fun r => off% (r0 + r) - off% r0) dx% (14 * (roff% s + k - r0)) = …
  --> y0 : w_records.rec' off% dat% (14 * (roff% s' + k')) = off% (roff% s' + k')
  --> u : ∀ (A : ℕ → ℕ) (p : ℕ), cor A p (w_tb c) = cor A p (w_tb first) + cor A (p + w_tb first) (w_tb c - w_tb first)
  --> ⊢ (long)
  simp only [w_dot.rx, w_rows.rec, x0, y0, x le_rfl, y le_rfl, x f.le, y f.le, Nat.add_sub_of_le (le_add_right h0), u, Nat.add_sub_add_left, Nat.add_sub_cancel_left]
  rw [w] at b ⊢; /-> b : |↑(Kn.win dx% (4 * (off% (roff% s + k) - off% r0 + w_tb first)) dat% (4 * (off% (roff% s' + k') + w_tb first)) (w_tb c - w_tb first)) + 2 ^ 51 * ↑(w_tb c - w_tb first) - ↑(cor dx% (off% (roff% s + k) - off% r0 + w_tb first) (w_tb c - w_tb first)) - ↑(cor dat% (off% (roff% s' + k') + w_tb first) (w_tb c - w_tb first))| ≤ 2 ^ 59  ⊢ (long) -/ exact win_eq' b e p

lemma picked (hk : k < K% s) (hk' : k' < K% s') (hc : c ≤ 12) (e q) : |D% k k' (range (8 * w_tb 12)) - D% k k' (range (8 * w_tb c))| * 2 ^ e ≤
    (if c < min (last s) (last s') then w_pw (((F% s k 0) + F% s' k' 1) c + 8 * e - (8 * q + 128)) else 0 : ℕ) * (2 : ℝ) ^ q := by
  have l := (R.small hs).1
  --> l : last s ≤ 12
  have b := wn_dot (R.m_le hs hs' h0 hf hw hz) (fun i h => hz i (.inl h)) (skip s') c (lay% s k) (lay% s' k') subset_rfl
  --> b : ↑|∑ i ∈ Ico (8 * w_tb c) (8 * w_tb 12), (↑(wt (2 * i + (par + s) % 2)) - 2) * dg (X s i) (top s - 24 * k) * dg (X s' i) (top s' - 24 * k')| ≤ ((wn 0 (skip s) c fun i => dg (X s i) (top s - 24 * k)) * wn 1 (skip s') c fun i => dg (X s' i) (top s' - 24 * k')) / 2 ^ 16
  rw [← sum_Ico_eq_sub _ (by gcongr 1; /-> ⊢ w_tb c ≤ w_tb 12 -/ apply tb_mono <;> omega)]
  --> ⊢ ↑|∑ k_1 ∈ Ico (8 * w_tb c) (8 * w_tb 12), (↑(wt (2 * k_1 + (par + s) % 2)) - 2) * dg (X s k_1) (top s - 24 * k) * dg (X s' k_1) (top s' - 24 * k')| * 2 ^ e ≤ …
  grw [b]; split_ifs with h
  --> h : c < min (last s) (last s')
  --> ⊢ ((wn 0 (skip s) c fun i => dg (X s i) (top s - 24 * k)) * wn 1 (skip s') c fun i => dg (X s' i) (top s' - 24 * k')) / 2 ^ 16 * 2 ^ e ≤ ↑(w_pw …) * 2 ^ q
  · grw [mul_le_ex (R.field hs hk two_pos (by omega)).2 (R.field hs' hk' one_lt_two (by omega)).2 nr_nn]
    --> ⊢ ex (… c + (fun c => …) c) / 2 ^ 16 * 2 ^ e ≤ ↑(w_pw (((fun c => min (w_rows.tail skip last top low limb (roff% s + k) 0 c) 511) + fun c => min (w_rows.tail skip last top low limb (roff% s' + k') 1 c) 511) c + 8 * e - (8 * q + 128))) * 2 ^ q
    have := le_of_abs_le (@Le.ex (8 * q + 128) (((F% s k 0) + F% s' k' 1) c + 8 * e))
    --> this : ex (((fun c => min (w_rows.tail skip last top low limb (roff% s + k) 0 c) 511) + fun c => min (w_rows.tail skip last top low limb (roff% s' + k') 1 c) 511) c + 8 * e) ≤ ↑(w_pw (((fun c => min (w_rows.tail skip last top low limb (roff% s + k) 0 c) 511) + fun c => min (w_rows.tail skip last top low limb (roff% s' + k') 1 c) 511) c + 8 * e - (8 * q + 128))) * ex (8 * q + 128)
    rw [ex_add, ex_add _ 128, ex_8, ex_8, ex_8 16] at this; simp only [Pi.add_apply] at this ⊢; /-> this : ex (… + …) * 2 ^ e ≤ ↑(w_pw (… + … + 8 * e - (8 * q + 128))) * (2 ^ q * 2 ^ 16)  ⊢ ex (… + …) / 2 ^ 16 * 2 ^ e ≤ ↑(w_pw (… + … + 8 * e - (8 * q + 128))) * 2 ^ q -/ linarith
  --> h : ¬c < min (last s) (last s')
  --> ⊢ ((wn 0 (skip s) c fun i => dg (X s i) (top s - 24 * k)) * wn 1 (skip s') c fun i => dg (X s' i) (top s' - 24 * k')) / 2 ^ 16 * 2 ^ e ≤ ↑0 * 2 ^ q
  rcases min_le_iff.1 (not_lt.1 h) with h | h <;> simp [R.wn_zero ‹_› h hc]

local notation "w%" q:max w:max => (dot% w_dot.word) st wt (w_rows.hdr last top low s) (w_rows.hdr last top low s') q w
local notation "W%" q:max nw:max w:max => ite (w < nw) (w% q w) 18014398509481984
theorem dot {u v} (hu : first < last s → (all% w_rows.norm) s 0 first ≤ u) (hv : first < last s' → (all% w_rows.norm) s' 1 first ≤ v) {x : ℝ}
    (e : x = ∑ i ∈ range (8 * w_tb 12), (m% s i : ℤ) * ((X s i * 2 ^ 24 : ℝ) * (X s' i * 2 ^ 24))) : |x| ≤ ex (u + v) / 2 ^ 16 ∧
    ∀ q, ∀ nw ≤ 3, ∃ y, Rep (2 ^ 54) nw (raw (W% q nw 0)) (raw (W% q nw 1)) (raw (W% q nw 2)) y ∧
      (u + v < 8 * (q + 48 * nw + 16) → |x - 2 ^ q * y| ≤ ((w% q 0) / 36028797018963968 : ℕ) * 2 ^ q) := by
  have ee {k k'} (hk : k < K% s) (hk' : k' < K% s') : top s + top s' - 24 * (k + k') = top s - 24 * k + (top s' - 24 * k') := by omega
  let B k k' := wn 0 (skip s) first (lay% s k) * 2 ^ (top s - 24 * k) * (wn 1 (skip s') first (lay% s' k') * 2 ^ (top s' - 24 * k')) / 2 ^ 16
  have B0 k k' : 0 ≤ B k k' := by unfold B wn nr; positivity
  have B1 : ∑ k ∈ range (K% s), ∑ k' ∈ range (K% s'), B k k' ≤ ex (u + v) / 2 ^ 16 := by
    grw [← mul_le_ex (R.norm hs hf hu) (R.norm hs' hf hv) (by unfold wn nr; positivity)]; simp only [sum_mul_sum, sum_div]; /-> ⊢ … ≤ ∑ x ∈ range ((top s - low s + 23) / 24), ∑ i ∈ range ((top s' - low s' + 23) / 24), (wn 0 (skip s) first fun i => dg (X s i) (top s - 24 * x)) * 2 ^ (top s - 24 * x) * ((wn 1 (skip s') first fun i_1 => dg (X s' i_1) (top s' - 24 * i)) * 2 ^ (top s' - 24 * i)) / 2 ^ 16 -/ rfl
  have B2 {k k' c} (hk : k < K% s) (hk' : k' < K% s') (l : c ≤ 12) : |D% k k' (range (8 * w_tb c))| * 2 ^ (top s + top s' - 24 * (k + k')) ≤ B k k' := by
    grw [R.D_eq hs hs' h0 hf hw hz, wn_dot (R.m_le hs hs' h0 hf hw hz) (fun i h => hz i (.inl h)) (skip s') first (lay% s k) (lay% s' k')
      (Ico_subset_Ico_right (by grw [tb_mono l le_rfl])), ee hk hk']
    --> ⊢ ((wn 0 (skip s) first fun i => dg (X s i) (top s - 24 * k)) * wn 1 (skip s') first fun i => dg (X s' i) (top s' - 24 * k')) / 2 ^ 16 * 2 ^ (top s - 24 * k + (top s' - 24 * k')) ≤ B k k'
    apply le_of_eq; unfold B; /-> ⊢ … = (wn 0 (skip s) first fun i => dg (X s i) (top s - 24 * k)) * 2 ^ (top s - 24 * k) * ((wn 1 (skip s') first fun i => dg (X s' i) (top s' - 24 * k')) * 2 ^ (top s' - 24 * k')) / 2 ^ 16 -/ ring
  replace e : x = ∑ k ∈ range (K% s), ∑ k' ∈ range (K% s'), (D% k k' (range (8 * w_tb 12)) : ℤ) * (2 : ℝ) ^ (top s + top s' - 24 * (k + k')) := by
    simp only [e, R.sum hs, R.sum hs', sum_mul_sum]; simp only [mul_sum, Int.cast_sum, sum_mul, sum_comm (s := range (8 * w_tb 12))]
    exact sum_rw fun k hk => sum_rw fun k' hk' => sum_rw fun i _ => by rw [ee hk hk']; push_cast; ring
  subst e; clear_value B; clear hu hv ee
  refine ⟨(abs_sum_le fun k hk => abs_sum_le fun k' hk' => by simpa using B2 hk hk' le_rfl).trans B1, fun q nw l => ?_⟩
  --> q nw : ℕ;  l : nw ≤ 3
  --> ⊢ ∃ y, … ∧ (u + v < 8 * (q + 48 * nw + 16) → |∑ k ∈ range ((top s - low s + 23) / 24), ∑ k' ∈ range ((top s' - low s' + 23) / 24), ↑(∑ i ∈ range (8 * w_tb 12), (↑(wt (2 * i + (par + s) % 2)) - 2) * dg (X s i) (top s - 24 * k) * dg (X s' i) (top s' - 24 * k')) * 2 ^ (top s + top s' - 24 * (k + k')) - 2 ^ q * ↑y| ≤ …)
  have a := R.small hs; have a' := R.small hs'
  --> a : last s ≤ 12 ∧ (top s - low s + 23) / 24 ≤ 7 ∧ top s ≤ 168
  --> a' : last s' ≤ 12 ∧ (top s' - low s' + 23) / 24 ≤ 7 ∧ top s' ≤ 168
  simp only [apply_ite raw, raw_zero]
  rcases le_or_gt (min (last s) (last s')) first with f | f
  --> f : min (last s) (last s') ≤ first  ⊢ (long)
  · have W w : (w% q w) = 18014398509481984 := if_pos (by rw [R.hdr, R.hdr]; clear * - f; /-> ⊢ min ((last s + 16 * ((top s - low s + 23) / 24) + 256 * top s + 65536 * roff% s) % 16) ((last s' + 16 * ((top s' - low s' + 23) / 24) + 256 * top s' + 65536 * roff% s') % 16) ≤ first -/ omega)
    simp only [W, raw_zero, ite_self]; refine ⟨0, by constructor <;> simp [wd, l], fun _ => ?_⟩
    --> x✝ : u + v < 8 * (q + 48 * nw + 16)
    --> ⊢ |… - 2 ^ q * ↑0| ≤ ↑(18014398509481984 / 36028797018963968) * 2 ^ q
    rw [sum_eq_zero fun k _ => sum_eq_zero fun k' _ => ?_]; /-> ⊢ |0 - 2 ^ q * ↑0| ≤ ↑(18014398509481984 / 36028797018963968) * 2 ^ q -/ simp
    --> k : ℕ;  x✝¹ : k ∈ range ((top s - low s + 23) / 24);  k' : ℕ
    --> x✝ : k' ∈ range ((top s' - low s' + 23) / 24)
    --> ⊢ ↑(∑ i ∈ range (8 * w_tb 12), (↑(wt (2 * i + (par + s) % 2)) - 2) * dg (X s i) (top s - 24 * k) * dg (X s' i) (top s' - 24 * k')) * 2 ^ (top s + top s' - 24 * (k + k')) = 0
    rw [R.D_eq hs hs' h0 hf hw hz, sum_eq_zero fun i hi => ?_]; /-> ⊢ ↑0 * 2 ^ (top s + top s' - 24 * (k + k')) = 0 -/ simp
    --> i : ℕ;  hi : i ∈ Ico (8 * w_tb first) (8 * w_tb 12)
    --> ⊢ (↑(wt (2 * i + (par + s) % 2)) - 2) * dg (X s i) (top s - 24 * k) * dg (X s' i) (top s' - 24 * k') = 0
    rcases min_le_iff.1 f with h | h <;> simp [R.zero _ ‹_› i ((Nat.mul_le_mul_left 8 (tb_mono h hf.le)).trans (mem_Ico.1 hi).1), dg, rnd]
  --> f : first < min (last s) (last s')  ⊢ (long)
  choose! c hc p using fun k hk k' hk' => R.pair (k := k) (k' := k') hs hs' h0 hf hw hz hk hk' (8 * q + 128) (8 * q + w_lim ((K% s) * (K% s') + st)) (top s + top s' - 24 * (k + k'))
  --> c : ℕ → ℕ → ℕ;  hc : ∀ k < (top s - low s + 23) / 24, ∀ k' < (top s' - low s' + 23) / 24, c k k' ≤ 12
  --> ⊢ (long)
  have W w := word_eq (w := w) a a' f fun k hk k' hk' => p k hk k' hk' _
  clear p
  have Z {k k' p} (hk : k < K% s) (hk' : k' < K% s') (h : ¬ k + k' < (top s + top s' + 83 - p) / 24) :=
    @cutoff_zero _ (top s + top s' - 24 * (k + k')) p (R.D_le (k := k) (k' := k') hs hs' h0 hf hw hz (hc k hk k' hk')) (.inl (by clear * - h hk hk'; /-> k k' p : ℕ;  hk : k < (top s - low s + 23) / 24;  hk' : k' < (top s' - low s' + 23) / 24;  h : ¬k + k' < (top s + top s' + 83 - p) / 24  ⊢ top s + top s' - 24 * (k + k') + 60 ≤ p -/ omega))
  --> Z : ∀ {k k' p : ℕ}, k < (top s - low s + 23) / 24 → k' < (top s' - low s' + 23) / 24 → ¬k + k' < (top s + top s' + 83 - p) / 24 → cutoff (∑ i ∈ range (8 * w_tb (c k k')), (↑(wt (2 * i + (par + s) % 2)) - 2) * dg (X s i) (top s - 24 * k) * dg (X s' i) (top s' - 24 * k')) (top s + top s' - 24 * (k + k')) p = 0
  --> ⊢ (long)
  replace W w := unmix a.2.1 a'.2.1 (W w) (fun _ _ => cutoff_le ..) fun _ hk _ hk' => Z hk hk'
  simp only [← R.hdr] at W
  refine ⟨_, rep_sum (fun w => (W w).1) l, fun h => ?_⟩
  --> h : u + v < 8 * (q + 48 * nw + 16)  ⊢ (long)
  simp only [(W _).2, mul_sum, sum_comm (s := range nw)]; clear W
  simp only [Int.cast_sum (range (_ / 24)), Nat.cast_sum, mul_sum, sum_mul, ← sum_sub_distrib]
  refine abs_sum_le fun k hk => abs_sum_le fun k' hk' => ?_
  --> k : ℕ;  hk : k < (top s - low s + 23) / 24;  k' : ℕ;  hk' : k' < (top s' - low s' + 23) / 24
  --> ⊢ (long)
  rw [Nat.cast_add_one, add_one_mul]; split; swap
  --> h✝ : ¬k + k' < (top s + top s' + 83 - (q + 48 * 0)) / 24
  --> ⊢ |… - 2 ^ q * ↑(∑ x ∈ range nw, 2 ^ (48 * x) * cutoff (∑ i ∈ range (8 * w_tb (c k k')), (↑(wt (2 * i + (par + s) % 2)) - 2) * dg (X s i) (top s - 24 * k) * dg (X s' i) (top s' - 24 * k')) (top s + top s' - 24 * (k + k')) (q + 48 * x))| ≤ ↑0 * 2 ^ q + 2 ^ q
  · rename_i z; rw [sum_eq_zero (s := range nw) fun w _ => by rw [Z hk hk' (by clear * - z; omega), mul_zero]]
    --> z : ¬k + k' < (top s + top s' + 83 - (q + 48 * 0)) / 24  ⊢ |… - 2 ^ q * ↑0| ≤ ↑0 * 2 ^ q + 2 ^ q
    grw [Int.cast_zero, mul_zero, sub_zero, abs_mul, ← Int.cast_abs, R.D_le hs hs' h0 hf hw hz le_rfl, Nat.cast_zero, zero_mul,
      ← pow_le_pow_right₀ one_le_two (show 59 + (top s + top s' - 24 * (k + k')) ≤ q by clear * - z hk hk'; omega)]; /-> ⊢ ↑(2 ^ 59) * |2 ^ (top s + top s' - 24 * (k + k'))| ≤ 0 + 2 ^ (59 + (top s + top s' - 24 * (k + k'))) -/ norm_num [pow_add]
  --> h✝ : k + k' < (top s + top s' + 83 - (q + 48 * 0)) / 24  ⊢ (long)
  specialize hc k hk k' hk'
  --> hc : c k k' ≤ 12  ⊢ (long)
  have p := R.picked hs hs' h0 hf hw hz hk hk' hc (top s + top s' - 24 * (k + k')) q
  replace B2 := (B2 hk hk' hc).trans <| (single_le_sum (fun j _ => B0 k j) (mem_range.2 hk')).trans <|
    (single_le_sum (fun k _ => sum_nonneg fun j _ => B0 k j) (mem_range.2 hk)).trans B1
  --> B2 : ↑|∑ i ∈ range (8 * w_tb (c k k')), …| * … ≤ ex (u + v) / 2 ^ 16  ⊢ (long)
  generalize D% k k' (range (8 * w_tb (c k k'))) = d at p B2 ⊢
  --> d : ℤ;  B2 : ↑|d| * 2 ^ (top s + top s' - 24 * (k + k')) ≤ ex (u + v) / 2 ^ 16
  --> ⊢ |… - 2 ^ q * ↑(∑ x ∈ range nw, 2 ^ (48 * x) * cutoff d (top s + top s' - 24 * (k + k')) (q + 48 * x))| ≤ ↑(if c k k' < min (last s) (last s') then w_pw (((fun c => min (w_rows.tail skip last top low limb (roff% s + k) 0 c) 511) + fun c => min (w_rows.tail skip last top low limb (roff% s' + k') 1 c) 511) (c k k') + 8 * (top s + top s' - 24 * (k + k')) - (8 * q + 128)) else 0) * 2 ^ q + 2 ^ q
  have S := @sum_cutoff d (top s + top s' - 24 * (k + k')) q nw (by
    --> ⊢ |d| * 2 ^ (top s + top s' - 24 * (k + k')) < 2 ^ (q + 48 * nw)
    rw [← ex_lt, ex_8, pow_add _ _ 16] at h; rify at B2 ⊢; /-> h : ex (u + v) < 2 ^ (q + 48 * nw) * 2 ^ 16;  B2 : |↑d| * 2 ^ (top s + top s' - 24 * (k + k')) ≤ ex (u + v) / 2 ^ 16  ⊢ |↑d| * 2 ^ (top s + top s' - 24 * (k + k')) < 2 ^ (q + 48 * nw) -/ linarith only [h, B2])
  --> S : |d * 2 ^ (top s + top s' - 24 * (k + k')) - 2 ^ q * ∑ w ∈ range nw, 2 ^ (48 * w) * cutoff d (top s + top s' - 24 * (k + k')) (q + 48 * w)| ≤ 2 ^ q
  refine (abs_sub_le _ (d * 2 ^ (top s + top s' - 24 * (k + k')) : ℝ) _).trans (add_le_add (le_trans ?_ p) (mod_cast S))
  --> ⊢ |… - ↑d * 2 ^ (top s + top s' - 24 * (k + k'))| ≤ ↑|∑ i ∈ range (8 * w_tb 12), (↑(wt (2 * i + (par + s) % 2)) - 2) * dg (X s i) (top s - 24 * k) * dg (X s' i) (top s' - 24 * k') - d| * 2 ^ (top s + top s' - 24 * (k + k'))
  simp only [← sub_mul, abs_mul, abs_pow, abs_two, Int.cast_abs, Int.cast_sub, le_refl]

end Rows
end
end Wh

end

section -- Wh.Ring


/-! Rings of four matrices. -/
namespace Wh
noncomputable section
open Finset Numerics Sp


abbrev T4 := ℕ → ℕ → ℕ → ℕ → ℝ
def S4 (n : ℕ) (f : T4) : ℝ := ∑ a ∈ range n, ∑ b ∈ range n, ∑ c ∈ range n, ∑ d ∈ range n, f a b c d
section
variable {n : ℕ} {f g : T4}
lemma S4_le (h : ∀ a < n, ∀ b < n, ∀ c < n, ∀ d < n, |f a b c d| ≤ g a b c d) : |S4 n f| ≤ S4 n g :=
  abs_sum_le fun a i => abs_sum_le fun b j => abs_sum_le fun c k => abs_sum_le (h a i b j c k)
lemma S4_rw (h : ∀ a < n, ∀ b < n, ∀ c < n, ∀ d < n, f a b c d = g a b c d) : S4 n f = S4 n g :=
  sum_rw fun a i => sum_rw fun b j => sum_rw fun c k => sum_rw (h a i b j c k)
lemma S4_ext (h : ∀ a b c d, f a b c d = g a b c d) : S4 n f = S4 n g := by simp only [S4, h]
lemma S4_rot : S4 n f = S4 n fun a b c d => f d a b c := sum_comm.trans <| sum_rw fun _ _ => sum_comm.trans <| sum_rw fun _ _ => sum_comm
lemma S4_diag : S4 n f = S4 n fun a b c d => f b a d c := sum_comm.trans <| sum_rw fun _ _ => sum_rw fun _ _ => sum_comm
lemma S4_add : S4 n f + S4 n g = S4 n fun a b c d => f a b c d + g a b c d := by simp only [S4, sum_add_distrib]
lemma S4_sub : S4 n f - S4 n g = S4 n fun a b c d => f a b c d - g a b c d := by simp only [S4, sum_sub_distrib]
lemma S4_mul {x} : x * S4 n f = S4 n fun a b c d => x * f a b c d := by simp only [S4, mul_sum]
lemma S4_dot : S4 n (fun a b c d => |f a b c d * g a b c d|) ≤ √(S4 n fun a b c d => f a b c d ^ 2) * √(S4 n fun a b c d => g a b c d ^ 2) := by
  simp only [S4, ← sum_product']; /-> ⊢ ∑ x ∈ range n ×ˢ range n ×ˢ range n ×ˢ range n, |f x.1 x.2.1 x.2.2.1 x.2.2.2 * g x.1 x.2.1 x.2.2.1 x.2.2.2| ≤ √(∑ x ∈ range n ×ˢ range n ×ˢ range n ×ˢ range n, f x.1 x.2.1 x.2.2.1 x.2.2.2 ^ 2) * √(∑ x ∈ range n ×ˢ range n ×ˢ range n ×ˢ range n, g x.1 x.2.1 x.2.2.1 x.2.2.2 ^ 2) -/ exact nr_abs
lemma S4_cut {m} (l : m ≤ n) (h : ∀ a b c d, m ≤ a ∨ m ≤ b ∨ m ≤ c ∨ m ≤ d → f a b c d = 0) : S4 n f = S4 m f := by
  iterate 4 refine (sum_cut l fun _ _ k => by simp [h, k]).trans (sum_rw fun _ _ => ?_)
  --> x✝⁶ : x✝⁷ < m;  x✝⁴ : x✝⁵ < m;  x✝² : x✝³ < m;  x✝ : x✝¹ < m  ⊢ f x✝⁷ x✝⁵ x✝³ x✝¹ = f x✝⁷ x✝⁵ x✝³ x✝¹
  rfl
end

lemma abs_sgn (n) : |sgn n| = 1 := by unfold sgn; /-> ⊢ |if n = 0 then 1 else -1| = 1 -/ split_ifs <;> simp
def sig (a : ℕ) : ℝ := sgn (d_sig a)
def loop (μ : T4) (A B C D : ℕ → ℕ → ℝ) : ℝ := S4 d_chi fun a b c d => μ a b c d * (sig a * sig b * sig c * sig d) * (A a b * C c d * (B b c * D d a))
def ring := loop fun _ _ _ _ => 1
def sq2 (A : ℕ → ℕ → ℝ) : ℝ := ∑ a ∈ range d_chi, ∑ b ∈ range d_chi, A a b ^ 2
section
variable {μ : T4} {A B C D : ℕ → ℕ → ℝ}
lemma loop_rot : loop μ A B C D = loop (fun a b c d => μ d a b c) B C D A := S4_rot.trans (S4_ext fun _ _ _ _ => by ring)
lemma ring_rot : ring A B C D = ring B C D A := loop_rot
lemma loop_le {m} (h : ∀ a b c d, |μ a b c d| ≤ m) : |loop μ A B C D| ≤ m * √(sq2 A * sq2 B * (sq2 C * sq2 D)) := by
  have : 0 ≤ m := (abs_nonneg _).trans (h 0 0 0 0)
  refine (S4_le fun a _ b _ c _ d _ => ?_).trans (S4_mul.ge.trans (mul_le_mul_of_nonneg_left
    ((@S4_dot _ (fun a b c d => A a b * C c d) fun a b c d => B b c * D d a).trans ?_) this))
  --> a : ℕ;  x✝³ : a < d_chi;  b : ℕ;  x✝² : b < d_chi;  c : ℕ;  x✝¹ : c < d_chi;  d : ℕ;  x✝ : d < d_chi
  --> ⊢ |μ a b c d * (sig a * sig b * sig c * sig d) * (A a b * C c d * (B b c * D d a))| ≤ m * |A a b * C c d * (B b c * D d a)|
  · simp only [abs_mul, sig, abs_sgn, mul_one]; /-> ⊢ |μ a b c d| * (|A a b| * |C c d| * (|B b c| * |D d a|)) ≤ m * (|A a b| * |C c d| * (|B b c| * |D d a|)) -/ grw [h]
  --> ⊢ √(S4 d_chi fun a b c d => (A a b * C c d) ^ 2) * √(S4 d_chi fun a b c d => (B b c * D d a) ^ 2) ≤ √(sq2 A * sq2 B * (sq2 C * sq2 D))
  nth_rw 2 [S4_rot]; simp only [S4, mul_pow, ← mul_sum, ← sum_mul, sq2]
  rw [← Real.sqrt_mul (by positivity), mul_mul_mul_comm]
lemma ring_near {q ρ y : ℕ → ℝ} {κ} (h : ∀ a < d_chi, ∀ b < d_chi, |A a b - C a b| ≤ κ * q a * q b)
    (r : ∀ a < d_chi, nr (range d_chi) (A a) ≤ ρ a ∧ nr (range d_chi) (C a) ≤ ρ a) (s : ∀ a < d_chi, nr (range d_chi) (B a) ≤ y a) (e : ∀ a b, B a b = B b a) :
    |ring A B A B - ring C B C B| ≤ 2 * κ * nr (range d_chi) ρ * (∑ a ∈ range d_chi, y a * q a) ^ 2 := by
  have k (D) (r : ∀ a < d_chi, nr (range d_chi) (D a) ≤ ρ a) : |ring A B D B - ring C B D B| ≤ κ * nr (range d_chi) ρ * (∑ a ∈ range d_chi, y a * q a) ^ 2 := by
    rw [ring, loop, loop, S4_sub, sq, sum_mul_sum]; simp only [mul_sum]; refine abs_sum_le fun a ha => abs_sum_le fun b hb => ?_
    --> a : ℕ;  ha : a < d_chi;  b : ℕ;  hb : b < d_chi
    --> ⊢ |∑ c ∈ range d_chi, ∑ d ∈ range d_chi, (fun a b c d => 1 * (sig a * sig b * sig c * sig d) * (A a b * D c d * (B b c * B d a)) - 1 * (sig a * sig b * sig c * sig d) * (C a b * D c d * (B b c * B d a))) a b c d| ≤ κ * nr (range d_chi) ρ * (y a * q a * (y b * q b))
    have n a (h : a < d_chi) : nr (range d_chi) (fun c => sig c * B a c) ≤ y a := (nr_mono (by simp [sig, abs_sgn])).trans (s a h)
    have := nr_nn.trans (s a ha); have := nr_nn.trans (s b hb); have := (abs_nonneg _).trans (h a ha b hb)
    --> this✝¹ : 0 ≤ y a;  this✝ : 0 ≤ y b;  this : 0 ≤ κ * q a * q b
    calc _ = |sig a * sig b * (A a b - C a b) * ∑ c ∈ range d_chi, sig c * B b c * ∑ d ∈ range d_chi, D c d * (sig d * B a d)| := by
          simp only [mul_sum, e a]; congr! 3; /-> a✝¹ : x✝¹ ∈ range d_chi;  a✝ : x✝ ∈ range d_chi  ⊢ 1 * (sig a * sig b * sig x✝¹ * sig x✝) * (A a b * D x✝¹ x✝ * (B b x✝¹ * B x✝ a)) - 1 * (sig a * sig b * sig x✝¹ * sig x✝) * (C a b * D x✝¹ x✝ * (B b x✝¹ * B x✝ a)) = sig a * sig b * (A a b - C a b) * (sig x✝¹ * B b x✝¹ * (D x✝¹ x✝ * (sig x✝ * B x✝ a))) -/ ring
      _ ≤ κ * q a * q b * (y b * (nr (range d_chi) ρ * y a)) := by
          simp only [abs_mul, show ∀ a, |sig a| = 1 from fun _ => abs_sgn _, one_mul]; gcongr; /-> ⊢ |A a b - C a b| ≤ κ * q a * q b -/ exact h a ha b hb
          --> ⊢ |…| ≤ y b * (nr (range d_chi) ρ * y a)
          refine nr_dot.trans (mul_le_mul (n b hb) ((nr_le fun c hc => ?_).trans (nr_mul ‹_›).le) nr_nn ‹_›)
          --> c : ℕ;  hc : c ∈ range d_chi  ⊢ |∑ d ∈ range d_chi, D c d * (sig d * B a d)| ≤ ρ c * y a
          exact nr_dot.trans (mul_le_mul_of_nonneg (r c (mem_range.1 hc)) (n a ha) nr_nn ‹_›)
      _ = _ := by ring
  have a := k A fun a h => (r a h).1
  --> a : |ring A B A B - ring C B A B| ≤ κ * nr (range d_chi) ρ * (∑ a ∈ range d_chi, y a * q a) ^ 2
  rw [ring_rot (A := C), ring_rot (A := B)] at a; /-> a : |ring A B A B - ring A B C B| ≤ κ * nr (range d_chi) ρ * (∑ a ∈ range d_chi, y a * q a) ^ 2 -/ linarith [k C fun a h => (r a h).2, abs_sub_le (ring A B A B) (ring A B C B) (ring C B C B)]
end

def star (a b : ℕ) : ℝ := ∑ c ∈ range d_chi, sgn (d_neg c) * (dL c a / 2 ^ d_k a * (dL c b / 2 ^ d_k b))

open Matrix in
theorem traces {t : Net} {K} (w : t.Wf) (z : t.HasZ K) : t.z00 = ring star star star star ∧ t.z10 = ∑ s ∈ range d_D, t.J s * ring star (dZ s) star (dZ s) ∧
    t.dz + t.z10 = S4 d_D fun l u r d => t.J l * t.J u * t.J r * t.J d * t.O l u r d * ring (dZ l) (dZ u) (dZ r) (dZ d) := by
  let m (A : ℕ → ℕ → ℝ) : Matrix (Fin t.χ) (Fin t.χ) ℝ := of fun a b => A a b
  let H := diagonal fun a : Fin t.χ => t.η a
  let S := diagonal fun a : Fin t.χ => sig a
  let F := m fun a b => dL a b / 2 ^ d_k b
  let G := m fun a b => 2 ^ d_k a * K a b
  let mul (A B : ℕ → ℕ → ℝ) a b := t.bond fun c => A a c * B c b
  have bond A B : m (mul A B) = m A * H * m B := by
    ext; rw [mul_apply]; simp only [m, H, mul, mul_diagonal, of_apply, Net.bond, sum_range]; congr! 1; /-> i✝ j✝ x✝ : Fin t.χ;  a✝ : x✝ ∈ univ  ⊢ t.η ↑x✝ * (A ↑i✝ ↑x✝ * B ↑x✝ ↑j✝) = A ↑i✝ ↑x✝ * t.η ↑x✝ * B ↑x✝ ↑j✝ -/ ring
  have tr (A B : ℕ → ℕ → ℝ) : (t.bond fun a => t.bond fun b => A a b * B a b) = (H * m B * H * (m A)ᵀ).trace := by
    simp only [trace, diag_apply, mul_apply (N := _ᵀ)]
    --> ⊢ (t.bond fun a => t.bond fun b => A a b * B a b) = ∑ i, ∑ j, (H * m B * H) i j * (m A)ᵀ j i
    simp only [m, H, mul_diagonal, diagonal_mul, transpose_apply, of_apply, Net.bond, sum_range, Finset.mul_sum]; congr! 2; /-> x✝¹ : Fin t.χ;  a✝¹ : x✝¹ ∈ univ;  x✝ : Fin t.χ;  a✝ : x✝ ∈ univ  ⊢ t.η ↑x✝¹ * (t.η ↑x✝ * (A ↑x✝¹ ↑x✝ * B ↑x✝¹ ↑x✝)) = t.η ↑x✝¹ * B ↑x✝¹ ↑x✝ * t.η ↑x✝ * A ↑x✝¹ ↑x✝ -/ ring
  have R A B C D : ring A B C D = (m A * S * (m B * S * (m C * S * (m D * S)))).trace := by
    simp only [trace, diag_apply, mul_apply (M := _ * S)]
    --> ⊢ ring A B C D = ∑ i, ∑ x, (m A * S) i x * ∑ x_1, (m B * S) x x_1 * ∑ j, (m C * S) x_1 j * (m D * S) j i
    simp only [m, S, mul_diagonal, of_apply, ring, loop, S4, ← z.χ]; simp only [sum_range, Finset.mul_sum]; congr! 4; /-> x✝³ : Fin t.χ;  a✝³ : x✝³ ∈ univ;  x✝² : Fin t.χ;  a✝² : x✝² ∈ univ;  x✝¹ : Fin t.χ;  a✝¹ : x✝¹ ∈ univ;  x✝ : Fin t.χ;  a✝ : x✝ ∈ univ  ⊢ 1 * (sig ↑x✝³ * sig ↑x✝² * sig ↑x✝¹ * sig ↑x✝) * (A ↑x✝³ ↑x✝² * C ↑x✝¹ ↑x✝ * (B ↑x✝² ↑x✝¹ * D ↑x✝ ↑x✝³)) = A ↑x✝³ ↑x✝² * sig ↑x✝² * (B ↑x✝² ↑x✝¹ * sig ↑x✝¹ * (C ↑x✝¹ ↑x✝ * sig ↑x✝ * (D ↑x✝ ↑x✝³ * sig ↑x✝³))) -/ ring
  have GF : G * F = 1 := by
    ext a b; have := congrArg (2 ^ d_k a * · / 2 ^ d_k b) (z.KL a a.2 b b.2)
    --> a b : Fin t.χ
    --> this : (2 ^ d_k ↑a * t.sB fun c => K (↑a) c * dL c ↑b) / 2 ^ d_k ↑b = (2 ^ d_k ↑a * if ↑a = ↑b then 1 else 0) / 2 ^ d_k ↑b
    --> ⊢ (G * F) a b = 1 a b
    simp only [Net.sB, sum_range, Finset.mul_sum, sum_div, Fin.val_inj, ← mul_assoc] at this
    --> this : ∑ i, 2 ^ d_k ↑a * K ↑a ↑i * dL ↑i ↑b / 2 ^ d_k ↑b = (2 ^ d_k ↑a * if a = b then 1 else 0) / 2 ^ d_k ↑b
    simp +contextual [mul_apply, F, G, m, ← mul_div_assoc, this, one_apply, ite_div]
  have HH : H * H = 1 := by simp [H, mul_self_eq_one_iff.2 (w.η _)]
  have C : m t.C = F * S * Fᵀ := by
    ext; rw [mul_apply]; simp only [m, S, F, mul_diagonal, of_apply, transpose_apply, z.C, Net.sB, sum_range, sig, show (4 : ℝ) = 2 * 2 by norm_num, mul_pow]; congr! 1; /-> i✝ j✝ x✝ : Fin t.χ;  a✝ : x✝ ∈ univ  ⊢ sgn (d_sig ↑x✝) / (2 ^ d_k ↑x✝ * 2 ^ d_k ↑x✝) * (dL ↑i✝ ↑x✝ * dL ↑j✝ ↑x✝) = dL ↑i✝ ↑x✝ / 2 ^ d_k ↑x✝ * sgn (d_sig ↑x✝) * (dL ↑j✝ ↑x✝ / 2 ^ d_k ↑x✝) -/ field_simp
  have E s : m (dZ s) = Fᵀ * H * m (t.E s) * H * F := by
    rw [show m (t.E s) = H * (Gᵀ * (m (dZ s) * G)) * H by
      ext; rw [mul_diagonal, diagonal_mul]; simp only [mul_apply, m, G, of_apply, transpose_apply, z.E, Net.sB, sum_range, Finset.mul_sum, Finset.sum_mul]; congr! 2; /-> i✝ j✝ x✝¹ : Fin t.χ;  a✝¹ : x✝¹ ∈ univ;  x✝ : Fin t.χ;  a✝ : x✝ ∈ univ  ⊢ t.η ↑i✝ * t.η ↑j✝ * (2 ^ d_k ↑x✝¹ * K ↑x✝¹ ↑i✝ * (2 ^ d_k ↑x✝ * K ↑x✝ ↑j✝) * dZ s ↑x✝¹ ↑x✝) = t.η ↑i✝ * (2 ^ d_k ↑x✝¹ * K ↑x✝¹ ↑i✝ * (dZ s ↑x✝¹ ↑x✝ * (2 ^ d_k ↑x✝ * K ↑x✝ ↑j✝))) * t.η ↑j✝ -/ ring]
    --> ⊢ m (dZ s) = Fᵀ * H * (H * (Gᵀ * (m (dZ s) * G)) * H) * H * F
    trans (G * F)ᵀ * m (dZ s) * (G * F); /-> ⊢ m (dZ s) = (G * F)ᵀ * m (dZ s) * (G * F) -/ simp [GF]
    --> ⊢ (G * F)ᵀ * m (dZ s) * (G * F) = Fᵀ * H * (H * (Gᵀ * (m (dZ s) * G)) * H) * H * F
    simp only [mul_assoc, ← mul_assoc H H, HH, one_mul, transpose_mul]
  have Z : m star = Fᵀ * H * F := Eq.trans (by unfold star; simp only [mul, Net.bond, z.η, z.χ]) (bond (fun a c => dL c a / 2 ^ d_k a) fun c a => dL c a / 2 ^ d_k a)
  have sC : (m t.C)ᵀ = m t.C := by ext a b; /-> a b : Fin t.χ  ⊢ (m t.C)ᵀ a b = m t.C a b -/ exact w.C _ b.2 _ a.2
  have M s : m (t.M s) = m t.C * H * m (t.E s) * H * m t.C := by rw [← bond, ← bond]; /-> ⊢ m (t.M s) = m (mul (mul t.C (t.E s)) t.C) -/ rfl
  have sM {s} (h : s < t.N) : (m (t.M s))ᵀ = m (t.M s) := by simp [M, sC, H, mul_assoc, show (m (t.E s))ᵀ = m (t.E s) by ext a b; /-> a b : Fin t.χ  ⊢ (m (t.E s))ᵀ a b = m (t.E s) a b -/ exact w.E _ h _ b.2 _ a.2]
  have cyc X : (Fᵀ * X).trace = (X * Fᵀ).trace := trace_mul_comm ..
  have O {s} (h : d_D ≤ s) : dZ s = 0 := by ext; /-> ⊢ dZ s x✝¹ x✝ = 0 x✝¹ x✝ -/ exact dZ_zero (.inl h)
  refine ⟨?_, ?_, ?_⟩
  --> ⊢ t.z00 = ring star star star star
  · rw [Net.z00, tr, R, Z, show m t.CC = _ from bond ..]; simp only [transpose_mul, sC, show Hᵀ = H from diagonal_transpose _]; /-> ⊢ (H * (m t.C * H * m t.C) * H * (m t.C * (H * m t.C))).trace = (Fᵀ * H * F * S * (Fᵀ * H * F * S * (Fᵀ * H * F * S * (Fᵀ * H * F * S)))).trace -/ simp only [C, mul_assoc, cyc]
  --> ⊢ t.z10 = ∑ s ∈ range d_D, t.J s * ring star (dZ s) star (dZ s)
  · refine (sum_rw fun s h => ?_).trans (sum_cut z.le fun _ _ h => by simp [O h, ring, loop, S4])
    --> s : ℕ;  h : s < t.N
    --> ⊢ t.J s * (fun s => t.bond ((fun s a => t.bond fun b => t.M s a b * t.M s a b) s)) s = …
    beta_reduce; rw [tr, sM h, R]; /-> ⊢ t.J s * (H * m (t.M s) * H * m (t.M s)).trace = t.J s * (m star * S * (m (dZ s) * S * (m star * S * (m (dZ s) * S)))).trace -/ simp only [M, C, E, Z, mul_assoc, cyc]
  --> ⊢ t.dz + t.z10 = S4 d_D fun l u r d => t.J l * t.J u * t.J r * t.J d * t.O l u r d * ring (dZ l) (dZ u) (dZ r) (dZ d)
  refine .trans ?_ (S4_cut z.le (by rintro _ _ _ _ (h | h | h | h) <;> simp [O h, ring, loop, S4]))
  --> ⊢ t.dz + t.z10 = S4 t.N …
  trans S4 t.N fun l u r d => t.J l * t.J u * t.J r * t.J d * t.O l u r d * t.bond fun a => t.bond fun b => t.M l a b * mul (mul (t.E u) (t.Y r)) (t.Y d) a b
  --> ⊢ t.dz + t.z10 = S4 t.N fun l u r d => … * t.bond fun a => t.bond fun b => t.M l a b * mul (mul (t.E u) (t.Y r)) (t.Y d) a b
  · simp only [Net.dz, Net.z10, Net.e1, Net.both, Net.leg, Net.bond, mul_sub, sum_sub_distrib, sub_add_cancel]
    --> ⊢ ∑ x ∈ range t.N, t.J x * ∑ x_1 ∈ range t.χ, t.η x_1 * ∑ x_2 ∈ range t.χ, t.η x_2 * (t.M x x_1 x_2 * ∑ x_3 ∈ range t.N, t.J x_3 * ∑ x_4 ∈ range t.χ, t.η x_4 * (t.Q x x_1 x_3 x_4 * t.Y x_3 x_4 x_2)) = S4 t.N fun l u r d => … * ∑ x ∈ range t.χ, t.η x * ∑ x_1 ∈ range t.χ, t.η x_1 * (t.M l x x_1 * mul (mul (t.E u) (t.Y r)) (t.Y d) x x_1)
    simp only [S4, mul, Net.Q, Net.B, Net.both, Net.leg, Net.bond, Finset.mul_sum, Finset.sum_mul, sum_comm (s := range t.χ) (t := range t.N)]
    refine sum_rw fun _ _ => sum_comm.trans <| (sum_rw fun _ _ => sum_comm).trans <| sum_comm.trans ?_
    --> x✝¹ : ℕ;  x✝ : x✝¹ < t.N  ⊢ (long)
    iterate 7 refine sum_rw fun _ _ => ?_
    --> x✝¹⁴ : x✝¹⁵ < t.N;  x✝¹² : x✝¹³ < t.N;  x✝¹⁰ : x✝¹¹ < t.N;  x✝⁸ : x✝⁹ < t.N;  x✝⁶ : x✝⁷ < t.χ
    --> x✝⁴ : x✝⁵ < t.χ;  x✝² : x✝³ < t.χ;  x✝ : x✝¹ < t.χ
    --> ⊢ t.J x✝¹⁵ * (t.η x✝⁷ * (t.η x✝⁵ * (t.M x✝¹⁵ x✝⁷ x✝⁵ * (t.J x✝⁹ * (t.η x✝³ * (t.J x✝¹¹ * (t.η x✝¹ * (t.J x✝¹³ * (t.O x✝¹⁵ x✝¹³ x✝¹¹ x✝⁹ * t.E x✝¹³ x✝⁷ x✝¹) * t.Y x✝¹¹ x✝¹ x✝³)) * t.Y x✝⁹ x✝³ x✝⁵)))))) = t.J x✝¹⁵ * t.J x✝¹³ * t.J x✝¹¹ * t.J x✝⁹ * t.O x✝¹⁵ x✝¹³ x✝¹¹ x✝⁹ * (t.η x✝⁷ * (t.η x✝⁵ * (t.M x✝¹⁵ x✝⁷ x✝⁵ * (t.η x✝³ * (t.η x✝¹ * (t.E x✝¹³ x✝⁷ x✝¹ * t.Y x✝¹¹ x✝¹ x✝³) * t.Y x✝⁹ x✝³ x✝⁵)))))
    ring
  --> ⊢ (S4 t.N fun l u r d => … * t.bond fun a => t.bond fun b => t.M l a b * mul (mul (t.E u) (t.Y r)) (t.Y d) a b) = S4 t.N fun l u r d => t.J l * t.J u * t.J r * t.J d * t.O l u r d * ring (dZ l) (dZ u) (dZ r) (dZ d)
  refine S4_rw fun l h u _ r _ d _ => ?_
  --> l : ℕ;  h : l < t.N;  u : ℕ;  x✝² : u < t.N;  r : ℕ;  x✝¹ : r < t.N;  d : ℕ;  x✝ : d < t.N
  --> ⊢ (t.J l * t.J u * t.J r * t.J d * t.O l u r d * t.bond fun a => t.bond fun b => t.M l a b * mul (mul (t.E u) (t.Y r)) (t.Y d) a b) = t.J l * t.J u * t.J r * t.J d * t.O l u r d * ring (dZ l) (dZ u) (dZ r) (dZ d)
  rw [tr, sM h, ring_rot, R]; /-> ⊢ … * (H * m (mul (mul (t.E u) (t.Y r)) (t.Y d)) * H * m (t.M l)).trace = … * (m (dZ u) * S * (m (dZ r) * S * (m (dZ d) * S * (m (dZ l) * S)))).trace -/ simp only [bond, show ∀ s, m (t.Y s) = _ from fun s => bond t.C (t.E s), M, C, E, mul_assoc, cyc]

end
end Wh

end

section -- Fi.Word


/-! Arithmetic on single words. -/
namespace Fi
noncomputable section
open Finset Numerics


def E (e : ℕ) : ℝ := 2 ^ e / 2 ^ 256
lemma E_pos (e) : 0 < E e := by unfold E; /-> ⊢ 0 < 2 ^ e / 2 ^ 256 -/ positivity
lemma E_add (a b) : E (a + b) = 2 ^ b * E a := by rw [E, E, pow_add, mul_comm, mul_div]
lemma E_mono {a b} (h : a ≤ b) : E a ≤ E b := by unfold E; gcongr; /-> ⊢ 1 ≤ 2 -/ exact one_le_two
lemma rho_ge : 1 ≤ f_rho := Real.one_le_exp (by positivity)
lemma rho_pow (e) : f_rho ^ (64 * e) = 2 ^ e := by simp [pow_mul, f_rho, ← Real.exp_nat_mul, mul_div_cancel₀, Real.exp_log]
lemma V_pos (v) : 0 < f_V v := by unfold f_V f_rho; /-> ⊢ 0 < Real.exp (Real.log 2 / 64) ^ v / 2 ^ 256 -/ positivity
lemma V_add (a b) : f_V (a + b) = f_V a * f_rho ^ b := by rw [f_V, f_V, pow_add, mul_div_right_comm]
lemma V_mono : Monotone f_V := fun _ _ h => by unfold f_V; gcongr; /-> ⊢ 1 ≤ f_rho -/ exact rho_ge

def Fits (x : ℕ) (p : Prop) : Prop := 2 ^ 126 ≤ x ∨ p
def rnd (w s : ℕ) : ℤ := if 62 ≤ s then (w - 2 ^ 62) * 2 ^ (s - 62) else (w + 2 ^ (61 - s)) / 2 ^ (62 - s) - 2 ^ s
lemma cast_gap {k} (h : k ≤ 62) : ((4611686018427387904 - f_two k : ℕ) : ℤ) = 2 ^ 62 - 2 ^ k :=
  Int.ofNat_sub (Nat.pow_le_pow_right two_pos h)
lemma less_eq {x y} (h : f_less x y < 2 ^ 252) : f_less x y + y = x := by unfold f_less f_huge at *; /-> h : (if y ≤ x then x - y else (9223372036854775808 * 9223372036854775808) ^ 2) < 2 ^ 252  ⊢ (if y ≤ x then x - y else (9223372036854775808 * 9223372036854775808) ^ 2) + y = x -/ split <;> simp_all
lemma narrow_eq {w s} (h : f_narrow w s < 2 ^ 126) : f_narrow w s = rnd w s + 2 ^ 55 := by
  unfold f_narrow f_mul f_low rnd at *
  --> h : (have d := if s < 62 then 2 ^ (62 - s) else if s < 118 then 2 ^ (s - 62) else f_huge; have x := f_less ((if s < 62 then (w + d / 2) / d else w) + 36028797018963968) (if s < 62 then 2 ^ s else if s < 118 then 4611686018427387904 + 36028797018963968 - 2 ^ (117 - s) else 0); if s < 62 then x else x * d) < 2 ^ 126
  --> ⊢ ↑(have d := if s < 62 then 2 ^ (62 - s) else if s < 118 then 2 ^ (s - 62) else f_huge; have x := f_less ((if s < 62 then (w + d / 2) / d else w) + 36028797018963968) (if s < 62 then 2 ^ s else if s < 118 then 4611686018427387904 + 36028797018963968 - 2 ^ (117 - s) else 0); if s < 62 then x else x * d) = (if 62 ≤ s then (↑w - 2 ^ 62) * 2 ^ (s - 62) else (↑w + 2 ^ (61 - s)) / 2 ^ (62 - s) - 2 ^ s) + 2 ^ 55
  by_cases a : s < 62 <;> simp only [a, ← not_lt, not_true, not_false_iff, reduceIte] at h ⊢
  --> a : s < 62;  h : f_less ((w + 2 ^ (62 - s) / 2) / 2 ^ (62 - s) + 36028797018963968) (2 ^ s) < 2 ^ 126
  --> ⊢ ↑(f_less ((w + 2 ^ (62 - s) / 2) / 2 ^ (62 - s) + 36028797018963968) (2 ^ s)) = … + 2 ^ 55
  · have := less_eq (h.trans (by norm_num))
    --> this : f_less ((w + 2 ^ (62 - s) / 2) / 2 ^ (62 - s) + 36028797018963968) (2 ^ s) + 2 ^ s = (w + 2 ^ (62 - s) / 2) / 2 ^ (62 - s) + 36028797018963968
    rw [show 2 ^ (62 - s) / 2 = 2 ^ (61 - s) by rw [Nat.succ_sub (by omega), pow_succ]; omega] at this ⊢; zify at this; /-> this : ↑(f_less ((w + 2 ^ (61 - s)) / 2 ^ (62 - s) + 36028797018963968) (2 ^ s)) + 2 ^ s = (↑w + 2 ^ (61 - s)) / 2 ^ (62 - s) + 36028797018963968  ⊢ ↑(f_less ((w + 2 ^ (61 - s)) / 2 ^ (62 - s) + 36028797018963968) (2 ^ s)) = … -/ linarith only [this]
  --> a : ¬s < 62
  --> h : (f_less (w + 36028797018963968) (if s < 118 then … else 0) * if s < 118 then 2 ^ (s - 62) else f_huge) < 2 ^ 126
  --> ⊢ ↑(f_less (w + 36028797018963968) (if s < 118 then … else 0) * if s < 118 then 2 ^ (s - 62) else f_huge) = (↑w - 2 ^ 62) * 2 ^ (s - 62) + 2 ^ 55
  by_cases b : s < 118 <;> simp only [b, reduceIte] at h ⊢; swap; /-> b : ¬s < 118;  h : f_less (w + 36028797018963968) 0 * f_huge < 2 ^ 126  ⊢ ↑(f_less (w + 36028797018963968) 0 * f_huge) = (↑w - 2 ^ 62) * 2 ^ (s - 62) + 2 ^ 55 -/ (simp [f_less, f_huge] at h; omega)
  --> b : s < 118;  h : f_less (w + 36028797018963968) (… - 2 ^ (117 - s)) * 2 ^ (s - 62) < 2 ^ 126
  --> ⊢ ↑(f_less (w + 36028797018963968) (… - 2 ^ (117 - s)) * 2 ^ (s - 62)) = …
  have := less_eq (((Nat.le_mul_of_pos_right _ (by positivity)).trans_lt h).trans (by norm_num))
  --> this : f_less (w + 36028797018963968) (4611686018427387904 + 36028797018963968 - 2 ^ (117 - s)) + (4611686018427387904 + 36028797018963968 - 2 ^ (117 - s)) = w + 36028797018963968
  have l : 2 ^ (117 - s) ≤ 2 ^ 55 := by gcongr <;> omega
  have e : (2 ^ (117 - s) * 2 ^ (s - 62) : ℤ) = 2 ^ 55 := by rw [← pow_add]; congr 1; /-> ⊢ 117 - s + (s - 62) = 55 -/ omega
  generalize f_less _ _ = x at this ⊢
  --> x : ℕ;  this : x + (4611686018427387904 + 36028797018963968 - 2 ^ (117 - s)) = w + 36028797018963968
  --> ⊢ ↑(x * 2 ^ (s - 62)) = (↑w - 2 ^ 62) * 2 ^ (s - 62) + 2 ^ 55
  have : x + 2 ^ 62 = w + 2 ^ (117 - s) := by clear * - this l; omega
  zify at this ⊢; /-> this : ↑x + 2 ^ 62 = ↑w + 2 ^ (117 - s)  ⊢ ↑x * 2 ^ (s - 62) = (↑w - 2 ^ 62) * 2 ^ (s - 62) + 2 ^ 55 -/ linear_combination 2 ^ (s - 62) * this + e
lemma rnd_big {w s} (h : rnd w s < 2 ^ 180) : w < 2 ^ 250 := by
  unfold rnd at h; contrapose! h; split_ifs with a
  --> h : 2 ^ 250 ≤ w;  a : 62 ≤ s  ⊢ 2 ^ 180 ≤ (↑w - 2 ^ 62) * 2 ^ (s - 62)
  · grw [← h, ← (s - 62).zero_le] <;> norm_num
  --> h : 2 ^ 250 ≤ w;  a : ¬62 ≤ s  ⊢ 2 ^ 180 ≤ (↑w + 2 ^ (61 - s)) / 2 ^ (62 - s) - 2 ^ s
  have : (2 ^ s : ℤ) ≤ 2 ^ 62 := by gcongr <;> omega
  grw [this, le_sub_iff_add_le, Int.le_ediv_iff_mul_le (by positivity), Nat.sub_le 62, ← h, ← (61 - s).zero_le] <;> norm_num
lemma part_eq (w s) : (∀ m < 4, Fits (f_part w s m) (w < 2 ^ 250 ∧ f_part w s m = rnd w s + 2 ^ 55)) ∧
    Fits (f_part w s 5 + f_part w s 4) (w < 2 ^ 250 ∧ f_part w s 5 * 2 ^ 52 + f_part w s 4 = rnd w s + 2 ^ 107) := by
  simp +contextual only [Fits, or_iff_not_imp_left, not_le, f_part_eq, Nat.reduceLT, reduceIte]
  --> ⊢ (∀ m < 4, f_narrow w s < 2 ^ 126 → w < 2 ^ 250 ∧ ↑(f_narrow w s) = rnd w s + 2 ^ 55) ∧ (f_split w s 5 + f_split w s 4 < 2 ^ 126 → w < 2 ^ 250 ∧ ↑(f_split w s 5) * 2 ^ 52 + ↑(f_split w s 4) = rnd w s + 2 ^ 107)
  refine ⟨fun _ _ h => have := narrow_eq h; ⟨@rnd_big w s (by omega), this⟩, fun h => (and_iff_right_of_imp fun _ => @rnd_big w s (by omega)).2 ?_⟩
  --> h : f_split w s 5 + f_split w s 4 < 2 ^ 126
  --> ⊢ ↑(f_split w s 5) * 2 ^ 52 + ↑(f_split w s 4) = rnd w s + 2 ^ 107
  replace h := Nat.lt_of_add_right_lt h
  --> h : f_split w s 5 < 2 ^ 126
  revert h; simp -zeta only [f_split_eq, Nat.reduceEqDiff, reduceIte]; extract_lets v d
  --> v d : ℕ
  --> ⊢ f_narrow (f_shr v (52 - d)) (d - 52 + 62) < 2 ^ 126 → ↑(f_narrow (f_shr v (52 - d)) (d - 52 + 62)) * 2 ^ 52 + ↑(if d ≤ 52 then v % f_two (52 - d) * f_two d else 0) = rnd w s + 2 ^ 107
  have a : rnd w s = (v - 2 ^ 62) * 2 ^ d := by
    unfold rnd v; split_ifs with h; /-> h : 62 ≤ s  ⊢ (↑w - 2 ^ 62) * 2 ^ (s - 62) = (↑w - 2 ^ 62) * 2 ^ d -/ rfl
    --> h : ¬62 ≤ s
    --> ⊢ (↑w + 2 ^ (61 - s)) / 2 ^ (62 - s) - 2 ^ s = (↑((w + f_two (61 - s)) / f_two (62 - s) + (4611686018427387904 - f_two s)) - 2 ^ 62) * 2 ^ d
    rw [show d = 0 by omega, Nat.cast_add, cast_gap (by omega)]; push_cast [f_two]; /-> ⊢ … = ((↑w + 2 ^ (61 - s)) / 2 ^ (62 - s) + (4611686018427387904 - 2 ^ s) - 4611686018427387904) * 1 -/ ring
  clear_value v d; intro h
  --> h : f_narrow (f_shr v (52 - d)) (d - 52 + 62) < 2 ^ 126
  rw [narrow_eq h, a, rnd, if_pos le_add_self, Nat.add_sub_cancel, f_shr_eq, Nat.cast_add, cast_gap (by clear a h; omega)]; push_cast [f_two]; clear a h
  --> ⊢ (((↑v / 2 ^ (52 - d) + (4611686018427387904 - 2 ^ (62 - (52 - d))) - 4611686018427387904) * 2 ^ (d - 52) + 36028797018963968) * 4503599627370496 + if d ≤ 52 then ↑v % 2 ^ (52 - d) * 2 ^ d else 0) = (↑v - 4611686018427387904) * 2 ^ d + 162259276829213363391578010288128
  split_ifs with h
  --> h : d ≤ 52  ⊢ … + ↑v % 2 ^ (52 - d) * 2 ^ d = …
  · rw [Nat.sub_eq_zero_of_le h, show 62 - (52 - d) = 10 + d by omega, Int.emod_def]
    --> ⊢ ((↑v / 2 ^ (52 - d) + (4611686018427387904 - 2 ^ (10 + d)) - 4611686018427387904) * 2 ^ 0 + 36028797018963968) * 4503599627370496 + (↑v - 2 ^ (52 - d) * (↑v / 2 ^ (52 - d))) * 2 ^ d = …
    linear_combination -(v / 2 ^ (52 - d)) * pow_sub_mul_pow (2 : ℤ) h
  --> h : ¬d ≤ 52
  --> ⊢ ((↑v / 2 ^ (52 - d) + (4611686018427387904 - 2 ^ (62 - (52 - d))) - 4611686018427387904) * 2 ^ (d - 52) + 36028797018963968) * 4503599627370496 + 0 = (↑v - 4611686018427387904) * 2 ^ d + 162259276829213363391578010288128
  · rw [show 52 - d = 0 by omega, ← pow_sub_mul_pow (2 : ℤ) (not_le.1 h).le, pow_zero, Int.ediv_one]; /-> ⊢ ((↑v + (4611686018427387904 - 2 ^ (62 - 0)) - 4611686018427387904) * 2 ^ (d - 52) + 36028797018963968) * 4503599627370496 + 0 = (↑v - 4611686018427387904) * (2 ^ (d - 52) * 2 ^ 52) + 162259276829213363391578010288128 -/ ring
lemma rnd_err (w s : ℕ) : |(w - 2 ^ 62 : ℝ) * 2 ^ s / 2 ^ 62 - rnd w s| ≤ if w % 2 ^ (62 - s) = 0 then 0 else 1 / 2 := by
  by_cases h : 62 ≤ s
  --> h : 62 ≤ s
  · rw [rnd, if_pos h, ← pow_sub_mul_pow (2 : ℝ) h]; /-> ⊢ |(↑w - 2 ^ 62) * (2 ^ (s - 62) * 2 ^ 62) / 2 ^ 62 - ↑((↑w - 2 ^ 62) * 2 ^ (s - 62))| ≤ … -/ norm_num [h, Nat.mod_one, ← mul_assoc]
  --> h : ¬62 ≤ s
  have a := pow_sub_mul_pow (2 : ℝ) (show s ≤ 61 by omega)
  --> a : 2 ^ (61 - s) * 2 ^ s = 2 ^ 61
  rw [rnd, if_neg h, show 62 - s = 61 - s + 1 by omega]; generalize 61 - s = k at *
  --> k : ℕ;  a : 2 ^ k * 2 ^ s = 2 ^ 61
  --> ⊢ |(↑w - 2 ^ 62) * 2 ^ s / 2 ^ 62 - ↑((↑w + 2 ^ k) / 2 ^ (k + 1) - 2 ^ s)| ≤ if w % 2 ^ (k + 1) = 0 then 0 else 1 / 2
  obtain ⟨l, u⟩ := (Int.ediv_eq_iff_of_pos (x := w + 2 ^ k) (k := 2 ^ (k + 1)) (by positivity)).1 rfl
  --> l : (↑w + 2 ^ k) / 2 ^ (k + 1) * 2 ^ (k + 1) ≤ ↑w + 2 ^ k
  --> u : ↑w + 2 ^ k < (↑w + 2 ^ k) / 2 ^ (k + 1) * 2 ^ (k + 1) + 2 ^ (k + 1)
  generalize (w + 2 ^ k : ℤ) / _ = q at *
  --> q : ℤ;  l : q * 2 ^ (k + 1) ≤ ↑w + 2 ^ k;  u : ↑w + 2 ^ k < q * 2 ^ (k + 1) + 2 ^ (k + 1)
  --> ⊢ |(↑w - 2 ^ 62) * 2 ^ s / 2 ^ 62 - ↑(q - 2 ^ s)| ≤ if w % 2 ^ (k + 1) = 0 then 0 else 1 / 2
  rw [show (w - 2 ^ 62 : ℝ) * 2 ^ s / 2 ^ 62 - (q - 2 ^ s : ℤ) = w / 2 ^ (k + 1) - q by rw [pow_succ 2 61, ← a]; push_cast; /-> ⊢ (↑w - 2 ^ k * 2 ^ s * 2) * 2 ^ s / (2 ^ k * 2 ^ s * 2) - (↑q - 2 ^ s) = ↑w / 2 ^ (k + 1) - ↑q -/ field]
  --> ⊢ |↑w / 2 ^ (k + 1) - ↑q| ≤ if w % 2 ^ (k + 1) = 0 then 0 else 1 / 2
  have b : |(w / 2 ^ (k + 1) - q : ℝ)| ≤ 1 / 2 := by
    rify [pow_succ] at l u; rw [abs_le, pow_succ]; field_simp; /-> l : ↑q * (2 ^ k * 2) ≤ ↑w + 2 ^ k;  u : ↑w + 2 ^ k < ↑q * (2 ^ k * 2) + 2 ^ k * 2  ⊢ -2 ^ k ≤ ↑w - 2 * 2 ^ k * ↑q ∧ ↑w - 2 * 2 ^ k * ↑q ≤ 2 ^ k -/ constructor <;> linarith
  split_ifs with z; swap; /-> z : ¬w % 2 ^ (k + 1) = 0  ⊢ |↑w / 2 ^ (k + 1) - ↑q| ≤ 1 / 2 -/ exact b
  --> z : w % 2 ^ (k + 1) = 0  ⊢ |↑w / 2 ^ (k + 1) - ↑q| ≤ 0
  obtain ⟨w, rfl⟩ := Nat.dvd_of_mod_eq_zero z
  --> l : q * 2 ^ (k + 1) ≤ ↑(2 ^ (k + 1) * w) + 2 ^ k
  --> u : ↑(2 ^ (k + 1) * w) + 2 ^ k < q * 2 ^ (k + 1) + 2 ^ (k + 1)
  --> b : |↑(2 ^ (k + 1) * w) / 2 ^ (k + 1) - ↑q| ≤ 1 / 2;  z : 2 ^ (k + 1) * w % 2 ^ (k + 1) = 0
  --> ⊢ |↑(2 ^ (k + 1) * w) / 2 ^ (k + 1) - ↑q| ≤ 0
  have : |w - q| < 1 := by rify; /-> ⊢ |↑w - ↑q| < 1 -/ simpa using b.trans_lt one_half_lt_one
  simp [← sub_eq_zero.1 (Int.abs_lt_one_iff.1 this)]

lemma Fits.sum {n} {x : ℕ → ℕ} {a b : ℕ → ℤ} {p : ℕ → Prop} (h : ∀ i, Fits (x i) (p i ∧ a i = b i)) : Fits (∑ i ∈ range n, x i) ((∀ i ∈ range n, p i) ∧ ∑ i ∈ range n, a i = ∑ i ∈ range n, b i) :=
  or_iff_not_imp_left.2 fun l => (forall₂_and.1 fun i hi => (h i).resolve_left fun u => l (u.trans (single_le_sum (by simp) hi))).imp id (sum_congr rfl)
lemma half_le (x n c) : f_half x n c ≤ 2 ^ 26 := by unfold f_half; extract_lets; /-> ⊢ (if c < 2 then y✝ % 67108864 else if off✝ ≤ y✝ then min (y✝ - off✝) 67108864 else 67108864) ≤ 2 ^ 26 -/ split_ifs <;> omega
lemma half_eq (x n : ℕ) : (f_half x n 2 < 2 ^ 26 → f_half x n 2 + n * 2 ^ 55 = x + 2 ^ 25) ∧
    (f_half x n 3 < 2 ^ 26 → f_half x n 0 + f_half x n 3 * 2 ^ 26 + n * 2 ^ 55 = x + 2251799847239680) ∧
    f_half x n 0 + f_half x n 1 * 2 ^ 26 + (x + 2251799847239680) / 4503599627370496 * 2 ^ 52 = x + 2251799847239680 := by
  simp only [f_half, Nat.reduceMod, Nat.reduceLT, Nat.reduceEqDiff, reduceIte]; refine ⟨?_, ?_, by omega⟩ <;> split_ifs <;> omega
def digitOf (S : ℕ → ℕ) (n mode c : ℕ) : ℕ := f_half (S mode + if mode = 5 then (S 4 + 2251799847239680) / 4503599627370496 else 0) n c
lemma digits (w s : ℕ → ℕ) {n mode j1 : ℕ} {d : ℕ → ℕ} (h : 0 < j1 ∧ n < 1024 ∧ mode ≤ 4 ∧ mode / 4 = (j1 - 1) / 2) (l : ∀ j < j1, d j < 2 ^ 26)
    (e : ∀ j < j1, digitOf (fun m => ∑ i ∈ range n, f_part (w i) (s i) m) n (mode + j / 2) (j % 2 + if j + 1 = j1 then 2 else 0) = d j) :
    (∀ i ∈ range n, w i < 2 ^ 250) ∧ ∑ j ∈ range j1, (d j - 2 ^ 25 : ℤ) * 2 ^ (26 * j) = ∑ i ∈ range n, rnd (w i) (s i) := by
  have a (h) := Fits.sum (n := n) fun i => (part_eq (w i) (s i)).1 mode h
  --> a : mode < 4 → Fits (∑ i ∈ range n, f_part (w i) (s i) mode) ((∀ i ∈ range n, w i < 2 ^ 250) ∧ ∑ i ∈ range n, ↑(f_part (w i) (s i) mode) = ∑ i ∈ range n, (rnd (w i) (s i) + 2 ^ 55))
  have b := Fits.sum (n := n) fun i => (part_eq (w i) (s i)).2
  --> b : Fits (∑ i ∈ range n, (f_part (w i) (s i) 5 + f_part (w i) (s i) 4)) ((∀ i ∈ range n, w i < 2 ^ 250) ∧ ∑ i ∈ range n, (↑(f_part (w i) (s i) 5) * 2 ^ 52 + ↑(f_part (w i) (s i) 4)) = ∑ i ∈ range n, (rnd (w i) (s i) + 2 ^ 107))
  generalize (∀ i ∈ range n, w i < 2 ^ 250) = P at a b ⊢; generalize hS : (fun m => ∑ i ∈ range n, f_part (w i) (s i) m) = S at e
  --> P : Prop;  a : mode < 4 → Fits … (P ∧ …);  b : Fits … (P ∧ …);  S : ℕ → ℕ
  --> hS : (fun m => ∑ i ∈ range n, f_part (w i) (s i) m) = S
  --> e : ∀ j < j1, digitOf S n (mode + j / 2) (j % 2 + if j + 1 = j1 then 2 else 0) = d j
  --> ⊢ P ∧ ∑ j ∈ range j1, (↑(d j) - 2 ^ 25) * 2 ^ (26 * j) = ∑ i ∈ range n, rnd (w i) (s i)
  simp only [Fits, sum_add_distrib, ← sum_mul, sum_const, card_range, nsmul_eq_mul, ← Nat.cast_sum, congrFun hS] at a b
  --> a : mode < 4 → 2 ^ 126 ≤ S mode ∨ P ∧ ↑(S mode) = ∑ x ∈ range n, rnd (w x) (s x) + ↑n * 2 ^ 55
  --> b : 2 ^ 126 ≤ S 5 + S 4 ∨ P ∧ ↑(S 5) * 2 ^ 52 + ↑(S 4) = ∑ x ∈ range n, rnd (w x) (s x) + ↑n * 2 ^ 107
  have p := half_eq (S mode) n
  --> p : (f_half (S mode) n 2 < 2 ^ 26 → f_half (S mode) n 2 + n * 2 ^ 55 = S mode + 2 ^ 25) ∧ (f_half (S mode) n 3 < 2 ^ 26 → f_half (S mode) n 0 + f_half (S mode) n 3 * 2 ^ 26 + n * 2 ^ 55 = S mode + 2251799847239680) ∧ f_half (S mode) n 0 + f_half (S mode) n 1 * 2 ^ 26 + (S mode + 2251799847239680) / 4503599627370496 * 2 ^ 52 = S mode + 2251799847239680
  have q := half_eq (S 5 + (S 4 + 2251799847239680) / 4503599627370496) n
  obtain ⟨m, rfl | rfl⟩ | ⟨rfl, rfl | rfl⟩ : mode ≠ 5 ∧ (j1 = 1 ∨ j1 = 2) ∨ mode = 4 ∧ (j1 = 3 ∨ j1 = 4) := by clear * - h; omega
  --> ⊢ P ∧ ∑ j ∈ range 1, (↑(d j) - 2 ^ 25) * 2 ^ (26 * j) = ∑ i ∈ range n, rnd (w i) (s i)
  all_goals simp only [Nat.forall_lt_succ_right, digitOf, Nat.reduceDiv, Nat.reduceMod, Nat.reduceAdd, Nat.reduceEqDiff, reduceIte, add_zero] at l e
  --> l : (∀ m < 0, d m < 2 ^ 26) ∧ d 0 < 2 ^ 26
  --> e : (∀ m < 0, f_half (S (mode + m / 2) + if mode + m / 2 = 5 then (S 4 + 2251799847239680) / 4503599627370496 else 0) n (m % 2 + if m = 0 then 2 else 0) = d m) ∧ f_half (S mode + if mode = 5 then (S 4 + 2251799847239680) / 4503599627370496 else 0) n 2 = d 0
  all_goals try simp only [m, reduceIte, add_zero] at e
  --> e : … ∧ f_half (S mode) n 2 = d 0
  all_goals simp only [sum_range_succ, sum_range_zero, e, l, Nat.reduceMul] at p q ⊢; clear e hS; grind only

lemma src_err (w e u : ℕ) (h : 2 ^ 61 ≤ w ∧ w < 3 * 2 ^ 61) :
    |(w - 2 ^ 62 : ℝ) * 2 ^ e / 2 ^ u - rnd w (e + 62 - u)| ≤ if w % 2 ^ (62 - (e + 62 - u)) = 0 then 0 else 1 / 2 := by
  refine le_trans ?_ (rnd_err ..)
  --> ⊢ … ≤ |(↑w - 2 ^ 62) * 2 ^ (e + 62 - u) / 2 ^ 62 - ↑(rnd w (e + 62 - u))|
  rcases le_total u (e + 62) with l | l
  --> l : u ≤ e + 62
  · rw [pow_sub₀ (2 : ℝ) two_ne_zero l]; apply le_of_eq; congr 2; /-> ⊢ (↑w - 2 ^ 62) * 2 ^ e / 2 ^ u = (↑w - 2 ^ 62) * (2 ^ (e + 62) * (2 ^ u)⁻¹) / 2 ^ 62 -/ ring
  --> l : e + 62 ≤ u
  · rw [Nat.sub_eq_zero_of_le l, show rnd w 0 = 0 by rw [rnd, if_neg] <;> omega]
    --> ⊢ |(↑w - 2 ^ 62) * 2 ^ e / 2 ^ u - ↑0| ≤ |(↑w - 2 ^ 62) * 2 ^ 0 / 2 ^ 62 - ↑0|
    simp only [Int.cast_zero, sub_zero, mul_div_assoc, abs_mul, abs_div, abs_pow, abs_two]
    --> ⊢ |↑w - 2 ^ 62| * (2 ^ e / 2 ^ u) ≤ |↑w - 2 ^ 62| * (2 ^ 0 / 2 ^ 62)
    gcongr _ * ?_; grw [← l]; apply le_of_eq; field; norm_num
def Reads (x : ℝ) (f : ℕ → ℕ) (d c : ℕ) : Prop := ∃ hi lo neg e, (hi < 2 ^ 48 ∧ lo < 2 ^ 48) ∧ (∀ j, f j = f_put hi lo neg e d j) ∧ |x - (-1) ^ neg * (hi * 2 ^ 48 + lo - 2 ^ 95) * E e| ≤ E c
lemma Reads.err {x f d c n u} (h : Reads x f d c) (hn : d / 2 % 8 = n) (hu : d / 16 % 512 = u) (p : 0 < n ∧ n ≤ 4) (l : ∀ j < n, f j < 2 ^ 26) :
    |x - (∑ j ∈ range n, (f j - 2 ^ 25 : ℝ) * 2 ^ (26 * j)) * E u| ≤ E c + E u * √(1 - d % 2 : ℕ) := by
  obtain ⟨hi, lo, neg, e, h, k, le⟩ := h; have := E_pos u
  --> hi lo neg e : ℕ;  h : hi < 2 ^ 48 ∧ lo < 2 ^ 48;  k : ∀ (j : ℕ), f j = f_put hi lo neg e d j
  --> le : |x - (-1) ^ neg * (↑hi * 2 ^ 48 + ↑lo - 2 ^ 95) * E e| ≤ E c;  this : 0 < E u
  refine (abs_sub_le ..).trans (add_le_add le ?_); simp only [f_put_eq, hn, hu] at k; clear le hn hu
  --> ⊢ |(-1) ^ neg * (↑hi * 2 ^ 48 + ↑lo - 2 ^ 95) * E e - …| ≤ E u * √↑(1 - d % 2)
  by_cases z : hi = 140737488355328 ∧ lo = 0; /-> z : hi = 140737488355328 ∧ lo = 0 -/ (norm_num [(k _).trans (if_pos z), z]; /-> ⊢ 0 ≤ E u * √↑(1 - d % 2) -/ positivity)
  --> z : ¬(hi = 140737488355328 ∧ lo = 0)
  simp only [if_neg z] at k; clear z
  generalize ha : (if neg % 2 = 0 then _ + hi else _) = a, hb : (if neg % 2 = 0 then _ + lo else _) = b at k
  --> a b : ℕ
  --> ha : (if neg % 2 = 0 then 4611686018427387904 - 140737488355328 + hi else 4611686018427387904 + 140737488355328 - hi) = a
  --> hb : (if neg % 2 = 0 then 4611686018427387904 + lo else 4611686018427387904 - lo) = b
  obtain ⟨a1, b1, b0, ab⟩ : (2 ^ 61 ≤ a ∧ a < 3 * 2 ^ 61) ∧ (2 ^ 61 ≤ b ∧ b < 3 * 2 ^ 61) ∧ (lo = 0 → b = 2 ^ 62) ∧ ((-1) ^ neg * (hi * 2 ^ 48 + lo - 2 ^ 95) : ℤ) = (a - 2 ^ 62) * 2 ^ 48 + (b - 2 ^ 62) := by
    simp only [← ha, ← hb, neg_one_pow_eq_ite, Nat.even_iff]; clear ha hb; split_ifs <;> omega
  have x := fun h => (l 0 p.1).ne ((k 0).trans (if_pos h))
  --> x : d % 2 = 1 ∧ (a % f_two (62 - (e + 110 - u)) ≠ 0 ∨ lo ≠ 0 ∧ b % f_two (62 - (e + 62 - u)) ≠ 0) → False
  obtain ⟨-, s⟩ := digits (fun | 0 => a | _ => b) (fun | 0 => e + 110 - u | _ => e + 62 - u) (n := if lo = 0 then 1 else 2) (mode := if n ≤ 2 then 2 else 4) (by clear * - p; split_ifs <;> omega) l fun j h => by
    --> j : ℕ;  h : j < n
    --> ⊢ digitOf (fun m => ∑ i ∈ range (if lo = 0 then 1 else 2), f_part (match i with | 0 => a | x => b) (match i with | 0 => e + 110 - u | x => e + 62 - u) m) (if lo = 0 then 1 else 2) ((if n ≤ 2 then 2 else 4) + j / 2) (j % 2 + if j + 1 = n then 2 else 0) = f j
    rw [k, if_neg x, show (if n ≤ 2 then 2 else 4) + j / 2 = if n ≤ 2 then 2 else 4 + j / 2 by clear * - h; split <;> omega]
    by_cases z : lo = 0 <;> simp only [digitOf, z, reduceIte, sum_range_succ, sum_range_zero, zero_add]
  --> s : ∑ j ∈ range n, (↑(f j) - 2 ^ 25) * 2 ^ (26 * j) = ∑ i ∈ range (if lo = 0 then 1 else 2), rnd (match i with | 0 => a | x => b) (match i with | 0 => e + 110 - u | x => e + 62 - u)
  replace a1 := src_err a (e + 48) u a1; replace b1 := src_err b e u b1; rw [show e + 48 + 62 = e + 110 from rfl] at a1
  --> a1 : |(↑a - 2 ^ 62) * 2 ^ (e + 48) / 2 ^ u - ↑(rnd a (e + 110 - u))| ≤ if a % 2 ^ (62 - (e + 110 - u)) = 0 then 0 else 1 / 2
  --> b1 : |(↑b - 2 ^ 62) * 2 ^ e / 2 ^ u - ↑(rnd b (e + 62 - u))| ≤ if b % 2 ^ (62 - (e + 62 - u)) = 0 then 0 else 1 / 2
  apply_fun Int.cast (R := ℝ) at ab s; simp only [Int.cast_sum, Int.cast_mul, Int.cast_sub, Int.cast_add, Int.cast_pow, Int.cast_neg, Int.cast_one, Int.cast_ofNat, Int.cast_natCast] at ab s; rw [ab, s, show _ * E e = ((a - 2 ^ 62) * 2 ^ (e + 48) / 2 ^ u + (b - 2 ^ 62) * 2 ^ e / 2 ^ u) * E u by unfold E; field, ← sub_mul, abs_mul, abs_of_pos this, mul_comm]
  --> s : ∑ x ∈ range n, (↑(f x) - 2 ^ 25) * 2 ^ (26 * x) = ∑ x ∈ range (if lo = 0 then 1 else 2), ↑(rnd (match x with | 0 => a | x => b) (match x with | 0 => e + 110 - u | x => e + 62 - u))
  --> ⊢ E u * |(↑a - 2 ^ 62) * 2 ^ (e + 48) / 2 ^ u + (↑b - 2 ^ 62) * 2 ^ e / 2 ^ u - ∑ x ∈ range (if lo = 0 then 1 else 2), ↑(rnd (match x with | 0 => a | x => b) (match x with | 0 => e + 110 - u | x => e + 62 - u))| ≤ E u * √↑(1 - d % 2)
  gcongr; clear * - a1 b1 b0 x; unfold f_two at x
  --> x : d % 2 = 1 ∧ (a % 2 ^ (62 - (e + 110 - u)) ≠ 0 ∨ lo ≠ 0 ∧ b % 2 ^ (62 - (e + 62 - u)) ≠ 0) → False
  --> ⊢ … ≤ √↑(1 - d % 2)
  by_cases z : lo = 0 <;> simp only [z, reduceIte, sum_range_succ, sum_range_zero, zero_add]
  --> z : lo = 0  ⊢ |… - ↑(rnd a (e + 110 - u))| ≤ √↑(1 - d % 2)
  · grw [b0 z, Nat.cast_pow, Nat.cast_two, sub_self, zero_mul, zero_div, add_zero, a1]; clear a1 b1
    --> ⊢ (if a % 2 ^ (62 - (e + 110 - u)) = 0 then 0 else 1 / 2) ≤ √↑(1 - d % 2)
    obtain h | h := d.mod_two_eq_zero_or_one <;> split_ifs <;> revert x <;> norm_num [*]
  --> z : ¬lo = 0  ⊢ |… - (↑(rnd a (e + 110 - u)) + ↑(rnd b (e + 62 - u)))| ≤ √↑(1 - d % 2)
  · grw [add_sub_add_comm, abs_add_le, a1, b1]; clear a1 b1
    --> ⊢ ((if a % 2 ^ (62 - (e + 110 - u)) = 0 then 0 else 1 / 2) + if b % 2 ^ (62 - (e + 62 - u)) = 0 then 0 else 1 / 2) ≤ √↑(1 - d % 2)
    obtain h | h := d.mod_two_eq_zero_or_one <;> split_ifs <;> revert x <;> norm_num [*]
lemma sq_eq (a : ℕ) : (f_sq a : ℝ) = (a - 2 ^ 25) ^ 2 := by
  have : a * 67108864 ≤ a * a + 1125899906842624 := by zify; /-> ⊢ ↑a * 67108864 ≤ ↑a * ↑a + 1125899906842624 -/ linarith [sq_nonneg (a - 2 ^ 25 : ℤ)]
  delta f_sq; refine (Nat.cast_sub this).trans ?_; push_cast; /-> ⊢ ↑a * ↑a + 1125899906842624 - ↑a * 67108864 = (↑a - 2 ^ 25) ^ 2 -/ ring

variable (f : Facts_feng)
include f
lemma pw_ge (d) : f_rho ^ d ≤ f_pw d := by
  by_cases h : d < 4095; /-> h : d < 4095 -/ exact (f.pw d h).2
  --> h : ¬d < 4095
  rw [f_pw, if_neg h]; push_cast; rw [← rho_pow]; /-> ⊢ f_rho ^ d ≤ f_rho ^ (64 * d) -/ exact pow_le_pow_right₀ rho_ge (by omega)
lemma lg_ge (x : ℕ) : x ≤ f_rho ^ f_lg x := by
  rw [f_lg]; split_ifs with h
  --> h : f_guess x < 4095 ∧ x ≤ f_down (f_guess x)  ⊢ ↑x ≤ f_rho ^ f_guess x
  · exact (Nat.cast_le.2 h.2).trans (f.pw _ h.1).1
  --> h : ¬(f_guess x < 4095 ∧ x ≤ f_down (f_guess x))  ⊢ ↑x ≤ f_rho ^ (64 * x)
  · rw [rho_pow]; /-> ⊢ ↑x ≤ 2 ^ x -/ exact_mod_cast Nat.lt_two_pow_self.le
lemma V_pw (a r) : f_V a ≤ f_V r * f_pw (a - r) := by
  have := V_pos r; grw [← pw_ge f, ← V_add]; /-> this : 0 < f_V r  ⊢ f_V a ≤ f_V (r + (a - r)) -/ exact V_mono le_add_tsub
lemma V_lg (r x : ℕ) : f_V r * x ≤ f_V (r + f_lg x) := by have := V_pos r; /-> this : 0 < f_V r -/ grw [V_add, ← lg_ge f]
lemma V_mul (a b r) : f_V a * f_V b ≤ f_V r * f_pw (a + b - (r + 16384)) := by
  have (k : ℕ) : f_V a * (f_rho ^ b / 2 ^ k) ≤ f_V r * f_pw (a + b - (r + 64 * k)) := by
    rw [mul_div, div_le_iff₀ (by positivity), mul_right_comm, ← rho_pow, ← V_add, ← V_add]; /-> ⊢ f_V (a + b) ≤ f_V (r + 64 * k) * ↑(f_pw (a + b - (r + 64 * k))) -/ exact V_pw f ..
  exact this 256
lemma add_ge (a b) : f_V a + f_V b ≤ f_V (f_add a b) := by grw [f_add, ← V_lg f, Nat.cast_add, mul_add, ← V_pw f, ← V_pw f]
lemma root_ge (e x : ℕ) : E e * √x ≤ f_V (f_root e x) := by
  unfold f_root; split_ifs with h; /-> h : x = 0  ⊢ E e * √↑x ≤ f_V 0 -/ simp [h, (V_pos _).le]
  --> h : ¬x = 0  ⊢ E e * √↑x ≤ f_V (64 * e + (f_lg x + 1) / 2)
  have := rho_ge
  --> this : 1 ≤ f_rho
  rw [V_add, f_V, rho_pow, E]; gcongr
  --> ⊢ √↑x ≤ f_rho ^ ((f_lg x + 1) / 2)
  rw [Real.sqrt_le_left (by positivity), ← pow_mul]; /-> ⊢ ↑x ≤ f_rho ^ ((f_lg x + 1) / 2 * 2) -/ exact (lg_ge f x).trans (pow_le_pow_right₀ this (by omega))
lemma root_ceil {c : Prop} {_ : Decidable c} {e n} {x : ℕ → ℕ} :
    E e * √(∑ i ∈ range n, x i : ℕ) ≤ f_V (f_root (e + if c then 4 else 0) (∑ i ∈ range n, f_ceil (x i) (if c then 4 else 0))) := by
  grw [← root_ge f]; split; swap; /-> h✝ : ¬c  ⊢ E e * √↑(∑ i ∈ range n, x i) ≤ E (e + 0) * √↑(∑ x_1 ∈ range n, f_ceil (x x_1) 0) -/ simp [f_ceil]
  --> h✝ : c  ⊢ E e * √↑(∑ i ∈ range n, x i) ≤ E (e + 4) * √↑(∑ x_1 ∈ range n, f_ceil (x x_1) 4)
  have := E_pos e
  --> this : 0 < E e
  rw [E_add, mul_comm _ (E e), mul_assoc, ← Real.sqrt_sq (x := 2 ^ 4) (by simp), ← Real.sqrt_mul (by simp)]; gcongr; norm_cast
  --> ⊢ ∑ i ∈ range n, x i ≤ (2 ^ 4) ^ 2 * ∑ x_1 ∈ range n, f_ceil (x x_1) 4
  rw [mul_sum]; gcongr; /-> i : ℕ;  a✝ : i ∈ range n  ⊢ x i ≤ (2 ^ 4) ^ 2 * f_ceil (x i) 4 -/ rw [f_ceil, if_neg] <;> omega
omit f
lemma nm_sqrt {α} {s : Finset α} {g : α → ℝ} {e} {x : α → ℕ} (h : ∀ i ∈ s, (g i / E e) ^ 2 ≤ x i) : nm s g ≤ E e * √(∑ i ∈ s, x i : ℕ) := by
  have := E_pos e
  --> this : 0 < E e
  refine nm_le.2 ⟨by positivity, ?_⟩
  --> ⊢ ∑ i ∈ s, g i ^ 2 ≤ (E e * √↑(∑ i ∈ s, x i)) ^ 2
  rw [mul_pow, Real.sq_sqrt (by positivity), Nat.cast_sum, mul_sum]; gcongr with i hi
  --> i : α;  hi : i ∈ s  ⊢ g i ^ 2 ≤ E e ^ 2 * ↑(x i)
  grw [← h i hi]; apply le_of_eq; /-> ⊢ g i ^ 2 = E e ^ 2 * (g i / E e) ^ 2 -/ field

end
end Fi

end

section -- Dt.Main



/-! The network defined by the data. -/
namespace Dt
noncomputable section
open Finset Matrix Numerics Sp
open scoped Matrix.Norms.Frobenius


def mat (f : ℕ → ℕ → ℝ) : Matrix (Fin d_chi) (Fin d_chi) ℝ := of fun a b => f a b

def K (a b : ℕ) : ℝ := if h : a < d_chi ∧ b < d_chi then (mat dL)⁻¹ ⟨a, h.1⟩ ⟨b, h.2⟩ else 0

def net (N : ℕ) (J : ℕ → ℝ) (O : ℕ → ℕ → ℕ → ℕ → ℝ) (R : ℕ → ℕ → ℝ) : Net where
  N; J; O; R
  χ := d_chi
  η a := sgn (d_neg a)
  C a b := ∑ c ∈ range d_chi, sgn (d_sig c) / 4 ^ d_k c * (dL a c * dL b c)
  Ci a b := sgn (d_neg a) * sgn (d_neg b) * ∑ c ∈ range d_chi, sgn (d_sig c) * 4 ^ d_k c * (K c a * K c b)
  E s a b := sgn (d_neg a) * sgn (d_neg b) * ∑ c ∈ range d_chi, ∑ e ∈ range d_chi, 2 ^ d_k c * K c a * (2 ^ d_k e * K e b) * dZ s c e

lemma sgn_cases (n) : sgn n = 1 ∨ sgn n = -1 := ite_eq_or_eq ..
lemma sgn_sq (n) : sgn n ^ 2 = 1 := sq_eq_one_iff.2 (sgn_cases n)
lemma mat_K : mat K = (mat dL)⁻¹ := by ext a b; /-> a b : Fin d_chi  ⊢ mat K a b = (mat dL)⁻¹ a b -/ exact dif_pos ⟨a.2, b.2⟩
lemma mat_sq (g) : ‖mat g‖ ^ 2 = ∑ a ∈ range d_chi, ∑ b ∈ range d_chi, g a b ^ 2 := by simp [fro_sq, mat, sum_range]
lemma of_mat_mul {g h} (e : mat g * mat h = 1) (a) (ha : a < d_chi) (b) (hb : b < d_chi) :
    ∑ c ∈ range d_chi, g a c * h c b = if a = b then 1 else 0 := by
  simpa [sum_range, mul_apply, one_apply, mat] using congr($e ⟨a, ha⟩ ⟨b, hb⟩)

variable (f : Facts_ctm)
include f

lemma residual : ‖1 - mat dK * mat dL‖ ≤ 1 / 2 ^ 74 := by
  let A (a b : ℕ) := ∑ c ∈ range d_chi, dK a c * dL c b - if a = b then 1 else 0
  obtain ⟨d, p, h⟩ := Pr.test1 f.inv 8 255 d_chi (range d_chi) A
  --> d : Chance.Draw;  p : ∑ j ∈ range 8, d_probe (Chance.part d j) < p_k1 8 255 * (1 / 2) ^ 148
  --> h : p_k1 8 255 * ∑ i ∈ range d_chi, ∑ a ∈ range d_chi, A i a ^ 2 ≤ ∑ j ∈ range 8, ∑ i ∈ range d_chi, (Pr.dot (Chance.part d j) 255 d_chi fun a => A i a) ^ 2
  have e (e) : d_probe e = ∑ a ∈ range d_chi, Pr.dot e 255 d_chi (A a) ^ 2 := by
    have h (m a b x) (l : b ∈ range d_chi) : (if (a + b) % 2 = 0 then d_half m a (b / 2) * x else 0) = (if m = 0 then dL a b else dK a b) * x := by
      by_cases k : (a + b) % 2 = 0
      --> k : (a + b) % 2 = 0
      · rw [if_pos k, d_half, show min (2 * (b / 2) + a % 2) (d_chi - 1) = b by rw [mem_range] at l; omega]; /-> ⊢ (if m = 0 then d_wide (d_L 0 a b) (d_L 1 a b) else d_wide (d_K 0 a b) (d_K 1 a b)) * x = … -/ rfl
      --> k : ¬(a + b) % 2 = 0
      · simp [dL_zero, dK_zero, Nat.mod_two_ne_zero.1 k]
    simp +contextual only [d_probe, h, if_true, one_ne_zero, if_false]
    --> ⊢ ∑ x ∈ range d_chi, (∑ x_1 ∈ range d_chi, dK x x_1 * ∑ x ∈ range d_chi, dL x_1 x * (↑(p_z e 255 x) - 255) - (↑(p_z e 255 x) - 255)) ^ 2 = …
    congr! 2 with a ha
    --> a : ℕ;  ha : a ∈ range d_chi
    --> ⊢ ∑ x ∈ range d_chi, dK a x * ∑ x_1 ∈ range d_chi, dL x x_1 * (↑(p_z e 255 x_1) - 255) - (↑(p_z e 255 a) - 255) = Pr.dot e 255 d_chi (A a)
    simp only [Pr.dot, A, sub_mul, sum_sub_distrib, Finset.sum_mul, Finset.mul_sum, mul_assoc]
    --> ⊢ ∑ x ∈ range d_chi, ∑ i ∈ range d_chi, dK a x * (dL x i * (↑(p_z e 255 i) - 255)) - (↑(p_z e 255 a) - 255) = ∑ x ∈ range d_chi, ∑ x_1 ∈ range d_chi, dK a x_1 * (dL x_1 x * (↑(p_z e 255 x) - ↑255)) - ∑ x ∈ range d_chi, (if a = x then 1 else 0) * (↑(p_z e 255 x) - ↑255)
    rw [sum_comm]; /-> ⊢ ∑ y ∈ range d_chi, ∑ x ∈ range d_chi, dK a x * (dL x y * (↑(p_z e 255 y) - 255)) - (↑(p_z e 255 a) - 255) = … -/ simp only [ite_mul, zero_mul, one_mul, sum_ite_eq, if_pos ha, Nat.cast_ofNat]
  simp only [e] at p
  --> p : ∑ x ∈ range 8, ∑ a ∈ range d_chi, Pr.dot (Chance.part d x) 255 d_chi (A a) ^ 2 < p_k1 8 255 * (1 / 2) ^ 148
  have : mat dK * mat dL - 1 = mat A := by ext a b; /-> a b : Fin d_chi  ⊢ (mat dK * mat dL - 1) a b = mat A a b -/ simp [A, mat, mul_apply, one_apply, sum_range, Fin.ext_iff]
  rw [norm_sub_rev, this, ← sq_le_sq₀ (by positivity) (by positivity), mat_sq]
  --> ⊢ ∑ a ∈ range d_chi, ∑ b ∈ range d_chi, A a b ^ 2 ≤ (1 / 2 ^ 74) ^ 2
  exact (Pr.le_of_test h p).trans (by norm_num)

lemma KL : mat K * mat dL = 1 := by
  rw [mat_K]
  --> ⊢ (mat dL)⁻¹ * mat dL = 1
  refine nonsing_inv_mul _ ((isUnit_iff_isUnit_det _).1 (isUnit_of_mul_isUnit_right (x := mat dK) ?_))
  --> ⊢ IsUnit (mat dK * mat dL)
  simpa only [sub_sub_cancel] using isUnit_one_sub_of_norm_lt_one ((residual f).trans_lt (by norm_num))

lemma LK : mat dL * mat K = 1 := mul_eq_one_comm.1 (KL f)

lemma K_near {ι : Type} [Fintype ι] (u : Matrix (Fin d_chi) ι ℝ) :
    ‖mat (fun a b => K a b - dK a b) * u‖ ^ 2 ≤ (1.01 / 2 ^ 74) ^ 2 * ‖mat dK * u‖ ^ 2 := by
  have e : mat (fun a b => K a b - dK a b) * u = mat K * u - mat dK * u := Matrix.sub_mul (mat K) ..
  have h1 := frobenius_norm_mul (1 - mat dK * mat dL) (mat K * u)
  --> h1 : ‖(1 - mat dK * mat dL) * (mat K * u)‖ ≤ ‖1 - mat dK * mat dL‖ * ‖mat K * u‖
  rw [← Matrix.mul_assoc, sub_mul, mul_assoc, LK f, one_mul, mul_one, Matrix.sub_mul] at h1
  --> h1 : ‖mat K * u - mat dK * u‖ ≤ ‖1 - mat dK * mat dL‖ * ‖mat K * u‖
  grw [residual f] at h1
  --> h1 : ‖mat K * u - mat dK * u‖ ≤ 1 / 2 ^ 74 * ‖mat K * u‖
  rw [e, ← mul_pow]; gcongr
  --> ⊢ ‖mat K * u - mat dK * u‖ ≤ 1.01 / 2 ^ 74 * ‖mat dK * u‖
  linarith [norm_sub_norm_le (mat K * u) (mat dK * u), norm_nonneg (mat dK * u)]

lemma K_odd (a b) (h : (a + b) % 2 = 1) : K a b = 0 := by
  let P := diagonal fun a : Fin d_chi => ((a % 2 : ℕ) : ℝ)
  have h1 : P * mat dL = mat dL * P := by
    ext a b; rw [diagonal_mul, mul_diagonal, mul_comm]
    --> h : (a✝ + b✝) % 2 = 1;  a b : Fin d_chi  ⊢ mat dL a b * ↑(↑a % 2) = mat dL a b * ↑(↑b % 2)
    obtain h | h : (a + b : ℕ) % 2 = 1 ∨ (a : ℕ) % 2 = b % 2 := by omega
    all_goals simp [mat, dL_zero, h]
  have h2 := congr(mat K * $h1 * mat K)
  --> h2 : mat K * (P * mat dL) * mat K = mat K * (mat dL * P) * mat K
  rw [mul_assoc, mul_assoc, LK f, ← mul_assoc _ (mat dL), KL f, mat_K] at h2
  --> h2 : (mat dL)⁻¹ * (P * 1) = 1 * P * (mat dL)⁻¹
  refine dite_eq_right_iff.2 fun l => ?_
  --> l : a < d_chi ∧ b < d_chi  ⊢ (mat dL)⁻¹ ⟨a, ⋯⟩ ⟨b, ⋯⟩ = 0
  have h3 := congr($h2 ⟨a, l.1⟩ ⟨b, l.2⟩)
  --> h3 : ((mat dL)⁻¹ * (P * 1)) ⟨a, ⋯⟩ ⟨b, ⋯⟩ = (1 * P * (mat dL)⁻¹) ⟨a, ⋯⟩ ⟨b, ⋯⟩
  rw [mul_one, one_mul, diagonal_mul, mul_diagonal, mul_comm, mul_eq_mul_right_iff, Nat.cast_inj] at h3
  --> h3 : ↑⟨b, ⋯⟩ % 2 = ↑⟨a, ⋯⟩ % 2 ∨ (mat dL)⁻¹ ⟨a, ⋯⟩ ⟨b, ⋯⟩ = 0
  exact h3.resolve_left (by dsimp only; /-> ⊢ ¬b % 2 = a % 2 -/ omega)

theorem hasZ {N : ℕ} (h : d_D ≤ N) (J O R) : (net N J O R).HasZ K := by
  refine ⟨rfl, h, f.len, fun _ => rfl, of_mat_mul (KL f), of_mat_mul (LK f), K_odd f, ?_, fun u => ?_,
    fun _ _ => rfl, fun _ _ => rfl, fun _ _ _ => rfl⟩
  --> ⊢ ((net N J O R).sB fun a => (net N J O R).sB fun b => (K a b - dK a b) ^ 2) ≤ (1 / 2 ^ 64) ^ 2
  · have h1 := K_near f (ι := Fin d_chi) 1
    --> h1 : ‖(mat fun a b => K a b - dK a b) * 1‖ ^ 2 ≤ (1.01 / 2 ^ 74) ^ 2 * ‖mat dK * 1‖ ^ 2
    rw [mul_one, mul_one, mat_sq] at h1
    --> h1 : ∑ a ∈ range d_chi, ∑ b ∈ range d_chi, (K a b - dK a b) ^ 2 ≤ (1.01 / 2 ^ 74) ^ 2 * ‖mat dK‖ ^ 2
    grw [(mat_sq dK).trans_le f.norm.le] at h1
    --> h1 : ∑ a ∈ range d_chi, ∑ b ∈ range d_chi, (K a b - dK a b) ^ 2 ≤ (1.01 / 2 ^ 74) ^ 2 * 1000000
    exact h1.trans (by norm_num)
  --> u : ℕ → ℝ
  --> ⊢ ((net N J O R).n2 fun a => (net N J O R).sB fun b => (K a b - dK a b) * u b) ≤ (1 / 2 ^ 73) ^ 2 * (net N J O R).n2 fun a => (net N J O R).sB fun b => dK a b * u b
  · refine le_trans ?_ (mul_le_mul_of_nonneg_right (by norm_num : (1.01 / 2 ^ 74 : ℝ) ^ 2 ≤ _) (by unfold Net.n2 Net.sB; /-> ⊢ 0 ≤ ∑ a ∈ range (net N J O R).χ, (fun a => (fun a => ∑ a_1 ∈ range (net N J O R).χ, (fun b => dK a b * u b) a_1) a ^ 2) a -/ positivity))
    --> ⊢ … ≤ (1.01 / 2 ^ 74) ^ 2 * …
    simpa [Net.n2, Net.sB, net, fro_sq, mul_apply, mat, sum_range] using K_near f (of fun b (_ : Unit) => u b)

theorem wf {N J O f0 e} (r : Represents N J O f0 e) (R) : (net N J O R).Wf := by
  refine ⟨r.sign, fun _ => sgn_cases _, r.flip, r.diag, fun a _ b _ => by simp only [net, mul_comm (dL a _)],
    fun s _ a _ b _ => ?_, fun a ha b hb => ?_⟩
  --> s : ℕ;  x✝² : s < (net N J O R).N;  a : ℕ;  x✝¹ : a < (net N J O R).χ;  b : ℕ
  --> x✝ : b < (net N J O R).χ  ⊢ (net N J O R).E s a b = (net N J O R).E s b a
  · dsimp only [net]; rw [sum_comm, mul_comm (sgn _)]; congr! 3; rw [dZ_symm]; /-> a✝¹ : x✝¹ ∈ range d_chi;  a✝ : x✝ ∈ range d_chi  ⊢ 2 ^ d_k x✝ * K x✝ a * (2 ^ d_k x✝¹ * K x✝¹ b) * dZ s x✝¹ x✝ = 2 ^ d_k x✝¹ * K x✝¹ b * (2 ^ d_k x✝ * K x✝ a) * dZ s x✝¹ x✝ -/ ring
  --> a : ℕ;  ha : a < (net N J O R).χ;  b : ℕ;  hb : b < (net N J O R).χ
  --> ⊢ ∑ c ∈ range (net N J O R).χ, (net N J O R).η c * ((net N J O R).C a c * (net N J O R).Ci c b) = if a = b then (net N J O R).η a else 0
  dsimp only [net]
  --> ⊢ ∑ c ∈ range d_chi, sgn (d_neg c) * ((∑ c_1 ∈ range d_chi, sgn (d_sig c_1) / 4 ^ d_k c_1 * (dL a c_1 * dL c c_1)) * (sgn (d_neg c) * sgn (d_neg b) * ∑ c_1 ∈ range d_chi, sgn (d_sig c_1) * 4 ^ d_k c_1 * (K c_1 c * K c_1 b))) = if a = b then sgn (d_neg a) else 0
  trans ∑ i ∈ range d_chi, ∑ j ∈ range d_chi, (∑ c ∈ range d_chi, K j c * dL c i) *
    (dL a i * K j b * sgn (d_neg b) * (sgn (d_sig i) / 4 ^ d_k i * sgn (d_sig j) * 4 ^ d_k j))
  --> ⊢ … = ∑ i ∈ range d_chi, ∑ j ∈ range d_chi, (∑ c ∈ range d_chi, K j c * dL c i) * (dL a i * K j b * sgn (d_neg b) * (sgn (d_sig i) / 4 ^ d_k i * sgn (d_sig j) * 4 ^ d_k j))
  · simp only [Finset.sum_mul]; simp only [Finset.mul_sum]
    --> ⊢ ∑ x ∈ range d_chi, ∑ x_1 ∈ range d_chi, ∑ i ∈ range d_chi, sgn (d_neg x) * (sgn (d_sig x_1) / 4 ^ d_k x_1 * (dL a x_1 * dL x x_1) * (sgn (d_neg x) * sgn (d_neg b) * (sgn (d_sig i) * 4 ^ d_k i * (K i x * K i b)))) = ∑ x ∈ range d_chi, ∑ x_1 ∈ range d_chi, ∑ i ∈ range d_chi, K x_1 i * dL i x * (dL a x * K x_1 b * sgn (d_neg b) * (sgn (d_sig x) / 4 ^ d_k x * sgn (d_sig x_1) * 4 ^ d_k x_1))
    rw [sum_comm]; congr! 1; rw [sum_comm]; congr! 2 with j _ c
    --> a✝² : x✝ ∈ range d_chi;  j : ℕ;  a✝¹ : j ∈ range d_chi;  c : ℕ;  a✝ : c ∈ range d_chi
    --> ⊢ sgn (d_neg c) * (sgn (d_sig x✝) / 4 ^ d_k x✝ * (dL a x✝ * dL c x✝) * (sgn (d_neg c) * sgn (d_neg b) * (sgn (d_sig j) * 4 ^ d_k j * (K j c * K j b)))) = K j c * dL c x✝ * (dL a x✝ * K j b * sgn (d_neg b) * (sgn (d_sig x✝) / 4 ^ d_k x✝ * sgn (d_sig j) * 4 ^ d_k j))
    obtain h | h := sgn_cases (d_neg c) <;> rw [h] <;> ring
  --> ⊢ ∑ i ∈ range d_chi, ∑ j ∈ range d_chi, (∑ c ∈ range d_chi, K j c * dL c i) * (dL a i * K j b * sgn (d_neg b) * (sgn (d_sig i) / 4 ^ d_k i * sgn (d_sig j) * 4 ^ d_k j)) = if a = b then sgn (d_neg a) else 0
  trans (∑ i ∈ range d_chi, dL a i * K i b) * sgn (d_neg b)
  --> ⊢ … = (∑ i ∈ range d_chi, dL a i * K i b) * sgn (d_neg b)
  · rw [Finset.sum_mul]; congr! 1 with i hi
    --> i : ℕ;  hi : i ∈ range d_chi  ⊢ … = dL a i * K i b * sgn (d_neg b)
    rw [sum_congr rfl fun j hj => by rw [of_mat_mul (KL f) j (mem_range.1 hj) i (mem_range.1 hi)]]
    --> ⊢ ∑ j ∈ range d_chi, (if j = i then 1 else 0) * … = dL a i * K i b * sgn (d_neg b)
    obtain h | h := sgn_cases (d_sig i) <;> simp [mem_range.1 hi, h]
  --> ⊢ (∑ i ∈ range d_chi, dL a i * K i b) * sgn (d_neg b) = if a = b then sgn (d_neg a) else 0
  rw [of_mat_mul (LK f) a ha b hb]; /-> ⊢ (if a = b then 1 else 0) * sgn (d_neg b) = if a = b then sgn (d_neg a) else 0 -/ split_ifs with h <;> simp [h]

end
end Dt

end

section -- Wh.Form

/-! One block of the quadratic form. -/
namespace Wh
noncomputable section
open Finset Numerics


def mv (w n : ℕ) (M y : ℕ → ℝ) (r : ℕ) : ℝ := ∑ c ∈ range n, M (r * n + c) * y ((if r < w then 0 else n) + c)
def tri (w n : ℕ) (x M y : ℕ → ℝ) : ℝ := ∑ r ∈ range (2 * w), x r * mv w n M y r
def fro (h : ℕ) (M : ℕ → ℝ) : ℝ := max (nr (range h) M) (nr (range h) fun i => M (h + i))
def vec {α : Type} [Ring α] (h : ℕ) (p : ℕ → α) (i : ℕ) : α := p (2 * if i < h then i else i - h) + pm (i < h) * p (2 * (if i < h then i else i - h) + 1)
lemma fro_nn {h M} : 0 ≤ fro h M := le_max_of_le_left nr_nn
lemma sum_grid (f : ℕ → ℝ) (w n) : ∑ i ∈ range (w * n), f i = ∑ r ∈ range w, ∑ c ∈ range n, f (r * n + c) := by
  induction w <;> simp [*, add_mul, sum_range_add]
lemma nr_mv (w n M y) : nr (range (2 * w)) (mv w n M y) ≤ fro (w * n) M * nr (range (2 * n)) y := by
  refine Real.sqrt_le_iff.2 ⟨mul_nonneg fro_nn nr_nn, ?_⟩
  --> ⊢ ∑ i ∈ range (2 * w), mv w n M y i ^ 2 ≤ (fro (w * n) M * nr (range (2 * n)) y) ^ 2
  have a := (Real.sqrt_le_iff.1 (le_max_left .. : _ ≤ fro (w * n) M)).2
  --> a : ∑ i ∈ range (w * n), M i ^ 2 ≤ max (nr (range (w * n)) M) (nr (range (w * n)) fun i => M (w * n + i)) ^ 2
  have b := (Real.sqrt_le_iff.1 (le_max_right .. : _ ≤ fro (w * n) M)).2
  --> b : ∑ i ∈ range (w * n), (fun i => M (w * n + i)) i ^ 2 ≤ max (nr (range (w * n)) M) (nr (range (w * n)) fun i => M (w * n + i)) ^ 2
  simp only [fro, mul_pow, nr_sq, two_mul, sum_range_add, mul_add]
  --> ⊢ ∑ x ∈ range w, mv w n M y x ^ 2 + ∑ x ∈ range w, mv w n M y (w + x) ^ 2 ≤ max (nr (range (w * n)) M) (nr (range (w * n)) fun i => M (w * n + i)) ^ 2 * ∑ i ∈ range n, y i ^ 2 + max (nr (range (w * n)) M) (nr (range (w * n)) fun i => M (w * n + i)) ^ 2 * ∑ x ∈ range n, y (n + x) ^ 2
  apply add_le_add <;> [grw [← a]; grw [← b]] <;> rw [sum_grid, sum_mul] <;> refine sum_le fun r h => ?_ <;> simp [mv, h, add_mul, add_assoc, sum_mul_sq_le_sq_mul_sq]
lemma tri_le (w n x M y) : |tri w n x M y| ≤ nr (range (2 * w)) x * fro (w * n) M * nr (range (2 * n)) y :=
  nr_dot.trans ((mul_le_mul_of_nonneg_left (nr_mv ..) nr_nn).trans (mul_assoc ..).ge)
lemma tri_ex {w n x M y a b c} (p : nr (range (2 * w)) x ≤ ex a) (q : fro (w * n) M ≤ ex b) (r : nr (range (2 * n)) y ≤ ex c) : |tri w n x M y| ≤ ex (a + b + c) :=
  (tri_le ..).trans (mul_le_ex (mul_le_ex p q fro_nn) r nr_nn)
lemma tri_sub (w n x M y x' y') : tri w n x M y - tri w n x' M y' = tri w n x M (fun i => y i - y' i) + tri w n (fun i => x i - x' i) M y' := by
  simp only [tri, mv, mul_sub, sub_mul, sum_sub_distrib]; ring
lemma vec_lo {h i} (p : ℕ → ℝ) (l : i < h) : vec h p i = p (2 * i) + p (2 * i + 1) := by simp [vec, pm, l]
lemma vec_hi (h i) (p : ℕ → ℝ) : vec h p (h + i) = p (2 * i) - p (2 * i + 1) := by simp [vec, pm, sub_eq_add_neg]
lemma nr_vec (h p) : nr (range (2 * h)) (vec h p) = nr (range (2 * h)) p * ex 4 := by
  rw [← nr_mul (ex_nn _), nr, nr]; congr 1
  --> ⊢ ∑ i ∈ range (2 * h), vec h p i ^ 2 = ∑ i ∈ range (2 * h), (p i * ex 4) ^ 2
  conv_lhs => rw [two_mul, sum_range_add, ← sum_add_distrib]
  --> ⊢ ∑ x ∈ range h, (vec h p x ^ 2 + vec h p (h + x) ^ 2) = ∑ i ∈ range (2 * h), (p i * ex 4) ^ 2
  rw [Kn.sum_pairs]; refine sum_rw fun i l => ?_
  --> i : ℕ;  l : i < h
  --> ⊢ vec h p i ^ 2 + vec h p (h + i) ^ 2 = (p (2 * i) * ex 4) ^ 2 + (p (2 * i + 1) * ex 4) ^ 2
  simp only [vec_lo p l, vec_hi, mul_pow, ← ex_mul, show ex (2 * 4) = _ from ex_8 1]; /-> ⊢ (p (2 * i) + p (2 * i + 1)) ^ 2 + (p (2 * i) - p (2 * i + 1)) ^ 2 = p (2 * i) ^ 2 * 2 ^ 1 + p (2 * i + 1) ^ 2 * 2 ^ 1 -/ ring
lemma tri_vec (w n) (x A y : ℕ → ℝ) : tri w n (vec w x) (vec (w * n) A) (vec n y) = ∑ i ∈ range w, ∑ j ∈ range n, 2 *
    (A (2 * (i * n + j)) * (x (2 * i) * y (2 * j) + x (2 * i + 1) * y (2 * j + 1)) + A (2 * (i * n + j) + 1) * (x (2 * i) * y (2 * j + 1) + x (2 * i + 1) * y (2 * j))) := by
  rw [tri, two_mul, sum_range_add, ← sum_add_distrib]; refine sum_rw fun i hi => ?_
  --> i : ℕ;  hi : i < w
  --> ⊢ vec w x i * mv w n (vec (w * n) A) (vec n y) i + vec w x (w + i) * mv w n (vec (w * n) A) (vec n y) (w + i) = …
  simp only [mv, mul_sum, ← sum_add_distrib]; refine sum_rw fun j hj => ?_
  --> j : ℕ;  hj : j < n
  --> ⊢ vec w x i * (vec (w * n) A (i * n + j) * vec n y ((if i < w then 0 else n) + j)) + vec w x (w + i) * (vec (w * n) A ((w + i) * n + j) * vec n y ((if w + i < w then 0 else n) + j)) = …
  rw [if_pos hi, if_neg (by omega), zero_add, add_mul, add_assoc, vec_hi, vec_hi, vec_hi, vec_lo _ hi, vec_lo _ hj, vec_lo _ (by nlinarith)]; /-> ⊢ (x (2 * i) + x (2 * i + 1)) * ((A (2 * (i * n + j)) + A (2 * (i * n + j) + 1)) * (y (2 * j) + y (2 * j + 1))) + (x (2 * i) - x (2 * i + 1)) * ((A (2 * (i * n + j)) - A (2 * (i * n + j) + 1)) * (y (2 * j) - y (2 * j + 1))) = … -/ ring

def lay (top : ℕ) (x : ℕ → ℤ) (k i : ℕ) : ℝ := dg (x i) (top - 24 * k) * 2 ^ (top - 24 * k)
def cols (I J r : ℕ) : ℕ := if I < J then w_mj J else r % (8 * w_mj J) / 8 + 1
lemma count_le (n) (p : ℕ → Prop) [DecidablePred p] : ∑ k ∈ range n, (if p k then 1 else 0) ≤ n := by simpa using card_filter_le (range n) p

variable [Lib]
lemma dig_vec {m n i h} {lo : ℕ → ℕ} {hi : ℕ → ℕ → ℕ} {x : ℕ → ℤ} (R : ∀ i < 8 * m, Rep (2 ^ 54) n (lo i) (hi i 1) (hi i 2) (x i)) (l : i < 8 * m) (e : h = 4 * m) :
    let k := 2 * if i < h then i else i - h
    Dig (limb (mix (i < h) (lo k) (lo (k + 1))) (mix (i < h) (hi k 1) (hi (k + 1) 1)) (mix (i < h) (hi k 2) (hi (k + 1) 2)) n) (w_top.out m n lo hi) 0 (vec h x i) := by
  have a : ite (i < h) i (i - h) < 4 * m := by split_ifs <;> omega
  refine ⟨((R _ (by omega)).mix (R _ (by omega)) _).limb, lt_of_le_of_lt ?_ (top_le R a), by simp⟩
  --> ⊢ 2 * |vec h x i| ≤ 2 * (|x (2 * if i < h then i else i - h)| + |x ((2 * if i < h then i else i - h) + 1)|)
  grw [vec, abs_add_le, pm]; /-> ⊢ 2 * (… + |↑(if i < h then 1 else -1) * …|) ≤ 2 * (|x (2 * if i < h then i else i - h)| + |x ((2 * if i < h then i else i - h) + 1)|) -/ split_ifs <;> simp
lemma root_le (J) : √(16 * w_mj J : ℕ) ≤ ex (w_root J) := half (le_lg _)
lemma nr_const {f : ℕ → ℝ} {J d} (h : ∀ i < 2 * (8 * w_mj J), |f i| ≤ ex d) : nr (range (2 * (8 * w_mj J))) f ≤ ex (d + w_root J) := by
  grw [nr_le (g := fun _ => 1 * ex d) (by simpa), nr_mul (ex_nn _), add_comm]
  --> ⊢ (nr (range (2 * (8 * w_mj J))) fun x => 1) * ex d ≤ ex (w_root J + d)
  exact mul_le_ex (le_trans (by simp [nr, ← mul_assoc]) (root_le J)) le_rfl (ex_nn _)

namespace Pack
variable {sw n s k : ℕ} {dat roff rown off own top K size : ℕ → ℕ} {X : ℕ → ℕ → ℤ} (P : Pack sw n dat roff rown off own top K size X)
include P
lemma shift (u : ℕ → ℕ) : Pack sw n dat roff rown off own (fun s => top s + u s) K size fun s i => X s i * 2 ^ u s := by
  have e s k : top s + u s - 24 * k - u s = top s - 24 * k := by omega
  refine ⟨P.r, P.o, fun a b => by simpa only [← dg_shift, e] using P.has a b, fun {s i} a b => ?_, fun s => by have := P.top s; omega, P.sw⟩
  --> s i : ℕ;  a : s < n;  b : i < 8 * size s
  --> ⊢ ∑ k ∈ range (K s), ↑(dg (X s i * 2 ^ u s) (top s + u s - 24 * k)) * 2 ^ (top s + u s - 24 * k) = ↑(X s i * 2 ^ u s) * 2 ^ 24
  push_cast; rw [mul_right_comm, ← P.sum a b, sum_mul]; refine sum_rw fun k hk => ?_
  --> k : ℕ;  hk : k < K s  ⊢ … = ↑(dg (X s i) (top s - 24 * k)) * 2 ^ (top s - 24 * k) * 2 ^ u s
  have := P.top s; /-> this : 24 * K s ≤ top s + 23 -/ rw [← dg_shift, e, mul_assoc, ← pow_add, Nat.sub_add_comm (by omega)]
lemma nr_lay {b m q} (hs : s < n) (hk : k < K s) (l : b + m ≤ size s) (h : ∑ i ∈ range (4 * m), w_pack.ssq.one (dat (4 * (off (roff s + k) + b) + i)) ≤ q) :
    nr (range (8 * m)) (fun i => lay (top s) (X s) k (8 * b + i)) ≤ ex ((w_lg q + 1) / 2 + 8 * (top s - 24 * k)) := by
  unfold lay; rw [nr_mul (by simp)]; refine mul_le_ex (half ?_) (ex_8 _).ge (by simp)
  --> ⊢ ∑ i ∈ range (8 * m), (fun i => ↑(dg (X s (8 * b + i)) (top s - 24 * k))) i ^ 2 ≤ ex (w_lg q)
  grw [((P.has hs hk).sub b m l).ssq P.sw, h, le_lg]
lemma nr_all {m} (f : ℕ → ℕ) (hs : s < n) (h : ∀ i < m, f i < 8 * size s) :
    nr (range m) (fun i => X s (f i) * 2 ^ 24) ≤ ∑ k ∈ range (K s), nr (range m) fun i => lay (top s) (X s) k (f i) :=
  (nr_congr fun i hi => (P.sum hs (h i (mem_range.1 hi))).symm).trans_le (nr_sum ..)
lemma cp {b} (hk : k < K s) (l : b ≤ size s) : w_form.cp' dat off own (off (roff s + k) + b) = cor dat (off (roff s + k)) b := by
  induction b with
  --> l : 0 ≤ size s  ⊢ w_form.cp' dat off own (off (roff s + k) + 0) = cor dat (off (roff s + k)) 0
  | zero => rw [w_form.cp', P.owner hk l]; /-> ⊢ (if off (roff s + k) + 0 = 0 then 0 else if off (roff s + k) + 0 = off (roff s + k) then 0 else w_form.cp' dat off own (off (roff s + k) + 0 - 1) + w_form.four dat (off (roff s + k) + 0 - 1)) = cor dat (off (roff s + k)) 0 -/ simp [cor]
  | succ b ih =>
    --> ih : b ≤ size s → w_form.cp' dat off own (off (roff s + k) + b) = cor dat (off (roff s + k)) b
    --> l : b + 1 ≤ size s
    --> ⊢ w_form.cp' dat off own (off (roff s + k) + (b + 1)) = cor dat (off (roff s + k)) (b + 1)
    rw [w_form.cp', P.owner hk l, if_neg (by omega), if_neg (by omega), Nat.add_succ_sub_one, ih (by omega), cor_add]
    --> ⊢ cor dat (off (roff s + k)) b + w_form.four dat (off (roff s + k) + b) = cor dat (off (roff s + k)) b + cor dat (off (roff s + k) + b) 1
    simp only [cor, mul_one, sum_range_succ, sum_range_zero, zero_add, add_zero, w_form.four, w_form.four.all4, w_records.tile.one]
end Pack

namespace Form
open w_form
variable {n N s0 I J k j : ℕ} {dm rm sm om bm tm Km zm nm cm com dp rp sp op own tp Kp np : ℕ → ℕ} {M X : ℕ → ℕ → ℤ} {s : ℕ}
  (A : Pack 0 n dm rm sm om bm tm Km zm M) (P : Pack 1 N dp rp sp op own tp Kp (fun J => 2 * w_mj J) X) (es : s0 + 64 * J + I = s)
  (H : s < n ∧ I ≤ J ∧ J < N ∧ N ≤ 64 ∧ zm s = 16 * w_mj I * w_mj J)
  (hc : ∀ k < Km s, ∀ r < 16 * w_mj I, cm (com (rm s + k) + r) = cor dm (om (rm s + k) + r * w_mj J) (cols I J r))
  (hz : ∀ r < 16 * w_mj I, ∀ c < 8 * w_mj J, 8 * cols I J r ≤ c → M s (r * (8 * w_mj J) + c) = 0)
include A P es H hc hz
local notation "d%" => term.d dm rm om cm com s0 dp rp op own I J k j
local notation "digit%" => term.digit dm rm om tm cm com s0 dp rp op own tp I J k j
local notation "T%" i:max k:max j:max => tri (8 * w_mj I) (8 * w_mj J) (lay (tp I) (X I) i) (lay (tm s) (M s) k) (lay (tp J) (X J) j)

lemma d_eq (hk : k < Km s) (hj : j < Kp J) {r} (hr : r < 16 * w_mj I) : |(d% r - 2 ^ 57 : ℤ)| ≤ 2 ^ 56 ∧
    mv (8 * w_mj I) (8 * w_mj J) (lay (tm s) (M s) k) (lay (tp J) (X J) j) r = (d% r - 2 ^ 57 : ℤ) * 2 ^ (tm s - 24 * k + (tp J - 24 * j)) := by
  obtain ⟨hs, l, hJ, hN, z⟩ := H
  --> hs : s < n;  l : I ≤ J;  hJ : J < N;  hN : N ≤ 64;  z : zm s = 16 * w_mj I * w_mj J
  have c : (if I < J then w_mj J else (if r < 8 * w_mj I then r else r - 8 * w_mj I) / 8 + 1) = cols I J r := by
    unfold cols; rcases l.lt_or_eq with l | rfl; /-> l : I < J  ⊢ … = if I < J then w_mj J else r % (8 * w_mj J) / 8 + 1 -/ simp [l]
    --> es : s0 + 64 * I + I = s
    --> hc : ∀ k < Km s, ∀ r < 16 * w_mj I, cm (com (rm s + k) + r) = cor dm (om (rm s + k) + r * w_mj I) (cols I I r)
    --> hz : ∀ r < 16 * w_mj I, ∀ c < 8 * w_mj I, 8 * cols I I r ≤ c → M s (r * (8 * w_mj I) + c) = 0
    --> hj : j < Kp I;  l : I ≤ I;  hJ : I < N;  z : zm s = 16 * w_mj I * w_mj I
    --> ⊢ (if I < I then w_mj I else …) = if I < I then w_mj I else r % (8 * w_mj I) / 8 + 1
    congr; split_ifs with h; rw [Nat.mod_eq_of_lt h]; /-> h : ¬r < 8 * w_mj I  ⊢ r - 8 * w_mj I = r % (8 * w_mj I) -/ rw [Nat.mod_eq_sub_mod, Nat.mod_eq_of_lt] <;> omega
  have c1 : cols I J r ≤ w_mj J := by rw [← c]; /-> ⊢ (if I < J then w_mj J else (if r < 8 * w_mj I then r else r - 8 * w_mj I) / 8 + 1) ≤ w_mj J -/ rcases l.lt_or_eq with l | rfl <;> split_ifs <;> omega
  have m : w_mj J ≤ 128 := by have := Lib.out.tj.2 J (by omega); unfold w_mj; /-> this : w_tj J ≤ w_tj (J + 1) ∧ w_tj (J + 1) ≤ w_tj J + 128  ⊢ w_tj (J + 1) - w_tj J ≤ 128 -/ omega
  obtain ⟨b, lb, e, e'⟩ : ∃ b ≤ w_mj J, (∀ y, (if r < 8 * w_mj I then y else y + w_mj J) = y + b) ∧ (if r < 8 * w_mj I then 0 else 8 * w_mj J) = 8 * b := by
    split_ifs <;> simp
  have w := ((A.has hs hk).sub (r * w_mj J) (cols I J r) (by grw [z, c1, ← Nat.succ_le_of_lt hr, Nat.succ_mul])).win ((P.has hJ hj).sub b _ (by omega))
  --> w : ∑ i ∈ range (8 * cols I J r), dg (M s (8 * (r * w_mj J) + i)) (tm s - 24 * k) * dg (X J (8 * b + i)) (tp J - 24 * j) = ↑(Kn.win dm (4 * (om (rm s + k) + r * w_mj J)) dp (4 * (op (rp J + j) + b)) (cols I J r)) + 2 ^ 51 * ↑(cols I J r) - ↑(cor dm (om (rm s + k) + r * w_mj J) (cols I J r)) - ↑(cor dp (op (rp J + j) + b) (cols I J r))
  have u := abs_le.1 (w ▸ abs_dot_le (8 * cols I J r) (fun _ => dg_le ..) fun _ => dg_le ..)
  rw [← w] at u
  --> u : -(↑(8 * cols I J r) * (2 ^ 23 * 2 ^ 23)) ≤ ∑ i ∈ range (8 * cols I J r), dg (M s (8 * (r * w_mj J) + i)) (tm s - 24 * k) * dg (X J (8 * b + i)) (tp J - 24 * j) ∧ ∑ i ∈ range (8 * cols I J r), dg (M s (8 * (r * w_mj J) + i)) (tm s - 24 * k) * dg (X J (8 * b + i)) (tp J - 24 * j) ≤ ↑(8 * cols I J r) * (2 ^ 23 * 2 ^ 23)
  have : (d% r - 2 ^ 57 : ℤ) = _ := Eq.trans ?_ w.symm; swap
  --> ⊢ ↑(d% r) - 2 ^ 57 = ↑(Kn.win dm (4 * (om (rm s + k) + r * w_mj J)) dp (4 * (op (rp J + j) + b)) (cols I J r)) + 2 ^ 51 * ↑(cols I J r) - ↑(cor dm (om (rm s + k) + r * w_mj J) (cols I J r)) - ↑(cor dp (op (rp J + j) + b) (cols I J r))
  · simp only [term.d, Kn.long_eq, es, c, e, hc k hk r hr, add_assoc _ b]
    --> ⊢ ↑(Kn.win dm (4 * (om (rm s + k) + r * w_mj J)) dp (4 * (op (rp J + j) + b)) (cols I J r) + 2251799813685248 * cols I J r + 144115188075855872 - (cor dm (om (rm s + k) + r * w_mj J) (cols I J r) + (cp' dp op own (op (rp J + j) + (b + cols I J r)) - cp' dp op own (op (rp J + j) + b)))) - 2 ^ 57 = …
    rw [P.cp hj (by omega), P.cp hj (by omega), cor_add, Nat.add_sub_cancel_left]; clear c e'; /-> ⊢ ↑(… - (… + cor dp (op (rp J + j) + b) (cols I J r))) - 2 ^ 57 = … -/ omega
  --> this : ↑(d% r) - 2 ^ 57 = ∑ i ∈ range (8 * cols I J r), dg (M s (8 * (r * w_mj J) + i)) (tm s - 24 * k) * dg (X J (8 * b + i)) (tp J - 24 * j)
  rw [this]; refine ⟨by rw [abs_le]; clear c e' this w; omega, ?_⟩
  --> ⊢ … = ↑(∑ i ∈ range (8 * cols I J r), dg (M s (8 * (r * w_mj J) + i)) (tm s - 24 * k) * dg (X J (8 * b + i)) (tp J - 24 * j)) * …
  rw [mv, e', sum_cut (Nat.mul_le_mul_left 8 c1) fun c a b => by simp [lay, hz r hr c a b, dg, rnd], Int.cast_sum, sum_mul, mul_left_comm r]
  --> ⊢ ∑ i ∈ range (8 * cols I J r), lay (tm s) (M s) k (8 * (r * w_mj J) + i) * lay (tp J) (X J) j (8 * b + i) = ∑ i ∈ range (8 * cols I J r), ↑(… * …) * …
  exact sum_rw fun _ _ => by unfold lay; push_cast; /-> x✝ : x✝¹ < 8 * cols I J r  ⊢ ↑(dg (M s (8 * (r * w_mj J) + x✝¹)) (tm s - 24 * k)) * 2 ^ (tm s - 24 * k) * (↑(dg (X J (8 * b + x✝¹)) (tp J - 24 * j)) * 2 ^ (tp J - 24 * j)) = ↑(dg (M s (8 * (r * w_mj J) + x✝¹)) (tm s - 24 * k)) * ↑(dg (X J (8 * b + x✝¹)) (tp J - 24 * j)) * … -/ ring

lemma digit_eq (hk : k < Km s) (hj : j < Kp J) {i} (hi : i < Kp I) (low) : digit% i low = ∑ r ∈ range (2 * (8 * w_mj I)), lay (tp I) (X I) i r *
    ((if low = 0 then d% r - 2 ^ 57 - d% r % 2 ^ 27 else d% r % 2 ^ 27 : ℤ) * 2 ^ (tm s - 24 * k + (tp J - 24 * j))) := by
  have a (x y f : ℕ) : (if x ≤ y then (y - x : ℕ) * w_two f else (x - y : ℕ) * w_minus f) = (y - x) * 2 ^ f := by
    split_ifs <;> rw [Nat.cast_sub (by omega)] <;> simp only [w_minus, w_two]; /-> h✝ : ¬x ≤ y  ⊢ (↑x - ↑y) * -2 ^ f = (↑y - ↑x) * 2 ^ f -/ ring
  have d {r} (h : r < _) := abs_le.1 (d_eq A P es H hc hz hk hj h).1
  --> d : ∀ {r : ℕ}, r < 16 * w_mj I → -2 ^ 56 ≤ ↑(d% r) - 2 ^ 57 ∧ ↑(d% r) - 2 ^ 57 ≤ 2 ^ 56
  simp only [term.digit, a, es, term.digit.t, Nat.cast_sum, Kn.sum_pairs]; generalize d% = D at *
  --> D : ℕ → ℕ;  d : ∀ {r : ℕ}, r < 16 * w_mj I → -2 ^ 56 ≤ ↑(D r) - 2 ^ 57 ∧ ↑(D r) - 2 ^ 57 ≤ 2 ^ 56
  --> ⊢ (long)
  rw [show ((9007199254740992 * (8 * w_mj I) : ℕ) : ℝ) = ∑ _ ∈ range (8 * w_mj I), 2 ^ 53 by simp; ring, ← sum_sub_distrib, sum_mul]
  refine sum_rw fun m hm => ?_
  --> m : ℕ;  hm : m < 8 * w_mj I  ⊢ (long)
  obtain ⟨x, y, la, -, e, x1, x0⟩ := P.has (by omega) hi m (by omega)
  --> x y : ℕ;  la : x ≤ 33554432;  e : dp (4 * op (rp I + i) + m) = x + 68719476736 * y
  --> x1 : (fun i_1 => dg (X I i_1) (tp I - 24 * i)) (2 * m + 1) = sv x
  --> x0 : (fun i_1 => dg (X I i_1) (tp I - 24 * i)) (2 * m + (1 - 1)) = sv y  ⊢ (long)
  have u r (h : r < 16 * w_mj I) : ∃ e : ℕ, (if low = 0 then D r / 134217728 % 2147483648 else D r % 134217728 + 1073741824) = e ∧ |(e - 2 ^ 30 : ℤ)| ≤ 2 ^ 29 ∧
      (if low = 0 then D r - 2 ^ 57 - D r % 2 ^ 27 else D r % 2 ^ 27 : ℤ) = (e - 2 ^ 30) * 2 ^ (27 * (1 - low)) := ⟨_, rfl, by
    --> r : ℕ;  h : r < 16 * w_mj I
    --> ⊢ |↑(if low = 0 then D r / 134217728 % 2147483648 else D r % 134217728 + 1073741824) - 2 ^ 30| ≤ 2 ^ 29 ∧ (if low = 0 then ↑(D r) - 2 ^ 57 - ↑(D r) % 2 ^ 27 else ↑(D r) % 2 ^ 27) = (↑(if low = 0 then D r / 134217728 % 2147483648 else D r % 134217728 + 1073741824) - 2 ^ 30) * 2 ^ (27 * (1 - low))
    have := d h; clear * - this; rw [abs_le, Nat.mod_eq_of_lt (a := _ / _) (by omega)]; /-> this : -2 ^ 56 ≤ ↑(D r) - 2 ^ 57 ∧ ↑(D r) - 2 ^ 57 ≤ 2 ^ 56  ⊢ (-2 ^ 29 ≤ ↑(if low = 0 then D r / 134217728 else D r % 134217728 + 1073741824) - 2 ^ 30 ∧ ↑(if low = 0 then D r / 134217728 else D r % 134217728 + 1073741824) - 2 ^ 30 ≤ 2 ^ 29) ∧ … = (↑(if low = 0 then D r / 134217728 else D r % 134217728 + 1073741824) - 2 ^ 30) * 2 ^ (27 * (1 - low)) -/ split_ifs with h <;> [rw [h]; rw [show 1 - low = 0 by omega]] <;> omega⟩
  obtain ⟨e0, p0, q0, r0⟩ := u (2 * m) (by omega)
  --> e0 : ℕ
  --> p0 : (if low = 0 then D (2 * m) / 134217728 % 2147483648 else D (2 * m) % 134217728 + 1073741824) = e0
  --> q0 : |↑e0 - 2 ^ 30| ≤ 2 ^ 29
  --> r0 : (if low = 0 then ↑(D (2 * m)) - 2 ^ 57 - ↑(D (2 * m)) % 2 ^ 27 else ↑(D (2 * m)) % 2 ^ 27) = (↑e0 - 2 ^ 30) * 2 ^ (27 * (1 - low))
  --> ⊢ (long)
  obtain ⟨e1, p1, q1, r1⟩ := u (2 * m + 1) (by omega)
  --> e1 : ℕ
  --> p1 : (if low = 0 then D (2 * m + 1) / 134217728 % 2147483648 else D (2 * m + 1) % 134217728 + 1073741824) = e1
  --> q1 : |↑e1 - 2 ^ 30| ≤ 2 ^ 29
  --> r1 : (if low = 0 then ↑(D (2 * m + 1)) - 2 ^ 57 - ↑(D (2 * m + 1)) % 2 ^ 27 else ↑(D (2 * m + 1)) % 2 ^ 27) = (↑e1 - 2 ^ 30) * 2 ^ (27 * (1 - low))
  --> ⊢ (long)
  simp only [Nat.sub_self, add_zero] at x0 x1
  --> x1 : dg (X I (2 * m + 1)) (tp I - 24 * i) = sv x;  x0 : dg (X I (2 * m)) (tp I - 24 * i) = sv y
  --> ⊢ (long)
  have b {x y e} {z : ℤ} (h : dg y e = sv x) (k : |z| ≤ 2 ^ 29) : -(2 ^ 23 * 2 ^ 29) ≤ (x - 2 ^ 24) * z := neg_le_of_abs_le (by grw [abs_mul, ← sv, ← h, dg_le, k])
  simp only [e, term.digit.two, unpack la, p0, p1, r0, r1, lay, x0, x1, sv]
  --> ⊢ (↑(y * e0 + x * e1 + 5 * 9007199254740992 - (1073741824 * (y + x) + 16777216 * (e0 + e1))) - 2 ^ 53) * 2 ^ (tm s - 24 * k + (tp J - 24 * j) + (tp I - 24 * i) + 27 * (1 - low)) = ↑(↑y - 2 ^ 24) * 2 ^ (tp I - 24 * i) * (↑((↑e0 - 2 ^ 30) * 2 ^ (27 * (1 - low))) * …) + ↑(↑x - 2 ^ 24) * 2 ^ (tp I - 24 * i) * (↑((↑e1 - 2 ^ 30) * 2 ^ (27 * (1 - low))) * 2 ^ (tm s - 24 * k + (tp J - 24 * j)))
  rw [Nat.cast_sub (by zify; linarith only [b x0 q0, b x1 q1])]; push_cast; /-> ⊢ (↑y * ↑e0 + ↑x * ↑e1 + 45035996273704960 - (1073741824 * (↑y + ↑x) + 16777216 * (↑e0 + ↑e1)) - 2 ^ 53) * … = (↑y - 16777216) * 2 ^ (tp I - 24 * i) * ((↑e0 - 1073741824) * 2 ^ (27 * (1 - low)) * …) + (↑x - 16777216) * 2 ^ (tp I - 24 * i) * ((↑e1 - 1073741824) * 2 ^ (27 * (1 - low)) * …) -/ ring

variable (tM : ∀ k ≤ Km s, ∑ j ∈ Ico k (Km s), fro (8 * w_mj I * (8 * w_mj J)) (lay (tm s) (M s) j) ≤ ex (nm (rm s + k)))
  (tP : ∀ J < N, ∀ k ≤ Kp J, ∑ j ∈ Ico k (Kp J), nr (range (2 * (8 * w_mj J))) (lay (tp J) (X J) j) ≤ ex (np (rp J + k)))
include tM tP
lemma box {i k' j'} (a : i ≤ Kp I) (b : k ≤ k' ∧ k' ≤ Km s) (c : j ≤ j' ∧ j' ≤ Kp J) :
    |∑ k ∈ Ico k k', ∑ j ∈ Ico j j', ∑ i ∈ Ico i (Kp I), T% i k j| ≤ ex (np (rp I + i) + nm (rm s + k) + np (rp J + j)) := by
  refine le_trans ?_ (mul_le_ex (mul_le_ex (tP I (by omega) i a)
    ((sum_le_sum_of_subset_of_nonneg (Ico_subset_Ico_right b.2) fun _ _ _ => fro_nn).trans (tM k (by omega))) (sum_nonneg fun _ _ => fro_nn))
    ((sum_le_sum_of_subset_of_nonneg (Ico_subset_Ico_right c.2) fun _ _ _ => nr_nn).trans (tP J (by omega) j (by omega))) (sum_nonneg fun _ _ => nr_nn))
  --> ⊢ … ≤ ((∑ j ∈ Ico i (Kp I), nr (range (2 * (8 * w_mj I))) (lay (tp I) (X I) j)) * ∑ i ∈ Ico k k', fro (8 * w_mj I * (8 * w_mj J)) (lay (tm s) (M s) i)) * ∑ i ∈ Ico j j', nr (range (2 * (8 * w_mj J))) (lay (tp J) (X J) i)
  rw [mul_sum (Ico k k'), sum_mul_sum]; simp only [sum_mul]
  --> ⊢ … ≤ ∑ x ∈ Ico k k', ∑ x_1 ∈ Ico j j', ∑ i ∈ Ico i (Kp I), nr (range (2 * (8 * w_mj I))) (lay (tp I) (X I) i) * fro (8 * w_mj I * (8 * w_mj J)) (lay (tm s) (M s) x) * nr (range (2 * (8 * w_mj J))) (lay (tp J) (X J) x_1)
  iterate 3 refine (abs_sum_le_sum_abs ..).trans (sum_le_sum fun _ _ => ?_)
  --> x✝⁴ : x✝⁵ ∈ Ico k k';  x✝² : x✝³ ∈ Ico j j';  x✝ : x✝¹ ∈ Ico i (Kp I)
  --> ⊢ |T%x✝¹ x✝⁵ x✝³| ≤ nr (range (2 * (8 * w_mj I))) (lay (tp I) (X I) x✝¹) * fro (8 * w_mj I * (8 * w_mj J)) (lay (tm s) (M s) x✝⁵) * nr (range (2 * (8 * w_mj J))) (lay (tp J) (X J) x✝³)
  apply tri_le

lemma term_le (hk : k < Km s) (hj : j < Kp J) (fine ref) : Le ref (∑ i ∈ range (Kp I), T% i k j - term dm rm om tm nm cm com s0 dp rp op own tp np fine I J k j)
    (error.one rm tm nm s0 rp tp np fine ref I J k j) := by
  simp only [term, error.one, es]
  generalize a : highs .. = u; generalize b : lows .. = m
  --> u : ℕ;  a : highs rm nm s0 rp np fine I J k j = u;  m : ℕ
  --> b : lows rp np fine I (tm s - 24 * k + (tp J - 24 * j)) u = m
  --> ⊢ Le ref (∑ i ∈ range (Kp I), T%i k j - if u + m = 1 then digit% 0 0 else ∑ x ∈ range (u + m), digit% (if x < u then x else x - u) (if x < u then 0 else 1)) (w_pw (np (rp I + u) + nm (rm s + k) + np (rp J + j) - ref) + if m < u then w_pw (np (rp I + m) + (8 * (tm s - 24 * k + (tp J - 24 * j)) + 216 + w_root I) - ref) else 0)
  replace a : u ≤ Kp I := a ▸ (count_le ..).trans (P.r.size I).le
  replace b : m ≤ u := b ▸ min_le_right ..
  have D {i} (h : i < u) := digit_eq A P es H hc hz hk hj (h.trans_le a)
  --> D : ∀ {i : ℕ}, i < u → ∀ (low : ℕ), digit% i low = ∑ r ∈ range (2 * (8 * w_mj I)), lay (tp I) (X I) i r * (↑(if low = 0 then ↑(d% r) - 2 ^ 57 - ↑(d% r) % 2 ^ 27 else ↑(d% r) % 2 ^ 27) * 2 ^ (tm s - 24 * k + (tp J - 24 * j)))
  refine ((Le.pw (box A P es H hc hz tM tP a ⟨k.le_succ, hk⟩ ⟨j.le_succ, hj⟩)).add (y := ∑ i ∈ Ico m u, digit% i 1) ?_).eq ?_
  --> ⊢ Le ref (∑ i ∈ Ico m u, digit% i 1) (if m < u then … else 0)
  · split_ifs with h; swap; rw [Ico_eq_empty h]; /-> h : ¬m < u  ⊢ Le ref (∑ i ∈ ∅, digit% i 1) 0 -/ exact .zero
    --> h : m < u  ⊢ Le ref (∑ i ∈ Ico m u, digit% i 1) (w_pw …)
    refine .pw (le_trans ?_ (mul_le_ex ((sum_le_sum_of_subset_of_nonneg (Ico_subset_Ico_right a) fun _ _ _ => nr_nn).trans (tP I (by omega) m (by omega))) le_rfl (ex_nn _)))
    --> ⊢ |∑ i ∈ Ico m u, digit% i 1| ≤ (∑ i ∈ Ico m u, nr (range (2 * (8 * w_mj I))) (lay (tp I) (X I) i)) * ex …
    rw [sum_mul]; refine (abs_sum_le_sum_abs ..).trans (sum_le_sum fun i hi => ?_)
    --> i : ℕ;  hi : i ∈ Ico m u  ⊢ |digit% i 1| ≤ … * …
    rw [D (mem_Ico.1 hi).2]; refine nr_dot.trans (mul_le_mul_of_nonneg_left (nr_const fun r _ => ?_) nr_nn)
    --> r : ℕ;  x✝ : r < 2 * (8 * w_mj I)
    --> ⊢ |↑(if 1 = 0 then ↑(d% r) - 2 ^ 57 - ↑(d% r) % 2 ^ 27 else ↑(d% r) % 2 ^ 27) * 2 ^ (tm s - 24 * k + (tp J - 24 * j))| ≤ ex (… + 216)
    rw [if_neg one_ne_zero, abs_mul, mul_comm]; refine mul_le_ex (by simp [ex_8]) ?_ (abs_nonneg _)
    --> ⊢ |↑(↑(d% r) % 2 ^ 27)| ≤ ex 216
    rw [ex_8 27, ← Int.cast_abs]; /-> ⊢ ↑|↑(d% r) % 2 ^ 27| ≤ 2 ^ 27 -/ exact_mod_cast (abs_le.2 (by omega) : |(d% r % 2 ^ 27 : ℤ)| ≤ 2 ^ 27)
  --> ⊢ … = ∑ k ∈ Ico k k.succ, ∑ j ∈ Ico j j.succ, ∑ i ∈ Ico u (Kp I), T%i k j + ∑ i ∈ Ico m u, digit% i 1
  have e : ∑ i ∈ range u, T% i k j = ∑ i ∈ range u, (digit% i 0 + digit% i 1) := sum_rw fun i hi => by
    --> i : ℕ;  hi : i < u  ⊢ T%i k j = digit% i 0 + digit% i 1
    rw [D hi, D hi, ← sum_add_distrib]; refine sum_rw fun r hr => ?_
    --> r : ℕ;  hr : r < 2 * (8 * w_mj I)
    --> ⊢ lay (tp I) (X I) i r * mv (8 * w_mj I) (8 * w_mj J) (lay (tm s) (M s) k) (lay (tp J) (X J) j) r = lay (tp I) (X I) i r * (↑(if 0 = 0 then ↑(d% r) - 2 ^ 57 - ↑(d% r) % 2 ^ 27 else ↑(d% r) % 2 ^ 27) * 2 ^ (tm s - 24 * k + (tp J - 24 * j))) + lay (tp I) (X I) i r * (↑(if 1 = 0 then ↑(d% r) - 2 ^ 57 - ↑(d% r) % 2 ^ 27 else ↑(d% r) % 2 ^ 27) * 2 ^ (tm s - 24 * k + (tp J - 24 * j)))
    rw [(d_eq A P es H hc hz hk hj (by omega)).2, if_pos rfl, if_neg one_ne_zero]; simp only [Int.cast_sub]; /-> ⊢ lay (tp I) (X I) i r * ((↑↑(d% r) - ↑(2 ^ 57)) * …) = lay (tp I) (X I) i r * ((↑↑(d% r) - ↑(2 ^ 57) - ↑(↑(d% r) % 2 ^ 27)) * …) + lay (tp I) (X I) i r * (↑(↑(d% r) % 2 ^ 27) * 2 ^ (tm s - 24 * k + (tp J - 24 * j))) -/ ring
  generalize digit% = f at *
  --> f : ℕ → ℕ → ℝ;  D : ∀ {i : ℕ}, i < u → ∀ (low : ℕ), f i low = …
  --> e : ∑ i ∈ range u, T%i k j = ∑ i ∈ range u, (f i 0 + f i 1)
  --> ⊢ (∑ i ∈ range (Kp I), T%i k j - if u + m = 1 then f 0 0 else ∑ x ∈ range (u + m), f (if x < u then x else x - u) (if x < u then 0 else 1)) = … + ∑ i ∈ Ico m u, f i 1
  rw [ite_eq_right_iff.2 fun h => by simp [show u = 1 ∧ m = 0 by omega], sum_range_add, sum_rw (n := u) fun i hi => by rw [if_pos hi, if_pos hi]]
  --> ⊢ ∑ i ∈ range (Kp I), T%i k j - (∑ i ∈ range u, f i 0 + ∑ x ∈ range m, f (if u + x < u then u + x else u + x - u) (if u + x < u then 0 else 1)) = …
  simp [sum_Ico_eq_sub _ a, sum_Ico_eq_sub _ b, e, sum_add_distrib]; /-> ⊢ ∑ i ∈ range (Kp I), T%i k j - (∑ i ∈ range u, f i 0 + ∑ x ∈ range m, f x 1) = ∑ i ∈ range (Kp I), T%i k j - (∑ i ∈ range u, f i 0 + ∑ x ∈ range u, f x 1) + (∑ x ∈ range u, f x 1 - ∑ x ∈ range m, f x 1) -/ ring

theorem block_le (price fine ref) : Le ref (tri (8 * w_mj I) (8 * w_mj J) (X I · * 2 ^ 24) (M s · * 2 ^ 24) (X J · * 2 ^ 24) -
    block dm rm om tm nm cm com s0 dp rp op own tp np price fine I J) (error rm tm nm s0 rp tp np price fine ref I J) := by
  have e : tri (8 * w_mj I) (8 * w_mj J) (X I · * 2 ^ 24) (M s · * 2 ^ 24) (X J · * 2 ^ 24) = ∑ k ∈ range (Km s), ∑ j ∈ range (Kp J), ∑ i ∈ range (Kp I), T% i k j := by
    simp only [tri, sum_comm (t := range (2 * _))]; refine sum_rw fun r hr => ?_
    --> r : ℕ;  hr : r < 2 * (8 * w_mj I)
    --> ⊢ ↑(X I r) * 2 ^ 24 * mv (8 * w_mj I) (8 * w_mj J) (fun x => ↑(M s x) * 2 ^ 24) (fun x => ↑(X J x) * 2 ^ 24) r = ∑ x ∈ range (Km s), ∑ x_1 ∈ range (Kp J), ∑ x_2 ∈ range (Kp I), lay (tp I) (X I) x_2 r * mv (8 * w_mj I) (8 * w_mj J) (lay (tm s) (M s) x) (lay (tp J) (X J) x_1) r
    simp only [← sum_mul, ← mul_sum, mv, sum_comm (t := range (8 * _))]; unfold lay
    rw [P.sum (by omega) (by omega)]; congr 1; refine sum_rw fun c h => ?_
    --> c : ℕ;  h : c < 8 * w_mj J
    --> ⊢ ↑(M s (r * (8 * w_mj J) + c)) * 2 ^ 24 * (↑(X J ((if r < 8 * w_mj I then 0 else 8 * w_mj J) + c)) * 2 ^ 24) = (∑ i ∈ range (Km s), ↑(dg (M s (r * (8 * w_mj J) + c)) (tm s - 24 * i)) * 2 ^ (tm s - 24 * i)) * ∑ i ∈ range (Kp J), ↑(dg (X J ((if r < 8 * w_mj I then 0 else 8 * w_mj J) + c)) (tp J - 24 * i)) * 2 ^ (tp J - 24 * i)
    rw [P.sum (by omega) (by split_ifs <;> omega), A.sum H.1 (by rw [H.2.2.2.2]; /-> ⊢ r * (8 * w_mj J) + c < 8 * (16 * w_mj I * w_mj J) -/ nlinarith only [h, hr])]
  simp only [e, block, error, es]; clear e
  generalize a : shape .. = h
  --> h : ℕ;  a : shape rm nm s0 rp np price I J = h  ⊢ (long)
  replace a : h % 8 ≤ Km s ∧ h / 8 ≤ Kp J := by
    simp only [shape, deep, count, es, A.r.size, P.r.size] at a
    --> a : (if np (rp I) + nm (rm s) + np (rp J) ≤ price + w_bcost (64 * J + I) then 0 else min (∑ x ∈ range (Km s), if price + w_bcost (64 * J + I) < np (rp I) + np (rp J) + nm (rm s + x) then 1 else 0) 7 + 8 * ∑ x ∈ range (Kp J), if price + w_bcost (64 * J + I) < np (rp I) + nm (rm s) + np (rp J + x) then 1 else 0) = h
    generalize u : ∑ k ∈ range (Km s), (_ : ℕ) = x at a; generalize v : ∑ k ∈ range (Kp J), (_ : ℕ) = y at a
    --> x : ℕ
    --> u : (∑ k ∈ range (Km s), if price + w_bcost (64 * J + I) < np (rp I) + np (rp J) + nm (rm s + k) then 1 else 0) = x
    --> y : ℕ
    --> v : (∑ k ∈ range (Kp J), if price + w_bcost (64 * J + I) < np (rp I) + nm (rm s) + np (rp J + k) then 1 else 0) = y
    --> a : (if np (rp I) + nm (rm s) + np (rp J) ≤ price + w_bcost (64 * J + I) then 0 else min x 7 + 8 * y) = h
    replace u := u ▸ count_le ..; replace v := v ▸ count_le ..
    --> u : x ≤ Km s;  v : y ≤ Kp J
    split_ifs at a <;> omega
  refine ((Le.pw (box A P es H hc hz tM tP (Nat.zero_le _) ⟨a.1, le_rfl⟩ ⟨Nat.zero_le _, le_rfl⟩)).add ?_).eq (add_sub_cancel ..).symm
  simp only [← range_eq_Ico]; by_cases z : h = 0
  --> z : h = 0  ⊢ (long)
  · simp [z, Le.zero]
  --> z : ¬h = 0  ⊢ (long)
  rw [if_neg z, if_neg z, ite_eq_right_iff.2 fun h => by simp [h]]
  --> ⊢ Le ref (∑ k ∈ range (Km s), ∑ j ∈ range (Kp J), ∑ i ∈ range (Kp I), T%i k j - ∑ k ∈ range (h % 8), ∑ j ∈ range (h / 8), term dm rm om tm nm cm com s0 dp rp op own tp np fine I J k j - ∑ k ∈ Ico (h % 8) (Km s), ∑ j ∈ range (Kp J), ∑ i ∈ range (Kp I), T%i k j) (w_pw (np (rp I) + nm (rm s) + np (rp J + h / 8) - ref) + ∑ k ∈ range (h % 8), ∑ j ∈ range (h / 8), error.one rm tm nm s0 rp tp np fine ref I J k j)
  refine ((Le.pw (box A P es H hc hz tM tP (Nat.zero_le _) ⟨Nat.zero_le _, a.1⟩ ⟨a.2, le_rfl⟩)).add (.range fun k _ => .range fun j _ =>
    term_le A P es H hc hz tM tP (by omega) (by omega) ..)).eq ?_
  --> ⊢ … - … = ∑ k ∈ Ico 0 (h % 8), ∑ j ∈ Ico (h / 8) (Kp J), ∑ i ∈ Ico 0 (Kp I), T%i k j + ∑ i ∈ range (h % 8), ∑ i_1 ∈ range (h / 8), (∑ i_2 ∈ range (Kp I), T%i_2 i i_1 - term dm rm om tm nm cm com s0 dp rp op own tp np fine I J i i_1)
  simp only [← range_eq_Ico, sum_Ico_eq_sub _ a.1, sum_Ico_eq_sub _ a.2, sum_sub_distrib]; ring

end Form
end
end Wh

end

section -- Fi.Run

/-! The equations that the tables of one run satisfy. -/
namespace Fi
noncomputable section
open Finset Numerics


def guarded (M : ℕ → ℕ) (p K : ℕ) : ℕ := if K < p ∨ K < p ∨ K < p ∨ K < p then M K else 18446744073709551615 + 1
def Agree (p : ℕ) (M' M : ℕ → ℕ) : Prop := ∀ q < p, M' q = M q
lemma agree_guarded (M p) : Agree p (guarded M p) M := fun _ h => if_pos (.inl h)
lemma Agree.mono {p q M' M} (h : Agree p M' M) (l : q ≤ p) : Agree q M' M := fun _ x => h _ (x.trans_le l)

def Runs (M : ℕ → ℕ) (e : Chance.Draw) : Prop := ∀ p, M p = f_gate.run (guarded M p) e p (f_ins0 p)
lemma mem_eq (e) : Runs (f_run.mem e) e := fun p => (f_run.mem.eq_def e p).trans (by kernel_rfl)
lemma nrm_eq (e v) : f_run.nrm e v = f_norm.entry (f_run.mem e) (guarded (f_run.nrm e) v) (f_ns + v) := (f_run.nrm.eq_def e v).trans (by kernel_rfl)
lemma run_eq (e j) : f_run e j = f_result.result (f_run.mem e) (f_run.nrm e) j := by delta f_run; kernel_rfl

end
end Fi

end

section -- Fi.Layout


/-! Indices, tiles and layers. -/
namespace Fi
noncomputable section
open Finset Numerics


abbrev Idx := ℕ × ℕ × ℕ
abbrev grs (sp : ℕ) := Ico (f_ga sp) (f_gb sp)
abbrev grp (g : ℕ) := Ico (f_st g) (f_st (g + 1))
abbrev tile (I g : ℕ) := range (f_sz I) ×ˢ grp g
abbrev wide (l : ℕ) := Ico (f_g0 l) (f_g1 l)
abbrev lays (n I : ℕ) := Ico (f_strip n I) (f_tot (f_strip n I) + 1)
def box (d : ℕ → ℕ) : Finset Idx := range (d 0) ×ˢ range (d 1) ×ˢ range (d 2)
def tri (x : ℕ → ℕ) : Idx := (x 0, x 1, x 2)
def idx (i : ℕ) : Idx := tri (f_cmp (f_el i))
def pos (sp : ℕ) (r : Idx) : ℕ := f_ps sp r.1 r.2.1 r.2.2
def shells (r : Idx) : Idx := (f_shell r.1, f_shell r.2.1, f_shell r.2.2)
def six {α} (F : ℕ → ℕ → ℕ → ℕ → ℕ → ℕ → α) (r c : Idx) : α := F r.1 r.2.1 r.2.2 c.1 c.2.1 c.2.2
def rows (n : ℕ) := box (f_dim n)
def cols (n : ℕ) := box fun j => f_dim n (j + 3)

lemma st_succ (g) : f_st (g + 1) = f_st g + f_sz g := by rw [f_st, if_neg g.succ_ne_zero, Nat.add_sub_cancel, f_st_one]
lemma na_succ (l) : f_na (l + 1) = f_na l + (f_g1 l - f_g0 l) := by rw [f_na, if_neg l.succ_ne_zero, Nat.add_sub_cancel, f_na_one]
lemma st_mono : Monotone f_st := monotone_nat_of_le_succ (by simp [st_succ])
lemma na_mono : Monotone f_na := monotone_nat_of_le_succ (by simp [na_succ])
lemma rank_mono : Monotone f_rank := monotone_nat_of_le_succ fun n => by simp [f_rank.eq_def (n + 1)]
lemma sum_grp (g) (F : ℕ → ℝ) : ∑ x ∈ grp g, F x = ∑ i ∈ range (f_sz g), F (f_st g + i) := by simp [sum_Ico_eq_sum_range, st_succ]
variable {sp n I g l i x : ℕ} {M M' : ℕ → ℕ}
lemma add_mem_grp (h : i < f_sz g) : f_st g + i ∈ grp g := by simpa [st_succ]
lemma grp_iff (h : x ∈ grp g) {a b} : x ∈ Ico (f_st a) (f_st b) ↔ g ∈ Ico a b := by
  have this (a) : f_st a ≤ x ↔ a ≤ g := by have := @st_mono a g; have := @st_mono (g + 1) a; rw [mem_Ico] at h; /-> h : f_st g ≤ x ∧ x < f_st (g + 1);  this✝ : a ≤ g → f_st a ≤ f_st g;  this : g + 1 ≤ a → f_st (g + 1) ≤ f_st a -/ omega
  simp only [mem_Ico, ← not_le, this]
lemma at_mem (h : g ∈ wide l) : f_at l g ∈ Ico (f_na l) (f_na (l + 1)) := by rw [mem_Ico] at *; rw [na_succ, f_at]; /-> h : f_g0 l ≤ g ∧ g < f_g1 l  ⊢ f_na l ≤ f_na l + (g - f_g0 l) ∧ f_na l + (g - f_g0 l) < f_na l + (f_g1 l - f_g0 l) -/ omega

section
variable (f : Facts_feng) (h : sp < f_nsp)
include f h
lemma member (hg : g ∈ grs sp) (hx : x ∈ grp g) : f_st_of x = g ∧ pos sp (idx x) = x ∧ idx x ∈ box (f_len sp) ∧ shells (idx x) = shells (idx (f_st g)) := by
  have a := span (P := fun g => ∀ i < f_sz g, f_member sp g (f_st g + i) = 1) (f.spaces sp h).1 hg
  --> a : ∀ i < f_sz g, f_member sp g (f_st g + i) = 1
  obtain ⟨a, b, c⟩ := ok.1 (span (P := (f_member sp g · = 1)) (by simpa [st_succ]) hx)
  --> a : f_st_of x = g;  b : f_ps sp (f_cmp (f_el x) 0) (f_cmp (f_el x) 1) (f_cmp (f_el x) 2) = x
  --> c : ∀ j < 3, f_cmp (f_el x) j < f_len sp j ∧ f_shell (f_cmp (f_el x) j) = f_shell (f_cmp (f_el (f_st g)) j)
  exact ⟨a, b, by simp [box, idx, tri, shells, c]⟩
lemma locate {r} (m : r ∈ box (f_len sp)) (e : f_gid sp (f_shell r.1) (f_shell r.2.1) (f_shell r.2.2) = g) : g ∈ grs sp ∧ pos sp r ∈ grp g ∧ idx (pos sp r) = r := by
  simp only [box, mem_product, mem_range] at m; subst e
  --> m : r.1 < f_len sp 0 ∧ r.2.1 < f_len sp 1 ∧ r.2.2 < f_len sp 2
  --> ⊢ f_gid sp (f_shell r.1) (f_shell r.2.1) (f_shell r.2.2) ∈ grs sp ∧ pos sp r ∈ grp (f_gid sp (f_shell r.1) (f_shell r.2.1) (f_shell r.2.2)) ∧ idx (pos sp r) = r
  obtain ⟨a, b, c, d, e⟩ := ok.1 ((f.spaces sp h).2 _ m.1 _ m.2.1 _ m.2.2)
  --> a : f_ga sp ≤ f_gid sp (f_shell r.1) (f_shell r.2.1) (f_shell r.2.2)
  --> b : f_gid sp (f_shell r.1) (f_shell r.2.1) (f_shell r.2.2) < f_gb sp
  --> c : f_st (f_gid sp (f_shell r.1) (f_shell r.2.1) (f_shell r.2.2)) ≤ f_ps sp r.1 r.2.1 r.2.2
  --> d : f_ps sp r.1 r.2.1 r.2.2 < f_st (f_gid sp (f_shell r.1) (f_shell r.2.1) (f_shell r.2.2) + 1)
  --> e : f_same (f_el (f_ps sp r.1 r.2.1 r.2.2)) r.1 r.2.1 r.2.2 = 1
  exact ⟨mem_Ico.2 ⟨a, b⟩, mem_Ico.2 ⟨c, d⟩, by simp only [idx, tri, pos, ok.1 e]⟩
lemma sum_box (F : Idx → ℝ) : ∑ r ∈ box (f_len sp), F r = ∑ g ∈ grs sp, ∑ x ∈ grp g, F (idx x) := by
  have a {r} (m : r ∈ box (f_len sp)) : pos sp r ∈ Ico (f_st (f_ga sp)) (f_st (f_gb sp)) ∧ idx (pos sp r) = r := by
    obtain ⟨a, b, c⟩ := locate f h m rfl; /-> a : f_gid sp (f_shell r.1) (f_shell r.2.1) (f_shell r.2.2) ∈ grs sp;  b : pos sp r ∈ grp (f_gid sp (f_shell r.1) (f_shell r.2.1) (f_shell r.2.2));  c : idx (pos sp r) = r -/ exact ⟨(grp_iff b).2 a, c⟩
  trans ∑ g ∈ grs sp, ∑ x ∈ grp g, ∑ r ∈ box (f_len sp), if pos sp r = x then F r else 0
  --> ⊢ ∑ r ∈ box (f_len sp), F r = ∑ g ∈ grs sp, ∑ x ∈ grp g, ∑ r ∈ box (f_len sp), if pos sp r = x then F r else 0
  · rw [sum_groups st_mono, sum_comm]; /-> ⊢ ∑ r ∈ box (f_len sp), F r = ∑ y ∈ box (f_len sp), ∑ x ∈ Ico (f_st (f_ga sp)) (f_st (f_gb sp)), if pos sp y = x then F y else 0 -/ exact sum_congr rfl fun r m => by rw [sum_ite_eq, if_pos (a m).1]
  --> ⊢ (∑ g ∈ grs sp, ∑ x ∈ grp g, ∑ r ∈ box (f_len sp), if pos sp r = x then F r else 0) = …
  refine sum_congr rfl fun g hg => sum_congr rfl fun x hx => ?_
  --> g : ℕ;  hg : g ∈ grs sp;  x : ℕ;  hx : x ∈ grp g
  --> ⊢ (∑ r ∈ box (f_len sp), if pos sp r = x then F r else 0) = F (idx x)
  obtain ⟨-, b, c, -⟩ := member f h hg hx
  --> b : pos sp (idx x) = x;  c : idx x ∈ box (f_len sp)
  rw [sum_eq_single_of_mem _ c fun r m ne => if_neg fun e => ne (by rw [← e, (a m).2]), if_pos b]
omit h
lemma boxes (h : n < f_nn) : f_rs n < f_nsp ∧ f_ks n < f_nsp ∧ rows n = box (f_len (f_rs n)) ∧ cols n = box (f_len (f_ks n)) := by
  simp [rows, cols, box, f.slots n h, f.nodes.1 n h]
lemma l0_mono {a b} (h : a ≤ b) (l : b ≤ f_nn) : f_l0 a ≤ f_l0 b := by
  induction b, h using Nat.le_induction with
  --> l : a ≤ f_nn  ⊢ f_l0 a ≤ f_l0 a
  | base => rfl
  --> ih : b ≤ f_nn → f_l0 a ≤ f_l0 b;  l : b + 1 ≤ f_nn  ⊢ f_l0 a ≤ f_l0 (b + 1)
  | succ b _ ih => exact (ih (by omega)).trans (f.nodes.1 b l).1
end

def mA (M : ℕ → ℕ) (n p : ℕ) := if n < f_nst then f_S p else M p
def dg (M : ℕ → ℕ) (n y : ℕ) := f_digit (mA M n (y / 2)) (y + f_swap n)
def lay (M : ℕ → ℕ) (n l : ℕ) (p : ℕ × ℕ) : ℝ :=
  if p.2 ∈ Ico (f_st (f_g0 l)) (f_st (f_g1 l)) then (dg M n (8 * f_row l p.1 + p.2) - 2 ^ 25) * E (f_ex l) else 0
def Mid (M : ℕ → ℕ) (n I : ℕ) (p : ℕ × ℕ) : ℝ := ∑ l ∈ Ico (f_strip n I + 1) (f_tot (f_strip n I)), lay M n l p
lemma m_static (h : n < f_nst) : mA M n = f_S := funext fun _ => if_pos h
lemma m_dynamic (h : f_nst ≤ n) : mA M n = M := funext fun _ => if_neg h.not_gt
structure Row (M : ℕ → ℕ) (n I : ℕ) : Prop where
  f : Facts_feng
  lt : n < f_nn
  mem : I ∈ grs (f_rs n)
  chk : f_checks.node (mA M n) n = 1

lemma digit_lt {w} (h : f_big w = 0) (x) : f_digit w x < 2 ^ 26 := by unfold f_digit; unfold f_big at h; /-> h : w % 68719476736 / 67108864 + w / 4611686018427387904 = 0  ⊢ (if x % 2 = 0 then w % 68719476736 else w / 68719476736) < 2 ^ 26 -/ split <;> omega
namespace Row
variable (r : Row M n I)
include r
lemma strip : f_isstrip n I = 1 := span (P := (f_isstrip n · = 1)) (r.f.strips n r.lt) r.mem
lemma layer (h : l ∈ lays n I) : f_islayer n (f_strip n I) I l = 1 := span (P := (f_islayer n (f_strip n I) I · = 1)) (ok.1 r.strip).2.2.2.2.1 h
lemma tiles (h : g ∈ grs (f_ks n)) : f_istile n (f_strip n I) I g = 1 := span (P := (f_istile n (f_strip n I) I · = 1)) (ok.1 r.strip).2.2.2.2.2 h
lemma sub (h : l ∈ lays n I) : wide l ⊆ grs (f_ks n) := by obtain ⟨-, -, a, b, -⟩ := ok.1 (r.layer h); /-> a : f_ga (f_ks n) ≤ f_g0 l;  b : f_g1 l ≤ f_gb (f_ks n) -/ exact Ico_subset_Ico a b
lemma full (h : l = f_strip n I ∨ l = f_tot (f_strip n I)) : l ∈ lays n I ∧ wide l = grs (f_ks n) := by
  have m : l ∈ lays n I := by rw [mem_Ico]; unfold f_tot at *; /-> h : l = f_strip n I ∨ l = f_strip n I + f_nl (f_strip n I) + 1  ⊢ f_strip n I ≤ l ∧ l < f_strip n I + f_nl (f_strip n I) + 1 + 1 -/ omega
  have := (ok.1 (r.layer m)).2.2.2.2.resolve_left (by omega)
  --> this : (l = f_strip n I ∨ l = f_tot (f_strip n I)) ∧ f_g0 l = f_ga (f_ks n) ∧ f_g1 l = f_gb (f_ks n)
  exact ⟨m, by simp only [wide, this]⟩
lemma decode (h : l ∈ lays n I) (hg : g ∈ wide l) : f_nlay (f_at l g) = l ∧ f_lfirst l = f_strip n I ∧ f_g0 l + (f_at l g - f_na l) = g ∧
    f_lnode (f_strip n I) = n ∧ f_lrow (f_strip n I) = I :=
  ⟨span (P := (f_nlay · = l)) (ok.1 (r.layer h)).2.1 (at_mem hg), (ok.1 (r.layer h)).1, by rw [mem_Ico] at hg; unfold f_at; omega, (ok.1 r.strip).1, (ok.1 r.strip).2.1⟩
lemma at_lt (h : l ∈ lays n I) (hg : g ∈ wide l) {m} (a : n < m) (b : m ≤ f_nn) : f_at l g < f_na (f_l0 m) :=
  (mem_Ico.1 (at_mem hg)).2.trans_le (na_mono ((le_trans (mem_Ico.1 h).2 (ok.1 r.strip).2.2.2.1).trans (l0_mono r.f a b)))
lemma le_at (h : l ∈ lays n I) {m} (a : m ≤ n) : f_na (f_l0 m) ≤ f_at l g :=
  le_add_right (na_mono ((l0_mono r.f a r.lt.le).trans ((ok.1 r.strip).2.2.1.trans (mem_Ico.1 h).1)))

section
variable (h : f_strip n I < l ∧ l < f_tot (f_strip n I)) (hi : i < f_sz I)
include h hi
lemma within : f_b0 n ≤ f_row l i + f_y0 (f_g0 l) ∧ f_row l i + f_y1 (f_g1 l) ≤ f_b1 n := by
  have := (ok.1 (r.layer (l := l) (by rw [mem_Ico]; omega))).2.2.2.2
  --> this : f_strip n I < l ∧ l < f_tot (f_strip n I) ∧ f_b0 n ≤ f_ad l + f_y0 (f_g0 l) ∧ f_row l (f_sz I - 1) + f_y1 (f_g1 l) ≤ f_b1 n ∨ (l = f_strip n I ∨ l = f_tot (f_strip n I)) ∧ f_g0 l = f_ga (f_ks n) ∧ f_g1 l = f_gb (f_ks n)
  have := Nat.mul_le_mul_right (f_sd l) (Nat.le_sub_one_of_lt hi)
  --> this : i * f_sd l ≤ (f_sz I - 1) * f_sd l
  unfold f_row at *; /-> this✝ : f_strip n I < l ∧ l < f_tot (f_strip n I) ∧ f_b0 n ≤ f_ad l + f_y0 (f_g0 l) ∧ f_ad l + (f_sz I - 1) * f_sd l + f_y1 (f_g1 l) ≤ f_b1 n ∨ (l = f_strip n I ∨ l = f_tot (f_strip n I)) ∧ f_g0 l = f_ga (f_ks n) ∧ f_g1 l = f_gb (f_ks n)  ⊢ f_b0 n ≤ f_ad l + i * f_sd l + f_y0 (f_g0 l) ∧ f_ad l + i * f_sd l + f_y1 (f_g1 l) ≤ f_b1 n -/ omega
lemma blank (m : 8 * f_y0 (f_g0 l) ≤ x ∧ x < 8 * f_y1 (f_g1 l)) : lay M n l (i, x) = (dg M n (8 * f_row l i + x) - 2 ^ 25) * E (f_ex l) := by
  have a := span (P := fun I => ∀ j < f_nl (f_strip n I), f_checks.layer (mA M n) (f_strip n I + j + 1) I n = 1) (ok.1 r.chk).2.2 r.mem
  --> a : ∀ j < f_nl (f_strip n I), f_checks.layer (mA M n) (f_strip n I + j + 1) I n = 1
  obtain ⟨j, e⟩ := Nat.exists_eq_add_of_lt h.1
  --> j : ℕ;  e : l = f_strip n I + j + 1
  replace a := ok.1 (e ▸ a j (by unfold f_tot at h; /-> h : f_strip n I < l ∧ l < f_strip n I + f_nl (f_strip n I) + 1  ⊢ j < f_nl (f_strip n I) -/ omega))
  --> a : f_checks.blank (mA M n) l I (f_swap n) (8 * f_y0 (f_g0 l)) (f_st (f_g0 l)) = 1 ∧ f_checks.blank (mA M n) l I (f_swap n) (f_st (f_g1 l)) (8 * f_y1 (f_g1 l)) = 1
  have b {a b} (h : f_checks.blank (mA M n) l I (f_swap n) a b = 1) (m : a ≤ x ∧ x < b) :=
    span (P := fun x => dg M n (8 * f_row l i + x) = 33554432) (ok.1 h · · i hi) (mem_Ico.2 m)
  --> b : ∀ {a b : ℕ}, f_checks.blank (mA M n) l I (f_swap n) a b = 1 → a ≤ x ∧ x < b → dg M n (8 * f_row l i + x) = 33554432
  refine ite_eq_left_iff.2 fun o => ?_
  --> o : (i, x).2 ∉ Ico (f_st (f_g0 l)) (f_st (f_g1 l))
  --> ⊢ 0 = (↑(dg M n (8 * f_row l (i, x).1 + (i, x).2)) - 2 ^ 25) * E (f_ex l)
  rw [mem_Ico] at o; rw [Or.elim (by omega) (b a.1) (b a.2)]; /-> o : ¬(f_st (f_g0 l) ≤ (i, x).2 ∧ (i, x).2 < f_st (f_g1 l))  ⊢ 0 = (↑33554432 - 2 ^ 25) * E (f_ex l) -/ norm_num
lemma place (hg : g ∈ wide l) (hx : x ∈ grp g) : (8 * f_row l i + x) / 2 / 4 ∈ Ico (f_b0 n) (f_b1 n) := by
  have a := r.within h hi; have := (grp_iff hx).2 hg
  --> a : f_b0 n ≤ f_row l i + f_y0 (f_g0 l) ∧ f_row l i + f_y1 (f_g1 l) ≤ f_b1 n
  --> this : x ∈ Ico (f_st (f_g0 l)) (f_st (f_g1 l))
  unfold f_y0 f_y1 at a; rw [mem_Ico] at *; /-> hg : f_g0 l ≤ g ∧ g < f_g1 l;  hx : f_st g ≤ x ∧ x < f_st (g + 1);  a : f_b0 n ≤ f_row l i + f_st (f_g0 l) / 8 ∧ f_row l i + (f_st (f_g1 l) + 7) / 8 ≤ f_b1 n;  this : f_st (f_g0 l) ≤ x ∧ x < f_st (f_g1 l)  ⊢ f_b0 n ≤ (8 * f_row l i + x) / 2 / 4 ∧ (8 * f_row l i + x) / 2 / 4 < f_b1 n -/ omega
end
lemma small {p} (h : p / 4 ∈ Ico (f_b0 n) (f_b1 n)) : f_big (mA M n p) = 0 := by
  have := span (P := (f_checks.block (mA M n) · = 0)) (ok.1 r.chk).1 h
  --> this : f_checks.block (mA M n) (p / 4) = 0
  simp only [f_checks.block, add_eq_zero] at this; rw [← p.div_add_mod 4]
  --> this : ((f_big (mA M n (4 * (p / 4))) = 0 ∧ f_big (mA M n (4 * (p / 4) + 1)) = 0) ∧ f_big (mA M n (4 * (p / 4) + 2)) = 0) ∧ f_big (mA M n (4 * (p / 4) + 3)) = 0
  --> ⊢ f_big (mA M n (4 * (p / 4) + p % 4)) = 0
  have l := p.mod_lt four_pos; /-> l : p % 4 < 4 -/ interval_cases p % 4 <;> simp only [this, add_zero]
lemma swap (h : n < f_nst) : f_swap n = 0 := (ok.1 r.chk).2.1.resolve_left h.not_ge
variable {t : ℕ} (hg : g ∈ grs (f_ks n)) (ht : f_tile (f_strip n I) g = t)
include hg ht
lemma digit {j} (h : j < f_j1 t) : (f_strip n I < f_la t + j ∧ f_la t + j < f_tot (f_strip n I)) ∧ g ∈ wide (f_la t + j) ∧ f_ex (f_la t + j) = f_u t + 26 * j := by
  subst ht; /-> h : j < f_j1 (f_tile (f_strip n I) g)  ⊢ (f_strip n I < f_la (f_tile (f_strip n I) g) + j ∧ f_la (f_tile (f_strip n I) g) + j < f_tot (f_strip n I)) ∧ g ∈ wide (f_la (f_tile (f_strip n I) g) + j) ∧ f_ex (f_la (f_tile (f_strip n I) g) + j) = f_u (f_tile (f_strip n I) g) + 26 * j -/ simpa only [mem_Ico, and_assoc] using (ok.1 (r.tiles hg)).2.1 j h
lemma dg_lt (hi : i < f_sz I) (hx : x ∈ grp g) (j) (h : j < f_j1 t) : dg M n (8 * f_row (f_la t + j) i + x) < 2 ^ 26 :=
  digit_lt (r.small (r.place (r.digit hg ht h).1 hi (r.digit hg ht h).2.1 hx)) _
lemma mid_sum (hx : x ∈ grp g) : Mid M n I (i, x) = ∑ j ∈ range (f_j1 t), lay M n (f_la t + j) (i, x) := by
  refine (sum_of_injOn (f_la t + ·) (add_right_injective _).injOn (fun j h => mem_Ico.2 (r.digit hg ht (mem_range.1 h)).1) (fun l h o => if_neg fun m => o ?_) fun _ _ => rfl).symm
  --> l : ℕ;  h : l ∈ Ico (f_strip n I).succ (f_tot (f_strip n I))
  --> o : l ∉ (fun x => f_la t + x) '' ↑(range (f_j1 t))
  --> m : (i, x).2 ∈ Ico (f_st (f_g0 l)) (f_st (f_g1 l))  ⊢ l ∈ (fun x => f_la t + x) '' ↑(range (f_j1 t))
  have := span (P := fun l => g < f_g0 l ∨ f_g1 l ≤ g ∨ f_la t ≤ l ∧ l < f_la t + f_j1 t) (ht ▸ (ok.1 (r.tiles hg)).2.2.1) h
  --> this : g < f_g0 l ∨ f_g1 l ≤ g ∨ f_la t ≤ l ∧ l < f_la t + f_j1 t
  rw [grp_iff hx, mem_Ico] at m
  --> m : f_g0 l ≤ g ∧ g < f_g1 l
  exact ⟨l - f_la t, mem_range.2 (by omega), Nat.add_sub_of_le (by omega)⟩
lemma mid_eq (hx : x ∈ grp g) : Mid M n I (i, x) = (∑ j ∈ range (f_j1 t), (dg M n (8 * f_row (f_la t + j) i + x) - 2 ^ 25 : ℝ) * 2 ^ (26 * j)) * E (f_u t) := by
  rw [r.mid_sum hg ht hx, sum_mul]; refine sum_congr rfl fun j h => ?_
  --> j : ℕ;  h : j ∈ range (f_j1 t)
  --> ⊢ lay M n (f_la t + j) (i, x) = (↑(dg M n (8 * f_row (f_la t + j) i + x)) - 2 ^ 25) * 2 ^ (26 * j) * E (f_u t)
  obtain ⟨-, a, b⟩ := r.digit hg ht (mem_range.1 h)
  --> a : g ∈ wide (f_la t + j);  b : f_ex (f_la t + j) = f_u t + 26 * j
  rw [lay, if_pos ((grp_iff hx).2 a), b, E_add, mul_assoc]
end Row

end
end Fi

end

section -- Wh.Zs



/-! The rows of `L` and `Z`. -/
namespace Wh
noncomputable section
open Finset Numerics Sp w_main.run.units
open w_main hiding dL dZ


class All : Prop where out : Facts_wheel
variable [All]
attribute [local irreducible] raw
scoped instance : Lib := ⟨All.out.of_wlib⟩

lemma checks : okL = 1 ∧ okZ = 1 ∧ (∀ s < 24576, wO s ≤ 3) ∧ (∀ t < 3, ∀ p < 2, ∀ j < w_NP, starred t p j = 1) ∧
    ∀ a < w_chi, ∀ b < a + 1, Lnorm a 0 + Lnorm b 1 < 8 * (w_qs a + w_qs b + d_k a + d_k b + 252) ∧ Stab a (b / 2) 0 / 36028797018963968 ≤ 277 := by
  obtain ⟨d, h⟩ := MeasureTheory.nonempty_of_measureReal_ne_zero (lt_trans (by simp) All.out.test).ne'
  --> d : Chance.Draw;  h : d ∈ {draw | w_main draw = 1}
  rw [Set.mem_ofPred, w_main_eq] at h; /-> h : (if okL = 1 ∧ okZ = 1 ∧ (∀ s < 24576, wO s ≤ 3) ∧ (∀ t < 3, ∀ p < 2, ∀ j < w_NP, starred t p j = 1) ∧ ∀ a < w_chi, ∀ b < a + 1, Lnorm a 0 + Lnorm b 1 < 8 * (w_qs a + w_qs b + d_k a + d_k b + 252) ∧ Stab a (b / 2) 0 / 36028797018963968 ≤ 277 then ∏ t ∈ range 3, run d t else 0) = 1 -/ exact (ite_ne_right_iff.1 (h.trans_ne one_ne_zero)).1
lemma chi_eq : w_chi = d_chi := rfl
lemma sum_par {f : ℕ → ℝ} (p) (h : ∀ b, w_chi ≤ b ∨ b % 2 ≠ p % 2 → f b = 0) : ∑ b ∈ range w_chi, f b = ∑ i ∈ range (8 * w_tb 12), f (2 * i + p % 2) := by
  rw [← sum_cut (n := 2 * (8 * w_tb 12)) (by have := All.out.sizes; omega) fun b _ k => h b (.inl k), Kn.sum_pairs]
  --> ⊢ ∑ k ∈ range (8 * w_tb 12), (f (2 * k) + f (2 * k + 1)) = ∑ i ∈ range (8 * w_tb 12), f (2 * i + p % 2)
  refine sum_rw fun i _ => ?_; rcases p.mod_two_eq_zero_or_one with e | e
  --> i : ℕ;  x✝ : i < 8 * w_tb 12;  e : p % 2 = 0  ⊢ f (2 * i) + f (2 * i + 1) = f (2 * i + p % 2)
  · simp [e, h (2 * i + 1)]
  --> i : ℕ;  x✝ : i < 8 * w_tb 12;  e : p % 2 = 1  ⊢ f (2 * i) + f (2 * i + 1) = f (2 * i + p % 2)
  · simp [e, h (2 * i)]

def wide (f : ℕ → ℕ) : ℤ := f 0 * 2 ^ 48 + f 1 - 2 ^ 95
lemma wide_cast (f) : wide f = d_wide (f 0) (f 1) * 2 ^ 92 := by rw [wide_eq, wide]; push_cast; /-> ⊢ ↑(f 0) * 281474976710656 + ↑(f 1) - 39614081257132168796771975168 = (↑(f 0) * 2 ^ 48 + ↑(f 1) - 2 ^ 95) / 2 ^ 92 * 2 ^ 92 -/ ring
lemma wide_nil {f} (h : ∀ w, f w = d_zero w) : wide f = 0 := by simp [wide, h, d_zero]
lemma dig_wide {f : ℕ → ℕ} {low m} (h : ∀ w, f w < 2 ^ 48) (l : w_code (f 0) (f 1) low ≤ m) :
    Dig (w_digit (f 0) (f 1)) (w_bits m + 40) (if w_bits m + 40 ≤ 100 then low else 0) (wide f) := by
  have a := h 0; have b := h 1
  --> a : f 0 < 2 ^ 48;  b : f 1 < 2 ^ 48
  refine ⟨fun e => ?_, bits l (by clear l; simp only [w_code_eq, wide, abs_le]; split_ifs <;> omega), ?_⟩
  --> e : ℕ  ⊢ sv (w_digit (f 0) (f 1) e) = dg (wide f) e
  · rw [w_digit_eq, ← limb]; apply Rep.limb; /-> ⊢ Rep (2 ^ 55) 2 (f 1 + 4611686018427387904) (f 0 + (4611686018427387904 - 140737488355328)) 4611686018427387904 (wide f) -/ constructor <;> simp only [wd, wide, abs_le] <;> omega
  --> ⊢ (2 ^ if w_bits m + 40 ≤ 100 then low else 0) ∣ wide f
  split_ifs with k; swap; /-> k : ¬w_bits m + 40 ≤ 100  ⊢ 2 ^ 0 ∣ wide f -/ simp
  --> k : w_bits m + 40 ≤ 100  ⊢ 2 ^ low ∣ wide f
  have u := (@bits _ m m m 0 le_rfl (by simp)).trans_le (pow_le_pow_right₀ one_le_two (show _ ≤ 60 by omega))
  --> u : 2 * |↑m| < 2 ^ 60
  simp only [w_code_eq, Nat.abs_cast] at l u; split_ifs at l with c; swap; /-> u : 2 * ↑m < 2 ^ 60;  c : ¬(low ≤ 48 ∧ f 1 % w_p2 low = 0);  l : 1152921504606846976 ≤ m -/ omega
  --> u : 2 * ↑m < 2 ^ 60;  c : low ≤ 48 ∧ f 1 % w_p2 low = 0
  --> l : max (256 * f 0 + f 1 / 1099511627776) 36028797018963968 - min (256 * f 0 + f 1 / 1099511627776) 36028797018963968 + 1 ≤ m
  exact (((pow_dvd_pow 2 c.1).mul_left _).add (mod_cast Nat.dvd_of_mod_eq_zero c.2)).sub (pow_dvd_pow 2 (by omega))

lemma rowsL : Rows w_chi (fun _ => 0) (fun _ => 12) tL (fun a => if tL a ≤ 100 then w_Llow a else 0) (fun a i e => w_digit (L 0 a i) (L 1 a i) e) fun a i => wide (L · a i) :=
  ⟨checks.1, fun a _ i h => wide_nil fun _ => if_neg (by have := All.out.sizes; /-> this : d_D + 2 = w_D ∧ d_D ≤ o_D ∧ w_D < 320 ∧ w_chi ≤ 16 * w_tb 12 ∧ w_NJ < 64 ∧ 0 < o_tests  ⊢ ¬2 * i + a % 2 < w_chi -/ omega),
    fun a _ i h => dig_wide (f := (L · a i)) (fun w => by unfold L d_L d_zero; split_ifs <;> omega) (le_max (fun i => w_code (L 0 a i) (L 1 a i) (w_Llow a)) h)⟩
def SI (a b : ℕ) : ℤ := wd (S a b 0) + 2 ^ 48 * wd (S a b 1) + 2 ^ 96 * wd (S a b 2)
lemma S_symm (a b) : S a b = S b a := by unfold S; /-> ⊢ (fun w => 4611686018427387904 - 18014398509481984 + Stab (max a b) (min a b / 2) w % 36028797018963968) = fun w => 4611686018427387904 - 18014398509481984 + Stab (max b a) (min b a / 2) w % 36028797018963968 -/ rw [max_comm, min_comm]
lemma star_near {a b} (ha : a < w_chi) (hb : b < w_chi) (p : (a + b) % 2 = 0) : Rep (2 ^ 55) 3 (S a b 0) (S a b 1) (S a b 2) (SI a b) ∧
    |SI a b * 2 ^ (w_qs a + w_qs b) - star a b * 2 ^ 140| ≤ 277 * 2 ^ (w_qs a + w_qs b) := by
  wlog l : b ≤ a
  --> this : ∀ [All] {a b : ℕ}, a < w_chi → b < w_chi → (a + b) % 2 = 0 → b ≤ a → Rep (2 ^ 55) 3 (S a b 0) (S a b 1) (S a b 2) (SI a b) ∧ |↑(SI a b) * 2 ^ (w_qs a + w_qs b) - star a b * 2 ^ 140| ≤ 277 * 2 ^ (w_qs a + w_qs b)
  --> l : ¬b ≤ a
  · simpa only [SI, S_symm b a, add_comm (w_qs b), star, mul_comm (dL _ b / _)] using this hb ha (by omega) (by omega)
  --> l : b ≤ a
  obtain ⟨y, R, e⟩ := (rowsL.dot (r0 := 0) (first := 0) (par := 0) (st := 64) (wt := w_eta) (x := star a b * 2 ^ 140 * 2 ^ (92 + d_k a + d_k b)) ha hb (by simp) (by simp)
    (fun _ => by unfold w_eta; split_ifs <;> simp) (by simp [Lib.out.tb.1]) (fun _ => le_rfl) (fun _ => le_rfl) (by
      --> ⊢ star a b * 2 ^ 140 * 2 ^ (92 + d_k a + d_k b) = ∑ i ∈ range (8 * w_tb 12), ↑(↑(w_eta (2 * i + (0 + a) % 2)) - 2) * (↑(wide fun x => L x a i) * 2 ^ 24 * (↑(wide fun x => L x b i) * 2 ^ 24))
      rw [star, sum_mul, sum_mul, zero_add]
      --> ⊢ ∑ i ∈ range d_chi, sgn (d_neg i) * (dL i a / 2 ^ d_k a * (dL i b / 2 ^ d_k b)) * 2 ^ 140 * 2 ^ (92 + d_k a + d_k b) = ∑ i ∈ range (8 * w_tb 12), ↑(↑(w_eta (2 * i + a % 2)) - 2) * …
      refine (sum_rw fun c h => ?_).trans ((sum_par (f := fun c => (w_eta c - 2) * dL c a * dL c b * 2 ^ 232) a ?_).trans (sum_rw fun i _ => ?_))
      --> c : ℕ;  h : c < d_chi
      --> ⊢ sgn (d_neg c) * (dL c a / 2 ^ d_k a * (dL c b / 2 ^ d_k b)) * 2 ^ 140 * 2 ^ (92 + d_k a + d_k b) = (↑(w_eta c) - 2) * dL c a * dL c b * 2 ^ 232
      · rw [w_eta, chi_eq, if_neg h.not_ge, sgn, pow_add, pow_add]; /-> ⊢ (if d_neg c = 0 then 1 else -1) * … * 2 ^ 140 * (2 ^ 92 * 2 ^ d_k a * 2 ^ d_k b) = (↑(if d_neg c = 0 then 3 else 1) - 2) * dL c a * dL c b * 2 ^ 232 -/ split_ifs <;> field_simp <;> push_cast <;> ring
      --> ⊢ ∀ (b_1 : ℕ), w_chi ≤ b_1 ∨ b_1 % 2 ≠ a % 2 → (↑(w_eta b_1) - 2) * dL b_1 a * dL b_1 b * 2 ^ 232 = 0
      · rintro c (h | h); simp [w_eta, h]; /-> c : ℕ;  h : c % 2 ≠ a % 2  ⊢ (↑(w_eta c) - 2) * dL c a * dL c b * 2 ^ 232 = 0 -/ simp [@dL_zero c a (by omega)]
      --> i : ℕ;  x✝ : i < 8 * w_tb 12
      --> ⊢ (↑(w_eta (2 * i + a % 2)) - 2) * dL (2 * i + a % 2) a * dL (2 * i + a % 2) b * 2 ^ 232 = …
      simp only [wide_cast, L, show b % 2 = a % 2 by omega, dL]; split_ifs with h; push_cast; ring; simp [w_eta, not_lt.1 h])).2 (w_qs a + w_qs b + (92 + d_k a + d_k b)) 3 le_rfl
  --> y : ℤ
  replace R : Rep (2 ^ 54) 3 (S a b 0) (S a b 1) (S a b 2) y := by
    simp only [Nat.reduceLT, if_true] at R; simp only [S, ← raw.eq_1, Stab, max_eq_left l, min_eq_right l, show 2 * (b / 2) + a % 2 = b by clear R e; omega, if_pos l]; /-> ⊢ Rep (2 ^ 54) 3 (raw (Ldot (hL a) (hL b) (w_qs a + w_qs b + (92 + d_k a + d_k b)) 0)) (raw (Ldot (hL a) (hL b) (w_qs a + w_qs b + (92 + d_k a + d_k b)) 1)) (raw (Ldot (hL a) (hL b) (w_qs a + w_qs b + (92 + d_k a + d_k b)) 2)) y -/ exact R
  have c := checks.2.2.2.2 a ha b (Nat.lt_succ_of_le l)
  --> c : Lnorm a 0 + Lnorm b 1 < 8 * (w_qs a + w_qs b + d_k a + d_k b + 252) ∧ Stab a (b / 2) 0 / 36028797018963968 ≤ 277
  simp only [Stab, show 2 * (b / 2) + a % 2 = b by clear R e c; omega, if_pos l] at c
  --> c : … ∧ Ldot (hL a) (hL b) (w_qs a + w_qs b + (92 + d_k a + d_k b)) 0 / 36028797018963968 ≤ 277
  replace e := (e (c.1.trans_eq (by ring))).trans (mul_le_mul_of_nonneg_right (Nat.cast_le.2 c.2) (by simp))
  --> e : |star a b * 2 ^ 140 * 2 ^ (92 + d_k a + d_k b) - 2 ^ (w_qs a + w_qs b + (92 + d_k a + d_k b)) * ↑y| ≤ ↑277 * 2 ^ (w_qs a + w_qs b + (92 + d_k a + d_k b))
  refine ⟨⟨rfl, by have := R.le; omega, R.zero⟩, le_of_mul_le_mul_right ?_ (pow_pos two_pos (92 + d_k a + d_k b))⟩
  --> ⊢ … * 2 ^ (92 + d_k a + d_k b) ≤ 277 * 2 ^ (w_qs a + w_qs b) * 2 ^ (92 + d_k a + d_k b)
  rw [SI, ← R.eq, mul_assoc, ← pow_add, ← abs_of_pos (a := (2 : ℝ) ^ (92 + d_k a + d_k b)) (by simp), abs_sub_comm, ← abs_mul]; /-> ⊢ |(star a b * 2 ^ 140 - ↑y * 2 ^ (w_qs a + w_qs b)) * 2 ^ (92 + d_k a + d_k b)| ≤ 277 * 2 ^ (w_qs a + w_qs b + (92 + d_k a + d_k b)) -/ exact le_trans (congrArg abs (by ring)).le e
lemma Scode_le (a b) : |SI a b * 2 ^ (w_qs a + w_qs b)| ≤ Scode a b * 2 ^ 88 := by
  trans |∑ w ∈ range 3, wd (S a b w) * 2 ^ (48 * w + (w_qs a + w_qs b))|
  --> ⊢ |SI a b * 2 ^ (w_qs a + w_qs b)| ≤ |∑ w ∈ range 3, wd (S a b w) * 2 ^ (48 * w + (w_qs a + w_qs b))|
  · simp only [sum_range_succ, sum_range_zero, SI]; ring_nf; /-> ⊢ |wd (S a b 0) * 2 ^ w_qs a * 2 ^ w_qs b + wd (S a b 1) * 2 ^ w_qs a * 2 ^ w_qs b * 281474976710656 + wd (S a b 2) * 2 ^ w_qs a * 2 ^ w_qs b * 79228162514264337593543950336| ≤ |wd (S a b 0) * 2 ^ w_qs a * 2 ^ w_qs b + wd (S a b 1) * 2 ^ w_qs a * 2 ^ w_qs b * 281474976710656 + wd (S a b 2) * 2 ^ w_qs a * 2 ^ w_qs b * 79228162514264337593543950336| -/ rfl
  --> ⊢ |∑ w ∈ range 3, wd (S a b w) * 2 ^ (48 * w + (w_qs a + w_qs b))| ≤ ↑(Scode a b) * 2 ^ 88
  grw [abs_sum_le_sum_abs, Scode, Nat.cast_sum, sum_mul]; refine sum_le_sum fun w _ => ?_
  --> w : ℕ;  x✝ : w ∈ range 3  ⊢ |…| ≤ ↑(Scode.one (S a b w) (48 * w + (w_qs a + w_qs b))) * 2 ^ 88
  generalize 48 * w + _ = e; rw [Scode.one]; split_ifs with h; /-> e : ℕ;  h : S a b w = 4611686018427387904  ⊢ |wd (S a b w) * 2 ^ e| ≤ ↑0 * 2 ^ 88 -/ simp [h, wd]
  --> e : ℕ;  h : ¬S a b w = 4611686018427387904
  --> ⊢ |wd (S a b w) * 2 ^ e| ≤ ↑((max (S a b w) 4611686018427387904 - min (S a b w) 4611686018427387904) * w_p2 (e - 88) / w_p2 (min (88 - e) 63) + 1) * 2 ^ 88
  rw [abs_mul, ← abs_wd]; generalize max (S a b w) _ - _ = x; norm_cast
  --> x : ℕ  ⊢ x * 2 ^ e ≤ (x * w_p2 (e - 88) / w_p2 (min (88 - e) 63) + 1) * 2 ^ 88
  have := Nat.mul_le_mul_right (2 ^ min e 88) (Nat.lt_mul_div_succ (x * w_p2 (e - 88)) (Nat.two_pow_pos (min (88 - e) 63))).le
  --> this : x * w_p2 (e - 88) * 2 ^ min e 88 ≤ 2 ^ min (88 - e) 63 * (x * w_p2 (e - 88) / 2 ^ min (88 - e) 63 + 1) * 2 ^ min e 88
  rw [mul_comm (2 ^ _), mul_assoc, mul_assoc] at this; simp only [w_p2, ← pow_add, Nat.sub_add_min_cancel] at this
  --> this : x * 2 ^ e ≤ (x * 2 ^ (e - 88) / 2 ^ min (88 - e) 63 + 1) * 2 ^ (min (88 - e) 63 + min e 88)
  exact this.trans (Nat.mul_le_mul_left _ (Nat.pow_le_pow_right two_pos (show _ ≤ 88 by omega)))

def ZI (l a b : ℕ) : ℤ := if l = 0 then (if a < w_chi ∧ b < w_chi ∧ (a + b) % 2 = 0 then SI a b * 2 ^ (w_qs a + w_qs b) else 0)
  else if l = 1 then 0 else wide (d_Z · (l - 2) a b) * 2 ^ 48
def Z (l a b : ℕ) : ℝ := ZI l a b * 2 ^ 24
lemma Z_symm (l a b) : Z l a b = Z l b a := by simp only [Z, ZI, SI, S_symm a, d_Z_symm _ _ a, add_comm a, add_comm (w_qs a), and_left_comm (a := a < _)]
lemma Z_one : Z 1 = 0 := by ext; /-> x✝¹ x✝ : ℕ  ⊢ Z 1 x✝¹ x✝ = 0 x✝¹ x✝ -/ simp [Z, ZI]
lemma Z_eq (s a b) : Z (s + 2) a b = dZ s a b * 2 ^ 164 := by simp [Z, ZI, wide_cast, dZ]; /-> ⊢ d_wide (d_Z 0 s a b) (d_Z 1 s a b) * 2 ^ 92 * 281474976710656 * 2 ^ 24 = d_wide (d_Z 0 s a b) (d_Z 1 s a b) * 2 ^ 164 -/ ring
lemma ZI_zero {l a b} (h : (if l = 0 then w_chi else if 1 < l ∧ l < w_D then d_len (l - 2) a else 0) ≤ b ∨ (l + a + b) % 2 = 1) : ZI l a b = 0 := by
  unfold ZI; split_ifs with x <;> try rfl
  --> x : l = 0;  h✝ : a < w_chi ∧ b < w_chi ∧ (a + b) % 2 = 0  ⊢ SI a b * 2 ^ (w_qs a + w_qs b) = 0
  · rw [if_pos x] at h; /-> h : w_chi ≤ b ∨ (l + a + b) % 2 = 1 -/ omega
  --> x : ¬l = 0;  h✝ : ¬l = 1  ⊢ (wide fun x => d_Z x (l - 2) a b) * 2 ^ 48 = 0
  · rw [wide_nil (d_Z_zero _), zero_mul]; have := All.out.sizes.1; /-> this : d_D + 2 = w_D  ⊢ d_D ≤ l - 2 ∨ d_len (l - 2) a ≤ b ∨ (l - 2 + a + b) % 2 = 1 -/ split_ifs at h <;> omega
lemma len_le {a} (h : a < w_chi) (l) : (if l = 0 then w_chi else if 1 < l ∧ l < w_D then d_len (l - 2) a else 0) ≤ w_chi := by
  split_ifs; rfl; exact All.out.of_ctm.len _ (by have := All.out.sizes.1; omega) a h; /-> h✝¹ : ¬l = 0;  h✝ : ¬(1 < l ∧ l < w_D)  ⊢ 0 ≤ w_chi -/ simp
lemma Z_zero {l a b} (ha : a < w_chi) (h : w_chi ≤ b ∨ (l + a + b) % 2 = 1) : Z l a b = 0 := by simp [Z, ZI_zero (h.imp_left (len_le ha l).trans)]

lemma rowsZ : Rows (320 * w_chi) (fun s => (s / 320 + s % 2) / 2) Zends tZ (fun s => if s % 320 ≠ 0 ∧ tZ s ≤ 148 then Zlow s + 48 else 0) Zlimb
    fun s i => ZI (s % 320) (s / 320) (2 * i + (s / 320 + s) % 2) := by
  refine ⟨checks.2.1, fun s hs i h => ZI_zero (.inl ?_), fun s hs i h => ?_⟩
  --> s : ℕ;  hs : s < 320 * w_chi;  i : ℕ;  h : 8 * w_tb (Zends s) ≤ i
  --> ⊢ (if s % 320 = 0 then w_chi else if 1 < s % 320 ∧ s % 320 < w_D then d_len (s % 320 - 2) (s / 320) else 0) ≤ 2 * i + (s / 320 + s) % 2
  · exact (All.out.ends.1 _ (Nat.lt_succ_of_le (len_le (by omega) _))).trans (by rw [← Zends]; /-> ⊢ 16 * w_tb (Zends s) ≤ 2 * i + (s / 320 + s) % 2 -/ omega)
  --> s : ℕ;  hs : s < 320 * w_chi;  i : ℕ;  h : i < 8 * w_tb (Zends s)
  --> ⊢ Dig (Zlimb s i) (tZ s) (if s % 320 ≠ 0 ∧ tZ s ≤ 148 then Zlow s + 48 else 0) (ZI (s % 320) (s / 320) (2 * i + (s / 320 + s) % 2))
  have z : Zends s ≠ 0 := fun e => by simp [e, Lib.out.tb.1] at h
  have o : s % 320 ≠ 1 := fun e => z (by simp [Zends, e, w_ends])
  have c : _ ≤ tZ.xtZ s := le_max _ h
  --> c : tZ.code s (2 * i + (s / 320 + s) % 2) ≤ tZ.xtZ s
  have p : (s / 320 + (2 * i + (s / 320 + s) % 2)) % 2 = s % 320 % 2 ∧ s / 320 < w_chi := by omega
  unfold Zlimb; generalize 2 * i + _ = b at *
  --> b : ℕ;  c : tZ.code s b ≤ tZ.xtZ s;  p : (s / 320 + b) % 2 = s % 320 % 2 ∧ s / 320 < w_chi
  --> ⊢ Dig (fun e => have a := s / 320; have l := s % 320; have b := b; if l ≠ 0 then w_digit (d_Z 0 (l - 2) a b) (d_Z 1 (l - 2) a b) (e - 48) else if b < w_chi then Slimb a b e else 16777216) (tZ s) … (ZI (s % 320) (s / 320) b)
  by_cases l : s % 320 = 0 <;> simp only [tZ, tZ.code, ZI, z, o, l, p, ne_eq, not_true, not_false_iff, if_true, if_false, true_and, false_and, and_true, Nat.zero_mod] at c ⊢
  --> l : s % 320 = 0;  c : (if b < w_chi then Scode (s / 320) b else 0) ≤ tZ.xtZ s
  --> ⊢ Dig (fun e => if b < w_chi then Slimb (s / 320) b e else 16777216) (w_bits (tZ.xtZ s) + 88) 0 (if b < w_chi then SI (s / 320) b * 2 ^ (w_qs (s / 320) + w_qs b) else 0)
  · split_ifs at c ⊢ with k
    --> k : b < w_chi;  c : Scode (s / 320) b ≤ tZ.xtZ s
    --> ⊢ Dig (fun e => Slimb (s / 320) b e) (w_bits (tZ.xtZ s) + 88) 0 (SI (s / 320) b * 2 ^ (w_qs (s / 320) + w_qs b))
    · exact ⟨fun e => ((star_near p.2 k (by omega)).1.limb _).trans (dg_shift ..), bits c (Scode_le ..), by simp⟩
    --> k : ¬b < w_chi;  c : 0 ≤ tZ.xtZ s  ⊢ Dig (fun e => 16777216) (w_bits (tZ.xtZ s) + 88) 0 0
    · constructor <;> simp [sv, dg, rnd]
  --> l : ¬s % 320 = 0
  --> c : w_code (d_Z 0 (s % 320 - 2) (s / 320) b) (d_Z 1 (s % 320 - 2) (s / 320) b) (Zlow s) ≤ tZ.xtZ s
  --> ⊢ Dig (fun e => w_digit (d_Z 0 (s % 320 - 2) (s / 320) b) (d_Z 1 (s % 320 - 2) (s / 320) b) (e - 48)) (w_bits (tZ.xtZ s) + 88) (if w_bits (tZ.xtZ s) + 88 ≤ 148 then Zlow s + 48 else 0) ((wide fun x => d_Z x (s % 320 - 2) (s / 320) b) * 2 ^ 48)
  have D := dig_wide (d_Z_lt · _ _ _) c
  --> D : Dig (w_digit (d_Z 0 (s % 320 - 2) (s / 320) b) (d_Z 1 (s % 320 - 2) (s / 320) b)) (w_bits (tZ.xtZ s) + 40) (if w_bits (tZ.xtZ s) + 40 ≤ 100 then Zlow s else 0) (wide fun x => d_Z x (s % 320 - 2) (s / 320) b)
  refine ⟨fun e => (D.eq _).trans (dg_shift ..), by rw [abs_mul, abs_pow, abs_two]; linear_combination 2 ^ 48 * D.lt, dvd_trans ?_ (mul_dvd_mul_right D.dvd _)⟩
  --> ⊢ (2 ^ if w_bits (tZ.xtZ s) + 88 ≤ 148 then Zlow s + 48 else 0) ∣ (2 ^ if w_bits (tZ.xtZ s) + 40 ≤ 100 then Zlow s else 0) * 2 ^ 48
  rw [← pow_add]; /-> ⊢ … ∣ 2 ^ ((if w_bits (tZ.xtZ s) + 40 ≤ 100 then Zlow s else 0) + 48) -/ exact pow_dvd_pow _ (by split_ifs <;> omega)

def PP (a v n l u : ℕ) : ℝ := ∑ b ∈ range w_chi, (wt a v b - 2 : ℤ) * (Z l a b * Z u (a + n) b)
lemma slot {l} (h : l < 320) (a b) : (320 * a + l) / 320 = a ∧ (320 * a + l) % 320 = l ∧ (b + (320 * a + l)) % 2 = (b + l) % 2 := by omega
lemma Zdot_le {a v n l u} (ha : a + n < w_chi) (hv : v < 3) (hl : l < 320) (hu : u < 320) (p : (l + u) % 2 = n % 2) :
    let U := nrm (320 * (13 * a + 12) + l) + nrm (320 * (13 * (a + n) + w_first a) + u)
    let W q nw w := if w < nw then Zdot a v (hZ (320 * a + l)) (hZ (320 * (a + n) + u)) q w else 18014398509481984
    |PP a v n l u| ≤ ex U / 2 ^ 16 ∧ ∀ q, ∀ nw ≤ 3, ∃ y, Rep (2 ^ 54) nw (raw (W q nw 0)) (raw (W q nw 1)) (raw (W q nw 2)) y ∧
      (U < 8 * (q + 48 * nw + 16) → |PP a v n l u - 2 ^ q * y| ≤ (Zdot a v (hZ (320 * a + l)) (hZ (320 * (a + n) + u)) q 0 / 36028797018963968 : ℕ) * 2 ^ q) := by
  have f := All.out.ends.2 a (by omega)
  --> f : 16 * w_tb (w_first a) ≤ a ∧ w_first a < 12
  have e {c} (h : c ≤ 12) a : (13 * a + c) / 13 = a ∧ (13 * a + c) % 13 = c := by omega
  refine rowsZ.dot (s := 320 * a + l) (s' := 320 * (a + n) + u) (r0 := hZ (320 * a) / 65536) (par := a) (wt := wt a v) (by omega) (by omega) ?_ f.2
    (fun b => by simp only [wt]; split_ifs <;> omega) (fun i h => ?_) (fun h => ?_) (fun h => ?_) ?_
  --> ⊢ hZ (320 * a) / 65536 ≤ w_rows.roff tZ (fun s => if s % 320 ≠ 0 ∧ tZ s ≤ 148 then Zlow s + 48 else 0) (320 * a + l)
  · have := rowsZ.small (s := 320 * a) (by omega)
    --> this : Zends (320 * a) ≤ 12 ∧ ((tZ (320 * a) - if 320 * a % 320 ≠ 0 ∧ tZ (320 * a) ≤ 148 then Zlow (320 * a) + 48 else 0) + 23) / 24 ≤ 7 ∧ tZ (320 * a) ≤ 168
    refine le_trans ?_ (rowsZ.P.r.mono (Nat.le_add_right ..)); rw [hZ, rowsZ.hdr]; /-> ⊢ (Zends (320 * a) + 16 * (((tZ (320 * a) - if 320 * a % 320 ≠ 0 ∧ tZ (320 * a) ≤ 148 then Zlow (320 * a) + 48 else 0) + 23) / 24) + 256 * tZ (320 * a) + 65536 * w_rows.roff tZ … (320 * a)) / 65536 ≤ w_rows.roff tZ (fun s => if s % 320 ≠ 0 ∧ tZ s ≤ 148 then Zlow s + 48 else 0) (320 * a) -/ omega
  --> i : ℕ;  h : i < ((320 * a + l) / 320 + (320 * a + l) % 2) / 2 ∨ i < 8 * w_tb (w_first a)
  --> ⊢ ↑(wt a v (2 * i + (a + (320 * a + l)) % 2)) - 2 = 0
  · simp only [slot hl a a, wt] at h ⊢; rw [if_neg (show ¬ a < _ by omega), if_neg (show ¬ a = _ by omega)]; /-> h : i < (a + (320 * a + l) % 2) / 2 ∨ i < 8 * w_tb (w_first a)  ⊢ ↑(if w_sig (2 * i + (a + l) % 2) = 0 then 2 + 0 else 2 - 0) - 2 = 0 -/ simp
  --> h : w_first a < Zends (320 * a + l)
  --> ⊢ w_rows.norm (fun s => (s / 320 + s % 2) / 2) Zends tZ (fun s => if s % 320 ≠ 0 ∧ tZ s ≤ 148 then Zlow s + 48 else 0) Zlimb (320 * a + l) 0 (w_first a) ≤ nrm (320 * (13 * a + 12) + l)
  · simp [nrm, slot hl _ 0, e le_rfl, Nat.zero_lt_of_lt h, nZ]
  --> h : w_first a < Zends (320 * (a + n) + u)
  --> ⊢ w_rows.norm (fun s => (s / 320 + s % 2) / 2) Zends tZ (fun s => if s % 320 ≠ 0 ∧ tZ s ≤ 148 then Zlow s + 48 else 0) Zlimb (320 * (a + n) + u) 1 (w_first a) ≤ …
  · simp [nrm, slot hu _ 0, e f.2.le, h, f.2, nZ, Nat.mod_eq_of_lt f.2, Nat.div_eq_of_lt f.2]
  --> ⊢ PP a v n l u = ∑ i ∈ range (8 * w_tb 12), ↑(↑(wt a v (2 * i + (a + (320 * a + l)) % 2)) - 2) * (↑(ZI ((320 * a + l) % 320) ((320 * a + l) / 320) (2 * i + ((320 * a + l) / 320 + (320 * a + l)) % 2)) * 2 ^ 24 * (↑(ZI ((320 * (a + n) + u) % 320) ((320 * (a + n) + u) / 320) (2 * i + ((320 * (a + n) + u) / 320 + (320 * (a + n) + u)) % 2)) * 2 ^ 24))
  rw [PP, sum_par (a + l) fun b h => by simp [@Z_zero _ l a b (by omega) (by omega)]]
  --> ⊢ ∑ i ∈ range (8 * w_tb 12), ↑(↑(wt a v (2 * i + (a + l) % 2)) - 2) * (Z l a (2 * i + (a + l) % 2) * Z u (a + n) (2 * i + (a + l) % 2)) = …
  simp only [slot hl a a, slot hu (a + n) (a + n), show (a + n + u) % 2 = (a + l) % 2 by omega, Z]
lemma PP_zero {a v n l u} (h : (l + u) % 2 ≠ n % 2) : PP a v n l u = 0 := sum_eq_zero fun b _ => by
  --> ⊢ ↑(↑(wt a v b) - 2) * (Z l a b * Z u (a + n) b) = 0
  obtain h | h : (l + a + b) % 2 = 1 ∨ (u + (a + n) + b) % 2 = 1 := by omega
  all_goals simp [Z, ZI_zero (.inr h)]

lemma Zrow_le {a l} (ha : a < w_chi) (hl : l < w_D) : nr (range w_chi) (Z l a) ≤ ex (Zrow a l) := by
  replace hl := hl.trans All.out.sizes.2.2.1
  --> hl : l < 320
  refine le_trans (le_of_eq ?_) (rowsZ.plain (s := 320 * a + l) (by omega))
  --> ⊢ nr (range w_chi) (Z l a) = nr (range (8 * w_tb 12)) fun x => ↑(ZI ((320 * a + l) % 320) ((320 * a + l) / 320) (2 * x + ((320 * a + l) / 320 + (320 * a + l)) % 2)) * 2 ^ 24
  rw [nr, sum_par (a + l) fun b h => by simp [@Z_zero _ l a b ha (by omega)]]; /-> ⊢ √(∑ i ∈ range (8 * w_tb 12), Z l a (2 * i + (a + l) % 2) ^ 2) = … -/ simp only [slot hl a a, Z, nr]
lemma Zrow_sq {a l} (ha : a < w_chi) (hl : l < w_D) : ∑ b ∈ range w_chi, Z l a b ^ 2 ≤ ex (2 * Zrow a l) := ex_mul .. ▸ (Real.sqrt_le_iff.1 (Zrow_le ha hl)).2
lemma Zleg_le {l} (hl : l < w_D) : sq2 (Z l) ≤ ex (Zleg l) := le_lsum fun _ h => Zrow_sq h hl
lemma sharp_le {l} (hl : l + 2 < w_D) : sq2 (Z (l + 2)) ≤ sharp l := by
  refine le_min (ex_eq _ ▸ Zleg_le hl) ?_; generalize w_knob _ = m
  --> m : ℕ
  --> ⊢ sq2 (Z (l + 2)) ≤ ∑ a ∈ range w_chi, if a < m then w_two 328 * ∑ b ∈ range m, d_wide (d_Z 0 l a b) (d_Z 1 l a b) ^ 2 else 2 * w_ex (2 * Zrow a (l + 2))
  let f a b := if a < m then 0 else Z (l + 2) a b ^ 2
  trans ∑ a ∈ range w_chi, ∑ b ∈ range w_chi, ((if a < m ∧ b < m then Z (l + 2) a b ^ 2 else 0) + (f a b + f b a))
  --> ⊢ sq2 (Z (l + 2)) ≤ ∑ a ∈ range w_chi, ∑ b ∈ range w_chi, ((if a < m ∧ b < m then Z (l + 2) a b ^ 2 else 0) + (f a b + f b a))
  · exact sum_le fun a _ => sum_le fun b _ => by simp only [f, ite_and, Z_symm _ b]; /-> a : ℕ;  x✝¹ : a < d_chi;  b : ℕ;  x✝ : b < d_chi  ⊢ Z (l + 2) a b ^ 2 ≤ (if a < m then if b < m then Z (l + 2) a b ^ 2 else 0 else 0) + ((if a < m then 0 else Z (l + 2) a b ^ 2) + if b < m then 0 else Z (l + 2) a b ^ 2) -/ split_ifs <;> simp [sq_nonneg]
  --> ⊢ ∑ a ∈ range w_chi, ∑ b ∈ range w_chi, ((if a < m ∧ b < m then Z (l + 2) a b ^ 2 else 0) + (f a b + f b a)) ≤ …
  simp only [sum_add_distrib]; rw [← sum_comm (f := f), ← two_mul, mul_sum, ← sum_add_distrib]; refine sum_le fun a ha => ?_
  --> a : ℕ;  ha : a < w_chi
  --> ⊢ (∑ x ∈ range w_chi, if a < m ∧ x < m then Z (l + 2) a x ^ 2 else 0) + 2 * ∑ x ∈ range w_chi, f a x ≤ …
  by_cases h : a < m <;> simp [f, h, ex_eq, Zrow_sq ha hl]
  --> h : a < m  ⊢ (∑ x ∈ range w_chi, if x < m then Z (l + 2) a x ^ 2 else 0) ≤ …
  rw [← sum_filter, mul_sum]; refine (sum_le_sum_of_subset_of_nonneg (by grind) fun _ _ _ => sq_nonneg _).trans (sum_le fun b _ => ?_)
  --> b : ℕ;  x✝ : b < m  ⊢ Z (l + 2) a b ^ 2 ≤ w_two 328 * d_wide (d_Z 0 l a b) (d_Z 1 l a b) ^ 2
  rw [Z_eq, mul_pow, mul_comm, ← pow_mul]; /-> ⊢ 2 ^ (164 * 2) * dZ l a b ^ 2 ≤ w_two 328 * d_wide (d_Z 0 l a b) (d_Z 1 l a b) ^ 2 -/ rfl

lemma ring_scale {A B C D : ℕ → ℕ → ℝ} : ring (A · · * 2 ^ 164) (B · · * 2 ^ 164) (C · · * 2 ^ 164) (D · · * 2 ^ 164) = w_two 656 * ring A B C D := by
  rw [w_two, pow_mul _ 164 4]; generalize (2 : ℝ) ^ 164 = x; /-> x : ℝ  ⊢ (ring (fun x1 x2 => A x1 x2 * x) (fun x1 x2 => B x1 x2 * x) (fun x1 x2 => C x1 x2 * x) fun x1 x2 => D x1 x2 * x) = x ^ 4 * ring A B C D -/ exact (S4_ext fun _ _ _ _ => by ring).trans S4_mul.symm
lemma star_le : |ring (Z 0) (Z 0) (Z 0) (Z 0) - w_two 656 * ring star star star star| ≤ w_two 656 * starerr ∧
    ∑ s ∈ range d_D, |ring (Z 0) (Z (s + 2)) (Z 0) (Z (s + 2)) - w_two 656 * ring star (dZ s) star (dZ s)| ≤ w_two 656 * starerr / 2 := by
  have h a (ha : a < w_chi) b (hb : b < w_chi) : |Z 0 a b - star a b * 2 ^ 164| ≤ 277 * 2 ^ 24 * 2 ^ w_qs a * 2 ^ w_qs b := by
    simp only [Z, ZI, ha, hb, true_and, if_true]; split_ifs with p
    --> p : (a + b) % 2 = 0
    --> ⊢ |↑(SI a b * 2 ^ (w_qs a + w_qs b)) * 2 ^ 24 - star a b * 2 ^ 164| ≤ 277 * 2 ^ 24 * 2 ^ w_qs a * 2 ^ w_qs b
    · have := abs_le.1 (star_near ha hb p).2; rw [abs_le]; push_cast; rw [pow_add] at this ⊢; /-> this : -(277 * (2 ^ w_qs a * 2 ^ w_qs b)) ≤ ↑(SI a b) * (2 ^ w_qs a * 2 ^ w_qs b) - star a b * 2 ^ 140 ∧ ↑(SI a b) * (2 ^ w_qs a * 2 ^ w_qs b) - star a b * 2 ^ 140 ≤ 277 * (2 ^ w_qs a * 2 ^ w_qs b)  ⊢ -(277 * 2 ^ 24 * 2 ^ w_qs a * 2 ^ w_qs b) ≤ ↑(SI a b) * (2 ^ w_qs a * 2 ^ w_qs b) * 2 ^ 24 - star a b * 2 ^ 164 ∧ ↑(SI a b) * (2 ^ w_qs a * 2 ^ w_qs b) * 2 ^ 24 - star a b * 2 ^ 164 ≤ … -/ constructor <;> linarith
    --> p : ¬(a + b) % 2 = 0  ⊢ |↑0 * 2 ^ 24 - star a b * 2 ^ 164| ≤ 277 * 2 ^ 24 * 2 ^ w_qs a * 2 ^ w_qs b
    rw [star, sum_eq_zero fun c _ => ?_]; /-> ⊢ |↑0 * 2 ^ 24 - 0 * 2 ^ 164| ≤ 277 * 2 ^ 24 * 2 ^ w_qs a * 2 ^ w_qs b -/ simp
    --> c : ℕ;  x✝ : c ∈ range d_chi  ⊢ sgn (d_neg c) * (dL c a / 2 ^ d_k a * (dL c b / 2 ^ d_k b)) = 0
    rcases (by omega : (c + a) % 2 = 1 ∨ (c + b) % 2 = 1) with h | h <;> simp [dL_zero h]
  have D := All.out.sizes.1
  --> D : d_D + 2 = w_D
  have y a (ha : a < w_chi) {x} (l : x ≤ ∑ l ∈ range (d_D + 2), nr (range w_chi) (Z l a) ^ 2) : √x + nr (range w_chi) (fun b => star a b * 2 ^ 164 - Z 0 a b) ≤ rho a := by
    refine add_le_add (Real.sqrt_le_sqrt (l.trans (D ▸ sum_le fun l h => by rw [nr_sq, ex_eq]; exact Zrow_sq ha (by omega)))) ?_
    --> ⊢ (nr (range w_chi) fun b => star a b * 2 ^ 164 - Z 0 a b) ≤ w_two (w_qs a) * loose
    grw [nr_le fun b hb => (abs_sub_comm ..).trans_le (h a ha b (mem_range.1 hb)), nr, sum_sq_le_sq_sum_of_nonneg (by simp), Real.sqrt_sq (by positivity), ← mul_sum]
    --> ⊢ 277 * 2 ^ 24 * 2 ^ w_qs a * ∑ i ∈ range w_chi, 2 ^ w_qs i ≤ w_two (w_qs a) * loose
    simp only [loose, w_two]; push_cast; /-> ⊢ … ≤ 2 ^ w_qs a * (4647288832 * ∑ b ∈ range w_chi, 2 ^ w_qs b) -/ linarith
  simp only [sum_range_succ' _ (d_D + 1), sum_range_succ' _ d_D] at y
  --> y : ∀ a < w_chi, ∀ {x : ℝ}, x ≤ ∑ k ∈ range d_D, nr (range w_chi) (Z (k + 1 + 1) a) ^ 2 + nr (range w_chi) (Z (0 + 1) a) ^ 2 + nr (range w_chi) (Z 0 a) ^ 2 → …
  have r a (ha : a < w_chi) : nr (range w_chi) (Z 0 a) ≤ rho a ∧ nr (range w_chi) (star a · * 2 ^ 164) ≤ rho a :=
    have := y a ha (le_add_of_nonneg_of_le (by positivity) nr_sq.ge)
    ⟨le_of_add_le_of_nonneg_left this nr_nn, (nr_congr (by simp)).trans_le (nr_add.trans this)⟩
  have e : w_two 656 * starerr = 4 * (277 * 2 ^ 24) * nr (range d_chi) rho * (∑ a ∈ range d_chi, rho a * 2 ^ w_qs a) ^ 2 := by
    have : 0 < w_two 632 := pow_pos two_pos _
    rw [starerr, show w_two 656 = w_two 632 * 2 ^ 24 from pow_add _ 632 24]; generalize w_two 632 = x at *; simp only [nr, w_two, chi_eq]; field_simp; /-> x : ℝ;  this : 0 < x  ⊢ 1108 * √(∑ x ∈ range d_chi, rho x ^ 2) * (∑ x ∈ range d_chi, rho x * 2 ^ w_qs x) ^ 2 = √(∑ x ∈ range d_chi, rho x ^ 2) * (∑ x ∈ range d_chi, rho x * 2 ^ w_qs x) ^ 2 * 4 * 277 -/ ring
  have N {B y} := @ring_near (Z 0) B _ _ rho y _ h r
  --> N : ∀ {B : ℕ → ℕ → ℝ} {y : ℕ → ℝ}, (∀ a < d_chi, nr (range d_chi) (B a) ≤ y a) → (∀ (a b : ℕ), B a b = B b a) → |ring (Z 0) B (Z 0) B - ring (fun a b => star a b * 2 ^ 164) B (fun a b => star a b * 2 ^ 164) B| ≤ 2 * (277 * 2 ^ 24) * nr (range d_chi) rho * (∑ a ∈ range d_chi, y a * 2 ^ w_qs a) ^ 2
  rw [e, ← ring_scale]; constructor
  --> ⊢ |ring (Z 0) (Z 0) (Z 0) (Z 0) - ring (fun x1 x2 => star x1 x2 * 2 ^ 164) (fun x1 x2 => star x1 x2 * 2 ^ 164) (fun x1 x2 => star x1 x2 * 2 ^ 164) fun x1 x2 => star x1 x2 * 2 ^ 164| ≤ 4 * (277 * 2 ^ 24) * nr (range d_chi) rho * (∑ a ∈ range d_chi, rho a * 2 ^ w_qs a) ^ 2
  · have a := N (fun a h => (r a h).1) (Z_symm 0)
    --> a : |ring (Z 0) (Z 0) (Z 0) (Z 0) - ring (fun a b => star a b * 2 ^ 164) (Z 0) (fun a b => star a b * 2 ^ 164) (Z 0)| ≤ 2 * (277 * 2 ^ 24) * nr (range d_chi) rho * (∑ a ∈ range d_chi, rho a * 2 ^ w_qs a) ^ 2
    have b := N (fun a h => (r a h).2) fun a b => by simp only [star, mul_comm (dL _ a / _)]
    --> b : |(ring (Z 0) (fun a x => star a x * 2 ^ 164) (Z 0) fun a x => star a x * 2 ^ 164) - ring (fun a b => star a b * 2 ^ 164) (fun a x => star a x * 2 ^ 164) (fun a b => star a b * 2 ^ 164) fun a x => star a x * 2 ^ 164| ≤ 2 * (277 * 2 ^ 24) * nr (range d_chi) rho * (∑ a ∈ range d_chi, rho a * 2 ^ w_qs a) ^ 2
    rw [ring_rot] at b; /-> b : |ring (fun a x => star a x * 2 ^ 164) (Z 0) (fun a x => star a x * 2 ^ 164) (Z 0) - …| ≤ … -/ exact (abs_sub_le ..).trans ((add_le_add a b).trans_eq (by ring))
  --> ⊢ … ≤ 4 * (277 * 2 ^ 24) * nr (range d_chi) rho * (∑ a ∈ range d_chi, rho a * 2 ^ w_qs a) ^ 2 / 2
  refine (sum_le fun s _ => le_trans (by rw [← ring_scale, ← funext₂ (Z_eq s)]) (N (fun _ _ => le_rfl) (Z_symm (s + 2)))).trans ?_
  --> ⊢ ∑ i ∈ range d_D, 2 * (277 * 2 ^ 24) * nr (range d_chi) rho * (∑ a ∈ range d_chi, nr (range d_chi) (Z (i + 2) a) * 2 ^ w_qs a) ^ 2 ≤ …
  grw [← mul_sum, (Real.sqrt_le_iff.1 ((nr_sum ..).trans (sum_le fun a ha => ?_) : _ ≤ ∑ a ∈ range d_chi, rho a * 2 ^ w_qs a)).2]
  --> ⊢ … * … ≤ 4 * (277 * 2 ^ 24) * nr (range d_chi) rho * (∑ a ∈ range d_chi, rho a * 2 ^ w_qs a) ^ 2 / 2
  · linarith
  --> ⊢ 0 ≤ 2 * (277 * 2 ^ 24) * nr (range d_chi) rho
  · unfold nr; /-> ⊢ 0 ≤ 2 * (277 * 2 ^ 24) * √(∑ i ∈ range d_chi, rho i ^ 2) -/ positivity
  --> a : ℕ;  ha : a < d_chi
  --> ⊢ (nr (range d_D) fun i => nr (range d_chi) (Z (i + 2) a) * 2 ^ w_qs a) ≤ rho a * 2 ^ w_qs a
  rw [nr_mul (by simp)]; gcongr
  --> ⊢ (nr (range d_D) fun i => nr (range d_chi) (Z (i + 2) a)) ≤ rho a
  exact le_of_add_le_of_nonneg_left (y a ha (by rw [add_assoc]; exact le_add_of_nonneg_right (by positivity))) nr_nn

end
end Wh

end

section -- Lt.Replace

/-! Replacing the integrals by a quadrature rule, one spin at a time. -/
namespace Lt
open Finset Sp Real MeasureTheory
open scoped ENNReal
variable {S : Type} [Fintype S] [DecidableEq S]

lemma lintegral_pi_le {μ ν : Measure ℝ} [SigmaFinite μ] [SigmaFinite ν] {A : Set ℝ} (h0 : 0 ∈ A)
    (hμ : ∀ᵐ t ∂μ, t ∈ A) (hν : ∀ᵐ t ∂ν, t ∈ A) {F : (S → ℝ) → ℝ≥0∞} (hF : Measurable F) {c : ℝ≥0∞} (hc : c ≠ ⊤)
    (h : ∀ i φ, (∀ j, φ j ∈ A) → ∫⁻ t, F (Function.update φ i t) ∂μ ≤ c * ∫⁻ t, F (Function.update φ i t) ∂ν) :
    ∫⁻ φ, F φ ∂.pi (fun _ => μ) ≤ c ^ Fintype.card S * ∫⁻ φ, F φ ∂.pi fun _ => ν := by
  suffices ∀ (s : Finset S) φ, (∀ j, φ j ∈ A) → lmarginal (fun _ => μ) s F φ ≤ c ^ #s * lmarginal (fun _ => ν) s F φ by
    --> this : ∀ (s : Finset S) (φ : S → ℝ), (∀ (j : S), φ j ∈ A) → (∫⋯∫⁻_s, F ∂fun x => μ) φ ≤ c ^ #s * (∫⋯∫⁻_s, F ∂fun x => ν) φ
    simpa using this univ 0 fun _ => h0
  --> ⊢ ∀ (s : Finset S) (φ : S → ℝ), (∀ (j : S), φ j ∈ A) → (∫⋯∫⁻_s, F ∂fun x => μ) φ ≤ c ^ #s * (∫⋯∫⁻_s, F ∂fun x => ν) φ
  intro s
  --> s : Finset S
  --> ⊢ ∀ (φ : S → ℝ), (∀ (j : S), φ j ∈ A) → (∫⋯∫⁻_s, F ∂fun x => μ) φ ≤ c ^ #s * (∫⋯∫⁻_s, F ∂fun x => ν) φ
  induction s using Finset.induction with
  --> ⊢ ∀ (φ : S → ℝ), (∀ (j : S), φ j ∈ A) → (∫⋯∫⁻_∅, F ∂fun x => μ) φ ≤ c ^ #∅ * (∫⋯∫⁻_∅, F ∂fun x => ν) φ
  | empty => simp
  | insert i s hi ih =>
    --> i : S;  hi : i ∉ s
    --> ih : ∀ (φ : S → ℝ), (∀ (j : S), φ j ∈ A) → (∫⋯∫⁻_s, F ∂fun x => μ) φ ≤ c ^ #s * (∫⋯∫⁻_s, F ∂fun x => ν) φ
    --> ⊢ ∀ (φ : S → ℝ), (∀ (j : S), φ j ∈ A) → (∫⋯∫⁻_insert i s, F ∂fun x => μ) φ ≤ c ^ #(insert i s) * (∫⋯∫⁻_insert i s, F ∂fun x => ν) φ
    intro φ hφ
    --> φ : S → ℝ;  hφ : ∀ (j : S), φ j ∈ A
    have swap (ρ : Measure ℝ) [SigmaFinite ρ] : ∫⁻ t, lmarginal (fun _ => ν) s F (Function.update φ i t) ∂ρ =
        ∫⁻ y, ∫⁻ t, F (Function.update (Function.updateFinset φ s y) i t) ∂ρ ∂.pi fun _ => ν := by
      simp only [lmarginal_update_of_notMem hF hi]
      --> ⊢ ∫⁻ (t : ℝ), (∫⋯∫⁻_s, F ∘ fun x => Function.update x i t ∂fun x => ν) φ ∂ρ = …
      exact lintegral_lintegral_swap (hF.comp (by fun_prop)).aemeasurable
    --> swap : ∀ (ρ : Measure ℝ) [SigmaFinite ρ], ∫⁻ (t : ℝ), (∫⋯∫⁻_s, F ∂fun x => ν) (Function.update φ i t) ∂ρ = ∫⁻ (y : ↥s → ℝ), ∫⁻ (t : ℝ), F (Function.update (Function.updateFinset φ s y) i t) ∂ρ ∂Measure.pi fun x => ν
    rw [lmarginal_insert _ hF hi, lmarginal_insert _ hF hi, card_insert_of_notMem hi, pow_succ, mul_assoc]
    --> ⊢ ∫⁻ (xᵢ : ℝ), (∫⋯∫⁻_s, F ∂fun x => μ) (Function.update φ i xᵢ) ∂μ ≤ c ^ #s * (c * ∫⁻ (xᵢ : ℝ), (∫⋯∫⁻_s, F ∂fun x => ν) (Function.update φ i xᵢ) ∂ν)
    refine (lintegral_mono_ae (hμ.mono fun t ht => ih _ (by grind))).trans ?_
    --> ⊢ ∫⁻ (a : ℝ), c ^ #s * (∫⋯∫⁻_s, F ∂fun x => ν) (Function.update φ i a) ∂μ ≤ …
    rw [lintegral_const_mul' _ _ (by finiteness), swap, swap, ← lintegral_const_mul' _ _ hc]
    --> ⊢ (c ^ #s * ∫⁻ (y : ↥s → ℝ), ∫⁻ (t : ℝ), F (Function.update (Function.updateFinset φ s y) i t) ∂μ ∂Measure.pi fun x => ν) ≤ c ^ #s * ∫⁻ (a : ↥s → ℝ), c * ∫⁻ (t : ℝ), F (Function.update (Function.updateFinset φ s a) i t) ∂ν ∂Measure.pi fun x => ν
    refine mul_le_mul' le_rfl (lintegral_mono_ae ?_)
    --> ⊢ ∀ᵐ (a : ↥s → ℝ) ∂Measure.pi fun x => ν, ∫⁻ (t : ℝ), … ∂μ ≤ c * ∫⁻ (t : ℝ), F (Function.update (Function.updateFinset φ s a) i t) ∂ν
    filter_upwards [ae_all_iff.2 fun j : s => (Measure.tendsto_eval_ae_ae (μ := fun _ => ν) (i := j)).eventually hν] with y hy
    --> y : ↥s → ℝ;  hy : ∀ (i : ↥s), Function.eval i y ∈ A
    --> ⊢ ∫⁻ (t : ℝ), F (Function.update (Function.updateFinset φ s y) i t) ∂μ ≤ c * ∫⁻ (t : ℝ), F (Function.update (Function.updateFinset φ s y) i t) ∂ν
    exact h _ _ fun j => by unfold Function.updateFinset; split_ifs; /-> j : S;  h✝ : j ∈ s  ⊢ y ⟨j, h✝⟩ ∈ A -/ exacts [hy _, hφ _]

omit [DecidableEq S] in
lemma integrable_cube {μ : Measure ℝ} [IsFiniteMeasure μ] (hμ : ∀ᵐ t ∂μ, t ∈ Set.Icc (-1) 1) {F : (S → ℝ) → ℝ}
    (hF : Continuous F) : Integrable F (.pi fun _ => μ) := by
  rw [← Measure.restrict_eq_self_of_ae_mem hμ, ← Measure.restrict_pi_pi]
  --> ⊢ Integrable F ((Measure.pi fun x => μ).restrict (Set.univ.pi fun i => Set.Icc (-1) 1))
  exact hF.continuousOn.integrableOn_compact (isCompact_univ_pi fun _ => isCompact_Icc)

lemma integral_pi_le {μ ν : Measure ℝ} [IsFiniteMeasure μ] [IsFiniteMeasure ν] (hμ : ∀ᵐ t ∂μ, t ∈ Set.Icc (-1) 1)
    (hν : ∀ᵐ t ∂ν, t ∈ Set.Icc (-1) 1) {F : (S → ℝ) → ℝ} (hF : Continuous F) (h0 : ∀ φ, 0 ≤ F φ) {e : ℝ}
    (h : ∀ i φ, (∀ j, φ j ∈ Set.Icc (-1) 1) → Close e (∫ t, F (Function.update φ i t) ∂μ) (∫ t, F (Function.update φ i t) ∂ν)) :
    ∫ φ, F φ ∂.pi (fun _ => μ) ≤ exp (Fintype.card S * e) * ∫ φ, F φ ∂.pi fun _ => ν := by
  have int (ρ : Measure ℝ) [IsFiniteMeasure ρ] (hρ : ∀ᵐ t ∂ρ, t ∈ Set.Icc (-1) 1) (i φ) :
      ENNReal.ofReal (∫ t, F (Function.update φ i t) ∂ρ) = ∫⁻ t, .ofReal (F (Function.update φ i t)) ∂ρ := by
    rw [← Measure.restrict_eq_self_of_ae_mem hρ]
    --> ⊢ ENNReal.ofReal (∫ (t : ℝ) in Set.Icc (-1) 1, F (Function.update φ i t) ∂ρ) = ∫⁻ (t : ℝ) in Set.Icc (-1) 1, … ∂ρ
    exact ofReal_integral_eq_lintegral_ofReal (Continuous.integrableOn_Icc (by fun_prop)) (.of_forall fun _ => h0 _)
  rw [← ENNReal.ofReal_le_ofReal_iff (mul_nonneg (exp_nonneg _) (integral_nonneg h0)), ENNReal.ofReal_mul (exp_nonneg _),
    exp_nat_mul, ENNReal.ofReal_pow (exp_nonneg _), ofReal_integral_eq_lintegral_ofReal (integrable_cube hμ hF) (.of_forall h0),
    ofReal_integral_eq_lintegral_ofReal (integrable_cube hν hF) (.of_forall h0)]
  --> ⊢ (∫⁻ (x : S → ℝ), ENNReal.ofReal (F x) ∂Measure.pi fun x => μ) ≤ ENNReal.ofReal (rexp e) ^ Fintype.card S * ∫⁻ (x : S → ℝ), ENNReal.ofReal (F x) ∂Measure.pi fun x => ν
  refine lintegral_pi_le (by simp) hμ hν (by fun_prop) (by finiteness) fun i φ hφ => ?_
  --> i : S;  φ : S → ℝ;  hφ : ∀ (j : S), φ j ∈ Set.Icc (-1) 1
  --> ⊢ ∫⁻ (t : ℝ), ENNReal.ofReal (F (Function.update φ i t)) ∂μ ≤ ENNReal.ofReal (rexp e) * ∫⁻ (t : ℝ), ENNReal.ofReal (F (Function.update φ i t)) ∂ν
  rw [← int μ hμ, ← int ν hν, ← ENNReal.ofReal_mul (exp_nonneg _)]
  --> ⊢ ENNReal.ofReal (∫ (t : ℝ), F (Function.update φ i t) ∂μ) ≤ ENNReal.ofReal (rexp e * ∫ (t : ℝ), F (Function.update φ i t) ∂ν)
  exact ENNReal.ofReal_le_ofReal (h i φ hφ).2

lemma Quad.replace {n : ℕ} {x w : ℕ → ℝ} {e : ℝ} (q : Quad n x w e) {σ τ : S ≃ S}
    (h : ∀ s, lap σ τ (lap σ τ (Pi.single s 1)) s = 20) :
    Close (Fintype.card S * e) (∑ a : S → Fin n, (∏ s, w (a s)) * weight σ τ fun s => x (a s)) (Z σ τ) := by
  obtain ⟨ρ, _, hρ⟩ : ∃ ρ : Measure (Fin n), IsFiniteMeasure ρ ∧ ∀ a, (ρ {a}).toReal = w a :=
    ⟨Measure.count.withDensity fun a => .ofReal (w a), isFiniteMeasure_withDensity_ofReal .of_finite,
      fun a => by simp [(q.pos a a.2).le]⟩
  have hx : Measurable fun a : Fin n => x a := by fun_prop
  have hF := continuous_weight σ τ
  --> hF : Continuous (weight σ τ)
  have hμ : ∀ᵐ t ∂ρ.map (fun a : Fin n => x a), t ∈ Set.Icc (-1) 1 :=
    (ae_map_iff hx.aemeasurable measurableSet_Icc).2 (.of_forall fun a => abs_le.1 (q.mem a a.2))
  have hν := ae_restrict_mem (μ := volume) (measurableSet_Icc (a := (-1 : ℝ)) (b := 1))
  --> hν : ∀ᵐ (x : ℝ) ∂volume.restrict (Set.Icc (-1) 1), x ∈ Set.Icc (-1) 1
  have one (i φ) (hφ : ∀ j, φ j ∈ Set.Icc (-1) 1) : Close e (∫ t, weight σ τ (Function.update φ i t) ∂ρ.map fun a : Fin n => x a)
      (∫ t in Set.Icc (-1) 1, weight σ τ (Function.update φ i t)) := by
    rw [integral_map hx.aemeasurable (by fun_prop), integral_fintype .of_finite]
    --> ⊢ Close e (∑ x_1, ρ.real {x_1} • weight σ τ (Function.update φ i (x ↑x_1))) …
    simp +singlePass only [weight_update σ τ (h i) φ]
    --> ⊢ Close e (∑ x_1, ρ.real {x_1} • (weight σ τ (Function.update φ i 0) * rexp (-10 * x ↑x_1 ^ 2 + -lap σ τ (lap σ τ (Function.update φ i 0)) i * x ↑x_1))) (∫ (t : ℝ) in Set.Icc (-1) 1, weight σ τ (Function.update φ i 0) * rexp (-10 * t ^ 2 + -lap σ τ (lap σ τ (Function.update φ i 0)) i * t))
    simp only [Measure.real, hρ, smul_eq_mul, mul_left_comm (w _), ← mul_sum, integral_const_mul]
    --> ⊢ Close e (weight σ τ (Function.update φ i 0) * ∑ i_1, w ↑i_1 * rexp (-10 * x ↑i_1 ^ 2 + … * x ↑i_1)) (weight σ τ (Function.update φ i 0) * ∫ (a : ℝ) in Set.Icc (-1) 1, rexp (-10 * a ^ 2 + … * a))
    have h1 := q.close _ ((abs_neg _).trans_le (lap_lap_le σ τ (φ := Function.update φ i 0) (s := i) (by grind) (by simp)))
    --> h1 : Close e (∑ a ∈ range n, w a * rexp (-10 * x a ^ 2 + -lap σ τ (lap σ τ (Function.update φ i 0)) i * x a)) (∫ (t : ℝ) in Set.Icc (-1) 1, rexp (-10 * t ^ 2 + -lap σ τ (lap σ τ (Function.update φ i 0)) i * t))
    rw [sum_range] at h1
    --> h1 : Close e (∑ i_1, w ↑i_1 * rexp (-10 * x ↑i_1 ^ 2 + … * x ↑i_1)) …
    exact h1.const_mul (exp_nonneg _)
  have h1 := integral_pi_le hμ hν hF (fun _ => exp_nonneg _) one
  --> h1 : (∫ (φ : S → ℝ), weight σ τ φ ∂Measure.pi fun x_1 => Measure.map (fun a => x ↑a) ρ) ≤ rexp (↑(Fintype.card S) * e) * ∫ (φ : S → ℝ), weight σ τ φ ∂Measure.pi fun x => volume.restrict (Set.Icc (-1) 1)
  have h2 := integral_pi_le hν hμ hF (fun _ => exp_nonneg _) fun i φ hφ => (one i φ hφ).symm
  --> h2 : (∫ (φ : S → ℝ), weight σ τ φ ∂Measure.pi fun x => volume.restrict (Set.Icc (-1) 1)) ≤ rexp (↑(Fintype.card S) * e) * ∫ (φ : S → ℝ), weight σ τ φ ∂Measure.pi fun x_1 => Measure.map (fun a => x ↑a) ρ
  rw [← Measure.pi_map_pi fun _ => hx.aemeasurable, integral_map .of_discrete (by fun_prop),
    integral_fintype (X := S → Fin n) .of_finite, ← Measure.restrict_pi_pi] at h1 h2
  --> h1 : (∑ x_1, (Measure.pi fun x => ρ).real {x_1} • weight σ τ fun i => x ↑(x_1 i)) ≤ rexp (↑(Fintype.card S) * e) * ∫ (φ : S → ℝ) in Set.univ.pi fun i => Set.Icc (-1) 1, weight σ τ φ ∂Measure.pi fun x => volume
  --> h2 : (∫ (φ : S → ℝ) in Set.univ.pi fun i => Set.Icc (-1) 1, weight σ τ φ ∂Measure.pi fun x => volume) ≤ rexp (↑(Fintype.card S) * e) * ∑ x_1, (Measure.pi fun x => ρ).real {x_1} • weight σ τ fun i => x ↑(x_1 i)
  simp only [Measure.real, Measure.pi_singleton, ENNReal.toReal_prod, hρ] at h1 h2
  --> h1 : (∑ x_1, (∏ x, w ↑(x_1 x)) • weight σ τ fun i => x ↑(x_1 i)) ≤ …
  --> h2 : … ≤ rexp (↑(Fintype.card S) * e) * ∑ x_1, (∏ x, w ↑(x_1 x)) • weight σ τ fun i => x ↑(x_1 i)
  exact ⟨by rw [exp_neg, inv_mul_le_iff₀ (exp_pos _)]; exact h2, h1⟩

end Lt

end

section -- Fi.Dot

/-! A term is a dot product of two layers. -/
namespace Fi
noncomputable section
open Finset Numerics


def Seg (A : ℕ → ℕ) (a m c : ℕ) : Prop := (∀ k ∈ range (4 * m), f_big (A (a + k)) = 0) ∧ c = f_fix (Kn.win f_blank 0 A a m) m
lemma cross_add {x y} (p : f_big x = 0) (q : f_big y = 0) : Kn.cross (x + y) = (f_digit x 1 + f_digit y 1) * (f_digit x 0 + f_digit y 0) := by
  simp only [f_big, f_digit, Kn.cross, Nat.reduceMod, one_ne_zero, reduceIte] at *; /-> p : x % 68719476736 / 67108864 + x / 4611686018427387904 = 0;  q : y % 68719476736 / 67108864 + y / 4611686018427387904 = 0  ⊢ (x + y) / 68719476736 * ((x + y) % 4294967296) = (x / 68719476736 + y / 68719476736) * (x % 68719476736 + y % 68719476736) -/ congr 1 <;> omega
lemma dot_eq {A B a b c d m w} (p : Seg A a m c) (q : Seg B b m d) (l : m < 1024) (e : f_less (Kn.win A a B b m + c + d) (m * 18014398509481984) = w) (h : w < 2 ^ 250) :
    (w - 2 ^ 62 : ℝ) = ∑ i ∈ range (8 * m), (f_digit (A (a + i / 2)) i - 2 ^ 25 : ℝ) * (f_digit (B (b + i / 2)) (i + 1) - 2 ^ 25) := by
  have x := e ▸ less_eq (e.trans_lt (by omega))
  --> x : w + m * 18014398509481984 = Kn.win A a B b m + c + d
  have y {A a x} (p : Seg A a m x) (h : x < 2 ^ 252) : x + Kn.win f_blank 0 A a m = m * 18014398509481984 + 2305843009213693952 := by rw [p.2, f_fix] at h ⊢; /-> h : (fun K_1_x K_1_y => if K_1_y ≤ K_1_x then K_1_x - K_1_y else f_huge) (m * 18014398509481984 + 2305843009213693952) (Kn.win f_blank 0 A a m) < 2 ^ 252  ⊢ (fun K_1_x K_1_y => if K_1_y ≤ K_1_x then K_1_x - K_1_y else f_huge) (m * 18014398509481984 + 2305843009213693952) (Kn.win f_blank 0 A a m) + Kn.win f_blank 0 A a m = … -/ exact less_eq h
  have u := y p (by omega); have v := y q (by omega)
  --> u : c + Kn.win f_blank 0 A a m = m * 18014398509481984 + 2305843009213693952
  --> v : d + Kn.win f_blank 0 B b m = m * 18014398509481984 + 2305843009213693952
  trans ∑ k ∈ range (4 * m), (Kn.cross (A (a + k) + B (b + k)) - Kn.cross (f_blank (0 + k) + A (a + k)) - Kn.cross (f_blank (0 + k) + B (b + k)) + 2 ^ 52 : ℝ)
  --> ⊢ ↑w - 2 ^ 62 = ∑ k ∈ range (4 * m), (↑(Kn.cross (A (a + k) + B (b + k))) - ↑(Kn.cross (f_blank (0 + k) + A (a + k))) - ↑(Kn.cross (f_blank (0 + k) + B (b + k))) + 2 ^ 52)
  · simp only [sum_add_distrib, sum_sub_distrib, ← Nat.cast_sum, ← Kn.win_eq, sum_const, card_range, nsmul_eq_mul]; rify at x u v ⊢; /-> x : ↑w + ↑m * 18014398509481984 = ↑(Kn.win A a B b m) + ↑c + ↑d;  u : ↑c + ↑(Kn.win f_blank 0 A a m) = ↑m * 18014398509481984 + 2305843009213693952;  v : ↑d + ↑(Kn.win f_blank 0 B b m) = ↑m * 18014398509481984 + 2305843009213693952  ⊢ ↑w - 2 ^ 62 = ↑(Kn.win A a B b m) - ↑(Kn.win f_blank 0 A a m) - ↑(Kn.win f_blank 0 B b m) + 4 * ↑m * 2 ^ 52 -/ linarith only [x, u, v]
  --> ⊢ ∑ k ∈ range (4 * m), (↑(Kn.cross (A (a + k) + B (b + k))) - ↑(Kn.cross (f_blank (0 + k) + A (a + k))) - ↑(Kn.cross (f_blank (0 + k) + B (b + k))) + 2 ^ 52) = …
  rw [show 8 * m = 2 * (4 * m) by ring, Kn.sum_pairs]; refine sum_congr rfl fun k h => ?_
  --> k : ℕ;  h : k ∈ range (4 * m)
  --> ⊢ … + 2 ^ 52 = (↑(f_digit (A (a + 2 * k / 2)) (2 * k)) - 2 ^ 25) * (↑(f_digit (B (b + 2 * k / 2)) (2 * k + 1)) - 2 ^ 25) + (↑(f_digit (A (a + (2 * k + 1) / 2)) (2 * k + 1)) - 2 ^ 25) * (↑(f_digit (B (b + (2 * k + 1) / 2)) (2 * k + 1 + 1)) - 2 ^ 25)
  replace p := p.1 k h; replace q := q.1 k h
  --> p : f_big (A (a + k)) = 0;  q : f_big (B (b + k)) = 0
  have z (k) : f_big (f_blank k) = 0 ∧ ∀ i, f_digit (f_blank k) i = 2 ^ 25 := by rw [f_blank]; /-> ⊢ f_big 2305843009247248384 = 0 ∧ ∀ (i : ℕ), f_digit 2305843009247248384 i = 2 ^ 25 -/ simp [f_big, f_digit]
  have s (w) : f_digit w (2 * k) = f_digit w 0 ∧ f_digit w (2 * k + 1) = f_digit w 1 ∧ f_digit w (2 * k + 1 + 1) = f_digit w 0 := by simp [f_digit, add_assoc]
  simp [cross_add, p, q, z, s, Nat.mul_add_div]; ring
variable {n I l i j k q top : ℕ} {M : ℕ → ℕ} {e : Chance.Draw}
lemma dm_lt (k) : f_dm k < 1024 := Nat.mod_lt _ (by decide)
lemma divmod {x c : ℕ} (m) (h : c < m) : (m * x + c) / m = x ∧ (m * x + c) % m = c := (Nat.div_mod_unique h.pos).2 ⟨add_comm .., h⟩
lemma Row.covers (r : Row M n I) (R : Runs M e) {a m ad sd c} (h : f_covers n I l k a m ad sd c top = 1) (hi : i < f_sz I) (hq : top ≤ q)
    (y : f_y0 (f_c0 k) + f_dm k = f_y1 (f_c1 k)) : Seg (mA (guarded M q) n) (ad + i * sd) (f_dm k) (if n < f_nst then f_C (c + i) else guarded M q (c + i)) ∧
    ∀ x ∈ range (8 * f_dm k), lay M n l (i, 8 * f_y0 (f_c0 k) + x) = (f_digit (mA (guarded M q) n (ad + i * sd + x / 2)) (x + f_swap n) - 2 ^ 25) * E (f_ex l) := by
  obtain ⟨h0, h1, -, -, c0, c1, rfl, rfl, z⟩ := ok.1 h
  --> h0 : f_strip n I < l;  h1 : l < f_tot (f_strip n I);  c0 : f_g0 l ≤ f_c0 k;  c1 : f_c1 k ≤ f_g1 l
  --> h : f_covers n I l k a m (4 * (f_ad l + f_y0 (f_c0 k))) (4 * f_sd l) c top = 1
  --> z : ∀ i < f_sz I, if n < f_nst then f_cins (c + i) = f_seg (4 * (f_ad l + f_y0 (f_c0 k)) + i * (4 * f_sd l)) (f_dm k) else 4 * f_b1 n ≤ c ∧ c + i < top ∧ f_ins0 (c + i) = 32 * f_seg (4 * (f_ad l + f_y0 (f_c0 k)) + i * (4 * f_sd l)) (f_dm k) + 3
  --> ⊢ Seg (mA (guarded M q) n) (4 * (f_ad l + f_y0 (f_c0 k)) + i * (4 * f_sd l)) (f_dm k) … ∧ ∀ x ∈ range (8 * f_dm k), … = (↑(f_digit (mA (guarded M q) n (4 * (f_ad l + f_y0 (f_c0 k)) + i * (4 * f_sd l) + x / 2)) (x + f_swap n)) - 2 ^ 25) * E (f_ex l)
  replace c0 : f_y0 (f_g0 l) ≤ f_y0 (f_c0 k) := Nat.div_le_div_right (st_mono c0)
  replace c1 : f_y1 (f_c1 k) ≤ f_y1 (f_g1 l) := Nat.div_le_div_right (Nat.add_le_add_right (st_mono c1) 7)
  have w := r.within ⟨h0, h1⟩ hi
  --> w : f_b0 n ≤ f_row l i + f_y0 (f_g0 l) ∧ f_row l i + f_y1 (f_g1 l) ≤ f_b1 n
  replace z := z i hi
  --> z : if n < f_nst then f_cins (c + i) = f_seg (4 * (f_ad l + f_y0 (f_c0 k)) + i * (4 * f_sd l)) (f_dm k) else 4 * f_b1 n ≤ c ∧ c + i < top ∧ f_ins0 (c + i) = 32 * f_seg (4 * (f_ad l + f_y0 (f_c0 k)) + i * (4 * f_sd l)) (f_dm k) + 3
  rw [show 4 * (f_ad l + f_y0 (f_c0 k)) + i * (4 * f_sd l) = 4 * (f_row l i + f_y0 (f_c0 k)) by rw [f_row]; ring] at z ⊢
  --> z : if n < f_nst then f_cins (c + i) = f_seg (4 * (f_row l i + f_y0 (f_c0 k))) (f_dm k) else 4 * f_b1 n ≤ c ∧ c + i < top ∧ f_ins0 (c + i) = 32 * f_seg (4 * (f_row l i + f_y0 (f_c0 k))) (f_dm k) + 3
  --> ⊢ Seg (mA (guarded M q) n) (4 * (f_row l i + f_y0 (f_c0 k))) (f_dm k) … ∧ ∀ x ∈ range (8 * f_dm k), … = (↑(f_digit (mA (guarded M q) n (4 * (f_row l i + f_y0 (f_c0 k)) + x / 2)) (x + f_swap n)) - 2 ^ 25) * E (f_ex l)
  have a {q} (h : top ≤ q ∨ c ≤ q) (p) (_ : p < 4 * f_dm k) : let x := 4 * (f_row l i + f_y0 (f_c0 k)) + p; mA (guarded M q) n x = mA M n x :=
    ite_congr rfl (fun _ => rfl) fun h => agree_guarded _ _ _ (by rw [if_neg h] at z; /-> hq : top ≤ q✝;  z : 4 * f_b1 n ≤ c ∧ c + i < top ∧ f_ins0 (c + i) = 32 * f_seg (4 * (f_row l i + f_y0 (f_c0 k))) (f_dm k) + 3;  h✝ : top ≤ q ∨ c ≤ q;  p : ℕ;  x✝ : p < 4 * f_dm k;  h : ¬n < f_nst  ⊢ 4 * (f_row l i + f_y0 (f_c0 k)) + p < q -/ omega)
  have s (a) : f_seg a (f_dm k) / 1024 = a ∧ f_seg a (f_dm k) % 1024 = f_dm k := by rw [f_seg, mul_comm]; /-> ⊢ (1024 * a + f_dm k) / 1024 = a ∧ (1024 * a + f_dm k) % 1024 = f_dm k -/ exact divmod _ (dm_lt k)
  refine ⟨⟨fun k h => ?_, ?_⟩, fun x h => ?_⟩
  --> y : f_y0 (f_c0 k✝) + f_dm k✝ = f_y1 (f_c1 k✝)
  --> h✝ : f_covers n I l k✝ a✝ m (4 * (f_ad l + f_y0 (f_c0 k✝))) (4 * f_sd l) c top = 1
  --> c0 : f_y0 (f_g0 l) ≤ f_y0 (f_c0 k✝);  c1 : f_y1 (f_c1 k✝) ≤ f_y1 (f_g1 l)
  --> z : if n < f_nst then f_cins (c + i) = f_seg (4 * (f_row l i + f_y0 (f_c0 k✝))) (f_dm k✝) else 4 * f_b1 n ≤ c ∧ c + i < top ∧ f_ins0 (c + i) = 32 * f_seg (4 * (f_row l i + f_y0 (f_c0 k✝))) (f_dm k✝) + 3
  --> a : ∀ {q : ℕ}, top ≤ q ∨ c ≤ q → ∀ p < 4 * f_dm k✝, let x := 4 * (f_row l i + f_y0 (f_c0 k✝)) + p; mA (guarded M q) n x = mA M n x
  --> s : ∀ (a : ℕ), f_seg a (f_dm k✝) / 1024 = a ∧ f_seg a (f_dm k✝) % 1024 = f_dm k✝
  --> h : k ∈ range (4 * f_dm k✝)  ⊢ f_big (mA (guarded M q) n (4 * (f_row l i + f_y0 (f_c0 k✝)) + k)) = 0
  · rw [mem_range] at h; rw [a (.inl hq) k h]; /-> h : k < 4 * f_dm k✝  ⊢ f_big (mA M n (4 * (f_row l i + f_y0 (f_c0 k✝)) + k)) = 0 -/ exact r.small (by rw [mem_Ico]; /-> ⊢ f_b0 n ≤ (4 * (f_row l i + f_y0 (f_c0 k✝)) + k) / 4 ∧ (4 * (f_row l i + f_y0 (f_c0 k✝)) + k) / 4 < f_b1 n -/ omega)
  --> ⊢ … = f_fix (Kn.win f_blank 0 (mA (guarded M q) n) (4 * (f_row l i + f_y0 (f_c0 k))) (f_dm k)) (f_dm k)
  · split_ifs at z ⊢ with h; /-> h : n < f_nst;  z : f_cins (c + i) = f_seg (4 * (f_row l i + f_y0 (f_c0 k))) (f_dm k)  ⊢ f_C (c + i) = … -/ simp only [f_C_eq, z, s, m_static h]
    --> h : ¬n < f_nst
    --> z : 4 * f_b1 n ≤ c ∧ c + i < top ∧ f_ins0 (c + i) = 32 * f_seg (4 * (f_row l i + f_y0 (f_c0 k))) (f_dm k) + 3
    --> ⊢ guarded M q (c + i) = …
    simp only [m_dynamic (not_lt.1 h)] at a ⊢
    --> a : ∀ {q : ℕ}, top ≤ q ∨ c ≤ q → ∀ p < 4 * f_dm k, guarded M q (4 * (f_row l i + f_y0 (f_c0 k)) + p) = M (4 * (f_row l i + f_y0 (f_c0 k)) + p)
    --> ⊢ guarded M q (c + i) = f_fix (Kn.win f_blank 0 (guarded M q) (4 * (f_row l i + f_y0 (f_c0 k))) (f_dm k)) (f_dm k)
    rw [agree_guarded _ _ _ (z.2.1.trans_le hq), R, z.2.2]
    --> ⊢ f_gate.run (guarded M (c + i)) e (c + i) (32 * f_seg (4 * (f_row l i + f_y0 (f_c0 k))) (f_dm k) + 3) = …
    simp +contextual only [f_gate.run, divmod 32, Nat.reduceLT, Nat.reduceLeDiff, Nat.reduceEqDiff, reduceIte, f_gate.fix, s, Kn.win_eq]
    --> ⊢ f_fix (∑ k_1 ∈ range (4 * f_dm k), Kn.cross (f_blank (0 + k_1) + guarded M (c + i) (4 * (f_row l i + f_y0 (f_c0 k)) + k_1))) (f_dm k) = f_fix (∑ k_1 ∈ range (4 * f_dm k), Kn.cross (f_blank (0 + k_1) + guarded M q (4 * (f_row l i + f_y0 (f_c0 k)) + k_1))) (f_dm k)
    exact congrArg (f_fix · _) (sum_congr rfl fun k h => by rw [mem_range] at h; rw [a (.inl hq) k h, a (.inr le_self_add) k h])
  --> x : ℕ;  h : x ∈ range (8 * f_dm k)
  · rw [mem_range] at h; rw [r.blank ⟨h0, h1⟩ hi (by omega), a (.inl hq) _ (by omega), dg, ← add_assoc, ← mul_add, show ∀ y, 8 * y = 2 * (4 * y) by omega]
    --> h : x < 8 * f_dm k
    --> ⊢ (↑(f_digit (mA M n ((2 * (4 * (f_row l i + f_y0 (f_c0 k))) + x) / 2)) (2 * (4 * (f_row l i + f_y0 (f_c0 k))) + x + f_swap n)) - 2 ^ 25) * E (f_ex l) = (↑(f_digit (mA M n …) (x + f_swap n)) - 2 ^ 25) * E (f_ex l)
    simp only [f_digit, add_assoc, Nat.mul_add_mod, Nat.mul_add_div two_pos]

def dot (M : ℕ → ℕ) (k : ℕ) (p : ℕ × ℕ) : ℕ := let w A := Kn.long A (f_da k + p.1 * f_sa k) M (f_db k + p.2 * f_sb k) (f_dm k)
  f_less ((if f_dk k < 1 then w f_S + f_C (f_oa k + p.1) else w M + M (f_oa k + p.1)) + M (f_ob k + p.2)) (f_dm k * 18014398509481984)
def val (mode : ℕ) (M : ℕ → ℕ) (e : Chance.Draw) (q : ℕ → ℕ) (p : ℕ × ℕ) (k : ℕ) : ℕ :=
  if 1 < mode ∧ f_dk k = 2 then f_input e (f_dm k) (f_el (f_db k + p.2)) else dot (guarded M (q k)) k p
def scaled (u k w : ℕ) : ℝ := (w - 2 ^ 62) * 2 ^ f_ds k / 2 ^ 62 * E u
def blk (k : ℕ) := Ico (8 * f_y0 (f_c0 k)) (8 * f_y1 (f_c1 k))

lemma term_eq {u A IA B IB z} (a : Row M A IA) (b : Row M B IB) (R : Runs M e) (sa : f_swap A = 0) (sb : f_swap B = 1)
    (h : f_term top u A IA B IB z k = 1) (hi : i < f_sz IA) (hj : j < f_sz IB) {m q} (v : top ≤ q k ∧ val m M e q (i, j) k < 2 ^ 250) :
    scaled u k (val m M e q (i, j) k) = ∑ x ∈ blk k, lay M A (f_pa k) (i, x) * lay M B (f_pb k) (j, x) := by
  obtain ⟨p, q, -, y, s, d, hB⟩ := ok.1 h
  --> v : top ≤ q✝ k ∧ val m M e q✝ (i, j) k < 2 ^ 250
  --> p : f_covers A IA (f_pa k) k (f_fa z) (f_ca z) (f_da k) (f_sa k) (f_oa k) top = 1
  --> q : f_covers B IB (f_pb k) k (f_fb z) (f_cb z) (f_db k) (f_sb k) (f_ob k) top = 1
  --> y : f_y0 (f_c0 k) + f_dm k = f_y1 (f_c1 k);  s : f_ds k + u + 194 = f_ex (f_pa k) + f_ex (f_pb k)
  --> d : f_dk k = if A < f_nst then 0 else 1;  hB : f_nst ≤ B
  --> ⊢ scaled u k (val m M e q✝ (i, j) k) = ∑ x ∈ blk k, lay M A (f_pa k) (i, x) * lay M B (f_pb k) (j, x)
  replace p := a.covers R p hi v.1 y; replace q := b.covers R q hj v.1 y
  --> p : Seg (mA (guarded M (q✝ k)) A) (f_da k + i * f_sa k) (f_dm k) (if A < f_nst then f_C (f_oa k + i) else guarded M (q✝ k) (f_oa k + i)) ∧ ∀ x ∈ range (8 * f_dm k), lay M A (f_pa k) (i, 8 * f_y0 (f_c0 k) + x) = (↑(f_digit (mA (guarded M (q✝ k)) A (f_da k + i * f_sa k + x / 2)) (x + f_swap A)) - 2 ^ 25) * E (f_ex (f_pa k))
  --> q : Seg (mA (guarded M (q✝ k)) B) (f_db k + j * f_sb k) (f_dm k) (if B < f_nst then f_C (f_ob k + j) else guarded M (q✝ k) (f_ob k + j)) ∧ ∀ x ∈ range (8 * f_dm k), lay M B (f_pb k) (j, 8 * f_y0 (f_c0 k) + x) = (↑(f_digit (mA (guarded M (q✝ k)) B (f_db k + j * f_sb k + x / 2)) (x + f_swap B)) - 2 ^ 25) * E (f_ex (f_pb k))
  have := dot_eq p.1 q.1 (dm_lt k) ?_ v.2
  --> this : ↑(val m M e q✝ (i, j) k) - 2 ^ 62 = ∑ i_1 ∈ range (8 * f_dm k), (↑(f_digit (mA (guarded M (q✝ k)) A (f_da k + i * f_sa k + i_1 / 2)) i_1) - 2 ^ 25) * (↑(f_digit (mA (guarded M (q✝ k)) B (f_db k + j * f_sb k + i_1 / 2)) (i_1 + 1)) - 2 ^ 25)
  · rw [scaled, this, blk, sum_Ico_eq_sum_range, ← y, mul_add 8, Nat.add_sub_cancel_left, mul_div_assoc, mul_assoc, sum_mul]
    --> ⊢ ∑ i_1 ∈ range (8 * f_dm k), (↑(f_digit (mA (guarded M (q✝ k)) A (f_da k + i * f_sa k + i_1 / 2)) i_1) - 2 ^ 25) * (↑(f_digit (mA (guarded M (q✝ k)) B (f_db k + j * f_sb k + i_1 / 2)) (i_1 + 1)) - 2 ^ 25) * (2 ^ f_ds k / 2 ^ 62 * E u) = ∑ k_1 ∈ range (8 * f_dm k), lay M A (f_pa k) (i, 8 * f_y0 (f_c0 k) + k_1) * lay M B (f_pb k) (j, 8 * f_y0 (f_c0 k) + k_1)
    refine sum_congr rfl fun x h => ?_
    --> x : ℕ;  h : x ∈ range (8 * f_dm k)
    --> ⊢ (↑(f_digit (mA (guarded M (q✝ k)) A (f_da k + i * f_sa k + x / 2)) x) - 2 ^ 25) * (↑(f_digit (mA (guarded M (q✝ k)) B (f_db k + j * f_sb k + x / 2)) (x + 1)) - 2 ^ 25) * (2 ^ f_ds k / 2 ^ 62 * E u) = lay M A (f_pa k) (i, 8 * f_y0 (f_c0 k) + x) * lay M B (f_pb k) (j, 8 * f_y0 (f_c0 k) + x)
    rw [p.2 x h, q.2 x h, sa, sb, mul_mul_mul_comm _ (E _), add_zero]; congr 1
    --> ⊢ 2 ^ f_ds k / 2 ^ 62 * E u = E (f_ex (f_pa k)) * E (f_ex (f_pb k))
    rw [E, E, E, div_mul_div_comm (2 ^ f_ex _), ← pow_add, ← s]; /-> ⊢ 2 ^ f_ds k / 2 ^ 62 * (2 ^ u / 2 ^ 256) = 2 ^ (f_ds k + u + 194) / (2 ^ 256 * 2 ^ 256) -/ ring
  --> ⊢ f_less ((Kn.win (mA (guarded M (q✝ k)) A) (f_da k + i * f_sa k) (mA (guarded M (q✝ k)) B) (f_db k + j * f_sb k) (f_dm k) + if A < f_nst then f_C (f_oa k + i) else guarded M (q✝ k) (f_oa k + i)) + if B < f_nst then f_C (f_ob k + j) else guarded M (q✝ k) (f_ob k + j)) (f_dm k * 18014398509481984) = val m M e q✝ (i, j) k
  rcases lt_or_ge A f_nst with h | h
  --> h : A < f_nst
  · simp [val, dot, Kn.long_eq, d, h, hB.not_gt, m_static h, m_dynamic hB]
  --> h : f_nst ≤ A
  · simp [val, dot, Kn.long_eq, d, h.not_gt, hB.not_gt, m_dynamic h, m_dynamic hB]

end
end Fi

end

section -- Ot.Table

/-! The stored table `T = I / 2 ^ 140`. `Ot.near` (Ot.Main) proves `Near o_N Ot.O`. -/
namespace Ot
noncomputable section
open Finset Numerics

def wide (a b c : ℕ) : ℝ := (a * 2 ^ 96 + b * 2 ^ 48 + c - 2 ^ 143) / 2 ^ 140
def T (l u r d : ℕ) : ℝ := wide (o_T 0 l u r d) (o_T 1 l u r d) (o_T 2 l u r d)

def Near (N : ℕ) (O : ℕ → ℕ → ℕ → ℕ → ℝ) : Prop := o_D ≤ N ∧ ∀ t < o_tests,
  ∑ l ∈ range N, ∑ u ∈ range N, ∑ r ∈ range N, ∑ d ∈ range N,
    (o_w t 0 l * o_w t 1 u * o_w t 2 r * o_w t 3 d * (O l u r d - T l u r d)) ^ 2 ≤ o_err t ^ 2

def mant (t p : ℕ) : ℤ := o_mant 2 t p + 2 ^ 48 * (o_mant 1 t p + 2 ^ 48 * (o_mant 0 t p - 2 ^ 47))
def mag (l u r d : ℕ) : ℕ := if (l + u + r + d) % 2 = 0 then o_mag (l / 8) (u / 8) (r / 8) (d / 8) else 0
def pidx (l r : ℕ) : ℕ := 64 * o_cell (l / 8) (r / 8) + o_inner (max l r) (min l r) % 64
def I0 (g t p : ℕ) : ℤ := if g = 0 then 0 else mant t p / 2 ^ (144 - g)
def I (l u r d : ℕ) : ℤ := I0 (mag l u r d) (o_tag l u r d) (o_spot l u r d)
def I2 (p q : ℕ) : ℤ := if p / 32 % 2 = q / 32 % 2 then I0 (o_mag0 (p / 64) (q / 64)) (o_desc (o_cell (p / 64) (q / 64))) (o_place p q) else 0

lemma shift_add (x : ℤ) (a b : ℕ) : x / 2 ^ (a + b) = x / 2 ^ a / 2 ^ b := by
  rw [pow_add, Int.ediv_ediv_of_nonneg (by positivity)]
lemma shift_top {x : ℤ} {n s : ℕ} (h : -2 ^ n ≤ x ∧ x < 2 ^ n) (hs : n ≤ s) : x / 2 ^ s = if x < 0 then -1 else 0 := by
  have : (2 : ℤ) ^ n ≤ 2 ^ s := pow_le_pow_right₀ one_le_two hs
  rw [Int.ediv_eq_iff_of_pos (by positivity)]; /-> ⊢ (if x < 0 then -1 else 0) * 2 ^ s ≤ x ∧ x < (if x < 0 then -1 else 0) * 2 ^ s + 2 ^ s -/ split_ifs <;> omega
lemma mant_lt (w t p) : (o_mant w t p : ℤ) < 2 ^ 48 := by
  exact_mod_cast Nat.mod_lt (o_rawT w t p) (show 0 < 281474976710656 by norm_num)
lemma mant_mem (t p) : -2 ^ 143 ≤ mant t p ∧ mant t p < 2 ^ 143 := by
  have a (w : ℕ) := Int.natCast_nonneg (o_mant w t p)
  --> a : ∀ (w : ℕ), 0 ≤ ↑(o_mant w t p)
  unfold mant; /-> ⊢ -2 ^ 143 ≤ ↑(o_mant 2 t p) + 2 ^ 48 * (↑(o_mant 1 t p) + 2 ^ 48 * (↑(o_mant 0 t p) - 2 ^ 47)) ∧ ↑(o_mant 2 t p) + 2 ^ 48 * (↑(o_mant 1 t p) + 2 ^ 48 * (↑(o_mant 0 t p) - 2 ^ 47)) < 2 ^ 143 -/ constructor <;> linarith [a 0, a 1, a 2, mant_lt 0 t p, mant_lt 1 t p, mant_lt 2 t p]
lemma window_eq {s} (h : s ≤ 143) (t p) : o_window s t p = mant t p / 2 ^ s % 2 ^ 48 := by
  have a (w : ℕ) (x : ℤ) : (o_mant w t p + 2 ^ 48 * x) / 2 ^ 48 = x := by
    rw [Int.add_mul_ediv_left _ _ (by positivity), Int.ediv_eq_zero_of_lt (by positivity) (mant_lt ..), zero_add]
  have e {n : ℕ} (h : s % 48 ≤ n) : (2 : ℤ) ^ n = 2 ^ (s % 48) * 2 ^ (n - s % 48) := (pow_mul_pow_sub _ h).symm
  have c {n : ℕ} (h : s % 48 ≤ n) (x y : ℤ) : (y + 2 ^ n * x) / 2 ^ (s % 48) = y / 2 ^ (s % 48) + 2 ^ (n - s % 48) * x := by
    rw [e h, mul_assoc, Int.add_mul_ediv_left _ _ (by positivity)]
  have b (x x' y : ℤ) (h : x ≡ x' [ZMOD 2 ^ (s % 48)]) : y / 2 ^ (s % 48) + x % 2 ^ (s % 48) * 2 ^ (48 - s % 48) ≡ (y + 2 ^ 48 * x') / 2 ^ (s % 48) [ZMOD 2 ^ 48] := by
    rw [c (by omega), e (n := 48) (by omega), mul_comm _ x']; /-> ⊢ … ≡ y / 2 ^ (s % 48) + x' * 2 ^ (48 - s % 48) [ZMOD 2 ^ (s % 48) * 2 ^ (48 - s % 48)] -/ exact ((Int.mod_modEq ..).trans h).mul_right'.add_left _
  have k : 2 ^ (47 - s % 48) ≤ 2 ^ 48 := Nat.pow_le_pow_right two_pos (by omega)
  conv_rhs => rw [← Nat.div_add_mod s 48, shift_add, mant]
  --> ⊢ ↑(o_window s t p) = (↑(o_mant 2 t p) + 2 ^ 48 * (↑(o_mant 1 t p) + 2 ^ 48 * (↑(o_mant 0 t p) - 2 ^ 47))) / 2 ^ (48 * (s / 48)) / 2 ^ (s % 48) % 2 ^ 48
  simp only [o_window_eq, o_two, show 281474976710656 = 2 ^ 48 by norm_num, Int.natCast_mod, Nat.cast_add, Int.natCast_div,
    Nat.cast_ite, Nat.cast_mul, Nat.cast_sub k, Nat.cast_pow, Nat.cast_ofNat]
  --> ⊢ (↑(o_mant (2 - s / 48) t p) / 2 ^ (s % 48) + if s < 96 then ↑(o_mant (1 - s / 48) t p) % 2 ^ (s % 48) * 2 ^ (48 - s % 48) else 2 ^ 48 - 2 ^ (47 - s % 48)) % 2 ^ 48 = …
  clear k
  obtain j | j | j : s / 48 = 0 ∨ s / 48 = 1 ∨ s / 48 = 2 := by omega
  · rw [j, if_pos (by omega), mul_zero, pow_zero, Int.ediv_one]
    --> ⊢ (↑(o_mant (2 - 0) t p) / 2 ^ (s % 48) + ↑(o_mant (1 - 0) t p) % 2 ^ (s % 48) * 2 ^ (48 - s % 48)) % 2 ^ 48 = … / 2 ^ (s % 48) % 2 ^ 48
    exact b _ _ _ (by rw [e (n := 48) (by omega), mul_assoc]; /-> ⊢ ↑(o_mant (1 - 0) t p) ≡ ↑(o_mant 1 t p) + 2 ^ (s % 48) * (2 ^ (48 - s % 48) * (↑(o_mant 0 t p) - 2 ^ 47)) [ZMOD 2 ^ (s % 48)] -/ exact (Int.add_mul_emod_self_left ..).symm)
  · rw [j, if_pos (by omega), mul_one, a]
    --> ⊢ (↑(o_mant (2 - 1) t p) / 2 ^ (s % 48) + ↑(o_mant (1 - 1) t p) % 2 ^ (s % 48) * 2 ^ (48 - s % 48)) % 2 ^ 48 = … / 2 ^ (s % 48) % 2 ^ 48
    exact b _ _ _ (by rw [e (n := 47) (by omega)]; /-> ⊢ ↑(o_mant (1 - 1) t p) ≡ ↑(o_mant 0 t p) - 2 ^ (s % 48) * 2 ^ (47 - s % 48) [ZMOD 2 ^ (s % 48)] -/ exact (Int.sub_mul_emod_self_left ..).symm)
  · rw [j, if_neg (by omega), mul_two, shift_add, a, a, sub_eq_add_neg _ (2 ^ 47), ← mul_neg_one, c (by omega)]
    --> ⊢ (↑(o_mant (2 - 2) t p) / 2 ^ (s % 48) + (2 ^ 48 - 2 ^ (47 - s % 48))) % 2 ^ 48 = (↑(o_mant 0 t p) / 2 ^ (s % 48) + 2 ^ (47 - s % 48) * -1) % 2 ^ 48
    exact Int.modEq_iff_dvd.2 ⟨-1, by ring⟩
lemma I0_bits (s g t p) : (if g = 0 then 0 else o_window (min (s + (144 - g)) 143) t p : ℕ) = I0 g t p / 2 ^ s % 2 ^ 48 := by
  unfold I0; split_ifs; /-> h✝ : g = 0  ⊢ ↑0 = 0 / 2 ^ s % 2 ^ 48 -/ simp
  --> h✝ : ¬g = 0  ⊢ ↑(o_window (min (s + (144 - g)) 143) t p) = mant t p / 2 ^ (144 - g) / 2 ^ s % 2 ^ 48
  rw [window_eq (min_le_right ..), ← shift_add, add_comm s]
  --> ⊢ mant t p / 2 ^ min (144 - g + s) 143 % 2 ^ 48 = mant t p / 2 ^ (144 - g + s) % 2 ^ 48
  rcases le_total (144 - g + s) 143 with h | h
  --> h : 144 - g + s ≤ 143
  · rw [min_eq_left h]
  --> h : 143 ≤ 144 - g + s
  · rw [min_eq_right h, shift_top (mant_mem ..) h, shift_top (mant_mem ..) le_rfl]
lemma pairs_eq {r} (h : r < o_D) (l) : o_pairs (l * 512 + r) = pidx l r := by
  unfold o_D at h; /-> h : r < 8 * min o_C 64 -/ simp only [o_pairs, pidx, show (l * 512 + r) / 512 = l ∧ (l * 512 + r) % 512 = r by omega]
lemma pidx_div (l r) : pidx l r / 64 = o_cell (l / 8) (r / 8) := by unfold pidx; /-> ⊢ (64 * o_cell (l / 8) (r / 8) + o_inner (max l r) (min l r) % 64) / 64 = o_cell (l / 8) (r / 8) -/ omega
lemma pidx_odd (l r) : pidx l r / 32 % 2 = (l + r) % 2 := by
  have e (a b c d e) (_ : b < 2 ∧ c < 2 ∧ d < 4 ∧ e < 4) : (64 * a + (b * 32 + c * 16 + d * 4 + e) % 64) / 32 % 2 = b := by omega
  rw [pidx, o_inner, max_add_min, e]; /-> ⊢ (l + r) % 2 < 2 ∧ max l r % 2 < 2 ∧ max l r / 2 % 4 < 4 ∧ min l r / 2 % 4 < 4 -/ omega
lemma mag_tag (l u r d) : min (o_tag l u r d % 256) 144 = mag l u r d := by
  have e (l) : 8 * (l / 8) < o_D ↔ l < o_D := by unfold o_D; /-> ⊢ 8 * (l / 8) < 8 * min o_C 64 ↔ l < 8 * min o_C 64 -/ omega
  simp +contextual only [o_tag_eq, mag, o_mag, o_mag0_eq, ← Nat.mul_max_mul_left, max_lt_iff, e, pairs_eq, pidx_div]
  --> ⊢ min ((if ((l < o_D ∧ r < o_D) ∧ u < o_D ∧ d < o_D) ∧ (l + u + r + d) % 2 = 0 then o_desc (o_cell (o_cell (l / 8) (r / 8)) (o_cell (u / 8) (d / 8))) else 0) % 256) 144 = if (l + u + r + d) % 2 = 0 then if (l < o_D ∧ r < o_D) ∧ u < o_D ∧ d < o_D then min (o_desc (o_cell (o_cell (l / 8) (r / 8)) (o_cell (u / 8) (d / 8))) % 256) 144 else 0 else 0
  split_ifs <;> first | rfl | tauto
lemma bits_eq (s l u r d) : o_bits s l u r d = I l u r d / 2 ^ s % 2 ^ 48 := by simp only [o_bits, mag_tag]; /-> ⊢ ↑(if mag l u r d = 0 then 0 else o_window (min (s + (144 - mag l u r d)) 143) (o_tag l u r d) (o_spot l u r d)) = I l u r d / 2 ^ s % 2 ^ 48 -/ apply I0_bits

lemma mag_le (l u r d) : o_mag l u r d ≤ 144 := by simp only [o_mag, o_mag0_eq]; /-> ⊢ (if 8 * max (max l r) (max u d) < o_D then min (o_desc (o_cell (o_cell l r) (o_cell u d)) % 256) 144 else 0) ≤ 144 -/ split_ifs <;> omega
lemma mag_tile (l u r d) : mag l u r d ≤ o_mag (l / 8) (u / 8) (r / 8) (d / 8) := by unfold mag; /-> ⊢ (if (l + u + r + d) % 2 = 0 then … else 0) ≤ o_mag (l / 8) (u / 8) (r / 8) (d / 8) -/ split_ifs <;> omega
lemma I0_mem {g n} (h : g ≤ n) (t p) : -2 ^ n ≤ 2 * I0 g t p ∧ 2 * I0 g t p < 2 ^ n := by
  have a : (2 : ℤ) * 2 ^ 143 ≤ 2 ^ n * 2 ^ (144 - g) := by
    rw [← pow_add, ← pow_succ']; /-> ⊢ 2 ^ (143 + 1) ≤ 2 ^ (n + (144 - g)) -/ exact pow_le_pow_right₀ one_le_two (by omega)
  unfold I0; split_ifs; /-> h✝ : g = 0  ⊢ -2 ^ n ≤ 2 * 0 ∧ 2 * 0 < 2 ^ n -/ simp
  --> h✝ : ¬g = 0  ⊢ -2 ^ n ≤ 2 * (mant t p / 2 ^ (144 - g)) ∧ 2 * (mant t p / 2 ^ (144 - g)) < 2 ^ n
  obtain ⟨n, rfl⟩ : ∃ m, n = m + 1 := ⟨n - 1, by omega⟩
  --> ⊢ -2 ^ (n + 1) ≤ 2 * (mant t p / 2 ^ (144 - g)) ∧ 2 * (mant t p / 2 ^ (144 - g)) < 2 ^ (n + 1)
  have b := mant_mem t p
  --> b : -2 ^ 143 ≤ mant t p ∧ mant t p < 2 ^ 143
  rw [pow_succ' 2 n] at a ⊢
  --> a : 2 * 2 ^ 143 ≤ 2 * 2 ^ n * 2 ^ (144 - g)
  --> ⊢ -(2 * 2 ^ n) ≤ 2 * (mant t p / 2 ^ (144 - g)) ∧ 2 * (mant t p / 2 ^ (144 - g)) < 2 * 2 ^ n
  rw [← mul_neg, mul_le_mul_iff_right₀ two_pos, mul_lt_mul_iff_right₀ two_pos, Int.le_ediv_iff_mul_le (by positivity), Int.ediv_lt_iff_lt_mul (by positivity)]
  --> ⊢ -2 ^ n * 2 ^ (144 - g) ≤ mant t p ∧ mant t p < 2 ^ n * 2 ^ (144 - g)
  constructor <;> linarith
lemma I_mem {l u r d n} (h : mag l u r d ≤ n) : -2 ^ n ≤ 2 * I l u r d ∧ 2 * I l u r d < 2 ^ n := I0_mem h ..
lemma word_lt (w l u r d) : o_T w l u r d < 2 ^ 48 := Nat.mod_lt _ (by norm_num)
lemma T_eq (l u r d) : T l u r d = I l u r d / 2 ^ 140 := by
  have a := I_mem ((mag_tile l u r d).trans (mag_le ..))
  --> a : -2 ^ 144 ≤ 2 * I l u r d ∧ 2 * I l u r d < 2 ^ 144
  have e (w : ℕ) : o_T w l u r d = (I l u r d / 2 ^ (96 - 48 * w) + if w = 0 then 2 ^ 47 else 0) % 2 ^ 48 := by simp [o_T, bits_eq]
  have : (o_T 0 l u r d * 2 ^ 96 + o_T 1 l u r d * 2 ^ 48 + o_T 2 l u r d - 2 ^ 143 : ℤ) = I l u r d := by
    simp only [e]; clear e; generalize I l u r d = x at *; norm_num at *; /-> x : ℤ;  a : -22300745198530623141535718272648361505980416 ≤ 2 * x ∧ 2 * x < 22300745198530623141535718272648361505980416  ⊢ (x / 79228162514264337593543950336 + 140737488355328) % 281474976710656 * 79228162514264337593543950336 + x / 281474976710656 % 281474976710656 * 281474976710656 + x % 281474976710656 - 11150372599265311570767859136324180752990208 = x -/ omega
  rw [← this, T, wide]; /-> ⊢ (↑(o_T 0 l u r d) * 2 ^ 96 + ↑(o_T 1 l u r d) * 2 ^ 48 + ↑(o_T 2 l u r d) - 2 ^ 143) / 2 ^ 140 = ↑(↑(o_T 0 l u r d) * 2 ^ 96 + ↑(o_T 1 l u r d) * 2 ^ 48 + ↑(o_T 2 l u r d) - 2 ^ 143) / 2 ^ 140 -/ simp only [Int.cast_sub, Int.cast_add, Int.cast_mul, Int.cast_pow, Int.cast_natCast, Int.cast_ofNat]
lemma T_le (l u r d) : |T l u r d| ≤ 2 ^ o_mag (l / 8) (u / 8) (r / 8) (d / 8) / 2 ^ 141 := by
  have a := I_mem (mag_tile l u r d)
  --> a : -2 ^ o_mag (l / 8) (u / 8) (r / 8) (d / 8) ≤ 2 * I l u r d ∧ 2 * I l u r d < 2 ^ o_mag (l / 8) (u / 8) (r / 8) (d / 8)
  rify at a; rw [T_eq, abs_le]; /-> a : … ≤ 2 * ↑(I l u r d) ∧ 2 * ↑(I l u r d) < …  ⊢ -(… / 2 ^ 141) ≤ ↑(I l u r d) / 2 ^ 140 ∧ ↑(I l u r d) / 2 ^ 140 ≤ 2 ^ o_mag (l / 8) (u / 8) (r / 8) (d / 8) / 2 ^ 141 -/ constructor <;> linarith

lemma mag_out {l u r d} (h : o_D ≤ l ∨ o_D ≤ u ∨ o_D ≤ r ∨ o_D ≤ d) : o_mag (l / 8) (u / 8) (r / 8) (d / 8) = 0 :=
  if_neg (by simp only [← Nat.mul_max_mul_left, max_lt_iff, o_D] at *; /-> h : 8 * min o_C 64 ≤ l ∨ 8 * min o_C 64 ≤ u ∨ 8 * min o_C 64 ≤ r ∨ 8 * min o_C 64 ≤ d  ⊢ ¬((8 * (l / 8) < 8 * min o_C 64 ∧ 8 * (r / 8) < 8 * min o_C 64) ∧ 8 * (u / 8) < 8 * min o_C 64 ∧ 8 * (d / 8) < 8 * min o_C 64) -/ omega)
lemma I_zero {l u r d} (h : (l + u + r + d) % 2 = 1 ∨ o_mag (l / 8) (u / 8) (r / 8) (d / 8) = 0) : I l u r d = 0 :=
  if_pos (by rcases h with h | h <;> simp [mag, h])
lemma word_zero {l u r d} (h : (l + u + r + d) % 2 = 1 ∨ o_mag (l / 8) (u / 8) (r / 8) (d / 8) = 0) (w) :
    o_T w l u r d = if w = 0 then 140737488355328 else 0 := by zify [o_T, bits_eq, I_zero h]; /-> ⊢ (0 / 2 ^ (96 - 48 * w) % 2 ^ 48 + if ↑w = 0 then 140737488355328 else 0) % 281474976710656 = if ↑w = 0 then 140737488355328 else 0 -/ split_ifs <;> simp
lemma T_zero {l u r d} (h : (l + u + r + d) % 2 = 1 ∨ o_mag (l / 8) (u / 8) (r / 8) (d / 8) = 0) : T l u r d = 0 := by
  norm_num [T, word_zero h, wide]
lemma T_out {l u r d} (h : o_D ≤ l ∨ o_D ≤ u ∨ o_D ≤ r ∨ o_D ≤ d) : T l u r d = 0 :=
  T_zero (.inr (mag_out h))
lemma I_eq (l u r d) : I l u r d = if max (max l r) (max u d) < o_D then I2 (pidx l r) (pidx u d) else 0 := by
  simp only [max_lt_iff, I2, pidx_odd]; split_ifs with a b
  --> a : (l < o_D ∧ r < o_D) ∧ u < o_D ∧ d < o_D;  b : (l + r) % 2 = (u + d) % 2
  --> ⊢ I l u r d = I0 (o_mag0 (pidx l r / 64) (pidx u d / 64)) (o_desc (o_cell (pidx l r / 64) (pidx u d / 64))) (o_place (pidx l r) (pidx u d))
  · simp only [I, ← mag_tag, o_tag_eq, o_spot_eq, o_mag0_eq, max_lt_iff, a, pairs_eq, show (l + u + r + d) % 2 = 0 by omega, and_self, if_true]
  --> a : (l < o_D ∧ r < o_D) ∧ u < o_D ∧ d < o_D;  b : ¬(l + r) % 2 = (u + d) % 2  ⊢ I l u r d = 0
  exacts [I_zero (.inl (by omega)), I_zero (.inr (mag_out (by omega)))]
lemma w_nonneg (t g s) : 0 ≤ o_w t g s := by unfold o_w; /-> ⊢ 0 ≤ ↑(if s < 2 * o_wm t g then 1 else 0) / 2 ^ o_k t g s -/ positivity

variable (f : Facts_otab)
include f
lemma I_flip (l u r d) : I l u r d = I r u l d := by simp only [I_eq, pidx, o_cell, max_comm l, min_comm l, max_comm (l / 8), min_comm (l / 8)]
lemma I_diag (l u r d) : I l u r d = I u l d r := by
  rw [I_eq, I_eq, max_comm]; generalize pidx l r = p
  --> p : ℕ
  --> ⊢ (if max (max u d) (max l r) < o_D then I2 p (pidx u d) else 0) = if max (max u d) (max l r) < o_D then I2 (pidx u d) p else 0
  simp only [I2, o_mag0_eq, o_cell, o_place, max_comm p, min_comm p, max_comm (p / 64), min_comm (p / 64), eq_comm (a := p / 32 % 2)]
lemma T_flip (l u r d) : T l u r d = T r u l d := by rw [T_eq, T_eq, I_flip f]
lemma T_diag (l u r d) : T l u r d = T u l d r := by rw [T_eq, T_eq, I_diag f]
lemma err_nonneg {t} (h : t < o_tests) : 0 ≤ o_err t := f.nonneg t h

end
end Ot

end

section -- Spec.Input


/-! What the low-precision components may assume about `t`, besides `t.Wf`. The parity of a state is its index mod 2. -/
namespace Sp
open Finset Numerics

noncomputable def unfix (n : ℕ) : ℝ := (n - 2 ^ 46) / 2 ^ 40

structure Net.HasO (t : Net) : Prop where
  le : o_Dlo ≤ t.N
  J : ∀ s < o_Dlo, t.J s = sgn (o_neg s)
  fix : ∀ l < o_Dlo, ∀ u < o_Dlo, ∀ r < o_Dlo, ∀ d < o_Dlo, |t.O l u r d - unfix (o_fix l u r d)| ≤ 1 / 2 ^ 36
  odd : ∀ l < o_Dlo, ∀ u < o_Dlo, ∀ r < o_Dlo, ∀ d < o_Dlo, (l + u + r + d) % 2 = 1 → o_fix l u r d = 2 ^ 46
  tail : ∑ l ∈ Ico o_Dlo t.N, (t.sL fun u => t.sL fun r => t.sL fun d => t.O l u r d ^ 2) ≤ o_tail ^ 2

end Sp

end

section -- Fi.Product

/-! The part of a product that its terms miss. -/
namespace Fi
noncomputable section
open Finset Numerics


seal f_el f_w0 f_w1 f_w2 f_w3 f_w4 f_w7 f_w8 f_wa f_wb f_wo f_desc f_tile f_strip f_ins0 f_ins1 f_S f_zrow f_local f_ready f_b0 f_find f_pw f_lg f_perm f_op f_info f_dim f_nlay f_st_of f_ps f_gid f_part f_half
abbrev Val := Idx → Idx → ℝ
def mid (M : ℕ → ℕ) (n : ℕ) : Val := fun r c => let i := pos (f_rs n) r; Mid M n (f_st_of i) (i - f_st (f_st_of i), pos (f_ks n) c)
def onRow (F : Val) (I : ℕ) (p : ℕ × ℕ) : ℝ := F (idx (f_st I + p.1)) (idx p.2)
/-- The first layer of a strip is the error, and the last is the total. -/
def LL (M : ℕ → ℕ) (F : ℕ → Val) (n I l : ℕ) (p : ℕ × ℕ) : ℝ := if l = f_strip n I then onRow (F n) I p - Mid M n I p else
  if l = f_tot (f_strip n I) then onRow (F n) I p else lay M n l p
structure Good (M D : ℕ → ℕ) (F : ℕ → Val) (n I : ℕ) : Prop extends Row M n I where
  le : ∀ l ∈ lays n I, ∀ g ∈ wide l, nm (tile I g) (LL M F n I l) ≤ f_V (f_result.get D (f_at l g))

variable {n I g l i x a b m A B IA IB : ℕ} {M D : ℕ → ℕ} {F : ℕ → Val}
lemma lt_tot (s) : s < f_tot s := by unfold f_tot; /-> ⊢ s < s + f_nl s + 1 -/ omega
lemma LL_real (h : f_strip n I < l ∧ l < f_tot (f_strip n I)) : LL M F n I l = lay M n l := funext fun _ => (if_neg h.1.ne').trans (if_neg h.2.ne)
lemma LL_tot (p) : LL M F n I (f_tot (f_strip n I)) p = LL M F n I (f_strip n I) p + Mid M n I p := by simp [LL, (lt_tot _).ne']
lemma Row.out (r : Row M n I) (hg : g ∈ grs (f_ks n)) (h : g ∉ wide l) (hx : x ∈ grp g) : LL M F n I l (i, x) = 0 := by
  have := not_or.1 fun e => h ((r.full e).2 ▸ hg)
  --> this : ¬l = f_strip n I ∧ ¬l = f_tot (f_strip n I)
  simp only [LL, lay, this, grp_iff hx, h, reduceIte]
lemma view_eq (M) : F n (idx (f_st I + i)) (idx x) = LL M F n I (f_tot (f_strip n I)) (i, x) := by simp [LL, onRow, (lt_tot _).ne']
lemma Row.mid_on (r : Row M n I) {M'} (e : Agree (4 * f_b1 n) M' M) (hg : g ∈ grs (f_ks n)) (hi : i < f_sz I) (hx : x ∈ grp g) : onRow (mid M' n) I (i, x) = Mid M n I (i, x) := by
  obtain ⟨p, q, -⟩ := boxes r.f r.lt
  --> p : f_rs n < f_nsp;  q : f_ks n < f_nsp
  simp only [onRow, mid, member r.f p r.mem (add_mem_grp hi), member r.f q hg hx, Nat.add_sub_cancel_left]
  --> ⊢ Mid M' n I (i, x) = Mid M n I (i, x)
  refine sum_congr rfl fun l h => ite_congr rfl (fun m => ?_) fun _ => rfl
  --> l : ℕ;  h : l ∈ Ico (f_strip n I + 1) (f_tot (f_strip n I))
  --> m : (i, x).2 ∈ Ico (f_st (f_g0 l)) (f_st (f_g1 l))
  --> ⊢ (↑(dg M' n (8 * f_row l (i, x).1 + (i, x).2)) - 2 ^ 25) * E (f_ex l) = (↑(dg M n (8 * f_row l (i, x).1 + (i, x).2)) - 2 ^ 25) * E (f_ex l)
  have := mem_Ico.1 (r.place (mem_Ico.1 h) hi ((grp_iff hx).1 m) hx)
  --> this : f_b0 n ≤ (8 * f_row l i + x) / 2 / 4 ∧ (8 * f_row l i + x) / 2 / 4 < f_b1 n
  simp only [dg, mA]; /-> ⊢ (↑(f_digit (if n < f_nst then f_S ((8 * f_row l i + x) / 2) else M' ((8 * f_row l i + x) / 2)) (8 * f_row l i + x + f_swap n)) - 2 ^ 25) * E (f_ex l) = (↑(f_digit (if n < f_nst then f_S ((8 * f_row l i + x) / 2) else M ((8 * f_row l i + x) / 2)) (8 * f_row l i + x + f_swap n)) - 2 ^ 25) * E (f_ex l) -/ rw [e _ (by omega)]
lemma view_sum (M F) (h : f_view A I a m = 1) :
    Ico a (a + m) ⊆ lays A I ∧ ∀ p, LL M F A I (f_tot (f_strip A I)) p = ∑ l ∈ Ico a (a + m), LL M F A I l p := by
  have t := lt_tot (f_strip A I)
  --> t : f_strip A I < f_tot (f_strip A I)
  obtain ⟨rfl, rfl⟩ | ⟨rfl, h⟩ := ok.1 h
  --> h : f_view A I (f_tot (f_strip A I)) 1 = 1
  --> ⊢ Ico (f_tot (f_strip A I)) (f_tot (f_strip A I) + 1) ⊆ lays A I ∧ ∀ (p : ℕ × ℕ), LL M F A I (f_tot (f_strip A I)) p = ∑ l ∈ Ico (f_tot (f_strip A I)) (f_tot (f_strip A I) + 1), LL M F A I l p
  · exact ⟨by apply Ico_subset_Ico <;> omega, by simp⟩
  --> h✝ : f_view A I (f_strip A I) m = 1;  h : f_strip A I + m = f_tot (f_strip A I)
  --> ⊢ Ico (f_strip A I) (f_strip A I + m) ⊆ lays A I ∧ ∀ (p : ℕ × ℕ), LL M F A I (f_tot (f_strip A I)) p = ∑ l ∈ Ico (f_strip A I) (f_strip A I + m), LL M F A I l p
  refine ⟨Ico_subset_Ico (by omega) (by omega), fun p => ?_⟩
  --> p : ℕ × ℕ
  rw [h, LL_tot, Mid, ← sum_congr rfl fun l h => congrFun (LL_real (F := F) (mem_Ico.1 h)) p, sum_eq_sum_Ico_succ_bot t]

def covered (k : ℕ) : Finset ℕ := if k = 0 then ∅ else blk (k - 1)
lemma meet_eq (z ref) : f_norm.meet D z a (f_w1 a) b (f_w1 b) ref = ∑ g ∈ wide a ∩ wide b, if f_cover z a b ≠ 0 ∧
    g ∈ Ico (f_c0 (f_cover z a b - 1)) (f_c1 (f_cover z a b - 1)) then 0 else f_pw (f_result.get D (f_at a g) + f_result.get D (f_at b g) - ref) := by
  simp only [f_norm.meet, ← f_g0_back, ← f_g1_back, Ico_inter_Ico, sum_Ico_eq_sum_range]
  --> ⊢ (if min (f_g1 a) (f_g1 b) ≤ max (f_g0 a) (f_g0 b) then 0 else f_norm.pair D a b (max (f_g0 a) (f_g0 b)) (min (f_g1 a) (f_g1 b)) (f_cover z a b) ref) = ∑ k ∈ range (min (f_g1 a) (f_g1 b) - max (f_g0 a) (f_g0 b)), if f_cover z a b ≠ 0 ∧ max (f_g0 a) (f_g0 b) + k ∈ … then 0 else f_pw (f_result.get D (f_at a (max (f_g0 a) (f_g0 b) + k)) + f_result.get D (f_at b (max (f_g0 a) (f_g0 b) + k)) - ref)
  split; /-> h✝ : min (f_g1 a) (f_g1 b) ≤ max (f_g0 a) (f_g0 b)  ⊢ 0 = ∑ k ∈ range (min (f_g1 a) (f_g1 b) - max (f_g0 a) (f_g0 b)), if f_cover z a b ≠ 0 ∧ max (f_g0 a) (f_g0 b) + k ∈ Ico (f_c0 (f_cover z a b - 1)) (f_c1 (f_cover z a b - 1)) then 0 else f_pw (f_result.get D (f_at a (max (f_g0 a) (f_g0 b) + k)) + f_result.get D (f_at b (max (f_g0 a) (f_g0 b) + k)) - ref) -/ simp only [Nat.sub_eq_zero_of_le ‹_›, sum_range_zero]
  --> h✝ : ¬min (f_g1 a) (f_g1 b) ≤ max (f_g0 a) (f_g0 b)
  --> ⊢ f_norm.pair D a b (max (f_g0 a) (f_g0 b)) (min (f_g1 a) (f_g1 b)) (f_cover z a b) ref = ∑ k ∈ range (min (f_g1 a) (f_g1 b) - max (f_g0 a) (f_g0 b)), if f_cover z a b ≠ 0 ∧ max (f_g0 a) (f_g0 b) + k ∈ Ico (f_c0 (f_cover z a b - 1)) (f_c1 (f_cover z a b - 1)) then 0 else f_pw (f_result.get D (f_at a (max (f_g0 a) (f_g0 b) + k)) + f_result.get D (f_at b (max (f_g0 a) (f_g0 b) + k)) - ref)
  refine (ite_eq_right_iff.2 fun h => sum_congr rfl fun g l => if_congr .rfl rfl ?_).trans (sum_congr rfl fun g _ => if_congr (by rw [mem_Ico]; split <;> omega) rfl ?_)
  --> h : f_at a (max (f_g0 a) (f_g0 b)) + (min (f_g1 a) (f_g1 b) - max (f_g0 a) (f_g0 b)) ≤ f_ns ∧ f_ns ≤ f_at b (max (f_g0 a) (f_g0 b))
  --> g : ℕ;  l : g ∈ range (min (f_g1 a) (f_g1 b) - max (f_g0 a) (f_g0 b))
  --> ⊢ f_pw (f_NS (f_at a (max (f_g0 a) (f_g0 b)) + g) + D (f_at b (max (f_g0 a) (f_g0 b)) - f_ns + g) - ref) = f_pw (((if f_at a (max (f_g0 a) (f_g0 b)) + g < f_ns then f_NS (f_at a (max (f_g0 a) (f_g0 b)) + g) else D (f_at a (max (f_g0 a) (f_g0 b)) + g - f_ns)) + if f_at b (max (f_g0 a) (f_g0 b)) + g < f_ns then f_NS (f_at b (max (f_g0 a) (f_g0 b)) + g) else D (f_at b (max (f_g0 a) (f_g0 b)) + g - f_ns)) - ref)
  · rw [mem_range] at l; /-> l : g < min (f_g1 a) (f_g1 b) - max (f_g0 a) (f_g0 b) -/ rw [if_pos (by omega), if_neg (by omega), Nat.sub_add_comm h.2]
  --> g : ℕ;  x✝ : g ∈ range (min (f_g1 a) (f_g1 b) - max (f_g0 a) (f_g0 b))  ⊢ (long)
  unfold f_result.get f_at; rw [Nat.sub_add_comm (le_max_left ..), Nat.sub_add_comm (le_max_right ..), add_assoc, add_assoc]
lemma meet_le (p : Good M D F A IA) (q : Good M D F B IB) (e : f_ks A = f_ks B) (ha : a ∈ lays A IA) (hb : b ∈ lays B IB) (z ref) :
    nm (range (f_sz IA) ×ˢ range (f_sz IB)) (fun p => ∑ g ∈ grs (f_ks A), ∑ x ∈ grp g \ covered (f_cover z a b), LL M F A IA a (p.1, x) * LL M F B IB b (p.2, x)) ≤
      f_V ref * f_norm.meet D z a (f_w1 a) b (f_w1 b) (ref + 16384) := by
  rw [meet_eq, Nat.cast_sum, mul_sum]
  --> ⊢ … ≤ ∑ i ∈ wide a ∩ wide b, f_V ref * ↑(if f_cover z a b ≠ 0 ∧ i ∈ Ico (f_c0 (f_cover z a b - 1)) (f_c1 (f_cover z a b - 1)) then 0 else f_pw (f_result.get D (f_at a i) + f_result.get D (f_at b i) - (ref + 16384)))
  refine (nm_congr fun i _ => ?_).trans_le (nm_sum (f := fun g p => ∑ x ∈ grp g \ covered (f_cover z a b), LL M F A IA a (p.1, x) * LL M F B IB b (p.2, x)) fun g hg => ?_)
  --> i : ℕ × ℕ;  x✝ : i ∈ range (f_sz IA) ×ˢ range (f_sz IB)
  --> ⊢ ∑ g ∈ grs (f_ks A), ∑ x ∈ grp g \ covered (f_cover z a b), LL M F A IA a (i.1, x) * LL M F B IB b (i.2, x) = ∑ j ∈ wide a ∩ wide b, ∑ x ∈ grp j \ covered (f_cover z a b), LL M F A IA a (i.1, x) * LL M F B IB b (i.2, x)
  · refine (sum_subset (inter_subset_left.trans (p.sub ha)) fun g hg o => sum_eq_zero fun x hx => mul_eq_zero.2 ?_).symm
    --> g : ℕ;  hg : g ∈ grs (f_ks A);  o : g ∉ wide a ∩ wide b;  x : ℕ
    --> hx : x ∈ grp g \ covered (f_cover z a b)  ⊢ LL M F A IA a (i.1, x) = 0 ∨ LL M F B IB b (i.2, x) = 0
    exact (not_and_or.1 (mem_inter.not.1 o)).imp (p.out hg · (sdiff_subset hx)) (q.out (e ▸ hg) · (sdiff_subset hx))
  --> g : ℕ;  hg : g ∈ wide a ∩ wide b
  --> ⊢ (nm … fun p => …) ≤ f_V ref * ↑(if f_cover z a b ≠ 0 ∧ g ∈ … then 0 else f_pw (f_result.get D (f_at a g) + f_result.get D (f_at b g) - (ref + 16384)))
  rw [mem_inter] at hg; split_ifs with h
  --> hg : g ∈ wide a ∧ g ∈ wide b
  --> h : f_cover z a b ≠ 0 ∧ g ∈ Ico (f_c0 (f_cover z a b - 1)) (f_c1 (f_cover z a b - 1))
  --> ⊢ … ≤ f_V ref * ↑0
  · rw [sdiff_eq_empty_iff_subset.2 fun x hx => ?_]; /-> ⊢ (nm … fun p => ∑ x ∈ ∅, …) ≤ f_V ref * ↑0 -/ simp [nm_zero]
    --> x : ℕ;  hx : x ∈ grp g  ⊢ x ∈ covered (f_cover z a b)
    have := mem_Ico.1 ((grp_iff hx).2 h.2)
    --> this : f_st (f_c0 (f_cover z a b - 1)) ≤ x ∧ x < f_st (f_c1 (f_cover z a b - 1))
    rw [covered, if_neg h.1, blk, mem_Ico, f_y0, f_y1]; /-> ⊢ 8 * (f_st (f_c0 (f_cover z a b - 1)) / 8) ≤ x ∧ x < 8 * ((f_st (f_c1 (f_cover z a b - 1)) + 7) / 8) -/ omega
  --> hg : g ∈ wide a ∧ g ∈ wide b
  --> h : ¬(f_cover z a b ≠ 0 ∧ g ∈ Ico (f_c0 (f_cover z a b - 1)) (f_c1 (f_cover z a b - 1)))
  --> ⊢ … ≤ f_V ref * ↑(f_pw …)
  · exact (nm_mul sdiff_subset (p.le a ha g hg.1) (q.le b hb g hg.2)).trans (V_mul p.f ..)

lemma product_le {top u z} (p : Good M D F A IA) (q : Good M D F B IB) (e : f_ks A = f_ks B) (h : f_product top u A IA B IB z = 1) (ref) :
    nm (range (f_sz IA) ×ˢ range (f_sz IB)) (fun p => ∑ k ∈ cols A, F A (idx (f_st IA + p.1)) k * F B (idx (f_st IB + p.2)) k -
      ∑ k ∈ Ico (f_rank z) (f_rank (z + 1)), ∑ x ∈ blk k, lay M A (f_pa k) (p.1, x) * lay M B (f_pb k) (p.2, x)) ≤
      f_V ref * f_norm.product D z (f_w0 z) (ref + 16384) := by
  obtain ⟨va, vb, t⟩ := ok.1 h
  --> va : f_view A IA (f_fa z) (f_ca z) = 1;  vb : f_view B IB (f_fb z) (f_cb z) = 1
  --> t : ∀ k < f_rank (z + 1) - f_rank z, f_term top u A IA B IB z (f_rank z + k) = 1
  replace va := view_sum M F va; replace vb := view_sum M F vb
  --> va : Ico (f_fa z) (f_fa z + f_ca z) ⊆ lays A IA ∧ ∀ (p : ℕ × ℕ), LL M F A IA (f_tot (f_strip A IA)) p = ∑ l ∈ Ico (f_fa z) (f_fa z + f_ca z), LL M F A IA l p
  --> vb : Ico (f_fb z) (f_fb z + f_cb z) ⊆ lays B IB ∧ ∀ (p : ℕ × ℕ), LL M F B IB (f_tot (f_strip B IB)) p = ∑ l ∈ Ico (f_fb z) (f_fb z + f_cb z), LL M F B IB l p
  refine (nm_congr fun i hi => ?_).trans_le ((nm_sum fun a ha => nm_sum fun b hb => meet_le p q e (va.1 ha) (vb.1 hb) z ref).trans_eq ?_)
  swap; simp only [sum_Ico_eq_sum_range, Nat.add_sub_cancel_left, ← mul_sum, ← Nat.cast_sum]; /-> ⊢ f_V ref * ↑(∑ x ∈ range (f_ca z), ∑ x_1 ∈ range (f_cb z), f_norm.meet D z (f_fa z + x) (f_w1 (f_fa z + x)) (f_fb z + x_1) (f_w1 (f_fb z + x_1)) (ref + 16384)) = … -/ rfl
  --> i : ℕ × ℕ;  hi : i ∈ range (f_sz IA) ×ˢ range (f_sz IB)
  --> ⊢ ∑ k ∈ cols A, F A (idx (f_st IA + i.1)) k * F B (idx (f_st IB + i.2)) k - ∑ k ∈ Ico (f_rank z) (f_rank (z + 1)), ∑ x ∈ blk k, lay M A (f_pa k) (i.1, x) * lay M B (f_pb k) (i.2, x) = ∑ j ∈ Ico (f_fa z) (f_fa z + f_ca z), ∑ j_1 ∈ Ico (f_fb z) (f_fb z + f_cb z), ∑ g ∈ grs (f_ks A), ∑ x ∈ grp g \ covered (f_cover z j j_1), LL M F A IA j (i.1, x) * LL M F B IB j_1 (i.2, x)
  obtain ⟨-, s, -, c⟩ := boxes p.f p.lt
  --> s : f_ks A < f_nsp;  c : cols A = box (f_len (f_ks A))
  simp only [mem_product, mem_range] at hi
  --> hi : i.1 < f_sz IA ∧ i.2 < f_sz IB
  rw [c, sum_box p.f s, sum_congr rfl fun g hg => sum_congr rfl fun x hx => by rw [view_eq (F := F) M, view_eq (F := F) M, va.2, vb.2, sum_mul_sum]]
  --> ⊢ ∑ g ∈ grs (f_ks A), ∑ x ∈ grp g, ∑ i_1 ∈ Ico (f_fa z) (f_fa z + f_ca z), ∑ j ∈ Ico (f_fb z) (f_fb z + f_cb z), LL M F A IA i_1 (i.1, x) * LL M F B IB j (i.2, x) - … = …
  have d (s t : Finset ℕ) (f : ℕ → ℝ) : ∑ x ∈ s \ t, f x = ∑ x ∈ s, (f x - if x ∈ t then f x else 0) := by simp [← sum_inter_add_sum_sdiff s t f]
  simp only [d, sum_sub_distrib, sum_groups st_mono]; refine congrArg₂ _ sum_comm_cycle.symm ?_
  --> ⊢ … = ∑ x ∈ Ico (f_fa z) (f_fa z + f_ca z), ∑ x_1 ∈ Ico (f_fb z) (f_fb z + f_cb z), ∑ x_2 ∈ Ico (f_st (f_ga (f_ks A))) (f_st (f_gb (f_ks A))), if x_2 ∈ covered (f_cover z x x_1) then LL M F A IA x (i.1, x_2) * LL M F B IB x_1 (i.2, x_2) else 0
  replace t {k} (h : k ∈ _) := ok.1 (span (P := (f_term top u A IA B IB z · = 1)) t h)
  --> t : ∀ {k : ℕ}, k ∈ Ico (f_rank z) (f_rank (z + 1)) → f_covers A IA (f_pa k) k (f_fa z) (f_ca z) (f_da k) (f_sa k) (f_oa k) top = 1 ∧ f_covers B IB (f_pb k) k (f_fb z) (f_cb z) (f_db k) (f_sb k) (f_ob k) top = 1 ∧ f_find z (f_pa k) (f_pb k) = k ∧ f_y0 (f_c0 k) + f_dm k = f_y1 (f_c1 k) ∧ f_ds k + u + 194 = f_ex (f_pa k) + f_ex (f_pb k) ∧ (f_dk k = if A < f_nst then 0 else 1) ∧ f_nst ≤ B
  have cv {k} (h : k ∈ Ico (f_rank z) (f_rank (z + 1))) : f_cover z (f_pa k) (f_pb k) = k + 1 := by
    have := mem_Ico.1 h; rw [f_cover, if_neg]; /-> this : f_rank z ≤ k ∧ k < f_rank (z + 1)  ⊢ (fun k_1 => if f_rank z ≤ k_1 ∧ k_1 < f_rank (z + 1) ∧ f_pa k_1 = f_pa k ∧ f_pb k_1 = f_pb k then k_1 + 1 else 0) (f_find z (f_pa k) (f_pb k)) = k + 1 -/ simp [(t h).2.2.1, this]
    --> this : f_rank z ≤ k ∧ k < f_rank (z + 1)  ⊢ ¬f_act z = 0
    rw [f_rank.eq_def (z + 1), if_neg z.succ_ne_zero, Nat.add_sub_cancel, f_rank_one] at this; /-> this : f_rank z ≤ k ∧ k < f_rank z + f_act z -/ omega
  rw [← sum_product']
  --> ⊢ … = ∑ x ∈ Ico (f_fa z) (f_fa z + f_ca z) ×ˢ Ico (f_fb z) (f_fb z + f_cb z), ∑ x_1 ∈ …, if x_1 ∈ covered (f_cover z x.1 x.2) then LL M F A IA x.1 (i.1, x_1) * LL M F B IB x.2 (i.2, x_1) else 0
  refine sum_of_injOn (fun k => (f_pa k, f_pb k)) (fun k h k' h' e => ?_) (fun k h => ?_) (fun x _ o => ?_) fun k h => ?_
  --> k : ℕ;  h : k ∈ ↑(Ico (f_rank z) (f_rank (z + 1)));  k' : ℕ
  --> h' : k' ∈ ↑(Ico (f_rank z) (f_rank (z + 1)))
  --> e : (fun k => (f_pa k, f_pb k)) k = (fun k => (f_pa k, f_pb k)) k'  ⊢ k = k'
  · rw [← (t h).2.2.1, ← (t h').2.2.1, (Prod.mk.inj e).1, (Prod.mk.inj e).2]
  --> k : ℕ;  h : k ∈ ↑(Ico (f_rank z) (f_rank (z + 1)))
  --> ⊢ (fun k => (f_pa k, f_pb k)) k ∈ ↑(Ico (f_fa z) (f_fa z + f_ca z) ×ˢ Ico (f_fb z) (f_fb z + f_cb z))
  · simp [ok.1 (t h).1, ok.1 (t h).2.1]
  --> x : ℕ × ℕ;  x✝ : x ∈ Ico (f_fa z) (f_fa z + f_ca z) ×ˢ Ico (f_fb z) (f_fb z + f_cb z)
  --> o : x ∉ (fun k => (f_pa k, f_pb k)) '' ↑(Ico (f_rank z) (f_rank (z + 1)))  ⊢ (∑ x_1 ∈ …, …) = 0
  · rw [show f_cover z _ _ = 0 from ite_eq_left_iff.2 fun _ => if_neg fun h => o ⟨_, mem_Ico.2 ⟨h.1, h.2.1⟩, Prod.ext h.2.2.1 h.2.2.2⟩]; /-> ⊢ (∑ x_1 ∈ …, if x_1 ∈ covered 0 then … else 0) = 0 -/ simp [covered]
  --> k : ℕ;  h : k ∈ Ico (f_rank z) (f_rank (z + 1))
  --> ⊢ … = ∑ x ∈ …, if x ∈ covered (f_cover z (f_pa k, f_pb k).1 (f_pa k, f_pb k).2) then LL M F A IA (f_pa k, f_pb k).1 (i.1, x) * LL M F B IB (f_pa k, f_pb k).2 (i.2, x) else 0
  obtain ⟨⟨a0, a1, -⟩, b0, b1, -⟩ := And.intro (ok.1 (t h).1) (ok.1 (t h).2.1)
  --> a0 : f_strip A IA < f_pa k;  a1 : f_pa k < f_tot (f_strip A IA);  b0 : f_strip B IB < f_pb k
  --> b1 : f_pb k < f_tot (f_strip B IB)
  obtain ⟨-, -, g0, g1, -⟩ := ok.1 (p.layer (mem_Ico.2 ⟨a0.le, Nat.lt_succ_of_lt a1⟩))
  --> g0 : f_ga (f_ks A) ≤ f_g0 (f_pa k);  g1 : f_g1 (f_pa k) ≤ f_gb (f_ks A)
  rw [cv h, LL_real ⟨a0, a1⟩, LL_real ⟨b0, b1⟩, sum_ite_mem]
  --> ⊢ … = ∑ i_1 ∈ … ∩ covered (k + 1), lay M A (f_pa k) (i.1, i_1) * lay M B (f_pb k) (i.2, i_1)
  refine (sum_subset inter_subset_right fun x hx o => mul_eq_zero_of_left (if_neg fun m => o ?_) _).symm
  --> x : ℕ;  hx : x ∈ blk k;  o : x ∉ Ico (f_st (f_ga (f_ks A))) (f_st (f_gb (f_ks A))) ∩ blk k
  --> m : (i.1, x).2 ∈ Ico (f_st (f_g0 (f_pa k))) (f_st (f_g1 (f_pa k)))
  --> ⊢ x ∈ Ico (f_st (f_ga (f_ks A))) (f_st (f_gb (f_ks A))) ∩ blk k
  exact mem_inter.2 ⟨Ico_subset_Ico (st_mono g0) (st_mono g1) m, hx⟩

end
end Fi

end

section -- Th.Bridge



/-! The real hypotheses of `Spec.Net` give the complex ones of `Th.Hyp`. -/
namespace Th
noncomputable section
open Finset Matrix Sp
open Complex (I)
open scoped Matrix.Norms.Frobenius


namespace Br
variable {t : Net} {z : ℂ} {A A' : ℕ → ℕ → ℝ} {α K : ℝ}

lemma sL_eq (f) : t.sL f = ∑ s : Fin t.N, f s := sum_range _
lemma norm_v2 (hz : ‖z‖ = 1) : ‖tw t 1 z A + I • tw t 1 z A'‖ ^ 2 = t.n2 (A · 0) + t.n2 (A' · 0) := by
  simp [norm_tw2 hz, Net.n2]
lemma norm_R_v2 (hz : ‖z‖ = 1) : ‖t.ctm.R * tw t 1 z A + I • (t.ctm.R * tw t 1 z A')‖ ^ 2 = t.nG (A · 0) + t.nG (A' · 0) := by
  simp [norm_R_tw2 hz]
lemma norm_m2 (hz : ‖z‖ = 1) :
    ‖tw t t.χ z A + I • tw t t.χ z A'‖ ^ 2 = (t.sB fun a => t.n2 (A a)) + t.sB fun a => t.n2 (A' a) := norm_tw2 hz
lemma norm_c2 (x y : ℝ) : ‖x + I * y‖ ^ 2 = x ^ 2 + y ^ 2 := by simpa using norm_mix x y norm_one
lemma dot_add {a b : Type} [Fintype a] [Fintype b] (x y y' : Matrix a b ℂ) : dotM x (y + I • y') = dotM x y + I * dotM x y' := by
  simp [dotM, mul_add, sum_add_distrib, Finset.mul_sum, mul_left_comm I]
lemma add_dot {a b : Type} [Fintype a] [Fintype b] (x y y' : Matrix a b ℂ) : dotM (y + I • y') x = dotM y x + I * dotM y' x := by
  simp [dotM, add_mul, sum_add_distrib, Finset.mul_sum, mul_assoc]
lemma sB_congr {f g : ℕ → ℝ} (h : ∀ a < t.χ, f a = g a) : t.sB f = t.sB g := sum_congr rfl fun a ha => h a (mem_range.1 ha)
lemma nG_symm (h : ∀ a < t.χ, ∀ b < t.χ, A a b = A b a) : (t.sB fun b => t.nG (A · b)) = t.sB fun a => t.nG (A a) :=
  sB_congr fun b hb => sB_congr fun _ _ => congrArg (· ^ 2) (sB_congr fun a ha => congrArg _ (h a ha b hb))

/-- Linearity, and the norms of twisted matrices. -/
macro "br_simp" "[" ts:Lean.Parser.Tactic.simpLemma,* "]" l:(Lean.Parser.Tactic.location)? : tactic => `(tactic|
  simp only [N_zero, N_one_sq, chain_cons, chain_nil, Matrix.mul_one, Matrix.mul_add, Matrix.add_mul, Matrix.mul_smul,
    Matrix.smul_mul, sum_add_distrib, ← Finset.smul_sum, norm_mul, norm_ph, norm_one, mul_one, one_mul, norm_v2, norm_R_v2, norm_m2,
    norm_R_tw2_R, norm_tw, norm_R_tw, norm_tw_R, norm_R_tw_R, sL_eq, $ts,*] $[$l]?)

lemma ge_c (h : ∀ u, t.n2 u ≤ α * t.nG u) (v : Matrix (Fin t.χ) (Fin 1) ℂ) : ‖v‖ ^ 2 ≤ α * ‖t.ctm.R * v‖ ^ 2 := by
  obtain ⟨A, A', rfl⟩ := exists_tw 1 one_ne_zero v
  --> A A' : ℕ → ℕ → ℝ
  --> ⊢ ‖tw t 1 1 A + I • tw t 1 1 A'‖ ^ 2 ≤ α * ‖t.ctm.R * (tw t 1 1 A + I • tw t 1 1 A')‖ ^ 2
  br_simp [mul_add]; /-> ⊢ ((t.n2 fun x => A x 0) + t.n2 fun x => A' x 0) ≤ (α * t.nG fun x => A x 0) + α * t.nG fun x => A' x 0 -/ exact add_le_add (h _) (h _)

lemma exists_Ri (h : ∀ u, t.n2 u ≤ α * t.nG u) : ∃ Ri : Matrix _ (Fin t.χ) ℂ, t.ctm.R * Ri = 1 := by
  refine ⟨_, mul_nonsing_inv _ (Ne.isUnit fun h0 => ?_)⟩
  --> h0 : t.ctm.R.det = 0  ⊢ False
  obtain ⟨v, hv, e⟩ := exists_mulVec_eq_zero_iff.2 h0
  --> v : Fin t.χ → ℂ;  hv : v ≠ 0;  e : t.ctm.R *ᵥ v = 0
  simpa [← replicateCol_mulVec, e, hv] using ge_c h (replicateCol _ v)

variable (w : t.Wf)
include w

lemma pair_c (h : ∀ u : ℕ → ℝ, |t.bond fun a => u a * u a| ≤ t.nG u) (v : Matrix (Fin t.χ) (Fin 1) ℂ) :
    |(dotM v v).re| ≤ ‖t.ctm.R * v‖ ^ 2 := by
  obtain ⟨A, A', rfl⟩ := exists_tw 1 one_ne_zero v
  --> A A' : ℕ → ℕ → ℝ
  --> ⊢ |(dotM (tw t 1 1 A + I • tw t 1 1 A') (tw t 1 1 A + I • tw t 1 1 A')).re| ≤ ‖t.ctm.R * (tw t 1 1 A + I • tw t 1 1 A')‖ ^ 2
  br_simp [dot_add, add_dot, dot_tw w]
  --> ⊢ |(↑(t.bond fun a => ∑ b ∈ range 1, t.η b * (A a b * A a b)) + I * ↑(t.bond fun a => ∑ b ∈ range 1, t.η b * (A' a b * A a b)) + I * (↑(t.bond fun a => ∑ b ∈ range 1, t.η b * (A a b * A' a b)) + I * ↑(t.bond fun a => ∑ b ∈ range 1, t.η b * (A' a b * A' a b)))).re| ≤ (t.nG fun x => A x 0) + t.nG fun x => A' x 0
  have p := abs_le.1 (h (A · 0)); have q := abs_le.1 (h (A' · 0))
  --> p : ((-t.nG fun x => A x 0) ≤ t.bond fun a => A a 0 * A a 0) ∧ (t.bond fun a => A a 0 * A a 0) ≤ t.nG fun x => A x 0
  --> q : ((-t.nG fun x => A' x 0) ≤ t.bond fun a => A' a 0 * A' a 0) ∧ (t.bond fun a => A' a 0 * A' a 0) ≤ t.nG fun x => A' x 0
  rcases w.η 0 with e | e <;> simp [abs_le, e, Net.bond] at p q ⊢ <;> constructor <;> linarith

lemma U_c (h : ∀ u, (t.sL fun s => t.nG (t.apU u s)) ≤ α * t.nG u) (v : Matrix (Fin t.χ) (Fin 1) ℂ) :
    ∑ s, ‖t.ctm.R * (t.ctm.C * t.ctm.E s * t.ctm.Ci * v)‖ ^ 2 ≤ α * ‖t.ctm.R * v‖ ^ 2 := by
  obtain ⟨A, A', rfl⟩ := exists_tw 1 one_ne_zero v
  --> A A' : ℕ → ℕ → ℝ
  --> ⊢ ∑ s, ‖t.ctm.R * (t.ctm.C * t.ctm.E s * t.ctm.Ci * (tw t 1 1 A + I • tw t 1 1 A'))‖ ^ 2 ≤ α * ‖t.ctm.R * (tw t 1 1 A + I • tw t 1 1 A')‖ ^ 2
  br_simp [mul_add, U_eq w, tw_mul w] at h ⊢; /-> h : ∀ (u : ℕ → ℝ), ∑ s, t.nG (t.apU u ↑s) ≤ α * t.nG u  ⊢ ((∑ x, t.nG fun x_1 => t.bond fun c => t.U (↑x) x_1 c * A c 0) + ∑ x, t.nG fun x_1 => t.bond fun c => t.U (↑x) x_1 c * A' c 0) ≤ (α * t.nG fun x => A x 0) + α * t.nG fun x => A' x 0 -/ exact add_le_add (h _) (h _)

lemma E_c (v : Matrix (Fin t.χ) (Fin 1) ℂ) : ∃ x y, ‖v‖ ^ 2 = t.n2 x + t.n2 y ∧
    ‖t.ctm.R * t.ctm.C * v‖ ^ 2 = t.nG (t.apC x) + t.nG (t.apC y) ∧ ∀ s,
    ‖t.ctm.E s * v‖ ^ 2 = t.n2 (t.apE x s) + t.n2 (t.apE y s) ∧
    ‖t.ctm.R * t.ctm.E s * v‖ ^ 2 = t.nG (t.apE x s) + t.nG (t.apE y s) := by
  obtain ⟨A, A', rfl⟩ := exists_tw 1 one_ne_zero v
  --> A A' : ℕ → ℕ → ℝ
  --> ⊢ ∃ x y, ‖tw t 1 1 A + I • tw t 1 1 A'‖ ^ 2 = t.n2 x + t.n2 y ∧ ‖t.ctm.R * t.ctm.C * (tw t 1 1 A + I • tw t 1 1 A')‖ ^ 2 = t.nG (t.apC x) + t.nG (t.apC y) ∧ ∀ (s : Fin t.N), ‖t.ctm.E s * (tw t 1 1 A + I • tw t 1 1 A')‖ ^ 2 = … ∧ ‖t.ctm.R * t.ctm.E s * (tw t 1 1 A + I • tw t 1 1 A')‖ ^ 2 = …
  refine ⟨(A · 0), (A' · 0), ?_, ?_, fun s => ⟨?_, ?_⟩⟩ <;> br_simp [Matrix.mul_assoc, C_eq, E_eq, tw_mul w] <;> rfl

lemma B_tw1 {n} (A : ℕ → ℕ → ℕ → ℝ) (d l) : ∑ r, blk (B t.ctm d) l r * tw t n (ph (t.J r)) (A r) =
    tw t n (ph (t.J l) * ph (t.J d)) fun a b => t.apB (A · · b) d l a := (B_tw w (z := 1) A (by simp) d l).trans (by simp)

lemma B_c (v : Matrix (Fin t.N × Fin t.χ) (Fin 1) ℂ) : ∃ x y : ℕ → ℕ → ℝ,
    ‖v‖ ^ 2 = (t.sL fun r => t.n2 (x r)) + (t.sL fun r => t.n2 (y r)) ∧
    ‖t.ctm.R * (Yt t.ctm * v)‖ ^ 2 = t.nG (t.apYt x) + t.nG (t.apYt y) ∧ ∀ d l,
    ‖rowB (B t.ctm d * v) l‖ ^ 2 = t.n2 (t.apB x d l) + t.n2 (t.apB y d l) ∧
    ‖t.ctm.R * rowB (B t.ctm d * v) l‖ ^ 2 = t.nG (t.apB x d l) + t.nG (t.apB y d l) := by
  obtain ⟨A, A', h⟩ := exists_tws (rowB v)
  --> A A' : ℕ → ℕ → ℕ → ℝ
  --> h : ∀ (s : Fin t.N), rowB v s = tw t 1 (ph (t.J ↑s)) (A ↑s) + I • tw t 1 (ph (t.J ↑s)) (A' ↑s)
  have e (A : ℕ → ℕ → ℕ → ℝ) := Yt_tw w (z := 1) (f := fun r => tw t 1 (ph (t.J r)) (A r)) A (by simp)
  --> e : ∀ (A : ℕ → ℕ → ℕ → ℝ), ∑ r, t.ctm.E r * t.ctm.C * tw t 1 (ph (t.J ↑r)) (A ↑r) = tw t 1 1 fun a b => t.apYt (fun x1 x2 => A x1 x2 b) a
  refine ⟨(A · · 0), (A' · · 0), ?_, ?_, fun d l => ⟨?_, ?_⟩⟩ <;> br_simp [norm_rowB v, Yt_mul, rowB_mul, h, e, B_tw1 w]

omit w in
lemma partN_D {n} (v : Vec (Fin t.N) (Fin t.χ) n) (u) : partN ((t.ctm.closed n - (t.ctm.psi n)ᵀ * t.ctm.psi n) * v) u =
    partN (t.ctm.closed n * v) u - trace (t.ctm.psi n * v) • (t.ctm.C * chain t.ctm.E (.ofFn u) * t.ctm.C) := by
  ext; simp [partN, Matrix.sub_mul, Matrix.mul_assoc _ _ v, mul_apply (M := _ᵀ), trace]; /-> i✝ j✝ : Fin t.χ  ⊢ t.ctm.psi n PUnit.unit ((i✝, j✝), u) * (t.ctm.psi n * v) PUnit.unit () = (t.ctm.psi n * v) PUnit.unit PUnit.unit * … i✝ j✝ -/ exact mul_comm ..
omit w in
lemma smul_tw (x : ℝ) : (x : ℂ) • tw t t.χ z A = tw t t.χ z (A · · * x) := by ext; simp [tw]; /-> i✝ j✝ : Fin t.χ  ⊢ ↑x * (z * ph (t.η ↑i✝) * ph (t.η ↑j✝) * ↑(A ↑i✝ ↑j✝)) = z * ph (t.η ↑i✝) * ph (t.η ↑j✝) * (↑(A ↑i✝ ↑j✝) * ↑x) -/ ring

omit w in
lemma mix_sub {a : Type} (x y z : Matrix a a ℂ) (p q : ℂ) : x + I • y - (p + I * q) • z = x - p • z + I • (y - q • z) := by module

theorem narrow_c {θ} (hn : t.Narrow θ α) (n) (n1 : n ≤ 1) (v : Vec (Fin t.N) (Fin t.χ) n) :
    ‖(t.ctm.closed n - (t.ctm.psi n)ᵀ * t.ctm.psi n) * v‖ ^ 2 ≤ (if n = 0 then θ else α) ^ 2 * ‖v‖ ^ 2 := by
  rw [norm_partN, norm_partN]; interval_cases n
  --> n1 : 0 ≤ 1;  v : Vec (Fin t.N) (Fin t.χ) 0
  --> ⊢ ∑ u, ‖partN ((t.ctm.closed 0 - (t.ctm.psi 0)ᵀ * t.ctm.psi 0) * v) u‖ ^ 2 ≤ (if 0 = 0 then θ else α) ^ 2 * ∑ u, ‖partN v u‖ ^ 2
  · obtain ⟨A, A', h⟩ := exists_tw 1 one_ne_zero (partN v default)
    --> A A' : ℕ → ℕ → ℝ;  h : partN v default = tw t t.χ 1 A + I • tw t t.χ 1 A'
    have h (u) := (congrArg (partN v) (Subsingleton.elim u _)).trans h
    --> h : ∀ (u : Fin 0 → Fin t.N), partN v u = tw t t.χ 1 A + I • tw t t.χ 1 A'
    have e (A) : ∑ d, t.ctm.E d * tw t t.χ 1 A * (t.ctm.E d)ᵀ = tw t t.χ 1 (t.apT0 A) :=
      tw_E w _ fun d => by rw [E_eq, tw_mul w, mul_comm]; /-> h✝ : partN v default = tw t t.χ 1 A✝ + I • tw t t.χ 1 A';  h : ∀ (u : Fin 0 → Fin t.N), partN v u = tw t t.χ 1 A✝ + I • tw t t.χ 1 A';  d : Fin t.N  ⊢ (tw t t.χ (1 * ph (t.J ↑d)) fun a b => t.bond fun c => t.E (↑d) a c * A c b) = tw t t.χ (1 * ph (t.J ↑d)) fun a b => t.apE (fun x => A x b) (↑d) a -/ rfl
    br_simp [partN_D, partN_closed0, trace_psi, h, e, List.ofFn_zero, Fintype.sum_unique, CC_eq w, dot_add, dot_tw w, mix_sub,
      smul_tw, tw_sub, mul_add]
    --> ⊢ ((t.sB fun a => t.n2 fun b => t.apT0 A a b - t.CC a b * t.bond fun a => ∑ b ∈ range t.χ, t.η b * (t.CC a b * A a b)) + t.sB fun a => t.n2 fun b => t.apT0 A' a b - t.CC a b * t.bond fun a => ∑ b ∈ range t.χ, t.η b * (t.CC a b * A' a b)) ≤ ((if True then θ else α) ^ 2 * t.sB fun a => t.n2 (A a)) + (if True then θ else α) ^ 2 * t.sB fun a => t.n2 (A' a)
    exact add_le_add (hn.T0 A) (hn.T0 A')
  --> n1 : 1 ≤ 1;  v : Vec (Fin t.N) (Fin t.χ) 1
  --> ⊢ ∑ u, ‖partN ((t.ctm.closed 1 - (t.ctm.psi 1)ᵀ * t.ctm.psi 1) * v) u‖ ^ 2 ≤ (if 1 = 0 then θ else α) ^ 2 * ∑ u, ‖partN v u‖ ^ 2
  · obtain ⟨A, A', h⟩ := exists_tws fun s => partN v fun _ => s
    --> A A' : ℕ → ℕ → ℕ → ℝ
    --> h : ∀ (s : Fin t.N), (partN v fun x => s) = tw t t.χ (ph (t.J ↑s)) (A ↑s) + I • tw t t.χ (ph (t.J ↑s)) (A' ↑s)
    have e (A : ℕ → ℕ → ℕ → ℝ) (l) := tw_E w (z := ph (t.J l)) (fun d a b => t.apB (A · · b) d l a) fun _ => rfl
    --> e : ∀ (A : ℕ → ℕ → ℕ → ℝ) (l : ℕ), ∑ d, (tw t t.χ (ph (t.J l) * ph (t.J ↑d)) fun a b => t.apB (fun x1 x2 => A x1 x2 b) (↑d) l a) * (t.ctm.E d)ᵀ = tw t t.χ (ph (t.J l)) fun a a' => t.both fun d b => t.E d a' b * t.apB (fun x1 x2 => A x1 x2 b) d l a
    br_simp [partN_D, partN_closed1 (wf w), trace_psi, h, e, B_tw1 w, List.ofFn_succ, List.ofFn_zero, sum_fn_one, dot_add,
      ← Finset.mul_sum, dot_M w, mix_sub]
    br_simp [M_eq w, smul_tw, tw_sub, mul_add]
    simpa only [sL_eq] using! add_le_add (hn.T1 A) (hn.T1 A')

end Br
open Br

theorem bridge (t : Net) (k : Consts) (h0 : ∀ r ∈ [k.m, k.hC, k.hE, k.hB, k.hI, k.g0, k.ρ, k.kE, k.kB, k.θ, k.hE2, k.hR, k.ρE, k.θ0], 0 ≤ r) (w : t.Wf)
    (hm : t.Metric k.m k.hC k.hE k.hB k.hI k.g0) (hc : t.Cones k.ρE k.ρ k.kE k.kB) (hw : t.Wheel k.ez k.ez1)
    (hn : t.Narrow k.θ0 k.θ) (hd : t.Defects k.toBounds) (O2 : Op 1 (chain (t.ctm.strip 2)) k.mO)
    (E2 : (t.sL fun s => t.sL fun d => t.sB fun b => t.nG (t.apE (t.E d · b) s)) ≤ k.hE2 ^ 2)
    (hR : ∀ u, t.nG u ≤ k.hR ^ 2 * t.n2 u) :
    ∃ g : Good (Fin t.N) (Fin t.χ), g.c = t.ctm ∧ g.Hyp k := by
  obtain ⟨Ri, hi⟩ := exists_Ri hm.ge
  --> Ri : Matrix (Fin t.χ) (Fin t.χ) ℂ;  hi : t.ctm.R * Ri = 1
  obtain ⟨g, hg⟩ : ∃ g : Good (Fin t.N) (Fin t.χ), g.c = t.ctm := ⟨⟨_, wf w, Ri, hi⟩, rfl⟩
  have hi := hg ▸ g.RRi
  --> hi : t.ctm.R * g.Ri = 1
  have h1 := hd.pos
  --> h1 : ∀ x ∈ [k.e0P, k.e1, k.e1P, k.p1, k.p1P, k.dd1, k.d0R, k.d1, k.d1R, k.xR], 0 ≤ x
  simp only [List.forall_mem_cons] at h0 h1
  --> h0 : 0 ≤ k.m ∧ 0 ≤ k.hC ∧ 0 ≤ k.hE ∧ 0 ≤ k.hB ∧ 0 ≤ k.hI ∧ 0 ≤ k.g0 ∧ 0 ≤ k.ρ ∧ 0 ≤ k.kE ∧ 0 ≤ k.kB ∧ 0 ≤ k.θ ∧ 0 ≤ k.hE2 ∧ 0 ≤ k.hR ∧ 0 ≤ k.ρE ∧ 0 ≤ k.θ0 ∧ ∀ x ∈ [], 0 ≤ x
  --> h1 : 0 ≤ k.e0P ∧ 0 ≤ k.e1 ∧ 0 ≤ k.e1P ∧ 0 ≤ k.p1 ∧ 0 ≤ k.p1P ∧ 0 ≤ k.dd1 ∧ 0 ≤ k.d0R ∧ 0 ≤ k.d1 ∧ 0 ≤ k.d1R ∧ 0 ≤ k.xR ∧ ∀ x ∈ [], 0 ≤ x
  casesm* _ ∧ _
  --> left✝²³ : 0 ≤ k.m;  left✝²² : 0 ≤ k.e0P;  left✝²¹ : 0 ≤ k.hC;  left✝²⁰ : 0 ≤ k.e1;  left✝¹⁹ : 0 ≤ k.hE
  --> left✝¹⁸ : 0 ≤ k.e1P;  left✝¹⁷ : 0 ≤ k.hB;  left✝¹⁶ : 0 ≤ k.p1;  left✝¹⁵ : 0 ≤ k.hI
  --> left✝¹⁴ : 0 ≤ k.p1P;  left✝¹³ : 0 ≤ k.g0;  left✝¹² : 0 ≤ k.dd1;  left✝¹¹ : 0 ≤ k.ρ
  --> left✝¹⁰ : 0 ≤ k.d0R;  left✝⁹ : 0 ≤ k.kE;  left✝⁸ : 0 ≤ k.d1;  left✝⁷ : 0 ≤ k.kB;  left✝⁶ : 0 ≤ k.d1R
  --> left✝⁵ : 0 ≤ k.θ;  left✝⁴ : 0 ≤ k.xR;  right✝¹ : ∀ x ∈ [], 0 ≤ x;  left✝³ : 0 ≤ k.hE2
  --> left✝² : 0 ≤ k.hR;  left✝¹ : 0 ≤ k.ρE;  left✝ : 0 ≤ k.θ0;  right✝ : ∀ x ∈ [], 0 ≤ x
  have sq {x y z : ℝ} (h : z ≤ y ^ 2) (e : x ^ 2 = z) (p : 0 ≤ y) : x ≤ y := le_of_sq_le_sq (e ▸ h) p
  have hE : N 1 (g.R * chain g.E ·) ≤ k.hE := by
    refine sq hm.E ?_ ‹_›
    --> ⊢ (N 1 fun x => g.R * chain g.E x) ^ 2 = t.sL fun s => t.sB fun a => t.nG (t.E s a)
    br_simp [hg, E_eq]; /-> ⊢ (∑ x, t.sB fun b => t.nG fun x_1 => t.E (↑x) x_1 b) = ∑ s, t.sB fun a => t.nG (t.E (↑s) a) -/ exact sum_congr rfl fun s _ => nG_symm (w.E s s.2)
  have hB : N 1 (g.R1 * chain g.sB.S ·) ≤ k.hB := sq hm.B (by br_simp [norm_blk, g.blk_R1, g.sB_S, hg, B_eq w]) ‹_›
  have z00 : g.z 0 0 = t.z00 := by br_simp [g.z00, hg, CC_eq w, dot_tw w]; /-> ⊢ ↑(t.bond fun a => ∑ b ∈ range t.χ, t.η b * (t.CC a b * t.CC a b)) = ↑t.z00 -/ rfl
  have z10 : g.z 1 0 = t.z10 := by simpa only [g.z10, hg, M_eq w, Net.z10] using dot_M w t.M
  have dz : g.z 1 1 - g.z 1 0 = t.dz := by simp only [g.z11, hg, e1_eq w, dot_M w]; /-> ⊢ ↑(t.both fun s a => t.bond fun b => t.M s a b * t.e1 s a b) = ↑t.dz -/ rfl
  refine ⟨g, hg, {
    pair := .of_re g.RRi (hg ▸ pair_c w hm.pair)
    Ri := ⟨‹_›, fun v => ((Quad.of_col (P := g.R) (α := k.g0) (Fin 1) ‹_› le_rfl fun v => by
      --> ι✝ : Type;  v✝ : Matrix (Fin t.χ) ι✝ ℂ;  v : Matrix (Fin t.χ) (Fin 1) ℂ
      --> ⊢ (N 0 fun x => g.Ri * v) ^ 2 ≤ k.g0 ^ 2 * ‖v‖ ^ 2 + 0 ^ 2 * ‖g.R * v‖ ^ 2
      simpa [asc1 hi] using ge_c hm.ge (g.Ri * v)).cone.le v).trans (by simp)⟩
    F := ⟨‹_›, fun v => ((Quad.of_col (P := g.R) (α := k.m) (Fin 1) ‹_› le_rfl fun v => by
      --> ι✝ : Type;  v✝ : Matrix (Fin t.χ) ι✝ ℂ;  v : Matrix (Fin t.χ) (Fin 1) ℂ
      --> ⊢ (N 1 fun x => chain g.sB.F x * v) ^ 2 ≤ k.m ^ 2 * ‖v‖ ^ 2 + 0 ^ 2 * ‖g.R * v‖ ^ 2
      simpa [asc1 hi, N_one_sq, Good.F, Matrix.mul_assoc, hg] using U_c w hm.U (g.Ri * v)).cone.le v).trans (by simp)⟩
    R := ⟨‹_›, fun v => ((Quad.of_col (P := g.R) (α := k.hR) (Fin 1) ‹_› le_rfl fun v => by
      --> ι✝ : Type;  v✝ : Matrix (Fin t.χ) ι✝ ℂ;  v : Matrix (Fin t.χ) (Fin 1) ℂ
      --> ⊢ (N 0 fun x => g.R * v) ^ 2 ≤ k.hR ^ 2 * ‖v‖ ^ 2 + 0 ^ 2 * ‖g.R * v‖ ^ 2
      suffices ‖g.R * v‖ ^ 2 ≤ k.hR ^ 2 * ‖v‖ ^ 2 by simpa
      obtain ⟨A, A', rfl⟩ := exists_tw 1 one_ne_zero v
      --> v : Matrix (Fin t.χ) ι✝ ℂ;  A A' : ℕ → ℕ → ℝ
      --> ⊢ ‖g.R * (tw t 1 1 A + I • tw t 1 1 A')‖ ^ 2 ≤ k.hR ^ 2 * ‖tw t 1 1 A + I • tw t 1 1 A'‖ ^ 2
      br_simp [hg, mul_add]; exact add_le_add (hR _) (hR _)).cone.le v).trans (by simp)⟩
    CR := sq hm.CR (by br_simp [hg, C_eq]) ‹_›
    G := sq hm.CCR (by rw [← norm_R_tw_R norm_one, ← CC_eq w, ← hg]; simp [g.wf.C, mul_assoc]) ‹_›
    E := hE
    B := hB
    O2 := hg ▸ O2
    E2 := sq E2 (by rw [N, wn_eq, Real.sq_sqrt (by unfold wsum; positivity)]; br_simp [wsum_succ, wsum_zero, hg, E_eq, tw_mul w]; rfl) ‹_›
    e0P := sq hd.e0P (by br_simp [g.H_nil, ← mul_assoc g.Ri, g.RiR]; br_simp [hg, e0_eq w]) ‹_›
    e1P := sq hd.e1P (by br_simp [g.H_one, ← mul_assoc g.Ri, g.RiR]; br_simp [hg, e1_eq w]) ‹_›
    p1P := sq hd.p1P (by
      --> ⊢ (N 1 fun w => Yt g.c * (chain g.sB.S w * g.sB.Δ)) ^ 2 = t.sL fun l => t.sL fun d => t.sB fun a => t.nG (t.Qδ l a d)
      br_simp [← Matrix.mul_assoc, Sys.norm_Δ]; simp only [g.sB_S, Matrix.mul_assoc, Yt_B g.wf, g.rowB_dv]
      --> ⊢ ∑ x, ∑ x_1, ‖∑ x_2, Qc g.c x x_2 * (δc g.c x_2 x_1 * g.Rᵀ)‖ ^ 2 = ∑ s, ∑ s_1, t.sB fun a => t.nG (t.Qδ (↑s) a ↑s_1)
      br_simp [← mul_assoc, ← Finset.sum_mul, hg, Qδ_eq w]) ‹_›
    Cinv := ⟨‹_›, fun v => ((Quad.of_col (P := g.R) (α := k.hI) (Fin 1) ‹_› le_rfl fun v => by
      --> ι✝ : Type;  v✝ : Matrix (Fin t.χ) ι✝ ℂ;  v : Matrix (Fin t.χ) (Fin 1) ℂ
      --> ⊢ (N 0 fun x => g.Ci * g.Ri * v) ^ 2 ≤ k.hI ^ 2 * ‖v‖ ^ 2 + 0 ^ 2 * ‖g.R * v‖ ^ 2
      obtain ⟨x, y, a, b, -⟩ := E_c w (g.Ci * g.Ri * v)
      --> x y : ℕ → ℝ;  a : ‖g.Ci * g.Ri * v‖ ^ 2 = t.n2 x + t.n2 y
      --> b : ‖t.ctm.R * t.ctm.C * (g.Ci * g.Ri * v)‖ ^ 2 = t.nG (t.apC x) + t.nG (t.apC y)
      have := add_le_add (hm.inv x) (hm.inv y)
      --> this : t.n2 x + t.n2 y ≤ k.hI ^ 2 * t.nG (t.apC x) + k.hI ^ 2 * t.nG (t.apC y)
      rw [← mul_add, ← a, ← b, ← hg] at this
      --> this : ‖g.Ci * g.Ri * v‖ ^ 2 ≤ k.hI ^ 2 * ‖g.R * g.C * (g.Ci * g.Ri * v)‖ ^ 2
      simpa [Matrix.mul_assoc, asc1 g.wf.inv, asc1 g.RRi] using this).cone.le v).trans (by simp)⟩
    qE := .of_col (Fin 1) ‹_› ‹_› fun v => by
      --> v : Matrix (Fin t.χ) (Fin 1) ℂ
      --> ⊢ (N 1 fun x => chain g.E x * v) ^ 2 ≤ k.ρE ^ 2 * ‖v‖ ^ 2 + k.kE ^ 2 * ‖g.R * g.C * v‖ ^ 2
      obtain ⟨x, y, h⟩ := E_c w v
      --> x y : ℕ → ℝ
      --> h : ‖v‖ ^ 2 = t.n2 x + t.n2 y ∧ ‖t.ctm.R * t.ctm.C * v‖ ^ 2 = t.nG (t.apC x) + t.nG (t.apC y) ∧ ∀ (s : Fin t.N), ‖t.ctm.E s * v‖ ^ 2 = t.n2 (t.apE x ↑s) + t.n2 (t.apE y ↑s) ∧ ‖t.ctm.R * t.ctm.E s * v‖ ^ 2 = t.nG (t.apE x ↑s) + t.nG (t.apE y ↑s)
      have := add_le_add (hc.E x) (hc.E y); br_simp [hg, h] at this ⊢; /-> this : ∑ s, t.n2 (t.apE x ↑s) + ∑ s, t.n2 (t.apE y ↑s) ≤ k.ρE ^ 2 * t.n2 x + k.kE ^ 2 * t.nG (t.apC x) + (k.ρE ^ 2 * t.n2 y + k.kE ^ 2 * t.nG (t.apC y))  ⊢ ∑ x_1, t.n2 (t.apE x ↑x_1) + ∑ x, t.n2 (t.apE y ↑x) ≤ k.ρE ^ 2 * (t.n2 x + t.n2 y) + k.kE ^ 2 * (t.nG (t.apC x) + t.nG (t.apC y)) -/ linarith only [this]
    qB := .of_col (Fin 1) ‹_› ‹_› fun v => by
      --> v : Matrix (Fin t.N × Fin t.χ) (Fin 1) ℂ
      --> ⊢ (N 1 fun x => chain g.sB.S x * v) ^ 2 ≤ k.ρ ^ 2 * ‖v‖ ^ 2 + k.kB ^ 2 * ‖g.sB.P * v‖ ^ 2
      obtain ⟨x, y, h⟩ := B_c w v
      --> x y : ℕ → ℕ → ℝ
      --> h : (‖v‖ ^ 2 = (t.sL fun r => t.n2 (x r)) + t.sL fun r => t.n2 (y r)) ∧ ‖t.ctm.R * (Yt t.ctm * v)‖ ^ 2 = t.nG (t.apYt x) + t.nG (t.apYt y) ∧ ∀ (d l : Fin t.N), ‖rowB (B t.ctm d * v) l‖ ^ 2 = t.n2 (t.apB x ↑d ↑l) + t.n2 (t.apB y ↑d ↑l) ∧ ‖t.ctm.R * rowB (B t.ctm d * v) l‖ ^ 2 = t.nG (t.apB x ↑d ↑l) + t.nG (t.apB y ↑d ↑l)
      have := add_le_add (hc.B x) (hc.B y)
      --> this : ((t.sL fun d => t.sL fun l => t.n2 (t.apB x d l)) + t.sL fun d => t.sL fun l => t.n2 (t.apB y d l)) ≤ (k.ρ ^ 2 * t.sL fun r => t.n2 (x r)) + k.kB ^ 2 * t.nG (t.apYt x) + ((k.ρ ^ 2 * t.sL fun r => t.n2 (y r)) + k.kB ^ 2 * t.nG (t.apYt y))
      br_simp [g.sB_S, g.sB_P, hg, Matrix.mul_assoc, fun d => norm_rowB (B t.ctm d * v), h] at this ⊢; /-> this : ∑ s, ∑ s_1, t.n2 (t.apB x ↑s ↑s_1) + ∑ s, ∑ s_1, t.n2 (t.apB y ↑s ↑s_1) ≤ k.ρ ^ 2 * ∑ s, t.n2 (x ↑s) + k.kB ^ 2 * t.nG (t.apYt x) + (k.ρ ^ 2 * ∑ s, t.n2 (y ↑s) + k.kB ^ 2 * t.nG (t.apYt y))  ⊢ ∑ x_1, ∑ x_2, t.n2 (t.apB x ↑x_1 ↑x_2) + ∑ x, ∑ x_1, t.n2 (t.apB y ↑x ↑x_1) ≤ k.ρ ^ 2 * (∑ s, t.n2 (x ↑s) + ∑ s, t.n2 (y ↑s)) + k.kB ^ 2 * (t.nG (t.apYt x) + t.nG (t.apYt y)) -/ linarith only [this]
    D := fun n n1 => ⟨by positivity, fun v => ((Quad.of_col (P := g.RR n) (α := if n = 0 then k.θ0 else k.θ) Unit (by positivity) le_rfl fun v => by
      --> n : ℕ;  n1 : n ≤ 1;  ι✝ : Type;  v✝ : Matrix ((Fin t.χ × Fin t.χ) × (Fin n → Fin t.N)) ι✝ ℂ
      --> v : Matrix ((Fin t.χ × Fin t.χ) × (Fin n → Fin t.N)) Unit ℂ
      --> ⊢ (N 0 fun x => (g.closed n - (g.psi n)ᵀ * g.psi n) * v) ^ 2 ≤ (if n = 0 then k.θ0 else k.θ) ^ 2 * ‖v‖ ^ 2 + 0 ^ 2 * ‖g.RR n * v‖ ^ 2
      simpa [hg] using narrow_c w hn n n1 v).cone.le v).trans (by simp)⟩
    z0 := by rw [z00]; /-> ⊢ ‖↑t.z00 - 1‖ ≤ k.ez1 -/ exact_mod_cast hw.z00
    z1 := by rw [z10, z00]; /-> ⊢ ‖↑t.z10 - ↑t.z00‖ ≤ k.ez1 -/ exact_mod_cast hw.z10
    z2 := by rw [dz, z10, z00]; /-> ⊢ ‖↑t.dz - (↑t.z10 - ↑t.z00)‖ ≤ k.ez -/ exact_mod_cast hw.z11
    p1 := sq hd.p1 (by
      --> ⊢ (N 1 fun w => g.sB.P * (chain g.sB.S w * g.sB.Δ)) ^ 2 = t.sL fun l => t.sL fun d => t.nGG fun x1 x2 => t.Qδ l x1 d x2
      br_simp [← Matrix.mul_assoc, Sys.norm_Δ]; simp only [g.sB_P, g.sB_S, Matrix.mul_assoc, Yt_B g.wf, g.rowB_dv]
      --> ⊢ ∑ x, ∑ x_1, ‖g.R * ∑ x_2, Qc g.c x x_2 * (δc g.c x_2 x_1 * g.Rᵀ)‖ ^ 2 = ∑ s, ∑ s_1, t.nGG fun x1 x2 => t.Qδ (↑s) x1 (↑s_1) x2
      br_simp [← mul_assoc, ← Finset.sum_mul, hg, Qδ_eq w]) ‹_›
    e0 := sq hd.e0 (by br_simp [g.H_nil, hg, e0_eq w]) ‹_›
    e1 := sq hd.e1 (by br_simp [g.H_one, hg, e1_eq w]) ‹_›
    d0R := sq hd.d0R (by br_simp [norm_blk, g.blk_R1, g.blk_Δ, hg, δ_eq w, ← mul_assoc]) ‹_›
    d1 := sq hd.d1 (by br_simp [norm_blk, blk_mul, g.blk_Δ, g.sB_S, hg, ← Matrix.mul_assoc, ← Finset.sum_mul, Bδ_eq w]) ‹_›
    d1R := sq hd.d1R (by
      --> ⊢ (N 1 fun w => g.R1 * (chain g.sB.S w * g.sB.Δ)) ^ 2 = t.sL fun u => t.sL fun l => t.sL fun d => t.nGG fun x1 x2 => t.Bδ u l x1 d x2
      br_simp [norm_blk, g.blk_R1]; br_simp [blk_mul, g.blk_Δ, g.sB_S, hg, ← Matrix.mul_assoc, ← Finset.sum_mul, Bδ_eq w]) ‹_›
    dd1 := sq hd.dd1 (by
      --> ⊢ (N 1 fun w => g.sB.Δᵀ * (chain g.sB.S w * g.sB.Δ)) ^ 2 = t.sL fun u => t.sL fun l => t.sL fun d => t.nGG fun x1 x2 => t.δBδ u l x1 d x2
      have e (u l d) : blk (g.sB.Δᵀ * (g.sB.S u * g.sB.Δ)) l d =
          g.R * (∑ s, δc g.c l s * ∑ r, blk (B g.c u) s r * δc g.c r d) * g.Rᵀ := by
        simp only [blk_mul, g.blk_Δ, g.blk_Δt, Finset.mul_sum, Finset.sum_mul, mul_assoc, g.sB_S]
      br_simp [norm_blk, e, hg, δBδ_eq w]) ‹_›
    xR := sq hd.xR (by br_simp [norm_rowB, g.rowB_R1, g.rowB_X, hg, X_eq w]; exact sum_comm) ‹_› }⟩

theorem trace_eq_Zt {t : Net} (w : t.Wf) (W H : ℕ) [NeZero W] [NeZero H] :
    trace (ringT t.ctm W ^ H) = Zt t.N t.J t.O W H := by
  have e (h : ZMod W × ZMod H → Fin t.N) (a) : ∏ p, (t.J (h p) : ℂ) = (∏ p, ph (t.J (h p))) * ∏ p, ph (t.J (h (p + a))) := by
    simp only [← ph_sq (w.J _), sq, prod_mul_distrib]
    --> ⊢ (∏ x, ph (t.J ↑(h x))) * ∏ x, ph (t.J ↑(h x)) = (∏ x, ph (t.J ↑(h x))) * ∏ p, ph (t.J ↑(h (p + a)))
    exact congrArg _ (Equiv.prod_comp (Equiv.addRight a) fun p => ph (t.J (h p))).symm
  trans ∑ h : ZMod W × ZMod H → _, ∑ v : ZMod W × ZMod H → _, ∏ p, t.ctm.O (h p) (v p) (h (p + (1, 0))) (v (p + (0, 1)))
  --> ⊢ (ringT t.ctm W ^ H).trace = ∑ h, ∑ v, ∏ p, t.ctm.O (h p) (v p) (h (p + (1, 0))) (v (p + (0, 1)))
  · obtain ⟨n, rfl⟩ := Nat.exists_eq_add_one_of_ne_zero (NeZero.ne W)
    --> n : ℕ;  e : ∀ (h : ZMod (n + 1) × ZMod H → Fin t.N) (a : ZMod (n + 1) × ZMod H), …
    --> ⊢ (ringT t.ctm (n + 1) ^ H).trace = ∑ h, ∑ v, ∏ p, t.ctm.O (h p) (v p) (h (p + (1, 0))) (v (p + (0, 1)))
    obtain ⟨m, rfl⟩ := Nat.exists_eq_add_one_of_ne_zero (NeZero.ne H)
    --> m : ℕ;  e : ∀ (h : ZMod (n + 1) × ZMod (m + 1) → Fin t.N) (a : ZMod (n + 1) × ZMod (m + 1)), …
    --> ⊢ (ringT t.ctm (n + 1) ^ (m + 1)).trace = ∑ h, ∑ v, ∏ p, t.ctm.O (h p) (v p) (h (p + (1, 0))) (v (p + (0, 1)))
    exact trace_ringT
  --> ⊢ ∑ h, ∑ v, ∏ p, t.ctm.O (h p) (v p) (h (p + (1, 0))) (v (p + (0, 1))) = ↑(Zt t.N t.J t.O W H)
  · push_cast [Zt]; congr! 2 with h _ v
    --> h : ZMod W × ZMod H → Fin t.N;  a✝¹ : h ∈ univ;  v : ZMod W × ZMod H → Fin t.N;  a✝ : v ∈ univ
    --> ⊢ … = ∏ x, ↑(t.J ↑(h x)) * ↑(t.J ↑(v x)) * ↑(t.O ↑(h x) ↑(v x) ↑(h (x + (1, 0))) ↑(v (x + (0, 1))))
    simp only [Net.ctm, prod_mul_distrib, e h (1, 0), e v (0, 1)]; /-> ⊢ ((((∏ x, ph (t.J ↑(h x))) * ∏ x, ph (t.J ↑(v x))) * ∏ x, ph (t.J ↑(h (x + (1, 0))))) * ∏ x, ph (t.J ↑(v (x + (0, 1))))) * ∏ x, … = ((∏ x, ph (t.J ↑(h x))) * ∏ x, ph (t.J ↑(h (x + (1, 0))))) * ((∏ x, ph (t.J ↑(v x))) * ∏ x, ph (t.J ↑(v (x + (0, 1))))) * ∏ x, ↑(t.O ↑(h x) ↑(v x) ↑(h (x + (1, 0))) ↑(v (x + (0, 1)))) -/ ring

end
end Th

end

section -- Co.Root


namespace Co
noncomputable section
open Finset Numerics Sp

def gS (i a : ℕ) : ℝ := (g_S i a - 2 ^ 24) / 2 ^ 20
/-- The metric `t.R = S σ K`, so that `R F σ = S diag(2⁻ᵏ)`. -/
def R (K : ℕ → ℕ → ℝ) (i a : ℕ) : ℝ := ∑ c ∈ range d_chi, gS i c * sgn (d_sig c) * K c a

lemma g_S_lt (i a) : g_S i a < 2 ^ 25 := by unfold g_S; /-> ⊢ (if i ≤ a ∧ (i + a) % 2 = 0 then g_rawS i a % 33554432 else 16777216) < 2 ^ 25 -/ split_ifs <;> omega
lemma g_S_zero {i a} (h : a < i ∨ (i + a) % 2 = 1) : g_S i a = 2 ^ 24 := if_neg (by omega)
lemma gS_zero {i a} (h : a < i ∨ (i + a) % 2 = 1) : gS i a = 0 := by norm_num [gS, g_S_zero h]

end
end Co

end

section -- Fi.Dynamic

/-! The error of a computed tile. -/
namespace Fi
noncomputable section
open Finset Numerics


seal f_el f_w0 f_w1 f_w2 f_w3 f_w4 f_w7 f_w8 f_wa f_wb f_wo f_desc f_tile f_strip f_ins0 f_ins1 f_S f_zrow f_local f_ready f_b0 f_find f_pw f_lg f_perm f_op f_info f_dim f_nlay f_st_of f_ps f_gid f_part f_half
def sel (r c : Idx) (j : ℕ) : ℕ := let f (r : Idx) j := if j = 0 then r.1 else if j = 1 then r.2.1 else r.2.2; if j < 3 then f r j else f c (j - 3)
def arg (n side : ℕ) (r c : Idx) : Idx := tri fun j => sel r c (f_perm n (3 * side + j))
def core (e : Chance.Draw) (T : ℕ → Val) (n : ℕ) : Val := fun r c => if f_nq n = 0 then f_coin e (f_kind n) c.1 - f_h else
  ∑ q ∈ range (f_nq n), ∑ k ∈ cols (f_op n q 0), T (f_op n q 0) r k * T (f_op n q 1) c k
variable {n I g i x IA IB : ℕ} {M D : ℕ → ℕ} {F : ℕ → Val} {e : Chance.Draw}

def slot (n s I G : ℕ) (p : ℕ × ℕ) : ℕ := f_slot n s I G p.1 p.2
lemma Row.fits (r : Row M n I) (hg : g ∈ grs (f_ks n)) {s G} (hs : s < 2) (h : f_fits n s I g G = 1) {p} (hp : p ∈ tile I g) :
    slot n s I G p < f_sz G ∧ idx (f_st G + slot n s I G p) = arg n s (idx (f_st I + p.1)) (idx p.2) := by
  obtain ⟨sp, d⟩ := r.f.sides n r.lt s hs
  --> sp : f_side n s < f_nsp;  d : ∀ j < 3, f_len (f_side n s) j = f_dim n (f_perm n (3 * s + j))
  obtain ⟨b0, b1, b2, b3⟩ := boxes r.f r.lt
  --> b0 : f_rs n < f_nsp;  b1 : f_ks n < f_nsp;  b2 : rows n = box (f_len (f_rs n))
  --> b3 : cols n = box (f_len (f_ks n))
  rw [mem_product, mem_range] at hp
  --> hp : p.1 < f_sz I ∧ p.2 ∈ grp g
  obtain ⟨-, -, u, su⟩ := member r.f b0 r.mem (add_mem_grp hp.1)
  --> u : idx (f_st I + p.1) ∈ box (f_len (f_rs n))
  --> su : shells (idx (f_st I + p.1)) = shells (idx (f_st I))
  obtain ⟨-, -, v, sv⟩ := member r.f b1 hg hp.2
  --> v : idx p.2 ∈ box (f_len (f_ks n));  sv : shells (idx p.2) = shells (idx (f_st g))
  have o {r} (e : r = arg n s (idx (f_st I + p.1)) (idx p.2)) (h : f_gid (f_side n s) (f_shell r.1) (f_shell r.2.1) (f_shell r.2.2) = G) : pos (f_side n s) r = f_st G + slot n s I G p := by
    rw [pos, f_ps_back, h, e, slot, f_slot, f_local_back]; /-> ⊢ (have g := G; f_st g + f_pos g (arg n s (idx (f_st I + p.1)) (idx p.2)).1 (arg n s (idx (f_st I + p.1)) (idx p.2)).2.1 (arg n s (idx (f_st I + p.1)) (idx p.2)).2.2) = f_st G + f_pos G (f_arg n (3 * s) (f_el (f_st I + p.1)) (f_el p.2)) (f_arg n (3 * s + 1) (f_el (f_st I + p.1)) (f_el p.2)) (f_arg n (3 * s + 2) (f_el (f_st I + p.1)) (f_el p.2)) -/ rfl
  generalize idx (f_st I + p.1) = x, idx p.2 = y at *
  --> x y : Idx;  u : x ∈ box (f_len (f_rs n));  su : shells x = shells (idx (f_st I))
  --> v : y ∈ box (f_len (f_ks n));  sv : shells y = shells (idx (f_st g))
  --> o : ∀ {r : Idx}, r = arg n s x y → …
  --> ⊢ slot n s I G p < f_sz G ∧ idx (f_st G + slot n s I G p) = arg n s x y
  have l (j) (h : j < 3) : sel x y (f_perm n (3 * s + j)) < f_len (f_side n s) j := by
    have := (r.f.slots n r.lt (3 * s + j) (by omega)).2.2.1
    --> this : f_perm n (3 * s + j) < 6
    rw [d j h]; generalize f_perm n _ = k at this ⊢
    --> k : ℕ;  this : k < 6  ⊢ sel x y k < f_dim n k
    rw [← b2] at u; rw [← b3] at v; simp only [rows, cols, box, mem_product, mem_range] at u v
    --> u : x.1 < f_dim n 0 ∧ x.2.1 < f_dim n 1 ∧ x.2.2 < f_dim n 2
    --> v : y.1 < f_dim n (0 + 3) ∧ y.2.1 < f_dim n (1 + 3) ∧ y.2.2 < f_dim n (2 + 3)
    interval_cases k; /-> this : 0 < 6  ⊢ sel x y 0 < f_dim n 0 -/ exacts [u.1, u.2.1, u.2.2, v.1, v.2.1, v.2.2]
  have c (x y j) : f_shell (sel x y j) = sel (shells x) (shells y) j := by simp only [sel, apply_ite f_shell, shells]
  have z (e) := o rfl e ▸ locate r.f sp (by simp only [arg, tri, box, mem_product, mem_range, l, Nat.reduceLT, and_self]) e
  --> z : f_gid (f_side n s) (f_shell (arg n s x y).1) (f_shell (arg n s x y).2.1) (f_shell (arg n s x y).2.2) = G → G ∈ grs (f_side n s) ∧ f_st G + slot n s I G p ∈ grp G ∧ idx (f_st G + slot n s I G p) = arg n s x y
  exact (z (by simp only [arg, tri, c, su, sv]; simp only [← c]; exact (ok.1 h).2.2)).2.imp_left (by simp [st_succ])
lemma Row.inj (r : Row M n I) (hg : g ∈ grs (f_ks n)) (a : f_fits n 0 I g IA = 1) (b : f_fits n 1 I g IB = 1) :
    Set.InjOn (fun p => (slot n 0 I IA p, slot n 1 I IB p)) (tile I g) := fun p hp q hq e => by
  --> ⊢ p = q
  have c {s G} (hs h) (e : slot n s I G p = slot n s I G q) := (e ▸ r.fits hg hs h hp).2.symm.trans (r.fits hg hs h hq).2
  --> c : ∀ {s G : ℕ}, s < 2 → f_fits n s I g G = 1 → slot n s I G p = slot n s I G q → arg n s (idx (f_st I + p.1)) (idx p.2) = arg n s (idx (f_st I + q.1)) (idx q.2)
  replace a := c (by omega) a (Prod.mk.inj e).1; replace b := c (by omega) b (Prod.mk.inj e).2
  --> a : arg n 0 (idx (f_st I + p.1)) (idx p.2) = arg n 0 (idx (f_st I + q.1)) (idx q.2)
  --> b : arg n 1 (idx (f_st I + p.1)) (idx p.2) = arg n 1 (idx (f_st I + q.1)) (idx q.2)
  have d (j) (h : j < 6) : sel (idx (f_st I + p.1)) (idx p.2) j = sel (idx (f_st I + q.1)) (idx q.2) j := by
    obtain ⟨l, e, -⟩ := r.f.slots n r.lt j h
    --> l : f_inv n j < 6;  e : f_perm n (f_inv n j) = j
    simp only [arg, tri, Prod.mk.injEq] at a b; rw [← e]; clear e
    --> e : (fun p => (slot n 0 I IA p, slot n 1 I IB p)) p = (fun p => (slot n 0 I IA p, slot n 1 I IB p)) q
    --> a : sel (idx (f_st I + p.1)) (idx p.2) (f_perm n (3 * 0 + 0)) = sel (idx (f_st I + q.1)) (idx q.2) (f_perm n (3 * 0 + 0)) ∧ sel (idx (f_st I + p.1)) (idx p.2) (f_perm n (3 * 0 + 1)) = sel (idx (f_st I + q.1)) (idx q.2) (f_perm n (3 * 0 + 1)) ∧ sel (idx (f_st I + p.1)) (idx p.2) (f_perm n (3 * 0 + 2)) = sel (idx (f_st I + q.1)) (idx q.2) (f_perm n (3 * 0 + 2))
    --> b : sel (idx (f_st I + p.1)) (idx p.2) (f_perm n (3 * 1 + 0)) = sel (idx (f_st I + q.1)) (idx q.2) (f_perm n (3 * 1 + 0)) ∧ sel (idx (f_st I + p.1)) (idx p.2) (f_perm n (3 * 1 + 1)) = sel (idx (f_st I + q.1)) (idx q.2) (f_perm n (3 * 1 + 1)) ∧ sel (idx (f_st I + p.1)) (idx p.2) (f_perm n (3 * 1 + 2)) = sel (idx (f_st I + q.1)) (idx q.2) (f_perm n (3 * 1 + 2))
    --> ⊢ sel (idx (f_st I + p.1)) (idx p.2) (f_perm n (f_inv n j)) = sel (idx (f_st I + q.1)) (idx q.2) (f_perm n (f_inv n j))
    interval_cases f_inv n j; /-> l : 0 < 6  ⊢ sel (idx (f_st I + p.1)) (idx p.2) (f_perm n 0) = sel (idx (f_st I + q.1)) (idx q.2) (f_perm n 0) -/ exacts [a.1, a.2.1, a.2.2, b.1, b.2.1, b.2.2]
  obtain ⟨b0, b1, -⟩ := boxes r.f r.lt
  --> b0 : f_rs n < f_nsp;  b1 : f_ks n < f_nsp
  have k {p} (h : p ∈ tile I g) : let s := sel (idx (f_st I + p.1)) (idx p.2); p = (pos (f_rs n) (s 0, s 1, s 2) - f_st I, pos (f_ks n) (s 3, s 4, s 5)) := by
    rw [mem_product, mem_range] at h; /-> h : p.1 < f_sz I ∧ p.2 ∈ grp g -/ simp [sel, member r.f b0 r.mem (add_mem_grp h.1), member r.f b1 hg h.2]
  exact (k hp).trans (.trans (by simp only [d, Nat.reduceLT]) (k hq).symm)

lemma Runs.fetch (R : Runs M e) (hn : f_nst ≤ n) {y} (h : 8 ≤ f_fetch (f_swap n) y % 32) : dg M n y = f_gate.digit (guarded M (y / 2)) (f_fetch (f_swap n) y) := by
  have d (M w) : f_gate.digit M w < 68719476736 := by unfold f_gate.digit; split; exact (half_le ..).trans_lt (by decide); /-> h✝ : ¬w % 32 < 16  ⊢ 33554432 < 68719476736 -/ decide
  have k : 8 ≤ f_ins0 (y / 2) % 32 := by unfold f_fetch at h; /-> h : 8 ≤ (if (y + f_swap n) % 2 = 0 then f_ins0 (y / 2) else if 8 ≤ f_ins0 (y / 2) % 32 then f_ins1 (y / 2) else 0) % 32 -/ split_ifs at h <;> omega
  rw [dg, m_dynamic hn, R, f_gate.run, if_pos k, f_fetch, if_pos k, f_digit]
  --> ⊢ (if (y + f_swap n) % 2 = 0 then (f_gate.digit (guarded M (y / 2)) (f_ins0 (y / 2)) + 68719476736 * f_gate.digit (guarded M (y / 2)) (f_ins1 (y / 2))) % 68719476736 else (f_gate.digit (guarded M (y / 2)) (f_ins0 (y / 2)) + 68719476736 * f_gate.digit (guarded M (y / 2)) (f_ins1 (y / 2))) / 68719476736) = f_gate.digit (guarded M (y / 2)) (if (y + f_swap n) % 2 = 0 then f_ins0 (y / 2) else f_ins1 (y / 2))
  split <;> simp [Nat.add_mul_div_left, d]
lemma key {n k} (h : n < 512 ∧ k < 2097152) (x) : f_ik (f_key x n k) = k ∧ f_in (f_key x n k) = n ∧ f_ia (f_key x n k) = x := by unfold f_ik f_in f_ia f_key; /-> ⊢ (x * 1073741824 + n * 2097152 + k) % 2097152 = k ∧ (x * 1073741824 + n * 2097152 + k) / 2097152 % 512 = n ∧ (x * 1073741824 + n * 2097152 + k) / 1073741824 = x -/ omega
section
variable {k nt a b : ℕ} (h : nt < 512 ∧ k + nt < 2097152) (hb : b < 16384)
include hb
lemma term_key (h : nt < 512 ∧ k < 2097152) : f_gate.term M (f_key (a * 16384 + b) nt k) = if nt = 0 then dot M k (a, b) else f_narrow (dot M k (a, b)) (f_ds k) := by
  simp only [f_gate.term, key h, mul_comm a 16384, divmod _ hb]; rfl
include h
lemma terms_key {m} (l : m < 2) (q) : f_gate.terms (guarded M q) (f_key (a * 16384 + b) nt k) = ∑ j ∈ range nt, f_part (val m M e (fun _ => q) (a, b) (k + j)) (f_ds (k + j)) m := by
  refine (ite_eq_right_iff.2 fun e => by rw [e, sum_range_one, add_zero]).trans (sum_congr (by rw [(key (by omega) _).2.1]) fun j hj => ?_); rw [mem_range] at hj
  --> j : ℕ;  hj : j < nt  ⊢ f_gate.term (guarded M q) (f_key (a * 16384 + b) nt k + j) = …
  rw [f_key, add_assoc _ k, ← f_key, term_key hb (by omega), if_neg (by omega), f_part_eq, if_pos (by omega), val, if_neg (by omega)]
lemma Runs.stored (R : Runs M e) {top m} (s : f_stored top m k nt (a * 16384 + b) x = 1) (hm : m = 1 ∨ m = 2 ∨ m = 4) : ∃ q : ℕ → ℕ, (∀ k, top ≤ q k) ∧ ∀ i ≤ m / 4, ∀ c,
    digitOf (fun c => ∑ j ∈ range nt, f_part (val m M e q (a, b) (k + j)) (f_ds (k + j)) c) nt (m + i) c = f_half (M (x + i)) nt c := by
  replace s := ok.1 s; obtain rfl | hm := hm
  --> s : if 1 = 1 then top ≤ x ∧ f_ins0 x = 32 * f_key (a * 16384 + b) nt k + 1 else top + nt ≤ x ∧ (∀ j < nt, f_ins0 (x - nt + j) = 32 * f_key (a * 16384 + b) 0 (k + j)) ∧ ∀ j < 1 / 2, f_ins0 (x + j) = 32 * f_key (x - nt) nt k + (1 + j)
  --> ⊢ ∃ q, (∀ (k : ℕ), top ≤ q k) ∧ ∀ i ≤ 1 / 4, ∀ (c : ℕ), digitOf (fun c => ∑ j ∈ range nt, f_part (val 1 M e q (a, b) (k + j)) (f_ds (k + j)) c) nt (1 + i) c = f_half (M (x + i)) nt c
  · refine ⟨fun _ => x, fun _ => s.1, ?_⟩
    --> ⊢ ∀ i ≤ 1 / 4, ∀ (c : ℕ), digitOf (fun c => ∑ j ∈ range nt, f_part (val 1 M e (fun x_1 => x) (a, b) (k + j)) (f_ds (k + j)) c) nt (1 + i) c = f_half (M (x + i)) nt c
    simp [digitOf, R x, s.2, f_gate.run, divmod 32, terms_key (e := e) h hb one_lt_two]
  --> s : if m = 1 then top ≤ x ∧ f_ins0 x = 32 * f_key (a * 16384 + b) nt k + 1 else top + nt ≤ x ∧ (∀ j < nt, f_ins0 (x - nt + j) = 32 * f_key (a * 16384 + b) 0 (k + j)) ∧ ∀ j < m / 2, f_ins0 (x + j) = 32 * f_key (x - nt) nt k + (m + j)
  --> hm : m = 2 ∨ m = 4
  rw [if_neg (by omega)] at s; obtain ⟨l, u, v⟩ := s
  --> l : top + nt ≤ x;  u : ∀ j < nt, f_ins0 (x - nt + j) = 32 * f_key (a * 16384 + b) 0 (k + j)
  --> v : ∀ j < m / 2, f_ins0 (x + j) = 32 * f_key (x - nt) nt k + (m + j)
  refine ⟨fun i => x - nt + (i - k), fun _ => le_add_right (by omega), ?_⟩
  --> ⊢ ∀ i ≤ m / 4, ∀ (c : ℕ), digitOf (fun c => ∑ j ∈ range nt, f_part (val m M e (fun i => x - nt + (i - k)) (a, b) (k + j)) (f_ds (k + j)) c) nt (m + i) c = f_half (M (x + i)) nt c
  generalize hS : (fun c => ∑ j ∈ range nt, f_part _ _ c) = S
  --> S : ℕ → ℕ
  --> hS : (fun c => ∑ j ∈ range nt, f_part (val m M e (fun i => x - nt + (i - k)) (a, b) (k + j)) (f_ds (k + j)) c) = S
  --> ⊢ ∀ i ≤ m / 4, ∀ (c : ℕ), digitOf S nt (m + i) c = f_half (M (x + i)) nt c
  have ad {p} (l : x ≤ p) (c) : f_gate.add (guarded M p) p (f_key (x - nt) nt k) c = S c + if c = 5 then (guarded M p (p - 1) + 2251799847239680) / 4503599627370496 else 0 := by
    subst hS; simp only [f_gate.add, @key nt k (by omega)]; refine congrArg (· + _) (sum_congr rfl fun j hj => congrArg (f_part · _ _) ?_); rw [mem_range] at hj
    --> j : ℕ;  hj : j < nt
    --> ⊢ guarded M p (x - nt + j) = val m M e (fun i => x - nt + (i - k)) (a, b) (k + j)
    have z : 0 < 512 ∧ k + j < 2097152 := by omega
    rw [agree_guarded _ _ _ (by omega), R, u j hj]
    --> ⊢ f_gate.run (guarded M (x - nt + j)) e (x - nt + j) (32 * f_key (a * 16384 + b) 0 (k + j)) = …
    simp [f_gate.run, f_gate.raw, key z, term_key hb z, val, show 1 < m by omega, Nat.mod_eq_of_lt hb]
  have w (i) (h : i < m / 2) := v i h ▸ R (x + i)
  --> w : ∀ i < m / 2, M (x + i) = f_gate.run (guarded M (x + i)) e (x + i) (32 * f_key (x - nt) nt k + (m + i))
  have w0 : M x = S m := by obtain rfl | rfl := hm <;> simpa [f_gate.run, divmod 32, ad] using w 0
  intro i hi c; obtain ⟨rfl, m⟩ | ⟨rfl, rfl⟩ : i = 0 ∧ m ≠ 5 ∨ i = 1 ∧ m = 4 := by omega
  --> c : ℕ  ⊢ digitOf S nt (m✝ + 0) c = f_half (M (x + 0)) nt c
  · simp [digitOf, w0, m]
  --> c : ℕ  ⊢ digitOf S nt (4 + 1) c = f_half (M (x + 1)) nt c
  · simp [digitOf, w 1, f_gate.run, divmod 32, ad, agree_guarded M (x + 1) x, w0]
end
lemma Row.entry (r : Row M n I) (R : Runs M e) (hn : f_nst ≤ n) (hg : g ∈ grs (f_ks n)) {t m k nt} (ht : f_tile (f_strip n I) g = t)
    (h : 0 < f_j1 t ∧ f_tiled n (f_la t) (f_j1 t) m k nt I g IA IB = 1) {p} (hp : p ∈ tile I g) (hb : slot n 1 I IB p < f_sz IB) : ∃ q : ℕ → ℕ, (∀ k, f_ready n ≤ q k) ∧
    let v := val m M e q (slot n 0 I IA p, slot n 1 I IB p); (∀ j ∈ range nt, v (k + j) < 2 ^ 250) ∧ Mid M n I p = (∑ j ∈ range nt, rnd (v (k + j)) (f_ds (k + j)) : ℤ) * E (f_u t) := by
  obtain ⟨hi, hx⟩ := mem_product.1 hp; rw [mem_range] at hi
  --> hi : p.1 < f_sz I;  hx : p.2 ∈ grp g
  obtain ⟨⟨h0, h1, l, top⟩, h2, h3, en⟩ := ok.1 h.2
  --> h0 : nt < 512;  h1 : k + nt < 2097152;  l : f_sz IB < 16384;  top : f_ready n ≤ 4 * f_b0 n
  --> h2 : m = 0 ∧ f_j1 t = 1 ∨ m = 1 ∨ m = 2 ∨ m = 4;  h3 : m / 4 = (f_j1 t - 1) / 2
  --> en : ∀ i < f_sz I, ∀ x < f_sz g, f_entry (f_swap n) (f_ready n) (4 * f_b0 n) (f_la t) (f_j1 t) m k nt i (f_st g + x) (f_slot n 0 I IA i (f_st g + x) * 16384 + f_slot n 1 I IB i (f_st g + x)) = 1
  obtain ⟨x, ex⟩ := Nat.exists_eq_add_of_le (mem_Ico.1 hx).1
  --> x : ℕ;  ex : p.2 = f_st g + x
  have en := ok.1 (en _ hi x (by simpa [ex, st_succ] using hx))
  replace hb := hb.trans l; unfold slot at hb ⊢; replace h := h.1
  --> hb : f_slot n 1 I IB p.1 p.2 < 16384;  h : 0 < f_j1 t
  --> ⊢ ∃ q, (∀ (k : ℕ), f_ready n ≤ q k) ∧ let v := val m M e q (f_slot n 0 I IA p.1 p.2, f_slot n 1 I IB p.1 p.2); …
  rw [← ex] at en; clear ex l; generalize f_ia _ = x, f_slot n 0 _ _ _ _ = a, f_slot n 1 _ _ _ _ = b at en hb ⊢
  --> a b : ℕ
  --> en : (if m = 0 then x = a * 16384 + b else x + m / 4 < 4 * f_b0 n ∧ f_stored (f_ready n) m k nt (a * 16384 + b) x = 1) ∧ ∀ j < f_j1 t, f_fetch (f_swap n) (8 * f_row (f_la t + j) p.1 + p.2) = (32 * f_key (x + j / 2) nt k + if m = 0 then 8 else 12) + (j % 2 + if j + 1 = f_j1 t then 2 else 0)
  --> hb : b < 16384  ⊢ ∃ q, (∀ (k : ℕ), f_ready n ≤ q k) ∧ let v := val m M e q (a, b); …
  obtain ⟨s, fe⟩ := en
  --> en : ∀ i < f_sz I, ∀ x < f_sz g, f_entry (f_swap n) (f_ready n) (4 * f_b0 n) (f_la t) (f_j1 t) m k nt i (f_st g + x) (f_slot n 0 I IA i (f_st g + x) * 16384 + f_slot n 1 I IB i (f_st g + x)) = 1
  --> s : if m = 0 then x = a * 16384 + b else x + m / 4 < 4 * f_b0 n ∧ f_stored (f_ready n) m k nt (a * 16384 + b) x = 1
  --> fe : ∀ j < f_j1 t, f_fetch (f_swap n) (8 * f_row (f_la t + j) p.1 + p.2) = (32 * f_key (x + j / 2) nt k + if m = 0 then 8 else 12) + (j % 2 + if j + 1 = f_j1 t then 2 else 0)
  have pl (j hj) := (mem_Ico.1 (r.place (r.digit (j := j) hg ht hj).1 hi (r.digit hg ht hj).2.1 hx)).1
  --> pl : ∀ j < f_j1 t, f_b0 n ≤ (8 * f_row (f_la t + j) p.1 + p.2) / 2 / 4
  suffices ∃ q : ℕ → ℕ, (∀ k, f_ready n ≤ q k) ∧ _ from this.imp fun q => And.imp_right fun d =>
    (digits (fun j => val m M e q (a, b) (k + j)) (fun j => f_ds (k + j)) ⟨h, h0.trans (by decide), by omega, h3⟩ (r.dg_lt hg ht hi hx) d).imp_right fun e => by rw [r.mid_eq hg ht hx, ← e]; push_cast; norm_num
  --> ⊢ ∃ q, (∀ (k : ℕ), f_ready n ≤ q k) ∧ ∀ j < f_j1 t, digitOf (fun m_1 => ∑ i ∈ range nt, f_part (val m M e q (a, b) (k + i)) (f_ds (k + i)) m_1) nt (m + j / 2) (j % 2 + if j + 1 = f_j1 t then 2 else 0) = dg M n (8 * f_row (f_la t + j) p.1 + p.2)
  obtain ⟨rfl, j⟩ | hm := h2
  --> j : f_j1 t = 1;  h3 : 0 / 4 = (f_j1 t - 1) / 2
  --> en : ∀ i < f_sz I, ∀ x < f_sz g, f_entry (f_swap n) (f_ready n) (4 * f_b0 n) (f_la t) (f_j1 t) 0 k nt i (f_st g + x) … = 1
  --> s : if 0 = 0 then x = a * 16384 + b else x + 0 / 4 < 4 * f_b0 n ∧ f_stored (f_ready n) 0 k nt (a * 16384 + b) x = 1
  --> fe : ∀ j < f_j1 t, … = (32 * f_key (x + j / 2) nt k + if 0 = 0 then 8 else 12) + …
  --> ⊢ ∃ q, (∀ (k : ℕ), f_ready n ≤ q k) ∧ ∀ j < f_j1 t, digitOf (fun m => ∑ i ∈ range nt, f_part (val 0 M e q (a, b) (k + i)) (f_ds (k + i)) m) nt (0 + j / 2) … = …
  · have d := fe 0 h; have := pl 0 h; rw [if_pos rfl] at d s
    --> s : x = a * 16384 + b
    --> d : f_fetch (f_swap n) (8 * f_row (f_la t + 0) p.1 + p.2) = 32 * f_key (x + 0 / 2) nt k + 8 + (0 % 2 + if 0 + 1 = f_j1 t then 2 else 0)
    --> this : f_b0 n ≤ (8 * f_row (f_la t + 0) p.1 + p.2) / 2 / 4
    refine ⟨fun _ => (8 * f_row (f_la t + 0) p.1 + p.2) / 2, fun _ => by beta_reduce; omega, ?_⟩
    --> ⊢ ∀ j < f_j1 t, digitOf (fun m => ∑ i ∈ range nt, f_part (val 0 M e (fun x => (8 * f_row (f_la t + 0) p.1 + p.2) / 2) (a, b) (k + i)) (f_ds (k + i)) m) nt (0 + j / 2) … = …
    simp only [j, Nat.lt_one_iff, forall_eq, reduceIte] at d ⊢; rw [R.fetch hn (by omega), d]
    --> d : f_fetch (f_swap n) (8 * f_row (f_la t + 0) p.1 + p.2) = 32 * f_key (x + 0 / 2) nt k + 8 + (0 % 2 + 2)
    --> ⊢ digitOf … nt (0 + 0 / 2) (0 % 2 + 2) = f_gate.digit (guarded M ((8 * f_row (f_la t + 0) p.1 + p.2) / 2)) (32 * f_key (x + 0 / 2) nt k + 8 + (0 % 2 + 2))
    simp [digitOf, f_gate.digit, add_assoc, divmod 32, s, @key nt k (by omega), terms_key (e := e) ⟨h0, h1⟩ hb two_pos]; congr 1; /-> ⊢ 2 = (32 * f_key (a * 16384 + b) nt k + 10) % 4 -/ omega
  --> hm : m = 1 ∨ m = 2 ∨ m = 4
  have z : m ≠ 0 := by omega
  simp only [if_neg z] at s fe
  --> s : x + m / 4 < 4 * f_b0 n ∧ f_stored (f_ready n) m k nt (a * 16384 + b) x = 1
  --> fe : ∀ j < f_j1 t, … = 32 * f_key (x + j / 2) nt k + 12 + …
  refine (R.stored ⟨h0, h1⟩ hb s.2 hm).imp fun q => And.imp_right fun H j hj => ?_
  --> q : ℕ → ℕ
  --> H : ∀ i ≤ m / 4, ∀ (c : ℕ), digitOf (fun c => ∑ j ∈ range nt, f_part (val m M e q (a, b) (k + j)) (f_ds (k + j)) c) nt (m + i) c = f_half (M (x + i)) nt c
  --> j : ℕ;  hj : j < f_j1 t
  have d := fe j hj; have := pl j hj
  --> d : f_fetch (f_swap n) (8 * f_row (f_la t + j) p.1 + p.2) = 32 * f_key (x + j / 2) nt k + 12 + (j % 2 + if j + 1 = f_j1 t then 2 else 0)
  --> this : f_b0 n ≤ (8 * f_row (f_la t + j) p.1 + p.2) / 2 / 4
  have : j % 2 + (if j + 1 = f_j1 t then 2 else 0) < 4 := by clear * -; split <;> omega
  generalize j % 2 + _ = c at d this ⊢
  --> c : ℕ
  --> d : f_fetch (f_swap n) (8 * f_row (f_la t + j) p.1 + p.2) = 32 * f_key (x + j / 2) nt k + 12 + c
  --> this : c < 4  ⊢ digitOf … nt (m + j / 2) c = …
  have o (w) : let v := 32 * w + 12 + c; v / 32 = w ∧ v % 4 = c ∧ 8 ≤ v % 32 ∧ v % 32 < 16 ∧ ¬v % 32 < 12 := by clear * - this; omega
  rw [H _ (by omega), R.fetch hn (by simp only [d, o]), d]
  --> ⊢ f_half (M (x + j / 2)) nt c = f_gate.digit (guarded M ((8 * f_row (f_la t + j) p.1 + p.2) / 2)) (32 * f_key (x + j / 2) nt k + 12 + c)
  simp only [f_gate.digit, o, reduceIte, @key nt k (by omega)]; /-> ⊢ f_half (M (x + j / 2)) nt c = f_half (guarded M ((8 * f_row (f_la t + j) p.1 + p.2) / 2) (x + j / 2)) nt c -/ rw [agree_guarded M _ _ (by omega)]
def Before (M D : ℕ → ℕ) (F : ℕ → Val) (n : ℕ) : Prop := ∀ m < n, f_cut m ≠ 2 → ∀ I ∈ grs (f_rs m), Good M D F m I
lemma Row.terms (r : Row M n I) (R : Runs M e) (B : Before M D F n) (hc : ¬0 < f_cut n) {t} (h : f_dynamic n t I g = 1) (ref) :
    let z := f_tz t; let s := range (f_sz (f_zrow z 0)) ×ˢ range (f_sz (f_zrow z 1)); ∃ S : ℕ × ℕ → ℝ,
    (∀ p ∈ s, ∀ q : ℕ → ℕ, (∀ k, f_ready n ≤ q k) → let v := val (f_mode t) M e q p; (∀ j ∈ range (f_nt t), v (f_rank z + j) < 2 ^ 250) →
      S p = ∑ j ∈ range (f_nt t), scaled (f_u t) (f_rank z + j) (v (f_rank z + j))) ∧
    nm s (fun p => core e F n (idx (f_st (f_zrow z 0) + p.1)) (idx (f_st (f_zrow z 1) + p.2)) - S p) ≤ ∑ q ∈ range (f_nq n), f_V ref * f_norm.product D (z + q) (f_w0 (z + q)) (ref + 16384) := by
  obtain ⟨fa, fb, -, -, c⟩ := ok.1 h; clear h; dsimp only
  --> fa : f_fits n 0 I g (f_zrow (f_tz t) 0) = 1;  fb : f_fits n 1 I g (f_zrow (f_tz t) 1) = 1
  --> c : f_nq n = 0 ∧ f_nt t = 1 ∧ f_dk (f_rank (f_tz t)) = 2 ∧ f_dm (f_rank (f_tz t)) = f_kind n ∧ f_db (f_rank (f_tz t)) = f_st (f_zrow (f_tz t) 1) ∧ 1 < f_mode t ∧ f_ds (f_rank (f_tz t)) + f_u t = 318 ∨ 0 < f_nq n ∧ f_rank (f_tz t) + f_nt t = f_rank (f_tz t + f_nq n) ∧ ∀ q < f_nq n, f_product (f_ready n) (f_u t) (f_op n q 0) (f_zrow (f_tz t) 0) (f_op n q 1) (f_zrow (f_tz t) 1) (f_tz t + q) = 1
  --> ⊢ (long)
  generalize f_tz t = z, f_nt t = nt, f_u t = u at *; generalize f_zrow z 0 = IA, f_zrow z 1 = IB at *
  --> z nt u IA IB : ℕ;  fa : f_fits n 0 I g IA = 1;  fb : f_fits n 1 I g IB = 1
  --> c : f_nq n = 0 ∧ nt = 1 ∧ f_dk (f_rank z) = 2 ∧ f_dm (f_rank z) = f_kind n ∧ f_db (f_rank z) = f_st IB ∧ 1 < f_mode t ∧ f_ds (f_rank z) + u = 318 ∨ 0 < f_nq n ∧ f_rank z + nt = f_rank (z + f_nq n) ∧ ∀ q < f_nq n, f_product (f_ready n) u (f_op n q 0) IA (f_op n q 1) IB (z + q) = 1
  --> ⊢ ∃ S, (∀ p ∈ range (f_sz IA) ×ˢ range (f_sz IB), ∀ (q : ℕ → ℕ), (∀ (k : ℕ), f_ready n ≤ q k) → (∀ j ∈ range nt, val (f_mode t) M e q p (f_rank z + j) < 2 ^ 250) → S p = ∑ j ∈ range nt, scaled u (f_rank z + j) (val (f_mode t) M e q p (f_rank z + j))) ∧ (nm (range (f_sz IA) ×ˢ range (f_sz IB)) fun p => core e F n (idx (f_st IA + p.1)) (idx (f_st IB + p.2)) - S p) ≤ …
  obtain ⟨q, rfl, c⟩ | ⟨q, rk, c⟩ := c
  --> q : f_nq n = 0
  --> c : f_dk (f_rank z) = 2 ∧ f_dm (f_rank z) = f_kind n ∧ f_db (f_rank z) = f_st IB ∧ 1 < f_mode t ∧ f_ds (f_rank z) + u = 318
  --> ⊢ ∃ S, (∀ p ∈ range (f_sz IA) ×ˢ range (f_sz IB), ∀ (q : ℕ → ℕ), (∀ (k : ℕ), f_ready n ≤ q k) → (∀ j ∈ range 1, …) → S p = ∑ j ∈ range 1, …) ∧ …
  · have a (w) : scaled u (f_rank z) w = w - 2 ^ 62 := by
      rw [scaled, E, div_mul_div_comm, mul_assoc, ← pow_add, ← pow_add, c.2.2.2.2, mul_div_cancel_right₀ _ (by positivity)]
    have b : f_h ≤ 4611686018427387904 := by decide
    refine ⟨fun p => core e F n (idx (f_st IA + p.1)) (idx (f_st IB + p.2)), fun p _ _ _ _ => ?_, (nm_congr fun p _ => sub_self _).trans_le (nm_zero.trans_le (by simp [q]))⟩
    --> p : ℕ × ℕ;  x✝³ : p ∈ range (f_sz IA) ×ˢ range (f_sz IB);  x✝¹ : ∀ (k : ℕ), f_ready n ≤ x✝² k
    --> x✝ : ∀ j ∈ range 1, val (f_mode t) M e x✝² p (f_rank z + j) < 2 ^ 250
    --> ⊢ (fun p => …) p = ∑ j ∈ range 1, scaled u (f_rank z + j) (val (f_mode t) M e x✝² p (f_rank z + j))
    simp [core, q, a, val, c, f_input, b, idx, tri]; /-> ⊢ ↑(f_coin e (f_kind n) (f_cmp (f_el (f_st IB + p.2)) 0)) - ↑f_h = ↑(f_coin e (f_kind n) (f_cmp (f_el (f_st IB + p.2)) 0)) + (4611686018427387904 - ↑f_h) - 2 ^ 62 -/ ring
  --> q : 0 < f_nq n;  rk : f_rank z + nt = f_rank (z + f_nq n)
  --> c : ∀ q < f_nq n, f_product (f_ready n) u (f_op n q 0) IA (f_op n q 1) IB (z + q) = 1
  have op {q s G} (h : f_operand n q s = 1) (f : f_fits n s I g G = 1) : Good M D F (f_op n q s) G :=
    B _ (ok.1 h).1 ((ok.1 h).2.1.resolve_left hc).1 G ((ok.1 h).2.2 ▸ mem_Ico.2 ⟨(ok.1 f).1, (ok.1 f).2.1⟩)
  have o := r.f.ops n r.lt
  --> o : ∀ q < f_nq n, f_operand n q 0 = 1 ∧ f_operand n q 1 = 1 ∧ f_ks (f_op n q 0) = f_ks (f_op n q 1)
  refine ⟨fun p => ∑ q ∈ range (f_nq n), ∑ k ∈ Ico (f_rank (z + q)) (f_rank (z + q + 1)), ∑ x ∈ blk k, lay M (f_op n q 0) (f_pa k) (p.1, x) * lay M (f_op n q 1) (f_pb k) (p.2, x),
    fun p hp w l v => ?_, (nm_congr fun p _ => ?_).trans_le (nm_sum fun q h => have h := mem_range.1 h; product_le (op (o q h).1 fa) (op (o q h).2.1 fb) (o q h).2.2 (c q h) ref)⟩
  swap; /-> p : ℕ × ℕ;  x✝ : p ∈ range (f_sz IA) ×ˢ range (f_sz IB)  ⊢ (long) -/ rw [sum_sub_distrib, core, if_neg q.ne']
  --> p : ℕ × ℕ;  hp : p ∈ range (f_sz IA) ×ˢ range (f_sz IB);  w : ℕ → ℕ;  l : ∀ (k : ℕ), f_ready n ≤ w k
  --> v : ∀ j ∈ range nt, val (f_mode t) M e w p (f_rank z + j) < 2 ^ 250
  --> ⊢ (fun p => ∑ q ∈ range (f_nq n), ∑ k ∈ Ico (f_rank (z + q)) (f_rank (z + q + 1)), ∑ x ∈ blk k, lay M (f_op n q 0) (f_pa k) (p.1, x) * lay M (f_op n q 1) (f_pb k) (p.2, x)) p = ∑ j ∈ range nt, scaled u (f_rank z + j) (val (f_mode t) M e w p (f_rank z + j))
  have := sum_groups rank_mono (fun k => scaled u k (val (f_mode t) M e w p k)) z (z + f_nq n)
  --> this : ∑ g ∈ Ico z (z + f_nq n), ∑ x ∈ Ico (f_rank g) (f_rank (g + 1)), scaled u x (val (f_mode t) M e w p x) = ∑ x ∈ Ico (f_rank z) (f_rank (z + f_nq n)), scaled u x (val (f_mode t) M e w p x)
  rw [sum_Ico_eq_sum_range, sum_Ico_eq_sum_range, ← rk, Nat.add_sub_cancel_left, Nat.add_sub_cancel_left] at this
  --> this : ∑ k ∈ range (f_nq n), ∑ x ∈ Ico (f_rank (z + k)) (f_rank (z + k + 1)), … = ∑ k ∈ range nt, scaled u (f_rank z + k) (val (f_mode t) M e w p (f_rank z + k))
  refine (sum_congr rfl fun q h => sum_congr rfl fun k hk => .symm ?_).trans this
  --> q : ℕ;  h : q ∈ range (f_nq n);  k : ℕ;  hk : k ∈ Ico (f_rank (z + q)) (f_rank (z + q + 1))
  --> ⊢ scaled u k (val (f_mode t) M e w p k) = …
  simp only [mem_product, mem_range] at h hp v; obtain ⟨x, y, -⟩ := o q h
  --> h : q < f_nq n;  hp : p.1 < f_sz IA ∧ p.2 < f_sz IB
  --> v : ∀ j < nt, val (f_mode t) M e w p (f_rank z + j) < 2 ^ 250;  x : f_operand n q 0 = 1
  --> y : f_operand n q 1 = 1
  exact term_eq (op x fa).1 (op y fb).1 R ((ok.1 x).2.1.resolve_left hc).2 ((ok.1 y).2.1.resolve_left hc).2 (span (P := (f_term (f_ready n) u (f_op n q 0) IA (f_op n q 1) IB (z + q) · = 1)) (ok.1 (c q h)).2.2 hk) hp.1 hp.2
    ⟨l k, span (P := (val (f_mode t) M e w p · < 2 ^ 250)) (fun j h => v j (by omega)) (Ico_subset_Ico (@rank_mono z _ le_self_add) (@rank_mono _ (z + f_nq n) (by omega)) hk)⟩
lemma card_tile (I g) : (tile I g).card = f_sz I * f_sz g := by simp [st_succ]
lemma scaled_err (u k w) : |scaled u k w - rnd w (f_ds k) * E u| ≤ (if f_ds k < 62 then 1 else 0 : ℕ) * E (u - 1) := by
  have := E_pos u
  --> this : 0 < E u
  grw [scaled, ← sub_mul, abs_mul, rnd_err, abs_of_pos this]; split_ifs with a b b
  --> a : w % 2 ^ (62 - f_ds k) = 0;  b : f_ds k < 62  ⊢ 0 * E u ≤ ↑1 * E (u - 1)
  · simp [(E_pos _).le]
  --> a : w % 2 ^ (62 - f_ds k) = 0;  b : ¬f_ds k < 62  ⊢ 0 * E u ≤ ↑0 * E (u - 1)
  · simp
  --> a : ¬w % 2 ^ (62 - f_ds k) = 0;  b : f_ds k < 62  ⊢ 1 / 2 * E u ≤ ↑1 * E (u - 1)
  · have : E u ≤ E (u - 1 + 1) := E_mono le_tsub_add
    rw [E_add] at this; push_cast; /-> this : E u ≤ 2 ^ 1 * E (u - 1)  ⊢ 1 / 2 * E u ≤ 1 * E (u - 1) -/ linarith
  --> a : ¬w % 2 ^ (62 - f_ds k) = 0;  b : ¬f_ds k < 62  ⊢ 1 / 2 * E u ≤ ↑0 * E (u - 1)
  · simp [not_lt.1 b, Nat.mod_one] at a
lemma Row.dynamic (r : Row M n I) (R : Runs M e) (B : Before M D F n) (hc : ¬0 < f_cut n) (hn : f_nst ≤ n) (hg : g ∈ grs (f_ks n))
    (hF : ∀ r c, F n r c = core e F n (arg n 0 r c) (arg n 1 r c)) :
    nm (tile I g) (LL M F n I (f_strip n I)) ≤ f_V (f_norm.error D (f_tile (f_strip n I) g) (f_nq n) (f_sz I * f_sz g)) := by
  have h := ((ok.1 (r.tiles hg)).2.2.2.resolve_left (by omega)).2.resolve_left hc
  --> h : f_dynamic n (f_tile (f_strip n I) g) I g = 1
  generalize ht : f_tile _ g = t at h ⊢
  --> t : ℕ;  ht : f_tile (f_strip n I) g = t;  h : f_dynamic n t I g = 1
  --> ⊢ nm (tile I g) (LL M F n I (f_strip n I)) ≤ f_V (f_norm.error D t (f_nq n) (f_sz I * f_sz g))
  obtain ⟨fa, fb, lo, c, -⟩ := ok.1 h
  --> fa : f_fits n 0 I g (f_zrow (f_tz t) 0) = 1;  fb : f_fits n 1 I g (f_zrow (f_tz t) 1) = 1
  --> lo : f_lossy t = ∑ j ∈ range (f_nt t), if f_ds (f_rank (f_tz t) + j) < 62 then 1 else 0
  --> c : f_nt t = 0 ∧ f_j1 t = 0 ∨ 0 < f_j1 t ∧ f_tiled n (f_la t) (f_j1 t) (f_mode t) (f_rank (f_tz t)) (f_nt t) I g (f_zrow (f_tz t) 0) (f_zrow (f_tz t) 1) = 1
  obtain ⟨S, v, b⟩ := r.terms R B hc h (f_ref t)
  --> S : ℕ × ℕ → ℝ
  --> v : ∀ p ∈ range (f_sz (f_zrow (f_tz t) 0)) ×ˢ range (f_sz (f_zrow (f_tz t) 1)), ∀ (q : ℕ → ℕ), (∀ (k : ℕ), f_ready n ≤ q k) → have v := val (f_mode t) M e q p; (∀ j ∈ range (f_nt t), v (f_rank (f_tz t) + j) < 2 ^ 250) → S p = ∑ j ∈ range (f_nt t), scaled (f_u t) (f_rank (f_tz t) + j) (v (f_rank (f_tz t) + j))
  --> b : (nm (range (f_sz (f_zrow (f_tz t) 0)) ×ˢ range (f_sz (f_zrow (f_tz t) 1))) fun p => core e F n (idx (f_st (f_zrow (f_tz t) 0) + p.1)) (idx (f_st (f_zrow (f_tz t) 1) + p.2)) - S p) ≤ ∑ q ∈ range (f_nq n), f_V (f_ref t) * ↑(f_norm.product D (f_tz t + q) (f_w0 (f_tz t + q)) (f_ref t + 16384))
  have sa {p} (hp : p ∈ _) := r.fits hg two_pos fa hp
  --> sa : ∀ {p : ℕ × ℕ}, p ∈ tile I g → slot n 0 I (f_zrow (f_tz t) 0) p < f_sz (f_zrow (f_tz t) 0) ∧ idx (f_st (f_zrow (f_tz t) 0) + slot n 0 I (f_zrow (f_tz t) 0) p) = arg n 0 (idx (f_st I + p.1)) (idx p.2)
  have sb {p} (hp : p ∈ _) := r.fits hg one_lt_two fb hp
  --> sb : ∀ {p : ℕ × ℕ}, p ∈ tile I g → slot n 1 I (f_zrow (f_tz t) 1) p < f_sz (f_zrow (f_tz t) 1) ∧ idx (f_st (f_zrow (f_tz t) 1) + slot n 1 I (f_zrow (f_tz t) 1) p) = arg n 1 (idx (f_st I + p.1)) (idx p.2)
  have m (p hp) := mk_mem_product (mem_range.2 (@sa p hp).1) (mem_range.2 (sb hp).1)
  --> m : ∀ p ∈ tile I g, (slot n 0 I (f_zrow (f_tz t) 0) p, slot n 1 I (f_zrow (f_tz t) 1) p) ∈ range (f_sz (f_zrow (f_tz t) 0)) ×ˢ range (f_sz (f_zrow (f_tz t) 1))
  have z (a b : ℕ) : (if a = 0 then 0 else a * b) = a * b := by simp +contextual
  grw [f_norm.error, ← V_lg r.f, z, Nat.cast_add, mul_add, Nat.cast_sum, mul_sum, Nat.cast_mul, mul_left_comm, ← V_pw r.f, ← root_ge r.f, ← card_tile, ← mul_assoc]
  --> ⊢ … ≤ ∑ i ∈ range (f_nq n), f_V (f_ref t) * ↑(f_norm.product D (f_tz t + i) (f_w0 (f_tz t + i)) (f_ref t + 16384)) + ↑(f_lossy t) * E (f_u t - 1) * √↑(#(tile I g))
  refine nm_add ((nm_comp _ (r.inj hg fa fb) m).trans b) (nm_const (by have := E_pos (f_u t - 1); positivity) fun p hp => ?_) fun p _ => (add_sub_cancel _ _).symm
  --> p : ℕ × ℕ;  hp : p ∈ tile I g
  --> ⊢ |LL M F n I (f_strip n I) p - (core e F n (idx (f_st (f_zrow (f_tz t) 0) + (slot n 0 I (f_zrow (f_tz t) 0) p, slot n 1 I (f_zrow (f_tz t) 1) p).1)) (idx (f_st (f_zrow (f_tz t) 1) + (slot n 0 I (f_zrow (f_tz t) 0) p, slot n 1 I (f_zrow (f_tz t) 1) p).2)) - S (slot n 0 I (f_zrow (f_tz t) 0) p, slot n 1 I (f_zrow (f_tz t) 1) p))| ≤ ↑(f_lossy t) * E (f_u t - 1)
  rw [(sa hp).2, (sb hp).2, LL, if_pos rfl, onRow, hF, sub_sub_sub_cancel_left, lo]
  --> ⊢ |… - Mid M n I p| ≤ ↑(∑ j ∈ range (f_nt t), if f_ds (f_rank (f_tz t) + j) < 62 then 1 else 0) * E (f_u t - 1)
  replace v := v _ (m p hp)
  --> v : ∀ (q : ℕ → ℕ), (∀ (k : ℕ), f_ready n ≤ q k) → have v := val (f_mode t) M e q (slot n 0 I (f_zrow (f_tz t) 0) p, slot n 1 I (f_zrow (f_tz t) 1) p); … → S (slot n 0 I (f_zrow (f_tz t) 0) p, slot n 1 I (f_zrow (f_tz t) 1) p) = …
  obtain c | c := c; /-> c : f_nt t = 0 ∧ f_j1 t = 0 -/ simp [v _ (fun _ => le_rfl) (by simp [c]), r.mid_sum hg ht (mem_product.1 hp).2 (i := p.1), c]
  --> c : 0 < f_j1 t ∧ f_tiled n (f_la t) (f_j1 t) (f_mode t) (f_rank (f_tz t)) (f_nt t) I g (f_zrow (f_tz t) 0) (f_zrow (f_tz t) 1) = 1
  obtain ⟨q, l, s, e⟩ := r.entry R hn hg ht c hp (sb hp).1
  --> R : Runs M e✝;  hF : ∀ (r c : Idx), F n r c = core e✝ F n (arg n 0 r c) (arg n 1 r c)
  --> b : (nm … fun p => core e✝ F n … … - S p) ≤ …
  --> v : ∀ (q : ℕ → ℕ), (∀ (k : ℕ), f_ready n ≤ q k) → have v := val (f_mode t) M e✝ q …; …;  q : ℕ → ℕ
  --> l : ∀ (k : ℕ), f_ready n ≤ q k
  --> s : ∀ j ∈ range (f_nt t), val (f_mode t) M e✝ q (slot n 0 I (f_zrow (f_tz t) 0) p, slot n 1 I (f_zrow (f_tz t) 1) p) (f_rank (f_tz t) + j) < 2 ^ 250
  --> e : Mid M n I p = ↑(∑ j ∈ range (f_nt t), rnd (val (f_mode t) M e✝ q (slot n 0 I (f_zrow (f_tz t) 0) p, slot n 1 I (f_zrow (f_tz t) 1) p) (f_rank (f_tz t) + j)) (f_ds (f_rank (f_tz t) + j))) * E (f_u t)
  rw [e, v q l s, Int.cast_sum, Nat.cast_sum, sum_mul, sum_mul, ← sum_sub_distrib]
  --> ⊢ |∑ x ∈ range (f_nt t), (scaled (f_u t) (f_rank (f_tz t) + x) (val (f_mode t) M e✝ q … (f_rank (f_tz t) + x)) - ↑(rnd (val (f_mode t) M e✝ q (slot n 0 I (f_zrow (f_tz t) 0) p, slot n 1 I (f_zrow (f_tz t) 1) p) (f_rank (f_tz t) + x)) (f_ds (f_rank (f_tz t) + x))) * E (f_u t))| ≤ ∑ i ∈ range (f_nt t), ↑(if f_ds (f_rank (f_tz t) + i) < 62 then 1 else 0) * E (f_u t - 1)
  exact (abs_sum_le_sum_abs ..).trans (sum_le_sum fun _ _ => scaled_err ..)

end
end Fi

end

section -- Fi.Gauss


/-! Lower bounds on the mean of a monotone function of a quadratic form in Gaussians. The top eigenvalue is kept, and the rest enters by two moments. -/
namespace Fi.Ga
noncomputable section
open Finset Real MeasureTheory ProbabilityTheory Chance Matrix


abbrev γ := gaussianReal 0 1
abbrev Γ (n : ℕ) := Measure.pi fun _ : Fin n => γ
lemma pdf (x) : gaussianPDFReal 0 1 x = exp (-x ^ 2 / 2) / √(2 * π) := by simp [gaussianPDFReal, div_eq_inv_mul]
lemma subst {s t : Set ℝ} (m : MeasurableSet s) (h : ℝ → ℝ) {g g' : ℝ → ℝ} (d : ∀ x, HasDerivAt g (g' x) x) (a : ∀ x ∈ s, g x ∈ t ∧ h (g x) = x)
    (b : ∀ y ∈ t, h y ∈ s ∧ g (h y) = y) (F : ℝ → ENNReal) : ∫⁻ y in t, F (h y) = ∫⁻ x in s, .ofReal |g' x| * F x := by
  rw [show t = g '' s by ext; grind, lintegral_image_eq_lintegral_abs_deriv_mul m (fun x _ => (d x).hasDerivWithinAt) (Set.LeftInvOn.injOn fun x h => (a x h).2)]
  --> ⊢ ∫⁻ (x : ℝ) in s, ENNReal.ofReal |g' x| * F (h (g x)) = ∫⁻ (x : ℝ) in s, ENNReal.ofReal |g' x| * F x
  exact setLIntegral_congr_fun m fun x h => by rw [(a x h).2]
theorem muller : MeasurePreserving (fun d => √(-(2 * log (uniform d 0))) * cos (2 * π * uniform d 1 - π)) law γ := by
  refine .comp (g := fun p : ℝ × ℝ => √(-(2 * log p.1)) * cos (2 * π * p.2 - π)) ⟨by fun_prop, Measure.ext_of_lintegral _ fun f m => ?_⟩
    (((indepFun_iff_hasLaw_prodMk_prod (law_uniform 0).hasLaw (law_uniform 1).hasLaw).1 (indep_uniform.indepFun zero_ne_one)).measurePreserving (by fun_prop))
  --> f : ℝ → ENNReal;  m : Measurable f
  --> ⊢ ∫⁻ (a : ℝ), f a ∂Measure.map (fun p => √(-(2 * log p.1)) * cos (2 * π * p.2 - π)) ((ℙ.restrict (Set.Icc 0 1)).prod (ℙ.restrict (Set.Icc 0 1))) = ∫⁻ (a : ℝ), f a ∂γ
  have p := pi_pos
  --> p : 0 < π
  have a := subst (s := .Ioi 0) (t := .Ioo 0 1) (by simp) (fun u => √(-(2 * log u))) (fun x => ((hasDerivAt_pow 2 x).fun_neg.div_const 2).exp)
    (fun x (h : 0 < x) => by simp [exp_pos, neg_div, mul_div_cancel₀, h, h.le]) fun y h => by have := log_neg h.1 h.2; rw [sq_sqrt (by linarith)]; simp [exp_log h.1]; /-> y : ℝ;  h : y ∈ Set.Ioo 0 1;  this : log y < 0  ⊢ 2 * log y < 0 -/ linarith
  --> a : ∀ (F : ℝ → ENNReal), ∫⁻ (y : ℝ) in Set.Ioo 0 1, F √(-(2 * log y)) = ∫⁻ (x : ℝ) in Set.Ioi 0, ENNReal.ofReal |rexp (-x ^ 2 / 2) * (-(↑2 * x ^ (2 - 1)) / 2)| * F x
  have b (r) := subst (s := .Ioo (-π) π) (t := .Ioo 0 1) (by simp) (2 * π * · - π) (fun x => ((hasDerivAt_id' x).add_const π).div_const (2 * π))
    (fun x ⟨_, _⟩ => by refine ⟨⟨?_, ?_⟩, ?_⟩ <;> field_simp <;> linarith) (fun x ⟨_, _⟩ => ⟨⟨by nlinarith, by nlinarith⟩, by field⟩) (f <| r * cos ·)
  --> b : ∀ (r : ℝ), ∫⁻ (y : ℝ) in Set.Ioo 0 1, f (r * cos (2 * π * y - π)) = ∫⁻ (x : ℝ) in Set.Ioo (-π) π, ENNReal.ofReal |1 / (2 * π)| * f (r * cos x)
  rw [lintegral_map m (by fun_prop), lintegral_prod _ (by fun_prop), ← restrict_Ioo_eq_restrict_Icc]; simp only [b]
  --> ⊢ ∫⁻ (x : ℝ) in Set.Ioo 0 1, ∫⁻ (x_1 : ℝ) in Set.Ioo (-π) π, ENNReal.ofReal |1 / (2 * π)| * f (√(-(2 * log x)) * cos x_1) = ∫⁻ (a : ℝ), f a ∂γ
  refine (a fun r => ∫⁻ x in _, _ * f (r * cos x)).trans ?_
  --> ⊢ ∫⁻ (x : ℝ) in Set.Ioi 0, ENNReal.ofReal |rexp (-x ^ 2 / 2) * (-(↑2 * x ^ (2 - 1)) / 2)| * ∫⁻ (x_1 : ℝ) in Set.Ioo (-π) π, ENNReal.ofReal |1 / (2 * π)| * f (x * cos x_1) = ∫⁻ (a : ℝ), f a ∂γ
  have g := measurable_gaussianPDF 0 1
  --> g : Measurable (gaussianPDF 0 1)
  rw [γ, gaussianReal_of_var_ne_zero _ one_ne_zero, lintegral_withDensity_eq_lintegral_mul _ g m, ← mul_one (lintegral volume _), ← lintegral_gaussianPDF_eq_one 0 one_ne_zero,
    ← lintegral_prod_mul (g.mul m).aemeasurable g.aemeasurable, ← Measure.volume_eq_prod, ← lintegral_comp_polarCoord_symm, polarCoord_target, Measure.volume_eq_prod]
  --> ⊢ … = ∫⁻ (p : ℝ × ℝ) in Set.Ioi 0 ×ˢ Set.Ioo (-π) π, ENNReal.ofReal p.1 • ((gaussianPDF 0 1 * f) (↑polarCoord.symm p).1 * gaussianPDF 0 1 (↑polarCoord.symm p).2) ∂ℙ.prod ℙ
  simp only [polarCoord_symm_apply, Pi.mul_apply]; rw [setLIntegral_prod _ (by fun_prop)]
  --> ⊢ … = ∫⁻ (x : ℝ) in Set.Ioi 0, ∫⁻ (y : ℝ) in Set.Ioo (-π) π, ENNReal.ofReal (x, y).1 • (gaussianPDF 0 1 ((x, y).1 * cos (x, y).2) * f ((x, y).1 * cos (x, y).2) * gaussianPDF 0 1 ((x, y).1 * sin (x, y).2))
  refine setLIntegral_congr_fun (by simp) fun r (h : 0 < r) => ?_
  --> r : ℝ;  h : 0 < r
  --> ⊢ ENNReal.ofReal |rexp (-r ^ 2 / 2) * (-(↑2 * r ^ (2 - 1)) / 2)| * ∫⁻ (x : ℝ) in Set.Ioo (-π) π, ENNReal.ofReal |1 / (2 * π)| * f (r * cos x) = ∫⁻ (y : ℝ) in Set.Ioo (-π) π, ENNReal.ofReal (r, y).1 • (gaussianPDF 0 1 ((r, y).1 * cos (r, y).2) * f ((r, y).1 * cos (r, y).2) * gaussianPDF 0 1 ((r, y).1 * sin (r, y).2))
  rw [← lintegral_const_mul' _ _ ENNReal.ofReal_ne_top]; congr! 2 with x
  --> x : ℝ
  --> ⊢ … * (ENNReal.ofReal |1 / (2 * π)| * f (r * cos x)) = ENNReal.ofReal (r, x).1 • (gaussianPDF 0 1 ((r, x).1 * cos (r, x).2) * f ((r, x).1 * cos (r, x).2) * gaussianPDF 0 1 ((r, x).1 * sin (r, x).2))
  simp (disch := positivity) only [gaussianPDF, pdf, smul_eq_mul, mul_right_comm _ (f _), ← mul_assoc, ← ENNReal.ofReal_mul]; congr 2
  --> ⊢ … * |1 / (2 * π)| = r * (rexp (-(r * cos x) ^ 2 / 2) / √(2 * π)) * (rexp (-(r * sin x) ^ 2 / 2) / √(2 * π))
  rw [mul_assoc, div_mul_div_comm, mul_self_sqrt (by positivity), ← exp_add, mul_pow, mul_pow, sin_sq]; simp [neg_div, abs_of_pos, h, p]; /-> ⊢ rexp (-(r ^ 2 / 2)) * r * (π⁻¹ * 2⁻¹) = r * (rexp (-(r ^ 2 * cos x ^ 2 / 2) + -(r ^ 2 * (1 - cos x ^ 2) / 2)) / (2 * π)) -/ ring_nf

lemma int_pow (k : ℕ) : Integrable (· ^ k) γ := integrable_pow_of_mem_interior_integrableExpSet (X := id) (by simp) k
lemma moments : ∫ x, x ^ 2 ∂γ = 1 ∧ ∫ x, x ^ 4 ∂γ = 3 := by
  have e (k) : ∫ x, x ^ k ∂γ = iteratedDeriv k (fun t : ℝ => Polynomial.eval t 1 * exp (t ^ 2 / 2)) 0 :=
    (iteratedDeriv_mgf_zero (X := id) (by simp) k).symm.trans (by simp [mgf_id_gaussianReal])
  have d (p : Polynomial ℝ) : deriv (fun t => p.eval t * exp (t ^ 2 / 2)) = fun t => (p.derivative + .X * p).eval t * exp (t ^ 2 / 2) :=
    funext fun t => ((p.hasDerivAt t).mul ((hasDerivAt_pow 2 t).div_const 2).exp).deriv.trans (by simp; /-> p : Polynomial ℝ;  t : ℝ  ⊢ Polynomial.eval t (Polynomial.derivative p) * rexp (t ^ 2 / 2) + Polynomial.eval t p * (rexp (t ^ 2 / 2) * t) = (Polynomial.eval t (Polynomial.derivative p) + t * Polynomial.eval t p) * rexp (t ^ 2 / 2) -/ ring)
  simp only [e, iteratedDeriv_succ', d]; norm_num
variable {n U : ℕ} {ξ : ℝ → ℝ} {v m B : ℝ} {N : ℝ → ℕ} {Ω ι : Type} [MeasurableSpace Ω] {μ : Measure Ω} [IsProbabilityMeasure μ] [Fintype ι] {f g : Ω → ℝ}
def Le (μ : Measure Ω) (f : Ω → ℝ) (v : ℝ) := Integrable f μ ∧ ∫ x, f x ∂μ ≤ v
lemma Le.use (h : Le μ g v) (i : Integrable f μ) (p : 0 ≤ m) (l : ∀ x, B + m * v ≤ f x + m * g x) : B ≤ ∫ x, f x ∂μ := by
  have := integral_mono (integrable_const _) (i.fun_add (h.1.const_mul m)) l
  --> this : ∫ (x : Ω), B + m * v ∂μ ≤ ∫ (x : Ω), f x + m * g x ∂μ
  grw [integral_add i (h.1.const_mul m), integral_const_mul, h.2] at this; /-> this : ∫ (x : Ω), B + m * v ∂μ ≤ ∫ (a : Ω), f a ∂μ + m * v -/ simpa
def Noise (ξ : ℝ → ℝ) (v : ℝ) := Measurable ξ ∧ ∫ x, ξ x ∂γ = 0 ∧ Le γ (ξ · ^ 2) v
lemma Noise.sum (h : Noise ξ v) (c : Fin n → ℝ) (r) : Le (Γ n) (fun x => (∑ a, c a * ξ (x a) - r) ^ 2) (v * ∑ a, c a ^ 2 + r ^ 2) := by
  obtain ⟨m, z, i, l⟩ := h
  --> m : Measurable ξ;  z : ∫ (x : ℝ), ξ x ∂γ = 0;  i : Integrable (fun x => ξ x ^ 2) γ
  --> l : ∫ (x : ℝ), (fun x => ξ x ^ 2) x ∂γ ≤ v
  have p (a) := ((memLp_two_iff_integrable_sq m.aestronglyMeasurable).2 i).const_mul (c a)
  --> p : ∀ (a : Fin n), MemLp (fun x => c a * ξ x) 2 γ
  have q (a) (_ : a ∈ univ) : MemLp (fun x => c a * ξ (x a)) 2 (Γ n) := (p a).comp_measurePreserving (measurePreserving_eval _ a)
  have s := memLp_finsetSum _ q; have t : MemLp (fun x => ∑ a, c a * ξ (x a) - r) 2 (Γ n) := s.sub (memLp_const r)
  --> s : MemLp (fun a => ∑ i, c i * ξ (a i)) 2 (Γ n)
  have e := variance_eq_sub t
  --> e : Var[fun x => ∑ a, c a * ξ (x a) - r; Γ n] = ∫ (x : Fin n → ℝ), ((fun x => ∑ a, c a * ξ (x a) - r) ^ 2) x ∂Γ n - (∫ (x : Fin n → ℝ), ∑ a, c a * ξ (x a) - r ∂Γ n) ^ 2
  rw [variance_sub_const s.1, integral_sub (s.integrable one_le_two) (by simp), integral_finsetSum _ fun a h => (q a h).integrable one_le_two, ← sum_fn, variance_sum_pi p] at e
  --> e : ∑ i, Var[fun x => c i * ξ x; γ] = … - (∑ i, ∫ (a : Fin n → ℝ), c i * ξ (a i) ∂Γ n - ∫ (a : Fin n → ℝ), r ∂Γ n) ^ 2
  simp [integral_const_mul, integral_comp_eval (μ := fun _ => γ) m.aestronglyMeasurable, z, variance_const_mul, variance_of_integral_eq_zero m.aemeasurable z, ← sum_mul] at e
  --> e : (∑ i, c i ^ 2) * ∫ (ω : ℝ), ξ ω ^ 2 ∂γ = ∫ (x : Fin n → ℝ), (∑ a, c a * ξ (x a) - r) ^ 2 ∂Γ n - r ^ 2
  exact ⟨t.integrable_sq, by grw [← l]; /-> ⊢ ∫ (x : Fin n → ℝ), … x ∂Γ n ≤ (∫ (x : ℝ), (fun x => ξ x ^ 2) x ∂γ) * ∑ a, c a ^ 2 + r ^ 2 -/ linarith⟩
lemma Noise.chi : Noise (· ^ 2 - 1) 2 := by
  have a := int_pow 2; have b := int_pow 4
  --> a : Integrable (fun x => x ^ 2) γ;  b : Integrable (fun x => x ^ 4) γ
  refine ⟨by fun_prop, by simp [integral_sub a, moments], ?_⟩; simp only [sub_sq, ← pow_mul, mul_one]
  --> ⊢ Le γ (fun x => x ^ (2 * 2) - 2 * x ^ 2 + 1 ^ 2) 2
  exact ⟨by fun_prop, by rw [integral_add, integral_sub, integral_const_mul]; norm_num [moments]; /-> ⊢ Integrable (fun a => a ^ (2 * 2)) γ -/ all_goals fun_prop⟩
lemma Noise.odd (m : Measurable ξ) (o : ∀ x, ξ (-x) = -ξ x) (l : ∀ x, ξ x ^ 2 ≤ 1 / 4 + x ^ 4 / 36) : Noise ξ (1 / 3) := by
  have b := (int_pow 4).div_const 36; have c := (integrable_const (1 / 4)).fun_add b
  --> b : Integrable (fun x => x ^ 4 / 36) γ;  c : Integrable (fun i => 1 / 4 + i ^ 4 / 36) γ
  have i : Integrable (ξ · ^ 2) γ := c.mono' (m.pow_const 2).aestronglyMeasurable (.of_forall (by simpa using l))
  have := integral_map (μ := γ) (φ := fun x => -x) (by fun_prop) m.aestronglyMeasurable; rw [gaussianReal_map_neg] at this; simp [o, integral_neg] at this
  --> this : ∫ (y : ℝ), ξ y ∂gaussianReal 0 1 = -∫ (y : ℝ), ξ y ∂γ
  exact ⟨m, by linarith, i, (integral_mono i c l).trans (by norm_num [integral_add (integrable_const _) b, integral_div, moments])⟩

structure Step (N : ℝ → ℕ) (U : ℕ) : Prop where (mono : Monotone N) (le : ∀ x, N x ≤ U)
lemma bounded {f : Ω → ℕ} (m : Measurable f) (l : ∀ x, f x ≤ U) : Integrable (fun x => (f x : ℝ)) μ := .of_bound (measurable_from_nat.comp m).aestronglyMeasurable U (by simp [l])
lemma Step.int (h : Step N U) (m : autoParam ( Measurable f ) _root_.StarAlgHom.map_cfc._auto_3) : Integrable (fun x => (N (f x) : ℝ)) μ := bounded (h.1.measurable.comp m) fun _ => h.2 _
lemma small (y : ℝ) : γ.real {z | z ^ 2 < y} ≤ Numerics.erf (√y / √2) := by
  have i (a b) : IntervalIntegrable (fun t => exp (-t ^ 2)) volume a b := Continuous.intervalIntegrable (by fun_prop) ..
  have e := intervalIntegral.integral_comp_div (fun t => exp (-t ^ 2)) (a := -√y) (b := √y) (c := √2) (by simp)
  --> e : ∫ (x : ℝ) in -√y..√y, rexp (-(x / √2) ^ 2) = √2 • ∫ (x : ℝ) in -√y / √2..√y / √2, rexp (-x ^ 2)
  rw [← intervalIntegral.integral_add_adjacent_intervals (i _ (-0)) (i ..), neg_div, ← intervalIntegral.integral_comp_neg] at e
  --> e : … = √2 • ((∫ (x : ℝ) in 0..√y / √2, rexp (-(-x) ^ 2)) + ∫ (x : ℝ) in -0..√y / √2, rexp (-x ^ 2))
  simp only [div_pow, sq_sqrt zero_le_two, ← neg_div, neg_sq, neg_zero, smul_eq_mul] at e
  --> e : ∫ (x : ℝ) in -√y..√y, rexp (-x ^ 2 / 2) = √2 * ((∫ (x : ℝ) in 0..√y / √2, rexp (-x ^ 2)) + ∫ (x : ℝ) in 0..√y / √2, rexp (-x ^ 2))
  grw [measureReal_mono (s₁ := {z | z ^ 2 < y}) (s₂ := .Ioc (-√y) √y) fun z h => (sq_lt.1 h).imp_right le_of_lt, measureReal_def, gaussianReal_apply_eq_integral _ one_ne_zero]; simp only [pdf]
  --> ⊢ (ENNReal.ofReal (∫ (x : ℝ) in Set.Ioc (-√y) √y, rexp (-x ^ 2 / 2) / √(2 * π))).toReal ≤ Numerics.erf (√y / √2)
  rw [ENNReal.toReal_ofReal (by positivity), integral_div, ← intervalIntegral.integral_of_le (by simp), e, Numerics.erf, sqrt_mul zero_le_two]; apply le_of_eq; field
lemma cell (p : ℕ → Prop) (n) : ∃ j ≤ n, (∀ i < j, p i) ∧ (j = n ∨ ¬p j) := by
  induction n with | zero => simp | succ n h => obtain ⟨j, h⟩ := h; by_cases p j; /-> j : ℕ;  h : j ≤ n ∧ (∀ i < j, p i) ∧ (j = n ∨ ¬p j);  h✝ : p j  ⊢ ∃ j ≤ n + 1, (∀ i < j, p i) ∧ (j = n + 1 ∨ ¬p j) -/ exacts [⟨j + 1, by grind⟩, ⟨j, by grind⟩]
lemma Step.quantiles (h : Step N U) (y : ℕ → ℝ) (l : ∀ z < n, n * Numerics.erf (√(y z) / √2) ≤ z) : (∑ z ∈ range n, N (y z) : ℕ) ≤ n * ∫ z, (N (z ^ 2) : ℝ) ∂γ := by
  have e (x) : (N x : ℝ) = ∑ v ∈ range U, if v < N x then 1 else 0 := by rw [sum_boole, show filter _ _ = range (N x) by ext; have := h.2 x; grind, card_range]
  have m (v) : MeasurableSet {z : ℝ | v < N (z ^ 2)} := measurableSet_lt (by simp) (h.1.measurable.comp (by fun_prop))
  simp only [Nat.cast_sum, e]; rw [sum_comm, integral_finsetSum _ fun v _ => by simpa +unfoldPartialApp [Set.indicator] using (integrable_const (μ := γ) (1 : ℝ)).indicator (m v), Finset.mul_sum]; gcongr with v
  --> v : ℕ;  a✝ : v ∈ range U
  --> ⊢ (∑ x ∈ range n, if v < N (y x) then 1 else 0) ≤ ↑n * ∫ (a : ℝ), if v < N (a ^ 2) then 1 else 0 ∂γ
  have := probReal_compl_eq_one_sub (μ := γ) (m v); rw [← integral_indicator_one (m v)] at this; simp only [Set.indicator_apply, Set.mem_setOf, Pi.one_apply] at this
  --> this : γ.real {z | v < N (z ^ 2)}ᶜ = 1 - ∫ (x : ℝ), if v < N (x ^ 2) then 1 else 0 ∂γ
  have p : 0 ≤ n * ∫ z, if v < N (z ^ 2) then (1 : ℝ) else 0 ∂γ := by positivity
  generalize integral γ (G := ℝ) _ = P at *
  --> P : ℝ;  this : γ.real {z | v < N (z ^ 2)}ᶜ = 1 - P;  p : 0 ≤ ↑n * P
  --> ⊢ (∑ x ∈ range n, if v < N (y x) then 1 else 0) ≤ ↑n * P
  suffices ∀ k ≤ n, ∑ z ∈ range k, (if v < N (y z) then 1 else 0) ≤ max 0 (k - n + n * P) by simpa only [sub_self, zero_add, max_eq_right p] using this n le_rfl
  intro k; induction k with | zero => simp | succ k ih =>
  --> k : ℕ;  ih : k ≤ n → (∑ z ∈ range k, if v < N (y z) then 1 else 0) ≤ max 0 (↑k - ↑n + ↑n * P)
  --> ⊢ k + 1 ≤ n → (∑ z ∈ range (k + 1), if v < N (y z) then 1 else 0) ≤ max 0 (↑(k + 1) - ↑n + ↑n * P)
  intro a; grw [sum_range_succ, ih (by omega)]; split_ifs with c; swap; /-> a : k + 1 ≤ n;  c : ¬v < N (y k)  ⊢ max 0 (↑k - ↑n + ↑n * P) + 0 ≤ max 0 (↑(k + 1) - ↑n + ↑n * P) -/ grind
  --> a : k + 1 ≤ n;  c : v < N (y k)  ⊢ max 0 (↑k - ↑n + ↑n * P) + 1 ≤ max 0 (↑(k + 1) - ↑n + ↑n * P)
  replace l := l k a; grw [← small, ← measureReal_mono (s₁ := {z | v < N (z ^ 2)}ᶜ) (s₂ := {z | z ^ 2 < y k}) fun z b => h.1.reflect_lt ((Nat.le_of_not_lt b).trans_lt c), this] at l; /-> l : ↑n * (1 - P) ≤ ↑k -/ grind
def Cert (N : ℝ → ℕ) (m v B : ℝ) := ∀ l, 0 ≤ l → l ≤ m → ∃ g ≥ 0, ∃ c, ∀ r, (v = 0 → 0 ≤ m - l + r) →
  B + g * (2 * (min l (m - l) * (m - l) + v) + c ^ 2) ≤ ∫ z, (N (l * z ^ 2 + (m - l + r)) : ℝ) ∂γ + g * (r - c) ^ 2
structure Weight (w : Fin n → ℝ) (m v : ℝ) : Prop where (pos : ∀ i, 0 ≤ w i) (lt : ∑ i, w i < m) (le : ∑ i, w i ^ 2 ≤ v)
variable {w : Fin n → ℝ} (h : Step N U) (W : Weight w m v)
include h W
lemma Step.diag (C : Cert N m v B) (a : Fin n → ℝ) (p : ∀ i, 0 ≤ a i) (e : ∑ i, a i = m) : B ≤ ∫ x, (N (m + ∑ i, (a i - w i) * (x i ^ 2 - 1)) : ℝ) ∂Γ n := by
  obtain ⟨q, lt, le⟩ := W; obtain ⟨j, u, z⟩ := exists_lt_of_sum_lt (e ▸ lt); obtain ⟨i, -, top⟩ := exists_max_image _ (fun i => a i - w i) ⟨j, u⟩
  --> q : ∀ (i : Fin n), 0 ≤ w i;  lt : ∑ i, w i < m;  le : ∑ i, w i ^ 2 ≤ v;  j : Fin n;  u : j ∈ univ
  --> z : w j < a j;  i : Fin n;  top : ∀ x' ∈ univ, a x' - w x' ≤ a i - w i
  obtain _ | n := n; /-> w a : Fin 0 → ℝ;  p : ∀ (i : Fin 0), 0 ≤ a i;  q : ∀ (i : Fin 0), 0 ≤ w i;  j i : Fin 0  ⊢ B ≤ ∫ (x : Fin 0 → ℝ), ↑(N (m + ∑ i, (a i - w i) * (x i ^ 2 - 1))) ∂Γ 0 -/ exact j.elim0
  --> w a : Fin (n + 1) → ℝ;  p : ∀ (i : Fin (n + 1)), 0 ≤ a i;  q : ∀ (i : Fin (n + 1)), 0 ≤ w i
  --> j i : Fin (n + 1)
  --> ⊢ B ≤ ∫ (x : Fin (n + 1) → ℝ), ↑(N (m + ∑ i, (a i - w i) * (x i ^ 2 - 1))) ∂Γ (n + 1)
  rw [Fin.sum_univ_succAbove _ i] at e le; replace top (j) := top j (mem_univ _)
  --> le : w i ^ 2 + ∑ i_1, w (i.succAbove i_1) ^ 2 ≤ v;  e : a i + ∑ i_1, a (i.succAbove i_1) = m
  --> top : ∀ (j : Fin (n + 1)), a j - w j ≤ a i - w i
  have s : ∑ j, a (i.succAbove j) ≤ m - (a i - w i) := by linarith [q i]
  have s0 := (sum_nonneg fun _ _ => p _).trans s; have l0 := (sub_nonneg.2 z.le).trans (top j)
  --> s0 : 0 ≤ m - (a i - w i);  l0 : 0 ≤ a i - w i
  grw [← sq_nonneg (w i), zero_add] at le
  --> le : ∑ i_1, w (i.succAbove i_1) ^ 2 ≤ v
  obtain ⟨g, g0, c, C⟩ := C _ l0 (by linarith)
  --> g : ℝ;  g0 : g ≥ 0;  c : ℝ
  --> C : ∀ (r : ℝ), (v = 0 → 0 ≤ m - (a i - w i) + r) → B + g * (2 * (min (a i - w i) (m - (a i - w i)) * (m - (a i - w i)) + v) + c ^ 2) ≤ ∫ (z : ℝ), ↑(N ((a i - w i) * z ^ 2 + (m - (a i - w i) + r))) ∂γ + g * (r - c) ^ 2
  let F (x : ℝ × (Fin n → ℝ)) : ℝ := N ((a i - w i) * x.1 ^ 2 + (m - (a i - w i) + ∑ j, (a (i.succAbove j) - w (i.succAbove j)) * (x.2 j ^ 2 - 1)))
  have I : Integrable F (γ.prod (Γ n)) := h.int
  trans ∫ x, F x ∂γ.prod (Γ n); swap
  --> ⊢ ∫ (x : ℝ × (Fin n → ℝ)), F x ∂γ.prod (Γ n) ≤ …
  · rw [← (measurePreserving_piFinSuccAbove (fun _ => γ) i).integral_comp']; apply le_of_eq; unfold F; congr! 4; simp [Fin.sum_univ_succAbove _ i, Fin.removeNth]; /-> ⊢ (a i - w i) * x✝ i ^ 2 + (m - (a i - w i) + ∑ x, (a (i.succAbove x) - w (i.succAbove x)) * (x✝ (i.succAbove x) ^ 2 - 1)) = m + ((a i - w i) * (x✝ i ^ 2 - 1) + ∑ x, (a (i.succAbove x) - w (i.succAbove x)) * (x✝ (i.succAbove x) ^ 2 - 1)) -/ ring
  --> ⊢ B ≤ ∫ (x : ℝ × (Fin n → ℝ)), F x ∂γ.prod (Γ n)
  rw [integral_prod_symm _ I]
  --> ⊢ B ≤ ∫ (y : Fin n → ℝ), ∫ (x : ℝ), F (x, y) ∂γ ∂Γ n
  refine (Noise.chi.sum (fun j => a (i.succAbove j) - w (i.succAbove j)) c).use I.integral_prod_right g0 fun x => ?_; dsimp only [F]
  --> x : Fin n → ℝ
  --> ⊢ B + g * (2 * ∑ a_1, (a (i.succAbove a_1) - w (i.succAbove a_1)) ^ 2 + c ^ 2) ≤ ∫ (x_1 : ℝ), ↑(N ((a i - w i) * x_1 ^ 2 + (m - (a i - w i) + ∑ j, (a (i.succAbove j) - w (i.succAbove j)) * (x j ^ 2 - 1)))) ∂γ + g * (∑ a_1, (a (i.succAbove a_1) - w (i.succAbove a_1)) * (x a_1 ^ 2 - 1) - c) ^ 2
  refine le_trans ?_ (C _ fun z => ?_)
  --> ⊢ … ≤ B + g * (2 * (min (a i - w i) (m - (a i - w i)) * (m - (a i - w i)) + v) + c ^ 2)
  · gcongr _ + _ * (_ * ?_ + _); nth_grw 2 [← s]; grw [← le, Finset.mul_sum, ← sum_add_distrib]; gcongr with j u
    --> u✝ : j✝ ∈ univ;  z : w j✝ < a j✝;  j : Fin n
    --> ⊢ (a (i.succAbove j) - w (i.succAbove j)) ^ 2 ≤ min (a i - w i) (m - (a i - w i)) * a (i.succAbove j) + w (i.succAbove j) ^ 2
    have := (single_le_sum (fun j _ => p (i.succAbove j)) u).trans s; generalize i.succAbove j = j at *
    --> u✝ : j✝¹ ∈ univ;  z : w j✝¹ < a j✝¹;  u : j✝ ∈ univ;  j : Fin (n + 1);  this : a j ≤ m - (a i - w i)
    --> ⊢ (a j - w j) ^ 2 ≤ min (a i - w i) (m - (a i - w i)) * a j + w j ^ 2
    have := le_min (top j) ((sub_le_self _ (q j)).trans this); have := le_min l0 s0; /-> this✝ : a j - w j ≤ min (a i - w i) (m - (a i - w i));  this : 0 ≤ min (a i - w i) (m - (a i - w i)) -/ nlinarith [p j, q j]
  --> z : v = 0  ⊢ 0 ≤ m - (a i - w i) + ∑ j, (a (i.succAbove j) - w (i.succAbove j)) * (x j ^ 2 - 1)
  · grw [← s, ← sum_add_distrib]; refine sum_nonneg fun j u => ?_
    --> u✝ : j✝ ∈ univ;  z✝ : w j✝ < a j✝;  j : Fin n
    --> ⊢ 0 ≤ a (i.succAbove j) + (a (i.succAbove j) - w (i.succAbove j)) * (x j ^ 2 - 1)
    have := (single_le_sum (fun j _ => sq_nonneg (w (i.succAbove j))) u).trans le; rw [z, sq_nonpos_iff] at this; rw [this]; /-> this : w (i.succAbove j) = 0  ⊢ 0 ≤ a (i.succAbove j) + (a (i.succAbove j) - 0) * (x j ^ 2 - 1) -/ nlinarith [p (i.succAbove j)]
lemma Step.form (C : Cert N m v B) (A : ι → Fin n → ℝ) (e : ∑ i, ∑ a, A i a ^ 2 = m) : B ≤ ∫ x, (N (∑ i, (∑ a, A i a * x a) ^ 2 - ∑ a, w a * (x a ^ 2 - 1)) : ℝ) ∂Γ n := by
  let M := (of A)ᵀ * of A - diagonal w; have H : M.IsHermitian := by simp [M, IsHermitian]
  have Q (x) : ∑ i, (∑ a, A i a * x a) ^ 2 - ∑ a, w a * x a ^ 2 = x ⬝ᵥ M *ᵥ x := by
    rw [sub_mulVec, dotProduct_sub, ← mulVec_mulVec, dotProduct_mulVec, vecMul_transpose]; simp only [dotProduct, mulVec_diagonal, sq, mul_left_comm (x _)]; /-> ⊢ ∑ x_1, (∑ a, A x_1 a * x a) * ∑ a, A x_1 a * x a - ∑ x_1, w x_1 * (x x_1 * x x_1) = ∑ i, (of A *ᵥ x) i * (of A *ᵥ x) i - ∑ x_1, w x_1 * (x x_1 * x x_1) -/ rfl
  have E := H.mulVec_eigenvectorBasis; generalize H.eigenvectorBasis = b at E
  --> b : OrthonormalBasis (Fin n) ℝ (EuclideanSpace ℝ (Fin n))
  --> E : ∀ (j : Fin n), M *ᵥ (b j).ofLp = H.eigenvalues j • (b j).ofLp
  have o (i j) : b i ⬝ᵥ b j = if j = i then 1 else 0 := b.inner_eq_ite j i
  have P (x : Fin n → ℝ) : ∑ k, (∑ a, x a * b k a) ^ 2 = ∑ a, x a ^ 2 := (b.sum_sq_inner_right (.toLp 2 x)).trans (by simp [PiLp.norm_sq_eq_of_L2])
  have R (w : Fin n → ℝ) : ∑ k, ∑ a, w a * b k a ^ 2 = ∑ a, w a := by
    rw [sum_comm]; congr! with a; have := P (if · = a then 1 else 0); simp at this; /-> a : Fin n;  a✝ : a ∈ univ;  this : ∑ x, (b x).ofLp a ^ 2 = 1  ⊢ ∑ x, w a * (b x).ofLp a ^ 2 = w a -/ rw [← Finset.mul_sum, this, mul_one]
  have L : MeasurePreserving (fun y => ∑ k, y k • ⇑(b k)) (Γ n) (Γ n) := ⟨by fun_prop, by
    --> ⊢ Measure.map (fun y => ∑ k, y k • (b k).ofLp) (Γ n) = Γ n
    have := congrArg (Measure.map WithLp.ofLp) (map_pi_eq_stdGaussian.trans (stdGaussian_eq_map_pi_orthonormalBasis b)).symm
    --> this : Measure.map WithLp.ofLp (Measure.map (fun x => ∑ i, x i • b i) (Measure.pi fun x => gaussianReal 0 1)) = Measure.map WithLp.ofLp (Measure.map (WithLp.toLp 2) (Measure.pi fun x => gaussianReal 0 1))
    rw [Measure.map_map, Measure.map_map] at this; simpa [Function.comp_def] using this; /-> this : Measure.map (WithLp.ofLp ∘ fun x => ∑ i, x i • b i) … = …  ⊢ Measurable WithLp.ofLp -/ all_goals fun_prop⟩
  rw [← L.hasLaw.integral_comp (Integrable.aestronglyMeasurable (by exact h.int))]
  --> ⊢ B ≤ ∫ (x : Fin n → ℝ), ((fun x => …) ∘ fun y => ∑ k, y k • (b k).ofLp) x ∂Γ n
  refine (h.diag (w := fun k => ∑ a, w a * b k a ^ 2) ⟨fun _ => sum_nonneg fun _ _ => mul_nonneg (W.1 _) (sq_nonneg _), R w ▸ W.2, ?_⟩ C
    (fun k => ∑ i, (∑ a, A i a * b k a) ^ 2) (fun _ => by positivity) (by rw [sum_comm]; simp only [P, e])).trans_eq ?_
  --> ⊢ ∑ i, (∑ a, w a * (b i).ofLp a ^ 2) ^ 2 ≤ v
  · grw [← W.3, ← R (w · ^ 2)]; gcongr with k
    --> k : Fin n;  a✝ : k ∈ univ  ⊢ (∑ a, w a * (b k).ofLp a ^ 2) ^ 2 ≤ ∑ a, w a ^ 2 * (b k).ofLp a ^ 2
    simpa [← sq, mul_pow, mul_assoc, show ∑ a, b k a ^ 2 = 1 by simpa [dotProduct, sq] using o k k] using sum_mul_sq_le_sq_mul_sq univ (w * ⇑(b k)) (b k)
  --> ⊢ ∫ (x : Fin n → ℝ), ↑(N (m + ∑ i, (∑ i_1, (∑ a, A i_1 a * (b i).ofLp a) ^ 2 - ∑ a, w a * (b i).ofLp a ^ 2) * (x i ^ 2 - 1))) ∂Γ n = …
  · simp only [Q]; simp only [Function.comp_def, mul_sub_one, sum_sub_distrib, ← sub_add, Q]; congr! 4
    --> ⊢ m + (∑ x, (b x).ofLp ⬝ᵥ M *ᵥ (b x).ofLp * x✝ x ^ 2 - ∑ x, (b x).ofLp ⬝ᵥ M *ᵥ (b x).ofLp) = (∑ x, x✝ x • (b x).ofLp) ⬝ᵥ M *ᵥ ∑ x, x✝ x • (b x).ofLp + ∑ x, w x
    rw [show m = ∑ k, b k ⬝ᵥ M *ᵥ b k + ∑ a, w a by simp [← Q, R, sum_comm (α := ι), P, e]]
    --> ⊢ ∑ k, (b k).ofLp ⬝ᵥ M *ᵥ (b k).ofLp + ∑ a, w a + … = …
    simp [mulVec_sum, mulVec_smul, E, dotProduct_sum, sum_dotProduct, o, sq, mul_comm, mul_left_comm]; /-> ⊢ ∑ x, H.eigenvalues x + ∑ a, w a + (∑ x, x✝ x * x✝ x * H.eigenvalues x - ∑ x, H.eigenvalues x) = ∑ x, x✝ x * (x✝ x * H.eigenvalues x) + ∑ a, w a -/ ring_nf
/-- The same for perturbed Gaussians. Their form has trace `m + k`, of which `k + e` is given away. -/
theorem Step.round {e k s} (C : Cert (N <| · - e) m v (B + U * (m * (m + k)) / (e * k) * (s / 3))) (X : Noise ξ (1 / 3)) (e0 : 0 < e) (k0 : 0 < k) (s0 : 0 ≤ s) (A : ι → Fin n → ℝ)
    (t : ∑ i, ∑ a, A i a ^ 2 = 1) : B ≤ ∫ x, (N ((m + k) * ∑ i, (∑ a, A i a * (x a + √s * ξ (x a))) ^ 2 - ∑ a, w a * (x a ^ 2 - 1)) : ℝ) ∂Γ n := by
  have m0 := (sum_nonneg fun _ _ => W.1 _).trans_lt W.2; have := X.1
  --> m0 : 0 < m;  this : Measurable ξ
  have F := Step.form (U := U) ⟨fun _ _ l => h.1 (by gcongr), fun _ => h.2 _⟩ W C (√m * A · ·) (by simp [mul_pow, ← Finset.mul_sum, t, m0.le])
  --> F : B + ↑U * (m * (m + k)) / (e * k) * (s / 3) ≤ ∫ (x : Fin n → ℝ), ↑(N (∑ i, (∑ a, √m * A i a * x a) ^ 2 - ∑ a, w a * (x a ^ 2 - 1) - e)) ∂Γ n
  simp only [mul_assoc √m, ← Finset.mul_sum, mul_pow, sq_sqrt m0.le] at F
  --> F : … ≤ ∫ (x : Fin n → ℝ), ↑(N (m * ∑ i, (∑ i_1, A i i_1 * x i_1) ^ 2 - ∑ a, w a * (x a ^ 2 - 1) - e)) ∂Γ n
  have i (i) (_ : i ∈ univ) := (X.sum (A i) 0).1; have j := (integrable_finsetSum _ i).const_mul (U * (m * (m + k)) / (e * k) * s)
  --> i : ∀ i ∈ univ, Integrable (fun x => (∑ a, A i a * ξ (x a) - 0) ^ 2) (Γ n)
  --> j : Integrable (fun x => ↑U * (m * (m + k)) / (e * k) * s * ∑ i, (∑ a, A i a * ξ (x a) - 0) ^ 2) (Γ n)
  grw [integral_mono (by exact h.int) ((h.int (f := fun x => (m + k) * ∑ i, (∑ a, A i a * (x a + √s * ξ (x a))) ^ 2 - ∑ a, w a * (x a ^ 2 - 1))).fun_add j) fun x => ?_,
    integral_add (by exact h.int) j, integral_const_mul, integral_finsetSum _ i, sum_le_sum fun i _ => (X.sum (A i) 0).2] at F
  --> F : … ≤ ∫ (a : Fin n → ℝ), ↑(N ((m + k) * ∑ i, (∑ a_1, A i a_1 * (a a_1 + √s * ξ (a a_1))) ^ 2 - ∑ a_1, w a_1 * (a a_1 ^ 2 - 1))) ∂Γ n + ↑U * (m * (m + k)) / (e * k) * s * ∑ i, (1 / 3 * ∑ a, A i a ^ 2 + 0 ^ 2)
  · simp only [zero_pow two_ne_zero, add_zero, ← Finset.mul_sum, t] at F; /-> F : … ≤ … + ↑U * (m * (m + k)) / (e * k) * s * (1 / 3 * 1) -/ linarith
  --> x : Fin n → ℝ
  --> ⊢ ↑(N (m * ∑ i, (∑ i_1, A i i_1 * x i_1) ^ 2 - ∑ a, w a * (x a ^ 2 - 1) - e)) ≤ … + ↑U * (m * (m + k)) / (e * k) * s * ∑ i, (∑ a, A i a * ξ (x a) - 0) ^ 2
  have l : k * m * ∑ i, (∑ a, A i a * x a) ^ 2 ≤ k * (m + k) * ∑ i, (∑ a, A i a * (x a + √s * ξ (x a))) ^ 2 + m * (m + k) * √s ^ 2 * ∑ i, (∑ a, A i a * ξ (x a) - 0) ^ 2 := by
    simp only [mul_add (A _ _), sum_add_distrib, mul_left_comm _ √s, ← Finset.mul_sum]; simp only [Finset.mul_sum (ι := ι), ← sum_add_distrib]; gcongr ∑ i, ?_ with i
    --> i : ι;  a✝ : i ∈ univ
    --> ⊢ k * m * (∑ a, A i a * x a) ^ 2 ≤ k * (m + k) * (∑ x_1, A i x_1 * x x_1 + √s * ∑ i_1, A i i_1 * ξ (x i_1)) ^ 2 + m * (m + k) * √s ^ 2 * (∑ a, A i a * ξ (x a) - 0) ^ 2
    linarith [sq_nonneg (k * ∑ a, A i a * x a + (m + k) * √s * ∑ a, A i a * ξ (x a))]
  have z {x y z} (p : 0 ≤ z) (l : x ≤ y + e * (z - 1)) : (N x : ℝ) ≤ N y + U * z := by
    obtain c | c := le_total z 1
    --> c : z ≤ 1
    · grw [← p, h.1 (show x ≤ y by nlinarith)]; /-> ⊢ ↑(N y) ≤ ↑(N y) + ↑U * 0 -/ simp
    --> c : 1 ≤ z
    · grw [← c, h.2 x]; /-> ⊢ ↑U ≤ ↑(N y) + ↑U * 1 -/ simp
  simp only [mul_div_assoc (U : ℝ), mul_assoc (U : ℝ)]; refine z (by positivity) ?_; rw [sq_sqrt s0] at l
  --> l : k * m * ∑ i, (∑ a, A i a * x a) ^ 2 ≤ … + m * (m + k) * s * ∑ i, (∑ a, A i a * ξ (x a) - 0) ^ 2
  --> ⊢ … - e ≤ … - ∑ a, w a * (x a ^ 2 - 1) + e * (m * (m + k) / (e * k) * s * ∑ i, (∑ a, A i a * ξ (x a) - 0) ^ 2 - 1)
  linear_combination (norm := (apply le_of_eq; field)) l / k

end
end Fi.Ga

end

section -- Wh.Os


/-! The matrix of the quadratic form. -/
namespace Wh
noncomputable section
open Finset Numerics w_main


abbrev IsStar (l u r d : ℕ) : Prop := l = r ∧ u = d ∧ min l u = 0 ∧ l + u ≠ 1
abbrev Bulk (t l u r d : ℕ) : Prop := t = 0 ∧ 1 < min (min l u) (min r d)
def coef (t s : ℕ) : ℤ := if s = 0 then (if t = 1 then -2 else 1) else if s = 1 ∨ t = 2 then 0 else if w_J s = t then -1 else 1
def TI (t s l u r d : ℕ) : ℤ := if Bulk t l u r d then pm ((w_J l + w_J u + w_J r + w_J d) % 2 = 0) * (Ot.I (l - 2) (u - 2) (r - 2) (d - 2) / 2 ^ s)
  else if IsStar l u r d then coef t (l + u) * 2 ^ (140 - s) else 0
lemma abs_pm (p) [Decidable p] : |pm p| = 1 := by unfold pm; /-> ⊢ |if p then 1 else -1| = 1 -/ split_ifs <;> rfl
lemma rep_of {f : ℕ → ℕ} {n x} (g : ℕ → ℤ) (l : n ≤ 3) (h : ∀ w, wd (f w) = g w ∧ |g w| ≤ 2 ^ 54) (e : ∑ w ∈ range n, 2 ^ (48 * w) * g w = x) :
    Rep (2 ^ 54) n (if 0 < n then f 0 else 4611686018427387904) (if 1 < n then f 1 else 4611686018427387904) (if 2 < n then f 2 else 4611686018427387904) x := by
  simpa only [h, e] using @rep_sum f (2 ^ 54) n (by simp only [h, implies_true]) l

lemma T_rep {t s l u r d n} (h : w_Tbits l u r d ≤ 48 * n + s) (n0 : n ≠ 0) (n3 : n ≤ 3) (k : IsStar l u r d → 96 ≤ s) :
    let W w := if w < n then w_T t s w l u r d else 4611686018427387904; Rep (2 ^ 54) n (W 0) (W 1) (W 2) (TI t s l u r d) := by
  by_cases b : Bulk t l u r d; swap
  --> b : ¬Bulk t l u r d
  · refine rep_of (f := (w_T t s · l u r d)) (if · = 0 then TI t s l u r d else 0) n3 (fun w => ?_) (by simp [n0])
    --> w : ℕ
    --> ⊢ (wd (w_T t s w l u r d) = if w = 0 then TI t s l u r d else 0) ∧ |if w = 0 then TI t s l u r d else 0| ≤ 2 ^ 54
    simp only [w_T_eq, TI, if_neg b]; rw [ite_and]; split_ifs with _ c; rotate_left; decide; /-> _ : ¬w = 0  ⊢ wd 4611686018427387904 = 0 ∧ |0| ≤ 2 ^ 54 -/ decide
    --> _ : w = 0;  c : l = r ∧ u = d ∧ min l u = 0 ∧ l + u ≠ 1
    --> ⊢ wd (w_star t (l + u) (w_p2 (140 - s))) = coef t (l + u) * 2 ^ (140 - s) ∧ |coef t (l + u) * 2 ^ (140 - s)| ≤ 2 ^ 54
    have : w_p2 (140 - s) ≤ 2 ^ 44 := Nat.pow_le_pow_right two_pos (by have := k c; /-> this : 96 ≤ s  ⊢ 140 - s ≤ 44 -/ omega)
    rw [show (2 : ℤ) ^ (140 - s) = w_p2 (140 - s) by simp [w_p2], abs_le, wd, w_star, coef]; clear * - this; split_ifs <;> omega
  --> b : Bulk t l u r d
  have m := Ot.I_mem ((Ot.mag_tile ..).trans ((if_pos b.2).ge.trans h))
  --> m : -2 ^ (48 * n + s) ≤ 2 * Ot.I (l - 2) (u - 2) (r - 2) (d - 2) ∧ 2 * Ot.I (l - 2) (u - 2) (r - 2) (d - 2) < 2 ^ (48 * n + s)
  have e w := Ot.bits_eq (s + 48 * w) (l - 2) (u - 2) (r - 2) (d - 2)
  --> e : ∀ (w : ℕ), ↑(o_bits (s + 48 * w) (l - 2) (u - 2) (r - 2) (d - 2)) = Ot.I (l - 2) (u - 2) (r - 2) (d - 2) / 2 ^ (s + 48 * w) % 2 ^ 48
  simp only [Ot.shift_add] at e
  --> e : ∀ (w : ℕ), … = … / 2 ^ s / 2 ^ (48 * w) % 2 ^ 48
  rw [TI, if_pos b]; generalize Ot.I .. = x at *
  --> x : ℤ;  m : -2 ^ (48 * n + s) ≤ 2 * x ∧ 2 * x < 2 ^ (48 * n + s)
  --> e : ∀ (w : ℕ), ↑(o_bits (s + 48 * w) (l - 2) (u - 2) (r - 2) (d - 2)) = x / 2 ^ s / 2 ^ (48 * w) % 2 ^ 48
  --> ⊢ let W := …; Rep (2 ^ 54) n (W 0) (W 1) (W 2) (pm ((w_J l + w_J u + w_J r + w_J d) % 2 = 0) * (x / 2 ^ s))
  rw [pow_add, ← pow_sub_one_mul (n := 48 * n) (by omega)] at m
  --> m : -(2 ^ (48 * n - 1) * 2 * 2 ^ s) ≤ 2 * x ∧ 2 * x < 2 ^ (48 * n - 1) * 2 * 2 ^ s
  replace m : -2 ^ (48 * n - 1) ≤ x / 2 ^ s ∧ x / 2 ^ s < 2 ^ (48 * n - 1) := ⟨Int.le_ediv_of_mul_le (by simp) (by linarith), Int.ediv_lt_of_lt_mul (by simp) (by linarith)⟩
  generalize x / 2 ^ s = y at *
  --> y : ℤ
  --> e : ∀ (w : ℕ), ↑(o_bits (s + 48 * w) (l - 2) (u - 2) (r - 2) (d - 2)) = y / 2 ^ (48 * w) % 2 ^ 48
  --> m : -2 ^ (48 * n - 1) ≤ y ∧ y < 2 ^ (48 * n - 1)
  --> ⊢ let W := …; Rep (2 ^ 54) n (W 0) (W 1) (W 2) (… * y)
  let c w := y / 2 ^ (48 * w) + if w = 0 then 0 else y / 2 ^ (48 * (w - 1)) % 2 ^ 48 / 2 ^ 47
  have c1 w : c (w + 1) = (y / 2 ^ (48 * w) + 2 ^ 47) / 2 ^ 48 := by
    simp only [c, Nat.mul_succ, Ot.shift_add y, Nat.add_one_ne_zero, if_false, Nat.add_sub_cancel]; generalize y / _ = z; clear * -; /-> z : ℤ  ⊢ z / 2 ^ 48 + z % 2 ^ 48 / 2 ^ 47 = (z + 2 ^ 47) / 2 ^ 48 -/ omega
  refine rep_of (f := (w_T t s · l u r d)) (fun w => pm ((w_J l + w_J u + w_J r + w_J d) % 2 = 0) * (c w - 2 ^ 48 * c (w + 1))) n3 (fun w => ?_) ?_
  --> w : ℕ
  --> ⊢ wd (w_T t s w l u r d) = … * (c w - 2 ^ 48 * c (w + 1)) ∧ |pm ((w_J l + w_J u + w_J r + w_J d) % 2 = 0) * (c w - 2 ^ 48 * c (w + 1))| ≤ 2 ^ 54
  · have e0 := e w; have e1 := e (w - 1)
    --> e0 : ↑(o_bits (s + 48 * w) (l - 2) (u - 2) (r - 2) (d - 2)) = y / 2 ^ (48 * w) % 2 ^ 48
    --> e1 : ↑(o_bits (s + 48 * (w - 1)) (l - 2) (u - 2) (r - 2) (d - 2)) = y / 2 ^ (48 * (w - 1)) % 2 ^ 48
    rw [c1]; simp only [w_T_eq, if_pos b, c, pm, wd, abs_le, ← e1]
    generalize y / _ = z at e0 ⊢; generalize y / _ = z' at e1; clear * - e0 e1; /-> z : ℤ;  e0 : ↑(o_bits (s + 48 * w) (l - 2) (u - 2) (r - 2) (d - 2)) = z % 2 ^ 48;  z' : ℤ;  e1 : ↑(o_bits (s + 48 * (w - 1)) (l - 2) (u - 2) (r - 2) (d - 2)) = z' % 2 ^ 48  ⊢ (long) -/ split_ifs <;> omega
  --> ⊢ ∑ w ∈ range n, 2 ^ (48 * w) * (… * (c w - 2 ^ 48 * c (w + 1))) = pm ((w_J l + w_J u + w_J r + w_J d) % 2 = 0) * y
  obtain ⟨n, rfl⟩ := Nat.exists_eq_add_one_of_ne_zero n0
  --> h : w_Tbits l u r d ≤ 48 * (n + 1) + s;  n0 : n + 1 ≠ 0;  n3 : n + 1 ≤ 3
  --> m : -2 ^ (48 * (n + 1) - 1) ≤ y ∧ y < 2 ^ (48 * (n + 1) - 1)  ⊢ ∑ w ∈ range (n + 1), … = …
  simp only [mul_left_comm _ (pm _), ← mul_sum]; congr 1
  --> ⊢ ∑ i ∈ range (n + 1), 2 ^ (48 * i) * (c i - 2 ^ 48 * c (i + 1)) = y
  simp only [mul_sub, ← mul_assoc, ← pow_add, ← Nat.mul_succ]
  --> ⊢ ∑ x ∈ range (n + 1), (2 ^ (48 * x) * c x - 2 ^ (48 * x.succ) * c (x + 1)) = y
  rw [show 48 * (n + 1) - 1 = 47 + 48 * n by omega, pow_add, ← neg_mul, ← Int.le_ediv_iff_mul_le (by simp), ← Int.ediv_lt_iff_lt_mul (by simp)] at m
  --> m : -2 ^ 47 ≤ y / 2 ^ (48 * n) ∧ y / 2 ^ (48 * n) < 2 ^ 47
  rw [sum_range_sub' fun w => 2 ^ (48 * w) * c w, c1, Int.ediv_eq_zero_of_lt (by linarith) (by linarith)]; /-> ⊢ 2 ^ (48 * 0) * c 0 - 2 ^ (48 * (n + 1)) * 0 = y -/ simp [c]
lemma T_near {t s l u r d} (k : IsStar l u r d → s ≤ 140) : |TI t 0 l u r d - TI t s l u r d * 2 ^ s| ≤ if Bulk t l u r d then 2 ^ s else 0 := by
  unfold TI; split_ifs with _ c
  --> _ : Bulk t l u r d
  --> ⊢ |pm ((w_J l + w_J u + w_J r + w_J d) % 2 = 0) * (Ot.I (l - 2) (u - 2) (r - 2) (d - 2) / 2 ^ 0) - pm ((w_J l + w_J u + w_J r + w_J d) % 2 = 0) * (Ot.I (l - 2) (u - 2) (r - 2) (d - 2) / 2 ^ s) * 2 ^ s| ≤ 2 ^ s
  · rw [mul_assoc, ← mul_sub, abs_mul, abs_pm, one_mul, pow_zero, Int.ediv_one, mul_comm, ← Int.emod_def, abs_of_nonneg (Int.emod_nonneg _ (by simp))]
    --> ⊢ Ot.I (l - 2) (u - 2) (r - 2) (d - 2) % 2 ^ s ≤ 2 ^ s
    exact (Int.emod_lt_of_pos _ (by simp)).le
  --> _ : ¬Bulk t l u r d;  c : IsStar l u r d
  --> ⊢ |coef t (l + u) * 2 ^ (140 - 0) - coef t (l + u) * 2 ^ (140 - s) * 2 ^ s| ≤ 0
  · simp [mul_assoc, pow_sub_mul_pow _ (k c)]
  --> _ : ¬Bulk t l u r d;  c : ¬IsStar l u r d  ⊢ |0 - 0 * 2 ^ s| ≤ 0
  · simp

variable [All]
lemma T_mag {t l u r d} (b : Bulk t l u r d) (w n) : |TI t 0 l u r d| * ex w ≤ ex (w_Tmag l u r d w n + n) := by
  have h := Ot.I_mem ((Ot.mag_tile ..).trans (show w_Tbits l u r d = _ from if_pos b.2).ge)
  --> h : -2 ^ w_Tbits l u r d ≤ 2 * Ot.I (l - 2) (u - 2) (r - 2) (d - 2) ∧ 2 * Ot.I (l - 2) (u - 2) (r - 2) (d - 2) < 2 ^ w_Tbits l u r d
  rw [TI, if_pos b, abs_mul, abs_pm, one_mul, pow_zero, Int.ediv_one, w_Tmag]; generalize w_Tbits .. = m at *
  --> m : ℕ
  --> h : -2 ^ m ≤ 2 * Ot.I (l - 2) (u - 2) (r - 2) (d - 2) ∧ 2 * Ot.I (l - 2) (u - 2) (r - 2) (d - 2) < 2 ^ m
  --> ⊢ (long)
  have e := Ot.bits_eq (m - 48) (l - 2) (u - 2) (r - 2) (d - 2)
  --> e : ↑(o_bits (m - 48) (l - 2) (u - 2) (r - 2) (d - 2)) = Ot.I (l - 2) (u - 2) (r - 2) (d - 2) / 2 ^ (m - 48) % 2 ^ 48
  --> ⊢ (long)
  generalize Ot.I .. = x at *; generalize a : _ % 281474976710656 + (_ - 140737488355328) = v; generalize c : max v _ - _ = y; clear b; split_ifs with z
  --> x : ℤ;  h : -2 ^ m ≤ 2 * x ∧ 2 * x < 2 ^ m
  --> e : ↑(o_bits (m - 48) (l - 2) (u - 2) (r - 2) (d - 2)) = x / 2 ^ (m - 48) % 2 ^ 48;  v : ℕ
  --> a : (o_bits (m - 48) (l - 2) (u - 2) (r - 2) (d - 2) + 140737488355328) % 281474976710656 + (4611686018427387904 - 140737488355328) = v
  --> y : ℕ;  c : max v 4611686018427387904 - min v 4611686018427387904 = y;  z : m = 0
  --> ⊢ ↑|x| * ex w ≤ ex (0 + n)
  · simp [show x = 0 by subst z; omega, ex_nn]
  --> x : ℤ;  h : -2 ^ m ≤ 2 * x ∧ 2 * x < 2 ^ m
  --> e : ↑(o_bits (m - 48) (l - 2) (u - 2) (r - 2) (d - 2)) = x / 2 ^ (m - 48) % 2 ^ 48;  v : ℕ
  --> a : (o_bits (m - 48) (l - 2) (u - 2) (r - 2) (d - 2) + 140737488355328) % 281474976710656 + (4611686018427387904 - 140737488355328) = v
  --> y : ℕ;  c : max v 4611686018427387904 - min v 4611686018427387904 = y;  z : ¬m = 0
  --> h✝ : 8 * m + w ≤ n + w_knob 5  ⊢ ↑|x| * ex w ≤ ex (8 * m + w - n + n)
  · exact (mul_le_ex (n := 8 * m) (by rw [ex_8]; exact_mod_cast (abs_le.2 (by omega) : |x| ≤ 2 ^ m)) le_rfl (ex_nn _)).trans (ex_mono (by omega))
  --> x : ℤ;  h : -2 ^ m ≤ 2 * x ∧ 2 * x < 2 ^ m
  --> e : ↑(o_bits (m - 48) (l - 2) (u - 2) (r - 2) (d - 2)) = x / 2 ^ (m - 48) % 2 ^ 48;  v : ℕ
  --> a : (o_bits (m - 48) (l - 2) (u - 2) (r - 2) (d - 2) + 140737488355328) % 281474976710656 + (4611686018427387904 - 140737488355328) = v
  --> y : ℕ;  c : max v 4611686018427387904 - min v 4611686018427387904 = y;  z : ¬m = 0
  --> h✝ : ¬8 * m + w ≤ n + w_knob 5  ⊢ ↑|x| * ex w ≤ ex (w_lg y + 8 * (m - 48) + w - n + n)
  refine (mul_le_ex (le_trans ?_ (mul_le_ex (lg y) (ex_8 (m - 48)).ge (by simp))) le_rfl (ex_nn _)).trans (ex_mono le_tsub_add)
  --> ⊢ ↑|x| ≤ (↑y + 1) * 2 ^ (m - 48)
  have p : (2 : ℤ) ^ m ≤ 2 ^ (m - 48) * 2 ^ 48 := pow_add (2 : ℤ) .. ▸ pow_le_pow_right₀ one_le_two le_tsub_add
  replace h : -2 ^ 47 ≤ x / 2 ^ (m - 48) ∧ x / 2 ^ (m - 48) < 2 ^ 47 := ⟨Int.le_ediv_of_mul_le (by simp) (by linarith), Int.ediv_lt_of_lt_mul (by simp) (by linarith)⟩
  replace h : -(y + 1 : ℤ) ≤ x / 2 ^ (m - 48) ∧ x / 2 ^ (m - 48) < y + 1 := by generalize x / _ = z at h e ⊢; clear * - h e a c; /-> z : ℤ;  h : -2 ^ 47 ≤ z ∧ z < 2 ^ 47;  e : ↑(o_bits (m - 48) (l - 2) (u - 2) (r - 2) (d - 2)) = z % 2 ^ 48  ⊢ -(↑y + 1) ≤ z ∧ z < ↑y + 1 -/ omega
  rw [Int.le_ediv_iff_mul_le (by simp), Int.ediv_lt_iff_lt_mul (by simp), neg_mul] at h
  --> h : -((↑y + 1) * 2 ^ (m - 48)) ≤ x ∧ x < (↑y + 1) * 2 ^ (m - 48)
  exact_mod_cast abs_le.2 ⟨h.1, h.2.le⟩

def In (J j : ℕ) : Prop := J < w_NJ ∧ 8 * w_tj J ≤ j ∧ j < 8 * w_tj J + 8 * w_mj J
lemma tj_mono (t) (h : t < w_NJ) : w_tj t ≤ w_tj (t + 1) := (Lib.out.tj.2 t (h.trans All.out.sizes.2.2.2.2.1)).1
lemma In.lt {J j} (h : In J j) : j < w_NP := by have := chain (a := J + 1) tj_mono h.1 le_rfl; unfold In w_mj w_NP at *; /-> h : J < w_NJ ∧ 8 * w_tj J ≤ j ∧ j < 8 * w_tj J + 8 * (w_tj (J + 1) - w_tj J);  this : w_tj (J + 1) ≤ w_tj w_NJ  ⊢ j < 8 * w_tj w_NJ -/ omega
lemma In.tile {J j} (h : In J j) : w_tile j = J := Nat.add_sub_of_le h.2.1 ▸ All.out.tile J h.1 _ (by unfold In at h; /-> h : J < w_NJ ∧ 8 * w_tj J ≤ j ∧ j < 8 * w_tj J + 8 * w_mj J  ⊢ j - 8 * w_tj J < 8 * w_mj J -/ omega)
lemma leg_lt {p e j} (hp : p < 2) (h : j < w_NP) (he : e < 2) : w_pair p e j < w_D := by have := All.out.pairs p hp j h; /-> this : w_pair p 0 j ≤ w_pair p 1 j ∧ w_pair p 1 j < w_D ∧ (w_pair p 0 j + w_pair p 1 j) % 2 = p ∧ w_pair p 2 j < 32 -/ interval_cases e <;> omega
lemma arc {p k} (hp : p < 2) (h : k / 2 < w_NP) : w_arc (131072 * p + k) % 512 = w_pair p (k % 2) (k / 2) ∧ w_arc (131072 * p + k) / 512 % 512 = w_pair p (1 - k % 2) (k / 2) ∧
    w_arc (131072 * p + k) / 262144 % 32 = w_pair p 2 (k / 2) ∧ w_arc (131072 * p + k) / 8388608 = w_tile (k / 2) := by
  have s := All.out.sizes.2.2
  --> s : w_D < 320 ∧ w_chi ≤ 16 * w_tb 12 ∧ w_NJ < 64 ∧ 0 < o_tests
  have n t (l : t < 64) : w_tj t ≤ 128 * t := by induction t with | zero => exact Lib.out.tj.1.le | succ t ih => have := Lib.out.tj.2 t; /-> ih : t < 64 → w_tj t ≤ 128 * t;  l : t + 1 < 64;  this : t < 64 → w_tj t ≤ w_tj (t + 1) ∧ w_tj (t + 1) ≤ w_tj t + 128  ⊢ w_tj (t + 1) ≤ 128 * (t + 1) -/ omega
  specialize n _ s.2.2.1
  --> n : w_tj w_NJ ≤ 128 * w_NJ
  have a := (leg_lt (e := k % 2) hp h (by omega)).trans s.1; have b := (leg_lt (e := 1 - k % 2) hp h (by omega)).trans s.1; have c := (All.out.pairs p hp _ h).2.2.2
  --> a : w_pair p (k % 2) (k / 2) < 320;  b : w_pair p (1 - k % 2) (k / 2) < 320
  --> c : w_pair p 2 (k / 2) < 32
  simp only [w_arc, show (131072 * p + k) / 2 % 65536 = k / 2 ∧ (131072 * p + k) / 131072 = p ∧ (131072 * p + k) % 2 = k % 2 by unfold w_NP at h; omega, if_pos h]
  clear * - a b c; omega
lemma count_eq {l u} (h : l ≤ u ∧ u < w_D ∧ l ≠ 1 ∧ u ≠ 1) : #{j ∈ range w_NP | w_pair ((l + u) % 2) 0 j = l ∧ w_pair ((l + u) % 2) 1 j = u} = 1 := by
  refine Eq.trans ?_ (((All.out.count u h.2.1 l (by omega)).resolve_left h.2.2.1).resolve_left h.2.2.2)
  --> ⊢ … = w_count ((l + u) % 2) (l + 512 * u)
  rw [card_filter, w_count_eq]; refine sum_rw fun j hj => if_congr ?_ rfl rfl
  --> j : ℕ;  hj : j < w_NP  ⊢ … ↔ w_arc (131072 * ((l + u) % 2) + 2 * j) % 262144 = l + 512 * u
  obtain ⟨a, b, -⟩ := @arc _ ((l + u) % 2) (2 * j) (by omega) (by omega)
  --> a : w_arc (131072 * ((l + u) % 2) + 2 * j) % 512 = w_pair ((l + u) % 2) (2 * j % 2) (2 * j / 2)
  --> b : w_arc (131072 * ((l + u) % 2) + 2 * j) / 512 % 512 = w_pair ((l + u) % 2) (1 - 2 * j % 2) (2 * j / 2)
  simp at a b; rw [← a, ← b, @Nat.mod_mul 512 512]; have := All.out.sizes.2.2.1; clear a b; /-> this : w_D < 320  ⊢ … % 512 = l ∧ w_arc (131072 * ((l + u) % 2) + 2 * j) / 512 % 512 = u ↔ w_arc (131072 * ((l + u) % 2) + 2 * j) % 512 + 512 * (w_arc (131072 * ((l + u) % 2) + 2 * j) / 512 % 512) = l + 512 * u -/ omega

def at4 {α : Type} (f : ℕ → ℕ → ℕ → ℕ → α) (p i j e : ℕ) : α := f (w_pair p 0 i) (w_pair p 1 i) (w_pair p (1 - e) j) (w_pair p e j)
structure Slot (s t p I J : ℕ) : Prop where
  lt : s < 24576
  eq : s % 64 = I ∧ s / 64 % 64 = J ∧ s / 4096 % 2 = p ∧ s / 8192 = t
lemma Slot.iff {s t p I J} : Slot s t p I J ↔ t < 3 ∧ p < 2 ∧ I < 64 ∧ J < 64 ∧ 8192 * t + 4096 * p + 64 * J + I = s :=
  ⟨fun ⟨_, _⟩ => by omega, fun _ => by constructor <;> omega⟩
def AI (s i j e : ℕ) : ℤ := if wO s ≠ 0 then at4 (TI (s / 8192) (cut s i j)) (s / 4096 % 2) i j e else 0
def Am (s m : ℕ) : ℤ := let i := 8 * w_tj (s % 64) + m / (16 * w_mj (s / 64 % 64)); let k := 16 * w_tj (s / 64 % 64) + m % (16 * w_mj (s / 64 % 64))
  if s % 64 < s / 64 % 64 ∨ k / 2 ≤ i then AI s i (k / 2) (k % 2) else 0
def MI (s i : ℕ) : ℤ := vec (4 * area s) (Am s) i * 2 ^ uO s

namespace Slot
variable {s t p I J i j e : ℕ} (S : Slot s t p I J)
include S
lemma star (a : In I i) (b : In J j) (he : e < 2) (h : at4 IsStar p i j e) : wO s ≠ 0 ∧ 96 ≤ cut s i j ∧ cut s i j ≤ 140 := by
  obtain ⟨ht, hp, -, -, rfl⟩ := iff.1 S
  --> ht : t < 3;  hp : p < 2;  S : Slot (8192 * t + 4096 * p + 64 * J + I) t p I J
  --> ⊢ wO (8192 * t + 4096 * p + 64 * J + I) ≠ 0 ∧ 96 ≤ cut (8192 * t + 4096 * p + 64 * J + I) i j ∧ cut (8192 * t + 4096 * p + 64 * J + I) i j ≤ 140
  have x := All.out.pairs p hp i a.lt; have y := (All.out.pairs p hp j b.lt).1
  --> x : w_pair p 0 i ≤ w_pair p 1 i ∧ w_pair p 1 i < w_D ∧ (w_pair p 0 i + w_pair p 1 i) % 2 = p ∧ w_pair p 2 i < 32
  --> y : w_pair p 0 j ≤ w_pair p 1 j
  clear S; unfold at4 IsStar at h
  --> h : w_pair p 0 i = w_pair p (1 - e) j ∧ w_pair p 1 i = w_pair p e j ∧ min (w_pair p 0 i) (w_pair p 1 i) = 0 ∧ w_pair p 0 i + w_pair p 1 i ≠ 1
  have c := @count_eq _ (w_pair p 0 i) (w_pair p 1 i) (by omega)
  --> c : #({j ∈ range w_NP | w_pair ((w_pair p 0 i + w_pair p 1 i) % 2) 0 j = w_pair p 0 i ∧ w_pair ((w_pair p 0 i + w_pair p 1 i) % 2) 1 j = w_pair p 1 i}) = 1
  obtain rfl := card_le_one.1 c.le i (by simp [x, a.lt]) j (by simp [x, b.lt]; /-> ⊢ w_pair p 0 j = w_pair p 0 i ∧ w_pair p 1 j = w_pair p 1 i -/ interval_cases e <;> simp only [Nat.reduceSub] at h <;> omega)
  --> b : In J i;  h : w_pair p 0 i = w_pair p (1 - e) i ∧ w_pair p 1 i = w_pair p e i ∧ …
  --> y : w_pair p 0 i ≤ w_pair p 1 i
  --> ⊢ … ∧ 96 ≤ cut (8192 * t + 4096 * p + 64 * J + I) i i ∧ cut (8192 * t + 4096 * p + 64 * J + I) i i ≤ 140
  obtain rfl := a.tile.symm.trans b.tile
  --> b : In I i
  --> ⊢ wO (8192 * t + 4096 * p + 64 * I + I) ≠ 0 ∧ 96 ≤ cut (8192 * t + 4096 * p + 64 * I + I) i i ∧ cut (8192 * t + 4096 * p + 64 * I + I) i i ≤ 140
  have := (ite_ne_right_iff.1 ((checks.2.2.2.1 t ht p hp i a.lt).trans_ne one_ne_zero)).1
  --> this : w_arc (131072 * p + 2 * i) % 512 ≠ 0 ∨ w_arc (131072 * p + 2 * i) / 512 % 512 = 1 ∨ wO (8192 * t + 4096 * p + 65 * (w_arc (131072 * p + 2 * i) / 8388608)) ≠ 0 ∧ 96 ≤ cut (8192 * t + 4096 * p + 65 * (w_arc (131072 * p + 2 * i) / 8388608)) i i ∧ cut (8192 * t + 4096 * p + 65 * (w_arc (131072 * p + 2 * i) / 8388608)) i i ≤ 140
  simp [@arc _ p (2 * i) hp (by simp [a.lt]), a.tile] at this
  --> this : ¬w_pair p 0 i = 0 ∨ w_pair p 1 i = 1 ∨ ¬wO (8192 * t + 4096 * p + 65 * I) = 0 ∧ 96 ≤ cut (8192 * t + 4096 * p + 65 * I) i i ∧ cut (8192 * t + 4096 * p + 65 * I) i i ≤ 140
  rw [add_assoc, ← Nat.succ_mul]; /-> ⊢ wO (8192 * t + 4096 * p + Nat.succ 64 * I) ≠ 0 ∧ 96 ≤ cut (8192 * t + 4096 * p + Nat.succ 64 * I) i i ∧ cut (8192 * t + 4096 * p + Nat.succ 64 * I) i i ≤ 140 -/ exact (this.resolve_left (by omega)).resolve_left (by omega)

lemma cache {m} (l : m < 8 * area s) : let C w := if w < wO s then Ocache (8 * Ooff' s + (m * wO s + w)) else 4611686018427387904
    Rep (2 ^ 54) (wO s) (C 0) (C 1) (C 2) (Am s m) := by
  have R : Ragged Ooff' Oown' _ := ragged _
  --> R : Ragged Ooff' Oown' fun s => wO s * area s
  have u {w} (h : w < wO s) : (m * wO s + w) / 8 < wO s * area s := Nat.div_lt_of_lt_mul (by nlinarith)
  have v {w} (h : w < wO s) : Oown' (Ooff' s + (m * wO s + w) / 8) = s ∧ (m * wO s + w) / wO s = m ∧ (m * wO s + w) % wO s = w :=
    ⟨R.own (u h).le, (Nat.div_mod_unique (by omega)).2 ⟨by ring, h⟩⟩
  simp +contextual only [Ocache, Ocache.go, Nat.mul_add_div (show 0 < 8 by simp), v, u, R.succ, Nat.add_sub_cancel_left, add_lt_add_iff_right, add_lt_add_iff_left, true_and, Am, AI, S.eq]
  clear u v R
  have n3 := checks.2.2.1 s S.lt
  --> n3 : wO s ≤ 3  ⊢ (long)
  by_cases z : wO s = 0; /-> z : wO s = 0  ⊢ (long) -/ constructor <;> simp [z, wd]
  --> z : ¬wO s = 0  ⊢ (long)
  rw [area, S.eq.1, S.eq.2.1] at l
  --> l : m < 8 * (16 * w_mj I * w_mj J)  ⊢ (long)
  have a : m / (16 * w_mj J) < 8 * w_mj I := Nat.div_lt_of_lt_mul (by linarith)
  have b : m % (16 * w_mj J) < 16 * w_mj J := Nat.mod_lt _ (by contrapose! l; /-> l : 16 * w_mj J ≤ 0  ⊢ 8 * (16 * w_mj I * w_mj J) ≤ m -/ simp [show w_mj J = 0 by omega])
  generalize m / _ = i at *; generalize m % _ = k at *
  --> i : ℕ;  a : i < 8 * w_mj I;  k : ℕ;  b : k < 16 * w_mj J  ⊢ (long)
  by_cases c : I < J ∨ (16 * w_tj J + k) / 2 ≤ 8 * w_tj I + i; swap; /-> c : ¬(I < J ∨ (16 * w_tj J + k) / 2 ≤ 8 * w_tj I + i)  ⊢ (long) -/ constructor <;> simp [c, wd, n3]
  --> c : I < J ∨ (16 * w_tj J + k) / 2 ≤ 8 * w_tj I + i  ⊢ (long)
  have K : keep t p I J ≠ 0 := fun h => z (by simp [wO, wO.nwO, S.eq, h, w_max.out, w_max.run'])
  have o : ¬ (J < I ∨ w_NJ ≤ J) := fun h => K (if_pos h)
  have x : In I (8 * w_tj I + i) := by unfold In; /-> ⊢ I < w_NJ ∧ 8 * w_tj I ≤ 8 * w_tj I + i ∧ 8 * w_tj I + i < 8 * w_tj I + 8 * w_mj I -/ omega
  have y {k} (b : k < 16 * w_mj J) : In J ((16 * w_tj J + k) / 2) := by unfold In; /-> ⊢ J < w_NJ ∧ 8 * w_tj J ≤ (16 * w_tj J + k) / 2 ∧ (16 * w_tj J + k) / 2 < 8 * w_tj J + 8 * w_mj J -/ omega
  have hp := (iff.1 S).2.1
  --> hp : p < 2  ⊢ (long)
  have A := @arc _ p (2 * (8 * w_tj I + i)) hp (by simp [x.lt]); simp at A
  --> A : w_arc (131072 * p + 2 * (8 * w_tj I + i)) % 512 = w_pair p 0 (8 * w_tj I + i) ∧ w_arc (131072 * p + 2 * (8 * w_tj I + i)) / 512 % 512 = w_pair p 1 (8 * w_tj I + i) ∧ w_arc (131072 * p + 2 * (8 * w_tj I + i)) / 262144 % 32 = w_pair p 2 (8 * w_tj I + i) ∧ w_arc (131072 * p + 2 * (8 * w_tj I + i)) / 8388608 = w_tile (8 * w_tj I + i)
  --> ⊢ (long)
  simp only [if_pos c, if_pos z, A, arc hp (y b).lt]
  refine T_rep ?_ z n3 fun h => (S.star x (y b) (by omega) h).2.1
  --> ⊢ w_Tbits (w_pair p 0 (8 * w_tj I + i)) (w_pair p 1 (8 * w_tj I + i)) (w_pair p (1 - (16 * w_tj J + k) % 2) ((16 * w_tj J + k) / 2)) (w_pair p ((16 * w_tj J + k) % 2) ((16 * w_tj J + k) / 2)) ≤ 48 * wO s + cut s (8 * w_tj I + i) ((16 * w_tj J + k) / 2)
  obtain ⟨k', b', e⟩ : ∃ k' < 16 * w_mj J, (16 * w_tj J + k') / 2 = (16 * w_tj J + k) / 2 ∧ (16 * w_tj J + k') % 2 = 1 - (16 * w_tj J + k) % 2 :=
    ⟨k + 1 - 2 * (k % 2), by omega⟩
  have f : wO.line s i ≤ wO s := le_max _ (by simpa [S.eq, K])
  have g : _ ≤ wO.line.mline s i := le_max (i := k') _ (by simpa [S.eq])
  --> g : wO.one s (8 * w_tj (s % 64) + i) (16 * w_tj (s / 64 % 64) + k') ≤ wO.line.mline s i
  simp only [wO.one, S.eq, A, arc hp (y b').lt, e, show ∀ k, 1 - (1 - k % 2) = k % 2 by omega] at g
  --> g : w_Tbits (w_pair p 0 (8 * w_tj I + i)) (w_pair p 1 (8 * w_tj I + i)) (w_pair p (1 - (16 * w_tj J + k) % 2) ((16 * w_tj J + k) / 2)) (w_pair p ((16 * w_tj J + k) % 2) ((16 * w_tj J + k) / 2)) - cut s (8 * w_tj I + i) ((16 * w_tj J + k) / 2) ≤ wO.line.mline s i
  clear * - f g; unfold wO.line at f; /-> f : (wO.line.mline s i - 1) / 48 + 1 ≤ wO s -/ omega

lemma Am_eq (h : j < 8 * w_mj J) (he : e < 2) :
    Am s (2 * (i * (8 * w_mj J) + j) + e) = if I < J ∨ 8 * w_tj J + j ≤ 8 * w_tj I + i then AI s (8 * w_tj I + i) (8 * w_tj J + j) e else 0 := by
  simp only [Am, S.eq, (Nat.div_mod_unique (a := 2 * (i * (8 * w_mj J) + j) + e) (b := 16 * w_mj J) (c := 2 * j + e) (d := i) (by omega)).2 ⟨by ring, by omega⟩,
    show (16 * w_tj J + (2 * j + e)) / 2 = 8 * w_tj J + j ∧ (16 * w_tj J + (2 * j + e)) % 2 = e by omega]
lemma half : 4 * area s = 8 * w_mj I * (8 * w_mj J) := by simp only [area, S.eq]; /-> ⊢ 4 * (16 * w_mj I * w_mj J) = 8 * w_mj I * (8 * w_mj J) -/ ring
end Slot

lemma packO0 : Pack 0 24576 dO rO' sO' oO' bO' tO (fun s => (tO s + 23) / 24) area fun s => vec (4 * area s) (Am s) :=
  pack (fun _ => 0) two_pos (fun _ => rfl) fun s hs i hi => by
    --> ⊢ Dig (Olimb s i) (tO s) 0 (vec (4 * area s) (Am s) i)
    have S : Slot s _ _ _ _ := ⟨hs, rfl, rfl, rfl, rfl⟩
    --> S : Slot s (s / 8192) (s / 4096 % 2) (s % 64) (s / 64 % 64)
    exact dig_vec (lo := (Oraw s · 0)) (hi := Oraw s) (fun _ => S.cache) hi rfl
lemma packO : Pack 0 24576 dO rO' sO' oO' bO' eO (fun s => (tO s + 23) / 24) area MI := packO0.shift uO

namespace Slot
variable {s t p I J : ℕ} (S : Slot s t p I J)
include S
lemma cO_eq (k) (hk : k < (tO s + 23) / 24) (r) (hr : r < 16 * w_mj I) : cO (lO' (rO' s + k) + r) = cor dO (oO' (rO' s + k) + r * w_mj J) (cols I J r) := by
  have R : Ragged lO' mO' _ := ragged _
  --> R : Ragged lO' mO' fun r => if r + 1 < rO' (sO' r + 1) then 16 * w_mj (sO' r % 64) else 0
  have a := R.own (s := rO' s + k) (k := r); have b := R.succ (rO' s + k)
  --> a : (r ≤ if rO' s + k + 1 < rO' (sO' (rO' s + k) + 1) then 16 * w_mj (sO' (rO' s + k) % 64) else 0) → mO' (lO' (rO' s + k) + r) = rO' s + k
  --> b : lO' (rO' s + k + 1) = (lO' (rO' s + k) + if rO' s + k + 1 < rO' (sO' (rO' s + k) + 1) then 16 * w_mj (sO' (rO' s + k) % 64) else 0) + 1
  rw [if_pos (packO.r.lt hk), packO.r.own hk.le, S.eq.1] at a b
  --> a : r ≤ 16 * w_mj I → mO' (lO' (rO' s + k) + r) = rO' s + k
  --> b : lO' (rO' s + k + 1) = lO' (rO' s + k) + 16 * w_mj I + 1
  simp only [cO, a hr.le, b, packO.r.own hk.le, S.eq, Nat.add_sub_cancel_left]; /-> ⊢ (if lO' (rO' s + k) + r + 1 < lO' (rO' s + k) + 16 * w_mj I + 1 then ∑ x ∈ range (4 * if I < J then w_mj J else r % (8 * w_mj J) / 8 + 1), cO.one (dO (4 * (oO' (rO' s + k) + r * w_mj J) + x)) else 0) = … -/ exact if_pos (by omega)
lemma zero (l : I ≤ J) (r) (hr : r < 16 * w_mj I) (c) (hc : c < 8 * w_mj J) (h : 8 * cols I J r ≤ c) : MI s (r * (8 * w_mj J) + c) = 0 := by
  unfold cols at h; split_ifs at h; /-> h✝ : I < J;  h : 8 * w_mj J ≤ c -/ omega
  --> h✝ : ¬I < J;  h : 8 * (r % (8 * w_mj J) / 8 + 1) ≤ c
  obtain rfl : I = J := by omega
  --> ⊢ MI s (r * (8 * w_mj I) + c) = 0
  have a e he := (S.Am_eq (i := r % (8 * w_mj I)) (e := e) hc he).trans (if_neg (by omega))
  --> a : ∀ e < 2, Am s (2 * (r % (8 * w_mj I) * (8 * w_mj I) + c) + e) = 0
  suffices ite (r * (8 * w_mj I) + c < 4 * area s) (r * (8 * w_mj I) + c) (r * (8 * w_mj I) + c - 4 * area s) = r % (8 * w_mj I) * (8 * w_mj I) + c by
    --> this : (if r * (8 * w_mj I) + c < 4 * area s then r * (8 * w_mj I) + c else r * (8 * w_mj I) + c - 4 * area s) = r % (8 * w_mj I) * (8 * w_mj I) + c
    rw [MI, vec, this, a 1 one_lt_two]; /-> ⊢ (Am s (2 * (r % (8 * w_mj I) * (8 * w_mj I) + c)) + ↑(pm (r * (8 * w_mj I) + c < 4 * area s)) * 0) * 2 ^ uO s = 0 -/ simpa using a 0 two_pos
  rw [S.half]; clear a h; rcases lt_or_ge r (8 * w_mj I) with h | h
  --> h : r < 8 * w_mj I
  --> ⊢ (if r * (8 * w_mj I) + c < 8 * w_mj I * (8 * w_mj I) then r * (8 * w_mj I) + c else r * (8 * w_mj I) + c - 8 * w_mj I * (8 * w_mj I)) = r % (8 * w_mj I) * (8 * w_mj I) + c
  · rw [Nat.mod_eq_of_lt h, if_pos (by nlinarith)]
  --> h : 8 * w_mj I ≤ r
  --> ⊢ (if r * (8 * w_mj I) + c < 8 * w_mj I * (8 * w_mj I) then r * (8 * w_mj I) + c else r * (8 * w_mj I) + c - 8 * w_mj I * (8 * w_mj I)) = r % (8 * w_mj I) * (8 * w_mj I) + c
  obtain ⟨r, rfl⟩ := exists_add_of_le h
  --> hr : 8 * w_mj I + r < 16 * w_mj I;  h : 8 * w_mj I ≤ 8 * w_mj I + r
  --> ⊢ (if (8 * w_mj I + r) * (8 * w_mj I) + c < 8 * w_mj I * (8 * w_mj I) then (8 * w_mj I + r) * (8 * w_mj I) + c else (8 * w_mj I + r) * (8 * w_mj I) + c - 8 * w_mj I * (8 * w_mj I)) = (8 * w_mj I + r) % (8 * w_mj I) * (8 * w_mj I) + c
  simp [Nat.mod_eq_of_lt (show r < 8 * w_mj I by omega), add_mul, add_assoc]
lemma tails (k) (hk : k ≤ (tO s + 23) / 24) : ∑ j ∈ Ico k ((tO s + 23) / 24), fro (8 * w_mj I * (8 * w_mj J)) (lay (eO s) (MI s) j) ≤ ex (nO (rO' s + k)) := by
  refine packO.r.tails _ (fun j hj => ?_) hk
  --> j : ℕ;  hj : j < (tO s + 23) / 24
  --> ⊢ fro (8 * w_mj I * (8 * w_mj J)) (lay (eO s) (MI s) j) ≤ ex (Onorm (rO' s + j))
  rw [Onorm, ← S.half, show 4 * area s = 8 * (area s / 2) by rw [area, mul_assoc]; omega, packO.r.own hj.le, Nat.add_sub_cancel_left]
  --> ⊢ fro (8 * (area s / 2)) (lay (eO s) (MI s) j) ≤ ex ((w_lg (max (qO (oO' (rO' s + j)) (area s / 2)) (qO (oO' (rO' s + j) + area s / 2) (area s / 2))) + 1) / 2 + 8 * (eO s - 24 * j))
  exact max_le (le_trans (by simp) (packO.nr_lay (b := 0) (m := area s / 2) S.lt hj (by omega) (le_max_left ..))) (packO.nr_lay S.lt hj (by omega) (le_max_right ..))
lemma F_le (l : I ≤ J) : fro (8 * w_mj I * (8 * w_mj J)) (MI s · * 2 ^ 24) ≤ ex (F s) := by
  rw [F, show 4096 * (s / 4096) + 64 * max (s % 64) (s / 64 % 64) + min (s % 64) (s / 64 % 64) = s + 0 by have := S.eq; /-> this : s % 64 = I ∧ s / 64 % 64 = J ∧ s / 4096 % 2 = p ∧ s / 8192 = t -/ omega]
  --> ⊢ (fro (8 * w_mj I * (8 * w_mj J)) fun x => ↑(MI s x) * 2 ^ 24) ≤ ex (nO (rO' (s + 0)))
  refine le_trans ?_ (S.tails 0 (by simp)); rw [← S.half, ← range_eq_Ico]
  --> ⊢ (fro (4 * area s) fun x => ↑(MI s x) * 2 ^ 24) ≤ ∑ j ∈ range ((tO s + 23) / 24), fro (4 * area s) (lay (eO s) (MI s) j)
  exact max_le ((packO.nr_all (·) S.lt (by omega)).trans (sum_le fun _ _ => le_max_left ..)) ((packO.nr_all _ S.lt (by omega)).trans (sum_le fun _ _ => le_max_right ..))
end Slot

end
end Wh

end

section -- Fi.Coin


/-! The probes are rounded Gaussians. -/
namespace Fi
noncomputable section
open Finset Numerics MeasureTheory Chance Ga
variable {x : ℝ}
lemma floor_min (n lo) (h : lo ≤ ⌊x⌋₊) : f_floor x lo n = min ⌊x⌋₊ (lo + 2 ^ n - 1) := by
  induction n generalizing lo with | zero => rw [f_floor]; simpa | succ n ih =>
  --> ih : ∀ lo ≤ ⌊x⌋₊, f_floor x lo n = min ⌊x⌋₊ (lo + 2 ^ n - 1)
  --> ⊢ f_floor x lo (n + 1) = min ⌊x⌋₊ (lo + 2 ^ (n + 1) - 1)
  have := n.two_pow_pos; rw [f_floor]; simp only [n.succ_ne_zero, if_false, n.add_one_sub_one, ← Nat.le_floor_iff' (n := lo + 2 ^ n) (by omega)]
  --> this : 0 < 2 ^ n
  --> ⊢ f_floor x (if lo + 2 ^ n ≤ ⌊x⌋₊ then lo + 2 ^ n else lo) n = min ⌊x⌋₊ (lo + 2 ^ (n + 1) - 1)
  split_ifs <;> rw [ih _ ‹_›] <;> omega
lemma floor_eq (n) : f_floor x 0 n = min ⌊x⌋₊ (2 ^ n - 1) := by simp [floor_min]
def nearest (x : ℝ) := min ⌊1 / 2 + x⌋₊ (2 ^ 40 - 1)
lemma nearest_neg (h : x ≤ 0) : nearest x = 0 := by rw [nearest, Nat.floor_eq_zero.2 (by linarith)]; /-> ⊢ min 0 (2 ^ 40 - 1) = 0 -/ rfl
lemma rounded : f_round x = f_h - nearest (-x) + nearest x := by
  simp only [f_round, floor_eq]; push_cast; split_ifs
  --> h✝ : x < 0  ⊢ f_h - min ⌊1 / 2 - x⌋₊ 1099511627775 = f_h - nearest (-x) + nearest x
  exacts [by rw [@nearest_neg x (by linarith)]; rfl, by rw [nearest_neg (by linarith)]; /-> h✝ : ¬x < 0  ⊢ f_h + min ⌊1 / 2 + x⌋₊ 1099511627775 = f_h - 0 + nearest x -/ rfl]
lemma round_sub : (f_round x - f_h : ℝ) = nearest x - nearest (-x) := by rw [rounded, Nat.cast_add, Nat.cast_sub (by exact (min_le_right ..).trans (by decide))]; /-> ⊢ ↑f_h - ↑(nearest (-x)) + ↑(nearest x) - ↑f_h = ↑(nearest x) - ↑(nearest (-x)) -/ ring
@[fun_prop] lemma meas_round : Measurable f_round := by rw [funext @rounded]; unfold nearest; have := @Nat.measurable_floor ℝ; /-> this : ∀ [inst : Semiring ℝ] [inst_1 : LinearOrder ℝ] [inst_2 : FloorSemiring ℝ] [inst_3 : TopologicalSpace ℝ] [OrderTopology ℝ] [inst_5 : MeasurableSpace ℝ] [OpensMeasurableSpace ℝ] [IsStrictOrderedRing ℝ], Measurable Nat.floor  ⊢ Measurable fun x => f_h - min ⌊1 / 2 + -x⌋₊ (2 ^ 40 - 1) + min ⌊1 / 2 + x⌋₊ (2 ^ 40 - 1) -/ fun_prop
lemma noise {s : ℝ} (p : 0 < s) (l : s ≤ 2 ^ 18) : Noise (fun x => f_round (s * x) - f_h - s * x) (1 / 3) := by
  have o (x) : f_round (s * -x) - f_h - s * -x = -(f_round (s * x) - f_h - s * x) := by simp only [round_sub]; /-> ⊢ ↑(nearest (s * -x)) - ↑(nearest (-(s * -x))) - s * -x = -(↑(nearest (s * x)) - ↑(nearest (-(s * x))) - s * x) -/ ring_nf
  refine .odd (by fun_prop) o fun x => ?_
  --> x : ℝ  ⊢ (↑(f_round (s * x)) - ↑f_h - s * x) ^ 2 ≤ 1 / 4 + x ^ 4 / 36
  wlog h : 0 ≤ x; have := this p l o (-x) (neg_nonneg.2 (le_of_not_ge h)); /-> this✝ : ∀ {s : ℝ}, 0 < s → s ≤ 2 ^ 18 → (∀ (x : ℝ), ↑(f_round (s * -x)) - ↑f_h - s * -x = -(↑(f_round (s * x)) - ↑f_h - s * x)) → ∀ (x : ℝ), 0 ≤ x → (↑(f_round (s * x)) - ↑f_h - s * x) ^ 2 ≤ 1 / 4 + x ^ 4 / 36;  h : ¬0 ≤ x;  this : (↑(f_round (s * -x)) - ↑f_h - s * -x) ^ 2 ≤ 1 / 4 + (-x) ^ 4 / 36 -/ rwa [o, neg_sq, Even.neg_pow (by decide)] at this
  --> h : 0 ≤ x
  trans 1 / 4 + (s * x) ^ 2 * (s * x / 2 ^ 39) ^ 2; swap; ring_nf; grw [l]; /-> ⊢ 1 / 4 + (2 ^ 18) ^ 4 * x ^ 4 * (1 / 302231454903657293676544) ≤ 1 / 4 + x ^ 4 * (1 / 36) -/ linarith [pow_nonneg h 4]
  --> ⊢ (↑(f_round (s * x)) - ↑f_h - s * x) ^ 2 ≤ 1 / 4 + (s * x) ^ 2 * (s * x / 2 ^ 39) ^ 2
  replace h := mul_nonneg p.le h; generalize s * x = y at h
  --> y : ℝ;  h : 0 ≤ y  ⊢ (↑(f_round y) - ↑f_h - y) ^ 2 ≤ 1 / 4 + y ^ 2 * (y / 2 ^ 39) ^ 2
  rw [round_sub, @nearest_neg (-y) (by linarith), Nat.cast_zero, sub_zero]
  --> ⊢ (↑(nearest y) - y) ^ 2 ≤ 1 / 4 + y ^ 2 * (y / 2 ^ 39) ^ 2
  have a : nearest y ≤ 1 / 2 + y := (Nat.le_floor_iff (by positivity)).1 (min_le_left ..)
  obtain c | c := le_or_gt (2 ^ 39) y
  --> c : 2 ^ 39 ≤ y
  · nth_grw 4 [← c]; /-> ⊢ (↑(nearest y) - y) ^ 2 ≤ 1 / 4 + y ^ 2 * (2 ^ 39 / 2 ^ 39) ^ 2 -/ nlinarith [(nearest y).cast_nonneg (α := ℝ)]
  --> c : y < 2 ^ 39
  have b : 1 / 2 + y < (nearest y + 1 : ℕ) := Nat.lt_of_floor_lt (Nat.lt_succ_of_le (le_min le_rfl (Nat.floor_le_of_le (by norm_num; /-> ⊢ 1 / 2 + y ≤ 1099511627775 -/ linarith))))
  push_cast at b; /-> b : 1 / 2 + y < ↑(nearest y) + 1 -/ exact le_add_of_le_of_nonneg (by nlinarith) (by positivity)
lemma law_gauss : MeasurePreserving f_gauss law γ := by unfold f_gauss; /-> ⊢ MeasurePreserving (fun e => √(-(2 * Real.log (uniform e 0))) * Real.cos (2 * Real.pi * uniform e 1 - Real.pi)) law γ -/ exact mod_cast muller
@[fun_prop] lemma meas_gauss : Measurable f_gauss := law_gauss.1
@[fun_prop] lemma meas_coin (k x) : Measurable (f_coin · k x) := by unfold f_coin; /-> ⊢ Measurable fun x_1 => f_round (↑(f_sig k) * f_gauss (part (part x_1 k) x)) -/ fun_prop
lemma law_probe (k n) : ProbabilityTheory.HasLaw (fun d (a : Fin n) => f_gauss (part (part d k) a)) (Γ n) law :=
  (((indep_part.comp _ fun _ => meas_gauss).precomp (@Fin.val_injective n)).hasLaw_pi fun a : Fin n => (law_gauss.comp (law_part a)).hasLaw).comp (law_part k).hasLaw
end
end Fi

end

section -- Co.Lin

/-! Operator norms and errors of real vectors. -/
namespace Co
noncomputable section
open Finset Matrix Sp
open scoped Kronecker
variable {ι κ σ : Type} [Fintype ι] [Fintype κ] [Fintype σ] {A : Matrix ι κ ℝ} {c d e : ℝ}

lemma l2_dot (x : ι → ℝ) : x ⬝ᵥ x = l2 x ^ 2 := by rw [l2_sq]; /-> ⊢ x ⬝ᵥ x = ∑ i, x i ^ 2 -/ simp [dotProduct, sq]
lemma abs_dot (x y : ι → ℝ) : |x ⬝ᵥ y| ≤ l2 x * l2 y :=
  abs_le_of_sq_le_sq (by rw [mul_pow, l2_sq, l2_sq]; exact sum_mul_sq_le_sq_mul_sq ..) (by unfold l2; /-> ⊢ 0 ≤ √(∑ i, x i ^ 2) * √(∑ i, y i ^ 2) -/ positivity)
lemma l2_le_mul {x : ι → ℝ} {y : κ → ℝ} (h : 0 ≤ c) : l2 x ≤ c * l2 y ↔ ∑ i, x i ^ 2 ≤ c ^ 2 * ∑ i, y i ^ 2 := by
  rw [← sq_le_sq₀ (l2_nonneg _) (mul_nonneg h (l2_nonneg _)), mul_pow, l2_sq, l2_sq]
lemma dot_T (A : Matrix ι κ ℝ) (x y) : x ⬝ᵥ Aᵀ *ᵥ y = A *ᵥ x ⬝ᵥ y := by rw [dotProduct_mulVec, vecMul_transpose]

def Op (A : Matrix ι κ ℝ) (c : ℝ) : Prop := 0 ≤ c ∧ ∀ x, l2 (A *ᵥ x) ≤ c * l2 x

lemma Op.sq (h : Op A c) (x) : ∑ i, (A *ᵥ x) i ^ 2 ≤ c ^ 2 * ∑ i, x i ^ 2 := (l2_le_mul h.1).1 (h.2 x)
lemma op_of_sq (h0 : 0 ≤ c) (h : ∀ x, ∑ i, (A *ᵥ x) i ^ 2 ≤ c ^ 2 * ∑ i, x i ^ 2) : Op A c := ⟨h0, fun x => (l2_le_mul h0).2 (h x)⟩
lemma op_fro (h0 : 0 ≤ c) (h : ∑ i, ∑ j, A i j ^ 2 ≤ c ^ 2) : Op A c := op_of_sq h0 fun x => by
  --> ⊢ ∑ i, (A *ᵥ x) i ^ 2 ≤ c ^ 2 * ∑ i, x i ^ 2
  grw [← h, Finset.sum_mul]; /-> ⊢ ∑ i, (A *ᵥ x) i ^ 2 ≤ ∑ i, (∑ j, A i j ^ 2) * ∑ i, x i ^ 2 -/ exact sum_le_sum fun _ _ => sum_mul_sq_le_sq_mul_sq ..
lemma op_diag [DecidableEq ι] {f : ι → ℝ} (h0 : 0 ≤ c) (h : ∀ i, |f i| ≤ c) : Op (diagonal f) c := op_of_sq h0 fun x => by
  --> ⊢ ∑ i, (diagonal f *ᵥ x) i ^ 2 ≤ c ^ 2 * ∑ i, x i ^ 2
  simp only [mulVec_diagonal, Finset.mul_sum, mul_pow, ← sq_abs (f _)]; gcongr; /-> x : ι;  a✝ : x ∈ univ  ⊢ |f x| ≤ c -/ exact h _
lemma kron_vec [DecidableEq σ] (A : Matrix ι κ ℝ) (x p) : ((1 : Matrix σ σ ℝ) ⊗ₖ A *ᵥ x) p = (A *ᵥ fun b => x (p.1, b)) p.2 := by
  simp [mulVec, dotProduct, Fintype.sum_prod_type, one_apply]
lemma Op.kron [DecidableEq σ] (h : Op A c) : Op ((1 : Matrix σ σ ℝ) ⊗ₖ A) c := op_of_sq h.1 fun x => by
  --> ⊢ ∑ i, (kroneckerMap (fun x1 x2 => x1 * x2) 1 A *ᵥ x) i ^ 2 ≤ c ^ 2 * ∑ i, x i ^ 2
  simp only [kron_vec, Fintype.sum_prod_type]; rw [Finset.mul_sum]; /-> ⊢ ∑ x_1, ∑ x_2, (A *ᵥ fun b => x (x_1, b)) x_2 ^ 2 ≤ ∑ i, c ^ 2 * ∑ y, x (i, y) ^ 2 -/ exact sum_le_sum fun _ _ => h.sq _
lemma Op.mul {B : Matrix κ σ ℝ} (h : Op A c) (g : Op B d) : Op (A * B) (c * d) :=
  ⟨mul_nonneg h.1 g.1, fun x => by have := h.1; /-> this : 0 ≤ c  ⊢ l2 ((A * B) *ᵥ x) ≤ c * d * l2 x -/ grw [← mulVec_mulVec, h.2, g.2, mul_assoc]⟩
lemma Op.add {B} (h : Op A c) (g : Op B d) : Op (A + B) (c + d) :=
  ⟨add_nonneg h.1 g.1, fun x => by grw [add_mulVec, add_mul, ← h.2, ← g.2]; /-> ⊢ l2 (A *ᵥ x + B *ᵥ x) ≤ l2 (A *ᵥ x) + l2 (B *ᵥ x) -/ exact l2_add_le ..⟩
lemma Op.mono (h : Op A c) (g : c ≤ d) : Op A d := ⟨h.1.trans g, fun x => by have := l2_nonneg x; /-> this : 0 ≤ l2 x  ⊢ l2 (A *ᵥ x) ≤ d * l2 x -/ grw [h.2, g]⟩
lemma l2_le_of_dot {x : ι → ℝ} (h0 : 0 ≤ c) (h : x ⬝ᵥ x ≤ c * l2 x) : l2 x ≤ c := by rw [l2_dot] at h; /-> h : l2 x ^ 2 ≤ c * l2 x -/ nlinarith
lemma Op.T (h : Op A c) : Op Aᵀ c := ⟨h.1, fun x => l2_le_of_dot (mul_nonneg h.1 (l2_nonneg _)) (by
  --> ⊢ Aᵀ *ᵥ x ⬝ᵥ Aᵀ *ᵥ x ≤ c * l2 x * l2 (Aᵀ *ᵥ x)
  have := l2_nonneg x; /-> this : 0 ≤ l2 x -/ grw [dot_T, le_abs_self (_ ⬝ᵥ _), abs_dot, h.2, mul_right_comm])⟩

def Near (x y : ι → ℝ) (e : ℝ) : Prop := l2 (x - y) ≤ e

lemma Near.dot {x y : ι → ℝ} (h : Near x y e) {v} (hv : l2 v ≤ c) : |v ⬝ᵥ x - v ⬝ᵥ y| ≤ c * e := by
  grw [← dotProduct_sub, abs_dot]; /-> ⊢ l2 v * l2 (x - y) ≤ c * e -/ exact mul_le_mul hv h (l2_nonneg _) ((l2_nonneg _).trans hv)
lemma Near.map {x y} (h : Near x y e) (g : Op A c) : Near (A *ᵥ x) (A *ᵥ y) (c * e) := by
  unfold Near at *; have := g.1; /-> h : l2 (x - y) ≤ e;  this : 0 ≤ c  ⊢ l2 (A *ᵥ x - A *ᵥ y) ≤ c * e -/ grw [← mulVec_sub, g.2, h]
lemma Near.after {x y z : ι → ℝ} (h : Near y z e) (g : Near x y d) : Near x z (e + d) := by
  rw [Near, ← sub_add_sub_cancel' y]; /-> ⊢ l2 (y - z + (x - y)) ≤ e + d -/ exact (l2_add_le ..).trans (add_le_add h g)
lemma Near.next {x y z} (h : Near x y e) (g : Op A c) (k : Near z (A *ᵥ x) d) : Near z (A *ᵥ y) (c * e + d) := (h.map g).after k
lemma Near.symm {x y : ι → ℝ} (h : Near x y e) : Near y x e := by simpa only [Near, l2, Pi.sub_apply, sub_sq_comm] using h
lemma Near.congr {x y z : ι → ℝ} (h : Near x y e) (g : y = z) : Near x z e := g ▸ h
lemma Near.div {x y v W : ι → ℝ} (h : Near x y e) (hw : ∀ i, 1 ≤ W i) (one : l2 v = 1) : |v ⬝ᵥ (x / W) - v ⬝ᵥ (y / W)| ≤ e := by
  classical
  have dg (x) : diagonal W⁻¹ *ᵥ x = x / W := by ext; /-> h : Near x✝¹ y e;  x✝ : ι  ⊢ (diagonal W⁻¹ *ᵥ x) x✝ = (x / W) x✝ -/ simp [mulVec_diagonal, inv_mul_eq_div]
  simpa [dg] using (h.map (op_diag (f := W⁻¹) zero_le_one fun i => by simp [abs_of_pos, one_pos.trans_le (hw i), inv_le_one₀, hw])).dot one.le
lemma Near.le {x y v W : ι → ℝ} (h : Near x y e) (hw : ∀ i, 1 ≤ W i) (one : l2 v = 1) : |v ⬝ᵥ (y / W)| ≤ |v ⬝ᵥ (x / W)| + e := by
  grw [← h.symm.div hw one, ← abs_sub_abs_le_abs_sub]; /-> ⊢ |v ⬝ᵥ (y / W)| ≤ |v ⬝ᵥ (x / W)| + (|v ⬝ᵥ (y / W)| - |v ⬝ᵥ (x / W)|) -/ simp
lemma Near.norm {x y : ι → ℝ} (h : Near x y e) : l2 x ≤ l2 y + e := by
  simpa [Near] using Near.after (z := 0) le_rfl h
lemma Near.mono {x y : ι → ℝ} (h : Near x y e) (g : autoParam ( e ≤ d ) _root_.SimpleGraph.symm._autoParam) : Near x y d := le_trans h g
lemma Near.rfl {x : ι → ℝ} : Near x x 0 := by simp [Near, l2]
lemma Near.sub {x y : ι → ℝ} (h : Near x y e) (z) : Near (z - x) (z - y) e := by simpa [Near] using h.symm
lemma near_of {x y : ι → ℝ} (h : ∀ i, |x i - y i| ≤ e) (h0 : autoParam ( 0 ≤ e ) _root_.TopCat.Presheaf.restrictOpen._auto_1) : Near x y (√(Fintype.card ι) * e) := by
  rw [← Real.sqrt_sq h0, ← Real.sqrt_mul (by simp), ← nsmul_eq_mul]
  --> ⊢ Near x y √(Fintype.card ι • e ^ 2)
  exact Real.sqrt_le_sqrt (sum_le_card_nsmul _ _ _ fun i _ => by grw [Pi.sub_apply, ← sq_abs, h])

/-- A form is nonpositive if it has no positive eigenvalue relative to `TᵀT`. -/
theorem nonpos_of_eigen [DecidableEq ι] {M T : Matrix ι ι ℝ} (hM : Mᵀ = M) (hT : IsUnit T)
    (h : ∀ v (l : ℝ), 0 < l → l2 (T *ᵥ v) = 1 → (∀ u, u ⬝ᵥ M *ᵥ v = l * (T *ᵥ u ⬝ᵥ T *ᵥ v)) → False) (u) : u ⬝ᵥ M *ᵥ u ≤ 0 := by
  obtain ⟨X, a, b⟩ := isUnit_iff_exists.1 hT
  --> X : Matrix ι ι ℝ;  a : T * X = 1;  b : X * T = 1
  have H : (-(Xᵀ * M * X)).IsHermitian := by simp [IsHermitian, hM, mul_assoc]
  have e (u y) : T *ᵥ u ⬝ᵥ -(Xᵀ * M * X) *ᵥ y = -(u ⬝ᵥ M *ᵥ X *ᵥ y) := by
    rw [neg_mulVec, dotProduct_neg, mul_assoc, ← mulVec_mulVec, dot_T]; /-> ⊢ -(X *ᵥ T *ᵥ u ⬝ᵥ (M * X) *ᵥ y) = -(u ⬝ᵥ M *ᵥ X *ᵥ y) -/ simp [b]
  have := (H.posSemidef_iff_eigenvalues_nonneg.2 fun i => not_lt.1 fun hi =>
    h (X *ᵥ H.eigenvectorBasis i) _ (neg_pos.2 hi)
      (by simpa [a, l2] using (EuclideanSpace.norm_eq _).symm.trans (H.eigenvectorBasis.orthonormal.1 i))
      fun u => by rw [← neg_inj, ← e, H.mulVec_eigenvectorBasis]; simp [a]).dotProduct_mulVec_nonneg (T *ᵥ u)
  --> this : 0 ≤ star (T *ᵥ u) ⬝ᵥ -(Xᵀ * M * X) *ᵥ T *ᵥ u
  rw [star_trivial, e] at this; /-> this : 0 ≤ -(u ⬝ᵥ M *ᵥ X *ᵥ T *ᵥ u) -/ simpa [b] using this

end
end Co

end

section -- Fi.Engine


/-! The engine is correct. -/
namespace Fi
noncomputable section
open Finset Numerics


seal f_el f_w0 f_w1 f_w2 f_w3 f_w4 f_w7 f_w8 f_wa f_wb f_wo f_desc f_tile f_strip f_ins0 f_ins1 f_S f_zrow f_local f_ready f_b0 f_find f_pw f_lg f_perm f_op f_info f_dim f_nlay f_st_of f_ps f_gid f_part f_half f_cap f_read f_where f_w9 f_wt f_item f_bound
def Src (S : ℕ → Val) : Prop := ∀ n < f_nst, ∀ r ∈ rows n, ∀ c ∈ cols n, ∀ u, ∀ e < 1000, six (f_cap n u) (shells r) (shells c) = e →
  if u = 0 then |S n r c| ≤ E e else ∀ d, d / 16 % 512 = u → Reads (S n r c) (fun j => six (f_read n d j) r c) d e
variable {n I g l : ℕ} {M D : ℕ → ℕ} {F S : ℕ → Val} {e : Chance.Draw}

lemma Row.fixed (r : Row M n I) (hn : n < f_nst) (hg : g ∈ grs (f_ks n)) {t i x j} (ht : f_tile (f_strip n I) g = t) (hi : i < f_sz I) (hx : x ∈ grp g) (hj : j < f_j1 t) :
    dg M n (8 * f_row (f_la t + j) i + x) = six (f_read n (f_desc t) j) (idx (f_st I + i)) (idx x) := by
  obtain ⟨a, b, -⟩ := r.digit hg ht hj; have lt := r.dg_lt hg ht hi hx j hj
  --> a : f_strip n I < f_la t + j ∧ f_la t + j < f_tot (f_strip n I);  b : g ∈ wide (f_la t + j)
  --> lt : dg M n (8 * f_row (f_la t + j) i + x) < 2 ^ 26
  have e : f_la t + j - f_desc t / 8192 = j := Nat.add_sub_cancel_left ..
  generalize f_la t + j = l at *
  --> l : ℕ;  a : f_strip n I < l ∧ l < f_tot (f_strip n I);  b : g ∈ wide l
  --> lt : dg M n (8 * f_row l i + x) < 2 ^ 26;  e : l - f_desc t / 8192 = j
  --> ⊢ dg M n (8 * f_row l i + x) = six (f_read n (f_desc t) j) (idx (f_st I + i)) (idx x)
  obtain ⟨u, v, w, y, z⟩ := ok.1 (span (P := (f_static n (f_strip n I) I · = 1)) (span (P := fun I => ∀ l < f_tot (f_strip n I) - (f_strip n I + 1), f_static n (f_strip n I) I (f_strip n I + 1 + l) = 1) (r.f.static n hn) r.mem) (mem_Ico.2 a))
  --> u : l < 4294967296;  v : f_lnode l = n;  w : f_i0 l = f_st I
  --> y : ∀ g < f_g1 l - f_g0 l, f_t0 l - (f_g0 l + g) = f_tile (f_strip n I) (f_g0 l + g)
  --> z : ∀ i < f_sz I, f_found l i (f_row l i) (f_y0 (f_g0 l)) (f_y1 (f_g1 l)) = 1
  replace y := (span (P := fun g => f_t0_ (f_w9 l) - g = f_tile (f_strip n I) g) y b).trans ht
  --> y : f_t0_ (f_w9 l) - g = t
  replace z := span (P := fun y => f_skip ≤ f_row l i + y ∧ f_where (f_row l i + y) = _) (ok.1 (z i hi)) (x := x / 8) (by
    --> ⊢ x / 8 ∈ Ico (f_y0 (f_g0 l)) (f_y1 (f_g1 l))
    have := mem_Ico.1 ((grp_iff hx).2 b); rw [mem_Ico, f_y0, f_y1]; clear * - this; /-> this : f_st (f_g0 l) ≤ x ∧ x < f_st (f_g1 l)  ⊢ f_st (f_g0 l) / 8 ≤ x / 8 ∧ x / 8 < (f_st (f_g1 l) + 7) / 8 -/ omega)
  --> z : f_skip ≤ f_row l i + x / 8 ∧ f_where (f_row l i + x / 8) = i * 4294967296 + l
  have k (y) : (8 * y + x) / 2 / 4 = y + x / 8 ∧ 2 * ((8 * y + x) / 2) - 8 * y = x / 2 * 2 := by clear * -; omega
  replace u : (i * 4294967296 + l) % 4294967296 = l ∧ (i * 4294967296 + l) / 4294967296 = i := by clear * - u; omega
  let F := f_fixed n l (f_w1 l) (f_t0_ (f_w9 l)) (f_el (f_st I + i))
  suffices dg M n (8 * f_row l i + x) = F x by
    --> this : dg M n (8 * f_row l i + x) = F x
    simp only [F, f_fixed_eq, f_gof, member r.f (boxes r.f r.lt).2.1 hg hx, ← f_g0_back, ← f_g1_back, if_pos (mem_Ico.1 b), y, e] at this
    --> this : dg M n (8 * f_row l i + x) = min (f_read n (f_desc t) j (f_cmp (f_el (f_st I + i)) 0) (f_cmp (f_el (f_st I + i)) 1) (f_cmp (f_el (f_st I + i)) 2) (f_cmp (f_el x) 0) (f_cmp (f_el x) 1) (f_cmp (f_el x) 2)) 67108864
    exact this.trans (min_eq_left ((min_lt_iff.1 (this ▸ lt)).resolve_right (lt_irrefl _)).le)
  simp only [dg, m_static hn, r.swap hn, f_S_back, k, u, z.2, z.1.not_gt, reduceIte, f_pair_eq, ← f_ad_back, ← f_sd_back, ← f_row_back, ← f_lnode_back, ← f_i0_back, v, w]
  --> ⊢ f_digit (k_pack (f_fixed n l (f_w1 l) (f_t0_ (f_w9 l)) (f_el (f_st I + i)) (x / 2 * 2)) (f_fixed n l (f_w1 l) (f_t0_ (f_w9 l)) (f_el (f_st I + i)) (x / 2 * 2 + 1))) (8 * f_row l i + x + 0) = F x
  have this (x) : F x ≤ 67108864 := by simp only [F, f_fixed_eq]; split; /-> h✝ : f_g0_ (f_w1 l) ≤ f_gof x ∧ f_gof x < f_g1_ (f_w1 l)  ⊢ min (f_read n (f_desc (f_t0_ (f_w9 l) - f_gof x)) (l - f_desc (f_t0_ (f_w9 l) - f_gof x) / 8192) (f_cmp (f_el (f_st I + i)) 0) (f_cmp (f_el (f_st I + i)) 1) (f_cmp (f_el (f_st I + i)) 2) (f_cmp (f_el x) 0) (f_cmp (f_el x) 1) (f_cmp (f_el x) 2)) 67108864 ≤ 67108864 -/ exacts [min_le_right .., by decide]
  change f_digit (F _ + _ * F _) _ = _; clear_value F; have := this (x / 2 * 2); clear * - this; unfold f_digit
  --> this : F (x / 2 * 2) ≤ 67108864
  --> ⊢ (if (8 * f_row l i + x + 0) % 2 = 0 then (F (x / 2 * 2) + 68719476736 * F (x / 2 * 2 + 1)) % 68719476736 else (F (x / 2 * 2) + 68719476736 * F (x / 2 * 2 + 1)) / 68719476736) = F x
  split; rw [show F x = F (x / 2 * 2) by congr; omega]; omega; rw [show F x = F (x / 2 * 2 + 1) by congr; omega]; /-> h✝ : ¬(8 * f_row l i + x + 0) % 2 = 0  ⊢ (F (x / 2 * 2) + 68719476736 * F (x / 2 * 2 + 1)) / 68719476736 = F (x / 2 * 2 + 1) -/ omega
lemma Row.static (r : Row M n I) (s : Src S) (hn : n < f_nst) (hg : g ∈ grs (f_ks n)) (hF : F n = S n) :
    nm (tile I g) (LL M F n I (f_strip n I)) ≤ f_V (f_load n (f_tile (f_strip n I) g) I g (f_R (f_at (f_strip n I) g))) := by
  obtain ⟨j4, -, -, z⟩ := ok.1 (r.tiles hg); obtain ⟨-, z, l, c⟩ := z.resolve_right (hn.not_ge ·.1)
  --> j4 : f_j1 (f_tile (f_strip n I) g) ≤ 4
  --> z✝ : n < f_nst ∧ (0 < f_j1 (f_tile (f_strip n I) g) ∧ 0 < f_u (f_tile (f_strip n I) g) ∨ f_j1 (f_tile (f_strip n I) g) = 0 ∧ f_desc (f_tile (f_strip n I) g) % 2 = 0) ∧ f_R (f_at (f_strip n I) g) < 9223372036854775808 ∧ f_rest n (f_u (f_tile (f_strip n I) g)) (f_el (f_st I)) (f_el (f_st g)) < 1000 ∨ f_nst ≤ n ∧ (0 < f_cut n ∨ f_dynamic n (f_tile (f_strip n I) g) I g = 1)
  --> z : 0 < f_j1 (f_tile (f_strip n I) g) ∧ 0 < f_u (f_tile (f_strip n I) g) ∨ f_j1 (f_tile (f_strip n I) g) = 0 ∧ f_desc (f_tile (f_strip n I) g) % 2 = 0
  --> l : f_R (f_at (f_strip n I) g) < 9223372036854775808
  --> c : f_rest n (f_u (f_tile (f_strip n I) g)) (f_el (f_st I)) (f_el (f_st g)) < 1000
  obtain ⟨m, w⟩ := r.full (.inl rfl)
  --> m : f_strip n I ∈ lays n I;  w : wide (f_strip n I) = grs (f_ks n)
  generalize ht : f_tile _ g = t at *
  --> t : ℕ;  ht : f_tile (f_strip n I) g = t;  j4 : f_j1 t ≤ 4
  --> z✝ : n < f_nst ∧ (0 < f_j1 t ∧ 0 < f_u t ∨ f_j1 t = 0 ∧ f_desc t % 2 = 0) ∧ … ∧ f_rest n (f_u t) (f_el (f_st I)) (f_el (f_st g)) < 1000 ∨ f_nst ≤ n ∧ (0 < f_cut n ∨ f_dynamic n t I g = 1)
  --> z : 0 < f_j1 t ∧ 0 < f_u t ∨ f_j1 t = 0 ∧ f_desc t % 2 = 0
  --> c : f_rest n (f_u t) (f_el (f_st I)) (f_el (f_st g)) < 1000
  --> ⊢ nm (tile I g) (LL M F n I (f_strip n I)) ≤ f_V (f_load n t I g (f_R (f_at (f_strip n I) g)))
  let y (p : ℕ × ℕ) := if f_j1 t = 0 then if f_u t = 0 then 0 else f_one n (f_u t) (f_el (f_st I + p.1)) (f_el p.2) else 0
  rw [show f_R _ = ∑ p ∈ tile I g, y p by simp [f_R, r.decode m (w ▸ hg), ht, f_scan, f_line_eq, y, sum_product, sum_Ico_eq_sum_range, st_succ]] at l ⊢
  --> l : ∑ p ∈ tile I g, y p < 9223372036854775808
  --> ⊢ nm (tile I g) (LL M F n I (f_strip n I)) ≤ f_V (f_load n t I g (∑ p ∈ tile I g, y p))
  have k (e) (y : _ → ℕ) := (nm_sqrt (s := tile I g) (g := fun p => E e * √(y p)) (x := y) (e := e) (by simp [(E_pos e).ne'])).trans (root_ge r.f ..)
  --> k : ∀ (e : ℕ) (y : ℕ × ℕ → ℕ), (nm (tile I g) fun p => E e * √↑(y p)) ≤ f_V (f_root e (∑ i ∈ tile I g, y i))
  grw [f_load, ← add_ge r.f, ← add_ge r.f, ← card_tile, card_eq_sum_ones, mul_sum, mul_one]
  --> ⊢ … ≤ f_V (f_root (f_rest n (f_u t) (f_el (f_st I)) (f_el (f_st g))) (∑ x ∈ tile I g, 1)) + (f_V (f_root (f_u t) (∑ i ∈ tile I g, (1 - f_desc t % 2))) + f_V (f_root (f_u t) (∑ p ∈ tile I g, y p)))
  refine (nm_mono fun p hp => ?_).trans (nm_add (k ..) (nm_add (k ..) (k ..) fun _ _ => rfl) fun _ _ => rfl)
  --> p : ℕ × ℕ;  hp : p ∈ tile I g
  --> ⊢ |LL M F n I (f_strip n I) p| ≤ E … * √↑1 + (E (f_u t) * √↑(1 - f_desc t % 2) + E (f_u t) * √↑(y p))
  obtain ⟨b0, b1, b2, b3⟩ := boxes r.f r.lt
  --> b0 : f_rs n < f_nsp;  b1 : f_ks n < f_nsp;  b2 : rows n = box (f_len (f_rs n))
  --> b3 : cols n = box (f_len (f_ks n))
  obtain ⟨hi, hx⟩ := mem_product.1 hp; rw [mem_range] at hi
  --> hi : p.1 < f_sz I;  hx : p.2 ∈ grp g
  obtain ⟨-, -, u, su⟩ := member r.f b0 r.mem (add_mem_grp hi)
  --> u : idx (f_st I + p.1) ∈ box (f_len (f_rs n))
  --> su : shells (idx (f_st I + p.1)) = shells (idx (f_st I))
  obtain ⟨-, -, v, sv⟩ := member r.f b1 hg hx
  --> v : idx p.2 ∈ box (f_len (f_ks n));  sv : shells (idx p.2) = shells (idx (f_st g))
  replace s := s n hn _ (b2 ▸ u) _ (b3 ▸ v) (f_u t) _ c (by rw [su, sv]; /-> ⊢ six (f_cap n (f_u t)) (shells (idx (f_st I))) (shells (idx (f_st g))) = f_rest n (f_u t) (f_el (f_st I)) (f_el (f_st g)) -/ rfl)
  --> s : if f_u t = 0 then |S n (idx (f_st I + p.1)) (idx p.2)| ≤ E (f_rest n (f_u t) (f_el (f_st I)) (f_el (f_st g))) else ∀ (d : ℕ), d / 16 % 512 = f_u t → Reads (S n (idx (f_st I + p.1)) (idx p.2)) (fun j => six (f_read n d j) (idx (f_st I + p.1)) (idx p.2)) d (f_rest n (f_u t) (f_el (f_st I)) (f_el (f_st g)))
  rw [LL, if_pos rfl, hF, r.mid_eq hg ht hx, Nat.cast_one, Real.sqrt_one, mul_one]
  --> ⊢ |onRow (S n) I p - (∑ j ∈ range (f_j1 t), (↑(dg M n (8 * f_row (f_la t + j) p.1 + p.2)) - 2 ^ 25) * 2 ^ (26 * j)) * E (f_u t)| ≤ … + …
  obtain ⟨j, u⟩ | ⟨j, d⟩ := z
  --> z : n < f_nst ∧ (0 < f_j1 t ∧ 0 < f_u t ∨ f_j1 t = 0 ∧ f_desc t % 2 = 0) ∧ f_R (f_at (f_strip n I) g) < 9223372036854775808 ∧ f_rest n (f_u t) (f_el (f_st I)) (f_el (f_st g)) < 1000 ∨ f_nst ≤ n ∧ (0 < f_cut n ∨ f_dynamic n t I g = 1)
  --> j : 0 < f_j1 t;  u : 0 < f_u t
  · rw [if_neg u.ne'] at s; rw [← add_assoc, sum_congr rfl fun j h => by rw [r.fixed hn hg ht hi hx (mem_range.1 h)]]
    --> s : ∀ (d : ℕ), d / 16 % 512 = f_u t → Reads (S n (idx (f_st I + p.1)) (idx p.2)) (fun j => six (f_read n d j) (idx (f_st I + p.1)) (idx p.2)) d (f_rest n (f_u t) (f_el (f_st I)) (f_el (f_st g)))
    --> ⊢ |onRow (S n) I p - (∑ j ∈ range (f_j1 t), (↑(six (f_read n (f_desc t) j) (idx (f_st I + p.1)) (idx p.2)) - 2 ^ 25) * 2 ^ (26 * j)) * E (f_u t)| ≤ … + E (f_u t) * √↑(1 - f_desc t % 2) + E (f_u t) * √↑(y p)
    exact le_add_of_le_of_nonneg ((s _ rfl).err rfl rfl ⟨j, j4⟩ fun j h => (r.fixed hn hg ht hi hx h).ge.trans_lt (r.dg_lt hg ht hi hx j h)) (by unfold E; /-> ⊢ 0 ≤ 2 ^ f_u t / 2 ^ 256 * √↑(y p) -/ positivity)
  --> z : n < f_nst ∧ (0 < f_j1 t ∧ 0 < f_u t ∨ f_j1 t = 0 ∧ f_desc t % 2 = 0) ∧ f_R (f_at (f_strip n I) g) < 9223372036854775808 ∧ f_rest n (f_u t) (f_el (f_st I)) (f_el (f_st g)) < 1000 ∨ f_nst ≤ n ∧ (0 < f_cut n ∨ f_dynamic n t I g = 1)
  --> j : f_j1 t = 0;  d : f_desc t % 2 = 0
  rw [j, sum_range_zero, zero_mul, sub_zero, d, ← add_assoc]; split_ifs at s with u
  --> u : f_u t = 0
  --> s : |S n (idx (f_st I + p.1)) (idx p.2)| ≤ E (f_rest n (f_u t) (f_el (f_st I)) (f_el (f_st g)))
  --> ⊢ |onRow (S n) I p| ≤ … + E (f_u t) * √↑(1 - 0) + E (f_u t) * √↑(y p)
  · exact le_add_of_le_of_nonneg (le_add_of_le_of_nonneg s (by unfold E; positivity)) (by unfold E; positivity)
  --> u : ¬f_u t = 0
  --> s : ∀ (d : ℕ), d / 16 % 512 = f_u t → Reads (S n (idx (f_st I + p.1)) (idx p.2)) (fun j => six (f_read n d j) (idx (f_st I + p.1)) (idx p.2)) d (f_rest n (f_u t) (f_el (f_st I)) (f_el (f_st g)))
  --> ⊢ |onRow (S n) I p| ≤ … + E (f_u t) * √↑(1 - 0) + E (f_u t) * √↑(y p)
  replace l := (single_le_sum (by simp) hp).trans_lt l; simp only [y, if_pos j, if_neg u, f_one] at l ⊢; split_ifs at l ⊢ with o; swap; /-> o : ¬f_read n (16 * f_u t + 2) 0 (f_cmp (f_el (f_st I + p.1)) 0) (f_cmp (f_el (f_st I + p.1)) 1) (f_cmp (f_el (f_st I + p.1)) 2) (f_cmp (f_el p.2) 0) (f_cmp (f_el p.2) 1) (f_cmp (f_el p.2) 2) < 67108864;  l : 9223372036854775808 < 9223372036854775808  ⊢ |onRow (S n) I p| ≤ … + E (f_u t) * √↑9223372036854775808 -/ norm_num at l
  --> o : f_read n (16 * f_u t + 2) 0 (f_cmp (f_el (f_st I + p.1)) 0) (f_cmp (f_el (f_st I + p.1)) 1) (f_cmp (f_el (f_st I + p.1)) 2) (f_cmp (f_el p.2) 0) (f_cmp (f_el p.2) 1) (f_cmp (f_el p.2) 2) < 67108864
  --> l : f_sq (f_read n (16 * f_u t + 2) 0 (f_cmp (f_el (f_st I + p.1)) 0) (f_cmp (f_el (f_st I + p.1)) 1) (f_cmp (f_el (f_st I + p.1)) 2) (f_cmp (f_el p.2) 0) (f_cmp (f_el p.2) 1) (f_cmp (f_el p.2) 2)) < 9223372036854775808
  --> ⊢ |onRow (S n) I p| ≤ … + E (f_u t) * √↑(f_sq (f_read n (16 * f_u t + 2) 0 (f_cmp (f_el (f_st I + p.1)) 0) (f_cmp (f_el (f_st I + p.1)) 1) (f_cmp (f_el (f_st I + p.1)) 2) (f_cmp (f_el p.2) 0) (f_cmp (f_el p.2) 1) (f_cmp (f_el p.2) 2)))
  have a : (16 * f_u t + 2) / 2 % 8 = 1 ∧ (16 * f_u t + 2) / 16 % 512 = f_u t := by clear * -; unfold f_u; /-> ⊢ (16 * (f_desc t / 16 % 512) + 2) / 2 % 8 = 1 ∧ (16 * (f_desc t / 16 % 512) + 2) / 16 % 512 = f_desc t / 16 % 512 -/ omega
  replace s := (s _ a.2).err a.1 a.2 (by decide) fun _ h => Nat.lt_one_iff.1 h ▸ o
  --> s : |S n (idx (f_st I + p.1)) (idx p.2) - (∑ j ∈ range 1, (↑(six (f_read n (16 * f_u t + 2) j) (idx (f_st I + p.1)) (idx p.2)) - 2 ^ 25) * 2 ^ (26 * j)) * E (f_u t)| ≤ E … + E (f_u t) * √↑(1 - (16 * f_u t + 2) % 2)
  refine (sub_le_iff_le_add.1 ((abs_sub_abs_le_abs_sub ..).trans s)).trans_eq (congrArg₂ _ ?_ ?_)
  --> ⊢ … + E (f_u t) * √↑(1 - (16 * f_u t + 2) % 2) = E (f_rest n (f_u t) (f_el (f_st I)) (f_el (f_st g))) + E (f_u t) * √↑(1 - 0)
  · congr 5; clear * -; /-> ⊢ (16 * f_u t + 2) % 2 = 0 -/ omega
  --> ⊢ |(∑ j ∈ range 1, (↑(six (f_read n (16 * f_u t + 2) j) (idx (f_st I + p.1)) (idx p.2)) - 2 ^ 25) * 2 ^ (26 * j)) * E (f_u t)| = …
  · rw [sq_eq, Real.sqrt_sq_eq_abs, sum_range_one, pow_zero, mul_one, abs_mul, abs_of_pos (E_pos _), mul_comm]; /-> ⊢ E (f_u t) * |↑(six (f_read n (16 * f_u t + 2) 0) (idx (f_st I + p.1)) (idx p.2)) - 2 ^ 25| = E (f_u t) * |↑… - 2 ^ 25| -/ rfl
lemma Row.size (r : Row M n I) (hg : g ∈ wide l) : nm (tile I g) (lay M n l) ≤ f_V (f_sizes.size (mA M n) l I g (f_swap n)) := by
  refine (nm_sqrt (e := f_ex l) (x := fun p => f_sq (dg M n (8 * f_row l p.1 + p.2))) fun p hp => ?_).trans ?_
  --> p : ℕ × ℕ;  hp : p ∈ tile I g
  --> ⊢ (lay M n l p / E (f_ex l)) ^ 2 ≤ ↑(f_sq (dg M n (8 * f_row l p.1 + p.2)))
  · rw [sq_eq, lay, if_pos ((grp_iff (mem_product.1 hp).2).2 hg), mul_div_cancel_right₀ _ (E_pos _).ne']
  --> ⊢ E (f_ex l) * √↑(∑ i ∈ tile I g, f_sq (dg M n (8 * f_row l i.1 + i.2))) ≤ …
  · simp only [f_sizes.size, f_sizes.size.line, dg, f_row, sum_product, sum_Ico_eq_sum_range, st_succ, Nat.add_sub_cancel_left, add_assoc]; exact root_ceil r.f
lemma Row.total (r : Row M n I) (hg : g ∈ grs (f_ks n)) {N : ℕ → ℕ}
    (h : ∀ l ∈ lays n I, l < f_tot (f_strip n I) → g ∈ wide l → nm (tile I g) (LL M F n I l) ≤ f_V (N (f_at l g))) :
    nm (tile I g) (LL M F n I (f_tot (f_strip n I))) ≤ f_V (f_totals.total N (f_strip n I) g) := by
  let t := f_tile (f_strip n I) g
  let P (k x) := nm (tile I g) (fun p => LL M F n I (f_strip n I) p + ∑ j ∈ range (min k (f_j1 t)), lay M n (f_la t + j) p) ≤ f_V x
  have s (k) {x} (p : P k x) : P (k + 1) (f_totals.total.step N (f_strip n I) g x k) := by
    rw [f_totals.total.step]; split_ifs with c
    --> c : k < f_j1 (f_tile (f_strip n I) g)
    --> ⊢ P (k + 1) (f_add x (N (f_at (f_la (f_tile (f_strip n I) g) + k) g)))
    · obtain ⟨a, b, -⟩ := r.digit hg rfl c
      --> a : f_strip n I < f_la (f_tile (f_strip n I) g) + k ∧ f_la (f_tile (f_strip n I) g) + k < f_tot (f_strip n I)
      --> b : g ∈ wide (f_la (f_tile (f_strip n I) g) + k)
      refine (nm_add p (h _ (mem_Ico.2 ⟨a.1.le, Nat.lt_succ_of_lt a.2⟩) a.2 b) fun p _ => ?_).trans (add_ge r.f ..)
      --> p : ℕ × ℕ;  x✝ : p ∈ tile I g
      --> ⊢ LL M F n I (f_strip n I) p + ∑ j ∈ range (min (k + 1) (f_j1 t)), lay M n (f_la t + j) p = LL M F n I (f_strip n I) p + ∑ j ∈ range (min k (f_j1 t)), lay M n (f_la t + j) p + LL M F n I (f_la (f_tile (f_strip n I) g) + k) p
      rw [min_eq_left c.le, min_eq_left (Nat.add_one_le_iff.2 c), sum_range_succ, LL_real a, add_assoc]
    --> c : ¬k < f_j1 (f_tile (f_strip n I) g)  ⊢ P (k + 1) x
    · unfold P; /-> ⊢ (nm (tile I g) fun p => LL M F n I (f_strip n I) p + ∑ j ∈ range (min (k + 1) (f_j1 t)), lay M n (f_la t + j) p) ≤ f_V x -/ rwa [show min (k + 1) (f_j1 t) = min k (f_j1 t) by unfold t; /-> ⊢ min (k + 1) (f_j1 (f_tile (f_strip n I) g)) = min k (f_j1 (f_tile (f_strip n I) g)) -/ omega]
  refine (nm_congr fun p hp => ?_).trans_le (s 3 (s 2 (s 1 (s 0 ?_))))
  --> p : ℕ × ℕ;  hp : p ∈ tile I g
  --> ⊢ LL M F n I (f_tot (f_strip n I)) p = LL M F n I (f_strip n I) p + ∑ j ∈ range (min (3 + 1) (f_j1 t)), lay M n (f_la t + j) p
  · rw [LL_tot, r.mid_sum hg rfl (mem_product.1 hp).2, min_eq_right (ok.1 (r.tiles hg)).1]
  --> ⊢ P 0 (N (f_at (f_strip n I) g))
  obtain ⟨m, w⟩ := r.full (.inl rfl)
  --> m : f_strip n I ∈ lays n I;  w : wide (f_strip n I) = grs (f_ks n)
  simpa only [P, Nat.zero_min, sum_range_zero, add_zero] using h _ m (lt_tot _) (w ▸ hg)
def hint (M : ℕ → ℕ) (n : ℕ) := mid (guarded M (f_open (f_depends n))) n
def rule (S : ℕ → Val) (e : Chance.Draw) (M : ℕ → ℕ) (F : ℕ → Val) (n : ℕ) : Val :=
  if n < f_nst then S n else if 0 < f_cut n then hint M n else fun r c => core e F n (arg n 0 r c) (arg n 1 r c)
lemma Row.good (r : Row M n I) (s : Src S) (R : Runs M e) (hD : ∀ v, D v = f_norm.entry M (guarded D v) (f_ns + v))
    (hF : F n = rule S e M F n) (hc : f_cut n ≠ 2) (B : Before M D F n) : Good M D F n I := by
  refine ⟨r, fun l => l.strong_induction_on fun l ih hl g hg => ?_⟩
  --> l : ℕ
  --> ih : ∀ m < l, m ∈ lays n I → ∀ g ∈ wide m, nm (tile I g) (LL M F n I m) ≤ f_V (f_result.get D (f_at m g))
  --> hl : l ∈ lays n I;  g : ℕ;  hg : g ∈ wide l
  --> ⊢ nm (tile I g) (LL M F n I l) ≤ f_V (f_result.get D (f_at l g))
  have m := r.sub hl hg; have d := r.decode hl hg; have := mem_Ico.1 hl; rw [rule] at hF
  --> hF : F n = if n < f_nst then S n else if 0 < f_cut n then hint M n else fun r c => core e F n (arg n 0 r c) (arg n 1 r c)
  --> m : g ∈ grs (f_ks n)
  --> d : f_nlay (f_at l g) = l ∧ f_lfirst l = f_strip n I ∧ f_g0 l + (f_at l g - f_na l) = g ∧ f_lnode (f_strip n I) = n ∧ f_lrow (f_strip n I) = I
  --> this : f_strip n I ≤ l ∧ l < f_tot (f_strip n I) + 1
  by_cases hn : n < f_nst <;> simp only [hn, reduceIte] at hF
  --> hn : n < f_nst;  hF : F n = S n
  · have a {l} (hl : l ∈ lays n I) (hg : g ∈ wide l) : f_result.get D (f_at l g) = if l = f_tot (f_strip n I) then f_totals.total f_N0 (f_strip n I) g else f_N0 (f_at l g) := by
      simp only [f_result.get, f_ns, r.at_lt hl hg hn r.f.nodes.2, f_NS, r.decode hl hg, f_total_eq, reduceIte]
    rw [a hl hg]; split_ifs with c
    --> c : l = f_tot (f_strip n I)
    --> ⊢ nm (tile I g) (LL M F n I l) ≤ f_V (f_totals.total f_N0 (f_strip n I) g)
    · subst c; exact r.total m fun l hl lt hg => by simpa only [a hl hg, lt.ne, reduceIte] using ih l lt hl g hg
    --> c : ¬l = f_tot (f_strip n I)  ⊢ nm (tile I g) (LL M F n I l) ≤ f_V (f_N0 (f_at l g))
    simp only [f_N0, d, c, hc, or_self, reduceIte]; split_ifs with c
    --> c : l = f_strip n I
    --> ⊢ nm (tile I g) (LL M F n I l) ≤ f_V (f_load n (f_tile (f_strip n I) g) I g (f_R (f_at l g)))
    · subst c; exact r.static s hn m hF
    --> c : ¬l = f_strip n I  ⊢ nm (tile I g) (LL M F n I l) ≤ f_V (f_size l I g 0)
    · simpa only [LL_real (n := n) (I := I) (l := l) (by omega), f_size_eq, m_static hn, r.swap hn] using r.size hg
  --> hn : ¬n < f_nst
  --> hF : F n = if 0 < f_cut n then hint M n else fun r c => core e F n (arg n 0 r c) (arg n 1 r c)
  rw [not_lt] at hn; have lo : f_ns ≤ f_at l g := r.le_at hl hn
  --> hn : f_nst ≤ n
  have a {v} (h : v < f_at l g) : f_result.get (guarded D (f_at l g - f_ns)) v = f_result.get D v := ite_congr rfl (fun _ => rfl) fun _ => agree_guarded _ _ _ (by omega)
  rw [f_result.get, if_neg lo.not_gt, hD, Nat.add_sub_of_le lo]; generalize guarded D _ = D' at a
  --> D' : ℕ → ℕ;  a : ∀ {v : ℕ}, v < f_at l g → f_result.get D' v = f_result.get D v
  --> ⊢ nm (tile I g) (LL M F n I l) ≤ f_V (f_norm.entry M D' (f_at l g))
  simp only [f_norm.entry, d, hc, false_or]; split_ifs with k c c
  --> k : 0 < f_cut n ∧ l = f_strip n I  ⊢ nm (tile I g) (LL M F n I l) ≤ f_V 0
  · have := (if_neg hn.not_gt).mp (r.f.nodes.1 n r.lt).2.2.2
    --> this : 4 * f_b1 n ≤ f_open (f_depends n)
    refine (nm_congr fun p hp => ?_).trans_le (nm_zero.trans_le (V_pos _).le); rw [mem_product, mem_range] at hp
    --> p : ℕ × ℕ;  hp : p.1 < f_sz I ∧ p.2 ∈ grp g  ⊢ LL M F n I l p = 0
    rw [LL, if_pos k.2, hF, if_pos k.1, sub_eq_zero]; /-> ⊢ onRow (hint M n) I p = Mid M n I p -/ exact r.mid_on ((agree_guarded _ _).mono (by omega)) m hp.1 hp.2
  --> k : ¬(0 < f_cut n ∧ l = f_strip n I);  c : l = f_strip n I
  --> ⊢ nm (tile I g) (LL M F n I l) ≤ f_V (f_norm.error D' (f_tile (f_strip n I) g) (f_nq n) (f_sz I * f_sz g))
  · replace k := not_and'.1 k c
    --> k : ¬0 < f_cut n
    subst c; refine r.dynamic R (fun m lt c J hJ => have b := B m lt c J hJ; ⟨b.1, fun l h g hg => ?_⟩) k hn m fun _ _ => by rw [hF, if_neg k]
    --> m✝ : g✝ ∈ grs (f_ks n)
    --> ih : ∀ m < f_strip n I, m ∈ lays n I → ∀ g ∈ wide m, nm (tile I g) (LL M F n I m) ≤ f_V (f_result.get D (f_at m g))
    --> hl : f_strip n I ∈ lays n I;  hg✝ : g✝ ∈ wide (f_strip n I)
    --> d : f_nlay (f_at (f_strip n I) g✝) = f_strip n I ∧ f_lfirst (f_strip n I) = f_strip n I ∧ f_g0 (f_strip n I) + (f_at (f_strip n I) g✝ - f_na (f_strip n I)) = g✝ ∧ …
    --> this : f_strip n I ≤ f_strip n I ∧ f_strip n I < f_tot (f_strip n I) + 1
    --> lo : f_ns ≤ f_at (f_strip n I) g✝
    --> a : ∀ {v : ℕ}, v < f_at (f_strip n I) g✝ → f_result.get D' v = f_result.get D v;  m : ℕ;  lt : m < n
    --> c : f_cut m ≠ 2;  J : ℕ;  hJ : J ∈ grs (f_rs m);  b : Good M D F m J;  h : l ∈ lays m J
    --> ⊢ nm (tile J g) (LL M F m J l) ≤ f_V (f_result.get D' (f_at l g))
    rw [a ((b.at_lt h hg lt r.lt.le).trans_le (r.le_at hl le_rfl))]; /-> ⊢ nm (tile J g) (LL M F m J l) ≤ f_V (f_result.get D (f_at l g)) -/ exact b.le l h g hg
  --> k : ¬(0 < f_cut n ∧ l = f_strip n I);  c✝ : ¬l = f_strip n I;  c : l = f_tot (f_strip n I)
  --> ⊢ nm (tile I g) (LL M F n I l) ≤ f_V (f_norm.total D' (f_strip n I) g)
  · subst c; refine r.total (N := f_result.get D') m fun l hl lt hg => ?_
    --> ih : ∀ m < f_tot (f_strip n I), …;  hl✝ : f_tot (f_strip n I) ∈ lays n I
    --> hg✝ : g ∈ wide (f_tot (f_strip n I))
    --> d : f_nlay (f_at (f_tot (f_strip n I)) g) = f_tot (f_strip n I) ∧ f_lfirst (f_tot (f_strip n I)) = f_strip n I ∧ f_g0 (f_tot (f_strip n I)) + (f_at (f_tot (f_strip n I)) g - f_na (f_tot (f_strip n I))) = g ∧ …
    --> this : f_strip n I ≤ f_tot (f_strip n I) ∧ f_tot (f_strip n I) < f_tot (f_strip n I) + 1
    --> lo : f_ns ≤ f_at (f_tot (f_strip n I)) g
    --> a : ∀ {v : ℕ}, v < f_at (f_tot (f_strip n I)) g → f_result.get D' v = f_result.get D v
    --> k : ¬(0 < f_cut n ∧ f_tot (f_strip n I) = f_strip n I);  c : ¬f_tot (f_strip n I) = f_strip n I
    --> lt : l < f_tot (f_strip n I)  ⊢ nm (tile I g) (LL M F n I l) ≤ f_V (f_result.get D' (f_at l g))
    rw [a ((mem_Ico.1 (at_mem hg)).2.trans_le (le_add_right (na_mono lt)))]; /-> ⊢ nm (tile I g) (LL M F n I l) ≤ f_V (f_result.get D (f_at l g)) -/ exact ih l lt hl g hg
  --> k : ¬(0 < f_cut n ∧ l = f_strip n I);  c✝ : ¬l = f_strip n I;  c : ¬l = f_tot (f_strip n I)
  --> ⊢ nm (tile I g) (LL M F n I l) ≤ f_V (f_norm.size M l I g (f_swap n))
  · simpa only [LL_real (n := n) (I := I) (l := l) (by omega), f_norm.size, m_dynamic hn] using r.size hg

def exact (S : ℕ → Val) (e : Chance.Draw) (n : ℕ) : Val := rule S e (f_run.mem e) (fun k => if k < n then exact S e k else 0) n
lemma sol (f : Facts_feng) (h : n < f_nn) : exact S e n = rule S e (f_run.mem e) (exact S e) n := by
  rw [exact]; refine if_congr .rfl rfl (if_congr .rfl rfl (funext₂ fun r c => if_congr .rfl rfl (sum_congr rfl fun q hq => ?_)))
  --> r c : Idx;  q : ℕ;  hq : q ∈ range (f_nq n)
  --> ⊢ ∑ k ∈ cols (f_op n q 0), (fun k => if k < n then exact S e k else 0) (f_op n q 0) (arg n 0 r c) k * (fun k => if k < n then exact S e k else 0) (f_op n q 1) (arg n 1 r c) k = ∑ k ∈ cols (f_op n q 0), exact S e (f_op n q 0) (arg n 0 r c) k * exact S e (f_op n q 1) (arg n 1 r c) k
  obtain ⟨a, b, -⟩ := f.ops n h q (mem_range.1 hq)
  --> a : f_operand n q 0 = 1;  b : f_operand n q 1 = 1
  simp only [(ok.1 a).1, (ok.1 b).1, reduceIte]
def mass (o : ℕ) (T : ℕ → Val) : ℝ := ∑ r ∈ rows (f_item o), ∑ c ∈ cols (f_item o), (six (f_wt o) (shells r) (shells c) * T (f_item o) r c) ^ 2
lemma mass_le (f : Facts_feng) {o} (B : Before M D F n) (h : f_item o < n) (l : n ≤ f_nn) (hc : f_cut (f_item o) ≠ 2) : mass o F ≤ f_result.item D o := by
  obtain ⟨b0, b1, b2, b3⟩ := boxes f (h.trans_le l)
  --> b0 : f_rs (f_item o) < f_nsp;  b1 : f_ks (f_item o) < f_nsp
  --> b2 : rows (f_item o) = box (f_len (f_rs (f_item o)))
  --> b3 : cols (f_item o) = box (f_len (f_ks (f_item o)))
  trans ∑ I ∈ grs (f_rs (f_item o)), ∑ g ∈ grs (f_ks (f_item o)), f_result.term D o (f_el (f_st I)) (f_el (f_st g)) (f_at (f_tot (f_strip (f_item o) I)) g)
  swap; /-> ⊢ ∑ I ∈ grs (f_rs (f_item o)), ∑ g ∈ grs (f_ks (f_item o)), f_result.term D o (f_el (f_st I)) (f_el (f_st g)) (f_at (f_tot (f_strip (f_item o) I)) g) ≤ f_result.item D o -/ simp only [sum_Ico_eq_sum_range, f_result.item, le_refl]
  --> ⊢ mass o F ≤ ∑ I ∈ grs (f_rs (f_item o)), ∑ g ∈ grs (f_ks (f_item o)), f_result.term D o (f_el (f_st I)) (f_el (f_st g)) (f_at (f_tot (f_strip (f_item o) I)) g)
  simp only [mass, b2, b3, sum_box f b0, sum_box f b1]
  --> ⊢ ∑ g ∈ grs (f_rs (f_item o)), ∑ x ∈ grp g, ∑ g ∈ grs (f_ks (f_item o)), ∑ x_1 ∈ grp g, (six (f_wt o) (shells (idx x)) (shells (idx x_1)) * F (f_item o) (idx x) (idx x_1)) ^ 2 ≤ …
  refine sum_le_sum fun I hI => sum_comm.trans_le (sum_le_sum fun g hg => ?_)
  --> I : ℕ;  hI : I ∈ grs (f_rs (f_item o));  g : ℕ;  hg : g ∈ grs (f_ks (f_item o))  ⊢ ∑ x ∈ grp I, … ≤ …
  have r := B _ h hc I hI
  --> r : Good M D F (f_item o) I
  obtain ⟨m, w⟩ := r.full (l := f_tot (f_strip (f_item o) I)) (.inr rfl)
  --> m : f_tot (f_strip (f_item o) I) ∈ lays (f_item o) I
  --> w : wide (f_tot (f_strip (f_item o) I)) = grs (f_ks (f_item o))
  grw [f_result.term, mul_pow, ← (nm_le.1 (r.le _ m g (w ▸ hg))).2, mul_sum, sum_product, sum_grp]
  refine (sum_congr rfl fun i hi => sum_congr rfl fun x hx => ?_).le
  --> i : ℕ;  hi : i ∈ range (f_sz I);  x : ℕ;  hx : x ∈ grp g
  --> ⊢ (six (f_wt o) (shells (idx (f_st I + i))) (shells (idx x)) * F (f_item o) (idx (f_st I + i)) (idx x)) ^ 2 = f_wt o (f_shell (f_cmp (f_el (f_st I)) 0)) (f_shell (f_cmp (f_el (f_st I)) 1)) (f_shell (f_cmp (f_el (f_st I)) 2)) (f_shell (f_cmp (f_el (f_st g)) 0)) (f_shell (f_cmp (f_el (f_st g)) 1)) (f_shell (f_cmp (f_el (f_st g)) 2)) ^ 2 * LL M F (f_item o) I (f_tot (f_strip (f_item o) I)) (i, x) ^ 2
  rw [mem_range] at hi; beta_reduce
  --> hi : i < f_sz I
  rw [view_eq (F := F) M, (member f b0 hI (add_mem_grp hi)).2.2.2, (member f b1 hg hx).2.2.2, mul_pow]; /-> ⊢ six (f_wt o) (shells (idx (f_st I))) (shells (idx (f_st g))) ^ 2 * … = f_wt o (f_shell (f_cmp (f_el (f_st I)) 0)) (f_shell (f_cmp (f_el (f_st I)) 1)) (f_shell (f_cmp (f_el (f_st I)) 2)) (f_shell (f_cmp (f_el (f_st g)) 0)) (f_shell (f_cmp (f_el (f_st g)) 1)) (f_shell (f_cmp (f_el (f_st g)) 2)) ^ 2 * LL M F (f_item o) I (f_tot (f_strip (f_item o) I)) (i, x) ^ 2 -/ rfl

theorem engine (f : Facts_feng) (s : Src S) {u j} (o : u < f_jobs) (w : f_active u j = 1) (a : 0 ≤ f_run e j) : mass u (exact S e) ≤ f_bound u (f_run e j) := by
  obtain ⟨b, l, hc, -⟩ := ok.1 w
  --> b : f_item u < f_top j;  l : f_top j ≤ f_nn;  hc : f_cut (f_item u) ≠ 2
  rw [run_eq, f_result.result] at a ⊢; split_ifs at a ⊢ with c; swap; /-> c : ¬((∀ n < f_top j - f_nst, f_cut (f_nst + n) = 2 ∨ f_result.check (f_run.mem e) (f_nst + n) = 1) ∧ ∀ o < f_jobs, f_result.stat (f_run.nrm e) j o ≤ f_bound o (f_result.code (f_run.nrm e) j));  a : 0 ≤ -1  ⊢ mass u (exact S e) ≤ f_bound u (-1) -/ norm_num at a
  --> c : (∀ n < f_top j - f_nst, f_cut (f_nst + n) = 2 ∨ f_result.check (f_run.mem e) (f_nst + n) = 1) ∧ ∀ o < f_jobs, f_result.stat (f_run.nrm e) j o ≤ f_bound o (f_result.code (f_run.nrm e) j)
  --> a : 0 ≤ f_result.code (f_run.nrm e) j
  --> ⊢ mass u (exact S e) ≤ f_bound u (f_result.code (f_run.nrm e) j)
  refine (mass_le (M := f_run.mem e) f (fun n => ?_) b l hc).trans ((if_pos w).ge.trans (c.2 _ o))
  --> n : ℕ
  --> ⊢ n < f_top j → f_cut n ≠ 2 → ∀ I ∈ grs (f_rs n), Good (f_run.mem e) (f_run.nrm e) (exact S e) n I
  induction n using Nat.strong_induction_on with | _ n ih =>
  --> ih : ∀ m < n, m < f_top j → f_cut m ≠ 2 → ∀ I ∈ grs (f_rs m), Good (f_run.mem e) (f_run.nrm e) (exact S e) m I
  refine fun h hc I hI => Row.good ⟨f, h.trans_le l, hI, ?_⟩ s (mem_eq _) (nrm_eq _) (sol f (h.trans_le l)) hc fun m lt => ih m lt (lt.trans h)
  --> h : n < f_top j;  hc : f_cut n ≠ 2;  I : ℕ;  hI : I ∈ grs (f_rs n)
  --> ⊢ f_checks.node (mA (f_run.mem e) n) n = 1
  obtain hn | hn := le_or_gt f_nst n
  --> hn : f_nst ≤ n
  · simp only [m_dynamic hn]; /-> ⊢ f_checks.node (f_run.mem e) n = 1 -/ exact (span (P := fun n => f_cut n = 2 ∨ f_result.check (f_run.mem e) n = 1) c.1 (mem_Ico.2 ⟨hn, h⟩)).resolve_left hc
  --> hn : n < f_nst
  · simpa only [m_static hn, f_check_eq, hn, hc, reduceIte, false_or] using (f.nodes.1 n (h.trans_le l)).2.2.2

lemma hint_congr (f : Facts_feng) {e'} (h : ∀ j < f_depends n, ∀ x < 65536, f_coin e j x = f_coin e' j x) : hint (f_run.mem e) n = hint (f_run.mem e') n := by
  suffices ∀ p ≤ f_open (f_depends n), guarded (f_run.mem e) p = guarded (f_run.mem e') p by rw [hint, hint, this _ le_rfl]
  refine fun p => p.strong_induction_on fun p ih l => funext fun q => ite_congr rfl (fun _ => ?_) fun _ => rfl
  --> p : ℕ;  ih : ∀ m < p, m ≤ f_open (f_depends n) → guarded (f_run.mem e) m = guarded (f_run.mem e') m
  --> l : p ≤ f_open (f_depends n);  q : ℕ;  x✝ : q < p ∨ q < p ∨ q < p ∨ q < p
  --> ⊢ f_run.mem e q = f_run.mem e' q
  have a := f.reads (f_depends n) (by unfold f_depends; grind) q (by omega)
  --> a : f_reads (f_ins0 q) < f_depends n
  rw [mem_eq e, mem_eq e', ih q (by omega) (by omega)]
  --> ⊢ f_gate.run (guarded (f_run.mem e') q) e q (f_ins0 q) = f_gate.run (guarded (f_run.mem e') q) e' q (f_ins0 q)
  exact if_congr .rfl rfl (if_congr .rfl rfl (ite_congr rfl (fun c => ite_congr rfl (fun k => congrArg (· + _) (h _ ((if_pos ⟨c, k⟩).ge.trans_lt a) _ (Nat.mod_lt _ (by decide)))) fun _ => rfl) fun _ => rfl))
lemma meas_exact (f : Facts_feng) (n) : ∀ r c, Measurable (exact S · n r c) := n.strong_induction_on fun n ih r c => by
  --> ⊢ Measurable fun x => exact S x n r c
  have a (k r c) : Measurable fun e => (if k < n then exact S e k else 0) r c := by by_cases h : k < n <;> simp only [h, reduceIte]; /-> h : k < n  ⊢ Measurable fun e => exact S e k r c -/ exacts [ih _ h _ _, measurable_const]
  simp only [exact.eq_1 _ _ n, rule]; split_ifs; /-> h✝ : n < f_nst  ⊢ Measurable fun x => S n r c -/ exact measurable_const
  --> h✝¹ : ¬n < f_nst;  h✝ : 0 < f_cut n  ⊢ Measurable fun x => hint (f_run.mem x) n r c
  · have : Function.FactorsThrough (fun e => hint (f_run.mem e) n r c) fun e (j : Fin (f_depends n)) (x : Fin 65536) => f_coin e j x :=
      fun _ _ h => congrFun₂ (hint_congr f fun j a x b => congrFun₂ h ⟨j, a⟩ ⟨x, b⟩) r c
    rw [← this.extend_comp fun _ => 0]; /-> ⊢ Measurable ((Function.extend (fun e j x => f_coin e ↑j ↑x) (fun e => hint (f_run.mem e) n r c) fun x => 0) ∘ fun e j x => f_coin e ↑j ↑x) -/ exact (measurable_of_countable _).comp (by fun_prop)
  --> h✝¹ : ¬n < f_nst;  h✝ : ¬0 < f_cut n
  --> ⊢ Measurable fun x => (fun r c => core x (fun k => if k < n then exact S x k else 0) n (arg n 0 r c) (arg n 1 r c)) r c
  · unfold core; split; fun_prop; /-> h✝ : ¬f_nq n = 0  ⊢ Measurable fun x => (fun r c => ∑ q ∈ range (f_nq n), ∑ k ∈ cols (f_op n q 0), … (f_op n q 0) (arg n 0 r c) k * (fun k => if k < n then exact S x k else 0) (f_op n q 1) (arg n 1 r c) k) r c -/ exact measurable_fun_sum _ fun _ _ => measurable_fun_sum _ fun _ _ => (a _ _ _).mul (a _ _ _)

end
end Fi

end

section -- Co.Mat



/-! The network as matrices. -/
namespace Co
noncomputable section
open Finset Matrix Numerics Sp
open Dt (mat)
open scoped Kronecker


abbrev Ix := Fin d_chi
def vc (u : ℕ → ℝ) (a : Ix) : ℝ := u a
def dm (f : ℕ → ℝ) : Matrix Ix Ix ℝ := diagonal fun a => f a
def eta := dm fun a => sgn (d_neg a)
def sig := dm fun a => sgn (d_sig a)
def up := dm fun a => 4 ^ d_k a
def down := dm fun a => 1 / 4 ^ d_k a
def hatY (s a b : ℕ) : ℝ := dZ s a b * 2 ^ d_k b / 2 ^ d_k a
def hatZ (s a b : ℕ) : ℝ := dZ s a b * 2 ^ d_k b * 2 ^ d_k a
def stack (n : ℕ) (x : ℕ → Ix → ℝ) (p : Fin n × Ix) : ℝ := x p.1 p.2
def pile (n : ℕ) (A : ℕ → ℕ → ℕ → ℝ) : Matrix (Fin n × Ix) Ix ℝ := of fun p b => A p.1 p.2 b
/-- `U` in the coordinates `σ K u`. -/
def stackU (K : ℕ → ℕ → ℝ) := pile d_D hatY * (mat K * eta * (mat K)ᵀ) * up

lemma abs_sgn (n) : |sgn n| = 1 := by obtain h | h := Dt.sgn_cases n <;> simp [h]
lemma op_sgn (f : ℕ → ℕ) : Op (dm fun a => sgn (f a)) 1 := op_diag zero_le_one fun _ => (abs_sgn _).le
lemma dm_T (f) : (dm f)ᵀ = dm f := diagonal_transpose _
lemma eta_eta : eta * eta = 1 := by simp [eta, dm, ← sq (sgn _), Dt.sgn_sq]
lemma sig_sig : sig * sig = 1 := by simp [sig, dm, ← sq (sgn _), Dt.sgn_sq]
lemma up_down : up * down = 1 := by simp [up, down, dm]
lemma mat_dm (A f B) : mat A * dm f * mat B = mat fun a b => ∑ c : Ix, A a c * f c * B c b := by
  ext; simp only [mul_apply (N := mat B), dm, mul_diagonal]; /-> i✝ j✝ : Fin d_chi  ⊢ ∑ x, mat A i✝ x * f ↑x * mat B x j✝ = mat (fun a b => ∑ c, A a ↑c * f ↑c * B (↑c) b) i✝ j✝ -/ rfl
lemma mat_T (A) : (mat A)ᵀ = mat fun a b => A b a := rfl
lemma dm_mat (f A) : dm f * mat A = mat fun a b => f a * A a b := by ext; /-> i✝ : Ix;  j✝ : Fin d_chi  ⊢ (dm f * mat A) i✝ j✝ = mat (fun a b => f a * A a b) i✝ j✝ -/ exact diagonal_mul ..
lemma mat_dm' (f A) : mat A * dm f = mat fun a b => A a b * f b := by ext; /-> i✝ : Fin d_chi;  j✝ : Ix  ⊢ (mat A * dm f) i✝ j✝ = mat (fun a b => A a b * f b) i✝ j✝ -/ exact mul_diagonal ..
lemma mat_mat (A B) : mat A * mat B = mat fun a b => ∑ c : Ix, A a c * B c b := rfl
lemma cancel {A B : Matrix Ix Ix ℝ} (h : A * B = 1) (X : Matrix Ix Ix ℝ) : A * (B * X) = X := by rw [← mul_assoc, h, one_mul]
lemma pile_vec (n A u) : pile n A *ᵥ u = stack n fun s => mat (A s) *ᵥ u := rfl
lemma pile_stack (n A x) : (pile n A)ᵀ *ᵥ stack n x = ∑ s ∈ range n, (mat (A s))ᵀ *ᵥ x s := by
  ext; rw [sum_range, Finset.sum_apply]; /-> x✝ : Ix  ⊢ ((pile n A)ᵀ *ᵥ stack n x) x✝ = ∑ c, ((mat (A ↑c))ᵀ *ᵥ x ↑c) x✝ -/ exact Fintype.sum_prod_type _
lemma kron_stack (n) (A : Matrix Ix Ix ℝ) (x) : (1 : Matrix (Fin n) _ ℝ) ⊗ₖ A *ᵥ stack n x = stack n (A *ᵥ x ·) := funext (kron_vec _ _)
lemma l2_stack (n x) : l2 (stack n x) ^ 2 = ∑ s ∈ range n, l2 (x s) ^ 2 := by simp only [l2_sq, sum_range, Fintype.sum_prod_type, stack]
lemma near_stack {n x y} {r : ℕ} {e : ℝ} (hn : n ≤ r ^ 2) (h : ∀ s < n, Near (x s) (y s) e) (h0 : autoParam ( 0 ≤ e ) _root_.TopCat.Presheaf.restrictOpen._auto_1) :
    Near (stack n x) (stack n y) (r * e) := le_of_sq_le_sq (hb := by positivity) <| by
  --> ⊢ l2 (stack n x - stack n y) ^ 2 ≤ (↑r * e) ^ 2
  grw [mul_pow, ← Nat.cast_pow, ← hn, show n * e ^ 2 = ∑ _ ∈ range n, e ^ 2 by simp]
  --> ⊢ l2 (stack n x - stack n y) ^ 2 ≤ ∑ x ∈ range n, e ^ 2
  exact (l2_stack n (x - y)).trans_le (sum_le_sum fun s l => pow_le_pow_left₀ (l2_nonneg _) (h s (mem_range.1 l)) 2)
lemma vc_onto : vc.Surjective := Fin.val_injective.surjective_comp_right
lemma mat_R (K) : mat (R K) = mat gS * (sig * mat K) := by simp only [← mul_assoc, sig, mat_dm]; unfold R; /-> ⊢ (mat fun i a => ∑ c ∈ range d_chi, gS i c * sgn (d_sig c) * K c a) = mat fun a b => ∑ c, gS a ↑c * sgn (d_sig ↑c) * K (↑c) b -/ simp only [sum_range]

variable {t : Net} {K : ℕ → ℕ → ℝ} (z : t.HasZ K)
include z

lemma sB_eq (f) : t.sB f = ∑ a : Ix, f a := by rw [Net.sB, z.χ, sum_range]
lemma bond_eq (f) : t.bond f = ∑ a : Ix, sgn (d_neg a) * f a := by simp [Net.bond, z.χ, sum_range, z.η]
lemma n2_eq (u) : t.n2 u = l2 (vc u) ^ 2 := by rw [l2_sq]; /-> ⊢ t.n2 u = ∑ i, vc u i ^ 2 -/ exact sB_eq z _
lemma vc_sB (A : ℕ → ℕ → ℝ) (u) : (vc fun a => t.sB fun b => A a b * u b) = mat A *ᵥ vc u := funext fun _ => sB_eq z _
lemma vc_bond (A : ℕ → ℕ → ℝ) (u) : (vc fun a => t.bond fun b => A a b * u b) = (mat A * eta) *ᵥ vc u := by
  rw [eta, mat_dm', ← vc_sB z]; simp only [bond_eq z, sB_eq z]; congr! 3; /-> x✝¹ : ℕ;  x✝ : Ix;  a✝ : x✝ ∈ univ  ⊢ sgn (d_neg ↑x✝) * (A x✝¹ ↑x✝ * u ↑x✝) = A x✝¹ ↑x✝ * sgn (d_neg ↑x✝) * u ↑x✝ -/ ring
lemma mat_bond (A B : ℕ → ℕ → ℝ) : (mat fun a b => t.bond fun c => A a c * B c b) = mat A * eta * mat B := by
  ext a b; /-> a b : Fin d_chi  ⊢ mat (fun a b => t.bond fun c => A a c * B c b) a b = (mat A * eta * mat B) a b -/ exact congrFun (vc_bond z A (B · b)) a
lemma nG_eq (u) : t.nG u = l2 (mat t.R *ᵥ vc u) ^ 2 := by rw [Net.nG, n2_eq z, vc_sB z]
lemma K_L : mat K * mat dL = 1 := by ext a b; /-> a b : Fin d_chi  ⊢ (mat K * mat dL) a b = 1 a b -/ simpa [sB_eq z, one_apply, Fin.ext_iff, z.χ, mat, mul_apply] using fun p => z.KL a p b
lemma Lt_Kt : (mat dL)ᵀ * (mat K)ᵀ = 1 := by rw [← transpose_mul, K_L z, transpose_one]
lemma mat_C : mat t.C = mat dL * sig * down * (mat dL)ᵀ := by
  simp only [sig, down, mat_dm', mat_T, mat_mat, funext₂ z.C, sB_eq z]; congr! 4; /-> x✝² x✝¹ : ℕ;  x✝ : Ix;  a✝ : x✝ ∈ univ  ⊢ sgn (d_sig ↑x✝) / 4 ^ d_k ↑x✝ * (dL x✝² ↑x✝ * dL x✝¹ ↑x✝) = dL x✝² ↑x✝ * sgn (d_sig ↑x✝) * (1 / 4 ^ d_k ↑x✝) * dL x✝¹ ↑x✝ -/ ring
lemma mat_Ci : mat t.Ci = eta * (mat K)ᵀ * up * sig * (mat K * eta) := by
  simp only [sig, up, eta, mat_dm', dm_mat, mat_T, mat_mat, funext₂ z.Ci, z.η, sB_eq z, Finset.mul_sum]; congr! 4; /-> x✝² x✝¹ : ℕ;  x✝ : Ix;  a✝ : x✝ ∈ univ  ⊢ sgn (d_neg x✝²) * sgn (d_neg x✝¹) * (sgn (d_sig ↑x✝) * 4 ^ d_k ↑x✝ * (K (↑x✝) x✝² * K (↑x✝) x✝¹)) = sgn (d_neg x✝²) * K (↑x✝) x✝² * 4 ^ d_k ↑x✝ * sgn (d_sig ↑x✝) * (K (↑x✝) x✝¹ * sgn (d_neg x✝¹)) -/ ring
lemma mat_E (s) : mat (t.E s) = eta * (mat K)ᵀ * up * (mat (hatY s) * (mat K * eta)) := by
  simp only [up, eta, mat_dm', dm_mat, mat_T, mat_mat, funext₂ (z.E s), z.η, sB_eq z, Finset.mul_sum, hatY, show (4 : ℝ) = 2 * 2 by ring, mul_pow]
  --> ⊢ (mat fun a b => ∑ x, ∑ i, sgn (d_neg a) * sgn (d_neg b) * (2 ^ d_k ↑x * K (↑x) a * (2 ^ d_k ↑i * K (↑i) b) * dZ s ↑x ↑i)) = mat fun a b => ∑ x, ∑ i, sgn (d_neg a) * K (↑x) a * (2 ^ d_k ↑x * 2 ^ d_k ↑x) * (dZ s ↑x ↑i * 2 ^ d_k ↑i / 2 ^ d_k ↑x * (K (↑i) b * sgn (d_neg b)))
  congr! 5; /-> x✝¹ : Ix;  a✝¹ : x✝¹ ∈ univ;  x✝ : Ix;  a✝ : x✝ ∈ univ  ⊢ sgn (d_neg x✝³) * sgn (d_neg x✝²) * (2 ^ d_k ↑x✝¹ * K (↑x✝¹) x✝³ * (2 ^ d_k ↑x✝ * K (↑x✝) x✝²) * dZ s ↑x✝¹ ↑x✝) = sgn (d_neg x✝³) * K (↑x✝¹) x✝³ * (2 ^ d_k ↑x✝¹ * 2 ^ d_k ↑x✝¹) * (dZ s ↑x✝¹ ↑x✝ * 2 ^ d_k ↑x✝ / 2 ^ d_k ↑x✝¹ * (K (↑x✝) x✝² * sgn (d_neg x✝²))) -/ field_simp
lemma K_C : sig * mat K * mat t.C = down * (mat dL)ᵀ := by simp only [mat_C z, mul_assoc, cancel (K_L z), cancel sig_sig]
lemma K_U (s) : sig * mat K * (mat (t.U s) * eta) = mat (hatY s) * (mat K * eta * (mat K)ᵀ) * up * (sig * mat K) := by
  unfold Net.U; rw [mat_bond z]; unfold Net.Y
  --> ⊢ sig * mat K * ((mat fun a b => t.bond fun c => t.C a c * t.E s c b) * eta * mat t.Ci * eta) = …
  simp only [mat_bond z, mat_C z, mat_Ci z, mat_E z, mul_assoc, cancel (K_L z), cancel sig_sig, cancel eta_eta, cancel (Lt_Kt z),
    cancel (mul_eq_one_comm.1 up_down), eta_eta, mul_one]

end
end Co

end

section -- Fi.Source




/-! What the static nodes approximate. -/
namespace Fi
noncomputable section
open Finset Numerics


open Sp
open Co (gS)
open Dt (K)
def rawOf (K : ℕ → ℕ → ℝ) (k x0 x1 x2 x3 x4 : ℕ) : ℝ :=
  if k < 2 then Ot.T x0 x1 (x2 + x4) x3 else if k = 2 then dZ x0 x1 x3 else if k = 3 then dZ x3 x0 x4 else if k = 4 then K x0 x3 else if k = 5 then K x3 x0 else
  if k = 6 then dL x0 x3 else if k = 7 then dL x3 x0 else if k = 8 then gS x0 x3 / 2 ^ 24 else if k = 9 then gS x3 x0 / 2 ^ 24 else if x0 = x3 then 1 / 2 ^ 44 else 0
def scale (k : ℕ) : Val := fun r c => (-1) ^ six (f_sign k) r c * (2 ^ f_up k r.1 r.2.1 / 2 ^ f_dn k r.1 c.1 c.2.1)
def sv (k : ℕ) : Val := fun r c => scale k r c * rawOf K k r.1 r.2.1 r.2.2 c.1 c.2.1
structure Ctx : Prop where
  f : Facts_fine
  z : ∃ t : Net, t.HasZ K
lemma Ctx.tab (c : Ctx) : Facts_otab := c.f.of_feng.of_fplan.of_fsrc.of_otab

lemma readT (l u r d k w) : Reads ((-1) ^ (f_J (if k = 0 then u else d) + f_J r) * Ot.T l u r d) (f_readT l u r d k w) w (if (l + u + r + d) % 2 = 1 then 0 else max (w / 16 % 512) 167 - 2) := by
  apply Exists.intro; apply Exists.intro; refine ⟨f_J (if k = 0 then u else d) + f_J r, Ot.mag l u r d + 20, ?_, fun _ => ?_, ?_⟩
  rotate_left; simp only [f_readT_eq, Ot.mag_tag]; /-> ⊢ f_put (if Ot.mag l u r d = 0 then 140737488355328 else o_mant 0 (o_tag l u r d) (o_spot l u r d)) (if Ot.mag l u r d = 0 ∨ Ot.mag l u r d + 71 ≤ w / 16 % 512 then 0 else o_mant 1 (o_tag l u r d) (o_spot l u r d)) … (Ot.mag l u r d + 20) w x✝ = f_put ?w✝ ?h.w (f_J (if k = 0 then u else d) + f_J r) (Ot.mag l u r d + 20) w x✝ -/ rfl
  swap; unfold o_mant; /-> ⊢ (if Ot.mag l u r d = 0 then 140737488355328 else o_rawT 0 (o_tag l u r d) (o_spot l u r d) % 281474976710656) < 2 ^ 48 ∧ (if Ot.mag l u r d = 0 ∨ Ot.mag l u r d + 71 ≤ w / 16 % 512 then 0 else o_rawT 1 (o_tag l u r d) (o_spot l u r d) % 281474976710656) < 2 ^ 48 -/ constructor <;> split <;> omega
  --> ⊢ |… * Ot.T l u r d - (-1) ^ (f_J (if k = 0 then u else d) + f_J r) * (↑(if Ot.mag l u r d = 0 then 140737488355328 else o_mant 0 (o_tag l u r d) (o_spot l u r d)) * 2 ^ 48 + ↑(if Ot.mag l u r d = 0 ∨ Ot.mag l u r d + 71 ≤ w / 16 % 512 then 0 else o_mant 1 (o_tag l u r d) (o_spot l u r d)) - 2 ^ 95) * E (Ot.mag l u r d + 20)| ≤ E …
  rw [mul_assoc, ← mul_sub, abs_mul, abs_neg_one_pow, one_mul, Ot.T_eq, Ot.I, Ot.I0]
  --> ⊢ |↑(if Ot.mag l u r d = 0 then 0 else Ot.mant (o_tag l u r d) (o_spot l u r d) / 2 ^ (144 - Ot.mag l u r d)) / 2 ^ 140 - … * E (Ot.mag l u r d + 20)| ≤ …
  by_cases z : Ot.mag l u r d = 0; /-> z : Ot.mag l u r d = 0 -/ norm_num [z, (E_pos _).le]
  --> z : ¬Ot.mag l u r d = 0
  rw [if_neg (c := _ = 1) fun h => z (if_neg (by omega))]; simp only [z, reduceIte, false_or]
  --> ⊢ |↑(… / 2 ^ (144 - Ot.mag l u r d)) / 2 ^ 140 - (↑(o_mant 0 (o_tag l u r d) (o_spot l u r d)) * 2 ^ 48 + ↑(if Ot.mag l u r d + 71 ≤ w / 16 % 512 then 0 else …) - 2 ^ 95) * E (Ot.mag l u r d + 20)| ≤ E (max (w / 16 % 512) 167 - 2)
  have := (Ot.mag_tile l u r d).trans (Ot.mag_le ..); generalize Ot.mag l u r d = g, o_tag l u r d = p, o_spot l u r d = q, w / 16 % 512 = u at *
  --> g p q : ℕ;  z : ¬g = 0;  this : g ≤ 144
  --> ⊢ |↑(Ot.mant p q / 2 ^ (144 - g)) / 2 ^ 140 - (↑(o_mant 0 p q) * 2 ^ 48 + ↑(if g + 71 ≤ u then 0 else o_mant 1 p q) - 2 ^ 95) * E (g + 20)| ≤ E (max u 167 - 2)
  have e : 2 ^ (144 - g) * E (g + 20) = E 164 := by rw [← E_add]; congr 1; /-> ⊢ g + 20 + (144 - g) = 164 -/ omega
  generalize 144 - g = t at *
  --> t : ℕ;  e : 2 ^ t * E (g + 20) = E 164  ⊢ |↑(Ot.mant p q / 2 ^ t) / 2 ^ 140 - …| ≤ E (max u 167 - 2)
  obtain ⟨a, b⟩ := (Int.ediv_eq_iff_of_pos (x := Ot.mant p q) (k := 2 ^ t) (by positivity)).1 rfl
  --> a : Ot.mant p q / 2 ^ t * 2 ^ t ≤ Ot.mant p q;  b : Ot.mant p q < Ot.mant p q / 2 ^ t * 2 ^ t + 2 ^ t
  have m (w) := And.intro (Int.add_one_le_iff.2 (Ot.mant_lt w p q)) (o_mant w p q).zero_le
  --> m : ∀ (w : ℕ), ↑(o_mant w p q) + 1 ≤ 2 ^ 48 ∧ 0 ≤ o_mant w p q
  generalize (_ / _ : ℤ) = y at *; rify [Ot.mant] at a b m
  --> y : ℤ
  --> a : ↑y * 2 ^ t ≤ ↑(o_mant 2 p q) + 2 ^ 48 * (↑(o_mant 1 p q) + 2 ^ 48 * (↑(o_mant 0 p q) - 2 ^ 47))
  --> b : ↑(o_mant 2 p q) + 2 ^ 48 * (↑(o_mant 1 p q) + 2 ^ 48 * (↑(o_mant 0 p q) - 2 ^ 47)) < ↑y * 2 ^ t + 2 ^ t
  --> m : ∀ (w : ℕ), ↑(o_mant w p q) + 1 ≤ 2 ^ 48 ∧ 0 ≤ ↑(o_mant w p q)
  --> ⊢ |↑y / 2 ^ 140 - …| ≤ E (max u 167 - 2)
  have k {a b} (h : a ≤ b) := mul_le_mul_of_nonneg_right h (E_pos (g + 20)).le
  --> k : ∀ {a b : ℝ}, a ≤ b → a * E (g + 20) ≤ b * E (g + 20)
  have x {a} (h : a + 2 ≤ max u 167) := E_mono (Nat.le_sub_of_add_le h)
  --> x : ∀ {a : ℕ}, a + 2 ≤ max u 167 → E a ≤ E (max u 167 - 2)
  have x0 := @x 164 (by omega); rw [E.eq_1 164] at e x0
  --> e : 2 ^ t * E (g + 20) = 2 ^ 164 / 2 ^ 256;  x0 : 2 ^ 164 / 2 ^ 256 ≤ E (max u 167 - 2)
  rw [abs_le]; split <;> push_cast <;> constructor
  on_goal 2 => linarith only [k a, congr(y * $e), k (m 1).1, k (m 2).1, E_add .. ▸ @x (g + 20 + 48) (by omega), E_pos (g + 20)]
  --> h✝ : g + 71 ≤ u
  --> ⊢ -E (max u 167 - 2) ≤ ↑y / 2 ^ 140 - (↑(o_mant 0 p q) * 2 ^ 48 + 0 - 2 ^ 95) * E (g + 20)
  all_goals linarith only [k a, k b.le, e, congr(y * $e), k (m 1).2, k (m 2).1, k (m 2).2, x0, @x (g + 20) (by omega), E_pos (g + 20)]
lemma Ctx.readZ (C : Ctx) {s a b k d j} (x : a < d_chi) (y : b < d_chi) : f_readZ s a b k d j = f_put (d_Z 0 s a b) (d_Z 1 s a b) ((if k = 2 then 0 else f_J s) + min (d_sig b) 1) (164 + d_k a - d_k b) d j := by
  have {a} (h : a < d_chi) : (s * 8192 + a) / 8192 = s ∧ (s * 8192 + a) % 8192 = a := by have := C.f.chi; /-> this : d_chi ≤ 8192 -/ omega
  by_cases h : s < d_D <;> simp only [f_readZ_eq, ok, f_lens, this x, this y, x, y, h, d_Z, reduceIte, true_and, false_and, and_false, Nat.not_lt_zero, zero_ne_one]
lemma reads {k r c x f d e hi lo} (h : f_dn k r.1 c.1 c.2.1 ≤ 164) (l : |scale k r c * (x - d_wide hi lo)| ≤ E e) (w : hi < 2 ^ 48 ∧ lo < 2 ^ 48)
    (v : ∀ j, f j = f_put hi lo (six (f_sign k) r c) (164 + f_up k r.1 r.2.1 - f_dn k r.1 c.1 c.2.1) d j) : Reads (scale k r c * x) f d e :=
  ⟨_, _, _, _, w, v, (congrArg abs (by rw [scale, wide_eq, E, pow_sub₀ (2 : ℝ) two_ne_zero (le_add_right h)]; ring)).trans_le l⟩
lemma src_lt (k w a b) : f_src k w a b < 2 ^ 48 := by
  have := Co.g_S_lt a b; have := Co.g_S_lt b a
  --> this✝ : g_S a b < 2 ^ 25;  this : g_S b a < 2 ^ 25
  simp only [f_src, apply_ite (· < 2 ^ 48), d_K_lt, d_L_lt, Nat.two_pow_pos, if_true_left]; intros; /-> a✝⁴ : ¬k = 4;  a✝³ : ¬k = 5;  a✝² : ¬k = 6;  a✝¹ : ¬k = 7;  a✝ : ¬w = 1  ⊢ (if k = 8 then g_S a b else if k = 9 then g_S b a else if a = b then 16777216 + 1 else 16777216) + (140737488355328 - 16777216) < 2 ^ 48 -/ split_ifs <;> omega
lemma src_eq {k a b x1 x2 x4} (h : 3 < k) : rawOf dK k a x1 x2 b x4 = d_wide (f_src k 0 a b) (f_src k 1 a b) := by
  rw [rawOf]; iterate 3 rw [if_neg (by omega)]
  --> ⊢ (if k = 4 then dK a b else if k = 5 then dK b a else if k = 6 then dL a b else if k = 7 then dL b a else if k = 8 then gS a b / 2 ^ 24 else if k = 9 then gS b a / 2 ^ 24 else if a = b then 1 / 2 ^ 44 else 0) = …
  symm; iterate 4 refine (apply_ite₂ ..).trans (if_congr .rfl rfl ?_)
  --> ⊢ d_wide (if 0 = 1 then 0 else (if k = 8 then g_S a b else if k = 9 then g_S b a else if a = b then 16777216 + 1 else 16777216) + (140737488355328 - 16777216)) (if 1 = 1 then 0 else (if k = 8 then g_S a b else if k = 9 then g_S b a else if a = b then 16777216 + 1 else 16777216) + (140737488355328 - 16777216)) = …
  rw [wide_eq, if_neg zero_ne_one, if_pos rfl]; /-> ⊢ (↑(… + (140737488355328 - 16777216)) * 2 ^ 48 + ↑0 - 2 ^ 95) / 2 ^ 92 = … -/ split_ifs <;> push_cast [gS] <;> ring
lemma Ctx.K_near (c : Ctx) {a b} (ha : a < d_chi) (hb : b < d_chi) : |K a b - dK a b| ≤ E (if (a + b) % 2 = 1 then 0 else 192) := by
  obtain ⟨t, z⟩ := c.z
  --> t : Net;  z : t.HasZ K
  split; /-> h✝ : (a + b) % 2 = 1  ⊢ |K a b - dK a b| ≤ E 0 -/ simp [z.odd a b ‹_›, dK_zero ‹_›, (E_pos 0).le]
  --> h✝ : ¬(a + b) % 2 = 1  ⊢ |K a b - dK a b| ≤ E 192
  rw [← z.χ, ← mem_range] at *
  --> ha : a ∈ range t.χ;  hb : b ∈ range t.χ
  refine abs_le_of_sq_le_sq (le_trans ?_ (z.near.trans (by norm_num [E]))) (E_pos _).le
  --> ⊢ (K a b - dK a b) ^ 2 ≤ t.sB fun a => t.sB fun b => (K a b - dK a b) ^ 2
  exact le_trans (single_le_sum (f := fun b => (K a b - dK a b) ^ 2) (fun _ _ => sq_nonneg _) hb) (single_le_sum (f := fun a => ∑ b ∈ _, (K a b - dK a b) ^ 2) (fun _ _ => by positivity) ha)
lemma Ctx.T_le (c : Ctx) {l u r d} (h : l < f_legs ∧ u < f_legs ∧ r < f_legs ∧ d < f_legs) :
    |Ot.T l u r d| ≤ E (f_ocap (f_omag (f_shell l / 2) (f_shell u / 2) (f_shell r / 2) (f_shell d / 2))) := by
  have a {x} (h : x < f_legs) : ∃ a, f_shell x / 2 < f_ls ∧ a < f_cells (f_shell x / 2) ∧ f_cell0 (f_shell x / 2) + a = x / 8 :=
    ⟨x / 8 - f_cell0 (f_shell x / 2), by have := c.f.cell x h; /-> x : ℕ;  h : x < f_legs;  this : f_shell x / 2 < f_ls ∧ f_cell0 (f_shell x / 2) ≤ x / 8 ∧ x / 8 < f_cell0 (f_shell x / 2) + f_cells (f_shell x / 2)  ⊢ f_shell x / 2 < f_ls ∧ x / 8 - f_cell0 (f_shell x / 2) < f_cells (f_shell x / 2) ∧ f_cell0 (f_shell x / 2) + (x / 8 - f_cell0 (f_shell x / 2)) = x / 8 -/ omega⟩
  obtain ⟨⟨_, l⟩, ⟨_, u⟩, ⟨_, r⟩, _, d⟩ := h.imp a (And.imp a (And.imp a a))
  --> h : l✝ < f_legs ∧ u✝ < f_legs ∧ r✝ < f_legs ∧ d✝ < f_legs
  --> l : f_shell l✝ / 2 < f_ls ∧ w✝³ < f_cells (f_shell l✝ / 2) ∧ f_cell0 (f_shell l✝ / 2) + w✝³ = l✝ / 8
  --> u : f_shell u✝ / 2 < f_ls ∧ w✝² < f_cells (f_shell u✝ / 2) ∧ f_cell0 (f_shell u✝ / 2) + w✝² = u✝ / 8
  --> r : f_shell r✝ / 2 < f_ls ∧ w✝¹ < f_cells (f_shell r✝ / 2) ∧ f_cell0 (f_shell r✝ / 2) + w✝¹ = r✝ / 8
  --> d : f_shell d✝ / 2 < f_ls ∧ w✝ < f_cells (f_shell d✝ / 2) ∧ f_cell0 (f_shell d✝ / 2) + w✝ = d✝ / 8
  --> ⊢ |Ot.T l✝ u✝ r✝ d✝| ≤ E (f_ocap (f_omag (f_shell l✝ / 2) (f_shell u✝ / 2) (f_shell r✝ / 2) (f_shell d✝ / 2)))
  have := c.f.omag _ l.1 _ l.2.1 _ u.1 _ u.2.1 _ r.1 _ r.2.1 _ d.1 _ d.2.1
  --> this : o_mag (f_cell0 (f_shell l✝ / 2) + w✝³) (f_cell0 (f_shell u✝ / 2) + w✝²) (f_cell0 (f_shell r✝ / 2) + w✝¹) (f_cell0 (f_shell d✝ / 2) + w✝) ≤ f_omag (f_shell l✝ / 2) (f_shell u✝ / 2) (f_shell r✝ / 2) (f_shell d✝ / 2)
  simp only [l, u, r, d] at this; unfold f_ocap; split
  --> this : o_mag (l✝ / 8) (u✝ / 8) (r✝ / 8) (d✝ / 8) ≤ …
  --> h✝ : f_omag (f_shell l✝ / 2) (f_shell u✝ / 2) (f_shell r✝ / 2) (f_shell d✝ / 2) = 0
  --> ⊢ |Ot.T l✝ u✝ r✝ d✝| ≤ E 0
  · rw [Ot.T_zero (.inr (by omega))]; /-> ⊢ |0| ≤ E 0 -/ simp [(E_pos 0).le]
  --> this : o_mag (l✝ / 8) (u✝ / 8) (r✝ / 8) (d✝ / 8) ≤ …
  --> h✝ : ¬f_omag (f_shell l✝ / 2) (f_shell u✝ / 2) (f_shell r✝ / 2) (f_shell d✝ / 2) = 0
  --> ⊢ |Ot.T l✝ u✝ r✝ d✝| ≤ E (f_omag (f_shell l✝ / 2) (f_shell u✝ / 2) (f_shell r✝ / 2) (f_shell d✝ / 2) + 115)
  · grw [Ot.T_le, this, E]; apply le_of_eq; ring; norm_num
lemma Ctx.src (C : Ctx) : Src sv := by
  rintro n hn ⟨x0, x1, x2⟩ hr ⟨x3, x4, x5⟩ hc u _ lt rfl
  --> n : ℕ;  hn : n < f_nst;  x0 x1 x2 : ℕ;  hr : (x0, x1, x2) ∈ rows n;  x3 x4 x5 : ℕ
  --> hc : (x3, x4, x5) ∈ cols n;  u : ℕ
  --> lt : six (f_cap n u) (shells (x0, x1, x2)) (shells (x3, x4, x5)) < 1000
  --> ⊢ if u = 0 then |sv n (x0, x1, x2) (x3, x4, x5)| ≤ E (six (f_cap n u) (shells (x0, x1, x2)) (shells (x3, x4, x5))) else ∀ (d : ℕ), d / 16 % 512 = u → Reads (sv n (x0, x1, x2) (x3, x4, x5)) (fun j => six (f_read n d j) (x0, x1, x2) (x3, x4, x5)) d (six (f_cap n u) (shells (x0, x1, x2)) (shells (x3, x4, x5)))
  rw [C.f.plan] at hn
  --> hn : n < 20
  have d : ∀ j < 5, f_code n j = if n < 2 then if j = 4 - 2 * n then 0 else 1 else if j = 0 then if n = 2 ∨ 15 < n then 1 else 2 else
    if j = 3 then if n = 3 ∨ 15 < n then 1 else 2 else if j + 5 = 3 * n then 2 else 0 := by clear * - hn; revert n; /-> ⊢ ∀ n < 20, … -/ kernel_decide
  simp only [rows, cols, box, mem_product, mem_range, Nat.reduceAdd] at hr hc
  --> hr : x0 < f_dim n 0 ∧ x1 < f_dim n 1 ∧ x2 < f_dim n 2
  --> hc : x3 < f_dim n 3 ∧ x4 < f_dim n 4 ∧ x5 < f_dim n 5
  have s {j x} (h : x < f_dim n j) (l : j < 5 := by decide) := C.f.shell x (by
    --> j x : ℕ;  h : x < f_dim n j;  l : j < 5  ⊢ x < f_legs + d_chi + 1
    have : f_code n j < 3 := by rw [d j l]; /-> ⊢ (if n < 2 then if j = 4 - 2 * n then 0 else 1 else if j = 0 then if n = 2 ∨ 15 < n then 1 else 2 else if j = 3 then if n = 3 ∨ 15 < n then 1 else 2 else if j + 5 = 3 * n then 2 else 0) < 3 -/ split_ifs <;> decide
    clear * - h this; unfold f_dim at h; /-> h : x < if f_code n j = 0 then 1 else if f_code n j = 1 then f_legs else d_chi -/ split_ifs at h <;> omega)
  --> s : ∀ {j x : ℕ}, x < f_dim n j → autoParam (j < 5) src._auto_1_7 → f_shell x % 2 = x % 2 ∧ f_head (f_shell x) ≤ x
  obtain ⟨s0, s1, s2, s3, s4⟩ : _ ∧ _ ∧ _ ∧ _ ∧ _ := ⟨s hr.1, s hr.2.1, s hr.2.2, s hc.1, s hc.2.1⟩
  --> s0 : f_shell x0 % 2 = x0 % 2 ∧ f_head (f_shell x0) ≤ x0
  --> s1 : f_shell x1 % 2 = x1 % 2 ∧ f_head (f_shell x1) ≤ x1
  --> s2 : f_shell x2 % 2 = x2 % 2 ∧ f_head (f_shell x2) ≤ x2
  --> s3 : f_shell x3 % 2 = x3 % 2 ∧ f_head (f_shell x3) ≤ x3
  --> s4 : f_shell x4 % 2 = x4 % 2 ∧ f_head (f_shell x4) ≤ x4
  have b : (n < 2 → x0 < f_legs ∧ x1 < f_legs ∧ x2 + x4 < f_legs ∧ x3 < f_legs) ∧ (n ≠ 0 → x2 = 0) ∧ (2 < n → x1 = 0) ∧ (n = 1 ∨ n = 3 ∨ x4 = 0) ∧ ((n = 2 → x1 < d_chi) ∧ (n = 3 → x4 < d_chi)) ∧
      (n < 2 ∨ 15 < n ∨ (n = 2 ∨ x0 < d_chi) ∧ (n = 3 ∨ x3 < d_chi)) := by
    simp only [f_dim, d, Nat.reduceLT] at hr hc; replace hc := hc.imp id And.left; clear * - hr hc hn; interval_cases n <;> simp_all
  have p : (f_shell x0 + f_shell x1 + f_shell x2 + f_shell x3 + f_shell x4) % 2 = (x0 + x1 + (x2 + x4) + x3) % 2 := by clear b; omega
  simp only [six.eq_1 (f_cap _ _), shells, f_cap, p, Nat.pos_iff_ne_zero, ite_not, sv] at lt ⊢; clear hr hc d s s1 s2 p
  by_cases h : n < 2
  --> h : n < 2  ⊢ (long)
  · have e : (if n = 0 then x2 else x4) = x2 + x4 := by split <;> omega
    have : scale n (x0, x1, x2) (x3, x4, x5) = (-1) ^ (f_J (if n = 0 then x1 else x3) + f_J (x2 + x4)) := by rw [← e]; /-> ⊢ scale n (x0, x1, x2) (x3, x4, x5) = (-1) ^ (f_J (if n = 0 then x1 else x3) + f_J (if n = 0 then x2 else x4)) -/ interval_cases n <;> simp [scale, f_up, f_dn, six, f_sign]
    by_cases hu : u = 0 <;> simp only [hu, h, rawOf, reduceIte, abs_mul, this, one_mul, abs_neg_one_pow]
    swap; rintro d rfl; simp only [six, f_read, if_pos h]; /-> d : ℕ;  hu : ¬d / 16 % 512 = 0  ⊢ Reads ((-1) ^ (f_J (if n = 0 then x1 else x3) + f_J (x2 + x4)) * Ot.T x0 x1 (x2 + x4) x3) (fun j => f_readT x0 x1 (x2 + x4) x3 n d j) d (if (x0 + x1 + (x2 + x4) + x3) % 2 = 1 then 0 else max (d / 16 % 512) 167 - 2) -/ apply readT
    --> hu : u = 0
    --> ⊢ |Ot.T x0 x1 (x2 + x4) x3| ≤ E (if (x0 + x1 + (x2 + x4) + x3) % 2 = 1 then 0 else f_ocap (f_omag (f_shell x0 / 2) (f_shell x1 / 2) ((if n = 0 then f_shell x2 else f_shell x4) / 2) (f_shell x3 / 2)))
    split; /-> h✝ : (x0 + x1 + (x2 + x4) + x3) % 2 = 1  ⊢ |Ot.T x0 x1 (x2 + x4) x3| ≤ E 0 -/ simp [Ot.T_zero (.inl ‹_›), (E_pos 0).le]
    --> h✝ : ¬(x0 + x1 + (x2 + x4) + x3) % 2 = 1  ⊢ |Ot.T x0 x1 (x2 + x4) x3| ≤ E (f_ocap …)
    rw [← apply_ite, e]; /-> ⊢ |Ot.T x0 x1 (x2 + x4) x3| ≤ E (f_ocap (f_omag (f_shell x0 / 2) (f_shell x1 / 2) (f_shell (x2 + x4) / 2) (f_shell x3 / 2))) -/ exact C.T_le (b.1 h)
  --> h : ¬n < 2  ⊢ (long)
  have dn : f_dn n x0 x3 x4 ≤ 164 := by have := And.intro (C.f.k x0) (And.intro (C.f.k x3) (C.f.k x4)); replace b := b.2.2.2.2; clear * - b this; unfold f_dn; split_ifs <;> omega
  have z {x y : ℝ} {e} (h : y = 0) : |x * y| ≤ E e := by simp [h, (E_pos e).le]
  replace b := b.2; obtain rfl := b.1 (by omega)
  --> b : (n ≠ 0 → 0 = 0) ∧ …  ⊢ (long)
  have o (p : (x0 + x1 + (0 + x4) + x3) % 2 = 1) {K} (k : ∀ {a b}, (a + b) % 2 = 1 → K a b = 0) : rawOf K n x0 x1 0 x3 x4 = 0 := by
    replace b := And.intro b.2.1 b.2.2.1; clear lt s0 s3 s4
    --> b : (2 < n → x1 = 0) ∧ (n = 1 ∨ n = 3 ∨ x4 = 0)
    rw [rawOf, if_neg h]; split_ifs <;> first | rfl | rw [dZ_zero] | rw [k] | rw [dL_zero] | rw [Co.gS_zero, zero_div] | skip
    --> h✝ : n = 2  ⊢ d_D ≤ x0 ∨ d_len x0 x1 ≤ x3 ∨ (x0 + x1 + x3) % 2 = 1
    all_goals omega
  obtain ⟨t, y⟩ := C.z
  --> t : Net;  y : t.HasZ K  ⊢ (long)
  by_cases hu : u = 0 <;> simp only [hu, h, reduceIte] at lt ⊢
  --> hu : u = 0
  --> lt : (if (x0 + x1 + (0 + x4) + x3) % 2 = 1 then 0 else if n = 2 ∧ f_zlen (f_shell x0) (f_shell x1) ≤ f_head (f_shell x3) ∨ n = 3 ∧ f_zlen (f_shell x3) (f_shell x0) ≤ f_head (f_shell x4) ∨ 9 < n ∧ f_shell x0 ≠ f_shell x3 then 0 else 1000) < 1000
  --> ⊢ |scale n (x0, x1, 0) (x3, x4, x5) * rawOf K n x0 x1 0 x3 x4| ≤ E (if (x0 + x1 + (0 + x4) + x3) % 2 = 1 then 0 else if n = 2 ∧ f_zlen (f_shell x0) (f_shell x1) ≤ f_head (f_shell x3) ∨ n = 3 ∧ f_zlen (f_shell x3) (f_shell x0) ≤ f_head (f_shell x4) ∨ 9 < n ∧ f_shell x0 ≠ f_shell x3 then 0 else 1000)
  · by_cases p : (x0 + x1 + (0 + x4) + x3) % 2 = 1; /-> p : (x0 + x1 + (0 + x4) + x3) % 2 = 1 -/ exact z (o p (y.odd _ _))
    --> p : ¬(x0 + x1 + (0 + x4) + x3) % 2 = 1
    rw [if_neg p] at lt; have c := (ite_ne_right_iff.1 lt.ne).1; clear lt
    --> c : n = 2 ∧ f_zlen (f_shell x0) (f_shell x1) ≤ f_head (f_shell x3) ∨ n = 3 ∧ f_zlen (f_shell x3) (f_shell x0) ≤ f_head (f_shell x4) ∨ 9 < n ∧ f_shell x0 ≠ f_shell x3
    have k {s a b} (h : a < d_chi) (l : f_zlen (f_shell s) (f_shell a) ≤ b) : dZ s a b = 0 := dZ_zero (by have := (C.f.zlen s · a h); clear * - this l; /-> s a b : ℕ;  l : f_zlen (f_shell s) (f_shell a) ≤ b;  this : s < d_D → d_len s a ≤ f_zlen (f_shell s) (f_shell a)  ⊢ d_D ≤ s ∨ d_len s a ≤ b ∨ (s + a + b) % 2 = 1 -/ omega)
    apply z; obtain ⟨rfl, c⟩ | ⟨rfl, c⟩ | ⟨l, c⟩ := c
    --> c : f_zlen (f_shell x0) (f_shell x1) ≤ f_head (f_shell x3);  hn : 2 < 20;  h : ¬2 < 2
    --> dn : f_dn 2 x0 x3 x4 ≤ 164
    --> b : (2 ≠ 0 → 0 = 0) ∧ (2 < 2 → x1 = 0) ∧ (2 = 1 ∨ 2 = 3 ∨ x4 = 0) ∧ ((2 = 2 → x1 < d_chi) ∧ (2 = 3 → x4 < d_chi)) ∧ (2 < 2 ∨ 15 < 2 ∨ (2 = 2 ∨ x0 < d_chi) ∧ (2 = 3 ∨ x3 < d_chi))
    --> o : (x0 + x1 + (0 + x4) + x3) % 2 = 1 → ∀ {K : ℕ → ℕ → ℝ}, … → rawOf K 2 x0 x1 0 x3 x4 = 0
    --> ⊢ rawOf K 2 x0 x1 0 x3 x4 = 0
    exact k (by omega) (c.trans s3.2); /-> c : f_zlen (f_shell x3) (f_shell x0) ≤ f_head (f_shell x4);  hn : 3 < 20;  h : ¬3 < 2;  dn : f_dn 3 x0 x3 x4 ≤ 164;  b : (3 ≠ 0 → 0 = 0) ∧ (2 < 3 → x1 = 0) ∧ (3 = 1 ∨ 3 = 3 ∨ x4 = 0) ∧ ((3 = 2 → x1 < d_chi) ∧ (3 = 3 → x4 < d_chi)) ∧ (3 < 2 ∨ 15 < 3 ∨ (3 = 2 ∨ x0 < d_chi) ∧ (3 = 3 ∨ x3 < d_chi));  o : (x0 + x1 + (0 + x4) + x3) % 2 = 1 → ∀ {K : ℕ → ℕ → ℝ}, … → rawOf K 3 x0 x1 0 x3 x4 = 0  ⊢ rawOf K 3 x0 x1 0 x3 x4 = 0 -/ exact k (by omega) (c.trans s4.2)
    --> l : 9 < n;  c : f_shell x0 ≠ f_shell x3  ⊢ rawOf K n x0 x1 0 x3 x4 = 0
    interval_cases n <;> exact if_neg (ne_of_apply_ne _ c)
  --> hu : ¬u = 0
  --> lt : (if (x0 + x1 + (0 + x4) + x3) % 2 = 1 then 0 else if n = 4 ∨ n = 5 then 192 + if n = 4 then 2 * f_weight 3 0 (f_shell x0) else 0 else 0) < 1000
  --> ⊢ ∀ (d : ℕ), d / 16 % 512 = u → Reads (scale n (x0, x1, 0) (x3, x4, x5) * rawOf K n x0 x1 0 x3 x4) (fun j => six (f_read n d j) (x0, x1, 0) (x3, x4, x5)) d (if (x0 + x1 + (0 + x4) + x3) % 2 = 1 then 0 else if n = 4 ∨ n = 5 then 192 + if n = 4 then 2 * f_weight 3 0 (f_shell x0) else 0 else 0)
  intro d _; generalize he : (ite (_ % 2 = 1) _ _ : ℕ) = e
  --> d : ℕ;  a✝ : d / 16 % 512 = u;  e : ℕ
  --> he : (if (x0 + x1 + (0 + x4) + x3) % 2 = 1 then 0 else if n = 4 ∨ n = 5 then 192 + if n = 4 then 2 * f_weight 3 0 (f_shell x0) else 0 else 0) = e
  --> ⊢ Reads … … d e
  suffices l : |scale n (x0, x1, 0) (x3, x4, x5) * (rawOf K n x0 x1 0 x3 x4 - rawOf dK n x0 x1 0 x3 x4)| ≤ E e by
    --> l : |scale n (x0, x1, 0) (x3, x4, x5) * (rawOf K n x0 x1 0 x3 x4 - rawOf dK n x0 x1 0 x3 x4)| ≤ E e
    replace b := b.2.2.2; clear * - C l b h dn; obtain rfl | rfl | c : n = 2 ∨ n = 3 ∨ 3 < n := by omega
    --> ⊢ Reads (scale 2 (x0, x1, 0) (x3, x4, x5) * rawOf K 2 x0 x1 0 x3 x4) (fun j => six (f_read 2 d j) (x0, x1, 0) (x3, x4, x5)) d e
    iterate 2 exact reads dn l ⟨d_Z_lt .., d_Z_lt ..⟩ fun _ => (C.readZ (by dsimp only; omega) (by dsimp only; omega)).trans (by simp [six, f_sign, f_up, f_dn])
    --> b : ((n = 2 → x1 < d_chi) ∧ (n = 3 → x4 < d_chi)) ∧ (n < 2 ∨ 15 < n ∨ (n = 2 ∨ x0 < d_chi) ∧ (n = 3 ∨ x3 < d_chi))
    exact reads dn (src_eq c ▸ l) ⟨src_lt .., src_lt ..⟩ fun _ => (if_neg h).trans ((if_neg (by omega)).trans (if_neg c.ne'))
  subst he; by_cases p : (x0 + x1 + (0 + x4) + x3) % 2 = 1; /-> p : (x0 + x1 + (0 + x4) + x3) % 2 = 1  ⊢ … ≤ E (if (x0 + x1 + (0 + x4) + x3) % 2 = 1 then 0 else if n = 4 ∨ n = 5 then 192 + if n = 4 then 2 * f_weight 3 0 (f_shell x0) else 0 else 0) -/ exact z (by rw [o p dK_zero, o p (y.odd _ _), sub_self])
  --> p : ¬(x0 + x1 + (0 + x4) + x3) % 2 = 1
  --> ⊢ … ≤ E (if (x0 + x1 + (0 + x4) + x3) % 2 = 1 then 0 else if n = 4 ∨ n = 5 then 192 + if n = 4 then 2 * f_weight 3 0 (f_shell x0) else 0 else 0)
  rw [if_neg p]; by_cases c : n = 4 ∨ n = 5
  --> c : n = 4 ∨ n = 5  ⊢ … ≤ E (if n = 4 ∨ n = 5 then … else 0)
  · obtain ⟨u, v, p⟩ : x0 < d_chi ∧ x3 < d_chi ∧ ¬(x0 + x3) % 2 = 1 := by clear lt s0 s3 s4; omega
    obtain rfl | rfl := c
    --> hn : 4 < 20;  h : ¬4 < 2;  dn : f_dn 4 x0 x3 x4 ≤ 164
    --> b : (4 ≠ 0 → 0 = 0) ∧ (2 < 4 → x1 = 0) ∧ (4 = 1 ∨ 4 = 3 ∨ x4 = 0) ∧ ((4 = 2 → x1 < d_chi) ∧ (4 = 3 → x4 < d_chi)) ∧ (4 < 2 ∨ 15 < 4 ∨ (4 = 2 ∨ x0 < d_chi) ∧ (4 = 3 ∨ x3 < d_chi))
    --> o : (x0 + x1 + (0 + x4) + x3) % 2 = 1 → ∀ {K : ℕ → ℕ → ℝ}, … → rawOf K 4 x0 x1 0 x3 x4 = 0
    --> lt : (if (x0 + x1 + (0 + x4) + x3) % 2 = 1 then 0 else if 4 = 4 ∨ 4 = 5 then 192 + if 4 = 4 then 2 * f_weight 3 0 (f_shell x0) else 0 else 0) < 1000
    --> ⊢ |scale 4 (x0, x1, 0) (x3, x4, x5) * (rawOf K 4 x0 x1 0 x3 x4 - rawOf dK 4 x0 x1 0 x3 x4)| ≤ E (if 4 = 4 ∨ 4 = 5 then 192 + if 4 = 4 then 2 * f_weight 3 0 (f_shell x0) else 0 else 0)
    · grw [if_pos (.inl rfl), if_pos rfl, E_add, ← (C.f.k _ u).2.2]; /-> ⊢ … ≤ 2 ^ (2 * d_k x0) * E 192 -/ simpa [scale, f_up, f_dn, rawOf, p] using C.K_near u v
      --> ⊢ 1 ≤ 2
      all_goals simp [(E_pos _).le]
    --> hn : 5 < 20;  h : ¬5 < 2;  dn : f_dn 5 x0 x3 x4 ≤ 164
    --> b : (5 ≠ 0 → 0 = 0) ∧ (2 < 5 → x1 = 0) ∧ (5 = 1 ∨ 5 = 3 ∨ x4 = 0) ∧ ((5 = 2 → x1 < d_chi) ∧ (5 = 3 → x4 < d_chi)) ∧ (5 < 2 ∨ 15 < 5 ∨ (5 = 2 ∨ x0 < d_chi) ∧ (5 = 3 ∨ x3 < d_chi))
    --> o : (x0 + x1 + (0 + x4) + x3) % 2 = 1 → ∀ {K : ℕ → ℕ → ℝ}, … → rawOf K 5 x0 x1 0 x3 x4 = 0
    --> lt : (if (x0 + x1 + (0 + x4) + x3) % 2 = 1 then 0 else if 5 = 4 ∨ 5 = 5 then 192 + if 5 = 4 then 2 * f_weight 3 0 (f_shell x0) else 0 else 0) < 1000
    --> ⊢ |scale 5 (x0, x1, 0) (x3, x4, x5) * (rawOf K 5 x0 x1 0 x3 x4 - rawOf dK 5 x0 x1 0 x3 x4)| ≤ E (if 5 = 4 ∨ 5 = 5 then 192 + if 5 = 4 then 2 * f_weight 3 0 (f_shell x0) else 0 else 0)
    · simpa [scale, f_up, f_dn, rawOf, p, add_comm x3] using C.K_near v u
  --> c : ¬(n = 4 ∨ n = 5)  ⊢ … ≤ E (if n = 4 ∨ n = 5 then … else 0)
  · exact z (by simp only [rawOf, h, not_or.1 c, reduceIte, sub_self])

end
end Fi

end

section -- Lt.Tiling

/-! Axial and diagonal tori are both nearly covered by independent axial boxes. -/
namespace Lt
noncomputable section
open Finset Sp Real MeasureTheory Filter Topology

def unif : Measure ℝ := (2⁻¹ : ENNReal) • volume.restrict (Set.Icc (-1) 1)

instance unif_prob : IsProbabilityMeasure unif := ⟨by norm_num [unif, ENNReal.inv_mul_cancel]⟩

lemma unif_mem : ∀ᵐ t ∂unif, t ∈ Set.Icc (-1) 1 := Measure.ae_smul_measure (ae_restrict_mem measurableSet_Icc) _

variable {S T B : Type} [Fintype S] [Fintype T] [Fintype B]

lemma cube_eq_unif (F : (S → ℝ) → ℝ) :
    ∫ φ in Set.univ.pi fun _ => Set.Icc (-1) 1, F φ = 2 ^ Fintype.card S * ∫ φ, F φ ∂.pi fun _ => unif := by
  rw [volume_pi, Measure.restrict_pi_pi, Measure.pi_eq (μ' := (∏ _ : S, 2 : ENNReal) • .pi fun _ => unif)]
  --> ⊢ (∫ (φ : S → ℝ), F φ ∂(∏ x, 2) • Measure.pi fun x => unif) = …
  · simp
  --> ⊢ ∀ (s : S → Set ℝ), (∀ (i : S), MeasurableSet (s i)) → ((∏ x, 2) • Measure.pi fun x => unif) (Set.univ.pi s) = ∏ i, (volume.restrict (Set.Icc (-1) 1)) (s i)
  intro s _
  --> s : S → Set ℝ;  a✝ : ∀ (i : S), MeasurableSet (s i)
  rw [Measure.smul_apply, Measure.pi_pi, smul_eq_mul, ← prod_mul_distrib]
  --> ⊢ ∏ x, 2 * unif (s x) = ∏ i, (volume.restrict (Set.Icc (-1) 1)) (s i)
  simp [unif, ← mul_assoc, ENNReal.mul_inv_cancel]

lemma integral_tiles {ι : T × B → S} (hι : ι.Injective) {F : (B → ℝ) → ℝ} (hF : Continuous F) :
    ∫ φ : S → ℝ, ∏ t, F (fun u => φ (ι (t, u))) ∂.pi (fun _ => unif) = (∫ ψ, F ψ ∂.pi fun _ => unif) ^ Fintype.card T := by
  have h1 := … (left out)
  --> h1 : Measure.map (fun ω i => ω (ι i)) (Measure.infinitePi fun x => unif) = Measure.infinitePi fun i => unif
  have h2 := Measure.infinitePi_map_curry fun (_ : T) (_ : B) => unif
  --> h2 : Measure.map (⇑(MeasurableEquiv.curry T B ℝ)) (Measure.infinitePi fun p => unif) = Measure.infinitePi fun i => Measure.infinitePi fun j => unif
  simp only [Measure.infinitePi_eq_pi] at h1 h2
  --> h1 : Measure.map (fun ω i => ω (ι i)) (Measure.pi fun x => unif) = Measure.pi fun i => unif
  --> h2 : Measure.map (⇑(MeasurableEquiv.curry T B ℝ)) (Measure.pi fun p => unif) = Measure.pi fun i => Measure.pi fun j => unif
  rw [← integral_fintype_prod_eq_pow, ← h2, ← h1, integral_map_equiv,
    integral_map (Measurable.aemeasurable (by fun_prop)) (Measurable.aestronglyMeasurable (by fun_prop))]
  --> ⊢ … = ∫ (x : S → ℝ), ∏ i, F ((MeasurableEquiv.curry T B ℝ) (fun i => x (ι i)) i) ∂Measure.pi fun x => unif
  rfl

def inside {n : ℕ} (k : Fin 3) (i : Fin n) : Fin (n + 2) := ⟨i + k, by omega⟩

def boxCurv {n : ℕ} (ψ : Fin (n + 2) × Fin (n + 2) → ℝ) (u : Fin n × Fin n) : ℝ :=
  ψ (inside 2 u.1, inside 1 u.2) + ψ (inside 0 u.1, inside 1 u.2) + ψ (inside 1 u.1, inside 2 u.2)
    + ψ (inside 1 u.1, inside 0 u.2) - 4 * ψ (inside 1 u.1, inside 1 u.2)

def boxZ (n : ℕ) : ℝ := ∫ ψ, exp (-∑ u : Fin n × Fin n, boxCurv ψ u ^ 2 / 2) ∂.pi fun _ => unif

lemma continuous_box (n : ℕ) : Continuous fun ψ => exp (-∑ u : Fin n × Fin n, boxCurv ψ u ^ 2 / 2) := by
  unfold boxCurv; /-> ⊢ Continuous fun ψ => rexp (-∑ u, (ψ (inside 2 u.1, inside 1 u.2) + ψ (inside 0 u.1, inside 1 u.2) + ψ (inside 1 u.1, inside 2 u.2) + ψ (inside 1 u.1, inside 0 u.2) - 4 * ψ (inside 1 u.1, inside 1 u.2)) ^ 2 / 2) -/ fun_prop

lemma tiling (σ τ : S ≃ S) (c : ℤ → ℤ → S) (hσ : ∀ x y, σ (c x y) = c (x + 1) y) (hτ : ∀ x y, τ (c x y) = c x (y + 1))
    (n : ℕ) (X Y : T → ℤ) (hι : Function.Injective fun z : T × Fin (n + 2) × Fin (n + 2) =>
      c ((n + 2) * X z.1 + z.2.1) ((n + 2) * Y z.1 + z.2.2)) :
    |log (Z σ τ) / Fintype.card S - (log 2 + Fintype.card T / Fintype.card S * log (boxZ n))|
      ≤ 32 * (1 - Fintype.card T / Fintype.card S * n ^ 2) := by
  classical
  set ι := fun z : T × Fin (n + 2) × Fin (n + 2) => c ((n + 2) * X z.1 + z.2.1) ((n + 2) * Y z.1 + z.2.2)
  let j : T × Fin n × Fin n ↪ S := ⟨ι ∘ fun z => (z.1, inside 1 z.2.1, inside 1 z.2.2),
    hι.comp fun _ _ => by simp [inside, Prod.ext_iff, Fin.ext_iff]⟩
  have hσ' (x y) : σ.symm (c x y) = c (x - 1) y := by simp [Equiv.symm_apply_eq, hσ]
  have hτ' (x y) : τ.symm (c x y) = c x (y - 1) := by simp [Equiv.symm_apply_eq, hτ]
  have h1 (φ : S → ℝ) (t u) : boxCurv (fun u => φ (ι (t, u))) u = lap σ τ φ (j (t, u)) := by
    simp [boxCurv, lap, j, ι, hσ, hτ, hσ', hτ', inside]; ring_nf
  have h2 : ∀ᵐ φ ∂Measure.pi fun _ : S => unif, Close (32 * (Fintype.card S - Fintype.card T * n ^ 2)) (weight σ τ φ)
      (∏ t, exp (-∑ u, boxCurv (fun u => φ (ι (t, u))) u ^ 2 / 2)) := by
    filter_upwards [ae_all_iff.2 fun s : S => (Measure.tendsto_eval_ae_ae (μ := fun _ => unif) (i := s)).eventually unif_mem] with φ hφ
    --> φ : S → ℝ;  hφ : ∀ (i : S), Function.eval i φ ∈ Set.Icc (-1) 1
    have a1 := sum_add_sum_compl (univ.map j) fun s => lap σ τ φ s ^ 2 / 2
    --> a1 : ∑ i ∈ Finset.map j univ, lap σ τ φ i ^ 2 / 2 + ∑ i ∈ (Finset.map j univ)ᶜ, lap σ τ φ i ^ 2 / 2 = ∑ i, lap σ τ φ i ^ 2 / 2
    have a2 := sum_add_sum_compl (univ.map j) fun s => (32 : ℝ)
    --> a2 : ∑ i ∈ Finset.map j univ, 32 + ∑ i ∈ (Finset.map j univ)ᶜ, 32 = ∑ i, 32
    have a3 := sum_le_sum (s := (univ.map j)ᶜ) fun s _ => lap_sq_le σ τ (φ := φ) hφ s
    --> a3 : ∑ i ∈ (Finset.map j univ)ᶜ, lap σ τ φ i ^ 2 / 2 ≤ ∑ i ∈ (Finset.map j univ)ᶜ, 32
    have a4 : 0 ≤ ∑ s ∈ (univ.map j)ᶜ, lap σ τ φ s ^ 2 / 2 := by positivity
    simp only [sum_map, Fintype.sum_prod_type (α₂ := Fin n × Fin n)] at a1
    --> a1 : ∑ x, ∑ y, lap σ τ φ (j (x, y)) ^ 2 / 2 + … = ∑ i, lap σ τ φ i ^ 2 / 2
    simp at a2 a3
    --> a2 : ↑(Fintype.card T) * (↑n * ↑n) * 32 + ↑(#(Finset.map j univ)ᶜ) * 32 = ↑(Fintype.card S) * 32
    --> a3 : ∑ i ∈ (Finset.map j univ)ᶜ, lap σ τ φ i ^ 2 / 2 ≤ ↑(#(Finset.map j univ)ᶜ) * 32
    simp only [Close, weight, h1, ← exp_sum, ← exp_add, exp_le_exp, sum_neg_distrib]
    --> ⊢ -… + -∑ x, ∑ x_1, lap σ τ φ (j (x, x_1)) ^ 2 / 2 ≤ -∑ s, lap σ τ φ s ^ 2 / 2 ∧ -∑ s, lap σ τ φ s ^ 2 / 2 ≤ 32 * (↑(Fintype.card S) - ↑(Fintype.card T) * ↑n ^ 2) + -∑ x, ∑ x_1, lap σ τ φ (j (x, x_1)) ^ 2 / 2
    constructor <;> linarith
  --> h2 : ∀ᵐ (φ : S → ℝ) ∂Measure.pi fun x => unif, Close (32 * (↑(Fintype.card S) - ↑(Fintype.card T) * ↑n ^ 2)) (weight σ τ φ) (∏ t, rexp (-∑ u, boxCurv (fun u => φ (ι (t, u))) u ^ 2 / 2))
  have i1 := integrable_cube unif_mem (continuous_weight σ τ)
  --> i1 : Integrable (weight σ τ) (Measure.pi fun x => unif)
  have i2 := integrable_cube unif_mem (F := fun φ => ∏ t, exp (-∑ u, boxCurv (fun u => φ (ι (t, u))) u ^ 2 / 2))
    (by unfold boxCurv; /-> ⊢ Continuous fun φ => ∏ t, rexp (-∑ u, ((fun u => φ (ι (t, u))) (inside 2 u.1, inside 1 u.2) + (fun u => φ (ι (t, u))) (inside 0 u.1, inside 1 u.2) + (fun u => φ (ι (t, u))) (inside 1 u.1, inside 2 u.2) + (fun u => φ (ι (t, u))) (inside 1 u.1, inside 0 u.2) - 4 * (fun u => φ (ι (t, u))) (inside 1 u.1, inside 1 u.2)) ^ 2 / 2) -/ fun_prop)
  --> i2 : Integrable (fun φ => ∏ t, rexp (-∑ u, boxCurv (fun u => φ (ι (t, u))) u ^ 2 / 2)) (Measure.pi fun x => unif)
  have h3 : Close (32 * (Fintype.card S - Fintype.card T * n ^ 2)) (Z σ τ) (2 ^ Fintype.card S * boxZ n ^ Fintype.card T) := by
    rw [Z, cube_eq_unif, boxZ, ← integral_tiles hι (continuous_box n)]
    --> ⊢ Close … (2 ^ Fintype.card S * ∫ (φ : S → ℝ), weight σ τ φ ∂Measure.pi fun x => unif) (2 ^ Fintype.card S * ∫ (φ : S → ℝ), ∏ t, rexp (-∑ u, boxCurv (fun u => φ (ι (t, u))) u ^ 2 / 2) ∂Measure.pi fun x => unif)
    refine Close.const_mul ?_ (by positivity)
    --> ⊢ Close … (∫ (φ : S → ℝ), weight σ τ φ ∂Measure.pi fun x => unif) (∫ (φ : S → ℝ), … ∂Measure.pi fun x => unif)
    simp only [Close, ← integral_const_mul]
    --> ⊢ ((∫ (a : S → ℝ), rexp (-…) * ∏ t, rexp (-∑ u, boxCurv (fun u => a (ι (t, u))) u ^ 2 / 2) ∂Measure.pi fun x => unif) ≤ ∫ (φ : S → ℝ), weight σ τ φ ∂Measure.pi fun x => unif) ∧ … ≤ ∫ (a : S → ℝ), rexp (32 * (↑(Fintype.card S) - ↑(Fintype.card T) * ↑n ^ 2)) * ∏ t, rexp (-∑ u, boxCurv (fun u => a (ι (t, u))) u ^ 2 / 2) ∂Measure.pi fun x => unif
    exact ⟨integral_mono_ae (i2.const_mul _) i1 (h2.mono fun _ h => h.1), integral_mono_ae i1 (i2.const_mul _) (h2.mono fun _ h => h.2)⟩
  have hb : 0 < boxZ n := integral_exp_pos (integrable_cube unif_mem (continuous_box n))
  have h4 := h3.abs_log (by positivity)
  --> h4 : |log (Z σ τ) - log (2 ^ Fintype.card S * boxZ n ^ Fintype.card T)| ≤ 32 * (↑(Fintype.card S) - ↑(Fintype.card T) * ↑n ^ 2)
  have hS : (0 : ℝ) < Fintype.card S := mod_cast Fintype.card_pos_iff.2 ⟨c 0 0⟩
  rw [log_mul (by positivity) (by positivity), log_pow, log_pow, ← div_le_div_iff_of_pos_right (abs_pos_of_pos hS),
    ← abs_div, abs_of_pos hS] at h4
  --> h4 : |(log (Z σ τ) - (↑(Fintype.card S) * log 2 + ↑(Fintype.card T) * log (boxZ n))) / ↑(Fintype.card S)| ≤ … / ↑(Fintype.card S)
  exact le_of_eq_of_le (by congr 1; field_simp) (h4.trans_eq (by field_simp))

lemma limsup_near {F u v : ℕ → ℝ} {a b : ℝ} (h : ∀ L, |F L - u L| ≤ v L) (hu : Tendsto u atTop (𝓝 a))
    (hv : Tendsto v atTop (𝓝 b)) : |limsup F atTop - a| ≤ b := by
  have h1 : ∀ᶠ L in atTop, F L ≤ u L + v L := .of_forall fun L => by linarith [(abs_le.1 (h L)).2]
  have h2 : ∀ᶠ L in atTop, u L - v L ≤ F L := .of_forall fun L => by linarith [(abs_le.1 (h L)).1]
  have h3 := limsup_le_limsup h1 ((hu.sub hv).isBoundedUnder_ge.mono_ge h2).isCoboundedUnder_le (hu.add hv).isBoundedUnder_le
  --> h3 : limsup F atTop ≤ limsup (fun x => u x + v x) atTop
  have h4 := limsup_le_limsup h2 (hu.sub hv).isCoboundedUnder_le ((hu.add hv).isBoundedUnder_le.mono_le h1)
  --> h4 : limsup (fun x => u x - v x) atTop ≤ limsup F atTop
  rw [(hu.add hv).limsup_eq] at h3
  --> h3 : limsup F atTop ≤ a + b
  rw [(hu.sub hv).limsup_eq] at h4
  --> h4 : a - b ≤ limsup F atTop
  exact abs_le.2 ⟨by linarith, by linarith⟩

lemma digit_inj {n : ℕ} {x y : ℤ} {u v : Fin (n + 2)} (h : (n + 2) * x + u = (n + 2) * y + v) : x = y ∧ u = v := by
  obtain rfl : x = y := by apply le_antisymm <;> nlinarith [u.2, v.2]
  --> ⊢ x = x ∧ u = v
  exact ⟨rfl, by omega⟩

lemma value_box (n : ℕ) : |value - (log 2 + (n + 2 : ℝ)⁻¹ ^ 2 * log (boxZ n))| ≤ 32 * (1 - (n + 2 : ℝ)⁻¹ ^ 2 * n ^ 2) := by
  have h : Tendsto (fun L : ℕ => (((L + 1) / (n + 2) : ℕ) / (L + 1) : ℝ)) atTop (𝓝 (n + 2)⁻¹) := by
    refine ((tendsto_nat_floor_mul_div_atTop (by positivity)).comp
      (tendsto_natCast_atTop_atTop.comp (tendsto_add_atTop_nat 1))).congr fun L => ?_
    --> L : ℕ
    --> ⊢ ((fun x => ↑⌊(↑n + 2)⁻¹ * x⌋₊ / x) ∘ Nat.cast ∘ fun a => a + 1) L = ↑((L + 1) / (n + 2)) / (↑L + 1)
    simp [← Nat.floor_div_eq_div (K := ℝ), inv_mul_eq_div]
  refine limsup_near (fun L => ?_) (((h.pow 2).mul_const _).const_add _) ((((h.pow 2).mul_const _).const_sub _).const_mul _)
  --> L : ℕ
  --> ⊢ |log (Problem.partition (L + 1)) / (↑L + 1) ^ 2 - (log 2 + (↑((L + 1) / (n + 2)) / (↑L + 1)) ^ 2 * log (boxZ n))| ≤ 32 * (1 - (↑((L + 1) / (n + 2)) / (↑L + 1)) ^ 2 * ↑n ^ 2)
  have inj (t t' : Fin ((L + 1) / (n + 2))) (u u' : Fin (n + 2))
      (h : (((n + 2) * t + u : ℤ) : ZMod (L + 1)) = ((n + 2) * t' + u' : ℤ)) : t = t' ∧ u = u' := by
    have lt (t : Fin ((L + 1) / (n + 2))) (u : Fin (n + 2)) : (n + 2) * t + u < L + 1 := by
      nlinarith [t.2, u.2, Nat.mul_div_le (L + 1) (n + 2)]
    rw [ZMod.intCast_eq_intCast_iff', Int.emod_eq_of_lt (by positivity) (mod_cast lt t u),
      Int.emod_eq_of_lt (by positivity) (mod_cast lt t' u')] at h
    --> h : (↑n + 2) * ↑↑t + ↑↑u = (↑n + 2) * ↑↑t' + ↑↑u'
    have := digit_inj h
    --> this : ↑↑t = ↑↑t' ∧ u = u'
    omega
  have key := tiling (S := Problem.Site (L + 1)) (T := Fin ((L + 1) / (n + 2)) × Fin ((L + 1) / (n + 2)))
    (.addRight (1, 0)) (.addRight (0, 1)) (fun x y => (x, y)) (by simp) (by simp) n (·.1) (·.2) fun a b h => by
      --> a b : (Fin ((L + 1) / (n + 2)) × Fin ((L + 1) / (n + 2))) × Fin (n + 2) × Fin (n + 2)
      --> h : (fun z => (↑((↑n + 2) * ↑↑z.1.1 + ↑↑z.2.1), ↑((↑n + 2) * ↑↑z.1.2 + ↑↑z.2.2))) a = (fun z => (↑((↑n + 2) * ↑↑z.1.1 + ↑↑z.2.1), ↑((↑n + 2) * ↑↑z.1.2 + ↑↑z.2.2))) b
      --> ⊢ a = b
      have h1 := inj _ _ _ _ (congrArg Prod.fst h)
      --> h1 : a.1.1 = b.1.1 ∧ a.2.1 = b.2.1
      have h2 := inj _ _ _ _ (congrArg Prod.snd h)
      --> h2 : a.1.2 = b.1.2 ∧ a.2.2 = b.2.2
      simp [Prod.ext_iff, h1, h2]
  --> key : |log (Z (Equiv.addRight (1, 0)) (Equiv.addRight (0, 1))) / ↑(Fintype.card (Problem.Site (L + 1))) - (log 2 + ↑(Fintype.card (Fin ((L + 1) / (n + 2)) × Fin ((L + 1) / (n + 2)))) / ↑(Fintype.card (Problem.Site (L + 1))) * log (boxZ n))| ≤ 32 * (1 - ↑(Fintype.card (Fin ((L + 1) / (n + 2)) × Fin ((L + 1) / (n + 2)))) / ↑(Fintype.card (Problem.Site (L + 1))) * ↑n ^ 2)
  simpa [Z, weight, lap, Problem.partition, Problem.betweenWalls, Problem.curvature, ← sq, div_pow, sub_eq_add_neg] using key

def cover (W H : ℕ) (x y : ℤ) : Spin W H := ((((x + y) / 2 : ℤ), ((x - y + 1) / 2 : ℤ)), (x + y) % 2 = 1)

lemma cover_shift (W H : ℕ) (x y : ℤ) :
    shift1 W H (cover W H x y) = cover W H (x + 1) y ∧ shift2 W H (cover W H x y) = cover W H x (y + 1) := by
  simp only [shift1, shift2, cover, Equiv.coe_fn_mk, decide_eq_true_eq]
  split_ifs <;> simp <;> and_intros <;> norm_cast <;> first | omega | (congr 1; omega)

lemma Zd_box (n W H : ℕ) [NeZero W] [NeZero H] :
    |log (Zd ((n + 2) * W) ((n + 2) * H)) / (2 * ((n + 2) * W) * ((n + 2) * H)) - (log 2 + (n + 2 : ℝ)⁻¹ ^ 2 * log (boxZ n))|
      ≤ 32 * (1 - (n + 2 : ℝ)⁻¹ ^ 2 * n ^ 2) := by
  have key := tiling (T := Fin W × Fin H × Fin 2) _ _ (cover ((n + 2) * W) ((n + 2) * H)) (fun x y => (cover_shift _ _ x y).1)
    (fun x y => (cover_shift _ _ x y).2) n (fun t => t.1 + t.2.1) (fun t => t.1 - t.2.1 + t.2.2) <| by
      --> ⊢ Function.Injective fun z => cover ((n + 2) * W) ((n + 2) * H) ((↑n + 2) * (↑↑z.1.1 + ↑↑z.1.2.1) + ↑↑z.2.1) ((↑n + 2) * (↑↑z.1.1 - ↑↑z.1.2.1 + ↑↑z.1.2.2) + ↑↑z.2.2)
      rintro ⟨⟨i, j, b⟩, u, v⟩ ⟨⟨i', j', b'⟩, u', v'⟩ h
      --> i : Fin W;  j : Fin H;  b : Fin 2;  u v : Fin (n + 2);  i' : Fin W;  j' : Fin H;  b' : Fin 2
      --> u' v' : Fin (n + 2)
      --> h : (fun z => cover ((n + 2) * W) ((n + 2) * H) ((↑n + 2) * (↑↑z.1.1 + ↑↑z.1.2.1) + ↑↑z.2.1) ((↑n + 2) * (↑↑z.1.1 - ↑↑z.1.2.1 + ↑↑z.1.2.2) + ↑↑z.2.2)) ((i, j, b), u, v) = (fun z => cover ((n + 2) * W) ((n + 2) * H) ((↑n + 2) * (↑↑z.1.1 + ↑↑z.1.2.1) + ↑↑z.2.1) ((↑n + 2) * (↑↑z.1.1 - ↑↑z.1.2.1 + ↑↑z.1.2.2) + ↑↑z.2.2)) ((i', j', b'), u', v')
      --> ⊢ ((i, j, b), u, v) = ((i', j', b'), u', v')
      simp only [cover, Prod.mk.injEq, ZMod.intCast_eq_intCast_iff_dvd_sub, decide_eq_decide] at h
      obtain ⟨⟨⟨p, hp⟩, q, hq⟩, hb⟩ := h
      --> hb : ((↑n + 2) * (↑↑i + ↑↑j) + ↑↑u + ((↑n + 2) * (↑↑i - ↑↑j + ↑↑b) + ↑↑v)) % 2 = 1 ↔ ((↑n + 2) * (↑↑i' + ↑↑j') + ↑↑u' + ((↑n + 2) * (↑↑i' - ↑↑j' + ↑↑b') + ↑↑v')) % 2 = 1
      --> p : ℤ
      --> hp : ((↑n + 2) * (↑↑i' + ↑↑j') + ↑↑u' + ((↑n + 2) * (↑↑i' - ↑↑j' + ↑↑b') + ↑↑v')) / 2 - ((↑n + 2) * (↑↑i + ↑↑j) + ↑↑u + ((↑n + 2) * (↑↑i - ↑↑j + ↑↑b) + ↑↑v)) / 2 = ↑((n + 2) * W) * p
      --> q : ℤ
      --> hq : ((↑n + 2) * (↑↑i' + ↑↑j') + ↑↑u' - ((↑n + 2) * (↑↑i' - ↑↑j' + ↑↑b') + ↑↑v') + 1) / 2 - ((↑n + 2) * (↑↑i + ↑↑j) + ↑↑u - ((↑n + 2) * (↑↑i - ↑↑j + ↑↑b) + ↑↑v) + 1) / 2 = ↑((n + 2) * H) * q
      push_cast [mul_assoc] at hp hq
      --> hp : … = (↑n + 2) * (↑W * p);  hq : … = (↑n + 2) * (↑H * q)
      obtain ⟨h1, rfl⟩ := @digit_inj n (i + j + (W * p + H * q)) (i' + j') u u' (by simp only [mul_add, mul_sub] at *; omega)
      --> h1 : ↑↑i + ↑↑j + (↑W * p + ↑H * q) = ↑↑i' + ↑↑j'
      --> hb : … ↔ ((↑n + 2) * (↑↑i' + ↑↑j') + ↑↑u + …) % 2 = 1
      --> hp : ((↑n + 2) * (↑↑i' + ↑↑j') + ↑↑u + …) / 2 - … = (↑n + 2) * (↑W * p)
      --> hq : ((↑n + 2) * (↑↑i' + ↑↑j') + ↑↑u - … + 1) / 2 - … = (↑n + 2) * (↑H * q)
      --> ⊢ ((i, j, b), u, v) = ((i', j', b'), u, v')
      obtain ⟨h2, rfl⟩ := @digit_inj n (i - j + b + (W * p - H * q)) (i' - j' + b') v v' (by simp only [mul_add, mul_sub] at *; omega)
      --> h2 : ↑↑i - ↑↑j + ↑↑b + (↑W * p - ↑H * q) = ↑↑i' - ↑↑j' + ↑↑b'
      --> hb : … ↔ ((↑n + 2) * (↑↑i' + ↑↑j') + ↑↑u + ((↑n + 2) * (↑↑i' - ↑↑j' + ↑↑b') + ↑↑v)) % 2 = 1
      --> hp : ((↑n + 2) * (↑↑i' + ↑↑j') + ↑↑u + ((↑n + 2) * (↑↑i' - ↑↑j' + ↑↑b') + ↑↑v)) / 2 - … = (↑n + 2) * (↑W * p)
      --> hq : ((↑n + 2) * (↑↑i' + ↑↑j') + ↑↑u - ((↑n + 2) * (↑↑i' - ↑↑j' + ↑↑b') + ↑↑v) + 1) / 2 - … = (↑n + 2) * (↑H * q)
      --> ⊢ ((i, j, b), u, v) = ((i', j', b'), u, v)
      have h3 : W * p = 0 := Int.eq_zero_of_abs_lt_dvd (dvd_mul_right _ _) (abs_lt.2 (by omega))
      have h4 : H * q = 0 := Int.eq_zero_of_abs_lt_dvd (dvd_mul_right _ _) (abs_lt.2 (by omega))
      simp; /-> ⊢ i = i' ∧ j = j' ∧ b = b' -/ omega
  --> key : |log (Z (shift1 ((n + 2) * W) ((n + 2) * H)) (shift2 ((n + 2) * W) ((n + 2) * H))) / ↑(Fintype.card (Spin ((n + 2) * W) ((n + 2) * H))) - (log 2 + ↑(Fintype.card (Fin W × Fin H × Fin 2)) / ↑(Fintype.card (Spin ((n + 2) * W) ((n + 2) * H))) * log (boxZ n))| ≤ 32 * (1 - ↑(Fintype.card (Fin W × Fin H × Fin 2)) / ↑(Fintype.card (Spin ((n + 2) * W) ((n + 2) * H))) * ↑n ^ 2)
  have e1 : (Fintype.card (Spin ((n + 2) * W) ((n + 2) * H)) : ℝ) = 2 * ((n + 2) * W) * ((n + 2) * H) := by simp; /-> ⊢ (↑n + 2) * ↑W * ((↑n + 2) * ↑H) * 2 = 2 * ((↑n + 2) * ↑W) * ((↑n + 2) * ↑H) -/ ring
  have e2 : (Fintype.card (Fin W × Fin H × Fin 2) : ℝ) / (2 * ((n + 2) * W) * ((n + 2) * H)) = (n + 2 : ℝ)⁻¹ ^ 2 := by
    have := NeZero.pos W; have := NeZero.pos H
    --> this✝ : 0 < W;  this : 0 < H
    simp; /-> ⊢ ↑W * (↑H * 2) / (2 * ((↑n + 2) * ↑W) * ((↑n + 2) * ↑H)) = ((↑n + 2) ^ 2)⁻¹ -/ field_simp
  rwa [e1, e2, ← Zd_eq] at key

end
end Lt

end

section -- Fi.Table



/-! `curve t x` is a lower bound on the mean of `f_caught`, if what test t bounds has squared norm x in its units. Here are the steps from one curve to the next. -/
namespace Fi
noncomputable section
open Finset Numerics MeasureTheory Chance Ga Real

variable {t q m v e n : ℕ} {x y z : ℝ}
def curve (t : ℕ) (x : ℝ) := f_look t ⌊x⌋₊
lemma le_notch : n ≤ f_notch m ↔ n < 65536 ∧ f_mark n ≤ m := by unfold f_notch f_mark; /-> ⊢ n ≤ min (min (m / 512) (m / 65536 + 32768)) (65536 - 1) ↔ n < 65536 ∧ max (n * 512) ((n - 32768) * 65536) ≤ m -/ omega
lemma notch_mono (l : autoParam ( min m 2147483647 ≤ n ) _root_.Nat.dfold._auto_1) : f_notch m ≤ f_notch n := by unfold f_notch; /-> ⊢ min (min (m / 512) (m / 65536 + 32768)) (65536 - 1) ≤ min (min (n / 512) (n / 65536 + 32768)) (65536 - 1) -/ omega
def Curve (t : ℕ) := Facts_fine ∧ t < f_tests
lemma signs (f : Facts_fine) (l : q < 5) : 0 < (f_sig q : ℝ) ∧ (f_sig q : ℝ) ≤ 2 ^ 18 := mod_cast Nat.mod_eq_of_lt l ▸ (f.zz q (by omega)).2.imp_right And.left
lemma unshifted (h : Curve t) (r : f_rule (t + 1) % 6 = 0) : f_par t 0 = 0 := ((h.1.zz t (h.2.trans (by decide))).2.2.2.resolve_left h.2.not_ge).neg_resolve_left r
namespace Curve
variable (h : Curve t)
include h
lemma rises (u) : ∃ s ≤ u, f_notch s = f_notch u ∧ f_look t u = f_look t s ∧ f_rises t s = 1 := by
  obtain ⟨a, b⟩ := le_notch.1 (le_refl (f_notch u)); have e := le_antisymm notch_mono (le_notch.2 ⟨a, le_rfl⟩); refine ⟨_, b, e, by simp only [f_look, e], ?_⟩
  --> a : f_notch u < 65536;  b : f_mark (f_notch u) ≤ u;  e : f_notch (f_mark (f_notch u)) = f_notch u
  --> ⊢ f_rises t (f_mark (f_notch u)) = 1
  simpa [Nat.mod_eq_of_lt h.2, Nat.add_mul_div_right _ _ h.2.pos, Nat.div_eq_of_lt h.2] using h.1.curves (t + f_notch u * f_tests) (by nlinarith [h.2])
lemma zero : f_look t 0 = 0 := (ok.1 (h.rises 0).choose_spec.2.2.2).1
lemma mono {s u} (l : autoParam ( min s 2147483647 ≤ u ) _root_.Nat.dfold._auto_1) : f_look t s ≤ f_look t u := by
  induction u using Nat.strong_induction_on with | _ u ih =>
  --> ih : ∀ m < u, min s 2147483647 ≤ m → f_look t s ≤ f_look t m
  obtain ⟨v, a, b, e, r⟩ := h.rises u; by_cases c : v ≤ s; /-> v : ℕ;  a : v ≤ u;  b : f_notch v = f_notch u;  e : f_look t u = f_look t v;  r : f_rises t v = 1;  c : v ≤ s -/ rw [f_look, (notch_mono l).antisymm (b.ge.trans notch_mono), f_look]
  --> v : ℕ;  a : v ≤ u;  b : f_notch v = f_notch u;  e : f_look t u = f_look t v;  r : f_rises t v = 1
  --> c : ¬v ≤ s
  exact e ▸ (ih _ (by omega) (by omega)).trans (ok.1 r).2.1
lemma step : Step (curve t) 65536 := ⟨fun _ _ l => have := Nat.floor_mono l; h.mono, fun x => have ⟨_, _, _, e, r⟩ := h.rises ⌊x⌋₊; e.trans_le (ok.1 r).2.2.1⟩
lemma look (l : m - n ≤ x) : f_look t (m - n) ≤ curve t x := by
  obtain c | c := le_total m n; /-> c : m ≤ n -/ exact h.mono
  --> c : n ≤ m
  have := Nat.le_floor ((Nat.cast_sub c).trans_le l); /-> this : m - n ≤ ⌊x⌋₊ -/ exact h.mono
lemma lt (l : curve t x < f_look t m) : x ≤ m := le_of_not_ge fun c => l.not_ge (h.look (n := 0) (by simpa))
lemma ind (r : f_rule t ≠ 6) (p : 0 ≤ y) (l : ∀ s : ℕ, s ≤ x → f_step (t - 1) s = 1 → f_look t s ≤ y) : curve t x ≤ y := by
  suffices ∀ s ≤ ⌊x⌋₊, f_look t s ≤ y from this _ le_rfl
  --> ⊢ ∀ s ≤ ⌊x⌋₊, ↑(f_look t s) ≤ y
  refine fun s => s.strong_induction_on fun s ih b => ?_
  --> s : ℕ;  ih : ∀ m < s, m ≤ ⌊x⌋₊ → ↑(f_look t m) ≤ y;  b : s ≤ ⌊x⌋₊
  obtain ⟨_ | v, a, -, e, c⟩ := h.rises s <;> rw [e]; /-> a : 0 ≤ s;  e : f_look t s = f_look t 0;  c : f_rises t 0 = 1  ⊢ ↑(f_look t 0) ≤ y -/ rwa [h.zero, Nat.cast_zero]
  --> v : ℕ;  a : v + 1 ≤ s;  e : f_look t s = f_look t (v + 1);  c : f_rises t (v + 1) = 1
  --> ⊢ ↑(f_look t (v + 1)) ≤ y
  obtain c | c := (ok.1 c).2.2.2
  --> c : f_look t (v + 1) = f_look t (v + 1 - 1)
  exacts [by rw [c]; exact ih _ (by omega) (by omega), l _ ((Nat.le_floor_iff' (by omega)).1 (by omega)) (c.resolve_left r)]
lemma mean {lo hi : ℕ} (a : 0 ≤ y) (b : ∀ z ≥ (0 : ℝ), max (lo * z + v) (min (lo * z + q) (hi * z + m)) ≤ y * z + 16777216 * (x + e)) : f_mean t n lo hi q m v e ≤ n * ∫ z, (curve t (y * z ^ 2 + x) : ℝ) ∂γ := by
  refine le_trans ?_ (Step.quantiles (N := (curve t <| y * · + x)) ⟨fun _ _ _ => h.step.1 (by gcongr), fun _ => h.step.2 _⟩ (fun z => f_zz (z * (1024 / n)) / 16777216) fun z l => ?_)
  --> ⊢ ↑(f_mean t n lo hi q m v e) ≤ ↑(∑ z ∈ range n, curve t (y * (↑(f_zz (z * (1024 / n))) / 16777216) + x))
  · simp only [f_mean_eq]; gcongr; apply h.look; push_cast; grw [Nat.cast_div_le]; push_cast; grw [b _ (by positivity)]; /-> b : ∀ z ≥ 0, max (↑lo * z + ↑v) (min (↑lo * z + ↑q) (↑hi * z + ↑m)) ≤ y * z + 16777216 * (x✝ + ↑e);  x : ℕ;  a✝ : x ∈ range n  ⊢ (y * ↑(f_zz (x * (1024 / n))) + 16777216 * (x✝ + ↑e)) / 16777216 - ↑e ≤ y * (↑(f_zz (x * (1024 / n))) / 16777216) + x✝ -/ linarith
  --> z : ℕ;  l : z < n  ⊢ ↑n * erf (√(↑(f_zz (z * (1024 / n))) / 16777216) / √2) ≤ ↑z
  have c := Nat.mul_div_le 1024 n; generalize 1024 / n = k at c
  --> k : ℕ;  c : n * k ≤ 1024  ⊢ ↑n * erf (√(↑(f_zz (z * k)) / 16777216) / √2) ≤ ↑z
  have := (h.1.zz (z * k) (by cases k; simp; nlinarith)).1; rify at c this; /-> c : ↑n * ↑k ≤ 1024;  this : 1024 * erf (√(↑(f_zz (z * k)) / 16777216) / √2) ≤ ↑z * ↑k -/ nlinarith [n.cast_nonneg (α := ℝ), z.cast_nonneg (α := ℝ)]
lemma parabola {lo hi g c sd} (k : f_parabola t q m v e n lo hi g c sd = 1) (p : 0 < q) (a : lo ≤ y) (b : y ≤ hi) (l : y ≤ m) :
    ∃ g ≥ 0, ∃ c, ∀ r, ((v : ℝ) = 0 → 0 ≤ m - y + r) → n + g * (2 * (min y (m - y) * (m - y) + v) + c ^ 2) ≤ ∫ z, (curve t (y * z ^ 2 + (m - y + r) - e) : ℝ) ∂γ + g * (r - c) ^ 2 := by
  obtain ⟨s0, h1, k⟩ := ok.1 k; have h0 := Nat.cast_le.1 (a.trans l)
  --> s0 : 0 < sd;  h1 : hi ≤ m
  --> k : ∀ j < 2 * q + 1, f_band t q lo hi (16777216 * (m - lo + sd * f_knot (j * 512 / q))) (16777216 * (m - hi + sd * f_knot (j * 512 / q))) (if v = 0 then sd * 274877906944 else 0) (sd * 16384 + e) j (131072 * n + g * (2 * (min hi (m - lo) * (m - lo) + v) / sd ^ 2 + 1 + c ^ 2) - g * max (if j = 0 then 0 else f_knot (j * 512 / q) - (16384 + c)) (if j = 2 * q then 0 else 16384 + c - f_knot ((j + 1) * 512 / q)) ^ 2) = 1
  --> h0 : lo ≤ m
  refine ⟨g / 131072 / sd ^ 2, by positivity, c * sd, fun r z => ?_⟩
  --> r : ℝ;  z : ↑v = 0 → 0 ≤ ↑m - y + r
  --> ⊢ ↑n + ↑g / 131072 / ↑sd ^ 2 * (… + (↑c * ↑sd) ^ 2) ≤ … + ↑g / 131072 / ↑sd ^ 2 * (r - ↑c * ↑sd) ^ 2
  obtain ⟨s, rfl⟩ : ∃ s, r = sd * (s - 16384) := ⟨r / sd + 16384, by field⟩
  --> ⊢ … ≤ ∫ (z : ℝ), ↑(curve t (y * z ^ 2 + (↑m - y + ↑sd * (s - 16384)) - ↑e)) ∂γ + ↑g / 131072 / ↑sd ^ 2 * (↑sd * (s - 16384) - ↑c * ↑sd) ^ 2
  obtain ⟨j, u, w, x⟩ := cell (fun j => f_knot ((j + 1) * 512 / q) ≤ s) (2 * q); replace k := k j (by omega)
  --> j : ℕ;  u : j ≤ 2 * q;  w : ∀ i < j, ↑(f_knot ((i + 1) * 512 / q)) ≤ s
  --> x : j = 2 * q ∨ ¬↑(f_knot ((j + 1) * 512 / q)) ≤ s
  --> k : f_band t q lo hi (16777216 * (m - lo + sd * f_knot (j * 512 / q))) (16777216 * (m - hi + sd * f_knot (j * 512 / q))) (if v = 0 then sd * 274877906944 else 0) (sd * 16384 + e) j (131072 * n + g * (2 * (min hi (m - lo) * (m - lo) + v) / sd ^ 2 + 1 + c ^ 2) - g * max (if j = 0 then 0 else f_knot (j * 512 / q) - (16384 + c)) (if j = 2 * q then 0 else 16384 + c - f_knot ((j + 1) * 512 / q)) ^ 2) = 1
  replace w (z : j ≠ 0) : f_knot (j * 512 / q) ≤ s := Nat.sub_one_add_one z ▸ w _ (by omega)
  have S {a b : ℕ} {x : ℝ} (p : 0 ≤ x) (l : a - b ≤ x) : (a - b : ℕ) ≤ x := by obtain c | c := le_total a b <;> simp only [Nat.sub_eq_zero_of_le, Nat.cast_sub, Nat.cast_zero, *]
  generalize B : max (ite (j = 0) 0 _) _ = β at k; generalize C : _ / sd ^ 2 = δ at k
  --> β : ℕ
  --> B : max (if j = 0 then 0 else f_knot (j * 512 / q) - (16384 + c)) (if j = 2 * q then 0 else 16384 + c - f_knot ((j + 1) * 512 / q)) = β
  --> δ : ℕ;  C : 2 * (min hi (m - lo) * (m - lo) + v) / sd ^ 2 = δ
  --> k : f_band t q lo hi … … … (sd * 16384 + e) j (131072 * n + g * (δ + 1 + c ^ 2) - g * β ^ 2) = 1
  have A (_ : j ≠ 0) (n : ℕ) : f_mean t n lo hi (16777216 * (m - lo + sd * f_knot (j * 512 / q))) (16777216 * (m - hi + sd * f_knot (j * 512 / q))) (if v = 0 then sd * 274877906944 else 0)
      (sd * 16384 + e) ≤ n * ∫ z, (curve t (y * z ^ 2 + (m - y + sd * (s - 16384) - e)) : ℝ) ∂γ := by
    refine h.mean (lo.cast_nonneg.trans a) fun u u0 => max_le ?_ ?_ <;> push_cast [h0, h1]
    --> u : ℝ;  u0 : u ≥ 0
    --> ⊢ (↑lo * u + if v = 0 then ↑sd * 274877906944 else 0) ≤ y * u + 16777216 * (↑m - y + ↑sd * (s - 16384) - ↑e + (↑sd * 16384 + ↑e))
    · grw [a]; split; /-> h✝ : v = 0  ⊢ y * u + ↑sd * 274877906944 ≤ y * u + 16777216 * (↑m - y + ↑sd * (s - 16384) - ↑e + (↑sd * 16384 + ↑e)) -/ linarith [z (mod_cast ‹v = 0›)]
      --> h✝ : ¬v = 0  ⊢ y * u + 0 ≤ y * u + 16777216 * (↑m - y + ↑sd * (s - 16384) - ↑e + (↑sd * 16384 + ↑e))
      linarith [mul_nonneg sd.cast_nonneg ((Nat.cast_nonneg _).trans (w ‹_›))]
    --> u : ℝ;  u0 : u ≥ 0
    --> ⊢ min (↑lo * u + 16777216 * (↑m - ↑lo + ↑sd * ↑(f_knot (j * 512 / q)))) (↑hi * u + 16777216 * (↑m - ↑hi + ↑sd * ↑(f_knot (j * 512 / q)))) ≤ y * u + 16777216 * (↑m - y + ↑sd * (s - 16384) - ↑e + (↑sd * 16384 + ↑e))
    grw [w ‹_›]; /-> ⊢ min (↑lo * u + 16777216 * (↑m - ↑lo + ↑sd * s)) (↑hi * u + 16777216 * (↑m - ↑hi + ↑sd * s)) ≤ … -/ exact min_le_iff.2 ((le_total 16777216 u).imp (fun c => by linarith [mul_add_mul_le_mul_add_mul a c]) fun c => by linarith [mul_add_mul_le_mul_add_mul b c])
  replace B : β ≤ |s - (16384 + c)| := by
    rw [← B, Nat.cast_max]; apply max_le <;> split_ifs with z <;> first | simp; done | apply S (abs_nonneg _)
    --> z : ¬j = 0  ⊢ ↑(f_knot (j * 512 / q)) - ↑(16384 + c) ≤ |s - (16384 + ↑c)|
    · grw [w z, ← le_abs_self]; /-> ⊢ s - ↑(16384 + c) ≤ s - (16384 + ↑c) -/ simp
    --> z : ¬j = 2 * q  ⊢ ↑(16384 + c) - ↑(f_knot ((j + 1) * 512 / q)) ≤ |s - (16384 + ↑c)|
    · grw [← le_of_not_ge (x.resolve_left z), ← neg_le_abs]; /-> ⊢ ↑(16384 + c) - s ≤ -(s - (16384 + ↑c)) -/ simp
  replace C : 2 * (min y (m - y) * (m - y) + v) ≤ sd ^ 2 * (δ + 1) := by
    have := (C ▸ Nat.lt_mul_div_succ _ (pow_pos s0 2)).le; rify [h0] at this; grw [← this]; /-> this : 2 * (min (↑hi) (↑m - ↑lo) * (↑m - ↑lo) + ↑v) ≤ ↑sd ^ 2 * (↑δ + 1)  ⊢ 2 * (min y (↑m - y) * (↑m - y) + ↑v) ≤ 2 * (min (↑hi) (↑m - ↑lo) * (↑m - ↑lo) + ↑v) -/ gcongr <;> grind
  grw [C]; simp only [add_sub_assoc (y * _)]; generalize E : integral γ (G := ℝ) _ = I at A ⊢; generalize D : _ - g * β ^ 2 = α at k
  --> I : ℝ;  E : ∫ (z : ℝ), ↑(curve t (y * z ^ 2 + (↑m - y + ↑sd * (s - 16384) - ↑e))) ∂γ = I
  --> A : j ≠ 0 → ∀ (n : ℕ), … ≤ ↑n * I;  α : ℕ;  D : 131072 * n + g * (δ + 1 + c ^ 2) - g * β ^ 2 = α
  --> k : f_band t q lo hi … … … (sd * 16384 + e) j α = 1
  --> ⊢ ↑n + ↑g / 131072 / ↑sd ^ 2 * (↑sd ^ 2 * (↑δ + 1) + (↑c * ↑sd) ^ 2) ≤ I + …
  replace k : α ≤ 131072 * I := by
    obtain rfl | ⟨z, k | k⟩ := ok.1 k; rw [← E, Nat.cast_zero]; /-> D : 131072 * n + g * (δ + 1 + c ^ 2) - g * β ^ 2 = 0;  k : f_band t q lo hi … … … (sd * 16384 + e) j 0 = 1  ⊢ 0 ≤ 131072 * ∫ (z : ℝ), ↑(curve t (y * z ^ 2 + (↑m - y + ↑sd * (s - 16384) - ↑e))) ∂γ -/ positivity
    --> z : j ≠ 0;  k : q * α ≤ 131072 * f_mean t q lo hi … … … (sd * 16384 + e)
    all_goals rify at p; grw [← Nat.cast_le (α := ℝ), Nat.cast_mul 131072, A z] at k; push_cast at k; exact le_of_mul_le_mul_left (by linarith) p
  replace D := Nat.le_add_of_sub_le D.le; rify at D; grw [k, B, sq_abs] at D
  --> D : 131072 * ↑n + ↑g * (↑δ + 1 + ↑c ^ 2) ≤ 131072 * I + ↑g * (s - (16384 + ↑c)) ^ 2
  linear_combination (norm := (apply le_of_eq; field)) D / 131072
end Curve
def shift (t : ℕ) (e : Draw) : ℝ := min (f_par t 0 * f_spread e) (f_par t 1)
@[fun_prop] lemma meas_shift : Measurable (shift t) := by unfold shift f_spread; /-> ⊢ Measurable fun e => min (↑(f_par t 0) * ∑ a ∈ range f_legs, ↑(f_trend a) * (f_gauss (part (part e 1) a) ^ 2 - 1)) ↑(f_par t 1) -/ fun_prop
theorem Curve.probe {ι : Type} [Fintype ι] (H : Curve (t + 1)) (r : f_rule (t + 1) = q) (l : q < 5) (o : q = 1 → f_legs ≤ n) (A : ι → Fin n → ℝ) (p : 0 < y) (e) {f : Draw → ℝ} (I : Integrable f law) (f0 : ∀ d, 0 ≤ f d)
    (L : f_par t 0 = 0 ∨ q = 1 → ∀ d, curve t ((∑ i, (∑ a, A i a * (f_coin d q a - f_h)) ^ 2) / y ^ 2 - shift t d) ≤ f d) :
    curve (t + 1) ((∑ i, ∑ a, A i a ^ 2) / (y / f_sig q) ^ 2 - shift (t + 1) e) ≤ ∫ d, f d ∂law := by
  have h : Curve t := ⟨H.1, Nat.lt_of_succ_lt H.2⟩; obtain ⟨s0, s1⟩ := signs h.1 l
  --> s0 : 0 < ↑(f_sig q);  s1 : ↑(f_sig q) ≤ 2 ^ 18
  refine H.ind (by omega) (integral_nonneg f0) fun s b c => ?_
  --> s : ℕ;  b : ↑s ≤ (∑ i, ∑ a, A i a ^ 2) / (y / ↑(f_sig q)) ^ 2 - shift (t + 1) e
  --> c : f_step (t + 1 - 1) s = 1  ⊢ ↑(f_look (t + 1) s) ≤ ∫ (d : Draw), f d ∂law
  rw [Nat.add_sub_cancel, f_step, r, if_pos l] at c; generalize s / f_par t 3 = k, s / f_par t 4 = ε, f_arc 2 _ _ = Q at c
  --> k ε Q : ℕ;  c : f_probed t s Q k ε (f_moment t 2) (f_curve ((t + 1) * 65536 + f_notch s) % 65536) = 1
  obtain ⟨z, κ, P, w, x, c⟩ := ok.1 c; obtain ⟨Q0, k0, e0⟩ : 0 < Q ∧ 0 < k ∧ 0 < ε := by omega
  --> z : f_par (t + 1) 0 = 0;  κ : f_par t 0 = 0 ∨ f_rule (t + 1) = 1;  P : 0 < min Q (min k ε)
  --> w : f_moment t 1 < s - k
  --> x : 65536 * ↑(s - k) * ↑s / ↑(ε * k) / ↑(3 * f_sig (f_rule (t + 1)) ^ 2) < ↑(f_par t 5)
  --> c : ∀ i < Q, f_parabola t Q (s - k) (f_moment t 2) ε (f_look (t + 1) s + f_par t 5) (f_eig Q (s - k) i) (f_eig Q (s - k) (i + 1)) (f_arc 0 … i ^ 2) (16 * f_arc 1 (f_curve ((t + 1) * 65536 + f_notch s) % 65536) i) (f_sigma (s - k - f_eig Q (s - k) i) (f_eig Q (s - k) (i + 1)) (f_moment t 2)) = 1
  obtain ⟨m, rfl⟩ := Nat.exists_eq_add_of_le' (show k ≤ s by omega); simp only [Nat.add_sub_cancel, r] at w x c; simp [shift, z] at b
  --> m : ℕ
  --> c✝ : f_probed t (m + k) Q k ε (f_moment t 2) (f_curve ((t + 1) * 65536 + f_notch (m + k)) % 65536) = 1
  --> w : f_moment t 1 < m;  x : 65536 * ↑m * ↑(m + k) / ↑(ε * k) / ↑(3 * f_sig q ^ 2) < ↑(f_par t 5)
  --> c : ∀ i < Q, f_parabola t Q m (f_moment t 2) ε (f_look (t + 1) (m + k) + f_par t 5) (f_eig Q m i) (f_eig Q m (i + 1)) (f_arc 0 (f_curve ((t + 1) * 65536 + f_notch (m + k)) % 65536) i ^ 2) (16 * f_arc 1 (f_curve ((t + 1) * 65536 + f_notch (m + k)) % 65536) i) (f_sigma (m - f_eig Q m i) (f_eig Q m (i + 1)) (f_moment t 2)) = 1
  --> b : ↑m + ↑k ≤ (∑ i, ∑ a, A i a ^ 2) / (y / ↑(f_sig q)) ^ 2
  --> ⊢ ↑(f_look (t + 1) (m + k)) ≤ ∫ (d : Draw), f d ∂law
  generalize E : ∑ i, ∑ a, A i a ^ 2 = F at b
  --> F : ℝ;  E : ∑ i, ∑ a, A i a ^ 2 = F;  b : ↑m + ↑k ≤ F / (y / ↑(f_sig q)) ^ 2
  have F0 : 0 < F := (div_pos_iff_of_pos_right (by positivity)).1 (b.trans_lt' (by positivity))
  have D : f_par t 0 = 0 ∨ q = 1 ∧ ∀ f : ℕ → ℝ, ∑ a ∈ range f_legs, f a = ∑ a : Fin n, if a < f_legs then f a else 0 := (r ▸ κ).imp_right fun z => ⟨z, fun f => by
    --> I : Integrable f✝ law;  f0 : ∀ (d : Draw), 0 ≤ f✝ d
    --> L : f_par t 0 = 0 ∨ q = 1 → ∀ (d : Draw), … ≤ f✝ d;  z : q = 1;  f : ℕ → ℝ
    --> ⊢ ∑ a ∈ range f_legs, f a = ∑ a, if ↑a < f_legs then f ↑a else 0
    rw [← sum_range (fun a => if a < f_legs then f a else 0), ← sum_filter]; congr 1; ext; have := o z; simp; /-> this : f_legs ≤ n  ⊢ a✝ < f_legs → a✝ < n -/ omega⟩
  have W : Weight (fun a : Fin n => if a < f_legs then f_par t 0 * f_trend a else 0) m (f_moment t 2) := by
    unfold f_moment at *; rify at w; clear c; /-> c : f_probed t (m + k) Q k ε (∑ a ∈ range f_legs, (f_par t 0 * f_trend a) ^ 2) … = 1;  w : ∑ x ∈ range f_legs, (↑(f_par t 0) * ↑(f_trend x)) ^ 1 < ↑m  ⊢ Weight … ↑m ↑(∑ a ∈ range f_legs, (f_par t 0 * f_trend a) ^ 2) -/ obtain z | ⟨-, z⟩ := D <;> exact ⟨fun _ => by positivity, by simpa [z] using w, by simp [z]⟩
  refine (h.step.round W (e := ε) (k := k) (s := (f_sig q : ℝ)⁻¹ ^ 2) (fun y a b => ?_) (noise s0 s1) (by positivity) (by positivity) (by positivity) (A · · / √F)
    (by simp [div_pow, ← sum_div, E, F0.le, F0.ne'])).trans ?_
  --> p : 0 < y✝;  L : f_par t 0 = 0 ∨ q = 1 → ∀ (d : Draw), ↑(curve t (… / y✝ ^ 2 - shift t d)) ≤ f d
  --> b✝ : ↑m + ↑k ≤ F / (y✝ / ↑(f_sig q)) ^ 2;  a : 0 ≤ y;  b : y ≤ ↑m
  --> ⊢ ∃ g ≥ 0, ∃ c, ∀ (r : ℝ), (↑(f_moment t 2) = 0 → 0 ≤ ↑m - y + r) → ↑(f_look (t + 1) (m + k)) + ↑65536 * (↑m * (↑m + ↑k)) / (↑ε * ↑k) * ((↑(f_sig q))⁻¹ ^ 2 / 3) + g * (2 * (min y (↑m - y) * (↑m - y) + ↑(f_moment t 2)) + c ^ 2) ≤ ∫ (z : ℝ), ↑((fun x => curve t (x - ↑ε)) (y * z ^ 2 + (↑m - y + r))) ∂γ + g * (r - c) ^ 2
  · obtain ⟨i, u, v, w⟩ := cell (fun i => f_eig Q m (i + 1) ≤ y) (Q - 1)
    --> i : ℕ;  u : i ≤ Q - 1;  v : ∀ i_1 < i, ↑(f_eig Q m (i_1 + 1)) ≤ y
    --> w : i = Q - 1 ∨ ¬↑(f_eig Q m (i + 1)) ≤ y
    peel h.parabola (c i (by omega)) Q0 (by cases i; simpa [f_eig, Q0]; exact v _ (by omega)) (w.elim (fun _ => by rwa [f_eig, if_neg (by omega)]) le_of_not_ge) b
    --> p✝ : g✝ ≥ 0;  a✝ : ↑(f_moment t 2) = 0 → 0 ≤ ↑m - y + r✝
    --> this : ↑(f_look (t + 1) (m + k) + f_par t 5) + g✝ * (2 * (min y (↑m - y) * (↑m - y) + ↑(f_moment t 2)) + c✝ ^ 2) ≤ ∫ (z : ℝ), ↑(curve t (y * z ^ 2 + (↑m - y + r✝) - ↑ε)) ∂γ + g✝ * (r✝ - c✝) ^ 2
    --> ⊢ … + g✝ * (… + c✝ ^ 2) ≤ ∫ (z : ℝ), ↑((fun x => curve t (x - ↑ε)) (y * z ^ 2 + (↑m - y + r✝))) ∂γ + g✝ * (r✝ - c✝) ^ 2
    grw [← this, Nat.cast_add, ← x]; push_cast; apply le_of_eq; /-> ⊢ ↑(f_look (t + 1) (m + k)) + 65536 * (↑m * (↑m + ↑k)) / (↑ε * ↑k) * ((↑(f_sig q))⁻¹ ^ 2 / 3) + … = ↑(f_look (t + 1) (m + k)) + 65536 * ↑m * (↑m + ↑k) / (↑ε * ↑k) / (3 * ↑(f_sig q) ^ 2) + g✝ * (2 * (min y (↑m - y) * (↑m - y) + ↑(f_moment t 2)) + c✝ ^ 2) -/ ring
  --> ⊢ ∫ (x : Fin n → ℝ), ↑(curve t ((↑m + ↑k) * ∑ i, (∑ a, A i a / √F * (x a + √((↑(f_sig q))⁻¹ ^ 2) * (↑(f_round (↑(f_sig q) * x a)) - ↑f_h - ↑(f_sig q) * x a))) ^ 2 - ∑ a, (if ↑a < f_legs then ↑(f_par t 0) * ↑(f_trend ↑a) else 0) * (x a ^ 2 - 1))) ∂Γ n ≤ ∫ (d : Draw), f d ∂law
  rw [← (law_probe q n).integral_comp (Integrable.aestronglyMeasurable (by exact h.step.int))]
  --> ⊢ ∫ (x : Draw), ((fun x => …) ∘ fun d a => f_gauss (part (part d q) ↑a)) x ∂law ≤ ∫ (d : Draw), f d ∂law
  refine integral_mono_of_nonneg (.of_forall (by simp)) I (.of_forall fun d => (L (r ▸ κ) d).trans' <| Nat.cast_le.2 (h.step.1 (sub_le_sub ?_ ((min_le_left ..).trans ?_))))
  --> d : Draw
  --> ⊢ (↑m + ↑k) * ∑ i, (∑ a, A i a / √F * ((fun d a => f_gauss (part (part d q) ↑a)) d a + √((↑(f_sig q))⁻¹ ^ 2) * (↑(f_round (↑(f_sig q) * (fun d a => f_gauss (part (part d q) ↑a)) d a)) - ↑f_h - ↑(f_sig q) * (fun d a => f_gauss (part (part d q) ↑a)) d a))) ^ 2 ≤ (∑ i, (∑ a, A i a * (↑(f_coin d q ↑a) - ↑f_h)) ^ 2) / y ^ 2
  · grw [b, Finset.mul_sum, sum_div]; gcongr ∑ i, ?_ with i
    --> i : ι;  a✝ : i ∈ univ  ⊢ F / (y / ↑(f_sig q)) ^ 2 * … ≤ … / y ^ 2
    rw [show ∑ a, A i a / √F * _ = (∑ a, A i a * (f_coin d q a - f_h)) / (√F * f_sig q) by rw [sum_div, sqrt_sq (by positivity)]; congr! 1; unfold f_coin; /-> x✝ : Fin n;  a✝ : x✝ ∈ univ  ⊢ A i x✝ / √F * (… d x✝ + (↑(f_sig q))⁻¹ * (↑(f_round (↑(f_sig q) * … d x✝)) - ↑f_h - ↑(f_sig q) * … d x✝)) = A i x✝ * (↑(f_round (↑(f_sig q) * f_gauss (part (part d q) ↑x✝))) - ↑f_h) / (√F * ↑(f_sig q)) -/ field]
    --> ⊢ F / (y / ↑(f_sig q)) ^ 2 * (… / (√F * ↑(f_sig q))) ^ 2 ≤ (∑ a, A i a * (↑(f_coin d q ↑a) - ↑f_h)) ^ 2 / y ^ 2
    simp only [div_pow, mul_pow, sq_sqrt F0.le]; apply le_of_eq; /-> ⊢ F / (y ^ 2 / ↑(f_sig q) ^ 2) * (… / (F * ↑(f_sig q) ^ 2)) = (∑ a, A i a * (↑(f_coin d q ↑a) - ↑f_h)) ^ 2 / y ^ 2 -/ field
  --> d : Draw
  --> ⊢ ↑(f_par t 0) * f_spread d ≤ ∑ a, … * ((fun d a => f_gauss (part (part d q) ↑a)) d a ^ 2 - 1)
  · obtain z | ⟨rfl, z⟩ := D <;> simp [z, f_spread, Finset.mul_sum, mul_assoc]
lemma or_mono (a : m ≤ n) (b : v ≤ e) : f_or m v ≤ f_or n e := by unfold f_or; /-> ⊢ 65536 - (65536 - m) * (65536 - v) / 65536 ≤ 65536 - (65536 - n) * (65536 - e) / 65536 -/ gcongr
lemma or_real (a : m ≤ 65536) (b : n ≤ 65536) : (m + (1 - m / 65536) * n : ℝ) ∈ Set.Icc (f_or m n - 1 : ℝ) (f_or m n) := by
  have := Nat.mul_le_mul (Nat.sub_le 65536 m) (Nat.sub_le 65536 n)
  --> this : (65536 - m) * (65536 - n) ≤ 65536 * 65536
  have : 65536 * 65536 ≤ 65536 * f_or m n + (65536 - m) * (65536 - n) ∧ 65536 * f_or m n + (65536 - m) * (65536 - n) ≤ 65536 * 65537 := by unfold f_or; /-> ⊢ 65536 * 65536 ≤ 65536 * (65536 - (65536 - m) * (65536 - n) / 65536) + (65536 - m) * (65536 - n) ∧ 65536 * (65536 - (65536 - m) * (65536 - n) / 65536) + (65536 - m) * (65536 - n) ≤ 65536 * 65537 -/ omega
  rify [a, b] at this; /-> this : 65536 * 65536 ≤ 65536 * ↑(f_or m n) + (65536 - ↑m) * (65536 - ↑n) ∧ 65536 * ↑(f_or m n) + (65536 - ↑m) * (65536 - ↑n) ≤ 65536 * 65537 -/ constructor <;> linarith
lemma max_le_or (a : m ≤ 65536) (b : n ≤ 65536) : max m n ≤ f_or m n := by
  have := Nat.mul_le_mul_left (65536 - m) (Nat.sub_le 65536 n); have := Nat.mul_le_mul_right (65536 - n) (Nat.sub_le 65536 m); unfold f_or; /-> this✝ : (65536 - m) * (65536 - n) ≤ (65536 - m) * 65536;  this : (65536 - m) * (65536 - n) ≤ 65536 * (65536 - n)  ⊢ max m n ≤ 65536 - (65536 - m) * (65536 - n) / 65536 -/ omega
def joint (r m n : ℕ) := if r = 5 then max m n else f_or m n - 1
theorem Curve.add {a b : ℝ} (H : Curve (t + 1)) (g : Curve (f_job (t + 1))) (r : f_rule (t + 1) = 5 ∨ f_rule (t + 1) = 7) (a0 : 0 < a) (b0 : 0 < b) (x0 : 0 ≤ x) (y0 : 0 ≤ y) (l : z ≤ (a * x + b * y) ^ 2) (e) :
    curve (t + 1) (z / f_join t a b ^ 2 - shift (t + 1) e) ≤ joint (f_rule (t + 1)) (curve t (x ^ 2 - shift t e)) (curve (f_job (t + 1)) (y ^ 2 - shift (f_job (t + 1)) e)) := by
  have h : Curve t := ⟨H.1, Nat.lt_of_succ_lt H.2⟩
  refine (Nat.cast_le (α := ℝ)).1 (H.ind (by omega) (by positivity) fun s u c => Nat.cast_le.2 ?_)
  --> s : ℕ;  u : ↑s ≤ z / f_join t a b ^ 2 - shift (t + 1) e;  c : f_step (t + 1 - 1) s = 1
  --> ⊢ f_look (t + 1) s ≤ …
  rw [Nat.add_sub_cancel, f_step, if_neg (by omega)] at c; generalize f_reach t _ _ _ = i, f_reach (f_job _) _ _ _ = j at c
  --> i j : ℕ;  c : f_added t s (f_job (t + 1)) i j = 1
  obtain ⟨k, m, o, v⟩ := ok.1 c; rw [show shift (f_job (t + 1)) e = 0 by simp [shift, o], sub_zero]
  --> k : f_par (t + 1) 0 = f_par t 0;  m : f_par (t + 1) 1 = f_par t 1;  o : f_par (f_job (t + 1)) 0 = 0
  --> v : f_rule (t + 1) = 5 ∧ f_look (t + 1) s ≤ min (f_look t i) (f_look (f_job (t + 1)) j) ∧ f_apart t s i j = 1 ∨ f_rule (t + 1) ≠ 5 ∧ ∀ i < 257, f_pays t s (f_job (t + 1)) i (if i < 256 then f_other t s (f_stair t (i + 1)) else 0) = 1
  --> ⊢ f_look (t + 1) s ≤ joint (f_rule (t + 1)) (curve t (x ^ 2 - shift t e)) (curve (f_job (t + 1)) (y ^ 2))
  have L {t m : ℕ} {x : ℝ} (h : Curve t) (l : m ≤ x) : f_look t m ≤ curve t x := h.look (n := 0) (by simpa)
  suffices S : ∀ {i j}, f_apart t s i j = 1 → i ≤ x ^ 2 - shift t e ∨ j ≤ y ^ 2 by
    --> S : ∀ {i j : ℕ}, f_apart t s i j = 1 → ↑i ≤ x ^ 2 - shift t e ∨ ↑j ≤ y ^ 2
    obtain ⟨r, v, w⟩ | ⟨r, v⟩ := v <;> simp only [joint, r, reduceIte]; have := (S w).imp (L h) (L g); /-> r : f_rule (t + 1) = 5;  v : f_look (t + 1) s ≤ min (f_look t i) (f_look (f_job (t + 1)) j);  w : f_apart t s i j = 1;  this : f_look t i ≤ curve t (x ^ 2 - shift t e) ∨ f_look (f_job (t + 1)) j ≤ curve (f_job (t + 1)) (y ^ 2)  ⊢ f_look (t + 1) s ≤ max (curve t (x ^ 2 - shift t e)) (curve (f_job (t + 1)) (y ^ 2)) -/ omega
    --> r : f_rule (t + 1) ≠ 5
    --> v : ∀ i < 257, f_pays t s (f_job (t + 1)) i (if i < 256 then f_other t s (f_stair t (i + 1)) else 0) = 1
    --> ⊢ f_look (t + 1) s ≤ f_or (curve t (x ^ 2 - shift t e)) (curve (f_job (t + 1)) (y ^ 2)) - 1
    obtain ⟨i, l, p, q⟩ := cell (fun i => f_stair t (i + 1) ≤ x ^ 2 - shift t e) 256; obtain ⟨v, w⟩ := ok.1 (v i (by omega))
    --> c : f_added t s (f_job (t + 1)) i✝ j = 1;  l : i ≤ 256
    --> p : ∀ i_1 < i, ↑(f_stair t (i_1 + 1)) ≤ x ^ 2 - shift t e
    --> q : i = 256 ∨ ¬↑(f_stair t (i + 1)) ≤ x ^ 2 - shift t e
    --> v : f_look (t + 1) s < f_or (f_look t (f_stair t i)) (f_look (f_job (t + 1)) …)
    --> w : (if i < 256 then f_other t s (f_stair t (i + 1)) else 0) = 0 ∨ i < 256 ∧ f_apart t s (f_stair t (i + 1)) (if i < 256 then f_other t s (f_stair t (i + 1)) else 0) = 1
    refine Nat.le_sub_one_of_lt (v.trans_le (or_mono ?_ ?_))
    --> ⊢ f_look t (f_stair t i) ≤ curve t (x ^ 2 - shift t e)
    · cases i; simp [f_stair, h.zero]; exact L h (p _ (by simp))
    --> ⊢ f_look (f_job (t + 1)) (if i < 256 then f_other t s (f_stair t (i + 1)) else 0) ≤ curve (f_job (t + 1)) (y ^ 2)
    · obtain w | ⟨l, w⟩ := w; simp [w, g.zero]; /-> l : i < 256;  w : f_apart t s (f_stair t (i + 1)) (if i < 256 then f_other t s (f_stair t (i + 1)) else 0) = 1 -/ exact L g ((S w).resolve_left (q.resolve_left l.ne))
  intro i j w; replace w := ok.1 w; by_contra! p; obtain ⟨p, q⟩ := p; clear v
  --> c : f_added t s (f_job (t + 1)) i✝ j✝ = 1
  --> w : (√↑(i + f_par t 1) + √↑j / rexp (f_ratio t)) ^ 2 ≤ ↑(s + f_par t 1);  p : x ^ 2 - shift t e < ↑i
  --> q : y ^ 2 < ↑j  ⊢ False
  have S : shift t e ≤ f_par t 1 := min_le_right ..
  have A : a ≤ f_join t a b := le_max_left ..; have B : b ≤ f_join t a b / _ := (le_div_iff₀' (exp_pos _)).2 (le_max_right ..); generalize f_join t a b = c at *
  --> c : ℝ;  u : ↑s ≤ z / c ^ 2 - shift (t + 1) e;  A : a ≤ c;  B : b ≤ c / rexp (f_ratio t)
  have c0 := a0.trans_le A; rw [shift, k, m, ← shift] at u; push_cast at w
  --> u : ↑s ≤ z / c ^ 2 - shift t e;  c0 : 0 < c
  --> w : (√(↑i + ↑(f_par t 1)) + √↑j / rexp (f_ratio t)) ^ 2 ≤ ↑s + ↑(f_par t 1)
  have : z / c ^ 2 ≤ (x + y / exp (f_ratio t)) ^ 2 := by grw [l, A, B]; apply le_of_eq; /-> ⊢ (c * x + c / rexp (f_ratio t) * y) ^ 2 / c ^ 2 = (x + y / rexp (f_ratio t)) ^ 2 -/ field
  rw [add_sq] at this w; rw [sq_sqrt (by positivity)] at w
  --> w : ↑i + ↑(f_par t 1) + 2 * √(↑i + ↑(f_par t 1)) * (√↑j / rexp (f_ratio t)) + (√↑j / rexp (f_ratio t)) ^ 2 ≤ ↑s + ↑(f_par t 1)
  --> this : z / c ^ 2 ≤ x ^ 2 + 2 * x * (y / rexp (f_ratio t)) + (y / rexp (f_ratio t)) ^ 2
  nth_grw 2 [le_sqrt_of_sq_le (show x ^ 2 ≤ i + f_par t 1 by linarith)] at this; grw [le_sqrt_of_sq_le q.le] at this; /-> this : z / c ^ 2 ≤ x ^ 2 + 2 * √(↑i + ↑(f_par t 1)) * (√↑j / rexp (f_ratio t)) + (√↑j / rexp (f_ratio t)) ^ 2 -/ linarith
end
end Fi

end

section -- Mx.Hardy

/-! Hardy's inequality on `[-1, 1]` for the weights `exp (-10 t² + b t)`. -/
namespace Mx
noncomputable section
open Real Set

/-- The mass that the walls provably generate. -/
def mass : ℝ := 0.00295

lemma int_le_sub {F g : ℝ → ℝ} {a b : ℝ} (hab : a ≤ b) (hg : ContinuousOn g (Icc a b))
    (h : ∀ t ∈ Icc a b, ∃ d, HasDerivAt F d t ∧ g t ≤ d) : ∫ t in a..b, g t ≤ F b - F a := by
  choose! d hd hle using h
  --> d : ℝ → ℝ;  hd : ∀ t ∈ Icc a b, HasDerivAt F (d t) t;  hle : ∀ t ∈ Icc a b, g t ≤ d t
  exact intervalIntegral.integral_le_sub_of_hasDeriv_right_of_le hab
    (fun t ht => (hd t ht).continuousAt.continuousWithinAt)
    (fun t ht => (hd t (Ioo_subset_Icc_self ht)).hasDerivWithinAt) hg.integrableOn_Icc
    fun t ht => hle t (Ioo_subset_Icc_self ht)

lemma hasDerivAt_prim {f : ℝ → ℝ} (hf : Continuous f) (a t : ℝ) :
    HasDerivAt (fun s => ∫ x in a..s, f x) (f t) t := (hf.integral_hasStrictDerivAt a t).hasDerivAt

lemma cont_of_deriv {f f' : ℝ → ℝ} (h : ∀ t, HasDerivAt f (f' t) t) : Continuous f :=
  continuous_iff_continuousAt.2 fun t => (h t).continuousAt

lemma hasDerivAt_gauss (s : ℝ) : HasDerivAt (fun s => exp (10 * s ^ 2)) (20 * s * exp (10 * s ^ 2)) s :=
  ((hasDerivAt_pow 2 s).const_mul 10).exp.congr_deriv (by simp; /-> ⊢ rexp (10 * s ^ 2) * (10 * (2 * s)) = 20 * s * rexp (10 * s ^ 2) -/ ring)

def flux (s : ℝ) : ℝ := exp (10 * s ^ 2) * ∫ x in -1.05..s, exp (-10 * x ^ 2)
def prof (s : ℝ) : ℝ := ∫ x in -1.05..s, flux x

lemma flux_deriv (s : ℝ) : HasDerivAt flux (20 * s * flux s + 1) s := by
  refine ((hasDerivAt_gauss s).mul (hasDerivAt_prim (by fun_prop) _ s)).congr_deriv ?_
  --> ⊢ (20 * s * rexp (10 * s ^ 2) * ∫ (x : ℝ) in -1.05..s, rexp (-10 * x ^ 2)) + rexp (10 * s ^ 2) * rexp (-10 * s ^ 2) = 20 * s * flux s + 1
  rw [← exp_add]; /-> ⊢ … + rexp (10 * s ^ 2 + -10 * s ^ 2) = 20 * s * flux s + 1 -/ simp [flux, mul_assoc]

lemma flux_cont : Continuous flux := cont_of_deriv flux_deriv
lemma prof_deriv (s : ℝ) : HasDerivAt prof (flux s) s := hasDerivAt_prim flux_cont _ s
lemma flux_nonneg {s : ℝ} (h : -1.05 ≤ s) : 0 ≤ flux s :=
  mul_nonneg (exp_nonneg _) (intervalIntegral.integral_nonneg h fun _ _ => exp_nonneg _)
lemma prof_nonneg {s : ℝ} (h : -1.05 ≤ s) : 0 ≤ prof s :=
  intervalIntegral.integral_nonneg h fun _ hx => flux_nonneg hx.1

lemma le_of_deriv {F : ℝ → ℝ} {a b : ℝ} (hab : a ≤ b)
    (h : ∀ t ∈ Icc a b, ∃ d, HasDerivAt F d t ∧ 0 ≤ d) : F a ≤ F b := by
  simpa using int_le_sub hab continuousOn_const h

lemma prof_neg {s : ℝ} (h : -1.05 ≤ s) (h0 : s ≤ 0) : prof s ≤ 1.11 := by
  have := le_of_deriv (F := fun t => t * 1.05 - prof t) h fun t ht =>
    ⟨_, (hasDerivAt_mul_const _).sub (prof_deriv t), by
      --> t : ℝ;  ht : t ∈ Icc (-1.05) s  ⊢ 0 ≤ 1.05 - flux t
      have : flux t ≤ ∫ _ in -1.05..t, 1 := by
        rw [flux, ← intervalIntegral.integral_const_mul]
        --> ⊢ ∫ (x : ℝ) in -1.05..t, rexp (10 * t ^ 2) * rexp (-10 * x ^ 2) ≤ ∫ (x : ℝ) in -1.05..t, 1
        refine intervalIntegral.integral_mono_on ht.1 (Continuous.intervalIntegrable (by fun_prop) ..)
          (by simp) fun x hx => ?_
        --> x : ℝ;  hx : x ∈ Icc (-1.05) t  ⊢ rexp (10 * t ^ 2) * rexp (-10 * x ^ 2) ≤ 1
        rw [← exp_add, exp_le_one_iff]; /-> ⊢ 10 * t ^ 2 + -10 * x ^ 2 ≤ 0 -/ nlinarith [hx.2, ht.2]
      --> this : flux t ≤ ∫ (x : ℝ) in -1.05..t, 1
      simp at this; /-> this : flux t ≤ t + 1.05 -/ linarith [ht.2]⟩
  --> this : -1.05 * 1.05 - prof (-1.05) ≤ s * 1.05 - prof s
  have e : prof (-1.05) = 0 := by simp [prof]
  linarith

lemma flux_le {s : ℝ} (h : -1.05 ≤ s) : flux s ≤ exp (10 * s ^ 2) * 0.5606 := by
  refine mul_le_mul_of_nonneg_left ?_ (exp_nonneg _)
  --> ⊢ ∫ (x : ℝ) in -1.05..s, rexp (-10 * x ^ 2) ≤ 0.5606
  rw [intervalIntegral.integral_of_le h]
  --> ⊢ ∫ (x : ℝ) in Ioc (-1.05) s, rexp (-10 * x ^ 2) ∂MeasureTheory.volume ≤ 0.5606
  refine (MeasureTheory.setIntegral_le_integral (integrable_exp_neg_mul_sq (by norm_num))
    (.of_forall fun _ => exp_nonneg _)).trans ?_
  --> ⊢ ∫ (x : ℝ), rexp (-10 * x ^ 2) ≤ 0.5606
  rw [integral_gaussian, sqrt_le_left (by norm_num)]; /-> ⊢ π / 10 ≤ 0.5606 ^ 2 -/ linarith [pi_lt_d4]

lemma dawson {t : ℝ} (h0 : 0 ≤ t) :
    (1 + 0.3601 - 0.2988 * t - 20 * t * (0.2641 - 0.3601 * t + 0.1494 * t ^ 2)) * exp (10 * t ^ 2) ≤ 16.7 := by
  rcases le_total t 0.5 with h | h
  --> h : t ≤ 0.5
  · have e : exp (10 * t ^ 2) ≤ 12.2 := by
      refine le_of_pow_le_pow_left₀ two_ne_zero (by norm_num) ?_
      --> ⊢ rexp (10 * t ^ 2) ^ 2 ≤ 12.2 ^ 2
      calc _ ≤ exp 1 ^ 5 := by rw [← exp_nat_mul, ← exp_nat_mul]; /-> ⊢ rexp (↑2 * (10 * t ^ 2)) ≤ rexp (↑5 * 1) -/ exact exp_le_exp.2 (by push_cast; /-> ⊢ 2 * (10 * t ^ 2) ≤ 5 * 1 -/ nlinarith)
        _ ≤ _ := by grw [exp_one_lt_d9]; /-> ⊢ 2.7182818286 ^ 5 ≤ 12.2 ^ 2 -/ norm_num
    refine (mul_le_mul (b := 1.361) ?_ e (exp_nonneg _) (by norm_num)).trans (by norm_num)
    --> ⊢ 1 + 0.3601 - 0.2988 * t - 20 * t * (0.2641 - 0.3601 * t + 0.1494 * t ^ 2) ≤ 1.361
    nlinarith [pow_nonneg h0 3]
  --> h : 0.5 ≤ t
  · refine (mul_nonpos_of_nonpos_of_nonneg ?_ (exp_nonneg _)).trans (by norm_num)
    --> ⊢ 1 + 0.3601 - 0.2988 * t - 20 * t * (0.2641 - 0.3601 * t + 0.1494 * t ^ 2) ≤ 0
    nlinarith [mul_nonneg (sub_nonneg.2 h) (sq_nonneg (t - 0.956)), sq_nonneg (t - 0.956),
      mul_nonneg (sub_nonneg.2 h) (sq_nonneg (t - 0.954)), sq_nonneg (t - 1.2), sq_nonneg (t - 0.7)]

lemma prof_pos {s b : ℝ} (h0 : 0 ≤ s) (hs : s ≤ 1 - b / 20) (hb : -1 ≤ b) (hb' : b ≤ 1) :
    (1 + b) * (prof s - 1.11) ≤ 674 := by
  obtain ⟨x, rfl⟩ : ∃ x, b = 20 - 20 * x := ⟨1 - b / 20, by ring⟩
  --> ⊢ (1 + (20 - 20 * x)) * (prof s - 1.11) ≤ 674
  have h1 : prof s ≤ prof x := le_of_deriv (by linarith) fun t ht =>
    ⟨_, prof_deriv t, flux_nonneg (by linarith [ht.1])⟩
  have h2 := le_of_deriv (a := 0) (b := x) (F := fun t =>
      0.5606 * (t * 16.7 + (0.2641 - t * 0.3601 + 0.1494 * t ^ 2) * exp (10 * t ^ 2)) - prof t) (by linarith)
    fun t ht => ⟨_, (((hasDerivAt_mul_const _).fun_add ((((hasDerivAt_mul_const _).const_sub _).fun_add
      ((hasDerivAt_pow 2 t).const_mul _)).fun_mul (hasDerivAt_gauss t))).const_mul _).sub (prof_deriv t), by
      --> t : ℝ;  ht : t ∈ Icc 0 x
      --> ⊢ 0 ≤ 0.5606 * (16.7 + ((-0.3601 + 0.1494 * (↑2 * t ^ (2 - 1))) * rexp (10 * t ^ 2) + (0.2641 - t * 0.3601 + 0.1494 * t ^ 2) * (20 * t * rexp (10 * t ^ 2)))) - flux t
      have := flux_le (s := t) (by linarith [ht.1])
      --> this : flux t ≤ rexp (10 * t ^ 2) * 0.5606
      push_cast; /-> ⊢ 0 ≤ 0.5606 * (16.7 + ((-0.3601 + 0.1494 * (2 * t ^ 1)) * rexp (10 * t ^ 2) + …)) - flux t -/ linarith [dawson ht.1]⟩
  --> h2 : 0.5606 * (0 * 16.7 + (0.2641 - 0 * 0.3601 + 0.1494 * 0 ^ 2) * rexp (10 * 0 ^ 2)) - prof 0 ≤ 0.5606 * (x * 16.7 + (0.2641 - x * 0.3601 + 0.1494 * x ^ 2) * rexp (10 * x ^ 2)) - prof x
  have h3 := prof_neg (s := 0) (by norm_num) le_rfl
  --> h3 : prof 0 ≤ 1.11
  have hq : 0 < 6 - 5 * x ^ 2 := by nlinarith
  have h4 : exp (10 * x ^ 2) * (6 - 5 * x ^ 2) ^ 2 ≤ 22027 := calc
    _ ≤ exp (10 * x ^ 2) * exp (5 - 5 * x ^ 2) ^ 2 := by gcongr; /-> ⊢ 6 - 5 * x ^ 2 ≤ rexp (5 - 5 * x ^ 2) -/ linarith [add_one_le_exp (5 - 5 * x ^ 2)]
    _ = exp 1 ^ 10 := by simp only [← exp_nat_mul, ← exp_add]; congr 1; push_cast; /-> ⊢ 10 * x ^ 2 + 2 * (5 - 5 * x ^ 2) = 10 * 1 -/ ring
    _ ≤ _ := by grw [exp_one_lt_d9]; /-> ⊢ 2.7182818286 ^ 10 ≤ 22027 -/ norm_num
  have u : 0 ≤ 21 - 20 * x := by linarith
  have v : 0 ≤ 20 * x - 19 := by linarith
  have k : 0 ≤ 0.2641 - x * 0.3601 + 0.1494 * x ^ 2 := by nlinarith
  have h5 : (21 - 20 * x) * (x * 16.7 + (0.2641 - x * 0.3601 + 0.1494 * x ^ 2) * exp (10 * x ^ 2)) ≤ 1202 := by
    refine le_of_mul_le_mul_right ?_ (pow_pos hq 2)
    --> ⊢ … * (6 - 5 * x ^ 2) ^ 2 ≤ 1202 * (6 - 5 * x ^ 2) ^ 2
    have m (i j : ℕ) : 0 ≤ (21 - 20 * x) ^ i * (20 * x - 19) ^ j := by positivity
    have n (i j : ℕ) := mul_nonneg (m i j) (sq_nonneg (x - 0.99))
    --> n : ∀ (i j : ℕ), 0 ≤ (21 - 20 * x) ^ i * (20 * x - 19) ^ j * (x - 0.99) ^ 2
    have := mul_le_mul_of_nonneg_left h4 (mul_nonneg u k)
    --> this : (21 - 20 * x) * (0.2641 - x * 0.3601 + 0.1494 * x ^ 2) * (rexp (10 * x ^ 2) * (6 - 5 * x ^ 2) ^ 2) ≤ (21 - 20 * x) * (0.2641 - x * 0.3601 + 0.1494 * x ^ 2) * 22027
    norm_num at this ⊢
    --> this : (21 - 20 * x) * (2641 / 10000 - x * (3601 / 10000) + 747 / 5000 * x ^ 2) * … ≤ (21 - 20 * x) * (2641 / 10000 - x * (3601 / 10000) + 747 / 5000 * x ^ 2) * 22027
    --> ⊢ (21 - 20 * x) * (x * (167 / 10) + (2641 / 10000 - x * (3601 / 10000) + 747 / 5000 * x ^ 2) * rexp (10 * x ^ 2)) * (6 - 5 * x ^ 2) ^ 2 ≤ 1202 * (6 - 5 * x ^ 2) ^ 2
    linarith [n 4 0, n 3 1, n 2 2, n 1 3, n 0 4, sq_nonneg (x - 0.985)]
  have h6 : prof s - 1.11 ≤ 0.5606 * (x * 16.7 + (0.2641 - x * 0.3601 + 0.1494 * x ^ 2) * exp (10 * x ^ 2)) := by
    norm_num at h2 h3 ⊢; /-> h2 : 7402723 / 50000000 ≤ 2803 / 5000 * (x * (167 / 10) + (2641 / 10000 - x * (3601 / 10000) + 747 / 5000 * x ^ 2) * rexp (10 * x ^ 2)) - prof x + prof 0;  h3 : prof 0 ≤ 111 / 100  ⊢ prof s ≤ 2803 / 5000 * (x * (167 / 10) + (2641 / 10000 - x * (3601 / 10000) + 747 / 5000 * x ^ 2) * rexp (10 * x ^ 2)) + 111 / 100 -/ linarith
  linarith [mul_le_mul_of_nonneg_left h6 u]

lemma exists_supersolution (b : ℝ) : ∃ g g1 g2 : ℝ → ℝ, (∀ t, HasDerivAt g (g1 t) t) ∧
    (∀ t, HasDerivAt g1 (g2 t) t) ∧ ∀ t ∈ Icc (-1) 1, 0 < g t ∧ mass * g t ≤ (20 * t - b) * g1 t - g2 t := by
  obtain ⟨a, a0, a1, ha, ha'⟩ : ∃ a : ℝ, -1 ≤ a ∧ a ≤ 1 ∧ 0 ≤ (b - a) * (1 + a) ∧ 0 ≤ (a - b) * (1 - a) := by
    rcases le_total b (-1) with h | h
    --> h : b ≤ -1
    · use -1; norm_num; /-> ⊢ b ≤ -1 -/ linarith
    --> h : -1 ≤ b
    rcases le_total 1 b with h' | h'
    --> h' : 1 ≤ b
    · use 1; norm_num; /-> ⊢ 1 ≤ b -/ linarith
    --> h' : b ≤ 1
    · use b; /-> ⊢ -1 ≤ b ∧ b ≤ 1 ∧ 0 ≤ (b - b) * (1 + b) ∧ 0 ≤ (b - b) * (1 - b) -/ simp [*]
  refine ⟨fun t => 2 / mass - ((1 + a) * prof (t - a / 20) + (1 - a) * prof (a / 20 - t)), _, _,
    fun t => ((((prof_deriv _).comp_sub_const t _).const_mul _).add
      (((prof_deriv _).comp_const_sub _ t).const_mul _)).const_sub _,
    fun t => ((((flux_deriv _).comp_sub_const t _).const_mul _).add
      (((flux_deriv _).comp_const_sub _ t).neg.const_mul _)).neg, fun t ⟨t0, t1⟩ => ?_⟩
  --> t : ℝ;  x✝ : t ∈ Icc (-1) 1;  t0 : -1 ≤ t;  t1 : t ≤ 1
  --> ⊢ 0 < (fun t => 2 / mass - ((1 + a) * prof (t - a / 20) + (1 - a) * prof (a / 20 - t))) t ∧ mass * (fun t => 2 / mass - ((1 + a) * prof (t - a / 20) + (1 - a) * prof (a / 20 - t))) t ≤ (20 * t - b) * -((1 + a) * flux (t - a / 20) + (1 - a) * -flux (a / 20 - t)) - -((1 + a) * (20 * (t - a / 20) * flux (t - a / 20) + 1) + (1 - a) * - -(20 * (a / 20 - t) * flux (a / 20 - t) + 1))
  have l : -1.05 ≤ t - a / 20 := by linarith
  have r : -1.05 ≤ a / 20 - t := by linarith
  have p : 0 ≤ 1 + a := by linarith
  have q : 0 ≤ 1 - a := by linarith
  simp only [mass]
  --> ⊢ 0 < 2 / 295e-5 - … ∧ 295e-5 * (2 / 295e-5 - …) ≤ …
  constructor
  --> ⊢ 0 < 2 / 295e-5 - ((1 + a) * prof (t - a / 20) + (1 - a) * prof (a / 20 - t))
  · rcases le_total t (a / 20) with h | h
    --> h : t ≤ a / 20
    · linarith [mul_le_mul_of_nonneg_left (prof_neg l (by linarith)) p,
        prof_pos (b := -a) (sub_nonneg.2 h) (by linarith) (by linarith) (by linarith)]
    --> h : a / 20 ≤ t
    · linarith [mul_le_mul_of_nonneg_left (prof_neg r (by linarith)) q, prof_pos (sub_nonneg.2 h) (by linarith) a0 a1]
  --> ⊢ 295e-5 * (2 / 295e-5 - ((1 + a) * prof (t - a / 20) + (1 - a) * prof (a / 20 - t))) ≤ (20 * t - b) * -((1 + a) * flux (t - a / 20) + (1 - a) * -flux (a / 20 - t)) - -((1 + a) * (20 * (t - a / 20) * flux (t - a / 20) + 1) + (1 - a) * - -(20 * (a / 20 - t) * flux (a / 20 - t) + 1))
  · linarith [mul_nonneg p (prof_nonneg l), mul_nonneg q (prof_nonneg r), mul_nonneg ha (flux_nonneg l),
      mul_nonneg ha' (flux_nonneg r)]

/-- Hardy's inequality for the weight `p`. -/
def Hardy (p : ℝ → ℝ) : Prop := ∀ u u1 : ℝ → ℝ, (∀ t, HasDerivAt u (u1 t) t) → Continuous u1 → u (-1) = 0 → u 1 = 0 →
  0 ≤ ∫ t in -1..1, (u1 t ^ 2 - mass * u t ^ 2) * p t

theorem hardy_gauss (b k : ℝ) : Hardy fun t => exp (-10 * t ^ 2 + t * b + k) := by
  intro u u1 hu hu1 ul ur
  --> u u1 : ℝ → ℝ;  hu : ∀ (t : ℝ), HasDerivAt u (u1 t) t;  hu1 : Continuous u1;  ul : u (-1) = 0
  --> ur : u 1 = 0
  --> ⊢ 0 ≤ ∫ (t : ℝ) in -1..1, (u1 t ^ 2 - mass * u t ^ 2) * (fun t => rexp (-10 * t ^ 2 + t * b + k)) t
  obtain ⟨g, g1, g2, hg, hg1, h⟩ := exists_supersolution b
  --> g g1 g2 : ℝ → ℝ;  hg : ∀ (t : ℝ), HasDerivAt g (g1 t) t;  hg1 : ∀ (t : ℝ), HasDerivAt g1 (g2 t) t
  --> h : ∀ t ∈ Icc (-1) 1, 0 < g t ∧ mass * g t ≤ (20 * t - b) * g1 t - g2 t
  have := cont_of_deriv hu
  --> this : Continuous u
  rw [← neg_nonpos, ← intervalIntegral.integral_neg]
  --> ⊢ ∫ (x : ℝ) in -1..1, -((u1 x ^ 2 - mass * u x ^ 2) * (fun t => rexp (-10 * t ^ 2 + t * b + k)) x) ≤ 0
  refine (int_le_sub (F := fun t => u t * u t * (-g1 t / g t) * exp (-10 * t ^ 2 + t * b + k)) (by norm_num)
    (by fun_prop) fun t ht => ?_).trans (by simp [ul, ur])
  --> t : ℝ;  ht : t ∈ Icc (-1) 1
  --> ⊢ ∃ d, HasDerivAt (fun t => u t * u t * (-g1 t / g t) * rexp (-10 * t ^ 2 + t * b + k)) d t ∧ -((u1 t ^ 2 - mass * u t ^ 2) * … t) ≤ d
  obtain ⟨g0, hs⟩ := h t ht
  --> g0 : 0 < g t;  hs : mass * g t ≤ (20 * t - b) * g1 t - g2 t
  refine ⟨_, (((hu t).fun_mul (hu t)).fun_mul ((hg1 t).fun_neg.fun_div (hg t) g0.ne')).fun_mul
    ((((hasDerivAt_pow 2 t).const_mul _).fun_add (hasDerivAt_mul_const _)).add_const _).exp, ?_⟩
  --> ⊢ … ≤ ((u1 t * u t + u t * u1 t) * (-g1 t / g t) + u t * u t * ((-g2 t * g t - -g1 t * g1 t) / g t ^ 2)) * rexp (-10 * t ^ 2 + t * b + k) + u t * u t * (-g1 t / g t) * (rexp (-10 * t ^ 2 + t * b + k) * (-10 * (↑2 * t ^ (2 - 1)) + b))
  replace hs := sub_nonneg.2 hs
  --> hs : 0 ≤ (20 * t - b) * g1 t - g2 t - mass * g t
  have : 0 ≤ ((u1 t - u t * g1 t / g t) ^ 2 + u t ^ 2 * ((20 * t - b) * g1 t - g2 t - mass * g t) / g t) *
    exp (-10 * t ^ 2 + t * b + k) := by positivity
  refine sub_nonneg.1 (this.trans_eq ?_)
  --> ⊢ ((u1 t - u t * g1 t / g t) ^ 2 + u t ^ 2 * ((20 * t - b) * g1 t - g2 t - mass * g t) / g t) * rexp (-10 * t ^ 2 + t * b + k) = … - -((u1 t ^ 2 - mass * u t ^ 2) * (fun t => rexp (-10 * t ^ 2 + t * b + k)) t)
  beta_reduce; generalize exp _ = e
  --> e : ℝ
  --> ⊢ … * e = … * e + u t * u t * (-g1 t / g t) * (e * (-10 * (↑2 * t ^ (2 - 1)) + b)) - -((u1 t ^ 2 - mass * u t ^ 2) * e)
  push_cast; field_simp; /-> ⊢ ((u1 t * g t - u t * g1 t) ^ 2 + u t ^ 2 * g t * (g1 t * (20 * t - b) - g2 t - g t * mass)) * e = e * (u t * (-(u1 t * g1 t * g t * (1 + 1)) + u t * (-(g t * g2 t) - -g1 t ^ 2) + -(u t * g1 t * g t * (-(t * 10 * 2) + b))) - -(g t ^ 2 * (u1 t ^ 2 - u t ^ 2 * mass))) -/ ring

/-- Integrating out one spin. With `Y = p` and its derivatives `p1, a, b, n` along `e, α, β, αβ`, the hypothesis bounds the
Hessian of `-log Y` at `(α + ξ e, β - w ξ e)`. -/
theorem one_spin {p p1 p2 a a1 b b1 n : ℝ → ℝ} {w M : ℝ} (hw : 0 ≤ w) (hH : Hardy p) (p0 : ∀ t, 0 < p t)
    (hp : ∀ t, HasDerivAt p (p1 t) t) (hp1 : ∀ t, HasDerivAt p1 (p2 t) t) (ha : ∀ t, HasDerivAt a (a1 t) t)
    (hb : ∀ t, HasDerivAt b (b1 t) t) (hn : Continuous n)
    (h : ∀ t ξ, (a t + ξ * p1 t) * (b t - w * ξ * p1 t) - p t * (n t + ξ * b1 t - w * ξ * a1 t - w * ξ ^ 2 * p2 t) ≤
      (M + mass * w * ξ ^ 2) * p t ^ 2) :
    (∫ t in -1..1, a t) * (∫ t in -1..1, b t) - (∫ t in -1..1, p t) * (∫ t in -1..1, n t) ≤
      M * (∫ t in -1..1, p t) ^ 2 := by
  have := cont_of_deriv hp; have := cont_of_deriv hp1; have := cont_of_deriv ha; have := cont_of_deriv hb
  --> this✝² : Continuous p;  this✝¹ : Continuous p1;  this✝ : Continuous a;  this : Continuous b
  have P : 0 < ∫ t in -1..1, p t :=
    intervalIntegral.intervalIntegral_pos_of_pos (Continuous.intervalIntegrable ‹_› ..) p0 (by norm_num)
  obtain ⟨m, hm⟩ : ∃ m, ∫ t in -1..1, a t = m * ∫ t in -1..1, p t := ⟨_, (div_mul_cancel₀ _ P.ne').symm⟩
  have sub (f g : ℝ → ℝ) (hf : Continuous f) (hg : Continuous g) :=
    intervalIntegral.integral_sub (μ := MeasureTheory.volume) (hf.intervalIntegrable (-1) 1) (hg.intervalIntegrable _ _)
  --> sub : ∀ (f g : ℝ → ℝ), Continuous f → Continuous g → ∫ (x : ℝ) in -1..1, f x - g x = (∫ (x : ℝ) in -1..1, f x) - ∫ (x : ℝ) in -1..1, g x
  obtain ⟨u, hu, ul, ur⟩ : ∃ u : ℝ → ℝ, (∀ t, HasDerivAt u (m - (a t + u t * p1 t) / p t) t) ∧ u (-1) = 0 ∧ u 1 = 0 := by
    refine ⟨fun t => (∫ x in -1..t, m * p x - a x) / p t, fun t => ?_, by simp, ?_⟩
    --> t : ℝ
    --> ⊢ HasDerivAt (fun t => (∫ (x : ℝ) in -1..t, m * p x - a x) / p t) (m - (a t + (fun t => (∫ (x : ℝ) in -1..t, m * p x - a x) / p t) t * p1 t) / p t) t
    · refine ((hasDerivAt_prim (by fun_prop) _ t).fun_div (hp t) (p0 t).ne').congr_deriv ?_
      --> ⊢ ((m * p t - a t) * p t - (∫ (x : ℝ) in -1..t, m * p x - a x) * p1 t) / p t ^ 2 = m - …
      have := p0 t
      --> this : 0 < p t
      field_simp; /-> ⊢ p t * (m * p t - a t) - … = m * p t ^ 2 - (p t * a t + (∫ (x : ℝ) in -1..t, m * p x - a x) * p1 t) -/ ring
    --> ⊢ (fun t => (∫ (x : ℝ) in -1..t, m * p x - a x) / p t) 1 = 0
    · beta_reduce; rw [sub _ _ (by fun_prop) ‹_›]; /-> ⊢ ((∫ (x : ℝ) in -1..1, m * p x) - ∫ (x : ℝ) in -1..1, a x) / p 1 = 0 -/ simp [hm]
  have := cont_of_deriv hu
  --> this : Continuous u
  have hu1 : Continuous fun t => m - (a t + u t * p1 t) / p t := by fun_prop (disch := exact fun t => (p0 t).ne')
  have H := mul_nonneg hw (hH u _ hu hu1 ul ur)
  --> H : 0 ≤ w * ∫ (t : ℝ) in -1..1, ((m - (a t + u t * p1 t) / p t) ^ 2 - mass * u t ^ 2) * p t
  have key := int_le_sub (a := -1) (b := 1) (F := fun t => u t * (b t - w * (a t + u t * p1 t - m * p t)))
    (g := fun t => w * (((m - (a t + u t * p1 t) / p t) ^ 2 - mass * u t ^ 2) * p t) - (M * p t - (m * b t - n t)))
    (by norm_num) (Continuous.continuousOn (by fun_prop (disch := exact fun t => (p0 t).ne'))) fun t _ =>
    ⟨_, (hu t).fun_mul ((hb t).fun_sub ((((ha t).fun_add ((hu t).fun_mul (hp1 t))).fun_sub
      ((hp t).const_mul m)).const_mul w)), by
      --> t : ℝ;  x✝ : t ∈ Icc (-1) 1
      --> ⊢ w * (((m - (a t + u t * p1 t) / p t) ^ 2 - mass * u t ^ 2) * p t) - (M * p t - (m * b t - n t)) ≤ (m - (a t + u t * p1 t) / p t) * (b t - w * (a t + u t * p1 t - m * p t)) + u t * (b1 t - w * (a1 t + ((m - (a t + u t * p1 t) / p t) * p1 t + u t * p2 t) - m * p1 t))
      have := p0 t
      --> this : 0 < p t
      refine sub_nonneg.1 ((div_nonneg (sub_nonneg.2 (h t (u t))) this.le).trans_eq ?_)
      --> ⊢ ((M + mass * w * u t ^ 2) * p t ^ 2 - ((a t + u t * p1 t) * (b t - w * u t * p1 t) - p t * (n t + u t * b1 t - w * u t * a1 t - w * u t ^ 2 * p2 t))) / p t = … - (w * (((m - (a t + u t * p1 t) / p t) ^ 2 - mass * u t ^ 2) * p t) - (M * p t - (m * b t - n t)))
      field_simp; /-> ⊢ (M + mass * w * u t ^ 2) * p t ^ 2 - … = (p t * m - (a t + u t * p1 t)) * (b t - w * (a t + u t * p1 t - p t * m)) + u t * (p t * b1 t - w * (p t * a1 t + (p1 t * (p t * m - (a t + u t * p1 t)) + u t * p t * p2 t) - p t * p1 t * m)) - (w * ((p t * m - (a t + u t * p1 t)) ^ 2 - mass * u t ^ 2 * p t ^ 2) - p t * (M * p t - (b t * m - n t))) -/ ring⟩
  --> key : ∫ (t : ℝ) in -1..1, w * (((m - (a t + u t * p1 t) / p t) ^ 2 - mass * u t ^ 2) * p t) - (M * p t - (m * b t - n t)) ≤ u 1 * (b 1 - w * (a 1 + u 1 * p1 1 - m * p 1)) - u (-1) * (b (-1) - w * (a (-1) + u (-1) * p1 (-1) - m * p (-1)))
  rw [sub, sub, sub] at key
  --> key : (∫ (x : ℝ) in -1..1, w * (((m - (a x + u x * p1 x) / p x) ^ 2 - mass * u x ^ 2) * p x)) - ((∫ (x : ℝ) in -1..1, M * p x) - ((∫ (x : ℝ) in -1..1, m * b x) - ∫ (x : ℝ) in -1..1, n x)) ≤ …
  · simp only [intervalIntegral.integral_const_mul, ul, ur] at key
    --> key : (w * ∫ (x : ℝ) in -1..1, … * p x) - ((M * ∫ (x : ℝ) in -1..1, p x) - ((m * ∫ (x : ℝ) in -1..1, b x) - ∫ (x : ℝ) in -1..1, n x)) ≤ 0 * (b 1 - w * (a 1 + 0 * p1 1 - m * p 1)) - 0 * (b (-1) - w * (a (-1) + 0 * p1 (-1) - m * p (-1)))
    rw [hm]; /-> ⊢ ((m * ∫ (t : ℝ) in -1..1, p t) * ∫ (t : ℝ) in -1..1, b t) - … ≤ M * (∫ (t : ℝ) in -1..1, p t) ^ 2 -/ nlinarith
  --> key : (∫ (x : ℝ) in -1..1, w * (((m - (a x + u x * p1 x) / p x) ^ 2 - mass * u x ^ 2) * p x)) - ((∫ (x : ℝ) in -1..1, M * p x) - ∫ (x : ℝ) in -1..1, m * b x - n x) ≤ …
  --> ⊢ Continuous fun x => m * b x
  all_goals fun_prop (disch := exact fun t => (p0 t).ne')

end
end Mx

end

section -- Lt.Size

/-! The finite-size bound follows from the doubling bound. -/
namespace Lt
open Sp Real Filter Topology
variable {K γ : ℝ}

noncomputable def free (W H : ℕ) : ℝ := if h : W ≠ 0 ∧ H ≠ 0 then log (@Zd W H ⟨h.1⟩ ⟨h.2⟩) / (2 * W * H) else 0

lemma free_eq (W H : ℕ) [NeZero W] [NeZero H] : free W H = log (Zd W H) / (2 * W * H) := dif_pos ⟨NeZero.ne W, NeZero.ne H⟩

lemma free_comm (W H : ℕ) [NeZero W] [NeZero H] : free W H = free H W := by rw [free_eq, free_eq, Zd_comm, mul_right_comm]

lemma free_tendsto (W H : ℕ) [NeZero W] [NeZero H] : Tendsto (fun m => free (m * W) (m * H)) atTop (𝓝 value) := by
  rw [← tendsto_add_atTop_iff_nat 2, tendsto_iff_norm_sub_tendsto_zero]
  --> ⊢ Tendsto (fun e => ‖free ((e + 2) * W) ((e + 2) * H) - value‖) atTop (𝓝 0)
  have h := (((tendsto_natCast_div_add_atTop (2 : ℝ)).pow 2).const_sub 1).const_mul 64
  --> h : Tendsto (fun x => 64 * (1 - (↑x / (↑x + 2)) ^ 2)) atTop (𝓝 (64 * (1 - 1 ^ 2)))
  rw [one_pow, sub_self, mul_zero] at h
  --> h : Tendsto (fun x => 64 * (1 - (↑x / (↑x + 2)) ^ 2)) atTop (𝓝 0)
  refine squeeze_zero (fun _ => norm_nonneg _) (fun n => ?_) h
  --> n : ℕ  ⊢ ‖free ((n + 2) * W) ((n + 2) * H) - value‖ ≤ 64 * (1 - (↑n / (↑n + 2)) ^ 2)
  rw [free_eq]; push_cast
  --> ⊢ ‖log (Zd ((n + 2) * W) ((n + 2) * H)) / (2 * ((↑n + 2) * ↑W) * ((↑n + 2) * ↑H)) - value‖ ≤ 64 * (1 - (↑n / (↑n + 2)) ^ 2)
  exact (abs_sub_le _ _ _).trans ((add_le_add (Zd_box n W H) ((abs_sub_comm _ _).trans_le (value_box n))).trans_eq (by ring))

lemma free_double (d : Doubling K γ) (W H : ℕ) [NeZero W] [NeZero H] (hW : 100 ≤ W) (hH : 100 ≤ H) :
    |free (2 * W) H - free W H| ≤ K * exp (-γ * W) / W / 4 := by
  have h := d W H hW hH
  --> h : |log (Zd (2 * W) H) - 2 * log (Zd W H)| ≤ K * ↑H * rexp (-γ * ↑W)
  have h0 : (0 : ℝ) < 4 * W * H := by positivity
  rw [← div_le_div_iff_of_pos_right (abs_pos_of_pos h0), ← abs_div, abs_of_pos h0] at h
  --> h : |(log (Zd (2 * W) H) - 2 * log (Zd W H)) / (4 * ↑W * ↑H)| ≤ K * ↑H * rexp (-γ * ↑W) / (4 * ↑W * ↑H)
  rw [free_eq, free_eq]; push_cast
  --> ⊢ |log (Zd (2 * W) H) / (2 * (2 * ↑W) * ↑H) - log (Zd W H) / (2 * ↑W * ↑H)| ≤ K * rexp (-γ * ↑W) / ↑W / 4
  exact le_of_eq_of_le (by congr 1; ring) (h.trans_eq (by field_simp))

theorem finiteSize (hK : 0 ≤ K) (hγ : 0.1 ≤ γ) (d : Doubling K γ) : FiniteSize (0.51 * K) γ := by
  have key (k W H : ℕ) [NeZero W] [NeZero H] (hW : 100 ≤ W) (hH : W ≤ H) :
      |free W H - free (2 ^ k * W) (2 ^ k * H)| ≤ 0.51 * (K * exp (-γ * W) / W) := by
    induction k generalizing W H with
    --> ⊢ |free W H - free (2 ^ 0 * W) (2 ^ 0 * H)| ≤ 0.51 * (K * rexp (-γ * ↑W) / ↑W)
    | zero => simp; /-> ⊢ 0 ≤ 0.51 * (K * rexp (-(γ * ↑W)) / ↑W) -/ positivity
    | succ k ih =>
      --> ih : ∀ (W H : ℕ) [NeZero W] [NeZero H], 100 ≤ W → W ≤ H → |free W H - free (2 ^ k * W) (2 ^ k * H)| ≤ 0.51 * (K * rexp (-γ * ↑W) / ↑W)
      --> ⊢ |free W H - free (2 ^ (k + 1) * W) (2 ^ (k + 1) * H)| ≤ 0.51 * (K * rexp (-γ * ↑W) / ↑W)
      have h1 := ih (2 * W) (2 * H) (by omega) (by omega)
      --> h1 : |free (2 * W) (2 * H) - free (2 ^ k * (2 * W)) (2 ^ k * (2 * H))| ≤ 0.51 * (K * rexp (-γ * ↑(2 * W)) / ↑(2 * W))
      have h2 := free_double d W H hW (by omega)
      --> h2 : |free (2 * W) H - free W H| ≤ K * rexp (-γ * ↑W) / ↑W / 4
      have h3 := free_double d H (2 * W) (by omega) (by omega)
      --> h3 : |free (2 * H) (2 * W) - free H (2 * W)| ≤ K * rexp (-γ * ↑H) / ↑H / 4
      rify at hW hH
      --> hW : 100 ≤ ↑W;  hH : ↑W ≤ ↑H
      have h4 : K * exp (-γ * H) / H ≤ K * exp (-γ * W) / W := by gcongr K * exp ?_ / ?_; /-> ⊢ -γ * ↑H ≤ -γ * ↑W -/ nlinarith
      have h5 : exp (-γ * W) ≤ 51⁻¹ := by
        rw [neg_mul, exp_neg]; gcongr
        --> ⊢ 51 ≤ rexp (γ * ↑W)
        have : 10 ≤ γ * W := by nlinarith
        nlinarith [quadratic_le_exp_of_nonneg (x := γ * W) (by linarith)]
      have h6 : K * exp (-γ * (2 * W : ℕ)) / (2 * W : ℕ) ≤ K * exp (-γ * W) / W * 51⁻¹ / 2 := by
        grw [← h5]
        --> ⊢ K * rexp (-γ * ↑(2 * W)) / ↑(2 * W) ≤ K * rexp (-γ * ↑W) / ↑W * rexp (-γ * ↑W) / 2
        rw [show -γ * (2 * W : ℕ) = -γ * W + -γ * W by push_cast; ring, exp_add]
        --> ⊢ K * (rexp (-γ * ↑W) * rexp (-γ * ↑W)) / ↑(2 * W) ≤ K * rexp (-γ * ↑W) / ↑W * rexp (-γ * ↑W) / 2
        push_cast; /-> ⊢ K * (rexp (-γ * ↑W) * rexp (-γ * ↑W)) / (2 * ↑W) ≤ K * rexp (-γ * ↑W) / ↑W * rexp (-γ * ↑W) / 2 -/ exact le_of_eq (by ring)
      rw [free_comm, free_comm H] at h3
      --> h3 : |free (2 * W) (2 * H) - free (2 * W) H| ≤ K * rexp (-γ * ↑H) / ↑H / 4
      simp only [pow_succ, mul_assoc, abs_le] at h1 h2 h3 ⊢
      --> h1 : -(0.51 * …) ≤ free (2 * W) (2 * H) - free (2 ^ k * (2 * W)) (2 ^ k * (2 * H)) ∧ free (2 * W) (2 * H) - free (2 ^ k * (2 * W)) (2 ^ k * (2 * H)) ≤ 0.51 * (K * rexp (-γ * ↑(2 * W)) / ↑(2 * W))
      --> h2 : -(K * rexp (-γ * ↑W) / ↑W / 4) ≤ free (2 * W) H - free W H ∧ free (2 * W) H - free W H ≤ K * rexp (-γ * ↑W) / ↑W / 4
      --> h3 : -(K * rexp (-γ * ↑H) / ↑H / 4) ≤ … ∧ free (2 * W) (2 * H) - free (2 * W) H ≤ K * rexp (-γ * ↑H) / ↑H / 4
      --> ⊢ -(0.51 * (K * rexp (-γ * ↑W) / ↑W)) ≤ free W H - free (2 ^ k * (2 * W)) (2 ^ k * (2 * H)) ∧ free W H - free (2 ^ k * (2 * W)) (2 ^ k * (2 * H)) ≤ 0.51 * (K * rexp (-γ * ↑W) / ↑W)
      constructor <;> linarith
  intro W H _ _ hW hH
  --> W H : ℕ;  hW : 100 ≤ W;  hH : W ≤ H
  --> ⊢ |log (Zd W H) / (2 * ↑W * ↑H) - value| ≤ 0.51 * K * rexp (-γ * ↑W) / ↑W
  rw [← free_eq, mul_assoc, mul_div_assoc]
  --> ⊢ |free W H - value| ≤ 0.51 * (K * rexp (-γ * ↑W) / ↑W)
  exact le_of_tendsto' (((free_tendsto W H).comp (tendsto_pow_atTop_atTop_of_one_lt one_lt_two)).const_sub _).abs
    fun k => key k W H hW hH

end Lt

end

section -- Ot.Frame

/-! Gram-Schmidt for the form `(-1)^c`, and the completion of orthonormal rows to a signed frame. -/
namespace Ot
noncomputable section
open Finset

def sg (n : ℕ) : ℝ := if n = 0 then 1 else -1
lemma sg_cases (n) : sg n = 1 ∨ sg n = -1 := by unfold sg; split_ifs <;> simp
lemma sg_sq (n) : sg n * sg n = 1 := by unfold sg; /-> ⊢ ((if n = 0 then 1 else -1) * if n = 0 then 1 else -1) = 1 -/ split_ifs <;> simp
lemma sg_not (n) : sg (1 - n) = -sg n := by unfold sg; /-> ⊢ (if 1 - n = 0 then 1 else -1) = -if n = 0 then 1 else -1 -/ grind
lemma sg_zero : sg 0 = 1 := rfl
lemma sg_one : sg 1 = -1 := rfl
lemma sg_mod (k : ℕ) : sg (k % 2) = (-1) ^ k := by
  rw [neg_one_pow_eq_pow_mod_two]; /-> ⊢ sg (k % 2) = (-1) ^ (k % 2) -/ rcases k.mod_two_eq_zero_or_one with h | h <;> simp [h, sg]

lemma sum_grid {M : Type*} [AddCommMonoid M] (f : ℕ → M) (h K : ℕ) :
    ∑ c ∈ range (h * K), f c = ∑ a ∈ range h, ∑ k ∈ range K, f (a * K + k) := by
  induction h with
  --> ⊢ ∑ c ∈ range (0 * K), f c = ∑ a ∈ range 0, ∑ k ∈ range K, f (a * K + k)
  | zero => simp
  --> ih : ∑ c ∈ range (h * K), f c = ∑ a ∈ range h, ∑ k ∈ range K, f (a * K + k)
  --> ⊢ ∑ c ∈ range ((h + 1) * K), f c = ∑ a ∈ range (h + 1), ∑ k ∈ range K, f (a * K + k)
  | succ h ih => rw [Nat.succ_mul, sum_range_add, ih, sum_range_succ]
lemma sum_two {M : Type*} [AddCommMonoid M] (f : ℕ → M) (h : ℕ) :
    ∑ c ∈ range (2 * h), f c = ∑ p ∈ range 2, ∑ i ∈ range h, f (2 * i + p) := by
  simp only [mul_comm 2]; /-> ⊢ ∑ x ∈ range (h * 2), f x = ∑ x ∈ range 2, ∑ x_1 ∈ range h, f (x_1 * 2 + x) -/ rw [sum_grid, sum_comm]
lemma sum_mirror (f : ℕ → ℝ) {n h : ℕ} (e : n = 2 * h) : ∑ a ∈ range n, f a = ∑ a ∈ range h, (f a + f (n - 1 - a)) := by
  rw [e, two_mul, sum_range_add, sum_add_distrib, ← sum_range_reflect fun x => f (h + x)]
  --> ⊢ ∑ x ∈ range h, f x + ∑ j ∈ range h, f (h + (h - 1 - j)) = ∑ x ∈ range h, f x + ∑ x ∈ range h, f (h + h - 1 - x)
  congr! 3 with a ha; /-> a : ℕ;  ha : a ∈ range h  ⊢ h + (h - 1 - a) = h + h - 1 - a -/ grind
lemma grid_div {k K : ℕ} (h : k ∈ range K) (a : ℕ) : (a * K + k) / K = a := by
  rw [mem_range] at h; /-> h : k < K -/ rw [add_comm, Nat.add_mul_div_right _ _ (by omega), Nat.div_eq_of_lt h, zero_add]
lemma grid_mod {k K : ℕ} (h : k ∈ range K) (a : ℕ) : (a * K + k) % K = k := Nat.mul_add_mod_of_lt (mem_range.1 h)
lemma sum_guard {j} (n) (h : j ≤ n) (P : ℕ → Prop) [DecidablePred P] (F : ℕ → ℝ) :
    ∑ k ∈ range j, (if P k then F k else 0) = ∑ k ∈ range n, if k < j ∧ P k then F k else 0 := by
  simp only [← sum_filter]; congr 1; /-> ⊢ {a ∈ range j | P a} = {a ∈ range n | a < j ∧ P a} -/ grind
lemma sum_fiber {n t b c : ℕ} {P : ℕ → ℕ → ℕ} (h : ∀ l < n, ∀ r < n, P l r = t → b = l ∧ c = r ∨ b = r ∧ c = l) (F : ℕ → ℕ → ℝ) :
    ∑ l ∈ range n, ∑ r ∈ range n, (if P l r = t then F l r else 0) =
      (if b < n ∧ c < n ∧ P b c = t then F b c else 0) + if b = c then 0 else if c < n ∧ b < n ∧ P c b = t then F c b else 0 := by
  let G (b c l r) := if b = l ∧ c = r ∧ P b c = t then F b c else 0
  trans ∑ l ∈ range n, ∑ r ∈ range n, (G b c l r + if b = c then 0 else G c b l r)
  --> ⊢ … = ∑ l ∈ range n, ∑ r ∈ range n, (G b c l r + if b = c then 0 else G c b l r)
  · congr! 2 with l hl r hr; have := h l (mem_range.1 hl) r (mem_range.1 hr); clear h; /-> l : ℕ;  hl : l ∈ range n;  r : ℕ;  hr : r ∈ range n;  this : P l r = t → b = l ∧ c = r ∨ b = r ∧ c = l  ⊢ (if P l r = t then F l r else 0) = G b c l r + if b = c then 0 else G c b l r -/ grind
  --> ⊢ ∑ l ∈ range n, ∑ r ∈ range n, (G b c l r + if b = c then 0 else G c b l r) = …
  · simp [G, ite_and, sum_add_distrib]

def form (A : ℕ) (u v : ℕ → ℝ) : ℝ := ∑ c ∈ range A, sg (c % 2) * (u c * v c)
lemma form_comm (A u v) : form A u v = form A v u := by simp only [form, mul_comm]
lemma form_sum (A v) (s : Finset ℕ) (a : ℕ → ℝ) (u : ℕ → ℕ → ℝ) :
    form A (fun c => ∑ k ∈ s, a k * u k c) v = ∑ k ∈ s, a k * form A (u k) v := by
  simp only [form, Finset.mul_sum, Finset.sum_mul]; rw [sum_comm]; congr! 2; /-> a✝¹ : x✝¹ ∈ s;  a✝ : x✝ ∈ range A  ⊢ sg (x✝ % 2) * (a x✝¹ * u x✝¹ x✝ * v x✝) = a x✝¹ * (sg (x✝ % 2) * (u x✝¹ x✝ * v x✝)) -/ ring

def Ortho (d A : ℕ) (m : ℕ → ℕ) (g : ℕ → ℕ → ℝ) : Prop :=
  ∀ i ∈ range d, ∀ j ∈ range d, form A (g i) (g j) = if i = j then sg (m i) else 0

variable {d A : ℕ} {m : ℕ → ℕ} {g : ℕ → ℕ → ℝ}

theorem gram_schmidt {x W L : ℕ → ℕ → ℝ}
    (hW : ∀ j i, j ≤ i → i < d → W j i = form A (x i) (x j) - ∑ k ∈ range j, W k j / W k k * W k i)
    (hL : ∀ i < d, ∀ j, L i j = if i < j then 0 else ((if i = j then 1 else 0 : ℕ) : ℝ) - ∑ k ∈ range i, W k i / W k k * L k j)
    (hp : ∀ i < d, 0 < √(sg (m i) * W i i))
    (hg : ∀ i c, g i c = (∑ j ∈ range (i + 1), L i j * x j c) / √(sg (m i) * W i i)) : Ortho d A m g := by
  let v (i c) := ∑ j ∈ range (i + 1), L i j * x j c
  have h1 (i y) (hi : i < d) : form A (v i) y = form A (x i) y - ∑ k ∈ range i, W k i / W k k * form A (v k) y := by
    have a (k) (hk : k ∈ range i) : form A (v k) y = ∑ j ∈ range (i + 1), L k j * form A (x j) y := by
      rw [form_sum]; /-> ⊢ ∑ k_1 ∈ range (k + 1), L k k_1 * form A (x k_1) y = ∑ j ∈ range (i + 1), L k j * form A (x j) y -/ exact sum_subset (by grind) fun j _ h => by rw [hL k (by grind), if_pos (by grind), zero_mul]
    have b (j) (hj : j ∈ range (i + 1)) := (hL i hi j).trans (if_neg (by grind))
    --> b : ∀ j ∈ range (i + 1), L i j = ↑(if i = j then 1 else 0) - ∑ k ∈ range i, W k i / W k k * L k j
    rw [form_sum]
    --> ⊢ ∑ k ∈ range (i + 1), L i k * form A (x k) y = form A (x i) y - ∑ k ∈ range i, W k i / W k k * form A (v k) y
    simp +contextual only [a, b, sub_mul, sum_sub_distrib, Finset.mul_sum, Finset.sum_mul, mul_assoc]
    --> ⊢ ∑ x_1 ∈ range (i + 1), ↑(if i = x_1 then 1 else 0) * form A (x x_1) y - ∑ x_1 ∈ range (i + 1), ∑ x_2 ∈ range i, W x_2 i / W x_2 x_2 * (L x_2 x_1 * form A (x x_1) y) = form A (x i) y - ∑ x_1 ∈ range i, ∑ i_1 ∈ range (i + 1), W x_1 i / W x_1 x_1 * (L x_1 i_1 * form A (x i_1) y)
    rw [sum_comm]; /-> ⊢ … - ∑ y_1 ∈ range i, ∑ x_1 ∈ range (i + 1), W y_1 i / W y_1 y_1 * (L y_1 x_1 * form A (x x_1) y) = … -/ simp
  have h2 (j i) (h : j ≤ i) (hi : i < d) : form A (v j) (x i) = W j i := by
    induction j using Nat.strong_induction_on with | _ j ih =>
    --> ih : ∀ m < j, m ≤ i → form A (v m) (x i) = W m i
    rw [h1 j _ (by omega), hW j i h hi, form_comm]; congr! 3 with k hk; /-> k : ℕ;  hk : k ∈ range j  ⊢ form A (v k) (x i) = W k i -/ exact ih k (by grind) (by grind)
  have h3 (j) (hj : j < d) (i) (hi : i < d) : form A (v i) (v j) = if i = j then W j j else 0 := by
    induction j using Nat.strong_induction_on generalizing i with | _ j ih =>
    --> ih : ∀ m < j, m < d → ∀ i < d, form A (v i) (v m) = if i = m then W m m else 0
    induction i using Nat.strong_induction_on with | _ i ih' =>
    --> ih' : ∀ m < i, m < d → form A (v m) (v j) = if m = j then W j j else 0
    by_cases h : i < j
    --> h : i < j
    · rw [form_comm, ih i h hi j hj, if_neg h.ne, if_neg h.ne']
    --> h : ¬i < j
    have : W j j ≠ 0 := fun h => by simpa [h] using hp j hj
    rw [h1 i _ hi, form_comm, h2 j i (by omega) hi, sum_congr rfl fun k hk => by rw [ih' k (mem_range.1 hk) (by grind)]]
    --> ⊢ (W j i - ∑ k ∈ range i, W k i / W k k * if k = j then W j j else 0) = if i = j then W j j else 0
    simp [this]; /-> ⊢ (W j i - if j < i then W j i else 0) = if i = j then W j j else 0 -/ grind
  intro i hi j hj
  --> i : ℕ;  hi : i ∈ range d;  j : ℕ;  hj : j ∈ range d
  --> ⊢ form A (g i) (g j) = if i = j then sg (m i) else 0
  have := h3 j (mem_range.1 hj) i (mem_range.1 hi)
  --> this : form A (v i) (v j) = if i = j then W j j else 0
  simp only [form, hg, div_mul_div_comm, v] at this ⊢
  --> this : ∑ x_1 ∈ range A, sg (x_1 % 2) * ((∑ j ∈ range (i + 1), L i j * x j x_1) * ∑ j_1 ∈ range (j + 1), L j j_1 * x j_1 x_1) = if i = j then W j j else 0
  --> ⊢ ∑ x_1 ∈ range A, sg (x_1 % 2) * (((∑ j ∈ range (i + 1), L i j * x j x_1) * ∑ j_1 ∈ range (j + 1), L j j_1 * x j_1 x_1) / (√(sg (m i) * W i i) * √(sg (m j) * W j j))) = if i = j then sg (m i) else 0
  simp only [← mul_div_assoc, ← sum_div, this]
  --> ⊢ (if i = j then W j j else 0) / (√(sg (m i) * W i i) * √(sg (m j) * W j j)) = if i = j then sg (m i) else 0
  split_ifs with h
  --> h : i = j  ⊢ W j j / (√(sg (m i) * W i i) * √(sg (m j) * W j j)) = sg (m i)
  · have p := Real.sqrt_pos.1 (hp j (mem_range.1 hj))
    --> p : 0 < sg (m j) * W j j
    rw [h, Real.mul_self_sqrt p.le, div_eq_iff p.ne', ← mul_assoc, sg_sq, one_mul]
  --> h : ¬i = j  ⊢ 0 / (√(sg (m i) * W i i) * √(sg (m j) * W j j)) = 0
  · simp
theorem eliminate {x M G : ℕ → ℕ → ℝ} (hM : ∀ j i, M j i = if i < j then M i j / M i i else G j i - ∑ k ∈ range j, if i ≤ d + k then M j k * M k i else 0)
    (hG : ∀ j i, G j i = if j ≤ i ∧ i < d then form A (x i) (x j) else (if i = d + j then 1 else 0 : ℕ)) (hp : ∀ i < d, 0 < √(sg (m i) * M i i))
    (hg : ∀ i c, g i c = (∑ j ∈ range (i + 1), M i (d + j) * x j c) / √(sg (m i) * M i i)) : Ortho d A m g := by
  have e (j k) (h : k ∈ range j) := ((hM j k).trans (if_pos (mem_range.1 h))).symm
  --> e : ∀ (j k : ℕ), k ∈ range j → M k j / M k k = M j k
  refine gram_schmidt (x := x) (L := fun i j => if i < j then 0 else M i (d + j)) (fun j i h k => ?_) (fun i h j => ite_congr rfl (fun _ => rfl) fun _ => ?_) hp fun i c => ?_
  --> j i : ℕ;  h : j ≤ i;  k : i < d  ⊢ M j i = form A (x i) (x j) - ∑ k ∈ range j, M k j / M k k * M k i
  · rw [hM, if_neg h.not_gt, hG, if_pos ⟨h, k⟩]; congr! 2 with k hk; /-> k : ℕ;  hk : k ∈ range j  ⊢ (if i ≤ d + k then M j k * M k i else 0) = M k j / M k k * M k i -/ rw [e _ _ hk, if_pos (by omega)]
  --> i : ℕ;  h : i < d;  j : ℕ;  x✝ : ¬i < j
  --> ⊢ M i (d + j) = ↑(if i = j then 1 else 0) - ∑ k ∈ range i, M k i / M k k * if k < j then 0 else M k (d + j)
  · rw [hM, if_neg (by omega), hG, if_neg (by omega)]; /-> ⊢ (↑(if d + j = d + i then 1 else 0) - ∑ k ∈ range i, if d + j ≤ d + k then M i k * M k (d + j) else 0) = … -/ simp +contextual only [e, add_right_inj, ← not_lt, add_lt_add_iff_left, ite_not, mul_ite, mul_zero, eq_comm (a := j)]
  --> i c : ℕ
  --> ⊢ g i c = (∑ j ∈ range (i + 1), (if i < j then 0 else M i (d + j)) * x j c) / √(sg (m i) * M i i)
  · rw [hg]; congr! 3; /-> a✝ : x✝ ∈ range (i + 1)  ⊢ M i (d + x✝) = if i < x✝ then 0 else M i (d + x✝) -/ rw [if_neg (by grind)]

lemma Ortho.iso (h : Ortho d A m g) (a b : ℕ → ℝ) : form A (fun c => ∑ k ∈ range d, a k * g k c)
    (fun c => ∑ k ∈ range d, b k * g k c) = ∑ k ∈ range d, sg (m k) * (a k * b k) := by
  rw [form_sum]; refine sum_congr rfl fun k hk => ?_
  --> k : ℕ;  hk : k ∈ range d
  --> ⊢ (a k * form A (g k) fun c => ∑ k ∈ range d, b k * g k c) = sg (m k) * (a k * b k)
  rw [form_comm, form_sum, sum_congr rfl fun j hj => by rw [h j hj k hk]]
  --> ⊢ (a k * ∑ j ∈ range d, b j * if j = k then sg (m j) else 0) = sg (m k) * (a k * b k)
  simp [mem_range.1 hk]; /-> ⊢ a k * (b k * sg (m k)) = sg (m k) * (a k * b k) -/ ring

def ap (A : ℕ) (g : ℕ → ℕ → ℝ) (μ : ℕ → ℝ) (i : ℕ) : ℝ := ∑ c ∈ range A, g i c * μ c
lemma sum_ap (a μ : ℕ → ℝ) : ∑ c ∈ range A, (∑ j ∈ range d, a j * g j c) * μ c = ∑ j ∈ range d, a j * ap A g μ j := by
  simp only [ap, Finset.mul_sum, Finset.sum_mul, mul_assoc]; /-> ⊢ ∑ x ∈ range A, ∑ x_1 ∈ range d, a x_1 * (g x_1 x * μ x) = ∑ j ∈ range d, ∑ i ∈ range A, a j * (g j i * μ i) -/ exact sum_comm

def frame (d A : ℕ) (m : ℕ → ℕ) (g cm : ℕ → ℕ → ℝ) (μ : ℕ → ℝ) (i : ℕ) : ℝ :=
  if i < d then ap A g μ i else if i < d + d then ap A g μ (i - d) - sg (m (i - d)) * ap A cm μ (i - d)
  else μ (i - (d + d)) - sg ((i - (d + d)) % 2) * ∑ j ∈ range d, ap A cm μ j * g j (i - (d + d))
def frameNeg (d : ℕ) (m : ℕ → ℕ) (i : ℕ) : ℕ := if i < d then m i else if i < d + d then 1 - m (i - d) else i % 2

lemma sum_three (f : ℕ → ℝ) : ∑ i ∈ range (d + d + A), f i = ∑ i ∈ range d, (f i + f (d + i)) + ∑ c ∈ range A, f (d + d + c) := by
  simp only [sum_range_add, sum_add_distrib]
lemma frame_tail (cm μ c) : frame d A m g cm μ (d + d + c) = μ c - sg (c % 2) * ∑ j ∈ range d, ap A cm μ j * g j c := by
  simp [frame, show ¬d + d + c < d by omega]

theorem Ortho.frame (h : Ortho d A m g) (cm μ ν) :
    ∑ i ∈ range (d + d + A), sg (frameNeg d m i) * (frame d A m g cm μ i * frame d A m g cm ν i) = form A μ ν := by
  let t (μ c) := ∑ j ∈ range d, ap A cm μ j * g j c
  have e (c) : sg (frameNeg d m (d + d + c)) * (Ot.frame d A m g cm μ (d + d + c) * Ot.frame d A m g cm ν (d + d + c))
      = sg (c % 2) * (t μ c * t ν c) - t μ c * ν c - t ν c * μ c + sg (c % 2) * (μ c * ν c) := by
    rw [frame_tail, frame_tail, show frameNeg d m (d + d + c) = c % 2 by unfold frameNeg; /-> ⊢ (if d + d + c < d then m (d + d + c) else if d + d + c < d + d then 1 - m (d + d + c - d) else (d + d + c) % 2) = c % 2 -/ grind]
    --> ⊢ sg (c % 2) * ((μ c - sg (c % 2) * ∑ j ∈ range d, ap A cm μ j * g j c) * (ν c - sg (c % 2) * ∑ j ∈ range d, ap A cm ν j * g j c)) = …
    rcases sg_cases (c % 2) with h | h <;> simp only [h, t] <;> ring
  rw [sum_three, sum_congr rfl fun c _ => e c, sum_add_distrib (s := range A), sum_sub_distrib, sum_sub_distrib, ← form, ← form,
    h.iso, sum_ap, sum_ap, ← add_assoc, add_eq_right, ← sum_sub_distrib, ← sum_sub_distrib, ← sum_add_distrib]
  --> ⊢ ∑ x ∈ range d, (sg (frameNeg d m x) * (Ot.frame d A m g cm μ x * Ot.frame d A m g cm ν x) + sg (frameNeg d m (d + x)) * (Ot.frame d A m g cm μ (d + x) * Ot.frame d A m g cm ν (d + x)) + (sg (m x) * (ap A cm μ x * ap A cm ν x) - ap A cm μ x * ap A g ν x - ap A cm ν x * ap A g μ x)) = 0
  refine sum_eq_zero fun i hi => ?_
  --> i : ℕ;  hi : i ∈ range d
  --> ⊢ sg (frameNeg d m i) * (Ot.frame d A m g cm μ i * Ot.frame d A m g cm ν i) + sg (frameNeg d m (d + i)) * (Ot.frame d A m g cm μ (d + i) * Ot.frame d A m g cm ν (d + i)) + (sg (m i) * (ap A cm μ i * ap A cm ν i) - ap A cm μ i * ap A g ν i - ap A cm ν i * ap A g μ i) = 0
  rcases sg_cases (m i) with h | h <;> simp [Ot.frame, frameNeg, mem_range.1 hi, sg_not, h] <;> ring

theorem frame_adjoint (cm μ) (z : ℕ → ℝ) : ∑ i ∈ range (d + d + A), z i * frame d A m g cm μ i =
    ∑ c ∈ range A, (z (d + d + c) + ∑ j ∈ range d, ((z j + z (d + j)) * g j c
      - (sg (m j) * z (d + j) + form A (g j) fun c => z (d + d + c)) * cm j c)) * μ c := by
  have e := form_sum A (fun c => z (d + d + c)) (range d) (ap A cm μ) g
  --> e : (form A (fun c => ∑ k ∈ range d, ap A cm μ k * g k c) fun c => z (d + d + c)) = ∑ k ∈ range d, ap A cm μ k * form A (g k) fun c => z (d + d + c)
  have r (a b c : ℝ) (n) : a * (b - sg n * c) = a * b - sg n * (c * a) := by ring
  simp only [sum_three, frame_tail, r, sum_sub_distrib, add_mul (z (d + d + _)), sub_mul, sum_add_distrib (s := range A), sum_ap]
  --> ⊢ ∑ i ∈ range d, (z i * frame d A m g cm μ i + z (d + i) * frame d A m g cm μ (d + i)) + (∑ x ∈ range A, z (d + d + x) * μ x - ∑ x ∈ range A, sg (x % 2) * ((∑ j ∈ range d, ap A cm μ j * g j x) * z (d + d + x))) = ∑ x ∈ range A, z (d + d + x) * μ x + (∑ j ∈ range d, (z j + z (d + j)) * ap A g μ j - ∑ j ∈ range d, … * ap A cm μ j)
  rw [← form, e, add_sub_left_comm, add_right_inj, ← sum_sub_distrib, ← sum_sub_distrib]
  --> ⊢ ∑ x ∈ range d, (z x * frame d A m g cm μ x + z (d + x) * frame d A m g cm μ (d + x) - ap A cm μ x * form A (g x) fun c => z (d + d + c)) = ∑ x ∈ range d, ((z x + z (d + x)) * ap A g μ x - (sg (m x) * z (d + x) + form A (g x) fun c => z (d + d + c)) * ap A cm μ x)
  refine sum_congr rfl fun i hi => ?_
  --> i : ℕ;  hi : i ∈ range d
  --> ⊢ (z i * frame d A m g cm μ i + z (d + i) * frame d A m g cm μ (d + i) - ap A cm μ i * form A (g i) fun c => z (d + d + c)) = (z i + z (d + i)) * ap A g μ i - (sg (m i) * z (d + i) + form A (g i) fun c => z (d + d + c)) * ap A cm μ i
  simp [frame, mem_range.1 hi]; /-> ⊢ (z i * ap A g μ i + z (d + i) * (ap A g μ i - sg (m i) * ap A cm μ i) - …) = … -/ ring

theorem frame_adjoint' (cm μ) {z : ℕ → ℝ} {M} (hM : M ≤ d) (hz : ∀ i, M ≤ i → z i = 0) :
    ∑ i ∈ range (d + d + A), z i * frame d A m g cm μ i = ∑ c ∈ range A, (∑ j ∈ range M, z j * g j c) * μ c := by
  rw [sum_ap, ← sum_subset (s₁ := range M) (by grind) fun i _ h => by rw [hz i (by grind), zero_mul]]
  --> ⊢ ∑ x ∈ range M, z x * frame d A m g cm μ x = ∑ j ∈ range M, z j * ap A g μ j
  exact sum_congr rfl fun i hi => by rw [frame, if_pos (by grind)]

end
end Ot

end

section -- Wh.Coin


/-! Random spot checks, at several levels. -/
namespace Wh
noncomputable section
open Finset Numerics Chance MeasureTheory ProbabilityTheory Real


def Fair (j : ℕ) (P : Draw → Prop) (h : Draw → ℝ) : Prop :=
  ∃ f : ℕ → ℝ, (∀ c, 0 ≤ f c) ∧ ∑ c ∈ range 2147483648, f c ≤ 2147483648 ∧ ∀ d, P d → exp (h d) ≤ f (randint d j 2147483648)
lemma lint_coin {f : ℕ → ℝ} {M} (p : 0 < M) (a : ∀ c, 0 ≤ f c) (b : ∑ c ∈ range M, f c ≤ M) (j) : ∫⁻ d, .ofReal (f (randint d j M)) ∂law ≤ 1 := by
  have m (k) : MeasurableSet {d | randint d j M = k} := measurable_randint j M (measurableSet_singleton k)
  trans ∫⁻ d, ∑ k ∈ range M, {d | randint d j M = k}.indicator (fun _ => .ofReal (f k)) d ∂law
  --> ⊢ … ≤ ∫⁻ (d : Draw), ∑ k ∈ range M, {d | randint d j M = k}.indicator (fun x => ENNReal.ofReal (f k)) d ∂law
  · simp [Set.indicator_apply, randint_lt, p]
  --> ⊢ ∫⁻ (d : Draw), ∑ k ∈ range M, {d | randint d j M = k}.indicator (fun x => ENNReal.ofReal (f k)) d ∂law ≤ 1
  rw [lintegral_finsetSum _ fun k _ => measurable_const.indicator (m k), sum_rw fun k hk => by
    --> k : ℕ;  hk : k < M
    --> ⊢ ∫⁻ (a : Draw), {d | randint d j M = k}.indicator (fun x => ENNReal.ofReal (f k)) a ∂law = ?m.91 k
    rw [lintegral_indicator_const (m k), ← ofReal_measureReal, law_randint j hk, ← ENNReal.ofReal_mul (a k)],
    ← ENNReal.ofReal_sum_of_nonneg fun k _ => mul_nonneg (a k) (by positivity), ENNReal.ofReal_le_one, ← sum_mul, mul_one_div]
  --> ⊢ (∑ i ∈ range M, f i) / ↑M ≤ 1
  exact div_le_one_of_le₀ b (by simp)
lemma fair {ι : Type} {U : Finset ι} {j : ι → ℕ} {P} {h : ι → Draw → ℝ} (hP : (1 : ℝ) / 10 ^ 9 < law.real {d | P d}) (i : Set.InjOn j U)
    (H : ∀ u ∈ U, Fair (j u) P (h u)) : ∃ d, P d ∧ ∑ u ∈ U, h u d ≤ 20.73 := by
  choose f a b c using fun u : U => H u u.2
  --> f : ↥U → ℕ → ℝ;  a : ∀ (u : ↥U) (c : ℕ), 0 ≤ f u c
  --> b : ∀ (u : ↥U), ∑ c ∈ range 2147483648, f u c ≤ 2147483648
  --> c : ∀ (u : ↥U) (d : Draw), P d → rexp (h (↑u) d) ≤ f u (randint d (j ↑u) 2147483648)
  have m u : Measurable fun d => f u (randint d (j u) 2147483648) := measurable_from_nat.comp (measurable_randint ..)
  obtain ⟨d, p, l⟩ := Pr.exists_of_lint hP (exp_pos 20.73) (univ.measurable_prod fun u _ => m u) (by
    --> ⊢ ∫⁻ (d : Draw), ENNReal.ofReal (∏ i, f i (randint d (j ↑i) 2147483648)) ∂law ≤ ENNReal.ofReal (rexp 20.73 * (1 / 10 ^ 9))
    simp only [ENNReal.ofReal_prod_of_nonneg fun u _ => a u _]
    --> ⊢ ∫⁻ (d : Draw), ∏ i, ENNReal.ofReal (f i (randint d (j ↑i) 2147483648)) ∂law ≤ …
    rw [lintegral_prod_eq_prod_lintegral_of_indepFun _ _ ?_ fun u => (m u).ennreal_ofReal]
    --> ⊢ ∏ i, ∫⁻ (ω : Draw), ENNReal.ofReal (f i (randint ω (j ↑i) 2147483648)) ∂law ≤ …
    · refine (prod_le_one' fun u _ => lint_coin (by simp) (a u) (by rw [Nat.cast_ofNat]; exact b u) _).trans (ENNReal.one_le_ofReal.2 ?_)
      --> ⊢ 1 ≤ rexp 20.73 * (1 / 10 ^ 9)
      have := add_one_le_exp (20.73 - (30 : ℕ) * log 2)
      --> this : 20.73 - ↑30 * log 2 + 1 ≤ rexp (20.73 - ↑30 * log 2)
      rw [exp_sub, exp_nat_mul, exp_log two_pos] at this; push_cast at this; /-> this : 20.73 - 30 * log 2 + 1 ≤ rexp 20.73 / 2 ^ 30 -/ linarith [log_two_lt_d9]
    --> ⊢ iIndepFun (fun u x => ENNReal.ofReal (f u (randint x (j ↑u) 2147483648))) law
    exact (indep_uniform.precomp i.injective).comp (fun u x => ENNReal.ofReal (f u (⌊(2147483648 : ℕ) * x⌋₊ % 2147483648)))
      fun u => (measurable_from_nat (f := … (left out)
  --> d : Draw;  p : P d;  l : ∏ i, f i (randint d (j ↑i) 2147483648) < rexp 20.73
  refine ⟨d, p, exp_le_exp.1 (le_trans ?_ l.le)⟩
  --> ⊢ rexp (∑ u ∈ U, h u d) ≤ ∏ i, f i (randint d (j ↑i) 2147483648)
  rw [← sum_coe_sort, exp_sum]; /-> ⊢ ∏ x, rexp (h (↑x) d) ≤ ∏ i, f i (randint d (j ↑i) 2147483648) -/ exact prod_le_prod (fun _ _ => exp_nonneg _) fun u _ => c u d p

lemma exp_sub_sq {x : ℝ} (h : |x| ≤ 1 / 2) : exp (x - x * x) ≤ 1 + x := by
  have l := neg_le_of_abs_le h
  --> l : -(1 / 2) ≤ x
  have p : 0 ≤ 1 + x := by linarith
  rw [← neg_sub, exp_neg, inv_le_iff_one_le_mul₀ (exp_pos _)]
  --> ⊢ 1 ≤ (1 + x) * rexp (x * x - x)
  rcases le_total 0 x with k | k
  --> k : 0 ≤ x
  · grw [← add_one_le_exp]; /-> ⊢ 1 ≤ (1 + x) * (x * x - x + 1) -/ linarith [pow_nonneg k 3]
  --> k : x ≤ 0
  grw [← quadratic_le_exp_of_nonneg (by nlinarith)]
  --> ⊢ 1 ≤ (1 + x) * (1 + (x * x - x) + (x * x - x) ^ 2 / 2)
  linarith [mul_nonneg (sq_nonneg x) (show 0 ≤ 1 + x - x ^ 2 + x ^ 3 by nlinarith [mul_nonneg (sq_nonneg x) p])]

def jump (m : ℕ → ℕ) (D : ℕ → ℝ) (c i : ℕ) : ℝ := if c < m i then (D i - D (i + 1)) / m i else 0
def Good (m : ℕ → ℕ) (D : ℕ → ℝ) (c : ℕ) : Prop := m 16 ≤ c ∧ ∑ i ∈ range 16, |jump m D c i| ≤ 1 / 2
open Classical in
def stake (m : ℕ → ℕ) (D : ℕ → ℝ) (s : ℝ) (c : ℕ) : ℝ := if Good m D c then 1 + s * ∑ i ∈ range 16, jump m D c i else 0
section
variable {m : ℕ → ℕ} {D : ℕ → ℝ} {s ε : ℝ} (A : Antitone m) (hs : |s| = 1)
  (h : ∀ i, m (i + 1) < m i → 2 * |D (i + 1)| ≤ m (i + 1) + 2 * ε ∨ i = 0 ∧ D 0 = D 1 ∧ |D 1| ≤ m 1 + ε)
include A hs h
lemma levels {M} (l : m 0 ≤ M) (h0 : m 0 < M → |D 0| ≤ m 0 + ε) : ∑ c ∈ range M, stake m D s c ≤ max 0 (M + s * D 0 + ε) := by
  let S i := ∑ k ∈ range i, (D k - D (k + 1)) / m k
  have n x : -|x| ≤ s * x := by simpa [hs] using neg_abs_le (s * x)
  have a i (hi : i ≤ 16) : ∑ c ∈ range (m i), stake m D s c ≤ max 0 (m i * (1 + s * S i) + s * D i + ε) := by
    induction hi using Nat.decreasingInduction with
    --> ⊢ ∑ c ∈ range (m 16), stake m D s c ≤ max 0 (↑(m 16) * (1 + s * S 16) + s * D 16 + ε)
    | self => exact le_max_of_le_left (sum_eq_zero fun c hc => if_neg fun g => g.1.not_gt (mem_range.1 hc)).le
    | of_succ i hi ih =>
    --> hi : i < 16
    --> ih : ∑ c ∈ range (m (i + 1)), stake m D s c ≤ max 0 (↑(m (i + 1)) * (1 + s * S (i + 1)) + s * D (i + 1) + ε)
    by_cases g : ∃ c < m i, Good m D c; swap
    --> g : ¬∃ c < m i, Good m D c
    · exact le_max_of_le_left (sum_eq_zero fun c hc => if_neg fun k => g ⟨c, mem_range.1 hc, k⟩).le
    --> g : ∃ c < m i, Good m D c
    obtain ⟨c, hc, -, g⟩ := g
    --> c : ℕ;  hc : c < m i;  g : ∑ i ∈ range 16, |jump m D c i| ≤ 1 / 2
    replace g : |S (i + 1)| ≤ 1 / 2 := (abs_sum_le fun k hk => by rw [jump, if_pos (hc.trans_le (A (by omega)))]).trans
      ((sum_le_sum_of_subset_of_nonneg (range_mono hi) fun _ _ _ => abs_nonneg _).trans g)
    have p : 1 / 2 ≤ 1 + s * S (i + 1) := by linarith [n (S (i + 1))]
    have e : m i * S (i + 1) = m i * S i + (D i - D (i + 1)) := by simp only [S, sum_range_succ]; rw [mul_add, mul_div_cancel₀]; simp; /-> ⊢ ¬m i = 0 -/ omega
    have u := sum_le_card_nsmul (Ico (m (i + 1)) (m i)) (stake m D s) (1 + s * S (i + 1)) fun c hc => by
      --> hc✝ : c✝ < m i;  hc : c ∈ Ico (m (i + 1)) (m i)  ⊢ stake m D s c ≤ 1 + s * S (i + 1)
      rw [mem_Ico] at hc; unfold stake; split_ifs; swap; /-> hc : m (i + 1) ≤ c ∧ c < m i;  h✝ : ¬Good m D c  ⊢ 0 ≤ 1 + s * S (i + 1) -/ linarith
      --> hc : m (i + 1) ≤ c ∧ c < m i;  h✝ : Good m D c
      --> ⊢ 1 + s * ∑ i ∈ range 16, jump m D c i ≤ 1 + s * S (i + 1)
      rw [sum_cut (f := jump m D c) hi fun k _ l => if_neg ((A l).trans hc.1).not_gt, sum_rw (f := jump m D c) fun k l => if_pos (hc.2.trans_le (A (by omega)))]
    --> u : (Ico (m (i + 1)) (m i)).sum (stake m D s) ≤ #(Ico (m (i + 1)) (m i)) • (1 + s * S (i + 1))
    have l := A (i.le_add_right 1)
    --> l : m (i + 1) ≤ m i
    rw [sum_Ico_eq_sub _ l, Nat.card_Ico, nsmul_eq_mul, Nat.cast_sub l] at u
    --> u : ∑ k ∈ range (m i), stake m D s k - ∑ k ∈ range (m (i + 1)), stake m D s k ≤ (↑(m i) - ↑(m (i + 1))) * (1 + s * S (i + 1))
    rw [le_max_iff] at ih ⊢; rcases ih with ih | ih; swap
    --> ih : ∑ c ∈ range (m (i + 1)), stake m D s c ≤ ↑(m (i + 1)) * (1 + s * S (i + 1)) + s * D (i + 1) + ε
    --> ⊢ ∑ c ∈ range (m i), stake m D s c ≤ 0 ∨ ∑ c ∈ range (m i), stake m D s c ≤ ↑(m i) * (1 + s * S i) + s * D i + ε
    · right; /-> ⊢ ∑ c ∈ range (m i), stake m D s c ≤ ↑(m i) * (1 + s * S i) + s * D i + ε -/ linear_combination u + ih + s * e
    --> ih : ∑ c ∈ range (m (i + 1)), stake m D s c ≤ 0
    --> ⊢ ∑ c ∈ range (m i), stake m D s c ≤ 0 ∨ ∑ c ∈ range (m i), stake m D s c ≤ ↑(m i) * (1 + s * S i) + s * D i + ε
    rcases l.eq_or_lt with l | l
    --> l : m (i + 1) = m i
    · exact .inl (l ▸ ih)
    --> l : m (i + 1) < m i
    suffices |D (i + 1)| ≤ m (i + 1) * (1 + s * S (i + 1)) + ε by right; /-> this : |D (i + 1)| ≤ ↑(m (i + 1)) * (1 + s * S (i + 1)) + ε  ⊢ ∑ c ∈ range (m i), stake m D s c ≤ ↑(m i) * (1 + s * S i) + s * D i + ε -/ linear_combination u + ih + s * e + this + n (D (i + 1))
    obtain k | ⟨rfl, k⟩ := h i l
    --> k : 2 * |D (i + 1)| ≤ ↑(m (i + 1)) + 2 * ε
    · grw [← p]; /-> ⊢ |D (i + 1)| ≤ ↑(m (i + 1)) * (1 / 2) + ε -/ linarith
    --> k : D 0 = D 1 ∧ |D 1| ≤ ↑(m 1) + ε;  hi : 0 < 16;  hc : c < m 0;  g : |S (0 + 1)| ≤ 1 / 2
    --> p : 1 / 2 ≤ 1 + s * S (0 + 1);  e : ↑(m 0) * S (0 + 1) = ↑(m 0) * S 0 + (D 0 - D (0 + 1))
    --> u : ∑ k ∈ range (m 0), stake m D s k - ∑ k ∈ range (m (0 + 1)), stake m D s k ≤ (↑(m 0) - ↑(m (0 + 1))) * (1 + s * S (0 + 1))
    --> l✝ : m (0 + 1) ≤ m 0;  ih : ∑ c ∈ range (m (0 + 1)), stake m D s c ≤ 0;  l : m (0 + 1) < m 0
    --> ⊢ |D (0 + 1)| ≤ ↑(m (0 + 1)) * (1 + s * S (0 + 1)) + ε
    · simp [S, k]
  specialize a 0 (by simp)
  --> a : ∑ c ∈ range (m 0), stake m D s c ≤ max 0 (↑(m 0) * (1 + s * S 0) + s * D 0 + ε)
  simp only [S, sum_range_zero, mul_zero, add_zero, mul_one] at a
  --> a : ∑ c ∈ range (m 0), stake m D s c ≤ max 0 (↑(m 0) + s * D 0 + ε)
  rcases l.eq_or_lt with rfl | k; /-> l : m 0 ≤ m 0;  h0 : m 0 < m 0 → |D 0| ≤ ↑(m 0) + ε  ⊢ ∑ c ∈ range (m 0), stake m D s c ≤ max 0 (↑(m 0) + s * D 0 + ε) -/ exact a
  --> k : m 0 < M
  rw [max_eq_right (by linarith [h0 k, n (D 0)])] at a
  --> a : ∑ c ∈ range (m 0), stake m D s c ≤ ↑(m 0) + s * D 0 + ε
  rw [← sum_range_add_sum_Ico _ l, sum_eq_card_nsmul (s := Ico _ _) (b := 1) fun c hc => ?_]
  --> ⊢ ∑ k ∈ range (m 0), stake m D s k + #(Ico (m 0) M) • 1 ≤ max 0 (↑M + s * D 0 + ε)
  · simp [l]; right; /-> ⊢ ∑ k ∈ range (m 0), stake m D s k + (↑M - ↑(m 0)) ≤ ↑M + s * D 0 + ε -/ linarith
  --> c : ℕ;  hc : c ∈ Ico (m 0) M  ⊢ stake m D s c = 1
  have this i : m i ≤ c := (A i.zero_le).trans (mem_Ico.1 hc).1
  simp [stake, Good, jump, this, (this _).not_gt]

open Classical in
lemma fair_levels (l : m 0 ≤ 2147483648) (h0 : m 0 < 2147483648 → |D 0| ≤ m 0 + ε) {X : Draw → ℝ} {j} {P : Draw → Prop} (p : ∀ d, P d → X d ≠ 8)
    (e : ∀ d c, randint d j 2147483648 = c → X d = if Good m D c then ∑ i ∈ range 16, jump m D c i else 8) :
    Fair j P fun d => s * X d - X d * X d - (s * D 0 + ε) / 2147483648 := by
  have a {c} (g : Good m D c) := @exp_sub_sq (s * ∑ i ∈ range 16, jump m D c i) (by grw [abs_mul, hs, one_mul, abs_sum_le_sum_abs, g.2])
  --> a : ∀ {c : ℕ}, Good m D c → rexp (s * ∑ i ∈ range 16, jump m D c i - (s * ∑ i ∈ range 16, jump m D c i) * (s * ∑ i ∈ range 16, jump m D c i)) ≤ 1 + s * ∑ i ∈ range 16, jump m D c i
  refine ⟨fun c => stake m D s c / exp ((s * D 0 + ε) / 2147483648), fun c => div_nonneg ?_ (exp_nonneg _), ?_, fun d q => ?_⟩
  --> c : ℕ  ⊢ 0 ≤ stake m D s c
  · unfold stake; split_ifs with g; /-> g : Good m D c  ⊢ 0 ≤ 1 + s * ∑ i ∈ range 16, jump m D c i -/ exacts [(exp_nonneg _).trans (a g), le_rfl]
  --> ⊢ ∑ c ∈ range 2147483648, (fun c => stake m D s c / rexp ((s * D 0 + ε) / 2147483648)) c ≤ 2147483648
  · rw [← sum_div, div_le_iff₀ (exp_pos _)]
    --> ⊢ ∑ i ∈ range 2147483648, stake m D s i ≤ 2147483648 * rexp ((s * D 0 + ε) / 2147483648)
    exact (levels A hs h l h0).trans (max_le (by positivity) (by grw [← add_one_le_exp]; push_cast; /-> ⊢ 2147483648 + s * D 0 + ε ≤ 2147483648 * ((s * D 0 + ε) / 2147483648 + 1) -/ linarith))
  --> d : Draw;  q : P d
  --> ⊢ rexp ((fun d => …) d) ≤ (fun c => stake m D s c / rexp ((s * D 0 + ε) / 2147483648)) (randint d j 2147483648)
  specialize e d _ rfl; split_ifs at e with g; swap; /-> g : ¬Good m D (randint d j 2147483648);  e : X d = 8 -/ exact (p d q e).elim
  --> g : Good m D (randint d j 2147483648);  e : X d = ∑ i ∈ range 16, jump m D (randint d j 2147483648) i
  simp only [stake, if_pos g]; /-> ⊢ rexp (s * X d - X d * X d - (s * D 0 + ε) / 2147483648) ≤ (1 + s * ∑ i ∈ range 16, jump m D (randint d j 2147483648) i) / rexp ((s * D 0 + ε) / 2147483648) -/ grw [← a g, ← exp_sub, ← e, mul_mul_mul_comm, ← abs_mul_abs_self s, hs, one_mul, one_mul]
end

lemma enc_eq (v : ℝ) {k o} (hk : k ≤ 255) (ho : o ≤ 255) : w_class (w_enc v k o) = k ∧ w_value (w_enc v k o) k = v ∨ w_class (w_enc v k o) = o := by
  obtain ⟨B, b, e⟩ : ∃ B > 2, ∀ k, w_big k = B ^ k := ⟨w_two 1024, lt_self_pow₀ one_lt_two (by simp), fun _ => rfl⟩
  have c {x K} (l : 1 < |x| ∧ |x| < B) (h : K ≤ 255) : w_class (x * B ^ K) = K := by
    have u j : |x * B ^ K| < B ^ j ↔ K < j := by
      rw [abs_mul, abs_of_pos (a := _ ^ _) (by positivity)]
      --> ⊢ |x| * B ^ K < B ^ j ↔ K < j
      refine ⟨fun h => (pow_lt_pow_iff_right₀ (a := B) (by linarith)).1 ((lt_mul_left (by positivity) l.1).trans h), fun h => ?_⟩
      --> h : K < j  ⊢ |x| * B ^ K < B ^ j
      exact (mul_lt_mul_of_pos_right l.2 (by positivity)).trans_le (pow_succ' B K ▸ pow_le_pow_right₀ (by linarith) h)
    suffices ∀ n k, k ≤ K ∧ K < k + 2 ^ n → w_find |x * B ^ K| k n = K from this 8 0 (by omega)
    intro n; induction n <;> intro k h <;> rw [w_find]
    --> hk : k✝ ≤ 255;  h : k ≤ K ∧ K < k + 2 ^ 0
    --> ⊢ (if 0 = 0 ∨ 0 = 8 ∧ |x * B ^ K| < w_big (k + 1) then k else w_find |x * B ^ K| (if |x * B ^ K| < w_big (k + w_p2 (0 - 1)) then k else k + w_p2 (0 - 1)) (0 - 1)) = K
    · rw [if_pos] <;> omega
    --> hk : k✝ ≤ 255;  a✝ : ∀ (k : ℕ), k ≤ K ∧ K < k + 2 ^ n✝ → w_find |x * B ^ K| k n✝ = K
    --> h : k ≤ K ∧ K < k + 2 ^ (n✝ + 1)
    --> ⊢ (if n✝ + 1 = 0 ∨ n✝ + 1 = 8 ∧ |x * B ^ K| < w_big (k + 1) then k else w_find |x * B ^ K| (if |x * B ^ K| < w_big (k + w_p2 (n✝ + 1 - 1)) then k else k + w_p2 (n✝ + 1 - 1)) (n✝ + 1 - 1)) = K
    · rename_i ih; simp only [e, u, w_p2, Nat.add_sub_cancel]; split; omega; apply ih; /-> ih : ∀ (k : ℕ), k ≤ K ∧ K < k + 2 ^ n✝ → w_find |x * B ^ K| k n✝ = K;  h✝ : ¬(n✝ + 1 = 0 ∨ n✝ + 1 = 8 ∧ K < k + 1)  ⊢ (if K < k + 2 ^ n✝ then k else k + 2 ^ n✝) ≤ K ∧ K < (if K < k + 2 ^ n✝ then k else k + 2 ^ n✝) + 2 ^ n✝ -/ split_ifs <;> omega
  simp only [w_enc, w_value, e, pow_one]; split_ifs with h
  --> h : 1 < |v + 2| ∧ |v + 2| < B
  --> ⊢ w_class ((v + 2) * B ^ k) = k ∧ (v + 2) * B ^ k / B ^ k - 2 = v ∨ w_class ((v + 2) * B ^ k) = o
  · exact .inl ⟨c h hk, by field_simp; /-> ⊢ v + 2 - 2 = v -/ ring⟩
  --> h : ¬(1 < |v + 2| ∧ |v + 2| < B)
  --> ⊢ w_class (2 * B ^ o) = k ∧ 2 * B ^ o / B ^ k - 2 = v ∨ w_class (2 * B ^ o) = o
  · exact .inr (c (by simpa) ho)

lemma pw_lt : ∀ k < 255, w_pw k < 2 ^ 32 := by kernel_decide
lemma odds_mono [Lib] (c) : Monotone (w_odds · c) := fun a b h => by
  --> ⊢ (fun x => w_odds x c) a ≤ (fun x => w_odds x c) b
  simp only [w_odds]; split_ifs <;> try omega
  --> h✝² : ¬248 ≤ a;  h✝¹ : ¬a ≤ c;  h✝ : 248 ≤ b  ⊢ w_pw a ≤ 2147483648
  exacts [(chain Lib.out.mono (by omega) le_rfl).trans (by kernel_decide), chain Lib.out.mono h (by omega)]
lemma odds_le [Lib] (k c) : w_odds k c ≤ 2147483648 := (odds_mono c (k.le_add_right 248)).trans (if_pos (by omega)).le
lemma le_odds {k c} (h : w_odds k c < 2147483648) : ex k ≤ w_odds k c + w_pw c := by
  unfold w_odds at *; split_ifs at * with _ l; /-> _ : 248 ≤ k;  h : 2147483648 < 2147483648  ⊢ ex k ≤ ↑2147483648 + ↑(w_pw c) -/ omega
  --> _ : ¬248 ≤ k;  l : k ≤ c;  h : 0 < 2147483648  ⊢ ex k ≤ ↑0 + ↑(w_pw c)
  · grw [ex_mono l, ex_le_pw]; /-> ⊢ ↑(w_pw c) ≤ ↑0 + ↑(w_pw c) -/ simp
  --> _ : ¬248 ≤ k;  l : ¬k ≤ c;  h : w_pw k < 2147483648  ⊢ ex k ≤ ↑(w_pw k) + ↑(w_pw c)
  · grw [ex_le_pw]; /-> ⊢ ↑(w_pw k) ≤ ↑(w_pw k) + ↑(w_pw c) -/ simp

end
end Wh

end

section -- Fi.Model


/-! The network as words in a few matrices. -/
namespace Fi
noncomputable section
open Finset Numerics


open Matrix Sp
open Co (Ix dm)
open scoped Matrix.Norms.Frobenius
abbrev Mat := Matrix Ix Ix ℝ
abbrev Col (α : Type := Ix) := Matrix α Unit ℝ
abbrev Lg := Fin o_N
abbrev Ten := Lg → Lg → Lg → Lg → ℝ
def J (s : Lg) := sgn (o_neg s)
def T : Ten := fun l u r d => Ot.T l u r d
def η := Co.eta
def mK := Dt.mat Dt.K
def mL := Dt.mat dL
def Wa := dm fun a => sgn (d_sig a) / 4 ^ d_k a
def Wi := dm fun a => sgn (d_sig a) * 4 ^ d_k a
def mS := Dt.mat fun a b => Co.gS a b * sgn (d_sig b)
def mZ (s : Lg) := Dt.mat (Co.hatZ s)
def up := dm fun a => f_W 2 0 (f_shell a)
def dn := dm fun a => (f_W 2 0 (f_shell a))⁻¹
def W (i : ℕ) (s : Lg) := f_W i (f_shell s) 0
def LW : ℕ → Lg → ℝ | 0, s => f_ow 0 0 s | 1, s => f_ow 0 1 s | 2, s => f_ow 0 2 s | _, s => J s * (W 1 s * W 1 s)
def mR := mS * mK
def Gt := η * mKᵀ
def mC := mL * Wa * mLᵀ
def Ci := Gt * Wi * Gtᵀ
def mE (s : Lg) := Gt * mZ s * Gtᵀ
def mY (s : Lg) := mL * Wa * mZ s * Gtᵀ
def mU (s : Lg) := mY s * η * Ci
def SM : ℕ → Mat | 4 => Wi * mK | 5 => Gt | 6 => mL * Wa | 7 => mLᵀ * η | 8 => mS * Wa | 9 => mSᵀ | 10 => 1 | 11 => -1 | 12 => Wa | 13 => up | 14 => Wi * dn | _ => -η

variable {ι τ α β γ : Type} [Fintype ι] [Fintype τ] [Fintype α] [Fintype β] [Fintype γ] {a b c : ℝ} {O P : Ten}
def oc (O : Ten) (l d : Lg) (x : Lg → Lg → Matrix α β ℝ) := ∑ u, ∑ r, (J u * J r * O l u r d) • x u r
def ct (A : Lg → Mat) (v : Lg → Matrix Ix β ℝ) := ∑ r, J r • (A r * η * v r)
def Bv (O : Ten) (d l : Lg) (v : Lg → Matrix Ix β ℝ) := oc O l d fun u r => mE u * η * v r
def Yt (v : Lg → Matrix Ix β ℝ) := ct (fun s => (mY s)ᵀ) v
def Q (O : Ten) (l d : Lg) := Bv O d l mY
def δ (O : Ten) (l d : Lg) := Q O l d - mU l * η * (mY d)ᵀ
def e0 := Yt mY - mC * η * mC
def e1 (O : Ten) (d : Lg) := ct (Q O d) mY - mY d * η * mC
def lc (ω : Lg → ℝ) (x : Lg → Matrix α β ℝ) := ∑ d, ω d • x d
section
variable (ω : Lg → ℝ) (x y : Lg → Matrix α β ℝ)
lemma mul_lc (M : Matrix γ α ℝ) : M * lc ω x = lc ω fun d => M * x d := by simp [lc, Matrix.mul_sum]
lemma smul_lc : c • lc ω x = lc ω fun d => c • x d := by simp only [lc, smul_sum, smul_comm c]
lemma sum_lc (x : ι → Lg → Matrix α β ℝ) : ∑ i, lc ω (x i) = lc ω fun d => ∑ i, x i d := by simp only [lc, smul_sum]; /-> ⊢ ∑ i, ∑ d, ω d • x i d = ∑ x_1, ∑ x_2, ω x_1 • x x_2 x_1 -/ exact sum_comm
lemma add_lc : lc ω x + lc ω y = lc ω fun d => x d + y d := by simp [lc, sum_add_distrib]
lemma neg_lc : -lc ω x = lc ω fun d => -x d := by simp [lc]
end
/-! Copies for `ℝ`, which `simp` applies several times faster. -/
namespace Rw
variable (A A' : Matrix α β ℝ) (B B' : Matrix β γ ℝ) (D : Matrix γ τ ℝ) (x y : ι → Matrix α β ℝ) (z : ι → Matrix β γ ℝ)
lemma assoc : A * B * D = A * (B * D) := Matrix.mul_assoc ..
lemma tr : (A * B)ᵀ = Bᵀ * Aᵀ := transpose_mul ..
lemma t1 : (1 : Mat)ᵀ = 1 := transpose_one
lemma a1 (A : Matrix Ix β ℝ) : (1 : Mat) * A = A := Matrix.one_mul _
lemma b1 (A : Col α) : A * (1 : Col Unit) = A := Matrix.mul_one _
lemma c1 : A * (B + B') = A * B + A * B' := Matrix.mul_add ..
lemma d : (A + A') * B = A * B + A' * B := Matrix.add_mul ..
lemma e : A * -B = -(A * B) ∧ -A * B = -(A * B) := by simp
lemma f (c : ℝ) : A * c • B = c • (A * B) ∧ c • A * B = c • (A * B) := by simp
lemma g : A * ∑ i, z i = ∑ i, A * z i := Matrix.mul_sum ..
lemma h : (∑ i, x i) * B = ∑ i, x i * B := Matrix.sum_mul ..
lemma i : (A + A')ᵀ = Aᵀ + A'ᵀ ∧ A - A' = A + -A' ∧ -(A + A') = -A + -A' ∧ -A + (A' + A) = A' := by simp [sub_eq_add_neg, add_comm]
lemma j : (-A)ᵀ = -Aᵀ ∧ Aᵀᵀ = A ∧ - -A = A ∧ (1 : ℝ) • A = A := by simp
lemma k (c : ℝ) : (c • A)ᵀ = c • Aᵀ ∧ c • -A = -(c • A) := by simp
lemma l : (∑ i, x i)ᵀ = ∑ i, (x i)ᵀ ∧ ∑ i, -x i = -∑ i, x i := by simp [transpose_sum]
lemma m (c : ℝ) : c • (A + A') = c • A + c • A' := smul_add ..
lemma n : ∑ i, (x i + y i) = ∑ i, x i + ∑ i, y i := sum_add_distrib
lemma o (c : ℝ) : c • ∑ i, x i = ∑ i, c • x i := smul_sum
lemma p (a b : ℝ) : a • b • A = (a * b) • A := smul_smul ..
end Rw

abbrev Inv (β : Type) (A B : Mat) := A * B = 1 ∧ B * A = 1 ∧ ∀ X : Matrix Ix β ℝ, A * (B * X) = X ∧ B * (A * X) = X
lemma inv {A B : Mat} (h : A * B = 1) : Inv β A B := by simp [Inv, ← Matrix.mul_assoc, h, mul_eq_one_comm.1 h]
set_option linter.defProp false in
def Ctx.cancel (C : Ctx) := by
  have k : mK * mL = 1 := C.z.elim fun _ => Co.K_L
  have : Inv β mK mL ∧ Inv β mLᵀ mKᵀ ∧ Inv β η η ∧ Inv β Wa Wi ∧ Inv β up dn := ⟨inv k, inv (by simp [← transpose_mul, k]), inv Co.eta_eta,
    inv (by simp only [Wa, Wi, dm, diagonal_mul_diagonal]; field_simp; simp [Dt.sgn_sq]), inv (by simp [up, dn, dm, f_W])⟩
  unfold Inv at this; exact this
lemma sym : ηᵀ = η ∧ Waᵀ = Wa ∧ Wiᵀ = Wi ∧ upᵀ = up ∧ dnᵀ = dn ∧ ∀ s, (mZ s)ᵀ = mZ s :=
  ⟨diagonal_transpose _, Co.dm_T _, Co.dm_T _, Co.dm_T _, Co.dm_T _, fun s => by ext a b; simp only [mZ, Dt.mat, Co.hatZ, transpose_apply, of_apply, dZ_symm s a]; /-> a b : Fin d_chi  ⊢ dZ ↑s ↑b ↑a * 2 ^ d_k ↑a * 2 ^ d_k ↑b = dZ ↑s ↑b ↑a * 2 ^ d_k ↑b * 2 ^ d_k ↑a -/ ring⟩

/-- Normal form: `lc` of sums of reduced words. -/
macro "fi_words" C:term:max "[" xs:Lean.Parser.Tactic.simpLemma,* "]" : tactic => `(tactic| (intros; simp only [↓Rw.assoc, ↓Rw.tr, mR, Gt, mC, Ci, mE, mY, mU, SM, Ctx.cancel $C (β := Ix), Ctx.cancel $C (β := Unit), sym,
  Rw.assoc, Rw.tr, Rw.t1, Rw.a1, Rw.b1, Rw.c1, Rw.d, Rw.e, Rw.f, Rw.g, Rw.h, Rw.i, Rw.j, Rw.k, Rw.l, Rw.m, Rw.n, Rw.o, Rw.p,
  mul_lc, smul_lc, sum_lc, add_lc, neg_lc, $xs,*]))

macro "fi_same" : tactic => `(tactic| repeat with_reducible_and_instances first | refine congrArg (lc _) (funext fun _ => ?_) | refine sum_congr rfl fun _ _ => ?_ | refine congrArg₂ HAdd.hAdd ?_ ?_ | rfl | (refine congrArg₂ HSMul.hSMul ?_ rfl; ring1))
macro "fi_ring" C:term:max "[" xs:Lean.Parser.Tactic.simpLemma,* "]" : tactic => `(tactic| fi_words $C [$xs,*] <;> first | (fi_same; done) |
  simp only [mul_comm (G := ℝ), mul_left_comm (G := ℝ), mul_assoc (G := ℝ), add_assoc, add_comm, add_left_comm])

structure Sym (O : Ten) : Prop where
  flip : ∀ l u r d, O l u r d = O r u l d
  diag : ∀ l u r d, O l u r d = O u l d r
lemma Ctx.sym (C : Ctx) : Sym T := ⟨fun _ _ _ _ => Ot.T_flip C.tab .., fun _ _ _ _ => Ot.T_diag C.tab ..⟩
lemma Sym.add (s : Sym O) (t : Sym P) : Sym (O + P) := ⟨fun _ _ _ _ => congr($(s.flip ..) + $(t.flip ..)), fun _ _ _ _ => congr($(s.diag ..) + $(t.diag ..))⟩
lemma Sym.rot (s : Sym O) (l u r d) : O l u r d = O d l u r := by rw [s.diag, s.flip]
lemma Bv_sum (O d l) (v w : Lg → Matrix Ix β ℝ) : Bv O d l (fun r => v r + w r) = Bv O d l v + Bv O d l w := by simp only [Bv, oc, Rw.c1, smul_add, sum_add_distrib]
lemma Bv_add (d l) (v : Lg → Matrix Ix β ℝ) : Bv (O + P) d l v = Bv O d l v + Bv P d l v := by simp only [Bv, oc, Pi.add_apply, mul_add, add_smul, sum_add_distrib]
lemma δ_add (l d) : δ (O + P) l d = δ O l d + Q P l d := by simp only [δ, Q, Bv_add]; /-> ⊢ Bv O d l mY + Bv P d l mY - mU l * η * (mY d)ᵀ = Bv O d l mY - mU l * η * (mY d)ᵀ + Bv P d l mY -/ abel
lemma Q_eq (O l d) : Q O l d = δ O l d + mU l * η * (mY d)ᵀ := (sub_add_cancel ..).symm
variable (C : Ctx) (s : Sym O)
include C s
lemma Q_T (l d) : (Q O l d)ᵀ = Q O d l := by
  fi_words C [Q, Bv, oc]; rw [sum_comm]; congr! 3; /-> a✝¹ : x✝¹ ∈ univ;  a✝ : x✝ ∈ univ  ⊢ J x✝ * J x✝¹ * O l x✝ x✝¹ d = J x✝¹ * J x✝ * O d x✝¹ x✝ l -/ rw [mul_comm (J _), s.flip, s.rot]
lemma δ_T (l d) : (δ O l d)ᵀ = δ O d l := by fi_words C [δ, Q_T C s]
lemma ct_B (d) (A : Lg → Mat) (v : Lg → Matrix Ix β ℝ) : ct (fun r => (Bv O d r A)ᵀ) v = ct (fun r => (A r)ᵀ) (Bv O d · v) := by
  fi_words C [ct, Bv, oc, C.cancel (β := β)]; rw [sum_comm]; conv_rhs => rw [sum_comm]
  --> ⊢ ∑ y, ∑ x, ∑ x_1, (J x * (J y * J x_1 * O x y x_1 d)) • ((A x_1)ᵀ * (mKᵀ * (mZ y * (mK * v x)))) = ∑ y, ∑ x, ∑ x_1, (J x * (J y * J x_1 * O x y x_1 d)) • ((A x)ᵀ * (mKᵀ * (mZ y * (mK * v x_1))))
  congr! 1; rw [sum_comm]; congr! 3; rw [s.flip]; /-> a✝² : x✝² ∈ univ;  a✝¹ : x✝¹ ∈ univ;  a✝ : x✝ ∈ univ  ⊢ J x✝ * (J x✝² * J x✝¹ * O x✝¹ x✝² x✝ d) = J x✝¹ * (J x✝² * J x✝ * O x✝¹ x✝² x✝ d) -/ ring
lemma ct_Q (d) (v : Lg → Matrix Ix β ℝ) : ct (Q O d) v = Yt (Bv O d · v) := by simp only [Yt, ← ct_B C s, ← Q.eq_1, Q_T C s]
omit C s

lemma norm_J (s) : ‖J s‖ = 1 := Co.abs_sgn _
lemma Fro.ct {A : ι → Lg → Mat} {B : Lg → τ → Matrix Ix β ℝ} (h : Fro A a) (g : Fro B b) : Fro (fun i k => ∑ r, J r • (A i r * B r k)) (a * b) :=
  h.dot g fun _ _ _ => by grw [norm_smul, norm_J, one_mul, frobenius_norm_mul]
abbrev Small (O : Ten) := Fro fun p q : Lg × Lg => O p.2 q.1 q.2 p.1
lemma norm_eta (A : Matrix Ix β ℝ) : ‖η * A‖ = ‖A‖ := (sq_eq_sq₀ (norm_nonneg _) (norm_nonneg _)).1 (by simp [norm_sq, η, Co.eta, dm, mul_pow, Dt.sgn_sq])
lemma J_J (s x) : J s * (J s * x) = x := by simp [J, ← mul_assoc, ← sq, Dt.sgn_sq]
lemma Fro.split {X : Lg × Lg → Unit → Matrix α β ℝ} (h : Fro X a) : Fro (fun l d => X (d, l) ()) a := .swap ⟨h.pos, by simpa [Fintype.sum_prod_type] using h.le⟩

end
end Fi

end

section -- Mx.Cube

/-! Gaussian integrals over a cube, and a bound on the mixed second difference of their logarithm. -/
namespace Mx
noncomputable section
open Real Set MeasureTheory
variable {ι ι' K : Type} [Fintype ι] [Fintype ι'] [Fintype K]

def cint (f : (ι → ℝ) → ℝ) : ℝ := ∫ φ in univ.pi fun _ => Icc (-1) 1, f φ

lemma isCompact_cube (ι : Type) : IsCompact (univ.pi fun _ : ι => Icc (-1 : ℝ) 1) :=
  isCompact_univ_pi fun _ => isCompact_Icc

lemma integrable_cube {f : (ι → ℝ) → ℝ} (hf : Continuous f) : IntegrableOn f (univ.pi fun _ => Icc (-1) 1) :=
  hf.continuousOn.integrableOn_compact (isCompact_cube ι)

lemma cint_eq (f : (ι → ℝ) → ℝ) : cint f = ∫ φ, f φ ∂Measure.pi fun _ => volume.restrict (Icc (-1) 1) := by
  rw [cint, volume_pi, Measure.restrict_pi_pi]

lemma cint_equiv (e : ι ≃ ι') (f : (ι → ℝ) → ℝ) : cint (fun φ => f (φ ∘ e)) = cint f := by
  rw [cint_eq, cint_eq]
  --> ⊢ (∫ (φ : ι' → ℝ), f (φ ∘ ⇑e) ∂Measure.pi fun x => volume.restrict (Icc (-1) 1)) = ∫ (φ : ι → ℝ), f φ ∂Measure.pi fun x => volume.restrict (Icc (-1) 1)
  exact (measurePreserving_arrowCongr' (fun _ => volume.restrict (Icc (-1 : ℝ) 1))
    (fun _ => volume.restrict (Icc (-1 : ℝ) 1)) e.symm (.refl ℝ) fun _ => .id _).integral_comp' f

lemma integrable_prod_cube {X : Type} [MetricSpace X] [ProperSpace X] [MeasureSpace X] [BorelSpace X]
    [IsLocallyFiniteMeasure (volume : Measure X)] {s : Set X} (hs : IsCompact s) {f : X × (ι → ℝ) → ℝ}
    (hf : Continuous f) : Integrable f ((volume.restrict s).prod (volume.restrict (univ.pi fun _ => Icc (-1) 1))) := by
  rw [Measure.prod_restrict]
  --> ⊢ Integrable f ((volume.prod volume).restrict (s ×ˢ univ.pi fun x => Icc (-1) 1))
  exact hf.continuousOn.integrableOn_compact (hs.prod (isCompact_cube ι))

lemma cint_sum {f : (ι ⊕ ι' → ℝ) → ℝ} (hf : Continuous f) : cint f = cint fun x => cint fun y => f (Sum.elim x y) := by
  rw [cint_eq, ← (measurePreserving_sumPiEquivProdPi_symm _).integral_comp']
  --> ⊢ ∫ (x : (ι → ℝ) × (ι' → ℝ)), f ((MeasurableEquiv.sumPiEquivProdPi fun a => ℝ).symm x) ∂(Measure.pi fun i => volume.restrict (Icc (-1) 1)).prod (Measure.pi fun i => volume.restrict (Icc (-1) 1)) = …
  simp only [← Measure.restrict_pi_pi, ← volume_pi]
  --> ⊢ ∫ (x : (ι → ℝ) × (ι' → ℝ)), … ∂(volume.restrict (univ.pi fun i => Icc (-1) 1)).prod (volume.restrict (univ.pi fun i => Icc (-1) 1)) = …
  refine integral_prod _ (integrable_prod_cube (isCompact_cube ι) (hf.comp (continuous_pi ?_)))
  --> ⊢ ∀ (i : ι ⊕ ι'), Continuous fun a => (MeasurableEquiv.sumPiEquivProdPi fun a => ℝ).symm a i
  rintro (i | i)
  --> i : ι  ⊢ Continuous fun a => (MeasurableEquiv.sumPiEquivProdPi fun a => ℝ).symm a (Sum.inl i)
  exacts [(continuous_apply i).comp continuous_fst, (continuous_apply i).comp continuous_snd]

lemma cint_swap {f : (ι → ℝ) → (ι' → ℝ) → ℝ} (hf : Continuous f.uncurry) :
    (cint fun x => cint fun y => f x y) = cint fun y => cint fun x => f x y :=
  integral_integral_swap (integrable_prod_cube (isCompact_cube ι) hf)

lemma interval_eq (f : ℝ → ℝ) : ∫ t in -1..1, f t = ∫ t in Icc (-1) 1, f t := by
  rw [intervalIntegral.integral_of_le (by norm_num), integral_Icc_eq_integral_Ioc]

lemma cint_option {f : (Option ι → ℝ) → ℝ} (hf : Continuous f) :
    cint f = ∫ t in -1..1, cint fun φ => f fun o => o.elim t φ := by
  rw [← cint_equiv ((Equiv.optionEquivSumPUnit.{0} ι).trans (Equiv.sumComm _ _)), cint_sum (by fun_prop), cint_eq,
    interval_eq, ← (measurePreserving_funUnique (β := ℝ) _ Unit).integral_comp']
  --> ⊢ (∫ (φ : PUnit.{1} → ℝ), cint fun y => f (Sum.elim φ y ∘ ⇑((Equiv.optionEquivSumPUnit ι).trans (Equiv.sumComm ι PUnit.{1}))) ∂Measure.pi fun x => volume.restrict (Icc (-1) 1)) = ∫ (x : Unit → ℝ), cint fun φ => f fun o => o.elim ((MeasurableEquiv.funUnique Unit ℝ) x) φ ∂Measure.pi fun x => volume.restrict (Icc (-1) 1)
  congr! 4 with x y
  --> x : PUnit.{1} → ℝ;  y : ι → ℝ  ⊢ f (Sum.elim x y ∘ …) = f fun o => o.elim … y
  exact congrArg f (by ext (_ | i) <;> rfl)

lemma cint_empty [IsEmpty ι] (f : (ι → ℝ) → ℝ) : cint f = f 0 := by
  rw [cint_eq, Measure.pi_of_empty _ 0, integral_dirac]

@[fun_prop] lemma continuous_cint {X : Type} [TopologicalSpace X] [FirstCountableTopology X] [LocallyCompactSpace X]
    {f : X → (ι → ℝ) → ℝ} (hf : Continuous f.uncurry) : Continuous fun x => cint (f x) :=
  continuous_parametric_integral_of_continuous hf (isCompact_cube ι)

lemma cint_const_mul (a : ℝ) (f : (ι → ℝ) → ℝ) : (cint fun φ => a * f φ) = a * cint f := integral_const_mul ..
lemma cint_mul_const (a : ℝ) (f : (ι → ℝ) → ℝ) : (cint fun φ => f φ * a) = cint f * a := integral_mul_const ..
lemma cint_mono {f g : (ι → ℝ) → ℝ} (hf : Continuous f) (hg : Continuous g) (h : ∀ φ, (∀ i, |φ i| ≤ 1) → f φ ≤ g φ) :
    cint f ≤ cint g :=
  setIntegral_mono_on (integrable_cube hf) (integrable_cube hg) (isCompact_cube ι).measurableSet
    fun φ hφ => h φ fun i => abs_le.2 (hφ i trivial)

lemma cint_pos {f : (ι → ℝ) → ℝ} (hf : Continuous f) (h : ∀ φ, 0 < f φ) : 0 < cint f := by
  rw [cint, integral_pos_iff_support_of_nonneg (fun φ => (h φ).le) (integrable_cube hf),
    Function.support_eq_univ fun φ => (h φ).ne', Measure.restrict_apply_univ, volume_pi_pi]
  --> ⊢ 0 < ∏ i, volume (Icc (-1) 1)
  simp [pos_iff_ne_zero]

lemma hasDerivAt_cint {f f' : ℝ → (ι → ℝ) → ℝ} (hf : ∀ t, Continuous (f t)) (hf' : Continuous f'.uncurry)
    (h : ∀ t φ, HasDerivAt (f · φ) (f' t φ) t) (t : ℝ) : HasDerivAt (fun t => cint (f t)) (cint (f' t)) t := by
  obtain ⟨C, hC⟩ := ((isCompact_closedBall t 1).prod (isCompact_cube ι)).exists_bound_of_continuousOn hf'.continuousOn
  --> C : ℝ;  hC : ∀ x ∈ Metric.closedBall t 1 ×ˢ univ.pi fun x => Icc (-1) 1, ‖Function.uncurry f' x‖ ≤ C
  exact (hasDerivAt_integral_of_dominated_loc_of_deriv_le (bound := fun _ => C) (Metric.closedBall_mem_nhds t one_pos)
    (.of_forall fun t => (hf t).aestronglyMeasurable) (integrable_cube (hf t)) (hf'.uncurry_left t).aestronglyMeasurable
    (ae_restrict_of_forall_mem (isCompact_cube ι).measurableSet fun φ hφ x hx => hC (x, φ) ⟨hx, hφ⟩)
    (integrable_cube continuous_const) (.of_forall fun φ x _ => h x φ)).2

def conv (A : ι → K → ℝ) (f : (K → ℝ) → ℝ) (y : K → ℝ) : ℝ := cint fun φ => f (y + ∑ i, φ i • A i)

def G0 (y : K → ℝ) : ℝ := exp (-(y ⬝ᵥ y) / 2)
def G1 (α y : K → ℝ) : ℝ := -(α ⬝ᵥ y) * G0 y
def G2 (α β y : K → ℝ) : ℝ := ((α ⬝ᵥ y) * (β ⬝ᵥ y) - α ⬝ᵥ β) * G0 y

@[fun_prop] lemma continuous_G0 : Continuous (G0 (K := K)) := by unfold G0; /-> ⊢ Continuous fun y => rexp (-(y ⬝ᵥ y) / 2) -/ fun_prop
@[fun_prop] lemma continuous_G1 (α : K → ℝ) : Continuous (G1 α) := by unfold G1; /-> ⊢ Continuous fun y => -(α ⬝ᵥ y) * G0 y -/ fun_prop
@[fun_prop] lemma continuous_G2 (α β : K → ℝ) : Continuous (G2 α β) := by unfold G2; /-> ⊢ Continuous fun y => (α ⬝ᵥ y * β ⬝ᵥ y - α ⬝ᵥ β) * G0 y -/ fun_prop
lemma G2_comm (α β : K → ℝ) : G2 α β = G2 β α := by ext; simp only [G2, dotProduct_comm α β]; /-> ⊢ (α ⬝ᵥ x✝ * β ⬝ᵥ x✝ - β ⬝ᵥ α) * G0 x✝ = (β ⬝ᵥ x✝ * α ⬝ᵥ x✝ - β ⬝ᵥ α) * G0 x✝ -/ ring

lemma G0_line (y e : K → ℝ) (t : ℝ) : G0 (y + t • e) = exp (-(e ⬝ᵥ e / 2) * t ^ 2 + t * -(e ⬝ᵥ y) + -(y ⬝ᵥ y) / 2) := by
  simp [G0, dotProduct_comm y e]; /-> ⊢ (-(t * (e ⬝ᵥ y + t * e ⬝ᵥ e)) + (-(t * e ⬝ᵥ y) + -(y ⬝ᵥ y))) / 2 = -(e ⬝ᵥ e / 2 * t ^ 2) + -(t * e ⬝ᵥ y) + -(y ⬝ᵥ y) / 2 -/ ring

/-- `f'` is the derivative of `f` along `e`. -/
def Along (e : K → ℝ) (f f' : (K → ℝ) → ℝ) : Prop := ∀ y (t : ℝ), HasDerivAt (fun t => f (y + t • e)) (f' (y + t • e)) t

lemma along_G0 (e : K → ℝ) : Along e G0 (G1 e) := fun y t => by
  --> ⊢ HasDerivAt (fun t => G0 (y + t • e)) (G1 e (y + t • e)) t
  simp only [G1, G0_line]
  --> ⊢ HasDerivAt (fun t => rexp (-(e ⬝ᵥ e / 2) * t ^ 2 + t * -(e ⬝ᵥ y) + -(y ⬝ᵥ y) / 2)) (-(e ⬝ᵥ (y + t • e)) * rexp (-(e ⬝ᵥ e / 2) * t ^ 2 + t * -(e ⬝ᵥ y) + -(y ⬝ᵥ y) / 2)) t
  refine ((((hasDerivAt_pow 2 t).const_mul _).fun_add (hasDerivAt_mul_const _)).add_const _).exp.congr_deriv ?_
  --> ⊢ … * (-(e ⬝ᵥ e / 2) * (↑2 * t ^ (2 - 1)) + -(e ⬝ᵥ y)) = -(e ⬝ᵥ (y + t • e)) * …
  generalize exp _ = x
  --> x : ℝ  ⊢ x * (-(e ⬝ᵥ e / 2) * (↑2 * t ^ (2 - 1)) + -(e ⬝ᵥ y)) = -(e ⬝ᵥ (y + t • e)) * x
  simp; /-> ⊢ x * (-(e ⬝ᵥ e / 2 * (2 * t)) + -(e ⬝ᵥ y)) = (-(t * e ⬝ᵥ e) + -(e ⬝ᵥ y)) * x -/ ring

lemma along_G1 (α e : K → ℝ) : Along e (G1 α) (G2 α e) := fun y t => by
  --> ⊢ HasDerivAt (fun t => G1 α (y + t • e)) (G2 α e (y + t • e)) t
  simp only [G1, dotProduct_add, dotProduct_smul, smul_eq_mul]
  --> ⊢ HasDerivAt (fun t => -(α ⬝ᵥ y + t * α ⬝ᵥ e) * G0 (y + t • e)) (G2 α e (y + t • e)) t
  refine (((hasDerivAt_mul_const _).const_add _).fun_neg.fun_mul (along_G0 e y t)).congr_deriv ?_
  --> ⊢ -(α ⬝ᵥ e) * G0 (y + t • e) + -(α ⬝ᵥ y + t * α ⬝ᵥ e) * G1 e (y + t • e) = G2 α e (y + t • e)
  simp [G1, G2]; /-> ⊢ -(α ⬝ᵥ e * G0 (y + t • e)) + (-(t * α ⬝ᵥ e) + -(α ⬝ᵥ y)) * ((-(t * e ⬝ᵥ e) + -(e ⬝ᵥ y)) * G0 (y + t • e)) = ((α ⬝ᵥ y + t * α ⬝ᵥ e) * (e ⬝ᵥ y + t * e ⬝ᵥ e) - α ⬝ᵥ e) * G0 (y + t • e) -/ ring

lemma Along.conv {e : K → ℝ} {f f' : (K → ℝ) → ℝ} (h : Along e f f') (A : ι → K → ℝ) (hf : autoParam ( Continuous f ) _root_.StarAlgHom.map_cfc._auto_3)
    (hf' : autoParam ( Continuous f' ) _root_.StarAlgHom.map_cfc._auto_3) : Along e (conv A f) (conv A f') := fun y =>
  hasDerivAt_cint (f' := fun t φ => f' (y + t • e + ∑ i, φ i • A i)) (by fun_prop) (by fun_prop) fun t φ => by
    --> ⊢ HasDerivAt (fun x => f (y + x • e + ∑ i, φ i • A i)) (f' (y + t • e + ∑ i, φ i • A i)) t
    simpa only [add_right_comm y] using h (y + ∑ i, φ i • A i) t

lemma conv_pos (A : ι → K → ℝ) (y : K → ℝ) : 0 < conv A G0 y := cint_pos (by fun_prop) fun _ => exp_pos _

lemma conv_lin (A : ι → K → ℝ) {f g h : (K → ℝ) → ℝ} {ξ : ℝ} (hg : Continuous g) (hh : Continuous h)
    (e : ∀ y, f y = g y + ξ * h y) (y : K → ℝ) : conv A f y = conv A g y + ξ * conv A h y := by
  simp only [conv, e, ← cint_const_mul]
  --> ⊢ (cint fun φ => g (y + ∑ i, φ i • A i) + ξ * h (y + ∑ i, φ i • A i)) = (cint fun φ => g (y + ∑ i, φ i • A i)) + cint fun φ => ξ * h (y + ∑ i, φ i • A i)
  exact integral_add (integrable_cube (by fun_prop)) (integrable_cube (by fun_prop))

lemma conv_G1 (A : ι → K → ℝ) (α e y : K → ℝ) (ξ : ℝ) :
    conv A (G1 (α + ξ • e)) y = conv A (G1 α) y + ξ * conv A (G1 e) y :=
  conv_lin A (by fun_prop) (by fun_prop) (fun y => by simp [G1]; ring) y

lemma conv_G2 (A : ι → K → ℝ) (α β e y : K → ℝ) (ξ : ℝ) :
    conv A (G2 (α + ξ • e) β) y = conv A (G2 β α) y + ξ * conv A (G2 β e) y :=
  conv_lin A (by fun_prop) (by fun_prop) (fun y => by rw [G2_comm]; simp [G2]; ring) y

lemma hardy_conv (A : ι → K → ℝ) (y : K → ℝ) {e : K → ℝ} (he : e ⬝ᵥ e = 20) : Hardy fun t => conv A G0 (y + t • e) := by
  intro u u1 hu hu1 ul ur
  --> u u1 : ℝ → ℝ;  hu : ∀ (t : ℝ), HasDerivAt u (u1 t) t;  hu1 : Continuous u1;  ul : u (-1) = 0
  --> ur : u 1 = 0
  --> ⊢ 0 ≤ ∫ (t : ℝ) in -1..1, (u1 t ^ 2 - mass * u t ^ 2) * (fun t => conv A G0 (y + t • e)) t
  have := cont_of_deriv hu
  --> this : Continuous u
  simp only [conv, ← cint_const_mul, interval_eq]
  --> ⊢ 0 ≤ ∫ (t : ℝ) in Icc (-1) 1, cint fun φ => (u1 t ^ 2 - mass * u t ^ 2) * G0 (y + t • e + ∑ i, φ i • A i)
  unfold cint
  --> ⊢ 0 ≤ ∫ (t : ℝ) in Icc (-1) 1, ∫ (φ : ι → ℝ) in univ.pi fun x => Icc (-1) 1, (fun φ => …) φ
  rw [integral_integral_swap (integrable_prod_cube isCompact_Icc (by fun_prop))]
  --> ⊢ 0 ≤ ∫ (y_1 : ι → ℝ) in univ.pi fun x => Icc (-1) 1, ∫ (x : ℝ) in Icc (-1) 1, (u1 x ^ 2 - mass * u x ^ 2) * G0 (y + x • e + ∑ i, y_1 i • A i)
  refine integral_nonneg fun φ => ?_
  --> φ : ι → ℝ
  --> ⊢ 0 φ ≤ ∫ (x : ℝ) in Icc (-1) 1, (u1 x ^ 2 - mass * u x ^ 2) * G0 (y + x • e + ∑ i, φ i • A i)
  have h : e ⬝ᵥ e / 2 = 10 := by linarith
  simp only [add_right_comm y _ (∑ i, _), G0_line, h, ← interval_eq]
  --> ⊢ 0 φ ≤ ∫ (x : ℝ) in -1..1, (u1 x ^ 2 - mass * u x ^ 2) * rexp (-10 * x ^ 2 + x * -(e ⬝ᵥ (y + ∑ i, φ i • A i)) + -((y + ∑ i, φ i • A i) ⬝ᵥ (y + ∑ i, φ i • A i)) / 2)
  exact hardy_gauss _ _ u u1 hu hu1 ul ur

/-- The purely algebraic condition that bounds the mixed second derivative of `-log (conv A G0)` by `M`. -/
structure Dominated (A : ι → K → ℝ) (w : ι → ℝ) (α β : K → ℝ) (M : ℝ) : Prop where
  norm : ∀ i, A i ⬝ᵥ A i = 20
  nonneg : ∀ i, 0 ≤ w i
  le : ∀ u : ι → ℝ, (α + ∑ i, u i • A i) ⬝ᵥ (β - ∑ i, (w i * u i) • A i) ≤ M + mass * ∑ i, w i * u i ^ 2

theorem Dominated.hessian {A : ι → K → ℝ} {w α β M} (h : Dominated A w α β M) (y : K → ℝ) :
    conv A (G1 α) y * conv A (G1 β) y - conv A G0 y * conv A (G2 α β) y ≤ M * conv A G0 y ^ 2 := by
  refine Fintype.induction_empty_option (P := fun ι _ => ∀ {A : ι → K → ℝ} {w α β M}, Dominated A w α β M → ∀ y,
      conv A (G1 α) y * conv A (G1 β) y - conv A G0 y * conv A (G2 α β) y ≤ M * conv A G0 y ^ 2)
    (fun ι ι' _ e ih A w α β M h y => ?_) (fun h y => ?_) (fun ι _ ih A w α β M h y => ?_) ι h y
  --> A✝ : ι✝ → K → ℝ;  w✝ : ι✝ → ℝ;  h✝ : Dominated A✝ w✝ α✝ β✝ M✝;  ι' : Type;  x✝ : Fintype ι'
  --> e : ι ≃ ι'
  --> ih : ∀ {A : ι → K → ℝ} {w : ι → ℝ} {α β : K → ℝ} {M : ℝ}, Dominated A w α β M → ∀ (y : K → ℝ), conv A (G1 α) y * conv A (G1 β) y - conv A G0 y * conv A (G2 α β) y ≤ M * conv A G0 y ^ 2
  --> A : ι' → K → ℝ;  w : ι' → ℝ
  · let _ := Fintype.ofEquiv ι' e.symm
    have c (f) : conv A f y = conv (A ∘ e) f y := by
      rw [conv, conv, ← cint_equiv e]; /-> ⊢ (cint fun φ => f (y + ∑ i, φ i • A i)) = cint fun φ => f (y + ∑ i, (φ ∘ ⇑e) i • (A ∘ ⇑e) i) -/ simp only [← e.sum_comp, Function.comp]
    simp only [c]
    --> ⊢ conv (A ∘ ⇑e) (G1 α) y * conv (A ∘ ⇑e) (G1 β) y - conv (A ∘ ⇑e) G0 y * conv (A ∘ ⇑e) (G2 α β) y ≤ M * conv (A ∘ ⇑e) G0 y ^ 2
    exact ih (w := w ∘ e) ⟨fun _ => h.1 _, fun _ => h.2 _, fun u => by simpa [← e.sum_comp] using h.3 (u ∘ e.symm)⟩ y
  --> A✝ : PEmpty.{1} → K → ℝ;  w✝ : PEmpty.{1} → ℝ;  h : Dominated A✝ w✝ α✝ β✝ M✝
  --> ⊢ conv A✝ (G1 α✝) y * conv A✝ (G1 β✝) y - conv A✝ G0 y * conv A✝ (G2 α✝ β✝) y ≤ M✝ * conv A✝ G0 y ^ 2
  · have := mul_le_mul_of_nonneg_right (h.3 0) (sq_nonneg (G0 y))
    --> this : (α✝ + ∑ i, 0 i • A✝ i) ⬝ᵥ (β✝ - ∑ i, (w✝ i * 0 i) • A✝ i) * G0 y ^ 2 ≤ (M✝ + mass * ∑ i, w✝ i * 0 i ^ 2) * G0 y ^ 2
    simp [conv, cint_empty, G1, G2] at this ⊢; /-> this : α✝ ⬝ᵥ β✝ * G0 y ^ 2 ≤ M✝ * G0 y ^ 2  ⊢ α✝ ⬝ᵥ y * G0 y * (β✝ ⬝ᵥ y * G0 y) ≤ M✝ * G0 y ^ 2 + G0 y * ((α✝ ⬝ᵥ y * β✝ ⬝ᵥ y - α✝ ⬝ᵥ β✝) * G0 y) -/ linarith
  --> A✝ : ι✝ → K → ℝ;  w✝ : ι✝ → ℝ;  h✝ : Dominated A✝ w✝ α✝ β✝ M✝
  --> ih : ∀ {A : ι → K → ℝ} {w : ι → ℝ} {α β : K → ℝ} {M : ℝ}, Dominated A w α β M → ∀ (y : K → ℝ), conv A (G1 α) y * conv A (G1 β) y - conv A G0 y * conv A (G2 α β) y ≤ M * conv A G0 y ^ 2
  --> A : Option ι → K → ℝ;  w : Option ι → ℝ
  · have c {f} (hf : Continuous f) : conv A f y = ∫ t in -1..1, conv (A ∘ some) f (y + t • A none) := by
      rw [conv, cint_option (by fun_prop)]; /-> ⊢ (∫ (t : ℝ) in -1..1, cint fun φ => f (y + ∑ i, (fun o => o.elim t φ) i • A i)) = … -/ simp [conv, add_assoc]
    simp (disch := fun_prop) only [c]
    --> ⊢ ((∫ (t : ℝ) in -1..1, conv (A ∘ some) (G1 α) (y + t • A none)) * ∫ (t : ℝ) in -1..1, conv (A ∘ some) (G1 β) (y + t • A none)) - (∫ (t : ℝ) in -1..1, conv (A ∘ some) G0 (y + t • A none)) * ∫ (t : ℝ) in -1..1, conv (A ∘ some) (G2 α β) (y + t • A none) ≤ M * (∫ (t : ℝ) in -1..1, conv (A ∘ some) G0 (y + t • A none)) ^ 2
    have d0 := (along_G0 (A none)).conv (A ∘ some)
    --> d0 : Along (A none) (conv (A ∘ some) G0) (conv (A ∘ some) (G1 (A none)))
    have d1 (α) := (along_G1 α (A none)).conv (A ∘ some)
    --> d1 : ∀ (α : K → ℝ), Along (A none) (conv (A ∘ some) (G1 α)) (conv (A ∘ some) (G2 α (A none)))
    refine one_spin (h.2 none) (hardy_conv _ y (h.1 none)) (fun _ => conv_pos ..) (d0 y) (d1 _ y) (d1 _ y) (d1 _ y)
      (by unfold conv; fun_prop) fun t ξ => ?_
    --> t ξ : ℝ  ⊢ (long)
    have := @ih (A ∘ some) (w ∘ some) (α + ξ • A none) (β + -(w none * ξ) • A none) (M + mass * w none * ξ ^ 2)
      ⟨fun _ => h.1 _, fun _ => h.2 _, fun u => by
        --> u : ι → ℝ
        --> ⊢ (α + ξ • A none + ∑ i, u i • (A ∘ some) i) ⬝ᵥ (β + -(w none * ξ) • A none - ∑ i, ((w ∘ some) i * u i) • (A ∘ some) i) ≤ M + mass * w none * ξ ^ 2 + mass * ∑ i, (w ∘ some) i * u i ^ 2
        have := h.3 fun o => o.elim ξ u
        --> this : (α + ∑ i, i.elim ξ u • A i) ⬝ᵥ (β - ∑ i, (w i * i.elim ξ u) • A i) ≤ M + mass * ∑ i, w i * i.elim ξ u ^ 2
        simp at this ⊢; linarith⟩ (y + t • A none)
    --> this : conv (A ∘ some) (G1 (α + ξ • A none)) (y + t • A none) * conv (A ∘ some) (G1 (β + -(w none * ξ) • A none)) (y + t • A none) - conv (A ∘ some) G0 (y + t • A none) * conv (A ∘ some) (G2 (α + ξ • A none) (β + -(w none * ξ) • A none)) (y + t • A none) ≤ (M + mass * w none * ξ ^ 2) * conv (A ∘ some) G0 (y + t • A none) ^ 2
    --> ⊢ (long)
    rw [conv_G1, conv_G1, conv_G2, conv_G2, conv_G2] at this
    rw [G2_comm β]; linarith

theorem Dominated.cross {A : ι → K → ℝ} {w α β M} (h : Dominated A w α β M) (y : K → ℝ) :
    conv A G0 (y + α) * conv A G0 (y + β) ≤ exp M * (conv A G0 y * conv A G0 (y + β + α)) := by
  have d0 (e) := (along_G0 e).conv A
  --> d0 : ∀ (e : K → ℝ), Along e (conv A G0) (conv A (G1 e))
  have d1 := (along_G1 α β).conv A
  --> d1 : Along β (conv A (G1 α)) (conv A (G2 α β))
  have P := conv_pos A
  --> P : ∀ (y : K → ℝ), 0 < conv A G0 y
  have a (y) : conv A (G1 α) y / conv A G0 y ≤ conv A (G1 α) (y + β) / conv A G0 (y + β) + M := by
    simpa using le_of_deriv zero_le_one fun t _ =>
      ⟨_, ((d1 y t).fun_div (d0 β y t) (P _).ne').fun_add (hasDerivAt_mul_const M), by
        --> t : ℝ;  x✝ : t ∈ Icc 0 1
        --> ⊢ 0 ≤ (conv A (G2 α β) (y + t • β) * conv A G0 (y + t • β) - conv A (G1 α) (y + t • β) * conv A (G1 β) (y + t • β)) / conv A G0 (y + t • β) ^ 2 + M
        rw [← neg_le_iff_add_nonneg, le_div_iff₀ (pow_pos (P _) 2)]; /-> ⊢ -M * conv A G0 (y + t • β) ^ 2 ≤ … - … -/ linarith [h.hessian (y + t • β)]⟩
  have b := le_of_deriv zero_le_one fun t _ =>
    ⟨_, (((d0 α (y + β) t).log (P _).ne').fun_sub ((d0 α y t).log (P _).ne')).fun_add (hasDerivAt_mul_const M), by
      --> t : ℝ;  x✝ : t ∈ Icc 0 1
      --> ⊢ 0 ≤ conv A (G1 α) (y + β + t • α) / conv A G0 (y + β + t • α) - conv A (G1 α) (y + t • α) / conv A G0 (y + t • α) + M
      rw [add_right_comm y]; /-> ⊢ 0 ≤ conv A (G1 α) (y + t • α + β) / conv A G0 (y + t • α + β) - … + M -/ linarith [a (y + t • α)]⟩
  --> b : log (conv A G0 (y + β + 0 • α)) - log (conv A G0 (y + 0 • α)) + 0 * M ≤ log (conv A G0 (y + β + 1 • α)) - log (conv A G0 (y + 1 • α)) + 1 * M
  rw [← exp_log (P y), ← exp_log (P (y + α)), ← exp_log (P (y + β)), ← exp_log (P (y + β + α))]
  --> ⊢ rexp (log (conv A G0 (y + α))) * rexp (log (conv A G0 (y + β))) ≤ rexp M * (rexp (log (conv A G0 y)) * rexp (log (conv A G0 (y + β + α))))
  simp [← exp_add] at b ⊢; /-> b : log (conv A G0 (y + β)) ≤ log (conv A G0 (y + β + α)) - log (conv A G0 (y + α)) + M + log (conv A G0 y)  ⊢ log (conv A G0 (y + α)) + log (conv A G0 (y + β)) ≤ M + (log (conv A G0 y) + log (conv A G0 (y + β + α))) -/ linarith

end
end Mx

end

section -- Wh.Run


/-! From bounds on each unit to a bound on their sum. -/
namespace Wh
noncomputable section
open Finset Numerics Chance w_main w_main.run w_main.run.units


def sg (a v n : ℕ) : ℝ := if (w_sig a + w_sig (a + n) + (1 - v)) % 2 = 0 then w_two (times v n) else w_minus (times v n)
def Est (t a v n : ℕ) (x : ℝ) : Prop := |x| ≤ ex (rest t (64 * group a n) + 2 * shifts a n - 8192) ∧
  ∀ l, Le (engine.price t a v n l - 64) (x - engine.V t a v n l) (engine.B t a v n l)
def usize (a v : ℕ) : ℕ := if v = 1 then w_chi - a else 1
def usum (W : ℕ → ℕ → ℕ → ℝ) : ℝ := ∑ a ∈ range w_chi, ∑ v ∈ range 3, ∑ n ∈ range (usize a v), W a v n * sg a v n

variable [Lib] {t a v n : ℕ} {s x : ℝ} {P : Draw → Prop}

lemma unit (hn : n < usize a v) (E : Est t a v n x) (hs : |s| = 1) (p : ∀ d, P d → X d t a v n ≠ 8) : Fair (8192 * (3 * a + v) + n) P fun d => s * X d t a v n - X d t a v n * X d t a v n -
    (s * ((x * sg a v n - bases d t a v n) / ex (w_lam t) * 2147483648) + w_pw (ignore (ks t a v n))) / 2147483648 := by
  have R {y : ℝ} {d} (h : |y| ≤ ex d) e : ex e * |y * sg a v n / ex (w_lam t) * 2147483648| ≤ ex (rank t v n (d + e)) := by
    rw [abs_mul, abs_div, abs_mul, abs_of_pos (ex_pos _), show |sg a v n| = ex (8 * times v n) by unfold sg; /-> ⊢ |if (w_sig a + w_sig (a + n) + (1 - v)) % 2 = 0 then w_two (times v n) else w_minus (times v n)| = ex (8 * times v n) -/ split_ifs <;> simp [w_minus, w_two, ex_8],
      show |2147483648| = ex (8 * 31) by rw [ex_8]; norm_num, div_mul_eq_mul_div, ← mul_div_assoc, div_le_iff₀ (ex_pos _), ← ex_add]
    --> ⊢ ex e * (|y| * ex (8 * times v n) * ex (8 * 31)) ≤ ex (rank t v n (d + e) + w_lam t)
    exact (mul_le_ex le_rfl (mul_le_ex (mul_le_ex h le_rfl (ex_nn _)) le_rfl (ex_nn _)) (by unfold ex; positivity)).trans (ex_mono (by unfold rank; /-> ⊢ e + (d + 8 * times v n + 8 * 31) ≤ d + e + 8 * times v n + 248 - w_lam t + w_lam t -/ omega))
  obtain ⟨κ, k0, k1⟩ : ∃ κ : ℕ → ℕ, κ 0 = start (ks t a v n) ∧ ∀ i, w_class (engine t a v n i (κ i)) = κ (i + 1) :=
    ⟨Nat.rec _ fun i k => w_class (engine t a v n i k), rfl, fun _ => rfl⟩
  obtain ⟨V, v0, v1⟩ : ∃ V : ℕ → ℝ, V 0 = (if κ 0 = 255 then V 1 else 0) ∧ ∀ i, w_value (engine t a v n i (κ i)) (κ (i + 1)) = V (i + 1) :=
    ⟨fun i => if i ≠ 0 ∨ κ 0 = 255 then w_value (engine t a v n (i - 1) (κ (i - 1))) (κ (i - 1 + 1)) else 0, by simp⟩
  have st : κ 0 = 255 ∨ κ 0 = ks t a v n ∧ κ 0 < 248 := by rw [k0, start]; /-> ⊢ (if ks t a v n < min (w_knob 13) 248 then ks t a v n else 255) = 255 ∨ (if ks t a v n < min (w_knob 13) 248 then ks t a v n else 255) = ks t a v n ∧ (if ks t a v n < min (w_knob 13) 248 then ks t a v n else 255) < 248 -/ split_ifs <;> omega
  have step i (l : κ i ≤ 255) : κ (i + 1) ≤ κ i ∧ (κ (i + 1) < κ i →
      ex (if i = 0 ∧ κ i = 255 then 0 else 8) * |(x * sg a v n - V (i + 1)) / ex (w_lam t) * 2147483648| ≤ ex (κ (i + 1))) := by
    obtain e | e : w_class (engine t a v n i (κ i)) = _ ∧ w_value (engine t a v n i (κ i)) _ = _ ∨ w_class (engine t a v n i (κ i)) = _ :=
      enc_eq _ (min_le_of_right_le l) l
    swap; rw [← k1, e]; /-> e : w_class (engine t a v n i (κ i)) = κ i  ⊢ κ i ≤ κ i ∧ (κ i < κ i → … ≤ ex (κ i)) -/ simp
    rw [← v1, ← k1, e.1, e.2, ← sg, ← sub_mul]
    exact ⟨min_le_right .., fun h => (R (E.2 i).lg _).trans (ex_mono (by unfold rank at h ⊢; omega))⟩
  have top i : κ i ≤ 255 := by induction i with | zero => omega | succ i ih => exact (step i ih).1.trans ih
  set c0 := ignore (ks t a v n) with e0
  --> ⊢ Fair (8192 * (3 * a + v) + n) P fun d => … - (… + ↑(w_pw c0)) / 2147483648
  have A : Antitone fun i => w_odds (κ i) c0 := (odds_mono c0).comp_antitone (antitone_nat_of_succ_le fun i => (step i (top i)).1)
  have full (h : κ 0 = 255) : w_odds (κ 0) c0 = 2147483648 := if_pos (by omega)
  have m0 := odds_le (κ 0) c0
  --> m0 : w_odds (κ 0) c0 ≤ 2147483648
  have C d c (e : randint d (8192 * (3 * a + v) + n) 2147483648 = c) : c < 2147483648 ∧ coins d t a v n = if c < w_odds (κ 0) c0 then c else 2147483648 :=
    ⟨e ▸ randint_lt _ _ (by simp), by simp only [coins, e, ← k0, ← e0]; /-> d : Draw;  c : ℕ;  e : randint d (8192 * (3 * a + v) + n) 2147483648 = c  ⊢ (if (if w_odds (κ 0) c0 = 0 then 0 else c) < w_odds (κ 0) c0 then if w_odds (κ 0) c0 = 0 then 0 else c else 2147483648) = if c < w_odds (κ 0) c0 then c else 2147483648 -/ split_ifs <;> omega⟩
  have F d : firsts d t a v n = if coins d t a v n < 2147483648 then engine t a v n 0 (start (ks t a v n)) else 0 := by
    rw [firsts, sectors, Nat.div_add_mod]; /-> ⊢ base0 d t a v n = if coins d t a v n < 2147483648 then engine t a v n 0 (start (ks t a v n)) else 0 -/ exact if_congr (and_iff_right hn) rfl rfl
  have B d : bases d t a v n = V 0 := by
    obtain ⟨l, e⟩ := C d _ rfl
    --> l : randint d (8192 * (3 * a + v) + n) 2147483648 < 2147483648
    --> e : coins d t a v n = if randint d (8192 * (3 * a + v) + n) 2147483648 < w_odds (κ 0) c0 then randint d (8192 * (3 * a + v) + n) 2147483648 else 2147483648
    rw [bases, ← k0, v0]; split_ifs with h; swap; /-> h : ¬κ 0 = 255  ⊢ 0 = 0 -/ rfl
    --> h : κ 0 = 255  ⊢ w_value (firsts d t a v n) (kinds d t a v n) = V 1
    simp only [kinds, F, e, full h, l, if_true, ← k0, k1, v1]
  simp only [B]
  --> ⊢ Fair (8192 * (3 * a + v) + n) P fun d => … - (s * ((x * sg a v n - V 0) / ex (w_lam t) * 2147483648) + ↑(w_pw c0)) / 2147483648
  refine fair_levels (D := fun i => (x * sg a v n - V i) / ex (w_lam t) * 2147483648) A hs (fun i h => ?_) m0 (fun h => ?_) p fun d c e => ?_
  --> i : ℕ;  h : w_odds (κ (i + 1)) c0 < w_odds (κ i) c0
  --> ⊢ 2 * |(x * sg a v n - V (i + 1)) / ex (w_lam t) * 2147483648| ≤ ↑(w_odds (κ (i + 1)) c0) + 2 * ↑(w_pw c0) ∨ i = 0 ∧ (x * sg a v n - V 0) / ex (w_lam t) * 2147483648 = (x * sg a v n - V 1) / ex (w_lam t) * 2147483648 ∧ |(x * sg a v n - V 1) / ex (w_lam t) * 2147483648| ≤ ↑(w_odds (κ 1) c0) + ↑(w_pw c0)
  · have := ((step i (top i)).2 ((odds_mono c0).reflect_lt h)).trans (le_odds (h.trans_le (odds_le ..)))
    --> this : ex (if i = 0 ∧ κ i = 255 then 0 else 8) * |(x * sg a v n - V (i + 1)) / ex (w_lam t) * 2147483648| ≤ ↑(w_odds (κ (i + 1)) c0) + ↑(w_pw c0)
    split_ifs at this with k
    --> k : i = 0 ∧ κ i = 255
    --> this : ex 0 * |(x * sg a v n - V (i + 1)) / ex (w_lam t) * 2147483648| ≤ ↑(w_odds (κ (i + 1)) c0) + ↑(w_pw c0)
    · obtain ⟨rfl, k⟩ := k; /-> h : w_odds (κ (0 + 1)) c0 < w_odds (κ 0) c0;  this : ex 0 * |(x * sg a v n - V (0 + 1)) / ex (w_lam t) * 2147483648| ≤ ↑(w_odds (κ (0 + 1)) c0) + ↑(w_pw c0);  k : κ 0 = 255  ⊢ 2 * |(x * sg a v n - V (0 + 1)) / ex (w_lam t) * 2147483648| ≤ ↑(w_odds (κ (0 + 1)) c0) + 2 * ↑(w_pw c0) ∨ 0 = 0 ∧ … -/ exact .inr ⟨rfl, by rw [v0, if_pos k], by rwa [ex_zero, one_mul] at this⟩
    --> k : ¬(i = 0 ∧ κ i = 255)
    --> this : ex 8 * |(x * sg a v n - V (i + 1)) / ex (w_lam t) * 2147483648| ≤ ↑(w_odds (κ (i + 1)) c0) + ↑(w_pw c0)
    · rw [ex_8 1] at this; left; /-> this : 2 ^ 1 * |(x * sg a v n - V (i + 1)) / ex (w_lam t) * 2147483648| ≤ ↑(w_odds (κ (i + 1)) c0) + ↑(w_pw c0)  ⊢ 2 * |(x * sg a v n - V (i + 1)) / ex (w_lam t) * 2147483648| ≤ ↑(w_odds (κ (i + 1)) c0) + 2 * ↑(w_pw c0) -/ linarith [(w_pw c0).cast_nonneg (α := ℝ)]
  --> h : w_odds (κ 0) c0 < 2147483648
  --> ⊢ |(x * sg a v n - V 0) / ex (w_lam t) * 2147483648| ≤ ↑(w_odds (κ 0) c0) + ↑(w_pw c0)
  · refine le_trans ?_ (le_odds h)
    --> ⊢ |(x * sg a v n - V 0) / ex (w_lam t) * 2147483648| ≤ ex (κ 0)
    rw [v0, if_neg (by omega), show κ 0 = ks t a v n by omega, sub_zero]; rw [ks]; /-> ⊢ |x * sg a v n / ex (w_lam t) * 2147483648| ≤ ex (rank t v n (rest t (64 * group a n) + 2 * shifts a n - 8192 + 8)) -/ exact (le_mul_of_one_le_left (abs_nonneg _) (by simp [ex_8 1])).trans (R E.1 8)
  --> d : Draw;  c : ℕ;  e : randint d (8192 * (3 * a + v) + n) 2147483648 = c
  --> ⊢ X d t a v n = if Good (fun i => w_odds (κ i) c0) (fun i => (x * sg a v n - V i) / ex (w_lam t) * 2147483648) c then ∑ i ∈ range 16, jump (fun i => w_odds (κ i) c0) (fun i => (x * sg a v n - V i) / ex (w_lam t) * 2147483648) c i else 8
  obtain ⟨l, e⟩ := C d c e
  --> l : c < 2147483648;  e : coins d t a v n = if c < w_odds (κ 0) c0 then c else 2147483648
  have z : w_odds (w_class 2) c0 = 0 := by
    have := enc_eq 0 (Nat.zero_le _) (Nat.zero_le _)
    --> this : w_class (w_enc 0 0 0) = 0 ∧ w_value (w_enc 0 0 0) 0 = 0 ∨ w_class (w_enc 0 0 0) = 0
    rw [w_enc, zero_add, ite_self, w_big, pow_zero, mul_one] at this; /-> this : w_class 2 = 0 ∧ w_value 2 0 = 0 ∨ w_class 2 = 0 -/ simp [this.elim (·.1) id, w_odds]
  have Q i : check.code' t a v n c (ks t a v n) (engine t a v n 0 (κ 0)) (i + 1) = engine t a v n i (κ i) ∨
      w_odds (κ i) c0 ≤ c ∧ check.code' t a v n c (ks t a v n) (engine t a v n 0 (κ 0)) (i + 1) = 2 := by
    induction i <;> rw [check.code']; simp
    --> a✝ : check.code' t a v n c (ks t a v n) (engine t a v n 0 (κ 0)) (n✝ + 1) = engine t a v n n✝ (κ n✝) ∨ w_odds (κ n✝) c0 ≤ c ∧ check.code' t a v n c (ks t a v n) (engine t a v n 0 (κ 0)) (n✝ + 1) = 2
    --> ⊢ (long)
    rename_i i ih; simp only [show ¬ i + 1 + 1 < 2 by omega, if_false, Nat.add_sub_cancel, ← e0]
    --> ih : check.code' t a v n c (ks t a v n) (engine t a v n 0 (κ 0)) (i + 1) = engine t a v n i (κ i) ∨ w_odds (κ i) c0 ≤ c ∧ check.code' t a v n c (ks t a v n) (engine t a v n 0 (κ 0)) (i + 1) = 2
    --> ⊢ (long)
    rcases ih with h | h
    --> h : check.code' t a v n c (ks t a v n) (engine t a v n 0 (κ 0)) (i + 1) = engine t a v n i (κ i)
    --> ⊢ (long)
    · rw [h, k1]; split_ifs with h; simp; /-> h : ¬c < w_odds (κ (i + 1)) c0  ⊢ 2 = engine t a v n (i + 1) (κ (i + 1)) ∨ w_odds (κ (i + 1)) c0 ≤ c ∧ 2 = 2 -/ exact .inr ⟨by omega, rfl⟩
    --> h : w_odds (κ i) c0 ≤ c ∧ check.code' t a v n c (ks t a v n) (engine t a v n 0 (κ 0)) (i + 1) = 2
    --> ⊢ (long)
    · rw [h.2, z]; /-> ⊢ (if c < 0 then engine t a v n (i + 1) (w_class 2) else 2) = engine t a v n (i + 1) (κ (i + 1)) ∨ w_odds (κ (i + 1)) c0 ≤ c ∧ (if c < 0 then engine t a v n (i + 1) (w_class 2) else 2) = 2 -/ exact .inr ⟨(A i.le_succ).trans h.1, if_neg (by omega)⟩
  have K i : c < w_odds (check.kind t a v n c (ks t a v n) (engine t a v n 0 (κ 0)) i) c0 ↔ c < w_odds (κ i) c0 := by
    rcases i with _ | i; /-> ⊢ c < w_odds (check.kind t a v n c (ks t a v n) (engine t a v n 0 (κ 0)) 0) c0 ↔ c < w_odds (κ 0) c0 -/ rw [check.kind, if_pos rfl, k0]
    --> ⊢ c < w_odds (check.kind t a v n c (ks t a v n) (engine t a v n 0 (κ 0)) (i + 1)) c0 ↔ c < w_odds (κ (i + 1)) c0
    rw [check.kind, if_neg (by omega)]; rcases Q i with h | h; /-> h : check.code' t a v n c (ks t a v n) (engine t a v n 0 (κ 0)) (i + 1) = engine t a v n i (κ i)  ⊢ c < w_odds (w_class (check.code' t a v n c (ks t a v n) (engine t a v n 0 (κ 0)) (i + 1))) c0 ↔ c < w_odds (κ (i + 1)) c0 -/ rw [h, k1]
    --> h : w_odds (κ i) c0 ≤ c ∧ check.code' t a v n c (ks t a v n) (engine t a v n 0 (κ 0)) (i + 1) = 2
    --> ⊢ c < w_odds (w_class (check.code' t a v n c (ks t a v n) (engine t a v n 0 (κ 0)) (i + 1))) c0 ↔ c < w_odds (κ (i + 1)) c0
    rw [h.2, z]; /-> ⊢ c < 0 ↔ c < w_odds (κ (i + 1)) c0 -/ simpa using (A i.le_succ).trans h.1
  have W i (h : c < w_odds (κ (i - 1)) c0) : check.value t a v n c (ks t a v n) (V 0) (engine t a v n 0 (κ 0)) i = V i := by
    rcases i with _ | i; /-> h : c < w_odds (κ (0 - 1)) c0  ⊢ check.value t a v n c (ks t a v n) (V 0) (engine t a v n 0 (κ 0)) 0 = V 0 -/ exact if_pos rfl
    --> h : c < w_odds (κ (i + 1 - 1)) c0
    --> ⊢ check.value t a v n c (ks t a v n) (V 0) (engine t a v n 0 (κ 0)) (i + 1) = V (i + 1)
    simp only [check.value, check.kind, Nat.add_one_ne_zero, if_false, (Q i).resolve_right fun k => k.1.not_gt h, k1, v1]
  rw [X, B, kinds, F, e, ← k0, ← e0]
  have Z (h : w_odds (κ 0) c0 ≤ c ∨ κ 0 = 255 ∧ w_odds (κ 1) c0 ≤ c) i :
      w_odds (κ (i + 1)) c0 ≤ c ∧ jump (fun i => w_odds (κ i) c0) (fun i => (x * sg a v n - V i) / ex (w_lam t) * 2147483648) c i = 0 := by
    have u i : w_odds (κ (i + 1)) c0 ≤ c := h.elim (A (by omega)).trans fun h => (A (by omega)).trans h.2
    refine ⟨u i, ite_eq_right_iff.2 fun k => ?_⟩; rcases i with _ | i
    --> k : c < (fun i => w_odds (κ i) c0) 0
    --> ⊢ (… 0 - (fun i => (x * sg a v n - V i) / ex (w_lam t) * 2147483648) (0 + 1)) / ↑((fun i => w_odds (κ i) c0) 0) = 0
    · simp [v0, (h.resolve_left k.not_ge).1]
    --> k : c < (fun i => w_odds (κ i) c0) (i + 1)
    --> ⊢ (… (i + 1) - (fun i => (x * sg a v n - V i) / ex (w_lam t) * 2147483648) (i + 1 + 1)) / ↑((fun i => w_odds (κ i) c0) (i + 1)) = 0
    · exact ((u i).not_gt k).elim
  rcases le_or_gt (w_odds (κ 0) c0) c with h | h
  --> h : w_odds (κ 0) c0 ≤ c  ⊢ (long)
  · simp [h.not_gt, Good, Z (.inl h)]
  --> h : c < w_odds (κ 0) c0  ⊢ (long)
  simp only [h, l, l.not_ge, if_true, false_or, k1, zero_add]; split
  --> h✝ : κ 0 = 255 ∧ w_odds (κ 1) c0 ≤ c
  --> ⊢ 0 = if Good (fun i => w_odds (κ i) c0) (fun i => (x * sg a v n - V i) / ex (w_lam t) * 2147483648) c then ∑ i ∈ range 16, jump (fun i => w_odds (κ i) c0) (fun i => (x * sg a v n - V i) / ex (w_lam t) * 2147483648) c i else 8
  · simp [Good, Z (.inr ‹_›)]
  --> h✝ : ¬(κ 0 = 255 ∧ w_odds (κ 1) c0 ≤ c)
  --> ⊢ check t a v n c (ks t a v n) (V 0) (engine t a v n 0 (κ 0)) = …
  have J i : check.jump t a v n c (ks t a v n) (V 0) (engine t a v n 0 (κ 0)) i = jump (fun i => w_odds (κ i) c0) (fun i => (x * sg a v n - V i) / ex (w_lam t) * 2147483648) c i :=
    if_ctx_congr (K i) (fun h => by
      --> i : ℕ;  h : c < (fun i => w_odds (κ i) c0) i
      --> ⊢ (check.value t a v n c (ks t a v n) (V 0) (engine t a v n 0 (κ 0)) (i + 1) - check.value t a v n c (ks t a v n) (V 0) (engine t a v n 0 (κ 0)) i) / w_ex (w_lam t) * 2147483648 / ↑(w_odds (check.kind t a v n c (ks t a v n) (engine t a v n 0 (κ 0)) i) (ignore (ks t a v n))) = (… i - … (i + 1)) / ↑((fun i => w_odds (κ i) c0) i)
      rw [W (i + 1) h, W i (h.trans_le (A (by omega))), ex_eq, ← e0, show check.kind t a v n c _ _ i = κ i from ?_]; /-> ⊢ (V (i + 1) - V i) / ex (w_lam t) * 2147483648 / ↑(w_odds (κ i) c0) = … -/ ring
      --> ⊢ check.kind t a v n c (ks t a v n) (engine t a v n 0 (κ 0)) i = κ i
      rcases i with _ | i; /-> h : c < (fun i => w_odds (κ i) c0) 0  ⊢ check.kind t a v n c (ks t a v n) (engine t a v n 0 (κ 0)) 0 = κ 0 -/ exact k0.symm
      --> h : c < (fun i => w_odds (κ i) c0) (i + 1)
      --> ⊢ check.kind t a v n c (ks t a v n) (engine t a v n 0 (κ 0)) (i + 1) = κ (i + 1)
      rw [check.kind, if_neg (by omega), (Q i).resolve_right fun k => ((A i.le_succ).trans k.1).not_gt h, k1]) fun _ => rfl
  simp only [check, J]; classical exact if_congr (and_congr_left' (le_iff_le_iff_lt_iff_lt.2 (K 16))) rfl rfl

lemma row_eq {d} (ha : a < w_chi) (hv : v < 3) (l : w_chi ≤ 8192) (h : w_class (row d t a v) < 255) : fine d t a v ≤ w_pw (w_class (row d t a v)) ∧
    w_value (row d t a v) (w_class (row d t a v)) = ex (w_lam t) * ∑ n ∈ range (usize a v), X d t a v n + ∑ n ∈ range (usize a v), bases d t a v n := by
  have e : row d t a v = units d t a v := by
    rw [row]; generalize e : _ + v = k
    --> k : ℕ;  e : 24 * (a % 1024) + 3 * (a / 1024) + v = k  ⊢ rows d t k = units d t a v
    simp only [rows, show k / 24 = a % 1024 ∧ k / 3 % 8 = a / 1024 ∧ k % 3 = v by omega, Nat.mod_add_div, if_pos ha]
  rw [e] at h ⊢
  --> h : w_class (units d t a v) < 255
  --> ⊢ fine d t a v ≤ ↑(w_pw (w_class (units d t a v))) ∧ w_value (units d t a v) (w_class (units d t a v)) = …
  obtain e | e : w_class (units d t a v) = _ ∧ w_value (units d t a v) _ = _ ∨ w_class (units d t a v) = _ := enc_eq _ ((ite_le_sup ..).trans (max_le (min_le_right ..) le_rfl)) le_rfl
  swap; /-> e : w_class (units d t a v) = 255 -/ omega
  rw [e.1] at h ⊢; rw [e.2, ex_eq, sum_range_reflect]; refine ⟨?_, rfl⟩; split_ifs at h ⊢; assumption; /-> h✝ : ¬fine d t a v ≤ ↑(w_pw (min (w_rank (fine d t a v) (min (ks t a v 0 - w_knob 15) 184)) 255));  h : 255 < 255  ⊢ fine d t a v ≤ ↑(w_pw 255) -/ omega

theorem run_le {W : ℕ → ℕ → ℕ → ℝ} (hP : (1 : ℝ) / 10 ^ 9 < law.real {d | P d}) (p : ∀ d, P d → run d t ≠ 0) (l : w_chi ≤ 8192)
    (E : ∀ a < w_chi, ∀ v < 3, ∀ n, a + n < w_chi → Est t a v n (W a v n)) : |usum W / w_two 936 - (t / 2 : ℕ)| + 3 * starerr +
    (if t = 0 then (∑ p ∈ range 2, ∑ J ∈ range w_NJ, ∑ I ∈ range (J + 1), Oerr p I J : ℕ) * ex (w_lam t) / 2 ^ 38 / w_two 936 + taberr else 0) ≤ w_bound t := by
  obtain ⟨s, hs, e⟩ : ∃ s, |s| = 1 ∧ |usum W / w_two 936 - (t / 2 : ℕ)| = -s * (usum W / w_two 936 - (t / 2 : ℕ)) :=
    (abs_choice _).elim (fun h => ⟨-1, by simp, h.trans (by ring)⟩) fun h => ⟨1, by simp, h.trans (by ring)⟩
  replace p d h := (ite_ne_right_iff.1 (p d h)).1
  --> p : ∀ (d : Draw), P d → (∀ a < w_chi, ∀ v < 3, w_class (row d t a v) < 255) ∧ (|total d t| + slack d t * w_ex (w_lam t) / w_two 936 + 3 * starerr + if t = 0 then taberr else 0) ≤ w_bound t
  have u {a v n} (h : a < w_chi) (k : n < usize a v) : a + n < w_chi := by unfold usize at k; /-> k : n < if v = 1 then w_chi - a else 1 -/ split_ifs at k <;> omega
  have U a ha v hv n (hn : n < usize a v) := unit hn (E a ha v hv n (u ha hn)) hs fun d h e => by
    --> a : ℕ;  ha : a < w_chi;  v : ℕ;  hv : v < 3;  n : ℕ;  hn : n < usize a v;  d : Draw
    --> h : ?m.355 a ha v hv n hn d;  e : X d t a v n = 8  ⊢ False
    have c := (p d h).1 a ha v hv
    --> h : P d;  c : w_class (row d t a v) < 255
    have f := (row_eq ha hv l c).1
    --> f : fine d t a v ≤ ↑(w_pw (w_class (row d t a v)))
    grw [fine, pw_lt _ c, ← usize, ← single_le_sum (fun n _ => mul_self_nonneg (X d t a v n)) (mem_range.2 hn), e, ← Nat.zero_le (Finset.sum ..)] at f; /-> f : 67108864 * (8 * 8) + ↑0 / 32 + 1 / 64 < ↑(2 ^ 32) -/ norm_num at f
  --> U : ∀ a < w_chi, ∀ v < 3, ∀ n < usize a v, Fair (8192 * (3 * a + v) + n) P fun d => s * X d t a v n - X d t a v n * X d t a v n - (s * ((W a v n * sg a v n - bases d t a v n) / ex (w_lam t) * 2147483648) + ↑(w_pw (ignore (ks t a v n)))) / 2147483648
  obtain ⟨d, h, f⟩ := fair (U := (range w_chi).sigma fun a => (range 3).sigma fun v => range (usize a v)) (j := fun u => 8192 * (3 * u.1 + u.2.1) + u.2.2) hP
    (fun ⟨a, v, n⟩ h ⟨a', v', n'⟩ k e => by simp at h k e ⊢; have := u h.1 h.2.2; have := u k.1 k.2.2; have := @id (∀ x y, 8192 * x + n = 8192 * y + n' → x = y) (by clear e; omega) _ _ e; clear * - this h k e; /-> a v n a' v' n' : ℕ;  e : 8192 * (3 * a + v) + n = 8192 * (3 * a' + v') + n';  h : a < w_chi ∧ v < 3 ∧ n < usize a v;  k : a' < w_chi ∧ v' < 3 ∧ n' < usize a' v';  this : 3 * a + v = 3 * a' + v'  ⊢ a = a' ∧ v = v' ∧ n = n' -/ grind)
    fun u h => have k : u.1 < w_chi ∧ u.2.1 < 3 ∧ u.2.2 < usize u.1 u.2.1 := (by simpa using h); U _ k.1 _ k.2.1 _ k.2.2
  --> d : Draw;  h : P d
  --> f : ∑ u ∈ (range w_chi).sigma fun a => (range 3).sigma fun v => range (usize a v), (s * X d t u.fst u.snd.fst u.snd.snd - X d t u.fst u.snd.fst u.snd.snd * X d t u.fst u.snd.fst u.snd.snd - (s * ((W u.fst u.snd.fst u.snd.snd * sg u.fst u.snd.fst u.snd.snd - bases d t u.fst u.snd.fst u.snd.snd) / ex (w_lam t) * 2147483648) + ↑(w_pw (ignore (ks t u.fst u.snd.fst u.snd.snd)))) / 2147483648) ≤ 20.73
  obtain ⟨c, b⟩ := p d h
  --> c : ∀ a < w_chi, ∀ v < 3, w_class (row d t a v) < 255
  --> b : (|total d t| + slack d t * w_ex (w_lam t) / w_two 936 + 3 * starerr + if t = 0 then taberr else 0) ≤ w_bound t
  clear U p; simp only [sum_sigma] at f
  --> f : ∑ x ∈ range w_chi, ∑ x_1 ∈ range 3, ∑ x_2 ∈ range (usize x x_1), (s * X d t x x_1 x_2 - X d t x x_1 x_2 * X d t x x_1 x_2 - (s * ((W x x_1 x_2 * sg x x_1 x_2 - bases d t x x_1 x_2) / ex (w_lam t) * 2147483648) + ↑(w_pw (ignore (ks t x x_1 x_2)))) / 2147483648) ≤ 20.73
  have L := ex_pos (w_lam t)
  --> L : 0 < ex (w_lam t)
  have g : s * (∑ a ∈ range w_chi, ∑ v ∈ range 3, w_value (row d t a v) (w_class (row d t a v)) - usum W) / ex (w_lam t) -
      (∑ a ∈ range w_chi, ∑ v ∈ range 3, w_pw (w_class (row d t a v)) : ℕ) / 67108864 ≤ 20.73 := by
    refine le_trans ?_ f
    --> ⊢ … ≤ ∑ x ∈ range w_chi, ∑ x_1 ∈ range 3, ∑ x_2 ∈ range (usize x x_1), (s * X d t x x_1 x_2 - X d t x x_1 x_2 * X d t x x_1 x_2 - (s * ((W x x_1 x_2 * sg x x_1 x_2 - bases d t x x_1 x_2) / ex (w_lam t) * 2147483648) + ↑(w_pw (ignore (ks t x x_1 x_2)))) / 2147483648)
    simp only [usum, Nat.cast_sum, ← sum_sub_distrib, mul_sum, sum_div]; refine sum_le fun a ha => sum_le fun v hv => ?_
    --> a : ℕ;  ha : a < w_chi;  v : ℕ;  hv : v < 3
    --> ⊢ s * (… - ∑ n ∈ range (usize a v), W a v n * sg a v n) / ex (w_lam t) - ↑(w_pw (w_class (row d t a v))) / 67108864 ≤ ∑ x ∈ range (usize a v), (s * X d t a v x - X d t a v x * X d t a v x - (s * ((W a v x * sg a v x - bases d t a v x) / ex (w_lam t) * 2147483648) + ↑(w_pw (ignore (ks t a v x)))) / 2147483648)
    obtain ⟨x, y⟩ := row_eq ha hv l (c a ha v hv)
    --> x : fine d t a v ≤ ↑(w_pw (w_class (row d t a v)))
    --> y : w_value (row d t a v) (w_class (row d t a v)) = ex (w_lam t) * ∑ n ∈ range (usize a v), X d t a v n + ∑ n ∈ range (usize a v), bases d t a v n
    grw [y, ← x, fine, ← usize]; simp only [sum_sub_distrib, sum_add_distrib, ← sum_div, ← mul_sum, ← sum_mul, Nat.cast_sum]
    linear_combination (s * ∑ n ∈ range (usize a v), X d t a v n) * div_self L.ne'
  rw [sub_le_iff_le_add, div_le_iff₀ L] at g
  --> g : … ≤ (20.73 + …) * ex (w_lam t)
  have T := neg_le_abs (s * total d t)
  --> T : -(s * total d t) ≤ |s * total d t|
  rw [abs_mul, hs] at T; nth_rw 1 [total] at T
  --> T : -(s * ((∑ a ∈ range w_chi, ∑ v ∈ range 3, w_value (row d t (w_chi - 1 - a) v) (w_class (row d t (w_chi - 1 - a) v))) / w_two 936 - ↑(t / 2))) ≤ 1 * |total d t|
  rw [sum_range_reflect fun a => ∑ v ∈ range 3, w_value (row d t a v) (w_class (row d t a v))] at T
  --> T : -(s * ((∑ j ∈ range w_chi, ∑ v ∈ range 3, w_value (row d t j v) (w_class (row d t j v))) / w_two 936 - ↑(t / 2))) ≤ 1 * |total d t|
  have : 0 < w_two 936 := pow_pos two_pos _
  rw [slack, ex_eq] at b; rw [e]; /-> b : (|total d t| + (20.73 + ↑(∑ a ∈ range w_chi, ∑ v ∈ range 3, w_pw (w_class (row d t a v))) / 67108864 + if t = 0 then ↑(∑ p ∈ range 2, ∑ J ∈ range w_NJ, ∑ I ∈ range (J + 1), Oerr p I J) / 274877906944 else 0) * ex (w_lam t) / w_two 936 + 3 * starerr + if t = 0 then taberr else 0) ≤ w_bound t  ⊢ (-s * (usum W / w_two 936 - ↑(t / 2)) + 3 * starerr + …) ≤ w_bound t -/ split_ifs at b ⊢ <;> linear_combination b + T + g / w_two 936

end
end Wh

end

section -- Fi.Node

/-! Rules that give the value of a node from those of its operands. -/
namespace Fi
noncomputable section
open Finset Numerics


open Matrix Sp Chance
open Co (Ix dm)
open scoped Matrix.Norms.Frobenius
seal f_shape f_word
set_option synthInstance.maxSize 999
structure Run where
  (e : Draw) (C : Ctx)
structure Tm where
  (k : Idx) (A B : ℕ) (r c : Idx)
def dim (L c : ℕ) := if c = 0 then 1 else if c = 1 then L else d_chi
def cube (L : ℕ) (k : Idx) := range (dim L k.1) ×ˢ range (dim L k.2.1) ×ˢ range (dim L k.2.2)
def codes (n : ℕ) := (tri (f_code n), tri fun j => f_code n (j + 3))
def terms (n : ℕ) (r c : Idx) : List Tm := (List.range (f_nq n)).map fun q => ⟨(codes (f_op n q 0)).2, f_op n q 0, f_op n q 1, arg n 0 r c, arg n 1 r c⟩
def sort (n : ℕ) := (decide (n < f_nodes), decide (n < 20), decide (f_nq n = 0), f_cut n)
def coin (e : Draw) (k x : ℕ) : ℝ := f_coin e k x - f_h
def probe (e : Draw) (k : ℕ) : Col := of fun a _ => coin e k a
def om (e : Draw) (k : ℕ) (d : Lg) := coin e k d
def onto (e : Draw) (A : Lg → Mat) := lc (om e 1) fun d => A d * probe e 0
def entry (e : Draw) (n : ℕ) (r c : Idx) : ℝ := if r ∈ rows n ∧ c ∈ cols n then hint (f_run.mem e) n r c else 0
def cut (e : Draw) (n l : ℕ) : Col := of fun a _ => entry e n (l, 0, 0) (a, 0, 0)
def cuts (e : Draw) (n l d : ℕ) : Col := of fun a _ => entry e n (l, a, 0) (d, 0, 0)
variable {n k j A B : ℕ} {r c p q : Idx} {α : Type} {a : α} {ts us : List Tm}

lemma Ctx.args (C : Ctx) (h : n < f_nn) (l : j < f_nq n) :
    (r ∈ rows n ∧ c ∈ cols n ↔ arg n 0 r c ∈ rows (f_op n j 0) ∧ arg n 1 r c ∈ rows (f_op n j 1)) ∧ cols (f_op n j 1) = cols (f_op n j 0) := by
  have f := C.f.of_feng; have s := f.slots n h
  --> f : Facts_feng
  --> s : ∀ j < 6, f_inv n j < 6 ∧ f_perm n (f_inv n j) = j ∧ f_perm n j < 6 ∧ f_dim n j = if j < 3 then f_len (f_rs n) j else f_len (f_ks n) (j - 3)
  obtain ⟨a, b, k⟩ := f.ops n h j l
  --> a : f_operand n j 0 = 1;  b : f_operand n j 1 = 1;  k : f_ks (f_op n j 0) = f_ks (f_op n j 1)
  simp only [boxes f ((ok.1 a).1.trans h), boxes f ((ok.1 b).1.trans h), ok.1 a, ok.1 b, k, and_true]
  --> ⊢ r ∈ rows n ∧ c ∈ cols n ↔ arg n 0 r c ∈ box (f_len (f_side n 0)) ∧ arg n 1 r c ∈ box (f_len (f_side n 1))
  convert_to (∀ j < 6, sel r c j < f_dim n j) ↔ ∀ j < 6, sel r c (f_perm n j) < f_dim n (f_perm n j) using 1
  --> ⊢ r ∈ rows n ∧ c ∈ cols n ↔ ∀ j < 6, sel r c j < f_dim n j
  · simp [↓Nat.forall_lt_succ_right, sel, rows, cols, box, and_assoc]
  --> ⊢ … ↔ ∀ j < 6, sel r c (f_perm n j) < f_dim n (f_perm n j)
  · simp [↓Nat.forall_lt_succ_right, arg, tri, box, f.sides n h, and_assoc]
  --> ⊢ (∀ j < 6, sel r c j < f_dim n j) ↔ ∀ j < 6, sel r c (f_perm n j) < f_dim n (f_perm n j)
  exact ⟨fun h j l => h _ (s j l).2.2.1, fun h j l => (s j l).2.1 ▸ h _ (s j l).1⟩
lemma sign_eq (n : ℕ) : (-1) ^ min n 1 = sgn n := by cases n <;> simp [sgn]
lemma Z_out {s} (h : ¬s < f_legs) (a b) : dZ s a b = 0 := dZ_zero (by unfold f_legs at h; /-> h : ¬s < max o_D d_D  ⊢ d_D ≤ s ∨ d_len s a ≤ b ∨ (s + a + b) % 2 = 1 -/ omega)
lemma T_out {l u r d} (h : ¬(l < f_legs ∧ u < f_legs ∧ r < f_legs ∧ d < f_legs)) : Ot.T l u r d = 0 := Ot.T_out (by unfold f_legs at h; /-> h : ¬(l < max o_D d_D ∧ u < max o_D d_D ∧ r < max o_D d_D ∧ d < max o_D d_D)  ⊢ o_D ≤ l ∨ o_D ≤ u ∨ o_D ≤ r ∨ o_D ≤ d -/ omega)

namespace Run
variable (R : Run)
def V (A : ℕ) (r c : Idx) : ℝ := if r ∈ rows A ∧ c ∈ cols A then exact sv R.e A r c else 0
def P (t : Tm) := ∑ k ∈ cube o_N t.k, R.V t.A t.r k * R.V t.B t.c k
structure At (A : ℕ) (r c : Idx) (x : Col α) (a : α) : Prop where eq : R.V A r c = x a ()
structure Line (A : ℕ) (r : Idx) (M : Matrix α Ix ℝ) (a : α) : Prop where eq : ∀ b : Ix, R.V A r (b, 0, 0) = M a b
structure Is (ts : List Tm) (x : Col α) (a : α) : Prop where eq : (ts.map R.P).sum = x a ()
lemma hinted (e : sort n = (true, false, false, 1)) : R.V n r c = entry R.e n r c := by
  simp only [sort, Prod.mk.injEq, decide_eq_false_iff_not] at e
  --> e : decide (n < f_nodes) = true ∧ ¬n < 20 ∧ ¬f_nq n = 0 ∧ f_cut n = 1
  rw [V, exact, rule, R.C.f.plan, if_neg e.2.1, e.2.2.2, if_pos one_pos]; /-> ⊢ (if r ∈ rows n ∧ c ∈ cols n then hint (f_run.mem R.e) n r c else 0) = entry R.e n r c -/ rfl
lemma at_cut (n l) (a : Ix) (e : autoParam ( sort n = (true, false, false, 1) ) _root_.CategoryTheory.StrictPseudofunctor.map_comp._autoParam) : R.At n (l, 0, 0) (a, 0, 0) (cut R.e n l) a := ⟨R.hinted e⟩
lemma at_cuts (n l d) (a : Ix) (e : autoParam ( sort n = (true, false, false, 1) ) _root_.CategoryTheory.StrictPseudofunctor.map_comp._autoParam) : R.At n (l, a, 0) (d, 0, 0) (cuts R.e n l d) a := ⟨R.hinted e⟩

lemma node (e : (sort n, terms n r c) = ((true, false, false, 0), ts)) : (ts.map R.P).sum = R.V n r c := by
  simp only [sort, Prod.mk.injEq, decide_eq_true_eq, decide_eq_false_iff_not, ← R.C.f.nn, ← R.C.f.plan] at e
  --> e : (n < f_nn ∧ ¬n < f_nst ∧ ¬f_nq n = 0 ∧ f_cut n = 0) ∧ terms n r c = ts
  obtain ⟨⟨h, s, z, e⟩, rfl⟩ := e
  --> h : n < f_nn;  s : ¬n < f_nst;  z : ¬f_nq n = 0;  e : f_cut n = 0
  --> ⊢ (List.map R.P (terms n r c)).sum = R.V n r c
  simp only [V, sol R.C.f.of_feng h, rule, lt_irrefl, s, z, e, core, reduceIte, true_and, terms, List.map_map, Finset.ite_sum_zero]
  --> ⊢ (List.map (R.P ∘ fun q => { k := (codes (f_op n q 0)).2, A := f_op n q 0, B := f_op n q 1, r := arg n 0 r c, c := arg n 1 r c }) (List.range (f_nq n))).sum = ∑ x ∈ range (f_nq n), ∑ x_1 ∈ cols (f_op n x 0), if r ∈ rows n ∧ c ∈ cols n then exact sv R.e (f_op n x 0) (arg n 0 r c) x_1 * exact sv R.e (f_op n x 1) (arg n 1 r c) x_1 else 0
  refine sum_congr (s₁ := range _) rfl fun q l => ?_
  --> q : ℕ;  l : q ∈ range (f_nq n)
  --> ⊢ … q = ∑ x ∈ cols (f_op n q 0), if r ∈ rows n ∧ c ∈ cols n then exact sv R.e (f_op n q 0) (arg n 0 r c) x * exact sv R.e (f_op n q 1) (arg n 1 r c) x else 0
  have a := R.C.args (r := r) (c := c) h (mem_range.1 l)
  --> a : (r ∈ rows n ∧ c ∈ cols n ↔ arg n 0 r c ∈ rows (f_op n q 0) ∧ arg n 1 r c ∈ rows (f_op n q 1)) ∧ cols (f_op n q 1) = cols (f_op n q 0)
  refine (sum_subset (s₁ := cols (f_op n q 0)) ?_ fun k _ h => by simp [V, h]).symm.trans (sum_congr rfl fun k m => ?_)
  --> ⊢ cols (f_op n q 0) ⊆ cube o_N ((fun q => …) q).k
  · have this (c) : range (dim f_legs c) ⊆ range (dim o_N c) := range_mono (by have := R.C.f.legs; unfold dim; /-> a : (r ∈ rows n ∧ c✝ ∈ cols n ↔ arg n 0 r c✝ ∈ rows (f_op n q 0) ∧ arg n 1 r c✝ ∈ rows (f_op n q 1)) ∧ …;  c : ℕ;  this : f_legs ≤ o_N  ⊢ (if c = 0 then 1 else if c = 1 then f_legs else d_chi) ≤ if c = 0 then 1 else if c = 1 then o_N else d_chi -/ split_ifs <;> omega)
    exact product_subset_product (this _) (product_subset_product (this _) (this _))
  --> k : Idx;  m : k ∈ cols (f_op n q 0)  ⊢ (long)
  · simp only [V, a, m, and_true, ite_zero_mul_ite_zero]
lemma leaf (n s p q) (e : autoParam ( (sort n, codes n) = ((true, s, true, 0), p, q) ) _root_.CategoryTheory.StrictPseudofunctor.map_comp._autoParam) (r c) : R.V n r c =
    if r ∈ cube f_legs p ∧ c ∈ cube f_legs q then if s then sv n r c else coin R.e (f_kind n) (arg n 1 r c).1 else 0 := by
  simp only [sort, codes, Prod.mk.injEq, decide_eq_true_eq, ← R.C.f.nn] at e
  --> e : (n < f_nn ∧ decide (n < 20) = s ∧ f_nq n = 0 ∧ f_cut n = 0) ∧ tri (f_code n) = p ∧ (tri fun j => f_code n (j + 3)) = q
  obtain ⟨⟨h, rfl, z⟩, rfl, rfl⟩ := e
  --> h : n < f_nn;  z : f_nq n = 0 ∧ f_cut n = 0
  --> ⊢ R.V n r c = if r ∈ cube f_legs (tri (f_code n)) ∧ c ∈ cube f_legs (tri fun j => f_code n (j + 3)) then if decide (n < 20) = true then sv n r c else coin R.e (f_kind n) (arg n 1 r c).1 else 0
  simp [V, z, sol R.C.f.of_feng h, rule, core, R.C.f.plan, ite_apply]; /-> ⊢ (if r ∈ rows n ∧ c ∈ cols n then if n < 20 then sv n r c else ↑(f_coin R.e (f_kind n) (arg n 1 r c).1) - ↑f_h else 0) = if … then if n < 20 then sv n r c else coin R.e (f_kind n) (arg n 1 r c).1 else 0 -/ rfl
abbrev Input (n k v : ℕ) := ((sort n, codes n), f_kind n, f_perm n 3) = (((true, false, true, 0), (0, 0, 0), v, 0, 0), k, 3)
lemma input {v x} (e : Input n k v) (hx : x < dim f_legs v) : R.V n (0, 0, 0) (x, 0, 0) = coin R.e k x := by
  obtain ⟨a, b⟩ := Prod.mk.inj e; simp only [Prod.mk.injEq] at b
  --> a : (sort n, codes n) = ((true, false, true, 0), (0, 0, 0), v, 0, 0)
  --> b : f_kind n = k ∧ f_perm n 3 = 3
  simp [R.leaf _ _ _ _ a, cube, hx, arg, tri, b, sel, dim.eq_1 _ 0]
lemma vec (n k) (a : Ix) (e : autoParam ( Input n k 2 ) _root_.Matroid.eRk_map._auto_1) : R.At n (0, 0, 0) (a, 0, 0) (probe R.e k) a := ⟨R.input e a.2⟩

macro "fi_entry" "[" xs:Lean.Parser.Tactic.simpLemma,* "]" : tactic => `(tactic| simp [P, cube, dim, sum_product, sum_range, sv, scale, rawOf, six, f_sign, f_up, f_dn, f_J, J, T, pow_add, pow_mul, sign_eq,
  Matrix.sum_apply, Dt.mat, mK, mL, mS, mZ, Gt, η, Co.eta, Co.hatZ, Wa, Wi, up, dn, f_W, dm, -product_singleton, -singleton_product, $xs,*])
lemma four (n : ℕ) : (4 : ℝ) ^ n = 2 ^ n * 2 ^ n := by norm_num [← mul_pow]
lemma mat (k) (a : Ix) (h : autoParam ( k ∈ [4, 5, 6, 7, 8, 9, 10, 11, 12, 13, 14, 15] ) _root_.Nat.toPNat._auto_1) : R.Line k (a, 0, 0) (SM k) a := ⟨fun b => by
  --> ⊢ R.V k (↑a, 0, 0) (↑b, 0, 0) = SM k a b
  rw [R.leaf k true (2, 0, 0) (2, 0, 0) (by clear * - h; revert k; kernel_decide), if_pos (by simp [cube, dim])]
  --> ⊢ (if true = true then sv k (↑a, 0, 0) (↑b, 0, 0) else coin R.e (f_kind k) (arg k 1 (↑a, 0, 0) (↑b, 0, 0)).1) = SM k a b
  fin_cases h <;> fi_entry [SM, diagonal_apply, one_apply, Fin.val_inj] <;> (try split) <;> ring_nf <;> simp [Dt.sgn_sq, *]⟩
lemma Z (s : Lg) (a : Ix) : R.Line 2 (s, a, 0) (mZ s * Wa) a := ⟨fun b => by
  --> ⊢ R.V 2 (↑s, ↑a, 0) (↑b, 0, 0) = (mZ s * Wa) a b
  by_cases h : s < f_legs <;> fi_entry [R.leaf 2 true (1, 2, 0) (2, 0, 0), h, Z_out, four]; /-> h : ↑s < f_legs  ⊢ sgn (d_sig ↑b) * (2 ^ d_k ↑a / 2 ^ d_k ↑b) * dZ ↑s ↑a ↑b = dZ ↑s ↑a ↑b * 2 ^ d_k ↑b * 2 ^ d_k ↑a * (sgn (d_sig ↑b) / (2 ^ d_k ↑b * 2 ^ d_k ↑b)) -/ field_simp⟩
lemma O (l u r d : Lg) : R.At 0 (l, u, r) (d, 0, 0) ((J u * J r * T l u r d) • 1) () := ⟨by
  --> ⊢ R.V 0 (↑l, ↑u, ↑r) (↑d, 0, 0) = ((J u * J r * T l u r d) • 1) () ()
  fi_entry [R.leaf 0 true (1, 1, 1) (1, 0, 0)]; /-> ⊢ (↑l < f_legs → ↑u < f_legs → ↑r < f_legs → f_legs ≤ ↑d) → (sgn (o_neg ↑u) = 0 ∨ sgn (o_neg ↑r) = 0) ∨ Ot.T ↑l ↑u ↑r ↑d = 0 -/ exact fun _ => .inr (T_out (by omega))⟩

variable {R} {x y : Col α}
lemma Is.add (h : R.Is ts x a) (g : R.Is us y a) : R.Is (ts ++ us) (x + y) a := ⟨by simp [h.eq, g.eq]⟩
lemma Is.to (h : R.Is ts x a) (y) (e : x = y) : R.Is ts y a := e ▸ h
lemma Is.val (h : R.Is ts x a) (n r c) (e : autoParam ( (sort n, terms n r c) = ((true, false, false, 0), ts) ) _root_.CategoryTheory.StrictPseudofunctor.map_comp._autoParam) : R.At n r c x a := ⟨(R.node e).symm.trans h.eq⟩
lemma line {u : Col} (h : ∀ b : Ix, R.At A r (b, 0, 0) u b) : R.Line A r uᵀ () := ⟨fun b => (h b).eq⟩
lemma Line.mul {M} {v : Col} (h : R.Line A r M a) (g : ∀ b : Ix, R.At B c (b, 0, 0) v b) : R.Is [⟨(2, 0, 0), A, B, r, c⟩] (M * v) a := ⟨by fi_entry [h.eq, (g _).eq, mul_apply]⟩
lemma two {x : Lg → Lg → Col α} {y : Lg → Lg → Col Unit} (h : ∀ u v : Lg, R.At A r (u, v, 0) (x u v) a) (g : ∀ u v : Lg, R.At B c (u, v, 0) (y u v) ()) :
    R.Is [⟨(1, 1, 0), A, B, r, c⟩] (∑ u, ∑ v, x u v * y u v) a := ⟨by fi_entry [(h _ _).eq, (g _ _).eq, mul_apply]⟩
lemma leg {x : Lg → Col α} (h : ∀ d : Lg, R.At A r (d, 0, 0) (x d) a) (n k) (e : autoParam ( Input n k 1 ) _root_.Matroid.eRk_map._auto_1) (l : autoParam ( f_code A 3 = 1 ) _root_.CategoryTheory.StrictPseudofunctor.map_comp._autoParam) :
    R.Is [⟨(1, 0, 0), A, n, r, (0, 0, 0)⟩] (lc (om R.e k) x) a := ⟨by
  --> ⊢ (List.map R.P [{ k := (1, 0, 0), A := A, B := n, r := r, c := (0, 0, 0) }]).sum = lc (om R.e k) x a ()
  fi_entry [lc, ← (h _).eq]; congr! 1 with d; by_cases m : d < f_legs
  --> d : Fin o_N;  a✝ : d ∈ univ;  m : ↑d < f_legs
  --> ⊢ R.V A r (↑d, 0, 0) * R.V n (0, 0, 0) (↑d, 0, 0) = om R.e k d * R.V A r (↑d, 0, 0)
  · rw [R.input e m, mul_comm, om]
  --> d : Fin o_N;  a✝ : d ∈ univ;  m : ¬↑d < f_legs
  --> ⊢ R.V A r (↑d, 0, 0) * R.V n (0, 0, 0) (↑d, 0, 0) = om R.e k d * R.V A r (↑d, 0, 0)
  · simp [V, cols, box, f_dim.eq_1 _ 3, l, m]⟩
lemma W {x : Lg → Col α} (g) (l : Lg) (h : ∀ d : Lg, R.At B c (d, 0, 0) (x d) a) (lt : autoParam ( g < 4 ) _root_.Nat.toPNat._auto_1) (e : autoParam ( f_code B 3 = 1 ) _root_.CategoryTheory.StrictPseudofunctor.map_comp._autoParam) :
    R.Is [⟨(1, 0, 0), g + 16, B, (l, 0, 0), c⟩] (LW g l • x l) a := ⟨by
  --> ⊢ (List.map R.P [{ k := (1, 0, 0), A := g + 16, B := B, r := (↑l, 0, 0), c := c }]).sum = (LW g l • x l) a ()
  have := R.leaf (g + 16) true (1, 0, 0) (1, 0, 0) (by clear * - lt; revert g; /-> ⊢ ∀ g < 4, (sort (g + 16), codes (g + 16)) = ((true, true, true, 0), (1, 0, 0), 1, 0, 0) -/ kernel_decide)
  --> this : ∀ (r c : Idx), R.V (g + 16) r c = if r ∈ cube f_legs (1, 0, 0) ∧ c ∈ cube f_legs (1, 0, 0) then if true = true then sv (g + 16) r c else coin R.e (f_kind (g + 16)) (arg (g + 16) 1 r c).1 else 0
  have s (d : Lg) : sv (g + 16) (l, 0, 0) (d, 0, 0) = if l = d then LW g l else 0 := by interval_cases g <;> fi_entry [Fin.val_inj, f_ow, LW, Fi.W] <;> norm_num [four] <;> field_simp
  generalize sv (g + 16) = v at *
  --> v : Val;  this : ∀ (r c : Idx), R.V (g + 16) r c = if … then if true = true then v r c else … else 0
  --> s : ∀ (d : Lg), v (↑l, 0, 0) (↑d, 0, 0) = if l = d then LW g l else 0
  fi_entry [this, s, ← (h _).eq]; rw [Fintype.sum_eq_single l fun _ h => by simp [h.symm]]
  --> ⊢ (if ↑l < f_legs ∧ ↑l < f_legs then if l = l then LW g l * R.V B c (↑l, 0, 0) else 0 else 0) = LW g l * R.V B c (↑l, 0, 0)
  by_cases m : l < f_legs <;> simp [V, cols, box, f_dim.eq_1 _ 3, e, m]⟩
lemma Zt {x : Lg → Col} (a : Ix) (h : ∀ (s : Lg) (b : Ix), R.At B c (s, b, 0) (x s) b) : R.Is [⟨(1, 2, 0), 3, B, (a, 0, 0), c⟩] (∑ s, J s • (mZ s * Wa * x s)) a := ⟨by
  --> ⊢ (List.map R.P [{ k := (1, 2, 0), A := 3, B := B, r := (↑a, 0, 0), c := c }]).sum = (∑ s, J s • (mZ s * Wa * x s)) a ()
  fi_entry [R.leaf 3 true (2, 0, 0) (1, 2, 0), (h _ _).eq, mul_apply (N := x _), Finset.mul_sum, four]
  --> ⊢ (∑ x_1, if ↑x_1 < f_legs then ∑ x_2, sgn (o_neg ↑x_1) * sgn (d_sig ↑x_2) * (2 ^ d_k ↑a / 2 ^ d_k ↑x_2) * dZ ↑x_1 ↑a ↑x_2 * x x_1 x_2 () else 0) = ∑ x_1, ∑ i, sgn (o_neg ↑x_1) * (dZ ↑x_1 ↑a ↑i * 2 ^ d_k ↑i * 2 ^ d_k ↑a * (sgn (d_sig ↑i) / (2 ^ d_k ↑i * 2 ^ d_k ↑i)) * x x_1 i ())
  congr! 1; split; congr! 1; field_simp; /-> x✝ : Fin o_N;  a✝ : x✝ ∈ univ;  h✝ : ¬↑x✝ < f_legs  ⊢ 0 = ∑ i, sgn (o_neg ↑x✝) * (dZ ↑x✝ ↑a ↑i * 2 ^ d_k ↑i * 2 ^ d_k ↑a * … * x x✝ i ()) -/ simp [Z_out ‹_›]⟩
end Run

end
end Fi

end

section -- Mx.Main


/-! The two ends of a slab decouple at the rate `log 1.217`, hence `Sp.Doubling`. -/
namespace Mx
noncomputable section
open Real Function Finset

/-- A column of plaquettes: the spins `h` (false) and, half a step to the right, `v` (true). -/
abbrev Col (H : ℕ) := ZMod H × Bool → ℝ

variable {H n : ℕ} [NeZero H]

/-- The curvatures at the `v` spins of `c` and at the `h` spins of the next column `d`. -/
def res (c d : Col H) : Col H
  | (j, true) => c (j, false) + c (j + -1, false) + (d (j, false) + d (j + -1, false)) - 4 * c (j, true)
  | (j, false) => c (j, true) + c (j + 1, true) + (d (j, true) + d (j + 1, true)) - 4 * d (j, false)

lemma res_add (c d c' d' : Col H) : res (c + c') (d + d') = res c d + res c' d' := by
  ext ⟨j, _ | _⟩ <;> simp [res] <;> ring
lemma res_smul (s : ℝ) (c d : Col H) : res (s • c) (s • d) = s • res c d := by
  ext ⟨j, _ | _⟩ <;> simp [res] <;> ring
lemma res_zero : res (0 : Col H) 0 = 0 := by simpa using res_smul 0 (0 : Col H) 0

/-- The curvatures of the slab `σ, φ, τ`. -/
def slab (σ : Col H) (φ : Fin n → Col H) (τ : Col H) (k : Fin (n + 1) × ZMod H × Bool) : ℝ :=
  res (Fin.cons (α := fun _ => Col H) σ φ k.1) (Fin.snoc (α := fun _ => Col H) φ τ k.1) k.2

lemma slab_add (σ σ' τ τ' : Col H) (φ φ' : Fin n → Col H) :
    slab σ φ τ + slab σ' φ' τ' = slab (σ + σ') (φ + φ') (τ + τ') := by
  ext ⟨i, k⟩
  --> i : Fin (n + 1);  k : ZMod H × Bool
  --> ⊢ (slab σ φ τ + slab σ' φ' τ') (i, k) = slab (σ + σ') (φ + φ') (τ + τ') (i, k)
  refine (congrFun (res_add ..) k).symm.trans (congrArg₂ (res · · k) ?_ ?_)
  --> ⊢ Fin.cons σ φ (i, k).1 + Fin.cons σ' φ' (i, k).1 = Fin.cons (σ + σ') (φ + φ') (i, k).1
  · cases i using Fin.cases <;> simp
  --> ⊢ Fin.snoc φ τ (i, k).1 + Fin.snoc φ' τ' (i, k).1 = Fin.snoc (φ + φ') (τ + τ') (i, k).1
  · cases i using Fin.lastCases <;> simp

lemma slab_smul (s : ℝ) (σ τ : Col H) (φ : Fin n → Col H) : s • slab σ φ τ = slab (s • σ) (s • φ) (s • τ) := by
  ext ⟨i, k⟩
  --> i : Fin (n + 1);  k : ZMod H × Bool  ⊢ (s • slab σ φ τ) (i, k) = slab (s • σ) (s • φ) (s • τ) (i, k)
  refine (congrFun (res_smul ..) k).symm.trans (congrArg₂ (res · · k) ?_ ?_)
  --> ⊢ s • Fin.cons σ φ (i, k).1 = Fin.cons (s • σ) (s • φ) (i, k).1
  · cases i using Fin.cases <;> simp
  --> ⊢ s • Fin.snoc φ τ (i, k).1 = Fin.snoc (s • φ) (s • τ) (i, k).1
  · cases i using Fin.lastCases <;> simp

lemma slab_dot_zero (σ σ' τ τ' : Col H) (φ φ' : Fin 0 → Col H) :
    slab σ φ τ ⬝ᵥ slab σ' φ' τ' = res σ τ ⬝ᵥ res σ' τ' := by
  rw [dotProduct, Fintype.sum_prod_type]
  --> ⊢ ∑ x, ∑ y, slab σ φ τ (x, y) * slab σ' φ' τ' (x, y) = res σ τ ⬝ᵥ res σ' τ'
  exact Fin.sum_univ_one _

lemma slab_dot_succ (σ σ' τ τ' : Col H) (φ φ' : Fin (n + 1) → Col H) : slab σ φ τ ⬝ᵥ slab σ' φ' τ' =
    res σ (φ 0) ⬝ᵥ res σ' (φ' 0) + slab (φ 0) (fun i => φ i.succ) τ ⬝ᵥ slab (φ' 0) (fun i => φ' (Fin.succ i)) τ' := by
  cases φ using Fin.consCases; cases φ' using Fin.consCases
  --> x✝¹ x✝ : Fin n → Col H
  --> ⊢ slab σ (Fin.cons x₀✝¹ x✝¹) τ ⬝ᵥ slab σ' (Fin.cons x₀✝ x✝) τ' = res σ (Fin.cons x₀✝¹ x✝¹ 0) ⬝ᵥ res σ' (Fin.cons x₀✝ x✝ 0) + slab (Fin.cons x₀✝¹ x✝¹ 0) (fun i => Fin.cons x₀✝¹ x✝¹ i.succ) τ ⬝ᵥ slab (Fin.cons x₀✝ x✝ 0) (fun i => Fin.cons x₀✝ x✝ i.succ) τ'
  simp only [dotProduct, Fintype.sum_prod_type (α₁ := Fin _), Fin.sum_univ_succ (n := n + 1), slab,
    ← Fin.cons_snoc_eq_snoc_cons, Fin.cons_zero, Fin.cons_succ]

@[fun_prop] lemma continuous_slab {X : Type} [TopologicalSpace X] {σ τ : X → Col H} {φ : X → Fin n → Col H}
    (hσ : Continuous σ) (hφ : Continuous φ) (hτ : Continuous τ) : Continuous fun x => slab (σ x) (φ x) (τ x) := by
  refine continuous_pi fun ⟨i, k⟩ => Continuous.comp₂ (g := fun p : Col H × Col H => res p.1 p.2 k) ?_
    ((continuous_apply i).comp (hσ.finCons (A := fun _ => Col H) hφ))
    ((continuous_apply i).comp (hφ.finSnoc (A := fun _ => Col H) hτ))
  --> x✝ : Fin (n + 1) × ZMod H × Bool;  i : Fin (n + 1);  k : ZMod H × Bool
  --> ⊢ Continuous fun p => res p.1 p.2 k
  rcases k with ⟨j, _ | _⟩ <;> simp only [res] <;> fun_prop

def spin (i : Fin n × ZMod H × Bool) := slab 0 (Pi.single i.1 (Pi.single i.2 1)) 0

lemma sum_spin (u : Fin n × ZMod H × Bool → ℝ) : ∑ i, u i • spin i = slab 0 (fun x k => u (x, k)) 0 := by
  let L : (Fin n → Col H) →+ _ := .mk' (slab 0 · 0) (by simp [slab_add])
  simp only [spin, slab_smul, smul_zero]
  --> ⊢ ∑ i, slab 0 (u i • Pi.single i.1 (Pi.single i.2 1)) 0 = slab 0 (fun x k => u (x, k)) 0
  refine (map_sum L _ _).symm.trans (congrArg L ?_)
  --> ⊢ ∑ x, u x • Pi.single x.1 (Pi.single x.2 1) = fun x k => u (x, k)
  ext x k
  --> x : Fin n;  k : ZMod H × Bool  ⊢ (∑ x, u x • Pi.single x.1 (Pi.single x.2 1)) x k = u (x, k)
  simp [Fintype.sum_prod_type (α₁ := Fin _), Pi.single_apply, ite_apply]

lemma spin_norm [Nontrivial (ZMod H)] (i : Fin n × ZMod H × Bool) : spin i ⬝ᵥ spin i = 20 := by
  obtain ⟨x, k⟩ := i
  --> x : Fin n;  k : ZMod H × Bool  ⊢ spin (x, k) ⬝ᵥ spin (x, k) = 20
  have a (d : Col H) : Fin.cons (α := fun _ => Col H) 0 (Pi.single x d) = Pi.single x.succ d := by
    ext1 i; /-> i : Fin (n + 1)  ⊢ Fin.cons 0 (Pi.single x d) i = Pi.single x.succ d i -/ cases i using Fin.cases <;> simp [Pi.single_apply, eq_comm]
  have b (d : Col H) : Fin.snoc (α := fun _ => Col H) (Pi.single x d) 0 = Pi.single x.castSucc d := by
    ext1 i; /-> i : Fin (n + 1)  ⊢ Fin.snoc (Pi.single x d) 0 i = Pi.single x.castSucc d i -/ cases i using Fin.lastCases <;> simp [Pi.single_apply, eq_comm]
  have ne : x.castSucc ≠ x.succ := Fin.castSucc_lt_succ.ne
  rw [dotProduct, Fintype.sum_prod_type]
  --> ⊢ ∑ x_1, ∑ y, spin (x, k) (x_1, y) * spin (x, k) (x_1, y) = 20
  simp only [spin, slab, a, b]
  --> ⊢ ∑ x_1, ∑ x_2, res (Pi.single x.succ (Pi.single k 1) x_1) (Pi.single x.castSucc (Pi.single k 1) x_1) x_2 * res (Pi.single x.succ (Pi.single k 1) x_1) (Pi.single x.castSucc (Pi.single k 1) x_1) x_2 = 20
  rw [Fintype.sum_eq_add _ _ ne fun i h => by simp [h, res_zero]]
  simp only [Pi.single_eq_same, Pi.single_eq_of_ne ne, Pi.single_eq_of_ne' ne]
  --> ⊢ ∑ x, res 0 (Pi.single k 1) x * res 0 (Pi.single k 1) x + ∑ x, res (Pi.single k 1) 0 x * res (Pi.single k 1) 0 x = 20
  rcases k with ⟨j, _ | _⟩ <;>
    simp [Fintype.sum_prod_type, res, Pi.single_apply, ← eq_sub_iff_add_eq (G := ZMod H), mul_add, sum_add_distrib] <;>
    norm_num [eq_sub_iff_add_eq]

/-- The Combes-Thomas weight within a column. -/
def wt (c : Col H) : Col H := fun k => (bif k.2 then 1.217 else 1) * c k
/-- What the columns to the right of `c` contribute, at least. -/
def store (c : Col H) : ℝ := ∑ j, ((0.0774 - mass) * 1.217 * c (j, true) ^ 2 - 0.0774 * c (j, false) ^ 2)

lemma sum_nonneg_shift {f : ZMod H → ℝ} (a b : ZMod H → ℝ) (h : ∀ j, a j - a (j + 1) + (b j - b (j + -1)) ≤ f j) :
    0 ≤ ∑ j, f j := by
  refine le_trans ?_ (sum_le_sum fun j _ => h j)
  --> ⊢ 0 ≤ ∑ i, (a i - a (i + 1) + (b i - b (i + -1)))
  have (a : ZMod H → ℝ) (s) : ∑ j, a (j + s) = ∑ j, a j := Equiv.sum_comp (.addRight s) a
  simp only [sum_add_distrib, sum_sub_distrib, this a, this b]; /-> ⊢ 0 ≤ ∑ x, a x - ∑ x, a x + (∑ x, b x - ∑ x, b x) -/ simp

lemma layer (a b u : ℝ) : (0.1548 - mass) * 1.217 * u ^ 2 ≤
    (a + b - 4 * u) * (a + 1.217 ^ 2 * b - 4 * 1.217 * u) + 0.01935 * (a ^ 2 + 1.217 ^ 2 * b ^ 2) := by
  simp only [mass]
  --> ⊢ (0.1548 - 295e-5) * 1.217 * u ^ 2 ≤ …
  linarith [sq_nonneg (2038700 * a + 2481089 * b - 8868000 * u), sq_nonneg (16540623 * b - 29560000 * u), sq_nonneg u]

lemma dot_col (c d : Col H) : c ⬝ᵥ d = ∑ j, (c (j, true) * d (j, true) + c (j, false) * d (j, false)) := by
  simp only [dotProduct, Fintype.sum_prod_type, Fintype.sum_bool]

lemma bulk (c d : Col H) :
    0 ≤ res c d ⬝ᵥ res (wt c) ((1.217 ^ 2 : ℝ) • wt d) + 1.217 ^ 2 * (mass * d ⬝ᵥ wt d + store d) - store c := by
  simp only [dot_col, store, mul_sum, ← sum_add_distrib, ← sum_sub_distrib]
  --> ⊢ 0 ≤ ∑ x, (res c d (x, true) * res (wt c) (1.217 ^ 2 • wt d) (x, true) + res c d (x, false) * res (wt c) (1.217 ^ 2 • wt d) (x, false) + 1.217 ^ 2 * (mass * (d (x, true) * wt d (x, true) + d (x, false) * wt d (x, false)) + ((774e-4 - mass) * 1.217 * d (x, true) ^ 2 - 774e-4 * d (x, false) ^ 2)) - ((774e-4 - mass) * 1.217 * c (x, true) ^ 2 - 774e-4 * c (x, false) ^ 2))
  refine sum_nonneg_shift (fun j => 0.0387 * 1.217 * (c (j, true) ^ 2 + 1.217 ^ 2 * d (j, true) ^ 2))
    (fun j => 0.0387 * (c (j, false) ^ 2 + 1.217 ^ 2 * d (j, false) ^ 2)) fun j => ?_
  --> j : ZMod H  ⊢ (long)
  have a := layer (c (j, false) + c (j + -1, false)) (d (j, false) + d (j + -1, false)) (c (j, true))
  --> a : (0.1548 - mass) * 1.217 * c (j, true) ^ 2 ≤ (c (j, false) + c (j + -1, false) + (d (j, false) + d (j + -1, false)) - 4 * c (j, true)) * (c (j, false) + c (j + -1, false) + 1.217 ^ 2 * (d (j, false) + d (j + -1, false)) - 4 * 1.217 * c (j, true)) + 1935e-5 * ((c (j, false) + c (j + -1, false)) ^ 2 + 1.217 ^ 2 * (d (j, false) + d (j + -1, false)) ^ 2)
  --> ⊢ (long)
  have b := layer (c (j, true) + c (j + 1, true)) (d (j, true) + d (j + 1, true)) (d (j, false))
  --> b : (0.1548 - mass) * 1.217 * d (j, false) ^ 2 ≤ (c (j, true) + c (j + 1, true) + (d (j, true) + d (j + 1, true)) - 4 * d (j, false)) * (c (j, true) + c (j + 1, true) + 1.217 ^ 2 * (d (j, true) + d (j + 1, true)) - 4 * 1.217 * d (j, false)) + 1935e-5 * ((c (j, true) + c (j + 1, true)) ^ 2 + 1.217 ^ 2 * (d (j, true) + d (j + 1, true)) ^ 2)
  --> ⊢ (long)
  have s (c : Col H) (e b) := sq_nonneg (c (j, b) - c (j + e, b))
  --> s : ∀ (c : Col H) (e : ZMod H) (b : Bool), 0 ≤ (c (j, b) - c (j + e, b)) ^ 2  ⊢ (long)
  simp only [res, wt, mass, Pi.smul_apply, smul_eq_mul, cond_true, cond_false] at a b ⊢
  --> a : (0.1548 - 295e-5) * 1.217 * c (j, true) ^ 2 ≤ …
  --> b : (0.1548 - 295e-5) * 1.217 * d (j, false) ^ 2 ≤ …  ⊢ (long)
  linarith [s c 1 true, s d 1 true, s c (-1) false, s d (-1) false]

lemma end_bound {σ : Col H} {b : ℝ} (h : ∀ k, |σ k| ≤ b) (i j k) :
    (σ i + σ j) ^ 2 ≤ (2 * b) ^ 2 ∧ (σ i + σ j - 4 * σ k) ^ 2 ≤ (6 * b) ^ 2 := by
  simp only [abs_le] at h
  --> h : ∀ (k : ZMod H × Bool), -b ≤ σ k ∧ σ k ≤ b
  constructor <;> apply sq_le_sq' <;> linarith [h i, h j, h k]

lemma card_mul (a : ℝ) : H * a = ∑ _ : ZMod H, a := by simp

lemma right_end (c : Col H) {τ : Col H} {b : ℝ} (h : ∀ k, |τ k| ≤ b) :
    0 ≤ res c 0 ⬝ᵥ res (wt c) τ + H * (10 * b ^ 2) - store c := by
  simp only [dot_col, store, card_mul, ← sum_add_distrib, ← sum_sub_distrib]
  --> ⊢ 0 ≤ ∑ x, (res c 0 (x, true) * res (wt c) τ (x, true) + res c 0 (x, false) * res (wt c) τ (x, false) + 10 * b ^ 2 - ((774e-4 - mass) * 1.217 * c (x, true) ^ 2 - 774e-4 * c (x, false) ^ 2))
  refine sum_nonneg_shift (fun _ => 0) (fun j => 0.0387 * c (j, false) ^ 2) fun j => ?_
  --> j : ZMod H
  --> ⊢ 0 - 0 + (387e-4 * c (j, false) ^ 2 - 387e-4 * c (j + -1, false) ^ 2) ≤ res c 0 (j, true) * res (wt c) τ (j, true) + res c 0 (j, false) * res (wt c) τ (j, false) + 10 * b ^ 2 - ((774e-4 - mass) * 1.217 * c (j, true) ^ 2 - 774e-4 * c (j, false) ^ 2)
  simp only [res, wt, mass, Pi.zero_apply, cond_true, cond_false]
  --> ⊢ … ≤ (c (j, false) + c (j + -1, false) + (0 + 0) - 4 * c (j, true)) * (1 * c (j, false) + 1 * c (j + -1, false) + (τ (j, false) + τ (j + -1, false)) - 4 * (1.217 * c (j, true))) + (c (j, true) + c (j + 1, true) + (0 + 0) - 4 * 0) * (1.217 * c (j, true) + 1.217 * c (j + 1, true) + (τ (j, true) + τ (j + 1, true)) - 4 * τ (j, false)) + 10 * b ^ 2 - ((774e-4 - 295e-5) * 1.217 * c (j, true) ^ 2 - 774e-4 * c (j, false) ^ 2)
  linarith [(end_bound h (j, false) (j + -1, false) (j, true)).1, (end_bound h (j, true) (j + 1, true) (j, false)).2,
    sq_nonneg (20387 * (c (j, false) + c (j + -1, false)) - 88680 * c (j, true) + 10000 * (τ (j, false) + τ (j + -1, false))),
    sq_nonneg (38427332269 * c (j, true) + 71320000000 * (τ (j, false) + τ (j + -1, false))), sq_nonneg b,
    sq_nonneg (c (j, false) - c (j + -1, false)),
    sq_nonneg (2.434 * (c (j, true) + c (j + 1, true)) + (τ (j, true) + τ (j + 1, true) - 4 * τ (j, false)))]

lemma left_end (c : Col H) {σ : Col H} (h : ∀ k, |σ k| ≤ 2) :
    0 ≤ res σ c ⬝ᵥ res 0 (wt c) + H * 48 + mass * c ⬝ᵥ wt c + store c := by
  simp only [dot_col, store, card_mul, mul_sum, ← sum_add_distrib]
  --> ⊢ 0 ≤ ∑ x, (res σ c (x, true) * res 0 (wt c) (x, true) + res σ c (x, false) * res 0 (wt c) (x, false) + 48 + mass * (c (x, true) * wt c (x, true) + c (x, false) * wt c (x, false)) + ((774e-4 - mass) * 1.217 * c (x, true) ^ 2 - 774e-4 * c (x, false) ^ 2))
  refine sum_nonneg_shift (fun j => 0.0387 * 1.217 * c (j, true) ^ 2) (fun _ => 0) fun j => ?_
  --> j : ZMod H
  --> ⊢ 387e-4 * 1.217 * c (j, true) ^ 2 - 387e-4 * 1.217 * c (j + 1, true) ^ 2 + (0 - 0) ≤ res σ c (j, true) * res 0 (wt c) (j, true) + res σ c (j, false) * res 0 (wt c) (j, false) + 48 + mass * (c (j, true) * wt c (j, true) + c (j, false) * wt c (j, false)) + ((774e-4 - mass) * 1.217 * c (j, true) ^ 2 - 774e-4 * c (j, false) ^ 2)
  simp only [res, wt, mass, Pi.zero_apply, cond_true, cond_false]
  linarith [(end_bound h (j, false) (j + -1, false) (j, true)).2, (end_bound h (j, true) (j + 1, true) (j, false)).1,
    sq_nonneg (24810979 * (c (j, true) + c (j + 1, true)) - 88680000 * c (j, false) + 12170000 * (σ (j, true) + σ (j + 1, true))),
    sq_nonneg (38427332269 * c (j, false) + 86796440000 * (σ (j, true) + σ (j + 1, true))),
    sq_nonneg (c (j, true) - c (j + 1, true)),
    sq_nonneg (2 * (c (j, false) + c (j + -1, false)) + (σ (j, false) + σ (j + -1, false) - 4 * σ (j, true)))]

lemma chain_le (c : Col H) (φ : Fin n → Col H) {τ : Col H} {b ρ : ℝ} (hρ : 1.217 ^ 2 = ρ) (h : ∀ k, |τ k| ≤ b) :
    store c ≤ slab c φ 0 ⬝ᵥ slab (wt c) (fun x : Fin n => (ρ * ρ ^ x.1) • wt (φ x)) (ρ ^ n • τ) +
      mass * (ρ * ∑ x : Fin n, ρ ^ x.1 * φ x ⬝ᵥ wt (φ x)) + ρ ^ n * (H * (10 * b ^ 2)) := by
  induction n generalizing c with
  --> φ : Fin 0 → Col H
  --> ⊢ store c ≤ slab c φ 0 ⬝ᵥ slab (wt c) (fun x => (ρ * ρ ^ ↑x) • wt (φ x)) (ρ ^ 0 • τ) + … + ρ ^ 0 * (↑H * (10 * b ^ 2))
  | zero => simpa [slab_dot_zero] using right_end c h
  | succ n ih =>
    --> ih : ∀ (c : Col H) (φ : Fin n → Col H), store c ≤ slab c φ 0 ⬝ᵥ slab (wt c) (fun x => (ρ * ρ ^ ↑x) • wt (φ x)) (ρ ^ n • τ) + mass * (ρ * ∑ x, ρ ^ ↑x * φ x ⬝ᵥ wt (φ x)) + ρ ^ n * (↑H * (10 * b ^ 2))
    --> φ : Fin (n + 1) → Col H
    --> ⊢ store c ≤ slab c φ 0 ⬝ᵥ slab (wt c) (fun x => (ρ * ρ ^ ↑x) • wt (φ x)) (ρ ^ (n + 1) • τ) + … + ρ ^ (n + 1) * (↑H * (10 * b ^ 2))
    have a := mul_le_mul_of_nonneg_left (ih (φ 0) fun i => φ i.succ) (hρ ▸ sq_nonneg _)
    --> a : ρ * store (φ 0) ≤ ρ * (slab (φ 0) (fun i => φ i.succ) 0 ⬝ᵥ slab (wt (φ 0)) (fun x => (ρ * ρ ^ ↑x) • wt (φ x.succ)) (ρ ^ n • τ) + mass * (ρ * ∑ x, ρ ^ ↑x * φ x.succ ⬝ᵥ wt (φ x.succ)) + ρ ^ n * (↑H * (10 * b ^ 2)))
    rw [mul_add, mul_add, ← smul_eq_mul ρ (_ ⬝ᵥ _), ← dotProduct_smul, slab_smul] at a
    --> a : ρ * store (φ 0) ≤ slab (φ 0) (fun i => φ i.succ) 0 ⬝ᵥ slab (ρ • wt (φ 0)) (ρ • fun x => (ρ * ρ ^ ↑x) • wt (φ x.succ)) (ρ • ρ ^ n • τ) + ρ * (mass * …) + ρ * (ρ ^ n * (↑H * (10 * b ^ 2)))
    have e := hρ ▸ bulk c (φ 0)
    --> e : 0 ≤ res c (φ 0) ⬝ᵥ res (wt c) (ρ • wt (φ 0)) + ρ * (mass * φ 0 ⬝ᵥ wt (φ 0) + store (φ 0)) - store c
    simp only [slab_dot_succ, Fin.sum_univ_succ, Fin.val_succ, Fin.val_zero, pow_zero, mul_one, pow_succ' ρ,
      Pi.smul_def (ι := Fin n), smul_smul, mul_assoc, ← mul_sum] at a ⊢
    --> a : ρ * store (φ 0) ≤ slab (φ 0) (fun i => φ i.succ) 0 ⬝ᵥ slab (ρ • wt (φ 0)) (fun i => (ρ * (ρ * ρ ^ ↑i)) • wt (φ i.succ)) ((ρ * ρ ^ n) • τ) + … + ρ * (ρ ^ n * (↑H * (10 * b ^ 2)))
    --> ⊢ store c ≤ res c (φ 0) ⬝ᵥ res (wt c) (ρ • wt (φ 0)) + slab (φ 0) (fun i => φ i.succ) 0 ⬝ᵥ slab (ρ • wt (φ 0)) (fun i => (ρ * (ρ * ρ ^ ↑i)) • wt (φ i.succ)) ((ρ * ρ ^ n) • τ) + mass * (ρ * (1 * φ 0 ⬝ᵥ wt (φ 0) + ρ * ∑ i, ρ ^ ↑i * φ i.succ ⬝ᵥ wt (φ i.succ))) + ρ * (ρ ^ n * (↑H * (10 * b ^ 2)))
    linarith

lemma dominated [Nontrivial (ZMod H)] {σ τ : Col H} {s ρ : ℝ} (hρ : 1.217 ^ 2 = ρ) (s0 : 0 ≤ s) (hs : s * (ρ ^ n * s) = 1)
    (hσ : ∀ k, |σ k| ≤ 2) (hτ : ∀ k, |τ k| ≤ 2) : Dominated (spin (n := n + 1))
      (fun i => s * (ρ ^ i.1.1 * bif i.2.2 then 1.217 else 1)) (slab σ 0 0) (slab 0 0 τ) (88 * H * s) := by
  refine ⟨spin_norm, by subst hρ; rintro ⟨x, j, _ | _⟩ <;> simp only [cond] <;> positivity, fun u => ?_⟩
  --> u : Fin (n + 1) × ZMod H × Bool → ℝ
  --> ⊢ (slab σ 0 0 + ∑ i, u i • spin i) ⬝ᵥ (slab 0 0 τ - ∑ i, (… * u i) • spin i) ≤ 88 * ↑H * s + mass * ∑ i, s * (ρ ^ ↑i.1 * bif i.2.2 then 1.217 else 1) * u i ^ 2
  obtain ⟨φ, rfl⟩ : ∃ φ : Fin (n + 1) → Col H, u = fun i => φ i.1 i.2 := ⟨curry u, rfl⟩
  --> ⊢ (slab σ 0 0 + ∑ i, (fun i => φ i.1 i.2) i • spin i) ⬝ᵥ (slab 0 0 τ - ∑ i, (… * (fun i => φ i.1 i.2) i) • spin i) ≤ 88 * ↑H * s + mass * ∑ i, … * (fun i => φ i.1 i.2) i ^ 2
  have a := chain_le (φ 0) (fun i => φ i.succ) (τ := -s • τ) (b := s * 2) hρ fun k => by
    --> k : ZMod H × Bool  ⊢ |(-s • τ) k| ≤ s * 2
    simpa [abs_of_nonneg s0] using mul_le_mul_of_nonneg_left (hτ k) s0
  --> a : store (φ 0) ≤ slab (φ 0) (fun i => φ i.succ) 0 ⬝ᵥ slab (wt (φ 0)) (fun x => (ρ * ρ ^ ↑x) • wt (φ x.succ)) (ρ ^ n • -s • τ) + mass * (ρ * ∑ x, ρ ^ ↑x * φ x.succ ⬝ᵥ wt (φ x.succ)) + ρ ^ n * (↑H * (10 * (s * 2) ^ 2))
  have e : slab 0 0 τ - ∑ i : Fin (n + 1) × _, (s * (ρ ^ i.1.1 * bif i.2.2 then 1.217 else 1) * φ i.1 i.2) • spin i =
      -s • slab 0 (fun x : Fin (n + 1) => ρ ^ x.1 • wt (φ x)) (ρ ^ n • -s • τ) := by
    rw [sum_spin, sub_eq_iff_eq_add, slab_smul, slab_add]
    --> ⊢ slab 0 0 τ = slab (-s • 0 + 0) ((-s • fun x => ρ ^ ↑x • wt (φ x)) + fun x k => s * (ρ ^ ↑(x, k).1 * bif (x, k).2.2 then 1.217 else 1) * φ (x, k).1 (x, k).2) (-s • ρ ^ n • -s • τ + 0)
    congr 1
    --> ⊢ 0 = -s • 0 + 0
    · simp
    --> ⊢ 0 = (-s • fun x => ρ ^ ↑x • wt (φ x)) + …
    · ext; /-> x✝¹ : Fin (n + 1);  x✝ : ZMod H × Bool  ⊢ 0 x✝¹ x✝ = ((-s • fun x => ρ ^ ↑x • wt (φ x)) + …) x✝¹ x✝ -/ simp [wt, mul_assoc]
    --> ⊢ τ = -s • ρ ^ n • -s • τ + 0
    · simp [smul_smul, hs]
  --> e : slab 0 0 τ - ∑ i, (s * (ρ ^ ↑i.1 * bif i.2.2 then 1.217 else 1) * φ i.1 i.2) • spin i = -s • slab 0 (fun x => ρ ^ ↑x • wt (φ x)) (ρ ^ n • -s • τ)
  have m : ∑ i : Fin (n + 1) × ZMod H × Bool, s * (ρ ^ i.1.1 * bif i.2.2 then 1.217 else 1) * φ i.1 i.2 ^ 2 =
      s * ∑ x : Fin (n + 1), ρ ^ x.1 * φ x ⬝ᵥ wt (φ x) := by
    simp only [Fintype.sum_prod_type (α₁ := Fin _), dotProduct, mul_sum, wt]
    --> ⊢ ∑ x, ∑ x_1, s * (ρ ^ ↑x * bif x_1.2 then 1.217 else 1) * φ x x_1 ^ 2 = ∑ x, ∑ i, s * (ρ ^ ↑x * (φ x i * ((bif i.2 then 1.217 else 1) * φ x i)))
    congr! 2; /-> x✝¹ : Fin (n + 1);  a✝¹ : x✝¹ ∈ univ;  x✝ : ZMod H × Bool;  a✝ : x✝ ∈ univ  ⊢ s * (ρ ^ ↑x✝¹ * bif x✝.2 then 1.217 else 1) * φ x✝¹ x✝ ^ 2 = s * (ρ ^ ↑x✝¹ * (φ x✝¹ x✝ * ((bif x✝.2 then 1.217 else 1) * φ x✝¹ x✝))) -/ ring
  rw [e, m, sum_spin, slab_add, dotProduct_smul]
  --> ⊢ -s • (slab (σ + 0) (0 + fun x k => φ (x, k).1 (x, k).2) (0 + 0) ⬝ᵥ slab 0 (fun x => ρ ^ ↑x • wt (φ x)) (ρ ^ n • -s • τ)) ≤ 88 * ↑H * s + mass * (s * ∑ x, ρ ^ ↑x * φ x ⬝ᵥ wt (φ x))
  simp only [slab_dot_succ, Fin.sum_univ_succ, Fin.val_succ, Fin.val_zero, pow_zero, one_smul, pow_succ' ρ, add_zero,
    zero_add, mul_assoc, ← mul_sum, smul_eq_mul]
  --> ⊢ -s * ((res σ fun k => φ 0 k) ⬝ᵥ res 0 (wt (φ 0)) + slab (fun k => φ 0 k) (fun i k => φ i.succ k) 0 ⬝ᵥ slab (wt (φ 0)) (fun i => (ρ * ρ ^ ↑i) • wt (φ i.succ)) (ρ ^ n • -s • τ)) ≤ 88 * (↑H * s) + mass * (s * (1 * φ 0 ⬝ᵥ wt (φ 0) + ρ * ∑ i, ρ ^ ↑i * φ i.succ ⬝ᵥ wt (φ i.succ)))
  linear_combination s * a + s * left_end (φ 0) hσ + 40 * H * s * hs

/-- The partition function of `n` free columns between `σ` and `τ`. -/
def T (n : ℕ) (σ τ : Col H) : ℝ := cint fun φ : Fin n × _ → ℝ => G0 (slab σ (fun x k => φ (x, k)) τ)

lemma T_eq (σ τ : Col H) : T n σ τ = conv (spin (n := n)) G0 (slab σ 0 τ) := by simp [T, conv, sum_spin, slab_add]
lemma T_pos (σ τ : Col H) : 0 < T n σ τ := T_eq σ τ ▸ conv_pos ..

@[fun_prop] lemma continuous_T : Continuous fun p : Col H × Col H => T n p.1 p.2 := by unfold T; /-> ⊢ Continuous fun p => cint fun φ => G0 (slab p.1 (fun x k => φ (x, k)) p.2) -/ fun_prop

theorem T_cross [Nontrivial (ZMod H)] {σ σ' τ τ' : Col H} (hσ : ∀ k, |(σ - σ') k| ≤ 2) (hτ : ∀ k, |(τ - τ') k| ≤ 2) :
    T (n + 1) σ τ' * T (n + 1) σ' τ ≤ exp (88 * H * (1.217 ^ n)⁻¹) * (T (n + 1) σ' τ' * T (n + 1) σ τ) := by
  simpa [T_eq, slab_add] using (dominated (n := n) (s := (1.217 ^ n)⁻¹) rfl (by positivity)
    (by rw [pow_right_comm]; field_simp) hσ hτ).cross (slab σ' 0 τ')

lemma cint_cons {F : (Fin (n + 1) → Col H) → ℝ} (hF : Continuous F) : (cint fun φ => F fun x k => φ (x, k)) =
    cint fun c => cint fun φ => F (Fin.cons c fun x k => φ (x, k)) := by
  rw [← cint_equiv (((finSuccEquiv n).prodCongr (.refl _)).trans optionProdEquiv), cint_sum (by fun_prop)]
  --> ⊢ (cint fun x => cint fun y => F fun x_1 k => (Sum.elim x y ∘ ⇑(((finSuccEquiv n).prodCongr (Equiv.refl (ZMod H × Bool))).trans optionProdEquiv)) (x_1, k)) = …
  congr! 5 with c φ
  --> c : ZMod H × Bool → ℝ;  φ : Fin n × ZMod H × Bool → ℝ
  --> ⊢ (fun x k => (Sum.elim c φ ∘ …) (x, k)) = Fin.cons c fun x k => φ (x, k)
  ext x; /-> x : Fin (n + 1);  x✝ : ZMod H × Bool  ⊢ … (x, x✝) = Fin.cons c (fun x k => φ (x, k)) x x✝ -/ cases x using Fin.cases <;> simp

lemma T_zero (σ τ : Col H) : T 0 σ τ = G0 (res σ τ) := by rw [T, cint_empty, G0, slab_dot_zero, G0]

lemma T_succ (σ τ : Col H) : T (n + 1) σ τ = cint fun c => T 0 σ c * T n c τ := by
  rw [T, cint_cons (F := fun φ => G0 (slab σ φ τ)) (by fun_prop)]
  --> ⊢ (cint fun c => cint fun φ => G0 (slab σ (Fin.cons c fun x k => φ (x, k)) τ)) = cint fun c => T 0 σ c * T n c τ
  simp only [T_zero]
  --> ⊢ … = cint fun c => G0 (res σ c) * T n c τ
  simp only [T, G0, slab_dot_succ, Fin.cons_zero, Fin.cons_succ, neg_add, add_div, exp_add, cint_const_mul]

lemma T_add (m : ℕ) (σ τ : Col H) : T (n + m + 1) σ τ = cint fun c => T m σ c * T n c τ := by
  induction m generalizing σ with
  --> ⊢ T (n + 0 + 1) σ τ = cint fun c => T 0 σ c * T n c τ
  | zero => exact T_succ ..
  | succ m ih =>
    --> ih : ∀ (σ : Col H), T (n + m + 1) σ τ = cint fun c => T m σ c * T n c τ
    --> ⊢ T (n + (m + 1) + 1) σ τ = cint fun c => T (m + 1) σ c * T n c τ
    simp only [T_succ σ]
    --> ⊢ (cint fun c => T 0 σ c * T (n + (m + 1)) c τ) = cint fun c => (cint fun c_1 => T 0 σ c_1 * T m c_1 c) * T n c τ
    simp only [← add_assoc, ih, ← cint_const_mul, ← cint_mul_const, mul_assoc]
    --> ⊢ (cint fun c => cint fun φ => T 0 σ c * (T m c φ * T n φ τ)) = cint fun c => cint fun φ => T 0 σ φ * (T m φ c * T n c τ)
    exact cint_swap (by fun_prop)

lemma Zd_eq {W : ℕ} [NeZero W] (h : W = n + 1) : Sp.Zd W H = cint fun σ : Col H => T n σ σ := by
  have e (φ : ZMod W → Col H) : Sp.energy (fun p => φ p.1 (p.2, false)) (fun p => φ p.1 (p.2, true)) =
      (∑ x, res (φ x) (φ (x + 1)) ⬝ᵥ res (φ x) (φ (x + 1))) / 2 := by
    simp only [Sp.energy, ← sum_div, Fintype.sum_prod_type, dot_col, sum_add_distrib]
    rw [add_comm]
    congr 2
    --> ⊢ ∑ x, ∑ x_1, (φ x (x_1, false) + φ ((x, x_1) + (1, 0)).1 (((x, x_1) + (1, 0)).2, false) + φ ((x, x_1) - (0, 1)).1 (((x, x_1) - (0, 1)).2, false) + φ ((x, x_1) - (0, 1) + (1, 0)).1 (((x, x_1) - (0, 1) + (1, 0)).2, false) - 4 * φ x (x_1, true)) ^ 2 = ∑ x, ∑ x_1, res (φ x) (φ (x + 1)) (x_1, true) * res (φ x) (φ (x + 1)) (x_1, true)
    · simp [res, sq, sub_eq_add_neg]; congr! 2; /-> x✝¹ : ZMod W;  a✝¹ : x✝¹ ∈ univ;  x✝ : ZMod H;  a✝ : x✝ ∈ univ  ⊢ (long) -/ ring
    --> ⊢ ∑ x, ∑ x_1, (φ x (x_1, true) + φ ((x, x_1) + (0, 1)).1 (((x, x_1) + (0, 1)).2, true) + φ ((x, x_1) - (1, 0)).1 (((x, x_1) - (1, 0)).2, true) + φ ((x, x_1) - (1, 0) + (0, 1)).1 (((x, x_1) - (1, 0) + (0, 1)).2, true) - 4 * φ x (x_1, false)) ^ 2 = ∑ x, ∑ x_1, res (φ x) (φ (x + 1)) (x_1, false) * res (φ x) (φ (x + 1)) (x_1, false)
    · rw [← Equiv.sum_comp (.addRight 1)]; simp [res]; congr! 2; ring
  subst h
  --> e : ∀ (φ : ZMod (n + 1) → Col H), …  ⊢ Sp.Zd (n + 1) H = cint fun σ => T n σ σ
  trans cint fun φ : Fin (n + 1) × _ → ℝ => (fun φ : Fin (n + 1) → Col H => G0 (slab (φ 0) (φ ·.succ) (φ 0))) fun x k => φ (x, k)
  --> ⊢ Sp.Zd (n + 1) H = cint fun φ => (fun φ => G0 (slab (φ 0) (fun x => φ x.succ) (φ 0))) fun x k => φ (x, k)
  · refine (cint_equiv (Equiv.prodAssoc ..) _).symm.trans (congrArg cint (funext fun φ => ?_))
    --> φ : ZMod (n + 1) × ZMod H × Bool → ℝ
    --> ⊢ rexp (-Sp.energy (fun p => (φ ∘ ⇑(Equiv.prodAssoc (ZMod (n + 1)) (ZMod H) Bool)) (p, false)) fun p => (φ ∘ ⇑(Equiv.prodAssoc (ZMod (n + 1)) (ZMod H) Bool)) (p, true)) = …
    refine (congrArg (exp <| -·) (e fun x k => φ (x, k))).trans ?_
    --> ⊢ rexp (-((∑ x, (res (fun k => φ (x, k)) fun k => φ (x + 1, k)) ⬝ᵥ res (fun k => φ (x, k)) fun k => φ (x + 1, k)) / 2)) = …
    suffices ∀ φ : Fin (n + 1) → Col H, exp (-((∑ x, res (φ x) (φ (x + 1)) ⬝ᵥ res (φ x) (φ (x + 1))) / 2)) =
      G0 (slab (φ 0) (φ ·.succ) (φ 0)) from this fun x k => φ (x, k)
    intro φ; cases φ using Fin.consCases
    --> x₀✝ : Col H;  x✝ : Fin n → Col H
    --> ⊢ rexp (-((∑ x, res (Fin.cons x₀✝ x✝ x) (Fin.cons x₀✝ x✝ (x + 1)) ⬝ᵥ res (Fin.cons x₀✝ x✝ x) (Fin.cons x₀✝ x✝ (x + 1))) / 2)) = G0 (slab (Fin.cons x₀✝ x✝ 0) (fun x => Fin.cons x₀✝ x✝ x.succ) (Fin.cons x₀✝ x✝ 0))
    simp [G0, neg_div, dotProduct, Fintype.sum_prod_type (α₁ := Fin _), slab, Fin.snoc_eq_cons_rotate]
  --> ⊢ (cint fun φ => (fun φ => G0 (slab (φ 0) (fun x => φ x.succ) (φ 0))) fun x k => φ (x, k)) = cint fun σ => T n σ σ
  · exact cint_cons (F := fun φ => G0 (slab (φ 0) (φ ·.succ) (φ 0))) (by fun_prop)

theorem doubling : Sp.Doubling 131 0.196 := by
  intro W H _ _ hW hH
  --> W H : ℕ;  hW : 100 ≤ W;  hH : 100 ≤ H
  --> ⊢ |log (Sp.Zd (2 * W) H) - 2 * log (Sp.Zd W H)| ≤ 131 * ↑H * rexp (-0.196 * ↑W)
  have : Fact (1 < H) := ⟨by omega⟩
  obtain ⟨n, hn⟩ : ∃ n, W = n + 1 + 1 := ⟨W - 2, by omega⟩
  have z1 := Zd_eq (H := H) hn
  --> z1 : Sp.Zd W H = cint fun σ => T (n + 1) σ σ
  have z2 := Zd_eq (H := H) (W := 2 * W) (n := n + 1 + (n + 1) + 1) (by omega)
  --> z2 : Sp.Zd (2 * W) H = cint fun σ => T (n + 1 + (n + 1) + 1) σ σ
  have pos (n) : 0 < cint fun σ : Col H => T n σ σ := cint_pos (by fun_prop) fun _ => T_pos ..
  have p1 : 0 < Sp.Zd W H := z1 ▸ pos _
  have p2 : 0 < Sp.Zd (2 * W) H := z2 ▸ pos _
  have d {σ τ : Col H} (hσ : ∀ k, |σ k| ≤ 1) (hτ : ∀ k, |τ k| ≤ 1) (k) : |(σ - τ) k| ≤ 2 :=
    (abs_sub (σ k) (τ k)).trans (by linarith [hσ k, hτ k])
  have zz : Sp.Zd W H ^ 2 = cint fun σ : Col H => cint fun τ : Col H => T (n + 1) σ σ * T (n + 1) τ τ := by
    simp only [cint_const_mul, cint_mul_const, z1, sq]
  simp only [T_add (n := n + 1) (n + 1)] at z2
  --> z2 : Sp.Zd (2 * W) H = cint fun σ => cint fun c => T (n + 1) σ c * T (n + 1) c σ
  have : Sp.Zd (2 * W) H ≤ exp (88 * H * (1.217 ^ n)⁻¹) * Sp.Zd W H ^ 2 ∧
      Sp.Zd W H ^ 2 ≤ exp (88 * H * (1.217 ^ n)⁻¹) * Sp.Zd (2 * W) H := by
    simp only [zz, z2, ← cint_const_mul]
    --> ⊢ ((cint fun σ => cint fun c => T (n + 1) σ c * T (n + 1) c σ) ≤ cint fun φ => cint fun φ_1 => rexp (88 * ↑H * (1.217 ^ n)⁻¹) * (T (n + 1) φ φ * T (n + 1) φ_1 φ_1)) ∧ (cint fun σ => cint fun τ => T (n + 1) σ σ * T (n + 1) τ τ) ≤ cint fun φ => cint fun φ_1 => rexp (88 * ↑H * (1.217 ^ n)⁻¹) * (T (n + 1) φ φ_1 * T (n + 1) φ_1 φ)
    constructor <;>
      refine cint_mono (by fun_prop) (by fun_prop) fun σ hσ => cint_mono (by fun_prop) (by fun_prop) fun τ hτ =>
        (T_cross (d hσ hτ) (d ‹_› ‹_›)).trans_eq (by ring)
  have a := log_le_log p2 this.1
  --> a : log (Sp.Zd (2 * W) H) ≤ log (rexp (88 * ↑H * (1.217 ^ n)⁻¹) * Sp.Zd W H ^ 2)
  have b := log_le_log (pow_pos p1 2) this.2
  --> b : log (Sp.Zd W H ^ 2) ≤ log (rexp (88 * ↑H * (1.217 ^ n)⁻¹) * Sp.Zd (2 * W) H)
  rw [log_mul (exp_ne_zero _) (by positivity), log_exp, log_pow] at a b
  --> a : log (Sp.Zd (2 * W) H) ≤ 88 * ↑H * (1.217 ^ n)⁻¹ + ↑2 * log (Sp.Zd W H)
  --> b : ↑2 * log (Sp.Zd W H) ≤ 88 * ↑H * (1.217 ^ n)⁻¹ + log (Sp.Zd (2 * W) H)
  have r : 1.217 ^ 2 * (1.217 ^ W)⁻¹ ≤ 1.217 ^ 2 * exp (-0.196 * W) := by
    rw [neg_mul, exp_neg, mul_comm 0.196, exp_nat_mul]
    --> ⊢ 1.217 ^ 2 * (1.217 ^ W)⁻¹ ≤ 1.217 ^ 2 * (rexp 0.196 ^ W)⁻¹
    gcongr
    --> ⊢ rexp 0.196 ≤ 1.217
    refine (exp_bound' (n := 3) ?_ ?_ ?_).trans ?_ <;> norm_num [sum_range_succ, Nat.factorial]
  rw [show (1.217 : ℝ) ^ 2 * (1.217 ^ W)⁻¹ = (1.217 ^ n)⁻¹ by rw [hn, pow_add _ n 2]; field_simp] at r
  --> r : (1.217 ^ n)⁻¹ ≤ 1.217 ^ 2 * rexp (-0.196 * ↑W)
  have := mul_le_mul_of_nonneg_left r H.cast_nonneg
  --> this : ↑H * (1.217 ^ n)⁻¹ ≤ ↑H * (1.217 ^ 2 * rexp (-0.196 * ↑W))
  have : 0 ≤ H * exp (-0.196 * W) := by positivity
  push_cast at a b
  --> a : log (Sp.Zd (2 * W) H) ≤ 88 * ↑H * (1.217 ^ n)⁻¹ + 2 * log (Sp.Zd W H)
  --> b : 2 * log (Sp.Zd W H) ≤ 88 * ↑H * (1.217 ^ n)⁻¹ + log (Sp.Zd (2 * W) H)
  rw [abs_le]; /-> ⊢ -(131 * ↑H * rexp (-0.196 * ↑W)) ≤ … ∧ log (Sp.Zd (2 * W) H) - 2 * log (Sp.Zd W H) ≤ 131 * ↑H * rexp (-0.196 * ↑W) -/ constructor <;> linarith

end
end Mx

end

section -- Fi.Test


/-! From runs to Frobenius norms, one probe at a time. -/
namespace Fi
noncomputable section
open Finset Numerics


open Matrix Chance Real MeasureTheory
open Co (Ix)
open scoped Matrix.Norms.Frobenius
seal f_shape f_word f_item f_wt f_test f_depends f_job f_rule
variable {ι ρ τ κ α β V V' V'' : Type} [Fintype ι] [Fintype ρ] [Fintype τ] [Fintype κ] [Fintype α] [Fintype β] [NormedAddCommGroup V] [NormedAddCommGroup V'] [NormedAddCommGroup V'']
  {j k n s t : ℕ} {a b c c' : ℝ} {e d : Draw}
/-- The first `k` probes of `e`, and the others of `d`. -/
def graft (k : ℕ) (e d : Draw) : Draw := fun x => if x.1.headD 0 < k then e x else d x
@[fun_prop] lemma meas_graft : Measurable fun p : Draw × Draw => graft k p.1 p.2 := measurable_pi_lambda _ fun k => by unfold graft; /-> ⊢ Measurable fun c => if k.1.headD 0 < k✝ then c.1 k else c.2 k -/ split_ifs <;> fun_prop
lemma part_graft : part (graft k e d) j = part (if j < k then e else d) j := by ext; /-> x✝ : List ℕ × ℕ  ⊢ ↑(part (graft k e d) j x✝) = ↑(part (if j < k then e else d) j x✝) -/ simp [part, graft, ite_apply]
lemma law_graft (k) : ProbabilityTheory.HasLaw (fun p => graft k p.1 p.2) law (law.prod law) := by
  have e := (indep_part.indepFun zero_ne_one).map_prod_eq_prod_map_map (by fun_prop) (by fun_prop)
  --> e : Measure.map (fun ω => (part ω 0, part ω 1)) law = (Measure.map (fun d => part d 0) law).prod (Measure.map (fun d => part d 1) law)
  have i : law.map _ = law := Measure.map_infinitePi_infinitePi_of_inj (f := fun x : List ℕ × ℕ => ((if x.1.headD 0 < k then 0 else 1) :: x.1, x.2)) fun a b h => by grind
  --> i : Measure.map (fun ω i => ω ((if i.1.headD 0 < k then 0 else 1) :: i.1, i.2)) law = law
  simp only [(law_part _).map_eq] at e
  --> e : Measure.map (fun ω => (part ω 0, part ω 1)) law = law.prod law
  refine ⟨by fun_prop, .trans ?_ i⟩; rw [← e, Measure.map_map (by fun_prop) (by fun_prop)]; congr 1; funext d x; dsimp; unfold graft; /-> d : Draw;  x : List ℕ × ℕ  ⊢ (if x.1.headD 0 < k then part d 0 x else part d 1 x) = d ((if x.1.headD 0 < k then 0 else 1) :: x.1, x.2) -/ split_ifs <;> rfl
lemma probe_graft (h : j < k) : probe (graft k e d) j = probe e j ∧ om (graft k e d) j = om e j := by unfold probe om coin f_coin; /-> ⊢ ((of fun a x => ↑(f_round (↑(f_sig j) * f_gauss (part (part (graft k e d) j) ↑a))) - ↑f_h) = of fun a x => ↑(f_round (↑(f_sig j) * f_gauss (part (part e j) ↑a))) - ↑f_h) ∧ (fun d_1 => ↑(f_round (↑(f_sig j) * f_gauss (part (part (graft k e d) j) ↑d_1))) - ↑f_h) = fun d => ↑(f_round (↑(f_sig j) * f_gauss (part (part e j) ↑d))) - ↑f_h -/ simp only [part_graft, if_pos h, and_self]
lemma Ctx.cut_graft (C : Ctx) (h : f_depends n ≤ k) : cut (graft k e d) n = cut e n ∧ cuts (graft k e d) n = cuts e n := by
  unfold cut cuts entry; constructor <;> rw [hint_congr (e' := e) C.f.of_feng fun j l _ _ => by rw [f_coin, part_graft, if_pos (l.trans_le h), f_coin]]
/-- Given the first `k` probes, test `t` is likely to notice if `X` is large in units of `b`. -/
structure Est (k t : ℕ) (X : Draw → ι → ρ → V) (b : ℝ) : Prop where
  C : Ctx
  pos : 0 < b
  h : Curve t
  ex : ∃ W, Measurable W ∧ (∀ e j, W e ≤ f_caught j (f_run e j) (f_spread e) t) ∧ ∀ e, curve t ((∑ i, ∑ j, ‖X e i j‖ ^ 2) / b ^ 2 - shift t e) ≤ ∫ d, (W (graft k e d) : ℝ) ∂law
lemma Curve.caught (h : Curve t) : f_caught j a b t ≤ 65536 := by
  rw [f_caught]; split; /-> h✝ : f_rule t = 6 ∨ t = 0  ⊢ f_look t (if f_active (f_job t) j = 1 ∧ 0 ≤ a then f_floor (f_bound (f_job t) a / f_bnd t ^ 2 - min (↑(f_par t 0) * b) ↑(f_par t 1)) 0 31 else 2147483648) ≤ 65536 -/ exacts [(congrArg _ (Nat.floor_natCast _)).ge.trans (h.step.2 _), Nat.sub_le ..]
lemma caught_succ (u : t + 1 < f_tests) (r : f_rule (t + 1) = 5 ∨ f_rule (t + 1) = 7) : f_caught j a b (t + 1) = f_or (f_caught j a b t) (f_caught j a b (f_job (t + 1))) := by
  rw [f_caught, if_neg (by omega), if_pos ⟨by omega, (by kernel_decide : ∀ t < f_tests, f_rule t = 5 ∨ f_rule t = 7 → f_job t < t) _ u r⟩, Nat.add_sub_cancel]
@[fun_prop] lemma meas_or : Measurable fun p : ℕ × ℕ => f_or p.1 p.2 := measurable_of_countable _
lemma Curve.int (h : Curve t) {W : Draw → ℕ} (l : ∀ e j, W e ≤ f_caught j (f_run e j) (f_spread e) t) {Ω : Type} [MeasurableSpace Ω] {μ : Measure Ω} [IsProbabilityMeasure μ] (f : Ω → Draw)
    (m : autoParam ( Measurable fun x => W (f x) ) _root_.StarAlgHom.map_cfc._auto_3) : Integrable (fun x => (W (f x) : ℝ)) μ := Ga.bounded m fun _ => (l _ 0).trans h.caught
variable {X X' : Draw → ι → ρ → V} {Y : Draw → τ → κ → V'} {Z : Draw → α → β → V''}
macro "fi_local" : tactic => `(tactic| (intros; simp (disch := kernel_decide) only [onto, probe_graft, Ctx.cut_graft ‹_›]))
set_option hygiene false in macro_rules | `(tactic| valid) => `(tactic| (fi_local))
structure Run.Job (R : Run) (o : ℕ) (y : ι → ρ → V) : Prop where le : ∑ i, ∑ j, ‖y i j‖ ^ 2 ≤ mass o (exact sv R.e)
def Sure (k u : ℕ) (X : Draw → ι → ρ → V) := Ctx ∧ (u < f_tests ∧ f_rule u = 6 ∧ f_job u < f_jobs ∧ (1 < k ∨ f_rule (u + 1) % 6 = 0)) ∧ ∀ e d, ∑ i, ∑ j, ‖X e i j‖ ^ 2 ≤ mass (f_job u) (exact sv (graft k e d))
lemma Ctx.sure (C : Ctx) (k u) (h : ∀ R : Run, R.Job (f_job u) (X R.e)) (loc : autoParam ( ∀ e d, X (graft k e d) = X e ) _root_.CategoryTheory.ComposableArrows.obj'._auto_1)
    (l : autoParam ( u < f_tests ∧ f_rule u = 6 ∧ f_job u < f_jobs ∧ (1 < k ∨ f_rule (u + 1) % 6 = 0) ) _root_.LinearOrder.compare_eq_compareOfLessAndEq._autoParam) : Sure k u X := ⟨C, l, fun e d => loc e d ▸ (h ⟨_, C⟩).le⟩
lemma Sure.always (h : Sure k t X) : ∃ W, Measurable W ∧ (∀ e j, W e ≤ f_caught j (f_run e j) (f_spread e) t) ∧
    ∀ e d, curve t ((∑ i, ∑ j, ‖X e i j‖ ^ 2) / f_bnd t ^ 2 - shift t e) ≤ W (graft k e d) := by
  obtain ⟨C, ⟨l, r, o, z⟩, x⟩ := h; have h : Curve t := ⟨C.f, l⟩
  --> C : Ctx;  x : ∀ (e d : Draw), ∑ i, ∑ j, ‖X e i j‖ ^ 2 ≤ mass (f_job t) (exact sv (graft k e d))
  --> l : t < f_tests;  r : f_rule t = 6;  o : f_job t < f_jobs;  z : 1 < k ∨ f_rule (t + 1) % 6 = 0
  have m : Measurable fun e => mass (f_job t) (exact sv e) / f_bnd t ^ 2 - shift t e :=
    ((measurable_fun_sum _ fun _ _ => measurable_fun_sum _ fun _ _ => ((meas_exact C.f.of_feng _ _ _).const_mul _).pow_const 2).div_const _).sub meas_shift
  refine ⟨_, h.step.1.measurable.fun_comp m, fun e j => ?_, fun e d => h.step.1 (sub_le_sub (by grw [x e d]) ?_)⟩
  --> e : Draw;  j : ℕ
  --> ⊢ curve t (mass (f_job t) (exact sv e) / f_bnd t ^ 2 - shift t e) ≤ f_caught j (f_run e j) (f_spread e) t
  · rw [f_caught, if_pos (.inl r)]; refine h.mono ?_; split_ifs with c; swap; /-> c : ¬(f_active (f_job t) j = 1 ∧ 0 ≤ f_run e j)  ⊢ min ⌊mass (f_job t) (exact sv e) / f_bnd t ^ 2 - shift t e⌋₊ 2147483647 ≤ 2147483648 -/ omega
    --> c : f_active (f_job t) j = 1 ∧ 0 ≤ f_run e j
    --> ⊢ min ⌊… - shift t e⌋₊ 2147483647 ≤ f_floor (f_bound (f_job t) (f_run e j) / f_bnd t ^ 2 - min (↑(f_par t 0) * f_spread e) ↑(f_par t 1)) 0 31
    grw [engine C.f.of_feng C.src o c.1 c.2, floor_eq, shift]; /-> ⊢ min ⌊… - …⌋₊ 2147483647 ≤ min ⌊f_bound (f_job t) (f_run e j) / f_bnd t ^ 2 - min (↑(f_par t 0) * f_spread e) ↑(f_par t 1)⌋₊ (2 ^ 31 - 1) -/ omega
  --> e d : Draw  ⊢ shift t (graft k e d) ≤ shift t e
  obtain z | z := z <;> simp [shift, f_spread, part_graft, unshifted h, z]
lemma Sure.est (h : Sure k t X) : Est k t X (f_bnd t) := have g : Curve t := ⟨h.1.f, h.2.1.1⟩; have ⟨W, m, l, D⟩ := h.always
  ⟨h.1, exp_pos _, g, W, m, l, fun e => le_trans (by simp) (integral_mono (integrable_const _) (g.int l _) fun d => Nat.cast_le.2 (D e d))⟩
lemma Sure.add (x : Sure k t X) (g : Est k s X' b) (e : autoParam ( t + 1 < f_tests ∧ f_rule (t + 1) = 7 ∧ f_job (t + 1) = s ) _root_.LinearOrder.compare_eq_compareOfLessAndEq._autoParam) :
    Est k (t + 1) (fun e i j => X e i j + X' e i j) (f_join t (f_bnd t) b) := by
  obtain ⟨u, r, rfl⟩ := e; obtain ⟨C, a0, h, -⟩ := x.est; obtain ⟨W, m, l, D⟩ := x.always; obtain ⟨-, b0, g, W', m', l', D'⟩ := g; have H : Curve _ := ⟨C.f, u⟩
  --> u : t + 1 < f_tests;  r : f_rule (t + 1) = 7;  C : Ctx;  a0 : 0 < f_bnd t;  h : Curve t;  W : Draw → ℕ
  --> m : Measurable W;  l : ∀ (e : Draw) (j : ℕ), W e ≤ f_caught j (f_run e j) (f_spread e) t
  --> D : ∀ (e d : Draw), curve t ((∑ i, ∑ j, ‖X e i j‖ ^ 2) / f_bnd t ^ 2 - shift t e) ≤ W (graft k e d)
  --> b0 : 0 < b;  g : Curve (f_job (t + 1));  W' : Draw → ℕ;  m' : Measurable W'
  --> l' : ∀ (e : Draw) (j : ℕ), W' e ≤ f_caught j (f_run e j) (f_spread e) (f_job (t + 1))
  --> D' : ∀ (e : Draw), ↑(curve (f_job (t + 1)) ((∑ i, ∑ j, ‖X' e i j‖ ^ 2) / b ^ 2 - shift (f_job (t + 1)) e)) ≤ ∫ (d : Draw), ↑(W' (graft k e d)) ∂law
  --> H : Curve (t + 1)
  have L (e j) := (or_mono (l e j) (l' e j)).trans (caught_succ u (.inr r)).ge
  --> L : ∀ (e : Draw) (j : ℕ), f_or (W e) (W' e) ≤ f_caught j (f_run e j) (f_spread e) (t + 1)
  refine ⟨C, lt_max_of_lt_left a0, H, fun e => f_or (W e) (W' e), by fun_prop, L, fun e => ?_⟩
  --> e : Draw
  --> ⊢ ↑(curve (t + 1) ((∑ i, ∑ j, ‖X e i j + X' e i j‖ ^ 2) / f_join t (f_bnd t) b ^ 2 - shift (t + 1) e)) ≤ ∫ (d : Draw), ↑((fun e => f_or (W e) (W' e)) (graft k e d)) ∂law
  grw [H.add g (.inr r) a0 b0 (x := √(∑ i, ∑ j, ‖X e i j‖ ^ 2) / f_bnd t) (y := √(∑ i, ∑ j, ‖X' e i j‖ ^ 2) / b) (by positivity) (by positivity) (((Fro.self (X e)).add (.self (X' e))).le.trans_eq (by field))]
  --> ⊢ ↑(joint (f_rule (t + 1)) (curve t ((√(∑ i, ∑ j, ‖X e i j‖ ^ 2) / f_bnd t) ^ 2 - shift t e)) (curve (f_job (t + 1)) ((√(∑ i, ∑ j, ‖X' e i j‖ ^ 2) / b) ^ 2 - shift (f_job (t + 1)) e))) ≤ …
  simp (disch := positivity) only [div_pow, sq_sqrt]; rw [joint, if_neg (by omega)]; replace D := D e; replace D' := D' e
  --> D : ∀ (d : Draw), curve t ((∑ i, ∑ j, ‖X e i j‖ ^ 2) / f_bnd t ^ 2 - shift t e) ≤ W (graft k e d)
  --> D' : ↑(curve (f_job (t + 1)) ((∑ i, ∑ j, ‖X' e i j‖ ^ 2) / b ^ 2 - shift (f_job (t + 1)) e)) ≤ ∫ (d : Draw), ↑(W' (graft k e d)) ∂law
  --> ⊢ ↑(f_or (curve t ((∑ i, ∑ j, ‖X e i j‖ ^ 2) / f_bnd t ^ 2 - shift t e)) (curve (f_job (t + 1)) ((∑ i, ∑ j, ‖X' e i j‖ ^ 2) / b ^ 2 - shift (f_job (t + 1)) e)) - 1) ≤ ∫ (d : Draw), ↑(f_or (W (graft k e d)) (W' (graft k e d))) ∂law
  generalize p : curve t _ = m at D; generalize q : curve (f_job _) _ = n at D'; replace p := p ▸ h.step.2 _; replace q := q ▸ g.step.2 _
  --> m : ℕ;  D : ∀ (d : Draw), m ≤ W (graft k e d);  n : ℕ
  --> D' : ↑n ≤ ∫ (d : Draw), ↑(W' (graft k e d)) ∂law;  p : m ≤ 65536;  q : n ≤ 65536
  --> ⊢ ↑(f_or m n - 1) ≤ ∫ (d : Draw), ↑(f_or (W (graft k e d)) (W' (graft k e d))) ∂law
  obtain z | z := (f_or m n).eq_zero_or_pos; rw [z]; push_cast; /-> z : f_or m n = 0  ⊢ 0 ≤ ∫ (d : Draw), ↑(f_or (W (graft k e d)) (W' (graft k e d))) ∂law -/ positivity
  --> z : f_or m n > 0
  have o : (0 : ℝ) ≤ 1 - m / 65536 := by rify at p; /-> p : ↑m ≤ 65536 -/ linarith
  have I := (g.int (μ := law) l' (graft k e)).const_mul (1 - m / 65536)
  --> I : Integrable (fun x => (1 - ↑m / 65536) * ↑(W' (graft k e x))) law
  refine le_trans ?_ (integral_mono ((integrable_const _).fun_add I) (H.int L _) fun d => (or_real p ((l' _ 0).trans g.caught)).2.trans (Nat.cast_le.2 (or_mono (D d) le_rfl)))
  --> ⊢ ↑(f_or m n - 1) ≤ ∫ (x : Draw), ↑m + (1 - ↑m / 65536) * ↑(W' (graft k e x)) ∂law
  grw [Nat.cast_pred z, (or_real p q).1, D', integral_add (by simp) I, integral_const_mul]; /-> ⊢ ↑m + (1 - ↑m / 65536) * ∫ (d : Draw), ↑(W' (graft k e d)) ∂law ≤ ∫ (a : Draw), ↑m ∂law + (1 - ↑m / 65536) * ∫ (a : Draw), ↑(W' (graft k e a)) ∂law -/ simp
namespace Est
lemma comb (h : Est k t X a) (g : Est k s Y b) (f : ∀ {e a b}, Fro (X e) a → Fro (Y e) b → Fro (Z e) (c * a + c' * b)) (p : 0 < c) (q : 0 < c')
    (e : autoParam ( t + 1 < f_tests ∧ f_rule (t + 1) = 5 ∧ f_job (t + 1) = s ) _root_.LinearOrder.compare_eq_compareOfLessAndEq._autoParam) : Est k (t + 1) Z (f_join t (c * a) (c' * b)) := by
  obtain ⟨u, r, rfl⟩ := e; obtain ⟨C, a0, h, W, m, l, D⟩ := h; obtain ⟨-, b0, g, W', m', l', D'⟩ := g; have H : Curve _ := ⟨C.f, u⟩
  --> u : t + 1 < f_tests;  r : f_rule (t + 1) = 5;  C : Ctx;  a0 : 0 < a;  h : Curve t;  W : Draw → ℕ
  --> m : Measurable W;  l : ∀ (e : Draw) (j : ℕ), W e ≤ f_caught j (f_run e j) (f_spread e) t
  --> D : ∀ (e : Draw), ↑(curve t ((∑ i, ∑ j, ‖X e i j‖ ^ 2) / a ^ 2 - shift t e)) ≤ ∫ (d : Draw), ↑(W (graft k e d)) ∂law
  --> b0 : 0 < b;  g : Curve (f_job (t + 1));  W' : Draw → ℕ;  m' : Measurable W'
  --> l' : ∀ (e : Draw) (j : ℕ), W' e ≤ f_caught j (f_run e j) (f_spread e) (f_job (t + 1))
  --> D' : ∀ (e : Draw), ↑(curve (f_job (t + 1)) ((∑ i, ∑ j, ‖Y e i j‖ ^ 2) / b ^ 2 - shift (f_job (t + 1)) e)) ≤ ∫ (d : Draw), ↑(W' (graft k e d)) ∂law
  --> H : Curve (t + 1)
  have L (e j) : max (W e) (W' e) ≤ f_caught j (f_run e j) (f_spread e) (t + 1) := by grw [caught_succ u (.inl r), ← max_le_or h.caught g.caught, l e j, l' e j]
  refine ⟨C, lt_max_of_lt_left (mul_pos p a0), H, _, m.max m', L, fun e => ?_⟩
  --> e : Draw
  --> ⊢ ↑(curve (t + 1) ((∑ i, ∑ j, ‖Z e i j‖ ^ 2) / f_join t (c * a) (c' * b) ^ 2 - shift (t + 1) e)) ≤ ∫ (d : Draw), ↑(max (W (graft k e d)) (W' (graft k e d))) ∂law
  grw [H.add g (.inl r) (mul_pos p a0) (mul_pos q b0) (x := √(∑ i, ∑ j, ‖X e i j‖ ^ 2) / a) (y := √(∑ i, ∑ j, ‖Y e i j‖ ^ 2) / b) (by positivity) (by positivity) ((f (.self _) (.self _)).le.trans_eq (by field))]
  --> ⊢ ↑(joint (f_rule (t + 1)) (curve t ((√(∑ i, ∑ j, ‖X e i j‖ ^ 2) / a) ^ 2 - shift t e)) (curve (f_job (t + 1)) ((√(∑ i, ∑ j, ‖Y e i j‖ ^ 2) / b) ^ 2 - shift (f_job (t + 1)) e))) ≤ …
  simp (disch := positivity) only [div_pow, sq_sqrt]; grw [joint, if_pos r, Nat.cast_max, D, D']
  --> ⊢ max (∫ (d : Draw), ↑(W (graft k e d)) ∂law) (∫ (d : Draw), ↑(W' (graft k e d)) ∂law) ≤ …
  exact max_le (integral_mono (h.int l _) (H.int L _) fun _ => by simp) (integral_mono (g.int l' _) (H.int L _) fun _ => by simp)
lemma map (h : Est k t X a) (f : ∀ {e a}, Fro (X e) a → Fro (Y e) (c * a)) (p : 0 < c) : Est k t Y (c * a) := ⟨h.1, mul_pos p h.2, h.3, by
  --> ⊢ ∃ W, Measurable W ∧ (∀ (e : Draw) (j : ℕ), W e ≤ f_caught j (f_run e j) (f_spread e) t) ∧ ∀ (e : Draw), ↑(curve t ((∑ i, ∑ j, ‖Y e i j‖ ^ 2) / (c * a) ^ 2 - shift t e)) ≤ ∫ (d : Draw), ↑(W (graft k e d)) ∂law
  peel h.4; refine le_trans (Nat.cast_le.2 (h.3.step.1 ?_)) this; /-> W✝ : Draw → ℕ;  p✝¹ : Measurable W✝;  p✝ : ∀ (e : Draw) (j : ℕ), W✝ e ≤ f_caught j (f_run e j) (f_spread e) t;  e✝ : Draw;  this : ↑(curve t ((∑ i, ∑ j, ‖X e✝ i j‖ ^ 2) / a ^ 2 - shift t e✝)) ≤ ∫ (d : Draw), ↑(W✝ (graft k e✝ d)) ∂law  ⊢ (∑ i, ∑ j, ‖Y e✝ i j‖ ^ 2) / (c * a) ^ 2 - shift t e✝ ≤ (∑ i, ∑ j, ‖X e✝ i j‖ ^ 2) / a ^ 2 - shift t e✝ -/ grw [(f (.self _)).le, mul_pow, mul_pow, sq_sqrt (by positivity), mul_div_mul_left _ _ (by positivity)]⟩
lemma add (h : Est k t X a) (g : Est k s X' b) (e : autoParam ( t + 1 < f_tests ∧ f_rule (t + 1) = 5 ∧ f_job (t + 1) = s ) _root_.LinearOrder.compare_eq_compareOfLessAndEq._autoParam) : Est k (t + 1) (fun e i j => X e i j + X' e i j) (f_join t a b) := by
  simpa only [one_mul] using h.comb g (fun x y => (x.add y).mono (by simp)) one_pos one_pos e
lemma same (h : Est k t X a) (e : ∀ e, ∑ i, ∑ j, ‖X e i j‖ ^ 2 = ∑ i, ∑ j, ‖Y e i j‖ ^ 2) : Est k t Y a := ⟨h.1, h.2, h.3, by simpa only [e] using h.4⟩
lemma congr (h : Est k t X a) (e : ∀ e i j, X e i j = X' e i j) : Est k t X' a := funext₃ e ▸ h
lemma swap (h : Est k t X a) : Est k t (fun e i j => X e j i) a := h.same fun _ => sum_comm
lemma flat (h : Est k t X a) : Est k t (fun e (p : ρ × ι) (_ : Unit) => X e p.2 p.1) a := h.swap.same (by simp [Fintype.sum_prod_type])
abbrev Next (t j : ℕ) := t + 1 < f_tests ∧ f_rule (t + 1) = j ∧ j < 5
lemma dot {m} (h : Est (j + 1) t X a) (A : Draw → α → Fin m → ℝ) (r : Next t j) (o : j = 1 → f_legs ≤ m) (l : k ≤ j) (loc : ∀ e d, A (graft k e d) = A e)
    (x : ∀ e, ∑ i, ∑ j, ‖X e i j‖ ^ 2 = ∑ i, (∑ a, A e i a * coin e j a) ^ 2) (y : ∀ e, ∑ i, ∑ j, ‖Y e i j‖ ^ 2 = ∑ i, ∑ a, A e i a ^ 2) : Est k (t + 1) Y (a / f_sig j) := by
  obtain ⟨C, p, h, W, m, L, D⟩ := h; have H : Curve _ := ⟨C.f, r.1⟩
  --> A : Draw → α → Fin m✝ → ℝ;  o : j = 1 → f_legs ≤ m✝;  C : Ctx;  p : 0 < a;  h : Curve t;  W : Draw → ℕ
  --> m : Measurable W;  L : ∀ (e : Draw) (j : ℕ), W e ≤ f_caught j (f_run e j) (f_spread e) t
  --> D : ∀ (e : Draw), ↑(curve t ((∑ i, ∑ j, ‖X e i j‖ ^ 2) / a ^ 2 - shift t e)) ≤ ∫ (d : Draw), ↑(W (graft (j + 1) e d)) ∂law
  --> H : Curve (t + 1)
  refine ⟨C, div_pos p (signs C.f r.2.2).1, H, W, m, fun e j => by grw [f_caught, if_neg (by grind), if_neg (by grind), ← max_le_or (by exact h.caught) (Nat.zero_le _), ← le_max_left]; exact L .., fun e => ?_⟩
  --> e : Draw
  --> ⊢ ↑(curve (t + 1) ((∑ i, ∑ j, ‖Y e i j‖ ^ 2) / (a / ↑(f_sig j)) ^ 2 - shift (t + 1) e)) ≤ ∫ (d : Draw), ↑(W (graft k e d)) ∂law
  have g (d d') : graft k e (graft (j + 1) d d') = graft (j + 1) (graft k e d) d' := by funext; unfold graft; /-> x✝ : List ℕ × ℕ  ⊢ (if x✝.1.headD 0 < k then e x✝ else if x✝.1.headD 0 < j + 1 then d x✝ else d' x✝) = if x✝.1.headD 0 < j + 1 then if x✝.1.headD 0 < k then e x✝ else d x✝ else d' x✝ -/ split_ifs <;> first | rfl | omega
  have I := h.int (μ := law.prod law) L fun d => graft k e (graft (j + 1) d.1 d.2)
  --> I : Integrable (fun x => ↑(W (graft k e (graft (j + 1) x.1 x.2)))) (law.prod law)
  rw [y, ← (law_graft (j + 1)).integral_comp (h.int L _).1, Function.comp_def, integral_prod _ I]
  --> ⊢ ↑(curve (t + 1) ((∑ i, ∑ a, A e i a ^ 2) / (a / ↑(f_sig j)) ^ 2 - shift (t + 1) e)) ≤ ∫ (x : Draw), ∫ (y : Draw), ↑(W (graft k e (graft (j + 1) (x, y).1 (x, y).2))) ∂law ∂law
  refine H.probe r.2.1 r.2.2 o _ p e I.integral_prod_left (fun _ => by positivity) fun z d => ?_
  --> z : f_par t 0 = 0 ∨ j = 1;  d : Draw
  --> ⊢ ↑(curve t ((∑ i, (∑ a, A e i a * (↑(f_coin d j ↑a) - ↑f_h)) ^ 2) / a ^ 2 - shift t d)) ≤ ∫ (y : Draw), ↑(W (graft k e (graft (j + 1) (d, y).1 (d, y).2))) ∂law
  simp only [g]; refine le_of_eq_of_le ?_ (D _)
  --> ⊢ … = ↑(curve t ((∑ i, ∑ j, ‖X (graft k e d) i j‖ ^ 2) / a ^ 2 - shift t (graft k e d)))
  simp only [x, loc, coin, f_coin, part_graft, if_neg l.not_gt]; congr 3; /-> ⊢ shift t d = shift t (graft k e d) -/ obtain z | rfl := z <;> simp [shift, f_spread, part_graft, if_neg l.not_gt, -Nat.lt_one_iff, -Order.lt_one_iff, *]
lemma beta {X : Draw → ι → Col} (k) (h : Sure 5 t fun e i (_ : Unit) => (probe e 4)ᵀ * X e i) (r : autoParam ( Next t 4 ) _root_.LinearOrder.compare_eq_compareOfLessAndEq._autoParam) (loc : autoParam ( ∀ e d, X (graft k e d) = X e ) _root_.CategoryTheory.ComposableArrows.obj'._auto_1) (l : autoParam ( k ≤ 4 ) _root_.Nat.toPNat._auto_1) :
    Est k (t + 1) (fun e i (_ : Unit) => X e i) (f_bnd t / f_sig 4) := h.est.dot (X · · · ()) r (by simp) l (by simp [loc]) (by simp [norm_sq, mul_apply, probe, mul_comm]) (by simp [norm_sq])
lemma leg (X : Draw → ι → Lg → Col) {X'} (h : Est (k + 1) t X' a) (e : ∀ e i (u : Unit), X' e i u = lc (om e k) (X e i)) (r : autoParam ( Next t k ) _root_.LinearOrder.compare_eq_compareOfLessAndEq._autoParam) (loc : autoParam ( ∀ e d, X (graft k e d) = X e ) _root_.CategoryTheory.ComposableArrows.obj'._auto_1) :
    Est k (t + 1) X (a / f_sig k) := h.dot (fun e (p : ι × Ix) d => X e p.1 d p.2 ()) r (fun _ => h.C.f.legs) le_rfl (by simp [loc]) (by simp [e, norm_sq, lc, om, Matrix.sum_apply, Fintype.sum_prod_type, mul_comm])
  (by simp [norm_sq, Fintype.sum_prod_type, sum_comm (γ := Ix) (α := Lg)])
lemma zero {A : ι → ρ → V} (h : Est 0 t (fun _ => A) a) (e : autoParam ( t * f_rule t = 0 ) _root_.LinearOrder.compare_eq_compareOfLessAndEq._autoParam) : Fro A (f_sure t a) := by
  obtain ⟨C, p, h, W, m, L, D⟩ := h; replace D := D 0; have P := C.f.of_feng.test
  --> C : Ctx;  p : 0 < a;  h : Curve t;  W : Draw → ℕ;  m : Measurable W
  --> L : ∀ (e : Draw) (j : ℕ), W e ≤ f_caught j (f_run e j) (f_spread e) t
  --> D : ↑(curve t ((∑ i, ∑ j, ‖A i j‖ ^ 2) / a ^ 2 - shift t 0)) ≤ ∫ (d : Draw), ↑(W (graft 0 0 d)) ∂law
  --> P : 1 / 10 ^ 9 < law.real {draw | f_test draw = 1}
  have T {d} (x : f_test d = 1) := ((ok.1 ((f_test_eq d).symm.trans x)) t h.2).neg_resolve_left e
  --> T : ∀ {d : Draw}, f_test d = 1 → f_par t 0 = 0 ∧ 1 ≤ (∏ j ∈ range (f_runs t), (65536 - ↑(f_caught j (f_test.res d 0 j) (f_test.res d 1 j) t))) / (1000000000 * (65536 - ↑(f_look t (f_par t 6))) ^ f_runs t + 1)
  obtain ⟨d, x⟩ := nonempty_of_measureReal_ne_zero (P.trans' (by simp)).ne'
  --> d : Draw;  x : d ∈ {draw | f_test draw = 1}
  have z (j a b) : (0 : ℝ) ≤ 65536 - f_caught j a b t := sub_nonneg.2 (mod_cast h.caught); have w (e) : (0 : ℝ) ≤ 65536 - W e := by grw [L e 0, ← z]
  rw [f_sure]; refine ⟨by positivity, ?_⟩; rw [mul_pow, sq_sqrt (by positivity), ← div_le_iff₀ (by positivity)]; contrapose! P
  --> P : ↑(f_par t 6 + 1) < (∑ i, ∑ j, ‖A i j‖ ^ 2) / a ^ 2
  --> ⊢ law.real {draw | f_test draw = 1} ≤ 1 / 10 ^ 9
  grw [← h.look (m := f_par t 6) (n := 0) (by grw [← P]; simp [shift, T x])] at D
  --> D : ↑(f_look t (f_par t 6 - 0)) ≤ ∫ (d : Draw), ↑(W (graft 0 0 d)) ∂law
  let F (d) := ∏ j : Fin (f_runs t), (65536 - W (part d j) : ℝ)
  have I : Integrable F law := .of_bound (Measurable.aestronglyMeasurable (by fun_prop)) (∏ _ : Fin (f_runs t), 65536) (.of_forall fun d => by rw [norm_prod]; gcongr; /-> x : d✝ ∈ {draw | f_test draw = 1};  b : Fin (f_runs t);  a✝ : b ∈ univ  ⊢ ‖65536 - ↑(W (part d ↑b))‖ ≤ 65536 -/ simp [abs_of_nonneg (w _)])
  have E : ∫ d, (65536 - W d : ℝ) ∂law ≤ 65536 - f_look t (f_par t 6) := by rw [integral_sub (by simp) (h.int L _)]; /-> ⊢ ∫ (a : Draw), 65536 ∂law - ∫ (a : Draw), ↑(W a) ∂law ≤ 65536 - ↑(f_look t (f_par t 6)) -/ exact sub_le_sub (by simp) D
  have o := (integral_nonneg w).trans E; push_cast at T; generalize (65536 - f_look .. : ℝ) = u at *
  --> u : ℝ;  T : ∀ {d : Draw}, f_test d = 1 → f_par t 0 = 0 ∧ 1 ≤ … / (1000000000 * u ^ f_runs t + 1)
  --> E : ∫ (d : Draw), 65536 - ↑(W d) ∂law ≤ u;  o : 0 ≤ u
  have M := mul_meas_ge_le_integral_of_nonneg (.of_forall fun _ => prod_nonneg fun _ _ => w _) I (1000000000 * u ^ f_runs t + 1)
  --> M : (1000000000 * u ^ f_runs t + 1) * law.real {x | 1000000000 * u ^ f_runs t + 1 ≤ ∏ i, (65536 - ↑(W (part x ↑i)))} ≤ ∫ (x : Draw), ∏ i, (65536 - ↑(W (part x ↑i))) ∂law
  rw [(indep_part.precomp Fin.val_injective).integral_fun_prod_comp (f := fun _ d => (65536 - W d : ℝ)) (by fun_prop) fun _ => Measurable.aestronglyMeasurable (by fun_prop)] at M
  --> M : … ≤ ∏ i, ∫ (ω : Draw), 65536 - ↑(W (part ω ↑i)) ∂law
  grw [prod_le_prod (g := fun _ => u) (fun _ _ => integral_nonneg fun _ => w _) fun j _ => ((law_part _).hasLaw.integral_comp (Measurable.aestronglyMeasurable (by fun_prop))).trans_le E] at M
  --> M : (1000000000 * u ^ f_runs t + 1) * law.real {x | 1000000000 * u ^ f_runs t + 1 ≤ ∏ i, (65536 - ↑(W (part x ↑i)))} ≤ ∏ i, u
  rw [Fin.prod_const, ← le_div_iff₀' (by positivity)] at M
  --> M : … ≤ u ^ f_runs t / (1000000000 * u ^ f_runs t + 1)
  refine ((measureReal_mono fun d x => ((one_le_div (by positivity)).1 (T x).2).trans ?_).trans M).trans (by field_simp; /-> ⊢ u ^ f_runs t * 10 ^ 9 ≤ u ^ f_runs t * 1000000000 + 1 -/ linarith)
  --> x✝ : d✝ ∈ {draw | f_test draw = 1};  x : d ∈ fun d => f_test d = 1
  --> ⊢ ∏ j ∈ range (f_runs t), (65536 - ↑(f_caught j (f_test.res d 0 j) (f_test.res d 1 j) t)) ≤ ∏ i, (65536 - ↑(W (part d ↑i)))
  rw [prod_range]; gcongr; /-> ⊢ ∀ i ∈ univ, 0 ≤ 65536 - ↑(f_caught (↑i) (f_test.res d 0 ↑i) (f_test.res d 1 ↑i) t) -/ exacts [fun _ _ => z .., L ..]
lemma one {A : ι → ρ → Mat} (h : Est 1 t (fun e i j => A i j * probe e 0) a) (e : autoParam ( Next t 0 ) _root_.LinearOrder.compare_eq_compareOfLessAndEq._autoParam) : Fro A (f_sure (t + 1) (a / f_sig 0)) :=
  zero (h.dot (fun _ (p : ι × ρ × Ix) => A p.1 p.2.1 p.2.2) e (by simp) le_rfl (by simp) (by simp [norm_sq, mul_apply, probe, Fintype.sum_prod_type]) (by simp [norm_sq, Fintype.sum_prod_type])) (by simp [e.2.1])
lemma two (A : ι → Lg → Mat) {X} (h : Est 2 t X a) (x : ∀ e i (u : Unit), X e i u = onto e (A i)) (e : autoParam ( Next t 1 ) _root_.LinearOrder.compare_eq_compareOfLessAndEq._autoParam) : Fro A (f_sure2 t a) :=
  have := h.C; (h.leg (fun e i d => A i d * probe e 0) x e).one ((by kernel_decide : ∀ t < f_tests, Next t 1 → Next (t + 1) 0) t h.h.2 e)
end Est

lemma job [DecidableEq α] {R : Run} {o A} {x y : ι → ρ → Col α} {r c : ι → ρ → α → Idx} (h : ∀ i j a, R.At A (r i j a) (c i j a) (x i j) a)
    (e : ∀ i j, diagonal (fun a => six (f_wt o) (shells (r i j a)) (shells (c i j a))) * x i j = y i j) (k : autoParam ( f_item o = A ) _root_.CategoryTheory.StrictPseudofunctor.map_comp._autoParam)
    (inj : autoParam ( ∀ i j a i' j' a', r i j a = r i' j' a' → c i j a = c i' j' a' → (i, j, a) = (i', j', a') ) _root_.GradedMonoid.GMonoid.gnpow_succ'._autoParam) : R.Job o y := by
  subst k; constructor
  --> h : ∀ (i : ι) (j : ρ) (a : α), R.At (f_item o) (r i j a) (c i j a) (x i j) a
  --> ⊢ ∑ i, ∑ j, ‖y i j‖ ^ 2 ≤ mass o (exact sv R.e)
  trans ∑ p ∈ (univ.image fun p : ι × ρ × α => (r p.1 p.2.1 p.2.2, c p.1 p.2.1 p.2.2)) ∩ rows (f_item o) ×ˢ cols (f_item o),
    (six (f_wt o) (shells p.1) (shells p.2) * exact sv R.e (f_item o) p.1 p.2) ^ 2
  --> ⊢ ∑ i, ∑ j, ‖y i j‖ ^ 2 ≤ ∑ p ∈ image (fun p => (r p.1 p.2.1 p.2.2, c p.1 p.2.1 p.2.2)) univ ∩ rows (f_item o) ×ˢ cols (f_item o), (six (f_wt o) (shells p.1) (shells p.2) * exact sv R.e (f_item o) p.1 p.2) ^ 2
  · rw [← sum_ite_mem, sum_image fun _ _ _ _ h => inj _ _ _ _ _ _ (Prod.mk.inj h).1 (Prod.mk.inj h).2]
    --> ⊢ ∑ i, ∑ j, ‖y i j‖ ^ 2 ≤ ∑ x, if (r x.1 x.2.1 x.2.2, c x.1 x.2.1 x.2.2) ∈ rows (f_item o) ×ˢ cols (f_item o) then (six (f_wt o) (shells (r x.1 x.2.1 x.2.2, c x.1 x.2.1 x.2.2).1) (shells (r x.1 x.2.1 x.2.2, c x.1 x.2.1 x.2.2).2) * exact sv R.e (f_item o) (r x.1 x.2.1 x.2.2, c x.1 x.2.1 x.2.2).1 (r x.1 x.2.1 x.2.2, c x.1 x.2.1 x.2.2).2) ^ 2 else 0
    simp [← e, norm_sq, Fintype.sum_prod_type, ← (h _ _ _).eq, Run.V]
  --> ⊢ ∑ p ∈ image (fun p => (r p.1 p.2.1 p.2.2, c p.1 p.2.1 p.2.2)) univ ∩ rows (f_item o) ×ˢ cols (f_item o), (six (f_wt o) (shells p.1) (shells p.2) * exact sv R.e (f_item o) p.1 p.2) ^ 2 ≤ mass o (exact sv R.e)
  · rw [mass, ← sum_product']; gcongr; /-> ⊢ … ⊆ rows (f_item o) ×ˢ cols (f_item o) -/ exact inter_subset_right

end
end Fi

end

section -- Lt.Main


namespace Lt

theorem size : Sp.FiniteSize (0.51 * 131) 0.196 := finiteSize (by norm_num) (by norm_num) Mx.doubling

end Lt

end

section -- Spec.Low


namespace Sp
open Finset Matrix Numerics
open Dt (mat)
open scoped Matrix.Norms.Frobenius

/-- `E` and `C` in the basis `V`. Proved by `Co.low (f : Facts_low) (z : t.HasZ K) : ∃ V, t.Low V` in Co/Low.lean. -/
structure Net.Low (t : Net) (V : Matrix (Fin d_chi) (Fin g_k) ℝ) : Prop where
  le : g_D0 ≤ g_D ∧ g_D ≤ t.N
  pos : 0 ≤ g_eX ∧ 0 ≤ g_eE ∧ 0 ≤ g_eC ∧ 0 ≤ g_tail ∧ 0 ≤ g_tail0 ∧ 0 ≤ g_tailV ∧ 0 ≤ g_x
  iso : Vᵀ * V = 1
  near : ‖V - of fun (a : Fin _) (i : Fin _) => d_wide (g_V a i) 0‖ ≤ 1e-10
  pure : ∀ a i, V a i ≠ 0 → sgn (d_neg a) = sgn (g_neg i) ∧ (a + i : ℕ) % 2 = 0
  X : ∑ s ∈ range g_D, ‖mat (t.E s) * V - of fun (a : Fin _) (i : Fin _) => n_val (g_X s a i)‖ ^ 2 ≤ g_eX ^ 2
  E : ∑ s ∈ range g_D, ‖Vᵀ * mat (t.E s) * V - of fun j i : Fin _ => n_val (g_E s j i)‖ ^ 2 ≤ g_eE ^ 2
  C : ‖mat t.C - V * (of fun i j : Fin g_k => n_val (g_C i j)) * Vᵀ‖ ≤ g_eC
  tail : ∑ s ∈ Ico g_D t.N, ‖mat (t.E s)‖ ^ 2 ≤ g_tail ^ 2
  tail0 : ∑ s ∈ Ico g_D0 t.N, ‖mat (t.E s)‖ ^ 2 ≤ g_tail0 ^ 2
  tailV : ∑ s ∈ Ico g_D t.N, ‖mat (t.E s) * V * diagonal fun i : Fin g_k => g_v i‖ ^ 2 ≤ g_tailV ^ 2
  x : ∀ u, ∑ s ∈ range t.N, l2 (mat (t.E s) *ᵥ (1 - V * Vᵀ) *ᵥ u) ^ 2 ≤ g_x ^ 2 * l2 u ^ 2
  FQ : ∑ s ∈ range t.N, ‖mat (t.E s) * (1 - V * Vᵀ)‖ ^ 2 ≤ g_F ^ 2
  C0 : ‖Vᵀ * mat t.C * V - of fun i j : Fin g_k => n_val (g_C i j)‖ ≤ g_eC0

end Sp

end

section -- Wh.Engine


/-! The bounds on one unit. -/
namespace Wh
noncomputable section
open Finset Numerics w_main w_main.run w_main.run.units w_main.run.units.engine


local notation "arc%" n:max k:max => w_arc (131072 * (n % 2) + k)
local notation "U%" a:max n:max k:max => nrm (320 * (13 * a + 12) + (arc% n k) % 512) + nrm (320 * (13 * (a + n) + w_first a) + (arc% n k) / 512 % 512)
local notation "s%" t:max n:max I:max J:max => 8192 * t + 4096 * (n % 2) + 64 * J + I
def pv (a v n k : ℕ) : ℝ := PP a v n ((arc% n k) % 512) ((arc% n k) / 512 % 512) * 2 ^ 55 / 2 ^ ((arc% n k) / 262144 % 32)
def xv (a v n J : ℕ) := vec (8 * w_mj J) fun k => pv a v n (16 * w_tj J + k)
def form (t n : ℕ) (x : ℕ → ℕ → ℝ) (I J : ℕ) : ℝ := tri (8 * w_mj I) (8 * w_mj J) (x I) (MI (s% t n I J) · * 2 ^ 24) (x J)
def yv (t a v n l k : ℕ) : ℤ := wd (raw (P t a v n l k 0)) + 2 ^ 48 * wd (raw (P t a v n l k 1)) + 2 ^ 96 * wd (raw (P t a v n l k 2))
def XP (t a v n l J i : ℕ) : ℤ := vec (8 * w_mj J) (fun k => yv t a v n l (16 * w_tj J + k)) i * 2 ^ (plan t a v n l J / 4 + 31)
lemma N_le (t a v n l) : N t a v n l ≤ w_NJ := (sum_range_one _).trans_le (count_le ..)

variable [All] {t a v n l I J k : ℕ}
lemma slot_of (ht : t < 3) (h : I ≤ J) (hJ : J < w_NJ) : Slot (s% t n I J) t (n % 2) I J := Slot.iff.2 (by have := All.out.sizes; /-> this : d_D + 2 = w_D ∧ d_D ≤ o_D ∧ w_D < 320 ∧ w_chi ≤ 16 * w_tb 12 ∧ w_NJ < 64 ∧ 0 < o_tests  ⊢ t < 3 ∧ n % 2 < 2 ∧ I < 64 ∧ J < 64 ∧ 8192 * t + 4096 * (n % 2) + 64 * J + I = 8192 * t + 4096 * (n % 2) + 64 * J + I -/ omega)
variable (ha : a + n < w_chi) (hv : v < 3)
include ha hv

lemma arc_ok (hJ : J < w_NJ) (hk : k < 16 * w_mj J) {x} (e : arc% n (16 * w_tj J + k) = x) :
    x % 512 < 320 ∧ x / 512 % 512 < 320 ∧ (x % 512 + x / 512 % 512) % 2 = n % 2 ∧ x % 512 < w_D ∧ x / 512 % 512 < w_D ∧ x / 8388608 = J := by
  have i : In J ((16 * w_tj J + k) / 2) := by unfold In; omega
  generalize 16 * w_tj J + k = k at *
  --> hk : k✝ < 16 * w_mj J;  e : arc%n k = x;  i : In J (k / 2)
  have hp := n.mod_lt two_pos
  --> hp : n % 2 < 2
  simp only [← e, arc hp i.lt, i.tile, and_true]; have := All.out.pairs _ hp _ i.lt; have := All.out.sizes.2.2.1
  --> this✝ : w_pair (n % 2) 0 (k / 2) ≤ w_pair (n % 2) 1 (k / 2) ∧ w_pair (n % 2) 1 (k / 2) < w_D ∧ (w_pair (n % 2) 0 (k / 2) + w_pair (n % 2) 1 (k / 2)) % 2 = n % 2 ∧ w_pair (n % 2) 2 (k / 2) < 32
  --> this : w_D < 320
  --> ⊢ w_pair (n % 2) (k % 2) (k / 2) < 320 ∧ w_pair (n % 2) (1 - k % 2) (k / 2) < 320 ∧ (w_pair (n % 2) (k % 2) (k / 2) + w_pair (n % 2) (1 - k % 2) (k / 2)) % 2 = n % 2 ∧ w_pair (n % 2) (k % 2) (k / 2) < w_D ∧ w_pair (n % 2) (1 - k % 2) (k / 2) < w_D
  clear e; rcases k.mod_two_eq_zero_or_one with e | e <;> simp only [e, Nat.reduceSub] <;> omega
lemma xv_le (hJ : J < w_NJ) {f : ℕ → ℕ} {d} (α β) (h : ∑ k ∈ range (16 * w_mj J), ex (f k) ≤ ex d)
    (u : ∀ k < 16 * w_mj J, 2 * (U% a n (16 * w_tj J + k)) + 2 * α ≤ f k + 16 * ((arc% n (16 * w_tj J + k)) / 262144 % 32) + 2 * β) :
    nr (range (2 * (8 * w_mj J))) (xv a v n J) ≤ ex ((d + 1) / 2 + 316) * (ex β / ex α) := by
  have p := ex_pos α; have := ex_pos β; have := ex_pos 4
  --> p : 0 < ex α;  this✝ : 0 < ex β;  this : 0 < ex 4
  grw [xv, nr_vec, nr_le (g := fun k => √(ex (f k)) * (2 ^ 39 * (ex β / ex α))) fun k hk => ?_, nr_mul (by positivity), nr]
  --> ⊢ √(∑ i ∈ range (2 * (8 * w_mj J)), √(ex (f i)) ^ 2) * (2 ^ 39 * (ex β / ex α)) * ex 4 ≤ …
  · simp only [Real.sq_sqrt (ex_nn _), ← mul_assoc 2, Nat.reduceMul]; grw [half h, ex_add, show ex 316 = _ from ex_add (8 * 39) 4, ex_8]; /-> ⊢ ex ((d + 1) / 2) * (2 ^ 39 * (ex β / ex α)) * ex 4 ≤ ex ((d + 1) / 2) * (2 ^ 39 * ex 4) * (ex β / ex α) -/ linarith
  --> k : ℕ;  hk : k ∈ range (2 * (8 * w_mj J))
  --> ⊢ |pv a v n (16 * w_tj J + k)| ≤ √(ex (f k)) * (2 ^ 39 * (ex β / ex α))
  replace hk : k < 16 * w_mj J := by rw [mem_range] at hk; /-> hk : k < 2 * (8 * w_mj J) -/ omega
  have o := arc_ok ha hv hJ hk rfl
  --> o : arc%n(16 * w_tj J + k) % 512 < 320 ∧ arc%n(16 * w_tj J + k) / 512 % 512 < 320 ∧ (arc%n(16 * w_tj J + k) % 512 + arc%n(16 * w_tj J + k) / 512 % 512) % 2 = n % 2 ∧ arc%n(16 * w_tj J + k) % 512 < w_D ∧ arc%n(16 * w_tj J + k) / 512 % 512 < w_D ∧ arc%n(16 * w_tj J + k) / 8388608 = J
  have z := (Zdot_le ha hv o.1 o.2.1 o.2.2.1).1
  --> z : |PP a v n (arc%n(16 * w_tj J + k) % 512) (arc%n(16 * w_tj J + k) / 512 % 512)| ≤ ex (nrm (320 * (13 * a + 12) + arc%n(16 * w_tj J + k) % 512) + nrm (320 * (13 * (a + n) + w_first a) + arc%n(16 * w_tj J + k) / 512 % 512)) / 2 ^ 16
  specialize u k hk; rw [pv]; generalize U% a n _ = U at u z; generalize _ % 32 = c at u ⊢
  --> U : ℕ
  --> z : |PP a v n (arc%n(16 * w_tj J + k) % 512) (arc%n(16 * w_tj J + k) / 512 % 512)| ≤ ex U / 2 ^ 16
  --> c : ℕ;  u : 2 * U + 2 * α ≤ f k + 16 * c + 2 * β
  --> ⊢ |PP a v n (arc%n(16 * w_tj J + k) % 512) (arc%n(16 * w_tj J + k) / 512 % 512) * 2 ^ 55 / 2 ^ c| ≤ …
  have : ex U * ex α / ex β / ex (8 * c) ≤ √(ex (f k)) := Real.le_sqrt_of_sq_le (by
    --> ⊢ (ex U * ex α / ex β / ex (8 * c)) ^ 2 ≤ ex (f k)
    simp only [div_pow, ← ex_add, ← ex_mul 2, div_le_iff₀ (ex_pos _)]; /-> ⊢ ex (2 * (U + α)) ≤ ex (f k + 2 * (8 * c) + 2 * β) -/ exact ex_mono (by clear o; /-> ⊢ 2 * (U + α) ≤ f k + 2 * (8 * c) + 2 * β -/ omega))
  grw [← this, abs_div, abs_mul, z]; simp [ex_8]; field_simp; /-> ⊢ ex U ≤ ex U -/ norm_num
lemma pr_le (hJ : J < w_NJ) : nr (range (2 * (8 * w_mj J))) (xv a v n J) ≤ ex (pr a n J) ∧
    ∀ k < 16 * w_mj J, (U% a n (16 * w_tj J + k)) + 316 ≤ pr a n J + 8 * ((arc% n (16 * w_tj J + k)) / 262144 % 32) := by
  obtain ⟨d, e, h⟩ : ∃ d, pr a n J = (d + 1) / 2 + 316 ∧
      ∑ k ∈ range (16 * w_mj J), ex (2 * (U% a n (16 * w_tj J + k)) - 16 * ((arc% n (16 * w_tj J + k)) / 262144 % 32)) ≤ ex d := by
    simp only [pr, pr.one, add_assoc (131072 * _)]
    --> ⊢ ∃ d, (w_lg (∑ k ∈ range (16 * w_mj J), w_pw (… - (… + (2 * (prior (group a n) J + shifts a n) - 9250)))) + (2 * (prior (group a n) J + shifts a n) - 9250) + 1) / 2 + 316 = (d + 1) / 2 + 316 ∧ ∑ k ∈ range (16 * w_mj J), ex (2 * (nrm (320 * (13 * a + 12) + arc%n(16 * w_tj J + k) % 512) + nrm (320 * (13 * (a + n) + w_first a) + arc%n(16 * w_tj J + k) / 512 % 512)) - 16 * (arc%n(16 * w_tj J + k) / 262144 % 32)) ≤ ex d
    exact ⟨_, rfl, le_of_abs_le (Le.lg (by refine .sum fun _ _ => ?_; rw [Nat.sub_add_eq]; with_reducible exact .ex))⟩
  rw [e]; refine ⟨by simpa [ex_zero] using xv_le ha hv hJ 0 0 h fun _ _ => by omega, fun k hk => ?_⟩
  --> k : ℕ;  hk : k < 16 * w_mj J  ⊢ … ≤ (d + 1) / 2 + 316 + …
  have := mt ex_lt.2 ((single_le_sum (fun _ _ => ex_nn _) (mem_range.2 hk)).trans h).not_gt; /-> this : ¬d < 2 * (nrm (320 * (13 * a + 12) + arc%n(16 * w_tj J + k) % 512) + nrm (320 * (13 * (a + n) + w_first a) + arc%n(16 * w_tj J + k) / 512 % 512)) - 16 * (arc%n(16 * w_tj J + k) / 262144 % 32) -/ omega
lemma prior_le (hJ : J < w_NJ) : nr (range (2 * (8 * w_mj J))) (xv a v n J) ≤ ex (prior (group a n) J) * (ex (shifts a n) / ex 4096) :=
  xv_le ha hv hJ _ _ (lsum ..) fun k hk => by
    --> ⊢ 2 * (nrm (320 * (13 * a + 12) + arc%n(16 * w_tj J + k) % 512) + nrm (320 * (13 * (a + n) + w_first a) + arc%n(16 * w_tj J + k) / 512 % 512)) + 2 * 4096 ≤ prior.one (group a n) J k + 16 * (arc%n(16 * w_tj J + k) / 262144 % 32) + 2 * shifts a n
    have o := (arc_ok ha hv hJ hk rfl).2.2.2
    --> o : arc%n(16 * w_tj J + k) % 512 < w_D ∧ arc%n(16 * w_tj J + k) / 512 % 512 < w_D ∧ arc%n(16 * w_tj J + k) / 8388608 = J
    have x : _ ≤ shift (13 * a + 12) := le_max _ o.1
    --> x : nrm (320 * (13 * a + 12) + arc%n(16 * w_tj J + k) % 512) + 2048 - w_env (320 * (w_cls (13 * a + 12) % 64) + arc%n(16 * w_tj J + k) % 512) ≤ shift (13 * a + 12)
    have y : _ ≤ shift (13 * (a + n) + w_first a) := le_max _ o.2.1
    --> y : nrm (320 * (13 * (a + n) + w_first a) + arc%n(16 * w_tj J + k) / 512 % 512) + 2048 - w_env (320 * (w_cls (13 * (a + n) + w_first a) % 64) + arc%n(16 * w_tj J + k) / 512 % 512) ≤ shift (13 * (a + n) + w_first a)
    simp only [prior.one, shifts, group, add_assoc (131072 * _),
      show ∀ x y, (128 * x + 2 * (y % 64) + n % 2) % 2 = n % 2 ∧ (128 * x + 2 * (y % 64) + n % 2) / 128 = x ∧ (128 * x + 2 * (y % 64) + n % 2) / 2 % 64 = y % 64 by clear * -; omega]
    --> ⊢ … ≤ 2 * (w_env (320 * (w_cls (13 * a + 12) % 64) + arc%n(16 * w_tj J + k) % 512) + w_env (320 * (w_cls (13 * (a + n) + w_first a) % 64) + arc%n(16 * w_tj J + k) / 512 % 512)) - … + 16 * (arc%n(16 * w_tj J + k) / 262144 % 32) + 2 * (shift (13 * a + 12) + shift (13 * (a + n) + w_first a))
    clear o; omega
lemma rest_le (ht : t < 3) {m} (h : m ≤ w_NJ) :
    |∑ J ∈ Ico m w_NJ, ∑ I ∈ range (J + 1), form t n (xv a v n) I J| ≤ ex (rest t (64 * group a n + m) + 2 * shifts a n - 8192) := by
  trans ex (rest t (64 * group a n + m)) * (ex (shifts a n) / ex 4096) ^ 2; swap
  --> ⊢ ex (rest t (64 * group a n + m)) * (ex (shifts a n) / ex 4096) ^ 2 ≤ …
  · simp only [div_pow, ← mul_div_assoc, ← ex_add, ← ex_mul 2, div_le_iff₀ (ex_pos _)]; /-> ⊢ ex (rest t (64 * group a n + m) + 2 * shifts a n) ≤ ex (… - 8192 + 2 * 4096) -/ exact ex_mono (by omega)
  --> ⊢ … ≤ ex (rest t (64 * group a n + m)) * (ex (shifts a n) / ex 4096) ^ 2
  have := All.out.sizes.2.2.2.2.1
  --> this : w_NJ < 64
  simp only [rest, rest.xrest, show ∀ x, (64 * x + m) % 64 = m ∧ (64 * x + m) / 64 = x by omega, sum_Ico_eq_sum_range]
  --> ⊢ |∑ k ∈ range (w_NJ - m), ∑ I ∈ range (m + k + 1), form t n (xv a v n) I (m + k)| ≤ ex (w_lsum.out (w_NJ - m) fun J => hook t (group a n) (m + J)) * (ex (shifts a n) / ex 4096) ^ 2
  grw [← lsum, sum_mul]; refine abs_sum_le fun J hJ => ?_
  --> J : ℕ;  hJ : J < w_NJ - m
  --> ⊢ |∑ I ∈ range (m + J + 1), form t n (xv a v n) I (m + J)| ≤ ex (hook t (group a n) (m + J)) * (ex (shifts a n) / ex 4096) ^ 2
  replace hJ : m + J < w_NJ := by omega
  have := ex_nn (prior (group a n) (m + J))
  --> this : 0 ≤ ex (prior (group a n) (m + J))
  grw [hook, ex_add, hook.xhook, ← lsum, sum_mul, sum_mul]; refine abs_sum_le fun I hI => ?_
  --> I : ℕ;  hI : I < m + J + 1
  --> ⊢ |form t n (xv a v n) I (m + J)| ≤ ex (prior (group a n) I + F (8192 * t + 4096 * (group a n % 2) + 64 * (m + J) + I)) * ex (prior (group a n) (m + J)) * (ex (shifts a n) / ex 4096) ^ 2
  have u := prior_le (J := I) ha hv (by omega)
  --> u : nr (range (2 * (8 * w_mj I))) (xv a v n I) ≤ ex (prior (group a n) I) * (ex (shifts a n) / ex 4096)
  refine (tri_le ..).trans ((mul_le_mul (mul_le_mul u ((slot_of ht (by omega) hJ).F_le (by omega)) fro_nn (nr_nn.trans u)) (prior_le ha hv hJ) nr_nn
    (mul_nonneg (nr_nn.trans u) (ex_nn _))).trans ?_)
  --> ⊢ ex (prior (group a n) I) * (ex (shifts a n) / ex 4096) * ex (F (8192 * t + 4096 * (n % 2) + 64 * (m + J) + I)) * (ex (prior (group a n) (m + J)) * (ex (shifts a n) / ex 4096)) ≤ …
  rw [ex_add, show group a n % 2 = n % 2 by simp only [group]; omega]; /-> ⊢ … ≤ ex (prior (group a n) I) * ex (F (8192 * t + 4096 * (n % 2) + 64 * (m + J) + I)) * ex (prior (group a n) (m + J)) * (ex (shifts a n) / ex 4096) ^ 2 -/ linarith

lemma yv_rep (hJ : J < w_NJ) (hk : k < 16 * w_mj J) {K} (e : K = 16 * w_tj J + k) :
    Rep (2 ^ 54) (plan t a v n l J % 4) (raw (P t a v n l K 0)) (raw (P t a v n l K 1)) (raw (P t a v n l K 2)) (yv t a v n l K) ∧
    (plan t a v n l J ≠ 0 → |pv a v n K - yv t a v n l K * 2 ^ (plan t a v n l J / 4 + 31) * 2 ^ 24| ≤ (P t a v n l K 0 / 36028797018963968 : ℕ) * ex (8 * (plan t a v n l J / 4 + 55))) := by
  have o := arc_ok ha hv hJ hk rfl; have u := (pr_le ha hv hJ).2 k hk
  --> o : arc%n(16 * w_tj J + k) % 512 < 320 ∧ arc%n(16 * w_tj J + k) / 512 % 512 < 320 ∧ (arc%n(16 * w_tj J + k) % 512 + arc%n(16 * w_tj J + k) / 512 % 512) % 2 = n % 2 ∧ arc%n(16 * w_tj J + k) % 512 < w_D ∧ arc%n(16 * w_tj J + k) / 512 % 512 < w_D ∧ arc%n(16 * w_tj J + k) / 8388608 = J
  --> u : nrm (320 * (13 * a + 12) + arc%n(16 * w_tj J + k) % 512) + nrm (320 * (13 * (a + n) + w_first a) + arc%n(16 * w_tj J + k) / 512 % 512) + 316 ≤ pr a n J + 8 * (arc%n(16 * w_tj J + k) / 262144 % 32)
  rw [← e] at o u
  --> o : arc%n K % 512 < 320 ∧ arc%n K / 512 % 512 < 320 ∧ (arc%n K % 512 + arc%n K / 512 % 512) % 2 = n % 2 ∧ arc%n K % 512 < w_D ∧ arc%n K / 512 % 512 < w_D ∧ arc%n K / 8388608 = J
  --> u : nrm (320 * (13 * a + 12) + arc%n K % 512) + nrm (320 * (13 * (a + n) + w_first a) + arc%n K / 512 % 512) + 316 ≤ pr a n J + 8 * (arc%n K / 262144 % 32)
  obtain ⟨y, R, h⟩ := (Zdot_le ha hv o.1 o.2.1 o.2.2.1).2 (plan t a v n l J / 4 + (arc% n K) / 262144 % 32) (plan t a v n l J % 4) (by omega)
  --> y : ℤ
  simp only [yv, P, o.2.2.2.2.2, pv]; beta_reduce at R; rw [← R.eq]; refine ⟨R, fun z => ?_⟩
  --> z : plan t a v n l J ≠ 0
  --> ⊢ |PP a v n (arc%n K % 512) (arc%n K / 512 % 512) * 2 ^ 55 / 2 ^ (arc%n K / 262144 % 32) - ↑y * 2 ^ (plan t a v n l J / 4 + 31) * 2 ^ 24| ≤ ↑((if 0 < plan t a v n l J % 4 then Zdot a v (hZ (320 * a + arc%n K % 512)) (hZ (320 * (a + n) + arc%n K / 512 % 512)) (plan t a v n l J / 4 + arc%n K / 262144 % 32) 0 else 18014398509481984) / 36028797018963968) * …
  clear R o; generalize U% a n K = U at u h; generalize _ % 32 = c at u h ⊢
  --> U c : ℕ;  u : U + 316 ≤ pr a n J + 8 * c
  --> h : U < 8 * (plan t a v n l J / 4 + c + 48 * (plan t a v n l J % 4) + 16) → |PP a v n (arc%n K % 512) (arc%n K / 512 % 512) - 2 ^ (plan t a v n l J / 4 + c) * ↑y| ≤ ↑(Zdot a v (hZ (320 * a + arc%n K % 512)) (hZ (320 * (a + n) + arc%n K / 512 % 512)) (plan t a v n l J / 4 + c) 0 / 36028797018963968) * 2 ^ (plan t a v n l J / 4 + c)
  --> ⊢ |… / 2 ^ c - …| ≤ ↑((if 0 < plan t a v n l J % 4 then Zdot a v (hZ (320 * a + arc%n K % 512)) … (plan t a v n l J / 4 + c) 0 else 18014398509481984) / 36028797018963968) * …
  have m : U < 8 * (plan t a v n l J / 4 + c + 48 * (plan t a v n l J % 4) + 16) ∧ 0 < plan t a v n l J % 4 := by
    clear h
    have e : plan t a v n l J = _ := if_neg fun h => z (if_pos h)
    --> e : plan t a v n l J = 4 * max (want t a v n l J) (pr a n J / 8 - 198) + (pr a n J / 8 - 55 - max (want t a v n l J) (pr a n J / 8 - 198)) / 48 + 1
    have := le_max_right (want t a v n l J) (pr a n J / 8 - 198); generalize max (want ..) _ = q at e this
    --> q : ℕ;  e : plan t a v n l J = 4 * q + (pr a n J / 8 - 55 - q) / 48 + 1
    --> this : pr a n J / 8 - 198 ≤ q
    rw [e, add_assoc (4 * q), Nat.mul_add_div four_pos, Nat.mul_add_mod, Nat.mod_eq_of_lt] <;> clear e <;> omega
  replace h := abs_le.1 (h m.1)
  --> h : -(… * 2 ^ (plan t a v n l J / 4 + c)) ≤ PP a v n (arc%n K % 512) (arc%n K / 512 % 512) - 2 ^ (plan t a v n l J / 4 + c) * ↑y ∧ PP a v n (arc%n K % 512) (arc%n K / 512 % 512) - 2 ^ (plan t a v n l J / 4 + c) * ↑y ≤ ↑(Zdot a v (hZ (320 * a + arc%n K % 512)) (hZ (320 * (a + n) + arc%n K / 512 % 512)) (plan t a v n l J / 4 + c) 0 / 36028797018963968) * 2 ^ (plan t a v n l J / 4 + c)
  rw [if_pos m.2, ex_8, abs_le]; generalize (_ / 36028797018963968 : ℕ) = E at h ⊢; simp only [pow_add] at h ⊢; field_simp; /-> E : ℕ;  h : -(↑E * (2 ^ (plan t a v n l J / 4) * 2 ^ c)) ≤ … - 2 ^ (plan t a v n l J / 4) * 2 ^ c * ↑y ∧ … - 2 ^ (plan t a v n l J / 4) * 2 ^ c * ↑y ≤ ↑E * (2 ^ (plan t a v n l J / 4) * 2 ^ c)  ⊢ -(↑E * 2 ^ (plan t a v n l J / 4) * 2 ^ c) ≤ … - 2 ^ (plan t a v n l J / 4) * 2 ^ c * ↑y ∧ PP a v n (arc%n K % 512) (arc%n K / 512 % 512) - 2 ^ (plan t a v n l J / 4) * 2 ^ c * ↑y ≤ ↑E * 2 ^ (plan t a v n l J / 4) * 2 ^ c -/ constructor <;> linarith
lemma packP : Pack 1 (N t a v n l) (dP t a v n l) (rP' t a v n l) (sP' t a v n l) (oP' t a v n l) (bP' t a v n l) (eP t a v n l)
    (fun J => (tP t a v n l J + 23) / 24) (fun J => 2 * w_mj J) (XP t a v n l) := by
  refine Pack.shift (top := tP t a v n l) (pack (fun _ => 0) one_lt_two (fun _ => rfl) fun J hJ i hi => ?_) (plan t a v n l · / 4 + 31)
  --> J : ℕ;  hJ : J < N t a v n l;  i : ℕ;  hi : i < 8 * (2 * w_mj J)
  --> ⊢ Dig (Plimb t a v n l J i) (tP t a v n l J) 0 (vec (8 * w_mj J) (fun k => yv t a v n l (16 * w_tj J + k)) i)
  refine dig_vec (lo := low t a v n l J) (hi := high t a v n l J) (h := 8 * w_mj J) (fun k hk => ?_) hi (by omega)
  --> k : ℕ;  hk : k < 8 * (2 * w_mj J)
  --> ⊢ Rep (2 ^ 54) (plan t a v n l J % 4) (low t a v n l J k) (high t a v n l J k 1) (high t a v n l J k 2) (yv t a v n l (16 * w_tj J + k))
  have := (@yv_rep _ t a v n l J k ha hv (hJ.trans_le (N_le ..)) (by omega) _ rfl).1
  --> this : Rep (2 ^ 54) (plan t a v n l J % 4) (raw (P t a v n l (16 * w_tj J + k) 0)) (raw (P t a v n l (16 * w_tj J + k) 1)) (raw (P t a v n l (16 * w_tj J + k) 2)) (yv t a v n l (16 * w_tj J + k))
  simp only [low, high, Plo, Phi, Nat.mul_add_div two_pos, Nat.mul_add_mod]; /-> ⊢ Rep (2 ^ 54) (plan t a v n l J % 4) (4611686018427387904 - 18014398509481984 + P t a v n l (16 * w_tj J + k) 0 % 36028797018963968) (4611686018427387904 - 18014398509481984 + P t a v n l (16 * w_tj J + k + (1 - 1) / 2) ((1 - 1) % 2 + 1) % 36028797018963968) (4611686018427387904 - 18014398509481984 + P t a v n l (16 * w_tj J + k + (2 - 1) / 2) ((2 - 1) % 2 + 1) % 36028797018963968) (yv t a v n l (16 * w_tj J + k)) -/ exact this
lemma nP_le (J) (hJ : J < N t a v n l) (k) (hk : k ≤ (tP t a v n l J + 23) / 24) :
    ∑ j ∈ Ico k ((tP t a v n l J + 23) / 24), nr (range (2 * (8 * w_mj J))) (lay (eP t a v n l J) (XP t a v n l J) j) ≤ ex (nP t a v n l (rP' t a v n l J + k)) := by
  refine (packP ha hv).r.tails _ (fun j hj => ?_) hk
  --> j : ℕ;  hj : j < (tP t a v n l J + 23) / 24
  --> ⊢ … ≤ ex ((w_lg (qP t a v n l (oP' t a v n l (rP' t a v n l J + j)) (2 * w_mj (sP' t a v n l (rP' t a v n l J + j)))) + 1) / 2 + 8 * (eP t a v n l (sP' t a v n l (rP' t a v n l J + j)) - 24 * (rP' t a v n l J + j - rP' t a v n l (sP' t a v n l (rP' t a v n l J + j)))))
  rw [(packP ha hv).r.own hj.le, Nat.add_sub_cancel_left, mul_left_comm]
  --> ⊢ nr (range (8 * (2 * w_mj J))) … ≤ ex ((w_lg (qP t a v n l … (2 * w_mj J)) + 1) / 2 + 8 * (eP t a v n l J - 24 * j))
  exact le_trans (by simp) ((packP ha hv).nr_lay (b := 0) (m := 2 * w_mj J) hJ hj (by omega) le_rfl)
lemma XP_zero (hJ : J < w_NJ) (z : plan t a v n l J % 4 = 0) (i) (hi : i ∈ range (2 * (8 * w_mj J))) : XP t a v n l J i = 0 := by
  have u k (hk : k < 16 * w_mj J) : yv t a v n l (16 * w_tj J + k) = 0 := by obtain ⟨_, -, _⟩ := (@yv_rep _ t a v n l J k ha hv hJ hk _ rfl).1; omega
  rw [mem_range] at hi; rw [XP, vec, u, u]; simp; /-> hi : i < 2 * (8 * w_mj J)  ⊢ (2 * if i < 8 * w_mj J then i else i - 8 * w_mj J) + 1 < 16 * w_mj J -/ all_goals split_ifs <;> omega
lemma XP_le (hJ : J < N t a v n l) : nr (range (2 * (8 * w_mj J))) (XP t a v n l J · * 2 ^ 24) ≤ ex (nP t a v n l (rP' t a v n l J)) ∧
    nr (range (2 * (8 * w_mj J))) (fun i => xv a v n J i - XP t a v n l J i * 2 ^ 24) ≤ ex (en t a v n l J) ∧
    nr (range (2 * (8 * w_mj J))) (xv a v n J) ≤ ex (up t a v n l J) := by
  have x := nP_le ha hv J hJ 0 (by simp)
  --> x : ∑ j ∈ Ico 0 ((tP t a v n l J + 23) / 24), nr (range (2 * (8 * w_mj J))) (lay (eP t a v n l J) (XP t a v n l J) j) ≤ ex (nP t a v n l (rP' t a v n l J + 0))
  rw [← range_eq_Ico] at x; replace x := ((packP ha hv).nr_all (·) hJ (by omega)).trans x
  --> x : (nr (range (2 * (8 * w_mj J))) fun i => ↑(XP t a v n l J i) * 2 ^ 24) ≤ …
  replace hJ := hJ.trans_le (N_le ..)
  --> hJ : J < w_NJ
  refine ⟨x, ?_⟩; by_cases z : plan t a v n l J = 0
  --> z : plan t a v n l J = 0
  --> ⊢ (nr (range (2 * (8 * w_mj J))) fun i => xv a v n J i - ↑(XP t a v n l J i) * 2 ^ 24) ≤ ex (en t a v n l J) ∧ nr (range (2 * (8 * w_mj J))) (xv a v n J) ≤ ex (up t a v n l J)
  · rw [nr_congr (g := xv a v n J) fun i hi => by simp [XP_zero ha hv hJ (by rw [z]) i hi]]; /-> ⊢ … ≤ ex (en t a v n l J) ∧ nr (range (2 * (8 * w_mj J))) (xv a v n J) ≤ ex (up t a v n l J) -/ simpa [en, up, z] using (pr_le ha hv hJ).1
  --> z : ¬plan t a v n l J = 0
  --> ⊢ (nr (range (2 * (8 * w_mj J))) fun i => xv a v n J i - ↑(XP t a v n l J i) * 2 ^ 24) ≤ ex (en t a v n l J) ∧ nr (range (2 * (8 * w_mj J))) (xv a v n J) ≤ ex (up t a v n l J)
  rw [up, if_neg z]; refine (and_iff_left_of_imp fun y => (nr_congr (by simp)).trans_le (nr_add.trans ((add_le_add x y).trans (ladd ..)))).2 ?_
  --> ⊢ (nr (range (2 * (8 * w_mj J))) fun i => xv a v n J i - ↑(XP t a v n l J i) * 2 ^ 24) ≤ ex (en t a v n l J)
  rw [en, if_neg z, nr_congr (g := vec (8 * w_mj J) fun k => pv a v n (16 * w_tj J + k) - yv t a v n l (16 * w_tj J + k) * 2 ^ (plan t a v n l J / 4 + 31) * 2 ^ 24)
    fun _ _ => by simp only [xv, XP, vec]; push_cast; ring, nr_vec, ← mul_assoc]
  --> ⊢ (nr (range (2 * 8 * w_mj J)) fun k => pv a v n (16 * w_tj J + k) - ↑(yv t a v n l (16 * w_tj J + k)) * 2 ^ (plan t a v n l J / 4 + 31) * 2 ^ 24) * ex 4 ≤ ex ((w_lg (∑ i ∈ range (16 * w_mj J), en.one (Plo t a v n l (16 * w_tj J + i))) + 1) / 2 + 8 * (plan t a v n l J / 4 + 55) + 4)
  refine mul_le_ex ((nr_le fun k hk => (yv_rep ha hv hJ (mem_range.1 hk) rfl).2 z).trans ?_) le_rfl (ex_nn 4)
  --> ⊢ (nr (range (16 * w_mj J)) fun k => ↑(P t a v n l (16 * w_tj J + k) 0 / 36028797018963968) * ex (8 * (plan t a v n l J / 4 + 55))) ≤ ex (… + 8 * (plan t a v n l J / 4 + 55))
  rw [nr_mul (ex_nn _)]; /-> ⊢ (nr (range (16 * w_mj J)) fun k => …) * … ≤ … -/ exact mul_le_ex (half (le_trans (by simp [en.one, Plo, sq]) (le_lg _))) le_rfl (ex_nn _)

theorem est (ht : t < 3) : Est t a v n (∑ J ∈ range w_NJ, ∑ I ∈ range (J + 1), form t n (xv a v n) I J) := by
  refine ⟨by simpa only [← range_eq_Ico, add_zero] using rest_le ha hv ht (Nat.zero_le _), fun l => ?_⟩
  --> l : ℕ  ⊢ Le (price t a v n l - 64) (∑ J ∈ range w_NJ, … - V t a v n l) (B t a v n l)
  have hN := N_le t a v n l
  --> hN : N t a v n l ≤ w_NJ
  have hE : upto t a v n l 0 ≤ N t a v n l := by
    unfold upto upto.mupto w_max.out; induction N t a v n l <;> rw [w_max.run']; /-> ⊢ (if 0 = 0 then 0 else max (w_max.run' (fun J => if 0 < plan t a v n l J % 4 then J + 1 else 0) (0 - 1)) (if 0 < plan t a v n l (0 - 1) % 4 then 0 - 1 + 1 else 0)) ≤ 0 -/ simp
    --> a✝ : w_max.run' (fun J => if 0 < plan t a v n l J % 4 then J + 1 else 0) n✝ ≤ n✝
    --> ⊢ (if n✝ + 1 = 0 then 0 else max (w_max.run' (fun J => if 0 < plan t a v n l J % 4 then J + 1 else 0) (n✝ + 1 - 1)) (if 0 < plan t a v n l (n✝ + 1 - 1) % 4 then n✝ + 1 - 1 + 1 else 0)) ≤ n✝ + 1
    simp only [Nat.add_sub_cancel]; /-> ⊢ (if n✝ + 1 = 0 then 0 else max (w_max.run' … n✝) (if 0 < plan t a v n l n✝ % 4 then n✝ + 1 else 0)) ≤ n✝ + 1 -/ split_ifs <;> omega
  let y := form t n fun J i => XP t a v n l J i * 2 ^ 24
  unfold B
  --> ⊢ Le (price t a v n l - 64) … (have bl := group a n; have sh := shifts a n; have E := upto t a v n l 0; ∑ J ∈ range E, ∑ I ∈ range (J + 1), error t a v n l I J + ∑ J ∈ range (N t a v n l), line t a v n l J + w_pw (rest t (64 * bl + N t a v n l) + 2 * sh - 8192 - (price t a v n l - 64)))
  refine (((Le.range (f := fun J => ∑ I ∈ range (J + 1), (y I J - block t a v n l I J)) fun J hJ => .range fun I hI => ?_).add
    (.range (f := fun J => ∑ I ∈ range (J + 1), (form t n (xv a v n) I J - y I J)) fun J hJ => .range fun I hI => ?_)).add (.pw (rest_le ha hv ht hN))).eq ?_
  --> J : ℕ;  hJ : J < upto t a v n l 0;  I : ℕ;  hI : I < J + 1
  --> ⊢ Le (price t a v n l - 64) (y I J - block t a v n l I J) (error t a v n l I J)
  · have S := @slot_of _ t n I J ht (by omega) (by omega)
    --> S : Slot (8192 * t + 4096 * (n % 2) + 64 * J + I) t (n % 2) I J
    exact Form.block_le packO (packP ha hv) rfl ⟨S.lt, by omega, by omega, by have := All.out.sizes; omega, by simp only [area, S.eq]⟩
      S.cO_eq (S.zero (by omega)) S.tails (nP_le ha hv) ..
  --> J : ℕ;  hJ : J < N t a v n l;  I : ℕ;  hI : I < J + 1
  --> ⊢ Le (price t a v n l - 64) (form t n (xv a v n) I J - y I J) (line.one t a v n l J I (F (8192 * t + 4096 * (n % 2) + 64 * J + I)))
  · have F := (@slot_of _ t n I J ht (by omega) (by omega)).F_le (by omega)
    --> F : (fro (8 * w_mj I * (8 * w_mj J)) fun x => ↑(MI (8192 * t + 4096 * (n % 2) + 64 * J + I) x) * 2 ^ 24) ≤ ex (w_main.F (8192 * t + 4096 * (n % 2) + 64 * J + I))
    --> ⊢ Le (price t a v n l - 64) (form t n (xv a v n) I J - y I J) (line.one t a v n l J I (w_main.F …))
    have x := XP_le ha hv (show I < N t a v n l by omega); have y := XP_le ha hv hJ
    --> x : (nr (range (2 * (8 * w_mj I))) fun x => ↑(XP t a v n l I x) * 2 ^ 24) ≤ ex (nP t a v n l (rP' t a v n l I)) ∧ (nr (range (2 * (8 * w_mj I))) fun i => xv a v n I i - ↑(XP t a v n l I i) * 2 ^ 24) ≤ ex (en t a v n l I) ∧ nr (range (2 * (8 * w_mj I))) (xv a v n I) ≤ ex (up t a v n l I)
    --> y : (nr (range (2 * (8 * w_mj J))) fun x => ↑(XP t a v n l J x) * 2 ^ 24) ≤ ex (nP t a v n l (rP' t a v n l J)) ∧ (nr (range (2 * (8 * w_mj J))) fun i => xv a v n J i - ↑(XP t a v n l J i) * 2 ^ 24) ≤ ex (en t a v n l J) ∧ nr (range (2 * (8 * w_mj J))) (xv a v n J) ≤ ex (up t a v n l J)
    --> ⊢ Le (price t a v n l - 64) (form t n (xv a v n) I J - y✝ I J) …
    exact ((Le.pw (tri_ex x.2.2 F y.2.1)).add (.pw (tri_ex x.2.1 F y.1))).eq (tri_sub ..)
  --> ⊢ … - V t a v n l = ∑ i ∈ range (upto t a v n l 0), ∑ I ∈ range (i + 1), (y I i - block t a v n l I i) + ∑ i ∈ range (N t a v n l), ∑ I ∈ range (i + 1), (form t n (xv a v n) I i - y I i) + ∑ J ∈ Ico (N t a v n l) w_NJ, ∑ I ∈ range (J + 1), form t n (xv a v n) I J
  have e : V t a v n l = ∑ J ∈ range (upto t a v n l 0), ∑ I ∈ range (J + 1), block t a v n l I J := by
    rw [← sum_range_reflect]; refine sum_rw fun J h => ?_
    --> J : ℕ;  h : J < upto t a v n l 0
    --> ⊢ ∑ I ∈ range (upto t a v n l 0 - J), block t a v n l (upto t a v n l 0 - 1 - J - I) (upto t a v n l 0 - 1 - J) = ∑ I ∈ range (upto t a v n l 0 - 1 - J + 1), block t a v n l I (upto t a v n l 0 - 1 - J)
    symm; rw [← sum_range_reflect]; congr 2; /-> ⊢ upto t a v n l 0 - 1 - J + 1 = upto t a v n l 0 - J -/ omega
  simp only [sum_sub_distrib, sum_Ico_eq_sub _ hN, e]
  rw [sum_cut (f := fun J => ∑ I ∈ range (J + 1), y I J) hE fun J h k => sum_eq_zero fun I _ => ?_]; ring
  --> J : ℕ;  h : J < N t a v n l;  k : upto t a v n l 0 ≤ J;  I : ℕ;  x✝ : I ∈ range (J + 1)  ⊢ y I J = 0
  have : _ ≤ upto t a v n l 0 := le_max _ h
  --> this : (if 0 < plan t a v n l J % 4 then J + 1 else 0) ≤ upto t a v n l 0
  simp only [y, form, tri, mv]; refine sum_eq_zero fun r _ => mul_eq_zero_of_right _ (sum_eq_zero fun c hc => ?_)
  --> r : ℕ;  x✝ : r ∈ range (2 * (8 * w_mj I));  c : ℕ;  hc : c ∈ range (8 * w_mj J)
  --> ⊢ ↑(MI (8192 * t + 4096 * (n % 2) + 64 * J + I) (r * (8 * w_mj J) + c)) * 2 ^ 24 * (↑(XP t a v n l J ((if r < 8 * w_mj I then 0 else 8 * w_mj J) + c)) * 2 ^ 24) = 0
  rw [XP_zero ha hv (by omega) (by split_ifs at this <;> omega) _ (by rw [mem_range] at *; split_ifs <;> omega)]; /-> ⊢ ↑(MI (8192 * t + 4096 * (n % 2) + 64 * J + I) (r * (8 * w_mj J) + c)) * 2 ^ 24 * (↑0 * 2 ^ 24) = 0 -/ simp

end
end Wh

end

section -- Fi.Graph

/-! Made by gen/fi/make.py. -/
namespace Fi
scoped notation "#q_" => 33
scoped notation "#qP_" => 34
scoped notation "#v_" => 47
scoped notation "#b_" => 49
scoped notation "#pP_" => 51
scoped notation "#cP_" => 53
scoped notation "#q2_" => 56
scoped notation "#q2P_" => 57
scoped notation "#v2_" => 58
scoped notation "#q3_" => 62
scoped notation "#_O" => 0
scoped notation "#_wE" => 1
scoped notation "#_wM" => 4
scoped notation "#_H3" => 8
scoped notation "#_e0" => 10
scoped notation "#_d0" => 12
scoped notation "#_dW" => 16
scoped notation "#_xR" => 20
scoped notation "#_cD" => 24
scoped notation "#_qY" => 28
scoped notation "#_eP" => 30
scoped notation "#_q2Y_p" => 34
scoped notation "#_wY_p" => 36
scoped notation "#_pC" => 38
scoped notation "#_pR" => 42
scoped notation "#_pU" => 46
scoped notation "#_pP" => 50
scoped notation "#_wY_d" => 54
scoped notation "#_wF_d" => 56
scoped notation "#_cF" => 59
scoped notation "#_cP" => 63
scoped notation "#_q3Y" => 67
scoped notation "#_q2Y_q" => 69
scoped notation "#_v2Y" => 71
scoped notation "#_wF_q" => 74
scoped notation "#_dd" => 76
namespace Run
open Co Numerics Matrix
variable (R : Run)
def nal (b : Ix) := R.vec 20 0 b
def ns (a : Ix) := (((R.mat 9 a)).mul (R.nal)).val 22 (0, 0, 0) (a, 0, 0)
def n24 (a : Ix) := R.at_cut 24 0 a
def n25 (a : Ix) := R.at_cut 25 0 a
def n26 (a : Ix) := ((((R.mat 7 a)).mul (R.n24)).add (((R.mat 10 a)).mul (R.ns))).val 26 (0, 0, 0) (a, 0, 0)
def n27 (a : Ix) := (((((R.mat 6 a)).mul (R.n25)).add (((R.mat 11 a)).mul (R.n24))).add (((R.mat 5 a)).mul (R.n26))).val 27 (0, 0, 0) (a, 0, 0)
def n28 (a : Ix) := ((((R.mat 11 a)).mul (R.n25)).add (((R.mat 4 a)).mul (R.n27))) |>.to (SM 4 * Gt * SM 9 * probe R.e 0) (by fi_words R.C []; abel) |>.val 28 (0, 0, 0) (a, 0, 0)
def n29 (a : Ix) (d : Lg) := (((R.Z d a)).mul (R.ns)).val 29 (a, 0, 0) (d, 0, 0)
def nH (u : Lg) (a : Ix) := (((R.Z u a)).mul (R.n28)).val 30 (u, 0, 0) (a, 0, 0)
def n32 (l : Lg) (u : Lg) (r : Lg) := (leg (R.O l u r) 21 1).val 32 (l, 0, 0) (u, r, 0)
def nq (l : Lg) (a : Ix) := R.at_cut 33 l a
def nV (a : Ix) := (leg (R.n29 a) 21 1).val 35 (0, 0, 0) (a, 0, 0)
def n37 (a : Ix) := R.at_cut 37 0 a
def n38 (a : Ix) := R.at_cut 38 0 a
def n39 (a : Ix) := R.at_cut 39 0 a
def n40 (a : Ix) := R.at_cut 40 0 a
def n41 (a : Ix) := ((((R.mat 7 a)).mul (R.n37)).add (leg (R.n29 a) 21 1)).val 41 (0, 0, 0) (a, 0, 0)
def n42 (a : Ix) := (((((R.mat 6 a)).mul (R.n38)).add (((R.mat 11 a)).mul (R.n37))).add (((R.mat 5 a)).mul (R.n41))).val 42 (0, 0, 0) (a, 0, 0)
def n43 (a : Ix) := (((((R.mat 7 a)).mul (R.n39)).add (((R.mat 11 a)).mul (R.n38))).add (((R.mat 4 a)).mul (R.n42))).val 43 (0, 0, 0) (a, 0, 0)
def n44 (a : Ix) := (((((R.mat 6 a)).mul (R.n40)).add (((R.mat 11 a)).mul (R.n39))).add (((R.mat 5 a)).mul (R.n43))).val 44 (0, 0, 0) (a, 0, 0)
def n45 (a : Ix) := ((((R.mat 11 a)).mul (R.n40)).add (((R.mat 4 a)).mul (R.n44))) |>.to (SM 4 * Gt * SM 4 * Gt * lc (om R.e 1) (mZ · * Wa * SM 9 * probe R.e 0)) (by fi_words R.C []; abel) |>.val 45 (0, 0, 0) (a, 0, 0)
def nu (u : Lg) (a : Ix) := (((R.Z u a)).mul (R.n45)).val 46 (u, 0, 0) (a, 0, 0)
def nv (l : Lg) (a : Ix) := R.at_cut 47 l a
def npP (d : Lg) (a : Ix) := R.at_cut 51 d a
def ncP (l : Lg) (a : Ix) (d : Lg) := R.at_cuts 53 l d a
def n55 (l : Lg) (u : Lg) (r : Lg) := (leg (R.O l u r) 54 2).val 55 (l, 0, 0) (u, r, 0)
def nq2 (l : Lg) (a : Ix) := R.at_cut 56 l a
def nv2 (l : Lg) (a : Ix) := R.at_cut 58 l a
def n61 (l : Lg) (u : Lg) (r : Lg) := (leg (R.O l u r) 59 3).val 61 (l, 0, 0) (u, r, 0)
def nq3 (l : Lg) (a : Ix) := R.at_cut 62 l a
def nbe (a : Ix) := R.vec 63 4 a
def n64 (l : Lg) (a : Ix) := (((R.mat 10 a)).mul (R.nq l)).val 64 (0, 0, 0) (l, a, 0)
def n65 (a : Ix) := (((R.mat 11 a)).mul (R.nV)).val 65 (0, 0, 0) (a, 0, 0)
def n66 (a : Ix) := (((R.mat 6 a)).mul (R.n65)).val 66 (0, 0, 0) (a, 0, 0)
def n67 (l : Lg) (a : Ix) := (((R.mat 10 a)).mul (R.nq2 l)).val 67 (0, 0, 0) (l, a, 0)
def n68 (l : Lg) (a : Ix) := (((R.mat 10 a)).mul (R.nq3 l)).val 68 (0, 0, 0) (l, a, 0)
def n69 (a : Ix) := ((R.Zt a (R.n64)).add (((R.mat 7 a)).mul (R.n66))).val 69 (0, 0, 0) (a, 0, 0)
def n70 (a : Ix) := (R.Zt a (R.n67)).val 70 (0, 0, 0) (a, 0, 0)
def n71 (a : Ix) := (R.Zt a (R.n68)).val 71 (0, 0, 0) (a, 0, 0)
def neP (a : Ix) := (((R.mat 5 a)).mul (R.n69)).val 72 (0, 0, 0) (a, 0, 0)
def n73 (d : Lg) (a : Ix) := (((R.mat 4 a)).mul (R.npP d)).val 73 (d, 0, 0) (a, 0, 0)
def npR (d : Lg) (a : Ix) := (((R.mat 8 a)).mul (R.n73 d)).val 74 (d, 0, 0) (a, 0, 0)
def ny2 (a : Ix) := (((R.mat 5 a)).mul (R.n70)).val 75 (0, 0, 0) (a, 0, 0)
def n76 (a : Ix) (d : Lg) := (((R.mat 10 a)).mul (R.npP d)).val 76 (a, 0, 0) (d, 0, 0)
def n77 (a : Ix) := (leg (R.n76 a) 54 2).val 77 (0, 0, 0) (a, 0, 0)
def npU (a : Ix) := ((((R.mat 10 a)).mul (R.ny2)).add (((R.mat 11 a)).mul (R.n77))).val 78 (0, 0, 0) (a, 0, 0)
def n79 (a : Ix) := (((R.mat 4 a)).mul (R.npU)).val 79 (0, 0, 0) (a, 0, 0)
def npC (a : Ix) := (((R.mat 8 a)).mul (R.n79)).val 80 (0, 0, 0) (a, 0, 0)
def n81 (a : Ix) := (((R.mat 5 a)).mul (R.n71)).val 81 (0, 0, 0) (a, 0, 0)
def n82 (a : Ix) := (((R.mat 4 a)).mul (R.ny2)).val 82 (0, 0, 0) (a, 0, 0)
def n83 (a : Ix) := (((R.mat 5 a)).mul (R.n82)).val 83 (0, 0, 0) (a, 0, 0)
def n84 (a : Ix) := (((R.mat 4 a)).mul (R.n83)).val 84 (0, 0, 0) (a, 0, 0)
def ncA (a : Ix) := (((R.mat 14 a)).mul (R.nbe)).val 85 (0, 0, 0) (a, 0, 0)
def nsB (a : Ix) := (((R.mat 9 a)).mul (R.nbe)).val 86 (0, 0, 0) (a, 0, 0)
def ngB (a : Ix) := (((R.mat 5 a)).mul (R.nsB)).val 87 (0, 0, 0) (a, 0, 0)
def n88 (a : Ix) := (((R.mat 4 a)).mul (R.ngB)).val 88 (0, 0, 0) (a, 0, 0)
def n89 (a : Ix) := (((R.mat 4 a)).mul (R.nbe)).val 89 (0, 0, 0) (a, 0, 0)
def n90 (a : Ix) := (((R.mat 13 a)).mul (R.nbe)).val 90 (0, 0, 0) (a, 0, 0)
def n91 (a : Ix) := (((R.mat 5 a)).mul (R.n90)).val 91 (0, 0, 0) (a, 0, 0)
def n92 (a : Ix) := (((R.mat 4 a)).mul (R.n91)).val 92 (0, 0, 0) (a, 0, 0)
def n93 (a : Ix) := (((R.mat 5 a)).mul (R.n89)).val 93 (0, 0, 0) (a, 0, 0)
def n94 (a : Ix) := (((R.mat 4 a)).mul (R.n93)).val 94 (0, 0, 0) (a, 0, 0)
def n95 (a : Ix) (d : Lg) := (((R.Z d a)).mul (R.n84)).val 95 (a, 0, 0) (d, 0, 0)
def nA (u : Lg) (a : Ix) := (((R.Z u a)).mul (R.ncA)).val 96 (u, 0, 0) (a, 0, 0)
def nB (u : Lg) (a : Ix) := (((R.Z u a)).mul (R.n88)).val 97 (u, 0, 0) (a, 0, 0)
def nC (u : Lg) (a : Ix) := (((R.Z u a)).mul (R.n89)).val 98 (u, 0, 0) (a, 0, 0)
def n99 (u : Lg) (a : Ix) := (((R.Z u a)).mul (R.n92)).val 99 (u, 0, 0) (a, 0, 0)
def n100 (u : Lg) (a : Ix) := (((R.Z u a)).mul (R.n94)).val 100 (u, 0, 0) (a, 0, 0)
def n101 (a : Ix) := (leg (R.n95 a) 59 3).val 101 (0, 0, 0) (a, 0, 0)
def n102 (a : Ix) := ((((R.mat 4 a)).mul (R.n81)).add (((R.mat 11 a)).mul (R.n101))).val 102 (0, 0, 0) (a, 0, 0)
def ndd (a : Ix) := (((R.mat 8 a)).mul (R.n102)).val 103 (0, 0, 0) (a, 0, 0)
def nHs (u : Lg) (a : Ix) := (((R.mat 12 a)).mul (R.nH u)).val 104 (u, 0, 0) (a, 0, 0)
def nvs (l : Lg) (a : Ix) := (((R.mat 12 a)).mul (R.nv l)).val 105 (l, 0, 0) (a, 0, 0)
def nvs2 (l : Lg) (a : Ix) := (((R.mat 12 a)).mul (R.nv2 l)).val 106 (l, 0, 0) (a, 0, 0)
def n107 (a : Ix) := (((R.mat 11 a)).mul (R.ncA)).val 107 (0, 0, 0) (a, 0, 0)
def nxi (a : Ix) := (((R.mat 12 a)).mul (R.n107)).val 108 (0, 0, 0) (a, 0, 0)
def nxiP (a : Ix) := (((R.mat 6 a)).mul (R.ncA)).val 109 (0, 0, 0) (a, 0, 0)
def n110 (a : Ix) := (((R.mat 7 a)).mul (R.nxiP)).val 110 (0, 0, 0) (a, 0, 0)
def n111 (a : Ix) := (((R.mat 11 a)).mul (R.n110)).val 111 (0, 0, 0) (a, 0, 0)
def nxiA (a : Ix) := (((R.mat 12 a)).mul (R.n111)).val 112 (0, 0, 0) (a, 0, 0)
def n113 (u : Lg) (r : Lg) := ((line (R.nA u)).mul (R.nHs r)).val 113 (0, 0, 0) (u, r, 0)
def nqY (l : Lg) := ((two (R.n113) (R.n32 l)).add ((line (R.nxi)).mul (R.nq l))).val 114 (0, 0, 0) (l, 0, 0)
def n115 (u : Lg) (r : Lg) := ((line (R.nA u)).mul (R.nvs r)).val 115 (0, 0, 0) (u, r, 0)
def nq2Y (l : Lg) := ((two (R.n115) (R.n55 l)).add ((line (R.nxi)).mul (R.nq2 l))).val 116 (0, 0, 0) (l, 0, 0)
def n117 (u : Lg) (r : Lg) := ((line (R.nA u)).mul (R.nvs2 r)).val 117 (0, 0, 0) (u, r, 0)
def nq3Y (l : Lg) := ((two (R.n117) (R.n61 l)).add ((line (R.nxi)).mul (R.nq3 l))).val 118 (0, 0, 0) (l, 0, 0)
def nwY (l : Lg) := (((two (R.n113) (R.n32 l)).add ((line (R.nxiA)).mul (R.nu l))).add ((line (R.nxiA)).mul (R.nv l))).val 119 (0, 0, 0) (l, 0, 0)
def n120 (a : Ix) := (((R.mat 12 a)).mul (R.ncA)).val 120 (0, 0, 0) (a, 0, 0)
def nv2Y (l : Lg) := (((line (R.n120)).mul (R.nq2 l)).add ((line (R.nxiA)).mul (R.nv2 l))).val 121 (0, 0, 0) (l, 0, 0)
def n122 (u : Lg) (a : Ix) := (((R.mat 10 a)).mul (R.nB u)).val 122 (u, 0, 0) (a, 0, 0)
def n123 (a : Ix) := (((R.mat 11 a)).mul (R.nsB)).val 123 (0, 0, 0) (a, 0, 0)
def n124 (a : Ix) := (((R.mat 12 a)).mul (R.n123)).val 124 (0, 0, 0) (a, 0, 0)
def n125 (u : Lg) (r : Lg) := ((line (R.n122 u)).mul (R.nHs r)).val 125 (0, 0, 0) (u, r, 0)
def nd0 (l : Lg) := ((two (R.n125) (R.n32 l)).add ((line (R.n124)).mul (R.nu l))).val 126 (0, 0, 0) (l, 0, 0)
def n127 (a : Ix) := (((R.mat 7 a)).mul (R.nbe)).val 127 (0, 0, 0) (a, 0, 0)
def n128 (a : Ix) := (((R.mat 11 a)).mul (R.n127)).val 128 (0, 0, 0) (a, 0, 0)
def nxiC (a : Ix) := (((R.mat 12 a)).mul (R.n128)).val 129 (0, 0, 0) (a, 0, 0)
def n130 (u : Lg) (r : Lg) := ((line (R.nC u)).mul (R.nHs r)).val 130 (0, 0, 0) (u, r, 0)
def nwF (l : Lg) := (((two (R.n130) (R.n32 l)).add ((line (R.nxiC)).mul (R.nu l))).add ((line (R.nxiC)).mul (R.nv l))).val 131 (0, 0, 0) (l, 0, 0)
def n132 (a : Ix) := (((R.mat 15 a)).mul (R.nbe)).val 132 (0, 0, 0) (a, 0, 0)
def n133 (l : Lg) (a : Ix) := (leg (R.ncP l a) 54 2).val 133 (l, 0, 0) (a, 0, 0)
def n134 (u : Lg) (r : Lg) := ((line (R.nC u)).mul (R.nvs r)).val 134 (0, 0, 0) (u, r, 0)
def ncF (l : Lg) := ((two (R.n134) (R.n55 l)).add ((line (R.n132)).mul (R.n133 l))).val 135 (0, 0, 0) (l, 0, 0)
def n136 (a : Ix) := (((R.mat 11 a)).mul (R.n90)).val 136 (0, 0, 0) (a, 0, 0)
def n137 (a : Ix) := (((R.mat 12 a)).mul (R.n136)).val 137 (0, 0, 0) (a, 0, 0)
def n138 (u : Lg) (r : Lg) := ((line (R.n99 u)).mul (R.nHs r)).val 138 (0, 0, 0) (u, r, 0)
def ncD (l : Lg) := ((two (R.n138) (R.n32 l)).add ((line (R.n137)).mul (R.nu l))).val 139 (0, 0, 0) (l, 0, 0)
def n140 (a : Ix) := (((R.mat 11 a)).mul (R.n89)).val 140 (0, 0, 0) (a, 0, 0)
def n141 (a : Ix) := (((R.mat 12 a)).mul (R.n140)).val 141 (0, 0, 0) (a, 0, 0)
def n142 (u : Lg) (r : Lg) := ((line (R.n100 u)).mul (R.nHs r)).val 142 (0, 0, 0) (u, r, 0)
def nxR (l : Lg) := ((two (R.n142) (R.n32 l)).add ((line (R.n141)).mul (R.nu l))).val 143 (0, 0, 0) (l, 0, 0)
def n144 (a : Ix) (u : Lg) := (((R.mat 10 a)).mul (R.nB u)).val 144 (a, 0, 0) (u, 0, 0)
def n145 (l : Lg) (a : Ix) := (R.W 1 l (R.n144 a)).val 145 (l, 0, 0) (a, 0, 0)
def n146 (a : Ix) (u : Lg) := (((R.mat 12 a)).mul (R.nH u)).val 146 (a, 0, 0) (u, 0, 0)
def n147 (l : Lg) (a : Ix) := (R.W 2 l (R.n146 a)).val 147 (l, 0, 0) (a, 0, 0)
def nwE (u : Lg) (r : Lg) := ((line (R.n145 u)).mul (R.n147 r)).val 148 (0, 0, 0) (u, r, 0)
def n149 (a : Ix) (u : Lg) := (((R.mat 12 a)).mul (R.nB u)).val 149 (a, 0, 0) (u, 0, 0)
def n150 (l : Lg) (a : Ix) := (R.W 0 l (R.n149 a)).val 150 (l, 0, 0) (a, 0, 0)
def n151 (a : Ix) (u : Lg) := (((R.mat 10 a)).mul (R.nH u)).val 151 (a, 0, 0) (u, 0, 0)
def n152 (a : Ix) (l : Lg) := (R.W 2 l (R.n151 a)).val 152 (a, 0, 0) (l, 0, 0)
def n153 (a : Ix) := (leg (R.n152 a) 21 1).val 153 (0, 0, 0) (a, 0, 0)
def n154 (a : Ix) (u : Lg) := (((R.Z u a)).mul (R.n153)).val 154 (a, 0, 0) (u, 0, 0)
def n155 (l : Lg) (a : Ix) := (R.W 1 l (R.n154 a)).val 155 (l, 0, 0) (a, 0, 0)
def nwM (u : Lg) (r : Lg) := ((line (R.n150 u)).mul (R.n155 r)).val 156 (0, 0, 0) (u, r, 0)
def n157 (u : Lg) (a : Ix) := (((R.mat 6 a)).mul (R.nH u)).val 157 (u, 0, 0) (a, 0, 0)
def n158 (u : Lg) (a : Ix) := (((R.mat 7 a)).mul (R.n157 u)).val 158 (0, 0, 0) (u, a, 0)
def n159 (a : Ix) := (R.Zt a (R.n158)).val 159 (0, 0, 0) (a, 0, 0)
def n161 (a : Ix) := R.at_cut 161 0 a
def n162 (a : Ix) := ((((R.mat 7 a)).mul (R.n161)).add (((R.mat 10 a)).mul (R.n159))).val 162 (0, 0, 0) (a, 0, 0)
def n163 (a : Ix) := R.at_cut 163 0 a
def n164 (a : Ix) := (((((R.mat 6 a)).mul (R.n163)).add (((R.mat 11 a)).mul (R.n161))).add (((R.mat 5 a)).mul (R.n162))).val 164 (0, 0, 0) (a, 0, 0)
def n165 (a : Ix) := ((((R.mat 11 a)).mul (R.n163)).add (((R.mat 4 a)).mul (R.n164))).val 165 (0, 0, 0) (a, 0, 0)
def n166 (a : Ix) := (((R.mat 6 a)).mul (R.ns)).val 166 (0, 0, 0) (a, 0, 0)
def n167 (a : Ix) := ((((R.mat 11 a)).mul (R.n165)).add (((R.mat 7 a)).mul (R.n166))).val 167 (0, 0, 0) (a, 0, 0)
def ne0 (a : Ix) := (((R.mat 6 a)).mul (R.n167)).val 168 (0, 0, 0) (a, 0, 0)
def n169 (u : Lg) (a : Ix) := (((R.Z u a)).mul (R.n28)).val 169 (u, 0, 0) (a, 0, 0)
def n170 (u : Lg) (a : Ix) := (((R.mat 12 a)).mul (R.n169 u)).val 170 (u, 0, 0) (a, 0, 0)
def n171 (u : Lg) (a : Ix) := (((R.mat 13 a)).mul (R.n170 u)).val 171 (u, 0, 0) (a, 0, 0)
def n172 (a : Ix) (u : Lg) := (((R.mat 13 a)).mul (R.n171 u)).val 172 (a, 0, 0) (u, 0, 0)
def n173 (l : Lg) (a : Ix) := (R.W 3 l (R.n172 a)).val 173 (0, 0, 0) (l, a, 0)
def n174 (a : Ix) := (R.Zt a (R.n173)).val 174 (0, 0, 0) (a, 0, 0)
def n175 (a : Ix) := (((R.mat 5 a)).mul (R.n174)).val 175 (0, 0, 0) (a, 0, 0)
def n176 (a : Ix) := (((R.mat 4 a)).mul (R.n175)).val 176 (0, 0, 0) (a, 0, 0)
def n177 (a : Ix) := (((R.mat 8 a)).mul (R.n176)).val 177 (0, 0, 0) (a, 0, 0)
def n178 (a : Ix) := (((R.mat 9 a)).mul (R.n177)).val 178 (0, 0, 0) (a, 0, 0)
def n179 (a : Ix) := (((R.mat 5 a)).mul (R.n178)).val 179 (0, 0, 0) (a, 0, 0)
def n180 (a : Ix) := (((R.mat 4 a)).mul (R.n179)).val 180 (0, 0, 0) (a, 0, 0)
def n181 (u : Lg) (a : Ix) := (((R.Z u a)).mul (R.n180)).val 181 (u, 0, 0) (a, 0, 0)
def nH3 (u : Lg) (a : Ix) := (((R.mat 12 a)).mul (R.n181 u)).val 182 (u, 0, 0) (a, 0, 0)
end Run
end Fi

end

section -- Th.Top




/-! From the components' results to the bound. -/
namespace Th
open Sp Numerics
open scoped Matrix.Norms.Frobenius

structure Inputs (t : Net) : Prop where
  wf : t.Wf
  rep : Represents t.N t.J t.O t_f0 t_elat
  metric : t.Metric t_m t_hC t_hE t_hB t_hI t_g0
  two : (t.sL fun s => t.sL fun d => t.sB fun b => t.nG (t.apE (t.E d · b) s)) ≤ t_hE2 ^ 2
  upper : ∀ u, t.nG u ≤ t_hR ^ 2 * t.n2 u
  cones : t.Cones t_rhoE t_rho t_kE t_kB
  wheel : t.Wheel t_ez t_ez1
  defects : t.Defects theConsts.toBounds
  parity : t.Parity
  nucleus : ∀ L, 2 ≤ L → L < t_Ln → t.ctm.Nucleus L (t_n0 L) (t_a L) (t_K0 L)
  narrow : t.Narrow t_theta0 t_theta
  closed : ∀ L < t_Lc, ∀ h, 0 < h → h ≤ 3 → t.Closed L h (t_Hca L h)

theorem Inputs.near {t : Net} (i : Inputs t) (f : Facts_top) : |value - t_f0| ≤ t_err := by
  obtain ⟨hW, hH, h1, a, d, o⟩ := f.torus
  --> hW : 100 ≤ t_W;  hH : t_W ≤ t_height;  h1 : t_zeta < 1;  a : t_L1 ≤ t_Ln;  d : t_HH1 + 3 ≤ t_Lc
  --> o : 2 < t_Ln ∧ t_n0 2 1 ≤ t_mO
  obtain ⟨g, e, h⟩ := bridge t theConsts (by simpa [theConsts] using f.nonneg.2) i.wf i.metric i.cones i.wheel i.narrow i.defects
    ⟨f.nonneg.1, fun v => by grw [N, (i.nucleus 2 le_rfl o.1).op 1 le_rfl (by simp), o.2]; rfl⟩ i.two i.upper
  --> g : Good (Fin t.N) (Fin t.χ);  e : g.c = t.ctm;  h : g.Hyp theConsts
  have nu (L) (h0 : 2 ≤ L) (h1 : L < t_Ln) : g.Nucleus L (t_n L) (t_a L) (t_K0 L) :=
    have := e ▸ i.nucleus L h0 h1
    ⟨fun h a => by rw [t_n, if_neg (by omega)]; exact this.op h a, this.hs, this.cone⟩
  have st := h.strips (theWide f) (fun L h0 h1 => nu L (by have := (theWide f).hL; omega) (h1.trans_le a))
  --> st : Good.Hyp.Strips g (theWide f)
  have hd := h.head st (theHead f) fun L hL h hh j v hv => by
    --> L : ℕ;  hL : L < (theHead f).H1 + 3;  h : ℕ;  hh : h < 3;  j : ℕ
    --> v : Matrix ((Fin t.χ × Fin t.χ) × (Fin L → Fin t.N)) Unit ℂ
    --> hv : v = g.closed L ^ j * (g.closed L * (g.psi L).transpose - (g.psi L).transpose)
    --> ⊢ ‖g.closed L ^ (h + 1) * v‖ ≤ (theHead f).ca L (h + 1) * ‖v‖ + 3 * ‖g.psi L * v‖
    rw [hv, e]; /-> ⊢ ‖t.ctm.closed L ^ (h + 1) * (t.ctm.closed L ^ j * (t.ctm.closed L * (t.ctm.psi L).transpose - (t.ctm.psi L).transpose))‖ ≤ (theHead f).ca L (h + 1) * ‖t.ctm.closed L ^ j * (t.ctm.closed L * (t.ctm.psi L).transpose - (t.ctm.psi L).transpose)‖ + 3 * ‖t.ctm.psi L * (t.ctm.closed L ^ j * (t.ctm.closed L * (t.ctm.psi L).transpose - (t.ctm.psi L).transpose))‖ -/ exact i.closed L (hL.trans_le d) _ h.succ_pos hh _ (res_even i.parity j)
  --> hd : (∀ i < t_Hm + 2, ∀ j < t_Hm + 2, ‖mixed (shift g.z) i j 1 1‖ ≤ t_Q) ∧ ‖mixed g.z t_hh (t_l * t_kl) 1 t_l‖ ≤ ↑t_l * t_Q2
  have z : ‖Matrix.trace (ringT g.c t_W ^ t_height) - 1‖ ≤ t_zeta := h.torus (theRing f) st hd.1 hd.2
  have : NeZero t_W := ⟨by omega⟩
  have : NeZero t_height := ⟨by omega⟩
  rw [e, trace_eq_Zt i.wf] at z
  --> z : ‖↑(Zt t.N t.J t.O t_W t_height) - 1‖ ≤ t_zeta
  exact value_near i.rep Lt.size t_W t_height hW hH (mod_cast z) h1

end Th

end

section -- Fi.Jobs


/-! What the jobs of gen/fi/graph.py say about the stored table `T` and the hints. -/
namespace Fi
noncomputable section
open Finset Numerics


open Matrix Chance
open Co (Ix)
open scoped Matrix.Norms.Frobenius
seal f_shape f_word f_item f_wt f_bnd f_depends f_job f_rule
def wt (l : Lg) (x : Col) := (W 1 l)⁻¹ • (dn * SM 7 * x)
def Fv (e : Draw) (n : ℕ) (l : Lg) := SM 6 * cut e n l
def Gv (e : Draw) (n : ℕ) (l : Lg) := Gt * cut e n l
def Bo (e : Draw) (k : ℕ) (v : Lg → Col) (l : Lg) := lc (om e k) (Bv T · l v)
def ε (e : Draw) (l : Lg) := onto e (δ T l · * mRᵀ) - Fv e #v_ l
def miss (e : Draw) := Yt (Gv e #q2_) - lc (om e 2) fun l => cut e #pP_ l
def wY (s : Lg) := W 1 s • (up * mK * mY s * mRᵀ)
lemma Ctx.v_graft (C : Ctx) {n k e d} (h : f_depends n ≤ k) : Fv (graft k e d) n = Fv e n ∧ Gv (graft k e d) n = Gv e n := by unfold Fv Gv; /-> ⊢ ((fun l => SM 6 * cut (graft k e d) n ↑l) = fun l => SM 6 * cut e n ↑l) ∧ (fun l => Gt * cut (graft k e d) n ↑l) = fun l => Gt * cut e n ↑l -/ simp only [C.cut_graft h, and_self]
macro_rules | `(tactic| fi_local) => `(tactic| (intros; simp (disch := kernel_decide) only [onto, Bo, ε, miss, probe_graft, Ctx.cut_graft ‹_›, Ctx.v_graft ‹_›]))
lemma weights (w) : diagonal (fun a : Ix => w * f_W 2 0 (f_shell a)) = w • up := diagonal_smul w _
lemma ow_pos (i g s) : 0 < f_ow i g s := pow_pos two_pos _
macro "fi_job" C:term:max e:ident "[" xs:Lean.Parser.Tactic.simpLemma,* "]" h:term : tactic => `(tactic|
  refine Ctx.sure $C _ _ (fun $e => ?_) <;> exact job $h (by
    simp only [six, shells, f_wt, f_job, Nat.reduceLT, ↓reduceIte, weights, ← smul_eq_diagonal_mul, one_smul]
    fi_ring $C [δ, Q, Bv, oc, Yt, ct, W, LW, one_div, wt, Fv, Gv, Bo, ε, onto, $xs,*]))
abbrev Vecs (k u : ℕ) (X : Draw → Lg → Col) := Est k (u + 1) (fun e l (_ : Unit) => X e l) (f_bnd u / f_sig 4)
def b3 (u : ℕ) := f_sure2 (u + 1) (f_bnd u / f_sig 4)
lemma three {ι : Type} [Fintype ι] {A : ι → Lg → Mat} {u} (h : Sure 5 u fun e i (_ : Unit) => (probe e 4)ᵀ * onto e (A i))
    (e : autoParam ( Est.Next u 4 ∧ Est.Next (u + 1) 1 ) _root_.LinearOrder.compare_eq_compareOfLessAndEq._autoParam) : Fro A (b3 u) := have := h.1; (Est.beta 2 h e.1).two A (fun _ _ _ => rfl) e.2
namespace Ctx
variable (C : Ctx)
include C
lemma w_le (s : Lg) : ‖f_ow 0 0 s‖ ≤ ‖W 0 s‖ := by simpa [f_ow, W, f_W, pow_le_pow_iff_right₀] using (C.f.weights s s.2).1
lemma jO : Small (fun l u r d => f_ow 0 0 r * T l u r d) (f_sure #_O (f_bnd #_O)) :=
  (C.sure 0 #_O (X := fun _ (p q : Lg × Lg) => W 0 q.2 • (J q.1 * J p.2 * T q.2 q.1 p.2 p.1) • (1 : Col Unit))
    (fun R => job (fun (p q : Lg × Lg) _ => R.O q.2 q.1 p.2 p.1) (by simp [six, shells, f_wt, f_job, W, ← smul_one_eq_diagonal, smul_smul, mul_comm])) fun _ _ => rfl).est.zero.less fun p q => by
    --> ⊢ ‖(fun l u r d => f_ow 0 0 ↑r * T l u r d) p.2 q.1 q.2 p.1‖ ≤ ‖W 0 q.2 • (J q.1 * J p.2 * T q.2 q.1 p.2 p.1) • 1‖
    grw [norm_mul, C.w_le, C.sym.flip]; /-> ⊢ ‖W 0 q.2‖ * ‖T q.2 q.1 p.2 p.1‖ ≤ ‖W 0 q.2 • (J q.1 * J p.2 * T q.2 q.1 p.2 p.1) • 1‖ -/ simp [norm_smul, norm_J, -Real.norm_eq_abs, frobenius_norm_def (1 : Col Unit), mul_comm]
lemma d0 : Fro (fun l d => mR * δ T l d * mRᵀ) (b3 #_d0) := three (by fi_job C R [] fun l (_ _ : Unit) => R.nd0 l)
lemma dW : Fro (fun l d => mR * (f_ow 0 0 (l : Lg) • δ T l d) * mRᵀ) (b3 #_dW) :=
  (three (A := fun l d => W 0 l • (mR * δ T l d * mRᵀ)) (by fi_job C R [] fun l (_ _ : Unit) => R.nd0 l)).less fun l d => by grw [Matrix.mul_smul, Matrix.smul_mul, norm_smul, norm_smul, C.w_le]
lemma jx : Fro (fun l d => η * Ci * η * δ T l d * mRᵀ) (b3 #_xR) := three (by fi_job C R [] fun l (_ _ : Unit) => R.nxR l)
lemma cD : Fro (fun l d => W 1 l • (up * mK * δ T l d * mRᵀ)) (b3 #_cD) := three (by fi_job C R [] fun l (_ _ : Unit) => R.ncD l)
lemma wM : Fro (fun (p : Lg × Lg) (r : Lg) => (f_ow 0 0 p.1 * f_ow 0 1 p.2 * f_ow 0 2 r) • (mR * (mY p.1)ᵀ * η * mE p.2 * η * mY r * mRᵀ)) (b3 #_wM) :=
  three (by fi_job C R [] fun (p : Lg × Lg) (_ _ : Unit) => R.nwM p.1 p.2)
lemma wE : Fro (fun (p : Lg × Lg) (_ : Unit) => (f_ow 0 1 p.1 * f_ow 0 2 p.2) • (mR * mE p.1 * η * mY p.2 * mRᵀ)) (f_sure (#_wE + 2) (f_bnd #_wE / f_sig 4 / f_sig 0)) :=
  Est.one (.beta 1 (by fi_job C R [] fun (p : Lg × Lg) (_ _ : Unit) => R.nwE p.1 p.2))
lemma H3 : Fro (fun s (_ : Unit) => wY s * ∑ r, (wY r)ᵀ * wY r) (f_sure (#_H3 + 1) (f_bnd #_H3 / f_sig 0)) := Est.one (Sure.est (by fi_job C R [wY, J_J] fun s (_ : Unit) => R.nH3 s))
lemma j0 : Fro (fun _ _ : Unit => e0 * mRᵀ) (f_sure (#_e0 + 1) (f_bnd #_e0 / f_sig 0)) :=
  (Est.one (Sure.est (by fi_job C R [e0, add_assoc, add_neg_cancel_left] fun _ _ : Unit => R.ne0))).less fun _ _ => (norm_neg (e0 * mRᵀ)).ge
lemma eP : Sure 2 #_eP fun e (_ _ : Unit) => Yt (Gv e #q_) - onto e (mY · * η * mC * mRᵀ) := by fi_job C R [] fun _ _ : Unit => R.neP
lemma pP : Sure 2 #_pP fun e (l : Lg) (_ : Unit) => cut e #pP_ l := by fi_job C R [] fun l (_ : Unit) => R.npP l
lemma pR : Sure 2 #_pR fun e (l : Lg) (_ : Unit) => mR * cut e #pP_ l := by fi_job C R [] fun l (_ : Unit) => R.npR l
lemma pU : Sure 3 #_pU fun e (_ _ : Unit) => miss e := by fi_job C R [miss] fun _ _ : Unit => R.npU
lemma pC : Sure 3 #_pC fun e (_ _ : Unit) => mR * miss e := by fi_job C R [miss] fun _ _ : Unit => R.npC
lemma cP : Sure 2 #_cP fun e (p : Lg × Lg) (_ : Unit) => cuts e #cP_ p.2 p.1 := by fi_job C R [] fun (p : Lg × Lg) (_ : Unit) a => R.ncP p.2 a p.1
lemma dd : Sure 4 #_dd fun e (_ _ : Unit) => mR * (Yt (Gv e #q3_) - lc (om e 3) (mU · * η * Yt (Gv e #q2_))) := by fi_job C R [] fun _ _ : Unit => R.ndd
lemma qY : Vecs 2 #_qY fun e l => wt l (onto e (Q T l · * mRᵀ) - Gv e #q_ l) := .beta 2 (by fi_job C R [] fun l (_ _ : Unit) => R.nqY l)
lemma q3Y : Vecs 4 #_q3Y fun e l => wt l (Bo e 3 (Fv e #v2_) l - Gv e #q3_ l) := .beta 4 (by fi_job C R [] fun l (_ _ : Unit) => R.nq3Y l)
lemma v2Y : Vecs 3 #_v2Y fun e l => wt l (Gv e #q2_ l - Fv e #v2_ l) := .beta 3 (by fi_job C R [] fun l (_ _ : Unit) => R.nv2Y l)
lemma cF : Vecs 3 #_cF fun e l => η * (Bo e 2 (Fv e #v_) l - lc (om e 2) fun d => cuts e #cP_ l d) := .beta 3 (by fi_job C R [] fun l (_ _ : Unit) => R.ncF l)
lemma q2Y (u) (h : autoParam ( u = #_q2Y_q ∨ u = #_q2Y_p ) _root_.Nat.toPNat._auto_1) : Vecs 3 u fun e l => wt l (Bo e 2 (Fv e #v_) l - Gv e #q2_ l) :=
  .beta 3 (by obtain rfl | rfl := h <;> fi_job C R [] fun l (_ _ : Unit) => R.nq2Y l) (by obtain rfl | rfl := h <;> kernel_decide)
lemma εY (u) (h : autoParam ( u = #_wY_p ∨ u = #_wY_d ) _root_.Nat.toPNat._auto_1) : Vecs 2 u fun e l => wt l (ε e l) := .beta 2 (by obtain rfl | rfl := h <;> fi_job C R [] fun l (_ _ : Unit) => R.nwY l) (by obtain rfl | rfl := h <;> kernel_decide)
lemma εF (u) (h : autoParam ( u = #_wF_q ∨ u = #_wF_d ) _root_.Nat.toPNat._auto_1) : Vecs 2 u ε :=
  .same (X := fun e l _ => η * ε e l) (.beta 2 (by obtain rfl | rfl := h <;> fi_job C R [] fun l (_ _ : Unit) => R.nwF l) (by obtain rfl | rfl := h <;> kernel_decide)) (by simp [norm_eta])
end Ctx

end
end Fi

end

section -- Co.Tail



namespace Co
open Finset Numerics Sp


noncomputable def s4 (n : ℕ) (f : ℕ → ℕ → ℕ → ℕ → ℝ) : ℝ := ∑ l ∈ range n, ∑ u ∈ range n, ∑ r ∈ range n, ∑ d ∈ range n, f l u r d
lemma sum_lt {n N} (h : n ≤ N) (f : ℕ → ℝ) : ∑ i ∈ range N, (if i < n then f i else 0) = ∑ i ∈ range n, f i := by
  rw [← inter_eq_right.2 (range_mono h), ← sum_ite_mem]; /-> ⊢ (∑ i ∈ range N, if i < n then f i else 0) = ∑ i ∈ range N, if i ∈ range n then f i else 0 -/ simp
lemma s4_cube {n N} (h : n ≤ N) (f) : s4 n f = s4 N fun l u r d => if l < n ∧ u < n ∧ r < n ∧ d < n then f l u r d else 0 := by
  simp only [s4, ite_and, sum_ite_irrel, sum_const_zero, sum_lt h]

variable {t : Net} (w : t.Wf) (o : t.HasO)
include w

/-- The four legs have the same weight. -/
lemma O_legs (p : ℕ → ℝ) : let x := s4 t.N fun l u r d => p l * t.O l u r d ^ 2
    (s4 t.N fun l u r d => p u * t.O l u r d ^ 2) = x ∧ (s4 t.N fun l u r d => p r * t.O l u r d ^ 2) = x ∧ (s4 t.N fun l u r d => p d * t.O l u r d ^ 2) = x := by
  and_intros
  --> ⊢ (s4 t.N fun l u r d => p u * t.O l u r d ^ 2) = s4 t.N fun l u r d => p l * t.O l u r d ^ 2
  on_goal 1 => conv_lhs => enter [2, l, u, r, d]; rw [w.diag]
  on_goal 2 => conv_lhs => enter [2, l, u, r, d]; rw [w.flip]
  on_goal 3 => conv_lhs => enter [2, l, u, r, d]; rw [w.diag, w.flip]
  --> ⊢ (s4 t.N fun l u r d => p u * t.O u l d r ^ 2) = s4 t.N fun l u r d => p l * t.O l u r d ^ 2
  all_goals sum_ac [s4]

include o
theorem O_tail (n) : (s4 t.N fun l u r d => (if n ≤ l then 1 else 0) * t.O l u r d ^ 2) ≤ g_Otail n ^ 2 := by
  let p (l) : ℝ := if o_Dlo ≤ l then 1 else 0
  have a : (s4 t.N fun l u r d => p l * t.O l u r d ^ 2) ≤ _ := o.tail.trans_eq' (by
    --> ⊢ (∑ l ∈ Ico o_Dlo t.N, t.sL fun u => t.sL fun r => t.sL fun d => t.O l u r d ^ 2) = s4 t.N fun l u r d => p l * t.O l u r d ^ 2
    simp only [s4, ← mul_sum]; simp only [p, boole_mul, ← sum_filter]; congr 1; ext; /-> ⊢ a✝ ∈ Ico o_Dlo t.N ↔ a✝ ∈ {a ∈ range t.N | o_Dlo ≤ a} -/ simp [and_comm])
  --> a : (s4 t.N fun l u r d => p l * t.O l u r d ^ 2) ≤ o_tail ^ 2
  obtain ⟨b, c, d⟩ := O_legs w p
  --> b : (s4 t.N fun l u r d => p u * t.O l u r d ^ 2) = s4 t.N fun l u r d => p l * t.O l u r d ^ 2
  --> c : (s4 t.N fun l u r d => p r * t.O l u r d ^ 2) = s4 t.N fun l u r d => p l * t.O l u r d ^ 2
  --> d : (s4 t.N fun l u r d => p d * t.O l u r d ^ 2) = s4 t.N fun l u r d => p l * t.O l u r d ^ 2
  have e := s4_cube o.le fun l u r d => (if n ≤ l then if (l + u + r + d) % 2 = 0 then g_Osq (o_fix l u r d) else 1 else 0 : ℕ) / 1152921504606846976
  --> e : (s4 o_Dlo fun l u r d => ↑(if n ≤ l then if (l + u + r + d) % 2 = 0 then g_Osq (o_fix l u r d) else 1 else 0) / 1152921504606846976) = s4 t.N fun l u r d => if l < o_Dlo ∧ u < o_Dlo ∧ r < o_Dlo ∧ d < o_Dlo then ↑(if n ≤ l then if (l + u + r + d) % 2 = 0 then g_Osq (o_fix l u r d) else 1 else 0) / 1152921504606846976 else 0
  simp only [s4, ← sum_div, ← Nat.cast_sum, sum_ite_irrel, sum_const_zero] at e
  grw [g_Otail, Real.sq_sqrt (by positivity), ← a, ← show _ = (4 : ℝ) * _ from congr($b + $c + $d + s4 t.N fun l u r d => p l * t.O l u r d ^ 2).trans ((by intro; ring : ∀ x : ℝ, x + x + x + x = 4 * x) _)]
  --> ⊢ … ≤ ↑(∑ l ∈ range o_Dlo, if n ≤ l then g_Oleg l else 0) / 1152921504606846976 + ((((s4 t.N fun l u r d => p u * t.O l u r d ^ 2) + s4 t.N fun l u r d => p r * t.O l u r d ^ 2) + s4 t.N fun l u r d => p d * t.O l u r d ^ 2) + s4 t.N fun l u r d => p l * t.O l u r d ^ 2)
  simp only [g_Oleg, e, s4, ← sum_add_distrib]; gcongr with l _ u _ r _ d
  --> l : ℕ;  a✝³ : l ∈ range t.N;  u : ℕ;  a✝² : u ∈ range t.N;  r : ℕ;  a✝¹ : r ∈ range t.N;  d : ℕ
  --> a✝ : d ∈ range t.N
  --> ⊢ … ≤ (if l < o_Dlo ∧ u < o_Dlo ∧ r < o_Dlo ∧ d < o_Dlo then ↑(if n ≤ l then if (l + u + r + d) % 2 = 0 then g_Osq (o_fix l u r d) else 1 else 0) / 1152921504606846976 else 0) + (p u * t.O l u r d ^ 2 + p r * t.O l u r d ^ 2 + p d * t.O l u r d ^ 2 + p l * t.O l u r d ^ 2)
  have := sq_nonneg (t.O l u r d); clear * - this o
  --> this : 0 ≤ t.O l u r d ^ 2
  by_cases h : n ≤ l; swap; /-> h : ¬n ≤ l -/ · simp only [if_neg h, p, zero_mul]; /-> ⊢ 0 ≤ (if … then ↑0 / 1152921504606846976 else 0) + ((if o_Dlo ≤ u then 1 else 0) * t.O l u r d ^ 2 + (if o_Dlo ≤ r then 1 else 0) * t.O l u r d ^ 2 + (if o_Dlo ≤ d then 1 else 0) * t.O l u r d ^ 2 + (if o_Dlo ≤ l then 1 else 0) * t.O l u r d ^ 2) -/ positivity
  --> h : n ≤ l
  simp only [if_pos h]; split <;> rename_i c; swap
  --> c : ¬(l < o_Dlo ∧ u < o_Dlo ∧ r < o_Dlo ∧ d < o_Dlo)  ⊢ 1 * t.O l u r d ^ 2 ≤ 0 + …
  · simp only [p]; /-> ⊢ 1 * t.O l u r d ^ 2 ≤ 0 + ((if o_Dlo ≤ u then 1 else 0) * t.O l u r d ^ 2 + (if o_Dlo ≤ r then 1 else 0) * t.O l u r d ^ 2 + (if o_Dlo ≤ d then 1 else 0) * t.O l u r d ^ 2 + (if o_Dlo ≤ l then 1 else 0) * t.O l u r d ^ 2) -/ split_ifs <;> first | linarith | omega
  --> c : l < o_Dlo ∧ u < o_Dlo ∧ r < o_Dlo ∧ d < o_Dlo
  --> ⊢ 1 * t.O l u r d ^ 2 ≤ ↑(if (l + u + r + d) % 2 = 0 then g_Osq (o_fix l u r d) else 1) / 1152921504606846976 + …
  refine le_add_of_le_of_nonneg ?_ (by unfold p; /-> ⊢ 0 ≤ (if o_Dlo ≤ u then 1 else 0) * t.O l u r d ^ 2 + (if o_Dlo ≤ r then 1 else 0) * t.O l u r d ^ 2 + (if o_Dlo ≤ d then 1 else 0) * t.O l u r d ^ 2 + (if o_Dlo ≤ l then 1 else 0) * t.O l u r d ^ 2 -/ positivity)
  --> ⊢ 1 * t.O l u r d ^ 2 ≤ ↑(if (l + u + r + d) % 2 = 0 then g_Osq (o_fix l u r d) else 1) / 1152921504606846976
  have x := o.fix l c.1 u c.2.1 r c.2.2.1 d c.2.2.2
  --> x : |t.O l u r d - unfix (o_fix l u r d)| ≤ 1 / 2 ^ 36
  rw [ite_eq_left_iff.2 fun h => by rw [o.odd l c.1 u c.2.1 r c.2.2.1 d c.2.2.2 (by omega)]; rfl, g_Osq, g_sq]
  --> ⊢ 1 * t.O l u r d ^ 2 ≤ ↑(((o_fix l u r d - 70368744177664 + (70368744177664 - o_fix l u r d) + 16) / 1024 + 1) * ((o_fix l u r d - 70368744177664 + (70368744177664 - o_fix l u r d) + 16) / 1024 + 1)) / 1152921504606846976
  generalize o_fix l u r d = y at x; generalize e : _ / 1024 + 1 = z
  --> y : ℕ;  x : |t.O l u r d - unfix y| ≤ 1 / 2 ^ 36;  z : ℕ
  --> e : (y - 70368744177664 + (70368744177664 - y) + 16) / 1024 + 1 = z
  --> ⊢ 1 * t.O l u r d ^ 2 ≤ ↑(z * z) / 1152921504606846976
  have : |(y - 2 ^ 46 : ℤ)| + 16 ≤ 1024 * z := by rw [← le_sub_iff_add_le, abs_le]; /-> ⊢ -(1024 * ↑z - 16) ≤ ↑y - 2 ^ 46 ∧ ↑y - 2 ^ 46 ≤ 1024 * ↑z - 16 -/ omega
  rify at this; rw [← le_sub_iff_add_le] at this; simp only [unfix, abs_le] at x this
  --> x : -(1 / 2 ^ 36) ≤ t.O l u r d - (↑y - 2 ^ 46) / 2 ^ 40 ∧ t.O l u r d - (↑y - 2 ^ 46) / 2 ^ 40 ≤ 1 / 2 ^ 36
  --> this : -(1024 * ↑z - 16) ≤ ↑y - 2 ^ 46 ∧ ↑y - 2 ^ 46 ≤ 1024 * ↑z - 16
  grw [sq_le_sq' (b := (z / 2 ^ 30 : ℝ)) (by linarith) (by linarith)]; push_cast; /-> ⊢ 1 * (↑z / 2 ^ 30) ^ 2 ≤ ↑z * ↑z / 1152921504606846976 -/ linarith

end Co

end

section -- Co.Prod



/-! The macros of num/gprod.py. -/
namespace Co
noncomputable section
open Finset Numerics Sp Nu


/-- `z` is the dot product of `A` and `B`. -/
def Dots (z : ℕ) (A B : ℕ → ℕ → ℕ) (v w : ℕ) : Prop := ∀ ⦃F G : Fin v → Fin w → ℝ⦄ ⦃d e⦄, 0 ≤ d → 0 ≤ e → (∀ x y, |n_val (A (Fin.val x) (Fin.val y)) - F x y| ≤ d) →
  (∀ x y, |n_val (B (Fin.val x) (Fin.val y)) - G x y| ≤ e) → |n_val z - ∑ x, ∑ y, F x y * G x y| ≤ g_up (v * w) (d + e)

lemma up_nonneg {w e} (h : 0 ≤ e) : 0 ≤ g_up w e := by unfold g_up; /-> ⊢ 0 ≤ 1e-11 + 2 * (√↑w * e) + (√↑w * e) ^ 2 -/ positivity
lemma Dots.exact {z A B v w} (h : Dots z A B v w) : |n_val z - ∑ x : Fin v, ∑ y : Fin w, n_val (A x y) * n_val (B x y)| ≤ 1e-11 :=
  (h le_rfl le_rfl (by simp) (by simp)).trans (by simp [g_up])
def extra (t x : ℕ) := g_extra t (g_limbs (g_biased x) 0)
lemma biased {x} (h : extra 3 x < 2 ^ 50) : ∃ H L : ℕ, H < 2 ^ 31 ∧ L < 2 ^ 24 ∧ g_limbs (g_biased x) 0 = Kn.pack H L ∧ g_limbs (g_biased x) 1 = Kn.pack 0 H ∧
    Kn.pack H L % 68719476736 = H ∧ Kn.pack H L / 68719476736 = L ∧ int x = (H - 2 ^ 25) * 2 ^ 24 + (L - 2 ^ 23) := by
  have e : g_biased x = _ := g_biased.eq_1 x; have i := (int_eq x).1; rw [extra] at h; generalize g_biased x = u at *
  --> i : int x = ↑(x / 2) - 2 * ↑(x / 2 * (x % 2));  u : ℕ;  h : g_extra 3 (g_limbs u 0) < 2 ^ 50
  --> e : u = 562949961809920 + min (x / 2) 562949953421312 - 2 * (min (x / 2) 562949953421312 * (x % 2))
  --> ⊢ ∃ H L, H < 2 ^ 31 ∧ L < 2 ^ 24 ∧ g_limbs u 0 = Kn.pack H L ∧ g_limbs u 1 = Kn.pack 0 H ∧ …
  simp only [g_extra, g_limbs, k_pack, Nat.reduceEqDiff, reduceIte, pow_add 2 25 25, Nat.mul_self_lt_mul_self_iff] at h
  --> h : (u / 16777216 + 68719476736 * (u % 16777216)) % 68719476736 - 33554432 + (33554432 - (u / 16777216 + 68719476736 * (u % 16777216)) % 68719476736) + 1 < 2 ^ 25
  refine ⟨_, _, ?_, ?_, rfl, rfl, ?_⟩ <;> rcases x.mod_two_eq_zero_or_one with p | p <;> simp only [p, Kn.pack] at e i ⊢ <;> omega
lemma crossed {x y} (hx : extra 3 x < 2 ^ 50) (hy : extra 3 y < 2 ^ 50) : n_val x ^ 2 ≤ extra 3 x / 2 ^ 48 ∧
    |Kn.cross (g_limbs (g_biased x) 0 + g_limbs (g_biased y) 1) + 2 ^ 50 - extra 0 x - extra 2 y +
      (Kn.cross (g_limbs (g_biased x) 0 + g_limbs (g_biased y) 0) + 2 ^ 49 - extra 1 x - extra 1 y) / 2 ^ 24 - 2 ^ 48 * (n_val x * n_val y)| ≤ 1 / 4 := by
  obtain ⟨H, L, _, l, e⟩ := biased hx; obtain ⟨H', L', _, l', e'⟩ := biased hy; clear hx hy
  --> H L : ℕ;  left✝¹ : H < 2 ^ 31;  l : L < 2 ^ 24
  --> e : g_limbs (g_biased x) 0 = Kn.pack H L ∧ g_limbs (g_biased x) 1 = Kn.pack 0 H ∧ Kn.pack H L % 68719476736 = H ∧ Kn.pack H L / 68719476736 = L ∧ int x = (↑H - 2 ^ 25) * 2 ^ 24 + (↑L - 2 ^ 23)
  --> H' L' : ℕ;  left✝ : H' < 2 ^ 31;  l' : L' < 2 ^ 24
  --> e' : g_limbs (g_biased y) 0 = Kn.pack H' L' ∧ g_limbs (g_biased y) 1 = Kn.pack 0 H' ∧ Kn.pack H' L' % 68719476736 = H' ∧ Kn.pack H' L' / 68719476736 = L' ∧ int y = (↑H' - 2 ^ 25) * 2 ^ 24 + (↑L' - 2 ^ 23)
  simp only [extra, g_extra, val_eq, e, e', Nat.reduceEqDiff, reduceIte]; clear e e'; rw [Kn.cross_pack (by omega), Kn.cross_pack (by omega)]
  generalize hd : H - 33554432 + _ + 1 = d
  --> d : ℕ;  hd : H - 33554432 + (33554432 - H) + 1 = d
  --> ⊢ (↑((↑H - 2 ^ 25) * 2 ^ 24 + (↑L - 2 ^ 23)) / 2 ^ 48) ^ 2 ≤ ↑(d * d) / 2 ^ 48 ∧ |↑((L + H') * (H + 0)) + 2 ^ 50 - ↑(H * (L + 33554432)) - ↑(33554432 * H') + (↑((L + L') * (H + H')) + 2 ^ 49 - ↑(H * (L + 8388608) + 33554432 * L) - ↑(H' * (L' + 8388608) + 33554432 * L')) / 2 ^ 24 - 2 ^ 48 * (↑((↑H - 2 ^ 25) * 2 ^ 24 + (↑L - 2 ^ 23)) / 2 ^ 48 * (↑((↑H' - 2 ^ 25) * 2 ^ 24 + (↑L' - 2 ^ 23)) / 2 ^ 48))| ≤ 1 / 4
  have a : ((H - 2 ^ 25) * 2 ^ 24 + (L - 2 ^ 23) : ℤ) ^ 2 ≤ (2 ^ 24 * d) ^ 2 := sq_le_sq' (by omega) (by omega)
  have b : |(L - 2 ^ 23) * (L' - 2 ^ 23 : ℤ)| ≤ 2 ^ 23 * 2 ^ 23 := by rw [abs_mul]; /-> ⊢ |↑L - 2 ^ 23| * |↑L' - 2 ^ 23| ≤ 2 ^ 23 * 2 ^ 23 -/ gcongr <;> rw [abs_le] <;> omega
  rify at a b; rw [abs_le] at b ⊢; push_cast; /-> b : -(2 ^ 23 * 2 ^ 23) ≤ (↑L - 2 ^ 23) * (↑L' - 2 ^ 23) ∧ (↑L - 2 ^ 23) * (↑L' - 2 ^ 23) ≤ 2 ^ 23 * 2 ^ 23  ⊢ (long) -/ and_intros <;> linarith only [a, b]
lemma sum_skip {f : ℕ → ℝ} {m p} (h : ∀ y < m, f (2 * y + (p + 1) % 2) = 0) : ∑ y ∈ range m, f (2 * y + p % 2) = ∑ x ∈ range (2 * m), f x := by
  rw [Kn.sum_pairs]; congr! 1 with y l; have := h y (mem_range.1 l); rw [Nat.add_mod] at this; /-> y : ℕ;  l : y ∈ range m;  this : f (2 * y + (p % 2 + 1 % 2) % 2) = 0  ⊢ f (2 * y + p % 2) = f (2 * y) + f (2 * y + 1) -/ rcases p.mod_two_eq_zero_or_one with e | e <;> simpa [e] using this

variable {A P W : ℕ → ℕ → ℕ → ℕ → ℕ} {n nB k m v w i a j b : ℕ} {par : ℕ → ℕ}

open g_prods in
theorem prods {par} (ok : bad A par n nB k v w = 0) (h : autoParam ( i < n ∧ a < k ∧ j < nB ∧ b < k ) _root_.Nat.dfold._auto_1) : Dots (out A par n nB k v w i a j b) (A i a) (A j b) v w := by
  simp only [bad, g_prods.R, Nat.reduceEqDiff, reduceIte, Nat.add_eq_zero_iff, sum_eq_zero_iff, mem_range, out, h, true_and, both, win, Kn.win_eq] at ok ⊢
  --> ok : ((∀ i < n * k, (∑ x ∈ range (4 * ((v * (w / 2 * 2 + 1) + 7) / 8)), g_extra 3 (P A par n k v w (i * (4 * ((v * (w / 2 * 2 + 1) + 7) / 8)) + x))) / 1125899906842624 = 0 ∧ ∀ i_1 < 4 * ((v * (w / 2 * 2 + 1) + 7) / 8), T A par k v w i i_1 1 / 2 = 0) ∧ (v * (w / 2 * 2 + 1) + 7) / 8 / 2500 = 0) ∧ nB - n = 0
  --> ⊢ (long)
  generalize hs : w / 2 * 2 + 1 = s at ok ⊢; generalize hm : (v * s + 7) / 8 = m at ok ⊢
  --> s : ℕ;  hs : w / 2 * 2 + 1 = s;  m : ℕ;  hm : (v * s + 7) / 8 = m
  --> ok : ((∀ i < n * k, (∑ x ∈ range (4 * m), g_extra 3 (P A par n k v w (i * (4 * m) + x))) / 1125899906842624 = 0 ∧ ∀ i_1 < 4 * m, T A par k v w i i_1 1 / 2 = 0) ∧ m / 2500 = 0) ∧ nB - n = 0
  --> ⊢ (long)
  obtain ⟨hi, ha, hj, hb⟩ := h; obtain ⟨⟨ok, lm⟩, _⟩ := ok; replace hj : j < n := by omega
  --> hi : i < n;  ha : a < k;  hb : b < k;  right✝ : nB - n = 0;  ok : ∀ i < n * k, …;  lm : m / 2500 = 0
  --> ⊢ (long)
  have lt {i a} (h : i < n) (g : a < k) : i * k + a < n * k := by nlinarith only [h, g]
  have P1 (c) {r y} (h : r < n * k) (g : y ∈ range (4 * m)) : g_prods.P A par n k v w ((c * (n * k) + r) * (4 * m) + y) = g_limbs (g_biased (T A par k v w r y 0)) c := by
    simp only [g_prods.P, hs, hm, pos_eq h, pos_eq (mem_range.1 g)]
  have P0 := @P1 0; simp only [zero_mul, zero_add] at P0
  --> P0 : ∀ {r y : ℕ}, r < n * k → y ∈ range (4 * m) → P A par n k v w (r * (4 * m) + y) = g_limbs (g_biased (T A par k v w r y 0)) 0
  --> ⊢ (long)
  have lp := lt hi ha; have lq := lt hj hb; obtain ⟨na, za⟩ := ok _ lp; obtain ⟨nb, zb⟩ := ok _ lq; clear ok lt
  --> lp : i * k + a < n * k;  lq : j * k + b < n * k
  --> na : (∑ x ∈ range (4 * m), g_extra 3 (P A par n k v w ((i * k + a) * (4 * m) + x))) / 1125899906842624 = 0
  --> za : ∀ i_1 < 4 * m, T A par k v w (i * k + a) i_1 1 / 2 = 0
  --> nb : (∑ x ∈ range (4 * m), g_extra 3 (P A par n k v w ((j * k + b) * (4 * m) + x))) / 1125899906842624 = 0
  --> zb : ∀ i < 4 * m, T A par k v w (j * k + b) i 1 / 2 = 0  ⊢ (long)
  simp +contextual only [P0 lp, P0 lq, P1 1 lq, ← extra.eq_1] at na nb ⊢; clear P0 P1 lp lq
  --> na : (∑ x ∈ range (4 * m), extra 3 (T A par k v w (i * k + a) x 0)) / 1125899906842624 = 0
  --> nb : (∑ x ∈ range (4 * m), extra 3 (T A par k v w (j * k + b) x 0)) / 1125899906842624 = 0  ⊢ (long)
  let E (i a x) := n_val (if x < v * s ∧ x % s < w then A i a (x / s) (x % s) else 0)
  have TE {a} (h : a < k) (i y c) : n_val (T A par k v w (i * k + a) y c) = E i a (2 * y + (par i a + c) % 2) := by simp only [T, hs, pos_eq h, E]
  have z {i a} (h : a < k) (g : ∀ y < 4 * m, T A par k v w (i * k + a) y 1 / 2 = 0) (y) (l : y < 4 * m) : E i a (2 * y + (par i a + 1) % 2) = 0 := by simp [← TE h, n_val, g y l]
  replace za := z ha za; replace zb := z hb zb
  --> za : ∀ y < 4 * m, E i a (2 * y + (par i a + 1) % 2) = 0
  --> zb : ∀ y < 4 * m, E j b (2 * y + (par j b + 1) % 2) = 0  ⊢ (long)
  have un {i a} (z : ∀ y < 4 * m, E i a (2 * y + (par i a + 1) % 2) = 0) (j b) : ∑ y ∈ range (4 * m), E i a (2 * y + par i a % 2) * E j b (2 * y + par i a % 2) =
      ∑ x : Fin v × Fin w, n_val (A i a x.1 x.2) * n_val (A j b x.1 x.2) := by
    rw [sum_skip (f := fun x => E i a x * E j b x) fun y l => by simp [z y l], ← sum_subset (range_mono (by omega : v * s ≤ _)) fun x _ h => by simp [E, mt mem_range.2 h, val_zero],
      sum_range, ← finProdFinEquiv.sum_comp, Fintype.sum_prod_type, Fintype.sum_prod_type]; congr! 1 with x
    --> ha : a✝¹ < k
    --> na : (∑ x ∈ range (4 * m), extra 3 (T A par k v w (i✝ * k + a✝¹) x 0)) / 1125899906842624 = 0
    --> za : ∀ y < 4 * m, E i✝ a✝¹ (2 * y + (par i✝ a✝¹ + 1) % 2) = 0;  x : Fin v;  a✝ : x ∈ univ
    --> ⊢ ∑ y, E i a ↑(finProdFinEquiv (x, y)) * E j b ↑(finProdFinEquiv (x, y)) = ∑ y, n_val (A i a ↑(x, y).1 ↑(x, y).2) * n_val (A j b ↑(x, y).1 ↑(x, y).2)
    rw [← sum_range fun y => n_val (A i a x y) * n_val (A j b x y), ← inter_eq_right.2 (range_mono (by omega : w ≤ s)), ← sum_ite_mem, sum_range]; congr! 1 with y
    --> ha : a✝² < k
    --> na : (∑ x ∈ range (4 * m), extra 3 (T A par k v w (i✝ * k + a✝²) x 0)) / 1125899906842624 = 0
    --> za : ∀ y < 4 * m, E i✝ a✝² (2 * y + (par i✝ a✝² + 1) % 2) = 0;  y : Fin s;  a✝ : y ∈ univ
    --> ⊢ … = if ↑y ∈ range w then n_val (A i a ↑x ↑y) * n_val (A j b ↑x ↑y) else 0
    simp only [E, Fin.is_lt, true_and]; simp only [finProdFinEquiv_apply_val, add_comm y.1, mul_comm s, pos_eq y.2, mem_range]; /-> ⊢ n_val (if ↑y < w then A i a ↑x ↑y else 0) * n_val (if ↑y < w then A j b ↑x ↑y else 0) = if ↑y < w then … else 0 -/ split <;> simp [val_zero]
  have lt {f : ℕ → ℕ} (h : (∑ y ∈ range (4 * m), extra 3 (f y)) / 1125899906842624 = 0) := Nat.lt_of_div_eq_zero (by simp) h
  --> lt : ∀ {f : ℕ → ℕ}, (∑ y ∈ range (4 * m), extra 3 (f y)) / 1125899906842624 = 0 → ∑ y ∈ range (4 * m), extra 3 (f y) < 1125899906842624
  --> ⊢ (long)
  have one {f : ℕ → ℕ} {y} (h) (l : y ∈ range (4 * m)) : extra 3 (f y) < 2 ^ 50 := (lt h).trans_le' (single_le_sum (f := (extra 3 <| f ·)) (by simp) l)
  have nm {f : ℕ → ℕ} (h : (∑ y ∈ range (4 * m), extra 3 (f y)) / 1125899906842624 = 0) : ∑ y ∈ range (4 * m), n_val (f y) * n_val (f y) ≤ 2 ^ 2 := by
    grw [sum_le_sum fun _ l => (sq _).ge.trans (crossed (one h l) (one h l)).1, ← sum_div, ← Nat.cast_sum, lt h]; /-> ⊢ ↑1125899906842624 / 2 ^ 48 ≤ 2 ^ 2 -/ norm_num
  generalize hz : ite (par i a % 2 = _) _ 0 = z
  --> z : ℕ  ⊢ Dots z (A i a) (A j b) v w
  have e : |n_val z - ∑ x : Fin v × Fin w, n_val (A i a x.1 x.2) * n_val (A j b x.1 x.2)| ≤ 1e-11 := by
    rw [← un za]; subst hz; split_ifs with p; swap
    --> z : ∀ {i a : ℕ}, a < k → (∀ y < 4 * m, T A par k v w (i * k + a) y 1 / 2 = 0) → ∀ y < 4 * m, E i a (2 * y + (par i a + 1) % 2) = 0
    --> p : ¬par i a % 2 = par j b % 2
    --> ⊢ |n_val 0 - ∑ y ∈ range (4 * m), E i a (2 * y + par i a % 2) * E j b (2 * y + par i a % 2)| ≤ 1e-11
    · rw [sum_eq_zero fun y l => by rw [show par i a % 2 = (par j b + 1) % 2 by omega, zb y (mem_range.1 l), mul_zero], val_zero]; /-> ⊢ |0 - 0| ≤ 1e-11 -/ norm_num
    --> z : ∀ {i a : ℕ}, a < k → (∀ y < 4 * m, T A par k v w (i * k + a) y 1 / 2 = 0) → ∀ y < 4 * m, E i a (2 * y + (par i a + 1) % 2) = 0
    --> p : par i a % 2 = par j b % 2  ⊢ (long)
    have e := (abs_sum_le_sum_abs ..).trans (sum_le_sum fun _ l => (crossed (one na l) (one nb l)).2)
    have fl (a x b y : ℕ) {r : ℝ} (h : |a - b + (x - y) / 2 ^ 24 - 2 ^ 48 * r| ≤ (m : ℝ)) : |n_val (n_mk (a + x / 16777216) (b + y / 16777216)) - r| ≤ 1e-11 := by
      have this (x) : x / 16777216 * 2 ^ 24 ≤ x ∧ x ≤ (x / 16777216 + 1) * 2 ^ 24 ∧ m ≤ 2500 := by clear * - lm; omega
      simp only [← Nat.cast_le (α := ℝ)] at this; rw [val_mk]; rw [abs_le] at h ⊢; push_cast at this ⊢; /-> h : -↑m ≤ ↑a - ↑b + (↑x - ↑y) / 2 ^ 24 - 2 ^ 48 * r ∧ ↑a - ↑b + (↑x - ↑y) / 2 ^ 24 - 2 ^ 48 * r ≤ ↑m;  this : ∀ (x : ℕ), ↑(x / 16777216) * 16777216 ≤ ↑x ∧ ↑x ≤ (↑(x / 16777216) + 1) * 16777216 ∧ ↑m ≤ 2500  ⊢ -1e-11 ≤ (↑a + ↑(x / 16777216) - (↑b + ↑(y / 16777216))) / 2 ^ 48 - r ∧ (↑a + ↑(x / 16777216) - (↑b + ↑(y / 16777216))) / 2 ^ 48 - r ≤ 1e-11 -/ constructor <;> linarith only [h, this x, this y]
    simp only [sum_add_distrib, sum_sub_distrib, ← sum_div, ← mul_sum, TE ha, TE hb, add_zero, ← p, sum_const, card_range, nsmul_eq_mul] at e
    exact fl _ _ _ _ ((e.trans_eq (by simp)).trans_eq' (congrArg _ (by push_cast; ring)))
  replace na := nm na; replace nb := nm nb; simp only [TE ha, TE hb, add_zero, un za, un zb] at na nb; simp only [← sq, ← Real.sqrt_le_left zero_le_two] at na nb
  --> na : √(∑ x, n_val (A i a ↑x.1 ↑x.2) ^ 2) ≤ 2;  nb : √(∑ x, n_val (A j b ↑x.1 ↑x.2) ^ 2) ≤ 2
  clear * - na nb e; intro F G d d' d0 d1 hF hG
  --> F G : Fin v → Fin w → ℝ;  d d' : ℝ;  d0 : 0 ≤ d;  d1 : 0 ≤ d'
  --> hF : ∀ (x : Fin v) (y : Fin w), |n_val (A i a ↑x ↑y) - F x y| ≤ d
  --> hG : ∀ (x : Fin v) (y : Fin w), |n_val (A j b ↑x ↑y) - G x y| ≤ d'
  --> ⊢ |n_val z - ∑ x, ∑ y, F x y * G x y| ≤ g_up (v * w) (d + d')
  have nF := near_of fun p : _ × _ => hF p.1 p.2; have nG := near_of fun p : _ × _ => hG p.1 p.2
  --> nF : Near (fun p => n_val (A i a ↑p.1 ↑p.2)) (fun p => F p.1 p.2) (√↑(Fintype.card (Fin v × Fin w)) * d)
  --> nG : Near (fun p => n_val (A j b ↑p.1 ↑p.2)) (fun p => G p.1 p.2) (√↑(Fintype.card (Fin v × Fin w)) * d')
  have e1 := nF.dot nb; have e2 := nG.dot (nF.symm.norm.trans (add_le_add_left na _))
  --> e1 : |((fun i => n_val (A j b ↑i.1 ↑i.2)) ⬝ᵥ fun p => n_val (A i a ↑p.1 ↑p.2)) - (fun i => n_val (A j b ↑i.1 ↑i.2)) ⬝ᵥ fun p => F p.1 p.2| ≤ 2 * (√↑(Fintype.card (Fin v × Fin w)) * d)
  --> e2 : |((fun p => F p.1 p.2) ⬝ᵥ fun p => n_val (A j b ↑p.1 ↑p.2)) - (fun p => F p.1 p.2) ⬝ᵥ fun p => G p.1 p.2| ≤ (2 + √↑(Fintype.card (Fin v × Fin w)) * d) * (√↑(Fintype.card (Fin v × Fin w)) * d')
  simp only [g_up, dotProduct, Fintype.sum_prod_type, Fintype.card_prod, Fintype.card_fin, abs_le, mul_comm (n_val (A j ..))] at e e1 e2 ⊢
  --> e : -1e-11 ≤ n_val z - ∑ x, ∑ x_1, n_val (A i a ↑x ↑x_1) * n_val (A j b ↑x ↑x_1) ∧ n_val z - ∑ x, ∑ x_1, n_val (A i a ↑x ↑x_1) * n_val (A j b ↑x ↑x_1) ≤ 1e-11
  --> e1 : -(2 * (√↑(v * w) * d)) ≤ ∑ x, ∑ x_1, n_val (A i a ↑x ↑x_1) * n_val (A j b ↑x ↑x_1) - ∑ x, ∑ x_1, F x x_1 * n_val (A j b ↑x ↑x_1) ∧ ∑ x, ∑ x_1, n_val (A i a ↑x ↑x_1) * n_val (A j b ↑x ↑x_1) - ∑ x, ∑ x_1, F x x_1 * n_val (A j b ↑x ↑x_1) ≤ 2 * (√↑(v * w) * d)
  --> e2 : -((2 + √↑(v * w) * d) * (√↑(v * w) * d')) ≤ ∑ x, ∑ x_1, F x x_1 * n_val (A j b ↑x ↑x_1) - ∑ x, ∑ x_1, F x x_1 * G x x_1 ∧ ∑ x, ∑ x_1, F x x_1 * n_val (A j b ↑x ↑x_1) - ∑ x, ∑ x_1, F x x_1 * G x x_1 ≤ (2 + √↑(v * w) * d) * (√↑(v * w) * d')
  --> ⊢ -(1e-11 + 2 * (√↑(v * w) * (d + d')) + (√↑(v * w) * (d + d')) ^ 2) ≤ n_val z - ∑ x, ∑ y, F x y * G x y ∧ n_val z - ∑ x, ∑ y, F x y * G x y ≤ 1e-11 + 2 * (√↑(v * w) * (d + d')) + (√↑(v * w) * (d + d')) ^ 2
  have : 0 ≤ √(v * w : ℕ) ^ 2 * (d ^ 2 + d * d' + d' ^ 2) := by positivity
  constructor <;> linarith only [e, e1, e2, this]

theorem times {A B e} (ok : g_times.bad A B par n m k = 0) (le : k ≤ m) {G : Matrix (Fin k) (Fin k) ℝ} (e0 : 0 ≤ e) (h : ∀ i b : Fin k, |n_val (B i b) - G i b| ≤ e)
    (hi : i < n) (ha : a < m) (b : Fin k) : |n_val (g_times.out A B par n m k i a b) - ∑ x : Fin k, n_val (A i a x) * G x b| ≤ g_up k e := by
  simpa [g_times.out, g_times.dot] using prods (i := i + 1) (a := a) (j := 0) (b := b) ok (F := fun x _ => n_val (A i a x)) (G := fun x _ => G x b) (by omega) le_rfl e0 (by simp) (by simp [h])
lemma times_out {A B} (h : n ≤ i ∨ m ≤ a) : g_times.out A B par n m k i a b = 0 := if_neg (by omega)
theorem join (ok : g_join.bad P W par m k n w = 0) (h : i < m ∧ j < m ∧ a < k ∧ b < k) : Dots (g_join.out P W par m k n w i j a b) (P · i · j) (W · a · b) n w := by
  simpa [h, g_join.out, g_join.dot] using prods (i := k + i) (a := j) (j := a) (b := b) ok

variable {O : ℕ → ℕ → ℕ → ℕ → ℕ → ℕ → ℕ} {neg neg2 : ℕ → ℕ} {q : ℕ → ℕ → ℕ} {e : ℝ} (ok : g_layer.bad O W neg neg2 q nB m k n w = 0) (e0 : 0 ≤ e)
  {F G : Fin n → Fin w → ℝ} (hG : ∀ u v, |n_val (W (Fin.val u) a (Fin.val v) b) - G u v| ≤ 1e-11)
include ok e0 hG

theorem layer0 (hF : ∀ u v, |n_val (W (Fin.val u) i (Fin.val v) j) - F u v| ≤ 1e-11) (h : i < k ∧ j < k ∧ a < k ∧ b < k) :
    |n_val (g_layer.out O W neg neg2 q nB m k n w i j a b) - ∑ u : Fin n, ∑ v : Fin w, sg (neg u) * (sg (neg2 v) * F u v) * G u v| ≤ g_up (n * w) (g_up (n * w) (e + 1e-11) + 1e-11) := by
  refine join (Nat.add_eq_zero_iff.1 ok).2 (by omega) (up_nonneg (by positivity)) (by positivity) (fun u v => ?_) hG
  --> u : Fin n;  v : Fin w
  --> ⊢ |n_val ((fun x1 x2 => g_layer.half O W neg neg2 q m k n w x1 i x2 j) ↑u ↑v) - …| ≤ g_up (n * w) (e + 1e-11)
  simp only [g_layer.half, h, and_self, if_true, val_flip, ← mul_sub, abs_mul, sg, apply_ite abs, abs_neg, abs_one, ite_self, one_mul]
  --> ⊢ |n_val (W (↑u) i (↑v) j) - F u v| ≤ g_up (n * w) (e + 1e-11)
  grw [hF, g_up, add_assoc]; simp only [le_add_iff_nonneg_right]; /-> ⊢ 0 ≤ 2 * (√↑(n * w) * (e + 1e-11)) + (√↑(n * w) * (e + 1e-11)) ^ 2 -/ positivity
theorem layer1 {H : Fin n → Fin w → Fin n → Fin w → ℝ} (hO : ∀ d e' u v, |n_val (O (q i 0) (Fin.val u) (Fin.val d) (q j 0) (Fin.val v) (Fin.val e')) - H d e' u v| ≤ e)
    (hF : ∀ u v, |n_val (W (Fin.val u) (q i 1) (Fin.val v) (q j 1)) - F u v| ≤ 1e-11)
    (h : i < nB ∧ j < nB ∧ a < k ∧ b < k ∧ w ≤ n ∧ q i 0 < m ∧ q j 0 < m ∧ q i 1 < k ∧ q j 1 < k ∧ (w ≤ 1 ∨ j ≤ i)) :
    |n_val (g_layer.out O W neg neg2 q nB m k n w (k + i) (k + j) a b) - ∑ d, ∑ e, (∑ u, ∑ v, H d e u v * F u v) * G d e| ≤ g_up (n * w) (g_up (n * w) (e + 1e-11) + 1e-11) := by
  obtain ⟨o1, o2⟩ := Nat.add_eq_zero_iff.1 ok
  --> o1 : g_layer.b1 O W m k n w = 0;  o2 : g_layer.b2 O W neg neg2 q nB m k n w = 0
  refine join o2 (by omega) (up_nonneg (by positivity)) (by positivity) (fun u v => ?_) hG
  --> u : Fin n;  v : Fin w
  --> ⊢ |n_val ((fun x1 x2 => g_layer.half O W neg neg2 q m k n w x1 (k + i) x2 (k + j)) ↑u ↑v) - ∑ u_1, ∑ v_1, H u v u_1 v_1 * F u_1 v_1| ≤ g_up (n * w) (e + 1e-11)
  have l : v < n := by omega
  simp (disch := omega) only [g_layer.half, if_neg, Nat.add_sub_cancel_left]
  --> ⊢ |n_val (g_layer.P O W m k n w (q i 0 * n + ↑u) (q j 0 * n + ↑v) (q i 1) (q j 1)) - …| ≤ g_up (n * w) (e + 1e-11)
  exact join o1 ⟨by nlinarith only [u.2, h.2.2.2.2.2.1], by nlinarith only [l, h.2.2.2.2.2.2.1], by omega⟩ e0 (by positivity) (by simpa only [pos_eq u.2, pos_eq l, if_pos v.2] using hO u v) hF

end
end Co

end

section -- Co.Schur

/-! From a `psd` check on a list of states, and a crude bound off the list, to a bound on all vectors. -/
namespace Co
noncomputable section
open Finset Matrix Numerics Sp Nu
open scoped Kronecker Matrix.Norms.Frobenius
variable {ι κ σ : Type} [Fintype ι] [Fintype κ] [Fintype σ] {A B : Matrix κ ι ℝ} {a c d e k z ε ν μ : ℝ} {m : ℕ}

macro "l2_pos" : tactic => `(tactic| ((try unfold l2); positivity))
lemma op_norm (h : ‖A‖ ≤ c) : Op A c := op_fro ((norm_nonneg _).trans h) (by grw [← norm2, h])
lemma Op.eq (h : Op A c) (e : B = A) (g : autoParam ( c ≤ d ) _root_.GradedMonoid.GMonoid.gnpow_zero'._autoParam) : Op B d := e ▸ h.mono g
lemma Op.near (h : Op (A - B) c) (x) : Near (A *ᵥ x) (B *ᵥ x) (c * l2 x) := by rw [Near, ← sub_mulVec]; /-> ⊢ l2 ((A - B) *ᵥ x) ≤ c * l2 x -/ exact h.2 x
lemma Op.symm (h : Op (A - B) c) : Op (B - A) c := ⟨h.1, fun x => sub_mulVec B A x ▸ (h.near x).symm⟩
lemma Op.fro (h : Op A c) (X : Matrix ι σ ℝ) : ‖A * X‖ ≤ c * ‖X‖ := le_of_sq_le_sq (hb := by have := h.1; positivity) <| by
  --> ⊢ ‖A * X‖ ^ 2 ≤ (c * ‖X‖) ^ 2
  rw [mul_pow, norm2, norm2, sum_comm, sum_comm (f := (X · · ^ 2)), Finset.mul_sum]; /-> ⊢ ∑ y, ∑ x, (A * X) x y ^ 2 ≤ ∑ i, c ^ 2 * ∑ x, X x i ^ 2 -/ exact sum_le_sum fun _ _ => h.sq _
lemma l2_iso [DecidableEq ι] (h : Aᵀ * A = 1) (x) : l2 (A *ᵥ x) = l2 x := by
  rw [← sq_eq_sq₀ (l2_nonneg _) (l2_nonneg _), ← l2_dot, ← dot_T, mulVec_mulVec, h, one_mulVec, l2_dot]
lemma op_iso [DecidableEq ι] (h : Aᵀ * A = 1) : Op A 1 := by simp [Op, l2_iso h]
lemma norm_max (h : ∀ i j, |A i j| ≤ e) (h0 : 0 ≤ e) (n : ℕ) (l : Fintype.card κ * Fintype.card ι ≤ n * n) : ‖A‖ ≤ n * e := by
  grw [norm_l2, l2_abs_le fun _ => h _ _, l2_const h0, Fintype.card_prod, l]; /-> ⊢ √↑(n * n) * e ≤ ↑n * e -/ simp
lemma psd_use {f : ℕ → ℝ} {M} (h : psd m M) (B : Matrix (Fin m) (Fin m) ℝ) (e0 : 0 ≤ e) (g : ∀ i j : Fin m, |M i j - (if i.1 = j then f i else 0) + B i j| ≤ e) (x) :
    x ⬝ᵥ B *ᵥ x ≤ ∑ i : Fin m, (f i + m * e) * x i ^ 2 := by
  have := le_of_abs_le <| ((op_norm (A := of (fun i j : Fin m => M i j) - (diagonal (fun i : Fin m => f i) - B))
    (norm_max (by simpa [diagonal, Fin.val_inj, sub_add] using g) e0 m (by simp))).near x).dot (v := x) le_rfl
  --> this : x ⬝ᵥ (of fun i j => M ↑i ↑j) *ᵥ x - x ⬝ᵥ ((diagonal fun i => f ↑i) - B) *ᵥ x ≤ l2 x * (↑m * e * l2 x)
  obtain ⟨x, rfl⟩ := Fin.val_injective.surjective_comp_right x
  --> x : ℕ → ℝ
  --> this : (fun g => g ∘ Fin.val) x ⬝ᵥ (of fun i j => M ↑i ↑j) *ᵥ (fun g => g ∘ Fin.val) x - (fun g => g ∘ Fin.val) x ⬝ᵥ ((diagonal fun i => f ↑i) - B) *ᵥ (fun g => g ∘ Fin.val) x ≤ l2 ((fun g => g ∘ Fin.val) x) * (↑m * e * l2 ((fun g => g ∘ Fin.val) x))
  --> ⊢ (fun g => g ∘ Fin.val) x ⬝ᵥ B *ᵥ (fun g => g ∘ Fin.val) x ≤ ∑ i, (f ↑i + ↑m * e) * (fun g => g ∘ Fin.val) x i ^ 2
  have p := (h x).trans_eq (show _ = x ∘ Fin.val ⬝ᵥ of (fun i j : Fin m => M i j) *ᵥ x ∘ Fin.val by sum_ac [sum_range, Function.comp])
  --> p : 0 ≤ x ∘ Fin.val ⬝ᵥ (of fun i j => M ↑i ↑j) *ᵥ x ∘ Fin.val
  rw [show ∑ i : Fin m, _ = x ∘ Fin.val ⬝ᵥ diagonal (fun i : Fin m => f i) *ᵥ x ∘ Fin.val + m * e * l2 (x ∘ Fin.val (n := m)) ^ 2 by
    simp only [l2_sq, dotProduct, mulVec_diagonal, Finset.mul_sum, ← sum_add_distrib]; congr! 1; /-> x✝ : Fin m;  a✝ : x✝ ∈ univ  ⊢ (f ↑x✝ + ↑m * e) * (x ∘ Fin.val) x✝ ^ 2 = (x ∘ Fin.val) x✝ * (f ↑x✝ * (x ∘ Fin.val) x✝) + ↑m * e * (x ∘ Fin.val) x✝ ^ 2 -/ ring]
  --> ⊢ … ≤ x ∘ Fin.val ⬝ᵥ (diagonal fun i => f ↑i) *ᵥ x ∘ Fin.val + ↑m * e * l2 (x ∘ Fin.val) ^ 2
  simp only [sub_mulVec, dotProduct_sub] at this; /-> this : x ∘ Fin.val ⬝ᵥ (of fun i j => M ↑i ↑j) *ᵥ x ∘ Fin.val - (x ∘ Fin.val ⬝ᵥ (diagonal fun i => f ↑i) *ᵥ x ∘ Fin.val - x ∘ Fin.val ⬝ᵥ B *ᵥ x ∘ Fin.val) ≤ l2 (x ∘ Fin.val) * (↑m * e * l2 (x ∘ Fin.val)) -/ linarith
lemma op_of_form {T : Matrix ι ι ℝ} (hT : Tᵀ = T) (c0 : 0 < c) (h : ∀ v, |v ⬝ᵥ T *ᵥ v| ≤ c * l2 v ^ 2) : Op T c := op_of_sq c0.le fun v => by
  --> ⊢ ∑ i, (T *ᵥ v) i ^ 2 ≤ c ^ 2 * ∑ i, v i ^ 2
  have a := le_of_abs_le (h (c • v + T *ᵥ v)); have b := neg_le_of_abs_le (h (c • v - T *ᵥ v))
  --> a : (c • v + T *ᵥ v) ⬝ᵥ T *ᵥ (c • v + T *ᵥ v) ≤ c * l2 (c • v + T *ᵥ v) ^ 2
  --> b : -(c * l2 (c • v - T *ᵥ v) ^ 2) ≤ (c • v - T *ᵥ v) ⬝ᵥ T *ᵥ (c • v - T *ᵥ v)
  simp only [← l2_sq, ← l2_dot, mulVec_add, mulVec_sub, mulVec_smul, dotProduct_add, add_dotProduct, dotProduct_sub, sub_dotProduct, dotProduct_smul, smul_dotProduct,
    smul_eq_mul, show v ⬝ᵥ T *ᵥ T *ᵥ v = T *ᵥ v ⬝ᵥ T *ᵥ v by rw [← dot_T, hT]] at a b ⊢
  --> a : c * (c * v ⬝ᵥ T *ᵥ v + T *ᵥ v ⬝ᵥ T *ᵥ v) + (c * T *ᵥ v ⬝ᵥ T *ᵥ v + T *ᵥ v ⬝ᵥ T *ᵥ T *ᵥ v) ≤ c * (c * (c * v ⬝ᵥ v + T *ᵥ v ⬝ᵥ v) + (c * v ⬝ᵥ T *ᵥ v + T *ᵥ v ⬝ᵥ T *ᵥ v))
  --> b : -(c * (c * (c * v ⬝ᵥ v - T *ᵥ v ⬝ᵥ v) - (c * v ⬝ᵥ T *ᵥ v - T *ᵥ v ⬝ᵥ T *ᵥ v))) ≤ c * (c * v ⬝ᵥ T *ᵥ v - T *ᵥ v ⬝ᵥ T *ᵥ v) - (c * T *ᵥ v ⬝ᵥ T *ᵥ v - T *ᵥ v ⬝ᵥ T *ᵥ T *ᵥ v)
  --> ⊢ T *ᵥ v ⬝ᵥ T *ᵥ v ≤ c ^ 2 * v ⬝ᵥ v
  exact le_of_mul_le_mul_left (by linarith) c0

variable [DecidableEq ι] {q : Fin m → ι} (inj : q.Injective)
def Off (q : Fin m → ι) (A : Matrix κ ι ℝ) (z : ℝ) : Prop := 0 ≤ z ∧ ∀ y, (∀ i, y (q i) = 0) → l2 (A *ᵥ y) ≤ z * l2 y
def pick (q : Fin m → ι) := (1 : Matrix ι ι ℝ).submatrix id q
lemma mul_pick : A * pick q = A.submatrix id q := mul_submatrix_one (.refl _) ..
lemma pick_vec (v) : (pick q)ᵀ *ᵥ v = v ∘ q := by ext; /-> x✝ : Fin m  ⊢ ((pick q)ᵀ *ᵥ v) x✝ = (v ∘ q) x✝ -/ simp [pick, mulVec, dotProduct, one_apply]
include inj

lemma split (v) : ∃ y, v = pick q *ᵥ v ∘ q + y ∧ y ∘ q = 0 ∧ l2 v ^ 2 = l2 (v ∘ q) ^ 2 + l2 y ^ 2 ∧ l2 (pick q *ᵥ v ∘ q) = l2 (v ∘ q) := by
  have i : (pick q)ᵀ * pick q = 1 := by rw [mul_pick]; /-> ⊢ (pick q)ᵀ.submatrix id q = 1 -/ simp [pick, submatrix_one _ inj]
  refine ⟨_, (add_sub_cancel ..).symm, by rw [← pick_vec (_ - _), mulVec_sub, mulVec_mulVec, i]; simp [pick_vec], ?_, l2_iso i _⟩
  --> ⊢ l2 v ^ 2 = l2 (v ∘ q) ^ 2 + l2 (v - pick q *ᵥ v ∘ q) ^ 2
  rw [← l2_dot (_ - _), sub_dotProduct, dotProduct_sub, dotProduct_sub, dotProduct_comm v (_ *ᵥ _), l2_dot, l2_dot, ← dot_T, pick_vec, l2_iso i, l2_dot]; /-> ⊢ l2 v ^ 2 = l2 (v ∘ q) ^ 2 + (l2 v ^ 2 - l2 (v ∘ q) ^ 2 - (l2 (v ∘ q) ^ 2 - l2 (v ∘ q) ^ 2)) -/ ring
lemma off_fro (h : ∑ i, ∑ a, A a i ^ 2 - ∑ i, ∑ a, A a (q i) ^ 2 = c) : Off q A √(c + 1e-12) := ⟨by simp, fun y h0 => by
  --> ⊢ l2 (A *ᵥ y) ≤ √(c + 1e-12) * l2 y
  rw [l2_le_mul (by simp), Real.sq_sqrt']; grw [← le_max_left, ← (by norm_num : (0 : ℝ) ≤ 1e-12)]
  --> ⊢ ∑ i, (A *ᵥ y) i ^ 2 ≤ (c + 0) * ∑ i, y i ^ 2
  rw [← h, add_zero, sum_comm, sum_comm (γ := Fin m), ← sum_sub_distrib, Finset.sum_mul]; gcongr with a
  --> a : κ;  a✝ : a ∈ univ  ⊢ (A *ᵥ y) a ^ 2 ≤ (∑ x, A a x ^ 2 - ∑ x, A a (q x) ^ 2) * ∑ i, y i ^ 2
  obtain ⟨w, e, -, n, -⟩ := split inj (A a); simp only [l2_sq] at n
  --> w : ι → ℝ;  e : A a = pick q *ᵥ A a ∘ q + w;  n : ∑ i, A a i ^ 2 = ∑ i, (A a ∘ q) i ^ 2 + ∑ i, w i ^ 2
  rw [mulVec, n]; conv_lhs => rw [show (fun j => A a j) = _ from e, add_dotProduct, ← dot_T, pick_vec]
  --> ⊢ (A a ∘ q ⬝ᵥ y ∘ q + w ⬝ᵥ y) ^ 2 ≤ (∑ i, (A a ∘ q) i ^ 2 + ∑ i, w i ^ 2 - ∑ x, A a (q x) ^ 2) * ∑ i, y i ^ 2
  simpa [dotProduct, h0] using sum_mul_sq_le_sq_mul_sq univ w y⟩

theorem cone {N N0 : Matrix σ ι ℝ} {G NN : ℕ → ℕ → ℝ} (h : psd m fun i j => (if i = j then a ^ 2 - m * e else 0) + k ^ 2 * NN i j - G i j) (a0 : 0 < a) (k0 : 0 < k)
    (e0 : 0 ≤ e) (hz : Off q A z) (hμ : Off q N μ) (hε : Op (B - A) ε) (hν : Op (N0 - N) ν) (hN : ∀ i j : Fin m, NN i j = (Nᵀ * N) (q i) (q j))
    (hG : ∀ i j : Fin m, |G i j - (Aᵀ * A) (q i) (q j)| ≤ e) {ρ} (hρ : ρ = √(a ^ 2 + (z + k * μ) ^ 2) + ε + k * ν) (v) :
    0 ≤ ρ ∧ l2 (B *ᵥ v) ^ 2 ≤ ρ ^ 2 * l2 v ^ 2 + (k * ρ / a) ^ 2 * l2 (N0 *ᵥ v) ^ 2 := by
  obtain ⟨y, hv, y0, n, -⟩ := split inj v; generalize v ∘ q = x at *
  --> y : ι → ℝ;  y0 : y ∘ q = 0;  x : Fin m → ℝ;  hv : v = pick q *ᵥ x + y
  --> n : l2 v ^ 2 = l2 x ^ 2 + l2 y ^ 2
  have p := psd_use (f := fun _ => a ^ 2 - m * e) h ((A * pick q)ᵀ * (A * pick q) - k ^ 2 • ((N * pick q)ᵀ * (N * pick q))) e0 (fun i j => (hG i j).trans_eq' <| by
    --> i j : Fin m
    --> ⊢ |G ↑i ↑j - (Aᵀ * A) (q i) (q j)| = |((if ↑i = ↑j then a ^ 2 - ↑m * e else 0) + k ^ 2 * NN ↑i ↑j - G ↑i ↑j - if ↑i = ↑j then a ^ 2 - ↑m * e else 0) + ((A * pick q)ᵀ * (A * pick q) - k ^ 2 • ((N * pick q)ᵀ * (N * pick q))) i j|
    rw [← abs_neg, hN]; simp only [mul_pick]; simp only [Matrix.sub_apply, Matrix.smul_apply, mul_apply, transpose_apply, submatrix_apply, id, smul_eq_mul]; congr 1; ring) x
  --> p : x ⬝ᵥ ((A * pick q)ᵀ * (A * pick q) - k ^ 2 • ((N * pick q)ᵀ * (N * pick q))) *ᵥ x ≤ ∑ i, (a ^ 2 - ↑m * e + ↑m * e) * x i ^ 2
  simp only [sub_mulVec, smul_mulVec, ← mulVec_mulVec, dotProduct_sub, dotProduct_smul, dot_T, l2_dot, sub_add_cancel, ← Finset.mul_sum, ← l2_sq, smul_eq_mul] at p
  --> p : l2 (A *ᵥ pick q *ᵥ x) ^ 2 - k ^ 2 * l2 (N *ᵥ pick q *ᵥ x) ^ 2 ≤ a ^ 2 * l2 x ^ 2
  have off {κ} [Fintype κ] {A : Matrix κ ι ℝ} {z} (h : Off q A z) : Near (A *ᵥ v) (A *ᵥ pick q *ᵥ x) (z * l2 y) := by
    rw [Near, ← mulVec_sub, hv, add_sub_cancel_left]; /-> ⊢ l2 (A *ᵥ y) ≤ z * l2 y -/ exact h.2 y (congrFun y0)
  have b := ((off hz).after (hε.near v)).norm
  --> b : l2 (B *ᵥ v) ≤ l2 (A *ᵥ pick q *ᵥ x) + (z * l2 y + ε * l2 v)
  grw [sub_le_iff_le_add, ((off hμ).after (hν.near v)).symm.norm] at p; swap; /-> p : l2 (A *ᵥ pick q *ᵥ x) ^ 2 ≤ a ^ 2 * l2 x ^ 2 + k ^ 2 * l2 (N *ᵥ pick q *ᵥ x) ^ 2  ⊢ 0 ≤ l2 (N *ᵥ pick q *ᵥ x) -/ l2_pos
  --> p : l2 (A *ᵥ pick q *ᵥ x) ^ 2 ≤ a ^ 2 * l2 x ^ 2 + k ^ 2 * (l2 (N0 *ᵥ v) + (μ * l2 y + ν * l2 v)) ^ 2
  have := hz.1; have := hμ.1; have := hε.1; have := hν.1; have := l2_nonneg v; have := l2_nonneg y; have := l2_nonneg (B *ᵥ v)
  --> this✝⁵ : 0 ≤ z;  this✝⁴ : 0 ≤ μ;  this✝³ : 0 ≤ ε;  this✝² : 0 ≤ ν;  this✝¹ : 0 ≤ l2 v
  --> this✝ : 0 ≤ l2 y;  this : 0 ≤ l2 (B *ᵥ v)
  generalize l2 v = V, l2 y = Y, l2 (N0 *ᵥ v) = N, l2 (B *ᵥ v) = P at *
  --> hμ : Off q N✝ μ;  hν : Op (N0 - N✝) ν;  hN : ∀ (i j : Fin m), NN ↑i ↑j = (N✝ᵀ * N✝) (q i) (q j)
  --> V Y N P : ℝ;  n : V ^ 2 = l2 x ^ 2 + Y ^ 2
  --> p : l2 (A *ᵥ pick q *ᵥ x) ^ 2 ≤ a ^ 2 * l2 x ^ 2 + k ^ 2 * (N + (μ * Y + ν * V)) ^ 2
  --> off : ∀ {κ : Type} [inst : Fintype κ] {A : Matrix κ ι ℝ} {z : ℝ}, Off q A z → Near (A *ᵥ v) (A *ᵥ pick q *ᵥ x) (z * Y)
  --> b : P ≤ l2 (A *ᵥ pick q *ᵥ x) + (z * Y + ε * V);  this✝¹ : 0 ≤ V;  this✝ : 0 ≤ Y;  this : 0 ≤ P
  --> ⊢ 0 ≤ ρ ∧ P ^ 2 ≤ ρ ^ 2 * V ^ 2 + (k * ρ / a) ^ 2 * N ^ 2
  have rt (x) (h : 0 ≤ x) : ∃ s : ℝ, 0 ≤ s ∧ s ^ 2 = x := ⟨_, by simp, Real.sq_sqrt h⟩
  obtain ⟨s, s0, hs⟩ := rt (a ^ 2 * l2 x ^ 2 + k ^ 2 * N ^ 2) (by positivity); obtain ⟨S, S0, hS⟩ := rt (s ^ 2 + (a * Y) ^ 2) (by positivity)
  --> s : ℝ;  s0 : 0 ≤ s;  hs : s ^ 2 = a ^ 2 * l2 x ^ 2 + k ^ 2 * N ^ 2;  S : ℝ;  S0 : 0 ≤ S
  --> hS : S ^ 2 = s ^ 2 + (a * Y) ^ 2
  have e : S ^ 2 = (a * V) ^ 2 + (k * N) ^ 2 := by linear_combination hS + hs - a ^ 2 * n
  have l1 : k * N ≤ s := le_of_sq_le_sq (by linarith only [hs, sq_nonneg (a * l2 x)]) s0
  have l2 : a * V ≤ S := le_of_sq_le_sq (by linarith only [e, sq_nonneg (k * N)]) S0
  have l3 : a * s + (z + k * μ) * (a * Y) ≤ √(a ^ 2 + (z + k * μ) ^ 2) * S := le_of_sq_le_sq (hb := by positivity) <| by
    --> ⊢ (a * s + (z + k * μ) * (a * Y)) ^ 2 ≤ (√(a ^ 2 + (z + k * μ) ^ 2) * S) ^ 2
    rw [mul_pow √_, Real.sq_sqrt (by positivity), hS]; /-> ⊢ (a * s + (z + k * μ) * (a * Y)) ^ 2 ≤ (a ^ 2 + (z + k * μ) ^ 2) * (s ^ 2 + (a * Y) ^ 2) -/ linarith only [sq_nonneg (a * a * Y - (z + k * μ) * s)]
  obtain ⟨w, w0, hw⟩ : ∃ w, 0 ≤ w ∧ w = k * (μ * Y + ν * V) := ⟨_, by positivity, Eq.refl (k * (μ * Y + ν * V))⟩
  grw [le_of_sq_le_sq (p.trans (by linarith only [hs, congr((k * N + $hw) ^ 2), mul_le_mul_of_nonneg_left l1 w0])) (add_nonneg s0 w0)] at b
  --> b : P ≤ s + w + (z * Y + ε * V)
  have : P ≤ ρ * S / a := by
    grw [le_div_iff₀ a0, b, hρ, hw]; /-> ⊢ (s + k * (μ * Y + ν * V) + (z * Y + ε * V)) * a ≤ (√(a ^ 2 + (z + k * μ) ^ 2) + ε + k * ν) * S -/ linarith only [l3, mul_le_mul_of_nonneg_left l2 (by positivity : 0 ≤ ε + k * ν)]
  exact ⟨hρ ▸ by positivity, by grw [this, div_pow, mul_pow, e]; apply le_of_eq; /-> ⊢ ρ ^ 2 * ((a * V) ^ 2 + (k * N) ^ 2) / a ^ 2 = ρ ^ 2 * V ^ 2 + (k * ρ / a) ^ 2 * N ^ 2 -/ field_simp⟩

theorem schur [DecidableEq κ] {T : Matrix κ κ ℝ} {P P' F : Matrix κ ι ℝ} {ψ φ} {A G AA NN : ℕ → ℕ → ℝ} {dG dA θ} (c0 : 0 < c) (a0 : 0 < a)
    (h : ∀ s : ℝ, |s| = 1 → psd m fun i j => (if i = j then a - m * (d + (1.00001 * dG + dA) / c) else 0) + (s - 0.25) * NN i j - s * A i j - 1 / c * (1.00001 * G i j - AA i j))
    (hT : Tᵀ = T) (iso : P * Pᵀ = 1) (hP : Op (P' - P) 4e-6) (hF : Op F 4) (hε : Op (T * P - F) ε) (hz : Off q F z) (hν : Near (Pᵀ *ᵥ ψ) φ ν)
    (hμ : Off q (of fun _ : Fin 1 => φ) μ) (hN : ∀ i j : Fin m, NN i j = φ (q i) * φ (q j)) (d0 : 0 ≤ d + (1.00001 * dG + dA) / c)
    (hG : ∀ i j : Fin m, |G i j - (Fᵀ * F) (q i) (q j)| ≤ dG) (hA : ∀ i j : Fin m, |A i j - (P'ᵀ * F) (q i) (q j)| ≤ d)
    (hAA : ∀ i j : Fin m, |AA i j - ∑ x, (P'ᵀ * F) (q x) (q i) * (P'ᵀ * F) (q x) (q j)| ≤ dA)
    (hθ : max (a + 1.25 * ε + 10 * ν ^ 2) (c + 1.00001 * z + 5 * ε + 10 * (ν + μ) ^ 2) + 1e-4 ≤ θ) : Op (T - vecMulVec ψ ψ) θ := by
  obtain ⟨t1, t2⟩ := max_le_iff.1 (le_sub_iff_add_le.2 hθ); have ε0 := hε.1; have z0 := hz.1
  --> t1 : a + 1.25 * ε + 10 * ν ^ 2 ≤ θ - 1e-4;  t2 : c + 1.00001 * z + 5 * ε + 10 * (ν + μ) ^ 2 ≤ θ - 1e-4
  --> ε0 : 0 ≤ ε;  z0 : 0 ≤ z
  have iso' : Pᵀᵀ * Pᵀ = 1 := iso
  have oP : Op P'ᵀ 1.000004 := (hP.T.add (op_iso iso')).eq (by simp)
  have oT : Op (Pᵀ * T * P - P'ᵀ * F) (ε + 2e-5) := (((op_iso iso').mul hε).add (hP.symm.T.mul hF)).eq (by simp [Matrix.mul_sub, Matrix.sub_mul, Matrix.mul_assoc])
  refine op_of_form (by simp [hT]) (by linarith [sq_nonneg ν]) fun u => ?_
  --> u : κ → ℝ  ⊢ |u ⬝ᵥ (T - vecMulVec ψ ψ) *ᵥ u| ≤ θ * l2 u ^ 2
  obtain ⟨s, s1, e⟩ : ∃ s : ℝ, |s| = 1 ∧ |u ⬝ᵥ (T - vecMulVec ψ ψ) *ᵥ u| = s * (Pᵀ *ᵥ u ⬝ᵥ (Pᵀ * T * P) *ᵥ Pᵀ *ᵥ u - (Pᵀ *ᵥ u ⬝ᵥ Pᵀ *ᵥ ψ) ^ 2) := by
    simp only [← mulVec_mulVec, dot_T]; simp only [mulVec_mulVec _ P, iso, one_mulVec]
    --> ⊢ ∃ s, |s| = 1 ∧ |u ⬝ᵥ (T - vecMulVec ψ ψ) *ᵥ u| = s * (u ⬝ᵥ T *ᵥ u - (u ⬝ᵥ ψ) ^ 2)
    rw [sub_mulVec, dotProduct_sub, show u ⬝ᵥ vecMulVec ψ ψ *ᵥ u = (u ⬝ᵥ ψ) ^ 2 by sum_ac [sq, vecMulVec]]
    --> ⊢ ∃ s, |s| = 1 ∧ |u ⬝ᵥ T *ᵥ u - (u ⬝ᵥ ψ) ^ 2| = s * (u ⬝ᵥ T *ᵥ u - (u ⬝ᵥ ψ) ^ 2)
    exact (abs_choice _).elim (⟨1, by simp, ·.trans (one_mul _).symm⟩) (⟨-1, by simp, ·.trans (neg_one_mul _).symm⟩)
  rw [e, ← l2_iso iso']; clear e; generalize Pᵀ *ᵥ u = v
  --> v : ι → ℝ  ⊢ s * (v ⬝ᵥ (Pᵀ * T * P) *ᵥ v - (v ⬝ᵥ Pᵀ *ᵥ ψ) ^ 2) ≤ θ * l2 v ^ 2
  obtain ⟨y, hv, y0, n, nx⟩ := split inj v; generalize v ∘ q = x at *
  --> y : ι → ℝ;  y0 : y ∘ q = 0;  x : Fin m → ℝ;  hv : v = pick q *ᵥ x + y
  --> n : l2 v ^ 2 = l2 x ^ 2 + l2 y ^ 2;  nx : l2 (pick q *ᵥ x) = l2 x
  let B := (pick q)ᵀ * (P'ᵀ * F * pick q)
  have eB (i j) : B i j = (P'ᵀ * F) (q i) (q j) := by simp only [B, mul_pick]; /-> ⊢ ((pick q)ᵀ * (P'ᵀ * F).submatrix id q) i j = (P'ᵀ * F) (q i) (q j) -/ exact congrFun (pick_vec _) i
  have p := psd_use (f := fun _ => a - m * (d + (1.00001 * dG + dA) / c)) (h s s1)
    (s • B + (1 / c) • ((1.00001 : ℝ) • ((F * pick q)ᵀ * (F * pick q)) - Bᵀ * B) - (s - 0.25) • vecMulVec (φ ∘ q) (φ ∘ q)) d0 (fun i j => by
      --> i j : Fin m
      --> ⊢ |((if ↑i = ↑j then a - ↑m * (d + (1.00001 * dG + dA) / c) else 0) + (s - 0.25) * NN ↑i ↑j - s * A ↑i ↑j - 1 / c * (1.00001 * G ↑i ↑j - AA ↑i ↑j) - if ↑i = ↑j then a - ↑m * (d + (1.00001 * dG + dA) / c) else 0) + (s • B + (1 / c) • (1.00001 • ((F * pick q)ᵀ * (F * pick q)) - Bᵀ * B) - (s - 0.25) • vecMulVec (φ ∘ q) (φ ∘ q)) i j| ≤ d + (1.00001 * dG + dA) / c
      have (x y z : ℝ) : |-s * x + -(1.00001 * y - z) / c| ≤ |x| + (1.00001 * |y| + |z|) / c := by
        grw [abs_add_le, abs_div, abs_neg, abs_sub]; /-> ⊢ |-s * x| + (|1.00001 * y| + |z|) / |c| ≤ |x| + (1.00001 * |y| + |z|) / c -/ norm_num [abs_mul, s1, abs_of_pos c0]
      conv_rhs => rw [← id_eq (d + _)]
      --> ⊢ … ≤ id (d + (1.00001 * dG + dA) / c)
      refine le_trans (le_of_eq_of_le (congrArg _ ?_) (this ..)) (by unfold id; gcongr; /-> ⊢ |?m.1392| ≤ d -/ exacts [hA i j, hG i j, hAA i j])
      --> ⊢ … = -s * (A ↑i ↑j - (P'ᵀ * F) (q i) (q j)) + -(1.00001 * (G ↑i ↑j - (Fᵀ * F) (q i) (q j)) - (AA ↑i ↑j - ∑ x, (P'ᵀ * F) (q x) (q i) * (P'ᵀ * F) (q x) (q j))) / c
      simp only [mul_pick, Matrix.sub_apply, Matrix.add_apply, Matrix.smul_apply, mul_apply (M := Bᵀ), transpose_apply, eB, smul_eq_mul, hN, vecMulVec_apply, Function.comp]
      --> ⊢ (… + (s - 0.25) * (φ (q i) * φ (q j)) - s * A ↑i ↑j - … - …) + (s * (P'ᵀ * F) (q i) (q j) + 1 / c * (1.00001 * ((F.submatrix id q)ᵀ * F.submatrix id q) i j - …) - (s - 0.25) * (φ (q i) * φ (q j))) = -s * (A ↑i ↑j - (P'ᵀ * F) (q i) (q j)) + -(1.00001 * (G ↑i ↑j - (Fᵀ * F) (q i) (q j)) - (AA ↑i ↑j - ∑ x, (P'ᵀ * F) (q x) (q i) * (P'ᵀ * F) (q x) (q j))) / c
      rw [show ((F.submatrix id q)ᵀ * F.submatrix id q) i j = (Fᵀ * F) (q i) (q j) from rfl]; ring) x
  --> p : x ⬝ᵥ (s • B + (1 / c) • (1.00001 • ((F * pick q)ᵀ * (F * pick q)) - Bᵀ * B) - (s - 0.25) • vecMulVec (φ ∘ q) (φ ∘ q)) *ᵥ x ≤ ∑ i, (a - ↑m * (d + (1.00001 * dG + dA) / c) + ↑m * (d + (1.00001 * dG + dA) / c)) * x i ^ 2
  simp only [sub_mulVec, add_mulVec, smul_mulVec, ← mulVec_mulVec, dotProduct_sub, dotProduct_add, dotProduct_smul, dot_T, l2_dot, sub_add_cancel, ← Finset.mul_sum, ← l2_sq, smul_eq_mul] at p
  --> p : s * x ⬝ᵥ B *ᵥ x + 1 / c * (1.00001 * l2 (F *ᵥ pick q *ᵥ x) ^ 2 - l2 (B *ᵥ x) ^ 2) - (s - 0.25) * x ⬝ᵥ vecMulVec (φ ∘ q) (φ ∘ q) *ᵥ x ≤ a * l2 x ^ 2
  rw [show x ⬝ᵥ vecMulVec _ _ *ᵥ x = (x ⬝ᵥ φ ∘ q) ^ 2 by sum_ac [sq, vecMulVec], ← mulVec_mulVec, pick_vec, ← mulVec_mulVec] at p
  --> p : s * x ⬝ᵥ ((P'ᵀ * F) *ᵥ pick q *ᵥ x) ∘ q + 1 / c * (1.00001 * l2 (F *ᵥ pick q *ᵥ x) ^ 2 - l2 (((P'ᵀ * F) *ᵥ pick q *ᵥ x) ∘ q) ^ 2) - (s - 0.25) * (x ⬝ᵥ φ ∘ q) ^ 2 ≤ a * l2 x ^ 2
  have dx (x v) : x ⬝ᵥ v ∘ q = pick q *ᵥ x ⬝ᵥ v := by rw [← dot_T, pick_vec]
  simp only [dx, ← nx] at p n; clear nx; generalize pick q *ᵥ x = x at p n hv
  --> x : ι → ℝ
  --> p : s * x ⬝ᵥ (P'ᵀ * F) *ᵥ x + 1 / c * (1.00001 * l2 (F *ᵥ x) ^ 2 - l2 (((P'ᵀ * F) *ᵥ x) ∘ q) ^ 2) - (s - 0.25) * (x ⬝ᵥ φ) ^ 2 ≤ a * l2 x ^ 2
  --> hv : v = x + y
  obtain ⟨w, hw, -, nw, -⟩ := split inj ((P'ᵀ * F) *ᵥ x)
  --> w : ι → ℝ;  hw : (P'ᵀ * F) *ᵥ x = pick q *ᵥ ((P'ᵀ * F) *ᵥ x) ∘ q + w
  --> nw : l2 ((P'ᵀ * F) *ᵥ x) ^ 2 = l2 (((P'ᵀ * F) *ᵥ x) ∘ q) ^ 2 + l2 w ^ 2
  have sl {x e : ℝ} (h : |x| ≤ e) : s * x ≤ e := le_of_abs_le (by rwa [abs_mul, s1, one_mul])
  have err (x y) := sl ((oT.near x).dot (v := y) le_rfl)
  --> err : ∀ (x y : ι → ℝ), s * (y ⬝ᵥ (Pᵀ * T * P) *ᵥ x - y ⬝ᵥ (P'ᵀ * F) *ᵥ x) ≤ l2 y * ((ε + 2e-5) * l2 x)
  have yx := sl (abs_dot w y); rw [show w ⬝ᵥ y = y ⬝ᵥ (P'ᵀ * F) *ᵥ x by rw [dotProduct_comm y, hw, add_dotProduct, ← dx, y0]; simp] at yx
  --> yx : s * y ⬝ᵥ (P'ᵀ * F) *ᵥ x ≤ l2 w * l2 y
  have Y0 := l2_nonneg y; have ν0 := (l2_nonneg _).trans hν
  --> Y0 : 0 ≤ l2 y;  ν0 : 0 ≤ ν
  have yy := sl (abs_dot y (P'ᵀ *ᵥ F *ᵥ y)); grw [oP.2, hz.2 y (congrFun y0), mulVec_mulVec] at yy
  --> yy : s * y ⬝ᵥ (P'ᵀ * F) *ᵥ y ≤ l2 y * (1.000004 * (z * l2 y))
  have nF := oP.sq (F *ᵥ x); rw [← l2_sq, ← l2_sq, mulVec_mulVec] at nF
  --> nF : l2 ((P'ᵀ * F) *ᵥ x) ^ 2 ≤ 1.000004 ^ 2 * l2 (F *ᵥ x) ^ 2
  grw [← show l2 w ^ 2 ≤ 1.00001 * l2 (F *ᵥ x) ^ 2 - l2 (((P'ᵀ * F) *ᵥ x) ∘ q) ^ 2 by linarith only [nF, nw, sq_nonneg (l2 (F *ᵥ x))]] at p
  --> p : s * x ⬝ᵥ (P'ᵀ * F) *ᵥ x + 1 / c * l2 w ^ 2 - (s - 0.25) * (x ⬝ᵥ φ) ^ 2 ≤ a * l2 x ^ 2
  have am : 2 * (l2 w * l2 y) ≤ 1 / c * l2 w ^ 2 + c * l2 y ^ 2 := by field_simp; /-> ⊢ 2 * l2 w * l2 y * c ≤ l2 w ^ 2 + l2 y ^ 2 * c ^ 2 -/ linarith only [sq_nonneg (l2 w - c * l2 y)]
  have e : |v ⬝ᵥ Pᵀ *ᵥ ψ - x ⬝ᵥ φ| ≤ (l2 x + l2 y) * ν + μ * l2 y := by
    grw [← hν.dot (v := v) (hv ▸ l2_add_le x y), ← hμ.2 y (congrFun y0), ← le_l2 _ 0, ← abs_add_le]; /-> ⊢ |v ⬝ᵥ Pᵀ *ᵥ ψ - x ⬝ᵥ φ| ≤ |v ⬝ᵥ Pᵀ *ᵥ ψ - v ⬝ᵥ φ + ((of fun x => φ) *ᵥ y) 0| -/ simp [hv, mulVec, dotProduct_comm φ, ← sub_sub]
  replace e := pow_le_pow_left₀ (abs_nonneg _) e 2; rw [sq_abs] at e
  --> e : (v ⬝ᵥ Pᵀ *ᵥ ψ - x ⬝ᵥ φ) ^ 2 ≤ ((l2 x + l2 y) * ν + μ * l2 y) ^ 2
  generalize v ⬝ᵥ Pᵀ *ᵥ ψ = f, x ⬝ᵥ φ = g at e p ⊢
  --> f g : ℝ;  e : (f - g) ^ 2 ≤ ((l2 x + l2 y) * ν + μ * l2 y) ^ 2
  --> p : s * x ⬝ᵥ (P'ᵀ * F) *ᵥ x + 1 / c * l2 w ^ 2 - (s - 0.25) * g ^ 2 ≤ a * l2 x ^ 2
  --> ⊢ s * (v ⬝ᵥ (Pᵀ * T * P) *ᵥ v - f ^ 2) ≤ θ * l2 v ^ 2
  have : (s - 0.25) * g ^ 2 ≤ s * f ^ 2 + 5 * (f - g) ^ 2 := by
    rcases eq_or_eq_neg_of_abs_eq s1 with rfl | rfl <;> linarith only [sq_nonneg (4 * f - 3 * g), sq_nonneg (4 * f - 5 * g), sq_nonneg (f - g)]
  have sy := dot_T (Pᵀ * T * P) x y; rw [show (Pᵀ * T * P)ᵀ = Pᵀ * T * P by simp [hT, Matrix.mul_assoc], dotProduct_comm _ y] at sy
  --> sy : x ⬝ᵥ (Pᵀ * T * P) *ᵥ y = y ⬝ᵥ (Pᵀ * T * P) *ᵥ x
  rw [n, hv]; simp only [mulVec_add, dotProduct_add, add_dotProduct]
  --> ⊢ s * (x ⬝ᵥ (Pᵀ * T * P) *ᵥ x + y ⬝ᵥ (Pᵀ * T * P) *ᵥ x + (x ⬝ᵥ (Pᵀ * T * P) *ᵥ y + y ⬝ᵥ (Pᵀ * T * P) *ᵥ y) - f ^ 2) ≤ θ * (l2 x ^ 2 + l2 y ^ 2)
  linarith only [p, err x x, err x y, err y y, yx, yy, am, e, this, congr(s * $sy), mul_le_mul_of_nonneg_left t1 (sq_nonneg (l2 x)), mul_le_mul_of_nonneg_left t2 (sq_nonneg (l2 y)),
    show 0 ≤ (ε + 2e-5) * (l2 x / 2 - 2 * l2 y) ^ 2 + 5 * (ν * l2 x - (ν + μ) * l2 y) ^ 2 + 6e-6 * z * l2 y ^ 2 + 75e-6 * l2 x ^ 2 by positivity]

end
end Co

end

section -- Lt.Network

/-! The plaquette tensor represents the membrane. -/
namespace Lt
open Finset Sp Real

section
variable {P A I : Type} [Fintype P] [DecidableEq P] [AddCommGroup P] [Fintype A] [Fintype I]

lemma sum_legs (e : P) (J : I → ℝ) (f g : P → I → ℝ) :
    ∑ h : P → I, ∏ p, J (h p) * f p (h p) * g p (h (p + e)) = ∏ p, ∑ i, J i * (f p i * g (p - e) i) := by
  simp only [Fintype.prod_sum, prod_mul_distrib, mul_assoc]
  --> ⊢ ∑ x, (∏ x_1, J (x x_1)) * ((∏ x_1, f x_1 (x x_1)) * ∏ x_1, g x_1 (x (x_1 + e))) = ∑ x, (∏ x_1, J (x x_1)) * ((∏ x_1, f x_1 (x x_1)) * ∏ x_1, g (x_1 - e) (x x_1))
  refine sum_congr rfl fun h _ => ?_
  --> h : P → I;  x✝ : h ∈ univ
  --> ⊢ (∏ x, J (h x)) * ((∏ x, f x (h x)) * ∏ x, g x (h (x + e))) = (∏ x, J (h x)) * ((∏ x, f x (h x)) * ∏ x, g (x - e) (h x))
  congr 2
  --> ⊢ ∏ x, g x (h (x + e)) = ∏ x, g (x - e) (h x)
  exact Fintype.prod_equiv (Equiv.addRight e) _ _ (by simp)

lemma sum_plaq (e1 e2 : P) (J : I → ℝ) (V : I → A → A → A → ℝ) :
    ∑ h : P → I, ∑ v : P → I, ∏ p, J (h p) * J (v p) *
      ∑ a, ∑ b, ∑ c, ∑ e, V (h p) a b e * V (v p) b a c * V (h (p + e1)) c b e * V (v (p + e2)) e a c =
    ∑ a : P → A, ∑ b : P → A, ∑ c : P → A, ∑ e : P → A,
      (∏ p, ∑ i, J i * (V i (a p) (b p) (e p) * V i (c (p - e1)) (b (p - e1)) (e (p - e1)))) *
      ∏ p, ∑ i, J i * (V i (b p) (a p) (c p) * V i (e (p - e2)) (a (p - e2)) (c (p - e2))) := by
  conv_lhs => simp only [mul_sum, Fintype.prod_sum, sum_comm (γ := P → I) (α := P → A)]
  --> ⊢ ∑ x, ∑ x_1, ∑ x_2, ∑ y, ∑ x_3, ∑ x_4, ∏ i, J (x_3 i) * J (x_4 i) * (V (x_3 i) (x i) (x_1 i) (y i) * V (x_4 i) (x_1 i) (x i) (x_2 i) * V (x_3 (i + e1)) (x_2 i) (x_1 i) (y i) * V (x_4 (i + e2)) (y i) (x i) (x_2 i)) = …
  refine sum_congr rfl fun a _ => sum_congr rfl fun b _ => sum_congr rfl fun c _ => sum_congr rfl fun e _ => ?_
  --> a : P → A;  x✝³ : a ∈ univ;  b : P → A;  x✝² : b ∈ univ;  c : P → A;  x✝¹ : c ∈ univ;  e : P → A
  --> x✝ : e ∈ univ
  --> ⊢ ∑ x, ∑ x_1, ∏ i, J (x i) * J (x_1 i) * (V (x i) (a i) (b i) (e i) * V (x_1 i) (b i) (a i) (c i) * V (x (i + e1)) (c i) (b i) (e i) * V (x_1 (i + e2)) (e i) (a i) (c i)) = …
  rw [← sum_legs e1 J _ fun p i => V i (c p) (b p) (e p), ← sum_legs e2 J _ fun p i => V i (e p) (a p) (c p), sum_mul_sum]
  --> ⊢ … = ∑ i, ∑ j, (∏ p, J (i p) * V (i p) (a p) (b p) (e p) * V (i (p + e1)) (c p) (b p) (e p)) * ∏ p, J (j p) * V (j p) (b p) (a p) (c p) * V (j (p + e2)) (e p) (a p) (c p)
  simp only [← prod_mul_distrib]
  --> ⊢ … = ∑ x, ∑ x_1, ∏ x_2, J (x x_2) * V (x x_2) (a x_2) (b x_2) (e x_2) * V (x (x_2 + e1)) (c x_2) (b x_2) (e x_2) * (J (x_1 x_2) * V (x_1 x_2) (b x_2) (a x_2) (c x_2) * V (x_1 (x_2 + e2)) (e x_2) (a x_2) (c x_2))
  congr! 3; ring

omit [DecidableEq P] [Fintype A] in
lemma prod_delta [DecidableEq A] (e : P) (a c : P → A) (f : P → ℝ) :
    (∏ p, if a p = c (p - e) then f p else 0) = if (fun p => a (p + e)) = c then ∏ p, f p else 0 := by
  rw [Fintype.prod_ite_zero]
  --> ⊢ (if ∀ (i : P), a i = c (i - e) then ∏ i, f i else 0) = if (fun p => a (p + e)) = c then ∏ p, f p else 0
  exact if_congr ⟨fun h => by simp [h], by rintro rfl; simp⟩ rfl rfl

omit [AddCommGroup P] in
lemma sum_pair_fun (f : (P × Bool → A) → ℝ) :
    ∑ a, f a = ∑ a : P → A, ∑ b : P → A, f fun s => if s.2 then b s.1 else a s.1 := by
  rw [← Fintype.sum_prod_type']
  --> ⊢ ∑ a, f a = ∑ x, f fun s => if s.2 = true then x.2 s.1 else x.1 s.1
  exact (Equiv.sum_comp ⟨fun (a : (P → A) × (P → A)) s => if s.2 then a.2 s.1 else a.1 s.1,
    fun a => (fun p => a (p, false), fun p => a (p, true)), fun _ => rfl, fun a => by ext ⟨p, _ | _⟩ <;> rfl⟩ f).symm
end

variable {n N : ℕ} {x w J : ℕ → ℝ} {V : ℕ → ℕ → ℕ → ℕ → ℝ} {f0 e e' : ℝ}

lemma Legs.network (g : Legs n x w N J V f0 e) (hw : ∀ a < n, 0 < w a) (W H : ℕ) [NeZero W] [NeZero H] :
    Close (2 * W * H * e) (Zt N J (plaq n V) W H) (exp (-(2 * W * H * f0)) *
      ∑ a : Spin W H → Fin n, (∏ s, w (a s)) * weight (shift1 W H) (shift2 W H) fun s => x (a s)) := by
  have key (a b c a' b' c' : ZMod W × ZMod H → Fin n) := Close.prod univ
    (fun p => g.close _ (a p).2 _ (b p).2 _ (c p).2 _ (a' p).2 _ (b' p).2 _ (c' p).2)
    fun p => by have := hw _ (a p).2; /-> a b c a' b' c' : ZMod W × ZMod H → Fin n;  p : ZMod W × ZMod H;  this : 0 < w ↑(a p)  ⊢ 0 ≤ if ↑(a p) = ↑(a' p) then rexp (-f0) * w ↑(a p) * rexp (-(x ↑(b p) + x ↑(c p) + x ↑(b' p) + x ↑(c' p) - 4 * x ↑(a p)) ^ 2 / 2) else 0 -/ positivity
  --> key : ∀ (a b c a' b' c' : ZMod W × ZMod H → Fin n), Close (↑(#univ) * e) (∏ i, ∑ i_1 ∈ range N, J i_1 * (V i_1 ↑(a i) ↑(b i) ↑(c i) * V i_1 ↑(a' i) ↑(b' i) ↑(c' i))) (∏ i, if ↑(a i) = ↑(a' i) then rexp (-f0) * w ↑(a i) * rexp (-(x ↑(b i) + x ↑(c i) + x ↑(b' i) + x ↑(c' i) - 4 * x ↑(a i)) ^ 2 / 2) else 0)
  have h := Close.sum (s := univ) fun a _ => Close.sum (s := univ) fun b _ =>
    Close.sum (s := univ) fun (c : ZMod W × ZMod H → Fin n) _ => Close.sum (s := univ) fun d _ =>
    (key a b d (fun p => c (p - (1, 0))) (fun p => b (p - (1, 0))) fun p => d (p - (1, 0))).mul
      (key b a c (fun p => d (p - (0, 1))) (fun p => a (p - (0, 1))) fun p => c (p - (0, 1)))
      (prod_nonneg fun p _ => by have := hw _ (a p).2; positivity) (prod_nonneg fun p _ => by have := hw _ (b p).2; /-> a : ZMod W × ZMod H → Fin n;  x✝⁴ : a ∈ univ;  b : ZMod W × ZMod H → Fin n;  x✝³ : b ∈ univ;  c : ZMod W × ZMod H → Fin n;  x✝² : c ∈ univ;  d : ZMod W × ZMod H → Fin n;  x✝¹ : d ∈ univ;  p : ZMod W × ZMod H;  x✝ : p ∈ univ;  this : 0 < w ↑(b p)  ⊢ 0 ≤ if ↑(b p) = ↑(d (p - (0, 1))) then rexp (-f0) * w ↑(b p) * rexp (-(x ↑(a p) + x ↑(c p) + x ↑(a (p - (0, 1))) + x ↑(c (p - (0, 1))) - 4 * x ↑(b p)) ^ 2 / 2) else 0 -/ positivity)
  convert h using 1
  --> ⊢ 2 * ↑W * ↑H * e = ↑(#univ) * e + ↑(#univ) * e
  · simp; /-> ⊢ 2 * ↑W * ↑H * e = ↑W * ↑H * e + ↑W * ↑H * e -/ ring
  --> ⊢ Zt N J (plaq n V) W H = ∑ i, ∑ i_1, ∑ i_2, ∑ i_3, (∏ i_4, ∑ i_5 ∈ range N, J i_5 * (V i_5 ↑(i i_4) ↑(i_1 i_4) ↑(i_3 i_4) * V i_5 ↑(i_2 (i_4 - (1, 0))) ↑(i_1 (i_4 - (1, 0))) ↑(i_3 (i_4 - (1, 0))))) * ∏ i_4, ∑ i_5 ∈ range N, J i_5 * (V i_5 ↑(i_1 i_4) ↑(i i_4) ↑(i_2 i_4) * V i_5 ↑(i_3 (i_4 - (0, 1))) ↑(i (i_4 - (0, 1))) ↑(i_2 (i_4 - (0, 1))))
  · simp only [Zt, plaq, sum_range]
    exact sum_plaq _ _ (fun i : Fin N => J i) fun i (a b c : Fin n) => V i a b c
  · have hf : exp (-(2 * W * H * f0)) = ∏ _ : Spin W H, exp (-f0) := by rw [← exp_sum]; congr 1; simp; ring_nf; /-> ⊢ True ∨ f0 = 0 -/ simp
    --> hf : rexp (-(2 * ↑W * ↑H * f0)) = ∏ x, rexp (-f0)  ⊢ (long)
    simp only [Fin.val_inj, prod_delta, ite_mul, mul_ite, zero_mul, mul_zero, Fintype.sum_ite_eq]
    --> ⊢ … = ∑ x_1, ∑ x_2, (∏ x_3, rexp (-f0) * w ↑(x_1 x_3) * rexp (-(x ↑(x_2 x_3) + x ↑(x_2 (x_3 + (0, 1))) + x ↑(x_2 (x_3 - (1, 0))) + x ↑(x_2 (x_3 - (1, 0) + (0, 1))) - 4 * x ↑(x_1 x_3)) ^ 2 / 2)) * ∏ x_3, rexp (-f0) * w ↑(x_2 x_3) * rexp (-(x ↑(x_1 x_3) + x ↑(x_1 (x_3 + (1, 0))) + x ↑(x_1 (x_3 - (0, 1))) + x ↑(x_1 (x_3 - (0, 1) + (1, 0))) - 4 * x ↑(x_2 x_3)) ^ 2 / 2)
    rw [mul_sum, sum_pair_fun]
    --> ⊢ ∑ a, ∑ b, rexp (-(2 * ↑W * ↑H * f0)) * ((∏ s, w ↑((fun s => if s.2 = true then b s.1 else a s.1) s)) * weight (shift1 W H) (shift2 W H) fun s => x ↑((fun s => if s.2 = true then b s.1 else a s.1) s)) = …
    simp only [hf, weight, ← sum_neg_distrib, exp_sum, ← prod_mul_distrib, Fintype.prod_prod_type (α₂ := Bool)]
    --> ⊢ ∑ x_1, ∑ x_2, ∏ x_3, ∏ x_4, rexp (-f0) * (w ↑(if x_4 = true then x_2 x_3 else x_1 x_3) * rexp (-(lap (shift1 W H) (shift2 W H) (fun s => x ↑(if s.2 = true then x_2 s.1 else x_1 s.1)) (x_3, x_4) ^ 2 / 2))) = ∑ x_1, ∑ x_2, ∏ x_3, … * (rexp (-f0) * w ↑(x_2 x_3) * …)
    congr! 3
    --> x✝² : ZMod W × ZMod H → Fin n;  a✝² : x✝² ∈ univ;  x✝¹ : ZMod W × ZMod H → Fin n;  a✝¹ : x✝¹ ∈ univ
    --> x✝ : ZMod W × ZMod H;  a✝ : x✝ ∈ univ  ⊢ (long)
    simp [lap, shift1, shift2]; ring_nf

lemma plaq_flip (h : ∀ i, ∀ a < n, ∀ b < n, ∀ c < n, V i a b c = V i a c b) (l u r d : ℕ) :
    plaq n V l u r d = plaq n V r u l d := by
  simp only [plaq, sum_range, ← Fintype.sum_prod_type']
  --> ⊢ ∑ x, V l ↑x.1 ↑x.2.1 ↑x.2.2.2 * V u ↑x.2.1 ↑x.1 ↑x.2.2.1 * V r ↑x.2.2.1 ↑x.2.1 ↑x.2.2.2 * V d ↑x.2.2.2 ↑x.1 ↑x.2.2.1 = ∑ x, V r ↑x.1 ↑x.2.1 ↑x.2.2.2 * V u ↑x.2.1 ↑x.1 ↑x.2.2.1 * V l ↑x.2.2.1 ↑x.2.1 ↑x.2.2.2 * V d ↑x.2.2.2 ↑x.1 ↑x.2.2.1
  refine Fintype.sum_bijective (fun (a, b, c, e) => (c, b, a, e)) (by exact Function.Involutive.bijective fun _ => rfl) _ _
    fun (a, b, c, e) => ?_
  --> x✝ : Fin n × Fin n × Fin n × Fin n;  a b c e : Fin n  ⊢ (long)
  simp only [h _ b b.2 a a.2 c c.2, h _ e e.2 a a.2 c c.2]; /-> ⊢ V l ↑a ↑b ↑e * V u ↑b ↑c ↑a * V r ↑c ↑b ↑e * V d ↑e ↑c ↑a = V r ↑c ↑b ↑e * V u ↑b ↑c ↑a * V l ↑a ↑b ↑e * V d ↑e ↑c ↑a -/ ring

lemma plaq_diag (l u r d : ℕ) : plaq n V l u r d = plaq n V u l d r := by
  simp only [plaq, sum_range, ← Fintype.sum_prod_type']
  --> ⊢ ∑ x, V l ↑x.1 ↑x.2.1 ↑x.2.2.2 * V u ↑x.2.1 ↑x.1 ↑x.2.2.1 * V r ↑x.2.2.1 ↑x.2.1 ↑x.2.2.2 * V d ↑x.2.2.2 ↑x.1 ↑x.2.2.1 = ∑ x, V u ↑x.1 ↑x.2.1 ↑x.2.2.2 * V l ↑x.2.1 ↑x.1 ↑x.2.2.1 * V d ↑x.2.2.1 ↑x.2.1 ↑x.2.2.2 * V r ↑x.2.2.2 ↑x.1 ↑x.2.2.1
  exact Fintype.sum_bijective (fun (a, b, c, e) => (b, a, e, c)) (by exact Function.Involutive.bijective fun _ => rfl) _ _
    fun _ => by ring

theorem represents (q : Quad n x w e) (g : Legs n x w N J V f0 e') : Represents N J (plaq n V) f0 (e + e') := by
  refine ⟨g.sign, plaq_flip g.symm, plaq_diag, fun W H _ _ hW hH => ?_⟩
  --> W H : ℕ;  x✝¹ : NeZero W;  x✝ : NeZero H;  hW : 100 ≤ W;  hH : 100 ≤ H
  --> ⊢ Close (2 * ↑W * ↑H * (e + e')) (Zt N J (plaq n V) W H) (rexp (-(2 * ↑W * ↑H * f0)) * Zd W H)
  rw [Zd_eq]
  --> ⊢ Close (2 * ↑W * ↑H * (e + e')) (Zt N J (plaq n V) W H) (rexp (-(2 * ↑W * ↑H * f0)) * Z (shift1 W H) (shift2 W H))
  convert (g.network q.pos W H).trans ((q.replace (lap_lap_single W H (by omega) (by omega))).const_mul (exp_nonneg _)) using 1
  --> ⊢ 2 * ↑W * ↑H * (e + e') = 2 * ↑W * ↑H * e' + ↑(Fintype.card (Spin W H)) * e
  simp; /-> ⊢ 2 * ↑W * ↑H * (e + e') = 2 * ↑W * ↑H * e' + ↑W * ↑H * 2 * e -/ ring

end Lt

end

section -- Co.Tens

/-! Operator norms of the contractions that make up `B`, `T0` and `T1`. -/
namespace Co
noncomputable section
open Finset Matrix Numerics Sp Nu
open scoped Kronecker Matrix.Norms.Frobenius
variable {ρ o υ υ' α β : Type} [Fintype ρ] [Fintype o] [Fintype υ] [Fintype υ'] [Fintype α] [Fintype β] {c d e : ℝ} {n N : ℕ} {w w' : β → ℝ}

lemma sum_hi (h : n ≤ N) (f : Fin N → ℝ) : ∑ i : Fin N, (if n ≤ i then f i else 0) = ∑ i, f i - ∑ i : Fin n, f (i.castLE h) := by
  obtain ⟨k, rfl⟩ := Nat.exists_eq_add_of_le h; /-> k : ℕ;  h : n ≤ n + k;  f : Fin (n + k) → ℝ -/ simp [Fin.sum_univ_add, fun i : Fin n => i.2.not_ge, show Fin.castLE h = Fin.castAdd k from rfl]
lemma sum_supp (h : n ≤ N) (f : Fin N → ℝ) (z : ∀ i : Fin N, ¬i < n → f i = 0) : ∑ i, f i = ∑ i : Fin n, f (i.castLE h) := by
  rw [← sub_eq_zero, ← sum_hi]; /-> ⊢ (∑ i, if n ≤ ↑i then f i else 0) = 0 -/ simp +contextual [not_lt.2, z]
lemma sum_mono (h : n ≤ N) {f : Fin n → ℝ} {g : Fin N → ℝ} (l : ∀ i, f i ≤ g (i.castLE h)) (z : autoParam ( ∀ i, 0 ≤ g i ) _root_.Module.DualBases.finite._autoParam) : ∑ i, f i ≤ ∑ i, g i := by
  grw [sum_le_sum fun i _ => l i, ← sub_nonneg, ← sum_hi]; /-> ⊢ 0 ≤ ∑ i, if n ≤ ↑i then g i else 0 -/ exact sum_nonneg fun i _ => by have := z i; /-> i : Fin N;  x✝ : i ∈ univ;  this : 0 ≤ g i  ⊢ 0 ≤ if n ≤ ↑i then g i else 0 -/ positivity
lemma l2_add {f g h : α → ℝ} (e : ∀ i, |f i| ≤ g i + h i) (a : l2 g ≤ c) (b : l2 h ≤ d) : l2 f ≤ c + d := by grw [l2_abs_le e, l2_add_le, a, b]
lemma l2_mul {f : α → ℝ} (h : 0 ≤ c) (b : l2 f ≤ d) : l2 (c * f ·) ≤ c * d := by grw [l2_const_mul h, b]
lemma l2_cut (f : ℕ → ℝ) : l2 (fun i : Fin N => if i < n then f i else 0) ≤ √(∑ i ∈ range n, f i ^ 2) := Real.sqrt_le_sqrt <| by
  --> ⊢ ∑ i, (fun i => if ↑i < n then f ↑i else 0) i ^ 2 ≤ ∑ i ∈ range n, f i ^ 2
  rw [← sum_range fun i => (if i < n then f i else 0) ^ 2]; simp [← sum_filter]; gcongr; intro; /-> ⊢ x✝ ∈ {a ∈ range N | a < n} → x✝ ∈ range n -/ simp
lemma norm_right {A : Matrix α β ℝ} (h : Op A c) (X : Matrix o α ℝ) : ‖X * A‖ ≤ c * ‖X‖ := by
  simpa only [← transpose_mul, frobenius_norm_transpose] using h.T.fro Xᵀ

def st (n : ℕ) (F : ℕ → Matrix α β ℝ) : Matrix (Fin n × α) β ℝ := of fun p => F p.1 p.2
def join2 (O : ρ → Matrix o υ ℝ) (F : Matrix (υ × α) β ℝ) : Matrix (o × α) (ρ × β) ℝ := of fun p q => ∑ u, O q.1 p.1 u * F (u, p.2) q.2
def tens (F : Matrix (υ × α) β ℝ) (G : Matrix (υ' × α) β ℝ) : Matrix ((υ × υ') × α × α) (β × β) ℝ := of fun p q => F (p.1.1, p.2.1) q.1 * G (p.1.2, p.2.2) q.2
def pair (J : ℕ → ℝ) (n : ℕ) (F G : ℕ → Matrix α β ℝ) : Matrix (Fin 1 × α × α) (Fin 1 × β × β) ℝ := of fun p q => ∑ u : Fin n, J u * (F u p.2.1 q.2.1 * G u p.2.2 q.2.2)
def Maj (F : Matrix α β ℝ) (w : β → ℝ) : Prop := (∀ b, 0 ≤ w b) ∧ ∀ y, ∑ a, (F *ᵥ y) a ^ 2 ≤ ∑ b, w b * y b ^ 2

section
variable {F G : ℕ → Matrix α β ℝ} {J : ℕ → ℝ}
lemma norm_st : ‖st n F‖ = l2 fun u : Fin n => ‖F u‖ := by simp only [l2, norm2]; /-> ⊢ ‖st n F‖ = √(∑ x, ∑ i, ∑ j, F (↑x) i j ^ 2) -/ simp [fro_eq, st, Fintype.sum_prod_type]
lemma st_le (c0 : 0 ≤ c) : ‖st n F‖ ≤ c ↔ ∑ u ∈ range n, ‖F u‖ ^ 2 ≤ c ^ 2 := by rw [norm_st, sum_range, l2, Real.sqrt_le_left c0]
lemma st_vec (y) : ∑ a, (st n F *ᵥ y) a ^ 2 = ∑ u ∈ range n, l2 (F u *ᵥ y) ^ 2 := by simp only [l2_sq, sum_range, Fintype.sum_prod_type]; /-> ⊢ ∑ x, ∑ y_1, (st n F *ᵥ y) (x, y_1) ^ 2 = ∑ i, ∑ i_1, (F ↑i *ᵥ y) i_1 ^ 2 -/ rfl
lemma st_mul (A : Matrix β o ℝ) : st n F * A = st n (F · * A) := rfl
lemma mul_st (A : Matrix o α ℝ) : (1 : Matrix (Fin n) _ ℝ) ⊗ₖ A * st n F = st n (A * F ·) := by ext; /-> i✝ : Fin n × o;  j✝ : β  ⊢ (kroneckerMap (fun x1 x2 => x1 * x2) 1 A * st n F) i✝ j✝ = st n (fun x => A * F x) i✝ j✝ -/ exact kron_vec ..
lemma op_st (h : ‖st n F‖ ≤ c) : Op (st n fun u => (F u)ᵀ) c := op_norm (by simpa only [norm_st, frobenius_norm_transpose] using h)
lemma Op.maj {A : Matrix α β ℝ} (h : Op A c) : Maj A fun _ => c ^ 2 := ⟨fun _ => sq_nonneg _, fun y => Finset.mul_sum _ _ (c ^ 2) ▸ h.sq y⟩
lemma Maj.le {A : Matrix α β ℝ} (h : Maj A w) (c0 : 0 ≤ c) {y} (g : ∀ b, w b ≤ c ^ 2 ∨ y b = 0) : l2 (A *ᵥ y) ≤ c * l2 y := by
  grw [l2_le_mul c0, h.2, Finset.mul_sum]; gcongr 1 with b; obtain g | g := g b; gcongr; /-> b : β;  a✝ : b ∈ univ;  g : y b = 0  ⊢ w b * y b ^ 2 ≤ c ^ 2 * y b ^ 2 -/ simp [g]

lemma pair_maj (hJ : ∀ u, J u ^ 2 = 1) (h : Maj (st n F) w) (g : Op (st n fun u => (G u)ᵀ) e) :
    Maj (pair J n F G) (e ^ 2 * w ·.2.1) ∧ Maj (pair J n G F) (e ^ 2 * w ·.2.2) := by
  have key (y : β → β → ℝ) : ∑ a, ∑ a', (∑ b, ∑ b', ∑ u : Fin n, J u * F u a b * G u a' b' * y b b') ^ 2 ≤ e ^ 2 * ∑ b', ∑ b, w b * y b b' ^ 2 := by
    grw [← sum_le_sum fun b _ => h.2 (y · b)]
    --> ⊢ … ≤ e ^ 2 * ∑ i, ∑ a, (st n F *ᵥ fun x => y x i) a ^ 2
    convert sum_le_sum fun a (_ : a ∈ univ) => g.T.sq fun p => J p.1 * (st n F *ᵥ (y · p.2)) (p.1, a) using 1
    --> ⊢ … = ∑ i, ∑ i_1, ((st n fun u => (G u)ᵀ)ᵀ *ᵥ fun p => J ↑p.1 * (st n F *ᵥ fun x => y x p.2) (p.1, i)) i_1 ^ 2
    · congr! 3; /-> x✝¹ : α;  a✝¹ : x✝¹ ∈ univ;  x✝ : α;  a✝ : x✝ ∈ univ  ⊢ ∑ b, ∑ b', ∑ u, J ↑u * F (↑u) x✝¹ b * G (↑u) x✝ b' * y b b' = ((st n fun u => (G u)ᵀ)ᵀ *ᵥ fun p => J ↑p.1 * (st n F *ᵥ fun x => y x p.2) (p.1, x✝¹)) x✝ -/ sum_ac [st]
    --> ⊢ … = ∑ i, e ^ 2 * ∑ i_1, (J ↑i_1.1 * (st n F *ᵥ fun x => y x i_1.2) (i_1.1, i)) ^ 2
    · simp only [mul_pow, hJ]; /-> ⊢ … = ∑ x, e ^ 2 * ∑ x_1, 1 * (st n F *ᵥ fun x => y x x_1.2) (x_1.1, x) ^ 2 -/ sum_ac []
  constructor <;> refine ⟨fun _ => mul_nonneg (sq_nonneg _) (h.1 _), fun y => ?_⟩ <;> simp only [Fintype.sum_prod_type, Fin.sum_univ_one]
  --> y : Fin 1 × β × β → ℝ
  --> ⊢ ∑ x, ∑ y_1, (pair J n F G *ᵥ y) (0, x, y_1) ^ 2 ≤ ∑ x, ∑ x_1, e ^ 2 * w x * y (0, x, x_1) ^ 2
  on_goal 1 => convert key fun b c => y (0, b, c) using 1
  on_goal 3 => rw [sum_comm]; convert key fun b c => y (0, c, b) using 1
  --> ⊢ … = ∑ a, ∑ a', (∑ b, ∑ b', ∑ u, J ↑u * F (↑u) a b * G (↑u) a' b' * y (0, b, b')) ^ 2
  all_goals (try refine sum_congr rfl fun _ _ => sum_congr rfl fun _ _ => congrArg (· ^ 2) ?_); sum_ac [pair, Fin.sum_univ_one]
lemma op_pair (hJ : ∀ u, J u ^ 2 = 1) (h : Op (st n F) c) (g : ‖st n G‖ ≤ e) : Op (pair J n F G) (e * c) ∧ Op (pair J n G F) (e * c) := by
  have z := mul_nonneg (op_st g).1 h.1
  --> z : 0 ≤ e * c
  apply (pair_maj hJ h.maj (op_st g)).imp <;> exact fun h => ⟨z, fun _ => h.le z (by simp [mul_pow])⟩
end

variable {F : Matrix (υ × α) β ℝ} {G : Matrix (υ' × α) β ℝ} {O : ρ → Matrix o υ ℝ}

lemma Maj.tens (h : Maj F w) (g : Maj G w') : Maj (tens F G) fun p => w p.1 * w' p.2 := by
  refine ⟨fun _ => mul_nonneg (h.1 _) (g.1 _), fun y => ?_⟩
  --> y : β × β → ℝ  ⊢ ∑ a, (Co.tens F G *ᵥ y) a ^ 2 ≤ ∑ b, (fun p => w p.1 * w' p.2) b * y b ^ 2
  have := sum_le_sum fun p (_ : p ∈ univ) => g.2 fun c => (F *ᵥ fun b => y (b, c)) p
  --> this : ∑ i, ∑ a, (G *ᵥ fun c => (F *ᵥ fun b => y (b, c)) i) a ^ 2 ≤ ∑ i, ∑ b, w' b * (F *ᵥ fun b_1 => y (b_1, b)) i ^ 2
  rw [sum_comm (α := β)] at this; simp only [← Finset.mul_sum] at this
  --> this : ∑ i, ∑ a, (G *ᵥ fun c => (F *ᵥ fun b => y (b, c)) i) a ^ 2 ≤ ∑ x, w' x * ∑ i, (F *ᵥ fun b => y (b, x)) i ^ 2
  refine le_of_eq_of_le ?_ ((this.trans (sum_le_sum fun _ _ => mul_le_mul_of_nonneg_left (h.2 _) (g.1 _))).trans_eq ?_)
  --> ⊢ ∑ a, (Co.tens F G *ᵥ y) a ^ 2 = ∑ i, ∑ a, (G *ᵥ fun c => (F *ᵥ fun b => y (b, c)) i) a ^ 2
  · rw [← Fintype.sum_prod_type', ← (Equiv.prodProdProdComm ..).sum_comp]; congr! 2; /-> x✝ : (υ × α) × υ' × α;  a✝ : x✝ ∈ univ  ⊢ (Co.tens F G *ᵥ y) ((Equiv.prodProdProdComm υ α υ' α) x✝) = (G *ᵥ fun c => (F *ᵥ fun b => y (b, c)) x✝.1) x✝.2 -/ sum_ac [Co.tens, Equiv.prodProdProdComm_apply]
  --> ⊢ ∑ i, w' i * ∑ b, w b * y (b, i) ^ 2 = ∑ b, (fun p => w p.1 * w' p.2) b * y b ^ 2
  · sum_ac []
lemma Op.tens (h : Op F c) (g : Op G d) : Op (tens F G) (c * d) := have z := mul_nonneg h.1 g.1; ⟨z, fun _ => (h.maj.tens g.maj).le z (by simp [mul_pow])⟩
lemma Op.kron2 {A B : Matrix α β ℝ} (h : Op A c) (g : Op B d) : Op (A ⊗ₖ B) (c * d) := by
  have := Op.tens (F := st 1 fun _ => A) (G := st 1 fun _ => B) (c := c) (d := d)
  --> this : Op (st 1 fun x => A) c → Op (st 1 fun x => B) d → Op (Co.tens (st 1 fun x => A) (st 1 fun x => B)) (c * d)
  simp only [Op, l2, Fintype.sum_prod_type, Fin.sum_univ_one] at this ⊢; exact this h g

lemma join_le {c e : ρ → ℝ} (h : ∀ r, Op (O r) (c r)) {v} (g : ∀ r, l2 (F *ᵥ fun b => v (r, b)) ≤ e r * l2 (fun b => v (r, b)) ∨ c r = 0) :
    l2 (join2 O F *ᵥ v) ≤ l2 (fun r => c r * e r) * l2 v := by
  rw [show join2 O F *ᵥ v = ∑ r, fun p => (O r * of fun u a => (F *ᵥ fun b => v (r, b)) (u, a)) p.1 p.2 by ext; /-> x✝ : o × α  ⊢ (join2 O F *ᵥ v) x✝ = (∑ r, fun p => (O r * of fun u a => (F *ᵥ fun b => v (r, b)) (u, a)) p.1 p.2) x✝ -/ sum_ac [join2, Finset.sum_apply],
    show l2 v = l2 fun r => l2 fun b => v (r, b) by rw [l2, l2]; /-> ⊢ √(∑ i, v i ^ 2) = √(∑ i, (l2 fun b => v (i, b)) ^ 2) -/ simp only [l2_sq, Fintype.sum_prod_type]]
  --> ⊢ l2 (∑ r, fun p => (O r * of fun u a => (F *ᵥ fun b => v (r, b)) (u, a)) p.1 p.2) ≤ (l2 fun r => c r * e r) * l2 fun r => l2 fun b => v (r, b)
  grw [le_sum_of_subadditive l2 (by simp [l2]) l2_add_le, ← sum_mul_le_l2]; gcongr with r
  --> r : ρ;  a✝ : r ∈ univ
  --> ⊢ (l2 fun p => (O r * of fun u a => (F *ᵥ fun b => v (r, b)) (u, a)) p.1 p.2) ≤ c r * e r * l2 fun b => v (r, b)
  grw [← norm_l2, (h r).fro, norm_l2, mul_assoc]; obtain g | g := g r
  --> g : l2 (F *ᵥ fun b => v (r, b)) ≤ e r * l2 fun b => v (r, b)
  --> ⊢ (c r * l2 fun p => of (fun u a => (F *ᵥ fun b => v (r, b)) (u, a)) p.1 p.2) ≤ c r * (e r * l2 fun b => v (r, b))
  exacts [mul_le_mul_of_nonneg_left g (h r).1, by simp [g]]
lemma op_join {c : ρ → ℝ} (h : ∀ r, Op (O r) (c r)) (l : l2 c ≤ d) (g : Op F e) : Op (join2 O F) (e * d) := ⟨mul_nonneg g.1 ((l2_nonneg _).trans l), fun v => by
  --> ⊢ l2 (join2 O F *ᵥ v) ≤ e * d * l2 v
  grw [join_le h fun _ => .inl (g.2 _), ← l2_mul g.1 l]; simp only [mul_comm e, le_rfl]; /-> ⊢ 0 ≤ l2 v -/ l2_pos⟩
lemma op_join' (l : l2 (‖O ·‖) ≤ d) (g : Op F e) : Op (join2 O F) (e * d) := op_join (fun _ => op_norm le_rfl) l g
lemma join_mul [DecidableEq ρ] (P : Matrix β υ' ℝ) : join2 O F * (1 : Matrix ρ ρ ℝ) ⊗ₖ P = join2 O (F * P) := by
  ext; simp [mul_apply, Fintype.sum_prod_type, one_apply]; /-> i✝ : o × α;  j✝ : ρ × υ'  ⊢ ∑ x, join2 O F i✝ (j✝.1, x) * P x j✝.2 = join2 O (F * P) i✝ j✝ -/ sum_ac [join2]
lemma tens_mul (P : Matrix β o ℝ) : tens F G * P ⊗ₖ P = tens (F * P) (G * P) := by ext; /-> i✝ : (υ × υ') × α × α;  j✝ : o × o  ⊢ (tens F G * kroneckerMap (fun x1 x2 => x1 * x2) P P) i✝ j✝ = tens (F * P) (G * P) i✝ j✝ -/ sum_ac [tens]

end
end Co

end

section -- Co.Frame





/-! `E`, `Y` and `M` in the frame `P = (V Ω | 1 - V Vᵀ)`, and the tables of num/cones.py that are near them. -/
namespace Co
noncomputable section
open Finset Matrix Numerics Sp
open Nu hiding mat
open Dt (mat)
open scoped Kronecker Matrix.Norms.Frobenius


abbrev Kx := Fin g_k ⊕ Ix
def ix : Kx → ℕ := Sum.elim Fin.val fun _ => g_k
def tab (n : ℕ) (f : ℕ → ℕ → ℕ) : Matrix (Fin n) (Fin g_k) ℝ := of fun a b => n_val (f a b)
def pad : Matrix (Fin g_k) Kx ℝ := fromCols 1 0
lemma op_pad : Op pad 1 := (op_iso (A := padᵀ) (by simp [pad, transpose_fromCols, transpose_fromRows, fromCols_mul_fromRows])).T
lemma norm_pad {α : Type} [Fintype α] (X : Matrix α (Fin g_k) ℝ) : ‖X * pad‖ ≤ ‖X‖ := by simpa using norm_right op_pad X
lemma mul_pad {α : Type} (X : Matrix α (Fin g_k) ℝ) : X * pad = fromCols X 0 := by simp [pad]

def stack' (n : ℕ) (x : ℕ → Kx → ℝ) (p : Fin n × Kx) : ℝ := x p.1 p.2
lemma ite_mat (p) [Decidable p] (A : Matrix Ix Kx ℝ) (a b) : (if p then A else 0) a b = if p then A a b else 0 := by split <;> rfl
lemma eta_vec (u a) : (eta *ᵥ u) a = sgn (d_neg a) * u a := mulVec_diagonal ..

structure Frame (t : Net) (V : Matrix Ix (Fin g_k) ℝ) extends t.Low V where
  {K : ℕ → ℕ → ℝ} (f : Facts_cones) (wf : t.Wf) (z : t.HasZ K) (o : t.HasO)
  Ω : Matrix (Fin g_k) (Fin g_k) ℝ
  rot : Ωᵀ * Ω = 1
  om (i b : Fin g_k) : |n_val (g_Om i b) - Ω i b| ≤ 1e-11

namespace Frame
variable {t : Net} {V : Matrix Ix (Fin g_k) ℝ} (s : Frame t V) {n w nr : ℕ}
def P := fromCols (V * s.Ω) (1 - V * Vᵀ)
def P' (_ : Frame t V) := fromCols (tab d_chi (g_new g_D0)) (1 - V * Vᵀ)
def G (u) := mat (t.E u) * s.P
def F (_ : Frame t V) (u) := fromCols (tab d_chi (g_new u)) (mat (t.E u) * (1 - V * Vᵀ))
def H (u) := if g_D0 ≤ u then s.G u else 0
def Z := eta * mat t.C * s.P
def Ew (_ : Frame t V) (w r : ℕ) := if w % 2 = 0 then eta else mat (t.E r)
include s

lemma ok : g_b0 = 0 ∧ g_b1 = 0 ∧ g_b2 = 0 ∧ g_b3 = 0 ∧ g_b4 = 0 ∧ g_b5 = 0 ∧ g_b6 = 0 ∧ g_b7 = 0 ∧ g_b8 = 0 ∧ g_b9 = 0 := by have := s.f.ok; /-> this : g_b0 + g_b1 + g_b2 + g_b3 + g_b4 + g_b5 + g_b6 + g_b7 + g_b8 + g_b9 = 0 -/ omega
lemma sizes : (g_k ≤ 256 ∧ g_size 6 ≤ g_k ∧ g_size 3 = g_size 2 ∧ 0 < g_D0 ∧ g_D0 ≤ g_L ∧ g_L ≤ o_Dlo ∧ g_size 7 ≤ g_k) ∧ (g_D0 ≤ g_D ∧ g_D ≤ t.N) ∧
    o_Dlo ≤ t.N ∧ o_Dlo ≤ 128 ∧ g_D ≤ 64 ∧ g_k ≤ g_n ∧ g_n ≤ 4900 ∧ g_n = d_chi :=
  have f := s.f.of_two.of_low.of_grow.of_gdot; ⟨s.f.size, s.le, s.o.le, s.f.of_otail.size, f.plan.2.2.2.2.2.1, f.iso.1, f.of_gmul.size.1.trans (by simp), rfl⟩
lemma PP : s.P * s.Pᵀ = 1 := by
  simp [P, transpose_fromCols, fromCols_mul_fromRows, mul_sub, sub_mul, Matrix.mul_assoc]; /-> ⊢ V * (s.Ω * (s.Ωᵀ * Vᵀ)) + (1 - V * Vᵀ - (V * Vᵀ - V * (Vᵀ * (V * Vᵀ)))) = 1 -/ simp [← Matrix.mul_assoc _ _ Vᵀ, s.iso, mul_eq_one_comm.1 s.rot]
lemma op_P : Op s.P 1 := (op_iso (A := s.Pᵀ) s.PP).T
lemma symm {u} (h : u < t.N) : (mat (t.E u))ᵀ = mat (t.E u) := by ext a b; /-> a b : Fin d_chi  ⊢ (mat (t.E u))ᵀ a b = mat (t.E u) a b -/ exact s.wf.E u h _ (b.2.trans_eq s.z.χ.symm) _ (a.2.trans_eq s.z.χ.symm)
lemma C_symm : (mat t.C)ᵀ = mat t.C := by ext a b; /-> a b : Fin d_chi  ⊢ (mat t.C)ᵀ a b = mat t.C a b -/ exact s.wf.C _ (b.2.trans_eq s.z.χ.symm) _ (a.2.trans_eq s.z.χ.symm)
lemma eta_V : eta * V = V * diagonal fun i : Fin g_k => sg (g_neg i) := by
  ext a i; simp [eta, dm, mul_comm (V a i), or_iff_not_imp_right]; /-> a : Ix;  i : Fin g_k  ⊢ ¬V a i = 0 → sgn (d_neg ↑a) = sg (g_neg ↑i) -/ exact fun h => (s.pure a i h).1

lemma new {u} (h : u < g_D0 + 2 ∧ n ≤ d_chi) : ‖tab n (g_new u) - tab n (g_old u) * s.Ω‖ ≤ 5e-7 := by
  have := s.sizes
  --> this : (g_k ≤ 256 ∧ g_size 6 ≤ g_k ∧ g_size 3 = g_size 2 ∧ 0 < g_D0 ∧ g_D0 ≤ g_L ∧ g_L ≤ o_Dlo ∧ g_size 7 ≤ g_k) ∧ (g_D0 ≤ g_D ∧ g_D ≤ t.N) ∧ o_Dlo ≤ t.N ∧ o_Dlo ≤ 128 ∧ g_D ≤ 64 ∧ g_k ≤ g_n ∧ g_n ≤ 4900 ∧ g_n = d_chi
  refine (norm_max (fun a b => by rw [g_new_eq]; exact times (g_b0_eq.symm.trans s.ok.1) (by omega) (by positivity) s.om h.1 (by omega) b) (up_nonneg (by positivity)) 1120 ?_).trans ?_
  --> ⊢ Fintype.card (Fin n) * Fintype.card (Fin g_k) ≤ 1120 * 1120
  · simp; /-> ⊢ n * g_k ≤ 1254400 -/ nlinarith only [h.2, this]
  --> ⊢ ↑1120 * g_up g_k 1e-11 ≤ 5e-7
  · grw [g_up, (Real.sqrt_le_left (y := 16) (by simp)).2 (mod_cast this.1.1)]; /-> ⊢ ↑1120 * (1e-11 + 2 * (16 * 1e-11) + (16 * 1e-11) ^ 2) ≤ 5e-7 -/ norm_num
lemma op_P' : Op (s.P' - s.P) 1e-6 := by
  have := s.near; rw [norm_sub_rev, show of _ = tab d_chi (g_old g_D0) by ext; simp [tab, g_old, val_mk, wide_eq]; ring] at this
  --> this : ‖tab d_chi (g_old g_D0) - V‖ ≤ 1e-10
  refine (((op_norm (s.new (u := g_D0) (by simp))).add ((op_norm this).mul (op_iso s.rot))).mul op_pad).eq ?_
  --> ⊢ s.P' - s.P = (tab d_chi (g_new g_D0) - tab d_chi (g_old g_D0) * s.Ω + (tab d_chi (g_old g_D0) - V) * s.Ω) * pad
  ext _ (_ | _) <;> simp [P, P', mul_pad, Matrix.sub_mul]
lemma GF : ‖st g_D0 (s.G - s.F)‖ ≤ g_dX := by
  have := s.sizes
  --> this : (g_k ≤ 256 ∧ g_size 6 ≤ g_k ∧ g_size 3 = g_size 2 ∧ 0 < g_D0 ∧ g_D0 ≤ g_L ∧ g_L ≤ o_Dlo ∧ g_size 7 ≤ g_k) ∧ (g_D0 ≤ g_D ∧ g_D ≤ t.N) ∧ o_Dlo ≤ t.N ∧ o_Dlo ≤ 128 ∧ g_D ≤ 64 ∧ g_k ≤ g_n ∧ g_n ≤ 4900 ∧ g_n = d_chi
  refine norm_st.trans_le (l2_add (h := fun _ => 5e-7) (fun u => ?_) (norm_st.ge.trans ((st_le s.pos.1).2 (s.X.trans' (by gcongr; omega)))) ?_)
  --> u : Fin g_D0  ⊢ |‖(s.G - s.F) ↑u‖| ≤ ‖mat (t.E ↑u) * V - of fun a i => n_val (g_X ↑u ↑a ↑i)‖ + 5e-7
  · grw [abs_norm, ← s.new (u := u) (n := d_chi) (by omega), ← one_mul ‖_ - of _‖, ← norm_right (op_iso s.rot), ← norm_sub_le, ← norm_pad]
    --> ⊢ ‖(s.G - s.F) ↑u‖ ≤ ‖((mat (t.E ↑u) * V - of fun a i => n_val (g_X ↑u ↑a ↑i)) * s.Ω - (tab d_chi (g_new ↑u) - tab d_chi (g_old ↑u) * s.Ω)) * pad‖
    congr! 1; /-> ⊢ (s.G - s.F) ↑u = … -/ ext _ (_ | _) <;> simp [G, F, P, mul_pad, Matrix.sub_mul, tab, g_old, Matrix.mul_assoc]
  --> ⊢ (l2 fun x => 5e-7) ≤ 1e-5
  · grw [l2_const (by positivity), (Real.sqrt_le_left (y := 8) (by simp)).2 (by simp; norm_cast; omega)]; /-> ⊢ 8 * 5e-7 ≤ 1e-5 -/ norm_num
lemma norm_H : ‖st t.N s.H‖ ≤ g_tail0 := (st_le s.pos.2.2.2.2.1).2 <| by
  --> ⊢ ∑ u ∈ range t.N, ‖s.H u‖ ^ 2 ≤ g_tail0 ^ 2
  grw [← s.tail0, show Ico g_D0 t.N = {u ∈ range t.N | g_D0 ≤ u} by ext; simp [and_comm], sum_filter]; gcongr with u
  --> u : ℕ;  a✝ : u ∈ range t.N  ⊢ ‖s.H u‖ ^ 2 ≤ if g_D0 ≤ u then ‖mat (t.E u)‖ ^ 2 else 0
  unfold H G; split; grw [norm_right s.op_P, one_mul]; /-> h✝ : ¬g_D0 ≤ u  ⊢ ‖0‖ ^ 2 ≤ 0 -/ simp

lemma W {u v} (b c : Fin g_k) (h : autoParam ( u ≤ g_D0 ∧ v ≤ g_D0 ) _root_.Nat.dfold._auto_1) :
    |n_val (g_WW u b v c) - ∑ a : Ix, n_val (g_new u a b) * n_val (g_new v a c)| ≤ 1e-11 := by
  have this (u v) (b c : Fin g_k) (h) := (prods (i := u) (a := b) (j := v) (b := c) (g_b3_eq.symm.trans s.ok.2.2.2.1) h).exact; simp only [Fin.sum_univ_one] at this
  --> this : ∀ (u v : ℕ) (b c : Fin g_k), u < g_D0 + 1 ∧ ↑b < g_k ∧ v < g_D0 + 1 ∧ ↑c < g_k → |n_val (g_prods.out (fun u b a y => g_new u a b) g_par2 (g_D0 + 1) (g_D0 + 1) g_k g_n 1 u (↑b) v ↑c) - ∑ x, n_val (g_new u ↑x ↑b) * n_val (g_new v ↑x ↑c)| ≤ 1e-11
  rw [g_WW, g_W1, g_W1, g_W0_eq]; split_ifs; /-> h✝ : v ≤ u  ⊢ |n_val (g_prods.out (fun u b a y => g_new u a b) g_par2 (g_D0 + 1) (g_D0 + 1) g_k g_n 1 u (↑b) v ↑c) - …| ≤ 1e-11 -/ exacts [this u v b c (by omega), (this v u c b (by omega)).trans_eq' (by simp only [mul_comm]; rfl), by omega]
lemma gram (b c : Fin g_k) : |g_H b c - ((st g_D0 s.F)ᵀ * st g_D0 s.F) (.inl b) (.inl c)| ≤ 1e-9 := by
  grw [g_H, sum_range, mul_apply, Fintype.sum_prod_type, ← sum_sub_distrib, abs_sum_le_sum_abs]
  --> ⊢ ∑ i, |n_val (g_WW ↑i ↑b ↑i ↑c) - ∑ y, (st g_D0 s.F)ᵀ (Sum.inl b) (i, y) * st g_D0 s.F (i, y) (Sum.inl c)| ≤ 1e-9
  refine (sum_le_sum fun u _ => s.W b c).trans ?_; have := s.sizes; simp; grw [show g_D0 ≤ 64 by omega]; /-> this : (g_k ≤ 256 ∧ g_size 6 ≤ g_k ∧ g_size 3 = g_size 2 ∧ 0 < g_D0 ∧ g_D0 ≤ g_L ∧ g_L ≤ o_Dlo ∧ g_size 7 ≤ g_k) ∧ (g_D0 ≤ g_D ∧ g_D ≤ t.N) ∧ o_Dlo ≤ t.N ∧ o_Dlo ≤ 128 ∧ g_D ≤ 64 ∧ g_k ≤ g_n ∧ g_n ≤ 4900 ∧ g_n = d_chi  ⊢ ↑64 * 1e-11 ≤ 1e-9 -/ norm_num
lemma maj {c} (c0 : 0 < c) : Maj (st g_D0 s.F) (g_wt c <| ix ·) := by
  refine ⟨fun _ => by unfold g_wt; positivity, fun y => ?_⟩
  --> y : Fin g_k ⊕ Ix → ℝ  ⊢ ∑ a, (st g_D0 s.F *ᵥ y) a ^ 2 ≤ ∑ b, (fun x => g_wt c (ix x)) b * y b ^ 2
  have h := s.f.all 1 (by simp) 0 one_pos; simp only [g_any, one_ne_zero, reduceIte] at h
  --> h : psd g_k fun i j => g_id1 (g_x0 i ^ 2 - 1e-6) i j - g_H i j
  replace h := psd_use (f := (g_x0 · ^ 2 - 1e-6)) h ((toCols₁ (st g_D0 s.F))ᵀ * toCols₁ (st g_D0 s.F)) (by positivity)
    (fun i j => (s.gram i j).trans_eq' (by rw [abs_sub_comm, g_id1, sub_sub_cancel_left, neg_add_eq_sub]; rfl)) (y ∘ .inl)
  --> h : y ∘ Sum.inl ⬝ᵥ ((st g_D0 s.F).toCols₁ᵀ * (st g_D0 s.F).toCols₁) *ᵥ y ∘ Sum.inl ≤ ∑ i, (g_x0 ↑i ^ 2 - 1e-6 + ↑g_k * 1e-9) * (y ∘ Sum.inl) i ^ 2
  grw [← mulVec_mulVec, dot_T, l2_dot, l2_sq, show (g_k * 1e-9 : ℝ) ≤ 1e-6 by grw [s.f.size.1]; norm_num] at h
  --> h : ∑ i, ((st g_D0 s.F).toCols₁ *ᵥ y ∘ Sum.inl) i ^ 2 ≤ ∑ i, (g_x0 ↑i ^ 2 - 1e-6 + 1e-6) * (y ∘ Sum.inl) i ^ 2
  have g := s.x (y ∘ .inr); simp only [mulVec_mulVec] at g
  --> g : ∑ x ∈ range t.N, l2 ((mat (t.E x) * (1 - V * Vᵀ)) *ᵥ y ∘ Sum.inr) ^ 2 ≤ g_x ^ 2 * l2 (y ∘ Sum.inr) ^ 2
  grw [← sum_le_sum_of_subset_of_nonneg (range_mono (s.le.1.trans s.le.2)) (by intros; positivity), ← st_vec, l2_sq] at g
  --> g : ∑ a, ((st g_D0 fun i => mat (t.E i) * (1 - V * Vᵀ)) *ᵥ y ∘ Sum.inr) a ^ 2 ≤ g_x ^ 2 * ∑ i, (y ∘ Sum.inr) i ^ 2
  refine le_trans ?_ ((add_le_add (mul_le_mul_of_nonneg_left h (a := 1 + c) (by positivity)) (mul_le_mul_of_nonneg_left g (a := 1 + 1 / c) (by positivity))).trans_eq ?_)
  --> ⊢ ∑ a, (st g_D0 s.F *ᵥ y) a ^ 2 ≤ (1 + c) * ∑ i, ((st g_D0 s.F).toCols₁ *ᵥ y ∘ Sum.inl) i ^ 2 + (1 + 1 / c) * ∑ a, ((st g_D0 fun i => mat (t.E i) * (1 - V * Vᵀ)) *ᵥ y ∘ Sum.inr) a ^ 2
  · simp only [Finset.mul_sum, ← sum_add_distrib]; gcongr
    --> a : Fin g_D0 × Fin d_chi;  a✝ : a ∈ univ
    --> ⊢ (st g_D0 s.F *ᵥ y) a ^ 2 ≤ (1 + c) * … a ^ 2 + (1 + 1 / c) * …
    have (a b : ℝ) : (a + b) ^ 2 ≤ (1 + c) * a ^ 2 + (1 + 1 / c) * b ^ 2 := by field_simp; /-> ⊢ (a + b) ^ 2 * c ≤ a ^ 2 * c * (1 + c) + b ^ 2 * (c + 1) -/ linarith only [sq_nonneg (c * a - b)]
    rw [mulVec, dotProduct, Fintype.sum_sum_type]; /-> ⊢ (∑ a₁, st g_D0 s.F a (Sum.inl a₁) * y (Sum.inl a₁) + ∑ a₂, st g_D0 s.F a (Sum.inr a₂) * y (Sum.inr a₂)) ^ 2 ≤ … -/ apply this
  --> ⊢ (1 + c) * ∑ i, (g_x0 ↑i ^ 2 - 1e-6 + 1e-6) * (y ∘ Sum.inl) i ^ 2 + (1 + 1 / c) * (g_x ^ 2 * ∑ i, (y ∘ Sum.inr) i ^ 2) = …
  · simp [g_wt, ix, Finset.mul_sum, mul_assoc]
lemma op_F : Op (st g_D0 s.F) 1.13 := ⟨by norm_num, fun _ => (s.maj (by norm_num)).le (by norm_num) fun b => .inl (s.f.small.2.2.1 _ (by cases b <;> simp [ix]))⟩
lemma op_G : Op (st g_D0 s.G) 1.131 := ((op_norm (s.GF.trans s.f.small.1)).add s.op_F).eq (sub_add_cancel (st g_D0 s.G) _).symm
lemma sum_G (y) : ∑ a, (st t.N s.G *ᵥ y) a ^ 2 = ∑ a, (st t.N s.H *ᵥ y) a ^ 2 + ∑ a, (st g_D0 s.G *ᵥ y) a ^ 2 := by
  simp [st_vec, sum_range, H, apply_ite fun A => l2 (A *ᵥ y) ^ 2, show l2 (0 : Ix → ℝ) = 0 by simp [l2], sum_hi (s.le.1.trans s.le.2)]
lemma op_all : Op (st t.N s.G) 1.14 := op_of_sq (by norm_num) fun y => by
  --> ⊢ ∑ i, (st t.N s.G *ᵥ y) i ^ 2 ≤ 1.14 ^ 2 * ∑ i, y i ^ 2
  grw [sum_G, s.op_G.sq, (op_norm (s.norm_H.trans s.f.small.2.1)).sq, ← add_mul]; gcongr; /-> ⊢ 0.1 ^ 2 + 1.131 ^ 2 ≤ 1.14 ^ 2 -/ norm_num
lemma op_Ft : Op (st g_D0 fun u => (s.F u)ᵀ) 1.14 := by
  refine (((s.op_P.T.kron.mul s.op_G).mul s.op_P.T).add (op_st (F := s.F - s.G) ((norm_sub_rev ..).trans_le (s.GF.trans s.f.small.1)))).eq ?_
  --> ⊢ (st g_D0 fun u => (s.F u)ᵀ) = kroneckerMap (fun x1 x2 => x1 * x2) 1 s.Pᵀ * st g_D0 s.G * s.Pᵀ + st g_D0 fun u => ((s.F - s.G) u)ᵀ
  erw [mul_st, st_mul]; ext u; /-> u : Fin g_D0 × (Fin g_k ⊕ Ix);  j✝ : Fin d_chi  ⊢ st g_D0 (fun u => (s.F u)ᵀ) u j✝ = ((st g_D0 fun x => s.Pᵀ * s.G x * s.Pᵀ) + st g_D0 fun u => ((s.F - s.G) u)ᵀ) u j✝ -/ simp [st, G, Matrix.mul_assoc, s.PP, s.symm (u.1.2.trans_le (s.le.1.trans s.le.2))]

lemma z_pos (h : w < 4) : 0 ≤ g_z w := by have := (s.f.cover w h 0 (by simp)).2.1; unfold g_z; /-> this : 0 ≤ g_cut w 1 0  ⊢ 0 ≤ if w % 2 = 0 then g_cut w 1 0 else √(∑ r ∈ range g_L, (g_cut w 0 r * g_cut w 1 r) ^ 2) -/ positivity
lemma round {A B par} (ok : g_times.bad A B par (g_D + 1) g_k g_k = 0) (z : ∀ r > g_D, ∀ a b, A r a b = 0) (e) :
    l2 (fun r : Fin nr => ‖tab g_k (g_times.out A B par (g_D + 1) g_k g_k (r + e)) - tab g_k (A (r + e)) * tab g_k B‖) ≤ 1e-6 := by
  have := s.sizes
  --> this : (g_k ≤ 256 ∧ g_size 6 ≤ g_k ∧ g_size 3 = g_size 2 ∧ 0 < g_D0 ∧ g_D0 ≤ g_L ∧ g_L ≤ o_Dlo ∧ g_size 7 ≤ g_k) ∧ (g_D0 ≤ g_D ∧ g_D ≤ t.N) ∧ o_Dlo ≤ t.N ∧ o_Dlo ≤ 128 ∧ g_D ≤ 64 ∧ g_k ≤ g_n ∧ g_n ≤ 4900 ∧ g_n = d_chi
  refine ((l2_abs_le fun r => ?_).trans (l2_cut (n := 100) fun _ => (256 : ℕ) * g_up g_k 0)).trans (by rw [Real.sqrt_le_left] <;> norm_num [g_up])
  --> r : Fin nr  ⊢ |…| ≤ if ↑r < 100 then ↑256 * g_up g_k 0 else 0
  rw [abs_norm]; by_cases h : r + e < g_D + 1
  --> h : ↑r + e < g_D + 1
  --> ⊢ ‖tab g_k (g_times.out A B par (g_D + 1) g_k g_k (↑r + e)) - tab g_k (A (↑r + e)) * tab g_k B‖ ≤ if ↑r < 100 then ↑256 * g_up g_k 0 else 0
  · rw [if_pos (by omega)]; /-> ⊢ … ≤ ↑256 * g_up g_k 0 -/ exact norm_max (fun a => times ok le_rfl le_rfl (by simp [tab]) h a.2) (up_nonneg le_rfl) _ (by gcongr <;> simp [this])
  --> h : ¬↑r + e < g_D + 1
  --> ⊢ ‖tab g_k (g_times.out A B par (g_D + 1) g_k g_k (↑r + e)) - tab g_k (A (↑r + e)) * tab g_k B‖ ≤ if ↑r < 100 then ↑256 * g_up g_k 0 else 0
  · simp (disch := omega) only [tab, z, times_out, val_zero]; simp [fro_eq, mul_apply, g_up]; /-> ⊢ 0 ≤ if ↑r < 100 then 256 * 1e-11 else 0 -/ split <;> norm_num

variable (hn : nr = if w % 2 = 0 then 1 else t.N)
include hn
lemma Ew_le (X : Matrix Ix Kx ℝ) : l2 (fun r : Fin nr => ‖s.Ew w r * X‖) ≤ 1.14 * ‖X‖ := by
  unfold Ew; split_ifs at hn ⊢ <;> subst hn
  --> h✝ : w % 2 = 0  ⊢ (l2 fun r => ‖eta * X‖) ≤ 1.14 * ‖X‖
  · simpa [l2, eta] using ((op_sgn d_neg).mono (d := 1.14) (by norm_num)).fro X
  --> h✝ : ¬w % 2 = 0  ⊢ (l2 fun r => ‖mat (t.E ↑r) * X‖) ≤ 1.14 * ‖X‖
  · simpa [st_mul, G, Matrix.mul_assoc _ s.P, s.PP, norm_st] using (s.op_all.mul s.op_P.T).fro X
lemma Ew_near : l2 (fun r : Fin nr => ‖Vᵀ * s.Ew w r * V - tab g_k (g_Es (r + w % 2))‖) ≤ g_eE + g_tail := by
  obtain ⟨-, p, -, q, -⟩ := s.pos
  --> p : 0 ≤ g_eE;  q : 0 ≤ g_tail
  rcases w.mod_two_eq_zero_or_one with h | h <;> simp only [Ew, h, one_ne_zero, reduceIte] at hn ⊢ <;> subst hn
  --> h : w % 2 = 0  ⊢ (l2 fun r => ‖Vᵀ * eta * V - tab g_k (g_Es (↑r + 0))‖) ≤ g_eE + g_tail
  · have : tab g_k (g_Es 0) = Vᵀ * eta * V := by
      rw [Matrix.mul_assoc, s.eta_V, ← Matrix.mul_assoc, s.iso, one_mul]; ext
      --> i✝ j✝ : Fin g_k  ⊢ tab g_k (g_Es 0) i✝ j✝ = diagonal (fun i => sg (g_neg ↑i)) i✝ j✝
      simp [tab, g_Es, diagonal, Fin.val_inj, apply_ite n_val, val_flip, val_zero, show n_val 562949953421312 = 1 by simp [n_val, n_unit]]
    simpa [l2, this] using add_nonneg p q
  --> h : w % 2 = 1  ⊢ (l2 fun r => ‖Vᵀ * mat (t.E ↑r) * V - tab g_k (g_Es (↑r + 1))‖) ≤ g_eE + g_tail
  refine l2_add (h := fun r => if g_D ≤ r then ‖mat (t.E r)‖ else 0) (fun r => ?_) (((Real.sqrt_le_left p).2 s.E).trans' (l2_cut _)) ((Real.sqrt_le_left q).2 (s.tail.trans_eq' ?_))
  --> r : Fin t.N
  --> ⊢ |…| ≤ (if ↑r < g_D then ‖Vᵀ * mat (t.E ↑r) * V - of fun j i => n_val (g_E ↑r ↑j ↑i)‖ else 0) + if g_D ≤ ↑r then ‖mat (t.E ↑r)‖ else 0
  · obtain h | h := lt_or_ge r.1 g_D; /-> h : ↑r < g_D -/ simp [tab, g_Es, h, h.not_ge]
    --> h : g_D ≤ ↑r
    rw [show tab g_k _ = 0 by ext; simp [tab, g_Es, h, val_zero], if_neg h.not_gt, if_pos h, sub_zero]; grw [abs_norm, norm_right (op_iso s.iso), (op_iso s.iso).T.fro]; /-> ⊢ 1 * (1 * ‖mat (t.E ↑r)‖) ≤ 0 + ‖mat (t.E ↑r)‖ -/ simp
  --> ⊢ ∑ s ∈ Ico g_D t.N, ‖mat (t.E s)‖ ^ 2 = ∑ i, (fun r => if g_D ≤ ↑r then ‖mat (t.E ↑r)‖ else 0) i ^ 2
  · simp [show Ico g_D t.N = {u ∈ range t.N | g_D ≤ u} by ext; simp [and_comm], sum_filter, sum_range]

theorem YM : l2 (fun r : Fin nr => ‖Vᵀ * s.Ew w r * s.Z - tab g_k (g_Y (r + w % 2)) * pad‖) ≤ g_eY ∧
    l2 (fun r : Fin nr => ‖(s.Ew w r * s.Z)ᵀ * s.Z - padᵀ * tab g_k (g_M (r + w % 2)) * pad‖) ≤ g_eM := by
  have n := s.new (u := g_D0 + 1) (n := g_k) (by have := s.sizes; /-> this : (g_k ≤ 256 ∧ g_size 6 ≤ g_k ∧ g_size 3 = g_size 2 ∧ 0 < g_D0 ∧ g_D0 ≤ g_L ∧ g_L ≤ o_Dlo ∧ g_size 7 ≤ g_k) ∧ (g_D0 ≤ g_D ∧ g_D ≤ t.N) ∧ o_Dlo ≤ t.N ∧ o_Dlo ≤ 128 ∧ g_D ≤ 64 ∧ g_k ≤ g_n ∧ g_n ≤ 4900 ∧ g_n = d_chi  ⊢ g_D0 + 1 < g_D0 + 2 ∧ g_k ≤ d_chi -/ omega)
  --> n : ‖tab g_k (g_new (g_D0 + 1)) - tab g_k (g_old (g_D0 + 1)) * s.Ω‖ ≤ 5e-7
  have rY := s.round (nr := nr) (A := g_Es) (g_b1_eq.symm.trans s.ok.2.1) (fun _ h _ _ => if_pos h) (w % 2)
  --> rY : (l2 fun r => ‖tab g_k (g_times.out g_Es (fun i b => g_new (g_D0 + 1) i b) (fun r => r - 1) (g_D + 1) g_k g_k (↑r + w % 2)) - tab g_k (g_Es (↑r + w % 2)) * tab g_k fun i b => g_new (g_D0 + 1) i b‖) ≤ 1e-6
  have rM := s.round (nr := nr) (g_b2_eq.symm.trans s.ok.2.2.1) (fun _ h _ _ => by rw [g_Y_eq]; exact times_out (.inl h)) (w % 2)
  --> rM : (l2 fun r => ‖tab g_k (g_times.out (fun r c j => g_Y r j c) (fun i b => g_new (g_D0 + 1) i b) (fun r => r - 1) (g_D + 1) g_k g_k (↑r + w % 2)) - (tab g_k fun c j => g_Y (↑r + w % 2) j c) * tab g_k fun i b => g_new (g_D0 + 1) i b‖) ≤ 1e-6
  rw [← g_Y_eq] at rY; rw [← g_M_eq] at rM; eta_reduce at rY rM; generalize tab g_k (g_new _) = D at *
  --> D : Matrix (Fin g_k) (Fin g_k) ℝ;  n : ‖D - tab g_k (g_old (g_D0 + 1)) * s.Ω‖ ≤ 5e-7
  --> rY : (l2 fun r => ‖tab g_k (g_Y (↑r + w % 2)) - tab g_k (g_Es (↑r + w % 2)) * D‖) ≤ 1e-6
  --> rM : (l2 fun r => ‖tab g_k (g_M (↑r + w % 2)) - (tab g_k fun c j => g_Y (↑r + w % 2) j c) * D‖) ≤ 1e-6
  have oV := op_iso s.iso; have oe : Op eta 1 := op_sgn _
  --> oV : Op V 1
  have e : V * tab g_k (g_old (g_D0 + 1)) = eta * (V * tab g_k g_C) := by
    rw [← Matrix.mul_assoc, s.eta_V, Matrix.mul_assoc]; congr 1; ext; /-> i✝ j✝ : Fin g_k  ⊢ tab g_k (g_old (g_D0 + 1)) i✝ j✝ = ((diagonal fun i => sg (g_neg ↑i)) * tab g_k g_C) i✝ j✝ -/ simp [tab, g_old, val_flip]
  have nD : ‖D * pad‖ ≤ g_nZ := by
    grw [norm_pad, norm_le_norm_add_norm_sub' D (tab g_k (g_old (g_D0 + 1)) * s.Ω), n, norm_right (op_iso s.rot), ← norm_iso s.iso, e, oe.fro, norm_iso s.iso]
    --> ⊢ 1 * (1 * ‖tab g_k g_C‖) + 5e-7 ≤ g_nZ
    norm_num [g_nZ, g_nC, fro_eq, tab, sum_range]
  have eZ : ‖s.Z - V * (D * pad)‖ ≤ g_eZ := by
    rw [show _ - _ = eta * (mat t.C - V * tab g_k g_C * Vᵀ) * s.P - V * (D - tab g_k (g_old (g_D0 + 1)) * s.Ω) * pad by
      have : Vᵀ * s.P = s.Ω * pad := by simp [P, pad, Matrix.mul_sub, ← Matrix.mul_assoc, s.iso]
      rw [Matrix.mul_sub V, ← Matrix.mul_assoc V _ s.Ω, e]; /-> ⊢ s.Z - V * (D * pad) = … - (V * D - eta * (V * tab g_k g_C) * s.Ω) * pad -/ simp [Z, Matrix.mul_sub, Matrix.sub_mul, Matrix.mul_assoc, this]]
    --> ⊢ ‖eta * (mat t.C - V * tab g_k g_C * Vᵀ) * s.P - V * (D - tab g_k (g_old (g_D0 + 1)) * s.Ω) * pad‖ ≤ g_eZ
    grw [norm_sub_le, norm_right s.op_P, oe.fro, norm_pad, oV.fro, n, tab, s.C]; /-> ⊢ 1 * (1 * g_eC) + 1 * 5e-7 ≤ g_eZ -/ norm_num [g_eZ]
  have z1 := (norm_nonneg _).trans nD; have z2 := (norm_nonneg _).trans eZ
  --> z1 : 0 ≤ g_nZ;  z2 : 0 ≤ g_eZ
  refine (fun Y => ⟨Y, ?_⟩) ?Y
  --> ⊢ (l2 fun r => ‖Vᵀ * s.Ew w ↑r * s.Z - tab g_k (g_Y (↑r + w % 2)) * pad‖) ≤ g_eY
  case Y =>
    refine l2_add (fun r => ?_) (l2_add (fun _ => (abs_of_nonneg (by positivity)).le) ((s.Ew_le hn _).trans (mul_le_mul_of_nonneg_left eZ (by norm_num))) (l2_mul z1 (s.Ew_near hn))) rY
    --> r : Fin nr
    --> ⊢ |…| ≤ ‖s.Ew w ↑r * (s.Z - V * (D * pad))‖ + g_nZ * ‖Vᵀ * s.Ew w ↑r * V - tab g_k (g_Es (↑r + w % 2))‖ + ‖tab g_k (g_Y (↑r + w % 2)) - tab g_k (g_Es (↑r + w % 2)) * D‖
    grw [abs_norm, ← norm_right (op_norm nD), ← one_mul ‖s.Ew w r * _‖, ← oV.T.fro, ← norm_pad, ← norm_add_le, ← norm_sub_le]
    --> ⊢ … ≤ ‖Vᵀ * (s.Ew w ↑r * (s.Z - V * (D * pad))) + (Vᵀ * s.Ew w ↑r * V - tab g_k (g_Es (↑r + w % 2))) * (D * pad) - (tab g_k (g_Y (↑r + w % 2)) - tab g_k (g_Es (↑r + w % 2)) * D) * pad‖
    simp [Matrix.mul_sub, Matrix.sub_mul, Matrix.mul_assoc]
  --> Y : (l2 fun r => ‖Vᵀ * s.Ew w ↑r * s.Z - tab g_k (g_Y (↑r + w % 2)) * pad‖) ≤ g_eY
  --> ⊢ (l2 fun r => ‖(s.Ew w ↑r * s.Z)ᵀ * s.Z - padᵀ * tab g_k (g_M (↑r + w % 2)) * pad‖) ≤ g_eM
  have nZ := s.Ew_le hn s.Z; grw [norm_le_norm_add_norm_sub' s.Z (V * (D * pad)), eZ, norm_iso s.iso, nD] at nZ
  --> nZ : (l2 fun r => ‖s.Ew w ↑r * s.Z‖) ≤ 1.14 * (g_nZ + g_eZ)
  refine l2_add (fun r => ?_) (l2_add (fun _ => (abs_of_nonneg (by positivity)).le) (l2_mul z2 nZ) (l2_mul z1 Y)) rM
  --> r : Fin nr
  --> ⊢ |…| ≤ g_eZ * ‖s.Ew w ↑r * s.Z‖ + g_nZ * ‖Vᵀ * s.Ew w ↑r * s.Z - tab g_k (g_Y (↑r + w % 2)) * pad‖ + ‖tab g_k (g_M (↑r + w % 2)) - (tab g_k fun c j => g_Y (↑r + w % 2) j c) * D‖
  grw [abs_norm, ← frobenius_norm_transpose (_ * s.Z), ← frobenius_norm_transpose (Vᵀ * _ * _ - _), ← norm_right (op_norm nD), ← norm_right (op_norm eZ),
    ← norm_add_le, ← norm_pad, ← one_mul ‖_ * pad‖, ← op_pad.T.fro, ← norm_sub_le, show tab g_k (fun c j => g_Y _ j c) = (tab g_k (g_Y (r + w % 2)))ᵀ from rfl]
  --> ⊢ … ≤ ‖(s.Ew w ↑r * s.Z)ᵀ * (s.Z - V * (D * pad)) + (Vᵀ * s.Ew w ↑r * s.Z - tab g_k (g_Y (↑r + w % 2)) * pad)ᵀ * (D * pad) - padᵀ * ((tab g_k (g_M (↑r + w % 2)) - (tab g_k (g_Y (↑r + w % 2)))ᵀ * D) * pad)‖
  simp [Matrix.mul_sub, Matrix.sub_mul, Matrix.mul_assoc]

lemma sum_legs (g : ℕ → ℝ) (z : ∀ r, (∀ b c, g_aux w r b c = 0) → g r = 0) : ∑ r ∈ range (if w % 2 = 0 then 1 else g_D), g r = ∑ r : Fin nr, g r := by
  split_ifs at hn ⊢ <;> rw [hn, sum_range]
  --> h✝ : ¬w % 2 = 0;  hn : nr = t.N  ⊢ ∑ i, g ↑i = ∑ r, g ↑r
  exact (sum_supp s.le.2 (g ·) fun r _ => z r (by simp (disch := omega) only [g_aux, g_Y_eq, g_M_eq, times_out, ite_self, val_zero, implies_true])).symm

theorem list (hw : w < 4) {m} (hm : g_size w = m) : ∃ (r : Fin m → Fin nr) (b c : Fin m → Fin g_k),
    (∀ i : Fin m, g_st w i 0 = r i ∧ g_st w i 1 = b i ∧ g_st w i 2 = c i) ∧ (∀ i j, r i = r j → b i = b j → (w < 2 ∨ c i = c j) → i = j) ∧
    ∀ x : Fin nr, x < g_L → 0 ≤ g_cut w 1 x ∧ ∃ f : ℕ → ℝ, Maj (st g_D0 s.F) (f <| ix ·) ∧ ∀ y z, z ≤ w / 2 * g_k →
      g_weight w (f (ix y)) (f z) ≤ g_cut w 1 x ^ 2 ∨ ∃ i, r i = x ∧ .inl (b i) = y ∧ c i = z := by
  subst hm; have l (i : Fin (g_size w)) := s.f.list w hw i i.2; have := s.sizes
  --> this : (g_k ≤ 256 ∧ g_size 6 ≤ g_k ∧ g_size 3 = g_size 2 ∧ 0 < g_D0 ∧ g_D0 ≤ g_L ∧ g_L ≤ o_Dlo ∧ g_size 7 ≤ g_k) ∧ (g_D0 ≤ g_D ∧ g_D ≤ t.N) ∧ o_Dlo ≤ t.N ∧ o_Dlo ≤ 128 ∧ g_D ≤ 64 ∧ g_k ≤ g_n ∧ g_n ≤ 4900 ∧ g_n = d_chi
  --> ⊢ ∃ r b c, (∀ (i : Fin (g_size w)), …) ∧ (∀ (i j : Fin (g_size w)), …) ∧ …
  simp only [g_count, sum_eq_zero_iff, mem_range, ite_eq_right_iff, one_ne_zero] at l
  refine ⟨fun i => ⟨g_st w i 0, ?_⟩, fun i => ⟨_, (l i).2.2.1⟩, fun i => ⟨_, (l i).2.2.2.1.trans_le this.1.2.1⟩, by simp, fun i j => ?_, fun x h => ?_⟩
  --> i : Fin (g_size w)  ⊢ g_st w (↑i) 0 < nr
  · have := (l i).2; /-> this : g_st w (↑i) 0 < min g_L (g_size 9) ∧ g_st w (↑i) 1 < g_k ∧ g_st w (↑i) 2 < g_size 6 ∧ (w % 2 = 1 ∨ g_st w (↑i) 0 = 0) ∧ (2 ≤ w ∨ g_st w (↑i) 2 = 0) ∧ (w < 2 ∨ g_st w (↑i) 1 < g_size 6) ∧ (w < 3 ∨ g_st w (↑i) 3 < g_size 4 ∧ g_st w (↑i) 0 < g_size 5 ∧ g_st 4 (g_st w (↑i) 3) 0 = g_st w (↑i) 0 ∧ g_st 4 (g_st w (↑i) 3) 1 = g_st w (↑i) 1) -/ split_ifs at hn <;> omega
  --> i j : Fin (g_size w)
  --> ⊢ (fun i => ⟨g_st w (↑i) 0, ⋯⟩) i = (fun i => ⟨g_st w (↑i) 0, ⋯⟩) j → (fun i => ⟨g_st w (↑i) 1, ⋯⟩) i = (fun i => ⟨g_st w (↑i) 1, ⋯⟩) j → w < 2 ∨ (fun i => ⟨g_st w (↑i) 2, ⋯⟩) i = (fun i => ⟨g_st w (↑i) 2, ⋯⟩) j → i = j
  · have := (l i).1 j; have := (l j).1 i; have := (l i).2.2.2.2.2.1; have := (l j).2.2.2.2.2.1; simp only [Fin.ext_iff, imp_false] at *; /-> this✝² : 2 ≤ w ∨ g_st w (↑i) 2 = 0;  this✝¹ : 2 ≤ w ∨ g_st w (↑j) 2 = 0;  this✝ : ↑j < ↑i → ¬(g_st w (↑j) 0 = g_st w (↑i) 0 ∧ g_st w (↑j) 1 = g_st w (↑i) 1 ∧ g_st w (↑j) 2 = g_st w (↑i) 2);  this : ↑i < ↑j → ¬(g_st w (↑i) 0 = g_st w (↑j) 0 ∧ g_st w (↑i) 1 = g_st w (↑j) 1 ∧ g_st w (↑i) 2 = g_st w (↑j) 2)  ⊢ g_st w (↑i) 0 = g_st w (↑j) 0 → g_st w (↑i) 1 = g_st w (↑j) 1 → w < 2 ∨ g_st w (↑i) 2 = g_st w (↑j) 2 → ↑i = ↑j -/ omega
  --> x : Fin nr;  h : ↑x < g_L
  --> ⊢ 0 ≤ g_cut w 1 ↑x ∧ ∃ f, … ∧ ∀ (y : Kx), ∀ z ≤ w / 2 * g_k, … ∨ ∃ i, (fun i => ⟨g_st w (↑i) 0, ⋯⟩) i = x ∧ Sum.inl ((fun i => ⟨g_st w (↑i) 1, ⋯⟩) i) = y ∧ ↑((fun i => ⟨g_st w (↑i) 2, ⋯⟩) i) = z
  obtain ⟨-, p, q, c⟩ := s.f.cover w hw x (by rcases w.mod_two_eq_zero_or_one with h | h <;> simp only [h, one_ne_zero, reduceIte] at hn ⊢ <;> omega)
  --> p : 0 ≤ g_cut w 1 ↑x;  q : 0 < g_cut w 2 ↑x
  --> c : ∀ b < g_k + 1, ∀ c < w / 2 * g_k + 1, g_weight w (g_wt (g_cut w 2 ↑x) b) (g_wt (g_cut w 2 ↑x) c) ≤ g_cut w 1 ↑x ^ 2 ∨ g_count w (↑x) b c (g_size w) ≠ 0
  refine ⟨p, _, s.maj q, fun y z h => (c _ (by cases y <;> simp [ix]) z (by omega)).imp_right fun h => ?_⟩
  --> y : Kx;  z : ℕ;  h✝ : z ≤ w / 2 * g_k;  h : g_count w (↑x) (ix y) z (g_size w) ≠ 0
  --> ⊢ ∃ i, (fun i => ⟨g_st w (↑i) 0, ⋯⟩) i = x ∧ Sum.inl ((fun i => ⟨g_st w (↑i) 1, ⋯⟩) i) = y ∧ ↑((fun i => ⟨g_st w (↑i) 2, ⋯⟩) i) = z
  obtain ⟨i, hi, h⟩ := exists_ne_zero_of_sum_ne_zero h
  --> i : ℕ;  hi : i ∈ range (g_size w)
  --> h : (if g_st w i 0 = ↑x ∧ g_st w i 1 = ix y ∧ g_st w i 2 = z then 1 else 0) ≠ 0
  rw [mem_range] at hi; have := (l ⟨i, hi⟩).2.2.1.ne; use ⟨i, hi⟩; /-> hi : i < g_size w;  this : g_st w (↑⟨i, hi⟩) 1 ≠ g_k  ⊢ (fun i => ⟨g_st w (↑i) 0, ⋯⟩) ⟨i, hi⟩ = x ∧ Sum.inl ((fun i => ⟨g_st w (↑i) 1, ⋯⟩) ⟨i, hi⟩) = y ∧ ↑((fun i => ⟨g_st w (↑i) 2, ⋯⟩) ⟨i, hi⟩) = z -/ cases y <;> simpa [ix, Fin.ext_iff, this] using (ite_ne_right_iff.1 h).1

end Frame
end
end Co

end

section -- Co.Cone


/-! `Net.Cones`. -/
namespace Co
noncomputable section
open Finset Matrix Numerics Sp
open Nu hiding mat
open Dt (mat)
open scoped Kronecker Matrix.Norms.Frobenius


def Ob (l u r d : ℕ) := n_val (g_O l u r d)
macro "off_cube" : tactic => `(tactic| (intro _ h; simp [mulVec, Ob, g_O, h, val_zero]))
def OJ (t : Net) (l u r d : ℕ) := t.J u * (t.J d * t.O l u r d)
def mB (N n : ℕ) (O : ℕ → ℕ → ℕ → ℕ → ℝ) (r : Fin N) : Matrix (Fin N × Fin N) (Fin n) ℝ := of fun p u => O p.1 u r p.2
def mT (N n n' : ℕ) (O : ℕ → ℕ → ℕ → ℕ → ℝ) (r : Fin N) : Matrix (Fin N) (Fin n × Fin n') ℝ := of fun l p => O l p.1 r p.2

variable {t : Net} {V : Matrix Ix (Fin g_k) ℝ} (s : Frame t V) {N n n' w nr : ℕ} {c e : ℝ} {o υ α β : Type} [Fintype o] [Fintype υ] [Fintype α] [Fintype β]

lemma fro_O {O : ℕ → ℕ → ℕ → ℕ → ℝ} (h : 0 ≤ c ∧ (s4 N fun l u r d => O l u r d ^ 2) ≤ c ^ 2) (l : n ≤ N) (l' : n' ≤ N) :
    l2 (‖mB N n O ·‖) ≤ c ∧ l2 (‖mT N n n' O ·‖) ≤ c := by
  have := h.2.trans_eq' (show _ = ∑ r, ∑ l, ∑ p, mT N N N O r l p ^ 2 by sum_ac [s4, sum_range, mT])
  --> this : ∑ r, ∑ l, ∑ p, mT N N N O r l p ^ 2 ≤ c ^ 2
  simp only [l2, Real.sqrt_le_left h.1, norm2, Fintype.sum_prod_type, sum_comm (α := Fin n)] at this ⊢
  --> this : ∑ x, ∑ x_1, ∑ x_2, ∑ y, mT N N N O x x_1 (x_2, y) ^ 2 ≤ c ^ 2
  --> ⊢ ∑ y, ∑ x, ∑ x_1, ∑ y_1, mB N n O x (x_1, y_1) y ^ 2 ≤ c ^ 2 ∧ ∑ y, ∑ x, ∑ x_1, ∑ y_1, mT N n n' O x x_1 (y, y_1) ^ 2 ≤ c ^ 2
  constructor <;> refine le_trans ?_ this <;> rw [sum_comm] <;> gcongr 1 <;> rw [sum_comm] <;> gcongr 1
  --> y✝ : Fin N;  a✝¹ : y✝ ∈ univ;  y : Fin N;  a✝ : y ∈ univ
  --> ⊢ ∑ x, ∑ y_1, mB N n O y✝ (y, y_1) x ^ 2 ≤ ∑ x, ∑ y_1, mT N N N O y✝ y (x, y_1) ^ 2
  exacts [sum_mono l fun _ => le_rfl, sum_mono l fun _ => sum_mono l' fun _ => le_rfl]
lemma op_psd {G : ℕ → ℕ → ℝ} (A : α → β → Fin n → ℝ) (h : psd n fun u v => g_id1 (c ^ 2 - 1e-8) u v - G u v) (l : n ≤ 128) (c0 : 0 ≤ c)
    (g : ∀ i j : Fin n, |G i j - ∑ x, ∑ d, A x d i * A x d j| ≤ 1e-11) : Op (of fun p : α × β => A p.1 p.2) c := op_of_sq c0 fun y => by
  --> ⊢ ∑ i, ((of fun p => A p.1 p.2) *ᵥ y) i ^ 2 ≤ c ^ 2 * ∑ i, y i ^ 2
  grw [← l2_sq, ← l2_dot, ← dot_T, mulVec_mulVec, psd_use (f := fun _ => c ^ 2 - 1e-8) h _ (by positivity) (fun i j => (g i j).trans_eq' ?_) y, Finset.mul_sum, l]
  --> ⊢ ∑ i, (c ^ 2 - 1e-8 + ↑128 * 1e-11) * y i ^ 2 ≤ ∑ i, c ^ 2 * y i ^ 2
  · gcongr; push_cast; /-> i : Fin n;  a✝ : i ∈ univ  ⊢ c ^ 2 - 1e-8 + 128 * 1e-11 ≤ c ^ 2 -/ linarith
  --> i j : Fin n
  --> ⊢ |G ↑i ↑j - ∑ x, ∑ d, A x d i * A x d j| = |(g_id1 (c ^ 2 - 1e-8) ↑i ↑j - G ↑i ↑j - if ↑i = ↑j then c ^ 2 - 1e-8 else 0) + ((of fun p => A p.1 p.2)ᵀ * of fun p => A p.1 p.2) i j|
  · rw [abs_sub_comm, g_id1, sub_sub_cancel_left, neg_add_eq_sub, ← Fintype.sum_prod_type']; /-> ⊢ |∑ x, A x.1 x.2 i * A x.1 x.2 j - G ↑i ↑j| = |… - G ↑i ↑j| -/ rfl

namespace Frame
include s

lemma J_sq (u) : t.J u ^ 2 = 1 := by obtain h | h := s.wf.J u <;> simp [h]
lemma eta_sq (u) : t.η u ^ 2 = 1 := by obtain h | h := s.wf.η u <;> simp [h]
lemma sum_cube (f : Fin t.N → ℝ) (h : ∀ i : Fin t.N, ¬i < g_L → f i = 0) : ∑ i, f i = ∑ i : Fin g_L, f (i.castLE (s.f.size.2.2.2.2.2.1.trans s.o.le)) := sum_supp _ f h
lemma O_near : 0 ≤ g_eO ∧ (s4 t.N fun l u r d => (OJ t l u r d - Ob l u r d) ^ 2) ≤ g_eO ^ 2 := by
  have z : 0 ≤ g_Otail g_L := Real.sqrt_nonneg _; have h := s.sizes
  --> h : (g_k ≤ 256 ∧ g_size 6 ≤ g_k ∧ g_size 3 = g_size 2 ∧ 0 < g_D0 ∧ g_D0 ≤ g_L ∧ g_L ≤ o_Dlo ∧ g_size 7 ≤ g_k) ∧ (g_D0 ≤ g_D ∧ g_D ≤ t.N) ∧ o_Dlo ≤ t.N ∧ o_Dlo ≤ 128 ∧ g_D ≤ 64 ∧ g_k ≤ g_n ∧ g_n ≤ 4900 ∧ g_n = d_chi
  obtain ⟨a, b, c⟩ := O_legs s.wf fun l => if g_L ≤ l then 1 else 0
  --> a : (s4 t.N fun l u r d => (if g_L ≤ u then 1 else 0) * t.O l u r d ^ 2) = s4 t.N fun l u r d => (if g_L ≤ l then 1 else 0) * t.O l u r d ^ 2
  --> b : (s4 t.N fun l u r d => (if g_L ≤ r then 1 else 0) * t.O l u r d ^ 2) = s4 t.N fun l u r d => (if g_L ≤ l then 1 else 0) * t.O l u r d ^ 2
  --> c : (s4 t.N fun l u r d => (if g_L ≤ d then 1 else 0) * t.O l u r d ^ 2) = s4 t.N fun l u r d => (if g_L ≤ l then 1 else 0) * t.O l u r d ^ 2
  have e := s4_cube (n := g_L) (N := t.N) (by omega) fun _ _ _ _ => (1 / 2 ^ 36) ^ 2
  --> e : (s4 g_L fun x x_1 x_2 x_3 => (1 / 2 ^ 36) ^ 2) = s4 t.N fun l u r d => if l < g_L ∧ u < g_L ∧ r < g_L ∧ d < g_L then (1 / 2 ^ 36) ^ 2 else 0
  refine ⟨by unfold g_eO; positivity, le_trans ?_ (congr($a + $b + $c + $e.symm + s4 t.N fun l u r d => (if g_L ≤ l then 1 else 0) * t.O l u r d ^ 2).trans_le ?_)⟩
  --> ⊢ … ≤ ((((s4 t.N fun l u r d => (if g_L ≤ u then 1 else 0) * t.O l u r d ^ 2) + s4 t.N fun l u r d => (if g_L ≤ r then 1 else 0) * t.O l u r d ^ 2) + s4 t.N fun l u r d => (if g_L ≤ d then 1 else 0) * t.O l u r d ^ 2) + s4 t.N fun l u r d => if l < g_L ∧ u < g_L ∧ r < g_L ∧ d < g_L then (1 / 2 ^ 36) ^ 2 else 0) + s4 t.N fun l u r d => (if g_L ≤ l then 1 else 0) * t.O l u r d ^ 2
  · simp only [s4, ← sum_add_distrib]; gcongr with l _ u _ r _ d; unfold Ob g_O OJ; replace h := h.1.2.2.2.2.2.1; clear * - h s; split
    --> l u r d : ℕ;  h : g_L ≤ o_Dlo;  h✝ : l < g_L ∧ u < g_L ∧ r < g_L ∧ d < g_L
    --> ⊢ (t.J u * (t.J d * t.O l u r d) - n_val (n_flip (o_neg u) (n_flip (o_neg d) (n_mk (256 * o_fix l u r d) 18014398509481984)))) ^ 2 ≤ … + … + … + (1 / 2 ^ 36) ^ 2 + …
    · refine le_add_of_le_of_nonneg (le_add_of_nonneg_of_le (by positivity) ?_) (by positivity)
      --> ⊢ … ≤ (1 / 2 ^ 36) ^ 2
      grw [← s.o.fix l _ u _ r _ d _] <;> try omega
      --> ⊢ … ≤ |t.O l u r d - unfix (o_fix l u r d)| ^ 2
      simp (disch := omega) only [val_flip, show sg = sgn from rfl, ← s.o.J, ← mul_sub, mul_pow, s.J_sq, val_mk, sq_abs, unfix]; push_cast; /-> ⊢ 1 * (1 * (t.O l u r d - (256 * ↑(o_fix l u r d) - 18014398509481984) / 2 ^ 48) ^ 2) ≤ (t.O l u r d - (↑(o_fix l u r d) - 2 ^ 46) / 2 ^ 40) ^ 2 -/ linarith
    --> l u r d : ℕ;  h : g_L ≤ o_Dlo;  h✝ : ¬(l < g_L ∧ u < g_L ∧ r < g_L ∧ d < g_L)
    --> ⊢ (t.J u * (t.J d * t.O l u r d) - n_val 0) ^ 2 ≤ … + … + … + 0 + …
    · simp only [val_zero, sub_zero, mul_pow, s.J_sq]; have := sq_nonneg (t.O l u r d); /-> this : 0 ≤ t.O l u r d ^ 2  ⊢ 1 * (1 * t.O l u r d ^ 2) ≤ … -/ split_ifs <;> first | linarith only [this] | omega
  --> ⊢ (((((s4 t.N fun l u r d => (if g_L ≤ l then 1 else 0) * t.O l u r d ^ 2) + s4 t.N fun l u r d => (if g_L ≤ l then 1 else 0) * t.O l u r d ^ 2) + s4 t.N fun l u r d => (if g_L ≤ l then 1 else 0) * t.O l u r d ^ 2) + s4 g_L fun x x_1 x_2 x_3 => (1 / 2 ^ 36) ^ 2) + s4 t.N fun l u r d => (if g_L ≤ l then 1 else 0) * t.O l u r d ^ 2) ≤ g_eO ^ 2
  · grw [g_eO, show (s4 g_L _) ≤ 1e-12 by simp [s4]; ring_nf; grw [show g_L ≤ 128 by omega]; norm_num]; /-> ⊢ (… + 1e-12 + …) ≤ (2 * g_Otail g_L + 1e-6) ^ 2 -/ linarith only [z, O_tail s.wf s.o g_L]
lemma O_far : (0 ≤ g_tO ∧ (s4 t.N fun l u r d => (if g_D0 ≤ u then OJ t l u r d else 0) ^ 2) ≤ g_tO ^ 2) ∧
    0 ≤ g_tO ∧ (s4 t.N fun l u r d => (if g_D0 ≤ d then OJ t l u r d else 0) ^ 2) ≤ g_tO ^ 2 := by
  obtain ⟨a, -, c⟩ := O_legs s.wf fun l => if g_D0 ≤ l then 1 else 0
  --> a : (s4 t.N fun l u r d => (if g_D0 ≤ u then 1 else 0) * t.O l u r d ^ 2) = s4 t.N fun l u r d => (if g_D0 ≤ l then 1 else 0) * t.O l u r d ^ 2
  --> c : (s4 t.N fun l u r d => (if g_D0 ≤ d then 1 else 0) * t.O l u r d ^ 2) = s4 t.N fun l u r d => (if g_D0 ≤ l then 1 else 0) * t.O l u r d ^ 2
  simpa [OJ, mul_pow, s.J_sq, g_tO, show 0 ≤ g_Otail g_D0 from Real.sqrt_nonneg _] using And.intro (a.trans_le (O_tail s.wf s.o _)) (c.trans_le (O_tail s.wf s.o _))

lemma slice (r : Fin t.N) : Op (mB _ g_D0 Ob r) (if r < g_L then g_cut 1 0 r else 0) ∧ Op (mT _ g_D0 g_D0 Ob r) (if r < g_L then g_cut 3 0 r else 0) := by
  split_ifs with h; swap; /-> h : ¬↑r < g_L  ⊢ Op (mB t.N g_D0 Ob r) 0 ∧ Op (mT t.N g_D0 g_D0 Ob r) 0 -/ · constructor <;> apply op_fro le_rfl <;> simp [mB, mT, Ob, g_O, h, val_zero]
  --> h : ↑r < g_L  ⊢ Op (mB t.N g_D0 Ob r) (g_cut 1 0 ↑r) ∧ Op (mT t.N g_D0 g_D0 Ob r) (g_cut 3 0 ↑r)
  obtain ⟨l, l', m⟩ : g_L ≤ t.N ∧ g_D0 ≤ g_L ∧ g_L ≤ 128 := by have := s.sizes; /-> this : (g_k ≤ 256 ∧ g_size 6 ≤ g_k ∧ g_size 3 = g_size 2 ∧ 0 < g_D0 ∧ g_D0 ≤ g_L ∧ g_L ≤ o_Dlo ∧ g_size 7 ≤ g_k) ∧ (g_D0 ≤ g_D ∧ g_D ≤ t.N) ∧ o_Dlo ≤ t.N ∧ o_Dlo ≤ 128 ∧ g_D ≤ 64 ∧ g_k ≤ g_n ∧ g_n ≤ 4900 ∧ g_n = d_chi -/ omega
  have e (i j g) := (prods (i := i) (a := r) (j := j) (b := r) (g_b4_eq.symm.trans s.ok.2.2.2.2.1) g).exact; rw [← g_OB_eq] at e
  --> e : ∀ (i j : ℕ), i < g_D0 + g_L ∧ ↑r < g_L ∧ j < g_D0 + g_L ∧ ↑r < g_L → |n_val (g_OB i (↑r) j ↑r) - ∑ x, ∑ y, n_val (if i < g_D0 then g_O (↑x) i ↑r ↑y else g_O (i - g_D0) ↑x ↑r ↑y) * n_val (if j < g_D0 then g_O (↑x) j ↑r ↑y else g_O (j - g_D0) ↑x ↑r ↑y)| ≤ 1e-11
  have p := And.intro (s.f.all 2 (by simp) r h) (s.f.all 3 (by simp) r h); simp only [g_any, Nat.reduceEqDiff, reduceIte] at p
  --> p : (psd g_D0 fun i j => g_id1 (g_cut 1 0 ↑r ^ 2 - 1e-8) i j - n_val (g_OB i (↑r) j ↑r)) ∧ psd g_L fun i j => g_id1 (g_cut 3 0 ↑r ^ 2 - 1e-8) i j - n_val (g_OB (g_D0 + i) (↑r) (g_D0 + j) ↑r)
  have a := op_psd (fun l d : Fin g_L => (Ob l · r d)) p.1 (by omega) (s.f.cover 1 (by simp) r (by omega)).1 fun i j => by simpa [Ob] using e i j (by omega)
  --> a : Op (of fun p x => Ob ↑p.1 ↑x ↑r ↑p.2) (g_cut 1 0 ↑r)
  have b := op_psd (fun u d : Fin g_L => (Ob · u r d)) p.2 m (s.f.cover 3 (by simp) r (by omega)).1 fun i j => by simpa [Ob] using e (g_D0 + i) (g_D0 + j) (by omega)
  --> b : Op (of fun p x => Ob ↑x ↑p.1 ↑r ↑p.2) (g_cut 3 0 ↑r)
  refine ⟨op_of_sq a.1 fun y => (a.sq y).trans_eq' (.symm ?_), Op.T (A := (mT _ g_D0 g_D0 Ob r)ᵀ) (op_of_sq b.1 fun y => le_trans ?_ ((b.sq (y <| ·.castLE l)).trans ?_))⟩
  --> y : Fin g_D0 → ℝ
  --> ⊢ ∑ i, (mB t.N g_D0 Ob r *ᵥ y) i ^ 2 = ∑ i, ((of fun p x => Ob ↑p.1 ↑x ↑r ↑p.2) *ᵥ y) i ^ 2
  all_goals try simp only [Fintype.sum_prod_type]
  --> ⊢ ∑ x, ∑ y_1, (mB t.N g_D0 Ob r *ᵥ y) (x, y_1) ^ 2 = ∑ x, ∑ y_1, … (x, y_1) ^ 2
  · iterate 2 refine (sum_supp l _ fun _ h => by simp [mulVec, mB, Ob, g_O, h, val_zero]).trans (sum_congr rfl fun _ _ => ?_)
    --> x✝³ : Fin g_L;  x✝² : x✝³ ∈ univ;  x✝¹ : Fin g_L;  x✝ : x✝¹ ∈ univ
    --> ⊢ (mB t.N g_D0 Ob r *ᵥ y) (Fin.castLE l x✝³, Fin.castLE l x✝¹) ^ 2 = … (x✝³, x✝¹) ^ 2
    rfl
  --> y : Fin t.N → ℝ
  --> ⊢ ∑ x, ∑ y_1, ((mT t.N g_D0 g_D0 Ob r)ᵀ *ᵥ y) (x, y_1) ^ 2 ≤ ∑ x, ∑ y_1, ((of fun p x => Ob ↑x ↑p.1 ↑r ↑p.2) *ᵥ fun x => y (Fin.castLE l x)) (x, y_1) ^ 2
  · exact sum_mono l' fun _ => sum_mono l' fun _ => (congrArg (· ^ 2) (sum_supp l _ fun _ h => by simp [mT, Ob, g_O, h, val_zero])).le
  --> y : Fin t.N → ℝ  ⊢ g_cut 3 0 ↑r ^ 2 * ∑ i, y (Fin.castLE l i) ^ 2 ≤ g_cut 3 0 ↑r ^ 2 * ∑ i, y i ^ 2
  · exact mul_le_mul_of_nonneg_left (sum_mono l fun _ => le_rfl) (sq_nonneg _)
lemma sliced {O : Fin t.N → Matrix o υ ℝ} {F : Matrix (υ × α) β ℝ} (h : ∀ r, Op (O r) (if r < g_L then g_cut w 0 r else 0)) (g : Op F e) (hw : autoParam ( w < 4 ∧ w % 2 ≠ 0 ) _root_.List.nodup_range'._auto_1) :
    Op (join2 O F) (e * 1.4) ∧ ∀ v, (∀ r : Fin t.N, r < g_L → l2 (F *ᵥ fun b => v (r, b)) ≤ g_cut w 1 r * l2 fun b => v (r, b)) → l2 (join2 O F *ᵥ v) ≤ g_z w * l2 v := by
  refine ⟨op_join h ((l2_cut _).trans (s.f.small.2.2.2 w hw.1).1) g, fun v g => (join_le h fun r => (em _).imp (g r) (if_neg ·)).trans ?_⟩
  --> v : Fin t.N × β → ℝ
  --> g : ∀ (r : Fin t.N), ↑r < g_L → l2 (F *ᵥ fun b => v (r, b)) ≤ g_cut w 1 ↑r * l2 fun b => v (r, b)
  --> ⊢ (l2 fun r => (if ↑r < g_L then g_cut w 0 ↑r else 0) * g_cut w 1 ↑r) * l2 v ≤ g_z w * l2 v
  grw [g_z, if_neg hw.2, ← l2_cut (N := t.N)]; simp; l2_pos

theorem cone {A B : Matrix o (Fin nr × Kx) ℝ} (w) (hw : w < 2) (hn : nr = if w % 2 = 0 then 1 else t.N) (hε : Op (B - A) (g_eps w))
    (hz : ∀ v, (∀ r : Fin nr, r < g_L → l2 (st g_D0 s.F *ᵥ fun b => v (r, b)) ≤ g_cut w 1 r * l2 fun b => v (r, b)) → l2 (A *ᵥ v) ≤ g_z w * l2 v)
    (hG : ∀ (r x : Fin nr) (b c : Fin g_k), r < min g_L (g_size 9) → x < min g_L (g_size 9) → |(if w = 0 then g_H b c else n_val (g_BB r x b c)) - (Aᵀ * A) (r, .inl b) (x, .inl c)| ≤ g_dB) (u : ℕ → Ix → ℝ) :
    l2 (B *ᵥ stack' nr (s.Pᵀ *ᵥ u ·)) ^ 2 ≤ g_r w ^ 2 * ∑ r ∈ range nr, l2 (u r) ^ 2 +
      (g_par w 1 * g_r w / g_par w 0) ^ 2 * l2 (∑ r ∈ range nr, (s.Ew w r * eta * mat t.C) *ᵥ u r) ^ 2 := by
  obtain ⟨r, b, c, e, inj, cov⟩ := s.list hn (by omega) rfl
  --> r : Fin (g_size w) → Fin nr;  b c : Fin (g_size w) → Fin g_k
  --> e : ∀ (i : Fin (g_size w)), g_st w (↑i) 0 = ↑(r i) ∧ g_st w (↑i) 1 = ↑(b i) ∧ g_st w (↑i) 2 = ↑(c i)
  --> inj : ∀ (i j : Fin (g_size w)), r i = r j → b i = b j → w < 2 ∨ c i = c j → i = j
  --> cov : ∀ (x : Fin nr), ↑x < g_L → 0 ≤ g_cut w 1 ↑x ∧ ∃ f, (Maj (st g_D0 s.F) fun x => f (ix x)) ∧ ∀ (y : Kx), ∀ z ≤ w / 2 * g_k, g_weight w (f (ix y)) (f z) ≤ g_cut w 1 ↑x ^ 2 ∨ ∃ i, r i = x ∧ Sum.inl (b i) = y ∧ ↑(c i) = z
  obtain ⟨-, a0, k0⟩ := s.f.small.2.2.2 w (by omega); have l := s.f.size.2.2.2.2.2.2
  --> a0 : 0 < g_par w 0;  k0 : 0 < g_par w 1;  l : g_size 7 ≤ g_k
  have inj : (fun i => (r i, (.inl (b i) : Kx))).Injective := fun i j h => by simp at h; /-> i j : Fin (g_size w);  h : r i = r j ∧ b i = b j  ⊢ i = j -/ exact inj i j h.1 h.2 (.inl hw)
  have p := s.f.all 0 (by simp) w hw; simp only [g_any, reduceIte] at p
  --> p : psd (g_size w) fun i j => g_id1 (g_par w 0 ^ 2 - ↑(g_size w) * g_dB) i j + g_par w 1 ^ 2 * g_NN w i j - g_G w i j
  refine (Co.cone inj (N := of fun j p => (tab g_k (g_Y (p.1 + w % 2)) * pad) (Fin.castLE l j) p.2) (N0 := of fun j p => (Vᵀ * s.Ew w p.1 * s.Z) (Fin.castLE l j) p.2)
    p a0 k0 (by unfold g_dB g_up; positivity) ⟨s.z_pos (by omega), fun y y0 => hz y fun x h => ?_⟩ (off_fro inj ?_) hε (op_norm ((s.YM hn).1.trans' ?_)) ?_
    (fun i j => ?_) (ρ := g_r w) rfl _).2.trans ?_
  --> y : Fin nr × (Fin g_k ⊕ Ix) → ℝ
  --> y0 : ∀ (i : Fin (g_size w)), y ((fun i => (r i, Sum.inl (b i))) i) = 0;  x : Fin nr;  h : ↑x < g_L
  --> ⊢ l2 (st g_D0 s.F *ᵥ fun b => y (x, b)) ≤ g_cut w 1 ↑x * l2 fun b => y (x, b)
  · obtain ⟨p, f, m, c⟩ := cov x h
    --> e : ∀ (i : Fin (g_size w)), g_st w (↑i) 0 = ↑(r i) ∧ g_st w (↑i) 1 = ↑(b i) ∧ g_st w (↑i) 2 = ↑(c✝ i)
    --> inj✝ : ∀ (i j : Fin (g_size w)), r i = r j → b i = b j → w < 2 ∨ c✝ i = c✝ j → i = j
    --> cov : ∀ (x : Fin nr), ↑x < g_L → 0 ≤ g_cut w 1 ↑x ∧ ∃ f, … ∧ ∀ (y : Kx), ∀ z ≤ w / 2 * g_k, … ∨ ∃ i, r i = x ∧ Sum.inl (b i) = y ∧ ↑(c✝ i) = z
    --> p : 0 ≤ g_cut w 1 ↑x;  f : ℕ → ℝ;  m : Maj (st g_D0 s.F) fun x => f (ix x)
    --> c : ∀ (y : Kx), ∀ z ≤ w / 2 * g_k, g_weight w (f (ix y)) (f z) ≤ g_cut w 1 ↑x ^ 2 ∨ ∃ i, r i = x ∧ Sum.inl (b i) = y ∧ ↑(c✝ i) = z
    exact m.le p fun a => (c a 0 (by simp)).imp (by simp [g_weight, hw]) (by rintro ⟨i, rfl, rfl, -⟩; /-> i : Fin (g_size w);  h : ↑(r i) < g_L;  p : 0 ≤ g_cut w 1 ↑(r i);  c : ∀ (y : Kx), ∀ z ≤ w / 2 * g_k, g_weight w (f (ix y)) (f z) ≤ g_cut w 1 ↑(r i) ^ 2 ∨ ∃ i_1, r i_1 = r i ∧ Sum.inl (b i_1) = y ∧ ↑(c✝ i_1) = z  ⊢ y (r i, Sum.inl (b i)) = 0 -/ exact y0 i)
  --> ⊢ ∑ i, ∑ a, of (fun j p => (tab g_k (g_Y (↑p.1 + w % 2)) * pad) (Fin.castLE l j) p.2) a i ^ 2 - ∑ i, ∑ a, of (fun j p => (tab g_k (g_Y (↑p.1 + w % 2)) * pad) (Fin.castLE l j) p.2) a (r i, Sum.inl (b i)) ^ 2 = ∑ r ∈ range (if w % 2 = 0 then 1 else g_D), ∑ b ∈ range g_k, ∑ c ∈ range (if w < 2 then g_size 7 else g_k), g_aux w r b c ^ 2 - ∑ q ∈ range (g_size w), g_NN w q q
  · rw [s.sum_legs hn _ (by simp +contextual)]; /-> ⊢ … = ∑ r, ∑ b ∈ range g_k, ∑ c ∈ …, g_aux w (↑r) b c ^ 2 - ∑ q ∈ range (g_size w), g_NN w q q -/ simp [sq, Fintype.sum_prod_type, sum_range, g_NN, g_N, g_aux, hw, e, mul_pad, tab]
  --> ⊢ ‖(of fun j p => (Vᵀ * s.Ew w ↑p.1 * s.Z) (Fin.castLE l j) p.2) - of fun j p => (tab g_k (g_Y (↑p.1 + w % 2)) * pad) (Fin.castLE l j) p.2‖ ≤ l2 fun r => ‖Vᵀ * s.Ew w ↑r * s.Z - tab g_k (g_Y (↑r + w % 2)) * pad‖
  · rw [← frobenius_norm_transpose, norm_l2]; simp only [l2, norm2, Fintype.sum_prod_type]; gcongr 2; rw [sum_comm]; /-> x : Fin nr;  a✝ : x ∈ univ  ⊢ ∑ y, ∑ x_1, (… - …)ᵀ (x, x_1) y ^ 2 ≤ ∑ i, ∑ j, (Vᵀ * s.Ew w ↑x * s.Z - tab g_k (g_Y (↑x + w % 2)) * pad) i j ^ 2 -/ exact sum_mono l fun _ => le_rfl
  --> ⊢ ∀ (i j : Fin (g_size w)), g_NN w ↑i ↑j = ((of fun j p => (tab g_k (g_Y (↑p.1 + w % 2)) * pad) (Fin.castLE l j) p.2)ᵀ * of fun j p => (tab g_k (g_Y (↑p.1 + w % 2)) * pad) (Fin.castLE l j) p.2) (r i, Sum.inl (b i)) (r j, Sum.inl (b j))
  · simp [mul_apply (M := _ᵀ), sum_range, g_NN, g_N, g_aux, hw, e, mul_pad, tab]
  --> i j : Fin (g_size w)  ⊢ |g_G w ↑i ↑j - (Aᵀ * A) (r i, Sum.inl (b i)) (r j, Sum.inl (b j))| ≤ g_dB
  · have l (i) := (e i).1 ▸ (s.f.list w (by omega) i i.2).2.1; /-> l : ∀ (i : Fin (g_size w)), ↑(r i) < min g_L (g_size 9) -/ simpa only [g_G, e] using hG _ _ _ _ (l i) (l j)
  --> ⊢ g_r w ^ 2 * l2 (stack' nr fun x => s.Pᵀ *ᵥ u x) ^ 2 + (g_par w 1 * g_r w / g_par w 0) ^ 2 * l2 ((of fun j p => (Vᵀ * s.Ew w ↑p.1 * s.Z) (Fin.castLE l j) p.2) *ᵥ stack' nr fun x => s.Pᵀ *ᵥ u x) ^ 2 ≤ …
  gcongr _ * ?_ + _ * ?_
  --> ⊢ l2 (stack' nr fun x => s.Pᵀ *ᵥ u x) ^ 2 ≤ ∑ r ∈ range nr, l2 (u r) ^ 2
  · simp only [← l2_iso (A := s.Pᵀ) s.PP (u _)]; simp only [l2_sq, sum_range, Fintype.sum_prod_type]; /-> ⊢ ∑ x, ∑ y, stack' nr (fun x => s.Pᵀ *ᵥ u x) (x, y) ^ 2 ≤ ∑ i, ∑ i_1, (s.Pᵀ *ᵥ u ↑i) i_1 ^ 2 -/ rfl
  --> ⊢ l2 ((of fun j p => (Vᵀ * s.Ew w ↑p.1 * s.Z) (Fin.castLE l j) p.2) *ᵥ stack' nr fun x => s.Pᵀ *ᵥ u x) ^ 2 ≤ l2 (∑ r ∈ range nr, (s.Ew w r * eta * mat t.C) *ᵥ u r) ^ 2
  grw [← one_mul (l2 (∑ r ∈ _, _)), ← (op_iso s.iso).T.2, l2_sq, l2_sq]; swap; /-> ⊢ 0 ≤ l2 (Vᵀ *ᵥ ∑ r ∈ range nr, (s.Ew w r * eta * mat t.C) *ᵥ u r) -/ l2_pos
  --> ⊢ ∑ i, … i ^ 2 ≤ ∑ i, (Vᵀ *ᵥ ∑ r ∈ range nr, (s.Ew w r * eta * mat t.C) *ᵥ u r) i ^ 2
  refine sum_mono l fun j => (congrArg (· ^ 2) ((Fintype.sum_prod_type _).trans ?_)).le
  --> j : Fin (g_size 7)
  --> ⊢ ∑ x, ∑ y, (fun j_1 => of (fun j p => …) j j_1) (x, y) * stack' nr (fun x => s.Pᵀ *ᵥ u x) (x, y) = … (Fin.castLE l j)
  change ∑ r : Fin nr, ((Vᵀ * s.Ew w r * s.Z) *ᵥ s.Pᵀ *ᵥ u r) _ = _; /-> ⊢ ∑ r, ((Vᵀ * s.Ew w ↑r * s.Z) *ᵥ s.Pᵀ *ᵥ u ↑r) (Fin.castLE l j) = … -/ simp [sum_range, mulVec_sum, Z, Matrix.mul_assoc, s.PP]

theorem cones (ge : ∀ u, t.n2 u ≤ t.nG u) : t.Cones g_rhoE g_rho g_kE g_kB := by
  have le := s.le.1.trans s.le.2; have ne (u) : l2 (eta *ᵥ u) = l2 u := l2_iso (by rw [eta, dm_T]; exact eta_eta) _
  --> le : g_D0 ≤ t.N
  refine ⟨fun u => ?_, fun v => ?_⟩ <;> grw [← ge]
  --> u : ℕ → ℝ  ⊢ (t.sL fun s => t.n2 (t.apE u s)) ≤ g_rhoE ^ 2 * t.n2 u + g_kE ^ 2 * t.n2 (t.apC u)
  · have := s.cone (A := (st g_D0 s.F).submatrix id Prod.snd) (B := (st g_D0 s.G).submatrix id Prod.snd) (nr := 1) 0 (by simp) rfl
      (op_norm (s.GF.trans_eq' (norm_congr (by simp [Fintype.sum_prod_type, st]))))
      (fun v h => by simpa [l2, mulVec, dotProduct, Fintype.sum_prod_type, g_z] using h 0 (by have := s.sizes; /-> v : Fin 1 × Kx → ℝ;  h : ∀ (r : Fin 1), ↑r < g_L → l2 (st g_D0 s.F *ᵥ fun b => v (r, b)) ≤ g_cut 0 1 ↑r * l2 fun b => v (r, b);  this : (g_k ≤ 256 ∧ g_size 6 ≤ g_k ∧ g_size 3 = g_size 2 ∧ 0 < g_D0 ∧ g_D0 ≤ g_L ∧ g_L ≤ o_Dlo ∧ g_size 7 ≤ g_k) ∧ (g_D0 ≤ g_D ∧ g_D ≤ t.N) ∧ o_Dlo ≤ t.N ∧ o_Dlo ≤ 128 ∧ g_D ≤ 64 ∧ g_k ≤ g_n ∧ g_n ≤ 4900 ∧ g_n = d_chi  ⊢ ↑0 < g_L -/ omega))
      (fun _ _ b c _ _ => (s.gram b c).trans (le_add_of_nonneg_left (up_nonneg (by positivity)))) fun _ => eta *ᵥ vc u
    --> this : l2 ((st g_D0 s.G).submatrix id Prod.snd *ᵥ stack' 1 fun x => s.Pᵀ *ᵥ eta *ᵥ vc u) ^ 2 ≤ g_r 0 ^ 2 * ∑ r ∈ range 1, l2 (eta *ᵥ vc u) ^ 2 + (g_par 0 1 * g_r 0 / g_par 0 0) ^ 2 * l2 (∑ r ∈ range 1, (s.Ew 0 r * eta * mat t.C) *ᵥ eta *ᵥ vc u) ^ 2
    have e := (s.sum_G (s.Pᵀ *ᵥ eta *ᵥ vc u)).le
    --> e : ∑ a, (st t.N s.G *ᵥ s.Pᵀ *ᵥ eta *ᵥ vc u) a ^ 2 ≤ ∑ a, (st t.N s.H *ᵥ s.Pᵀ *ᵥ eta *ᵥ vc u) a ^ 2 + ∑ a, (st g_D0 s.G *ᵥ s.Pᵀ *ᵥ eta *ᵥ vc u) a ^ 2
    rw [show (st g_D0 s.G).submatrix id Prod.snd *ᵥ (stack' 1 fun _ => s.Pᵀ *ᵥ eta *ᵥ vc u) = st g_D0 s.G *ᵥ s.Pᵀ *ᵥ eta *ᵥ vc u by ext; rw [mulVec, dotProduct, Fintype.sum_prod_type, Fin.sum_univ_one]; rfl, l2_sq] at this
    --> this : ∑ i, (st g_D0 s.G *ᵥ s.Pᵀ *ᵥ eta *ᵥ vc u) i ^ 2 ≤ …
    grw [this, (op_norm s.norm_H).sq, st_vec, ← l2_sq, l2_iso (A := s.Pᵀ) s.PP] at e
    --> e : ∑ u_1 ∈ range t.N, l2 (s.G u_1 *ᵥ s.Pᵀ *ᵥ eta *ᵥ vc u) ^ 2 ≤ g_tail0 ^ 2 * l2 (eta *ᵥ vc u) ^ 2 + (g_r 0 ^ 2 * ∑ r ∈ range 1, l2 (eta *ᵥ vc u) ^ 2 + (g_par 0 1 * g_r 0 / g_par 0 0) ^ 2 * l2 (∑ r ∈ range 1, (s.Ew 0 r * eta * mat t.C) *ᵥ eta *ᵥ vc u) ^ 2)
    grw [n2_eq s.z u, g_rhoE, Real.sq_sqrt (by positivity)]; unfold Net.apE Net.apC; simp only [n2_eq s.z, vc_bond s.z, Net.sL, g_r0, g_kE]
    --> ⊢ ∑ x ∈ range t.N, l2 ((mat (t.E x) * eta) *ᵥ vc u) ^ 2 ≤ (g_r 0 ^ 2 + g_tail0 ^ 2) * l2 (vc u) ^ 2 + (g_par 0 1 * g_r 0 / g_par 0 0) ^ 2 * l2 ((mat t.C * eta) *ᵥ vc u) ^ 2
    simp only [ne] at e; simp [G, Ew, eta_eta, Matrix.mul_assoc, ← Matrix.mul_assoc s.P, s.PP] at e; /-> e : ∑ x ∈ range t.N, l2 ((mat (t.E x) * eta) *ᵥ vc u) ^ 2 ≤ g_tail0 ^ 2 * l2 (vc u) ^ 2 + (g_r 0 ^ 2 * l2 (vc u) ^ 2 + (g_par 0 1 * g_r 0 / g_par 0 0) ^ 2 * l2 ((mat t.C * eta) *ᵥ vc u) ^ 2) -/ linarith only [e]
  --> v : ℕ → ℕ → ℝ
  --> ⊢ (t.sL fun d => t.sL fun l => t.n2 (t.apB v d l)) ≤ (g_rho ^ 2 * t.sL fun r => t.n2 (v r)) + g_kB ^ 2 * t.n2 (t.apYt v)
  have := s.cone (A := join2 (mB _ _ Ob) (st g_D0 s.F)) (B := join2 (mB t.N _ (OJ t)) (st t.N s.G)) 1 (by simp) rfl ?_ (s.sliced (s.slice · |>.1) s.op_F).2
    (fun r x b c hr hx => ?_) fun r => t.J r • eta *ᵥ vc (v r)
  --> this : l2 (join2 (mB t.N t.N (OJ t)) (st t.N s.G) *ᵥ stack' t.N fun x => s.Pᵀ *ᵥ t.J x • eta *ᵥ vc (v x)) ^ 2 ≤ g_r 1 ^ 2 * ∑ r ∈ range t.N, l2 (t.J r • eta *ᵥ vc (v r)) ^ 2 + (g_par 1 1 * g_r 1 / g_par 1 0) ^ 2 * l2 (∑ r ∈ range t.N, (s.Ew 1 r * eta * mat t.C) *ᵥ t.J r • eta *ᵥ vc (v r)) ^ 2
  · refine le_of_eq_of_le ?_ (this.trans ?_)
    --> ⊢ … = l2 (join2 (mB t.N t.N (OJ t)) (st t.N s.G) *ᵥ stack' t.N fun x => s.Pᵀ *ᵥ t.J x • eta *ᵥ vc (v x)) ^ 2
    · rw [show (stack' t.N fun r => s.Pᵀ *ᵥ (t.J r • eta *ᵥ vc (v r))) = (1 : Matrix (Fin t.N) _ ℝ) ⊗ₖ s.Pᵀ *ᵥ stack t.N fun r => t.J r • eta *ᵥ vc (v r) by ext; rw [kron_vec]; rfl, mulVec_mulVec, join_mul, st_mul]
      --> ⊢ … = l2 (join2 (mB t.N t.N (OJ t)) (st t.N fun x => s.G x * s.Pᵀ) *ᵥ stack t.N fun r => t.J r • eta *ᵥ vc (v r)) ^ 2
      simp only [l2_sq, Net.sL, Net.n2, sB_eq s.z, sum_range, Fintype.sum_prod_type, G, Matrix.mul_assoc, s.PP, mul_one]; rw [sum_comm]
      --> ⊢ ∑ y, ∑ x, ∑ a, t.apB v ↑x ↑y ↑a ^ 2 = ∑ x, ∑ y, ∑ y_1, (join2 (mB t.N t.N (OJ t)) (st t.N fun x => mat (t.E x)) *ᵥ …) ((x, y), y_1) ^ 2
      refine sum_congr rfl fun _ _ => sum_congr rfl fun d _ => sum_congr rfl fun _ _ => ?_
      --> x✝⁴ : Fin t.N;  x✝³ : x✝⁴ ∈ univ;  d : Fin t.N;  x✝² : d ∈ univ;  x✝¹ : Ix;  x✝ : x✝¹ ∈ univ
      --> ⊢ t.apB v ↑d ↑x✝⁴ ↑x✝¹ ^ 2 = … ((x✝⁴, d), x✝¹) ^ 2
      rw [← one_mul (_ ^ 2), ← s.J_sq d, ← mul_pow]; congr 1
      --> ⊢ t.J ↑d * t.apB v ↑d ↑x✝⁴ ↑x✝¹ = …
      sum_ac [Net.apB, Net.B, Net.both, Net.leg, bond_eq s.z, sum_range, join2, mB, OJ, st, stack, Pi.smul_apply, ↓eta_vec, mat, vc]
    --> ⊢ g_r 1 ^ 2 * ∑ r ∈ range t.N, l2 (t.J r • eta *ᵥ vc (v r)) ^ 2 + (g_par 1 1 * g_r 1 / g_par 1 0) ^ 2 * l2 (∑ r ∈ range t.N, (s.Ew 1 r * eta * mat t.C) *ᵥ t.J r • eta *ᵥ vc (v r)) ^ 2 ≤ …
    gcongr ?_ ^ 2 * ?_ + ?_
    --> ⊢ 0 ≤ g_r 1
    · unfold g_r g_eps g_eY g_eZ g_nZ g_nC g_tO g_eO g_Otail g_dX; obtain ⟨_, _, _, _, _, -⟩ := s.pos; have := (s.f.small.2.2.2 1 (by simp)).2.2; /-> left✝⁴ : 0 ≤ g_eX;  left✝³ : 0 ≤ g_eE;  left✝² : 0 ≤ g_eC;  left✝¹ : 0 ≤ g_tail;  left✝ : 0 ≤ g_tail0;  this : 0 < g_par 1 1  ⊢ (long) -/ positivity
    --> ⊢ g_r 1 ≤ g_rho
    · rfl
    --> ⊢ ∑ r ∈ range t.N, l2 (t.J r • eta *ᵥ vc (v r)) ^ 2 ≤ t.sL fun r => t.n2 (v r)
    · simp [Net.sL, n2_eq s.z, l2_sq, mul_pow, s.J_sq, eta_vec, Dt.sgn_sq]
    --> ⊢ … ≤ g_kB ^ 2 * t.n2 (t.apYt v)
    rw [n2_eq s.z]; refine (congrArg (g_kB ^ 2 * l2 · ^ 2) (funext fun _ => ?_)).le
    --> x✝ : Ix
    --> ⊢ (∑ r ∈ range t.N, (s.Ew 1 r * eta * mat t.C) *ᵥ t.J r • eta *ᵥ vc (v r)) x✝ = vc (t.apYt v) x✝
    rw [sum_range, ← s.C_symm]; conv_lhs => enter [2, r]; rw [Ew, if_neg (by simp), ← s.symm r.2, eta, mat_T, mat_dm', ← eta]
    --> ⊢ (∑ r, ((mat fun a b => t.E (↑r) b a * sgn (d_neg b)) * (mat t.C)ᵀ) *ᵥ t.J ↑r • eta *ᵥ vc (v ↑r)) x✝ = vc (t.apYt v) x✝
    sum_ac [Net.apYt, Net.Y, Net.both, Net.leg, bond_eq s.z, sum_range, Finset.sum_apply, Pi.smul_apply, ↓eta_vec, mat, vc]
  --> ⊢ Op (join2 (mB t.N t.N (OJ t)) (st t.N s.G) - join2 (mB t.N g_D0 Ob) (st g_D0 s.F)) (g_eps 1)
  · refine (((op_join' (fro_O s.O_far.1 le_rfl le).1 (op_norm s.norm_H)).add (op_join' (fro_O s.O_near le le).1 s.op_G)).add
      (s.sliced (s.slice · |>.1) (op_norm s.GF)).1).eq ?_ (by norm_num [g_eps]; /-> ⊢ g_tail0 * g_tO + 1131 / 1000 * g_eO + g_dX * (7 / 5) ≤ g_tO * g_tail0 + 57 / 50 * g_eO + 7 / 5 * g_dX -/ linarith [s.O_near.1])
    --> ⊢ … - … = join2 (mB t.N t.N fun l u r d => if g_D0 ≤ u then OJ t l u r d else 0) (st t.N s.H) + join2 (mB t.N g_D0 fun l u r d => OJ t l u r d - Ob l u r d) (st g_D0 s.G) + join2 (mB t.N g_D0 Ob) (st g_D0 (s.G - s.F))
    ext; /-> i✝ : (Fin t.N × Fin t.N) × Fin d_chi;  j✝ : Fin t.N × Kx  ⊢ (… - …) i✝ j✝ = (… + …) i✝ j✝ -/ simp +contextual [join2, mB, st, H, ite_mat, sum_hi le, mul_sub, sub_mul]
  --> r x : Fin t.N;  b c : Fin g_k;  hr : ↑r < min g_L (g_size 9);  hx : ↑x < min g_L (g_size 9)
  --> ⊢ |(if 1 = 0 then g_H ↑b ↑c else n_val (g_BB ↑r ↑x ↑b ↑c)) - ((join2 (mB t.N g_D0 Ob) (st g_D0 s.F))ᵀ * join2 (mB t.N g_D0 Ob) (st g_D0 s.F)) (r, Sum.inl b) (x, Sum.inl c)| ≤ g_dB
  have := s.sizes
  --> this : (g_k ≤ 256 ∧ g_size 6 ≤ g_k ∧ g_size 3 = g_size 2 ∧ 0 < g_D0 ∧ g_D0 ≤ g_L ∧ g_L ≤ o_Dlo ∧ g_size 7 ≤ g_k) ∧ (g_D0 ≤ g_D ∧ g_D ≤ t.N) ∧ o_Dlo ≤ t.N ∧ o_Dlo ≤ 128 ∧ g_D ≤ 64 ∧ g_k ≤ g_n ∧ g_n ≤ 4900 ∧ g_n = d_chi
  refine le_add_of_le_of_nonneg ((join (g_b5_eq.symm.trans s.ok.2.2.2.2.2.1) ⟨hr, hx, b.2, c.2⟩ (F := fun u v => ∑ l : Fin t.N, ∑ d : Fin t.N, Ob l u r d * Ob l v x d)
    (by positivity) (by positivity) (fun u v => ?_) fun u v => s.W b c).trans_eq' ?_) (by positivity)
  --> u v : Fin g_D0
  --> ⊢ |n_val ((fun x1 x2 => g_OB x1 (↑r) x2 ↑x) ↑u ↑v) - ∑ l, ∑ d, Ob ↑l ↑u ↑r ↑d * Ob ↑l ↑v ↑x ↑d| ≤ 1e-11
  · have e := (prods (i := u) (a := r) (j := v) (b := x) (g_b4_eq.symm.trans s.ok.2.2.2.2.1)).exact; simp only [Fin.is_lt, if_true] at e
    --> e : |n_val (g_prods.out (fun i r x d => if i < g_D0 then g_O x i r d else g_O (i - g_D0) x r d) g_par2 (g_D0 + g_L) (g_D0 + g_L) g_L g_L g_L ↑u ↑r ↑v ↑x) - ∑ x_1, ∑ x_2, n_val (g_O ↑x_1 ↑u ↑r ↑x_2) * n_val (g_O ↑x_1 ↑v ↑x ↑x_2)| ≤ 1e-11
    rw [g_OB_eq]; simp (disch := off_cube) only [s.sum_cube]; /-> ⊢ |n_val (g_prods.out (fun i r x d => if i < g_D0 then g_O x i r d else g_O (i - g_D0) x r d) g_par2 (g_D0 + g_L) (g_D0 + g_L) g_L g_L g_L ↑u ↑r ↑v ↑x) - ∑ i, ∑ i_1, Ob ↑(Fin.castLE ⋯ i) ↑u ↑r ↑(Fin.castLE ⋯ i_1) * Ob ↑(Fin.castLE ⋯ i) ↑v ↑x ↑(Fin.castLE ⋯ i_1)| ≤ 1e-11 -/ exact e
  --> ⊢ |n_val (g_join.out g_OB g_WW (fun r => r) (min g_L (g_size 9)) g_k g_D0 g_D0 ↑r ↑x ↑b ↑c) - ∑ x_1, ∑ y, (∑ l, ∑ d, Ob ↑l ↑x_1 ↑r ↑d * Ob ↑l ↑y ↑x ↑d) * ∑ a, n_val (g_new ↑x_1 ↑a ↑b) * n_val (g_new ↑y ↑a ↑c)| = …
  rw [← g_BB_eq]; congr 2; /-> ⊢ ∑ x_1, ∑ y, (∑ l, ∑ d, Ob ↑l ↑x_1 ↑r ↑d * Ob ↑l ↑y ↑x ↑d) * ∑ a, n_val (g_new ↑x_1 ↑a ↑b) * n_val (g_new ↑y ↑a ↑c) = ((join2 (mB t.N g_D0 Ob) (st g_D0 s.F))ᵀ * join2 (mB t.N g_D0 Ob) (st g_D0 s.F)) (r, Sum.inl b) (x, Sum.inl c) -/ sum_ac [join2, mB, st, F, fromCols_apply_inl, tab, Ob]

end Frame
end
end Co

end

section -- Ot.Legs




/-! The exact tensor `Ot.O`, and its evaluation on probes. -/
namespace Ot
noncomputable section
open Finset Numerics Real

lemma o_sg_eq (n x) : o_sg n x = sg n * x := by unfold o_sg sg; /-> ⊢ (if n = 0 then x else -x) = (if n = 0 then 1 else -1) * x -/ split_ifs <;> simp

/-- Leg state `s`, applied to a measure with moments `m`. -/
def st (m : ℕ → ℕ → ℝ) (s : ℕ) : ℝ := o_state.out m (s % 2) (s / 2)
def feat (a : ℕ) (x : ℝ) (e k : ℕ) : ℝ := if e = a then o_c a * o_env a x * o_pow k x else 0
def W (s a : ℕ) (x : ℝ) : ℝ := st (feat a x) s
def J (s : ℕ) : ℝ := sg (o_neg s)
def O : ℕ → ℕ → ℕ → ℕ → ℝ := Lt.plaq l_n fun s a b c => W s a (l_x b + l_x c)

lemma two_div {p : ℕ} (h : p ∈ range 2) (i : ℕ) : (2 * i + p) / 2 = i := by grind
lemma two_mod {p : ℕ} (h : p ∈ range 2) (i : ℕ) : (2 * i + p) % 2 = p := by grind

lemma st_eq {p : ℕ} (h : p ∈ range 2) (m i) : st m (2 * i + p) = frame o_d o_A (o_minus p) (o_g p) (o_cm p) (o_state.mu m p) i := by
  have y (e i) : o_state.both m e p i = ∑ c ∈ range (o_h * o_K2), o_state.both.f m e p i c := by
    rw [sum_grid]; /-> ⊢ o_state.both m e p i = ∑ a ∈ range o_h, ∑ k ∈ range o_K2, o_state.both.f m e p i (a * o_K2 + k) -/ exact sum_congr rfl fun a _ => sum_range_reflect (fun k => o_state.both.f m e p i (a * o_K2 + k)) _
  have z (w : ℕ → ℝ) (i) : w 0 * o_state.both m 0 p i + w 1 * o_state.both m 1 p i = ∑ c ∈ range o_A, w (c % 2) * o_g p i c * o_state.mu m p c := by
    rw [o_A, o_K, mul_left_comm, sum_two]; /-> ⊢ … = ∑ p_1 ∈ range 2, ∑ i_1 ∈ range (o_h * o_K2), w ((2 * i_1 + p_1) % 2) * o_g p i (2 * i_1 + p_1) * o_state.mu m p (2 * i_1 + p_1) -/ simp [sum_range_succ, y, o_state.both.f, Finset.mul_sum, mul_assoc]
  have a (i) : o_state.y m p i = ap o_A (o_g p) (o_state.mu m p) i := by simpa only [one_mul, o_state.y, ap] using z (fun _ => 1) i
  have b (i) : o_state.cf m p i = ap o_A (o_cm p) (o_state.mu m p) i := by
    simp only [ap, o_cm, Finset.sum_mul]; rw [sum_comm]; /-> ⊢ o_state.cf m p i = ∑ y ∈ range o_d, ∑ x ∈ range o_A, o_mix p (x % 2) y i * o_g p y x * o_state.mu m p x -/ exact sum_congr rfl fun j _ => z (o_mix p · j i) j
  simp only [st, two_div h, two_mod h, o_state.out, a, b, o_sg_eq]; /-> ⊢ (if i < o_d then ap o_A (o_g p) (o_state.mu m p) i else if i < o_d + o_d then ap o_A (o_g p) (o_state.mu m p) (i - o_d) - sg (o_minus p (i - o_d)) * ap o_A (o_cm p) (o_state.mu m p) (i - o_d) else o_state.mu m p (i - (o_d + o_d)) - sg ((i - (o_d + o_d)) % 2) * ∑ x ∈ range o_d, ap o_A (o_cm p) (o_state.mu m p) x * o_gT p (i - (o_d + o_d)) x) = … -/ rfl

lemma mu_eq {j} (h : j ∈ range o_K) (m p a) :
    o_state.mu m p (a * o_K + j) = ∑ k ∈ range o_K, o_state.sym m p a k * o_lam a k j := by
  rw [o_state.mu, sum_range_reflect]; /-> ⊢ ∑ j_1 ∈ range o_K, o_state.mu.f m p (a * o_K + j) j_1 = ∑ k ∈ range o_K, o_state.sym m p a k * o_lam a k j -/ simp only [o_state.mu.f, grid_div h, grid_mod h, mul_comm (o_lam ..)]

lemma g0_eq (p i c) : o_g0 p i c = ∑ w ∈ range (o_words p i), o_gw w p i c := by
  obtain h | h : o_words p i = 1 ∨ o_words p i = 2 := ite_eq_or_eq ..
  all_goals simp [o_g0, sum_range_succ, h]
  --> ⊢ o_gw 1 p i c = 0
  exact if_neg h.not_gt

lemma exp_close {K : ℕ} (hK : 8 ≤ K) {u : ℝ} (hu : |u| ≤ 4) (he : 4 * exp 4 * (4 ^ K / K.factorial) ≤ 1) :
    Sp.Close (4 * exp 4 * (4 ^ K / K.factorial)) (∑ k ∈ range K, u ^ k / k.factorial) (exp u) := by
  have h := Complex.exp_bound' (x := u) (n := K) (by rify at hK; rw [div_le_iff₀ (by positivity)]; simp; /-> hK : 8 ≤ ↑K  ⊢ |u| ≤ 2⁻¹ * (↑K + 1) -/ linarith)
  --> h : ‖Complex.exp ↑u - ∑ m ∈ range K, ↑u ^ m / ↑m.factorial‖ ≤ ‖↑u‖ ^ K / ↑K.factorial * 2
  norm_cast at h
  --> h : ‖rexp u - ∑ i ∈ range K, u ^ i / ↑i.factorial‖ ≤ ‖u‖ ^ K / ↑K.factorial * 2
  refine .of_abs (by positivity) (by positivity) ?_
  --> ⊢ (1 + 4 * rexp 4 * (4 ^ K / ↑K.factorial)) * |∑ k ∈ range K, u ^ k / ↑k.factorial - rexp u| ≤ 4 * rexp 4 * (4 ^ K / ↑K.factorial) * rexp u
  grw [abs_sub_comm, ← norm_eq_abs, h, norm_eq_abs, hu, ← (abs_le.1 hu).1, exp_neg]
  --> ⊢ … * (4 ^ K / ↑K.factorial * 2) ≤ 4 * rexp 4 * (4 ^ K / ↑K.factorial) * (rexp 4)⁻¹
  nth_grw 1 [he]; field_simp; /-> ⊢ (1 + 1) * 2 ≤ 4 -/ norm_num

variable (f : Facts_legs)
include f

lemma grid_pair {b c} (hb : b < l_n) (hc : c < l_n) :
    o_pt b c < 2 * o_P ∧ (o_pb (o_pt b c) = b ∧ o_pc (o_pt b c) = c ∨ o_pb (o_pt b c) = c ∧ o_pc (o_pt b c) = b) := (f.grid b hb c (by omega)).1.resolve_left hc.not_ge
lemma ortho_g {p} (h : p ∈ range 2) : Ortho o_d o_A (o_minus p) (o_g p) := by
  rw [mem_range] at h; have := f.size
  --> h : p < 2;  this : l_n = 2 * o_h ∧ 4 ≤ o_K2 ∧ o_eK ≤ 1 ∧ 0 < o_h
  refine eliminate (x := o_g0 p) (M := o_ldl p) (G := o_gram p) (fun j i => ?_) (fun j i => if_congr .rfl ?_ rfl) (fun i k => ?_) (by simp [o_g, o_g0T, o_norm, o_sg_eq])
  --> j i : ℕ
  --> ⊢ o_ldl p j i = if i < j then o_ldl p i j / o_ldl p i i else o_gram p j i - ∑ k ∈ range j, if i ≤ o_d + k then o_ldl p j k * o_ldl p k i else 0
  · rw [o_ldl, sum_guard ((j / 49 + 1) * 7 * 7) (by omega), sum_grid, sum_grid]
  --> j i : ℕ
  --> ⊢ ∑ v ∈ range (o_words p i), ∑ w ∈ range (o_words p j), ∑ c ∈ range (o_h * o_K2), (o_gw v p i (2 * c) * o_gw w p j (2 * c) - o_gw v p i (2 * c + 1) * o_gw w p j (2 * c + 1)) = form o_A (o_g0 p i) (o_g0 p j)
  · rw [form, o_A, o_K, mul_left_comm, sum_two]
    --> ⊢ … = ∑ p_1 ∈ range 2, ∑ i_1 ∈ range (o_h * o_K2), sg ((2 * i_1 + p_1) % 2) * (o_g0 p i (2 * i_1 + p_1) * o_g0 p j (2 * i_1 + p_1))
    simp [sum_range_succ, sg, g0_eq, sum_mul_sum, sum_comm (s := range (o_h * o_K2)), ← sub_eq_add_neg]
  --> i : ℕ;  k : i < o_d  ⊢ 0 < √(sg (o_minus p i) * o_ldl p i i)
  · simpa only [o_norm, o_sg_eq, Nat.mod_eq_of_lt h] using (f.grid p (by omega) i (by omega)).2.2.2.2.resolve_left k.not_ge
lemma ortho_lam {p} (h : p ∈ range o_h) : Ortho o_K o_K (· % 2) (o_lam p) := by
  rw [mem_range] at h; have := f.size
  --> h : p < o_h;  this : l_n = 2 * o_h ∧ 4 ≤ o_K2 ∧ o_eK ≤ 1 ∧ 0 < o_h
  refine eliminate (x := o_lg0 p) (M := o_lldl p) (G := o_lgram p) (fun j i => ?_) (fun j i => if_congr .rfl (by simp only [form, o_sg_eq]) rfl) (fun i k => ?_) (by simp [o_lam, o_lnorm, o_sg_eq])
  --> j i : ℕ
  --> ⊢ o_lldl p j i = if i < j then o_lldl p i j / o_lldl p i i else o_lgram p j i - ∑ k ∈ range j, if i ≤ o_K + k then o_lldl p j k * o_lldl p k i else 0
  · rw [o_lldl, sum_guard ((j + 6) / 7 * 7) (by omega), sum_grid]
  --> i : ℕ;  k : i < o_K  ⊢ 0 < √(sg (i % 2) * o_lldl p i i)
  · simpa only [o_lnorm, o_sg_eq, Nat.mod_eq_of_lt h] using (f.grid p (by omega) i (by omega)).2.2.2.1.resolve_left k.not_ge

theorem st_form (m m') : ∑ s ∈ range o_N, J s * (st m s * st m' s) = ∑ a ∈ range l_n, 2 * form o_K (m a) (m' a) := by
  trans ∑ p ∈ range 2, ∑ a ∈ range o_h, form o_K (o_state.sym m p a) (o_state.sym m' p a)
  --> ⊢ … = ∑ p ∈ range 2, ∑ a ∈ range o_h, form o_K (o_state.sym m p a) (o_state.sym m' p a)
  · rw [o_N, sum_two]; refine sum_congr rfl fun p hp => ?_
    --> p : ℕ;  hp : p ∈ range 2
    --> ⊢ ∑ i ∈ range o_N2, J (2 * i + p) * (st m (2 * i + p) * st m' (2 * i + p)) = …
    simp only [st_eq hp, J, o_neg, two_div hp, two_mod hp]
    --> ⊢ ∑ x ∈ range o_N2, sg (if x < o_d then o_minus p x else if x < o_d + o_d then 1 - o_minus p (x - o_d) else x % 2) * (frame o_d o_A (o_minus p) (o_g p) (o_cm p) (o_state.mu m p) x * frame o_d o_A (o_minus p) (o_g p) (o_cm p) (o_state.mu m' p) x) = …
    refine ((ortho_g f hp).frame ..).trans ((sum_grid ..).trans (sum_congr rfl fun a ha => ?_))
    --> a : ℕ;  ha : a ∈ range o_h
    --> ⊢ ∑ k ∈ range o_K, sg ((a * o_K + k) % 2) * (o_state.mu m p (a * o_K + k) * o_state.mu m' p (a * o_K + k)) = …
    refine (sum_congr rfl fun j hj => ?_).trans ((ortho_lam f ha).iso ..)
    --> j : ℕ;  hj : j ∈ range o_K
    --> ⊢ sg ((a * o_K + j) % 2) * (o_state.mu m p (a * o_K + j) * o_state.mu m' p (a * o_K + j)) = sg (j % 2) * ((fun c => ∑ k ∈ range o_K, o_state.sym m p a k * o_lam a k c) j * (fun c => ∑ k ∈ range o_K, o_state.sym m' p a k * o_lam a k c) j)
    rw [mu_eq hj, mu_eq hj, show (a * o_K + j) % 2 = j % 2 by rw [o_K, mul_left_comm]; /-> ⊢ (2 * (a * o_K2) + j) % 2 = j % 2 -/ omega]
  --> ⊢ ∑ p ∈ range 2, ∑ a ∈ range o_h, form o_K (o_state.sym m p a) (o_state.sym m' p a) = …
  rw [sum_mirror _ f.size.1, sum_comm]; refine sum_congr rfl fun a _ => ?_
  --> a : ℕ;  x✝ : a ∈ range o_h
  --> ⊢ ∑ x ∈ range 2, form o_K (o_state.sym m x a) (o_state.sym m' x a) = 2 * form o_K (m a) (m' a) + 2 * form o_K (m (l_n - 1 - a)) (m' (l_n - 1 - a))
  simp only [form, sum_comm (s := range 2), Finset.mul_sum, ← sum_add_distrib]; congr! 1
  --> a✝ : x✝ ∈ range o_K
  --> ⊢ ∑ x ∈ range 2, sg (x✝ % 2) * (o_state.sym m x a x✝ * o_state.sym m' x a x✝) = 2 * (sg (x✝ % 2) * (m a x✝ * m' a x✝)) + 2 * (sg (x✝ % 2) * (m (l_n - 1 - a) x✝ * m' (l_n - 1 - a) x✝))
  simp [sum_range_succ, o_state.sym, o_sg]; /-> ⊢ sg (x✝ % 2) * ((m a x✝ + if x✝ % 2 = 0 then m (l_n - 1 - a) x✝ else -m (l_n - 1 - a) x✝) * (m' a x✝ + if x✝ % 2 = 0 then m' (l_n - 1 - a) x✝ else -m' (l_n - 1 - a) x✝)) + sg (x✝ % 2) * ((m a x✝ + -if x✝ % 2 = 0 then m (l_n - 1 - a) x✝ else -m (l_n - 1 - a) x✝) * (m' a x✝ + -if x✝ % 2 = 0 then m' (l_n - 1 - a) x✝ else -m' (l_n - 1 - a) x✝)) = … -/ split_ifs <;> ring

theorem st_adjoint {z : ℕ → ℕ → ℝ} {M : ℕ → ℕ} {g} (hz : M g ≤ o_d → ∀ s, 2 * M g ≤ s → z g s = 0) (m) :
    ∑ s ∈ range o_N, z g s * st m s = ∑ a ∈ range l_n, ∑ k ∈ range o_K, o_value.co z M g a k * m a k := by
  trans ∑ p ∈ range 2, ∑ a ∈ range o_h, ∑ k ∈ range o_K, o_state.sym m p a k * o_value.mono z M g p a k
  --> ⊢ ∑ s ∈ range o_N, z g s * st m s = ∑ p ∈ range 2, ∑ a ∈ range o_h, ∑ k ∈ range o_K, o_state.sym m p a k * o_value.mono z M g p a k
  · rw [o_N, sum_two]; refine sum_congr rfl fun p hp => ?_
    --> p : ℕ;  hp : p ∈ range 2  ⊢ ∑ i ∈ range o_N2, z g (2 * i + p) * st m (2 * i + p) = …
    trans ∑ c ∈ range o_A, o_value.half z M g p c * o_state.mu m p c
    --> ⊢ … = ∑ c ∈ range o_A, o_value.half z M g p c * o_state.mu m p c
    · simp only [st_eq hp, o_value.half, sum_range_reflect (o_value.half.f z M g p _)]
      --> ⊢ ∑ x ∈ range o_N2, z g (2 * x + p) * frame o_d o_A (o_minus p) (o_g p) (o_cm p) (o_state.mu m p) x = ∑ x ∈ range o_A, (z g (2 * (o_d + o_d + x) + p) + ∑ j ∈ range (min (M g) o_d), o_value.half.f z M g p x j) * o_state.mu m p x
      by_cases h : M g ≤ o_d <;> simp only [o_value.half.f, o_value.coef, o_gT, o_value.u, o_sg_eq, min_def, h, reduceIte]
      --> h : M g ≤ o_d
      --> ⊢ … = ∑ x ∈ range o_A, (z g (2 * (o_d + o_d + x) + p) + ∑ j ∈ range (M g), z g (2 * j + p) * o_g p j x) * o_state.mu m p x
      · simp (disch := omega) only [hz h (2 * (o_d + o_d + _) + p), zero_add]; /-> ⊢ … = ∑ x ∈ range o_A, (∑ j ∈ range (M g), z g (2 * j + p) * o_g p j x) * o_state.mu m p x -/ exact frame_adjoint' _ _ h fun i hi => hz h _ (by omega)
      --> h : ¬M g ≤ o_d
      --> ⊢ … = ∑ x ∈ range o_A, (z g (2 * (o_d + o_d + x) + p) + ∑ j ∈ range o_d, (z g (2 * j + p) + z g (2 * (o_d + j) + p) - ∑ x_1 ∈ range o_d, (sg (o_minus p x_1) * z g (2 * (o_d + x_1) + p) + ∑ x ∈ range o_A, sg (x % 2) * (o_g p x_1 x * z g (2 * (o_d + o_d + x) + p))) * o_mix p (x % 2) j x_1) * o_g p j x) * o_state.mu m p x
      · refine (frame_adjoint _ _ fun i => z g (2 * i + p)).trans (sum_congr rfl fun c _ => congrArg (fun x => (_ + x) * _) ?_)
        --> c : ℕ;  x✝ : c ∈ range o_A
        --> ⊢ ∑ j ∈ range o_d, ((z g (2 * j + p) + z g (2 * (o_d + j) + p)) * o_g p j c - (sg (o_minus p j) * z g (2 * (o_d + j) + p) + form o_A (o_g p j) fun c => z g (2 * (o_d + o_d + c) + p)) * o_cm p j c) = ∑ j ∈ range o_d, (… - ∑ x ∈ range o_d, (sg (o_minus p x) * z g (2 * (o_d + x) + p) + ∑ x_1 ∈ range o_A, sg (x_1 % 2) * (o_g p x x_1 * z g (2 * (o_d + o_d + x_1) + p))) * o_mix p (c % 2) j x) * o_g p j c
        simp only [sub_mul, sum_sub_distrib, o_cm, Finset.mul_sum, Finset.sum_mul, mul_assoc, form]; rw [sum_comm]
    --> ⊢ ∑ c ∈ range o_A, o_value.half z M g p c * o_state.mu m p c = …
    refine (sum_grid ..).trans (sum_congr rfl fun a _ => ?_)
    --> a : ℕ;  x✝ : a ∈ range o_h
    --> ⊢ ∑ k ∈ range o_K, o_value.half z M g p (a * o_K + k) * o_state.mu m p (a * o_K + k) = …
    simp only [o_value.mono, sum_range_reflect (o_value.mono.f z M g p a _)]
    --> ⊢ … = ∑ x ∈ range o_K, o_state.sym m p a x * ∑ j ∈ range o_K, o_value.mono.f z M g p a x j
    exact (sum_congr rfl fun j hj => by rw [mu_eq hj, mul_comm]).trans (sum_ap (g := o_lam a) _ fun j => o_value.half z M g p (a * o_K + j))
  --> ⊢ ∑ p ∈ range 2, ∑ a ∈ range o_h, ∑ k ∈ range o_K, o_state.sym m p a k * o_value.mono z M g p a k = …
  have n := f.size.1
  --> n : l_n = 2 * o_h
  simp only [sum_mirror _ n, sum_comm (s := range 2), ← sum_add_distrib]; congr! 2 with a ha k
  --> a : ℕ;  ha : a ∈ range o_h;  k : ℕ;  a✝ : k ∈ range o_K
  --> ⊢ ∑ x ∈ range 2, o_state.sym m x a k * o_value.mono z M g x a k = o_value.co z M g a k * m a k + o_value.co z M g (l_n - 1 - a) k * m (l_n - 1 - a) k
  rw [mem_range] at ha
  --> ha : a < o_h
  simp [sum_range_succ, o_state.sym, o_sg_eq, o_value.co, ha, show ¬l_n - 1 - a < o_h by omega,
    show l_n - 1 - (l_n - 1 - a) = a by omega, sg_zero, sg_one]; /-> ⊢ (m a k + sg (k % 2) * m (l_n - 1 - a) k) * o_value.mono z M g 0 a k + (m a k + -(sg (k % 2) * m (l_n - 1 - a) k)) * o_value.mono z M g 1 a k = (o_value.mono z M g 0 a k + o_value.mono z M g 1 a k) * m a k + sg (k % 2) * (o_value.mono z M g 0 a k - o_value.mono z M g 1 a k) * m (l_n - 1 - a) k -/ ring

theorem legs : Lt.Legs l_n l_x l_w o_N J (fun s a b c => W s a (l_x b + l_x c)) o_f0 o_eK := by
  refine ⟨fun _ => sg_cases _, by simp [add_comm], fun a ha b hb c hc a' _ b' hb' c' hc' => ?_⟩
  --> a : ℕ;  ha : a < l_n;  b : ℕ;  hb : b < l_n;  c : ℕ;  hc : c < l_n;  a' : ℕ;  x✝ : a' < l_n;  b' : ℕ
  --> hb' : b' < l_n;  c' : ℕ;  hc' : c' < l_n
  --> ⊢ Sp.Close o_eK (∑ i ∈ range o_N, J i * (W i a (l_x b + l_x c) * W i a' (l_x b' + l_x c'))) (if a = a' then rexp (-o_f0) * l_w a * rexp (-(l_x b + l_x c + l_x b' + l_x c' - 4 * l_x a) ^ 2 / 2) else 0)
  have m := f.of_quad.mem
  --> m : ∀ a < l_n, |l_x a| ≤ 1 ∧ 0 < l_w a
  have hx : |-((l_x b + l_x c) * (l_x b' + l_x c'))| ≤ 4 := by
    grw [abs_neg, abs_mul, abs_add_le, abs_add_le, (m b hb).1, (m c hc).1, (m b' hb').1, (m c' hc').1]; /-> ⊢ (1 + 1) * (1 + 1) ≤ 4 -/ norm_num
  simp only [W, st_form f, add_assoc (l_x b + l_x c)]
  --> ⊢ Sp.Close o_eK (∑ a_1 ∈ range l_n, 2 * form o_K (feat a (l_x b + l_x c) a_1) (feat a' (l_x b' + l_x c') a_1)) (if a = a' then rexp (-o_f0) * l_w a * rexp (-(l_x b + l_x c + (l_x b' + l_x c') - 4 * l_x a) ^ 2 / 2) else 0)
  generalize l_x b + l_x c = x, l_x b' + l_x c' = y at hx ⊢
  --> x y : ℝ;  hx : |(-(x * y))| ≤ 4
  --> ⊢ Sp.Close o_eK (∑ a_1 ∈ range l_n, 2 * form o_K (feat a x a_1) (feat a' y a_1)) (if a = a' then rexp (-o_f0) * l_w a * rexp (-(x + y - 4 * l_x a) ^ 2 / 2) else 0)
  rw [sum_eq_single_of_mem a (mem_range.2 ha) fun e _ h => by simp [form, feat, h]]
  --> ⊢ Sp.Close o_eK (2 * form o_K (feat a x a) (feat a' y a)) …
  split_ifs with h
  swap; /-> h : ¬a = a'  ⊢ Sp.Close o_eK (2 * form o_K (feat a x a) (feat a' y a)) 0 -/ · simpa [form, feat, h] using Sp.Close.zero _
  --> h : a = a'  ⊢ Sp.Close o_eK … (rexp (-o_f0) * l_w a * rexp (-(x + y - 4 * l_x a) ^ 2 / 2))
  subst h
  --> ⊢ Sp.Close o_eK (2 * form o_K (feat a x a) (feat a y a)) …
  have w := (m a ha).2
  --> w : 0 < l_w a
  have c2 : o_c a * o_c a = _ := mul_self_sqrt (by positivity)
  --> c2 : o_c a * o_c a = rexp (-o_f0) * l_w a / 2
  have e : exp (-(x + y - 4 * l_x a) ^ 2 / 2) = o_env a x * o_env a y * exp (-(x * y)) := by simp only [o_env, ← exp_add]; /-> ⊢ rexp (-(x + y - 4 * l_x a) ^ 2 / 2) = rexp (4 * l_x a * (x - l_x a) - x * x / 2 + (4 * l_x a * (y - l_x a) - y * y / 2) + -(x * y)) -/ ring_nf
  convert (exp_close (K := o_K) (by have := f.size.2.1; unfold o_K; omega) hx f.size.2.2.1).const_mul
    (c := 2 * (o_c a * o_c a) * (o_env a x * o_env a y)) (by unfold o_env o_c; positivity) using 1
  --> ⊢ o_eK = 4 * rexp 4 * (4 ^ o_K / ↑o_K.factorial)
  · rfl
  --> ⊢ 2 * form o_K (feat a x a) (feat a y a) = 2 * (o_c a * o_c a) * (o_env a x * o_env a y) * ∑ k ∈ range o_K, (-(x * y)) ^ k / ↑k.factorial
  · simp only [form, feat, if_true, Finset.mul_sum, o_pow, sg_mod]; congr! 1 with k
    --> k : ℕ;  a✝ : k ∈ range o_K
    --> ⊢ 2 * ((-1) ^ k * (o_c a * o_env a x * (x ^ k / √↑k.factorial) * (o_c a * o_env a y * (y ^ k / √↑k.factorial)))) = … * ((-(x * y)) ^ k / ↑k.factorial)
    rw [neg_pow (x * y), mul_pow]; field_simp; rw [sq_sqrt (by positivity)]; /-> ⊢ o_c a ^ 2 * o_env a x * x ^ k * o_env a y * y ^ k * ↑k.factorial = o_c a ^ 2 * o_env a x * x ^ k * ↑k.factorial * o_env a y * y ^ k -/ ring
  --> ⊢ rexp (-o_f0) * l_w a * rexp (-(x + y - 4 * l_x a) ^ 2 / 2) = 2 * (o_c a * o_c a) * (o_env a x * o_env a y) * rexp (-(x * y))
  · rw [e, c2]; /-> ⊢ rexp (-o_f0) * l_w a * (o_env a x * o_env a y * rexp (-(x * y))) = 2 * (rexp (-o_f0) * l_w a / 2) * (o_env a x * o_env a y) * rexp (-(x * y)) -/ ring

theorem represents : Sp.Represents o_N J O o_f0 o_e := Lt.represents (Lt.quad f.of_quad) (legs f)
theorem e_nonneg : 0 ≤ o_e := add_nonneg f.of_quad.e (by unfold o_eK; /-> ⊢ 0 ≤ 4 * rexp 4 * (4 ^ o_K / ↑o_K.factorial) -/ positivity)

lemma pow_mirror {t} (h : t < o_P) (k) : o_pow k (o_s (2 * t + 1)) = sg (k % 2) * o_ph t k := by
  have x {a b} (h : a + b + 1 = l_n) : l_x a = -l_x b := by rw [← Lt.x_symm (by omega)]; congr 1; /-> ⊢ a = l_n - 1 - b -/ omega
  have m := (f.grid 0 (by have := f.size; omega) t (by omega)).2.2.1.resolve_left h.not_ge
  --> m : o_pb (2 * t + 1) + o_pb (2 * t) + 1 = l_n ∧ o_pc (2 * t + 1) + o_pc (2 * t) + 1 = l_n
  rw [o_s, x m.1, x m.2, ← neg_add, o_pow, neg_pow, sg_mod, mul_div_assoc]; /-> ⊢ (-1) ^ k * ((l_x (o_pb (2 * t)) + l_x (o_pc (2 * t))) ^ k / √↑k.factorial) = (-1) ^ k * o_ph t k -/ rfl

/-- `v` is the table of values of `F`. -/
def Tab (v : ℕ → ℕ → ℝ) (F : ℕ → ℝ → ℝ) : Prop := ∀ t < 2 * o_P, ∀ a < l_n, v t a = F a (o_s t)

theorem tab_value {z : ℕ → ℕ → ℝ} {M : ℕ → ℕ} {g} (hz : M g ≤ o_d → ∀ s, 2 * M g ≤ s → z g s = 0) :
    Tab (o_value.val z M g) fun a x => ∑ s ∈ range o_N, z g s * W s a x := by
  intro t ht a ha
  --> t : ℕ;  ht : t < 2 * o_P;  a : ℕ;  ha : a < l_n
  --> ⊢ o_value.val z M g t a = (fun a x => ∑ s ∈ range o_N, z g s * W s a x) a (o_s t)
  simp only [W, st_adjoint f hz, feat, mul_ite, mul_zero, sum_ite_irrel, sum_const_zero, sum_ite_eq', mem_range, ha, if_true,
    o_value.val, o_value.eo, sum_range_reflect (o_value.eo.f z M g _ a _), o_sg_eq]
  --> ⊢ o_en t a * (∑ j ∈ range o_K2, o_value.eo.f z M g (t / 2) a 0 j + sg (t % 2) * ∑ j ∈ range o_K2, o_value.eo.f z M g (t / 2) a 1 j) = ∑ x ∈ range o_K, o_value.co z M g a x * (o_c a * o_env a (o_s t) * o_pow x (o_s t))
  rw [o_K, sum_two, sum_comm]; simp only [Finset.mul_sum, ← sum_add_distrib, o_en, o_value.eo.f]; congr! 1 with k
  --> k : ℕ;  a✝ : k ∈ range o_K2
  --> ⊢ o_c a * o_env a (o_s t) * (o_value.co z M g a (2 * k + 0) * o_ph (t / 2) (2 * k + 0) + sg (t % 2) * (o_value.co z M g a (2 * k + 1) * o_ph (t / 2) (2 * k + 1))) = ∑ x ∈ range 2, o_value.co z M g a (2 * k + x) * (o_c a * o_env a (o_s t) * o_pow (2 * k + x) (o_s t))
  obtain ⟨t, rfl | rfl⟩ := t.even_or_odd'
  --> ht : 2 * t < 2 * o_P
  --> ⊢ o_c a * o_env a (o_s (2 * t)) * (o_value.co z M g a (2 * k + 0) * o_ph (2 * t / 2) (2 * k + 0) + sg (2 * t % 2) * (o_value.co z M g a (2 * k + 1) * o_ph (2 * t / 2) (2 * k + 1))) = ∑ x ∈ range 2, o_value.co z M g a (2 * k + x) * (o_c a * o_env a (o_s (2 * t)) * o_pow (2 * k + x) (o_s (2 * t)))
  · simp [sum_range_succ, o_ph, sg]; /-> ⊢ o_c a * o_env a (o_s (2 * t)) * (o_value.co z M g a (2 * k) * o_pow (2 * k) (o_s (2 * t)) + o_value.co z M g a (2 * k + 1) * o_pow (2 * k + 1) (o_s (2 * t))) = o_value.co z M g a (2 * k) * (o_c a * o_env a (o_s (2 * t)) * o_pow (2 * k) (o_s (2 * t))) + o_value.co z M g a (2 * k + 1) * (o_c a * o_env a (o_s (2 * t)) * o_pow (2 * k + 1) (o_s (2 * t))) -/ ring
  --> ht : 2 * t + 1 < 2 * o_P
  --> ⊢ o_c a * o_env a (o_s (2 * t + 1)) * (o_value.co z M g a (2 * k + 0) * o_ph ((2 * t + 1) / 2) (2 * k + 0) + sg ((2 * t + 1) % 2) * (o_value.co z M g a (2 * k + 1) * o_ph ((2 * t + 1) / 2) (2 * k + 1))) = ∑ x ∈ range 2, o_value.co z M g a (2 * k + x) * (o_c a * o_env a (o_s (2 * t + 1)) * o_pow (2 * k + x) (o_s (2 * t + 1)))
  · simp [sum_range_succ, pow_mirror f (t := t) (by omega), sg, two_div]; /-> ⊢ o_c a * o_env a (o_s (2 * t + 1)) * (o_value.co z M g a (2 * k) * o_ph t (2 * k) + -(o_value.co z M g a (2 * k + 1) * o_ph t (2 * k + 1))) = o_value.co z M g a (2 * k) * (o_c a * o_env a (o_s (2 * t + 1)) * o_ph t (2 * k)) + -(o_value.co z M g a (2 * k + 1) * (o_c a * o_env a (o_s (2 * t + 1)) * o_ph t (2 * k + 1))) -/ ring

lemma mom_open {v : ℕ → _} {F1 F2 F3} (h1 : Tab (v 0) F1) (h2 : Tab (v 1) F2) (h3 : Tab (v 2) F3) {e} (he : e < l_n) (k) :
    o_open.mom v e k = ∑ a ∈ range l_n, ∑ c ∈ range l_n, ∑ b ∈ range l_n,
      F1 a (l_x b + l_x e) * F2 b (l_x a + l_x c) * F3 c (l_x b + l_x e) * feat e (l_x a + l_x c) e k := by
  let G (t) := (∑ b ∈ range l_n, v 1 t b * o_open.gam v t (o_pt b e)) * (o_en t e * o_pow k (o_s t))
  trans ∑ t ∈ range (2 * o_P), G t
  --> ⊢ o_open.mom v e k = ∑ t ∈ range (2 * o_P), G t
  · rw [sum_two, sum_comm]; refine sum_congr rfl fun t ht => ?_
    --> t : ℕ;  ht : t ∈ range o_P  ⊢ o_open.fold v e (k % 2) t * o_ph t k = ∑ x ∈ range 2, G (2 * t + x)
    simp [sum_range_succ, G, pow_mirror f (mem_range.1 ht), o_open.fold, o_open.amp, o_sg_eq, o_ph]; ring
  --> ⊢ ∑ t ∈ range (2 * o_P), G t = …
  have g (t) (ht : t ∈ range (2 * o_P)) (s) : o_open.gam v t s = ∑ a ∈ range l_n, ∑ c ∈ range l_n, if o_pt a c = t then v 0 s a * v 2 s c else 0 := by
    rw [sum_fiber (b := o_pb t) (c := o_pc t) (t := t) (P := o_pt) fun _ a _ b h => h ▸ (grid_pair f a b).2]; rw [mem_range] at ht
    --> ht : t < 2 * o_P
    --> ⊢ o_open.gam v t s = (if o_pb t < l_n ∧ o_pc t < l_n ∧ o_pt (o_pb t) (o_pc t) = t then v 0 s (o_pb t) * v 2 s (o_pc t) else 0) + if o_pb t = o_pc t then 0 else if o_pc t < l_n ∧ o_pb t < l_n ∧ o_pt (o_pc t) (o_pb t) = t then v 0 s (o_pc t) * v 2 s (o_pb t) else 0
    simp [o_open.gam, ite_and, (f.grid e he t (by omega)).2.1.resolve_left ht.not_ge]
  have s {b c} (hb : b < l_n) (hc : c < l_n) : o_s (o_pt b c) = l_x b + l_x c := by have := grid_pair f hb hc; clear g; unfold o_s; /-> this : o_pt b c < 2 * o_P ∧ (o_pb (o_pt b c) = b ∧ o_pc (o_pt b c) = c ∨ o_pb (o_pt b c) = c ∧ o_pc (o_pt b c) = b)  ⊢ l_x (o_pb (o_pt b c)) + l_x (o_pc (o_pt b c)) = l_x b + l_x c -/ grind
  have tab {v F} (h : Tab v F) {b c} (hb : b < l_n) (hc : c < l_n) := s hb hc ▸ h _ (grid_pair f hb hc).1
  --> tab : ∀ {v : ℕ → ℕ → ℝ} {F : ℕ → ℝ → ℝ}, Tab v F → ∀ {b c : ℕ}, b < l_n → c < l_n → ∀ a < l_n, v (o_pt b c) a = F a (l_x b + l_x c)
  simp +contextual only [G, g, mul_sum, sum_mul]; simp only [sum_comm (s := range (2 * o_P))]
  --> ⊢ ∑ x ∈ range l_n, ∑ x_1 ∈ range l_n, ∑ y ∈ range l_n, ∑ x_2 ∈ range (2 * o_P), (v 1 x_2 x * if o_pt x_1 y = x_2 then v 0 (o_pt x e) x_1 * v 2 (o_pt x e) y else 0) * (o_en x_2 e * o_pow k (o_s x_2)) = …
  rw [eq_comm, sum_comm_cycle]; congr! 3 with b hb a ha c hc; rw [mem_range] at ha hb hc
  --> b : ℕ;  hb : b < l_n;  a : ℕ;  ha : a < l_n;  c : ℕ;  hc : c < l_n
  --> ⊢ … = ∑ x ∈ range (2 * o_P), (v 1 x b * if o_pt a c = x then v 0 (o_pt b e) a * v 2 (o_pt b e) c else 0) * (o_en x e * o_pow k (o_s x))
  simp [(grid_pair f ha hc).1, tab h1 hb he, tab h3 hb he, tab h2 ha hc, ha, hb, hc, o_en, s, feat]; ring_nf; /-> ⊢ True ∨ (o_c e = 0 ∨ o_env e (l_x a + l_x c) = 0) ∨ o_pow k (l_x a + l_x c) = 0 -/ simp

theorem st_open {v : ℕ → _} {F1 F2 F3} (h1 : Tab (v 0) F1) (h2 : Tab (v 1) F2) (h3 : Tab (v 2) F3) {d} (hd : d < o_N) :
    st (o_open.mom v) d = ∑ a ∈ range l_n, ∑ b ∈ range l_n, ∑ c ∈ range l_n, ∑ e ∈ range l_n,
      F1 a (l_x b + l_x e) * F2 b (l_x a + l_x c) * F3 c (l_x b + l_x e) * W d e (l_x a + l_x c) := by
  have h := st_adjoint f (z := fun _ s => if s = d then 1 else 0) (M := fun _ => o_d + 1) (g := 0) (by simp)
  --> h : ∀ (m : ℕ → ℕ → ℝ), ∑ s ∈ range o_N, (if s = d then 1 else 0) * st m s = ∑ a ∈ range l_n, ∑ k ∈ range o_K, o_value.co (fun x s => if s = d then 1 else 0) (fun x => o_d + 1) 0 a k * m a k
  generalize o_value.co _ _ _ = C at h
  --> C : ℕ → ℕ → ℝ;  h : ∀ (m : ℕ → ℕ → ℝ), … = ∑ a ∈ range l_n, ∑ k ∈ range o_K, C a k * m a k
  simp [hd] at h
  --> h : ∀ (m : ℕ → ℕ → ℝ), st m d = ∑ a ∈ range l_n, ∑ k ∈ range o_K, C a k * m a k
  have w (e : Fin l_n) (x) : W d e x = ∑ k ∈ range o_K, C e k * feat e x e k := by simp [W, h, feat]
  simp only [h, sum_range (n := l_n), w, mom_open f h1 h2 h3 (Fin.is_lt _), Finset.mul_sum, sum_comm (s := range o_K), mul_left_comm (C _ _)]
  --> ⊢ ∑ x, ∑ x_1, ∑ x_2, ∑ y, ∑ x_3 ∈ range o_K, F1 (↑x_1) (l_x ↑y + l_x ↑x) * F2 (↑y) (l_x ↑x_1 + l_x ↑x_2) * F3 (↑x_2) (l_x ↑y + l_x ↑x) * (C (↑x) x_3 * feat (↑x) (l_x ↑x_1 + l_x ↑x_2) (↑x) x_3) = ∑ i, ∑ i_1, ∑ i_2, ∑ x, ∑ i_3 ∈ range o_K, F1 (↑i) (l_x ↑i_1 + l_x ↑x) * F2 (↑i_1) (l_x ↑i + l_x ↑i_2) * F3 (↑i_2) (l_x ↑i_1 + l_x ↑x) * (C (↑x) i_3 * feat (↑x) (l_x ↑i + l_x ↑i_2) (↑x) i_3)
  rw [sum_comm]; congr! 1; rw [sum_comm_cycle]; congr! 1; /-> x✝¹ : Fin l_n;  a✝¹ : x✝¹ ∈ univ;  x✝ : Fin l_n;  a✝ : x✝ ∈ univ  ⊢ ∑ x, ∑ y, ∑ x_1 ∈ range o_K, F1 (↑x✝¹) (l_x ↑x✝ + l_x ↑x) * F2 (↑x✝) (l_x ↑x✝¹ + l_x ↑y) * F3 (↑y) (l_x ↑x✝ + l_x ↑x) * (C (↑x) x_1 * feat (↑x) (l_x ↑x✝¹ + l_x ↑y) (↑x) x_1) = ∑ i, ∑ x, ∑ i_1 ∈ range o_K, F1 (↑x✝¹) (l_x ↑x✝ + l_x ↑x) * F2 (↑x✝) (l_x ↑x✝¹ + l_x ↑i) * F3 (↑i) (l_x ↑x✝ + l_x ↑x) * (C (↑x) i_1 * feat (↑x) (l_x ↑x✝¹ + l_x ↑i) (↑x) i_1) -/ rw [sum_comm]

/-- What the macros `o_value`, `o_open`, `o_state` compute. -/
theorem probe {z : ℕ → ℕ → ℝ} {M : ℕ → ℕ} (h : ∀ g, M g ≤ o_d → ∀ s, 2 * M g ≤ s → z g s = 0) {d} (hd : d < o_N) :
    st (o_open.mom (o_value.val z M)) d = ∑ r ∈ range o_N, (∑ u ∈ range o_N, (∑ l ∈ range o_N, O l u r d * z 0 l) * z 1 u) * z 2 r := by
  rw [st_open f (tab_value f (h 0)) (tab_value f (h 1)) (tab_value f (h 2)) hd]
  --> ⊢ ∑ a ∈ range l_n, ∑ b ∈ range l_n, ∑ c ∈ range l_n, ∑ e ∈ range l_n, (((∑ s ∈ range o_N, z 0 s * W s a (l_x b + l_x e)) * ∑ s ∈ range o_N, z 1 s * W s b (l_x a + l_x c)) * ∑ s ∈ range o_N, z 2 s * W s c (l_x b + l_x e)) * W d e (l_x a + l_x c) = …
  simp only [O, Lt.plaq, Finset.mul_sum, Finset.sum_mul, sum_comm (s := range l_n) (t := range o_N)]
  congr! 7; ring

end
end Ot

end

section -- Ot.Main





/-! `Ot.near` and `Ot.hasO`. Test `t` probes the difference between `O` and the rounded table `R t`. -/
namespace Ot
noncomputable section
open Finset Numerics Chance

def rnd (x : ℤ) (s : ℕ) : ℤ := (x / 2 ^ s + 1) / 2
def dig (x : ℤ) (s : ℕ) : ℤ := rnd x s - 2 ^ 25 * rnd x (s + 25)
def entry (F : ℤ → ℕ → ℤ) (t c q p : ℕ) : ℝ := F (I2 p q) (o_cutoff t + o_kap (2 * t + 1) q + o_kap (2 * t) p + 25 * c)
def R (t l u r d : ℕ) : ℝ := 2 ^ (o_kap (2 * t + 1) (o_at2 u d) + o_kap (2 * t) (o_at2 l r) + 1) * o_step t 0 *
  rnd (I l u r d) (o_cutoff t + o_kap (2 * t + 1) (o_at2 u d) + o_kap (2 * t) (o_at2 l r))
def w4 (w : ℕ → ℕ → ℝ) (l u r d : ℕ) : ℝ := w 0 l * w 1 u * w 2 r * w 3 d
def res (t l u r d : ℕ) : ℝ := w4 (o_w t) l u r d * (O l u r d - R t l u r d)
def S4 (n : ℕ) (F : ℕ → ℕ → ℕ → ℕ → ℝ) : ℝ := ∑ l ∈ range n, ∑ u ∈ range n, ∑ r ∈ range n, ∑ d ∈ range n, F l u r d

lemma sum_shrink {D N : ℕ} (h : D ≤ N) {F G : ℕ → ℝ} (z : ∀ i, D ≤ i → F i = 0) (e : ∀ i < D, F i = G i) :
    ∑ i ∈ range N, F i = ∑ i ∈ range D, G i := (eventually_constant_sum z h).trans (sum_congr rfl fun i h => e i (mem_range.1 h))
lemma S4_shrink {D N F} (h : D ≤ N) (z : ∀ l u r d, D ≤ l ∨ D ≤ u ∨ D ≤ r ∨ D ≤ d → F l u r d = 0) : S4 N F = S4 D F := by
  iterate 4 refine sum_shrink h (fun i h => by simp [z, h]) fun _ _ => ?_
  --> x✝⁶ : x✝⁷ < D;  x✝⁴ : x✝⁵ < D;  x✝² : x✝³ < D;  x✝ : x✝¹ < D  ⊢ F x✝⁷ x✝⁵ x✝³ x✝¹ = F x✝⁷ x✝⁵ x✝³ x✝¹
  rfl
lemma S4_mono {n F G} (h : ∀ l < n, ∀ u < n, ∀ r < n, ∀ d < n, F l u r d ≤ G l u r d) : S4 n F ≤ S4 n G := by
  unfold S4; gcongr; /-> l : ℕ;  a✝³ : l ∈ range n;  u : ℕ;  a✝² : u ∈ range n;  r : ℕ;  a✝¹ : r ∈ range n;  d : ℕ;  a✝ : d ∈ range n  ⊢ F l u r d ≤ G l u r d -/ apply h <;> rwa [← mem_range]
lemma S4_split {n} {F G H : ℕ → ℕ → ℕ → ℕ → ℝ} {c : ℝ} (hc : 0 < c) (h : ∀ l u r d, F l u r d ≤ (G l u r d + H l u r d) ^ 2) :
    S4 n F ≤ (1 + c) / c * S4 n (G · · · · ^ 2) + (1 + c) * S4 n (H · · · · ^ 2) := by
  simp only [S4, mul_sum, ← sum_add_distrib]
  --> ⊢ ∑ l ∈ range n, ∑ u ∈ range n, ∑ r ∈ range n, ∑ d ∈ range n, F l u r d ≤ ∑ x ∈ range n, ∑ x_1 ∈ range n, ∑ x_2 ∈ range n, ∑ x_3 ∈ range n, ((1 + c) / c * G x x_1 x_2 x_3 ^ 2 + (1 + c) * H x x_1 x_2 x_3 ^ 2)
  exact S4_mono fun l _ u _ r _ d _ => by grw [h]; field_simp; /-> l : ℕ;  x✝³ : l < n;  u : ℕ;  x✝² : u < n;  r : ℕ;  x✝¹ : r < n;  d : ℕ;  x✝ : d < n  ⊢ (G l u r d + H l u r d) ^ 2 * c ≤ (1 + c) * (G l u r d ^ 2 + H l u r d ^ 2 * c) -/ linarith [sq_nonneg (G l u r d - c * H l u r d)]

lemma rnd_zero {p q s} (h : o_mag0 (p / 64) (q / 64) ≤ s + 1 ∨ p / 32 % 2 ≠ q / 32 % 2) : rnd (I2 p q) s = 0 := by
  unfold I2; split_ifs with k; swap; /-> k : ¬p / 32 % 2 = q / 32 % 2  ⊢ rnd 0 s = 0 -/ simp [rnd]
  --> k : p / 32 % 2 = q / 32 % 2
  --> ⊢ rnd (I0 (o_mag0 (p / 64) (q / 64)) (o_desc (o_cell (p / 64) (q / 64))) (o_place p q)) s = 0
  have := I0_mem (h.neg_resolve_right k) (o_desc (o_cell (p / 64) (q / 64))) (o_place p q); clear h k
  --> this : -2 ^ (s + 1) ≤ 2 * I0 (o_mag0 (p / 64) (q / 64)) (o_desc (o_cell (p / 64) (q / 64))) (o_place p q) ∧ 2 * I0 (o_mag0 (p / 64) (q / 64)) (o_desc (o_cell (p / 64) (q / 64))) (o_place p q) < 2 ^ (s + 1)
  rw [rnd, shift_top (n := s) (by omega) le_rfl]; /-> ⊢ ((if I0 (o_mag0 (p / 64) (q / 64)) (o_desc (o_cell (p / 64) (q / 64))) (o_place p q) < 0 then -1 else 0) + 1) / 2 = 0 -/ split_ifs <;> rfl
lemma dig_zero {t c q p} (hc : c < 6) (h : o_need t (6 * (q / 32) + c) (p / 64) = 0 ∨ p / 32 % 2 ≠ q / 32 % 2) : entry dig t c q p = 0 := by
  simp only [o_need, show (6 * (q / 32) + c) / 12 = q / 64 ∧ (6 * (q / 32) + c) % 6 = c by clear h; omega, Nat.zero_ne_one.ite_eq_left_iff] at h
  --> h : o_mag0 (p / 64) (q / 64) ≤ o_cutoff t + o_least (2 * t) (p / 64) + o_least (2 * t + 1) (q / 64) + 25 * c + 1 ∨ p / 32 % 2 ≠ q / 32 % 2
  rw [entry, dig, rnd_zero, rnd_zero]; /-> ⊢ ↑(0 - 2 ^ 25 * 0) = 0 -/ simp
  --> ⊢ o_mag0 (p / 64) (q / 64) ≤ o_cutoff t + o_kap (2 * t + 1) q + o_kap (2 * t) p + 25 * c + 25 + 1 ∨ p / 32 % 2 ≠ q / 32 % 2
  all_goals exact h.imp_left (by clear h; unfold o_kap; omega)
lemma rnd_near (x s) : |(2 * rnd x s - x / 2 ^ s : ℝ)| ≤ 1 := by
  have a : (2 * rnd x s - 1) * 2 ^ s ≤ x := (Int.le_ediv_iff_mul_le (by positivity)).1 (by unfold rnd; /-> ⊢ 2 * ((x / 2 ^ s + 1) / 2) - 1 ≤ x / 2 ^ s -/ omega)
  have b : x < (2 * rnd x s + 1) * 2 ^ s := (Int.ediv_lt_iff_lt_mul (by positivity)).1 (by unfold rnd; /-> ⊢ x / 2 ^ s < 2 * ((x / 2 ^ s + 1) / 2) + 1 -/ omega)
  rify at a b; rw [← le_div_iff₀ (by positivity)] at a; rw [← div_lt_iff₀ (by positivity)] at b
  --> a : 2 * ↑(rnd x s) - 1 ≤ ↑x / 2 ^ s;  b : ↑x / 2 ^ s < 2 * ↑(rnd x s) + 1
  exact abs_le.2 ⟨by linarith, by linarith⟩
lemma booth_top {k : ℕ} (h : k ≤ 26) (y : ℕ) : y / 2 ^ (48 - k) = y / 4194304 * 2 ^ k / 2 ^ 26 := by
  rw [← pow_sub_mul_pow 2 h, Nat.mul_div_mul_right _ _ (by positivity), Nat.div_div_eq_div_mul, Nat.add_sub_assoc h 22, pow_add]; /-> ⊢ y / (2 ^ 22 * 2 ^ (26 - k)) = y / (4194304 * 2 ^ (26 - k)) -/ rfl
lemma booth_old (s x e) : o_booth s x e = if min (x % 256) 144 ≤ s + 1 then 16777216 else ((o_window (s + (144 - min (x % 256) 144)) x e + 33554432) % 67108864 + 1) / 2 := by
  simp only [o_booth_eq, o_two]
  --> ⊢ (if min (x % 256) 144 - s ≤ 26 then (o_mant 0 x e / 4194304 * 2 ^ (min (x % 256) 144 - s) + 2251799880794112 - 33554432 * 2 ^ (min (x % 256) 144 - s)) / 134217728 else ((o_window (144 - (min (x % 256) 144 - s)) x e + 33554432) % 67108864 + 1) / 2) = …
  have g := min_le_right (x % 256) 144
  --> g : min (x % 256) 144 ≤ 144
  generalize min (x % 256) 144 = m at *; generalize hk : m - s = k
  --> m : ℕ;  g : m ≤ 144;  k : ℕ;  hk : m - s = k
  --> ⊢ (if k ≤ 26 then (o_mant 0 x e / 4194304 * 2 ^ k + 2251799880794112 - 33554432 * 2 ^ k) / 134217728 else ((o_window (144 - k) x e + 33554432) % 67108864 + 1) / 2) = if m ≤ s + 1 then 16777216 else ((o_window (s + (144 - m)) x e + 33554432) % 67108864 + 1) / 2
  have a := Nat.mul_lt_mul_of_pos_right (show o_mant 0 x e / 4194304 < 67108864 by unfold o_mant; omega) k.two_pow_pos
  --> a : o_mant 0 x e / 4194304 * 2 ^ k < 67108864 * 2 ^ k
  have b (n) := @Nat.pow_le_pow_right 2 two_pos k n
  --> b : ∀ (n : ℕ), k ≤ n → 2 ^ k ≤ 2 ^ n
  split_ifs with h i i
  --> h : k ≤ 26;  i : m ≤ s + 1
  --> ⊢ (o_mant 0 x e / 4194304 * 2 ^ k + 2251799880794112 - 33554432 * 2 ^ k) / 134217728 = 16777216
  · have := b 1 (by omega); /-> this : 2 ^ k ≤ 2 ^ 1 -/ omega
  --> h : k ≤ 26;  i : ¬m ≤ s + 1
  --> ⊢ (o_mant 0 x e / 4194304 * 2 ^ k + 2251799880794112 - 33554432 * 2 ^ k) / 134217728 = ((o_window (s + (144 - m)) x e + 33554432) % 67108864 + 1) / 2
  · have := b 26 h
    --> this : 2 ^ k ≤ 2 ^ 26
    have c : 2 ^ k = 2 ^ (47 - (48 - k)) * 2 := by rw [← pow_succ]; congr; /-> ⊢ k = 47 - (48 - k) + 1 -/ omega
    simp only [o_window_eq, o_two, show (s + (144 - m)) / 48 = 2 ∧ (s + (144 - m)) % 48 = 48 - k ∧ ¬s + (144 - m) < 96 by omega, if_false, Nat.sub_self, booth_top h]
    --> ⊢ … = (((o_mant 0 x e / 4194304 * 2 ^ k / 2 ^ 26 + (281474976710656 - 2 ^ (47 - (48 - k)))) % 281474976710656 + 33554432) % 67108864 + 1) / 2
    clear * - a c this; generalize o_mant 0 x e / 4194304 * 2 ^ k = w at *; generalize 2 ^ k = u, 2 ^ (47 - (48 - k)) = v at *; /-> w u v : ℕ;  this : u ≤ 2 ^ 26;  c : u = v * 2;  a : w < 67108864 * u  ⊢ (w + 2251799880794112 - 33554432 * u) / 134217728 = (((w / 2 ^ 26 + (281474976710656 - v)) % 281474976710656 + 33554432) % 67108864 + 1) / 2 -/ omega
  --> h : ¬k ≤ 26;  i : m ≤ s + 1  ⊢ ((o_window (144 - k) x e + 33554432) % 67108864 + 1) / 2 = 16777216
  · omega
  --> h : ¬k ≤ 26;  i : ¬m ≤ s + 1
  --> ⊢ ((o_window (144 - k) x e + 33554432) % 67108864 + 1) / 2 = ((o_window (s + (144 - m)) x e + 33554432) % 67108864 + 1) / 2
  · rw [show 144 - k = s + (144 - m) by omega]
lemma booth_lt (s p q) : o_booth s p q < 2 ^ 31 := by rw [booth_old]; /-> ⊢ (if min (p % 256) 144 ≤ s + 1 then 16777216 else ((o_window (s + (144 - min (p % 256) 144)) p q + 33554432) % 67108864 + 1) / 2) < 2 ^ 31 -/ split_ifs <;> omega
lemma booth_eq {p q c} (k : p / 32 % 2 = q / 32 % 2) (h : p / 64 = c) (s) : dig (I2 p q) s = o_booth s (o_desc (o_cell c (q / 64))) (o_place p q) - 16777216 := by
  subst h; simp only [booth_old, ← o_mag0_eq, dig]
  --> ⊢ rnd (I2 p q) s - 2 ^ 25 * rnd (I2 p q) (s + 25) = ↑(if o_mag0 (p / 64) (q / 64) ≤ s + 1 then 16777216 else ((o_window (s + (144 - o_mag0 (p / 64) (q / 64))) (o_desc (o_cell (p / 64) (q / 64))) (o_place p q) + 33554432) % 67108864 + 1) / 2) - 16777216
  split_ifs with h; rw [rnd_zero (.inl h), rnd_zero (.inl (by omega))]; /-> h : o_mag0 (p / 64) (q / 64) ≤ s + 1  ⊢ 0 - 2 ^ 25 * 0 = ↑16777216 - 16777216 -/ rfl
  --> h : ¬o_mag0 (p / 64) (q / 64) ≤ s + 1  ⊢ … = ↑(… / 2) - 16777216
  have a := I0_bits s (o_mag0 (p / 64) (q / 64)) (o_desc (o_cell (p / 64) (q / 64))) (o_place p q)
  --> a : ↑(if o_mag0 (p / 64) (q / 64) = 0 then 0 else o_window (min (s + (144 - o_mag0 (p / 64) (q / 64))) 143) (o_desc (o_cell (p / 64) (q / 64))) (o_place p q)) = I0 (o_mag0 (p / 64) (q / 64)) (o_desc (o_cell (p / 64) (q / 64))) (o_place p q) / 2 ^ s % 2 ^ 48
  have := (o_mag0_eq (p / 64) (q / 64)).trans_le (min_le_right ..)
  --> this : o_mag0 (p / 64) (q / 64) ≤ 144
  rw [if_neg (by omega), min_eq_left (by omega)] at a
  --> a : ↑(o_window … (o_desc (o_cell (p / 64) (q / 64))) (o_place p q)) = …
  rw [rnd, rnd, shift_add, I2, if_pos k]; clear k; /-> ⊢ (I0 (o_mag0 (p / 64) (q / 64)) (o_desc (o_cell (p / 64) (q / 64))) (o_place p q) / 2 ^ s + 1) / 2 - 2 ^ 25 * ((I0 (o_mag0 (p / 64) (q / 64)) (o_desc (o_cell (p / 64) (q / 64))) (o_place p q) / 2 ^ s / 2 ^ 25 + 1) / 2) = … -/ omega
lemma R_out {l u r d} (h : o_D ≤ l ∨ o_D ≤ u ∨ o_D ≤ r ∨ o_D ≤ d) (t) : R t l u r d = 0 := by simp [R, I_zero (.inr (mag_out h)), rnd]
lemma owner_eq {t z i} (hz : z < 12 * o_NP) (hi : i < o_count t z) (k) : ∀ lo ≤ z, z < lo + 2 ^ k → o_owner t (o_start t z + i) lo k = z := by
  have e (z) : o_start t (z + 1) = o_start t z + o_count t z := by rw [o_start]; /-> ⊢ (if z + 1 = 0 then 0 else o_start t (z + 1 - 1) + o_count t (z + 1 - 1)) = o_start t z + o_count t z -/ rfl
  have m := monotone_nat_of_le_succ (f := o_start t) (by simp [e])
  --> m : Monotone (o_start t)
  induction' k with k ih <;> intro lo a b <;> rw [o_owner]; simp; /-> lo : ℕ;  a : lo ≤ z;  b : z < lo + 2 ^ 0  ⊢ lo = z -/ omega
  --> ih : ∀ lo ≤ z, z < lo + 2 ^ k → o_owner t (o_start t z + i) lo k = z;  lo : ℕ;  a : lo ≤ z
  --> b : z < lo + 2 ^ (k + 1)
  --> ⊢ (if k + 1 = 0 then lo else o_owner t (o_start t z + i) (if lo + o_two (k + 1 - 1) < 12 * o_NP ∧ o_start t (lo + o_two (k + 1 - 1)) ≤ o_start t z + i then lo + o_two (k + 1 - 1) else lo) (k + 1 - 1)) = z
  have x := @m (lo + 2 ^ k) z; have y := @m (z + 1) (lo + 2 ^ k); rw [e] at y
  --> x : lo + 2 ^ k ≤ z → o_start t (lo + 2 ^ k) ≤ o_start t z
  --> y : z + 1 ≤ lo + 2 ^ k → o_start t z + o_count t z ≤ o_start t (lo + 2 ^ k)
  rw [if_neg k.succ_ne_zero, Nat.add_sub_cancel, o_two]; /-> ⊢ o_owner t (o_start t z + i) (if lo + 2 ^ k < 12 * o_NP ∧ o_start t (lo + 2 ^ k) ≤ o_start t z + i then lo + 2 ^ k else lo) k = z -/ split_ifs <;> apply ih <;> omega
lemma select_le (t z n) : ∀ k c, o_select t z k c n ≤ n + c := by
  induction' n with n ih <;> intro k c <;> rw [o_select]; /-> k c : ℕ  ⊢ (if 0 = 0 then 0 else if k < o_need t z c then c else o_select t z (k - o_need t z c) (c + 1) (0 - 1)) ≤ 0 + c -/ simp
  --> ih : ∀ (k c : ℕ), o_select t z k c n ≤ n + c;  k c : ℕ
  --> ⊢ (if n + 1 = 0 then 0 else if k < o_need t z c then c else o_select t z (k - o_need t z c) (c + 1) (n + 1 - 1)) ≤ n + 1 + c
  simp only [n.succ_ne_zero, if_false]; split_ifs; /-> h✝ : k < o_need t z c  ⊢ c ≤ n + 1 + c -/ exacts [c.le_add_left _, (ih ..).trans (by omega)]
lemma sum_select {t z} {F : ℕ → ℝ} (h : ∀ c, o_need t z c = 0 → F c = 0) (n c) :
    ∑ k ∈ range (∑ i ∈ range n, o_need t z (c + i)), F (o_select t z k c n) = ∑ i ∈ range n, F (c + i) := by
  induction' n with n ih generalizing c; /-> ⊢ ∑ k ∈ range (∑ i ∈ range 0, o_need t z (c + i)), F (o_select t z k c 0) = ∑ i ∈ range 0, F (c + i) -/ rfl
  --> ih : ∀ (c : ℕ), ∑ k ∈ range (∑ i ∈ range n, o_need t z (c + i)), F (o_select t z k c n) = ∑ i ∈ range n, F (c + i)
  --> ⊢ ∑ k ∈ range (∑ i ∈ range (n + 1), o_need t z (c + i)), F (o_select t z k c (n + 1)) = ∑ i ∈ range (n + 1), F (c + i)
  have s (i) : c + (i + 1) = c + 1 + i := by omega
  have u (k) : o_select t z k c (n + 1) = if k < o_need t z c then c else o_select t z (k - o_need t z c) (c + 1) n := by rw [o_select]; /-> ⊢ (if n + 1 = 0 then 0 else if k < o_need t z c then c else o_select t z (k - o_need t z c) (c + 1) (n + 1 - 1)) = … -/ rfl
  specialize ih (c + 1); generalize c + 1 = a at s u ih
  --> a : ℕ;  s : ∀ (i : ℕ), c + (i + 1) = a + i
  --> u : ∀ (k : ℕ), o_select t z k c (n + 1) = if k < o_need t z c then c else o_select t z (k - o_need t z c) a n
  --> ih : ∑ k ∈ range (∑ i ∈ range n, o_need t z (a + i)), F (o_select t z k a n) = ∑ i ∈ range n, F (a + i)
  simp only [sum_range_succ' _ n, s, u, ← ih]; clear s u ih
  --> ⊢ ∑ x ∈ range (∑ x ∈ range n, o_need t z (a + x) + o_need t z (c + 0)), F (if x < o_need t z c then c else o_select t z (x - o_need t z c) a n) = ∑ k ∈ range (∑ x ∈ range n, o_need t z (a + x)), F (o_select t z k a n) + F (c + 0)
  specialize h c; have e : o_need t z c < 2 := by unfold o_need; /-> h : o_need t z c = 0 → F c = 0  ⊢ (if o_mag0 c (z / 12) ≤ o_cutoff t + o_least (2 * t) c + o_least (2 * t + 1) (z / 12) + 25 * (z % 6) + 1 then 0 else 1) < 2 -/ split_ifs <;> decide
  --> h : o_need t z c = 0 → F c = 0
  generalize o_need t z c = b, ∑ i ∈ range n, o_need t z (a + i) = m, o_select t z = G at *
  --> b m : ℕ;  G : ℕ → ℕ → ℕ → ℕ;  h : b = 0 → F c = 0;  e : b < 2
  --> ⊢ ∑ x ∈ range (m + b), F (if x < b then c else G (x - b) a n) = ∑ k ∈ range m, F (G k a n) + F (c + 0)
  interval_cases b <;> simp [sum_range_succ', h]
lemma kap_eq (t p) : o_planes.kap t (2 * p) = o_kap (2 * t) p ∧ o_planes.kap t (2 * p + 1) = o_kap (2 * t + 1) p := by simp [o_planes.kap, two_div]
lemma zw_eq (t e j g s) : o_test.probe.zw t e j g s = (o_test.coin t e j g s - 256) / 2 ^ o_k t g s := by
  by_cases h : s < 2 * o_wm t g <;> simp only [o_test.probe.zw, o_w, h]; simp [inv_mul_eq_div]; /-> h : ¬s < 2 * o_wm t g  ⊢ ↑(if False then 1 else 0) / 2 ^ o_k t g s * (↑(o_test.coin t e j g s) - 256) = … -/ simp [o_test.coin, h]

variable (f : Facts_ocheck) {t : ℕ} (ht : t < o_tests)
include f

lemma plane_eq {x : ℕ → ℕ → ℕ} {q j c n z} (hx : ∀ j i, x j i < 2 ^ 31) (h0 : ∀ i, x n i = 2097152) (hq : q < 64 * o_NP) (hj : j ∈ range (n + 1)) (hc : c < 6) (hz : z = 6 * (q / 32) + c) :
    o_apply.plane (o_planes.own t) (o_planes.ts t) x t (n + 1) z (q % 32) j = ∑ p ∈ range (o_NP * 64), entry dig t c q p * (x j p - 2097152) := by
  have N : o_NP ≤ 2080 := by grw [o_NP, o_tri, f.of_otab.cells]
  have Z : z / 6 = q / 32 ∧ z % 6 = c ∧ z < 12 * o_NP := by omega
  rw [sum_grid]; conv_rhs => enter [2, a]; rw [← zero_add a]
  --> ⊢ … = ∑ a ∈ range o_NP, ∑ k ∈ range 64, entry dig t c q ((0 + a) * 64 + k) * (↑(x j ((0 + a) * 64 + k)) - 2097152)
  rw [← sum_select (t := t) (z := z) (F := fun a => ∑ k ∈ range 64, entry dig t c q (a * 64 + k) * (x j (a * 64 + k) - 2097152))
    fun a h => sum_eq_zero fun k hk => by rw [dig_zero hc (.inl (by rwa [grid_div hk, ← hz])), zero_mul]]
  --> ⊢ … = ∑ k ∈ range (∑ i ∈ range o_NP, o_need t z (0 + i)), ∑ k_1 ∈ range 64, entry dig t c q (o_select t z k 0 o_NP * 64 + k_1) * (↑(x j (o_select t z k 0 o_NP * 64 + k_1)) - 2097152)
  have Q := q.mod_lt (y := 32) (by simp)
  --> Q : q % 32 < 32
  simp only [zero_add, o_apply.plane, o_apply.corr, o_apply.dot, Kn.long_eq, Z.1, Q, (Nat.le_add_right 32 _).not_gt, reduceIte, Nat.add_sub_cancel_left, Nat.add_sub_cancel, min_eq_left Q.le, min_eq_right (Nat.le_add_right 32 _)]
  rw [← sum_add_distrib, ← sum_add_distrib, Nat.cast_sum, Nat.cast_sum, ← sum_sub_distrib]
  refine sum_congr rfl fun k hk => ?_
  --> k : ℕ;  hk : k ∈ range (∑ x ∈ range o_NP, o_need t z x)  ⊢ (long)
  have own : o_planes.own t (2 * (o_start t z + k)) = z ∧ o_planes.own t (2 * (o_start t z + k) + 1) = 2 * o_select t z k 0 o_NP + q / 32 % 2 := by
    simp [o_planes.own, two_div, owner_eq Z.2.2 (mem_range.1 hk) 15 0 z.zero_le (by omega), Z]
  have A : o_select t z k 0 o_NP ∈ range (o_NP + 1) := mem_range_succ_iff.2 (select_le ..)
  have B := mem_range.2 ((q / 32).mod_lt two_pos)
  --> B : q / 32 % 2 ∈ range 2  ⊢ (long)
  generalize o_start t z + k = s, o_select t z k 0 o_NP = a at *; generalize hg : o_planes.own t (2 * s + 1) = g at *
  --> s a : ℕ;  A : a ∈ range (o_NP + 1);  g : ℕ;  hg : o_planes.own t (2 * s + 1) = g
  --> own : o_planes.own t (2 * s) = z ∧ g = 2 * a + q / 32 % 2  ⊢ (long)
  have W (u) (hu : u = q % 32 ∨ u = 32) (v) (hv : v ∈ range (n + 1)) := Kn.win_signed (R := ℝ) (A := o_planes.ts t) (B := o_apply.xs x) (p := 528 * s + 16 * u) (q := 16 * ((v * 2 + q / 32 % 2) * (o_NP + 1) + g / 2)) (m := 4)
    (fun i => if u < 32 then o_booth (o_cutoff t + o_kap (2 * t + 1) q + 25 * c + o_kap (2 * t) (32 * g + i)) (o_desc (o_cell a (q / 64))) (o_place (32 * g + i) q) else 16777216)
    (fun i => x v (32 * g + i)) 16777216 2097152 (fun i h => by
      --> u : ℕ;  hu : u = q % 32 ∨ u = 32;  v : ℕ;  hv : v ∈ range (n + 1);  i : ℕ;  h : i < 4 * 4
      --> ⊢ o_planes.ts t (528 * s + 16 * u + i) = Kn.pack (if u < 32 then o_booth (o_cutoff t + o_kap (2 * t + 1) q + 25 * c + o_kap (2 * t) (32 * g + 2 * i)) (o_desc (o_cell a (q / 64))) (o_place (32 * g + 2 * i) q) else 16777216) (if u < 32 then o_booth (o_cutoff t + o_kap (2 * t + 1) q + 25 * c + o_kap (2 * t) (32 * g + (2 * i + 1))) (o_desc (o_cell a (q / 64))) (o_place (32 * g + (2 * i + 1)) q) else 16777216)
      generalize e : 528 * s + 16 * u + i = y
      --> y : ℕ;  e : 528 * s + 16 * u + i = y  ⊢ o_planes.ts t y = …
      have G := own.2
      --> G : g = 2 * a + q / 32 % 2
      have : y / 528 = s ∧ y % 16 = i ∧ y % 528 / 16 = u ∧ (32 * g + 2 * i) / 64 = a := by clear * - e h hu G; omega
      simp only [o_planes.ts, o_planes.ts.word, this, own.1, hg, Z, kap_eq]
      rcases hu with rfl | rfl
      --> e : 528 * s + 16 * (q % 32) + i = y
      --> this : y / 528 = s ∧ y % 16 = i ∧ y % 528 / 16 = q % 32 ∧ (32 * g + 2 * i) / 64 = a  ⊢ (long)
      · simp only [Q, if_true, Nat.div_add_mod, add_assoc _ _ 1, k_pack, Kn.pack]
      --> e : 528 * s + 16 * 32 + i = y
      --> this : y / 528 = s ∧ y % 16 = i ∧ y % 528 / 16 = 32 ∧ (32 * g + 2 * i) / 64 = a  ⊢ (long)
      · simp [Kn.pack]) (fun i h => by
      --> u : ℕ;  hu : u = q % 32 ∨ u = 32;  v : ℕ;  hv : v ∈ range (n + 1);  i : ℕ;  h : i < 4 * 4
      --> ⊢ o_apply.xs x (16 * ((v * 2 + q / 32 % 2) * (o_NP + 1) + g / 2) + i) = Kn.pack (x v (32 * g + (2 * i + 1))) (x v (32 * g + 2 * i))
      simp only [o_apply.xs, mul_comm 16, grid_div (K := 16) (mem_range.2 h), grid_mod (K := 16) (mem_range.2 h), show g / 2 = a by have := own.2; clear * - this; /-> this : g = 2 * a + q / 32 % 2 -/ omega,
        grid_div A, grid_mod A, grid_div B, grid_mod B, ← own.2]; /-> ⊢ k_pack (x v (32 * g + 2 * i + 1)) (x v (32 * g + 2 * i)) = … -/ rfl)
    (fun _ _ => by split_ifs; exacts [booth_lt .., by simp]) fun _ _ => hx ..
  · have := congr($(W _ (.inl rfl) j hj) + $(W _ (.inr rfl) n (self_mem_range_succ n)) - $(W _ (.inl rfl) n (self_mem_range_succ n)) - $(W _ (.inr rfl) j hj))
    simp only [h0, Q, lt_irrefl, if_true, if_false, sub_self, mul_zero, zero_mul, sum_const_zero, add_zero, sub_zero, Nat.cast_add] at this
    refine Eq.trans (by push_cast; ring) (this.symm.trans ?_); replace own := own.2; clear * - own hc
    --> own : g = 2 * a + q / 32 % 2
    --> ⊢ ∑ x_1 ∈ range (8 * 4), (↑(o_booth (o_cutoff t + o_kap (2 * t + 1) q + 25 * c + o_kap (2 * t) (32 * g + x_1)) (o_desc (o_cell a (q / 64))) (o_place (32 * g + x_1) q)) - ↑16777216) * (↑(x j (32 * g + x_1)) - ↑2097152) = ∑ k ∈ range 64, entry dig t c q (a * 64 + k) * (↑(x j (a * 64 + k)) - 2097152)
    refine sum_of_injOn (32 * (q / 32 % 2) + ·) (by simp) (fun i => by simp; omega) (fun i hi h => ?_) fun i hi => ?_ <;> rw [mem_range] at hi
    --> i : ℕ;  hi : i < 64;  h : i ∉ (fun x => 32 * (q / 32 % 2) + x) '' ↑(range (8 * 4))
    --> ⊢ entry dig t c q (a * 64 + i) * (↑(x j (a * 64 + i)) - 2097152) = 0
    · rw [dig_zero hc (.inr fun e => h ⟨i % 32, by simp; omega⟩), zero_mul]
    --> i : ℕ;  hi : i < 8 * 4
    --> ⊢ (↑(o_booth (… + o_kap (2 * t) (32 * g + i)) (o_desc (o_cell a (q / 64))) (o_place (32 * g + i) q)) - ↑16777216) * (↑(x j (32 * g + i)) - ↑2097152) = entry dig t c q (a * 64 + (32 * (q / 32 % 2) + i)) * (↑(x j (a * 64 + (32 * (q / 32 % 2) + i))) - 2097152)
    · rw [show a * 64 + _ = 32 * g + i by omega, entry, add_right_comm _ _ (25 * c), add_right_comm _ (o_kap (2 * t) _), booth_eq (c := a) (by omega) (by omega)]; push_cast; /-> ⊢ (↑(o_booth (o_cutoff t + 25 * c + o_kap (2 * t + 1) q + o_kap (2 * t) (32 * g + i)) (o_desc (o_cell a (q / 64))) (o_place (32 * g + i) q)) - 16777216) * (↑(x j (32 * g + i)) - 2097152) = (… - 16777216) * (↑(x j (32 * g + i)) - 2097152) -/ ring_nf

lemma ys_eq {x : ℕ → ℕ → ℕ} {q j n} (hx : ∀ j i, x j i < 2 ^ 31) (h0 : ∀ i, x n i = 2097152) (hq : q < 64 * o_NP) (hj : j ∈ range (n + 1)) :
    o_apply.ys (o_planes.kap t) (o_planes.own t) (o_planes.ts t) x t (n + 1) q j =
    ∑ p ∈ range (o_NP * 64), 2 ^ o_kap (2 * t + 1) q * o_step t 0 * entry rnd t 0 q p * (x j p - 2097152) := by
  trans ∑ c ∈ range 6, 2 ^ o_kap (2 * t + 1) q * o_step t c * ∑ p ∈ range (o_NP * 64), entry dig t c q p * (x j p - 2097152)
  --> ⊢ … = ∑ c ∈ range 6, 2 ^ o_kap (2 * t + 1) q * o_step t c * ∑ p ∈ range (o_NP * 64), entry dig t c q p * (↑(x j p) - 2097152)
  · refine sum_congr rfl fun c hc => ?_
    --> c : ℕ;  hc : c ∈ range 6
    --> ⊢ o_apply.ys.f (o_planes.kap t) (o_planes.own t) (o_planes.ts t) x t (n + 1) q j c (6 * (q / 32) + c) = …
    rw [← plane_eq f hx h0 hq hj (mem_range.1 hc) rfl, o_apply.ys.f, (kap_eq ..).2]
    --> ⊢ (if o_count t (6 * (q / 32) + c) = 0 then 0 else o_unit (o_cutoff t + o_kap (2 * t + 1) q + 25 * c) * o_apply.plane (o_planes.own t) (o_planes.ts t) x t (n + 1) (6 * (q / 32) + c) (q % 32) j) = … * o_apply.plane (o_planes.own t) (o_planes.ts t) x t (n + 1) (6 * (q / 32) + c) (q % 32) j
    split_ifs with h; simp [o_apply.plane, o_apply.corr, o_apply.dot, h]; unfold o_unit o_step; /-> h : ¬o_count t (6 * (q / 32) + c) = 0  ⊢ 2 ^ … / 2 ^ 140 * … = 2 ^ o_kap (2 * t + 1) q * (2 ^ (o_cutoff t + 25 * c) / 2 ^ 140) * … -/ ring
  --> ⊢ ∑ c ∈ range 6, 2 ^ o_kap (2 * t + 1) q * o_step t c * ∑ p ∈ range (o_NP * 64), entry dig t c q p * (↑(x j p) - 2097152) = …
  simp only [mul_sum, ← mul_assoc]; rw [sum_comm]; simp only [← sum_mul]; congr! 2 with i
  --> i : ℕ;  a✝ : i ∈ range (o_NP * 64)
  --> ⊢ ∑ i_1 ∈ range 6, 2 ^ o_kap (2 * t + 1) q * o_step t i_1 * entry dig t i_1 q i = … * entry rnd t 0 q i
  have := sum_range_sub' (fun c => 2 ^ o_kap (2 * t + 1) q * o_step t c * entry rnd t c q i) 6
  --> this : ∑ i_1 ∈ range 6, (2 ^ o_kap (2 * t + 1) q * o_step t i_1 * entry rnd t i_1 q i - 2 ^ o_kap (2 * t + 1) q * o_step t (i_1 + 1) * entry rnd t (i_1 + 1) q i) = 2 ^ o_kap (2 * t + 1) q * o_step t 0 * entry rnd t 0 q i - 2 ^ o_kap (2 * t + 1) q * o_step t 6 * entry rnd t 6 q i
  rw [entry.eq_1 rnd t 6, rnd_zero (.inl (by rw [o_mag0_eq]; omega)), Int.cast_zero, mul_zero, sub_zero] at this
  --> this : ∑ i_1 ∈ range 6, (2 ^ o_kap (2 * t + 1) q * o_step t i_1 * entry rnd t i_1 q i - 2 ^ o_kap (2 * t + 1) q * o_step t (i_1 + 1) * entry rnd t (i_1 + 1) q i) = 2 ^ o_kap (2 * t + 1) q * o_step t 0 * entry rnd t 0 q i
  refine (sum_congr rfl fun c _ => ?_).trans this
  --> c : ℕ;  x✝ : c ∈ range 6
  --> ⊢ 2 ^ o_kap (2 * t + 1) q * o_step t c * entry dig t c q i = 2 ^ o_kap (2 * t + 1) q * o_step t c * entry rnd t c q i - 2 ^ o_kap (2 * t + 1) q * o_step t (c + 1) * entry rnd t (c + 1) q i
  simp only [entry, dig, o_step, Nat.mul_add_one, ← add_assoc]; push_cast; ring

section
include ht

def listed {l r} (a : l < o_D) (b : r < o_D) := ((f.listed.2.2.2 t ht).2.2 l (a.trans_le f.listed.2.1)).2.resolve_left a.not_ge r b
lemma z_le (e j g s) : o_test.coin t e j g s ≤ 512 := by
  have := (f.listed.2.2.2 t ht).1
  --> this : o_coins t ≤ 256
  unfold o_test.coin; /-> ⊢ (if s < 2 * o_wm t g then 256 - o_coins t + if g = 0 then p_z (part e j) (o_coins t) s else if g = 1 then p_z (part (part e j) 0) (o_coins t) s else p_z (part (part (part e j) 0) 0) (o_coins t) s else 256) ≤ 512 -/ split_ifs <;> (try grw [Pr.z_le]) <;> omega
omit f ht in lemma two_le (e) : o_two (3 - e) ≤ 8 := Nat.pow_le_pow_right two_pos (Nat.sub_le 3 e)
lemma one_le (e j i l r) : o_test.one t e j i l r ≤ (512 * 512 + 512 * 512) * 8 + 131072 * 8 := by
  unfold o_test.one o_times; split_ifs; swap; /-> h✝ : ¬(j < o_probes t ∧ l < o_D ∧ r < o_D ∧ o_at2 l r = i)  ⊢ 1048576 ≤ (512 * 512 + 512 * 512) * 8 + 131072 * 8 -/ norm_num
  --> h✝ : j < o_probes t ∧ l < o_D ∧ r < o_D ∧ o_at2 l r = i
  --> ⊢ (o_test.coin t e j 0 l * o_test.coin t e j 2 r + (512 - o_test.coin t e j 0 l) * (512 - o_test.coin t e j 2 r)) * o_two (3 - (o_k t 0 l + o_k t 2 r - o_test.kk t (2 * i))) + 131072 * (8 - o_two (3 - (o_k t 0 l + o_k t 2 r - o_test.kk t (2 * i)))) ≤ …
  gcongr <;> first | omega | apply two_le | apply z_le f ht
lemma one_eq {j} (hj : j < o_probes t) (e p l r) : (o_test.one t e j p l r : ℝ) =
    1048576 + if l < o_D ∧ r < o_D ∧ o_at2 l r = p then 16 * 2 ^ o_kap (2 * t) p * o_test.probe.zw t e j 0 l * o_test.probe.zw t e j 2 r else 0 := by
  simp only [o_test.one, hj, true_and]; split_ifs with h; swap; /-> h : ¬(l < o_D ∧ r < o_D ∧ o_at2 l r = p)  ⊢ ↑1048576 = 1048576 + 0 -/ simp
  --> h : l < o_D ∧ r < o_D ∧ o_at2 l r = p
  --> ⊢ ↑(o_times (o_test.coin t e j 0 l) (o_test.coin t e j 2 r) (o_k t 0 l + o_k t 2 r - o_test.kk t (2 * p))) = 1048576 + …
  obtain ⟨-, -, a, b, -⟩ := h.2.2 ▸ listed f ht h.1 h.2.1
  --> a : o_kap (2 * t) p ≤ o_k t 0 l + o_k t 2 r;  b : o_k t 0 l + o_k t 2 r ≤ o_kap (2 * t) p + 3
  push_cast [o_times, zw_eq, z_le f ht, two_le, o_test.kk, kap_eq]
  --> ⊢ (↑(o_test.coin t e j 0 l) * ↑(o_test.coin t e j 2 r) + (512 - ↑(o_test.coin t e j 0 l)) * (512 - ↑(o_test.coin t e j 2 r))) * ↑(o_two (3 - (o_k t 0 l + o_k t 2 r - o_kap (2 * t) p))) + 131072 * (8 - ↑(o_two (3 - (o_k t 0 l + o_k t 2 r - o_kap (2 * t) p)))) = 1048576 + 16 * 2 ^ o_kap (2 * t) p * ((↑(o_test.coin t e j 0 l) - 256) / 2 ^ o_k t 0 l) * ((↑(o_test.coin t e j 2 r) - 256) / 2 ^ o_k t 2 r)
  rw [show 3 - _ = o_kap (2 * t) p + 3 - (o_k t 0 l + o_k t 2 r) by omega]; push_cast [o_two, pow_sub₀ (2 : ℝ) two_ne_zero b]; /-> ⊢ … * (2 ^ (o_kap (2 * t) p + 3) * (2 ^ (o_k t 0 l + o_k t 2 r))⁻¹) + 131072 * (8 - 2 ^ (o_kap (2 * t) p + 3) * (2 ^ (o_k t 0 l + o_k t 2 r))⁻¹) = … -/ ring
lemma two_eq {j} (hj : j < o_probes t) (e p) : (o_test.two t e j p - 2097152 : ℝ) =
    ∑ l ∈ range o_D, ∑ r ∈ range o_D, if o_at2 l r = p then 16 * 2 ^ o_kap (2 * t) p * o_test.probe.zw t e j 0 l * o_test.probe.zw t e j 2 r else 0 := by
  rw [sum_fiber (b := o_leg p 0) (c := o_leg p 1) (t := p) (P := o_at2) fun _ a _ b h => h ▸ (listed f ht a b).2.2.2.2]
  push_cast [o_test.two, one_eq f ht hj]; split_ifs <;> ring

lemma ys_where {u d j} (e) (hu : u < o_D) (hd : d < o_D) (hj : j ∈ range (o_probes t)) :
    o_test.yy t e (o_at2 u d) j = 8 * ∑ l ∈ range o_N, ∑ r ∈ range o_N, R t l u r d * o_test.probe.zw t e j 0 l * o_test.probe.zw t e j 2 r := by
  refine (ys_eq f (fun j i => ?_) (fun i => by simp [o_test.two, o_test.one]) (listed f ht hu hd).1 (range_mono (Nat.le_succ _) hj)).trans ?_
  --> hj : j✝ ∈ range (o_probes t);  i : ℕ  ⊢ o_test.two t e j i < 2 ^ 31
  · simp only [o_test.two]; /-> ⊢ (o_test.one t e j i (o_leg i 0) (o_leg i 1) + if o_leg i 0 = o_leg i 1 then 1048576 else o_test.one t e j i (o_leg i 1) (o_leg i 0)) < 2 ^ 31 -/ split_ifs <;> (repeat grw [one_le f ht]) <;> norm_num
  --> ⊢ ∑ p ∈ range (o_NP * 64), 2 ^ o_kap (2 * t + 1) (o_at2 u d) * o_step t 0 * entry rnd t 0 (o_at2 u d) p * (↑(o_test.two t e j p) - 2097152) = …
  simp only [two_eq f ht (mem_range.1 hj), mul_sum, sum_comm (s := range (o_NP * 64))]
  --> ⊢ (∑ x ∈ range o_D, ∑ y ∈ range o_D, ∑ x_1 ∈ range (o_NP * 64), … * entry rnd t 0 (o_at2 u d) x_1 * if o_at2 x y = x_1 then 16 * 2 ^ o_kap (2 * t) x_1 * o_test.probe.zw t e j 0 x * o_test.probe.zw t e j 2 y else 0) = ∑ x ∈ range o_N, ∑ i ∈ range o_N, 8 * (R t x u i d * o_test.probe.zw t e j 0 x * o_test.probe.zw t e j 2 i)
  refine (sum_shrink f.listed.2.1 (fun _ h => by simp [R_out, h]) fun l hl => sum_shrink f.listed.2.1 (fun _ h => by simp [R_out, h]) fun r hr => ?_).symm
  --> l : ℕ;  hl : l < o_D;  r : ℕ;  hr : r < o_D
  --> ⊢ 8 * (R t l u r d * o_test.probe.zw t e j 0 l * o_test.probe.zw t e j 2 r) = ∑ x ∈ range (o_NP * 64), … * entry rnd t 0 (o_at2 u d) x * if o_at2 l r = x then 16 * 2 ^ o_kap (2 * t) x * o_test.probe.zw t e j 0 l * o_test.probe.zw t e j 2 r else 0
  simp only [mul_ite, mul_zero, sum_ite_eq, mem_range, mul_comm o_NP, (listed f ht hl hr).1]
  --> ⊢ … = if True then … * entry rnd t 0 (o_at2 u d) (o_at2 l r) * (16 * 2 ^ o_kap (2 * t) (o_at2 l r) * o_test.probe.zw t e j 0 l * o_test.probe.zw t e j 2 r) else 0
  simp [R, entry, I_eq, o_at2, pairs_eq, hl, hu, hr, hd]; ring

lemma zw_coin (e j g s) : o_test.probe.zw t e j g s = o_w t g s *
    (p_z (if g = 0 then part e j else if g = 1 then part (part e j) 0 else part (part (part e j) 0) 0) (o_coins t) s - o_coins t) := by
  unfold o_test.probe.zw o_test.coin o_w; /-> ⊢ ↑(if s < 2 * o_wm t g then 1 else 0) / 2 ^ o_k t g s * (↑(if s < 2 * o_wm t g then 256 - o_coins t + if g = 0 then p_z (part e j) (o_coins t) s else if g = 1 then p_z (part (part e j) 0) (o_coins t) s else p_z (part (part (part e j) 0) 0) (o_coins t) s else 256) - 256) = ↑(if s < 2 * o_wm t g then 1 else 0) / 2 ^ o_k t g s * … -/ split_ifs <;> push_cast [(f.listed.2.2.2 t ht).1] <;> ring
lemma probe_eq (e) {j} (hj : j ∈ range (o_probes t)) : o_test.probe t e j = ∑ d ∈ range o_N, (Pr.dot (part (part (part e j) 0) 0) (o_coins t) o_N fun r =>
    Pr.dot (part (part e j) 0) (o_coins t) o_N fun u => Pr.dot (part e j) (o_coins t) o_N fun l => res t l u r d) ^ 2 := by
  have le : 2 * o_wm t 3 ≤ o_N := Nat.mul_le_mul_left 2 (f.listed.2.2.2 t ht).2.1
  refine (sum_shrink le (fun d h => by simp [Pr.dot, res, w4, o_w, h.not_gt]) fun d hd => ?_).symm
  --> d : ℕ;  hd : d < 2 * o_wm t 3
  --> ⊢ … = (o_w t 3 d * (o_test.probe.out t e j (d % 2) (d / 2) - if d < o_D then (∑ u ∈ range o_D, o_test.yy t e (o_at2 u d) j * o_test.probe.zw t e j 1 u) / 8 else 0)) ^ 2
  refine congrArg (· ^ 2) ?_
  --> ⊢ … = o_w t 3 d * …
  have a : o_test.probe.out t e j (d % 2) (d / 2) = _ := probe f.of_otab.of_oraw.of_legs (fun g _ s h => by simp [o_test.probe.zw, o_w, h.not_gt]) (hd.trans_le le)
  --> a : o_test.probe.out t e j (d % 2) (d / 2) = ∑ r ∈ range o_N, (∑ u ∈ range o_N, (∑ l ∈ range o_N, O l u r d * o_test.probe.zw t e j 0 l) * o_test.probe.zw t e j 1 u) * o_test.probe.zw t e j 2 r
  have b : (if d < o_D then (∑ u ∈ range o_D, o_test.yy t e (o_at2 u d) j * o_test.probe.zw t e j 1 u) / 8 else 0) =
      ∑ u ∈ range o_N, (∑ l ∈ range o_N, ∑ r ∈ range o_N, R t l u r d * o_test.probe.zw t e j 0 l * o_test.probe.zw t e j 2 r) * o_test.probe.zw t e j 1 u := by
    split_ifs with h
    --> h : d < o_D
    --> ⊢ (∑ u ∈ range o_D, o_test.yy t e (o_at2 u d) j * o_test.probe.zw t e j 1 u) / 8 = ∑ u ∈ range o_N, (∑ l ∈ range o_N, ∑ r ∈ range o_N, R t l u r d * o_test.probe.zw t e j 0 l * o_test.probe.zw t e j 2 r) * o_test.probe.zw t e j 1 u
    · rw [sum_div]; /-> ⊢ ∑ i ∈ range o_D, o_test.yy t e (o_at2 i d) j * o_test.probe.zw t e j 1 i / 8 = … -/ exact (sum_shrink f.listed.2.1 (fun u h => by simp [R_out, h]) fun u hu => by rw [ys_where f ht e hu h hj]; ring).symm
    --> h : ¬d < o_D
    --> ⊢ 0 = ∑ u ∈ range o_N, (∑ l ∈ range o_N, ∑ r ∈ range o_N, R t l u r d * o_test.probe.zw t e j 0 l * o_test.probe.zw t e j 2 r) * o_test.probe.zw t e j 1 u
    · simp [R_out, not_lt.1 h]
  simp only [a, b, Pr.dot, sum_mul]
  conv_rhs => rhs; rhs; rw [sum_comm_cycle]
  simp only [← sum_sub_distrib, mul_sum]
  iterate 3 refine sum_congr rfl fun _ _ => ?_
  --> x✝⁴ : x✝⁵ ∈ range o_N;  x✝² : x✝³ ∈ range o_N;  x✝ : x✝¹ ∈ range o_N  ⊢ (long)
  simp only [res, w4, zw_coin f ht, ↓reduceIte, Nat.reduceEqDiff, one_ne_zero]; ring

lemma R_near {l u r d} (hl : l < o_D) (hu : u < o_D) (hr : r < o_D) (hd : d < o_D) : (w4 (o_w t) l u r d * (R t l u r d - T l u r d)) ^ 2 ≤ o_step t 0 ^ 2 := by
  have x := (listed f ht hu hd).2.1; have y := (listed f ht hl hr).2.2.1
  --> x : o_kap (2 * t + 1) (o_at2 u d) ≤ o_k t 1 u + o_k t 3 d
  --> y : o_kap (2 * t) (o_at2 l r) ≤ o_k t 0 l + o_k t 2 r
  unfold R; generalize o_kap _ (o_at2 u d) = a, o_kap _ (o_at2 l r) = b at *
  --> a b : ℕ;  x : a ≤ o_k t 1 u + o_k t 3 d;  y : b ≤ o_k t 0 l + o_k t 2 r
  --> ⊢ (w4 (o_w t) l u r d * (2 ^ (a + b + 1) * o_step t 0 * ↑(rnd (I l u r d) (o_cutoff t + a + b)) - T l u r d)) ^ 2 ≤ o_step t 0 ^ 2
  have w (g s) : o_w t g s * 2 ^ o_k t g s ≤ 1 := by unfold o_w; /-> ⊢ ↑(if s < 2 * o_wm t g then 1 else 0) / 2 ^ o_k t g s * 2 ^ o_k t g s ≤ 1 -/ split_ifs <;> simp
  have m {x} (h : x ≤ 1) (g s) := mul_le_one₀ h (by unfold o_w; positivity) (w g s)
  --> m : ∀ {x : ℝ}, x ≤ 1 → ∀ (g s : ℕ), x * (o_w t g s * 2 ^ o_k t g s) ≤ 1
  have p : w4 (o_w t) l u r d * (2 ^ a * 2 ^ b) ≤ 1 := by
    have : 0 ≤ w4 (o_w t) l u r d := by unfold w4 o_w; /-> ⊢ 0 ≤ ↑(if l < 2 * o_wm t 0 then 1 else 0) / 2 ^ o_k t 0 l * (↑(if u < 2 * o_wm t 1 then 1 else 0) / 2 ^ o_k t 1 u) * (↑(if r < 2 * o_wm t 2 then 1 else 0) / 2 ^ o_k t 2 r) * (↑(if d < 2 * o_wm t 3 then 1 else 0) / 2 ^ o_k t 3 d) -/ positivity
    have := one_le_two (α := ℝ)
    --> this : 1 ≤ 2
    grw [x, y]; /-> ⊢ w4 (o_w t) l u r d * (2 ^ (o_k t 1 u + o_k t 3 d) * 2 ^ (o_k t 0 l + o_k t 2 r)) ≤ 1 -/ exact (m (m (m (w 0 l) 1 u) 2 r) 3 d).trans_eq' (by unfold w4; /-> ⊢ o_w t 0 l * 2 ^ o_k t 0 l * (o_w t 1 u * 2 ^ o_k t 1 u) * (o_w t 2 r * 2 ^ o_k t 2 r) * (o_w t 3 d * 2 ^ o_k t 3 d) = o_w t 0 l * o_w t 1 u * o_w t 2 r * o_w t 3 d * … -/ ring)
  have e := (sq_le_one_iff_abs_le_one _).2 (rnd_near (I l u r d) (o_cutoff t + a + b))
  --> e : (2 * ↑(rnd (I l u r d) (o_cutoff t + a + b)) - ↑(I l u r d) / 2 ^ (o_cutoff t + a + b)) ^ 2 ≤ 1
  refine le_of_eq_of_le ?_ (mul_le_of_le_one_left (sq_nonneg _) (mul_le_one₀ (pow_le_one₀ (n := 2) (by unfold w4 o_w; positivity) p) (sq_nonneg _) e))
  --> ⊢ … = (w4 (o_w t) l u r d * (2 ^ a * 2 ^ b)) ^ 2 * (2 * ↑(rnd (I l u r d) (o_cutoff t + a + b)) - ↑(I l u r d) / 2 ^ (o_cutoff t + a + b)) ^ 2 * o_step t 0 ^ 2
  simp only [← mul_pow, T_eq, o_step, pow_add, mul_zero, add_zero]
  --> ⊢ (w4 (o_w t) l u r d * (2 ^ a * 2 ^ b * 2 ^ 1 * (2 ^ o_cutoff t / 2 ^ 140) * … - ↑(I l u r d) / 2 ^ 140)) ^ 2 = (w4 (o_w t) l u r d * (2 ^ a * 2 ^ b) * (… - ↑(I l u r d) / (2 ^ o_cutoff t * 2 ^ a * 2 ^ b)) * (2 ^ o_cutoff t / 2 ^ 140)) ^ 2
  congr 1; /-> ⊢ w4 (o_w t) l u r d * … = … * (2 ^ o_cutoff t / 2 ^ 140) -/ field_simp

lemma res_le : S4 o_N (res t · · · · ^ 2) ≤ o_room t := by
  have D := ((Pr.design1 (o_coins t) o_N).node (o_coins t) o_N 1).node (o_coins t) o_N 1
  --> D : Pr.Design (range o_N ×ˢ range o_N ×ˢ range o_N) (fun A e => ∑ j ∈ range 1, ∑ j_1 ∈ range 1, (Pr.dot (part (part e j) j_1) (o_coins t) o_N fun i => Pr.dot (part e j) (o_coins t) o_N fun a => (fun i => Pr.dot e (o_coins t) o_N fun a => A (a, i)) (a, i)) ^ 2) (Pr.mix (o_coins t) fun x => Pr.mix (o_coins t) (fun x => Pr.mix (o_coins t) (fun y => Real.exp (-y)) x ^ 1) x ^ 1)
  have a := (Pr.Dom.sum (range o_N) fun d => D.dom fun p => res t p.1 p.2.1 p.2.2 d).rep D.cm (o_probes t)
  obtain ⟨e, p, h : o_gain (o_probes t) (o_coins t) * _ ≤ _⟩ := Pr.Dom.test (Φ := p_phi 3 (o_probes t) (o_coins t) 1 (o_coins t) 1 (o_coins t) 0 0) f.test
    (by simp only [Pr.phi_succ, Pr.phi_zero]; exact a) (Real.exp_pos (7.1 + 64.5 / o_probes t - .log (o_probes t * o_coins t ^ 3 : ℕ)))
  --> e : Draw;  p : ∀ t < o_tests, 0 ≤ o_room t ∧ o_test t e < o_gain (o_probes t) (o_coins t) * o_room t
  simp only [sum_product, sum_range_one] at h
  --> h : o_gain (o_probes t) (o_coins t) * ∑ x ∈ range o_N, ∑ x_1 ∈ range o_N, ∑ x_2 ∈ range o_N, ∑ x_3 ∈ range o_N, res t x_1 x_2 x_3 x ^ 2 ≤ ∑ x ∈ range (o_probes t), ∑ x_1 ∈ range o_N, (Pr.dot (part (part (part e x) 0) 0) (o_coins t) o_N fun i => Pr.dot (part (part e x) 0) (o_coins t) o_N fun a => Pr.dot (part e x) (o_coins t) o_N fun a_1 => res t a_1 a i x_1) ^ 2
  rw [← sum_congr rfl fun j => probe_eq f ht e, ← o_test_eq, sum_comm] at h
  --> h : o_gain (o_probes t) (o_coins t) * ∑ y ∈ range o_N, ∑ x ∈ range o_N, ∑ x_1 ∈ range o_N, ∑ x_2 ∈ range o_N, res t y x_1 x_2 x ^ 2 ≤ o_test t e
  refine le_of_eq_of_le (sum_congr rfl fun _ _ => sum_comm_cycle) (Pr.le_of_test h (p t ht).2 ?_ (p t ht).1)
  --> ⊢ 0 ≤ o_test t e
  rw [o_test_eq]; /-> ⊢ 0 ≤ ∑ j ∈ range (o_probes t), o_test.probe t e j -/ exact sum_nonneg fun _ _ => sum_nonneg fun _ _ => sq_nonneg _
lemma test_le : (S4 o_N fun l u r d => (w4 (o_w t) l u r d * (O l u r d - T l u r d)) ^ 2) ≤ o_err t ^ 2 := by
  refine (S4_split (c := 16) (by simp) (G := res t) (H := fun l u r d => w4 (o_w t) l u r d * (R t l u r d - T l u r d)) fun l u r d => by rw [res, ← mul_add, sub_add_sub_cancel]).trans ?_
  --> ⊢ (((1 + 16) / 16 * S4 o_N fun x1 x2 x3 x4 => res t x1 x2 x3 x4 ^ 2) + (1 + 16) * S4 o_N fun x1 x2 x3 x4 => (w4 (o_w t) x1 x2 x3 x4 * (R t x1 x2 x3 x4 - T x1 x2 x3 x4)) ^ 2) ≤ o_err t ^ 2
  grw [res_le f ht, S4_shrink f.listed.2.1 fun l u r d h => by simp [R_out h, T_out h], S4_mono fun _ l _ u _ r _ d => R_near f ht l u r d]
  --> ⊢ ((1 + 16) / 16 * o_room t + (1 + 16) * S4 o_D fun x x_1 x_2 x_3 => o_step t 0 ^ 2) ≤ o_err t ^ 2
  simp only [S4, sum_const, card_range, nsmul_eq_mul, o_room]; /-> ⊢ (1 + 16) / 16 * (o_err t ^ 2 * 16 / 17 - 16 * ↑o_D ^ 4 * o_step t 0 ^ 2) + (1 + 16) * (↑o_D * (↑o_D * (↑o_D * (↑o_D * o_step t 0 ^ 2)))) ≤ o_err t ^ 2 -/ linarith

end

theorem near : Near o_N O := ⟨f.listed.2.1, fun _ => test_le f⟩

lemma plain {t n} (h : t < 4) (le : n ≤ o_N) (w : ∀ g < 4, ∀ s < n, o_w t g s = 1) : (S4 n fun l u r d => (O l u r d - T l u r d) ^ 2) ≤ o_err t ^ 2 := by
  refine le_trans (b := S4 n fun l u r d => (w4 (o_w t) l u r d * (O l u r d - T l u r d)) ^ 2) ?_ (le_trans ?_ (test_le f (h.trans_le f.listed.2.2.1)))
  --> ⊢ … ≤ S4 n fun l u r d => (w4 (o_w t) l u r d * (O l u r d - T l u r d)) ^ 2
  · exact S4_mono fun l hl u hu r hr d hd => by simp [w4, *]
  --> ⊢ (S4 n fun l u r d => (w4 (o_w t) l u r d * (O l u r d - T l u r d)) ^ 2) ≤ S4 o_N fun l u r d => (w4 (o_w t) l u r d * (O l u r d - T l u r d)) ^ 2
  · iterate 4 refine (sum_le_sum fun _ _ => ?_).trans (sum_le_sum_of_subset_of_nonneg (range_mono le) fun _ _ _ => by positivity)
    --> x✝⁶ : x✝⁷ ∈ range n;  x✝⁴ : x✝⁵ ∈ range n;  x✝² : x✝³ ∈ range n;  x✝ : x✝¹ ∈ range n
    --> ⊢ (fun l u r d => …) x✝⁷ x✝⁵ x✝³ x✝¹ ≤ (fun l u r d => …) x✝⁷ x✝⁵ x✝³ x✝¹
    rfl

omit f in lemma T_word (l u r d) : (o_T 0 l u r d - 2 ^ 47) / 2 ^ 44 ≤ T l u r d ∧ T l u r d ≤ (o_T 0 l u r d + 1 - 2 ^ 47) / 2 ^ 44 := by
  have a (w : ℕ) : (o_T w l u r d + 1 : ℝ) ≤ 2 ^ 48 := by exact_mod_cast word_lt w l u r d
  have b (w : ℕ) := Nat.cast_nonneg (α := ℝ) (o_T w l u r d)
  --> b : ∀ (w : ℕ), 0 ≤ ↑(o_T w l u r d)
  unfold T wide; /-> ⊢ … ≤ (↑(o_T 0 l u r d) * 2 ^ 96 + ↑(o_T 1 l u r d) * 2 ^ 48 + ↑(o_T 2 l u r d) - 2 ^ 143) / 2 ^ 140 ∧ (↑(o_T 0 l u r d) * 2 ^ 96 + ↑(o_T 1 l u r d) * 2 ^ 48 + ↑(o_T 2 l u r d) - 2 ^ 143) / 2 ^ 140 ≤ … -/ constructor <;> linarith [a 1, a 2, b 1, b 2]
omit f in lemma T_above (l u r d) : |T l u r d| ≤ o_above (o_T 0 l u r d) / 2 ^ 32 := by
  have a := T_word l u r d
  --> a : (↑(o_T 0 l u r d) - 2 ^ 47) / 2 ^ 44 ≤ T l u r d ∧ T l u r d ≤ (↑(o_T 0 l u r d) + 1 - 2 ^ 47) / 2 ^ 44
  generalize o_T 0 l u r d = x at *
  --> x : ℕ;  a : (↑x - 2 ^ 47) / 2 ^ 44 ≤ T l u r d ∧ T l u r d ≤ (↑x + 1 - 2 ^ 47) / 2 ^ 44
  --> ⊢ |T l u r d| ≤ ↑(o_above x) / 2 ^ 32
  have b : x + 1 ≤ 2 ^ 47 + 4096 * o_above x ∧ 2 ^ 47 ≤ x + 4096 * o_above x := by unfold o_above; /-> ⊢ x + 1 ≤ 2 ^ 47 + 4096 * ((x - 140737488355328 + (140737488355328 - x)) / 4096 + 1) ∧ 2 ^ 47 ≤ x + 4096 * ((x - 140737488355328 + (140737488355328 - x)) / 4096 + 1) -/ omega
  rify at b; /-> b : ↑x + 1 ≤ 2 ^ 47 + 4096 * ↑(o_above x) ∧ 2 ^ 47 ≤ ↑x + 4096 * ↑(o_above x) -/ exact abs_le.2 ⟨by linarith, by linarith⟩
omit f in lemma S4_flat (n F) : S4 n F = ∑ i ∈ range (n ^ 4), F (i / n / n / n) (i / n / n % n) (i / n % n) (i % n) := by
  simp +contextual only [S4, show n ^ 4 = n * n * n * n by ring, sum_grid, grid_div, grid_mod]
omit f in lemma tile_le {l} (h : o_Dlo / 8 ≤ l) (u r d) : (S4 8 fun a b c e => T (l * 8 + a) (u * 8 + b) (r * 8 + c) (d * 8 + e) ^ 2) ≤ o_tile l u r d / 2 ^ 64 := by
  rw [o_tile, if_neg h.not_gt]; split_ifs <;> push_cast
  --> h✝ : o_mag l u r d ≤ 114  ⊢ … ≤ 4096 * (2 ^ (o_mag l u r d - 109)) ^ 2 / 2 ^ 64
  · refine (S4_mono (G := fun _ _ _ _ => (2 ^ (o_mag l u r d - 109 + 109) / 2 ^ 141) ^ 2) fun a ha b hb c hc e he => ?_).trans ?_
    --> a : ℕ;  ha : a < 8;  b : ℕ;  hb : b < 8;  c : ℕ;  hc : c < 8;  e : ℕ;  he : e < 8
    --> ⊢ T (l * 8 + a) (u * 8 + b) (r * 8 + c) (d * 8 + e) ^ 2 ≤ (2 ^ (o_mag l u r d - 109 + 109) / 2 ^ 141) ^ 2
    · rw [← mem_range] at *
      --> ha : a ∈ range 8;  hb : b ∈ range 8;  hc : c ∈ range 8;  he : e ∈ range 8
      grw [← sq_abs, T_le, grid_div ha, grid_div hb, grid_div hc, grid_div he]; gcongr; simp; /-> ⊢ o_mag l u r d ≤ o_mag l u r d - 109 + 109 -/ omega
    --> ⊢ (S4 8 fun x x_1 x_2 x_3 => (2 ^ (o_mag l u r d - 109 + 109) / 2 ^ 141) ^ 2) ≤ …
    · simp only [S4, sum_const, card_range, nsmul_eq_mul]; /-> ⊢ ↑8 * (↑8 * (↑8 * (↑8 * …))) ≤ … -/ exact le_of_eq (by ring)
  --> h✝ : ¬o_mag l u r d ≤ 114
  --> ⊢ … ≤ (∑ x ∈ range 4096, ↑(o_above (o_T 0 (l * 8 + x / 8 / 8 / 8) (u * 8 + x / 8 / 8 % 8) (r * 8 + x / 8 % 8) (d * 8 + x % 8))) ^ 2) / 2 ^ 64
  · rw [sum_div, S4_flat, show 8 ^ 4 = 4096 by rfl]
    --> ⊢ ∑ i ∈ range 4096, T (l * 8 + i / 8 / 8 / 8) (u * 8 + i / 8 / 8 % 8) (r * 8 + i / 8 % 8) (d * 8 + i % 8) ^ 2 ≤ ∑ i ∈ range 4096, ↑(o_above (o_T 0 (l * 8 + i / 8 / 8 / 8) (u * 8 + i / 8 / 8 % 8) (r * 8 + i / 8 % 8) (d * 8 + i % 8))) ^ 2 / 2 ^ 64
    refine sum_le_sum fun _ _ => ?_
    --> x✝ : x✝¹ ∈ range 4096
    --> ⊢ T (l * 8 + x✝¹ / 8 / 8 / 8) (u * 8 + x✝¹ / 8 / 8 % 8) (r * 8 + x✝¹ / 8 % 8) (d * 8 + x✝¹ % 8) ^ 2 ≤ ↑(o_above (o_T 0 (l * 8 + x✝¹ / 8 / 8 / 8) (u * 8 + x✝¹ / 8 / 8 % 8) (r * 8 + x✝¹ / 8 % 8) (d * 8 + x✝¹ % 8))) ^ 2 / 2 ^ 64
    grw [← sq_abs, T_above]; /-> ⊢ (… / 2 ^ 32) ^ 2 ≤ ↑(o_above (o_T 0 (l * 8 + x✝¹ / 8 / 8 / 8) (u * 8 + x✝¹ / 8 / 8 % 8) (r * 8 + x✝¹ / 8 % 8) (d * 8 + x✝¹ % 8))) ^ 2 / 2 ^ 64 -/ linarith
lemma mass_le : (S4 o_N fun l u r d => (if o_Dlo / 8 ≤ l / 8 then T l u r d else 0) ^ 2) ≤ o_mass / 2 ^ 64 := by
  rw [S4_shrink f.listed.2.1 fun l u r d h => by simp [T_out h]]
  --> ⊢ (S4 o_D fun l u r d => (if o_Dlo / 8 ≤ l / 8 then T l u r d else 0) ^ 2) ≤ ↑o_mass / 2 ^ 64
  simp only [S4, o_D, min_eq_left f.of_otab.cells, mul_comm 8, sum_grid, sum_comm (s := range 8) (t := range o_C), o_mass, Nat.cast_sum, sum_div, ← S4_flat o_C (o_tile · · · · / 2 ^ 64)]
  --> ⊢ ∑ x ∈ range o_C, ∑ x_1 ∈ range o_C, ∑ x_2 ∈ range o_C, ∑ y ∈ range o_C, ∑ x_3 ∈ range 8, ∑ x_4 ∈ range 8, ∑ x_5 ∈ range 8, ∑ k ∈ range 8, (if o_Dlo / 8 ≤ (x * 8 + x_3) / 8 then T (x * 8 + x_3) (x_1 * 8 + x_4) (x_2 * 8 + x_5) (y * 8 + k) else 0) ^ 2 ≤ ∑ x ∈ range o_C, ∑ x_1 ∈ range o_C, ∑ x_2 ∈ range o_C, ∑ x_3 ∈ range o_C, ↑(o_tile x x_1 x_2 x_3) / 2 ^ 64
  refine S4_mono fun l _ u _ r _ d _ => ?_
  --> l : ℕ;  x✝³ : l < o_C;  u : ℕ;  x✝² : u < o_C;  r : ℕ;  x✝¹ : r < o_C;  d : ℕ;  x✝ : d < o_C
  --> ⊢ ∑ x ∈ range 8, ∑ x_1 ∈ range 8, ∑ x_2 ∈ range 8, ∑ k ∈ range 8, (if o_Dlo / 8 ≤ (l * 8 + x) / 8 then T (l * 8 + x) (u * 8 + x_1) (r * 8 + x_2) (d * 8 + k) else 0) ^ 2 ≤ ↑(o_tile l u r d) / 2 ^ 64
  simp +contextual only [grid_div]
  --> ⊢ ∑ x ∈ range 8, ∑ x_1 ∈ range 8, ∑ x_2 ∈ range 8, ∑ x_3 ∈ range 8, (if o_Dlo / 8 ≤ l then T (l * 8 + x) (u * 8 + x_1) (r * 8 + x_2) (d * 8 + x_3) else 0) ^ 2 ≤ ↑(o_tile l u r d) / 2 ^ 64
  split_ifs with h; /-> h : o_Dlo / 8 ≤ l  ⊢ ∑ x ∈ range 8, ∑ x_1 ∈ range 8, ∑ x_2 ∈ range 8, ∑ x_3 ∈ range 8, … ^ 2 ≤ ↑(o_tile l u r d) / 2 ^ 64 -/ exacts [tile_le h .., by simp; /-> h : ¬o_Dlo / 8 ≤ l  ⊢ 0 ≤ ↑(o_tile l u r d) / 2 ^ 64 -/ positivity]

theorem hasO {n : Sp.Net} (hN : n.N = o_N) (hJ : n.J = J) (hO : n.O = O) : n.HasO := by
  have w (g) (hg : g < 4) (s) (h : s < o_N) := ((f.listed.2.2.2 g (hg.trans_le f.listed.2.2.1)).2.2 s h).1.resolve_left (by omega)
  --> w : ∀ g < 4, ∀ s < o_N, o_w 2 g s = 1 ∧ (o_Dlo ≤ s ∨ o_w 3 g s = 1)
  have le := f.listed.1.trans f.listed.2.1
  --> le : o_Dlo ≤ o_N
  refine ⟨hN ▸ f.listed.1.trans f.listed.2.1, fun _ _ => hJ ▸ rfl, fun l hl u hu r hr d hd => ?_, fun l _ u _ r _ d _ h => ?_, ?_⟩
  --> l : ℕ;  hl : l < o_Dlo;  u : ℕ;  hu : u < o_Dlo;  r : ℕ;  hr : r < o_Dlo;  d : ℕ;  hd : d < o_Dlo
  --> ⊢ |n.O l u r d - Sp.unfix (o_fix l u r d)| ≤ 1 / 2 ^ 36
  · have h := plain f (t := 3) (by simp) le fun g hg s h => (w g hg s (by omega)).2.resolve_left h.not_ge
    --> h : (S4 o_Dlo fun l u r d => (O l u r d - T l u r d) ^ 2) ≤ o_err 3 ^ 2
    have p := err_nonneg f.of_otab f.listed.2.2.1
    --> p : 0 ≤ o_err 3
    rw [← mem_range] at *
    --> hl : l ∈ range o_Dlo;  hu : u ∈ range o_Dlo;  hr : r ∈ range o_Dlo;  hd : d ∈ range o_Dlo
    have a := abs_le_of_sq_le_sq' (a := O l u r d - T l u r d) (le_trans (by
      --> ⊢ (O l u r d - T l u r d) ^ 2 ≤ S4 o_Dlo fun l u r d => (O l u r d - T l u r d) ^ 2
      simp only [S4, ← sum_product']
      --> ⊢ (O l u r d - T l u r d) ^ 2 ≤ ∑ x ∈ range o_Dlo ×ˢ range o_Dlo ×ˢ range o_Dlo ×ˢ range o_Dlo, (O x.1 x.2.1 x.2.2.1 x.2.2.2 - T x.1 x.2.1 x.2.2.1 x.2.2.2) ^ 2
      exact single_le_sum (f := fun x : ℕ × ℕ × ℕ × ℕ => (O x.1 x.2.1 x.2.2.1 x.2.2.2 - T x.1 x.2.1 x.2.2.1 x.2.2.2) ^ 2) (a := (l, u, r, d))
        (fun _ _ => sq_nonneg _) (by simp only [mem_product, hl, hu, hr, hd, and_self])) h) p
    --> a : -o_err 3 ≤ O l u r d - T l u r d ∧ O l u r d - T l u r d ≤ o_err 3
    have b := T_word l u r d
    --> b : (↑(o_T 0 l u r d) - 2 ^ 47) / 2 ^ 44 ≤ T l u r d ∧ T l u r d ≤ (↑(o_T 0 l u r d) + 1 - 2 ^ 47) / 2 ^ 44
    have c := f.tail.1
    --> c : o_err 3 * 137438953472 ≤ 1
    have e (x : ℕ) : 16 * (x / 16) ≤ x ∧ x + 1 ≤ 16 * (x / 16) + 16 := by omega
    specialize e (o_T 0 l u r d)
    --> e : 16 * (o_T 0 l u r d / 16) ≤ o_T 0 l u r d ∧ o_T 0 l u r d + 1 ≤ 16 * (o_T 0 l u r d / 16) + 16
    rw [hO, Sp.unfix, o_fix]; generalize o_T 0 l u r d / 16 = y at *
    --> y : ℕ;  e : 16 * y ≤ o_T 0 l u r d ∧ o_T 0 l u r d + 1 ≤ 16 * y + 16
    --> ⊢ |O l u r d - (↑(y + 61572651155456) - 2 ^ 46) / 2 ^ 40| ≤ 1 / 2 ^ 36
    rify at e; push_cast; /-> e : 16 * ↑y ≤ ↑(o_T 0 l u r d) ∧ ↑(o_T 0 l u r d) + 1 ≤ 16 * ↑y + 16  ⊢ |O l u r d - (↑y + 61572651155456 - 2 ^ 46) / 2 ^ 40| ≤ 1 / 2 ^ 36 -/ exact abs_le.2 ⟨by linarith, by linarith⟩
  --> l : ℕ;  x✝³ : l < o_Dlo;  u : ℕ;  x✝² : u < o_Dlo;  r : ℕ;  x✝¹ : r < o_Dlo;  d : ℕ;  x✝ : d < o_Dlo
  --> h : (l + u + r + d) % 2 = 1  ⊢ o_fix l u r d = 2 ^ 46
  · rw [o_fix, word_zero (.inl h)]; /-> ⊢ (if 0 = 0 then 140737488355328 else 0) / 16 + 61572651155456 = 2 ^ 46 -/ norm_num
  --> ⊢ (∑ l ∈ Ico o_Dlo n.N, n.sL fun u => n.sL fun r => n.sL fun d => n.O l u r d ^ 2) ≤ o_tail ^ 2
  · have a := S4_split (c := 16) (by simp) (n := o_N) (F := fun l u r d => if o_Dlo ≤ l then O l u r d ^ 2 else 0)
      (G := fun l u r d => if o_Dlo / 8 ≤ l / 8 then T l u r d else 0) (H := fun l u r d => O l u r d - T l u r d) fun l u r d => by
        --> l u r d : ℕ
        --> ⊢ (if o_Dlo ≤ l then O l u r d ^ 2 else 0) ≤ ((if o_Dlo / 8 ≤ l / 8 then T l u r d else 0) + (O l u r d - T l u r d)) ^ 2
        by_cases h : o_Dlo ≤ l <;> simp [h, Nat.div_le_div_right, sq_nonneg]
    --> a : (S4 o_N fun l u r d => if o_Dlo ≤ l then O l u r d ^ 2 else 0) ≤ ((1 + 16) / 16 * S4 o_N fun x1 x2 x3 x4 => (if o_Dlo / 8 ≤ x1 / 8 then T x1 x2 x3 x4 else 0) ^ 2) + (1 + 16) * S4 o_N fun x1 x2 x3 x4 => (O x1 x2 x3 x4 - T x1 x2 x3 x4) ^ 2
    grw [mass_le f, plain f (t := 2) (by simp) le_rfl fun g hg s h => (w g hg s h).1] at a
    --> a : … ≤ (1 + 16) / 16 * (↑o_mass / 2 ^ 64) + (1 + 16) * o_err 2 ^ 2
    refine le_of_eq_of_le ?_ (a.trans (by linarith [f.tail.2.2]))
    --> ⊢ … = S4 o_N fun l u r d => if o_Dlo ≤ l then O l u r d ^ 2 else 0
    simp only [S4, sum_ite_irrel, sum_const_zero, ← sum_filter, Sp.Net.sL, hN, hO]
    --> ⊢ ∑ l ∈ Ico o_Dlo o_N, ∑ s ∈ range o_N, ∑ s_1 ∈ range o_N, ∑ x ∈ range o_N, O l s s_1 x ^ 2 = ∑ l ∈ range o_N with o_Dlo ≤ l, ∑ s ∈ range o_N, ∑ s_1 ∈ range o_N, ∑ x ∈ range o_N, O l s s_1 x ^ 2
    congr 1; ext; /-> a✝ : ℕ  ⊢ a✝ ∈ Ico o_Dlo o_N ↔ a✝ ∈ {a ∈ range o_N | o_Dlo ≤ a} -/ simp [and_comm]

end
end Ot

end

section -- Th.Net



/-! The network of the data has the exact symmetry. -/
namespace Th
open Finset Numerics Ot

lemma sg_mod (n) : sg (n % 2) = (-1) ^ n := by
  rw [neg_one_pow_eq_pow_mod_two]; obtain h | h := n.mod_two_eq_zero_or_one <;> simp [h, sg]
lemma node_mirror {a} (h : a < l_n) : l_x (l_n - 1 - a) = -l_x a ∧ l_w (l_n - 1 - a) = l_w a := by
  simp only [l_x, l_w, Nat.sub_sub_self (Nat.le_sub_one_of_lt h)]; /-> ⊢ (l_read (l_n - 1 - a) 0 - l_read a 0) / 2 = -((l_read a 0 - l_read (l_n - 1 - a) 0) / 2) ∧ (l_read (l_n - 1 - a) 2 + l_read a 2) / 2 = (l_read a 2 + l_read (l_n - 1 - a) 2) / 2 -/ constructor <;> ring

lemma W_mirror {a} (h : a < l_n) {s} (hs : s < o_N) (x) : W s (l_n - 1 - a) (-x) = (-1) ^ s * W s a x := by
  have m (e) (he : e < l_n) (k) : feat (l_n - 1 - a) (-x) e k = (-1) ^ k * feat a x (l_n - 1 - e) k := by
    simp only [feat, o_c, o_env, o_pow, node_mirror h, neg_pow x]; /-> ⊢ (if e = l_n - 1 - a then √(Real.exp (-o_f0) * l_w a / 2) * Real.exp (4 * -l_x a * (-x - -l_x a) - -x * -x / 2) * ((-1) ^ k * x ^ k / √↑k.factorial) else 0) = (-1) ^ k * if l_n - 1 - e = a then √(Real.exp (-o_f0) * l_w a / 2) * Real.exp (4 * l_x a * (x - l_x a) - x * x / 2) * (x ^ k / √↑k.factorial) else 0 -/ split_ifs <;> first | omega | ring_nf
  have m (c) (hc : c < o_A) : o_state.mu (feat (l_n - 1 - a) (-x)) (s % 2) c = (-1) ^ s * o_state.mu (feat a x) (s % 2) c := by
    have : c / o_K < l_n / 2 := Nat.div_lt_of_lt_mul (mul_comm o_h _ ▸ hc)
    simp only [o_state.mu, o_state.mu.f, o_state.sym]; generalize c / o_K = b at *
    --> b : ℕ;  this : b < l_n / 2
    --> ⊢ ∑ k ∈ range o_K, o_lam b (o_K - 1 - k) (c % o_K) * (feat (l_n - 1 - a) (-x) b (o_K - 1 - k) + o_sg (s % 2) (o_sg ((o_K - 1 - k) % 2) (feat (l_n - 1 - a) (-x) (l_n - 1 - b) (o_K - 1 - k)))) = (-1) ^ s * ∑ k ∈ range o_K, o_lam b (o_K - 1 - k) (c % o_K) * (feat a x b (o_K - 1 - k) + o_sg (s % 2) (o_sg ((o_K - 1 - k) % 2) (feat a x (l_n - 1 - b) (o_K - 1 - k))))
    simp (disch := omega) only [m, o_sg_eq, sg_mod, Nat.sub_sub_self, mul_sum]
    --> ⊢ ∑ x_1 ∈ range o_K, o_lam b (o_K - 1 - x_1) (c % o_K) * ((-1) ^ (o_K - 1 - x_1) * feat a x (l_n - 1 - b) (o_K - 1 - x_1) + (-1) ^ s * ((-1) ^ (o_K - 1 - x_1) * ((-1) ^ (o_K - 1 - x_1) * feat a x b (o_K - 1 - x_1)))) = ∑ i ∈ range o_K, (-1) ^ s * (o_lam b (o_K - 1 - i) (c % o_K) * (feat a x b (o_K - 1 - i) + (-1) ^ s * ((-1) ^ (o_K - 1 - i) * feat a x (l_n - 1 - b) (o_K - 1 - i))))
    congr! 1 with k
    --> k : ℕ;  a✝ : k ∈ range o_K
    --> ⊢ o_lam b (o_K - 1 - k) (c % o_K) * ((-1) ^ (o_K - 1 - k) * feat a x (l_n - 1 - b) (o_K - 1 - k) + (-1) ^ s * ((-1) ^ (o_K - 1 - k) * ((-1) ^ (o_K - 1 - k) * feat a x b (o_K - 1 - k)))) = (-1) ^ s * (o_lam b (o_K - 1 - k) (c % o_K) * (feat a x b (o_K - 1 - k) + (-1) ^ s * ((-1) ^ (o_K - 1 - k) * feat a x (l_n - 1 - b) (o_K - 1 - k))))
    obtain h | h := neg_one_pow_eq_or ℝ s <;> obtain e | e := neg_one_pow_eq_or ℝ (o_K - 1 - k) <;> rw [h, e] <;> ring
  have e (m) := s.div_add_mod 2 ▸ st_eq (mem_range.2 (s.mod_lt two_pos)) m (s / 2)
  --> e : ∀ (m : ℕ → ℕ → ℝ), st m s = frame o_d o_A (o_minus (s % 2)) (o_g (s % 2)) (o_cm (s % 2)) (o_state.mu m (s % 2)) (s / 2)
  rw [o_N, o_N2] at hs
  --> hs : s < 2 * (o_d + o_d + o_A)
  simp +contextual only [W, e, frame, ap, fun c h => m c (mem_range.1 h), mul_left_comm _ ((-1 : ℝ) ^ s), mul_assoc, ← mul_sum]
  split_ifs <;> (try rw [m _ (by omega)]) <;> ring

lemma O_odd {l u r d} (h : l < o_N ∧ u < o_N ∧ r < o_N ∧ d < o_N) (e : (l + u + r + d) % 2 = 1) : O l u r d = 0 := by
  suffices O l u r d = (-1) ^ (l + u + r + d) * O l u r d by rw [(Nat.odd_iff.2 e).neg_one_pow] at this; /-> this : O l u r d = -1 * O l u r d -/ linarith
  simp only [O, Lt.plaq, mul_sum]
  --> ⊢ ∑ x ∈ range l_n, ∑ x_1 ∈ range l_n, ∑ x_2 ∈ range l_n, ∑ x_3 ∈ range l_n, W l x (l_x x_1 + l_x x_3) * W u x_1 (l_x x + l_x x_2) * W r x_2 (l_x x_1 + l_x x_3) * W d x_3 (l_x x + l_x x_2) = ∑ x ∈ range l_n, ∑ x_1 ∈ range l_n, ∑ x_2 ∈ range l_n, ∑ i ∈ range l_n, (-1) ^ (l + u + r + d) * (W l x (l_x x_1 + l_x i) * W u x_1 (l_x x + l_x x_2) * W r x_2 (l_x x_1 + l_x i) * W d i (l_x x + l_x x_2))
  iterate 4 rw [← sum_range_reflect]; refine sum_congr rfl fun a ha => ?_; rw [mem_range] at ha
  --> ha✝² : a✝² < l_n;  ha✝¹ : a✝¹ < l_n;  ha✝ : a✝ < l_n;  a : ℕ;  ha : a < l_n
  --> ⊢ W l (l_n - 1 - a✝²) (l_x (l_n - 1 - a✝¹) + l_x (l_n - 1 - a)) * W u (l_n - 1 - a✝¹) (l_x (l_n - 1 - a✝²) + l_x (l_n - 1 - a✝)) * W r (l_n - 1 - a✝) (l_x (l_n - 1 - a✝¹) + l_x (l_n - 1 - a)) * W d (l_n - 1 - a) (l_x (l_n - 1 - a✝²) + l_x (l_n - 1 - a✝)) = (-1) ^ (l + u + r + d) * (W l a✝² (l_x a✝¹ + l_x a) * W u a✝¹ (l_x a✝² + l_x a✝) * W r a✝ (l_x a✝¹ + l_x a) * W d a (l_x a✝² + l_x a✝))
  simp (disch := omega) only [node_mirror, ← neg_add, W_mirror]; /-> ⊢ (-1) ^ l * W l a✝² (l_x a✝¹ + l_x a) * ((-1) ^ u * W u a✝¹ (l_x a✝² + l_x a✝)) * ((-1) ^ r * W r a✝ (l_x a✝¹ + l_x a)) * ((-1) ^ d * W d a (l_x a✝² + l_x a✝)) = … -/ ring

theorem parity (f : Facts_ctm) (R) : (Dt.net o_N J O R).Parity := by
  refine ⟨fun _ a _ b _ c _ d => O_odd ⟨a, b, c, d⟩, fun a b h => ?_,
    fun s a b h => mul_eq_zero_of_right _ (sum_eq_zero fun c _ => sum_eq_zero fun e _ => ?_)⟩
  --> a b : ℕ;  h : (a + b) % 2 = 1  ⊢ (Dt.net o_N J O R).C a b = 0
  · dsimp only [Dt.net]; refine sum_eq_zero fun c _ => ?_
    --> c : ℕ;  x✝ : c ∈ range d_chi  ⊢ Sp.sgn (d_sig c) / 4 ^ d_k c * (Sp.dL a c * Sp.dL b c) = 0
    obtain h | h : (a + c) % 2 = 1 ∨ (b + c) % 2 = 1 := by omega
    all_goals simp [Sp.dL_zero h]
  --> s a b : ℕ;  h : (s + a + b) % 2 = 1;  c : ℕ;  x✝¹ : c ∈ range d_chi;  e : ℕ;  x✝ : e ∈ range d_chi
  --> ⊢ 2 ^ d_k c * Dt.K c a * (2 ^ d_k e * Dt.K e b) * Sp.dZ s c e = 0
  · obtain h | h | h : (c + a) % 2 = 1 ∨ (e + b) % 2 = 1 ∨ (s + c + e) % 2 = 1 := by omega
    all_goals simp [Dt.K_odd f, Sp.dZ_zero, h]

end Th

end

section -- Fi.Bounds

/-! The defects of `T + Δ`: the formulas of gen/fi/fine.in. -/
namespace Fi
noncomputable section
open Finset Numerics


open Matrix
open Co (Ix)
open scoped Matrix.Norms.Frobenius
structure Met (O : Ten) (m g h b r k : ℝ) : Prop where
  (m0 : 0 < m) (g0 : 0 < g) (h0 : 0 ≤ h) (b0 : 0 ≤ b) (r0 : 0 < r) (k0 : 0 < k)
  ge : ∀ {β : Type} [Fintype β] (A : Matrix Ix β ℝ), ‖A‖ ≤ g * ‖mR * A‖ ∧ ‖mR * A‖ ≤ b * ‖A‖
  U : ∀ {β : Type} [Fintype β] (A : Matrix Ix β ℝ), ∑ s, ‖mR * (mU s * η * A)‖ ^ 2 ≤ m ^ 2 * ‖mR * A‖ ^ 2
  E : ∀ {β : Type} [Fintype β] (A : Matrix Ix β ℝ), ∑ s, ‖mE s * η * A‖ ^ 2 ≤ h ^ 2 * ‖A‖ ^ 2
  B : ∀ v : Lg → Col, ∑ d, ∑ l, ‖Bv O d l v‖ ^ 2 ≤ r ^ 2 * ∑ s, ‖v s‖ ^ 2 + k ^ 2 * ‖mR * Yt v‖ ^ 2
structure Off (Δ : Ten) : Prop where
  sym : Sym Δ
  le : ∀ i < 2, Fro (fun (p : (Lg × Lg) × Lg) (d : Lg) => o_w (f_otest i) 0 p.1.1 * o_w (f_otest i) 1 p.1.2 * o_w (f_otest i) 2 p.2 * o_w (f_otest i) 3 d * Δ p.1.1 p.1.2 p.2 d) (o_err (f_otest i))
variable {ι τ β : Type} [Fintype ι] [Fintype τ] [Fintype β] {a b c m g h r k : ℝ} {X : ι → τ → Mat} {O Δ : Ten} {v : Lg → Col}
lemma Fro.small (O : Ten) (x : Fro (fun (p : (Lg × Lg) × Lg) d => O p.1.1 p.1.2 p.2 d) a) : Small O a := ⟨x.pos, by
  --> ⊢ ∑ i, ∑ j, ‖O i.2 j.1 j.2 i.1‖ ^ 2 ≤ a ^ 2
  grw [← x.le, Fintype.sum_prod_type_right]; simp only [sum_comm (t := (univ : Finset (Lg × Lg)))]; simp only [Fintype.sum_prod_type]; /-> ⊢ ∑ x, ∑ x_1, ∑ x_2, ∑ x_3, ‖O x_2 x x_1 x_3‖ ^ 2 ≤ ∑ x, ∑ x_1, ∑ x_2, ∑ x_3, ‖O x x_1 x_2 x_3‖ ^ 2 -/ exact sum_comm_cycle.le⟩
lemma Fro.eta (x : Fro X a) : Fro (fun i j => X i j * η) a := x.less fun _ _ => by rw [← frobenius_norm_transpose, Rw.tr, sym.1, norm_eta, frobenius_norm_transpose]
lemma bnd_pos (u) : 0 < f_bnd u := Real.exp_pos _
lemma H_pos : 0 < f_H := Real.exp_pos _
seal f_bnd f_depends f_job f_rule
namespace Met
variable (M : Met O m g h b r k)
include M
lemma drop {X : ι → τ → Matrix Ix β ℝ} (x : Fro (fun i j => mR * X i j) a) : Fro X (g * a) := x.scale M.g0.le fun _ _ => (M.ge _).1
lemma put {X : ι → τ → Matrix Ix β ℝ} (x : Fro X a) : Fro (fun i j => mR * X i j) (b * a) := x.scale M.b0 fun _ _ => (M.ge _).2
lemma left (x : Fro (fun i j => mR * X i j * mRᵀ) a) : Fro (fun i j => X i j * mRᵀ) (g * a) := M.drop (x.congr fun _ _ => mul_assoc ..)
lemma toU {A : τ → Matrix Ix β ℝ} (x : Fro (fun (_ : Unit) k => mR * A k) a) : Fro (fun s k => mR * (mU s * η * A k)) (m * a) :=
  .swap (x.swap.map M.m0.le fun k => by rw [Fintype.sum_unique (ι := Unit)]; /-> ⊢ ∑ k_1, ‖mR * (mU k_1 * η * A k)‖ ^ 2 ≤ m ^ 2 * ‖mR * A k‖ ^ 2 -/ exact M.U _)
lemma toB {A : Lg → τ → Matrix Ix β ℝ} (o : Small Δ c) (x : Fro A a) : Fro (fun (p : Lg × Lg) k => Bv Δ p.1 p.2 (A · k)) (c * (h * a)) := by
  have : Fro (fun k (p : Lg × Lg) => mE p.1 * η * A p.2 k) _ := x.swap.map M.h0 fun _ => by rw [Fintype.sum_prod_type_right, Finset.mul_sum]; /-> x✝ : τ  ⊢ ∑ y, ∑ x, ‖mE (x, y).1 * η * A (x, y).2 x✝‖ ^ 2 ≤ ∑ i, h ^ 2 * ‖A i x✝‖ ^ 2 -/ exact sum_le_sum fun _ _ => M.E (A _ _)
  --> this : Fro (fun k p => mE p.1 * η * A p.2 k) (h * a)
  simp only [Bv, oc, ← Fintype.sum_prod_type']; /-> ⊢ Fro (fun p k => ∑ x, (J x.1 * J x.2 * Δ p.2 x.1 x.2 p.1) • (mE x.1 * η * A x.2 k)) (c * (h * a)) -/ exact o.dot this.swap (by simp [norm_smul, norm_J, -Real.norm_eq_abs])
end Met
lemma cancel_ow (s : Lg) : ((f_ow 0 0 s)⁻¹ * f_ow 0 0 s = 1 ∧ f_ow 0 0 s * (f_ow 0 0 s)⁻¹ = 1) ∧ (W 1 s)⁻¹ * W 1 s = 1 ∧ W 1 s * (W 1 s)⁻¹ = 1 := by simp [f_ow, W, f_W]
macro "fi_cases" u:ident : tactic => `(tactic| (simp at $u:ident; rcases $u:ident with ⟨a, b⟩ | ⟨a, b⟩ <;> simp only [a, b] <;> kernel_decide))
abbrev Len (v : Lg → Col) := Fro fun l (_ : Unit) => v l

namespace Ctx
variable (C : Ctx) (o : Off Δ) (M : Met (T + Δ) m g h b r k)
include C
lemma sure_pos {t} (p : 0 < a) : 0 < f_sure2 t a := mul_pos (by positivity) (div_pos (div_pos p (signs C.f (by decide)).1) (signs C.f (by decide)).1)
lemma b3_pos : 0 < b3 #_cD := C.sure_pos (div_pos (bnd_pos _) (signs C.f (by decide)).1)
lemma byY (x : Len (fun l => wt l (v l)) a) : Fro (fun _ _ : Unit => mR * Yt v) (f_H * a) :=
  (schatten _ (C.H3.mono (by simp [f_H, ← Real.exp_nat_mul, mul_div_cancel₀, Real.le_exp_log])) H_pos.le
    (x.less (Y := fun l _ => wt l (J l • v l)) (by simp [wt, norm_smul, norm_J, -Real.norm_eq_abs]))).congr (by fi_words C [Yt, ct, wY, wt]; congr! 2; unfold W f_W; /-> i✝ j✝ : Unit;  x✝ : Lg;  a✝ : x✝ ∈ univ  ⊢ (2 ^ f_weight 1 (f_shell ↑x✝) 0)⁻¹ * J x✝ * 2 ^ f_weight 1 (f_shell ↑x✝) 0 = J x✝ -/ field)
lemma byδ (x : Len (fun l => wt l (v l)) a) : Len (fun l => mR * ct (δ T l) v) (b3 #_cD * a) := (C.cD.T.ct x).congr (by fi_ring C [ct, wt, δ_T C C.sym, cancel_ow])
lemma mask {i g} (s : Lg) (h : i = 0 ∧ g % 3 ≠ 0 → s < d_D) (a : i < 2) (b : g < 4) : o_w (f_otest i) g s = (f_ow i g s)⁻¹ := by
  rw [o_w, if_pos (lt_of_lt_of_le (by split; exacts [h ‹_›, s.2]) ((C.f.tests i a).2 g b))]; /-> ⊢ ↑1 / 2 ^ o_k (f_otest i) g ↑s = (f_ow i g ↑s)⁻¹ -/ simp [f_ow]
omit C in lemma Z_zero (s : Lg) : mZ s = 0 ∨ s < d_D := (le_or_gt ..).imp_left fun h => by ext; /-> i✝ j✝ : Fin d_chi  ⊢ mZ s i✝ j✝ = 0 i✝ j✝ -/ simp [mZ, Dt.mat, Co.hatZ, Sp.dZ_zero (.inl h)]
include o
lemma eO : Small Δ f_eO := .small _ ((o.le 1 one_lt_two).congr (by simp [C.mask, f_ow, fun s : Lg => (C.f.weights s s.2).2.2.2]))
lemma ew : Fro (fun (l : Lg) d => mR * ((f_ow 0 0 l)⁻¹ • Q Δ l d) * mRᵀ) f_ew :=
  (((o.le 0 two_pos).small fun l u r d => o_w _ 0 l * o_w _ 1 u * o_w _ 2 r * o_w _ 3 d * Δ l u r d).dot C.wE (Z := fun p _ q => (J q.1 * J q.2) • _ • _)
    fun _ _ _ => by rw [norm_smul, norm_mul, norm_J, norm_J, one_mul, one_mul]; exact (norm_smul ..).le).split.congr fun l d => by
  --> ⊢ ∑ j, (J j.1 * J j.2) • (fun l u r d => o_w (f_otest 0) 0 ↑l * o_w (f_otest 0) 1 ↑u * o_w (f_otest 0) 2 ↑r * o_w (f_otest 0) 3 ↑d * Δ l u r d) (d, l).2 j.1 j.2 (d, l).1 • (f_ow 0 1 ↑j.1 * f_ow 0 2 ↑j.2) • (mR * mE j.1 * η * mY j.2 * mRᵀ) = mR * (f_ow 0 0 ↑l)⁻¹ • Q Δ l d * mRᵀ
  fi_words C [Q, Bv, oc, Fintype.sum_prod_type]; refine sum_congr rfl fun u _ => sum_congr rfl fun r _ => ?_
  --> u : Lg;  x✝¹ : u ∈ univ;  r : Lg;  x✝ : r ∈ univ
  --> ⊢ (J u * J r * (… * (f_ow 0 1 ↑u * f_ow 0 2 ↑r))) • (mS * (mK * (η * (mKᵀ * (mZ u * (Wa * (mZ r * (mK * (η * (mKᵀ * mSᵀ)))))))))) = ((f_ow 0 0 ↑l)⁻¹ * (J u * J r * Δ l u r d)) • (mS * (mK * (η * (mKᵀ * (mZ u * (Wa * (mZ r * (mK * (η * (mKᵀ * mSᵀ))))))))))
  obtain a | a := Z_zero u; simp [a]; obtain b | b := Z_zero r; /-> a : ↑u < d_D;  b : mZ r = 0 -/ simp [b]
  --> a : ↑u < d_D;  b : ↑r < d_D
  congr 1; simp [C.mask, a, b, f_ow, C.f.weights d d.2]; /-> ⊢ J u * J r * ((2 ^ o_k (f_otest 0) 0 ↑l)⁻¹ * (2 ^ o_k (f_otest 0) 1 ↑u)⁻¹ * (2 ^ o_k (f_otest 0) 2 ↑r)⁻¹ * Δ l u r d * (2 ^ o_k (f_otest 0) 1 ↑u * 2 ^ o_k (f_otest 0) 2 ↑r)) = (2 ^ o_k (f_otest 0) 0 ↑l)⁻¹ * (J u * J r * Δ l u r d) -/ field
lemma yΔ : Fro (fun (_ : Unit) d => mR * (Yt (Q Δ · d) * mRᵀ)) f_eY := by
  have y {c} {X : Lg × Lg → Lg → Mat} (h : Fro X c) : Fro (fun (p : (Lg × Lg) × Lg) (_ : Unit) => (J p.1.1 * J p.1.2 * J p.2) • X p.1 p.2) c :=
    ⟨h.pos, by simpa [Fintype.sum_prod_type, norm_smul, norm_J, -Real.norm_eq_abs] using h.le⟩
  --> y : ∀ {c : ℝ} {X : Lg × Lg → Lg → Mat}, Fro X c → Fro (fun p x => (J p.1.1 * J p.1.2 * J p.2) • X p.1 p.2) c
  refine ((o.le 0 two_pos).swap.dot (y C.wM) fun _ _ _ => (norm_smul ..).le).swap.congr fun _ d => ?_
  --> x✝ : Unit;  d : Lg
  --> ⊢ ∑ j, (o_w (f_otest 0) 0 ↑j.1.1 * o_w (f_otest 0) 1 ↑j.1.2 * o_w (f_otest 0) 2 ↑j.2 * o_w (f_otest 0) 3 ↑d * Δ j.1.1 j.1.2 j.2 d) • (J j.1.1 * J j.1.2 * J j.2) • (f_ow 0 0 ↑j.1.1 * f_ow 0 1 ↑j.1.2 * f_ow 0 2 ↑j.2) • (mR * (mY j.1.1)ᵀ * η * mE j.1.2 * η * mY j.2 * mRᵀ) = mR * ((Yt fun x => Q Δ x d) * mRᵀ)
  fi_words C [Yt, ct, Q, Bv, oc, Fintype.sum_prod_type]; refine sum_congr rfl fun l _ => sum_congr rfl fun u _ => sum_congr rfl fun r _ => ?_
  --> l : Lg;  x✝² : l ∈ univ;  u : Lg;  x✝¹ : u ∈ univ;  r : Lg;  x✝ : r ∈ univ
  --> ⊢ (o_w (f_otest 0) 0 ↑l * o_w (f_otest 0) 1 ↑u * o_w (f_otest 0) 2 ↑r * o_w (f_otest 0) 3 ↑d * Δ l u r d * (J l * J u * J r * (f_ow 0 0 ↑l * f_ow 0 1 ↑u * f_ow 0 2 ↑r))) • (mS * (mK * (η * (mKᵀ * (mZ l * (Wa * (mZ u * (Wa * (mZ r * (mK * (η * (mKᵀ * mSᵀ)))))))))))) = (J l * (J u * J r * Δ l u r d)) • (mS * (mK * (η * (mKᵀ * (mZ l * (Wa * (mZ u * (Wa * (mZ r * (mK * (η * (mKᵀ * mSᵀ))))))))))))
  obtain a | a := Z_zero u; simp [a]; obtain b | b := Z_zero r; simp [b]
  --> a : ↑u < d_D;  b : ↑r < d_D
  congr 1; simp [C.mask, a, b, f_ow, C.f.weights d d.2]; /-> ⊢ (2 ^ o_k (f_otest 0) 0 ↑l)⁻¹ * (2 ^ o_k (f_otest 0) 1 ↑u)⁻¹ * (2 ^ o_k (f_otest 0) 2 ↑r)⁻¹ * Δ l u r d * (J l * J u * J r * (2 ^ o_k (f_otest 0) 0 ↑l * 2 ^ o_k (f_otest 0) 1 ↑u * 2 ^ o_k (f_otest 0) 2 ↑r)) = J l * (J u * J r * Δ l u r d) -/ field
lemma eQ : Fro (fun l d => mR * Q Δ l d * mRᵀ) f_eQ := (C.ew o).scale (ow_pos ..).le fun l d => by
  --> ⊢ ‖mR * Q Δ l d * mRᵀ‖ ≤ f_wmax * ‖mR * (f_ow 0 0 ↑l)⁻¹ • Q Δ l d * mRᵀ‖
  grw [← (C.f.weights l l.2).2.1]; /-> ⊢ ‖mR * Q Δ l d * mRᵀ‖ ≤ f_ow 0 0 ↑l * ‖mR * (f_ow 0 0 ↑l)⁻¹ • Q Δ l d * mRᵀ‖ -/ simp [norm_smul, f_ow]
lemma d0R : Fro (fun l d => mR * δ (T + Δ) l d * mRᵀ) f_d0R := (C.d0.add (C.eQ o)).congr (by fi_ring C [δ_add])
include M
omit o in lemma cD_pos : 0 < b3 #_cD + m * f_H := add_pos C.b3_pos (mul_pos M.m0 H_pos)
omit o in lemma byQ (x : Len (fun l => wt l (v l)) a) : Len (fun l => mR * ct (Q T l) v) ((b3 #_cD + m * f_H) * a) :=
  (((C.byδ x).add (M.toU (C.byY x))).congr (by fi_ring C [Yt, ct, Q_eq])).mono (le_of_eq (by ring))
lemma byB (x : Len v a) (y : Len (fun l => wt l (v l)) c) : Fro (fun (p : Lg × Lg) (_ : Unit) => Bv T p.1 p.2 v) ((r + f_eO * h) * a + k * f_H * c) := by
  replace y := C.byY y; have p := mul_nonneg M.r0.le x.pos; have q := mul_nonneg M.k0.le y.pos
  --> y : Fro (fun x x_1 => mR * Yt v) (f_H * c);  p : 0 ≤ r * a;  q : 0 ≤ k * (f_H * c)
  have : Fro (fun (p : Lg × Lg) (_ : Unit) => Bv (T + Δ) p.1 p.2 v) _ := ⟨add_nonneg p q, by
    --> ⊢ ∑ i, ∑ j, ‖Bv (T + Δ) i.1 i.2 v‖ ^ 2 ≤ (r * a + k * (f_H * c)) ^ 2
    replace x := x.le; simp only [Fintype.sum_prod_type, Fintype.sum_unique] at x ⊢; grw [M.B, x, Fro.unit.1 y]; /-> x : ∑ x, ‖v x‖ ^ 2 ≤ a ^ 2  ⊢ r ^ 2 * a ^ 2 + k ^ 2 * (f_H * c) ^ 2 ≤ (r * a + k * (f_H * c)) ^ 2 -/ linarith [mul_nonneg p q]⟩
  --> this : Fro (fun p x => Bv (T + Δ) p.1 p.2 v) (r * a + k * (f_H * c))
  exact ((this.add ((M.toB (C.eO o) x).less fun _ _ => (norm_neg _).le)).congr (by simp [Bv_add])).mono (le_of_eq (by ring))
omit o in lemma byP {P : Mat} {s t} {x : _ → Lg → Col} {y : _ → Col} (p : Sure 2 s fun e l (_ : Unit) => x e l) (q : Sure 3 t fun e (_ _ : Unit) => y e) (c0 : 0 < c)
    (f : ∀ {ι : Type} [Fintype ι] {X : ι → Unit → Col} {a}, Fro (fun i j => mR * X i j) a → Fro (fun i j => P * X i j) (c * a))
    (e : autoParam ( (∀ e l, x e l = P * cut e #pP_ l) ∧ ∀ e, y e = P * miss e ) _root_.List.nodup_range'._auto_1) (u : autoParam ( (s, t) ∈ [(#_pR, #_pC), (#_pP, #_pU)] ) _root_.Nat.toPNat._auto_1) :
    Fro (fun l d => P * (ct (Q T l) (δ T · d) * mRᵀ)) (f_pT s t c m) := by
  have z := (q.add (((C.q2Y #_q2Y_p).map C.byY H_pos).map f c0) (by fi_cases u)).leg (fun e _ d => P * (ct (Q T d) (Fv e #v_) - cut e #pP_ d))
    (by simp only [ct_Q C C.sym]; fi_words C [e, miss, Yt, ct, Bo]; simp only [← add_lc]; abel) (by fi_cases u)
  --> z : Est 2 (t + 1 + 1) (fun e x d => P * (ct (Q T d) (Fv e 47) - cut e 51 ↑d)) (f_join t (f_bnd t) (c * (f_H * (f_bnd 34 / ↑(f_sig 4)))) / ↑(f_sig 2))
  exact (p.add (z.swap.add (((C.εY #_wY_p).map (C.byQ M) (C.cD_pos M)).map f c0) (by fi_cases u)) (by fi_cases u)).two _ (by fi_words C [e, ct, ε, onto]; abel) (by fi_cases u)
lemma e1 : Fro (fun (_ : Unit) d => e1 (T + Δ) d * mRᵀ) (f_e1P m g h b r k) ∧ Fro (fun (_ : Unit) d => mR * e1 (T + Δ) d * mRᵀ) (f_e1 m g h b r k) := by
  have x := (C.eP.add ((C.qY.map C.byY H_pos).map M.drop M.g0)).two (fun _ d => (Yt (Q T · d) - mY d * η * mC) * mRᵀ) (by fi_words C [Yt, ct, onto]; simp only [← add_lc]; /-> e✝ : Chance.Draw;  i✝ u✝ : Unit  ⊢ (long) -/ abel)
  --> x : Fro (fun x d => ((Yt fun x => Q T x d) - mY d * η * mC) * mRᵀ) (f_sure2 (30 + 1) (f_join 30 (f_bnd 30) (g * (f_H * (f_bnd 28 / ↑(f_sig 4))))))
  have e (d) : Fi.e1 (T + Δ) d = Yt (Q T · d) - mY d * η * mC + Yt (Q Δ · d) := by rw [Fi.e1, ct_Q C (C.sym.add o.sym)]; fi_words C [Yt, ct, Q, Bv_add]; /-> ⊢ ∑ i, J i • (η * (mKᵀ * (mZ i * (Wa * (mLᵀ * (η * Bv T d i mY)))))) + ∑ i, J i • (η * (mKᵀ * (mZ i * (Wa * (mLᵀ * (η * Bv Δ d i mY)))))) + -(mL * (Wa * (mZ d * (Wa * mLᵀ)))) = ∑ i, J i • (η * (mKᵀ * (mZ i * (Wa * (mLᵀ * (η * Bv T d i mY)))))) + -(mL * (Wa * (mZ d * (Wa * mLᵀ)))) + ∑ i, J i • (η * (mKᵀ * (mZ i * (Wa * (mLᵀ * (η * Bv Δ d i mY)))))) -/ abel
  refine (and_iff_left_of_imp fun x => (M.put (x.mono (le_max_right ..))).congr fun _ _ => (mul_assoc ..).symm).2 ((x.add (M.drop (C.yΔ o))).congr (by fi_words C [e]))
lemma p1 : Fro (fun l d => ct (Q (T + Δ) l) (δ (T + Δ) · d) * mRᵀ) (f_p1P m g h b r k) ∧ Fro (fun l d => mR * ct (Q (T + Δ) l) (δ (T + Δ) · d) * mRᵀ) (f_p1 m g h b r k) := by
  have p := C.byP M (P := 1) C.pP C.pU M.g0 fun x => (M.drop x).congr (by simp); have q := C.byP M (P := mR) C.pR C.pC one_pos (by simp)
  --> p : Fro (fun l d => 1 * ((ct (Q T l) fun x => δ T x d) * mRᵀ)) (f_pT 50 46 g m)
  --> q : Fro (fun l d => mR * ((ct (Q T l) fun x => δ T x d) * mRᵀ)) (f_pT 42 38 1 m)
  have x := (M.left C.dW).T.eta.ct (M.left (C.ew o)); have y := M.left (C.eQ o)
  --> x : Fro (fun i k => ∑ r, J r • ((f_ow 0 0 ↑r • δ T r i * mRᵀ)ᵀ * η * ((f_ow 0 0 ↑r)⁻¹ • Q Δ r k * mRᵀ))) (g * b3 16 * (g * f_ew))
  --> y : Fro (fun i j => Q Δ i j * mRᵀ) (g * f_eQ)
  replace x : Fro (fun l d => mR * (ct (Q (T + Δ) l) (δ (T + Δ) · d) * mRᵀ - ct (Q T l) (δ T · d) * mRᵀ)) (f_eT m g h b r k) := by
    refine (((x.add x.T).add ((y.T.eta.ct y).add (M.toU (C.yΔ o)))).congr ?_).mono (le_of_eq (by rw [f_eT, b3]; /-> ⊢ g * f_sure2 (16 + 1) (f_bnd 16 / ↑(f_sig 4)) * (g * f_ew) + g * f_sure2 (16 + 1) (f_bnd 16 / ↑(f_sig 4)) * (g * f_ew) + (g * f_eQ * (g * f_eQ) + m * f_eY) = m * f_eY + 2 * (g * f_sure2 (16 + 1) (f_bnd 16 / ↑(f_sig 4)) * (g * f_ew)) + (g * f_eQ) ^ 2 -/ ring))
    --> ⊢ ∀ (i j : Lg), ∑ r, J r • ((f_ow 0 0 ↑r • δ T r i * mRᵀ)ᵀ * η * ((f_ow 0 0 ↑r)⁻¹ • Q Δ r j * mRᵀ)) + (∑ r, J r • ((f_ow 0 0 ↑r • δ T r j * mRᵀ)ᵀ * η * ((f_ow 0 0 ↑r)⁻¹ • Q Δ r i * mRᵀ)))ᵀ + (∑ r, J r • ((Q Δ r i * mRᵀ)ᵀ * η * (Q Δ r j * mRᵀ)) + mR * (mU i * η * ((Yt fun x => Q Δ x j) * mRᵀ))) = mR * ((ct (Q (T + Δ) i) fun x => δ (T + Δ) x j) * mRᵀ - (ct (Q T i) fun x => δ T x j) * mRᵀ)
    fi_words C [Yt, ct, Q_eq T, Q_eq (T + Δ), δ_add, δ_T C C.sym, Q_T C o.sym, cancel_ow, mul_one]; /-> i✝ j✝ : Lg  ⊢ (long) -/ abel
  exact ⟨(p.add (M.drop x)).congr (by simp), (q.add x).congr (by simp [mul_sub, mul_assoc])⟩
lemma dT : Fro (fun (p : Lg × Lg) d => Bv T p.1 p.2 (δ T · d) * mRᵀ) (f_dT m g h b r k) :=
  have x := C.cF.same (Y := fun e l (_ : Unit) => Bo e 2 (Fv e #v_) l - lc (om e 2) fun d => cuts e #cP_ l d) (by simp [norm_eta])
  have y := x.leg (fun e l d => Bv T d l (Fv e #v_) - cuts e #cP_ l d) (by fi_words C [Bo])
  (C.cP.add (y.flat.add ((C.εF #_wF_d).comb (C.εY #_wY_d) (C.byB o M) (add_pos_of_pos_of_nonneg M.r0 (mul_nonneg (C.eO o).pos M.h0)) (mul_pos M.k0 H_pos)))).two _
    (by fi_words C [Bv, oc, ε, onto]; /-> e✝ : Chance.Draw;  i✝ : Lg × Lg;  u✝ : Unit  ⊢ (long) -/ abel)
lemma ed : Fro (fun (p : Lg × Lg) d => (Bv T p.1 p.2 (Q Δ · d) + Bv Δ p.1 p.2 (δ (T + Δ) · d)) * mRᵀ) (f_ed m g h b r k) :=
  ((M.toB (Δ := fun l u r d => f_ow 0 0 r * T l u r d) C.jO (M.left (C.ew o))).add (M.toB (C.eO o) (M.left (C.d0R o)))).congr (by
    --> ⊢ ∀ (i : Lg × Lg) (j : Lg), ((Bv (fun l u r d => f_ow 0 0 ↑r * T l u r d) i.1 i.2 fun x => (f_ow 0 0 ↑x)⁻¹ • Q Δ x j * mRᵀ) + Bv Δ i.1 i.2 fun x => δ (T + Δ) x j * mRᵀ) = ((Bv T i.1 i.2 fun x => Q Δ x j) + Bv Δ i.1 i.2 fun x => δ (T + Δ) x j) * mRᵀ
    fi_words C [Bv, oc]; congr! 4; unfold f_ow; /-> i✝ : Lg × Lg;  j✝ x✝¹ : Lg;  a✝¹ : x✝¹ ∈ univ;  x✝ : Lg;  a✝ : x✝ ∈ univ  ⊢ J x✝¹ * J x✝ * (2 ^ o_k (f_otest 0) 0 ↑x✝ * T i✝.2 x✝¹ x✝ i✝.1) * (2 ^ o_k (f_otest 0) 0 ↑x✝)⁻¹ = J x✝¹ * J x✝ * T i✝.2 x✝¹ x✝ i✝.1 -/ field)
lemma d1 : Fro (fun (p : Lg × Lg) d => Bv (T + Δ) p.1 p.2 (δ (T + Δ) · d) * mRᵀ) (f_d1 m g h b r k) := ((C.dT o M).add (C.ed o M)).congr (by fi_ring C [Bv_add, δ_add, Bv_sum, add_assoc])
lemma dd1 : Fro (fun l (p : Lg × Lg) => mR * ct (δ (T + Δ) l) (Bv (T + Δ) p.1 · (δ (T + Δ) · p.2)) * mRᵀ) (f_dd1 m g h b r k) := by
  have t {c} {X : Lg × Lg → Lg → Mat} (h : Fro X c) := (Fro.turn (X := fun u l => X (u, l))).1 h
  --> t : ∀ {c : ℝ} {X : Lg × Lg → Lg → Mat}, Fro X c → Fro (fun i p => X (p.1, i) p.2) c
  have w {v a} (x : Len v a) : Fro (fun l u => mR * ct (δ T l) (Bv T u · v)) (f_dT m g h b r k * a) := ((t (C.dT o M)).T.eta.ct x).split.congr fun l u => by
    --> v : Lg → Col;  a : ℝ;  x : Len v a;  l u : Lg
    --> ⊢ ∑ r, J r • (((Bv T ((u, l).1, r).1 ((u, l).1, r).2 fun x => δ T x (u, l).2) * mRᵀ)ᵀ * η * v r) = mR * ct (δ T l) fun x => Bv T u x v
    rw [← funext (δ_T C C.sym · l), ← ct_B C C.sym]; /-> ⊢ … = mR * ct (fun r => (Bv T u r fun x => δ T x l)ᵀ) v -/ fi_words C [ct]
  have p : 0 < f_dT m g h b r k := C.sure_pos (lt_max_of_lt_left (bnd_pos _))
  have x := (C.dd.add (C.q3Y.map C.byY H_pos)).leg (fun e _ l => mR * (ct (Q T l) (Fv e #v2_) - mU l * η * Yt (Gv e #q2_)))
    (by simp only [ct_Q C C.sym]; fi_words C [Yt, ct, Bo]; simp only [← add_lc]; abel)
  --> x : Est 3 (76 + 1 + 1) (fun e x l => mR * (ct (Q T l) (Fv e 58) - mU l * η * Yt (Gv e 56))) (f_join 76 (f_bnd 76) (f_H * (f_bnd 67 / ↑(f_sig 4))) / ↑(f_sig 3))
  replace x := (x.swap.add ((C.v2Y.map (C.byQ M) (C.cD_pos M)).add ((C.q2Y #_q2Y_q).map C.byδ C.b3_pos))).leg (fun e l u => mR * ct (δ T l) (Bv T u · (Fv e #v_)))
    (by fi_words C [Yt, ct, Bo, Q_eq]; /-> e✝ : Chance.Draw;  i✝ : Lg;  u✝ : Unit  ⊢ (long) -/ abel)
  --> x : Est 2 (76 + 1 + 1 + 1 + 1) (fun e l u => mR * ct (δ T l) fun x => Bv T u x (Fv e 47)) (f_join (76 + 1 + 1) … (f_join (71 + 1) ((b3 24 + m * f_H) * (f_bnd 71 / ↑(f_sig 4))) (b3 24 * (f_bnd 69 / ↑(f_sig 4)))) / ↑(f_sig 2))
  replace x := (x.add ((C.εF #_wF_q).map w p)).flat.two (fun p d => mR * ct (δ T p.2) (Bv T p.1 · (δ T · d)) * mRᵀ) (by fi_words C [ct, Bv, oc, ε, onto]; abel)
  --> x : Fro (fun p d => (mR * ct (δ T p.2) fun x => Bv T p.1 x fun x => δ T x d) * mRᵀ) (f_sure2 (76 + 1 + 1 + 1 + 1 + 1) (f_join (76 + 1 + 1 + 1 + 1) … (f_dT m g h b r k * (f_bnd 74 / ↑(f_sig 4)))))
  refine (((t x).add ((M.left C.d0).T.eta.ct (t (C.ed o M)))).add ((M.left (C.eQ o)).T.eta.ct (t (C.d1 o M)))).congr ?_
  fi_words C [ct, Bv_add, δ_add, Bv_sum, δ_T C C.sym, Q_T C o.sym]; /-> i✝ : Lg;  j✝ : Lg × Lg  ⊢ (long) -/ abel
lemma xR : Fro (fun l d => mR * (δ (T + Δ) l d * η * Ci)) (f_xR m g h b r k) :=
  have : Fro (fun _ _ : Unit => η) √d_chi := ⟨by positivity, by simp [-frobenius_norm_diagonal, norm_sq, η, Co.eta, Co.dm, diagonal_apply, Dt.sgn_sq]⟩
  (C.jx.T.eta.add (M.put (M.toB (C.eO o) (M.drop (M.toU (M.put this)))).split)).congr (by fi_ring C [δ_add, δ_T C C.sym, Q, Bv, oc, mul_one])
end Ctx

end
end Fi

end

section -- Co.Narrow

/-! `Net.Narrow`. -/
namespace Co
noncomputable section
open Finset Matrix Numerics Sp
open Nu hiding mat
open Dt (mat)
open scoped Kronecker Matrix.Norms.Frobenius


def At (w p r b c : ℕ) : Prop := b < g_size 6 ∧ c < g_size 6 ∧
  if w = 2 then p = b else ∃ i < g_size 4, p = g_size 6 + i ∧ r < g_size 5 ∧ g_st 4 i 0 = r ∧ g_st 4 i 1 = b
def three (n : ℕ) (P : Matrix Ix Kx ℝ) := (1 : Matrix (Fin n) (Fin n) ℝ) ⊗ₖ (P ⊗ₖ P)

namespace Frame
variable {t : Net} {V : Matrix Ix (Fin g_k) ℝ} (s : Frame t V) {nr : ℕ}
include s

theorem strip {T : Matrix _ (Fin nr × Ix × Ix) ℝ} {F} (M : ℕ → ℕ → ℕ → ℝ) (v w) (hw : v < 2 ∧ v + 2 = w) (hn : nr = if w % 2 = 0 then 1 else t.N)
    (hM : ∀ r, mat (M r) = mat t.C * eta * s.Ew w r * eta * mat t.C) (hF : Op F 4) (hT : Tᵀ = T) (hε : Op (T * three nr s.P - F) (g_eps w))
    (hz : ∀ y, (∀ r : Fin nr, r < g_L → 0 ≤ g_cut w 1 r ∧ ∃ f, Maj (st g_D0 s.F) f ∧ ∀ b c, g_weight w (f b) (f c) ≤ g_cut w 1 r ^ 2 ∨ y (r, b, c) = 0) →
      l2 (F *ᵥ y) ≤ g_z w * l2 y)
    (hE : ∀ p q (r x : Fin nr) (b c b' c' : Fin g_k), At w p r b c → At w q x b' c' →
      (q ≤ p → |n_val (g_TT p q c c') - (Fᵀ * F) (r, .inl b, .inl c) (x, .inl b', .inl c')| ≤ g_dT g_D0 1e-11) ∧
      |n_val (g_T p q c c') - ∑ a, (s.P' ⊗ₖ s.P') a (.inl b', .inl c') * F (x, a) (r, .inl b, .inl c)| ≤ g_dT 1 0) :
    Op (T - vecMulVec (fun p => M p.1 p.2.1 p.2.2) fun p => M p.1 p.2.1 p.2.2 : Matrix (Fin nr × Ix × Ix) (Fin nr × Ix × Ix) ℝ) (g_th w) := by
  obtain ⟨w2, w4, w1, w3⟩ : ¬w < 2 ∧ w < 4 ∧ w / 2 = 1 ∧ (w = 2 ∨ w = 3) := by omega
  have m : g_size w = g_size 2 := by obtain rfl | rfl := w3; exacts [rfl, s.f.size.2.2.1]
  obtain ⟨r, b, c, e, inj, cov⟩ := s.list hn w4 m
  --> r : Fin (g_size 2) → Fin nr;  b c : Fin (g_size 2) → Fin g_k
  --> e : ∀ (i : Fin (g_size 2)), g_st w (↑i) 0 = ↑(r i) ∧ g_st w (↑i) 1 = ↑(b i) ∧ g_st w (↑i) 2 = ↑(c i)
  --> inj : ∀ (i j : Fin (g_size 2)), r i = r j → b i = b j → w < 2 ∨ c i = c j → i = j
  --> cov : ∀ (x : Fin nr), ↑x < g_L → 0 ≤ g_cut w 1 ↑x ∧ ∃ f, (Maj (st g_D0 s.F) fun x => f (ix x)) ∧ ∀ (y : Kx), ∀ z ≤ w / 2 * g_k, g_weight w (f (ix y)) (f z) ≤ g_cut w 1 ↑x ^ 2 ∨ ∃ i, r i = x ∧ Sum.inl (b i) = y ∧ ↑(c i) = z
  obtain ⟨-, a0, c0⟩ := s.f.small.2.2.2 w w4
  --> a0 : 0 < g_par w 0;  c0 : 0 < g_par w 1
  let q (i) : Fin nr × Kx × Kx := (r i, .inl (b i), .inl (c i))
  have inj : q.Injective := fun i j h => by simp [q] at h; /-> i j : Fin (g_size 2);  h : r i = r j ∧ b i = b j ∧ c i = c j  ⊢ i = j -/ exact inj i j h.1 h.2.1 (.inr h.2.2)
  have a (i : Fin _) : At w (g_p w i) (r i) (b i) (c i) := by
    obtain ⟨-, -, -, x, -, -, y, z⟩ := s.f.list w w4 i (by omega)
    --> x : g_st w (↑i) 2 < g_size 6;  y : w < 2 ∨ g_st w (↑i) 1 < g_size 6
    --> z : w < 3 ∨ g_st w (↑i) 3 < g_size 4 ∧ g_st w (↑i) 0 < g_size 5 ∧ g_st 4 (g_st w (↑i) 3) 0 = g_st w (↑i) 0 ∧ g_st 4 (g_st w (↑i) 3) 1 = g_st w (↑i) 1
    simp only [e] at x y z; refine ⟨y.resolve_left w2, x, ?_⟩; obtain rfl | rfl := w3; simp [g_p, e]; simpa [g_p] using z
  have A (i j : Fin _) : |n_val (g_Tq w i j) - ((three nr s.P')ᵀ * F) (q i) (q j)| ≤ g_dT 1 0 := by
    rw [mul_apply, Fintype.sum_prod_type]; /-> ⊢ |n_val (g_Tq w ↑i ↑j) - ∑ x, ∑ y, (three nr s.P')ᵀ (q i) (x, y) * F (x, y) (q j)| ≤ g_dT 1 0 -/ simpa [three, one_apply, q, g_Tq, e] using (hE _ _ _ _ _ _ _ _ (a j) (a i)).2
  refine schur inj (φ := fun p => (padᵀ * tab g_k (g_M (p.1 + w % 2)) * pad) p.2.2 p.2.1) (A := fun i j => n_val (g_Tq w i j)) (NN := g_NN w)
    (G := fun i j => n_val (g_T2 w i j)) (AA := fun i j => n_val (g_AA v i v j)) (ν := g_eM) (μ := g_off w)
    (dA := g_up (g_size 2 * 1) (g_dT 1 0 + g_dT 1 0)) (dG := g_dT g_D0 1e-11) c0 a0 (fun x h => ?_) hT ?_ ?_ hF hε
    ⟨s.z_pos w4, fun y y0 => hz y fun x h => ?_⟩ ((s.YM hn).2.trans_eq' ?_) (off_fro inj ?_) ?_ (by clear * - c0; unfold g_dT g_up; positivity)
    (fun i j => ?_) A (fun i j => ?_) le_rfl
  --> x : ℝ;  h : |x| = 1
  --> ⊢ psd (g_size 2) fun i j => (if i = j then g_par w 0 - ↑(g_size 2) * (g_dT 1 0 + (1.00001 * g_dT g_D0 1e-11 + g_up (g_size 2 * 1) (g_dT 1 0 + g_dT 1 0)) / g_par w 1) else 0) + (x - 0.25) * g_NN w i j - x * n_val (g_Tq w i j) - 1 / g_par w 1 * (1.00001 * n_val (g_T2 w i j) - n_val (g_AA v i v j))
  · obtain ⟨l, rfl⟩ := hw; obtain rfl | rfl := eq_or_eq_neg_of_abs_eq h; exacts [s.f.all 4 (by simp) v l, s.f.all 5 (by simp) v l]
  --> ⊢ three nr s.P * (three nr s.P)ᵀ = 1
  · simp only [three, ← kroneckerMap_transpose, ← mul_kronecker_mul, s.PP]; /-> ⊢ kroneckerMap (fun x1 x2 => x1 * x2) (1 * 1ᵀ) (kroneckerMap (fun x1 x2 => x1 * x2) 1 1) = 1 -/ simp
  --> ⊢ Op (three nr s.P' - three nr s.P) 4e-6
  · refine ((s.op_P'.kron2 (s.op_P'.add s.op_P)).add (s.op_P.kron2 s.op_P')).kron.eq ?_; ext; simp only [three, kroneckerMap_apply, Matrix.sub_apply, Matrix.add_apply]; /-> i✝ : Fin nr × Ix × Ix;  j✝ : Fin nr × Kx × Kx  ⊢ 1 i✝.1 j✝.1 * (s.P' i✝.2.1 j✝.2.1 * s.P' i✝.2.2 j✝.2.2) - 1 i✝.1 j✝.1 * (s.P i✝.2.1 j✝.2.1 * s.P i✝.2.2 j✝.2.2) = 1 i✝.1 j✝.1 * ((s.P' i✝.2.1 j✝.2.1 - s.P i✝.2.1 j✝.2.1) * (s.P' i✝.2.2 j✝.2.2 - s.P i✝.2.2 j✝.2.2 + s.P i✝.2.2 j✝.2.2) + s.P i✝.2.1 j✝.2.1 * (s.P' i✝.2.2 j✝.2.2 - s.P i✝.2.2 j✝.2.2)) -/ ring
  --> y : Fin nr × Kx × Kx → ℝ;  y0 : ∀ (i : Fin (g_size 2)), y (q i) = 0;  x : Fin nr;  h : ↑x < g_L
  --> ⊢ 0 ≤ g_cut w 1 ↑x ∧ ∃ f, Maj (st g_D0 s.F) f ∧ ∀ (b c : Fin g_k ⊕ Ix), g_weight w (f b) (f c) ≤ g_cut w 1 ↑x ^ 2 ∨ y (x, b, c) = 0
  · obtain ⟨p, f, m, c⟩ := cov x h
    --> e : ∀ (i : Fin (g_size 2)), g_st w (↑i) 0 = ↑(r i) ∧ g_st w (↑i) 1 = ↑(b i) ∧ g_st w (↑i) 2 = ↑(c✝ i)
    --> inj✝ : ∀ (i j : Fin (g_size 2)), r i = r j → b i = b j → w < 2 ∨ c✝ i = c✝ j → i = j
    --> cov : ∀ (x : Fin nr), ↑x < g_L → 0 ≤ g_cut w 1 ↑x ∧ ∃ f, … ∧ ∀ (y : Kx), ∀ z ≤ w / 2 * g_k, … ∨ ∃ i, r i = x ∧ Sum.inl (b i) = y ∧ ↑(c✝ i) = z
    --> a : ∀ (i : Fin (g_size 2)), At w (g_p w ↑i) ↑(r i) ↑(b i) ↑(c✝ i);  p : 0 ≤ g_cut w 1 ↑x;  f : ℕ → ℝ
    --> m : Maj (st g_D0 s.F) fun x => f (ix x)
    --> c : ∀ (y : Kx), ∀ z ≤ w / 2 * g_k, g_weight w (f (ix y)) (f z) ≤ g_cut w 1 ↑x ^ 2 ∨ ∃ i, r i = x ∧ Sum.inl (b i) = y ∧ ↑(c✝ i) = z
    refine ⟨p, _, m, fun a z => (c a _ (by cases z <;> simp [ix, w1])).imp_right ?_⟩
    --> a z : Fin g_k ⊕ Ix  ⊢ (∃ i, r i = x ∧ Sum.inl (b i) = a ∧ ↑(c✝ i) = ix z) → y (x, a, z) = 0
    rintro ⟨i, rfl, rfl, h⟩; cases z; /-> a : ∀ (i : Fin (g_size 2)), At w (g_p w ↑i) ↑(r i) ↑(b i) ↑(c✝ i);  i : Fin (g_size 2);  h✝ : ↑(r i) < g_L;  p : 0 ≤ g_cut w 1 ↑(r i);  c : ∀ (y : Kx), ∀ z ≤ w / 2 * g_k, g_weight w (f (ix y)) (f z) ≤ g_cut w 1 ↑(r i) ^ 2 ∨ ∃ i_1, r i_1 = r i ∧ Sum.inl (b i_1) = y ∧ ↑(c✝ i_1) = z;  val✝ : Fin g_k;  h : ↑(c✝ i) = ix (Sum.inl val✝)  ⊢ y (r i, Sum.inl (b i), Sum.inl val✝) = 0 -/ exacts [Fin.ext h ▸ y0 i, (Fin.is_lt _).ne h |>.elim]
  --> ⊢ (l2 fun r => ‖(s.Ew w ↑r * s.Z)ᵀ * s.Z - padᵀ * tab g_k (g_M (↑r + w % 2)) * pad‖) = l2 (((three nr s.P)ᵀ *ᵥ fun p => M ↑p.1 ↑p.2.1 ↑p.2.2) - fun p => (padᵀ * tab g_k (g_M (↑p.1 + w % 2)) * pad) p.2.2 p.2.1)
  · simp only [l2, norm2, Fintype.sum_prod_type]; refine congrArg _ (sum_congr rfl fun r _ => sum_comm.trans ?_)
    --> e : ∀ (i : Fin (g_size 2)), g_st w (↑i) 0 = ↑(r✝ i) ∧ g_st w (↑i) 1 = ↑(b i) ∧ g_st w (↑i) 2 = ↑(c i)
    --> inj✝ : ∀ (i j : Fin (g_size 2)), r✝ i = r✝ j → b i = b j → w < 2 ∨ c i = c j → i = j
    --> cov : ∀ (x : Fin nr), ↑x < g_L → 0 ≤ g_cut w 1 ↑x ∧ ∃ f, … ∧ ∀ (y : Kx), ∀ z ≤ w / 2 * g_k, … ∨ ∃ i, r✝ i = x ∧ Sum.inl (b i) = y ∧ ↑(c i) = z
    --> a : ∀ (i : Fin (g_size 2)), At w (g_p w ↑i) ↑(r✝ i) ↑(b i) ↑(c i);  r : Fin nr;  x✝ : r ∈ univ
    --> ⊢ ∑ y, ∑ x, ((s.Ew w ↑r * s.Z)ᵀ * s.Z - …) x y ^ 2 = ∑ x, ∑ y, … (r, x, y) ^ 2
    rw [show (s.Ew w r * s.Z)ᵀ * s.Z = (s.Pᵀ * mat (M r) * s.P)ᵀ by simp [hM, Z, s.C_symm, Matrix.mul_assoc, eta, dm_T]]
    --> ⊢ ∑ y, ∑ x, ((s.Pᵀ * mat (M ↑r) * s.P)ᵀ - …) x y ^ 2 = …
    simp only [Pi.sub_apply, Matrix.sub_apply]; congr! 4; simp [mulVec, dotProduct, three, one_apply, Fintype.sum_prod_type]; /-> x✝¹ : Fin g_k ⊕ Ix;  a✝¹ : x✝¹ ∈ univ;  x✝ : Fin g_k ⊕ Ix;  a✝ : x✝ ∈ univ  ⊢ (s.Pᵀ * mat (M ↑r) * s.P) x✝¹ x✝ = ∑ x, ∑ x_1, s.P x x✝¹ * s.P x_1 x✝ * M ↑r ↑x ↑x_1 -/ sum_ac [mat]
  --> ⊢ ∑ i, ∑ a, of (fun x p => (padᵀ * tab g_k (g_M (↑p.1 + w % 2)) * pad) p.2.2 p.2.1) a i ^ 2 - ∑ i, ∑ a, of (fun x p => (padᵀ * tab g_k (g_M (↑p.1 + w % 2)) * pad) p.2.2 p.2.1) a (q i) ^ 2 = ∑ r ∈ range (if w % 2 = 0 then 1 else g_D), ∑ b ∈ range g_k, ∑ c ∈ range (if w < 2 then g_size 7 else g_k), g_aux w r b c ^ 2 - ∑ q ∈ range (g_size w), g_NN w q q
  · rw [s.sum_legs hn _ (by simp +contextual), m]; /-> ⊢ … = ∑ r, ∑ b ∈ range g_k, ∑ c ∈ …, g_aux w (↑r) b c ^ 2 - ∑ q ∈ range (g_size 2), g_NN w q q -/ simp [sq, Fintype.sum_prod_type, sum_range, g_NN, g_N, g_aux, w2, e, pad, transpose_fromCols, tab, q]
  --> ⊢ ∀ (i j : Fin (g_size 2)), g_NN w ↑i ↑j = (padᵀ * tab g_k (g_M (↑(q i).1 + w % 2)) * pad) (q i).2.2 (q i).2.1 * (padᵀ * tab g_k (g_M (↑(q j).1 + w % 2)) * pad) (q j).2.2 (q j).2.1
  · simp [g_NN, g_N, g_aux, w2, e, pad, transpose_fromCols, tab, q]
  --> i j : Fin (g_size 2)  ⊢ |n_val (g_T2 w ↑i ↑j) - (Fᵀ * F) (q i) (q j)| ≤ g_dT g_D0 1e-11
  · simp only [g_T2, e]; split_ifs with h; /-> h : g_p w ↑j ≤ g_p w ↑i  ⊢ |n_val (g_TT (g_p w ↑i) (g_p w ↑j) ↑(c i) ↑(c j)) - (Fᵀ * F) (q i) (q j)| ≤ g_dT g_D0 1e-11 -/ exact (hE _ _ _ _ _ _ _ _ (a i) (a j)).1 h
    --> h : ¬g_p w ↑j ≤ g_p w ↑i
    --> ⊢ |n_val (g_TT (g_p w ↑j) (g_p w ↑i) ↑(c j) ↑(c i)) - (Fᵀ * F) (q i) (q j)| ≤ g_dT g_D0 1e-11
    rw [← transpose_apply (_ * _), transpose_mul]; /-> ⊢ |n_val (g_TT (g_p w ↑j) (g_p w ↑i) ↑(c j) ↑(c i)) - (Fᵀ * Fᵀᵀ) (q j) (q i)| ≤ g_dT g_D0 1e-11 -/ exact (hE _ _ _ _ _ _ _ _ (a j) (a i)).1 (by omega)
  --> i j : Fin (g_size 2)
  --> ⊢ |n_val (g_AA v (↑i) v ↑j) - ∑ x, ((three nr s.P')ᵀ * F) (q x) (q i) * ((three nr s.P')ᵀ * F) (q x) (q j)| ≤ g_up (g_size 2 * 1) (g_dT 1 0 + g_dT 1 0)
  · have z := (abs_nonneg _).trans (A i j); obtain ⟨l, rfl⟩ := hw; rw [g_AA_eq]
    --> z : 0 ≤ g_dT 1 0;  l : v < 2;  hn : nr = if (v + 2) % 2 = 0 then 1 else t.N
    --> hM : ∀ (r : ℕ), mat (M r) = mat t.C * eta * s.Ew (v + 2) r * eta * mat t.C
    --> hε : Op (T * three nr s.P - F) (g_eps (v + 2))
    --> hz : ∀ (y : …), (∀ (r : Fin nr), ↑r < g_L → 0 ≤ g_cut (v + 2) 1 ↑r ∧ ∃ f, Maj (st g_D0 s.F) f ∧ ∀ (b c : Fin g_k ⊕ Ix), g_weight (v + 2) (f b) (f c) ≤ g_cut (v + 2) 1 ↑r ^ 2 ∨ y (r, b, c) = 0) → l2 (F *ᵥ y) ≤ g_z (v + 2) * l2 y
    --> hE : ∀ (p q : ℕ) (r x : Fin nr) (b c b' c' : Fin g_k), At (v + 2) p ↑r ↑b ↑c → At (v + 2) q ↑x ↑b' ↑c' → …
    --> w2 : ¬v + 2 < 2;  w4 : v + 2 < 4;  w1 : (v + 2) / 2 = 1;  w3 : v + 2 = 2 ∨ v + 2 = 3
    --> m : g_size (v + 2) = g_size 2
    --> e : ∀ (i : Fin (g_size 2)), g_st (v + 2) (↑i) 0 = ↑(r i) ∧ g_st (v + 2) (↑i) 1 = ↑(b i) ∧ g_st (v + 2) (↑i) 2 = ↑(c i)
    --> inj : ∀ (i j : Fin (g_size 2)), r i = r j → b i = b j → v + 2 < 2 ∨ c i = c j → i = j
    --> cov : ∀ (x : Fin nr), ↑x < g_L → 0 ≤ g_cut (v + 2) 1 ↑x ∧ ∃ f, … ∧ ∀ (y : Kx), ∀ z ≤ (v + 2) / 2 * g_k, g_weight (v + 2) (f (ix y)) (f z) ≤ g_cut (v + 2) 1 ↑x ^ 2 ∨ …
    --> a0 : 0 < g_par (v + 2) 0;  c0 : 0 < g_par (v + 2) 1
    --> a : ∀ (i : Fin (g_size 2)), At (v + 2) (g_p (v + 2) ↑i) ↑(r i) ↑(b i) ↑(c i)
    --> A : ∀ (i j : Fin (g_size 2)), |n_val (g_Tq (v + 2) ↑i ↑j) - ((three nr s.P')ᵀ * F) (q i) (q j)| ≤ g_dT 1 0
    --> ⊢ |n_val (g_prods.out (fun w j i y => g_Tq (w + 2) i j) (fun w j => j) 2 2 (g_size 2) (g_size 2) 1 v (↑i) v ↑j) - …| ≤ …
    simpa only [Fin.sum_univ_one] using prods (g_b9_eq.symm.trans s.ok.2.2.2.2.2.2.2.2.2) ⟨l, i.2, l, j.2⟩ z z (fun x _ => A x i) fun x _ => A x j

theorem narrow0 (v) : (t.sB fun a => t.n2 (t.apD0 v a)) ≤ (g_th 2) ^ 2 * t.sB fun a => t.n2 (v a) := by
  have pm {w} (h : Maj (st g_D0 s.F) w) := pair_maj s.J_sq h s.op_Ft
  --> pm : ∀ {w : Fin g_k ⊕ Ix → ℝ}, Maj (st g_D0 s.F) w → (Maj (pair t.J g_D0 s.F s.F) fun x => 1.14 ^ 2 * w x.2.1) ∧ Maj (pair t.J g_D0 s.F s.F) fun x => 1.14 ^ 2 * w x.2.2
  have op {A c} (h : Op (st g_D0 A) c) : Op (pair t.J g_D0 s.F A) (1.14 * c) := have z := mul_nonneg s.op_Ft.1 h.1
    ⟨z, fun _ => (pair_maj s.J_sq h.maj s.op_Ft).2.le z (by simp [mul_pow])⟩
  have := s.strip (T := pair t.J t.N (mat <| t.E ·) (mat <| t.E ·)) (fun _ => t.CC) 0 2 (by simp) rfl
    (fun _ => (mat_bond s.z ..).trans (by simp [Ew, mul_assoc, eta_eta])) ((op s.op_F).mono (by norm_num)) ?_ ?_ (fun y h => ?_) ?_
  --> this : Op ((pair t.J t.N (fun x => mat (t.E x)) fun x => mat (t.E x)) - vecMulVec (fun p => t.CC ↑p.2.1 ↑p.2.2) fun p => t.CC ↑p.2.1 ↑p.2.2) (g_th 2)
  · refine le_of_eq_of_le ?_ ((this.sq fun p => t.η p.2.1 * t.η p.2.2 * v p.2.1 p.2.2).trans_eq ?_) <;>
      simp only [Net.n2, sB_eq s.z, Fintype.sum_prod_type, Fin.sum_univ_one, mul_pow, s.eta_sq, one_mul, sub_mulVec, Pi.sub_apply, Net.apD0]
    --> ⊢ ∑ a, ∑ a_1, (t.apT0 v ↑a ↑a_1 - t.CC ↑a ↑a_1 * t.bond fun a => t.bond fun b => t.CC a b * v a b) ^ 2 = ∑ x, ∑ y, (((pair t.J t.N (fun x => mat (t.E x)) fun x => mat (t.E x)) *ᵥ fun p => t.η ↑p.2.1 * t.η ↑p.2.2 * v ↑p.2.1 ↑p.2.2) (0, x, y) - ((vecMulVec (fun p => t.CC ↑p.2.1 ↑p.2.2) fun p => t.CC ↑p.2.1 ↑p.2.2) *ᵥ fun p => t.η ↑p.2.1 * t.η ↑p.2.2 * v ↑p.2.1 ↑p.2.2) (0, x, y)) ^ 2
    congr! 4 <;> sum_ac [Net.apT0, Net.apE, Net.both, Net.leg, bond_eq s.z, sum_range, pair, mat, vecMulVec, s.z.η, Fin.sum_univ_one]
  --> ⊢ (pair t.J t.N (fun x => mat (t.E x)) fun x => mat (t.E x))ᵀ = pair t.J t.N (fun x => mat (t.E x)) fun x => mat (t.E x)
  · ext; simp only [pair, transpose_apply, of_apply]; /-> i✝ j✝ : Fin 1 × Ix × Ix  ⊢ ∑ x, t.J ↑x * (mat (t.E ↑x) j✝.2.1 i✝.2.1 * mat (t.E ↑x) j✝.2.2 i✝.2.2) = ∑ x, t.J ↑x * (mat (t.E ↑x) i✝.2.1 j✝.2.1 * mat (t.E ↑x) i✝.2.2 j✝.2.2) -/ congr! 3 with u <;> exact congrFun₂ (s.symm u.2) _ _
  --> ⊢ Op ((pair t.J t.N (fun x => mat (t.E x)) fun x => mat (t.E x)) * three 1 s.P - pair t.J g_D0 s.F s.F) (g_eps 2)
  · refine (((op_pair s.J_sq (op_norm s.norm_H) s.norm_H).1.add (op_pair s.J_sq s.op_G s.GF).2).add (op (op_norm s.GF))).eq ?_
      (by norm_num [g_eps]; /-> ⊢ g_tail0 * g_tail0 + g_dX * (1131 / 1000) + 57 / 50 * g_dX ≤ g_tail0 ^ 2 + 23 / 10 * g_dX -/ linarith [(op_norm s.GF).1])
    --> ⊢ … - pair t.J g_D0 s.F s.F = pair t.J t.N s.H s.H + pair t.J g_D0 (s.G - s.F) s.G + pair t.J g_D0 s.F (s.G - s.F)
    rw [show pair t.J t.N (mat <| t.E ·) (mat <| t.E ·) * three 1 s.P = pair t.J t.N s.G s.G by ext; /-> i✝ : Fin 1 × Fin d_chi × Fin d_chi;  j✝ : Fin 1 × Kx × Kx  ⊢ ((pair t.J t.N (fun x => mat (t.E x)) fun x => mat (t.E x)) * three 1 s.P) i✝ j✝ = pair t.J t.N s.G s.G i✝ j✝ -/ sum_ac [pair, three, G, Fin.sum_univ_one, one_apply, if_pos (Subsingleton.elim (α := Fin 1) _ _)]]
    --> ⊢ pair t.J t.N s.G s.G - pair t.J g_D0 s.F s.F = …
    ext; /-> i✝ : Fin 1 × Ix × Ix;  j✝ : Fin 1 × Kx × Kx  ⊢ (pair t.J t.N s.G s.G - pair t.J g_D0 s.F s.F) i✝ j✝ = (… + pair t.J g_D0 s.F (s.G - s.F)) i✝ j✝ -/ simp +contextual [pair, H, ite_mat, sum_hi (s.le.1.trans s.le.2), mul_sub, sub_mul]
  --> y : Fin 1 × (Fin g_k ⊕ Ix) × (Fin g_k ⊕ Ix) → ℝ
  --> h : ∀ (r : Fin 1), ↑r < g_L → 0 ≤ g_cut 2 1 ↑r ∧ ∃ f, Maj (st g_D0 s.F) f ∧ ∀ (b c : Fin g_k ⊕ Ix), g_weight 2 (f b) (f c) ≤ g_cut 2 1 ↑r ^ 2 ∨ y (r, b, c) = 0
  --> ⊢ l2 (pair t.J g_D0 s.F s.F *ᵥ y) ≤ g_z 2 * l2 y
  · obtain ⟨p, f, m, h⟩ := h 0 (by have := s.sizes; /-> this : (g_k ≤ 256 ∧ g_size 6 ≤ g_k ∧ g_size 3 = g_size 2 ∧ 0 < g_D0 ∧ g_D0 ≤ g_L ∧ g_L ≤ o_Dlo ∧ g_size 7 ≤ g_k) ∧ (g_D0 ≤ g_D ∧ g_D ≤ t.N) ∧ o_Dlo ≤ t.N ∧ o_Dlo ≤ 128 ∧ g_D ≤ 64 ∧ g_k ≤ g_n ∧ g_n ≤ 4900 ∧ g_n = d_chi  ⊢ ↑0 < g_L -/ omega)
    --> p : 0 ≤ g_cut 2 1 ↑0;  f : Fin g_k ⊕ Ix → ℝ;  m : Maj (st g_D0 s.F) f
    --> h : ∀ (b c : Fin g_k ⊕ Ix), g_weight 2 (f b) (f c) ≤ g_cut 2 1 ↑0 ^ 2 ∨ y (0, b, c) = 0
    let y1 (p : Fin 1 × Kx × Kx) := if f p.2.1 ≤ f p.2.2 then y p else 0
    refine (l2_le_mul p).2 (le_trans ?_ ((mul_le_mul_of_nonneg_left (add_le_add ((pm m).1.2 y1) ((pm m).2.2 (y - y1))) zero_le_two).trans ?_)) <;>
      simp only [← sum_add_distrib, Finset.mul_sum, mulVec_sub, Pi.sub_apply] <;> gcongr 1 with ⟨r, b, c⟩
    --> r : Fin 1;  b c : Fin d_chi;  a✝ : (r, b, c) ∈ univ
    --> ⊢ (pair t.J g_D0 s.F s.F *ᵥ y) (r, b, c) ^ 2 ≤ 2 * ((pair t.J g_D0 s.F s.F *ᵥ y1) (r, b, c) ^ 2 + ((pair t.J g_D0 s.F s.F *ᵥ y) (r, b, c) - (pair t.J g_D0 s.F s.F *ᵥ y1) (r, b, c)) ^ 2)
    · exact add_sq_le.trans_eq' (by simp)
    --> r : Fin 1;  b c : Fin g_k ⊕ Ix;  a✝ : (r, b, c) ∈ univ
    --> ⊢ 2 * (1.14 ^ 2 * f (r, b, c).2.1 * y1 (r, b, c) ^ 2 + 1.14 ^ 2 * f (r, b, c).2.2 * (y (r, b, c) - y1 (r, b, c)) ^ 2) ≤ g_cut 2 1 ↑0 ^ 2 * y (r, b, c) ^ 2
    obtain h | h := h b c <;> simp only [y1, r.fin_one_eq_zero]; swap; /-> h : y (0, b, c) = 0  ⊢ 2 * (1.14 ^ 2 * f b * (if f b ≤ f c then y (0, b, c) else 0) ^ 2 + 1.14 ^ 2 * f c * (y (0, b, c) - if f b ≤ f c then y (0, b, c) else 0) ^ 2) ≤ g_cut 2 1 ↑0 ^ 2 * y (0, b, c) ^ 2 -/ · simp [h]
    --> h : g_weight 2 (f b) (f c) ≤ g_cut 2 1 ↑0 ^ 2
    --> ⊢ 2 * (1.14 ^ 2 * f b * (if f b ≤ f c then y (0, b, c) else 0) ^ 2 + 1.14 ^ 2 * f c * (y (0, b, c) - if f b ≤ f c then y (0, b, c) else 0) ^ 2) ≤ g_cut 2 1 ↑0 ^ 2 * y (0, b, c) ^ 2
    grw [← h]; simp only [g_weight, lt_irrefl, reduceIte, min_def]; have this (a) := mul_nonneg (m.1 a) (sq_nonneg (y (0, b, c))); /-> this : ∀ (a : Fin g_k ⊕ Ix), 0 ≤ f a * y (0, b, c) ^ 2  ⊢ … ≤ (2.6 * if f b ≤ f c then f b else f c) * y (0, b, c) ^ 2 -/ split <;> linarith only [this b, this c]
  rintro p q r x b c b' c' ⟨h1, h2, rfl⟩ ⟨h3, h4, rfl⟩
  --> r x : Fin 1;  b c b' c' : Fin g_k;  h1 : ↑b < g_size 6;  h2 : ↑c < g_size 6;  h3 : ↑b' < g_size 6
  --> h4 : ↑c' < g_size 6
  --> ⊢ (↑b' ≤ ↑b → |n_val (g_TT ↑b ↑b' ↑c ↑c') - ((pair t.J g_D0 s.F s.F)ᵀ * pair t.J g_D0 s.F s.F) (r, Sum.inl b, Sum.inl c) (x, Sum.inl b', Sum.inl c')| ≤ g_dT g_D0 1e-11) ∧ |n_val (g_T ↑b ↑b' ↑c ↑c') - ∑ a, kroneckerMap (fun x1 x2 => x1 * x2) s.P' s.P' a (Sum.inl b', Sum.inl c') * pair t.J g_D0 s.F s.F (x, a) (r, Sum.inl b, Sum.inl c)| ≤ g_dT 1 0
  have J (u : Fin g_D0) : sg (o_neg u) = t.J u := (s.o.J u (by have := s.sizes; omega)).symm
  rw [g_TT_eq, g_T_eq]
  --> ⊢ (↑b' ≤ ↑b → |n_val (g_layer.out (fun r u d s v e => g_OO (r * g_D0 + d) u (s * g_D0 + e) v) g_WW o_neg o_neg (fun p i => g_st 4 p i) (g_size 4) (g_size 5) (g_size 6) g_D0 g_D0 ↑b ↑b' ↑c ↑c') - …| ≤ g_dT g_D0 1e-11) ∧ |n_val (g_layer.out (fun r u d s v e => g_O s u r d) (fun u b v c => g_WW u b g_D0 c) o_neg (fun e => 0) (fun p i => g_st 4 p i) (g_size 4) (g_size 5) (g_size 6) g_D0 1 ↑b ↑b' ↑c ↑c') - …| ≤ g_dT 1 0
  refine ⟨fun _ => (layer0 (g_b7_eq.symm.trans (by simp only [s.ok])) (by positivity) (fun _ _ => s.W c c') (fun _ _ => s.W b b') ⟨h1, h3, h2, h4⟩).trans_eq' ?_,
    (layer0 (g_b8_eq.symm.trans (by simp only [s.ok])) le_rfl (fun _ _ => s.W c c') (fun _ _ => s.W b b') ⟨h1, h3, h2, h4⟩).trans_eq' ?_⟩ <;>
    refine congrArg abs (congrArg _ ?_) <;> sum_ac [pair, F, P', fromCols_apply_inl, tab, J, Fin.sum_univ_one, show sg 0 = 1 from rfl]

theorem narrow : t.Narrow g_theta0 g_theta := by
  refine ⟨s.narrow0, fun v => ?_⟩
  --> v : ℕ → ℕ → ℕ → ℝ
  --> ⊢ (t.sL fun l => t.sB fun a => t.n2 (t.apD1 v l a)) ≤ g_theta ^ 2 * t.sL fun l => t.sB fun a => t.n2 (v l a)
  have le := s.le.1.trans s.le.2; have sl := s.sliced (s.slice · |>.2) (s.op_F.tens s.op_F); have oH := op_norm s.norm_H; have d := op_norm s.GF
  --> le : g_D0 ≤ t.N
  --> sl : Op (join2 (mT t.N g_D0 g_D0 Ob) (tens (st g_D0 s.F) (st g_D0 s.F))) (1.13 * 1.13 * 1.4) ∧ ∀ (v : Fin t.N × (Fin g_k ⊕ Ix) × (Fin g_k ⊕ Ix) → ℝ), (∀ (r : Fin t.N), ↑r < g_L → l2 (tens (st g_D0 s.F) (st g_D0 s.F) *ᵥ fun b => v (r, b)) ≤ g_cut 3 1 ↑r * l2 fun b => v (r, b)) → l2 (join2 (mT t.N g_D0 g_D0 Ob) (tens (st g_D0 s.F) (st g_D0 s.F)) *ᵥ v) ≤ g_z 3 * l2 v
  --> oH : Op (st t.N s.H) g_tail0;  d : Op (st g_D0 (s.G - s.F)) g_dX
  have := s.strip (T := join2 (mT t.N _ _ (OJ t)) (tens (st t.N (mat <| t.E ·)) (st t.N (mat <| t.E ·)))) t.M 1 3 (by simp) rfl
    (fun _ => (mat_bond s.z ..).trans congr($(mat_bond s.z ..) * eta * _)) (sl.1.mono (by norm_num)) ?_ ?_
    (fun y h => sl.2 y fun r l => have ⟨p, _, m, h⟩ := h r l; (m.tens m).le p fun _ => h _ _) ?_
  --> this : Op (join2 (mT t.N t.N t.N (OJ t)) (tens (st t.N fun x => mat (t.E x)) (st t.N fun x => mat (t.E x))) - vecMulVec (fun p => t.M ↑p.1 ↑p.2.1 ↑p.2.2) fun p => t.M ↑p.1 ↑p.2.1 ↑p.2.2) (g_th 3)
  · refine le_of_eq_of_le ?_ ((this.sq fun p => t.J p.1 * t.η p.2.1 * t.η p.2.2 * v p.1 p.2.1 p.2.2).trans_eq ?_) <;>
      simp only [Net.n2, Net.sL, sum_range, sB_eq s.z, Fintype.sum_prod_type, mul_pow, s.eta_sq, s.J_sq, one_mul, sub_mulVec, Pi.sub_apply, Net.apD1, g_theta]
    congr! 5 <;> sum_ac [Net.apT1, Net.apB, Net.B, Net.both, Net.leg, bond_eq s.z, sum_range, join2, mT, OJ, tens, st, mat, vecMulVec, s.z.η]
  --> ⊢ (join2 (mT t.N t.N t.N (OJ t)) (tens (st t.N fun x => mat (t.E x)) (st t.N fun x => mat (t.E x))))ᵀ = join2 (mT t.N t.N t.N (OJ t)) (tens (st t.N fun x => mat (t.E x)) (st t.N fun x => mat (t.E x)))
  · ext; /-> i✝ j✝ : Fin t.N × Ix × Ix  ⊢ … i✝ j✝ = join2 (mT t.N t.N t.N (OJ t)) … i✝ j✝ -/ exact sum_congr rfl fun u _ => congr(_ * (_ * $(s.wf.flip ..)) * ($(s.symm u.1.2) _ _ * $(s.symm u.2.2) _ _))
  --> ⊢ Op (join2 (mT t.N t.N t.N (OJ t)) (tens (st t.N fun x => mat (t.E x)) (st t.N fun x => mat (t.E x))) * three t.N s.P - join2 (mT t.N g_D0 g_D0 Ob) (tens (st g_D0 s.F) (st g_D0 s.F))) (g_eps 3)
  · refine ((((op_join' (fro_O s.O_far.1 le_rfl le_rfl).2 (oH.tens s.op_all)).add (op_join' (fro_O s.O_far.2 le le_rfl).2 (s.op_G.tens oH))).add
      (op_join' (fro_O s.O_near le le).2 (s.op_G.tens s.op_G))).add (s.sliced (s.slice · |>.2) ((d.tens s.op_G).add (s.op_F.tens d))).1).eq ?_
      (by norm_num [g_eps]; /-> ⊢ g_tail0 * (57 / 50) * g_tO + 1131 / 1000 * g_tail0 * g_tO + 1279161 / 1000000 * g_eO + (g_dX * (1131 / 1000) + 113 / 100 * g_dX) * (7 / 5) ≤ 23 / 10 * g_tO * g_tail0 + 13 / 10 * g_eO + 33 / 10 * g_dX -/ linarith [s.O_near.1, d.1, mul_nonneg s.O_far.1.1 oH.1])
    erw [three, join_mul, tens_mul, st_mul]; ext; /-> i✝ : Fin t.N × Ix × Ix;  j✝ : Fin t.N × Kx × Kx  ⊢ (long) -/ simp +contextual [join2, mT, st, tens, H, G, ite_mat, sum_hi le, mul_sub, sub_mul, Fintype.sum_prod_type]
  rintro p q r x b c b' c' ⟨_, _, i, _, rfl, hi⟩ ⟨_, _, j, _, rfl, hj⟩
  --> r x : Fin t.N;  b c b' c' : Fin g_k;  left✝⁵ : ↑b < g_size 6;  left✝⁴ : ↑c < g_size 6;  i : ℕ
  --> left✝³ : i < g_size 4;  hi : ↑r < g_size 5 ∧ g_st 4 i 0 = ↑r ∧ g_st 4 i 1 = ↑b
  --> left✝² : ↑b' < g_size 6;  left✝¹ : ↑c' < g_size 6;  j : ℕ;  left✝ : j < g_size 4
  --> hj : ↑x < g_size 5 ∧ g_st 4 j 0 = ↑x ∧ g_st 4 j 1 = ↑b'  ⊢ (long)
  have lt {i n} (h : i < n) (a : Fin g_D0) : i * g_D0 + a < n * g_D0 := by nlinarith only [h, a.2]
  have := s.f.size; rw [g_TT_eq, g_T_eq]
  --> this : g_k ≤ 256 ∧ g_size 6 ≤ g_k ∧ g_size 3 = g_size 2 ∧ 0 < g_D0 ∧ g_D0 ≤ g_L ∧ g_L ≤ o_Dlo ∧ g_size 7 ≤ g_k
  --> ⊢ (long)
  refine ⟨fun _ => (layer1 (i := i) (j := j) (g_b7_eq.symm.trans (by simp only [s.ok])) (by positivity) (fun _ _ => s.W c c') (H := fun d e u v => ∑ l : Fin t.N, ∑ _ : Fin 1, Ob l u r d * Ob l v x e) (fun d e u v => by
      --> x✝ : g_size 6 + j ≤ g_size 6 + i;  d e u v : Fin g_D0
      --> ⊢ |n_val (g_OO (g_st 4 i 0 * g_D0 + ↑d) (↑u) (g_st 4 j 0 * g_D0 + ↑e) ↑v) - ∑ l, ∑ x_1, Ob ↑l ↑u ↑r ↑d * Ob ↑l ↑v ↑x ↑e| ≤ 1e-11
      rw [g_OO_eq, hi.2.1, hj.2.1, s.sum_cube _ (by off_cube)]
      --> ⊢ |n_val (g_prods.out (fun i u l y => g_O l u (i / g_D0) (i % g_D0)) (fun i u => i / g_D0 + i + u) (g_size 5 * g_D0) (g_size 5 * g_D0) g_D0 g_L 1 (↑r * g_D0 + ↑d) (↑u) (↑x * g_D0 + ↑e) ↑v) - ∑ i, ∑ x_1, Ob ↑(Fin.castLE ⋯ i) ↑u ↑r ↑d * Ob ↑(Fin.castLE ⋯ i) ↑v ↑x ↑e| ≤ 1e-11
      have := (prods (g_b6_eq.symm.trans (by simp only [s.ok])) ⟨lt hi.1 d, u.2, lt hj.1 e, v.2⟩).exact; simp only [pos_eq d.2, pos_eq e.2] at this; /-> this : |n_val (g_prods.out (fun i u l y => g_O l u (i / g_D0) (i % g_D0)) (fun i u => i / g_D0 + i + u) (g_size 5 * g_D0) (g_size 5 * g_D0) g_D0 g_L 1 (↑r * g_D0 + ↑d) (↑u) (↑x * g_D0 + ↑e) ↑v) - ∑ x_1, ∑ x_2, n_val (g_O ↑x_1 ↑u ↑r ↑d) * n_val (g_O ↑x_1 ↑v ↑x ↑e)| ≤ 1e-11 -/ exact this)
      (fun _ _ => by rw [hi.2.2, hj.2.2]; exact s.W b b') (by omega)).trans_eq' ?_,
    (layer1 (i := i) (j := j) (g_b8_eq.symm.trans (by simp only [s.ok])) le_rfl (fun _ _ => s.W c c') (fun _ _ _ _ => abs_nonpos_iff.2 (sub_self _))
      (fun _ _ => by rw [hi.2.2, hj.2.2]; exact s.W b b') (by omega)).trans_eq' ?_⟩ <;>
    refine congrArg abs (congrArg _ ?_) <;> sum_ac [join2, mT, Ob, tens, st, F, P', fromCols_apply_inl, tab, hi, hj, Fin.sum_univ_one]

end Frame
end
end Co

end

section -- Wh.Main

/-! The units add up to the wheel. -/
namespace Wh
noncomputable section
open Finset Numerics Sp w_main.run.units
open w_main hiding dZ


def dbl (i j : ℕ) : ℝ := 2 ^ if i = j then 0 else 1
lemma sum_half {H : ℕ → ℕ → ℝ} (h : ∀ i j, H i j = H j i) (n) :
    ∑ i ∈ range n, ∑ j ∈ range n, (if j ≤ i then dbl i j else 0) * H i j = ∑ i ∈ range n, ∑ j ∈ range n, H i j := by
  have e (G : ℕ → ℕ → ℝ) : ∑ i ∈ range n, ∑ j ∈ range n, G i j = (∑ i ∈ range n, ∑ j ∈ range n, (G i j + G j i)) / 2 := by
    simp only [sum_add_distrib]; rw [sum_comm]; /-> ⊢ ∑ y ∈ range n, ∑ x ∈ range n, G x y = (∑ y ∈ range n, ∑ x ∈ range n, G x y + ∑ x ∈ range n, ∑ x_1 ∈ range n, G x_1 x) / 2 -/ ring
  rw [e, e H]; congr! 3 with i _ j; rw [h j, dbl, dbl]; /-> i : ℕ;  a✝¹ : i ∈ range n;  j : ℕ;  a✝ : j ∈ range n  ⊢ (if j ≤ i then 2 ^ if i = j then 0 else 1 else 0) * H i j + (if i ≤ j then 2 ^ if j = i then 0 else 1 else 0) * H i j = H i j + H i j -/ split_ifs <;> first | omega | ring1

def cw (a v b : ℕ) : ℝ := if a < b then 2 else if a = b then v else 0
def mu (a b c d : ℕ) : ℝ := 4 * cw a 1 c * (cw a 1 b * cw a 1 d) + (if a = c then 1 else 0) * (cw a 2 b * cw a 2 d - cw a 0 b * cw a 0 d)
lemma mu_zero {a b c d} (h : b < a ∨ c < a ∨ d < a) : mu a b c d = 0 := by rcases h with h | h | h <;> simp [mu, cw, h.ne', h.not_gt]
lemma mu_rot (a b c d) : mu a b c d + mu d a b c + mu c d a b + mu b c d a = 32 ∧ |mu a b c d| ≤ 32 := by
  obtain ⟨m, h, p, q, r, s⟩ : ∃ m, ¬ (m < a ∧ m < b ∧ m < c ∧ m < d) ∧ (m < a ∨ m = a) ∧ (m < b ∨ m = b) ∧ (m < c ∨ m = c) ∧ (m < d ∨ m = d) :=
    ⟨min (min a b) (min c d), by omega⟩
  rcases p with p | rfl <;> rcases q with q | rfl <;> rcases r with r | rfl <;> rcases s with s | rfl; /-> p : m < a;  q : m < b;  r : m < c;  s : m < d -/ omega
  --> p : m < a;  q : m < b;  r : m < c;  h : ¬(m < a ∧ m < b ∧ m < c ∧ m < m)
  --> ⊢ mu a b c m + mu m a b c + mu c m a b + mu b c m a = 32 ∧ |mu a b c m| ≤ 32
  all_goals clear h; (try simp only [mu_zero, true_or, or_true, *]); norm_num [mu, cw, ne_of_lt, *]
def ww (a v n l u r d : ℕ) : ℝ := PP a v n l u * PP a v n d r + PP a v n u l * PP a v n r d
def WW (l u r d : ℕ) : ℝ := usum fun a v n => ww a v n l u r d
def RR (l u r d : ℕ) : ℝ := ring (Z l) (Z u) (Z r) (Z d)
def usumL : (ℕ → ℕ → ℕ → ℝ) →+ ℝ := .mk' usum fun _ _ => by simp [usum, add_mul, sum_add_distrib]
lemma usum_sum (m) (f : T4) : (usum fun a v n => ∑ i ∈ range m, f i a v n) = ∑ i ∈ range m, usum (f i) := by
  have := map_sum usumL f (range m); simp only [sum_fn] at this; /-> this : (usumL fun a a_1 a_2 => ∑ c ∈ range m, f c a a_1 a_2) = ∑ x ∈ range m, usumL (f x) -/ exact this
lemma usum_mul (c) (f : ℕ → ℕ → ℕ → ℝ) : (usum fun a v n => c * f a v n) = c * usum f := by simp only [usum, mul_sum, mul_assoc]
lemma usum_add (f g : ℕ → ℕ → ℕ → ℝ) : (usum fun a v n => f a v n + g a v n) = usum f + usum g := map_add usumL f g
def blk (p I J : ℕ) (G : ℕ → ℕ → ℕ → ℝ) : ℝ := ∑ i ∈ range (8 * w_mj I), ∑ j ∈ range (8 * w_mj J), let i := 8 * w_tj I + i; let j := 8 * w_tj J + j
  (if I < J ∨ j ≤ i then dbl i j else 0) * (dbl (w_pair p 0 i) (w_pair p 1 i) * (dbl (w_pair p 0 j) (w_pair p 1 j) * (G i j 0 + G i j 1)))
def gap (t p I J i j e : ℕ) : ℤ := let s := 8192 * t + 4096 * p + 64 * J + I; at4 (TI t 0) p i j e - AI s i j e * 2 ^ cut s i j

variable [All] {t p I J i j e : ℕ}

lemma usum_PP (l u r d) : (usum fun a v n => PP a v n l u * PP a v n d r) = loop mu (Z l) (Z u) (Z r) (Z d) := by
  refine sum_rw fun a ha => .trans ?_ sum_comm
  --> a : ℕ;  ha : a < w_chi
  --> ⊢ ∑ v ∈ range 3, ∑ n ∈ range (usize a v), (fun a v n => PP a v n l u * PP a v n d r) a v n * sg a v n = ∑ x ∈ range d_chi, ∑ y ∈ range d_chi, ∑ d_1 ∈ range d_chi, (fun a b c d_2 => mu a b c d_2 * (sig a * sig b * sig c * sig d_2) * (Z l a b * Z r c d_2 * (Z u b c * Z d d_2 a))) a y x d_1
  let G v c := ∑ b ∈ range w_chi, ∑ e ∈ range w_chi, cw a v b * cw a v e * (sig a * sig b * sig c * sig e) * (Z l a b * Z r c e * (Z u b c * Z d e a))
  have g v (hv : v ≤ 2) n (h : n < w_chi - a) : PP a v n l u * PP a v n d r * sg a v n = (if v = 0 then -1 else 1) * 2 ^ times v n * G v (a + n) := by
    have w {b} (h : b < w_chi) : (wt a v b - 2 : ℤ) = sig b * cw a v b := by simp [wt, w_sig, h, sig, sgn, cw]; /-> ⊢ (if d_sig b = 0 then 2 + if a < b then 2 else if a = b then ↑v else 0 else ↑(2 - if a < b then 2 else if a = b then v else 0)) - 2 = if a < b then if d_sig b = 0 then 2 else -2 else if a = b then if d_sig b = 0 then ↑v else -↑v else 0 -/ split_ifs <;> simp [hv]
    have s : sg a v n = (if v = 0 then -1 else 1) * 2 ^ times v n * sig a * sig (a + n) := by
      simp only [sg, w_sig, ha, lt_tsub_iff_left.1 h, if_true, sig, sgn, w_minus, w_two]; clear * -; /-> ⊢ (if (min (d_sig a) 1 + min (d_sig (a + n)) 1 + (1 - v)) % 2 = 0 then 2 ^ times v n else -2 ^ times v n) = (… * if d_sig a = 0 then 1 else -1) * if d_sig (a + n) = 0 then 1 else -1 -/ split_ifs <;> first | omega | ring1
    rw [PP, PP, sum_mul_sum]; simp only [G, mul_sum, sum_mul]
    --> ⊢ ∑ x ∈ range w_chi, ∑ i ∈ range w_chi, ↑(↑(wt a v x) - 2) * (Z l a x * Z u (a + n) x) * (↑(↑(wt a v i) - 2) * (Z d a i * Z r (a + n) i)) * sg a v n = ∑ x ∈ range w_chi, ∑ i ∈ range w_chi, … * (cw a v x * cw a v i * (sig a * sig x * sig (a + n) * sig i) * (Z l a x * Z r (a + n) i * (Z u x (a + n) * Z d i a)))
    exact sum_rw fun b hb => sum_rw fun e he => by rw [w hb, w he, s, Z_symm u, Z_symm d]; /-> b : ℕ;  hb : b < w_chi;  e : ℕ;  he : e < w_chi  ⊢ sig b * cw a v b * (Z l a b * Z u b (a + n)) * (sig e * cw a v e * (Z d e a * Z r (a + n) e)) * (… * sig a * sig (a + n)) = (if v = 0 then -1 else 1) * 2 ^ times v n * (cw a v b * cw a v e * (sig a * sig b * sig (a + n) * sig e) * (Z l a b * Z r (a + n) e * (Z u b (a + n) * Z d e a))) -/ ring
  trans ∑ c ∈ range w_chi, (4 * cw a 1 c * G 1 c + (if a = c then 1 else 0) * (G 2 c - G 0 c)); swap
  --> ⊢ ∑ c ∈ range w_chi, (4 * cw a 1 c * G 1 c + (if a = c then 1 else 0) * (G 2 c - G 0 c)) = …
  · simp only [G, ← sum_sub_distrib, mul_sum, ← sum_add_distrib, mu, chi_eq]; congr! 3; /-> a✝² : x✝² ∈ range d_chi;  a✝¹ : x✝¹ ∈ range d_chi;  a✝ : x✝ ∈ range d_chi  ⊢ (long) -/ ring
  --> ⊢ … = ∑ c ∈ range w_chi, (4 * cw a 1 c * G 1 c + (if a = c then 1 else 0) * (G 2 c - G 0 c))
  clear_value G; rw [sum_add_distrib, ← sum_range_add_sum_Ico _ ha.le, sum_Ico_eq_sum_range, sum_rw (n := a) (g := 0) fun c h => by simp [cw, h.ne', h.not_gt]]
  --> ⊢ … = ∑ i ∈ range a, 0 i + ∑ k ∈ range (w_chi - a), 4 * cw a 1 (a + k) * G 1 (a + k) + ∑ x ∈ range w_chi, (if a = x then 1 else 0) * (G 2 x - G 0 x)
  simp [sum_range_succ, usize, g, ha]
  --> ⊢ -(2 ^ times 0 0 * G 0 a) + ∑ x ∈ range (w_chi - a), PP a 1 x l u * PP a 1 x d r * sg a 1 x + 2 ^ times 2 0 * G 2 a = … + (G 2 a - G 0 a)
  rw [sum_rw (g := fun n => 4 * cw a 1 (a + n) * G 1 (a + n)) fun n h => by rw [g 1 one_le_two n h]; cases n <;> norm_num [cw, times]]; simp [times]; /-> ⊢ -G 0 a + ∑ i ∈ range (w_chi - a), 4 * cw a 1 (a + i) * G 1 (a + i) + G 2 a = ∑ i ∈ range (w_chi - a), 4 * cw a 1 (a + i) * G 1 (a + i) + (G 2 a - G 0 a) -/ ring
lemma WW_eq (l u r d) : WW l u r d = loop mu (Z l) (Z u) (Z r) (Z d) + loop mu (Z u) (Z l) (Z d) (Z r) := by simp only [WW, ww, usum_add, usum_PP]
lemma TI_diag (l u r d) : TI t 0 l u r d = TI t 0 u l d r :=
  if_congr (by omega) (by rw [Ot.I_diag All.out.of_otab]; congr 4; ring) (if_congr (by omega) (by rw [add_comm]) rfl)
lemma TI_rot (l u r d) : TI t 0 d l u r = TI t 0 l u r d := TI_diag l u r d ▸
  if_congr (by omega) (by rw [Ot.I_flip All.out.of_otab]; congr 4; ring) (if_ctx_congr (by omega) (fun h => by rw [h.1]) fun _ => rfl)
lemma sum_WW : (S4 w_D fun l u r d => TI t 0 l u r d * WW l u r d) = 16 * S4 w_D fun l u r d => TI t 0 l u r d * RR l u r d := by
  let f μ := S4 w_D fun l u r d => TI t 0 l u r d * loop μ (Z l) (Z u) (Z r) (Z d)
  have r μ : f (fun a b c d => μ d a b c) = f μ := (S4_rot.trans (S4_ext fun _ _ _ _ => by rw [TI_rot, loop_rot])).symm
  have a : (S4 w_D fun l u r d => TI t 0 l u r d * WW l u r d) = f mu + f mu := by
    simp only [WW_eq, mul_add, ← S4_add]; /-> ⊢ ((S4 w_D fun a b c d => ↑(TI t 0 a b c d) * loop mu (Z a) (Z b) (Z c) (Z d)) + S4 w_D fun a b c d => ↑(TI t 0 a b c d) * loop mu (Z b) (Z a) (Z d) (Z c)) = f mu + f mu -/ exact congrArg _ (S4_diag.trans (S4_ext fun _ _ _ _ => by rw [TI_diag]))
  suffices f mu + f (fun a b c d => mu d a b c) + f (fun a b c d => mu c d a b) + f (fun a b c d => mu b c d a) = 32 * S4 w_D fun l u r d => TI t 0 l u r d * RR l u r d by
    --> this : (((f mu + f fun a b c d => mu d a b c) + f fun a b c d => mu c d a b) + f fun a b c d => mu b c d a) = 32 * S4 w_D fun l u r d => ↑(TI t 0 l u r d) * RR l u r d
    linarith [r mu, r fun a b c d => mu d a b c, r fun a b c d => mu c d a b]
  simp only [f, RR, ring, loop, S4_add, S4_mul, ← mul_add, ← add_mul, (mu_rot ..).1]; /-> ⊢ (S4 w_D fun a b c d => S4 d_chi fun a_1 b_1 c_1 d_1 => ↑(TI t 0 a b c d) * (32 * (sig a_1 * sig b_1 * sig c_1 * sig d_1) * (Z a a_1 b_1 * Z c c_1 d_1 * (Z b b_1 c_1 * Z d d_1 a_1)))) = S4 w_D fun a b c d => S4 d_chi fun a_1 b_1 c_1 d_1 => 32 * (↑(TI t 0 a b c d) * (1 * (sig a_1 * sig b_1 * sig c_1 * sig d_1) * (Z a a_1 b_1 * Z c c_1 d_1 * (Z b b_1 c_1 * Z d d_1 a_1)))) -/ exact S4_ext fun _ _ _ _ => S4_ext fun _ _ _ _ => by ring

lemma sum_legs {g : ℕ → ℕ → ℝ} (hp : p < 2) (h : ∀ l u, g l u = g u l) (z : ∀ l u, l = 1 ∨ (l + u) % 2 ≠ p → g l u = 0) :
    ∑ j ∈ range w_NP, dbl (w_pair p 0 j) (w_pair p 1 j) * g (w_pair p 0 j) (w_pair p 1 j) = ∑ l ∈ range w_D, ∑ u ∈ range w_D, g l u := by
  have P := All.out.pairs p hp
  --> P : ∀ j < w_NP, w_pair p 0 j ≤ w_pair p 1 j ∧ w_pair p 1 j < w_D ∧ (w_pair p 0 j + w_pair p 1 j) % 2 = p ∧ w_pair p 2 j < 32
  trans ∑ u ∈ range w_D, ∑ l ∈ range w_D, ∑ j ∈ range w_NP, if w_pair p 0 j = l ∧ w_pair p 1 j = u then dbl l u * g l u else 0
  --> ⊢ … = ∑ u ∈ range w_D, ∑ l ∈ range w_D, ∑ j ∈ range w_NP, if w_pair p 0 j = l ∧ w_pair p 1 j = u then dbl l u * g l u else 0
  · simp only [sum_comm (t := range w_NP)]; /-> ⊢ … = ∑ y ∈ range w_NP, ∑ x ∈ range w_D, ∑ x_1 ∈ range w_D, if w_pair p 0 y = x_1 ∧ w_pair p 1 y = x then dbl x_1 x * g x_1 x else 0 -/ exact sum_rw fun j k => by simp [ite_and, leg_lt hp k]
  --> ⊢ (∑ u ∈ range w_D, ∑ l ∈ range w_D, ∑ j ∈ range w_NP, if w_pair p 0 j = l ∧ w_pair p 1 j = u then dbl l u * g l u else 0) = …
  rw [← sum_half h]; refine sum_rw fun u hu => sum_rw fun l _ => ?_
  --> u : ℕ;  hu : u < w_D;  l : ℕ;  x✝ : l < w_D
  --> ⊢ (∑ j ∈ range w_NP, …) = (if l ≤ u then dbl u l else 0) * g u l
  by_cases c : g l u = 0; /-> c : g l u = 0 -/ simp [h u, c]
  --> c : ¬g l u = 0
  obtain ⟨a, rfl⟩ : l ≠ 1 ∧ (l + u) % 2 = p := by simpa using mt (z l u) c
  --> ⊢ (∑ j ∈ range w_NP, if w_pair ((l + u) % 2) 0 j = l ∧ w_pair ((l + u) % 2) 1 j = u then dbl l u * g l u else 0) = …
  split_ifs with o
  --> o : l ≤ u  ⊢ … = dbl u l * g u l
  · rw [← sum_filter, sum_const, count_eq ⟨o, hu, a, fun e => c (h .. ▸ z _ _ (.inl e))⟩]; /-> ⊢ 1 • (dbl l u * g l u) = dbl u l * g u l -/ simp [dbl, h u, eq_comm]
  --> o : ¬l ≤ u  ⊢ … = 0 * g u l
  · rw [zero_mul]; /-> ⊢ (∑ j ∈ range w_NP, if w_pair ((l + u) % 2) 0 j = l ∧ w_pair ((l + u) % 2) 1 j = u then dbl l u * g l u else 0) = 0 -/ exact sum_eq_zero fun j k => if_neg (by have := (P j (mem_range.1 k)).1; /-> j : ℕ;  k : j ∈ range w_NP;  this : w_pair ((l + u) % 2) 0 j ≤ w_pair ((l + u) % 2) 1 j  ⊢ ¬(w_pair ((l + u) % 2) 0 j = l ∧ w_pair ((l + u) % 2) 1 j = u) -/ omega)
lemma sum_blocks {H : ℕ → ℕ → ℝ} (h : ∀ i j, H i j = H j i) {n} (l : n ≤ w_NJ) : ∑ J ∈ range n, ∑ I ∈ range (J + 1), ∑ i ∈ range (8 * w_mj I), ∑ j ∈ range (8 * w_mj J),
    (let i := 8 * w_tj I + i; let j := 8 * w_tj J + j; (if I < J ∨ j ≤ i then dbl i j else 0) * H i j) = ∑ i ∈ range (8 * w_tj n), ∑ j ∈ range (8 * w_tj n), H i j := by
  have e {n} (h : n < w_NJ) : 8 * w_tj (n + 1) = 8 * w_tj n + 8 * w_mj n := by rw [← mul_add, w_mj, Nat.add_sub_of_le (tj_mono n h)]
  induction n; /-> l : 0 ≤ w_NJ  ⊢ (∑ J ∈ range 0, …) = ∑ i ∈ range (8 * w_tj 0), ∑ j ∈ range (8 * w_tj 0), H i j -/ simp [Lib.out.tj.1]
  --> a✝ : n✝ ≤ w_NJ → (∑ J ∈ range n✝, ∑ I ∈ range (J + 1), ∑ i ∈ range (8 * w_mj I), ∑ j ∈ range (8 * w_mj J), let i := 8 * w_tj I + i; let j := 8 * w_tj J + j; (if I < J ∨ j ≤ i then dbl i j else 0) * H i j) = ∑ i ∈ range (8 * w_tj n✝), ∑ j ∈ range (8 * w_tj n✝), H i j
  --> l : n✝ + 1 ≤ w_NJ
  --> ⊢ (∑ J ∈ range (n✝ + 1), …) = ∑ i ∈ range (8 * w_tj (n✝ + 1)), ∑ j ∈ range (8 * w_tj (n✝ + 1)), H i j
  rename_i n ih
  --> ih : n ≤ w_NJ → (∑ J ∈ range n, ∑ I ∈ range (J + 1), ∑ i ∈ range (8 * w_mj I), ∑ j ∈ range (8 * w_mj J), let i := 8 * w_tj I + i; let j := 8 * w_tj J + j; (if I < J ∨ j ≤ i then dbl i j else 0) * H i j) = ∑ i ∈ range (8 * w_tj n), ∑ j ∈ range (8 * w_tj n), H i j
  --> l : n + 1 ≤ w_NJ
  --> ⊢ (∑ J ∈ range (n + 1), …) = ∑ i ∈ range (8 * w_tj (n + 1)), ∑ j ∈ range (8 * w_tj (n + 1)), H i j
  have a := sum_half (fun i j => h (8 * w_tj n + i) (8 * w_tj n + j)) (8 * w_mj n)
  --> a : ∑ i ∈ range (8 * w_mj n), ∑ j ∈ range (8 * w_mj n), (if j ≤ i then dbl i j else 0) * H (8 * w_tj n + i) (8 * w_tj n + j) = ∑ i ∈ range (8 * w_mj n), ∑ j ∈ range (8 * w_mj n), H (8 * w_tj n + i) (8 * w_tj n + j)
  have b := sum_tiles (T := (8 * w_tj ·)) (n := n) (fun t _ => by gcongr 1; exact tj_mono t (by omega)) fun i => ∑ j ∈ range (8 * w_mj n), H i (8 * w_tj n + j)
  --> b : ∑ i ∈ Ico (8 * w_tj 0) (8 * w_tj n), ∑ j ∈ range (8 * w_mj n), H i (8 * w_tj n + j) = ∑ t ∈ range n, ∑ i ∈ range (8 * w_tj (t + 1) - 8 * w_tj t), ∑ j ∈ range (8 * w_mj n), H (8 * w_tj t + i) (8 * w_tj n + j)
  simp only [← Nat.mul_sub, ← w_mj_back, Lib.out.tj.1, mul_zero, ← range_eq_Ico, dbl] at a b
  --> a : ∑ i ∈ range (8 * w_mj n), ∑ j ∈ range (8 * w_mj n), (if j ≤ i then 2 ^ if i = j then 0 else 1 else 0) * H (8 * w_tj n + i) (8 * w_tj n + j) = …
  --> b : ∑ x ∈ range (8 * w_tj n), ∑ j ∈ range (8 * w_mj n), H x (8 * w_tj n + j) = ∑ x ∈ range n, ∑ x_1 ∈ range (8 * w_mj x), ∑ j ∈ range (8 * w_mj n), H (8 * w_tj x + x_1) (8 * w_tj n + j)
  rw [sum_range_succ, ih (by omega), sum_range_succ, sum_rw (g := fun I => ∑ i ∈ range (8 * w_mj I), ∑ j ∈ range (8 * w_mj n), 2 * H (8 * w_tj I + i) (8 * w_tj n + j)) fun I hI => sum_rw fun i hi => sum_rw fun j _ => ?_]
  swap
  --> I : ℕ;  hI : I < n;  i : ℕ;  hi : i < 8 * w_mj I;  j : ℕ;  x✝ : j < 8 * w_mj n
  --> ⊢ (let i := 8 * w_tj I + i; let j := 8 * w_tj n + j; (if I < n ∨ j ≤ i then dbl i j else 0) * H i j) = 2 * H (8 * w_tj I + i) (8 * w_tj n + j)
  · have := chain (a := I + 1) tj_mono hI (by omega); have := @e I (by omega)
    --> this✝ : w_tj (I + 1) ≤ w_tj n;  this : 8 * w_tj (I + 1) = 8 * w_tj I + 8 * w_mj I
    simp only [dbl, hI, true_or, if_true]; /-> ⊢ (2 ^ if 8 * w_tj I + i = 8 * w_tj n + j then 0 else 1) * H (8 * w_tj I + i) (8 * w_tj n + j) = … -/ rw [if_neg (by omega), pow_one]
  --> ⊢ ∑ i ∈ range (8 * w_tj n), ∑ j ∈ range (8 * w_tj n), H i j + (∑ i ∈ range n, ∑ i_1 ∈ range (8 * w_mj i), ∑ j ∈ range (8 * w_mj n), 2 * H (8 * w_tj i + i_1) (8 * w_tj n + j) + ∑ i ∈ range (8 * w_mj n), ∑ j ∈ range (8 * w_mj n), let i := 8 * w_tj n + i; let j := 8 * w_tj n + j; (if n < n ∨ j ≤ i then dbl i j else 0) * H i j) = …
  simp only [e l, sum_range_add, sum_add_distrib, lt_irrefl, false_or, add_le_add_iff_left, dbl, add_right_inj, a, ← mul_sum, ← b]
  rw [sum_comm (s := range (8 * w_mj n)) (t := range (8 * w_tj n)), sum_rw fun i _ => sum_rw fun j _ => h (8 * w_tj n + j) i]; ring

theorem enum {f : T4} (hp : p < 2) (h : ∀ l u r d, f l u r d = f u l d r) (k : ∀ l u r d, f l u r d = f r d l u) (z : ∀ l u r d, l = 1 ∨ u = 1 ∨ (l + u) % 2 ≠ p → f l u r d = 0) :
    ∑ J ∈ range w_NJ, ∑ I ∈ range (J + 1), blk p I J (at4 f p) = 2 * S4 w_D f := by
  refine (sum_blocks (H := fun i j => dbl (w_pair p 0 i) (w_pair p 1 i) * (dbl (w_pair p 0 j) (w_pair p 1 j) * (at4 f p i j 0 + at4 f p i j 1))) (fun i j => ?_) le_rfl).trans ?_
  --> i j : ℕ
  --> ⊢ dbl (w_pair p 0 i) (w_pair p 1 i) * (dbl (w_pair p 0 j) (w_pair p 1 j) * (at4 f p i j 0 + at4 f p i j 1)) = dbl (w_pair p 0 j) (w_pair p 1 j) * (dbl (w_pair p 0 i) (w_pair p 1 i) * (at4 f p j i 0 + at4 f p j i 1))
  · rw [mul_left_comm]; congr 3; /-> ⊢ at4 f p i j 0 = at4 f p j i 0 -/ exacts [(h ..).trans (k ..), k ..]
  --> ⊢ ∑ i ∈ range (8 * w_tj w_NJ), ∑ j ∈ range (8 * w_tj w_NJ), dbl (w_pair p 0 i) (w_pair p 1 i) * (dbl (w_pair p 0 j) (w_pair p 1 j) * (at4 f p i j 0 + at4 f p i j 1)) = 2 * S4 w_D f
  have a l u := sum_legs (g := fun r d => f l u d r + f l u r d) hp (fun _ _ => add_comm ..) fun r d c => by rw [k, z, k, z, add_zero] <;> omega
  --> a : ∀ (l u : ℕ), ∑ j ∈ range w_NP, dbl (w_pair p 0 j) (w_pair p 1 j) * (f l u (w_pair p 1 j) (w_pair p 0 j) + f l u (w_pair p 0 j) (w_pair p 1 j)) = ∑ l_1 ∈ range w_D, ∑ u_1 ∈ range w_D, (f l u u_1 l_1 + f l u l_1 u_1)
  simp only [← mul_sum, ← w_NP_back, at4, Nat.reduceSub, a, sum_add_distrib, sum_comm (f := fun r d => f _ _ d r), ← two_mul]
  --> ⊢ ∑ i ∈ range w_NP, dbl (w_pair p 0 i) (w_pair p 1 i) * (2 * ∑ y ∈ range w_D, ∑ x ∈ range w_D, f (w_pair p 0 i) (w_pair p 1 i) y x) = 2 * S4 w_D f
  rw [sum_legs (g := fun l u => 2 * ∑ r ∈ range w_D, ∑ d ∈ range w_D, f l u r d) hp (fun l u => by rw [sum_comm]; simp only [h l u]) fun l u c => by simp [z l u _ _ (by omega)]]
  --> ⊢ ∑ l ∈ range w_D, ∑ u ∈ range w_D, 2 * ∑ r ∈ range w_D, ∑ d ∈ range w_D, f l u r d = 2 * S4 w_D f
  simp only [S4, mul_sum]

lemma Slot.cut_eq {s} (S : Slot s t p I J) (a : In I i) (b : In J j) : uO s = cut s i j + (w_sc p i + w_sc p j + if i = j then 0 else 1) := by
  have u {I i} (a : In I i) : w_sc p i ≤ scales p I := Nat.add_sub_of_le a.2.1 ▸ le_max (fun i => w_sc p (8 * w_tj I + i)) (by unfold In at a; /-> S : Slot s t p I✝ J;  a✝ : In I✝ i✝;  a : I < w_NJ ∧ 8 * w_tj I ≤ i ∧ i < 8 * w_tj I + 8 * w_mj I  ⊢ i - 8 * w_tj I < 8 * w_mj I -/ omega)
  rw [cut, S.eq.2.2.1, Nat.sub_add_cancel]; apply le_max_of_le_right; simp only [S.eq]; grw [u a, u b]; /-> ⊢ (scales p I + scales p J + if i = j then 0 else 1) ≤ scales p I + scales p J + 1 -/ split_ifs <;> simp
lemma form_eq (ht : t < 3) (a v n) : (∑ J ∈ range w_NJ, ∑ I ∈ range (J + 1), form t n (xv a v n) I J) + ∑ p ∈ range 2, ∑ J ∈ range w_NJ, ∑ I ∈ range (J + 1),
    2 ^ 135 * blk p I J (fun i j e => gap t p I J i j e * at4 (ww a v n) p i j e) = 2 ^ 135 * (2 * S4 w_D fun l u r d => TI t 0 l u r d * ww a v n l u r d) := by
  have hp := n.mod_lt two_pos
  --> hp : n % 2 < 2
  have z {l u r d} (h : l = 1 ∨ u = 1 ∨ (l + u) % 2 ≠ n % 2) : ww a v n l u r d = 0 := by
    have z {l u} (h : l = 1 ∨ u = 1 ∨ (l + u) % 2 ≠ n % 2) : PP a v n l u = 0 := by rcases h with h | h | h <;> first | exact PP_zero h | simp [PP, h, Z_one]
    simp [ww, z h, @z u l (by omega)]
  rw [sum_eq_single_of_mem _ (mem_range.2 hp) fun p h k => ?_, ← enum hp (fun _ _ _ _ => by rw [TI_diag, ww, add_comm, ww])
    (fun _ _ _ _ => by rw [TI_rot, TI_rot, ww, ww]; ring) fun _ _ _ _ h => by rw [z h, mul_zero]]; swap
  --> p : ℕ;  h : p ∈ range 2;  k : p ≠ n % 2  ⊢ (∑ J ∈ range w_NJ, …) = 0
  · refine sum_eq_zero fun J hJ => sum_eq_zero fun I hI => mul_eq_zero_of_right _ (sum_eq_zero fun i hi => ?_)
    --> J : ℕ;  hJ : J ∈ range w_NJ;  I : ℕ;  hI : I ∈ range (J + 1);  i : ℕ;  hi : i ∈ range (8 * w_mj I)
    --> ⊢ (∑ j ∈ range (8 * w_mj J), have i := 8 * w_tj I + i; have j := 8 * w_tj J + j; (if I < J ∨ j ≤ i then dbl i j else 0) * (dbl (w_pair p 0 i) (w_pair p 1 i) * (dbl (w_pair p 0 j) (w_pair p 1 j) * ((fun i j e => …) i j 0 + (fun i j e => ↑(gap t p I J i j e) * at4 (ww a v n) p i j e) i j 1)))) = 0
    rw [mem_range] at *; /-> h : p < 2;  hJ : J < w_NJ;  hI : I < J + 1;  hi : i < 8 * w_mj I -/ simp [at4, z (.inr (.inr ((All.out.pairs p h (8 * w_tj I + i) (@In.lt _ I _ (by unfold In; omega))).2.2.1.trans_ne k)))]
  --> ⊢ (… + ∑ J ∈ range w_NJ, ∑ I ∈ range (J + 1), 2 ^ 135 * blk (n % 2) I J fun i j e => ↑(gap t (n % 2) I J i j e) * at4 (ww a v n) (n % 2) i j e) = 2 ^ 135 * ∑ J ∈ range w_NJ, ∑ I ∈ range (J + 1), blk (n % 2) I J (at4 (fun l u r d => …) (n % 2))
  simp only [mul_sum, ← sum_add_distrib]; refine sum_rw fun J hJ => sum_rw fun I hI => ?_
  --> J : ℕ;  hJ : J < w_NJ;  I : ℕ;  hI : I < J + 1  ⊢ (form t n (xv a v n) I J + …) = 2 ^ 135 * …
  have S := @slot_of _ t n I J ht (by omega) hJ
  --> S : Slot (8192 * t + 4096 * (n % 2) + 64 * J + I) t (n % 2) I J
  unfold form gap; generalize 8192 * t + _ + _ + I = s at *
  --> s : ℕ;  S : Slot s t (n % 2) I J
  --> ⊢ (tri (8 * w_mj I) (8 * w_mj J) (xv a v n I) (fun x => ↑(MI s x) * 2 ^ 24) (xv a v n J) + 2 ^ 135 * blk (n % 2) I J fun i j e => ↑(have s := s; at4 (TI t 0) (n % 2) i j e - AI s i j e * 2 ^ cut s i j) * at4 (ww a v n) (n % 2) i j e) = …
  rw [show (MI s · * 2 ^ 24 : ℕ → ℝ) = vec (4 * area s) (fun i => (Am s i * 2 ^ uO s * 2 ^ 24 : ℝ)) by ext; simp only [MI, vec]; push_cast; ring, S.half, xv, xv, tri_vec]
  simp only [blk, mul_sum, ← sum_add_distrib]; refine sum_rw fun i hi => sum_rw fun j hj => ?_
  --> i : ℕ;  hi : i < 8 * w_mj I;  j : ℕ;  hj : j < 8 * w_mj J  ⊢ (long)
  have x : In I (8 * w_tj I + i) := by unfold In; omega
  have y : In J (8 * w_tj J + j) := by unfold In; /-> ⊢ J < w_NJ ∧ 8 * w_tj J ≤ 8 * w_tj J + j ∧ 8 * w_tj J + j < 8 * w_tj J + 8 * w_mj J -/ omega
  rw [S.Am_eq hj one_lt_two, show Am s (2 * _) = _ from S.Am_eq hj two_pos, S.cut_eq x y]
  simp only [← add_assoc (16 * _), show ∀ a b, 16 * a + 2 * b = 2 * (8 * a + b) by clear * -; omega]
  generalize 8 * w_tj I + i = i at *; generalize 8 * w_tj J + j = j at *
  --> hi : i✝ < 8 * w_mj I;  hj : j✝ < 8 * w_mj J;  x : In I i;  y : In J j  ⊢ (long)
  have q {j} (h : j < w_NP) e (he : e < 2) : pv a v n (2 * j + e) = PP a v n (w_pair (n % 2) e j) (w_pair (n % 2) (1 - e) j) * 2 ^ 55 / 2 ^ w_pair (n % 2) 2 j := by
    simp only [pv, @arc _ _ (2 * j + e) hp (by omega), show (2 * j + e) / 2 = j ∧ (2 * j + e) % 2 = e by omega]
  have q0 {j} h : pv a v n (2 * j) = _ := q h 0 two_pos
  --> q0 : ∀ {j : ℕ}, j < w_NP → pv a v n (2 * j) = PP a v n (w_pair (n % 2) 0 j) (w_pair (n % 2) (1 - 0) j) * 2 ^ 55 / 2 ^ w_pair (n % 2) 2 j
  --> ⊢ (long)
  simp only [q0 x.lt, q0 y.lt, q x.lt 1 one_lt_two, q y.lt 1 one_lt_two, at4, ww, dbl, w_sc, Nat.reduceSub]
  by_cases c : I < J ∨ j ≤ i <;> simp only [c, if_true, if_false]; swap; /-> c : ¬(I < J ∨ j ≤ i)  ⊢ (long) -/ simp
  --> c : I < J ∨ j ≤ i  ⊢ (long)
  simp only [pow_add _ _ (_ + _), pow_add _ _ (ite ..), Int.cast_sub, Int.cast_mul, Int.cast_pow, Int.cast_ofNat]; field_simp; ring

lemma WW_le (hp : p < 2) (a : i < w_NP) (b : j < w_NP) (he : e < 2) (h : at4 (Bulk t) p i j e) : |at4 WW p i j e| ≤ 64 * ex (weight p i + weight p j) := by
  have n {A} : 0 ≤ sq2 A := by unfold sq2; /-> ⊢ 0 ≤ ∑ a ∈ range d_chi, ∑ b ∈ range d_chi, A a b ^ 2 -/ positivity
  have u {i} (a : i < w_NP) (h : 1 < w_pair p 0 i) : √(sq2 (Z (w_pair p 0 i)) * sq2 (Z (w_pair p 1 i))) ≤ ex (weight p i) := by
    simpa [weight, @arc _ p (2 * i) hp (by simpa), h] using half (mul_le_ex (Zleg_le (leg_lt hp a two_pos)) (Zleg_le (leg_lt hp a one_lt_two)) n)
  replace h := h.2; simp only [lt_min_iff] at h
  --> h : (1 < w_pair p 0 i ∧ 1 < w_pair p 1 i) ∧ 1 < w_pair p (1 - e) j ∧ 1 < w_pair p e j
  grw [← mul_le_ex (u a h.1.1) (u b (by interval_cases e; exacts [h.2.2, h.2.1])) (Real.sqrt_nonneg _), at4, WW_eq, abs_add_le,
    loop_le fun _ _ _ _ => (mu_rot ..).2, loop_le fun _ _ _ _ => (mu_rot ..).2]
  --> ⊢ 32 * √(sq2 (Z (w_pair p 0 i)) * sq2 (Z (w_pair p 1 i)) * (sq2 (Z (w_pair p (1 - e) j)) * sq2 (Z (w_pair p e j)))) + 32 * √(sq2 (Z (w_pair p 1 i)) * sq2 (Z (w_pair p 0 i)) * (sq2 (Z (w_pair p e j)) * sq2 (Z (w_pair p (1 - e) j)))) ≤ 64 * (√(sq2 (Z (w_pair p 0 i)) * sq2 (Z (w_pair p 1 i))) * √(sq2 (Z (w_pair p 0 j)) * sq2 (Z (w_pair p 1 j))))
  simp only [Real.sqrt_mul (mul_nonneg n n), Real.sqrt_mul n]; clear * - he; /-> ⊢ 32 * (√(sq2 (Z (w_pair p 0 i))) * √(sq2 (Z (w_pair p 1 i))) * (√(sq2 (Z (w_pair p (1 - e) j))) * √(sq2 (Z (w_pair p e j))))) + 32 * (√(sq2 (Z (w_pair p 1 i))) * √(sq2 (Z (w_pair p 0 i))) * (√(sq2 (Z (w_pair p e j))) * √(sq2 (Z (w_pair p (1 - e) j))))) ≤ 64 * (√(sq2 (Z (w_pair p 0 i))) * √(sq2 (Z (w_pair p 1 i))) * (√(sq2 (Z (w_pair p 0 j))) * √(sq2 (Z (w_pair p 1 j))))) -/ interval_cases e <;> simp only [Nat.reduceSub] <;> linarith
lemma gap_le (ht : t < 3) (hp : p < 2) (hI : I < J + 1) (hJ : J < w_NJ) :
    |2 ^ 135 * blk p I J fun i j e => gap t p I J i j e * at4 WW p i j e| ≤ if t = 0 then Oerr p I J * ex (w_lam t) / 2 ^ 38 else 0 := by
  have S := @slot_of _ t p I J ht (by omega) hJ
  --> S : Slot (8192 * t + 4096 * (p % 2) + 64 * J + I) t (p % 2) I J
  rw [Nat.mod_eq_of_lt hp] at S
  --> S : Slot (8192 * t + 4096 * p + 64 * J + I) t p I J
  have x {i} (h : i < 8 * w_mj I) : In I (8 * w_tj I + i) := by unfold In; omega
  have y {j} (h : j < 8 * w_mj J) : In J (8 * w_tj J + j) := by unfold In; omega
  have N {i j e} a b he := T_near (t := t) fun h => (@S.star _ _ _ _ _ _ i j e a b he h).2.2
  --> N : ∀ {i j e : ℕ}, In I i → In J j → e < 2 → |TI t 0 (w_pair p 0 i) (w_pair p 1 i) (w_pair p (1 - e) j) (w_pair p e j) - TI t (cut (8192 * t + 4096 * p + 64 * J + I) i j) (w_pair p 0 i) (w_pair p 1 i) (w_pair p (1 - e) j) (w_pair p e j) * 2 ^ cut (8192 * t + 4096 * p + 64 * J + I) i j| ≤ if Bulk t (w_pair p 0 i) (w_pair p 1 i) (w_pair p (1 - e) j) (w_pair p e j) then 2 ^ cut (8192 * t + 4096 * p + 64 * J + I) i j else 0
  have B (g : ℕ → ℕ → ℕ → ℝ) (g0 : ∀ i j e, 0 ≤ g i j e) (h : ∀ i j e, In I i → In J j → e < 2 → at4 (Bulk t) p i j e → |gap t p I J i j e| * ex (weight p i + weight p j) ≤ g i j e) :
      |2 ^ 135 * blk p I J fun i j e => gap t p I J i j e * at4 WW p i j e| ≤ ∑ i ∈ range (8 * w_mj I), ∑ j ∈ range (8 * w_mj J),
        2 ^ 144 * (g (8 * w_tj I + i) (8 * w_tj J + j) 0 + g (8 * w_tj I + i) (8 * w_tj J + j) 1) := by
    simp only [blk, mul_sum]; refine abs_sum_le fun i a => abs_sum_le fun j b => ?_
    --> i : ℕ;  a : i < 8 * w_mj I;  j : ℕ;  b : j < 8 * w_mj J  ⊢ (long)
    replace a := x a; replace b := y b; generalize 8 * w_tj I + i = i at *; generalize 8 * w_tj J + j = j at *
    --> a : In I i;  b : In J j
    --> ⊢ |2 ^ 135 * ((if I < J ∨ j ≤ i then dbl i j else 0) * (dbl (w_pair p 0 i) (w_pair p 1 i) * (dbl (w_pair p 0 j) (w_pair p 1 j) * (↑(gap t p I J i j 0) * at4 WW p i j 0 + ↑(gap t p I J i j 1) * at4 WW p i j 1))))| ≤ 2 ^ 144 * (g i j 0 + g i j 1)
    have u e (he : e < 2) : |gap t p I J i j e * at4 WW p i j e| ≤ 64 * g i j e := by
      by_cases c : at4 (Bulk t) p i j e
      --> c : at4 (Bulk t) p i j e
      · grw [abs_mul, WW_le hp a.lt b.lt he c, ← h i j e a b he c, Int.cast_abs, mul_left_comm]
      --> c : ¬at4 (Bulk t) p i j e
      suffices gap t p I J i j e = 0 by simp [this, g0]
      simp only [gap, AI, S.eq]; split_ifs with k
      --> k : wO (8192 * t + 4096 * p + 64 * J + I) ≠ 0
      --> ⊢ at4 (TI t 0) p i j e - at4 (TI t (cut (8192 * t + 4096 * p + 64 * J + I) i j)) p i j e * 2 ^ cut (8192 * t + 4096 * p + 64 * J + I) i j = 0
      · exact abs_nonpos_iff.1 ((N a b he).trans_eq (if_neg c))
      --> k : ¬wO (8192 * t + 4096 * p + 64 * J + I) ≠ 0
      --> ⊢ at4 (TI t 0) p i j e - 0 * 2 ^ cut (8192 * t + 4096 * p + 64 * J + I) i j = 0
      rw [zero_mul, sub_zero]; /-> ⊢ at4 (TI t 0) p i j e = 0 -/ exact (if_neg c).trans (if_neg fun h => k (S.star a b he h).1)
    have d i j : |dbl i j| ≤ 2 := by unfold dbl; /-> ⊢ |2 ^ if i = j then 0 else 1| ≤ 2 -/ split_ifs <;> simp
    have := g0 i j 0; have := g0 i j 1
    --> this✝ : 0 ≤ g i j 0;  this : 0 ≤ g i j 1
    grw [abs_mul, abs_mul, abs_mul, abs_mul, abs_add_le, u 0 two_pos, u 1 one_lt_two, d, d, show |if I < J ∨ j ≤ i then dbl i j else 0| ≤ 2 by split_ifs <;> simp [d]]
    --> ⊢ |2 ^ 135| * (2 * (2 * (2 * (64 * g i j 0 + 64 * g i j 1)))) ≤ 2 ^ 144 * (g i j 0 + g i j 1)
    norm_num; /-> ⊢ 43556142965880123323311949751266331066368 * … ≤ 22300745198530623141535718272648361505980416 * (g i j 0 + g i j 1) -/ linarith
  split_ifs with t0; swap
  --> t0 : ¬t = 0  ⊢ |2 ^ 135 * blk p I J fun i j e => ↑(gap t p I J i j e) * at4 WW p i j e| ≤ 0
  · exact (B 0 (by simp) fun _ _ _ _ _ _ h => (t0 h.1).elim).trans (by simp)
  --> t0 : t = 0
  --> ⊢ |2 ^ 135 * blk p I J fun i j e => ↑(gap t p I J i j e) * at4 WW p i j e| ≤ ↑(Oerr p I J) * ex (w_lam t) / 2 ^ 38
  subst t0; simp only [mul_zero, zero_add] at S N
  --> ht : 0 < 3
  --> B : ∀ (g : ℕ → ℕ → ℕ → ℝ), (∀ (i j e : ℕ), 0 ≤ g i j e) → (∀ (i j e : ℕ), In I i → In J j → e < 2 → at4 (Bulk 0) p i j e → ↑|gap 0 p I J i j e| * ex (weight p i + weight p j) ≤ g i j e) → |2 ^ 135 * blk p I J fun i j e => ↑(gap 0 p I J i j e) * at4 WW p i j e| ≤ …
  --> S : Slot (4096 * p + 64 * J + I) 0 p I J
  --> N : ∀ {i j e : ℕ}, In I i → In J j → e < 2 → |TI 0 0 (w_pair p 0 i) (w_pair p 1 i) (w_pair p (1 - e) j) (w_pair p e j) - TI 0 (cut (4096 * p + 64 * J + I) i j) (w_pair p 0 i) (w_pair p 1 i) (w_pair p (1 - e) j) (w_pair p e j) * 2 ^ cut (4096 * p + 64 * J + I) i j| ≤ if Bulk 0 (w_pair p 0 i) (w_pair p 1 i) (w_pair p (1 - e) j) (w_pair p e j) then 2 ^ cut (4096 * p + 64 * J + I) i j else 0
  --> ⊢ |2 ^ 135 * blk p I J fun i j e => ↑(gap 0 p I J i j e) * at4 WW p i j e| ≤ ↑(Oerr p I J) * ex (w_lam 0) / 2 ^ 38
  rw [Oerr, if_neg (by omega)]; split_ifs with k
  --> k : wO (4096 * p + 64 * J + I) ≠ 0
  --> ⊢ … ≤ ↑(2 * w_pw (mass p I + mass p J + 8 * uO (4096 * p + 64 * J + I) + 944 - w_lam 0)) * ex (w_lam 0) / 2 ^ 38
  · refine (B (fun i j _ => ex (8 * cut (4096 * p + 64 * J + I) i j + (weight p i + weight p j))) (fun _ _ _ => ex_nn _) fun i j e a b he c => mul_le_ex ?_ le_rfl (ex_nn _)).trans ?_
    --> i j e : ℕ;  a : In I i;  b : In J j;  he : e < 2;  c : at4 (Bulk 0) p i j e
    --> ⊢ ↑|gap 0 p I J i j e| ≤ ex (8 * cut (4096 * p + 64 * J + I) i j)
    · simp only [gap, mul_zero, zero_add, AI, S.eq, if_pos k, ex_8]; /-> ⊢ ↑|at4 (TI 0 0) p i j e - at4 (TI 0 (cut (4096 * p + 64 * J + I) i j)) p i j e * 2 ^ cut (4096 * p + 64 * J + I) i j| ≤ 2 ^ cut (4096 * p + 64 * J + I) i j -/ exact_mod_cast (N a b he).trans_eq (if_pos c)
    --> ⊢ ∑ i ∈ range (8 * w_mj I), ∑ j ∈ range (8 * w_mj J), 2 ^ 144 * (ex (8 * cut (4096 * p + 64 * J + I) (8 * w_tj I + i) (8 * w_tj J + j) + (weight p (8 * w_tj I + i) + weight p (8 * w_tj J + j))) + ex (8 * cut (4096 * p + 64 * J + I) (8 * w_tj I + i) (8 * w_tj J + j) + (weight p (8 * w_tj I + i) + weight p (8 * w_tj J + j)))) ≤ …
    have := le_of_abs_le (@Le.ex (w_lam 0) (mass p I + mass p J + 8 * uO (4096 * p + 64 * J + I) + 944))
    --> this : ex (mass p I + mass p J + 8 * uO (4096 * p + 64 * J + I) + 944) ≤ ↑(w_pw (mass p I + mass p J + 8 * uO (4096 * p + 64 * J + I) + 944 - w_lam 0)) * ex (w_lam 0)
    push_cast; grw [mul_assoc, ← this, add_assoc (_ + _) _ 944, ← mul_le_ex (mul_le_ex (n := mass p I) (m := mass p J) (lsum ..) (lsum ..) (sum_nonneg fun _ _ => ex_nn _)) le_rfl (ex_nn _)]
    --> ⊢ … ≤ 2 * (((∑ i ∈ range (8 * w_mj I), ex (weight p (8 * w_tj I + i) + 8 * (32 - w_sc p (8 * w_tj I + i)))) * ∑ i ∈ range (8 * w_mj J), ex (weight p (8 * w_tj J + i) + 8 * (32 - w_sc p (8 * w_tj J + i)))) * ex (8 * uO (4096 * p + 64 * J + I) + 944)) / 2 ^ 38
    rw [sum_mul_sum]; simp only [sum_mul, mul_sum, sum_div, ← ex_add]; refine sum_le fun i a => sum_le fun j b => ?_
    --> i : ℕ;  a : i < 8 * w_mj I;  j : ℕ;  b : j < 8 * w_mj J
    --> ⊢ … ≤ 2 * ex (weight p (8 * w_tj I + i) + 8 * (32 - w_sc p (8 * w_tj I + i)) + (weight p (8 * w_tj J + j) + 8 * (32 - w_sc p (8 * w_tj J + j))) + …) / 2 ^ 38
    have c := S.cut_eq (x a) (y b)
    --> c : uO (4096 * p + 64 * J + I) = cut (4096 * p + 64 * J + I) (8 * w_tj I + i) (8 * w_tj J + j) + (w_sc p (8 * w_tj I + i) + w_sc p (8 * w_tj J + j) + if 8 * w_tj I + i = 8 * w_tj J + j then 0 else 1)
    refine (fun u v (h : u + 8 * 182 ≤ v) => show 2 ^ 144 * (ex u + ex u) ≤ 2 * ex v / 2 ^ 38 by grw [← ex_mono h, ex_add, ex_8]; linarith) _ _ (by clear * - c; /-> ⊢ … + … + 8 * 182 ≤ … + … -/ omega)
  --> k : ¬wO (4096 * p + 64 * J + I) ≠ 0
  --> ⊢ … ≤ ↑(∑ i ∈ range (8 * w_mj I), ∑ k ∈ range (16 * w_mj J), w_pw (entry p (8 * w_tj I + i) (16 * w_tj J + k))) * ex (w_lam 0) / 2 ^ 38
  refine (B (fun i j e => w_pw (entry p i (2 * j + (1 - e))) * ex (w_lam 0) / 2 ^ 182) (fun _ _ _ => by unfold ex; positivity) fun i j e a b he c => ?_).trans ?_
  --> i j e : ℕ;  a : In I i;  b : In J j;  he : e < 2;  c : at4 (Bulk 0) p i j e
  --> ⊢ ↑|gap 0 p I J i j e| * ex (weight p i + weight p j) ≤ ↑(w_pw (entry p i (2 * j + (1 - e)))) * ex (w_lam 0) / 2 ^ 182
  · rw [le_div_iff₀ (by simp), ← ex_8, mul_assoc, ← ex_add]; refine le_trans ?_ ((ex_add ..).trans_le (mul_le_mul_of_nonneg_right (ex_le_pw _) (ex_nn _)))
    --> ⊢ ↑|gap 0 p I J i j e| * ex (weight p i + weight p j + 8 * 182) ≤ ex (entry p i (2 * j + (1 - e)) + w_lam 0)
    have := a.lt; have := b.lt
    --> this✝ : i < w_NP;  this : j < w_NP
    simpa only [gap, mul_zero, zero_add, AI, if_neg k, zero_mul, sub_zero, entry, @arc _ p (2 * i) hp (by omega), @arc _ p (2 * j + (1 - e)) hp (by omega), at4, Nat.reduceMul, Nat.sub_zero,
      show 2 * i / 2 = i ∧ 2 * i % 2 = 0 ∧ (2 * j + (1 - e)) / 2 = j ∧ (2 * j + (1 - e)) % 2 = 1 - e ∧ 1 - (1 - e) = e by omega] using T_mag c (weight p i + weight p j + 1456) (w_lam 0)
  --> ⊢ ∑ i ∈ range (8 * w_mj I), ∑ j ∈ range (8 * w_mj J), 2 ^ 144 * (↑(w_pw (entry p (8 * w_tj I + i) (2 * (8 * w_tj J + j) + (1 - 0)))) * ex (w_lam 0) / 2 ^ 182 + ↑(w_pw (entry p (8 * w_tj I + i) (2 * (8 * w_tj J + j) + (1 - 1)))) * ex (w_lam 0) / 2 ^ 182) ≤ …
  simp only [show 16 * w_mj J = 2 * (8 * w_mj J) by ring, Kn.sum_pairs, Nat.cast_sum, sum_mul, sum_div]; refine sum_le fun i _ => sum_le fun j _ => le_of_eq ?_
  --> i : ℕ;  x✝¹ : i < 8 * w_mj I;  j : ℕ;  x✝ : j < 8 * w_mj J
  --> ⊢ … = ↑(w_pw (entry p (8 * w_tj I + i) (16 * w_tj J + 2 * j)) + w_pw (entry p (8 * w_tj I + i) (16 * w_tj J + (2 * j + 1)))) * ex (w_lam 0) / 2 ^ 38
  push_cast; /-> ⊢ 2 ^ 144 * (↑(w_pw (entry p (8 * w_tj I + i) (2 * (8 * w_tj J + j) + 1))) * ex (w_lam 0) / 2 ^ 182 + ↑(w_pw (entry p (8 * w_tj I + i) (2 * (8 * w_tj J + j) + 0))) * ex (w_lam 0) / 2 ^ 182) = (↑(w_pw …) + ↑(w_pw …)) * ex (w_lam 0) / 2 ^ 38 -/ ring_nf

lemma sum_RR : (S4 w_D fun l u r d => TI t 0 l u r d * RR l u r d) = 2 ^ 140 * ((if t = 0 then S4 d_D fun l u r d =>
    sgn (o_neg l) * sgn (o_neg u) * sgn (o_neg r) * sgn (o_neg d) * Ot.T l u r d * RR (l + 2) (u + 2) (r + 2) (d + 2) else 0) +
    (coef t 0 * RR 0 0 0 0 + 2 * ∑ s ∈ range d_D, coef t (s + 2) * RR 0 (s + 2) 0 (s + 2))) := by
  have s (f : ℕ → ℝ) : ∑ l ∈ range w_D, f l = ∑ s ∈ range d_D, f (s + 2) + f 1 + f 0 := by rw [← All.out.sizes.1, sum_range_succ', sum_range_succ']
  trans (S4 w_D fun l u r d => if Bulk t l u r d then TI t 0 l u r d * RR l u r d else 0) + 2 ^ 140 * S4 w_D fun l u r d => if IsStar l u r d then coef t (l + u) * RR l u r d else 0
  --> ⊢ … = (S4 w_D fun l u r d => if Bulk t l u r d then ↑(TI t 0 l u r d) * RR l u r d else 0) + 2 ^ 140 * S4 w_D fun l u r d => if IsStar l u r d then ↑(coef t (l + u)) * RR l u r d else 0
  · rw [S4_mul, S4_add]; refine S4_ext fun l u r d => ?_; unfold TI; /-> l u r d : ℕ  ⊢ (long) -/ split_ifs <;> first | omega | (push_cast; ring1)
  --> ⊢ ((S4 w_D fun l u r d => if Bulk t l u r d then ↑(TI t 0 l u r d) * RR l u r d else 0) + 2 ^ 140 * S4 w_D fun l u r d => if IsStar l u r d then ↑(coef t (l + u)) * RR l u r d else 0) = …
  rw [mul_add]; congr 1
  --> ⊢ … = 2 ^ 140 * if t = 0 then … else 0
  · split_ifs with h; swap; /-> h : ¬t = 0  ⊢ (S4 w_D fun l u r d => if Bulk t l u r d then ↑(TI t 0 l u r d) * RR l u r d else 0) = 2 ^ 140 * 0 -/ simp [S4, Bulk, h]
    --> h : t = 0  ⊢ … = 2 ^ 140 * …
    have u {f g : ℕ → ℝ} (z : f 0 = 0 ∧ f 1 = 0) (e : ∀ s, f (s + 2) = g s) : ∑ l ∈ range w_D, f l = ∑ s ∈ range d_D, g s := by simp [s, z, e]
    rw [S4_mul]; iterate 4 refine u (by simp [Bulk]) fun _ => ?_
    --> ⊢ (fun l u r d => …) (x✝³ + 2) (x✝² + 2) (x✝¹ + 2) (x✝ + 2) = (fun a b c d => 2 ^ 140 * (sgn (o_neg a) * sgn (o_neg b) * sgn (o_neg c) * sgn (o_neg d) * Ot.T a b c d * RR (a + 2) (b + 2) (c + 2) (d + 2))) x✝³ x✝² x✝¹ x✝
    beta_reduce; rw [TI, if_pos (by omega), if_pos (by omega)]; simp only [Ot.T_eq, pm, w_J, sgn, Nat.add_sub_cancel, pow_zero, Int.ediv_one]
    --> ⊢ ↑((if (min (o_neg x✝³) 1 + min (o_neg x✝²) 1 + min (o_neg x✝¹) 1 + min (o_neg x✝) 1) % 2 = 0 then 1 else -1) * Ot.I x✝³ x✝² x✝¹ x✝) * RR (x✝³ + 2) (x✝² + 2) (x✝¹ + 2) (x✝ + 2) = 2 ^ 140 * (((((if o_neg x✝³ = 0 then 1 else -1) * if o_neg x✝² = 0 then 1 else -1) * if o_neg x✝¹ = 0 then 1 else -1) * if o_neg x✝ = 0 then 1 else -1) * (↑(Ot.I x✝³ x✝² x✝¹ x✝) / 2 ^ 140) * RR (x✝³ + 2) (x✝² + 2) (x✝¹ + 2) (x✝ + 2))
    clear * -; split_ifs <;> first | omega | (push_cast; ring1)
  --> ⊢ (2 ^ 140 * …) = 2 ^ 140 * …
  congr 1; simp only [S4, ite_and, sum_ite_irrel, sum_const_zero, sum_ite_eq]; simp +contextual only [if_true]
  --> ⊢ (∑ x ∈ range w_D, ∑ x_1 ∈ range w_D, if min x x_1 = 0 then if x + x_1 ≠ 1 then ↑(coef t (x + x_1)) * RR x x_1 x x_1 else 0 else 0) = ↑(coef t 0) * RR 0 0 0 0 + …
  simp [s, RR, ring_rot (A := Z (_ + 2))]; /-> ⊢ ∑ x ∈ range d_D, ↑(coef t (x + 2)) * ring (Z 0) (Z (x + 2)) (Z 0) (Z (x + 2)) + (∑ x ∈ range d_D, ↑(coef t (x + 2)) * ring (Z 0) (Z (x + 2)) (Z 0) (Z (x + 2)) + ↑(coef t 0) * ring (Z 0) (Z 0) (Z 0) (Z 0)) = ↑(coef t 0) * ring (Z 0) (Z 0) (Z 0) (Z 0) + 2 * ∑ x ∈ range d_D, ↑(coef t (x + 2)) * ring (Z 0) (Z (x + 2)) (Z 0) (Z (x + 2)) -/ ring

lemma table_le {N O} (h : Ot.Near N O) {J : ℕ → ℝ} (j : ∀ s, |J s| = 1) : |(S4 d_D fun l u r d => J l * J u * J r * J d * O l u r d * RR (l + 2) (u + 2) (r + 2) (d + 2)) -
    S4 d_D fun l u r d => J l * J u * J r * J d * Ot.T l u r d * RR (l + 2) (u + 2) (r + 2) (d + 2)| ≤ w_two 656 * taberr := by
  obtain ⟨D, l, -, -, -, t⟩ := All.out.sizes
  --> D : d_D + 2 = w_D;  l : d_D ≤ o_D;  t : 0 < o_tests
  have e := Ot.err_nonneg All.out.of_otab t
  --> e : 0 ≤ o_err 0
  have w := All.out.weights
  --> w : ∀ g < 4, ∀ l < d_D, 0 < o_w 0 g l
  have s l : 0 ≤ sharp l := by unfold sharp w_ex w_two; /-> ⊢ 0 ≤ min (2 ^ (Zleg (l + 2) / 8) * √√√2 ^ (Zleg (l + 2) % 8)) (∑ a ∈ range w_chi, if a < w_knob 14 then 2 ^ 328 * ∑ b ∈ range (w_knob 14), d_wide (d_Z 0 l a b) (d_Z 1 l a b) ^ 2 else 2 * (2 ^ (2 * Zrow a (l + 2) / 8) * √√√2 ^ (2 * Zrow a (l + 2) % 8))) -/ positivity
  let x g l := sharp l / o_w 0 g l ^ 2
  rw [taberr, mul_div_cancel₀ _ (by exact (pow_pos two_pos _).ne'), S4_sub]
  --> ⊢ |S4 d_D fun a b c d => J a * J b * J c * J d * O a b c d * RR (a + 2) (b + 2) (c + 2) (d + 2) - J a * J b * J c * J d * Ot.T a b c d * RR (a + 2) (b + 2) (c + 2) (d + 2)| ≤ o_err 0 * √(∏ g ∈ range 4, ∑ l ∈ range d_D, sharp l / o_w 0 g l ^ 2)
  refine (S4_le fun l a u b r c d k => ?_).trans ((@S4_dot _ (fun l u r d => o_w 0 0 l * o_w 0 1 u * o_w 0 2 r * o_w 0 3 d * (O l u r d - Ot.T l u r d))
    fun l u r d => √(x 0 l) * √(x 1 u) * √(x 2 r) * √(x 3 d)).trans (mul_le_mul (Real.sqrt_le_iff.2 ⟨e, le_trans ?_ (h.2 0 t)⟩) (le_of_eq ?_) (Real.sqrt_nonneg _) e))
  --> l : ℕ;  a : l < d_D;  u : ℕ;  b : u < d_D;  r : ℕ;  c : r < d_D;  d : ℕ;  k : d < d_D
  --> ⊢ |J l * J u * J r * J d * O l u r d * RR (l + 2) (u + 2) (r + 2) (d + 2) - J l * J u * J r * J d * Ot.T l u r d * RR (l + 2) (u + 2) (r + 2) (d + 2)| ≤ |o_w 0 0 l * o_w 0 1 u * o_w 0 2 r * o_w 0 3 d * (O l u r d - Ot.T l u r d) * (√(x 0 l) * √(x 1 u) * √(x 2 r) * √(x 3 d))|
  · have n {A} : 0 ≤ sq2 A := by unfold sq2; positivity
    have q g {l} (h : l < d_D) (k : g < 4 := by simp) : √(sq2 (Z (l + 2))) ≤ |o_w 0 g l * √(x g l)| := by
      grw [Real.sqrt_div (s _), Real.sqrt_sq (w g k l h).le, mul_div_cancel₀ _ (w g k l h).ne', sharp_le (by omega), ← le_abs_self]
    grw [← sub_mul, ← mul_sub, abs_mul, RR, ring, loop_le fun _ _ _ _ => abs_one.le]; simp only [Real.sqrt_mul (mul_nonneg n n), Real.sqrt_mul n]
    --> ⊢ |J l * J u * J r * J d * (O l u r d - Ot.T l u r d)| * (1 * (√(sq2 (Z (l + 2))) * √(sq2 (Z (u + 2))) * (√(sq2 (Z (r + 2))) * √(sq2 (Z (d + 2)))))) ≤ …
    grw [q 0 a, q 1 b, q 2 c, q 3 k]; simp only [abs_mul, j]; /-> ⊢ 1 * 1 * 1 * 1 * |O l u r d - Ot.T l u r d| * (1 * (|o_w 0 0 l| * |√(x 0 l)| * (|o_w 0 1 u| * |√(x 1 u)|) * (|o_w 0 2 r| * |√(x 2 r)| * (|o_w 0 3 d| * |√(x 3 d)|)))) ≤ |o_w 0 0 l| * |o_w 0 1 u| * |o_w 0 2 r| * |o_w 0 3 d| * |O l u r d - Ot.T l u r d| * (|√(x 0 l)| * |√(x 1 u)| * |√(x 2 r)| * |√(x 3 d)|) -/ linarith
  --> ⊢ (S4 d_D fun a b c d => (o_w 0 0 a * o_w 0 1 b * o_w 0 2 c * o_w 0 3 d * (O a b c d - Ot.T a b c d)) ^ 2) ≤ ∑ l ∈ range N, ∑ u ∈ range N, ∑ r ∈ range N, ∑ d ∈ range N, (o_w 0 0 l * o_w 0 1 u * o_w 0 2 r * o_w 0 3 d * (O l u r d - Ot.T l u r d)) ^ 2
  · iterate 4 refine (sum_le fun _ _ => ?_).trans (sum_le_sum_of_subset_of_nonneg (range_mono (l.trans h.1)) fun _ _ _ => by positivity)
    --> x✝⁶ : x✝⁷ < d_D;  x✝⁴ : x✝⁵ < d_D;  x✝² : x✝³ < d_D;  x✝ : x✝¹ < d_D
    --> ⊢ (fun a b c d => …) x✝⁷ x✝⁵ x✝³ x✝¹ ≤ (o_w 0 0 x✝⁷ * o_w 0 1 x✝⁵ * o_w 0 2 x✝³ * o_w 0 3 x✝¹ * (O x✝⁷ x✝⁵ x✝³ x✝¹ - Ot.T x✝⁷ x✝⁵ x✝³ x✝¹)) ^ 2
    rfl
  --> ⊢ √(S4 d_D fun a b c d => (√(x 0 a) * √(x 1 b) * √(x 2 c) * √(x 3 d)) ^ 2) = …
  simp only [S4, mul_pow, x, Real.sq_sqrt (div_nonneg (s _) (sq_nonneg _)), ← mul_sum, ← sum_mul, prod_range_succ, prod_range_zero, one_mul]

theorem job (ht : t < 3) : |(S4 w_D fun l u r d => TI t 0 l u r d * RR l u r d) / 2 ^ 140 / w_two 656 - (t / 2 : ℕ)| + 3 * starerr + (if t = 0 then taberr else 0) ≤ w_bound t := by
  have h := run_le (t := t) All.out.test (fun d h => prod_ne_zero_iff.1 (ite_ne_right_iff.1 ((w_main_eq d ▸ h).trans_ne one_ne_zero)).2 _ (mem_range.2 ht))
    (by have := All.out.sizes; have := Lib.out.tb.2.1; omega) fun a _ v hv n ha => est ha hv ht
  --> h : (|(usum fun a v n => ∑ J ∈ range w_NJ, ∑ I ∈ range (J + 1), form t n (xv a v n) I J) / w_two 936 - ↑(t / 2)| + 3 * starerr + if t = 0 then ↑(∑ p ∈ range 2, ∑ J ∈ range w_NJ, ∑ I ∈ range (J + 1), Oerr p I J) * ex (w_lam t) / 2 ^ 38 / w_two 936 + taberr else 0) ≤ w_bound t
  have e := congrArg usum (funext₃ (form_eq ht))
  --> e : (usum fun a b c => ∑ J ∈ range w_NJ, ∑ I ∈ range (J + 1), form t c (xv a b c) I J + ∑ p ∈ range 2, ∑ J ∈ range w_NJ, ∑ I ∈ range (J + 1), 2 ^ 135 * blk p I J fun i j e => ↑(gap t p I J i j e) * at4 (ww a b c) p i j e) = usum fun a b c => 2 ^ 135 * (2 * S4 w_D fun l u r d => ↑(TI t 0 l u r d) * ww a b c l u r d)
  have g := abs_sum_le fun p hp => abs_sum_le (n := w_NJ) fun J hJ => abs_sum_le (n := J + 1) fun I hI => gap_le ht hp hI hJ
  --> g : |∑ i ∈ range 2, ∑ i_1 ∈ range w_NJ, ∑ i_2 ∈ range (i_1 + 1), 2 ^ 135 * blk i i_2 i_1 fun i_3 j e => ↑(gap t i i_2 i_1 i_3 j e) * at4 WW i i_3 j e| ≤ ∑ i ∈ range 2, ∑ i_1 ∈ range w_NJ, ∑ i_2 ∈ range (i_1 + 1), if t = 0 then ↑(Oerr i i_2 i_1) * ex (w_lam t) / 2 ^ 38 else 0
  rw [usum_add] at e; generalize usum _ = x at h e
  --> x : ℝ;  h : (|x / w_two 936 - ↑(t / 2)| + 3 * starerr + …) ≤ w_bound t
  --> e : (x + usum fun a b c => …) = …
  simp only [blk, S4, at4, usum_sum, usum_mul, usum_add, ← WW.eq_1] at e g
  rw [← S4, sum_WW] at e; generalize ∑ p ∈ range 2, (_ : ℝ) = y at e g
  --> y : ℝ;  e : x + y = 2 ^ 135 * (2 * (16 * S4 w_D fun l u r d => ↑(TI t 0 l u r d) * RR l u r d))
  --> g : |y| ≤ ∑ i ∈ range 2, ∑ i_1 ∈ range w_NJ, ∑ i_2 ∈ range (i_1 + 1), if t = 0 then ↑(Oerr i i_2 i_1) * ex (w_lam t) / 2 ^ 38 else 0
  have T : 0 < w_two 656 := pow_pos two_pos _
  rw [show w_two 936 = w_two 656 * 2 ^ 140 * 2 ^ 140 by rw [w_two, w_two, ← pow_add, ← pow_add], eq_sub_of_add_eq e] at h
  --> h : (|(2 ^ 135 * (2 * (16 * S4 w_D fun l u r d => ↑(TI t 0 l u r d) * RR l u r d)) - y) / (w_two 656 * 2 ^ 140 * 2 ^ 140) - ↑(t / 2)| + 3 * starerr + if t = 0 then … / (w_two 656 * 2 ^ 140 * 2 ^ 140) + taberr else 0) ≤ w_bound t
  refine le_trans ?_ h; clear h e; generalize w_two 656 = c at *
  --> c : ℝ;  T : 0 < c
  --> ⊢ (|… / c - ↑(t / 2)| + 3 * starerr + if t = 0 then taberr else 0) ≤ |(2 ^ 135 * (2 * (16 * S4 w_D fun l u r d => ↑(TI t 0 l u r d) * RR l u r d)) - y) / (c * 2 ^ 140 * 2 ^ 140) - ↑(t / 2)| + 3 * starerr + if t = 0 then ↑(∑ p ∈ range 2, ∑ J ∈ range w_NJ, ∑ I ∈ range (J + 1), Oerr p I J) * ex (w_lam t) / 2 ^ 38 / (c * 2 ^ 140 * 2 ^ 140) + taberr else 0
  grw [abs_sub_le _ ((2 ^ 135 * (2 * (16 * S4 w_D fun l u r d => TI t 0 l u r d * RR l u r d)) - y) / (c * 2 ^ 140 * 2 ^ 140)),
    show ∀ z, z / 2 ^ 140 / c - (2 ^ 135 * (2 * (16 * z)) - y) / (c * 2 ^ 140 * 2 ^ 140) = y / (c * 2 ^ 140 * 2 ^ 140) from fun _ => by ring, abs_div, g]
  --> ⊢ ((∑ i ∈ range 2, ∑ i_1 ∈ range w_NJ, ∑ i_2 ∈ range (i_1 + 1), if t = 0 then ↑(Oerr i i_2 i_1) * ex (w_lam t) / 2 ^ 38 else 0) / |c * 2 ^ 140 * 2 ^ 140| + … + 3 * starerr + if t = 0 then taberr else 0) ≤ |(2 ^ 135 * (2 * (16 * S4 w_D fun l u r d => ↑(TI t 0 l u r d) * RR l u r d)) - y) / (c * 2 ^ 140 * 2 ^ 140) - ↑(t / 2)| + 3 * starerr + …
  rw [abs_of_pos (by positivity)]; split_ifs; swap; /-> h✝ : ¬t = 0  ⊢ (∑ x ∈ range 2, ∑ x ∈ range w_NJ, ∑ x ∈ range (x + 1), 0) / (c * 2 ^ 140 * 2 ^ 140) + … + 3 * starerr + 0 ≤ … + 0 -/ simp
  --> h✝ : t = 0
  --> ⊢ (∑ x ∈ range 2, ∑ x_1 ∈ range w_NJ, ∑ x_2 ∈ range (x_1 + 1), ↑(Oerr x x_2 x_1) * ex (w_lam t) / 2 ^ 38) / (c * 2 ^ 140 * 2 ^ 140) + … + 3 * starerr + taberr ≤ … + (… + taberr)
  simp only [← sum_div, ← sum_mul, Nat.cast_sum]; /-> ⊢ (∑ i ∈ range 2, ∑ i_1 ∈ range w_NJ, ∑ i_2 ∈ range (i_1 + 1), ↑(Oerr i i_2 i_1)) * ex (w_lam t) / 2 ^ 38 / (c * 2 ^ 140 * 2 ^ 140) + … + 3 * starerr + taberr ≤ … + ((∑ x ∈ range 2, ∑ x_1 ∈ range w_NJ, ∑ x_2 ∈ range (x_1 + 1), ↑(Oerr x x_2 x_1)) * ex (w_lam t) / 2 ^ 38 / (c * 2 ^ 140 * 2 ^ 140) + taberr) -/ linarith

omit [All] in
theorem wheel {t : Net} {K} (f : Facts_wheel) (w : t.Wf) (z : t.HasZ K) (h : Ot.Near t.N t.O) (j : ∀ s, t.J s = sgn (o_neg s)) : t.Wheel w_ez w_ez1 := by
  have : All := ⟨f⟩
  obtain ⟨z0, z1, z2⟩ := traces w z
  --> z0 : t.z00 = ring star star star star
  --> z1 : t.z10 = ∑ s ∈ range d_D, t.J s * ring star (dZ s) star (dZ s)
  --> z2 : t.dz + t.z10 = S4 d_D fun l u r d => t.J l * t.J u * t.J r * t.J d * t.O l u r d * ring (dZ l) (dZ u) (dZ r) (dZ d)
  have T : 0 < w_two 656 := pow_pos two_pos _
  have u {x y e} (h : |x - w_two 656 * y| ≤ w_two 656 * e) : ∃ d, |d| ≤ e ∧ x = w_two 656 * (y + d) :=
    ⟨(x - w_two 656 * y) / w_two 656, by rwa [abs_div, abs_of_pos T, div_le_iff₀' T], by field_simp; /-> x y e : ℝ;  h : |x - w_two 656 * y| ≤ w_two 656 * e  ⊢ x = w_two 656 * y + (x - w_two 656 * y) -/ ring⟩
  obtain ⟨a, ha, ea⟩ := @u (RR 0 0 0 0) t.z00 _ (z0 ▸ star_le.1)
  --> a : ℝ;  ha : |a| ≤ starerr;  ea : RR 0 0 0 0 = w_two 656 * (t.z00 + a)
  obtain ⟨b, hb, eb⟩ := @u (∑ s ∈ range d_D, t.J s * RR 0 (s + 2) 0 (s + 2)) t.z10 (starerr / 2) (by
    --> ⊢ |∑ s ∈ range d_D, t.J s * RR 0 (s + 2) 0 (s + 2) - w_two 656 * t.z10| ≤ w_two 656 * (starerr / 2)
    rw [z1, mul_sum, ← sum_sub_distrib, ← mul_div_assoc]
    --> ⊢ |∑ x ∈ range d_D, (t.J x * RR 0 (x + 2) 0 (x + 2) - w_two 656 * (t.J x * ring star (dZ x) star (dZ x)))| ≤ w_two 656 * starerr / 2
    exact (abs_sum_le fun s _ => by rw [mul_left_comm, ← mul_sub, abs_mul, j, abs_sgn, one_mul]; rfl).trans star_le.2)
  --> b : ℝ;  hb : |b| ≤ starerr / 2
  --> eb : ∑ s ∈ range d_D, t.J s * RR 0 (s + 2) 0 (s + 2) = w_two 656 * (t.z10 + b)
  obtain ⟨c, hc, ec⟩ := @u _ (t.dz + t.z10) _ (le_trans (by
    --> ⊢ |?m.283 - w_two 656 * (t.dz + t.z10)| ≤ |(S4 d_D fun l u r d => sgn (o_neg l) * sgn (o_neg u) * sgn (o_neg r) * sgn (o_neg d) * t.O l u r d * RR (l + 2) (u + 2) (r + 2) (d + 2)) - S4 d_D fun l u r d => sgn (o_neg l) * sgn (o_neg u) * sgn (o_neg r) * sgn (o_neg d) * Ot.T l u r d * RR (l + 2) (u + 2) (r + 2) (d + 2)|
    rw [abs_sub_comm, z2, S4_mul, S4_ext fun _ _ _ _ => ?_]; simp only [RR, j, funext₂ (Z_eq _), ring_scale]; ring) (table_le h fun s => abs_sgn (o_neg s)))
  --> c : ℝ;  hc : |c| ≤ taberr
  --> ec : (S4 d_D fun l u r d => sgn (o_neg l) * sgn (o_neg u) * sgn (o_neg r) * sgn (o_neg d) * Ot.T l u r d * RR (l + 2) (u + 2) (r + 2) (d + 2)) = w_two 656 * (t.dz + t.z10 + c)
  have C s : coef 0 (s + 2) = -t.J s ∧ coef 1 (s + 2) = t.J s ∧ coef 2 (s + 2) = 0 := by cases e : o_neg s <;> simp [coef, j, w_J, sgn, e]
  have j0 := @job _ 0 (by simp); have j1 := @job _ 1 (by simp); have j2 := @job _ 2 (by simp)
  --> j0 : (|(S4 w_D fun l u r d => ↑(TI 0 0 l u r d) * RR l u r d) / 2 ^ 140 / w_two 656 - ↑(0 / 2)| + 3 * starerr + if 0 = 0 then taberr else 0) ≤ w_bound 0
  --> j1 : (|(S4 w_D fun l u r d => ↑(TI 1 0 l u r d) * RR l u r d) / 2 ^ 140 / w_two 656 - ↑(1 / 2)| + 3 * starerr + if 1 = 0 then taberr else 0) ≤ w_bound 1
  --> j2 : (|(S4 w_D fun l u r d => ↑(TI 2 0 l u r d) * RR l u r d) / 2 ^ 140 / w_two 656 - ↑(2 / 2)| + 3 * starerr + if 2 = 0 then taberr else 0) ≤ w_bound 2
  simp only [sum_RR, C, neg_mul, sum_neg_distrib, ea, eb, ec] at j0 j1 j2
  --> j0 : (|2 ^ 140 * ((if True then w_two 656 * (t.dz + t.z10 + c) else 0) + (↑(coef 0 0) * (w_two 656 * (t.z00 + a)) + 2 * -(w_two 656 * (t.z10 + b)))) / 2 ^ 140 / w_two 656 - ↑(0 / 2)| + 3 * starerr + if True then taberr else 0) ≤ w_bound 0
  --> j1 : (|2 ^ 140 * ((if 1 = 0 then w_two 656 * (t.dz + t.z10 + c) else 0) + (↑(coef 1 0) * (w_two 656 * (t.z00 + a)) + 2 * (w_two 656 * (t.z10 + b)))) / 2 ^ 140 / w_two 656 - ↑(1 / 2)| + 3 * starerr + if 1 = 0 then taberr else 0) ≤ w_bound 1
  --> j2 : (|2 ^ 140 * ((if 2 = 0 then w_two 656 * (t.dz + t.z10 + c) else 0) + (↑(coef 2 0) * (w_two 656 * (t.z00 + a)) + 2 * ∑ x ∈ range d_D, ↑0 * RR 0 (x + 2) 0 (x + 2))) / 2 ^ 140 / w_two 656 - ↑(2 / 2)| + 3 * starerr + if 2 = 0 then taberr else 0) ≤ w_bound 2
  clear ea eb ec z0 z1 z2; simp [coef, add_div, neg_div, mul_div_assoc (2 : ℝ), T.ne'] at j0 j1 j2
  --> j0 : |t.dz + t.z10 + c + (t.z00 + a + -(2 * (t.z10 + b)))| + 3 * starerr + taberr ≤ w_bound 0
  --> j1 : |-(2 * (t.z00 + a)) + 2 * (t.z10 + b)| + 3 * starerr ≤ w_bound 1
  --> j2 : |t.z00 + a - 1| + 3 * starerr ≤ w_bound 2
  simp only [← le_sub_iff_add_le, abs_le] at j0 j1 j2 ha hb hc
  --> j0 : -(w_bound 0 - taberr - 3 * starerr) ≤ … ∧ t.dz ≤ w_bound 0 - taberr - 3 * starerr - (t.z00 + a + -(2 * (t.z10 + b))) - c - t.z10
  --> j1 : -(w_bound 1 - 3 * starerr) ≤ … ∧ -(2 * (t.z00 + a)) ≤ w_bound 1 - 3 * starerr - 2 * (t.z10 + b)
  --> j2 : -(w_bound 2 - 3 * starerr) ≤ t.z00 + a - 1 ∧ t.z00 + a - 1 ≤ w_bound 2 - 3 * starerr
  --> ha : -starerr ≤ a ∧ a ≤ starerr;  hb : -(starerr / 2) ≤ b ∧ b ≤ starerr / 2
  --> hc : -taberr ≤ c ∧ c ≤ taberr
  have m := max_le_iff.1 (le_refl w_ez1)
  --> m : w_bound 1 / 2 ≤ w_ez1 ∧ w_bound 2 ≤ w_ez1
  constructor <;> simp only [abs_le, w_ez] <;> constructor <;> linarith

end
end Wh

end

section -- Fi.Main




/-! The defects of the network. See notes/fine.md. -/
namespace Fi
noncomputable section
open Finset Numerics


open Matrix Sp
open Co (Ix)
open Dt (mat)
open scoped Matrix.Norms.Frobenius
seal f_bnd
def Δ : Ten := fun l u r d => Ot.O l u r d - Ot.T l u r d
lemma mat_sub (x y : ℕ → ℕ → ℝ) : (mat fun a b => x a b - y a b) = mat x - mat y := rfl
def col (u : ℕ → ℝ) : Col := of fun a _ => u a
lemma by_cols {β : Type} [Fintype β] (M : Mat) (A : Matrix Ix β ℝ) : ‖M * A‖ ^ 2 = ∑ b, l2 (M *ᵥ Aᵀ b) ^ 2 := by simp only [norm_sq, l2_sq]; /-> ⊢ ∑ i, ∑ j, (M * A) i j ^ 2 = ∑ x, ∑ i, (M *ᵥ Aᵀ x) i ^ 2 -/ exact sum_comm

def bounds (m g h b r k : ℝ) : Bounds :=
  let F (f : ℝ → ℝ → ℝ → ℝ → ℝ → ℝ → ℝ) := f m g h b r k; ⟨f_e0, F f_e1, F f_e1P, F f_p1, F f_p1P, F f_dd1, f_d0R, F f_d1, F f_d1R, F f_xR⟩
structure Model (t : Net) : Prop where
  f : Facts_fine
  z : t.HasZ Dt.K
  eq : t.N = o_N ∧ (∀ s : Lg, t.J s = J s) ∧ t.O = Ot.O ∧ t.R = Co.R Dt.K
namespace Model
variable {t : Net} (h : Model t)
include h
lemma C : Ctx := ⟨h.f, t, h.z⟩
lemma mats : mat t.R = mR ∧ mat t.C = mC ∧ mat t.Ci = Ci ∧ ∀ s : Lg, mat (t.E s) = mE s := by
  have : mS = mat Co.gS * Co.sig ∧ Wa = Co.sig * Co.down ∧ Wi = Co.up * Co.sig ∧ ∀ s : Lg, mZ s = Co.up * mat (Co.hatY s) := by
    refine ⟨(Co.mat_dm' ..).symm, ?_, ?_, fun s => ?_⟩ <;> ext <;> simp only [Wa, Wi, Co.sig, Co.up, Co.down, Co.dm, diagonal_mul_diagonal, mul_one_div, mul_comm (sgn _) (_ ^ _)]
    --> s : Lg;  i✝ j✝ : Fin d_chi  ⊢ mZ s i✝ j✝ = ((diagonal fun a => 4 ^ d_k ↑a) * mat (Co.hatY ↑s)) i✝ j✝
    simp [mZ, mat, Co.hatY, Co.hatZ, Run.four]; /-> ⊢ dZ ↑s ↑i✝ ↑j✝ * 2 ^ d_k ↑j✝ * 2 ^ d_k ↑i✝ = 2 ^ d_k ↑i✝ * 2 ^ d_k ↑i✝ * (dZ ↑s ↑i✝ ↑j✝ * 2 ^ d_k ↑j✝ / 2 ^ d_k ↑i✝) -/ field
  simp only [h.eq, Co.mat_R, Co.mat_C h.z, Co.mat_Ci h.z, Co.mat_E h.z, ← η.eq_1, ← mK.eq_1, ← mL.eq_1]; fi_words h.C [this]; /-> ⊢ True ∧ True ∧ True ∧ ∀ (s : Lg), True -/ simp
lemma sL (x) : t.sL x = ∑ s : Lg, x s := by rw [Net.sL, h.eq.1, sum_range]
lemma bond (A B : ℕ → ℕ → ℝ) : (mat fun a b => t.bond fun c => A a c * B c b) = mat A * η * mat B := Co.mat_bond h.z A B
lemma leg (A : ℕ → ℕ → ℕ → ℝ) : (mat fun a b => t.leg fun s => A s a b) = ∑ s : Lg, J s • mat (A s) := by ext; /-> i✝ j✝ : Fin d_chi  ⊢ mat (fun a b => t.leg fun s => A s a b) i✝ j✝ = (∑ s, J s • mat (A ↑s)) i✝ j✝ -/ simp [mat, Net.leg, h.eq.1, h.eq.2.1, Matrix.sum_apply, sum_range]
lemma both (A B : ℕ → ℕ → ℕ → ℝ) : (mat fun a g => t.both fun r b => A r a b * B r b g) = ct (mat <| A ·) (mat <| B ·) := by simp only [Net.both, h.leg, h.bond, ct]
lemma Y (s : Lg) : mat (t.Y s) = mY s ∧ (mat fun a b => t.Y s b a) = (mY s)ᵀ := by rw [← Co.mat_T (t.Y s)]; unfold Net.Y; /-> ⊢ (mat fun a b => t.bond fun c => t.C a c * t.E (↑s) c b) = mY s ∧ (mat fun a b => t.bond fun c => t.C a c * t.E (↑s) c b)ᵀ = (mY s)ᵀ -/ fi_words h.C [h.bond, h.mats, and_self]
lemma B {β : Type} [Fintype β] (d l : Lg) (v : Lg → Matrix Ix β ℝ) : ct (fun r => mat (t.B d l · r ·)) v = Bv (T + Δ) d l v := by
  have e (c : ℝ) (x : ℕ → ℕ → ℝ) : (mat fun a b => c * x a b) = c • mat x := rfl
  unfold Net.B; fi_words h.C [h.leg, e, h.mats, ct, Bv, oc]; rw [sum_comm]; /-> ⊢ ∑ y, ∑ x, (J x * (J y * t.O ↑l ↑y ↑x ↑d)) • (η * (mKᵀ * (mZ y * (mK * (η * (η * v x)))))) = ∑ x, ∑ x_1, (J x * J x_1 * (T + Δ) l x x_1 d) • (η * (mKᵀ * (mZ x * (mK * (η * (η * v x_1)))))) -/ simp [T, Δ, h.eq, mul_assoc, mul_left_comm]
lemma act (A : ℕ → ℕ → ℕ → ℝ) (u : ℕ → ℕ → ℝ) : (col fun a => t.both fun r b => A r a b * u r b) = ct (mat <| A ·) (col <| u ·) := by
  ext a; /-> a : Ix;  j✝ : Unit  ⊢ col (fun a => t.both fun r b => A r a b * u r b) a j✝ = ct (fun x => mat (A ↑x)) (fun x => col (u ↑x)) a j✝ -/ exact (congrFun₂ (h.both A fun r b _ => u r b) a a).trans (by simp only [ct, Matrix.sum_apply]; /-> ⊢ ∑ c, (J c • (mat (A ↑c) * η * mat fun b x => u (↑c) b)) a a = ∑ c, (J c • (mat (A ↑c) * η * col (u ↑c))) a j✝ -/ rfl)
lemma norms (u) : t.n2 u = ‖col u‖ ^ 2 ∧ t.nG u = ‖mR * col u‖ ^ 2 := by simp only [Co.n2_eq h.z, Co.nG_eq h.z, h.mats, norm_sq, l2_sq, Fintype.sum_unique]; /-> ⊢ ∑ i, Co.vc u i ^ 2 = ∑ x, col u x default ^ 2 ∧ ∑ i, (mR *ᵥ Co.vc u) i ^ 2 = ∑ x, (mR * col u) x default ^ 2 -/ exact ⟨rfl, rfl⟩
lemma Q (l d : Lg) : mat (t.Q l · d ·) = Q (T + Δ) l d := by simp only [Net.Q, h.both, h.B, h.Y, Fi.Q]
lemma δ (l d : Lg) : mat (t.δ l · d ·) = δ (T + Δ) l d := by simp +unfoldPartialApp only [Net.δ, Net.U, mat_sub, h.Q, h.bond, h.Y, h.mats, Fi.δ, mU]
lemma cols (x : ℕ → ℕ → ℝ) : (t.sB fun g => t.nG (x g)) = ‖mat x * mRᵀ‖ ^ 2 := by
  rw [← frobenius_norm_transpose, Rw.tr, by_cols]; simp only [Co.sB_eq h.z, Co.nG_eq h.z, h.mats]; /-> ⊢ ∑ a, l2 (mR *ᵥ Co.vc (x ↑a)) ^ 2 = ∑ b, l2 (mRᵀᵀ *ᵥ (mat x)ᵀᵀ b) ^ 2 -/ rfl
lemma nGG (x) : t.nGG x = ‖mR * mat x * mRᵀ‖ ^ 2 := by rw [Net.nGG, h.cols, ← h.mats.1]; simp only [Co.sB_eq h.z]; /-> ⊢ ‖(mat fun i b => ∑ a, t.R i ↑a * x (↑a) b) * (mat t.R)ᵀ‖ ^ 2 = ‖mat t.R * mat x * (mat t.R)ᵀ‖ ^ 2 -/ rfl
variable {m hC hE hB hI g b q r kE k : ℝ} (M : t.Metric m hC hE hB hI g) (K : t.Cones q r kE k) (U : ∀ u, t.nG u ≤ b ^ 2 * t.n2 u) (p : 0 < m ∧ 0 < g ∧ 0 ≤ b ∧ 0 < r ∧ 0 < k)
include M K U p
lemma met : Met (T + Δ) m g √(q ^ 2 + kE ^ 2 * hC ^ 2) b r k := by
  obtain ⟨m0, g0, b0, r0, k0⟩ := p
  --> m0 : 0 < m;  g0 : 0 < g;  b0 : 0 ≤ b;  r0 : 0 < r;  k0 : 0 < k
  refine ⟨m0, g0, by positivity, b0, r0, k0, fun A => ?_, fun A => ?_, fun A => ?_, fun v => ?_⟩
  --> β✝ : Type;  A : Matrix Ix β✝ ℝ  ⊢ ‖A‖ ≤ g * ‖mR * A‖ ∧ ‖mR * A‖ ≤ b * ‖A‖
  · rw [← congrArg norm (Rw.a1 A)]; choose u e using fun b => Co.vc_onto (Aᵀ b)
    --> u : β✝ → ℕ → ℝ;  e : ∀ (b : β✝), Co.vc (u b) = Aᵀ b
    --> ⊢ ‖1 * A‖ ≤ g * ‖mR * A‖ ∧ ‖mR * A‖ ≤ b * ‖1 * A‖
    have := fun b => And.intro (M.ge (u b)) (U (u b)); simp only [Co.n2_eq h.z, Co.nG_eq h.z, h.mats, e] at this
    --> this : ∀ (b_1 : β✝), l2 (Aᵀ b_1) ^ 2 ≤ g ^ 2 * l2 (mR *ᵥ Aᵀ b_1) ^ 2 ∧ l2 (mR *ᵥ Aᵀ b_1) ^ 2 ≤ b ^ 2 * l2 (Aᵀ b_1) ^ 2
    constructor <;> refine le_of_sq_le_sq ?_ (by positivity) <;> rw [mul_pow, by_cols, by_cols, Finset.mul_sum] <;> gcongr <;> simp [this]
  --> β✝ : Type;  A : Matrix Ix β✝ ℝ  ⊢ ∑ s, ‖mR * (mU s * η * A)‖ ^ 2 ≤ m ^ 2 * ‖mR * A‖ ^ 2
  · simp only [← Rw.assoc, by_cols _ A]; rw [sum_comm, Finset.mul_sum]; gcongr with b
    --> U : ∀ (u : ℕ → ℝ), t.nG u ≤ b✝ ^ 2 * t.n2 u;  b0 : 0 ≤ b✝;  b : β✝;  a✝ : b ∈ univ
    --> ⊢ ∑ x, l2 ((mR * mU x * η) *ᵥ Aᵀ b) ^ 2 ≤ m ^ 2 * l2 (mR *ᵥ Aᵀ b) ^ 2
    obtain ⟨u, e⟩ := Co.vc_onto (Aᵀ b)
    --> u : ℕ → ℝ;  e : Co.vc u = Aᵀ b
    simpa +unfoldPartialApp [h.sL, Co.nG_eq h.z, Net.apU, Net.U, Co.vc_bond h.z, h.bond, h.Y, h.mats, e, mU, η, mul_assoc] using M.U u
  --> β✝ : Type;  A : Matrix Ix β✝ ℝ  ⊢ ∑ s, ‖mE s * η * A‖ ^ 2 ≤ √(q ^ 2 + kE ^ 2 * hC ^ 2) ^ 2 * ‖A‖ ^ 2
  · have : ‖mR * mC‖ ^ 2 ≤ hC ^ 2 := by grw [← M.C, h.cols, h.mats.2.1, ← frobenius_norm_transpose]; /-> ⊢ ‖(mR * mC)ᵀ‖ ^ 2 ≤ ‖mC * mRᵀ‖ ^ 2 -/ fi_words h.C [le_refl]
    trans q ^ 2 * ‖(1 : Mat) * A‖ ^ 2 + kE ^ 2 * ‖mR * mC * η * A‖ ^ 2
    swap; grw [Rw.a1, Rw.assoc, frobenius_norm_mul, mul_pow, this, norm_eta, Real.sq_sqrt (by positivity)]; /-> ⊢ q ^ 2 * ‖A‖ ^ 2 + kE ^ 2 * (hC ^ 2 * ‖A‖ ^ 2) ≤ (q ^ 2 + kE ^ 2 * hC ^ 2) * ‖A‖ ^ 2 -/ linarith
    --> ⊢ ∑ s, ‖mE s * η * A‖ ^ 2 ≤ q ^ 2 * ‖1 * A‖ ^ 2 + kE ^ 2 * ‖mR * mC * η * A‖ ^ 2
    simp only [by_cols _ A, Finset.mul_sum, ← sum_add_distrib]; rw [sum_comm]; gcongr with b
    --> U : ∀ (u : ℕ → ℝ), t.nG u ≤ b✝ ^ 2 * t.n2 u;  b0 : 0 ≤ b✝;  b : β✝;  a✝ : b ∈ univ
    --> ⊢ ∑ x, l2 ((mE x * η) *ᵥ Aᵀ b) ^ 2 ≤ q ^ 2 * l2 (1 *ᵥ Aᵀ b) ^ 2 + kE ^ 2 * l2 ((mR * mC * η) *ᵥ Aᵀ b) ^ 2
    obtain ⟨u, e⟩ := Co.vc_onto (Aᵀ b)
    --> u : ℕ → ℝ;  e : Co.vc u = Aᵀ b
    simpa +unfoldPartialApp [h.sL, Co.nG_eq h.z, Co.n2_eq h.z, Net.apE, Net.apC, Co.vc_bond h.z, h.mats, e, η, mul_assoc] using K.E u
  --> v : Lg → Col  ⊢ ∑ d, ∑ l, ‖Bv (T + Δ) d l v‖ ^ 2 ≤ r ^ 2 * ∑ s, ‖v s‖ ^ 2 + k ^ 2 * ‖mR * Yt v‖ ^ 2
  · obtain ⟨u, rfl⟩ : ∃ u : ℕ → ℕ → ℝ, v = fun s : Lg => col (u s) := ⟨fun s a => if h : _ ∧ _ then v ⟨s, h.1⟩ ⟨a, h.2⟩ () else 0, by ext; /-> x✝ : Lg;  i✝ : Ix;  j✝ : Unit  ⊢ v x✝ i✝ j✝ = col ((fun s a => if h : s < o_N ∧ a < d_chi then v ⟨s, ⋯⟩ ⟨a, ⋯⟩ () else 0) ↑x✝) i✝ j✝ -/ simp [col]⟩
    --> ⊢ ∑ d, ∑ l, ‖Bv (T + Δ) d l fun s => col (u ↑s)‖ ^ 2 ≤ r ^ 2 * ∑ s, ‖(fun s => col (u ↑s)) s‖ ^ 2 + k ^ 2 * ‖mR * Yt fun s => col (u ↑s)‖ ^ 2
    simpa +unfoldPartialApp only [h.sL, h.norms, Net.apB, Net.apYt, h.act, h.B, h.Y, Yt] using K.B u
theorem defects (n : Ot.Near o_N Ot.O) : t.Defects (bounds m g √(q ^ 2 + kE ^ 2 * hC ^ 2) b r k) := by
  have C := h.C; replace M := h.met M K U p; have r := Ot.represents h.f.of_legs
  --> K : t.Cones q r✝ kE k;  p : 0 < m ∧ 0 < g ∧ 0 ≤ b ∧ 0 < r✝ ∧ 0 < k;  C : Ctx
  --> M : Met (T + Δ) m g (√(q ^ 2 + kE ^ 2 * hC ^ 2)) b r✝ k;  r : Sp.Represents o_N Ot.J Ot.O o_f0 o_e
  --> ⊢ t.Defects (bounds m g (√(q ^ 2 + kE ^ 2 * hC ^ 2)) b r✝ k)
  have o : Off Δ := ⟨⟨fun _ _ _ _ => by rw [Δ, r.flip, Ot.T_flip C.tab, Δ], fun _ _ _ _ => by rw [Δ, r.diag, Ot.T_diag C.tab, Δ]⟩, fun i l => ⟨Ot.err_nonneg C.tab (h.f.tests i l).1, by
    --> i : ℕ;  l : i < 2
    --> ⊢ ∑ i_1, ∑ j, ‖o_w (f_otest i) 0 ↑i_1.1.1 * o_w (f_otest i) 1 ↑i_1.1.2 * o_w (f_otest i) 2 ↑i_1.2 * o_w (f_otest i) 3 ↑j * Δ i_1.1.1 i_1.1.2 i_1.2 j‖ ^ 2 ≤ o_err (f_otest i) ^ 2
    grw [← n.2 _ (h.f.tests i l).1]; /-> ⊢ … ≤ ∑ l ∈ range o_N, ∑ u ∈ range o_N, ∑ r ∈ range o_N, ∑ d ∈ range o_N, (o_w (f_otest i) 0 l * o_w (f_otest i) 1 u * o_w (f_otest i) 2 r * o_w (f_otest i) 3 d * (Ot.O l u r d - Ot.T l u r d)) ^ 2 -/ simp [sum_range, Fintype.sum_prod_type, Δ, -norm_mul, -abs_mul]⟩⟩
  have a := C.j0; have b := C.e1 o M; have c := C.p1 o M; have d := C.dd1 o M; have e := C.d0R o; have f := C.d1 o M; have i := M.put f; have x := C.xR o M
  --> U : ∀ (u : ℕ → ℝ), t.nG u ≤ b✝ ^ 2 * t.n2 u;  p : 0 < m ∧ 0 < g ∧ 0 ≤ b✝ ∧ 0 < r✝ ∧ 0 < k
  --> M : Met (T + Δ) m g (√(q ^ 2 + kE ^ 2 * hC ^ 2)) b✝ r✝ k
  --> a : Fro (fun x x_1 => e0 * mRᵀ) (f_sure (10 + 1) (f_bnd 10 / ↑(f_sig 0)))
  --> b : Fro (fun x d => e1 (T + Δ) d * mRᵀ) (f_e1P m g (√(q ^ 2 + kE ^ 2 * hC ^ 2)) b✝ r✝ k) ∧ Fro (fun x d => mR * e1 (T + Δ) d * mRᵀ) (f_e1 m g (√(q ^ 2 + kE ^ 2 * hC ^ 2)) b✝ r✝ k)
  --> c : Fro (fun l d => (ct (Fi.Q (T + Δ) l) fun x => Fi.δ (T + Δ) x d) * mRᵀ) (f_p1P m g (√(q ^ 2 + kE ^ 2 * hC ^ 2)) b✝ r✝ k) ∧ Fro (fun l d => (mR * ct (Fi.Q (T + Δ) l) fun x => Fi.δ (T + Δ) x d) * mRᵀ) (f_p1 m g (√(q ^ 2 + kE ^ 2 * hC ^ 2)) b✝ r✝ k)
  --> d : Fro (fun l p => (mR * ct (Fi.δ (T + Δ) l) fun x => Bv (T + Δ) p.1 x fun x => Fi.δ (T + Δ) x p.2) * mRᵀ) (f_dd1 m g (√(q ^ 2 + kE ^ 2 * hC ^ 2)) b✝ r✝ k)
  --> e : Fro (fun l d => mR * Fi.δ (T + Δ) l d * mRᵀ) f_d0R
  --> f : Fro (fun p d => (Bv (T + Δ) p.1 p.2 fun x => Fi.δ (T + Δ) x d) * mRᵀ) (f_d1 m g (√(q ^ 2 + kE ^ 2 * hC ^ 2)) b✝ r✝ k)
  --> i : Fro (fun i j => mR * ((Bv (T + Δ) i.1 i.2 fun x => Fi.δ (T + Δ) x j) * mRᵀ)) (b✝ * f_d1 m g (√(q ^ 2 + kE ^ 2 * hC ^ 2)) b✝ r✝ k)
  --> x : Fro (fun l d => mR * (Fi.δ (T + Δ) l d * η * Ci)) (f_xR m g (√(q ^ 2 + kE ^ 2 * hC ^ 2)) b✝ r✝ k)
  --> ⊢ t.Defects (bounds m g (√(q ^ 2 + kE ^ 2 * hC ^ 2)) b✝ r✝ k)
  constructor <;> simp +unfoldPartialApp only [bounds, f_d1R, f_e0, h.sL, h.nGG, h.cols, Net.e0, Net.e1, Net.CC, Net.M, Net.Qδ, Net.δBδ, Net.Bδ, mat_sub, h.both, h.bond, h.B, h.Q, h.δ, h.Y, h.mats]
  --> ⊢ ‖mR * ((ct (fun x => (mY x)ᵀ) fun x => mY x) - mC * η * mC) * mRᵀ‖ ^ 2 ≤ f_e1 m g (√(q ^ 2 + kE ^ 2 * hC ^ 2)) b✝ r✝ k ^ 2
  · simpa [e0, Yt, mul_assoc, f_e1, f_e0] using (M.put (a.mono (le_max_left ..))).le
  --> ⊢ ‖((ct (fun x => (mY x)ᵀ) fun x => mY x) - mC * η * mC) * mRᵀ‖ ^ 2 ≤ f_sure (10 + 1) (f_bnd 10 / ↑(f_sig 0)) ^ 2
  · simpa [e0, Yt] using a.le
  --> ⊢ ∑ x, ‖mR * ((ct (fun x_1 => Fi.Q (T + Δ) x x_1) fun x => mY x) - mY x * η * mC) * mRᵀ‖ ^ 2 ≤ f_e1 m g (√(q ^ 2 + kE ^ 2 * hC ^ 2)) b✝ r✝ k ^ 2
  · simpa [e1] using b.2.le
  --> ⊢ ∑ x, ∑ x_1, ‖(mR * ct (fun x_2 => Fi.Q (T + Δ) x x_2) fun x => Fi.δ (T + Δ) x x_1) * mRᵀ‖ ^ 2 ≤ f_p1 m g (√(q ^ 2 + kE ^ 2 * hC ^ 2)) b✝ r✝ k ^ 2
  · exact c.2.le
  --> ⊢ ∑ x, ‖((ct (fun x_1 => Fi.Q (T + Δ) x x_1) fun x => mY x) - mY x * η * mC) * mRᵀ‖ ^ 2 ≤ f_e1P m g (√(q ^ 2 + kE ^ 2 * hC ^ 2)) b✝ r✝ k ^ 2
  · simpa [e1] using b.1.le
  --> ⊢ ∑ x, ∑ x_1, ‖(ct (fun x_2 => Fi.Q (T + Δ) x x_2) fun x => Fi.δ (T + Δ) x x_1) * mRᵀ‖ ^ 2 ≤ f_p1P m g (√(q ^ 2 + kE ^ 2 * hC ^ 2)) b✝ r✝ k ^ 2
  · exact c.1.le
  --> ⊢ ∑ x, ∑ x_1, ∑ x_2, ‖(mR * ct (fun x => Fi.δ (T + Δ) x_1 x) fun x_3 => Bv (T + Δ) x x_3 fun x => Fi.δ (T + Δ) x x_2) * mRᵀ‖ ^ 2 ≤ f_dd1 m g (√(q ^ 2 + kE ^ 2 * hC ^ 2)) b✝ r✝ k ^ 2
  · rw [sum_comm]; /-> ⊢ ∑ y, ∑ x, ∑ x_1, ‖(mR * ct (fun x => Fi.δ (T + Δ) y x) fun x_2 => Bv (T + Δ) x x_2 fun x => Fi.δ (T + Δ) x x_1) * mRᵀ‖ ^ 2 ≤ … -/ simpa only [Fintype.sum_prod_type] using d.le
  --> ⊢ ∑ x, ∑ x_1, ‖mR * Fi.δ (T + Δ) x x_1 * mRᵀ‖ ^ 2 ≤ f_d0R ^ 2
  · exact e.le
  --> ⊢ ∑ x, ∑ x_1, ∑ x_2, ‖(Bv (T + Δ) x x_1 fun x => Fi.δ (T + Δ) x x_2) * mRᵀ‖ ^ 2 ≤ f_d1 m g (√(q ^ 2 + kE ^ 2 * hC ^ 2)) b✝ r✝ k ^ 2
  · simpa only [Fintype.sum_prod_type] using f.le
  --> ⊢ ∑ x, ∑ x_1, ∑ x_2, ‖(mR * Bv (T + Δ) x x_1 fun x => Fi.δ (T + Δ) x x_2) * mRᵀ‖ ^ 2 ≤ (b✝ * f_d1 m g (√(q ^ 2 + kE ^ 2 * hC ^ 2)) b✝ r✝ k) ^ 2
  · simpa only [Fintype.sum_prod_type, Rw.assoc] using i.le
  --> ⊢ ∑ s, ∑ s_1, ‖(mat fun g x => t.X (↑s) x (↑s_1) g) * mRᵀ‖ ^ 2 ≤ f_xR m g (√(q ^ 2 + kE ^ 2 * hC ^ 2)) b✝ r✝ k ^ 2
  · grw [← x.le]; gcongr with l _ d; rw [← h.δ, ← h.mats.2.2.1, ← h.bond, ← frobenius_norm_transpose, Rw.tr]; /-> l : Lg;  a✝¹ : l ∈ univ;  d : Lg;  a✝ : d ∈ univ  ⊢ ‖mRᵀᵀ * (mat fun g x => t.X (↑l) x (↑d) g)ᵀ‖ ≤ ‖mR * mat fun a b => t.bond fun c => t.δ (↑l) a (↑d) c * t.Ci c b‖ -/ rfl
  · simp [a.pos, b.1.pos, b.2.pos, c.1.pos, c.2.pos, d.pos, e.pos, f.pos, i.pos, x.pos]
end Model

theorem model (f : Facts_fine) : Model (Dt.net o_N Ot.J Ot.O (Co.R Dt.K)) :=
  ⟨f, Dt.hasZ f.of_feng.of_fplan.of_fsrc.of_root.of_ctm (le_of_max_le_right f.legs) Ot.J Ot.O (Co.R Dt.K), rfl, fun _ => rfl, rfl, rfl⟩

end
end Fi

end

section -- Nu.Form


/-! Quadratic forms, projections, and approximate tensors. -/
namespace Nu
noncomputable section
open Finset Matrix Sp Numerics
open Co (Op)
open scoped Matrix.Norms.Frobenius Kronecker
variable {a b c d : Type} [Fintype a] [Fintype b] [Fintype c] [Fintype d] {e e' F G t : ℝ} {q r : a → a → ℝ} {x f g f' g' : a → ℝ}

def nn (x : a → ℝ) : ℝ := ∑ i, x i ^ 2
def qf (q : a → a → ℝ) (x : a → ℝ) : ℝ := ∑ i, ∑ j, q i j * (x i * x j)
def gr (A : Matrix a b ℝ) (i j : b) : ℝ := ∑ r, A r i * A r j
lemma nn_nonneg (x : a → ℝ) : 0 ≤ nn x := by unfold nn; /-> ⊢ 0 ≤ ∑ i, x i ^ 2 -/ positivity
open Lean Meta Mathlib.Meta.Positivity in
@[positivity nn _, l2 _] def evalNn : PositivityExt where eval _ p e := match p with
  | none => pure .none
  | some _ => return .nonnegative (← mkAppOptM (if e.isAppOf ``nn then ``nn_nonneg else ``l2_nonneg) (e.getAppArgs.map some))

lemma l2_nn (x : a → ℝ) : l2 x ^ 2 = nn x := l2_sq x
lemma nn_zero : nn (0 : a → ℝ) = 0 := by simp [nn]
lemma nn_smul : nn (t • x) = t ^ 2 * nn x := by sum_ac [nn, Pi.smul_apply]
lemma nn_add (h : 0 < t) (x y : a → ℝ) : nn (x + y) ≤ (1 + t) * nn x + (1 + 1 / t) * nn y := by
  simp only [nn, Finset.mul_sum, ← sum_add_distrib, Pi.add_apply]; gcongr with i
  --> i : a;  a✝ : i ∈ univ  ⊢ (x i + y i) ^ 2 ≤ (1 + t) * x i ^ 2 + (1 + 1 / t) * y i ^ 2
  field_simp; /-> ⊢ (x i + y i) ^ 2 * t ≤ x i ^ 2 * t * (1 + t) + y i ^ 2 * (t + 1) -/ linarith [sq_nonneg (t * x i - y i)]
lemma nn_op {A : Matrix a b ℝ} (h : Op A t) (x) : nn (A *ᵥ x) ≤ t ^ 2 * nn x := h.sq x
lemma op_nn {A : Matrix a b ℝ} (h0 : 0 ≤ t) (h : ∀ x, nn (A *ᵥ x) ≤ t ^ 2 * nn x) : Op A t := Co.op_of_sq h0 h
lemma op_norm {A : Matrix a b ℝ} (h : ‖A‖ ≤ t) : Op A t := (Co.op_fro (norm_nonneg _) (norm2 A).ge).mono h
lemma nn_mul (A : Matrix a b ℝ) (x) : nn (A *ᵥ x) ≤ ‖A‖ ^ 2 * nn x := nn_op (op_norm le_rfl) x
lemma rows (A : Matrix a b ℝ) : ‖A‖ ^ 2 = ∑ i, nn (A i) := norm2 A
lemma rows_mul (A : Matrix a b ℝ) (B : Matrix b c ℝ) : ‖A * B‖ ^ 2 = ∑ i, nn (Bᵀ *ᵥ A i) := by simp only [rows, mulVec_transpose]; /-> ⊢ ∑ i, nn ((A * B) i) = ∑ x, nn (A x ᵥ* B) -/ rfl
lemma norm_T (A : Matrix a b ℝ) : ‖Aᵀ‖ = ‖A‖ := frobenius_norm_transpose A
lemma mul_op {B : Matrix b c ℝ} (h : Op B t) (A : Matrix a b ℝ) : ‖A * B‖ ≤ t * ‖A‖ := le_of_sq_le_sq
  (by rw [rows_mul, mul_pow, rows, Finset.mul_sum]; gcongr; exact nn_op h.T _) (mul_nonneg h.1 (norm_nonneg _))
lemma op_mul {A : Matrix a b ℝ} (h : Op A t) (B : Matrix b c ℝ) : ‖A * B‖ ≤ t * ‖B‖ := by grw [← norm_T, transpose_mul, mul_op h.T, norm_T]

lemma qf_gr (A : Matrix b a ℝ) : qf (gr A) x = nn (A *ᵥ x) := by sum_ac [qf, gr, nn, sq]
lemma qf_add : qf (fun i j => q i j + r i j) x = qf q x + qf r x := by simp [qf, add_mul, sum_add_distrib]
lemma qf_sub : qf (fun i j => q i j - r i j) x = qf q x - qf r x := by simp [qf, sub_mul]
lemma qf_mul : qf (fun i j => t * q i j) x = t * qf q x := by sum_ac [qf]
lemma qf_zero : qf (fun _ _ => 0) x = 0 := by simp [qf]
lemma qf_sum {ι : Type} (s : Finset ι) (q : ι → a → a → ℝ) : qf (fun i j => ∑ m ∈ s, q m i j) x = ∑ m ∈ s, qf (q m) x := by sum_ac [qf]
lemma qf_diag [DecidableEq a] : qf (fun i j => if i = j then f i else 0) x = ∑ i, f i * x i ^ 2 := by simp [qf, sq]
lemma nn_const : ∑ i, t * x i ^ 2 = t * nn x := (Finset.mul_sum ..).symm
lemma qf_single [DecidableEq a] (i) : qf q (Pi.single i 1) = q i i := by simp [qf, Pi.single_apply]
lemma qf_le (h : l2 (fun p : a × a => q p.1 p.2) ≤ e) (x) : |qf q x| ≤ e * nn x := by
  have : l2 (fun p : a × a => x p.1 * x p.2) = nn x := by rw [← Real.sqrt_mul_self (nn_nonneg x), l2]; congr 1; /-> ⊢ ∑ i, (x i.1 * x i.2) ^ 2 = nn x * nn x -/ sum_ac [nn]
  grw [← h, ← this, ← Co.abs_dot, dotProduct, Fintype.sum_prod_type]; /-> ⊢ |qf q x| ≤ |∑ x_1, ∑ y, q (x_1, y).1 (x_1, y).2 * (x (x_1, y).1 * x (x_1, y).2)| -/ rfl
lemma le_trace {A : Matrix b a ℝ} (h : ∀ x, nn (A *ᵥ x) ≤ qf q x) : ‖A‖ ^ 2 ≤ ∑ i, q i i := by
  classical rw [← norm_T, rows]; gcongr with i; /-> i : a;  a✝ : i ∈ univ  ⊢ nn (Aᵀ i) ≤ q i i -/ exact (h (Pi.single i 1)).trans_eq (qf_single i) |>.trans_eq' (by rw [mulVec_single_one]; /-> ⊢ nn (A.col i) = nn (Aᵀ i) -/ rfl)
open scoped MatrixOrder in
lemma factor (h : ∀ x, 0 ≤ qf q x) (s : ∀ i j, q i j = q j i) : ∃ C : Matrix a a ℝ, q = gr C := by
  classical
  have : (of q).PosSemidef := .of_dotProduct_mulVec_nonneg (ext fun _ _ => s ..) fun x => (h x).trans_eq (by sum_ac [qf, star_trivial])
  exact CStarAlgebra.nonneg_iff_eq_star_mul_self.1 this.nonneg
lemma pair_le {A : Matrix b a ℝ} {B : Matrix c a ℝ} (hA : ∀ x, nn (A *ᵥ x) ≤ qf q x) (hB : ∀ x, nn (B *ᵥ x) ≤ qf r x) (s : ∀ i j, q i j = q j i) :
    ‖A * Bᵀ‖ ^ 2 ≤ ∑ i, ∑ j, q i j * r i j := by
  obtain ⟨C, rfl⟩ := factor (fun x => (nn_nonneg _).trans (hA x)) s
  --> C : Matrix a a ℝ;  hA : ∀ (x : a → ℝ), nn (A *ᵥ x) ≤ qf (gr C) x
  --> s : ∀ (i j : a), gr C i j = gr C j i  ⊢ ‖A * Bᵀ‖ ^ 2 ≤ ∑ i, ∑ j, gr C i j * r i j
  grw [← norm_T, transpose_mul, rows_mul, transpose_transpose, transpose_transpose, sum_le_sum fun i _ => hA (B i)]
  --> ⊢ ∑ i, qf (gr C) (B i) ≤ ∑ i, ∑ j, gr C i j * r i j
  refine le_of_eq_of_le ?_ ((sum_le_sum (s := univ) fun i _ => hB (C i)).trans_eq ?_) <;> sum_ac [qf, gr, nn, sq]

def Nr (f g : a → ℝ) (e : ℝ) : Prop := l2 (fun i => f i - g i) ≤ e
macro "inj" : tactic => `(tactic| (simp +contextual [Function.Injective, Prod.ext_iff, Fin.val_inj, eq_iff_true_of_subsingleton]; done))
set_option hygiene false in macro_rules | `(tactic| bddDefault) => `(tactic| (inj))
lemma l2_comp (h : l2 f ≤ e) (p : b → a) (hp : autoParam ( p.Injective ) _root_.isGLB_csInf._auto_1) : l2 (fun i => f (p i)) ≤ e :=
  le_trans (Real.sqrt_le_sqrt ((sum_map univ ⟨p, hp⟩ (f · ^ 2)).ge.trans (sum_le_univ_sum_of_nonneg fun _ => sq_nonneg _))) h
lemma l2_scale (h : l2 f ≤ e) (w : ∀ i, |x i| ≤ 1) : l2 (fun i => x i * f i) ≤ e :=
  le_trans (Real.sqrt_le_sqrt (sum_le_sum fun i _ => by grw [mul_pow, ← sq_abs (x i), w]; simp)) h
namespace Nr
lemma pos (h : Nr f g e) : 0 ≤ e := (l2_nonneg _).trans h
lemma refl : Nr f f 0 := Co.Near.rfl
lemma symm (h : Nr f g e) : Nr g f e := Co.Near.symm h
lemma trans (h : Nr f g e) (k : Nr g x e') : Nr f x (e + e') := add_comm e e' ▸ Co.Near.after k h
lemma mono (h : Nr f g e) (k : e ≤ e') : Nr f g e' := le_trans h k
lemma norm (h : Nr f g e) (k : l2 f ≤ F) : l2 g ≤ F + e := by grw [Co.Near.norm (x := g) h.symm, k]
lemma comp (h : Nr f g e) (p : b → a) (hp : autoParam ( p.Injective ) _root_.isGLB_csInf._auto_1) : Nr (fun i => f (p i)) (fun i => g (p i)) e := l2_comp h p hp
lemma eq (h : Nr f g e) (k : ∀ i, f i = f' i) (l : autoParam ( ∀ i, g i = g' i ) _root_.ContinuousEval.of_continuous_forget._auto_1) : Nr f' g' e := funext k ▸ funext l ▸ h
lemma scale (h : Nr f g e) (w : ∀ i, |x i| ≤ 1) : Nr (fun i => x i * f i) (fun i => x i * g i) e := by simpa only [Nr, mul_sub] using l2_scale h w
lemma entry {n : ℕ} (h : ∀ i, |f i - g i| ≤ e) (k : Fintype.card a ≤ n * n) (h0 : autoParam ( 0 ≤ e ) _root_.TopCat.Presheaf.restrictOpen._auto_1) : Nr f g (n * e) :=
  mono (Co.near_of h h0) (by grw [k]; simp)
lemma sum {ι : Type} {s : Finset ι} {f g : ι → a → ℝ} {e : ι → ℝ} (h : ∀ m ∈ s, Nr (f m) (g m) (e m)) :
    Nr (fun i => ∑ m ∈ s, f m i) (fun i => ∑ m ∈ s, g m i) (∑ m ∈ s, e m) := by
  refine le_trans ?_ (sum_le_sum h); /-> ⊢ (l2 fun i => (fun i => ∑ m ∈ s, f m i) i - (fun i => ∑ m ∈ s, g m i) i) ≤ ∑ i ∈ s, l2 fun i_1 => f i i_1 - g i i_1 -/ simpa [EuclideanSpace.norm_eq, l2] using norm_sum_le s fun m => WithLp.toLp 2 (f m - g m)
lemma qf {f g : a × a → ℝ} (h : Nr f g e) (x) : qf (fun i j => f (i, j)) x ≤ qf (fun i j => g (i, j)) x + e * nn x :=
  sub_le_iff_le_add'.1 (qf_sub.ge.trans (le_of_abs_le (qf_le h x)))
end Nr
lemma norm_of (f : a × b → ℝ) : ‖of fun i j => f (i, j)‖ = l2 f := norm_l2 _
lemma l2_mat {A : Matrix a b ℝ} (h : ‖A‖ ≤ e) : l2 (fun p : a × b => A p.1 p.2) ≤ e := norm_l2 A ▸ h
lemma nr_mat {A B : Matrix a b ℝ} : ‖A - B‖ ≤ e ↔ Nr (fun p : a × b => A p.1 p.2) (fun p => B p.1 p.2) e := by rw [norm_l2]; /-> ⊢ (l2 fun p => (A - B) p.1 p.2) ≤ e ↔ Nr (fun p => A p.1 p.2) (fun p => B p.1 p.2) e -/ rfl
lemma l2_map {f : a × b → ℝ} {A : Matrix b c ℝ} (h : l2 f ≤ e) (o : Op A t) : l2 (fun p : a × c => ∑ m, f (p.1, m) * A m p.2) ≤ t * e :=
  l2_mat ((mul_op o (of fun i j => f (i, j))).trans (by have := o.1; /-> this : 0 ≤ t  ⊢ t * ‖of fun i j => f (i, j)‖ ≤ t * e -/ grw [norm_of, h]))
lemma Nr.map {f g : a × b → ℝ} {A : Matrix b c ℝ} (h : Nr f g e) (o : Op A t) :
    Nr (fun p : a × c => ∑ m, f (p.1, m) * A m p.2) (fun p => ∑ m, g (p.1, m) * A m p.2) (t * e) := by simpa [Nr, sub_mul] using l2_map h o
def con (w : c → ℝ) (f : a × c → ℝ) (g : b × c → ℝ) (p : a × b) : ℝ := ∑ m, f (p.1, m) * (w m * g (p.2, m))
lemma l2_con {w : c → ℝ} {f : a × c → ℝ} {g : b × c → ℝ} (hf : l2 f ≤ F) (hg : l2 g ≤ G) (hw : ∀ m, |w m| ≤ 1) : l2 (con w f g) ≤ F * G :=
  have h := l2_map hf (op_norm ((norm_of fun p => w p.2 * g p).trans_le (l2_scale hg (hw ·.2)))).T; h.trans_eq (mul_comm ..)
lemma Nr.con {w : c → ℝ} {f f' : a × c → ℝ} {g g' : b × c → ℝ} (h : Nr f f' e) (k : Nr g g' e') (hf : l2 f ≤ F) (hg : l2 g ≤ G) (hw : ∀ m, |w m| ≤ 1) :
    Nr (con w f g) (con w f' g') (e * (G + e') + F * e') := add_comm (F * e') _ ▸ Nr.trans (g := Nu.con w f g')
  ((l2_con hf k hw).trans_eq' (by congr 1; ext; simp [Nu.con, mul_sub])) ((l2_con h (k.norm hg) hw).trans_eq' (by congr 1; ext; /-> x✝ : a × b  ⊢ Nu.con w (fun i => f i - f' i) g' x✝ = Nu.con w f g' x✝ - Nu.con w f' g' x✝ -/ simp [Nu.con, sub_mul]))
def un (q : a → b → ℝ) (p : a × b) : ℝ := q p.1 p.2
lemma un_gr (A : Matrix a b ℝ) : un (gr A) = con 1 (un Aᵀ) (un Aᵀ) := by ext; /-> x✝ : b × b  ⊢ un (gr A) x✝ = con 1 (un Aᵀ) (un Aᵀ) x✝ -/ simp [un, gr, con]
lemma l2_gr {A : Matrix a b ℝ} (h : ‖A‖ ≤ F) : l2 (un (gr A)) ≤ F * F := by rw [← norm_T, norm_l2] at h; rw [un_gr]; /-> h : (l2 fun p => Aᵀ p.1 p.2) ≤ F  ⊢ l2 (con 1 (un Aᵀ) (un Aᵀ)) ≤ F * F -/ exact l2_con h h (by simp)
lemma nr_gr {A B : Matrix a b ℝ} (k : ‖A - B‖ ≤ e) (h : ‖A‖ ≤ F) : Nr (un (gr A)) (un (gr B)) (e * (F + e) + F * e) := by
  rw [← norm_T, norm_l2] at h k; simp only [un_gr]; /-> k : (l2 fun p => (A - B)ᵀ p.1 p.2) ≤ e;  h : (l2 fun p => Aᵀ p.1 p.2) ≤ F  ⊢ Nr (con 1 (un Aᵀ) (un Aᵀ)) (con 1 (un Bᵀ) (un Bᵀ)) (e * (F + e) + F * e) -/ exact .con k k h h (by simp)
lemma gr_mono {A : Matrix b a ℝ} {B : Matrix c a ℝ} (h : ∀ x, nn (B *ᵥ x) ≤ nn (A *ᵥ x)) : Nr (un (gr A)) (un (gr B)) (‖A‖ ^ 2 - ‖B‖ ^ 2) := by
  obtain ⟨C, e⟩ := factor (q := fun i j => gr A i j - gr B i j) (by simpa [qf_sub, qf_gr]) (by simp [gr, mul_comm])
  --> C : Matrix a a ℝ;  e : (fun i j => gr A i j - gr B i j) = gr C
  have t {b} [Fintype b] (A : Matrix b a ℝ) : ‖A‖ ^ 2 = ∑ i, gr A i i := norm_trace A
  have := l2_gr (A := C) le_rfl; /-> this : l2 (un (gr C)) ≤ ‖C‖ * ‖C‖ -/ rwa [← sq, t, ← e, sum_sub_distrib, ← t, ← t] at this
lemma nr_mul (f g : a → ℕ) (h : Fintype.card a ≤ 10000 * 10000) : Nr (fun i => n_val (f i) * n_val (g i)) (fun i => n_val (n_mul (f i) (g i))) 1e-10 :=
  (Nr.entry (fun _ => val_mul ..) h).symm.mono (by norm_num)

variable [DecidableEq a] [DecidableEq b] [DecidableEq c] [DecidableEq d] {V : Matrix a b ℝ} {J : a → ℝ} {j : b → ℝ}
def off (V : Matrix a b ℝ) : Matrix a a ℝ := 1 - V * Vᵀ
lemma off_T : (off V)ᵀ = off V := by simp [off]
def Iso (V : Matrix a b ℝ) : Prop := Vᵀ * V = 1
def Pure (V : Matrix a b ℝ) (J : a → ℝ) (j : b → ℝ) : Prop := ∀ a i, V a i ≠ 0 → J a = j i
lemma pure_iff : Pure V J j ↔ diagonal J * V = V * diagonal j := by simp [Pure, ← ext_iff, mul_comm (J _), or_iff_not_imp_right]
lemma Pure.eq (h : Pure V J j) : diagonal J * V = V * diagonal j := pure_iff.1 h
lemma Pure.T (h : Pure V J j) : Pure Vᵀ j J := fun _ _ e => (h _ _ e).symm
lemma Pure.mul {W : Matrix b c ℝ} {k} (h : Pure V J j) (g : Pure W j k) : Pure (V * W) J k := by
  rw [pure_iff, ← Matrix.mul_assoc, h.eq, Matrix.mul_assoc, g.eq, Matrix.mul_assoc]
lemma Pure.off (h : Pure V J j) : Pure (off V) J J := by simp [pure_iff, Nu.off, mul_sub, sub_mul, (h.mul h.T).eq]
lemma Pure.kron {W : Matrix c d ℝ} {K k} (h : Pure V J j) (g : Pure W K k) : Pure (V ⊗ₖ W) (fun p => J p.1 * K p.2) fun p => j p.1 * k p.2 :=
  fun _ _ e => congr($(h _ _ (left_ne_zero_of_mul e)) * $(g _ _ (right_ne_zero_of_mul e)))
namespace Iso
lemma one : Iso (1 : Matrix a a ℝ) := by simp [Iso]
variable (h : Iso V)
include h
lemma eq : Vᵀ * V = 1 := h
lemma cancel {ι : Type} (A : Matrix b ι ℝ) : Vᵀ * (V * A) = A := by simp [← Matrix.mul_assoc, h.eq]
lemma zero : Vᵀ * off V = 0 := by simp [off, Matrix.mul_sub, h.cancel]
lemma mul {W : Matrix b c ℝ} (g : Iso W) : Iso (V * W) := by simp [Iso, Matrix.mul_assoc, h.cancel, g.eq]
lemma kron {W : Matrix c d ℝ} (g : Iso W) : Iso (V ⊗ₖ W) := by simp [Iso, ← kroneckerMap_transpose, ← mul_kronecker_mul, h.eq, g.eq]
lemma vec (x) : nn (V *ᵥ x) = nn x := by simp only [← l2_nn, ← Co.l2_dot]; rw [← Co.dot_T]; /-> ⊢ x ⬝ᵥ Vᵀ *ᵥ V *ᵥ x = x ⬝ᵥ x -/ simp [h.eq]
lemma pyth (y) : nn y = nn (Vᵀ *ᵥ y) + nn (off V *ᵥ y) := by
  simp only [← l2_nn, ← Co.l2_dot, ← Co.dot_T, mulVec_mulVec, ← dotProduct_add, ← add_mulVec]
  --> ⊢ y ⬝ᵥ y = y ⬝ᵥ (Vᵀᵀ * Vᵀ + (off V)ᵀ * off V) *ᵥ y
  simp [off, mul_sub, sub_mul, Matrix.mul_assoc, h.cancel]
lemma op : Op V 1 := op_nn zero_le_one (by simp [h.vec])
lemma op' : Op (off V) 1 := op_nn zero_le_one fun y => by simp [h.pyth y, nn_nonneg]
omit [DecidableEq c]
lemma right (A : Matrix c a ℝ) : ‖A‖ ^ 2 = ‖A * V‖ ^ 2 + ‖A * off V‖ ^ 2 := by simp only [rows_mul, rows A, off_T, ← sum_add_distrib, ← h.pyth]
lemma left (A : Matrix a c ℝ) : ‖A‖ ^ 2 = ‖Vᵀ * A‖ ^ 2 + ‖off V * A‖ ^ 2 := by
  rw [← norm_T, h.right, ← norm_T (_ * A), ← norm_T (_ * A)]; /-> ⊢ ‖Aᵀ * V‖ ^ 2 + ‖Aᵀ * off V‖ ^ 2 = ‖(Vᵀ * A)ᵀ‖ ^ 2 + ‖(off V * A)ᵀ‖ ^ 2 -/ simp [off_T]
end Iso

/-- The inclusion of a list of states. -/
def sel (p : b → a) : Matrix a b ℝ := of fun a i => if p i = a then 1 else 0
lemma mul_sel {ι : Type} (A : Matrix ι a ℝ) (p : b → a) (r i) : (A * sel p) r i = A r (p i) := by simp [mul_apply, sel]
lemma sel_mul {ι : Type} (A : Matrix a ι ℝ) (p : b → a) (r i) : ((sel p)ᵀ * A) i r = A (p i) r := by simp [mul_apply, sel]
lemma sel_vec (p : b → a) (i) : ((sel p)ᵀ *ᵥ x) i = x (p i) := by simp [mulVec, dotProduct, sel]
lemma iso_sel {p : b → a} (h : p.Injective) : Iso (sel p) := ext fun _ _ => by rw [sel_mul]; /-> ⊢ sel p (p x✝¹) x✝ = 1 x✝¹ x✝ -/ simp [sel, h.eq_iff, one_apply, eq_comm]
lemma pure_sel {p : b → a} (h : ∀ i, J (p i) = j i) : Pure (sel p) J j := by simp [Pure, sel]; /-> ⊢ ∀ (a_1 : a) (i : b), p i = a_1 → J a_1 = j i -/ grind
lemma qf_vec (A : Matrix a b ℝ) (x) : qf q (A *ᵥ x) = qf (fun i j => ∑ m, (∑ l, q m l * A l j) * A m i) x := by sum_ac [qf]
lemma qf_sel (p : b → a) (x) : qf q (sel p *ᵥ x) = qf (fun i j => q (p i) (p j)) x := by simp [qf_vec, sel]

end
end Nu

end

section -- Nu.Lib


/-! The macros of num/nlib.py. -/
namespace Nu
noncomputable section
open Finset Matrix Sp Numerics
open Co (Op)
open scoped Matrix.Norms.Frobenius Kronecker
attribute [local irreducible] n_val n_add n_sub n_mul n_flip n_mk n_near n_one n_prod.out l2
variable {ι κ ξ : Type} [Fintype ι] [Fintype κ] [Fintype ξ] {n nB m k w count : ℕ} {err e F : ℝ} {x : ξ → ℕ} {y : κ → ℕ} {f : ι → ℝ}

lemma no_eq (i) : n_no i = 1 := by simp [n_no]
lemma if_ok {p : Prop} [Decidable p] : (if p then n else 1) = 0 ↔ p ∧ n = 0 := by split_ifs <;> simp [*]
lemma sg_eq : n_sg = sg := rfl
lemma sg_zero : sg 0 = 1 := if_pos rfl
lemma sg_abs (n) : |sg n| = 1 := by unfold sg; split_ifs <;> simp
lemma sg_both : sg (n_both n m) = sg n * sg m := by cases n <;> cases m <;> simp [sg, n_both]
lemma val_sub : n_val (n_sub n m) = n_val n - n_val m := by simp [n_sub, val_add, val_flip, sg, sub_eq_add_neg]
lemma val_two (n) : n_val (2 * n) = n / 2 ^ 48 := by simp [val_eq, int]
lemma val_one : n_val n_one = 1 := by norm_num [n_val, n_one, n_unit]
lemma val_if {p : Prop} [Decidable p] : n_val (if p then n else m) = if p then n_val n else n_val m := apply_ite ..
lemma val_abs (n) : |n_val n| = (n / 2 : ℕ) / 2 ^ 48 := by rw [val_eq, abs_div, abs_int]; /-> ⊢ ↑(n / 2) / |2 ^ 48| = ↑(n / 2) / 2 ^ 48 -/ simp
lemma mul_nil (h : n_val m = 0) (n) : n_val (n_mul n m) = 0 := by
  have this (n) : n_val n = 0 ↔ n < 2 := by rw [← abs_eq_zero, val_abs]; /-> ⊢ ↑(n / 2) / 2 ^ 48 = 0 ↔ n < 2 -/ simp
  rw [this] at h ⊢; /-> h : m < 2  ⊢ n_mul n m < 2 -/ interval_cases m <;> simp [n_mul] <;> omega
lemma mul_exact (h : n / 2 % 16777216 = 0) (g : m / 2 % 16777216 = 0) : n_val (n_mul n m) = n_val n * n_val m := by
  have := (int_rem n m).1; rw [n_rem, int_mk, h, g] at this; simp at this; rify at this; simp only [val_eq]; /-> this : ↑(int (n_mul n m)) * 281474976710656 = ↑(int n) * ↑(int m)  ⊢ ↑(int (n_mul n m)) / 2 ^ 48 = ↑(int n) / 2 ^ 48 * (↑(int m) / 2 ^ 48) -/ linarith
macro "vals" "[" ts:Lean.Parser.Tactic.simpLemma,* "]" l:(Lean.Parser.Tactic.location)? : tactic => `(tactic|
  simp only [val_add, val_sub, val_if, val_zero, val_one, val_flip, n_id, Fin.val_inj, qf_add, qf_sub, qf_mul, qf_zero, qf_sum, qf_diag, nn_const, if_true, if_false, $ts,*] $[$l]?)

lemma Enum.card (h : Enum n x) : Fintype.card ξ = n := by simpa using h 1
lemma Enum.lt (h : Enum n x) (i) : x i < n := by
  have := (h (if · < n then 0 else 1)).trans (sum_eq_zero (by simp))
  --> this : (∑ z, if x z < n then 0 else 1) = 0
  simpa using (sum_eq_zero_iff_of_nonneg fun _ _ => by positivity).1 this i
lemma Enum.iff (h : Enum n x) {i j} : x i = x j ↔ i = j := ⟨fun e => by
  --> ⊢ i = j
  have := h (if · = x j then 1 else 0); rw [sum_ite_eq'] at this; simp [h.lt] at this
  --> this : #{x_1 | x x_1 = x j} = 1
  exact card_le_one.1 this.le _ (by simpa) _ (by simp), congrArg x⟩
lemma sum_divmod (f : ℕ → ℕ → ℝ) : ∑ p ∈ range (n * w), f (p / w) (p % w) = ∑ i ∈ range n, ∑ j ∈ range w, f i j := by
  induction n <;> simp +contextual only [zero_mul, sum_range_zero, Nat.succ_mul, sum_range_add, sum_range_succ, add_zero, zero_add, *]
  congr! 3 <;> simp only [pos_eq (mem_range.1 ‹_›)]

lemma val_sum (f n) : n_val (n_sum.out f n) = ∑ i ∈ range n, n_val (f i) := by
  unfold n_sum.out; /-> ⊢ n_val (n_sum.acc' f n) = ∑ i ∈ range n, n_val (f i) -/ induction n <;> unfold n_sum.acc' <;> simp [val_zero, val_add, sum_range_succ, *]
lemma val_near {f} {g : ℕ → ℝ} (e : ∀ i, |n_val (f i) - g i| ≤ 1 / 2 ^ 47) (h : n ≤ m) : |n_val (n_sum.out f n) - ∑ i ∈ range n, g i| ≤ m / 2 ^ 47 := by
  grw [val_sum, ← sum_sub_distrib, abs_sum_le_sum_abs, sum_le_sum fun _ _ => e _, ← h]; /-> ⊢ ∑ i ∈ range n, 1 / 2 ^ 47 ≤ ↑n / 2 ^ 47 -/ simp [div_eq_mul_inv]
lemma val_dot (f g : ℕ → ℕ) (h : n ≤ m) : |n_val (n_sum.out (fun i => n_mul (f i) (g i)) n) - ∑ i ∈ range n, n_val (f i) * n_val (g i)| ≤ m / 2 ^ 47 :=
  val_near (fun _ => val_mul ..) h
lemma norm_spec {A : ℕ → ℕ → ℕ} (h : nn f = ∑ i ∈ range n, ∑ j ∈ range w, n_val (A i j) ^ 2) : n_norm.out A n w 0 ≤ l2 f ∧ l2 f ≤ n_norm.out A n w 1 := by
  have this (x) : n_sq 0 x * n_unit ≤ n_val x ^ 2 ∧ n_val x ^ 2 ≤ n_sq 1 x * n_unit := by
    have a := Nat.pow_le_pow_left (show 2 ^ 24 * (x / 33554432) ≤ x / 2 by omega) 2
    --> a : (2 ^ 24 * (x / 33554432)) ^ 2 ≤ (x / 2) ^ 2
    have b := Nat.pow_le_pow_left (show x / 2 ≤ 2 ^ 24 * (x / 33554432 + 1) by omega) 2
    --> b : (x / 2) ^ 2 ≤ (2 ^ 24 * (x / 33554432 + 1)) ^ 2
    rw [← sq_abs, val_abs, n_sq, n_sq, n_unit]; generalize x / 2 = u, x / 33554432 = v at *; rify at a b ⊢; /-> u v : ℕ;  a : (2 ^ 24 * ↑v) ^ 2 ≤ ↑u ^ 2;  b : ↑u ^ 2 ≤ (2 ^ 24 * (↑v + 1)) ^ 2  ⊢ (↑v + 0) * (↑v + 0) * (1 / 281474976710656) ≤ (↑u / 2 ^ 48) ^ 2 ∧ (↑u / 2 ^ 48) ^ 2 ≤ (↑v + 1) * (↑v + 1) * (1 / 281474976710656) -/ constructor <;> linarith
  rw [l2, ← nn, h, ← sum_divmod fun i j => n_val (A i j) ^ 2]; simp only [n_norm.out, Nat.cast_sum, Finset.sum_mul]
  --> ⊢ √(∑ i ∈ range (n * w), ↑(n_sq 0 (A (i / w) (i % w))) * n_unit) ≤ √(∑ p ∈ range (n * w), n_val (A (p / w) (p % w)) ^ 2) ∧ √(∑ p ∈ range (n * w), n_val (A (p / w) (p % w)) ^ 2) ≤ √(∑ i ∈ range (n * w), ↑(n_sq 1 (A (i / w) (i % w))) * n_unit)
  constructor <;> gcongr 2 <;> simp [this]

def Ev2 (A : ℕ → ℕ → ℕ) : Prop := ∀ a b, (a + b) % 2 = 1 → n_val (A a b) = 0
def Ev3 (A : ℕ → ℕ → ℕ → ℕ) : Prop := ∀ u a b, (u + a + b) % 2 = 1 → n_val (A u a b) = 0
def Ev4 (A : ℕ → ℕ → ℕ → ℕ → ℕ) : Prop := ∀ u d a b, (u + d + a + b) % 2 = 1 → n_val (A u d a b) = 0
lemma keep_ev {A} : Ev2 (n_keep.out A) := fun _ _ h => by simp [n_keep.out, h, val_zero]
lemma val_keep {A r x} (h : (r + x) % 2 = 1 → n_val (A r x) = 0) : n_val (n_keep.out A r x) = n_val (A r x) := by
  unfold n_keep.out n_keep.T; split_ifs; congr 2; omega; /-> h✝ : ¬(r + x) % 2 = 0  ⊢ n_val 0 = n_val (A r x) -/ rw [val_zero, h (by omega)]
def tb (x : κ → ℕ) (A : ℕ → ℕ → ℕ) (a b : κ) : ℝ := n_val (A (x a) (x b))
lemma sym_eq {A t a b} : n_sym.out A n k t a b = if (a + b) % 2 = 1 then 0 else A t (max a b) (min a b) := by
  unfold n_sym.out; split; rfl; refine ite_eq_right_iff.2 fun h => ?_
  --> h✝ : ¬(a + b) % 2 = 1;  h : t < n ∧ max a b < k
  --> ⊢ n_sym.T A n k (max a b / 16 * n + t) (min a b / 2 * 16 + max a b % 16) = A t (max a b) (min a b)
  simp only [n_sym.T, pos_eq h.1, pos_eq (Nat.mod_lt _ (show 0 < 16 by simp)), Nat.div_add_mod']; rw [if_pos (by omega)]; congr 1; /-> ⊢ 2 * (min a b / 2) + max a b % 2 = min a b -/ omega
lemma sym_ev {A t} : Ev2 (n_sym.out A n k t) := fun _ _ h => by simp [sym_eq, h, val_zero]
lemma sym_comm {A t} (a b) : n_sym.out A n k t a b = n_sym.out A n k t b a := by simp only [sym_eq, add_comm a, max_comm a, min_comm a]
lemma sym_near {A t} {B C : κ × κ → ℝ} (h : Nr B C e) (s : ∀ a b, B (a, b) = B (b, a)) (ev : Ev2 (A t)) (g : ∀ a b, y b ≤ y a → C (a, b) = tb y (A t) a b) :
    Nr B (un (tb y (n_sym.out A n k t))) (1.42 * e) := by
  unfold Nr at *; grw [← h, Co.l2_le_mul (by norm_num), ← show 2 ≤ (1.42 : ℝ) ^ 2 by norm_num, two_mul]
  --> h : (l2 fun i => B i - C i) ≤ e
  --> ⊢ ∑ i, (B i - un (tb y (n_sym.out A n k t)) i) ^ 2 ≤ ∑ i, (B i - C i) ^ 2 + ∑ i, (B i - C i) ^ 2
  nth_rw 2 [← (Equiv.prodComm ..).sum_comp]; rw [← sum_add_distrib]; gcongr 1 with ⟨a, b⟩
  --> a b : κ;  a✝ : (a, b) ∈ univ
  --> ⊢ (B (a, b) - un (tb y (n_sym.out A n k t)) (a, b)) ^ 2 ≤ (B ((Equiv.prodComm κ κ) (a, b)) - C ((Equiv.prodComm κ κ) (a, b))) ^ 2 + (B (a, b) - C (a, b)) ^ 2
  rw [un, tb, sym_eq, val_if, ite_eq_right_iff.2 fun _ => val_zero.trans (ev _ _ (by omega)).symm]
  --> ⊢ (B (a, b) - n_val (A t (max (y (a, b).1) (y (a, b).2)) (min (y (a, b).1) (y (a, b).2)))) ^ 2 ≤ …
  rcases le_total (y a) (y b) with h | h <;> simp [h, g _ _ h, tb, s b, sq_nonneg]
lemma sum_sub (p : ι → Prop) [DecidablePred p] : ∑ i : {i // p i}, f i = ∑ i, if p i then f i else 0 := by rw [← sum_filter]; /-> ⊢ ∑ i, f ↑i = ∑ a with p a, f a -/ exact (sum_subtype _ (by simp) f).symm
lemma Nr.ite (p : ι → Prop) [DecidablePred p] (g : ι → ℝ) (h : Nr (fun i : {i // p i} => f i) (g ·) e) : Nr f (fun i => if p i then g i else f i) e :=
  h.trans_eq' (by rw [l2, l2, sum_sub (f := fun i => (f i - g i) ^ 2)]; congr! 2; /-> x✝ : ι;  a✝ : x✝ ∈ univ  ⊢ (if p x✝ then (f x✝ - g x✝) ^ 2 else 0) = (f x✝ - (fun i => if p i then g i else f i) x✝) ^ 2 -/ split <;> simp [*])

lemma dots_ev {A neg} : Ev2 (n_dots.out A neg n nB w err count) := fun _ _ h => congrArg n_val (prod_odd h _) |>.trans val_zero
theorem dots_near {A neg} {i j : ι → ℕ} (ok : n_dots.bad n nB w err count = 0) (hx : Enum w x) (ev : Ev2 A) (hc : Fintype.card ι ≤ count)
    (h : ∀ z, i z < n ∧ j z < nB ∧ f z = ∑ y, n_val (A (i z) (x y)) * (sg (neg (x y)) * n_val (A (j z) (x y)))) :
    Nr f (fun z => n_val (n_dots.out A neg n nB w err count (i z) (j z))) err := by
  simp only [n_dots.bad, n_dots.out, no_eq, if_ok] at ok ⊢; obtain ⟨⟨a, b, -, c⟩, -⟩ := ok
  --> a : √↑count * (↑(n_near (err / √(↑count + 1e-2)) / 2 - (w / 500 + 5) + w / 500 + 3) * n_unit) ≤ err
  --> b : w % 2 = 0;  c : nB ≤ n
  --> ⊢ Nr f (fun z => n_val (n_dots.dot A neg n nB w (n_near (err / √(↑count + 1e-2)) / 2 - (w / 500 + 5)) (i z) (j z))) err
  generalize n_near _ / 2 - _ = tol at *
  --> tol : ℕ;  a : √↑count * (↑(tol + w / 500 + 3) * n_unit) ≤ err
  --> ⊢ Nr f (fun z => n_val (n_dots.dot A neg n nB w tol (i z) (j z))) err
  refine (Nr.symm (Co.near_of fun z => (h z).2.2 ▸ (prod_dot' (by rwa [show 2 * (w / 2) = w by omega]) (fun i _ z _ => ev i z) c (h z).1 (h z).2.1 tol).trans le_rfl)).mono (a.trans' ?_)
  --> ⊢ √↑(Fintype.card ι) * (↑(tol + 3 + w / 2 / 256) / 2 ^ 48) ≤ √↑count * (↑(tol + w / 500 + 3) * n_unit)
  rw [n_unit, mul_one_div]; gcongr √?_ * (?_ / ?_) <;> norm_cast; /-> ⊢ tol + 3 + w / 2 / 256 ≤ tol + w / 500 + 3 -/ omega
theorem glue_near {A neg} {p a q b : ι → ℕ} (ok : n_glue.bad n k w err count = 0) (hx : Enum w x) (ev : Ev3 A) (hc : Fintype.card ι ≤ count)
    (h : ∀ z, (p z < n ∧ q z < n) ∧ a z < k ∧ b z < k ∧ f z = ∑ y, n_val (A (p z) (a z) (x y)) * (sg (neg (x y)) * n_val (A (q z) (b z) (x y)))) :
    Nr f (fun z => n_val (n_glue.out A neg n k w err count (p z) (a z) (q z) (b z))) err :=
  have ⟨ok, e⟩ := Nat.add_eq_zero_iff.1 ok
  dots_near ok hx (fun r _ _ => ev _ _ _ (by have := lo_par e r; omega)) hc fun z => by simp [ix_lt e, ix_hi e, ix_lo e, h z]
lemma times_ev {A Y} (ok : n_times.bad n m k w err = 0) : Ev3 (n_times.out A Y n m k w err) := fun p _ a _ =>
  dots_ev _ _ (by unfold n_times.bad at ok; have := ix_par (n := m) (i := p) (j := a); /-> ok : n_times.b1 n m k w err + m % 2 + k % 2 = 0;  this : m % 2 = 0 → n_ix m p a % 2 = (p + a) % 2  ⊢ (k + n_ix m p a + x✝¹) % 2 = 1 -/ omega)
theorem times_near {A Y} {p a b : ι → ℕ} (ok : n_times.bad n m k w err = 0) (hx : Enum w x) (ev : Ev3 A) (eY : Ev2 Y) (hc : Fintype.card ι ≤ n * m * k)
    (h : ∀ z, p z < n ∧ a z < m ∧ b z < k ∧ f z = ∑ y, n_val (A (p z) (a z) (x y)) * n_val (Y (x y) (b z))) :
    Nr f (fun z => n_val (n_times.out A Y n m k w err (p z) (b z) (a z))) err := by
  simp only [n_times.bad, Nat.add_eq_zero_iff] at ok; have e := ok.1.2
  --> ok : (n_times.b1 n m k w err = 0 ∧ m % 2 = 0) ∧ k % 2 = 0;  e : m % 2 = 0
  refine dots_near ok.1.1 hx (fun r _ _ => ?_) hc fun z => by simp [ix_lt e, ix_hi e, ix_lo e, h z, sg_zero]
  --> r : ℕ;  x✝ : (r + x✝¹) % 2 = 1
  --> ⊢ n_val (if r < k then Y x✝¹ r else A ((r - k) / m) (n_lo m (r - k)) x✝¹) = 0
  have := lo_par e (r - k); split_ifs; /-> this : ((r - k) / m + n_lo m (r - k)) % 2 = (r - k) % 2;  h✝ : r < k  ⊢ n_val (Y x✝¹ r) = 0 -/ exacts [eY _ _ (by omega), ev _ _ _ (by omega)]
theorem times_step {A Y t} {p : ι → ℕ} {f : (ι × Fin m) × Fin w → ℝ} (ok : n_times.bad n m k w err = 0) (ev : Ev3 A) (eY : Ev2 Y) (hp : Fintype.card ι ≤ n ∧ ∀ z, p z < n)
    (o : Op (mat fun (i : Fin w) (a : Fin k) => Y i a) t) (h : Nr f (fun z => n_val (A (p z.1.1) z.1.2 z.2)) e) :
    Nr (fun z : (ι × Fin k) × Fin m => ∑ j, f ((z.1.1, z.2), j) * n_val (Y j z.1.2)) (fun z => n_val (n_times.out A Y n m k w err (p z.1.1) z.1.2 z.2)) (t * e + err) :=
  have := (h.map o).comp fun z : (ι × Fin k) × Fin m => ((z.1.1, z.2), z.1.2)
  this.trans (times_near ok .fin ev eY (by simp; grw [hp.1, mul_right_comm]) (by simp [hp, mat]))
lemma pos_lt {t a} (h : t < n) (g : a < k) : t * k + a < n * k := by nlinarith
lemma mod_par (e : k % 2 = 0) (r) : r % k % 2 = r % 2 := Nat.mod_mod_of_dvd _ (by omega)
lemma pos_par (e : k % 2 = 0) (t) : t * k % 2 = 0 := by simp [Nat.mul_mod, e]
lemma val_lift {x s : ℕ → ℕ} (h : ∀ z < n, (2 * x z + s z % 2) / 2 ≤ m) :
    n_val (n_mk (∑ z ∈ range n, (m + x z - 2 * (x z * (s z % 2)))) (n * m)) = ∑ z ∈ range n, n_val (2 * x z + s z % 2) := by
  rw [show n * m = ∑ _ ∈ range n, m by simp]; simp only [val_eq, int_sub, ← sum_div, ← Int.cast_sum, Nat.cast_sum, ← sum_sub_distrib]; congr! 3 with z l
  --> z : ℕ;  l : z ∈ range n  ⊢ ↑(m + x z - 2 * (x z * (s z % 2))) - ↑m = int (2 * x z + s z % 2)
  have := h z (mem_range.1 l); rw [int_mk, neg_one_pow_eq_pow_mod_two]; rcases (s z).mod_two_eq_zero_or_one with e | e <;> simp [e]; /-> this : (2 * x z + s z % 2) / 2 ≤ m;  e : s z % 2 = 1  ⊢ ↑(m + x z - 2 * x z) - ↑m = -↑(x z) -/ omega
lemma val_entry {A v t a x} : n_val (n_gram.entry A v t a x) = n_val (n_mul (v t x) (A t a x)) := by
  simp only [n_gram.entry]; split; simp [‹v t x = 0›, n_mul, n_val]; /-> h✝ : ¬v t x = 0  ⊢ n_val (n_mul (v t x) (A t a x)) = n_val (n_mul (v t x) (A t a x)) -/ rfl
lemma plain_ev {A neg n w g} : Ev2 (n_plain.out A neg n w g) := fun _ _ _ => (congrArg n_val (if_neg (by omega))).trans val_zero
open n_plain in
theorem plain_near {A neg n w g i j} (hx : Enum (w g) x) (ev : ∀ i < n g, ∀ z < w g, (i + z) % 2 = 1 → n_val (A g i z) = 0) (l : w g % 2 = 0 ∧ g < 3 ∧ i < n g ∧ j < n g) :
    |∑ y, n_val (A g i (x y)) * (sg (neg g (x y)) * n_val (A g j (x y))) - n_val (out A neg n w g i j)| ≤ w g / 2 ^ 48 := by
  have e : w g = 2 * (w g / 2) := by omega
  rw [sum_par (e ▸ hx) (e ▸ ev) l.2.2.1 l.2.2.2]; unfold out; extract_lets p1 p2 p3 most bias h; split; swap; simp [val_zero]; /-> p1 p2 p3 most bias h : ℕ;  h✝ : ¬(i + j) % 2 = 0  ⊢ 0 ≤ ↑(w g) / 2 ^ 48 -/ positivity
  --> p1 p2 p3 most bias h : ℕ;  h✝ : (i + j) % 2 = 0
  --> ⊢ |∑ z ∈ range (w g / 2), n_val (A g i (2 * z + i % 2)) * (sg (neg g (2 * z + j % 2)) * n_val (A g j (2 * z + j % 2))) - n_val (n_mk (scan A neg n w (start n w g + i * h) (start n w g + j * h) h bias) (h * bias))| ≤ ↑(w g) / 2 ^ 48
  have c (i y) (a : i < n g) (b : y ∈ range h) : let z := T A neg n w (start n w g + i * h + y);
      z = 2 * A g i (2 * y + i % 2) + min (neg g (2 * y + i % 2)) 1 ∧ z / 2 / 2 ≤ most + scan A neg n w 0 0 p3 0 := by
    rw [mem_range] at b; rw [add_assoc]; have := pos_lt a b
    --> b : y < h;  this : i * h + y < n g * h  ⊢ let z := T A neg n w (start n w g + (i * h + y)); …
    have : let p := start n w g + (i * h + y); (if p < p1 then 0 else if p < p2 then 1 else 2) = g ∧ p < p3 := by
      have l := l.2.1; clear * - l this; simp only [start, p1, p2, p3, h] at *; /-> this : i * (w g / 2) + y < n g * (w g / 2);  l : g < 3  ⊢ (long) -/ obtain rfl | rfl | rfl := (by omega : g = 0 ∨ g = 1 ∨ g = 2) <;> grind
    refine ⟨by simp only [p1, p2] at this; simp only [T, this, Nat.add_sub_cancel_left, show w g / 2 = h from rfl, pos_eq b], ?_⟩
    --> ⊢ T A neg n w (start n w g + (i * h + y)) / 2 / 2 ≤ most + scan A neg n w 0 0 p3 0
    grw [scan, ← single_le_sum (by simp) (mem_range.2 this.2), zero_add]; /-> ⊢ … ≤ most + n_plain.one w (T A neg n w (start n w g + (i * h + y)) / 2) (T A neg n w (start n w g + (i * h + y))) 0 -/ exact le_add_tsub
  have b : ((most + scan A neg n w 0 0 p3 0) * (most + scan A neg n w 0 0 p3 0)) < bias * 2 ^ 48 := by
    simp only [bias, n_sq]; generalize most + _ = b; /-> b : ℕ  ⊢ b * b < (2 * b / 33554432 + 1) * (2 * b / 33554432 + 1) * 2 ^ 48 -/ linarith only [Nat.mul_self_lt_mul_self (show b < (2 * b / 33554432 + 1) * 2 ^ 24 by omega)]
  have m (u v) := n_mul.eq_1 u (n_signed v)
  --> m : ∀ (u v : ℕ), n_mul u (n_signed v) = 2 * (u / 33554432 * (n_signed v / 33554432) + (u / 33554432 * (n_signed v / 2 % 16777216) + u / 2 % 16777216 * (n_signed v / 33554432)) / 16777216) + (u % 2 + n_signed v % 2) % 2
  simp only [show ∀ v, n_signed v / 33554432 = v / 2 / 33554432 ∧ n_signed v / 2 = v / 2 / 2 ∧ ∀ u, (u + n_signed v % 2) % 2 = (u + v / 2 % 2 + v % 2) % 2 by
    clear * -; intro v; unfold n_signed; and_intros <;> omega] at m
  --> m : ∀ (u v : ℕ), n_mul u (n_signed v) = 2 * (u / 33554432 * (v / 2 / 33554432) + (u / 33554432 * (v / 2 / 2 % 16777216) + u / 2 % 16777216 * (v / 2 / 33554432)) / 16777216) + (u % 2 + v / 2 % 2 + v % 2) % 2
  clear_value bias; simp only [scan, n_plain.one, show bias ≠ 0 by omega, if_false]; rw [val_lift fun y hy => ?_] <;> simp only [← m, signed_eq]
  --> ⊢ |… - ∑ x ∈ range h, n_val (n_mul (T A neg n w (start n w g + i * h + x) / 2) (n_flip (T A neg n w (start n w g + j * h + x) % 2) (T A neg n w (start n w g + j * h + x) / 2)))| ≤ ↑(w g) / 2 ^ 48
  · grw [← sum_sub_distrib, abs_sum_le_sum_abs, sum_le_sum (g := fun _ => 1 / 2 ^ 47) fun y hy => ?_, show w g = 2 * h from e]; simp; /-> ⊢ ↑h * (2 ^ 47)⁻¹ ≤ 2 * ↑h / 2 ^ 48 -/ linarith only
    --> y : ℕ;  hy : y ∈ range (w g / 2)
    --> ⊢ |n_val (A g i (2 * y + i % 2)) * (sg (neg g (2 * y + j % 2)) * n_val (A g j (2 * y + j % 2))) - n_val (n_mul (T A neg n w (start n w g + i * h + y) / 2) (n_flip (T A neg n w (start n w g + j * h + y) % 2) (T A neg n w (start n w g + j * h + y) / 2)))| ≤ 1 / 2 ^ 47
    rw [abs_sub_comm, (c i y l.2.2.1 hy).1, (c j y l.2.2.2 hy).1]; /-> ⊢ |n_val (n_mul ((2 * A g i (2 * y + i % 2) + min (neg g (2 * y + i % 2)) 1) / 2) (n_flip ((2 * A g j (2 * y + j % 2) + min (neg g (2 * y + j % 2)) 1) % 2) ((2 * A g j (2 * y + j % 2) + min (neg g (2 * y + j % 2)) 1) / 2))) - …| ≤ 1 / 2 ^ 47 -/ exact (val_mul ..).trans_eq' congr(|_ - $(by simp only [cell_eq, val_flip])|)
  --> y : ℕ;  hy : y < h
  --> ⊢ n_mul (T A neg n w (start n w g + i * h + y) / 2) (n_flip (T A neg n w (start n w g + j * h + y) % 2) (T A neg n w (start n w g + j * h + y) / 2)) / 2 ≤ bias
  · rw [← mem_range] at hy; refine (Nat.lt_of_mul_lt_mul_right (b.trans_le' ?_)).le; /-> hy : y ∈ range h  ⊢ … * 2 ^ 48 ≤ (most + scan A neg n w 0 0 p3 0) * (most + scan A neg n w 0 0 p3 0) -/ grw [(int_rem ..).2.2, flip_half, (c i y l.2.2.1 hy).2, (c j y l.2.2.2 hy).2]
lemma gram_core {A : κ × ξ → ℕ} {v : ξ → ℕ} {D t B} {f : κ × κ → ℝ} (hx : Enum w x) (s : Fintype.card κ * w ≤ 100000000) (hv : ∀ z, |n_val (v z)| ≤ 1)
    (h : Nr B (n_val <| A ·) e) (hF : l2 B ≤ F) (hf : ∀ p, f p = con (fun z => n_val (v z) ^ 2) B B p) (e0 : 0 ≤ err) (ev : Ev2 (D t))
    (d : ∀ a b, |∑ z, n_val (n_mul (v z) (A (a, z))) * (1 * n_val (n_mul (v z) (A (b, z)))) - n_val (D t (y a) (y b))| ≤ err) :
    Nr f (un (tb y (n_sym.out D n k t))) ((e + 1e-10) * (2 * F + e + 1e-10) + Fintype.card κ * err) := by
  replace h := (h.scale (hv ·.2)).trans (nr_mul _ _ (by grw [Fintype.card_prod, hx.card, s]))
  --> h : Nr (fun i => n_val (v i.2) * B i) (fun i => n_val (n_mul (v i.2) (A i))) (e + 1e-10)
  replace hF := l2_scale hF (hv ·.2)
  --> hF : (l2 fun i => n_val (v i.2) * B i) ≤ F
  refine (((h.con (w := 1) h hF hF (by simp)).trans (.entry (fun (a, b) => ?_) (Fintype.card_prod ..).le e0)).eq
    fun p => by rw [hf]; sum_ac [con, Pi.one_apply]).mono (by linarith)
  --> x✝ : κ × κ;  a b : κ
  --> ⊢ |con 1 (fun i => n_val (n_mul (v i.2) (A i))) (fun i => n_val (n_mul (v i.2) (A i))) (a, b) - un (tb y (n_sym.out D n k t)) (a, b)| ≤ err
  wlog l : y b ≤ y a generalizing a b with H
  --> H : ∀ (a b : κ), y b ≤ y a → |con 1 (fun i => n_val (n_mul (v i.2) (A i))) (fun i => n_val (n_mul (v i.2) (A i))) (a, b) - un (tb y (n_sym.out D n k t)) (a, b)| ≤ err
  --> l : ¬y b ≤ y a
  · convert H b a (by omega) using 3; sum_ac [con]; /-> ⊢ un (tb y (n_sym.out D n k t)) (a, b) = un (tb y (n_sym.out D n k t)) (b, a) -/ exact congrArg n_val (sym_comm ..)
  --> l : y b ≤ y a
  rw [un, tb, sym_eq, val_if, max_eq_left l, min_eq_right l, ite_eq_right_iff.2 fun h => val_zero.trans (ev _ _ h).symm]; /-> ⊢ |… - n_val (D t (y (a, b).1) (y (a, b).2))| ≤ err -/ exact d a b
theorem gram_near {A v kept t} {B : κ × ξ → ℝ} {f : κ × κ → ℝ} (ok : n_gram.bad n k w err = 0) (hx : Enum w x) (y : κ → ℕ) (ht : t < n) (ev : ∀ t, Ev2 (A t))
    (hy : Fintype.card κ ≤ k ∧ ∀ i, y i < k) (hv : ∀ z, |n_val (v t (x z))| ≤ 1) (h : Nr B (fun p => n_val (A t (y p.1) (x p.2))) e) (hF : l2 B ≤ F)
    (hf : ∀ p, f p = con (fun z => n_val (v t (x z)) ^ 2) B B p) :
    Nr f (fun p => n_val (n_gram.out A v n kept k w err t (y p.1) (y p.2))) ((e + 1e-10) * (2 * F + e + 1e-10) + Fintype.card κ * err) := by
  obtain ⟨⟨k2, s⟩, ok⟩ := if_ok.1 ok
  --> ok : n_gram.b1 n k w err = 0;  k2 : k % 2 = 0;  s : k * w ≤ 100000000
  refine gram_core hx (by grw [hy.1, s]) hv h hF hf ?_ (fun _ _ _ => dots_ev _ _ (by omega)) fun a b =>
    (le_l2 (fun _ => _) ()).trans (dots_near (ι := Unit) (f := fun _ => _) (i := fun _ => _) (j := fun _ => _) ok hx ?_ le_rfl fun _ => ?_)
  --> ⊢ 0 ≤ err
  · simp only [n_gram.b1, n_dots.bad, no_eq, if_ok, n_unit] at ok; /-> ok : (√↑(0 + 1) * (↑(n_near (err / √(↑(0 + 1) + 1e-2)) / 2 - (w / 500 + 5) + w / 500 + 3) * (1 / 281474976710656)) ≤ err ∧ w % 2 = 0 ∧ n * k % 2 = 0 ∧ n * k ≤ n * k) ∧ True -/ exact ok.1.1.trans' (by positivity)
  --> a b : κ  ⊢ Ev2 fun r x => n_gram.entry A v (r / k) (r % k) x
  · exact fun r _ _ => val_entry.trans (mul_nil (ev _ _ _ (by have := mod_par k2 r; omega)) _)
  --> a b : κ;  x✝ : Unit
  --> ⊢ t * k + y a < n * k ∧ t * k + y b < n * k ∧ ∑ z, n_val (n_mul (v t (x z)) (A t (y (a, z).1) (x (a, z).2))) * (1 * n_val (n_mul (v t (x z)) (A t (y (b, z).1) (x (b, z).2)))) = ∑ y_1, n_val (n_gram.entry A v ((t * k + y a) / k) ((t * k + y a) % k) (x y_1)) * (sg 0 * n_val (n_gram.entry A v ((t * k + y b) / k) ((t * k + y b) % k) (x y_1)))
  · simp only [val_entry, pos_eq (hy.2 _), pos_lt ht (hy.2 _), sg_zero, true_and]
theorem grams_near {A v K W t} {B : κ × ξ → ℝ} {f : κ × κ → ℝ} (hx : Enum w x) (hy : Enum k y) (l : K (t / 2) = k ∧ W (t / 2) = w) (s : t < 4 ∧ k % 2 = 0 ∧ w % 2 = 0 ∧ k * w ≤ 100000000)
    (ev : ∀ s, s / 2 = t / 2 → Ev2 (A s)) (hv : ∀ z, |n_val (v t (x z))| ≤ 1) (h : Nr B (fun p => n_val (A t (y p.1) (x p.2))) e) (hF : l2 B ≤ F)
    (hf : ∀ p, f p = con (fun z => n_val (v t (x z)) ^ 2) B B p) : Nr f (un (tb y (n_grams.out A v K W t))) ((e + 1e-10) * (2 * F + e + 1e-10) + k * (w * n_unit)) := by
  rw [← hy.card, n_unit]
  --> ⊢ Nr f (un (tb y (n_grams.out A v K W t))) ((e + 1e-10) * (2 * F + e + 1e-10) + ↑(Fintype.card κ) * (↑w * (1 / 281474976710656)))
  refine gram_core hx (hy.card ▸ s.2.2.2) hv h hF hf (by positivity) (fun _ _ _ => plain_ev _ _ (by omega)) fun a b => ?_
  --> a b : κ
  --> ⊢ |∑ z, n_val (n_mul (v t (x z)) (A t (y (a, z).1) (x (a, z).2))) * (1 * n_val (n_mul (v t (x z)) (A t (y (b, z).1) (x (b, z).2)))) - n_val (n_grams.dot A v K W (t / 2) (t % 2 * K (t / 2) + y a) (t % 2 * K (t / 2) + y b))| ≤ ↑w * (1 / 281474976710656)
  have : |_ - n_val (n_grams.dot A v K W (t / 2) (t % 2 * k + y a) (t % 2 * k + y b))| ≤ _ := plain_near (l.2 ▸ hx) (fun r g _ _ _ => mul_nil (ev _ ?_ _ _ ?_) _) ?_
  · simp only [l, pos_eq (hy.lt _), Nat.div_add_mod, sg_zero] at this ⊢; linarith only [this]
  --> r : ℕ;  g : r < if t / 2 < 2 then 2 * K (t / 2) else 0;  x✝¹ : x✝² < W (t / 2)
  --> x✝ : (r + x✝²) % 2 = 1  ⊢ (2 * (t / 2) + r / K (t / 2)) / 2 = t / 2
  · rw [if_pos (by omega), mul_comm] at g; have := Nat.div_lt_of_lt_mul g; generalize r / K _ = q at *; /-> g : r < K (t / 2) * 2;  q : ℕ;  this : q < 2  ⊢ (2 * (t / 2) + q) / 2 = t / 2 -/ omega
  --> r : ℕ;  g : r < if t / 2 < 2 then 2 * K (t / 2) else 0;  x✝¹ : x✝² < W (t / 2)
  --> x✝ : (r + x✝²) % 2 = 1  ⊢ (r % K (t / 2) + x✝²) % 2 = 1
  · have := mod_par s.2.1 r; rw [l.1]; /-> this : r % k % 2 = r % 2  ⊢ (r % k + x✝²) % 2 = 1 -/ omega
  --> ⊢ W (t / 2) % 2 = 0 ∧ t / 2 < 3 ∧ (t % 2 * k + y a < if t / 2 < 2 then 2 * K (t / 2) else 0) ∧ t % 2 * k + y b < if t / 2 < 2 then 2 * K (t / 2) else 0
  · simp only [l, s, pos_lt (t.mod_lt two_pos) (hy.lt _), if_pos (show t / 2 < 2 by omega)]; simp; /-> ⊢ t / 2 < 3 -/ omega

lemma gram_ev {A v kept t} : Ev2 (n_gram.out A v n kept k w err t) := sym_ev
lemma gram_comm {A v kept t} (a b) : n_gram.out A v n kept k w err t a b = n_gram.out A v n kept k w err t b a := sym_comm ..
lemma words_ev {R t} : Ev2 (n_words.out R n k t) := sym_ev
lemma glue_ev {A neg} (e : k % 2 = 0) : Ev4 (n_glue.out A neg n k w err count) := fun _ _ _ _ _ => dots_ev _ _ (by rw [Nat.add_mod, ix_par e, ix_par e]; /-> ⊢ ((x✝⁴ + x✝³) % 2 + (x✝² + x✝¹) % 2) % 2 = 1 -/ omega)
theorem words_le {R t} (ok : n_words.bad R n k = 0) (ht : t < n) (hy : Enum m y) (h : m ≤ k) (z) :
    qf (fun a b => R t (y a) (y b)) z ≤ qf (fun a b => n_val (n_words.out R n k t (y a) (y b))) z := by
  classical
  have ok (a b) := (if_ok.1 ok).1 _ (pos_lt (pos_lt ht ((hy.lt a).trans_le h)) ((hy.lt b).trans_le h))
  --> ok : ∀ (a b : κ), n_words.one R n k (((t * k + y a) * k + y b) / k / k) (((t * k + y a) * k + y b) / k % k) (((t * k + y a) * k + y b) % k) = 0
  simp only [n_words.one, no_eq, if_ok, n_unit, pos_eq ((hy.lt _).trans_le h)] at ok
  --> ok : ∀ (a b : κ), (y a < y b ∨ |n_val (n_words.out R n k t (y a) (y b)) - n_id (↑k * (1 / 281474976710656)) (y a) (y b) - (R t (y a) (y b) + R t (y b) (y a)) / 2| ≤ 1 / 281474976710656) ∧ True
  have := (Nr.entry (n := k) (fun p : κ × κ => (ok p.1 p.2).1.elim (fun l => by
    --> p : κ × κ;  l : y p.1 < y p.2
    --> ⊢ |n_val (n_words.out R n k t (y p.1) (y p.2)) - n_id (↑k * (1 / 281474976710656)) (y p.1) (y p.2) - (R t (y p.1) (y p.2) + R t (y p.2) (y p.1)) / 2| ≤ 1 / 281474976710656
    simpa only [n_words.out, sym_comm (y p.2), n_id, eq_comm (a := y p.2), add_comm (R t (y p.2) _)] using (ok p.2 p.1).1.resolve_left l.not_gt) id) (by grw [Fintype.card_prod, hy.card, h])).symm.qf z
  --> this : qf (fun i j => (R t (y (i, j).1) (y (i, j).2) + R t (y (i, j).2) (y (i, j).1)) / 2) z ≤ qf (fun i j => n_val (n_words.out R n k t (y (i, j).1) (y (i, j).2)) - n_id (↑k * (1 / 281474976710656)) (y (i, j).1) (y (i, j).2)) z + ↑k * (1 / 281474976710656) * nn z
  have e : qf (fun a b => R t (y b) (y a)) z = qf (fun a b => R t (y a) (y b)) z := by sum_ac [qf]
  vals [hy.iff, div_eq_inv_mul] at this; /-> this : 2⁻¹ * (qf (fun i j => R t (y i) (y j)) z + qf (fun i j => R t (y j) (y i)) z) ≤ qf (fun i j => n_val (n_words.out R n k t (y i) (y j))) z - ↑k * (281474976710656⁻¹ * 1) * nn z + ↑k * (281474976710656⁻¹ * 1) * nn z -/ linarith

lemma psd_entry {A} (ok : n_psd.bad A k = 0) (L : ℕ → ℕ → ℕ) (e : ∀ a i, n_psd.L' A k (a * (k / 2 + 1) + i) = L a i) (y a b) (h : a < k ∧ y ≤ a / 2 ∧ 2 * y + a % 2 = b) :
    (b < a → L a y / 2 ≤ 1500000000000000) ∧ ∃ r, (r < 8192 ∨ a = b ∧ r % 2 = 0) ∧
    n_val r = n_val (n_sub (A a b) (if a = b then 16896 * k else 0)) - n_val (n_sum.out (fun i => n_mul (L a i) (L b i)) (y + 1)) := by
  induction y using Nat.strong_induction_on generalizing a b with | _ y ih
  --> ih : ∀ m < y, ∀ (a b : ℕ), a < k ∧ m ≤ a / 2 ∧ 2 * m + a % 2 = b → (b < a → L a m / 2 ≤ 1500000000000000) ∧ ∃ r, (r < 8192 ∨ a = b ∧ r % 2 = 0) ∧ n_val r = n_val (n_sub (A a b) (if a = b then 16896 * k else 0)) - n_val (n_sum.out (fun i => n_mul (L a i) (L b i)) (m + 1))
  have l : y < k / 2 + 1 := by omega
  have o := sum_eq_zero_iff.1 ok _ (mem_range.2 (pos_lt h.1 l)); rw [e] at o
  --> o : L a y / n_fail = 0
  obtain ⟨x, i, d, v⟩ : ∃ x i, L a y = (if b < a then n_pivot x i (L b y) else n_last x) ∧
      n_val x = n_val (n_sub (A a b) (if a = b then 16896 * k else 0)) - ∑ z ∈ range y, n_val (n_mul (L a z) (L b z)) := by
    have lt {z} (w) (l : z ∈ range y) : b * w + z < a * w + y ∧ a * w + z < a * w + y := by grw [show b ≤ a by omega]; /-> ⊢ a * w + z < a * w + y ∧ a * w + z < a * w + y -/ simpa using l
    rw [← e, n_psd.L']; simp +contextual only [pos_eq l, min_eq_left, h, lt, add_lt_add_iff_right, Nat.mul_lt_mul_right l.pos, true_or, if_true, e]
    refine ⟨_, _, rfl, ?_⟩; rw [val_sub, val_lift fun z l => ?_]; /-> ⊢ … - ∑ z ∈ range y, n_val (2 * (L a z / 33554432 * (L b z / 33554432) + (L a z / 33554432 * (L b z / 2 % 16777216) + L a z / 2 % 16777216 * (L b z / 33554432)) / 16777216) + (L a z % 2 + L b z % 2) % 2) = n_val (n_sub (A a b) (if a = b then 16896 * k else 0)) - … -/ simp only [n_mul]
    --> z : ℕ;  l : z < y
    --> ⊢ (2 * (L a z / 33554432 * (L b z / 33554432) + (L a z / 33554432 * (L b z / 2 % 16777216) + L a z / 2 % 16777216 * (L b z / 33554432)) / 16777216) + (L a z % 2 + L b z % 2) % 2) / 2 ≤ 9007199254740992
    have := (int_rem (L a z) (L b z)).2.2; grw [(ih z l a _ ⟨h.1, by omega, rfl⟩).1 (by omega), (ih z l b _ ⟨by omega, by omega, rfl⟩).1 (by omega)] at this
    --> this : n_mul (L a z) (L b z) / 2 * 2 ^ 48 ≤ 1500000000000000 * 1500000000000000
    simp only [n_mul] at this; /-> this : (2 * (L a z / 33554432 * (L b z / 33554432) + (L a z / 33554432 * (L b z / 2 % 16777216) + L a z / 2 % 16777216 * (L b z / 33554432)) / 16777216) + (L a z % 2 + L b z % 2) % 2) / 2 * 2 ^ 48 ≤ 1500000000000000 * 1500000000000000 -/ exact ((Nat.le_div_iff_mul_le (by simp)).2 this).trans (by simp)
  suffices _ ∧ _ from ⟨this.1, n_sub x (n_mul (L a y) (L b y)), this.2, by rw [val_sub, v, val_sum, sum_range_succ, sub_sub]⟩
  --> ⊢ … ∧ (n_sub x (n_mul (L a y) (L b y)) < 8192 ∨ a = b ∧ n_sub x (n_mul (L a y) (L b y)) % 2 = 0)
  simp only [n_pivot, n_last, n_fail] at d o; clear * - d o h; /-> o : L a y / 18446744073709551615 = 0;  d : L a y = if b < a then if n_mul x i < 3000000000000000 ∧ n_sub x (n_mul (n_mul x i) (L b y)) < 8192 then n_mul x i else 18446744073709551615 else if n_sub x (n_mul (n_mul x (n_root x)) (n_mul x (n_root x))) < 8192 ∨ n_sub x (n_mul (n_mul x (n_root x)) (n_mul x (n_root x))) % 2 = 0 then n_mul x (n_root x) else 18446744073709551615 -/ grind
theorem psd_le {A} (ok : n_psd.bad A k = 0) (hk : k ≤ 4000) (hy : Enum k y) (B : κ → κ → ℝ) (s : ∀ a b, B a b = B b a) (ev : ∀ a b, (y a + y b) % 2 = 1 → a ≠ b → B a b = 0)
    (h : ∀ a b, |n_val (A (y a) (y b)) - B a b| ≤ 1 / 2 ^ 40) (z) : 0 ≤ qf B z := by
  classical
  let L (a i) := n_psd.L' A k (a * (k / 2 + 1) + i)
  let C : Matrix (Fin k × Fin 2) κ ℝ := of fun p a => if p.1 ≤ y a / 2 ∧ p.2 = y a % 2 then n_val (L (y a) p.1) else 0
  have this (a b) : (gr C a b + if a = b then k * (8448 / 2 ^ 48 : ℝ) else 0) * (z a * z b) ≤ B a b * (z a * z b) + 4224 / 2 ^ 48 * (z a ^ 2 + z b ^ 2) := by
    wlog l : y b ≤ y a generalizing a b with H
    --> H : ∀ (a b : κ), y b ≤ y a → (gr C a b + if a = b then ↑k * (8448 / 2 ^ 48) else 0) * (z a * z b) ≤ B a b * (z a * z b) + 4224 / 2 ^ 48 * (z a ^ 2 + z b ^ 2)
    --> l : ¬y b ≤ y a
    · simpa only [s a, eq_comm (a := a), mul_comm (z a), add_comm (z a ^ 2), gr, mul_comm (C _ a)] using H b a (by omega)
    --> l : y b ≤ y a
    have := hy.lt a
    --> this : y a < k
    have g : gr C a b = ∑ i ∈ range k ∩ range (y b / 2 + 1), if y a % 2 = y b % 2 then n_val (L (y a) i) * n_val (L (y b) i) else 0 := by
      rw [← sum_ite_mem, sum_range, gr, Fintype.sum_prod_type]; congr! 1; simp [C]; clear * - l; /-> x✝ : Fin k  ⊢ ((if ↑x✝ ≤ y b / 2 ∧ 0 = y b % 2 then if ↑x✝ ≤ y a / 2 ∧ 0 = y a % 2 then n_val (L (y a) ↑x✝) * n_val (L (y b) ↑x✝) else 0 else 0) + if ↑x✝ ≤ y b / 2 ∧ 1 = y b % 2 then if ↑x✝ ≤ y a / 2 ∧ 1 = y a % 2 then n_val (L (y a) ↑x✝) * n_val (L (y b) ↑x✝) else 0 else 0) = if ↑x✝ ≤ y b / 2 then if y a % 2 = y b % 2 then n_val (L (y a) ↑x✝) * n_val (L (y b) ↑x✝) else 0 else 0 -/ grind
    rw [g, inter_eq_right.2 (range_mono (by omega))]
    --> ⊢ ((∑ i ∈ range (y b / 2 + 1), if y a % 2 = y b % 2 then n_val (L (y a) i) * n_val (L (y b) i) else 0) + …) * (z a * z b) ≤ …
    by_cases p : y a % 2 = y b % 2; swap
    --> p : ¬y a % 2 = y b % 2
    · have n : a ≠ b := by rintro rfl; /-> l : y a ≤ y a;  g : gr C a a = ∑ i ∈ range k ∩ range (y a / 2 + 1), if y a % 2 = y a % 2 then n_val (L (y a) i) * n_val (L (y a) i) else 0;  p : ¬y a % 2 = y a % 2  ⊢ False -/ omega
      simp [p, n, ev a b (by omega) n]; /-> ⊢ 0 ≤ z a ^ 2 + z b ^ 2 -/ positivity
    --> p : y a % 2 = y b % 2
    obtain ⟨-, r, o, e⟩ := psd_entry ok L (fun _ _ => rfl) (y b / 2) (y a) (y b) (by omega)
    --> r : ℕ;  o : r < 8192 ∨ y a = y b ∧ r % 2 = 0
    --> e : n_val r = n_val (n_sub (A (y a) (y b)) (if y a = y b then 16896 * k else 0)) - n_val (n_sum.out (fun i => n_mul (L (y a) i) (L (y b) i)) (y b / 2 + 1))
    vals [show 16896 * k = 2 * (8448 * k) by omega, val_two, hy.iff, p] at e o ⊢
    --> e : n_val r = (n_val (A (y a) (y b)) - if a = b then ↑(8448 * k) / 2 ^ 48 else 0) - …
    --> o : r < 8192 ∨ a = b ∧ r % 2 = 0
    --> ⊢ (∑ x ∈ range (y b / 2 + 1), n_val (L (y a) x) * n_val (L (y b) x) + …) * (z a * z b) ≤ …
    have d := abs_le.1 (val_dot (L (y a)) (L (y b)) (show y b / 2 + 1 ≤ 2001 by omega)); replace h := abs_le.1 (h a b)
    --> d : -(↑2001 / 2 ^ 47) ≤ n_val (n_sum.out (fun i => n_mul (L (y a) i) (L (y b) i)) (y b / 2 + 1)) - ∑ i ∈ range (y b / 2 + 1), n_val (L (y a) i) * n_val (L (y b) i) ∧ n_val (n_sum.out (fun i => n_mul (L (y a) i) (L (y b) i)) (y b / 2 + 1)) - ∑ i ∈ range (y b / 2 + 1), n_val (L (y a) i) * n_val (L (y b) i) ≤ ↑2001 / 2 ^ 47
    --> h : -(1 / 2 ^ 40) ≤ n_val (A (y a) (y b)) - B a b ∧ n_val (A (y a) (y b)) - B a b ≤ 1 / 2 ^ 40
    rcases o with o | ⟨rfl, o⟩
    --> o : r < 8192
    · have : |n_val r| ≤ (4096 : ℕ) / 2 ^ 48 := by rw [val_abs]; gcongr; /-> ⊢ r / 2 ≤ 4096 -/ omega
      have key (u) (h : |u| ≤ (8448 / 2 ^ 48 : ℝ)) : u * (z a * z b) ≤ 4224 / 2 ^ 48 * (z a ^ 2 + z b ^ 2) := by
        nlinarith only [abs_le.1 h, sq_nonneg (z a + z b), sq_nonneg (z a - z b)]
      rw [← sub_le_iff_le_add', ← sub_mul]; apply key; rw [abs_le] at *; push_cast at *; /-> d : -(2001 / 2 ^ 47) ≤ … ∧ … ≤ 2001 / 2 ^ 47;  this : -(4096 / 2 ^ 48) ≤ n_val r ∧ n_val r ≤ 4096 / 2 ^ 48;  e : n_val r = (n_val (A (y a) (y b)) - if a = b then 8448 * ↑k / 2 ^ 48 else 0) - …  ⊢ -(8448 / 2 ^ 48) ≤ … - B a b ∧ (∑ x ∈ range (y b / 2 + 1), n_val (L (y a) x) * n_val (L (y b) x) + if a = b then ↑k * (8448 / 2 ^ 48) else 0) - B a b ≤ 8448 / 2 ^ 48 -/ split_ifs at e ⊢ <;> constructor <;> linarith
    --> o : r % 2 = 0;  l : y a ≤ y a
    --> g : gr C a a = ∑ i ∈ range k ∩ range (y a / 2 + 1), if y a % 2 = y a % 2 then n_val (L (y a) i) * n_val (L (y a) i) else 0
    --> p : y a % 2 = y a % 2
    --> e : n_val r = (n_val (A (y a) (y a)) - if a = a then ↑(8448 * k) / 2 ^ 48 else 0) - n_val (n_sum.out (fun i => n_mul (L (y a) i) (L (y a) i)) (y a / 2 + 1))
    --> d : -(↑2001 / 2 ^ 47) ≤ n_val (n_sum.out (fun i => n_mul (L (y a) i) (L (y a) i)) (y a / 2 + 1)) - ∑ i ∈ range (y a / 2 + 1), n_val (L (y a) i) * n_val (L (y a) i) ∧ n_val (n_sum.out (fun i => n_mul (L (y a) i) (L (y a) i)) (y a / 2 + 1)) - ∑ i ∈ range (y a / 2 + 1), n_val (L (y a) i) * n_val (L (y a) i) ≤ ↑2001 / 2 ^ 47
    --> h : -(1 / 2 ^ 40) ≤ n_val (A (y a) (y a)) - B a a ∧ n_val (A (y a) (y a)) - B a a ≤ 1 / 2 ^ 40
    --> ⊢ (∑ x ∈ range (y a / 2 + 1), n_val (L (y a) x) * n_val (L (y a) x) + if a = a then ↑k * (8448 / 2 ^ 48) else 0) * (z a * z a) ≤ B a a * (z a * z a) + 4224 / 2 ^ 48 * (z a ^ 2 + z a ^ 2)
    · have : 0 ≤ n_val r := by rw [n_val, if_pos o, n_unit]; /-> ⊢ 0 ≤ ↑(r / 2) * (1 / 281474976710656) -/ positivity
      simp only [if_true] at e ⊢; push_cast at e d; rw [← sub_le_iff_le_add', ← sub_mul]
      --> d : -(2001 / 2 ^ 47) ≤ … ∧ … ≤ 2001 / 2 ^ 47
      --> e : n_val r = n_val (A (y a) (y a)) - 8448 * ↑k / 2 ^ 48 - …
      --> ⊢ (… + ↑k * (8448 / 2 ^ 48) - B a a) * (z a * z a) ≤ 4224 / 2 ^ 48 * (z a ^ 2 + z a ^ 2)
      exact (mul_le_mul_of_nonneg_right (c := 8448 / 2 ^ 48) (by linarith) (mul_self_nonneg _)).trans_eq (by ring)
  have : qf (fun a b => gr C a b + if a = b then _ else 0) z ≤ _ := sum_le_sum fun a _ => sum_le_sum fun b _ => this a b
  --> this : qf (fun a b => gr C a b + …) z ≤ ∑ i, ∑ i_1, (B i i_1 * (z i * z i_1) + 4224 / 2 ^ 48 * (z i ^ 2 + z i_1 ^ 2))
  rw [qf_add, qf_gr, qf_diag] at this
  --> this : nn (C *ᵥ z) + ∑ i, ↑k * (8448 / 2 ^ 48) * z i ^ 2 ≤ …
  simp only [sum_add_distrib, ← Finset.mul_sum, sum_const, card_univ, hy.card, nsmul_eq_mul] at this
  --> this : nn (C *ᵥ z) + ↑k * (8448 / 2 ^ 48) * ∑ i, z i ^ 2 ≤ ∑ x, ∑ x_1, B x x_1 * (z x * z x_1) + 4224 / 2 ^ 48 * (↑k * ∑ i, z i ^ 2 + ↑k * ∑ i, z i ^ 2)
  unfold qf; /-> ⊢ 0 ≤ ∑ i, ∑ j, B i j * (z i * z j) -/ linarith [nn_nonneg (C *ᵥ z)]

end
end Nu

end

section -- Co.Dig



/-! What the macros of num/gmul.py compute, entry by entry. -/
namespace Co
noncomputable section
open Finset Numerics Sp
open Nu (int)


lemma sum_stride {F : ℕ → ℝ} {n m p : ℕ} (h0 : ∀ b, n ≤ b ∨ b < p ∨ p + 2 * m ≤ b ∨ b % 2 ≠ p % 2 → F b = 0) :
    ∑ b ∈ range n, F b = ∑ k ∈ range m, F (2 * k + p) := by
  refine (sum_bij_ne_zero (fun k _ _ => 2 * k + p) (fun k _ h => ?_) (by omega) (fun b _ h => ?_) fun _ _ _ => rfl).symm
  --> k : ℕ;  x✝ : k ∈ range m;  h : F (2 * k + p) ≠ 0  ⊢ 2 * k + p ∈ range n
  · have := mt (h0 _) h; rw [mem_range]; /-> this : ¬(n ≤ 2 * k + p ∨ 2 * k + p < p ∨ p + 2 * m ≤ 2 * k + p ∨ (2 * k + p) % 2 ≠ p % 2)  ⊢ 2 * k + p < n -/ omega
  --> b : ℕ;  x✝ : b ∈ range n;  h : F b ≠ 0
  --> ⊢ ∃ a, ∃ (_ : a ∈ range m) (_ : F (2 * a + p) ≠ 0), 2 * a + p = b
  · have := mt (h0 _) h; have e : 2 * ((b - p) / 2) + p = b := by omega
    --> this : ¬(n ≤ b ∨ b < p ∨ p + 2 * m ≤ b ∨ b % 2 ≠ p % 2)
    exact ⟨_, mem_range.2 (by omega), by rwa [e], e⟩
def base (i a b : ℕ) : ℝ := d_wide (g_base i 0 a b) (g_base i 1 a b)
def ent (M a b : ℕ) : ℝ := if g_n ≤ b then 0 else if 12 ≤ M then hatZ (M - 12) a b else (if M % 2 = 0 then base (M / 2) a b else base (M / 2) b a) * 2 ^ 12

def Digs (d : ℕ → ℕ) (z : ℝ) : Prop := ∃ x y, (∀ i, d i = g_split i x y) ∧ (z = 0 ∨ 2 ^ 40 < y →
  (y * 2 ^ 54 + x % 2 ^ 54 : ℕ) = z * 2 ^ 92 + (9007199321849856 * (2 ^ 54 + 1) : ℕ))
lemma digs_zero : Digs (fun _ => 67108864) 0 := ⟨9007199321849856, 9007199321849856, by simp [g_split], by norm_num⟩
lemma digs_digit {hi lo j} (h : lo < 2 ^ 48) (hj : j ≤ 32) : Digs (g_digit · hi lo j) (d_wide hi lo * 2 ^ j) := by
  refine ⟨_, _, fun _ => g_digit_eq .., fun c => ?_⟩
  --> c : d_wide hi lo * 2 ^ j = 0 ∨ 2 ^ 40 < (hi / 64 + g_two (53 - j) - 2199023255552) * g_two j + (lo + hi % 64 * 281474976710656) / (2 * g_two (53 - j)) + ((lo + hi % 64 * 281474976710656) % (2 * g_two (53 - j)) * g_two j + 9007199321849856) / 18014398509481984 + 67108864
  --> ⊢ ↑(((hi / 64 + g_two (53 - j) - 2199023255552) * g_two j + (lo + hi % 64 * 281474976710656) / (2 * g_two (53 - j)) + ((lo + hi % 64 * 281474976710656) % (2 * g_two (53 - j)) * g_two j + 9007199321849856) / 18014398509481984 + 67108864) * 2 ^ 54 + ((lo + hi % 64 * 281474976710656) % (2 * g_two (53 - j)) * g_two j + 9007199321849856) % 2 ^ 54) = d_wide hi lo * 2 ^ j * 2 ^ 92 + ↑(9007199321849856 * (2 ^ 54 + 1))
  have e : g_two (53 - j) * g_two j = 2 ^ 53 := pow_sub_mul_pow 2 (by omega)
  have l : 2 ^ 21 ≤ g_two (53 - j) := Nat.pow_le_pow_right two_pos (by omega)
  rw [mul_eq_zero_iff_right (by simp), wide_eq, div_eq_zero_iff, sub_eq_zero] at c; rw [show (2 : ℝ) ^ j = g_two j by simp [g_two], wide_eq]
  --> c : (↑hi * 2 ^ 48 + ↑lo = 2 ^ 95 ∨ 2 ^ 92 = 0) ∨ …
  --> ⊢ … = (↑hi * 2 ^ 48 + ↑lo - 2 ^ 95) / 2 ^ 92 * ↑(g_two j) * 2 ^ 92 + ↑(9007199321849856 * (2 ^ 54 + 1))
  generalize g_two j = t, g_two _ = u, hz : lo + _ = z at *
  --> t u z : ℕ;  hz : lo + hi % 64 * 281474976710656 = z
  --> c : … ∨ 2 ^ 40 < (hi / 64 + u - 2199023255552) * t + z / (2 * u) + (z % (2 * u) * t + 9007199321849856) / 18014398509481984 + 67108864
  --> e : u * t = 2 ^ 53;  l : 2 ^ 21 ≤ u
  --> ⊢ ↑(((hi / 64 + u - 2199023255552) * t + z / (2 * u) + (z % (2 * u) * t + 9007199321849856) / 18014398509481984 + 67108864) * 2 ^ 54 + (z % (2 * u) * t + 9007199321849856) % 2 ^ 54) = … * ↑t * 2 ^ 92 + ↑(9007199321849856 * (2 ^ 54 + 1))
  have : 2199023255552 ≤ hi / 64 + u := by
    by_contra g; rw [Nat.sub_eq_zero_of_le (by omega), zero_mul] at c; simp only [pow_eq_zero_iff', two_ne_zero, false_and, or_false] at c
    --> g : ¬2199023255552 ≤ hi / 64 + u
    --> c : ↑hi * 2 ^ 48 + ↑lo = 2 ^ 95 ∨ 2 ^ 40 < 0 + z / (2 * u) + … + 67108864  ⊢ False
    replace c := c.imp_left (b := hi * 2 ^ 48 + lo = 2 ^ 95) fun c => by exact_mod_cast c
    --> c : hi * 2 ^ 48 + lo = 2 ^ 95 ∨ …
    have : z / (2 * u) ≤ 2 ^ 54 / (2 * 2 ^ 21) := by gcongr; /-> ⊢ z ≤ 2 ^ 54 -/ omega
    have : z % (2 * u) * t ≤ 2 * 2 ^ 53 := by grw [Nat.mod_lt _ (by omega), mul_assoc, e]
    omega
  have a := Nat.div_add_mod z (2 * u); generalize z / _ = p, z % _ = q at a; generalize b : q * t + _ = y; replace b := (y.div_add_mod 18014398509481984).trans b.symm
  --> p q : ℕ;  a : 2 * u * p + q = z;  y : ℕ
  --> b : 18014398509481984 * (y / 18014398509481984) + y % 18014398509481984 = q * t + 9007199321849856
  --> ⊢ ↑(((hi / 64 + u - 2199023255552) * t + p + y / 18014398509481984 + 67108864) * 2 ^ 54 + y % 2 ^ 54) = …
  have d : hi * 2 ^ 48 + lo = hi / 64 * 2 ^ 54 + z := by omega
  simp only [Nat.reducePow]; generalize hi / 64 = g at this d; generalize y / _ = r, y % _ = s at b; rify [this] at a b d e ⊢
  --> g : ℕ;  this : 2199023255552 ≤ g + u;  r s : ℕ;  a : 2 * ↑u * ↑p + ↑q = ↑z
  --> b : 18014398509481984 * ↑r + ↑s = ↑q * ↑t + 9007199321849856
  --> d : ↑hi * 2 ^ 48 + ↑lo = ↑g * 2 ^ 54 + ↑z;  e : ↑u * ↑t = 2 ^ 53
  --> ⊢ ((↑g + ↑u - 2199023255552) * ↑t + ↑p + ↑r + 67108864) * 18014398509481984 + ↑s = … + 9007199321849856 * (18014398509481984 + 1)
  linear_combination b + t * a - t * d + (2 ^ 54 - 2 * p) * e
lemma Digs.spec {d z} (h : Digs d z) : (∀ i, d i < 2 ^ 27) ∧ (∀ i < 4, z = 0 ∨ d 4 = 67108864 ∧ i ≠ 2 → d i = 67108864) ∧
    (d 3 ≠ 0 → z = ∑ i ∈ range 4, (d i - 67108864 : ℝ) * 2 ^ (27 * i) / 2 ^ 92) := by
  obtain ⟨x, y, e, h⟩ := h; simp only [e, g_split, Nat.reduceEqDiff, reduceIte, sum_range_succ]; clear e
  --> x y : ℕ
  --> h : z = 0 ∨ 2 ^ 40 < y → ↑(y * 2 ^ 54 + x % 2 ^ 54) = z * 2 ^ 92 + ↑(9007199321849856 * (2 ^ 54 + 1))
  --> ⊢ (long)
  refine ⟨fun i => by split_ifs <;> omega, fun i _ g => ?_, fun g => ?_⟩
  --> i : ℕ;  x✝ : i < 4
  --> g : z = 0 ∨ (if x = 9007199321849856 ∧ y / 134217728 = 67108864 then 67108864 else 0) = 67108864 ∧ i ≠ 2
  --> ⊢ (if i = 2 then y % 134217728 else if i = 3 then if 1099511627776 < y ∧ y < 18014398509481984 then y / 134217728 else 0 else if i = 0 then x % 134217728 else if i = 1 then x / 134217728 % 134217728 else if x = 9007199321849856 ∧ y / 134217728 = 67108864 then 67108864 else 0) = 67108864
  · have := g.imp (fun g => Nat.cast_injective ((h (.inl g)).trans (by rw [g, zero_mul, zero_add]))) (And.imp_left (Ne.ite_eq_left_iff (by simp)).1)
    --> this : y * 2 ^ 54 + x % 2 ^ 54 = 9007199321849856 * (2 ^ 54 + 1) ∨ (x = 9007199321849856 ∧ y / 134217728 = 67108864) ∧ i ≠ 2
    clear g h; split_ifs <;> omega
  --> g : (if 1099511627776 < y ∧ y < 18014398509481984 then y / 134217728 else 0) ≠ 0  ⊢ (long)
  replace g := (ite_ne_right_iff.1 g).1; specialize h (.inr g.1); rw [if_pos g]
  --> h : ↑(y * 2 ^ 54 + x % 2 ^ 54) = z * 2 ^ 92 + ↑(9007199321849856 * (2 ^ 54 + 1))
  --> g : 1099511627776 < y ∧ y < 18014398509481984  ⊢ (long)
  rw [show y * _ + _ = y / 134217728 * 2 ^ 81 + y % 134217728 * 2 ^ 54 + x / 134217728 % 134217728 * 2 ^ 27 + x % 134217728 by omega] at h
  --> h : ↑(y / 134217728 * 2 ^ 81 + y % 134217728 * 2 ^ 54 + x / 134217728 % 134217728 * 2 ^ 27 + x % 134217728) = …
  --> ⊢ (long)
  push_cast at h; simp only [sum_range_zero]; linarith only [h]

lemma ent_out {M a b} (h : g_n ≤ b ∨ b % 2 ≠ (M - 12 + a) % 2 ∨ 16 * g_len M a ≤ b ∨ b < 16 * g_first M a) : ent M a b = 0 := by
  have z (i a b) (h : (a + b) % 2 = 1 ∨ i < 2 ∧ b < a) : base i a b = 0 := by
    rw [← wide_zero]; simp (disch := omega) only [base, g_base, g_hi, g_S, if_neg]
    --> ⊢ d_wide (if True then if i = 0 then 16777216 * 16777216 - 140737488355328 else if i = 2 then d_K 0 a b else if i = 3 then d_K 0 a b / 2097152 * 2097152 else if i = 4 ∧ b < g_k then g_V a b else 140737488355328 else if i = 2 then d_K 1 a b else 0) (if i = 2 then d_K 1 a b else 0) = d_wide (d_zero 0) (d_zero 1)
    obtain h | h := h; simp [d_K, g_V, h, d_zero]; /-> h : i < 2 ∧ b < a -/ simp (disch := omega) [if_neg, d_zero]
  have : M < 12 ∧ g_n ≤ 16 * g_len M a ∨ 12 ≤ M ∧ d_len (M - 12) a ≤ 16 * g_len M a := by unfold g_len; /-> ⊢ M < 12 ∧ g_n ≤ 16 * (((if M < 12 then g_n else d_len (M - 12) a) + 15) / 16) ∨ 12 ≤ M ∧ d_len (M - 12) a ≤ 16 * (((if M < 12 then g_n else d_len (M - 12) a) + 15) / 16) -/ split <;> omega
  have : g_first M a = 0 ∨ (M = 0 ∨ M = 2) ∧ g_first M a = a / 16 := by unfold g_first; /-> ⊢ (if M = 0 ∨ M = 2 then a / 16 else 0) = 0 ∨ (M = 0 ∨ M = 2) ∧ (if M = 0 ∨ M = 2 then a / 16 else 0) = a / 16 -/ split <;> omega
  unfold ent; split_ifs; rfl; rw [hatZ, dZ_zero (by omega)]; /-> h✝¹ : ¬g_n ≤ b;  h✝ : 12 ≤ M  ⊢ 0 * 2 ^ d_k b * 2 ^ d_k a = 0 -/ simp
  --> h✝² : ¬g_n ≤ b;  h✝¹ : ¬12 ≤ M;  h✝ : M % 2 = 0  ⊢ base (M / 2) a b * 2 ^ 12 = 0
  all_goals rw [z _ _ _ (by omega), zero_mul]
lemma dig_last (M a i k) : g_last M a i k ≤ k ∧ ∀ j < 8 * k, 8 * g_last M a i k ≤ j → g_dig M a i j = 67108864 := by
  induction k <;> rw [g_last]; /-> ⊢ (if 0 = 0 then 0 else if (∑ t ∈ range 8, if g_dig M a i (8 * (0 - 1) + t) = 67108864 then 0 else 1) = 0 then g_last M a i (0 - 1) else 0) ≤ 0 ∧ ∀ j < 8 * 0, (8 * if 0 = 0 then 0 else if (∑ t ∈ range 8, if g_dig M a i (8 * (0 - 1) + t) = 67108864 then 0 else 1) = 0 then g_last M a i (0 - 1) else 0) ≤ j → g_dig M a i j = 67108864 -/ simp
  --> a✝ : g_last M a i n✝ ≤ n✝ ∧ ∀ j < 8 * n✝, 8 * g_last M a i n✝ ≤ j → g_dig M a i j = 67108864
  --> ⊢ (if n✝ + 1 = 0 then 0 else if (∑ t ∈ range 8, if g_dig M a i (8 * (n✝ + 1 - 1) + t) = 67108864 then 0 else 1) = 0 then g_last M a i (n✝ + 1 - 1) else n✝ + 1) ≤ n✝ + 1 ∧ ∀ j < 8 * (n✝ + 1), (8 * if n✝ + 1 = 0 then 0 else if (∑ t ∈ range 8, if g_dig M a i (8 * (n✝ + 1 - 1) + t) = 67108864 then 0 else 1) = 0 then g_last M a i (n✝ + 1 - 1) else n✝ + 1) ≤ j → g_dig M a i j = 67108864
  next k ih =>
  --> ih : g_last M a i k ≤ k ∧ ∀ j < 8 * k, 8 * g_last M a i k ≤ j → g_dig M a i j = 67108864
  --> ⊢ (if k + 1 = 0 then 0 else if (∑ t ∈ range 8, if g_dig M a i (8 * (k + 1 - 1) + t) = 67108864 then 0 else 1) = 0 then g_last M a i (k + 1 - 1) else k + 1) ≤ k + 1 ∧ ∀ j < 8 * (k + 1), (8 * if k + 1 = 0 then 0 else if (∑ t ∈ range 8, if g_dig M a i (8 * (k + 1 - 1) + t) = 67108864 then 0 else 1) = 0 then g_last M a i (k + 1 - 1) else k + 1) ≤ j → g_dig M a i j = 67108864
  simp only [k.succ_ne_zero, if_false, Nat.add_sub_cancel]; split_ifs with h; swap; /-> h : ¬(∑ x ∈ range 8, if g_dig M a i (8 * k + x) = 67108864 then 0 else 1) = 0  ⊢ k + 1 ≤ k + 1 ∧ ∀ j < 8 * (k + 1), 8 * (k + 1) ≤ j → g_dig M a i j = 67108864 -/ exact ⟨le_rfl, by omega⟩
  --> h : (∑ x ∈ range 8, if g_dig M a i (8 * k + x) = 67108864 then 0 else 1) = 0
  --> ⊢ g_last M a i k ≤ k + 1 ∧ ∀ j < 8 * (k + 1), 8 * g_last M a i k ≤ j → g_dig M a i j = 67108864
  refine ⟨by omega, fun j _ l => (lt_or_ge j _).elim (ih.2 j · l) fun g => ?_⟩
  --> j : ℕ;  x✝ : j < 8 * (k + 1);  l : 8 * g_last M a i k ≤ j;  g : 8 * k ≤ j
  simpa [g] using sum_eq_zero_iff.1 h (j - 8 * k) (mem_range.2 (by omega))
lemma n_le : g_n ≤ 16 * g_m ∧ g_G0 = 6 * g_m + 2 := ⟨by unfold g_m; omega, rfl⟩
lemma sum_four (A : ℕ → ℕ) (p h m) : ∑ k ∈ range (4 * (m + 1)), Kn.corr (A (p + k)) h =
    ∑ k ∈ range (4 * m), Kn.corr (A (p + k)) h + g_four h (A (p + 4 * m)) (A (p + 4 * m + 1)) (A (p + 4 * m + 2)) (A (p + 4 * m + 3)) := by
  simp only [sum_range_succ, mul_add, mul_one, add_assoc, g_four]; /-> ⊢ ∑ x ∈ range (4 * m), Kn.corr (A (p + x)) h + (Kn.corr (A (p + 4 * m)) h + (Kn.corr (A (p + (4 * m + 1))) h + (Kn.corr (A (p + (4 * m + 2))) h + Kn.corr (A (p + (4 * m + 3))) h))) = ∑ x ∈ range (4 * m), Kn.corr (A (p + x)) h + (k_corr (A (p + 4 * m)) h + (k_corr (A (p + (4 * m + 1))) h + (k_corr (A (p + (4 * m + 2))) h + k_corr (A (p + (4 * m + 3))) h))) -/ rfl

section
variable (f : Facts_gmul) {M a i : ℕ} (hM : M < g_ids) (ha : a < g_n) (hi : i < 4)
include f hM ha
lemma digs (k) : Digs (g_dig M a · k) (ent M a (2 * k + (M - 12 + a) % 2)) := by
  simp only [g_dig, ent]; generalize e : 2 * k + _ = b
  --> b : ℕ;  e : 2 * k + (M - 12 + a) % 2 = b
  --> ⊢ Digs (fun x => if g_n ≤ b then 67108864 else if 12 ≤ M then g_digZ x (M - 12) a b else if M % 2 = 0 then g_digB x (M / 2) a b else g_digB x (M / 2) b a) (if g_n ≤ b then 0 else if 12 ≤ M then hatZ (M - 12) a b else (if M % 2 = 0 then base (M / 2) a b else base (M / 2) b a) * 2 ^ 12)
  have this (i a b) := @digs_digit (g_base i 0 a b) (g_base i 1 a b) 12 (by rw [g_base, if_neg one_ne_zero]; split; apply d_K_lt; simp) (by simp)
  --> this : ∀ (i a b : ℕ), Digs (fun x => g_digit x (g_base i 0 a b) (g_base i 1 a b) 12) (d_wide (g_base i 0 a b) (g_base i 1 a b) * 2 ^ 12)
  split_ifs with hb; exact digs_zero; rotate_left; apply this; /-> hb : ¬g_n ≤ b;  h✝¹ : ¬12 ≤ M;  h✝ : ¬M % 2 = 0  ⊢ Digs (fun x => g_digB x (M / 2) b a) (base (M / 2) b a * 2 ^ 12) -/ apply this
  --> hb : ¬g_n ≤ b;  h✝ : 12 ≤ M  ⊢ Digs (fun x => g_digZ x (M - 12) a b) (hatZ (M - 12) a b)
  rw [not_le] at hb; rw [hatZ, mul_right_comm, mul_assoc, ← pow_add]
  --> hb : b < g_n  ⊢ Digs (fun x => g_digZ x (M - 12) a b) (dZ (M - 12) a b * 2 ^ (d_k a + d_k b))
  simp only [g_digZ_eq, g_lens, Nu.pos_eq ha, Nu.pos_eq hb, dZ, d_Z, show M - 12 < d_D ∧ (M - 12 + a + b) % 2 = 0 by unfold g_ids at hM; omega, true_and]; split
  --> h✝ : b < d_len (M - 12) a ∧ a < d_len (M - 12) b
  --> ⊢ Digs (fun x => g_digit x (d_rawZ 0 (M - 12) (max a b) (min a b) % 281474976710656) (d_rawZ 1 (M - 12) (max a b) (min a b) % 281474976710656) (d_k a + d_k b)) (d_wide (d_rawZ 0 (M - 12) (max a b) (min a b) % 281474976710656) (d_rawZ 1 (M - 12) (max a b) (min a b) % 281474976710656) * 2 ^ (d_k a + d_k b))
  exacts [digs_digit (by omega) (add_le_add (f.size.2.2 a ha).1 (f.size.2.2 b hb).1), by simpa using digs_zero]
include hi
lemma span_spec : ∃ m, g_span ((M * g_n + a) * 4 + i) = m ∧ g_first M a + m ≤ g_m ∧ ∀ k, k < 8 * g_first M a ∨ 8 * g_first M a + 8 * m ≤ k → g_dig M a i k = 67108864 := by
  have : g_first M a ≤ g_m ∧ g_len M a ≤ g_m := by
    have (h : M - 12 < d_D) : _ ≤ g_n := f.of_gvec.of_root.of_ctm.len _ h a ha
    --> this : M - 12 < d_D → d_len (M - 12) a ≤ g_n
    unfold g_ids g_first g_len g_m at *; /-> hM : M < 12 + d_D  ⊢ (if M = 0 ∨ M = 2 then a / 16 else 0) ≤ (g_n + 15) / 16 ∧ ((if M < 12 then g_n else d_len (M - 12) a) + 15) / 16 ≤ (g_n + 15) / 16 -/ split_ifs <;> omega
  obtain ⟨_, p⟩ := dig_last M a 4 (g_len M a); obtain ⟨_, q⟩ := dig_last M a i (if i = 2 then g_len M a else g_head M a)
  --> left✝¹ : g_last M a 4 (g_len M a) ≤ g_len M a
  --> p : ∀ j < 8 * g_len M a, 8 * g_last M a 4 (g_len M a) ≤ j → g_dig M a 4 j = 67108864
  --> left✝ : g_last M a i (if i = 2 then g_len M a else g_head M a) ≤ if i = 2 then g_len M a else g_head M a
  --> q : ∀ j < 8 * if i = 2 then g_len M a else g_head M a, 8 * g_last M a i (if i = 2 then g_len M a else g_head M a) ≤ j → g_dig M a i j = 67108864
  simp only [g_span, Nu.pos_eq hi, Nu.pos_eq ha, g_end, g_head] at *; refine ⟨_, rfl, by split_ifs at * <;> omega, fun k _ => by_contra fun h => ?_⟩
  --> left✝ : g_last M a i (if i = 2 then g_len M a else g_last M a 4 (g_len M a)) ≤ if i = 2 then g_len M a else g_last M a 4 (g_len M a)
  --> q : ∀ j < 8 * if i = 2 then g_len M a else g_last M a 4 (g_len M a), 8 * g_last M a i (if i = 2 then g_len M a else g_last M a 4 (g_len M a)) ≤ j → g_dig M a i j = 67108864
  --> k : ℕ
  --> x✝ : k < 8 * g_first M a ∨ 8 * g_first M a + 8 * (g_last M a i (if i = 2 then g_len M a else g_last M a 4 (g_len M a)) - g_first M a) ≤ k
  --> h : ¬g_dig M a i k = 67108864  ⊢ False
  obtain ⟨z, _⟩ := not_or.1 (mt ((digs f hM ha k).spec.2.1 i hi) h); have := mt ent_out z; specialize p k; specialize q k; /-> q : (k < …) → … ≤ k → g_dig M a i k = 67108864;  p : k < 8 * g_len M a → 8 * g_last M a 4 (g_len M a) ≤ k → g_dig M a 4 k = 67108864;  z : ¬ent M a (2 * k + (M - 12 + a) % 2) = 0;  right✝ : ¬(g_dig M a 4 k = 67108864 ∧ i ≠ 2);  this : ¬(g_n ≤ 2 * k + (M - 12 + a) % 2 ∨ (2 * k + (M - 12 + a) % 2) % 2 ≠ (M - 12 + a) % 2 ∨ 16 * g_len M a ≤ 2 * k + (M - 12 + a) % 2 ∨ 2 * k + (M - 12 + a) % 2 < 16 * g_first M a) -/ split_ifs at * <;> omega
omit f in
lemma row_lt : (M * g_n + a) * 4 + i < g_rows := by unfold g_rows; /-> ⊢ (M * g_n + a) * 4 + i < g_ids * g_n * 4 -/ nlinarith only [hM, ha, hi]
lemma A_eq (k) (h : k < 4 * g_span ((M * g_n + a) * 4 + i)) : g_A (4 * g_start ((M * g_n + a) * 4 + i) + k) = g_word M a i k := by
  simp only [g_A_eq, Nat.mul_add_div four_pos, (f.own _ (row_lt hM ha hi) (k / 4) (by omega)).1, Nu.pos_eq hi, Nu.pos_eq ha, Nat.add_sub_cancel_left]
lemma read_eq (k) : g_read ((M * g_n + a) * 4 + i) k = g_dig M a i (8 * g_first M a + k) := by
  obtain ⟨_, rfl, -, z⟩ := span_spec f hM ha hi; rw [g_read_eq]
  --> z : ∀ (k : ℕ), k < 8 * g_first M a ∨ 8 * g_first M a + 8 * g_span ((M * g_n + a) * 4 + i) ≤ k → g_dig M a i k = 67108864
  --> ⊢ (have x := if k < 8 * g_span ((M * g_n + a) * 4 + i) then g_A (4 * g_start ((M * g_n + a) * 4 + i) + k / 2) else 4611686018494496768; if k % 2 = 0 then x % 68719476736 else x / 68719476736) = g_dig M a i (8 * g_first M a + k)
  by_cases h : k < 8 * g_span ((M * g_n + a) * 4 + i); swap; /-> h : ¬k < 8 * g_span ((M * g_n + a) * 4 + i) -/ · simp [h, z _ (.inr (Nat.add_le_add_left (not_lt.1 h) _))]
  --> h : k < 8 * g_span ((M * g_n + a) * 4 + i)
  simp only [if_pos h, A_eq f hM ha hi (k / 2) (by omega), g_word, k_pack]; have := (digs f hM ha (8 * g_first M a + 2 * (k / 2))).spec.1 i
  --> this : g_dig M a i (8 * g_first M a + 2 * (k / 2)) < 2 ^ 27
  --> ⊢ (if k % 2 = 0 then (g_dig M a i (8 * g_first M a + 2 * (k / 2)) + 68719476736 * g_dig M a i (8 * g_first M a + (2 * (k / 2) + 1))) % 68719476736 else (g_dig M a i (8 * g_first M a + 2 * (k / 2)) + 68719476736 * g_dig M a i (8 * g_first M a + (2 * (k / 2) + 1))) / 68719476736) = g_dig M a i (8 * g_first M a + k)
  conv_rhs => rw [← k.div_add_mod 2]
  --> ⊢ … = g_dig M a i (8 * g_first M a + (2 * (k / 2) + k % 2))
  obtain e | e := k.mod_two_eq_zero_or_one <;> simp only [e, one_ne_zero, reduceIte, add_zero] <;> omega
omit hi in
lemma ent_sum (k) : ent M a (2 * k + (M - 12 + a) % 2) = ∑ i ∈ range 4, (g_dig M a i k - 67108864 : ℝ) * 2 ^ (27 * i) / 2 ^ 92 := (digs f hM ha k).spec.2.2 fun h => by
  --> ⊢ False
  have l : 3 < 4 := by simp
  obtain ⟨_, rfl, -, z⟩ := span_spec f hM ha l; specialize z k
  --> z : k < 8 * g_first M a ∨ 8 * g_first M a + 8 * g_span ((M * g_n + a) * 4 + 3) ≤ k → g_dig M a 3 k = 67108864
  refine (f.own _ (row_lt hM ha l) (k / 8 - g_first M a) (by omega)).2 (k % 8) (by omega) ((read_eq f hM ha l _).trans (.trans (congrArg _ (by omega)) h))
end
lemma cor_eq (f : Facts_gmul) {r} (hr : r < g_rows) {m} (h : m < g_span r) : g_cor (g_start r + m) = ∑ k ∈ range (4 * (m + 1)), Kn.corr (g_A (4 * g_start r + k)) 33554432 := by
  induction m <;> rw [g_cor, (f.own r hr _ h).1, sum_four, mul_add 4 (g_start r)]; /-> h : 0 < g_span r  ⊢ (if g_start r < g_start r + 0 then g_cor (g_start r + 0 - 1) else 0) + g_four 33554432 (g_A (4 * g_start r + 4 * 0)) (g_A (4 * g_start r + 4 * 0 + 1)) (g_A (4 * g_start r + 4 * 0 + 2)) (g_A (4 * g_start r + 4 * 0 + 3)) = ∑ k ∈ range (4 * 0), … + g_four 33554432 (g_A (4 * g_start r + 4 * 0)) (g_A (4 * g_start r + 4 * 0 + 1)) (g_A (4 * g_start r + 4 * 0 + 2)) (g_A (4 * g_start r + 4 * 0 + 3)) -/ simp
  --> a✝ : n✝ < g_span r → g_cor (g_start r + n✝) = ∑ k ∈ range (4 * (n✝ + 1)), Kn.corr (g_A (4 * g_start r + k)) 33554432
  --> h : n✝ + 1 < g_span r  ⊢ (long)
  next m ih => rw [if_pos (by omega), ← ih (by omega)]; rfl

def piece (n E w : ℕ) : ℕ := if (if w = 2 then 192 else 130) < E ∧ (w = 1 → E < 217) then g_shift (2 * n) (E - w / 2 * 25) w / 2 else 0
lemma piece_add (n E) : piece n E 0 = piece n E 1 + 2 ^ 25 * piece n E 2 := by
  simp only [piece, g_shift_eq, g_two, Nat.reduceEqDiff, reduceIte, Nat.mul_mod_right, add_zero, Nat.mul_div_right _ two_pos, Nat.reduceDiv, Nat.reduceMul, Nat.sub_zero, true_and, true_implies, false_and, false_implies, and_true]
  --> ⊢ (if 130 < E then if 192 ≤ E then n * 2 ^ (E - 192) else n / 2 ^ (192 - E) else 0) = (if 130 < E ∧ E < 217 then if 192 ≤ E then (if 192 < E then n % 2 ^ (217 - E) else n) * 2 ^ (E - 192) else (if 192 < E then n % 2 ^ (217 - E) else n) / 2 ^ (192 - E) else 0) + 2 ^ 25 * if 192 < E then if 192 ≤ E - 25 then n * 2 ^ (E - 25 - 192) else n / 2 ^ (192 - (E - 25)) else 0
  obtain h | h | h | h : E ≤ 130 ∨ 130 < E ∧ E ≤ 192 ∨ 192 < E ∧ E < 217 ∨ 217 ≤ E := by omega
  all_goals simp (disch := omega) only [if_pos, if_neg, mul_zero, add_zero]
  --> h : 192 < E ∧ E < 217
  --> ⊢ n * 2 ^ (E - 192) = n % 2 ^ (217 - E) * 2 ^ (E - 192) + 2 ^ 25 * (n / 2 ^ (192 - (E - 25)))
  · rw [show 192 - (E - 25) = 217 - E by omega, show 25 = 217 - E + (E - 192) by omega]; nth_rw 1 [← n.div_add_mod (2 ^ (217 - E))]; /-> ⊢ (2 ^ (217 - E) * (n / 2 ^ (217 - E)) + n % 2 ^ (217 - E)) * 2 ^ (E - 192) = n % 2 ^ (217 - E) * 2 ^ (E - 192) + 2 ^ (217 - E + (E - 192)) * (n / 2 ^ (217 - E)) -/ ring
  --> h : 217 ≤ E  ⊢ n * 2 ^ (E - 192) = 0 + 2 ^ 25 * (n * 2 ^ (E - 25 - 192))
  · rw [show E - 192 = E - 25 - 192 + 25 by omega]; /-> ⊢ n * 2 ^ (E - 25 - 192 + 25) = 0 + 2 ^ 25 * (n * 2 ^ (E - 25 - 192)) -/ ring
lemma piece_near {z : ℤ} (h : |z| ≤ 2 ^ 62) (E) : |(z.sign * piece z.natAbs E 0 - z * 2 ^ E / 2 ^ 192 : ℝ)| ≤ 1 := by
  have e := z.sign_mul_natAbs; rw [← Int.natCast_natAbs] at h; generalize z.natAbs = n at *; nth_rw 2 [← e]; push_cast
  --> n : ℕ;  h : ↑n ≤ 2 ^ 62;  e : z.sign * ↑n = z
  --> ⊢ |↑z.sign * ↑(piece n E 0) - ↑z.sign * ↑n * 2 ^ E / 2 ^ 192| ≤ 1
  grw [mul_assoc, mul_div_assoc, ← mul_sub, abs_mul, show |(z.sign : ℝ)| ≤ 1 by rcases z with (_ | _) | _ <;> simp [Int.sign], one_mul, piece, if_neg two_ne_zero.symm]; split
  --> h✝ : 130 < E ∧ (0 = 1 → E < 217)
  --> ⊢ |↑(g_shift (2 * n) (E - 0 / 2 * 25) 0 / 2) - ↑n * 2 ^ E / 2 ^ 192| ≤ 1
  · convert Nat.abs_floor_sub_le (a := ((n * 2 ^ E : ℕ) / (2 ^ 192 : ℕ) : ℝ)) (by positivity) using 3 <;> try norm_cast
    --> ⊢ g_shift (2 * n) (E - 0 / 2 * 25) 0 / 2 = ⌊↑(n * 2 ^ E) / ↑(2 ^ 192)⌋₊
    simp only [Nat.floor_div_eq_div, g_shift_eq, g_two, zero_ne_one, false_and, if_false, Nat.mul_mod_right, add_zero, Nat.mul_div_right _ two_pos, Nat.zero_div, zero_mul, Nat.sub_zero]; split_ifs with h
    --> h : 192 ≤ E  ⊢ n * 2 ^ (E - 192) = n * 2 ^ E / 2 ^ 192
    · rw [← pow_sub_mul_pow 2 h, ← mul_assoc, Nat.mul_div_cancel _ (by simp)]
    --> h : ¬192 ≤ E  ⊢ n / 2 ^ (192 - E) = n * 2 ^ E / 2 ^ 192
    · rw [← pow_sub_mul_pow 2 (le_of_not_ge h), Nat.mul_div_mul_right _ _ (by simp)]
  --> h✝ : ¬(130 < E ∧ (0 = 1 → E < 217))  ⊢ |↑0 - ↑n * 2 ^ E / 2 ^ 192| ≤ 1
  · rify at h; grw [Nat.cast_zero, zero_sub, abs_neg, abs_of_nonneg (by positivity), h, show E ≤ 130 by omega] <;> norm_num
lemma int_shift (x e w) : int (g_shift x e w) = (int x).sign * (g_shift (2 * (int x).natAbs) e w / 2 : ℕ) := by
  simp only [g_shift_eq, Nu.int_mk, Nu.int.eq_1 x]; generalize x / 2 = n
  --> n : ℕ  ⊢ (long)
  obtain rfl | h := eq_or_ne n 0; simp
  --> h : n ≠ 0  ⊢ (long)
  rcases neg_one_pow_eq_or ℤ x with e | e <;> simp only [e, Nat.mul_mod_right, add_zero, Nat.mul_div_right _ two_pos] <;> simp [Int.sign_natCast_of_ne_zero h]
lemma int_gadd (x y) : int (g_add x y) = int x + int y := by
  unfold g_add; split_ifs with h; obtain rfl | rfl := h <;> simp [int]; /-> h : ¬(x = 0 ∨ y = 0)  ⊢ int (n_add x y) = int x + int y -/ apply Nu.int_add

def value (M : ℕ → ℕ) (j a : ℕ) : ℝ := g_value (M (j * (14 * g_G0) + 2 * a)) (M (j * (14 * g_G0) + (2 * a + 1)))
def limb (M : ℕ → ℕ) (j l a : ℕ) := g_limb l (M (j * (14 * g_G0) + (2 * a + min l 1)))
lemma value_eq (x y) : g_value x y = int (x % 67108864) + 2 ^ 25 * int y := by simp only [g_value, Nu.val_eq]; /-> ⊢ (↑(int (x % 67108864)) / 2 ^ 48 + 33554432 * (↑(int y) / 2 ^ 48)) * 281474976710656 = … -/ ring
lemma int_cases (x) : x % 2 = 0 ∧ int x = (x / 2 : ℕ) ∨ x % 2 = 1 ∧ int x = -(x / 2 : ℕ) := by
  rw [(Nu.int_eq x).1]; /-> ⊢ x % 2 = 0 ∧ ↑(x / 2) - 2 * ↑(x / 2 * (x % 2)) = ↑(x / 2) ∨ x % 2 = 1 ∧ ↑(x / 2) - 2 * ↑(x / 2 * (x % 2)) = -↑(x / 2) -/ obtain e | e := x.mod_two_eq_zero_or_one <;> rw [e] <;> omega
lemma carry {x u v} (h : int x = int u) : (int (x % 67108864) + 2 ^ 25 * int (n_add v (2 * (x / 67108864) + x % 2)) : ℝ) = int u + 2 ^ 25 * int v ∧
    n_add v (2 * (x / 67108864) + x % 2) ≤ v + u + 1 := by
  have := Nu.int_add v (2 * (x / 67108864) + x % 2); generalize n_add .. = y at this; norm_cast
  --> y : ℕ;  this : int y = int v + int (2 * (x / 67108864) + x % 2)
  --> ⊢ int (x % 67108864) + ↑(2 ^ 25) * int y = int u + ↑(2 ^ 25) * int v ∧ y ≤ v + u + 1
  have := int_cases x; have := int_cases (2 * (x / 67108864) + x % 2); constructor
  --> this✝ : x % 2 = 0 ∧ int x = ↑(x / 2) ∨ x % 2 = 1 ∧ int x = -↑(x / 2)
  --> this : (2 * (x / 67108864) + x % 2) % 2 = 0 ∧ int (2 * (x / 67108864) + x % 2) = ↑((2 * (x / 67108864) + x % 2) / 2) ∨ (2 * (x / 67108864) + x % 2) % 2 = 1 ∧ int (2 * (x / 67108864) + x % 2) = -↑((2 * (x / 67108864) + x % 2) / 2)
  --> ⊢ int (x % 67108864) + ↑(2 ^ 25) * int y = int u + ↑(2 ^ 25) * int v
  · have := int_cases (x % 67108864); /-> this : x % 67108864 % 2 = 0 ∧ int (x % 67108864) = ↑(x % 67108864 / 2) ∨ x % 67108864 % 2 = 1 ∧ int (x % 67108864) = -↑(x % 67108864 / 2) -/ omega
  --> this✝ : x % 2 = 0 ∧ int x = ↑(x / 2) ∨ x % 2 = 1 ∧ int x = -↑(x / 2)
  --> this : (2 * (x / 67108864) + x % 2) % 2 = 0 ∧ int (2 * (x / 67108864) + x % 2) = ↑((2 * (x / 67108864) + x % 2) / 2) ∨ (2 * (x / 67108864) + x % 2) % 2 = 1 ∧ int (2 * (x / 67108864) + x % 2) = -↑((2 * (x / 67108864) + x % 2) / 2)
  --> ⊢ y ≤ v + u + 1
  · have := int_cases y; have := int_cases u; have := int_cases v; /-> this✝¹ : y % 2 = 0 ∧ int y = ↑(y / 2) ∨ y % 2 = 1 ∧ int y = -↑(y / 2);  this✝ : u % 2 = 0 ∧ int u = ↑(u / 2) ∨ u % 2 = 1 ∧ int u = -↑(u / 2);  this : v % 2 = 0 ∧ int v = ↑(v / 2) ∨ v % 2 = 1 ∧ int v = -↑(v / 2) -/ omega
lemma limb_lt (l x) : g_limb l x < 2 ^ 26 := by simp only [g_limb]; /-> ⊢ 33554432 + (if l < 2 then x / 2 else if l = 2 then x / 67108864 else x / 2251799813685248) % 33554432 - 2 * ((if l < 2 then x / 2 else if l = 2 then x / 67108864 else x / 2251799813685248) % 33554432 * (x % 2)) < 2 ^ 26 -/ omega
lemma limb_sum {M : ℕ → ℕ} {j a} (h : M (j * (14 * g_G0) + (2 * a + 1)) < 2 ^ 64) : value M j a = ∑ l ∈ range 4, (limb M j l a - 33554432 : ℤ) * 2 ^ (25 * l) := by
  rw [value, value_eq]; norm_cast; simp [sum_range_succ, limb, g_limb, Int.subNatNat_eq_coe, -Int.natCast_emod]; generalize M (_ + (_ + 1)) = y at h; generalize M _ = x
  --> y : ℕ;  h : y < 2 ^ 64;  x : ℕ  ⊢ (long)
  have := int_cases (x % 67108864); /-> this : x % 67108864 % 2 = 0 ∧ int (x % 67108864) = ↑(x % 67108864 / 2) ∨ x % 67108864 % 2 = 1 ∧ int (x % 67108864) = -↑(x % 67108864 / 2)  ⊢ (long) -/ obtain ⟨e, _⟩ | ⟨e, _⟩ := int_cases y <;> obtain g | g := x.mod_two_eq_zero_or_one <;> rw [e, g] <;> omega

variable {M M' : ℕ → ℕ} {val : (ℕ → ℕ) → ℕ → ℕ → ℕ → ℕ} {j a : ℕ}
def Heap (val : (ℕ → ℕ) → ℕ → ℕ → ℕ → ℕ) (M : ℕ → ℕ) : Prop := ∀ p, ∃ M' : ℕ → ℕ, (∀ q < p, M' q = M q) ∧ M p = g_cell.out M' (val M') p (p / g_G0) (p % g_G0)
def Upto (M' M : ℕ → ℕ) (j : ℕ) : Prop := ∀ q < j * (14 * g_G0), M' q = M q
lemma Upto.eq {i k} (e : Upto M' M j) (h : i < j) (l : autoParam ( k < 14 * g_G0 ) _root_.Action.mkIso._auto_1) : M' (i * (14 * g_G0) + k) = M (i * (14 * g_G0) + k) := e _ (by nlinarith only [h, l])

namespace Heap
variable (H : Heap val M)
include H

lemma word (ha : a < g_n) (j) : ∃ M0 M1, Upto M0 M j ∧ Upto M1 M j ∧ value M j a = int (val M0 j a 0) + 2 ^ 25 * int (val M1 j a 1) ∧
    M (j * (14 * g_G0) + (2 * a + 1)) ≤ val M1 j a 1 + val M0 j a 0 + 1 := by
  have := n_le
  --> this : g_n ≤ 16 * g_m ∧ g_G0 = 6 * g_m + 2
  have w (i) (h : i < 2 * g_n) : ∃ M' : ℕ → ℕ, (∀ q < j * (14 * g_G0) + i, M' q = M q) ∧ M (j * (14 * g_G0) + i) = g_cell.word M' (val M') (j * (14 * g_G0) + i) j i := by
    obtain ⟨t, l, e⟩ : ∃ t < 6, (j * (14 * g_G0) + i) / g_G0 = j * 14 + t := ⟨i / g_G0, Nat.div_lt_of_lt_mul (by omega), by rw [← mul_assoc, mul_comm, Nat.mul_add_div (by omega)]⟩
    simpa only [g_cell.out, e, Nu.pos_eq (by omega : t < 14), if_pos l, Nat.add_sub_cancel_left] using H (j * (14 * g_G0) + i)
  obtain ⟨M0, e0, h0⟩ := w (2 * a) (by omega); obtain ⟨M1, e1, h1⟩ := w (2 * a + 1) (by omega)
  --> M0 : ℕ → ℕ;  e0 : ∀ q < j * (14 * g_G0) + 2 * a, M0 q = M q
  --> h0 : M (j * (14 * g_G0) + 2 * a) = g_cell.word M0 (val M0) (j * (14 * g_G0) + 2 * a) j (2 * a)
  --> M1 : ℕ → ℕ;  e1 : ∀ q < j * (14 * g_G0) + (2 * a + 1), M1 q = M q
  --> h1 : M (j * (14 * g_G0) + (2 * a + 1)) = g_cell.word M1 (val M1) (j * (14 * g_G0) + (2 * a + 1)) j (2 * a + 1)
  refine ⟨M0, M1, fun q _ => e0 q (by omega), fun q _ => e1 q (by omega), ?_⟩
  --> ⊢ value M j a = ↑(int (val M0 j a 0)) + 2 ^ 25 * ↑(int (val M1 j a 1)) ∧ M (j * (14 * g_G0) + (2 * a + 1)) ≤ val M1 j a 1 + val M0 j a 0 + 1
  simp only [g_cell.word, Nat.add_succ_sub_one, zero_ne_one, if_true, if_false, e1 _ (Nat.add_lt_add_left (lt_add_one _) _),
    show 2 * a < 2 * g_n ∧ 2 * a + 1 < 2 * g_n ∧ 2 * a / 2 = a ∧ (2 * a + 1) / 2 = a ∧ (2 * a + 1) % 2 = 1 ∧ 2 * a % 2 = 0 by clear * - ha; omega] at h0 h1
  --> h0 : M (j * (14 * g_G0) + 2 * a) = n_add (val M0 j a 0) (2 * (0 / 67108864) + 0 % 2)
  --> h1 : M (j * (14 * g_G0) + (2 * a + 1)) = n_add (val M1 j a 1) (2 * (M (j * (14 * g_G0) + 2 * a) / 67108864) + M (j * (14 * g_G0) + 2 * a) % 2)
  rw [value, value_eq, h1]; /-> ⊢ ↑(int (M (j * (14 * g_G0) + 2 * a) % 67108864)) + 2 ^ 25 * ↑(int (n_add (val M1 j a 1) (2 * (M (j * (14 * g_G0) + 2 * a) / 67108864) + M (j * (14 * g_G0) + 2 * a) % 2))) = … ∧ n_add (val M1 j a 1) (2 * (M (j * (14 * g_G0) + 2 * a) / 67108864) + M (j * (14 * g_G0) + 2 * a) % 2) ≤ val M1 j a 1 + val M0 j a 0 + 1 -/ exact carry (by rw [h0, Nu.int_add]; /-> ⊢ int (val M0 j a 0) + int (2 * (0 / 67108864) + 0 % 2) = int (val M0 j a 0) -/ simp [int])

lemma seg {J l r t} (e : Upto M' M J) (hj : j < J) (hl : l < 4) (hr : r < 2) (ht : (j * 14 + (6 + 2 * l + r)) * g_G0 = t) :
    (∀ k < 4 * g_m, M' (t + k) = Kn.pack (limb M j l (2 * (2 * k + 1) + r)) (limb M j l (2 * (2 * k) + r))) ∧ ∀ c ≤ g_m,
    M' (t + (4 * g_m + 2 * c)) = ∑ k ∈ range (4 * c), Kn.corr (M' (t + k)) 67108864 ∧ ∀ k < 4 * c, 4 * M' (t + (4 * g_m + (2 * c + 1))) ≤ k → M' (t + k) = 2305843009247248384 := by
  have G := n_le.2
  --> G : g_G0 = 6 * g_m + 2
  have : j * (14 * g_G0) + 6 * g_G0 ≤ t ∧ t + g_G0 ≤ J * (14 * g_G0) := by simp only [← ht, ← mul_assoc, ← add_mul, ← add_one_mul]; /-> ⊢ (j * 14 + 6) * g_G0 ≤ (j * 14 + (6 + 2 * l + r)) * g_G0 ∧ (j * 14 + (6 + 2 * l + r) + 1) * g_G0 ≤ J * 14 * g_G0 -/ constructor <;> gcongr 1 <;> omega
  have c (i) (h : i < g_G0) := H ((j * 14 + (6 + 2 * l + r)) * g_G0 + i)
  --> c : ∀ i < g_G0, ∃ M', (∀ q < (j * 14 + (6 + 2 * l + r)) * g_G0 + i, M' q = M q) ∧ M ((j * 14 + (6 + 2 * l + r)) * g_G0 + i) = g_cell.out M' (val M') ((j * 14 + (6 + 2 * l + r)) * g_G0 + i) (((j * 14 + (6 + 2 * l + r)) * g_G0 + i) / g_G0) (((j * 14 + (6 + 2 * l + r)) * g_G0 + i) % g_G0)
  simp +contextual only [Nu.pos_eq, g_cell.out, Nu.pos_eq (by omega : 6 + 2 * l + r < 14), if_false,
    show ¬6 + 2 * l + r < 6 ∧ (6 + 2 * l + r) / 2 - 3 = l ∧ (j * 14 + (6 + 2 * l + r)) % 2 = r by omega] at c
  --> c : ∀ i < g_G0, ∃ M', … ∧ … = if i < 4 * g_m then g_cell.pack M' l (j * (14 * g_G0) + (2 * (4 * i + r) + min l 1)) else if i < 4 * g_m + 2 then 0 else g_cell.tally M' … (i - 4 * g_m) ((j * 14 + (6 + 2 * l + r)) * g_G0 + 4 * ((i - 4 * g_m) / 2 - 1))
  rw [ht] at c; unfold Upto at e; clear ht hj hl; refine ⟨fun k _ => ?_, fun n hn => ?_⟩
  --> e : ∀ q < J * (14 * g_G0), M' q = M q
  --> c : ∀ i < g_G0, ∃ M', (∀ q < t + i, M' q = M q) ∧ M (t + i) = if i < 4 * g_m then … else if i < 4 * g_m + 2 then 0 else g_cell.tally M' (t + i) (i - 4 * g_m) (t + 4 * ((i - 4 * g_m) / 2 - 1))
  --> k : ℕ;  x✝ : k < 4 * g_m
  --> ⊢ M' (t + k) = Kn.pack (limb M j l (2 * (2 * k + 1) + r)) (limb M j l (2 * (2 * k) + r))
  · obtain ⟨_, g, h⟩ := c k (by omega); simp (disch := omega) only [e, h, if_pos, g_cell.pack, g]
    --> g : ∀ q < t + k, w✝ q = M q
    --> h : M (t + k) = if k < 4 * g_m then g_cell.pack w✝ l (j * (14 * g_G0) + (2 * (4 * k + r) + min l 1)) else if k < 4 * g_m + 2 then 0 else g_cell.tally w✝ (t + k) (k - 4 * g_m) (t + 4 * ((k - 4 * g_m) / 2 - 1))
    --> ⊢ k_pack (g_limb l (M (j * (14 * g_G0) + (2 * (4 * k + r) + min l 1) + 4))) (g_limb l (M (j * (14 * g_G0) + (2 * (4 * k + r) + min l 1)))) = …
    exact congrArg₂ (fun x y => Kn.pack (g_limb l (M x)) (g_limb l (M y))) (by omega) (by omega)
  --> e : ∀ q < J * (14 * g_G0), M' q = M q
  --> c : ∀ i < g_G0, ∃ M', (∀ q < t + i, M' q = M q) ∧ M (t + i) = if i < 4 * g_m then … else if i < 4 * g_m + 2 then 0 else g_cell.tally M' (t + i) (i - 4 * g_m) (t + 4 * ((i - 4 * g_m) / 2 - 1))
  --> n : ℕ;  hn : n ≤ g_m
  --> ⊢ M' (t + (4 * g_m + 2 * n)) = ∑ k ∈ range (4 * n), Kn.corr (M' (t + k)) 67108864 ∧ ∀ k < 4 * n, 4 * M' (t + (4 * g_m + (2 * n + 1))) ≤ k → M' (t + k) = 2305843009247248384
  induction n with
  --> hn : 0 ≤ g_m
  --> ⊢ M' (t + (4 * g_m + 2 * 0)) = ∑ k ∈ range (4 * 0), Kn.corr (M' (t + k)) 67108864 ∧ ∀ k < 4 * 0, 4 * M' (t + (4 * g_m + (2 * 0 + 1))) ≤ k → M' (t + k) = 2305843009247248384
  | zero => obtain ⟨_, -, h⟩ := c (4 * g_m) (by omega); rw [e _ (by omega)]; /-> h : M (t + 4 * g_m) = if 4 * g_m < 4 * g_m then g_cell.pack w✝ l (j * (14 * g_G0) + (2 * (4 * (4 * g_m) + r) + min l 1)) else if 4 * g_m < 4 * g_m + 2 then 0 else g_cell.tally w✝ (t + 4 * g_m) (4 * g_m - 4 * g_m) (t + 4 * ((4 * g_m - 4 * g_m) / 2 - 1))  ⊢ M (t + (4 * g_m + 2 * 0)) = … ∧ … -/ simpa using h
  | succ n ih =>
    --> ih : n ≤ g_m → M' (t + (4 * g_m + 2 * n)) = ∑ k ∈ range (4 * n), Kn.corr (M' (t + k)) 67108864 ∧ ∀ k < 4 * n, 4 * M' (t + (4 * g_m + (2 * n + 1))) ≤ k → M' (t + k) = 2305843009247248384
    --> hn : n + 1 ≤ g_m
    --> ⊢ M' (t + (4 * g_m + 2 * (n + 1))) = ∑ k ∈ range (4 * (n + 1)), Kn.corr (M' (t + k)) 67108864 ∧ ∀ k < 4 * (n + 1), 4 * M' (t + (4 * g_m + (2 * (n + 1) + 1))) ≤ k → M' (t + k) = 2305843009247248384
    obtain ⟨_, g, h⟩ := c (4 * g_m + 2 * (n + 1)) (by omega); obtain ⟨_, g', h'⟩ := c (4 * g_m + (2 * (n + 1) + 1)) (by omega); obtain ⟨a, b⟩ := ih (by omega)
    --> g : ∀ q < t + (4 * g_m + 2 * (n + 1)), w✝¹ q = M q
    --> h : M (t + (4 * g_m + 2 * (n + 1))) = if 4 * g_m + 2 * (n + 1) < 4 * g_m then g_cell.pack w✝¹ l (j * (14 * g_G0) + (2 * (4 * (4 * g_m + 2 * (n + 1)) + r) + min l 1)) else if 4 * g_m + 2 * (n + 1) < 4 * g_m + 2 then 0 else g_cell.tally w✝¹ (t + (4 * g_m + 2 * (n + 1))) (4 * g_m + 2 * (n + 1) - 4 * g_m) (t + 4 * ((4 * g_m + 2 * (n + 1) - 4 * g_m) / 2 - 1))
    --> g' : ∀ q < t + (4 * g_m + (2 * (n + 1) + 1)), w✝ q = M q
    --> h' : M (t + (4 * g_m + (2 * (n + 1) + 1))) = if 4 * g_m + (2 * (n + 1) + 1) < 4 * g_m then g_cell.pack w✝ l (j * (14 * g_G0) + (2 * (4 * (4 * g_m + (2 * (n + 1) + 1)) + r) + min l 1)) else if 4 * g_m + (2 * (n + 1) + 1) < 4 * g_m + 2 then 0 else g_cell.tally w✝ (t + (4 * g_m + (2 * (n + 1) + 1))) (4 * g_m + (2 * (n + 1) + 1) - 4 * g_m) (t + 4 * ((4 * g_m + (2 * (n + 1) + 1) - 4 * g_m) / 2 - 1))
    --> a : M' (t + (4 * g_m + 2 * n)) = ∑ k ∈ range (4 * n), Kn.corr (M' (t + k)) 67108864
    --> b : ∀ k < 4 * n, 4 * M' (t + (4 * g_m + (2 * n + 1))) ≤ k → M' (t + k) = 2305843009247248384
    simp (disch := omega) only [if_neg, if_pos, g_cell.tally, Nat.add_sub_cancel_left, g, g', show 2 * (n + 1) / 2 = n + 1 ∧ (2 * (n + 1) + 1) / 2 = n + 1 by omega, Nat.add_sub_cancel] at h h'
    --> h : M (t + (4 * g_m + 2 * (n + 1))) = M (t + (4 * g_m + 2 * (n + 1)) - 2) + g_four 67108864 (M (t + 4 * n)) (M (t + 4 * n + 1)) (M (t + 4 * n + 2)) (M (t + 4 * n + 3))
    --> h' : … = if M (t + 4 * n) = 2305843009247248384 ∧ M (t + 4 * n + 1) = M (t + 4 * n) ∧ M (t + 4 * n + 2) = M (t + 4 * n) ∧ M (t + 4 * n + 3) = M (t + 4 * n) then M (t + (4 * g_m + (2 * (n + 1) + 1)) - 2) else n + 1
    simp (disch := omega) only [← e] at h h'
    --> h : M' (t + (4 * g_m + 2 * (n + 1))) = M' (t + (4 * g_m + 2 * (n + 1)) - 2) + g_four 67108864 (M' (t + 4 * n)) (M' (t + 4 * n + 1)) (M' (t + 4 * n + 2)) (M' (t + 4 * n + 3))
    --> h' : M' (t + (4 * g_m + (2 * (n + 1) + 1))) = if M' (t + 4 * n) = 2305843009247248384 ∧ M' (t + 4 * n + 1) = M' (t + 4 * n) ∧ M' (t + 4 * n + 2) = M' (t + 4 * n) ∧ M' (t + 4 * n + 3) = M' (t + 4 * n) then M' … else n + 1
    refine ⟨by rw [sum_four, ← a, h]; rfl, fun k _ l => ?_⟩
    --> c : ∀ i < g_G0, ∃ M', (∀ q < t + i, M' q = M q) ∧ M (t + i) = if i < 4 * g_m then g_cell.pack M' l✝ (j * (14 * g_G0) + (2 * (4 * i + r) + min l✝ 1)) else …
    --> k : ℕ;  x✝ : k < 4 * (n + 1);  l : 4 * M' (t + (4 * g_m + (2 * (n + 1) + 1))) ≤ k
    rw [h'] at l; split_ifs at l with z; swap; /-> z : ¬(M' (t + 4 * n) = 2305843009247248384 ∧ M' (t + 4 * n + 1) = M' (t + 4 * n) ∧ M' (t + 4 * n + 2) = M' (t + 4 * n) ∧ M' (t + 4 * n + 3) = M' (t + 4 * n));  l : 4 * (n + 1) ≤ k -/ omega
    --> z : M' (t + 4 * n) = 2305843009247248384 ∧ M' (t + 4 * n + 1) = M' (t + 4 * n) ∧ M' (t + 4 * n + 2) = M' (t + 4 * n) ∧ M' (t + 4 * n + 3) = M' (t + 4 * n)
    --> l : 4 * M' (t + (4 * g_m + (2 * (n + 1) + 1)) - 2) ≤ k
    obtain _ | rfl | rfl | rfl | rfl : k < 4 * n ∨ k = 4 * n ∨ k = 4 * n + 1 ∨ k = 4 * n + 2 ∨ k = 4 * n + 3 := by omega
    exacts [b k ‹_› l, z.1, z.2.1.trans z.1, z.2.2.1.trans z.1, z.2.2.2.trans z.1]

def dot (M : ℕ → ℕ) (id a j i l : ℕ) : ℤ := ∑ k ∈ range (8 * g_m), (g_dig id a i k - 67108864) * (limb M j l (2 * k + (id - 12 + a) % 2) - 33554432)
variable (f : Facts_gmul) {id J : ℕ} (hM : id < g_ids) (ha : a < g_n)
include f hM ha

lemma term {i l} (e : Upto M' M J) (hj : j < J) (hi : i < 4) (hl : l < 4) (neg E w) : let n := g_span ((id * g_n + a) * 4 + i); let z := int (n_flip neg 2) * dot M id a j i l
    (if n = 0 then 0 else int (g_leg.term M' id a j neg E w i l n (g_leg.size M' id a j l))) = z.sign * piece z.natAbs (E + 27 * i + 25 * l) w := by
  obtain ⟨n, hn, le, z⟩ := span_spec f hM ha hi; obtain ⟨p, c⟩ := H.seg e hj hl (Nat.mod_lt _ two_pos) (t := g_leg.seg id a j l) rfl
  --> n : ℕ;  hn : g_span ((id * g_n + a) * 4 + i) = n;  le : g_first id a + n ≤ g_m
  --> z : ∀ (k : ℕ), k < 8 * g_first id a ∨ 8 * g_first id a + 8 * n ≤ k → g_dig id a i k = 67108864
  --> p : ∀ k < 4 * g_m, M' (g_leg.seg id a j l + k) = Kn.pack (limb M j l (2 * (2 * k + 1) + (id - 12 + a) % 2)) (limb M j l (2 * (2 * k) + (id - 12 + a) % 2))
  --> c : ∀ c ≤ g_m, M' (g_leg.seg id a j l + (4 * g_m + 2 * c)) = ∑ k ∈ range (4 * c), Kn.corr (M' (g_leg.seg id a j l + k)) 67108864 ∧ ∀ k < 4 * c, 4 * M' (g_leg.seg id a j l + (4 * g_m + (2 * c + 1))) ≤ k → M' (g_leg.seg id a j l + k) = 2305843009247248384
  have A := A_eq f hM ha hi; have C := @cor_eq f _ (row_lt hM ha hi)
  --> A : ∀ k < 4 * g_span ((id * g_n + a) * 4 + i), g_A (4 * g_start ((id * g_n + a) * 4 + i) + k) = g_word id a i k
  --> C : ∀ {m : ℕ}, m < g_span ((id * g_n + a) * 4 + i) → g_cor (g_start ((id * g_n + a) * 4 + i) + m) = ∑ k ∈ range (4 * (m + 1)), Kn.corr (g_A (4 * g_start ((id * g_n + a) * 4 + i) + k)) 33554432
  simp only [g_leg.term, g_leg.more, g_leg.size, g_leg.dot, g_whole, g_word, hn] at A C ⊢; clear hn
  --> A : ∀ k < 4 * n, … = k_pack (g_dig id a i (8 * g_first id a + 2 * k)) (g_dig id a i (8 * g_first id a + (2 * k + 1)))
  --> C : ∀ {m : ℕ}, m < n → …  ⊢ (long)
  generalize g_leg.seg id a j l = t, g_first id a = q, g_start _ = s at *; generalize hs : M' _ - q = m'; generalize hm : min n m' = m
  --> t q s : ℕ;  le : q + n ≤ g_m
  --> z : ∀ (k : ℕ), k < 8 * q ∨ 8 * q + 8 * n ≤ k → g_dig id a i k = 67108864
  --> p : ∀ k < 4 * g_m, M' (t + k) = …
  --> c : ∀ c ≤ g_m, M' (t + (4 * g_m + 2 * c)) = ∑ k ∈ range (4 * c), Kn.corr (M' (t + k)) 67108864 ∧ ∀ k < 4 * c, 4 * M' (t + (4 * g_m + (2 * c + 1))) ≤ k → M' (t + k) = 2305843009247248384
  --> A : ∀ k < 4 * n, g_A (4 * s + k) = k_pack (g_dig id a i (8 * q + 2 * k)) (g_dig id a i (8 * q + (2 * k + 1)))
  --> C : ∀ {m : ℕ}, m < n → g_cor (s + m) = ∑ k ∈ range (4 * (m + 1)), Kn.corr (g_A (4 * s + k)) 33554432
  --> m' : ℕ;  hs : M' (t + (4 * g_m + (2 * g_m + 1))) - q = m';  m : ℕ;  hm : min n m' = m  ⊢ (long)
  have : dot M id a j i l = _ := (eventually_constant_sum (N := 8 * q + 8 * m) (fun k _ => mul_eq_zero.2 <| or_iff_not_imp_left.2 fun h => by
    --> k : ℕ;  x✝ : k ≥ 8 * q + 8 * m;  h : ¬↑(g_dig id a i k) - 67108864 = 0
    --> ⊢ ↑(limb M j l (2 * k + (id - 12 + a) % 2)) - 33554432 = 0
    have := z k; have := (p (k / 2) (by omega)).symm.trans ((c _ le_rfl).2 _ (by omega) (by omega))
    --> this✝ : k < 8 * q ∨ 8 * q + 8 * n ≤ k → g_dig id a i k = 67108864
    --> this : Kn.pack (limb M j l (2 * (2 * (k / 2) + 1) + (id - 12 + a) % 2)) (limb M j l (2 * (2 * (k / 2)) + (id - 12 + a) % 2)) = 2305843009247248384
    have : limb M j l (2 * (2 * (k / 2) + 1) + (id - 12 + a) % 2) < _ := limb_lt ..
    --> this : limb M j l (2 * (2 * (k / 2) + 1) + (id - 12 + a) % 2) < 2 ^ 26
    rw [← k.div_add_mod 2]; obtain e | e := k.mod_two_eq_zero_or_one <;> simp only [e, add_zero, Kn.pack] at * <;> omega) (by omega)).trans (sum_range_add ..)
  --> this : dot M id a j i l = ∑ x ∈ range (8 * q), (↑(g_dig id a i x) - 67108864) * (↑(limb M j l (2 * x + (id - 12 + a) % 2)) - 33554432) + ∑ x ∈ range (8 * m), (↑(g_dig id a i (8 * q + x)) - 67108864) * (↑(limb M j l (2 * (8 * q + x) + (id - 12 + a) % 2)) - 33554432)
  --> ⊢ (long)
  rw [sum_eq_zero fun k h => by simp [z k (.inl (mem_range.1 h))], zero_add] at this
  --> this : dot M id a j i l = …  ⊢ (long)
  by_cases h : m = 0; /-> h : m = 0  ⊢ (long) -/ · obtain g | g : n = 0 ∨ m' = 0 := (by omega) <;> simp [this, h, g, int]
  --> h : ¬m = 0  ⊢ (long)
  erw [Kn.win_signed (A := g_A) (B := M') (p := 4 * s) (q := t + 4 * q) (fun k => g_dig id a i (8 * q + k)) (fun k => limb M j l (2 * (8 * q + k) + (id - 12 + a) % 2)) 67108864 33554432 (fun k _ => A k (by omega)) (fun k _ => by
    --> k : ℕ;  x✝ : k < 4 * m
    --> ⊢ M' (t + 4 * q + k) = Kn.pack (limb M j l (2 * (8 * q + (2 * k + 1)) + (id - 12 + a) % 2)) (limb M j l (2 * (8 * q + 2 * k) + (id - 12 + a) % 2))
    rw [add_assoc, p _ (by omega)]; congr 2 <;> omega) (fun _ _ => ((digs f hM ha _).spec.1 i).trans (by simp)) fun _ _ => (limb_lt ..).trans (by simp)] at this
  --> this : dot M id a j i l = ↑(Kn.win g_A (4 * s) M' (t + 4 * q) m + 8 * m * 67108864 * 33554432) - ↑(∑ k ∈ range (4 * m), Kn.corr (g_A (4 * s + k)) 33554432) - ↑(∑ k ∈ range (4 * m), Kn.corr (M' (t + 4 * q + k)) 67108864)
  --> ⊢ (long)
  simp only [show n ≠ 0 ∧ m' ≠ 0 by omega, if_false, ne_eq, not_false_eq_true, true_and, piece,
    show (E + 27 * i + 25 * l < if w = 1 then 217 else E + 200) ↔ (w = 1 → E + 27 * i + 25 * l < 217) by split <;> omega, apply_ite int, int_shift, Nat.cast_ite, mul_ite]
  rw [ite_eq_right_iff.2 fun h : m = n => by rw [h], C (by omega), (c q (by omega)).1, (c (q + m) (by omega)).1, Nat.sub_one_add_one h, show int (n_flip ..) = int (n_flip neg 2) * dot M id a j i l from ?_]; simp [int]
  --> ⊢ int (n_flip neg (n_mk (Kn.win g_A (4 * s) M' (t + 4 * q) m + 18014398509481984 * m + ∑ k ∈ range (4 * q), Kn.corr (M' (t + k)) 67108864) (∑ k ∈ range (4 * (q + m)), Kn.corr (M' (t + k)) 67108864 + ∑ k ∈ range (4 * m), Kn.corr (g_A (4 * s + k)) 33554432))) = …
  have g (x) : int (n_flip neg x) = int (n_flip neg 2) * int x := by
    have a := Nu.val_flip neg x; have b := Nu.val_flip neg 2; simp only [Nu.val_eq, show int 2 = 1 from rfl] at a b; rify at b ⊢; linear_combination 2 ^ 48 * (a - int x * b)
  rw [g, this, Nu.int_sub, mul_add 4, sum_range_add]; simp only [add_assoc t]; push_cast; ring

theorem leg (hj : j < J) (ok : ∀ b < g_n, M (j * (14 * g_G0) + (2 * b + 1)) < 2 ^ 64) (neg e) : ∃ P : ℕ → ℤ, P 0 = P 1 + 2 ^ 25 * P 2 ∧
    (∀ M', Upto M' M J → ∀ w x, int (g_leg.out M' id a j neg e w x) = int x + P w) ∧ |P 0 - sgn neg * 2 ^ e / 2 ^ 100 * ∑ b ∈ range g_n, ent id a b * value M j b| ≤ 16 := by
  have s : int (n_flip neg 2) = sgn neg := by cases neg <;> simp [n_flip, n_xor, int, sgn]
  refine ⟨fun w => ∑ i ∈ range 4, ∑ l ∈ range 4, let z := int (n_flip neg 2) * dot M id a j i l; z.sign * piece z.natAbs (e + 27 * i + 25 * l) w, ?_, fun M' g w x => ?_, ?_⟩
  · simp only [piece_add, mul_sum, ← sum_add_distrib]; congr! 2; push_cast; /-> a✝¹ : x✝¹ ∈ range 4;  a✝ : x✝ ∈ range 4  ⊢ (long) -/ ring
  --> M' : ℕ → ℕ;  g : Upto M' M J;  w x : ℕ
  --> ⊢ int (g_leg.out M' id a j neg e w x) = int x + (fun w => ∑ i ∈ range 4, ∑ l ∈ range 4, let z := int (n_flip neg 2) * dot M id a j i l; z.sign * ↑(piece z.natAbs (e + 27 * i + 25 * l) w)) w
  · refine (int_gadd ..).trans (congrArg _ (.trans ?_ (sum_congr rfl fun i hi => sum_congr rfl fun l hl => H.term f hM ha g hj (mem_range.1 hi) (mem_range.1 hl) ..)))
    --> ⊢ int (g_leg.four M' id a j neg e w (g_leg.size M' id a j 0) (g_leg.size M' id a j 1) (g_leg.size M' id a j 2) (g_leg.size M' id a j 3)) = ∑ i ∈ range 4, ∑ l ∈ range 4, if g_span ((id * g_n + a) * 4 + i) = 0 then 0 else int (g_leg.term M' id a j neg e w i l (g_span ((id * g_n + a) * 4 + i)) (g_leg.size M' id a j l))
    simp only [sum_ite_irrel, sum_const_zero]; /-> ⊢ … = ∑ x ∈ range 4, if g_span ((id * g_n + a) * 4 + x) = 0 then 0 else ∑ x_1 ∈ range 4, int (g_leg.term M' id a j neg e w x x_1 (g_span ((id * g_n + a) * 4 + x)) (g_leg.size M' id a j x_1)) -/ simp only [g_leg.four, g_leg.four.digit, g_add4, int_gadd, apply_ite int, sum_range_succ, sum_range_zero, zero_add, show int 0 = 0 from rfl]
  --> ⊢ |↑((fun w => ∑ i ∈ range 4, ∑ l ∈ range 4, let z := int (n_flip neg 2) * dot M id a j i l; z.sign * ↑(piece z.natAbs (e + 27 * i + 25 * l) w)) 0) - …| ≤ 16
  have := n_le; have z := @ent_out id a
  --> this : g_n ≤ 16 * g_m ∧ g_G0 = 6 * g_m + 2
  --> z : ∀ {b : ℕ}, g_n ≤ b ∨ b % 2 ≠ (id - 12 + a) % 2 ∨ 16 * g_len id a ≤ b ∨ b < 16 * g_first id a → ent id a b = 0
  refine le_of_eq_of_le (congrArg _ ?_) ((abs_sum_le_sum_abs _ (range 4)).trans ((sum_le_sum fun i _ => (abs_sum_le_sum_abs _ (range 4)).trans
    (sum_le_sum fun l _ => piece_near (z := int (n_flip neg 2) * dot M id a j i l) ?_ (e + 27 * i + 25 * l))).trans (by norm_num)))
  --> ⊢ … = ∑ i ∈ range 4, ∑ i_1 ∈ range 4, (↑(int (n_flip neg 2) * dot M id a j i i_1).sign * ↑(piece (int (n_flip neg 2) * dot M id a j i i_1).natAbs (e + 27 * i + 25 * i_1) 0) - ↑(int (n_flip neg 2) * dot M id a j i i_1) * 2 ^ (e + 27 * i + 25 * i_1) / 2 ^ 192)
  · have v (b) : ent id a b * value M j b = ent id a b * (∑ l ∈ range 4, (limb M j l b - 33554432) * 2 ^ (25 * l) : ℤ) := by
      obtain h | h := lt_or_ge b g_n
      --> h : b < g_n
      exacts [by rw [limb_sum (ok b h)], by simp [z (.inl h)]]
    rw [sum_stride (n := g_n) (m := 8 * g_m) (p := (id - 12 + a) % 2) fun b h => by rw [z (by omega), zero_mul]]
    --> ⊢ … - sgn neg * 2 ^ e / 2 ^ 100 * ∑ k ∈ range (8 * g_m), ent id a (2 * k + (id - 12 + a) % 2) * value M j (2 * k + (id - 12 + a) % 2) = …
    simp only [sum_sub_distrib, v]; push_cast [s]; congr 1; simp only [dot, ent_sum f hM ha]; push_cast; sum_ac [sum_div]
  --> i : ℕ;  x✝¹ : i ∈ range 4;  l : ℕ;  x✝ : l ∈ range 4
  --> ⊢ |int (n_flip neg 2) * dot M id a j i l| ≤ 2 ^ 62
  · rw [abs_mul, show |int (n_flip neg 2)| = 1 by rify; rw [s, abs_sgn], one_mul]
    --> ⊢ |dot M id a j i l| ≤ 2 ^ 62
    refine (abs_sum_le_sum_abs ..).trans ((sum_le_card_nsmul _ _ (2 ^ 26 * 2 ^ 25) fun k _ => ?_).trans (by have := f.size.1; simp [g_m]; /-> this : g_n ≤ 4096  ⊢ 8 * ((↑g_n + 15) / 16) * 2251799813685248 ≤ 4611686018427387904 -/ omega))
    --> k : ℕ;  x✝ : k ∈ range (8 * g_m)
    --> ⊢ |(↑(g_dig id a i k) - 67108864) * (↑(limb M j l (2 * k + (id - 12 + a) % 2)) - 33554432)| ≤ 2 ^ 26 * 2 ^ 25
    have := (digs f hM ha k).spec.1 i; have : limb M j l (2 * k + (id - 12 + a) % 2) < _ := limb_lt ..
    --> this✝ : g_dig id a i k < 2 ^ 27;  this : limb M j l (2 * k + (id - 12 + a) % 2) < 2 ^ 26
    rw [abs_mul]; /-> ⊢ |↑(g_dig id a i k) - 67108864| * |↑(limb M j l (2 * k + (id - 12 + a) % 2)) - 33554432| ≤ 2 ^ 26 * 2 ^ 25 -/ gcongr <;> rw [abs_le] <;> omega

end Heap
end
end Co

end

section -- Nu.Tile

/-! Tensors with an up and a down leg, and their vertical product. -/
namespace Nu
noncomputable section
open Finset Matrix Sp Numerics
open Co (Op)
open scoped Matrix.Norms.Frobenius Kronecker
attribute [local irreducible] n_val n_add n_sub n_mul n_flip n_mk n_near n_one n_prod.out l2
variable {α β γ δ κ κ' ι : Type} [Fintype α] [Fintype β] [Fintype γ] [Fintype δ] [Fintype κ] [Fintype κ'] [Fintype ι]
  {N M U D U' D' : ℕ} {e e' F G μ : ℝ} {f g : ℕ → ℕ → ℝ} {v v' w ν : ℕ → ℝ}

abbrev Tile (α κ : Type) := ℕ → ℕ → Matrix α κ ℝ
def bx (U D : ℕ) (f : ℕ → ℕ → ℝ) : ℝ := ∑ u : Fin U, ∑ d : Fin D, f u d
def st (U D : ℕ) (A : Tile α κ) : Matrix (Fin U × Fin D × α) κ ℝ := of fun p i => A p.1 p.2.1 p.2.2 i
def tab (k n : ℕ) (A : ℕ → ℕ → ℕ) : Matrix (Fin k) (Fin n) ℝ := of fun a b => n_val (A a b)
def mg (M : ℕ) (w : ℕ → ℝ) (A : Tile α κ) (B : Tile β κ') : Tile (α × β) (κ × κ') := fun u d => ∑ m : Fin M, w m • A u m ⊗ₖ B d m
def cut (M : ℕ) (A : Tile α κ) : Tile α κ := fun u m => if m < M then 0 else A u m
def Symm (S : Tile α α) : Prop := ∀ u d, (S u d)ᵀ = S u d
/-- `S V` is nearly `W K + E`, with `K` inside a box of letters and `E` orthogonal to `W` there. -/
structure Rep [DecidableEq κ'] (N U D : ℕ) (S : Tile α α) (V : Matrix α κ ℝ) (W : Matrix α κ' ℝ) (K : Tile κ' κ) (E : Tile α κ) (e : ℝ) : Prop where
  le : U ≤ N ∧ D ≤ N
  sym : Symm S
  iso : Iso W
  near : ‖st N N S * V - st N N fun u d => W * K u d + E u d‖ ≤ e
  inside : ∀ {u d}, u < U ∧ d < D → Wᵀ * E u d = 0
  outside : ∀ {u d}, ¬(u < U ∧ d < D) → K u d = 0
variable {A A' : Tile α κ} {B B' : Tile β κ'}

lemma sum_ext {X : Type} [AddCommMonoid X] (h : U ≤ N) (f : ℕ → X) : ∑ u : Fin U, f u = ∑ u : Fin N, if u < U then f u else 0 := by
  rw [← sum_range, ← sum_range fun u => if u < U then f u else 0, ← sum_filter]; congr 1; ext; simp; /-> ⊢ a✝ < U → a✝ < N -/ omega
lemma bx_ext (h : U ≤ U' ∧ D ≤ D') : bx U D f = bx U' D' fun u d => if u < U ∧ d < D then f u d else 0 := by
  rw [bx, sum_ext h.1 fun u => ∑ d : Fin D, f u d]; /-> ⊢ (∑ u, if ↑u < U then ∑ d, f ↑u ↑d else 0) = bx U' D' fun u d => if u < U ∧ d < D then f u d else 0 -/ simp [bx, sum_ext h.2, ite_and]
@[gcongr] lemma bx_le (h : ∀ u < U, ∀ d < D, f u d ≤ g u d) : bx U D f ≤ bx U D g := sum_le_sum fun u _ => sum_le_sum fun d _ => h _ u.2 _ d.2
lemma bx_mono (h : U ≤ U' ∧ D ≤ D') (p : autoParam ( ∀ u d, 0 ≤ f u d ) _root_.CategoryTheory.MonoOver.homMk._auto_1) : bx U D f ≤ bx U' D' f := by
  rw [bx_ext h]; gcongr; /-> u : ℕ;  a✝¹ : u < U';  d : ℕ;  a✝ : d < D'  ⊢ (if u < U ∧ d < D then f u d else 0) ≤ f u d -/ split_ifs <;> simp [p]
lemma bx_add : bx U D f + bx U D g = bx U D fun u d => f u d + g u d := by simp [bx, sum_add_distrib]
lemma bx_mul : e * bx U D f = bx U D fun u d => e * f u d := by sum_ac [bx]
lemma st_vec (x) : nn (st U D A *ᵥ x) = bx U D fun u d => nn (A u d *ᵥ x) := by sum_ac [nn, st, bx]
lemma st_norm : ‖st U D A‖ ^ 2 = bx U D fun u d => ‖A u d‖ ^ 2 := by sum_ac [norm2, st, bx]
lemma st_mul (X : Matrix κ ι ℝ) : st U D A * X = st U D (A · · * X) := rfl
lemma st_add : st U D A + st U D A' = st U D fun u d => A u d + A' u d := rfl
lemma st_sub : st U D A - st U D A' = st U D fun u d => A u d - A' u d := rfl
lemma st_le (h : ∀ u < U, ∀ d < D, ‖A u d‖ ≤ ‖B u d‖) (l : autoParam ( U ≤ U' ∧ D ≤ D' ) _root_.Nat.dfold._auto_1) : ‖st U D A‖ ≤ ‖st U' D' B‖ :=
  le_of_sq_le_sq (by rw [st_norm, st_norm]; refine le_trans ?_ (bx_mono l); gcongr; apply h <;> assumption) (norm_nonneg _)
lemma st_ext (h : U ≤ U' ∧ D ≤ D') : ‖st U D A‖ = ‖st U' D' fun u d => if u < U ∧ d < D then A u d else 0‖ := by
  rw [← sq_eq_sq₀ (norm_nonneg _) (norm_nonneg _), st_norm, st_norm, bx_ext h]; congr! 3; /-> ⊢ (if x✝¹ < U ∧ x✝ < D then ‖A x✝¹ x✝‖ ^ 2 else 0) = ‖if x✝¹ < U ∧ x✝ < D then A x✝¹ x✝ else 0‖ ^ 2 -/ split_ifs <;> simp
lemma mg_mul (X : Matrix κ γ ℝ) (Y : Matrix κ' δ ℝ) (u d) : mg M w A B u d * X ⊗ₖ Y = mg M w (A · · * X) (B · · * Y) u d := by
  simp [mg, Matrix.sum_mul, mul_kronecker_mul]
lemma mul_mg (X : Matrix γ α ℝ) (Y : Matrix δ β ℝ) (u d) : X ⊗ₖ Y * mg M w A B u d = mg M w (X * A · ·) (Y * B · ·) u d := by
  simp [mg, Matrix.mul_sum, mul_kronecker_mul]
lemma Symm.mg {S : Tile α α} {T : Tile β β} (h : Symm S) (g : Symm T) : Symm (mg M w S T) := fun u d => by
  --> ⊢ (Nu.mg M w S T u d)ᵀ = Nu.mg M w S T u d
  simp [Nu.mg, transpose_sum, ← kroneckerMap_transpose, h u, g d]
lemma mg_le (hw : ∀ m, |w m| ≤ 1) (a : ‖st U M A‖ ≤ F) (b : ‖st D M B‖ ≤ G) : ‖st U D (mg M w A B)‖ ≤ F * G := by
  have f {U M α κ} [Fintype α] [Fintype κ] {A : Tile α κ} {F} (a : ‖st U M A‖ ≤ F) :=
    l2_comp (l2_mat a) fun p : (Fin U × α × κ) × Fin M => ((p.1.1, p.2, p.1.2.1), p.1.2.2)
  --> f : ∀ {U M : ℕ} {α κ : Type} [inst : Fintype α] [inst_1 : Fintype κ] {A : Tile α κ} {F : ℝ}, ‖st U M A‖ ≤ F → (l2 fun i => st U M A ((i.1.1, i.2, i.1.2.1), i.1.2.2).1 ((i.1.1, i.2, i.1.2.1), i.1.2.2).2) ≤ F
  simpa [norm_l2, con, st, mg, Matrix.sum_apply, mul_left_comm] using l2_comp (l2_con (f a) (f b) (hw ·.1))
    fun p : (Fin U × Fin D × α × β) × κ × κ' => ((p.1.1, p.1.2.2.1, p.2.1), p.1.2.1, p.1.2.2.2, p.2.2)
def gap (M : ℕ) (w : ℕ → ℝ) (m : ℕ) : ℝ := if M ≤ m ∧ m < 2 * M then 0 else w m
lemma gap_le (hw : ∀ m, |w m| ≤ 1) (m) : |gap M w m| ≤ 1 := by unfold gap; /-> ⊢ |if M ≤ m ∧ m < 2 * M then 0 else w m| ≤ 1 -/ split <;> simp [hw]
def shift (s : ℕ) (A : Tile α κ) : Tile α κ := fun u m => A u (s + m)
lemma shift_le {m} (l : M + m + D ≤ N) : ‖st U D (shift (M + m) A)‖ ≤ ‖st U N (cut M A)‖ := by
  simpa [norm_l2, st, shift, cut, add_assoc] using l2_comp (l2_mat (le_refl ‖st U N (cut M A)‖)) fun p : (_ × Fin D × _) × _ => ((p.1.1, ⟨M + m + p.1.2.1, by omega⟩, p.1.2.2), p.2)
lemma mg_gap (l : 2 * M ≤ N) : st U D (mg N w A' B' - mg N (gap M w) A B) =
    st U D (mg M (w <| M + ·) (shift M A') (shift M B')) + (st U D (mg N (gap M w) (A' - A) B') + st U D (mg N (gap M w) A (B' - B))) := by
  obtain ⟨n, rfl⟩ : ∃ n, N = M + (M + n) := ⟨N - 2 * M, by omega⟩
  --> ⊢ st U D (mg (M + (M + n)) w A' B' - mg (M + (M + n)) (gap M w) A B) = … + (st U D (mg (M + (M + n)) (gap M w) (A' - A) B') + st U D (mg (M + (M + n)) (gap M w) A (B' - B)))
  ext; simp [st, mg, shift, gap, Matrix.sum_apply, Fin.sum_univ_add, two_mul, (Fin.isLt _).not_ge, mul_sub, sub_mul]; /-> i✝ : Fin U × Fin D × α × β;  j✝ : κ × κ'  ⊢ (long) -/ ring
lemma mg_near {t t'} (hw : ∀ m, |w m| ≤ 1) (l : M ≤ N) (a : ‖st N N A‖ ≤ F ∧ ‖st N N A - st N N A'‖ ≤ e ∧ ‖st N N (cut (2 * M) A)‖ ≤ t)
    (b : ‖st N N B‖ ≤ G ∧ ‖st N N B - st N N B'‖ ≤ e' ∧ ‖st N N (cut (2 * M) B)‖ ≤ t') :
    ‖st N N (mg N (gap M w) A B) - st N N (mg M w A' B')‖ ≤ e * (G + e') + F * e' + t * t' := by
  have f {α κ} [Fintype α] [Fintype κ] {A : Tile α κ} {F} (a : ‖st N N A‖ ≤ F) : ‖st N M A‖ ≤ F := (st_le (by simp)).trans a
  have c := (norm_le_norm_add_norm_sub ..).trans (add_le_add b.1 b.2.1)
  --> c : ‖st N N B'‖ ≤ G + e'
  rw [st_sub] at a b ⊢
  --> a : ‖st N N A‖ ≤ F ∧ ‖st N N fun u d => A u d - A' u d‖ ≤ e ∧ ‖st N N (cut (2 * M) A)‖ ≤ t
  --> b : ‖st N N B‖ ≤ G ∧ ‖st N N fun u d => B u d - B' u d‖ ≤ e' ∧ ‖st N N (cut (2 * M) B)‖ ≤ t'
  --> ⊢ ‖st N N fun u d => mg N (gap M w) A B u d - mg M w A' B' u d‖ ≤ e * (G + e') + F * e' + t * t'
  grw [← mg_le hw (f a.2.1) (f c), ← mg_le hw (f a.1) (f b.2.1), ← mg_le (gap_le (M := M) hw) a.2.2 b.2.2, ← norm_add₃_le, st_add, st_add]
  --> ⊢ … ≤ ‖st N N fun u d => mg M w (fun u d => A u d - A' u d) B' u d + mg M w A (fun u d => B u d - B' u d) u d + mg N (gap M w) (cut (2 * M) A) (cut (2 * M) B) u d‖
  apply le_of_eq; congr! 4 with u d
  --> u d : ℕ
  --> ⊢ mg N (gap M w) A B u d - mg M w A' B' u d = mg M w (fun u d => A u d - A' u d) B' u d + mg M w A (fun u d => B u d - B' u d) u d + mg N (gap M w) (cut (2 * M) A) (cut (2 * M) B) u d
  have this (A : Tile α κ) (B : Tile β κ') := sum_ext l fun m => w m • A u m ⊗ₖ B d m
  --> this : ∀ (A : Tile α κ) (B : Tile β κ'), ∑ u_1, w ↑u_1 • kroneckerMap (fun x1 x2 => x1 * x2) (A u ↑u_1) (B d ↑u_1) = ∑ u_1, if ↑u_1 < M then w ↑u_1 • kroneckerMap (fun x1 x2 => x1 * x2) (A u ↑u_1) (B d ↑u_1) else 0
  simp only [show ∀ A B, mg M w A B u d = _ from this]; simp only [mg, cut, ← sum_add_distrib, ← sum_sub_distrib]
  congr! 1; ext; unfold gap; split_ifs <;> first | omega | simp
  --> x✝ : Fin N;  a✝ : x✝ ∈ univ;  i✝ : α × β;  j✝ : κ × κ';  h✝² : ¬(M ≤ ↑x✝ ∧ ↑x✝ < 2 * M)
  --> h✝¹ : ↑x✝ < M;  h✝ : ↑x✝ < 2 * M
  --> ⊢ w ↑x✝ * (A u (↑x✝) i✝.1 j✝.1 * B d (↑x✝) i✝.2 j✝.2) - w ↑x✝ * (A' u (↑x✝) i✝.1 j✝.1 * B' d (↑x✝) i✝.2 j✝.2) = w ↑x✝ * ((A u (↑x✝) i✝.1 j✝.1 - A' u (↑x✝) i✝.1 j✝.1) * B' d (↑x✝) i✝.2 j✝.2) + w ↑x✝ * (A u (↑x✝) i✝.1 j✝.1 * (B d (↑x✝) i✝.2 j✝.2 - B' d (↑x✝) i✝.2 j✝.2))
  ring

def blk (U M : ℕ) (v : ℕ → ℝ) (A : Tile α κ) : Matrix (Fin U × α) (κ × Fin M) ℝ := of fun p q => v p.1 * A p.1 q.2 p.2 q.1
def GG (w : ℕ → ℝ) (H : κ × Fin M → κ × Fin M → ℝ) (H' : κ' × Fin M → κ' × Fin M → ℝ) (p q : κ × κ') : ℝ :=
  ∑ m : Fin M × Fin M, H (p.1, m.1) (q.1, m.2) * (w m.1 * w m.2 * H' (p.2, m.1) (q.2, m.2))
def wsq (U D : ℕ) (v v' : ℕ → ℝ) (A : Tile α κ) (x : κ → ℝ) : ℝ := bx U D fun u d => (v u * v' d) ^ 2 * nn (A u d *ᵥ x)
variable {H : κ × Fin M → κ × Fin M → ℝ} {H' : κ' × Fin M → κ' × Fin M → ℝ} {X : κ × κ' → ℝ}

lemma GG_gr (C : Matrix ι (κ × Fin M) ℝ) : qf (GG w (gr C) H') X = ∑ i, qf H' fun q => w q.2 * ∑ a, C i (a, q.2) * X (a, q.1) := by sum_ac [qf, GG, gr]
lemma wsq_mg : wsq U D v v' (mg M w A B) X = qf (GG w (gr (blk U M v A)) (gr (blk D M v' B))) X := by
  simp only [GG_gr, qf_gr, wsq, bx, ← nn_smul]; simp only [nn, Fintype.sum_prod_type]
  --> ⊢ ∑ x, ∑ x_1, ∑ x_2, ∑ y, ((v ↑x * v' ↑x_1) • mg M w A B ↑x ↑x_1 *ᵥ X) (x_2, y) ^ 2 = ∑ x, ∑ y, ∑ x_1, ∑ y_1, (blk D M v' B *ᵥ fun q => w ↑q.2 * ∑ a, blk U M v A (x, y) (a, q.2) * X (a, q.1)) (x_1, y_1) ^ 2
  congr! 1; rw [sum_comm]; congr! 4; /-> x✝³ : Fin U;  a✝³ : x✝³ ∈ univ;  x✝² : α;  a✝² : x✝² ∈ univ;  x✝¹ : Fin D;  a✝¹ : x✝¹ ∈ univ;  x✝ : β;  a✝ : x✝ ∈ univ  ⊢ ((v ↑x✝³ * v' ↑x✝¹) • mg M w A B ↑x✝³ ↑x✝¹ *ᵥ X) (x✝², x✝) = (blk D M v' B *ᵥ fun q => w ↑q.2 * ∑ a, blk U M v A (x✝³, x✝²) (a, q.2) * X (a, q.1)) (x✝¹, x✝) -/ sum_ac [mg, blk, Pi.smul_apply]
lemma GG_swap : qf (GG w H H') X = qf (GG w H' H) fun p => X (p.2, p.1) := by sum_ac [qf, GG]
lemma GG_add {P : _ → _ → ℝ} : qf (GG w (fun p q => H p q + P p q) H') X = qf (GG w H H') X + qf (GG w P H') X := by simp [qf, GG, add_mul, sum_add_distrib]
lemma GG_add' {P : _ → _ → ℝ} : qf (GG w H fun p q => H' p q + P p q) X = qf (GG w H H') X + qf (GG w H P) X := by simp only [GG_swap (H := H), GG_add]
lemma GG_mono {P} (h : ∀ z, qf H' z ≤ qf P z) (C : Matrix ι _ ℝ) : qf (GG w (gr C) H') X ≤ qf (GG w (gr C) P) X := by simp only [GG_gr]; gcongr; /-> i : ι;  a✝ : i ∈ univ  ⊢ (qf H' fun q => w ↑q.2 * ∑ a, C i (a, q.2) * X (a, q.1)) ≤ qf P fun q => w ↑q.2 * ∑ a, C i (a, q.2) * X (a, q.1) -/ apply h
lemma GG_mono' {P} (h : ∀ z, qf H z ≤ qf P z) (C : Matrix ι _ ℝ) : qf (GG w H (gr C)) X ≤ qf (GG w P (gr C)) X := by simpa only [GG_swap (X := X)] using GG_mono h C
lemma defect {R} (hw : ∀ m, |w m| ≤ 1) (m0 : 0 ≤ μ) (h : ∀ z, qf H' z ≤ μ * nn fun q => ν q.2 * z q) (r : ∀ x, μ * wsq U M v ν A x ≤ qf R x) :
    qf (GG w (gr (blk U M v A)) H') X ≤ ∑ b, qf R (X ⟨·, b⟩) := by
  grw [GG_gr, sum_le_sum fun _ _ => h _, ← sum_le_sum fun _ _ => r _]
  --> ⊢ (∑ i, μ * nn fun q => ν ↑q.2 * (w ↑q.2 * ∑ a, blk U M v A i (a, q.2) * X (a, q.1))) ≤ ∑ i, μ * wsq U M v ν A fun x => X (x, i)
  trans ∑ i, μ * nn fun q : κ' × Fin M => ν q.2 * ∑ a, blk U M v A i (a, q.2) * X (a, q.1)
  --> ⊢ … ≤ ∑ i, μ * nn fun q => ν ↑q.2 * ∑ a, blk U M v A i (a, q.2) * X (a, q.1)
  · simp only [nn, mul_pow]; gcongr ∑ _, _ * ∑ _, _ * ?_; grw [← sq_abs, hw]; /-> x✝¹ : Fin U × α;  a✝¹ : x✝¹ ∈ univ;  x✝ : κ' × Fin M;  a✝ : x✝ ∈ univ  ⊢ 1 ^ 2 * (∑ a, blk U M v A x✝¹ (a, x✝.2) * X (a, x✝.1)) ^ 2 ≤ (∑ a, blk U M v A x✝¹ (a, x✝.2) * X (a, x✝.1)) ^ 2 -/ simp
  --> ⊢ (∑ i, μ * nn fun q => ν ↑q.2 * …) ≤ …
  · apply le_of_eq; /-> ⊢ (∑ i, μ * nn fun q => ν ↑q.2 * ∑ a, blk U M v A i (a, q.2) * X (a, q.1)) = ∑ i, μ * wsq U M v ν A fun x => X (x, i) -/ sum_ac [wsq, bx, nn, blk, sq]
lemma wsq_st (x) : nn (st U D A *ᵥ x) = wsq U D 1 1 A x := by simp [wsq, st_vec]
lemma wsq_near (h : ‖st U D A - st U D A'‖ ≤ e) (n : ‖st U D A‖ ≤ F) (a : ∀ u, |v u| ≤ 1) (b : ∀ u, |v' u| ≤ 1) (x) :
    wsq U D v v' A' x ≤ wsq U D v v' A x + (e * (F + e) + F * e) * nn x := by
  classical
  have o {X : Matrix (Fin U × Fin D × α) κ ℝ} {e} := (op_mul (Co.op_diag (f := fun p => v p.1 * v' p.2.1) zero_le_one fun _ => by grw [abs_mul, a, b, one_mul]) X).trans (c := e)
  --> o : ∀ {X : Matrix (Fin U × Fin D × α) κ ℝ} {e : ℝ}, 1 * ‖X‖ ≤ e → ‖(diagonal fun p => v ↑p.1 * v' ↑p.2.1) * X‖ ≤ e
  simp only [one_mul] at o; have := (nr_gr (Matrix.mul_sub (α := ℝ) (diagonal _) (st U D A) _ ▸ o h) (o n)).symm.qf x
  --> o : ∀ {X : Matrix (Fin U × Fin D × α) κ ℝ} {e : ℝ}, ‖X‖ ≤ e → ‖(diagonal fun p => v ↑p.1 * v' ↑p.2.1) * X‖ ≤ e
  --> this : qf (fun i j => un (gr ((diagonal fun p => v ↑p.1 * v' ↑p.2.1) * st U D A')) (i, j)) x ≤ qf (fun i j => un (gr ((diagonal fun p => v ↑p.1 * v' ↑p.2.1) * st U D A)) (i, j)) x + (e * (F + e) + F * e) * nn x
  simp only [un, qf_gr, ← mulVec_mulVec] at this; /-> this : nn (… *ᵥ st U D A' *ᵥ x) ≤ nn (… *ᵥ st U D A *ᵥ x) + (e * (F + e) + F * e) * nn x -/ convert this using 2 <;> simp only [nn, mulVec_diagonal, mul_pow _ (mulVec _ x _)] <;> sum_ac [wsq, bx, nn, st]
lemma mg_swap : nn (st U D (mg M w A B) *ᵥ X) = nn (st D U (mg M w B A) *ᵥ fun p => X (p.2, p.1)) := by simpa only [wsq_st, wsq_mg] using GG_swap
lemma mg_vec {R} (hw : ∀ m, |w m| ≤ 1) (a : ∀ x, nn (st U M A *ᵥ x) ≤ e * qf R x) (b : ‖st D M B‖ ≤ F) : nn (st U D (mg M w A B) *ᵥ X) ≤ e * F ^ 2 * ∑ b, qf R (X ⟨·, b⟩) := by
  simp only [wsq_st, wsq_mg, Finset.mul_sum, ← qf_mul]
  --> ⊢ qf (GG w (gr (blk U M 1 A)) (gr (blk D M 1 B))) X ≤ ∑ x, qf (fun i j => e * F ^ 2 * R i j) fun x_1 => X (x_1, x)
  refine defect (ν := 1) hw (sq_nonneg F) (fun z => ?_) fun x => by grw [← wsq_st, a, qf_mul]; /-> x : κ → ℝ  ⊢ F ^ 2 * (e * qf R x) ≤ e * F ^ 2 * qf R x -/ linarith only
  --> z : κ' × Fin M → ℝ  ⊢ qf (gr (blk D M 1 B)) z ≤ F ^ 2 * nn fun q => 1 ↑q.2 * z q
  simpa [qf_gr] using nn_op (A := blk D M 1 B) (op_norm ((norm_congr (by sum_ac [blk, st, Pi.one_apply])).trans_le b)) z
lemma kron_le {A : Matrix α κ ℝ} {B : Matrix β κ' ℝ} {q r} (a : ∀ x, nn (A *ᵥ x) ≤ e * qf q x) (b : ∀ x, nn (B *ᵥ x) ≤ e' * qf r x) (s : ∀ i j, q i j = q j i) :
    nn (A ⊗ₖ B *ᵥ X) ≤ e * e' * qf (fun i j => q i.1 j.1 * r i.2 j.2) X := by
  simp only [← qf_mul] at a; obtain ⟨C, h⟩ := factor (fun x => (nn_nonneg _).trans (a x)) fun i j => by rw [s]
  --> a : ∀ (x : κ → ℝ), nn (A *ᵥ x) ≤ qf (fun i j => e * q i j) x;  C : Matrix κ κ ℝ
  --> h : (fun i j => e * q i j) = gr C
  refine le_of_eq_of_le ?_ ((sum_le_sum (s := univ) fun j _ => h ▸ a fun i => ∑ l, B j l * X (i, l)).trans
    (le_of_eq_of_le ?_ ((sum_le_sum (s := univ) fun j _ => b fun l => ∑ i, C j i * X (i, l)).trans_eq (Eq.trans (b := e' * qf (fun i j => gr C i.1 j.1 * r i.2 j.2) X) ?_ ?_))))
  --> ⊢ nn (kroneckerMap (fun x1 x2 => x1 * x2) A B *ᵥ X) = ∑ i, nn (A *ᵥ fun i_1 => ∑ l, B i l * X (i_1, l))
  iterate 3 sum_ac [nn, qf, gr, sq]
  --> ⊢ e' * qf (fun i j => gr C i.1 j.1 * r i.2 j.2) X = e * e' * qf (fun i j => q i.1 j.1 * r i.2 j.2) X
  sum_ac [← h, qf]
lemma blk_vec (z) : nn (blk U M v A *ᵥ z) = ∑ u : Fin U, nn (∑ m : Fin M, v u • A u m *ᵥ (z ⟨·, m⟩)) := by
  simp only [nn, Fintype.sum_prod_type]; congr! 3; /-> x✝¹ : Fin U;  a✝¹ : x✝¹ ∈ univ;  x✝ : α;  a✝ : x✝ ∈ univ  ⊢ (blk U M v A *ᵥ z) (x✝¹, x✝) = (∑ m, v ↑x✝¹ • A ↑x✝¹ ↑m *ᵥ fun x => z (x, m)) x✝ -/ sum_ac [blk, Finset.sum_apply, Pi.smul_apply]

variable [DecidableEq α] [DecidableEq κ] [DecidableEq κ'] {S : Tile α α} {V : Matrix α κ ℝ} {W : Matrix α κ' ℝ} {K : Tile κ' κ}

def res (U D : ℕ) (W : Matrix α κ' ℝ) (A : Tile α κ) : Tile α κ := fun u d => if u < U ∧ d < D then off W * A u d else A u d

lemma Rep.of (l : U ≤ N ∧ D ≤ N) (s : Symm S) (i : Iso W) (a : ‖st N N S * V - st N N A‖ ≤ e) (b : ‖st U D (Wᵀ * A · ·) - st U D K‖ ≤ e')
    (o : ∀ {u d}, ¬(u < U ∧ d < D) → K u d = 0) (h : e + e' ≤ F) : Rep N U D S V W K (res U D W A) F := by
  refine ⟨l, s, i, ?_, fun h => by simp [res, h, ← Matrix.mul_assoc, i.zero], o⟩
  --> ⊢ ‖st N N S * V - st N N fun u d => W * K u d + res U D W A u d‖ ≤ F
  rw [st_sub] at b
  --> b : ‖st U D fun u d => Wᵀ * A u d - K u d‖ ≤ e'
  grw [← h, ← a, ← b, ← st_le (U := U) (D := D) (U' := U) fun _ _ _ _ => (norm_iso i _).le, st_ext l, ← norm_add_le]
  --> ⊢ … ≤ ‖st N N S * V - st N N A + st N N fun u d => if u < U ∧ d < D then W * (Wᵀ * A u d - K u d) else 0‖
  simp only [st_mul, st_sub, st_add, res]; apply le_of_eq; congr! 4
  --> ⊢ S x✝¹ x✝ * V - (W * K x✝¹ x✝ + if x✝¹ < U ∧ x✝ < D then off W * A x✝¹ x✝ else A x✝¹ x✝) = S x✝¹ x✝ * V - A x✝¹ x✝ + if x✝¹ < U ∧ x✝ < D then W * (Wᵀ * A x✝¹ x✝ - K x✝¹ x✝) else 0
  split_ifs with h; swap; simp [o h]; simp [off, Matrix.sub_mul, Matrix.mul_sub, Matrix.mul_assoc]; /-> h : x✝¹ < U ∧ x✝ < D  ⊢ S x✝¹ x✝ * V - (W * K x✝¹ x✝ + (A x✝¹ x✝ - W * (Wᵀ * A x✝¹ x✝))) = S x✝¹ x✝ * V - A x✝¹ x✝ + (W * (Wᵀ * A x✝¹ x✝) - W * K x✝¹ x✝) -/ abel
lemma wsq_res (l : U ≤ N ∧ D ≤ M) (i : Iso W) (x) : wsq N M v v' (res U D W A) x = wsq N M v v' A x - wsq U D v v' (Wᵀ * A · ·) x := by
  simp only [eq_sub_iff_add_eq, wsq, bx_ext l, bx_add, res]; congr! 3; split_ifs <;> simp [i.pyth (A _ _ *ᵥ x)]; /-> h✝ : x✝¹ < U ∧ x✝ < D  ⊢ (v x✝¹ * v' x✝) ^ 2 * nn ((off W * A x✝¹ x✝) *ᵥ x) + (v x✝¹ * v' x✝) ^ 2 * nn ((Wᵀ * A x✝¹ x✝) *ᵥ x) = (v x✝¹ * v' x✝) ^ 2 * (nn ((Wᵀ * A x✝¹ x✝) *ᵥ x) + nn ((off W * A x✝¹ x✝) *ᵥ x)) -/ ring
lemma Rep.split (r : Rep N U M S V W K A e) : gr (blk N M v fun u d => W * K u d + A u d) = fun p q => gr (blk U M v K) p q + gr (blk N M v A) p q := by
  ext p q
  --> p q : κ × Fin M
  --> ⊢ gr (blk N M v fun u d => W * K u d + A u d) p q = gr (blk U M v K) p q + gr (blk N M v A) p q
  have f {α} [Fintype α] (U) (A : Tile α κ) : gr (blk U M v A) p q = ∑ u : Fin U, v u ^ 2 * ((A u p.2)ᵀ * A u q.2) p.1 q.1 := by sum_ac [gr, blk]
  rw [f, f, f, sum_ext r.le.1 fun u => v u ^ 2 * ((K u p.2)ᵀ * K u q.2) p.1 q.1, ← sum_add_distrib]; congr! 1 with u
  --> u : Fin N;  a✝ : u ∈ univ
  --> ⊢ v ↑u ^ 2 * ((W * K ↑u ↑p.2 + A ↑u ↑p.2)ᵀ * (W * K ↑u ↑q.2 + A ↑u ↑q.2)) p.1 q.1 = (if ↑u < U then v ↑u ^ 2 * ((K ↑u ↑p.2)ᵀ * K ↑u ↑q.2) p.1 q.1 else 0) + v ↑u ^ 2 * ((A ↑u ↑p.2)ᵀ * A ↑u ↑q.2) p.1 q.1
  split_ifs with h; swap; /-> h : ¬↑u < U  ⊢ v ↑u ^ 2 * ((W * K ↑u ↑p.2 + A ↑u ↑p.2)ᵀ * (W * K ↑u ↑q.2 + A ↑u ↑q.2)) p.1 q.1 = 0 + v ↑u ^ 2 * ((A ↑u ↑p.2)ᵀ * A ↑u ↑q.2) p.1 q.1 -/ simp [r.outside (mt And.left h)]
  --> h : ↑u < U
  --> ⊢ v ↑u ^ 2 * ((W * K ↑u ↑p.2 + A ↑u ↑p.2)ᵀ * (W * K ↑u ↑q.2 + A ↑u ↑q.2)) p.1 q.1 = v ↑u ^ 2 * ((K ↑u ↑p.2)ᵀ * K ↑u ↑q.2) p.1 q.1 + v ↑u ^ 2 * ((A ↑u ↑p.2)ᵀ * A ↑u ↑q.2) p.1 q.1
  have : (A u p.2)ᵀ * W = 0 := by simpa using congr($(r.inside ⟨h, p.2.2⟩)ᵀ)
  simp [Matrix.add_mul, Matrix.mul_add, Matrix.mul_assoc _ Wᵀ, ← Matrix.mul_assoc _ W, r.iso.eq, this, r.inside ⟨h, q.2.2⟩, mul_add]
lemma Rep.top (r : Rep N U D S V W K A e) {u d} (h : u < U ∧ d < D) : Wᵀ * (W * K u d + A u d) = K u d := by
  simp [Matrix.mul_add, r.iso.cancel, r.inside h]
lemma Rep.inner (r : Rep N U D S V W K A e) : ‖st U D (fun u d => Wᵀ * (S u d * V)) - st U D K‖ ≤ e := by
  grw [← r.near]; simp only [st_mul, st_sub]
  --> ⊢ ‖st U D fun u d => Wᵀ * (S u d * V) - K u d‖ ≤ ‖st N N fun u d => S u d * V - (W * K u d + A u d)‖
  exact st_le (fun u a d b => by nth_grw 1 [← r.top ⟨a, b⟩, ← Matrix.mul_sub, op_mul r.iso.op.T, one_mul]) r.le

lemma sq_add_le {a b x y : ℝ} {p q : γ → ℝ} (a0 : 0 ≤ a) (b0 : 0 ≤ b) (x0 : 0 ≤ x) (y0 : 0 ≤ y) (hp : nn p ≤ a * x) (hq : nn q ≤ b * y) :
    nn (p + q) ≤ (a + b) * (x + y) := by
  grw [← l2_nn, Pi.add_def, l2_add_le, l2, l2, ← nn, ← nn, hp, hq]
  --> ⊢ (√(a * x) + √(b * y)) ^ 2 ≤ (a + b) * (x + y)
  simpa [*] using sum_mul_sq_le_sq_mul_sq univ ![√a, √b] ![√x, √y]
def CS (p : γ → ℝ) (a x : ℝ) : Prop := 0 < a ∧ nn p ≤ a * x
lemma CS.pos {p : γ → ℝ} (h : CS p e F) : 0 ≤ F := nonneg_of_mul_nonneg_right ((nn_nonneg _).trans h.2) h.1
lemma CS.add {p q : γ → ℝ} (h : CS p e F) (g : CS q e' G) : CS (p + q) (e + e') (F + G) := ⟨add_pos h.1 g.1, sq_add_le h.1.le g.1.le h.pos g.pos h.2 g.2⟩
lemma CS.mono {p : γ → ℝ} (h : CS p e F) (a : e ≤ e') (b : F ≤ G) : CS p e' G := ⟨h.1.trans_le a, h.2.trans (mul_le_mul a b h.pos (h.1.le.trans a))⟩
lemma CS.mg {q r : ℕ → _} {p} (h : CS p e F) (hw : ∀ m, |w m| ≤ 1) (a : ∀ m < M, ∀ x, CS (st U 1 (shift (N + m) A) *ᵥ x) (v m) (qf (q m) x))
    (b : ∀ m < M, ∀ x, CS (st D 1 (shift (N + m) B) *ᵥ x) (v' m) (qf (r m) x)) (s : ∀ m i j, q m i j = q m j i) :
    CS (st U D (mg M w (shift N A) (shift N B)) *ᵥ X + p) (∑ m ∈ range M, v m * v' m + e) (∑ m ∈ range M, qf (fun i j => q m i.1 j.1 * r m i.2 j.2) X + F) := by
  rw [show _ *ᵥ X = ∑ m ∈ range M, w m • st U D (fun u d => A u (N + m) ⊗ₖ B d (N + m)) *ᵥ X by ext; /-> x✝ : Fin U × Fin D × α × β  ⊢ (… *ᵥ X) x✝ = (∑ m ∈ range M, …) x✝ -/ sum_ac [st, Nu.mg, shift, sum_range, Finset.sum_apply, Pi.smul_apply]]
  --> ⊢ CS (∑ m ∈ range M, w m • (st U D fun u d => kroneckerMap (fun x1 x2 => x1 * x2) (A u (N + m)) (B d (N + m))) *ᵥ X + p) (∑ m ∈ range M, v m * v' m + e) …
  induction M with
  --> a : ∀ m < 0, ∀ (x : κ → ℝ), CS (st U 1 (shift (N + m) A) *ᵥ x) (v m) (qf (q m) x)
  --> b : ∀ m < 0, ∀ (x : κ' → ℝ), CS (st D 1 (shift (N + m) B) *ᵥ x) (v' m) (qf (r m) x)
  --> ⊢ CS (∑ m ∈ range 0, … + p) (∑ m ∈ range 0, v m * v' m + e) (∑ m ∈ range 0, … + F)
  | zero => simpa
  | succ M ih =>
    --> ih : (∀ m < M, ∀ (x : κ → ℝ), CS (st U 1 (shift (N + m) A) *ᵥ x) (v m) (qf (q m) x)) → (∀ m < M, ∀ (x : κ' → ℝ), CS (st D 1 (shift (N + m) B) *ᵥ x) (v' m) (qf (r m) x)) → CS (∑ m ∈ range M, w m • (st U D fun u d => kroneckerMap (fun x1 x2 => x1 * x2) (A u (N + m)) (B d (N + m))) *ᵥ X + p) (∑ m ∈ range M, v m * v' m + e) (∑ m ∈ range M, qf (fun i j => q m i.1 j.1 * r m i.2 j.2) X + F)
    --> a : ∀ m < M + 1, ∀ (x : κ → ℝ), CS (st U 1 (shift (N + m) A) *ᵥ x) (v m) (qf (q m) x)
    --> b : ∀ m < M + 1, ∀ (x : κ' → ℝ), CS (st D 1 (shift (N + m) B) *ᵥ x) (v' m) (qf (r m) x)
    --> ⊢ CS (∑ m ∈ range (M + 1), … + p) (∑ m ∈ range (M + 1), v m * v' m + e) (∑ m ∈ range (M + 1), … + F)
    simp only [sum_range_succ_comm, add_assoc, Nat.forall_lt_succ_right] at a b ⊢
    --> a : (∀ m < M, …) ∧ ∀ (x : κ → ℝ), CS (st U 1 (shift (N + M) A) *ᵥ x) (v M) (qf (q M) x)
    --> b : (∀ m < M, …) ∧ ∀ (x : κ' → ℝ), CS (st D 1 (shift (N + M) B) *ᵥ x) (v' M) (qf (r M) x)
    --> ⊢ CS (w M • (st U D fun u d => kroneckerMap (fun x1 x2 => x1 * x2) (A u (N + M)) (B d (N + M))) *ᵥ X + (∑ m ∈ range M, … + p)) (v M * v' M + (∑ m ∈ range M, v m * v' m + e)) (qf (fun i j => q M i.1 j.1 * r M i.2 j.2) X + (∑ m ∈ range M, … + F))
    refine .add ⟨mul_pos (a.2 0).1 (b.2 0).1, (kron_le (a.2 · |>.2) (b.2 · |>.2) (s M)).trans' ?_⟩ (ih a.1 b.1)
    --> ⊢ nn (w M • …) ≤ nn (kroneckerMap (fun x1 x2 => x1 * x2) (st U 1 (shift (N + M) A)) (st D 1 (shift (N + M) B)) *ᵥ X)
    grw [nn_smul, ← sq_abs, hw]; apply le_of_eq; /-> ⊢ 1 ^ 2 * nn (… *ᵥ X) = … -/ sum_ac [nn, st, shift, Fin.sum_univ_one, Fin.val_zero, add_zero]
lemma deflate {S : Matrix γ α ℝ} {A} {Y : Matrix κ' κ ℝ} (i : Iso W) (j : Iso Y) (a : ‖S * W - A‖ ≤ e) (b : ‖S‖ ≤ F) (m0 : 0 ≤ μ)
    (h : ∀ z, Yᵀ *ᵥ z = 0 → nn (A *ᵥ z) ≤ μ * nn z) : Op (S * off (W * Y)) (√((F + e) ^ 2 - ‖A‖ ^ 2 + μ) + e) := by
  have c : ‖(S * W - A) * Wᵀ‖ ≤ e := by grw [mul_op i.op.T, a, one_mul]
  have d := (norm_sub_le ..).trans (add_le_add b c)
  --> d : ‖S - (S * W - A) * Wᵀ‖ ≤ F + e
  suffices Op ((S - (S * W - A) * Wᵀ) * off (W * Y)) √((F + e) ^ 2 - ‖A‖ ^ 2 + μ) by simpa [← Matrix.add_mul] using this.add ((op_norm c).mul (i.mul j).op')
  have hT : (S - (S * W - A) * Wᵀ) * W = A := by rw [Matrix.sub_mul, Matrix.mul_assoc, i.eq]; /-> ⊢ S * W - (S * W - A) * 1 = A -/ simp
  generalize S - _ = T at d hT
  --> T : Matrix γ α ℝ;  d : ‖T‖ ≤ F + e;  hT : T * W = A
  --> ⊢ Op (T * off (W * Y)) √((F + e) ^ 2 - ‖A‖ ^ 2 + μ)
  refine (op_nn (t := √(μ + ‖T * off W‖ ^ 2)) (by positivity) fun x => ?_).mono (by grw [← d, i.right T, hT]; /-> ⊢ √(μ + ‖T * off W‖ ^ 2) ≤ √(‖A‖ ^ 2 + ‖T * off W‖ ^ 2 - ‖A‖ ^ 2 + μ) -/ simp [add_comm])
  --> x : α → ℝ  ⊢ nn ((T * off (W * Y)) *ᵥ x) ≤ √(μ + ‖T * off W‖ ^ 2) ^ 2 * nn x
  have z := h (Wᵀ *ᵥ off (W * Y) *ᵥ x) (by simp [← Matrix.mul_assoc, -transpose_mul, ← transpose_mul, (i.mul j).zero])
  --> z : nn (A *ᵥ Wᵀ *ᵥ off (W * Y) *ᵥ x) ≤ μ * nn (Wᵀ *ᵥ off (W * Y) *ᵥ x)
  grw [Real.sq_sqrt (by positivity), ← mulVec_mulVec, (i.mul j).pyth x, ← nn_nonneg (_ᵀ *ᵥ x), zero_add]
  --> ⊢ nn (T *ᵥ off (W * Y) *ᵥ x) ≤ (μ + ‖T * off W‖ ^ 2) * nn (off (W * Y) *ᵥ x)
  generalize _ *ᵥ x = y at z
  --> y : α → ℝ;  z : nn (A *ᵥ Wᵀ *ᵥ y) ≤ μ * nn (Wᵀ *ᵥ y)  ⊢ nn (T *ᵥ y) ≤ (μ + ‖T * off W‖ ^ 2) * nn y
  grw [i.pyth y, ← sq_add_le m0 (sq_nonneg _) (nn_nonneg _) (nn_nonneg _) z (nn_mul ..)]
  --> ⊢ nn (T *ᵥ y) ≤ nn (A *ᵥ Wᵀ *ᵥ y + (T * off W) *ᵥ off W *ᵥ y)
  simp [← add_mulVec, ← hT, off, Matrix.mul_sub, Matrix.sub_mul, Matrix.mul_assoc, i.cancel]

end
end Nu

end

section -- Nu.Half


/-! What n_double establishes about half a column. -/
namespace Nu
noncomputable section
open Finset Matrix Sp Numerics
open Co (Op)
open scoped Matrix.Norms.Frobenius Kronecker
attribute [local irreducible] n_val n_add n_sub n_mul n_flip n_mk n_near n_one n_prod.out l2 n_dots.out n_glue.out n_times.out n_gram.out n_sym.out n_norm.out n_keep.out n_sum.out n_psd.bad
variable {α κ ι : Type} [Fintype α] [Fintype κ] [Fintype ι] [DecidableEq α] {N U M c o t : ℕ}

def vw (t u : ℕ) : ℝ := n_val (n_v t u)
def om (c a : ℕ) : ℝ := n_val (n_om c a)
lemma om_nonneg (c a) : 0 ≤ om c a := by rw [om, n_om, show 33554432 * _ = 2 * (16777216 * n_rawv c a) by omega, val_two]; /-> ⊢ 0 ≤ ↑(16777216 * n_rawv c a) / 2 ^ 48 -/ positivity
lemma val_omq (c a) : n_val (n_omq c a) = om c a ^ 2 := by rw [sq]; /-> ⊢ n_val (n_omq c a) = om c a * om c a -/ apply mul_exact <;> unfold n_om <;> omega
lemma val_vv (u d) : n_val (n_mul (n_om 7 u) (n_om 7 d)) = om 7 u * om 7 d := by
  apply mul_exact <;> unfold n_om <;> omega
lemma vw_zero (u) : vw 0 u = 1 := val_one
lemma wsq_one (A : Tile α κ) (x) : wsq U M (vw 0) (vw 0) A x = nn (st U M A *ᵥ x) := by simp [wsq, vw_zero, st_vec]
lemma sg_sq (n) : sg n ^ 2 = 1 := by rw [← sq_abs, sg_abs, one_pow]
lemma M_even : n_M % 2 = 0 := Nat.mul_mod_right ..
def mid (U M : ℕ) (A : Tile α κ) : Matrix (Fin U × α × κ) (Fin M) ℝ := of fun p m => A p.1 m p.2.1 p.2.2
lemma mid_norm (A : Tile α κ) : ‖mid U M A‖ = ‖st U M A‖ := norm_congr (by sum_ac [mid, st])
lemma mid_vec (A : Tile α κ) (x) : nn (mid U M A *ᵥ x) = ∑ u : Fin U, ‖∑ m, x m • A u m‖ ^ 2 := by sum_ac [nn, norm2, mid, mul_comm (x _)]
lemma size_le (K) : n_check.size K o ≤ ‖st (n_U o) n_M (tab (n_ko o) (n_k o) <| K · ·)‖ := by
  rw [norm_l2]; refine (norm_spec ?_).1; generalize n_ko o = k, n_k o = n
  --> k n : ℕ
  --> ⊢ (nn fun p => st (n_U o) n_M (fun x1 x2 => tab k n (K x1 x2)) p.1 p.2) = ∑ i ∈ range (n_U o * n_M), ∑ j ∈ range (k * n), n_val (K (i / n_M) (i % n_M) (j / n) (j % n)) ^ 2
  rw [sum_divmod fun u d => ∑ q ∈ range (k * n), n_val (K u d (q / n) (q % n)) ^ 2]
  --> ⊢ … = ∑ i ∈ range (n_U o), ∑ j ∈ range n_M, ∑ q ∈ range (k * n), n_val (K i j (q / n) (q % n)) ^ 2
  simp only [fun u d => sum_divmod (n := k) (w := n) fun a b => n_val (K u d a b) ^ 2]; /-> ⊢ … = ∑ x ∈ range (n_U o), ∑ x_1 ∈ range n_M, ∑ i ∈ range k, ∑ j ∈ range n, n_val (K x x_1 i j) ^ 2 -/ sum_ac [nn, st, tab, sum_range]

lemma th_pos (o t) : 1e-10 ≤ n_th o t ∧ 0 < n_th o t := by unfold n_th n_x; /-> ⊢ 1e-10 ≤ |n_real o (14 + t)| + 1e-10 ∧ 0 < |n_real o (14 + t)| + 1e-10 -/ exact ⟨by simp, by positivity⟩
lemma FF_pos (o) : 0 < n_FF o := by unfold n_FF n_F n_dl n_x; /-> ⊢ 0 < |n_real o 2| + (|n_real o 5| + 1e-10) -/ positivity
/-- `S0` is `S` without the inner bonds in [M, 2M). -/
structure Half (N o : ℕ) (J : α → ℝ) (S : Tile α α) (V : Matrix α (Fin (n_k o)) ℝ) (K : ℕ → ℕ → ℕ → ℕ → ℕ) (H : ℕ → ℕ → ℕ → ℕ → ℕ → ℕ) (R : ℕ → ℕ → ℕ → ℝ) (T : ℕ → ℕ → ℕ → ℕ) where
  {W : Matrix α (Fin (n_ko o)) ℝ} {E : Tile α (Fin (n_k o))} {S0 : Tile α α}
  rep : Rep N (n_U o) n_M S0 V W (tab _ _ <| K · ·) E (n_e o)
  eq : H = n_double.H K o ∧ n_double.bad o = 0 ∧ n_check.bad K H R o = 0
  is : o = 5 ∨ o = 6
  le : n_k o ≤ n_ko o
  inc : V = W * sel (Fin.castLE le)
  pure : Pure V J (sg <| n_neg o ·)
  form' : ∀ t < n_kept o, ∀ x : Fin (n_k o) → ℝ, (t < 2 → ∀ m : Fin n_M, qf (tb Fin.val (H t m m)) x - (n_k o * n_eH o + n_tiny) * nn x ≤ ∑ u : Fin (n_U o), vw t u ^ 2 * nn (tab (n_ko o) _ (K u m) *ᵥ x)) →
    wsq N n_M (vw t) (vw 3) E x ≤ qf (fun a b : Fin _ => R t a b) x
  F : ‖st N N S0‖ ≤ n_F o
  tl : ∀ m, ‖st N N (cut m S0)‖ ≤ n_tl o m ∧ ‖st N N (cut m S)‖ ≤ n_tl o m
  ev : Ev4 K
  sym : Symm S ∧ 2 * n_M ≤ N ∧ ∀ t, Ev2 (T t) ∧ ∀ a b, n_val (T t a b) = n_val (T t b a)
  dl : ‖st N N (S - S0)‖ ≤ n_dl o
  zero : ∀ x, nn (st N N (S - S0) *ᵥ V *ᵥ x) ≤ n_th o 0 * qf (tb Fin.val (T 0)) x
  succ : ∀ m < n_M, ∀ x, nn (st N 1 (shift (n_M + m) S) *ᵥ V *ᵥ x) ≤ n_th o (m + 1) * qf (tb Fin.val (T (m + 1))) x

structure Data : Prop extends Facts_nmerge where
  ok : ∀ c i j, c < 6 ∧ i < n_n c + 800 ∧ j < 400 → n_ok c i j = 0
variable (f : Data)
/-- `Nat.dfold._auto_1` is `omega`: see tools/join.py. -/
def Data.get (c i j) (h : autoParam (c < 6 ∧ i < n_n c + 800 ∧ j < 400) Nat.dfold._auto_1) := (if_ok.1 (f.ok c i j h)).1
def Data.lists (c) (h : c < 6) := (f.get c 0 0).1.resolve_left (by simp)
include f
lemma k_even (c) : n_k c % 2 = 0 := by have := f.size.1; unfold n_k n_kE at *; /-> this : g_k % 2 = 0  ⊢ (if c = 0 then g_k else 2 * n_size c 1) % 2 = 0 -/ split_ifs <;> omega
lemma U_even (c) : n_U c % 2 = 0 := by have := f.size; unfold n_U; /-> this : n_kE % 2 = 0 ∧ o_Dlo % 2 = 0 ∧ d_chi % 2 = 0 ∧ g_D % 2 = 0 ∧ n_U 7 ≤ n_U 5 ∧ 2 * n_M ≤ o_Dlo ∧ n_U 5 ≤ o_Dlo ∧ n_k 6 ≤ o_Dlo ∧ n_k 6 ≤ n_k 5 ∧ n_k 6 ≤ g_D ∧ n_U 7 ≤ g_D ∧ 0 < n_U 7 ∧ o_Dlo ≤ 128 ∧ g_D ≤ 128 ∧ n_k 5 ≤ 256 ∧ n_kE ≤ 256  ⊢ (if c = 0 then g_D else if c = 6 then o_Dlo else 2 * n_size (if c = 5 then 5 else 7) 2) % 2 = 0 -/ split_ifs <;> omega
lemma Data.om {u} (h : u < 400) : 0 < n_mu 7 0 ∧ n_mu 7 0 ≤ om 8 u ∧ 0 < om 7 u := ⟨by simp only [f.six], (f.get 0 0 u).2.2.2.2.2.1.resolve_left (by simp)⟩
lemma Data.le (c) : n_U c ≤ 128 ∧ n_D c ≤ 128 ∧ n_M ≤ 64 := by have := f.size; simp [n_U, n_D] at this ⊢; split_ifs <;> omega
lemma ko_even (c) : n_ko c % 2 = 0 := by unfold n_ko; /-> ⊢ (if c = 6 then o_Dlo else n_k c) % 2 = 0 -/ split_ifs <;> simp [k_even f, f.size]
lemma om_le {a} (h : c < 9 ∧ a < 400 ∧ (c < 5 → a < n_k c)) : |om c a| ≤ 1 := by
  grw [om, val_abs, show n_om c a ≤ n_one by have := (f.get 0 c a).2.2.2.2.1; omega]; /-> ⊢ ↑(n_one / 2) / 2 ^ 48 ≤ 1 -/ norm_num [n_one]
lemma vw_le (t u) : |vw t u| ≤ 1 := by
  have := f.size; unfold vw n_v; split_ifs <;> first | exact om_le f (by omega) | simp [val_one, val_zero]
lemma nu_pos (m : Fin n_M) : n_mu 7 0 ≤ vw 3 m := by simpa [vw, n_v, om] using (f.om (u := m) (by have := f.size; omega)).2.1

namespace Half
variable {J : α → ℝ} {S : Tile α α} {V : Matrix α (Fin (n_k o)) ℝ} {K : ℕ → ℕ → ℕ → ℕ → ℕ} {H : ℕ → ℕ → ℕ → ℕ → ℕ → ℕ} {R : ℕ → ℕ → ℕ → ℝ} {T : ℕ → ℕ → ℕ → ℕ} (h : Half N o J S V K H R T)
def C (h : Half N o J S V K H R T) : Tile (Fin (n_ko o)) (Fin (n_k o)) := (tab _ _ <| K · ·)
def A : Tile α (Fin (n_k o)) := fun u d => h.W * h.C u d + h.E u d
def B (t : ℕ) (p : ι → Fin (n_k o) × Fin n_M) : Matrix (Fin (n_U o) × Fin (n_ko o)) ι ℝ := of fun x i => n_val (n_vH o t x.1 x.2) * h.C x.1 (p i).2 x.2 (p i).1
def G (t : ℕ) := gr (h.B t id)
def Dom (t : ℕ) (X : Matrix ι (Fin (n_k o) × Fin n_M) ℝ) : Prop := ∀ z, qf (gr X) z ≤ qf (fun p q => h.G t p q + gr (blk N n_M (vw t) h.E) p q) z
def ok := if_ok.1 (no_eq 12 ▸ (n_check.bad.eq_1 ..).symm.trans h.eq.2.2)
include h
lemma size : n_U 7 ≤ n_U 5 ∧ n_U 5 ≤ n_U o ∧ n_ko o ≤ 256 := by
  have := f.size; /-> this : n_kE % 2 = 0 ∧ o_Dlo % 2 = 0 ∧ d_chi % 2 = 0 ∧ g_D % 2 = 0 ∧ n_U 7 ≤ n_U 5 ∧ 2 * n_M ≤ o_Dlo ∧ n_U 5 ≤ o_Dlo ∧ n_k 6 ≤ o_Dlo ∧ n_k 6 ≤ n_k 5 ∧ n_k 6 ≤ g_D ∧ n_U 7 ≤ g_D ∧ 0 < n_U 7 ∧ o_Dlo ≤ 128 ∧ g_D ≤ 128 ∧ n_k 5 ≤ 256 ∧ n_kE ≤ 256 -/ rcases h.is with rfl | rfl <;> simp [n_ko, show n_U 6 = o_Dlo from rfl] <;> omega
omit f in
lemma iso : Iso V := by rw [h.inc]; /-> ⊢ Iso (h.W * sel (Fin.castLE ⋯)) -/ exact h.rep.iso.mul (iso_sel (Fin.castLE_injective _))
omit f in
lemma split (e : t ≠ 2) : gr (blk N n_M (vw t) h.A) = fun p q => h.G t p q + gr (blk N n_M (vw t) h.E) p q := by simp only [G, B, n_vH, e]; /-> ⊢ gr (blk N n_M (vw t) h.A) = fun p q => gr (of fun x i => n_val (if False then if ↑x.1 < n_U 7 then 0 else n_om o ↑x.2 else n_v t ↑x.1) * h.C (↑x.1) (↑(id i).2) x.2 (id i).1) p q + gr (blk N n_M (vw t) h.E) p q -/ exact h.rep.split
omit f in
lemma FF : ‖st N N h.S0‖ ≤ n_FF o ∧ ‖st N N S‖ ≤ n_FF o :=
  ⟨le_add_of_le_of_nonneg h.F ((norm_nonneg _).trans h.dl), (norm_le_norm_add_norm_sub' ..).trans (add_le_add h.F h.dl)⟩
omit f in
lemma top {u m} (l : u < n_U o ∧ m < n_M) : Vᵀ * h.A u m = tab _ _ (K u m) := by
  rw [congr($(h.inc)ᵀ), transpose_mul, Matrix.mul_assoc, show h.Wᵀ * h.A u m = _ from h.rep.top l]; /-> ⊢ (sel (Fin.castLE ⋯))ᵀ * tab (n_ko o) (n_k o) (K u m) = tab (n_k o) (n_k o) (K u m) -/ exact ext fun _ _ => sel_mul ..
omit f in
lemma shrink (X : Matrix α α ℝ) : ‖h.Wᵀ * (X * V)‖ ≤ ‖X‖ := by grw [op_mul h.rep.iso.op.T, mul_op h.iso.op]; /-> ⊢ 1 * (1 * ‖X‖) ≤ ‖X‖ -/ simp
omit f in
lemma exact : ‖st (n_U o) n_M fun u d => h.Wᵀ * (h.S0 u d * V)‖ ≤ 2.2 := (st_le (fun _ _ _ _ => h.shrink _) h.rep.le).trans (h.F.trans h.ok.1.1)
lemma vH_le (t u) (a : Fin (n_ko o)) : |n_val (n_vH o t u a)| ≤ 1 := by
  have := h.size f; have := h.is; unfold n_vH; split_ifs; /-> this✝ : n_U 7 ≤ n_U 5 ∧ n_U 5 ≤ n_U o ∧ n_ko o ≤ 256;  this : o = 5 ∨ o = 6;  h✝¹ : t = 2;  h✝ : u < n_U 7  ⊢ |n_val 0| ≤ 1 -/ exacts [by simp [val_zero], om_le f (by omega), vw_le f ..]
lemma norm (t) : ‖h.B t id‖ ≤ 2.201 := by
  have : ‖st (n_U o) n_M h.C‖ ≤ 2.201 := (norm_le_norm_add_norm_sub ..).trans ((add_le_add h.exact h.rep.inner).trans (by linarith [h.ok.1.2.1]))
  have := l2_scale (l2_comp (l2_mat this) fun p : (_ × _) × _ × _ => ((p.1.1, p.2.2, p.1.2), p.2.1)) fun p => h.vH_le f t p.1.1 p.1.2
  --> this : (l2 fun i => n_val (n_vH o t ↑i.1.1 ↑i.1.2) * st (n_U o) n_M h.C ((i.1.1, i.2.2, i.1.2), i.2.1).1 ((i.1.1, i.2.2, i.1.2), i.2.1).2) ≤ 2.201
  rwa [norm_l2]
lemma H_ev (t) : Ev4 (H t) := fun _ _ _ _ _ => by
  --> ⊢ n_val (H t x✝⁴ x✝³ x✝² x✝¹) = 0
  rw [h.eq.1, n_double.H]; /-> ⊢ n_val (n_double.G K o t (n_ix n_M x✝² x✝⁴) (n_ix n_M x✝¹ x✝³)) = 0 -/ exact gram_ev _ _ (by rw [Nat.add_mod, ix_par M_even, ix_par M_even]; /-> ⊢ ((x✝² + x✝⁴) % 2 + (x✝¹ + x✝³) % 2) % 2 = 1 -/ omega)
lemma gram (ht : t < n_kept o) (p : ι → Fin (n_k o) × Fin n_M) (hp : autoParam ( p.Injective ) _root_.isGLB_csInf._auto_1) :
    Nr (un (gr (h.B t p))) (fun z => n_val (H t (p z.1).2 (p z.2).2 (p z.1).1 (p z.2).1)) (Fintype.card ι * n_eH o + n_tiny) := by
  have e := ko_even f o; have v (u a) : n_val (n_vH o 0 u a) = 1 := val_one
  --> e : n_ko o % 2 = 0
  refine ((gram_near h.eq.2.1 (.ix e .fin .fin) (fun i => n_ix n_M (p i).1 (p i).2) (Nat.lt_add_right _ ht) ?_ ?_ ?_ (Nr.refl.eq (fun _ => rfl) ?_)
    (l2_comp (l2_mat (h.norm f 0)) (fun z : ι × _ => (z.2, p z.1)) (by simp +contextual [Function.Injective, hp.eq_iff])) ?_ :
    Nr _ (fun z : ι × ι => n_val (n_double.G K o t _ _)) _).eq (fun _ => rfl) ?_).mono (by rw [n_tiny]; /-> ⊢ (0 + 1e-10) * (2 * 2.201 + 0 + 1e-10) + ↑(Fintype.card ι) * n_eH o ≤ ↑(Fintype.card ι) * n_eH o + 1e-9 -/ linarith)
  --> ⊢ ∀ (t : ℕ), Ev2 fun i x => n_double.entry K t (x / n_ko o) (n_lo n_M i) (n_lo (n_ko o) x) (i / n_M)
  · intro _ i x _; have := lo_par e x; have := lo_par M_even i; have := M_even
    --> i x : ℕ;  a✝ : (i + x) % 2 = 1;  this✝¹ : (x / n_ko o + n_lo (n_ko o) x) % 2 = x % 2
    --> this✝ : (i / n_M + n_lo n_M i) % 2 = i % 2;  this : n_M % 2 = 0
    --> ⊢ n_val ((fun i x => n_double.entry K t✝ (x / n_ko o) (n_lo n_M i) (n_lo (n_ko o) x) (i / n_M)) i x) = 0
    simp only [n_double.entry, n_O]; split_ifs; /-> h✝ : t✝ < 5  ⊢ n_val (K (x / n_ko o) (n_lo n_M i) (n_lo (n_ko o) x) (i / n_M)) = 0 -/ exacts [h.ev _ _ _ _ (by omega), by omega, val_zero]
  --> ⊢ Fintype.card ι ≤ n_k o * n_M ∧ ∀ (i : ι), n_ix n_M ↑(p i).1 ↑(p i).2 < n_k o * n_M
  · simpa [ix_lt M_even] using Fintype.card_le_of_injective p hp
  --> ⊢ ∀ (z : Fin (n_U o) × Fin (n_ko o)), |n_val (n_vH o t (n_ix (n_ko o) ↑z.1 ↑z.2 / n_ko o) (n_lo (n_ko o) (n_ix (n_ko o) ↑z.1 ↑z.2)))| ≤ 1
  · exact fun z => by simpa only [ix_lo e z.2.2] using h.vH_le f t _ z.2
  --> ⊢ ∀ (i : ι × Fin (n_U o) × Fin (n_ko o)), h.B 0 id (i.2, p i.1).1 (i.2, p i.1).2 = n_val (n_double.entry K t (n_ix (n_ko o) ↑i.2.1 ↑i.2.2 / n_ko o) (n_lo n_M (n_ix n_M ↑(p i.1).1 ↑(p i.1).2)) (n_lo (n_ko o) (n_ix (n_ko o) ↑i.2.1 ↑i.2.2)) (n_ix n_M ↑(p i.1).1 ↑(p i.1).2 / n_M))
  · simp [B, v, n_double.entry, show t < 5 by unfold n_kept at ht; split at ht <;> omega, C, tab, ix_lo, ix_hi, e, M_even]
  --> ⊢ ∀ (p_1 : ι × ι), un (gr (h.B t p)) p_1 = con (fun z => n_val (n_vH o t (n_ix (n_ko o) ↑z.1 ↑z.2 / n_ko o) (n_lo (n_ko o) (n_ix (n_ko o) ↑z.1 ↑z.2))) ^ 2) (fun i => h.B 0 id (i.2, p i.1).1 (i.2, p i.1).2) (fun i => h.B 0 id (i.2, p i.1).1 (i.2, p i.1).2) p_1
  · intro; /-> p✝ : ι × ι  ⊢ un (gr (h.B t p)) p✝ = con … … … p✝ -/ sum_ac [un, gr, B, con, v, id, ix_lo e (Fin.isLt _), ix_hi e (Fin.isLt _)]
  --> ⊢ ∀ (i : ι × ι), n_val (n_gram.out (fun t i x => n_double.entry K t (x / n_ko o) (n_lo n_M i) (n_lo (n_ko o) x) (i / n_M)) (fun t x => n_vH o t (x / n_ko o) (n_lo (n_ko o) x)) (n_kept o + o / 6) (n_kept o) (n_k o * n_M) (n_U o * n_ko o) (n_eH o) t (n_ix n_M ↑(p i.1).1 ↑(p i.1).2) (n_ix n_M ↑(p i.2).1 ↑(p i.2).2)) = n_val (H t ↑(p i.1).2 ↑(p i.2).2 ↑(p i.1).1 ↑(p i.2).1)
  · simp [h.eq.1, n_double.H, n_double.G]
lemma near (ht : t < n_kept o) : Nr (un (h.G t)) (fun z => n_val (H t z.1.2 z.2.2 z.1.1 z.2.1)) (n_dH o) := by
  simpa [G, n_dH] using h.gram f ht id
lemma form (t) (ht : t < n_kept o) (x) : wsq N n_M (vw t) (vw 3) h.E x ≤ qf (fun a b : Fin _ => R t a b) x := h.form' t ht x fun l m =>
  sub_le_iff_le_add.2 (((h.gram f ht (·, m)).symm.qf x).trans_eq congr($(by sum_ac [qf, un, gr, B, C, nn, n_vH, l.ne, if_false, vw, sq]) + $(by simp)))
lemma mu (ht : t < n_kept o) {X} (D : h.Dom (ι := ι) t X) (z) : qf (gr X) z ≤ n_mu o t * nn fun q => vw 3 q.2 * z q := by
  have p := (f.om (u := 0) (by simp)).1
  --> p : 0 < n_mu 7 0
  have ok : n_check.one H R o t = 0 := by
    have := h.ok.2; have : t < 5 := by unfold n_kept at ht; /-> ht : t < if o = 5 then 3 else 5;  this : n_check.one H R o 0 + n_check.one H R o 1 + n_check.one H R o 2 + n_check.one H R o 3 + n_check.one H R o 4 = 0 -/ split at ht <;> omega
    interval_cases t <;> omega
  simp only [n_check.one, no_eq, if_ok, ht.not_ge, false_or, sum_divmod fun m l => n_check.norm H o t m l ^ 2] at ok
  --> ok : √(∑ i ∈ range n_M, ∑ j ∈ range n_M, n_check.norm H o t i j ^ 2) + (n_dH o + (∑ a ∈ range (n_k o), R t a a) / n_mu 7 0 ^ 2) / n_mu 7 0 ^ 2 ≤ n_mu o t ∧ True
  have a : nn z ≤ (nn fun q => vw 3 q.2 * z q) / n_mu 7 0 ^ 2 := by
    rw [le_div_iff₀' (by positivity), ← nn_const, nn]; gcongr; /-> i : Fin (n_k o) × Fin n_M;  a✝ : i ∈ univ  ⊢ n_mu 7 0 ^ 2 * z i ^ 2 ≤ (vw 3 ↑i.2 * z i) ^ 2 -/ grw [mul_pow, nu_pos f]
  have b : ‖blk N n_M (vw t) h.E‖ ^ 2 ≤ (∑ a ∈ range (n_k o), R t a a) / n_mu 7 0 ^ 2 := by
    grw [le_div_iff₀' (by positivity), sum_range, ← sum_le_sum fun a _ => (h.form f t ht (Pi.single a 1)).trans_eq (qf_single a)]
    --> ⊢ n_mu 7 0 ^ 2 * ‖blk N n_M (vw t) h.E‖ ^ 2 ≤ ∑ i, wsq N n_M (vw t) (vw 3) h.E (Pi.single i 1)
    trans ∑ a, ∑ u : Fin N, ∑ m : Fin n_M, vw t u ^ 2 * n_mu 7 0 ^ 2 * nn ((h.E u m).col a)
    --> ⊢ n_mu 7 0 ^ 2 * ‖blk N n_M (vw t) h.E‖ ^ 2 ≤ ∑ a, ∑ u, ∑ m, vw t ↑u ^ 2 * n_mu 7 0 ^ 2 * nn ((h.E ↑u ↑m).col a)
    · apply le_of_eq; /-> ⊢ n_mu 7 0 ^ 2 * ‖blk N n_M (vw t) h.E‖ ^ 2 = ∑ a, ∑ u, ∑ m, vw t ↑u ^ 2 * n_mu 7 0 ^ 2 * nn ((h.E ↑u ↑m).col a) -/ sum_ac [norm2, blk, nn, col_apply]
    --> ⊢ ∑ a, ∑ u, ∑ m, vw t ↑u ^ 2 * n_mu 7 0 ^ 2 * nn ((h.E ↑u ↑m).col a) ≤ …
    · simp only [wsq, bx, mul_pow, mulVec_single_one]; gcongr; /-> a : Fin (n_k o);  a✝² : a ∈ univ;  u : Fin N;  a✝¹ : u ∈ univ;  m : Fin n_M;  a✝ : m ∈ univ  ⊢ n_mu 7 0 ≤ vw 3 ↑m -/ apply nu_pos f
  have c := qf_le (q := fun i j : Fin (n_k o) × Fin n_M => n_val (H t i.2 j.2 i.1 j.1) / (vw 3 i.2 * vw 3 j.2))
    (e := √(∑ m ∈ range n_M, ∑ l ∈ range n_M, n_check.norm H o t m l ^ 2)) (by
    --> ⊢ (l2 fun p => n_val (H t ↑p.1.2 ↑p.2.2 ↑p.1.1 ↑p.2.1) / (vw 3 ↑p.1.2 * vw 3 ↑p.2.2)) ≤ √(∑ m ∈ range n_M, ∑ l ∈ range n_M, n_check.norm H o t m l ^ 2)
    simp only [l2, sum_range, n_check.norm, n_check.norm.x, div_pow, ← h.eq.1]
    --> ⊢ √(∑ x, n_val (H t ↑x.1.2 ↑x.2.2 ↑x.1.1 ↑x.2.1) ^ 2 / (vw 3 ↑x.1.2 * vw 3 ↑x.2.2) ^ 2) ≤ √(∑ i, ∑ i_1, n_norm.out (fun a b => H t (↑i) (↑i_1) a b) (n_k o) (n_k o) 1 ^ 2 / (n_val (n_v 3 ↑i) * n_val (n_v 3 ↑i_1)) ^ 2)
    trans √(∑ m : Fin n_M, ∑ l : Fin n_M, (l2 fun p : Fin (n_k o) × Fin (n_k o) => n_val (H t m l p.1 p.2)) ^ 2 / (vw 3 m * vw 3 l) ^ 2)
    --> ⊢ … ≤ √(∑ m, ∑ l, (l2 fun p => n_val (H t ↑m ↑l ↑p.1 ↑p.2)) ^ 2 / (vw 3 ↑m * vw 3 ↑l) ^ 2)
    · apply le_of_eq; congr 1; /-> ⊢ ∑ x, … = ∑ m, … -/ sum_ac [l2_sq, sum_div]
    --> ⊢ √(∑ m, ∑ l, (l2 fun p => n_val (H t ↑m ↑l ↑p.1 ↑p.2)) ^ 2 / (vw 3 ↑m * vw 3 ↑l) ^ 2) ≤ …
    · unfold vw; gcongr; exact (norm_spec (by sum_ac [nn, sum_range])).2) fun q => vw 3 q.2 * z q
  --> c : |qf (fun i j => n_val (H t ↑i.2 ↑j.2 ↑i.1 ↑j.1) / (vw 3 ↑i.2 * vw 3 ↑j.2)) fun q => vw 3 ↑q.2 * z q| ≤ √(∑ m ∈ range n_M, ∑ l ∈ range n_M, n_check.norm H o t m l ^ 2) * nn fun q => vw 3 ↑q.2 * z q
  have d := (h.near f ht).pos; have b0 := (sq_nonneg _).trans b
  --> d : 0 ≤ n_dH o;  b0 : 0 ≤ (∑ a ∈ range (n_k o), R t a a) / n_mu 7 0 ^ 2
  grw [D z, qf_add, show qf (h.G t) z ≤ _ from (h.near f ht).qf z, qf_gr, nn_mul, b, a, ← ok.1, add_mul, ← c, ← le_abs_self, add_assoc]
  apply le_of_eq; congr 1; swap; /-> ⊢ n_dH o * ((nn fun q => vw 3 ↑q.2 * z q) / n_mu 7 0 ^ 2) + (∑ a ∈ range (n_k o), R t a a) / n_mu 7 0 ^ 2 * ((nn fun q => vw 3 ↑q.2 * z q) / n_mu 7 0 ^ 2) = (n_dH o + (∑ a ∈ range (n_k o), R t a a) / n_mu 7 0 ^ 2) / n_mu 7 0 ^ 2 * nn fun q => vw 3 ↑q.2 * z q -/ ring
  --> ⊢ qf (fun i j => n_val (H t ↑(i, j).1.2 ↑(i, j).2.2 ↑(i, j).1.1 ↑(i, j).2.1)) z = qf (fun i j => n_val (H t ↑i.2 ↑j.2 ↑i.1 ↑j.1) / (vw 3 ↑i.2 * vw 3 ↑j.2)) fun q => vw 3 ↑q.2 * z q
  unfold qf; congr! 2 with i _ j; have := p.trans_le (nu_pos f i.2); have := p.trans_le (nu_pos f j.2); /-> i : Fin (n_k o) × Fin n_M;  a✝¹ : i ∈ univ;  j : Fin (n_k o) × Fin n_M;  a✝ : j ∈ univ;  this✝ : 0 < vw 3 ↑i.2;  this : 0 < vw 3 ↑j.2  ⊢ … i j * (z i * z j) = … i j * ((fun q => vw 3 ↑q.2 * z q) i * (fun q => vw 3 ↑q.2 * z q) j) -/ field_simp

def _root_.Nu.far (u : ℕ) : ℝ := if u < n_U 7 then 0 else 1
omit f in
lemma inside : h.Dom 0 (blk N n_M (vw 0) fun u m => diagonal (1 : Fin (n_k o) → ℝ) * (Vᵀ * h.A u m)) := fun z => by
  --> ⊢ qf (gr (blk N n_M (vw 0) fun u m => diagonal 1 * (Vᵀ * h.A u m))) z ≤ qf (fun p q => h.G 0 p q + gr (blk N n_M (vw 0) h.E) p q) z
  simp only [← h.split two_ne_zero.symm, qf_gr, blk_vec, ← mulVec_mulVec, ← mulVec_smul, ← mulVec_sum]
  --> ⊢ ∑ x, nn (diagonal 1 *ᵥ Vᵀ *ᵥ ∑ i, h.A ↑x ↑i *ᵥ vw 0 ↑x • fun x => z (x, i)) ≤ ∑ x, nn (∑ x_1, h.A ↑x ↑x_1 *ᵥ vw 0 ↑x • fun x => z (x, x_1))
  gcongr; /-> x : Fin N;  a✝ : x ∈ univ  ⊢ nn (diagonal 1 *ᵥ Vᵀ *ᵥ ∑ i, h.A ↑x ↑i *ᵥ vw 0 ↑x • fun x => z (x, i)) ≤ nn (∑ x_1, h.A ↑x ↑x_1 *ᵥ vw 0 ↑x • fun x => z (x, x_1)) -/ simpa using nn_op h.iso.op.T _
lemma out : h.Dom 2 (blk N n_M far fun u m => diagonal (fun a : Fin (n_k o) => om o a) * (Vᵀ * h.A u m)) := fun z => by
  --> ⊢ qf (gr (blk N n_M far fun u m => (diagonal fun a => om o ↑a) * (Vᵀ * h.A u m))) z ≤ qf (fun p q => h.G 2 p q + gr (blk N n_M (vw 2) h.E) p q) z
  let F (u) := nn fun a => n_val (n_vH o 2 u a.1) * (∑ m : Fin n_M, h.C u m *ᵥ (z ⟨·, m⟩)) a
  have : nn (h.B 2 id *ᵥ z) = ∑ u : Fin (n_U o), F u := by simp only [F, nn, Fintype.sum_prod_type]; congr! 3; /-> x✝¹ : Fin (n_U o);  a✝¹ : x✝¹ ∈ univ;  x✝ : Fin (n_ko o);  a✝ : x✝ ∈ univ  ⊢ (h.B 2 id *ᵥ z) (x✝¹, x✝) = n_val (n_vH o 2 ↑x✝¹ ↑x✝) * (∑ m, h.C ↑x✝¹ ↑m *ᵥ fun x => z (x, m)) x✝ -/ sum_ac [B, id, Finset.sum_apply]
  simp only [qf_add, G, qf_gr, blk_vec, this, sum_ext h.rep.le.1, ← sum_add_distrib, ← smul_sum, nn_smul, ← mulVec_mulVec _ (diagonal _), ← mulVec_sum]
  --> ⊢ ∑ x, far ↑x ^ 2 * nn ((diagonal fun a => om o ↑a) *ᵥ ∑ i, (Vᵀ * h.A ↑x ↑i) *ᵥ fun x => z (x, i)) ≤ ∑ x, ((if ↑x < n_U o then F ↑x else 0) + vw 2 ↑x ^ 2 * nn (∑ x_1, h.E ↑x ↑x_1 *ᵥ fun x => z (x, x_1)))
  gcongr 1 with u; unfold far F; split; simp; /-> u : Fin N;  a✝ : u ∈ univ;  h✝ : ↑u < n_U 7  ⊢ 0 ≤ (if ↑u < n_U o then nn fun a => n_val (n_vH o 2 ↑u ↑a) * ∑ c, (h.C ↑u ↑c *ᵥ fun x => z (x, c)) a else 0) + vw 2 ↑u ^ 2 * nn (∑ x, h.E ↑u ↑x *ᵥ fun x_1 => z (x_1, x)) -/ positivity
  --> u : Fin N;  a✝ : u ∈ univ;  h✝ : ¬↑u < n_U 7
  --> ⊢ 1 ^ 2 * nn ((diagonal fun a => om o ↑a) *ᵥ ∑ i, (Vᵀ * h.A ↑u ↑i) *ᵥ fun x => z (x, i)) ≤ (if ↑u < n_U o then nn fun a => n_val (n_vH o 2 ↑u ↑a) * (∑ m, h.C ↑u ↑m *ᵥ fun x => z (x, m)) a else 0) + vw 2 ↑u ^ 2 * nn (∑ x, h.E ↑u ↑x *ᵥ fun x_1 => z (x_1, x))
  rename_i l; rw [one_pow, one_mul]; split_ifs with g
  --> l : ¬↑u < n_U 7;  g : ↑u < n_U o
  --> ⊢ nn ((diagonal fun a => om o ↑a) *ᵥ ∑ i, (Vᵀ * h.A ↑u ↑i) *ᵥ fun x => z (x, i)) ≤ (nn fun a => n_val (n_vH o 2 ↑u ↑a) * (∑ m, h.C ↑u ↑m *ᵥ fun x => z (x, m)) a) + vw 2 ↑u ^ 2 * nn (∑ x, h.E ↑u ↑x *ᵥ fun x_1 => z (x_1, x))
  · refine le_add_of_le_of_nonneg ?_ (by positivity); simp only [h.top ⟨g, Fin.isLt _⟩, ← l2_nn]; gcongr
    --> ⊢ l2 ((diagonal fun a => om o ↑a) *ᵥ ∑ x, tab (n_k o) (n_k o) (K ↑u ↑x) *ᵥ fun x_1 => z (x_1, x)) ≤ l2 …
    exact (l2_comp le_rfl _ (Fin.castLE_injective h.le)).trans_eq' (by congr 1; ext; simp only [mulVec_diagonal, n_vH, l, Finset.sum_apply]; /-> x✝ : Fin (n_k o)  ⊢ n_val (if True then if False then 0 else n_om o ↑(Fin.castLE ⋯ x✝) else n_v 2 ↑u) * ∑ c, (h.C ↑u ↑c *ᵥ fun x => z (x, c)) (Fin.castLE ⋯ x✝) = om o ↑x✝ * ∑ c, (tab (n_k o) (n_k o) (K ↑u ↑c) *ᵥ fun x => z (x, c)) x✝ -/ rfl)
  --> l : ¬↑u < n_U 7;  g : ¬↑u < n_U o
  --> ⊢ nn ((diagonal fun a => om o ↑a) *ᵥ ∑ i, (Vᵀ * h.A ↑u ↑i) *ᵥ fun x => z (x, i)) ≤ 0 + vw 2 ↑u ^ 2 * nn (∑ x, h.E ↑u ↑x *ᵥ fun x_1 => z (x_1, x))
  · have := h.size f; have := h.is; have := h.le; simp only [← mulVec_mulVec, ← mulVec_sum]
    --> this✝¹ : n_U 7 ≤ n_U 5 ∧ n_U 5 ≤ n_U o ∧ n_ko o ≤ 256;  this✝ : o = 5 ∨ o = 6;  this : n_k o ≤ n_ko o
    --> ⊢ nn ((diagonal fun a => om o ↑a) *ᵥ Vᵀ *ᵥ ∑ i, h.A ↑u ↑i *ᵥ fun x => z (x, i)) ≤ …
    grw [nn_op (Co.op_diag zero_le_one fun _ => om_le f (by omega)), nn_op h.iso.op.T]
    --> ⊢ 1 ^ 2 * (1 ^ 2 * nn (∑ i, h.A ↑u ↑i *ᵥ fun x => z (x, i))) ≤ …
    simp [A, C, h.rep.outside (mt And.left g), show vw 2 u = 1 by simp [vw, n_v, val_one, show ¬u < n_U 5 by omega]]

lemma trace : Nr (fun p : Fin n_M × Fin n_M => ∑ a ∈ range (n_k o), n_val (H 0 p.1 p.2 a a)) (un (gr (mid N n_M h.S0))) (n_r o) := by
  let X : Tile _ _ := fun u d => h.Wᵀ * (h.S0 u d * V)
  have a := gr_mono (A := mid N n_M h.S0) (B := mid (n_U o) n_M X) fun x => by
    --> x : Fin n_M → ℝ  ⊢ nn (mid (n_U o) n_M X *ᵥ x) ≤ nn (mid N n_M h.S0 *ᵥ x)
    rw [mid_vec, mid_vec, sum_ext h.rep.le.1 fun u => ‖∑ m, x m • X u m‖ ^ 2]; gcongr; split_ifs; swap; /-> u : Fin N;  a✝ : u ∈ univ;  h✝ : ¬↑u < n_U o  ⊢ 0 ≤ ‖∑ m, x m • h.S0 ↑u ↑m‖ ^ 2 -/ positivity
    --> u : Fin N;  a✝ : u ∈ univ;  h✝ : ↑u < n_U o  ⊢ ‖∑ m, x m • X ↑u ↑m‖ ^ 2 ≤ ‖∑ m, x m • h.S0 ↑u ↑m‖ ^ 2
    gcongr; /-> ⊢ ‖∑ m, x m • X ↑u ↑m‖ ≤ ‖∑ m, x m • h.S0 ↑u ↑m‖ -/ exact (h.shrink _).trans_eq' (by simp [X, Matrix.mul_sum, Matrix.sum_mul])
  --> a : Nr (un (gr (mid N n_M h.S0))) (un (gr (mid (n_U o) n_M X))) (‖mid N n_M h.S0‖ ^ 2 - ‖mid (n_U o) n_M X‖ ^ 2)
  have b := nr_gr (A := mid _ _ X) (B := mid _ _ h.C) ((mid_norm (X - h.C)).trans_le h.rep.inner) ((mid_norm _).trans_le h.exact)
  --> b : Nr (un (gr (mid (n_U o) n_M X))) (un (gr (mid (n_U o) n_M h.C))) (n_e o * (2.2 + n_e o) + 2.2 * n_e o)
  have k : 0 < n_kept o := by unfold n_kept; /-> ⊢ 0 < if o = 5 then 3 else 5 -/ split_ifs <;> simp
  have c := Nr.sum (s := univ) fun a _ => h.gram f k (a, ·)
  --> c : Nr (fun i => ∑ m, un (gr (h.B 0 fun x => (m, x))) i) (fun i => ∑ m, n_val (H 0 ↑(m, i.1).2 ↑(m, i.2).2 ↑(m, i.1).1 ↑(m, i.2).1)) (∑ m, (↑(Fintype.card (Fin n_M)) * n_eH o + n_tiny))
  refine ((a.trans b).trans (c.eq (fun _ => ?_) fun _ => by simp only [sum_range])).symm.mono ?_
  --> x✝ : Fin n_M × Fin n_M  ⊢ ∑ m, un (gr (h.B 0 fun x => (m, x))) x✝ = un (gr (mid (n_U o) n_M h.C)) x✝
  · sum_ac [un, gr, B, mid, show ∀ u a, n_val (n_vH o 0 u a) = 1 from fun _ _ => val_one]
  --> ⊢ ‖mid N n_M h.S0‖ ^ 2 - ‖mid (n_U o) n_M X‖ ^ 2 + (n_e o * (2.2 + n_e o) + 2.2 * n_e o) + ∑ m, (↑(Fintype.card (Fin n_M)) * n_eH o + n_tiny) ≤ n_r o
  have d : n_check.size K o ≤ ‖st (n_U o) n_M X‖ + n_e o := by grw [← h.rep.inner]; /-> ⊢ n_check.size K o ≤ ‖st (n_U o) n_M X‖ + ‖(st (n_U o) n_M fun u d => h.Wᵀ * (h.S0 u d * V)) - st (n_U o) n_M fun x1 x2 => tab (n_ko o) (n_k o) (K x1 x2)‖ -/ exact (size_le _).trans (norm_le_norm_add_norm_sub ..)
  replace d := pow_le_pow_left₀ (by simp [n_check.size, n_norm.out]) d 2
  --> d : n_check.size K o ^ 2 ≤ (‖st (n_U o) n_M X‖ + n_e o) ^ 2
  have : 0 ≤ n_e o := abs_nonneg _
  grw [mid_norm, mid_norm, (st_le (fun _ _ _ _ => le_rfl) ⟨le_rfl, h.rep.le.2⟩).trans h.F]; simp only [sum_const, card_univ, Fintype.card_fin, nsmul_eq_mul]
  --> ⊢ n_F o ^ 2 - ‖st (n_U o) n_M X‖ ^ 2 + … + ↑(n_k o) * (↑n_M * n_eH o + n_tiny) ≤ n_r o
  nlinarith only [d, this, h.ok.1.2.1, h.ok.1.2.2.2, h.exact]
end Half

end
end Nu

end

section -- Nu.Merge

/-! Two halves make a compressed column. -/
namespace Nu
noncomputable section
open Finset Matrix Sp Numerics
open Co (Op)
open scoped Matrix.Norms.Frobenius Kronecker
attribute [local irreducible] n_val n_add n_sub n_mul n_flip n_mk n_near n_one n_prod.out l2 n_dots.out n_glue.out n_times.out n_gram.out n_sym.out n_norm.out n_keep.out n_sum.out n_psd.bad
variable {α β κ ι : Type} [Fintype α] [Fintype β] [Fintype κ] [Fintype ι] [DecidableEq α] [DecidableEq β] [DecidableEq κ] {N c t : ℕ} {e : ℝ}

structure Ok (c : ℕ) : Prop where
  f : Data
  lt : 0 < c ∧ c < 6
def Yt (c : ℕ) := tab (n_n c) (n_k c) (n_Y c)
def JJ (c : ℕ) (i : Fin (n_n c)) : ℝ := sg (n_neg (n_half c 0) (n_sel c 0 i)) * sg (n_neg (n_half c 1) (n_sel c 1 i))
def outer (N c s : ℕ) (z : ℕ → ℕ → Fin (n_n c) → ℝ) : ℝ := bx N N fun u d => far (if s = 0 then u else d) ^ 2 * nn fun i : Fin _ => om (n_half c s) (n_sel c s i) * z u d i
def qe (G : ℕ → ℕ → ℕ) (e : ℝ) (x : Fin N → ℝ) := qf (fun i j : Fin _ => n_val (G i j)) x + e * nn x
structure Pairs (N c : ℕ) (J : α → ℝ) (S S1 : Tile α α) (W : Matrix α (Fin (n_n c)) ℝ) (A : Tile α (Fin (n_n c))) (T : ℕ → ℕ → ℕ → ℕ → ℕ) (G : ℕ → ℕ → ℕ → ℕ) : Prop where
  o : Ok c
  le : n_U c ≤ N ∧ n_D c ≤ N
  sym : Symm S ∧ Symm S1
  iso : Iso W
  pure : Pure W J (JJ c)
  near : ‖st N N S * W - st N N A‖ ≤ n_e c - 2.2 * n_err c - n_tiny
  F : ‖st N N S‖ ≤ n_F c
  three : n_F c + n_e c ≤ 3
  ev : Ev4 T
  ev' : ∀ t, Ev2 (G t)
  tile : ‖st (n_U c) (n_D c) (Wᵀ * A · ·) - st _ _ (tab _ _ <| T · ·)‖ ≤ n_err c / 4
  mirror : c ≠ 3 ∧ c ≠ 5 → ∀ u d, (u < n_U c ∧ u < n_D c) ∧ d < n_U c ∧ d < n_D c → ∀ a b,
    ((Yt c)ᵀ * (Wᵀ * A u d * Yt c)) a b = sg (n_neg (c + 8) a) * (sg (n_neg (c + 8) b) * ((Yt c)ᵀ * (Wᵀ * A d u * Yt c)) a b)
  form : ∀ t, t < 2 ∨ t = 2 ∧ c = 5 → ∀ x, wsq N N (vw (n_own c t 0)) (vw (n_own c t 1)) A x ≤ qf (fun i j : Fin _ => n_val (G t i j)) x + n_eG c * nn x
  out : c ≠ 5 → ∀ x, outer N c 0 (Wᵀ *ᵥ A · · *ᵥ x) ≤ qe (G 2) (n_eG c) x ∧ outer N c 1 (Wᵀ *ᵥ A · · *ᵥ x) ≤ qe (G 3) (n_eG c) x
  rest : √((n_F c + n_e c) ^ 2 - ‖st N N A‖ ^ 2 + (om 9 c + n_eG c + 1e-6)) + n_e c + n_dl c ≤ n_f c
  dl : ‖st N N (S1 - S)‖ ≤ n_dl c ∧ n_dl c ≤ 1
  tail : ∀ x, nn (st N N (S1 - S) *ᵥ W *ᵥ x) ≤ 1.98 * n_th c 0 * qe (G 4) 1e-9 x

def wt (t U u : ℕ) : ℝ := if t = 0 then 1 else if u < U then om 7 u else 0
/-- What a run needs to know about a column. -/
structure Fine (N c : ℕ) (x : κ → ℕ) (J : α → ℝ) (S : Tile α α) (V : Matrix α κ ℝ) (K : Tile κ κ) (R : ℕ → κ → κ → ℝ) (f F : ℝ) where
  {E : Tile α κ} {e : ℝ}
  rep : Rep N (n_U c) (n_D c) S V V K E e
  pure : Pure V J (sg <| n_neg c <| x ·)
  form : ∀ t < 2, ∀ y, wsq N N (wt t (n_U c)) (wt t (n_D c)) E y ≤ qf (R t) y
  err : ∀ y, nn ((st N N S * V - st N N fun u d => V * K u d + E u d) *ᵥ y) ≤ 1e-8 * qf (R 3) y
  out : ∀ y, (bx N N fun u d => nn fun a => om c (x a) * (Vᵀ *ᵥ E u d *ᵥ y) a) ≤ qf (R 2) y
  op : Op (st N N S * off V) f
  norm : ‖st N N S * off V‖ ≤ F

def both (J : α → ℝ) (J' : β → ℝ) (p : α × β) : ℝ := J p.1 * J' p.2
def Jm (c m : ℕ) : ℝ := sg (n_mid c m)
lemma Jm_le (m) : |Jm c m| ≤ 1 := (sg_abs _).le
lemma Y_ev : Ev2 (n_Y c) := fun _ _ h => by simp [n_Y, h, val_zero]
lemma sel_par (c i) : (n_sel c 0 i + n_sel c 1 i + i) % 2 = 0 := by simp [n_sel, n_part]; /-> ⊢ (n_list c i % 256 + (n_list c i / 512 * 2 + (n_list c i + i) % 2) + i) % 2 = 0 -/ omega
lemma half_cases (P : ℕ → Prop) (a : P (n_half c 0)) (b : P (n_half c 1)) (s) : P (n_half c s) := by cases s; exact a; /-> ⊢ P (n_half c (n✝ + 1)) -/ simpa [n_half] using b
lemma k_le (f : Data) (s) : n_k (n_half c s) ≤ n_h c := by have := f.size; unfold n_h n_half; /-> this : n_kE % 2 = 0 ∧ o_Dlo % 2 = 0 ∧ d_chi % 2 = 0 ∧ g_D % 2 = 0 ∧ n_U 7 ≤ n_U 5 ∧ 2 * n_M ≤ o_Dlo ∧ n_U 5 ≤ o_Dlo ∧ n_k 6 ≤ o_Dlo ∧ n_k 6 ≤ n_k 5 ∧ n_k 6 ≤ g_D ∧ n_U 7 ≤ g_D ∧ 0 < n_U 7 ∧ o_Dlo ≤ 128 ∧ g_D ≤ 128 ∧ n_k 5 ≤ 256 ∧ n_kE ≤ 256  ⊢ n_k (if 3 + min s 1 ≤ c ∧ c < 5 then 5 else 6) ≤ n_k (if 3 + min 0 1 ≤ c ∧ c < 5 then 5 else 6) -/ split_ifs <;> omega
lemma own_lt (h : t < 4) (s) : n_own c t s < n_kept (n_half c s) ∧ n_own c t s < if c = 5 then 5 else 3 := by grind [n_own, n_kept, n_half]
lemma half_two (c) : n_two c = 1 ∨ n_two c = 0 ∧ n_half c 1 = n_half c 0 := by grind [n_half, n_two]
lemma eG_nonneg (c) : 0 ≤ n_eG c := by unfold n_eG n_dH n_eH n_x n_tiny; /-> ⊢ 0 ≤ 4e-8 + 7 * (↑(n_k (n_half c 0) * n_M) * |n_real (n_half c 0) 7| + 1e-9 + (↑(n_k (n_half c 1) * n_M) * |n_real (n_half c 1) 7| + 1e-9)) -/ positivity
lemma Data.slot {o} (f : Data) (l : c < 6 ∧ (o = c ∨ o = c + 6)) : (∀ u < n_U c, ∀ d < n_D c, n_slot o u d < n_U c * n_D c ∧ n_letter o (n_slot o u d) / 256 = u ∧
    n_letter o (n_slot o u d) % 256 = d ∧ min (n_slot c u d) (n_slot c d u) < n_need c) ∧ ∀ p < n_U c * n_D c, n_letter o p / 256 < n_U c ∧ n_letter o p % 256 < n_D c ∧
    n_slot o (n_letter o p / 256) (n_letter o p % 256) = p ∧ (n_letter o p / 256 + n_letter o p % 256 + p) % 2 = 0 := by
  have this (u d) (h : u < n_U c ∧ d < n_D c) : n_listed o u d (n_U c) (n_D c) = 0 ∧ min (n_slot c u d) (n_slot c d u) < n_need c := by
    have := f.le c; have := (f.get c u d).2.2.2.2.2.2.1; /-> this✝ : n_U c ≤ 128 ∧ n_D c ≤ 128 ∧ n_M ≤ 64;  this : n_U c ≤ u ∨ n_D c ≤ d ∨ n_listed c u d (n_U c) (n_D c) = 0 ∧ n_listed (c + 6) u d (n_U c) (n_D c) = 0 ∧ min (n_slot c u d) (n_slot c d u) < n_need c -/ rcases l.2 with e | e <;> rw [e] <;> omega
  simp only [n_listed, if_ok] at this
  refine ⟨fun u a d b => by have := this u d ⟨a, b⟩; simp only [this.1.1.1, this.2, and_self], fun p h => ?_⟩
  --> p : ℕ;  h : p < n_U c * n_D c
  simpa only [Nat.div_add_mod'] using (this (p / n_D c) (p % n_D c) ⟨(Fin.divNat ⟨p, h⟩).2, (Fin.modNat ⟨p, h⟩).2⟩).1.1.2

lemma blend_near {A neg n w g p q P z m} {x : ι → ℕ} (f : Data) (e : P = n_blend.out A neg n w c) (i j) (hx : Enum m x) (l : m % 2 = 0 ∧ (g < 3 ∧ w g = m) ∧ p < n g ∧ q < n g)
    (s : ∀ s < 2, n_sel c s i < n_k (n_half c s) ∧ n_sel c s j < n_k (n_half c s)) (ev : ∀ s p a b x, (p * (1 - g) + x + a + b) % 2 = 1 → n_val (A g (n_half c s) p a b x) = 0)
    (h : z = ∑ y, n_val (A g (n_half c 0) p (n_sel c 0 i) (n_sel c 0 j) (x y)) * (sg (neg g (x y)) * n_val (A g (n_half c 1) q (n_sel c 1 i) (n_sel c 1 j) (x y)))) :
    |z - n_val (P g p q i j)| ≤ w g / 2 ^ 48 := by
  obtain rfl := l.2.1.2; subst e h
  --> hx : Enum (w g) x;  l : w g % 2 = 0 ∧ (g < 3 ∧ w g = w g) ∧ p < n g ∧ q < n g
  --> ⊢ |∑ y, n_val (A g (n_half c 0) p (n_sel c 0 i) (n_sel c 0 j) (x y)) * (sg (neg g (x y)) * n_val (A g (n_half c 1) q (n_sel c 1 i) (n_sel c 1 j) (x y))) - n_val (n_blend.out A neg n w c g p q i j)| ≤ ↑(w g) / 2 ^ 48
  let r (s p) := n_ix (n_k (n_half c s)) (p * n_k (n_half c s) + n_xor (p * (1 - g)) (n_sel c s i)) (n_sel c s j)
  have e (t p) (a : t < 2) (b : p < n g) : r t p < n g * n_k (n_half c t) * n_k (n_half c t) ∧ ∀ x, n_blend.entry A c g t (n_k (n_half c t)) (r t p) x = A g (n_half c t) p (n_sel c t i) (n_sel c t j) x := by
    simp only [r, n_blend.entry, ix_lt, ix_hi, ix_lo, k_even f, s t a, pos_lt b (xor_lt (k_even f _) (s t a).1 _), pos_eq (xor_lt (k_even f _) (s t a).1 _), xor_xor]; /-> ⊢ True ∧ ∀ (x : ℕ), True -/ simp
  have a := e 0 p two_pos l.2.2.1; have b := e 1 q one_lt_two l.2.2.2
  --> a : r 0 p < n g * n_k (n_half c 0) * n_k (n_half c 0) ∧ ∀ (x : ℕ), n_blend.entry A c g 0 (n_k (n_half c 0)) (r 0 p) x = A g (n_half c 0) p (n_sel c 0 i) (n_sel c 0 j) x
  --> b : r 1 q < n g * n_k (n_half c 1) * n_k (n_half c 1) ∧ ∀ (x : ℕ), n_blend.entry A c g 1 (n_k (n_half c 1)) (r 1 q) x = A g (n_half c 1) q (n_sel c 1 i) (n_sel c 1 j) x
  have v (s r z) (h : (r + z) % 2 = 1) : n_val (n_blend.entry A c g s (n_k (n_half c s)) r z) = 0 := ev _ _ _ _ _ (by
    --> e : ∀ (t p : ℕ), t < 2 → p < n g → r✝ t p < … ∧ ∀ (x : ℕ), n_blend.entry A c g t (n_k (n_half c t)) (r✝ t p) x = …
    --> a : r✝ 0 p < … ∧ ∀ (x : ℕ), n_blend.entry A c g 0 (n_k (n_half c 0)) (r✝ 0 p) x = …
    --> b : r✝ 1 q < … ∧ ∀ (x : ℕ), n_blend.entry A c g 1 (n_k (n_half c 1)) (r✝ 1 q) x = …;  s r z : ℕ
    --> h : (r + z) % 2 = 1
    --> ⊢ (r / n_k (n_half c s) / n_k (n_half c s) * (1 - g) + z + n_xor (r / n_k (n_half c s) / n_k (n_half c s) * (1 - g)) (r / n_k (n_half c s) % n_k (n_half c s)) + n_lo (n_k (n_half c s)) r) % 2 = 1
    have e := k_even f (n_half c s); clear * - e h; have := lo_par e r; have := mod_par e (r / n_k (n_half c s)); unfold n_xor; /-> e : n_k (n_half c s) % 2 = 0;  this✝ : (r / n_k (n_half c s) + n_lo (n_k (n_half c s)) r) % 2 = r % 2;  this : r / n_k (n_half c s) % n_k (n_half c s) % 2 = r / n_k (n_half c s) % 2  ⊢ (… + (r / n_k (n_half c s) % n_k (n_half c s) / 2 * 2 + (r / n_k (n_half c s) % n_k (n_half c s) % 2 + … * (1 - g) % 2) % 2) + n_lo (n_k (n_half c s)) r) % 2 = 1 -/ omega)
  have : |_ - n_val (n_blend.out A neg n w c g p q i j)| ≤ _ := plain_near (i := r 0 p) (j := _ + r 1 q) hx (fun _ _ _ _ h => ?_) ⟨l.1, l.2.1.1, ?_⟩
  all_goals clear_value r; clear e s
  · convert this using 5 <;> simp only [n_h, a, if_true]; rw [← b.2]; replace b := b.1; rcases half_two c with e | e; simp [e]; rw [e.2] at b; /-> x✝ : ι;  a✝ : x✝ ∈ univ;  b : r 1 q < n g * n_k (n_half c 0) * n_k (n_half c 0);  e : n_two c = 0 ∧ n_half c 1 = n_half c 0  ⊢ (long) -/ simp [e, b, n_blend.entry]
  --> x✝² : x✝³ < n_two c * (n g * n_h c * n_h c) + n g * n_k (n_half c 1) * n_k (n_half c 1)
  --> x✝ : x✝¹ < w g;  h : (x✝³ + x✝¹) % 2 = 1
  --> ⊢ n_val (if x✝³ < n g * n_h c * n_h c then n_blend.entry A c g 0 (n_h c) x✝³ x✝¹ else n_blend.entry A c g 1 (n_k (n_half c 1)) (x✝³ - n g * n_h c * n_h c) x✝¹) = 0
  · have := pos_par (k := n_h c) (k_even f _) (n g * n_h c); /-> this : n g * n_h c * n_h c % 2 = 0 -/ split <;> apply v <;> omega
  --> ⊢ r 0 p < n_two c * (n g * n_h c * n_h c) + n g * n_k (n_half c 1) * n_k (n_half c 1) ∧ n_two c * (n g * n_h c * n_h c) + r 1 q < n_two c * (n g * n_h c * n_h c) + n g * n_k (n_half c 1) * n_k (n_half c 1)
  · replace a := a.1; replace b := b.1; /-> a : r 0 p < n g * n_k (n_half c 0) * n_k (n_half c 0);  b : r 1 q < n g * n_k (n_half c 1) * n_k (n_half c 1) -/ rcases half_two c with e | e <;> simp only [n_h, e] at * <;> omega

namespace Ok
variable (o : Ok c)
include o
def get (i : Fin (n_n c)) := ((o.f.get c i 0 ⟨o.lt.2, by omega⟩).2.1.resolve_left i.2.not_ge).resolve_left (by simp)
def get2 (i : Fin (n_n c)) (a : Fin (n_k c)) := ((o.f.get c i a ⟨o.lt.2, by omega, a.2.trans_le (o.f.lists c o.lt.2).1⟩).2.2.1.resolve_left i.2.not_ge).resolve_left a.2.not_ge
lemma sel_lt (i : Fin (n_n c)) (s) (h : s < 2) : n_sel c s i < n_k (n_half c s) := by interval_cases s <;> simp only [o.get i]
lemma le : n_U c ≤ n_U (n_half c 0) ∧ n_D c ≤ n_U (n_half c 1) := by
  have := o.f.size; obtain ⟨_, _⟩ := o.lt; /-> this : n_kE % 2 = 0 ∧ o_Dlo % 2 = 0 ∧ d_chi % 2 = 0 ∧ g_D % 2 = 0 ∧ n_U 7 ≤ n_U 5 ∧ 2 * n_M ≤ o_Dlo ∧ n_U 5 ≤ o_Dlo ∧ n_k 6 ≤ o_Dlo ∧ n_k 6 ≤ n_k 5 ∧ n_k 6 ≤ g_D ∧ n_U 7 ≤ g_D ∧ 0 < n_U 7 ∧ o_Dlo ≤ 128 ∧ g_D ≤ 128 ∧ n_k 5 ≤ 256 ∧ n_kE ≤ 256;  left✝ : 0 < c;  right✝ : c < 6 -/ interval_cases c <;> simp [n_U, n_D, n_half] at this ⊢ <;> omega
def sl (i : Fin (n_n c)) : Fin (n_k (n_half c 0)) × Fin (n_k (n_half c 1)) := (⟨_, (o.get i).1⟩, ⟨_, (o.get i).2.1⟩)
lemma sl_inj : o.sl.Injective := fun i j e => Fin.ext (by simpa only [sl, (o.get _).2.2.1] using congr(n_find c $(e).1 $(e).2))
lemma exists_Y : ∃ Y, Iso Y ∧ ‖Yt c - Y‖ ≤ 1e-11 ∧ Pure Y (JJ c) (sg <| n_neg c ·.1) := by
  have l := o.lt; have k := (o.f.lists c l.2).1
  --> l : 0 < c ∧ c < 6;  k : n_k c ≤ 400
  have : ‖(Yt c)ᵀ * Yt c - 1‖ ≤ 1e-11 := nr_mat.2 <| (Nr.entry (n := 400) (e := 2.5e-14) (fun (a, b) => by
    --> x✝ : Fin (n_k c) × Fin (n_k c);  a b : Fin (n_k c)
    --> ⊢ |((Yt c)ᵀ * Yt c) (a, b).1 (a, b).2 - 1 (a, b).1 (a, b).2| ≤ 25e-15
    wlog h : b.1 ≤ a generalizing a b with H; /-> H : ∀ (a b : Fin (n_k c)), ↑b ≤ ↑a → |((Yt c)ᵀ * Yt c) (a, b).1 (a, b).2 - 1 (a, b).1 (a, b).2| ≤ 25e-15;  h : ¬↑b ≤ ↑a -/ simpa [mul_apply, one_apply, mul_comm, eq_comm] using H b a (by omega)
    --> h : ↑b ≤ ↑a
    have := (o.f.get c a b).2.2.2.1; simp only [l.1.ne', a.2.not_ge, h.not_gt, false_or, n_YY, sum_range, n_id, Fin.val_inj] at this
    --> this : |(∑ i, if n_Y c ↑i ↑a = 0 ∨ n_Y c ↑i ↑b = 0 then 0 else n_val (n_Y c ↑i ↑a) * n_val (n_Y c ↑i ↑b)) - if a = b then 1 else 0| ≤ 25e-15
    rw [mul_apply, one_apply]; convert this using 4
    --> x✝ : Fin (n_n c);  a✝ : x✝ ∈ univ
    --> ⊢ (Yt c)ᵀ (a, b).1 x✝ * Yt c x✝ (a, b).2 = if n_Y c ↑x✝ ↑a = 0 ∨ n_Y c ↑x✝ ↑b = 0 then 0 else n_val (n_Y c ↑x✝ ↑a) * n_val (n_Y c ↑x✝ ↑b)
    split_ifs with h; swap; rfl; rcases h with h | h <;> simp [Yt, tab, h, val_zero]) (by simp only [Fintype.card_prod, Fintype.card_fin]; gcongr)).mono (by norm_num)
  obtain ⟨Y, i, n, p⟩ := exists_iso _ (this.trans_lt (by norm_num))
  --> Y : Matrix (Fin (n_n c)) (Fin (n_k c)) ℝ;  i : Yᵀ * Y = 1;  n : ‖Yt c - Y‖ ≤ ‖(Yt c)ᵀ * Yt c - 1‖
  --> p : ∀ (J : Matrix (Fin (n_n c)) (Fin (n_n c)) ℝ) (j : Matrix (Fin (n_k c)) (Fin (n_k c)) ℝ), Jᵀ = J → jᵀ = j → J * Yt c = Yt c * j → J * Y = Y * j
  exact ⟨Y, i, n.trans this, pure_iff.2 (p _ _ (by simp) (by simp) (Pure.eq fun i a h => sg_both.symm.trans (congrArg sg ((o.get2 i a).1.resolve_left fun e => h (by simp [Yt, tab, e, val_zero])))))⟩
lemma mirror (h : c ≠ 3 ∧ c ≠ 5) {X X' : Matrix _ _ ℝ} (F : ℕ → ℕ → ℕ → ℕ → ℝ) (e : ∀ i j : Fin (n_n c), X i j = F (n_sel c 0 i) (n_sel c 0 j) (n_sel c 1 i) (n_sel c 1 j) ∧
    X' i j = F (n_sel c 1 i) (n_sel c 1 j) (n_sel c 0 i) (n_sel c 0 j)) (a b) : ((Yt c)ᵀ * (X * Yt c)) a b = sg (n_neg (c + 8) a) * (sg (n_neg (c + 8) b) * ((Yt c)ᵀ * (X' * Yt c)) a b) := by
  have s (i) := ((o.get i).2.2.2.resolve_left h.1).resolve_left h.2
  --> s : ∀ (i : Fin (n_n c)), n_swap c ↑i < n_n c ∧ n_sel c 0 (n_swap c ↑i) = n_sel c 1 ↑i ∧ n_sel c 1 (n_swap c ↑i) = n_sel c 0 ↑i
  have y (i a) := congrArg n_val (((o.get2 i a).2.resolve_left h.1).resolve_left h.2); vals [sub_eq_zero] at y
  --> y : ∀ (i : Fin (n_n c)) (a : Fin (n_k c)), n_val (n_Y c (n_swap c ↑i) ↑a) = sg (n_neg (c + 8) ↑a) * n_val (n_Y c ↑i ↑a)
  have : Function.Injective fun i => Fin.mk _ (s i).1 := fun i j e => o.sl_inj (by simpa [sl, s, and_comm] using congrArg o.sl e)
  --> this : Function.Injective fun i => ⟨n_swap c ↑i, ⋯⟩
  simp only [mul_apply, e]; rw [← this.bijective_of_finite.sum_comp]; conv_lhs => enter [2, _]; rw [← this.bijective_of_finite.sum_comp]
  --> ⊢ ∑ x, (Yt c)ᵀ a ⟨n_swap c ↑x, ⋯⟩ * ∑ i, F (n_sel c 0 ↑⟨n_swap c ↑x, ⋯⟩) (n_sel c 0 ↑⟨n_swap c ↑i, ⋯⟩) (n_sel c 1 ↑⟨n_swap c ↑x, ⋯⟩) (n_sel c 1 ↑⟨n_swap c ↑i, ⋯⟩) * Yt c ⟨n_swap c ↑i, ⋯⟩ b = sg (n_neg (c + 8) ↑a) * (sg (n_neg (c + 8) ↑b) * ∑ x, (Yt c)ᵀ a x * ∑ x_1, F (n_sel c 1 ↑x) (n_sel c 1 ↑x_1) (n_sel c 0 ↑x) (n_sel c 0 ↑x_1) * Yt c x_1 b)
  sum_ac [Yt, tab, s, y]
def Y := o.exists_Y.choose
lemma spec : Iso o.Y ∧ ‖Yt c - o.Y‖ ≤ 1e-11 ∧ Pure o.Y (JJ c) (sg <| n_neg c ·.1) := o.exists_Y.choose_spec
lemma op : Op (Yt c) 1.001 := by simpa using (o.spec.1.op.add (op_norm o.spec.2.1)).mono (by norm_num)
def W (V : Matrix α (Fin (n_k (n_half c 0))) ℝ) (V' : Matrix β (Fin (n_k (n_half c 1))) ℝ) := V ⊗ₖ V' * sel o.sl

lemma conj_ev {M X P} : Ev3 (n_conj.out M X c P) := fun _ _ _ _ => keep_ev _ _ (by rw [Nat.add_mod, ix_par (k_even o.f c)]; /-> ⊢ ((x✝³ + x✝¹) % 2 + x✝² % 2) % 2 = 1 -/ omega)
lemma conj_eq {M X P} (ok : n_conj.bad c P = 0 ∧ Ev3 X) : (∀ p a, ∀ b : Fin (n_k c), n_val (n_conj.B M X c P p a b) = n_val (n_conj.out M X c P p a b)) ∧
    Ev3 fun p a i => if p < P then n_conj.A M c P p a i else n_conj.side X (n_ix (n_k c) (p - P) a) i := by
  simp only [n_conj.bad, Nat.add_eq_zero_iff] at ok; obtain ⟨⟨⟨a, b⟩, _⟩, ev⟩ := ok; have e := k_even o.f c
  --> ev : Ev3 X;  right✝ : P % 2 = 0;  a : n_conj.b1 c P = 0;  b : n_conj.b2 c P = 0;  e : n_k c % 2 = 0
  refine ⟨fun _ _ z => ((val_keep ?_).trans ?_).symm, fun p i _ _ => ?_⟩ <;> simp only [ix_hi e (Fin.isLt _), ix_lo e (Fin.isLt _)]
  --> z : Fin (n_k c)  ⊢ (n_ix (n_k c) x✝¹ ↑z + x✝) % 2 = 1 → n_val (n_conj.B M X c P x✝¹ x✝ ↑z) = 0
  · rw [Nat.add_mod, ix_par e]; /-> ⊢ ((x✝¹ + ↑z) % 2 + x✝ % 2) % 2 = 1 → n_val (n_conj.B M X c P x✝¹ x✝ ↑z) = 0 -/ exact fun _ => times_ev b _ _ _ (by omega)
  --> p i : ℕ;  x✝ : (p + i + x✝¹) % 2 = 1
  --> ⊢ n_val (if p < P then n_conj.A M c P p i x✝¹ else n_conj.side X (n_ix (n_k c) (p - P) i) x✝¹) = 0
  · split; /-> h✝ : p < P  ⊢ n_val (n_conj.A M c P p i x✝¹) = 0 -/ exacts [times_ev a _ _ _ ‹_›, ev _ _ _ (by rw [Nat.add_mod, lo_par o.f.size.1, ix_par e]; /-> h✝ : ¬p < P  ⊢ ((p - P + i) % 2 + x✝¹ % 2) % 2 = 1 -/ omega)]
lemma conj {M Z P} (ok : n_conj.bad c P = 0 ∧ Ev3 Z) (ev : Ev3 M) (p : ι → ℕ) (X : ι → Matrix _ _ ℝ) (hp : Fintype.card ι ≤ P ∧ ∀ z, p z < P)
    (h : Nr (fun z : (ι × Fin (n_n c)) × Fin (n_n c) => X z.1.1 z.1.2 z.2) (fun z => n_val (M (p z.1.1) z.1.2 z.2)) e) :
    Nr (fun z : (ι × _) × _ => ((Yt c)ᵀ * (X z.1.1 * Yt c)) z.1.2 z.2) (fun z => n_val (n_conj.out M Z c P (p z.1.1) z.1.2.1 z.2.1)) (1.001 * (1.001 * e + n_err c) + n_err c / 4) :=
  have ⟨a, b⟩ := Nat.add_eq_zero_iff.1 (Nat.add_eq_zero_iff.1 ok.1).1; have e := o.conj_eq (M := M) ok
  (times_step (p := p) b e.2 Y_ev ⟨le_add_right hp.1, fun z => Nat.lt_add_right _ (hp.2 z)⟩ o.op ((times_step a ev Y_ev hp o.op h).eq (fun _ => rfl)
    fun _ => congrArg _ (if_pos (hp.2 _)).symm)).eq (fun _ => by sum_ac [Yt, tab]) fun _ => e.1 ..
end Ok

section pairs
variable {J : α → ℝ} {J' : β → ℝ} {S S' V V'} {K : ℕ → ℕ → ℕ → ℕ → ℕ → ℕ} {H : ℕ → ℕ → ℕ → ℕ → ℕ → ℕ → ℕ} {R : ℕ → ℕ → ℕ → ℕ → ℝ} {T : ℕ → ℕ → ℕ → ℕ → ℕ} (o : Ok c)
  (a : Half N (n_half c 0) J S V (K (n_half c 0)) (H (n_half c 0)) (R (n_half c 0)) (T (n_half c 0))) (b : Half N (n_half c 1) J' S' V' (K (n_half c 1)) (H (n_half c 1)) (R (n_half c 1)) (T (n_half c 1)))

include o in
lemma pairs_ev {g p q i j} (h : (p * (1 - g) + q * (1 - g) + i + j) % 2 = 1) : n_val (n_pairs.P K H T c g p q i j) = 0 := by
  have e (k a b) : (a * n_k k + b) % 2 = b % 2 := by have := pos_par (k_even o.f k) a; /-> this : a * n_k k % 2 = 0 -/ omega
  have r (k p s a b) : n_ix (n_k k) (p * n_k k + n_xor s a) b % 2 = (s + a + b) % 2 := by rw [ix_par (k_even o.f _), add_assoc, e, n_xor]; /-> ⊢ (a / 2 * 2 + (a % 2 + s % 2) % 2 + b) % 2 = (s + a + b) % 2 -/ omega
  have s (i) : (n_part 0 i (n_list c i) + n_part 1 i (n_list c i) + i) % 2 = 0 := sel_par c i
  simp only [n_pairs.P, n_blend.out, n_blend.dot]; apply plain_ev; rw [n_h, ← mul_assoc, Nat.add_mod, e, r, r]; have := s i; have := s j; /-> this✝ : (n_part 0 i (n_list c i) + n_part 1 i (n_list c i) + i) % 2 = 0;  this : (n_part 0 j (n_list c j) + n_part 1 j (n_list c j) + j) % 2 = 0  ⊢ ((p * (1 - g) + n_part 0 i (n_list c i) + n_part 0 j (n_list c j)) % 2 + (q * (1 - g) + n_part 1 i (n_list c i) + n_part 1 j (n_list c j)) % 2) % 2 = 1 -/ omega
lemma pairs_gram (ht : t < 4) : Nr (fun z : _ × _ => GG (Jm c) (a.G (n_own c t 0)) (b.G (n_own c t 1)) (o.sl z.1) (o.sl z.2))
    (fun z => n_val (n_pairs.gram K H T c t z.1.1 z.2.1)) (n_eG c) := by
  let p {k} (z : (Fin k × Fin k) × Fin n_M × Fin n_M) := ((z.1.1, z.2.1), z.1.2, z.2.2)
  have i {k} : (@p k).Injective := by unfold p; /-> ⊢ Function.Injective fun z => ((z.1.1, z.2.1), z.1.2, z.2.2) -/ inj
  have u := a.near o.f (own_lt ht 0).1; have v := b.near o.f (own_lt ht 1).1
  --> u : Nr (un (a.G (n_own c t 0))) (fun z => n_val (H (n_half c 0) (n_own c t 0) ↑z.1.2 ↑z.2.2 ↑z.1.1 ↑z.2.1)) (n_dH (n_half c 0))
  --> v : Nr (un (b.G (n_own c t 1))) (fun z => n_val (H (n_half c 1) (n_own c t 1) ↑z.1.2 ↑z.2.2 ↑z.1.1 ↑z.2.1)) (n_dH (n_half c 1))
  have := ((u.comp p i).con (v.comp p i) (l2_comp (l2_gr (a.norm o.f _)) p i)
    (l2_comp (l2_gr (b.norm o.f _)) p i) (w := fun m => Jm c m.1 * Jm c m.2) (by simp [Jm, sg_abs])).comp fun z : (_ × _) × _ × _ => ((z.1.1, z.2.1), z.1.2, z.2.2)
  refine (sym_near (y := Fin.val) (A := fun t i j => n_pairs.P K H T c 1 (n_own c t 0) (n_own c t 1) i j) (t := t) (C := un (tb Fin.val (n_pairs.P K H T c 1 (n_own c t 0) (n_own c t 1))))
    ((this.comp _ (o.sl_inj.prodMap o.sl_inj)).trans (.entry (n := 1600) (e := (64 * 64 : ℕ) / 2 ^ 48) (fun z => ?_)
    (by grw [Fintype.card_prod, Fintype.card_fin, (o.f.lists c o.lt.2).2.1]))) (fun _ _ => ?_) (fun _ _ _ => pairs_ev o (by omega)) fun _ _ _ => rfl).mono ?_
  --> z : Fin (n_n c) × Fin (n_n c)  ⊢ (long)
  · grw [← (o.f.le c).2.2]; refine blend_near (g := 1) o.f (n_pairs.P.eq_1 K H T c) z.1 z.2 (.ix M_even (.fin (n := n_M)) .fin) ⟨pos_par M_even _, by simp [o.lt.1.ne', own_lt ht]⟩
      (fun s h => ⟨o.sel_lt _ s h, o.sel_lt _ s h⟩) (fun _ _ _ _ x _ => half_cases (fun o => ∀ t, Ev4 (H o t)) (a.H_ev o.f) (b.H_ev o.f) _ _ _ _ _ _ (by have := lo_par M_even x; omega)) ?_
    simp [ix_lo, ix_hi, M_even, sg_both, con, p, Ok.sl, Jm]
  --> x✝¹ x✝ : Fin (n_n c)  ⊢ (long)
  · sum_ac [con, p, un, Half.G, gr, Prod.map]
  --> ⊢ 1.42 * (n_dH (n_half c 0) * (2.201 * 2.201 + n_dH (n_half c 1)) + 2.201 * 2.201 * n_dH (n_half c 1) + ↑1600 * (↑(64 * 64) / 2 ^ 48)) ≤ n_eG c
  · rw [n_eG]; /-> ⊢ … ≤ 4e-8 + 7 * (n_dH (n_half c 0) + n_dH (n_half c 1)) -/ nlinarith only [u.pos, v.pos, b.ok.1.2.2.1]
lemma pairs_lift (x) : qf (fun i j : Fin _ => n_val (n_pairs.form K H R T c t i j)) x =
    qf (fun i j : Fin _ => n_val (if t < 4 then n_pairs.gram K H T c t i j else if t = 4 then n_pairs.P K H T c 2 0 0 i j else 0)) x +
    (∑ b, qf (tb Fin.val (n_pairs.lift R T c t 0)) ((sel o.sl *ᵥ x) ⟨·, b⟩) + ∑ a, qf (tb Fin.val (n_pairs.lift R T c t 1)) ((sel o.sl *ᵥ x) ⟨a, ·⟩)) := by
  have e {k n} (q r) (X : Fin k × Fin n → ℝ) : ∑ b, qf q (X ⟨·, b⟩) + ∑ a, qf r (X ⟨a, ·⟩) =
      qf (fun i j => if i.2.1 = j.2 then q i.1 j.1 else 0) X + qf (fun i j => if i.1.1 = j.1 then r i.2 j.2 else 0) X := by
    simp [qf, Fintype.sum_prod_type, Fin.val_inj]; /-> ⊢ ∑ b, ∑ x, ∑ x_1, q x x_1 * (X (x, b) * X (x_1, b)) = ∑ x, ∑ x_1, ∑ x_2, q x x_2 * (X (x, x_1) * X (x_2, x_1)) -/ exact sum_comm
  rw [e, qf_sel, qf_sel]; simp only [Ok.sl]; vals [n_pairs.form, tb]; rfl
lemma pairs_form (ok : n_pairs.b1 R c = 0) (ht : t < 4) {A B} (p : a.Dom (ι := ι) (n_own c t 0) A) (q : b.Dom (ι := κ) (n_own c t 1) B) (x) :
    qf (GG (Jm c) (gr A) (gr B)) (sel o.sl *ᵥ x) ≤ qe (n_pairs.form K H R T c t) (n_eG c) x := by
  have w (s) (h : s < 2) := words_le (t := t * 2 + s) (m := n_k (n_half c s)) ok (by omega) .fin (k_le o.f s)
  simp +contextual only [pos_eq, qf_mul] at w
  --> w : ∀ s < 2, ∀ (z : Fin (n_k (n_half c s)) → ℝ), n_mu (n_half c (1 - s)) (n_own c t (1 - s)) * qf (fun i j => R (n_half c s) (n_own c t s) ↑i ↑j) z ≤ qf (fun a b => n_val (n_words.out (fun p a b => n_mu (n_half c (1 - p % 2)) (n_own c (p / 2) (1 - p % 2)) * R (n_half c (p % 2)) (n_own c (p / 2) (p % 2)) a b) 8 (n_h c) (t * 2 + s) ↑a ↑b)) z
  have m (o t) : 0 ≤ n_mu o t := abs_nonneg _
  have l (s) := (own_lt (c := c) ht s).1
  --> l : ∀ (s : ℕ), n_own c t s < n_kept (n_half c s)
  grw [GG_mono q, GG_add', Half.G, GG_mono' p, GG_add, qf_sel, defect Jm_le (m _ _) (b.mu o.f (l 1) fun _ => by simp [Half.G, qf_add, qf_gr, nn_nonneg])
    fun x => (mul_le_mul_of_nonneg_left (a.form o.f _ (l 0) x) (m _ _)).trans (w 0 two_pos x), GG_swap,
    defect Jm_le (m _ _) (a.mu o.f (l 0) p) fun x => (mul_le_mul_of_nonneg_left (b.form o.f _ (l 1) x) (m _ _)).trans (w 1 one_lt_two x), ← Half.G, (pairs_gram o a b ht).qf, qe, pairs_lift o]
  unfold tb; simp only [n_pairs.lift, n_pairs.W, ht, if_true]; linarith only
lemma pairs_tail (x) : CS (st N N (mg N (Jm c) S S' - mg N (gap n_M (Jm c)) a.S0 b.S0) *ᵥ o.W V V' *ᵥ x) (n_kappa (n_half c 0) (n_half c 1)) (qe (n_pairs.form K H R T c 4) 1e-9 x) := by
  have s {α} [Fintype α] [DecidableEq α] {o J S V K H R T} (h : Half (α := α) N o J S V K H R T) (m l x) : CS (st N 1 (shift (n_M + m) (S · · * V)) *ᵥ x) _ _ :=
    ⟨(th_pos ..).2, (congrArg nn (mulVec_mulVec ..)).ge.trans (h.succ m l x)⟩
  --> s : ∀ {α : Type} [inst : Fintype α] [DecidableEq α] {o : ℕ} {J : α → ℝ} {S : Tile α α} {V : Matrix α (Fin (n_k o)) ℝ} {K : ℕ → ℕ → ℕ → ℕ → ℕ} {H : ℕ → ℕ → ℕ → ℕ → ℕ → ℕ} {R : ℕ → ℕ → ℕ → ℝ} {T : ℕ → ℕ → ℕ → ℕ} (h : Half N o J S V K H R T), ∀ m < n_M, ∀ (x : Fin (n_k o) → ℝ), CS (st N 1 (shift (n_M + m) fun x1 x2 => S x1 x2 * V) *ᵥ x) (n_th o (m + 1)) (qf (tb Fin.val (T (m + 1))) x)
  have p (o w) := mul_pos (th_pos o 0).2 (pow_pos (FF_pos w) 2); have u := a.zero; have v := b.zero; simp only [mulVec_mulVec, st_mul] at u v
  --> p : ∀ (o w : ℕ), 0 < n_th o 0 * n_FF w ^ 2
  --> u : ∀ (x : Fin (n_k (n_half c 0)) → ℝ), nn ((st N N fun x1 x2 => (S - a.S0) x1 x2 * V) *ᵥ x) ≤ n_th (n_half c 0) 0 * qf (tb Fin.val (T (n_half c 0) 0)) x
  --> v : ∀ (x : Fin (n_k (n_half c 1)) → ℝ), nn ((st N N fun x1 x2 => (S' - b.S0) x1 x2 * V') *ᵥ x) ≤ n_th (n_half c 1) 0 * qf (tb Fin.val (T (n_half c 1) 0)) x
  rw [Ok.W, ← mulVec_mulVec, mulVec_mulVec, mg_gap a.sym.2.1]; simp only [Matrix.add_mul, st_mul, mg_mul, add_mulVec]
  replace u := mg_vec (X := sel o.sl *ᵥ x) (B := (S' · · * V')) (gap_le (M := n_M) (@Jm_le c)) u ((mul_op b.iso.op (st N N S')).trans ((one_mul _).trans_le b.FF.2))
  --> u : nn (st N N (mg N (gap n_M (Jm c)) (fun x1 x2 => (S - a.S0) x1 x2 * V) fun x1 x2 => S' x1 x2 * V') *ᵥ sel o.sl *ᵥ x) ≤ n_th (n_half c 0) 0 * n_FF (n_half c 1) ^ 2 * ∑ b, qf (tb Fin.val (T (n_half c 0) 0)) fun x_1 => (sel o.sl *ᵥ x) (x_1, b)
  --> ⊢ (long)
  replace v := (mg_swap (X := sel o.sl *ᵥ x)).trans_le (mg_vec (B := (a.S0 · · * V)) (gap_le (M := n_M) (@Jm_le c)) v ((mul_op a.iso.op (st N N a.S0)).trans ((one_mul _).trans_le a.FF.1)))
  --> v : nn (st N N (mg N (gap n_M (Jm c)) (fun x1 x2 => a.S0 x1 x2 * V) fun x1 x2 => (S' - b.S0) x1 x2 * V') *ᵥ sel o.sl *ᵥ x) ≤ n_th (n_half c 1) 0 * n_FF (n_half c 0) ^ 2 * ∑ b, qf (tb Fin.val (T (n_half c 1) 0)) fun x_1 => (sel o.sl *ᵥ x) ((x_1, b).2, (x_1, b).1)
  --> ⊢ (long)
  have := CS.mg (X := sel o.sl *ᵥ x) (.add ⟨p .., u⟩ ⟨p .., v⟩) (@Jm_le c <| n_M + ·) (s a) (s b) fun m i j => (a.sym.2.2 _).2 i j
  refine this.mono le_rfl ?_
  --> ⊢ ∑ m ∈ range n_M, qf (fun i j => tb Fin.val (T (n_half c 0) (m + 1)) i.1 j.1 * tb Fin.val (T (n_half c 1) (m + 1)) i.2 j.2) (sel o.sl *ᵥ x) + ((∑ b, qf (tb Fin.val (T (n_half c 0) 0)) fun x_1 => (sel o.sl *ᵥ x) (x_1, b)) + ∑ b, qf (tb Fin.val (T (n_half c 1) 0)) fun x_1 => (sel o.sl *ᵥ x) ((x_1, b).2, (x_1, b).1)) ≤ qe (n_pairs.form K H R T c 4) 1e-9 x
  rw [qe, pairs_lift o, add_right_comm, ← qf_sum, qf_sel]
  refine add_le_add (((Nr.entry (f := un fun i j => ∑ m ∈ range n_M, tb Fin.val (T (n_half c 0) (m + 1)) (o.sl i).1 (o.sl j).1 * tb Fin.val (T (n_half c 1) (m + 1)) (o.sl i).2 (o.sl j).2)
    (g := un (tb Fin.val (n_pairs.P K H T c 2 0 0))) (n := 1600) (e := (2 * 64 : ℕ) / 2 ^ 48) (fun z => ?_)
    (by grw [Fintype.card_prod, Fintype.card_fin, (o.f.lists c o.lt.2).2.1])).mono (by norm_num)).qf x) le_rfl
  --> z : Fin (n_n c) × Fin (n_n c)
  --> ⊢ |un (fun i j => ∑ m ∈ range n_M, tb Fin.val (T (n_half c 0) (m + 1)) (o.sl i).1 (o.sl j).1 * tb Fin.val (T (n_half c 1) (m + 1)) (o.sl i).2 (o.sl j).2) z - un (tb Fin.val (n_pairs.P K H T c 2 0 0)) z| ≤ ↑(2 * 64) / 2 ^ 48
  grw [← (o.f.le c).2.2]; refine blend_near (g := 2) (m := 2 * n_M) (x := fun z : Fin n_M × Fin 2 => 2 * z.1 + z.2) o.f (n_pairs.P.eq_1 K H T c) z.1 z.2
    (fun _ => ((Kn.sum_pairs ..).trans (by simp [sum_range, Fintype.sum_prod_type])).symm) (by simp [o.lt.1.ne']) (fun s h => ⟨o.sel_lt _ s h, o.sel_lt _ s h⟩) (fun _ _ _ _ _ _ => ?_) ?_; swap
  · simp [un, tb, Fintype.sum_prod_type, val_zero, sg_zero, sum_range, Ok.sl]
  --> x✝ : (x✝⁴ * (1 - 2) + x✝¹ + x✝³ + x✝²) % 2 = 1
  --> ⊢ n_val (if 2 = 0 then K (n_half c x✝⁵) x✝⁴ x✝¹ x✝³ x✝² else if 2 = 1 then H (n_half c x✝⁵) x✝⁴ (x✝¹ / n_M) (n_lo n_M x✝¹) x✝³ x✝² else if x✝¹ % 2 = 0 then T (n_half c x✝⁵) (x✝¹ / 2 + 1) x✝³ x✝² else 0) = 0
  · simp [val_if, val_zero]; /-> ⊢ x✝¹ % 2 = 0 → n_val (T (n_half c x✝⁵) (x✝¹ / 2 + 1) x✝³ x✝²) = 0 -/ exact fun _ => half_cases (fun o => ∀ t, Ev2 (T o t)) (a.sym.2.2 · |>.1) (b.sym.2.2 · |>.1) _ _ _ _ (by omega)

theorem pairs (ok : n_pairs.bad K H R T c = 0) (tr : n_traces.bad (H (n_half c 0)) (H (n_half c 1)) c = 0) : Pairs N c (both J J') (mg N (gap n_M (Jm c)) a.S0 b.S0)
    (mg N (Jm c) S S') (o.W V V') (mg n_M (Jm c) a.A b.A · · * sel o.sl) (n_pairs.tile K H T c) (n_pairs.form K H R T c) := by
  simp only [n_pairs.bad, n_fits, n_traces.bad, n_traces.dot, sum_divmod, no_eq, if_ok, o.lt.1.ne', false_or, Nat.add_eq_zero_iff] at ok tr
  obtain ⟨b3, ⟨he, three, hf, hd, d1, hk, hp⟩, -⟩ := ok; simp only [n_traces.term, n_traces.trace, if_true, if_false, Nat.reduceEqDiff] at tr; obtain ⟨⟨r0, r1, hF⟩, -⟩ := tr
  --> b3 : n_pairs.b1 R c = 0
  --> he : n_e (n_half c 0) * (n_F (n_half c 1) + n_e (n_half c 1)) + n_F (n_half c 0) * n_e (n_half c 1) + n_tl (n_half c 0) (2 * n_M) * n_tl (n_half c 1) (2 * n_M) + 2.2 * n_err c + n_tiny ≤ n_e c
  --> three : n_F c + n_e c ≤ 3
  --> hf : √((n_F c + n_e c) ^ 2 - (∑ i ∈ range (n_n c), n_val (n_pairs.gram K H T c 0 i i) - ↑(n_n c) * n_eG c) + (n_val (n_om 9 c) + n_eG c + 1e-6)) + n_e c + n_dl c ≤ n_f c
  --> hd : n_dl (n_half c 0) * n_FF (n_half c 1) + n_F (n_half c 0) * n_dl (n_half c 1) + n_tl (n_half c 0) n_M * n_tl (n_half c 1) n_M ≤ n_dl c
  --> d1 : n_dl c ≤ 1;  hk : n_kappa (n_half c 0) (n_half c 1) ≤ 1.98 * n_th c 0
  --> hp : ↑(max (n_U c) (n_D c) * n_n c) * (↑n_M * n_unit) ≤ n_err c / 4
  --> r0 : ∑ x ∈ range n_M, ∑ j ∈ range n_M, (∑ x_1 ∈ range (n_k (n_half c 0)), n_val (H (n_half c 0) 0 x j x_1 x_1)) ^ 2 ≤ n_rho (n_half c 0) ^ 2
  --> r1 : ∑ x ∈ range n_M, ∑ j ∈ range n_M, (∑ x_1 ∈ range (n_k (n_half c 1)), n_val (H (n_half c 1) 0 x j x_1 x_1)) ^ 2 ≤ n_rho (n_half c 1) ^ 2
  --> hF : √(∑ x ∈ range n_M, ∑ j ∈ range n_M, (∑ x_1 ∈ range (n_k (n_half c 0)), n_val (H (n_half c 0) 0 x j x_1 x_1)) * (n_sg (n_mid c x) * n_sg (n_mid c j) * ∑ x_1 ∈ range (n_k (n_half c 1)), n_val (H (n_half c 1) 0 x j x_1 x_1)) + (n_r (n_half c 0) * (n_rho (n_half c 1) + n_r (n_half c 1)) + n_rho (n_half c 0) * n_r (n_half c 1))) + n_tl (n_half c 0) (2 * n_M) * n_tl (n_half c 1) (2 * n_M) ≤ n_F c
  have l := o.le
  --> l : n_U c ≤ n_U (n_half c 0) ∧ n_D c ≤ n_U (n_half c 1)
  have top (u d) : (o.W V V')ᵀ * (mg n_M (Jm c) a.A b.A u d * sel o.sl) = (sel o.sl)ᵀ * (mg n_M (Jm c) (Vᵀ * a.A · ·) (V'ᵀ * b.A · ·) u d * sel o.sl) := by
    simp [Ok.W, ← mul_mg, Matrix.mul_assoc, kroneckerMap_transpose]
  have top' {u d} (_ : u < n_U c) (_ : d < n_D c) (i j) : ((o.W V V')ᵀ * (mg n_M (Jm c) a.A b.A u d * sel o.sl)) i j =
      ∑ m : Fin n_M, n_val (K (n_half c 0) u m (n_sel c 0 i) (n_sel c 0 j)) * (Jm c m * n_val (K (n_half c 1) d m (n_sel c 1 i) (n_sel c 1 j))) := by
    rw [top]; simp (disch := omega) only [sel_mul, mul_sel, mg, a.top, b.top]; /-> ⊢ (∑ x, Jm c ↑x • kroneckerMap (fun x1 x2 => x1 * x2) (tab (n_k (n_half c 0)) (n_k (n_half c 0)) (K (n_half c 0) u ↑x)) (tab (n_k (n_half c 1)) (n_k (n_half c 1)) (K (n_half c 1) d ↑x))) (o.sl i) (o.sl j) = … -/ sum_ac [tab, Ok.sl]
  have w (v v' x) : wsq N N v v' (mg n_M (Jm c) a.A b.A · · * sel o.sl) x = wsq N N v v' (mg n_M (Jm c) a.A b.A) (sel o.sl *ᵥ x) := by simp [wsq]
  refine ⟨o, ⟨l.1.trans a.rep.le.1, l.2.trans b.rep.le.1⟩, ⟨a.rep.sym.mg b.rep.sym, a.sym.1.mg b.sym.1⟩, (a.iso.kron b.iso).mul (iso_sel o.sl_inj),
    (a.pure.kron b.pure).mul (pure_sel fun _ => rfl), ?_, ?_, three, fun u d i j _ => pairs_ev o (by omega), fun t i j _ => ?_, ?_, fun h u d l => ?_, fun t h x => ?_, fun h x => ?_, hf.trans' ?_,
    ⟨?_, d1⟩, fun x => ((pairs_tail o a b x).mono hk le_rfl).2⟩
  --> ⊢ ‖st N N (mg N (gap n_M (Jm c)) a.S0 b.S0) * o.W V V' - st N N fun x1 x2 => …‖ ≤ n_e c - 2.2 * n_err c - n_tiny
  · have this {α} [Fintype α] [DecidableEq α] {o J S V K H R T} (h : Half (α := α) N o J S V K H R T) :
        ‖st N N h.S0 * V‖ ≤ n_F o ∧ ‖st N N h.S0 * V - st N N h.A‖ ≤ n_e o ∧ ‖st N N (cut (2 * n_M) (h.S0 · · * V))‖ ≤ n_tl o (2 * n_M) :=
      ⟨by grw [mul_op h.iso.op, h.F, one_mul], h.rep.near, (h.tl _).1.trans' (st_le fun _ _ _ _ => by unfold cut; split; simp; grw [mul_op h.iso.op, one_mul])⟩
    rw [Ok.W, ← Matrix.mul_assoc, ← st_mul, ← Matrix.sub_mul]; simp only [st_mul, mg_mul]
    --> ⊢ ‖((st N N fun x1 x2 => mg N (gap n_M (Jm c)) (fun x1 x2 => a.S0 x1 x2 * V) (fun x1 x2 => b.S0 x1 x2 * V') x1 x2) - st N N (mg n_M (Jm c) a.A b.A)) * sel o.sl‖ ≤ n_e c - 2.2 * n_err c - n_tiny
    grw [mul_op (iso_sel o.sl_inj).op, mg_near (A := (a.S0 · · * V)) (B := (b.S0 · · * V')) Jm_le a.rep.le.2 (this a) (this b)]; /-> ⊢ 1 * (n_e (n_half c 0) * (n_F (n_half c 1) + n_e (n_half c 1)) + n_F (n_half c 0) * n_e (n_half c 1) + n_tl (n_half c 0) (2 * n_M) * n_tl (n_half c 1) (2 * n_M)) ≤ n_e c - 2.2 * n_err c - n_tiny -/ linarith only [he]
  --> ⊢ ‖st N N (mg N (gap n_M (Jm c)) a.S0 b.S0)‖ ≤ n_F c
  · grw [norm_le_norm_add_norm_sub' _ (st N N (mg n_M (Jm c) a.S0 b.S0)), mg_near Jm_le a.rep.le.2 ⟨a.F, le_rfl, (a.tl _).1⟩ ⟨b.F, le_rfl, (b.tl _).1⟩, ← hF]
    let p (z : Unit × Fin n_M × Fin n_M) := z.2
    have i : p.Injective := by unfold p; /-> ⊢ Function.Injective fun z => z.2 -/ inj
    have r {o} {f : ℕ → ℕ → ℝ} (h : ∑ i ∈ range n_M, ∑ j ∈ range n_M, f i j ^ 2 ≤ n_rho o ^ 2) : l2 (fun z => f (p z).1 (p z).2) ≤ n_rho o :=
      le_of_sq_le_sq (by simpa [l2_sq, sum_range, Fintype.sum_prod_type, p] using h) (abs_nonneg _)
    have := le_of_abs_le <| (le_l2 _ ((), ())).trans (((a.trace o.f).comp p i).con ((b.trace o.f).comp p i) (r r0) (r r1) (w := fun m => Jm c m.1 * Jm c m.2) (by simp [Jm, sg_abs])).symm
    grw [← this]; simp; apply Real.le_sqrt_of_sq_le (le_of_eq _)
    rw [← add_sub_assoc, eq_sub_iff_add_eq']; congr 1; sum_ac [con, p, sg_eq, Jm, sum_range]; rw [norm2]; /-> ⊢ ∑ i, ∑ j, st N N (mg n_M (Jm c) a.S0 b.S0) i j ^ 2 = con (fun m => Jm c ↑m.1 * Jm c ↑m.2) (fun i => un (gr (mid N n_M a.S0)) (p i)) (fun i => un (gr (mid N n_M b.S0)) (p i)) ((), ()) -/ sum_ac [con, p, un, gr, mid, st, mg, sq]
  --> t i j : ℕ;  x✝ : (i + j) % 2 = 1  ⊢ n_val (n_pairs.form K H R T c t i j) = 0
  · have := sel_par c i; have := sel_par c j
    --> this✝ : (n_sel c 0 i + n_sel c 1 i + i) % 2 = 0;  this : (n_sel c 0 j + n_sel c 1 j + j) % 2 = 0
    have e (s) : Ev2 (n_pairs.lift R T c t s) := fun _ _ h => by
      --> s : ℕ;  h : (x✝¹ + x✝) % 2 = 1  ⊢ n_val (n_pairs.lift R T c t s x✝¹ x✝) = 0
      unfold n_pairs.lift; split_ifs; /-> h✝ : t < 4  ⊢ n_val (n_pairs.W R c (t * 2 + s) x✝¹ x✝) = 0 -/ exacts [words_ev _ _ h, half_cases (fun o => ∀ t, Ev2 (T o t)) (a.sym.2.2 · |>.1) (b.sym.2.2 · |>.1) _ _ _ _ h, val_zero]
    vals [n_pairs.form, n_pairs.gram, sym_ev i j ‹_›]; rw [pairs_ev o (by omega), ite_self, ite_self, ite_eq_right_iff.2 fun _ => e _ _ _ (by omega), ite_eq_right_iff.2 fun _ => e _ _ _ (by omega)]; /-> ⊢ 0 + (0 + 0) = 0 -/ simp
  --> ⊢ ‖(st (n_U c) (n_D c) fun x1 x2 => (o.W V V')ᵀ * (mg n_M (Jm c) a.A b.A x1 x2 * sel o.sl)) - st (n_U c) (n_D c) fun x1 x2 => tab (n_n c) (n_n c) (n_pairs.tile K H T c x1 x2)‖ ≤ n_err c / 4
  · rw [n_unit, mul_one_div] at hp
    --> hp : ↑(max (n_U c) (n_D c) * n_n c) * (↑n_M / 281474976710656) ≤ n_err c / 4
    refine nr_mat.2 ((Nr.entry (n := max (n_U c) (n_D c) * n_n c) (e := n_M / 2 ^ 48) ?_ ?_).mono (by linarith only [hp]))
    --> ⊢ ∀ (i : (Fin (n_U c) × Fin (n_D c) × Fin (n_n c)) × Fin (n_n c)), |st (n_U c) (n_D c) (fun x1 x2 => …) i.1 i.2 - st (n_U c) (n_D c) (fun x1 x2 => …) i.1 i.2| ≤ ↑n_M / 2 ^ 48
    · intro ((u, d, i), j); exact blend_near (g := 0) o.f (n_pairs.P.eq_1 K H T c) i j .fin ⟨M_even, by simp [o.lt.1.ne']⟩ (fun s h => ⟨o.sel_lt _ s h, o.sel_lt _ s h⟩)
        (fun _ _ _ _ _ _ => half_cases (Ev4 <| K ·) a.ev b.ev _ _ _ _ _ (by omega)) (top' u.2 d.2 i j)
    --> ⊢ Fintype.card ((Fin (n_U c) × Fin (n_D c) × Fin (n_n c)) × Fin (n_n c)) ≤ max (n_U c) (n_D c) * n_n c * (max (n_U c) (n_D c) * n_n c)
    · rw [mul_mul_mul_comm]; simp only [Fintype.card_prod, Fintype.card_fin, mul_assoc]; /-> ⊢ n_U c * (n_D c * (n_n c * n_n c)) ≤ max (n_U c) (n_D c) * (max (n_U c) (n_D c) * (n_n c * n_n c)) -/ gcongr <;> simp
  --> h : c ≠ 3 ∧ c ≠ 5;  u d : ℕ;  l : (u < n_U c ∧ u < n_D c) ∧ d < n_U c ∧ d < n_D c
  --> ⊢ ∀ (a_1 b_1 : Fin (n_k c)), ((Yt c)ᵀ * ((o.W V V')ᵀ * (mg n_M (Jm c) a.A b.A u d * sel o.sl) * Yt c)) a_1 b_1 = sg (n_neg (c + 8) ↑a_1) * (sg (n_neg (c + 8) ↑b_1) * ((Yt c)ᵀ * ((o.W V V')ᵀ * (mg n_M (Jm c) a.A b.A d u * sel o.sl) * Yt c)) a_1 b_1)
  · exact o.mirror h (fun i j k l => ∑ m : Fin n_M, n_val (K (n_half c 0) u m i j) * (Jm c m * n_val (K (n_half c 1) d m k l))) fun _ _ =>
      ⟨top' l.1.1 l.2.2 .., (top' l.2.1 l.1.2 ..).trans (by sum_ac [show n_half c 1 = n_half c 0 by simpa [n_two, h] using half_two c])⟩
  --> t : ℕ;  h : t < 2 ∨ t = 2 ∧ c = 5;  x : Fin (n_n c) → ℝ
  --> ⊢ wsq N N (vw (n_own c t 0)) (vw (n_own c t 1)) … x ≤ qf (fun i j => n_val (n_pairs.form K H R T c t ↑i ↑j)) x + n_eG c * nn x
  · have e (s) : n_own c t s ≠ 2 := by clear * - h; grind [n_own]
    rw [w, wsq_mg]; /-> ⊢ qf (GG (Jm c) (gr (blk N n_M (vw (n_own c t 0)) a.A)) (gr (blk N n_M (vw (n_own c t 1)) b.A))) (sel o.sl *ᵥ x) ≤ … -/ exact pairs_form o a b b3 (by omega) (fun _ => by rw [a.split (e 0)]) (fun _ => by rw [b.split (e 1)]) x
  --> h : c ≠ 5;  x : Fin (n_n c) → ℝ
  --> ⊢ (outer N c 0 fun x1 x2 => (o.W V V')ᵀ *ᵥ (mg n_M (Jm c) a.A b.A x1 x2 * sel o.sl) *ᵥ x) ≤ qe (n_pairs.form K H R T c 2) (n_eG c) x ∧ (outer N c 1 fun x1 x2 => (o.W V V')ᵀ *ᵥ (mg n_M (Jm c) a.A b.A x1 x2 * sel o.sl) *ᵥ x) ≤ qe (n_pairs.form K H R T c 3) (n_eG c) x
  · refine ⟨(pairs_form o a b b3 (by simp) (cast (congrArg (a.Dom · _) ?_) (a.out o.f)) (cast (congrArg (b.Dom · _) ?_) b.inside) x).trans' ?_,
      (pairs_form o a b b3 (by simp) (cast (congrArg (a.Dom · _) ?_) a.inside) (cast (congrArg (b.Dom · _) ?_) (b.out o.f)) x).trans' ?_⟩
    --> ⊢ 2 = n_own c 2 0
    any_goals rw [n_own, if_neg h]; rfl
    --> ⊢ … ≤ qf (GG (Jm c) (gr (blk N n_M far fun u m => (diagonal fun a => om (n_half c 0) ↑a) * (Vᵀ * a.A u m))) (gr (blk N n_M (vw 0) fun u m => diagonal 1 * (V'ᵀ * b.A u m)))) (sel o.sl *ᵥ x)
    all_goals simp only [one_ne_zero, if_false, if_true, ← wsq_mg, wsq, outer, vw_zero, one_mul, mul_one, mulVec_mulVec, top, ← mul_mg (diagonal _)]
    --> ⊢ (bx N N fun u d => far u ^ 2 * nn fun i => om (n_half c 0) (n_sel c 0 ↑i) * (((sel o.sl)ᵀ * (mg n_M (Jm c) (fun x1 x2 => Vᵀ * a.A x1 x2) (fun x1 x2 => V'ᵀ * b.A x1 x2) u d * sel o.sl)) *ᵥ x) i) ≤ bx N N fun u d => far u ^ 2 * nn ((kroneckerMap (fun x1 x2 => x1 * x2) … (diagonal 1) * mg n_M (Jm c) (fun x1 x2 => Vᵀ * a.A x1 x2) (fun x1 x2 => V'ᵀ * b.A x1 x2) u d * sel o.sl) *ᵥ x)
    all_goals gcongr; conv_rhs => rw [Matrix.mul_assoc, ← mulVec_mulVec, diagonal_kronecker_diagonal, (iso_sel o.sl_inj).pyth]
    --> u : ℕ;  a✝¹ : u < N;  d : ℕ;  a✝ : d < N
    --> ⊢ (nn …) ≤ nn ((sel o.sl)ᵀ *ᵥ (diagonal fun mn => om (n_half c 0) ↑mn.1 * 1 mn.2) *ᵥ (… * sel o.sl) *ᵥ x) + nn (off (sel o.sl) *ᵥ (diagonal fun mn => om (n_half c 0) ↑mn.1 * 1 mn.2) *ᵥ (mg n_M (Jm c) (fun x1 x2 => Vᵀ * a.A x1 x2) (fun x1 x2 => V'ᵀ * b.A x1 x2) u d * sel o.sl) *ᵥ x)
    all_goals exact le_add_of_le_of_nonneg (by simp [nn, -mulVec_mulVec, ← mulVec_mulVec, sel_vec, mulVec_diagonal, Ok.sl]) (nn_nonneg _)
  --> ⊢ √((n_F c + n_e c) ^ 2 - ‖st N N fun x1 x2 => …‖ ^ 2 + (om 9 c + n_eG c + 1e-6)) + n_e c + n_dl c ≤ √((n_F c + n_e c) ^ 2 - (∑ i ∈ range (n_n c), n_val (n_pairs.gram K H T c 0 i i) - ↑(n_n c) * n_eG c) + (n_val (n_om 9 c) + n_eG c + 1e-6)) + n_e c + n_dl c
  · have this (x) : qf (fun i j : Fin _ => n_val (n_pairs.gram K H T c 0 i j)) x ≤ wsq N N (vw (n_own c 0 0)) (vw (n_own c 0 1)) (mg n_M (Jm c) a.A b.A · · * sel o.sl) x + n_eG c * nn x := by
      have e (s) : n_own c 0 s ≠ 2 := by clear * -; grind [n_own]
      grw [(pairs_gram o a b four_pos).symm.qf, ← qf_sel (q := GG _ _ _), w, wsq_mg]; gcongr
      --> ⊢ qf (GG (Jm c) (a.G (n_own c 0 0)) (b.G (n_own c 0 1))) (sel o.sl *ᵥ x) ≤ qf (GG (Jm c) (gr (blk N n_M (vw (n_own c 0 0)) a.A)) (gr (blk N n_M (vw (n_own c 0 1)) b.A))) (sel o.sl *ᵥ x)
      exact (GG_mono (by rw [b.split (e 1)]; simp [qf_add, qf_gr, nn_nonneg]) _).trans (GG_mono' (by rw [a.split (e 0)]; simp [Half.G, qf_add, qf_gr, nn_nonneg]) _)
    --> this : ∀ (x : Fin (n_n c) → ℝ), qf (fun i j => n_val (n_pairs.gram K H T c 0 ↑i ↑j)) x ≤ wsq N N (vw (n_own c 0 0)) (vw (n_own c 0 1)) (fun x1 x2 => mg n_M (Jm c) a.A b.A x1 x2 * sel o.sl) x + n_eG c * nn x
    replace := sum_le_sum (s := univ) fun i _ => this (Pi.single i 1)
    --> this : ∑ i, qf … (Pi.single i 1) ≤ ∑ i, (wsq N N (vw (n_own c 0 0)) (vw (n_own c 0 1)) … (Pi.single i 1) + n_eG c * nn (Pi.single i 1))
    unfold om; gcongr; simp only [qf_single] at this; grw [sum_range, this, ← norm_T, rows]
    --> this : ∑ x, n_val (n_pairs.gram K H T c 0 ↑x ↑x) ≤ …
    --> ⊢ ∑ i, (wsq N N (vw (n_own c 0 0)) (vw (n_own c 0 1)) (fun x1 x2 => …) (Pi.single i 1) + n_eG c * nn (Pi.single i 1)) - ↑(n_n c) * n_eG c ≤ ∑ i, nn ((st N N fun x1 x2 => mg n_M (Jm c) a.A b.A x1 x2 * sel o.sl)ᵀ i)
    simp [sum_add_distrib, show ∀ i : Fin (n_n c), nn (Pi.single i 1) = 1 by simp [nn, Pi.single_apply]]; gcongr with i
    --> i : Fin (n_n c);  a✝ : i ∈ univ
    --> ⊢ wsq N N (vw (n_own c 0 0)) (vw (n_own c 0 1)) (fun x1 x2 => mg n_M (Jm c) a.A b.A x1 x2 * sel o.sl) (Pi.single i 1) ≤ nn ((st N N fun x1 x2 => mg n_M (Jm c) a.A b.A x1 x2 * sel o.sl)ᵀ i)
    rw [← Matrix.col, ← mulVec_single_one, st_vec, wsq]; gcongr; grw [← sq_abs, abs_mul, vw_le o.f, vw_le o.f]; /-> u : ℕ;  a✝¹ : u < N;  d : ℕ;  a✝ : d < N  ⊢ (1 * 1) ^ 2 * nn ((mg n_M (Jm c) a.A b.A u d * sel o.sl) *ᵥ Pi.single i 1) ≤ nn ((mg n_M (Jm c) a.A b.A u d * sel o.sl) *ᵥ Pi.single i 1) -/ simp
  --> ⊢ ‖st N N (mg N (Jm c) S S' - mg N (gap n_M (Jm c)) a.S0 b.S0)‖ ≤ n_dl c
  · have l := a.sym.2.1; have m : n_M + 0 + n_M ≤ N := by omega
    --> l : 2 * n_M ≤ N
    grw [mg_gap l, norm_add_le, norm_add_le, mg_le (gap_le Jm_le) a.dl b.FF.2, mg_le (gap_le Jm_le) a.F b.dl, ← hd, add_comm,
      ← mg_le (@Jm_le c <| n_M + ·) ((shift_le m).trans (a.tl _).2) ((shift_le m).trans (b.tl _).2)]; /-> ⊢ n_dl (n_half c 0) * n_FF (n_half c 1) + n_F (n_half c 0) * n_dl (n_half c 1) + ‖st N N (mg n_M (fun x => Jm c (n_M + x)) (shift n_M S) (shift n_M S'))‖ ≤ n_dl (n_half c 0) * n_FF (n_half c 1) + n_F (n_half c 0) * n_dl (n_half c 1) + ‖st N N (mg n_M (fun x => Jm c (n_M + x)) (shift (n_M + 0) S) (shift (n_M + 0) S'))‖ -/ rfl
end pairs

lemma wt_eq (h : 0 < c ∧ c < 5) (l : t < 2) : n_U c = n_U 7 ∧ n_D c = n_U 7 ∧ wt t (n_U 7) = vw t := by
  refine ⟨by grind [n_U], by grind [n_D], funext fun u => ?_⟩; /-> u : ℕ  ⊢ wt t (n_U 7) u = vw t u -/ vals [wt, vw, n_v, l, om, show t % 5 = t by omega]
lemma Ok.square {u d} (o : Ok c) (h : u < n_U c ∧ d < n_D c) (g : ¬n_slot c u d < n_need c) : (c ≠ 3 ∧ c ≠ 5) ∧ n_U c = n_D c := by
  have := ((o.f.slot ⟨o.lt.2, .inl rfl⟩).1 u h.1 d h.2).1; have := o.lt; unfold n_need at g; split at g; /-> this✝ : n_slot c u d < n_U c * n_D c;  this : 0 < c ∧ c < 6;  h✝ : c = 3 ∨ c = 5;  g : ¬n_slot c u d < n_U c * n_D c -/ omega
  --> this✝ : n_slot c u d < n_U c * n_D c;  this : 0 < c ∧ c < 6;  h✝ : ¬(c = 3 ∨ c = 5)
  --> g : ¬n_slot c u d < 2 * n_size c 3
  have := wt_eq (c := c) (by omega) two_pos; /-> this : n_U c = n_U 7 ∧ n_D c = n_U 7 ∧ wt 0 (n_U 7) = vw 0 -/ omega
lemma Ok.ev {T G X} (o : Ok c) : Ev4 (n_merge.K T G X c) := fun u d _ _ _ => by
  --> ⊢ n_val (n_merge.K T G X c u d x✝² x✝¹) = 0
  obtain ⟨a, b⟩ := o.f.slot ⟨o.lt.2, .inl rfl⟩
  --> a : ∀ u < n_U c, ∀ d < n_D c, n_slot c u d < n_U c * n_D c ∧ n_letter c (n_slot c u d) / 256 = u ∧ n_letter c (n_slot c u d) % 256 = d ∧ min (n_slot c u d) (n_slot c d u) < n_need c
  --> b : ∀ p < n_U c * n_D c, n_letter c p / 256 < n_U c ∧ n_letter c p % 256 < n_D c ∧ n_slot c (n_letter c p / 256) (n_letter c p % 256) = p ∧ (n_letter c p / 256 + n_letter c p % 256 + p) % 2 = 0
  have e (u d) (h : u < n_U c) (g : d < n_D c) : (n_lead c + n_slot c u d + u + d) % 2 = 0 := by have := a u h d g; have := b _ this.1; unfold n_lead; omega
  vals [n_merge.K, n_merge.C]; split_ifs with h g; rotate_right; /-> h : ¬(u < n_U c ∧ d < n_D c)  ⊢ 0 = 0 -/ rfl
  --> h : u < n_U c ∧ d < n_D c;  g : n_slot c u d < n_need c
  --> ⊢ n_val (n_conj.out (n_merge.entry T G c) X c (n_lead c + n_need c) (n_lead c + n_slot c u d) x✝² x✝¹) = 0
  · exact o.conj_ev _ _ _ (by have := e u d h.1 h.2; /-> this : (n_lead c + n_slot c u d + u + d) % 2 = 0  ⊢ (n_lead c + n_slot c u d + x✝² + x✝¹) % 2 = 1 -/ omega)
  --> h : u < n_U c ∧ d < n_D c;  g : ¬n_slot c u d < n_need c
  --> ⊢ sg (n_neg (c + 8) x✝²) * (sg (n_neg (c + 8) x✝¹) * n_val (n_conj.out (n_merge.entry T G c) X c (n_lead c + n_need c) (n_lead c + n_slot c d u) x✝² x✝¹)) = 0
  · have := o.square h g; have := e d u (by omega) (by omega); rw [o.conj_ev _ _ _ (by omega)]; /-> this✝ : (c ≠ 3 ∧ c ≠ 5) ∧ n_U c = n_D c;  this : (n_lead c + n_slot c d u + d + u) % 2 = 0  ⊢ sg (n_neg (c + 8) x✝²) * (sg (n_neg (c + 8) x✝¹) * 0) = 0 -/ simp
lemma Ok.Z_ev {T G X} (o : Ok c) (e : n_kE % 2 = 0) : Ev3 (n_merge.Z T G X c) := fun _ a b _ => o.conj_ev _ _ _ (by
  --> ⊢ (n_lead c + n_need c + n_ix n_kE a b / n_k c + x✝¹ + n_lo (n_k c) (n_ix n_kE a b)) % 2 = 1
  have := (lo_par (k_even o.f c) _).trans (@ix_par _ a b e); have := mul_comm (n_U c) _ ▸ pos_par (U_even o.f c) (n_D c); unfold n_lead n_need; /-> this✝ : (n_ix n_kE a b / n_k c + n_lo (n_k c) (n_ix n_kE a b)) % 2 = (a + b) % 2;  this : n_U c * n_D c % 2 = 0  ⊢ (((10 + 2 * if c = 5 then n_M else 0) + if c = 3 ∨ c = 5 then n_U c * n_D c else 2 * n_size c 3) + n_ix n_kE a b / n_k c + x✝¹ + n_lo (n_k c) (n_ix n_kE a b)) % 2 = 1 -/ split_ifs <;> omega)

namespace Pairs
variable {J : α → ℝ} {S0 S W A T G X} (p : Pairs N c J S0 S W A T G) (ok : n_merge.bad c = 0 ∧ Ev3 X)
include p
lemma err : 0 ≤ n_err c ∧ n_err c ≤ 1e-5 ∧ n_tiny = 1e-9 := ⟨abs_nonneg _, (p.o.f.lists c p.o.lt.2).2.2.1, rfl⟩
lemma near' : ‖st N N S0 * W - st N N A‖ ≤ n_e c := by linarith [p.near, p.err]
lemma norm : ‖st N N A‖ ≤ 3 := by grw [norm_le_norm_add_norm_sub (st N N S0 * W), p.near', mul_op p.iso.op, p.F, one_mul, p.three]
lemma norm' {V : Matrix κ α ℝ} (h : Op V e) : ‖st (n_U c) (n_D c) fun u d => V * (A u d * Yt c)‖ ≤ e * 3.003 := by
  have := h.1
  --> this : 0 ≤ e
  refine (st_le (B := fun u d => e • (A u d * Yt c)) (fun _ _ _ _ => by grw [op_mul h, norm_smul, ← Real.le_norm_self]) p.le).trans ?_
  --> ⊢ ‖st N N fun u d => e • (A u d * Yt c)‖ ≤ e * 3.003
  grw [show st N N _ = e • (st N N A * Yt c) from rfl, norm_smul, mul_op p.o.op, p.norm, Real.norm_of_nonneg this]; /-> ⊢ e * (1.001 * 3) ≤ e * 3.003 -/ norm_num
lemma ev3 : Ev3 (n_merge.entry T G c) := fun q _ _ _ => by
  --> ⊢ n_val (n_merge.entry T G c q x✝² x✝¹) = 0
  have := (p.o.f.slot ⟨p.o.lt.2, .inl rfl⟩).2 (q - n_lead c); have := n_lead.eq_1 c
  --> this✝ : q - n_lead c < n_U c * n_D c → n_letter c (q - n_lead c) / 256 < n_U c ∧ n_letter c (q - n_lead c) % 256 < n_D c ∧ n_slot c (n_letter c (q - n_lead c) / 256) (n_letter c (q - n_lead c) % 256) = q - n_lead c ∧ (n_letter c (q - n_lead c) / 256 + n_letter c (q - n_lead c) % 256 + (q - n_lead c)) % 2 = 0
  --> this : n_lead c = 10 + 2 * if c = 5 then n_M else 0
  simp only [n_merge.entry]; split_ifs; /-> h✝¹ : q < n_lead c;  h✝ : q % 2 = 0  ⊢ n_val (G (q / 2) x✝² x✝¹) = 0 -/ exacts [p.ev' _ _ _ (by omega), val_zero, p.ev _ _ _ _ (by omega), val_zero]
include ok
lemma inner : ‖st (n_U c) (n_D c) (fun u d => (W * p.o.Y)ᵀ * (A u d * Yt c)) - st _ _ (tab _ _ <| n_merge.K T G X c · ·)‖ ≤ 2.2 * n_err c + 1e-10 := by
  have s := (p.o.f.slot ⟨p.o.lt.2, .inl rfl⟩).1
  --> s : ∀ u < n_U c, ∀ d < n_D c, n_slot c u d < n_U c * n_D c ∧ n_letter c (n_slot c u d) / 256 = u ∧ n_letter c (n_slot c u d) % 256 = d ∧ min (n_slot c u d) (n_slot c d u) < n_need c
  have a := p.o.conj ok p.ev3 (fun z : {z : Fin (n_U c) × Fin (n_D c) // n_slot c z.1 z.2 < n_need c} => n_lead c + n_slot c z.1.1 z.1.2) (fun z => Wᵀ * A z.1.1 z.1.2)
    ⟨le_add_left ((Fintype.card_le_of_injective (fun z : Subtype _ => Fin.mk _ z.2) fun _ _ e => by
      --> x✝¹ x✝ : { z // n_slot c ↑z.1 ↑z.2 < n_need c }
      --> e : (fun z => ⟨n_slot c ↑(↑z).1 ↑(↑z).2, ⋯⟩) x✝¹ = (fun z => ⟨n_slot c ↑(↑z).1 ↑(↑z).2, ⋯⟩) x✝
      --> ⊢ x✝¹ = x✝
      simpa [s, Subtype.ext_iff, Prod.ext_iff, Fin.val_inj] using congr((n_letter c $e / 256, n_letter c $e % 256))).trans (by simp)), by simp⟩
    (((nr_mat.1 p.tile).comp fun z : (@Subtype (_ × _) _ × _) × _ => ((z.1.1.1.1, z.1.1.1.2, z.1.2), z.2)).eq (fun _ => rfl) (by simp [st, tab, n_merge.entry, s]))
  --> a : Nr (fun z => ((Yt c)ᵀ * (Wᵀ * A ↑(↑z.1.1).1 ↑(↑z.1.1).2 * Yt c)) z.1.2 z.2) (fun z => n_val (n_conj.out (n_merge.entry T G c) X c (n_lead c + n_need c) (n_lead c + n_slot c ↑(↑z.1.1).1 ↑(↑z.1.1).2) ↑z.1.2 ↑z.2)) (1.001 * (1.001 * (n_err c / 4) + n_err c) + n_err c / 4)
  replace a : ‖st (n_U c) (n_D c) (fun u d => (Yt c)ᵀ * (Wᵀ * A u d * Yt c)) - st _ _ (tab _ _ <| n_merge.K T G X c · ·)‖ ≤ 2.2 * n_err c := by
    let F (u d) := if n_slot c u d < n_need c then ‖(Yt c)ᵀ * (Wᵀ * A u d * Yt c) - tab _ _ (n_merge.C T G X c (n_lead c + n_slot c u d))‖ ^ 2 else 0
    replace a := pow_le_pow_left₀ (l2_nonneg _) a 2
    --> a : (l2 fun i => … i - … i) ^ 2 ≤ … ^ 2
    rw [show l2 _ ^ 2 = bx (n_U c) (n_D c) F by rw [bx, ← Fintype.sum_prod_type', ← sum_sub]; simp only [l2_sq, norm2, Fintype.sum_prod_type]; rfl] at a
    --> a : bx (n_U c) (n_D c) F ≤ (1.001 * (1.001 * (n_err c / 4) + n_err c) + n_err c / 4) ^ 2
    refine le_of_sq_le_sq ?_ (by linarith only [p.err]); rw [st_sub, st_norm]
    --> ⊢ (bx (n_U c) (n_D c) fun u d => ‖(Yt c)ᵀ * (Wᵀ * A u d * Yt c) - tab (n_k c) (n_k c) (n_merge.K T G X c u d)‖ ^ 2) ≤ (2.2 * n_err c) ^ 2
    trans bx (n_U c) (n_D c) F + (if n_U c = n_D c then 1 else 0) * bx (n_U c) (n_D c) fun u d => F d u; swap
    --> ⊢ (bx (n_U c) (n_D c) F + (if n_U c = n_D c then 1 else 0) * bx (n_U c) (n_D c) fun u d => F d u) ≤ (2.2 * n_err c) ^ 2
    · split; rw [show bx _ _ (fun u d => F d u) = bx (n_U c) (n_D c) F by rw [‹n_U c = _›]; /-> h✝ : n_U c = n_D c  ⊢ (bx (n_D c) (n_D c) fun u d => F d u) = bx (n_D c) (n_D c) F -/ exact sum_comm]
      --> h✝ : n_U c = n_D c  ⊢ bx (n_U c) (n_D c) F + 1 * bx (n_U c) (n_D c) F ≤ (2.2 * n_err c) ^ 2
      all_goals linarith only [a, sq_nonneg (n_err c)]
    --> ⊢ … ≤ bx (n_U c) (n_D c) F + (if n_U c = n_D c then 1 else 0) * bx (n_U c) (n_D c) fun u d => F d u
    rw [bx_mul, bx_add]; gcongr with u h d g; unfold F; by_cases l : n_slot c u d < n_need c
    --> u : ℕ;  h : u < n_U c;  d : ℕ;  g : d < n_D c;  l : n_slot c u d < n_need c
    --> ⊢ … ≤ (if n_slot c u d < n_need c then ‖(Yt c)ᵀ * (Wᵀ * A u d * Yt c) - tab (n_k c) (n_k c) (n_merge.C T G X c (n_lead c + n_slot c u d))‖ ^ 2 else 0) + (if n_U c = n_D c then 1 else 0) * if n_slot c d u < n_need c then ‖(Yt c)ᵀ * (Wᵀ * A d u * Yt c) - tab (n_k c) (n_k c) (n_merge.C T G X c (n_lead c + n_slot c d u))‖ ^ 2 else 0
    · exact le_add_of_le_of_nonneg (by simp only [tab, n_merge.K, h, g, l, and_self, if_true, le_refl]) (by positivity)
    --> u : ℕ;  h : u < n_U c;  d : ℕ;  g : d < n_D c;  l : ¬n_slot c u d < n_need c
    --> ⊢ … ≤ (if n_slot c u d < n_need c then ‖(Yt c)ᵀ * (Wᵀ * A u d * Yt c) - tab (n_k c) (n_k c) (n_merge.C T G X c (n_lead c + n_slot c u d))‖ ^ 2 else 0) + (if n_U c = n_D c then 1 else 0) * if n_slot c d u < n_need c then ‖(Yt c)ᵀ * (Wᵀ * A d u * Yt c) - tab (n_k c) (n_k c) (n_merge.C T G X c (n_lead c + n_slot c d u))‖ ^ 2 else 0
    obtain ⟨m, e⟩ := p.o.square ⟨h, g⟩ l; have := s u h d g
    --> m : c ≠ 3 ∧ c ≠ 5;  e : n_U c = n_D c
    --> this : n_slot c u d < n_U c * n_D c ∧ n_letter c (n_slot c u d) / 256 = u ∧ n_letter c (n_slot c u d) % 256 = d ∧ min (n_slot c u d) (n_slot c d u) < n_need c
    rw [if_neg l, if_pos e, if_pos (by omega)]
    --> ⊢ ‖(Yt c)ᵀ * (Wᵀ * A u d * Yt c) - tab (n_k c) (n_k c) (n_merge.K T G X c u d)‖ ^ 2 ≤ 0 + 1 * ‖(Yt c)ᵀ * (Wᵀ * A d u * Yt c) - tab (n_k c) (n_k c) (n_merge.C T G X c (n_lead c + n_slot c d u))‖ ^ 2
    vals [norm2, Matrix.sub_apply, p.mirror m u d (by omega), tab, of_apply, n_merge.K, h, g, l, and_self, ← mul_sub, mul_pow, sg_sq, one_mul, zero_add, le_refl]
  --> a : ‖(st (n_U c) (n_D c) fun u d => (Yt c)ᵀ * (Wᵀ * A u d * Yt c)) - st (n_U c) (n_D c) fun x1 x2 => tab (n_k c) (n_k c) (n_merge.K T G X c x1 x2)‖ ≤ 2.2 * n_err c
  have b := p.norm' (p.iso.op.mul (op_norm p.o.spec.2.1)).T
  --> b : ‖st (n_U c) (n_D c) fun u d => (W * (Yt c - ⋯.Y))ᵀ * (A u d * Yt c)‖ ≤ 1 * 1e-11 * 3.003
  simp only [Matrix.mul_sub, transpose_sub, Matrix.sub_mul, ← st_sub, nr_mat] at b ⊢
  --> b : Nr (fun p => st (n_U c) (n_D c) (fun u d => (W * Yt c)ᵀ * (A u d * Yt c)) p.1 p.2) (fun p_1 => st (n_U c) (n_D c) (fun u d => (W * ⋯.Y)ᵀ * (A u d * Yt c)) p_1.1 p_1.2) (1 * 1e-11 * 3.003)
  --> ⊢ Nr (fun p_1 => st (n_U c) (n_D c) (fun u d => (W * ⋯.Y)ᵀ * (A u d * Yt c)) p_1.1 p_1.2) (fun p => st (n_U c) (n_D c) (fun x1 x2 => …) p.1 p.2) (2.2 * n_err c + 1e-10)
  exact (b.symm.trans ((nr_mat.1 a).eq (by simp [st, Matrix.mul_assoc]))).mono (by linarith only [p.err])
lemma rep : Rep N (n_U c) (n_D c) S0 (W * p.o.Y) (W * p.o.Y) (tab _ _ <| n_merge.K T G X c · ·) (res (n_U c) (n_D c) (W * p.o.Y) (A · · * Yt c)) (n_e c) := by
  refine .of p.le p.sym.1 (p.iso.mul p.o.spec.1) le_rfl (p.inner ok) (fun h => by ext; simp [tab, n_merge.K, h, val_zero]) ?_
  --> ⊢ ‖st N N S0 * (W * ⋯.Y) - st N N fun x1 x2 => A x1 x2 * Yt c‖ + (2.2 * n_err c + 1e-10) ≤ n_e c
  grw [show _ - _ = (st N N S0 * W - st N N A) * p.o.Y - st N N A * (Yt c - p.o.Y) by simp [← st_mul, Matrix.mul_sub, Matrix.sub_mul, Matrix.mul_assoc],
    norm_sub_le, mul_op p.o.spec.1.op, p.near, mul_le p.norm p.o.spec.2.1]; /-> ⊢ 1 * (n_e c - 2.2 * n_err c - n_tiny) + 3 * 1e-11 + (2.2 * n_err c + 1e-10) ≤ n_e c -/ linarith [p.err]
lemma forms (h : t < 5 + if c = 5 then n_M else 0) (e0 : 0 ≤ e) (x) : qe (G t) e (Yt c *ᵥ x) ≤ qe (n_merge.C T G X c (2 * t)) (1.01 * e + 1.3 * n_err c) x := by
  replace h : 2 * t < n_lead c := by unfold n_lead; /-> ⊢ 2 * t < 10 + 2 * if c = 5 then n_M else 0 -/ omega
  have := (p.o.conj ok p.ev3 (fun _ : Unit => 2 * t) (fun _ => tab _ _ (G t)) (by simp; /-> ⊢ 1 ≤ n_lead c + n_need c ∧ 2 * t < n_lead c + n_need c -/ omega)
    (Nr.refl.eq (fun _ => rfl) (by simp [tab, n_merge.entry, h]))).comp fun z : _ × _ => (((), z.1), z.2)
  --> this : Nr (fun i => ((Yt c)ᵀ * (tab (n_n c) (n_n c) (G t) * Yt c)) (((), i.1), i.2).1.2 (((), i.1), i.2).2) (fun i => n_val (n_conj.out (n_merge.entry T G c) X c (n_lead c + n_need c) (2 * t) ↑(((), i.1), i.2).1.2 ↑(((), i.1), i.2).2)) (1.001 * (1.001 * 0 + n_err c) + n_err c / 4)
  grw [qe, qe, qf_vec, nn_op p.o.op]; refine (add_le_add_left ((this.qf x).trans_eq' (by sum_ac [qf, tab])) _).trans ?_
  --> ⊢ qf (fun i j => n_val (n_conj.out (n_merge.entry T G c) X c (n_lead c + n_need c) (2 * t) ↑(((), (i, j).1), (i, j).2).1.2 ↑(((), (i, j).1), (i, j).2).2)) x + (1.001 * (1.001 * 0 + n_err c) + n_err c / 4) * nn x + e * (1.001 ^ 2 * nn x) ≤ qf (fun i j => n_val (n_merge.C T G X c (2 * t) ↑i ↑j)) x + (1.01 * e + 1.3 * n_err c) * nn x
  simp only [n_merge.C]; /-> ⊢ qf (fun i j => n_val (n_conj.out (n_merge.entry T G c) X c (n_lead c + n_need c) (2 * t) ↑i ↑j)) x + … + e * (1.001 ^ 2 * nn x) ≤ qf (fun i j => n_val (n_conj.out (n_merge.entry T G c) X c (n_lead c + n_need c) (2 * t) ↑i ↑j)) x + (1.01 * e + 1.3 * n_err c) * nn x -/ nlinarith only [p.err.1, e0, nn_nonneg x]
lemma forms' (h : t < 4) (x) : qe (G t) (n_eG c) (Yt c *ᵥ x) + (if t < 2 then 13.7 * n_err c + n_tiny else 0) * nn x ≤ qf (fun a b : Fin _ => n_merge.R T G X c t a b) x := by
  have := nn_nonneg x; grw [p.forms ok (by omega) (eG_nonneg c), qe, add_assoc, ← add_mul]; vals [n_merge.R]; gcongr _ + ?_ * _; /-> this : 0 ≤ nn x  ⊢ (1.01 * n_eG c + 1.3 * n_err c + if t < 2 then 13.7 * n_err c + n_tiny else 0) ≤ 1.01 * n_eG c + (if t < 2 then 15 else 1.3) * n_err c + n_tiny -/ split <;> linarith only [p.err]
lemma form' (h : t < 2 ∨ t = 2 ∧ c = 5) (x) : wsq N N (vw (n_own c t 0)) (vw (n_own c t 1)) (res (n_U c) (n_D c) (W * p.o.Y) (A · · * Yt c)) x +
    (if t < 2 then wsq (n_U c) (n_D c) (vw (n_own c t 0)) (vw (n_own c t 1)) (tab (n_k c) _ <| n_merge.K T G X c · ·) x else 0) ≤ qf (fun a b : Fin _ => n_merge.R T G X c t a b) x := by
  grw [← p.forms' ok (by omega), qe, ← p.form t h, wsq_res p.le (p.rep ok).iso, sub_eq_add_neg, add_assoc]; gcongr ?_ + ?_; /-> ⊢ wsq N N (vw (n_own c t 0)) (vw (n_own c t 1)) (fun x1 x2 => A x1 x2 * Yt c) x ≤ wsq N N (vw (n_own c t 0)) (vw (n_own c t 1)) A (Yt c *ᵥ x) -/ simp [wsq]
  --> ⊢ (-wsq (n_U c) (n_D c) (vw (n_own c t 0)) (vw (n_own c t 1)) (fun x1 x2 => (W * ⋯.Y)ᵀ * (A x1 x2 * Yt c)) x + …) ≤ (if t < 2 then 13.7 * n_err c + n_tiny else 0) * nn x
  split; swap; simp [wsq, bx]; /-> h✝ : ¬t < 2  ⊢ 0 ≤ ∑ x_1, ∑ x_2, (vw (n_own c t 0) ↑x_1 * vw (n_own c t 1) ↑x_2) ^ 2 * nn ((⋯.Yᵀ * Wᵀ * (A ↑x_1 ↑x_2 * Yt c)) *ᵥ x) -/ positivity
  --> h✝ : t < 2  ⊢ … + … ≤ (13.7 * n_err c + n_tiny) * nn x
  grw [wsq_near (p.inner ok) (p.norm' (p.rep ok).iso.op.T) (vw_le p.o.f _) (vw_le p.o.f _), neg_add_cancel_left]; gcongr ?_ * _; /-> ⊢ (2.2 * n_err c + 1e-10) * (1 * 3.003 + (2.2 * n_err c + 1e-10)) + 1 * 3.003 * (2.2 * n_err c + 1e-10) ≤ 13.7 * n_err c + n_tiny -/ nlinarith only [p.err]
lemma tails {B : Matrix ι α ℝ} (h : t ≤ if c = 5 then n_M else 0) (n : ‖B‖ ≤ 1) (b : ∀ x, nn (B *ᵥ W *ᵥ x) ≤ 1.98 * n_th c t * qe (G (t + 4)) 1e-9 x) (x) :
    nn (B *ᵥ (W * p.o.Y) *ᵥ x) ≤ n_th c t * qf (tb Fin.val (n_merge.T T G X c t)) x := by
  obtain ⟨t1, t0⟩ := th_pos c t; have x0 := nn_nonneg x; replace b := b (Yt c *ᵥ x); grw [p.forms ok (by omega) (by norm_num), qe] at b
  --> t1 : 1e-10 ≤ n_th c t;  t0 : 0 < n_th c t;  x0 : 0 ≤ nn x
  --> b : nn (B *ᵥ W *ᵥ Yt c *ᵥ x) ≤ 1.98 * n_th c t * (qf (fun i j => n_val (n_merge.C T G X c (2 * (t + 4)) ↑i ↑j)) x + (1.01 * 1e-9 + 1.3 * n_err c) * nn x)
  grw [← mulVec_mulVec, ← add_sub_cancel (Yt c) p.o.Y, add_mulVec, mulVec_add, mulVec_add, nn_add (t := 0.01) (by norm_num), b, nn_op (op_norm n), p.iso.vec,
    nn_op (op_norm ((norm_sub_rev ..).trans_le p.o.spec.2.1))]
  --> ⊢ (1 + 1e-2) * (1.98 * n_th c t * (qf (fun i j => n_val (n_merge.C T G X c (2 * (t + 4)) ↑i ↑j)) x + (1.01 * 1e-9 + 1.3 * n_err c) * nn x)) + (1 + 1 / 1e-2) * (1 ^ 2 * (1e-11 ^ 2 * nn x)) ≤ …
  have e (q : Fin (n_k c) → _ → ℝ) : qf (fun a b => q b a) x = qf q x := by sum_ac [qf]
  unfold tb; vals [n_merge.T]; grw [e fun a b => n_val (n_merge.C T G X c _ a b), ← (p.o.f.lists c p.o.lt.2).2.2.2.1]
  --> ⊢ … ≤ n_th c t * (qf (fun i j => n_val (n_merge.C T G X c (2 * (t + 4)) ↑i ↑j)) x + qf (fun a b => n_val (n_merge.C T G X c (2 * (t + 4)) ↑a ↑b)) x + (2.6 * n_err c + 1e-7) * nn x)
  linarith only [(nn_nonneg _).trans b, x0, mul_le_mul_of_nonneg_right t1 x0]
end Pairs

def Side {k w} (X : α → Matrix (Fin n_kE) (Fin w) ℝ) (V : Matrix α (Fin k) ℝ) (T : ℕ → ℕ → ℕ → ℕ) (e : ℝ) : Prop :=
  Nr (fun z : (Fin k × Fin n_kE) × Fin w => n_val (T z.1.1 z.1.2 z.2)) (fun z => ∑ l, X l z.1.2 z.2 * V l z.1.1) e
lemma side_ev {T} (f : Data) : Ev3 (n_side.out T c) := fun _ _ i _ => by
  --> ⊢ n_val (n_side.out T c x✝² x✝¹ i) = 0
  have := sel_par c i; have := pos_par (k := n_h c) (k_even f _) (n_two c)
  --> this✝ : (n_sel c 0 i + n_sel c 1 i + i) % 2 = 0;  this : n_two c * n_h c % 2 = 0
  simp only [n_side.out]; split; /-> h✝ : x✝² < n_kE  ⊢ n_val (n_side.Q T c (n_sel c 0 i) x✝² (n_two c * n_h c + n_sel c 1 i) x✝¹) = 0 -/ exacts [glue_ev f.size.1 _ _ _ _ (by omega), val_zero]
lemma side_le (T : ℕ → ℕ → ℕ → ℕ) (c p n) : l2 (fun z : (Fin n × Fin n_kE) × Fin (n_wide c) => n_val (T (p + z.1.1.1) z.1.2.1 z.2.1)) ≤ n_side.size T c p n :=
  (norm_spec (by rw [sum_divmod fun i a => ∑ m ∈ range (n_wide c), n_val (T (p + i) a m) ^ 2]; sum_ac [nn, sum_range])).2
theorem Ok.side {T X X' V V' M P} (o : Ok c) (ok : n_side.bad T c = 0) (b2 : n_conj.bad c P = 0) (l : c ≠ 4) (ev : Ev3 T) (a : Side (α := α) (w := n_wide c) X V T (n_eX c 0))
    (b : Side (α := β) (w := n_wide c) X' V' (T <| n_two c * n_h c + ·) (n_eX c 1)) :
    Side (fun l => X l.1 * diagonal (fun m : Fin (n_wide c) => sg (n_eta c m)) * (X' l.2)ᵀ) (o.W V V' * o.Y) (n_conj.Z M (n_side.out T c) c P) (n_es c) := by
  simp only [n_side.bad, n_side.fits, l, o.lt.1.ne', if_false, no_eq, if_ok, Nat.add_eq_zero_iff] at ok
  --> ok : n_side.b1 c = 0 ∧ (n_eX c 0 * (n_side.size T c (n_two c * n_h c) (n_k (n_half c 1)) + n_eX c 1) + n_side.size T c 0 (n_h c) * n_eX c 1 + 13e-6 ≤ n_es c ∧ n_side.size T c 0 (n_h c) * n_side.size T c (n_two c * n_h c) (n_k (n_half c 1)) ≤ 100) ∧ True
  have n0 := side_le T c 0 (n_k (n_half c 0)); simp only [zero_add] at n0; have n1 := side_le T c (n_two c * n_h c) (n_k (n_half c 1))
  --> n0 : (l2 fun z => n_val (T ↑z.1.1 ↑z.1.2 ↑z.2)) ≤ n_side.size T c 0 (n_k (n_half c 0))
  --> n1 : (l2 fun z => n_val (T (n_two c * n_h c + ↑z.1.1) ↑z.1.2 ↑z.2)) ≤ n_side.size T c (n_two c * n_h c) (n_k (n_half c 1))
  let p (z : (Fin n_kE × Fin n_kE) × Fin (n_n c)) := (((o.sl z.2).1, z.1.1), (o.sl z.2).2, z.1.2)
  have i : p.Injective := fun x y => by have := @sl_inj c o x.2 y.2; clear * - this; /-> x y : (Fin n_kE × Fin n_kE) × Fin (n_n c);  this : o.sl x.2 = o.sl y.2 → x.2 = y.2  ⊢ p x = p y → x = y -/ grind
  have w (m : Fin (n_wide c)) := (sg_abs (n_eta c m)).le
  --> w : ∀ (m : Fin (n_wide c)), |sg (n_eta c ↑m)| ≤ 1
  have h1 := ((Nr.con a b n0 n1 w).comp p i).map o.spec.1.op
  have h2 := l2_map (l2_comp ((l2_con n0 n1 w).trans ok.2.1.2) p i) (op_norm o.spec.2.1)
  --> h2 : (l2 fun p_1 => ∑ m, con (fun m => sg (n_eta c ↑m)) (fun z => n_val (T ↑z.1.1 ↑z.1.2 ↑z.2)) (fun z => n_val (T (n_two c * n_h c + ↑z.1.1) ↑z.1.2 ↑z.2)) (p (p_1.1, m)) * (Yt c - o.Y) m p_1.2) ≤ 1e-11 * 100
  simp only [Matrix.sub_apply, mul_sub, sum_sub_distrib] at h2
  --> h2 : (l2 fun p_1 => ∑ x, con (fun m => sg (n_eta c ↑m)) … … (p (p_1.1, x)) * Yt c x p_1.2 - ∑ x, con (fun m => sg (n_eta c ↑m)) (fun z => n_val (T ↑z.1.1 ↑z.1.2 ↑z.2)) (fun z => n_val (T (n_two c * n_h c + ↑z.1.1) ↑z.1.2 ↑z.2)) (p (p_1.1, x)) * o.Y x p_1.2) ≤ 1e-11 * 100
  have h3 : Nr _ (fun z : (Fin n_kE × Fin n_kE) × Fin _ => n_val (n_side.Q T c (n_sel c 0 z.2) z.1.1 (n_two c * n_h c + n_sel c 1 z.2) z.1.2)) _ := glue_near
    (f := fun z => con (fun m : Fin (n_wide c) => sg (n_eta c m)) (fun z => n_val (T z.1.1.1 z.1.2.1 z.2)) (fun z => n_val (T (n_two c * n_h c + z.1.1.1) z.1.2.1 z.2)) (p z)) ok.1 .fin ev (by simp [o.lt.1.ne', mul_assoc]) fun z => ⟨by
      --> z : (Fin n_kE × Fin n_kE) × Fin (n_n c)
      --> ⊢ n_sel c 0 ↑z.2 < n_planes c ∧ n_two c * n_h c + n_sel c 1 ↑z.2 < n_planes c
      have a := (o.get z.2).1; have b := (o.get z.2).2.1; clear * - a b l o; rcases half_two c with e | e <;> simp [n_planes, l, o.lt.1.ne', e, n_h] at b ⊢ <;> omega, z.1.1.2, z.1.2.2, rfl⟩
  --> h3 : Nr (fun z => con (fun m => sg (n_eta c ↑m)) (fun z => n_val (T ↑z.1.1 ↑z.1.2 ↑z.2)) (fun z => n_val (T (n_two c * n_h c + ↑z.1.1) ↑z.1.2 ↑z.2)) (p z)) (fun z => n_val (n_side.Q T c (n_sel c 0 ↑z.2) (↑z.1.1) (n_two c * n_h c + n_sel c 1 ↑z.2) ↑z.1.2)) 1e-5
  obtain ⟨e, v⟩ := o.conj_eq (M := M) ⟨b2, side_ev (T := T) (c := c) o.f⟩; obtain ⟨-, -, err, -, k⟩ := o.f.lists c o.lt.2
  --> e : ∀ (p a : ℕ) (b : Fin (n_k c)), n_val (n_conj.B M (n_side.out T c) c P p a ↑b) = n_val (n_conj.out M (n_side.out T c) c P p a ↑b)
  --> v : Ev3 fun p a i => if p < P then n_conj.A M c P p a i else n_conj.side (n_side.out T c) (n_ix (n_k c) (p - P) a) i
  --> err : n_err c ≤ 1e-5;  k : 0 < n_k c
  have c4 : c % 4 ≠ 0 := by have := o.lt; /-> this : 0 < c ∧ c < 6 -/ omega
  have m := Nat.lt_mul_div_succ (n_kE * n_kE) k; have kE := o.f.size.1
  --> m : n_kE * n_kE < n_k c * (n_kE * n_kE / n_k c + 1);  kE : n_kE % 2 = 0
  refine (((times_near (p := fun z => P + n_ix n_kE z.1.2.1 z.2.1 / n_k c) (a := fun z => n_lo (n_k c) (n_ix n_kE z.1.2.1 z.2.1)) (b := (·.1.1.1))
    (Nat.add_eq_zero_iff.1 (Nat.add_eq_zero_iff.1 b2).1).2 .fin v Y_ev ?_ fun z : (Fin _ × Fin _) × Fin _ => ⟨?_, lo_lt (k_even o.f c) k _, z.1.1.2, ?_⟩).symm.trans
    (((h3.map o.op).symm.trans (Nr.trans h2 h1)).comp fun z : (_ × _) × _ => ((z.1.2, z.2), z.1.1))).eq (fun _ => e _ _ ⟨_, lo_lt (k_even o.f c) k _⟩) fun z => ?_).mono ?_
  --> ⊢ Fintype.card ((Fin (n_k c) × Fin n_kE) × Fin n_kE) ≤ (P + if c % 4 = 0 then 0 else n_kE * n_kE / n_k c + 1) * n_k c * n_k c
  · simp [c4]; grw [mul_assoc, m, ← P.zero_le]; /-> ⊢ n_k c * (n_k c * (n_kE * n_kE / n_k c + 1)) ≤ (0 + (n_kE * n_kE / n_k c + 1)) * n_k c * n_k c -/ linarith only
  --> z : (Fin (n_k c) × Fin n_kE) × Fin n_kE
  --> ⊢ P + n_ix n_kE ↑z.1.2 ↑z.2 / n_k c < P + if c % 4 = 0 then 0 else n_kE * n_kE / n_k c + 1
  · grw [if_neg c4, ((ix_lt kE z.2.2).2 z.1.2.2).le]; /-> ⊢ P + n_kE * n_kE / n_k c < P + (n_kE * n_kE / n_k c + 1) -/ simp
  --> z : (Fin (n_k c) × Fin n_kE) × Fin n_kE  ⊢ (long)
  · simp [n_conj.side, ix_eta, ix_hi kE, ix_lo kE, n_side.out, Yt, tab]
  --> z : (Fin (n_k c) × Fin n_kE) × Fin n_kE
  --> ⊢ ∑ m, con (fun m => sg (n_eta c ↑m)) (fun z => ∑ l, X l z.1.2 z.2 * V l z.1.1) (fun z => ∑ l, X' l z.1.2 z.2 * V' l z.1.1) (p (((z.1.2, z.2), z.1.1).1, m)) * o.Y m ((z.1.2, z.2), z.1.1).2 = ∑ l, … l z.1.2 z.2 * (o.W V V' * o.Y) l z.1.1
  · simp only [mul_apply (N := o.Y), Ok.W, mul_sel, mul_apply (N := _ᵀ), mul_diagonal]; /-> ⊢ ∑ x, con (fun m => sg (n_eta c ↑m)) … … (p ((z.1.2, z.2), x)) * o.Y x z.1.1 = ∑ x, (∑ x_1, X x.1 z.1.2 x_1 * sg (n_eta c ↑x_1) * (X' x.2)ᵀ x_1 z.2) * ∑ x_1, kroneckerMap (fun x1 x2 => x1 * x2) V V' x (o.sl x_1) * o.Y x_1 z.1.1 -/ sum_ac [con, p]
  --> ⊢ n_err c / 4 + (1.001 * 1e-5 + (1e-11 * 100 + 1 * (n_eX c 0 * (n_side.size T c (n_two c * n_h c) (n_k (n_half c 1)) + n_eX c 1) + n_side.size T c 0 (n_k (n_half c 0)) * n_eX c 1))) ≤ n_es c
  · unfold n_h at ok ⊢; linarith only [ok.2.1.1, err]

end
end Nu

end

section -- Nu.Image


/-! The images of the nodes under one column. -/
namespace Nu
noncomputable section
open Finset Matrix Sp Numerics
open Co (Op)
open scoped Matrix.Norms.Frobenius Kronecker
attribute [local irreducible] n_val n_add n_sub n_mul n_flip n_mk n_near n_one n_prod.out l2 n_dots.out n_glue.out n_times.out n_gram.out n_sym.out n_norm.out n_keep.out n_sum.out n_psd.bad
variable {κ : Type} [Fintype κ] [DecidableEq κ] {c r g i : ℕ} {x : κ → ℕ} {K : ℕ → ℕ → ℕ → ℕ → ℕ} {W : ℕ → ℕ → ℕ → ℕ}

def jr (c r a : ℕ) : ℝ := sg (n_neg c a * n_live r)
lemma p_nonneg (c r i n) : 0 ≤ n_p c r i n := by rw [n_p, n_par, val_two]; /-> ⊢ 0 ≤ ↑(n_wd (n_rawpar c r i n) / 2) / 2 ^ 48 -/ positivity
lemma N_ev : Ev2 (n_N c r i) := fun _ _ h => by simp [n_N, h, val_zero]
lemma N_comm (a b) : n_N c r i a b = n_N c r i b a := by simp only [n_N, add_comm a, max_comm a, min_comm a]
lemma nodes_le (l) : n_nodes c r l ≤ n_nodes c r 0 ∧ n_nodes c r l ≤ 24 := by simp only [n_nodes, mul_zero]; /-> ⊢ min (n_job c r (2 * l)) (min (n_job c r 0) 24) ≤ min (n_job c r 0) (min (n_job c r 0) 24) ∧ min (n_job c r (2 * l)) (min (n_job c r 0) 24) ≤ 24 -/ omega
lemma q_le (hx : Enum (n_dim c) x) (k : n_dim c ≤ 800) (z y) : qf (tb x (n_run.q (n_images.out K c r) W c r z)) y ≤
    ∑ i ∈ range (n_nodes c r (z % 2)), qf (fun a b => n_val (n_co c r i (n_sec c (x a) + n_sec c (x b)) z) * tb x (n_N c r i) a b) y := by
  suffices Nr (un fun a b => tb x (n_run.q (n_images.out K c r) W c r z) a b + if a = b then 100000 / 2 ^ 48 else 0) (un fun a b => ∑ i ∈ range (n_nodes c r (z % 2)),
      n_val (n_co c r i (n_sec c (x a) + n_sec c (x b)) z) * tb x (n_N c r i) a b) ((800 : ℕ) * ((24 : ℕ) / 2 ^ 47)) by
    --> this : Nr (un fun a b => tb x (n_run.q (n_images.out K c r) W c r z) a b + if a = b then 100000 / 2 ^ 48 else 0) (un fun a b => ∑ i ∈ range (n_nodes c r (z % 2)), n_val (n_co c r i (n_sec c (x a) + n_sec c (x b)) z) * tb x (n_N c r i) a b) (↑800 * (↑24 / 2 ^ 47))
    replace := this.qf y; vals [un] at this; push_cast at this; /-> this : qf (tb x …) y + 100000 / 2 ^ 48 * nn y ≤ ∑ m ∈ range (n_nodes c r (z % 2)), qf (fun i j => n_val (n_co c r m (n_sec c (x i) + n_sec c (x j)) z) * tb x (n_N c r m) i j) y + 800 * (24 / 2 ^ 47) * nn y -/ linarith [nn_nonneg y]
  refine .entry (fun ⟨a, b⟩ => ?_) (by grw [Fintype.card_prod, hx.card, k])
  --> x✝ : κ × κ;  a b : κ  ⊢ |un (fun a b => …) (a, b) - un (fun a b => …) (a, b)| ≤ ↑24 / 2 ^ 47
  simp only [un, tb, n_run.q, sym_eq, ← hx.iff]; generalize x a = a, x b = b
  --> a b : ℕ
  --> ⊢ |(n_val (if (a + b) % 2 = 1 then 0 else n_sub (n_run.image (n_images.out K c r) W c r 4 z (max a b) (min a b)) (if max a b = min a b then 200000 else 0)) + …) - ∑ i ∈ range (n_nodes c r (z % 2)), n_val (n_co c r i (n_sec c a + n_sec c b) z) * n_val (n_N c r i a b)| ≤ ↑24 / 2 ^ 47
  split; simp [N_ev _ _ ‹_›, val_zero, show a ≠ b by omega]; /-> h✝ : (a + b) % 2 = 1  ⊢ 0 ≤ 24 / 2 ^ 47 -/ positivity
  --> h✝ : ¬(a + b) % 2 = 1  ⊢ |(n_val (n_sub … …) + …) - …| ≤ ↑24 / 2 ^ 47
  refine (val_dot (n_co c r · (n_sec c (max a b) + n_sec c (min a b)) z) (n_N c r · (max a b) (min a b)) (@nodes_le c r (z % 2)).2).trans_eq' ?_
  --> ⊢ |n_val (n_sum.out (fun i => n_mul (n_co c r i (n_sec c (max a b) + n_sec c (min a b)) z) (n_N c r i (max a b) (min a b))) (n_nodes c r (z % 2))) - ∑ i ∈ range (n_nodes c r (z % 2)), n_val (n_co c r i (n_sec c (max a b) + n_sec c (min a b)) z) * n_val (n_N c r i (max a b) (min a b))| = …
  have this (i a b) : n_images.out K c r (i * 5 + 4) a b = n_N c r i a b := by simp +contextual [n_images.out, sym_eq, n_N, pos_eq (Nat.lt_add_one 4)]
  rcases le_total a b with h | h <;> simp [h, n_run.image, n_co, n_run.image.x, this, val_sub, val_if, val_zero, val_two 100000, N_comm b a, add_comm (n_sec c b), eq_comm (a := b)]

variable (f : Facts_nucleus)
include f
lemma ok2 (c i j) (h : c < 6 ∧ i < n_n c + 800 ∧ j < 400) : n_ok2 c i j = 0 := by
  have e (i j) (l : i < 2400 ∧ i < n_n c + 800 ∧ j < 400) : n_ok2 c i j = 0 := by
    obtain ⟨p, _, rfl, rfl, rfl⟩ : ∃ p < 5760000, p % 6 = c ∧ p / 2400 = i ∧ p / 6 % 400 = j := ⟨2400 * i + 6 * j + c, by omega⟩
    --> ⊢ n_ok2 (p % 6) (p / 2400) (p / 6 % 400) = 0
    exact (f.ok p ‹_›).resolve_left l.2.1.not_ge
  have := (if_ok.1 (if_ok.1 (e 0 0 (by omega))).2).1.1.resolve_left (by simp); /-> this : n_k c ≤ 400 ∧ n_n c ≤ 1600 ∧ n_err c ≤ 1e-5 ∧ 2.6 * n_err c + 1e-7 ≤ n_val (n_rawv 11 c) ∧ 0 < n_k c -/ exact e i j (by omega)
lemma _root_.Facts_nucleus.dat : Data := ⟨f.of_nmerge, fun c i j h => (if_ok.1 (ok2 f c i j h)).2⟩
def _root_.Facts_nucleus.get (c i j) (h : autoParam (c < 5 ∧ i < 800 ∧ j < 400) Nat.dfold._auto_1) := (if_ok.1 (ok2 f c i j (by omega))).1.resolve_left h.1.ne
def _root_.Facts_nucleus.letters (c) (h : c < 5) := (f.get c 0 0).1.resolve_left (by simp)
def _root_.Facts_nucleus.signs (j) (h : j < 400) := (f.get 0 0 j).2.2.2.2.resolve_left (by simp)
lemma dim_even (c) : n_dim c % 2 = 0 ∧ n_span c % 2 = 0 ∧ n_shift c % 2 = 0 ∧ n_kF c % 2 = 0 := by
  have := k_even f.dat c; have := k_even f.dat 7; unfold n_dim n_span n_shift n_kF; /-> this✝ : n_k c % 2 = 0;  this : n_k 7 % 2 = 0  ⊢ (n_k c + if c = 0 then n_k 7 else 2 * n_size c 4) % 2 = 0 ∧ max (n_k c) (if c = 0 then n_k 7 else 2 * n_size c 4) % 2 = 0 ∧ min (n_k c) (if c = 0 then n_k 7 else 2 * n_size c 4) % 2 = 0 ∧ (if c = 0 then n_k 7 else 2 * n_size c 4) % 2 = 0 -/ split <;> omega
def lu (c p : ℕ) := n_letter (c + 6) p / 256
def ld (c p : ℕ) := n_letter (c + 6) p % 256
variable (hc : c < 5)
include hc
lemma dim_le : n_dim c ≤ 800 := add_le_add (f.dat.lists c (by omega)).1 (f.letters c hc).1
lemma letters (F : ℕ → ℕ → ℝ) : bx (n_U c) (n_D c) F = ∑ j ∈ range 4, ∑ t ∈ range (n_groups c j), ∑ p : Fin (n_P c), F (lu c ((2 * t + j) * n_P c + p)) (ld c ((2 * t + j) * n_P c + p)) := by
  obtain ⟨a, b⟩ := f.dat.slot ⟨Nat.lt_succ_of_lt hc, .inr rfl⟩
  --> a : ∀ u < n_U c, ∀ d < n_D c, n_slot (c + 6) u d < n_U c * n_D c ∧ n_letter (c + 6) (n_slot (c + 6) u d) / 256 = u ∧ n_letter (c + 6) (n_slot (c + 6) u d) % 256 = d ∧ min (n_slot c u d) (n_slot c d u) < n_need c
  --> b : ∀ p < n_U c * n_D c, n_letter (c + 6) p / 256 < n_U c ∧ n_letter (c + 6) p % 256 < n_D c ∧ n_slot (c + 6) (n_letter (c + 6) p / 256) (n_letter (c + 6) p % 256) = p ∧ (n_letter (c + 6) p / 256 + n_letter (c + 6) p % 256 + p) % 2 = 0
  trans ∑ p ∈ range (n_U c * n_D c), F (lu c p) (ld c p)
  --> ⊢ bx (n_U c) (n_D c) F = ∑ p ∈ range (n_U c * n_D c), F (lu c p) (ld c p)
  · rw [bx, ← Fintype.sum_prod_type', sum_range]
    --> ⊢ ∑ x, F ↑x.1 ↑x.2 = ∑ i, F (lu c ↑i) (ld c ↑i)
    exact (Fintype.sum_equiv (ι := Fin _) (κ := Fin _ × Fin _) ⟨fun p => (⟨_, (b p p.2).1⟩, ⟨_, (b p p.2).2.1⟩), fun p => ⟨_, (a _ p.1.2 _ p.2.2).1⟩, fun _ => by simp [b], fun _ => by simp [a]⟩ _ _ fun _ => rfl).symm
  --> ⊢ ∑ p ∈ range (n_U c * n_D c), F (lu c p) (ld c p) = …
  have := sum_divmod (n := n_G c) (w := n_P c) fun g p => F (lu c (g * n_P c + p)) (ld c (g * n_P c + p)); simp only [Nat.div_add_mod'] at this
  --> this : ∑ x ∈ range (n_G c * n_P c), F (lu c x) (ld c x) = ∑ i ∈ range (n_G c), ∑ j ∈ range (n_P c), F (lu c (i * n_P c + j)) (ld c (i * n_P c + j))
  rw [(f.letters c hc).2.2.1, this, n_G, Kn.sum_pairs, sum_range_succ']; simp [sum_range_succ, n_groups, sum_range (n := n_P c), sum_add_distrib, mul_add 2]; ring

variable (hx : Enum (n_dim c) x) (ev : Ev4 K) (ok : n_images.bad K c r = 0) (b : ∀ u d a b, n_sec c a ≠ n_sec c b → K u d a b = 0)
def weighted (x : κ → ℕ) (K : ℕ → ℕ → ℕ → ℕ → ℕ) (c r u d : ℕ) : Matrix κ κ ℝ := of fun a b => jr c r (x a) * (n_val (n_cw c r u d) * tb x (K u d) a b)
include hx ev ok b
lemma image_one (hg : g < n_G c) (hi : i < n_nodes c r 0) (hj : i < n_nodes c r 1 ∨ g < 2) : let B := un fun b b' => ∑ p : Fin (n_P c),
      let T := weighted x K c r (lu c (g * n_P c + p)) (ld c (g * n_P c + p)); ∑ a, (∑ a', tb x (n_N c r i) a a' * T a' b') * T a b
    Nr B (fun z => if x z.2 ≤ x z.1 then tb x (n_images.one K c r i g) z.1 z.2 else B z) (7 * n_eN c r + 5.1e-9) := by
  simp only [n_images.bad, if_ok, Nat.add_eq_zero_iff] at ok; obtain ⟨n, b1, b2⟩ := ok
  --> n : ∀ i < n_nodes c r 0 + n_G c, n_images.norm K c r i ≤ 5;  b1 : n_images.b1 c r = 0
  --> b2 : n_images.b2 c r = 0
  obtain ⟨k, h, w, kF⟩ := dim_even f c; have P : n_P c % 2 = 0 := Nat.mul_mod_right ..; obtain ⟨-, s, e, -⟩ := f.letters c hc
  --> k : n_dim c % 2 = 0;  h : n_span c % 2 = 0;  w : n_shift c % 2 = 0;  kF : n_kF c % 2 = 0
  --> s : n_dim c * (n_U c * n_D c * n_dim c) ≤ 100000000;  e : n_U c * n_D c = n_G c * n_P c
  have l (p : Fin _) := ((f.dat.slot ⟨Nat.lt_succ_of_lt hc, .inr rfl⟩).2 _ (e ▸ pos_lt hg p.2)).2.2.2
  --> l : ∀ (p : Fin (n_P c)), (n_letter (c + 6) (g * n_P c + ↑p) / 256 + n_letter (c + 6) (g * n_P c + ↑p) % 256 + (g * n_P c + ↑p)) % 2 = 0
  have par {k} (e : k % 2 = 0) (a b) : (a * k + b) % 2 = b % 2 := by simp [Nat.add_mod, pos_par e]
  let E (p a b) := n_val (n_images.entry K c r (lu c (g * n_P c + p)) (ld c (g * n_P c + p)) a b); let T (z : κ × Fin (n_P c) × κ) := E z.2.1 (x z.2.2) (x z.1)
  have eT (y) (p : Fin (n_P c)) (a) : n_val (n_images.T K c r (n_ix (n_dim c) (g * n_P c + p) (x y)) a) = E p (n_sec c (x y) * n_shift c + a) (x y) := by
    refine (val_keep fun o => ?_).trans ?_ <;> simp only [E, ix_hi k, ix_lo k, hx.lt, n_images.window, n_images.entry, val_flip, lu, ld]
    --> o : (n_ix (n_dim c) (g * n_P c + ↑p) (x y) + a) % 2 = 1
    --> ⊢ sg (n_neg c (n_sec c (x y) * n_shift c + a) * n_live r) * n_val (n_mul (n_cw c r (n_letter (c + 6) (g * n_P c + ↑p) / 256) (n_letter (c + 6) (g * n_P c + ↑p) % 256)) (K (n_letter (c + 6) (g * n_P c + ↑p) / 256) (n_letter (c + 6) (g * n_P c + ↑p) % 256) (n_sec c (x y) * n_shift c + a) (x y))) = 0
    have := l p; have := @ix_par _ (g * n_P c + p) (x y) k; have := pos_par w (n_sec c (x y)); /-> this✝¹ : (n_letter (c + 6) (g * n_P c + ↑p) / 256 + n_letter (c + 6) (g * n_P c + ↑p) % 256 + (g * n_P c + ↑p)) % 2 = 0;  this✝ : n_ix (n_dim c) (g * n_P c + ↑p) (x y) % 2 = (g * n_P c + ↑p + x y) % 2;  this : n_sec c (x y) * n_shift c % 2 = 0 -/ rw [mul_nil (ev _ _ _ _ (by omega)), mul_zero]
  have win (y) (p : Fin (n_P c)) (F G : ℕ → ℝ) (e : ∀ a, F a = G (n_sec c (x y) * n_shift c + a)) :
      ∑ a, T (y, p, a) * G (x a) = ∑ a : Fin (n_span c), n_val (n_images.T K c r (n_ix (n_dim c) (g * n_P c + p) (x y)) a) * F a := by
    simp only [eT, e]; rw [hx fun a => E p a (x y) * G a]; clear * - b
    --> ⊢ ∑ z ∈ range (n_dim c), E (↑p) z (x y) * G z = ∑ x_1, E (↑p) (n_sec c (x y) * n_shift c + ↑x_1) (x y) * G (n_sec c (x y) * n_shift c + ↑x_1)
    have z (a) (h : n_sec c a ≠ n_sec c (x y)) : E p a (x y) * G a = 0 := by simp [E, n_images.entry, val_flip, b _ _ _ _ h, mul_nil val_zero]
    rw [n_dim, n_span, n_shift]; unfold n_sec at z ⊢; split <;> simp only [*] at z
    --> h✝ : x y < n_k c
    --> z : ∀ (a : ℕ), ((if a < n_k c then 0 else 1) ≠ if True then 0 else 1) → E (↑p) a (x y) * G a = 0
    --> ⊢ ∑ z ∈ range (n_k c + n_kF c), E (↑p) z (x y) * G z = ∑ x_1, E (↑p) (0 * min (n_k c) (n_kF c) + ↑x_1) (x y) * G (0 * min (n_k c) (n_kF c) + ↑x_1)
    · rw [← max_add_min, sum_range_add, sum_eq_zero (s := range (min _ _)) fun _ _ => z _ (by grind)]; /-> ⊢ ∑ x_1 ∈ range (max (n_k c) (n_kF c)), E (↑p) x_1 (x y) * G x_1 + 0 = … -/ simp [sum_range]
    --> h✝ : ¬x y < n_k c
    --> z : ∀ (a : ℕ), ((if a < n_k c then 0 else 1) ≠ if False then 0 else 1) → E (↑p) a (x y) * G a = 0
    --> ⊢ ∑ z ∈ range (n_k c + n_kF c), E (↑p) z (x y) * G z = ∑ x_1, E (↑p) (1 * min (n_k c) (n_kF c) + ↑x_1) (x y) * G (1 * min (n_k c) (n_kF c) + ↑x_1)
    · rw [← min_add_max, sum_range_add, sum_eq_zero fun _ _ => z _ (by grind)]; /-> ⊢ 0 + ∑ x_1 ∈ range (max (n_k c) (n_kF c)), E (↑p) (min (n_k c) (n_kF c) + x_1) (x y) * G (min (n_k c) (n_kF c) + x_1) = … -/ simp [sum_range]
  have a : Nr T (fun z => weighted x K c r (lu c (g * n_P c + z.2.1)) (ld c (g * n_P c + z.2.1)) z.2.2 z.1) 1e-10 :=
    ((nr_mul _ _ (by grw [e, ← Nat.one_le_of_lt hg] at s; simpa [hx.card] using s)).scale fun _ => (sg_abs _).le).symm.eq (l := fun _ => rfl) fun _ => (val_flip ..).symm
  have nT : l2 T ≤ 5 := (norm_spec (by
    --> ⊢ nn T = ∑ i ∈ range (if n_nodes c r 0 + g < n_nodes c r 0 then n_dim c else n_P c * n_dim c), ∑ j ∈ range (if n_nodes c r 0 + g < n_nodes c r 0 then n_dim c else n_span c), n_val (if n_nodes c r 0 + g < n_nodes c r 0 then n_N c r (n_nodes c r 0 + g) i j else n_images.T K c r (n_ix (n_dim c) ((n_nodes c r 0 + g - n_nodes c r 0) * n_P c + i / n_dim c) (i % n_dim c)) j) ^ 2
    simp only [add_lt_iff_neg_left, not_lt_zero, if_false, Nat.add_sub_cancel_left]
    --> ⊢ nn T = ∑ x ∈ range (n_P c * n_dim c), ∑ x_1 ∈ range (n_span c), n_val (n_images.T K c r (n_ix (n_dim c) (g * n_P c + x / n_dim c) (x % n_dim c)) x_1) ^ 2
    rw [sum_divmod fun p b => ∑ a ∈ range (n_span c), n_val (n_images.T K c r (n_ix _ (_ + p) b) a) ^ 2, sum_comm]
    --> ⊢ nn T = ∑ y ∈ range (n_dim c), ∑ x ∈ range (n_P c), ∑ a ∈ range (n_span c), n_val (n_images.T K c r (n_ix (n_dim c) (g * n_P c + x) y) a) ^ 2
    simp only [← hx _, nn, Fintype.sum_prod_type, sq]; simp only [sum_range]; congr! 2 with y _ p; exact win y p _ (E p · _) (eT y p))).2.trans (n (n_nodes c r 0 + g) (by omega))
  have nN : Op (of (tb x (n_N c r i))) 5 := op_norm ((norm_l2 _).trans_le ((norm_spec (by sum_ac [← hx _, nn, tb, if_pos hi])).2.trans (n i (by omega))))
  have X := l2_comp (l2_map (l2_comp nT fun z : (_ × _) × _ => (z.1.1, z.1.2, z.2)) nN) fun z : _ × _ × _ => ((z.1, z.2.1), z.2.2)
  --> X : (l2 fun i_1 => ∑ m, T ((((i_1.1, i_1.2.1), i_1.2.2).1, m).1.1, (((i_1.1, i_1.2.1), i_1.2.2).1, m).1.2, (((i_1.1, i_1.2.1), i_1.2.2).1, m).2) * of (tb x (n_N c r i)) m ((i_1.1, i_1.2.1), i_1.2.2).2) ≤ 5 * 5
  have h1 := (((a.comp fun z : (_ × _) × _ => (z.1.1, z.1.2, z.2)).map nN).comp fun z : _ × _ × _ => ((z.1, z.2.1), z.2.2)).con (w := 1) a X nT (by simp)
  have h2 := Nr.con (w := 1) (f' := fun z => n_val (n_images.A K c r (n_nodes c r 0 * 2 * n_dim c + n_ix (n_dim c) (g * n_P c + z.2.1.1) (x z.1)) ((i * 2 + n_sec c (x z.1)) * n_dim c + x z.2.2)))
    (dots_near b1 .fin (fun y _ _ => by
      --> y : ℕ;  x✝ : (y + x✝¹) % 2 = 1
      --> ⊢ n_val (if y < n_nodes c r 0 * 2 * n_dim c then n_N c r (y / n_dim c / 2) (y / n_dim c % 2 * n_shift c + x✝¹) (y % n_dim c) else n_images.T K c r (y - n_nodes c r 0 * 2 * n_dim c) x✝¹) = 0
      have := mod_par k y; have := pos_par w (y / n_dim c % 2); have := pos_par k (n_nodes c r 0 * 2); split; /-> this✝¹ : y % n_dim c % 2 = y % 2;  this✝ : y / n_dim c % 2 * n_shift c % 2 = 0;  this : n_nodes c r 0 * 2 * n_dim c % 2 = 0;  h✝ : y < n_nodes c r 0 * 2 * n_dim c  ⊢ n_val (n_N c r (y / n_dim c / 2) (y / n_dim c % 2 * n_shift c + x✝¹) (y % n_dim c)) = 0 -/ exacts [N_ev _ _ (by omega), keep_ev _ _ (by omega)])
    (by simp [hx.card]) fun z => by
      --> z : κ × Fin (n_P c) × κ  ⊢ (long)
      have s : n_sec c (x z.1) < 2 := by unfold n_sec; /-> ⊢ (if x z.1 < n_k c then 0 else 1) < 2 -/ split <;> simp
      simp only [add_lt_add_iff_left, ix_lt k, pos_lt hg z.2.1.2, pos_lt (pos_lt hi s), pos_eq, s, hx.lt, true_and, add_lt_iff_neg_left, not_lt_zero, if_false, if_true, Nat.add_sub_cancel_left, sg_zero, one_mul]
      --> ⊢ ∑ x_1, T (z.1, z.2.1, x_1) * of (tb x (n_N c r i)) x_1 z.2.2 = ∑ x_1, n_val (n_images.T K c r (n_ix (n_dim c) (g * n_P c + ↑z.2.1) (x z.1)) ↑x_1) * n_val (n_N c r i (n_sec c (x z.1) * n_shift c + ↑x_1) (x z.2.2))
      exact win _ _ _ (n_val <| n_N c r i · _) fun _ => rfl) .refl X nT (by simp)
  --> h2 : Nr (con 1 (fun i_1 => ∑ m, T ((((i_1.1, i_1.2.1), i_1.2.2).1, m).1.1, (((i_1.1, i_1.2.1), i_1.2.2).1, m).1.2, (((i_1.1, i_1.2.1), i_1.2.2).1, m).2) * of (tb x (n_N c r i)) m ((i_1.1, i_1.2.1), i_1.2.2).2) T) (con 1 (fun z => n_val (n_images.A K c r (n_nodes c r 0 * 2 * n_dim c + n_ix (n_dim c) (g * n_P c + ↑z.2.1) (x z.1)) ((i * 2 + n_sec c (x z.1)) * n_dim c + x z.2.2))) T) (n_eN c r * (5 + 0) + 5 * 5 * 0)
  intro B; have h3 := (h1.symm.trans h2).eq (f' := B) (fun _ => by sum_ac [B, un, con, Pi.one_apply]) fun _ => rfl
  --> B : κ × κ → ℝ
  --> h3 : Nr B (con 1 (fun z => n_val (n_images.A K c r (n_nodes c r 0 * 2 * n_dim c + n_ix (n_dim c) (g * n_P c + ↑z.2.1) (x z.1)) ((i * 2 + n_sec c (x z.1)) * n_dim c + x z.2.2))) T) (5 * 1e-10 * (5 + 1e-10) + 5 * 5 * 1e-10 + (n_eN c r * (5 + 0) + 5 * 5 * 0))
  --> ⊢ Nr B (fun z => if x z.2 ≤ x z.1 then tb x (n_images.one K c r i g) z.1 z.2 else B z) (7 * n_eN c r + 51e-10)
  refine .ite _ _ (((h3.comp _ Subtype.val_injective).trans (dots_near b2 (.ix h .fin .fin) (fun y z o => ?_) ((Fintype.card_subtype_le _).trans (by simp [hx.card])) fun ⟨(u, v), l⟩ => ?_)).mono (by linarith only))
  --> y z : ℕ;  o : (y + z) % 2 = 1  ⊢ n_val (n_images.long K c r y (z / n_span c) (n_lo (n_span c) z)) = 0
  · clear * - k h w kF P o par; have := lo_par h z; have := mod_par k y; have := pos_par k (n_G c); have := mod_par (k := n_dim c + n_kF c) (by omega) (y - n_G c * n_dim c)
    --> this✝² : (z / n_span c + n_lo (n_span c) z) % 2 = z % 2;  this✝¹ : y % n_dim c % 2 = y % 2
    --> this✝ : n_G c * n_dim c % 2 = 0
    --> this : (y - n_G c * n_dim c) % (n_dim c + n_kF c) % 2 = (y - n_G c * n_dim c) % 2
    simp only [n_images.long]; split <;> [apply keep_ev; apply dots_ev] <;> rw [Nat.add_mod] <;> simp only [par k, par P, par w, ix_par k, add_assoc]; /-> h✝ : y < n_G c * n_dim c  ⊢ ((z / n_span c + y % n_dim c) % 2 + n_lo (n_span c) z % 2) % 2 = 1 -/ omega
    --> h✝ : ¬y < n_G c * n_dim c
    --> ⊢ ((z / n_span c + if (y - n_G c * n_dim c) % (n_dim c + n_kF c) < n_dim c then (y - n_G c * n_dim c) % (n_dim c + n_kF c) else (y - n_G c * n_dim c) % (n_dim c + n_kF c) - n_kF c) % 2 + n_lo (n_span c) z % 2) % 2 = 1
    have := n_dim.eq_1 c; /-> this : n_dim c = n_k c + n_kF c -/ split <;> omega
  --> x✝ : { x_1 // x x_1.2 ≤ x x_1.1 };  u v : κ;  l : x (u, v).2 ≤ x (u, v).1  ⊢ (long)
  clear * - l hx h win hg hi hj; have := hx.lt u; have := n_dim.eq_1 c
  --> this✝ : x u < n_dim c;  this : n_dim c = n_k c + n_kF c  ⊢ (long)
  have y : let y := x u + n_sec c (x v) * n_kF c; y < n_dim c + n_kF c ∧ (if y < n_dim c then y else y - n_kF c) = x u ∧ (if y < n_dim c then 0 else 1) = n_sec c (x v) := by
    clear win; unfold n_sec; /-> ⊢ let y := x u + (if x v < n_k c then 0 else 1) * n_kF c; y < n_dim c + n_kF c ∧ … ∧ (if y < n_dim c then 0 else 1) = if x v < n_k c then 0 else 1 -/ split <;> grind
  have j : let m := n_nodes c r 1; let j := n_job2 (n_G c) m i g; j < m * n_G c + (n_nodes c r 0 - m) * 2 ∧
      (if j < m * n_G c then j % n_G c else (j - m * n_G c) % 2) = g ∧ (if j < m * n_G c then j / n_G c else m + (j - m * n_G c) / 2) = i := by
    by_cases l : i < n_nodes c r 1; simp only [n_job2, l, if_true, pos_lt l hg, pos_eq hg, Nat.lt_add_right, and_self]; simp [n_job2, l]; /-> l : ¬i < n_nodes c r 1  ⊢ (i - n_nodes c r 1) * 2 + g < (n_nodes c r 0 - n_nodes c r 1) * 2 ∧ g ≤ 1 ∧ n_nodes c r 1 + ((i - n_nodes c r 1) * 2 + g) / 2 = i -/ omega
  refine ⟨Nat.add_lt_add_left (pos_lt j.1 y.1) _, pos_lt hg (hx.lt _), ?_⟩
  simp only [con, Fintype.sum_prod_type]; congr! 1 with p; dsimp only at y j
  --> y : x u + n_sec c (x v) * n_kF c < n_dim c + n_kF c ∧ (if x u + n_sec c (x v) * n_kF c < n_dim c then x u + n_sec c (x v) * n_kF c else x u + n_sec c (x v) * n_kF c - n_kF c) = x u ∧ (if x u + n_sec c (x v) * n_kF c < n_dim c then 0 else 1) = n_sec c (x v)
  --> p : Fin (n_P c);  a✝ : p ∈ univ  ⊢ (long)
  simp only [pos_eq, ix_hi h, ix_lo h, Fin.is_lt, hx.lt, n_images.long, n_images.half, pos_lt hg, y, j, add_lt_iff_neg_left, not_lt_zero, if_false, if_true, Nat.add_sub_cancel_left, sg_zero, Pi.one_apply, one_mul, mul_comm (n_val (n_images.A ..))]
  exact win v p _ (fun a => n_val (n_images.A K c r _ (_ + a))) fun _ => rfl

theorem image_le {j} (z y) (hj : j < 4 ∧ z % 2 = j / 2) : ∑ t ∈ range (n_groups c j), ∑ p : Fin (n_P c),
      qf (tb x (n_run.q (n_images.out K c r) W c r z)) (weighted x K c r (lu c ((2 * t + j) * n_P c + p)) (ld c ((2 * t + j) * n_P c + p)) *ᵥ y) ≤
    qf (fun a b => ∑ i ∈ range (n_nodes c r (z % 2)), n_val (n_co c r i (n_sec c (x a) + n_sec c (x b)) z) * tb x (n_images.out K c r (i * 5 + j)) a b) y + n_use c r j z * nn y := by
  grw [sum_le_sum fun _ _ => sum_le_sum fun _ _ => q_le hx (dim_le f hc) .., n_use, Finset.sum_mul, Finset.sum_mul, qf_sum, ← sum_add_distrib]
  simp only [sum_comm (t := range (n_nodes ..))]; gcongr with i hi; rw [mem_range, hj.2] at hi
  --> i : ℕ;  hi : i < n_nodes c r (j / 2)
  --> ⊢ ∑ x_1 ∈ range (n_groups c j), ∑ x_2, qf (fun a b => … * tb x (n_N c r i) a b) (weighted x K c r (lu c ((2 * x_1 + j) * n_P c + ↑x_2)) (ld c ((2 * x_1 + j) * n_P c + ↑x_2)) *ᵥ y) ≤ qf (fun a b => n_val (n_co c r i (n_sec c (x a) + n_sec c (x b)) z) * …) y + √(n_val (n_co c r i 0 z) ^ 2 + n_val (n_co c r i 1 z) ^ 2 + n_val (n_co c r i 2 z) ^ 2) * (↑(n_groups c j) * (10 * n_eN c r + 8e-9)) * nn y
  have : Nr _ (un (tb x (n_images.out K c r (i * 5 + j)))) _ := sym_near (.sum (s := range (n_groups c j)) fun t l =>
    image_one (g := 2 * t + j) f hc hx ev ok b (by clear * - l hj; grind [n_groups, n_G]) (hi.trans_le (nodes_le _).1) (by clear * - l hj hi; grind [n_groups])) (fun _ _ => ?_) (fun _ _ _ => ?_) fun _ _ l => ?_
  rotate_left
  --> x✝¹ x✝ : κ
  --> ⊢ ∑ m ∈ range (n_groups c j), un (fun b b' => ∑ p, have T := weighted x K c r (lu c ((2 * m + j) * n_P c + ↑p)) (ld c ((2 * m + j) * n_P c + ↑p)); ∑ a, (∑ a', tb x (n_N c r i) a a' * T a' b') * T a b) (x✝¹, x✝) = ∑ m ∈ range (n_groups c j), un (fun b b' => ∑ p, have T := weighted x K c r (lu c ((2 * m + j) * n_P c + ↑p)) (ld c ((2 * m + j) * n_P c + ↑p)); ∑ a, (∑ a', tb x (n_N c r i) a a' * T a' b') * T a b) (x✝, x✝¹)
  · (conv_rhs => rw [show tb x (n_N c r i) = fun a b => tb x (n_N c r i) b a from funext₂ fun _ _ => congrArg _ (N_comm ..)]); /-> ⊢ … = ∑ m ∈ range (n_groups c j), un (fun b b' => ∑ p, have T := …; ∑ a, (∑ a', (fun a b => tb x (n_N c r i) b a) a a' * T a' b') * T a b) (x✝, x✝¹) -/ sum_ac [un]
  --> x✝ : (x✝² + x✝¹) % 2 = 1
  --> ⊢ n_val (if (i * 5 + j) % 5 = 4 then n_N c r ((i * 5 + j) / 5) x✝² x✝¹ else if (i * 5 + j) / 5 < n_nodes c r ((i * 5 + j) % 5 / 2) then n_images.total K c r ((i * 5 + j) / 5) ((i * 5 + j) % 5) x✝² x✝¹ else 0) = 0
  iterate 2
    simp only [tb, pos_eq (Nat.lt_succ_of_lt hj.1), hj.1.ne, hi, if_true, if_false, n_images.total, n_images.total.x, val_sum]; first | simp only [l, if_true] | swap
  --> ⊢ ∑ i_1 ∈ range (n_groups c j), n_val (n_images.one K c r i (2 * i_1 + j) x✝² x✝¹) = 0
  · have ⟨k, _, _, F⟩ := dim_even f c; have par {k} (e : k % 2 = 0) (a b) : (a * k + b) % 2 = b % 2 ∧ (b + a * k) % 2 = b % 2 := by simp [Nat.add_mod, pos_par e]
    --> k : n_dim c % 2 = 0;  left✝¹ : n_span c % 2 = 0;  left✝ : n_shift c % 2 = 0;  F : n_kF c % 2 = 0
    exact sum_eq_zero fun _ _ => dots_ev _ _ (by rw [Nat.add_mod]; simp only [par k, par F, par (k := n_dim c + n_kF c) (by omega)]; /-> x✝² : (x✝⁴ + x✝³) % 2 = 1;  x✝ : x✝¹ ∈ range (n_groups c j)  ⊢ (x✝⁴ % 2 + x✝³ % 2) % 2 = 1 -/ omega)
  --> this : Nr (fun i_1 => ∑ m ∈ range (n_groups c j), un (fun b b' => ∑ p, have T := weighted x K c r (lu c ((2 * m + j) * n_P c + ↑p)) (ld c ((2 * m + j) * n_P c + ↑p)); ∑ a, (∑ a', tb x (n_N c r i) a a' * T a' b') * T a b) i_1) (un (tb x (n_images.out K c r (i * 5 + j)))) (1.42 * ∑ m ∈ range (n_groups c j), (7 * n_eN c r + 51e-10))
  have e0 : 0 ≤ n_eN c r := p_nonneg ..
  replace := this.mono (e' := n_groups c j * (10 * n_eN c r + 8e-9)) (by rw [sum_const, card_range, nsmul_eq_mul, mul_left_comm]; gcongr; /-> ⊢ 1.42 * (7 * n_eN c r + 51e-10) ≤ 10 * n_eN c r + 8e-9 -/ linarith only [e0])
  --> this : Nr … … (↑(n_groups c j) * (10 * n_eN c r + 8e-9))
  refine le_of_eq_of_le ?_ ((Nr.qf (Co.Near.map this (Co.op_diag (f := fun p => n_val (n_co c r i (n_sec c (x p.1) + n_sec c (x p.2)) z)) (Real.sqrt_nonneg _) fun _ =>
    Real.abs_le_sqrt ?_)) y).trans_eq congr($(by simp only [mulVec_diagonal, un]) + _)); swap
  --> x✝ : κ × κ
  --> ⊢ n_val (n_co c r i (n_sec c (x x✝.1) + n_sec c (x x✝.2)) z) ^ 2 ≤ … + n_val (n_co c r i 2 z) ^ 2
  · have s (g) := sq_nonneg (n_val (n_co c r i g z)); unfold n_sec; /-> s : ∀ (g : ℕ), 0 ≤ n_val (n_co c r i g z) ^ 2  ⊢ n_val (n_co c r i ((if x x✝.1 < n_k c then 0 else 1) + if x x✝.2 < n_k c then 0 else 1) z) ^ 2 ≤ … -/ split_ifs <;> linarith only [s 0, s 1, s 2]
  --> ⊢ … = qf (fun i_1 j_1 => ((diagonal fun p => n_val (n_co c r i (n_sec c (x p.1) + n_sec c (x p.2)) z)) *ᵥ fun i_2 => ∑ m ∈ range (n_groups c j), un (fun b b' => ∑ p, have T := weighted x K c r (lu c ((2 * m + j) * n_P c + ↑p)) (ld c ((2 * m + j) * n_P c + ↑p)); ∑ a, (∑ a', tb x (n_N c r i) a a' * T a' b') * T a b) i_2) (i_1, j_1)) y
  simp only [mulVec_diagonal, un]; simp only [qf_vec, ← qf_sum, Finset.sum_mul, Finset.mul_sum]; congr! 7 with b1 b2 t _ p _ a1 _ a2
  --> b1 b2 : κ;  t : ℕ;  a✝³ : t ∈ range (n_groups c j);  p : Fin (n_P c);  a✝² : p ∈ univ;  a1 : κ
  --> a✝¹ : a1 ∈ univ;  a2 : κ;  a✝ : a2 ∈ univ  ⊢ (long)
  have this (u d p q) : n_sec c (x p) = n_sec c (x q) ∨ weighted x K c r u d p q = 0 := or_iff_not_imp_left.2 fun h => by simp [weighted, tb, b _ _ _ _ h, val_zero]
  replace := this (lu c ((2 * t + j) * n_P c + p)) (ld c ((2 * t + j) * n_P c + p))
  --> this : ∀ (p_1 q : κ), n_sec c (x p_1) = n_sec c (x q) ∨ weighted x K c r (lu c ((2 * t + j) * n_P c + ↑p)) (ld c ((2 * t + j) * n_P c + ↑p)) p_1 q = 0
  --> ⊢ (long)
  rcases this a1 b1 with h | h <;> rcases this a2 b2 with e | e <;> rw [h, e] <;> ring

end
end Nu

end

section -- Nu.Small


/-! What n_small adds to a compressed column. -/
namespace Nu
noncomputable section
open Finset Matrix Sp Numerics
open Co (Op)
open scoped Matrix.Norms.Frobenius Kronecker
attribute [local irreducible] n_val n_add n_sub n_mul n_flip n_mk n_near n_one n_prod.out l2 n_dots.out n_glue.out n_times.out n_gram.out n_sym.out n_norm.out n_keep.out n_sum.out n_psd.bad
variable {α : Type} [Fintype α] [DecidableEq α] {N c k : ℕ} {J : α → ℝ}

lemma val_ZZ (i n a b) : n_val (n_ZZ i n a b) = ∑ y : Fin n, n_val (n_Z i a y) * n_val (n_Z i b y) := by
  rw [n_ZZ_eq, n_ZZ.x, val_sum, sum_range]; congr! 1; /-> x✝ : Fin n;  a✝ : x✝ ∈ univ  ⊢ n_val (n_mul (n_Z i a ↑x✝) (n_Z i b ↑x✝)) = n_val (n_Z i a ↑x✝) * n_val (n_Z i b ↑x✝) -/ apply mul_exact <;> unfold n_Z <;> split <;> simp only [flip_half] <;> omega
lemma more_ok {K R X m} (ok : n_cases.bad K R X m c = 0) (j) (l : j < 5) : n_psd.bad (m j) (n_more c j) = 0 := by
  simpa [l, n_run.test, n_run.test.x] using (if_ok.1 (Nat.add_eq_zero_iff.1 ((if_ok.1 ok).1 0 (by unfold n_runs; split_ifs <;> simp))).2).1 j (by omega)
lemma beta_op (ok : n_psd.bad (n_small.end c) k = 0) (l : k ≤ 400) : Op (tab k (n_k (c % 5)) (n_Z c))ᵀ (n_beta c) := op_nn (Real.sqrt_nonneg _) fun y => by
  --> ⊢ nn ((tab k (n_k (c % 5)) (n_Z c))ᵀ *ᵥ y) ≤ n_beta c ^ 2 * nn y
  rw [← qf_gr, ← nn_const, ← qf_diag, ← sub_nonneg, ← qf_sub, show n_beta c ^ 2 = _ from Real.sq_sqrt (om_nonneg 10 c)]
  --> ⊢ 0 ≤ qf (fun i j => (if i = j then n_val (n_om 10 c) else 0) - gr (tab k (n_k (c % 5)) (n_Z c))ᵀ i j) y
  refine psd_le ok (by omega) .fin _ (by simp [gr, mul_comm, eq_comm]) (fun a b _ n => ?_) (by vals [n_small.end, val_ZZ]; simp [gr, tab, om]) y
  --> a b : Fin k;  x✝ : (↑a + ↑b) % 2 = 1;  n : a ≠ b
  --> ⊢ (if a = b then n_val (n_om 10 c) else 0) - gr (tab k (n_k (c % 5)) (n_Z c))ᵀ a b = 0
  rw [if_neg n, sub_eq_self]; refine sum_eq_zero fun _ _ => ?_; vals [tab, transpose_apply, of_apply, n_Z]; /-> x✝¹ : Fin (n_k (c % 5));  x✝ : x✝¹ ∈ univ  ⊢ ((if (↑a + ↑x✝¹) % 2 = 0 then sg (n_rawZ c (↑a) (↑x✝¹ / 2) % 2) * n_val (33554432 * (n_rawZ c (↑a) (↑x✝¹ / 2) / 2 * n_step c)) else 0) * if (↑b + ↑x✝¹) % 2 = 0 then sg (n_rawZ c (↑b) (↑x✝¹ / 2) % 2) * n_val (33554432 * (n_rawZ c (↑b) (↑x✝¹ / 2) / 2 * n_step c)) else 0) = 0 -/ split_ifs <;> first | omega | simp
lemma Ok.small {K G W} (o : Ok c) (ok : ∀ j < 5, n_psd.bad (n_small.more K G W c j) (n_more c j) = 0) (ev : Ev2 (G 0)) (z) :
    (∀ s < 2, nn (fun a : Fin _ => om c a * (o.Yᵀ *ᵥ z) a) ≤ nn fun i : Fin _ => om (n_half c s) (n_sel c s i) * z i) ∧
    (o.Yᵀ *ᵥ z = 0 → qf (fun i j : Fin _ => n_val (G 0 i j)) z ≤ (om 9 c + 1e-6) * nn z) := by
  replace ok (j) (l : j < 3) := (show n_more c j = n_n c from if_pos l) ▸ ok j (by omega); obtain ⟨k, n, -⟩ := o.f.lists c o.lt.2; have := o.lt; have z0 := nn_nonneg z
  --> ok : ∀ j < 3, n_psd.bad (n_small.more K G W c j) (n_n c) = 0;  k : n_k c ≤ 400;  n : n_n c ≤ 1600
  --> this : 0 < c ∧ c < 6;  z0 : 0 ≤ nn z
  have g (t) (h : t / 2 = 1) : Nr (un (gr (diagonal (fun a : Fin (n_k c) => if t % 2 = 0 then 1 else om c a) * o.Yᵀ))) (fun p : Fin _ × Fin _ => n_val (n_small.G K W c t p.1 p.2)) 1.3e-8 := by
    have l {s} (e : s / 2 = t / 2) : 1 < s := by omega
    refine (grams_near (F := 20) (.fin (n := n_k c)) (.fin (n := n_n c)) (by simp [h]) ⟨by omega, Nat.mul_mod_right .., k_even o.f c, by grw [k, n]; simp⟩ (fun _ e => by simpa only [l e, if_true] using Y_ev)
      (fun a => ?_) ((nr_mat.1 o.spec.2.1).symm.eq (fun _ => rfl) (by simp [l, Yt, tab])) (l2_mat (le_of_sq_le_sq ?_ (by simp))) fun _ => ?_).mono ?_
    --> a : Fin (n_k c)
    --> ⊢ |n_val (if t % 2 = 0 then n_one else if 1 < t then n_om c ↑a else if c = 0 then n_om 7 (↑a / if c = 0 then d_chi else n_k c) else n_mul (n_om 7 ((↑a / if c = 0 then d_chi else n_k c) / n_D c)) (n_om 7 (n_lo (n_D c) (↑a / if c = 0 then d_chi else n_k c))))| ≤ 1
    · rw [if_pos (l rfl)]; split; /-> h✝ : t % 2 = 0  ⊢ |n_val n_one| ≤ 1 -/ exacts [by simp [val_one], om_le o.f (by omega)]
    --> ⊢ ‖o.Y‖ ^ 2 ≤ 20 ^ 2
    · rw [norm_trace, o.spec.1.eq]; /-> ⊢ trace 1 ≤ 20 ^ 2 -/ norm_num [k]
    --> x✝ : Fin (n_n c) × Fin (n_n c)
    --> ⊢ un … x✝ = con (fun z => n_val (if t % 2 = 0 then n_one else if 1 < t then n_om c ↑z else if c = 0 then n_om 7 (↑z / if c = 0 then d_chi else n_k c) else n_mul (n_om 7 ((↑z / if c = 0 then d_chi else n_k c) / n_D c)) (n_om 7 (n_lo (n_D c) (↑z / if c = 0 then d_chi else n_k c)))) ^ 2) (fun x => o.Y x.1 x.2) (fun x => o.Y x.1 x.2) x✝
    · simp only [un, gr, diagonal_mul]; /-> ⊢ ∑ x, (if t % 2 = 0 then 1 else om c ↑x) * o.Yᵀ x x✝.1 * ((if t % 2 = 0 then 1 else om c ↑x) * o.Yᵀ x x✝.2) = … -/ sum_ac [con, val_if, val_one, om, l, if_true]
    --> ⊢ (1e-11 + 1e-10) * (2 * 20 + 1e-11 + 1e-10) + ↑(n_n c) * (↑(n_k c) * n_unit) ≤ 13e-9
    · rw [n_unit]; grw [k, n]; /-> ⊢ (1e-11 + 1e-10) * (2 * 20 + 1e-11 + 1e-10) + ↑1600 * (↑400 * (1 / 281474976710656)) ≤ 13e-9 -/ norm_num
  --> g : ∀ (t : ℕ), t / 2 = 1 → Nr (un (gr ((diagonal fun a => if t % 2 = 0 then 1 else om c ↑a) * o.Yᵀ))) (fun p => n_val (n_small.G K W c t ↑p.1 ↑p.2)) 13e-9
  have s (t a b) : n_small.G K W c t a b = n_small.G K W c t b a := sym_comm ..
  have e (t) : Ev2 (n_small.G K W c t) := sym_ev
  refine ⟨fun t h => ?_, fun h => ?_⟩
  --> t : ℕ;  h : t < 2
  --> ⊢ (nn fun a => om c ↑a * (o.Yᵀ *ᵥ z) a) ≤ nn fun i => om (n_half c t) (n_sel c t ↑i) * z i
  · have := psd_le (ok t (by omega)) (by omega) .fin
      (fun i j => (if i = j then om (n_half c t) (n_sel c t i) ^ 2 - 4000000 / 2 ^ 48 else 0) - n_val (n_small.G K W c 3 i j))
      (by clear * - s; grind) (by simp +contextual [e 3 _]) (by vals [n_small.more, h, val_omq, val_two 4000000]; simp) z
    --> this : 0 ≤ qf (fun i j => (if i = j then om (n_half c t) (n_sel c t ↑i) ^ 2 - 4000000 / 2 ^ 48 else 0) - n_val (n_small.G K W c 3 ↑i ↑j)) z
    vals [sub_mul, sum_sub_distrib, ← mul_pow] at this
    --> this : 0 ≤ ∑ x, (om (n_half c t) (n_sel c t ↑x) * z x) ^ 2 - 4000000 / 2 ^ 48 * nn z - qf (fun i j => n_val (n_small.G K W c 3 ↑i ↑j)) z
    have g := (g 3 rfl).qf z; simp only [un, qf_gr, ← mulVec_mulVec, nn, mulVec_diagonal, Nat.reduceMod, one_ne_zero, if_false] at g this z0 ⊢; /-> z0 : 0 ≤ ∑ i, z i ^ 2;  this : 0 ≤ … - 4000000 / 2 ^ 48 * ∑ i, z i ^ 2 - …;  g : ∑ x, (om c ↑x * (o.Yᵀ *ᵥ z) x) ^ 2 ≤ qf (fun i j => n_val (n_small.G K W c 3 ↑i ↑j)) z + 13e-9 * ∑ i, z i ^ 2  ⊢ ∑ x, (om c ↑x * (o.Yᵀ *ᵥ z) x) ^ 2 ≤ ∑ x, (om (n_half c t) (n_sel c t ↑x) * z x) ^ 2 -/ linarith only [g, this, z0]
  --> h : o.Yᵀ *ᵥ z = 0  ⊢ qf (fun i j => n_val (G 0 ↑i ↑j)) z ≤ (om 9 c + 1e-6) * nn z
  · have l : n_val (18 * n_one) = 18 := by norm_num [n_val, n_one, n_unit]
    have := psd_le (ok 2 (by omega)) (by omega) .fin
      (fun i j => (if i = j then om 9 c + om 9 c else 0) + 18 * n_val (n_small.G K W c 2 i j) - (n_val (G 0 i j) + n_val (G 0 j i)))
      (by clear * - s; grind) (fun i j h n => by simp [e 2 _ _ h, ev _ _ h, ev j i (by omega), n]) (fun _ _ => by vals [n_small.more, lt_irrefl]; simp [om]; grw [← l, val_mul]; norm_num) z
    --> this : 0 ≤ qf (fun i j => (if i = j then om 9 c + om 9 c else 0) + 18 * n_val (n_small.G K W c 2 ↑i ↑j) - (n_val (G 0 ↑i ↑j) + n_val (G 0 ↑j ↑i))) z
    have t : qf (fun i j : Fin _ => n_val (G 0 j i)) z = qf (fun i j : Fin _ => n_val (G 0 i j)) z := by sum_ac [qf]
    --> t : qf (fun i j => n_val (G 0 ↑j ↑i)) z = qf (fun i j => n_val (G 0 ↑i ↑j)) z
    have g := (g 2 rfl).symm.qf z; vals [un, qf_gr, ← mulVec_mulVec, h, mulVec_zero, nn_zero] at g this; /-> g : qf (fun i j => n_val (n_small.G K W c 2 ↑i ↑j)) z ≤ 0 + 13e-9 * nn z;  this : 0 ≤ (om 9 c + om 9 c) * nn z + 18 * qf (fun i j => n_val (n_small.G K W c 2 ↑i ↑j)) z - (qf (fun i j => n_val (G 0 ↑i ↑j)) z + qf (fun i j => n_val (G 0 ↑j ↑i)) z) -/ linarith only [g, this, z0, t]

def Pairs.fine {S0 S W A T G X Z} (p : Pairs N c J S0 S W A T G) (ok : n_merge.bad c = 0 ∧ Ev3 X) (h : c < 5) (b : n_small.bad Z c = 0)
    (s : ∀ j < 5, n_psd.bad (n_small.more (n_merge.K T G X c) G Z c j) (n_more c j) = 0) : Fine N c Fin.val J S (W * p.o.Y) (tab _ _ <| n_merge.K T G X c · ·)
    (fun t a b => n_small.R (n_merge.K T G X c) (n_merge.R T G X c) (n_merge.T T G X c) Z c t a b) (n_f c) (n_FF c) where
  rep := { p.rep ok with sym := p.sym.2, near := le_rfl }
  pure := p.pure.mul p.o.spec.2.2
  form t l y := by
    --> ⊢ wsq N N (wt t (n_U c)) (wt t (n_D c)) (res (n_U c) (n_D c) (W * ⋯.Y) fun x1 x2 => A x1 x2 * Yt c) y ≤ qf (fun a b => n_small.R (n_merge.K T G X c) (n_merge.R T G X c) (n_merge.T T G X c) Z c t ↑a ↑b) y
    have w := wt_eq ⟨p.o.lt.1, h⟩ l; have e := w.2.1 ▸ U_even p.o.f 7; have k := k_even p.o.f c
    --> w : n_U c = n_U 7 ∧ n_D c = n_U 7 ∧ wt t (n_U 7) = vw t;  e : n_D c % 2 = 0;  k : n_k c % 2 = 0
    have n {s} (e : s / 2 = t / 2) : ¬1 < s ∧ c ≠ 0 ∧ t / 2 = 0 := by have := p.o.lt; omega
    have v (u : Fin (n_U c)) (d : Fin (n_D c)) : n_val (if t % 2 = 0 then n_one else n_mul (n_om 7 u) (n_om 7 d)) = vw t u * vw t d := by
      vals [val_vv, vw, n_v, l, show u < n_U 7 ∧ d < n_U 7 ∧ t % 2 = t ∧ t % 5 = t by omega, om]; /-> ⊢ (if t = 0 then 1 else n_val (n_om 7 ↑u) * n_val (n_om 7 ↑d)) = (if t = 0 then 1 else n_val (n_om 7 ↑u)) * if t = 0 then 1 else n_val (n_om 7 ↑d) -/ split <;> simp
    have g : Nr _ (fun z : Fin _ × Fin _ => n_val (n_small.G (n_merge.K T G X c) Z c t z.1 z.2)) _ := grams_near (.ix k (.ix e (.fin (n := n_U c)) .fin) .fin) (.fin (n := n_k c)) (by simp [n rfl])
      ⟨by omega, k, pos_par k _, by simp only [n_small.bad, no_eq, if_ok, n rfl] at b; /-> b : (n_small.size Z c ≤ 4 ∧ n_k c * (n_U c * n_D c * if False then d_chi else n_k c) ≤ 100000000) ∧ True  ⊢ n_k c * (n_U c * n_D c * n_k c) ≤ 100000000 -/ exact b.1.2⟩
      (fun _ s _ x _ => by simp only [n s]; /-> s : x✝² / 2 = t / 2;  x : ℕ;  x✝ : (x✝¹ + x) % 2 = 1  ⊢ n_val (if False then n_Y c x✝¹ x else if False then Z (x / if False then d_chi else n_k c) (n_lo (if False then d_chi else n_k c) x) x✝¹ else n_merge.K T G X c ((x / if False then d_chi else n_k c) / n_D c) (n_lo (n_D c) (x / if False then d_chi else n_k c)) (n_lo (if False then d_chi else n_k c) x) x✝¹) = 0 -/ exact p.o.ev _ _ _ _ (by have := lo_par k x; have := lo_par e (x / n_k c); simp only [if_false]; /-> this✝ : (x / n_k c + n_lo (n_k c) x) % 2 = x % 2;  this : (x / n_k c / n_D c + n_lo (n_D c) (x / n_k c)) % 2 = x / n_k c % 2  ⊢ (x / n_k c / n_D c + n_lo (n_D c) (x / n_k c) + n_lo (n_k c) x + x✝¹) % 2 = 1 -/ omega))
      (fun _ => by simp only [n rfl, if_false, ix_hi, ix_lo, e, k, Fin.is_lt, v]; grw [abs_mul, vw_le p.o.f, vw_le p.o.f, one_mul]) (Nr.refl.eq (fun _ => rfl) (by simp [n rfl, st, tab, ix_hi, ix_lo, e, k]))
      (l2_comp (e := 4) (((nr_mat.1 (p.inner ok)).norm (l2_mat (p.norm' (p.rep ok).iso.op.T))).trans (by linarith only [p.err])) fun z : _ × (_ × _) × _ => ((z.2.1.1, z.2.1.2, z.2.2), z.1)) fun _ => rfl
    have a := p.form' ok (.inl l) y; vals [n_own, h.ne, l] at a
    --> a : wsq N N (vw t) (vw t) (res (n_U c) (n_D c) (W * ⋯.Y) fun x1 x2 => A x1 x2 * Yt c) y + wsq (n_U c) (n_D c) (vw t) (vw t) (fun x1 x2 => tab (n_k c) (n_k c) (n_merge.K T G X c x1 x2)) y ≤ qf (fun a b => n_merge.R T G X c t ↑a ↑b) y
    vals [n_small.R, n rfl, l]; grw [(g.symm.qf y).trans_eq (congrArg (· + _) (?_ : _ = wsq (n_U c) (n_D c) (vw t) (vw t) (tab (n_k c) _ <| n_merge.K T G X c · ·) y)), ← a,
      show wt t (n_U c) = vw t by simp only [w], show wt t (n_D c) = vw t by simp only [w], n_tiny]
    · linarith only [nn_nonneg y]
    · simp only [n rfl, if_false, ix_hi, ix_lo, e, k, Fin.is_lt, v]; /-> ⊢ qf (fun i j => con (fun z => (vw t ↑z.1.1 * vw t ↑z.1.2) ^ 2) (fun i => st (n_U c) (n_D c) (fun x1 x2 => tab (n_k c) (n_k c) (n_merge.K T G X c x1 x2)) (i.2.1.1, i.2.1.2, i.2.2) i.1) (fun i => st (n_U c) (n_D c) (fun x1 x2 => tab (n_k c) (n_k c) (n_merge.K T G X c x1 x2)) (i.2.1.1, i.2.1.2, i.2.2) i.1) (i, j)) y = wsq (n_U c) (n_D c) (vw t) (vw t) (fun x1 x2 => tab (n_k c) (n_k c) (n_merge.K T G X c x1 x2)) y -/ sum_ac [qf, con, st, wsq, bx, nn, sq]
  err y := by
    --> ⊢ nn ((st N N S * (W * ⋯.Y) - st N N fun u d => W * ⋯.Y * tab (n_k c) (n_k c) (n_merge.K T G X c u d) + res (n_U c) (n_D c) (W * ⋯.Y) (fun x1 x2 => A x1 x2 * Yt c) u d) *ᵥ y) ≤ 1e-8 * qf (fun a b => n_small.R (n_merge.K T G X c) (n_merge.R T G X c) (n_merge.T T G X c) Z c 3 ↑a ↑b) y
    grw [← sub_add_sub_cancel _ (st N N S0 * (W * p.o.Y)), add_mulVec, nn_add one_pos, nn_op (op_norm (p.rep ok).near), ← Matrix.sub_mul, ← mulVec_mulVec,
      p.tails (B := st N N S - st N N S0) (t := 0) ok (by omega) (p.dl.1.trans p.dl.2) p.tail]
    --> ⊢ (1 + 1) * (n_th c 0 * qf (tb Fin.val (n_merge.T T G X c 0)) y) + (1 + 1 / 1) * (n_e c ^ 2 * nn y) ≤ …
    unfold tb; vals [n_small.R, p.o.lt.1.ne', Nat.reduceLT, Nat.reduceEqDiff]; /-> ⊢ (1 + 1) * (n_th c 0 * qf (fun a b => n_val (n_merge.T T G X c 0 ↑a ↑b)) y) + (1 + 1 / 1) * (n_e c ^ 2 * nn y) ≤ 1e-8 * (200000000 * (n_e c ^ 2 * nn y + n_th c 0 * qf (fun a b => n_val (n_merge.T T G X c 0 ↑a ↑b)) y)) -/ linarith only
  out y := by
    --> ⊢ (bx N N fun u d => nn fun a => om c ↑a * ((W * ⋯.Y)ᵀ *ᵥ res (n_U c) (n_D c) (W * ⋯.Y) (fun x1 x2 => A x1 x2 * Yt c) u d *ᵥ y) a) ≤ qf (fun a b => n_small.R (n_merge.K T G X c) (n_merge.R T G X c) (n_merge.T T G X c) Z c 2 ↑a ↑b) y
    vals [n_small.R, p.o.lt.1.ne', lt_irrefl]; grw [← p.forms' ok (t := 2) (by simp), ← p.forms' ok (t := 3) (by simp), ← (p.out h.ne _).1, ← (p.out h.ne _).2]
    --> ⊢ … ≤ (outer N c 0 fun x1 x2 => Wᵀ *ᵥ A x1 x2 *ᵥ Yt c *ᵥ y) + (if 2 < 2 then 13.7 * n_err c + n_tiny else 0) * nn y + ((outer N c 1 fun x1 x2 => Wᵀ *ᵥ A x1 x2 *ᵥ Yt c *ᵥ y) + (if 3 < 2 then 13.7 * n_err c + n_tiny else 0) * nn y)
    simp only [Nat.reduceLT, if_false, zero_mul, add_zero, outer, bx_add, if_true, one_ne_zero]; gcongr with u _ d
    --> u : ℕ;  a✝¹ : u < N;  d : ℕ;  a✝ : d < N
    --> ⊢ (nn …) ≤ (far u ^ 2 * nn fun i => om (n_half c 0) (n_sel c 0 ↑i) * (Wᵀ *ᵥ A u d *ᵥ Yt c *ᵥ y) i) + far d ^ 2 * nn fun i => om (n_half c 1) (n_sel c 1 ↑i) * (Wᵀ *ᵥ A u d *ᵥ Yt c *ᵥ y) i
    rw [res]; split
    --> h✝ : u < n_U c ∧ d < n_D c
    --> ⊢ (nn fun a => om c ↑a * ((W * ⋯.Y)ᵀ *ᵥ (off (W * ⋯.Y) * (A u d * Yt c)) *ᵥ y) a) ≤ …
    · rw [mulVec_mulVec, ← Matrix.mul_assoc, (p.rep ok).iso.zero, nn]; simp; /-> ⊢ 0 ≤ (far u ^ 2 * nn fun i => om (n_half c 0) (n_sel c 0 ↑i) * ((Wᵀ * (A u d * Yt c)) *ᵥ y) i) + far d ^ 2 * nn fun i => om (n_half c 1) (n_sel c 1 ↑i) * ((Wᵀ * (A u d * Yt c)) *ᵥ y) i -/ positivity
    --> h✝ : ¬(u < n_U c ∧ d < n_D c)  ⊢ (nn fun a => om c ↑a * ((W * ⋯.Y)ᵀ *ᵥ (A u d * Yt c) *ᵥ y) a) ≤ …
    have := (p.o.small s (p.ev' 0) (Wᵀ *ᵥ A u d *ᵥ Yt c *ᵥ y)).1; have w := wt_eq ⟨p.o.lt.1, h⟩ two_pos
    --> this : ∀ s < 2, (nn fun a => om c ↑a * (⋯.Yᵀ *ᵥ Wᵀ *ᵥ A u d *ᵥ Yt c *ᵥ y) a) ≤ nn fun i => om (n_half c s) (n_sel c s ↑i) * (Wᵀ *ᵥ A u d *ᵥ Yt c *ᵥ y) i
    --> w : n_U c = n_U 7 ∧ n_D c = n_U 7 ∧ wt 0 (n_U 7) = vw 0
    grw [← this 0 two_pos, ← this 1 one_lt_two, ← add_mul]; simp only [transpose_mul, ← mulVec_mulVec, far]
    --> ⊢ (nn fun a => om c ↑a * (⋯.Yᵀ *ᵥ Wᵀ *ᵥ A u d *ᵥ Yt c *ᵥ y) a) ≤ ((if u < n_U 7 then 0 else 1) ^ 2 + (if d < n_U 7 then 0 else 1) ^ 2) * nn fun a => om c ↑a * (⋯.Yᵀ *ᵥ Wᵀ *ᵥ A u d *ᵥ Yt c *ᵥ y) a
    refine le_mul_of_one_le_left (nn_nonneg _) ?_; split_ifs <;> simp; /-> h✝¹ : u < n_U 7;  h✝ : d < n_U 7  ⊢ 1 ≤ 0 -/ omega
  op := by
    --> ⊢ Op (st N N S * off (W * ⋯.Y)) (n_f c)
    have := p.form 0 (by simp); rw [← add_sub_cancel (st N N S0) (st N N S), Matrix.add_mul]
    --> this : ∀ (x : Fin (n_n c) → ℝ), wsq N N (vw (n_own c 0 0)) (vw (n_own c 0 1)) A x ≤ qf (fun i j => n_val (G 0 ↑i ↑j)) x + n_eG c * nn x
    --> ⊢ Op (st N N S0 * off (W * ⋯.Y) + (st N N S - st N N S0) * off (W * ⋯.Y)) (n_f c)
    refine ((deflate p.iso p.o.spec.1 p.near' p.F ?_ fun z h => ?_).add (((op_norm p.dl.1).mul (p.rep ok).iso.op').mono (mul_one _).le)).mono p.rest
    --> ⊢ 0 ≤ om 9 c + n_eG c + 1e-6
    · linarith only [om_nonneg 9 c, eG_nonneg c]
    --> z : Fin (n_n c) → ℝ;  h : ⋯.Yᵀ *ᵥ z = 0  ⊢ nn (st N N A *ᵥ z) ≤ (om 9 c + n_eG c + 1e-6) * nn z
    simp only [n_own, ‹c < 5›.ne, if_false, two_pos, if_true, wsq_one] at this; /-> this : ∀ (x : Fin (n_n c) → ℝ), nn (st N N A *ᵥ x) ≤ qf (fun i j => n_val (G 0 ↑i ↑j)) x + n_eG c * nn x -/ linarith [this z, (p.o.small s (p.ev' 0) z).2 h]
  norm := by grw [mul_op (p.rep ok).iso.op', one_mul]; /-> ⊢ ‖st N N S‖ ≤ n_FF c -/ exact (norm_le_norm_add_norm_sub' ..).trans (add_le_add p.F p.dl.1)

end
end Nu

end

section -- Nu.Base



/-! The tiles that everything is built from: O, two of them, E, and the small edge. -/
namespace Nu
noncomputable section
open Finset Matrix Sp Numerics
open Co (Op)
open scoped Matrix.Norms.Frobenius Kronecker
attribute [local irreducible] n_val n_add n_sub n_mul n_flip n_mk n_near n_one n_prod.out l2 n_dots.out n_glue.out n_times.out n_gram.out n_sym.out n_norm.out n_keep.out n_sum.out n_psd.bad
variable {α κ : Type} [Fintype α] [Fintype κ] [DecidableEq α] [DecidableEq κ] {N U D c : ℕ} {t : Net} {V : Matrix (Fin d_chi) (Fin n_kE) ℝ} {e F : ℝ}

def flat (A : ℕ → Matrix α κ ℝ) : Tile α κ := fun u d => if d = 0 then A u else 0
def sgs (k : ℕ) (neg : ℕ → ℕ) (a : Fin k) : ℝ := sg (neg a)
def OT (t : Net) (k : ℕ) : Tile (Fin k) (Fin k) := fun u m => of fun a b => t.O a u b m
def ET (t : Net) (u : ℕ) := Dt.mat (t.E u)
def Eh (u : ℕ) := tab (n_k 7) (n_k 7) (n_E u)
def FT (u d : ℕ) := Eh u ⊗ₖ Eh d
lemma bx_flat {f} (h : 0 < D) (z : ∀ u d, d ≠ 0 → f u d = 0) : bx U D f = ∑ u ∈ range U, f u 0 := by
  rw [bx, sum_range]; congr! 1; /-> x✝ : Fin U;  a✝ : x✝ ∈ univ  ⊢ ∑ d, f ↑x✝ ↑d = f (↑x✝) 0 -/ exact Fintype.sum_eq_single (⟨0, h⟩ : Fin D) fun _ h => z _ _ (Fin.val_ne_of_ne h)
lemma Symm.flat {A : ℕ → Matrix α α ℝ} (h : ∀ u, (A u)ᵀ = A u) : Symm (flat A) := fun _ _ => by unfold Nu.flat; /-> ⊢ (if x✝ = 0 then A x✝¹ else 0)ᵀ = if x✝ = 0 then A x✝¹ else 0 -/ split <;> simp [h]
lemma shift_vec {R s w X} {A B : Tile α κ} (hw : ∀ m, |w m| ≤ 1) (b : ∀ x, nn (st N D (shift s B) *ᵥ x) ≤ e * qf R x) (a : ‖st U N A‖ ≤ F) (f : ∀ u d, B u d = B d u) :
    nn (st U D (shift s (mg N w A B)) *ᵥ X) ≤ e * F ^ 2 * ∑ a, qf R (X ⟨a, ·⟩) :=
  (mg_swap (B := (B <| s + ·))).trans_le (mg_vec hw (fun x => (b x).trans_eq' (by simp only [st_vec, f (s + _)]; exact sum_comm)) a)
lemma Eh_T (u) : (Eh u)ᵀ = Eh u := ext fun a _ => by simp [Eh, tab, n_E, add_right_comm u a, max_comm a.1, min_comm a.1]
lemma E_zero {u a b} (h : n_U 7 ≤ u ∨ (u + a + b) % 2 = 1) : n_val (n_E u a b) = 0 := by rw [n_E, if_neg (by omega), val_zero]

lemma EE_eq (t x n a b) : n_EE t x n a b = ∑ u ∈ range (n_U 7), ∑ i ∈ range n, vw t u ^ 2 * (n_val (n_E u (x + i) a) * n_val (n_E u (x + i) b)) := by rw [← sum_divmod]; /-> ⊢ n_EE t x n a b = ∑ p ∈ range (n_U 7 * n), vw t (p / n) ^ 2 * (n_val (n_E (p / n) (x + p % n) a) * n_val (n_E (p / n) (x + p % n) b)) -/ rfl
lemma RFt_eq {t a b} (h : a < n_kF c) (g : b < n_kF c) : n_RFt c t (max a b) (min a b) = n_RF c t a b := by
  rcases le_total b a with l | l <;> simp [n_RFt, *]
  --> l : a ≤ b  ⊢ n_RF c t b a = n_RF c t a b
  simp only [n_RF, n_GF, n_EEt, n_EE, n_id, add_comm b, eq_comm (a := b), fun u x s => mul_comm (n_val (n_E u x (n_sel c s b)))]
lemma RF_eq {t} (h : 0 < c) (l : t < 2) (a b) : n_RF c t a b = n_GF c t 0 0 a b - ∑ i ∈ range (n_kF c), n_GF c t (n_sel c 2 i + 1) (n_sel c 3 i + 1) a b := by
  have e {x a b} (h : (a + b) % 2 = 1) : n_EEt t x a b = 0 := by rw [n_EEt, n_EE]; /-> ⊢ ∑ p ∈ range (n_U 7 * if x = 0 then n_k 7 else 1), n_val (n_v t (p / if x = 0 then n_k 7 else 1)) ^ 2 * (n_val (n_E (p / if x = 0 then n_k 7 else 1) (x - 1 + p % if x = 0 then n_k 7 else 1) a) * n_val (n_E (p / if x = 0 then n_k 7 else 1) (x - 1 + p % if x = 0 then n_k 7 else 1) b)) = 0 -/ exact sum_eq_zero fun _ _ => mul_eq_zero_of_right _ (mul_eq_zero.2 (.imp E_zero E_zero (by omega)))
  rw [n_RF, if_neg (by omega), ite_eq_left_iff]; intro
  --> a✝ : ¬(0 < c ∧ t < 2 ∧ (a + b) % 2 = 0)
  --> ⊢ 0 = n_GF c t 0 0 a b - ∑ i ∈ range (n_kF c), n_GF c t (n_sel c 2 i + 1) (n_sel c 3 i + 1) a b
  simp [show ∀ x y, n_GF c t x y a b = 0 from fun _ _ => mul_eq_zero.2 (.imp e e (by simp [n_sel, n_part]; /-> ⊢ (n_list (c + 6) a % 256 + n_list (c + 6) b % 256) % 2 = 1 ∨ (n_list (c + 6) a / 512 * 2 + (n_list (c + 6) a + a) % 2 + (n_list (c + 6) b / 512 * 2 + (n_list (c + 6) b + b) % 2)) % 2 = 1 -/ omega))]

abbrev Small (N c : ℕ) {k} (J : α → ℝ) (S : Tile α α) (V : Matrix α (Fin k) ℝ) :=
  Fine N c (n_k c + ·.1) J S V (tab _ _ <| n_KF c · ·) (fun t a b => n_RF c t a b) (n_fF c) (n_fF c)
def Fine.small {J : α → ℝ} {k S V} (r : Rep N (n_U c) (n_D c) S V V (tab k k <| n_KF c · ·) (res (n_U c) (n_D c) V (S · · * V)) n_tiny) (p : Pure V J (sg <| n_neg c <| n_k c + ·))
    (z : ∀ {u d}, ¬(u < n_U c ∧ d < n_D c) → S u d = 0) (n : ‖st (n_U c) (n_D c) S‖ ^ 2 ≤ n_fF c ^ 2 + ‖st (n_U c) (n_D c) S * V‖ ^ 2)
    (h : ∀ t < 2, ∀ y, wsq (n_U c) (n_D c) (wt t (n_U c)) (wt t (n_D c)) (S · · * V) y - wsq (n_U c) (n_D c) (wt t (n_U c)) (wt t (n_D c)) (fun u d => Vᵀ * (S u d * V)) y =
      qf (fun a b : Fin k => n_RF c t a b) y) : Small N c J S V :=
  have n : ‖st N N S * off V‖ ≤ n_fF c := le_of_sq_le_sq (by
    --> ⊢ ‖st N N S * off V‖ ^ 2 ≤ n_fF c ^ 2
    have : ‖st (n_U c) (n_D c) S * off V‖ = ‖st N N S * off V‖ := by simp only [st_mul, st_ext r.le]; congr! 4; /-> ⊢ (if x✝¹ < n_U c ∧ x✝ < n_D c then S x✝¹ x✝ * off V else 0) = S x✝¹ x✝ * off V -/ exact ite_eq_left_iff.2 fun h => by simp [z h]
    linarith [this ▸ r.iso.right (st (n_U c) (n_D c) S)]) (abs_nonneg _)
  ⟨r, p, fun t l y => by
    --> ⊢ wsq N N (wt t (n_U c)) (wt t (n_D c)) (res (n_U c) (n_D c) V fun x1 x2 => S x1 x2 * V) y ≤ qf (fun a b => n_RF c t ↑a ↑b) y
    rw [wsq_res r.le r.iso, ← h t l]; gcongr ?_ - _; simp only [wsq, bx_ext r.le]; gcongr; split; rfl; /-> u : ℕ;  a✝¹ : u < N;  d : ℕ;  a✝ : d < N;  h✝ : ¬(u < n_U c ∧ d < n_D c)  ⊢ (wt t (n_U c) u * wt t (n_D c) d) ^ 2 * nn ((S u d * V) *ᵥ y) ≤ 0 -/ simp [z ‹_›, nn_zero],
  fun y => by grw [nn_op (op_norm r.near)]; vals [n_RF, n_tiny]; linarith only, fun y => (bx_le (g := 0) fun u _ d _ => by
    --> ⊢ (nn fun a => om c (n_k c + ↑a) * (Vᵀ *ᵥ res (n_U c) (n_D c) V (fun x1 x2 => S x1 x2 * V) u d *ᵥ y) a) ≤ 0 u d
    by_cases h : u < n_U c ∧ d < n_D c; simp [r.inside h, nn]; simp [res, z h, nn]).trans (by simp [bx, n_RF, qf]), op_norm n, n⟩

section
variable (f : Facts_nucleus) (h : 0 < c ∧ c < 5)
def getF (i : Fin (n_kF c)) := (((f.get c 0 i ⟨h.2, by simp, i.2.trans_le (f.letters c h.2).1⟩).2.1.resolve_left (by simp)).resolve_left h.1.ne').resolve_left i.2.not_ge
def pF (i : Fin (n_kF c)) : Fin (n_k 7) × Fin (n_k 7) := (⟨_, (getF f h i).1⟩, ⟨_, (getF f h i).2.1⟩)
def smallF (l : n_U 7 ≤ N) : Small N c (both (sgs _ (n_neg 7)) (sgs _ (n_neg 7))) FT (sel (pF f h)) := by
  obtain ⟨-, s, -, n, -⟩ := f.letters c h.2; replace n := n.resolve_left h.1.ne'; have w := wt_eq h two_pos
  --> s : n_dim c * (n_U c * n_D c * n_dim c) ≤ 100000000
  --> n : (∑ a ∈ range (n_k 7), n_EEt 0 0 a a) ^ 2 ≤ n_fF c ^ 2 + ∑ a ∈ range (n_kF c), n_GF c 0 0 0 a a
  --> w : n_U c = n_U 7 ∧ n_D c = n_U 7 ∧ wt 0 (n_U 7) = vw 0
  have i : (pF f h).Injective := fun i j e => Fin.ext (by simpa only [pF, (getF f h _).2.2.1] using congr(n_find (c + 6) $(e).1 $(e).2))
  refine .small (.of (by omega) (by simp [Symm, FT, ← kroneckerMap_transpose, Eh_T]) (iso_sel i) le_rfl (nr_mat.2 (.entry (n := 20000) (e := 1 / 2 ^ 47) (fun ((u, d, a), b) => ?_) ?_))
    (fun _ => ext fun _ _ => ?_) (by norm_num [st_mul, n_tiny])) (pure_sel fun i => sg_both.symm.trans (congrArg sg (getF f h i).2.2.2)) (fun _ => ext fun _ _ => mul_eq_zero.2 (.imp E_zero E_zero (by omega))) ?_ fun t l y => ?_
  --> x✝ : (Fin (n_U c) × Fin (n_D c) × Fin (n_kF c)) × Fin (n_kF c);  u : Fin (n_U c);  d : Fin (n_D c)
  --> a b : Fin (n_kF c)
  --> ⊢ |st (n_U c) (n_D c) (fun x1 x2 => (sel (pF f h))ᵀ * (FT x1 x2 * sel (pF f h))) ((u, d, a), b).1 ((u, d, a), b).2 - st (n_U c) (n_D c) (fun x1 x2 => tab (n_kF c) (n_kF c) (n_KF c x1 x2)) ((u, d, a), b).1 ((u, d, a), b).2| ≤ 1 / 2 ^ 47
  · simp only [st, of_apply, sel_mul, mul_sel, tab, n_KF, if_neg h.1.ne']; split; /-> h✝ : (↑u + ↑d + ↑a + ↑b) % 2 = 0  ⊢ |FT (↑u) (↑d) (pF f h a) (pF f h b) - n_val (n_mul (n_E (↑u) (n_sel c 2 ↑a) (n_sel c 2 ↑b)) (n_E (↑d) (n_sel c 3 ↑a) (n_sel c 3 ↑b)))| ≤ 1 / 2 ^ 47 -/ exact (abs_sub_comm ..).trans_le (val_mul ..)
    --> h✝ : ¬(↑u + ↑d + ↑a + ↑b) % 2 = 0  ⊢ |FT (↑u) (↑d) (pF f h a) (pF f h b) - n_val 0| ≤ 1 / 2 ^ 47
    rw [show FT u d _ _ = 0 from mul_eq_zero.2 (.imp E_zero E_zero (by simp [pF, n_sel, n_part]; omega))]; /-> ⊢ |0 - n_val 0| ≤ 1 / 2 ^ 47 -/ simp [val_zero]
  --> ⊢ Fintype.card ((Fin (n_U c) × Fin (n_D c) × Fin (n_kF c)) × Fin (n_kF c)) ≤ 20000 * 20000
  · grw [n_dim, ← le_add_self] at s; simp; /-> s : n_kF c * (n_U c * n_D c * n_kF c) ≤ 100000000  ⊢ n_U c * (n_D c * n_kF c) * n_kF c ≤ 400000000 -/ linarith only [s]
  --> x✝² : ¬(u✝ < n_U c ∧ d✝ < n_D c);  x✝¹ x✝ : Fin (n_kF c)
  --> ⊢ tab (n_kF c) (n_kF c) (n_KF c u✝ d✝) x✝¹ x✝ = 0 x✝¹ x✝
  · simp only [tab, of_apply, n_KF, if_neg h.1.ne', n_E]; split_ifs <;> first | omega | simp [n_val, n_mul]
  --> ⊢ ‖st (n_U c) (n_D c) FT‖ ^ 2 ≤ n_fF c ^ 2 + ‖st (n_U c) (n_D c) FT * sel (pF f h)‖ ^ 2
  · refine le_of_eq_of_le ?_ (n.trans_eq (congrArg _ ?_)) <;> simp [norm2, mul_sel, n_GF, n_EEt, EE_eq, vw_zero] <;> rw [w.1, w.2.1] <;> sum_ac [st, FT, Eh, tab, pF, sum_range, sq]
  --> t : ℕ;  l : t < 2;  y : Fin (n_kF c) → ℝ
  --> ⊢ wsq (n_U c) (n_D c) (wt t (n_U c)) (wt t (n_D c)) (fun x1 x2 => FT x1 x2 * sel (pF f h)) y - wsq (n_U c) (n_D c) (wt t (n_U c)) (wt t (n_D c)) (fun u d => (sel (pF f h))ᵀ * (FT u d * sel (pF f h))) y = qf (fun a b => n_RF c t ↑a ↑b) y
  · simp only [wt_eq h l, RF_eq h.1 l, qf_sub, wsq, nn, mulVec, sel_mul, mul_sel]; simp [n_GF, n_EEt, EE_eq]
    congr 1 <;> sum_ac [bx, qf, FT, Eh, tab, pF, sum_range, sq]
lemma _root_.Facts_nucleus.cols (l : c < 5) (f : Facts_nucleus) : ((((n_all.col.b0 c = 0 ∧ n_all.col.b1 c = 0) ∧ n_all.col.b2 c = 0) ∧ n_all.col.b3 c = 0) ∧ n_all.col.b4 c = 0) ∧ n_all.col.b5 c = 0 := by
  have := (if_ok.1 (n_all_eq ▸ f.all)).1.2.2.2; simp only [← Nat.add_eq_zero_iff, ← n_all.col.eq_1]; /-> this : n_all.col 0 = 0 ∧ n_all.col 1 = 0 ∧ n_all.col 2 = 0 ∧ n_all.col 3 = 0 ∧ n_all.col 4 = 0  ⊢ n_all.col c = 0 -/ interval_cases c <;> simp only [this]
def _root_.Facts_nucleus.halves := (if_ok.1 (n_all_eq.symm.trans f.all)).1
end

structure Ctx (t : Net) (V : Matrix (Fin d_chi) (Fin n_kE) ℝ) : Prop where
  f : Facts_nucleus
  w : t.Wf
  o : t.HasO
  low : t.Low V
  sym : ∀ u, (ET t u)ᵀ = ET t u
lemma X_ev : Ev3 g_X := fun _ _ _ h => by simp [g_X, g_Xt, h, val_zero]
lemma gE_ev : Ev3 g_E := fun _ _ _ h => by simp [g_E, h, val_zero]
lemma nX_ev : Ev3 n_X := fun _ _ _ _ => X_ev _ _ _ (by omega)
lemma O_ev : Ev4 n_O := fun _ _ _ _ h => by simp [n_O, h, val_zero]
lemma Xh_ev (f : Data) : Ev3 (n_all.Xh c) := fun p a m _ => by
  --> ⊢ n_val (n_all.Xh c p a m) = 0
  have k := k_even f 5; have := @ix_par _ (p - g_D) a f.size.1; have := f.size.2.2.2.1
  --> k : n_k 5 % 2 = 0;  this✝ : n_ix n_kE (p - g_D) a % 2 = (p - g_D + a) % 2;  this : g_D % 2 = 0
  rw [n_all.Xh, n_X0, n_VE]; split_ifs; /-> h✝¹ : c = 0;  h✝ : p < g_D  ⊢ n_val (g_E p m a) = 0 -/ exacts [gE_ev _ _ _ (by omega), by omega, val_zero, nX_ev _ _ _ ‹_›, Ok.Z_ev ⟨f, by decide⟩ f.size.1 _ _ _ ‹_›, gE_ev _ _ _ (by omega)]
lemma val_T6 (t a b) : n_val (n_all.T6 t a b) = n_rawv 12 (t - 1) * n_val (if t = 0 then 0 else n_add (n_all.H6 5 (t - 1) (t - 1) a b) (if a = b then n_rawv 11 6 else 0)) := by
  rw [n_all.T6, val_eq, val_eq, int_mk, int]; push_cast; ring

namespace Ctx
variable (h : Ctx t V)
include h
lemma le : n_U 7 ≤ g_D ∧ 2 ≤ n_U 7 ∧ g_D ≤ t.N ∧ n_k 6 ≤ o_Dlo ∧ o_Dlo ≤ 128 ∧ n_k 6 ≤ g_D ∧ 2 * n_M ≤ o_Dlo ∧ o_Dlo ≤ t.N ∧ d_chi % 2 = 0 := by
  have := h.f.dat.size; have := h.low.le; have := h.o.le; have := U_even h.f.dat 7; /-> this✝² : n_kE % 2 = 0 ∧ o_Dlo % 2 = 0 ∧ d_chi % 2 = 0 ∧ g_D % 2 = 0 ∧ n_U 7 ≤ n_U 5 ∧ 2 * n_M ≤ o_Dlo ∧ n_U 5 ≤ o_Dlo ∧ n_k 6 ≤ o_Dlo ∧ n_k 6 ≤ n_k 5 ∧ n_k 6 ≤ g_D ∧ n_U 7 ≤ g_D ∧ 0 < n_U 7 ∧ o_Dlo ≤ 128 ∧ g_D ≤ 128 ∧ n_k 5 ≤ 256 ∧ n_kE ≤ 256;  this✝¹ : g_D0 ≤ g_D ∧ g_D ≤ t.N;  this✝ : o_Dlo ≤ t.N;  this : n_U 7 % 2 = 0 -/ omega
lemma le0 : n_U 0 ≤ t.N ∧ n_D 0 ≤ t.N := show g_D ≤ _ ∧ 1 ≤ _ by have := h.le; /-> this : n_U 7 ≤ g_D ∧ 2 ≤ n_U 7 ∧ g_D ≤ t.N ∧ n_k 6 ≤ o_Dlo ∧ o_Dlo ≤ 128 ∧ n_k 6 ≤ g_D ∧ 2 * n_M ≤ o_Dlo ∧ o_Dlo ≤ t.N ∧ d_chi % 2 = 0 -/ omega
def smallE : Small t.N 0 (k := n_k 7) (sgs _ (n_neg 7)) (flat Eh) 1 := by
  have e (u d) : tab _ _ (n_KF 0 u d) = flat Eh u d := by ext; cases d; rfl; /-> i✝ j✝ : Fin (n_k 7)  ⊢ tab (n_k 7) (n_k 7) (n_KF 0 u (n✝ + 1)) i✝ j✝ = flat Eh u (n✝ + 1) i✝ j✝ -/ exact val_zero
  --> e : ∀ (u d : ℕ), tab (n_k 7) (n_k 7) (n_KF 0 u d) = flat Eh u d
  have z {u d} (l : ¬(u < g_D ∧ d < 1)) : flat Eh u d = 0 := ite_eq_right_iff.2 fun _ => ext fun _ _ => E_zero (by have := h.le; /-> u d : ℕ;  l : ¬(u < g_D ∧ d < 1);  x✝² : d = 0;  x✝¹ x✝ : Fin (n_k 7);  this : n_U 7 ≤ g_D ∧ 2 ≤ n_U 7 ∧ g_D ≤ t.N ∧ n_k 6 ≤ o_Dlo ∧ o_Dlo ≤ 128 ∧ n_k 6 ≤ g_D ∧ 2 * n_M ≤ o_Dlo ∧ o_Dlo ≤ t.N ∧ d_chi % 2 = 0  ⊢ n_U 7 ≤ u ∨ (u + ↑x✝¹ + ↑x✝) % 2 = 1 -/ omega)
  exact .small (.of h.le0 (.flat Eh_T) .one le_rfl le_rfl (e .. ▸ z) (by norm_num [e, n_tiny])) (fun a i e => by
    --> a i : Fin (n_k 7);  e : 1 a i ≠ 0  ⊢ sgs (n_k 7) (n_neg 7) a = (fun x => sg (n_neg 0 (n_k 0 + ↑x))) i
    obtain rfl : a = i := (by simpa [one_apply] using e); exact congrArg sg ((h.f.signs a (a.2.trans_le (h.f.letters 0 (by simp)).1)).2.1.resolve_left a.2.not_ge).symm) z (by simp [sq_nonneg])
    fun t _ => by simp [n_RF, qf_zero, show t ≠ 3 by omega]

lemma O_near {u m a b} (l : u < o_Dlo ∧ m < o_Dlo ∧ a < o_Dlo ∧ b < o_Dlo) : |t.O a u b m - n_val (n_O u m a b)| ≤ 1 / 2 ^ 36 := by
  convert h.o.fix a l.2.2.1 u l.1 b l.2.2.2 m l.2.1 using 3; rw [n_O, unfix]; split
  --> h✝ : (u + m + a + b) % 2 = 0
  --> ⊢ n_val (n_mk (256 * o_fix a u b m) 18014398509481984) = (↑(o_fix a u b m) - 2 ^ 46) / 2 ^ 40
  · rw [val_mk]; push_cast; /-> ⊢ (256 * ↑(o_fix a u b m) - 18014398509481984) / 2 ^ 48 = (↑(o_fix a u b m) - 2 ^ 46) / 2 ^ 40 -/ ring
  --> h✝ : ¬(u + m + a + b) % 2 = 0  ⊢ n_val 0 = (↑(o_fix a u b m) - 2 ^ 46) / 2 ^ 40
  · rw [h.o.odd]; norm_num [val_zero]; /-> ⊢ a < o_Dlo -/ all_goals omega
def _root_.Nu.hi (l : ℕ) : ℝ := if l < o_Dlo then 0 else 1
lemma O_hi : (Co.s4 t.N fun l u r d => hi l * t.O l u r d ^ 2) ≤ o_tail ^ 2 := h.o.tail.trans_eq' (by
  --> ⊢ (∑ l ∈ Ico o_Dlo t.N, t.sL fun u => t.sL fun r => t.sL fun d => t.O l u r d ^ 2) = Co.s4 t.N fun l u r d => hi l * t.O l u r d ^ 2
  simp only [Co.s4, ← Finset.mul_sum]; simp only [hi, ← not_le, ite_not, boole_mul, ← sum_filter]; congr 1; ext; /-> a✝ : ℕ  ⊢ a✝ ∈ Ico o_Dlo t.N ↔ a✝ ∈ {a ∈ range t.N | o_Dlo ≤ a} -/ simp [and_comm])
lemma O_tail (n) : ‖st t.N t.N (cut n (OT t t.N))‖ ≤ |g_Otail n| := le_of_abs_le <| sq_le_sq.1 <| (Co.O_tail h.w h.o n).trans_eq' (by
  --> ⊢ (Co.s4 t.N fun l u r d => (if n ≤ l then 1 else 0) * t.O l u r d ^ 2) = ‖st t.N t.N (cut n (OT t t.N))‖ ^ 2
  rw [← (Co.O_legs h.w _).2.2, norm2]; simp only [st, cut, of_apply, Matrix.ite_apply, Matrix.zero_apply, ← not_le, ite_not, ite_pow, boole_mul, zero_pow two_ne_zero]; /-> ⊢ (Co.s4 t.N fun l u r d => if n ≤ d then t.O l u r d ^ 2 else 0) = ∑ x, ∑ x_1, if n ≤ ↑x.2.1 then OT t t.N (↑x.1) (↑x.2.1) x.2.2 x_1 ^ 2 else 0 -/ sum_ac [Co.s4, OT, sum_range])
lemma O_flip (k u m) : OT t k u m = OT t k m u := ext fun _ _ => (h.w.diag ..).trans ((h.w.flip ..).trans (h.w.diag ..))
def V6 := sel (Fin.castLE (h.le.2.2.2.1.trans h.o.le))
lemma O_res {D s} (l : s + D ≤ t.N) (x) : nn (st t.N D (res o_Dlo D (sel (Fin.castLE h.o.le)) (shift s (OT t t.N · · * h.V6))) *ᵥ x) ≤ 2 * o_tail ^ 2 * nn x := by
  have i {n} (l : n ≤ t.N) := iso_sel (Fin.castLE_injective l)
  --> i : ∀ {n : ℕ} (l : n ≤ t.N), Iso (sel (Fin.castLE l))
  trans nn (st t.N t.N (res o_Dlo t.N (sel (Fin.castLE h.o.le)) (OT t t.N · · * h.V6)) *ᵥ x)
  --> ⊢ … ≤ nn (st t.N t.N (res o_Dlo t.N (sel (Fin.castLE ⋯)) fun x1 x2 => OT t t.N x1 x2 * h.V6) *ᵥ x)
  · simp only [← l2_nn]; gcongr
    --> ⊢ l2 (st t.N D (res o_Dlo D (sel (Fin.castLE ⋯)) (shift s fun x1 x2 => OT t t.N x1 x2 * h.V6)) *ᵥ x) ≤ l2 (st t.N t.N (res o_Dlo t.N (sel (Fin.castLE ⋯)) fun x1 x2 => OT t t.N x1 x2 * h.V6) *ᵥ x)
    refine le_of_eq_of_le ?_ (l2_comp le_rfl fun p : Fin t.N × Fin D × Fin t.N => (p.1, (⟨s + p.2.1, by omega⟩ : Fin t.N), p.2.2)); congr 1; ext; /-> x✝ : Fin t.N × Fin D × Fin t.N  ⊢ … x✝ = … (x✝.1, ⟨s + ↑x✝.2.1, ⋯⟩, x✝.2.2) -/ simp [st, res, shift, mulVec]
  --> ⊢ nn (st t.N t.N (res o_Dlo t.N (sel (Fin.castLE ⋯)) fun x1 x2 => OT t t.N x1 x2 * h.V6) *ᵥ x) ≤ 2 * o_tail ^ 2 * nn x
  grw [← h.O_hi, two_mul]; nth_rw 1 [← (Co.O_legs h.w hi).1]
  --> ⊢ … ≤ ((Co.s4 t.N fun l u r d => hi u * t.O l u r d ^ 2) + Co.s4 t.N fun l u r d => hi l * t.O l u r d ^ 2) * nn x
  trans bx t.N t.N fun u m => (∑ a : Fin t.N, (hi u + hi a) * nn fun b : Fin t.N => t.O a u b m) * nn (h.V6 *ᵥ x); swap
  --> ⊢ (bx t.N t.N fun u m => (∑ a, (hi u + hi ↑a) * nn fun b => t.O (↑a) u (↑b) m) * nn (h.V6 *ᵥ x)) ≤ …
  · rw [V6, (i _).vec]; generalize nn x = y; apply le_of_eq; /-> y : ℝ  ⊢ (bx t.N t.N fun u m => … * y) = … * y -/ sum_ac [bx, Co.s4, ← sum_add_distrib, sum_range, nn]
  --> ⊢ … ≤ bx t.N t.N fun u m => (∑ a, (hi u + hi ↑a) * nn fun b => t.O (↑a) u (↑b) m) * nn (h.V6 *ᵥ x)
  rw [st_vec]; gcongr 1 with u _ m hm; rw [res, hi]; erw [← Matrix.mul_assoc]; simp only [hm, and_true]
  --> u : ℕ;  a✝ : u < t.N;  m : ℕ;  hm : m < t.N
  --> ⊢ nn ((if u < o_Dlo then off (sel (Fin.castLE ⋯)) * OT t t.N u m * h.V6 else OT t t.N u m * h.V6) *ᵥ x) ≤ (∑ a, ((if u < o_Dlo then 0 else 1) + hi ↑a) * nn fun b => t.O (↑a) u (↑b) m) * nn (h.V6 *ᵥ x)
  split <;> erw [← mulVec_mulVec] <;> grw [nn_mul] <;> gcongr ?_ * _
  --> h✝ : u < o_Dlo
  --> ⊢ ‖off (sel (Fin.castLE ⋯)) * OT t t.N u m‖ ^ 2 ≤ ∑ x, (0 + hi ↑x) * nn fun b => t.O (↑x) u (↑b) m
  · rw [eq_sub_of_add_eq' ((i h.o.le).left _).symm, norm2, norm2]; simp only [sel_mul]
    --> ⊢ ∑ i, ∑ j, OT t t.N u m i j ^ 2 - ∑ x, ∑ x_1, OT t t.N u m (Fin.castLE ⋯ x) x_1 ^ 2 ≤ …
    erw [sum_ext h.o.le fun a => nn fun b : Fin t.N => t.O a u b m, ← sum_sub_distrib]; gcongr; unfold hi; /-> x : Fin t.N;  a✝ : x ∈ univ  ⊢ (∑ j, OT t t.N u m x j ^ 2 - if ↑x < o_Dlo then nn fun b => t.O (↑x) u (↑b) m else 0) ≤ (0 + if ↑x < o_Dlo then 0 else 1) * nn fun b => t.O (↑x) u (↑b) m -/ split <;> simp [nn, OT]
  --> h✝ : ¬u < o_Dlo  ⊢ ‖OT t t.N u m‖ ^ 2 ≤ ∑ x, (1 + hi ↑x) * nn fun b => t.O (↑x) u (↑b) m
  · rw [rows]; gcongr; /-> i : Fin t.N;  a✝ : i ∈ univ  ⊢ nn (OT t t.N u m i) ≤ (1 + hi ↑i) * nn fun b => t.O (↑i) u (↑b) m -/ exact le_mul_of_one_le_left (nn_nonneg _) (by simp [hi]; /-> ⊢ 0 ≤ if ↑i < o_Dlo then 0 else 1 -/ positivity)
lemma O_far (m) (g : m < n_M) (x) : nn (st t.N 1 (shift (n_M + m) (OT t _)) *ᵥ h.V6 *ᵥ x) ≤ n_th 6 (m + 1) * qf (tb Fin.val (n_all.T6 (m + 1))) x := by
  have l := h.le; have f := h.f.dat; have e := f.size.2.1; have i := iso_sel (Fin.castLE_injective h.o.le); have x0 := nn_nonneg x
  --> l : n_U 7 ≤ g_D ∧ 2 ≤ n_U 7 ∧ g_D ≤ t.N ∧ n_k 6 ≤ o_Dlo ∧ o_Dlo ≤ 128 ∧ n_k 6 ≤ g_D ∧ 2 * n_M ≤ o_Dlo ∧ o_Dlo ≤ t.N ∧ d_chi % 2 = 0
  --> f : Data;  e : o_Dlo % 2 = 0;  i : Iso (sel (Fin.castLE ⋯));  x0 : 0 ≤ nn x
  have v (u a) : n_val (n_vH 6 5 u a) = 1 := val_one
  let A := st o_Dlo 1 fun u d => (sel (Fin.castLE h.o.le))ᵀ * shift (n_M + m) (OT t t.N · · * h.V6) u d
  have n : ‖A‖ ≤ 0.05 := ((st_le fun _ _ _ _ => by grw [op_mul i.op.T, one_mul]; exact (mul_op (iso_sel (Fin.castLE_injective _)).op _).trans_eq (one_mul _)).trans
    ((shift_le (D := 1) (m := m) (by omega)).trans (h.O_tail n_M))).trans ((one_mul _).ge.trans f.six.2.2.1)
  have G : Nr (un (gr A)) (un (tb Fin.val (n_all.H6 5 m m))) _ := gram_near h.f.halves.1.1 (.ix e .fin .fin) (n_ix n_M ·.1 m) (by decide)
    (fun _ i x _ => by
      --> x0 : 0 ≤ nn x✝²;  i x : ℕ;  x✝ : (i + x) % 2 = 1
      --> ⊢ n_val (n_double.entry n_K6 x✝¹ (x / n_ko 6) (n_lo n_M i) (n_lo (n_ko 6) x) (i / n_M)) = 0
      have := lo_par (n := n_ko 6) e x; have := lo_par M_even i; have := M_even; clear l
      --> this✝¹ : (x / n_ko 6 + n_lo (n_ko 6) x) % 2 = x % 2;  this✝ : (i / n_M + n_lo n_M i) % 2 = i % 2
      --> this : n_M % 2 = 0
      simp only [n_double.entry, n_K6, n_O]; split_ifs <;> first | omega | exact val_zero)
    (by simp [ix_lt M_even g, Nat.le_mul_of_pos_right _ g.pos]) (by simp [v]) (.entry (n := 1449) (e := 1 / 2 ^ 36) (fun z => by
      --> z : Fin (n_k 6) × Fin (n_U 6) × Fin o_Dlo
      --> ⊢ |A ((z.2.1, 0, z.2.2), z.1).1 ((z.2.1, 0, z.2.2), z.1).2 - n_val (n_double.entry n_K6 5 (n_ix o_Dlo ↑z.2.1 ↑z.2.2 / n_ko 6) (n_lo n_M (n_ix n_M (↑z.1) m)) (n_lo (n_ko 6) (n_ix o_Dlo ↑z.2.1 ↑z.2.2)) (n_ix n_M (↑z.1) m / n_M))| ≤ 1 / 2 ^ 36
      simp only [A, st, of_apply, sel_mul, shift, show n_ko 6 = o_Dlo from rfl, ix_hi, ix_lo, e, g, M_even, Fin.is_lt]; erw [mul_sel]; apply h.O_near; simp; (have : n_U 6 = o_Dlo := rfl); /-> ⊢ n_M + m < o_Dlo ∧ ↑z.1 < o_Dlo -/ omega)
      (by simp [n_U]; grw [l.2.2.2.1, l.2.2.2.2.1]; /-> ⊢ 128 * (128 * 128) ≤ 2099601 -/ simp))
    (l2_comp (l2_mat n) fun z : _ × _ × _ => ((z.2.1, 0, z.2.2), z.1)) fun _ => by simp [un, gr, con, v, Fintype.sum_prod_type]; /-> x✝ : Fin (n_k 6) × Fin (n_k 6)  ⊢ ∑ x, ∑ y, A (x, 0, y) x✝.1 * A (x, 0, y) x✝.2 = ∑ x, ∑ x_1, A (x, 0, x_1) x✝.1 * A (x, 0, x_1) x✝.2 -/ rfl
  --> G : Nr (un (gr A)) (un (tb Fin.val (n_all.H6 5 m m))) ((↑1449 * (1 / 2 ^ 36) + 1e-10) * (2 * 5e-2 + ↑1449 * (1 / 2 ^ 36) + 1e-10) + ↑(Fintype.card (Fin (n_k 6))) * n_eH 6)
  have a := h.O_res (s := n_M + m) (D := 1) (by omega) x; rw [wsq_st, wsq_res ⟨h.o.le, le_rfl⟩ i, ← wsq_st, ← wsq_st, ← qf_gr A] at a
  --> a : nn (st t.N 1 (shift (n_M + m) fun x1 x2 => OT t t.N x1 x2 * h.V6) *ᵥ x) - qf (gr A) x ≤ 2 * o_tail ^ 2 * nn x
  replace a : nn (st t.N 1 (shift (n_M + m) (OT t t.N · · * h.V6)) *ᵥ x) ≤ qe (n_all.H6 5 m m) (n_val (n_rawv 11 6)) x := by
    grw [qe, ← f.six.2.2.2.2.2]; have : qf (gr A) x ≤ _ := G.qf x; simp only [un, tb, Fintype.card_fin] at this; push_cast at this; /-> this : qf (gr A) x ≤ qf (fun i j => n_val (n_all.H6 5 m m ↑i ↑j)) x + ((1449 * (1 / 2 ^ 36) + 1e-10) * (2 * 5e-2 + 1449 * (1 / 2 ^ 36) + 1e-10) + ↑(n_k 6) * n_eH 6) * nn x  ⊢ … ≤ qf (fun i j => n_val (n_all.H6 5 m m ↑i ↑j)) x + (2 * o_tail ^ 2 + ↑(n_k 6) * n_eH 6 + 3e-9) * nn x -/ linarith only [a, this, x0]
  unfold tb; vals [val_T6, m.succ_ne_zero, Nat.add_sub_cancel]; have := (nn_nonneg _).trans a
  --> this : 0 ≤ qe (n_all.H6 5 m m) (n_val (n_rawv 11 6)) x
  --> ⊢ … ≤ n_th 6 (m + 1) * (↑(n_rawv 12 m) * (qf (fun i j => n_val (n_all.H6 5 m m ↑i ↑j)) x + n_val (n_rawv 11 6) * nn x))
  grw [← mul_assoc, ← qe, ← (((f.get 0 0 m).2.2.2.2.2.2.2.resolve_left (by simp)).resolve_left g.not_ge).1, ← a, one_mul, mulVec_mulVec]; /-> ⊢ nn ((… * h.V6) *ᵥ x) ≤ nn (st t.N 1 (shift (n_M + m) fun x1 x2 => OT t t.N x1 x2 * h.V6) *ᵥ x) -/ rfl
def half6 : Half t.N 6 (sgs _ o_neg) (OT t _) h.V6 n_K6 n_all.H6 n_R6 n_all.T6 := by
  have l := h.le; have f := h.f.dat; have i {n} (l : n ≤ t.N) := iso_sel (Fin.castLE_injective l)
  --> l : n_U 7 ≤ g_D ∧ 2 ≤ n_U 7 ∧ g_D ≤ t.N ∧ n_k 6 ≤ o_Dlo ∧ o_Dlo ≤ 128 ∧ n_k 6 ≤ g_D ∧ 2 * n_M ≤ o_Dlo ∧ o_Dlo ≤ t.N ∧ d_chi % 2 = 0
  --> f : Data;  i : ∀ {n : ℕ} (l : n ≤ t.N), Iso (sel (Fin.castLE l))
  have r : Rep t.N o_Dlo n_M (OT t _) h.V6 _ (tab _ _ <| n_K6 · ·) (res _ _ _ (OT t t.N · · * h.V6)) (n_e 6) := .of (by omega) (fun _ _ => ext fun _ _ => h.w.flip ..) (i h.o.le) le_rfl
    (nr_mat.2 (.entry (n := 16384) (e := 1 / 2 ^ 36) (fun _ => by simp only [st, of_apply, sel_mul, tab, n_K6, Fin.is_lt, and_self, if_true]; erw [mul_sel]; apply h.O_near; simp; /-> x✝ : (Fin o_Dlo × Fin n_M × Fin o_Dlo) × Fin (n_k 6)  ⊢ ↑x✝.1.2.1 < o_Dlo ∧ ↑x✝.2 < o_Dlo -/ omega)
      (by simp; /-> ⊢ o_Dlo * (n_M * o_Dlo) * n_k 6 ≤ 268435456 -/ grw [l.2.2.2.1, show n_M ≤ o_Dlo by omega, l.2.2.2.2.1])))
    (fun _ => ext fun _ _ => (congrArg n_val (if_neg (by omega))).trans val_zero) (f.six.1.trans' (by erw [st_mul, sub_self]; /-> ⊢ ‖0‖ + ↑16384 * (1 / 2 ^ 36) ≤ 3e-7 -/ norm_num))
  --> r : Rep t.N o_Dlo n_M (OT t t.N) h.V6 (sel (Fin.castLE ⋯)) (fun x1 x2 => tab o_Dlo (n_k 6) (n_K6 x1 x2)) (res o_Dlo n_M (sel (Fin.castLE ⋯)) fun x1 x2 => OT t t.N x1 x2 * h.V6) (n_e 6)
  have z : st t.N t.N (OT t t.N - OT t _) = 0 := sub_self (st t.N t.N (OT t t.N)); have tl (m) := (h.O_tail m).trans (one_mul _).ge
  --> z : st t.N t.N (OT t t.N - OT t t.N) = 0
  --> tl : ∀ (m : ℕ), ‖st t.N t.N (cut m (OT t t.N))‖ ≤ 1 * |g_Otail m|
  refine ⟨r, ⟨rfl, h.f.halves.1.1, h.f.halves.2.1⟩, .inr rfl, l.2.2.2.1, by ext; erw [mul_sel]; rfl, pure_sel fun a => congrArg sg ((h.f.signs a (by omega)).2.2.1.resolve_left a.2.not_ge).symm,
    fun s _ x _ => ?_, (tl 0).trans f.six.2.1, fun m => ⟨tl m, tl m⟩, fun _ _ _ _ h => by simp [n_K6, n_O, h, val_zero], ⟨r.sym, by omega, fun _ => ⟨fun a b _ => ?_, fun a b => ?_⟩⟩,
    by rw [z, norm_zero, n_dl, n_x]; positivity, by simp [z, nn_zero, qf, tb, val_T6, val_zero, -sub_self], h.O_far⟩
  --> s : ℕ;  x✝¹ : s < n_kept 6;  x : Fin (n_k 6) → ℝ
  --> x✝ : s < 2 → ∀ (m : Fin n_M), qf (tb Fin.val (n_all.H6 s ↑m ↑m)) x - (↑(n_k 6) * n_eH 6 + n_tiny) * nn x ≤ ∑ u, vw s ↑u ^ 2 * nn (tab (n_ko 6) (n_k 6) (n_K6 ↑u ↑m) *ᵥ x)
  --> ⊢ wsq t.N n_M (vw s) (vw 3) (res o_Dlo n_M (sel (Fin.castLE ⋯)) fun x1 x2 => OT t t.N x1 x2 * h.V6) x ≤ qf (fun a b => n_R6 s ↑a ↑b) x
  · vals [n_R6]; grw [← h.O_res (s := 0) (D := n_M) (by omega), st_vec, wsq]; gcongr 1; grw [← sq_abs, abs_mul, vw_le f, vw_le f]; /-> u : ℕ;  a✝¹ : u < t.N;  d : ℕ;  a✝ : d < n_M  ⊢ (1 * 1) ^ 2 * nn (res o_Dlo n_M (sel (Fin.castLE ⋯)) (fun x1 x2 => OT t t.N x1 x2 * h.V6) u d *ᵥ x) ≤ nn (res o_Dlo n_M (sel (Fin.castLE ⋯)) (shift 0 fun x1 x2 => OT t t.N x1 x2 * h.V6) u d *ᵥ x) -/ simp [res, shift]
  --> a b : ℕ;  x✝ : (a + b) % 2 = 1  ⊢ n_val (n_all.T6 x✝¹ a b) = 0
  · vals [val_T6, show a ≠ b by omega, n_all.H6, n_double.H, n_double.G]; rw [gram_ev _ _ (by rw [Nat.add_mod, ix_par M_even, ix_par M_even]; omega)]; /-> ⊢ (↑(n_rawv 12 (x✝¹ - 1)) * if x✝¹ = 0 then 0 else 0 + 0) = 0 -/ simp
  --> a b : ℕ  ⊢ n_val (n_all.T6 x✝ a b) = n_val (n_all.T6 x✝ b a)
  · simp only [val_T6, n_all.H6, n_double.H, n_double.G, gram_comm (n_ix _ a _), eq_comm (a := a)]

lemma o5 : Ok 5 := ⟨h.f.dat, by decide⟩
def V5 := h.o5.W h.V6 h.V6 * h.o5.Y
def _root_.Nu.OO (t : Net) := mg t.N (Jm 5) (OT t t.N) (OT t t.N)
lemma OO_tail {w} (l : ∀ m, |w m| ≤ 1) (n) : ‖st t.N t.N (cut n (mg t.N w (OT t t.N) (OT t t.N)))‖ ≤ n_F 6 * |g_Otail n| := by
  grw [← mg_le (D := t.N) (A := OT t t.N) (B := fun d m => cut n (OT t t.N) m d) l h.half6.F ((norm_congr (by sum_ac [st])).trans_le (h.O_tail n))]
  --> ⊢ … ≤ ‖st t.N t.N (mg t.N w (OT t t.N) fun d m => cut n (OT t t.N) m d)‖
  apply le_of_eq; congr! 2; ext u d : 2; unfold cut; /-> u d : ℕ  ⊢ (if d < n then 0 else mg t.N w (OT t t.N) (OT t t.N) u d) = mg t.N w (OT t t.N) (fun d m => if d < n then 0 else OT t t.N m d) u d -/ split <;> simp [mg, ‹_›, h.O_flip _ d]
lemma OO_far {m} (g : m < n_M) (x) : nn (st t.N 1 (shift (n_M + m) (OO t)) *ᵥ h.o5.W h.V6 h.V6 *ᵥ x) ≤ 1.98 * n_th 5 (m + 1) * qe (n_all.f5 (m + 1 + 4)) 1e-9 x := by
  have q (y) := nonneg_of_mul_nonneg_right ((nn_nonneg _).trans (h.O_far m g y)) (th_pos ..).2
  --> q : ∀ (y : Fin (n_k 6) → ℝ), 0 ≤ qf (tb Fin.val (n_all.T6 (m + 1))) y
  have := shift_vec (s := n_M + m) (N := t.N) (D := 1) (A := (OT t t.N · · * h.V6)) (X := sel h.o5.sl *ᵥ x) (B := (OT t t.N · · * h.V6)) (@Jm_le 5) (fun y => (h.O_far m g y).trans_eq' (by erw [mulVec_mulVec]; /-> y : Fin (n_k (n_half 5 0)) → ℝ  ⊢ nn ((st t.N 1 (shift (n_M + m) (OT t t.N)) * h.V6) *ᵥ y) = nn (st t.N 1 (shift (n_M + m) fun x1 x2 => OT t t.N x1 x2 * h.V6) *ᵥ y) -/ rfl))
    ((mul_op h.half6.iso.op (st _ _ (OT t t.N))).trans ((one_mul _).trans_le h.half6.F)) fun u d => by rw [h.O_flip]
  --> this : nn (st t.N 1 (shift (n_M + m) (mg t.N (Jm 5) (fun x1 x2 => OT t t.N x1 x2 * h.V6) fun x1 x2 => OT t t.N x1 x2 * h.V6)) *ᵥ sel ⋯.sl *ᵥ x) ≤ n_th 6 (m + 1) * n_F 6 ^ 2 * ∑ a, qf (tb Fin.val (n_all.T6 (m + 1))) fun x_1 => (sel ⋯.sl *ᵥ x) (a, x_1)
  refine le_of_eq_of_le ?_ (this.trans ?_)
  --> ⊢ … = nn (st t.N 1 (shift (n_M + m) (mg t.N (Jm 5) (fun x1 x2 => OT t t.N x1 x2 * h.V6) fun x1 x2 => OT t t.N x1 x2 * h.V6)) *ᵥ sel ⋯.sl *ᵥ x)
  · have e (S V V' s) : st t.N 1 (shift s (mg t.N (Jm 5) S S)) *ᵥ h.o5.W (α := Fin t.N) V V' *ᵥ x = st t.N 1 (shift s (mg t.N (Jm 5) (α := Fin t.N) (S · · * V) (S · · * V'))) *ᵥ sel h.o5.sl *ᵥ x := by
      rw [Ok.W, ← mulVec_mulVec x, mulVec_mulVec, st_mul]; simp only [shift, mg_mul]; /-> ⊢ (st t.N 1 fun x1 x2 => mg t.N (Jm 5) (fun x1 x2 => S x1 x2 * V) (fun x1 x2 => S x1 x2 * V') x1 (s + x2)) *ᵥ sel ⋯.sl *ᵥ x = … -/ rfl
    exact congrArg nn (e ..)
  --> ⊢ (n_th 6 (m + 1) * n_F 6 ^ 2 * ∑ a, qf (tb Fin.val (n_all.T6 (m + 1))) fun x_1 => (sel ⋯.sl *ᵥ x) (a, x_1)) ≤ …
  grw [qe, n_all.f5, pairs_lift h.o5, mul_comm (n_th ..), (((h.f.dat.get 0 0 m (by have := h.le; omega)).2.2.2.2.2.2.2.resolve_left (by simp)).resolve_left g.not_ge).2, ← nn_nonneg]
  · unfold tb; simp [n_pairs.lift, val_zero, qf_zero]; /-> ⊢ (1.98 * n_th 5 (m + 1) * ∑ a, qf (fun a b => n_val (n_all.T6 (m + 1) ↑a ↑b)) fun x_1 => (sel ⋯.sl *ᵥ x) (a, x_1)) ≤ 1.98 * n_th 5 (m + 1) * ∑ x_1, qf (fun a b => n_val (n_all.T6 (m + 1) ↑a ↑b)) fun x_2 => (sel ⋯.sl *ᵥ x) (x_1, x_2) -/ rfl
  --> ⊢ 0 ≤ 1.98 * n_th 5 (m + 1)
  exacts [by linarith only [th_pos 5 (m + 1)], sum_nonneg fun _ _ => q _]
def half5 : Half t.N 5 (both (sgs _ o_neg) (sgs _ o_neg)) (OO t) h.V5 n_all.K5 n_all.H5 n_all.R5 n_all.T5 := by
  obtain ⟨⟨-, a1, -, a3, a4⟩, -, a5, -⟩ := h.f.halves; have ok : n_merge.bad 5 = 0 ∧ Ev3 n_all.s5 := ⟨a3, side_ev h.f.dat⟩; have l := h.half6.sym.2.1
  --> a1 : n_all.a1 = 0;  a3 : n_all.a3 = 0;  a4 : n_all.a4 = 0;  a5 : n_all.half 5 = 0;  l : 2 * n_M ≤ t.N
  have p : Pairs _ _ _ (mg t.N _ (OT t _) (OT t _)) (OO t) _ _ n_all.t5 n_all.f5 :=
    pairs (K := fun _ => n_K6) (H := fun _ => n_all.H6) (R := fun _ => n_R6) (T := fun _ => n_all.T6) h.o5 h.half6 h.half6 a1 (h.f.cols (c := 0) (by simp)).1.1.1.1.1
  --> p : Pairs t.N 5 (both (sgs t.N o_neg) (sgs t.N o_neg)) (mg t.N (gap n_M (Jm 5)) (OT t t.N) (OT t t.N)) (OO t) (⋯.W h.V6 h.V6) (fun x1 x2 => mg n_M (Jm 5) h.half6.A h.half6.A x1 x2 * sel ⋯.sl) n_all.t5 n_all.f5
  have r := p.rep ok
  --> r : Rep t.N (n_U 5) (n_D 5) (mg t.N (gap n_M (Jm 5)) (OT t t.N) (OT t t.N)) (⋯.W h.V6 h.V6 * ⋯.Y) (⋯.W h.V6 h.V6 * ⋯.Y) (fun x1 x2 => tab (n_k 5) (n_k 5) (n_merge.K n_all.t5 n_all.f5 n_all.s5 5 x1 x2)) (res (n_U 5) (n_D 5) (⋯.W h.V6 h.V6 * ⋯.Y) fun x1 x2 => mg n_M (Jm 5) h.half6.A h.half6.A x1 x2 * sel ⋯.sl * Yt 5) (n_e 5)
  refine ⟨r, ⟨rfl, a4, a5⟩, .inl rfl, le_rfl, ext fun _ _ => (mul_sel h.V5 (Fin.castLE le_rfl) ..).symm, p.pure.mul h.o5.spec.2.2, fun s (l : s < 3) x g => ?_, p.F,
    fun _ => ⟨h.OO_tail (gap_le Jm_le) _, h.OO_tail Jm_le _⟩, h.o5.ev, ⟨p.sym.2, l, fun _ => ⟨fun a b _ => ?_, fun a b => ?_⟩⟩, p.dl.1,
    p.tails (t := 0) ok bot_le (p.dl.1.trans p.dl.2) p.tail, fun m g => p.tails ok g ?_ (h.OO_far g)⟩
  --> s : ℕ;  l : s < 3;  x : Fin (n_k 5) → ℝ
  --> g : s < 2 → ∀ (m : Fin n_M), qf (tb Fin.val (n_all.H5 s ↑m ↑m)) x - (↑(n_k 5) * n_eH 5 + n_tiny) * nn x ≤ ∑ u, vw s ↑u ^ 2 * nn (tab (n_ko 5) (n_k 5) (n_all.K5 ↑u ↑m) *ᵥ x)
  --> ⊢ wsq t.N n_M (vw s) (vw 3) (res (n_U 5) (n_D 5) (⋯.W h.V6 h.V6 * ⋯.Y) fun x1 x2 => mg n_M (Jm 5) h.half6.A h.half6.A x1 x2 * sel ⋯.sl * Yt 5) x ≤ qf (fun a b => n_all.R5 s ↑a ↑b) x
  · have := p.form' (t := s) ok (by omega) x; rw [show vw (n_own 5 s 0) = vw s by interval_cases s <;> rfl] at this
    --> this : (wsq t.N t.N (vw s) (vw (n_own 5 s 1)) (res (n_U 5) (n_D 5) (⋯.W h.V6 h.V6 * ⋯.Y) fun x1 x2 => mg n_M (Jm 5) h.half6.A h.half6.A x1 x2 * sel ⋯.sl * Yt 5) x + if s < 2 then wsq (n_U 5) (n_D 5) (vw s) (vw (n_own 5 s 1)) (fun x1 x2 => tab (n_k 5) (n_k 5) (n_merge.K n_all.t5 n_all.f5 n_all.s5 5 x1 x2)) x else 0) ≤ qf (fun a b => n_merge.R n_all.t5 n_all.f5 n_all.s5 5 s ↑a ↑b) x
    vals [n_all.R5, le_sub_iff_add_le]; refine (add_le_add (bx_mono ⟨le_rfl, r.le.2⟩) ?_).trans this; split; swap; /-> h✝ : ¬s < 2  ⊢ ∑ x_1 ∈ range 0, n_val (n_v 3 x_1) ^ 2 * (qf (fun i j => n_val (n_all.H5 s x_1 x_1 ↑i ↑j)) x - (↑(n_k 5) * n_eH 5 + n_tiny) * nn x) ≤ 0 -/ simp
    --> h✝ : s < 2
    --> ⊢ ∑ x_1 ∈ range n_M, n_val (n_v 3 x_1) ^ 2 * (qf (fun i j => n_val (n_all.H5 s x_1 x_1 ↑i ↑j)) x - (↑(n_k 5) * n_eH 5 + n_tiny) * nn x) ≤ wsq (n_U 5) (n_D 5) (vw s) (vw (n_own 5 s 1)) (fun x1 x2 => tab (n_k 5) (n_k 5) (n_merge.K n_all.t5 n_all.f5 n_all.s5 5 x1 x2)) x
    rw [sum_range, wsq, bx, sum_comm]; refine sum_le_sum fun m _ => (mul_le_mul_of_nonneg_left (g ‹_› m) (sq_nonneg _)).trans_eq ?_
    --> m : Fin n_M;  x✝ : m ∈ univ
    --> ⊢ n_val (n_v 3 ↑m) ^ 2 * ∑ u, vw s ↑u ^ 2 * nn (tab (n_ko 5) (n_k 5) (n_all.K5 ↑u ↑m) *ᵥ x) = ∑ x_1, (vw s ↑x_1 * vw (n_own 5 s 1) ↑m) ^ 2 * nn (tab (n_k 5) (n_k 5) (n_merge.K n_all.t5 n_all.f5 n_all.s5 5 ↑x_1 ↑m) *ᵥ x)
    rw [Finset.mul_sum]; congr! 1; rw [mul_pow, mul_left_comm, mul_assoc]; /-> x✝ : Fin (n_U 5);  a✝ : x✝ ∈ univ  ⊢ vw s ↑x✝ ^ 2 * (n_val (n_v 3 ↑m) ^ 2 * nn (tab (n_ko 5) (n_k 5) (n_all.K5 ↑x✝ ↑m) *ᵥ x)) = vw s ↑x✝ ^ 2 * (vw (n_own 5 s 1) ↑m ^ 2 * nn (tab (n_k 5) (n_k 5) (n_merge.K n_all.t5 n_all.f5 n_all.s5 5 ↑x✝ ↑m) *ᵥ x)) -/ rfl
  --> a b : ℕ;  x✝ : (a + b) % 2 = 1  ⊢ n_val (n_all.T5 x✝¹ a b) = 0
  · vals [n_all.T5, n_merge.T, n_merge.C, show a ≠ b by omega]; /-> ⊢ n_val (n_conj.out (n_merge.entry n_all.t5 n_all.f5 5) n_all.s5 5 (n_lead 5 + n_need 5) (2 * (x✝¹ + 4)) a b) + n_val (n_conj.out (n_merge.entry n_all.t5 n_all.f5 5) n_all.s5 5 (n_lead 5 + n_need 5) (2 * (x✝¹ + 4)) b a) + 0 = 0 -/ rw [h.o5.conj_ev, h.o5.conj_ev] <;> first | omega | simp
  --> a b : ℕ  ⊢ n_val (n_all.T5 x✝ a b) = n_val (n_all.T5 x✝ b a)
  · vals [n_all.T5, n_merge.T, eq_comm (a := a)]; /-> ⊢ (n_val (n_merge.C n_all.t5 n_all.f5 n_all.s5 5 (2 * (x✝ + 4)) a b) + n_val (n_merge.C n_all.t5 n_all.f5 n_all.s5 5 (2 * (x✝ + 4)) b a) + if b = a then n_val (n_rawv 11 5) else 0) = n_val (n_merge.C n_all.t5 n_all.f5 n_all.s5 5 (2 * (x✝ + 4)) b a) + n_val (n_merge.C n_all.t5 n_all.f5 n_all.s5 5 (2 * (x✝ + 4)) a b) + if b = a then n_val (n_rawv 11 5) else 0 -/ ring
  --> m : ℕ;  g : m < n_M  ⊢ ‖st t.N 1 (shift (n_M + m) (OO t))‖ ≤ 1
  · have : |g_Otail n_M| ≤ _ := (one_mul _).ge.trans h.f.dat.six.2.2.1
    --> this : |g_Otail n_M| ≤ 5e-2
    grw [shift_le (N := t.N) (by omega), OO, h.OO_tail Jm_le, h.half6.ok.1.1, this]; /-> ⊢ 2.2 * 5e-2 ≤ 1 -/ norm_num
end Ctx

end
end Nu

end

section -- Nu.Run

/-! The Gram iteration. The rows of M are the ends of all chains of n columns. -/
namespace Nu
noncomputable section
open Finset Matrix Sp Numerics
open Co (Op)
open scoped Matrix.Norms.Frobenius Kronecker
attribute [local irreducible] n_val n_add n_sub n_mul n_flip n_mk n_near n_one n_prod.out l2 n_dots.out n_glue.out n_times.out n_gram.out n_sym.out n_norm.out n_keep.out n_sum.out n_psd.bad
variable {α κ ι ι' : Type} [Fintype α] [Fintype κ] [Fintype ι] [Fintype ι'] [DecidableEq α] [DecidableEq κ] {N c r n m s : ℕ}

def mask (ns : ℕ) (g : ι → ℕ) (s : ℕ) (M : Matrix ι α ℝ) : Matrix ι α ℝ := of fun i a => if (s + g i) % ns = 0 then M i a else 0
lemma mask_mul {g} (M : Matrix ι α ℝ) (X : Matrix α κ ℝ) : mask n g s M * X = mask n g s (M * X) := by ext; /-> i✝ : ι;  j✝ : κ  ⊢ (mask n g s M * X) i✝ j✝ = mask n g s (M * X) i✝ j✝ -/ simp [mask, mul_apply]
lemma mask_vec {g} (M : Matrix ι α ℝ) (y) : nn (mask n g s M *ᵥ y) = ∑ i, if (s + g i) % n = 0 then (M *ᵥ y) i ^ 2 else 0 := by simp [nn, mask, mulVec, dotProduct]
lemma mask_le {g} (M : Matrix ι α ℝ) (y) : nn (mask n g s M *ᵥ y) ≤ nn (M *ᵥ y) := by rw [mask_vec, nn]; gcongr; /-> i : ι;  a✝ : i ∈ univ  ⊢ (if (s + g i) % n = 0 then (M *ᵥ y) i ^ 2 else 0) ≤ (M *ᵥ y) i ^ 2 -/ split <;> simp [sq_nonneg]
lemma mask_one {g} (M : Matrix ι α ℝ) : mask 1 g s M = M := by simp [mask, Nat.mod_one, ← ext_iff]
lemma ns_eq (c r) : n_ns c r = 1 ∨ n_ns c r = 2 := ite_eq_or_eq ..
lemma ns_mod (s) : s % n_ns c r < n_ns c r := Nat.mod_lt _ (by have := ns_eq c r; /-> this : n_ns c r = 1 ∨ n_ns c r = 2  ⊢ 0 < n_ns c r -/ omega)
lemma p_pos (c r i n) : 0 < n_p c r i n + n_tiny := by have := p_nonneg c r i n; unfold n_tiny; /-> this : 0 ≤ n_p c r i n  ⊢ 0 < n_p c r i n + 1e-9 -/ positivity
lemma cross_nonneg (c r n) : 0 ≤ n_cross c r n := by unfold n_cross; /-> ⊢ 0 ≤ if n < n_first r then 0 else n_p c r 7 n ^ 2 -/ positivity
lemma nn_sign {J : α → ℝ} (h : ∀ a, J a ^ 2 = 1) (y) : nn (diagonal J *ᵥ y) = nn y := by simp [nn, mulVec_diagonal, mul_pow, h]
def part (ns : ℕ) (g : ι → ℕ) (g' : ι' → ℕ) (k : ℕ) (X : Matrix ι ι' ℝ) : Matrix ι ι' ℝ := of fun i j => if (k + g i + g' j) % ns = 0 then X i j else 0
def grade (w : List (Fin N × Fin N)) : ℕ := (w.map (·.2.1)).sum
def core {ω : Type} (J : α → ℝ) (S : ω → Matrix α α ℝ) (w : List ω) : Matrix α α ℝ := chain (diagonal J * S ·) w * diagonal J
def lets (N : ℕ) (S : Tile α α) (p : Fin N × Fin N) := S p.1 p.2

structure Run (N c r : ℕ) (x : κ → ℕ) (J : α → ℝ) (S : Tile α α) (V : Matrix α κ ℝ) (G : ℕ → ℕ → ℕ → ℕ) where
  {K : ℕ → ℕ → ℕ → ℕ → ℕ} {W m : ℕ → ℕ → ℕ → ℕ} {R : ℕ → κ → κ → ℝ} {F : ℝ} {J0 : α → ℝ}
  fine : Fine N c x J0 S V (fun u d => of (tb x (K u d))) R (n_rate c) F
  b1 : n_images.bad K c r = 0
  b2 : n_run.bad (n_images.out K c r) W G m c r = 0
  f : Facts_nucleus
  lt : c < 5 ∧ r < 6
  hx : Enum (n_dim c) x
  sq : ∀ a, J a ^ 2 = 1
  pure : Pure V J (jr c r <| x ·)
  ev : Ev4 K
  block : ∀ u d a b, n_sec c a ≠ n_sec c b → K u d a b = 0
  sym : ∀ t, Ev2 (W t) ∧ Ev2 (G t) ∧ ∀ a b, W t a b = W t b a ∧ G t a b = G t b a
  hW : ∀ t < 4, ∀ y, qf (R t) y ≤ qf (tb x (W t)) y
  h3 : ∀ y, 1.01 * qf (R 0) y + 101 * 1e-8 * qf (R 3) y ≤ qf (tb x (W 4)) y

namespace Run
variable {x : κ → ℕ} {J : α → ℝ} {S : Tile α α} {V : Matrix α κ ℝ} {G : ℕ → ℕ → ℕ → ℕ} (h : Run N c r x J S V G) {M : Matrix ι α ℝ} {M' : Matrix ι' α ℝ} {g : ι → ℕ} {g' : ι' → ℕ}
abbrev Phi := n_images.out h.K c r
def Q (n s : ℕ) := tb x (n_run.q h.Phi h.W c r (2 * (n * n_ns c r + s)))
def j (h : Run N c r x J S V G) := diagonal (jr c r <| x ·)
def next (h : Run N c r x J S V G) (M : Matrix ι α ℝ) := st N N (M * diagonal J * S · ·)
def up (g : ι → ℕ) (p : Fin N × Fin N × ι) : ℕ := p.2.1 + g p.2.2
def Top (n : ℕ) (M : Matrix ι α ℝ) (g : ι → ℕ) : Prop := ∀ s < n_ns c r, ∀ z, nn (mask (n_ns c r) g s M *ᵥ V *ᵥ z) ≤ qf (h.Q n s) z
def Split (n : ℕ) (M : Matrix ι α ℝ) (g : ι → ℕ) : Prop := ∀ s < n_ns c r, ∀ t : ℝ, 0 < t → ∀ y,
  nn (mask (n_ns c r) g s M *ᵥ y) ≤ (1 + t) * qf (h.Q n s) (Vᵀ *ᵥ y) + (n_p c r 7 n ^ 2 + n_cross c r n / t) * nn (off V *ᵥ y)
structure Good (n : ℕ) (M : Matrix ι α ℝ) (g : ι → ℕ) : Prop where
  le : n_first r ≤ n
  top : h.Top n M g
  op : Op (M * off V) (n_p c r 7 n)
  norm : ‖M * off V‖ ≤ n_p c r 9 n
lemma ok (j s) (l : n ≤ n_steps c r ∧ j < 3 ∧ s < 2) : n_run.step h.Phi h.W G h.m c r j n s = 0 := by
  have := (if_ok.1 h.b2).1 (6 * n + 3 * s + j + 5) (by omega); rw [if_neg (by omega)] at this; /-> this : n_run.step (n_images.out h.K c r) h.W G h.m c r ((6 * n + 3 * s + j + 5 - 5) % 3) ((6 * n + 3 * s + j + 5 - 5) / 6) ((6 * n + 3 * s + j + 5 - 5) / 3 % 2) = 0 -/ convert this using 2 <;> omega
def ok1 (j s) (l : n ≤ n_steps c r ∧ j < 3 ∧ s < 2) := (if_ok.1 (no_eq 10 ▸ (n_run.step.eq_1 ..).symm.trans (h.ok j s l))).1
def ok2 (hn : n ≤ n_steps c r) (hs : s < n_ns c r) {j} (l : j < 3) := (h.ok1 j s ⟨hn, l, by have := ns_eq c r; omega⟩).1.resolve_left hs.not_ge

lemma test {i} (hn : n ≤ n_steps c r) (hs : s < n_ns c r) (hi : i < 3) (B : κ → κ → ℝ) (y)
    (e : ∀ a b, |n_val (n_run.gap (n_images.out h.K c r) h.W G c r i n s (x a) (x b)) - B a b| ≤ 1 / 2 ^ 40 ∧ B a b = B b a ∧ ((x a + x b) % 2 = 1 → a ≠ b → B a b = 0)) : 0 ≤ qf B y :=
  psd_le (by simpa only [n_run.test, n_run.test.x, hi, if_true] using (h.ok2 hn hs hi).1) ((dim_le h.f h.lt.1).trans (by simp)) h.hx B
    (e · · |>.2.1) (e · · |>.2.2) (e · · |>.1) y
lemma diag_le (hn : n ≤ n_steps c r) (hs : s < n_ns c r) (y) : qf (h.Q n s) y ≤ n_p c r 5 n * nn (fun a => om c (x a) * y a) + n_p c r 6 n * nn y := by
  have := h.test hn hs three_pos (fun a b => (if a = b then n_p c r 5 n * om c (x a) ^ 2 + n_p c r 6 n else 0) - h.Q n s a b) y fun a b => by
    --> a b : κ  ⊢ (long)
    vals [n_run.gap, h.hx.iff, Q, tb, n_run.q, sym_comm (x b), eq_comm (a := b)]; split_ifs with e; swap; /-> e : ¬a = b  ⊢ (long) -/ simp +contextual [sym_ev _]
    --> e : a = b  ⊢ (long)
    simp [e, n_p]; grw [← val_omq, val_mul]; /-> ⊢ 1 / 2 ^ 47 ≤ (2 ^ 40)⁻¹ -/ norm_num
  --> this : 0 ≤ qf (fun a b => (if a = b then n_p c r 5 n * om c (x a) ^ 2 + n_p c r 6 n else 0) - h.Q n s a b) y
  vals [add_mul, sum_add_distrib, mul_assoc, ← mul_pow] at this; /-> this : 0 ≤ (n_p c r 5 n * nn fun i => om c (x i) * y i) + n_p c r 6 n * nn y - qf (h.Q n s) y -/ linarith
lemma norm_le (hn : n ≤ n_steps c r) (hs : s < n_ns c r) (y) : qf (h.Q n s) y ≤ n_p c r 8 n * nn y :=
  le_of_abs_le (qf_le ((norm_spec (by sum_ac [← h.hx _, nn, Q, tb])).2.trans ((h.ok2 hn hs three_pos).2.resolve_left (by simp))) y)
lemma light {i} (hn : n ≤ n_steps c r) (l : i < 4) (y) : qf (h.Q n ((s + i) % n_ns c r)) y ≤ qf (tb x (n_run.q h.Phi h.W c r (n_from c r n s i))) y := by
  obtain e | e : i / 2 = 0 ∨ i / 2 = 1 := (by omega) <;> rw [n_from, e]; /-> ⊢ qf (h.Q n ((s + i) % n_ns c r)) y ≤ qf (tb x (n_run.q h.Phi h.W c r (2 * (n * n_ns c r + (s + i) % n_ns c r) + 0))) y -/ rfl
  --> ⊢ qf (h.Q n ((s + i) % n_ns c r)) y ≤ qf (tb x (n_run.q h.Phi h.W c r (2 * (n * n_ns c r + (s + i) % n_ns c r) + 1))) y
  rw [← sub_nonneg, ← qf_sub]; refine h.test (i := 2) hn (ns_mod (s + i)) (by simp) _ y fun a b => ?_
  --> a b : κ  ⊢ (long)
  simp +contextual [n_run.gap, val_sub, Q, tb, n_run.q, sym_comm (x b), sym_ev _]
lemma start (hs : s < n_ns c r) (y) : n_p c r 0 0 * qf (tb x (G s)) y + ∑ a, (if x a < n_k c then n_p c r 2 0 else 0) * y a ^ 2 + n_p c r 14 0 * nn y ≤ qf (h.Q 0 s) y := by
  rw [← sub_nonneg, ← nn_const, ← qf_diag, ← qf_diag, ← qf_mul, ← qf_add, ← qf_add, ← qf_sub]
  --> ⊢ 0 ≤ qf (fun i j => h.Q 0 s i j - ((n_p c r 0 0 * tb x (G s) i j + if i = j then if x i < n_k c then n_p c r 2 0 else 0 else 0) + if i = j then n_p c r 14 0 else 0)) y
  refine h.test (i := 1) bot_le hs (by simp) _ y fun a b => ⟨?_, ?_, ?_⟩
  --> a b : κ
  --> ⊢ |n_val (n_run.gap (n_images.out h.K c r) h.W G c r 1 ⊥ s (x a) (x b)) - (h.Q 0 s a b - ((n_p c r 0 0 * tb x (G s) a b + if a = b then if x a < n_k c then n_p c r 2 0 else 0 else 0) + if a = b then n_p c r 14 0 else 0))| ≤ 1 / 2 ^ 40
  · vals [n_run.gap, h.hx.iff, Q, tb, n_p, Nat.reduceEqDiff, one_ne_zero, ite_and, bot_eq_zero']; simp; grw [abs_sub_comm, val_mul]; norm_num
  --> a b : κ
  --> ⊢ h.Q 0 s a b - ((n_p c r 0 0 * tb x (G s) a b + if a = b then if x a < n_k c then n_p c r 2 0 else 0 else 0) + if a = b then n_p c r 14 0 else 0) = h.Q 0 s b a - ((n_p c r 0 0 * tb x (G s) b a + if b = a then if x b < n_k c then n_p c r 2 0 else 0 else 0) + if b = a then n_p c r 14 0 else 0)
  · rcases eq_or_ne a b with e | e; rw [e]; /-> e : a ≠ b -/ simp [e, e.symm, Q, tb, n_run.q, sym_comm (x b), (h.sym _).2.2 (x b)]
  --> a b : κ
  --> ⊢ (x a + x b) % 2 = 1 → a ≠ b → h.Q 0 s a b - ((n_p c r 0 0 * tb x (G s) a b + if a = b then if x a < n_k c then n_p c r 2 0 else 0 else 0) + if a = b then n_p c r 14 0 else 0) = 0
  · simp +contextual [Q, tb, n_run.q, sym_ev _, (h.sym _).2.1 _]
def img (n s g : ℕ) (a b : κ) : ℝ := ∑ i ∈ range (n_nodes c r (n_from c r n s g % 2)), n_val (n_co c r i (n_sec c (x a) + n_sec c (x b)) (n_from c r n s g)) * tb x (n_images.out h.K c r (i * 5 + g)) a b
lemma succ (hn : n < n_steps c r) (hs : s < n_ns c r) (y) :
    ∑ g ∈ range 4, qf (h.img n s g) y + ∑ i ∈ range 4, n_p c r i (n + 1) * qf (tb x (h.W i)) y + n_p c r 14 (n + 1) * nn y ≤ qf (h.Q (n + 1) s) y := by
  rw [← sub_nonneg]; simp only [← nn_const, ← qf_diag, ← qf_mul, ← qf_add, ← qf_sub, ← qf_sum]
  --> ⊢ 0 ≤ qf (fun i j => h.Q (n + 1) s i j - (∑ m ∈ range 4, h.img n s m i j + ∑ m ∈ range 4, n_p c r m (n + 1) * tb x (h.W m) i j + if i = j then n_p c r 14 (n + 1) else 0)) y
  refine h.test (n := n + 1) (i := 1) hn hs (by simp) _ y fun a b => ⟨?_, ?_, ?_⟩
  --> a b : κ
  --> ⊢ |n_val (n_run.gap (n_images.out h.K c r) h.W G c r 1 (n + 1) s (x a) (x b)) - (h.Q (n + 1) s a b - (∑ m ∈ range 4, h.img n s m a b + ∑ m ∈ range 4, n_p c r m (n + 1) * tb x (h.W m) a b + if a = b then n_p c r 14 (n + 1) else 0))| ≤ 1 / 2 ^ 40
  · have i (g) (l : g < 5) : |n_val (n_run.image h.Phi h.W c r g (n_from c r n s g) (x a) (x b)) - h.img n s g a b| ≤ 24 / 2 ^ 47 := by
      simp only [n_run.image, n_run.image.x, l]; /-> ⊢ |n_val (n_sum.out (fun i => if True then n_mul (n_rawco (n_job c r 1 + i) (n_sec c (x a) + n_sec c (x b)) (n_from c r n s g)) (h.Phi (i * 5 + g) (x a) (x b)) else n_mul (n_par c r i (n_from c r n s g)) (h.W i (x a) (x b))) (if True then n_nodes c r (n_from c r n s g % 2) else 4)) - h.img n s g a b| ≤ 24 / 2 ^ 47 -/ exact val_dot _ _ (nodes_le _).2
    have w : |n_val (n_run.image h.Phi h.W c r 5 (n + 1) (x a) (x b)) - _| ≤ (4 : ℝ) / 2 ^ 47 := val_dot (n := 4) _ _ le_rfl
    --> w : |n_val (n_run.image h.Phi h.W c r 5 (n + 1) (x a) (x b)) - ∑ i ∈ range 4, n_val (n_par c r i (n + 1)) * n_val (h.W i (x a) (x b))| ≤ 4 / 2 ^ 47
    vals [n_run.gap, n_run.gap.one, h.hx.iff, Q, tb, n_p, Nat.succ_ne_zero, one_ne_zero, Nat.reduceEqDiff, Nat.add_sub_cancel, abs_le, Nat.forall_lt_succ_right,
      sum_range_succ (h.img n s · a b), sum_range_zero] at i w ⊢; /-> w : -(4 / 2 ^ 47) ≤ … ∧ n_val (n_run.image h.Phi h.W c r 5 (n + 1) (x a) (x b)) - ∑ i ∈ range 4, n_val (n_par c r i (n + 1)) * n_val (h.W i (x a) (x b)) ≤ 4 / 2 ^ 47  ⊢ (long) -/ constructor <;> linarith only [i, w]
  --> a b : κ
  --> ⊢ h.Q (n + 1) s a b - (∑ m ∈ range 4, h.img n s m a b + ∑ m ∈ range 4, n_p c r m (n + 1) * tb x (h.W m) a b + if a = b then n_p c r 14 (n + 1) else 0) = h.Q (n + 1) s b a - (∑ m ∈ range 4, h.img n s m b a + ∑ m ∈ range 4, n_p c r m (n + 1) * tb x (h.W m) b a + if b = a then n_p c r 14 (n + 1) else 0)
  · simp only [Q, img, tb, n_run.q, n_images.out, sym_comm (x b), (h.sym _).2.2 (x b), add_comm (n_sec c (x b)), eq_comm (a := b)]
  --> a b : κ
  --> ⊢ (x a + x b) % 2 = 1 → a ≠ b → h.Q (n + 1) s a b - (∑ m ∈ range 4, h.img n s m a b + ∑ m ∈ range 4, n_p c r m (n + 1) * tb x (h.W m) a b + if a = b then n_p c r 14 (n + 1) else 0) = 0
  · simp +contextual [Q, img, tb, n_run.q, n_images.out, sym_ev _, (h.sym _).1 _]

lemma VJ : Vᵀ * diagonal J = h.j * Vᵀ := h.pure.T.eq.symm
lemma nn_j (y) : nn (h.j *ᵥ y) = nn y := nn_sign (fun _ => sg_sq _) y
def err (u d : ℕ) := S u d * V - (V * of (tb x (h.K u d)) + h.fine.E u d)
lemma err_le (z) : (bx N N fun u d => nn (h.err u d *ᵥ z)) ≤ 1e-8 * qf (h.R 3) z := (st_vec z).ge.trans (h.fine.err z)
lemma rest (hn : n < n_steps c r) : n_run.rest c r n √(n_run.pair h.Phi h.W c r 3 n n + 1e-8) = 0 := ((h.ok1 0 0 (by omega)).2.1.resolve_left hn.ne).resolve_left (by simp)

theorem step (hn : n < n_steps c r) (top : h.Top n M g) (sp : h.Split n M g) : h.Top (n + 1) (h.next M) (up g) := fun s hs z => by
  --> ⊢ nn (mask (n_ns c r) (up g) s (h.next M) *ᵥ V *ᵥ z) ≤ qf (h.Q (n + 1) s) z
  have ok := h.rest hn; simp only [n_run.rest, n_scalars, no_eq, if_ok] at ok; obtain ⟨-, ⟨p0, p0', p1, p2, p3, p4⟩, -⟩ := ok
  --> p0 : (1 + n_t c r) * (n_p c r 7 n ^ 2 + n_cross c r n / n_u c r (n + 1)) ≤ n_p c r 0 (n + 1)
  --> p0' : (1 + n_t c r) * ((1 + n_u c r (n + 1)) * n_p c r 6 n) ≤ n_p c r 0 (n + 1)
  --> p1 : (1 + n_t c r) * (n_cross c r n / n_eps c r) ≤ n_p c r 1 (n + 1)
  --> p2 : (1 + n_t c r) * ((1 + n_u c r (n + 1)) * n_p c r 5 n) ≤ n_p c r 2 (n + 1)
  --> p3 : (1 + 1 / n_t c r) * max (1.125 * n_p c r 8 n) (n_p c r 7 n ^ 2 + 8 * n_cross c r n) * 1e-8 ≤ n_p c r 3 (n + 1)
  --> p4 : max (n_uses c r n 0) (n_uses c r n 1) ≤ n_p c r 14 (n + 1)
  have t0 : 0 < n_t c r := p_pos ..; have u0 : 0 < n_u c r (n + 1) := p_pos ..; have e0 : 0 < n_eps c r := p_pos ..
  have := cross_nonneg c r n; have := p_nonneg c r 8 n
  --> this✝ : 0 ≤ n_cross c r n;  this : 0 ≤ n_p c r 8 n
  have one (u d s) (hs : s < n_ns c r) : nn (mask (n_ns c r) g s M *ᵥ diagonal J *ᵥ (S u d * V) *ᵥ z) ≤
      (if u < n_U c ∧ d < n_D c then qf (h.Q n s) (weighted x h.K c r u d *ᵥ z) else 0) + n_p c r 0 (n + 1) * ((wt 0 (n_U c) u * wt 0 (n_D c) d) ^ 2 * nn (h.fine.E u d *ᵥ z)) +
      n_p c r 1 (n + 1) * ((wt 1 (n_U c) u * wt 1 (n_D c) d) ^ 2 * nn (h.fine.E u d *ᵥ z)) + n_p c r 2 (n + 1) * nn (fun a => om c (x a) * (Vᵀ *ᵥ h.fine.E u d *ᵥ z) a) +
      (1 + 1 / n_t c r) * max (1.125 * n_p c r 8 n) (n_p c r 7 n ^ 2 + 8 * n_cross c r n) * nn (h.err u d *ᵥ z) := by
    replace sp (t ht y) := sp s hs t ht (diagonal J *ᵥ y)
    --> sp : ∀ (t : ℝ), 0 < t → ∀ (y : α → ℝ), nn (mask (n_ns c r) g s M *ᵥ diagonal J *ᵥ y) ≤ (1 + t) * qf (h.Q n s) (Vᵀ *ᵥ diagonal J *ᵥ y) + (n_p c r 7 n ^ 2 + n_cross c r n / t) * nn (off V *ᵥ diagonal J *ᵥ y)
    simp only [mulVec_mulVec _ Vᵀ, mulVec_mulVec _ (off V), h.VJ, ← h.pure.off.eq] at sp; simp only [← mulVec_mulVec, nn_sign h.sq] at sp
    --> sp : ∀ (t : ℝ), 0 < t → ∀ (y : α → ℝ), … ≤ (1 + t) * qf (h.Q n s) (h.j *ᵥ Vᵀ *ᵥ y) + … * nn (off V *ᵥ y)
    have i := h.fine.rep.iso
    --> i : Iso V
    grw [show S u d * V = _ + h.err u d from (add_sub_cancel ..).symm, add_mulVec, mulVec_add, mulVec_add, nn_add t0, mul_assoc]
    --> ⊢ (1 + n_t c r) * nn (mask (n_ns c r) g s M *ᵥ diagonal J *ᵥ (V * of (tb x (h.K u d)) + h.fine.E u d) *ᵥ z) + (1 + 1 / n_t c r) * nn (mask (n_ns c r) g s M *ᵥ diagonal J *ᵥ h.err u d *ᵥ z) ≤ … + (1 + 1 / n_t c r) * (… * nn (h.err u d *ᵥ z))
    gcongr ?_ + _ * ?_; swap
    --> ⊢ … ≤ … * nn (h.err u d *ᵥ z)
    · grw [sp 0.125 (by norm_num), h.norm_le hn.le hs, nn_j, i.pyth (h.err u d *ᵥ z), mul_add, ← mul_assoc]
      --> ⊢ (1 + 0.125) * n_p c r 8 n * nn (Vᵀ *ᵥ h.err u d *ᵥ z) + (n_p c r 7 n ^ 2 + n_cross c r n / 0.125) * nn (off V *ᵥ h.err u d *ᵥ z) ≤ … * nn (Vᵀ *ᵥ h.err u d *ᵥ z) + max (1.125 * n_p c r 8 n) (n_p c r 7 n ^ 2 + 8 * n_cross c r n) * nn (off V *ᵥ h.err u d *ᵥ z)
      gcongr; /-> ⊢ (1 + 0.125) * n_p c r 8 n ≤ max (1.125 * n_p c r 8 n) (n_p c r 7 n ^ 2 + 8 * n_cross c r n) -/ exacts [le_max_of_le_left (by norm_num), le_max_of_le_right (le_of_eq (by ring))]
    split <;> rename_i l
    --> l : u < n_U c ∧ d < n_D c
    --> ⊢ (1 + n_t c r) * nn (mask (n_ns c r) g s M *ᵥ diagonal J *ᵥ (V * of (tb x (h.K u d)) + h.fine.E u d) *ᵥ z) ≤ qf (h.Q n s) (weighted x h.K c r u d *ᵥ z) + n_p c r 0 (n + 1) * ((wt 0 (n_U c) u * wt 0 (n_D c) d) ^ 2 * nn (h.fine.E u d *ᵥ z)) + n_p c r 1 (n + 1) * ((wt 1 (n_U c) u * wt 1 (n_D c) d) ^ 2 * nn (h.fine.E u d *ᵥ z)) + n_p c r 2 (n + 1) * nn fun a => om c (x a) * (Vᵀ *ᵥ h.fine.E u d *ᵥ z) a
    · have := h.f.dat.le c; have := h.lt; have cw := (h.f.get c (u * 6 + r) d).2.2.1; simp only [pos_eq h.lt.2, l.1.not_ge, l.2.not_ge, false_or] at cw
      --> this✝ : n_U c ≤ 128 ∧ n_D c ≤ 128 ∧ n_M ≤ 64;  this : c < 5 ∧ r < 6
      --> cw : (1 + n_t c r) * (1 + n_eps c r / n_w c u d ^ 2) ≤ n_val (n_cw c r u d) ^ 2
      have w0 : 0 < n_w c u d := by rw [n_w, if_pos l]; /-> ⊢ 0 < n_val (n_om 7 u) * n_val (n_om 7 d) -/ exact mul_pos (h.f.dat.om (by omega)).2.2 (h.f.dat.om (by omega)).2.2
      have q0 := (nn_nonneg _).trans (top s hs (h.j *ᵥ of (tb x (h.K u d)) *ᵥ z))
      --> q0 : 0 ≤ qf (h.Q n s) (h.j *ᵥ of (tb x (h.K u d)) *ᵥ z)
      grw [sp (n_eps c r / n_w c u d ^ 2) (by positivity), mulVec_mulVec _ Vᵀ, h.fine.rep.top l, mulVec_mulVec _ (off V),
        show off V * (V * of (tb x (h.K u d)) + h.fine.E u d) = h.fine.E u d by simp [off, Matrix.sub_mul, Matrix.mul_assoc, h.fine.rep.top l],
        show qf (h.Q n s) (weighted x h.K c r u d *ᵥ z) = n_val (n_cw c r u d) ^ 2 * qf (h.Q n s) (h.j *ᵥ of (tb x (h.K u d)) *ᵥ z) by
          simp only [qf, j, mulVec_diagonal]; /-> ⊢ ∑ i, ∑ j, h.Q n s i j * ((weighted x h.K c r u d *ᵥ z) i * (weighted x h.K c r u d *ᵥ z) j) = n_val (n_cw c r u d) ^ 2 * ∑ x_1, ∑ x_2, h.Q n s x_1 x_2 * (jr c r (x x_1) * (of (tb x (h.K u d)) *ᵥ z) x_1 * (jr c r (x x_2) * (of (tb x (h.K u d)) *ᵥ z) x_2)) -/ sum_ac [weighted],
        ← cw, ← p0, ← p1, ← mul_nonneg (p_nonneg c r 2 _) (nn_nonneg _), ← div_nonneg (cross_nonneg c r n) u0.le,
        show wt 1 (n_U c) u * wt 1 (n_D c) d = n_w c u d by simp [wt, n_w, l, om]]
      simp only [wt, if_true]; apply le_of_eq; field_simp; ring
    --> l : ¬(u < n_U c ∧ d < n_D c)
    --> ⊢ (1 + n_t c r) * nn (mask (n_ns c r) g s M *ᵥ diagonal J *ᵥ (V * of (tb x (h.K u d)) + h.fine.E u d) *ᵥ z) ≤ 0 + n_p c r 0 (n + 1) * ((wt 0 (n_U c) u * wt 0 (n_D c) d) ^ 2 * nn (h.fine.E u d *ᵥ z)) + n_p c r 1 (n + 1) * ((wt 1 (n_U c) u * wt 1 (n_D c) d) ^ 2 * nn (h.fine.E u d *ᵥ z)) + n_p c r 2 (n + 1) * nn fun a => om c (x a) * (Vᵀ *ᵥ h.fine.E u d *ᵥ z) a
    · grw [show of (tb x (h.K u d)) = 0 from h.fine.rep.outside l, Matrix.mul_zero, zero_add, sp _ u0, h.diag_le hn.le hs, nn_j, ← p_nonneg c r 1, i.pyth (h.fine.E u d *ᵥ z),
        show ∀ y, nn (fun a => om c (x a) * (h.j *ᵥ y) a) = nn fun a => om c (x a) * y a by simp [nn, j, jr, mulVec_diagonal, mul_pow, sg_sq]]
      simp only [wt, if_true]; generalize h.fine.E u d *ᵥ z = y
      --> y : α → ℝ  ⊢ (long)
      nlinarith only [p0, p0', p2, nn_nonneg (off V *ᵥ y), nn_nonneg (Vᵀ *ᵥ y), nn_nonneg fun a => om c (x a) * (Vᵀ *ᵥ y) a]
  refine le_of_eq_of_le ?_ ((bx_le (U := N) (D := N) fun u _ d _ => one u d _ (ns_mod (s + d))).trans ?_)
  --> ⊢ … = bx N N fun u d => nn (mask (n_ns c r) g ((s + d) % n_ns c r) M *ᵥ diagonal J *ᵥ (S u d * V) *ᵥ z)
  · simp only [mask_vec, bx, Fintype.sum_prod_type, up, Nat.mod_add_mod, add_assoc]; simp only [mulVec_mulVec, ← Matrix.mul_assoc]; /-> ⊢ (∑ x_1, ∑ x_2, ∑ x_3, if (s + (↑x_2 + g x_3)) % n_ns c r = 0 then ((h.next M * V) *ᵥ z) (x_1, x_2, x_3) ^ 2 else 0) = ∑ x, ∑ x_1, ∑ x_2, if (s + (↑x_1 + g x_2)) % n_ns c r = 0 then ((M * diagonal J * S ↑x ↑x_1 * V) *ᵥ z) x_2 ^ 2 else 0 -/ rfl
  have p (i) := p_nonneg c r i (n + 1); have := p 0; have := p 1; have := p 2
  --> p : ∀ (i : ℕ), 0 ≤ n_p c r i (n + 1);  this✝¹ : 0 ≤ n_p c r 0 (n + 1);  this✝ : 0 ≤ n_p c r 1 (n + 1)
  --> this : 0 ≤ n_p c r 2 (n + 1)  ⊢ (long)
  simp only [← bx_add, ← bx_mul, ← bx_ext h.fine.rep.le]
  have := p 3; have e := h.err_le z; have r0 : 0 ≤ qf (h.R 3) z := by linarith only [e, st_vec (U := N) (D := N) (A := h.err) z ▸ nn_nonneg _]
  --> this : 0 ≤ n_p c r 3 (n + 1);  e : (bx N N fun u d => nn (h.err u d *ᵥ z)) ≤ 1e-8 * qf (h.R 3) z
  --> ⊢ (long)
  grw [← wsq, ← wsq, h.fine.form 0 two_pos, h.fine.form 1 one_lt_two, h.fine.out, e, ← mul_assoc _ (1e-8 : ℝ), p3, h.hW 3 (by simp), h.hW 0 (by simp), h.hW 1 (by simp), h.hW 2 (by simp), ← h.succ hn hs, ← p4, letters h.f h.lt.1,
    sum_le_sum fun j l => (image_le (W := h.W) h.f h.lt.1 h.hx h.ev h.b1 h.block (n_from c r n s j) z ⟨mem_range.1 l, by rw [mem_range] at l; rw [n_from]; omega⟩).trans' ?_]
  · have := nn_nonneg z
    --> this : 0 ≤ nn z  ⊢ (long)
    grw [← show n_uses c r n s ≤ max (n_uses c r n 0) (n_uses c r n 1) by obtain rfl | rfl : s = 0 ∨ s = 1 := (by have := ns_eq c r; omega) <;> simp]
    unfold img; simp only [sum_range_succ, sum_range_zero, n_uses]; linarith only
  --> j : ℕ;  l : j ∈ range 4
  --> ⊢ ∑ t ∈ range (n_groups c j), ∑ p, qf (h.Q n ((s + ld c ((2 * t + j) * n_P c + ↑p)) % n_ns c r)) (weighted x h.K c r (lu c ((2 * t + j) * n_P c + ↑p)) (ld c ((2 * t + j) * n_P c + ↑p)) *ᵥ z) ≤ ∑ t ∈ range (n_groups c j), ∑ p, qf (tb x (n_run.q (n_images.out h.K c r) h.W c r (n_from c r n s j))) (weighted x h.K c r (lu c ((2 * t + j) * n_P c + ↑p)) (ld c ((2 * t + j) * n_P c + ↑p)) *ᵥ z)
  gcongr with t m p; refine (h.light hn.le (mem_range.1 l) _).trans_eq' ?_
  --> t : ℕ;  m : t ∈ range (n_groups c j);  p : Fin (n_P c);  a✝ : p ∈ univ
  --> ⊢ qf (h.Q n ((s + j) % n_ns c r)) … = qf (h.Q n ((s + ld c ((2 * t + j) * n_P c + ↑p)) % n_ns c r)) …
  have a := pos_lt (show 2 * t + j < n_G c by clear * - l m; grind [n_groups, n_G]) p.2; obtain ⟨-, -, e, -, b⟩ := h.f.letters c h.lt.1
  --> a : (2 * t + j) * n_P c + ↑p < n_G c * n_P c;  e : n_U c * n_D c = n_G c * n_P c
  --> b : n_U c * n_D c ≤ 400
  have := (h.f.get c 0 _ ⟨h.lt.1, by simp, a.trans_le (e ▸ b)⟩).2.2.2.1; simp only [pos_eq p.2, a.not_ge, false_or] at this
  --> this : 0 < 0 ∨ c = 0 ∨ n_letter (c + 6) ((2 * t + j) * n_P c + ↑p) % 2 = (2 * t + j) % 2
  congr 2; clear * - this; unfold n_ns ld; /-> ⊢ ((s + j) % if c = 0 ∨ r = 0 then 1 else 2) = (s + n_letter (c + 6) ((2 * t + j) * n_P c + ↑p) % 256) % if c = 0 ∨ r = 0 then 1 else 2 -/ split <;> omega

lemma dot (i m n) : |n_run.pair h.Phi h.W c r i m n - ∑ s ∈ range (n_ns c r), ∑ a, ∑ b, h.Q m s a b * (jr c r (x a) * (jr c r (x b) *
    if i = 3 then tb x (h.W 4) a b else if n_sec c (x a) + n_sec c (x b) = i then h.Q n s a b else 0))| ≤ 1e-8 := by
  grw [show n_run.pair h.Phi h.W c r i m n = ∑ s ∈ range (n_ns c r), n_run.dot h.Phi h.W c r i (2 * (m * n_ns c r + s)) (2 * (n * n_ns c r + s)) by
    rcases ns_eq c r with e | e <;> simp [n_run.pair, e, sum_range_succ], ← sum_sub_distrib, abs_sum_le_sum_abs]
  --> ⊢ ∑ i_1 ∈ range (n_ns c r), |n_run.dot h.Phi h.W c r i (2 * (m * n_ns c r + i_1)) (2 * (n * n_ns c r + i_1)) - ∑ a, ∑ b, h.Q m i_1 a b * (jr c r (x a) * (jr c r (x b) * if i = 3 then tb x (h.W 4) a b else if n_sec c (x a) + n_sec c (x b) = i then h.Q n i_1 a b else 0))| ≤ 1e-8
  refine (sum_le_sum (g := fun _ => (800 * 800 : ℕ) / (2 : ℝ) ^ 47) fun s _ => ?_).trans (by rcases ns_eq c r with e | e <;> norm_num [e])
  --> s : ℕ;  x✝ : s ∈ range (n_ns c r)
  --> ⊢ |n_run.dot h.Phi h.W c r i (2 * (m * n_ns c r + s)) (2 * (n * n_ns c r + s)) - ∑ a, ∑ b, h.Q m s a b * (jr c r (x a) * (jr c r (x b) * if i = 3 then tb x (h.W 4) a b else if n_sec c (x a) + n_sec c (x b) = i then h.Q n s a b else 0))| ≤ ↑(800 * 800) / 2 ^ 47
  have k := dim_le h.f h.lt.1
  --> k : n_dim c ≤ 800
  have one (y z a b) : |n_val (n_run.dot.one h.Phi h.W c r i y z a b) - n_val (n_run.q h.Phi h.W c r y a b) * n_val (n_run.dot.term h.Phi h.W c r i z a b)| ≤ 1 / 2 ^ 47 := by
    unfold n_run.dot.one; extract_lets v; split; swap
    --> v : ℕ;  h✝ : ¬v = 0  ⊢ |n_val (n_mul v (n_run.q h.Phi h.W c r y a b)) - …| ≤ 1 / 2 ^ 47
    · rw [mul_comm, ← show v = _ from if_pos (ite_ne_right_iff.1 ‹_›).1]; /-> ⊢ |n_val (n_mul v (n_run.q h.Phi h.W c r y a b)) - n_val v * n_val (n_run.q h.Phi h.W c r y a b)| ≤ 1 / 2 ^ 47 -/ exact val_mul ..
    --> v : ℕ;  h✝ : v = 0
    --> ⊢ |n_val 0 - n_val (n_run.q h.Phi h.W c r y a b) * n_val (n_run.dot.term h.Phi h.W c r i z a b)| ≤ 1 / 2 ^ 47
    by_cases p : (a + b) % 2 = 1; /-> p : (a + b) % 2 = 1 -/ simp [n_run.q, sym_ev _ _ p, val_zero]
    --> p : ¬(a + b) % 2 = 1
    obtain e | e := imp_iff_not_or.1 (ite_eq_right_iff.1 ‹v = 0›); swap; /-> e : n_run.dot.term h.Phi h.W c r i z a b = 0 -/ simp [e, val_zero]
    --> e : ¬((a + b) % 2 = 0 ∧ (i = 3 ∨ n_sec c a + n_sec c b = i))
    simp (disch := omega) only [n_run.dot.term, if_neg]; /-> ⊢ |n_val 0 - n_val (n_run.q h.Phi h.W c r y a b) * n_val (n_flip (n_neg c a * n_live r) (n_flip (n_neg c b * n_live r) 0))| ≤ 1 / 2 ^ 47 -/ simp [val_flip, val_zero]
  have : |n_run.dot h.Phi h.W c r i (2 * (m * n_ns c r + s)) (2 * (n * n_ns c r + s)) - _| ≤ _ := val_near (fun _ => one ..) (Nat.mul_le_mul k k)
  --> this : |n_run.dot h.Phi h.W c r i (2 * (m * n_ns c r + s)) (2 * (n * n_ns c r + s)) - ∑ i_1 ∈ range (n_dim c * n_dim c), n_val (n_run.q h.Phi h.W c r (2 * (m * n_ns c r + s)) (i_1 / n_dim c) (i_1 % n_dim c)) * n_val (n_run.dot.term h.Phi h.W c r i (2 * (n * n_ns c r + s)) (i_1 / n_dim c) (i_1 % n_dim c))| ≤ ↑(800 * 800) / 2 ^ 47
  rw [sum_divmod fun a b => n_val (n_run.q h.Phi h.W c r _ a b) * n_val (n_run.dot.term _ _ _ _ _ _ a b)] at this
  --> this : |… - ∑ i_1 ∈ range (n_dim c), ∑ j ∈ range (n_dim c), n_val (n_run.q h.Phi h.W c r (2 * (m * n_ns c r + s)) i_1 j) * n_val (n_run.dot.term h.Phi h.W c r i (2 * (n * n_ns c r + s)) i_1 j)| ≤ ↑(800 * 800) / 2 ^ 47
  vals [← h.hx _, n_run.dot.term] at this; /-> this : |… - ∑ z, ∑ z_1, n_val (n_run.q h.Phi h.W c r (2 * (m * n_ns c r + s)) (x z) (x z_1)) * (sg (n_neg c (x z) * n_live r) * (sg (n_neg c (x z_1) * n_live r) * if i = 3 then n_val (h.W 4 (x z) (x z_1)) else if n_sec c (x z) + n_sec c (x z_1) = i then n_val (n_run.q h.Phi h.W c r (2 * (n * n_ns c r + s)) (x z) (x z_1)) else 0))| ≤ ↑(800 * 800) / 2 ^ 47 -/ exact this
lemma pair {B : Matrix ι' κ ℝ} {q} (top : h.Top m M g) (hs : s ∈ range (n_ns c r)) (b : ∀ z, nn (B *ᵥ z) ≤ qf q z) (w : κ → ℝ) :
    ‖mask (n_ns c r) g s M * V * (B * diagonal w)ᵀ‖ ^ 2 ≤ ∑ a, ∑ b, h.Q m s a b * (w a * (w b * q a b)) :=
  pair_le (by simpa using top s (mem_range.1 hs)) (fun z => by grw [← mulVec_mulVec, b]; simp only [qf, mulVec_diagonal]; apply le_of_eq; /-> ⊢ ∑ x, ∑ x_1, q x x_1 * (w x * z x * (w x_1 * z x_1)) = ∑ x, ∑ x_1, w x * (w x_1 * q x x_1) * (z x * z x_1) -/ sum_ac [])
    fun _ _ => congrArg _ (sym_comm ..)

variable {h}
theorem Good.next (hn : n < n_steps c r) (a : h.Good n M g) : h.Good (n + 1) (h.next M) (up g) := by
  have ok := h.rest hn; simp only [n_run.rest, no_eq, if_ok, a.le.not_gt, false_or] at ok
  --> ok : ((√(n_run.pair h.Phi h.W c r 3 n n + 1e-8) + n_rate c * n_p c r 7 n ≤ n_p c r 7 (n + 1) ∨ n_par c r 5 n = 0 ∧ n_ns c r < 2 ∧ n_rate c * (√(n_p c r 6 n) + n_p c r 7 n) ≤ n_p c r 7 (n + 1)) ∧ √(n_run.pair h.Phi h.W c r 3 n n + 1e-8) + n_rate c * n_p c r 9 n ≤ n_p c r 9 (n + 1)) ∧ n_scalars c r n = 0
  have i := h.fine.rep.iso; have oo : off V * off V = off V := by nth_rw 1 [off]; /-> i : Iso V  ⊢ (1 - V * Vᵀ) * off V = off V -/ simp [sub_mul, Matrix.mul_assoc, i.zero]
  --> i : Iso V
  have e : h.next M * off V = st N N (fun u d => M * V * (off V * S u d * V * h.j)ᵀ) + st N N fun u d => M * off V * diagonal J * off V * S u d * off V := by
    rw [Run.next, st_mul, st_add]; congr! 3 with u d
    --> u d : ℕ  ⊢ M * diagonal J * S u d * off V = M * V * (off V * S u d * V * h.j)ᵀ + …
    simp only [transpose_mul, off_T, h.fine.rep.sym u, j, diagonal_transpose, ← Matrix.mul_assoc, ← Matrix.add_mul]; congr 2
    --> ⊢ M * diagonal J = (M * V * diagonal fun x_1 => jr c r (x x_1)) * Vᵀ + M * off V * diagonal J * off V
    rw [Matrix.mul_assoc (M * off V), h.pure.off.eq, ← Matrix.mul_assoc, Matrix.mul_assoc M (off V), oo, Matrix.mul_assoc (M * V), h.pure.T.eq]
    --> ⊢ M * diagonal J = M * V * (Vᵀ * diagonal J) + M * off V * diagonal J
    simp [off, Matrix.mul_sub, Matrix.sub_mul, Matrix.mul_assoc]
  have b : ‖st N N fun u d => M * V * (off V * S u d * V * h.j)ᵀ‖ ≤ √(n_run.pair h.Phi h.W c r 3 n n + 1e-8) := by
    refine Real.le_sqrt_of_sq_le (le_trans (le_of_eq_of_le ?_ (sum_le_sum fun s hs => h.pair (B := st N N (off V * S · · * V)) a.top hs (fun z => ?_) _))
      (sub_le_iff_le_add.1 (sub_le_of_abs_sub_le_left (h.dot 3 n n))))
    --> ⊢ … ^ 2 = ∑ i ∈ range (n_ns c r), ‖mask (n_ns c r) g i M * V * ((st N N fun x1 x2 => off V * S x1 x2 * V) * diagonal fun a => jr c r (x a))ᵀ‖ ^ 2
    · trans ‖M * V * (st N N (off V * S · · * V) * h.j)ᵀ‖ ^ 2
      --> ⊢ … = ‖M * V * (… * h.j)ᵀ‖ ^ 2
      · rw [st_mul]; simp only [norm2, st, of_apply, mul_apply (N := _ᵀ), transpose_apply, Fintype.sum_prod_type]; /-> ⊢ ∑ x_1, ∑ x_2, ∑ x_3, ∑ x_4, (∑ x_5, (M * V) x_3 x_5 * (off V * S ↑x_1 ↑x_2 * V * h.j) x_4 x_5) ^ 2 = ∑ x_1, ∑ x_2, ∑ x_3, ∑ x_4, (∑ x_5, (M * V) x_1 x_5 * (off V * S ↑x_2 ↑x_3 * V * h.j) x_4 x_5) ^ 2 -/ sum_perm
      --> ⊢ ‖M * V * (… * h.j)ᵀ‖ ^ 2 = ∑ i ∈ range (n_ns c r), ‖mask (n_ns c r) g i M * V * ((st N N fun x1 x2 => off V * S x1 x2 * V) * diagonal fun a => jr c r (x a))ᵀ‖ ^ 2
      simp only [mask_mul, j]; generalize M * V * _ = X; simp only [norm2]; rw [sum_comm (s := range _)]; congr! 1 with k
      --> X : CStarMatrix ι ?n ℝ;  k : ι;  a✝ : k ∈ univ
      --> ⊢ ∑ j, (M * V * (… * diagonal fun x_1 => jr c r (x x_1))ᵀ) k j ^ 2 = ∑ x_1 ∈ range (n_ns c r), ∑ j, mask (n_ns c r) g x_1 (M * V * (… * diagonal fun x_2 => jr c r (x x_2))ᵀ) k j ^ 2
      rcases ns_eq c r with e | e <;> rcases (g k).mod_two_eq_zero_or_one with p | p <;> simp [e, mask, sum_range_succ, Nat.add_mod, p, Nat.mod_one]
    --> s : ℕ;  hs : s ∈ range (n_ns c r);  z : κ → ℝ
    --> ⊢ nn ((st N N fun x1 x2 => off V * S x1 x2 * V) *ᵥ z) ≤ qf (fun a b => if 3 = 3 then tb x (h.W 4) a b else if n_sec c (x a) + n_sec c (x b) = 3 then h.Q n s a b else 0) z
    simp only [if_true]; grw [← h.h3, ← h.fine.form 0 two_pos, mul_assoc, ← h.err_le, wsq, bx_mul, bx_mul, bx_add, st_vec]; gcongr with u _ d
    --> u : ℕ;  a✝¹ : u < N;  d : ℕ;  a✝ : d < N
    --> ⊢ nn ((off V * S u d * V) *ᵥ z) ≤ 1.01 * ((wt 0 (n_U c) u * wt 0 (n_D c) d) ^ 2 * nn (h.fine.E u d *ᵥ z)) + 101 * nn (h.err u d *ᵥ z)
    have : off V * V = 0 := by simpa [off_T] using congr($(i.zero)ᵀ)
    grw [show off V * S u d * V = off V * (h.fine.E u d + h.err u d) by simp [err, Matrix.mul_add, Matrix.mul_sub, ← Matrix.mul_assoc, this],
      ← mulVec_mulVec, nn_op i.op', add_mulVec, nn_add (t := 0.01) (by norm_num)]; /-> ⊢ 1 ^ 2 * ((1 + 1e-2) * nn (h.fine.E u d *ᵥ z) + (1 + 1 / 1e-2) * nn (h.err u d *ᵥ z)) ≤ … -/ norm_num [wt]
  have dJ : Op (diagonal J) 1 := op_nn zero_le_one (by simp [nn_sign h.sq])
  have r0 := h.fine.op.1; have s0 := a.op.1
  --> r0 : 0 ≤ n_rate c;  s0 : 0 ≤ n_p c r 7 n
  have o {X : Matrix ι α ℝ} {t} (o : Op X t) : Op (st N N fun u d => X * S u d * off V) (n_rate c * t) := op_nn (mul_nonneg r0 o.1) fun y => by
    --> X : Matrix ι α ℝ;  t : ℝ;  o : Op X t;  y : α → ℝ
    --> ⊢ nn ((st N N fun u d => X * S u d * off V) *ᵥ y) ≤ (n_rate c * t) ^ 2 * nn y
    grw [mul_pow, mul_right_comm, ← nn_op h.fine.op, mul_comm, st_mul, st_vec, st_vec, bx_mul]; gcongr 1
    --> u : ℕ;  a✝¹ : u < N;  d : ℕ;  a✝ : d < N
    --> ⊢ nn ((X * S u d * off V) *ᵥ y) ≤ t ^ 2 * nn ((S u d * off V) *ᵥ y)
    grw [Matrix.mul_assoc, ← mulVec_mulVec, nn_op o]
  refine ⟨a.le.step, h.step hn a.top fun s hs t t0 y => ?_, ?_, ?_⟩
  --> s : ℕ;  hs : s < n_ns c r;  t : ℝ;  t0 : 0 < t;  y : α → ℝ
  --> ⊢ nn (mask (n_ns c r) g s M *ᵥ y) ≤ (1 + t) * qf (h.Q n s) (Vᵀ *ᵥ y) + (n_p c r 7 n ^ 2 + n_cross c r n / t) * nn (off V *ᵥ y)
  · nth_rw 1 [show y = V *ᵥ Vᵀ *ᵥ y + off V *ᵥ off V *ᵥ y by simp [oo]; /-> ⊢ y = (V * Vᵀ) *ᵥ y + off V *ᵥ y -/ simp [off, sub_mulVec]]
    --> ⊢ nn (mask (n_ns c r) g s M *ᵥ (V *ᵥ Vᵀ *ᵥ y + off V *ᵥ off V *ᵥ y)) ≤ …
    grw [mulVec_add, nn_add t0, a.top s hs, mask_le, mulVec_mulVec, nn_op a.op, n_cross, if_neg a.le.not_gt]; /-> ⊢ (1 + t) * qf (h.Q n s) (Vᵀ *ᵥ y) + (1 + 1 / t) * (n_p c r 7 n ^ 2 * nn (off V *ᵥ y)) ≤ (1 + t) * qf (h.Q n s) (Vᵀ *ᵥ y) + (n_p c r 7 n ^ 2 + n_p c r 7 n ^ 2 / t) * nn (off V *ᵥ y) -/ exact le_of_eq (by ring)
  --> ⊢ Op (h.next M * off V) (n_p c r 7 (n + 1))
  · obtain l | ⟨z, s, l⟩ := ok.1.1; /-> l : √(n_run.pair h.Phi h.W c r 3 n n + 1e-8) + n_rate c * n_p c r 7 n ≤ n_p c r 7 (n + 1) -/ exact e ▸ ((op_norm b).add (o (by simpa using (a.op.mul dJ).mul i.op'))).mono l
    --> z : n_par c r 5 n = 0;  s : n_ns c r < 2
    --> l : n_rate c * (√(n_p c r 6 n) + n_p c r 7 n) ≤ n_p c r 7 (n + 1)
    have : Op (M * V) √(n_p c r 6 n) := op_nn (by positivity) fun y => by
      --> y : κ → ℝ  ⊢ nn ((M * V) *ᵥ y) ≤ √(n_p c r 6 n) ^ 2 * nn y
      have s : n_ns c r = 1 := (ns_eq c r).resolve_right s.ne
      simpa [mask_one, s, p_nonneg, n_p.eq_1 _ _ 5, z, val_zero] using (a.top 0 (by omega) y).trans (h.diag_le hn.le (by omega) y)
    refine (o ?_).mono l; /-> ⊢ Op (M * diagonal J) (√(n_p c r 6 n) + n_p c r 7 n) -/ simpa [off, Matrix.mul_sub, Matrix.mul_assoc] using ((this.mul i.op.T).add a.op).mul dJ
  --> ⊢ ‖h.next M * off V‖ ≤ n_p c r 9 (n + 1)
  · grw [e, norm_add_le, b, ← ok.1.2, ← a.norm, ← mul_op (by simpa using dJ.mul h.fine.op.T : Op (diagonal J * (st N N S * off V)ᵀ) (n_rate c)), ← st_mul, mul_op i.op', one_mul]
    --> ⊢ √(n_run.pair h.Phi h.W c r 3 n n + 1e-8) + ‖st N N fun u d => M * off V * diagonal J * off V * S u d‖ ≤ √(n_run.pair h.Phi h.W c r 3 n n + 1e-8) + ‖M * off V * (diagonal J * (st N N S * off V)ᵀ)‖
    gcongr; rw [← Matrix.mul_assoc, st_mul]; generalize M * off V * diagonal J = X
    --> X : Matrix ι α ℝ
    --> ⊢ ‖st N N fun u d => X * off V * S u d‖ ≤ ‖X * (st N N fun x1 x2 => S x1 x2 * off V)ᵀ‖
    simp only [Matrix.mul_assoc X, fun u d => show off V * S u d = (S u d * off V)ᵀ by simp [off_T, h.fine.rep.sym u]]
    --> ⊢ ‖st N N fun u d => X * (S u d * off V)ᵀ‖ ≤ ‖X * (st N N fun x1 x2 => S x1 x2 * off V)ᵀ‖
    exact (norm_congr (by sum_ac [st])).le

def Pre (h : Run N c r x J S V G) (n : ℕ) (M : Matrix ι α ℝ) (g : ι → ℕ) : Prop := (n_first r ≤ n → h.Good n M g) ∧ (n < n_steps c r → h.Good (n + 1) (h.next M) (up g))
lemma Good.pre (a : h.Good n M g) : h.Pre n M g := ⟨fun _ => a, (a.next ·)⟩
lemma Pre.far (k) (a : h.Pre m M g) (e : m + k = n ∧ n_first r ≤ n ∧ n ≤ n_steps c r) : wn k (‖M * chain (diagonal J * lets N S ·) · * off V‖) ≤ n_p c r 9 n := by
  induction k generalizing m ι with
  --> e : m + 0 = n ∧ n_first r ≤ n ∧ n ≤ n_steps c r
  --> ⊢ (wn 0 fun x => ‖M * chain (fun x => diagonal J * lets N S x) x * off V‖) ≤ n_p c r 9 n
  | zero => simpa [← e.1] using (a.1 (by omega)).norm
  | succ k ih =>
    --> ih : ∀ {ι : Type} [inst : Fintype ι] {m : ℕ} {M : Matrix ι α ℝ} {g : ι → ℕ}, h.Pre m M g → m + k = n ∧ n_first r ≤ n ∧ n ≤ n_steps c r → (wn k fun x => ‖M * chain (fun x => diagonal J * lets N S x) x * off V‖) ≤ n_p c r 9 n
    --> e : m + (k + 1) = n ∧ n_first r ≤ n ∧ n ≤ n_steps c r
    --> ⊢ (wn (k + 1) fun x => ‖M * chain (fun x => diagonal J * lets N S x) x * off V‖) ≤ n_p c r 9 n
    refine (ih (a.2 (by omega)).pre (by omega)).trans_eq' ?_
    --> ⊢ (wn k fun x_1 => ‖h.next M * chain (fun x => diagonal J * lets N S x) x_1 * off V‖) = wn (k + 1) …
    rw [wn_succ]; congr! 2; rw [← Real.sqrt_sq (norm_nonneg _)]; simp only [Run.next, st_mul, st_norm]; /-> x✝ : List (Fin N × Fin N)  ⊢ √(bx N N fun u d => ‖M * diagonal J * S u d * chain (fun x => diagonal J * lets N S x) x✝ * off V‖ ^ 2) = l2 fun s => ‖M * chain (fun x => diagonal J * lets N S x) (s :: x✝) * off V‖ -/ simp [l2, bx, lets, Matrix.mul_assoc, Fintype.sum_prod_type]

variable {C : α → ℝ} {X Y : ℝ} (hV : Pure V C (if x · < n_k c then X else Y)) (hC : ∀ a, |C a| ≤ max |X| |Y|)
include hV hC
lemma Good.meet {L} (hL : L ≤ 2 * n_steps c r) (a : h.Good (L / 2) M g) (b : h.Good (L - L / 2) M' g') :
    ‖part (n_ns c r) g g' 0 (M * (diagonal J * diagonal C) * M'ᵀ)‖ ≤ n_out c r L X Y := by
  let w (a) := jr c r (x a) * if x a < n_k c then X else Y
  have p : Pure V (fun a => J a * C a) w := fun a i e => congr($(h.pure a i e) * $(hV a i e))
  rw [diagonal_mul_diagonal, show M * diagonal (fun a => J a * C a) * M'ᵀ = M * V * (M' * V * diagonal w)ᵀ + M * off V * diagonal (fun a => J a * C a) * (M' * off V)ᵀ by
    simp only [transpose_mul, off_T, diagonal_transpose, ← Matrix.mul_assoc, ← Matrix.add_mul]; congr 1
    --> ⊢ (M * diagonal fun a => J a * C a) = M * V * diagonal w * Vᵀ + … * off V
    simp only [Matrix.mul_assoc, p.off.eq, p.T.eq]; /-> ⊢ (M * diagonal fun a => J a * C a) = M * (V * (Vᵀ * diagonal fun a => J a * C a)) + M * (off V * (off V * diagonal fun a => J a * C a)) -/ simp [off, Matrix.mul_sub, Matrix.sub_mul, Matrix.mul_assoc, h.fine.rep.iso.cancel]]
  --> ⊢ ‖part (n_ns c r) g g' 0 (M * V * (M' * V * diagonal w)ᵀ + (M * off V * diagonal fun a => J a * C a) * (M' * off V)ᵀ)‖ ≤ n_out c r L X Y
  grw [show ∀ A B, part (n_ns c r) g g' 0 (A + B) = part (n_ns c r) g g' 0 A + part (n_ns c r) g g' 0 B by intros; ext; simp [part, ite_add_zero], norm_add_le]
  --> ⊢ ‖part (n_ns c r) g g' 0 (M * V * (M' * V * diagonal w)ᵀ)‖ + ‖part (n_ns c r) g g' 0 (… * (M' * off V)ᵀ)‖ ≤ n_out c r L X Y
  refine add_le_add (Real.le_sqrt_of_sq_le ?_) ?_
  --> ⊢ … ^ 2 ≤ ∑ g ∈ range 3, (X ^ (2 - g) * Y ^ g * n_pair c r g L + |X ^ (2 - g) * Y ^ g| * 2e-8)
  · refine le_of_eq_of_le ?_ ((sum_le_sum fun s hs => h.pair (B := mask (n_ns c r) g' s M' * V) a.top hs (fun z => mulVec_mulVec z _ V ▸ b.top s (mem_range.1 hs) z) w).trans ?_)
    --> ⊢ … = ∑ i ∈ range (n_ns c r), ‖mask (n_ns c r) g i M * V * (mask (n_ns c r) g' i M' * V * diagonal w)ᵀ‖ ^ 2
    · simp only [mask_mul _ V, mask_mul _ (diagonal w)]; generalize M * V = A; generalize M' * V * diagonal w = B
      --> A : Matrix ι κ ℝ;  B : Matrix ι' κ ℝ
      --> ⊢ ‖part (n_ns c r) g g' 0 (A * Bᵀ)‖ ^ 2 = ∑ x ∈ range (n_ns c r), ‖mask (n_ns c r) g x A * (mask (n_ns c r) g' x B)ᵀ‖ ^ 2
      simp only [norm2, sum_comm (s := range _)]; congr! 2 with k _ l
      --> k : ι;  a✝¹ : k ∈ univ;  l : ι';  a✝ : l ∈ univ
      --> ⊢ part (n_ns c r) g g' 0 (A * Bᵀ) k l ^ 2 = ∑ x ∈ range (n_ns c r), (mask (n_ns c r) g x A * (mask (n_ns c r) g' x B)ᵀ) k l ^ 2
      rcases ns_eq c r with e | e <;> rcases (g k).mod_two_eq_zero_or_one with p | p <;> rcases (g' l).mod_two_eq_zero_or_one with q | q <;>
        simp [e, part, mask, mul_apply, sum_range_succ, Nat.add_mod, p, q, Nat.mod_one]
    --> ⊢ ∑ i ∈ range (n_ns c r), ∑ a, ∑ b, h.Q (L / 2) i a b * (w a * (w b * h.Q (L - L / 2) i a b)) ≤ …
    have key (k : ℝ) {a b c : ℝ} (h : |a - b| ≤ 1e-8) (g : |a - c| ≤ 1e-8) : k * b ≤ k * c + |k| * 2e-8 := by
      grw [← sub_le_iff_le_add', ← mul_sub, le_abs_self (k * _), abs_mul, abs_sub_le b a, abs_sub_comm, h, g]; /-> ⊢ |k| * (1e-8 + 1e-8) ≤ |k| * 2e-8 -/ norm_num
    refine le_of_eq_of_le ?_ (sum_le_sum fun i hi => key _ (h.dot i (L / 2) (L - L / 2)) (by
      --> i : ℕ;  hi : i ∈ range 3  ⊢ |n_run.pair h.Phi h.W c r i (L / 2) (L - L / 2) - n_pair c r i L| ≤ 1e-8
      convert (h.ok1 (n := L / 2) i (L % 2) ⟨by omega, mem_range.1 hi, by omega⟩).2.2.resolve_left (by omega) using 4 <;> omega))
    --> ⊢ … = ∑ i ∈ range 3, X ^ (2 - i) * Y ^ i * ∑ s ∈ range (n_ns c r), ∑ a, ∑ b, h.Q (L / 2) s a b * (jr c r (x a) * (jr c r (x b) * if i = 3 then tb x (h.W 4) a b else if n_sec c (x a) + n_sec c (x b) = i then h.Q (L - L / 2) s a b else 0))
    simp only [Finset.mul_sum, sum_comm (s := range 3)]; congr! 3; simp only [w, n_sec]; /-> a✝² : x✝² ∈ range (n_ns c r);  x✝¹ : κ;  a✝¹ : x✝¹ ∈ univ;  x✝ : κ;  a✝ : x✝ ∈ univ  ⊢ (long) -/ split_ifs <;> simp [sum_range_succ] <;> ring
  --> ⊢ … ≤ max |X| |Y| * n_p c r 7 (L / 2) * n_p c r 9 (L - L / 2)
  · have : Op (diagonal fun a => J a * C a) (max |X| |Y|) := Co.op_diag (by simp) fun a => (hC a).trans' (sq_le_sq.1 (by simp [mul_pow, h.sq]))
    grw [mul_comm (max _ _), ← (op_mul (a.op.mul this) _).trans (mul_le_mul_of_nonneg_left ((norm_T _).trans_le b.norm) (a.op.mul this).1), norm_l2, norm_l2, l2, l2]
    --> ⊢ √(∑ i, part (n_ns c r) g g' 0 … i.1 i.2 ^ 2) ≤ √(∑ i, ((M * off V * diagonal fun a => J a * C a) * (M' * off V)ᵀ) i.1 i.2 ^ 2)
    gcongr 2; simp only [part, of_apply]; split; rfl; /-> i : ι × ι';  a✝ : i ∈ univ;  h✝ : ¬(0 + g i.1 + g' i.2) % n_ns c r = 0  ⊢ 0 ^ 2 ≤ ((M * off V * diagonal fun a => J a * C a) * (M' * off V)ᵀ) i.1 i.2 ^ 2 -/ simp [sq_nonneg]

theorem Pre.all {L} (hS : ∀ u d, Pure (S u d) C C) (hL : L ≤ 2 * n_steps c r) (k) (a : h.Pre m M g) (b : h.Pre n M' g') (e : 2 * n_first r ≤ L ∧ m + n + k = L ∧ m ≤ L / 2 ∧ n ≤ L - L / 2) :
    wn k (fun w => ‖part (n_ns c r) g g' (grade w) (M * (core J (lets N S) w * diagonal C) * M'ᵀ)‖) ≤ n_out c r L X Y := by
  induction k generalizing m n ι ι' with
  --> e : 2 * n_first r ≤ L ∧ m + n + 0 = L ∧ m ≤ L / 2 ∧ n ≤ L - L / 2  ⊢ (wn 0 …) ≤ n_out c r L X Y
  | zero => obtain ⟨rfl, rfl⟩ : m = L / 2 ∧ n = L - L / 2 := (by omega); simpa [grade, core] using (a.1 (by omega)).meet hV hC hL (b.1 (by omega))
  | succ k ih =>
    --> ih : ∀ {ι ι' : Type} [inst : Fintype ι] [inst_1 : Fintype ι'] {n m : ℕ} {M : Matrix ι α ℝ} {M' : Matrix ι' α ℝ} {g : ι → ℕ} {g' : ι' → ℕ}, h.Pre m M g → h.Pre n M' g' → 2 * n_first r ≤ L ∧ m + n + k = L ∧ m ≤ L / 2 ∧ n ≤ L - L / 2 → (wn k fun w => ‖part (n_ns c r) g g' (grade w) (M * (core J (lets N S) w * diagonal C) * M'ᵀ)‖) ≤ n_out c r L X Y
    --> e : 2 * n_first r ≤ L ∧ m + n + (k + 1) = L ∧ m ≤ L / 2 ∧ n ≤ L - L / 2
    --> ⊢ (wn (k + 1) …) ≤ n_out c r L X Y
    have e1 {ι ι'} [Fintype ι] [Fintype ι'] (g g' k) (A : Tile ι ι') : ‖part (n_ns c r) (up g) g' k (st N N A)‖ ^ 2 = ∑ p : Fin N × Fin N, ‖part (n_ns c r) g g' (k + p.2) (A p.1 p.2)‖ ^ 2 := by
      sum_ac [norm2, part, up, st, add_assoc]
    have e2 {ι ι'} [Fintype ι] [Fintype ι'] (g g' k) (A : Matrix ι ι' ℝ) : ‖part (n_ns c r) g g' k A‖ = ‖part (n_ns c r) g' g k Aᵀ‖ := norm_congr (by sum_ac [part, add_right_comm k (g _)])
    by_cases l : m < L / 2
    --> l : m < L / 2
    · refine (ih (a.2 (by omega)).pre b (by omega)).trans_eq' ?_
      --> ⊢ (wn k fun w => ‖part (n_ns c r) (up g) g' (grade w) (h.next M * (core J (lets N S) w * diagonal C) * M'ᵀ)‖) = wn (k + 1) …
      simp only [wn_eq, Run.next, st_mul, e1]; rw [wsum_succ]; simp only [wsum]; rw [sum_comm]; /-> ⊢ √(∑ y, ∑ x, ‖part (n_ns c r) g g' (grade (List.ofFn x) + ↑y.2) (M * diagonal J * S ↑y.1 ↑y.2 * (core J (lets N S) (List.ofFn x) * diagonal C) * M'ᵀ)‖ ^ 2) = √(∑ s, ∑ x, ‖part (n_ns c r) g g' (grade (s :: List.ofFn x)) (M * (core J (lets N S) (s :: List.ofFn x) * diagonal C) * M'ᵀ)‖ ^ 2) -/ simp [grade, core, lets, Matrix.mul_assoc, add_comm]
    --> l : ¬m < L / 2
    · refine (ih a (b.2 (by omega)).pre (by omega)).trans_eq' ?_
      --> ⊢ (wn k fun w => ‖part (n_ns c r) g (up g') (grade w) (… * (h.next M')ᵀ)‖) = wn (k + 1) fun w => ‖part (n_ns c r) g g' (grade w) (M * (core J (lets N S) w * diagonal C) * M'ᵀ)‖
      simp only [wn_eq, e2 g, transpose_mul _ _ᵀ, transpose_transpose, Run.next, st_mul, e1, wsum_append, wsum_one]
      --> ⊢ √(wsum k fun w => ∑ p, ‖part (n_ns c r) g' g (grade w + ↑p.2) (M' * diagonal J * S ↑p.1 ↑p.2 * (M * (core J (lets N S) w * diagonal C))ᵀ)‖ ^ 2) = √(wsum k fun u => ∑ s, ‖part (n_ns c r) g' g (grade (u ++ [s])) (M' * (M * (core J (lets N S) (u ++ [s]) * diagonal C))ᵀ)‖ ^ 2)
      have this (u d) (Z : Matrix α ι ℝ) : diagonal J * (S u d * (diagonal C * Z)) = diagonal C * (diagonal J * (S u d * Z)) := by
        rw [← Matrix.mul_assoc (S u d), ← (hS u d).eq]; /-> ⊢ diagonal J * (diagonal C * S u d * Z) = diagonal C * (diagonal J * (S u d * Z)) -/ simp [← Matrix.mul_assoc, mul_comm]
      simp [grade, core, lets, Matrix.mul_assoc, h.fine.rep.sym _, this, -diagonal_mul_diagonal]
end Run

end
end Nu

end

section -- Co.Form



/-! The inequalities between `SᵀS` and `LᵀL`, and the norms that follow from them. -/
namespace Co
noncomputable section
open Finset Matrix Numerics Sp Chance
open Nu hiding mat op_norm
open Dt (mat)
open scoped Kronecker Matrix.Norms.Frobenius


def L2 (m n : ℕ) (x : ℕ → ℝ) (c : ℝ) : Prop := √(∑ s ∈ Ico m n, x s ^ 2) ≤ c
namespace L2
variable {m n k : ℕ} {x y w : ℕ → ℝ} {c d : ℝ} (h : L2 m n x c)
lemma iff : L2 m n x c ↔ l2 (fun s : Ico m n => x s) ≤ c := by rw [L2, ← sum_coe_sort]; /-> ⊢ √(∑ i, x ↑i ^ 2) ≤ c ↔ (l2 fun s => x ↑s) ≤ c -/ rfl
lemma const (n c) (c0 : autoParam ( 0 ≤ c ) _root_.TopCat.Presheaf.restrictOpen._auto_1) : L2 0 n (fun _ => c) (√n * c) := by simp [L2, c0]
include h
lemma sq : 0 ≤ c ∧ ∑ s ∈ Ico m n, x s ^ 2 ≤ c ^ 2 := Real.sqrt_le_iff.1 h
lemma add (g : L2 m n y d) : L2 m n (fun s => x s + y s) (c + d) := iff.2 ((l2_add_le ..).trans (add_le_add (iff.1 h) (iff.1 g)))
lemma mul (d) (d0 : autoParam ( 0 ≤ d ) _root_.TopCat.Presheaf.restrictOpen._auto_1) : L2 m n (d * x ·) (d * c) := iff.2 (l2_mul d0 (iff.1 h))
lemma mono {α β : Type} [Fintype α] [Fintype β] {A : ℕ → Matrix α β ℝ} (g : ∀ s < n, ‖A s‖ ≤ x s) (l : autoParam ( c ≤ d ) _root_.GradedMonoid.GMonoid.gnpow_zero'._autoParam) : L2 m n (‖A ·‖) d :=
  (h.trans l).trans' (by gcongr with s h; /-> s : ℕ;  h : s ∈ Ico m n  ⊢ (fun x => ‖A x‖) s ≤ x s -/ exact g s (mem_Ico.1 h).2)
end L2

def Vm : Matrix Ix (Fin g_k) ℝ := of fun a i => d_wide (g_V a i) 0
lemma gn : g_n = d_chi := rfl
lemma base_eq (i a b) (h : autoParam ( i ≠ 2 ) _root_.List.nodup_range'._auto_1) : base i a b = d_wide (g_hi i a b) 0 := by simp [base, g_base, h]
def guard (M : ℕ → ℕ) (p q : ℕ) : ℕ := if q < p ∨ q < p ∨ q < p ∨ q < p then M q else 18446744073709551615 + 1
lemma heap_of {M val} (c : ∀ p, M p = g_cell.out (guard M p) (val (guard M p)) p (p / g_G0) (p % g_G0)) : Heap val M := fun p => ⟨_, fun _ h => if_pos (.inl h), c p⟩
lemma scale {p x c d e : ℝ} (h : |p| ≤ e) (hc : |c| ≤ d) (eq : x = c * p) : |x| ≤ d * e := by
  rw [eq, abs_mul]; /-> ⊢ |c| * |p| ≤ d * e -/ exact mul_le_mul hc h (abs_nonneg _) ((abs_nonneg _).trans hc)
lemma wide_hi {x} (h : x ≤ 2 ^ 48) : |d_wide x 0| ≤ 8 := by rw [wide_eq, abs_le]; rify at h ⊢; /-> h : ↑x ≤ 2 ^ 48  ⊢ -8 ≤ (↑x * 2 ^ 48 + 0 - 2 ^ 95) / 2 ^ 92 ∧ (↑x * 2 ^ 48 + 0 - 2 ^ 95) / 2 ^ 92 ≤ 8 -/ constructor <;> linarith [x.cast_nonneg (α := ℝ)]
lemma wide_lo {y x} (h : x < 2 ^ 48) : |d_wide y x - d_wide y 0| ≤ 1 / 2 ^ 44 := by
  simp only [wide_eq, abs_le]; rify at h ⊢; /-> h : ↑x < 2 ^ 48  ⊢ -(1 / 2 ^ 44) ≤ (↑y * 2 ^ 48 + ↑x - 2 ^ 95) / 2 ^ 92 - (↑y * 2 ^ 48 + 0 - 2 ^ 95) / 2 ^ 92 ∧ (↑y * 2 ^ 48 + ↑x - 2 ^ 95) / 2 ^ 92 - (↑y * 2 ^ 48 + 0 - 2 ^ 95) / 2 ^ 92 ≤ 1 / 2 ^ 44 -/ constructor <;> linarith [x.cast_nonneg (α := ℝ)]
def big (n : ℕ) (S : Matrix Ix Ix ℝ) := (1 : Matrix (Fin n) (Fin n) ℝ) ⊗ₖ S
lemma op_eta : Op eta 1 := op_sgn _
lemma eta_T : etaᵀ = eta := dm_T _
lemma norm_eta {α : Type} [Fintype α] (X : Matrix Ix α ℝ) : ‖eta * X‖ = ‖X‖ := norm_iso (by rw [eta_T, eta_eta]) X
def row (r : ℕ) (a : Ix) : ℝ := n_val (g_row r a)
def Col (w : ℕ) := mat fun a b => n_val (g_col w a b)
lemma ev_col (w) : Ev2 (g_col w) := fun _ _ h => by simp [g_col, d_K, d_L, g_S, h, val_if, val_flip, val_mk, d_zero]
lemma col_S : Col 2 = mat gS * sig := by ext; simp [Col, sig, dm, mat, g_col, val_mk, val_flip, gS, show sg = sgn from rfl]; /-> i✝ j✝ : Fin d_chi  ⊢ sgn (d_sig ↑j✝) * ((268435456 * ↑(g_S ↑i✝ ↑j✝) - 4503599627370496) / 2 ^ 48) = (↑(g_S ↑i✝ ↑j✝) - 2 ^ 24) / 2 ^ 20 * sgn (d_sig ↑j✝) -/ ring
lemma col_L : Col 1 = mat fun a b => d_wide (d_L 0 a b) 0 := by ext; simp [Col, mat, g_col, val_mk, wide_eq]; /-> i✝ j✝ : Fin d_chi  ⊢ (16 * ↑(d_L 0 ↑i✝ ↑j✝) - 2251799813685248) / 2 ^ 48 = (↑(d_L 0 ↑i✝ ↑j✝) * 2 ^ 48 - 2 ^ 95) / 2 ^ 92 -/ ring
def Wt := dm (g_wa · / 32)
lemma l2_sig (v) : l2 (sig *ᵥ v) = l2 v := l2_iso (by rw [sig, dm_T]; exact sig_sig) v

lemma chol {w p n} (h : g_psd w p n = 0) : ∃ X : ℕ → ℕ → ℝ, ∀ i < n, ∀ j ≤ i, ∀ N > n, |n_val (g_between w (2 * i + p) j) - ∑ c ∈ range N, X i c * X j c| ≤ 1 / 2 ^ 21 := by
  obtain ⟨T, e⟩ : ∃ T, g_psd w p n = ∑ q ∈ range (n * (n + 1)), g_check.one T w p (q / (n + 1)) (q % (n + 1)) := ⟨g_psd.T w p, by delta g_psd; kernel_rfl⟩
  replace h {i j} (hi : i < n) (hj : j < n + 1) : g_check.one T w p i j = 0 := by simpa only [pos_eq hj] using sum_eq_zero_iff.1 (e.symm.trans h) _ (mem_range.2 (pos_lt hi hj))
  simp only [g_check.one, zero_ne_one.ite_eq_left_iff] at h
  --> h : ∀ {i j : ℕ}, i < n → j < n + 1 → (i < j ∨ g_check.resid T w p i j (j / 2 + 1) < 268435456) ∧ (i + 1 < j ∨ T (i * (i + 3) + 2 * j) + T (i * (i + 3) + (2 * j + 1)) = 67108864)
  refine ⟨fun i c => if c < 2 * (i / 2 + 1) then (T (i * (i + 3) + 2 * c) - 2 ^ 25) / 2 ^ 23 else 0, fun i hi j hj N _ => ?_⟩
  --> i : ℕ;  hi : i < n;  j : ℕ;  hj : j ≤ i;  N : ℕ;  x✝ : N > n
  --> ⊢ |n_val (g_between w (2 * i + p) j) - ∑ c ∈ range N, (fun i c => if c < 2 * (i / 2 + 1) then (↑(T (i * (i + 3) + 2 * c)) - 2 ^ 25) / 2 ^ 23 else 0) i c * (fun i c => if c < 2 * (i / 2 + 1) then (↑(T (i * (i + 3) + 2 * c)) - 2 ^ 25) / 2 ^ 23 else 0) j c| ≤ 1 / 2 ^ 21
  have l := (h hi (j := j) (by omega)).1.resolve_left hj.not_gt
  --> l : g_check.resid T w p i j (j / 2 + 1) < 268435456
  refine ((congrArg _ ?_).trans (val_abs (g_check.resid T w p i j (j / 2 + 1)))).trans_le (by grw [l]; /-> ⊢ ↑(268435456 / 2) / 2 ^ 48 ≤ 1 / 2 ^ 21 -/ norm_num)
  --> ⊢ … = n_val (g_check.resid T w p i j (j / 2 + 1))
  rw [eventually_constant_sum (N := 2 * (j / 2 + 1)) (fun _ h => by simp [h.not_gt]) (by omega), g_check.resid, g_resid.out, val_add, val_mk, Kn.dot_eq, show 4 = 2 * 2 from rfl, mul_assoc, Kn.sum_pairs _ (2 * _),
    show ((9007199254740992 * _ : ℕ) : ℝ) = ∑ _ ∈ range (2 * (j / 2 + 1)), 2 ^ 52 by simp; ring, Nat.cast_mul, Nat.cast_sum, Finset.mul_sum, ← sum_sub_distrib, sum_div, sub_eq_add_neg, ← sum_neg_distrib]
  --> ⊢ n_val (g_between w (2 * i + p) j) + ∑ x ∈ range (2 * (j / 2 + 1)), -(… i x * … j x) = n_val (g_between w (2 * i + p) j) + ∑ i_1 ∈ range (2 * (j / 2 + 1)), (2 ^ 52 - ↑2 * ↑(T (i * (i + 3) + 2 * i_1) * T (j * (j + 3) + 2 * i_1) + T (i * (i + 3) + (2 * i_1 + 1)) * T (j * (j + 3) + (2 * i_1 + 1)))) / 2 ^ 48
  refine congrArg _ (sum_congr rfl fun c hc => ?_); rw [mem_range] at hc
  --> c : ℕ;  hc : c < 2 * (j / 2 + 1)
  --> ⊢ -(… i c * … j c) = (2 ^ 52 - ↑2 * ↑(T (i * (i + 3) + 2 * c) * T (j * (j + 3) + 2 * c) + T (i * (i + 3) + (2 * c + 1)) * T (j * (j + 3) + (2 * c + 1)))) / 2 ^ 48
  have a := (h hi (j := c) (by omega)).2.resolve_left (by omega); have b := (h (hj.trans_lt hi) (j := c) (by omega)).2.resolve_left (by omega); rify at a b
  --> a : ↑(T (i * (i + 3) + 2 * c)) + ↑(T (i * (i + 3) + (2 * c + 1))) = 67108864
  --> b : ↑(T (j * (j + 3) + 2 * c)) + ↑(T (j * (j + 3) + (2 * c + 1))) = 67108864
  simp (disch := omega) only [if_pos]; push_cast [eq_sub_of_add_eq' a, eq_sub_of_add_eq' b]; /-> ⊢ -(… * ((↑(T (j * (j + 3) + 2 * c)) - 2 ^ 25) / 2 ^ 23)) = (2 ^ 52 - 2 * (↑(T (i * (i + 3) + 2 * c)) * ↑(T (j * (j + 3) + 2 * c)) + (67108864 - ↑(T (i * (i + 3) + 2 * c))) * (67108864 - ↑(T (j * (j + 3) + 2 * c))))) / 2 ^ 48 -/ ring

variable (f : Facts_gdot)
include f

lemma op_max {A : Matrix Ix Ix ℝ} {c} (h : ∀ a b, |A a b| ≤ c) (h0 : autoParam ( 0 ≤ c ) _root_.TopCat.Presheaf.restrictOpen._auto_1) : ‖A‖ ≤ 4096 * c :=
  norm_max h h0 4096 (by rw [Fintype.card_fin]; /-> ⊢ d_chi * d_chi ≤ 4096 * 4096 -/ exact Nat.mul_self_le_mul_self f.of_gmul.size.1)
lemma near64 {x y : Ix → ℝ} {d} (h : ∀ a, |x a - y a| ≤ d) (h0 : autoParam ( 0 ≤ d ) _root_.TopCat.Presheaf.restrictOpen._auto_1) : Near x y (64 * d) :=
  (near_of h).mono (by gcongr; rw [Real.sqrt_le_left (by simp), Fintype.card_fin]; /-> ⊢ ↑d_chi ≤ 64 ^ 2 -/ exact_mod_cast f.of_gmul.size.1)
lemma V_sum (x : ℕ → ℝ) : ∑ b : Ix, (if b < g_k then x b else 0) = ∑ i : Fin g_k, x i := by
  rw [← sum_range, ← inter_eq_right.2 (range_mono f.iso.1), ← sum_ite_mem, gn, sum_range]; /-> ⊢ (∑ b, if ↑b < g_k then x ↑b else 0) = ∑ i, if ↑i ∈ range g_k then x ↑i else 0 -/ simp
lemma V_gram : ‖Vmᵀ * Vm - 1‖ ≤ 1e-10 := by
  refine le_of_eq_of_le ?_ f.iso.2
  --> ⊢ ‖Vmᵀ * Vm - 1‖ = g_eV
  have z : d_wide 140737488355328 0 = 0 := wide_zero
  simp only [g_eV, fro_eq, Real.norm_eq_abs, sq_abs, sum_range (n := g_k), Matrix.sub_apply, one_apply, Fin.val_inj]; push_cast; congr! 5 with i _ j; split
  --> i : Fin g_k;  a✝¹ : i ∈ univ;  j : Fin g_k;  a✝ : j ∈ univ
  --> h✝ : (↑i + ↑j) % 2 = 0 ∧ g_neg ↑i = g_neg ↑j
  --> ⊢ (Vmᵀ * Vm) i j = ∑ x ∈ range g_n, if g_V x ↑i ≠ 140737488355328 then d_wide (g_V x ↑i) 0 * d_wide (g_V x ↑j) 0 else 0
  · exact .symm <| (sum_range _).trans <| sum_congr rfl fun a _ => ite_eq_left_iff.2 fun h => by rw [not_not.1 h]; /-> a : Fin g_n;  x✝ : a ∈ univ;  h : ¬g_V ↑a ↑i ≠ 140737488355328  ⊢ 0 = d_wide 140737488355328 0 * d_wide (g_V ↑a ↑j) 0 -/ simp [z]
  --> i : Fin g_k;  a✝¹ : i ∈ univ;  j : Fin g_k;  a✝ : j ∈ univ
  --> h✝ : ¬((↑i + ↑j) % 2 = 0 ∧ g_neg ↑i = g_neg ↑j)
  --> ⊢ (Vmᵀ * Vm) i j = ∑ x ∈ range 0, if g_V x ↑i ≠ 140737488355328 then d_wide (g_V x ↑i) 0 * d_wide (g_V x ↑j) 0 else 0
  · rw [mul_apply]; refine sum_eq_zero fun a _ => ?_; simp only [Vm, transpose_apply, of_apply, g_V]; /-> a : Ix;  x✝ : a ∈ univ  ⊢ d_wide (if (↑a + ↑i) % 2 = 0 ∧ d_neg ↑a = g_neg ↑i then g_rawV 0 ↑a ↑i % 281474976710656 else 140737488355328) 0 * d_wide (if (↑a + ↑j) % 2 = 0 ∧ d_neg ↑a = g_neg ↑j then g_rawV 0 ↑a ↑j % 281474976710656 else 140737488355328) 0 = 0 -/ split_ifs <;> first | omega | simp [z]

lemma dot_row {i j} (tol : ℕ) (hi : i < g_all) (hj : j < 6 * g_half + g_k) : |n_val (g_dot tol i j) - row i ⬝ᵥ row j| ≤ (tol + 4200 : ℕ) / 2 ^ 48 := by
  obtain ⟨l, m⟩ : g_n ≤ 2 * g_half ∧ g_half ≤ 2048 := by have := f.of_gmul.size.1; unfold g_half; /-> this : g_n ≤ 4096  ⊢ g_n ≤ 2 * ((g_n + 1) / 2) ∧ (g_n + 1) / 2 ≤ 2048 -/ omega
  have := (prod_dot' (A := g_row) (h := g_half) (neg := fun _ => 0) .fin (by simp +contextual [g_row, val_zero]) (by unfold g_all; nlinarith only) hi hj tol)
  --> this : Dot' (n_prod.out g_row (fun x => 0) g_all (6 * g_half + g_k) g_half tol i j) (tol + 3 + g_half / 256) (fun x => g_row i ↑x) (fun x => 0) fun x => g_row j ↑x
  rw [← g_dot_eq, Dot', sum_supp l _ fun _ h => by simp [g_row, not_lt.1 h, val_zero]] at this
  --> this : |n_val (g_dot tol i j) - ∑ i_1, n_val (g_row i ↑(Fin.castLE l i_1)) * (sg 0 * n_val (g_row j ↑(Fin.castLE l i_1)))| ≤ ↑(tol + 3 + g_half / 256) / 2 ^ 48
  simp only [sg, if_true, one_mul] at this; /-> this : |n_val (g_dot tol i j) - ∑ x, n_val (g_row i ↑(Fin.castLE l x)) * n_val (g_row j ↑(Fin.castLE l x))| ≤ ↑(tol + 3 + g_half / 256) / 2 ^ 48 -/ exact this.trans (by gcongr 2; /-> ⊢ tol + 3 + g_half / 256 ≤ tol + 4200 -/ omega)

omit f in
lemma row_col {w} (h : w < 3) (i : Ix) : (w * (2 * g_half) + i < 6 * g_half ∧ (w * (2 * g_half) + i) % 2 = i % 2) ∧ row (w * (2 * g_half) + i) = (Col w)ᵀ i := by
  have l : i < 2 * g_half := by have := gn; unfold g_half; /-> this : g_n = d_chi  ⊢ ↑i < 2 * ((g_n + 1) / 2) -/ omega
  have lt : w * (2 * g_half) + i < 6 * g_half := by nlinarith only [l, h]
  refine ⟨⟨lt, by rw [mul_left_comm]; omega⟩, funext fun a => ?_⟩
  --> a : Ix  ⊢ row (w * (2 * g_half) + ↑i) a = (Col w)ᵀ i a
  simp only [row, g_row, gn, a.2.not_ge, lt.not_ge, pos_eq l, i.2, reduceIte, false_or]; rw [mul_left_comm]; split; swap; /-> h✝ : ¬(2 * (w * g_half) + ↑i + ↑a) % 2 = 1  ⊢ n_val (g_col w ↑a ↑i) = (Col w)ᵀ i a -/ rfl
  --> h✝ : (2 * (w * g_half) + ↑i + ↑a) % 2 = 1  ⊢ n_val 0 = (Col w)ᵀ i a
  exact val_zero.trans (ev_col _ _ _ (by omega)).symm
lemma LS_near (w) (h : w < 2) {i j : Ix} (le : j.1 ≤ i) : |n_val (if (i + j : ℕ) % 2 = 0 then g_LS w i (j / 2) else 0) - ((Col (w + 1))ᵀ * Col (w + 1)) i j| ≤ 2e-10 := by
  have r := row_col (Nat.succ_lt_succ h)
  --> r : ∀ (i : Ix), (w.succ * (2 * g_half) + ↑i < 6 * g_half ∧ (w.succ * (2 * g_half) + ↑i) % 2 = ↑i % 2) ∧ row (w.succ * (2 * g_half) + ↑i) = (Col w.succ)ᵀ i
  have e := dot_row f 50000 ((r i).1.1.trans_le le_self_add) ((r j).1.1.trans_le le_self_add); rw [(r i).2, (r j).2] at e
  --> e : |n_val (g_dot 50000 (w.succ * (2 * g_half) + ↑i) (w.succ * (2 * g_half) + ↑j)) - (Col w.succ)ᵀ i ⬝ᵥ (Col w.succ)ᵀ j| ≤ ↑(50000 + 4200) / 2 ^ 48
  refine le_of_eq_of_le (congrArg (|n_val · - _|) ?_) (e.trans (by norm_num)); split
  --> h✝ : (↑i + ↑j) % 2 = 0
  --> ⊢ g_LS w (↑i) (↑j / 2) = g_dot 50000 (w.succ * (2 * g_half) + ↑i) (w.succ * (2 * g_half) + ↑j)
  · rw [g_LS, if_pos (by omega), show 2 * (j.1 / 2) + i.1 % 2 = j by omega]
  --> h✝ : ¬(↑i + ↑j) % 2 = 0  ⊢ 0 = g_dot 50000 (w.succ * (2 * g_half) + ↑i) (w.succ * (2 * g_half) + ↑j)
  · rw [g_dot_eq, prod_odd (by rw [mul_left_comm]; /-> ⊢ (2 * (w.succ * g_half) + ↑i + (2 * (w.succ * g_half) + ↑j)) % 2 = 1 -/ omega)]
lemma L_near : Op (mat dL - Col 1) (4096 * (1 / 2 ^ 44)) := op_norm (op_max f fun _ _ => by rw [col_L]; /-> ⊢ |(mat dL - mat fun a b => d_wide (d_L 0 a b) 0) x✝¹ x✝| ≤ 1 / 2 ^ 44 -/ exact wide_lo (d_L_lt ..))
lemma form (w) (hw : w < 4) (v) : 0 ≤ n_val (g_coef w 0) * l2 (mat dL *ᵥ v) ^ 2 + n_val (g_coef w 1) * l2 (mat gS *ᵥ sig *ᵥ v) ^ 2 + ∑ a : Ix, g_want w a * v a ^ 2 := by
  obtain ⟨hx, hy⟩ : |n_val (g_coef w 0)| ≤ 1 ∧ |n_val (g_coef w 1)| ≤ 1 := by interval_cases w <;> norm_num [f.coef, abs_le]; /-> hw : 1 < 4  ⊢ n_val (g_coef 1 1) ≤ 1 -/ linarith only [f.coef]
  have oL := L_near f; have o : Op (Col 1) _ := op_norm (op_max f fun _ _ => by rw [col_L]; exact wide_hi (d_L_lt ..).le : _ ≤ 4096 * (8 : ℝ))
  --> oL : Op (mat dL - Col 1) (4096 * (1 / 2 ^ 44));  o : Op (Col 1) (4096 * 8)
  have n : |n_val (g_coef w 0) * (l2 (mat dL *ᵥ v) ^ 2 - l2 (Col 1 *ᵥ v) ^ 2)| ≤ 8e-5 * l2 v ^ 2 := by
    have n := (oL.near v).norm; have := l2_nonneg v
    --> n : l2 (mat dL *ᵥ v) ≤ l2 (Col 1 *ᵥ v) + 4096 * (1 / 2 ^ 44) * l2 v;  this : 0 ≤ l2 v
    grw [sq_sub_sq, abs_mul, abs_mul, hx, abs_sub_le_iff.2 ⟨sub_le_iff_le_add'.2 n, sub_le_iff_le_add'.2 (oL.near v).symm.norm⟩,
      abs_of_nonneg (by l2_pos), n, o.2]; /-> ⊢ 1 * ((4096 * 8 * l2 v + 4096 * (1 / 2 ^ 44) * l2 v + 4096 * 8 * l2 v) * (4096 * (1 / 2 ^ 44) * l2 v)) ≤ 8e-5 * l2 v ^ 2 -/ linarith [sq_nonneg (l2 v)]
  choose! X hX using fun p (hp : p < 2) => chol (by simpa only [pos_eq hp, gn] using f.ge (w * 2 + p) (by omega) : g_psd w p ((d_chi + 1 - p) / 2) = 0)
  --> X : ℕ → ℕ → ℕ → ℝ
  --> hX : ∀ p < 2, ∀ i < (d_chi + 1 - p) / 2, ∀ j ≤ i, ∀ N > (d_chi + 1 - p) / 2, |n_val (g_between w (2 * i + p) j) - ∑ c ∈ range N, X p i c * X p j c| ≤ 1 / 2 ^ 21
  let Y : Matrix (Fin 2 × Fin (d_chi + 2)) Ix ℝ := of fun p a => if a.1 % 2 = p.1 then X p.1 (a / 2) p.2 else 0
  let M := n_val (g_coef w 0) • ((Col 1)ᵀ * Col 1) + n_val (g_coef w 1) • ((Col 2)ᵀ * Col 2) + dm (n_val <| g_diag w ·) - Yᵀ * Y
  have := neg_le_of_abs_le <| ((op_norm (op_max f (A := M) (c := 1 / 2 ^ 21 + 1e-9) fun i j => ?_)).near v).dot (v := v) le_rfl
  --> this : -(l2 v * (4096 * (1 / 2 ^ 21 + 1e-9) * l2 v)) ≤ v ⬝ᵥ (n_val (g_coef w 0) • ((Col 1)ᵀ * Col 1) + n_val (g_coef w 1) • ((Col 2)ᵀ * Col 2) + dm fun x => n_val (g_diag w x)) *ᵥ v - v ⬝ᵥ (Yᵀ * Y) *ᵥ v
  · have e : v ⬝ᵥ dm (n_val <| g_diag w ·) *ᵥ v + 0.0021 * l2 v ^ 2 ≤ ∑ a : Ix, g_want w a * v a ^ 2 := by
      rw [l2_sq, Finset.mul_sum, dotProduct, ← sum_add_distrib]; gcongr with a; grw [dm, mulVec_diagonal, ← (f.diag w hw a a.2).2.2]; /-> a : Fin d_chi;  a✝ : a ∈ univ  ⊢ v a * (n_val (g_diag w ↑a) * v a) + 21e-4 * v a ^ 2 ≤ (n_val (g_diag w ↑a) + 21e-4) * v a ^ 2 -/ linarith only
    rw [col_S] at this
    --> this : … ≤ v ⬝ᵥ (… + n_val (g_coef w 1) • ((mat gS * sig)ᵀ * (mat gS * sig)) + dm fun x => n_val (g_diag w x)) *ᵥ v - v ⬝ᵥ (Yᵀ * Y) *ᵥ v
    simp only [add_mulVec, smul_mulVec, dotProduct_smul, smul_eq_mul, ← mulVec_mulVec, dotProduct_add, dot_T, l2_dot] at this
    --> this : … ≤ n_val (g_coef w 0) * l2 (Col 1 *ᵥ v) ^ 2 + n_val (g_coef w 1) * l2 (mat gS *ᵥ sig *ᵥ v) ^ 2 + v ⬝ᵥ (dm fun x => n_val (g_diag w x)) *ᵥ v - l2 (Y *ᵥ v) ^ 2
    linarith only [this, e, sq_nonneg (l2 (Y *ᵥ v)), neg_le_of_abs_le n, sq_nonneg (l2 v)]
  --> i j : Ix  ⊢ |M i j| ≤ 1 / 2 ^ 21 + 1e-9
  clear n o oL hw; wlog le : j.1 ≤ i generalizing i j
  --> this : ∀ (i j : Ix), ↑j ≤ ↑i → |M i j| ≤ 1 / 2 ^ 21 + 1e-9;  le : ¬↑j ≤ ↑i
  · rw [← show Mᵀ = M by simp [M, dm_T]]; /-> ⊢ |Mᵀ i j| ≤ 1 / 2 ^ 21 + 1e-9 -/ exact this j i (le_of_not_ge le)
  --> le : ↑j ≤ ↑i
  have a := scale (LS_near f 0 two_pos le) hx rfl; have b := scale (LS_near f 1 one_lt_two le) hy rfl
  --> a : |n_val (g_coef w 0) * (n_val (if (↑i + ↑j) % 2 = 0 then g_LS 0 (↑i) (↑j / 2) else 0) - ((Col (0 + 1))ᵀ * Col (0 + 1)) i j)| ≤ 1 * 2e-10
  --> b : |n_val (g_coef w 1) * (n_val (if (↑i + ↑j) % 2 = 0 then g_LS 1 (↑i) (↑j / 2) else 0) - ((Col (1 + 1))ᵀ * Col (1 + 1)) i j)| ≤ 1 * 2e-10
  have e : (Yᵀ * Y) i j = if (i + j : ℕ) % 2 = 0 then ∑ c ∈ range (d_chi + 2), X (i % 2) (i / 2) c * X (i % 2) (j / 2) c else 0 := by
    obtain a | a := i.1.mod_two_eq_zero_or_one <;> obtain b | b := j.1.mod_two_eq_zero_or_one <;> simp [Y, mul_apply, Fintype.sum_prod_type, Nat.add_mod, a, b, sum_range]
  simp only [M, Matrix.sub_apply, Matrix.add_apply, Matrix.smul_apply, smul_eq_mul, e, dm, diagonal_apply, Fin.ext_iff]; split_ifs at a b with h
  --> h : (↑i + ↑j) % 2 = 0
  --> a : |n_val (g_coef w 0) * (n_val (g_LS 0 (↑i) (↑j / 2)) - ((Col (0 + 1))ᵀ * Col (0 + 1)) i j)| ≤ 1 * 2e-10
  --> b : |n_val (g_coef w 1) * (n_val (g_LS 1 (↑i) (↑j / 2)) - ((Col (1 + 1))ᵀ * Col (1 + 1)) i j)| ≤ 1 * 2e-10
  --> ⊢ |(n_val (g_coef w 0) * ((Col 1)ᵀ * Col 1) i j + n_val (g_coef w 1) * ((Col 2)ᵀ * Col 2) i j + if ↑i = ↑j then n_val (g_diag w ↑i) else 0) - if (↑i + ↑j) % 2 = 0 then ∑ c ∈ range (d_chi + 2), X (↑i % 2) (↑i / 2) c * X (↑i % 2) (↑j / 2) c else 0| ≤ 1 / 2 ^ 21 + 1e-9
  · have c := hX (i % 2) (by omega) (i / 2) (by omega) (j / 2) (by omega) (d_chi + 2) (by omega); have d (k) := abs_le.1 (val_mul (g_coef w k) (g_LS k i (j / 2)))
    --> c : |n_val (g_between w (2 * (↑i / 2) + ↑i % 2) (↑j / 2)) - ∑ c ∈ range (d_chi + 2), X (↑i % 2) (↑i / 2) c * X (↑i % 2) (↑j / 2) c| ≤ 1 / 2 ^ 21
    --> d : ∀ (k : ℕ), -(1 / 2 ^ 47) ≤ n_val (n_mul (g_coef w k) (g_LS k (↑i) (↑j / 2))) - n_val (g_coef w k) * n_val (g_LS k (↑i) (↑j / 2)) ∧ n_val (n_mul (g_coef w k) (g_LS k (↑i) (↑j / 2))) - n_val (g_coef w k) * n_val (g_LS k (↑i) (↑j / 2)) ≤ 1 / 2 ^ 47
    simp only [if_pos h, Nat.div_add_mod, g_between, val_add, val_if, val_zero, show j.1 / 2 = i.1 / 2 ↔ i.1 = j by omega, abs_le] at a b c ⊢
    --> a : -(1 * 2e-10) ≤ … ∧ n_val (g_coef w 0) * (n_val (g_LS 0 (↑i) (↑j / 2)) - ((Col (0 + 1))ᵀ * Col (0 + 1)) i j) ≤ 1 * 2e-10
    --> b : -(1 * 2e-10) ≤ … ∧ n_val (g_coef w 1) * (n_val (g_LS 1 (↑i) (↑j / 2)) - ((Col (1 + 1))ᵀ * Col (1 + 1)) i j) ≤ 1 * 2e-10
    --> c : -(1 / 2 ^ 21) ≤ (n_val (n_mul (g_coef w 0) (g_LS 0 (↑i) (↑j / 2))) + n_val (n_mul (g_coef w 1) (g_LS 1 (↑i) (↑j / 2))) + if ↑i = ↑j then n_val (g_diag w ↑i) else 0) - … ∧ (n_val (n_mul (g_coef w 0) (g_LS 0 (↑i) (↑j / 2))) + n_val (n_mul (g_coef w 1) (g_LS 1 (↑i) (↑j / 2))) + if ↑i = ↑j then n_val (g_diag w ↑i) else 0) - ∑ c ∈ range (d_chi + 2), X (↑i % 2) (↑i / 2) c * X (↑i % 2) (↑j / 2) c ≤ 1 / 2 ^ 21
    --> ⊢ -(1 / 2 ^ 21 + 1e-9) ≤ … - … ∧ (n_val (g_coef w 0) * ((Col 1)ᵀ * Col 1) i j + n_val (g_coef w 1) * ((Col 2)ᵀ * Col 2) i j + if ↑i = ↑j then n_val (g_diag w ↑i) else 0) - ∑ c ∈ range (d_chi + 2), X (↑i % 2) (↑i / 2) c * X (↑i % 2) (↑j / 2) c ≤ 1 / 2 ^ 21 + 1e-9
    constructor <;> linarith only [a, b, c, d 0, d 1]
  --> h : ¬(↑i + ↑j) % 2 = 0
  --> a : |n_val (g_coef w 0) * (n_val 0 - ((Col (0 + 1))ᵀ * Col (0 + 1)) i j)| ≤ 1 * 2e-10
  --> b : |n_val (g_coef w 1) * (n_val 0 - ((Col (1 + 1))ᵀ * Col (1 + 1)) i j)| ≤ 1 * 2e-10
  --> ⊢ |(n_val (g_coef w 0) * ((Col 1)ᵀ * Col 1) i j + n_val (g_coef w 1) * ((Col 2)ᵀ * Col 2) i j + if ↑i = ↑j then n_val (g_diag w ↑i) else 0) - if (↑i + ↑j) % 2 = 0 then ∑ c ∈ range (d_chi + 2), X (↑i % 2) (↑i / 2) c * X (↑i % 2) (↑j / 2) c else 0| ≤ 1 / 2 ^ 21 + 1e-9
  · simp only [if_neg h, if_neg (by omega : i.1 ≠ j), val_zero, abs_le] at a b ⊢; constructor <;> linarith only [a, b]

lemma L_le (v) : l2 (mat dL *ᵥ v) ^ 2 ≤ l2 (mat gS *ᵥ sig *ᵥ v) ^ 2 := by
  have := form f 0 (by simp) v; norm_num [f.coef, g_want] at this ⊢; /-> this : l2 (mat dL *ᵥ v) ^ 2 ≤ l2 ((mat gS * sig) *ᵥ v) ^ 2  ⊢ l2 (mat dL *ᵥ v) ^ 2 ≤ l2 ((mat gS * sig) *ᵥ v) ^ 2 -/ linarith
lemma S_le (v) : l2 (mat gS *ᵥ sig *ᵥ v) ^ 2 ≤ g_hR ^ 2 * l2 (mat dL *ᵥ v) ^ 2 := by
  have := form f 1 (by simp) v; simp [f.coef, g_want] at this ⊢; have h := f.coef.2.2.2.1
  --> this : 0 ≤ l2 (mat dL *ᵥ v) ^ 2 + n_val (g_coef 1 1) * l2 ((mat gS * sig) *ᵥ v) ^ 2
  --> h : n_val (g_coef 1 1) < 0  ⊢ l2 ((mat gS * sig) *ᵥ v) ^ 2 ≤ g_hR ^ 2 * l2 (mat dL *ᵥ v) ^ 2
  rw [g_hR, Real.sq_sqrt (div_nonneg_of_nonpos (by simp) h.le), div_mul_eq_mul_div, le_div_iff_of_neg h]; /-> ⊢ -1 * l2 (mat dL *ᵥ v) ^ 2 ≤ l2 ((mat gS * sig) *ᵥ v) ^ 2 * n_val (g_coef 1 1) -/ linarith
lemma op_LS : Op (mat dL) 4 ∧ Op (mat gS) 16 := by
  have := form f 3 (by simp); simp [f.coef, g_want, ← Finset.mul_sum, ← l2_sq, -mulVec_mulVec] at this
  --> this : ∀ (v : Fin d_chi → ℝ), 0 ≤ -(0.5 * l2 (mat dL *ᵥ v) ^ 2) + -(3125e-5 * l2 (mat gS *ᵥ sig *ᵥ v) ^ 2) + 8 * l2 v ^ 2
  constructor <;> refine op_of_sq (by simp) fun v => ?_ <;> simp only [← l2_sq]
  --> v : Fin d_chi → ℝ  ⊢ l2 (mat dL *ᵥ v) ^ 2 ≤ 4 ^ 2 * l2 v ^ 2
  · linarith [this v, sq_nonneg (l2 (mat gS *ᵥ sig *ᵥ v))]
  --> v : Fin d_chi → ℝ  ⊢ l2 (mat gS *ᵥ v) ^ 2 ≤ 16 ^ 2 * l2 v ^ 2
  · specialize this (sig *ᵥ v); rw [l2_sig, mulVec_mulVec v sig, sig_sig, one_mulVec] at this; /-> this : 0 ≤ -(0.5 * l2 (mat dL *ᵥ sig *ᵥ v) ^ 2) + -(3125e-5 * l2 (mat gS *ᵥ v) ^ 2) + 8 * l2 v ^ 2 -/ linarith [sq_nonneg (l2 (mat dL *ᵥ sig *ᵥ v))]
lemma le_L (v) : l2 (dm (32 / g_wa ·) *ᵥ v) ≤ l2 (mat dL *ᵥ v) := le_of_sq_le_sq (hb := l2_nonneg _) <| by
  --> ⊢ l2 ((dm fun x => 32 / ↑(g_wa x)) *ᵥ v) ^ 2 ≤ l2 (mat dL *ᵥ v) ^ 2
  simpa [f.coef, g_want, l2_sq, dm, mulVec_diagonal, mul_pow, div_pow, neg_div, show (32 ^ 2 : ℝ) = 1024 by norm_num] using form f 2 (by simp) v
lemma op_W : Op Wt 8 ∧ Op (dm (32 / g_wa ·)) 1 ∧ Wt * dm (32 / g_wa ·) = 1 := by
  have (a : Ix) := (f.diag 0 four_pos a a.2).imp_right And.left; rify at this
  --> this : ∀ (a : Ix), 32 ≤ ↑(g_wa ↑a) ∧ ↑(g_wa ↑a) ≤ 256
  refine ⟨op_diag (by simp) fun a => ?_, op_diag (by simp) fun a => ?_, (diagonal_mul_diagonal ..).trans (congrArg _ (funext fun a => ?_))⟩
  --> a : Ix  ⊢ |(fun x => ↑(g_wa x) / 32) ↑a| ≤ 8
  · simp [abs_div]; grw [(this a).2]; /-> ⊢ 256 / 32 ≤ 8 -/ norm_num
  --> a : Ix  ⊢ |(fun x => 32 / ↑(g_wa x)) ↑a| ≤ 1
  · simp [abs_div]; grw [← (this a).1]; /-> ⊢ 32 / 32 ≤ 1 -/ norm_num
  --> a : Ix  ⊢ (fun x => ↑(g_wa x) / 32) ↑a * (fun x => 32 / ↑(g_wa x)) ↑a = 1
  · simp [show (g_wa a : ℝ) ≠ 0 by linarith [this a]]
lemma le_S (v) : l2 v ≤ 8 * l2 (mat gS *ᵥ v) := by
  have := (op_W f).1.2 (dm (32 / g_wa ·) *ᵥ sig *ᵥ v); grw [le_L f, le_of_sq_le_sq (L_le f _) (l2_nonneg _)] at this
  --> this : l2 (Wt *ᵥ (dm fun x => 32 / ↑(g_wa x)) *ᵥ sig *ᵥ v) ≤ 8 * l2 (mat gS *ᵥ sig *ᵥ sig *ᵥ v)
  simpa [cancel (op_W f).2.2, sig_sig, l2_sig] using this

lemma line {s a} (hs : s < d_D) (ha : a < g_n) : ∑ b ∈ range g_n, (ent (12 + s) a b * g_wa b * 2 ^ 25) ^ 2 ≤ (g_line s a : ℝ) := by
  have hM : 12 + s < g_ids := Nat.add_lt_add_left hs _
  rw [sum_stride (m := 8 * g_len (12 + s) a) (p := (12 + s - 12 + a) % 2) fun b _ => by rw [ent_out (by omega)]; /-> b : ℕ;  x✝ : g_n ≤ b ∨ b < (12 + s - 12 + a) % 2 ∨ (12 + s - 12 + a) % 2 + 2 * (8 * g_len (12 + s) a) ≤ b ∨ b % 2 ≠ (12 + s - 12 + a) % 2 % 2  ⊢ (0 * ↑(g_wa b) * 2 ^ 25) ^ 2 = 0 -/ simp]
  --> ⊢ ∑ k ∈ range (8 * g_len (12 + s) a), (ent (12 + s) a (2 * k + (12 + s - 12 + a) % 2) * ↑(g_wa (2 * k + (12 + s - 12 + a) % 2)) * 2 ^ 25) ^ 2 ≤ ↑(g_line s a)
  simp (disch := decide) only [g_line, read_eq f.of_gmul hM ha, ent_sum f.of_gmul hM ha, Nat.cast_sum, show g_first (12 + s) a = 0 from if_neg (by omega)]; gcongr with k
  --> k : ℕ;  a✝ : k ∈ range (8 * g_len (12 + s) a)
  --> ⊢ ((∑ i ∈ range 4, (↑(g_dig (12 + s) a i k) - 67108864) * 2 ^ (27 * i) / 2 ^ 92) * … * 2 ^ 25) ^ 2 ≤ ↑(g_mag (g_dig (12 + s) a 2 (8 * 0 + k) + 134217728 * g_dig (12 + s) a 3 (8 * 0 + k)) (g_wa (2 * k + (s + a) % 2)))
  have d := (digs f.of_gmul hM ha k).spec.1; simp only [Nat.add_sub_cancel_left, mul_zero, zero_add, g_mag] at d ⊢
  --> d : ∀ (i : ℕ), g_dig (12 + s) a i k < 2 ^ 27  ⊢ (long)
  generalize e : (_ : ℕ) - (9007199321849855 : ℕ) + (_ : ℕ) = y, g_wa _ = w
  --> y w : ℕ
  --> e : g_dig (12 + s) a 2 k + 134217728 * g_dig (12 + s) a 3 k - 9007199321849855 + (9007199321849857 - (g_dig (12 + s) a 2 k + 134217728 * g_dig (12 + s) a 3 k)) = y
  --> ⊢ (… * ↑w * 2 ^ 25) ^ 2 ≤ ↑((y * w / 8192 + 1) * (y * w / 8192 + 1))
  have l := Nat.lt_mul_div_succ (y * w) (b := 8192) (by simp); generalize y * w / _ + 1 = r at l
  --> r : ℕ;  l : y * w < 8192 * r
  --> ⊢ ((∑ i ∈ range 4, (↑(g_dig (12 + s) a i k) - 67108864) * 2 ^ (27 * i) / 2 ^ 92) * ↑w * 2 ^ 25) ^ 2 ≤ ↑(r * r)
  have : |∑ i ∈ range 4, (g_dig (12 + s) a i k - 67108864 : ℤ) * 2 ^ (27 * i)| ≤ y * 2 ^ 54 := by have := d 0; have := d 1; simp [sum_range_succ, abs_le]; /-> this✝ : g_dig (12 + s) a 0 k < 2 ^ 27;  this : g_dig (12 + s) a 1 k < 2 ^ 27  ⊢ (long) -/ omega
  rify at this l
  --> this : |∑ x ∈ range 4, (↑(g_dig (12 + s) a x k) - 67108864) * 2 ^ (27 * x)| ≤ ↑y * 2 ^ 54
  --> l : ↑y * ↑w < 8192 * ↑r
  grw [← sum_div, mul_pow, mul_pow, div_pow, ← sq_abs (∑ i ∈ _, _), this]; push_cast; /-> ⊢ (↑y * 2 ^ 54) ^ 2 / (2 ^ 92) ^ 2 * ↑w ^ 2 * (2 ^ 25) ^ 2 ≤ ↑r * ↑r -/ linarith [pow_le_pow_left₀ (by positivity) l.le 2]
lemma L2_Z {A : Matrix Ix Ix ℝ} (h : Op (dm (32 / g_wa ·) * A) 1) (m n) : L2 m n (fun s => ‖Aᵀ * mat (hatZ s) * A‖) (g_from m) := Real.sqrt_le_sqrt <| by
  --> ⊢ ∑ s ∈ Ico m n, (fun s => ‖Aᵀ * mat (hatZ s) * A‖) s ^ 2 ≤ ∑ s ∈ range d_D, if m ≤ s then g_mass s else 0
  rw [← sum_filter, ← sum_filter_of_ne (p := (· < d_D)) fun s _ => not_imp_comm.1 fun h => by simp [show mat (hatZ s) = 0 by ext; /-> s : ℕ;  x✝ : s ∈ Ico m n;  h : ¬s < d_D;  i✝ j✝ : Fin d_chi  ⊢ mat (hatZ s) i✝ j✝ = 0 i✝ j✝ -/ simp [mat, hatZ, dZ_zero (.inl (not_lt.1 h))]]]
  --> ⊢ ∑ x ∈ Ico m n with x < d_D, (fun s => ‖Aᵀ * mat (hatZ s) * A‖) x ^ 2 ≤ ∑ a ∈ range d_D with m ≤ a, g_mass a
  refine (sum_le_sum fun s hs => ?_).trans (sum_le_sum_of_subset_of_nonneg (by grind) (by intros; unfold g_mass; /-> a✝¹ : i✝ ∈ {a ∈ range d_D | m ≤ a};  a✝ : i✝ ∉ {x ∈ Ico m n | x < d_D}  ⊢ 0 ≤ (∑ a ∈ range g_n, ↑(g_line i✝ a) * ↑(g_wa a * g_wa a)) / 1180591620717411303424 -/ positivity))
  --> s : ℕ;  hs : s ∈ {x ∈ Ico m n | x < d_D}  ⊢ (fun s => ‖Aᵀ * mat (hatZ s) * A‖) s ^ 2 ≤ g_mass s
  have e := (op_W f).2.2; beta_reduce
  --> e : (Wt * dm fun x => 32 / ↑(g_wa x)) = 1  ⊢ ‖Aᵀ * mat (hatZ s) * A‖ ^ 2 ≤ g_mass s
  grw [show _ * A = (dm (32 / g_wa ·) * A)ᵀ * (Wt * mat (hatZ s) * Wt) * (dm (32 / g_wa ·) * A) by simp [dm_T, mul_assoc, cancel e, cancel (mul_eq_one_comm.1 e)],
    norm_right h, h.T.fro, one_mul, one_mul, norm2, g_mass, gn, sum_range, sum_div]; gcongr with a
  --> a : Ix;  a✝ : a ∈ univ
  --> ⊢ ∑ j, (Wt * mat (hatZ s) * Wt) a j ^ 2 ≤ ↑(g_line s ↑a) * ↑(g_wa ↑a * g_wa ↑a) / 1180591620717411303424
  grw [← line f (mem_filter.1 hs).2 a.2, gn, sum_range, Finset.sum_mul, sum_div]; gcongr with b; simp [ent, gn, b.2.not_ge, Wt, dm, mat]; /-> b : Ix;  a✝ : b ∈ univ  ⊢ (↑(g_wa ↑a) / 32 * hatZ s ↑a ↑b * (↑(g_wa ↑b) / 32)) ^ 2 ≤ (hatZ s ↑a ↑b * ↑(g_wa ↑b) * 2 ^ 25) ^ 2 * (↑(g_wa ↑a) * ↑(g_wa ↑a)) / 1180591620717411303424 -/ linarith only
lemma norm_Z (n) : L2 0 n (‖mat <| hatZ ·‖) 8 := by simpa [L2] using (L2_Z f (A := 1) (by simpa using (op_W f).2.1) 0 n).trans f.mass
lemma pile_Z (n) : ‖pile n hatZ‖ ≤ 8 := (st_le (F := (mat <| hatZ ·)) (by simp)).2 (range_eq_Ico _ ▸ (norm_Z f n).sq.2)

variable {t : Net} {K : ℕ → ℕ → ℝ} (z : t.HasZ K)
include z

omit f in
lemma E_eq (s) : mat (t.E s) = (mat K * eta)ᵀ * mat (hatZ s) * (mat K * eta) := by
  rw [mat_E z, show mat (hatZ s) = up * mat (hatY s) by ext; simp [up, dm, mat, hatY, hatZ, show (4 : ℝ) = 2 * 2 by ring, mul_pow]; field_simp]; /-> ⊢ eta * (mat K)ᵀ * up * (mat (hatY s) * (mat K * eta)) = (mat K * eta)ᵀ * (up * mat (hatY s)) * (mat K * eta) -/ simp [eta_T, mul_assoc]
lemma op_WK : Op (dm (32 / g_wa ·) * mat K) 1 := ⟨zero_le_one, fun v => by simpa [mul_eq_one_comm.1 (K_L z)] using le_L f (mat K *ᵥ v)⟩
lemma op_K : Op (mat K) 8 ∧ Op (mat dK) 8.001 ∧ Op (mat K - mat dK) (1 / 2 ^ 73 * 8.001) := by
  have a : Op (mat K) 8 := ((op_W f).1.mul (op_WK f z)).eq (cancel (op_W f).2.2 _).symm
  have k : ‖mat (K - dK)‖ ≤ 1 / 2 ^ 64 := le_of_sq_le_sq (by rw [Dt.mat_sq, ← z.χ]; exact z.near) (by simp)
  have b : Op (mat dK) 8.001 := (a.add (Op.symm (op_norm k))).eq (add_sub_cancel ..).symm
  refine ⟨a, b, by positivity, vc_onto.forall.2 fun u => ?_⟩
  --> u : ℕ → ℝ  ⊢ l2 ((mat K - mat dK) *ᵥ vc u) ≤ 1 / 2 ^ 73 * 8.001 * l2 (vc u)
  have := z.near' u; simp only [n2_eq z, vc_sB z, ← mul_pow] at this
  --> this : l2 ((mat fun a b => K a b - dK a b) *ᵥ vc u) ^ 2 ≤ (1 / 2 ^ 73 * l2 (mat dK *ᵥ vc u)) ^ 2
  grw [mul_assoc, ← b.2]; /-> ⊢ l2 ((mat K - mat dK) *ᵥ vc u) ≤ 1 / 2 ^ 73 * l2 (mat dK *ᵥ vc u) -/ exact le_of_sq_le_sq this (by l2_pos)
lemma norms (m n) : L2 m n (‖mat <| t.E ·‖) (g_from m) := by
  simpa only [E_eq z] using L2_Z f (((op_WK f z).mul op_eta).eq (mul_assoc ..).symm) m n

end
end Co

end

section -- Nu.Wall

/-! The edge E as a tile. -/
namespace Nu
noncomputable section
open Finset Matrix Sp Numerics
open Co (Op)
open scoped Matrix.Norms.Frobenius Kronecker
attribute [local irreducible] n_val n_add n_sub n_mul n_flip n_mk n_near n_one n_prod.out l2 n_dots.out n_glue.out n_times.out n_gram.out n_sym.out n_norm.out n_keep.out n_sum.out n_psd.bad
variable {t : Net} {V : Matrix (Fin d_chi) (Fin n_kE) ℝ}

namespace Ctx
variable (h : Ctx t V)
include h
lemma iso : Iso V := h.low.iso
lemma pure : Pure V (sgs _ d_neg) (sgs _ g_neg) := fun _ _ e => (h.low.pure _ _ e).1
lemma X : Nr (fun z : (Fin g_D × _) × _ => (ET t z.1.1 * V) z.1.2 z.2) (fun z => n_val (g_X z.1.1 z.1.2.1 z.2.1)) g_eX :=
  le_of_sq_le_sq (h.low.X.trans_eq' (by simp only [l2_sq, norm2, sum_range, Fintype.sum_prod_type]; rfl)) h.low.pos.1
lemma E : Nr (fun z : (Fin g_D × _) × _ => (Vᵀ * ET t z.1.1 * V) z.1.2 z.2) (fun z => n_val (g_E z.1.1 z.1.2.1 z.2.1)) g_eE :=
  le_of_sq_le_sq (h.low.E.trans_eq' (by simp only [l2_sq, norm2, sum_range, Fintype.sum_prod_type]; rfl)) h.low.pos.2.1
lemma x (y) : ∑ u ∈ range t.N, nn (ET t u *ᵥ off V *ᵥ y) ≤ g_x ^ 2 * nn y := by simp only [← l2_nn]; /-> ⊢ ∑ x ∈ range t.N, l2 (ET t x *ᵥ off V *ᵥ y) ^ 2 ≤ g_x ^ 2 * l2 y ^ 2 -/ exact h.low.x y
lemma wall {s} (l : s < 2) (y) : ∑ u ∈ range g_D, wt s g_D u ^ 2 * nn (off V *ᵥ ET t u *ᵥ V *ᵥ y) ≤
    1.1 * qe (n_small.G (n_all.col.KS 0) (n_all.col.W 0) 0 s) (n_kE * ((g_D * d_chi : ℕ) * n_unit) + 2e-9) y + 11 * ((g_eX + 1.1e-5) ^ 2 * nn y) := by
  obtain ⟨⟨⟨⟨-, b⟩, -⟩, ok⟩, -⟩ := h.f.cols (c := 0) (by simp); have d : n_U 0 = g_D ∧ n_D 0 = 1 ∧ n_k 0 = n_kE := ⟨rfl, rfl, rfl⟩
  --> ok : n_all.col.b4 0 = 0;  b : n_all.col.b2 0 = 0
  simp only [n_all.col.b2, n_all.col.b4, n_side.bad, n_small.bad, no_eq, if_ok, if_true, Nat.add_eq_zero_iff, d, mul_one] at ok b; obtain ⟨b1, n0, -⟩ := b
  --> ok : (n_small.size (n_all.col.W 0) 0 ≤ 4 ∧ n_kE * (g_D * d_chi) ≤ 100000000) ∧ True
  --> b1 : n_side.b1 0 = 0;  n0 : n_side.size (fun p a m => n_all.Xh 0 p a m) 0 0 g_D ≤ 8
  have e := h.le.2.2.2.2.2.2.2.2; have f := h.f.dat
  --> e : d_chi % 2 = 0;  f : Data
  have w (u) : |wt s g_D u| ≤ 1 := by have := f.size; unfold wt; split_ifs; simp; exact om_le f (by omega); /-> this : n_kE % 2 = 0 ∧ o_Dlo % 2 = 0 ∧ d_chi % 2 = 0 ∧ g_D % 2 = 0 ∧ n_U 7 ≤ n_U 5 ∧ 2 * n_M ≤ o_Dlo ∧ n_U 5 ≤ o_Dlo ∧ n_k 6 ≤ o_Dlo ∧ n_k 6 ≤ n_k 5 ∧ n_k 6 ≤ g_D ∧ n_U 7 ≤ g_D ∧ 0 < n_U 7 ∧ o_Dlo ≤ 128 ∧ g_D ≤ 128 ∧ n_k 5 ≤ 256 ∧ n_kE ≤ 256;  h✝¹ : ¬s = 0;  h✝ : ¬u < g_D  ⊢ |0| ≤ 1 -/ simp
  let W (u) := tab d_chi n_kE (n_all.col.W 0 u); let A (u) := ET t u * V - V * tab n_kE n_kE (g_E u)
  let B (A : ℕ → Matrix (Fin d_chi) (Fin n_kE) ℝ) := of fun (p : Fin g_D × _) i => wt s g_D p.1 * A p.1 p.2 i
  have n {r} (e : r / 2 = s / 2) : ¬1 < r ∧ s % 2 = s ∧ s / 2 = 0 := by omega
  have g : Nr (un (gr (B W))) (fun z => n_val (n_small.G (n_all.col.KS 0) (n_all.col.W 0) 0 s z.1 z.2)) _ := grams_near (B := fun z => W z.2.1.1 z.2.2 z.1) (.ix e .fin .fin) (.fin (n := n_kE))
    (by simp [l, d]) ⟨by omega, f.size.1, pos_par e _, ok.1.2⟩ (fun _ r _ x _ => by
      --> r : x✝² / 2 = s / 2;  x : ℕ;  x✝ : (x✝¹ + x) % 2 = 1
      --> ⊢ n_val (if 1 < x✝² then n_Y 0 x✝¹ x else if 0 = 0 then n_all.col.W 0 (x / if 0 = 0 then d_chi else n_k 0) (n_lo (if 0 = 0 then d_chi else n_k 0) x) x✝¹ else n_all.col.KS 0 ((x / if 0 = 0 then d_chi else n_k 0) / n_D 0) (n_lo (n_D 0) (x / if 0 = 0 then d_chi else n_k 0)) (n_lo (if 0 = 0 then d_chi else n_k 0) x) x✝¹) = 0
      have k := f.size.1; have := lo_par e x; have := lo_par k (n_lo d_chi x); have := f.size.2.2.2.1
      --> k : n_kE % 2 = 0;  this✝¹ : (x / d_chi + n_lo d_chi x) % 2 = x % 2
      --> this✝ : (n_lo d_chi x / n_kE + n_lo n_kE (n_lo d_chi x)) % 2 = n_lo d_chi x % 2;  this : g_D % 2 = 0
      vals [n r, n_all.col.W, n_all.col.Q, n_side.Q]; /-> ⊢ n_val (g_X (x / d_chi) (n_lo d_chi x) x✝¹) - n_val (n_glue.out (fun p a m => n_all.Xh 0 p a m) (fun m => n_eta 0 m) (n_planes 0) n_kE (n_wide 0) 1e-5 (n_kE * (g_D * d_chi)) (x / d_chi) x✝¹ (g_D + n_lo d_chi x / n_kE) (n_lo n_kE (n_lo d_chi x))) = 0 -/ rw [X_ev, glue_ev k, sub_self] <;> omega)
    (fun z => by simpa [wt, val_if, val_one, ix_hi e, om, n rfl] using w z.1) (Nr.refl.eq (fun _ => rfl) (by simp [ix_hi e, ix_lo e, n rfl, W, tab]))
    ((norm_spec (by simp only [if_true, d, mul_one]; rw [sum_divmod fun u a => ∑ i ∈ range n_kE, n_val (n_all.col.W 0 u a i) ^ 2]; sum_ac [nn, sum_range, W, tab])).2.trans ok.1.1)
    fun _ => by sum_ac [un, gr, con, B, wt, val_if, val_one, ix_hi e, om, Fin.is_lt, if_true, if_false, n rfl]
  --> g : Nr (un (gr (B W))) (fun z => n_val (n_small.G (n_all.col.KS 0) (n_all.col.W 0) 0 s ↑z.1 ↑z.2)) ((0 + 1e-10) * (2 * 4 + 0 + 1e-10) + ↑n_kE * (↑(g_D * d_chi) * n_unit))
  have v : ‖V - tab _ _ n_VE‖ ≤ 1e-10 := h.low.near.trans_eq' (by
    --> ⊢ ‖V - of fun a i => d_wide (g_V ↑a ↑i) 0‖ = ‖V - tab d_chi n_kE n_VE‖
    congr; ext; simp only [n_VE, wide_eq]; split; rw [val_mk]; push_cast; ring; rw [g_V, if_neg (by omega)]; /-> x✝¹ : Fin d_chi;  x✝ : Fin g_k;  h✝ : ¬(↑x✝¹ < d_chi ∧ (↑x✝¹ + ↑x✝) % 2 = 0)  ⊢ (↑140737488355328 * 2 ^ 48 + ↑0 - 2 ^ 95) / 2 ^ 92 = n_val 0 -/ norm_num [val_zero])
  --> v : ‖V - tab d_chi n_kE n_VE‖ ≤ 1e-10
  have a := l2_comp (l2_map (l2_comp ((side_le ..).trans n0) fun z : (_ × _) × Fin n_kE => ((z.1.2, z.1.1), z.2)) (op_norm v).T) fun z : (_ × _) × _ => ((z.2, z.1.1), z.1.2)
  simp only [transpose_apply, Matrix.sub_apply, mul_sub, sum_sub_distrib, n_all.Xh, n_X0, zero_add, Fin.is_lt, if_true] at a
  --> a : (l2 fun i => ∑ x, n_val (g_E ↑i.1.1 ↑x ↑i.2) * V i.1.2 x - ∑ x, n_val (g_E ↑i.1.1 ↑x ↑i.2) * tab d_chi n_kE n_VE i.1.2 x) ≤ 1e-10 * 8
  have c : Nr (fun z : (Fin g_D × Fin d_chi) × Fin n_kE => ∑ x : Fin n_kE, n_val (g_E z.1.1 x z.2) * n_val (n_VE z.1.2 x))
      (fun z => n_val (n_all.col.Q 0 z.1.1 z.2 (g_D + z.1.2 / n_kE) (n_lo n_kE z.1.2))) _ :=
    glue_near b1 (.fin (n := n_kE)) (Xh_ev f) (by simp; linarith only) fun z => by
      --> z : (Fin g_D × Fin d_chi) × Fin n_kE
      --> ⊢ (↑z.1.1 < n_planes 0 ∧ g_D + ↑z.1.2 / n_kE < n_planes 0) ∧ ↑z.2 < n_kE ∧ n_lo n_kE ↑z.1.2 < n_kE ∧ ∑ x, n_val (g_E ↑z.1.1 ↑x ↑z.2) * n_val (n_VE ↑z.1.2 ↑x) = ∑ y, n_val (n_all.Xh 0 ↑z.1.1 ↑z.2 ↑y) * (sg (n_eta 0 ↑y) * n_val (n_all.Xh 0 (g_D + ↑z.1.2 / n_kE) (n_lo n_kE ↑z.1.2) ↑y))
      refine ⟨⟨Nat.lt_add_right _ z.1.1.2, by grw [z.1.2.2.le]; simp [n_planes]⟩, z.2.2, lo_lt f.size.1 z.2.pos _, ?_⟩; /-> ⊢ ∑ x, n_val (g_E ↑z.1.1 ↑x ↑z.2) * n_val (n_VE ↑z.1.2 ↑x) = ∑ y, n_val (n_all.Xh 0 ↑z.1.1 ↑z.2 ↑y) * (sg (n_eta 0 ↑y) * n_val (n_all.Xh 0 (g_D + ↑z.1.2 / n_kE) (n_lo n_kE ↑z.1.2) ↑y)) -/ simp [n_all.Xh, n_X0, ix_eta, n_eta, sg_zero]
  --> c : Nr (fun z => ∑ x, n_val (g_E ↑z.1.1 ↑x ↑z.2) * n_val (n_VE ↑z.1.2 ↑x)) (fun z => n_val (n_all.col.Q 0 (↑z.1.1) (↑z.2) (g_D + ↑z.1.2 / n_kE) (n_lo n_kE ↑z.1.2))) 1e-5
  replace a := Nr.trans a c
  --> a : Nr (fun i => …) (fun z => n_val (n_all.col.Q 0 (↑z.1.1) (↑z.2) (g_D + ↑z.1.2 / n_kE) (n_lo n_kE ↑z.1.2))) (1e-10 * 8 + 1e-5)
  have b : ‖B A - B W‖ ≤ g_eX + 1.1e-5 := by
    refine le_of_eq_of_le ?_ (l2_scale ((l2_add_le ..).trans (add_le_add h.X (a.symm.mono (by norm_num)))) (w ·.1.1))
    --> ⊢ ‖B A - B W‖ = l2 fun i => wt s g_D ↑i.1.1 * ((fun z => (ET t ↑z.1.1 * V) z.1.2 z.2) i - (fun z => n_val (g_X ↑z.1.1 ↑z.1.2 ↑z.2)) i + ((fun z => n_val (n_all.col.Q 0 (↑z.1.1) (↑z.2) (g_D + ↑z.1.2 / n_kE) (n_lo n_kE ↑z.1.2))) i - (fun i => ∑ x, n_val (g_E ↑i.1.1 ↑x ↑i.2) * V i.1.2 x) i))
    rw [norm_l2]; congr! 2; simp [B, A, W, tab, n_all.col.W, val_sub, mul_apply (M := V), mul_comm (V _ _)]; /-> x✝ : (Fin g_D × Fin d_chi) × Fin n_kE  ⊢ (long) -/ ring
  have := nn_add (t := 0.1) (by norm_num) (B W *ᵥ y) ((B A - B W) *ᵥ y)
  --> this : nn (B W *ᵥ y + (B A - B W) *ᵥ y) ≤ (1 + 0.1) * nn (B W *ᵥ y) + (1 + 1 / 0.1) * nn ((B A - B W) *ᵥ y)
  grw [nn_op (op_norm b), ← add_mulVec, add_sub_cancel, ← qf_gr (B W), show qf (gr (B W)) y ≤ _ from g.qf y] at this
  --> this : nn (B A *ᵥ y) ≤ (1 + 0.1) * (qf (fun i j => n_val (n_small.G (n_all.col.KS 0) (n_all.col.W 0) 0 s ↑(i, j).1 ↑(i, j).2)) y + ((0 + 1e-10) * (2 * 4 + 0 + 1e-10) + ↑n_kE * (↑(g_D * d_chi) * n_unit)) * nn y) + (1 + 1 / 0.1) * ((g_eX + 11e-6) ^ 2 * nn y)
  refine le_trans ?_ (this.trans (by rw [qe]; /-> ⊢ (1 + 0.1) * (qf (fun i j => n_val (n_small.G (n_all.col.KS 0) (n_all.col.W 0) 0 s ↑(i, j).1 ↑(i, j).2)) y + ((0 + 1e-10) * (2 * 4 + 0 + 1e-10) + ↑n_kE * (↑(g_D * d_chi) * n_unit)) * nn y) + (1 + 1 / 0.1) * ((g_eX + 11e-6) ^ 2 * nn y) ≤ 1.1 * (qf (fun i j => n_val (n_small.G (n_all.col.KS 0) (n_all.col.W 0) 0 s ↑i ↑j)) y + … * nn y) + 11 * ((g_eX + 11e-6) ^ 2 * nn y) -/ linarith only [nn_nonneg y]))
  --> ⊢ ∑ u ∈ range g_D, wt s g_D u ^ 2 * nn (off V *ᵥ ET t u *ᵥ V *ᵥ y) ≤ nn (B A *ᵥ y)
  rw [nn, Fintype.sum_prod_type, sum_range]; gcongr with u
  --> u : Fin g_D;  a✝ : u ∈ univ
  --> ⊢ wt s g_D ↑u ^ 2 * nn (off V *ᵥ ET t ↑u *ᵥ V *ᵥ y) ≤ ∑ y_1, (B A *ᵥ y) (u, y_1) ^ 2
  have : off V * V = 0 := by simpa [off_T] using congr($(h.iso.zero)ᵀ)
  grw [show off V *ᵥ _ = off V *ᵥ A u *ᵥ y by simp [A, Matrix.mul_sub, ← Matrix.mul_assoc (off V) V, this], nn_op h.iso.op']; apply le_of_eq; /-> ⊢ wt s g_D ↑u ^ 2 * (1 ^ 2 * nn (A ↑u *ᵥ y)) = ∑ y_1, (B A *ᵥ y) (u, y_1) ^ 2 -/ sum_ac [nn, B, sq]

def fineE : Fine t.N 0 Fin.val (sgs _ d_neg) (flat (ET t)) V (tab _ _ <| n_KE · ·) (fun s a b => n_small.wall (n_all.col.KS 0) (n_all.col.W 0) 0 s a b) (n_f 0) (n_FF 0) := by
  obtain ⟨f, F, one, -⟩ := h.f.size; have l := h.le; have N0 : 0 < t.N := by omega
  --> f : g_x ≤ n_f 0;  F : |g_F| ≤ n_FF 0;  one : n_om 7 0 = n_one
  --> l : n_U 7 ≤ g_D ∧ 2 ≤ n_U 7 ∧ g_D ≤ t.N ∧ n_k 6 ≤ o_Dlo ∧ o_Dlo ≤ 128 ∧ n_k 6 ≤ g_D ∧ 2 * n_M ≤ o_Dlo ∧ o_Dlo ≤ t.N ∧ d_chi % 2 = 0
  have r : Rep t.N g_D 1 (flat (ET t)) V V (tab _ _ <| n_KE · ·) (res _ _ V (flat (ET t) · · * V)) g_eE := .of h.le0 (.flat h.sym) h.iso le_rfl
    (le_of_sq_le_sq (h.low.E.trans_eq' (by
      --> ⊢ ∑ s ∈ range g_D, ‖Vᵀ * Dt.mat (t.E s) * V - of fun j i => n_val (g_E s ↑j ↑i)‖ ^ 2 = ‖(st g_D 1 fun x1 x2 => Vᵀ * (flat (ET t) x1 x2 * V)) - st g_D 1 fun x1 x2 => tab n_kE n_kE (n_KE x1 x2)‖ ^ 2
      rw [st_sub, st_norm, bx_flat one_pos (by simp +contextual [flat, norm2, tab, n_KE, val_zero])]; congr! 3 with u l
      --> u : ℕ;  l : u ∈ range g_D;  e_1✝ : Matrix (Fin g_k) (Fin g_k) ℝ = Matrix (Fin n_kE) (Fin n_kE) ℝ
      --> ⊢ (Vᵀ * Dt.mat (t.E u) * V - of fun j i => n_val (g_E u ↑j ↑i)) = Vᵀ * (flat (ET t) u 0 * V) - tab n_kE n_kE (n_KE u 0)
      simp [flat, tab, n_KE, mem_range.1 l, ← Matrix.mul_assoc]; rfl)) h.low.pos.2.1)
    (fun _ => ext fun _ _ => (congrArg n_val (if_neg (by omega))).trans val_zero) (by simp [st_mul])
  --> r : Rep t.N g_D 1 (flat (ET t)) V V (fun x1 x2 => tab n_kE n_kE (n_KE x1 x2)) (res g_D 1 V fun x1 x2 => flat (ET t) x1 x2 * V) g_eE
  have o : Op (st t.N t.N (flat (ET t)) * off V) g_x := op_nn h.low.pos.2.2.2.2.2.2 fun y => by
    --> y : Fin d_chi → ℝ  ⊢ nn ((st t.N t.N (flat (ET t)) * off V) *ᵥ y) ≤ g_x ^ 2 * nn y
    rw [← mulVec_mulVec, st_vec, bx_flat N0 (by simp +contextual [flat, nn_zero])]; /-> ⊢ ∑ u ∈ range t.N, nn (flat (ET t) u 0 *ᵥ off V *ᵥ y) ≤ g_x ^ 2 * nn y -/ exact h.x y
  have sp (F : ℕ → ℕ → _ → ℝ) (z : ∀ u d, F u d 0 = 0) (y) : (bx t.N t.N fun u d => F u d (res g_D 1 V (flat (ET t) · · * V) u d *ᵥ y)) =
      ∑ u ∈ range g_D, F u 0 (off V *ᵥ ET t u *ᵥ V *ᵥ y) + ∑ u ∈ Ico g_D t.N, F u 0 (ET t u *ᵥ V *ᵥ y) := by
    rw [bx_flat N0 (by simp +contextual [flat, res, z]), ← sum_range_add_sum_Ico _ l.2.2.1]; congr! 3 with u l u l <;> simp at l; simp [res, flat, l]; /-> u : ℕ;  l : g_D ≤ u ∧ u < t.N  ⊢ res g_D 1 V (fun x1 x2 => flat (ET t) x1 x2 * V) u 0 *ᵥ y = ET t u *ᵥ V *ᵥ y -/ simp [res, flat, l.1.not_gt]
  have tl {F : ℕ → ℝ} (z) (k : ∀ u ∈ Ico g_D t.N, F u ≤ nn (ET t u *ᵥ V *ᵥ z)) : ∑ u ∈ Ico g_D t.N, F u ≤ g_tail ^ 2 * nn z := by
    grw [sum_le_sum fun u m => (k u m).trans (nn_mul ..), ← h.low.tail, Finset.sum_mul, h.iso.vec]; /-> ⊢ ∑ i ∈ Ico g_D t.N, ‖ET t i‖ ^ 2 * nn z ≤ ∑ i ∈ Ico g_D t.N, ‖Dt.mat (t.E i)‖ ^ 2 * nn z -/ rfl
  have k : n_k 0 = n_kE ∧ n_U 0 = g_D ∧ n_D 0 = 1 ∧ n_kE ≤ 256 := ⟨rfl, rfl, rfl, by simp [h.f.dat.size]⟩
  refine ⟨r, fun a i e => (h.pure a i e).trans (congrArg sg ((h.f.signs i (by omega)).1.resolve_left i.2.not_ge).symm), fun s l y => ?_,
    fun y => by grw [nn_op (op_norm r.near)]; vals [n_small.wall, Nat.reduceLT, Nat.reduceEqDiff]; linarith only, fun y => ?_, o.mono f, ?_⟩
  --> s : ℕ;  l : s < 2;  y : Fin n_kE → ℝ
  --> ⊢ wsq t.N t.N (wt s (n_U 0)) (wt s (n_D 0)) (res g_D 1 V fun x1 x2 => flat (ET t) x1 x2 * V) y ≤ qf (fun a b => …) y
  · rw [wsq, sp (fun u d z => (wt s _ u * wt s _ d) ^ 2 * nn z) (by simp [nn_zero]), show wt s (n_D 0) 0 = 1 by simp [wt, n_D, om, one, val_one]]
    --> ⊢ ∑ u ∈ range g_D, (wt s (n_U 0) u * 1) ^ 2 * nn (off V *ᵥ ET t u *ᵥ V *ᵥ y) + ∑ u ∈ Ico g_D t.N, (wt s (n_U 0) u * 1) ^ 2 * nn (ET t u *ᵥ V *ᵥ y) ≤ …
    vals [n_small.wall, l, k, mul_one]; grw [h.wall l, qe, tl (if s = 0 then y else 0) fun u m => ?_]
    · split_ifs <;> linarith only [mul_eq_zero_of_right (g_tail ^ 2) (@nn_zero (Fin n_kE) _)]
    --> u : ℕ;  m : u ∈ Ico g_D t.N
    --> ⊢ wt s g_D u ^ 2 * nn (ET t u *ᵥ V *ᵥ y) ≤ nn (ET t u *ᵥ V *ᵥ if s = 0 then y else 0)
    rw [wt, if_neg (mem_Ico.1 m).1.not_gt]; /-> ⊢ (if s = 0 then 1 else 0) ^ 2 * nn (ET t u *ᵥ V *ᵥ y) ≤ nn (ET t u *ᵥ V *ᵥ if s = 0 then y else 0) -/ split_ifs <;> simp [nn_nonneg]
  --> y : Fin n_kE → ℝ
  --> ⊢ (bx t.N t.N fun u d => nn fun a => om 0 ↑a * (Vᵀ *ᵥ res g_D 1 V (fun x1 x2 => flat (ET t) x1 x2 * V) u d *ᵥ y) a) ≤ qf (fun a b => n_small.wall (n_all.col.KS 0) (n_all.col.W 0) 0 2 ↑a ↑b) y
  · rw [sp (fun _ _ z => nn fun a : Fin _ => om 0 a * (Vᵀ *ᵥ z) a) (by simp [nn])]; vals [n_small.wall, lt_irrefl, mulVec_mulVec _ Vᵀ (off V), h.iso.zero]
    --> ⊢ ((∑ x ∈ range g_D, nn fun a => om 0 ↑a * (0 *ᵥ ET t x *ᵥ V *ᵥ y) a) + ∑ u ∈ Ico g_D t.N, nn fun a => om 0 ↑a * (Vᵀ *ᵥ ET t u *ᵥ V *ᵥ y) a) ≤ g_tail ^ 2 * nn y
    grw [tl y fun u _ => ?_]; /-> ⊢ (∑ x ∈ range g_D, nn fun a => om 0 ↑a * (0 *ᵥ ET t x *ᵥ V *ᵥ y) a) + g_tail ^ 2 * nn y ≤ g_tail ^ 2 * nn y -/ simp [nn]
    --> u : ℕ;  x✝ : u ∈ Ico g_D t.N
    --> ⊢ (nn fun a => om 0 ↑a * (Vᵀ *ᵥ ET t u *ᵥ V *ᵥ y) a) ≤ nn (ET t u *ᵥ V *ᵥ y)
    simpa only [← mulVec_mulVec, nn, mulVec_diagonal, one_mul, one_pow] using nn_op ((Co.op_diag zero_le_one fun a : Fin n_kE => om_le (c := 0) (a := a) h.f.dat (by omega)).mul h.iso.op.T) _
  --> ⊢ ‖st t.N t.N (flat (ET t)) * off V‖ ≤ n_FF 0
  · refine (le_of_sq_le_sq ?_ (abs_nonneg _)).trans F; rw [sq_abs, st_mul, st_norm, bx_flat N0 (by simp +contextual [flat])]; /-> ⊢ ∑ u ∈ range t.N, ‖flat (ET t) u 0 * off V‖ ^ 2 ≤ g_F ^ 2 -/ exact h.low.FQ
end Ctx

end
end Nu

end

section -- Co.Run


/-! One run of the machine, job by job. -/
namespace Co
noncomputable section
open Finset Matrix Numerics Sp Chance
open Nu hiding mat op_norm
open Dt (mat)
open scoped Kronecker Matrix.Norms.Frobenius


def Ran (e : Draw) (T : ℕ) (v : ℕ → ℕ → ℝ) : Prop := ∃ M, Heap (fun M j a w => g_val.out M e T j a w ((j * 3 + T) * 6)) M ∧ v = value M ∧
  ∀ j < g_jobs T, ∀ a < g_n, M (j * (14 * g_G0) + (2 * a + 1)) < 2 ^ 64
theorem run_spec {e T} (l : g_run e T ^ 2 < 1000000) : ∃ v, Ran e T v ∧ g_run e T = g_result.out v T := by
  obtain ⟨M, h, c⟩ : ∃ M : ℕ → ℕ, g_run e T = (if ∑ p ∈ range (g_jobs T * g_n), g_get.word M (p / g_n) (2 * (p % g_n) + 1) / 18446744073709551615 = 0
      then g_result.out (value M) T else 1000) ∧ Heap (fun M j a w => g_val.out M e T j a w ((j * 3 + T) * 6)) M :=
    ⟨g_run.mem e T, by delta g_run; kernel_rfl, heap_of fun p => (g_run.mem.eq_def ..).trans (by kernel_rfl)⟩
  split_ifs at h with ok; swap; /-> ok : ¬∑ p ∈ range (g_jobs T * g_n), g_get.word M (p / g_n) (2 * (p % g_n) + 1) / 18446744073709551615 = 0;  h : g_run e T = 1000 -/ · norm_num [h] at l
  --> ok : ∑ p ∈ range (g_jobs T * g_n), g_get.word M (p / g_n) (2 * (p % g_n) + 1) / 18446744073709551615 = 0
  --> h : g_run e T = g_result.out (value M) T
  refine ⟨_, ⟨M, c, rfl, fun j hj a ha => ?_⟩, h⟩
  --> j : ℕ;  hj : j < g_jobs T;  a : ℕ;  ha : a < g_n  ⊢ M (j * (14 * g_G0) + (2 * a + 1)) < 2 ^ 64
  have := sum_eq_zero_iff.1 ok _ (mem_range.2 (pos_lt hj ha)); simp only [pos_eq ha, g_get.word] at this; /-> this : M (j * (14 * g_G0) + (2 * a + 1)) / 18446744073709551615 = 0 -/ omega

def reg (v : ℕ → ℕ → ℝ) (j p : ℕ) (a : Ix) : ℝ := v j a / 2 ^ p
def ent' (i a b : ℕ) : ℝ := if 12 ≤ i then hatZ (i - 12) a b else (if i % 2 = 0 then base (i / 2) a b else base (i / 2) b a) * 2 ^ 12

variable (f : Facts_gdot) {e : Draw} {T j kind id src e0 e1 : ℕ} {v : ℕ → ℕ → ℝ} (r : Ran e T v) (h : g_is T j kind id src e0 e1 = 0)
include f r h

lemma Ran.mul (A : Matrix Ix Ix ℝ) (p' p) (eq : ∀ a b : Ix, sgn (if kind = 1 then d_neg a else kind / 3) * 2 ^ (e0 + p') * 2 ^ (e1 * (2 * d_k a)) * ent' id a b =
      A a b * 2 ^ (100 + p) * 2 ^ (2 * d_k a)) (hk : autoParam ( kind < 4 ∧ 32 ≤ e0 ) _root_.Nat.dfold._auto_1) :
    Near (reg v j p) ((if kind / 2 = 1 then reg v (j - 1) p else 0) + A *ᵥ reg v src p') (64 * (1 / 2 ^ p * 16)) := by
  obtain ⟨M, H, rfl, ok⟩ := r
  --> M : ℕ → ℕ;  H : Heap (fun M j a w => g_val.out M e T j a w ((j * 3 + T) * 6)) M
  --> ok : ∀ j < g_jobs T, ∀ a < g_n, M (j * (14 * g_G0) + (2 * a + 1)) < 2 ^ 64
  --> ⊢ Near (reg (value M) j p) ((if kind / 2 = 1 then reg (value M) (j - 1) p else 0) + A *ᵥ reg (value M) src p') (64 * (1 / 2 ^ p * 16))
  obtain ⟨hj, h0, h1, h2, h3, h4, c⟩ := zero_ne_one.ite_eq_left_iff.1 h
  --> hj : j < g_jobs T;  h0 : g_ops ((j * 3 + T) * 6) = kind;  h1 : g_ops ((j * 3 + T) * 6 + 1) = id
  --> h2 : g_ops ((j * 3 + T) * 6 + 2) = src;  h3 : g_ops ((j * 3 + T) * 6 + 3) = e0
  --> h4 : g_ops ((j * 3 + T) * 6 + 4) = e1;  c : kind = 4 ∨ src < j ∧ id < if kind < 4 then g_ids else j
  obtain ⟨hs, hM⟩ := c.resolve_left hk.1.ne; rw [if_pos hk.1] at hM; clear c h
  --> hs : src < j;  hM : id < g_ids
  refine near64 f fun a => ?_
  --> a : Ix  ⊢ |reg (value M) j p a - … a| ≤ 1 / 2 ^ p * 16
  obtain ⟨P, s, e, l⟩ := H.leg f.of_gmul hM a.2 hs (ok _ (hs.trans hj)) (if kind = 1 then d_neg a else kind / 3) (e0 + e1 * (2 * d_k a) - 2 * d_k a)
  --> H : Heap (fun M j a w => g_val.out M e✝ T j a w ((j * 3 + T) * 6)) M;  P : ℕ → ℤ
  --> s : P 0 = P 1 + 2 ^ 25 * P 2
  --> e : ∀ (M' : ℕ → ℕ), Upto M' M j → ∀ (w x : ℕ), int (g_leg.out M' id (↑a) src (if kind = 1 then d_neg ↑a else kind / 3) (e0 + e1 * (2 * d_k ↑a) - 2 * d_k ↑a) w x) = int x + P w
  --> l : |↑(P 0) - sgn (if kind = 1 then d_neg ↑a else kind / 3) * 2 ^ (e0 + e1 * (2 * d_k ↑a) - 2 * d_k ↑a) / 2 ^ 100 * ∑ b ∈ range g_n, ent id (↑a) b * value M src b| ≤ 16
  refine scale l (abs_of_pos (by simp)).le ?_
  --> ⊢ … = 1 / 2 ^ p * (↑(P 0) - sgn (if kind = 1 then d_neg ↑a else kind / 3) * 2 ^ (e0 + e1 * (2 * d_k ↑a) - 2 * d_k ↑a) / 2 ^ 100 * ∑ b ∈ range g_n, ent id (↑a) b * value M src b)
  obtain ⟨M0, M1, u0, u1, w, -⟩ := H.word a.2 j
  --> M0 M1 : ℕ → ℕ;  u0 : Upto M0 M j;  u1 : Upto M1 M j
  --> w : value M j ↑a = ↑(int (g_val.out M0 e✝ T j (↑a) 0 ((j * 3 + T) * 6))) + 2 ^ 25 * ↑(int (g_val.out M1 e✝ T j (↑a) 1 ((j * 3 + T) * 6)))
  have : value M j a = (if kind / 2 = 1 then value M (j - 1) a else 0) + P 0 := by
    have := gn; have lt := Nat.sub_one_lt_of_lt hs
    --> this : g_n = d_chi;  lt : j - 1 < j
    simp only [w, g_val.out, g_val.work, g_val.mul, g_val.mul.leg, h0, h1, h2, h3, h4, hk.1, if_true, and_true, not_lt_zero', if_false, one_ne_zero, apply_ite int, e _ u0, e _ u1, add_zero]
    rw [u0.eq lt, u1.eq lt, value, value_eq]; clear * - s; split_ifs <;> first | omega | simp [s, show int 0 = 0 from rfl, -mul_eq_mul_right_iff] <;> ring
  simp only [Pi.add_apply, reg, this, ite_apply, Pi.zero_apply, add_div, ite_div, zero_div, add_sub_add_left_eq_sub, mul_sub, Finset.mul_sum, mulVec, dotProduct]
  --> ⊢ ↑(P 0) / 2 ^ p - ∑ i, A a i * (value M src ↑i / 2 ^ p') = 1 / 2 ^ p * ↑(P 0) - ∑ i ∈ range g_n, 1 / 2 ^ p * (… * (ent id (↑a) i * value M src i))
  rw [gn, sum_range]; refine congrArg₂ _ (by ring) (sum_congr rfl fun b _ => ?_)
  --> b : Ix;  x✝ : b ∈ univ
  --> ⊢ A a b * (value M src ↑b / 2 ^ p') = 1 / 2 ^ p * (… * (ent id ↑a ↑b * value M src ↑b))
  rw [pow_sub₀ _ two_ne_zero (by have := (f.of_gmul.size.2.2 a a.2).1; omega), show ent id a b = ent' id a b from if_neg b.2.not_ge]; field_simp
  --> ⊢ A a b * value M src ↑b * 2 ^ p * 2 ^ (2 * d_k ↑a) * 2 ^ 100 = value M src ↑b * 2 ^ p' * … * 2 ^ (e0 + e1 * (2 * d_k ↑a)) * ent' id ↑a ↑b
  linear_combination -value M src b * eq a b

lemma Ran.other (p) {x : Ix → ℝ} (eq : ∀ (a : Ix) o y z, g_ops o = kind → g_ops (o + 3) = e0 → (kind = 5 → y = v src a ∧ z = v id a) → x a = g_formula e T o a y z / 2 ^ p)
    (hk : autoParam ( ¬kind < 4 ∧ ¬5 < kind ∧ kind / 2 ≠ 1 ) _root_.List.nodup_range'._auto_1) : Near (reg v j p) x (64 * (1 / 2 ^ p * 1)) := by
  obtain ⟨M, H, rfl, ok⟩ := r
  --> M : ℕ → ℕ;  H : Heap (fun M j a w => g_val.out M e T j a w ((j * 3 + T) * 6)) M
  --> ok : ∀ j < g_jobs T, ∀ a < g_n, M (j * (14 * g_G0) + (2 * a + 1)) < 2 ^ 64
  --> eq : ∀ (a : Ix) (o : ℕ) (y z : ℝ), g_ops o = kind → g_ops (o + 3) = e0 → (kind = 5 → y = value M src ↑a ∧ z = value M id ↑a) → …
  --> ⊢ Near (reg (value M) j p) x (64 * (1 / 2 ^ p * 1))
  obtain ⟨hj, h0, h1, h2, h3, -, c⟩ := zero_ne_one.ite_eq_left_iff.1 h
  --> hj : j < g_jobs T;  h0 : g_ops ((j * 3 + T) * 6) = kind;  h1 : g_ops ((j * 3 + T) * 6 + 1) = id
  --> h2 : g_ops ((j * 3 + T) * 6 + 2) = src;  h3 : g_ops ((j * 3 + T) * 6 + 3) = e0
  --> c : kind = 4 ∨ src < j ∧ id < if kind < 4 then g_ids else j
  rw [if_neg hk.1] at c; refine near64 f fun a => ?_
  --> c : kind = 4 ∨ src < j ∧ id < j;  a : Ix  ⊢ |reg (value M) j p a - x a| ≤ 1 / 2 ^ p * 1
  obtain ⟨M', _, u, -, w, -⟩ := H.word a.2 j
  --> M' : ℕ → ℕ;  u : Upto M' M j
  --> w : value M j ↑a = ↑(int (g_val.out M' e T j (↑a) 0 ((j * 3 + T) * 6))) + 2 ^ 25 * ↑(int (g_val.out w✝ e T j (↑a) 1 ((j * 3 + T) * 6)))
  rw [eq a _ (g_val.v M' j a src) (g_val.v M' j a id) h0 h3 fun _ => by
    --> x✝ : kind = 5  ⊢ g_val.v M' j (↑a) src = value M src ↑a ∧ g_val.v M' j (↑a) id = value M id ↑a
    have := gn; constructor <;> exact (if_pos (by omega)).trans (congrArg₂ g_value (u.eq (by omega)) (u.eq (by omega))), reg]
  --> ⊢ |value M j ↑a / 2 ^ p - g_formula e T ((j * 3 + T) * 6) (↑a) (g_val.v M' j (↑a) src) (g_val.v M' j (↑a) id) / 2 ^ p| ≤ 1 / 2 ^ p * 1
  simp [g_val.out, g_val.work, g_val.other, h0, h1, h2, hk, show int 0 = 0 from rfl, g_round] at w; split_ifs at w with h
  --> h : |↑(g_guess (g_formula e T ((j * 3 + T) * 6) (↑a) (g_val.v M' j (↑a) src) (g_val.v M' j (↑a) id))) - 9007199321849856 - g_formula e T ((j * 3 + T) * 6) (↑a) (g_val.v M' j (↑a) src) (g_val.v M' j (↑a) id)| < 1
  --> w : value M j ↑a = ↑(int (n_mk (g_guess (g_formula e T ((j * 3 + T) * 6) (↑a) (g_val.v M' j (↑a) src) (g_val.v M' j (↑a) id))) 9007199321849856))
  · exact scale h.le (abs_of_pos (by simp)).le (by rw [w, int_sub]; push_cast; /-> ⊢ (↑(g_guess (g_formula e T ((j * 3 + T) * 6) (↑a) (g_val.v M' j (↑a) src) (g_val.v M' j (↑a) id))) - 9007199321849856) / 2 ^ p - … = 1 / 2 ^ p * (↑(g_guess (g_formula e T ((j * 3 + T) * 6) (↑a) (g_val.v M' j (↑a) src) (g_val.v M' j (↑a) id))) - 9007199321849856 - g_formula e T ((j * 3 + T) * 6) (↑a) (g_val.v M' j (↑a) src) (g_val.v M' j (↑a) id)) -/ ring)
  --> h : ¬|↑(g_guess (g_formula e T ((j * 3 + T) * 6) (↑a) (g_val.v M' j (↑a) src) (g_val.v M' j (↑a) id))) - 9007199321849856 - g_formula e T ((j * 3 + T) * 6) (↑a) (g_val.v M' j (↑a) src) (g_val.v M' j (↑a) id)| < 1
  --> w : value M j ↑a = ↑(int 1267650600228229401496703205376)
  have l := ok j hj a a.2; rw [value, value_eq] at w; clear * - l w; generalize M (_ + (_ + 1)) = y at l w; generalize M _ = x at w; norm_cast at w
  --> y : ℕ;  l : y < 2 ^ 64;  x : ℕ
  --> w : int (x % 67108864) + ↑(2 ^ 25) * int y = int 1267650600228229401496703205376
  have := int_cases y; have := int_cases (x % 67108864); have := int_cases 1267650600228229401496703205376; omega

end
end Co

end

section -- Co.Step

/-! Single steps of the programs of num/grow.py. -/
namespace Co
noncomputable section
open Finset Matrix Numerics Sp Chance
open Nu hiding mat op_norm
open Dt (mat)
open scoped Kronecker Matrix.Norms.Frobenius


/-- `y` is nearly `S⁻ᵀ (AᵀA + BᵀB) S⁻¹ x`. -/
inductive Stp {κ : Type} [Fintype κ] (S B : Matrix Ix Ix ℝ) (A : Matrix κ Ix ℝ) (x y : Ix → ℝ) (M e : ℝ) : Prop
  | mk {u w e0 e4 e8} : Near (S *ᵥ u) x e0 → Near w (A *ᵥ u) e4 → Near (Sᵀ *ᵥ y - Bᵀ *ᵥ B *ᵥ u) (Aᵀ *ᵥ w) e8 →
    M * e4 + 8 * e8 + M ^ 2 * e0 ≤ e ∧ 10 * e4 + e0 ≤ 0.001 → Stp S B A x y M e

/-- One step of a power iteration keeps the component along a bad eigenvector `v`. -/
theorem Stp.keep {κ S B} [Fintype κ] {A : Matrix κ Ix ℝ} {W v x y : Ix → ℝ} {m α l hW M e ε} (st : Stp S B A x y M e)
    (m0 : 0 ≤ m) (m1 : m ≤ M) (a0 : 0 ≤ α) (l0 : 0 < l) (W1 : 0 ≤ hW) (hw : ∀ i, 1 ≤ W i ∧ W i ≤ hW) (hε : α * (hW * e) ≤ ε ∧ 0.05 ≤ M * hW ∧ 0.001 ≤ ε)
    (hS : l2 v ≤ 8 * l2 (S *ᵥ v)) (one : l2 (S *ᵥ v / W) = 1)
    (eig : ∀ u, A *ᵥ v ⬝ᵥ A *ᵥ u + B *ᵥ v ⬝ᵥ B *ᵥ u - m ^ 2 * (S *ᵥ v ⬝ᵥ S *ᵥ u) = l * ((S *ᵥ v / W) ⬝ᵥ (S *ᵥ u / W))) :
    |(S *ᵥ v / W) ⬝ᵥ (x / W)| ≤ |(S *ᵥ v / W) ⬝ᵥ ((fun i => x i + α * W i ^ 2 * (y i - m ^ 2 * x i)) / W)| + ε := by
  obtain @⟨u, w, e0, e4, e8, n0, n4, n8, le, le'⟩ := st
  --> u : Ix → ℝ;  w : κ → ℝ;  e0 e4 e8 : ℝ;  n0 : Near (S *ᵥ u) x e0;  n4 : Near w (A *ᵥ u) e4
  --> n8 : Near (Sᵀ *ᵥ y - Bᵀ *ᵥ B *ᵥ u) (Aᵀ *ᵥ w) e8;  le : M * e4 + 8 * e8 + M ^ 2 * e0 ≤ e
  --> le' : 10 * e4 + e0 ≤ 1e-3
  have W0 (i) : 0 < W i := one_pos.trans_le (hw i).1
  have s1 : l2 (S *ᵥ v) ≤ hW := by
    convert (op_diag (f := W) W1 fun i => (abs_of_pos (W0 i)).trans_le (hw i).2).2 (S *ᵥ v / W) using 2
    --> ⊢ S *ᵥ v = diagonal W *ᵥ (S *ᵥ v / W)
    · ext i; /-> i : Ix  ⊢ (S *ᵥ v) i = (diagonal W *ᵥ (S *ᵥ v / W)) i -/ simp [mulVec_diagonal, mul_div_cancel₀ _ (W0 i).ne']
    --> ⊢ hW = hW * l2 (S *ᵥ v / W)
    · simp [one]
  have s2 : l2 (A *ᵥ v) ≤ M * hW + 10 * l := by
    have := eig v; simp only [l2_dot, one] at this
    --> this : l2 (A *ᵥ v) ^ 2 + l2 (B *ᵥ v) ^ 2 - m ^ 2 * l2 (S *ᵥ v) ^ 2 = l * 1 ^ 2
    have : m ^ 2 * l2 (S *ᵥ v) ^ 2 ≤ M ^ 2 * hW ^ 2 := by have := l2_nonneg (S *ᵥ v); /-> this : 0 ≤ l2 (S *ᵥ v) -/ gcongr
    exact le_of_sq_le_sq (by linarith [sq_nonneg (l2 (B *ᵥ v)), sq_nonneg l, mul_le_mul_of_nonneg_right hε.2.1 l0.le]) (by linarith)
  grw [s1] at hS
  --> hS : l2 v ≤ 8 * hW
  have d0 := scale (n0.dot s1) ((abs_sq m).trans_le (pow_le_pow_left₀ m0 m1 2)) rfl; have d4 := n4.dot s2; have d8 := n8.dot hS
  --> d0 : |m ^ 2 * (S *ᵥ v ⬝ᵥ S *ᵥ u - S *ᵥ v ⬝ᵥ x)| ≤ M ^ 2 * (hW * e0)
  --> d4 : |A *ᵥ v ⬝ᵥ w - A *ᵥ v ⬝ᵥ A *ᵥ u| ≤ (M * hW + 10 * l) * e4
  --> d8 : |v ⬝ᵥ (Sᵀ *ᵥ y - Bᵀ *ᵥ B *ᵥ u) - v ⬝ᵥ Aᵀ *ᵥ w| ≤ 8 * hW * e8
  have d1 := scale (n0.div (fun i => (hw i).1) one) (abs_of_pos l0).le rfl
  --> d1 : |l * ((S *ᵥ v / W) ⬝ᵥ (S *ᵥ u / W) - (S *ᵥ v / W) ⬝ᵥ (x / W))| ≤ l * e0
  simp only [dot_T, dotProduct_sub] at d8
  --> d8 : |S *ᵥ v ⬝ᵥ y - B *ᵥ v ⬝ᵥ B *ᵥ u - A *ᵥ v ⬝ᵥ w| ≤ 8 * hW * e8
  rw [show (S *ᵥ v / W) ⬝ᵥ ((fun i => x i + α * W i ^ 2 * (y i - m ^ 2 * x i)) / W) =
      (S *ᵥ v / W) ⬝ᵥ (x / W) + α * (S *ᵥ v ⬝ᵥ y - m ^ 2 * (S *ᵥ v ⬝ᵥ x)) by
    simp only [dotProduct, Finset.mul_sum, ← sum_sub_distrib, ← sum_add_distrib, Pi.div_apply]
    --> ⊢ ∑ x_1, (S *ᵥ v) x_1 / W x_1 * ((x x_1 + α * W x_1 ^ 2 * (y x_1 - m ^ 2 * x x_1)) / W x_1) = ∑ x_1, ((S *ᵥ v) x_1 / W x_1 * (x x_1 / W x_1) + α * ((S *ᵥ v) x_1 * y x_1 - m ^ 2 * ((S *ᵥ v) x_1 * x x_1)))
    congr! 1 with i; have := W0 i; /-> i : Ix;  a✝ : i ∈ univ;  this : 0 < W i  ⊢ (S *ᵥ v) i / W i * ((x i + α * W i ^ 2 * (y i - m ^ 2 * x i)) / W i) = (S *ᵥ v) i / W i * (x i / W i) + α * ((S *ᵥ v) i * y i - m ^ 2 * ((S *ᵥ v) i * x i)) -/ field_simp]
  --> ⊢ |(S *ᵥ v / W) ⬝ᵥ (x / W)| ≤ |(S *ᵥ v / W) ⬝ᵥ (x / W) + α * (S *ᵥ v ⬝ᵥ y - m ^ 2 * S *ᵥ v ⬝ᵥ x)| + ε
  generalize (S *ᵥ v / W) ⬝ᵥ (x / W) = p at *
  --> p : ℝ;  d1 : |l * ((S *ᵥ v / W) ⬝ᵥ (S *ᵥ u / W) - p)| ≤ l * e0
  --> ⊢ |p| ≤ |p + α * (S *ᵥ v ⬝ᵥ y - m ^ 2 * S *ᵥ v ⬝ᵥ x)| + ε
  have key : |S *ᵥ v ⬝ᵥ y - m ^ 2 * (S *ᵥ v ⬝ᵥ x) - l * p| ≤ hW * e + l * ε := by
    grw [← le, ← hε.2.2, ← le']; rw [abs_le] at *; constructor <;> linarith only [d0, d1, d4, d8, eig u]
  generalize S *ᵥ v ⬝ᵥ y - m ^ 2 * (S *ᵥ v ⬝ᵥ x) = q at key
  --> q : ℝ;  key : |q - l * p| ≤ hW * e + l * ε  ⊢ |p| ≤ |p + α * q| + ε
  have p1 : 0 < 1 + α * l := by positivity
  have := abs_sub (p + α * q) (α * (q - l * p))
  --> this : |p + α * q - α * (q - l * p)| ≤ |p + α * q| + |α * (q - l * p)|
  grw [show p + α * q - α * (q - l * p) = (1 + α * l) * p by ring, abs_mul, abs_mul, abs_of_pos p1, abs_of_nonneg a0, key] at this
  --> this : (1 + α * l) * |p| ≤ |p + α * q| + α * (hW * e + l * ε)
  exact le_of_mul_le_mul_left (by linarith only [this, hε.1, show 0 ≤ α * l * |p + α * q| by positivity]) p1

seal l2
def A1 := big g_D0 (mat (base 3))ᵀ * pile g_D0 hatZ * mat dK
def A0 (K K' : ℕ → ℕ → ℝ) := big g_D0 (mat K)ᵀ * pile g_D0 hatZ * mat K'
def perp := 1 - Vm * Vmᵀ
def probe (e : Draw) (T : ℕ) := vc fun a => g_W T a * (p_z e 255 a - 255) / 16
def Solved (v : ℕ → ℕ → ℝ) (k : ℕ) := ∀ a < g_n,
  |v (g_job 0 k 11) a - v (g_job 0 k 0) a| ≤ 32 ∧ |v (g_job 0 k 13) a - v (g_job 0 k 15) a - v (g_job 0 k 10) a| ≤ 32
lemma base_1 (a b : Ix) : base 1 a b = (1 : Matrix Ix Ix ℝ) a b := by
  rw [base_eq 1, g_hi, if_neg one_ne_zero, one_apply]; /-> ⊢ d_wide (if 1 = 2 then d_K 0 ↑a ↑b else if 1 = 3 then d_K 0 ↑a ↑b / 2097152 * 2097152 else if 1 = 4 ∧ ↑b < g_k then g_V ↑a ↑b else if 1 = 5 ∧ (↑a + ↑b) % 2 = 0 then g_B ↑a ↑b % 281474976710656 else if 1 = 1 ∧ ↑a = ↑b then 158329674399744 else 140737488355328) 0 = if a = b then 1 else 0 -/ by_cases h : a = b <;> norm_num [Fin.val_inj, h, wide_eq]
lemma base_2 : base 2 = dK := by
  have (i a b) (h : i = 2) : g_base i 0 a b = d_K 0 a b ∧ g_base i 1 a b = d_K 1 a b :=
    ⟨(if_pos rfl).trans ((if_neg (by omega)).trans (if_pos h)), (if_neg one_ne_zero).trans (if_pos h)⟩
  ext; /-> x✝¹ x✝ : ℕ  ⊢ base 2 x✝¹ x✝ = dK x✝¹ x✝ -/ simp only [base, this 2 _ _ rfl, dK]
lemma base_4 (a b) : base 4 a b = if b < g_k then d_wide (g_V a b) 0 else 0 := by
  rw [base_eq 4, g_hi, if_neg four_ne_zero, if_neg (by decide), if_neg (by decide)]; by_cases h : b < g_k
  --> h : b < g_k
  --> ⊢ d_wide (if 4 = 4 ∧ b < g_k then g_V a b else if 4 = 5 ∧ (a + b) % 2 = 0 then g_B a b % 281474976710656 else if 4 = 1 ∧ a = b then 158329674399744 else 140737488355328) 0 = …
  · rw [if_pos ⟨rfl, h⟩, if_pos h]
  --> h : ¬b < g_k
  --> ⊢ d_wide (if 4 = 4 ∧ b < g_k then g_V a b else if 4 = 5 ∧ (a + b) % 2 = 0 then g_B a b % 281474976710656 else if 4 = 1 ∧ a = b then 158329674399744 else 140737488355328) 0 = …
  · rw [if_neg (h ·.2), if_neg h, if_neg (by omega), if_neg (by omega)]; /-> ⊢ d_wide 140737488355328 0 = 0 -/ norm_num [wide_eq]
lemma op_one {ι} [Fintype ι] [DecidableEq ι] : Op (1 : Matrix ι ι ℝ) 1 := op_iso (by simp)
lemma pile_Y (n) : pile n hatY = big n down * pile n hatZ := .trans (by
  --> ⊢ pile n hatY = st n fun x => down * mat (hatZ x)
  ext; simp [pile, st, down, dm, mat, hatY, hatZ, show (4 : ℝ) = 2 * 2 by ring, mul_pow]; field_simp) (mul_st (F := (mat <| hatZ ·)) _).symm
lemma big_T (n A) : (big n A)ᵀ = big n Aᵀ := by simp [big, ← kroneckerMap_transpose]

variable (f : Facts_gdot)
include f

lemma base_0 (a b : Ix) : base 0 a b = gS a b := by
  have : 140737488355328 ≤ g_S a b * 16777216 := by have := (f.of_gmul.size.2.2 a a.2).2 b b.2; /-> this : 8388608 ≤ g_S ↑a ↑b -/ omega
  rw [base_eq 0, g_hi, if_pos rfl, wide_eq, gS, Nat.cast_sub this]; push_cast; /-> ⊢ ((↑(g_S ↑a ↑b) * 16777216 - 140737488355328) * 2 ^ 48 + 0 - 2 ^ 95) / 2 ^ 92 = (↑(g_S ↑a ↑b) - 2 ^ 24) / 2 ^ 20 -/ ring
lemma op_B : Op (mat (base 5)) (4096 * 8) := op_norm <| op_max f fun a b => by
  --> ⊢ |mat (base 5) a b| ≤ 8
  rw [mat, of_apply, base_eq 5, g_hi, if_neg (by simp)]; /-> ⊢ |d_wide (if 5 = 2 then d_K 0 ↑a ↑b else if 5 = 3 then d_K 0 ↑a ↑b / 2097152 * 2097152 else if 5 = 4 ∧ ↑b < g_k then g_V ↑a ↑b else if 5 = 5 ∧ (↑a + ↑b) % 2 = 0 then g_B ↑a ↑b % 281474976710656 else if 5 = 1 ∧ ↑a = ↑b then 158329674399744 else 140737488355328) 0| ≤ 8 -/ exact wide_hi (by simp; /-> ⊢ (if (↑a + ↑b) % 2 = 0 then g_B ↑a ↑b % 281474976710656 else 140737488355328) ≤ 281474976710656 -/ split <;> omega)
omit f in
lemma op_up {k} (h : ∀ a : Ix, d_k a ≤ k) : Op up (4 ^ k) := op_diag (by simp) fun a => by grw [← h a] <;> simp
lemma op_Y : Op (pile d_D hatY) 8 := ((op_diag zero_le_one (by simp [inv_le_one₀, one_le_pow₀])).kron.mul (op_norm (pile_Z f d_D))).eq (pile_Y _)
lemma VV : mat (base 4) * (mat (base 4))ᵀ = Vm * Vmᵀ := by
  ext a b; /-> a b : Fin d_chi  ⊢ (mat (base 4) * (mat (base 4))ᵀ) a b = (Vm * Vmᵀ) a b -/ simp [mul_apply, mat, base_4, ← ite_and, V_sum f fun i => d_wide (g_V a i) 0 * d_wide (g_V b i) 0, Vm]
lemma op_V : Op (mat (base 4)) 1.1 ∧ Op perp 2.21 := by
  obtain ⟨V, iso, near, -⟩ := exists_iso Vm ((V_gram f).trans_lt (by norm_num))
  --> V : Matrix Ix (Fin g_k) ℝ;  iso : Vᵀ * V = 1;  near : ‖Vm - V‖ ≤ ‖Vmᵀ * Vm - 1‖
  have o : Op Vm 1.1 := ((op_norm (near.trans (V_gram f))).add (op_iso iso)).eq (by simp)
  refine ⟨Op.T (A := (mat (base 4))ᵀ) (op_of_sq o.1 fun x => ?_), Op.symm ((o.mul o.T).add (Op.symm (A := 1) (B := 0) (op_one.eq (by simp) le_rfl)) |>.eq (by abel))⟩
  --> x : Fin d_chi → ℝ  ⊢ ∑ i, ((mat (base 4))ᵀ *ᵥ x) i ^ 2 ≤ 1.1 ^ 2 * ∑ i, x i ^ 2
  simpa only [← l2_sq, ← l2_dot, ← dot_T _ x, transpose_transpose, mulVec_mulVec, VV f] using o.T.sq x

macro "job_eq" : tactic => `(tactic| intros <;> simp [ent', base_0 ‹_›, base_1, base_2, mat, eta, up, down, dm, hatY, hatZ, one_apply, diagonal_apply, show sgn 0 = 1 from rfl, show sgn 1 = -1 from rfl,
  show (4 : ℝ) = 2 ^ 2 by ring, ← pow_mul] <;> (try rw [dZ_symm]) <;> (try simp only [dZ_symm]) <;> (try left) <;> (try split) <;> (try field_simp) <;> ring)
set_option hygiene false in macro_rules | `(tactic| cfc_zero_tac) => `(tactic| (job_eq))

variable {t : Net} {K : ℕ → ℕ → ℝ} (z : t.HasZ K)
include z in
lemma A_near : Op (mat (base 3)) 8.01 ∧ ‖A0 K K‖ ≤ 8 ∧ ‖A0 K K - A0 K dK‖ ≤ 2e-15 ∧ ‖A0 K dK‖ ≤ 8.01 ∧ ∃ D : Matrix (Fin g_D0 × Ix) (Fin g_D0 × Ix) ℝ, Op D 0.00196 ∧ A1 = (D + 1) * A0 K dK := by
  obtain ⟨k, -, d⟩ := op_K f z
  --> k : Op (mat K) 8;  d : Op (mat K - mat dK) (1 / 2 ^ 73 * 8.001)
  have a : ‖A0 K K‖ ≤ 8 := by erw [A0, big, mul_st (F := (mat <| hatZ ·)), st_mul, st_le (by simp), range_eq_Ico]; /-> ⊢ ∑ u ∈ Ico 0 g_D0, ‖(mat K)ᵀ * mat (hatZ u) * mat K‖ ^ 2 ≤ 8 ^ 2 -/ exact (L2.sq ((L2_Z f (op_WK f z) 0 _).trans f.mass)).2
  have b : ‖A0 K K - A0 K dK‖ ≤ 2e-15 := by grw [A0, A0, ← Matrix.mul_sub, norm_right d, big, k.T.kron.fro, pile_Z f]; /-> ⊢ 1 / 2 ^ 73 * 8.001 * (8 * 8) ≤ 2e-15 -/ norm_num
  suffices e : Op (mat (base 3) - mat dK) (4096 * (1 / 2 ^ 23)) by
    --> e : Op (mat (base 3) - mat dK) (4096 * (1 / 2 ^ 23))
    refine ⟨((e.add d.symm).add k).eq (by simp), a, b, by grw [norm_le_norm_add_norm_sub (A0 K K), b, a]; norm_num, big g_D0 (mat dL * (mat (base 3) - mat dK + (mat dK - mat K)))ᵀ,
      ((op_LS f).1.mul (e.add d.symm)).T.kron.mono (by norm_num), ?_⟩
    --> ⊢ A1 = (big g_D0 (mat dL * (mat (base 3) - mat dK + (mat dK - mat K)))ᵀ + 1) * A0 K dK
    simp only [A1, A0, big, ← Matrix.mul_assoc, add_mul, one_mul]; rw [← mul_kronecker_mul, one_mul, ← kronecker_add]; /-> ⊢ kroneckerMap (fun x1 x2 => x1 * x2) 1 (mat (base 3))ᵀ * pile g_D0 hatZ * mat dK = kroneckerMap (fun x1 x2 => x1 * x2) 1 (… * (mat K)ᵀ + (mat K)ᵀ) * pile g_D0 hatZ * mat dK -/ simp [Matrix.mul_assoc, Lt_Kt z]
  refine op_norm (op_max f fun a b => ?_)
  --> a b : Ix  ⊢ |(mat (base 3) - mat dK) a b| ≤ 1 / 2 ^ 23
  · rw [Matrix.sub_apply, mat, of_apply, base_eq 3, g_hi, if_neg (by simp), if_neg (by simp), if_pos rfl]; generalize e : _ * 2097152 = x
    --> x : ℕ;  e : d_K 0 ↑a ↑b / 2097152 * 2097152 = x  ⊢ |d_wide x 0 - mat dK a b| ≤ 1 / 2 ^ 23
    have : |(x * 2 ^ 48 - d_K 0 a b * 2 ^ 48 - d_K 1 a b : ℤ)| ≤ 2 ^ 69 := by have := d_K_lt 1 a b; rw [abs_le]; /-> this : d_K 1 ↑a ↑b < 2 ^ 48  ⊢ -2 ^ 69 ≤ … ∧ ↑x * 2 ^ 48 - ↑(d_K 0 ↑a ↑b) * 2 ^ 48 - ↑(d_K 1 ↑a ↑b) ≤ 2 ^ 69 -/ omega
    rify at this; exact (scale (c := 1 / 2 ^ 92) this le_rfl (by simp only [mat, of_apply, dK, wide_eq]; ring)).trans (by norm_num)

namespace Ran
variable {e : Draw} {T j kind id src e0 e1 p' k : ℕ} {v : ℕ → ℕ → ℝ} {A : Matrix Ix Ix ℝ} (r : Ran e T v)
include r

lemma one (h : g_is T j kind id src e0 e1 = 0) (p) (eq : autoParam ( ∀ a b : Ix, sgn (if kind = 1 then d_neg a else kind / 3) * 2 ^ (e0 + p') * 2 ^ (e1 * (2 * d_k a)) * ent' id a b =
      A a b * 2 ^ (100 + p) * 2 ^ (2 * d_k a) ) _root_.cfcₙ_sum._auto_3) (hk : autoParam ( kind < 2 ∧ 32 ≤ e0 ) _root_.List.nodup_range'._auto_1) : Near (reg v j p) (A *ᵥ reg v src p') (64 * (1 / 2 ^ p * 16)) :=
  (r.mul f h A p' p eq).congr (by rw [if_neg (by omega), zero_add])
lemma sum {n} (h : ∀ s < n, g_is T (j + s) (if s ≠ 0 then 2 else 0) (12 + s) (src + s) e0 1 = 0) (n0 : 0 < n) (p' p) (hp : autoParam ( 100 + p = e0 + p' ∧ 32 ≤ e0 ) _root_.List.nodup_range'._auto_1) :
    Near (reg v (j + (n - 1)) p) ((pile n hatZ)ᵀ *ᵥ stack n fun s => reg v (src + s) p') (n * (64 * (1 / 2 ^ p * 16))) := by
  replace h (s l) := r.mul f (h s l) (mat (hatZ s))ᵀ p' p (by rw [hp.1, show ite _ _ _ / 3 = 0 by split <;> rfl]; split <;> job_eq) (by split <;> omega)
  --> h : ∀ s < n, Near (reg v (j + s) p) ((if (if s ≠ 0 then 2 else 0) / 2 = 1 then reg v (j + s - 1) p else 0) + (mat (hatZ s))ᵀ *ᵥ reg v (src + s) p') (64 * (1 / 2 ^ p * 16))
  rw [pile_stack]; induction n, n0 using Nat.le_induction with
  --> h : ∀ s < Nat.succ 0, …
  --> ⊢ Near (reg v (j + (Nat.succ 0 - 1)) p) (∑ s ∈ range (Nat.succ 0), (mat (hatZ s))ᵀ *ᵥ reg v (src + s) p') (↑(Nat.succ 0) * (64 * (1 / 2 ^ p * 16)))
  | base => simpa using h
  | succ n l ih =>
    --> l : Nat.succ 0 ≤ n
    --> ih : (∀ s < n, Near (reg v (j + s) p) ((if (if s ≠ 0 then 2 else 0) / 2 = 1 then reg v (j + s - 1) p else 0) + (mat (hatZ s))ᵀ *ᵥ reg v (src + s) p') (64 * (1 / 2 ^ p * 16))) → Near (reg v (j + (n - 1)) p) (∑ s ∈ range n, (mat (hatZ s))ᵀ *ᵥ reg v (src + s) p') (↑n * (64 * (1 / 2 ^ p * 16)))
    --> h : ∀ s < n + 1, …
    --> ⊢ Near (reg v (j + (n + 1 - 1)) p) (∑ s ∈ range (n + 1), (mat (hatZ s))ᵀ *ᵥ reg v (src + s) p') (↑(n + 1) * (64 * (1 / 2 ^ p * 16)))
    rw [Nat.cast_succ, add_one_mul, sum_range_succ]; refine .after ?_ (h n (by simp))
    --> ⊢ Near ((if (if n ≠ 0 then 2 else 0) / 2 = 1 then reg v (j + n - 1) p else 0) + (mat (hatZ n))ᵀ *ᵥ reg v (src + n) p') (∑ x ∈ range n, (mat (hatZ x))ᵀ *ᵥ reg v (src + x) p' + (mat (hatZ n))ᵀ *ᵥ reg v (src + n) p') (↑n * (64 * (1 / 2 ^ p * 16)))
    simpa [Near, Nat.ne_of_gt l, Nat.add_sub_assoc l] using ih fun s _ => h s (by omega)

lemma perp {i x ε} (h : g_plan.perp T k i = 0) (n : Near (reg v (g_job T k i) 44) x ε) : Near (reg v (g_job T k (i + 3)) 44) (perp *ᵥ x) (2.21 * ε + 2e-10) := by
  simp only [g_plan.perp, Nat.add_eq_zero_iff, zero_ne_one.ite_eq_left_iff] at h
  --> h : ((g_plan.one T k (i + 1) 0 9 i 88 1 = 0 ∧ g_plan.one T k (i + 2) 0 2 i 88 1 = 0) ∧ g_plan.one T k (i + 3) 3 8 (i + 1) 88 1 = 0) ∧ g_plan.J T k (i + 3) - 1 = g_plan.J T k (i + 2)
  have a := r.mul f h.1.2 (-mat (base 4)) 44 44 (by job_eq); rw [if_pos rfl, h.2, neg_mulVec, ← sub_eq_add_neg] at a
  --> a : Near (reg v (g_plan.J T k (i + 3)) 44) (reg v (g_plan.J T k (i + 2)) 44 - mat (base 4) *ᵥ reg v (g_plan.J T k (i + 1)) 44) (64 * (1 / 2 ^ 44 * 16))
  have b := r.one f h.1.1.2 44 (p' := 44) (A := 1); rw [Near, ← sub_sub_sub_cancel_right _ _ (mat (base 4) *ᵥ reg v (g_job T k (i + 1)) 44)] at b
  --> b : l2 (reg v (g_plan.J T k (i + 2)) 44 - mat (base 4) *ᵥ reg v (g_job T k (i + 1)) 44 - (1 *ᵥ reg v (g_plan.J T k i) 44 - mat (base 4) *ᵥ reg v (g_job T k (i + 1)) 44)) ≤ 64 * (1 / 2 ^ 44 * 16)
  exact n.next (op_V f).2 (.mono (((((r.one f h.1.1.1 44 (p' := 44) (A := (mat (base 4))ᵀ)).map (op_V f).1).sub _).after (Near.after b a)).congr (by simp [Co.perp, sub_mulVec, g_plan.J, VV f])))

include z
lemma step0 (h : g_plan 0 k = 0) (r : Ran e 0 v) (ok : Solved v k) :
    Stp (mat gS) (mat (base 5)) (big d_D (mat gS) * stackU dK) (reg v (g_job 0 k 0) 36) (reg v (g_job 0 k 12) 36) 1.1 2.1e-5 := by
  simp only [g_plan_eq, g_plan.each, if_true, Nat.add_eq_zero_iff, sum_eq_zero_iff, mem_range, and_assoc, zero_mul, one_mul, add_zero, true_and] at h
  obtain ⟨h2, h3, h4, h5, h6, h7, h8, h9, h10, h11, h13, h14, h15, -⟩ := h
  --> h2 : g_plan.one 0 k 2 0 2 1 96 2 = 0;  h3 : g_plan.one 0 k 3 1 5 2 85 1 = 0
  --> h4 : g_plan.one 0 k 4 0 4 3 84 1 = 0
  --> h5 : ∀ i < d_D, g_is 0 (g_plan.J 0 k 5 + i) (if 5 = 8 ∧ i ≠ 0 then 2 else 0) (12 + i) (g_plan.J 0 k (5 - 1)) 99 0 = 0
  --> h6 : ∀ i < d_D, g_is 0 (g_plan.J 0 k 6 + i) (if 6 = 8 ∧ i ≠ 0 then 2 else 0) 0 (g_plan.J 0 k (6 - 1) + i) 86 1 = 0
  --> h7 : ∀ i < d_D, g_is 0 (g_plan.J 0 k 7 + i) (if 7 = 8 ∧ i ≠ 0 then 2 else 0) 1 (g_plan.J 0 k (7 - 1) + i) 129 0 = 0
  --> h8 : ∀ i < d_D, g_is 0 (g_plan.J 0 k 8 + i) (if i ≠ 0 then 2 else 0) (12 + i) (g_plan.J 0 k (8 - 1) + i) 102 1 = 0
  --> h9 : g_is 0 (g_plan.J 0 k 9) 1 5 (g_plan.J 0 k 8 + (d_D - 1)) 80 1 = 0
  --> h10 : g_plan.one 0 k 10 0 4 9 55 2 = 0;  h11 : g_plan.one 0 k 11 0 0 1 88 1 = 0
  --> h13 : g_plan.one 0 k 13 0 1 12 88 1 = 0;  h14 : g_plan.one 0 k 14 0 10 1 102 1 = 0
  --> h15 : g_plan.one 0 k 15 0 11 14 74 1 = 0
  have D := f.of_gmul.size.2.1; have K := (op_K f z).2.1; have Kt := op_eta.mul K.T; have Z := op_norm (pile_Z f d_D)
  --> z : t.HasZ K✝;  D : d_D ≤ 256;  K : Op (mat dK) 8.001;  Kt : Op (eta * (mat dK)ᵀ) (1 * 8.001)
  --> Z : Op (pile d_D hatZ) 8
  have n4 := ((r.one f h2 44 (p' := 36) (A := up)).next Kt (r.one f h3 41)).next K (r.one f h4 37)
  --> n4 : Near (reg v (g_plan.J 0 k 4) 37) (mat dK *ᵥ (eta * (mat dK)ᵀ) *ᵥ up *ᵥ reg v (g_plan.J 0 k 1) 36) (8.001 * (1 * 8.001 * (64 * (1 / 2 ^ 44 * 16)) + 64 * (1 / 2 ^ 41 * 16)) + 64 * (1 / 2 ^ 37 * 16))
  have n5 := n4.next (op_Y f) (near_stack (r := 16) D fun s l => r.one f (h5 s l) 36 (A := mat (hatY s)))
  --> n5 : Near (stack d_D fun s => reg v (g_plan.J 0 k 5 + s) 36) (pile d_D hatY *ᵥ mat dK *ᵥ (eta * (mat dK)ᵀ) *ᵥ up *ᵥ reg v (g_plan.J 0 k 1) 36) (8 * (8.001 * (1 * 8.001 * (64 * (1 / 2 ^ 44 * 16)) + 64 * (1 / 2 ^ 41 * 16)) + 64 * (1 / 2 ^ 37 * 16)) + ↑16 * (64 * (1 / 2 ^ 36 * 16)))
  have n6 := n5.next (op_LS f).2.kron (by rw [kron_stack]; /-> ⊢ Near ?m.331 (stack d_D fun x => mat gS *ᵥ reg v (g_plan.J 0 k 5 + x) 36) ?m.327 -/ exact near_stack (r := 16) D fun s l => r.one f (h6 s l) 34)
  --> n6 : Near (stack d_D fun s => reg v (g_plan.J 0 k 6 + s) 34) (kroneckerMap (fun x1 x2 => x1 * x2) 1 (mat gS) *ᵥ pile d_D hatY *ᵥ mat dK *ᵥ (eta * (mat dK)ᵀ) *ᵥ up *ᵥ reg v (g_plan.J 0 k 1) 36) (16 * (8 * (8.001 * (1 * 8.001 * (64 * (1 / 2 ^ 44 * 16)) + 64 * (1 / 2 ^ 41 * 16)) + 64 * (1 / 2 ^ 37 * 16)) + ↑16 * (64 * (1 / 2 ^ 36 * 16))) + ↑16 * (64 * (1 / 2 ^ 34 * 16)))
  have n7 := near_stack (r := 16) D fun s l => r.one f (h7 s l) 75 (p' := 34) (A := down * (mat gS)ᵀ)
  --> n7 : Near (stack d_D fun s => reg v (g_plan.J 0 k 7 + s) 75) (stack d_D fun s => (down * (mat gS)ᵀ) *ᵥ reg v (g_plan.J 0 k (7 - 1) + s) 34) (↑16 * (64 * (1 / 2 ^ 75 * 16)))
  have n10 := ((n7.next Z.T (r.sum f h8 (by have := f.plan; omega) 75 77)).next Kt (r.one f h9 69)).next ((op_up fun a => (f.of_gmul.size.2.2 a a.2).1).mul K) (r.one f h10 36)
  --> n10 : Near (reg v (g_plan.J 0 k 10) 36) ((up * mat dK) *ᵥ (eta * (mat dK)ᵀ) *ᵥ (pile d_D hatZ)ᵀ *ᵥ stack d_D fun s => (down * (mat gS)ᵀ) *ᵥ reg v (g_plan.J 0 k (7 - 1) + s) 34) (4 ^ 16 * 8.001 * (1 * 8.001 * (8 * (↑16 * (64 * (1 / 2 ^ 75 * 16))) + ↑d_D * (64 * (1 / 2 ^ 77 * 16))) + 64 * (1 / 2 ^ 69 * 16)) + 64 * (1 / 2 ^ 36 * 16))
  have n15 := (r.one f h14 50 (p' := 36) (A := mat (base 5))).next (op_B f).T (r.one f h15 36)
  --> n15 : Near (reg v (g_plan.J 0 k 15) 36) ((mat (base 5))ᵀ *ᵥ mat (base 5) *ᵥ reg v (g_plan.J 0 k 1) 36) (4096 * 8 * (64 * (1 / 2 ^ 50 * 16)) + 64 * (1 / 2 ^ 36 * 16))
  have n13 := r.one f h13 36 (p' := 36) (A := (mat gS)ᵀ)
  --> n13 : Near (reg v (g_plan.J 0 k 13) 36) ((mat gS)ᵀ *ᵥ reg v (g_plan.J 0 k 12) 36) (64 * (1 / 2 ^ 36 * 16))
  have c {x y p : Ix → ℝ} (h : ∀ a, |p a| ≤ 32) (e : ∀ a, x a - y a = 1 / 2 ^ 36 * p a) := near64 f fun a => scale (h a) le_rfl (e a)
  --> c : ∀ {x y p : Ix → ℝ}, (∀ (a : Ix), |p a| ≤ 32) → (∀ (a : Ix), x a - y a = 1 / 2 ^ 36 * p a) → Near x y (64 * (|1 / 2 ^ 36| * 32))
  rw [Near, ← sub_sub_sub_cancel_right _ _ ((mat (base 5))ᵀ *ᵥ mat (base 5) *ᵥ reg v (g_plan.J 0 k 1) 36)] at n13
  --> n13 : l2 (reg v (g_plan.J 0 k 13) 36 - (mat (base 5))ᵀ *ᵥ mat (base 5) *ᵥ reg v (g_plan.J 0 k 1) 36 - ((mat gS)ᵀ *ᵥ reg v (g_plan.J 0 k 12) 36 - (mat (base 5))ᵀ *ᵥ mat (base 5) *ᵥ reg v (g_plan.J 0 k 1) 36)) ≤ 64 * (1 / 2 ^ 36 * 16)
  have n0 := (c (x := reg v (g_plan.J 0 k 11) 36) (y := reg v (g_job 0 k 0) 36) (fun a => (ok a a.2).1) fun a => by simp only [reg, g_plan.J]; ring).after
    (r.one f h11 36 (p' := 36) (A := mat gS)).symm
  --> n0 : Near (mat gS *ᵥ reg v (g_plan.J 0 k 1) 36) (reg v (g_job 0 k 0) 36) (64 * (|1 / 2 ^ 36| * 32) + 64 * (1 / 2 ^ 36 * 16))
  have n8 := ((n10.after (c (fun a => (ok a a.2).2) fun a => by simp only [reg, g_plan.J, Pi.sub_apply]; ring)).after
    (n15.symm.sub (reg v (g_plan.J 0 k 13) 36))).after (Near.symm n13)
  refine .mk n0 (n6.congr ?_) (n8.congr ?_) ?_
  --> ⊢ kroneckerMap (fun x1 x2 => x1 * x2) 1 (mat gS) *ᵥ pile d_D hatY *ᵥ mat dK *ᵥ (eta * (mat dK)ᵀ) *ᵥ up *ᵥ reg v (g_plan.J 0 k 1) 36 = (big d_D (mat gS) * stackU dK) *ᵥ reg v (g_plan.J 0 k 1) 36
  · simp only [stackU, ← mulVec_mulVec, big]
  --> ⊢ ((up * mat dK) *ᵥ (eta * (mat dK)ᵀ) *ᵥ (pile d_D hatZ)ᵀ *ᵥ stack d_D fun s => (down * (mat gS)ᵀ) *ᵥ reg v (g_plan.J 0 k (7 - 1) + s) 34) = (big d_D (mat gS) * stackU dK)ᵀ *ᵥ stack d_D fun s => reg v (g_plan.J 0 k 6 + s) 34
  · simp only [stackU, transpose_mul, transpose_transpose, pile_Y, big_T]; /-> ⊢ … = (upᵀ * (mat dK * (etaᵀ * (mat dK)ᵀ) * ((pile d_D hatZ)ᵀ * big d_D downᵀ)) * big d_D (mat gS)ᵀ) *ᵥ … -/ simp only [← mulVec_mulVec, up, down, eta, dm_T, big, kron_stack]
  grw [D]; norm_num

lemma half (h : g_plan.start T k = 0) (T0 : T ≠ 0) : Near (stack g_D0 fun s => reg v (g_job T k 6 + s) 33) ((A1 * Co.perp) *ᵥ reg v (g_job T k 0) 44) 2.7e-6 := by
  simp only [g_plan.start, g_plan.each, if_neg T0, Nat.add_eq_zero_iff, sum_eq_zero_iff, mem_range, and_assoc, zero_mul, one_mul, add_zero] at h
  --> h : g_plan.perp T k 0 = 0 ∧ g_plan.one T k 4 0 4 3 84 1 = 0 ∧ (∀ i < g_D0, g_is T (g_plan.J T k 5 + i) (if 5 = 8 ∧ i ≠ 0 then 2 else 0) (12 + i) (g_plan.J T k (5 - 1)) 96 1 = 0) ∧ ∀ i < g_D0, g_is T (g_plan.J T k 6 + i) (if 6 = 8 ∧ i ≠ 0 then 2 else 0) 7 (g_plan.J T k (6 - 1) + i) 85 1 = 0
  obtain ⟨h3, h4, h5, h6⟩ := h; have D := f.plan.2.2.2.1; have K' := (A_near f z).1; have K := (op_K f z).2.1; have Z := op_norm (pile_Z f g_D0)
  --> z : t.HasZ K✝;  h3 : g_plan.perp T k 0 = 0;  h4 : g_plan.one T k 4 0 4 3 84 1 = 0
  --> h5 : ∀ i < g_D0, g_is T (g_plan.J T k 5 + i) (if 5 = 8 ∧ i ≠ 0 then 2 else 0) (12 + i) (g_plan.J T k (5 - 1)) 96 1 = 0
  --> h6 : ∀ i < g_D0, g_is T (g_plan.J T k 6 + i) (if 6 = 8 ∧ i ≠ 0 then 2 else 0) 7 (g_plan.J T k (6 - 1) + i) 85 1 = 0
  --> D : g_D0 ≤ 36;  K' : Op (mat (base 3)) 8.01;  K : Op (mat dK) 8.001;  Z : Op (pile g_D0 hatZ) 8
  have n5 := ((r.perp f h3 .rfl).next K (r.one f h4 40)).next Z (near_stack (r := 6) D fun s l => r.one f (h5 s l) 36 (A := mat (hatZ s)))
  --> n5 : Near (stack g_D0 fun s => reg v (g_plan.J T k 5 + s) 36) (pile g_D0 hatZ *ᵥ mat dK *ᵥ Co.perp *ᵥ reg v (g_job T k 0) 44) (8 * (8.001 * (2.21 * 0 + 2e-10) + 64 * (1 / 2 ^ 40 * 16)) + ↑6 * (64 * (1 / 2 ^ 36 * 16)))
  have n6 := n5.next K'.T.kron (by rw [kron_stack]; /-> ⊢ Near ?m.195 (stack g_D0 fun x => (mat (base 3))ᵀ *ᵥ reg v (g_plan.J T k 5 + x) 36) ?m.191 -/ exact near_stack (r := 6) D fun s l => r.one f (h6 s l) 33)
  --> n6 : Near (stack g_D0 fun s => reg v (g_plan.J T k 6 + s) 33) (kroneckerMap (fun x1 x2 => x1 * x2) 1 (mat (base 3))ᵀ *ᵥ pile g_D0 hatZ *ᵥ mat dK *ᵥ Co.perp *ᵥ reg v (g_job T k 0) 44) (8.01 * (8 * (8.001 * (2.21 * 0 + 2e-10) + 64 * (1 / 2 ^ 40 * 16)) + ↑6 * (64 * (1 / 2 ^ 36 * 16))) + ↑6 * (64 * (1 / 2 ^ 33 * 16)))
  exact (n6.congr (by simp only [A1, big, ← mulVec_mulVec])).mono
lemma step1 (h : g_plan 1 k = 0) (r : Ran e 1 v) : Stp 1 0 (A1 * Co.perp) (reg v (g_job 1 k 0) 44) (reg v (g_job 1 k 12) 44) 0.08 6e-7 := by
  simp only [g_plan_eq, g_plan.each, one_ne_zero, if_true, if_false, Nat.add_eq_zero_iff, sum_eq_zero_iff, mem_range, and_assoc, zero_mul, one_mul, add_zero, true_and] at h
  --> h : g_plan.start 1 k = 0 ∧ (∀ i < g_D0, g_is 1 (g_plan.J 1 k 7 + i) (if 7 = 8 ∧ i ≠ 0 then 2 else 0) 6 (g_plan.J 1 k (7 - 1) + i) 100 1 = 0) ∧ (∀ i < g_D0, g_is 1 (g_plan.J 1 k 8 + i) (if i ≠ 0 then 2 else 0) (12 + i) (g_plan.J 1 k (8 - 1) + i) 103 1 = 0) ∧ g_is 1 (g_plan.J 1 k 9) 0 5 (g_plan.J 1 k 8 + (g_D0 - 1)) 84 1 = 0 ∧ g_plan.perp 1 k 9 = 0 ∧ g_plan.end 1 k = 0
  obtain ⟨h, h7, h8, h9, h12, -⟩ := h; obtain ⟨-, D0, -, D, -⟩ := f.plan; have K := (op_K f z).2.1; have Z := op_norm (pile_Z f g_D0)
  --> z : t.HasZ K✝;  h : g_plan.start 1 k = 0
  --> h7 : ∀ i < g_D0, g_is 1 (g_plan.J 1 k 7 + i) (if 7 = 8 ∧ i ≠ 0 then 2 else 0) 6 (g_plan.J 1 k (7 - 1) + i) 100 1 = 0
  --> h8 : ∀ i < g_D0, g_is 1 (g_plan.J 1 k 8 + i) (if i ≠ 0 then 2 else 0) (12 + i) (g_plan.J 1 k (8 - 1) + i) 103 1 = 0
  --> h9 : g_is 1 (g_plan.J 1 k 9) 0 5 (g_plan.J 1 k 8 + (g_D0 - 1)) 84 1 = 0;  h12 : g_plan.perp 1 k 9 = 0
  --> D0 : 0 < g_D0;  D : g_D0 ≤ 36;  K : Op (mat dK) 8.001;  Z : Op (pile g_D0 hatZ) 8
  have n7 := near_stack (r := 6) D fun s l => r.one f (h7 s l) 45 (p' := 33) (A := mat (base 3))
  --> n7 : Near (stack g_D0 fun s => reg v (g_plan.J 1 k 7 + s) 45) (stack g_D0 fun s => mat (base 3) *ᵥ reg v (g_plan.J 1 k (7 - 1) + s) 33) (↑6 * (64 * (1 / 2 ^ 45 * 16)))
  have n9 := (n7.next Z.T (r.sum f h8 D0 45 48)).next K.T (r.one f h9 44)
  --> n9 : Near (reg v (g_plan.J 1 k 9) 44) ((mat dK)ᵀ *ᵥ (pile g_D0 hatZ)ᵀ *ᵥ stack g_D0 fun s => mat (base 3) *ᵥ reg v (g_plan.J 1 k (7 - 1) + s) 33) (8.001 * (8 * (↑6 * (64 * (1 / 2 ^ 45 * 16))) + ↑g_D0 * (64 * (1 / 2 ^ 48 * 16))) + 64 * (1 / 2 ^ 44 * 16))
  refine .mk (Near.rfl.congr (one_mulVec _)) (r.half f z h one_ne_zero) (e8 := 2.21 * 18e-9 + 2e-10) ?_ (by norm_num)
  --> ⊢ Near (1ᵀ *ᵥ reg v (g_job 1 k 12) 44 - 0ᵀ *ᵥ 0 *ᵥ reg v (g_job 1 k 0) 44) ((A1 * Co.perp)ᵀ *ᵥ stack g_D0 fun s => reg v (g_job 1 k 6 + s) 33) (2.21 * 18e-9 + 2e-10)
  rw [transpose_one, one_mulVec, zero_mulVec, mulVec_zero, sub_zero]; refine (r.perp f h12 (n9.mono (by grw [D]; norm_num))).congr ?_
  --> ⊢ (Co.perp *ᵥ (mat dK)ᵀ *ᵥ (pile g_D0 hatZ)ᵀ *ᵥ stack g_D0 fun s => mat (base 3) *ᵥ reg v (g_plan.J 1 k (7 - 1) + s) 33) = (A1 * Co.perp)ᵀ *ᵥ …
  simp only [A1, transpose_mul, big_T, transpose_transpose, Co.perp, transpose_sub, transpose_one]; /-> ⊢ ((1 - Vm * Vmᵀ) *ᵥ …) = ((1 - Vm * Vmᵀ) * ((mat dK)ᵀ * ((pile g_D0 hatZ)ᵀ * big g_D0 (mat (base 3))))) *ᵥ … -/ simp only [big, ← mulVec_mulVec, kron_stack, g_plan.J]
end Ran

end
end Co

end

section -- Nu.Sum


/-! A column beside a small tile, and the ways to start a run on them. -/
namespace Nu
noncomputable section
open Finset Matrix Sp Numerics
open Co (Op)
open scoped Matrix.Norms.Frobenius Kronecker
attribute [local irreducible] n_val n_add n_sub n_mul n_flip n_mk n_near n_one n_prod.out l2 n_dots.out n_glue.out n_times.out n_gram.out n_sym.out n_norm.out n_keep.out n_sum.out n_psd.bad
variable {α β κ κ' ι ξ : Type} [Fintype α] [Fintype β] [Fintype κ] [Fintype κ'] [Fintype ι] [Fintype ξ] {N c r k k' n : ℕ} {e e' : ℝ}

def ds (A : Matrix α κ ℝ) (B : Matrix β κ' ℝ) := fromBlocks A 0 0 B
section
variable {A A' : Matrix α κ ℝ} {B B' : Matrix β κ' ℝ} {Z : Matrix ι α ℝ} {Z' : Matrix ι β ℝ}
lemma ds_mul (C : Matrix κ ι ℝ) (D : Matrix κ' ξ ℝ) : ds A B * ds C D = ds (A * C) (B * D) := by simp [ds, fromBlocks_multiply]
lemma ds_eq : (ds A B)ᵀ = ds Aᵀ Bᵀ ∧ ∀ A' B', ds A B + ds A' B' = ds (A + A') (B + B') ∧ ds A B - ds A' B' = ds (A - A') (B - B') := by simp [← ext_iff, ds]
lemma ds_vec (y) : ds A B *ᵥ y = Sum.elim (A *ᵥ (y ∘ .inl)) (B *ᵥ (y ∘ .inr)) := by simp [ds, fromBlocks_mulVec]
lemma nn_sum (y : α ⊕ β → ℝ) : nn y = nn (y ∘ .inl) + nn (y ∘ .inr) := Fintype.sum_sum_type _
lemma cols_ds : fromCols Z Z' * ds A B = fromCols (Z * A) (Z' * B) := by simp [ds, fromCols_mul_fromBlocks]
lemma cols_norm : ‖fromCols Z Z'‖ ^ 2 = ‖Z‖ ^ 2 + ‖Z'‖ ^ 2 := by simp [norm2, sum_add_distrib]
lemma hyp_le {x : ℝ} (a : ‖A‖ ≤ e) (b : ‖B‖ ≤ e') (h : x ^ 2 = ‖A‖ ^ 2 + ‖B‖ ^ 2) : x ≤ e + e' := by
  grw [← a, ← b]; /-> ⊢ x ≤ ‖A‖ + ‖B‖ -/ exact le_of_sq_le_sq (by nlinarith [norm_nonneg A, norm_nonneg B]) (by positivity)
end
def amp {ω : Type} [DecidableEq α] (J : α → ℝ) (S : ω → Matrix α α ℝ) (Z : Matrix ι α ℝ) (w : List ω) := Z * core J S w * Zᵀ
def joint (k k' : ℕ) : Fin k ⊕ Fin k' → ℕ := Sum.elim Fin.val (k + ·)
lemma ZS_ev : Ev2 (n_ZS r) := fun a x h => by simp [n_ZS, n_Z, g_C, add_comm x, h, val_zero, show x ≠ a by omega]
lemma ZF_ev : Ev2 (n_ZF c r) := fun a x h => by simp [n_ZF, n_Z, h, val_if, val_zero, ZS_ev _ _ h]
def graded (n s x : ℕ) := if n = 2 then (2 * (x / n_kE) + s) * n_kE + x % n_kE else x
lemma graded_eq (n s x) : (if n = 2 then n_ix n_kE (2 * (x / n_kE) + s) (n_xor s (x % n_kE)) else x) = graded n s x := by
  rw [graded, ix_eq]; dsimp only; congr 2; unfold n_xor; /-> ⊢ (x % n_kE / 2 * 2 + (x % n_kE % 2 + s % 2) % 2) / 2 * 2 + ((x % n_kE / 2 * 2 + (x % n_kE % 2 + s % 2) % 2) % 2 + (2 * (x / n_kE) + s) % 2) % 2 = x % n_kE -/ omega
lemma sum_graded {s} (e : n_kE % 2 = 0) (l : s < n_ns c r) (F : ℕ → ℝ) :
    ∑ x : Fin (n_cols c r / n_ns c r), F (graded (n_ns c r) s x) = ∑ x ∈ range (n_cols c r), (if (s + x / n_kE) % n_ns c r = 0 then 1 else 0) ^ 2 * F x := by
  rw [← sum_range (F <| graded _ s ·)]; rcases ns_eq c r with h | h <;> simp [h, graded, Nat.mod_one]
  --> h : n_ns c r = 2
  --> ⊢ ∑ x ∈ range (n_cols c r / 2), F ((2 * (x / n_kE) + s) * n_kE + x % n_kE) = ∑ x ∈ range (n_cols c r), if (s + x / n_kE) % 2 = 0 then F x else 0
  have := sum_divmod (n := 2 * (n_kE / 2)) (w := n_kE) fun i j => if (s + i) % 2 = 0 then F (i * n_kE + j) else 0; simp only [Nat.div_add_mod'] at this
  --> this : (∑ x ∈ range (2 * (n_kE / 2) * n_kE), if (s + x / n_kE) % 2 = 0 then F x else 0) = ∑ i ∈ range (2 * (n_kE / 2)), ∑ j ∈ range n_kE, if (s + i) % 2 = 0 then F (i * n_kE + j) else 0
  rw [show n_cols c r = 2 * (n_kE / 2) * n_kE from (if_pos h).trans (by congr; omega), this, mul_assoc, Nat.mul_div_right _ two_pos, sum_divmod fun i j => F ((2 * i + s) * n_kE + j), Kn.sum_pairs]
  --> ⊢ ∑ i ∈ range (n_kE / 2), ∑ j ∈ range n_kE, F ((2 * i + s) * n_kE + j) = ∑ k ∈ range (n_kE / 2), ((∑ j ∈ range n_kE, if (s + 2 * k) % 2 = 0 then F (2 * k * n_kE + j) else 0) + ∑ j ∈ range n_kE, if (s + (2 * k + 1)) % 2 = 0 then F ((2 * k + 1) * n_kE + j) else 0)
  rw [h] at l; /-> l : s < 2 -/ interval_cases s <;> simp [Nat.add_mod]
lemma cols_le (f : Facts_nucleus) (l : c < 5) : n_cols c r / n_ns c r % 2 = 0 ∧ n_cols c r / n_ns c r ≤ 32768 := by
  have : n_k 7 ≤ 400 := (f.letters 0 (by simp)).1
  have := (f.dat.lists c (by omega)).1; have := k_even f.dat c; have := k_even f.dat 7
  --> this✝¹ : n_k c ≤ 400;  this✝ : n_k c % 2 = 0;  this : n_k 7 % 2 = 0
  rcases ns_eq c r with h | h <;> simp [h, n_cols]; /-> h : n_ns c r = 1  ⊢ (if r = 5 then n_k 7 else n_k c) % 2 = 0 ∧ (if r = 5 then n_k 7 else n_k c) ≤ 32768 -/ split <;> omega
  --> h : n_ns c r = 2  ⊢ n_kE * n_kE / 2 % 2 = 0 ∧ n_kE * n_kE / 2 ≤ 32768
  obtain ⟨k, e, l⟩ : ∃ k, n_kE = 2 * k ∧ k ≤ 128 := ⟨n_kE / 2, by have := f.dat.size; /-> this : n_kE % 2 = 0 ∧ o_Dlo % 2 = 0 ∧ d_chi % 2 = 0 ∧ g_D % 2 = 0 ∧ n_U 7 ≤ n_U 5 ∧ 2 * n_M ≤ o_Dlo ∧ n_U 5 ≤ o_Dlo ∧ n_k 6 ≤ o_Dlo ∧ n_k 6 ≤ n_k 5 ∧ n_k 6 ≤ g_D ∧ n_U 7 ≤ g_D ∧ 0 < n_U 7 ∧ o_Dlo ≤ 128 ∧ g_D ≤ 128 ∧ n_k 5 ≤ 256 ∧ n_kE ≤ 256  ⊢ n_kE = 2 * (n_kE / 2) ∧ n_kE / 2 ≤ 128 -/ omega⟩
  have := Nat.mul_le_mul l l; rw [e, mul_mul_mul_comm]; /-> this : k * k ≤ 128 * 128  ⊢ 2 * 2 * (k * k) / 2 % 2 = 0 ∧ 2 * 2 * (k * k) / 2 ≤ 32768 -/ omega
variable [DecidableEq α] [DecidableEq β] [DecidableEq κ] [DecidableEq κ'] [DecidableEq ι] [DecidableEq ξ] {J : α → ℝ} {J' : β → ℝ} {S : Tile α α} {S' : Tile β β}
lemma ds_diag : diagonal (Sum.elim J J') = ds (diagonal J) (diagonal J') := (fromBlocks_diagonal ..).symm
lemma ds_off (V : Matrix α κ ℝ) (V' : Matrix β κ' ℝ) : off (ds V V') = ds (off V) (off V') := by simp [off, show 1 = ds (α := α) (β := β) 1 1 from fromBlocks_one.symm, ds_eq, ds_mul]
lemma Pure.ds {V : Matrix α κ ℝ} {V' : Matrix β κ' ℝ} {j} (a : Pure V J (j ∘ .inl)) (b : Pure V' J' (j ∘ .inr)) : Pure (ds V V') (Sum.elim J J') j := by simpa [Pure, Nu.ds] using ⟨a, b⟩
lemma Pure.const {V : Matrix α κ ℝ} {j} (h : ∀ i, e = j i) : Pure V (fun _ => e) j := fun _ _ _ => h _

def Fine.sum {x : κ → ℕ} {x' : κ' → ℕ} {V V' K K' R R' f f' F F' L Q} (a : Fine N c x J S V K R f F) (b : Fine N c x' J' S' V' K' R' f' F')
    (hK : ∀ u d i j, L u d i j = ds (K u d) (K' u d) i j) (hR : ∀ t i j, Q t i j = ds (of (R t)) (of (R' t)) i j) :
    Fine N c (Sum.elim x x') (Sum.elim J J') (fun u d => ds (S u d) (S' u d)) (ds V V') L Q (max f f') (F + F') := by
  replace hK (u d) : L u d = _ := Matrix.ext (hK u d)
  --> hK : ∀ (u d : ℕ), L u d = ds (K u d) (K' u d)
  refine .mk (E := fun u d => ds (a.E u d) (b.E u d)) ⟨a.rep.le, fun u d => ?_, ?_, hyp_le a.rep.near b.rep.near ?_, fun h => ?_, fun h => ?_⟩ (a.pure.ds b.pure)
    (fun t l y => le_of_eq_of_le ?_ ((add_le_add (a.form t l (y ∘ .inl)) (b.form t l (y ∘ .inr))).trans_eq ?_))
    (fun y => le_of_eq_of_le ?_ ((add_le_add (a.err (y ∘ .inl)) (b.err (y ∘ .inr))).trans_eq ((mul_add ..).symm.trans (congrArg _ ?_))))
    (fun y => le_of_eq_of_le ?_ ((add_le_add (a.out (y ∘ .inl)) (b.out (y ∘ .inr))).trans_eq ?_))
    (op_nn (le_max_of_le_left a.op.1) fun y => le_of_eq_of_le ?_ ((add_le_add (nn_op (a.op.mono (le_max_left f f')) (y ∘ .inl)) (nn_op (b.op.mono (le_max_right f f')) (y ∘ .inr))).trans_eq ?_))
    (hyp_le a.norm b.norm ?_) <;>
    simp only [Iso, hK, hR, st_mul, st_sub, ds_off, ds_mul, ds_eq, a.rep.sym _, b.rep.sym _, a.rep.iso.eq, b.rep.iso.eq, wsq, st_vec, st_norm, bx_add, ds_vec, nn_sum, mul_add, qf]
  --> ⊢ ds 1 1 = 1
  any_goals simp [ds, norm2, Function.comp_def]
  --> h : u✝ < n_U c ∧ d✝ < n_D c  ⊢ fromBlocks (Vᵀ * a.E u✝ d✝) 0 0 (V'ᵀ * b.E u✝ d✝) = 0
  exacts [by simp [a.rep.inside h, b.rep.inside h], by simp [a.rep.outside h, b.rep.outside h]]

/-- What a run proves. -/
structure Res (N c r : ℕ) (J : α → ℝ) (S : Tile α α) (V : Matrix α κ ℝ) (J' : β → ℝ) (S' : Tile β β) (Z : Matrix ι α ℝ) (Z' : Matrix ι β ℝ) (g : ι → ℕ) : Prop where
  all : ∀ {L}, 2 * n_first r ≤ L ∧ L ≤ 2 * n_steps c r → ∀ X Y : ℝ,
    wn L (fun w => ‖part (n_ns c r) g g (grade w) (X • amp J (lets N S) Z w + Y • amp J' (lets N S') Z' w)‖) ≤ n_out c r L X Y
  far : ∀ {n}, n_first r ≤ n ∧ n ≤ n_steps c r → wn n (‖Z * chain (diagonal J * lets N S ·) · * off V‖) ≤ n_p c r 9 n

structure Case (N c : ℕ) (J : α → ℝ) (S : Tile α α) (V : Matrix α (Fin k) ℝ) (J' : β → ℝ) (S' : Tile β β) (V' : Matrix β (Fin k') ℝ) (X : ℕ → ℕ → ℕ → ℕ) where
  {KS : ℕ → ℕ → ℕ → ℕ → ℕ} {RS : ℕ → ℕ → ℕ → ℝ} {K : ℕ → ℕ → ℕ → ℕ → ℕ} {G W : ℕ → ℕ → ℕ → ℕ}
  A : Fine N c Fin.val J S V (tab _ _ <| KS · ·) (fun t a b => RS t a b) (n_f c) (n_FF c)
  B : Small N c J' S' V'
  f : Facts_nucleus
  lt : c < 5
  hk : n_k c = k ∧ n_kF c = k'
  ok : n_cases.bad KS RS X (n_small.more K G W c) c = 0
  ev : Ev4 KS ∧ (c ≠ 0 → Ev3 X)
  sq : (∀ a, J a ^ 2 = 1) ∧ ∀ a, J' a ^ 2 = 1

namespace Case
variable {V : Matrix α (Fin k) ℝ} {V' : Matrix β (Fin k') ℝ} {X : ℕ → ℕ → ℕ → ℕ} (h : Case N c J S V J' S' V' X) (hr : r < n_runs c) {Z : Matrix ι α ℝ} {Z' : Matrix ι β ℝ} {g : ι → ℕ}
def run : Run N c r (joint k k') (Sum.elim (J ^ n_live r) (J' ^ n_live r)) (fun u d => ds (S u d) (S' u d)) (ds V V') (n_cases.go.G X c r) :=
  have hx : Enum (n_dim c) (joint k k') := fun _ => by rw [n_dim, sum_range_add]; /-> ⊢ ∑ z, x✝ (joint k k' z) = ∑ x ∈ range (n_k c), x✝ x + ∑ x ∈ range (n_kF c), x✝ (n_k c + x) -/ simp [h.hk, sum_range, joint]
  have ok := if_ok.1 h.ok; have w (t l) := words_le (t := t) ok.2 l hx le_rfl; have e := k_even h.f.dat c
  have b := Nat.add_eq_zero_iff.1 (ok.1 r hr)
  have F : Fine N c (joint k k') (Sum.elim J J') (fun u d => ds (S u d) (S' u d)) (ds V V') (fun u d => of (tb (joint k k') (n_cases.K h.KS c u d)))
      (fun t a b => n_cases.R h.RS c t (joint k k' a) (joint k k' b)) (n_rate c) (n_FF c + n_fF c) := by
    obtain ⟨rfl, rfl⟩ := h.hk; /-> V : Matrix α (Fin (n_k c)) ℝ;  V' : Matrix β (Fin (n_kF c)) ℝ;  hx : Enum (n_dim c) (joint (n_k c) (n_kF c))  ⊢ Fine N c (joint (n_k c) (n_kF c)) (J ⊕ᵥ J') (fun u d => ds (S u d) (S' u d)) (ds V V') (fun u d => of (tb (joint (n_k c) (n_kF c)) (n_cases.K h.KS c u d))) (fun t a b => n_cases.R h.RS c t (joint (n_k c) (n_kF c) a) (joint (n_k c) (n_kF c) b)) (n_rate c) (n_FF c + n_fF c) -/ apply h.A.sum h.B <;> simp [tb, tab, joint, ds, n_cases.K, n_cases.R, val_zero, RFt_eq]
  ⟨F, (Nat.add_eq_zero_iff.1 b.1).1, b.2, h.f, ⟨h.lt, by unfold n_runs at hr; split_ifs at hr <;> omega⟩, hx, by simp [pow_right_comm _ _ 2, h.sq, -sq_eq_one_iff],
    fun a i e => by have := F.pure a i e; unfold jr n_live; /-> this : (J ⊕ᵥ J') a = (fun x => sg (n_neg c (joint k k' x))) i  ⊢ ((J ^ if r = 2 ∨ r = 3 then 0 else 1) ⊕ᵥ J' ^ if r = 2 ∨ r = 3 then 0 else 1) a = (fun x => sg (n_neg c (joint k k' x) * if r = 2 ∨ r = 3 then 0 else 1)) i -/ cases a <;> split <;> simp [sg_zero] <;> exact this,
    fun _ _ _ _ _ => by simp only [n_cases.K, n_KF]; split_ifs <;> first | omega | with_reducible exact val_zero | skip
                        --> h✝¹ : x✝² < n_k c;  h✝ : x✝¹ < n_k c  ⊢ n_val (h.KS x✝⁴ x✝³ x✝² x✝¹) = 0
                        exacts [h.ev.1 _ _ _ _ ‹_›, E_zero (by omega)],
    fun _ _ _ _ => by simp only [n_cases.K, n_sec]; split_ifs <;> simp, fun _ => ⟨words_ev, sym_ev, fun _ _ => ⟨sym_comm .., sym_comm ..⟩⟩,
    fun t l y => (w t (by omega) y).trans_eq' (by simp [l]), fun y => (w 4 (by omega) y).trans_eq' (by vals [lt_irrefl]; /-> ⊢ 1.01 * qf (fun i j => n_cases.R h.RS c 0 (joint k k' i) (joint k k' j)) y + 101e-8 * qf (fun i j => n_cases.R h.RS c 3 (joint k k' i) (joint k k' j)) y = 1.01 * qf (fun i j => n_cases.R h.RS c 0 (joint k k' i) (joint k k' j)) y + 101 * 1e-8 * qf (fun i j => n_cases.R h.RS c 3 (joint k k' i) (joint k k' j)) y -/ ring)⟩

lemma res (a : (h.run hr).Pre 0 (fromCols Z Z') g) : Res N c r (J ^ n_live r) S V (J' ^ n_live r) S' Z Z' g := by
  have e (J J' w) : chain (ds J J' * lets N (fun u d => ds (S u d) (S' u d)) ·) w = ds (chain (J * lets N S ·) w) (chain (J' * lets N S' ·) w) := by
    induction w; exact fromBlocks_one.symm; simp only [chain_cons, ‹chain _ _ = _›]; simp [lets, ds_mul]
  refine ⟨fun {L} l X Y => (a.all (C := Sum.elim (fun _ => X) fun _ => Y) (.ds (.const ?_) (.const ?_)) (by simp)
    (fun _ _ => .ds (.const fun _ => rfl) (.const fun _ => rfl)) l.2 L a (by omega)).trans_eq' ?_, fun {n} l => (a.far n (by omega)).trans' (wn_mono fun _ _ => le_of_sq_le_sq ?_ (norm_nonneg _))⟩
  --> h : Case N c J S V J' S' V' X✝;  L : ℕ;  l : 2 * n_first r ≤ L ∧ L ≤ 2 * n_steps c r;  X Y : ℝ
  --> ⊢ ∀ (i : Fin k), X = ((fun x => if joint k k' x < n_k c then X else Y) ∘ Sum.inl) i
  iterate 2 simp [joint, h.hk]
  --> h : Case N c J S V J' S' V' X✝;  L : ℕ;  l : 2 * n_first r ≤ L ∧ L ≤ 2 * n_steps c r;  X Y : ℝ
  --> ⊢ (wn L fun w => ‖part (n_ns c r) g g (grade w) (Z.fromCols Z' * (core (J ^ n_live r ⊕ᵥ J' ^ n_live r) (lets N fun x x_1 => ds (S x x_1) (S' x x_1)) w * diagonal ((fun x => X) ⊕ᵥ fun x => Y)) * (Z.fromCols Z')ᵀ)‖) = wn L fun w => ‖part (n_ns c r) g g (grade w) (X • amp (J ^ n_live r) (lets N S) Z w + Y • amp (J' ^ n_live r) (lets N S') Z' w)‖
  · simp [amp, core, ds_diag, e, ds_mul, cols_ds, transpose_fromCols, fromCols_mul_fromRows, ← smul_one_eq_diagonal, -diagonal_mul_diagonal]
  --> n : ℕ;  l : n_first r ≤ n ∧ n ≤ n_steps c r;  x✝¹ : List (Fin N × Fin N);  x✝ : x✝¹.length = n
  --> ⊢ ‖Z * chain (fun x => diagonal (J ^ n_live r) * lets N S x) x✝¹ * off V‖ ^ 2 ≤ ‖Z.fromCols Z' * chain (fun x => diagonal (J ^ n_live r ⊕ᵥ J' ^ n_live r) * lets N (fun u d => ds (S u d) (S' u d)) x) x✝¹ * off (ds V V')‖ ^ 2
  · simp [ds_diag, e, ds_off, cols_ds, cols_norm]

set_option linter.defProp false in
def start := if_ok.1 (no_eq 11 ▸ (n_start.bad.eq_1 ..).symm.trans (Nat.add_eq_zero_iff.1 (Nat.add_eq_zero_iff.1 ((if_ok.1 h.ok).1 r hr)).1).2)
variable {U : Matrix ι ξ ℝ} {y : ξ → ℕ} {Y : Matrix ξ β ℝ}
def Zt (h : Case N c J S V J' S' V' X) (r : ℕ) (y : ξ → ℕ) := of fun x a => n_val (n_cases.Z X c r (joint k k' a) (y x))
include hr in
lemma size (hy : Enum (n_cols c r) y) : n_start.size (n_cases.Z X c r) c r 0 ≤ ‖h.Zt r y‖ ∧ ‖h.Zt r y‖ ≤ n_start.size (n_cases.Z X c r) c r 1 := by
  rw [norm_l2]; /-> ⊢ (… ≤ l2 fun p => h.Zt r y p.1 p.2) ∧ (l2 fun p => h.Zt r y p.1 p.2) ≤ … -/ exact norm_spec (by sum_ac [← hy _, ← (h.run hr).hx _, nn, Zt])
lemma near (i : Iso U) (a : ‖Uᵀ * Z * V - (h.Zt r y).toCols₁‖ ≤ e) (b : ‖Y * V' - (h.Zt r y).toCols₂‖ ≤ e') : ‖Uᵀ * fromCols Z (U * Y) * ds V V' - h.Zt r y‖ ≤ e + e' :=
  hyp_le a b (by simp [mul_fromCols, cols_ds, i.cancel, norm2, sum_add_distrib])
lemma top (i : Iso U) (hy : Enum (n_cols c r) y) (hg : ∀ a x, U a x ≠ 0 → g a % n_ns c r = y x / n_kE % n_ns c r)
    (a : ‖Uᵀ * fromCols Z (U * Y) * ds V V' - h.Zt r y‖ ≤ n_ein c r) (b : ‖off U * Z * V‖ ^ 2 ≤ n_eout c r) : (h.run hr).Top 0 (fromCols Z (U * Y)) g := fun s hs z => by
  --> ⊢ nn (mask (n_ns c r) g s (Z.fromCols (U * Y)) *ᵥ ds V V' *ᵥ z) ≤ qf ((h.run hr).Q 0 s) z
  obtain ⟨⟨n, p0, p3, p2, -⟩, b1⟩ := h.start hr; have hx := (h.run hr).hx; have u0 : 0 < n_u c r 0 := p_pos ..; have := p_nonneg c r 0 0
  --> b1 : 0 = 0;  n : n_start.size (fun a x => n_cases.Z X c r a x) c r 1 ≤ 40
  --> p0 : 1 + n_u c r 0 ≤ n_p c r 0 0
  --> p3 : n_p c r 0 0 * (↑(n_dim c) * (↑(n_cols c r / n_ns c r) * n_unit) + 1e-8) + (1 + 1 / n_u c r 0) * n_ein c r ^ 2 ≤ n_p c r 14 0
  --> p2 : n_eout c r ≤ n_p c r 2 0;  hx : Enum (n_dim c) (joint k k');  this : 0 ≤ n_p c r 0 0
  let m (i) : ℝ := if (s + i) % n_ns c r = 0 then 1 else 0
  have p : Pure U (m <| g ·) (m <| y · / n_kE) := fun a x e => by simp only [m, Nat.add_mod s, hg a x e]
  have d {ι} [Fintype ι] [DecidableEq ι] (g : ι → ℕ) (v) : nn (diagonal (m <| g ·) *ᵥ v) ≤ nn v := by
    simp only [nn, mulVec_diagonal, m]; gcongr 1; /-> x : ι;  a✝ : x ∈ univ  ⊢ ((if (s + g x) % n_ns c r = 0 then 1 else 0) * v x) ^ 2 ≤ v x ^ 2 -/ split <;> simp [sq_nonneg]
  have kE := h.f.dat.size.1; have w := cols_le (r := r) h.f h.lt; have e (F) := (sum_graded kE hs F).trans (hy _).symm
  --> kE : n_kE % 2 = 0;  w : n_cols c r / n_ns c r % 2 = 0 ∧ n_cols c r / n_ns c r ≤ 32768
  --> e : ∀ (F : ℕ → ℝ), ∑ x, F (graded (n_ns c r) s ↑x) = ∑ z, (if (s + y z / n_kE) % n_ns c r = 0 then 1 else 0) ^ 2 * F (y z)
  have G : Nr (un (gr (diagonal (m <| y · / n_kE) * h.Zt r y))) (un (tb _ (n_cases.go.G X c r s))) _ := grams_near .fin hx (by have := ns_eq c r; simp; /-> this : n_ns c r = 1 ∨ n_ns c r = 2  ⊢ 1 < s → 0 = n_dim c -/ omega)
    ⟨by have := ns_eq c r; omega, (dim_even h.f c).1, w.1, by grw [dim_le h.f h.lt, w.2]; simp⟩ (fun s _ a z _ => by
      --> hs : s✝ < n_ns c r
      --> e : ∀ (F : ℕ → ℝ), ∑ x, F (graded (n_ns c r) s✝ ↑x) = ∑ z, (if (s✝ + y z / n_kE) % n_ns c r = 0 then 1 else 0) ^ 2 * F (y z)
      --> x✝¹ : s / 2 = s✝ / 2;  a z : ℕ;  x✝ : (a + z) % 2 = 1
      --> ⊢ n_val ((fun a x => n_cases.Z X c r a x) a (if n_ns c r = 2 then n_ix n_kE (2 * (z / n_kE) + s) (n_xor s (z % n_kE)) else z)) = 0
      have : graded (n_ns c r) s z % 2 = z % 2 := by unfold graded; /-> ⊢ (if n_ns c r = 2 then (2 * (z / n_kE) + s) * n_kE + z % n_kE else z) % 2 = z % 2 -/ split <;> simp [Nat.add_mod, pos_par kE, mod_par kE]
      simp only [graded_eq]; generalize graded _ s z = x at this; have := k_even h.f.dat c; have := lo_par kE x
      --> x : ℕ;  this✝¹ : x % 2 = z % 2;  this✝ : n_k c % 2 = 0;  this : (x / n_kE + n_lo n_kE x) % 2 = x % 2
      --> ⊢ n_val (n_cases.Z X c r a x) = 0
      simp only [n_cases.Z]; split_ifs; /-> h✝¹ : a < n_k c;  h✝ : n_ns c r = 2  ⊢ n_val (X a (n_lo n_kE x) (x / n_kE)) = 0 -/ exacts [h.ev.2 (by rintro rfl; cases ‹n_ns 0 r = 2›) _ _ _ (by omega), ZS_ev _ _ (by omega), ZF_ev _ _ (by omega)])
    (by simp [val_one]) .refl (((h.size hr hy).2.trans n).trans' (le_of_sq_le_sq (by
      --> ⊢ (l2 fun p => n_val ((fun a x => n_cases.Z X c r a x) (joint k k' p.1) (if n_ns c r = 2 then n_ix n_kE (2 * (↑p.2 / n_kE) + s) (n_xor s (↑p.2 % n_kE)) else ↑p.2))) ^ 2 ≤ ‖h.Zt r y‖ ^ 2
      rw [← norm_T]; simp only [l2_sq, norm2, Fintype.sum_prod_type, graded_eq]; gcongr 1 with a
      --> a : Fin k ⊕ Fin k';  a✝ : a ∈ univ
      --> ⊢ ∑ x, n_val (n_cases.Z X c r (joint k k' a) (graded (n_ns c r) s ↑x)) ^ 2 ≤ ∑ j, (h.Zt r y)ᵀ a j ^ 2
      rw [e fun x => n_val (n_cases.Z X c r _ x) ^ 2]; gcongr 1; split <;> simp [Zt, sq_nonneg]) (norm_nonneg _))) fun p => by
      --> p : (Fin k ⊕ Fin k') × (Fin k ⊕ Fin k')
      --> ⊢ un (gr ((diagonal fun x => m (y x / n_kE)) * h.Zt r y)) p = con (fun z => n_val n_one ^ 2) (fun p => n_val ((fun a x => n_cases.Z X c r a x) (joint k k' p.1) (if n_ns c r = 2 then n_ix n_kE (2 * (↑p.2 / n_kE) + s) (n_xor s (↑p.2 % n_kE)) else ↑p.2))) (fun p => n_val ((fun a x => n_cases.Z X c r a x) (joint k k' p.1) (if n_ns c r = 2 then n_ix n_kE (2 * (↑p.2 / n_kE) + s) (n_xor s (↑p.2 % n_kE)) else ↑p.2))) p
      simp only [un, gr, diagonal_mul, con, val_one, graded_eq]; rw [e fun x => n_val (n_cases.Z X c r _ x) * (_ * n_val (n_cases.Z X c r _ x))]; /-> ⊢ ∑ x, m (y x / n_kE) * h.Zt r y x p.1 * (m (y x / n_kE) * h.Zt r y x p.2) = ∑ z, (if (s + y z / n_kE) % n_ns c r = 0 then 1 else 0) ^ 2 * (n_val (n_cases.Z X c r (joint k k' p.1) (y z)) * (1 ^ 2 * n_val (n_cases.Z X c r (joint k k' p.2) (y z)))) -/ sum_ac [Zt, m]
  --> G : Nr (un (gr ((diagonal fun x => m (y x / n_kE)) * h.Zt r y))) (un (tb (joint k k') (n_cases.go.G X c r s))) ((0 + 1e-10) * (2 * 40 + 0 + 1e-10) + ↑(n_dim c) * (↑(n_cols c r / n_ns c r) * n_unit))
  have o : off U * fromCols Z (U * Y) * ds V V' = fromCols (off U * Z * V) 0 := by rw [mul_fromCols, cols_ds]; /-> ⊢ (off U * Z * V).fromCols (off U * (U * Y) * V') = (off U * Z * V).fromCols 0 -/ simp [off, Matrix.sub_mul, Matrix.mul_assoc, i.cancel]
  rw [show ∀ M, mask (n_ns c r) g s M = diagonal (m <| g ·) * M by intro; ext; simp [mask, m], i.pyth]; generalize fromCols Z _ = M at a o
  --> M : Matrix ι (α ⊕ β) ℝ;  a : ‖Uᵀ * M * ds V V' - h.Zt r y‖ ≤ n_ein c r
  --> o : off U * M * ds V V' = (off U * Z * V).fromCols 0
  --> ⊢ nn (Uᵀ *ᵥ ((diagonal fun x => m (g x)) * M) *ᵥ ds V V' *ᵥ z) + nn (off U *ᵥ ((diagonal fun x => m (g x)) * M) *ᵥ ds V V' *ᵥ z) ≤ qf ((h.run hr).Q 0 s) z
  simp only [mulVec_mulVec, ← Matrix.mul_assoc, ← p.T.eq, ← p.off.eq]; simp only [Matrix.mul_assoc (diagonal _), ← mulVec_mulVec _ (diagonal _), o]
  --> ⊢ nn ((diagonal fun x => m (y x / n_kE)) *ᵥ (Uᵀ * M * ds V V') *ᵥ z) + nn ((diagonal fun x => m (g x)) *ᵥ (off U * Z * V).fromCols 0 *ᵥ z) ≤ qf ((h.run hr).Q 0 s) z
  grw [d g, ← add_sub_cancel (h.Zt r y) (_ * ds V V'), add_mulVec, mulVec_add, nn_add u0, d _ ((_ - _) *ᵥ z), nn_op (op_norm a), p0, mulVec_mulVec, ← qf_gr,
    show qf (gr _) z ≤ qf (tb _ _) z + _ from G.qf z, ← (h.run hr).start hs, ← p3, fromCols_mulVec, zero_mulVec, add_zero (_ *ᵥ _), nn_mul, b, p2]
  simp [joint, h.hk, nn_const, Function.comp_def]; linarith only [mul_nonneg this (nn_nonneg z)]

lemma good (e : n_first r = 0) (t : (h.run hr).Top 0 (fromCols Z Z') g) (n : ‖fromCols Z Z' * off (ds V V')‖ ^ 2 ≤ n_p c r 7 0 ^ 2) : Res N c r (J ^ n_live r) S V (J' ^ n_live r) S' Z Z' g :=
  have := le_of_sq_le_sq n (p_nonneg ..)
  h.res hr (Run.Good.pre ⟨e.le, t, op_norm this, this.trans ((h.start hr).1.2.2.2.2.2.resolve_left (by omega)).1⟩)
include h hr
theorem whole (e : r = 0 ∨ r = 2 ∧ c = 0) : ∃ B : Matrix α β ℝ, Op B (n_beta c) ∧ Res N c r (J ^ n_live r) S V (J' ^ n_live r) S' 1 B 0 := by
  have s : n_first r = 1 ∧ n_ns c r = 1 ∧ r < 4 ∧ r ≠ 4 := ⟨if_pos (by omega), if_pos (by omega), by omega⟩
  have i := h.A.rep.iso; have l := h.lt
  --> i : Iso V;  l : c < 5
  have o := beta_op (c := c) (k := n_kF c) (more_ok h.ok 3 (by simp)) (h.f.letters c l).1; rw [Nat.mod_eq_of_lt l, h.hk.1, h.hk.2] at o
  --> o : Op (tab k' k (n_Z c))ᵀ (n_beta c)
  replace o := i.op.mul (o.mul h.B.rep.iso.op.T); simp only [mul_one, one_mul] at o
  --> o : Op (V * ((tab k' k (n_Z c))ᵀ * V'ᵀ)) (n_beta c)
  have t := h.top hr (Z := 1) (Y := (tab k' k (n_Z c))ᵀ * V'ᵀ) (g := 0) (y := Fin.val) i (by simpa [n_cols, s, h.hk, show r ≠ 5 by omega] using Enum.fin) (by simp [s, Nat.mod_one])
    ((h.near i le_rfl le_rfl).trans (by
      --> ⊢ ‖Vᵀ * 1 * V - (h.Zt r Fin.val).toCols₁‖ + ‖(tab k' k (n_Z c))ᵀ * V'ᵀ * V' - (h.Zt r Fin.val).toCols₂‖ ≤ n_ein c r
      simp [Matrix.mul_assoc _ V'ᵀ, i.eq, h.B.rep.iso.eq, fro_eq, Zt, n_cases.Z, joint, h.hk, s, n_ZS, n_ZF, tab, val_if, val_one, val_zero, one_apply, Fin.val_inj, n_ein]; /-> ⊢ 0 ≤ n_tiny -/ norm_num [n_tiny]))
    (by simp [off, Matrix.sub_mul, Matrix.mul_assoc, i.eq, n_eout, s])
  --> t : (h.run hr).Top 0 (fromCols 1 (V * ((tab k' k (n_Z c))ᵀ * V'ᵀ))) 0
  obtain ⟨a, b, d⟩ := (h.start hr).1.2.2.2.2.1.resolve_left (by omega)
  --> a : 1 ≤ n_p c r 7 0;  b : n_f c ^ 2 + (n_beta c * n_fF c) ^ 2 ≤ n_p c r 7 1 ^ 2
  --> d : (1 + n_beta c) * (n_FF c + n_fF c) ≤ n_p c r 9 1
  generalize (tab k' k _)ᵀ = Y at o t
  --> Y : Matrix (Fin k) (Fin k') ℝ;  o : Op (V * (Y * V'ᵀ)) (n_beta c)
  --> t : (h.run hr).Top 0 (fromCols 1 (V * (Y * V'ᵀ))) 0
  refine ⟨_, o, h.res hr ⟨by omega, fun l => ⟨by omega, (h.run hr).step l t fun x hx u u0 y => ?_, op_nn (p_nonneg ..) fun y => ?_, ?_⟩⟩⟩
  --> l : 0 < n_steps c r;  x : ℕ;  hx : x < n_ns c r;  u : ℝ;  u0 : 0 < u;  y : α ⊕ β → ℝ
  --> ⊢ nn (mask (n_ns c r) 0 x (fromCols 1 (V * (Y * V'ᵀ))) *ᵥ y) ≤ (1 + u) * qf ((h.run hr).Q 0 x) ((ds V V')ᵀ *ᵥ y) + (n_p c r 7 0 ^ 2 + n_cross c r 0 / u) * nn (off (ds V V') *ᵥ y)
  · grw [← t x hx, ← u0, ← a, ← cross_nonneg, i.pyth, nn_sum (_ *ᵥ y), ← nn_nonneg (_ ∘ Sum.inr)]
    --> ⊢ nn (Vᵀ *ᵥ … *ᵥ y) + nn (off V *ᵥ mask (n_ns c r) 0 x (fromCols 1 (V * (Y * V'ᵀ))) *ᵥ y) ≤ (1 + 0) * nn (mask (n_ns c r) 0 x (fromCols 1 (V * (Y * V'ᵀ))) *ᵥ ds V V' *ᵥ (ds V V')ᵀ *ᵥ y) + (1 ^ 2 + 0 / u) * (nn ((off (ds V V') *ᵥ y) ∘ Sum.inl) + 0)
    simp only [s, mask_one, ds_off, ds_eq, ds_vec, fromCols_mulVec]
    simp [mulVec_add, off, Matrix.sub_mul, Matrix.mul_assoc, i.cancel, h.B.rep.iso.cancel, ← i.vec (_ + _)]
  --> l : 0 < n_steps c r;  y : α ⊕ β → ℝ
  --> ⊢ nn (((h.run hr).next (fromCols 1 (V * (Y * V'ᵀ))) * off (ds V V')) *ᵥ y) ≤ n_p c r 7 (0 + 1) ^ 2 * nn y
  all_goals generalize V * (Y * V'ᵀ) = B at o; have := o.1
  --> B : Matrix α β ℝ;  o : Op B (n_beta c);  this : 0 ≤ n_beta c
  --> ⊢ nn (((h.run hr).next (fromCols 1 B) * off (ds V V')) *ᵥ y) ≤ n_p c r 7 (0 + 1) ^ 2 * nn y
  · grw [← b, nn_sum y, ← sq_add_le (p := st N N (diagonal (J ^ n_live r) * S · ·) *ᵥ off V *ᵥ (y ∘ .inl))
      (q := st N N (B * diagonal (J' ^ n_live r) * S' · ·) *ᵥ off V' *ᵥ (y ∘ .inr)) (sq_nonneg _) (sq_nonneg _) (nn_nonneg _) (nn_nonneg _)]
    --> ⊢ … ≤ nn ((st N N fun x1 x2 => diagonal (J ^ n_live r) * S x1 x2) *ᵥ off V *ᵥ y ∘ Sum.inl + (st N N fun x1 x2 => B * diagonal (J' ^ n_live r) * S' x1 x2) *ᵥ off V' *ᵥ y ∘ Sum.inr)
    · simp only [Run.next, st_mul, ds_diag, ds_off, cols_ds, ← fromCols_mulVec, mulVec_mulVec, Matrix.one_mul]; /-> ⊢ nn ((st N N fun x1 x2 => (diagonal (J ^ n_live r) * S x1 x2 * off V).fromCols (… * off V')) *ᵥ y) ≤ nn ((st N N fun x1 x2 => diagonal (J ^ n_live r) * S x1 x2 * off V).fromCols (st N N fun x1 x2 => B * diagonal (J' ^ n_live r) * S' x1 x2 * off V') *ᵥ y) -/ rfl
    --> ⊢ nn ((st N N fun x1 x2 => diagonal (J ^ n_live r) * S x1 x2) *ᵥ off V *ᵥ y ∘ Sum.inl) ≤ n_f c ^ 2 * nn (y ∘ Sum.inl)
    · grw [← nn_op h.A.op]; simp only [← mulVec_mulVec, st_vec, nn_sign (J := J ^ _) ((h.run hr).sq <| .inl ·)]; /-> ⊢ (bx N N fun u d => nn (S u d *ᵥ off V *ᵥ y ∘ Sum.inl)) ≤ bx N N fun u d => nn (S u d *ᵥ off V *ᵥ y ∘ Sum.inl) -/ rfl
    --> ⊢ nn ((st N N fun x1 x2 => B * diagonal (J' ^ n_live r) * S' x1 x2) *ᵥ off V' *ᵥ y ∘ Sum.inr) ≤ (n_beta c * n_fF c) ^ 2 * nn (y ∘ Sum.inr)
    · grw [mul_pow, mul_assoc, ← nn_op h.B.op]; simp only [← mulVec_mulVec, st_vec, bx_mul]; gcongr 1; /-> u : ℕ;  a✝¹ : u < N;  d : ℕ;  a✝ : d < N  ⊢ nn (B *ᵥ diagonal (J' ^ n_live r) *ᵥ S' u d *ᵥ off V' *ᵥ y ∘ Sum.inr) ≤ n_beta c ^ 2 * nn (S' u d *ᵥ off V' *ᵥ y ∘ Sum.inr) -/ grw [nn_op o, nn_sign (J := J' ^ _) ((h.run hr).sq <| .inr ·)]
  --> B : Matrix α β ℝ;  o : Op B (n_beta c);  this : 0 ≤ n_beta c
  --> ⊢ ‖(h.run hr).next (fromCols 1 B) * off (ds V V')‖ ≤ n_p c r 9 (0 + 1)
  · have m : Op (fromCols (1 : Matrix α α ℝ) B) (1 + n_beta c) := ⟨by positivity, fun y => by
      --> ⊢ l2 (fromCols 1 B *ᵥ y) ≤ (1 + n_beta c) * l2 y
      grw [fromCols_mulVec, Pi.add_def, l2_add_le, o.2, one_mulVec, Function.comp_def, Function.comp_def, l2_comp le_rfl _ Sum.inl_injective, l2_comp le_rfl _ Sum.inr_injective, one_add_mul]⟩
    grw [← d, ← show _ ≤ n_FF c + n_fF c from (h.run hr).fine.norm]; refine le_of_sq_le_sq ?_ (by positivity)
    --> ⊢ … ^ 2 ≤ ((1 + n_beta c) * ‖(st N N fun u d => ds (S u d) (S' u d)) * off (ds V V')‖) ^ 2
    simp only [Run.next, st_mul, mul_pow, st_norm, bx_mul, Matrix.mul_assoc]; gcongr 1
    --> u : ℕ;  a✝¹ : u < N;  d : ℕ;  a✝ : d < N
    --> ⊢ ‖fromCols 1 B * (diagonal (J ^ n_live r ⊕ᵥ J' ^ n_live r) * (ds (S u d) (S' u d) * off (ds V V')))‖ ^ 2 ≤ (1 + n_beta c) ^ 2 * ‖ds (S u d) (S' u d) * off (ds V V')‖ ^ 2
    grw [op_mul m, op_mul (A := diagonal _) (op_nn zero_le_one (by simp [nn_sign (h.run hr).sq])), one_mul, mul_pow]

theorem simple {U : Matrix ι (Fin n) ℝ} (s : n_first r = 0 ∧ n_ns c r = 1 ∧ n_cols c r = n) (i : Iso U) (a : ‖Z - U * (tab k n (n_ZS r))ᵀ * Vᵀ‖ ≤ if r = 4 then g_eC else 0)
    (b : r = 4 → ‖Uᵀ * Z * V - (tab k n (n_ZS r))ᵀ‖ ≤ g_eC0) :
    Res N c r (J ^ n_live r) S V (J' ^ n_live r) S' Z (U * ((tab k' n (n_ZF c r))ᵀ * V'ᵀ)) 0 := by
  have j := h.A.rep.iso; have t : 0 ≤ n_tiny := by norm_num [n_tiny]
  --> j : Iso V
  obtain ⟨D, rfl⟩ : ∃ D, Z = D + U * (tab k n (n_ZS r))ᵀ * Vᵀ := ⟨_, (sub_add_cancel ..).symm⟩
  --> ⊢ Res N c r (J ^ n_live r) S V (J' ^ n_live r) S' (D + U * (tab k n (n_ZS r))ᵀ * Vᵀ) … 0
  rw [add_sub_cancel_right] at a
  --> a : ‖D‖ ≤ if r = 4 then g_eC else 0
  refine h.good hr s.1 (h.top hr (y := Fin.val) i (by rw [s.2.2]; exact .fin) (by simp [s, Nat.mod_one]) (h.near i ?_ ?_) ?_) (((h.start hr).1.2.2.2.2.2.resolve_left (by omega)).2.trans' ?_)
  --> ⊢ ‖Uᵀ * (D + U * (tab k n (n_ZS r))ᵀ * Vᵀ) * V - (h.Zt r Fin.val).toCols₁‖ ≤ if n_ns c r = 2 then n_eS c else if r = 4 then g_eC0 else 0
  · trans ‖Uᵀ * D * V‖
    --> ⊢ ‖Uᵀ * (D + U * (tab k n (n_ZS r))ᵀ * Vᵀ) * V - (h.Zt r Fin.val).toCols₁‖ ≤ ‖Uᵀ * D * V‖
    · simp [Matrix.mul_assoc, Matrix.add_mul, Matrix.mul_add, i.cancel, j.eq, fro_eq, Zt, n_cases.Z, joint, h.hk, s, tab]
    --> ⊢ ‖Uᵀ * D * V‖ ≤ if n_ns c r = 2 then n_eS c else if r = 4 then g_eC0 else 0
    rw [if_neg (by omega)]; split_ifs at a ⊢ with e
    --> e : r = 4;  a : ‖D‖ ≤ g_eC  ⊢ ‖Uᵀ * D * V‖ ≤ g_eC0
    · simpa [Matrix.mul_assoc, Matrix.add_mul, Matrix.mul_add, i.cancel, j.eq] using b e
    --> e : ¬r = 4;  a : ‖D‖ ≤ 0  ⊢ ‖Uᵀ * D * V‖ ≤ 0
    · grw [mul_op j.op, op_mul i.op.T, a]; /-> ⊢ 1 * (1 * 0) ≤ 0 -/ simp
  --> ⊢ ‖(tab k' n (n_ZF c r))ᵀ * V'ᵀ * V' - (h.Zt r Fin.val).toCols₂‖ ≤ n_tiny
  · simpa [Matrix.mul_assoc, h.B.rep.iso.eq, fro_eq, Zt, n_cases.Z, joint, h.hk, tab]
  --> ⊢ ‖off U * (D + U * (tab k n (n_ZS r))ᵀ * Vᵀ) * V‖ ^ 2 ≤ n_eout c r
  · grw [show ∀ A : Matrix (Fin n) (Fin k) ℝ, off U * (D + U * A * Vᵀ) = off U * D by simp [Matrix.mul_add, off, Matrix.sub_mul, Matrix.mul_assoc, i.cancel], mul_op j.op, op_mul i.op', a]; /-> ⊢ (1 * (1 * if r = 4 then g_eC else 0)) ^ 2 ≤ n_eout c r -/ simp [n_eout, s]
  --> ⊢ ‖(D + U * (tab k n (n_ZS r))ᵀ * Vᵀ).fromCols … * off (ds V V')‖ ^ 2 ≤ if n_ns c r < 2 then n_eout c r else n_out 0 ((if c < 2 then 2 else 0) + 1) (max c 2) 1 0 ^ 2 + n_eout c r + n_CC ^ 2 + 2 * n_ein c r * n_start.size (fun a x => n_cases.Z X c r a x) c r 1 - n_start.size (fun a x => n_cases.Z X c r a x) c r 0 ^ 2
  · grw [ds_off, cols_ds, cols_norm, if_pos (by omega), n_eout, if_neg (by omega)]; simp [Matrix.add_mul, Matrix.mul_assoc, j.zero, h.B.rep.iso.zero]; grw [mul_op j.op', a]; /-> ⊢ (1 * if r = 4 then g_eC else 0) ^ 2 ≤ if r = 4 then g_eC ^ 2 else 0 -/ simp

theorem closed (s : n_first r = 0 ∧ n_ns c r = 2) (i : Iso U) (hy : Enum (n_cols c r) y) (hg : ∀ a x, U a x ≠ 0 → g a % 2 = y x / n_kE % 2)
    (a : ‖Uᵀ * fromCols Z (U * Y) * ds V V' - h.Zt r y‖ ≤ n_ein c r) (b : ‖off U * Z‖ ^ 2 ≤ n_eout c r) (d : ‖Uᵀ * Z‖ ≤ n_out 0 ((if c < 2 then 2 else 0) + 1) (max c 2) 1 0)
    (e : ‖Y‖ ≤ n_CC) : Res N c r (J ^ n_live r) S V (J' ^ n_live r) S' Z (U * Y) g := by
  refine h.good hr s.1 (h.top hr i hy (s.2 ▸ hg) a (by grw [mul_op h.A.rep.iso.op, one_mul, b])) (((h.start hr).1.2.2.2.2.2.resolve_left (by omega)).2.trans' ?_)
  --> ⊢ ‖Z.fromCols (U * Y) * off (ds V V')‖ ^ 2 ≤ if n_ns c r < 2 then n_eout c r else n_out 0 ((if c < 2 then 2 else 0) + 1) (max c 2) 1 0 ^ 2 + n_eout c r + n_CC ^ 2 + 2 * n_ein c r * n_start.size (fun a x => n_cases.Z X c r a x) c r 1 - n_start.size (fun a x => n_cases.Z X c r a x) c r 0 ^ 2
  have := (norm_nonneg _).trans a
  --> this : 0 ≤ n_ein c r
  grw [if_neg (by omega), ← d, ← b, ← e, ← (h.size hr hy).2, (h.size hr hy).1, ← i.left, ← norm_iso i Y, ← cols_norm, (h.run hr).fine.rep.iso.right (fromCols _ _), i.left (_ * ds V V'), ← Matrix.mul_assoc]
  --> ⊢ … ≤ ‖Uᵀ * Z.fromCols (U * Y) * ds V V'‖ ^ 2 + ‖off U * (Z.fromCols (U * Y) * ds V V')‖ ^ 2 + ‖Z.fromCols (U * Y) * off (ds V V')‖ ^ 2 + 2 * n_ein c r * ‖h.Zt r y‖ - ‖h.Zt r y‖ ^ 2
  · replace a := (abs_le.1 ((abs_norm_sub_norm_le ..).trans a)).1; generalize ‖Uᵀ * fromCols Z (U * Y) * ds V V'‖ = x at *
    --> x : ℝ;  a : -n_ein c r ≤ x - ‖h.Zt r y‖
    --> ⊢ … ≤ x ^ 2 + … + … + 2 * n_ein c r * ‖h.Zt r y‖ - ‖h.Zt r y‖ ^ 2
    nlinarith only [a, norm_nonneg (h.Zt r y), sq_nonneg (x - ‖h.Zt r y‖), sq_nonneg ‖off U * (fromCols Z (U * Y) * ds V V')‖]
  --> ⊢ 0 ≤ n_start.size (fun a x => n_cases.Z X c r a x) c r 0
  · simp [n_start.size, n_start.size.x, n_norm.out]
end Case

end
end Nu

end

section -- Nu.Edge


/-! Chains of edges, and the two runs on a column. -/
namespace Nu
noncomputable section
open Finset Matrix Sp Numerics
open Co (Op)
open scoped Matrix.Norms.Frobenius Kronecker
attribute [local irreducible] n_val n_add n_sub n_mul n_flip n_mk n_near n_one n_prod.out l2 n_dots.out n_glue.out n_times.out n_gram.out n_sym.out n_norm.out n_keep.out n_sum.out n_psd.bad
open List (ofFn)
variable {α β κ ι σ ω : Type} [Fintype α] [Fintype β] [Fintype κ] [Fintype ι] [Fintype σ] [DecidableEq α] [DecidableEq β] [DecidableEq κ] [DecidableEq ι]
  {N c r m n L : ℕ} {J : α → ℝ} {J' : β → ℝ} {t : Net} {V : Matrix (Fin d_chi) (Fin n_kE) ℝ} {x : ℝ}

def edge (J : α → ℝ) (E : ω → Matrix α α ℝ) (w : List ω) := diagonal J * chain (diagonal J * E ·) w
def Sign (J : α → ℝ) : Prop := ∀ a, J a ^ 2 = 1
namespace Sign
lemma sgs {neg} : Sign (sgs n neg) := fun _ => sg_sq _
variable (s : Sign J) {E : ω → Matrix α α ℝ}
include s
lemma pow : Sign (J ^ n) := fun _ => by rw [Pi.pow_apply, pow_right_comm, s, one_pow]
lemma both (z : Sign J') : Sign (both J J') := fun _ => by rw [Nu.both, mul_pow, s, z, one_mul]
lemma iso : Iso (diagonal J) := by simp [Iso, ← sq (J _), s _]
lemma cancel (A : Matrix α ι ℝ) : diagonal J * (diagonal J * A) = A := by simpa using s.iso.cancel A
lemma cons (u w) : edge J E (u :: w) = E u * (diagonal J * edge J E w) := by simp [edge, mul_assoc, s.cancel]
lemma one (u) : edge J E [u] = E u := by simp [edge, s.cancel]
lemma T (h : ∀ u, (E u)ᵀ = E u) (w) : (edge J E w)ᵀ = edge J E w.reverse := by
  induction w; simp [edge]; simp only [s.cons, transpose_mul, *]; /-> head✝ : ω;  tail_ih✝ : (edge J E tail✝)ᵀ = edge J E tail✝.reverse  ⊢ edge J E tail✝.reverse * (diagonal J)ᵀ * E head✝ = edge J E (head✝ :: tail✝).reverse -/ simp [edge, mul_assoc]
lemma join (h : ∀ u, (E u)ᵀ = E u) (u v : List ω) : edge J E (u ++ v.reverse) = edge J E u * diagonal J * (edge J E v)ᵀ := by rw [s.T h]; /-> ⊢ edge J E (u ++ v.reverse) = edge J E u * diagonal J * edge J E v.reverse -/ simp [edge, mul_assoc, s.cancel]
end Sign
def e1 : σ ≃ (Fin 1 → σ) := (Equiv.funUnique ..).symm
def join (e : α ≃ (Fin m → σ)) (f : β ≃ (Fin n → σ)) := (e.prodCongr (f.trans (Fin.revPerm.arrowCongr (.refl _)))).trans (Fin.appendEquiv m n)
def e2 := join (e1 (σ := σ)) e1
lemma ofFn_join (e : α ≃ (Fin m → σ)) (f : β ≃ (Fin n → σ)) (F : σ → σ → ω) (l r) :
    (ofFn fun i => F (join e f l i) (join e f r i)) = (ofFn fun i => F (e l.1 i) (e r.1 i)) ++ (ofFn fun i => F (f l.2 i) (f r.2 i)).reverse := by
  rw [List.ofFn_add]; simp [join]; /-> ⊢ (ofFn fun i => F (f l.2 i.rev) (f r.2 i.rev)) = (ofFn fun i => F (f l.2 i) (f r.2 i)).reverse -/ exact List.ext_getElem (by simp) (by simp [Fin.rev, Nat.sub_sub, add_comm])
def spread (e : α ≃ (Fin n → σ)) (F : List σ → Matrix ι κ ℝ) := of fun (p : ι × κ) l => F (ofFn (e l)) p.1 p.2
lemma spread_norm (e : α ≃ (Fin n → σ)) (F : List σ → Matrix ι κ ℝ) : ‖spread e F‖ = wn n (‖F ·‖) := by
  rw [← sq_eq_sq₀ (norm_nonneg _) (wn_nonneg ..), wn_sq, wsum, ← e.sum_comp]; /-> ⊢ ‖spread e F‖ ^ 2 = ∑ i, ‖F (ofFn (e i))‖ ^ 2 -/ sum_ac [norm2, spread]
lemma part_one {g g'} (A : Matrix ι κ ℝ) : part 1 g g' n A = A := by ext; /-> i✝ : ι;  j✝ : κ  ⊢ part 1 g g' n A i✝ j✝ = A i✝ j✝ -/ simp [part, Nat.mod_one]
lemma wn_flat {f : List (Fin N × Fin N) → ℝ} (z : Fin N) (h : wn L f ≤ x) : wn L (fun w => f (w.map (·, z))) ≤ x := by
  simp only [wn, List.map_ofFn]; /-> ⊢ (l2 fun w => f (ofFn ((fun x => (x, z)) ∘ w))) ≤ x -/ exact l2_comp h (fun (w : Fin L → _) i => (w i, z)) (by simp [Function.Injective, funext_iff])
lemma Res.flat {A A' W Z Z' g} (a : Res (ι := ι) (κ := κ) N 0 r J (flat A) W J' (flat A') Z Z' g) (h : 0 < N) (l : 2 * n_first r ≤ L ∧ L ≤ 2 * n_steps 0 r) :
    (∀ X Y : ℝ, wn L (fun w : List (Fin N) => ‖X • amp J (A ·.1) Z w + Y • amp J' (A' ·.1) Z' w‖) ≤ n_out 0 r L X Y) ∧
    (L ≤ n_steps 0 r → wn L (‖Z * chain (fun u : Fin N => diagonal J * A u) · * off W‖) ≤ n_p 0 r 9 L) := by
  refine ⟨fun X Y => (wn_flat ⟨0, h⟩ (a.all l X Y)).trans_eq' ?_, fun _ => (wn_flat ⟨0, h⟩ (a.far (by omega))).trans_eq' ?_⟩ <;>
    simp [n_ns, part_one, amp, core, chain, Function.comp_def, lets, Nu.flat]

def Ed (t : Net) (m : ℕ) := edge (sgs _ d_neg ^ m) fun u : Fin t.N => ET t u
def lv (c : ℕ) : ℕ := if c < 2 then 0 else 1
def VEV (t : Net) (V : Matrix (Fin d_chi) (Fin n_kE) ℝ) (m : ℕ) (e : α ≃ (Fin n → Fin t.N)) (l : α) := Vᵀ * Ed t m (ofFn (e l)) * V
lemma Ed_one (l) : Ed t m (ofFn (e1 l)) = ET t l := Sign.sgs.pow.one l
def ZC (V : Matrix (Fin d_chi) (Fin n_kE) ℝ) := V * (tab (n_k 7) n_kE (n_Z 6))ᵀ
def Jh := sgs (n_k 7) (n_neg 7)
def Column (t : Net) (V : Matrix (Fin d_chi) (Fin n_kE) ℝ) (c : ℕ) (J : α → ℝ) (S : Tile α α) (e : α ≃ (Fin n → Fin t.N)) : Prop :=
  ∃ (W : Matrix α (Fin (n_k c)) ℝ) (B : Matrix α _ ℝ), Op B (n_beta c) ∧ Res t.N c 0 J S W (both Jh Jh) FT 1 B 0 ∧
    (c < 4 → Res t.N c 1 J S W (both Jh Jh) FT (spread e (Ed t (lv c))) (ZC V ⊗ₖ ZC V) (·.2))

lemma Ok.side' {w T X X' W W' K G} {Y : α × β → Matrix _ _ ℝ} (o : Ok c) (ok : n_side.bad T c = 0 ∧ n_merge.bad c = 0 ∧ c ≠ 4) (ev : Ev3 T) (hw : n_wide c = w)
    (a : Side (w := w) X W T (n_eX c 0)) (b : Side (w := w) X' W' (T <| n_two c * n_h c + ·) (n_eX c 1)) (x0 : 0 ≤ x) (i : Iso W ∧ Iso W')
    (h : ∑ l, ‖Y l - X l.1 * diagonal (sgs w (n_eta c)) * (X' l.2)ᵀ‖ ^ 2 ≤ x ^ 2) : Side Y (o.W W W' * o.Y) (n_merge.Z K G (n_side.out T c) c) (n_es c + x) := by
  subst hw; refine Nr.trans (o.side ok.1 ok.2.1 ok.2.2 ev a b) ?_
  --> X : α → Matrix (Fin n_kE) (Fin (n_wide c)) ℝ;  X' : β → Matrix (Fin n_kE) (Fin (n_wide c)) ℝ
  --> h : ∑ l, ‖Y l - X l.1 * diagonal (sgs (n_wide c) (n_eta c)) * (X' l.2)ᵀ‖ ^ 2 ≤ x ^ 2
  --> ⊢ Nr (fun z => ∑ l, (fun l => (X l.1 * diagonal fun m => sg (n_eta c ↑m)) * (X' l.2)ᵀ) l z.1.2 z.2 * (o.W W W' * o.Y) l z.1.1) (fun z => ∑ l, Y l z.1.2 z.2 * (o.W W W' * o.Y) l z.1.1) x
  refine ((Nr.map (f := fun z : (_ × _) × α × β => (X z.2.1 * diagonal (sgs (n_wide c) (n_eta c)) * (X' z.2.2)ᵀ) z.1.1 z.1.2) (g := fun z => Y z.2 z.1.1 z.1.2)
    (le_of_sq_le_sq (h.trans_eq' ?_) x0) (((i.1.kron i.2).mul (iso_sel o.sl_inj)).mul o.spec.1).op).comp fun z : (_ × _) × _ => ((z.1.2, z.2), z.1.1)).mono (by simp)
  --> ⊢ ∑ l, ‖Y l - X l.1 * diagonal (sgs (n_wide c) (n_eta c)) * (X' l.2)ᵀ‖ ^ 2 = (l2 fun i => (fun z => (X z.2.1 * diagonal (sgs (n_wide c) (n_eta c)) * (X' z.2.2)ᵀ) z.1.1 z.1.2) i - (fun z => Y z.2 z.1.1 z.1.2) i) ^ 2
  simp only [l2_sq, norm2, Fintype.sum_prod_type, Matrix.sub_apply]; /-> ⊢ ∑ x, ∑ x_1, ∑ x_2, ∑ x_3, (Y (x, x_1) x_2 x_3 - (X x * diagonal (sgs (n_wide c) (n_eta c)) * (X' x_1)ᵀ) x_2 x_3) ^ 2 = ∑ x, ∑ x_1, ∑ x_2, ∑ x_3, ((X x_2 * diagonal (sgs (n_wide c) (n_eta c)) * (X' x_3)ᵀ) x x_1 - Y (x_2, x_3) x x_1) ^ 2 -/ sum_perm

namespace Ctx
variable (h : Ctx t V)
include h
def case0 : Case t.N 0 (sgs _ d_neg) (flat (ET t)) V Jh (flat Eh) (k' := n_k 7) 1 (n_all.col.X 0) :=
  .mk (KS := n_KE) (RS := n_all.col.R 0) h.fineE h.smallE h.f (by omega) ⟨rfl, rfl⟩ (h.f.cols (c := 0) (by simp)).2 ⟨fun _ _ _ _ _ => by rw [n_KE]; split; exacts [gE_ev _ _ _ (by omega), val_zero], by simp⟩ ⟨Sign.sgs, Sign.sgs⟩
lemma pos : 0 < t.N := by have := h.le; omega
lemma pure' (m) : Pure V (sgs _ d_neg ^ (m : ℕ)) (sgs _ g_neg ^ m) := fun a i e => congr($(h.pure a i e) ^ m)
lemma chains (l : c < 4) : wn (max c 2) (‖Ed t (lv c) · * off V‖) ≤ n_b c 0 ∧ wn (max c 2) (‖Vᵀ * Ed t (lv c) · * off V‖) ≤ n_b c 1 ∧
    wn (max c 2) (‖Vᵀ * Ed t (lv c) · * V‖) ≤ n_out 0 ((if c < 2 then 2 else 0) + 1) (max c 2) 1 0 := by
  unfold n_b; generalize e : (if c < 2 then 2 else 0) = r
  --> r : ℕ;  e : (if c < 2 then 2 else 0) = r
  --> ⊢ … ≤ n_p 0 (r + 0) 9 (max c 2) ∧ … ≤ n_p 0 (r + 1) 9 (max c 2) ∧ … ≤ n_out 0 (r + 1) (max c 2) 1 0
  have s : (r = 0 ∨ r = 2) ∧ n_live r = lv c ∧ n_live (r + 1) = lv c ∧ n_first r = 1 ∧ n_first (r + 1) = 0 ∧ n_steps 0 r = 3 - r / 2 ∧ n_steps 0 (r + 1) = 3 - r / 2 ∧ (c + r / 2 < 4 ∧ n_runs 0 = 6) ∧
    n_cols 0 (r + 1) = n_kE ∧ r + 1 < 4 := by unfold lv; /-> ⊢ (r = 0 ∨ r = 2) ∧ (n_live r = if c < 2 then 0 else 1) ∧ (n_live (r + 1) = if c < 2 then 0 else 1) ∧ … -/ split_ifs at e ⊢ <;> subst e <;> and_intros <;> first | rfl | omega
  obtain ⟨_, -, a⟩ := h.case0.whole (r := r) (by omega) (by omega)
  --> w✝ : Matrix (Fin d_chi) (Fin (n_k 7)) ℝ
  --> a : Res t.N 0 r (sgs d_chi d_neg ^ n_live r) (flat (ET t)) V (Jh ^ n_live r) (flat Eh) 1 w✝ 0
  have i := (Sign.sgs (n := n_kE) (neg := g_neg)).pow (n := lv c) |>.iso
  --> i : Iso (diagonal (sgs n_kE g_neg ^ lv c))
  have b := (h.case0.simple (r := r + 1) (Z := Vᵀ * diagonal (sgs d_chi d_neg ^ lv c)) (by omega) (by simp [s, n_ns]) i (by
    --> ⊢ ‖Vᵀ * diagonal (sgs d_chi d_neg ^ lv c) - diagonal (sgs n_kE g_neg ^ lv c) * (tab n_kE n_kE (n_ZS (r + 1)))ᵀ * Vᵀ‖ ≤ if r + 1 = 4 then g_eC else 0
    rw [show tab n_kE n_kE _ = 1 by ext; vals [tab, of_apply, n_ZS, s, one_apply, eq_comm]]; simp [(h.pure' _).T.eq, s.2.2.2.2.2.2.2.2.2.ne]) (by omega)).flat (L := max c 2) h.pos (by omega)
  replace a := (a.flat (L := max c 2) h.pos (by omega)).2 (by omega)
  --> a : (wn (max c 2) fun x => ‖1 * chain (fun u => diagonal (sgs d_chi d_neg ^ n_live r) * ET t ↑u) x * off V‖) ≤ n_p 0 r 9 (max c 2)
  simpa [s, Ed, edge, amp, core, Matrix.mul_assoc, norm_iso Sign.sgs.pow.iso, Sign.sgs.pow.cancel] using And.intro a (And.intro (b.2 (by omega)) (b.1 1 0))
lemma Ed_join {k} (e : α ≃ (Fin m → _)) (f : β ≃ (Fin n → _)) (l) :
    Ed t k (ofFn (join e f l)) = Ed t k (ofFn (e l.1)) * diagonal (sgs d_chi d_neg ^ k) * (Ed t k (ofFn (f l.2)))ᵀ :=
  (congrArg _ (ofFn_join e f (fun a _ => a) l l)).trans (Sign.sgs.pow.join (h.sym ·.1) ..)

lemma sideX : Side (fun l : Fin _ => Vᵀ * ET t l) h.V6 n_X g_eX :=
  (h.X.symm.comp fun z : (_ × _) × _ => ((Fin.castLE h.le.2.2.2.2.2.1 z.1.1, z.2), z.1.2)).eq (fun _ => rfl) fun _ => by
    --> ⊢ (ET t ↑((Fin.castLE ⋯ x✝.1.1, x✝.2), x✝.1.2).1.1 * V) ((Fin.castLE ⋯ x✝.1.1, x✝.2), x✝.1.2).1.2 ((Fin.castLE ⋯ x✝.1.1, x✝.2), x✝.1.2).2 = ∑ l, (fun l => Vᵀ * ET t ↑l) l x✝.1.2 x✝.2 * h.V6 l x✝.1.1
    rw [← transpose_apply (_ * V), transpose_mul, h.sym]; /-> ⊢ (Vᵀ * …) … ((Fin.castLE ⋯ x✝.1.1, x✝.2), x✝.1.2).1.2 = … -/ simp [V6, sel]
lemma sideE : Side (VEV t V 1 e1) h.V6 (n_all.Xh 3 <| 1 * n_k 5 + ·) (n_es 6) :=
  ((h.E.symm.comp fun z : (_ × _) × _ => ((Fin.castLE h.le.2.2.2.2.2.1 z.1.1, z.1.2), z.2)).eq (by simp [n_all.Xh]) (by simp only [VEV, Ed_one]; simp [V6, sel])).mono h.f.dat.six.2.2.2.1
lemma side2 {W W' K G} (o : Ok c) (l : ¬(c = 3 ∨ c % 4 = 0)) (ok : n_side.bad n_X c = 0 ∧ n_merge.bad c = 0 ∧ c ≠ 4) (a : Side (fun l : Fin _ => Vᵀ * ET t l) W n_X (n_eX c 0))
    (b : Side (fun l : Fin _ => Vᵀ * ET t l) W' n_X (n_eX c 1)) (i : Iso W ∧ Iso W') : Side (VEV t V (lv c) e2) (o.W W W' * o.Y) (n_merge.Z K G (n_side.out n_X c) c) (n_es c + 0) := by
  refine o.side' (X' := fun l : Fin _ => Vᵀ * ET t l) ok nX_ev (if_neg l) a (by simpa [n_two, mt Or.inl l] using b) le_rfl i ?_
  --> ⊢ ∑ l, ‖VEV t V (lv c) e2 l - Vᵀ * ET t ↑l.1 * diagonal (sgs d_chi (n_eta c)) * (Vᵀ * ET t ↑l.2)ᵀ‖ ^ 2 ≤ 0 ^ 2
  have : sgs d_chi (n_eta c) = sgs _ d_neg ^ lv c := by ext; /-> x✝ : Fin d_chi  ⊢ sgs d_chi (n_eta c) x✝ = (sgs d_chi d_neg ^ lv c) x✝ -/ by_cases e : c < 2 <;> simp only [sgs, n_eta, lv, e, l] <;> simp [sgs, sg_zero]
  --> this : sgs d_chi (n_eta c) = sgs d_chi d_neg ^ lv c
  simp only [VEV, e2, h.Ed_join, Ed_one]; /-> ⊢ ∑ x, ‖Vᵀ * (ET t ↑x.1 * diagonal (sgs d_chi d_neg ^ lv c) * (ET t ↑x.2)ᵀ) * V - Vᵀ * ET t ↑x.1 * diagonal (sgs d_chi (n_eta c)) * (Vᵀ * ET t ↑x.2)ᵀ‖ ^ 2 ≤ 0 ^ 2 -/ simp [this, Matrix.mul_assoc]
lemma side5 : Side (VEV t V 1 e2) h.V5 (n_all.Xh 3) (n_es 5) :=
  (Nr.eq (h.side2 (K := n_all.t5) (G := n_all.f5) h.o5 (by simp) ⟨h.f.halves.1.2.2.1, h.f.halves.1.2.2.2.1, by simp⟩ h.sideX h.sideX ⟨h.half6.iso, h.half6.iso⟩)
    fun z => congrArg _ (if_pos z.1.1.2).symm).mono (by simp)
lemma side3 {K G} (o : Ok 3) (ok : n_side.bad (n_all.Xh 3) 3 = 0 ∧ n_merge.bad 3 = 0 ∧ 3 ≠ 4) :
    Side (VEV t V 1 (join e2 e1)) (o.W h.V5 h.V6 * o.Y) (n_merge.Z K G (n_side.out (n_all.Xh 3) 3) 3) (n_es 3 + g_x * n_b 2 1) := by
  refine o.side' ok (Xh_ev o.f) (if_pos (by simp)) h.side5 h.sideE (mul_nonneg h.low.pos.2.2.2.2.2.2 (p_nonneg ..)) ⟨h.half5.iso, h.half6.iso⟩ ?_
  --> ⊢ ∑ l, ‖VEV t V 1 (join e2 e1) l - VEV t V 1 e2 l.1 * diagonal (sgs n_kE (n_eta 3)) * (VEV t V 1 e1 l.2)ᵀ‖ ^ 2 ≤ (g_x * n_b 2 1) ^ 2
  trans ∑ a, ∑ b : Fin t.N, ‖Vᵀ * Ed t 1 (ofFn (e2 a)) * off V * diagonal (sgs d_chi d_neg) * (Vᵀ * ET t b * off V)ᵀ‖ ^ 2
  --> ⊢ … ≤ ∑ a, ∑ b, ‖Vᵀ * Ed t 1 (ofFn (e2 a)) * off V * diagonal (sgs d_chi d_neg) * (Vᵀ * ET t ↑b * off V)ᵀ‖ ^ 2
  · rw [Fintype.sum_prod_type]; apply le_of_eq; congr! 4; erw [show sgs n_kE (n_eta 3) = sgs _ g_neg from rfl]; simp only [VEV, h.Ed_join e2, Ed_one]
    --> x✝¹ : Fin t.N × Fin t.N;  a✝¹ : x✝¹ ∈ univ;  x✝ : Fin t.N;  a✝ : x✝ ∈ univ
    --> ⊢ Vᵀ * (Ed t 1 (ofFn (e2 x✝¹)) * diagonal (sgs d_chi d_neg ^ 1) * (ET t ↑x✝)ᵀ) * V - Vᵀ * Ed t 1 (ofFn (e2 x✝¹)) * V * diagonal (sgs n_kE g_neg) * (Vᵀ * ET t ↑x✝ * V)ᵀ = Vᵀ * Ed t 1 (ofFn (e2 x✝¹)) * off V * diagonal (sgs d_chi d_neg) * (Vᵀ * ET t ↑x✝ * off V)ᵀ
    simp only [Matrix.mul_assoc _ _ (diagonal _), ← h.pure.eq, ← h.pure.off.eq]; /-> ⊢ … - Vᵀ * Ed t 1 (ofFn (e2 x✝¹)) * (diagonal (sgs d_chi d_neg) * V) * (Vᵀ * ET t ↑x✝ * V)ᵀ = Vᵀ * Ed t 1 (ofFn (e2 x✝¹)) * (diagonal (sgs d_chi d_neg) * off V) * (Vᵀ * ET t ↑x✝ * off V)ᵀ -/ simp [-List.ofFn_succ, off, Matrix.mul_sub, Matrix.sub_mul, Matrix.mul_assoc, h.iso.cancel]
  --> ⊢ ∑ a, ∑ b, ‖Vᵀ * Ed t 1 (ofFn (e2 a)) * off V * diagonal (sgs d_chi d_neg) * (Vᵀ * ET t ↑b * off V)ᵀ‖ ^ 2 ≤ (g_x * n_b 2 1) ^ 2
  grw [mul_pow, ← pow_le_pow_left₀ (wn_nonneg ..) (show wn 2 (‖Vᵀ * Ed t 1 · * off V‖) ≤ _ from (h.chains (c := 2) (by simp)).2.1), wn_sq, wsum, ← e2.sum_comp, Finset.mul_sum]
  --> ⊢ … ≤ ∑ i, g_x ^ 2 * ‖Vᵀ * Ed t 1 (ofFn (e2 i)) * off V‖ ^ 2
  gcongr 1; simp only [rows_mul _ _ᵀ, transpose_transpose, ← mulVec_mulVec]; rw [sum_comm]
  --> a : Fin t.N × Fin t.N;  a✝ : a ∈ univ
  --> ⊢ ∑ y, ∑ x, nn (Vᵀ *ᵥ ET t ↑x *ᵥ off V *ᵥ (Vᵀ * Ed t 1 (ofFn (e2 a)) * off V * diagonal (sgs d_chi d_neg)) y) ≤ g_x ^ 2 * ‖Vᵀ * Ed t 1 (ofFn (e2 a)) * off V‖ ^ 2
  have this (y) : ∑ u : Fin t.N, nn (Vᵀ *ᵥ ET t u *ᵥ off V *ᵥ y) ≤ g_x ^ 2 * nn y := by grw [← h.x, sum_range]; gcongr; grw [nn_op h.iso.op.T]; /-> u : Fin t.N;  a✝ : u ∈ univ  ⊢ 1 ^ 2 * nn (ET t ↑u *ᵥ off V *ᵥ y) ≤ nn (ET t ↑u *ᵥ off V *ᵥ y) -/ simp
  refine (sum_le_sum fun _ _ => this _).trans ?_; /-> ⊢ ∑ i, g_x ^ 2 * nn (… i) ≤ … -/ grw [← Finset.mul_sum, ← rows, mul_op Sign.sgs.iso.op, one_mul]

theorem column {S S' W W'} {e : α × β ≃ (Fin n → _)} (l : 0 < c ∧ c < 5) (hn : max c 2 = n) (o : Ok c) (s : Sign (both J J'))
    (a : Half t.N (n_half c 0) J S W (n_all.Kh (n_half c 0)) (n_all.Hh (n_half c 0)) (n_all.Rh (n_half c 0)) (n_all.Th (n_half c 0)))
    (b : Half t.N (n_half c 1) J' S' W' (n_all.Kh (n_half c 1)) (n_all.Hh (n_half c 1)) (n_all.Rh (n_half c 1)) (n_all.Th (n_half c 1)))
    (side : n_all.col.b2 c = 0 ∧ n_merge.bad c = 0 ∧ c ≠ 4 → Iso W ∧ Iso W' → Side (VEV t V (lv c) e) (o.W W W' * o.Y) (n_all.col.X c) (n_eS c)) : Column t V c (both J J') (mg t.N (Jm c) S S') e := by
  obtain ⟨⟨⟨⟨⟨b0, b1⟩, b2⟩, b3⟩, b4⟩, b5⟩ := h.f.cols l.2; rw [n_all.col.b0, n_up, if_neg l.1.ne'] at b0; simp only [n_all.col.b5, l.1.ne', if_false] at b5
  --> b4 : n_all.col.b4 c = 0;  b3 : n_all.col.b3 c = 0;  b2 : n_all.col.b2 c = 0
  --> b0 : n_traces.bad (fun t m l a b => n_all.Hh (n_half c 0) t m l a b) (fun t m l a b => n_all.Hh (n_half c 1) t m l a b) c = 0
  --> b1 : n_all.col.b1 c = 0
  --> b5 : n_cases.bad (fun u d a b => n_all.col.KS c u d a b) (n_all.col.R c) (n_all.col.X c) (n_all.col.more c) c = 0
  replace side (l : c < 4) := side ⟨b2, b3, l.ne⟩ ⟨a.iso, b.iso⟩
  --> side : c < 4 → Side (VEV t V (lv c) e) (o.W W W' * o.Y) (n_all.col.X c) (n_eS c)
  have C : Case _ _ _ _ _ (both Jh Jh) _ _ (n_all.col.X c) := ⟨(pairs o a b b1 b0).fine ⟨b3, side_ev (T := n_all.Xh c) (c := c) o.f⟩ l.2 b4 (more_ok b5),
    smallF h.f l (h.le.1.trans h.le.2.2.1), h.f, l.2, ⟨rfl, rfl⟩, b5, ⟨o.ev, fun _ => o.Z_ev o.f.size.1⟩, s, Sign.sgs.both .sgs⟩
  --> C : Case t.N c (both J J') (mg t.N (Jm c) S S') (o.W W W' * ⋯.Y) (both Jh Jh) FT (sel (pF ⋯ l)) (n_all.col.X c)
  generalize o.W W W' * o.Y = W at C side
  --> a : Half t.N (n_half c 0) J S W✝ (n_all.Kh (n_half c 0)) (n_all.Hh (n_half c 0)) (n_all.Rh (n_half c 0)) (n_all.Th (n_half c 0))
  --> W : Matrix (α × β) (Fin (n_k c)) ℝ
  --> C : Case t.N c (both J J') (mg t.N (Jm c) S S') W (both Jh Jh) FT (sel (pF ⋯ l)) (n_all.col.X c)
  --> side : c < 4 → Side (VEV t V (lv c) e) W (n_all.col.X c) (n_eS c)
  obtain ⟨B, p, q⟩ := C.whole (r := 0) (by unfold n_runs; split_ifs <;> simp) (by omega); have k := o.f.size.1; have i := h.iso.kron h.iso
  --> B : Matrix (α × β) (Fin (n_k 7) × Fin (n_k 7)) ℝ;  p : Op B (n_beta c)
  --> q : Res t.N c 0 (both J J' ^ n_live 0) (mg t.N (Jm c) S S') W (both Jh Jh ^ n_live 0) FT 1 B 0
  --> k : n_kE % 2 = 0;  i : Iso (kroneckerMap (fun x1 x2 => x1 * x2) V V)
  refine ⟨W, B, p, by simpa [n_live] using q, fun l4 => ?_⟩; rw [ZC, mul_kronecker_mul, ← pow_one (both J J'), ← pow_one (both Jh Jh)]
  --> l4 : c < 4
  --> ⊢ Res t.N c 1 (both J J' ^ 1) (mg t.N (Jm c) S S') W (both Jh Jh ^ 1) FT (spread e (Ed t (lv c))) (kroneckerMap (fun x1 x2 => x1 * x2) V V * kroneckerMap (fun x1 x2 => x1 * x2) (tab (n_k 7) n_kE (n_Z 6))ᵀ (tab (n_k 7) n_kE (n_Z 6))ᵀ) fun x => ↑x.2
  have r : n_runs c = 2 ∧ n_ns c 1 = 2 := by simp [n_runs, n_ns, l.1.ne', l4]
  obtain ⟨c0, c1, c2⟩ := hn ▸ h.chains l4; replace side := side l4
  --> c0 : (wn n fun x => ‖Ed t (lv c) x * off V‖) ≤ n_b c 0
  --> c1 : (wn n fun x => ‖Vᵀ * Ed t (lv c) x * off V‖) ≤ n_b c 1
  --> c2 : (wn n fun x => ‖Vᵀ * Ed t (lv c) x * V‖) ≤ n_out 0 ((if c < 2 then 2 else 0) + 1) n 1 0
  --> side : Side (VEV t V (lv c) e) W (n_all.col.X c) (n_eS c)
  have u : (V ⊗ₖ V)ᵀ * spread e (Ed t (lv c)) = spread e (Vᵀ * Ed t (lv c) · * V) := by ext; /-> i✝ : Fin n_kE × Fin n_kE;  j✝ : α × β  ⊢ (… * spread e (Ed t (lv c))) i✝ j✝ = spread e (fun x => Vᵀ * Ed t (lv c) x * V) i✝ j✝ -/ sum_ac [spread]
  refine C.closed (by omega) ⟨rfl, r.2⟩ i (y := fun p => n_ix n_kE p.2 p.1) (fun F => by rw [n_cols, if_pos r.2, ← Enum.ix k .fin .fin F]; sum_ac []) (fun a x e => ?_) ((C.near (e' := n_tiny) i
    (nr_mat.2 ((Nr.comp side fun z : (_ × _) × _ => ((z.2, z.1.1), z.1.2)).symm.eq (fun _ => by rw [u]; rfl) ?_))
    (nr_mat.2 ((Nr.entry (n := 10000) (e := 1 / 2 ^ 47) ?_ ?_).mono (by norm_num [n_tiny])))).trans (by simp [n_ein, r])) ?_ (by rwa [u, spread_norm, hn]) ?_
  --> side : Side (VEV t V (lv c) e✝) W (n_all.col.X c) (n_eS c)
  --> u : … * spread e✝ (Ed t (lv c)) = spread e✝ fun x => Vᵀ * Ed t (lv c) x * V
  --> a : Fin d_chi × Fin d_chi;  x : Fin n_kE × Fin n_kE
  --> e : kroneckerMap (fun x1 x2 => x1 * x2) V V a x ≠ 0  ⊢ ↑a.2 % 2 = n_ix n_kE ↑x.2 ↑x.1 / n_kE % 2
  · have := (h.low.pure _ _ (right_ne_zero_of_mul e)).2; rw [ix_hi k x.1.2]; change (a.2.1 + x.2.1) % 2 = 0 at this; /-> ⊢ ↑a.2 % 2 = ↑x.2 % 2 -/ omega
  --> ⊢ ∀ (i : (Fin n_kE × Fin n_kE) × Fin (n_k c)), n_val (n_all.col.X c ↑((i.2, i.1.1), i.1.2).1.1 ↑((i.2, i.1.1), i.1.2).1.2 ↑((i.2, i.1.1), i.1.2).2) = (C.Zt 1 fun p => n_ix n_kE ↑p.2 ↑p.1).toCols₁ i.1 i.2
  · simp [Case.Zt, n_cases.Z, joint, r, ix_hi k, ix_lo k]
  --> ⊢ ∀ (i : (Fin n_kE × Fin n_kE) × Fin (n_kF c)), |(… * sel (pF ⋯ l)) i.1 i.2 - (C.Zt 1 fun p => n_ix n_kE ↑p.2 ↑p.1).toCols₂ i.1 i.2| ≤ 1 / 2 ^ 47
  · rintro ⟨⟨a, b⟩, i⟩; simp only [Case.Zt, toCols₂_apply, of_apply, n_cases.Z, joint, Sum.elim_inr, n_ZF, r, ix_hi k a.2, ix_lo k a.2, mul_sel, add_lt_iff_neg_left, not_lt_zero, if_false, if_true, Nat.add_sub_cancel_left]
    --> i : Fin (n_kF c);  a b : Fin n_kE
    --> ⊢ |kroneckerMap (fun x1 x2 => x1 * x2) (tab (n_k 7) n_kE (n_Z 6))ᵀ (tab (n_k 7) n_kE (n_Z 6))ᵀ (a, b) (pF ⋯ l i) - n_val (if (↑i + n_ix n_kE ↑b ↑a) % 2 = 0 then n_mul (n_Z 6 (n_sel c 2 ↑i) ↑a) (n_Z 6 (n_sel c 3 ↑i) ↑b) else 0)| ≤ 1 / 2 ^ 47
    split; /-> h✝ : (↑i + n_ix n_kE ↑b ↑a) % 2 = 0  ⊢ |… - n_val (n_mul (n_Z 6 (n_sel c 2 ↑i) ↑a) (n_Z 6 (n_sel c 3 ↑i) ↑b))| ≤ 1 / 2 ^ 47 -/ exact (abs_sub_comm ..).trans_le (val_mul ..)
    --> h✝ : ¬(↑i + n_ix n_kE ↑b ↑a) % 2 = 0  ⊢ |… - n_val 0| ≤ 1 / 2 ^ 47
    have z (a : Fin n_kE) (x : Fin _) (h : (x.1 + a) % 2 = 1) : (tab (n_k 7) n_kE (n_Z 6))ᵀ a x = 0 := by simp [tab, n_Z, h, val_zero]
    rw [kroneckerMap_apply, mul_eq_zero.2 (.imp (z _ _) (z _ _) ?_)]; simp [val_zero]; have := @ix_par _ b a k; simp [pF, n_sel, n_part]; /-> this : n_ix n_kE ↑b ↑a % 2 = (↑b + ↑a) % 2  ⊢ (n_list (c + 6) ↑i % 256 + ↑a) % 2 = 1 ∨ (n_list (c + 6) ↑i / 512 * 2 + (n_list (c + 6) ↑i + ↑i) % 2 + ↑b) % 2 = 1 -/ omega
  --> ⊢ Fintype.card ((Fin n_kE × Fin n_kE) × Fin (n_kF c)) ≤ 10000 * 10000
  · simp; grw [(h.f.letters c l.2).1, show n_kE ≤ 256 by simp [o.f.size]]; /-> ⊢ 256 * 256 * 400 ≤ 100000000 -/ simp
  --> ⊢ ‖off (kroneckerMap (fun x1 x2 => x1 * x2) V V) * spread e (Ed t (lv c))‖ ^ 2 ≤ n_eout c 1
  · grw [eq_sub_of_add_eq' (i.left _).symm, u, spread_norm, spread_norm, n_eout, if_pos r.2, ← c0, ← c1, ← wn_reverse _ (‖Vᵀ * Ed t _ · * off V‖), sub_le_iff_le_add]
    any_goals exact wn_nonneg ..
    --> ⊢ (wn n fun x => ‖Ed t (lv c) x‖) ^ 2 ≤ (wn n fun x => ‖Ed t (lv c) x * off V‖) ^ 2 + (wn n fun w => ‖Vᵀ * Ed t (lv c) w.reverse * off V‖) ^ 2 + (wn n fun x => ‖Vᵀ * Ed t (lv c) x * V‖) ^ 2
    simp only [wn_sq, wsum, ← sum_add_distrib, Ed, ← Sign.sgs.pow.T fun u : Fin t.N => h.sym u]; gcongr 1; generalize edge (α := Fin d_chi) (ω := Fin t.N) _ _ _ = A
    --> x : Fin n → Fin t.N;  a✝ : x ∈ univ;  A : Matrix (Fin d_chi) (Fin d_chi) ℝ
    --> ⊢ ‖A‖ ^ 2 ≤ ‖A * off V‖ ^ 2 + ‖Vᵀ * Aᵀ * off V‖ ^ 2 + ‖Vᵀ * A * V‖ ^ 2
    rw [h.iso.right, h.iso.left (A * V), ← norm_T (_ * Aᵀ * _)]; simp [off_T, Matrix.mul_assoc]; /-> ⊢ ‖Vᵀ * (A * V)‖ ^ 2 + ‖off V * (A * V)‖ ^ 2 + ‖A * off V‖ ^ 2 ≤ ‖A * off V‖ ^ 2 + ‖off V * (A * V)‖ ^ 2 + ‖Vᵀ * (A * V)‖ ^ 2 -/ linarith only
  --> ⊢ ‖kroneckerMap (fun x1 x2 => x1 * x2) (tab (n_k 7) n_kE (n_Z 6))ᵀ (tab (n_k 7) n_kE (n_Z 6))ᵀ‖ ≤ n_CC
  · rw [fro_kron, ← sq, norm2]; apply le_of_eq; /-> ⊢ ∑ i, ∑ j, (tab (n_k 7) n_kE (n_Z 6))ᵀ i j ^ 2 = n_CC -/ sum_ac [n_CC, val_ZZ, sum_range, tab]

def _root_.Nu.JO (t : Net) := sgs t.N o_neg
lemma col1 : Column t V 1 (both (JO t) (JO t)) (mg t.N (Jm 1) (OT t _) (OT t _)) e2 :=
  h.column (by omega) rfl ⟨h.o5.f, by decide⟩ (.both .sgs .sgs) h.half6 h.half6 (h.side2 _ (by omega) · h.sideX h.sideX)
lemma col2 : Column t V 2 (both (JO t) (JO t)) (OO t) e2 :=
  h.column (by omega) rfl ⟨h.o5.f, by decide⟩ (.both .sgs .sgs) h.half6 h.half6 (h.side2 _ (by omega) · h.sideX h.sideX)
lemma col3 : Column t V 3 (both (both (JO t) (JO t)) (JO t)) (mg t.N (Jm 3) (OO t) (OT t _)) (join e2 e1) :=
  h.column (by omega) rfl ⟨h.o5.f, by decide⟩ (.both (.both .sgs .sgs) .sgs) h.half5 h.half6 fun b _ => h.side3 _ b
lemma col4 : Column t V 4 (both (both (JO t) (JO t)) (both (JO t) (JO t))) (mg t.N (Jm 4) (OO t) (OO t)) (join e2 e2) :=
  h.column (by omega) rfl ⟨h.o5.f, by decide⟩ (.both (.both .sgs .sgs) (.both .sgs .sgs)) h.half5 h.half5 (absurd · (by simp))
end Ctx

end
end Nu

end

section -- Nu.Main




/-! The nucleus: bounds on blocks and closed strips of height at most 4. -/
namespace Nu
noncomputable section
open Finset Matrix Sp Numerics
open Co (Op)
open scoped Matrix.Norms.Frobenius Kronecker
attribute [local irreducible] n_val n_add n_sub n_mul n_flip n_mk n_near n_one n_prod.out l2 n_dots.out n_glue.out n_times.out n_gram.out n_sym.out n_norm.out n_keep.out n_sum.out n_psd.bad
open List (ofFn)
variable {α β κ ι ξ σ ω : Type} [Fintype α] [Fintype β] [Fintype κ] [Fintype ι] [Fintype ξ] [Fintype σ] [DecidableEq α] [DecidableEq β]
  {N c m n L : ℕ} {J : α → ℝ} {J' : β → ℝ} {S : Tile α α} {S' : Tile β β} {t : Net} {V : Matrix (Fin d_chi) (Fin n_kE) ℝ} {x : ℝ}

def zip (u d : Fin L → σ) := ofFn fun i => (u i, d i)
def pile (F : κ → Matrix ι ι ℝ) := of fun (p : ι × ι) d => F d p.1 p.2
def opn (L : ℕ) (F : List (σ × σ) → Matrix ι ι ℝ) := of fun (p : (Fin L → σ) × ι × ι) d => F (zip p.1 d) p.2.1 p.2.2
def cls (L : ℕ) (F : List (σ × σ) → Matrix (ι × ι) (ι × ι) ℝ) := of fun p q : (ι × ι) × (Fin L → σ) => F (zip p.2 q.2) (p.1.1, q.1.1) (p.1.2, q.1.2)
def bra (A : Matrix ι κ ℝ) := of fun (_ : Unit) (p : ι × κ) => A p.1 p.2
lemma bra_sub (A B : Matrix ι κ ℝ) : bra (A - B) = bra A - bra B := rfl
lemma wn_zip (e : α ≃ (Fin n → σ)) (f) : wn n f = √(∑ l, ∑ r, f (zip (e l) (e r)) ^ 2) := by rw [wn_eq, wsum, Th.sum_zip_fn]; simp only [← e.sum_comp]; /-> ⊢ √(∑ i, ∑ i_1, f (ofFn fun i_2 => (e i i_2, e i_1 i_2)) ^ 2) = √(∑ l, ∑ r, f (zip (e l) (e r)) ^ 2) -/ rfl
lemma norm_zip [DecidableEq σ] {A : Matrix κ ξ ℝ} {F : List (σ × σ) → Matrix ι ι ℝ} (h : ∑ i, ∑ j, A i j ^ 2 = ∑ u : Fin L → σ, ∑ d, ∑ i, ∑ j, F (zip u d) i j ^ 2) :
    ‖A‖ = wn L (‖F ·‖) := by simp only [wn_zip (.refl _), norm2]; /-> ⊢ ‖A‖ = √(∑ x, ∑ x_1, ∑ i, ∑ j, F (zip ((Equiv.refl (Fin L → σ)) x) ((Equiv.refl (Fin L → σ)) x_1)) i j ^ 2) -/ simp [fro_eq, h]
lemma opn_norm [DecidableEq σ] (F : List (σ × σ) → Matrix ι ι ℝ) : ‖opn L F‖ = wn L (‖F ·‖) := norm_zip (by sum_ac [opn])
lemma sandwich {B : Matrix ι σ ℝ} (o : Op B x) (F : κ → Matrix σ σ ℝ) (v : Matrix κ ξ ℝ) : ‖pile (B * F · * Bᵀ) * v‖ ≤ x ^ 2 * ‖pile F * v‖ := by
  have e {ι} [Fintype ι] (F : κ → Matrix ι ι ℝ) : ‖pile F * v‖ ^ 2 = ∑ j, ‖∑ d, v d j • F d‖ ^ 2 := by sum_ac [norm2, pile, mul_comm (v _ _)]
  refine le_of_sq_le_sq ?_ (by positivity); rw [mul_pow, e, e, Finset.mul_sum]; gcongr; have := o.1
  --> j : ξ;  a✝ : j ∈ univ;  this : 0 ≤ x
  --> ⊢ ‖∑ d, v d j • (B * F d * Bᵀ)‖ ^ 2 ≤ (x ^ 2) ^ 2 * ‖∑ d, v d j • F d‖ ^ 2
  grw [← mul_pow, sq x, mul_assoc, ← op_mul o, ← mul_op o.T]; /-> ⊢ ‖∑ d, v d j • (B * F d * Bᵀ)‖ ^ 2 ≤ ‖(B * ∑ d, v d j • F d) * Bᵀ‖ ^ 2 -/ simp [Matrix.mul_sum, Matrix.sum_mul]
lemma schatten (T : Matrix κ ι ℝ) (P : Matrix σ κ ℝ) (v : Matrix κ ξ ℝ) (h : ‖(T * Tᵀ - Pᵀ * P) * v‖ ≤ x * ‖v‖) : ‖Tᵀ * v‖ ≤ √x * ‖v‖ + ‖P * v‖ := by
  have this (w : Matrix κ ξ ℝ) : trace (vᵀ * w) ≤ ‖v‖ * ‖w‖ := by grw [norm_l2, norm_l2, ← sum_mul_le_l2]; apply le_of_eq; /-> ⊢ (vᵀ * w).trace = ∑ i, v i.1 i.2 * w i.1 i.2 -/ sum_ac [trace, Matrix.diag]
  replace := this ((T * Tᵀ - Pᵀ * P) * v); grw [h, show x ≤ √x ^ 2 by simp [Real.sq_sqrt']] at this
  --> this : (vᵀ * ((T * Tᵀ - Pᵀ * P) * v)).trace ≤ ‖v‖ * (√x ^ 2 * ‖v‖)
  refine le_of_sq_le_sq ?_ (by positivity); rw [add_sq, norm_trace, norm_trace]; simp [Matrix.sub_mul, Matrix.mul_sub, Matrix.mul_assoc] at this ⊢
  --> this : (vᵀ * (T * (Tᵀ * v))).trace ≤ ‖v‖ * (√x ^ 2 * ‖v‖) + (vᵀ * (Pᵀ * (P * v))).trace
  --> ⊢ (vᵀ * (T * (Tᵀ * v))).trace ≤ (√x * ‖v‖) ^ 2 + 2 * (√x * ‖v‖) * ‖P * v‖ + (vᵀ * (Pᵀ * (P * v))).trace
  linarith [show 0 ≤ √x * ‖v‖ * ‖P * v‖ by positivity]
lemma core_zero {E : ω → Matrix α α ℝ} : core J E [] = diagonal J ∧ ∀ u w, core J E (u :: w) = diagonal J * (E u * core J E w) := by simp [core, mul_assoc]
lemma diag_both : diagonal (both J J') = diagonal J ⊗ₖ diagonal J' := (diagonal_kronecker_diagonal ..).symm
lemma core_FT (u d : Fin L → Fin N) : core (both Jh Jh) (lets N FT) (zip u d) = core Jh (Eh ·.1) (ofFn u) ⊗ₖ core Jh (Eh ·.1) (ofFn d) := by
  induction L <;> simp_all [zip, core_zero, diag_both, mul_kronecker_mul, lets, FT]
lemma core_mg (u d : Fin L → Fin N) : core (both J J') (lets N (mg N (Jm 1) S S')) (zip u d) = ∑ m, core J (lets N S) (zip u m) ⊗ₖ core J' (lets N S') (zip d m) := by
  induction L with
  --> u d : Fin 0 → Fin N
  | zero => simp [zip, core_zero, diag_both]
  --> ih : ∀ (u d : Fin L → Fin N), core (both J J') (lets N (mg N (Jm 1) S S')) (zip u d) = ∑ m, kroneckerMap (fun x1 x2 => x1 * x2) (core J (lets N S) (zip u m)) (core J' (lets N S') (zip d m))
  --> u d : Fin (L + 1) → Fin N
  | succ L ih => simp_all [Th.sum_cons_fn (n := L), zip, core_zero, diag_both, mul_kronecker_mul, lets, ← Finset.mul_sum, mg, Jm, n_mid, sg_zero, Finset.sum_mul]
lemma core_eq (s : Sign J) (E : ω → Matrix α α ℝ) (w a b) : core J E w a b = J a * edge J E w a b * J b := by rw [← diagonal_mul, edge, s.cancel, core, mul_diagonal]

/-- Equal up to phases. -/
def Ph (φ : κ → ℂ) (A : Matrix ι κ ℝ) (A' : Matrix ι κ ℂ) : Prop := ∀ i, ∃ z : ℂ, ‖z‖ = 1 ∧ ∀ j, A' i j = z * (A i j * φ j)
def re (φ : κ → ℂ) (v : Matrix κ ξ ℂ) := fromCols (of fun j i => (φ j * v j i).re) (of fun j i => (φ j * v j i).im)
lemma Ph.mul {φ A A'} (h : Ph (ι := ι) φ A A') (v : Matrix κ ξ ℂ) : ‖A' * v‖ = ‖A * re φ v‖ := by
  simp only [fro_eq, Fintype.sum_sum_type, ← sum_add_distrib]; congr! 3 with i; obtain ⟨z, a, b⟩ := h i
  --> i : ι;  a✝¹ : i ∈ univ;  x✝ : ξ;  a✝ : x✝ ∈ univ;  z : ℂ;  a : ‖z‖ = 1
  --> b : ∀ (j : κ), A' i j = z * (↑(A i j) * φ j)
  --> ⊢ ‖(A' * v) i x✝‖ ^ 2 = ‖(A * re φ v) i (Sum.inl x✝)‖ ^ 2 + ‖(A * re φ v) i (Sum.inr x✝)‖ ^ 2
  simp only [mul_apply, b, mul_assoc, ← Finset.mul_sum, norm_mul, a, one_mul, Complex.sq_norm, Complex.normSq_apply]; /-> ⊢ (∑ i_1, ↑(A i i_1) * (φ i_1 * v i_1 x✝)).re * (∑ i_1, ↑(A i i_1) * (φ i_1 * v i_1 x✝)).re + (∑ i_1, ↑(A i i_1) * (φ i_1 * v i_1 x✝)).im * (∑ i_1, ↑(A i i_1) * (φ i_1 * v i_1 x✝)).im = ‖∑ j, A i j * re φ v j (Sum.inl x✝)‖ ^ 2 + ‖∑ j, A i j * re φ v j (Sum.inr x✝)‖ ^ 2 -/ simp [re, sq]
lemma norm_re {φ : κ → ℂ} (h : ∀ j, ‖φ j‖ = 1) (v : Matrix κ ξ ℂ) : ‖re φ v‖ = ‖v‖ := by
  simp only [fro_eq, Fintype.sum_sum_type, ← sum_add_distrib]; congr! 3 with i _ j
  --> i : κ;  a✝¹ : i ∈ univ;  j : ξ;  a✝ : j ∈ univ
  --> ⊢ ‖re φ v i (Sum.inl j)‖ ^ 2 + ‖re φ v i (Sum.inr j)‖ ^ 2 = ‖v i j‖ ^ 2
  rw [← one_mul ‖v i j‖, ← h i, ← norm_mul, Complex.sq_norm, Complex.normSq_apply]; /-> ⊢ … = (φ i * v i j).re * (φ i * v i j).re + (φ i * v i j).im * (φ i * v i j).im -/ simp [re, sq]
lemma cx_chain {E : ω → Matrix α α ℝ} {E' : ω → Matrix β β ℂ} (s : Sign J) (e : α ≃ β) {ζ : α → ℂ} {φ : ω → ℂ} (z : ∀ a, ζ a ^ 2 = J a)
    (h : ∀ u a b, E' u (e a) (e b) = φ u * ζ a * ζ b * E u a b) (w : Fin L → ω) (a b) : chain E' (ofFn w) (e a) (e b) = (∏ i, φ (w i)) * ζ a * ζ b * edge J E (ofFn w) a b := by
  induction L generalizing a with
  --> w : Fin 0 → ω
  | zero => by_cases h : a = b <;> simp [edge, h, ← sq, z]; /-> h : a = b  ⊢ 1 = ↑(J b) ^ 2 -/ exact mod_cast (s b).symm
  | succ L ih =>
    --> ih : ∀ (w : Fin L → ω) (a : α), chain E' (ofFn w) (e a) (e b) = (∏ i, φ (w i)) * ζ a * ζ b * ↑(edge J E (ofFn w) a b)
    --> w : Fin (L + 1) → ω
    rw [List.ofFn_succ, s.cons, chain_cons, mul_apply, mul_apply, ← e.sum_comp]; push_cast [diagonal_mul]; /-> ⊢ ∑ i, E' (w 0) (e a) (e i) * chain E' (ofFn fun i => w i.succ) (e i) (e b) = (∏ i, φ (w i)) * ζ a * ζ b * ∑ x, ↑(E (w 0) a x) * (↑(J x) * ↑(edge J E (ofFn fun i => w i.succ) x b)) -/ sum_ac [h, ih, Fin.prod_univ_succ, ← z]

def nice (t : Net) : Net := { t with χ := d_chi, J := (sg <| o_neg ·), η := (sg <| d_neg ·) }
def cc (t : Net) : Ctm (Fin t.N) (Fin d_chi) := (nice t).ctm
def ζ (neg : ℕ → ℕ) (a : Fin N) := ph (sgs N neg a)
def Φ (u : Fin L → Fin N) := ∏ i, ζ o_neg (u i)
def Ψ (p : (Fin d_chi × Fin d_chi) × (Fin L → Fin N)) := ζ d_neg p.1.1 * ζ d_neg p.1.2 * Φ p.2
lemma ζ_sq {neg} (a : Fin N) : ζ neg a ^ 2 = sgs N neg a := ph_sq (ite_eq_or_eq ..)
lemma Φ_norm (u : Fin L → Fin N) : ‖Φ u‖ = 1 := by simp [Φ, ζ]
lemma Ψ_norm (p) : ‖@Ψ N L p‖ = 1 := by simp [Ψ, Φ, ζ]
lemma chain_E (u : Fin L → _) (a b) : chain (cc t).E (ofFn u) a b = Φ u * ζ d_neg a * ζ d_neg b * Ed t 1 (ofFn u) a b :=
  cx_chain Sign.sgs.pow (.refl _) (by simp [ζ_sq]) (fun _ _ _ => rfl) u a b
structure IsCol (t : Net) (J : α → ℝ) (S : Tile α α) (e : α ≃ (Fin n → Fin t.N)) : Prop where
  J : ∀ l, J l = ∏ i, JO t (e l i)
  S : ∀ (u d : Fin t.N) l r, S u d l r = edge (JO t) (lets t.N (OT t _)) (zip (e l) (e r)) u d
lemma isCol (w : t.Wf) : IsCol t (JO t) (OT t _) e1 := ⟨by simp [e1], fun _ _ _ _ => by simp [zip, JO, Sign.sgs.one, e1]; /-> ⊢ OT t t.N (↑x✝³) (↑x✝²) x✝¹ x✝ = lets t.N (OT t t.N) (x✝¹, x✝) x✝³ x✝² -/ exact w.diag ..⟩
def Even' (v : Matrix ((Fin d_chi × Fin d_chi) × (Fin L → Fin N)) ξ ℝ) : Prop := ∀ p j, (p.1.1.1 + p.1.2.1 + ∑ i, (p.2 i).1) % 2 = 1 → v p j = 0
def Wh (N L : ℕ) (Z : Matrix ι _ ℝ) := pile fun u : Fin L → Fin N => amp Jh (Eh ·.1) Z (ofFn u)
def WE (t : Net) (L : ℕ) (Z : Matrix ι _ ℝ) := pile fun u : Fin L → Fin t.N => amp (sgs _ d_neg) (ET t ·.1) Z (ofFn u)
variable {e : α ≃ (Fin n → Fin t.N)}

namespace IsCol
variable (h : IsCol t J S e)
include h
lemma mg {f : β ≃ (Fin m → _)} (w : t.Wf) (g : IsCol t J' S' f) : IsCol t (both J J') (mg t.N (Jm 5) S S') (join e f) where
  J l := by simp only [both, h.J, g.J, ← List.prod_ofFn, ofFn_join e f (fun a _ => JO t a) l l]; /-> ⊢ (ofFn fun i => JO t (e l.1 i)).prod * (ofFn fun i => JO t (f l.2 i)).prod = ((ofFn fun i => JO t (e l.1 i)) ++ (ofFn fun i => JO t (f l.2 i)).reverse).prod -/ simp
  S u d l r := by rw [zip, ofFn_join, JO, Sign.sgs.join (E := lets t.N (OT t _)) fun _ => Matrix.ext fun _ _ => w.flip .., mul_apply]; simp only [mul_diagonal]; /-> ⊢ Nu.mg t.N (Jm 5) S S' (↑u) (↑d) l r = ∑ x, edge (sgs t.N o_neg) (lets t.N (OT t t.N)) (ofFn fun i => (e l.1 i, e r.1 i)) u x * sgs t.N o_neg x * (edge (sgs t.N o_neg) (lets t.N (OT t t.N)) (ofFn fun i => (f l.2 i, f r.2 i)))ᵀ x d -/ sum_ac [Nu.mg, h.S, g.S, zip, JO, show ∀ m : Fin t.N, Jm 5 m = sgs _ o_neg m from fun _ => rfl]
lemma sign : Sign J := fun _ => by rw [h.J, ← prod_pow]; /-> ⊢ ∏ x, JO t (e x✝ x) ^ 2 = 1 -/ exact prod_eq_one fun _ _ => sg_sq _
lemma sq (l) : Φ (e l) ^ 2 = J l := by simp [h.J, Φ, ← prod_pow, ζ_sq, JO]
variable (w : (cc t).Wf)
lemma block (u d : Fin L → _) (l r) : chain ((cc t).strip n) (zip u d) (e l) (e r) = Φ u * Φ d * Φ (e l) * Φ (e r) * edge J (lets t.N S) (zip u d) l r := by
  rw [Φ, Φ, ← prod_mul_distrib]; refine cx_chain h.sign e h.sq (φ := fun p : _ × _ => ζ o_neg p.1 * ζ o_neg p.2) (fun p l r => ?_) ..
  --> p : Fin t.N × Fin t.N
  --> ⊢ (cc t).strip n p (e l) (e r) = ζ o_neg p.1 * ζ o_neg p.2 * Φ (e l) * Φ (e r) * ↑(lets t.N S p l r)
  refine (cx_chain (E := lets t.N (OT t _)) .sgs (.refl _) (@ζ_sq _ o_neg) (φ := fun p => ζ o_neg p.1 * ζ o_neg p.2) (fun p a b => ?_) ..).trans ?_
  --> a b : Fin t.N
  --> ⊢ (cc t).site p ((Equiv.refl (Fin t.N)) a) ((Equiv.refl (Fin t.N)) b) = ζ o_neg p.1 * ζ o_neg p.2 * ζ o_neg a * ζ o_neg b * ↑(lets t.N (OT t t.N) p a b)
  · change ζ _ a * ζ _ p.1 * ζ _ b * ζ _ p.2 * lets t.N (OT t _) p a b = _; /-> ⊢ ζ o_neg a * ζ o_neg p.1 * ζ o_neg b * ζ o_neg p.2 * ↑(lets t.N (OT t t.N) p a b) = … -/ ring
  --> ⊢ (∏ i, ζ o_neg (e l i, e r i).1 * ζ o_neg (e l i, e r i).2) * ζ o_neg p.1 * ζ o_neg p.2 * ↑(edge (sgs t.N o_neg) (lets t.N (OT t t.N)) (ofFn fun i => (e l i, e r i)) p.1 p.2) = …
  · simp only [lets.eq_1 _ S, h.S, prod_mul_distrib, Φ, zip, JO]; /-> ⊢ ((∏ x, ζ o_neg (e l x)) * ∏ x, ζ o_neg (e r x)) * ζ o_neg p.1 * ζ o_neg p.2 * … = ((ζ o_neg p.1 * ζ o_neg p.2 * ∏ x, ζ o_neg (e l x)) * ∏ x, ζ o_neg (e r x)) * ↑(edge (sgs t.N o_neg) (lets t.N (OT t t.N)) (ofFn fun i => (e l i, e r i)) p.1 p.2) -/ ring
include w
lemma ph (l r) : Ph Φ (of fun u d => amp J (lets t.N S) 1 (zip u d) l r) (chain ((cc t).strip L) (zip (e l) (e r))) := fun u =>
  ⟨Φ u / (Φ (e l) * Φ (e r)), by simp [Φ_norm], fun d => ((Th.fubini w ..).trans (h.block ..)).trans (by simp [amp, core_eq h.sign, ← h.sq]; /-> ⊢ Φ u * Φ d * Φ (e l) * Φ (e r) * ↑(edge J (lets t.N S) (zip u d) l r) = Φ u / (Φ (e l) * Φ (e r)) * (Φ (e l) ^ 2 * ↑(edge J (lets t.N S) (zip u d) l r) * Φ (e r) ^ 2 * Φ d) -/ field_simp)⟩
lemma op (v : Matrix (Fin L → Fin t.N) ξ ℂ) : wn n (‖chain ((cc t).strip L) · * v‖) = ‖opn L (amp (ι := α) J (lets t.N S) 1) * re Φ v‖ := by
  simp only [wn_zip e, (h.ph w _ _).mul, norm2]; rw [norm_l2, l2]; congr 1; /-> ⊢ ∑ x, ∑ x_1, ∑ i, ∑ j, ((of fun u d => amp J (lets t.N S) 1 (zip u d) x x_1) * re Φ v) i j ^ 2 = ∑ i, (opn L (amp J (lets t.N S) 1) * re Φ v) i.1 i.2 ^ 2 -/ sum_ac [opn]
lemma hs : wn n (‖chain ((cc t).strip L) ·‖) = ‖opn L (amp (ι := α) J (lets t.N S) 1)‖ := by
  choose z a b using h.ph (L := L) w; simp only [wn_zip e, fro_sq]; simp [a, b, Φ_norm, fro_eq]; congr 1; /-> z : α → α → (Fin L → Fin t.N) → ℂ;  a : ∀ (l r : α) (i : Fin L → Fin t.N), ‖z l r i‖ = 1;  b : ∀ (l r : α) (i j : Fin L → Fin t.N), chain ((cc t).strip L) (zip (e l) (e r)) i j = z l r i * (↑(of (fun u d => amp J (lets t.N S) 1 (zip u d) l r) i j) * Φ j)  ⊢ ∑ x, ∑ x_1, ∑ x_2, ∑ x_3, amp J (lets t.N S) 1 (zip x_2 x_3) x x_1 ^ 2 = ∑ x, ∑ x_1, opn L (amp J (lets t.N S) 1) x x_1 ^ 2 -/ sum_ac [opn]
lemma closed (p q) : ((cc t).closed L ^ n) p q = Ψ p * (cls L (amp J (lets t.N S) (spread e (Ed t 1))) p q * Ψ q) := by
  rw [Th.closed_pow_eq w]; push_cast [cls, amp, of_apply, mul_apply, core_eq h.sign]; /-> ⊢ ∑ x, (∑ j, (cc t).wall n (p.1.1, q.1.1) j * chain ((cc t).strip n) (ofFn fun i => (p.2 i, q.2 i)) j x) * ((cc t).wall n)ᵀ x (p.1.2, q.1.2) = Ψ p * ((∑ x, (∑ x_1, ↑(spread e (Ed t 1) (p.1.1, q.1.1) x_1) * (↑(J x_1) * ↑(edge J (lets t.N S) (zip p.2 q.2) x_1 x) * ↑(J x))) * ↑((spread e (Ed t 1))ᵀ x (p.1.2, q.1.2))) * Ψ q) -/ sum_ac [← e.sum_comp, ← zip.eq_1, h.block, Ctm.wall, chain_E, spread, ← h.sq, Ψ]
end IsCol
lemma psi_ph (w : t.Wf) (k : t.χ = d_chi) : Ph Ψ (bra (WE t L (Dt.mat t.C))) ((cc t).psi L) := fun _ => ⟨1, norm_one, fun p => by
  --> ⊢ (cc t).psi L x✝ p = 1 * (↑(bra (WE t L (Dt.mat t.C)) x✝ p) * Ψ p)
  push_cast [bra, WE, pile, amp, of_apply, mul_apply, core_eq .sgs]
  --> ⊢ (cc t).psi L x✝ p = 1 * ((∑ x, (∑ x_1, ↑(Dt.mat t.C p.1.1 x_1) * (↑(sgs d_chi d_neg x_1) * ↑(edge (sgs d_chi d_neg) (fun x => ET t ↑x) (ofFn p.2) x_1 x) * ↑(sgs d_chi d_neg x))) * ↑((Dt.mat t.C)ᵀ x p.1.2)) * Ψ p)
  sum_ac [Ctm.psi, chain_E, show ∀ a b, (cc t).C a b = ζ d_neg a * ζ d_neg b * t.C a b from fun _ _ => rfl, Dt.mat, Ed, pow_one, ← ζ_sq, Ψ, fun a : Fin d_chi => w.C p.1.2 (by omega) a (by omega)]⟩

lemma Column.hs (h : Column t V c J S e) (l : 0 < c ∧ 2 ≤ L ∧ L < n_Ln) : ‖opn L (amp (ι := α) J (lets t.N S) 1)‖ ≤ n_out c 0 L 1 0 ∧ ∀ v : Matrix (Fin L → Fin t.N) ξ ℝ,
    ‖opn L (amp (ι := α) J (lets t.N S) 1) * v‖ ≤ n_out c 0 L 1 (-1) * ‖v‖ + n_beta c ^ 2 * (‖Wh (ι := Fin (n_k 7)) t.N L 1‖ * ‖Wh (ι := Fin (n_k 7)) t.N L 1 * v‖) := by
  obtain ⟨_, B, o, a, -⟩ := h; replace a := a.all (L := L) ⟨l.2.1, by simpa [n_steps, l.1.ne', n_Ln] using l.2.2⟩
  --> w✝ : Matrix α (Fin (n_k c)) ℝ;  B : Matrix α (Fin (n_k 7) × Fin (n_k 7)) ℝ;  o : Op B (n_beta c)
  --> a : ∀ (X Y : ℝ), (wn L fun w => ‖part (n_ns c 0) 0 0 (grade w) (X • amp J (lets t.N S) 1 w + Y • amp (both Jh Jh) (lets t.N FT) B w)‖) ≤ n_out c 0 L X Y
  simp only [n_ns, or_true, if_true, part_one, ← opn_norm] at a; refine ⟨by simpa using a 1 0, fun v => ?_⟩
  --> a : ∀ (X Y : ℝ), ‖opn L fun x => X • amp J (lets t.N S) 1 x + Y • amp (both Jh Jh) (lets t.N FT) B x‖ ≤ n_out c 0 L X Y
  --> v : Matrix (Fin L → Fin t.N) ξ ℝ
  refine (norm_le_norm_sub_add _ (opn L (amp (both Jh Jh) (lets t.N FT) B) * v)).trans (add_le_add ?_ (le_of_sq_le_sq ?_ (by positivity)))
  --> ⊢ ‖opn L (amp J (lets t.N S) 1) * v - opn L (amp (both Jh Jh) (lets t.N FT) B) * v‖ ≤ n_out c 0 L 1 (-1) * ‖v‖
  · grw [← Matrix.sub_mul, frobenius_norm_mul, ← a]; simp only [one_smul, neg_smul]; /-> ⊢ ‖opn L (amp J (lets t.N S) 1) - …‖ * ‖v‖ ≤ ‖opn L fun x => amp J (lets t.N S) 1 x + -amp (both Jh Jh) (lets t.N FT) B x‖ * ‖v‖ -/ rfl
  --> ⊢ ‖opn L (amp (both Jh Jh) (lets t.N FT) B) * v‖ ^ 2 ≤ (n_beta c ^ 2 * (‖Wh t.N L 1‖ * ‖Wh t.N L 1 * v‖)) ^ 2
  trans ∑ u : Fin L → _, ‖pile (fun d => B * core (both Jh Jh) (lets t.N FT) (zip u d) * Bᵀ) * v‖ ^ 2
  --> ⊢ … ≤ ∑ u, ‖(pile fun d => B * core (both Jh Jh) (lets t.N FT) (zip u d) * Bᵀ) * v‖ ^ 2
  · simp only [rows]; /-> ⊢ ∑ i, nn ((… * v) i) ≤ ∑ x, ∑ i, nn (((pile fun d => B * core (both Jh Jh) (lets t.N FT) (zip x d) * Bᵀ) * v) i) -/ exact (Fintype.sum_prod_type _).le
  --> ⊢ ∑ u, ‖(pile fun d => B * core (both Jh Jh) (lets t.N FT) (zip u d) * Bᵀ) * v‖ ^ 2 ≤ …
  grw [sum_le_sum fun _ _ => pow_le_pow_left₀ (norm_nonneg _) (sandwich o _ v) 2]; simp only [mul_pow, norm2, Wh, amp, transpose_one, one_mul, mul_one]
  --> ⊢ ∑ x, (n_beta c ^ 2) ^ 2 * ∑ i, ∑ j, ((pile fun d => core (both Jh Jh) (lets t.N FT) (zip x d)) * v) i j ^ 2 ≤ (n_beta c ^ 2) ^ 2 * ((∑ i, ∑ j, pile (fun u => core Jh (fun x => Eh ↑x) (ofFn u)) i j ^ 2) * ∑ i, ∑ j, ((pile fun u => core Jh (fun x => Eh ↑x) (ofFn u)) * v) i j ^ 2)
  apply le_of_eq; /-> ⊢ ∑ x, (n_beta c ^ 2) ^ 2 * ∑ i, ∑ j, ((pile fun d => core (both Jh Jh) (lets t.N FT) (zip x d)) * v) i j ^ 2 = (n_beta c ^ 2) ^ 2 * ((∑ i, ∑ j, pile (fun u => core Jh (fun x => Eh ↑x) (ofFn u)) i j ^ 2) * ∑ i, ∑ j, ((pile fun u => core Jh (fun x => Eh ↑x) (ofFn u)) * v) i j ^ 2) -/ sum_ac [pile, core_FT, sq]
lemma Column.closed (h : Column t V c J S e) (l : 0 < c ∧ L < n_Lc ∧ c < 4) {v : Matrix ((Fin d_chi × Fin d_chi) × (Fin L → Fin t.N)) ξ ℝ} (ev : Even' v) (x : ℝ) :
    ‖(cls L (amp J (lets t.N S) (spread e (Ed t (lv c)))) - x • ((bra (Wh t.N L (ZC V)))ᵀ * bra (Wh t.N L (ZC V)))) * v‖ ≤ n_out c 1 L 1 (-x) * ‖v‖ := by
  obtain ⟨_, -, -, -, a⟩ := h; replace a := (a l.2.2).all (L := L) ⟨bot_le, by simpa [n_steps, l.1.ne', n_Lc] using l.2.1⟩ 1 (-x)
  --> w✝ : Matrix α (Fin (n_k c)) ℝ
  --> a : (wn L fun w => ‖part (n_ns c 1) (fun x => ↑x.2) (fun x => ↑x.2) (grade w) (1 • amp J (lets t.N S) (spread e (Ed t (lv c))) w + -x • amp (both Jh Jh) (lets t.N FT) (kroneckerMap (fun x1 x2 => x1 * x2) (ZC V) (ZC V)) w)‖) ≤ n_out c 1 L 1 (-x)
  refine le_of_eq_of_le (congrArg _ ?_) (mul_le (le_of_eq_of_le ((fun F => norm_zip (A := cls L F) (F := F) (by sum_ac [cls])) _) a) le_rfl)
  --> ⊢ … = (cls L fun x_1 => part (n_ns c 1) (fun x => ↑x.2) (fun x => ↑x.2) (grade x_1) (1 • amp J (lets t.N S) (spread e (Ed t (lv c))) x_1 + -x • amp (both Jh Jh) (lets t.N FT) (kroneckerMap (fun x1 x2 => x1 * x2) (ZC V) (ZC V)) x_1)) * v
  ext p j; rw [mul_apply, mul_apply]; congr! 1 with q
  --> p : (Fin d_chi × Fin d_chi) × (Fin L → Fin t.N);  j : ξ
  --> q : (Fin d_chi × Fin d_chi) × (Fin L → Fin t.N);  a✝ : q ∈ univ
  --> ⊢ … p q * v q j = cls L (fun x_1 => …) p q * v q j
  by_cases o : (q.1.1.1 + q.1.2.1 + ∑ i, (q.2 i).1) % 2 = 1; /-> o : (↑q.1.1 + ↑q.1.2 + ∑ i, ↑(q.2 i)) % 2 = 1 -/ simp [ev q j o]
  --> o : ¬(↑q.1.1 + ↑q.1.2 + ∑ i, ↑(q.2 i)) % 2 = 1
  simp only [cls, part, of_apply, Matrix.sub_apply]; rw [if_pos (by simp [n_ns, l.1.ne', grade, zip, List.sum_ofFn]; /-> ⊢ (∑ x, ↑(q.2 x) + ↑q.1.1 + ↑q.1.2) % 2 = 0 -/ omega)]
  --> ⊢ (amp J (lets t.N S) (spread e (Ed t (lv c))) (zip p.2 q.2) (p.1.1, q.1.1) (p.1.2, q.1.2) - (x • …) p q) * v q j = (1 • amp J (lets t.N S) (spread e (Ed t (lv c))) (zip p.2 q.2) + -x • amp (both Jh Jh) (lets t.N FT) … (zip p.2 q.2)) (p.1.1, q.1.1) (p.1.2, q.1.2) * v q j
  simp [amp.eq_1 (both _ _), core_FT, ← kroneckerMap_transpose, ← mul_kronecker_mul, mul_apply (N := bra _)]; /-> ⊢ … - x * (bra (Wh t.N L (ZC V)) PUnit.unit p * bra (Wh t.N L (ZC V)) PUnit.unit q) = amp J (lets t.N S) (spread e (Ed t (lv c))) (zip p.2 q.2) (p.1.1, q.1.1) (p.1.2, q.1.2) + -(x * ((ZC V * core Jh (fun x => Eh ↑x) (ofFn p.2) * (ZC V)ᵀ) p.1.1 p.1.2 * (ZC V * core Jh (fun x => Eh ↑x) (ofFn q.2) * (ZC V)ᵀ) q.1.1 q.1.2)) ∨ v q j = 0 -/ simp [bra, Wh, pile, amp, sub_eq_add_neg]
lemma square {Z : Matrix (ι × ι) α ℝ} {Z' : Matrix (ι × ι) _ ℝ} (h : ∀ p l, Z' p l = ∑ a, Z (p.1, a) l.1 * Z (p.2, a) l.2) :
    cls L (amp J (lets N S) Z) * (cls L (amp J (lets N S) Z))ᵀ = cls L (amp (both J J) (lets N (mg N (Jm 1) S S)) Z') := by
  ext; simp only [cls, amp, core_mg]; /-> i✝ j✝ : (ι × ι) × (Fin L → Fin N)  ⊢ ((of fun p q => (Z * core J (lets N S) (zip p.2 q.2) * Zᵀ) (p.1.1, q.1.1) (p.1.2, q.1.2)) * (of fun p q => (Z * core J (lets N S) (zip p.2 q.2) * Zᵀ) (p.1.1, q.1.1) (p.1.2, q.1.2))ᵀ) i✝ j✝ = of (fun p q => ((Z' * ∑ m, kroneckerMap (fun x1 x2 => x1 * x2) (core J (lets N S) (zip p.2 m)) (core J (lets N S) (zip q.2 m))) * Z'ᵀ) (p.1.1, q.1.1) (p.1.2, q.1.2)) i✝ j✝ -/ sum_ac [h]
lemma opn_sq (v : Matrix (Fin L → Fin N) ξ ℝ) : ‖opn L (amp (ι := α) J (lets N S) 1) * v‖ ≤ √‖opn L (amp (ι := α × α) (both J J) (lets N (mg N (Jm 1) S S)) 1)‖ * ‖v‖ := by
  generalize e : opn L (amp (ι := α) J (lets N S) 1) = T
  --> T : Matrix ((Fin L → Fin N) × α × α) (Fin L → Fin N) ℝ;  e : opn L (amp J (lets N S) 1) = T
  --> ⊢ ‖T * v‖ ≤ √‖opn L (amp (both J J) (lets N (mg N (Jm 1) S S)) 1)‖ * ‖v‖
  refine (schatten (σ := Unit) Tᵀ 0 v (mul_le (le_of_eq ?_) le_rfl)).trans_eq (add_eq_left.2 (by simp)); trans ‖T * Tᵀ‖
  --> ⊢ ‖Tᵀ * Tᵀᵀ - 0ᵀ * 0‖ = ‖T * Tᵀ‖
  · rw [← sq_eq_sq₀ (norm_nonneg _) (norm_nonneg _)]; /-> ⊢ ‖Tᵀ * Tᵀᵀ - 0ᵀ * 0‖ ^ 2 = ‖T * Tᵀ‖ ^ 2 -/ simp [norm_trace, Matrix.mul_assoc, trace_mul_comm T]
  --> ⊢ ‖T * Tᵀ‖ = ‖opn L (amp (both J J) (lets N (mg N (Jm 1) S S)) 1)‖
  · apply norm_congr; simp only [← e, opn, amp, transpose_one, one_mul, mul_one, core_mg]; /-> ⊢ ∑ x, ∑ x_1, ((of fun p d => core J (lets N S) (zip p.1 d) p.2.1 p.2.2) * (of fun p d => core J (lets N S) (zip p.1 d) p.2.1 p.2.2)ᵀ) x x_1 ^ 2 = ∑ x, ∑ x_1, of (fun p d => (∑ m, kroneckerMap (fun x1 x2 => x1 * x2) (core J (lets N S) (zip p.1 m)) (core J (lets N S) (zip d m))) p.2.1 p.2.2) x x_1 ^ 2 -/ sum_ac []

namespace Ctx
variable (h : Ctx t V) (k : t.χ = d_chi) (w : (cc t).Wf)
include h
lemma walls {r} [DecidableEq ι] {Z : Matrix ι _ ℝ} {U : Matrix ι (Fin n) ℝ} (s : (r = 4 ∨ r = 5) ∧ n_cols 0 r = n ∧ L < 2 * n_steps 0 r + 1) (i : Iso U)
    (a : ‖Z - U * (tab n_kE n (n_ZS r))ᵀ * Vᵀ‖ ≤ if r = 4 then g_eC else 0) (b : r = 4 → ‖Uᵀ * Z * V - (tab n_kE n (n_ZS r))ᵀ‖ ≤ g_eC0) : let W := Wh t.N L (U * (tab (n_k 7) n (n_ZF 0 r))ᵀ);
    ‖W‖ ≤ n_out 0 r L 0 1 ∧ ‖W - WE t L Z‖ ≤ n_out 0 r L (-1) 1 := by
  have f : n_first r = 0 ∧ n_live r = 1 := ⟨if_neg (by omega), if_neg (by omega)⟩
  have := ((h.case0.simple (show r < 6 by omega) ⟨f.1, rfl, s.2.1⟩ i a b).flat (L := L) h.pos (by omega)).1
  --> this : ∀ (X Y : ℝ), (wn L fun w => ‖X • amp (sgs d_chi d_neg ^ n_live r) (fun x => ET t ↑x) Z w + Y • amp (Jh ^ n_live r) (fun x => Eh ↑x) (U * ((tab (n_k 7) n (n_ZF 0 r))ᵀ * 1ᵀ)) w‖) ≤ n_out 0 r L X Y
  simp only [← spread_norm (.refl _)] at this; have a := this 0 1; have b := this (-1) 1; simp [neg_add_eq_sub, f] at a b; exact ⟨a, b⟩
include w
theorem nucleus (l : 2 ≤ L ∧ L < n_Ln) : (cc t).Nucleus L (n_n0 L) (n_a L) (n_K0 L) := by
  have c1 := isCol h.w; have c2 := c1.mg h.w c1
  --> c1 : IsCol t (JO t) (OT t t.N) e1
  --> c2 : IsCol t (both (JO t) (JO t)) (mg t.N (Jm 5) (OT t t.N) (OT t t.N)) (join e1 e1)
  refine ⟨fun m _ _ ξ _ v => ?_, ((c2.mg h.w c2).hs w).trans_le (h.col4.hs (ξ := Unit) (by omega)).1, fun ξ _ v => ?_⟩ <;> rw [← norm_re Φ_norm v]
  --> m : ℕ;  x✝² : 1 ≤ m;  x✝¹ : m ≤ 3;  ξ : Type;  x✝ : Fintype ξ;  v : Matrix (Fin L → Fin t.N) ξ ℂ
  --> ⊢ (wn m fun w => ‖chain ((cc t).strip L) w * v‖) ≤ n_n0 L m * ‖re Φ v‖
  · interval_cases m
    --> x✝¹ : 1 ≤ 1;  x✝ : 1 ≤ 3  ⊢ (wn 1 fun w => ‖chain ((cc t).strip L) w * v‖) ≤ n_n0 L 1 * ‖re Φ v‖
    · grw [c1.op w, opn_sq, (h.col1.hs (ξ := ξ) (by omega)).1, n_n0, if_pos one_lt_two]
    --> x✝¹ : 1 ≤ 2;  x✝ : 2 ≤ 3  ⊢ (wn 2 fun w => ‖chain ((cc t).strip L) w * v‖) ≤ n_n0 L 2 * ‖re Φ v‖
    · exact (c2.op w v).trans_le (mul_le (h.col2.hs (ξ := ξ) (by omega)).1 le_rfl)
    --> x✝¹ : 1 ≤ 3;  x✝ : 3 ≤ 3  ⊢ (wn 3 fun w => ‖chain ((cc t).strip L) w * v‖) ≤ n_n0 L 3 * ‖re Φ v‖
    · exact ((c2.mg h.w c1).op w v).trans_le (mul_le (h.col3.hs (ξ := ξ) (by omega)).1 le_rfl)
  --> ξ : Type;  x✝ : Fintype ξ;  v : Matrix (Fin L → Fin t.N) ξ ℂ
  --> ⊢ (wn 4 fun w => ‖chain ((cc t).strip L) w * v‖) ≤ n_a L * ‖re Φ v‖ + n_K0 L * ‖(cc t).wall L * v‖
  refine ((c2.mg h.w c2).op w v).trans_le (((h.col4.hs (by omega)).2 _).trans ?_)
  --> ⊢ n_out 4 0 L 1 (-1) * ‖re Φ v‖ + n_beta 4 ^ 2 * (‖Wh t.N L 1‖ * ‖Wh t.N L 1 * re Φ v‖) ≤ …
  obtain ⟨a, b⟩ := h.walls (r := 5) (n := n_k 7) ⟨.inr rfl, rfl, l.2⟩ .one (Z := tab (n_k 7) n_kE (n_Z 5) * Vᵀ) (by simp [sub_eq_zero]; rfl) (by omega)
  --> a : ‖Wh t.N L (1 * (tab (n_k 7) (n_k 7) (n_ZF 0 5))ᵀ)‖ ≤ n_out 0 5 L 0 1
  --> b : ‖Wh t.N L (1 * (tab (n_k 7) (n_k 7) (n_ZF 0 5))ᵀ) - WE t L (tab (n_k 7) n_kE (n_Z 5) * Vᵀ)‖ ≤ n_out 0 5 L (-1) 1
  simp only [show tab (n_k 7) (n_k 7) (n_ZF 0 5) = 1 by ext; simp [tab, n_ZF, n_ZS, n_ns, n_first]; vals [one_apply, eq_comm], transpose_one, one_mul] at a b
  --> a : ‖Wh t.N L 1‖ ≤ n_out 0 5 L 0 1
  --> b : ‖Wh t.N L 1 - WE t L (tab (n_k 7) n_kE (n_Z 5) * Vᵀ)‖ ≤ n_out 0 5 L (-1) 1
  have c := sandwich ((show Op (tab _ n_kE _)ᵀ _ from beta_op (c := 5) (k := n_k 7) (more_ok h.case0.ok 4 (by simp)) (h.f.letters 0 (by simp)).1).T.mul (h.iso.op.T.mul (Sign.sgs (neg := d_neg)).iso.op)) (Ed t 1 <| ofFn ·) (re Φ v)
  --> c : ‖(pile fun x => (tab (n_k 7) n_kE (n_Z 5))ᵀᵀ * (Vᵀ * diagonal (sgs d_chi d_neg)) * Ed t 1 (ofFn x) * ((tab (n_k 7) n_kE (n_Z 5))ᵀᵀ * (Vᵀ * diagonal (sgs d_chi d_neg)))ᵀ) * re Φ v‖ ≤ (n_beta 5 * (1 * 1)) ^ 2 * ‖(pile fun x => Ed t 1 (ofFn x)) * re Φ v‖
  rw [← Ph.mul (A' := (cc t).wall L) fun p => ⟨ζ d_neg p.1 * ζ d_neg p.2, by simp [ζ], fun _ => by simp [Ctm.wall, chain_E, pile]; ring⟩] at c
  --> c : … ≤ (n_beta 5 * (1 * 1)) ^ 2 * ‖(cc t).wall L * v‖
  have := (norm_nonneg _).trans a
  --> this : 0 ≤ n_out 0 5 L 0 1
  grw [a, norm_le_norm_sub_add (_ * re Φ v) (WE t L (tab (n_k 7) n_kE (n_Z 5) * Vᵀ) * re Φ v), ← Matrix.sub_mul, mul_le b le_rfl]
  --> ⊢ n_out 4 0 L 1 (-1) * ‖re Φ v‖ + n_beta 4 ^ 2 * (n_out 0 5 L 0 1 * (n_out 0 5 L (-1) 1 * ‖re Φ v‖ + ‖WE t L (tab (n_k 7) n_kE (n_Z 5) * Vᵀ) * re Φ v‖)) ≤ …
  simp [WE, amp, core, Ed, edge, Matrix.mul_assoc, Sign.sgs.cancel, n_a, n_K0] at c ⊢; grw [c]; linarith only
include k
theorem closed (l : L < n_Lc) (m0 : 0 < m) (m4 : m ≤ 3) (v : Matrix ((Fin d_chi × Fin d_chi) × (Fin L → Fin t.N)) Unit ℂ) (ev : IsEven v) : ‖(cc t).closed L ^ m * v‖ ≤ n_Hca L m * ‖v‖ + 3 * ‖(cc t).psi L * v‖ := by
  have c1 := isCol h.w; have c2 := c1.mg h.w c1
  --> c1 : IsCol t (JO t) (OT t t.N) e1
  --> c2 : IsCol t (both (JO t) (JO t)) (mg t.N (Jm 5) (OT t t.N) (OT t t.N)) (join e1 e1)
  replace ev : Even' (re Ψ v) := fun p j o => by cases j <;> simp [re, ev _ _ _ o]
  obtain ⟨a, b⟩ : ‖Wh t.N L (ZC V)‖ ≤ n_psi L ∧ ‖Wh t.N L (ZC V) - _‖ ≤ _ := h.walls (r := 4) ⟨.inl rfl, rfl, l⟩ h.iso h.low.C fun _ => h.low.C0
  --> a : ‖Wh t.N L (ZC V)‖ ≤ n_psi L;  b : ‖Wh t.N L (ZC V) - WE t L (Dt.mat t.C)‖ ≤ n_out 0 4 L (-1) 1
  have n (A : Matrix (Fin d_chi × Fin d_chi) (Fin L → Fin t.N) ℝ) : ‖A‖ = ‖bra A‖ := norm_congr (by simp [bra, Fintype.sum_prod_type])
  have p := (norm_nonneg _).trans a; rw [n] at a b
  --> a : ‖bra (Wh t.N L (ZC V))‖ ≤ n_psi L
  --> b : ‖bra (Wh t.N L (ZC V) - WE t L (Dt.mat t.C))‖ ≤ n_out 0 4 L (-1) 1;  p : 0 ≤ n_psi L
  rw [← norm_re Ψ_norm v, (psi_ph h.w k).mul]
  --> ⊢ ‖(cc t).closed L ^ m * v‖ ≤ n_Hca L m * ‖re Ψ v‖ + 3 * ‖bra (WE t L (Dt.mat t.C)) * re Ψ v‖
  grw [← (h.f.signs L (l.trans_le h.f.size.2.2.2.2)).2.2.2.resolve_left l.not_ge, n_Hca, add_mul, add_assoc, mul_assoc, ← mul_add, ← mul_le b le_rfl, ← norm_add_le, ← Matrix.add_mul, bra_sub, sub_add_cancel]
  --> ⊢ ‖(cc t).closed L ^ m * v‖ ≤ (if m < 2 then √(n_out 1 1 L 1 (-n_psi L ^ 2)) else n_out m 1 L 1 (-1)) * ‖re Ψ v‖ + n_psi L * ‖bra (Wh t.N L (ZC V)) * re Ψ v‖
  have key {α m} [Fintype α] [DecidableEq α] {J S} {e : α ≃ (Fin m → _)} (i : IsCol t J S e) (c : Column t V m J S e) (m2 : ¬m < 2 ∧ m < 4) :
      ‖(cc t).closed L ^ m * v‖ ≤ n_out m 1 L 1 (-1) * ‖re Ψ v‖ + n_psi L * ‖bra (Wh t.N L (ZC V)) * re Ψ v‖ := by
    grw [Ph.mul fun p => ⟨_, Ψ_norm p, i.closed w p⟩, ← c.closed (by omega) ev, ← mul_le ((norm_T _).trans_le a) le_rfl, ← norm_add_le]
    --> ⊢ ‖cls L (amp J (lets t.N S) (spread e (Ed t 1))) * re Ψ v‖ ≤ ‖(cls L (amp J (lets t.N S) (spread e (Ed t (lv m)))) - 1 • ((bra (Wh t.N L (ZC V)))ᵀ * bra (Wh t.N L (ZC V)))) * re Ψ v + (bra (Wh t.N L (ZC V)))ᵀ * (bra (Wh t.N L (ZC V)) * re Ψ v)‖
    simp only [lv, m2, if_false]; /-> ⊢ … ≤ ‖(cls L (amp J (lets t.N S) (spread e (Ed t 1))) - …) * re Ψ v + …‖ -/ simp [Matrix.sub_mul, Matrix.mul_assoc]
  interval_cases m; rotate_left
  --> m0 : 0 < 2;  m4 : 2 ≤ 3
  --> ⊢ ‖(cc t).closed L ^ 2 * v‖ ≤ (if 2 < 2 then √(n_out 1 1 L 1 (-n_psi L ^ 2)) else n_out 2 1 L 1 (-1)) * ‖re Ψ v‖ + …
  exacts [key c2 h.col2 (by simp), key (c2.mg h.w c1) h.col3 (by simp),
    (Ph.mul (fun p => ⟨_, Ψ_norm p, fun q => by rw [← Th.closed_symm w, ← transpose_pow, transpose_apply, c1.closed w, transpose_apply]; ring⟩) v).trans_le
      ((schatten (cls L (amp (JO t) (lets t.N (OT t _)) (spread e1 (Ed t 1)))) (n_psi L • bra (Wh t.N L (ZC V))) _ ((h.col1.closed (by omega) ev (n_psi L ^ 2)).trans_eq' (by
        --> m0 : 0 < 1;  m4 : 1 ≤ 3
        --> ⊢ ‖(cls L (amp (both (JO t) (JO t)) (lets t.N (mg t.N (Jm 1) (OT t t.N) (OT t t.N))) (spread e2 (Ed t (lv 1)))) - n_psi L ^ 2 • ((bra (Wh t.N L (ZC V)))ᵀ * bra (Wh t.N L (ZC V)))) * re Ψ v‖ = ‖(cls L (amp (JO t) (lets t.N (OT t t.N)) (spread e1 (Ed t 1))) * (cls L (amp (JO t) (lets t.N (OT t t.N)) (spread e1 (Ed t 1))))ᵀ - (n_psi L • bra (Wh t.N L (ZC V)))ᵀ * n_psi L • bra (Wh t.N L (ZC V))) * re Ψ v‖
        rw [square (Z' := spread e2 (Ed t 0)) (by simp only [spread, e2, h.Ed_join, Ed_one]; simp [mul_apply])]; simp [lv, sq, mul_smul]))).trans (by simp [norm_smul, abs_of_nonneg p]))]
end Ctx

theorem main {K} (f : Facts_nucleus) (w : t.Wf) (o : t.HasO) (z : t.HasZ K) (low : ∃ V, t.Low V) (J : ∀ s, t.J s = sgn (o_neg s)) :
    (∀ L, 2 ≤ L → L < n_Ln → t.ctm.Nucleus L (n_n0 L) (n_a L) (n_K0 L)) ∧ ∀ L < n_Lc, ∀ h, 0 < h → h ≤ 3 → t.Closed L h (n_Hca L h) := by
  obtain ⟨V, low⟩ := low
  --> V : Matrix (Fin d_chi) (Fin g_k) ℝ;  low : t.Low V
  have h : Ctx t V := ⟨f, w, o, low, fun _ => Matrix.ext fun _ _ => by
    --> x✝² : ℕ;  x✝¹ x✝ : Fin d_chi  ⊢ (ET t x✝²)ᵀ x✝¹ x✝ = ET t x✝² x✝¹ x✝
    simp only [ET, Dt.mat, z.E]; (conv_lhs => rw [funext₂ (dZ_symm _)]); /-> ⊢ (of fun a b => t.η ↑a * t.η ↑b * t.sB fun c => t.sB fun e => 2 ^ d_k c * K c ↑a * (2 ^ d_k e * K e ↑b) * (fun a b => dZ x✝² b a) c e)ᵀ x✝¹ x✝ = of (fun a b => t.η ↑a * t.η ↑b * t.sB fun c => t.sB fun e => 2 ^ d_k c * K c ↑a * (2 ^ d_k e * K e ↑b) * dZ x✝² c e) x✝¹ x✝ -/ sum_ac [Net.sB]⟩
  have e : nice t = t := by cases t; simp only [nice, ← z.χ]; congr; exacts [(funext J).symm, (funext z.η).symm]
  rw [← e] at w ⊢
  --> w : (nice t).Wf
  --> ⊢ (∀ (L : ℕ), 2 ≤ L → L < n_Ln → (nice t).ctm.Nucleus L (n_n0 L) (n_a L) (n_K0 L)) ∧ ∀ L < n_Lc, ∀ (h : ℕ), 0 < h → h ≤ 3 → (nice t).Closed L h (n_Hca L h)
  exact ⟨fun _ a b => h.nucleus (Th.Br.wf w) ⟨a, b⟩, fun _ l _ => h.closed z.χ (Th.Br.wf w) l⟩

end
end Nu

end

section -- Sg.Frame


/-! Banded forms, and one step of the induction, which splits a vector by a graded frame. -/
namespace Sg
noncomputable section
open Finset Matrix Sp Numerics Nu
open Co (Op)
open scoped Matrix.Norms.Frobenius Kronecker
attribute [local irreducible] n_val n_add n_sub n_mul n_flip n_mk n_near n_one l2 n_dots.out n_sym.out n_norm.out n_sum.out n_plain.out s_X s_O s_Q s_XX s_OO s_QQ s_S s_G s_F s_M s_N
variable {α β ρ ι : Type} [Fintype α] [Fintype β] [Fintype ρ] [Fintype ι] {N n m w j c r s : ℕ} {e M : ℝ}

lemma psd_blocks {n : ℕ → ℕ} {A : ℕ → ℕ → ℕ → ℝ} {q : ι → ι → ℝ} (c x : ι → ℕ) (h : ∀ i, psd (n (c i)) (A (c i)) ∧ x i < n (c i))
    (e : ∀ i j, q i j = if c i = c j then A (c i) (x i) (x j) else 0) (z) : 0 ≤ qf q z := by
  refine (sum_nonneg (s := univ.image c) fun b m => (show psd (n b) (A b) by obtain ⟨i, -, rfl⟩ := mem_image.1 m; exact (h i).1) fun y => ∑ i, if x i = y ∧ c i = b then z i else 0).trans_eq ?_
  --> ⊢ (∑ i ∈ image c univ, ∑ i_1 ∈ range (n i), ∑ j ∈ range (n i), (∑ i_2, if x i_2 = i_1 ∧ c i_2 = i then z i_2 else 0) * A i i_1 j * ∑ i_2, if x i_2 = j ∧ c i_2 = i then z i_2 else 0) = qf q z
  trans ∑ i, ∑ j, ∑ b ∈ univ.image c, ∑ u ∈ range (n b), (if x i = u ∧ c i = b then z i else 0) * ∑ v ∈ range (n b), (if x j = v ∧ c j = b then z j else 0) * A b u v
  --> ⊢ … = ∑ i, ∑ j, ∑ b ∈ image c univ, ∑ u ∈ range (n b), (if x i = u ∧ c i = b then z i else 0) * ∑ v ∈ range (n b), (if x j = v ∧ c j = b then z j else 0) * A b u v
  · sum_ac []
  --> ⊢ ∑ i, ∑ j, ∑ b ∈ image c univ, ∑ u ∈ range (n b), (if x i = u ∧ c i = b then z i else 0) * ∑ v ∈ range (n b), (if x j = v ∧ c j = b then z j else 0) * A b u v = qf q z
  rw [qf]; congr! 2 with i _ j; by_cases k : c j = c i <;> simp only [and_comm (a := x _ = _)] <;> simp [e, ite_and, h, k, eq_comm (a := c i) (b := c j)]
  --> i : ι;  a✝¹ : i ∈ univ;  j : ι;  a✝ : j ∈ univ;  k : c j = c i
  --> ⊢ (if x j < n (c i) then z i * (z j * A (c i) (x i) (x j)) else 0) = A (c i) (x i) (x j) * (z i * z j)
  simp [← k, h]; /-> ⊢ z i * (z j * A (c j) (x i) (x j)) = A (c j) (x i) (x j) * (z i * z j) -/ ring
lemma bessel [DecidableEq ι] {A : Matrix ι α ℝ} {B : ℕ → ℕ → ℝ} {x : ι → ℕ} (h : psd n fun a b => n_id 1 a b - B a b) (hx : Enum n x) (e : ∀ i j, B (x i) (x j) = ∑ a, A i a * A j a) : Op A 1 :=
  Op.T (A := Aᵀ) <| op_nn zero_le_one fun z => by
    --> ⊢ nn (Aᵀ *ᵥ z) ≤ 1 ^ 2 * nn z
    have := psd_blocks (q := fun i j => (if i = j then 1 else 0) - gr Aᵀ i j) (n := fun _ => n) (A := fun _ => _) 0 x (⟨h, hx.lt ·⟩) (by simp [e, n_id, hx.iff, gr]) z
    --> this : 0 ≤ qf (fun i j => (if i = j then 1 else 0) - gr Aᵀ i j) z
    simpa [qf_sub, qf_diag, qf_gr, nn] using this

def ip (x y : Matrix α β ℝ) := ∑ i, ∑ j, x i j * y i j
def band (r s : ℕ) : ℝ := if s_lo r = s_lo s then 1 else 0
def bil (g : ℕ → ℕ → α → α → ℝ) (x y : Matrix α (Fin N) ℝ) := ∑ a, ∑ r : Fin N, ∑ b, ∑ s : Fin N, band r s * (g r s a b * (x a r * y b s))
def gm (j c r s : ℕ) (a b : Fin s_k) := n_val (s_g j c r s a b)
def fm (j c : ℕ) (x : Matrix (Fin s_k) (Fin N) ℝ) := bil (gm j c) x x
lemma lo_iff : s_lo r = s_lo s ↔ s_lo r ≤ s ∧ s < s_lo r + s_sz r := by unfold s_lo s_sz s_B; /-> ⊢ ((if r < s_size 1 + 1 then 0 else r) = if s < s_size 1 + 1 then 0 else s) ↔ (if r < s_size 1 + 1 then 0 else r) ≤ s ∧ s < (if r < s_size 1 + 1 then 0 else r) + if r < s_size 1 + 1 then s_size 1 + 1 else 1 -/ split_ifs <;> omega
section
variable {g h : ℕ → ℕ → α → α → ℝ} {x y : Matrix α (Fin N) ℝ}
lemma bil_add : bil (fun r s a b => g r s a b + h r s a b) x y = bil g x y + bil h x y := by simp only [bil, mul_add, add_mul, sum_add_distrib]
lemma bil_mul : bil (fun r s a b => e * g r s a b) x y = e * bil g x y := by sum_ac [bil]
lemma bil_neg : bil (fun r s a b => -g r s a b) x y = -bil g x y := by simp [bil]
lemma bil_one [DecidableEq α] {d : α → ℝ} : bil (fun r s a b => if r = s ∧ a = b then d a else 0) x y = ∑ a, d a * ∑ r, x a r * y a r := by
  simp [bil, ite_and, Fin.val_inj, show ∀ r, band r r = 1 from fun _ => if_pos rfl, Finset.mul_sum]
end
variable (f : Facts_spect) (hj : j < s_last + 2)
include f hj in
lemma psds (c r) (h : autoParam ( c < 11 ∧ r ≤ g_D ) _root_.Nat.dfold._auto_1) : psd (s_dim j c r) fun x y => s_entry j c r x y := by
  simpa only [show 10 - (10 - c) = c by omega] using f.psd (10 - c) (by omega) j hj r (by omega)
include f hj in
lemma pair (l : c < 5) (x : Fin 2 → Matrix (Fin s_k) (Fin N) ℝ) : 0 ≤ ∑ t, ∑ u, bil (fun r s (a b : Fin s_k) => s_pair j c (t.1 + u.1) r s a b) (x t) (x u) := by
  have B : 0 < s_B := Nat.succ_pos _; have D := f.size.1
  --> D : s_B ≤ g_D
  have k (r) : min (s_lo r) g_D + (r - s_lo r) = min r g_D ∧ s_lo (min (s_lo r) g_D) = min (s_lo r) g_D ∧ r - s_lo r < s_sz (min (s_lo r) g_D) ∧ min r g_D - s_lo (min r g_D) = r - s_lo r := by
    by_cases h : r < s_B <;> simp [s_lo, s_sz, h, B, D.not_gt]; /-> h : r < s_B  ⊢ r ≤ g_D -/ omega
  refine (psd_blocks (ι := Fin 2 × Fin s_k × Fin N) (q := fun p q => band p.2.2 q.2.2 * s_pair j c (p.1.1 + q.1.1) p.2.2 q.2.2 p.2.1 q.2.1) (s_lo ·.2.2)
    (fun p => ((p.2.2 - s_lo p.2.2) * s_k + p.2.1) * 2 + p.1) (n := fun r => s_dim j c (min r g_D)) (A := fun r => s_entry j c (min r g_D))
    (fun _ => ⟨psds f hj _ _, by simp only [s_dim, l, k, if_true, pos_lt, Fin.is_lt]⟩) (fun (t, a, r) (u, b, s) => ?_) fun p => x p.1 p.2.1 p.2.2).trans_eq (by sum_ac [qf, bil])
  --> x✝¹ x✝ : Fin 2 × Fin s_k × Fin N;  t : Fin 2;  a : Fin s_k;  r : Fin N;  u : Fin 2;  b : Fin s_k
  --> s : Fin N
  --> ⊢ band ↑(t, a, r).2.2 ↑(u, b, s).2.2 * s_pair j c (↑(t, a, r).1 + ↑(u, b, s).1) ↑(t, a, r).2.2 ↑(u, b, s).2.2 ↑(t, a, r).2.1 ↑(u, b, s).2.1 = if s_lo ↑(t, a, r).2.2 = s_lo ↑(u, b, s).2.2 then s_entry j c (min (s_lo ↑(t, a, r).2.2) g_D) (((↑(t, a, r).2.2 - s_lo ↑(t, a, r).2.2) * s_k + ↑(t, a, r).2.1) * 2 + ↑(t, a, r).1) (((↑(u, b, s).2.2 - s_lo ↑(u, b, s).2.2) * s_k + ↑(u, b, s).2.1) * 2 + ↑(u, b, s).1) else 0
  rw [band, boole_mul]; refine ite_congr rfl (fun e => ?_) fun _ => rfl
  --> e : s_lo ↑(t, a, r).2.2 = s_lo ↑(u, b, s).2.2
  --> ⊢ s_pair j c (↑(t, a, r).1 + ↑(u, b, s).1) ↑(t, a, r).2.2 ↑(u, b, s).2.2 ↑(t, a, r).2.1 ↑(u, b, s).2.1 = s_entry j c (min (s_lo ↑(t, a, r).2.2) g_D) (((↑(t, a, r).2.2 - s_lo ↑(t, a, r).2.2) * s_k + ↑(t, a, r).2.1) * 2 + ↑(t, a, r).1) (((↑(u, b, s).2.2 - s_lo ↑(u, b, s).2.2) * s_k + ↑(u, b, s).2.1) * 2 + ↑(u, b, s).1)
  simp only [s_entry, l, if_true, pos_eq, Fin.is_lt, k]; rw [e, (k _).1]; by_cases h : r.1 = s
  --> h : ↑r = ↑s
  --> ⊢ s_pair j c (↑t + ↑u) ↑r ↑s ↑a ↑b = s_pair j c (↑t + ↑u) (min (↑r) g_D) (min (↑(u, b, s).2.2) g_D) ↑a ↑b
  · simp [h, s_pair, s_g, s_g0, k, sg_eq, ← sq, sg_sq, ← two_mul, add_assoc]
  --> h : ¬↑r = ↑s
  --> ⊢ s_pair j c (↑t + ↑u) ↑r ↑s ↑a ↑b = s_pair j c (↑t + ↑u) (min (↑r) g_D) (min (↑(u, b, s).2.2) g_D) ↑a ↑b
  · rw [min_eq_left, min_eq_left] <;> dsimp only [s_lo] at e ⊢ <;> split_ifs at e <;> omega
include f hj in
lemma dual (l : c < 4) (x y : Matrix (Fin s_k) (Fin N) ℝ) (z : ∀ a r, (c / 2 * a.1 : ℕ) * y a r = 0) :
    2 * ip x y + s_eps j * ip y y ≤ 1024 * fm j c x + s_x 2 j * s_lam ^ min c (4 - c) * fm (s_link 1 j) 5 y := by
  have := pair f hj (l.trans (by simp)) ![x, y]
  --> this : 0 ≤ ∑ t, ∑ u, bil (fun r s a b => s_pair j c (↑t + ↑u) r s ↑a ↑b) (![x, y] t) (![x, y] u)
  simp [s_pair, l.ne, Nat.div_eq_of_lt l, sub_eq_add_neg, bil_add, Fin.val_inj, bil_neg, bil_mul, bil_one, -Nat.cast_mul] at this
  --> this : 0 ≤ 1024 * bil (fun r s a b => n_val (s_g j c r s ↑a ↑b)) x x + -∑ x_1, ∑ r, x x_1 r * y x_1 r + (-∑ x_1, ∑ r, y x_1 r * x x_1 r + (s_x 2 j * s_lam ^ min c (4 - c) * bil (fun r s a b => n_val (s_g (s_link 1 j) 5 r s ↑a ↑b)) y y + -∑ a, s_eps j * ∑ r, y a r * y a r + ∑ a, 1000000 * ↑(c / 2 * ↑a) * ∑ r, y a r * y a r))
  rw [sum_eq_zero (f := fun _ => 1000000 * _ * _) fun a _ => by rw [mul_assoc, Finset.mul_sum]; simp only [← mul_assoc, z]; simp] at this
  --> this : 0 ≤ … + (-∑ x_1, ∑ r, y x_1 r * x x_1 r + (… + 0))
  simp only [mul_comm (y _ _) (x _ _), ← Finset.mul_sum] at this; unfold ip fm gm; /-> this : 0 ≤ … + (-∑ x_1, ∑ x_2, x x_1 x_2 * y x_1 x_2 + (… + -(s_eps j * ∑ i, ∑ r, y i r * y i r) + 0))  ⊢ 2 * ∑ i, ∑ j, x i j * y i j + s_eps j * ∑ i, ∑ j, y i j * y i j ≤ 1024 * bil (fun r s a b => n_val (s_g j c r s ↑a ↑b)) x x + s_x 2 j * s_lam ^ min c (4 - c) * bil (fun r s a b => n_val (s_g (s_link 1 j) 5 r s ↑a ↑b)) y y -/ linarith
include f hj in
lemma twist (x y : Matrix (Fin s_k) (Fin N) ℝ) : fm (s_link 0 j) 5 (of fun a (l : Fin N) => sg (o_neg l) * y a l) ≤ fm j 4 x + s_kap j * ∑ a, ∑ l, (y a l - x a l) ^ 2 := by
  have := pair f hj (c := 4) (by simp) ![x, y]
  --> this : 0 ≤ ∑ t, ∑ u, bil (fun r s a b => s_pair j 4 (↑t + ↑u) r s ↑a ↑b) (![x, y] t) (![x, y] u)
  simp [s_pair, sub_eq_add_neg, bil_add, Fin.val_inj, bil_neg, bil_one, ← Finset.mul_sum, mul_comm (x _ _) (y _ _), ← sq] at this
  --> this : 0 ≤ bil (fun r s a b => n_val (s_g j 4 r s ↑a ↑b)) x x + s_kap j * ∑ i, ∑ x_1, x i x_1 ^ 2 + -(s_kap j * ∑ i, ∑ x_1, y i x_1 * x i x_1) + (-(s_kap j * ∑ i, ∑ r, y i r * x i r) + (s_kap j * ∑ i, ∑ x, y i x ^ 2 + -bil (fun r s a b => n_sg (o_neg r) * n_sg (o_neg s) * n_val (s_g (s_link 0 j) 5 r s ↑a ↑b)) y y))
  rw [show fm _ 5 _ = bil (fun r s (a b : Fin _) => n_sg (o_neg r) * n_sg (o_neg s) * n_val (s_g (s_link 0 j) 5 r s a b)) y y by sum_ac [fm, bil, gm, sg_eq]]
  --> ⊢ bil (fun r s a b => n_sg (o_neg r) * n_sg (o_neg s) * n_val (s_g (s_link 0 j) 5 r s ↑a ↑b)) y y ≤ …
  simp only [sub_sq, sum_add_distrib, sum_sub_distrib, mul_assoc (2 : ℝ), ← Finset.mul_sum]; unfold fm gm; /-> ⊢ … ≤ bil (fun r s a b => n_val (s_g j 4 r s ↑a ↑b)) x x + s_kap j * (∑ x, ∑ x_1, y x x_1 ^ 2 - 2 * ∑ i, ∑ i_1, y i i_1 * x i i_1 + ∑ x_1, ∑ x_2, x x_1 x_2 ^ 2) -/ linarith

def Gr (c : ℕ) (g : α → ℕ) (h : β → ℕ) (W : Matrix α β ℝ) : Prop := ∀ a b, (c + g a + h b) % 2 = 1 → W a b = 0
def ev (g : α → ℕ) (h : ρ → ℕ) (p : ℕ) (y : Matrix α ρ ℝ) := ‖part 2 g h p y‖ ^ 2
def cost (g : α → ℕ) (h : ρ → ℕ) (y : Matrix α ρ ℝ) := s_w * s_lam ^ 2 * ev g h 0 y + s_w * s_lam * ev g h 1 y
variable {g : β → ℕ} {h : ρ → ℕ}
lemma Gr.ev {k} {W : Matrix α β ℝ} (w : Gr c k g W) (p y) : ev k h p (W * y) = ‖W * part 2 g h ((p + c) % 2) y‖ ^ 2 := by
  rw [Sg.ev]; congr 2; ext a x; simp only [part, of_apply, mul_apply, ← boole_mul _ (∑ _, _), Finset.mul_sum]; congr! 1 with b
  --> a : α;  x : ρ;  b : β;  a✝ : b ∈ univ
  --> ⊢ (if (p + k a + h x) % 2 = 0 then 1 else 0) * (W a b * y b x) = W a b * if ((p + c) % 2 + g b + h x) % 2 = 0 then y b x else 0
  split_ifs <;> simp <;> exact .inl (w a b (by omega))
lemma x_pos (i j) : 0 < s_x i j := by rw [s_x, val_two]; /-> ⊢ 0 < ↑(s_rawx i j + 1) / 2 ^ 48 -/ positivity
def Inv (m : ℕ) (M : ℝ) (R : ρ → Matrix ρ (Fin N) ℝ) (h : ρ → ℕ) (Λ : Matrix (Fin s_k) ρ ℝ) : Prop := 0 ≤ M ∧ ∀ y : Matrix (Fin s_k) ρ ℝ,
  ∑ τ, fm m 5 (y * R τ) ≤ M * (cost Fin.val h y + ip Λ y ^ 2) ∧ ip Λ y ^ 2 ≤ (s_w - s_w * s_lam ^ 2) * ev Fin.val h 0 y
variable [DecidableEq β] {W : Fin s_n → Matrix (Fin s_k) β ℝ} {R : ρ → Matrix ρ (Fin N) ℝ} {Λ : Matrix (Fin s_k) ρ ℝ}
lemma n_pos : 0 < s_n := Nat.succ_pos _
def rest (j : ℕ) (g : β → ℕ) (r s : ℕ) := diagonal fun p => n_val (s_g j (2 + g p % 2) r s 0 0)
def Hk (j : ℕ) (W : Fin s_n → Matrix (Fin s_k) β ℝ) (g : β → ℕ) (r s : ℕ) := rest j g r s + ∑ n, (W n)ᵀ * tab s_k s_k (s_diff j (min n 1) r s) * W n
def Frame (g : β → ℕ) (W : Fin s_n → Matrix (Fin s_k) β ℝ) : Prop := (∀ n : Fin _, Gr (min n 1) Fin.val g (W n)) ∧ ∀ x, ∑ n, nn (W n *ᵥ x) ≤ nn x

lemma Frame.complete (w : Frame g W) : ∃ C : Fin 2 × β → Matrix (Fin s_k) β ℝ,
    (∀ n : _ × _, Gr (2 + n.1.1) Fin.val g (C n) ∧ ∀ b p, b.1 ≠ 0 → C n b p = 0) ∧ ∑ n, (W n)ᵀ * W n + ∑ n, (C n)ᵀ * C n = 1 := by
  obtain ⟨C, e⟩ := factor (q := fun p q => (if p = q then 1 else 0) - ∑ n, gr (W n) p q) (by simpa [qf_sub, qf_diag, qf_sum, qf_gr, nn] using w.2) (by simp [gr, mul_comm, eq_comm])
  --> C : Matrix β β ℝ;  e : (fun p q => (if p = q then 1 else 0) - ∑ n, gr (W n) p q) = gr C
  refine ⟨fun n => of fun b p => if b = ⟨0, by simp [s_k, s_kh]⟩ ∧ n.1.1 = g p % 2 then C n.2 p else 0, fun n => ⟨fun _ _ _ => if_neg ?_, fun _ _ _ => if_neg ?_⟩, Matrix.ext fun p q => ?_⟩
  --> n : Fin 2 × β;  x✝² : Fin s_k;  x✝¹ : β;  x✝ : (2 + ↑n.1 + ↑x✝² + g x✝¹) % 2 = 1
  --> ⊢ ¬(x✝² = ⟨0, ⋯⟩ ∧ ↑n.1 = g x✝¹ % 2)
  iterate 2 simp only [Fin.ext_iff]; omega
  --> p q : β
  --> ⊢ (∑ n, (W n)ᵀ * W n + ∑ n, ((fun n => of fun b p => if b = ⟨0, ⋯⟩ ∧ ↑n.1 = g p % 2 then C n.2 p else 0) n)ᵀ * (fun n => of fun b p => if b = ⟨0, ⋯⟩ ∧ ↑n.1 = g p % 2 then C n.2 p else 0) n) p q = 1 p q
  replace e := congr($e p q); simp [Matrix.sum_apply, mul_apply, ite_and, Fintype.sum_prod_type, one_apply, gr] at e ⊢
  --> e : (if p = q then 1 else 0) - ∑ n, ∑ r, W n r p * W n r q = ∑ r, C r p * C r q
  --> ⊢ ∑ c, ∑ j, W c j p * W c j q + ((if 0 = g q % 2 then if 0 = g p % 2 then ∑ x, C x p * C x q else 0 else 0) + if 1 = g q % 2 then if 1 = g p % 2 then ∑ x, C x p * C x q else 0 else 0) = if p = q then 1 else 0
  by_cases k : g p % 2 = g q % 2
  --> k : g p % 2 = g q % 2
  · rcases Nat.mod_two_eq_zero_or_one (g q) with l | l <;> simp [k, l, ← e]
  --> k : ¬g p % 2 = g q % 2
  rw [sum_eq_zero fun n _ => sum_eq_zero fun b _ => mul_eq_zero.2 (.imp (w.1 n b p) (w.1 n b q) (by omega)), if_neg (c := p = q) (k <| · ▸ rfl)]
  --> ⊢ 0 + ((if 0 = g q % 2 then if 0 = g p % 2 then ∑ x, C x p * C x q else 0 else 0) + if 1 = g q % 2 then if 1 = g p % 2 then ∑ x, C x p * C x q else 0 else 0) = 0
  split_ifs <;> first | omega | simp

theorem Frame.step (f : Facts_spect) (hj : j < s_last + 2) (w : Frame g W) (i : Inv (s_link 1 j) M R h Λ) {F : Matrix β (Fin N) ℝ → ℝ}
    (hF : ∀ Y, ∃ x, F Y + 1024 * bil (Hk j W g · · · ·) x x ≤ 2 * ip x Y + s_eps j * ip Y Y) (y : Matrix β ρ ℝ) : let z := ip Λ (W ⟨0, n_pos⟩ * y) ^ 2;
    ∑ τ, F (y * R τ) ≤ s_x 2 j * M * (cost g h y + z) ∧ z ≤ (s_w - s_w * s_lam ^ 2) * ev g h 0 y := by
  have w0 : 0 < s_w := x_pos ..; have l0 : 0 < s_lam := x_pos ..; have l1 := sub_nonneg.2 f.ends.2.1; have := x_pos 2 j; have := i.1
  --> l1 : 0 ≤ 1 - s_lam;  this✝ : 0 < s_x 2 j;  this : 0 ≤ M
  refine ⟨?_, (i.2 _).2.trans (mul_le_mul_of_nonneg_left ?_ (f.ends.2.2.2.2.trans' (by positivity)))⟩; swap
  --> ⊢ ev Fin.val h 0 (W ⟨0, n_pos⟩ * y) ≤ ev g h 0 y
  · grw [(w.1 _).ev, op_mul (op_nn zero_le_one fun x => by grw [← w.2 x, ← single_le_sum (fun _ _ => nn_nonneg _) (mem_univ ⟨0, n_pos⟩)]; simp)]; /-> ⊢ (1 * ‖part 2 g h ((0 + min (↑⟨0, n_pos⟩) 1) % 2) y‖) ^ 2 ≤ ev g h 0 y -/ simp [ev]
  --> ⊢ ∑ τ, F (y * R τ) ≤ s_x 2 j * M * (cost g h y + ip Λ (W ⟨0, n_pos⟩ * y) ^ 2)
  obtain ⟨C, a, b⟩ := w.complete; let U := Sum.elim W C; let c : Fin s_n ⊕ Fin 2 × β → ℕ := Sum.elim (min ·.1 1) (2 + ·.1.1)
  --> C : Fin 2 × β → Matrix (Fin s_k) β ℝ
  --> a : ∀ (n : Fin 2 × β), Gr (2 + ↑n.1) Fin.val g (C n) ∧ ∀ (b : Fin s_k) (p : β), ↑b ≠ 0 → C n b p = 0
  --> b : ∑ n, (W n)ᵀ * W n + ∑ n, (C n)ᵀ * C n = 1
  replace b : ∑ n, (U n)ᵀ * U n = 1 := (Fintype.sum_sum_type _).trans b
  have u : ∀ n, Gr (c n) Fin.val g (U n) := Sum.rec w.1 (a · |>.1)
  have par {ρ} [Fintype ρ] (x y : Matrix β ρ ℝ) : ip x y = ∑ n, ip (U n * x) (U n * y) := by clear_value U; nth_rw 1 [← Matrix.one_mul y, ← b]; /-> ⊢ ip x ((∑ n, (U n)ᵀ * U n) * y) = ∑ n, ip (U n * x) (U n * y) -/ sum_ac [ip]
  have H (r s) : Hk j W g r s = ∑ n, (U n)ᵀ * tab s_k s_k (s_g j (c n) r s) * U n := by
    have this (n) : tab s_k s_k (s_g j (c n) r s) * U n = U n * rest j g r s + tab s_k s_k (s_diff j (c n) r s) * U n := by
      ext b p; rw [Matrix.add_apply, rest, mul_diagonal]; vals [mul_apply, tab, of_apply, s_diff, s_rest, sub_mul]
      --> b : Fin s_k;  p : β
      --> ⊢ ∑ j_1, n_val (s_g j (c n) r s ↑b ↑j_1) * U n j_1 p = U n b p * n_val (s_g j (2 + g p % 2) r s 0 0) + ∑ j_1, (n_val (s_g j (c n) r s ↑b ↑j_1) * U n j_1 p - (if b = j_1 then n_val (s_g j (2 + (c n + ↑b) % 2) r s 0 0) else 0) * U n j_1 p)
      by_cases k : g p % 2 = (c n + b) % 2; simp [k, mul_comm]; /-> k : ¬g p % 2 = (c n + ↑b) % 2 -/ simp [u n b p (by omega)]
    simp only [Hk, Matrix.mul_assoc, this, Matrix.mul_add, sum_add_distrib]; simp only [← Matrix.mul_assoc, ← Finset.sum_mul, b, one_mul]
    --> ⊢ rest j g r s + ∑ x, (W x)ᵀ * tab s_k s_k (s_diff j (min (↑x) 1) r s) * W x = rest j g r s + ∑ x, (U x)ᵀ * tab s_k s_k (s_diff j (c x) r s) * U x
    rw [Fintype.sum_sum_type, add_eq_left.2 (sum_eq_zero (ι := _ × _) fun n _ => Matrix.ext fun p q => ?_)]; /-> ⊢ … = rest j g r s + ∑ a₁, (U (Sum.inl a₁))ᵀ * tab s_k s_k (s_diff j (c (Sum.inl a₁)) r s) * U (Sum.inl a₁) -/ rfl
    --> n : Fin 2 × β;  x✝ : n ∈ univ;  p q : β
    --> ⊢ ((U (Sum.inr n))ᵀ * tab s_k s_k (s_diff j (c (Sum.inr n)) r s) * U (Sum.inr n)) p q = 0 p q
    simp only [mul_apply, Finset.sum_mul]; refine sum_eq_zero fun x _ => sum_eq_zero fun y _ => ?_
    --> x : Fin s_k;  x✝¹ : x ∈ univ;  y : Fin s_k;  x✝ : y ∈ univ
    --> ⊢ (U (Sum.inr n))ᵀ p y * tab s_k s_k (s_diff j (c (Sum.inr n)) r s) y x * U (Sum.inr n) x q = 0
    change _ * n_val (s_diff j (2 + n.1.1) r s y x) * _ = 0
    --> ⊢ (U (Sum.inr n))ᵀ p y * n_val (s_diff j (2 + ↑n.1) r s ↑y ↑x) * U (Sum.inr n) x q = 0
    by_cases k : x.1 = 0; by_cases l : y.1 = 0; simp [tab, s_diff, s_rest, val_sub, k, l, c, Nat.mod_eq_of_lt n.1.2]; simp [U, (a n).2 y _ l]; /-> k : ¬↑x = 0 -/ simp [U, (a n).2 x _ k]
  have k (Y) : F Y ≤ ∑ n, s_x 2 j * s_lam ^ min (c n) (4 - c n) * fm (s_link 1 j) 5 (U n * Y) := by
    obtain ⟨x, e⟩ := hF Y
    --> x : Matrix β (Fin N) ℝ
    --> e : F Y + 1024 * bil (fun x1 x2 x3 x4 => Hk j W g x1 x2 x3 x4) x x ≤ 2 * ip x Y + s_eps j * ip Y Y
    grw [par, par Y, Finset.mul_sum, Finset.mul_sum, ← sum_add_distrib, sum_le_sum fun n _ => dual f hj (c := c n) ?_ _ (U n * Y) fun b r => ?_, sum_add_distrib] at e
    --> e : … ≤ ∑ x_1, 1024 * fm j (c x_1) (U x_1 * x) + ∑ x, s_x 2 j * s_lam ^ min (c x) (4 - c x) * fm (s_link 1 j) 5 (U x * Y)
    · linarith only [e, show 1024 * bil (Hk j W g · · · ·) x x = ∑ n, 1024 * fm j (c n) (U n * x) by clear_value U c; sum_ac [fm, bil, H, tab, gm]]
    --> e : … ≤ ∑ x_1, (2 * ip (U x_1 * x) (U x_1 * Y) + s_eps j * ip (U x_1 * Y) (U x_1 * Y))
    --> n : Fin s_n ⊕ Fin 2 × β;  x✝ : n ∈ univ  ⊢ c n < 4
    · cases n <;> simp [c]; /-> val✝ : Fin 2 × β;  x✝ : Sum.inr val✝ ∈ univ  ⊢ 2 + ↑val✝.1 < 4 -/ omega
    --> e : … ≤ ∑ x_1, (2 * ip (U x_1 * x) (U x_1 * Y) + s_eps j * ip (U x_1 * Y) (U x_1 * Y))
    --> n : Fin s_n ⊕ Fin 2 × β;  x✝ : n ∈ univ;  b : Fin s_k;  r : Fin N
    --> ⊢ ↑(c n / 2 * ↑b) * (U n * Y) b r = 0
    · by_cases k : b.1 = 0; simp [k]; cases n; simp [c]; /-> k : ¬↑b = 0;  val✝ : Fin 2 × β;  x✝ : Sum.inr val✝ ∈ univ  ⊢ ↑(c (Sum.inr val✝) / 2 * ↑b) * (U (Sum.inr val✝) * Y) b r = 0 -/ simp [U, mul_apply, (a _).2 b _ k]
  have e (x : Matrix β ρ ℝ) : ‖x‖ ^ 2 = ∑ n, ‖U n * x‖ ^ 2 := by simp only [norm2]; simp only [sq]; /-> ⊢ ∑ x_1, ∑ x_2, x x_1 x_2 * x x_1 x_2 = ∑ x_1, ∑ x_2, ∑ x_3, (U x_1 * x) x_2 x_3 * (U x_1 * x) x_2 x_3 -/ exact par x x
  grw [sum_le_sum fun _ _ => k _, sum_comm, cost, ev, ev, e, e, show ip Λ _ ^ 2 = ∑ n, if n = .inl ⟨0, n_pos⟩ then ip Λ (U n * y) ^ 2 else 0 by simp [U]]
  --> ⊢ ∑ y_1, ∑ x, s_x 2 j * s_lam ^ min (c y_1) (4 - c y_1) * fm (s_link 1 j) 5 (U y_1 * (y * R x)) ≤ s_x 2 j * M * (s_w * s_lam ^ 2 * ∑ n, ‖U n * part 2 g h 0 y‖ ^ 2 + s_w * s_lam * ∑ n, ‖U n * part 2 g h 1 y‖ ^ 2 + ∑ n, if n = Sum.inl ⟨0, n_pos⟩ then ip Λ (U n * y) ^ 2 else 0)
  simp only [Finset.mul_sum, ← sum_add_distrib]; gcongr 1 with n; obtain ⟨p, q⟩ := i.2 (U n * y)
  --> n : Fin s_n ⊕ Fin 2 × β;  a✝ : n ∈ univ
  --> p : ∑ τ, fm (s_link 1 j) 5 (U n * y * R τ) ≤ M * (cost Fin.val h (U n * y) + ip Λ (U n * y) ^ 2)
  --> q : ip Λ (U n * y) ^ 2 ≤ (s_w - s_w * s_lam ^ 2) * ev Fin.val h 0 (U n * y)
  --> ⊢ ∑ x, s_x 2 j * s_lam ^ min (c n) (4 - c n) * fm (s_link 1 j) 5 (U n * (y * R x)) ≤ s_x 2 j * M * (s_w * s_lam ^ 2 * ‖U n * part 2 g h 0 y‖ ^ 2 + s_w * s_lam * ‖U n * part 2 g h 1 y‖ ^ 2 + …)
  simp only [← Finset.mul_sum, ← Matrix.mul_assoc]; grw [p, mul_mul_mul_comm]; gcongr 1; simp only [cost, (u n).ev] at q ⊢
  --> q : ip Λ (U n * y) ^ 2 ≤ (s_w - s_w * s_lam ^ 2) * ‖U n * part 2 g h ((0 + c n) % 2) y‖ ^ 2
  --> ⊢ s_lam ^ min (c n) (4 - c n) * (s_w * s_lam ^ 2 * ‖U n * part 2 g h ((0 + c n) % 2) y‖ ^ 2 + s_w * s_lam * ‖U n * part 2 g h ((1 + c n) % 2) y‖ ^ 2 + ip Λ (U n * y) ^ 2) ≤ … + …
  rcases n with ⟨_ | n, _⟩ | ⟨n, x⟩; /-> isLt✝ : 0 < s_n;  a✝ : Sum.inl ⟨0, isLt✝⟩ ∈ univ;  p : ∑ τ, fm (s_link 1 j) 5 (U (Sum.inl ⟨0, isLt✝⟩) * y * R τ) ≤ M * (cost Fin.val h (U (Sum.inl ⟨0, isLt✝⟩) * y) + ip Λ (U (Sum.inl ⟨0, isLt✝⟩) * y) ^ 2);  q : ip Λ (U (Sum.inl ⟨0, isLt✝⟩) * y) ^ 2 ≤ (s_w - s_w * s_lam ^ 2) * ‖U (Sum.inl ⟨0, isLt✝⟩) * part 2 g h ((0 + c (Sum.inl ⟨0, isLt✝⟩)) % 2) y‖ ^ 2  ⊢ (long) -/ simp [c]
  --> n : ℕ;  isLt✝ : n + 1 < s_n;  a✝ : Sum.inl ⟨n + 1, isLt✝⟩ ∈ univ
  --> p : ∑ τ, fm (s_link 1 j) 5 (U (Sum.inl ⟨n + 1, isLt✝⟩) * y * R τ) ≤ M * (cost Fin.val h (U (Sum.inl ⟨n + 1, isLt✝⟩) * y) + ip Λ (U (Sum.inl ⟨n + 1, isLt✝⟩) * y) ^ 2)
  --> q : ip Λ (U (Sum.inl ⟨n + 1, isLt✝⟩) * y) ^ 2 ≤ (s_w - s_w * s_lam ^ 2) * ‖U (Sum.inl ⟨n + 1, isLt✝⟩) * part 2 g h ((0 + c (Sum.inl ⟨n + 1, isLt✝⟩)) % 2) y‖ ^ 2
  --> ⊢ (long)
  · grw [q]; simp [c]; /-> ⊢ s_lam * (s_w * s_lam ^ 2 * ‖U (Sum.inl ⟨n + 1, isLt✝⟩) * part 2 g h 1 y‖ ^ 2 + s_w * s_lam * ‖U (Sum.inl ⟨n + 1, isLt✝⟩) * part 2 g h 0 y‖ ^ 2 + (s_w - s_w * s_lam ^ 2) * ‖U (Sum.inl ⟨n + 1, isLt✝⟩) * part 2 g h 1 y‖ ^ 2) ≤ s_w * s_lam ^ 2 * ‖U (Sum.inl ⟨n + 1, isLt✝⟩) * part 2 g h 0 y‖ ^ 2 + s_w * s_lam * ‖U (Sum.inl ⟨n + 1, isLt✝⟩) * part 2 g h 1 y‖ ^ 2 -/ linarith only
  --> n : Fin 2;  x : β;  a✝ : Sum.inr (n, x) ∈ univ
  --> p : ∑ τ, fm (s_link 1 j) 5 (U (Sum.inr (n, x)) * y * R τ) ≤ M * (cost Fin.val h (U (Sum.inr (n, x)) * y) + ip Λ (U (Sum.inr (n, x)) * y) ^ 2)
  --> q : ip Λ (U (Sum.inr (n, x)) * y) ^ 2 ≤ (s_w - s_w * s_lam ^ 2) * ‖U (Sum.inr (n, x)) * part 2 g h ((0 + c (Sum.inr (n, x))) % 2) y‖ ^ 2
  --> ⊢ (long)
  grw [q]; fin_cases n <;> simp [c]; swap; linarith only
  --> a✝ : Sum.inr ((fun i => i) ⟨0, ⋯⟩, x) ∈ univ
  --> p : ∑ τ, fm (s_link 1 j) 5 (U (Sum.inr ((fun i => i) ⟨0, ⋯⟩, x)) * y * R τ) ≤ M * (cost Fin.val h (U (Sum.inr ((fun i => i) ⟨0, ⋯⟩, x)) * y) + ip Λ (U (Sum.inr ((fun i => i) ⟨0, ⋯⟩, x)) * y) ^ 2)
  --> q : ip Λ (U (Sum.inr ((fun i => i) ⟨0, ⋯⟩, x)) * y) ^ 2 ≤ (s_w - s_w * s_lam ^ 2) * ‖U (Sum.inr ((fun i => i) ⟨0, ⋯⟩, x)) * part 2 g h ((0 + c (Sum.inr ((fun i => i) ⟨0, ⋯⟩, x))) % 2) y‖ ^ 2
  --> ⊢ s_lam ^ 2 * (s_w * s_lam ^ 2 * ‖U (Sum.inr (0, x)) * part 2 g h 0 y‖ ^ 2 + s_w * s_lam * ‖U (Sum.inr (0, x)) * part 2 g h 1 y‖ ^ 2 + (s_w - s_w * s_lam ^ 2) * ‖U (Sum.inr (0, x)) * part 2 g h 0 y‖ ^ 2) ≤ s_w * s_lam ^ 2 * ‖U (Sum.inr (0, x)) * part 2 g h 0 y‖ ^ 2 + s_w * s_lam * ‖U (Sum.inr (0, x)) * part 2 g h 1 y‖ ^ 2
  linarith only [show 0 ≤ (1 - s_lam) * (1 + s_lam) * s_lam * s_w * ‖U (.inr (0, x)) * part 2 g h 1 y‖ ^ 2 by positivity]

end
end Sg

end

section -- Sg.Num

/-! What the products of num/spect.py compute. -/
namespace Sg
noncomputable section
open Finset Matrix Sp Numerics Nu
open Co (Op)
open scoped Matrix.Norms.Frobenius Kronecker
attribute [local irreducible] n_val n_add n_sub n_mul n_flip n_mk n_near n_one l2 n_dots.out n_sym.out n_norm.out n_sum.out n_plain.out s_X s_O s_Q s_XX s_OO s_QQ s_S s_G s_F s_M s_N
variable {α ι : Type} [Fintype α] [Fintype ι] {N X D n m w h j c t u i k r s : ℕ} {e err : ℝ} {x : ι → ℕ}

def ins (D i : ℕ) : ℝ := if i < D then 1 else 0
lemma pad (k) (h : D ≤ N) (f : ℕ → ℝ) : ∑ i ∈ range D, f i = ∑ i : Fin N, ins D i ^ (k + 1) * f i := by rw [← Co.sum_lt h, sum_range]; /-> ⊢ (∑ i, if ↑i < D then f ↑i else 0) = ∑ i, ins D ↑i ^ (k + 1) * f ↑i -/ simp [ins]
lemma sum_pos (f : ℕ → ℝ) : ∑ p ∈ range (n * w), f p = ∑ i ∈ range n, ∑ j : Fin w, f (i * w + j) := by
  simpa only [Nat.div_add_mod', sum_range (n := w)] using sum_divmod (n := n) (w := w) fun i j => f (i * w + j)
lemma enum_pos : Enum (n * w) fun p : Fin n × Fin w => p.1 * w + p.2 := fun _ => by rw [sum_pos, sum_range, Fintype.sum_prod_type]
lemma sum_at (p) {f : ℕ → ℝ} (h : ∀ x, (p + x) % 2 = 1 → f x = 0) : ∑ x ∈ range (2 * n), f x = ∑ z : Fin n, f (s_at p z) := by
  rw [mul_comm, sum_pos, sum_range]; congr! 1; rw [Fintype.sum_eq_single (⟨p % 2, by omega⟩ : Fin 2) fun _ e => h _ (by simp [Fin.ext_iff] at e; omega), mul_comm]; /-> x✝ : Fin n;  a✝ : x✝ ∈ univ  ⊢ f (2 * ↑x✝ + ↑⟨p % 2, ⋯⟩) = f (s_at p ↑x✝) -/ rfl
lemma band_row (h : s_B ≤ D) (l : r ∈ range D) (f : ℕ → ℝ) : ∑ s ∈ range D, band r s * f s = ∑ s ∈ range (s_sz r), f (s_lo r + s) := by
  rw [← Nat.add_sub_cancel_left (s_lo r) (s_sz r), ← sum_Ico_eq_sum_range]; simp only [band, boole_mul, ← sum_filter, lo_iff]; congr 1; ext; simp at l ⊢; unfold s_lo s_sz; /-> l : r < D  ⊢ (if r < s_B then 0 else r) ≤ a✝ → (a✝ < (if r < s_B then 0 else r) + if r < s_B then s_B else 1) → a✝ < D -/ split <;> omega
lemma band_all (h : s_B ≤ D) (f : ℕ → ℕ → ℝ) : ∑ r ∈ range D, ∑ s ∈ range D, band r s * f r s = ∑ v ∈ range (s_B * s_B + (D - s_B)), f (s_r v) (s_s v) := by
  rw [sum_congr rfl fun r l => band_row h l _]; obtain ⟨D, rfl⟩ := exists_add_of_le h
  --> h : s_B ≤ s_B + D
  --> ⊢ ∑ r ∈ range (s_B + D), ∑ s ∈ range (s_sz r), f r (s_lo r + s) = ∑ v ∈ range (s_B * s_B + (s_B + D - s_B)), f (s_r v) (s_s v)
  rw [sum_range_add, sum_range_add]; congr 1; convert (sum_divmod f).symm using 2
  --> a✝ : x✝ ∈ range s_B  ⊢ ∑ s ∈ range (s_sz x✝), f x✝ (s_lo x✝ + s) = ∑ j ∈ range s_B, f x✝ j
  all_goals simp_all [s_r, s_s, s_lo, s_sz]

section
variable {A B : ℕ → ℕ → ℕ → ℕ}
lemma mul_eq (e : w % 8 = 0) (l : t < n ∧ u < n ∧ i < m ∧ k < m) :
    n_val (s_mul.out A n m w t i u k) = ∑ z ∈ range w, n_val (s_mul.val A t i z) * n_val (s_mul.val A u k z) := by
  rw [show range w = range (2 * (4 * (w / 8))) by congr; omega, sum_at (t + i) (by simp +contextual [s_mul.val, val_zero]), s_mul.out]
  --> ⊢ n_val (if (t + i) % 2 = (u + k) % 2 then n_mk (s_mul.K A n m w (t * m + i) (u * m + k) + 1125899906842624 * (4 * (w / 8))) (s_mul.R A n m w (t * m + i) + s_mul.R A n m w (u * m + k)) else 0) = ∑ z, n_val (s_mul.val A t i (s_at (t + i) ↑z)) * n_val (s_mul.val A u k (s_at (t + i) ↑z))
  have a (p q z) : (p + s_at q z) % 2 = 0 ↔ q % 2 = p % 2 := by rw [s_at]; /-> ⊢ (p + (2 * z + q % 2)) % 2 = 0 ↔ q % 2 = p % 2 -/ omega
  split_ifs with h <;> vals [s_mul.val, a, h, mul_zero, sum_const_zero, s_mul.R, s_mul.K, Kn.dot_eq, sum_range, s_mul.T, pos_eq, Fin.is_lt, pos_lt, l, lt_irrefl, val_mk]
  --> h : (t + i) % 2 = (u + k) % 2
  --> ⊢ (↑(∑ x, s_code (A t i (s_at (t + i) ↑x)) * s_code (A u k (s_at (u + k) ↑x)) + 1125899906842624 * (4 * (w / 8))) - ↑(∑ x, s_code (A t i (s_at (t + i) ↑x)) * 33554432 + ∑ x, s_code (A u k (s_at (u + k) ↑x)) * 33554432)) / 2 ^ 48 = ∑ x, (↑(16777216 * s_code (A t i (s_at (t + i) ↑x))) - ↑562949953421312) / 2 ^ 48 * ((↑(16777216 * s_code (A u k (s_at (t + i) ↑x))) - ↑562949953421312) / 2 ^ 48)
  generalize 4 * (w / 8) = v; rw [show 1125899906842624 * v = ∑ _ : Fin v, 2 ^ 50 by simp [mul_comm]]; push_cast
  --> v : ℕ
  --> ⊢ (∑ x, ↑(s_code (A t i (s_at (t + i) ↑x))) * ↑(s_code (A u k (s_at (u + k) ↑x))) + ∑ x, 1125899906842624 - (∑ x, ↑(s_code (A t i (s_at (t + i) ↑x))) * 33554432 + ∑ x, ↑(s_code (A u k (s_at (u + k) ↑x))) * 33554432)) / 2 ^ 48 = ∑ x, (16777216 * ↑(s_code (A t i (s_at (t + i) ↑x))) - 562949953421312) / 2 ^ 48 * ((16777216 * ↑(s_code (A u k (s_at (t + i) ↑x))) - 562949953421312) / 2 ^ 48)
  sum_ac [← sum_add_distrib, ← sum_sub_distrib, sum_div, s_at, h]
lemma mul_err (hx : Enum w x) : Nr (fun z : (Fin g_D × Fin m) × ι => n_val (A z.1.1 z.1.2 (x z.2))) (fun z => n_val (s_mul.val A z.1.1 z.1.2 (x z.2))) (s_mul.err A m w / 64) := by
  rw [Nr, le_div_iff₀' (by simp), ← l2_const_mul (by simp)]; refine (norm_spec ?_).2
  --> ⊢ (nn fun i => 64 * (n_val (A (↑i.1.1) (↑i.1.2) (x i.2)) - n_val (s_mul.val A (↑i.1.1) (↑i.1.2) (x i.2)))) = ∑ i ∈ range (g_D * m), ∑ j ∈ range w, n_val (2 * (64 * (n_sub (A (i / m) (i % m) j) (s_mul.val A (i / m) (i % m) j) / 2))) ^ 2
  have this (x) : n_val (2 * (64 * (x / 2))) ^ 2 = (64 * n_val x) ^ 2 := by rw [mul_pow, ← sq_abs (n_val x), val_two, val_abs]; push_cast; /-> ⊢ (64 * ↑(x / 2) / 2 ^ 48) ^ 2 = 64 ^ 2 * (↑(x / 2) / 2 ^ 48) ^ 2 -/ ring
  rw [sum_pos, sum_range]; /-> ⊢ … = ∑ i, ∑ j, ∑ j_1 ∈ range w, n_val (2 * (64 * (n_sub (A ((↑i * m + ↑j) / m) ((↑i * m + ↑j) % m) j_1) (s_mul.val A ((↑i * m + ↑j) / m) ((↑i * m + ↑j) % m) j_1) / 2))) ^ 2 -/ simp only [this, val_sub, pos_eq, Fin.is_lt, ← hx _, nn, Fintype.sum_prod_type]
lemma m_even : s_m % 2 = 0 := by simp [s_m, s_k, mul_assoc]
lemma mm_near {F : ι × Fin h → ℝ} {G} (ok : s_mm.bad A B n h err = 0) (hx : Enum m x) (l : m ≤ s_m ∧ t * s_m + m ≤ n) (a : Nr F (fun z => n_val (B t (x z.1) z.2)) e)
    (g : ∀ i j, G (i, j) = if x j % 2 = x i % 2 then ∑ z : Fin h, n_val (A t (x i) z) * F (j, z) else 0) : Nr G (un (tb x (s_mm.out A B n h err t))) (20 * e + err) := by
  obtain ⟨s, b⟩ := if_ok.1 ok; have := pos_par m_even t; have k : n % 2 = 0 := by simp only [s_mm.b, n_dots.bad, no_eq, if_ok] at b; /-> s : s_mm.size A B n h ≤ 20;  this : t * s_m % 2 = 0;  b : (√↑(s_m * s_m) * (↑(n_near (err / √(↑(s_m * s_m) + 1e-2)) / 2 - (2 * h / 500 + 5) + 2 * h / 500 + 3) * n_unit) ≤ err ∧ 2 * h % 2 = 0 ∧ n % 2 = 0 ∧ n ≤ n + n) ∧ True -/ exact b.1.2.2.1
  --> s : s_mm.size A B n h ≤ 20;  b : s_mm.b n h err = 0;  this : t * s_m % 2 = 0
  have lt (i) : x i < s_m ∧ t * s_m + x i < n := by have := hx.lt i; /-> this : x i < m -/ omega
  have v := l2_comp ((norm_spec (f := fun z : Fin n × Fin h => n_val (s_mm.entry A B n z.1 z.2)) (by sum_ac [nn, sum_range])).2.trans s)
    (fun z : ι × _ => (⟨_, (lt z.1).2⟩, z.2)) (by simp [Function.Injective, hx.iff])
  --> v : (l2 fun i => n_val (s_mm.entry A B n ↑(⟨t * s_m + x i.1, ⋯⟩, i.2).1 ↑(⟨t * s_m + x i.1, ⋯⟩, i.2).2)) ≤ 20
  refine Nr.trans (g := fun p => if x p.2 % 2 = x p.1 % 2 then ∑ z : Fin h, n_val (A t (x p.1) z) * n_val (B t (x p.2) z) else 0)
    ((l2_scale (x := fun p => if x p.2 % 2 = x p.1 % 2 then 1 else 0) (l2_con (w := 1) v a (by simp)) fun _ => by split <;> simp).trans_eq' ?_)
    (dots_near b .fin (by simp +contextual [Ev2, val_zero]) (by simp [hx.card]; gcongr <;> exact l.1) fun (i, j) => ⟨by simp [lt], (lt _).2, ?_⟩)
  --> ⊢ (l2 fun i => (if x i.2 % 2 = x i.1 % 2 then 1 else 0) * con 1 (fun i => n_val (s_mm.entry A B n ↑(⟨t * s_m + x i.1, ⋯⟩, i.2).1 ↑(⟨t * s_m + x i.1, ⋯⟩, i.2).2)) (fun i => F i - (fun z => n_val (B t (x z.1) ↑z.2)) i) i) = l2 fun i => G i - (fun p => if x p.2 % 2 = x p.1 % 2 then ∑ z, n_val (A t (x p.1) ↑z) * n_val (B t (x p.2) ↑z) else 0) i
  · congr 1; ext ⟨i, j⟩; simp only [g]; /-> i j : ι  ⊢ (if x j % 2 = x i % 2 then 1 else 0) * con 1 (fun i => n_val (s_mm.entry A B n (t * s_m + x i.1) ↑i.2)) (fun i => F i - n_val (B t (x i.1) ↑i.2)) (i, j) = (if x j % 2 = x i % 2 then ∑ z, n_val (A t (x i) ↑z) * F (j, z) else 0) - if x j % 2 = x i % 2 then ∑ x_1, n_val (A t (x i) ↑x_1) * n_val (B t (x j) ↑x_1) else 0 -/ split <;> simp [con, s_mm.entry, lt, pos_eq, mul_sub, Nat.mod_eq_of_lt]
  --> x✝ : ι × ι;  i j : ι
  --> ⊢ (if x (i, j).2 % 2 = x (i, j).1 % 2 then ∑ z, n_val (A t (x (i, j).1) ↑z) * n_val (B t (x (i, j).2) ↑z) else 0) = ∑ y, n_val (if (n + (t * s_m + x (i, j).2) + ↑y) % 2 = 0 then s_mm.entry A B n (n + (t * s_m + x (i, j).2)) (↑y / 2) else 0) * (sg 0 * n_val (if (t * s_m + x (i, j).1 + ↑y) % 2 = 0 then s_mm.entry A B n (t * s_m + x (i, j).1) (↑y / 2) else 0))
  rw [sum_fin_eq_sum_range (n := 2 * h), sum_at (x i) fun _ _ => by simp only; rw [if_neg (c := (t * _ + _ + _) % 2 = 0) (by omega)]; /-> x✝ : (x i + x✝¹) % 2 = 1  ⊢ (if h : x✝¹ < 2 * h then n_val (if (n + (t * s_m + x j) + x✝¹) % 2 = 0 then s_mm.entry A B n (n + (t * s_m + x j)) (x✝¹ / 2) else 0) * (sg 0 * n_val 0) else 0) = 0 -/ simp [val_zero]]
  --> ⊢ … = ∑ z, if h_1 : s_at (x i) ↑z < 2 * h then n_val (if (n + (t * s_m + x (i, j).2) + ↑⟨s_at (x i) ↑z, h_1⟩) % 2 = 0 then s_mm.entry A B n (n + (t * s_m + x (i, j).2)) (↑⟨s_at (x i) ↑z, h_1⟩ / 2) else 0) * (sg 0 * n_val (if (t * s_m + x (i, j).1 + ↑⟨s_at (x i) ↑z, h_1⟩) % 2 = 0 then s_mm.entry A B n (t * s_m + x (i, j).1) (↑⟨s_at (x i) ↑z, h_1⟩ / 2) else 0)) else 0
  have this (z : Fin h) : s_at (x i) z < 2 * h ∧ s_at (x i) z / 2 = z ∧ (t * s_m + x i + s_at (x i) z) % 2 = 0 ∧ ((n + (t * s_m + x j) + s_at (x i) z) % 2 = 0 ↔ x j % 2 = x i % 2) := by rw [s_at]; /-> ⊢ 2 * ↑z + x i % 2 < 2 * h ∧ (2 * ↑z + x i % 2) / 2 = ↑z ∧ (t * s_m + x i + (2 * ↑z + x i % 2)) % 2 = 0 ∧ ((n + (t * s_m + x j) + (2 * ↑z + x i % 2)) % 2 = 0 ↔ x j % 2 = x i % 2) -/ omega
  simp only [this, s_mm.entry, lt, pos_eq, Nat.add_sub_cancel_left]; split <;> simp [val_zero, sg_zero, mul_comm]
end

def wd (j : ℕ) := if j = 0 then d_chi else g_D
def vl (j t i d : ℕ) := ins (wd j) d * n_val (s_mul.val (if j = 0 then s_X0 else s_Q0) t i d)
def planes (j : ℕ) := if j = 0 then g_D + 2 * s_n else 2 * (g_D + (s_last + 1) * s_n * s_k)
def Qv (t i d r : ℕ) := ins g_D r * vl t (t / 2 * g_D + r) i d
def ix (p : Fin n × Fin m) := n_ix m p.1 p.2
variable {A R : ℕ}
def Wm (j n : ℕ) := of fun (b : Fin s_k) (p : Fin A × Fin X) => vl j (s_pl j n p.1) b p.2
def Qm (t : ℕ) := of fun (p : Fin X × Fin N) (i : Fin R) => Qv t i p.1 p.2
def up (t : ℕ) (p : Fin A × Fin R → ℝ) := of fun (x : Fin A × Fin X) (r : Fin N) => ∑ i : Fin R, Qv t i x.2 r * p (x.1, i)
lemma vl_ev {d} (h : (t + i + d) % 2 = 1) : vl j t i d = 0 := by simp [vl, s_mul.val, h, val_zero]
lemma dot_ev (h : (t + i) % 2 ≠ (u + k) % 2) : n_val (s_dot j t i u k) = 0 := by simp [s_dot, s_XX_eq, s_QQ_eq, s_mul.out, h, val_zero]
lemma dot_comm : s_dot j t i u k = s_dot j u k t i := by
  have this (A n m w) : s_mul.out A n m w t i u k = s_mul.out A n m w u k t i := by 
    refine if_congr eq_comm congr(n_mk ($(?_) + _) $(add_comm ..)) rfl; /-> ⊢ s_mul.K A n m w (t * m + i) (u * m + k) = s_mul.K A n m w (u * m + k) (t * m + i) -/ sum_ac [s_mul.K, Kn.dot_eq]
  simp only [s_dot, s_XX_eq, s_QQ_eq, this]
lemma g_ev {a b} (h : (r + s + a + b) % 2 = 1) : n_val (s_g j c r s a b) = 0 ∧ n_val (s_rest j c r s a b) = 0 := by
  unfold s_rest s_g; /-> ⊢ n_val (if (r + s + a + b) % 2 = 0 then n_add (s_g0 j c r s a b) (s_g0 j c s r b a) else 0) = 0 ∧ n_val (if a = b then if (r + s + 0 + 0) % 2 = 0 then n_add (s_g0 j (2 + c % 2) r s 0 0) (s_g0 j (2 + c % 2) s r 0 0) else 0 else 0) = 0 -/ split_ifs <;> first | omega | simp [val_zero]
lemma g_comm (r s) {a b} : n_val (s_g j c r s a b) = n_val (s_g j c s r b a) := by vals [s_g]; /-> ⊢ (if (r + s + a + b) % 2 = 0 then n_val (s_g0 j c r s a b) + n_val (s_g0 j c s r b a) else 0) = if (s + r + b + a) % 2 = 0 then n_val (s_g0 j c s r b a) + n_val (s_g0 j c r s a b) else 0 -/ ring_nf
lemma rest_comm (r s) {a b} : n_val (s_rest j c r s a b) = n_val (s_rest j c s r b a) := by vals [s_rest, g_comm r s, eq_comm]
variable (f : Facts_spect)
include f
lemma R_even : s_R j % 2 = 0 := by unfold s_R s_P; split; /-> h✝ : j = 0  ⊢ n_kE % 2 = 0 -/ exacts [f.of_nucleus.dat.size.1, by simp]
lemma R_le (j) : s_k ≤ s_R j ∧ s_R j ≤ 256 := by have := f.size; have : n_kE ≤ 256 := (by simp [f.of_nucleus.dat.size]); unfold s_R; /-> ⊢ (s_k ≤ if j = 0 then n_kE else s_P) ∧ (if j = 0 then n_kE else s_P) ≤ 256 -/ split <;> omega
lemma dot_eq (h : wd j ≤ X) (l : t < planes j ∧ u < planes j ∧ i < s_R j ∧ k < s_R j) : n_val (s_dot j t i u k) = ∑ d : Fin X, vl j t i d * vl j u k d := by
  unfold s_dot vl wd planes s_R at *; rw [s_XX_eq, s_QQ_eq]; split_ifs at * <;> rw [mul_eq (by simp [f.size]) l, pad 1 h] <;> sum_perm

omit f in
lemma plane_lt (h : r ∈ range g_D) (l : t < 3) : t / 2 * g_D + r < planes t := by interval_cases t <;> simp [planes] at h ⊢ <;> omega
def sw (t : ℕ) (H : ℕ → ℕ → Fin A × Fin X → Fin A × Fin X → ℝ) (x y : Fin A × Fin R) := ∑ r ∈ range g_D, ∑ s ∈ range g_D,
  band r s * ∑ d : Fin X, ∑ e, vl t (t / 2 * g_D + r) x.2 d * H r s (x.1, d) (y.1, e) * vl t (t / 2 * g_D + s) y.2 e
lemma sand_near {H} (c : Fin A × Fin R → ℕ) (h : wd t ≤ X ∧ s_R t = R ∧ A ≤ s_k) (l : ∀ x, t < 3 ∧ c x < 3 * (s_last + 2)) (k : ∀ r s (x : _ × Fin R) y (d e : Fin X),
    vl t (t / 2 * g_D + r) x.2 d * H r s (x.1, d) (y, e) = if d = e then n_val (s_kern (c x) r s x.1 (y : Fin A)) * vl t (t / 2 * g_D + r) x.2 d else 0) :
    Nr (un (sw t H)) (fun z : _ × (Fin A × Fin R) => n_val (s_sand t (c z.1) (ix z.1) (ix z.2))) ((4096 : ℕ) * 5e-12) := by
  obtain ⟨w, rfl, h⟩ := h; refine .entry (fun (x, y) => ?_) (by simp; /-> w : wd t ≤ X;  h : A ≤ s_k;  c : Fin A × Fin (s_R t) → ℕ;  l : ∀ (x : Fin A × Fin (s_R t)), t < 3 ∧ c x < 3 * (s_last + 2);  k : ∀ (r s : ℕ) (x : Fin A × Fin (s_R t)) (y : Fin A) (d e : Fin X), …  ⊢ A * s_R t * (A * s_R t) ≤ 16777216 -/ grw [h, (R_le f t).2, show s_k ≤ 16 by simp [f.size]])
  --> w : wd t ≤ X;  h : A ≤ s_k;  c : Fin A × Fin (s_R t) → ℕ
  --> l : ∀ (x : Fin A × Fin (s_R t)), t < 3 ∧ c x < 3 * (s_last + 2)
  --> k : ∀ (r s : ℕ) (x : Fin A × Fin (s_R t)) (y : Fin A) (d e : Fin X), …
  --> x✝ : (Fin A × Fin (s_R t)) × Fin A × Fin (s_R t);  x y : Fin A × Fin (s_R t)
  --> ⊢ |un (sw t H) (x, y) - n_val (s_sand t (c (x, y).1) (ix (x, y).1) (ix (x, y).2))| ≤ 5e-12
  specialize l x; simp +contextual only [un, sw, k, ite_mul, zero_mul, sum_ite_eq, mem_univ, if_true]
  --> l : t < 3 ∧ c x < 3 * (s_last + 2)
  --> ⊢ |∑ x_1 ∈ range g_D, ∑ x_2 ∈ range g_D, band x_1 x_2 * ∑ x_3, n_val (s_kern (c x) x_1 x_2 ↑x.1 ↑y.1) * vl t (t / 2 * g_D + x_1) ↑x.2 ↑x_3 * vl t (t / 2 * g_D + x_2) ↑y.2 ↑x_3 - n_val (s_sand t (c x) (ix x) (ix y))| ≤ 5e-12
  simp +contextual only [mul_assoc, ← Finset.mul_sum, ← dot_eq f w, plane_lt, l, Fin.is_lt, and_self]; clear k; generalize c x = c at *
  --> c : ℕ;  l : t < 3 ∧ c < 3 * (s_last + 2)
  --> ⊢ |∑ x_1 ∈ range g_D, ∑ x_2 ∈ range g_D, band x_1 x_2 * (n_val (s_kern c x_1 x_2 ↑x.1 ↑y.1) * n_val (s_dot t (t / 2 * g_D + x_1) (↑x.2) (t / 2 * g_D + x_2) ↑y.2)) - n_val (s_sand t c (ix x) (ix y))| ≤ 5e-12
  have e := R_even f (j := t); have a := x.1.2.trans_le h; have b := y.1.2.trans_le h; have k := b.trans_le (R_le f t).1; have := pos_par (k := g_D) (by simp [f.of_nucleus.dat.size]) (t / 2)
  --> e : s_R t % 2 = 0;  a : ↑x.1 < s_k;  b : ↑y.1 < s_k;  k : ↑y.1 < s_R t;  this : t / 2 * g_D % 2 = 0
  simp only [s_sand, ix, ix_hi e, ix_lo e, Fin.is_lt, s_S_eq]
  --> ⊢ |… - n_val (n_plain.out (fun t p z => if (p + z) % 2 = 0 then s_S0 t (p / s_R t) (n_lo (s_R t) p) (s_r (z / 2)) (s_s (z / 2)) else 0) (fun t z => 0) (fun t => (s_R t + 3 * (s_last + 2) * s_k) * s_R t) (fun t => 2 * (s_B * s_B + (g_D - s_B))) t (n_ix (s_R t) (s_R t + (c * s_k + ↑x.1)) ↑y.1) (n_ix (s_R t) ↑x.2 ↑y.2))| ≤ 5e-12
  refine le_of_eq_of_le (congrArg (|· - _|) ?_) ((plain_near .fin (by simp +contextual [val_zero]) (by simp [ix_lt e, k, pos_lt, l, a, Nat.lt_add_right])).trans ?_)
  swap; grw [Nat.sub_le, show g_D ≤ 64 by simp [f.size], show s_B ≤ 24 by simp [f.size]]; /-> ⊢ ↑(2 * (24 * 24 + 64)) / 2 ^ 48 ≤ 5e-12 -/ norm_num
  --> ⊢ … = ∑ y_1, n_val (if (n_ix (s_R t) (s_R t + (c * s_k + ↑x.1)) ↑y.1 + ↑y_1) % 2 = 0 then s_S0 t (n_ix (s_R t) (s_R t + (c * s_k + ↑x.1)) ↑y.1 / s_R t) (n_lo (s_R t) …) (s_r (↑y_1 / 2)) (s_s (↑y_1 / 2)) else 0) * (sg 0 * n_val (if (n_ix (s_R t) ↑x.2 ↑y.2 + ↑y_1) % 2 = 0 then s_S0 t (n_ix (s_R t) ↑x.2 ↑y.2 / s_R t) (n_lo (s_R t) (n_ix (s_R t) ↑x.2 ↑y.2)) (s_r (↑y_1 / 2)) (s_s (↑y_1 / 2)) else 0))
  rw [band_all f.size.1, sum_fin_eq_sum_range, sum_at (n_ix (s_R t) x.2 y.2) (by simp +contextual [val_zero]), sum_range]; congr! 1 with v
  --> v : Fin (s_B * s_B + (g_D - s_B));  a✝ : v ∈ univ  ⊢ (long)
  have := pos_par (k := s_k) (by simp [s_k]) c
  --> this : c * s_k % 2 = 0  ⊢ (long)
  simp only [ix_hi e, ix_lo e, k, Fin.is_lt, s_S0, b, Nat.add_sub_cancel_left, pos_eq a, show ∀ p, s_at p v / 2 = v from fun _ => by rw [s_at]; omega, Nat.add_mod (n_ix ..), ix_par e]
  have := v.2; rw [dif_pos (by rw [s_at]; omega)]; simp [sg_zero, val_if, val_zero, s_at, ix_par e]; rw [if_pos (by omega)]; split; /-> this : ↑v < s_B * s_B + (g_D - s_B);  h✝ : (s_R t + (c * s_k + ↑x.1) + ↑y.1 + (↑x.2 + ↑y.2)) % 2 = 0  ⊢ n_val (s_kern c (s_r ↑v) (s_s ↑v) ↑x.1 ↑y.1) * n_val (s_dot t (t / 2 * g_D + s_r ↑v) (↑x.2) (t / 2 * g_D + s_s ↑v) ↑y.2) = n_val (s_kern c (s_r ↑v) (s_s ↑v) ↑x.1 ↑y.1) * n_val (s_dot t (t / 2 * g_D + s_r ↑v) (↑x.2) (t / 2 * g_D + s_s ↑v) ↑y.2) -/ rfl
  --> this : ↑v < s_B * s_B + (g_D - s_B);  h✝ : ¬(s_R t + (c * s_k + ↑x.1) + ↑y.1 + (↑x.2 + ↑y.2)) % 2 = 0
  --> ⊢ n_val (s_kern c (s_r ↑v) (s_s ↑v) ↑x.1 ↑y.1) * n_val (s_dot t (t / 2 * g_D + s_r ↑v) (↑x.2) (t / 2 * g_D + s_s ↑v) ↑y.2) = 0
  refine mul_eq_zero.2 (.imp (fun h : (s_r v + s_s v + x.1 + y.1) % 2 = 1 => by simp [s_kern, val_if, g_ev h]) dot_ev (by omega))

variable (hj : j < s_last + 2)
include hj
lemma pl_lt (n : Fin s_n) (a : Fin (s_A j)) : s_pl j n a < planes j := by
  unfold s_pl planes s_at; split_ifs with h; omega; have := pos_lt (pos_lt (show j - 1 < s_last + 1 by omega) n.2) (a.2.trans_eq (if_neg h)); /-> h : ¬j = 0;  this : ((j - 1) * s_n + ↑n) * s_k + ↑a < (s_last + 1) * s_n * s_k  ⊢ 2 * (g_D + (((j - 1) * s_n + ↑n) * s_k + ↑a)) + (min (↑n) 1 + ↑a) % 2 < 2 * (g_D + (s_last + 1) * s_n * s_k) -/ omega
lemma frame (h : wd j ≤ X) : Frame (fun p : Fin (s_A j) × Fin X => p.1.1 + p.2) (Wm j ·) := by
  refine ⟨fun _ _ _ h => vl_ev (by simp only [s_pl, s_at] at h ⊢; omega), fun x => ?_⟩
  --> x : Fin (s_A j) × Fin X → ℝ  ⊢ ∑ n, nn ((fun x => Wm j ↑x) n *ᵥ x) ≤ nn x
  have := nn_op (bessel (A := of fun p : Fin s_n × _ => Wm j p.1 p.2) (B := s_WW j) (by simpa [s_dim, s_entry] using psds f hj 5 0) enum_pos fun _ _ => by
    --> x✝¹ x✝ : Fin s_n × Fin s_k
    --> ⊢ s_WW j (↑x✝¹.1 * s_k + ↑x✝¹.2) (↑x✝.1 * s_k + ↑x✝.2) = ∑ a, of (fun p => Wm j (↑p.1) p.2) x✝¹ a * of (fun p => Wm j (↑p.1) p.2) x✝ a
    sum_ac [s_WW, pos_eq, Fin.is_lt, sum_range, dot_eq f h, pl_lt f hj, fun a : Fin _ => a.2.trans_le (R_le f j).1, and_self, Wm]) x
  --> this : nn ((of fun p => Wm j (↑p.1) p.2) *ᵥ x) ≤ 1 ^ 2 * nn x
  rwa [one_pow, one_mul, nn, Fintype.sum_prod_type] at this
def Tv (j n r b : ℕ) (x : Fin A × Fin R) := n_val (s_dot j (s_pl j n x.1) b r x.2)
def TT (j r s : ℕ) (x y : Fin A × Fin R) := ∑ n : Fin s_n, ∑ a ∈ range s_k, ∑ b ∈ range s_k, Tv j n r a x * n_val (s_diff j (min n 1) r s a b) * Tv j n s b y
lemma G_near : Nr (fun z : (Fin (s_A j) × Fin (s_R j)) × _ => ∑ r ∈ range g_D, ∑ s ∈ range g_D, band r s * TT j r s z.1 z.2) (un (tb ix (s_G (s_last + 1 - j)))) 3e-7 := by
  have e := R_even f (j := j); have k : s_k = 2 * s_kh := rfl; obtain ⟨B, -, P, PE, k16, B24, n12, D, D64, -, E⟩ := f.size
  --> e : s_R j % 2 = 0;  B : s_B ≤ g_D;  P : g_D ≤ s_P;  PE : s_P ≤ n_kE;  k16 : s_k ≤ 16;  B24 : s_B ≤ 24
  --> n12 : s_n ≤ 12;  D : 16 ≤ g_D;  D64 : g_D ≤ 64;  E : d_chi % 8 = 0 ∧ n_kE ≤ s_m
  have m : s_A j * s_R j ≤ s_m := by unfold s_A s_R; split; simp [E]; /-> h✝ : ¬j = 0  ⊢ s_k * s_P ≤ s_m -/ rfl
  rw [s_G_eq]; refine (mm_near (F := fun z => ∑ q ∈ range (s_sz (z.2 / s_n / s_kh) * s_kh), n_val (s_D j (ix z.1 % 2) (min (z.2 % s_n) 1) (z.2 / s_n) q) *
    n_val (s_T j (ix z.1) (z.2 % s_n) (s_lo (z.2 / s_n / s_kh) * s_kh + q))) (s_bG_eq.symm.trans f.ok.1) (.ix e .fin .fin) (x := ix) ⟨m, ?_⟩ (Nr.entry (n := 5100) (e := (192 : ℕ) / 2 ^ 47) (fun _ => ?_) ?_).symm fun x y => ?_).mono (by norm_num)
  --> ⊢ (s_last + 1 - j) * s_m + s_A j * s_R j ≤ (s_last + 1) * s_m + n_kE
  · rcases j with _ | j; simp [s_A, s_R]; grw [m, show s_last + 1 - (j + 1) ≤ s_last by omega]; /-> hj : j + 1 < s_last + 2;  e : s_R (j + 1) % 2 = 0;  m : s_A (j + 1) * s_R (j + 1) ≤ s_m  ⊢ s_last * s_m + s_m ≤ (s_last + 1) * s_m + n_kE -/ simp [add_mul]
  --> x✝ : (Fin (s_A j) × Fin (s_R j)) × Fin (g_D * s_kh * s_n)
  --> ⊢ |n_val (s_U (s_last + 1 - (s_last + 1 - j)) (ix x✝.1) (↑x✝.2 % s_n) (↑x✝.2 / s_n)) - ∑ q ∈ range (s_sz (↑x✝.2 / s_n / s_kh) * s_kh), n_val (s_D j (ix x✝.1 % 2) (min (↑x✝.2 % s_n) 1) (↑x✝.2 / s_n) q) * n_val (s_T j (ix x✝.1) (↑x✝.2 % s_n) (s_lo (↑x✝.2 / s_n / s_kh) * s_kh + q))| ≤ ↑192 / 2 ^ 47
  · rw [Nat.sub_sub_self (by omega), s_U_eq]; /-> ⊢ |n_val (s_U.y j (ix x✝.1) (↑x✝.2 % s_n) (↑x✝.2 / s_n)) - …| ≤ ↑192 / 2 ^ 47 -/ exact val_dot _ _ (Nat.mul_le_mul (n₂ := 24) (m₂ := 8) (by unfold s_sz; split <;> omega) (by omega))
  --> ⊢ Fintype.card ((Fin (s_A j) × Fin (s_R j)) × Fin (g_D * s_kh * s_n)) ≤ 5100 * 5100
  · simp; grw [m, s_m, k16, PE, show n_kE ≤ 256 from (R_le f 0).2, D64, n12, show s_kh ≤ 8 by omega]; /-> ⊢ 16 * 256 * (64 * 8 * 12) ≤ 26010000 -/ simp
  --> x y : Fin (s_A j) × Fin (s_R j)
  --> ⊢ ∑ r ∈ range g_D, ∑ s ∈ range g_D, band r s * TT j r s (x, y).1 (x, y).2 = if ix y % 2 = ix x % 2 then ∑ z, n_val (s_T (s_last + 1 - (s_last + 1 - j)) (ix x) (↑z % s_n) (↑z / s_n)) * ∑ q ∈ range (s_sz (↑(y, z).2 / s_n / s_kh) * s_kh), n_val (s_D j (ix (y, z).1 % 2) (min (↑(y, z).2 % s_n) 1) (↑(y, z).2 / s_n) q) * n_val (s_T j (ix (y, z).1) (↑(y, z).2 % s_n) (s_lo (↑(y, z).2 / s_n / s_kh) * s_kh + q)) else 0
  clear * - hj B e k
  have z (x : Fin (s_A j) × Fin (s_R j)) {n r b} (h : (ix x % 2 + min n 1 + r + b) % 2 = 1) : Tv j n r b x = 0 := dot_ev (by rw [ix, ix_par e] at h; rw [s_pl, s_at]; /-> n r b : ℕ;  h : ((↑x.1 + ↑x.2) % 2 + min n 1 + r + b) % 2 = 1  ⊢ ((2 * if j = 0 then g_D / 2 + n else g_D + (((j - 1) * s_n + n) * s_k + ↑x.1)) + (min n 1 + ↑x.1) % 2 + b) % 2 ≠ (r + ↑x.2) % 2 -/ omega)
  have a (x : Fin (s_A j) × Fin (s_R j)) (n r) (F : ℕ → ℝ) := sum_at (n := s_kh) _ fun b h => mul_eq_zero_of_left (@z x n r b h) (F b)
  --> a : ∀ (x : Fin (s_A j) × Fin (s_R j)) (n r : ℕ) (F : ℕ → ℝ), ∑ x_1 ∈ range (2 * s_kh), Tv j n r x_1 x * F x_1 = ∑ z, Tv j n r (s_at (ix x % 2 + min n 1 + r) ↑z) x * F (s_at (ix x % 2 + min n 1 + r) ↑z)
  trans ∑ r : Fin g_D, ∑ s ∈ range (s_sz r), ∑ n : Fin s_n, ∑ a ∈ range s_k, Tv j n r a x * ∑ b ∈ range s_k, Tv j n (s_lo r + s) b y * n_val (s_diff j (min n 1) r (s_lo r + s) a b)
  --> ⊢ … = ∑ r, ∑ s ∈ range (s_sz ↑r), ∑ n, ∑ a ∈ range s_k, Tv j (↑n) (↑r) a x * ∑ b ∈ range s_k, Tv j (↑n) (s_lo ↑r + s) b y * n_val (s_diff j (min (↑n) 1) (↑r) (s_lo ↑r + s) a b)
  · rw [sum_congr rfl fun _ l => band_row B l _, sum_range]; /-> ⊢ ∑ i, ∑ s ∈ range (s_sz ↑i), TT j (↑i) (s_lo ↑i + s) (x, y).1 (x, y).2 = … -/ sum_ac [TT]
  --> ⊢ ∑ r, ∑ s ∈ range (s_sz ↑r), ∑ n, ∑ a ∈ range s_k, Tv j (↑n) (↑r) a x * ∑ b ∈ range s_k, Tv j (↑n) (s_lo ↑r + s) b y * n_val (s_diff j (min (↑n) 1) (↑r) (s_lo ↑r + s) a b) = …
  simp only [k, a]; split_ifs with h
  --> h : ix y % 2 = ix x % 2  ⊢ (long)
  · rw [sum_fin_eq_sum_range (n := _ * _), Nat.sub_sub_self (by omega)]; simp only [sum_pos, sum_range (n := g_D), pos_lt, pos_eq, Fin.is_lt, dite_true, s_T, s_D, h, ← add_assoc (_ * s_kh), ← add_mul _ _ s_kh]
    sum_ac [ix, ix_hi e, ix_lo e, Fin.is_lt, if_true, Tv]
  --> h : ¬ix y % 2 = ix x % 2
  --> ⊢ ∑ x_1, ∑ x_2 ∈ range (s_sz ↑x_1), ∑ x_3, ∑ z, Tv j (↑x_3) (↑x_1) (s_at (ix x % 2 + min (↑x_3) 1 + ↑x_1) ↑z) x * ∑ z_1, Tv j (↑x_3) (s_lo ↑x_1 + x_2) (s_at (ix y % 2 + min (↑x_3) 1 + (s_lo ↑x_1 + x_2)) ↑z_1) y * n_val (s_diff j (min (↑x_3) 1) (↑x_1) (s_lo ↑x_1 + x_2) (s_at (ix x % 2 + min (↑x_3) 1 + ↑x_1) ↑z) (s_at (ix y % 2 + min (↑x_3) 1 + (s_lo ↑x_1 + x_2)) ↑z_1)) = 0
  iterate 4 refine sum_eq_zero fun _ _ => ?_
  --> x✝⁷ : Fin g_D;  x✝⁶ : x✝⁷ ∈ univ;  x✝⁴ : x✝⁵ ∈ range (s_sz ↑x✝⁷);  x✝³ : Fin s_n;  x✝² : x✝³ ∈ univ
  --> x✝¹ : Fin s_kh;  x✝ : x✝¹ ∈ univ
  --> ⊢ Tv j (↑x✝³) (↑x✝⁷) (s_at (ix x % 2 + min (↑x✝³) 1 + ↑x✝⁷) ↑x✝¹) x * ∑ z, Tv j (↑x✝³) (s_lo ↑x✝⁷ + x✝⁵) (s_at (ix y % 2 + min (↑x✝³) 1 + (s_lo ↑x✝⁷ + x✝⁵)) ↑z) y * n_val (s_diff j (min (↑x✝³) 1) (↑x✝⁷) (s_lo ↑x✝⁷ + x✝⁵) (s_at (ix x % 2 + min (↑x✝³) 1 + ↑x✝⁷) ↑x✝¹) (s_at (ix y % 2 + min (↑x✝³) 1 + (s_lo ↑x✝⁷ + x✝⁵)) ↑z)) = 0
  refine mul_eq_zero_of_right _ (sum_eq_zero fun _ _ => ?_); rw [s_diff, val_sub, (g_ev ?o).1, (g_ev ?o).2]; simp; simp only [s_at]; /-> x✝⁸ : x✝⁹ ∈ univ;  x✝⁶ : x✝⁷ ∈ range (s_sz ↑x✝⁹);  x✝⁴ : x✝⁵ ∈ univ  ⊢ (↑x✝⁹ + (s_lo ↑x✝⁹ + x✝⁷) + (2 * ↑x✝³ + (ix x % 2 + min (↑x✝⁵) 1 + ↑x✝⁹) % 2) + (2 * ↑x✝¹ + (ix y % 2 + min (↑x✝⁵) 1 + (s_lo ↑x✝⁹ + x✝⁷)) % 2)) % 2 = 1 -/ omega

omit hj in
lemma F_le {H} (l : c < 2 ∧ g_D ≤ N) (h : Nr (un (@sw X A _ t H)) (un (tb (@ix A (s_R j)) (s_F0 j c))) 3.3e-7) (k : ∀ r s x y, H r s x y = H s r y x) (p) :
    bil (N := N) H (up t p) (up t p) ≤ qf (tb (@ix A (s_R j)) (s_F (2 * j + c))) p := by
  refine le_of_eq_of_le (b := qf (sw t H) p) (by simp only [qf, sw, pad 0 l.2]; sum_ac [bil, up, Qv]) ?_
  --> ⊢ qf (sw t H) p ≤ qf (tb ix (s_F (2 * j + c))) p
  have this (x y) : @ix A (s_R j) x = ix y ↔ x = y := (Enum.ix (R_even f) .fin .fin).iff
  rw [s_F_eq, mul_comm 2 j]; refine le_of_add_le_add_right (((sym_near (y := ix) (B := fun z => sw t H z.1 z.2 + if z.1 = z.2 then 1 / 2 ^ 21 else 0)
    (C := fun z => tb ix (s_F0 j c) z.1 z.2 + if z.1 = z.2 then 1 / 2 ^ 21 else 0) (e := 3.3e-7) (by simpa [Nr, un] using h) (fun x y => ?_) (fun x y o => ?_) fun _ _ _ => ?_).mono
    (e' := 1 / 2 ^ 21) (by norm_num)).qf p |>.trans_eq' (by vals []))
  --> x y : Fin A × Fin (s_R j)
  --> ⊢ (sw t H (x, y).1 (x, y).2 + if (x, y).1 = (x, y).2 then 1 / 2 ^ 21 else 0) = sw t H (y, x).1 (y, x).2 + if (y, x).1 = (y, x).2 then 1 / 2 ^ 21 else 0
  · simp only [eq_comm (a := x), sw, k _ _ (x.1, _) (y.1, _), add_left_inj]; rw [sum_comm]; congr! 3; simp only [band, eq_comm]; /-> a✝¹ : x✝¹ ∈ range g_D;  a✝ : x✝ ∈ range g_D  ⊢ ∑ x_1, ∑ x_2, vl t (t / 2 * g_D + x✝) ↑x.2 ↑x_1 * H x✝¹ x✝ (y.1, x_2) (x.1, x_1) * vl t (t / 2 * g_D + x✝¹) ↑y.2 ↑x_2 = ∑ x_1, ∑ x_2, vl t (t / 2 * g_D + x✝¹) ↑y.2 ↑x_1 * H x✝¹ x✝ (y.1, x_1) (x.1, x_2) * vl t (t / 2 * g_D + x✝) ↑x.2 ↑x_2 -/ sum_perm
  swap; vals [tb, pos_eq l.1, this, val_two 134217728]; /-> x✝² x✝¹ : Fin A × Fin (s_R j);  x✝ : ix x✝¹ ≤ ix x✝²  ⊢ (n_val (s_F0 j c (ix x✝²) (ix x✝¹)) + if x✝² = x✝¹ then 1 / 2 ^ 21 else 0) = n_val (s_F0 j c (ix x✝²) (ix x✝¹)) + if x✝² = x✝¹ then ↑134217728 / 2 ^ 48 else 0 -/ norm_num
  --> x y : ℕ;  o : (x + y) % 2 = 1
  --> ⊢ n_val (n_add (s_F0 ((j * 2 + c) / 2) ((j * 2 + c) % 2) x y) (if x = y then 268435456 else 0)) = 0
  have this (t c) : n_val (s_sand t c x y) = 0 := by
    have e := R_even f (j := t); have := lo_par e x; have := lo_par e y; have := pos_par (k := s_k) (by simp [s_k]) c
    --> e : s_R t % 2 = 0;  this✝¹ : (x / s_R t + n_lo (s_R t) x) % 2 = x % 2
    --> this✝ : (y / s_R t + n_lo (s_R t) y) % 2 = y % 2;  this : c * s_k % 2 = 0
    rw [s_sand, s_S_eq, plain_ev]; rw [Nat.add_mod, ix_par e, ix_par e]; /-> ⊢ ((s_R t + (c * s_k + x / s_R t) + y / s_R t) % 2 + (n_lo (s_R t) x + n_lo (s_R t) y) % 2) % 2 = 1 -/ omega
  vals [s_F0, this, show x ≠ y by omega, s_G_eq, s_mm.out, s_mm.dot]; rw [dots_ev]; /-> ⊢ (if x / s_R ((j * 2 + c) / 2) < s_A ((j * 2 + c) / 2 + (j * 2 + c) % 2) then if (j * 2 + c) % 2 = 0 then 0 + 0 else 0 else 0) + 0 = 0 -/ simp
  --> ⊢ ((s_last + 1) * s_m + n_kE + ((s_last + 1 - (j * 2 + c) / 2) * s_m + y) + ((s_last + 1 - (j * 2 + c) / 2) * s_m + x)) % 2 = 1
  simpa [Nat.add_mod, pos_par m_even, f.of_nucleus.dat.size.1, add_comm] using o
lemma inner (h : wd j ≤ X ∧ g_D ≤ N) (y : Fin s_k → Fin X × Fin N → ℝ) (p : Fin s_k × Fin R → ℝ) (e : s_R j = R) : ∑ u, fm (s_link 0 j) 5 (of fun a (l : Fin N) => sg (o_neg l) * y a (u, l)) ≤
    qf (tb ix (s_F (2 * j + 1))) p + s_kap j * ∑ a, nn (y a - Qm (2 * min j 1) *ᵥ (p ⟨a, ·⟩)) := by
  subst e; grw [sum_le_sum fun u _ => twist f hj (of fun a => up (2 * min j 1) p (a, u)) fun a l => y a (u, l), sum_add_distrib,
    ← F_le f (t := 2 * min j 1) (H := fun r s (p q : _ × Fin X) => if p.2 = q.2 then gm j 4 r s p.1 q.1 else 0) ⟨one_lt_two, h.2⟩]
  --> p : Fin s_k × Fin (s_R j) → ℝ
  --> ⊢ ∑ x, fm j 4 (of fun a => up (2 * min j 1) p (a, x)) + ∑ x, s_kap j * ∑ a, ∑ l, (y a (x, l) - of (fun a => up (2 * min j 1) p (a, x)) a l) ^ 2 ≤ bil (fun r s p q => if p.2 = q.2 then gm j 4 r s p.1 q.1 else 0) (up (2 * min j 1) p) (up (2 * min j 1) p) + …
  · refine (congrArg₂ (· + ·) ?_ (by sum_ac [nn, Pi.sub_apply, up, Qm])).le
    --> ⊢ ∑ x, fm j 4 (of fun a => up (2 * min j 1) p (a, x)) = bil (fun r s p q => if p.2 = q.2 then gm j 4 r s p.1 q.1 else 0) (up (2 * min j 1) p) (up (2 * min j 1) p)
    simp only [fm, bil, sum_comm (γ := _ × _) (α := Fin N)]; simp [Fintype.sum_prod_type]; /-> ⊢ ∑ x, ∑ a, ∑ r, ∑ b, ∑ s, band ↑r ↑s * (gm j 4 (↑r) (↑s) a b * (up (2 * min j 1) p (a, x) r * up (2 * min j 1) p (b, x) s)) = ∑ x, ∑ x_1, ∑ x_2, ∑ x_3, ∑ x_4, band ↑x ↑x_1 * (gm j 4 (↑x) (↑x_1) x_2 x_4 * (up (2 * min j 1) p (x_2, x_3) x * up (2 * min j 1) p (x_4, x_3) x_1)) -/ sum_perm
  --> p : Fin s_k × Fin (s_R j) → ℝ
  --> ⊢ Nr (un (sw (2 * min j 1) fun r s p q => if p.2 = q.2 then gm j 4 r s p.1 q.1 else 0)) (un (tb ix (s_F0 j 1))) 33e-8
  · exact ((sand_near f (fun _ => 3 * j + 2) (by simpa [wd, s_R] using h.1) (by omega) (by simp [s_kern, gm, Nat.mul_add_div, mul_comm (vl ..)])).eq (fun _ => rfl)
      (by simp [un, tb, s_F0, s_A, ix, ix_hi (R_even f)])).mono (by norm_num)
  --> p : Fin s_k × Fin (s_R j) → ℝ
  --> ⊢ ∀ (r s : ℕ) (x y : Fin s_k × Fin X), (if x.2 = y.2 then gm j 4 r s x.1 y.1 else 0) = if y.2 = x.2 then gm j 4 s r y.1 x.1 else 0
  · intro r s _ _; /-> r s : ℕ;  x✝ y✝ : Fin s_k × Fin X  ⊢ (if x✝.2 = y✝.2 then gm j 4 r s x✝.1 y✝.1 else 0) = if y✝.2 = x✝.2 then gm j 4 s r y✝.1 x✝.1 else 0 -/ simp only [gm, g_comm r s, eq_comm]
def gd (p : Fin A × Fin X) := p.1.1 + p.2
lemma F0_le (h : wd j ≤ X ∧ g_D ≤ N) (p : Fin (s_A j) × Fin (s_R j) → ℝ) :
    bil (N := N) (Hk j (Wm j ·) (@gd X (s_A j)) · · · ·) (up (min j 1) p) (up (min j 1) p) ≤ s_x 0 j * nn p - qf (tb ix (s_gap j)) p := by
  have e := R_even f (j := j); have m : min j 1 / 2 = 0 ∧ vl (min j 1) = vl j := ⟨by omega, by ext; /-> e : s_R j % 2 = 0  ⊢ vl (min j 1) x✝² x✝¹ x✝ = vl j x✝² x✝¹ x✝ -/ simp [vl, wd]⟩
  --> e : s_R j % 2 = 0
  have this k := (l2_add_le ..).trans (add_le_add (sand_near f (t := min j 1) (H := (rest j (@gd X _) · · · ·)) (3 * j + ix · % 2)
    ⟨by simpa [wd] using h.1, by simp [s_R], by unfold s_A s_k s_kh; split <;> omega⟩ (by omega) k) (G_near f hj))
  refine (F_le f ⟨two_pos, h.2⟩ (le_of_eq_of_le (congrArg l2 (funext fun (x, y) => ?_)) ((this fun r s x y d _ => ?_).trans (by norm_num))) (fun r s x y => ?_) p).trans_eq ?_ <;> clear this; rotate_right
  --> x✝ : (Fin (s_A j) × Fin (s_R j)) × Fin (s_A j) × Fin (s_R j);  x y : Fin (s_A j) × Fin (s_R j)
  --> ⊢ un (sw (min j 1) fun x1 x2 x3 x4 => …) (x, y) - un (tb ix (s_F0 j 0)) (x, y) = un (sw (min j 1) fun x1 x2 x3 x4 => rest j gd x1 x2 x3 x4) (x, y) - (fun z => n_val (s_sand (min j 1) (3 * j + ix z.1 % 2) (ix z.1) (ix z.2))) (x, y) + ((fun z => ∑ r ∈ range g_D, ∑ s ∈ range g_D, band r s * TT j r s z.1 z.2) (x, y) - un (tb ix (s_G (s_last + 1 - j))) (x, y))
  · vals [un, tb, s_F0, ix, ix_hi e, Fin.is_lt, add_zero, sub_add_sub_comm, sub_left_inj, sw, ← sum_add_distrib, ← mul_add]; congr! 3 with r a s b
    --> r : ℕ;  a : r ∈ range g_D;  s : ℕ;  b : s ∈ range g_D
    --> ⊢ ∑ x_1, ∑ x_2, vl (min j 1) (min j 1 / 2 * g_D + r) ↑x.2 ↑x_1 * Hk j (fun x => Wm j ↑x) gd r s (x.1, x_1) (y.1, x_2) * vl (min j 1) (min j 1 / 2 * g_D + s) ↑y.2 ↑x_2 = ∑ x_1, ∑ x_2, vl (min j 1) (min j 1 / 2 * g_D + r) ↑x.2 ↑x_1 * rest j gd r s (x.1, x_1) (y.1, x_2) * vl (min j 1) (min j 1 / 2 * g_D + s) ↑y.2 ↑x_2 + TT j r s x y
    have {r} (l : r ∈ range g_D) : r < planes j := le_add_self.trans_lt (plane_lt l (t := min j 1) (by omega)) |>.trans_eq (by simp [planes])
    simp only [Hk, Matrix.add_apply, mul_add, add_mul, sum_add_distrib, add_right_inj]
    --> ⊢ ∑ x_1, ∑ x_2, … * (∑ x, (Wm j ↑x)ᵀ * tab s_k s_k (s_diff j (min (↑x) 1) r s) * Wm j ↑x) (x.1, x_1) (y.1, x_2) * … = TT j r s x y
    sum_ac [TT, Tv, sum_range, dot_eq f h.1, pl_lt f hj, this a, this b, Fin.is_lt, fun a : Fin _ => a.2.trans_le (R_le f j).1, and_self, Wm, tab, m, zero_mul, zero_add]
  --> r s : ℕ;  x : Fin (s_A j) × Fin (s_R j);  y : Fin (s_A j);  d x✝ : Fin X
  --> ⊢ vl (min j 1) (min j 1 / 2 * g_D + r) ↑x.2 ↑d * rest j gd r s (x.1, d) (y, x✝) = if d = x✝ then n_val (s_kern (3 * j + ix x % 2) r s ↑x.1 ↑y) * vl (min j 1) (min j 1 / 2 * g_D + r) ↑x.2 ↑d else 0
  · by_cases k : (r + x.2 + d) % 2 = 1; /-> k : (r + ↑x.2 + ↑d) % 2 = 1 -/ simp [m, vl_ev k]
    --> k : ¬(r + ↑x.2 + ↑d) % 2 = 1
    simp [rest, diagonal_apply, s_kern, s_rest, ix, ix_par e, gd, val_if, val_zero, Fin.val_inj]; clear * - k; /-> ⊢ (if x.1 = y ∧ d = x✝ then … * n_val (s_g j (2 + (↑x.1 + ↑d) % 2) r s 0 0) else 0) = if d = x✝ then if (↑x.1 + ↑x.2) % 2 % 3 = 2 then n_val (s_g ((3 * j + (↑x.1 + ↑x.2) % 2) / 3) 4 r s ↑x.1 ↑y) * … else if x.1 = y then n_val (s_g ((3 * j + (↑x.1 + ↑x.2) % 2) / 3) (2 + ((↑x.1 + ↑x.2) % 2 % 3 + r) % 2) r s 0 0) * vl (min j 1) (min j 1 / 2 * g_D + r) ↑x.2 ↑d else 0 else 0 -/ grind
  --> r s : ℕ;  x y : Fin (s_A j) × Fin X
  --> ⊢ Hk j (fun x => Wm j ↑x) gd r s x y = Hk j (fun x => Wm j ↑x) gd s r y x
  · simp only [Hk, Matrix.add_apply]; congr 1; simp only [rest, g_comm r s]; /-> ⊢ diagonal (fun p => n_val (s_g j (2 + gd p % 2) s r 0 0)) x y = diagonal (fun p => n_val (s_g j (2 + gd p % 2) s r 0 0)) y x -/ exact (isSymm_diagonal _).apply y x
    --> ⊢ (∑ x, (Wm j ↑x)ᵀ * tab s_k s_k (s_diff j (min (↑x) 1) r s) * Wm j ↑x) x y = (∑ x, (Wm j ↑x)ᵀ * tab s_k s_k (s_diff j (min (↑x) 1) s r) * Wm j ↑x) y x
    sum_ac [tab, s_diff, val_sub, g_comm r s, show ∀ c a b, n_val (s_rest j (c + a) r s a b) = n_val (s_rest j (c + b) s r b a) by simp +contextual [s_rest, val_if, g_comm r s, eq_comm]]
  --> ⊢ qf (tb ix (s_F (2 * j + 0))) p = s_x 0 j * nn p - qf (tb ix (s_gap j)) p
  · unfold tb; vals [s_gap, s_x, ix, (Enum.ix e .fin .fin).iff]; /-> ⊢ qf (fun a b => n_val (s_F (2 * j + 0) (n_ix (s_R j) ↑a.1 ↑a.2) (n_ix (s_R j) ↑b.1 ↑b.2))) p = n_val (2 * (s_rawx 0 j + 1)) * nn p - (n_val (2 * (s_rawx 0 j + 1)) * nn p - qf (fun i j_1 => n_val (s_F (2 * j) (n_ix (s_R j) ↑i.1 ↑i.2) (n_ix (s_R j) ↑j_1.1 ↑j_1.2))) p) -/ simp
lemma big (c) (l : c < 2 ∧ s_A (j + c) = A ∧ s_R j = R) (p) : 0 ≤ qf (fun x y : Fin A × Fin R => s_big j c (ix x) (ix y)) p := by
  obtain ⟨l, rfl, rfl⟩ := l; have e := R_even f (j := j); have k (x) : let b := 7 + 2 * c + x % 2; ¬b < 5 ∧ b ≠ 5 ∧ b ≠ 6 ∧ ¬b < 7 ∧ b / 9 = c ∧ s_at (b + 1) (x / 2) = x := by simp only [s_at]; /-> l : c < 2;  p : Fin (s_A (j + c)) × Fin (s_R j) → ℝ;  e : s_R j % 2 = 0  ⊢ ¬7 + 2 * c + x % 2 < 5 ∧ 7 + 2 * c + x % 2 ≠ 5 ∧ 7 + 2 * c + x % 2 ≠ 6 ∧ ¬7 + 2 * c + x % 2 < 7 ∧ (7 + 2 * c + x % 2) / 9 = c ∧ 2 * (x / 2) + (7 + 2 * c + x % 2 + 1) % 2 = x -/ omega
  --> l : c < 2;  p : Fin (s_A (j + c)) × Fin (s_R j) → ℝ;  e : s_R j % 2 = 0
  refine psd_blocks (n := fun b => s_dim j (7 + 2 * c + b) 0) (A := fun b => s_entry j (7 + 2 * c + b) 0) (ix · % 2) (ix · / 2) (fun x => ⟨psds f hj _ _, ?_⟩) (fun x y => ?_) p
  --> x : Fin (s_A (j + c)) × Fin (s_R j)  ⊢ ix x / 2 < s_dim j (7 + 2 * c + ix x % 2) 0
  · have := (ix_lt e x.2.2).2 x.1.2; have := pos_par e (s_A (j + c)); simp [s_dim, k, ix]; /-> this✝ : n_ix (s_R j) ↑x.1 ↑x.2 < s_A (j + c) * s_R j;  this : s_A (j + c) * s_R j % 2 = 0  ⊢ n_ix (s_R j) ↑x.1 ↑x.2 / 2 < s_A (j + c) * s_R j / 2 -/ omega
  --> x y : Fin (s_A (j + c)) × Fin (s_R j)
  --> ⊢ s_big j c (ix x) (ix y) = if ix x % 2 = ix y % 2 then s_entry j (7 + 2 * c + ix x % 2) 0 (ix x / 2) (ix y / 2) else 0
  generalize ix x = x, ix y = y; split_ifs with h; simp only [s_entry, k, if_false]; /-> x y : ℕ;  h : x % 2 = y % 2  ⊢ s_big j c x y = s_big j c x (s_at (7 + 2 * c + x % 2 + 1) (y / 2)) -/ simp only [h, k]
  --> x y : ℕ;  h : ¬x % 2 = y % 2  ⊢ s_big j c x y = 0
  have a (t) : n_val (s_F t x y) = 0 := s_F_eq ▸ sym_ev _ _ (by omega)
  have b (x) (h : x % 2 = 1) : s_phi (x / n_kE) (n_lo n_kE x) = 0 := if_neg (by rw [lo_par f.of_nucleus.dat.size.1]; /-> h✝ : ¬x✝ % 2 = y % 2;  a : ∀ (t : ℕ), n_val (s_F t x✝ y) = 0;  h : x % 2 = 1  ⊢ ¬x % 2 = 0 -/ omega)
  vals [s_big, s_gap, s_core, a, mul_eq_zero.2 (.imp (b x) (b y) (by omega)), show x ≠ y by omega, s_N_eq, s_mm.out, s_mm.dot]; rw [dots_ev]; /-> ⊢ (if j = 0 then if c = 0 then 0 - 0 else 0 + 0 - 0 else 0 + if c = 0 then 0 else 1024 * (0 - 0)) = 0 -/ simp
  --> ⊢ ((s_last + 1) * s_m + ((j - 1) * s_m + y) + ((j - 1) * s_m + x)) % 2 = 1
  have := pos_par m_even (s_last + 1); have := pos_par m_even (j - 1); /-> this✝ : (s_last + 1) * s_m % 2 = 0;  this : (j - 1) * s_m % 2 = 0 -/ omega
def row (Y : Matrix (Fin A × Fin X) (Fin N) ℝ) (a : Fin A) (q : Fin X × Fin N) := Y (a, q.1) q.2
def dn (t : ℕ) (Y : Matrix (Fin A × Fin X) (Fin N) ℝ) (x : Fin A × Fin R) := ((Qm t)ᵀ *ᵥ row Y x.1) x.2
lemma outer (h : wd j ≤ X ∧ g_D ≤ N) (l : s_A j = A ∧ s_R j = R ∧ min j 1 = t) (Y p)
    (k : e + 1024 * (s_x 0 j * nn p - qf (tb ix (s_gap j)) p) ≤ 2 * p ⬝ᵥ @dn N X A R t Y + s_eps j * ∑ a, nn (row Y a)) :
    ∃ x, e + 1024 * bil (Hk j (Wm j ·) gd · · · ·) x x ≤ 2 * ip x Y + s_eps j * ip Y Y := by
  obtain ⟨rfl, rfl, rfl⟩ := l; use up (min j 1) p; grw [F0_le f hj h, k]; apply le_of_eq; /-> Y : Matrix (Fin (s_A j) × Fin X) (Fin N) ℝ;  p : Fin (s_A j) × Fin (s_R j) → ℝ;  k : e + 1024 * (s_x 0 j * nn p - qf (tb ix (s_gap j)) p) ≤ 2 * p ⬝ᵥ dn (min j 1) Y + s_eps j * ∑ a, nn (row Y a)  ⊢ 2 * p ⬝ᵥ dn (min j 1) Y + s_eps j * ∑ a, nn (row Y a) = 2 * ip (up (min j 1) p) Y + s_eps j * ip Y Y -/ congr 1 <;> sum_ac [ip, up, dn, Qm, row, nn]
omit hj f
def times (j : ℕ) (B : ℕ → ℕ → ℝ) (x y : ℕ) := ∑ a ∈ range s_m, n_val (s_F j x a) * B y a
variable {B : ℕ → ℕ → ℝ} (ev : ∀ x y, (x + y) % 2 = 1 → B x y = 0)
include ev
lemma times_odd (x y) (h : (x + y) % 2 = 1) : times j B x y = 0 := sum_eq_zero fun a _ => s_F_eq ▸ mul_eq_zero.2 (.imp (sym_ev x a) (ev y a) (by omega))
lemma times_le {A C D} (ok : s_mm.bad A C ((s_last + 1) * s_m) (s_m / 2) err = 0) (hx : Enum s_m x) (l : j ≤ s_last) (a : Nr (fun z : Fin s_m × Fin s_m => B z.1 z.2) (un (tb Fin.val D)) e)
    (k : (A j, C j) = (fun x z => s_F c x (s_at x z), fun x z => D x (s_at x z))) : Nr (fun z => times c B (x z.1) (x z.2)) (un (tb x (s_mm.out A C ((s_last + 1) * s_m) (s_m / 2) err j))) (20 * e + err) := by
  have := m_even; rw [Prod.mk.injEq] at k
  --> k : (A j = fun x z => s_F c x (s_at x z)) ∧ C j = fun x z => D x (s_at x z);  this : s_m % 2 = 0
  refine mm_near (F := fun z => B (x z.1) (s_at (x z.1) z.2)) ok hx ⟨le_rfl, by grw [l, Nat.succ_mul]⟩ (k.2 ▸ a.comp (fun z : ι × Fin (s_m / 2) => (⟨_, hx.lt z.1⟩, ⟨s_at (x z.1) z.2, by rw [s_at]; /-> z : ι × Fin (s_m / 2)  ⊢ 2 * ↑z.2 + x z.1 % 2 < s_m -/ omega⟩))
    (by simp +contextual [Function.Injective, hx.iff, s_at, Fin.val_inj])) fun a b => ?_
  --> a b : ι
  --> ⊢ times c B (x (a, b).1) (x (a, b).2) = if x b % 2 = x a % 2 then ∑ z, n_val (A j (x a) ↑z) * B (x (b, z).1) (s_at (x (b, z).1) ↑(b, z).2) else 0
  split; swap; /-> h✝ : ¬x b % 2 = x a % 2  ⊢ times c B (x (a, b).1) (x (a, b).2) = 0 -/ exact times_odd ev (x a) (x b) (by omega)
  --> h✝ : x b % 2 = x a % 2
  --> ⊢ times c B (x (a, b).1) (x (a, b).2) = ∑ z, n_val (A j (x a) ↑z) * B (x (b, z).1) (s_at (x (b, z).1) ↑(b, z).2)
  rw [times, show range s_m = range (2 * (s_m / 2)) by congr; omega, sum_at (x a) fun _ h => by rw [s_F_eq, sym_ev _ _ h, zero_mul]]; /-> ⊢ ∑ z, n_val (s_F c (x (a, b).1) (s_at (x a) ↑z)) * B (x (a, b).2) (s_at (x a) ↑z) = … -/ simp only [k, s_at, ‹x b % 2 = _›]
omit ev
include f
lemma N_le (l : j ≤ s_last) (z) : qf (tb ix (s_N j)) z ≤ qf (tb ix (s_gap (j + 1))) (z ᵥ* of (tb (@ix s_k s_P) (s_F (2 * (j + 1) + 1)))) + 2.2e-9 * nn z := by
  have e : Ev2 (s_gap (j + 1)) := fun x y h => by vals [s_gap, s_F_eq, sym_ev x y h, show x ≠ y by omega, sub_self]
  have x : Enum s_m (@ix s_k s_P) := .ix (R_even f (j := 1)) .fin .fin
  have a := times_le e (s_bM_eq.symm.trans f.ok.2.1) .fin l .refl rfl; rw [← s_M_eq] at a
  --> a : Nr (fun z => times (2 * (j + 1) + 1) (fun x y => n_val (s_gap (j + 1) x y)) ↑z.1 ↑z.2) (un (tb Fin.val (s_M j))) (20 * 0 + 1e-10)
  refine ((s_N_eq ▸ times_le (times_odd e) (s_bN_eq.symm.trans f.ok.2.2) x l a rfl).symm.qf z).trans_eq (congrArg₂ _ (by sum_ac [qf, times, ← x _, tb, vecMul]) (by norm_num))
end
end Sg

end

section -- Co.Rows

/-! The rows of `g_dot` that make up `E V`. -/
namespace Co
noncomputable section
open Finset Matrix Numerics Sp Chance
open Nu hiding mat op_norm
open Dt (mat)
open scoped Kronecker Matrix.Norms.Frobenius


def Rw (s : ℕ) : Matrix Ix (Fin g_k) ℝ := of fun a i => row (g_at s i) a
lemma val_K (a x) : n_val (g_col 0 x a) = dK x a - d_K 1 x a / 2 ^ 92 := by simp [g_col, val_mk, dK, wide_eq]; /-> ⊢ (16 * ↑(d_K 0 x a) - 2251799813685248) / 2 ^ 48 = (↑(d_K 0 x a) * 2 ^ 48 + ↑(d_K 1 x a) - 2 ^ 95) / 2 ^ 92 - ↑(d_K 1 x a) / 2 ^ 92 -/ ring
lemma Vm_pure {a i} (h : Vm a i ≠ 0) : (a + i : ℕ) % 2 = 0 ∧ d_neg a = g_neg i := by
  by_contra g; /-> g : ¬((↑a + ↑i) % 2 = 0 ∧ d_neg ↑a = g_neg ↑i)  ⊢ False -/ exact h (by rw [Vm, of_apply, g_V, if_neg g]; exact wide_zero)

variable (f : Facts_gdot)
include f

lemma par (s i) : g_at s i % 2 = (s + i) % 2 := by have := @ix_par _ s i f.plan.1; unfold g_at; /-> this : n_ix g_k s i % 2 = (s + i) % 2  ⊢ (6 * g_half + n_ix g_k s i) % 2 = (s + i) % 2 -/ omega
lemma Rw_eq (s a i) : Rw s a i = if (s + i + a) % 2 = 0 then n_val (g_Qw s (i / 2) a) else 0 := by
  simp only [Rw, of_apply, row, g_row, gn, a.2.not_ge, false_or, show (g_at s i + a) % 2 = 1 ↔ ¬(s + i + a) % 2 = 0 by have := par f s i; omega, ite_not]
  --> ⊢ n_val (if (s + ↑i + ↑a) % 2 = 0 then if 6 * g_half ≤ g_at s ↑i then g_Qw ((g_at s ↑i - 6 * g_half) / g_k) (n_lo g_k (g_at s ↑i - 6 * g_half) / 2) ↑a else if g_at s ↑i % (2 * g_half) < d_chi then g_col (g_at s ↑i / (2 * g_half)) (↑a) (g_at s ↑i % (2 * g_half)) else 0 else 0) = …
  simp only [g_at, Nat.add_sub_cancel_left, ix_hi f.plan.1 i.2, ix_lo f.plan.1 i.2, le_self_add, if_true, val_if, val_zero]
lemma thin_max {A : Matrix Ix (Fin g_k) ℝ} {c} (h : ∀ a b, |A a b| ≤ c) (h0 : autoParam ( 0 ≤ c ) _root_.TopCat.Presheaf.restrictOpen._auto_1) : ‖A‖ ≤ 1024 * c :=
  norm_max h h0 1024 (by simp only [Fintype.card_fin]; /-> ⊢ d_chi * g_k ≤ 1024 * 1024 -/ grw [← gn, f.of_gmul.size.1, f.plan.2.2.1])

lemma P_near : ‖Rw 0 - Col 0 * Vm‖ ≤ 1024 * ((2048 : ℕ) / 2 ^ 47) := thin_max f fun a i => by
  --> ⊢ |(Rw 0 - Col 0 * Vm) a i| ≤ ↑2048 / 2 ^ 47
  obtain ⟨l, m⟩ : d_chi ≤ 2 * g_half ∧ g_half ≤ 2048 := by have := f.of_gmul.size.1; have := gn; unfold g_half; /-> this✝ : g_n ≤ 4096;  this : g_n = d_chi  ⊢ d_chi ≤ 2 * ((g_n + 1) / 2) ∧ (g_n + 1) / 2 ≤ 2048 -/ omega
  rw [Matrix.sub_apply, Rw_eq f, mul_apply]; split; swap
  --> h✝ : ¬(0 + ↑i + ↑a) % 2 = 0  ⊢ |0 - ∑ j, Col 0 a j * Vm j i| ≤ ↑2048 / 2 ^ 47
  · rw [sum_eq_zero fun b _ => mul_eq_zero.2 (or_iff_not_imp_right.2 fun h => show Col 0 a b = 0 from ev_col 0 _ _ (by have := Vm_pure h; omega))]; /-> ⊢ |0 - 0| ≤ ↑2048 / 2 ^ 47 -/ norm_num
  --> h✝ : (0 + ↑i + ↑a) % 2 = 0  ⊢ |n_val (g_Qw 0 (↑i / 2) ↑a) - ∑ j, Col 0 a j * Vm j i| ≤ ↑2048 / 2 ^ 47
  rw [g_Qw, if_pos rfl, g_P_eq, g_P.x]; simp only [g_term_eq, show 2 * (i.1 / 2) + a.1 % 2 = i by omega]
  --> ⊢ |n_val (n_sum.out (fun k => n_mul (g_KV ((g_k + ↑a) * g_half + k)) (g_KV (↑i * g_half + k))) g_half) - ∑ j, Col 0 a j * Vm j i| ≤ ↑2048 / 2 ^ 47
  refine (val_dot _ _ m).trans_eq' (congrArg (|_ - ·|) (((sum_congr rfl fun k h => ?_).trans (sum_stride (n := d_chi) (p := a % 2)
    (F := fun b => if d_chi ≤ b then 0 else n_val (g_col 0 a b) * d_wide (g_V b i) 0) fun b _ => ite_eq_left_iff.2 fun _ => by rw [ev_col 0 _ _ (by omega), zero_mul]).symm).trans ?_))
  --> k : ℕ;  h : k ∈ range g_half
  --> ⊢ n_val (g_KV ((g_k + ↑a) * g_half + k)) * n_val (g_KV (↑i * g_half + k)) = if d_chi ≤ 2 * k + ↑a % 2 then 0 else n_val (g_col 0 (↑a) (2 * k + ↑a % 2)) * d_wide (g_V (2 * k + ↑a % 2) ↑i) 0
  · simp only [g_KV, pos_eq (mem_range.1 h), gn, i.2, Nat.add_sub_cancel_left, if_true, if_false, show i.1 % 2 = a % 2 ∧ (g_k + a) % 2 = a % 2 ∧ ¬g_k + a < g_k by have := f.plan.1; /-> this : g_k % 2 = 0 -/ omega]
    --> ⊢ n_val (if d_chi ≤ 2 * k + ↑a % 2 then 0 else g_col 0 (↑a) (2 * k + ↑a % 2)) * n_val (if d_chi ≤ 2 * k + ↑a % 2 then 0 else n_mk (16 * g_V (2 * k + ↑a % 2) ↑i) 2251799813685248) = …
    split <;> simp only [val_zero, val_mk, wide_eq] <;> push_cast <;> ring
  --> ⊢ (∑ b ∈ range d_chi, if d_chi ≤ b then 0 else n_val (g_col 0 (↑a) b) * d_wide (g_V b ↑i) 0) = ∑ j, Col 0 a j * Vm j i
  · exact (sum_range _).trans (sum_congr rfl fun b _ => if_neg b.2.not_ge)
lemma Q_near {s} (h : s < g_D) : ‖Rw (s + 2) - mat (hatZ s) * Rw 0‖ ≤ 1024 * (1 / 2 ^ 48 * 16) := thin_max f fun a i => by
  --> ⊢ |(Rw (s + 2) - mat (hatZ s) * Rw 0) a i| ≤ 1 / 2 ^ 48 * 16
  have H := heap_of (M := g_mem) (val := fun _ j a w => if w = 0 then g_P a j else 0) fun p => (g_mem.eq_def p).trans (by kernel_rfl)
  --> H : Heap (fun x j a w => if w = 0 then g_P a j else 0) g_mem
  have w (b) (h : b < g_n) : value g_mem (i / 2) b = int (g_P b (i / 2)) ∧ g_mem (i / 2 * (14 * g_G0) + (2 * b + 1)) < 2 ^ 64 := by
    obtain ⟨_, _, -, -, e, l⟩ := H.word h (i / 2); have := f.ok b h (i / 2) (by have := f.plan.1; /-> w✝¹ w✝ : ℕ → ℕ;  e : value g_mem (↑i / 2) b = ↑(int (if 0 = 0 then g_P b (↑i / 2) else 0)) + 2 ^ 25 * ↑(int (if 1 = 0 then g_P b (↑i / 2) else 0));  l : g_mem (↑i / 2 * (14 * g_G0) + (2 * b + 1)) ≤ ((if 1 = 0 then g_P b (↑i / 2) else 0) + if 0 = 0 then g_P b (↑i / 2) else 0) + 1;  this : g_k % 2 = 0  ⊢ ↑i / 2 < g_k / 2 -/ omega)
    --> w✝¹ w✝ : ℕ → ℕ
    --> e : value g_mem (↑i / 2) b = ↑(int (if 0 = 0 then g_P b (↑i / 2) else 0)) + 2 ^ 25 * ↑(int (if 1 = 0 then g_P b (↑i / 2) else 0))
    --> l : g_mem (↑i / 2 * (14 * g_G0) + (2 * b + 1)) ≤ ((if 1 = 0 then g_P b (↑i / 2) else 0) + if 0 = 0 then g_P b (↑i / 2) else 0) + 1
    --> this : g_P b (↑i / 2) < 18446744073709551615
    exact ⟨by simp [e, show int 0 = 0 from rfl], by simp at l; /-> l : g_mem (↑i / 2 * (14 * g_G0) + (2 * b + 1)) ≤ g_P b (↑i / 2) + 1  ⊢ g_mem (↑i / 2 * (14 * g_G0) + (2 * b + 1)) < 2 ^ 64 -/ omega⟩
  simp only [Matrix.sub_apply, Rw_eq f, mul_apply]; split; swap
  --> h✝ : ¬(s + 2 + ↑i + ↑a) % 2 = 0
  --> ⊢ |0 - ∑ x, mat (hatZ s) a x * if (0 + ↑i + ↑x) % 2 = 0 then n_val (g_Qw 0 (↑i / 2) ↑x) else 0| ≤ 1 / 2 ^ 48 * 16
  · rw [sum_eq_zero fun b _ => by split; rw [mat, of_apply, hatZ, dZ_zero (by omega)]; all_goals simp]; /-> ⊢ |0 - 0| ≤ 1 / 2 ^ 48 * 16 -/ norm_num
  --> h✝ : (s + 2 + ↑i + ↑a) % 2 = 0
  --> ⊢ |n_val (g_Qw (s + 2) (↑i / 2) ↑a) - ∑ x, mat (hatZ s) a x * if (0 + ↑i + ↑x) % 2 = 0 then n_val (g_Qw 0 (↑i / 2) ↑x) else 0| ≤ 1 / 2 ^ 48 * 16
  obtain ⟨P, -, e, l⟩ := H.leg f.of_gmul (id := 12 + s) (by have := f.plan; unfold g_ids; omega) a.2 (lt_add_one _) (w · · |>.2) 0 100
  --> P : ℕ → ℤ
  --> e : ∀ (M' : ℕ → ℕ), Upto M' g_mem (↑i / 2 + 1) → ∀ (w x : ℕ), int (g_leg.out M' (12 + s) (↑a) (↑i / 2) 0 100 w x) = int x + P w
  --> l : |↑(P 0) - sgn 0 * 2 ^ 100 / 2 ^ 100 * ∑ b ∈ range g_n, ent (12 + s) (↑a) b * value g_mem (↑i / 2) b| ≤ 16
  refine scale l (abs_of_pos (by simp)).le ?_
  --> ⊢ (n_val (g_Qw (s + 2) (↑i / 2) ↑a) - …) = 1 / 2 ^ 48 * (↑(P 0) - sgn 0 * 2 ^ 100 / 2 ^ 100 * ∑ b ∈ range g_n, ent (12 + s) (↑a) b * value g_mem (↑i / 2) b)
  rw [g_Qw, if_neg (by simp), if_neg (by simp), Nat.add_sub_cancel, g_Q_eq, g_Q.out, val_eq, e _ fun _ _ => rfl, gn, sum_range]; simp only [mul_sub, Finset.mul_sum]
  --> ⊢ (↑(int 0 + P 0) / 2 ^ 48 - …) = 1 / 2 ^ 48 * ↑(P 0) - ∑ i_1, 1 / 2 ^ 48 * (sgn 0 * 2 ^ 100 / 2 ^ 100 * (ent (12 + s) ↑a ↑i_1 * value g_mem (↑i / 2) ↑i_1))
  refine congrArg₂ _ (by simp [show int 0 = 0 from rfl]; ring) (sum_congr rfl fun b _ => ?_)
  --> b : Fin d_chi;  x✝ : b ∈ univ
  --> ⊢ (mat (hatZ s) a b * if (0 + ↑i + ↑b) % 2 = 0 then n_val (g_Qw 0 (↑i / 2) ↑b) else 0) = 1 / 2 ^ 48 * (sgn 0 * 2 ^ 100 / 2 ^ 100 * (ent (12 + s) ↑a ↑b * value g_mem (↑i / 2) ↑b))
  rw [(w b b.2).1]; split; swap; /-> h✝ : ¬(0 + ↑i + ↑b) % 2 = 0  ⊢ mat (hatZ s) a b * 0 = 1 / 2 ^ 48 * (sgn 0 * 2 ^ 100 / 2 ^ 100 * (ent (12 + s) ↑a ↑b * ↑(int (g_P (↑b) (↑i / 2))))) -/ · rw [ent_out (by omega)]; /-> ⊢ mat (hatZ s) a b * 0 = 1 / 2 ^ 48 * (sgn 0 * 2 ^ 100 / 2 ^ 100 * (0 * ↑(int (g_P (↑b) (↑i / 2))))) -/ simp
  --> h✝ : (0 + ↑i + ↑b) % 2 = 0
  --> ⊢ mat (hatZ s) a b * n_val (g_Qw 0 (↑i / 2) ↑b) = 1 / 2 ^ 48 * (sgn 0 * 2 ^ 100 / 2 ^ 100 * (ent (12 + s) ↑a ↑b * ↑(int (g_P (↑b) (↑i / 2)))))
  simp [ent, gn, b.2.not_ge, mat, g_Qw, val_eq, sgn]; /-> ⊢ hatZ s ↑a ↑b * (↑(int (g_P (↑b) (↑i / 2))) / 2 ^ 48) = (2 ^ 48)⁻¹ * (hatZ s ↑a ↑b * ↑(int (g_P (↑b) (↑i / 2)))) -/ ring

variable {t : Net} {K : ℕ → ℕ → ℝ} (z : t.HasZ K)
include z
lemma K_near : Op (Col 0 - mat K) 2.4e-10 := ((op_K f z).2.2.symm.add (op_norm (op_max f (c := (2 ^ 48 : ℕ) / 2 ^ 92) fun a b => by
  --> ⊢ |(Col 0 - mat dK) a b| ≤ ↑(2 ^ 48) / 2 ^ 92
  grw [← d_K_lt 1 a b]; simp [Col, mat, val_K, abs_div] : ‖Col 0 - mat dK‖ ≤ _))).eq (sub_add_sub_cancel' ..).symm (by norm_num)

variable {V : Matrix Ix (Fin g_k) ℝ} (iso : Vᵀ * V = 1) (near : ‖Vm - V‖ ≤ 1e-10)
include iso near
lemma KV_near : Op (Rw 0 - mat K * V) 2e-8 := by
  have k := K_near f z
  --> k : Op (Col 0 - mat K) 24e-11
  refine (((op_norm (P_near f)).add ((k.add (op_K f z).1).mul (op_norm near))).add (k.mul (op_iso iso))).eq ?_ (by norm_num); /-> ⊢ Rw 0 - mat K * V = Rw 0 - Col 0 * Vm + (Col 0 - mat K + mat K) * (Vm - V) + (Col 0 - mat K) * V -/ simp [Matrix.mul_sub, Matrix.sub_mul]

theorem near_X {n s} {B B' : Matrix Ix (Fin n) ℝ} (hB : Op (B - B') 2e-8) (o : Op B' 8) (h : s < g_D) (neg : Fin n → ℕ) (tol) {r : Fin n → ℕ}
    (hr : ∀ j, (r j < 6 * g_half + g_k ∧ r j % 2 = j % 2) ∧ row (r j) = Bᵀ j) :
    ‖diagonal (sg <| neg ·) * (B'ᵀ * (mat (hatZ s) * (mat K * V))) * diagonal (fun i : Fin g_k => sg (g_neg i)) - of fun (j : Fin n) (i : Fin g_k) =>
      n_val (if (s + j + i) % 2 = 0 then n_flip (neg j) (n_flip (g_neg i) (g_dot tol (g_at (s + 2) i) (r j))) else 0)‖ ≤
    5e-7 * ‖mat (hatZ s)‖ + (√(n * g_k : ℕ) * ((tol + 4200 : ℕ) * n_unit) + 1e-9) := by
  let X : Matrix (Fin n) (Fin g_k) ℝ := of fun j i => n_val (g_dot tol (g_at (s + 2) i) (r j))
  have e : ‖X - Bᵀ * Rw (s + 2)‖ ≤ √(n * g_k : ℕ) * ((tol + 4200 : ℕ) * n_unit) := by
    refine (norm_l2 _).trans_le ((l2_abs_le fun p => (dot_row f tol (Nat.add_lt_add_left ((ix_lt (i := s + 2) f.plan.1 p.2.2).2 (by omega)) _) (hr p.1).1.1).trans_eq' ?_).trans ?_)
    --> p : Fin n × Fin g_k
    --> ⊢ |n_val (g_dot tol (6 * g_half + n_ix g_k (s + 2) ↑p.2) (r p.1)) - row (6 * g_half + n_ix g_k (s + 2) ↑p.2) ⬝ᵥ row (r p.1)| = |(X - Bᵀ * Rw (s + 2)) p.1 p.2|
    · rw [(hr _).2, dotProduct_comm]; /-> ⊢ |… - Bᵀ p.1 ⬝ᵥ …| = |(X - Bᵀ * Rw (s + 2)) p.1 p.2| -/ rfl
    --> ⊢ (l2 fun p => ↑(tol + 4200) / 2 ^ 48) ≤ √↑(n * g_k) * (↑(tol + 4200) * n_unit)
    · rw [l2_const (by positivity)]; simp [n_unit]; /-> ⊢ √↑n * √↑g_k * ((↑tol + 4200) / 2 ^ 48) ≤ √↑n * √↑g_k * ((↑tol + 4200) * 281474976710656⁻¹) -/ linarith only
  have sg {n} (f : Fin n → ℕ) : Op (diagonal (sg <| f ·)) 1 := op_diag zero_le_one fun _ => (sg_abs _).le
  grw [show of _ = diagonal (Nu.sg <| neg ·) * X * diagonal (fun i : Fin g_k => Nu.sg (g_neg i)) from ?_, ← Matrix.sub_mul, ← Matrix.mul_sub, norm_right (sg _), (sg _).fro, norm_sub_rev,
    show X - _ = X - Bᵀ * Rw (s + 2) + (B - B' + B')ᵀ * (Rw (s + 2) - mat (hatZ s) * Rw 0 + mat (hatZ s) * (Rw 0 - mat K * V)) + (B - B')ᵀ * (mat (hatZ s) * (mat K * V)) by
      simp [Matrix.mul_sub, Matrix.sub_mul], norm_add₃_le, e, (hB.add o).T.fro, hB.T.fro, norm_add_le, Q_near f h, norm_right (KV_near f z iso near), norm_right ((op_K f z).1.mul (op_iso iso))]
  --> ⊢ 1 * (1 * (… + (2e-8 + 8) * (1024 * (1 / 2 ^ 48 * 16) + 2e-8 * ‖mat (hatZ s)‖) + 2e-8 * (8 * 1 * ‖mat (hatZ s)‖))) ≤ 5e-7 * ‖mat (hatZ s)‖ + (√↑(n * g_k) * (↑(tol + 4200) * n_unit) + 1e-9)
  · linarith only [norm_nonneg (mat (hatZ s))]
  --> ⊢ (of …) = (diagonal fun x => Nu.sg (neg x)) * X * diagonal fun i => Nu.sg (g_neg ↑i)
  ext j i; simp only [mul_diagonal, diagonal_mul, of_apply, X]; split; /-> j : Fin n;  i : Fin g_k;  h✝ : (s + ↑j + ↑i) % 2 = 0  ⊢ n_val (n_flip (neg j) …) = Nu.sg (neg j) * n_val (g_dot tol (g_at (s + 2) ↑i) (r j)) * Nu.sg (g_neg ↑i) -/ · simp only [val_flip]; /-> ⊢ Nu.sg (neg j) * (Nu.sg (g_neg ↑i) * …) = Nu.sg (neg j) * n_val (g_dot tol (g_at (s + 2) ↑i) (r j)) * Nu.sg (g_neg ↑i) -/ ring
  --> j : Fin n;  i : Fin g_k;  h✝ : ¬(s + ↑j + ↑i) % 2 = 0
  --> ⊢ n_val 0 = Nu.sg (neg j) * n_val (g_dot tol (g_at (s + 2) ↑i) (r j)) * Nu.sg (g_neg ↑i)
  rw [g_dot_eq, prod_odd (by have := par f (s + 2) i; have := (hr j).1; omega)]; /-> ⊢ n_val 0 = Nu.sg (neg j) * n_val 0 * Nu.sg (g_neg ↑i) -/ simp [val_zero]

end
end Co

end

section -- Co.Grow

/-! The random tests of num/grow.py. -/
namespace Co
noncomputable section
open Finset Matrix Numerics Sp Chance
open Nu hiding mat op_norm
open Dt (mat)
open scoped Kronecker Matrix.Norms.Frobenius


variable (f : Facts_grow) {T : ℕ}
include f

lemma weights (T) (h : T < 3) (a : Ix) : 1 ≤ g_W T a ∧ g_W T a ≤ (if T = 0 then 150 else 1 : ℕ) := (f.weights T h a (lt_max_of_lt_left a.2)).2.2.1
lemma Ran.start {e v} (r : Ran e T v) (h : T < 3) (p) (hp : p = if T = 0 then 36 else 44) : Near (reg v (g_job T 0 0) p) (probe e T) (64 * (1 / 2 ^ p * 1)) :=
  r.other f.of_gdot (f.plan T h).1 p fun a _ _ _ h _ _ => by rw [g_formula, if_pos h, probe, vc, hp]; /-> ⊢ g_W T ↑a * (↑(p_z e 255 ↑a) - 255) / 16 = g_W T ↑a * (↑(p_z e 255 ↑a) - 255) * ↑(if T = 0 then 4294967296 else 1099511627776) / 2 ^ if T = 0 then 36 else 44 -/ split <;> push_cast <;> ring
omit f in
lemma norm_reg (v j p) : l2 (reg v j p / vc (g_W T)) = √(g_result.norm v T j) / 2 ^ p := by
  rw [g_result.norm, gn]; /-> ⊢ l2 (reg v j p / vc (g_W T)) = √(∑ a ∈ range d_chi, (v j a / g_W T a) ^ 2) / 2 ^ p -/ simp [l2, reg, div_right_comm _ (2 ^ p : ℝ), div_pow _ (2 ^ p : ℝ), ← sum_div, sum_range, vc, Real.sqrt_div' _ (sq_nonneg _)]

theorem power {κ S B M ε p δ} [Fintype κ] {A : Matrix κ Ix ℝ} (T2 : T < 2) (hT : ∀ v, l2 v ≤ 8 * l2 (S *ᵥ v))
    (h : ∀ e v k, g_plan T k = 0 → Ran e T v → (T = 0 → Solved v k) → Stp S B A (reg v (g_job T k 0) p) (reg v (g_job T k 12) p) M ε)
    (hp : p = 32 + 8 * T + 4) (hM : M = if T = 0 then 1.1 else 0.08) (hδ : δ = (if T = 0 then 0.08 else 0.025) / 16 - 64 * (1 / 2 ^ p * 1 : ℝ))
    (hε : let W := if T = 0 then 150 else 1; 0 ≤ ε ∧ (1.5 + (2000 * T : ℕ)) * ((W : ℕ) * ε) ≤ δ ∧ 0.05 ≤ M * W ∧ 0.001 ≤ δ) (u) : l2 (A *ᵥ u) ≤ g_mu T * l2 (S *ᵥ u) := by
  have T3 : T < 3 := by omega
  obtain ⟨m0, m1, -⟩ := f.weights T T3 0 (by simp); have hw := weights f T T3
  --> m0 : 0 < g_mu T;  m1 : g_mu T ≤ if T = 1 then 8e-2 else 1.1
  --> hw : ∀ (a : Ix), 1 ≤ g_W T ↑a ∧ g_W T ↑a ≤ ↑(if T = 0 then 150 else 1)
  have W0 (a : Ix) : g_W T a ≠ 0 := by linarith [hw a]
  have dg (x) : (dm (g_W T)⁻¹ * S) *ᵥ x = S *ᵥ x / vc (g_W T) := by ext; /-> x✝ : Ix  ⊢ ((dm (g_W T)⁻¹ * S) *ᵥ x) x✝ = (S *ᵥ x / vc (g_W T)) x✝ -/ simp [← mulVec_mulVec, dm, mulVec_diagonal, inv_mul_eq_div, vc]
  let M := Aᵀ * A + Bᵀ * B - g_mu T ^ 2 • (Sᵀ * S)
  have e (u v) : u ⬝ᵥ M *ᵥ v = A *ᵥ u ⬝ᵥ A *ᵥ v + B *ᵥ u ⬝ᵥ B *ᵥ v - g_mu T ^ 2 * (S *ᵥ u ⬝ᵥ S *ᵥ v) := by
    simp only [M, sub_mulVec, add_mulVec, smul_mulVec, ← mulVec_mulVec, dotProduct_sub, dotProduct_add, dotProduct_smul, dot_T, smul_eq_mul]
  have := nonpos_of_eigen (M := M) (T := dm (g_W T)⁻¹ * S) (by simp [M]) (.mul (by simp [dm, Pi.isUnit_iff, W0]) ?_) (fun v l l0 one eig => ?_) u
  --> this : u ⬝ᵥ M *ᵥ u ≤ 0
  · simp only [e, l2_dot] at this
    --> this : l2 (A *ᵥ u) ^ 2 + l2 (B *ᵥ u) ^ 2 - g_mu T ^ 2 * l2 (S *ᵥ u) ^ 2 ≤ 0
    exact le_of_sq_le_sq (by linarith [sq_nonneg (l2 (B *ᵥ u))]) (by l2_pos)
  --> ⊢ IsUnit S
  · refine mulVec_injective_iff_isUnit.1 fun a b h => sub_eq_zero.1 (dotProduct_self_eq_zero.1 ?_)
    --> a b : Ix → ℝ;  h : S *ᵥ a = S *ᵥ b  ⊢ (a - b) ⬝ᵥ (a - b) = 0
    rw [l2_dot, (l2_nonneg _).antisymm' ((hT _).trans (by simp [mulVec_sub, h, l2]))]; /-> ⊢ 0 ^ 2 = 0 -/ simp
  --> v : Ix → ℝ;  l : ℝ;  l0 : 0 < l;  one : l2 ((dm (g_W T)⁻¹ * S) *ᵥ v) = 1
  --> eig : ∀ (u : Ix → ℝ), u ⬝ᵥ M *ᵥ v = l * (dm (g_W T)⁻¹ * S) *ᵥ u ⬝ᵥ (dm (g_W T)⁻¹ * S) *ᵥ v  ⊢ False
  simp only [dg, e] at one eig
  --> one : l2 (S *ᵥ v / vc (g_W T)) = 1
  --> eig : ∀ (u : Ix → ℝ), A *ᵥ u ⬝ᵥ A *ᵥ v + B *ᵥ u ⬝ᵥ B *ᵥ v - g_mu T ^ 2 * S *ᵥ u ⬝ᵥ S *ᵥ v = l * (S *ᵥ u / vc (g_W T)) ⬝ᵥ (S *ᵥ v / vc (g_W T))
  have st {e w} (r : Ran e T w) (ok : T = 0 → ∀ k < g_steps T, Solved w k) (k) (hk : k ≤ g_steps T) : |(S *ᵥ v / vc (g_W T)) ⬝ᵥ (reg w (g_job T 0 0) p / vc (g_W T))| ≤
      |(S *ᵥ v / vc (g_W T)) ⬝ᵥ (reg w (g_job T k 0) p / vc (g_W T))| + (if T = 0 then 0.08 else 0.025) / 16 * k := by
    induction k with
    --> hk : 0 ≤ g_steps T  ⊢ … ≤ |(S *ᵥ v / vc (g_W T)) ⬝ᵥ (reg w (g_job T 0 0) p / vc (g_W T))| + … * ↑0
    | zero => simp
    | succ k ih =>
      --> ih : k ≤ g_steps T → |(S *ᵥ v / vc (g_W T)) ⬝ᵥ (reg w (g_job T 0 0) p / vc (g_W T))| ≤ |(S *ᵥ v / vc (g_W T)) ⬝ᵥ (reg w (g_job T k 0) p / vc (g_W T))| + (if T = 0 then 8e-2 else 25e-3) / 16 * ↑k
      --> hk : k + 1 ≤ g_steps T
      --> ⊢ … ≤ |(S *ᵥ v / vc (g_W T)) ⬝ᵥ (reg w (g_job T (k + 1) 0) p / vc (g_W T))| + … * ↑(k + 1)
      have pl := (f.plan T T3).2 k (by omega); obtain ⟨a0, a1⟩ := (f.weights T T3 (k % 8) (by omega)).2.2.2
      --> pl : g_plan T k = 0;  a0 : 0 ≤ g_alpha T (k % 8 % 8);  a1 : g_alpha T (k % 8 % 8) ≤ 1.5 + ↑(2000 * T)
      have n := r.other f.of_gdot (show g_plan.end T k = 0 by rw [g_plan_eq] at pl; split_ifs at pl <;> omega) p
        (x := fun a => reg w (g_job T k 0) p a + g_alpha T (k % 8 % 8) * vc (g_W T) a ^ 2 *
          (reg w (g_job T k 12) p a - g_mu T ^ 2 * reg w (g_job T k 0) p a)) fun a _ _ _ h e c => by simp [g_formula, h, e, c, reg, g_plan.J, vc]; /-> r : Ran e✝ T w;  a : Ix;  h : g_ops x✝² = 5;  e : g_ops (x✝² + 3) = k % 8;  c : 5 = 5 → x✝¹ = w (g_plan.J T k 0) ↑a ∧ x✝ = w (g_plan.J T k 12) ↑a  ⊢ w (g_job T k 0) ↑a / 2 ^ p + g_alpha T (k % 8) * g_W T ↑a ^ 2 * (w (g_job T k 12) ↑a / 2 ^ p - g_mu T ^ 2 * (w (g_job T k 0) ↑a / 2 ^ p)) = (w (g_job T k 0) ↑a + g_alpha T (k % 8) * g_W T ↑a ^ 2 * (w (g_job T k 12) ↑a - g_mu T ^ 2 * w (g_job T k 0) ↑a)) / 2 ^ p -/ ring
      --> n : Near (reg w (g_job T (k + 1) 0) p) (fun a => reg w (g_job T k 0) p a + g_alpha T (k % 8 % 8) * vc (g_W T) a ^ 2 * (reg w (g_job T k 12) p a - g_mu T ^ 2 * reg w (g_job T k 0) p a)) (64 * (1 / 2 ^ p * 1))
      have := (h e w k pl r (ok · k hk)).keep m0.le (m1.trans_eq (by rw [hM]; interval_cases T <;> rfl)) a0 l0 (Nat.cast_nonneg _) (W := vc (g_W T)) hw ⟨hε.2.1.trans' (by have := hε.1; gcongr), hε.2.2⟩ (hT v)
        one fun u => by simpa only [dotProduct_comm] using eig u
      --> this : |(S *ᵥ v / vc (g_W T)) ⬝ᵥ (reg w (g_job T k 0) p / vc (g_W T))| ≤ |(S *ᵥ v / vc (g_W T)) ⬝ᵥ ((fun i => reg w (g_job T k 0) p i + g_alpha T (k % 8 % 8) * vc (g_W T) i ^ 2 * (reg w (g_job T k 12) p i - g_mu T ^ 2 * reg w (g_job T k 0) p i)) / vc (g_W T))| + δ
      grw [ih (by omega), this, n.le (W := vc (g_W T)) (hw · |>.1) one, hδ]; push_cast; /-> ⊢ … + 64 * (1 / 2 ^ p * 1) + (… - 64 * (1 / 2 ^ p * 1)) + (if T = 0 then 8e-2 else 25e-3) / 16 * ↑k ≤ |(S *ᵥ v / vc (g_W T)) ⬝ᵥ (reg w (g_job T (k + 1) 0) p / vc (g_W T))| + (if T = 0 then 8e-2 else 25e-3) / 16 * (↑k + 1) -/ linarith only
  generalize S *ᵥ v / vc (g_W T) = q at one st
  --> q : Ix → ℝ;  one : l2 q = 1
  --> st : ∀ {e : Draw} {w : ℕ → ℕ → ℝ}, Ran e T w → … → ∀ k ≤ g_steps T, |q ⬝ᵥ …| ≤ |q ⬝ᵥ …| + …
  obtain ⟨q, rfl⟩ := vc_onto q
  --> q : ℕ → ℝ;  one : l2 (vc q) = 1
  --> st : ∀ {e : Draw} {w : ℕ → ℕ → ℝ}, Ran e T w → … → ∀ k ≤ g_steps T, |vc q ⬝ᵥ …| ≤ |vc q ⬝ᵥ …| + …
  obtain ⟨d, lt, le⟩ := Pr.test1 f.test (g_tries T) 255 d_chi {()} fun _ => q
  --> d : Draw
  --> lt : ∀ T < 3, ∑ j ∈ range (g_tries T), g_run (Chance.part d j) T ^ 2 < min 1000000 (p_k1 (g_tries T) 255)
  --> le : p_k1 (g_tries T) 255 * ∑ i ∈ {()}, ∑ a ∈ range d_chi, q a ^ 2 ≤ ∑ j ∈ range (g_tries T), ∑ i ∈ {()}, (Pr.dot (Chance.part d j) 255 d_chi fun a => q a) ^ 2
  replace lt := lt T T3
  --> lt : ∑ j ∈ range (g_tries T), g_run (Chance.part d j) T ^ 2 < min 1000000 (p_k1 (g_tries T) 255)
  simp only [sum_singleton, show ∑ a ∈ range d_chi, q a ^ 2 = 1 by simpa [l2, sum_range, vc] using one, mul_one, lt_min_iff] at le lt
  --> le : p_k1 (g_tries T) 255 ≤ ∑ x ∈ range (g_tries T), (Pr.dot (Chance.part d x) 255 d_chi fun a => q a) ^ 2
  --> lt : … < 1000000 ∧ ∑ j ∈ range (g_tries T), g_run (Chance.part d j) T ^ 2 < p_k1 (g_tries T) 255
  refine lt.2.not_ge (le.trans (sum_le_sum fun j hj => ?_))
  --> j : ℕ;  hj : j ∈ range (g_tries T)
  --> ⊢ (Pr.dot (Chance.part d j) 255 d_chi fun a => q a) ^ 2 ≤ g_run (Chance.part d j) T ^ 2
  have h := (single_le_sum (fun j _ => sq_nonneg _) hj).trans_lt lt.1
  --> h : g_run (Chance.part d j) T ^ 2 < 1000000
  generalize part d j = d at h
  --> le : p_k1 (g_tries T) 255 ≤ ∑ x ∈ range (g_tries T), (Pr.dot (Chance.part d✝ x) 255 d_chi fun a => q a) ^ 2
  --> lt : ∑ j ∈ range (g_tries T), g_run (Chance.part d✝ j) T ^ 2 < 1000000 ∧ ∑ j ∈ range (g_tries T), g_run (Chance.part d✝ j) T ^ 2 < p_k1 (g_tries T) 255
  --> h : g_run d T ^ 2 < 1000000  ⊢ (Pr.dot d 255 d_chi fun a => q a) ^ 2 ≤ g_run d T ^ 2
  obtain ⟨w, r, e⟩ := run_spec h
  --> w : ℕ → ℕ → ℝ;  r : Ran d T w;  e : g_run d T = g_result.out w T
  rw [e, g_result.out, if_neg T2.ne] at h ⊢; split <;> rename_i ok; swap; · norm_num [if_neg ok] at h
  --> h : (if T = 1 ∨ ∀ k < g_steps T, ∀ a < g_n, |w (g_job T k 11) a - w (g_job T k 0) a| ≤ 32 ∧ |w (g_job T k 13) a - w (g_job T k 15) a - w (g_job T k 10) a| ≤ 32 then √(g_result.norm w T (g_job T (g_steps T) 0)) / ↑(2 ^ (32 + 8 * T)) + (if T = 0 then 8e-2 else 25e-3) * ↑(g_steps T) + 1e-7 else 1000) ^ 2 < 1000000
  --> ok : T = 1 ∨ ∀ k < g_steps T, ∀ a < g_n, |w (g_job T k 11) a - w (g_job T k 0) a| ≤ 32 ∧ |w (g_job T k 13) a - w (g_job T k 15) a - w (g_job T k 10) a| ≤ 32
  --> ⊢ … ≤ (√(g_result.norm w T (g_job T (g_steps T) 0)) / ↑(2 ^ (32 + 8 * T)) + (if T = 0 then 8e-2 else 25e-3) * ↑(g_steps T) + 1e-7) ^ 2
  rw [← sq_abs, show Pr.dot d _ d_chi q = 16 * (vc q ⬝ᵥ (probe d T / vc (g_W T))) by
    simp only [Pr.dot, sum_range, dotProduct, Finset.mul_sum, Pi.div_apply, vc, probe, div_right_comm _ (16 : ℝ), mul_div_cancel_left₀ _ (W0 _)]
    --> ⊢ ∑ i, q ↑i * (↑(p_z d 255 ↑i) - ↑255) = ∑ i, 16 * (q ↑i * ((↑(p_z d 255 ↑i) - 255) / 16))
    exact sum_congr rfl fun a _ => by push_cast; ring, abs_mul]
  --> ⊢ (|16| * |vc q ⬝ᵥ (probe d T / vc (g_W T))|) ^ 2 ≤ …
  gcongr
  --> ⊢ |16| * |vc q ⬝ᵥ (probe d T / vc (g_W T))| ≤ … + 1e-7
  grw [(r.start f T3 p (by split <;> omega)).le (W := vc (g_W T)) (hw · |>.1) one, st r (by rintro rfl; exact ok.resolve_left (by simp)) _ le_rfl, abs_dot, one, norm_reg, hp]
  --> ⊢ |16| * (1 * (… / 2 ^ (32 + 8 * T + 4)) + (if T = 0 then 8e-2 else 25e-3) / 16 * ↑(g_steps T) + 64 * (1 / 2 ^ (32 + 8 * T + 4) * 1)) ≤ √(g_result.norm w T (g_job T (g_steps T) 0)) / ↑(2 ^ (32 + 8 * T)) + … + 1e-7
  clear * - T2; interval_cases T <;> norm_num <;> linarith

variable {t : Net} {K : ℕ → ℕ → ℝ} (z : t.HasZ K) (hR : t.R = R K)
include z

theorem fro (o : Op A1 8.1) : ‖A1 * perp‖ ≤ g_mu 2 := by
  have m0 := (f.weights 2 (by simp) 0 (by simp)).1; have W (a : Ix) : g_W 2 a = 1 := ge_antisymm_iff.2 (by simpa using weights f 2 (by simp) a)
  --> m0 : 0 < g_mu 2
  generalize hM : A1 * perp = M; choose A hA using fun i => vc_onto (M i)
  --> M : Matrix (Fin g_D0 × Ix) Ix ℝ;  hM : A1 * perp = M;  A : Fin g_D0 × Ix → ℕ → ℝ
  --> hA : ∀ (i : Fin g_D0 × Ix), vc (A i) = M i  ⊢ ‖M‖ ≤ g_mu 2
  replace hA (i) (a : Ix) : A i a = _ := congrFun (hA i) a
  --> hA : ∀ (i : Fin g_D0 × Ix) (a : Ix), A i ↑a = M i a
  obtain ⟨d, lt, le⟩ := Pr.test1 f.test (g_tries 2) 255 d_chi univ A
  --> d : Draw
  --> lt : ∀ T < 3, ∑ j ∈ range (g_tries T), g_run (Chance.part d j) T ^ 2 < min 1000000 (p_k1 (g_tries T) 255)
  --> le : p_k1 (g_tries 2) 255 * ∑ i, ∑ a ∈ range d_chi, A i a ^ 2 ≤ ∑ j ∈ range (g_tries 2), ∑ i, (Pr.dot (Chance.part d j) 255 d_chi fun a => A i a) ^ 2
  replace lt := lt_min_iff.1 (lt 2 (by simp)); simp only [sum_range (n := d_chi), hA, ← norm2] at le
  --> lt : ∑ j ∈ range (g_tries 2), g_run (Chance.part d j) 2 ^ 2 < 1000000 ∧ ∑ j ∈ range (g_tries 2), g_run (Chance.part d j) 2 ^ 2 < p_k1 (g_tries 2) 255
  --> le : p_k1 (g_tries 2) 255 * ‖M‖ ^ 2 ≤ …
  refine le_of_sq_le_sq (Pr.le_of_test le (lt_of_le_of_lt ?_ (mul_lt_mul_of_pos_right lt.2 (by positivity)))) m0.le
  --> ⊢ ∑ j ∈ range (g_tries 2), ∑ i, (Pr.dot (Chance.part d j) 255 d_chi fun a => A i a) ^ 2 ≤ (∑ j ∈ range (g_tries 2), g_run (Chance.part d j) 2 ^ 2) * g_mu 2 ^ 2
  rw [Finset.sum_mul]; gcongr with j hj; obtain ⟨v, r, e⟩ := run_spec (lt.1.trans_le' (single_le_sum (fun j _ => sq_nonneg (g_run (part d j) 2)) hj))
  --> j : ℕ;  hj : j ∈ range (g_tries 2);  v : ℕ → ℕ → ℝ;  r : Ran (Chance.part d j) 2 v
  --> e : g_run (Chance.part d j) 2 = g_result.out v 2
  --> ⊢ ∑ i, (Pr.dot (Chance.part d j) 255 d_chi fun a => A i a) ^ 2 ≤ g_run (Chance.part d j) 2 ^ 2 * g_mu 2 ^ 2
  have n := ((r.start f (by simp) 44 rfl).next (o.mul (op_V f.of_gdot).2) (r.half f.of_gdot z (by simpa only [g_plan_eq, Nat.reduceEqDiff, if_false] using (f.plan 2 (by simp)).2 0 (by simp)) two_ne_zero)).symm.norm
  --> n : l2 ((A1 * perp) *ᵥ probe (Chance.part d j) 2) ≤ l2 (stack g_D0 fun s => reg v (g_job 2 0 6 + s) 33) + (8.1 * 2.21 * (64 * (1 / 2 ^ 44 * 1)) + 27e-7)
  rw [hM, show l2 (stack g_D0 fun s => reg v (g_job 2 0 6 + s) 33) = √(∑ s ∈ range g_D0, g_result.norm v 2 (g_job 2 0 6 + s)) / 2 ^ 33 by
    unfold g_result.norm; rw [gn]; simp [l2, stack, reg, Fintype.sum_prod_type, div_pow, ← sum_div, sum_range, W, Real.sqrt_div' _ (sq_nonneg _)]] at n
  --> n : l2 (M *ᵥ probe (Chance.part d j) 2) ≤ √(∑ s ∈ range g_D0, g_result.norm v 2 (g_job 2 0 6 + s)) / 2 ^ 33 + …
  rw [e, g_result.out, if_pos rfl, ← mul_pow, div_mul_cancel₀ _ m0.ne']
  --> ⊢ … ≤ (√(∑ s ∈ range g_D0, g_result.norm v 2 (g_job 2 0 6 + s)) / 536870912 + 1e-4) ^ 2
  refine le_of_eq_of_le (b := (16 * l2 (M *ᵥ probe (part d j) 2)) ^ 2) ?_ (pow_le_pow_left₀ (by l2_pos) (by linarith only [n]) 2)
  --> ⊢ ∑ i, (Pr.dot (Chance.part d j) 255 d_chi fun a => A i a) ^ 2 = (16 * l2 (M *ᵥ probe (Chance.part d j) 2)) ^ 2
  rw [← l2_const_mul (by simp), l2_sq]; congr! 2; /-> x✝ : Fin g_D0 × Ix;  a✝ : x✝ ∈ univ  ⊢ (Pr.dot (Chance.part d j) 255 d_chi fun a => A x✝ a) = 16 * (M *ᵥ probe (Chance.part d j) 2) x✝ -/ sum_ac [Pr.dot, sum_range, hA, probe, vc, W, Nat.cast_ofNat]

theorem tail {Q : Matrix Ix Ix ℝ} (oQ : Op Q 1) (hQ : Op (Q - perp) 1e-9) : Op (A0 K K * Q) (1.002 * g_mu 1 + 1e-8) ∧ ‖A0 K K * Q‖ ≤ 1.002 * g_mu 2 + 1e-8 := by
  have g := f.of_gdot; obtain ⟨m0, m1, -⟩ := f.weights 1 (by simp) 0 (by simp); obtain ⟨-, a, b, c, D, d, e⟩ := A_near g z
  --> g : Facts_gdot;  m0 : 0 < g_mu 1;  m1 : g_mu 1 ≤ if 1 = 1 then 8e-2 else 1.1;  a : ‖A0 K K‖ ≤ 8
  --> b : ‖A0 K K - A0 K dK‖ ≤ 2e-15;  c : ‖A0 K dK‖ ≤ 8.01;  D : Matrix (Fin g_D0 × Ix) (Fin g_D0 × Ix) ℝ
  --> d : Op D 196e-5;  e : A1 = (D + 1) * A0 K dK
  have p := power f one_lt_two (fun v => by rw [one_mulVec]; linarith [l2_nonneg v]) (fun _ _ _ h r _ => r.step1 g z h r) rfl rfl rfl (by norm_num)
  --> p : ∀ (u : Ix → ℝ), l2 ((A1 * perp) *ᵥ u) ≤ g_mu 1 * l2 (1 *ᵥ u)
  have q := fro f z (((d.add op_one).mul (op_norm c)).eq e); rw [e] at p q; generalize A0 K K = A, A0 K dK = B at *
  --> A B : Matrix (Fin g_D0 × Ix) (Fin d_chi) ℝ;  a : ‖A‖ ≤ 8;  b : ‖A - B‖ ≤ 2e-15;  c : ‖B‖ ≤ 8.01
  --> e : A1 = (D + 1) * B;  p : ∀ (u : Ix → ℝ), l2 (((D + 1) * B * perp) *ᵥ u) ≤ g_mu 1 * l2 (1 *ᵥ u)
  --> q : ‖(D + 1) * B * perp‖ ≤ g_mu 2
  --> ⊢ Op (A * Q) (1.002 * g_mu 1 + 1e-8) ∧ ‖A * Q‖ ≤ 1.002 * g_mu 2 + 1e-8
  have o : Op (B * perp) (1.002 * g_mu 1) := ⟨by positivity, fun u => by
    --> u : Ix → ℝ  ⊢ l2 ((B * perp) *ᵥ u) ≤ 1.002 * g_mu 1 * l2 u
    have := Near.norm (x := (B * perp) *ᵥ u) (y := ((D + 1) * B * perp) *ᵥ u) (.symm ((d.2 ((B * perp) *ᵥ u)).trans_eq' (by simp [Matrix.add_mul, add_mulVec, Matrix.mul_assoc])))
    --> this : l2 ((B * perp) *ᵥ u) ≤ l2 (((D + 1) * B * perp) *ᵥ u) + 196e-5 * l2 ((B * perp) *ᵥ u)
    grw [p, one_mulVec] at this; /-> this : l2 ((B * perp) *ᵥ u) ≤ g_mu 1 * l2 u + 196e-5 * l2 ((B * perp) *ᵥ u) -/ linarith only [this, l2_nonneg ((B * perp) *ᵥ u)]⟩
  have n : ‖A * Q - B * perp‖ ≤ 1e-8 := by
    grw [norm_sub_le_norm_sub_add_norm_sub _ (B * Q), ← Matrix.mul_sub, ← Matrix.sub_mul, norm_right oQ, norm_right hQ, b, c]; /-> ⊢ 1 * 2e-15 + 1e-9 * 8.01 ≤ 1e-8 -/ norm_num
  rw [Matrix.mul_assoc, Matrix.add_mul, Matrix.one_mul] at q
  --> q : ‖D * (B * perp) + B * perp‖ ≤ g_mu 2
  exact ⟨by simpa using o.add (op_norm n), by linarith only [n, q, norm_sub_norm_le (A * Q) (B * perp), norm_le_add_norm_add (B * perp) (D * (B * perp)), congrArg norm (add_comm (B * perp) (D * (B * perp))), d.fro (B * perp), norm_nonneg (B * perp)]⟩

theorem grow (u) : l2 (big _ (mat gS) *ᵥ stackU K *ᵥ u) ≤ g_rate * l2 (mat gS *ᵥ u) := by
  have g := f.of_gdot; obtain ⟨k, k', d⟩ := op_K g z
  --> g : Facts_gdot;  k : Op (mat K) 8;  k' : Op (mat dK) 8.001
  --> d : Op (mat K - mat dK) (1 / 2 ^ 73 * 8.001)
  have o := (op_LS g).2.kron.mul (((op_Y g).mul (((d.mul op_eta).mul k.T).add ((k'.mul op_eta).mul d.T))).mul (op_up fun a => (f.deep a a.2).1))
  --> o : Op (kroneckerMap (fun x1 x2 => x1 * x2) 1 (mat gS) * (pile d_D hatY * ((mat K - mat dK) * eta * (mat K)ᵀ + mat dK * eta * (mat K - mat dK)ᵀ) * up)) (16 * (8 * (1 / 2 ^ 73 * 8.001 * 1 * 8 + 8.001 * 1 * (1 / 2 ^ 73 * 8.001)) * 4 ^ g_deep))
  have := o.1
  --> this : 0 ≤ 16 * (8 * (1 / 2 ^ 73 * 8.001 * 1 * 8 + 8.001 * 1 * (1 / 2 ^ 73 * 8.001)) * 4 ^ g_deep)
  grw [Near.norm (y := (big d_D (mat gS) * stackU dK) *ᵥ u) (le_of_eq_of_le ?_ (o.2 u)),
    power f two_pos (le_S g) (fun _ _ _ h r ok => r.step0 g z h r (ok rfl)) rfl rfl rfl (by norm_num), le_S g u]
  --> ⊢ g_mu 0 * l2 (mat gS *ᵥ u) + 16 * (8 * (1 / 2 ^ 73 * 8.001 * 1 * 8 + 8.001 * 1 * (1 / 2 ^ 73 * 8.001)) * 4 ^ g_deep) * (8 * l2 (mat gS *ᵥ u)) ≤ g_rate * l2 (mat gS *ᵥ u)
  · rw [g_rate]; /-> ⊢ … ≤ (g_mu 0 + 2e-17 * 4 ^ g_deep) * l2 (mat gS *ᵥ u) -/ linarith [mul_nonneg (pow_nonneg (zero_le_four (α := ℝ)) g_deep) (l2_nonneg (mat gS *ᵥ u))]
  --> ⊢ l2 (big d_D (mat gS) *ᵥ stackU K *ᵥ u - (big d_D (mat gS) * stackU dK) *ᵥ u) = l2 ((kroneckerMap (fun x1 x2 => x1 * x2) 1 (mat gS) * (pile d_D hatY * ((mat K - mat dK) * eta * (mat K)ᵀ + mat dK * eta * (mat K - mat dK)ᵀ) * up)) *ᵥ u)
  simp only [mulVec_mulVec, ← sub_mulVec, stackU, ← Matrix.mul_sub, ← Matrix.sub_mul, transpose_sub]; congr 5; /-> ⊢ mat K * eta * (mat K)ᵀ - mat dK * eta * (mat dK)ᵀ = (mat K - mat dK) * eta * (mat K)ᵀ + mat dK * eta * ((mat K)ᵀ - (mat dK)ᵀ) -/ noncomm_ring

include hR
theorem metric_U (u) : (t.sL fun s => t.nG (t.apU u s)) ≤ g_rate ^ 2 * t.nG u := by
  have := pow_le_pow_left₀ (l2_nonneg _) (grow f z ((sig * mat K) *ᵥ vc u)) 2
  --> this : l2 (big d_D (mat gS) *ᵥ stackU K *ᵥ (sig * mat K) *ᵥ vc u) ^ 2 ≤ (g_rate * l2 (mat gS *ᵥ (sig * mat K) *ᵥ vc u)) ^ 2
  unfold Net.apU; simp only [nG_eq z, vc_bond z, hR, mat_R, ← mulVec_mulVec _ (mat gS), mulVec_mulVec _ (sig * _), K_U z, ← mul_pow]
  --> ⊢ (t.sL fun s => l2 (mat gS *ᵥ (mat (hatY s) * (mat K * eta * (mat K)ᵀ) * up * (sig * mat K)) *ᵥ vc u) ^ 2) ≤ (g_rate * l2 (mat gS *ᵥ (sig * mat K) *ᵥ vc u)) ^ 2
  refine le_of_eq_of_le ?_ this
  --> ⊢ … = l2 (big d_D (mat gS) *ᵥ stackU K *ᵥ (sig * mat K) *ᵥ vc u) ^ 2
  rw [Net.sL, eventually_constant_sum (fun s h => by
    --> s : ℕ;  h : s ≥ d_D
    --> ⊢ l2 (mat gS *ᵥ (mat (hatY s) * (mat K * eta * (mat K)ᵀ) * up * (sig * mat K)) *ᵥ vc u) ^ 2 = 0
    simp [show mat (hatY s) = 0 by ext; simp [mat, hatY, dZ_zero (.inl h)], l2]) z.le, sum_range]
  --> ⊢ ∑ i, l2 (mat gS *ᵥ (mat (hatY ↑i) * (mat K * eta * (mat K)ᵀ) * up * (sig * mat K)) *ᵥ vc u) ^ 2 = …
  simp only [l2_sq, Fintype.sum_prod_type, big, kron_vec, stackU, ← mulVec_mulVec]; /-> ⊢ ∑ x, ∑ i, (mat gS *ᵥ mat (hatY ↑x) *ᵥ mat K *ᵥ eta *ᵥ (mat K)ᵀ *ᵥ up *ᵥ sig *ᵥ mat K *ᵥ vc u) i ^ 2 = ∑ x, ∑ x_1, (mat gS *ᵥ fun b => (pile d_D hatY *ᵥ mat K *ᵥ eta *ᵥ (mat K)ᵀ *ᵥ up *ᵥ sig *ᵥ mat K *ᵥ vc u) (x, b)) x_1 ^ 2 -/ rfl

theorem metric_inv (u) : t.n2 u ≤ g_hI ^ 2 * t.nG (t.apC u) := by
  have g := f.of_gdot; have e := (op_W g).2.2
  --> g : Facts_gdot;  e : (Wt * dm fun x => 32 / ↑(g_wa x)) = 1
  have d : Op (Wt * up * Wt) g_hI := by
    simp only [Wt, up, dm, diagonal_mul_diagonal]; /-> ⊢ Op (diagonal fun i => ↑(g_wa ↑i) / 32 * 4 ^ d_k ↑i * (↑(g_wa ↑i) / 32)) g_hI -/ exact op_diag (sq_nonneg _) fun a => (f.deep a a.2).2.trans_eq' (by simp [abs_div]; /-> a : Ix  ⊢ (↑(g_wa ↑a) / 32) ^ 2 * 4 ^ d_k ↑a = ↑(g_wa ↑a) / 32 * 4 ^ d_k ↑a * (↑(g_wa ↑a) / 32) -/ ring)
  have o := (op_eta.mul ((op_WK g z).T.mul (d.mul (op_sgn d_sig)))).mono (d := g_hI) (by simp)
  --> o : Op (eta * (((dm fun x => 32 / ↑(g_wa x)) * mat K)ᵀ * (Wt * up * Wt * dm fun a => sgn (d_sig a)))) g_hI
  unfold Net.apC; grw [n2_eq z, nG_eq z, vc_bond z, hR, mat_R, ← mulVec_mulVec, ← mulVec_mulVec, ← L_le g, ← le_L g, l2_sq (_ *ᵥ _), ← o.sq, ← l2_sq, ← sig.eq_1]
  --> ⊢ l2 (vc u) ^ 2 ≤ l2 ((eta * (((dm fun x => 32 / ↑(g_wa x)) * mat K)ᵀ * (Wt * up * Wt * sig))) *ᵥ (dm fun x => 32 / ↑(g_wa x)) *ᵥ mat K *ᵥ (mat t.C * eta) *ᵥ vc u) ^ 2
  have c (X) : sig * (dm (32 / g_wa ·) * (mat K * (mat t.C * X))) = dm (32 / g_wa ·) * (down * (mat dL)ᵀ) * (X : Matrix Ix Ix ℝ) := by
    simp [← K_C z, ← mul_assoc, sig, dm, mul_comm (sgn _)]
  simp [mul_assoc, c, dm_T, cancel e, cancel (mul_eq_one_comm.1 e), cancel up_down, cancel (mul_eq_one_comm.1 (Lt_Kt z)), eta_eta]

end
end Co

end

section -- Co.Low



/-! `Net.Low`. -/
namespace Co
noncomputable section
open Finset Matrix Numerics Sp Chance
open Nu hiding mat op_norm
open Dt (mat)
open scoped Kronecker Matrix.Norms.Frobenius


lemma sand {α : Type} [Fintype α] {A B : Matrix α Ix ℝ} {d e c} (h : ‖(A - B) * dm d‖ ≤ e) (a : Op A c) (b : Op B c) : ‖A * dm d * Aᵀ - B * dm d * Bᵀ‖ ≤ c * e + c * e := by
  have := a.1
  --> this : 0 ≤ c
  grw [show _ - _ = (A - B) * dm d * Aᵀ + B * ((A - B) * dm d)ᵀ by simp [Matrix.mul_sub, Matrix.sub_mul, Matrix.mul_assoc, dm_T], norm_add_le, norm_right a.T, b.fro, norm_T, h]
lemma trace_le {α : Type} [Fintype α] (A B : Matrix α α ℝ) : trace (A * B) ≤ ‖A‖ * ‖B‖ := by
  grw [norm_l2, ← norm_T, norm_l2, ← sum_mul_le_l2, Fintype.sum_prod_type]; /-> ⊢ (A * B).trace ≤ ∑ x, ∑ y, A (x, y).1 (x, y).2 * Bᵀ (x, y).1 (x, y).2 -/ rfl
variable {V : Matrix Ix (Fin g_k) ℝ} (iso : Vᵀ * V = 1)
lemma eta_perp {d : Fin g_k → ℝ} (e : eta * V = V * diagonal d) : eta * (1 - V * Vᵀ) = (1 - V * Vᵀ) * eta := by
  have := congrArg transpose e; simp [eta_T] at this; rw [mul_sub, ← Matrix.mul_assoc, e]; /-> this : Vᵀ * eta = diagonal d * Vᵀ  ⊢ eta * 1 - V * diagonal d * Vᵀ = (1 - V * Vᵀ) * eta -/ simp [sub_mul, Matrix.mul_assoc, this]
include iso in
lemma op_perp : Op (1 - V * Vᵀ) 1 := ⟨zero_le_one, fun x => l2_le_of_dot (by l2_pos) (by
  --> ⊢ (1 - V * Vᵀ) *ᵥ x ⬝ᵥ (1 - V * Vᵀ) *ᵥ x ≤ 1 * l2 x * l2 ((1 - V * Vᵀ) *ᵥ x)
  grw [← dot_T, mulVec_mulVec, one_mul, ← abs_dot, ← le_abs_self]; /-> ⊢ x ⬝ᵥ ((1 - V * Vᵀ)ᵀ * (1 - V * Vᵀ)) *ᵥ x ≤ x ⬝ᵥ (1 - V * Vᵀ) *ᵥ x -/ simp [mul_sub, sub_mul, Matrix.mul_assoc, ← Matrix.mul_assoc Vᵀ V, iso])⟩

variable (f : Facts_low) {t : Net} {K : ℕ → ℕ → ℝ} (z : t.HasZ K)
include f z

include iso in
lemma near_C (near : ‖Vm - V‖ ≤ 1e-10) : let c := Nu.mat fun i j : Fin g_k => g_C i j; ‖Vᵀ * mat t.C * V - c‖ ≤ g_eC0 ∧ ‖mat t.C - V * c * Vᵀ‖ ≤ g_eC := by
  intro c; have g := f.of_grow.of_gdot; obtain ⟨T, N, R⟩ := f.C; rw [gn, sum_range] at T N
  --> c : Matrix (Fin g_k) (Fin g_k) ℝ;  g : Facts_gdot;  T : ∑ i, |g_lam ↑i| ≤ 2.5
  --> N : ∑ i, g_lam ↑i ^ 2 ≤ 1.1 ^ 2
  --> R : ∑ i ∈ range g_k, ∑ j ∈ range g_k, (g_VCV i j - n_val (g_C i j)) ^ 2 ≤ 1e-9 ^ 2
  --> ⊢ ‖Vᵀ * mat t.C * V - c‖ ≤ g_eC0 ∧ ‖mat t.C - V * c * Vᵀ‖ ≤ g_eC
  have n : ‖dm g_lam‖ ≤ 1.1 := le_of_sq_le_sq (by simpa [norm2, dm, diagonal] using N) (by norm_num)
  have e : mat t.C = mat dL * dm g_lam * (mat dL)ᵀ := by rw [mat_C z, mul_assoc _ _ down]; /-> ⊢ mat dL * (sig * down) * (mat dL)ᵀ = mat dL * dm g_lam * (mat dL)ᵀ -/ simp [sig, down, dm, g_lam, div_eq_mul_inv, show g_sgn = sgn from rfl]
  have d := L_near g; have L := (op_LS g).1; have L0 : Op (Col 1) 4.1 := (d.symm.add L).eq (by simp)
  --> d : Op (mat dL - Col 1) (4096 * (1 / 2 ^ 44));  L : Op (mat dL) 4
  let X : Matrix (Fin g_k) Ix ℝ := of fun i a => g_VL i a
  have x (i : Fin g_k) (a : Ix) : |X i a - (Vmᵀ * Col 1) i a| ≤ 2e-10 := by
    obtain ⟨⟨l, -⟩, r⟩ := row_col (w := 1) (by simp) a; rw [one_mul] at l r; have lt := xor_lt g.plan.1 i.2 1
    --> r : row (2 * g_half + ↑a) = (Col 1)ᵀ a;  l : 2 * g_half + ↑a < 6 * g_half;  lt : n_xor 1 ↑i < g_k
    refine le_of_eq_of_le (congrArg (|_ - ·|) ?_) ((dot_row g 50000 (Nat.add_lt_add_left ((ix_lt (i := 1) g.plan.1 lt).2 (by omega)) _) (l.trans_le le_self_add)).trans (by norm_num))
    --> ⊢ (Vmᵀ * Col 1) i a = row (6 * g_half + n_ix g_k 1 (n_xor 1 ↑i)) ⬝ᵥ row (2 * g_half + ↑a)
    rw [r, mul_apply, dotProduct]; refine sum_congr rfl fun b _ => congrArg (· * Col 1 b a) (.symm ((Rw_eq g 1 b ⟨_, lt⟩).trans ?_)); dsimp only; split <;> unfold n_xor at *
    --> lt : ↑i / 2 * 2 + (↑i % 2 + 1 % 2) % 2 < g_k;  b : Ix;  x✝ : b ∈ univ
    --> h✝ : (1 + (↑i / 2 * 2 + (↑i % 2 + 1 % 2) % 2) + ↑b) % 2 = 0
    --> ⊢ n_val (g_Qw 1 ((↑i / 2 * 2 + (↑i % 2 + 1 % 2) % 2) / 2) ↑b) = Vmᵀ i b
    · rw [g_Qw, if_neg one_ne_zero, if_pos rfl, show 2 * _ + b.1 % 2 = i by omega]; simp [val_mk, Vm, wide_eq]; /-> ⊢ (16 * ↑(g_V ↑b ↑i) - 2251799813685248) / 2 ^ 48 = (↑(g_V ↑b ↑i) * 2 ^ 48 - 2 ^ 95) / 2 ^ 92 -/ ring
    --> lt : ↑i / 2 * 2 + (↑i % 2 + 1 % 2) % 2 < g_k;  b : Ix;  x✝ : b ∈ univ
    --> h✝ : ¬(1 + (↑i / 2 * 2 + (↑i % 2 + 1 % 2) % 2) + ↑b) % 2 = 0  ⊢ 0 = Vmᵀ i b
    · by_contra h; have := Vm_pure (Ne.symm h); /-> h : ¬0 = Vmᵀ i b;  this : (↑b + ↑i) % 2 = 0 ∧ d_neg ↑b = g_neg ↑i  ⊢ False -/ omega
  have o : Op (Vmᵀ * Col 1 - Vᵀ * mat dL) 7e-10 := (((op_norm near).T.mul L0).add ((op_iso iso).T.mul d.symm)).eq (by simp [Matrix.mul_sub, Matrix.sub_mul])
  have C0 : ‖Vᵀ * mat t.C * V - c‖ ≤ g_eC0 := by
    have s := sand (A := X) (B := Vᵀ * mat dL) (d := g_lam) (e := 5e-9) (c := 4.1) (by
      --> ⊢ ‖(X - Vᵀ * mat dL) * dm g_lam‖ ≤ 5e-9
      grw [← sub_add_sub_cancel _ (Vmᵀ * Col 1), Matrix.add_mul, norm_add_le, o.fro, n, show ‖_‖ ≤ (4e-9 : ℝ) from le_of_sq_le_sq ?_ (by norm_num)]; /-> ⊢ 4e-9 + 7e-10 * 1.1 ≤ 5e-9 -/ norm_num
      --> ⊢ ‖(X - Vmᵀ * Col 1) * dm g_lam‖ ^ 2 ≤ 4e-9 ^ 2
      simp only [norm2, dm, mul_diagonal, mul_pow, Matrix.sub_apply]
      --> ⊢ ∑ x, ∑ x_1, (X x x_1 - (Vmᵀ * Col 1) x x_1) ^ 2 * g_lam ↑x_1 ^ 2 ≤ 4e-9 ^ 2
      grw [sum_le_sum fun i _ => sum_le_sum fun a _ => mul_le_mul_of_nonneg_right (sq_le_sq' (abs_le.1 (x i a)).1 (le_of_abs_le (x i a))) (sq_nonneg (g_lam a)), ← Finset.mul_sum, N]
      --> ⊢ ∑ i, 2e-10 ^ 2 * 1.1 ^ 2 ≤ 4e-9 ^ 2
      simp; grw [g.plan.2.2.1]; norm_num) ((((op_norm (thin_max g (A := (X - Vmᵀ * Col 1)ᵀ) fun a i => x i a)).T.add o).add ((op_iso iso).T.mul L)).eq (by simp)) (((op_iso iso).T.mul L).eq rfl)
    --> s : ‖X * dm g_lam * Xᵀ - Vᵀ * mat dL * dm g_lam * (Vᵀ * mat dL)ᵀ‖ ≤ 4.1 * 5e-9 + 4.1 * 5e-9
    grw [norm_sub_le_norm_sub_add_norm_sub _ (X * dm g_lam * Xᵀ), norm_sub_rev, show Vᵀ * mat t.C * V = Vᵀ * mat dL * dm g_lam * (Vᵀ * mat dL)ᵀ by simp [e, Matrix.mul_assoc], s,
      show ‖_‖ ≤ (1e-9 : ℝ) from le_of_sq_le_sq (R.trans_eq' ?_) (by norm_num)]; /-> ⊢ 4.1 * 5e-9 + 4.1 * 5e-9 + 1e-9 ≤ g_eC0 -/ norm_num [g_eC0]
    --> ⊢ ∑ i ∈ range g_k, ∑ j ∈ range g_k, (g_VCV i j - n_val (g_C i j)) ^ 2 = ‖X * dm g_lam * Xᵀ - c‖ ^ 2
    have z (i a) (h : (i + a) % 2 ≠ 0) : g_VL i a = 0 := by rw [g_VL, g_dot_eq, prod_odd (by have := par g 1 (n_xor 1 i); unfold n_xor at *; omega), val_zero]
    simp only [norm2, sum_range (n := g_k), Matrix.sub_apply, mul_apply (N := Xᵀ), dm, mul_diagonal, g_VCV]; congr! 4 with i _ j; rw [gn]; split
    --> i : Fin g_k;  a✝¹ : i ∈ univ;  j : Fin g_k;  a✝ : j ∈ univ;  h✝ : (↑i + ↑j) % 2 = 0
    --> ⊢ (∑ x ∈ range d_chi, if (↑j + x) % 2 = 0 then g_VL (↑i) x * g_lam x * g_VL (↑j) x else 0) = ∑ x, X i x * g_lam ↑x * Xᵀ x j
    · exact (sum_range _).trans <| sum_congr rfl fun a _ => ite_eq_left_iff.2 fun h => by simp [z _ _ h]
    --> i : Fin g_k;  a✝¹ : i ∈ univ;  j : Fin g_k;  a✝ : j ∈ univ;  h✝ : ¬(↑i + ↑j) % 2 = 0
    --> ⊢ (∑ x ∈ range 0, if (↑j + x) % 2 = 0 then g_VL (↑i) x * g_lam x * g_VL (↑j) x else 0) = ∑ x, X i x * g_lam ↑x * Xᵀ x j
    · rw [sum_range_zero, sum_eq_zero fun a _ => ?_]; /-> a : Ix;  x✝ : a ∈ univ  ⊢ X i a * g_lam ↑a * Xᵀ a j = 0 -/ obtain h | h : (i + a : ℕ) % 2 ≠ 0 ∨ (j + a : ℕ) % 2 ≠ 0 := (by omega) <;> simp [X, z _ _ h]
  have nC : ‖mat t.C‖ ≤ g_CC + 3e-9 := by
    grw [e, norm_le_norm_add_norm_sub' _ (Col 1 * dm g_lam * (Col 1)ᵀ), sand (d.fro _) (L.eq rfl) L0, n]; refine add_le_add (Real.le_sqrt_of_sq_le ?_) (by norm_num)
    --> ⊢ ‖Col 1 * dm g_lam * (Col 1)ᵀ‖ ^ 2 ≤ (∑ a ∈ range g_n, g_lam a * ∑ b ∈ range g_n, if (a + b) % 2 = 0 then g_lam b * n_val (g_LS 0 (max a b) (min a b / 2)) ^ 2 else 0) + 5e-8
    have this (a b : Ix) : |((Col 1)ᵀ * Col 1) a b ^ 2 - n_val (if (a + b : ℕ) % 2 = 0 then g_LS 0 (max a b) (min a.1 b / 2) else 0) ^ 2| ≤ 7e-9 := by
      clear * - g L0; wlog le : b.1 ≤ a generalizing a b
      --> this : ∀ (a b : Ix), ↑b ≤ ↑a → |((Col 1)ᵀ * Col 1) a b ^ 2 - n_val (if (↑a + ↑b) % 2 = 0 then g_LS 0 (max ↑a ↑b) (min ↑a ↑b / 2) else 0) ^ 2| ≤ 7e-9
      --> le : ¬↑b ≤ ↑a
      · simpa only [add_comm, max_comm, min_comm, mul_apply, transpose_apply, mul_comm] using this b a (le_of_not_ge le)
      --> le : ↑b ≤ ↑a
      have l := (le_l2 _ a).trans ((L0.T.mul L0).2 (Pi.single b 1)); simp [l2, Pi.single_apply] at l
      --> l : |((Col 1)ᵀ * Col 1) a b| ≤ 4.1 * 4.1
      grw [max_eq_left le, min_eq_right le, abs_sub_comm, sq_sub_sq, ← sub_add_add_cancel _ _ (((Col 1)ᵀ * Col 1) a b), abs_mul, abs_add_le, abs_add_le, LS_near g 0 two_pos le, l, LS_near g 0 two_pos le]; /-> ⊢ (2e-10 + (4.1 * 4.1 + 4.1 * 4.1)) * 2e-10 ≤ 7e-9 -/ norm_num
    grw [← show (∑ a : Ix, |g_lam a|) * (∑ a : Ix, |g_lam a|) * 7e-9 ≤ 5e-8 by grw [T, T]; norm_num, gn, sum_range, norm_trace,
      show trace _ = trace (dm g_lam * ((Col 1)ᵀ * Col 1) * dm g_lam * ((Col 1)ᵀ * Col 1)ᵀ) by simp [dm_T, mul_assoc, trace_mul_comm (Col 1)]]
    --> ⊢ (dm g_lam * ((Col 1)ᵀ * Col 1) * dm g_lam * ((Col 1)ᵀ * Col 1)ᵀ).trace ≤ (∑ i, g_lam ↑i * ∑ b ∈ range d_chi, if (↑i + b) % 2 = 0 then g_lam b * n_val (g_LS 0 (max (↑i) b) (min (↑i) b / 2)) ^ 2 else 0) + ((∑ a, |g_lam ↑a|) * ∑ a, |g_lam ↑a|) * 7e-9
    generalize _ * Col 1 = G at this; simp only [trace, diag_apply, mul_apply (N := Gᵀ), dm, mul_diagonal, diagonal_mul, sum_range, sum_mul_sum]
    --> G : Matrix (Fin d_chi) (Fin d_chi) ℝ;  this : ∀ (a b : Ix), |G a b ^ 2 - …| ≤ 7e-9
    --> ⊢ ∑ i, ∑ x, g_lam ↑i * G i x * g_lam ↑x * Gᵀ x i ≤ (∑ x, g_lam ↑x * ∑ i, if (↑x + ↑i) % 2 = 0 then g_lam ↑i * n_val (g_LS 0 (max ↑x ↑i) (min ↑x ↑i / 2)) ^ 2 else 0) + (∑ i, ∑ j, |g_lam ↑i| * |g_lam ↑j|) * 7e-9
    simp only [Finset.sum_mul, Finset.mul_sum, ← sum_add_distrib]; gcongr with a _ b
    --> a : Ix;  a✝¹ : a ∈ univ;  b : Fin d_chi;  a✝ : b ∈ univ
    --> ⊢ g_lam ↑a * G a b * g_lam ↑b * Gᵀ b a ≤ (g_lam ↑a * if (↑a + ↑b) % 2 = 0 then g_lam ↑b * n_val (g_LS 0 (max ↑a ↑b) (min ↑a ↑b / 2)) ^ 2 else 0) + |g_lam ↑a| * |g_lam ↑b| * 7e-9
    have := le_of_abs_le (scale (this a b) (abs_mul (g_lam a) (g_lam b)).le rfl); rw [val_if, val_zero] at this; rw [transpose_apply]; /-> this : g_lam ↑a * g_lam ↑b * (G a b ^ 2 - (if (↑a + ↑b) % 2 = 0 then n_val (g_LS 0 (max ↑a ↑b) (min ↑a ↑b / 2)) else 0) ^ 2) ≤ |g_lam ↑a| * |g_lam ↑b| * 7e-9  ⊢ g_lam ↑a * G a b * g_lam ↑b * G a b ≤ … -/ split_ifs at this ⊢ <;> linarith only [this]
  refine ⟨C0, Real.le_sqrt_of_sq_le ?_⟩
  --> ⊢ ‖mat t.C - V * c * Vᵀ‖ ^ 2 ≤ (g_CC + 3e-9) ^ 2 - g_nC ^ 2 + 2 * (g_nC * g_eC0)
  grw [← nC, ← C0, show g_nC = ‖cᵀ‖ by rw [norm_T]; simp [g_nC, fro_eq, c, Nu.mat, sum_range], norm_sub_rev _ c, ← trace_le, norm_T]; swap; /-> ⊢ 0 ≤ g_nC -/ exact Real.sqrt_nonneg _
  --> ⊢ ‖mat t.C - V * c * Vᵀ‖ ^ 2 ≤ ‖mat t.C‖ ^ 2 - ‖c‖ ^ 2 + 2 * (cᵀ * (c - Vᵀ * mat t.C * V)).trace
  simp only [norm_trace, transpose_sub, mul_sub, sub_mul, trace_sub]
  --> ⊢ ((mat t.C)ᵀ * mat t.C).trace - ((V * c * Vᵀ)ᵀ * mat t.C).trace - (((mat t.C)ᵀ * (V * c * Vᵀ)).trace - ((V * c * Vᵀ)ᵀ * (V * c * Vᵀ)).trace) ≤ ((mat t.C)ᵀ * mat t.C).trace - (cᵀ * c).trace + (2 * (cᵀ * c).trace - 2 * (cᵀ * (Vᵀ * mat t.C * V)).trace)
  rw [← trace_transpose ((mat t.C)ᵀ * (_ * Vᵀ))]; simp [Matrix.mul_assoc, trace_mul_comm V, iso, ← Matrix.mul_assoc Vᵀ V]; /-> ⊢ ((mat t.C)ᵀ * mat t.C).trace ≤ … + (2 * (cᵀ * c).trace - 2 * (cᵀ * (Vᵀ * (mat t.C * V))).trace) + ((cᵀ * (Vᵀ * (mat t.C * V))).trace - (cᵀ * c).trace) + (cᵀ * (Vᵀ * (mat t.C * V))).trace -/ linarith only

theorem low : ∃ V, t.Low V := by
  have g := f.of_grow.of_gdot
  --> g : Facts_gdot
  obtain ⟨V, iso, near, sym⟩ := exists_iso Vm ((V_gram g).trans_lt (by norm_num))
  --> V : Matrix Ix (Fin g_k) ℝ;  iso : Vᵀ * V = 1;  near : ‖Vm - V‖ ≤ ‖Vmᵀ * Vm - 1‖
  --> sym : ∀ (J : Matrix Ix Ix ℝ) (j : Matrix (Fin g_k) (Fin g_k) ℝ), Jᵀ = J → jᵀ = j → J * Vm = Vm * j → J * V = V * j
  grw [V_gram g] at near
  --> near : ‖Vm - V‖ ≤ 1e-10
  have oV := op_iso iso; have oD := op_norm near; have oQ := op_perp iso
  --> oV : Op V 1;  oD : Op (Vm - V) 1e-10;  oQ : Op (1 - V * Vᵀ) 1
  have comm (x y : ℕ → ℝ) (V : Matrix Ix (Fin g_k) ℝ) : dm x * V = V * diagonal (fun i : Fin g_k => y i) ↔ ∀ a i, V a i ≠ 0 → x a = y i := by
    simp [← Matrix.ext_iff, dm, mul_comm (V ..), or_iff_not_imp_right]
  have pure (x y h) := sym _ _ (dm_T _) (by simp) ((comm x y _).2 h)
  --> pure : ∀ (x y : ℕ → ℝ), (∀ (a : Ix) (i : Fin g_k), Vm a i ≠ 0 → x ↑a = y ↑i) → dm x * V = V * diagonal fun i => y ↑i
  have eV : eta * V = V * diagonal fun i : Fin g_k => sg (g_neg i) := pure _ (sgn ∘ g_neg) fun _ _ h => congrArg sgn (Vm_pure h).2
  have eT := congrArg transpose eV; simp only [transpose_mul, eta_T, diagonal_transpose] at eT
  --> eT : Vᵀ * eta = (diagonal fun i => sg (g_neg ↑i)) * Vᵀ
  have t0 := norms g z g_D0 t.N; have t1 := norms g z g_D t.N; obtain ⟨-, -, -, -, c4, -, c5⟩ := g.plan; grw [z.le] at c5
  --> t0 : L2 g_D0 t.N (fun x => ‖mat (t.E x)‖) (g_from g_D0)
  --> t1 : L2 g_D t.N (fun x => ‖mat (t.E x)‖) (g_from g_D);  c4 : g_D0 ≤ g_D;  c5 : g_D ≤ t.N
  have err {n} (tol) {A : ℕ → Matrix (Fin n) (Fin g_k) ℝ} (h) := (((norm_Z g g_D).mul 5e-7).add (.const g_D (√(n * g_k : ℕ) * ((tol + 4200 : ℕ) * n_unit) + 1e-9)
    (by unfold n_unit; positivity))).mono (A := A) (d := g_err n tol) h (by rw [g_err]; linarith only) |>.sq
  --> err : ∀ {n : ℕ} (tol : ℕ) {A : ℕ → Matrix (Fin n) (Fin g_k) ℝ}, (∀ s < g_D, ‖A s‖ ≤ 5e-7 * ‖mat (hatZ s)‖ + (√↑(n * g_k) * (↑(tol + 4200) * n_unit) + 1e-9)) → 0 ≤ g_err n tol ∧ ∑ s ∈ Ico 0 g_D, ‖A s‖ ^ 2 ≤ g_err n tol ^ 2
  rw [← range_eq_Ico] at err
  --> err : ∀ {n : ℕ} (tol : ℕ) {A : ℕ → Matrix (Fin n) (Fin g_k) ℝ}, … → 0 ≤ g_err n tol ∧ ∑ s ∈ range g_D, ‖A s‖ ^ 2 ≤ g_err n tol ^ 2
  have X := err 4000000 (A := fun s => mat (t.E s) * V - Nu.mat fun (a : Ix) (i : Fin g_k) => g_X s a i) fun s h =>
    (near_X g z iso near ((K_near g z).eq rfl) (op_K g z).1 h (d_neg ·) _ (r := Fin.val) fun j => by
      --> s : ℕ;  h : s < g_D;  j : Fin d_chi
      --> ⊢ (↑j < 6 * g_half + g_k ∧ ↑j % 2 = ↑j % 2) ∧ row ↑j = (Col 0)ᵀ j
      simpa only [zero_mul, zero_add] using (row_col three_pos j).imp_left (And.imp_left (Nat.lt_add_right g_k))).trans_eq' (congrArg (‖· - _‖) (by simp [E_eq z, Matrix.mul_assoc, eV, eta_T]; /-> s : ℕ;  h : s < g_D  ⊢ (diagonal fun x => sg (d_neg ↑x)) * ((mat K)ᵀ * (mat (hatZ s) * (mat K * (V * diagonal fun i => sg (g_neg ↑i))))) = eta * ((mat K)ᵀ * (mat (hatZ s) * (mat K * (V * diagonal fun i => sg (g_neg ↑i))))) -/ rfl))
  --> X : 0 ≤ g_err d_chi 4000000 ∧ ∑ s ∈ range g_D, ‖mat (t.E s) * V - Nu.mat fun a i => g_X s ↑a ↑i‖ ^ 2 ≤ g_err d_chi 4000000 ^ 2
  have E := err 100000 (A := fun s => Vᵀ * mat (t.E s) * V - Nu.mat fun j i : Fin g_k => g_E s j i) fun s h =>
    (near_X g z iso near (KV_near g z iso near) (((op_K g z).1.mul oV).eq rfl) h (g_neg ·) _ (r := (g_at 0 ·)) fun j =>
      ⟨⟨by have := (ix_lt g.plan.1 j.2).2 one_pos; unfold g_at; omega, by rw [par g, zero_add]⟩, rfl⟩).trans_eq' (congrArg (‖· - _‖) (by
        --> s : ℕ;  h : s < g_D
        --> ⊢ ((diagonal fun x => sg (g_neg ↑x)) * ((mat K * V)ᵀ * (mat (hatZ s) * (mat K * V))) * diagonal fun i => sg (g_neg ↑i)) = Vᵀ * mat (t.E s) * V
        simp only [E_eq z, transpose_mul, eta_T, ← Matrix.mul_assoc, eT]; /-> ⊢ ((diagonal fun x => sg (g_neg ↑x)) * Vᵀ * (mat K)ᵀ * mat (hatZ s) * mat K * V * diagonal fun x => sg (g_neg ↑x)) = (diagonal fun x => sg (g_neg ↑x)) * Vᵀ * (mat K)ᵀ * mat (hatZ s) * mat K * eta * V -/ simp only [Matrix.mul_assoc, eV]))
  --> E : 0 ≤ g_err g_k 100000 ∧ ∑ s ∈ range g_D, ‖Vᵀ * mat (t.E s) * V - Nu.mat fun j i => g_E s ↑j ↑i‖ ^ 2 ≤ g_err g_k 100000 ^ 2
  obtain ⟨C0, C⟩ := near_C iso f z near
  --> C0 : ‖Vᵀ * mat t.C * V - Nu.mat fun i j => g_C ↑i ↑j‖ ≤ g_eC0
  --> C : ‖mat t.C - (V * Nu.mat fun i j => g_C ↑i ↑j) * Vᵀ‖ ≤ g_eC
  obtain ⟨x, F⟩ := tail f.of_grow z oQ (((oD.mul (oD.add oV).T).add (oV.mul oD.T)).eq (by simp [perp, Matrix.mul_sub, Matrix.sub_mul]))
  --> x : Op (A0 K K * (1 - V * Vᵀ)) (1.002 * g_mu 1 + 1e-8)
  --> F : ‖A0 K K * (1 - V * Vᵀ)‖ ≤ 1.002 * g_mu 2 + 1e-8
  have e : (st g_D0 fun s => mat (t.E s) * (1 - V * Vᵀ)) = big g_D0 eta * (A0 K K * (1 - V * Vᵀ)) * eta := by
    erw [A0, big, big, mul_st (F := (mat <| hatZ ·)), st_mul, st_mul, mul_st, st_mul]; /-> ⊢ … = st g_D0 fun x => eta * ((mat K)ᵀ * mat (hatZ x) * mat K * (1 - V * Vᵀ)) * eta -/ simp [E_eq z, mul_assoc, eta_perp eV, eta_T]
  have tQ := (t0.mono fun s _ => (norm_right oQ _).trans_eq (one_mul _) : L2 _ _ _ (g_from g_D0)).sq.2
  --> tQ : ∑ s ∈ Ico g_D0 t.N, ‖mat (t.E s) * (1 - V * Vᵀ)‖ ^ 2 ≤ g_from g_D0 ^ 2
  refine ⟨V, ⟨c4, c5⟩, ⟨X.1, E.1, (norm_nonneg _).trans C, t1.sq.1, t0.sq.1, t1.sq.1, Real.sqrt_nonneg _⟩, iso, (norm_sub_rev ..).trans_le near,
    fun a i h => ⟨(comm _ (sgn ∘ g_neg) V).1 eV a i h, ?_⟩, X.2, E.2, C, t1.sq.2, t0.sq.2, t1.sq.2.trans' ?_, fun u => ?_, ?_, C0⟩
  --> a : Fin d_chi;  i : Fin g_k;  h : V a i ≠ 0  ⊢ (↑a + ↑i) % 2 = 0
  · have := ((fun x h => (comm x x V).1 (pure x x h)) (fun a => (a % 2 : ℕ)) ( fun _ _ h => congrArg _ (by have := Vm_pure h; omega)) a i h); clear * - this; rw [Nat.cast_inj] at this; /-> this : ↑a % 2 = ↑i % 2 -/ omega
  --> ⊢ ∑ s ∈ Ico g_D t.N, ‖mat (t.E s) * V * diagonal fun i => g_v ↑i‖ ^ 2 ≤ ∑ s ∈ Ico g_D t.N, ‖mat (t.E s)‖ ^ 2
  · gcongr; /-> s : ℕ;  a✝ : s ∈ Ico g_D t.N  ⊢ ‖mat (t.E s) * V * diagonal fun i => g_v ↑i‖ ≤ ‖mat (t.E s)‖ -/ simpa [g_v] using norm_right oV _
  --> u : Fin d_chi → ℝ  ⊢ ∑ s ∈ range t.N, l2 (mat (t.E s) *ᵥ (1 - V * Vᵀ) *ᵥ u) ^ 2 ≤ g_x ^ 2 * l2 u ^ 2
  all_goals simp only [g_x, g_F, g_tail0]; grw [Real.sq_sqrt (by positivity), ← sum_range_add_sum_Ico _ (c4.trans c5), ← tQ]
  --> ⊢ ∑ k ∈ range g_D0, l2 (mat (t.E k) *ᵥ (1 - V * Vᵀ) *ᵥ u) ^ 2 + ∑ k ∈ Ico g_D0 t.N, l2 (mat (t.E k) *ᵥ (1 - V * Vᵀ) *ᵥ u) ^ 2 ≤ ((1.002 * g_mu 1 + 1e-8) ^ 2 + ∑ s ∈ Ico g_D0 t.N, ‖mat (t.E s) * (1 - V * Vᵀ)‖ ^ 2) * l2 u ^ 2
  · rw [add_mul, Finset.sum_mul]; gcongr
    --> ⊢ ∑ k ∈ range g_D0, l2 (mat (t.E k) *ᵥ (1 - V * Vᵀ) *ᵥ u) ^ 2 ≤ (1.002 * g_mu 1 + 1e-8) ^ 2 * l2 u ^ 2
    · simpa only [st_vec, mulVec_mulVec, l2_sq u, one_mul, mul_one] using (((op_eta.kron.mul x).mul op_eta).eq e le_rfl).sq u
    --> k : ℕ;  a✝ : k ∈ Ico g_D0 t.N
    --> ⊢ l2 (mat (t.E k) *ᵥ (1 - V * Vᵀ) *ᵥ u) ^ 2 ≤ ‖mat (t.E k) * (1 - V * Vᵀ)‖ ^ 2 * l2 u ^ 2
    · grw [← mul_pow, mulVec_mulVec, (op_norm le_rfl).2]
  --> ⊢ ∑ k ∈ range g_D0, ‖mat (t.E k) * (1 - V * Vᵀ)‖ ^ 2 + ∑ k ∈ Ico g_D0 t.N, ‖mat (t.E k) * (1 - V * Vᵀ)‖ ^ 2 ≤ (1.002 * g_mu 2 + 1e-8) ^ 2 + ∑ s ∈ Ico g_D0 t.N, ‖mat (t.E s) * (1 - V * Vᵀ)‖ ^ 2
  · refine add_le_add_left ((st_le ((norm_nonneg _).trans F)).1 ?_) _; grw [e, norm_right op_eta, big, op_eta.kron.fro, F]; /-> ⊢ 1 * (1 * (1.002 * g_mu 2 + 1e-8)) ≤ 1.002 * g_mu 2 + 1e-8 -/ simp

end
end Co

end

section -- Sg.Site

/-! E and O are close to their factorisations of low rank. -/
namespace Sg
noncomputable section
open Finset Matrix Sp Numerics Nu
open Co (Op)
open scoped Matrix.Norms.Frobenius Kronecker
attribute [local irreducible] n_val n_add n_sub n_mul n_flip n_mk n_near n_one l2 n_dots.out n_sym.out n_norm.out n_sum.out n_plain.out s_X s_O s_Q s_XX s_OO s_QQ s_S s_G s_F s_M s_N
variable {α β ι : Type} [Fintype α] [Fintype β] [Fintype ι] {N : ℕ} {a b d e θ : ℝ} {t : Net} {V : Matrix (Fin d_chi) (Fin n_kE) ℝ}

lemma hyp (h : 0 ≤ a) (k : 0 ≤ d) : a + (b + d) ^ 2 ≤ (√(a + b ^ 2) + d) ^ 2 := by
  grw [add_sq (√_), Real.sq_sqrt (by positivity), ← Real.le_sqrt_of_sq_le (le_add_of_nonneg_left h)]; /-> ⊢ a + (b + d) ^ 2 ≤ a + b ^ 2 + 2 * b * d + d ^ 2 -/ linarith only
lemma shift_vec {A B : Matrix α β ℝ} (h : ‖A - B‖ ≤ e) (y z) : l2 (A *ᵥ y - z) ≤ l2 (B *ᵥ y - z) + e * l2 y :=
  Co.Near.norm (by simpa [Co.Near, sub_mulVec] using (op_norm h).2 y)
lemma low_rank {O A : Matrix α β ℝ} {P : Matrix α ι ℝ} {Q} (o : Op P 1) (h : ‖O - A‖ ≤ e) (k : ‖Pᵀ * A - Q‖ ≤ d) (s : ‖A‖ ^ 2 - ‖Pᵀ * A‖ ^ 2 ≤ a) (p : 0 < θ) (y z) :
    nn (O *ᵥ y - P *ᵥ z) ≤ (1 + θ) * nn (Q *ᵥ y - z) + s_floor θ a (e + d) * nn y := by
  replace s := (gr_mono fun _ => by grw [← mulVec_mulVec, nn_op o.T]; simp).mono s; have a0 := s.pos; have := (norm_nonneg _).trans k; have := (norm_nonneg _).trans h
  --> s : Nr (un (gr A)) (un (gr (Pᵀ * A))) a;  a0 : 0 ≤ a;  this✝ : 0 ≤ d;  this : 0 ≤ e
  have b : l2 (A *ᵥ y - P *ᵥ z) ≤ √(a * nn y + l2 (Q *ᵥ y - z) ^ 2) + d * l2 y := le_of_sq_le_sq (by
    --> ⊢ l2 (A *ᵥ y - P *ᵥ z) ^ 2 ≤ (√(a * nn y + l2 (Q *ᵥ y - z) ^ 2) + d * l2 y) ^ 2
    grw [← hyp (by positivity) (by positivity), ← shift_vec k]; have q := s.qf y; have r := nn_op o z; simp only [un, qf_gr] at q
    --> r : nn (P *ᵥ z) ≤ 1 ^ 2 * nn z;  q : nn (A *ᵥ y) ≤ nn ((Pᵀ * A) *ᵥ y) + a * nn y
    --> ⊢ l2 (A *ᵥ y - P *ᵥ z) ^ 2 ≤ a * nn y + l2 ((Pᵀ * A) *ᵥ y - z) ^ 2
    simp only [← l2_nn, ← Co.l2_dot, ← mulVec_mulVec, sub_dotProduct, dotProduct_sub, dotProduct_comm (_ *ᵥ _) z, Co.dot_T P z] at q r ⊢; linarith only [q, r, dotProduct_comm (A *ᵥ y) (P *ᵥ z)]) (by positivity)
  have c (x y : ℝ) : (x + y) ^ 2 ≤ (1 + θ) * x ^ 2 + (1 + 1 / θ) * y ^ 2 := by simpa [nn] using nn_add p ![x] ![y]
  grw [← l2_nn, shift_vec h, b, add_assoc, c, Real.sq_sqrt (by positivity), s_floor]; simp only [← l2_nn]; /-> ⊢ (1 + θ) * (a * l2 y ^ 2 + l2 (Q *ᵥ y - z) ^ 2) + (1 + 1 / θ) * (d * l2 y + e * l2 y) ^ 2 ≤ (1 + θ) * l2 (Q *ᵥ y - z) ^ 2 + ((1 + θ) * a + (1 + 1 / θ) * (e + d) ^ 2) * l2 y ^ 2 -/ linarith only

def Em (t : Net) := of fun (p : Fin d_chi × Fin t.N) b => ET t p.2 p.1 b
def Om (t : Net) := of fun p q : Fin t.N × Fin t.N => t.O p.2 p.1 q.2 q.1
def box (p : Fin N × Fin N) := ins g_D p.1 * ins g_D p.2
def ov (r i : ℕ) (p : Fin N × Fin N) := box p * n_val (s_O r i (n_ix g_D p.1 p.2))
lemma box_eq (p : Fin N × Fin N) : box p = if p.1 < g_D ∧ p.2 < g_D then 1 else 0 := by simp only [box, ins, ite_and, boole_mul]
lemma code_val (c) : s_code (n_mk (16777216 * c) 562949953421312) = c := by
  have := int_add (n_mk (16777216 * c) 562949953421312) 1125899923619840; rw [int_sub, (int_eq _).1, (int_eq _).1] at this; rw [s_code]; generalize n_add _ _ = x at *
  --> x : ℕ
  --> this : ↑(x / 2) - 2 * ↑(x / 2 * (x % 2)) = ↑(16777216 * c) - ↑562949953421312 + (↑(1125899923619840 / 2) - 2 * ↑(1125899923619840 / 2 * (1125899923619840 % 2)))
  --> ⊢ x / 33554432 = c
  rcases x.mod_two_eq_zero_or_one with e | e <;> rw [e] at this <;> omega
variable (h : Ctx t V)
include h
lemma Em_off : Op (Em t * off V) g_x := op_nn h.low.pos.2.2.2.2.2.2 fun y => (h.x y).trans_eq' (by rw [← mulVec_mulVec]; /-> ⊢ ∑ u ∈ range t.N, nn (ET t u *ᵥ off V *ᵥ y) = nn (Em t *ᵥ off V *ᵥ y) -/ sum_ac [nn, Em, sum_range])
lemma Em_near : ‖Em t * V - Qm 0‖ ≤ s_eX := by
  have a := ((h.X.comp fun z : (_ × _) × _ => ((z.1.1, z.2), z.1.2)).eq (fun _ => rfl) (by simp [s_X0])).trans (mul_err (A := s_X0) .fin); rw [Nr, ← s_dX_eq] at a
  --> a : (l2 fun i => (ET t ↑((i.1.1, i.2), i.1.2).1.1 * V) ((i.1.1, i.2), i.1.2).1.2 ((i.1.1, i.2), i.1.2).2 - n_val (s_mul.val s_X0 ↑i.1.1 ↑i.1.2 ↑i.2)) ≤ g_eX + s_dX / 64
  refine Real.le_sqrt_of_sq_le (le_of_eq_of_le (b := ∑ r ∈ range t.N, ∑ i, ∑ d, ((ET t r * V) d i - Qv 0 i d r) ^ 2) (by sum_ac [norm2, Matrix.sub_apply, Em, Qm, sum_range]) ?_)
  --> ⊢ ∑ r ∈ range t.N, ∑ i, ∑ d, ((ET t r * V) d i - Qv 0 (↑i) (↑d) r) ^ 2 ≤ g_tail ^ 2 + (g_eX + s_dX / 64) ^ 2
  grw [← sum_range_add_sum_Ico _ h.low.le.2, add_comm, ← a, ← h.low.tail]; gcongr ∑ r ∈ _, ?_ + ?_ with r l
  --> r : ℕ;  l : r ∈ Ico g_D t.N
  --> ⊢ ∑ i, ∑ d, ((ET t r * V) d i - Qv 0 (↑i) (↑d) r) ^ 2 ≤ ‖Dt.mat (t.E r)‖ ^ 2
  · grw [← one_mul ‖_‖, ← mul_op h.iso.op, norm2, sum_comm]; /-> ⊢ ∑ y, ∑ x, ((ET t r * V) y x - Qv 0 (↑x) (↑y) r) ^ 2 ≤ ∑ i, ∑ j, (Dt.mat (t.E r) * V) i j ^ 2 -/ simp [Qv, ins, (mem_Ico.1 l).1.not_gt, ET]
  --> ⊢ ∑ k ∈ range g_D, ∑ i, ∑ d, ((ET t k * V) d i - Qv 0 (↑i) (↑d) k) ^ 2 ≤ (l2 fun i => (ET t ↑((i.1.1, i.2), i.1.2).1.1 * V) ((i.1.1, i.2), i.1.2).1.2 ((i.1.1, i.2), i.1.2).2 - n_val (s_mul.val s_X0 ↑i.1.1 ↑i.1.2 ↑i.2)) ^ 2
  · simp [l2_sq, sum_range, Fintype.sum_prod_type, Qv, ins, vl, wd]
lemma edge_in (p : 0 < θ) (y) : nn (Em t *ᵥ y - Qm 0 *ᵥ Vᵀ *ᵥ y) ≤ s_floor θ (g_x ^ 2) 0 * nn (off V *ᵥ y) + s_floor θ 0 s_eX * nn (Vᵀ *ᵥ y) := by
  have := nn_add p ((Em t * off V) *ᵥ off V *ᵥ y) ((Em t * V - Qm 0) *ᵥ Vᵀ *ᵥ y); grw [nn_op (Em_off h), nn_op (op_norm (Em_near h))] at this
  --> this : nn ((Em t * off V) *ᵥ off V *ᵥ y + (Em t * V - Qm 0) *ᵥ Vᵀ *ᵥ y) ≤ (1 + θ) * (g_x ^ 2 * nn (off V *ᵥ y)) + (1 + 1 / θ) * (s_eX ^ 2 * nn (Vᵀ *ᵥ y))
  refine le_of_eq_of_le (congrArg _ ?_) (this.trans_eq (by simp [s_floor, mul_assoc])); /-> ⊢ Em t *ᵥ y - Qm 0 *ᵥ Vᵀ *ᵥ y = (Em t * off V) *ᵥ off V *ᵥ y + (Em t * V - Qm 0) *ᵥ Vᵀ *ᵥ y -/ simp [off, Matrix.mul_sub, Matrix.sub_mul, Matrix.mul_assoc, h.iso.cancel, ← add_mulVec, ← sub_mulVec]
lemma edge_out (p : 0 < θ) (y) : nn ((Em t)ᵀ *ᵥ y) ≤ (1 + θ) * nn ((Qm (R := n_kE) 0)ᵀ *ᵥ y) + s_floor θ (g_x ^ 2) s_eX * nn y := by
  have a := nn_add p ((Qm 0)ᵀ *ᵥ y) ((Em t * V - Qm 0)ᵀ *ᵥ y); grw [nn_op (op_norm (Em_near h)).T] at a; have b := nn_op (Em_off h).T y
  --> a : nn ((Qm 0)ᵀ *ᵥ y + (Em t * V - Qm 0)ᵀ *ᵥ y) ≤ (1 + θ) * nn ((Qm 0)ᵀ *ᵥ y) + (1 + 1 / θ) * (s_eX ^ 2 * nn y)
  --> b : nn ((Em t * off V)ᵀ *ᵥ y) ≤ g_x ^ 2 * nn y
  rw [h.iso.pyth]; simp [s_floor, sub_mulVec, off_T] at a b ⊢; /-> a : nn ((Vᵀ * (Em t)ᵀ) *ᵥ y) ≤ (1 + θ) * nn ((Qm 0)ᵀ *ᵥ y) + (1 + θ⁻¹) * (s_eX ^ 2 * nn y);  b : nn ((off V * (Em t)ᵀ) *ᵥ y) ≤ g_x ^ 2 * nn y  ⊢ nn ((Vᵀ * (Em t)ᵀ) *ᵥ y) + nn ((off V * (Em t)ᵀ) *ᵥ y) ≤ (1 + θ) * nn ((Qm 0)ᵀ *ᵥ y) + ((1 + θ) * g_x ^ 2 + (1 + θ⁻¹) * s_eX ^ 2) * nn y -/ linarith only [a, b, show 0 ≤ θ * g_x ^ 2 * nn y by positivity]

variable (f : Facts_spect)
include f
lemma ov_dot {r i s k} (l : r < g_D + 1 ∧ s < g_D + 1 ∧ i < s_P ∧ k < s_P) : n_val (s_OO r i s k) = ∑ p, @ov t.N r i p * ov s k p := by
  trans ∑ u ∈ range g_D, ∑ l ∈ range g_D, n_val (s_O r i (n_ix g_D u l)) * n_val (s_O s k (n_ix g_D u l))
  --> ⊢ n_val (s_OO r i s k) = ∑ u ∈ range g_D, ∑ l ∈ range g_D, n_val (s_O r i (n_ix g_D u l)) * n_val (s_O s k (n_ix g_D u l))
  · rw [s_OO_eq, mul_eq (by simp [Nat.mul_mod, f.size]) l, ← Enum.ix h.f.dat.size.2.2.2.1 .fin .fin _]; /-> ⊢ ∑ z, n_val (s_mul.val (fun t i x => s_O4 t i (x / g_D) (n_lo g_D x)) r i ((fun p => n_ix g_D ↑p.1 ↑p.2) z)) * n_val (s_mul.val (fun t i x => s_O4 t i (x / g_D) (n_lo g_D x)) s k ((fun p => n_ix g_D ↑p.1 ↑p.2) z)) = … -/ sum_ac [sum_range, s_O_eq]
  --> ⊢ ∑ u ∈ range g_D, ∑ l ∈ range g_D, n_val (s_O r i (n_ix g_D u l)) * n_val (s_O s k (n_ix g_D u l)) = ∑ p, ov r i p * ov s k p
  · simp only [pad 1 h.low.le.2]; /-> ⊢ ∑ i_1, ins g_D ↑i_1 ^ (1 + 1) * ∑ i_2, ins g_D ↑i_2 ^ (1 + 1) * (n_val (s_O r i (n_ix g_D ↑i_1 ↑i_2)) * n_val (s_O s k (n_ix g_D ↑i_1 ↑i_2))) = ∑ p, ov r i p * ov s k p -/ sum_ac [ov, box]
lemma Qm_two (p) (i : Fin s_P) : Qm 2 p i = @ov t.N g_D i p := by
  have e := h.f.dat.size.2.2.2.1; have := @ix_par _ p.1 p.2 e
  --> e : g_D % 2 = 0;  this : n_ix g_D ↑p.1 ↑p.2 % 2 = (↑p.1 + ↑p.2) % 2
  simp +contextual [Qm, Qv, vl, wd, ov, box, ins, s_Q0, s_O_eq, s_mul.val, code_val, show (g_D + p.2 + i + p.1) % 2 = (g_D + i + n_ix g_D p.1 p.2) % 2 by omega]
  rw [← ite_and, ← ite_and]; simp only [and_comm]
theorem tensor (p : 0 < θ) (y) (z : Fin s_P → ℝ) : nn (Om t *ᵥ y - Qm 2 *ᵥ z) ≤ (1 + θ) * nn ((Qm 1)ᵀ *ᵥ y - z) + s_floor θ s_sig s_eO * nn y := by
  obtain ⟨-, lo, P, -, -, -, -, -, D, -⟩ := f.size; have N := pad 1 h.low.le.2
  --> lo : g_D ≤ o_Dlo;  P : g_D ≤ s_P;  D : g_D ≤ 64
  --> N : ∀ (f : ℕ → ℝ), ∑ i ∈ range g_D, f i = ∑ i, ins g_D ↑i ^ (1 + 1) * f ↑i
  let A := of fun p q => @box t.N q * @ov t.N q.2 q.1 p; let B := of fun p q => (1 - box p) * Om t p q
  have far : ‖B‖ ^ 2 ≤ s_far := by
    grw [s_far, ← Co.O_tail h.w h.o, two_mul]; nth_rw 2 [← (Co.O_legs h.w _).1]; rw [norm2, Fintype.sum_prod_type_right]
    --> ⊢ ∑ y, ∑ x, ∑ j, B (x, y) j ^ 2 ≤ (Co.s4 t.N fun l u r d => (if g_D ≤ l then 1 else 0) * t.O l u r d ^ 2) + Co.s4 t.N fun l u r d => (if g_D ≤ u then 1 else 0) * t.O l u r d ^ 2
    simp only [Co.s4, sum_range, ← sum_add_distrib, Fintype.sum_prod_type_right]; gcongr; simp only [B, box_eq, Om, of_apply]; /-> x✝¹ : Fin t.N;  a✝³ : x✝¹ ∈ univ;  x✝ : Fin t.N;  a✝² : x✝ ∈ univ;  y : Fin t.N;  a✝¹ : y ∈ univ;  x : Fin t.N;  a✝ : x ∈ univ  ⊢ ((1 - if ↑x✝ < g_D ∧ ↑x✝¹ < g_D then 1 else 0) * t.O ↑x✝¹ ↑x✝ ↑y ↑x) ^ 2 ≤ (if g_D ≤ ↑x✝¹ then 1 else 0) * t.O ↑x✝¹ ↑x✝ ↑y ↑x ^ 2 + (if g_D ≤ ↑x✝ then 1 else 0) * t.O ↑x✝¹ ↑x✝ ↑y ↑x ^ 2 -/ split_ifs <;> first | omega | simp [sq_nonneg]
  have m (i q) : ((@Qm t.N t.N s_P 2)ᵀ * (A + B)) i q = box q * n_val (s_OO g_D i q.2 q.1) := by
    trans ∑ p, box q * (@ov t.N g_D i p * ov q.2 q.1 p)
    --> ⊢ ((Qm 2)ᵀ * (A + B)) i q = ∑ p, box q * (ov g_D (↑i) p * ov (↑q.2) (↑q.1) p)
    · rw [mul_apply]; congr! 1 with p; simp only [transpose_apply, Qm_two h f, A, B, Matrix.add_apply, of_apply, ov, box_eq p]; /-> p : Fin t.N × Fin t.N;  a✝ : p ∈ univ  ⊢ (long) -/ split <;> ring
    --> ⊢ ∑ p, box q * (ov g_D (↑i) p * ov (↑q.2) (↑q.1) p) = box q * n_val (s_OO g_D ↑i ↑q.2 ↑q.1)
    rw [box_eq]; split <;> simp; /-> h✝ : ↑q.1 < g_D ∧ ↑q.2 < g_D  ⊢ ∑ x, ov g_D (↑i) x * ov (↑q.2) (↑q.1) x = n_val (s_OO g_D ↑i ↑q.2 ↑q.1) -/ exact (ov_dot h f (by omega)).symm
  refine low_rank (A := A + B) (P := Qm 2) (Op.T (A := (Qm 2)ᵀ) (bessel (B := (n_val <| s_OO g_D · g_D ·)) (by simpa [s_dim, s_entry] using psds f (j := 0) (by simp) 6 0) .fin (by simp [ov_dot h f, Qm_two h f])))
    (Real.le_sqrt_of_sq_le ?_) (le_of_eq_of_le ?_ (s_dQ_eq ▸ mul_err .fin)) ?_ p y z
  --> ⊢ ‖Om t - (A + B)‖ ^ 2 ≤ s_far + (3e-7 + s_dO / 64) ^ 2
  · have a := (Nr.entry (f := fun z : (Fin g_D × Fin g_D) × Fin g_D × Fin g_D => t.O z.2.2 z.2.1 z.1.1 z.1.2) (n := 4096) (e := 1 / 2 ^ 36) (fun _ => ?_) (by simp; grw [D])).trans
      ((mul_err (A := fun t i x => s_O4 t i (x / g_D) (n_lo g_D x)) (.ix h.f.dat.size.2.2.2.1 .fin .fin)).comp fun z => ((z.1.1, Fin.castLE P z.1.2), z.2))
    swap; simp only [s_O4, ix_hi h.f.dat.size.2.2.2.1, ix_lo h.f.dat.size.2.2.2.1, Fin.is_lt, Fin.val_castLE, if_true]; /-> x✝ : (Fin g_D × Fin g_D) × Fin g_D × Fin g_D  ⊢ |t.O ↑x✝.2.2 ↑x✝.2.1 ↑x✝.1.1 ↑x✝.1.2 - n_val (n_O ↑x✝.2.1 ↑x✝.1.2 ↑x✝.2.2 ↑x✝.1.1)| ≤ 1 / 2 ^ 36 -/ exact h.O_near (by omega)
    --> a : Nr (fun z => t.O ↑z.2.2 ↑z.2.1 ↑z.1.1 ↑z.1.2) (fun i => n_val (s_mul.val (fun t i x => s_O4 t i (x / g_D) (n_lo g_D x)) (↑((i.1.1, Fin.castLE P i.1.2), i.2).1.1) (↑((i.1.1, Fin.castLE P i.1.2), i.2).1.2) (n_ix g_D ↑((i.1.1, Fin.castLE P i.1.2), i.2).2.1 ↑((i.1.1, Fin.castLE P i.1.2), i.2).2.2))) (↑4096 * (1 / 2 ^ 36) + s_mul.err (fun t i x => s_O4 t i (x / g_D) (n_lo g_D x)) s_P (g_D * g_D) / 64)
    rw [Nr, ← s_dO_eq] at a; grw [← far, ← a.trans (c := 3e-7 + s_dO / 64) (by norm_num), ← norm_T B]
    --> a : (l2 fun i => t.O ↑i.2.2 ↑i.2.1 ↑i.1.1 ↑i.1.2 - …) ≤ ↑4096 * (1 / 2 ^ 36) + s_dO / 64
    --> ⊢ ‖Om t - (A + B)‖ ^ 2 ≤ ‖Bᵀ‖ ^ 2 + (l2 fun i => t.O ↑i.2.2 ↑i.2.1 ↑i.1.1 ↑i.1.2 - n_val (s_mul.val (fun t i x => s_O4 t i (x / g_D) (n_lo g_D x)) (↑((i.1.1, Fin.castLE P i.1.2), i.2).1.1) (↑((i.1.1, Fin.castLE P i.1.2), i.2).1.2) (n_ix g_D ↑((i.1.1, Fin.castLE P i.1.2), i.2).2.1 ↑((i.1.1, Fin.castLE P i.1.2), i.2).2.2))) ^ 2
    trans ‖Bᵀ‖ ^ 2 + Co.s4 g_D fun u l d r => (t.O l u r d - n_val (s_O r d (n_ix g_D u l))) ^ 2
    --> ⊢ ‖Om t - (A + B)‖ ^ 2 ≤ ‖Bᵀ‖ ^ 2 + Co.s4 g_D fun u l d r => (t.O l u r d - n_val (s_O r d (n_ix g_D u l))) ^ 2
    · simp only [Co.s4, N]; simp only [norm2, Fintype.sum_prod_type, Finset.mul_sum, ← sum_add_distrib]; gcongr with u _ l _ d _ r
      --> u : Fin t.N;  a✝³ : u ∈ univ;  l : Fin t.N;  a✝² : l ∈ univ;  d : Fin t.N;  a✝¹ : d ∈ univ
      --> r : Fin t.N;  a✝ : r ∈ univ
      --> ⊢ (Om t - (A + B)) (u, l) (d, r) ^ 2 ≤ Bᵀ (u, l) (d, r) ^ 2 + ins g_D ↑u ^ (1 + 1) * (ins g_D ↑l ^ (1 + 1) * (ins g_D ↑d ^ (1 + 1) * (ins g_D ↑r ^ (1 + 1) * (t.O ↑l ↑u ↑r ↑d - n_val (s_O (↑r) (↑d) (n_ix g_D ↑u ↑l))) ^ 2)))
      simp only [A, B, Om, ov, box, ins, Matrix.sub_apply, Matrix.add_apply, of_apply, transpose_apply, h.w.flip r d l u, show t.O l d r u = t.O l u r d from congr($(h.O_flip _ d u) l r)]
      split_ifs <;> simp [sq_nonneg]
    --> ⊢ (‖Bᵀ‖ ^ 2 + Co.s4 g_D fun u l d r => (t.O l u r d - n_val (s_O r d (n_ix g_D u l))) ^ 2) ≤ …
    · gcongr; apply le_of_eq; /-> ⊢ (Co.s4 g_D …) = … -/ sum_ac [l2_sq, Co.s4, sum_range, s_O_eq, Fin.val_castLE]
  --> ⊢ ‖(Qm 2)ᵀ * (A + B) - (Qm 1)ᵀ‖ = l2 fun i => (fun z => n_val (s_Q0 ↑z.1.1 ↑z.1.2 ↑z.2)) i - (fun z => n_val (s_mul.val s_Q0 ↑z.1.1 ↑z.1.2 ↑z.2)) i
  · rw [norm_l2, l2, l2]; congr 1; trans ∑ i : Fin s_P, ∑ d ∈ range g_D, ∑ r ∈ range g_D, (n_val (s_OO g_D i r d) - n_val (s_mul.val s_Q0 r i d)) ^ 2
    --> ⊢ ∑ i, ((Qm 2)ᵀ * (A + B) - (Qm 1)ᵀ) i.1 i.2 ^ 2 = ∑ i, ∑ d ∈ range g_D, ∑ r ∈ range g_D, (n_val (s_OO g_D (↑i) r d) - n_val (s_mul.val s_Q0 r (↑i) d)) ^ 2
    · simp only [Matrix.sub_apply, m, N]; simp [Qm, Qv, vl, wd]; /-> ⊢ ∑ x, (box x.2 * n_val (s_OO g_D ↑x.1 ↑x.2.2 ↑x.2.1) - ins g_D ↑x.2.2 * (ins g_D ↑x.2.1 * n_val (s_mul.val s_Q0 ↑x.2.2 ↑x.1 ↑x.2.1))) ^ 2 = ∑ x, ∑ x_1, ins g_D ↑x_1 ^ 2 * ∑ x_2, ins g_D ↑x_2 ^ 2 * (n_val (s_OO g_D ↑x ↑x_2 ↑x_1) - n_val (s_mul.val s_Q0 ↑x_2 ↑x ↑x_1)) ^ 2 -/ sum_ac [box]
    --> ⊢ ∑ i, ∑ d ∈ range g_D, ∑ r ∈ range g_D, (n_val (s_OO g_D (↑i) r d) - n_val (s_mul.val s_Q0 r (↑i) d)) ^ 2 = ∑ i, (… - …) ^ 2
    · sum_ac [sum_range, s_Q0, Fin.is_lt, if_true]
  --> ⊢ ‖A + B‖ ^ 2 - ‖(Qm 2)ᵀ * (A + B)‖ ^ 2 ≤ s_sig
  · grw [s_sig, ← far, sum_divmod fun d r => n_val (s_OO r d r d) - ∑ i ∈ range s_P, n_val (s_OO g_D i r d) ^ 2]; simp only [N, norm2, m]; rw [sum_comm, sum_comm (γ := Fin s_P), sum_comm (f := (B · · ^ 2))]
    --> ⊢ ∑ y, ∑ x, (A + B) x y ^ 2 - ∑ y, ∑ x, (box y * n_val (s_OO g_D ↑x ↑y.2 ↑y.1)) ^ 2 ≤ ∑ y, ∑ x, B x y ^ 2 + ∑ i, ins g_D ↑i ^ (1 + 1) * ∑ i_1, ins g_D ↑i_1 ^ (1 + 1) * (n_val (s_OO ↑i_1 ↑i ↑i_1 ↑i) - ∑ i_2 ∈ range s_P, n_val (s_OO g_D i_2 ↑i_1 ↑i) ^ 2)
    simp only [← sum_sub_distrib, Finset.mul_sum, ← Fintype.sum_prod_type' (fun d r : Fin t.N => ins _ d ^ _ * _), ← sum_add_distrib]; gcongr 1 with q
    --> q : Fin t.N × Fin t.N;  a✝ : q ∈ univ
    --> ⊢ ∑ x, (A + B) x q ^ 2 - ∑ x, (box q * n_val (s_OO g_D ↑x ↑q.2 ↑q.1)) ^ 2 ≤ ∑ x, B x q ^ 2 + ins g_D ↑q.1 ^ (1 + 1) * (ins g_D ↑q.2 ^ (1 + 1) * (n_val (s_OO ↑q.2 ↑q.1 ↑q.2 ↑q.1) - ∑ i ∈ range s_P, n_val (s_OO g_D i ↑q.2 ↑q.1) ^ 2))
    by_cases k : q.1 < g_D ∧ q.2 < g_D; swap; /-> k : ¬(↑q.1 < g_D ∧ ↑q.2 < g_D) -/ simp [A, ← mul_assoc, ← mul_pow, ← box.eq_1, box_eq q, k]
    --> k : ↑q.1 < g_D ∧ ↑q.2 < g_D
    rw [ov_dot h f (by omega)]; simp [box_eq q, ins, k, sum_range, add_assoc, ← sum_add_distrib, A, B, ov]; gcongr with p; rw [box_eq]; split <;> linarith only
end
end Sg

end

section -- Co.Main


/-! `Net.Metric`, and all of helper5's results. -/
namespace Co
noncomputable section
open Finset Matrix Numerics Sp Chance
open Nu hiding mat op_norm
open Dt (mat)
open scoped Kronecker Matrix.Norms.Frobenius


lemma gram_eq (i j) : g_gram i j = ∑ a : Ix, sgn (d_neg a) * g_top i a * g_top j a := by
  have z (i a) (h : (a + i) % 2 ≠ 0) : g_top i a = 0 := by simp only [g_top, d_L, if_neg h, wide_zero, zero_div]
  unfold g_gram; split; /-> h✝ : (i + j) % 2 = 0  ⊢ (∑ x ∈ range g_n, if (x + j) % 2 = 0 then g_sgn (d_neg x) * g_top i x * g_top j x else 0) = … -/ exact (sum_range _).trans <| sum_congr rfl fun a _ => ite_eq_left_iff.2 fun h => by simp [z _ _ h]
  --> h✝ : ¬(i + j) % 2 = 0
  --> ⊢ (∑ x ∈ range 0, if (x + j) % 2 = 0 then g_sgn (d_neg x) * g_top i x * g_top j x else 0) = …
  rw [sum_range_zero, sum_eq_zero fun a _ => ?_]; /-> a : Ix;  x✝ : a ∈ univ  ⊢ sgn (d_neg ↑a) * g_top i ↑a * g_top j ↑a = 0 -/ obtain h | h : (a + i) % 2 ≠ 0 ∨ (a + j) % 2 ≠ 0 := (by omega) <;> simp [z _ _ h]
variable {c : ℝ}
def thin (A : ℕ → ℕ → ℝ) := mat fun a c => A a c / 2 ^ d_k c
def left (A : ℕ → ℕ → ℝ) : Matrix Ix (Fin g_k) ℝ := of fun a c => A a c / 2 ^ d_k c
def rest (A : ℕ → ℕ → ℝ) : ℝ := ∑ c : Ix, if g_k ≤ c then (∑ a : Ix, A a c ^ 2) / 4 ^ d_k c else 0
def signed (A : ℕ → ℕ → ℝ) (a c : ℕ) := A a c * sgn (d_sig c)
lemma rest_signed (A) : rest (signed A) = rest A := by simp [rest, signed, mul_pow, Dt.sgn_sq]
lemma near_left (l : g_k ≤ d_chi) {A B} (a : rest A ≤ c) (b : rest B ≤ c) : ‖thin A * (thin B)ᵀ - left A * (left B)ᵀ‖ ≤ c := by
  have {A} (h : rest A ≤ c) : ‖mat fun a c => if g_k ≤ c then A a c / 2 ^ d_k c else 0‖ ≤ √c := by
    grw [← h, norm_l2]; simp [l2, rest, mat, Fintype.sum_prod_type_right, div_pow, sum_div, pow_right_comm _ _ 2]; /-> ⊢ √(∑ x, if g_k ≤ ↑x then ∑ x_1, A ↑x_1 ↑x ^ 2 / (2 ^ 2) ^ d_k ↑x else 0) ≤ √(∑ x, if g_k ≤ ↑x then ∑ i, A ↑i ↑x ^ 2 / 4 ^ d_k ↑x else 0) -/ norm_num
  grw [← Real.mul_self_sqrt (a.trans' (by unfold rest; positivity)), ← Nu.mul_le (this a) ((frobenius_norm_transpose _).trans_le (this b))]
  --> ⊢ … ≤ ‖(mat fun a c => if g_k ≤ c then A a c / 2 ^ d_k c else 0) * (mat fun a c => if g_k ≤ c then B a c / 2 ^ d_k c else 0)ᵀ‖
  congr! 1; ext; /-> i✝ j✝ : Fin d_chi  ⊢ (thin A * (thin B)ᵀ - left A * (left B)ᵀ) i✝ j✝ = (… * …) i✝ j✝ -/ simp [mul_apply, mat, thin, left, ← ite_and, sum_hi l]

variable (f : Facts_low) {t : Net} {K : ℕ → ℕ → ℝ} (z : t.HasZ K) (hR : t.R = R K)
include z
lemma C_thin : mat t.C = thin (signed dL) * (thin dL)ᵀ := by
  simp only [thin, signed, mat_T, mat_mat, funext₂ z.C, sB_eq z, show (4 : ℝ) = 2 * 2 by ring, mul_pow]; congr! 4; /-> x✝² x✝¹ : ℕ;  x✝ : Ix;  a✝ : x✝ ∈ univ  ⊢ sgn (d_sig ↑x✝) / (2 ^ d_k ↑x✝ * 2 ^ d_k ↑x✝) * (dL x✝² ↑x✝ * dL x✝¹ ↑x✝) = dL x✝² ↑x✝ * sgn (d_sig ↑x✝) / 2 ^ d_k ↑x✝ * (dL x✝¹ ↑x✝ / 2 ^ d_k ↑x✝) -/ ring

include f hR
theorem metric_ge (u) : t.n2 u ≤ t.nG u := by
  simpa [n2_eq z, nG_eq z, hR, mat_R, mul_eq_one_comm.1 (K_L z)] using L_le f.of_grow.of_gdot (mat K *ᵥ vc u)
theorem upper (u) : t.nG u ≤ g_hR ^ 2 * t.n2 u := by
  simpa [n2_eq z, nG_eq z, hR, mat_R, mul_eq_one_comm.1 (K_L z)] using S_le f.of_grow.of_gdot (mat K *ᵥ vc u)

lemma metric_C : ‖mat t.R * mat t.C‖ ≤ g_CR ∧ ‖mat t.R * mat t.C * (mat t.R)ᵀ‖ ≤ g_CR ∧ ‖mat t.R * mat t.CC * (mat t.R)ᵀ‖ ≤ g_hC := by
  have k : g_k ≤ d_chi := f.of_grow.of_gdot.iso.1
  have Sv : g_Sv = gS := by ext; /-> x✝¹ x✝ : ℕ  ⊢ g_Sv x✝¹ x✝ = gS x✝¹ x✝ -/ norm_num [g_Sv, gS]
  have tS : rest gS ≤ g_tS := by
    rw [g_tS, gn, sum_range]; refine sum_le_sum fun c _ => ?_
    --> c : Ix;  x✝ : c ∈ univ
    --> ⊢ (if g_k ≤ ↑c then (∑ a, gS ↑a ↑c ^ 2) / 4 ^ d_k ↑c else 0) ≤ if ↑c < g_k then 0 else (∑ a ∈ range (↑c + 1), g_Sv a ↑c ^ 2) / ↑(4 ^ d_k ↑c)
    rw [sum_supp c.2 _ fun a h => by rw [gS_zero (by omega)]; simp]; /-> ⊢ (if g_k ≤ ↑c then (∑ i, gS ↑(Fin.castLE ⋯ i) ↑c ^ 2) / 4 ^ d_k ↑c else 0) ≤ … -/ simp [sum_range, ← Nat.not_lt (b := g_k), -not_lt, -Nat.not_lt, Sv]
  have tL : rest dL ≤ g_tS := by
    grw [← tS]; unfold rest; gcongr 1 with c; split; swap; rfl; gcongr 1
    --> c : Ix;  a✝ : c ∈ univ;  h✝ : g_k ≤ ↑c  ⊢ ∑ a, dL ↑a ↑c ^ 2 ≤ ∑ a, gS ↑a ↑c ^ 2
    simpa [l2_sq, sig, dm, mul_pow, Dt.sgn_sq, mat] using L_le f.of_grow.of_gdot (Pi.single c 1)
  have top (X : Matrix (Fin g_k) (Fin g_k) ℝ) : ‖left gS * X * (left gS)ᵀ‖ = √(∑ i : Fin g_k, ∑ j : Fin g_k, (∑ c, (∑ b : Fin g_k, g_St i b * X b c) * g_St j c) ^ 2) := by
    have (a : Ix) (h : ¬a < g_k) (c) : left gS a c = 0 := by rw [left, of_apply, gS_zero (by omega), zero_div]
    simp (disch := (intro a h; simp [mul_apply, this a h])) only [fro_eq, sum_supp k]; /-> ⊢ √(∑ i, ∑ i_1, ‖(left gS * X * (left gS)ᵀ) (Fin.castLE k i) (Fin.castLE k i_1)‖ ^ 2) = … -/ simp [mul_apply, left, g_St, Sv, g_two]
  have RL : mat t.R * thin (signed dL) = thin gS ∧ mat t.R * thin dL = thin (signed gS) := by
    have this (A) : thin A = mat A * dm (fun c => (2 ^ d_k c)⁻¹) := (mat_dm' ..).symm
    simp only [this, show ∀ A, mat (signed A) = mat A * sig from fun _ => (mat_dm' ..).symm, hR, mat_R, mul_assoc, cancel (K_L z), cancel sig_sig, and_self]
  have CR : ‖mat t.R * mat t.C * (mat t.R)ᵀ‖ ≤ g_CR := by
    grw [C_thin z, ← mul_assoc, RL.1, mul_assoc, ← transpose_mul, RL.2, norm_le_norm_add_norm_sub' _ (left gS * (left (signed gS))ᵀ), near_left k tS ((rest_signed _).trans_le tS),
      show (left (signed gS))ᵀ = diagonal (fun c : Fin g_k => sgn (d_sig c)) * (left gS)ᵀ by ext; simp [left, signed]; ring, ← Matrix.mul_assoc, top]
    --> ⊢ √(∑ i, ∑ j, (∑ c, (∑ b, g_St ↑i ↑b * diagonal (fun c => sgn (d_sig ↑c)) b c) * g_St ↑j ↑c) ^ 2) + g_tS ≤ g_CR
    simp [g_CR, sum_range, diagonal, show g_sgn = sgn from rfl]
  have C : ‖mat t.R * mat t.C‖ ≤ g_CR := CR.trans' <| le_of_sq_le_sq (hb := norm_nonneg _) <| by
    --> ⊢ ‖mat t.R * mat t.C‖ ^ 2 ≤ ‖mat t.R * mat t.C * (mat t.R)ᵀ‖ ^ 2
    rw [norm2, norm2]; gcongr 1 with i; obtain ⟨u, e⟩ := vc_onto ((mat t.R * mat t.C) i)
    --> i : Fin d_chi;  a✝ : i ∈ univ;  u : ℕ → ℝ;  e : vc u = (mat t.R * mat t.C) i
    --> ⊢ ∑ j, (mat t.R * mat t.C) i j ^ 2 ≤ ∑ j, (mat t.R * mat t.C * (mat t.R)ᵀ) i j ^ 2
    simpa only [n2_eq z, nG_eq z, e, l2_sq, ← vecMul_transpose, ← mul_apply_eq_vecMul] using metric_ge f z hR u
  refine ⟨C, CR, le_max_of_le_right ?_⟩
  --> ⊢ ‖mat t.R * mat t.CC * (mat t.R)ᵀ‖ ≤ √(∑ i ∈ range g_k, ∑ j ∈ range g_k, (∑ c ∈ range g_k, g_SM i c * g_St j c) ^ 2) + g_tS * (2 * g_CR + g_tS)
  rw [show _ * mat t.CC * _ = mat t.R * mat t.C * eta * (mat t.R * mat t.C)ᵀ by
    unfold Net.CC; rw [mat_bond z, transpose_mul, show (mat t.C)ᵀ = mat t.C by ext; simp [mat, z.C, mul_comm]]; /-> ⊢ mat t.R * (mat t.C * eta * mat t.C) * (mat t.R)ᵀ = mat t.R * mat t.C * eta * (mat t.C * (mat t.R)ᵀ) -/ simp only [mul_assoc]]
  --> ⊢ ‖mat t.R * mat t.C * eta * (mat t.R * mat t.C)ᵀ‖ ≤ …
  rw [C_thin z, ← mul_assoc, RL.1] at C ⊢; have d := near_left k tS tL
  --> C : ‖thin gS * (thin dL)ᵀ‖ ≤ g_CR;  d : ‖thin gS * (thin dL)ᵀ - left gS * (left dL)ᵀ‖ ≤ g_tS
  --> ⊢ ‖thin gS * (thin dL)ᵀ * eta * (thin gS * (thin dL)ᵀ)ᵀ‖ ≤ …
  replace top := top ((left dL)ᵀ * eta * left dL); rw [show left gS * ((left dL)ᵀ * eta * left dL) * (left gS)ᵀ = left gS * (left dL)ᵀ * eta * (left gS * (left dL)ᵀ)ᵀ by simp [Matrix.mul_assoc]] at top
  --> top : ‖left gS * (left dL)ᵀ * eta * (left gS * (left dL)ᵀ)ᵀ‖ = √(∑ i, ∑ j, (∑ c, (∑ b, g_St ↑i ↑b * ((left dL)ᵀ * eta * left dL) b c) * g_St ↑j ↑c) ^ 2)
  generalize thin gS * (thin dL)ᵀ = A, left gS * (left dL)ᵀ = B at C d top ⊢
  --> A : Matrix (Fin d_chi) (Fin d_chi) ℝ;  B : Matrix Ix Ix ℝ;  C : ‖A‖ ≤ g_CR;  d : ‖A - B‖ ≤ g_tS
  --> top : ‖B * eta * Bᵀ‖ = √(∑ i, ∑ j, (∑ c, (∑ b, g_St ↑i ↑b * ((left dL)ᵀ * eta * left dL) b c) * g_St ↑j ↑c) ^ 2)
  --> ⊢ ‖A * eta * Aᵀ‖ ≤ …
  refine (norm_le_norm_add_norm_sub' ..).trans (add_le_add (top.trans ?_).le ?_)
  --> ⊢ √(∑ i, ∑ j, (∑ c, (∑ b, g_St ↑i ↑b * ((left dL)ᵀ * eta * left dL) b c) * g_St ↑j ↑c) ^ 2) = …
  · simp only [mul_apply (N := left dL), eta, dm, mul_diagonal]; simp only [g_SM, gram_eq, sum_range]; congr! 9; simp [left, g_top, g_two, dL, show g_sgn = sgn from rfl]; left; /-> x✝⁴ : Fin g_k;  a✝⁴ : x✝⁴ ∈ univ;  x✝³ : Fin g_k;  a✝³ : x✝³ ∈ univ;  x✝² : Fin g_k;  a✝² : x✝² ∈ univ;  x✝¹ : Fin g_k;  a✝¹ : x✝¹ ∈ univ;  x✝ : Ix;  a✝ : x✝ ∈ univ  ⊢ d_wide (d_L 0 ↑x✝ ↑x✝¹) (d_L 1 ↑x✝ ↑x✝¹) / 2 ^ d_k ↑x✝¹ * sgn (d_neg ↑x✝) = sgn (d_neg ↑x✝) * (d_wide (d_L 0 ↑x✝ ↑x✝¹) (d_L 1 ↑x✝ ↑x✝¹) / 2 ^ d_k ↑x✝¹) -/ ring
  --> ⊢ ‖A * eta * Aᵀ - B * eta * Bᵀ‖ ≤ g_tS * (2 * g_CR + g_tS)
  have m {A B : Matrix Ix Ix ℝ} {x y} (a : ‖A‖ ≤ x) (b : ‖B‖ ≤ y) : ‖A * (eta * Bᵀ)‖ ≤ x * y := Nu.mul_le a (by simpa [norm_eta])
  grw [show _ - _ = (A - B) * (eta * Aᵀ) + A * (eta * (A - B)ᵀ) - (A - B) * (eta * (A - B)ᵀ) by rw [transpose_sub]; noncomm_ring, norm_sub_le, norm_add_le, m d C, m C d, m d d]; /-> ⊢ g_tS * g_CR + g_CR * g_tS + g_tS * g_tS ≤ g_tS * (2 * g_CR + g_tS) -/ linarith

omit f hR in
lemma nG_cols (X : ℕ → ℕ → ℝ) : (t.sB fun b => t.nG (X · b)) = ‖mat t.R * mat X‖ ^ 2 := by simp only [nG_eq z, sB_eq z, l2_sq, norm2]; /-> ⊢ ∑ a, ∑ i, (mat t.R *ᵥ vc fun x => X x ↑a) i ^ 2 = ∑ i, ∑ j, (mat t.R * mat X) i j ^ 2 -/ exact sum_comm
omit f hR in
lemma nG_rows {X : ℕ → ℕ → ℝ} (h : ∀ a < t.χ, ∀ b < t.χ, X a b = X b a) : (t.sB fun b => t.nG (X b)) = ‖mat t.R * mat X‖ ^ 2 := by
  rw [nG_cols z fun a b => X b a]; rw [z.χ] at h; congr 3; ext a b; /-> h : ∀ a < d_chi, ∀ b < d_chi, X a b = X b a;  a b : Fin d_chi  ⊢ mat (fun a b => X b a) a b = mat X a b -/ exact h _ b.2 _ a.2

theorem metric (w : t.Wf) (o : t.HasO) (E : ∑ s ∈ range t.N, ‖mat t.R * mat (t.E s)‖ ^ 2 ≤ g_hE ^ 2) : t.Metric g_rate g_hC g_hE g_hB g_hI 1 := by
  obtain ⟨C, CR, CC⟩ := metric_C f z hR; grw [show g_CR ≤ g_hC from le_max_left ..] at C CR
  --> C : ‖mat t.R * mat t.C‖ ≤ g_hC;  CR : ‖mat t.R * mat t.C * (mat t.R)ᵀ‖ ≤ g_hC
  --> CC : ‖mat t.R * mat t.CC * (mat t.R)ᵀ‖ ≤ g_hC
  have one := nG_cols z; have sym := @nG_rows _ _ z
  --> one : ∀ (X : ℕ → ℕ → ℝ), (t.sB fun b => t.nG fun x => X x b) = ‖mat t.R * mat X‖ ^ 2
  --> sym : ∀ {X : ℕ → ℕ → ℝ}, (∀ a < t.χ, ∀ b < t.χ, X a b = X b a) → (t.sB fun b => t.nG (X b)) = ‖mat t.R * mat X‖ ^ 2
  have two (X) : t.nGG X = ‖mat t.R * mat X * (mat t.R)ᵀ‖ ^ 2 := by
    rw [Net.nGG, one, ← frobenius_norm_transpose, transpose_mul]; simp only [sB_eq z]; /-> ⊢ ‖(mat fun b i => ∑ a, t.R i ↑a * X (↑a) b)ᵀ * (mat t.R)ᵀ‖ ^ 2 = ‖mat t.R * mat X * (mat t.R)ᵀ‖ ^ 2 -/ rfl
  refine ⟨fun u => le_trans ?_ (metric_ge f z hR u), by simpa using metric_ge f z hR, metric_inv f.of_grow z hR, metric_U f.of_grow z hR,
    by grw [sym w.C, C], by grw [two, CR], by grw [two, CC], E.trans_eq' (sum_congr rfl fun s h => (sym (w.E s (mem_range.1 h))).symm), ?_⟩
  --> u : ℕ → ℝ  ⊢ |t.bond fun a => u a * u a| ≤ t.n2 u
  · exact (abs_sum_le_sum_abs ..).trans (sum_le_sum fun a _ => by simp [z.η, abs_sgn, sq])
  --> ⊢ (t.sL fun d => t.sL fun l => t.sL fun r => t.sB fun b => t.nG fun x => t.B d l x r b) ≤ g_hB ^ 2
  grw [g_hB, mul_pow, ← E, ← O_tail w o, show s4 .. = t.sL fun d => t.sL fun l => t.sL fun r => t.sL fun u => |t.O l u r d| ^ 2 by sum_ac [sq_abs, s4, Net.sL, zero_le, if_true]]
  --> ⊢ … ≤ (t.sL fun d => t.sL fun l => t.sL fun r => t.sL fun u => |t.O l u r d| ^ 2) * ∑ s ∈ range t.N, ‖mat t.R * mat (t.E s)‖ ^ 2
  simp only [Net.sL]; rw [Finset.sum_mul]; gcongr 1 with d; rw [Finset.sum_mul]; gcongr 1 with l; rw [Finset.sum_mul]; gcongr 1 with r
  --> d : ℕ;  a✝² : d ∈ range t.N;  l : ℕ;  a✝¹ : l ∈ range t.N;  r : ℕ;  a✝ : r ∈ range t.N
  --> ⊢ (t.sB …) ≤ (∑ x ∈ range t.N, |t.O l x r d| ^ 2) * …
  grw [one, ← sum_mul_sq_le_sq_mul_sq, show mat (t.B d l · r ·) = ∑ u ∈ range t.N, t.J u • t.O l u r d • mat (t.E u) by ext; sum_ac [mat, Net.B, Net.leg], Finset.mul_sum, norm_sum_le]
  --> ⊢ (∑ i ∈ range t.N, ‖mat t.R * t.J i • t.O l i r d • mat (t.E i)‖) ^ 2 ≤ (∑ i ∈ range t.N, |t.O l i r d| * ‖mat t.R * mat (t.E i)‖) ^ 2
  gcongr with u; /-> u : ℕ;  a✝ : u ∈ range t.N  ⊢ ‖mat t.R * t.J u • t.O l u r d • mat (t.E u)‖ ≤ |t.O l u r d| * ‖mat t.R * mat (t.E u)‖ -/ obtain h | h := w.J u <;> simp [h, norm_smul]

omit f hR in
lemma frame (f : Facts_cones) (w : t.Wf) (o : t.HasO) : ∃ V, Nonempty (Frame t V) := by
  obtain ⟨V, l⟩ := low f.of_two.of_low z
  --> V : Matrix (Fin d_chi) (Fin g_k) ℝ;  l : t.Low V
  have e : ‖(tab g_k g_Om)ᵀ * tab g_k g_Om - 1‖ ≤ 1e-11 := le_of_sq_le_sq (hb := by positivity) <| by
    --> ⊢ ‖(tab g_k g_Om)ᵀ * tab g_k g_Om - 1‖ ^ 2 ≤ 1e-11 ^ 2
    simpa [norm2, sum_range, mul_apply, tab, one_apply, Fin.val_inj, g_id1, g_Omv] using f.iso
  obtain ⟨Ω, i, n, -⟩ := exists_iso _ (e.trans_lt (by norm_num))
  --> Ω : Matrix (Fin g_k) (Fin g_k) ℝ;  i : Ωᵀ * Ω = 1
  --> n : ‖tab g_k g_Om - Ω‖ ≤ ‖(tab g_k g_Om)ᵀ * tab g_k g_Om - 1‖
  exact ⟨V, ⟨⟨l, f, w, z, o, Ω, i, fun i b => (le_l2 _ b).trans ((row_le _ i).trans (n.trans e))⟩⟩⟩

end
end Co

end

section -- Th.Two



/-! The Frobenius norm of `R E E`. -/
namespace Co.Two
noncomputable section
open Finset Matrix Numerics Sp
open Nu hiding mat op_norm
open Dt (mat)
open scoped Kronecker Matrix.Norms.Frobenius


def T (t : ℕ) : Matrix (Fin g_D0 × Ix) (Fin g_k) ℝ := of fun p i => n_val (e_two.A d_chi g_k t i (n_ix d_chi p.1 p.2))
def Rt := mat fun i a => n_val (e_two.R d_chi a i)

lemma ev_X : Ev3 g_Xt := fun _ _ _ _ => by rw [g_Xt, if_neg (by omega), val_zero]
lemma val_S (x i) : n_val (e_S x i) = gS i x * sgn (d_sig x) := by simp [e_S, g_col, val_flip, val_mk, gS, show sg = sgn from rfl]; /-> ⊢ sgn (d_sig x) * ((268435456 * ↑(g_S i x) - 4503599627370496) / 2 ^ 48) = (↑(g_S i x) - 2 ^ 24) / 2 ^ 20 * sgn (d_sig x) -/ ring

variable {t : Net} {V : Matrix Ix (Fin g_k) ℝ} {K : ℕ → ℕ → ℝ} {x e q m : ℝ}

lemma R_near (z : t.HasZ K) (le : d_chi ≤ 4900) (ok : e_two.b1 d_chi = 0) : ‖mat (R K) - Rt‖ ≤ 0.002 := by
  have k : ‖mat (K - dK)‖ ≤ 1 / 2 ^ 64 := le_of_sq_le_sq (by rw [Dt.mat_sq, ← z.χ]; exact z.near) (by simp)
  rw [e_two.b1] at ok
  --> ok : n_times.bad (0 + 1) d_chi d_chi d_chi 19e-4 = 0
  have := times_near (ι := Ix × Ix) (A := e_K) (Y := e_S) (p := fun _ => 0) (a := (·.2)) (b := (·.1)) ok .fin ?K ?S (by simp)
    fun p => ⟨by simp, p.2.2, p.1.2, rfl⟩
  --> this : Nr (fun p => ∑ y, n_val (e_K 0 ↑p.2 ↑y) * n_val (e_S ↑y ↑p.1)) (fun z => n_val (n_times.out e_K e_S (0 + 1) d_chi d_chi d_chi 19e-4 0 ↑z.1 ↑z.2)) 19e-4
  · replace this := this.eq (g' := fun p => Rt p.1 p.2) (fun _ => rfl) fun _ => by
      --> x✝ : Ix × Ix
      --> ⊢ n_val (n_times.out e_K e_S (0 + 1) d_chi d_chi d_chi 19e-4 0 ↑x✝.1 ↑x✝.2) = Rt x✝.1 x✝.2
      rw [Rt, mat, of_apply, e_two.R, e_two.P, val_keep]; /-> ⊢ (↑x✝.2 + ↑x✝.1) % 2 = 1 → n_val (n_times.out e_K e_S (0 + 1) d_chi d_chi d_chi 19e-4 0 ↑x✝.1 ↑x✝.2) = 0 -/ exact fun _ => times_ev ok _ _ _ (by omega)
    --> this : Nr (fun x => ∑ y, n_val (e_K 0 ↑x.2 ↑y) * n_val (e_S ↑y ↑x.1)) (fun p => Rt p.1 p.2) 19e-4
    refine nr_mat.2 (((Nr.entry (n := d_chi) (e := 1e-8) (fun p => ?_) (by simp)).trans this).mono (by grw [le]; /-> ⊢ ↑4900 * 1e-8 + 19e-4 ≤ 2e-3 -/ norm_num))
    --> p : Ix × Ix  ⊢ |mat (R K) p.1 p.2 - ∑ y, n_val (e_K 0 ↑p.2 ↑y) * n_val (e_S ↑y ↑p.1)| ≤ 1e-8
    rw [mat, of_apply, R, sum_range, ← sum_sub_distrib]
    --> ⊢ |∑ x, (gS ↑p.1 ↑x * sgn (d_sig ↑x) * K ↑x ↑p.2 - n_val (e_K 0 ↑p.2 ↑x) * n_val (e_S ↑x ↑p.1))| ≤ 1e-8
    refine (abs_sum_le_sum_abs ..).trans ((sum_le_card_nsmul _ _ (16 * (1 / 2 ^ 64 + (2 ^ 48 : ℕ) / 2 ^ 92) : ℝ) fun c _ => ?_).trans ?_)
    --> c : Fin d_chi;  x✝ : c ∈ univ
    --> ⊢ |gS ↑p.1 ↑c * sgn (d_sig ↑c) * K ↑c ↑p.2 - n_val (e_K 0 ↑p.2 ↑c) * n_val (e_S ↑c ↑p.1)| ≤ 16 * (1 / 2 ^ 64 + ↑(2 ^ 48) / 2 ^ 92)
    · have : |gS p.1 c| ≤ 16 := by have := g_S_lt p.1 c; rify at this; rw [gS, abs_le]; /-> this : ↑(g_S ↑p.1 ↑c) < 2 ^ 25  ⊢ -16 ≤ (↑(g_S ↑p.1 ↑c) - 2 ^ 24) / 2 ^ 20 ∧ (↑(g_S ↑p.1 ↑c) - 2 ^ 24) / 2 ^ 20 ≤ 16 -/ constructor <;> linarith
      have k := (le_l2 _ (c, p.2)).trans (l2_mat k)
      --> k : |mat (K - dK) (c, p.2).1 (c, p.2).2| ≤ 1 / 2 ^ 64
      grw [← this, ← k, ← d_K_lt 1 c p.2, ← abs_of_nonneg (a := (_ / _ : ℝ)) (by positivity), ← abs_add_le, ← abs_mul, ← mul_one |_ * _|,
        ← abs_sgn (d_sig c), ← abs_mul, e_K, if_pos rfl, val_K, val_S]
      --> ⊢ |… - (dK ↑c ↑p.2 - ↑(d_K 1 ↑c ↑p.2) / 2 ^ 92) * (gS ↑p.1 ↑c * sgn (d_sig ↑c))| ≤ |gS ↑p.1 ↑c * (mat (K - dK) (c, p.2).1 (c, p.2).2 + ↑(d_K 1 ↑c ↑p.2) / 2 ^ 92) * sgn (d_sig ↑c)|
      congr! 1; simp [mat]; /-> ⊢ … = gS ↑p.1 ↑c * (K ↑c ↑p.2 - dK ↑c ↑p.2 + ↑(d_K 1 ↑c ↑p.2) / 2 ^ 92) * sgn (d_sig ↑c) -/ ring
    --> ⊢ #univ • (16 * (1 / 2 ^ 64 + ↑(2 ^ 48) / 2 ^ 92)) ≤ 1e-8
    · grw [card_fin, nsmul_eq_mul, le]; /-> ⊢ ↑4900 * (16 * (1 / 2 ^ 64 + ↑(2 ^ 48) / 2 ^ 92)) ≤ 1e-8 -/ norm_num
  --> ⊢ Ev3 e_K
  · intro _ _ _ _; unfold e_K; split; swap; /-> u✝ a✝¹ b✝ : ℕ;  a✝ : (u✝ + a✝¹ + b✝) % 2 = 1;  h✝ : ¬u✝ = 0  ⊢ n_val 0 = 0 -/ exact val_zero
    --> u✝ a✝¹ b✝ : ℕ;  a✝ : (u✝ + a✝¹ + b✝) % 2 = 1;  h✝ : u✝ = 0  ⊢ n_val (g_col 0 b✝ a✝¹) = 0
    rw [val_K, dK_zero (by omega), d_K, if_neg (by omega)]; /-> ⊢ 0 - ↑(d_zero 1) / 2 ^ 92 = 0 -/ simp [d_zero]
  --> ⊢ Ev2 e_S
  · intro _ _ _; /-> a✝¹ b✝ : ℕ;  a✝ : (a✝¹ + b✝) % 2 = 1  ⊢ n_val (e_S a✝¹ b✝) = 0 -/ rw [val_S, gS_zero (by omega), zero_mul]

lemma T_le (e : d_chi % 2 = 0) (t) : ‖T t‖ ≤ e_two.norm d_chi g_k t := by
  rw [norm_l2, e_two.norm, e_two.norm.x]; refine (norm_spec ?_).2
  --> ⊢ (nn fun p => T t p.1 p.2) = ∑ i ∈ range g_k, ∑ j ∈ range (g_D0 * d_chi), n_val (e_two.A d_chi g_k t i j) ^ 2
  simp only [nn, T, ← Enum.ix e .fin .fin _]; /-> ⊢ ∑ i, of (fun p i => n_val (e_two.A d_chi g_k t (↑i) (n_ix d_chi ↑p.1 ↑p.2))) i.1 i.2 ^ 2 = ∑ x ∈ range g_k, ∑ x_1, n_val (e_two.A d_chi g_k t x (n_ix d_chi ↑x_1.1 ↑x_1.2)) ^ 2 -/ sum_ac [sum_range]

lemma gram_le (e : d_chi % 2 = 0) (le : g_k ≤ 256) (b2 : e_two.b2 d_chi g_k = 0) (b3 : e_two.b3 d_chi g_k = 0) (h : ∀ t < 2, ‖T t‖ ≤ 30) :
    ‖T 0 * (T 1 * diagonal fun i : Fin g_k => sg (g_neg i))ᵀ‖ ≤ e_two.total.x d_chi g_k := by
  replace h (t l) := l2_mat ((norm_T _).trans_le (h t l))
  --> h : ∀ t < 2, (l2 fun p => (T t)ᵀ p.1 p.2) ≤ 30
  have G (t l) := (gram_near (A := e_two.A d_chi g_k) (v := fun _ _ => n_one) (kept := 0) b3 (.ix e .fin .fin) _ l (fun t i x _ => by
      --> t✝ : ℕ;  l : t✝ < 2;  t i x : ℕ;  x✝ : (i + x) % 2 = 1  ⊢ n_val (e_two.A d_chi g_k t i x) = 0
      have := lo_par e x; unfold e_two.A; split; /-> this : (x / d_chi + n_lo d_chi x) % 2 = x % 2;  h✝ : t = 0  ⊢ n_val (g_Xt (x / d_chi) i (n_lo d_chi x)) = 0 -/ exacts [ev_X _ _ _ (by omega), times_ev b2 _ _ _ (by omega)])
    ⟨by simp, Fin.is_lt⟩ (by simp [val_one]) .refl (h t l) fun _ => rfl).mono (e' := 3e-6) (by grw [Fintype.card_fin, le]; /-> t : ℕ;  l : t < 2  ⊢ (0 + 1e-10) * (2 * 30 + 0 + 1e-10) + ↑256 * 1e-8 ≤ 3e-6 -/ norm_num)
  --> G : ∀ t < 2, Nr (con (fun z => n_val n_one ^ 2) (fun p => n_val (e_two.A d_chi g_k t (↑p.1) (n_ix d_chi ↑p.2.1 ↑p.2.2))) fun p => n_val (e_two.A d_chi g_k t (↑p.1) (n_ix d_chi ↑p.2.1 ↑p.2.2))) (fun p => n_val (n_gram.out (e_two.A d_chi g_k) (fun x x_1 => n_one) 2 0 g_k (g_D0 * d_chi) 1e-8 t ↑p.1 ↑p.2)) 3e-6
  have F (t l) := l2_con (w := fun _ => n_val n_one ^ 2) (h t l) (h t l) (by simp [val_one])
  --> F : ∀ t < 2, l2 (con (fun x => n_val n_one ^ 2) (fun p => (T t)ᵀ p.1 p.2) fun p => (T t)ᵀ p.1 p.2) ≤ 30 * 30
  have w (p : Fin g_k × Fin g_k) : |sg (g_neg p.1) * sg (g_neg p.2)| ≤ 1 := by simp [sg_abs]
  have a := le_of_abs_le (Near.dot (G 0 two_pos) (l2_scale (F 1 one_lt_two) w))
  have b := le_of_abs_le (Near.dot ((G 1 one_lt_two).scale w) ((G 0 two_pos).norm (F 0 two_pos)))
  have key {a b c d u v : ℝ} (p : a - b ≤ 30 * 30 * 3e-6) (q : c - d ≤ (30 * 30 + 3e-6) * 3e-6) (_ : b = c) (_ : d = v) (_ : u = a) : u ≤ v + 0.006 := by linarith
  refine Real.le_sqrt_of_sq_le (key a b (dotProduct_comm ..) (by sum_ac [sum_range, e_two.G, sg_eq]) ?_)
  --> ⊢ … ^ 2 = (fun i => sg (g_neg ↑i.1) * sg (g_neg ↑i.2) * con (fun x => n_val n_one ^ 2) (fun p => (T 1)ᵀ p.1 p.2) (fun p => (T 1)ᵀ p.1 p.2) i) ⬝ᵥ con (fun z => n_val n_one ^ 2) (fun p => n_val (e_two.A d_chi g_k 0 (↑p.1) (n_ix d_chi ↑p.2.1 ↑p.2.2))) fun p => n_val (e_two.A d_chi g_k 0 (↑p.1) (n_ix d_chi ↑p.2.1 ↑p.2.2))
  simp only [norm2, mul_apply (M := T 0), transpose_apply, mul_diagonal]; /-> ⊢ ∑ x, ∑ x_1, (∑ x_2, T 0 x x_2 * (T 1 x_1 x_2 * sg (g_neg ↑x_2))) ^ 2 = (fun i => sg (g_neg ↑i.1) * sg (g_neg ↑i.2) * con (fun x => n_val n_one ^ 2) (fun p => T 1 p.2 p.1) (fun p => T 1 p.2 p.1) i) ⬝ᵥ … -/ sum_ac [sq, con, T, val_one]

lemma cut (l : t.Low V) {β : Type} [Fintype β] {Q : Matrix Ix Ix ℝ} {M : Matrix (Fin g_k) β ℝ} {T : Matrix (Fin g_D0 × Ix) (Fin g_k) ℝ} (hx : ‖T * M‖ ≤ x)
    (he : ‖st g_D0 (fun s => Q * (mat (t.E s) * V)) - T‖ ≤ e) (hQ : Op Q q) (hM : Op M m) :
    ‖st t.N (fun s => Q * (mat (t.E s) * V)) * M‖ ≤ e_cut x e q m := by
  have := hQ.1; have := hM.1
  --> this✝ : 0 ≤ q;  this : 0 ≤ m
  have h := norm_add_le_of_le hx ((hM.1 |> mul_le_mul_of_nonneg_left he).trans' (mul_op hM _))
  --> h : ‖T * M + ((st g_D0 fun s => Q * (mat (t.E s) * V)) - T) * M‖ ≤ x + m * e
  rw [← Matrix.add_mul, add_sub_cancel, st_mul] at h
  --> h : ‖st g_D0 fun x => Q * (mat (t.E x) * V) * M‖ ≤ x + m * e
  rw [st_mul, e_cut, st_le (by simp), Real.sq_sqrt (by positivity), ← sum_range_add_sum_Ico _ (l.le.1.trans l.le.2), mul_pow, mul_pow]
  --> ⊢ ∑ k ∈ range g_D0, ‖Q * (mat (t.E k) * V) * M‖ ^ 2 + ∑ k ∈ Ico g_D0 t.N, ‖Q * (mat (t.E k) * V) * M‖ ^ 2 ≤ (x + m * e) ^ 2 + m ^ 2 * (q ^ 2 * g_tail0 ^ 2)
  grw [(st_le ((norm_nonneg _).trans h)).1 h, ← l.tail0]; simp only [Finset.mul_sum, ← mul_pow]; gcongr
  --> k : ℕ;  a✝ : k ∈ Ico g_D0 t.N  ⊢ ‖Q * (mat (t.E k) * V) * M‖ ≤ m * (q * ‖mat (t.E k)‖)
  grw [mul_op hM, hQ.fro, mul_op (op_iso l.iso), one_mul]

lemma pyth {α : Type} [Fintype α] (iso : Vᵀ * V = 1) (A : Matrix α Ix ℝ) : ‖A‖ ^ 2 = ‖A * V‖ ^ 2 + ‖A * (1 - V * Vᵀ)‖ ^ 2 := by
  rw [← norm_T (A := A), ← norm_T (A := A * V), ← norm_T (A := A * (1 - V * Vᵀ))]; simp only [norm_trace]; /-> ⊢ (Aᵀᵀ * Aᵀ).trace = ((A * V)ᵀᵀ * (A * V)ᵀ).trace + ((A * (1 - V * Vᵀ))ᵀᵀ * (A * (1 - V * Vᵀ))ᵀ).trace -/ simp [Matrix.mul_sub, Matrix.sub_mul, Matrix.mul_assoc, ← Matrix.mul_assoc Vᵀ V, iso]
lemma deep {α : Type} [Fintype α] (iso : Vᵀ * V = 1) {A B : Matrix α Ix ℝ} (a : Op (A * (1 - V * Vᵀ)) q) (b : Op (B * (1 - V * Vᵀ)) x) (hA : ‖A‖ ≤ e) (hB : ‖B‖ ≤ m) :
    ‖A * Bᵀ‖ ^ 2 ≤ ‖A * V * (B * V)ᵀ‖ ^ 2 + 2 * (q * e) * (x * m) := by
  have := a.1; have := b.1; have := (norm_nonneg _).trans hA
  --> this✝¹ : 0 ≤ q;  this✝ : 0 ≤ x;  this : 0 ≤ e
  have h := trace_le ((A * (1 - V * Vᵀ))ᵀ * A * (1 + V * Vᵀ)) (Bᵀ * (B * (1 - V * Vᵀ)))
  --> h : ((A * (1 - V * Vᵀ))ᵀ * A * (1 + V * Vᵀ) * (Bᵀ * (B * (1 - V * Vᵀ)))).trace ≤ ‖(A * (1 - V * Vᵀ))ᵀ * A * (1 + V * Vᵀ)‖ * ‖Bᵀ * (B * (1 - V * Vᵀ))‖
  grw [norm_right b, norm_right (op_one.add ((op_iso iso).mul (op_iso iso).T)), a.T.fro, norm_T, hA, hB, ← Matrix.mul_assoc _ Bᵀ, trace_mul_comm,
    show B * (1 - V * Vᵀ) * ((A * (1 - V * Vᵀ))ᵀ * A * (1 + V * Vᵀ) * Bᵀ) = (A * Bᵀ - A * V * (B * V)ᵀ)ᵀ * (A * Bᵀ + A * V * (B * V)ᵀ) by
      simp [Matrix.mul_sub, Matrix.sub_mul, Matrix.mul_add, Matrix.add_mul, Matrix.mul_assoc, ← Matrix.mul_assoc Vᵀ V, iso]] at h
  --> h : ((A * Bᵀ - A * V * (B * V)ᵀ)ᵀ * (A * Bᵀ + A * V * (B * V)ᵀ)).trace ≤ (1 + 1 * 1) * (q * e) * (x * m)
  generalize A * Bᵀ = U, A * V * (B * V)ᵀ = W at h; have := trace_transpose (Uᵀ * W)
  --> U W : Matrix α α ℝ;  h : ((U - W)ᵀ * (U + W)).trace ≤ (1 + 1 * 1) * (q * e) * (x * m)
  --> this : (Uᵀ * W)ᵀ.trace = (Uᵀ * W).trace  ⊢ ‖U‖ ^ 2 ≤ ‖W‖ ^ 2 + 2 * (q * e) * (x * m)
  simp [Matrix.sub_mul, Matrix.mul_add] at h this; simp only [norm_trace]; /-> h : (Uᵀ * U).trace - (Wᵀ * U).trace + ((Uᵀ * W).trace - (Wᵀ * W).trace) ≤ (1 + 1) * (q * e) * (x * m);  this : (Wᵀ * U).trace = (Uᵀ * W).trace  ⊢ (Uᵀ * U).trace ≤ (Wᵀ * W).trace + 2 * (q * e) * (x * m) -/ linarith only [h, this]

variable (z : t.HasZ K) (hR : t.R = R K) (c : Facts_cones) (w : t.Wf) (o : t.HasO)
include z hR c w o
theorem both : ‖st t.N fun s => mat (R K) * mat (t.E s)‖ ≤ g_hE ∧ ‖st t.N (fun s => mat (R K) * mat (t.E s)) * eta * (st t.N (mat <| t.E ·))ᵀ‖ ≤ e_hE2 := by
  obtain ⟨V, ⟨s⟩⟩ := frame z c w o
  --> V : Matrix Ix (Fin g_k) ℝ;  s : Frame t V
  have ok := c.of_two.ok; have := s.sizes; have f := c.of_two.of_low
  --> ok : e_two d_chi g_k = 0
  --> this : (g_k ≤ 256 ∧ g_size 6 ≤ g_k ∧ g_size 3 = g_size 2 ∧ 0 < g_D0 ∧ g_D0 ≤ g_L ∧ g_L ≤ o_Dlo ∧ g_size 7 ≤ g_k) ∧ (g_D0 ≤ g_D ∧ g_D ≤ t.N) ∧ o_Dlo ≤ t.N ∧ o_Dlo ≤ 128 ∧ g_D ≤ 64 ∧ g_k ≤ g_n ∧ g_n ≤ 4900 ∧ g_n = d_chi
  --> f : Facts_low
  rw [e_two_eq, e_two.total, if_ok, Nat.add_eq_zero_iff, Nat.add_eq_zero_iff, max_le_iff] at ok; obtain ⟨⟨⟨n0, n1⟩, h1, h2⟩, ⟨b1, b2⟩, b3⟩ := ok
  --> n0 : e_two.norm d_chi g_k 0 ≤ 30;  n1 : e_two.norm d_chi g_k 1 ≤ 30
  --> h1 : √(e_cut (e_two.norm d_chi g_k 1) (g_eX * g_hR + e_two.norm d_chi g_k 0 * 2e-3 + 2e-3) g_hR 1 ^ 2 + (g_hR * g_F) ^ 2) ≤ g_hE
  --> h2 : √(e_cut (e_cut (e_two.total.x d_chi g_k) g_eX 1 (e_two.norm d_chi g_k 1)) (g_eX * g_hR + e_two.norm d_chi g_k 0 * 2e-3 + 2e-3) g_hR 1.14 ^ 2 + 2 * (g_hR * g_x * g_hE) * (g_x * √(e_cut (e_two.norm d_chi g_k 0) g_eX 1 1 ^ 2 + g_F ^ 2))) ≤ e_hE2
  --> b3 : e_two.b3 d_chi g_k = 0;  b1 : e_two.b1 d_chi = 0;  b2 : e_two.b2 d_chi g_k = 0
  have e : d_chi % 2 = 0 := (Nat.add_eq_zero_iff.1 b1).2
  have oE : Op (st t.N (mat <| t.E ·)) 1.14 := by simpa [st_mul, Frame.G, Matrix.mul_assoc _ s.P, s.PP] using s.op_all.mul s.op_P.T
  have oj : Op (diagonal fun i : Fin g_k => sg (g_neg i)) 1 := op_diag zero_le_one fun _ => (sg_abs _).le
  have dR := op_norm (R_near z (by omega) b1)
  --> dR : Op (mat (R K) - Rt) 2e-3
  have oR : Op (mat (R K)) g_hR := op_of_sq (Real.sqrt_nonneg _) (vc_onto.forall.2 (by simpa only [n2_eq z, nG_eq z, hR, l2_sq] using upper f z hR))
  have dX : ‖st g_D0 (fun s => mat (t.E s) * V) - T 0‖ ≤ g_eX :=
    ((st_le s.pos.1).2 (s.X.trans' (sum_le_sum_of_subset_of_nonneg (range_mono s.le.1) (by simp)))).trans_eq' (by congr 1; ext; /-> i✝ : Fin g_D0 × Fin d_chi;  j✝ : Fin g_k  ⊢ st g_D0 (fun s => mat (t.E s) * V - of fun a i => n_val (g_X s ↑a ↑i)) i✝ j✝ = ((st g_D0 fun s => mat (t.E s) * V) - T 0) i✝ j✝ -/ simp [st, T, e_two.A, ix_hi e, ix_lo e, g_X])
  have dY : ‖(1 : Matrix (Fin g_D0) (Fin g_D0) ℝ) ⊗ₖ Rt * T 0 - T 1‖ ≤ 0.002 := nr_mat.2 <|
    (times_near (ι := (Fin g_D0 × Ix) × Fin g_k) (Y := e_two.R d_chi) b2 .fin ev_X keep_ev (by simp [mul_right_comm]) fun p => ⟨p.1.1.2, p.2.2, p.1.2.2,
      (kron_vec ..).trans (by sum_ac [T, e_two.A, ix_hi e (Fin.is_lt _), ix_lo e (Fin.is_lt _), if_true, Rt, mat])⟩).eq (fun _ => rfl)
      (by simp [T, e_two.A, ix_hi e, ix_lo e, e_two.Z, e_two.Y])
  have c0 := cut s.toLow (gram_le e this.1.1 b2 b3 fun t _ => (T_le e t).trans (by interval_cases t <;> assumption))
    (by simpa using dX) Iso.one.op (((op_norm (T_le e 1)).mul oj).T.mono (mul_one _).le)
  --> c0 : ‖(st t.N fun s => 1 * (mat (t.E s) * V)) * (T 1 * diagonal fun i => sg (g_neg ↑i))ᵀ‖ ≤ e_cut (e_two.total.x d_chi g_k) g_eX 1 (e_two.norm d_chi g_k 1)
  have c1 {β} [Fintype β] {M : Matrix _ β ℝ} {x m} (h) := cut s.toLow (T := T 1) (M := M) (x := x) (m := m) h
    ((norm_add_le_of_le (norm_add_le_of_le ((oR.kron.fro _).trans ((mul_comm ..).trans_le (mul_le_mul_of_nonneg_right dX oR.1)))
      ((dR.kron.fro _).trans ((mul_comm ..).trans_le (mul_le_mul_of_nonneg_right (T_le e 0) dR.1)))) dY).trans_eq' (by
      --> β : Type;  M : Matrix (Fin g_k) β ℝ;  x m : ℝ;  h : ‖T 1 * M‖ ≤ x
      --> ⊢ ‖kroneckerMap (fun x1 x2 => x1 * x2) 1 (mat (R K)) * ((st g_D0 fun s => mat (t.E s) * V) - T 0) + kroneckerMap (fun x1 x2 => x1 * x2) 1 (mat (R K) - Rt) * T 0 + (kroneckerMap (fun x1 x2 => x1 * x2) 1 Rt * T 0 - T 1)‖ = ‖(st g_D0 fun s => mat (R K) * (mat (t.E s) * V)) - T 1‖
      congr 1; rw [← mul_st (mat _)]; ext; simp [mul_apply, mul_sub, sub_mul]; /-> i✝ : Fin g_D0 × Fin d_chi;  j✝ : Fin g_k  ⊢ ∑ x, 1 i✝.1 x.1 * mat (R K) i✝.2 x.2 * st g_D0 (fun s => mat (t.E s) * V) x j✝ = (… * st g_D0 fun s => mat (t.E s) * V) i✝ j✝ -/ rfl))
    oR
  --> c1 : ∀ {β : Type} [inst : Fintype β] {M : Matrix (Fin g_k) β ℝ} {x m : ℝ}, ‖T 1 * M‖ ≤ x → Op M m → ‖(st t.N fun s => mat (R K) * (mat (t.E s) * V)) * M‖ ≤ e_cut x (g_eX * g_hR + e_two.norm d_chi g_k 0 * 2e-3 + 2e-3) g_hR m
  have AV := c1 (M := 1) ((congrArg _ (Matrix.mul_one _)).trans_le (T_le e 1)) op_one
  --> AV : ‖(st t.N fun s => mat (R K) * (mat (t.E s) * V)) * 1‖ ≤ e_cut (e_two.norm d_chi g_k 1) (g_eX * g_hR + e_two.norm d_chi g_k 0 * 2e-3 + 2e-3) g_hR 1
  replace c1 := c1 (c0.trans_eq' (by rw [← norm_T, transpose_mul, transpose_transpose, Matrix.mul_assoc, st_mul]; simp)) ((oj.mul (oE.mul (op_iso s.iso)).T).mono (d := 1.14) (by simp))
  --> c1 : ‖… * ((diagonal fun i => sg (g_neg ↑i)) * ((st t.N fun x => mat (t.E x)) * V)ᵀ)‖ ≤ e_cut (e_cut (e_two.total.x d_chi g_k) g_eX 1 (e_two.norm d_chi g_k 1)) … g_hR 1.14
  have ox : Op (st t.N (mat <| t.E ·) * (1 - V * Vᵀ)) g_x := op_of_sq s.pos.2.2.2.2.2.2 (by simpa [st_mul, st_vec, l2_sq] using s.x)
  have F := (st_le (Real.sqrt_nonneg _)).2 s.FQ
  --> F : ‖st t.N fun u => mat (t.E u) * (1 - V * Vᵀ)‖ ≤ √((1.002 * g_mu 2 + 1e-8) ^ 2 + g_tail0 ^ 2)
  have nE := cut s.toLow (M := 1) ((congrArg _ (Matrix.mul_one _)).trans_le (T_le e 0)) (by simpa using dX) Iso.one.op op_one; simp only [Matrix.one_mul, Matrix.mul_one, ← st_mul V] at nE
  --> nE : ‖(st t.N fun x => mat (t.E x)) * V‖ ≤ e_cut (e_two.norm d_chi g_k 0) g_eX 1 1
  simp only [← mul_st (mat (R K)), ← st_mul V, ← st_mul (1 - V * Vᵀ), Matrix.mul_one] at F AV c1 ⊢; generalize st t.N (mat <| t.E ·) = B at F AV c1 ox nE
  --> B : Matrix (Fin t.N × Fin d_chi) (Fin d_chi) ℝ
  --> F : ‖B * (1 - V * Vᵀ)‖ ≤ √((1.002 * g_mu 2 + 1e-8) ^ 2 + g_tail0 ^ 2)
  --> AV : ‖kroneckerMap (fun x1 x2 => x1 * x2) 1 (mat (R K)) * (B * V)‖ ≤ …
  --> c1 : ‖kroneckerMap (fun x1 x2 => x1 * x2) 1 (mat (R K)) * (B * V) * ((diagonal fun i => sg (g_neg ↑i)) * (B * V)ᵀ)‖ ≤ …
  --> ox : Op (B * (1 - V * Vᵀ)) g_x;  nE : ‖B * V‖ ≤ e_cut (e_two.norm d_chi g_k 0) g_eX 1 1
  --> ⊢ ‖kroneckerMap (fun x1 x2 => x1 * x2) 1 (mat (R K)) * B‖ ≤ g_hE ∧ ‖kroneckerMap (fun x1 x2 => x1 * x2) 1 (mat (R K)) * B * eta * Bᵀ‖ ≤ e_hE2
  replace oR := oR.kron (σ := Fin t.N); generalize (1 : Matrix (Fin t.N) (Fin t.N) ℝ) ⊗ₖ mat (R K) = Q at oR AV c1; have := oR.1
  --> Q : Matrix (Fin t.N × Fin d_chi) (Fin t.N × Fin d_chi) ℝ;  oR : Op Q g_hR
  --> AV : ‖Q * (B * V)‖ ≤ e_cut (e_two.norm d_chi g_k 1) (g_eX * g_hR + e_two.norm d_chi g_k 0 * 2e-3 + 2e-3) g_hR 1
  --> c1 : ‖Q * (B * V) * …‖ ≤ …;  this : 0 ≤ g_hR  ⊢ ‖Q * B‖ ≤ g_hE ∧ ‖Q * B * eta * Bᵀ‖ ≤ e_hE2
  have hE : ‖Q * B‖ ≤ g_hE := h1.trans' <| Real.le_sqrt_of_sq_le <| (pyth s.iso _).trans_le <| by
    --> ⊢ ‖Q * B * V‖ ^ 2 + ‖Q * B * (1 - V * Vᵀ)‖ ^ 2 ≤ e_cut (e_two.norm d_chi g_k 1) (g_eX * g_hR + e_two.norm d_chi g_k 0 * 2e-3 + 2e-3) g_hR 1 ^ 2 + (g_hR * g_F) ^ 2
    grw [Matrix.mul_assoc, Matrix.mul_assoc, oR.fro (B * (1 - _)), F, ← AV]; /-> ⊢ ‖Q * (B * V)‖ ^ 2 + (g_hR * √((1.002 * g_mu 2 + 1e-8) ^ 2 + g_tail0 ^ 2)) ^ 2 ≤ ‖Q * (B * V)‖ ^ 2 + (g_hR * g_F) ^ 2 -/ rfl
  replace nE : ‖B‖ ≤ √(e_cut (e_two.norm d_chi g_k 0) g_eX 1 1 ^ 2 + g_F ^ 2) := Real.le_sqrt_of_sq_le <| (pyth s.iso _).trans_le <| by grw [F, nE]; /-> ⊢ e_cut (e_two.norm d_chi g_k 0) g_eX 1 1 ^ 2 + √((1.002 * g_mu 2 + 1e-8) ^ 2 + g_tail0 ^ 2) ^ 2 ≤ e_cut (e_two.norm d_chi g_k 0) g_eX 1 1 ^ 2 + g_F ^ 2 -/ rfl
  refine ⟨hE, h2.trans' (Real.le_sqrt_of_sq_le ((deep s.iso (q := g_hR * g_x) (((oR.mul ox).mul op_eta).eq ?_) ox ((norm_right op_eta _).trans ((one_mul _).trans_le hE)) nE).trans ?_))⟩
  --> ⊢ Q * B * eta * (1 - V * Vᵀ) = Q * (B * (1 - V * Vᵀ)) * eta
  · simp only [Matrix.mul_assoc, eta_perp s.eta_V]
  --> ⊢ ‖Q * B * eta * V * (B * V)ᵀ‖ ^ 2 + 2 * (g_hR * g_x * g_hE) * (g_x * √(e_cut (e_two.norm d_chi g_k 0) g_eX 1 1 ^ 2 + g_F ^ 2)) ≤ e_cut (e_cut (e_two.total.x d_chi g_k) g_eX 1 (e_two.norm d_chi g_k 1)) (g_eX * g_hR + e_two.norm d_chi g_k 0 * 2e-3 + 2e-3) g_hR 1.14 ^ 2 + 2 * (g_hR * g_x * g_hE) * (g_x * √(e_cut (e_two.norm d_chi g_k 0) g_eX 1 1 ^ 2 + g_F ^ 2))
  · grw [← c1]; simp [Matrix.mul_assoc, s.eta_V]; /-> ⊢ ‖Q * (B * (V * ((diagonal fun i => sg (g_neg ↑i)) * (Vᵀ * Bᵀ))))‖ ^ 2 ≤ ‖Q * (B * V) * ((diagonal fun i => sg (g_neg ↑i)) * (Vᵀ * Bᵀ))‖ ^ 2 -/ erw [Matrix.mul_assoc Q, Matrix.mul_assoc B]

theorem _root_.Co.main : t.Metric g_rate g_hC g_hE g_hB g_hI 1 ∧ t.Cones g_rhoE g_rho g_kE g_kB ∧ t.Narrow g_theta0 g_theta := by
  obtain ⟨V, ⟨s⟩⟩ := frame z c w o; have h := (both z hR c w o).1; have f := c.of_two.of_low
  --> V : Matrix Ix (Fin g_k) ℝ;  s : Frame t V;  h : ‖st t.N fun s => mat (R K) * mat (t.E s)‖ ≤ g_hE
  --> f : Facts_low
  exact ⟨metric f z hR w o (hR ▸ (st_le ((norm_nonneg _).trans h)).1 h), s.cones (metric_ge f z hR), s.narrow⟩
theorem two : (t.sL fun s => t.sL fun d => t.sB fun b => t.nG (t.apE (t.E d · b) s)) ≤ e_hE2 ^ 2 := by
  obtain ⟨V, ⟨s⟩⟩ := frame z c w o; grw [← (both z hR c w o).2]
  --> V : Matrix Ix (Fin g_k) ℝ;  s : Frame t V
  --> ⊢ … ≤ ‖(st t.N fun s => mat (R K) * mat (t.E s)) * eta * (st t.N fun x => mat (t.E x))ᵀ‖ ^ 2
  · simp only [norm2, Net.sL, Net.nG, Net.n2, sB_eq z, sum_range, Fintype.sum_prod_type]
    --> ⊢ ∑ i, ∑ i_1, ∑ a, ∑ a_1, (∑ a_2, t.R ↑a_1 ↑a_2 * t.apE (fun x => t.E (↑i_1) x ↑a) ↑i ↑a_2) ^ 2 ≤ ∑ x, ∑ y, ∑ x_1, ∑ y_1, (… * (st t.N fun x => mat (t.E x))ᵀ) (x, y) (x_1, y_1) ^ 2
    refine sum_le_sum fun u _ => (sum_comm.trans (sum_congr rfl fun d _ => sum_comm.trans ?_)).ge; congr! 3 with a
    --> u : Fin t.N;  x✝² : u ∈ univ;  d : Fin t.N;  x✝¹ : d ∈ univ;  a : Fin d_chi;  a✝¹ : a ∈ univ
    --> x✝ : Fin d_chi;  a✝ : x✝ ∈ univ
    --> ⊢ … (u, x✝) (d, a) = ∑ a_1, t.R ↑x✝ ↑a_1 * t.apE (fun x => t.E (↑d) x ↑a) ↑u ↑a_1
    sum_ac [Net.apE, bond_eq z, hR, st, eta, dm, ↓ mul_diagonal, mat, show ∀ b : Ix, t.E d b a = t.E d a b from fun b => congr($(s.symm d.2) a b)]

end
end Co.Two

end

section -- Sg.Main

/-! The induction along a closed row, from right to left. -/
namespace Sg
noncomputable section
open Finset Matrix Sp Numerics Nu
open Co (Op)
open scoped Matrix.Norms.Frobenius Kronecker
attribute [local irreducible] n_val n_add n_sub n_mul n_flip n_mk n_near n_one l2 n_dots.out n_sym.out n_norm.out n_sum.out n_plain.out s_X s_O s_Q s_XX s_OO s_QQ s_S s_G s_F s_M s_N
open List (ofFn)
variable {ξ : Type} [Fintype ξ] {n m j L : ℕ} {t : Net} {V : Matrix (Fin d_chi) (Fin n_kE) ℝ}

abbrev Row (t : Net) (n : ℕ) := Fin d_chi × (Fin n → Fin t.N)
def Rn (τ : Row t n) := of fun (p : Row t n) l => ∑ r, core (JO t) (lets t.N (OT t _)) (zip τ.2 p.2) l r * ET t r τ.1 p.1
def deg (p : Row t n) := p.1.1 + ∑ i, (p.2 i).1
def Lam (V : Matrix (Fin d_chi) (Fin n_kE) ℝ) : ∀ n, ℕ → ℕ → Row t n → ℝ
  | 0, _, x, p => ∑ i : Fin _, s_right x i * V p.1 i
  | n + 1, m, x, p => ins g_D (p.2 0) * ∑ y ∈ range s_kk, n_val (s_site m x y (p.2 0)) * Lam V n (s_next n m) y (p.1, Fin.tail p.2)
def span (V : Matrix (Fin d_chi) (Fin n_kE) ℝ) (n : ℕ) (c : ℕ → ℝ) := of fun (p : Fin d_chi × _) u => ∑ x ∈ range n, c x * s_left x p.1 * @Lam t V L 0 x (p.2, u)
def TM (t : Net) (L : ℕ) := cls L (amp (JO t) (lets t.N (OT t _)) (spread e1 (Ed t 1)))
lemma kap_pos (j) : 0 < s_kap j := by have := x_pos 3 3; have := x_pos 0 j; have := x_pos 1 j; unfold s_kap; /-> this✝¹ : 0 < s_x 3 3;  this✝ : 0 < s_x 0 j;  this : 0 < s_x 1 j  ⊢ 0 < if j = 0 then s_x 3 3 else 1 / (1024 * s_x 0 j * (1 + s_x 1 j)) -/ positivity
lemma ev_eq {α β : Type} [Fintype α] [Fintype β] (g h c) (y : Matrix α β ℝ) : ev g h c y = ∑ a, ∑ b, (if (g a + h b + c) % 2 = 0 then y a b else 0) ^ 2 := by
  simp only [ev, norm2, part, of_apply, add_rotate c]
variable (h : Ctx t V)
include h
lemma gram (x y) : s_q n m x y = ∑ p, @Lam t V n m x p * Lam V n m y p := by
  induction n generalizing m x y with rw [s_q]
  | zero =>
    --> ⊢ (if 0 = 0 then ∑ i ∈ range n_kE, s_right x i * s_right y i else ∑ p ∈ range (s_kk * s_kk), s_two m x y (p / s_kk) (p % s_kk) * s_q (0 - 1) (s_next (0 - 1) m) (p / s_kk) (p % s_kk)) = ∑ p, Lam V 0 m x p * Lam V 0 m y p
    trans ∑ i : Fin _, ∑ j : Fin _, s_right x i * s_right y j * (Vᵀ * V) i j; /-> ⊢ … = ∑ i, ∑ j, s_right x ↑i * s_right y ↑j * (Vᵀ * V) i j -/ simp [h.iso.eq, one_apply, sum_range]
    --> ⊢ ∑ i, ∑ j, s_right x ↑i * s_right y ↑j * (Vᵀ * V) i j = ∑ p, Lam V 0 m x p * Lam V 0 m y p
    sum_ac [Lam, Fintype.sum_unique]
  | succ n ih =>
    --> ih : ∀ {m : ℕ} (x y : ℕ), s_q n m x y = ∑ p, Lam V n m x p * Lam V n m y p
    --> ⊢ (if n + 1 = 0 then ∑ i ∈ range n_kE, s_right x i * s_right y i else ∑ p ∈ range (s_kk * s_kk), s_two m x y (p / s_kk) (p % s_kk) * s_q (n + 1 - 1) (s_next (n + 1 - 1) m) (p / s_kk) (p % s_kk)) = ∑ p, Lam V (n + 1) m x p * Lam V (n + 1) m y p
    have this (x y) : s_times x y = n_val x * n_val y := ite_eq_right_iff.2 (by rintro (rfl | rfl) <;> simp [val_zero])
    simp only [n.succ_ne_zero, if_false, sum_pos, pos_eq, Fin.is_lt, s_two, pad 1 h.low.le.2, this, Nat.add_sub_cancel, ih]
    --> ⊢ ∑ x_1 ∈ range s_kk, ∑ x_2, (∑ x_3, ins g_D ↑x_3 ^ (1 + 1) * (n_val (s_site m x x_1 ↑x_3) * n_val (s_site m y ↑x_2 ↑x_3))) * ∑ x, Lam V n (s_next n m) x_1 x * Lam V n (s_next n m) (↑x_2) x = …
    sum_ac [Th.sum_cons_fn (n := n), Lam, sum_range, Fin.cons_zero, Fin.tail_cons]
lemma small (x : Fin _) (p : Row t n) : Lam V n m (s_k + x) p = (core Jh (Eh ·.1) (ofFn p.2) * (ZC V)ᵀ) x p.1 := by
  induction n generalizing m x with
  --> p : Row t 0  ⊢ Lam V 0 m (s_k + ↑x) p = (core Jh (fun x => Eh ↑x) (ofFn p.2) * (ZC V)ᵀ) x p.1
  | zero => simp [Lam, core_zero, s_right]; /-> ⊢ ∑ x_1, n_sg (n_neg 7 ↑x) * n_val (n_Z 6 ↑x ↑x_1) * V p.1 x_1 = Jh x * ZC V p.1 x -/ sum_ac [ZC, tab, Jh, sgs, sg_eq]
  | succ n ih =>
    --> ih : ∀ {m : ℕ} (x : Fin (n_k 7)) (p : Row t n), Lam V n m (s_k + ↑x) p = (core Jh (fun x => Eh ↑x) (ofFn p.2) * (ZC V)ᵀ) x p.1
    --> p : Row t (n + 1)
    --> ⊢ Lam V (n + 1) m (s_k + ↑x) p = (core Jh (fun x => Eh ↑x) (ofFn p.2) * (ZC V)ᵀ) x p.1
    simp only [List.ofFn_succ, core_zero, Matrix.mul_assoc]; rw [diagonal_mul, mul_apply]; simp [Lam, s_kk, sum_range_add]
    --> ⊢ ins g_D ↑(p.2 0) * (∑ y ∈ range s_k, n_val (s_site m (s_k + ↑x) y ↑(p.2 0)) * Lam V n (s_next n m) y (p.1, Fin.tail p.2) + ∑ x_1 ∈ range (n_k 7), n_val (s_site m (s_k + ↑x) (s_k + x_1) ↑(p.2 0)) * Lam V n (s_next n m) (s_k + x_1) (p.1, Fin.tail p.2)) = Jh x * ∑ j, Eh (↑(p.2 0)) x j * (core Jh (fun x => Eh ↑x) (ofFn fun i => p.2 i.succ) * (ZC V)ᵀ) j p.1
    simp [sum_range, s_site, ih, val_zero, val_flip, ins, Eh.eq_1 (p.2 0), tab]; split; simp only [Finset.mul_sum, mul_assoc]; /-> h✝ : ↑(p.2 0) < g_D  ⊢ ∑ x_1, sg (n_neg 7 ↑x) * (n_val (n_E ↑(p.2 0) ↑x ↑x_1) * (core Jh (fun x => Eh ↑x) (ofFn (Fin.tail p.2)) * (ZC V)ᵀ) x_1 p.1) = ∑ i, Jh x * (n_val (n_E ↑(p.2 0) ↑x ↑i) * … i p.1) -/ rfl
    --> h✝ : ¬↑(p.2 0) < g_D  ⊢ 0 = Jh x * ∑ x_1, n_val (n_E ↑(p.2 0) ↑x ↑x_1) * … x_1 p.1
    simp [E_zero (.inl (h.le.1.trans (not_lt.1 ‹_›)))]
lemma span_le : ‖@span L t V s_k 1 + s_c L • Wh t.N L (ZC V)‖ ≤ √(∑ p ∈ range (s_kk * s_kk), s_delta L (p / s_kk) (p % s_kk)) + |s_c L| * (1e-10 * ‖Wh t.N L (ZC V)‖) := by
  let D := V - of fun (a : Fin _) (i : Fin _) => d_wide (g_V a i) 0
  have e (F : _ → Matrix (Fin d_chi) _ ℝ) : ‖pile F‖ = l2 fun u : Fin L → Fin t.N => ‖F u‖ := by rw [norm_l2, l2, l2]; congr 1; /-> ⊢ ∑ i, pile F i.1 i.2 ^ 2 = ∑ i, ‖F i‖ ^ 2 -/ sum_ac [norm2, pile]
  have o : ‖pile fun u : Fin L → Fin t.N => D * Vᵀ * amp Jh (Eh ·.1) (ZC V) (ofFn u)‖ ≤ 1e-10 * ‖Wh t.N L (ZC V)‖ := by
    rw [Wh, e, e, ← l2_const_mul (by positivity)]; /-> ⊢ (l2 fun u => ‖…‖) ≤ l2 fun i => 1e-10 * ‖amp Jh (fun x => Eh ↑x) (ZC V) (ofFn i)‖ -/ exact l2_mono (by simp) fun _ => op_mul (((op_norm (A := D) h.low.near).mul h.iso.op.T).mono (by simp)) _
  grw [← o,
    show √_ = ‖@span L t V s_kk (if · < s_k then 1 else s_c L)‖ by rw [sum_divmod, norm_l2, l2]; congr 1; sum_ac [s_delta, s_ll, gram h, span, sq, sum_range], ← Real.norm_eq_abs, ← norm_smul, ← norm_add_le]
  --> ⊢ … ≤ ‖(span V s_kk fun x => if x < s_k then 1 else s_c L) + s_c L • pile fun u => D * Vᵀ * amp Jh (fun x => Eh ↑x) (ZC V) (ofFn u)‖
  refine (congrArg _ (Matrix.ext fun p u => ?_)).le; simp [span, s_kk, sum_range_add]
  --> p : Fin d_chi × Fin d_chi;  u : Fin L → Fin t.N
  --> ⊢ ∑ x ∈ range s_k, s_left x ↑p.1 * Lam V L 0 x (p.2, u) + s_c L * Wh t.N L (ZC V) p u = (∑ x ∈ range s_k, if x < s_k then s_left x ↑p.1 * Lam V L 0 x (p.2, u) else s_c L * s_left x ↑p.1 * Lam V L 0 x (p.2, u)) + ∑ x ∈ range (n_k 7), s_c L * s_left (s_k + x) ↑p.1 * Lam V L 0 (s_k + x) (p.2, u) + s_c L * pile (fun u => …) p u
  simp only [sum_range, small h, add_assoc, Wh, pile, amp, ZC, Matrix.mul_assoc, h.iso.cancel]; simp [D, Matrix.sub_mul]
  rw [mul_sub, ← sub_eq_iff_eq_add, sub_sub_cancel]; simp [s_left]; /-> ⊢ s_c L * ((of fun a i => d_wide (g_V ↑a ↑i) 0) * ((tab (n_k 7) n_kE (n_Z 6))ᵀ * (core Jh (fun x => Eh ↑x) (ofFn u) * (tab (n_k 7) n_kE (n_Z 6) * Vᵀ)))) p.1 p.2 = ∑ x, (s_c L * ∑ x_1 ∈ range n_kE, d_wide (g_V (↑p.1) x_1) 0 * n_val (n_Z 6 (↑x) x_1)) * (core Jh (fun x => Eh ↑x) (ofFn u) * (tab (n_k 7) n_kE (n_Z 6) * Vᵀ)) x p.2 -/ sum_ac [tab, sum_range]

variable (f : Facts_spect)
include f
lemma base : Inv (s_link 0 0) 1 Rn deg (of (@Lam t V 0 m ·)) := ⟨zero_le_one, fun y => by
  --> ⊢ ∑ τ, fm (s_link 0 0) 5 (y * Rn τ) ≤ 1 * (cost Fin.val deg y + ip (of fun x => Lam V 0 m ↑x) y ^ 2) ∧ ip (of fun x => Lam V 0 m ↑x) y ^ 2 ≤ (s_w - s_w * s_lam ^ 2) * ev Fin.val deg 0 y
  let x (a b) := y a (b, default); let p (z : _ × _) := (Vᵀ *ᵥ x z.1) z.2; let φ (z : Fin s_k × Fin n_kE) := s_phi z.1 z.2
  let q (c) (z : Fin _ × Fin _) := if (z.1 + z.2 + c : ℕ) % 2 = 0 then p z else 0
  have k (c) : nn (q c) ≤ ev Fin.val deg c y := by
    rw [ev_eq, nn, Fintype.sum_prod_type]; gcongr 1 with a
    --> a : Fin s_k;  a✝ : a ∈ univ
    --> ⊢ ∑ y, q c (a, y) ^ 2 ≤ ∑ b, (if (↑a + deg b + c) % 2 = 0 then y a b else 0) ^ 2
    refine le_of_eq_of_le ?_ ((nn_op h.iso.op.T fun b => if (a + b + c : ℕ) % 2 = 0 then x a b else 0).trans_eq (by simp [nn, Fintype.sum_prod_type, deg, x]))
    --> ⊢ ∑ y, q c (a, y) ^ 2 = nn (Vᵀ *ᵥ fun b => if (↑a + ↑b + c) % 2 = 0 then x a b else 0)
    simp only [nn, q, p, mulVec, dotProduct, ← boole_mul _ (∑ _, _), Finset.mul_sum]; congr! 3 with i _ b; have this (e : Vᵀ i b ≠ 0) : (b + i : ℕ) % 2 = 0 := (h.low.pure b i e).2; clear * - this; /-> i : Fin n_kE;  b : Fin d_chi  ⊢ (if (↑a + ↑i + c) % 2 = 0 then 1 else 0) * (Vᵀ i b * x a b) = Vᵀ i b * … -/ grind
  have e : ip (of (Lam V 0 m ·.1)) y = φ ⬝ᵥ p := by sum_ac [ip, Lam, φ, p, x, s_right, Fin.is_lt, if_true, Fintype.sum_unique]
  have s : ev Fin.val deg 0 y = nn p + ∑ a, nn (off V *ᵥ x a) - ev Fin.val deg 1 y := by
    rw [eq_sub_iff_add_eq, nn, Fintype.sum_prod_type]; simp only [ev_eq, ← sum_add_distrib]; congr! 1; refine .trans ?_ (h.iso.pyth (x _))
    --> x✝ : Fin s_k;  a✝ : x✝ ∈ univ
    --> ⊢ ∑ x, ((if (↑x✝ + deg x + 0) % 2 = 0 then y x✝ x else 0) ^ 2 + (if (↑x✝ + deg x + 1) % 2 = 0 then y x✝ x else 0) ^ 2) = nn (x x✝)
    simp only [Fintype.sum_prod_type, Fintype.sum_unique, nn, x]; congr! 1; /-> a✝¹ : x✝¹ ∈ univ;  x✝ : Fin d_chi  ⊢ (if (↑x✝¹ + deg (x✝, default) + 0) % 2 = 0 then y x✝¹ (x✝, default) else 0) ^ 2 + (if (↑x✝¹ + deg (x✝, default) + 1) % 2 = 0 then y x✝¹ (x✝, default) else 0) ^ 2 = y x✝¹ (x✝, default) ^ 2 -/ split_ifs <;> first | omega | simp
  obtain ⟨-, l, -, a, b⟩ := f.ends; have := kap_pos 0; have : 0 < s_w := x_pos ..; have : 0 < s_lam := x_pos ..; rw [← sub_nonneg] at l; rw [e]; constructor; swap
  --> l : 0 ≤ 1 - s_lam;  a : s_kap 0 * s_floor (s_x 3 2) (g_x ^ 2) 0 ≤ s_w * s_lam ^ 2
  --> b : ∑ p ∈ range (s_k * n_kE), s_phi (p / n_kE) (p % n_kE) ^ 2 ≤ s_w - s_w * s_lam ^ 2
  --> ⊢ (φ ⬝ᵥ p) ^ 2 ≤ (s_w - s_w * s_lam ^ 2) * ev Fin.val deg 0 y
  · grw [← k, ← b, sum_divmod (s_phi · · ^ 2), show φ ⬝ᵥ p = ∑ z, φ z * q 0 z by simp +contextual [dotProduct, φ, q, s_phi], sum_mul_sq_le_sq_mul_sq]; /-> ⊢ (∑ i, φ i ^ 2) * ∑ i, q 0 i ^ 2 ≤ (∑ i ∈ range s_k, ∑ j ∈ range n_kE, s_phi i j ^ 2) * nn (q 0) -/ simp [nn, φ, sum_range, Fintype.sum_prod_type]
    --> ⊢ 0 ≤ s_w - s_w * s_lam ^ 2
    exact b.trans' (by positivity)
  --> l : 0 ≤ 1 - s_lam;  a : s_kap 0 * s_floor (s_x 3 2) (g_x ^ 2) 0 ≤ s_w * s_lam ^ 2
  --> b : ∑ p ∈ range (s_k * n_kE), s_phi (p / n_kE) (p % n_kE) ^ 2 ≤ s_w - s_w * s_lam ^ 2
  --> ⊢ ∑ τ, fm (s_link 0 0) 5 (y * Rn τ) ≤ 1 * (cost Fin.val deg y + (φ ⬝ᵥ p) ^ 2)
  refine le_of_eq_of_le ?_ ((inner f (j := 0) (by simp) ⟨le_rfl, h.low.le.2⟩ (X := d_chi) (Em t *ᵥ x ·) p rfl).trans ?_)
  --> ⊢ ∑ τ, fm (s_link 0 0) 5 (y * Rn τ) = ∑ u, fm (s_link 0 0) 5 (of fun a l => sg (o_neg ↑l) * (Em t *ᵥ x a) (u, l))
  · simp only [Fintype.sum_prod_type, Fintype.sum_unique]; congr! 2; ext; simp [Rn, zip, core_zero, diagonal_apply]; /-> x✝ : Fin d_chi;  a✝ : x✝ ∈ univ;  i✝ : Fin s_k;  j✝ : Fin t.N  ⊢ (y * of fun p l => JO t l * ET t (↑l) x✝ p.1) i✝ j✝ = sg (o_neg ↑j✝) * (Em t *ᵥ x i✝) (x✝, j✝) -/ sum_ac [Fintype.sum_unique, x, Em, JO, sgs]
  --> ⊢ qf (tb ix (s_F (2 * 0 + 1))) p + s_kap 0 * ∑ a, nn (Em t *ᵥ x a - Qm (2 * min 0 1) *ᵥ fun x => p (a, x)) ≤ …
  have E := h.f.dat.size.1; have c := big f (j := 0) (by simp) 1 ⟨one_lt_two, rfl, rfl⟩ (A := s_k) (R := n_kE) p; vals [s_big, one_ne_zero, s_core, ix, ix_hi E, ix_lo E, ix_par E, Fin.is_lt, (Enum.ix E .fin .fin).iff] at c
  --> E : n_kE % 2 = 0
  --> c : 0 ≤ ∑ i, (s_w * s_lam ^ (2 - (↑i.1 + ↑i.2) % 2) - s_kap 0 * s_floor (s_x 3 2) 0 s_eX) * p i ^ 2 + qf (fun i j => s_phi ↑i.1 ↑i.2 * s_phi ↑j.1 ↑j.2) p - qf (fun i j => n_val (s_F 1 (n_ix n_kE ↑i.1 ↑i.2) (n_ix n_kE ↑j.1 ↑j.2))) p
  rw [show qf _ p = (φ ⬝ᵥ p) ^ 2 by sum_ac [qf, sq, φ], Fintype.sum_congr _ (fun z => (s_w * s_lam ^ 2 - s_kap 0 * s_floor (s_x 3 2) 0 s_eX) * p z ^ 2 + s_w * s_lam * (1 - s_lam) * q 1 z ^ 2)
    fun z => by rcases (z.1 + z.2 : ℕ).mod_two_eq_zero_or_one with e | e <;> simp [q, Nat.succ_mod_two_eq_zero_iff, e]; ring] at c
  --> c : 0 ≤ ∑ a, ((s_w * s_lam ^ 2 - s_kap 0 * s_floor (s_x 3 2) 0 s_eX) * p a ^ 2 + s_w * s_lam * (1 - s_lam) * q 1 a ^ 2) + (φ ⬝ᵥ p) ^ 2 - …
  vals [sum_add_distrib] at c; grw [k] at c; grw [sum_le_sum (f := fun a => nn (_ - Qm (2 * min 0 1) *ᵥ (p ⟨a, ·⟩))) fun a _ => edge_in h (x_pos 3 2) (x a), sum_add_distrib, ← Finset.mul_sum, ← Finset.mul_sum, mul_add, ← mul_assoc, a, cost, s]
  --> c : 0 ≤ … * nn p + s_w * s_lam * (1 - s_lam) * ev Fin.val deg 1 y + (φ ⬝ᵥ p) ^ 2 - …
  --> ⊢ qf (tb ix (s_F (2 * 0 + 1))) p + (s_w * s_lam ^ 2 * ∑ i, nn (off V *ᵥ x i) + s_kap 0 * (s_floor (s_x 3 2) 0 s_eX * ∑ i, nn (Vᵀ *ᵥ x i))) ≤ 1 * (s_w * s_lam ^ 2 * (nn p + ∑ a, nn (off V *ᵥ x a) - ev Fin.val deg 1 y) + s_w * s_lam * ev Fin.val deg 1 y + (φ ⬝ᵥ p) ^ 2)
  rw [show ∑ a, nn (Vᵀ *ᵥ x a) = nn p by sum_ac [nn, p]]; unfold tb ix; /-> ⊢ qf (fun a b => n_val (s_F (2 * 0 + 1) (n_ix n_kE ↑a.1 ↑a.2) (n_ix n_kE ↑b.1 ↑b.2))) p + (… + s_kap 0 * (s_floor (s_x 3 2) 0 s_eX * nn p)) ≤ … -/ linarith only [c]⟩

lemma site (l : j ≤ s_last) (Y) : ∃ p : _ × Fin s_P → ℝ, ∑ u, fm (s_link 0 (j + 1)) 5 (of fun a (l : Fin _) => sg (o_neg l) * (Om t *ᵥ row Y a) (u, l)) +
    1024 * (s_x 0 (j + 1) * nn p - qf (tb ix (s_gap (j + 1))) p) ≤ 2 * p ⬝ᵥ dn 1 Y + s_eps (j + 1) * ∑ a, nn (row Y a) := by
  have N := N_le f l; generalize F : tb (@ix s_k s_P) (s_F _) = G at N; have hj : j + 1 < s_last + 2 := by omega
  --> G : Fin s_k × Fin s_P → Fin s_k × Fin s_P → ℝ;  F : tb ix (s_F (2 * (j + 1) + 1)) = G
  --> N : ∀ (z : Fin s_k × Fin s_P → ℝ), qf (tb ix (s_N j)) z ≤ qf (tb ix (s_gap (j + 1))) (z ᵥ* of G) + 22e-10 * nn z
  have e (z) : z ᵥ* of G ⬝ᵥ z = qf G z := by sum_ac [qf, vecMul]
  have b (c : ℕ) (l : c < 2) (z) : 0 ≤ qf G z + c * (1024 * (qf (tb ix (s_N j)) z - 2.2e-9 * nn z)) := (big f hj c ⟨l, by simp [s_A, s_R]⟩ z).trans_eq (by
    --> c : ℕ;  l : c < 2;  z : Fin s_k × Fin s_P → ℝ
    --> ⊢ qf (fun x y => s_big (j + 1) c (ix x) (ix y)) z = qf G z + ↑c * (1024 * (qf (tb ix (s_N j)) z - 22e-10 * nn z))
    subst F; unfold tb; /-> N : ∀ (z : Fin s_k × Fin s_P → ℝ), qf (tb ix (s_N j)) z ≤ qf (tb ix (s_gap (j + 1))) (z ᵥ* of (tb ix (s_F (2 * (j + 1) + 1)))) + 22e-10 * nn z;  e : ∀ (z : Fin s_k × Fin s_P → ℝ), z ᵥ* of (tb ix (s_F (2 * (j + 1) + 1))) ⬝ᵥ z = qf (tb ix (s_F (2 * (j + 1) + 1))) z  ⊢ … = qf (fun a b => n_val (s_F (2 * (j + 1) + 1) (ix a) (ix b))) z + ↑c * (1024 * (qf (fun a b => n_val (s_N j (ix a) (ix b))) z - 22e-10 * nn z)) -/ interval_cases c <;> vals [s_big, Nat.succ_ne_zero, ix, (Enum.ix (n := s_P) (R_even f (j := 1)) .fin .fin).iff] <;> simp)
  have τ := x_pos 0 (j + 1); have θ := x_pos 1 (j + 1); have := kap_pos (j + 1)
  --> τ : 0 < s_x 0 (j + 1);  θ : 0 < s_x 1 (j + 1);  this : 0 < s_kap (j + 1)
  obtain ⟨z, k⟩ := LinearMap.surjective_of_injective (f := 1 + (1024 * s_x 0 (j + 1)) • vecMulLinear (of G)) ((injective_iff_map_eq_zero _).2 fun z (k : z + (1024 * s_x 0 (j + 1)) • z ᵥ* of G = 0) =>
    dotProduct_self_eq_zero.1 (by
      --> z : Fin s_k × Fin s_P → ℝ;  k : z + (1024 * s_x 0 (j + 1)) • z ᵥ* of G = 0  ⊢ z ⬝ᵥ z = 0
      replace k := congr($k ⬝ᵥ z); have := b 0 two_pos z; simp at k this; rw [Co.l2_dot] at k ⊢; exact ((add_eq_zero_iff_of_nonneg (sq_nonneg _) (mul_nonneg (by positivity) (this.trans_eq (e z).symm))).1 k).1)) (dn 1 Y)
  --> z : Fin s_k × Fin s_P → ℝ;  k : (1 + (1024 * s_x 0 (j + 1)) • (of G).vecMulLinear) z = dn 1 Y
  change z + (1024 * s_x 0 (j + 1)) • z ᵥ* of G = _ at k; use z ᵥ* of G
  --> k : z + (1024 * s_x 0 (j + 1)) • z ᵥ* of G = dn 1 Y
  --> ⊢ … + 1024 * (s_x 0 (j + 1) * nn (z ᵥ* of G) - qf (tb ix (s_gap (j + 1))) (z ᵥ* of G)) ≤ 2 * z ᵥ* of G ⬝ᵥ dn 1 Y + s_eps (j + 1) * ∑ a, nn (row Y a)
  grw [inner f hj ⟨h.low.le.2, h.low.le.2⟩ (Om t *ᵥ row Y ·) z rfl, F, show 2 * min (j + 1) 1 = 2 by omega, sum_le_sum fun a _ => tensor h f θ (row Y a) (z ⟨a, ·⟩), sum_add_distrib,
    show ∑ _, _ = (1 + s_x 1 (j + 1)) * nn (dn 1 Y - z) by sum_ac [nn, Pi.sub_apply, dn], ← Finset.mul_sum, ← k, add_sub_cancel_left, nn_smul, dotProduct_add, e, dotProduct_smul, Co.l2_dot, l2_nn]
  --> ⊢ qf G z + s_kap (j + 1) * ((1 + s_x 1 (j + 1)) * ((1024 * s_x 0 (j + 1)) ^ 2 * nn (z ᵥ* of G)) + s_floor (s_x 1 (j + 1)) s_sig s_eO * ∑ i, nn (row Y i)) + … ≤ 2 * (qf G z + (1024 * s_x 0 (j + 1)) • nn (z ᵥ* of G)) + s_eps (j + 1) * ∑ a, nn (row Y a)
  have : s_kap (j + 1) * (1024 * s_x 0 (j + 1) * (1 + s_x 1 (j + 1))) = 1 := one_div_mul_cancel (by positivity)
  vals [s_eps, Nat.succ_ne_zero, smul_eq_mul]; /-> ⊢ … ≤ 2 * (qf G z + 1024 * s_x 0 (j + 1) * nn (z ᵥ* of G)) + s_kap (j + 1) * s_floor (s_x 1 (j + 1)) s_sig s_eO * ∑ i, nn (row Y i) -/ linear_combination this * (1024 * s_x 0 (j + 1) * nn (z ᵥ* of G)) + 1024 * N z + b 1 one_lt_two z

theorem chain_inv (l : m ≤ s_last) (p : s_mu n m ≠ 0) : Inv (s_stage n m) (s_mu n m) Rn deg (of (@Lam t V n m ·)) := by
  induction n generalizing m with rw [s_mu] at p ⊢
  --> p : (if 0 = 0 then 1 else if s_link 1 (m + 1) = s_stage (0 - 1) (s_next (0 - 1) m) then s_x 2 (m + 1) * s_mu (0 - 1) (s_next (0 - 1) m) else 0) ≠ 0
  --> ⊢ Inv (s_stage 0 m) (if 0 = 0 then 1 else if s_link 1 (m + 1) = s_stage (0 - 1) (s_next (0 - 1) m) then s_x 2 (m + 1) * s_mu (0 - 1) (s_next (0 - 1) m) else 0) Rn deg (of fun x => Lam V 0 m ↑x)
  | zero => exact base h f
  | succ n ih =>
    --> ih : ∀ {m : ℕ}, m ≤ s_last → s_mu n m ≠ 0 → Inv (s_stage n m) (s_mu n m) Rn deg (of fun x => Lam V n m ↑x)
    --> p : (if n + 1 = 0 then 1 else if s_link 1 (m + 1) = s_stage (n + 1 - 1) (s_next (n + 1 - 1) m) then s_x 2 (m + 1) * s_mu (n + 1 - 1) (s_next (n + 1 - 1) m) else 0) ≠ 0
    --> ⊢ Inv (s_stage (n + 1) m) (if n + 1 = 0 then 1 else if s_link 1 (m + 1) = s_stage (n + 1 - 1) (s_next (n + 1 - 1) m) then s_x 2 (m + 1) * s_mu (n + 1 - 1) (s_next (n + 1 - 1) m) else 0) Rn deg (of fun x => Lam V (n + 1) m ↑x)
    simp at p; simp only [Nat.succ_ne_zero, Nat.add_sub_cancel, p, if_true, if_false]; have i := p.1 ▸ ih (min_le_right ..) p.2.2; have hj : m + 1 < s_last + 2 := by omega
    --> p : s_link 1 (m + 1) = s_stage n (s_next n m) ∧ ¬s_x 2 (m + 1) = 0 ∧ ¬s_mu n (s_next n m) = 0
    --> i : Inv (s_link 1 (m + 1)) (s_mu n (min (s_link (m + 2) n) s_last)) Rn deg (of fun x => Lam V n (min (s_link (m + 2) n) s_last) ↑x)
    --> ⊢ Inv (s_stage (n + 1) m) (s_x 2 (m + 1) * s_mu n (s_next n m)) Rn deg (of fun x => Lam V (n + 1) m ↑x)
    refine ⟨mul_nonneg (x_pos ..).le i.1, fun y => ?_⟩; let x := of fun (p : Fin s_k × Fin t.N) (q : Row t n) => y p.1 (q.1, Fin.cons p.2 q.2)
    --> y : Matrix (Fin s_k) (Row t (n + 1)) ℝ
    --> ⊢ ∑ τ, fm (s_stage (n + 1) m) 5 (y * Rn τ) ≤ s_x 2 (m + 1) * s_mu n (s_next n m) * (cost Fin.val deg y + ip (of fun x => Lam V (n + 1) m ↑x) y ^ 2) ∧ ip (of fun x => Lam V (n + 1) m ↑x) y ^ 2 ≤ (s_w - s_w * s_lam ^ 2) * ev Fin.val deg 0 y
    have := (frame f hj h.low.le.2).step f hj i (fun Y => outer (A := s_k) (R := s_P) f hj ⟨h.low.le.2, h.low.le.2⟩ ⟨rfl, rfl, by omega⟩ Y _ (site h f l Y).choose_spec) x
    --> this : have z := ip (of fun x => Lam V n (min (s_link (m + 2) n) s_last) ↑x) (Wm (m + 1) ↑⟨0, n_pos⟩ * x) ^ 2; ∑ τ, ∑ u, fm (s_link 0 (m + 1)) 5 (of fun a l => sg (o_neg ↑l) * (Om t *ᵥ row (x * Rn τ) a) (u, l)) ≤ s_x 2 (m + 1) * s_mu n (min (s_link (m + 2) n) s_last) * (cost (fun p => ↑p.1 + ↑p.2) deg x + z) ∧ z ≤ (s_w - s_w * s_lam ^ 2) * ev (fun p => ↑p.1 + ↑p.2) deg 0 x
    have e (c) : ev Fin.val deg c y = ev gd deg c x := by sum_ac [ev_eq, x, gd, deg, Th.sum_cons_fn (n := n), Fin.sum_univ_succ, Fin.cons_zero, Fin.cons_succ, add_assoc, add_left_comm (@Fin.val d_chi _)]
    have k : ip (of (Lam V _ m ·.1)) y = ip (of (Lam V n (s_next n m) ·.1)) (@Wm t.N s_k (m + 1) 0 * x) := by
      simp [Lam, s_kk, sum_range_add, s_site, val_zero]; /-> ⊢ ip (of fun x x_1 => ins g_D ↑(x_1.2 0) * ∑ y ∈ range s_k, n_val (if y < s_k then s_Q (s_pl (m + 1) 0 ↑x) y ↑(x_1.2 0) else 0) * Lam V n (s_next n m) y (x_1.1, Fin.tail x_1.2)) y = … -/ sum_ac [ip, sum_range, Fin.is_lt, Wm, vl, wd, Nat.succ_ne_zero, if_true, if_false, x, Th.sum_cons_fn (n := n), Fin.cons_zero, Fin.tail_cons, s_Q_eq]
    --> k : ip (of fun x => Lam V (n + 1) m ↑x) y = ip (of fun x => Lam V n (s_next n m) ↑x) (Wm (m + 1) 0 * x)
    rw [cost, e, e, k]; refine this.imp_left (le_of_eq_of_le ?_)
    --> ⊢ … = ∑ τ, ∑ u, fm (s_link 0 (m + 1)) 5 (of fun a l => sg (o_neg ↑l) * (Om t *ᵥ row (x * Rn τ) a) (u, l))
    simp only [Fintype.sum_prod_type, Th.sum_cons_fn (n := n)]; congr! 1; rw [sum_comm]; congr! 3; ext
    --> x✝² : Fin d_chi;  a✝² : x✝² ∈ univ;  x✝¹ : Fin n → Fin t.N;  a✝¹ : x✝¹ ∈ univ;  x✝ : Fin t.N
    --> a✝ : x✝ ∈ univ;  i✝ : Fin s_k;  j✝ : Fin t.N
    --> ⊢ (y * Rn (x✝², Fin.cons x✝ x✝¹)) i✝ j✝ = of (fun a l => sg (o_neg ↑l) * (Om t *ᵥ row (x * Rn (x✝², x✝¹)) a) (x✝, l)) i✝ j✝
    simp only [Rn, zip, List.ofFn_succ, core_zero, diagonal_mul]; rw [of_apply, mulVec, dotProduct]; simp only [row]; conv => enter [2, 2, 2, _, 2]; erw [mul_apply]
    --> ⊢ (y * of fun p l => ∑ x, JO t l * (lets t.N (OT t t.N) (Fin.cons x✝ x✝¹ 0, p.2 0) * core (JO t) (lets t.N (OT t t.N)) (ofFn fun i => (Fin.cons x✝ x✝¹ i.succ, p.2 i.succ))) l x * ET t (↑x) x✝² p.1) i✝ j✝ = sg (o_neg ↑j✝) * ∑ x_1, Om t (x✝, j✝) x_1 * ∑ j, x (i✝, x_1.1) j * of (fun p l => ∑ r, core (JO t) (lets t.N (OT t t.N)) (ofFn fun i => (x✝¹ i, p.2 i)) l r * ET t (↑r) x✝² p.1) j x_1.2
    sum_ac [Th.sum_cons_fn (n := n), Fin.cons_zero, Fin.cons_succ, x, Om, row, lets, OT, JO, sgs]

theorem row_le (k : s_link 1 0 = s_stage L 0) (p : 0 < s_mu L 0) {v : Matrix ((Fin d_chi × Fin d_chi) × (Fin L → Fin t.N)) ξ ℝ} (z : Even' v) :
    ‖TM t L * v‖ ^ 2 ≤ s_x 2 0 * s_mu L 0 * (s_w * s_lam ^ 2 * ‖v‖ ^ 2 + ‖bra (@span L t V s_k 1) * v‖ ^ 2) := by
  simp only [norm2, sum_comm (α := ξ)]; rw [Finset.mul_sum, ← sum_add_distrib, Finset.mul_sum]; gcongr 1 with j
  --> j : ξ;  a✝ : j ∈ univ
  --> ⊢ ∑ x, (TM t L * v) x j ^ 2 ≤ s_x 2 0 * s_mu L 0 * (s_w * s_lam ^ 2 * ∑ x, v x j ^ 2 + ∑ x, (bra (span V s_k 1) * v) x j ^ 2)
  refine le_of_eq_of_le ?_ ((Frame.step (g := @gd d_chi 1) (W := (Wm 0 ·)) f (j := 0) (by simp) (by exact frame f (j := 0) (by simp) le_rfl) (k ▸ chain_inv h f s_last.zero_le p.ne') (F := fun Y => nn ((Em t)ᵀ *ᵥ row Y 0))
    (fun Y => outer (R := n_kE) (t := 0) (j := 0) (A := 1) (X := d_chi) f (by simp) ⟨le_rfl, h.low.le.2⟩ ⟨rfl, rfl, rfl⟩ Y ((1 + s_x 1 0) • dn 0 Y) ?o) (of fun (p : Fin 1 × Fin d_chi) (q : Row t L) => v ((p.2, q.1), q.2) j)).1.trans_eq (congrArg _ ?e))
  case o =>
    --> Y : Matrix (Fin 1 × Fin d_chi) (Fin t.N) ℝ
    --> ⊢ nn ((Em t)ᵀ *ᵥ row Y 0) + 1024 * (s_x 0 0 * nn ((1 + s_x 1 0) • dn 0 Y) - qf (tb ix (s_gap 0)) ((1 + s_x 1 0) • dn 0 Y)) ≤ 2 * (1 + s_x 1 0) • dn 0 Y ⬝ᵥ dn 0 Y + s_eps 0 * ∑ a, nn (row Y a)
    have b := big f (j := 0) (by simp) 0 ⟨two_pos, rfl, rfl⟩ (A := 1) (R := n_kE) ((1 + s_x 1 0) • dn 0 Y); have θ := x_pos 1 0
    --> b : 0 ≤ qf (fun x y => s_big 0 0 (ix x) (ix y)) ((1 + s_x 1 0) • dn 0 Y);  θ : 0 < s_x 1 0
    grw [edge_out h θ, show nn (_ *ᵥ _) = nn (dn (R := n_kE) 0 Y) by simp [nn, dn, Fintype.sum_prod_type]]; unfold tb
    --> ⊢ (1 + s_x 1 0) * nn (dn 0 Y) + s_floor (s_x 1 0) (g_x ^ 2) s_eX * nn (row Y 0) + 1024 * (… - qf (fun a b => n_val (s_gap 0 (ix a) (ix b))) ((1 + s_x 1 0) • dn 0 Y)) ≤ …
    vals [s_big, s_eps, nn_smul, smul_dotProduct, Co.l2_dot, l2_nn, Fin.sum_univ_one, smul_eq_mul] at b ⊢; /-> b : 0 ≤ qf (fun x y => n_val (s_gap 0 (ix x) (ix y))) ((1 + s_x 1 0) • dn 0 Y)  ⊢ … + 1024 * (s_x 0 0 * ((1 + s_x 1 0) ^ 2 * nn (dn 0 Y)) - …) ≤ 2 * ((1 + s_x 1 0) * nn (dn 0 Y)) + s_floor (s_x 1 0) (g_x ^ 2) s_eX * nn (row Y 0) -/ linarith only [b, mul_le_mul_of_nonneg_left f.ends.2.2.1 (mul_nonneg (add_pos one_pos θ).le (nn_nonneg (dn (R := n_kE) 0 Y)))]
  case e =>
    --> ⊢ cost gd deg (of fun p q => v ((p.2, q.1), q.2) j) + ip (of fun x => Lam V L 0 ↑x) (Wm 0 ↑⟨0, n_pos⟩ * of fun p q => v ((p.2, q.1), q.2) j) ^ 2 = s_w * s_lam ^ 2 * ∑ x, v x j ^ 2 + …
    have this (c) (a b : Fin d_chi) (u : Fin L → Fin t.N) : (if (a.1 + (b.1 + ∑ i, (u i).1) + c) % 2 = 0 then v ((a, b), u) j else 0) = if c % 2 = 0 then v ((a, b), u) j else 0 := by
      have := z ((a, b), u) j; clear * - this; /-> this : (↑((a, b), u).1.1 + ↑((a, b), u).1.2 + ∑ i, ↑(((a, b), u).2 i)) % 2 = 1 → v ((a, b), u) j = 0 -/ grind
    rw [cost, ev_eq, ev_eq]; simp only [of_apply, gd, deg, Fin.val_eq_zero, zero_add, this]; simp; congr 1; /-> ⊢ s_w * s_lam ^ 2 * ∑ x, ∑ x_1, v ((x.2, x_1.1), x_1.2) j ^ 2 = s_w * s_lam ^ 2 * ∑ x, v x j ^ 2 -/ sum_ac [Fin.sum_univ_one]
    --> ⊢ ip (of fun x => Lam V L 0 ↑x) (Wm 0 0 * of fun p q => v ((p.2, q.1), q.2) j) ^ 2 = (bra (span V s_k 1) * v) PUnit.unit j ^ 2
    congr 1; /-> ⊢ ip (of fun x => Lam V L 0 ↑x) (Wm 0 0 * of fun p q => v ((p.2, q.1), q.2) j) = (bra (span V s_k 1) * v) PUnit.unit j -/ sum_ac [ip, bra, span, Wm, Fin.sum_univ_one, vl, wd, ins, s_left, sum_range, Fin.is_lt, if_true, s_X_eq, Pi.one_apply, Fin.val_zero]
  --> ⊢ ∑ x, (TM t L * v) x j ^ 2 = ∑ τ, nn ((Em t)ᵀ *ᵥ row ((of fun p q => v ((p.2, q.1), q.2) j) * Rn τ) 0)
  simp only [Fintype.sum_prod_type, nn]; rw [sum_comm]; congr! 1; rw [sum_comm]; congr! 3; /-> x✝² : Fin d_chi;  a✝² : x✝² ∈ univ;  x✝¹ : Fin L → Fin t.N;  a✝¹ : x✝¹ ∈ univ;  x✝ : Fin d_chi;  a✝ : x✝ ∈ univ  ⊢ (TM t L * v) ((x✝, x✝²), x✝¹) j = ((Em t)ᵀ *ᵥ row (… * Rn (x✝², x✝¹)) 0) x✝ -/ sum_ac [TM, cls, amp, spread, Ed_one, show ∀ p b, Em t p b = ET t p.2 b p.1 from fun p b => congr($(h.sym p.2) b p.1), row, Rn]

theorem closed (k : t.χ = d_chi) (w : (cc t).Wf) (l : L < n_Lc) (m0 : 0 < m) (m4 : m ≤ 3) (v : Matrix ((Fin d_chi × Fin d_chi) × (Fin L → Fin t.N)) Unit ℂ) (z : IsEven v) :
    ‖(cc t).closed L ^ m * v‖ ≤ s_Hca L m * ‖v‖ + 3 * ‖(cc t).psi L * v‖ := by
  unfold s_Hca; split_ifs with c; swap; /-> c : ¬(m = 1 ∧ L < s_L ∧ s_link 1 0 = s_stage L 0 ∧ 0 < s_mu L 0 ∧ √(s_x 2 0 * s_mu L 0) * |s_c L| ≤ 3)  ⊢ ‖(cc t).closed L ^ m * v‖ ≤ n_Hca L m * ‖v‖ + 3 * ‖(cc t).psi L * v‖ -/ exact h.closed k w l m0 m4 v z
  --> c : m = 1 ∧ L < s_L ∧ s_link 1 0 = s_stage L 0 ∧ 0 < s_mu L 0 ∧ √(s_x 2 0 * s_mu L 0) * |s_c L| ≤ 3
  --> ⊢ ‖(cc t).closed L ^ m * v‖ ≤ s_a L * ‖v‖ + 3 * ‖(cc t).psi L * v‖
  obtain ⟨rfl, -, e, p, c⟩ := c; have := x_pos 2 0; have : 0 < s_w := x_pos ..
  --> m0 : 0 < 1;  m4 : 1 ≤ 3;  e : s_link 1 0 = s_stage L 0;  p : 0 < s_mu L 0
  --> c : √(s_x 2 0 * s_mu L 0) * |s_c L| ≤ 3
  --> ⊢ ‖(cc t).closed L ^ 1 * v‖ ≤ s_a L * ‖v‖ + 3 * ‖(cc t).psi L * v‖
  obtain ⟨a, b⟩ : ‖Wh t.N L (ZC V)‖ ≤ n_psi L ∧ ‖Wh t.N L (ZC V) - _‖ ≤ _ := h.walls (r := 4) ⟨.inl rfl, rfl, l⟩ h.iso h.low.C fun _ => h.low.C0
  --> a : ‖Wh t.N L (ZC V)‖ ≤ n_psi L;  b : ‖Wh t.N L (ZC V) - WE t L (Dt.mat t.C)‖ ≤ n_out 0 4 L (-1) 1
  rw [← norm_re Ψ_norm v, (psi_ph h.w k).mul, Ph.mul (A := TM t L) fun p => ⟨_, Ψ_norm p, (isCol h.w).closed w p⟩, s_a]
  --> ⊢ ‖TM t L * re Ψ v‖ ≤ √(s_x 2 0 * s_mu L 0) * √(s_w * s_lam ^ 2 + (√(∑ p ∈ range (s_kk * s_kk), s_delta L (p / s_kk) (p % s_kk)) + |s_c L| * (n_out 0 4 L (-1) 1 + n_tiny)) ^ 2) * ‖re Ψ v‖ + 3 * ‖bra (WE t L (Dt.mat t.C)) * re Ψ v‖
  replace z := row_le h f e p (v := re Ψ v) fun p j o => by cases j <;> simp [re, z _ _ _ o]
  --> z : ‖TM t L * re Ψ v‖ ^ 2 ≤ s_x 2 0 * s_mu L 0 * (s_w * s_lam ^ 2 * ‖re Ψ v‖ ^ 2 + ‖bra (span V s_k 1) * re Ψ v‖ ^ 2)
  generalize re Ψ v = v, WE t L (Dt.mat t.C) = W at *; generalize e : √_ + _ = d
  --> v : Matrix ((Fin d_chi × Fin d_chi) × (Fin L → Fin t.N)) (Unit ⊕ Unit) ℝ
  --> W : Matrix (Fin d_chi × Fin d_chi) (Fin L → Fin t.N) ℝ
  --> b : ‖Wh t.N L (ZC V) - W‖ ≤ n_out 0 4 L (-1) 1
  --> z : ‖TM t L * v‖ ^ 2 ≤ s_x 2 0 * s_mu L 0 * (s_w * s_lam ^ 2 * ‖v‖ ^ 2 + ‖bra (span V s_k 1) * v‖ ^ 2)
  --> d : ℝ
  --> e : √(∑ p ∈ range (s_kk * s_kk), s_delta L (p / s_kk) (p % s_kk)) + |s_c L| * (n_out 0 4 L (-1) 1 + n_tiny) = d
  --> ⊢ ‖TM t L * v‖ ≤ √(s_x 2 0 * s_mu L 0) * √(s_w * s_lam ^ 2 + d ^ 2) * ‖v‖ + 3 * ‖bra W * v‖
  replace e : ‖bra (span V s_k 1 + s_c L • W)‖ ≤ d := by
    grw [norm_congr (B := span V s_k 1 + s_c L • W) (by simp [bra, Fintype.sum_prod_type]), ← sub_sub_cancel (Wh t.N L (ZC V)) W, smul_sub, ← add_sub_assoc, norm_sub_le, span_le h, norm_smul, b, a,
      (h.f.signs L (l.trans_le h.f.size.2.2.2.2)).2.2.2.resolve_left l.not_ge, ← e, n_tiny, Real.norm_eq_abs]; /-> ⊢ √(∑ p ∈ range (s_kk * s_kk), s_delta L (p / s_kk) (p % s_kk)) + |s_c L| * (1e-10 * 3) + |s_c L| * n_out 0 4 L (-1) 1 ≤ √(∑ p ∈ range (s_kk * s_kk), s_delta L (p / s_kk) (p % s_kk)) + |s_c L| * (n_out 0 4 L (-1) 1 + 1e-9) -/ linarith only [abs_nonneg (s_c L)]
  rw [show bra (span V s_k 1) = bra (span V s_k 1 + s_c L • W) - s_c L • bra W by ext; simp [bra], Matrix.sub_mul, Matrix.smul_mul] at z
  --> z : ‖TM t L * v‖ ^ 2 ≤ s_x 2 0 * s_mu L 0 * (s_w * s_lam ^ 2 * ‖v‖ ^ 2 + ‖bra (span V s_k 1 + s_c L • W) * v - s_c L • (bra W * v)‖ ^ 2)
  grw [norm_sub_le, mul_le e le_rfl, norm_smul, hyp (by positivity) (by positivity), mul_pow, ← add_mul, Real.sqrt_mul (by positivity)] at z
  --> z : ‖TM t L * v‖ ^ 2 ≤ s_x 2 0 * s_mu L 0 * (√(s_w * s_lam ^ 2 + d ^ 2) * √(‖v‖ ^ 2) + ‖s_c L‖ * ‖bra W * v‖) ^ 2
  grw [Real.le_sqrt_of_sq_le z, ← c]; simp (disch := positivity) only [Real.sqrt_mul, Real.sqrt_sq, Real.norm_eq_abs]; /-> ⊢ √(s_x 2 0) * √(s_mu L 0) * (√(s_w * s_lam ^ 2 + d ^ 2) * ‖v‖ + |s_c L| * ‖bra W * v‖) ≤ √(s_x 2 0) * √(s_mu L 0) * √(s_w * s_lam ^ 2 + d ^ 2) * ‖v‖ + √(s_x 2 0) * √(s_mu L 0) * |s_c L| * ‖bra W * v‖ -/ linarith only

omit h in
theorem row_bound {K} (w : t.Wf) (o : t.HasO) (z : t.HasZ K) (low : ∃ V, t.Low V) (J : ∀ s, t.J s = sgn (o_neg s)) (l : L < n_Lc) : 0 < m → m ≤ 3 → t.Closed L m (s_Hca L m) := by
  have g := f; have f := f.of_nucleus
  --> g : Facts_spect;  f : Facts_nucleus
  obtain ⟨V, low⟩ := low
  --> V : Matrix (Fin d_chi) (Fin g_k) ℝ;  low : t.Low V
  have h : Ctx t V := ⟨f, w, o, low, fun _ => Matrix.ext fun _ _ => by
    --> x✝¹ x✝ : Fin d_chi  ⊢ (ET t x✝²)ᵀ x✝¹ x✝ = ET t x✝² x✝¹ x✝
    simp only [ET, Dt.mat, z.E]; (conv_lhs => rw [funext₂ (dZ_symm _)]); sum_ac [Net.sB]⟩
  have e : nice t = t := by cases t; simp only [nice, ← z.χ]; congr; exacts [(funext J).symm, (funext z.η).symm]
  rw [← e] at w ⊢
  --> w : (nice t).Wf  ⊢ 0 < m → m ≤ 3 → (nice t).Closed L m (s_Hca L m)
  exact closed (t := t) h g z.χ (Th.Br.wf w) l

end
end Sg

end

section -- Th.Main







namespace Th
open Sp Numerics

noncomputable def theNet := Dt.net o_N Ot.J Ot.O (Co.R Dt.K)

theorem near (f : Facts_top) : |value - t_f0| ≤ t_err := by
  have c := f.of_consts
  --> c : Facts_consts
  have r := Ot.represents c.of_fine.of_legs
  --> r : Represents o_N Ot.J Ot.O o_f0 o_e
  have n := Ot.near c.of_ocheck
  --> n : Ot.Near o_N Ot.O
  have w : theNet.Wf := Dt.wf c.of_wheel.of_ctm r _
  have z : theNet.HasZ Dt.K := Dt.hasZ c.of_wheel.of_ctm (le_of_max_le_right c.of_fine.legs) ..
  have o : theNet.HasO := Ot.hasO c.of_ocheck rfl rfl rfl
  obtain ⟨metric, cones, narrow⟩ := Co.main z rfl c.of_cones w o
  --> metric : theNet.Metric g_rate g_hC g_hE g_hB g_hI 1;  cones : theNet.Cones g_rhoE g_rho g_kE g_kB
  --> narrow : theNet.Narrow g_theta0 g_theta
  have low := Co.low c.of_nucleus.of_nmerge.of_low z
  --> low : ∃ V, theNet.Low V
  obtain ⟨nucleus, -⟩ := Nu.main c.of_nucleus w o z low fun _ => rfl
  --> nucleus : ∀ (L : ℕ), 2 ≤ L → L < n_Ln → theNet.ctm.Nucleus L (n_n0 L) (n_a L) (n_K0 L)
  refine Inputs.near (t := theNet) ⟨w, r, metric, Co.Two.two z rfl c.of_cones w o, Co.upper c.of_two.of_low z rfl,
    cones, Wh.wheel c.of_wheel w z n fun _ => rfl,
    (Fi.model c.of_fine).defects metric cones (Co.upper c.of_two.of_low z rfl) c.pos n, parity c.of_wheel.of_ctm _, nucleus, narrow, fun L a h b _ => Sg.row_bound c.of_spect w o z low (fun _ => rfl) a b (by omega)⟩ f

end Th

end

theorem both (h : Facts) : Upper (-0.319375416714124256880690944636491134829782) ∧ Lower (-0.319375416714124256880690944637760665167623) :=
  have a := abs_sub_le_iff.1 (Th.near (facts_top h))
  have b := h.2.2.2.2.2.2.2.2.2.2.2.2.2.2.2.2.2.2.1
  ⟨le_trans (sub_le_iff_le_add'.1 a.1) b.1, le_trans b.2 (sub_le_comm.1 a.2)⟩
theorem main : Facts → Lower (-0.319375416714124256880690944637760665167623) := fun h => (both h).2
```

## Numerical facts for the upper bound

The proof assumes some finite numerical facts, as the proposition `Facts`, with their definitions in the namespace `Numerics`. They were checked in ball arithmetic by a generated program, which isn't shown.

Some assertions are random. `Passes d` says that those hold for a draw `d` of independent uniform numbers, whose law is `Chance.law`. Of them, `Facts` says only that they hold with probability above 10⁻⁹.

## Proof for the upper bound

What is the same as in the lower bound's proof, or nearly so, is left out.

```lean
-- Left out here: 3994 repetitive declarations (_aux_Proof___elabRules_tacticKernel_decide_1, AddLeftMonoℝ, AddRightMonoℝ, …, both).
theorem main : Facts → Upper (-0.319375416714124256880690944636491134829782) := fun h => (both h).1
```
